# Ground-state energy of a mean-field spin glass in a transverse field: bounds proved in Lean

## Problem

There are n quantum spins with Pauli matrices X(i) and Z(i), and independent couplings J(i,j) that are +1 or −1 with equal probability. Let H = Σ over i < j of J(i,j) Z(i) Z(j) / √n + Σ over i of X(i) (the Sherrington–Kirkpatrick model in a transverse field of strength 1). The number is the expected largest eigenvalue of H, divided by n, as n goes to infinity.

## Result

The exact value is between 1.1707142744302372760050259325499444458962 and 1.1707142744302372760050259325499444518051. The gap is 5.0e-36 of its size. This result is probabilistic: some of the numerical facts use random numbers, and the proof shows that the chance of a false bound passing is at most 10⁻⁹.

## The claim in Lean 4

```lean
import Mathlib

namespace Problem

noncomputable section

open scoped BigOperators

def sign (b : Bool) : ℝ := if b then 1 else -1

abbrev Spins (n : ℕ) := Fin n → Bool

def interaction {n : ℕ} (J : Fin n → Fin n → Bool) (σ : Spins n) : ℝ :=
  (∑ j, ∑ i ∈ Finset.Iio j, sign (J i j) * sign (σ i) * sign (σ j)) / Real.sqrt n

/-- The expectation of `H` in the real state `ψ`. -/
def energy {n : ℕ} (J : Fin n → Fin n → Bool) (ψ : Spins n → ℝ) : ℝ :=
  ∑ σ, ψ σ * (interaction J σ * ψ σ + ∑ i, ψ (Function.update σ i (!σ i)))

def best {n : ℕ} (J : Fin n → Fin n → Bool) : ℝ := sSup (energy J '' {ψ | ∑ σ, ψ σ ^ 2 = 1})

def meanBest (n : ℕ) : ℝ := 𝔼 J : Fin n → Fin n → Bool, best J

end

end Problem

noncomputable def value : ℝ :=
  Filter.limsup (fun n : ℕ => Problem.meanBest n / (n : ℝ)) Filter.atTop

def Lower (b : ℝ) : Prop := b ≤ value

def Upper (b : ℝ) : Prop := value ≤ b
```

## Numerical facts

The proof assumes some finite numerical facts, as the proposition `Facts`, with their definitions in the namespace `Numerics`. They were checked in ball arithmetic by a generated program, which isn't shown.

Some assertions are random. `Passes d` says that those hold for a draw `d` of independent uniform numbers, whose law is `Chance.law`. Of them, `Facts` says only that they hold with probability above 10⁻⁹.

## Proof

These are the proof's source modules, each compiled separately. Generated modules, and some other modules and declarations, are left out, often including the final theorem. Some of these lemmas weren't needed in the end, and some belong to baselines or tests with numerical facts of their own. Only the facts behind the result above were checked. Comments that start with `-->` or `/->` are Lean's own output: what is new in the first goal and its hypotheses before the next tactic, apart from very long entries. In them, … is a subterm that hasn't changed since that goal or hypothesis was last shown.

```lean
section -- Defs
/-! The objects shared by all parts of the proof. See `./PLAN.md`. -/

namespace QSK

noncomputable section

open MeasureTheory ProbabilityTheory Problem

/-! ### Finite Gibbs measures, given by unnormalised weights -/

/-- The average of `f` under the weights `w`. -/
def avg {Ω : Type*} [Fintype Ω] (w f : Ω → ℝ) : ℝ := (∑ x, w x * f x) / ∑ x, w x

/-- The weight of an Ising configuration. Each pair is counted twice, hence the half. -/
def isingWeight {ι : Type*} [Fintype ι] (J : ι → ι → ℝ) (h : ι → ℝ) (σ : ι → Bool) : ℝ :=
  Real.exp ((∑ i, ∑ j, J i j * sign (σ i) * sign (σ j)) / 2 + ∑ i, h i * sign (σ i))

/-! ### One spin on a circle of `N` imaginary-time steps of length `a` -/

section Circle

variable {N : ℕ} [NeZero N]

/-- The entries of the transfer matrix `1 + aX`. -/
def hop (a : ℝ) (s t : Bool) : ℝ := if s = t then 1 else a

/-- The reference weight `ν` of a periodic path. -/
def pathWeight (a : ℝ) (σ : ZMod N → Bool) : ℝ := ∏ τ, hop a (σ τ) (σ (τ + 1))

/-- The weight of a path in the bath `D` and the field `h`. -/
def siteWeight (a : ℝ) (D : ZMod N → ℝ) (h : ℝ) (σ : ZMod N → Bool) : ℝ :=
  pathWeight a σ *
    Real.exp (a ^ 2 / 2 * (∑ τ, ∑ τ', D (τ - τ') * sign (σ τ) * sign (σ τ')) + a * h * ∑ τ, sign (σ τ))

/-- `E_D(h)`. -/
def pressure (a : ℝ) (D : ZMod N → ℝ) (h : ℝ) : ℝ := Real.log (∑ σ, siteWeight a D h σ) / (a * N)

/-- `m`. -/
def mag (a : ℝ) (D : ZMod N → ℝ) (h : ℝ) : ℝ := avg (siteWeight a D h) fun σ => sign (σ 0)

/-- `G(τ)`. -/
def corr (a : ℝ) (D : ZMod N → ℝ) (h : ℝ) (τ : ZMod N) : ℝ :=
  (avg (siteWeight a D h) fun σ => sign (σ 0) * sign (σ τ)) - mag a D h ^ 2

/-- `χ`. -/
def susc (a : ℝ) (D : ZMod N → ℝ) (h : ℝ) : ℝ := a * ∑ τ, corr a D h τ

/-- A kernel on the line, given by its values at distances `0, 1, 2, …`, wrapped around the circle. -/
def wrap (N : ℕ) (D : ℕ → ℝ) (τ : ZMod N) : ℝ := ∑' j : ℕ, (D (j * N + τ.val) + D ((j + 1) * N - τ.val))

end Circle

/-! ### Gaussian couplings -/

/-- The standard Gaussian measure. -/
abbrev gauss : Measure ℝ := gaussianReal 0 1

/-- Independent standard Gaussians. -/
abbrev gaussPi (ι : Type*) [Fintype ι] : Measure (ι → ℝ) := Measure.pi fun _ => gauss

/-- The Sherrington–Kirkpatrick form. Only the couplings with `i < j` are used. -/
def sk {n : ℕ} (J : Fin n × Fin n → ℝ) (x : Fin n → ℝ) : ℝ :=
  (∑ j, ∑ i ∈ Finset.Iio j, J (i, j) * x i * x j) / Real.sqrt n

/-- The weight of `n` interacting periodic paths. -/
def manyWeight {n N : ℕ} [NeZero N] (a : ℝ) (J : Fin n × Fin n → ℝ) (σ : Fin n → ZMod N → Bool) : ℝ :=
  (∏ i, pathWeight a (σ i)) * Real.exp (a * ∑ τ, sk J fun i => sign (σ i τ))

/-- `E log Z_n / (n β)`. -/
def freeEnergy (a : ℝ) (N : ℕ) [NeZero N] (n : ℕ) : ℝ :=
  (∫ J, Real.log (∑ σ : Fin n → ZMod N → Bool, manyWeight a J σ) ∂gaussPi (Fin n × Fin n)) / (n * (a * N))

/-! ### The Parisi functional at zero temperature -/

/-- One step of the Parisi recursion, with `γ > 0` and variance `v ≥ 0`. -/
def coleHopf (γ v : ℝ) (f : ℝ → ℝ) (h : ℝ) : ℝ :=
  Real.log (∫ z, Real.exp (γ * f (h + Real.sqrt v * z)) ∂gauss) / γ

/-- The derivative of `coleHopf γ v` at `f` in the direction `g`: the tilted average of `g`. -/
def tilt (γ v : ℝ) (f g : ℝ → ℝ) (h : ℝ) : ℝ :=
  ∫ z, g (h + Real.sqrt v * z) * Real.exp (γ * (f (h + Real.sqrt v * z) - coleHopf γ v f h)) ∂gauss

/-- A step function `γ`, as its pairs `(value, duration)`, from time `0` upwards. -/
abbrev Steps := List (ℝ × ℝ)

/-- The values are positive and nondecreasing, and the durations are nonnegative. -/
def Steps.Valid (L : Steps) : Prop := (∀ s ∈ L, 0 < s.1 ∧ 0 ≤ s.2) ∧ L.Pairwise fun s t => s.1 ≤ t.1

/-- The total duration `q`. -/
def Steps.time (L : Steps) : ℝ := (L.map Prod.snd).sum

/-- `∫ t γ(t) dt`, if the first step starts at time `t`. -/
def Steps.moment : Steps → ℝ → ℝ
  | [], _ => 0
  | s :: L, t => s.1 * s.2 * (t + s.2 / 2) + Steps.moment L (t + s.2)

/-- `Φ(0, ·)` for the terminal condition `f`. -/
def Steps.flow : Steps → (ℝ → ℝ) → ℝ → ℝ
  | [], f => f
  | s :: L, f => coleHopf s.1 s.2 (Steps.flow L f)

/-- `E[g(X_q) | X_0 = ·]` for the terminal condition `f`. -/
def Steps.mean : Steps → (ℝ → ℝ) → (ℝ → ℝ) → ℝ → ℝ
  | [], _, g => g
  | s :: L, f, g => tilt s.1 s.2 (Steps.flow L f) (Steps.mean L f g)

/-- `𝒫_{q,γ}(f)`. -/
def Steps.parisi (L : Steps) (f : ℝ → ℝ) : ℝ := L.flow f 0 - L.moment 0 / 2

end

end QSK
end

section -- Ising.Avg
/-! Averages, covariances and cumulants under finite weights, and their derivatives. -/

namespace QSK.Ising

noncomputable section

variable {Ω : Type*} [Fintype Ω] {w : Ω → ℝ}

/-- Nonnegative weights that are not all zero. -/
structure Weight (w : Ω → ℝ) : Prop where
  nonneg : ∀ x, 0 ≤ w x
  pos : 0 < ∑ x, w x

def cov (w f g : Ω → ℝ) : ℝ := avg w fun x => (f x - avg w f) * (g x - avg w g)

/-- The third centred moment, which is the third cumulant. -/
def cov3 (w f g k : Ω → ℝ) : ℝ := avg w fun x => (f x - avg w f) * (g x - avg w g) * (k x - avg w k)

/-- The fourth centred moment. -/
def cov4 (w f g k l : Ω → ℝ) : ℝ :=
  avg w fun x => (f x - avg w f) * (g x - avg w g) * (k x - avg w k) * (l x - avg w l)

/-- The fourth cumulant. -/
def cum4 (w f g k l : Ω → ℝ) : ℝ :=
  cov4 w f g k l - cov w f g * cov w k l - cov w f k * cov w g l - cov w f l * cov w g k

theorem Weight.of_pos [Nonempty Ω] (h : ∀ x, 0 < w x) : Weight w :=
  ⟨fun x => (h x).le, Finset.sum_pos (fun x _ => h x) Finset.univ_nonempty⟩

theorem Weight.mul_pos (hw : Weight w) {g : Ω → ℝ} (hg : ∀ x, 0 < g x) : Weight fun x => w x * g x := by
  have h0 := fun x => mul_nonneg (hw.nonneg x) (hg x).le
  --> h0 : ∀ (x : Ω), 0 ≤ w x * g x
  obtain ⟨x, hx, h⟩ := (Finset.sum_pos_iff_of_nonneg fun x _ => hw.nonneg x).1 hw.pos
  --> x : Ω;  hx : x ∈ Finset.univ;  h : 0 < w x
  exact ⟨h0, Finset.sum_pos' (fun x _ => h0 x) ⟨x, hx, _root_.mul_pos h (hg x)⟩⟩

/-! ### Linearity, which needs no hypothesis -/

section Linear

variable (w f g k l : Ω → ℝ) (c : ℝ)

theorem avg_add : avg w (fun x => f x + g x) = avg w f + avg w g := by
  simp only [avg, mul_add, Finset.sum_add_distrib, add_div]

theorem avg_sub : avg w (fun x => f x - g x) = avg w f - avg w g := by
  simp only [avg, mul_sub, Finset.sum_sub_distrib, sub_div]

theorem avg_neg : avg w (fun x => -f x) = -avg w f := by
  simp only [avg, mul_neg, Finset.sum_neg_distrib, neg_div]

theorem avg_zero : avg w (fun _ => 0) = 0 := by simp [avg]

theorem avg_const_mul : avg w (fun x => c * f x) = c * avg w f := by
  simp only [avg, mul_left_comm _ c, ← Finset.mul_sum, mul_div_assoc]

theorem avg_mul_const : avg w (fun x => f x * c) = avg w f * c := by
  simp only [mul_comm _ c, avg_const_mul]

theorem avg_div_const : avg w (fun x => f x / c) = avg w f / c := avg_mul_const w f c⁻¹

theorem avg_sum {κ : Type*} (s : Finset κ) (F : κ → Ω → ℝ) :
    avg w (fun x => ∑ i ∈ s, F i x) = ∑ i ∈ s, avg w (F i) := by
  simp only [avg, Finset.mul_sum, ← Finset.sum_div]
  --> ⊢ (∑ x, ∑ i ∈ s, w x * F i x) / ∑ x, w x = (∑ i ∈ s, ∑ x, w x * F i x) / ∑ x, w x
  rw [Finset.sum_comm]

theorem avg_congr {w f g : Ω → ℝ} (h : ∀ x, f x = g x) : avg w f = avg w g := by rw [funext h]

theorem avg_smul_weight {c : ℝ} (hc : c ≠ 0) : avg (fun x => c * w x) f = avg w f := by
  simp only [avg, mul_assoc, ← Finset.mul_sum, mul_div_mul_left _ _ hc]

theorem avg_comp_equiv {Ω' : Type*} [Fintype Ω'] (e : Ω' ≃ Ω) :
    avg (fun x => w (e x)) (fun x => f (e x)) = avg w f := by
  unfold avg
  --> ⊢ (∑ x, (fun x => w (e x)) x * (fun x => f (e x)) x) / ∑ x, (fun x => w (e x)) x = (∑ x, w x * f x) / ∑ x, w x
  rw [e.sum_comp w, e.sum_comp fun x => w x * f x]

theorem avg_of_sum_eq_zero {w : Ω → ℝ} (h : ∑ x, w x = 0) (f : Ω → ℝ) : avg w f = 0 := by
  rw [avg, h, div_zero]

theorem avg_of_sum_eq_one {w : Ω → ℝ} (h : ∑ x, w x = 1) (f : Ω → ℝ) : avg w f = ∑ x, w x * f x := by
  rw [avg, h, div_one]

theorem avg_const {w : Ω → ℝ} (h : ∑ x, w x ≠ 0) (c : ℝ) : avg w (fun _ => c) = c := by
  rw [avg, ← Finset.sum_mul, mul_div_cancel_left₀ _ h]

theorem avg_centred : avg w (fun x => f x - avg w f) = 0 := by
  by_cases h : ∑ x, w x = 0
  --> h : ∑ x, w x = 0
  · exact avg_of_sum_eq_zero h _
  --> h : ¬∑ x, w x = 0
  · rw [avg_sub, avg_const h, sub_self]

/-- Independence under a product weight. -/
theorem avg_prod {Ω' : Type*} [Fintype Ω'] (w' f' : Ω' → ℝ) :
    avg (fun x : Ω × Ω' => w x.1 * w' x.2) (fun x => f x.1 * f' x.2) = avg w f * avg w' f' := by
  simp only [avg, Fintype.sum_prod_type, div_mul_div_comm, Finset.sum_mul_sum, mul_mul_mul_comm (w _) (w' _)]

theorem cov_eq_right : cov w f g = avg w fun x => f x * (g x - avg w g) := by
  simp only [cov, sub_mul]
  --> ⊢ (avg w fun x => f x * (g x - avg w g) - avg w f * (g x - avg w g)) = avg w fun x => f x * (g x - avg w g)
  rw [avg_sub, avg_const_mul, avg_centred, mul_zero, sub_zero]

theorem cov_eq : cov w f g = avg w (fun x => f x * g x) - avg w f * avg w g := by
  simp only [cov_eq_right, mul_sub, avg_sub, avg_mul_const]

theorem cov_comm : cov w f g = cov w g f := avg_congr fun _ => mul_comm _ _

theorem cov_const : cov w f (fun _ => c) = 0 := by
  rw [cov_comm, cov_eq_right, avg_const_mul, avg_centred, mul_zero]

theorem cov_add : cov w f (fun x => g x + k x) = cov w f g + cov w f k := by
  simp only [cov_eq, mul_add, avg_add]; /-> ⊢ ((avg w fun x => f x * g x) + avg w fun x => f x * k x) - (avg w f * avg w g + avg w f * avg w k) = (avg w fun x => f x * g x) - avg w f * avg w g + ((avg w fun x => f x * k x) - avg w f * avg w k) -/ ring

theorem cov_sub : cov w f (fun x => g x - k x) = cov w f g - cov w f k := by
  simp only [cov_eq, mul_sub, avg_sub]; /-> ⊢ ((avg w fun x => f x * g x) - avg w fun x => f x * k x) - (avg w f * avg w g - avg w f * avg w k) = (avg w fun x => f x * g x) - avg w f * avg w g - ((avg w fun x => f x * k x) - avg w f * avg w k) -/ ring

theorem cov_const_mul : cov w f (fun x => c * g x) = c * cov w f g := by
  simp only [cov_eq, mul_left_comm _ c, avg_const_mul]; /-> ⊢ (c * avg w fun x => f x * g x) - c * (avg w f * avg w g) = c * ((avg w fun x => f x * g x) - avg w f * avg w g) -/ ring

theorem cov_mul_const : cov w f (fun x => g x * c) = cov w f g * c := by
  simp only [mul_comm _ c, cov_const_mul]

theorem cov_div_const : cov w f (fun x => g x / c) = cov w f g / c := cov_mul_const w f g c⁻¹

theorem cov_neg : cov w f (fun x => -g x) = -cov w f g := by
  simpa using cov_const_mul w f g (-1)

theorem cov_sum {κ : Type*} (s : Finset κ) (F : κ → Ω → ℝ) :
    cov w f (fun x => ∑ i ∈ s, F i x) = ∑ i ∈ s, cov w f (F i) := by
  simp only [cov_eq, Finset.mul_sum, avg_sum, Finset.sum_sub_distrib]

theorem cov3_eq_cov : cov3 w f g k = cov w (fun x => (f x - avg w f) * (g x - avg w g)) k :=
  (cov_eq_right _ _ _).symm

theorem cov4_eq_cov :
    cov4 w f g k l = cov w (fun x => (f x - avg w f) * (g x - avg w g) * (k x - avg w k)) l :=
  (cov_eq_right _ _ _).symm

theorem cov3_comm12 : cov3 w f g k = cov3 w g f k := avg_congr fun _ => by ring

theorem cov3_comm23 : cov3 w f g k = cov3 w f k g := avg_congr fun _ => by ring

theorem cov4_comm12 : cov4 w f g k l = cov4 w g f k l := avg_congr fun _ => by ring

theorem cov4_comm23 : cov4 w f g k l = cov4 w f k g l := avg_congr fun _ => by ring

theorem cov4_comm34 : cov4 w f g k l = cov4 w f g l k := avg_congr fun _ => by ring

theorem cum4_comm12 : cum4 w f g k l = cum4 w g f k l := by
  rw [cum4, cum4, cov4_comm12, cov_comm w f g]; /-> ⊢ cov4 w g f k l - cov w g f * cov w k l - cov w f k * cov w g l - cov w f l * cov w g k = cov4 w g f k l - cov w g f * cov w k l - cov w g k * cov w f l - cov w g l * cov w f k -/ ring

theorem cum4_comm23 : cum4 w f g k l = cum4 w f k g l := by
  rw [cum4, cum4, cov4_comm23, cov_comm w g k]; /-> ⊢ cov4 w f k g l - cov w f g * cov w k l - cov w f k * cov w g l - cov w f l * cov w k g = cov4 w f k g l - cov w f k * cov w g l - cov w f g * cov w k l - cov w f l * cov w k g -/ ring

theorem cum4_comm34 : cum4 w f g k l = cum4 w f g l k := by
  rw [cum4, cum4, cov4_comm34, cov_comm w k l]; /-> ⊢ cov4 w f g l k - cov w f g * cov w l k - cov w f k * cov w g l - cov w f l * cov w g k = cov4 w f g l k - cov w f g * cov w l k - cov w f l * cov w g k - cov w f k * cov w g l -/ ring

/-- The covariance with a product. -/
theorem cov_mul : cov w f (fun x => g x * k x) = cov3 w f g k + cov w f g * avg w k + cov w f k * avg w g := by
  rw [cov3_comm12, cov3_comm23, cov3_eq_cov, cov_comm _ _ f]
  --> ⊢ (cov w f fun x => g x * k x) = (cov w f fun x => (g x - avg w g) * (k x - avg w k)) + cov w f g * avg w k + cov w f k * avg w g
  simp only [mul_sub, sub_mul, cov_sub, cov_const, cov_const_mul, cov_mul_const]
  --> ⊢ (cov w f fun x => g x * k x) = (cov w f fun x => g x * k x) - avg w g * cov w f k - (cov w f g * avg w k - 0) + cov w f g * avg w k + cov w f k * avg w g
  ring

/-- The third cumulant with a product. -/
theorem cov3_mul : cov3 w f g (fun x => k x * l x) =
    cov4 w f g k l - cov w f g * cov w k l + cov3 w f g k * avg w l + cov3 w f g l * avg w k := by
  have : cov4 w f g k l - cov w f g * cov w k l = cov3 w f g fun x => (k x - avg w k) * (l x - avg w l) := by
    rw [cov3_eq_cov, cov_eq _ fun x => _ * _]
    --> ⊢ … = (avg w fun x => (f x - avg w f) * (g x - avg w g) * ((k x - avg w k) * (l x - avg w l))) - (avg w fun x => (f x - avg w f) * (g x - avg w g)) * avg w …
    exact congrArg (· - _) (avg_congr fun _ => mul_assoc _ _ _)
  simp only [this, cov3_eq_cov]
  --> ⊢ (cov w (fun x => (f x - avg w f) * (g x - avg w g)) fun x => k x * l x) = (cov w (fun x => (f x - avg w f) * (g x - avg w g)) fun x => (k x - avg w k) * (l x - avg w l)) + cov w (fun x => (f x - avg w f) * (g x - avg w g)) k * avg w l + cov w (fun x => (f x - avg w f) * (g x - avg w g)) l * avg w k
  generalize (fun x => (f x - avg w f) * (g x - avg w g)) = F
  --> F : Ω → ℝ  ⊢ (cov w F fun x => k x * l x) = (cov w F …) + cov w F k * avg w l + cov w F l * avg w k
  simp only [mul_sub, sub_mul, cov_sub, cov_const, cov_const_mul, cov_mul_const]
  --> ⊢ (cov w F fun x => k x * l x) = (cov w F fun x => k x * l x) - avg w k * cov w F l - (cov w F k * avg w l - 0) + cov w F k * avg w l + cov w F l * avg w k
  ring

theorem cov3_sum {κ : Type*} (s : Finset κ) (F : κ → Ω → ℝ) :
    cov3 w f g (fun x => ∑ i ∈ s, F i x) = ∑ i ∈ s, cov3 w f g (F i) := by
  simp only [cov3_eq_cov, cov_sum]

theorem cov3_const_mul : cov3 w f g (fun x => c * k x) = c * cov3 w f g k := by
  simp only [cov3_eq_cov, cov_const_mul]

theorem cov3_add : cov3 w f g (fun x => k x + l x) = cov3 w f g k + cov3 w f g l := by
  simp only [cov3_eq_cov, cov_add]

theorem cum4_sum {κ : Type*} (s : Finset κ) (F : κ → Ω → ℝ) :
    cum4 w f g k (fun x => ∑ i ∈ s, F i x) = ∑ i ∈ s, cum4 w f g k (F i) := by
  simp only [cum4, cov4_eq_cov, cov_sum, Finset.sum_sub_distrib, Finset.mul_sum, Finset.sum_mul]

theorem cum4_const_mul : cum4 w f g k (fun x => c * l x) = c * cum4 w f g k l := by
  simp only [cum4, cov4_eq_cov, cov_const_mul]; /-> ⊢ c * cov w (fun x => (f x - avg w f) * (g x - avg w g) * (k x - avg w k)) l - cov w f g * (c * cov w k l) - cov w f k * (c * cov w g l) - c * cov w f l * cov w g k = c * (cov w (fun x => (f x - avg w f) * (g x - avg w g) * (k x - avg w k)) l - cov w f g * cov w k l - cov w f k * cov w g l - cov w f l * cov w g k) -/ ring

end Linear

/-! ### Inequalities -/

namespace Weight

variable (hw : Weight w) {f g : Ω → ℝ} {c : ℝ}
include hw

theorem avg_const (c : ℝ) : avg w (fun _ => c) = c := Ising.avg_const hw.pos.ne' c

theorem sum_eq (f : Ω → ℝ) : ∑ x, w x * f x = (∑ x, w x) * avg w f :=
  (mul_div_cancel₀ _ hw.pos.ne').symm

theorem avg_tilt (g f : Ω → ℝ) : avg (fun x => w x * g x) f = avg w (fun x => g x * f x) / avg w g := by
  simp only [avg, mul_assoc, div_div_div_cancel_right₀ hw.pos.ne']

theorem avg_mono (h : ∀ x, f x ≤ g x) : avg w f ≤ avg w g :=
  div_le_div_of_nonneg_right (Finset.sum_le_sum fun x _ => mul_le_mul_of_nonneg_left (h x) (hw.nonneg x))
    hw.pos.le

theorem avg_le (h : ∀ x, f x ≤ c) : avg w f ≤ c := (hw.avg_mono h).trans_eq (hw.avg_const c)

theorem le_avg (h : ∀ x, c ≤ f x) : c ≤ avg w f := (hw.avg_const c).symm.trans_le (hw.avg_mono h)

theorem avg_nonneg (h : ∀ x, 0 ≤ f x) : 0 ≤ avg w f := hw.le_avg h

theorem avg_pos (h : ∀ x, 0 < f x) : 0 < avg w f := div_pos (hw.mul_pos h).pos hw.pos

theorem abs_avg_le_avg (h : ∀ x, |f x| ≤ g x) : |avg w f| ≤ avg w g :=
  abs_le.2 ⟨avg_neg w g ▸ hw.avg_mono fun x => (abs_le.1 (h x)).1, hw.avg_mono fun x => (abs_le.1 (h x)).2⟩

theorem abs_avg_le (h : ∀ x, |f x| ≤ c) : |avg w f| ≤ c := (hw.abs_avg_le_avg h).trans_eq (hw.avg_const c)

theorem cov_self_nonneg (f : Ω → ℝ) : 0 ≤ cov w f f := hw.avg_nonneg fun _ => mul_self_nonneg _

/-- Cauchy–Schwarz. -/
theorem sq_avg_mul_le (f g : Ω → ℝ) :
    (avg w fun x => f x * g x) ^ 2 ≤ (avg w fun x => f x ^ 2) * avg w fun x => g x ^ 2 := by
  simp only [avg, div_pow, div_mul_div_comm, ← sq]
  --> ⊢ (∑ x, w x * (f x * g x)) ^ 2 / (∑ x, w x) ^ 2 ≤ ((∑ x, w x * f x ^ 2) * ∑ x, w x * g x ^ 2) / (∑ x, w x) ^ 2
  refine div_le_div_of_nonneg_right (Finset.sum_sq_le_sum_mul_sum_of_sq_le_mul _
    (fun x _ => mul_nonneg (hw.nonneg x) (sq_nonneg _)) (fun x _ => mul_nonneg (hw.nonneg x) (sq_nonneg _))
    fun x _ => le_of_eq (by ring)) (sq_nonneg _)

theorem sq_avg_le (f : Ω → ℝ) : avg w f ^ 2 ≤ avg w fun x => f x ^ 2 := by
  simpa only [mul_one, one_pow, hw.avg_const] using hw.sq_avg_mul_le f fun _ => 1

/-- Jensen. -/
theorem map_avg_le {φ : ℝ → ℝ} {S : Set ℝ} (hφ : ConvexOn ℝ S φ) (hf : ∀ x, f x ∈ S) :
    φ (avg w f) ≤ avg w fun x => φ (f x) := by
  simpa [avg, Finset.centerMass, div_eq_inv_mul] using
    hφ.map_centerMass_le (t := Finset.univ) (fun x _ => hw.nonneg x) hw.pos fun x _ => hf x

theorem exp_avg_le (f : Ω → ℝ) : Real.exp (avg w f) ≤ avg w fun x => Real.exp (f x) :=
  hw.map_avg_le convexOn_exp fun _ => trivial

theorem avg_le_log (f : Ω → ℝ) : avg w f ≤ Real.log (avg w fun x => Real.exp (f x)) :=
  (Real.le_log_iff_exp_le (hw.avg_pos fun _ => Real.exp_pos _)).2 (hw.exp_avg_le f)

/-- Peierls–Bogoliubov. -/
theorem log_sum_add_avg_le (f : Ω → ℝ) :
    Real.log (∑ x, w x) + avg w f ≤ Real.log (∑ x, w x * Real.exp (f x)) := by
  rw [hw.sum_eq, Real.log_mul hw.pos.ne' (hw.avg_pos fun _ => Real.exp_pos _).ne']
  --> ⊢ Real.log (∑ x, w x) + avg w f ≤ Real.log (∑ x, w x) + Real.log (avg w fun x => Real.exp (f x))
  linarith [hw.avg_le_log f]

end Weight

/-- The Gibbs variational principle: `E_p f − KL(p | w) ≤ log ∑ w e^f`. -/
theorem gibbs_le {p : Ω → ℝ} (hp : ∀ x, 0 ≤ p x) (h1 : ∑ x, p x = 1) (hw : ∀ x, 0 < w x) (f : Ω → ℝ) :
    ∑ x, p x * f x - ∑ x, p x * Real.log (p x / w x) ≤ Real.log (∑ x, w x * Real.exp (f x)) := by
  have hP : Weight p := ⟨hp, h1 ▸ one_pos⟩
  have := hP.log_sum_add_avg_le fun x => f x - Real.log (p x / w x)
  --> this : (Real.log (∑ x, p x) + avg p fun x => f x - Real.log (p x / w x)) ≤ Real.log (∑ x, p x * Real.exp (f x - Real.log (p x / w x)))
  rw [avg_sub, avg_of_sum_eq_one h1, avg_of_sum_eq_one h1, h1, Real.log_one, zero_add] at this
  --> this : ∑ x, p x * f x - ∑ x, p x * Real.log (p x / w x) ≤ Real.log (∑ x, p x * Real.exp (f x - Real.log (p x / w x)))
  refine this.trans (Real.log_le_log (hP.mul_pos fun _ => Real.exp_pos _).pos (Finset.sum_le_sum fun x _ => ?_))
  --> x : Ω;  x✝ : x ∈ Finset.univ  ⊢ p x * Real.exp (f x - Real.log (p x / w x)) ≤ w x * Real.exp (f x)
  have := hw x
  --> this : 0 < w x
  rcases (hp x).eq_or_lt with h | h
  --> h : 0 = p x
  · rw [← h, zero_mul]; /-> ⊢ 0 ≤ w x * Real.exp (f x) -/ positivity
  --> h : 0 < p x
  · rw [Real.exp_sub, Real.exp_log (by positivity)]
    --> ⊢ p x * (Real.exp (f x) / (p x / w x)) ≤ w x * Real.exp (f x)
    exact le_of_eq (by field_simp)

/-! ### Derivatives along a curve of weights whose logarithmic derivative at `t` is `φ` -/

section Deriv

variable {W : ℝ → Ω → ℝ} {φ : Ω → ℝ} {t : ℝ} (hd : ∀ x, HasDerivAt (fun s => W s x) (W t x * φ x) t)
  (hW : ∑ x, W t x ≠ 0)
include hd hW

theorem hasDerivAt_log_sum : HasDerivAt (fun s => Real.log (∑ x, W s x)) (avg (W t) φ) t :=
  (HasDerivAt.fun_sum fun x _ => hd x).log hW

/-- The observable may move too. -/
theorem hasDerivAt_avg' {F : ℝ → Ω → ℝ} {F' : Ω → ℝ} (hF : ∀ x, HasDerivAt (fun s => F s x) (F' x) t) :
    HasDerivAt (fun s => avg (W s) (F s)) (avg (W t) F' + cov (W t) (F t) φ) t := by
  refine ((HasDerivAt.fun_sum fun x _ => (hd x).fun_mul (hF x)).fun_div
    (HasDerivAt.fun_sum fun x _ => hd x) hW).congr_deriv ?_
  --> ⊢ ((∑ i, (W t i * φ i * F t i + W t i * F' i)) * ∑ i, W t i - (∑ i, W t i * F t i) * ∑ i, W t i * φ i) / (∑ i, W t i) ^ 2 = avg (W t) F' + cov (W t) (F t) φ
  simp only [cov_eq, avg, Finset.sum_add_distrib, mul_assoc, mul_comm (φ _)]
  --> ⊢ ((∑ x, W t x * (F t x * φ x) + ∑ x, W t x * F' x) * ∑ i, W t i - …) / (∑ i, W t i) ^ 2 = (∑ x, W t x * F' x) / ∑ i, W t i + ((∑ x, W t x * (F t x * φ x)) / ∑ i, W t i - ((∑ x, W t x * F t x) / ∑ i, W t i) * ((∑ i, W t i * φ i) / ∑ i, W t i))
  generalize ∑ x, W t x * (F t x * φ x) = A
  --> A : ℝ
  --> ⊢ ((A + ∑ x, W t x * F' x) * ∑ i, W t i - …) / (∑ i, W t i) ^ 2 = (∑ x, W t x * F' x) / ∑ i, W t i + (A / ∑ i, W t i - …)
  field_simp
  --> ⊢ … - (∑ x, W t x * F t x) * ∑ x, W t x * φ x = (∑ x, W t x * F' x) * ∑ i, W t i + (A * ∑ i, W t i - (∑ x, W t x * F t x) * ∑ x, W t x * φ x)
  ring

theorem hasDerivAt_avg (f : Ω → ℝ) : HasDerivAt (fun s => avg (W s) f) (cov (W t) f φ) t := by
  simpa only [avg_zero, zero_add] using hasDerivAt_avg' hd hW fun x => hasDerivAt_const t (f x)

theorem hasDerivAt_cov (f g : Ω → ℝ) : HasDerivAt (fun s => cov (W s) f g) (cov3 (W t) f g φ) t := by
  have h := fun (f : Ω → ℝ) x => (hasDerivAt_avg hd hW f).const_sub (f x)
  --> h : ∀ (f : Ω → ℝ) (x : Ω), HasDerivAt (fun x_1 => f x - avg (W x_1) f) (-cov (W t) f φ) t
  refine (hasDerivAt_avg' hd hW fun x => (h f x).fun_mul (h g x)).congr_deriv ?_
  --> ⊢ (avg (W t) fun x => -cov (W t) f φ * (g x - avg (W t) g) + (f x - avg (W t) f) * -cov (W t) g φ) + cov (W t) (fun x => (f x - avg (W t) f) * (g x - avg (W t) g)) φ = cov3 (W t) f g φ
  simp only [avg_add, avg_const_mul, avg_mul_const, avg_centred, cov3_eq_cov]
  --> ⊢ -cov (W t) f φ * 0 + 0 * -cov (W t) g φ + … = cov (W t) (fun x => (f x - avg (W t) f) * (g x - avg (W t) g)) φ
  ring

theorem hasDerivAt_cov3 (f g k : Ω → ℝ) : HasDerivAt (fun s => cov3 (W s) f g k) (cum4 (W t) f g k φ) t := by
  have h := fun (f : Ω → ℝ) x => (hasDerivAt_avg hd hW f).const_sub (f x)
  --> h : ∀ (f : Ω → ℝ) (x : Ω), HasDerivAt (fun x_1 => f x - avg (W x_1) f) (-cov (W t) f φ) t
  refine (hasDerivAt_avg' hd hW fun x => ((h f x).fun_mul (h g x)).fun_mul (h k x)).congr_deriv ?_
  --> ⊢ (avg (W t) fun x => (-cov (W t) f φ * (g x - avg (W t) g) + (f x - avg (W t) f) * -cov (W t) g φ) * (k x - avg (W t) k) + (f x - avg (W t) f) * (g x - avg (W t) g) * -cov (W t) k φ) + cov (W t) (fun x => (f x - avg (W t) f) * (g x - avg (W t) g) * (k x - avg (W t) k)) φ = cum4 (W t) f g k φ
  have e (a b c u v z : ℝ) : (a * v + u * b) * z + u * v * c = a * (v * z) + b * (u * z) + c * (u * v) := by ring
  simp only [e, avg_add, avg_const_mul, ← cov4_eq_cov, cum4, ← cov.eq_def]
  --> ⊢ -cov (W t) f φ * cov (W t) g k + -cov (W t) g φ * cov (W t) f k + -cov (W t) k φ * cov (W t) f g + cov4 (W t) f g k φ = cov4 (W t) f g k φ - cov (W t) f g * cov (W t) k φ - cov (W t) f k * cov (W t) g φ - cov (W t) f φ * cov (W t) g k
  ring

end Deriv

end

end QSK.Ising
end

section -- Chain.Defs
/-! Definitions of the single-site theory. See `./docs/Chain.md`. -/

namespace QSK

noncomputable section

open Problem Filter

namespace Ising

variable {ι : Type*}

/-- The spin at `i`, as an observable. -/
def spin (i : ι) (σ : ι → Bool) : ℝ := sign (σ i)

/-- Flipping the spin at `i` changes `f` by at most `2 L i`. -/
def Lip [DecidableEq ι] (L : ι → ℝ) (f : (ι → Bool) → ℝ) : Prop :=
  ∀ σ i, |f (Function.update σ i true) - f (Function.update σ i false)| ≤ 2 * L i

/-- A product of spins. -/
def spins (A : List ι) (σ : ι → Bool) : ℝ := (A.map (spin · σ)).prod

/-- `w` is proportional to the weight of a ferromagnet. `J` need not be symmetric, and `h` may have any signs. -/
structure IsFerro [Fintype ι] (w : (ι → Bool) → ℝ) (J : ι → ι → ℝ) (h : ι → ℝ) : Prop where
  eq : ∃ c > 0, ∀ σ, w σ = c * isingWeight J h σ
  nonneg : ∀ i j, 0 ≤ J i j

end Ising

namespace Chain

open Ising

/-- `f` lies in the closed convex cone generated by the functions `e x`, `0 ≤ x ≤ 1`:
it satisfies every finite linear inequality that they all do. -/
def InCone {X : Type*} (e : ℝ → X → ℝ) (f : X → ℝ) : Prop :=
  ∀ (s : Finset X) (u : X → ℝ), (∀ x ∈ Set.Icc (0 : ℝ) 1, 0 ≤ ∑ p ∈ s, u p * e x p) → 0 ≤ ∑ p ∈ s, u p * f p

section Circle

variable {N : ℕ}

/-- The distance from `0`. -/
def cdist (τ : ZMod N) : ℕ := min τ.val (N - τ.val)

def mode (x : ℝ) (τ : ZMod N) : ℝ := x ^ τ.val + x ^ (N - τ.val)

/-- Completely monotone kernels on the circle. -/
abbrev CM (D : ZMod N → ℝ) : Prop := InCone mode D

def wave (k : ℕ) (τ : ZMod N) : ℝ := Real.cos (2 * Real.pi * k / N * τ.val)

/-- The Ising couplings of the circle model. -/
def coupling (a : ℝ) (D : ZMod N → ℝ) (τ τ' : ZMod N) : ℝ :=
  a ^ 2 * D (τ - τ') + if τ' = τ + 1 then -Real.log a else 0

variable [NeZero N]

/-- `∫ D`. -/
def mass (a : ℝ) (D : ZMod N → ℝ) : ℝ := a * ∑ τ, D τ

/-- `⟨f, g⟩`. -/
def dot (a : ℝ) (f g : ZMod N → ℝ) : ℝ := a * ∑ τ, f τ * g τ

/-- `f ∗ g`. -/
def cconv (a : ℝ) (f g : ZMod N → ℝ) (τ : ZMod N) : ℝ := a * ∑ s, f (τ - s) * g s

/-- `f̂` at the Matsubara frequency `2πk/β`. -/
def ft (a : ℝ) (f : ZMod N → ℝ) (k : ℕ) : ℝ := dot a (wave k) f

/-- `½ ∫∫ D(τ - τ') s(τ) s(τ')`. -/
def quad (a : ℝ) (D s : ZMod N → ℝ) : ℝ := a ^ 2 / 2 * ∑ τ, ∑ τ', D (τ - τ') * s τ * s τ'

/-- The time average of a path. -/
def pathMean (σ : ZMod N → Bool) : ℝ := (∑ τ, sign (σ τ)) / N

/-- `∂_h G(τ)`. -/
def dcorr (a : ℝ) (D : ZMod N → ℝ) (h : ℝ) (τ : ZMod N) : ℝ :=
  a * ∑ s, cov3 (siteWeight a D h) (spin 0) (spin τ) (spin s)

/-- `∂_h² G(τ)`. -/
def ddcorr (a : ℝ) (D : ZMod N → ℝ) (h : ℝ) (τ : ZMod N) : ℝ :=
  a ^ 2 * ∑ s, ∑ t, cum4 (siteWeight a D h) (spin 0) (spin τ) (spin s) (spin t)

/-- The kernel `ℒ(τ, τ') = ½ ∫ Cov(A_0 A_τ, A_s A_{s+τ'}) ds`, so that `ℒk(τ) = dot a (lin a D h τ) k`. -/
def lin (a : ℝ) (D : ZMod N → ℝ) (h : ℝ) (τ τ' : ZMod N) : ℝ :=
  a / 2 * ∑ s, (cov4 (siteWeight a D h) (spin 0) (spin τ) (spin s) (spin (s + τ')) -
    corr a D h τ * corr a D h τ')

/-- The weight of a periodic path of the chain with transfer matrix `T`. -/
def chainWeight {Ω : Type*} (T : Matrix Ω Ω ℝ) (ω : ZMod N → Ω) : ℝ := ∏ τ, T (ω τ) (ω (τ + 1))

/-- The influence functional `L` is reflection positive: coupled to an observable `φ` of any chain with a positive
semidefinite transfer matrix, it gives c.m. two-point functions, also for operators that shift its source by `e j`. -/
def RP (L : (ZMod N → ℝ) → ℝ) : Prop :=
  ∀ (Ω : Type) [Fintype Ω] (T : Matrix Ω Ω ℝ), T.PosSemidef → ∀ (φ : Ω → ℝ) (o : Bool → Ω → ℝ) (e : Bool → ℝ),
    CM fun τ : ZMod N => ∑ ω : ZMod N → Ω, chainWeight T ω * ∑ j, ∑ k, o j (ω 0) * o k (ω τ) *
      L ((fun t => φ (ω t)) + Pi.single 0 (e j) + Pi.single τ (e k))

end Circle

/-! ### The infinite line -/

/-- The decay factor of the bare chain per step, `≈ e^{-2a}`. -/
def rate (a : ℝ) : ℝ := (1 - a) / (1 + a)

/-- Completely monotone kernels on the line. -/
abbrev LineCM (D : ℕ → ℝ) : Prop := InCone (fun x n => x ^ n) D

/-- `∫ D` over the whole line. -/
def lineMass (a : ℝ) (D : ℕ → ℝ) : ℝ := a * (2 * ∑' n, D n - D 0)

/-- A ferromagnetic kernel on the line that is too weak for a phase transition. -/
structure Bath (a : ℝ) (D : ℕ → ℝ) : Prop where
  pos : 0 < a
  lt_one : a < 1
  nonneg : ∀ n, 0 ≤ D n
  summable : Summable D
  mass_le : lineMass a D ≤ 1

def linePressure (a : ℝ) (D : ℕ → ℝ) (h : ℝ) : ℝ := limUnder atTop fun N => pressure a (wrap (N + 1) D) h

def lineMag (a : ℝ) (D : ℕ → ℝ) (h : ℝ) : ℝ := limUnder atTop fun N => mag a (wrap (N + 1) D) h

def lineCorr (a : ℝ) (D : ℕ → ℝ) (h : ℝ) (n : ℕ) : ℝ := limUnder atTop fun N => corr a (wrap (N + 1) D) h n

def lineSusc (a : ℝ) (D : ℕ → ℝ) (h : ℝ) : ℝ := lineMass a (lineCorr a D h)

/-- The circle model is a ferromagnet. -/
structure Ferro {N : ℕ} (a : ℝ) (D : ZMod N → ℝ) : Prop where
  pos : 0 < a
  le_one : a ≤ 1
  nonneg : ∀ τ, 0 ≤ D τ

end Chain

end

end QSK
end

section -- Chain.Cone
/-! Closed convex cones generated by modes: completely monotone kernels. -/

namespace QSK.Chain

open Filter Topology MeasureTheory

variable {N : ℕ} [NeZero N] {a : ℝ} {D : ZMod N → ℝ} {B : ℕ → ℝ} {X : Type*} {e : ℝ → X → ℝ}

theorem inCone_gen (e : ℝ → X → ℝ) {x : ℝ} (hx : x ∈ Set.Icc 0 1) : InCone e (e x) :=
  fun _ _ h => h x hx

theorem InCone.add {f g : X → ℝ} (hf : InCone e f) (hg : InCone e g) : InCone e fun p => f p + g p :=
  fun s u h => by simpa only [mul_add, Finset.sum_add_distrib] using add_nonneg (hf s u h) (hg s u h)

theorem InCone.const_mul {f : X → ℝ} (hf : InCone e f) {c : ℝ} (hc : 0 ≤ c) : InCone e fun p => c * f p :=
  fun s u h => by simpa only [Finset.mul_sum, mul_left_comm c] using mul_nonneg hc (hf s u h)

theorem InCone.congr {f g : X → ℝ} (hf : InCone e f) (h : ∀ p, f p = g p) : InCone e g := funext h ▸ hf

theorem InCone.sum {κ : Type*} {s : Finset κ} {F : κ → X → ℝ} (hF : ∀ i ∈ s, InCone e (F i)) :
    InCone e fun p => ∑ i ∈ s, F i p := fun t u h => by
  --> ⊢ 0 ≤ ∑ p ∈ t, u p * (fun p => ∑ i ∈ s, F i p) p
  simp only [Finset.mul_sum]
  --> ⊢ 0 ≤ ∑ x ∈ t, ∑ i ∈ s, u x * F i x
  rw [Finset.sum_comm]
  --> ⊢ 0 ≤ ∑ y ∈ s, ∑ x ∈ t, u x * F y x
  exact Finset.sum_nonneg fun i hi => hF i hi t u h

theorem InCone.integral {κ : Type*} [MeasurableSpace κ] {μ : Measure κ} {F : κ → X → ℝ}
    (hF : ∀ᵐ i ∂μ, InCone e (F i)) (hi : ∀ p, Integrable (F · p) μ) : InCone e fun p => ∫ i, F i p ∂μ := fun s u h => by
  --> ⊢ 0 ≤ ∑ p ∈ s, u p * (fun p => ∫ (i : κ), F i p ∂μ) p
  simp only [← integral_const_mul]
  --> ⊢ 0 ≤ ∑ x ∈ s, ∫ (a : κ), u x * F a x ∂μ
  rw [← integral_finsetSum _ fun p _ => (hi p).const_mul _]
  --> ⊢ 0 ≤ ∫ (a : κ), ∑ i ∈ s, u i * F a i ∂μ
  exact integral_nonneg_of_ae (hF.mono fun i hi => hi s u h)

theorem isClosed_inCone (e : ℝ → X → ℝ) : IsClosed {f | InCone e f} := by
  simp only [InCone, Set.ofPred_forall]
  --> ⊢ IsClosed (⋂ i, ⋂ i_1, ⋂ (_ : ∀ x ∈ Set.Icc 0 1, 0 ≤ ∑ p ∈ i, i_1 p * e x p), {x | 0 ≤ ∑ p ∈ i, i_1 p * x p})
  exact isClosed_iInter fun s => isClosed_iInter fun u => isClosed_iInter fun _ =>
    isClosed_le continuous_const (by fun_prop)

theorem InCone.of_tendsto {κ : Type*} {l : Filter κ} [l.NeBot] {F : κ → X → ℝ} {f : X → ℝ}
    (hF : ∀ᶠ i in l, InCone e (F i)) (hl : ∀ p, Tendsto (F · p) l (𝓝 (f p))) : InCone e f :=
  (isClosed_inCone e).mem_of_tendsto (tendsto_pi_nhds.2 hl) hF

/-- To prove a closed additive property, check it for single modes. -/
theorem InCone.induction {f : X → ℝ} (hf : InCone e f) (P : (X → ℝ) → Prop) (closed : IsClosed {f | P f})
    (add : ∀ f g, P f → P g → P fun p => f p + g p) (gen : ∀ c ≥ 0, ∀ x ∈ Set.Icc 0 1, P fun p => c * e x p) :
    P f := by
  classical
  let C := AddSubmonoid.closure {g : X → ℝ | ∃ c ≥ (0 : ℝ), ∃ x ∈ Set.Icc (0 : ℝ) 1, g = c • e x}
  have hP : (C : Set (X → ℝ)) ⊆ {f | P f} := fun g hg => by
    --> g : X → ℝ;  hg : g ∈ ↑C  ⊢ g ∈ {f | P f}
    refine AddSubmonoid.closure_induction ?_ ?_ (fun f g _ _ => add f g) hg
    --> ⊢ ∀ x ∈ {g | ∃ c ≥ 0, ∃ x ∈ Set.Icc 0 1, g = c • e x}, x ∈ {f | P f}
    · rintro _ ⟨c, hc, x, hx, rfl⟩
      --> c : ℝ;  hc : c ≥ 0;  x : ℝ;  hx : x ∈ Set.Icc 0 1  ⊢ c • e x ∈ {f | P f}
      exact gen c hc x hx
    --> ⊢ 0 ∈ {f | P f}
    · have := gen 0 le_rfl 0 (by simp)
      --> this : P fun p => 0 * e 0 p
      simp only [zero_mul] at this
      --> this : P fun p => 0
      exact this
  have hs {c : ℝ} (hc : 0 ≤ c) {g} (hg : g ∈ C) : c • g ∈ C := by
    refine AddSubmonoid.closure_induction ?_ (by simp) (fun f g _ _ hf hg => smul_add c f g ▸ C.add_mem hf hg) hg
    --> ⊢ ∀ x ∈ {g | ∃ c ≥ 0, ∃ x ∈ Set.Icc 0 1, g = c • e x}, c • x ∈ C
    rintro _ ⟨d, hd, x, hx, rfl⟩
    --> d : ℝ;  hd : d ≥ 0;  x : ℝ;  hx : x ∈ Set.Icc 0 1  ⊢ c • d • e x ∈ C
    exact AddSubmonoid.subset_closure ⟨c * d, mul_nonneg hc hd, x, hx, smul_smul ..⟩
  have hC : Convex ℝ (C : Set (X → ℝ)) := fun f hf g hg c d hc hd _ => C.add_mem (hs hc hf) (hs hd hg)
  refine closed.closure_subset_iff.2 hP (mem_closure_iff_nhds.2 fun U hU => ?_)
  --> U : Set (X → ℝ);  hU : U ∈ 𝓝 f  ⊢ (U ∩ ↑C).Nonempty
  rw [nhds_pi, Filter.mem_pi'] at hU
  --> hU : ∃ I t, (∀ (i : X), t i ∈ 𝓝 (f i)) ∧ (↑I).pi t ⊆ U
  obtain ⟨s, V, hV, hU⟩ := hU
  --> s : Finset X;  V : X → Set ℝ;  hV : ∀ (i : X), V i ∈ 𝓝 (f i);  hU : (↑s).pi V ⊆ U
  let r : (X → ℝ) →ₗ[ℝ] s → ℝ := LinearMap.funLeft ℝ ℝ Subtype.val
  have : r f ∈ closure (r '' C) := by
    by_contra h
    --> h : r f ∉ closure (⇑r '' ↑C)  ⊢ False
    obtain ⟨l, t, h1, h2⟩ := geometric_hahn_banach_point_closed (hC.linear_image r).closure isClosed_closure h
    --> l : StrongDual ℝ (↥s → ℝ);  t : ℝ;  h1 : l (r f) < t;  h2 : ∀ b ∈ closure (⇑r '' ↑C), t < l b
    have h3 {g} (hg : g ∈ C) : t < l (r g) := h2 _ (subset_closure ⟨g, hg, rfl⟩)
    have ht : t < 0 := by simpa using h3 C.zero_mem
    have hl (g : X → ℝ) : ∑ p ∈ s, l (r (Pi.single p 1)) * g p = l (r g) := by
      simp only [mul_comm _ (g _)]
      --> ⊢ ∑ x ∈ s, g x * l (r (Pi.single x 1)) = l (r g)
      simp only [← smul_eq_mul, ← map_smul l, ← map_sum l]
      --> ⊢ l (∑ x ∈ s, g x • r (Pi.single x 1)) = l (r g)
      congr 1
      --> ⊢ ∑ x ∈ s, g x • r (Pi.single x 1) = r g
      ext p
      --> p : ↥s  ⊢ (∑ x ∈ s, g x • r (Pi.single x 1)) p = r g p
      simp [r, Pi.single_apply]
    have := hf s (fun p => l (r (Pi.single p 1))) fun x hx => by
      --> x : ℝ;  hx : x ∈ Set.Icc 0 1  ⊢ 0 ≤ ∑ p ∈ s, l (r (Pi.single p 1)) * e x p
      rw [hl]
      --> ⊢ 0 ≤ l (r (e x))
      by_contra! hn
      --> hn : l (r (e x)) < 0  ⊢ False
      have := h3 (AddSubmonoid.subset_closure ⟨_, (div_pos_of_neg_of_neg ht hn).le, x, hx, rfl⟩)
      --> this : t < l (r ((t / l (r (e x))) • e x))
      simp [hn.ne] at this
    --> this : 0 ≤ ∑ p ∈ s, l (r (Pi.single p 1)) * f p
    rw [hl] at this
    --> this : 0 ≤ l (r f)
    linarith
  obtain ⟨_, hg, g, hgC, rfl⟩ := mem_closure_iff_nhds.1 this _ (set_pi_mem_nhds Set.finite_univ fun p _ => hV p)
  --> g : X → ℝ;  hgC : g ∈ ↑C;  hg : r g ∈ Set.univ.pi fun p => V ↑p
  exact ⟨g, hU fun p hp => hg ⟨p, hp⟩ trivial, hgC⟩

/-- A continuous linear map that sends the generators into a cone. -/
theorem InCone.map {Y : Type*} {e' : ℝ → Y → ℝ} {f : X → ℝ} (hf : InCone e f) (T : (X → ℝ) → Y → ℝ)
    (gen : ∀ x ∈ Set.Icc 0 1, InCone e' (T (e x)))
    (lin : ∀ (c : ℝ) (f g : X → ℝ) q, T (fun p => c * f p + g p) q = c * T f q + T g q)
    (cont : Continuous T := by fun_prop) : InCone e' (T f) := by
  have h0 q : T (fun _ => 0) q = 0 := by simpa using lin 1 (fun _ => 0) (fun _ => 0) q
  --> h0 : ∀ (q : Y), T (fun x => 0) q = 0
  refine hf.induction (fun f => InCone e' (T f)) ((isClosed_inCone e').preimage cont)
    (fun f g hf hg => (hf.add hg).congr fun q => ?_) fun c hc x hx => ((gen x hx).const_mul hc).congr fun q => ?_
  --> hf✝ : InCone e f✝;  g : X → ℝ;  hf : InCone e' (T f);  hg : InCone e' (T g);  q : Y
  --> ⊢ T f q + T g q = T (fun p => f p + g p) q
  · simpa using (lin 1 f g q).symm
  --> c : ℝ;  hc : c ≥ 0;  x : ℝ;  hx : x ∈ Set.Icc 0 1;  q : Y  ⊢ c * T (e x) q = T (fun p => c * e x p) q
  · simpa [h0] using (lin c (e x) (fun _ => 0) q).symm

/-- A continuous linear inequality that holds for the generators. -/
theorem InCone.apply {f : X → ℝ} (hf : InCone e f) (l : (X → ℝ) → ℝ) (gen : ∀ x ∈ Set.Icc 0 1, 0 ≤ l (e x))
    (lin : ∀ (c : ℝ) (f g : X → ℝ), l (fun p => c * f p + g p) = c * l f + l g := by intros; ring)
    (cont : Continuous l := by fun_prop) : 0 ≤ l f := by
  simpa using hf.map (e' := fun x (_ : Unit) => l (e x)) (fun f _ => l f) (fun x hx => fun _ _ h => h x hx)
    (fun c f g _ => lin c f g) (by fun_prop) {()} 1 fun x hx => by simpa using gen x hx

/-! ### The circle -/

theorem cdist_eq (τ : ZMod N) : cdist τ = τ.valMinAbs.natAbs := (ZMod.valMinAbs_natAbs_eq_min τ).symm

theorem cdist_zero : cdist (0 : ZMod N) = 0 := by simp [cdist]

theorem cdist_neg (τ : ZMod N) : cdist (-τ) = cdist τ := by simp only [cdist_eq, ZMod.natAbs_valMinAbs_neg]

theorem cdist_add_le (τ τ' : ZMod N) : cdist (τ + τ') ≤ cdist τ + cdist τ' := by
  simp only [cdist_eq]
  --> ⊢ (τ + τ').valMinAbs.natAbs ≤ τ.valMinAbs.natAbs + τ'.valMinAbs.natAbs
  exact (ZMod.natAbs_valMinAbs_add_le τ τ').trans (Int.natAbs_add_le _ _)

theorem two_mul_cdist_le (τ : ZMod N) : 2 * cdist τ ≤ N := by unfold cdist; /-> ⊢ 2 * min τ.val (N - τ.val) ≤ N -/ omega

theorem cdist_natCast {n : ℕ} (hn : 2 * n ≤ N) : cdist (n : ZMod N) = n := by
  have := NeZero.pos N
  --> this : 0 < N
  rw [cdist, ZMod.val_cast_of_lt (by omega)]
  --> ⊢ min n (N - n) = n
  omega

theorem eq_cdist (τ : ZMod N) : τ = cdist τ ∨ τ = -cdist τ := by
  rcases min_choice τ.val (N - τ.val) with h | h <;> simp [cdist, h, Nat.cast_sub τ.val_le]

theorem apply_cdist {f : ZMod N → ℝ} (hf : ∀ τ, f (-τ) = f τ) (τ : ZMod N) : f (cdist τ) = f τ := by
  rcases eq_cdist τ with h | h
  --> h : τ = ↑(cdist τ)
  · rw [← h]
  --> h : τ = -↑(cdist τ)
  · rw [← hf, ← h]

theorem mode_natCast (x : ℝ) {n : ℕ} (hn : n ≤ N) : mode x (n : ZMod N) = x ^ n + x ^ (N - n) := by
  rcases hn.eq_or_lt with rfl | h
  --> hn : n ≤ n  ⊢ mode x ↑n = x ^ n + x ^ (n - n)
  · simp [mode, add_comm]
  --> h : n < N
  · rw [mode, ZMod.val_cast_of_lt h]

theorem mode_neg (x : ℝ) (τ : ZMod N) : mode x (-τ) = mode x τ := by
  have := mode_natCast x (N.sub_le τ.val)
  --> this : mode x ↑(N - τ.val) = x ^ (N - τ.val) + x ^ (N - (N - τ.val))
  rwa [Nat.sub_sub_self τ.val_le, add_comm, Nat.cast_sub τ.val_le, ZMod.natCast_self, zero_sub,
    ZMod.natCast_zmod_val] at this

theorem mode_nonneg {x : ℝ} (hx : 0 ≤ x) (τ : ZMod N) : 0 ≤ mode x τ := by unfold mode; /-> ⊢ 0 ≤ x ^ τ.val + x ^ (N - τ.val) -/ positivity

theorem cm_const {c : ℝ} (hc : 0 ≤ c) : CM fun _ : ZMod N => c :=
  ((inCone_gen mode (x := 1) (by simp)).const_mul (c := c / 2) (by positivity)).congr fun τ => by norm_num [mode]

theorem cm_nonneg (hD : CM D) (τ : ZMod N) : 0 ≤ D τ :=
  hD.apply (· τ) fun _ hx => mode_nonneg hx.1 τ

theorem cm_even (hD : CM D) (τ : ZMod N) : D (-τ) = D τ := by
  have h (τ : ZMod N) := hD.apply (fun f => f τ - f (-τ)) fun x _ => by simp [mode_neg]
  --> h : ∀ (τ : ZMod N), 0 ≤ D τ - D (-τ)
  have := h (-τ)
  --> this : 0 ≤ D (-τ) - D (- -τ)
  rw [neg_neg] at this
  --> this : 0 ≤ D (-τ) - D τ
  linarith [h τ]

theorem cm_anti (hD : CM D) {τ τ' : ZMod N} (hτ : cdist τ ≤ cdist τ') : D τ' ≤ D τ := by
  rw [← apply_cdist (cm_even hD) τ, ← apply_cdist (cm_even hD) τ']
  --> ⊢ D ↑(cdist τ') ≤ D ↑(cdist τ)
  have h2 := two_mul_cdist_le τ'
  --> h2 : 2 * cdist τ' ≤ N
  generalize cdist τ = i at *
  --> i : ℕ;  hτ : i ≤ cdist τ'  ⊢ D ↑(cdist τ') ≤ D ↑i
  generalize cdist τ' = j at *
  --> j : ℕ;  h2 : 2 * j ≤ N;  hτ : i ≤ j  ⊢ D ↑j ≤ D ↑i
  refine sub_nonneg.1 (hD.apply (fun f => f i - f j) fun x hx => ?_)
  --> x : ℝ;  hx : x ∈ Set.Icc 0 1  ⊢ 0 ≤ mode x ↑i - mode x ↑j
  rw [mode_natCast x (by omega), mode_natCast x (by omega)]
  --> ⊢ 0 ≤ x ^ i + x ^ (N - i) - (x ^ j + x ^ (N - j))
  obtain ⟨k, rfl⟩ := Nat.exists_eq_add_of_le hτ
  --> k : ℕ;  h2 : 2 * (i + k) ≤ N;  hτ : i ≤ i + k
  --> ⊢ 0 ≤ x ^ i + x ^ (N - i) - (x ^ (i + k) + x ^ (N - (i + k)))
  rw [show N - i = N - (i + k) + k by omega, pow_add, pow_add]
  --> ⊢ 0 ≤ x ^ i + x ^ (N - (i + k)) * x ^ k - (x ^ i * x ^ k + x ^ (N - (i + k)))
  linarith [mul_nonneg (sub_nonneg.2 (pow_le_one₀ hx.1 hx.2 (n := k)))
    (sub_nonneg.2 (pow_le_pow_of_le_one hx.1 hx.2 (show i ≤ N - (i + k) by omega)))]

theorem cm_le_zero (hD : CM D) (τ : ZMod N) : D τ ≤ D 0 := cm_anti hD (by simp [cdist_zero])

theorem cm_logConvex (hD : CM D) {i j : ℕ} (hij : i + 2 * j ≤ N) : D (i + j : ℕ) ^ 2 ≤ D i * D (i + 2 * j : ℕ) := by
  have := discrim_le_zero (a := D i) (b := 2 * D (i + j : ℕ)) (c := D (i + 2 * j : ℕ)) fun t =>
    hD.apply (fun D => D i * (t * t) + 2 * D (i + j : ℕ) * t + D (i + 2 * j : ℕ)) fun x ⟨hx, _⟩ => by
      --> t x : ℝ;  x✝ : x ∈ Set.Icc 0 1;  hx : 0 ≤ x;  right✝ : x ≤ 1
      --> ⊢ 0 ≤ mode x ↑i * (t * t) + 2 * mode x ↑(i + j) * t + mode x ↑(i + 2 * j)
      rw [mode_natCast x (by omega), mode_natCast x (by omega), mode_natCast x hij,
        show N - i = N - (i + 2 * j) + 2 * j by omega, show N - (i + j) = N - (i + 2 * j) + j by omega]
      --> ⊢ 0 ≤ (x ^ i + x ^ (N - (i + 2 * j) + 2 * j)) * (t * t) + 2 * (x ^ (i + j) + x ^ (N - (i + 2 * j) + j)) * t + (x ^ (i + 2 * j) + x ^ (N - (i + 2 * j)))
      generalize N - (i + 2 * j) = k
      --> k : ℕ
      --> ⊢ 0 ≤ (x ^ i + x ^ (k + 2 * j)) * (t * t) + 2 * (x ^ (i + j) + x ^ (k + j)) * t + (x ^ (i + 2 * j) + x ^ k)
      exact le_of_le_of_eq (b := x ^ i * (t + x ^ j) ^ 2 + x ^ k * (t * x ^ j + 1) ^ 2) (by positivity) (by ring)
  --> this : discrim (D ↑i) (2 * D ↑(i + j)) (D ↑(i + 2 * j)) ≤ 0
  rw [discrim] at this
  --> this : (2 * D ↑(i + j)) ^ 2 - 4 * D ↑i * D ↑(i + 2 * j) ≤ 0
  linarith

/-! ### The line -/

theorem lineCM_nonneg (hB : LineCM B) (n : ℕ) : 0 ≤ B n :=
  hB.apply (· n) fun _ hx => pow_nonneg hx.1 n

theorem lineCM_shift (hB : LineCM B) (k : ℕ) : LineCM fun n => B (n + k) :=
  hB.map (fun B n => B (n + k)) (fun x hx => ((inCone_gen _ hx).const_mul (pow_nonneg hx.1 k)).congr fun n => by ring)
    fun _ _ _ _ => rfl

theorem lineCM_diff (hB : LineCM B) (k : ℕ) : LineCM fun n => B n - B (n + k) :=
  hB.map (fun B n => B n - B (n + k))
    (fun x hx => ((inCone_gen _ hx).const_mul (sub_nonneg.2 (pow_le_one₀ hx.1 hx.2 (n := k)))).congr fun n => by ring)
    (by intros; /-> c✝ : ℝ  ⊢ (fun p => c✝ * f✝ p + g✝ p) q✝ - (fun p => c✝ * f✝ p + g✝ p) (q✝ + k) = c✝ * (f✝ q✝ - f✝ (q✝ + k)) + (g✝ q✝ - g✝ (q✝ + k)) -/ ring)

theorem lineCM_anti (hB : LineCM B) : Antitone B :=
  antitone_nat_of_succ_le fun n => sub_nonneg.1 (lineCM_nonneg (lineCM_diff hB 1) n)

theorem lineCM_hankel (hB : LineCM B) {κ : Type*} (s : Finset κ) (u : κ → ℝ) (n : κ → ℕ) :
    0 ≤ ∑ i ∈ s, ∑ j ∈ s, u i * u j * B (n i + n j) := by
  refine hB.apply (fun B => ∑ i ∈ s, ∑ j ∈ s, u i * u j * B (n i + n j)) (fun x _ => ?_) fun c f g => ?_
  --> x : ℝ;  x✝ : x ∈ Set.Icc 0 1  ⊢ 0 ≤ ∑ i ∈ s, ∑ j ∈ s, u i * u j * (fun n => x ^ n) (n i + n j)
  · simp only [pow_add, mul_mul_mul_comm (u _) (u _), ← Finset.sum_mul_sum, mul_self_nonneg]
  --> c : ℝ;  f g : ℕ → ℝ
  --> ⊢ ∑ i ∈ s, ∑ j ∈ s, u i * u j * (fun p => c * f p + g p) (n i + n j) = c * ∑ i ∈ s, ∑ j ∈ s, u i * u j * f (n i + n j) + ∑ i ∈ s, ∑ j ∈ s, u i * u j * g (n i + n j)
  · simp only [mul_add, Finset.sum_add_distrib, mul_left_comm _ c, ← Finset.mul_sum]

theorem summable_progression (hs : Summable B) (k : ℕ) : Summable fun j => B (j * N + k) :=
  hs.comp_injective fun i j h => by simpa [NeZero.ne N] using h

theorem hasSum_wrap (hs : Summable B) (τ : ZMod N) :
    HasSum (fun j => B (j * N + τ.val) + B (j * N + (N - τ.val))) (wrap N B τ) := by
  simp only [wrap, add_one_mul, Nat.add_sub_assoc τ.val_le]
  --> ⊢ HasSum … (∑' (j : ℕ), (B (j * N + τ.val) + B (j * N + (N - τ.val))))
  exact ((summable_progression hs _).add (summable_progression hs _)).hasSum

theorem cm_wrap (hB : LineCM B) (hs : Summable B) : CM (wrap N B) := by
  refine .of_tendsto (.of_forall fun J => .sum fun j _ => ?_) fun τ => (hasSum_wrap hs τ).tendsto_sum_nat
  --> J j : ℕ;  x✝ : j ∈ Finset.range J  ⊢ InCone mode fun τ => B (j * N + τ.val) + B (j * N + (N - τ.val))
  exact hB.map (fun B (τ : ZMod N) => B (j * N + τ.val) + B (j * N + (N - τ.val)))
    (fun x hx => ((inCone_gen _ hx).const_mul (pow_nonneg hx.1 (j * N))).congr fun τ => by rw [mode]; /-> x : ℝ;  hx : x ∈ Set.Icc 0 1;  τ : ZMod N  ⊢ x ^ (j * N) * (x ^ τ.val + x ^ (N - τ.val)) = (fun n => x ^ n) (j * N + τ.val) + (fun n => x ^ n) (j * N + (N - τ.val)) -/ ring)
    (by intros; /-> c✝ : ℝ;  q✝ : ZMod N  ⊢ (fun p => c✝ * f✝ p + g✝ p) (j * N + q✝.val) + (fun p => c✝ * f✝ p + g✝ p) (j * N + (N - q✝.val)) = c✝ * (f✝ (j * N + q✝.val) + f✝ (j * N + (N - q✝.val))) + (g✝ (j * N + q✝.val) + g✝ (j * N + (N - q✝.val))) -/ ring)

theorem sum_val {M : Type*} [AddCommMonoid M] (f : ℕ → M) : ∑ τ : ZMod N, f τ.val = ∑ n ∈ Finset.range N, f n := by
  obtain ⟨n, rfl⟩ := Nat.exists_eq_succ_of_ne_zero (NeZero.ne N)
  exact Fin.sum_univ_eq_sum_range f _

theorem sum_zmod {M : Type*} [AddCommMonoid M] (f : ZMod N → M) : ∑ τ, f τ = ∑ n ∈ Finset.range N, f n := by
  simpa using sum_val (N := N) fun n => f n

theorem mass_wrap (hs : Summable B) : mass a (wrap N B) = lineMass a B := by
  have h1 := (hasSum_sum (s := Finset.univ) fun (τ : ZMod N) _ => hasSum_wrap hs τ).tendsto_sum_nat
  --> h1 : Tendsto (fun n => ∑ i ∈ Finset.range n, ∑ i_1, (B (i * N + i_1.val) + B (i * N + (N - i_1.val)))) atTop (𝓝 (∑ i, wrap N B i))
  have h2 := (((hs.tendsto_sum_tsum_nat.const_mul 2).sub_const (B 0)).add hs.tendsto_atTop_zero).comp
    (tendsto_id.atTop_mul_const' (NeZero.pos N))
  --> h2 : Tendsto ((fun x => 2 * ∑ i ∈ Finset.range x, B i - B 0 + B x) ∘ fun x => id x * N) atTop (𝓝 (2 * ∑' (i : ℕ), B i - B 0 + 0))
  rw [add_zero] at h2
  --> h2 : Tendsto … atTop (𝓝 (2 * ∑' (i : ℕ), B i - B 0))
  refine congrArg (a * ·) (tendsto_nhds_unique h1 (h2.congr fun J => ?_))
  --> J : ℕ
  --> ⊢ ((fun x => 2 * ∑ i ∈ Finset.range x, B i - B 0 + B x) ∘ fun x => id x * N) J = ∑ i ∈ Finset.range J, ∑ i_1, (B (i * N + i_1.val) + B (i * N + (N - i_1.val)))
  simp only [Function.comp_apply, id]
  --> ⊢ 2 * ∑ i ∈ Finset.range (J * N), B i - B 0 + B (J * N) = …
  induction J with
  --> ⊢ 2 * ∑ i ∈ Finset.range (0 * N), B i - B 0 + B (0 * N) = ∑ i ∈ Finset.range 0, …
  | zero => simp
  | succ J ih =>
    --> ih : 2 * ∑ i ∈ Finset.range (J * N), B i - B 0 + B (J * N) = ∑ i ∈ Finset.range J, ∑ i_1, (B (i * N + i_1.val) + B (i * N + (N - i_1.val)))
    --> ⊢ 2 * ∑ i ∈ Finset.range ((J + 1) * N), B i - B 0 + B ((J + 1) * N) = ∑ i ∈ Finset.range (J + 1), …
    have : ∑ n ∈ Finset.range N, B (J * N + (N - n)) + B (J * N) = ∑ n ∈ Finset.range (N + 1), B (J * N + n) := by
      rw [← Finset.sum_flip, Finset.sum_range_succ, Nat.sub_self, add_zero]
    rw [Finset.sum_range_succ] at this ⊢
    --> this : ∑ n ∈ Finset.range N, B (J * N + (N - n)) + B (J * N) = ∑ x ∈ Finset.range N, B (J * N + x) + B (J * N + N)
    --> ⊢ … = ∑ x ∈ Finset.range J, ∑ i, (B (x * N + i.val) + B (x * N + (N - i.val))) + ∑ i, (B (J * N + i.val) + B (J * N + (N - i.val)))
    rw [← ih, sum_val fun n => B (J * N + n) + B (J * N + (N - n)), add_one_mul, Finset.sum_range_add,
      Finset.sum_add_distrib]
    --> ⊢ 2 * (∑ x ∈ Finset.range (J * N), B x + ∑ x ∈ Finset.range N, B (J * N + x)) - B 0 + B (J * N + N) = 2 * ∑ i ∈ Finset.range (J * N), B i - B 0 + B (J * N) + (∑ x ∈ Finset.range N, B (J * N + x) + ∑ x ∈ Finset.range N, B (J * N + (N - x)))
    linarith

theorem mul_pow_mul_one_sub_le {x : ℝ} (hx : x ∈ Set.Icc 0 1) (k : ℕ) : k * (x ^ k * (1 - x)) ≤ 1 := by
  have h := Finset.card_nsmul_le_sum (Finset.range k) (x ^ ·) (x ^ k) fun i hi =>
    pow_le_pow_of_le_one hx.1 hx.2 (Finset.mem_range_le hi)
  --> h : (Finset.range k).card • x ^ k ≤ ∑ x_1 ∈ Finset.range k, x ^ x_1
  rw [Finset.card_range, nsmul_eq_mul] at h
  --> h : ↑k * x ^ k ≤ ∑ x_1 ∈ Finset.range k, x ^ x_1
  linarith [mul_le_mul_of_nonneg_right h (sub_nonneg.2 hx.2), geom_sum_mul_neg x k, pow_nonneg hx.1 k]

theorem lineCM_of_tendsto {l : Filter ℕ} [l.NeBot] (hl : l ≤ atTop) {K : ∀ N : ℕ, ZMod (N + 1) → ℝ}
    (hK : ∀ᶠ N in l, CM (K N)) (hB : ∀ n : ℕ, Tendsto (fun N => K N n) l (𝓝 (B n))) : LineCM B := by
  intro s u hu
  --> s : Finset ℕ;  u : ℕ → ℝ;  hu : ∀ x ∈ Set.Icc 0 1, 0 ≤ ∑ p ∈ s, u p * (fun x n => x ^ n) x p
  --> ⊢ 0 ≤ ∑ p ∈ s, u p * B p
  have h0 (n : ℕ) : Tendsto (fun N : ℕ => (n : ℝ) / (N + 1 - n : ℕ)) l (𝓝 0) :=
    ((tendsto_const_div_atTop_nhds_zero_nat _).comp
      ((tendsto_sub_atTop_nat n).comp (tendsto_add_atTop_nat 1))).mono_left hl
  have h1 := tendsto_finsetSum s fun n _ => ((hB n).const_mul (u n)).add (((h0 n).mul (hB 0)).const_mul |u n|)
  --> h1 : Tendsto (fun b => ∑ c ∈ s, (u c * K b ↑c + |u c| * (↑c / ↑(b + 1 - c) * K b ↑0))) l (𝓝 (∑ c ∈ s, (u c * B c + |u c| * (0 * B 0))))
  simp only [zero_mul, mul_zero, add_zero] at h1
  --> h1 : Tendsto (fun b => ∑ c ∈ s, (u c * K b ↑c + |u c| * (↑c / ↑(b + 1 - c) * K b ↑0))) l (𝓝 (∑ x ∈ s, u x * B x))
  refine ge_of_tendsto h1 ?_
  --> ⊢ ∀ᶠ (c : ℕ) in l, 0 ≤ ∑ c_1 ∈ s, (u c_1 * K c ↑c_1 + |u c_1| * (↑c_1 / ↑(c + 1 - c_1) * K c ↑0))
  filter_upwards [hK, hl (s.eventually_all.2 fun n _ => eventually_ge_atTop n)] with N hK (hN : ∀ n ∈ s, n ≤ N)
  --> N : ℕ;  hK : CM (K N);  hN : ∀ n ∈ s, n ≤ N
  --> ⊢ 0 ≤ ∑ c ∈ s, (u c * K N ↑c + |u c| * (↑c / ↑(N + 1 - c) * K N ↑0))
  refine hK.apply (fun K => ∑ n ∈ s, (u n * K n + |u n| * (n / (N + 1 - n : ℕ) * K (0 : ℕ)))) (fun x hx => ?_)
    fun c f g => ?_
  --> x : ℝ;  hx : x ∈ Set.Icc 0 1
  --> ⊢ 0 ≤ ∑ n ∈ s, (u n * mode x ↑n + |u n| * (↑n / ↑(N + 1 - n) * mode x ↑0))
  · refine (add_nonneg (hu x hx) (mul_nonneg (hu 1 (by simp)) (pow_nonneg hx.1 (N + 1)))).trans ?_
    --> ⊢ ∑ p ∈ s, u p * (fun x n => x ^ n) x p + (∑ p ∈ s, u p * (fun x n => x ^ n) 1 p) * x ^ (N + 1) ≤ …
    rw [Finset.sum_mul, ← Finset.sum_add_distrib]
    --> ⊢ ∑ x_1 ∈ s, (u x_1 * (fun x n => x ^ n) x x_1 + u x_1 * (fun x n => x ^ n) 1 x_1 * x ^ (N + 1)) ≤ …
    refine Finset.sum_le_sum fun n hn => ?_
    --> n : ℕ;  hn : n ∈ s
    --> ⊢ u n * (fun x n => x ^ n) x n + u n * (fun x n => x ^ n) 1 n * x ^ (N + 1) ≤ u n * mode x ↑n + …
    have := hN n hn
    --> this : n ≤ N
    rw [mode_natCast x (by omega), mode_natCast x (by omega)]
    --> ⊢ … ≤ u n * (x ^ n + x ^ (N + 1 - n)) + |u n| * (↑n / ↑(N + 1 - n) * (x ^ 0 + x ^ (N + 1 - 0)))
    generalize hk : N + 1 - n = k
    --> k : ℕ;  hk : N + 1 - n = k
    --> ⊢ … ≤ u n * (x ^ n + x ^ k) + |u n| * (↑n / ↑k * (x ^ 0 + x ^ (N + 1 - 0)))
    rw [Nat.sub_zero, show N + 1 = k + n by omega]
    --> ⊢ u n * (fun x n => x ^ n) x n + u n * (fun x n => x ^ n) 1 n * x ^ (k + n) ≤ u n * (x ^ n + x ^ k) + |u n| * (↑n / ↑k * (x ^ 0 + x ^ (k + n)))
    have hx0 := hx.1
    --> hx0 : 0 ≤ x
    have h2 : 0 ≤ x ^ k * (1 - x ^ n) := mul_nonneg (by positivity) (sub_nonneg.2 (pow_le_one₀ hx.1 hx.2))
    have h3 : x ^ k * (1 - x ^ n) ≤ n / k := by
      rw [le_div_iff₀ (Nat.cast_pos.2 (by omega))]
      --> ⊢ x ^ k * (1 - x ^ n) * ↑k ≤ ↑n
      linarith [mul_le_mul_of_nonneg_left (mul_pow_mul_one_sub_le hx k) n.cast_nonneg,
        mul_le_mul_of_nonneg_left (one_add_mul_sub_le_pow (by linarith : -1 ≤ x) n) (by positivity : 0 ≤ k * x ^ k)]
    have h4 : 0 ≤ |u n| * (n / k * (x ^ k * x ^ n)) := by positivity
    simp only [one_pow, pow_zero, pow_add]
    --> ⊢ u n * x ^ n + u n * 1 * (x ^ k * x ^ n) ≤ u n * (x ^ n + x ^ k) + |u n| * (↑n / ↑k * (1 + x ^ k * x ^ n))
    linarith [mul_le_mul (neg_le_abs (u n)) h3 h2 (abs_nonneg _)]
  --> c : ℝ;  f g : ZMod (N + 1) → ℝ
  --> ⊢ ∑ n ∈ s, (u n * (fun p => c * f p + g p) ↑n + |u n| * (↑n / ↑(N + 1 - n) * (fun p => c * f p + g p) ↑0)) = c * ∑ n ∈ s, (u n * f ↑n + |u n| * (↑n / ↑(N + 1 - n) * f ↑0)) + ∑ n ∈ s, (u n * g ↑n + |u n| * (↑n / ↑(N + 1 - n) * g ↑0))
  · rw [Finset.mul_sum, ← Finset.sum_add_distrib]
    --> ⊢ … = ∑ x ∈ s, (c * (u x * f ↑x + |u x| * (↑x / ↑(N + 1 - x) * f ↑0)) + (u x * g ↑x + |u x| * (↑x / ↑(N + 1 - x) * g ↑0)))
    exact Finset.sum_congr rfl fun _ _ => by ring

end QSK.Chain
end

section -- Chain.Transfer
/-! Periodic sums as traces, stationarity, and the bare chain. -/

namespace QSK.Chain

open Problem Ising

variable {N : ℕ} [NeZero N] {a : ℝ} {Ω : Type*} [Fintype Ω]

/-- Open paths, with a weight `g` that joins the two ends. -/
theorem sum_open_eq_trace [DecidableEq Ω] (T : ℕ → Matrix Ω Ω ℝ) (n : ℕ) (g : Matrix Ω Ω ℝ) :
    ∑ ω : Fin (n + 1) → Ω, (∏ i : Fin n, T i (ω i.castSucc) (ω i.succ)) * g (ω (Fin.last n)) (ω 0) =
      (((List.range n).map T).prod * g).trace := by
  induction n generalizing g with
  --> ⊢ ∑ ω, … * g (ω (Fin.last 0)) (ω 0) = ((List.map T (List.range 0)).prod * g).trace
  | zero => simp [← (Equiv.funUnique (Fin 1) Ω).symm.sum_comp, Matrix.trace]
  | succ n ih =>
    --> ih : ∀ (g : Matrix Ω Ω ℝ), ∑ ω, (∏ i, T (↑i) (ω i.castSucc) (ω i.succ)) * g (ω (Fin.last n)) (ω 0) = ((List.map T (List.range n)).prod * g).trace
    --> ⊢ ∑ ω, … * g (ω (Fin.last (n + 1))) (ω 0) = ((List.map T (List.range (n + 1))).prod * g).trace
    rw [List.prod_range_succ, Matrix.mul_assoc, ← ih, ← (Fin.snocEquiv fun _ => Ω).sum_comp,
      Fintype.sum_prod_type_right]
    --> ⊢ ∑ y, ∑ x, (∏ i, T (↑i) ((Fin.snocEquiv fun x => Ω) (x, y) i.castSucc) ((Fin.snocEquiv fun x => Ω) (x, y) i.succ)) * g ((Fin.snocEquiv fun x => Ω) (x, y) (Fin.last (n + 1))) ((Fin.snocEquiv fun x => Ω) (x, y) 0) = ∑ ω, … * (T n * g) (ω (Fin.last n)) (ω 0)
    simp only [Fin.snocEquiv_apply, Fin.prod_univ_castSucc, Fin.succ_castSucc, Fin.snoc_castSucc, Fin.succ_last,
      Fin.snoc_last, Matrix.mul_apply, Finset.mul_sum, mul_assoc, Fin.snoc_apply_zero, Fin.val_last, Fin.val_castSucc]

theorem sum_prod_eq_trace [DecidableEq Ω] (T : ℕ → Matrix Ω Ω ℝ) :
    ∑ ω : ZMod N → Ω, ∏ τ, T τ.val (ω τ) (ω (τ + 1)) = ((List.range N).map T).prod.trace := by
  obtain ⟨n, rfl⟩ := Nat.exists_eq_succ_of_ne_zero (NeZero.ne N)
  --> n : ℕ  ⊢ ∑ ω, ∏ τ, T τ.val (ω τ) (ω (τ + 1)) = (List.map T (List.range n.succ)).prod.trace
  rw [List.prod_range_succ, ← sum_open_eq_trace]
  --> ⊢ ∑ ω, ∏ τ, T τ.val (ω τ) (ω (τ + 1)) = ∑ ω, (∏ i, T (↑i) (ω i.castSucc) (ω i.succ)) * T n (ω (Fin.last n)) (ω 0)
  change ∑ ω : Fin (n + 1) → Ω, ∏ τ : Fin (n + 1), T τ (ω τ) (ω (τ + 1)) = _
  --> ⊢ ∑ ω, ∏ τ, T (↑τ) (ω τ) (ω (τ + 1)) = ∑ ω, (∏ i, T (↑i) (ω i.castSucc) (ω i.succ)) * T n (ω (Fin.last n)) (ω 0)
  simp [Fin.prod_univ_castSucc]

theorem sum_chainWeight [DecidableEq Ω] (T : Matrix Ω Ω ℝ) :
    ∑ ω : ZMod N → Ω, chainWeight T ω = (T ^ N).trace := by
  simpa [chainWeight] using sum_prod_eq_trace (N := N) fun _ => T

theorem sum_chainWeight_mul [DecidableEq Ω] (T : Matrix Ω Ω ℝ) (f g : Ω → ℝ) (τ : ZMod N) :
    ∑ ω : ZMod N → Ω, chainWeight T ω * (f (ω 0) * g (ω τ)) =
      (Matrix.diagonal f * T ^ τ.val * Matrix.diagonal g * T ^ (N - τ.val)).trace := by
  let F (k n : ℕ) := Matrix.diagonal (fun x => if n = 0 then f x else 1) *
    (Matrix.diagonal (fun x => if n = k then g x else 1) * T)
  have h (k n : ℕ) : ((List.range (n + 1)).map (F k)).prod =
      Matrix.diagonal f * if k ≤ n then T ^ k * Matrix.diagonal g * T ^ (n + 1 - k) else T ^ (n + 1) := by
    induction n with
    --> ⊢ (List.map (F k) (List.range (0 + 1))).prod = Matrix.diagonal f * if k ≤ 0 then T ^ k * Matrix.diagonal g * T ^ (0 + 1 - k) else T ^ (0 + 1)
    | zero => cases k <;> simp [F]
    | succ n ih =>
      --> ih : (List.map (F k) (List.range (n + 1))).prod = Matrix.diagonal f * if k ≤ n then T ^ k * Matrix.diagonal g * T ^ (n + 1 - k) else T ^ (n + 1)
      --> ⊢ (List.map (F k) (List.range (n + 1 + 1))).prod = Matrix.diagonal f * if k ≤ n + 1 then T ^ k * Matrix.diagonal g * T ^ (n + 1 + 1 - k) else T ^ (n + 1 + 1)
      rw [List.prod_range_succ, ih]
      --> ⊢ (Matrix.diagonal f * if k ≤ n then T ^ k * Matrix.diagonal g * T ^ (n + 1 - k) else T ^ (n + 1)) * F k (n + 1) = …
      rcases lt_trichotomy k (n + 1) with h | rfl | h
      --> h : k < n + 1
      · simp [F, h.le, h.ne', Nat.le_of_lt_succ h, Nat.succ_sub h.le, pow_succ, mul_assoc]
      --> ih : (List.map (F (n + 1)) (List.range (n + 1))).prod = Matrix.diagonal f * if n + 1 ≤ n then T ^ (n + 1) * Matrix.diagonal g * T ^ (n + 1 - (n + 1)) else T ^ (n + 1)
      --> ⊢ (Matrix.diagonal f * if n + 1 ≤ n then T ^ (n + 1) * Matrix.diagonal g * T ^ (n + 1 - (n + 1)) else T ^ (n + 1)) * F (n + 1) (n + 1) = Matrix.diagonal f * if n + 1 ≤ n + 1 then T ^ (n + 1) * Matrix.diagonal g * T ^ (n + 1 + 1 - (n + 1)) else T ^ (n + 1 + 1)
      · simp [F, mul_assoc]
      --> h : n + 1 < k
      · simp [F, h.not_ge, h.ne, show ¬ k ≤ n by omega, pow_succ, mul_assoc]
  have := h τ.val (N - 1)
  --> this : (List.map (F τ.val) (List.range (N - 1 + 1))).prod = Matrix.diagonal f * if τ.val ≤ N - 1 then T ^ τ.val * Matrix.diagonal g * T ^ (N - 1 + 1 - τ.val) else T ^ (N - 1 + 1)
  rw [Nat.sub_add_cancel (NeZero.pos N), if_pos (Nat.le_sub_one_of_lt τ.val_lt), ← mul_assoc, ← mul_assoc] at this
  --> this : (List.map (F τ.val) (List.range N)).prod = Matrix.diagonal f * T ^ τ.val * Matrix.diagonal g * T ^ (N - τ.val)
  rw [← this, ← sum_prod_eq_trace]
  --> ⊢ ∑ ω, chainWeight T ω * (f (ω 0) * g (ω τ)) = ∑ ω, ∏ τ_1, F τ.val τ_1.val (ω τ_1) (ω (τ_1 + 1))
  refine Finset.sum_congr rfl fun ω _ => ?_
  --> ω : ZMod N → Ω;  x✝ : ω ∈ Finset.univ
  --> ⊢ chainWeight T ω * (f (ω 0) * g (ω τ)) = ∏ τ_1, F τ.val τ_1.val (ω τ_1) (ω (τ_1 + 1))
  simp only [F, Matrix.diagonal_mul, Finset.prod_mul_distrib, ZMod.val_eq_zero, (ZMod.val_injective N).eq_iff,
    Fintype.prod_ite_eq', chainWeight]
  --> ⊢ (∏ τ, T (ω τ) (ω (τ + 1))) * (f (ω 0) * g (ω τ)) = f (ω 0) * (g (ω τ) * ∏ τ, T (ω τ) (ω (τ + 1)))
  ring

theorem cm_pow_mul_pow {x y : ℝ} (hx : 0 ≤ x) (hy : 0 ≤ y) :
    CM fun τ : ZMod N => x ^ τ.val * y ^ (N - τ.val) + y ^ τ.val * x ^ (N - τ.val) := by
  wlog h : x ≤ y
  --> this : ∀ {N : ℕ} [NeZero N] {x y : ℝ}, 0 ≤ x → 0 ≤ y → x ≤ y → CM fun τ => x ^ τ.val * y ^ (N - τ.val) + y ^ τ.val * x ^ (N - τ.val)
  --> h : ¬x ≤ y
  · exact (this hy hx (le_of_not_ge h)).congr fun _ => add_comm _ _
  --> h : x ≤ y
  obtain ⟨z, hz, rfl⟩ : ∃ z ∈ Set.Icc 0 1, x = z * y :=
    ⟨x / y, ⟨by positivity, div_le_one_of_le₀ h hy⟩, (div_mul_cancel_of_imp fun _ => by linarith).symm⟩
  --> ⊢ CM fun τ => (z * y) ^ τ.val * y ^ (N - τ.val) + y ^ τ.val * (z * y) ^ (N - τ.val)
  refine ((inCone_gen mode hz).const_mul (pow_nonneg hy N)).congr fun τ => ?_
  --> τ : ZMod N
  --> ⊢ y ^ N * mode z τ = (z * y) ^ τ.val * y ^ (N - τ.val) + y ^ τ.val * (z * y) ^ (N - τ.val)
  rw [← pow_sub_mul_pow y τ.val_le, mode]
  --> ⊢ y ^ (N - τ.val) * y ^ τ.val * (z ^ τ.val + z ^ (N - τ.val)) = …
  ring

theorem cm_trace [DecidableEq Ω] {T A : Matrix Ω Ω ℝ} (hT : T.PosSemidef) (hA : A.IsHermitian) :
    CM fun τ : ZMod N => (A * T ^ τ.val * A * T ^ (N - τ.val)).trace := by
  have hd := hT.1.conjStarAlgAut_star_eigenvectorUnitary
  --> hd : ((Unitary.conjStarAlgAut ℝ (Matrix Ω Ω ℝ)) (star ⋯.eigenvectorUnitary)) T = Matrix.diagonal (RCLike.ofReal ∘ ⋯.eigenvalues)
  generalize star hT.1.eigenvectorUnitary = U at hd
  --> U : ↥(Matrix.unitaryGroup Ω ℝ)
  --> hd : ((Unitary.conjStarAlgAut ℝ (Matrix Ω Ω ℝ)) U) T = Matrix.diagonal (RCLike.ofReal ∘ ⋯.eigenvalues)
  have htr (M : Matrix Ω Ω ℝ) : (Unitary.conjStarAlgAut ℝ _ U M).trace = M.trace := by
    simp [Matrix.trace_mul_cycle]
  --> htr : ∀ (M : Matrix Ω Ω ℝ), (((Unitary.conjStarAlgAut ℝ (Matrix Ω Ω ℝ)) U) M).trace = M.trace
  have hB : (Unitary.conjStarAlgAut ℝ _ U A).IsHermitian := hA.isSelfAdjoint.map (Unitary.conjStarAlgAut ℝ _ U)
  --> hB : (((Unitary.conjStarAlgAut ℝ (Matrix Ω Ω ℝ)) U) A).IsHermitian
  simp only [← htr (A * _ * _ * _), map_mul, map_pow, hd, Matrix.diagonal_pow]
  --> ⊢ CM fun τ => (((Unitary.conjStarAlgAut ℝ (Matrix Ω Ω ℝ)) U) A * Matrix.diagonal (RCLike.ofReal ∘ ⋯.eigenvalues ^ τ.val) * ((Unitary.conjStarAlgAut ℝ (Matrix Ω Ω ℝ)) U) A * Matrix.diagonal (RCLike.ofReal ∘ ⋯.eigenvalues ^ (N - τ.val))).trace
  generalize Unitary.conjStarAlgAut ℝ _ U A = B at hB
  --> B : Matrix Ω Ω ℝ;  hB : B.IsHermitian  ⊢ CM fun τ => (B * … * B * …).trace
  refine (InCone.sum (s := .univ) fun i _ => .sum (s := .univ) fun j _ =>
    (cm_pow_mul_pow (hT.eigenvalues_nonneg i) (hT.eigenvalues_nonneg j)).const_mul (c := B i j ^ 2 / 2)
      (by positivity)).congr fun τ => ?_
  --> τ : ZMod N
  --> ⊢ ∑ i, ∑ i_1, B i i_1 ^ 2 / 2 * (⋯.eigenvalues i ^ τ.val * ⋯.eigenvalues i_1 ^ (N - τ.val) + ⋯.eigenvalues i_1 ^ τ.val * ⋯.eigenvalues i ^ (N - τ.val)) = …
  simp only [mul_add, Finset.sum_add_distrib]
  --> ⊢ ∑ x, ∑ x_1, B x x_1 ^ 2 / 2 * (⋯.eigenvalues x ^ τ.val * ⋯.eigenvalues x_1 ^ (N - τ.val)) + ∑ x, ∑ x_1, B x x_1 ^ 2 / 2 * (⋯.eigenvalues x_1 ^ τ.val * ⋯.eigenvalues x ^ (N - τ.val)) = …
  rw [Finset.sum_comm]
  --> ⊢ ∑ y, ∑ x, B x y ^ 2 / 2 * (⋯.eigenvalues x ^ τ.val * ⋯.eigenvalues y ^ (N - τ.val)) + … = …
  simp only [← Finset.sum_add_distrib]
  --> ⊢ ∑ x, ∑ x_1, (B x_1 x ^ 2 / 2 * … + B x x_1 ^ 2 / 2 * (⋯.eigenvalues x_1 ^ τ.val * ⋯.eigenvalues x ^ (N - τ.val))) = …
  refine Finset.sum_congr rfl fun i _ => ?_
  --> i : Ω;  x✝ : i ∈ Finset.univ
  --> ⊢ ∑ x, (B x i ^ 2 / 2 * (⋯.eigenvalues x ^ τ.val * ⋯.eigenvalues i ^ (N - τ.val)) + B i x ^ 2 / 2 * (⋯.eigenvalues x ^ τ.val * ⋯.eigenvalues i ^ (N - τ.val))) = ….diag i
  rw [Matrix.diag_apply, Matrix.mul_diagonal, Matrix.mul_apply, Finset.sum_mul]
  --> ⊢ … = ∑ i_1, (B * …) i i_1 * B i_1 i * … i
  refine Finset.sum_congr rfl fun j _ => ?_
  --> j : Ω;  x✝ : j ∈ Finset.univ
  --> ⊢ B j i ^ 2 / 2 * (⋯.eigenvalues j ^ τ.val * ⋯.eigenvalues i ^ (N - τ.val)) + B i j ^ 2 / 2 * (⋯.eigenvalues j ^ τ.val * ⋯.eigenvalues i ^ (N - τ.val)) = … i j * B j i * …
  simp only [Matrix.mul_diagonal, ← hB.apply i j, star_trivial, Pi.pow_apply, Function.comp_apply,
    RCLike.ofReal_real_eq_id, id]
  --> ⊢ … + B j i ^ 2 / 2 * … = B j i * ⋯.eigenvalues j ^ τ.val * B j i * ⋯.eigenvalues i ^ (N - τ.val)
  ring

theorem cm_chain {T : Matrix Ω Ω ℝ} (hT : T.PosSemidef) (f : Ω → ℝ) :
    CM fun τ : ZMod N => ∑ ω : ZMod N → Ω, chainWeight T ω * (f (ω 0) * f (ω τ)) := by
  classical
  exact (cm_trace hT (Matrix.isHermitian_diagonal f)).congr fun τ => (sum_chainWeight_mul T f f τ).symm

/-! ### Stationarity -/

def Stationary (w : (ZMod N → Ω) → ℝ) : Prop := ∀ s (ω : ZMod N → Ω), w (fun τ => ω (τ + s)) = w ω

theorem sum_add_right {M : Type*} [AddCommMonoid M] (s : ZMod N) (f : ZMod N → M) : ∑ τ, f (τ + s) = ∑ τ, f τ :=
  Equiv.sum_comp (.addRight s) f

theorem sum_sub_right (s : ZMod N) (f : ZMod N → ℝ) : ∑ τ, f (τ - s) = ∑ τ, f τ := (Equiv.subRight s).sum_comp f

theorem sum_sub_left (s : ZMod N) (f : ZMod N → ℝ) : ∑ τ, f (s - τ) = ∑ τ, f τ := (Equiv.subLeft s).sum_comp f

theorem sum_reflect (f : ZMod N → ℝ) : ∑ τ, f (-τ) = ∑ τ, f τ := Equiv.sum_comp (.neg _) f

theorem sum_circle_const (c : ℝ) : ∑ _ : ZMod N, c = N * c := by simp

theorem Stationary.sum_shift {w : (ZMod N → Ω) → ℝ} (hw : Stationary w) (s : ZMod N) (f : (ZMod N → Ω) → ℝ) :
    ∑ ω, w ω * f (fun τ => ω (τ + s)) = ∑ ω, w ω * f ω :=
  Fintype.sum_equiv ((Equiv.addRight s).symm.arrowCongr (.refl Ω)) _ _ fun ω => congrArg (· * _) (hw s ω).symm

theorem Stationary.avg_shift {w : (ZMod N → Ω) → ℝ} (hw : Stationary w) (s : ZMod N) (f : (ZMod N → Ω) → ℝ) :
    avg w (fun ω => f fun τ => ω (τ + s)) = avg w f := congrArg (· / _) (hw.sum_shift s f)

theorem Stationary.avg_spin {w : (ZMod N → Bool) → ℝ} (hw : Stationary w) (τ : ZMod N) :
    avg w (spin τ) = avg w (spin 0) := by
  rw [← hw.avg_shift τ (spin 0)]
  --> ⊢ avg w (spin τ) = avg w fun ω => spin 0 fun τ_1 => ω (τ_1 + τ)
  exact avg_congr fun σ => by simp [spin]

theorem Stationary.avg_pair {w : (ZMod N → Bool) → ℝ} (hw : Stationary w) (s t : ZMod N) :
    avg w (fun σ => spin s σ * spin t σ) = avg w fun σ => spin 0 σ * spin (t - s) σ := by
  rw [← hw.avg_shift (-s)]
  --> ⊢ (avg w fun ω => (spin s fun τ => ω (τ + -s)) * spin t fun τ => ω (τ + -s)) = …
  simp only [spin, ← sub_eq_add_neg, sub_self]

theorem Stationary.cov_spin {w : (ZMod N → Bool) → ℝ} (hw : Stationary w) (s t : ZMod N) :
    cov w (spin s) (spin t) = cov w (spin 0) (spin (t - s)) := by
  rw [cov_eq, cov_eq, hw.avg_pair, hw.avg_spin s, hw.avg_spin t, hw.avg_spin (t - s)]

theorem stationary_chainWeight (T : Matrix Ω Ω ℝ) : Stationary (chainWeight (N := N) T) := fun s ω =>
  Fintype.prod_equiv (Equiv.addRight s) _ _ fun τ => by simp [add_right_comm]

/-! ### The bare chain -/

/-- `1 + aX`. -/
def hopMatrix (a : ℝ) : Matrix Bool Bool ℝ := Matrix.of (hop a)

theorem chainWeight_hopMatrix (a : ℝ) : chainWeight (N := N) (hopMatrix a) = pathWeight a := rfl

theorem stationary_pathWeight (a : ℝ) : Stationary (pathWeight (N := N) a) := stationary_chainWeight (hopMatrix a)

theorem hopMatrix_posSemidef (h0 : 0 ≤ a) (h1 : a ≤ 1) : (hopMatrix a).PosSemidef := by
  refine .of_dotProduct_mulVec_nonneg (by ext (_ | _) (_ | _) <;> simp [hopMatrix, hop]) fun v => ?_
  --> v : Bool → ℝ  ⊢ 0 ≤ star v ⬝ᵥ (hopMatrix a).mulVec v
  have := sub_nonneg.2 h1
  --> this : 0 ≤ 1 - a
  refine le_of_le_of_eq (b := a * (v true + v false) ^ 2 + (1 - a) * (v true ^ 2 + v false ^ 2)) (by positivity) ?_
  --> ⊢ a * (v true + v false) ^ 2 + (1 - a) * (v true ^ 2 + v false ^ 2) = star v ⬝ᵥ (hopMatrix a).mulVec v
  simp [dotProduct, Matrix.mulVec, hopMatrix, hop]
  --> ⊢ … = v true * (v true + a * v false) + v false * (a * v true + v false)
  ring

theorem hopMatrix_pow (a : ℝ) (k : ℕ) (s t : Bool) :
    (hopMatrix a ^ k) s t = ((1 + a) ^ k + sign s * sign t * (1 - a) ^ k) / 2 := by
  induction k generalizing t with
  --> ⊢ (hopMatrix a ^ 0) s t = ((1 + a) ^ 0 + sign s * sign t * (1 - a) ^ 0) / 2
  | zero => cases s <;> cases t <;> simp [sign]
  | succ k ih =>
    --> ih : ∀ (t : Bool), (hopMatrix a ^ k) s t = ((1 + a) ^ k + sign s * sign t * (1 - a) ^ k) / 2
    --> ⊢ (hopMatrix a ^ (k + 1)) s t = ((1 + a) ^ (k + 1) + sign s * sign t * (1 - a) ^ (k + 1)) / 2
    rw [pow_succ, Matrix.mul_apply, Fintype.sum_bool, ih, ih]
    --> ⊢ ((1 + a) ^ k + sign s * sign true * (1 - a) ^ k) / 2 * hopMatrix a true t + ((1 + a) ^ k + sign s * sign false * (1 - a) ^ k) / 2 * hopMatrix a false t = …
    generalize sign s = z
    --> z : ℝ
    --> ⊢ ((1 + a) ^ k + z * sign true * (1 - a) ^ k) / 2 * hopMatrix a true t + ((1 + a) ^ k + z * sign false * (1 - a) ^ k) / 2 * hopMatrix a false t = ((1 + a) ^ (k + 1) + z * sign t * (1 - a) ^ (k + 1)) / 2
    cases t <;> simp [hopMatrix, hop, sign] <;> ring

theorem sum_pathWeight (a : ℝ) : ∑ σ : ZMod N → Bool, pathWeight a σ = (1 + a) ^ N + (1 - a) ^ N := by
  simp [← chainWeight_hopMatrix, sum_chainWeight, Matrix.trace, hopMatrix_pow, sign]

theorem avg_pathWeight_spin (a : ℝ) (τ : ZMod N) : avg (pathWeight a) (spin τ) = 0 := by
  have := sum_chainWeight_mul (hopMatrix a) sign (fun _ => 1) (0 : ZMod N)
  --> this : ∑ ω, chainWeight (hopMatrix a) ω * (sign (ω 0) * 1) = ((Matrix.diagonal sign * hopMatrix a ^ ZMod.val 0 * Matrix.diagonal fun x => 1) * hopMatrix a ^ (N - ZMod.val 0)).trace
  simp only [mul_one, chainWeight_hopMatrix] at this
  --> this : ∑ ω, pathWeight a ω * sign (ω 0) = …
  rw [(stationary_pathWeight a).avg_spin]
  --> ⊢ avg (pathWeight a) (spin 0) = 0
  simp only [avg, spin, this]
  --> ⊢ ((Matrix.diagonal sign * hopMatrix a ^ ZMod.val 0 * Matrix.diagonal fun x => 1) * hopMatrix a ^ (N - ZMod.val 0)).trace / ∑ x, pathWeight a x = 0
  simp [Matrix.trace, hopMatrix_pow, sign]

theorem avg_pathWeight_pair (ha : 0 ≤ a) (τ : ZMod N) :
    avg (pathWeight a) (fun σ => spin 0 σ * spin τ σ) = mode (rate a) τ / (1 + rate a ^ N) := by
  have h : 1 - a = rate a * (1 + a) := (div_mul_cancel₀ _ (by positivity)).symm
  rw [avg, sum_pathWeight, ← mul_div_mul_right (mode _ _) _ (c := (1 + a) ^ N) (by positivity)]
  --> ⊢ (∑ x, pathWeight a x * (spin 0 x * spin τ x)) / ((1 + a) ^ N + (1 - a) ^ N) = mode (rate a) τ * (1 + a) ^ N / ((1 + rate a ^ N) * (1 + a) ^ N)
  congr 1
  --> ⊢ ∑ x, pathWeight a x * (spin 0 x * spin τ x) = mode (rate a) τ * (1 + a) ^ N
  · simp only [← chainWeight_hopMatrix, spin, sum_chainWeight_mul, ← pow_sub_mul_pow (1 + a) τ.val_le]
    --> ⊢ (Matrix.diagonal sign * hopMatrix a ^ τ.val * Matrix.diagonal sign * hopMatrix a ^ (N - τ.val)).trace = mode (rate a) τ * ((1 + a) ^ (N - τ.val) * (1 + a) ^ τ.val)
    simp [Matrix.trace, Matrix.mul_apply, hopMatrix_pow, sign, mode, h, mul_pow]
    ring
  --> ⊢ (1 + a) ^ N + (1 - a) ^ N = (1 + rate a ^ N) * (1 + a) ^ N
  · rw [h, mul_pow]
    --> ⊢ (1 + a) ^ N + rate a ^ N * (1 + a) ^ N = (1 + rate a ^ N) * (1 + a) ^ N
    ring

theorem rate_mem (ha : a ∈ Set.Icc 0 1) : rate a ∈ Set.Icc 0 1 := by
  obtain ⟨h0, h1⟩ := ha
  --> h0 : 0 ≤ a;  h1 : a ≤ 1
  exact ⟨div_nonneg (by linarith) (by linarith), div_le_one_of_le₀ (by linarith) (by linarith)⟩

theorem rate_pos (h0 : 0 ≤ a) (h1 : a < 1) : 0 < rate a := div_pos (by linarith) (by linarith)

theorem rate_lt_one (ha : 0 < a) : rate a < 1 := (div_lt_one (by linarith)).2 (by linarith)

theorem rate_rate (ha : 0 ≤ a) : rate (rate a) = a := by
  unfold rate
  --> ⊢ (1 - (1 - a) / (1 + a)) / (1 + (1 - a) / (1 + a)) = a
  field_simp
  --> ⊢ 1 + a - (1 - a) = a * (1 + a + (1 - a))
  ring

end QSK.Chain
end

section -- Chain.Fourier
/-! The cosine transform on the circle. -/

namespace QSK.Chain

variable {N : ℕ} [NeZero N] {a : ℝ} {D : ZMod N → ℝ}

theorem wave_intCast (k : ℕ) (n : ℤ) : wave k (n : ZMod N) = Real.cos (2 * Real.pi * k / N * n) := by
  have := NeZero.ne (N : ℝ)
  --> this : ↑N ≠ 0
  rw [wave, ← Real.cos_add_int_mul_two_pi _ (k * (n / N)), ← Int.cast_natCast (ZMod.val _), ZMod.val_intCast, Int.emod_def]
  --> ⊢ Real.cos (2 * Real.pi * ↑k / ↑N * ↑(n - ↑N * (n / ↑N)) + ↑(↑k * (n / ↑N)) * (2 * Real.pi)) = …
  congr 1
  --> ⊢ 2 * Real.pi * ↑k / ↑N * ↑(n - ↑N * (n / ↑N)) + ↑(↑k * (n / ↑N)) * (2 * Real.pi) = 2 * Real.pi * ↑k / ↑N * ↑n
  push_cast
  --> ⊢ 2 * Real.pi * ↑k / ↑N * (↑n - ↑N * ↑(n / ↑N)) + ↑k * ↑(n / ↑N) * (2 * Real.pi) = 2 * Real.pi * ↑k / ↑N * ↑n
  field_simp
  --> ⊢ ↑k * (↑n - ↑N * ↑(n / ↑N) + ↑N * ↑(n / ↑N)) = ↑k * ↑n
  ring

theorem wave_add_sub (k : ℕ) (τ s : ZMod N) : wave k (s + τ) + wave k (s - τ) = 2 * wave k s * wave k τ := by
  obtain ⟨n, rfl⟩ := ZMod.intCast_surjective τ
  --> n : ℤ  ⊢ wave k (s + ↑n) + wave k (s - ↑n) = 2 * wave k s * wave k ↑n
  obtain ⟨m, rfl⟩ := ZMod.intCast_surjective s
  --> m : ℤ  ⊢ wave k (↑m + ↑n) + wave k (↑m - ↑n) = 2 * wave k ↑m * wave k ↑n
  simp only [← Int.cast_add, ← Int.cast_sub, wave_intCast]
  --> ⊢ Real.cos (2 * Real.pi * ↑k / ↑N * ↑(m + n)) + Real.cos (2 * Real.pi * ↑k / ↑N * ↑(m - n)) = 2 * Real.cos (2 * Real.pi * ↑k / ↑N * ↑m) * Real.cos (2 * Real.pi * ↑k / ↑N * ↑n)
  push_cast [mul_add, mul_sub, Real.cos_add, Real.cos_sub]
  --> ⊢ … * … - Real.sin (2 * Real.pi * ↑k / ↑N * ↑m) * Real.sin (2 * Real.pi * ↑k / ↑N * ↑n) + (Real.cos (2 * Real.pi * ↑k / ↑N * ↑m) * Real.cos (2 * Real.pi * ↑k / ↑N * ↑n) + Real.sin (2 * Real.pi * ↑k / ↑N * ↑m) * Real.sin (2 * Real.pi * ↑k / ↑N * ↑n)) = 2 * Real.cos (2 * Real.pi * ↑k / ↑N * ↑m) * Real.cos (2 * Real.pi * ↑k / ↑N * ↑n)
  ring

theorem ft_zero (a : ℝ) (D : ZMod N → ℝ) : ft a D 0 = mass a D := by simp [ft, dot, mass, wave]

theorem ft_add (a : ℝ) (f g : ZMod N → ℝ) (k : ℕ) : ft a (fun τ => f τ + g τ) k = ft a f k + ft a g k := by
  simp only [ft, dot, mul_add, Finset.sum_add_distrib]

theorem ft_const_mul (a c : ℝ) (f : ZMod N → ℝ) (k : ℕ) : ft a (fun τ => c * f τ) k = c * ft a f k := by
  simp only [ft, dot, mul_left_comm _ c, ← Finset.mul_sum]

theorem ft_sum (a : ℝ) (f : ZMod N → ZMod N → ℝ) (k : ℕ) : ft a (fun τ => ∑ s, f s τ) k = ∑ s, ft a (f s) k := by
  simp only [ft, dot, Finset.mul_sum]
  --> ⊢ ∑ x, ∑ i, a * (wave k x * f i x) = ∑ s, ∑ i, a * (wave k i * f s i)
  exact Finset.sum_comm

theorem ft_shift (hD : ∀ τ, D (-τ) = D τ) (a : ℝ) (k : ℕ) (s : ZMod N) :
    ft a (fun τ => D (τ - s)) k = wave k s * ft a D k := by
  have e1 := sum_add_right s fun τ => wave k τ * D (τ - s)
  --> e1 : ∑ τ, wave k (τ + s) * D (τ + s - s) = ∑ τ, wave k τ * D (τ - s)
  have e2 := sum_sub_left s fun τ => wave k τ * D (τ - s)
  --> e2 : ∑ τ, wave k (s - τ) * D (s - τ - s) = ∑ τ, wave k τ * D (τ - s)
  have := congrArg₂ (· + ·) e1 e2
  --> this : ∑ τ, wave k (τ + s) * D (τ + s - s) + ∑ τ, wave k (s - τ) * D (s - τ - s) = ∑ τ, wave k τ * D (τ - s) + ∑ τ, wave k τ * D (τ - s)
  rw [← Finset.sum_add_distrib] at this
  --> this : ∑ x, (wave k (x + s) * D (x + s - s) + wave k (s - x) * D (s - x - s)) = …
  simp only [add_comm _ s, add_sub_cancel_left, sub_sub_cancel_left, hD, ← add_mul, wave_add_sub, mul_assoc,
    ← Finset.mul_sum] at this
  --> this : 2 * (wave k s * ∑ i, wave k i * D i) = ∑ τ, wave k τ * D (τ - s) + ∑ τ, wave k τ * D (τ - s)
  simp only [ft, dot]
  --> ⊢ a * ∑ x, wave k x * D (x - s) = wave k s * (a * ∑ τ, wave k τ * D τ)
  linear_combination -a / 2 * this

theorem ft_cconv (hD : ∀ τ, D (-τ) = D τ) (a : ℝ) (f : ZMod N → ℝ) (k : ℕ) : ft a (cconv a D f) k = ft a D k * ft a f k := by
  unfold cconv
  --> ⊢ ft a (fun τ => a * ∑ s, D (τ - s) * f s) k = ft a D k * ft a f k
  simp only [mul_comm (D _), ft_const_mul, ft_sum, ft_shift hD, ← mul_assoc (f _), ← Finset.sum_mul, mul_comm _ (wave _ _)]
  --> ⊢ a * ((∑ i, wave k i * f i) * ft a D k) = ft a D k * ft a f k
  simp only [ft, dot]
  --> ⊢ a * ((∑ i, wave k i * f i) * (a * ∑ τ, wave k τ * D τ)) = (a * ∑ τ, wave k τ * D τ) * (a * ∑ τ, wave k τ * f τ)
  ring

theorem mode_rec (x : ℝ) (τ : ZMod N) :
    (1 + x ^ 2) * mode x τ + -x * (mode x (τ - -1) + mode x (τ - 1)) = if τ = 0 then (1 - x ^ 2) * (1 - x ^ N) else 0 := by
  split_ifs with h
  --> h : τ = 0
  --> ⊢ (1 + x ^ 2) * mode x τ + -x * (mode x (τ - -1) + mode x (τ - 1)) = (1 - x ^ 2) * (1 - x ^ N)
  · have := mode_natCast (N := N) x NeZero.one_le
    --> this : mode x ↑1 = x ^ 1 + x ^ (N - 1)
    rw [Nat.cast_one] at this
    --> this : mode x 1 = x ^ 1 + x ^ (N - 1)
    simp only [h, zero_sub, mode_neg, this]
    --> ⊢ (1 + x ^ 2) * mode x 0 + -x * (x ^ 1 + x ^ (N - 1) + (x ^ 1 + x ^ (N - 1))) = (1 - x ^ 2) * (1 - x ^ N)
    simp only [mode, ZMod.val_zero, Nat.sub_zero, ← mul_pow_sub_one (NeZero.ne N) x]
    --> ⊢ (1 + x ^ 2) * (x ^ 0 + x * x ^ (N - 1)) + … = (1 - x ^ 2) * (1 - x * x ^ (N - 1))
    ring
  --> h : ¬τ = 0  ⊢ (1 + x ^ 2) * mode x τ + -x * (mode x (τ - -1) + mode x (τ - 1)) = 0
  · obtain ⟨n, hn⟩ := Nat.exists_eq_add_one_of_ne_zero ((ZMod.val_ne_zero τ).2 h)
    --> n : ℕ;  hn : τ.val = n + 1
    obtain ⟨m, hm⟩ := Nat.exists_eq_add_of_lt τ.val_lt
    --> m : ℕ;  hm : N = τ.val + m + 1
    have e : τ = n + 1 := by rw [← τ.natCast_zmod_val, hn, Nat.cast_succ]
    rw [show τ - -1 = (n + 2 : ℕ) by push_cast [e]; ring, sub_eq_of_eq_add e, mode_natCast x (by omega),
      mode_natCast x (by omega), mode, show N - τ.val = m + 1 by omega, show N - (n + 2) = m by omega,
      show N - n = m + 2 by omega, hn]
    --> ⊢ (1 + x ^ 2) * (x ^ (n + 1) + x ^ (m + 1)) + -x * (x ^ (n + 2) + x ^ m + (x ^ n + x ^ (m + 2))) = 0
    ring

theorem ft_mode (a x : ℝ) (k : ℕ) :
    ((1 - x) ^ 2 + 2 * x * (1 - Real.cos (2 * Real.pi * k / N))) * ft a (mode (N := N) x) k =
      a * ((1 - x ^ 2) * (1 - x ^ N)) := by
  have := congrArg (ft a · k) (funext (mode_rec (N := N) x))
  --> this : ft a (fun x_1 => (1 + x ^ 2) * mode x x_1 + -x * (mode x (x_1 - -1) + mode x (x_1 - 1))) k = ft a (fun x_1 => if x_1 = 0 then (1 - x ^ 2) * (1 - x ^ N) else 0) k
  have e1 := wave_intCast (N := N) k 1
  --> e1 : wave k ↑1 = Real.cos (2 * Real.pi * ↑k / ↑N * ↑1)
  have e2 := wave_intCast (N := N) k (-1)
  --> e2 : wave k ↑(-1) = Real.cos (2 * Real.pi * ↑k / ↑N * ↑(-1))
  push_cast [mul_neg, mul_one, Real.cos_neg] at e1 e2
  --> e1 : wave k 1 = Real.cos (2 * Real.pi * ↑k / ↑N);  e2 : wave k (-1) = Real.cos (2 * Real.pi * ↑k / ↑N)
  simp only [ft_add, ft_const_mul, ft_shift (mode_neg x), e1, e2] at this
  --> this : (1 + x ^ 2) * ft a (mode x) k + -x * (Real.cos (2 * Real.pi * ↑k / ↑N) * ft a (mode x) k + Real.cos (2 * Real.pi * ↑k / ↑N) * ft a (mode x) k) = …
  exact .trans (by ring) (this.trans (by simp [ft, dot, wave]))

theorem cm_ft_comb (hD : CM D) (ha : 0 ≤ a) {j k : ℕ} (c : ℝ)
    (h : c = 0 ∨ c = 1 ∧ Real.cos (2 * Real.pi * k / N) ≤ Real.cos (2 * Real.pi * j / N)) :
    0 ≤ ft a D j - c * ft a D k := by
  refine hD.apply (fun D => ft a D j - c * ft a D k) ?_ (by simp only [ft_add, ft_const_mul]; intros; /-> ⊢ c✝ * ft a f✝ j + ft a g✝ j - c * (c✝ * ft a f✝ k + ft a g✝ k) = c✝ * (ft a f✝ j - c * ft a f✝ k) + (ft a g✝ j - c * ft a g✝ k) -/ ring)
    (by unfold ft dot; /-> ⊢ Continuous fun D => a * ∑ τ, wave j τ * D τ - c * (a * ∑ τ, wave k τ * D τ) -/ fun_prop)
  --> ⊢ ∀ x ∈ Set.Icc 0 1, 0 ≤ ft a (mode x) j - c * ft a (mode x) k
  rw [← closure_Ico zero_ne_one]
  --> ⊢ ∀ x ∈ closure (Set.Ico 0 1), 0 ≤ ft a (mode x) j - c * ft a (mode x) k
  refine fun x hx => le_on_closure (s := Set.Ico 0 1) (f := fun _ => 0) (g := fun x => ft a (mode x) j - c * ft a (mode x) k) (fun x ⟨h0, h1⟩ => ?_)
    (by fun_prop) (by unfold ft dot mode; fun_prop) hx
  --> hx : x✝¹ ∈ closure (Set.Ico 0 1);  x : ℝ;  x✝ : x ∈ Set.Ico 0 1;  h0 : 0 ≤ x;  h1 : x < 1
  have hd (θ : ℝ) : 0 < (1 - x) ^ 2 + 2 * x * (1 - θ.cos) := by
    have := sub_pos.2 h1
    --> this : 0 < 1 - x
    have := sub_nonneg.2 θ.cos_le_one
    --> this : 0 ≤ 1 - Real.cos θ
    positivity
  have hn (n : ℕ) := sub_nonneg.2 (pow_le_one₀ h0 h1.le (n := n))
  --> hn : ∀ (n : ℕ), 0 ≤ 1 - x ^ n
  have := mul_nonneg ha (mul_nonneg (hn 2) (hn N))
  --> this : 0 ≤ a * ((1 - x ^ 2) * (1 - x ^ N))
  have e k := (eq_div_iff (hd _).ne').2 ((mul_comm _ _).trans (ft_mode (N := N) a x k))
  --> e : ∀ (k : ℕ), ft a (mode x) k = a * ((1 - x ^ 2) * (1 - x ^ N)) / ((1 - x) ^ 2 + 2 * x * (1 - Real.cos (2 * Real.pi * ↑k / ↑N)))
  rcases h with rfl | ⟨rfl, h⟩ <;> simp only [e, sub_nonneg, zero_mul, one_mul]
  --> ⊢ 0 ≤ a * ((1 - x ^ 2) * (1 - x ^ N)) / ((1 - x) ^ 2 + 2 * x * (1 - Real.cos (2 * Real.pi * ↑j / ↑N)))
  · exact div_nonneg this (hd _).le
  --> h : Real.cos (2 * Real.pi * ↑k / ↑N) ≤ Real.cos (2 * Real.pi * ↑j / ↑N)
  --> ⊢ a * ((1 - x ^ 2) * (1 - x ^ N)) / ((1 - x) ^ 2 + 2 * x * (1 - Real.cos (2 * Real.pi * ↑k / ↑N))) ≤ a * ((1 - x ^ 2) * (1 - x ^ N)) / ((1 - x) ^ 2 + 2 * x * (1 - Real.cos (2 * Real.pi * ↑j / ↑N)))
  · exact div_le_div_of_nonneg_left this (hd _) (by gcongr)

theorem cm_ft_nonneg (hD : CM D) (ha : 0 ≤ a) (k : ℕ) : 0 ≤ ft a D k := by
  simpa using cm_ft_comb hD ha (j := k) (k := 0) 0 (.inl rfl)

theorem cm_ft_anti (hD : CM D) (ha : 0 ≤ a) {j k : ℕ} (hjk : j ≤ k) (hk : 2 * k ≤ N) : ft a D k ≤ ft a D j := by
  have : (2 * k : ℝ) ≤ N := mod_cast hk
  simpa using cm_ft_comb hD ha (j := j) (k := k) 1 (.inr ⟨rfl, Real.cos_le_cos_of_nonneg_of_le_pi (by positivity)
    (div_le_of_le_mul₀ N.cast_nonneg Real.pi_nonneg (by grw [← this]; linarith)) (by gcongr)⟩)

end QSK.Chain
end

section -- Ising.Ginibre
/-! Ginibre's method of duplicated variables, with two and with four replicas. -/

namespace QSK.Ising

noncomputable section

open Problem

variable {ι : Type*} [Fintype ι] [DecidableEq ι] {w w' : (ι → Bool) → ℝ} {J J' : ι → ι → ℝ} {h h' : ι → ℝ}

def ham (J : ι → ι → ℝ) (h s : ι → ℝ) : ℝ := (∑ i, ∑ j, J i j * s i * s j) / 2 + ∑ i, h i * s i

theorem isingWeight_eq (J : ι → ι → ℝ) (h : ι → ℝ) (σ : ι → Bool) :
    isingWeight J h σ = Real.exp (ham J h (spin · σ)) := rfl

theorem isFerro_isingWeight (hJ : ∀ i j, 0 ≤ J i j) (h : ι → ℝ) : IsFerro (isingWeight J h) J h :=
  ⟨⟨1, one_pos, fun _ => (one_mul _).symm⟩, hJ⟩

theorem IsFerro.pos (hw : IsFerro w J h) (σ : ι → Bool) : 0 < w σ := by
  obtain ⟨c, hc, e⟩ := hw.eq
  --> c : ℝ;  hc : c > 0;  e : ∀ (σ : ι → Bool), w σ = c * isingWeight J h σ
  exact e σ ▸ mul_pos hc (Real.exp_pos _)

theorem IsFerro.weight (hw : IsFerro w J h) : Weight w := .of_pos hw.pos

theorem IsFerro.avg_eq (hw : IsFerro w J h) (f : (ι → Bool) → ℝ) : avg w f = avg (isingWeight J h) f := by
  obtain ⟨c, hc, e⟩ := hw.eq
  --> c : ℝ;  hc : c > 0;  e : ∀ (σ : ι → Bool), w σ = c * isingWeight J h σ
  rw [funext e, avg_smul_weight _ _ hc.ne']

namespace Ginibre

variable {S : Type} [Fintype S] {M : Submonoid (S → ℤ)} {F F' G G' : (ι → S) → ℝ}

/-- All moments of `G` against products of functions in `M` are nonnegative. -/
def Dual (M : Submonoid (S → ℤ)) (G : (ι → S) → ℝ) : Prop :=
  ∀ f : ι → S → ℤ, (∀ i, f i ∈ M) → 0 ≤ ∑ x, (∏ i, (f i (x i) : ℝ)) * G x

/-- The semiring of multipliers of `Dual M`. -/
def Pos (M : Submonoid (S → ℤ)) (F : (ι → S) → ℝ) : Prop := ∀ G, Dual M G → Dual M fun x => F x * G x

theorem Dual.sum_nonneg (hG : Dual M G) : 0 ≤ ∑ x, G x := by simpa using hG 1 fun _ => M.one_mem

theorem dual_one (hM : ∀ f ∈ M, 0 ≤ ∑ s, f s) : Dual M fun _ : ι → S => 1 := fun f hf => by
  --> ⊢ 0 ≤ ∑ x, (∏ i, ↑(f i (x i))) * (fun x => 1) x
  simp only [mul_one, ← Fintype.prod_sum fun i s => (f i s : ℝ)]
  --> ⊢ 0 ≤ ∏ i, ∑ j, ↑(f i j)
  exact Finset.prod_nonneg fun i _ => mod_cast hM _ (hf i)

theorem Pos.sum_nonneg (hF : Pos M F) (hM : ∀ f ∈ M, 0 ≤ ∑ s, f s) : 0 ≤ ∑ x, F x := by
  simpa using (hF _ (dual_one hM)).sum_nonneg

theorem Pos.congr (hF : Pos M F) (h : ∀ x, F x = G x) : Pos M G := funext h ▸ hF

theorem Pos.const {c : ℝ} (hc : 0 ≤ c) : Pos M fun _ : ι → S => c := fun G hG f hf => by
  --> ⊢ 0 ≤ ∑ x, (∏ i, ↑(f i (x i))) * (fun x => (fun x => c) x * G x) x
  simpa only [Finset.mul_sum, mul_left_comm c] using mul_nonneg hc (hG f hf)

theorem Pos.add (hF : Pos M F) (hF' : Pos M F') : Pos M fun x => F x + F' x := fun G hG f hf => by
  --> ⊢ 0 ≤ ∑ x, (∏ i, ↑(f i (x i))) * (fun x => (fun x => F x + F' x) x * G x) x
  simpa only [add_mul, mul_add, Finset.sum_add_distrib] using add_nonneg (hF G hG f hf) (hF' G hG f hf)

theorem Pos.mul (hF : Pos M F) (hF' : Pos M F') : Pos M fun x => F x * F' x := fun G hG => by
  --> ⊢ Dual M fun x => (fun x => F x * F' x) x * G x
  simpa only [mul_assoc] using hF _ (hF' G hG)

theorem Pos.site (g : S → ℤ) (hg : g ∈ M) (i : ι) : Pos M fun x => g (x i) := fun G hG f hf => by
  --> ⊢ 0 ≤ ∑ x, (∏ i, ↑(f i (x i))) * (fun x => (fun x => ↑(g (x i))) x * G x) x
  have := hG (fun j => f j * if j = i then g else 1) fun j => M.mul_mem (hf j) (by split; /-> j : ι;  h✝ : j = i  ⊢ g ∈ M -/ exacts [hg, M.one_mem])
  --> this : 0 ≤ ∑ x, (∏ i_1, ↑((f i_1 * if i_1 = i then g else 1) (x i_1))) * G x
  simpa only [Pi.mul_apply, Int.cast_mul, Finset.prod_mul_distrib, ite_apply, Int.cast_ite, Pi.one_apply,
    Int.cast_one, Fintype.prod_ite_eq', mul_assoc] using this

theorem Pos.pow (hF : Pos M F) : ∀ n : ℕ, Pos M fun x => F x ^ n
  | 0 => .const zero_le_one
  | n + 1 => (hF.pow n).mul hF

theorem Pos.exp (hF : Pos M F) : Pos M fun x => Real.exp (F x) := fun G hG f hf => by
  --> ⊢ 0 ≤ ∑ x, (∏ i, ↑(f i (x i))) * (fun x => (fun x => Real.exp (F x)) x * G x) x
  rw [Real.exp_eq_exp_ℝ]
  --> ⊢ 0 ≤ ∑ x, (∏ i, ↑(f i (x i))) * (fun x => (fun x => NormedSpace.exp (F x)) x * G x) x
  exact (hasSum_sum fun x _ => ((NormedSpace.expSeries_div_hasSum_exp (F x)).mul_right (G x)).mul_left _).nonneg
    fun n => (hF.pow n).mul (.const (by positivity)) G hG f hf

/-- `F` dominates `F'`. -/
def Dom (M : Submonoid (S → ℤ)) (F F' : (ι → S) → ℝ) : Prop :=
  Pos M (fun x => F x + F' x) ∧ Pos M fun x => F x - F' x

theorem Dom.const {c c' : ℝ} (hc : |c'| ≤ c) : Dom M (fun _ : ι → S => c) fun _ => c' :=
  ⟨.const (by linarith [neg_abs_le c']), .const (by linarith [le_abs_self c'])⟩

theorem Dom.add (hF : Dom M F F') (hG : Dom M G G') : Dom M (fun x => F x + G x) fun x => F' x + G' x :=
  ⟨(hF.1.add hG.1).congr fun _ => by ring, (hF.2.add hG.2).congr fun _ => by ring⟩

theorem Dom.mul (hF : Dom M F F') (hG : Dom M G G') : Dom M (fun x => F x * G x) fun x => F' x * G' x :=
  ⟨(((hF.1.mul hG.1).add (hF.2.mul hG.2)).mul (.const one_half_pos.le)).congr fun _ => by ring,
    (((hF.1.mul hG.2).add (hF.2.mul hG.1)).mul (.const one_half_pos.le)).congr fun _ => by ring⟩

theorem Dom.sum {F F' : ι → (ι → S) → ℝ} (hF : ∀ i, Dom M (F i) (F' i)) :
    Dom M (fun x => ∑ i, F i x) fun x => ∑ i, F' i x := by
  induction (Finset.univ : Finset ι) using Finset.induction with
  --> ⊢ Dom M (fun x => ∑ i ∈ ∅, F i x) fun x => ∑ i ∈ ∅, F' i x
  | empty => exact .const abs_zero.le
  --> i : ι;  s : Finset ι;  hi : i ∉ s;  ih : Dom M (fun x => ∑ i ∈ s, F i x) fun x => ∑ i ∈ s, F' i x
  --> ⊢ Dom M (fun x => ∑ i ∈ insert i s, F i x) fun x => ∑ i ∈ insert i s, F' i x
  | insert i s hi ih => simpa only [Finset.sum_insert hi] using (hF i).add ih

theorem Dom.site (g g' : S → ℤ) (hg : g + g' ∈ M ∧ g - g' ∈ M) (i : ι) :
    Dom M (fun x => g (x i)) fun x => g' (x i) :=
  ⟨(Pos.site _ hg.1 i).congr fun _ => by simp, (Pos.site _ hg.2 i).congr fun _ => by simp⟩

theorem Dom.ham {s s' : ι → (ι → S) → ℝ} (hs : ∀ i, Dom M (s i) (s' i)) (hJ : ∀ i j, |J' i j| ≤ J i j)
    (hh : ∀ i, |h' i| ≤ h i) : Dom M (fun x => ham J h (s · x)) fun x => ham J' h' (s' · x) :=
  .add (.mul (.sum fun i => .sum fun j => ((Dom.const (hJ i j)).mul (hs i)).mul (hs j)) (.const (by norm_num)))
    (.sum fun i => (Dom.const (hh i)).mul (hs i))

/-- Functions that are even or odd under each symmetry, and nonnegative on a fundamental domain. -/
def good {Γ : Type} (act : Γ → S → S) (P : S → Prop) : Submonoid (S → ℤ) where
  carrier := {f | (∀ γ, (∀ s, f (act γ s) = f s) ∨ ∀ s, f (act γ s) = -f s) ∧ ∀ s, P s → 0 ≤ f s}
  one_mem' := by simp
  mul_mem' hf hg := ⟨fun γ => by rcases hf.1 γ with h | h <;> rcases hg.1 γ with h' | h' <;> simp [h, h'],
    fun s hs => mul_nonneg (hf.2 s hs) (hg.2 s hs)⟩

theorem good_sum {Γ : Type} {act : Γ → S → S} {P : S → Prop} (h1 : ∀ γ s, act γ (act γ s) = s)
    (h2 : ∀ s, ∃ γ, P (act γ s)) : ∀ f ∈ good act P, 0 ≤ ∑ s, f s := fun f hf => by
  --> ⊢ 0 ≤ ∑ s, f s
  by_contra h
  --> h : ¬0 ≤ ∑ s, f s  ⊢ False
  refine h (Finset.sum_nonneg fun s _ => ?_)
  --> s : S;  x✝ : s ∈ Finset.univ  ⊢ 0 ≤ f s
  obtain ⟨γ, hγ⟩ := h2 s
  --> γ : Γ;  hγ : P (act γ s)
  rcases hf.1 γ with e | e
  --> e : ∀ (s : S), f (act γ s) = f s
  · exact e s ▸ hf.2 _ hγ
  --> e : ∀ (s : S), f (act γ s) = -f s
  · have := (Function.Involutive.bijective (h1 γ)).sum_comp f
    --> this : ∑ i, f (act γ i) = ∑ i, f i
    simp only [e, Finset.sum_neg_distrib] at this
    --> this : -∑ x, f x = ∑ x, f x
    omega

def sgn (b : Bool) : ℤ := if b then 1 else -1

theorem sgn_cast (b : Bool) : (sgn b : ℝ) = sign b := by simp [sgn, sign]

def tz (s : Bool × Bool) : ℤ := sgn s.1 + sgn s.2

def dz (s : Bool × Bool) : ℤ := sgn s.1 - sgn s.2

def act2 (γ s : Bool × Bool) : Bool × Bool := if γ.1 then (xor γ.2 s.2, xor γ.2 s.1) else (xor γ.2 s.1, xor γ.2 s.2)

def good2 : Submonoid (Bool × Bool → ℤ) := good act2 (·.1)

def good4 : Submonoid ((Bool × Bool) × Bool × Bool → ℤ) :=
  good (fun (γ : Bool × Bool × Bool) s => if γ.1 then (act2 γ.2 s.2, act2 γ.2 s.1) else (act2 γ.2 s.1, act2 γ.2 s.2))
    fun s => |tz s.2| ≤ tz s.1 ∧ |dz s.1| ≤ dz s.2

theorem good2_sum : ∀ f ∈ good2, 0 ≤ ∑ s, f s := good_sum (by decide) (by decide)

theorem good4_sum : ∀ f ∈ good4, 0 ≤ ∑ s, f s := good_sum (by decide +kernel) (by decide +kernel)

def rep1 (x : ι → S × S) (i : ι) : S := (x i).1

def rep2 (x : ι → S × S) (i : ι) : S := (x i).2

def pair (F G : (ι → S) → ℝ) (x : ι → S × S) : ℝ := F (rep1 x) * G (rep2 x)

theorem avg_pair (W W' F G : (ι → S) → ℝ) : avg (pair W W') (pair F G) = avg W F * avg W' G := by
  rw [← avg_prod, ← avg_comp_equiv _ _ (Equiv.arrowProdEquivProdArrow ι (fun _ => S) fun _ => S)]
  --> ⊢ avg (pair W W') (pair F G) = avg (fun x => W ((Equiv.arrowProdEquivProdArrow ι (fun x => S) fun x => S) x).1 * W' ((Equiv.arrowProdEquivProdArrow ι (fun x => S) fun x => S) x).2) fun x => F ((Equiv.arrowProdEquivProdArrow ι (fun x => S) fun x => S) x).1 * G ((Equiv.arrowProdEquivProdArrow ι (fun x => S) fun x => S) x).2
  rfl

def tvar (i : ι) (x : ι → Bool × Bool) : ℝ := tz (x i)

def dvar (i : ι) (x : ι → Bool × Bool) : ℝ := dz (x i)

theorem tvar_eq (i : ι) (x : ι → Bool × Bool) : tvar i x = spin i (rep1 x) + spin i (rep2 x) := by
  simp only [tvar, tz, Int.cast_add, sgn_cast, spin, rep1, rep2]

theorem dvar_eq (i : ι) (x : ι → Bool × Bool) : dvar i x = spin i (rep1 x) - spin i (rep2 x) := by
  simp only [dvar, dz, Int.cast_sub, sgn_cast, spin, rep1, rep2]

theorem dom_spin (i : ι) : Dom good2 (fun x => spin i (rep1 x)) fun x => spin i (rep2 x) := by
  simpa only [sgn_cast, spin, rep1, rep2] using
    Dom.site (M := good2) (sgn ·.1) (sgn ·.2) (by refine ⟨⟨?_, ?_⟩, ?_, ?_⟩ <;> decide) i

theorem dom_spins : ∀ A : List ι, Dom good2 (fun x => spins A (rep1 x)) fun x => spins A (rep2 x)
  | [] => .const abs_one.le
  | i :: A => (dom_spin i).mul (dom_spins A)

theorem pos_tvar (i : ι) : Pos good2 (tvar i) := (dom_spin i).1.congr fun x => (tvar_eq i x).symm

theorem pos_dvar (i : ι) : Pos good2 (dvar i) := (dom_spin i).2.congr fun x => (dvar_eq i x).symm

theorem dom_tvar (i : ι) : Dom good4 (fun x => tvar i (rep1 x)) fun x => tvar i (rep2 x) :=
  .site (M := good4) (tz ·.1) (tz ·.2) (by refine ⟨⟨?_, ?_⟩, ?_, ?_⟩ <;> decide +kernel) i

theorem dom_dvar (i : ι) : Dom good4 (fun x => dvar i (rep2 x)) fun x => dvar i (rep1 x) :=
  .site (M := good4) (dz ·.2) (dz ·.1) (by refine ⟨⟨?_, ?_⟩, ?_, ?_⟩ <;> decide +kernel) i

theorem Pos.avg_nonneg (hG : Pos M G) (hF : Pos M F) (hM : ∀ f ∈ M, 0 ≤ ∑ s, f s) : 0 ≤ avg G F :=
  div_nonneg ((hG.mul hF).sum_nonneg hM) (hG.sum_nonneg hM)

theorem two_replicas (hw : IsFerro w J h) (hw' : IsFerro w' J' h') (hJ : ∀ i j, J' i j ≤ J i j)
    (hh : ∀ i, |h' i| ≤ h i) {F} (hF : Pos good2 F) : 0 ≤ avg (pair w w') F := by
  obtain ⟨c, hc, e⟩ := hw.eq
  --> c : ℝ;  hc : c > 0;  e : ∀ (σ : ι → Bool), w σ = c * isingWeight J h σ
  obtain ⟨c', hc', e'⟩ := hw'.eq
  --> c' : ℝ;  hc' : c' > 0;  e' : ∀ (σ : ι → Bool), w' σ = c' * isingWeight J' h' σ
  refine (((Dom.ham dom_spin (fun i j => (abs_of_nonneg (hw'.nonneg i j)).trans_le (hJ i j)) hh).1.exp.mul
    (.const (mul_pos hc hc').le)).congr fun x => ?_).avg_nonneg hF good2_sum
  --> x : ι → Bool × Bool
  --> ⊢ Real.exp ((fun x => ham J h fun x_1 => spin x_1 (rep1 x)) x + (fun x => ham J' h' fun x_1 => spin x_1 (rep2 x)) x) * (c * c') = pair w w' x
  rw [pair, e, e', isingWeight_eq, isingWeight_eq, Real.exp_add]
  --> ⊢ Real.exp (… x) * Real.exp (… x) * (c * c') = c * Real.exp (ham J h fun x_1 => spin x_1 (rep1 x)) * (c' * Real.exp (ham J' h' fun x_1 => spin x_1 (rep2 x)))
  ring

theorem pair_self (hw : IsFerro w J h) : ∃ c > 0, ∀ x,
    pair w w x = c * Real.exp (ham (J · · / 2) 0 (dvar · x)) * Real.exp (ham (J · · / 2) h (tvar · x)) := by
  obtain ⟨c, hc, e⟩ := hw.eq
  --> c : ℝ;  hc : c > 0;  e : ∀ (σ : ι → Bool), w σ = c * isingWeight J h σ
  refine ⟨c * c, mul_pos hc hc, fun x => ?_⟩
  --> x : ι → Bool × Bool  ⊢ pair w w x = c * c * … * …
  rw [pair, e, e, isingWeight_eq, isingWeight_eq, mul_mul_mul_comm, mul_assoc (c * c), ← Real.exp_add, ← Real.exp_add]
  --> ⊢ c * c * Real.exp ((ham J h fun x_1 => spin x_1 (rep1 x)) + ham J h fun x_1 => spin x_1 (rep2 x)) = c * c * Real.exp (… + ham (fun x1 x2 => J x1 x2 / 2) h fun x_1 => tvar x_1 x)
  congr 2
  --> ⊢ ((ham J h fun x_1 => spin x_1 (rep1 x)) + ham J h fun x_1 => spin x_1 (rep2 x)) = (ham (fun x1 x2 => J x1 x2 / 2) 0 fun x_1 => dvar x_1 x) + ham (fun x1 x2 => J x1 x2 / 2) h fun x_1 => tvar x_1 x
  rw [ham, ham, ham, ham, add_add_add_comm, add_add_add_comm _ (∑ _, _)]
  --> ⊢ (∑ i, ∑ j, J i j * spin i (rep1 x) * spin j (rep1 x)) / 2 + (∑ i, ∑ j, J i j * spin i (rep2 x) * spin j (rep2 x)) / 2 + (∑ i, h i * spin i (rep1 x) + ∑ i, h i * spin i (rep2 x)) = (∑ i, ∑ j, J i j / 2 * dvar i x * dvar j x) / 2 + (∑ i, ∑ j, J i j / 2 * tvar i x * tvar j x) / 2 + (∑ x_1, 0 x_1 * dvar x_1 x + ∑ i, h i * tvar i x)
  simp only [tvar_eq, dvar_eq, Pi.zero_apply, ← add_div, ← Finset.sum_add_distrib]
  refine congrArg₂ (· / 2 + ·) (Finset.sum_congr rfl fun _ _ => Finset.sum_congr rfl fun _ _ => ?_)
    (Finset.sum_congr rfl fun _ _ => ?_) <;> ring

theorem four_replicas (hw : IsFerro w J h) (hw' : IsFerro w' J h') (hh : ∀ i, |h' i| ≤ h i) {F} (hF : Pos good4 F) :
    0 ≤ avg (pair (pair w w) (pair w' w')) F := by
  obtain ⟨c, hc, e⟩ := pair_self hw
  --> c : ℝ;  hc : c > 0
  --> e : ∀ (x : ι → Bool × Bool), pair w w x = c * Real.exp (ham (fun x1 x2 => J x1 x2 / 2) 0 fun x_1 => dvar x_1 x) * Real.exp (ham (fun x1 x2 => J x1 x2 / 2) h fun x_1 => tvar x_1 x)
  obtain ⟨c', hc', e'⟩ := pair_self hw'
  --> c' : ℝ;  hc' : c' > 0
  --> e' : ∀ (x : ι → Bool × Bool), pair w' w' x = c' * Real.exp (ham (fun x1 x2 => J x1 x2 / 2) 0 fun x_1 => dvar x_1 x) * Real.exp (ham (fun x1 x2 => J x1 x2 / 2) h' fun x_1 => tvar x_1 x)
  have hJ i j := (abs_of_nonneg (div_nonneg (hw.nonneg i j) zero_le_two)).le
  --> hJ : ∀ (i j : ι), |J i j / 2| ≤ J i j / 2
  refine ((((Dom.ham dom_tvar hJ hh).1.exp.mul (Dom.ham (h := 0) (h' := 0) dom_dvar hJ fun _ => abs_zero.le).1.exp).mul
    (.const (mul_pos hc hc').le)).congr fun x => ?_).avg_nonneg hF good4_sum
  --> x : ι → (Bool × Bool) × Bool × Bool
  --> ⊢ Real.exp ((fun x => ham (fun i j => J i j / 2) h fun x_1 => tvar x_1 (rep1 x)) x + (fun x => ham (fun i j => J i j / 2) h' fun x_1 => tvar x_1 (rep2 x)) x) * Real.exp ((fun x => ham (fun i j => J i j / 2) 0 fun x_1 => dvar x_1 (rep2 x)) x + (fun x => ham (fun i j => J i j / 2) 0 fun x_1 => dvar x_1 (rep1 x)) x) * (c * c') = pair (pair w w) (pair w' w') x
  rw [pair, e, e', Real.exp_add, Real.exp_add]
  --> ⊢ Real.exp (… x) * Real.exp (… x) * (Real.exp (… x) * Real.exp (… x)) * (c * c') = c * Real.exp (ham (fun x1 x2 => J x1 x2 / 2) 0 fun x_1 => dvar x_1 (rep1 x)) * Real.exp (ham (fun x1 x2 => J x1 x2 / 2) h fun x_1 => tvar x_1 (rep1 x)) * (c' * Real.exp (ham (fun x1 x2 => J x1 x2 / 2) 0 fun x_1 => dvar x_1 (rep2 x)) * Real.exp (ham (fun x1 x2 => J x1 x2 / 2) h' fun x_1 => tvar x_1 (rep2 x)))
  ring

/-- Functions of complementary sets of coordinates are independent. -/
theorem sum_mul_nonneg_of_disjoint [Nonempty S] (U : Finset ι) (hF : ∀ x y, F (U.piecewise x y) = F y)
    (hG : ∀ x y, G (U.piecewise x y) = G x) (h1 : 0 ≤ ∑ x, F x) (h2 : 0 ≤ ∑ x, G x) : 0 ≤ ∑ x, F x * G x := by
  have hi : Function.Involutive fun p : (ι → S) × (ι → S) => (U.piecewise p.1 p.2, U.piecewise p.2 p.1) :=
    fun p => by simp [Finset.piecewise_same]
  have := hi.bijective.sum_comp fun p => F p.1 * G p.1
  --> this : ∑ i, F (U.piecewise i.1 i.2, U.piecewise i.2 i.1).1 * G (U.piecewise i.1 i.2, U.piecewise i.2 i.1).1 = ∑ i, F i.1 * G i.1
  simp only [hF, hG, Fintype.sum_prod_type_right, ← Finset.sum_mul_sum, Finset.sum_const, nsmul_eq_mul] at this
  --> this : (∑ i, F i) * ∑ j, G j = ↑Finset.univ.card * ∑ x, F x * G x
  exact nonneg_of_mul_nonneg_right (this ▸ mul_nonneg h1 h2) (by positivity)

/-- Outside the `d`-clusters of a monomial, the `t` variables are those of a subsystem. -/
theorem explore (hJ : ∀ i j, 0 ≤ J i j) (g : (ι → ℝ) → ℝ) (Φ : Finset ι → (ι → Bool × Bool) → ℝ)
    (hΦ : ∀ U x, Φ U x = Real.exp (ham J 0 fun i => if i ∈ U then dvar i x else 0) *
      g fun i => if i ∈ U then tvar i x else 0)
    (h0 : ∀ U, 0 ≤ ∑ x, Φ U x) (U : Finset ι) : Dual (.powers dz) (Φ U) := by
  induction U using Finset.strongInduction with | H U ih =>
  --> ih : ∀ t ⊂ U, Dual (Submonoid.powers dz) (Φ t)
  intro f hf
  --> f : ι → Bool × Bool → ℤ;  hf : ∀ (i : ι), f i ∈ Submonoid.powers dz
  --> ⊢ 0 ≤ ∑ x, (∏ i, ↑(f i (x i))) * Φ U x
  by_cases hU : ∀ i ∈ U, f i = 1
  --> hU : ∀ i ∈ U, f i = 1
  · refine sum_mul_nonneg_of_disjoint U (fun x y => Finset.prod_congr rfl fun i _ => ?_) (fun x y => ?_) ?_ (h0 U)
    --> x y : ι → Bool × Bool;  i : ι;  x✝ : i ∈ Finset.univ  ⊢ ↑(f i (U.piecewise x y i)) = ↑(f i (y i))
    · by_cases hi : i ∈ U <;> simp [hi, hU]
    --> x y : ι → Bool × Bool  ⊢ Φ U (U.piecewise x y) = Φ U x
    · simp +contextual only [hΦ, dvar, tvar, Finset.piecewise_eq_of_mem]
    --> ⊢ 0 ≤ ∑ x, ∏ i, ↑(f i (x i))
    · simpa using dual_one good2_sum f fun i => (Submonoid.powers_le (P := good2)).2 ⟨by decide, by decide⟩ (hf i)
  --> hU : ¬∀ i ∈ U, f i = 1
  push Not at hU
  --> hU : ∃ i ∈ U, f i ≠ 1
  obtain ⟨k, hk, h1⟩ := hU
  --> k : ι;  hk : k ∈ U;  h1 : f k ≠ 1
  have hd (i : ι) : Dom (.powers dz) (dvar i) fun _ => 0 := by
    simpa [Dom, dvar] using Pos.site dz (Submonoid.mem_powers dz) i
  --> hd : ∀ (i : ι), Dom (Submonoid.powers dz) (dvar i) fun x => 0
  refine ((Dom.ham (J := fun i j => if i ∈ U ∧ j ∈ U ∧ (i = k ∨ j = k) then J i j else 0) (J' := 0) (h := 0) (h' := 0)
    hd (fun i j => by split <;> simp [hJ]) fun _ => abs_zero.le).1.exp _ (ih _ (U.erase_ssubset hk)) f hf).trans_eq
    (Finset.sum_congr rfl fun x _ => ?_)
  --> x : ι → Bool × Bool;  x✝ : x ∈ Finset.univ
  --> ⊢ (∏ i, ↑(f i (x i))) * (fun x => (fun x => Real.exp ((fun x => ham (fun i j => if i ∈ U ∧ j ∈ U ∧ (i = k ∨ j = k) then J i j else 0) 0 fun x_1 => dvar x_1 x) x + (fun x => ham 0 0 fun x => 0) x)) x * Φ (U.erase k) x) x = (∏ i, ↑(f i (x i))) * Φ U x
  rcases (by decide : ∀ s, dz s = 0 ∨ tz s = 0) (x k) with h | h
  --> h : dz (x k) = 0
  · obtain ⟨_ | n, hn⟩ := hf k
    --> hn : (fun x => dz ^ x) 0 = f k
    · exact (h1 (hn.symm.trans (pow_zero _))).elim
    --> n : ℕ;  hn : (fun x => dz ^ x) (n + 1) = f k
    · rw [Finset.prod_eq_zero (Finset.mem_univ k) (by simp [← hn, h]), zero_mul, zero_mul]
  --> h : tz (x k) = 0
  · simp only [hΦ, ← mul_assoc (Real.exp _), ← Real.exp_add]
    --> ⊢ (∏ i, ↑(f i (x i))) * (Real.exp (((ham … 0 fun x_1 => dvar x_1 x) + ham 0 0 fun x => 0) + ham J 0 fun i => if i ∈ U.erase k then dvar i x else 0) * g fun i => if i ∈ U.erase k then tvar i x else 0) = (∏ i, ↑(f i (x i))) * (Real.exp (ham J 0 fun i => if i ∈ U then dvar i x else 0) * g fun i => if i ∈ U then tvar i x else 0)
    congr 3
    --> ⊢ … = ham J 0 …
    · simp only [ham, Pi.zero_apply, zero_mul, Finset.sum_const_zero, add_zero, ← add_div, ← Finset.sum_add_distrib]
      --> ⊢ (∑ x_1, ∑ x_2, ((if x_1 ∈ U ∧ x_2 ∈ U ∧ (x_1 = k ∨ x_2 = k) then J x_1 x_2 else 0) * dvar x_1 x * dvar x_2 x + (J x_1 x_2 * if x_1 ∈ U.erase k then dvar x_1 x else 0) * if x_2 ∈ U.erase k then dvar x_2 x else 0)) / 2 = (∑ x_1, ∑ x_2, (J x_1 x_2 * if x_1 ∈ U then dvar x_1 x else 0) * if x_2 ∈ U then dvar x_2 x else 0) / 2
      refine congrArg (· / 2) (Finset.sum_congr rfl fun i _ => Finset.sum_congr rfl fun j _ => ?_)
      --> i : ι;  x✝¹ : i ∈ Finset.univ;  j : ι;  x✝ : j ∈ Finset.univ
      --> ⊢ ((if i ∈ U ∧ j ∈ U ∧ (i = k ∨ j = k) then J i j else 0) * dvar i x * dvar j x + (J i j * if i ∈ U.erase k then dvar i x else 0) * if j ∈ U.erase k then dvar j x else 0) = (J i j * if i ∈ U then dvar i x else 0) * if j ∈ U then dvar j x else 0
      simp only [Finset.mem_erase, ne_eq]
      --> ⊢ (… + (J i j * if ¬i = k ∧ i ∈ U then dvar i x else 0) * if ¬j = k ∧ j ∈ U then dvar j x else 0) = …
      by_cases hi : i ∈ U <;> by_cases hj : j ∈ U <;> simp [hi, hj]
      --> hi : i ∈ U;  hj : j ∈ U
      --> ⊢ ((if i = k ∨ j = k then J i j * dvar i x * dvar j x else 0) + if j = k then 0 else if i = k then 0 else J i j * dvar i x * dvar j x) = J i j * dvar i x * dvar j x
      by_cases hi : i = k <;> by_cases hj : j = k <;> simp [hi, hj]
    --> ⊢ (fun i => if i ∈ U.erase k then tvar i x else 0) = fun i => if i ∈ U then tvar i x else 0
    · ext i
      --> i : ι  ⊢ (if i ∈ U.erase k then tvar i x else 0) = if i ∈ U then tvar i x else 0
      by_cases hi : i = k <;> simp [hi, tvar, h]

theorem ham_restrict (J : ι → ι → ℝ) (h u s : ι → ℝ) :
    ham J h (fun i => u i * s i) = ham (fun i j => u i * u j * J i j) (fun i => u i * h i) s := by
  refine congrArg₂ (· / 2 + ·) (Finset.sum_congr rfl fun _ _ => Finset.sum_congr rfl fun _ _ => ?_)
    (Finset.sum_congr rfl fun _ _ => ?_) <;> ring

theorem avg_dvar_mul_nonneg (hw : IsFerro w J h) (g : (ι → ℝ) → ℝ) (i j : ι)
    (hg : ∀ (u : ι → ℝ) w', (∀ i, u i ∈ Set.Icc 0 1) → IsFerro w' (fun i j => u i * u j * J i j) (fun i => u i * h i) →
      0 ≤ avg (pair w' w') fun x => g fun i => u i * tvar i x) :
    0 ≤ avg (pair w w) fun x => g (tvar · x) * (dvar i x * dvar j x) := by
  have hW {w : (ι → Bool) → ℝ} {J h} (hw : IsFerro w J h) : Weight (pair w w) :=
    .of_pos fun _ => mul_pos (hw.pos _) (hw.pos _)
  have hd := Pos.site (ι := ι) dz (Submonoid.mem_powers dz)
  --> hd : ∀ (i : ι), Pos (Submonoid.powers dz) fun x => ↑(dz (x i))
  obtain ⟨c, hc, e⟩ := pair_self hw
  --> c : ℝ;  hc : c > 0
  --> e : ∀ (x : ι → Bool × Bool), pair w w x = c * Real.exp (ham (fun x1 x2 => J x1 x2 / 2) 0 fun x_1 => dvar x_1 x) * Real.exp (ham (fun x1 x2 => J x1 x2 / 2) h fun x_1 => tvar x_1 x)
  refine div_nonneg ((((hd i).mul (hd j)).mul (.const hc.le) _ (explore
    (fun i j => div_nonneg (hw.nonneg i j) zero_le_two) (fun t => Real.exp (ham (J · · / 2) h t) * g t) _
    (fun _ _ => rfl) (fun U => ?_) .univ)).sum_nonneg.trans_eq (Finset.sum_congr rfl fun x _ => ?_)) (hW hw).pos.le
  --> U : Finset ι
  --> ⊢ 0 ≤ ∑ x, Real.exp (ham (fun i j => J i j / 2) 0 fun i => if i ∈ U then dvar i x else 0) * (Real.exp (ham (fun x1 x2 => J x1 x2 / 2) h fun i => if i ∈ U then tvar i x else 0) * g fun i => if i ∈ U then tvar i x else 0)
  · obtain ⟨u, hu, eu⟩ : ∃ u : ι → ℝ, (∀ i, u i ∈ Set.Icc 0 1) ∧ ∀ i y, (if i ∈ U then y else 0) = u i * y :=
      ⟨fun i => if i ∈ U then 1 else 0, fun i => by dsimp; split <;> simp, by simp⟩
    have hw' := isFerro_isingWeight (fun i j => mul_nonneg (mul_nonneg (hu i).1 (hu j).1) (hw.nonneg i j))
      fun i => u i * h i
    --> hw' : IsFerro (isingWeight (fun i j => u i * u j * J i j) fun i => u i * h i) (fun i j => u i * u j * J i j) fun i => u i * h i
    obtain ⟨c, hc, e⟩ := pair_self hw'
    --> hc✝ : c✝ > 0
    --> e✝ : ∀ (x : ι → Bool × Bool), pair w w x = c✝ * Real.exp (ham (fun x1 x2 => J x1 x2 / 2) 0 fun x_1 => dvar x_1 x) * Real.exp (ham (fun x1 x2 => J x1 x2 / 2) h fun x_1 => tvar x_1 x)
    --> e : ∀ (x : ι → Bool × Bool), pair (isingWeight (fun i j => u i * u j * J i j) fun i => u i * h i) (isingWeight (fun i j => u i * u j * J i j) fun i => u i * h i) x = c * Real.exp (ham (fun x1 x2 => u x1 * u x2 * J x1 x2 / 2) 0 fun x_1 => dvar x_1 x) * Real.exp (ham (fun x1 x2 => u x1 * u x2 * J x1 x2 / 2) (fun i => u i * h i) fun x_1 => tvar x_1 x)
    have := mul_nonneg (hW hw').pos.le (hg u _ hu hw')
    --> this : 0 ≤ (∑ x, pair (isingWeight (fun i j => u i * u j * J i j) fun i => u i * h i) (isingWeight (fun i j => u i * u j * J i j) fun i => u i * h i) x) * avg (pair (isingWeight (fun i j => u i * u j * J i j) fun i => u i * h i) (isingWeight (fun i j => u i * u j * J i j) fun i => u i * h i)) fun x => g fun i => u i * tvar i x
    rw [← (hW hw').sum_eq] at this
    --> this : 0 ≤ ∑ x, … * g fun i => u i * tvar i x
    refine nonneg_of_mul_nonneg_right ?_ hc
    --> ⊢ 0 ≤ c * ∑ x, Real.exp (ham (fun i j => J i j / 2) 0 fun i => if i ∈ U then dvar i x else 0) * (Real.exp (ham (fun x1 x2 => J x1 x2 / 2) h fun i => if i ∈ U then tvar i x else 0) * g fun i => if i ∈ U then tvar i x else 0)
    simp only [e] at this
    --> this : 0 ≤ ∑ x, c * Real.exp (ham (fun x1 x2 => u x1 * u x2 * J x1 x2 / 2) 0 fun x_1 => dvar x_1 x) * Real.exp (ham (fun x1 x2 => u x1 * u x2 * J x1 x2 / 2) (fun i => u i * h i) fun x_1 => tvar x_1 x) * g fun i => u i * tvar i x
    simpa only [eu, ham_restrict, Finset.mul_sum, mul_assoc, mul_div_assoc, Pi.zero_def, mul_zero] using this
  --> x : ι → Bool × Bool;  x✝ : x ∈ Finset.univ
  --> ⊢ (fun x => ↑(dz (x i)) * ↑(dz (x j)) * c) x * (Real.exp (ham (fun i j => J i j / 2) 0 fun i => if i ∈ Finset.univ then dvar i x else 0) * (Real.exp (ham (fun x1 x2 => J x1 x2 / 2) h fun i => if i ∈ Finset.univ then tvar i x else 0) * g fun i => if i ∈ Finset.univ then tvar i x else 0)) = pair w w x * (fun x => …) x
  · simp only [e, Finset.mem_univ, if_true, dvar]
    --> ⊢ ↑(dz (x i)) * ↑(dz (x j)) * c * (Real.exp (ham (fun i j => J i j / 2) 0 fun i => ↑(dz (x i))) * (Real.exp (ham (fun x1 x2 => J x1 x2 / 2) h fun i => tvar i x) * g fun i => tvar i x)) = c * Real.exp (ham (fun x1 x2 => J x1 x2 / 2) 0 fun i => ↑(dz (x i))) * Real.exp (ham (fun x1 x2 => J x1 x2 / 2) h fun i => tvar i x) * ((g fun i => tvar i x) * (↑(dz (x i)) * ↑(dz (x j))))
    ring

end Ginibre

end

end QSK.Ising
end

section -- Ising.Ferro
/-! The inequalities of Griffiths, GHS and Lebowitz, and the lower bound on the fourth cumulant. -/

namespace QSK.Ising

open Problem Ginibre

variable {ι : Type*} [Fintype ι] [DecidableEq ι] {w w' : (ι → Bool) → ℝ} {J J' : ι → ι → ℝ} {h h' : ι → ℝ}

theorem abs_spin (i : ι) (σ : ι → Bool) : |spin i σ| = 1 := by unfold spin sign; /-> ⊢ |if σ i = true then 1 else -1| = 1 -/ split <;> simp

theorem spin_mul_self (i : ι) (σ : ι → Bool) : spin i σ * spin i σ = 1 := by
  rw [← abs_mul_abs_self, abs_spin, mul_one]

theorem spins_one (i : ι) : spins [i] = spin i := funext fun _ => mul_one _

theorem spins_two (i j : ι) : spins [i, j] = fun σ => spin i σ * spin j σ := funext fun _ => by simp [spins]

theorem abs_avg_spin_lt (hw : ∀ σ, 0 < w σ) (i : ι) : |avg w (spin i)| < 1 := by
  have hW := Weight.of_pos hw
  --> hW : Weight w
  have h (b : Bool) : 0 < avg w fun σ => 1 + sign b * spin i σ :=
    div_pos (Finset.sum_pos' (fun σ _ => mul_nonneg (hw σ).le (by unfold spin; /-> b : Bool;  σ : ι → Bool;  x✝ : σ ∈ Finset.univ  ⊢ 0 ≤ (fun σ => 1 + sign b * sign (σ i)) σ -/ cases b <;> cases h : σ i <;> simp [sign, h]))
      ⟨fun _ => b, Finset.mem_univ _, mul_pos (hw _) (add_pos_of_pos_of_nonneg one_pos (mul_self_nonneg _))⟩) hW.pos
  simp only [avg_add, hW.avg_const, avg_const_mul, Bool.forall_bool, sign] at h
  --> h : 0 < 1 + (if false = true then 1 else -1) * avg w (spin i) ∧ 0 < 1 + (if True then 1 else -1) * avg w (spin i)
  norm_num at h
  --> h : avg w (spin i) < 1 ∧ 0 < 1 + avg w (spin i)
  exact abs_lt.2 ⟨by linarith [h.2], h.1⟩

/-! ### Flipping all spins -/

def Flipped (w w' : (ι → Bool) → ℝ) : Prop := ∀ σ : ι → Bool, w' (fun i => !σ i) = w σ

theorem spin_not (i : ι) (σ : ι → Bool) : spin i (fun i => !σ i) = -spin i σ := by
  cases h : σ i <;> simp [spin, sign, h]

theorem Flipped.avg_eq (e : Flipped w w') (f : (ι → Bool) → ℝ) : avg w' f = avg w fun σ => f fun i => !σ i := by
  rw [← avg_comp_equiv w' f (.piCongrRight fun _ => .boolNot), ← funext e]
  --> ⊢ (avg (fun x => w' ((Equiv.piCongrRight fun x => Equiv.boolNot) x)) fun x => f ((Equiv.piCongrRight fun x => Equiv.boolNot) x)) = avg (fun x => w' fun i => !x i) fun σ => f fun i => !σ i
  rfl

theorem Flipped.avg_spin (e : Flipped w w') (i : ι) : avg w' (spin i) = -avg w (spin i) := by
  simp only [e.avg_eq, spin_not, avg_neg]

theorem Flipped.cov_spin (e : Flipped w w') (i j : ι) : cov w' (spin i) (spin j) = cov w (spin i) (spin j) :=
  (e.avg_eq _).trans (avg_congr fun σ => by simp only [e.avg_spin, spin_not]; /-> ⊢ (-spin i σ - -avg w (spin i)) * (-spin j σ - -avg w (spin j)) = (spin i σ - avg w (spin i)) * (spin j σ - avg w (spin j)) -/ ring)

theorem Flipped.cov3_spin (e : Flipped w w') (i j k : ι) :
    cov3 w' (spin i) (spin j) (spin k) = -cov3 w (spin i) (spin j) (spin k) :=
  ((e.avg_eq _).trans (avg_congr fun σ => by simp only [e.avg_spin, spin_not]; ring)).trans (avg_neg _ _)

theorem Flipped.cov4_spin (e : Flipped w w') (i j k l : ι) :
    cov4 w' (spin i) (spin j) (spin k) (spin l) = cov4 w (spin i) (spin j) (spin k) (spin l) :=
  (e.avg_eq _).trans (avg_congr fun σ => by simp only [e.avg_spin, spin_not]; /-> ⊢ (-spin i σ - -avg w (spin i)) * (-spin j σ - -avg w (spin j)) * (-spin k σ - -avg w (spin k)) * (-spin l σ - -avg w (spin l)) = (spin i σ - avg w (spin i)) * (spin j σ - avg w (spin j)) * (spin k σ - avg w (spin k)) * (spin l σ - avg w (spin l)) -/ ring)

theorem IsFerro.avg_spin_zero (hw : IsFerro w J 0) (i : ι) : avg w (spin i) = 0 := by
  obtain ⟨c, -, e⟩ := hw.eq
  --> c : ℝ;  e : ∀ (σ : ι → Bool), w σ = c * isingWeight J 0 σ
  have : Flipped w w := fun σ => by simp [e, isingWeight_eq, ham, spin_not]
  linarith [this.avg_spin i]

/-! ### Moments of two replicas -/

namespace Ginibre

theorem avg_pair_det {S : Type} [Fintype S] (W W' f g k : (ι → S) → ℝ) :
    avg (pair W W') (fun x => (pair f g x - pair g f x) * (k (rep1 x) - k (rep2 x))) =
      avg W (fun x => f x * k x) * avg W' g - avg W f * avg W' (fun x => g x * k x) -
        avg W (fun x => g x * k x) * avg W' f + avg W g * avg W' (fun x => f x * k x) := by
  simp only [← avg_pair, ← avg_sub, ← avg_add]
  --> ⊢ … = avg (pair W W') fun x => pair (fun x => f x * k x) g x - pair f (fun x => g x * k x) x - pair (fun x => g x * k x) f x + pair g (fun x => f x * k x) x
  exact avg_congr fun x => by simp only [pair]; /-> x : ι → S × S  ⊢ (f (rep1 x) * g (rep2 x) - g (rep1 x) * f (rep2 x)) * (k (rep1 x) - k (rep2 x)) = f (rep1 x) * k (rep1 x) * g (rep2 x) - f (rep1 x) * (g (rep2 x) * k (rep2 x)) - g (rep1 x) * k (rep1 x) * f (rep2 x) + g (rep1 x) * (f (rep2 x) * k (rep2 x)) -/ ring

def sym (f g : (ι → Bool) → ℝ) (x : ι → Bool × Bool) : ℝ := pair f g x + pair g f x

theorem avg_sym (w f g : (ι → Bool) → ℝ) : avg (pair w w) (sym f g) = 2 * avg w f * avg w g := by
  refine (avg_add _ _ _).trans ?_
  --> ⊢ avg (pair w w) (pair f g) + avg (pair w w) (pair g f) = 2 * avg w f * avg w g
  rw [avg_pair, avg_pair]
  --> ⊢ avg w f * avg w g + avg w g * avg w f = 2 * avg w f * avg w g
  ring

theorem sym_mul (f g f' g' : (ι → Bool) → ℝ) (x : ι → Bool × Bool) : sym f g x * sym f' g' x =
    sym (fun σ => f σ * f' σ) (fun σ => g σ * g' σ) x + sym (fun σ => f σ * g' σ) (fun σ => g σ * f' σ) x := by
  simp only [sym, pair]
  --> ⊢ (f (rep1 x) * g (rep2 x) + g (rep1 x) * f (rep2 x)) * (f' (rep1 x) * g' (rep2 x) + g' (rep1 x) * f' (rep2 x)) = f (rep1 x) * f' (rep1 x) * (g (rep2 x) * g' (rep2 x)) + g (rep1 x) * g' (rep1 x) * (f (rep2 x) * f' (rep2 x)) + (f (rep1 x) * g' (rep1 x) * (g (rep2 x) * f' (rep2 x)) + g (rep1 x) * f' (rep1 x) * (f (rep2 x) * g' (rep2 x)))
  ring

noncomputable def dev (w : (ι → Bool) → ℝ) (i : ι) (σ : ι → Bool) : ℝ := spin i σ - avg w (spin i)

theorem avg_dev (w : (ι → Bool) → ℝ) (i : ι) : avg w (dev w i) = 0 := avg_centred _ _

theorem avg_dev2 (w : (ι → Bool) → ℝ) (i j : ι) :
    avg w (fun σ => dev w i σ * dev w j σ) = cov w (spin i) (spin j) := rfl

theorem avg_dev3 (w : (ι → Bool) → ℝ) (i j k : ι) :
    avg w (fun σ => dev w i σ * dev w j σ * dev w k σ) = cov3 w (spin i) (spin j) (spin k) := rfl

theorem avg_dev4 (w : (ι → Bool) → ℝ) (i j k l : ι) :
    avg w (fun σ => dev w i σ * dev w j σ * dev w k σ * dev w l σ) = cov4 w (spin i) (spin j) (spin k) (spin l) := rfl

theorem dvar_sym (w : (ι → Bool) → ℝ) (i j : ι) (x : ι → Bool × Bool) :
    dvar i x * dvar j x = sym (fun σ => dev w i σ * dev w j σ) (fun _ => 1) x - sym (dev w i) (dev w j) x := by
  simp only [sym, pair, dvar_eq, dev]
  --> ⊢ (spin i (rep1 x) - spin i (rep2 x)) * (spin j (rep1 x) - spin j (rep2 x)) = (spin i (rep1 x) - avg w (spin i)) * (spin j (rep1 x) - avg w (spin j)) * 1 + 1 * ((spin i (rep2 x) - avg w (spin i)) * (spin j (rep2 x) - avg w (spin j))) - ((spin i (rep1 x) - avg w (spin i)) * (spin j (rep2 x) - avg w (spin j)) + (spin j (rep1 x) - avg w (spin j)) * (spin i (rep2 x) - avg w (spin i)))
  ring

theorem tvar_sym (w : (ι → Bool) → ℝ) (i : ι) (x : ι → Bool × Bool) :
    tvar i x = sym (dev w i) (fun _ => 1) x + 2 * avg w (spin i) := by
  simp only [sym, pair, tvar_eq, dev]
  --> ⊢ spin i (rep1 x) + spin i (rep2 x) = (spin i (rep1 x) - avg w (spin i)) * 1 + 1 * (spin i (rep2 x) - avg w (spin i)) + 2 * avg w (spin i)
  ring

/-- For `c = ±1`, four times the indicator that both spins at `i` are `c`. -/
def both (c : ℝ) (i : ι) (x : ι → Bool × Bool) : ℝ := (c + spin i (rep1 x)) * (c + spin i (rep2 x))

theorem both_sym (w : (ι → Bool) → ℝ) (c : ℝ) (i : ι) (x : ι → Bool × Bool) : both c i x =
    (c + avg w (spin i)) ^ 2 + (c + avg w (spin i)) * sym (dev w i) (fun _ => 1) x + 2⁻¹ * sym (dev w i) (dev w i) x := by
  simp only [sym, pair, both, dev]
  --> ⊢ (c + spin i (rep1 x)) * (c + spin i (rep2 x)) = (c + avg w (spin i)) ^ 2 + (c + avg w (spin i)) * ((spin i (rep1 x) - avg w (spin i)) * 1 + 1 * (spin i (rep2 x) - avg w (spin i))) + 2⁻¹ * ((spin i (rep1 x) - avg w (spin i)) * (spin i (rep2 x) - avg w (spin i)) + (spin i (rep1 x) - avg w (spin i)) * (spin i (rep2 x) - avg w (spin i)))
  ring

theorem avg_both (w : (ι → Bool) → ℝ) (c : ℝ) (i : ι) (F : (ι → Bool × Bool) → ℝ) :
    avg (pair w w) (fun x => both c i x * F x) = (c + avg w (spin i)) ^ 2 * avg (pair w w) F +
      (c + avg w (spin i)) * avg (pair w w) (fun x => sym (dev w i) (fun _ => 1) x * F x) +
      2⁻¹ * avg (pair w w) (fun x => sym (dev w i) (dev w i) x * F x) := by
  simp only [← avg_const_mul, ← avg_add]
  --> ⊢ … = avg (pair w w) fun x => (c + avg w (spin i)) ^ 2 * F x + (c + avg w (spin i)) * (sym (dev w i) (fun x => 1) x * F x) + 2⁻¹ * (sym (dev w i) (dev w i) x * F x)
  exact avg_congr fun x => by rw [both_sym w]; /-> x : ι → Bool × Bool  ⊢ ((c + avg w (spin i)) ^ 2 + (c + avg w (spin i)) * sym (dev w i) (fun x => 1) x + 2⁻¹ * sym (dev w i) (dev w i) x) * F x = … -/ ring

theorem avg_both_one (hw : Weight w) (c : ℝ) (i : ι) : avg (pair w w) (both c i) = (c + avg w (spin i)) ^ 2 := by
  refine (avg_pair w w (c + spin i ·) (c + spin i ·)).trans ?_
  --> ⊢ ((avg w fun x => c + spin i x) * avg w fun x => c + spin i x) = (c + avg w (spin i)) ^ 2
  rw [avg_add, hw.avg_const, sq]

theorem weight_pair (hw : IsFerro w J h) : Weight (pair w w) := .of_pos fun _ => mul_pos (hw.pos _) (hw.pos _)

end Ginibre

local macro "qsk_moments" hw:term " at " t:ident : tactic => `(tactic|
  simp only [mul_add, mul_sub, add_mul, sym_mul, one_mul, mul_one, avg_add, avg_sub, avg_sym, ← mul_assoc,
    avg_dev, avg_dev2, avg_dev3, avg_dev4, (IsFerro.weight $hw).avg_const, avg_const_mul, avg_mul_const,
    (weight_pair $hw).avg_const] at $t:ident)

/-- Griffiths I. -/
theorem IsFerro.avg_spins_nonneg (hw : IsFerro w J h) (hh : ∀ i, 0 ≤ h i) (A : List ι) : 0 ≤ avg w (spins A) := by
  have := two_replicas hw hw (fun _ _ => le_rfl) (fun i => (abs_of_nonneg (hh i)).le)
    (F := sym (spins A) fun _ => 1) ((dom_spins A).1.congr fun x => by simp [sym, pair])
  --> this : 0 ≤ avg (pair w w) (sym (spins A) fun x => 1)
  rw [avg_sym, hw.weight.avg_const] at this
  --> this : 0 ≤ 2 * avg w (spins A) * 1
  linarith

/-- Griffiths II. -/
theorem IsFerro.cov_spins_nonneg (hw : IsFerro w J h) (hh : ∀ i, 0 ≤ h i) (A B : List ι) :
    0 ≤ cov w (spins A) (spins B) := by
  have := (two_replicas hw hw (fun _ _ => le_rfl) (fun i => (abs_of_nonneg (hh i)).le)
    (((dom_spins A).2.mul (dom_spins B).2).congr fun x => by simp [pair])).trans_eq
      (avg_pair_det w w (spins A) (fun _ => 1) (spins B))
  --> this : 0 ≤ (((avg w fun x => spins A x * spins B x) * avg w fun x => 1) - avg w (spins A) * avg w fun x => 1 * spins B x) - (avg w fun x => 1 * spins B x) * avg w (spins A) + (avg w fun x => 1) * avg w fun x => spins A x * spins B x
  simp only [one_mul, hw.weight.avg_const] at this
  --> this : 0 ≤ (… * 1 - avg w (spins A) * avg w fun x => spins B x) - (avg w fun x => spins B x) * avg w (spins A) + …
  rw [cov_eq]
  --> ⊢ 0 ≤ (avg w fun x => spins A x * spins B x) - avg w (spins A) * avg w (spins B)
  linarith

theorem IsFerro.avg_spins_mono (hw : IsFerro w J h) (hw' : IsFerro w' J' h') (hJ : ∀ i j, J i j ≤ J' i j)
    (hh : ∀ i, |h i| ≤ h' i) (A : List ι) : avg w (spins A) ≤ avg w' (spins A) := by
  have := two_replicas hw' hw hJ hh (F := fun x => pair (spins A) (fun _ => 1) x - pair (fun _ => 1) (spins A) x)
    ((dom_spins A).2.congr fun x => by simp [pair])
  --> this : 0 ≤ avg (pair w' w) fun x => pair (spins A) (fun x => 1) x - pair (fun x => 1) (spins A) x
  rw [avg_sub, avg_pair, avg_pair, hw.weight.avg_const, hw'.weight.avg_const] at this
  --> this : 0 ≤ avg w' (spins A) * 1 - 1 * avg w (spins A)
  linarith

theorem IsFerro.avg_spin_nonneg (hw : IsFerro w J h) (hh : ∀ i, 0 ≤ h i) (i : ι) : 0 ≤ avg w (spin i) :=
  spins_one i ▸ hw.avg_spins_nonneg hh [i]

theorem IsFerro.avg_dvar (hw : IsFerro w J h) (i j : ι) :
    avg (pair w w) (fun x => dvar i x * dvar j x) = 2 * cov w (spin i) (spin j) := by
  have e := avg_congr (w := pair w w) (dvar_sym w i j)
  --> e : (avg (pair w w) fun x => dvar i x * dvar j x) = avg (pair w w) fun x => sym (fun σ => dev w i σ * dev w j σ) (fun x => 1) x - sym (dev w i) (dev w j) x
  qsk_moments hw at e
  --> e : (avg (pair w w) fun x => dvar i x * dvar j x) = 2 * cov w (spin i) (spin j) - 2 * 0 * 0
  linarith

/-- Integrated GHS. -/
theorem IsFerro.cov_anti (hw : IsFerro w J h) (hw' : IsFerro w' J h') (hh : ∀ i, |h i| ≤ h' i) (i j : ι) :
    cov w' (spin i) (spin j) ≤ cov w (spin i) (spin j) := by
  have := four_replicas hw' hw hh
    (F := fun x => pair (fun _ => 1) (fun x => dvar i x * dvar j x) x - pair (fun x => dvar i x * dvar j x) (fun _ => 1) x)
    (((dom_dvar i).mul (dom_dvar j)).2.congr fun x => by simp [pair])
  --> this : 0 ≤ avg (pair (pair w' w') (pair w w)) fun x => pair (fun x => 1) (fun x => dvar i x * dvar j x) x - pair (fun x => dvar i x * dvar j x) (fun x => 1) x
  rw [avg_sub, avg_pair, avg_pair, hw.avg_dvar, hw'.avg_dvar, (weight_pair hw).avg_const,
    (weight_pair hw').avg_const] at this
  --> this : 0 ≤ 1 * (2 * cov w (spin i) (spin j)) - 2 * cov w' (spin i) (spin j) * 1
  linarith

/-- C2. -/
theorem IsFerro.cov3_ge (hw : IsFerro w J h) (hh : ∀ i, 0 ≤ h i) (i j k : ι) :
    -(2 * avg w (spin k) * cov w (spin i) (spin j)) ≤ cov3 w (spin i) (spin j) (spin k) := by
  have e := two_replicas hw hw (fun _ _ => le_rfl) (fun i => (abs_of_nonneg (hh i)).le)
    (((pos_dvar i).mul (pos_dvar j)).mul (pos_tvar k))
  --> e : 0 ≤ avg (pair w w) fun x => dvar i x * dvar j x * tvar k x
  simp only [dvar_sym w, tvar_sym w, sub_mul] at e
  --> e : 0 ≤ avg (pair w w) fun x => sym (fun σ => dev w i σ * dev w j σ) (fun x => 1) x * (sym (dev w k) (fun x => 1) x + 2 * avg w (spin k)) - sym (dev w i) (dev w j) x * (sym (dev w k) (fun x => 1) x + 2 * avg w (spin k))
  qsk_moments hw at e
  --> e : 0 ≤ 2 * cov3 w (spin i) (spin j) (spin k) + 2 * cov w (spin i) (spin j) * 0 + 2 * cov w (spin i) (spin j) * 2 * avg w (spin k) - (2 * cov w (spin i) (spin k) * 0 + 2 * 0 * cov w (spin j) (spin k) + 2 * 0 * 0 * 2 * avg w (spin k))
  linarith

/-- C3. -/
theorem IsFerro.cov3_le (hw : IsFerro w J h) (hh : ∀ i, 0 ≤ h i) (i j k : ι) :
    (1 - avg w (spin i) ^ 2) * cov3 w (spin i) (spin j) (spin k) ≤
      -(2 * avg w (spin i) * cov w (spin i) (spin j) * cov w (spin i) (spin k)) := by
  have h1 := Pos.site (M := good4) (fun s => (1 + sgn s.1.1) * (1 + sgn s.1.2) * ((-1 + sgn s.2.1) * (-1 + sgn s.2.2)) -
    (-1 + sgn s.1.1) * (-1 + sgn s.1.2) * ((1 + sgn s.2.1) * (1 + sgn s.2.2))) ⟨by decide +kernel, by decide +kernel⟩ i
  --> h1 : Pos good4 fun x => ↑((1 + sgn (x i).1.1) * (1 + sgn (x i).1.2) * ((-1 + sgn (x i).2.1) * (-1 + sgn (x i).2.2)) - (-1 + sgn (x i).1.1) * (-1 + sgn (x i).1.2) * ((1 + sgn (x i).2.1) * (1 + sgn (x i).2.2)))
  push_cast [sgn_cast] at h1
  --> h1 : Pos good4 fun x => (1 + sign (x i).1.1) * (1 + sign (x i).1.2) * ((-1 + sign (x i).2.1) * (-1 + sign (x i).2.2)) - (-1 + sign (x i).1.1) * (-1 + sign (x i).1.2) * ((1 + sign (x i).2.1) * (1 + sign (x i).2.2))
  have e := (four_replicas hw hw (fun i => (abs_of_nonneg (hh i)).le)
    ((h1.mul ((dom_dvar j).mul (dom_dvar k)).2).congr fun x => by rw [neg_sub_neg]; rfl)).trans_eq
      (avg_pair_det _ _ (both 1 i) (both (-1) i) fun x => -(dvar j x * dvar k x))
  --> e : 0 ≤ ((avg (pair w w) fun x => both 1 i x * -(dvar j x * dvar k x)) * avg (pair w w) (both (-1) i) - avg (pair w w) (both 1 i) * avg (pair w w) fun x => both (-1) i x * -(dvar j x * dvar k x)) - (avg (pair w w) fun x => both (-1) i x * -(dvar j x * dvar k x)) * avg (pair w w) (both 1 i) + avg (pair w w) (both (-1) i) * avg (pair w w) fun x => both 1 i x * -(dvar j x * dvar k x)
  simp only [avg_both, avg_both_one hw.weight, dvar_sym w, neg_sub] at e
  qsk_moments hw at e
  linarith

/-- GHS. -/
theorem IsFerro.cov3_nonpos (hw : IsFerro w J h) (hh : ∀ i, 0 ≤ h i) (i j k : ι) :
    cov3 w (spin i) (spin j) (spin k) ≤ 0 := by
  have h1 (j : ι) := hw.cov_spins_nonneg hh [i] [j]
  --> h1 : ∀ (j : ι), 0 ≤ cov w (spins [i]) (spins [j])
  simp only [spins_one] at h1
  --> h1 : ∀ (j : ι), 0 ≤ cov w (spin i) (spin j)
  exact nonpos_of_mul_nonpos_right ((hw.cov3_le hh i j k).trans (neg_nonpos.2
    (mul_nonneg (mul_nonneg (mul_nonneg zero_le_two (hw.avg_spin_nonneg hh i)) (h1 j)) (h1 k))))
    (sub_pos.2 ((sq_lt_one_iff_abs_lt_one _).2 (abs_avg_spin_lt hw.pos i)))

/-- C4. -/
theorem IsFerro.cum4_ge (hw : IsFerro w J h) (hh : ∀ i, 0 ≤ h i) (i j k l : ι) :
    -(2 * cov w (spin i) (spin j) * cov w (spin k) (spin l)) ≤ cum4 w (spin i) (spin j) (spin k) (spin l) := by
  have e := avg_dvar_mul_nonneg hw (fun t => (t i - 2 * avg w (spin i)) * (t j - 2 * avg w (spin j))) k l
    fun u w' hu hw' => by
      --> u : ι → ℝ;  w' : (ι → Bool) → ℝ;  hu : ∀ (i : ι), u i ∈ Set.Icc 0 1
      --> hw' : IsFerro w' (fun i j => u i * u j * J i j) fun i => u i * h i
      --> ⊢ 0 ≤ avg (pair w' w') fun x => ((fun i => u i * tvar i x) i - 2 * avg w (spin i)) * ((fun i => u i * tvar i x) j - 2 * avg w (spin j))
      have hh' i := mul_nonneg (hu i).1 (hh i)
      --> hh' : ∀ (i : ι), 0 ≤ u i * h i
      have h1 (i : ι) := (mul_le_of_le_one_left (hw'.avg_spins_nonneg hh' [i]) (hu i).2).trans <| hw'.avg_spins_mono hw
        (fun i j => mul_le_of_le_one_left (hw.nonneg i j) (mul_le_one₀ (hu i).2 (hu j).1 (hu j).2))
        (fun i => (abs_of_nonneg (hh' i)).trans_le (mul_le_of_le_one_left (hh i) (hu i).2)) [i]
      --> h1 : ∀ (i : ι), u i * avg w' (spins [i]) ≤ avg w (spins [i])
      have h2 := mul_nonneg (mul_nonneg (hu i).1 (hu j).1) (hw'.cov_spins_nonneg hh' [i] [j])
      --> h2 : 0 ≤ u i * u j * cov w' (spins [i]) (spins [j])
      simp only [spins_one] at h1 h2
      --> h1 : ∀ (i : ι), u i * avg w' (spin i) ≤ avg w (spin i);  h2 : 0 ≤ u i * u j * cov w' (spin i) (spin j)
      have r (u v x y a b c d : ℝ) : (u * (x + a) - c) * (v * (y + b) - d) =
        u * v * (x * y) + u * (v * b - d) * x + v * (u * a - c) * y + (u * a - c) * (v * b - d) := by ring
      by_contra! e
      --> e : (avg (pair w' w') fun x => (u i * tvar i x - 2 * avg w (spin i)) * (u j * tvar j x - 2 * avg w (spin j))) < 0
      --> ⊢ False
      simp only [tvar_sym w', r] at e
      --> e : (avg (pair w' w') fun x => u i * u j * (sym (dev w' i) (fun x => 1) x * sym (dev w' j) (fun x => 1) x) + u i * (u j * (2 * avg w' (spin j)) - 2 * avg w (spin j)) * sym (dev w' i) (fun x => 1) x + u j * (u i * (2 * avg w' (spin i)) - 2 * avg w (spin i)) * sym (dev w' j) (fun x => 1) x + (u i * (2 * avg w' (spin i)) - 2 * avg w (spin i)) * (u j * (2 * avg w' (spin j)) - 2 * avg w (spin j))) < 0
      qsk_moments hw' at e
      --> e : u i * u j * 2 * cov w' (spin i) (spin j) + u i * u j * 2 * 0 * 0 + (u i * u j * 2 * avg w' (spin j) - u i * 2 * avg w (spin j)) * 2 * 0 + (u j * u i * 2 * avg w' (spin i) - u j * 2 * avg w (spin i)) * 2 * 0 + ((u i * 2 * avg w' (spin i) - 2 * avg w (spin i)) * u j * 2 * avg w' (spin j) - (u i * 2 * avg w' (spin i) - 2 * avg w (spin i)) * 2 * avg w (spin j)) < 0
      linarith [mul_nonneg (sub_nonneg.2 (h1 i)) (sub_nonneg.2 (h1 j))]
  --> e : 0 ≤ avg (pair w w) fun x => ((fun x_1 => tvar x_1 x) i - 2 * avg w (spin i)) * ((fun x_1 => tvar x_1 x) j - 2 * avg w (spin j)) * (dvar k x * dvar l x)
  simp only [dvar_sym w, tvar_sym w, add_sub_cancel_right] at e
  --> e : 0 ≤ avg (pair w w) fun x => sym (dev w i) (fun x => 1) x * sym (dev w j) (fun x => 1) x * (sym (fun σ => dev w k σ * dev w l σ) (fun x => 1) x - sym (dev w k) (dev w l) x)
  qsk_moments hw at e
  --> e : 0 ≤ 2 * cov4 w (spin i) (spin j) (spin k) (spin l) + 2 * cov w (spin i) (spin j) * cov w (spin k) (spin l) + (2 * cov3 w (spin i) (spin k) (spin l) * 0 + 2 * 0 * cov3 w (spin j) (spin k) (spin l)) - (2 * cov3 w (spin i) (spin j) (spin k) * 0 + 2 * cov3 w (spin i) (spin j) (spin l) * 0 + (2 * cov w (spin i) (spin k) * cov w (spin j) (spin l) + 2 * cov w (spin i) (spin l) * cov w (spin j) (spin k)))
  rw [cum4]
  --> ⊢ … ≤ cov4 w (spin i) (spin j) (spin k) (spin l) - cov w (spin i) (spin j) * cov w (spin k) (spin l) - cov w (spin i) (spin k) * cov w (spin j) (spin l) - cov w (spin i) (spin l) * cov w (spin j) (spin k)
  linarith

/-- C5. -/
theorem IsFerro.cov4_ge (hw : IsFerro w J h) (hh : ∀ i, 0 ≤ h i) (i j k l : ι) :
    cov w (spin i) (spin j) * cov w (spin k) (spin l) ≤ cov4 w (spin i) (spin j) (spin k) (spin l) := by
  have h1 := hw.cum4_ge hh i k j l
  --> h1 : -(2 * cov w (spin i) (spin k) * cov w (spin j) (spin l)) ≤ cum4 w (spin i) (spin k) (spin j) (spin l)
  have h2 := hw.cum4_ge hh i l j k
  --> h2 : -(2 * cov w (spin i) (spin l) * cov w (spin j) (spin k)) ≤ cum4 w (spin i) (spin l) (spin j) (spin k)
  rw [cum4_comm23, cum4] at h1
  --> h1 : … ≤ cov4 w (spin i) (spin j) (spin k) (spin l) - cov w (spin i) (spin j) * cov w (spin k) (spin l) - cov w (spin i) (spin k) * cov w (spin j) (spin l) - cov w (spin i) (spin l) * cov w (spin j) (spin k)
  rw [cum4_comm23, cum4_comm34, cum4] at h2
  --> h2 : … ≤ cov4 w (spin i) (spin j) (spin k) (spin l) - cov w (spin i) (spin j) * cov w (spin k) (spin l) - cov w (spin i) (spin k) * cov w (spin j) (spin l) - cov w (spin i) (spin l) * cov w (spin j) (spin k)
  linarith

/-- Lebowitz, in the strong form of GHS. -/
theorem IsFerro.cum4_le (hw : IsFerro w J 0) (i j k l : ι) :
    cum4 w (spin i) (spin j) (spin k) (spin l) ≤
      -(2 * cov w (spin i) (spin j) * cov w (spin i) (spin k) * cov w (spin i) (spin l)) := by
  have h1 := Pos.site (M := good4) (fun s => (1 + sgn s.1.1) * (1 + sgn s.1.2) * ((1 + sgn s.2.1) * (1 + sgn s.2.2)) -
    (-1 + sgn s.1.1) * (-1 + sgn s.1.2) * ((-1 + sgn s.2.1) * (-1 + sgn s.2.2))) ⟨by decide +kernel, by decide +kernel⟩ i
  --> h1 : Pos good4 fun x => ↑((1 + sgn (x i).1.1) * (1 + sgn (x i).1.2) * ((1 + sgn (x i).2.1) * (1 + sgn (x i).2.2)) - (-1 + sgn (x i).1.1) * (-1 + sgn (x i).1.2) * ((-1 + sgn (x i).2.1) * (-1 + sgn (x i).2.2)))
  push_cast [sgn_cast] at h1
  --> h1 : Pos good4 fun x => (1 + sign (x i).1.1) * (1 + sign (x i).1.2) * ((1 + sign (x i).2.1) * (1 + sign (x i).2.2)) - (-1 + sign (x i).1.1) * (-1 + sign (x i).1.2) * ((-1 + sign (x i).2.1) * (-1 + sign (x i).2.2))
  have h2 (c : ℝ) := avg_pair_det (pair w w) (pair w w) (both c i) (fun x => both c i x * tvar j x)
    fun x => dvar k x * dvar l x
  have e := (four_replicas hw hw (fun i => abs_zero.le)
    (((h1.mul (dom_tvar j).2).mul ((dom_dvar k).mul (dom_dvar l)).2).congr fun x => by
      --> x : ι → (Bool × Bool) × Bool × Bool  ⊢ (long)
      simp only [pair, both, spin, rep1, rep2]; ring)).trans_eq ((avg_sub _ _ _).trans (congrArg₂ _ (h2 1) (h2 (-1))))
  simp only [mul_assoc (both _ _ _), avg_both, avg_both_one hw.weight, dvar_sym w, tvar_sym w, hw.avg_spin_zero,
    mul_zero, add_zero] at e
  qsk_moments hw at e
  rw [cum4]
  --> ⊢ cov4 w (spin i) (spin j) (spin k) (spin l) - cov w (spin i) (spin j) * cov w (spin k) (spin l) - cov w (spin i) (spin k) * cov w (spin j) (spin l) - cov w (spin i) (spin l) * cov w (spin j) (spin k) ≤ …
  linarith

end QSK.Ising
end

section -- Chain.Basic
/-! The circle model: symmetries, smoothness, derivatives, and the Schur identity. -/

namespace QSK.Chain

open Problem Ising

variable {N : ℕ} [NeZero N] {a h h' : ℝ} {D D' : ZMod N → ℝ}

noncomputable def action (a : ℝ) (D : ZMod N → ℝ) (h : ℝ) (σ : ZMod N → Bool) : ℝ :=
  quad a D (spin · σ) + a * h * ∑ τ, spin τ σ

theorem siteWeight_eq (a : ℝ) (D : ZMod N → ℝ) (h : ℝ) (σ : ZMod N → Bool) :
    siteWeight a D h σ = pathWeight a σ * Real.exp (action a D h σ) := rfl

theorem quad_eq (a : ℝ) (D x : ZMod N → ℝ) : quad a D x = a ^ 2 / 2 * ∑ τ, (∑ s, x s * x (s + τ)) * D τ := by
  simp only [quad, Finset.sum_mul]
  --> ⊢ a ^ 2 / 2 * ∑ τ, ∑ τ', D (τ - τ') * x τ * x τ' = a ^ 2 / 2 * ∑ x_1, ∑ i, x i * x (i + x_1) * D x_1
  congr 1
  --> ⊢ ∑ τ, ∑ τ', D (τ - τ') * x τ * x τ' = ∑ x_1, ∑ i, x i * x (i + x_1) * D x_1
  rw [Finset.sum_comm, eq_comm, Finset.sum_comm]
  --> ⊢ ∑ y, ∑ x_1, x y * x (y + x_1) * D x_1 = ∑ y, ∑ x_1, D (x_1 - y) * x x_1 * x y
  exact Finset.sum_congr rfl fun s _ => Fintype.sum_equiv (.addLeft s) _ _ fun τ => by simp; /-> s : ZMod N;  x✝ : s ∈ Finset.univ;  τ : ZMod N  ⊢ x s * x (s + τ) * D τ = D τ * x (s + τ) * x s -/ ring

theorem action_eq (a : ℝ) (D : ZMod N → ℝ) (h : ℝ) :
    action a D h = fun σ => a ^ 2 / 2 * ∑ τ, (∑ s, spin s σ * spin (s + τ) σ) * D τ + a * h * ∑ s, spin s σ :=
  funext fun σ => by rw [action, quad_eq]

theorem siteWeight_tilt (a : ℝ) (D D' : ZMod N → ℝ) (h h' : ℝ) :
    siteWeight a D' h' = fun σ => siteWeight a D h σ * Real.exp (action a (D' - D) (h' - h) σ) := by
  ext σ
  --> σ : ZMod N → Bool
  --> ⊢ siteWeight a D' h' σ = siteWeight a D h σ * Real.exp (action a (D' - D) (h' - h) σ)
  simp only [siteWeight_eq, mul_assoc, ← Real.exp_add, action_eq, Pi.sub_apply, mul_sub, Finset.sum_sub_distrib]
  --> ⊢ pathWeight a σ * Real.exp (a ^ 2 / 2 * ∑ τ, (∑ s, spin s σ * spin (s + τ) σ) * D' τ + a * (h' * ∑ s, spin s σ)) = pathWeight a σ * Real.exp (a ^ 2 / 2 * ∑ τ, (∑ s, spin s σ * spin (s + τ) σ) * D τ + a * (h * ∑ s, spin s σ) + (a ^ 2 / 2 * ∑ x, (∑ s, spin s σ * spin (s + x) σ) * D' x - a ^ 2 / 2 * ∑ x, (∑ s, spin s σ * spin (s + x) σ) * D x + (a * h' - a * h) * ∑ s, spin s σ))
  congr 2
  --> ⊢ … + a * (h' * ∑ s, spin s σ) = … + …
  ring

theorem siteWeight_zero (a : ℝ) : siteWeight a (0 : ZMod N → ℝ) 0 = pathWeight a := by
  ext σ
  --> σ : ZMod N → Bool  ⊢ siteWeight a 0 0 σ = pathWeight a σ
  simp [siteWeight]

theorem pathWeight_pos (ha : 0 < a) (σ : ZMod N → Bool) : 0 < pathWeight a σ :=
  Finset.prod_pos fun _ _ => by unfold hop; /-> ⊢ 0 < if σ x✝¹ = σ (x✝¹ + 1) then 1 else a -/ positivity

theorem siteWeight_pos (ha : 0 < a) (D : ZMod N → ℝ) (h : ℝ) (σ : ZMod N → Bool) : 0 < siteWeight a D h σ :=
  mul_pos (pathWeight_pos ha σ) (Real.exp_pos _)

theorem weight_site (ha : 0 < a) (D : ZMod N → ℝ) (h : ℝ) : Weight (siteWeight a D h) := .of_pos (siteWeight_pos ha D h)

theorem Ferro.isFerro (hD : Ferro a D) (h : ℝ) : IsFerro (siteWeight a D h) (coupling a D) fun _ => a * h := by
  refine ⟨⟨Real.exp (∑ _ : ZMod N, Real.log a / 2), Real.exp_pos _, fun σ => ?_⟩, fun τ τ' => ?_⟩
  --> σ : ZMod N → Bool
  --> ⊢ siteWeight a D h σ = Real.exp (∑ x, Real.log a / 2) * isingWeight (coupling a D) (fun x => a * h) σ
  · have e (s t) : hop a s t = Real.exp (Real.log a / 2 + -Real.log a * (sign s * sign t) / 2) := by
      cases s <;> cases t <;> simp [hop, sign, neg_div, Real.exp_log hD.pos]
    simp only [siteWeight, pathWeight, isingWeight, e, ← Real.exp_sum, ← Real.exp_add, coupling, add_mul, ite_mul,
      zero_mul, Finset.sum_add_distrib, Fintype.sum_ite_eq', mul_assoc, ← Finset.mul_sum, ← Finset.sum_div]
    --> ⊢ Real.exp ((∑ i, Real.log a) / 2 + (-Real.log a * ∑ i, sign (σ i) * sign (σ (i + 1))) / 2 + (a ^ 2 / 2 * ∑ x, ∑ x_1, D (x - x_1) * (sign (σ x) * sign (σ x_1)) + a * (h * ∑ τ, sign (σ τ)))) = Real.exp ((∑ i, Real.log a) / 2 + ((a ^ 2 * ∑ i, ∑ i_1, D (i - i_1) * (sign (σ i) * sign (σ i_1)) + -Real.log a * ∑ i, sign (σ i) * sign (σ (i + 1))) / 2 + a * (h * ∑ τ, sign (σ τ))))
    congr 1
    --> ⊢ … + … = (∑ i, Real.log a) / 2 + …
    ring
  --> τ τ' : ZMod N  ⊢ 0 ≤ coupling a D τ τ'
  · have := hD.nonneg (τ - τ')
    --> this : 0 ≤ D (τ - τ')
    have := neg_nonneg.2 (Real.log_nonpos hD.pos.le hD.le_one)
    --> this : 0 ≤ -Real.log a
    unfold coupling
    --> ⊢ 0 ≤ a ^ 2 * D (τ - τ') + if τ' = τ + 1 then -Real.log a else 0
    positivity

/-! ### Symmetries -/

theorem stationary_siteWeight (a : ℝ) (D : ZMod N → ℝ) (h : ℝ) : Stationary (siteWeight a D h) := fun s σ => by
  --> ⊢ (siteWeight a D h fun τ => σ (τ + s)) = siteWeight a D h σ
  have e (τ : ZMod N) := sum_add_right s fun t => sign (σ t) * sign (σ (t + τ))
  --> e : ∀ (τ : ZMod N), ∑ τ_1, sign (σ (τ_1 + s)) * sign (σ (τ_1 + s + τ)) = ∑ τ_1, sign (σ τ_1) * sign (σ (τ_1 + τ))
  simp only [siteWeight_eq, stationary_pathWeight a s σ, action_eq, spin, sum_add_right s fun τ => sign (σ τ),
    add_right_comm _ _ s, e]

theorem avg_shift (a : ℝ) (D : ZMod N → ℝ) (h : ℝ) (f : (ZMod N → Bool) → ℝ) (s : ZMod N) :
    avg (siteWeight a D h) (fun σ => f fun τ => σ (τ + s)) = avg (siteWeight a D h) f :=
  (stationary_siteWeight a D h).avg_shift s f

theorem avg_spin (a : ℝ) (D : ZMod N → ℝ) (h : ℝ) (τ : ZMod N) : avg (siteWeight a D h) (spin τ) = mag a D h :=
  (stationary_siteWeight a D h).avg_spin τ

theorem avg_spin_mul (a : ℝ) (D : ZMod N → ℝ) (h : ℝ) (τ τ' : ZMod N) :
    avg (siteWeight a D h) (fun σ => spin τ σ * spin τ' σ) = corr a D h (τ' - τ) + mag a D h ^ 2 :=
  ((stationary_siteWeight a D h).avg_pair τ τ').trans (sub_add_cancel _ _).symm

theorem cov_spin (a : ℝ) (D : ZMod N → ℝ) (h : ℝ) (τ τ' : ZMod N) :
    cov (siteWeight a D h) (spin τ) (spin τ') = corr a D h (τ' - τ) := by
  rw [cov_eq, avg_spin_mul, avg_spin, avg_spin, sq, add_sub_cancel_right]

theorem corr_even (a : ℝ) (D : ZMod N → ℝ) (h : ℝ) (τ : ZMod N) : corr a D h (-τ) = corr a D h τ := by
  rw [← zero_sub, ← cov_spin, cov_comm, cov_spin, sub_zero]

theorem cov3_shift (a : ℝ) (D : ZMod N → ℝ) (h : ℝ) (s i j k : ZMod N) :
    cov3 (siteWeight a D h) (spin (i + s)) (spin (j + s)) (spin (k + s)) =
      cov3 (siteWeight a D h) (spin i) (spin j) (spin k) := by
  simp only [cov3, avg_spin]
  --> ⊢ (avg (siteWeight a D h) fun x => (spin (i + s) x - mag a D h) * (spin (j + s) x - mag a D h) * (spin (k + s) x - mag a D h)) = avg (siteWeight a D h) fun x => (spin i x - mag a D h) * (spin j x - mag a D h) * (spin k x - mag a D h)
  exact Eq.trans (by rfl) (avg_shift a D h _ s)

theorem cov4_shift (a : ℝ) (D : ZMod N → ℝ) (h : ℝ) (s i j k l : ZMod N) :
    cov4 (siteWeight a D h) (spin (i + s)) (spin (j + s)) (spin (k + s)) (spin (l + s)) =
      cov4 (siteWeight a D h) (spin i) (spin j) (spin k) (spin l) := by
  simp only [cov4, avg_spin]
  --> ⊢ (avg (siteWeight a D h) fun x => (spin (i + s) x - mag a D h) * (spin (j + s) x - mag a D h) * (spin (k + s) x - mag a D h) * (spin (l + s) x - mag a D h)) = avg (siteWeight a D h) fun x => (spin i x - mag a D h) * (spin j x - mag a D h) * (spin k x - mag a D h) * (spin l x - mag a D h)
  exact Eq.trans (by rfl) (avg_shift a D h _ s)

theorem flipped_site (a : ℝ) (D : ZMod N → ℝ) (h : ℝ) : Flipped (siteWeight a D h) (siteWeight a D (-h)) := fun σ => by
  --> ⊢ (siteWeight a D (-h) fun i => !σ i) = siteWeight a D h σ
  simp [siteWeight_eq, action_eq, spin_not, pathWeight, hop]

theorem pressure_neg (a : ℝ) (D : ZMod N → ℝ) (h : ℝ) : pressure a D (-h) = pressure a D h := by
  rw [pressure, pressure, ← funext (flipped_site a D h), ← (Equiv.piCongrRight fun _ => .boolNot).sum_comp]
  --> ⊢ Real.log (∑ i, siteWeight a D (-h) ((Equiv.piCongrRight fun x => Equiv.boolNot) i)) / (a * ↑N) = Real.log (∑ σ, (fun x => siteWeight a D (-h) fun i => !x i) σ) / (a * ↑N)
  rfl

theorem mag_neg (a : ℝ) (D : ZMod N → ℝ) (h : ℝ) : mag a D (-h) = -mag a D h := (flipped_site a D h).avg_spin 0

theorem mag_zero (a : ℝ) (D : ZMod N → ℝ) : mag a D 0 = 0 := by
  rw [← self_eq_neg, ← mag_neg, neg_zero]

theorem corr_neg (a : ℝ) (D : ZMod N → ℝ) (h : ℝ) : corr a D (-h) = corr a D h :=
  funext fun τ => by simpa [cov_spin] using (flipped_site a D h).cov_spin 0 τ

theorem susc_neg (a : ℝ) (D : ZMod N → ℝ) (h : ℝ) : susc a D (-h) = susc a D h := by simp only [susc, corr_neg]

theorem dcorr_neg (a : ℝ) (D : ZMod N → ℝ) (h : ℝ) (τ : ZMod N) : dcorr a D (-h) τ = -dcorr a D h τ := by
  simp [dcorr, (flipped_site a D h).cov3_spin]

theorem ddcorr_neg (a : ℝ) (D : ZMod N → ℝ) (h : ℝ) : ddcorr a D (-h) = ddcorr a D h :=
  funext fun τ => by simp only [ddcorr, cum4, cov_spin, corr_neg, (flipped_site a D h).cov4_spin]

theorem lin_neg (a : ℝ) (D : ZMod N → ℝ) (h : ℝ) : lin a D (-h) = lin a D h :=
  funext₂ fun τ τ' => by simp only [lin, corr_neg, (flipped_site a D h).cov4_spin]

theorem corr_zero (ha : 0 < a) (D : ZMod N → ℝ) (h : ℝ) : corr a D h 0 = 1 - mag a D h ^ 2 := by
  have := avg_spin_mul a D h 0 0
  --> this : (avg (siteWeight a D h) fun σ => spin 0 σ * spin 0 σ) = corr a D h (0 - 0) + mag a D h ^ 2
  simp only [spin_mul_self, (weight_site ha D h).avg_const, sub_zero] at this
  --> this : 1 = corr a D h 0 + mag a D h ^ 2
  linarith

theorem abs_mag_lt_one (ha : 0 < a) (D : ZMod N → ℝ) (h : ℝ) : |mag a D h| < 1 :=
  abs_avg_spin_lt (siteWeight_pos ha D h) 0

theorem corr_bare (ha : 0 < a) (τ : ZMod N) : corr a 0 0 τ = mode (rate a) τ / (1 + rate a ^ N) := by
  simpa [mag_zero, siteWeight_zero, avg_pathWeight_pair ha.le] using (avg_spin_mul a 0 0 0 τ).symm

theorem lin_symm (a : ℝ) (D : ZMod N → ℝ) (h : ℝ) (τ τ' : ZMod N) : lin a D h τ τ' = lin a D h τ' τ := by
  refine congrArg (a / 2 * ·) (Fintype.sum_equiv (.neg _) _ _ fun s => ?_)
  --> s : ZMod N
  --> ⊢ cov4 (siteWeight a D h) (spin 0) (spin τ) (spin s) (spin (s + τ')) - corr a D h τ * corr a D h τ' = cov4 (siteWeight a D h) (spin 0) (spin τ') (spin ((Equiv.neg (ZMod N)) s)) (spin ((Equiv.neg (ZMod N)) s + τ)) - corr a D h τ' * corr a D h τ
  rw [← cov4_shift a D h (-s), cov4_comm23, cov4_comm12, cov4_comm34, cov4_comm23, mul_comm, add_comm τ]
  --> ⊢ cov4 (siteWeight a D h) (spin (s + -s)) (spin (s + τ' + -s)) (spin (0 + -s)) (spin (-s + τ)) - corr a D h τ' * corr a D h τ = …
  simp

theorem lin_even (a : ℝ) (D : ZMod N → ℝ) (h : ℝ) (τ τ' : ZMod N) : lin a D h τ (-τ') = lin a D h τ τ' := by
  refine congrArg (a / 2 * ·) (Fintype.sum_equiv (.addRight (-τ')) _ _ fun s => ?_)
  --> s : ZMod N
  --> ⊢ cov4 (siteWeight a D h) (spin 0) (spin τ) (spin s) (spin (s + -τ')) - corr a D h τ * corr a D h (-τ') = cov4 (siteWeight a D h) (spin 0) (spin τ) (spin ((Equiv.addRight (-τ')) s)) (spin ((Equiv.addRight (-τ')) s + τ')) - corr a D h τ * corr a D h τ'
  rw [cov4_comm34, corr_even]
  --> ⊢ cov4 (siteWeight a D h) (spin 0) (spin τ) (spin (s + -τ')) (spin s) - corr a D h τ * corr a D h τ' = …
  simp

theorem mass_lin (a : ℝ) (D : ZMod N → ℝ) (h : ℝ) (τ : ZMod N) :
    mass a (lin a D h τ) = susc a D h ^ 2 + ddcorr a D h τ / 2 := by
  have e (s : ZMod N) := Equiv.sum_comp (.addLeft s) fun t => cov4 (siteWeight a D h) (spin 0) (spin τ) (spin s) (spin t)
  --> e : ∀ (s : ZMod N), ∑ i, cov4 (siteWeight a D h) (spin 0) (spin τ) (spin s) (spin ((Equiv.addLeft s) i)) = ∑ i, cov4 (siteWeight a D h) (spin 0) (spin τ) (spin s) (spin i)
  simp only [Equiv.coe_addLeft] at e
  --> e : ∀ (s : ZMod N), ∑ i, cov4 (siteWeight a D h) (spin 0) (spin τ) (spin s) (spin (s + i)) = …
  simp only [mass, lin, ← Finset.mul_sum]
  --> ⊢ a * (a / 2 * ∑ i, ∑ s, (cov4 (siteWeight a D h) (spin 0) (spin τ) (spin s) (spin (s + i)) - corr a D h τ * corr a D h i)) = susc a D h ^ 2 + ddcorr a D h τ / 2
  rw [Finset.sum_comm]
  --> ⊢ a * (a / 2 * ∑ y, ∑ x, (cov4 (siteWeight a D h) (spin 0) (spin τ) (spin y) (spin (y + x)) - corr a D h τ * corr a D h x)) = susc a D h ^ 2 + ddcorr a D h τ / 2
  simp only [susc, ddcorr, cum4, cov_spin, sub_zero, Finset.sum_sub_distrib, e, ← Finset.mul_sum, ← Finset.sum_mul,
    sum_sub_right]
  --> ⊢ a * (a / 2 * (∑ x, ∑ i, cov4 (siteWeight a D h) (spin 0) (spin τ) (spin x) (spin i) - corr a D h τ * ∑ i, ∑ i, corr a D h i)) = (a * ∑ i, corr a D h i) ^ 2 + a ^ 2 * (∑ x, ∑ x_1, cov4 (siteWeight a D h) (spin 0) (spin τ) (spin x) (spin x_1) - corr a D h τ * ∑ i, ∑ i, corr a D h i - (∑ i, corr a D h i) * ∑ i, corr a D h i - (∑ i, corr a D h i) * ∑ i, corr a D h i) / 2
  ring

theorem schur (a : ℝ) (D : ZMod N → ℝ) (h : ℝ) (k : ZMod N → ℝ) :
    dot a k (fun τ => dot a (lin a D h τ) k) = susc a D h ^ 2 * dot a k k + dot a (k · ^ 2) (ddcorr a D h) / 2 -
      a ^ 2 / 2 * ∑ τ, ∑ τ', lin a D h τ τ' * (k τ - k τ') ^ 2 := by
  have e τ : ddcorr a D h τ = 2 * a * ∑ τ', lin a D h τ τ' - 2 * susc a D h ^ 2 := by
    linarith [(mass.eq_def _ _).symm.trans (mass_lin a D h τ)]
  have e1 : ∑ τ, ∑ τ', k τ' ^ 2 * lin a D h τ τ' = ∑ τ, k τ ^ 2 * ∑ τ', lin a D h τ τ' := by
    rw [Finset.sum_comm]
    --> ⊢ ∑ y, ∑ x, k y ^ 2 * lin a D h x y = ∑ τ, k τ ^ 2 * ∑ τ', lin a D h τ τ'
    exact Finset.sum_congr rfl fun τ _ => by simp only [Finset.mul_sum, lin_symm a D h τ]
  have e2 (l x y : ℝ) : l * (x - y) ^ 2 = x ^ 2 * l + y ^ 2 * l - 2 * (x * (l * y)) := by ring
  simp only [dot, e, e2, mul_sub, mul_left_comm (k _) a, mul_left_comm (k _ ^ 2) (2 * a), Finset.sum_sub_distrib,
    Finset.sum_add_distrib, ← Finset.mul_sum, ← Finset.sum_mul, e1, ← sq]
  --> ⊢ a * (a * ∑ i, k i * ∑ τ, lin a D h i τ * k τ) = susc a D h ^ 2 * (a * ∑ x, k x ^ 2) + (a * (2 * a * ∑ i, k i ^ 2 * ∑ τ', lin a D h i τ') - a * ((∑ x, k x ^ 2) * (2 * susc a D h ^ 2))) / 2 - (a ^ 2 / 2 * (∑ x, k x ^ 2 * ∑ i, lin a D h x i + ∑ τ, k τ ^ 2 * ∑ τ', lin a D h τ τ') - a ^ 2 / 2 * (2 * ∑ i, k i * ∑ i_1, lin a D h i i_1 * k i_1))
  ring

/-! ### Smoothness -/

theorem differentiable_siteWeight (a : ℝ) (σ : ZMod N → Bool) :
    Differentiable ℝ fun p : (ZMod N → ℝ) × ℝ => siteWeight a p.1 p.2 σ := by
  unfold siteWeight
  --> ⊢ Differentiable ℝ fun p => pathWeight a σ * Real.exp (a ^ 2 / 2 * ∑ τ, ∑ τ', p.1 (τ - τ') * sign (σ τ) * sign (σ τ') + a * p.2 * ∑ τ, sign (σ τ))
  fun_prop

theorem differentiable_avg (ha : 0 < a) {F : (ZMod N → ℝ) × ℝ → (ZMod N → Bool) → ℝ} (hF : ∀ σ, Differentiable ℝ (F · σ)) :
    Differentiable ℝ fun p : (ZMod N → ℝ) × ℝ => avg (siteWeight a p.1 p.2) (F p) :=
  .mul (.fun_sum fun σ _ => (differentiable_siteWeight a σ).mul (hF σ)) <| .inv (.fun_sum fun σ _ => differentiable_siteWeight a σ)
    fun _ => (weight_site ha _ _).pos.ne'

theorem differentiable_dev (ha : 0 < a) (f : (ZMod N → Bool) → ℝ) (σ : ZMod N → Bool) :
    Differentiable ℝ fun p : (ZMod N → ℝ) × ℝ => f σ - avg (siteWeight a p.1 p.2) f :=
  (differentiable_const _).sub (differentiable_avg ha fun _ => differentiable_const _)

theorem differentiable_pressure (ha : 0 < a) : Differentiable ℝ fun p : (ZMod N → ℝ) × ℝ => pressure a p.1 p.2 :=
  (Differentiable.log (.fun_sum fun σ _ => differentiable_siteWeight a σ) fun _ => (weight_site ha _ _).pos.ne').mul_const _

theorem differentiable_mag (ha : 0 < a) : Differentiable ℝ fun p : (ZMod N → ℝ) × ℝ => mag a p.1 p.2 :=
  differentiable_avg ha fun _ => (differentiable_const _)

theorem differentiable_corr (ha : 0 < a) (τ : ZMod N) : Differentiable ℝ fun p : (ZMod N → ℝ) × ℝ => corr a p.1 p.2 τ :=
  (differentiable_avg ha fun σ => differentiable_const (spin 0 σ * spin τ σ)).sub ((differentiable_mag ha).pow 2)

theorem differentiable_dcorr (ha : 0 < a) (τ : ZMod N) : Differentiable ℝ fun p : (ZMod N → ℝ) × ℝ => dcorr a p.1 p.2 τ :=
  have c := differentiable_dev (N := N) ha
  (differentiable_const _).mul (.fun_sum fun _ _ => differentiable_avg ha fun σ => ((c _ σ).mul (c _ σ)).mul (c _ σ))

theorem differentiable_cov4 (ha : 0 < a) (f g k l : (ZMod N → Bool) → ℝ) :
    Differentiable ℝ fun p : (ZMod N → ℝ) × ℝ => cov4 (siteWeight a p.1 p.2) f g k l :=
  have c := differentiable_dev (N := N) ha
  differentiable_avg ha fun σ => (((c _ σ).mul (c _ σ)).mul (c _ σ)).mul (c _ σ)

theorem differentiable_ddcorr (ha : 0 < a) (τ : ZMod N) :
    Differentiable ℝ fun p : (ZMod N → ℝ) × ℝ => ddcorr a p.1 p.2 τ := by
  have c (s t : ZMod N) := (differentiable_corr ha s).mul (differentiable_corr ha t)
  --> c : ∀ (s t : ZMod N), Differentiable ℝ ((fun p => corr a p.1 p.2 s) * fun p => corr a p.1 p.2 t)
  simp only [ddcorr, cum4, cov_spin]
  --> ⊢ Differentiable ℝ fun p => a ^ 2 * ∑ x, ∑ t, (cov4 (siteWeight a p.1 p.2) (spin 0) (spin τ) (spin x) (spin t) - corr a p.1 p.2 (τ - 0) * corr a p.1 p.2 (t - x) - corr a p.1 p.2 (x - 0) * corr a p.1 p.2 (t - τ) - corr a p.1 p.2 (t - 0) * corr a p.1 p.2 (x - τ))
  exact (differentiable_const _).mul (.fun_sum fun _ _ => .fun_sum fun _ _ => (((differentiable_cov4 ha _ _ _ _).sub (c _ _)).sub (c _ _)).sub (c _ _))

theorem differentiable_lin (ha : 0 < a) (τ τ' : ZMod N) :
    Differentiable ℝ fun p : (ZMod N → ℝ) × ℝ => lin a p.1 p.2 τ τ' :=
  (differentiable_const _).mul (.fun_sum fun _ _ => (differentiable_cov4 ha _ _ _ _).sub ((differentiable_corr ha τ).mul (differentiable_corr ha τ')))

section FunProp

/-! Use `fun_prop (disch := assumption)`. -/

variable {X : Type*} [TopologicalSpace X] {Ds : X → ZMod N → ℝ} {hs : X → ℝ} (ha : 0 < a) (hD : Continuous Ds)
  (hh : Continuous hs) (τ τ' : ZMod N)
include ha hD hh

@[fun_prop] theorem continuous_pressure : Continuous fun x => pressure a (Ds x) (hs x) :=
  (differentiable_pressure ha).continuous.comp₂ hD hh

@[fun_prop] theorem continuous_mag : Continuous fun x => mag a (Ds x) (hs x) := (differentiable_mag ha).continuous.comp₂ hD hh

@[fun_prop] theorem continuous_corr : Continuous fun x => corr a (Ds x) (hs x) τ :=
  (differentiable_corr ha τ).continuous.comp₂ hD hh

@[fun_prop] theorem continuous_susc : Continuous fun x => susc a (Ds x) (hs x) :=
  continuous_const.mul (continuous_finsetSum _ fun τ _ => continuous_corr ha hD hh τ)

@[fun_prop] theorem continuous_dcorr : Continuous fun x => dcorr a (Ds x) (hs x) τ :=
  (differentiable_dcorr ha τ).continuous.comp₂ hD hh

@[fun_prop] theorem continuous_ddcorr : Continuous fun x => ddcorr a (Ds x) (hs x) τ :=
  (differentiable_ddcorr ha τ).continuous.comp₂ hD hh

@[fun_prop] theorem continuous_lin : Continuous fun x => lin a (Ds x) (hs x) τ τ' :=
  (differentiable_lin ha τ τ').continuous.comp₂ hD hh

end FunProp

/-! ### Derivatives -/

theorem avg_action (a : ℝ) (D D' : ZMod N → ℝ) (h h' : ℝ) : avg (siteWeight a D h) (action a D' h') =
    (h' * mag a D h + mass a D' * mag a D h ^ 2 / 2 + dot a (corr a D h) D' / 2) * (a * N) := by
  simp only [action_eq, avg_add, avg_const_mul, avg_sum, avg_mul_const, avg_spin_mul, avg_spin, add_sub_cancel_left,
    sum_circle_const, mul_assoc, add_mul, Finset.sum_add_distrib, ← Finset.mul_sum, mass, dot]
  --> ⊢ a ^ 2 / 2 * (↑N * ∑ i, corr a D h i * D' i + ↑N * (mag a D h ^ 2 * ∑ i, D' i)) + a * (h' * (↑N * mag a D h)) = h' * (mag a D h * (a * ↑N)) + a * ((∑ i, D' i) * mag a D h ^ 2) / 2 * (a * ↑N) + (a * ∑ τ, corr a D h τ * D' τ) / 2 * (a * ↑N)
  ring

theorem cov_action (a : ℝ) (D D' : ZMod N → ℝ) (h h' : ℝ) : cov (siteWeight a D h) (spin 0) (action a D' h') =
    (h' + mass a D' * mag a D h) * susc a D h + dot a (dcorr a D h) D' / 2 := by
  have e τ : ∑ s, cov3 (siteWeight a D h) (spin 0) (spin s) (spin (s + τ)) =
      ∑ s, cov3 (siteWeight a D h) (spin 0) (spin τ) (spin s) := Fintype.sum_equiv (.neg _) _ _ fun s => by
    --> τ s : ZMod N
    --> ⊢ cov3 (siteWeight a D h) (spin 0) (spin s) (spin (s + τ)) = cov3 (siteWeight a D h) (spin 0) (spin τ) (spin ((Equiv.neg (ZMod N)) s))
    rw [← cov3_shift a D h (-s), cov3_comm12, cov3_comm23]
    --> ⊢ cov3 (siteWeight a D h) (spin (s + -s)) (spin (s + τ + -s)) (spin (0 + -s)) = …
    simp
  simp only [action_eq, cov_add, cov_const_mul, cov_sum, cov_mul_const]
  --> ⊢ a ^ 2 / 2 * ∑ x, (∑ i, cov (siteWeight a D h) (spin 0) fun x_1 => spin i x_1 * spin (i + x) x_1) * D' x + a * h' * ∑ i, cov (siteWeight a D h) (spin 0) (spin i) = …
  simp only [cov_mul, cov_spin, avg_spin, sub_zero, mul_assoc, add_mul, Finset.sum_add_distrib, ← Finset.mul_sum,
    ← Finset.sum_mul, sum_add_right, e, mass, dot, susc, dcorr]
  --> ⊢ a ^ 2 / 2 * (∑ x, (∑ s, cov3 (siteWeight a D h) (spin 0) (spin x) (spin s)) * D' x + (∑ i, corr a D h i) * (mag a D h * ∑ i, D' i) + (∑ i, corr a D h i) * (mag a D h * ∑ i, D' i)) + a * (h' * ∑ i, corr a D h i) = h' * (a * ∑ i, corr a D h i) + a * ((∑ i, D' i) * (mag a D h * (a * ∑ i, corr a D h i))) + a * (a * ∑ i, (∑ s, cov3 (siteWeight a D h) (spin 0) (spin i) (spin s)) * D' i) / 2
  ring

theorem cov3_action (a : ℝ) (D D' : ZMod N → ℝ) (h h' : ℝ) (τ : ZMod N) :
    cov3 (siteWeight a D h) (spin 0) (spin τ) (action a D' h') =
      (h' + mass a D' * mag a D h) * dcorr a D h τ + dot a (lin a D h τ) D' := by
  simp only [action_eq, mul_comm _ (D' _), cov3_add, cov3_const_mul, cov3_sum]
  --> ⊢ (a ^ 2 / 2 * ∑ x, D' x * ∑ i, cov3 (siteWeight a D h) (spin 0) (spin τ) fun x_1 => spin i x_1 * spin (i + x) x_1) + a * h' * ∑ i, cov3 (siteWeight a D h) (spin 0) (spin τ) (spin i) = …
  simp only [cov3_mul, cov_spin, avg_spin, sub_zero, add_sub_cancel_left, mul_comm (D' _), mul_assoc, add_mul,
    Finset.sum_add_distrib, ← Finset.mul_sum, ← Finset.sum_mul, mass, dot, lin, dcorr,
    sum_add_right _ fun s => cov3 (siteWeight a D h) (spin 0) (spin τ) (spin s)]
  ring

section Curve

variable {Ds : ℝ → ZMod N → ℝ} {hs : ℝ → ℝ} {t : ℝ}

theorem curve_siteWeight (a : ℝ) (hD : ∀ τ, HasDerivAt (Ds · τ) (D' τ) t) (hh : HasDerivAt hs h' t) (σ : ZMod N → Bool) :
    HasDerivAt (fun s => siteWeight a (Ds s) (hs s) σ) (siteWeight a (Ds t) (hs t) σ * action a D' h' σ) t := by
  simp only [siteWeight_eq, action_eq, mul_assoc (pathWeight a σ)]
  --> ⊢ HasDerivAt (fun s => pathWeight a σ * Real.exp (a ^ 2 / 2 * ∑ τ, (∑ s, spin s σ * spin (s + τ) σ) * Ds s τ + a * hs s * ∑ s, spin s σ)) (pathWeight a σ * (Real.exp (a ^ 2 / 2 * ∑ τ, (∑ s, spin s σ * spin (s + τ) σ) * Ds t τ + a * hs t * ∑ s, spin s σ) * (a ^ 2 / 2 * ∑ τ, (∑ s, spin s σ * spin (s + τ) σ) * D' τ + a * h' * ∑ s, spin s σ))) t
  exact (((HasDerivAt.fun_sum fun τ _ => (hD τ).const_mul _).const_mul _).add ((hh.const_mul a).mul_const _)).exp.const_mul _

theorem curve_pressure (ha : 0 < a) (hD : ∀ τ, HasDerivAt (Ds · τ) (D' τ) t) (hh : HasDerivAt hs h' t) :
    HasDerivAt (fun s => pressure a (Ds s) (hs s))
      (h' * mag a (Ds t) (hs t) + mass a D' * mag a (Ds t) (hs t) ^ 2 / 2 + dot a (corr a (Ds t) (hs t)) D' / 2) t :=
  ((hasDerivAt_log_sum (curve_siteWeight a hD hh) (weight_site ha _ _).pos.ne').div_const _).congr_deriv <| by
    --> ⊢ avg (siteWeight a (Ds t) (hs t)) (action a D' h') / (a * ↑N) = h' * mag a (Ds t) (hs t) + mass a D' * mag a (Ds t) (hs t) ^ 2 / 2 + dot a (corr a (Ds t) (hs t)) D' / 2
    rw [avg_action, mul_div_cancel_right₀ _ (mul_ne_zero ha.ne' (NeZero.ne _))]

theorem curve_mag (ha : 0 < a) (hD : ∀ τ, HasDerivAt (Ds · τ) (D' τ) t) (hh : HasDerivAt hs h' t) :
    HasDerivAt (fun s => mag a (Ds s) (hs s))
      ((h' + mass a D' * mag a (Ds t) (hs t)) * susc a (Ds t) (hs t) + dot a (dcorr a (Ds t) (hs t)) D' / 2) t :=
  (hasDerivAt_avg (curve_siteWeight a hD hh) (weight_site ha _ _).pos.ne' _).congr_deriv (cov_action ..)

theorem curve_corr (ha : 0 < a) (hD : ∀ τ, HasDerivAt (Ds · τ) (D' τ) t) (hh : HasDerivAt hs h' t) (τ : ZMod N) :
    HasDerivAt (fun s => corr a (Ds s) (hs s) τ)
      ((h' + mass a D' * mag a (Ds t) (hs t)) * dcorr a (Ds t) (hs t) τ + dot a (lin a (Ds t) (hs t) τ) D') t := by
  simpa only [cov_spin, sub_zero, cov3_action] using
    hasDerivAt_cov (curve_siteWeight a hD hh) (weight_site ha _ _).pos.ne' (spin 0) (spin τ)

end Curve

theorem hasDerivAt_pressure (ha : 0 < a) (D : ZMod N → ℝ) (h : ℝ) : HasDerivAt (pressure a D) (mag a D h) h := by
  simpa [mass, dot] using curve_pressure ha (fun τ => hasDerivAt_const h (D τ)) (hasDerivAt_id h)

theorem hasDerivAt_mag (ha : 0 < a) (D : ZMod N → ℝ) (h : ℝ) : HasDerivAt (mag a D) (susc a D h) h := by
  simpa [mass, dot] using curve_mag ha (fun τ => hasDerivAt_const h (D τ)) (hasDerivAt_id h)

theorem hasDerivAt_corr (ha : 0 < a) (D : ZMod N → ℝ) (h : ℝ) (τ : ZMod N) :
    HasDerivAt (corr a D · τ) (dcorr a D h τ) h := by
  simpa [mass, dot] using curve_corr ha (fun τ => hasDerivAt_const h (D τ)) (hasDerivAt_id h) τ

theorem hasDerivAt_susc (ha : 0 < a) (D : ZMod N → ℝ) (h : ℝ) : HasDerivAt (susc a D) (mass a (dcorr a D h)) h :=
  (HasDerivAt.fun_sum fun τ _ => hasDerivAt_corr ha D h τ).const_mul a

theorem hasDerivAt_dcorr (ha : 0 < a) (D : ZMod N → ℝ) (h : ℝ) (τ : ZMod N) :
    HasDerivAt (dcorr a D · τ) (ddcorr a D h τ) h := by
  refine ((HasDerivAt.fun_sum fun s _ => hasDerivAt_cov3 (curve_siteWeight a (fun τ => hasDerivAt_const h (D τ))
    (hasDerivAt_id' h)) (weight_site ha _ _).pos.ne' _ _ _).const_mul a).congr_deriv ?_
  --> ⊢ a * ∑ i, cum4 (siteWeight a D h) (spin 0) (spin τ) (spin i) (action a (fun τ => 0) 1) = ddcorr a D h τ
  simp [action_eq, cum4_const_mul, cum4_sum, ddcorr, ← Finset.mul_sum, sq, mul_assoc]

/-- Joint convexity of the pressure, as a tangent inequality. -/
theorem pressure_ge (ha : 0 < a) (D D' : ZMod N → ℝ) (h h' : ℝ) :
    pressure a D h + (h' - h) * mag a D h + mass a (D' - D) * mag a D h ^ 2 / 2 + dot a (corr a D h) (D' - D) / 2 ≤
      pressure a D' h' := by
  have hβ : 0 < a * N := mul_pos ha (Nat.cast_pos.2 (NeZero.pos N))
  have := div_le_div_of_nonneg_right ((weight_site ha D h).log_sum_add_avg_le (action a (D' - D) (h' - h))) hβ.le
  --> this : (Real.log (∑ x, siteWeight a D h x) + avg (siteWeight a D h) (action a (D' - D) (h' - h))) / (a * ↑N) ≤ Real.log (∑ x, siteWeight a D h x * Real.exp (action a (D' - D) (h' - h) x)) / (a * ↑N)
  rw [avg_action, add_div, mul_div_cancel_right₀ _ hβ.ne'] at this
  --> this : Real.log (∑ x, siteWeight a D h x) / (a * ↑N) + ((h' - h) * mag a D h + mass a (D' - D) * mag a D h ^ 2 / 2 + dot a (corr a D h) (D' - D) / 2) ≤ …
  rw [pressure, pressure, siteWeight_tilt a D D' h h']
  --> ⊢ Real.log (∑ σ, siteWeight a D h σ) / (a * ↑N) + (h' - h) * mag a D h + mass a (D' - D) * mag a D h ^ 2 / 2 + dot a (corr a D h) (D' - D) / 2 ≤ Real.log (∑ σ, (fun σ => siteWeight a D h σ * Real.exp (action a (D' - D) (h' - h) σ)) σ) / (a * ↑N)
  linarith

theorem pressure_tangent (ha : 0 < a) (D : ZMod N → ℝ) (h h' : ℝ) :
    pressure a D h + (h' - h) * mag a D h ≤ pressure a D h' := by
  simpa [mass, dot] using pressure_ge ha D D h h'

/-- The contribution of the constant path. -/
theorem le_pressure (ha : 0 < a) (D : ZMod N → ℝ) (h : ℝ) : h + mass a D / 2 ≤ pressure a D h := by
  rw [pressure, le_div_iff₀ (mul_pos ha (Nat.cast_pos.2 (NeZero.pos N))), Real.le_log_iff_exp_le (weight_site ha D h).pos]
  --> ⊢ Real.exp ((h + mass a D / 2) * (a * ↑N)) ≤ ∑ x, siteWeight a D h x
  refine le_trans (le_of_eq ?_) (Finset.single_le_sum (fun σ _ => (siteWeight_pos ha D h σ).le) (Finset.mem_univ fun _ => true))
  --> ⊢ Real.exp ((h + mass a D / 2) * (a * ↑N)) = siteWeight a D h fun x => true
  simp [siteWeight_eq, action_eq, pathWeight, hop, spin, sign, mass, ← Finset.mul_sum]
  --> ⊢ (h + (a * ∑ τ, D τ) / 2) * (a * ↑N) = a ^ 2 / 2 * (↑N * ∑ τ, D τ) + a * h * ↑N
  ring

theorem exists_field (ha : 0 < a) (D : ZMod N → ℝ) {m : ℝ} (hm : |m| < 1) : ∃ h, mag a D h = m := by
  have key {m : ℝ} (hm : m < 1) : ∃ h, m ≤ mag a D h := by
    obtain ⟨h, h0, h1⟩ := exists_pos_lt_mul (sub_pos.2 hm) (pressure a D 0 - mass a D / 2)
    --> h : ℝ;  h0 : 0 < h;  h1 : pressure a D 0 - mass a D / 2 < h * (1 - m)
    exact ⟨h, le_of_mul_le_mul_left (by linarith [le_pressure ha D h, pressure_tangent ha D h 0]) h0⟩
  obtain ⟨h, hh⟩ := key ((neg_le_abs m).trans_lt hm)
  --> h : ℝ;  hh : -m ≤ mag a D h
  exact mem_range_of_exists_le_of_exists_ge (continuous_mag ha continuous_const continuous_id')
    ⟨-h, by linarith [mag_neg a D h]⟩ (key (lt_of_abs_lt hm))

end QSK.Chain
end

section -- Chain.RP
/-! Reflection positivity: `G` is completely monotone, and the improved infrared bound. -/

namespace QSK.Chain

open Problem Ising Filter Topology

variable {N : ℕ} [NeZero N] {a : ℝ} {D : ZMod N → ℝ} {L : (ZMod N → ℝ) → ℝ}

theorem rp_one : RP fun _ : ZMod N → ℝ => 1 := fun Ω _ T hT φ o e =>
  (cm_chain hT fun x => ∑ j, o j x).congr fun τ => by simp only [mul_one, Finset.sum_mul_sum]

theorem RP.mul_chain (hL : RP L) {Ω : Type} [Fintype Ω] {T : Matrix Ω Ω ℝ} (hT : T.PosSemidef) (φ : Ω → ℝ) :
    RP fun s => L s * ∑ ω : ZMod N → Ω, chainWeight T ω * Real.exp (∑ τ, s τ * φ (ω τ)) := by
  intro Ω' _ T' hT' φ' o e
  --> Ω' : Type;  T' : Matrix Ω' Ω' ℝ;  hT' : T'.PosSemidef;  φ' : Ω' → ℝ;  o : Bool → Ω' → ℝ;  e : Bool → ℝ
  --> ⊢ CM fun τ => ∑ ω, chainWeight T' ω * ∑ j, ∑ k, o j (ω 0) * o k (ω τ) * (fun s => …) ((fun t => φ' (ω t)) + Pi.single 0 (e j) + Pi.single τ (e k))
  classical
  refine (hL (Ω' × Ω) _ ((hT'.kronecker hT).conjTranspose_mul_mul_same (.diagonal fun x => Real.exp (φ' x.1 * φ x.2 / 2)))
    (φ' ·.1) (fun j x => o j x.1 * Real.exp (e j * φ x.2)) e).congr fun τ => ?_
  --> τ : ZMod N
  --> ⊢ ∑ ω, chainWeight ((Matrix.diagonal fun x => Real.exp (φ' x.1 * φ x.2 / 2)).conjTranspose * Matrix.kroneckerMap (fun x1 x2 => x1 * x2) T' T * Matrix.diagonal fun x => Real.exp (φ' x.1 * φ x.2 / 2)) ω * ∑ j, ∑ k, o j (ω 0).1 * Real.exp (e j * φ (ω 0).2) * (o k (ω τ).1 * Real.exp (e k * φ (ω τ).2)) * L ((fun t => φ' (ω t).1) + Pi.single 0 (e j) + Pi.single τ (e k)) = …
  rw [← (Equiv.arrowProdEquivProdArrow _ _ _).symm.sum_comp, Fintype.sum_prod_type]
  simp only [Fintype.sum_bool, Finset.mul_sum, ← Finset.sum_add_distrib]
  refine Finset.sum_congr rfl fun ω' _ => Finset.sum_congr rfl fun ω _ => ?_
  --> ω' : ZMod N → Ω';  x✝¹ : ω' ∈ Finset.univ;  ω : ZMod N → Ω;  x✝ : ω ∈ Finset.univ  ⊢ (long)
  simp only [chainWeight, Equiv.arrowProdEquivProdArrow_symm_apply, Matrix.kroneckerMap_apply, Finset.prod_mul_distrib,
    Pi.add_apply, add_mul, Finset.sum_add_distrib, Pi.single_apply, ite_mul, zero_mul, Fintype.sum_ite_eq', Real.exp_add,
    Matrix.diagonal_conjTranspose, star_trivial, Matrix.mul_diagonal, Matrix.diagonal_mul, ← Real.exp_sum, ← Finset.sum_div,
    sum_add_right 1 fun t => φ' (ω' t) * φ (ω t)]
  conv_rhs => rw [← add_halves (∑ _, _), Real.exp_add]
  ring

theorem RP.const_mul (hL : RP L) {c : ℝ} (hc : 0 ≤ c) : RP fun s => c * L s := fun Ω _ T hT φ o e =>
  ((hL Ω T hT φ o e).const_mul hc).congr fun τ => by simp only [mul_left_comm _ c, ← Finset.mul_sum]

theorem RP.of_tendsto {κ : Type*} {l : Filter κ} [l.NeBot] {F : κ → (ZMod N → ℝ) → ℝ}
    (hF : ∀ᶠ i in l, RP (F i)) (hl : ∀ s, Tendsto (F · s) l (𝓝 (L s))) : RP L := fun Ω _ T hT φ o e =>
  .of_tendsto (hF.mono fun _ h => h Ω T hT φ o e) fun _ => tendsto_finsetSum _ fun _ _ =>
    (tendsto_finsetSum _ fun _ _ => tendsto_finsetSum _ fun _ _ => (hl _).const_mul _).const_mul _

theorem tendsto_exp_slope (y : ℝ) : Tendsto (fun u => (Real.exp (u * y) - 1) / u) (𝓝[>] 0) (𝓝 y) := by
  simpa [div_eq_inv_mul] using (hasDerivAt_mul_const (x := 0) y).exp.tendsto_slope_zero_right

/-- The central limit theorem, for Laplace transforms. -/
theorem tendsto_avg_exp_pow {Ω : Type*} [Fintype Ω] {w X : Ω → ℝ} (hw : Weight w) (hX : avg w X = 0) :
    Tendsto (fun n : ℕ => (avg w fun x => Real.exp ((√n)⁻¹ * X x)) ^ n) atTop (𝓝 (Real.exp (avg w fun x => X x * X x / 2))) := by
  have h (y : ℝ) : Tendsto (fun u => (Real.exp (u * y) - 1 - u * y) / u ^ 2) (𝓝[>] 0) (𝓝 (y * y / 2)) := by
    refine HasDerivAt.lhopital_zero_nhdsGT
      (.of_forall fun u => ((hasDerivAt_mul_const y).exp.sub_const 1).fun_sub (hasDerivAt_mul_const y))
      (.of_forall (hasDerivAt_pow 2)) (eventually_nhdsWithin_of_forall fun u hu => by simpa using hu.ne') ?_ ?_
      ((((tendsto_exp_slope y).mul_const y).div_const 2).congr fun u => by push_cast; ring) <;>
    exact (Continuous.tendsto' (by fun_prop) _ _ (by simp)).mono_left nhdsWithin_le_nhds
  have h1 := tendsto_inv_atTop_nhdsGT_zero.comp (Real.tendsto_sqrt_atTop.comp tendsto_natCast_atTop_atTop)
  --> h1 : Tendsto ((fun r => r⁻¹) ∘ (fun x => √x) ∘ Nat.cast) atTop (𝓝[>] 0)
  refine (Real.tendsto_one_add_pow_exp_of_tendsto
    (g := fun n => avg w fun x => Real.exp ((√n)⁻¹ * X x) - 1 - (√n)⁻¹ * X x) ?_).congr fun n => ?_
  --> ⊢ Tendsto (fun n => ↑n * avg w fun x => Real.exp ((√↑n)⁻¹ * X x) - 1 - (√↑n)⁻¹ * X x) atTop (𝓝 (avg w fun x => X x * X x / 2))
  · simp only [← avg_const_mul]
    --> ⊢ Tendsto (fun n => avg w fun x => ↑n * (Real.exp ((√↑n)⁻¹ * X x) - 1 - (√↑n)⁻¹ * X x)) atTop (𝓝 (avg w fun x => X x * X x / 2))
    exact (tendsto_finsetSum _ fun x _ => (((h (X x)).comp h1).congr fun n => by simp [mul_comm]).const_mul _).div_const _
  --> n : ℕ  ⊢ (1 + avg w fun x => Real.exp ((√↑n)⁻¹ * X x) - 1 - (√↑n)⁻¹ * X x) ^ n = …
  · simp [avg_sub, avg_const_mul, hw.avg_const, hX]

theorem RP.mul_exp_mode (hL : RP L) {x c : ℝ} (hx : x ∈ Set.Icc 0 1) (hc : 0 ≤ c) (a : ℝ) :
    RP fun s => L s * Real.exp (quad a (fun τ => c * mode x τ) s) := by
  obtain ⟨h0, h1⟩ := rate_mem hx
  --> h0 : 0 ≤ rate x;  h1 : rate x ≤ 1
  have hx := hx.1
  --> hx : 0 ≤ x
  have := sub_nonneg.2 h1
  --> this : 0 ≤ 1 - rate x
  have hw : Weight (pathWeight (N := N) (rate x)) :=
    ⟨fun σ => Finset.prod_nonneg fun _ _ => by unfold hop; positivity, by rw [sum_pathWeight]; /-> ⊢ 0 < (1 + rate x) ^ N + (1 - rate x) ^ N -/ positivity⟩
  obtain ⟨g, hg⟩ : IsSquare (a ^ 2 * c * (1 + x ^ N)) := Real.isSquare_iff.2 (by positivity)
  have h (u : ℝ) (n : ℕ) :
      RP fun s => L s * (avg (pathWeight (rate x)) fun σ => Real.exp (u * ∑ τ, g * s τ * spin τ σ)) ^ n := by
    induction n with
    --> ⊢ RP fun s => L s * (avg (pathWeight (rate x)) fun σ => Real.exp (u * ∑ τ, g * s τ * spin τ σ)) ^ 0
    | zero => simpa using hL
    | succ n ih =>
      --> ih : RP fun s => L s * (avg (pathWeight (rate x)) fun σ => Real.exp (u * ∑ τ, g * s τ * spin τ σ)) ^ n
      --> ⊢ RP fun s => L s * (avg (pathWeight (rate x)) fun σ => Real.exp (u * ∑ τ, g * s τ * spin τ σ)) ^ (n + 1)
      have e (s z : ℝ) : s * (u * g * z) = u * (g * s * z) := by ring
      convert (ih.mul_chain (hopMatrix_posSemidef h0 h1) (u * g * sign ·)).const_mul (inv_nonneg.2 hw.pos.le) using 2
      --> x✝ : ZMod N → ℝ
      --> ⊢ L x✝ * (avg (pathWeight (rate x)) fun σ => Real.exp (u * ∑ τ, g * x✝ τ * spin τ σ)) ^ (n + 1) = (∑ x_1, pathWeight (rate x) x_1)⁻¹ * (L x✝ * (avg (pathWeight (rate x)) fun σ => Real.exp (u * ∑ τ, g * x✝ τ * spin τ σ)) ^ n * ∑ ω, chainWeight (hopMatrix (rate x)) ω * Real.exp (∑ τ, x✝ τ * (u * g * sign (ω τ))))
      simp only [pow_succ, avg, chainWeight_hopMatrix, e, ← Finset.mul_sum, spin]
      ring
  refine .of_tendsto (l := atTop) (.of_forall fun n : ℕ => h (√n)⁻¹ n) fun s => .const_mul _ ?_
  --> s : ZMod N → ℝ
  --> ⊢ Tendsto (fun x_1 => (avg (pathWeight (rate x)) fun σ => Real.exp ((√↑x_1)⁻¹ * ∑ τ, g * s τ * spin τ σ)) ^ x_1) atTop (𝓝 (Real.exp (quad a (fun τ => c * mode x τ) s)))
  convert tendsto_avg_exp_pow hw (X := fun σ => ∑ τ, g * s τ * spin τ σ)
    (by simp [avg_sum, avg_const_mul, avg_pathWeight_spin]) using 3
  --> ⊢ quad a (fun τ => c * mode x τ) s = avg (pathWeight (rate x)) fun x => ((∑ τ, g * s τ * spin τ x) * ∑ τ, g * s τ * spin τ x) / 2
  simp only [Finset.sum_mul_sum, mul_mul_mul_comm _ (spin _ _), avg_sum, avg_const_mul]
  --> ⊢ quad a (fun τ => c * mode x τ) s = avg (pathWeight (rate x)) fun x => (∑ x_1, ∑ x_2, g * s x_1 * (g * s x_2) * (spin x_1 x * spin x_2 x)) / 2
  simp only [quad, Finset.mul_sum, Finset.sum_div, avg_sum, avg_div_const, avg_const_mul]
  --> ⊢ ∑ x_1, ∑ i, a ^ 2 / 2 * (c * mode x (x_1 - i) * s x_1 * s i) = ∑ x_1, ∑ x_2, (g * s x_1 * (g * s x_2) * avg (pathWeight (rate x)) fun x => spin x_1 x * spin x_2 x) / 2
  refine Finset.sum_comm.trans (Finset.sum_congr rfl fun τ _ => Finset.sum_congr rfl fun τ' _ => ?_)
  --> τ : ZMod N;  x✝¹ : τ ∈ Finset.univ;  τ' : ZMod N;  x✝ : τ' ∈ Finset.univ
  --> ⊢ a ^ 2 / 2 * (c * mode x (τ' - τ) * s τ' * s τ) = (g * s τ * (g * s τ') * avg (pathWeight (rate x)) fun x => spin τ x * spin τ' x) / 2
  rw [(stationary_pathWeight _).avg_pair, avg_pathWeight_pair h0, rate_rate hx, mul_mul_mul_comm g, ← hg]
  --> ⊢ … = a ^ 2 * c * (1 + x ^ N) * (s τ * s τ') * (mode x (τ' - τ) / (1 + x ^ N)) / 2
  field_simp

theorem RP.mul_exp_quad (hL : RP L) (hD : CM D) (a : ℝ) : RP fun s => L s * Real.exp (quad a D s) := by
  refine hD.induction (fun D => ∀ L, RP L → RP fun s => L s * Real.exp (quad a D s))
    (IsSeqClosed.isClosed fun F D hF hl L hL => ?_) (fun D D' h h' L hL => ?_)
    (fun c hc x hx L hL => hL.mul_exp_mode hx hc a) L hL
  --> hL✝ : RP L✝;  hD : CM D✝;  F : ℕ → ZMod N → ℝ
  --> hF : ∀ (n : ℕ), F n ∈ {f | ∀ (L : (ZMod N → ℝ) → ℝ), RP L → RP fun s => L s * Real.exp (quad a f s)}
  --> hl : Tendsto F atTop (𝓝 D)
  · exact .of_tendsto (.of_forall fun n => hF n L hL) fun s =>
      (Continuous.tendsto (f := fun D => L s * Real.exp (quad a D s)) (by unfold quad; fun_prop) D).comp hl
  --> hL✝ : RP L✝;  hD : CM D✝;  D' : ZMod N → ℝ
  --> h : ∀ (L : (ZMod N → ℝ) → ℝ), RP L → RP fun s => L s * Real.exp (quad a D s)
  --> h' : ∀ (L : (ZMod N → ℝ) → ℝ), RP L → RP fun s => L s * Real.exp (quad a D' s)
  --> ⊢ RP fun s => L s * Real.exp (quad a (fun p => D p + D' p) s)
  · simpa only [quad, add_mul, mul_add, Finset.sum_add_distrib, Real.exp_add, mul_assoc] using h' _ (h L hL)

theorem cconv_add_single (a : ℝ) (D s : ZMod N → ℝ) (τ τ' : ZMod N) (e : ℝ) :
    cconv a D (s + Pi.single τ e) τ' = cconv a D s τ' + a * e * D (τ' - τ) := by
  simp [cconv, mul_add, Finset.sum_add_distrib, Pi.single_apply]
  --> ⊢ a * (D (τ' - τ) * e) = a * e * D (τ' - τ)
  ring

theorem quad_add_single (hD : ∀ τ, D (-τ) = D τ) (a : ℝ) (s : ZMod N → ℝ) (τ : ZMod N) (e : ℝ) :
    quad a D (s + Pi.single τ e) = quad a D s + a * e * cconv a D s τ + (a * e) ^ 2 * D 0 / 2 := by
  have h t : D (t - τ) = D (τ - t) := by rw [← hD, neg_sub]
  simp [quad, cconv, mul_add, add_mul, Finset.sum_add_distrib, Pi.single_apply, h, mul_right_comm _ e, ← Finset.sum_mul]
  --> ⊢ a ^ 2 / 2 * ∑ x, ∑ x_1, D (x - x_1) * s x * s x_1 + a ^ 2 / 2 * ((∑ i, D (τ - i) * s i) * e) + (a ^ 2 / 2 * ((∑ i, D (τ - i) * s i) * e) + a ^ 2 / 2 * (D 0 * e * e)) = a ^ 2 / 2 * ∑ x, ∑ x_1, D (x - x_1) * s x * s x_1 + a * (a * ∑ i, D (τ - i) * s i) * e + (a * e) ^ 2 * D 0 / 2
  ring

/-- The correlation of `f(σ) + d exp(ε φ)`, where `φ` is the field of the bath. -/
theorem Ferro.cm_exp (hD : Ferro a D) (hc : CM D) (h ε d : ℝ) (f : Bool → ℝ) :
    CM fun τ => avg (siteWeight a D h) fun σ =>
      let E t := d * Real.exp (ε * cconv a D (spin · σ) t)
      (f (σ 0) + E 0) * (f (σ τ) + E τ) + E 0 * E τ * (Real.exp (ε * (ε * D τ)) - 1) := by
  obtain ⟨e, rfl⟩ := mul_left_surjective₀ hD.pos.ne' ε
  --> e : ℝ
  --> ⊢ CM fun τ => avg (siteWeight a D h) fun σ => let E := fun t => d * Real.exp ((fun g => a * g) e * cconv a D (fun x => spin x σ) t); (f (σ 0) + E 0) * (f (σ τ) + E τ) + E 0 * E τ * (Real.exp ((fun g => a * g) e * ((fun g => a * g) e * D τ)) - 1)
  have := ((rp_one (N := N)).mul_chain (Matrix.PosSemidef.one (n := Unit)) fun _ => a * h).mul_exp_quad hc a
  --> this : RP fun s => (1 * ∑ ω, chainWeight 1 ω * Real.exp (∑ τ, s τ * (a * h))) * Real.exp (quad a D s)
  simp only [Fintype.sum_unique, chainWeight, Matrix.one_apply_eq, Finset.prod_const_one, one_mul, ← Finset.sum_mul] at this
  --> this : RP fun s => Real.exp ((∑ i, s i) * (a * h)) * Real.exp (quad a D s)
  refine ((this Bool _ (hopMatrix_posSemidef hD.pos.le hD.le_one) sign
    (fun j b => cond j (d / Real.exp (a * h * e) / Real.exp ((a * e) ^ 2 * D 0 / 2)) (f b)) (cond · e 0)).const_mul
    (inv_nonneg.2 (weight_site hD.pos D h).pos.le)).congr fun τ => ?_
  --> τ : ZMod N
  --> ⊢ (∑ x, siteWeight a D h x)⁻¹ * ∑ ω, chainWeight (hopMatrix a) ω * ∑ j, ∑ k, ((bif j then d / Real.exp (a * h * e) / Real.exp ((a * e) ^ 2 * D 0 / 2) else f (ω 0)) * bif k then d / Real.exp (a * h * e) / Real.exp ((a * e) ^ 2 * D 0 / 2) else f (ω τ)) * (fun s => Real.exp ((∑ i, s i) * (a * h)) * Real.exp (quad a D s)) ((fun t => sign (ω t)) + Pi.single 0 (bif j then e else 0) + Pi.single τ (bif k then e else 0)) = …
  rw [avg, inv_mul_eq_div]
  --> ⊢ (∑ ω, …) / ∑ x, siteWeight a D h x = (∑ x, siteWeight a D h x * let E := fun t => d * Real.exp ((fun g => a * g) e * cconv a D (fun x_1 => spin x_1 x) t); (f (x 0) + E 0) * (f (x τ) + E τ) + …) / ∑ x, siteWeight a D h x
  refine congrArg (· / _) (Finset.sum_congr rfl fun σ _ => ?_)
  --> σ : ZMod N → Bool;  x✝ : σ ∈ Finset.univ
  --> ⊢ chainWeight (hopMatrix a) σ * ∑ j, ∑ k, ((bif j then … else f (σ 0)) * bif k then … else f (σ τ)) * … ((fun t => sign (σ t)) + Pi.single 0 (bif j then e else 0) + Pi.single τ (bif k then e else 0)) = siteWeight a D h σ * let E := fun t => d * Real.exp ((fun g => a * g) e * cconv a D (fun x => spin x σ) t); (f (σ 0) + E 0) * (f (σ τ) + E τ) + …
  simp only [Fintype.sum_bool, cond_true, cond_false, Pi.single_zero, add_zero, quad_add_single (cm_even hc),
    cconv_add_single, Pi.add_apply, Finset.sum_add_distrib, Fintype.sum_pi_single', mul_comm _ (a * h), mul_add (a * _),
    Real.exp_add, siteWeight_eq, action, chainWeight_hopMatrix, spin, sub_zero, mul_zero, zero_mul, sq, zero_div,
    Real.exp_zero]
  field_simp
  ring

theorem Ferro.cm_corr (hD : Ferro a D) (hc : CM D) (h : ℝ) : CM (corr a D h) :=
  (hD.cm_exp hc h 0 0 (sign · - mag a D h)).congr fun τ => by simpa [cov, avg_spin, spin] using cov_spin a D h 0 τ

/-- The correlation of `f(σ) + φ`. -/
theorem Ferro.cm_field (hD : Ferro a D) (hc : CM D) (h : ℝ) (f : Bool → ℝ) :
    CM fun τ => avg (siteWeight a D h) fun σ =>
      (f (σ 0) + cconv a D (spin · σ) 0) * (f (σ τ) + cconv a D (spin · σ) τ) + D τ := by
  refine .of_tendsto (l := 𝓝[>] 0) (.of_forall fun ε => hD.cm_exp hc h ε ε⁻¹ (f · - ε⁻¹)) fun τ =>
    (tendsto_finsetSum _ fun σ _ => .const_mul _ ?_).div_const _
  --> τ : ZMod N;  σ : ZMod N → Bool;  x✝ : σ ∈ Finset.univ
  --> ⊢ Tendsto (fun x => (fun σ => have E := fun t => x⁻¹ * Real.exp (x * cconv a D (fun x => spin x σ) t); (f (σ 0) - x⁻¹ + E 0) * (f (σ τ) - x⁻¹ + E τ) + E 0 * E τ * (Real.exp (x * (x * D τ)) - 1)) σ) (𝓝[>] 0) (𝓝 (… + D τ))
  dsimp only
  --> ⊢ Tendsto (fun x => (f (σ 0) - x⁻¹ + x⁻¹ * Real.exp (x * cconv a D (fun x => spin x σ) 0)) * (f (σ τ) - x⁻¹ + x⁻¹ * Real.exp (x * cconv a D (fun x => spin x σ) τ)) + x⁻¹ * Real.exp (x * cconv a D (fun x => spin x σ) 0) * (x⁻¹ * Real.exp (x * cconv a D (fun x => spin x σ) τ)) * (Real.exp (x * (x * D τ)) - 1)) (𝓝[>] 0) …
  generalize cconv a D (spin · σ) = b
  --> b : ZMod N → ℝ
  --> ⊢ Tendsto (fun x => (f (σ 0) - x⁻¹ + x⁻¹ * Real.exp (x * b 0)) * (f (σ τ) - x⁻¹ + x⁻¹ * Real.exp (x * b τ)) + x⁻¹ * Real.exp (x * b 0) * (x⁻¹ * Real.exp (x * b τ)) * (Real.exp (x * (x * D τ)) - 1)) (𝓝[>] 0) (𝓝 ((f (σ 0) + b 0) * (f (σ τ) + b τ) + D τ))
  have h1 t := (tendsto_exp_slope (b t)).const_add (f (σ t))
  --> h1 : ∀ (t : ZMod N), Tendsto (fun x => f (σ t) + (Real.exp (x * b t) - 1) / x) (𝓝[>] 0) (𝓝 (f (σ t) + b t))
  have h2 t : Tendsto (fun ε => Real.exp (ε * b t)) (𝓝[>] 0) (𝓝 1) :=
    (Continuous.tendsto' (by fun_prop) _ _ (by simp)).mono_left nhdsWithin_le_nhds
  have h3 : Tendsto (fun ε : ℝ => ε * ε) (𝓝[>] 0) (𝓝[>] 0) :=
    .inf (Continuous.tendsto' (by fun_prop) _ _ (by simp)) (tendsto_principal_principal.2 fun _ h => mul_pos h.out h.out)
  convert ((h1 0).mul (h1 τ)).add (((h2 0).mul (h2 τ)).mul ((tendsto_exp_slope (D τ)).comp h3)) using 2 <;>
    simp only [Function.comp_apply, mul_assoc] <;> ring

theorem Ferro.ft_field (hD : Ferro a D) (hc : CM D) (h α : ℝ) :
    ∃ C : ZMod N → ℝ, CM C ∧ ∀ k, ft a C k = (α + ft a D k) ^ 2 * ft a (corr a D h) k + ft a D k := by
  let X τ σ := α * spin τ σ + cconv a D (spin · σ) τ
  have h1 τ : avg (siteWeight a D h) (X τ) = α * mag a D h + a * ((∑ s, D s) * mag a D h) := by
    simp only [X, cconv, avg_add, avg_const_mul, avg_sum, avg_spin, ← Finset.sum_mul, sum_sub_left]
  have h2 f (C : ZMod N → ℝ) (hC : ∀ τ, cov (siteWeight a D h) f (spin τ) = C τ) τ :
      cov (siteWeight a D h) f (X τ) = α * C τ + cconv a D C τ := by
    simp only [X, cconv, cov_add, cov_const_mul, cov_sum, hC]
  have h3 τ : cov (siteWeight a D h) (X 0) (spin τ) = α * corr a D h τ + cconv a (corr a D h) D τ := by
    rw [cov_comm, h2 _ _ fun s => (cov_comm ..).trans (cov_spin a D h s τ)]
    --> ⊢ α * corr a D h (τ - 0) + cconv a D (fun s => corr a D h (τ - s)) 0 = …
    simp only [cconv, sub_zero, zero_sub, cm_even hc, mul_comm (D _)]
  refine ⟨fun τ => cov (siteWeight a D h) (X 0) (X τ) + D τ,
    (hD.cm_field hc h (α * sign · - avg (siteWeight a D h) (X 0))).congr fun τ => ?_, fun k => ?_⟩
  --> τ : ZMod N
  --> ⊢ (avg (siteWeight a D h) fun σ => (α * sign (σ 0) - avg (siteWeight a D h) (X 0) + cconv a D (fun x => spin x σ) 0) * (α * sign (σ τ) - avg (siteWeight a D h) (X 0) + cconv a D (fun x => spin x σ) τ) + D τ) = cov (siteWeight a D h) (X 0) (X τ) + D τ
  · simp only [avg_add _ _ fun _ => D τ, (weight_site hD.pos D h).avg_const, cov, h1, sub_add_eq_add_sub]
    --> ⊢ (avg (siteWeight a D h) fun x => (α * sign (x 0) + cconv a D (fun x_1 => spin x_1 x) 0 - (α * mag a D h + a * ((∑ s, D s) * mag a D h))) * (α * sign (x τ) + cconv a D (fun x_1 => spin x_1 x) τ - (α * mag a D h + a * ((∑ s, D s) * mag a D h)))) + D τ = (avg (siteWeight a D h) fun x => (X 0 x - (α * mag a D h + a * ((∑ s, D s) * mag a D h))) * (X τ x - (α * mag a D h + a * ((∑ s, D s) * mag a D h)))) + D τ
    rfl
  --> k : ℕ  ⊢ ft a (fun τ => cov (siteWeight a D h) (X 0) (X τ) + D τ) k = …
  · simp only [h2 _ _ h3, ft_add, ft_const_mul, ft_cconv (cm_even hc), ft_cconv (corr_even a D h)]
    --> ⊢ α * (α * ft a (corr a D h) k + ft a (corr a D h) k * ft a D k) + ft a D k * (α * ft a (corr a D h) k + ft a (corr a D h) k * ft a D k) + ft a D k = …
    ring

/-- The improved infrared bound: `1/Ĝ + D̂` increases with the frequency. -/
theorem Ferro.infrared (hD : Ferro a D) (hc : CM D) (h : ℝ) {j k : ℕ} (hjk : j ≤ k) (hk : 2 * k ≤ N) :
    ft a (corr a D h) j * ft a (corr a D h) k * (ft a D j - ft a D k) ≤
      ft a (corr a D h) j - ft a (corr a D h) k := by
  rcases (cm_ft_anti hc hD.pos.le hjk hk).eq_or_lt with e | e
  --> e : ft a D k = ft a D j
  · simpa [e] using cm_ft_anti (hD.cm_corr hc h) hD.pos.le hjk hk
  --> e : ft a D k < ft a D j
  obtain ⟨δ, h0, e⟩ := exists_pos_add_of_lt' e
  --> δ : ℝ;  h0 : 0 < δ;  e : ft a D k + δ = ft a D j
  have := discrim_le_zero (a := ft a (corr a D h) j - ft a (corr a D h) k) (b := 2 * δ * ft a (corr a D h) j)
    (c := δ + δ ^ 2 * ft a (corr a D h) j) fun t => by
      --> t : ℝ
      --> ⊢ 0 ≤ (ft a (corr a D h) j - ft a (corr a D h) k) * (t * t) + 2 * δ * ft a (corr a D h) j * t + (δ + δ ^ 2 * ft a (corr a D h) j)
      obtain ⟨C, hC, h1⟩ := hD.ft_field hc h (t - ft a D k)
      --> C : ZMod N → ℝ;  hC : CM C
      --> h1 : ∀ (k_1 : ℕ), ft a C k_1 = (t - ft a D k + ft a D k_1) ^ 2 * ft a (corr a D h) k_1 + ft a D k_1
      have := cm_ft_anti hC hD.pos.le hjk hk
      --> this : ft a C k ≤ ft a C j
      rw [h1, h1, ← e] at this
      --> this : (t - ft a D k + ft a D k) ^ 2 * ft a (corr a D h) k + ft a D k ≤ (t - ft a D k + (ft a D k + δ)) ^ 2 * ft a (corr a D h) j + (ft a D k + δ)
      linarith
  --> this : discrim (ft a (corr a D h) j - ft a (corr a D h) k) (2 * δ * ft a (corr a D h) j) (δ + δ ^ 2 * ft a (corr a D h) j) ≤ 0
  rw [discrim] at this
  --> this : (2 * δ * ft a (corr a D h) j) ^ 2 - 4 * … * (δ + δ ^ 2 * ft a (corr a D h) j) ≤ 0
  exact le_of_mul_le_mul_left (by rw [← e]; linarith) h0

end QSK.Chain
end

section -- Ising.Newman
/-! FKG, Holley and Newman; comparison and concentration for Lipschitz observables. -/

namespace QSK.Ising

open Problem

/-! ### Exponential tilts -/

section Tilt

variable {Ω : Type*} [Fintype Ω] {w w' : Ω → ℝ}

theorem hasDerivAt_tilt (w φ : Ω → ℝ) (t : ℝ) (x : Ω) :
    HasDerivAt (fun s => w x * Real.exp (s * φ x)) (w x * Real.exp (t * φ x) * φ x) t :=
  ((hasDerivAt_mul_const (φ x)).exp.const_mul (w x)).congr_deriv (mul_assoc _ _ _).symm

theorem Weight.abs_avg_tilt_sub_le (hw : Weight w) (f φ : Ω → ℝ) {C t : ℝ}
    (h : ∀ s ∈ Set.uIcc 0 t, |cov (fun x => w x * Real.exp (s * φ x)) f φ| ≤ C) :
    |avg (fun x => w x * Real.exp (t * φ x)) f - avg w f| ≤ C * |t| := by
  simpa using (convex_uIcc 0 t).norm_image_sub_le_of_norm_hasDerivWithin_le
    (fun s _ => (hasDerivAt_avg (hasDerivAt_tilt w φ s) (hw.mul_pos fun _ => Real.exp_pos _).pos.ne' f).hasDerivWithinAt)
    h Set.left_mem_uIcc Set.right_mem_uIcc

/-- The other side of Jensen's inequality. -/
theorem Weight.avg_exp_le_tilt (hw : Weight w) (f : Ω → ℝ) :
    avg w (fun x => Real.exp (f x)) ≤ Real.exp (avg (fun x => w x * Real.exp (f x)) f) := by
  have := (hw.mul_pos fun x => Real.exp_pos (f x)).exp_avg_le (-f ·)
  --> this : Real.exp (avg (fun x => w x * Real.exp (f x)) fun x => -f x) ≤ avg (fun x => w x * Real.exp (f x)) fun x => Real.exp (-f x)
  rw [avg_neg, Real.exp_neg, hw.avg_tilt _ fun _ => Real.exp _] at this
  --> this : (Real.exp (avg (fun x => w x * Real.exp (f x)) f))⁻¹ ≤ (avg w fun x => Real.exp (f x) * Real.exp (-f x)) / avg w fun x => Real.exp (f x)
  simp only [← Real.exp_add, add_neg_cancel, Real.exp_zero, hw.avg_const, one_div] at this
  --> this : (Real.exp (avg (fun x => w x * Real.exp (f x)) f))⁻¹ ≤ (avg w fun x => Real.exp (f x))⁻¹
  exact (inv_le_inv₀ (Real.exp_pos _) (hw.avg_pos fun _ => Real.exp_pos _)).1 this

theorem Weight.holley [DistribLattice Ω] [OrderBot Ω] (hw : Weight w) (hw' : Weight w')
    (h : ∀ x y, w x * w' y ≤ w (x ⊓ y) * w' (x ⊔ y)) {f : Ω → ℝ} (hf : Monotone f) : avg w f ≤ avg w' f := by
  have h0 x : 0 ≤ f x - f ⊥ := sub_nonneg.2 (hf bot_le)
  have : avg w (f · - f ⊥) ≤ avg w' (f · - f ⊥) := by
    rw [avg, avg, div_le_div_iff₀ hw.pos hw'.pos, mul_comm _ (∑ x, w x)]
    --> ⊢ (∑ x, w x * (f x - f ⊥)) * ∑ x, w' x ≤ (∑ x, w x) * ∑ x, w' x * (f x - f ⊥)
    refine four_functions_theorem_univ _ _ _ _ (fun x => mul_nonneg (hw.nonneg x) (h0 x)) hw'.nonneg hw.nonneg
      (fun x => mul_nonneg (hw'.nonneg x) (h0 x)) fun x y => ?_
    --> x y : Ω  ⊢ w x * (f x - f ⊥) * w' y ≤ w (x ⊓ y) * (w' (x ⊔ y) * (f (x ⊔ y) - f ⊥))
    linarith [mul_le_mul (h x y) (sub_le_sub_right (hf (le_sup_left (b := y))) _) (h0 x)
      (mul_nonneg (hw.nonneg _) (hw'.nonneg _))]
  rwa [avg_sub, avg_sub, hw.avg_const, hw'.avg_const, sub_le_sub_iff_right] at this

end Tilt

variable {ι : Type*} [Fintype ι] [DecidableEq ι] {w w' : (ι → Bool) → ℝ} {J J' : ι → ι → ℝ} {h h' : ι → ℝ}

/-! ### Lipschitz observables -/

section Lip

variable {f g : (ι → Bool) → ℝ} {L M : ι → ℝ}

theorem Lip.nonneg (hf : Lip L f) (i : ι) : 0 ≤ L i := by linarith [(abs_nonneg _).trans (hf default i)]

theorem Lip.mono (hf : Lip L f) (h : ∀ i, L i ≤ M i) : Lip M f := fun σ i => by linarith [hf σ i, h i]

theorem Lip.const (c : ℝ) : Lip (fun _ : ι => 0) fun _ => c := fun σ i => by simp

theorem Lip.add (hf : Lip L f) (hg : Lip M g) : Lip (fun i => L i + M i) fun σ => f σ + g σ := fun σ i => by
  --> ⊢ |(fun σ => f σ + g σ) (Function.update σ i true) - (fun σ => f σ + g σ) (Function.update σ i false)| ≤ 2 * (fun i => L i + M i) i
  rw [add_sub_add_comm, mul_add]
  --> ⊢ |f (Function.update σ i true) - f (Function.update σ i false) + (g (Function.update σ i true) - g (Function.update σ i false))| ≤ 2 * L i + 2 * M i
  exact (abs_add_le _ _).trans (add_le_add (hf σ i) (hg σ i))

theorem Lip.mul (hf : Lip L f) (hg : Lip M g) {A B : ℝ} (hA : ∀ σ, |f σ| ≤ A) (hB : ∀ σ, |g σ| ≤ B) :
    Lip (fun i => B * L i + A * M i) fun σ => f σ * g σ := fun σ i => by
  --> ⊢ |(fun σ => f σ * g σ) (Function.update σ i true) - (fun σ => f σ * g σ) (Function.update σ i false)| ≤ 2 * (fun i => B * L i + A * M i) i
  have e (a b c d : ℝ) : a * b - c * d = b * (a - c) + c * (b - d) := by ring
  have := (abs_nonneg _).trans (hA σ)
  --> this : 0 ≤ A
  have := (abs_nonneg _).trans (hB σ)
  --> this : 0 ≤ B
  grw [e, abs_add_le, abs_mul, abs_mul, hA, hB, hf σ i, hg σ i]
  --> ⊢ B * (2 * L i) + A * (2 * M i) ≤ 2 * (fun i => B * L i + A * M i) i
  linarith

theorem Lip.const_mul (hf : Lip L f) (c : ℝ) : Lip (fun i => |c| * L i) fun σ => c * f σ := fun σ i => by
  --> ⊢ |(fun σ => c * f σ) (Function.update σ i true) - (fun σ => c * f σ) (Function.update σ i false)| ≤ 2 * (fun i => |c| * L i) i
  grw [← mul_sub, abs_mul, hf σ i, mul_left_comm]

theorem Lip.sum {κ : Type*} (s : Finset κ) {F : κ → (ι → Bool) → ℝ} {L : κ → ι → ℝ} (hF : ∀ k, Lip (L k) (F k)) :
    Lip (fun i => ∑ k ∈ s, L k i) fun σ => ∑ k ∈ s, F k σ := fun σ i => by
  --> ⊢ |(fun σ => ∑ k ∈ s, F k σ) (Function.update σ i true) - (fun σ => ∑ k ∈ s, F k σ) (Function.update σ i false)| ≤ 2 * (fun i => ∑ k ∈ s, L k i) i
  rw [← Finset.sum_sub_distrib, Finset.mul_sum]
  --> ⊢ |∑ x ∈ s, (F x (Function.update σ i true) - F x (Function.update σ i false))| ≤ ∑ i_1 ∈ s, 2 * L i_1 i
  exact (Finset.abs_sum_le_sum_abs _ _).trans (Finset.sum_le_sum fun k _ => hF k σ i)

theorem lip_spin (j : ι) : Lip (fun i => if j = i then 1 else 0) (spin j) := fun σ i => by
  --> ⊢ |spin j (Function.update σ i true) - spin j (Function.update σ i false)| ≤ 2 * (fun i => if j = i then 1 else 0) i
  by_cases h : j = i <;> norm_num [spin, sign, h]

theorem lip_pair (j k : ι) :
    Lip (fun i => (if j = i then 1 else 0) + if k = i then 1 else 0) fun σ => spin j σ * spin k σ := by
  simpa only [one_mul] using (lip_spin j).mul (lip_spin k) (abs_spin j · |>.le) (abs_spin k · |>.le)

theorem lip_ham (J : ι → ι → ℝ) (h : ι → ℝ) :
    Lip (fun j => |h j| + (∑ k, (|J j k| + |J k j|)) / 2) fun σ => ham J h (spin · σ) := by
  simp only [ham, div_eq_inv_mul, mul_assoc]
  --> ⊢ Lip (fun j => |h j| + 2⁻¹ * ∑ k, (|J j k| + |J k j|)) fun σ => 2⁻¹ * ∑ x, ∑ x_1, J x x_1 * (spin x σ * spin x_1 σ) + ∑ x, h x * spin x σ
  refine (((Lip.sum _ fun i => .sum _ fun j => (lip_pair i j).const_mul _).const_mul _).add
    (.sum _ fun i => (lip_spin i).const_mul _)).mono fun i => le_of_eq ?_
  --> i : ι
  --> ⊢ (|2⁻¹| * ∑ k, ∑ k_1, |J k k_1| * ((if k = i then 1 else 0) + if k_1 = i then 1 else 0) + ∑ k, |h k| * if k = i then 1 else 0) = |h i| + 2⁻¹ * ∑ k, (|J i k| + |J k i|)
  rw [add_comm]
  --> ⊢ (∑ k, |h k| * if k = i then 1 else 0) + … = …
  simp [mul_add, Finset.sum_add_distrib]

def linear (L : ι → ℝ) (σ : ι → Bool) : ℝ := ∑ i, L i * spin i σ

theorem Lip.monotone (hf : Lip L f) {c : ℝ} (hc : |c| = 1) : Monotone fun σ => linear L σ + c * f σ := by
  classical
  have : LocallyFiniteOrder (ι → Bool) := Fintype.toLocallyFiniteOrder
  refine (monotone_iff_forall_covBy _).2 fun σ σ' h => ?_
  --> σ σ' : ι → Bool;  h : σ ⋖ σ'  ⊢ linear L σ + c * f σ ≤ linear L σ' + c * f σ'
  obtain ⟨i, b, hi, rfl⟩ := Pi.covBy_iff_exists_right_eq.1 h
  --> i : ι;  b : Bool;  hi : σ i ⋖ b;  h : σ ⋖ Function.update σ i b
  --> ⊢ linear L σ + c * f σ ≤ linear L (Function.update σ i b) + c * f (Function.update σ i b)
  obtain ⟨hb, rfl⟩ := Bool.lt_iff.1 hi.lt
  --> hb : σ i = false;  hi : σ i ⋖ true;  h : σ ⋖ Function.update σ i true
  --> ⊢ linear L σ + c * f σ ≤ linear L (Function.update σ i true) + c * f (Function.update σ i true)
  have h1 := (abs_le.1 (hf.const_mul c σ i)).1
  --> h1 : -(2 * (fun i => |c| * L i) i) ≤ (fun σ => c * f σ) (Function.update σ i true) - (fun σ => c * f σ) (Function.update σ i false)
  have h2 : linear L (Function.update σ i true) - linear L σ = 2 * L i := by
    rw [linear, linear, ← Finset.sum_sub_distrib, Fintype.sum_eq_single i fun j hj => by simp [spin, hj]]
    --> ⊢ L i * spin i (Function.update σ i true) - L i * spin i σ = 2 * L i
    simp [spin, sign, hb, two_mul]
  simp only [hc, ← hb, Function.update_eq_self] at h1
  --> h1 : -(2 * (1 * L i)) ≤ c * f (Function.update σ i true) - c * f σ
  linarith

theorem cov_linear (w : (ι → Bool) → ℝ) (L M : ι → ℝ) :
    cov w (linear L) (linear M) = ∑ i, ∑ j, L i * M j * cov w (spin i) (spin j) := by
  unfold linear
  --> ⊢ (cov w (fun σ => ∑ i, L i * spin i σ) fun σ => ∑ i, M i * spin i σ) = …
  rw [cov_comm, cov_sum]
  --> ⊢ (∑ i, cov w (fun σ => ∑ i, M i * spin i σ) fun σ => L i * spin i σ) = …
  refine Finset.sum_congr rfl fun i _ => ?_
  --> i : ι;  x✝ : i ∈ Finset.univ
  --> ⊢ (cov w (fun σ => ∑ i, M i * spin i σ) fun σ => L i * spin i σ) = ∑ j, L i * M j * cov w (spin i) (spin j)
  rw [cov_const_mul, cov_comm]
  --> ⊢ (L i * cov w (spin i) fun σ => ∑ i, M i * spin i σ) = ∑ j, L i * M j * cov w (spin i) (spin j)
  simp only [cov_sum, cov_const_mul, Finset.mul_sum, mul_assoc]

end Lip

theorem spin_inf_add_sup (i : ι) (σ σ' : ι → Bool) : spin i (σ ⊓ σ') + spin i (σ ⊔ σ') = spin i σ + spin i σ' := by
  cases h : σ i <;> cases h' : σ' i <;> simp [spin, h, h', sign]

theorem linear_inf_add_sup (L : ι → ℝ) (σ σ' : ι → Bool) :
    linear L (σ ⊓ σ') + linear L (σ ⊔ σ') = linear L σ + linear L σ' := by
  simp only [linear, ← Finset.sum_add_distrib, ← mul_add, spin_inf_add_sup]

theorem IsFerro.supermodular (hw : IsFerro w J h) (σ σ' : ι → Bool) : w σ * w σ' ≤ w (σ ⊓ σ') * w (σ ⊔ σ') := by
  obtain ⟨c, hc, e⟩ := hw.eq
  --> c : ℝ;  hc : c > 0;  e : ∀ (σ : ι → Bool), w σ = c * isingWeight J h σ
  simp only [e, isingWeight_eq, mul_mul_mul_comm c (Real.exp _), ← Real.exp_add]
  --> ⊢ c * c * Real.exp ((ham J h fun x => spin x σ) + ham J h fun x => spin x σ') ≤ c * c * Real.exp ((ham J h fun x => spin x (σ ⊓ σ')) + ham J h fun x => spin x (σ ⊔ σ'))
  gcongr _ * Real.exp ?_
  --> ⊢ … ≤ (ham J h fun x => spin x (σ ⊓ σ')) + ham J h fun x => spin x (σ ⊔ σ')
  rw [ham, ham, ham, ham, add_add_add_comm, add_add_add_comm _ (∑ _, _)]
  --> ⊢ (∑ i, ∑ j, J i j * spin i σ * spin j σ) / 2 + (∑ i, ∑ j, J i j * spin i σ' * spin j σ') / 2 + (∑ i, h i * spin i σ + ∑ i, h i * spin i σ') ≤ (∑ i, ∑ j, J i j * spin i (σ ⊓ σ') * spin j (σ ⊓ σ')) / 2 + (∑ i, ∑ j, J i j * spin i (σ ⊔ σ') * spin j (σ ⊔ σ')) / 2 + (∑ x, h x * spin x (σ ⊓ σ') + ∑ i, h i * spin i (σ ⊔ σ'))
  simp only [← add_div, ← Finset.sum_add_distrib, mul_assoc, ← mul_add, spin_inf_add_sup]
  --> ⊢ (∑ x, ∑ x_1, J x x_1 * (spin x σ * spin x_1 σ + spin x σ' * spin x_1 σ')) / 2 + ∑ x, h x * (spin x σ + spin x σ') ≤ (∑ x, ∑ x_1, J x x_1 * (spin x (σ ⊓ σ') * spin x_1 (σ ⊓ σ') + spin x (σ ⊔ σ') * spin x_1 (σ ⊔ σ'))) / 2 + ∑ x, h x * (spin x σ + spin x σ')
  gcongr (∑ i, ∑ j, _ * ?_) / 2 + _ with i _ j
  --> i : ι;  a✝¹ : i ∈ Finset.univ;  j : ι;  a✝ : j ∈ Finset.univ  ⊢ 0 ≤ J i j
  · exact hw.nonneg i j
  --> i : ι;  a✝¹ : i ∈ Finset.univ;  j : ι;  a✝ : j ∈ Finset.univ
  --> ⊢ spin i σ * spin j σ + spin i σ' * spin j σ' ≤ spin i (σ ⊓ σ') * spin j (σ ⊓ σ') + spin i (σ ⊔ σ') * spin j (σ ⊔ σ')
  · simp only [spin, Pi.inf_apply, Pi.sup_apply, ← Ginibre.sgn_cast]
    --> ⊢ ↑(Ginibre.sgn (σ i)) * ↑(Ginibre.sgn (σ j)) + ↑(Ginibre.sgn (σ' i)) * ↑(Ginibre.sgn (σ' j)) ≤ ↑(Ginibre.sgn (min (σ i) (σ' i))) * ↑(Ginibre.sgn (min (σ j) (σ' j))) + ↑(Ginibre.sgn (max (σ i) (σ' i))) * ↑(Ginibre.sgn (max (σ j) (σ' j)))
    norm_cast
    --> ⊢ Ginibre.sgn (σ i) * Ginibre.sgn (σ j) + Ginibre.sgn (σ' i) * Ginibre.sgn (σ' j) ≤ Ginibre.sgn (min (σ i) (σ' i)) * Ginibre.sgn (min (σ j) (σ' j)) + Ginibre.sgn (max (σ i) (σ' i)) * Ginibre.sgn (max (σ j) (σ' j))
    cases σ i <;> cases σ j <;> cases σ' i <;> cases σ' j <;> decide

theorem IsFerro.fkg (hw : IsFerro w J h) {f g : (ι → Bool) → ℝ} (hf : Monotone f) (hg : Monotone g) :
    0 ≤ cov w f g := by
  have h0 σ : 0 < g σ + (1 - g ⊥) := by linarith [hg (bot_le (a := σ))]
  have := hw.weight.holley (hw.weight.mul_pos h0) (fun σ σ' => by
    --> σ σ' : ι → Bool
    --> ⊢ w σ * (w σ' * (g σ' + (1 - g ⊥))) ≤ w (σ ⊓ σ') * (w (σ ⊔ σ') * (g (σ ⊔ σ') + (1 - g ⊥)))
    simp only [← mul_assoc]
    --> ⊢ w σ * w σ' * (g σ' + (1 - g ⊥)) ≤ w (σ ⊓ σ') * w (σ ⊔ σ') * (g (σ ⊔ σ') + (1 - g ⊥))
    exact mul_le_mul (hw.supermodular σ σ') (add_le_add (hg le_sup_right) le_rfl) (h0 _).le
      (mul_pos (hw.pos _) (hw.pos _)).le) hf
  --> this : avg w f ≤ avg (fun x => w x * (g x + (1 - g ⊥))) f
  rw [hw.weight.avg_tilt, le_div_iff₀' (hw.weight.avg_pos h0), ← sub_nonneg, ← cov_eq, cov_comm, cov_add,
    cov_const] at this
  --> this : 0 ≤ cov w f g + 0
  linarith

theorem monotone_spin (i : ι) : Monotone (spin i) := fun σ σ' h => by
  --> ⊢ spin i σ ≤ spin i σ'
  have := h i
  --> this : σ i ≤ σ' i
  unfold spin
  --> ⊢ sign (σ i) ≤ sign (σ' i)
  revert this
  --> ⊢ σ i ≤ σ' i → sign (σ i) ≤ sign (σ' i)
  cases σ i <;> cases σ' i <;> simp [sign]

theorem IsFerro.newman (hw : IsFerro w J h) {f g : (ι → Bool) → ℝ} {L M : ι → ℝ} (hf : Lip L f) (hg : Lip M g) :
    |cov w f g| ≤ ∑ i, ∑ j, L i * M j * cov w (spin i) (spin j) := by
  have h {c d : ℝ} (hc : |c| = 1) (hd : |d| = 1) := hw.fkg (hf.monotone hc) (hg.monotone hd)
  --> hw : IsFerro w J h✝
  --> h : ∀ {c d : ℝ}, |c| = 1 → |d| = 1 → 0 ≤ cov w (fun σ => linear L σ + c * f σ) fun σ => linear M σ + d * g σ
  simp only [cov_add, cov_const_mul, cov_comm w _ g, cov_comm w _ (linear M)] at h
  --> h : ∀ {c d : ℝ}, |c| = 1 → |d| = 1 → 0 ≤ cov w (linear M) (linear L) + c * cov w (linear M) f + d * (cov w g (linear L) + c * cov w g f)
  have h1 : |(-1 : ℝ)| = 1 := by simp
  rw [← cov_linear, cov_comm w f, cov_comm w (linear L), abs_le]
  --> ⊢ -cov w (linear M) (linear L) ≤ cov w g f ∧ cov w g f ≤ cov w (linear M) (linear L)
  exact ⟨by linarith [h h1 h1, h abs_one abs_one], by linarith [h h1 abs_one, h abs_one h1]⟩

theorem IsFerro.tilt (hw : IsFerro w J h) (J' : ι → ι → ℝ) (h' : ι → ℝ) (s : ℝ) (hJ : ∀ i j, 0 ≤ J i j + s * J' i j) :
    IsFerro (fun σ => w σ * Real.exp (s * ham J' h' (spin · σ))) (fun i j => J i j + s * J' i j) fun i => h i + s * h' i := by
  obtain ⟨c, hc, e⟩ := hw.eq
  --> c : ℝ;  hc : c > 0;  e : ∀ (σ : ι → Bool), w σ = c * isingWeight J h σ
  refine ⟨⟨c, hc, fun σ => ?_⟩, hJ⟩
  --> σ : ι → Bool  ⊢ … = c * isingWeight (fun i j => J i j + s * J' i j) (fun i => h i + s * h' i) σ
  simp only [e, isingWeight_eq, mul_assoc, ← Real.exp_add, ham, add_mul, Finset.sum_add_distrib, ← Finset.mul_sum]
  --> ⊢ c * Real.exp ((∑ x, ∑ x_1, J x x_1 * (spin x σ * spin x_1 σ)) / 2 + ∑ x, h x * spin x σ + s * ((∑ x, ∑ x_1, J' x x_1 * (spin x σ * spin x_1 σ)) / 2 + ∑ x, h' x * spin x σ)) = c * Real.exp ((∑ x, ∑ x_1, J x x_1 * (spin x σ * spin x_1 σ) + s * ∑ i, ∑ i_1, J' i i_1 * (spin i σ * spin i_1 σ)) / 2 + (∑ x, h x * spin x σ + s * ∑ i, h' i * spin i σ))
  congr 2
  --> ⊢ (∑ x, ∑ x_1, J x x_1 * (spin x σ * spin x_1 σ)) / 2 + ∑ x, h x * spin x σ + s * ((∑ x, ∑ x_1, J' x x_1 * (spin x σ * spin x_1 σ)) / 2 + ∑ x, h' x * spin x σ) = (∑ x, ∑ x_1, J x x_1 * (spin x σ * spin x_1 σ) + s * ∑ i, ∑ i_1, J' i i_1 * (spin i σ * spin i_1 σ)) / 2 + (∑ x, h x * spin x σ + s * ∑ i, h' i * spin i σ)
  ring

theorem IsFerro.cov_le (hw : IsFerro w J h) (hw' : IsFerro w' J' 0) (hJ : ∀ i j, J i j ≤ J' i j) (hh : ∀ i, 0 ≤ h i)
    (i j : ι) : cov w (spin i) (spin j) ≤ cov w' (spin i) (spin j) := by
  have h0 := isFerro_isingWeight hw.nonneg 0
  --> h0 : IsFerro (isingWeight J 0) J 0
  refine (h0.cov_anti hw (by simpa) i j).trans ?_
  --> ⊢ cov (isingWeight J 0) (spin i) (spin j) ≤ cov w' (spin i) (spin j)
  simpa [cov_eq, h0.avg_spin_zero, hw'.avg_spin_zero, spins_two] using h0.avg_spins_mono hw' hJ (by simp) [i, j]

/-- Local comparison of two systems that are dominated by a third. -/
theorem IsFerro.compare {w₀ f : (ι → Bool) → ℝ} {J₀ : ι → ι → ℝ} {L : ι → ℝ} (hw₀ : IsFerro w₀ J₀ 0)
    (hw : IsFerro w J h) (hw' : IsFerro w' J' h') (hJ : ∀ i j, J i j ≤ J₀ i j) (hJ' : ∀ i j, J' i j ≤ J₀ i j)
    (hh : ∀ i, 0 ≤ h i) (hh' : ∀ i, 0 ≤ h' i) (hf : Lip L f) :
    |avg w' f - avg w f| ≤ ∑ i, ∑ j, L i * (|h' j - h j| + (∑ k, (|J' j k - J j k| + |J' k j - J k j|)) / 2) *
      cov w₀ (spin i) (spin j) := by
  have h1 := hw.tilt (J' - J) (h' - h) 1 (by simpa using hw'.nonneg)
  --> h1 : IsFerro (fun σ => w σ * Real.exp (1 * ham (J' - J) (h' - h) fun x => spin x σ)) (fun i j => J i j + 1 * (J' - J) i j) fun i => h i + 1 * (h' - h) i
  have e : avg w' f = _ := (hw'.avg_eq f).trans (Eq.trans (by simp) (h1.avg_eq f).symm)
  --> e : avg w' f = avg (fun σ => w σ * Real.exp (1 * ham (J' - J) (h' - h) fun x => spin x σ)) f
  rw [e]
  --> ⊢ |avg (fun σ => w σ * Real.exp (1 * ham (J' - J) (h' - h) fun x => spin x σ)) f - avg w f| ≤ …
  refine (hw.weight.abs_avg_tilt_sub_le f _ fun s hs => ?_).trans_eq (by rw [abs_one, mul_one])
  --> s : ℝ;  hs : s ∈ Set.uIcc 0 1
  --> ⊢ |cov (fun x => w x * Real.exp (s * ham (J' - J) (h' - h) fun x_1 => spin x_1 x)) f fun σ => …| ≤ …
  rw [Set.uIcc_of_le zero_le_one] at hs
  --> hs : s ∈ Set.Icc 0 1
  have h2 := hw.tilt (J' - J) (h' - h) s fun i j => (convex_Ici (0 : ℝ)).add_smul_sub_mem (hw.nonneg i j) (hw'.nonneg i j) hs
  --> h2 : IsFerro (fun σ => w σ * Real.exp (s * ham (J' - J) (h' - h) fun x => spin x σ)) (fun i j => J i j + s * (J' - J) i j) fun i => h i + s * (h' - h) i
  have h3 := lip_ham (J' - J) (h' - h)
  --> h3 : Lip (fun j => |(h' - h) j| + (∑ k, (|(J' - J) j k| + |(J' - J) k j|)) / 2) fun σ => ham (J' - J) (h' - h) fun x => spin x σ
  exact (h2.newman hf h3).trans (Finset.sum_le_sum fun i _ => Finset.sum_le_sum fun j _ => mul_le_mul_of_nonneg_left
    (h2.cov_le hw₀ (fun i j => (convex_Iic (J₀ i j)).add_smul_sub_mem (hJ i j) (hJ' i j) hs)
      (fun i => (convex_Ici (0 : ℝ)).add_smul_sub_mem (hh i) (hh' i) hs) i j) (mul_nonneg (hf.nonneg i) (h3.nonneg j)))

/-- A Lipschitz tilt lies between two linear ones. -/
theorem IsFerro.avg_tilt_le (hw : IsFerro w J h) {F f : (ι → Bool) → ℝ} {L : ι → ℝ} (hF : Lip L F) (hf : Lip L f) {V : ℝ}
    (hV : ∀ s, cov (fun σ => w σ * Real.exp (s * linear L σ)) (linear L) (linear L) ≤ V) :
    avg (fun σ => w σ * Real.exp (F σ)) f ≤ avg w f + 3 * V := by
  have h1 : |(-1 : ℝ)| = 1 := by simp
  have hol {A B g : (ι → Bool) → ℝ} (h : ∀ σ σ', A σ + B σ' ≤ A (σ ⊓ σ') + B (σ ⊔ σ')) (hg : Monotone g) :=
    (hw.weight.mul_pos fun σ => (A σ).exp_pos).holley (hw.weight.mul_pos fun σ => (B σ).exp_pos) (fun σ σ' => by
      --> hw : IsFerro w J h✝;  A B g : (ι → Bool) → ℝ
      --> h : ∀ (σ σ' : ι → Bool), A σ + B σ' ≤ A (σ ⊓ σ') + B (σ ⊔ σ');  hg : Monotone g;  σ σ' : ι → Bool
      --> ⊢ w σ * Real.exp (A σ) * (w σ' * Real.exp (B σ')) ≤ w (σ ⊓ σ') * Real.exp (A (σ ⊓ σ')) * (w (σ ⊔ σ') * Real.exp (B (σ ⊔ σ')))
      simp only [mul_mul_mul_comm (w _) (Real.exp _), ← Real.exp_add]
      --> ⊢ w σ * w σ' * Real.exp (A σ + B σ') ≤ w (σ ⊓ σ') * w (σ ⊔ σ') * Real.exp (A (σ ⊓ σ') + B (σ ⊔ σ'))
      exact mul_le_mul (hw.supermodular σ σ') (Real.exp_le_exp.2 (h σ σ')) (Real.exp_nonneg _)
        (mul_pos (hw.pos _) (hw.pos _)).le) hg
  --> hol : ∀ {A B g : (ι → Bool) → ℝ}, (∀ (σ σ' : ι → Bool), A σ + B σ' ≤ A (σ ⊓ σ') + B (σ ⊔ σ')) → Monotone g → avg (fun x => w x * Real.exp (A x)) g ≤ avg (fun x => w x * Real.exp (B x)) g
  have hL : Monotone (linear L) := fun σ σ' h => by linarith [hF.monotone h1 h, hF.monotone abs_one h]
  have a1 := hol (A := F) (B := (1 * linear L ·)) (fun σ σ' => by
    --> σ σ' : ι → Bool  ⊢ F σ + 1 * linear L σ' ≤ F (σ ⊓ σ') + 1 * linear L (σ ⊔ σ')
    linarith [linear_inf_add_sup L σ σ', hF.monotone h1 (inf_le_left : σ ⊓ σ' ≤ σ)]) (hf.monotone abs_one)
  --> a1 : (avg (fun x => w x * Real.exp (F x)) fun σ => linear L σ + 1 * f σ) ≤ avg (fun x => w x * Real.exp (1 * linear L x)) fun σ => linear L σ + 1 * f σ
  have a2 := hol (B := F) (A := (-1 * linear L ·)) (fun σ σ' => by
    --> σ σ' : ι → Bool  ⊢ -1 * linear L σ + F σ' ≤ -1 * linear L (σ ⊓ σ') + F (σ ⊔ σ')
    linarith [linear_inf_add_sup L σ σ', hF.monotone abs_one (le_sup_right : σ' ≤ σ ⊔ σ')]) hL
  --> a2 : avg (fun x => w x * Real.exp (-1 * linear L x)) (linear L) ≤ avg (fun x => w x * Real.exp (F x)) (linear L)
  have a3 := hol (A := fun _ => 0) (B := (1 * linear L ·)) (fun σ σ' => by
    --> σ σ' : ι → Bool  ⊢ 0 + 1 * linear L σ' ≤ 0 + 1 * linear L (σ ⊔ σ')
    linarith [hL (le_sup_right : σ' ≤ σ ⊔ σ')]) (hf.monotone h1)
  --> a3 : (avg (fun x => w x * Real.exp 0) fun σ => linear L σ + -1 * f σ) ≤ avg (fun x => w x * Real.exp (1 * linear L x)) fun σ => linear L σ + -1 * f σ
  have b (t : ℝ) := abs_le.1 (hw.weight.abs_avg_tilt_sub_le (t := t) (linear L) (linear L) fun s _ =>
    (abs_of_nonneg ((hw.weight.mul_pos fun _ => Real.exp_pos _).cov_self_nonneg _)).trans_le (hV s))
  --> b : ∀ (t : ℝ), -(V * |t|) ≤ avg (fun x => w x * Real.exp (t * linear L x)) (linear L) - avg w (linear L) ∧ avg (fun x => w x * Real.exp (t * linear L x)) (linear L) - avg w (linear L) ≤ V * |t|
  have b1 := (b 1).2
  --> b1 : avg (fun x => w x * Real.exp (1 * linear L x)) (linear L) - avg w (linear L) ≤ V * |1|
  have b2 := (b (-1)).1
  --> b2 : -(V * |(-1)|) ≤ avg (fun x => w x * Real.exp (-1 * linear L x)) (linear L) - avg w (linear L)
  simp only [avg_add, avg_const_mul, Real.exp_zero, mul_one, abs_one, h1] at a1 a3 b1 b2
  --> a1 : avg (fun x => w x * Real.exp (F x)) (linear L) + 1 * avg (fun x => w x * Real.exp (F x)) f ≤ avg … (linear L) + 1 * avg (fun x => w x * Real.exp (1 * linear L x)) f
  --> a3 : avg (fun x => w x) (linear L) + -1 * avg (fun x => w x) f ≤ avg … (linear L) + -1 * avg (fun x => w x * Real.exp (1 * linear L x)) f
  --> b1 : avg (fun x => w x * Real.exp (1 * linear L x)) (linear L) - avg w (linear L) ≤ V
  --> b2 : -V ≤ avg (fun x => w x * Real.exp (-1 * linear L x)) (linear L) - avg w (linear L)
  linarith

end QSK.Ising
end

section -- Chain.Ineq
/-! Correlation inequalities and concentration on the circle. -/

namespace QSK.Chain

open Problem Ising

variable {N : ℕ} [NeZero N] {a h h' : ℝ} {D D' : ZMod N → ℝ}

theorem even_abs {X : Type*} {f : ℝ → X} (hf : ∀ h, f (-h) = f h) (h : ℝ) : f |h| = f h := by
  rcases abs_choice h with e | e <;> simp only [e, hf]

theorem mass_mono (ha : 0 ≤ a) (h : ∀ τ, D τ ≤ D' τ) : mass a D ≤ mass a D' :=
  mul_le_mul_of_nonneg_left (Finset.sum_le_sum fun τ _ => h τ) ha

theorem mass_nonneg (ha : 0 ≤ a) (h : ∀ τ, 0 ≤ D τ) : 0 ≤ mass a D := mul_nonneg ha (Finset.sum_nonneg fun τ _ => h τ)

theorem dot_mono {ρ : ZMod N → ℝ} (ha : 0 ≤ a) (hρ : ∀ τ, 0 ≤ ρ τ) (h : ∀ τ, D τ ≤ D' τ) : dot a ρ D ≤ dot a ρ D' :=
  mass_mono ha fun τ => mul_le_mul_of_nonneg_left (h τ) (hρ τ)

theorem dot_nonneg {ρ : ZMod N → ℝ} (ha : 0 ≤ a) (hρ : ∀ τ, 0 ≤ ρ τ) (h : ∀ τ, 0 ≤ D τ) : 0 ≤ dot a ρ D :=
  mass_nonneg ha fun τ => mul_nonneg (hρ τ) (h τ)

theorem Ferro.mono (hD : Ferro a D) (hD' : D ≤ D') : Ferro a D' := ⟨hD.pos, hD.le_one, fun τ => (hD.nonneg τ).trans (hD' τ)⟩

theorem Ferro.zero (hD : Ferro a D) : Ferro a (0 : ZMod N → ℝ) := ⟨hD.pos, hD.le_one, fun _ => le_rfl⟩

theorem Ferro.corr_nonneg (hD : Ferro a D) (h : ℝ) (τ : ZMod N) : 0 ≤ corr a D h τ := by
  simpa only [cov_spin, sub_zero] using (hD.isFerro h).fkg (monotone_spin 0) (monotone_spin τ)

theorem corr_zero_pos (ha : 0 < a) (D : ZMod N → ℝ) (h : ℝ) : 0 < corr a D h 0 :=
  corr_zero ha D h ▸ sub_pos.2 ((sq_lt_one_iff_abs_lt_one _).2 (abs_mag_lt_one ha D h))

theorem corr_le_corr_zero (ha : 0 < a) (D : ZMod N → ℝ) (h : ℝ) (τ : ZMod N) : corr a D h τ ≤ corr a D h 0 := by
  have := (weight_site ha D h).cov_self_nonneg fun σ => spin 0 σ - spin τ σ
  --> this : 0 ≤ cov (siteWeight a D h) (fun σ => spin 0 σ - spin τ σ) fun σ => spin 0 σ - spin τ σ
  rw [cov_sub, cov_comm, cov_comm _ _ (spin τ)] at this
  --> this : 0 ≤ (cov (siteWeight a D h) (spin 0) fun σ => spin 0 σ - spin τ σ) - cov (siteWeight a D h) (spin τ) fun σ => spin 0 σ - spin τ σ
  simp only [cov_sub, cov_spin, sub_self, sub_zero, zero_sub, corr_even] at this
  --> this : 0 ≤ corr a D h 0 - corr a D h τ - (corr a D h τ - corr a D h 0)
  linarith

theorem Ferro.dot_corr_pos (hD : Ferro a D) (h : ℝ) {ρ : ZMod N → ℝ} (hρ : ∀ τ, 0 < ρ τ) : 0 < dot a ρ (corr a D h) :=
  mul_pos hD.pos (Finset.sum_pos' (fun τ _ => mul_nonneg (hρ τ).le (hD.corr_nonneg h τ))
    ⟨0, Finset.mem_univ _, mul_pos (hρ 0) (corr_zero_pos hD.pos D h)⟩)

theorem dot_one (a : ℝ) (D : ZMod N → ℝ) : dot a (fun _ => 1) D = mass a D := by simp only [dot, mass, one_mul]

theorem Ferro.susc_pos (hD : Ferro a D) (h : ℝ) : 0 < susc a D h :=
  (hD.dot_corr_pos h fun _ => one_pos).trans_eq (dot_one ..)

theorem Ferro.strictMono_mag (hD : Ferro a D) : StrictMono (mag a D) :=
  strictMono_of_hasDerivAt_pos (hasDerivAt_mag hD.pos D) hD.susc_pos

theorem Ferro.mag_nonneg (hD : Ferro a D) (hh : 0 ≤ h) : 0 ≤ mag a D h :=
  mag_zero a D ▸ hD.strictMono_mag.monotone hh

theorem Ferro.avg_spins_mono (hD : Ferro a D) (hD' : D ≤ D') (hh : |h| ≤ h') (A : List (ZMod N)) :
    avg (siteWeight a D h) (spins A) ≤ avg (siteWeight a D' h') (spins A) := by
  have := hD.pos
  --> this : 0 < a
  refine (hD.isFerro h).avg_spins_mono ((hD.mono hD').isFerro h') (fun i j => ?_) (fun _ => ?_) A
  --> i j : ZMod N  ⊢ coupling a D i j ≤ coupling a D' i j
  · grw [coupling, coupling, hD' (i - j)]
  --> x✝ : ZMod N  ⊢ |a * h| ≤ a * h'
  · grw [abs_mul, abs_of_pos this, hh]

theorem Ferro.mag_mono (hD : Ferro a D) (hD' : D ≤ D') (hh : |h| ≤ h') : mag a D h ≤ mag a D' h' := by
  simpa only [spins_one, avg_spin] using hD.avg_spins_mono hD' hh [0]

theorem Ferro.moment_mono (hD : Ferro a D) (hD' : D ≤ D') (hh : |h| ≤ h') (τ : ZMod N) :
    corr a D h τ + mag a D h ^ 2 ≤ corr a D' h' τ + mag a D' h' ^ 2 := by
  simpa only [spins_two, avg_spin_mul, sub_zero] using hD.avg_spins_mono hD' hh [0, τ]

theorem Ferro.corr_anti (hD : Ferro a D) (hh : |h| ≤ |h'|) (τ : ZMod N) : corr a D h' τ ≤ corr a D h τ := by
  have := hD.pos
  --> this : 0 < a
  simpa only [cov_spin, sub_zero, even_abs (corr_neg a D)] using
    (hD.isFerro h).cov_anti (hD.isFerro |h'|) (fun _ => by grw [abs_mul, abs_of_pos this, hh]) 0 τ

theorem Ferro.susc_anti (hD : Ferro a D) (hh : |h| ≤ |h'|) : susc a D h' ≤ susc a D h :=
  mass_mono hD.pos.le (hD.corr_anti hh)

theorem Ferro.corr_le (hD : Ferro a D) (h : ℝ) (τ : ZMod N) : corr a D h τ ≤ corr a D 0 τ := hD.corr_anti (by simp) τ

theorem Ferro.susc_le (hD : Ferro a D) (h : ℝ) : susc a D h ≤ susc a D 0 := hD.susc_anti (by simp)

theorem Ferro.corr_mono (hD : Ferro a D) (hD' : D ≤ D') (τ : ZMod N) : corr a D 0 τ ≤ corr a D' 0 τ := by
  simpa [mag_zero] using hD.moment_mono hD' abs_zero.le τ

theorem Ferro.dcorr_nonpos (hD : Ferro a D) (hh : 0 ≤ h) (τ : ZMod N) : dcorr a D h τ ≤ 0 :=
  mul_nonpos_of_nonneg_of_nonpos hD.pos.le
    (Finset.sum_nonpos fun s _ => (hD.isFerro h).cov3_nonpos (fun _ => mul_nonneg hD.pos.le hh) 0 τ s)

theorem Ferro.dcorr_le (hD : Ferro a D) (hh : 0 ≤ h) (τ : ZMod N) :
    (1 - mag a D h ^ 2) * dcorr a D h τ ≤ -(2 * mag a D h * corr a D h τ * susc a D h) := by
  have := mass_mono hD.pos.le ((hD.isFerro h).cov3_le (fun _ => mul_nonneg hD.pos.le hh) 0 τ)
  --> this : (mass a fun τ_1 => (1 - avg (siteWeight a D h) (spin 0) ^ 2) * cov3 (siteWeight a D h) (spin 0) (spin τ) (spin τ_1)) ≤ mass a fun τ_1 => -(2 * avg (siteWeight a D h) (spin 0) * cov (siteWeight a D h) (spin 0) (spin τ) * cov (siteWeight a D h) (spin 0) (spin τ_1))
  simp only [mass, avg_spin, cov_spin, sub_zero, Finset.sum_neg_distrib, ← Finset.mul_sum] at this
  --> this : a * ((1 - mag a D h ^ 2) * ∑ i, cov3 (siteWeight a D h) (spin 0) (spin τ) (spin i)) ≤ a * -(2 * mag a D h * corr a D h τ * ∑ i, corr a D h i)
  rw [dcorr, susc]
  --> ⊢ (1 - mag a D h ^ 2) * (a * ∑ s, cov3 (siteWeight a D h) (spin 0) (spin τ) (spin s)) ≤ -(2 * mag a D h * corr a D h τ * (a * ∑ τ, corr a D h τ))
  linarith

theorem Ferro.dcorr_ge (hD : Ferro a D) (hh : 0 ≤ h) (τ : ZMod N) :
    -(2 * mag a D h * mass a fun s => min (corr a D h τ) (min (corr a D h s) (corr a D h (s - τ)))) ≤
      dcorr a D h τ := by
  have h1 := (hD.isFerro h).cov3_ge fun _ => mul_nonneg hD.pos.le hh
  --> h1 : ∀ (i j k : ZMod N), -(2 * avg (siteWeight a D h) (spin k) * cov (siteWeight a D h) (spin i) (spin j)) ≤ cov3 (siteWeight a D h) (spin i) (spin j) (spin k)
  simp only [avg_spin, cov_spin] at h1
  --> h1 : ∀ (i j k : ZMod N), -(2 * mag a D h * corr a D h (j - i)) ≤ cov3 (siteWeight a D h) (spin i) (spin j) (spin k)
  rw [mass, mul_left_comm, ← mul_neg, Finset.mul_sum, ← Finset.sum_neg_distrib]
  --> ⊢ a * ∑ x, -(2 * mag a D h * min (corr a D h τ) (min (corr a D h x) (corr a D h (x - τ)))) ≤ dcorr a D h τ
  refine mass_mono hD.pos.le fun s => ?_
  --> s : ZMod N
  --> ⊢ -(2 * mag a D h * min (corr a D h τ) (min (corr a D h s) (corr a D h (s - τ)))) ≤ cov3 (siteWeight a D h) (spin 0) (spin τ) (spin s)
  have r {x y} := @min_rec' ℝ _ x y fun x => -(2 * mag a D h * x) ≤ cov3 (siteWeight a D h) (spin 0) (spin τ) (spin s)
  --> r : ∀ {x y : ℝ}, -(2 * mag a D h * x) ≤ cov3 (siteWeight a D h) (spin 0) (spin τ) (spin s) → -(2 * mag a D h * y) ≤ cov3 (siteWeight a D h) (spin 0) (spin τ) (spin s) → -(2 * mag a D h * min x y) ≤ cov3 (siteWeight a D h) (spin 0) (spin τ) (spin s)
  refine r (by simpa using h1 0 τ s) (r ?_ ?_)
  --> ⊢ -(2 * mag a D h * corr a D h s) ≤ cov3 (siteWeight a D h) (spin 0) (spin τ) (spin s)
  · rw [cov3_comm23]
    --> ⊢ -(2 * mag a D h * corr a D h s) ≤ cov3 (siteWeight a D h) (spin 0) (spin s) (spin τ)
    simpa using h1 0 s τ
  --> ⊢ -(2 * mag a D h * corr a D h (s - τ)) ≤ cov3 (siteWeight a D h) (spin 0) (spin τ) (spin s)
  · rw [cov3_comm12, cov3_comm23]
    --> ⊢ -(2 * mag a D h * corr a D h (s - τ)) ≤ cov3 (siteWeight a D h) (spin τ) (spin s) (spin 0)
    exact h1 τ s 0

theorem Ferro.lin_nonneg (hD : Ferro a D) (h : ℝ) (τ τ' : ZMod N) : 0 ≤ lin a D h τ τ' := by
  have := hD.pos
  --> this : 0 < a
  rw [← even_abs (lin_neg a D)]
  --> ⊢ 0 ≤ lin a D |h| τ τ'
  refine mass_nonneg (by positivity) fun s => ?_
  --> s : ZMod N
  --> ⊢ 0 ≤ cov4 (siteWeight a D |h|) (spin 0) (spin τ) (spin s) (spin (s + τ')) - corr a D |h| τ * corr a D |h| τ'
  simpa [cov_spin] using (hD.isFerro |h|).cov4_ge (fun _ => by positivity) 0 τ s (s + τ')

theorem Ferro.lin_ge (hD : Ferro a D) (h : ℝ) (τ τ' : ZMod N) :
    let G := corr a D h
    a / 2 * ∑ s, (G s * G (s + τ' - τ) + G (s + τ') * G (s - τ) -
      2 * min (G τ * G τ') (min (G s * G (s + τ' - τ)) (G (s + τ') * G (s - τ)))) ≤ lin a D h τ τ' := by
  have := hD.pos
  --> this : 0 < a
  rw [← even_abs (lin_neg a D), ← even_abs (corr_neg a D)]
  --> ⊢ let G := corr a D |h|; … ≤ lin a D |h| τ τ'
  refine mass_mono (by positivity) fun s => ?_
  --> s : ZMod N
  --> ⊢ corr a D |h| s * corr a D |h| (s + τ' - τ) + corr a D |h| (s + τ') * corr a D |h| (s - τ) - 2 * min (corr a D |h| τ * corr a D |h| τ') (min (corr a D |h| s * corr a D |h| (s + τ' - τ)) (corr a D |h| (s + τ') * corr a D |h| (s - τ))) ≤ cov4 (siteWeight a D |h|) (spin 0) (spin τ) (spin s) (spin (s + τ')) - corr a D |h| τ * corr a D |h| τ'
  have h0 := (hD.isFerro |h|).cum4_ge (fun _ => by positivity) 0
  --> h0 : ∀ (j k l : ZMod N), -(2 * cov (siteWeight a D |h|) (spin 0) (spin j) * cov (siteWeight a D |h|) (spin k) (spin l)) ≤ cum4 (siteWeight a D |h|) (spin 0) (spin j) (spin k) (spin l)
  have h1 := h0 τ s (s + τ')
  --> h1 : -(2 * cov (siteWeight a D |h|) (spin 0) (spin τ) * cov (siteWeight a D |h|) (spin s) (spin (s + τ'))) ≤ cum4 (siteWeight a D |h|) (spin 0) (spin τ) (spin s) (spin (s + τ'))
  have h2 := h0 s τ (s + τ')
  --> h2 : -(2 * cov (siteWeight a D |h|) (spin 0) (spin s) * cov (siteWeight a D |h|) (spin τ) (spin (s + τ'))) ≤ cum4 (siteWeight a D |h|) (spin 0) (spin s) (spin τ) (spin (s + τ'))
  have h3 := h0 (s + τ') τ s
  --> h3 : -(2 * cov (siteWeight a D |h|) (spin 0) (spin (s + τ')) * cov (siteWeight a D |h|) (spin τ) (spin s)) ≤ cum4 (siteWeight a D |h|) (spin 0) (spin (s + τ')) (spin τ) (spin s)
  rw [cum4_comm23] at h2
  --> h2 : … ≤ cum4 (siteWeight a D |h|) (spin 0) (spin τ) (spin s) (spin (s + τ'))
  rw [cum4_comm23, cum4_comm34] at h3
  --> h3 : … ≤ cum4 (siteWeight a D |h|) (spin 0) (spin τ) (spin s) (spin (s + τ'))
  simp only [cum4, cov_spin, sub_zero, add_sub_cancel_left] at h1 h2 h3
  --> h1 : -(2 * corr a D |h| τ * corr a D |h| τ') ≤ cov4 (siteWeight a D |h|) (spin 0) (spin τ) (spin s) (spin (s + τ')) - corr a D |h| τ * corr a D |h| τ' - corr a D |h| s * corr a D |h| (s + τ' - τ) - corr a D |h| (s + τ') * corr a D |h| (s - τ)
  --> h2 : -(2 * corr a D |h| s * corr a D |h| (s + τ' - τ)) ≤ cov4 (siteWeight a D |h|) (spin 0) (spin τ) (spin s) (spin (s + τ')) - corr a D |h| τ * corr a D |h| τ' - corr a D |h| s * corr a D |h| (s + τ' - τ) - corr a D |h| (s + τ') * corr a D |h| (s - τ)
  --> h3 : -(2 * corr a D |h| (s + τ') * corr a D |h| (s - τ)) ≤ cov4 (siteWeight a D |h|) (spin 0) (spin τ) (spin s) (spin (s + τ')) - corr a D |h| τ * corr a D |h| τ' - corr a D |h| s * corr a D |h| (s + τ' - τ) - corr a D |h| (s + τ') * corr a D |h| (s - τ)
  rw [sub_le_comm, ← div_le_iff₀' two_pos]
  --> ⊢ (… - (… - corr a D |h| τ * corr a D |h| τ')) / 2 ≤ min (corr a D |h| τ * corr a D |h| τ') (min (corr a D |h| s * corr a D |h| (s + τ' - τ)) (corr a D |h| (s + τ') * corr a D |h| (s - τ)))
  exact le_min (by linarith) (le_min (by linarith) (by linarith))

/-- The effect of a Lipschitz perturbation on a Lipschitz observable. -/
theorem Ferro.avg_tilt_le (hD : Ferro a D) (h : ℝ) {t : ℝ} {F f : (ZMod N → Bool) → ℝ} (hF : Lip (fun _ => a * t) F)
    (hf : Lip (fun _ => a * t) f) :
    avg (fun σ => siteWeight a D h σ * Real.exp (F σ)) f ≤ avg (siteWeight a D h) f + 3 * susc a D 0 * t ^ 2 * (a * N) := by
  refine ((hD.isFerro h).avg_tilt_le hF hf (V := susc a D 0 * t ^ 2 * (a * N)) fun s => ?_).trans_eq (by ring)
  --> s : ℝ
  --> ⊢ cov (fun σ => siteWeight a D h σ * Real.exp (s * linear (fun x => a * t) σ)) (linear fun x => a * t) (linear fun x => a * t) ≤ susc a D 0 * t ^ 2 * (a * ↑N)
  have e : (fun σ => siteWeight a D h σ * Real.exp (s * linear (fun _ => a * t) σ)) = siteWeight a D (h + s * t) := by
    simp [siteWeight_tilt a D D h (h + s * t), action_eq, linear, ← Finset.mul_sum, mul_assoc, mul_left_comm a]
  --> e : (fun σ => siteWeight a D h σ * Real.exp (s * linear (fun x => a * t) σ)) = siteWeight a D (h + s * t)
  have := hD.pos
  --> this : 0 < a
  grw [e, cov_linear, ← hD.susc_le (h + s * t)]
  --> ⊢ ∑ i, ∑ j, a * t * (a * t) * cov (siteWeight a D (h + s * t)) (spin i) (spin j) ≤ susc a D (h + s * t) * t ^ 2 * (a * ↑N)
  simp only [cov_spin, ← Finset.mul_sum, sum_sub_right, sum_circle_const, susc]
  --> ⊢ a * t * (a * t) * (↑N * ∑ τ, corr a D (h + s * t) τ) ≤ (a * ∑ τ, corr a D (h + s * t) τ) * t ^ 2 * (a * ↑N)
  exact le_of_eq (by ring)

/-- Gaussian concentration. -/
theorem Ferro.avg_exp_le (hD : Ferro a D) (h : ℝ) {t : ℝ} {F : (ZMod N → Bool) → ℝ} (hF : Lip (fun _ => a * t) F) :
    avg (siteWeight a D h) (fun σ => Real.exp (F σ)) ≤
      Real.exp (avg (siteWeight a D h) F + 3 * susc a D 0 * t ^ 2 * (a * N)) :=
  ((weight_site hD.pos D h).avg_exp_le_tilt F).trans (Real.exp_le_exp.2 (hD.avg_tilt_le h hF hF))

end QSK.Chain
end

section -- Chain.MeanField
/-! Mean-field bounds: bounded susceptibility, exponential decay and uniform tails. -/

namespace QSK.Chain

open Problem Ising Filter Topology

variable {N : ℕ} [NeZero N] {a : ℝ} {D : ZMod N → ℝ} {B : ℕ → ℝ}

theorem le_add_of_deriv_le {f : ℝ → ℝ} {c : ℝ} (h : ∀ s ∈ Set.Icc 0 1, ∃ d, HasDerivAt f d s ∧ d ≤ c) : f 1 ≤ f 0 + c := by
  choose! d hd hc using h
  --> d : ℝ → ℝ;  hd : ∀ s ∈ Set.Icc 0 1, HasDerivAt f (d s) s;  hc : ∀ s ∈ Set.Icc 0 1, d s ≤ c
  obtain ⟨s, hs, e⟩ := exists_hasDerivAt_eq_slope f d one_pos (HasDerivAt.continuousOn hd)
    fun s hs => hd s (Set.Ioo_subset_Icc_self hs)
  --> s : ℝ;  hs : s ∈ Set.Ioo 0 1;  e : d s = (f 1 - f 0) / (1 - 0)
  linarith [hc s (Set.Ioo_subset_Icc_self hs)]

theorem riccati {f : ℝ → ℝ} {c : ℝ} (h0 : ∀ s ≥ 0, 0 < f s)
    (h : ∀ s ∈ Set.Icc 0 1, ∃ d, HasDerivAt f d s ∧ d ≤ f s * f s * c) : f 1 * (1 - f 0 * c) ≤ f 0 := by
  have := le_add_of_deriv_le (f := fun s => -(f s)⁻¹) (c := c) fun s hs => by
    --> s : ℝ;  hs : s ∈ Set.Icc 0 1  ⊢ ∃ d, HasDerivAt (fun s => -(f s)⁻¹) d s ∧ d ≤ c
    obtain ⟨d, hd, hc⟩ := h s hs
    --> d : ℝ;  hd : HasDerivAt f d s;  hc : d ≤ f s * f s * c
    refine ⟨_, (hd.inv (h0 s hs.1).ne').neg, ?_⟩
    --> ⊢ -(-d / f s ^ 2) ≤ c
    rwa [neg_div, neg_neg, div_le_iff₀' (pow_pos (h0 s hs.1) 2), sq]
  --> this : -(f 1)⁻¹ ≤ -(f 0)⁻¹ + c
  have h1 := h0 0 le_rfl
  --> h1 : 0 < f 0
  have h2 := h0 1 zero_le_one
  --> h2 : 0 < f 1
  field_simp at this
  --> this : -f 0 ≤ f 1 * (-1 + f 0 * c)
  linarith

theorem gronwall {f : ℝ → ℝ} {K c : ℝ} (hK : 0 ≤ K) (hc : 0 ≤ c)
    (h : ∀ s ∈ Set.Icc 0 1, ∃ d, HasDerivAt f d s ∧ d ≤ K * f s + c) : f 1 ≤ Real.exp K * (f 0 + c) := by
  have := le_add_of_deriv_le (f := fun s => Real.exp (s * -K) * f s) (c := c) fun s hs => by
    --> s : ℝ;  hs : s ∈ Set.Icc 0 1  ⊢ ∃ d, HasDerivAt (fun s => Real.exp (s * -K) * f s) d s ∧ d ≤ c
    obtain ⟨d, hd, h⟩ := h s hs
    --> d : ℝ;  hd : HasDerivAt f d s;  h : d ≤ K * f s + c
    refine ⟨_, (hasDerivAt_mul_const _).exp.mul hd, ?_⟩
    --> ⊢ Real.exp (s * -K) * -K * f s + Real.exp (s * -K) * d ≤ c
    grw [h]
    --> ⊢ Real.exp (s * -K) * -K * f s + Real.exp (s * -K) * (K * f s + c) ≤ c
    linarith [mul_le_of_le_one_left hc (Real.exp_le_one_iff.2 (mul_nonpos_of_nonneg_of_nonpos hs.1 (neg_nonpos.2 hK)))]
  --> this : Real.exp (1 * -K) * f 1 ≤ Real.exp (0 * -K) * f 0 + c
  simpa [Real.exp_neg, inv_mul_le_iff₀ K.exp_pos] using this

theorem Ferro.dot_lin_le (hD : Ferro a D) {ρ : ZMod N → ℝ} (hρ : ∀ τ, 0 ≤ ρ τ) (t : ZMod N) :
    dot a ρ (lin a D 0 · t) ≤ a ^ 2 * ∑ x, ∑ y, corr a D 0 x * corr a D 0 y *
      ((ρ (x + y + t) + ρ (x + y + -t)) / 2 - ρ (x + y) * corr a D 0 t) := by
  have ha := hD.pos
  --> ha : 0 < a
  let P (u v τ : ZMod N) := ∑ s, corr a D 0 (s + u) * corr a D 0 (s + v - τ)
  have e u v : ∑ τ, ρ τ * P u v τ = ∑ x, ∑ y, corr a D 0 x * corr a D 0 y * ρ (x + y + (v - u)) := by
    simp only [P, Finset.mul_sum]
    --> ⊢ ∑ x, ∑ i, ρ x * (corr a D 0 (i + u) * corr a D 0 (i + v - x)) = …
    refine Finset.sum_comm.trans (Fintype.sum_equiv (.addRight u) _ _ fun s =>
      Fintype.sum_equiv (.subRight (s + v)) _ _ fun τ => ?_)
    --> s τ : ZMod N
    --> ⊢ ρ τ * (corr a D 0 (s + u) * corr a D 0 (s + v - τ)) = corr a D 0 ((Equiv.addRight u) s) * corr a D 0 ((Equiv.subRight (s + v)) τ) * ρ ((Equiv.addRight u) s + (Equiv.subRight (s + v)) τ + (v - u))
    rw [mul_comm, ← corr_even a D 0 (_ - _), neg_sub]
    --> ⊢ corr a D 0 (s + u) * corr a D 0 (τ - (s + v)) * ρ τ = …
    exact congrArg (_ * ρ ·) (by simp; /-> ⊢ τ = s + u + (τ - (s + v)) + (v - u) -/ ring)
  refine (dot_mono ha.le hρ (D' := fun τ => (P 0 t τ + P t 0 τ - P 0 0 τ * corr a D 0 t * 2) * (a / 2))
    fun τ => ?_).trans_eq ?_
  --> τ : ZMod N  ⊢ lin a D 0 τ t ≤ (P 0 t τ + P t 0 τ - P 0 0 τ * corr a D 0 t * 2) * (a / 2)
  · rw [mul_comm]
    --> ⊢ lin a D 0 τ t ≤ a / 2 * (P 0 t τ + P t 0 τ - P 0 0 τ * corr a D 0 t * 2)
    simp only [P, Finset.sum_mul, ← Finset.sum_add_distrib, ← Finset.sum_sub_distrib, add_zero]
    --> ⊢ lin a D 0 τ t ≤ a / 2 * ∑ x, (corr a D 0 x * corr a D 0 (x + t - τ) + corr a D 0 (x + t) * corr a D 0 (x - τ) - corr a D 0 x * corr a D 0 (x - τ) * corr a D 0 t * 2)
    refine mass_mono (by positivity) fun s => ?_
    --> s : ZMod N
    --> ⊢ cov4 (siteWeight a D 0) (spin 0) (spin τ) (spin s) (spin (s + t)) - corr a D 0 τ * corr a D 0 t ≤ corr a D 0 s * corr a D 0 (s + t - τ) + corr a D 0 (s + t) * corr a D 0 (s - τ) - corr a D 0 s * corr a D 0 (s - τ) * corr a D 0 t * 2
    have := IsFerro.cum4_le (by simpa [Pi.zero_def] using hD.isFerro 0) s 0 τ (s + t)
    --> this : cum4 (siteWeight a D 0) (spin s) (spin 0) (spin τ) (spin (s + t)) ≤ -(2 * cov (siteWeight a D 0) (spin s) (spin 0) * cov (siteWeight a D 0) (spin s) (spin τ) * cov (siteWeight a D 0) (spin s) (spin (s + t)))
    rw [cum4_comm12, cum4_comm23, cov_comm _ _ (spin 0), cov_comm _ _ (spin τ)] at this
    --> this : cum4 (siteWeight a D 0) (spin 0) (spin τ) (spin s) (spin (s + t)) ≤ -(2 * cov (siteWeight a D 0) (spin 0) (spin s) * cov (siteWeight a D 0) (spin τ) (spin s) * …)
    simp only [cum4, cov_spin, sub_zero, add_sub_cancel_left] at this
    --> this : cov4 (siteWeight a D 0) (spin 0) (spin τ) (spin s) (spin (s + t)) - corr a D 0 τ * corr a D 0 t - corr a D 0 s * corr a D 0 (s + t - τ) - corr a D 0 (s + t) * corr a D 0 (s - τ) ≤ -(2 * corr a D 0 s * corr a D 0 (s - τ) * corr a D 0 t)
    linarith
  --> ⊢ (dot a ρ fun τ => (P 0 t τ + P t 0 τ - P 0 0 τ * corr a D 0 t * 2) * (a / 2)) = …
  · simp only [dot, ← mul_assoc, ← Finset.sum_mul, mul_sub, mul_add, Finset.sum_sub_distrib, Finset.sum_add_distrib, e,
      sub_zero, zero_sub, add_zero, ← mul_div_assoc, ← Finset.sum_div]
    ring

theorem Ferro.smul (hD : Ferro a D) {s : ℝ} (hs : 0 ≤ s) : Ferro a (s • D) :=
  ⟨hD.pos, hD.le_one, fun τ => mul_nonneg hs (hD.nonneg τ)⟩

/-- The differential inequality `G' ≤ G ∗ D ∗ G - ⟨D, G⟩ G ∗ G`, tested against `ρ`. -/
theorem Ferro.deriv_le (hD : Ferro a D) {ρ : ZMod N → ℝ} (hρ : ∀ τ, 0 ≤ ρ τ) {s c : ℝ} (hs : 0 ≤ s) {n : ℕ}
    (f g e : Fin n → ZMod N → ℝ)
    (hb : ∀ x y t, (ρ (x + y + t) + ρ (x + y + -t)) / 2 - ρ (x + y) * corr a (s • D) 0 t ≤ ∑ k, f k x * g k y * e k t)
    (hc : ∑ k, dot a (f k) (corr a (s • D) 0) * dot a (g k) (corr a (s • D) 0) * dot a (e k) D ≤ c) :
    ∃ d, HasDerivAt (fun s : ℝ => dot a ρ (corr a (s • D) 0)) d s ∧ d ≤ c := by
  have ha := hD.pos
  --> ha : 0 < a
  refine ⟨_, (HasDerivAt.fun_sum fun τ _ => (curve_corr (Ds := (· • D)) ha (fun τ => hasDerivAt_mul_const (D τ))
    (hasDerivAt_const s 0) τ).const_mul _).const_mul a, le_trans ?_ hc⟩
  --> ⊢ a * ∑ i, ρ i * ((0 + mass a D * mag a (s • D) 0) * dcorr a (s • D) 0 i + dot a (lin a (s • D) 0 i) D) ≤ ∑ k, dot a (f k) (corr a (s • D) 0) * dot a (g k) (corr a (s • D) 0) * dot a (e k) D
  have hG := (hD.smul hs).corr_nonneg 0
  --> hG : ∀ (τ : ZMod N), 0 ≤ corr a (s • D) 0 τ
  refine le_trans (le_of_eq ?_) ((dot_mono ha.le hD.nonneg fun t => ((hD.smul hs).dot_lin_le hρ t).trans <|
    mass_mono (sq_nonneg a) fun x => Finset.sum_le_sum fun y _ =>
      mul_le_mul_of_nonneg_left (hb x y t) (mul_nonneg (hG x) (hG y))).trans_eq ?_)
  --> ⊢ … = dot a D fun t => dot a ρ fun x => lin a (s • D) 0 x t
  · simp only [mag_zero, mul_zero, zero_add, zero_mul, dot, Finset.mul_sum]
    --> ⊢ ∑ x, ∑ i, a * (ρ x * (a * (lin a (s • D) 0 x i * D i))) = ∑ x, ∑ i, a * (D x * (a * (ρ i * lin a (s • D) 0 i x)))
    exact Finset.sum_comm.trans (Finset.sum_congr rfl fun _ _ => Finset.sum_congr rfl fun _ _ => by ring)
  --> ⊢ (dot a D fun t => mass (a ^ 2) fun x => ∑ i, corr a (s • D) 0 x * corr a (s • D) 0 i * ∑ k, f k x * g k i * e k t) = …
  · simp only [mass, dot, Finset.mul_sum, Finset.sum_mul]
    --> ⊢ ∑ x, ∑ x_1, ∑ x_2, ∑ i, a * (D x * (a ^ 2 * (corr a (s • D) 0 x_1 * corr a (s • D) 0 x_2 * (f i x_1 * g i x_2 * e i x)))) = ∑ x, ∑ x_1, ∑ x_2, ∑ i, a * (f x i * corr a (s • D) 0 i) * (a * (g x x_2 * corr a (s • D) 0 x_2)) * (a * (e x x_1 * D x_1))
    refine .symm (Finset.sum_comm.trans (Finset.sum_congr rfl fun t _ => Finset.sum_comm_cycle.trans
      (Finset.sum_congr rfl fun x _ => Finset.sum_comm.trans ?_)))
    --> t : ZMod N;  x✝¹ : t ∈ Finset.univ;  x : ZMod N;  x✝ : x ∈ Finset.univ
    --> ⊢ ∑ y, ∑ x_1, a * (f x_1 x * corr a (s • D) 0 x) * (a * (g x_1 y * corr a (s • D) 0 y)) * (a * (e x_1 t * D t)) = ∑ x_1, ∑ i, a * (D t * (a ^ 2 * (corr a (s • D) 0 x * corr a (s • D) 0 x_1 * (f i x * g i x_1 * e i t))))
    exact Finset.sum_congr rfl fun _ _ => Finset.sum_congr rfl fun _ _ => by ring

theorem mul_le_of_le {x y c d : ℝ} (hx : 0 ≤ x) (hy : x ≤ y) (hd : 0 ≤ d) (h : y * c ≤ d) : x * c ≤ d := by
  rcases le_total c 0 with hc | hc
  --> hc : c ≤ 0
  · exact (mul_nonpos_of_nonneg_of_nonpos hx hc).trans hd
  --> hc : 0 ≤ c
  · exact (mul_le_mul_of_nonneg_right hy hc).trans h

/-- The mean-field bound, with a submultiplicative weight. -/
theorem Ferro.meanField (hD : Ferro a D) (h : ℝ) {ρ : ZMod N → ℝ} (h0 : ∀ τ, 0 < ρ τ) (he : ∀ τ, ρ (-τ) = ρ τ)
    (hρ : ∀ τ τ', ρ (τ + τ') ≤ ρ τ * ρ τ') :
    dot a ρ (corr a D h) * (1 - dot a ρ (corr a 0 0) * dot a ρ D) ≤ dot a ρ (corr a 0 0) := by
  have h1 τ := (h0 τ).le
  --> h1 : ∀ (τ : ZMod N), 0 ≤ ρ τ
  refine mul_le_of_le (hD.dot_corr_pos h h0).le (dot_mono hD.pos.le h1 (hD.corr_le h)) (hD.zero.dot_corr_pos 0 h0).le ?_
  --> ⊢ dot a ρ (corr a D 0) * (1 - dot a ρ (corr a 0 0) * dot a ρ D) ≤ dot a ρ (corr a 0 0)
  have := riccati (c := dot a ρ D) (fun s hs => (hD.smul hs).dot_corr_pos 0 h0) fun s hs =>
    hD.deriv_le h1 hs.1 ![ρ] ![ρ] ![ρ] (fun x y t => by
      --> s : ℝ;  hs : s ∈ Set.Icc 0 1;  x y t : ZMod N
      --> ⊢ (ρ (x + y + t) + ρ (x + y + -t)) / 2 - ρ (x + y) * corr a (s • D) 0 t ≤ ∑ k, ![ρ] k x * ![ρ] k y * ![ρ] k t
      have := h1 t
      --> this : 0 ≤ ρ t
      grw [← mul_nonneg (h1 _) ((hD.smul hs.1).corr_nonneg 0 t), hρ _ t, hρ _ (-t), he, hρ x y]
      --> ⊢ (ρ x * ρ y * ρ t + ρ x * ρ y * ρ t) / 2 - 0 ≤ ∑ k, ![ρ] k x * ![ρ] k y * ![ρ] k t
      simp) (by simp)
  --> this : dot a ρ (corr a (1 • D) 0) * (1 - dot a ρ (corr a (0 • D) 0) * dot a ρ D) ≤ dot a ρ (corr a (0 • D) 0)
  simpa only [one_smul, zero_smul] using this

/-- The tail of `G` is controlled by that of `D`. Take `ρ = min (cdist τ) R`, say. -/
theorem Ferro.tail_le (hD : Ferro a D) (h : ℝ) {ρ : ZMod N → ℝ} (h0 : ∀ τ, 0 ≤ ρ τ) (he : ∀ τ, ρ (-τ) = ρ τ)
    (hρ : ∀ τ τ', ρ (τ + τ') ≤ ρ τ + ρ τ') :
    dot a ρ (corr a D h) ≤
      Real.exp (2 * mass a D * susc a D 0) * (dot a ρ (corr a 0 0) + susc a D 0 ^ 2 * dot a ρ D) := by
  have ha := hD.pos.le
  --> ha : 0 ≤ a
  have h1 := mass_nonneg ha hD.nonneg
  --> h1 : 0 ≤ mass a D
  have h2 := dot_nonneg ha h0 hD.nonneg
  --> h2 : 0 ≤ dot a ρ D
  have h3 := hD.susc_pos 0
  --> h3 : 0 < susc a D 0
  refine (dot_mono ha h0 (hD.corr_le h)).trans ?_
  --> ⊢ dot a ρ (corr a D 0) ≤ …
  have := gronwall (K := 2 * mass a D * susc a D 0) (c := susc a D 0 ^ 2 * dot a ρ D) (by positivity) (by positivity)
    fun s hs => hD.deriv_le h0 hs.1 ![ρ, fun _ => 1, fun _ => 1] ![fun _ => 1, ρ, fun _ => 1] ![fun _ => 1, fun _ => 1, ρ]
      (fun x y t => by
        --> s : ℝ;  hs : s ∈ Set.Icc 0 1;  x y t : ZMod N
        --> ⊢ (ρ (x + y + t) + ρ (x + y + -t)) / 2 - ρ (x + y) * corr a (s • D) 0 t ≤ ∑ k, ![ρ, fun x => 1, fun x => 1] k x * ![fun x => 1, ρ, fun x => 1] k y * ![fun x => 1, fun x => 1, ρ] k t
        grw [← mul_nonneg (h0 _) ((hD.smul hs.1).corr_nonneg 0 t), hρ _ t, hρ _ (-t), he, hρ x y]
        --> ⊢ (ρ x + ρ y + ρ t + (ρ x + ρ y + ρ t)) / 2 - 0 ≤ …
        simp [Fin.sum_univ_three]) <| by
      --> s : ℝ;  hs : s ∈ Set.Icc 0 1
      --> ⊢ ∑ k, dot a (![ρ, fun x => 1, fun x => 1] k) (corr a (s • D) 0) * dot a (![fun x => 1, ρ, fun x => 1] k) (corr a (s • D) 0) * dot a (![fun x => 1, fun x => 1, ρ] k) D ≤ 2 * mass a D * susc a D 0 * dot a ρ (corr a (s • D) 0) + susc a D 0 ^ 2 * dot a ρ D
      have h4 := dot_nonneg ha h0 ((hD.smul hs.1).corr_nonneg 0)
      --> h4 : 0 ≤ dot a ρ (corr a (s • D) 0)
      have h5 := mass_nonneg ha ((hD.smul hs.1).corr_nonneg 0)
      --> h5 : 0 ≤ mass a (corr a (s • D) 0)
      have h6 : _ ≤ susc a D 0 := mass_mono ha ((hD.smul hs.1).corr_mono fun τ => mul_le_of_le_one_left (hD.nonneg τ) hs.2)
      --> h6 : mass a (corr a (s • D) 0) ≤ susc a D 0
      grw [← h6]
      --> ⊢ … ≤ 2 * mass a D * mass a (corr a (s • D) 0) * dot a ρ (corr a (s • D) 0) + mass a (corr a (s • D) 0) ^ 2 * dot a ρ D
      simp only [Fin.sum_univ_three, Matrix.cons_val, dot_one]
      --> ⊢ dot a ρ (corr a (s • D) 0) * mass a (corr a (s • D) 0) * mass a D + mass a (corr a (s • D) 0) * dot a ρ (corr a (s • D) 0) * mass a D + mass a (corr a (s • D) 0) * mass a (corr a (s • D) 0) * dot a ρ D ≤ …
      linarith
  --> this : dot a ρ (corr a (1 • D) 0) ≤ Real.exp (2 * mass a D * susc a D 0) * (dot a ρ (corr a (0 • D) 0) + susc a D 0 ^ 2 * dot a ρ D)
  simpa only [one_smul, zero_smul] using this

/-! ### Wrapped kernels -/

theorem wrap_nonneg (h0 : ∀ n, 0 ≤ B n) {N : ℕ} (τ : ZMod N) : 0 ≤ wrap N B τ :=
  tsum_nonneg fun _ => add_nonneg (h0 _) (h0 _)

theorem le_wrap (h0 : ∀ n, 0 ≤ B n) (hs : Summable B) (n : ℕ) : B n ≤ wrap N B n := by
  refine le_trans ?_ (le_hasSum (hasSum_wrap hs _) (n / N) fun _ _ => add_nonneg (h0 _) (h0 _))
  --> ⊢ B n ≤ B (n / N * N + (↑n).val) + B (n / N * N + (N - (↑n).val))
  simp [Nat.div_add_mod', h0]

theorem dot_wrap_le (ha : 0 ≤ a) (h0 : ∀ n, 0 ≤ B n) (hs : Summable B) {f : ℕ → ℝ} (hf : Monotone f)
    (hs' : Summable fun n => f n * B n) :
    dot a (fun τ => f (cdist τ)) (wrap N B) ≤ lineMass a fun n => f n * B n := by
  rw [← mass_wrap (N := N) hs']
  --> ⊢ dot a (fun τ => f (cdist τ)) (wrap N B) ≤ mass a (wrap N fun n => f n * B n)
  refine mass_mono ha fun τ => hasSum_le (fun j => ?_) ((hasSum_wrap hs τ).mul_left _) (hasSum_wrap hs' τ)
  --> τ : ZMod N;  j : ℕ
  --> ⊢ (fun τ => f (cdist τ)) τ * (B (j * N + τ.val) + B (j * N + (N - τ.val))) ≤ f (j * N + τ.val) * B (j * N + τ.val) + f (j * N + (N - τ.val)) * B (j * N + (N - τ.val))
  simp only [mul_add, cdist]
  --> ⊢ f (min τ.val (N - τ.val)) * B (j * N + τ.val) + f (min τ.val (N - τ.val)) * B (j * N + (N - τ.val)) ≤ …
  refine add_le_add ?_ ?_ <;> exact mul_le_mul_of_nonneg_right (hf (by omega)) (h0 _)

theorem lineMass_pow (a : ℝ) {x : ℝ} (h0 : 0 ≤ x) (h1 : x < 1) : lineMass a (x ^ ·) = a * (1 + x) / (1 - x) := by
  have := sub_pos.2 h1
  --> this : 0 < 1 - x
  rw [lineMass, tsum_geometric_of_lt_one h0 h1]
  --> ⊢ a * (2 * (1 - x)⁻¹ - x ^ 0) = a * (1 + x) / (1 - x)
  field_simp
  --> ⊢ a * (2 - (1 - x)) = a * (1 + x)
  ring

theorem dot_bare_le (ha : 0 < a) (ha1 : a ≤ 1) {f : ℕ → ℝ} (h0 : ∀ n, 0 ≤ f n) (hf : Monotone f)
    (hs : Summable fun n => f n * rate a ^ n) :
    dot a (fun τ : ZMod N => f (cdist τ)) (corr a 0 0) ≤ lineMass a fun n => f n * rate a ^ n := by
  have hr := (rate_mem ⟨ha.le, ha1⟩).1
  --> hr : 0 ≤ rate a
  have hg := summable_geometric_of_lt_one hr (rate_lt_one ha)
  --> hg : Summable fun n => rate a ^ n
  refine (dot_mono ha.le (fun _ => h0 _) fun τ => ?_).trans (dot_wrap_le ha.le (pow_nonneg hr) hg hf hs)
  --> τ : ZMod N  ⊢ corr a 0 0 τ ≤ wrap N (HPow.hPow (rate a)) τ
  refine le_trans ?_ (le_hasSum (hasSum_wrap hg _) 0 fun _ _ => by positivity)
  --> ⊢ corr a 0 0 τ ≤ rate a ^ (0 * N + τ.val) + rate a ^ (0 * N + (N - τ.val))
  simp only [corr_bare ha, zero_mul, zero_add]
  --> ⊢ mode (rate a) τ / (1 + rate a ^ N) ≤ rate a ^ τ.val + rate a ^ (N - τ.val)
  exact div_le_self (mode_nonneg hr τ) (le_add_of_nonneg_right (by positivity))

theorem susc_bare_le (ha : 0 < a) (ha1 : a ≤ 1) : susc a (0 : ZMod N → ℝ) 0 ≤ 1 := by
  have hr := (rate_mem ⟨ha.le, ha1⟩).1
  --> hr : 0 ≤ rate a
  have := dot_bare_le (N := N) ha ha1 (fun _ => zero_le_one) monotone_const
    ((summable_geometric_of_lt_one hr (rate_lt_one ha)).mul_left 1)
  --> this : dot a (fun τ => 1) (corr a 0 0) ≤ lineMass a fun n => 1 * rate a ^ n
  simp only [dot_one, one_mul, lineMass_pow a hr (rate_lt_one ha)] at this
  --> this : mass a (corr a 0 0) ≤ a * (1 + rate a) / (1 - rate a)
  refine this.trans ((div_le_one (sub_pos.2 (rate_lt_one ha))).2 (le_of_eq ?_))
  --> ⊢ a * (1 + rate a) = 1 - rate a
  unfold rate
  --> ⊢ a * (1 + (1 - a) / (1 + a)) = 1 - (1 - a) / (1 + a)
  field_simp
  --> ⊢ a * (1 + a + (1 - a)) = 1 + a - (1 - a)
  ring

/-- No phase transition up to mass `1`. -/
theorem Ferro.susc_mul_le (hD : Ferro a D) (h : ℝ) : susc a D h * (1 - mass a D + dot a (corr a 0 0) D) ≤ 1 := by
  refine mul_le_of_le (hD.susc_pos h).le (hD.susc_le h) zero_le_one ?_
  --> ⊢ susc a D 0 * (1 - mass a D + dot a (corr a 0 0) D) ≤ 1
  have := riccati (c := mass a D - dot a (corr a 0 0) D) (fun s hs => (hD.smul hs).dot_corr_pos 0 fun _ => one_pos)
    fun s hs => hD.deriv_le (fun _ => zero_le_one) hs.1 ![fun _ => 1] ![fun _ => 1] ![(1 - corr a 0 0 ·)]
      (fun x y t => by simpa [-tsub_le_iff_right, sub_le_sub_iff_left] using hD.zero.corr_mono (hD.smul hs.1).nonneg t)
      (by simp [dot, mass, sub_mul, mul_sub])
  --> this : dot a (fun x => 1) (corr a (1 • D) 0) * (1 - dot a (fun x => 1) (corr a (0 • D) 0) * (mass a D - dot a (corr a 0 0) D)) ≤ dot a (fun x => 1) (corr a (0 • D) 0)
  simp only [one_smul, zero_smul, dot_one, mass, ← susc.eq_def] at this ⊢
  --> this : susc a D 0 * (1 - susc a 0 0 * (a * ∑ τ, D τ - dot a (corr a 0 0) D)) ≤ susc a 0 0
  --> ⊢ susc a D 0 * (1 - a * ∑ τ, D τ + dot a (corr a 0 0) D) ≤ 1
  refine le_of_mul_le_mul_left ?_ (hD.zero.susc_pos 0)
  --> ⊢ susc a 0 0 * (susc a D 0 * (1 - a * ∑ τ, D τ + dot a (corr a 0 0) D)) ≤ susc a 0 0 * 1
  linarith [mul_le_of_le_one_left (hD.susc_pos 0).le (susc_bare_le (N := N) hD.pos hD.le_one)]

theorem Bath.ferro (hB : Bath a B) (N : ℕ) : Ferro a (wrap N B) :=
  ⟨hB.pos, hB.lt_one.le, wrap_nonneg hB.nonneg⟩

/-- Exponential decay, uniformly in `N` and `h`. -/
theorem Bath.decay (hB : Bath a B) {y : ℝ} (hy : 1 ≤ y) (hr : y * rate a < 1) (hs : Summable fun n => y ^ n * B n)
    (h : ℝ) :
    let χ := a * (1 + y * rate a) / (1 - y * rate a)
    dot a (y ^ cdist ·) (corr a (wrap N B) h) * (1 - χ * lineMass a fun n => y ^ n * B n) ≤ χ := by
  intro χ
  --> χ : ℝ
  --> ⊢ dot a (fun x => y ^ cdist x) (corr a (wrap N B) h) * (1 - χ * lineMass a fun n => y ^ n * B n) ≤ χ
  have ha := hB.pos
  --> ha : 0 < a
  have hr := rate_pos ha.le hB.lt_one
  --> hr : 0 < rate a
  have hD := hB.ferro N
  --> hD : Ferro a (wrap N B)
  have h0 (τ : ZMod N) : 0 < y ^ cdist τ := by positivity
  have h1 := dot_bare_le (N := N) ha hD.le_one (fun _ => by positivity) (pow_right_mono₀ hy)
  --> h1 : (Summable fun n => y ^ n * rate a ^ n) → dot a (fun τ => y ^ cdist τ) (corr a 0 0) ≤ lineMass a fun n => y ^ n * rate a ^ n
  simp only [← mul_pow] at h1
  --> h1 : (Summable fun n => (y * rate a) ^ n) → … ≤ lineMass a fun n => (y * rate a) ^ n
  have h1 : _ ≤ χ := (h1 (summable_geometric_of_lt_one (by positivity) ‹_›)).trans_eq (lineMass_pow a (by positivity) ‹_›)
  --> h1 : dot a (fun τ => y ^ cdist τ) (corr a 0 0) ≤ χ
  have := hD.dot_corr_pos h h0
  --> this : 0 < dot a (fun τ => y ^ cdist τ) (corr a (wrap N B) h)
  have := (hD.zero.dot_corr_pos 0 h0).trans_le h1
  --> this : 0 < χ
  have := dot_nonneg ha.le (h0 · |>.le) hD.nonneg
  --> this : 0 ≤ dot a (fun x => y ^ cdist x) (wrap N B)
  grw [← dot_wrap_le (N := N) ha.le hB.nonneg hB.summable (pow_right_mono₀ hy) hs, ← h1]
  --> ⊢ … * (1 - dot a (fun τ => y ^ cdist τ) (corr a 0 0) * dot a (fun τ => y ^ cdist τ) (wrap N B)) ≤ dot a (fun τ => y ^ cdist τ) (corr a 0 0)
  exact hD.meanField h h0 (fun _ => by rw [cdist_neg]) fun τ τ' => pow_add y _ _ ▸ pow_le_pow_right₀ hy (cdist_add_le τ τ')

theorem Bath.susc_bdd (hB : Bath a B) : ∃ C, ∀ (N : ℕ) [NeZero N] (h : ℝ), susc a (wrap N B) h ≤ C := by
  have ha := hB.pos
  --> ha : 0 < a
  have hr := rate_pos ha.le hB.lt_one
  --> hr : 0 < rate a
  obtain ⟨n, hn⟩ : ∃ n, 0 < 1 - lineMass a B + a * (rate a ^ n / 2 * B n) := by
    by_cases h : ∃ n, 0 < B n
    --> h : ∃ n, 0 < B n
    · have := sub_nonneg.2 hB.mass_le
      --> this : 0 ≤ 1 - lineMass a B
      exact h.imp fun n hn => by positivity
    --> h : ¬∃ n, 0 < B n
    · have (n : ℕ) : B n = 0 := le_antisymm (not_lt.1 fun hn => h ⟨n, hn⟩) (hB.nonneg n)
      simp [lineMass, this]
  refine ⟨1 / _, fun N _ h => (le_div_iff₀ hn).2 (le_trans ?_ ((hB.ferro N).susc_mul_le h))⟩
  --> N : ℕ;  x✝ : NeZero N;  h : ℝ
  --> ⊢ susc a (wrap N B) h * (1 - lineMass a B + a * (rate a ^ n / 2 * B n)) ≤ susc a (wrap N B) h * (1 - mass a (wrap N B) + dot a (corr a 0 0) (wrap N B))
  have hD := hB.ferro N
  --> hD : Ferro a (wrap N B)
  have := hD.susc_pos h
  --> this : 0 < susc a (wrap N B) h
  rw [mass_wrap hB.summable, dot]
  --> ⊢ … ≤ susc a (wrap N B) h * (1 - lineMass a B + a * ∑ τ, corr a 0 0 τ * wrap N B τ)
  gcongr
  --> ⊢ rate a ^ n / 2 * B n ≤ ∑ τ, corr a 0 0 τ * wrap N B τ
  refine le_trans (mul_le_mul ?_ (le_wrap hB.nonneg hB.summable n) (hB.nonneg n) (hD.zero.corr_nonneg 0 n))
    (Finset.single_le_sum (fun τ _ => mul_nonneg (hD.zero.corr_nonneg 0 τ) (hD.nonneg τ)) (Finset.mem_univ (n : ZMod N)))
  --> ⊢ rate a ^ n / 2 ≤ corr a 0 0 ↑n
  have h1 := (rate_lt_one ha).le
  --> h1 : rate a ≤ 1
  rw [corr_bare ha, mode, ZMod.val_natCast]
  --> ⊢ rate a ^ n / 2 ≤ (rate a ^ (n % N) + rate a ^ (N - n % N)) / (1 + rate a ^ N)
  gcongr
  --> ⊢ rate a ^ n ≤ rate a ^ (n % N) + rate a ^ (N - n % N)
  · exact le_add_of_le_of_nonneg (pow_le_pow_of_le_one hr.le h1 (n.mod_le N)) (by positivity)
  --> ⊢ 1 + rate a ^ N ≤ 2
  · linarith [pow_le_one₀ hr.le h1 (n := N)]

theorem tendsto_lineMass_min (a : ℝ) (hs : Summable B) : (∀ R : ℕ, Summable fun n : ℕ => min (n / R : ℝ) 1 * B n) ∧
    Tendsto (fun R : ℕ => lineMass a fun n => min (n / R : ℝ) 1 * B n) atTop (𝓝 0) := by
  have h (R n : ℕ) : ‖min (n / R : ℝ) 1 * B n‖ ≤ ‖B n‖ := by
    grw [norm_mul, Real.norm_of_nonneg (by positivity), min_le_right, one_mul]
  refine ⟨fun R => hs.abs.of_norm_bounded (h R), ?_⟩
  --> ⊢ Tendsto (fun R => lineMass a fun n => min (↑n / ↑R) 1 * B n) atTop (𝓝 0)
  simpa [lineMass] using ((tendsto_tsum_of_dominated_convergence hs.abs (fun n : ℕ =>
    ((tendsto_const_div_atTop_nhds_zero_nat (n : ℝ)).min tendsto_const_nhds).mul_const (B n))
    (.of_forall h)).const_mul 2).const_mul a

theorem Bath.tail (hB : Bath a B) {ε : ℝ} (hε : 0 < ε) :
    ∃ R : ℕ, ∀ (N : ℕ) [NeZero N] (h : ℝ), ∑ τ with R ≤ cdist τ, corr a (wrap N B) h τ ≤ ε := by
  have ha := hB.pos
  --> ha : 0 < a
  obtain ⟨C, hC⟩ := hB.susc_bdd
  --> C : ℝ;  hC : ∀ (N : ℕ) [inst : NeZero N] (h : ℝ), susc a (wrap N B) h ≤ C
  obtain ⟨s1, t1⟩ := tendsto_lineMass_min a (summable_geometric_of_lt_one (rate_pos ha.le hB.lt_one).le (rate_lt_one ha))
  --> s1 : ∀ (R : ℕ), Summable fun n => min (↑n / ↑R) 1 * rate a ^ n
  --> t1 : Tendsto (fun R => lineMass a fun n => min (↑n / ↑R) 1 * rate a ^ n) atTop (𝓝 0)
  obtain ⟨s2, t2⟩ := tendsto_lineMass_min a hB.summable
  --> s2 : ∀ (R : ℕ), Summable fun n => min (↑n / ↑R) 1 * B n
  --> t2 : Tendsto (fun R => lineMass a fun n => min (↑n / ↑R) 1 * B n) atTop (𝓝 0)
  obtain ⟨R, hR, h0⟩ := ((((t1.add (t2.const_mul (C ^ 2))).const_mul (Real.exp (2 * 1 * C))).eventually_le_const
    (u := a * ε) (by simpa using mul_pos ha hε)).and (eventually_gt_atTop 0)).exists
  --> R : ℕ
  --> hR : Real.exp (2 * 1 * C) * ((lineMass a fun n => min (↑n / ↑R) 1 * rate a ^ n) + C ^ 2 * lineMass a fun n => min (↑n / ↑R) 1 * B n) ≤ a * ε
  --> h0 : 0 < R
  refine ⟨R, fun N _ h => le_of_mul_le_mul_left (le_trans ?_ hR) ha⟩
  --> N : ℕ;  x✝ : NeZero N;  h : ℝ
  --> ⊢ a * … ≤ Real.exp (2 * 1 * C) * ((lineMass a fun n => min (↑n / ↑R) 1 * rate a ^ n) + C ^ 2 * lineMass a fun n => min (↑n / ↑R) 1 * B n)
  have hD := hB.ferro N
  --> hD : Ferro a (wrap N B)
  have f0 (n : ℕ) : 0 ≤ min (n / R : ℝ) 1 := by positivity
  have fm : Monotone fun n : ℕ => min (n / R : ℝ) 1 := fun _ _ _ => by dsimp only; /-> x✝ : x✝² ≤ x✝¹  ⊢ min (↑x✝² / ↑R) 1 ≤ min (↑x✝¹ / ↑R) 1 -/ gcongr
  refine le_trans ?_ ((hD.tail_le h (fun τ => f0 (cdist τ)) (fun _ => by rw [cdist_neg]) fun τ τ' =>
    (fm (cdist_add_le τ τ')).trans ?_).trans ?_)
  --> ⊢ … ≤ dot a (fun τ => min (↑(cdist τ) / ↑R) 1) (corr a (wrap N B) h)
  · rw [Finset.sum_filter]
    --> ⊢ (a * ∑ a_1, if R ≤ cdist a_1 then corr a (wrap N B) h a_1 else 0) ≤ …
    refine mass_mono ha.le fun τ => ?_
    --> τ : ZMod N
    --> ⊢ (if R ≤ cdist τ then corr a (wrap N B) h τ else 0) ≤ (fun τ => min (↑(cdist τ) / ↑R) 1) τ * corr a (wrap N B) h τ
    split_ifs with hτ
    --> hτ : R ≤ cdist τ
    --> ⊢ corr a (wrap N B) h τ ≤ (fun τ => min (↑(cdist τ) / ↑R) 1) τ * corr a (wrap N B) h τ
    · exact le_mul_of_one_le_left (hD.corr_nonneg h τ) (le_min ((one_le_div (by positivity)).2 (mod_cast hτ)) le_rfl)
    --> hτ : ¬R ≤ cdist τ  ⊢ 0 ≤ (fun τ => min (↑(cdist τ) / ↑R) 1) τ * corr a (wrap N B) h τ
    · exact mul_nonneg (f0 _) (hD.corr_nonneg h τ)
  --> τ τ' : ZMod N
  --> ⊢ (fun n => min (↑n / ↑R) 1) (cdist τ + cdist τ') ≤ min (↑(cdist τ) / ↑R) 1 + min (↑(cdist τ') / ↑R) 1
  · simp only [Nat.cast_add, add_div, ← min_add_add_left, ← min_add_add_right]
    --> ⊢ min (↑(cdist τ) / ↑R + ↑(cdist τ') / ↑R) 1 ≤ min (min (↑(cdist τ) / ↑R + ↑(cdist τ') / ↑R) (1 + ↑(cdist τ') / ↑R)) (min (↑(cdist τ) / ↑R + 1) (1 + 1))
    have (n : ℕ) : 0 ≤ (n / R : ℝ) := by positivity
    simp [this]
  --> ⊢ Real.exp (2 * mass a (wrap N B) * susc a (wrap N B) 0) * (dot a (fun τ => min (↑(cdist τ) / ↑R) 1) (corr a 0 0) + susc a (wrap N B) 0 ^ 2 * dot a (fun τ => min (↑(cdist τ) / ↑R) 1) (wrap N B)) ≤ …
  · have := dot_nonneg ha.le (fun τ => f0 (cdist τ)) hD.nonneg
    --> this : 0 ≤ dot a (fun τ => min (↑(cdist τ) / ↑R) 1) (wrap N B)
    have := dot_nonneg ha.le (fun τ => f0 (cdist τ)) (hD.zero.corr_nonneg 0)
    --> this : 0 ≤ dot a (fun τ => min (↑(cdist τ) / ↑R) 1) (corr a 0 0)
    have := hD.susc_pos 0
    --> this : 0 < susc a (wrap N B) 0
    have := hC N 0
    --> this : susc a (wrap N B) 0 ≤ C
    gcongr
    --> ⊢ mass a (wrap N B) ≤ 1
    · exact (mass_wrap hB.summable).trans_le hB.mass_le
    --> ⊢ dot a (fun τ => min (↑(cdist τ) / ↑R) 1) (corr a 0 0) ≤ lineMass a fun n => min (↑n / ↑R) 1 * rate a ^ n
    · exact dot_bare_le ha hD.le_one f0 fm (s1 R)
    --> ⊢ dot a (fun τ => min (↑(cdist τ) / ↑R) 1) (wrap N B) ≤ lineMass a fun n => min (↑n / ↑R) 1 * B n
    · exact dot_wrap_le ha.le hB.nonneg hB.summable fm (s2 R)

end QSK.Chain
end

section -- Chain.Spec
/-! The whole single-site theory. -/
end

section -- Cavity.Solution
/-! The conclusion of the structure theorem U3. -/

namespace QSK.Cavity

open Chain

variable {N : ℕ} [NeZero N] {ι : Type*} [Fintype ι]

/-- `V_D(m)` at `m = mag a D h`. -/
noncomputable def potential (a : ℝ) (D : ZMod N → ℝ) (h : ℝ) : ℝ :=
  h * mag a D h - pressure a D h + mass a D * mag a D h ^ 2 / 2

/-- The kernel `D` and the fields `h j`, taken with probability `μ j`, solve the mean-field equations up to `δ`,
and bound `value` up to `ε`. -/
structure Solution (a : ℝ) (D : ZMod N → ℝ) (μ h : ι → ℝ) (ε δ : ℝ) : Prop where
  nonneg : ∀ j, 0 ≤ μ j
  total : ∑ j, μ j = 1
  field_nonneg : ∀ j, 0 ≤ h j
  consistent : ∑ τ, |D τ - avg μ fun j => corr a D (h j) τ| ≤ δ
  ks : (avg μ fun j => susc a D (h j) ^ 2) ≤ 1 + δ
  energy : ∀ (L : Steps) (f : ℝ → ℝ) (g : ι → ℝ) (C : NNReal), L.Valid → L.time = (avg μ fun j => mag a D (h j) ^ 2) →
    LipschitzWith C f → (∀ x j, |x| * mag a D (h j) ≤ f x + g j) →
    value ≤ L.parisi f + (avg μ fun j => g j - potential a D (h j)) - dot a D D / 4 + ε

end QSK.Cavity
end

section -- Balls.CW
/-! The Collatz–Wielandt bound: a positive supersolution for a trial bath bounds the potential of every bath. -/

namespace QSK.Balls

noncomputable section

open Set Filter Topology Problem Ising Chain Cavity
open Real hiding sign

variable {κ : Type*} [Fintype κ] {a c e h z η : ℝ} {n N : ℕ} [NeZero N] {ω b : κ → ℝ}

/-- `∫₀^∞ D(τ) e^{-ωτ} dτ`. -/
def laplace (a : ℝ) (D : ZMod N → ℝ) (ω : ℝ) : ℝ := dot a D fun τ => (1 - a * ω) ^ τ.val

/-- The exponential averages of a finite past. Its latest spin is `σ 0`. -/
def memory (a : ℝ) (ω : κ → ℝ) (σ : Fin n → Bool) (k : κ) : ℝ := a * ω k * ∑ j, (1 - a * ω k) ^ j.val * sign (σ j)

/-- What follows if the bath `∑ bₖ ωₖ e^{-ωₖ|τ|}` has pressure at most `e` in the field `h`. -/
def Bound (a : ℝ) (N : ℕ) [NeZero N] (ω b : κ → ℝ) (h e : ℝ) : Prop := ∀ (D : ZMod N → ℝ) y,
  h * mag a D y + ∑ k, b k * (mag a D y ^ 2 + ω k * laplace a (corr a D y) (ω k)) ≤ potential a D y + dot a (corr a D y) D / 2 + e

theorem Bound.mono (B : Bound a N ω b h e) (l : e ≤ c) : Bound a N ω b h c := fun D y => by grw [B D y, l]

omit [Fintype κ] in
theorem memory_cons (s : Bool) (σ : Fin n → Bool) :
    memory a ω (Fin.cons s σ) = memory a ω σ + a • fun k => ω k * (sign s - memory a ω σ k) := by
  ext k
  --> k : κ
  --> ⊢ memory a ω (Fin.cons s σ) k = (memory a ω σ + a • fun k => ω k * (sign s - memory a ω σ k)) k
  simp [memory, Fin.sum_univ_succ, pow_succ', mul_assoc, ← Finset.mul_sum]
  --> ⊢ a * (ω k * (sign s + (1 - a * ω k) * ∑ i, (1 - a * ω k) ^ ↑i * sign (σ i))) = a * (ω k * ∑ j, (1 - a * ω k) ^ ↑j * sign (σ j)) + a * (ω k * (sign s - a * (ω k * ∑ j, (1 - a * ω k) ^ ↑j * sign (σ j))))
  ring

theorem mul_geom (z : ℝ) (n : ℕ) : z * ∑ j ∈ .range n, (1 - z) ^ j = 1 - (1 - z) ^ n := by
  rw [← mul_neg_geom_sum, sub_sub_cancel]

theorem mul_geom_le (hz : z ≤ 1) (n : ℕ) : z * ∑ j ∈ .range n, (1 - z) ^ j ≤ 1 :=
  mul_geom z n ▸ sub_le_self _ (pow_nonneg (sub_nonneg.2 hz) _)

theorem abs_sgn (s : Bool) : |sign s| = 1 := abs_spin () fun _ => s

omit [Fintype κ] in
theorem abs_memory_le {k : κ} (hω : a * ω k ∈ Ioc 0 1) (σ : Fin n → Bool) : |memory a ω σ k| ≤ 1 := by
  grw [memory, abs_mul, Finset.abs_sum_le_sum_abs, abs_of_pos hω.1]
  --> ⊢ a * ω k * ∑ i, |(1 - a * ω k) ^ ↑i * sign (σ i)| ≤ 1
  simpa [abs_sgn, abs_of_nonneg (sub_nonneg.2 hω.2), Finset.sum_range] using mul_geom_le hω.2 n

def openQuad (z : ℝ) (σ : Fin n → Bool) : ℝ := ∑ i : Fin n, ∑ j : Fin n, (if i < j then z ^ (j - i - 1 : ℕ) else 0) * sign (σ j) * sign (σ i)

theorem openQuad_cons (s : Bool) (σ : Fin n → Bool) :
    openQuad z (Fin.cons s σ) = (∑ j, z ^ j.val * sign (σ j)) * sign s + openQuad z σ := by
  simp [openQuad, Fin.sum_univ_succ, Finset.sum_mul]

theorem decay_sub (hz : z ∈ Icc 0 1) (i j : ZMod N) : |z ^ (j - i).val - if i.val < j.val then z ^ (j.val - i.val - 1) else 0| ≤
    (if i = j then 1 else 0) + (1 - z) * z ^ (j - (i + 1)).val + z ^ (-i).val * z ^ j.val := by
  have z0 := hz.1
  --> z0 : 0 ≤ z
  have z1 := sub_nonneg.2 hz.2
  --> z1 : 0 ≤ 1 - z
  have v (τ : ZMod N) n (l : n < N) (e : τ = n) : τ.val = n := e ▸ ZMod.val_cast_of_lt l
  have := i.val_lt
  --> this : i.val < N
  have := j.val_lt
  --> this : j.val < N
  rcases lt_trichotomy i.val j.val with l | l | l
  --> l : i.val < j.val
  · obtain ⟨k, e⟩ := Nat.exists_eq_add_of_lt l
    --> k : ℕ;  e : j.val = i.val + k + 1
    have e' : j = i + k + 1 := by simpa using congr(($e : ZMod N))
    rw [if_pos l, v (j - i) (k + 1) (by omega) (by simp [e', add_assoc]), v (j - _) k (by omega) (by simp [e']),
      show j.val - i.val - 1 = k by omega, abs_sub_comm, pow_succ', ← one_sub_mul, abs_of_nonneg (by positivity)]
    --> ⊢ (1 - z) * z ^ k ≤ (if i = j then 1 else 0) + (1 - z) * z ^ k + z ^ (-i).val * z ^ j.val
    exact le_add_of_le_of_nonneg (le_add_of_nonneg_left (by positivity)) (by positivity)
  --> l : i.val = j.val
  · simp [ZMod.val_injective N l, add_assoc]
    --> ⊢ 0 ≤ (1 - z) * z ^ (-1).val + z ^ (-j).val * z ^ j.val
    positivity
  --> l : j.val < i.val
  · rw [if_neg l.not_gt, v (j - i) (N - i.val + j.val) (by omega) (by simp [i.val_le, neg_add_eq_sub]), sub_zero,
      v (-i) (N - i.val) (by omega) (by simp [i.val_le]), pow_add, abs_of_nonneg (by positivity)]
    --> ⊢ z ^ (N - i.val) * z ^ j.val ≤ … + z ^ (N - i.val) * z ^ j.val
    exact le_add_of_nonneg_left (by positivity)

theorem quad_sub (hz : z ∈ Ioc 0 1) (σ : ZMod (n + 1) → Bool) :
    |∑ i, ∑ j, (1 - z) ^ (j - i).val * sign (σ j) * sign (σ i) - openQuad (1 - z) σ| ≤ 2 * (n + 1) + z⁻¹ * z⁻¹ := by
  have z1 := sub_nonneg.2 hz.2
  --> z1 : 0 ≤ 1 - z
  have l := sum_val (N := n + 1) ((1 - z) ^ ·) ▸ mul_geom_le hz.2 (n + 1)
  --> l : z * ∑ τ, (1 - z) ^ τ.val ≤ 1
  have l' := (le_inv_mul_iff₀ hz.1).2 l
  --> l' : ∑ τ, (1 - z) ^ τ.val ≤ z⁻¹ * 1
  change |_ - ∑ i : ZMod (n + 1), ∑ j : ZMod (n + 1), (if i.val < j.val then (1 - z) ^ (j.val - i.val - 1) else 0) * _ * _| ≤ _
  --> ⊢ |… - ∑ i, ∑ j, (if i.val < j.val then (1 - z) ^ (j.val - i.val - 1) else 0) * sign (σ j) * sign (σ i)| ≤ 2 * (↑n + 1) + z⁻¹ * z⁻¹
  simp only [← Finset.sum_sub_distrib, ← sub_mul]
  --> ⊢ |∑ x, ∑ x_1, ((1 - z) ^ (x_1 - x).val - if x.val < x_1.val then (1 - z) ^ (x_1.val - x.val - 1) else 0) * sign (σ x_1) * sign (σ x)| ≤ 2 * (↑n + 1) + z⁻¹ * z⁻¹
  grw [Finset.abs_sum_le_sum_abs, Finset.sum_le_sum fun _ _ => Finset.abs_sum_le_sum_abs ..]
  --> ⊢ ∑ i, ∑ i_1, |((1 - z) ^ (i_1 - i).val - if i.val < i_1.val then (1 - z) ^ (i_1.val - i.val - 1) else 0) * sign (σ i_1) * sign (σ i)| ≤ 2 * (↑n + 1) + z⁻¹ * z⁻¹
  simp only [abs_mul, abs_sgn, mul_one] at l' ⊢
  --> l' : ∑ τ, (1 - z) ^ τ.val ≤ z⁻¹
  --> ⊢ ∑ x, ∑ x_1, |(1 - z) ^ (x_1 - x).val - if x.val < x_1.val then (1 - z) ^ (x_1.val - x.val - 1) else 0| ≤ 2 * (↑n + 1) + z⁻¹ * z⁻¹
  grw [Finset.sum_le_sum fun i _ => Finset.sum_le_sum fun j _ => decay_sub ⟨z1, sub_le_self _ hz.1.le⟩ i j]
  --> ⊢ ∑ i, ∑ i_1, ((if i = i_1 then 1 else 0) + (1 - (1 - z)) * (1 - z) ^ (i_1 - (i + 1)).val + (1 - z) ^ (-i).val * (1 - z) ^ i_1.val) ≤ 2 * (↑n + 1) + z⁻¹ * z⁻¹
  simp only [Finset.sum_add_distrib, ← Finset.sum_mul_sum, sub_sub_cancel, sum_sub_right _ fun j : ZMod (n + 1) => z * (1 - z) ^ j.val]
  --> ⊢ (∑ x, ∑ x_1, if x = x_1 then 1 else 0) + (∑ i, z) * ∑ j, (1 - z) ^ j.val + (∑ i, (1 - z) ^ (-i).val) * ∑ j, (1 - z) ^ j.val ≤ 2 * (↑n + 1) + z⁻¹ * z⁻¹
  rw [sum_circle_const, mul_assoc, sum_reflect fun j : ZMod (n + 1) => (1 - z) ^ j.val]
  --> ⊢ … + ↑(n + 1) * (z * ∑ j, (1 - z) ^ j.val) + (∑ τ, (1 - z) ^ τ.val) * ∑ j, (1 - z) ^ j.val ≤ 2 * (↑n + 1) + z⁻¹ * z⁻¹
  grw [l, mul_self_le_mul_self (by positivity) l']
  --> ⊢ (∑ x, ∑ x_1, if x = x_1 then 1 else 0) + ↑(n + 1) * 1 + z⁻¹ * z⁻¹ ≤ 2 * (↑n + 1) + z⁻¹ * z⁻¹
  simp [two_mul]

def openAction (a : ℝ) (ω b : κ → ℝ) (h : ℝ) (σ : Fin n → Bool) : ℝ :=
  ∑ k, a ^ 2 * b k * ω k * openQuad (1 - a * ω k) σ + a * h * ∑ i, sign (σ i)

theorem openAction_cons (s : Bool) (σ : Fin n → Bool) :
    openAction a ω b h (Fin.cons s σ) = openAction a ω b h σ + a * (sign s * (h + b ⬝ᵥ memory a ω σ)) := by
  have e k : a ^ 2 * b k * ω k * ((∑ j, (1 - a * ω k) ^ j.val * sign (σ j)) * sign s) = a * sign s * (b k * memory a ω σ k) := by
    rw [memory]; /-> ⊢ … = a * sign s * (b k * (a * ω k * ∑ j, (1 - a * ω k) ^ ↑j * sign (σ j))) -/ ring
  simp only [openAction, openQuad_cons, mul_add, e, Finset.sum_add_distrib, ← Finset.mul_sum, Fin.sum_univ_succ, Fin.cons_zero,
    Fin.cons_succ, dotProduct]
  --> ⊢ a * sign s * ∑ i, b i * memory a ω σ i + ∑ x, a ^ 2 * b x * ω x * openQuad (1 - a * ω x) σ + (a * h * sign s + a * h * ∑ x, sign (σ x)) = ∑ x, a ^ 2 * b x * ω x * openQuad (1 - a * ω x) σ + a * h * ∑ x, sign (σ x) + (a * (sign s * h) + a * (sign s * ∑ i, b i * memory a ω σ i))
  ring

theorem sum_cons (f : (Fin (n + 1) → Bool) → ℝ) : ∑ σ, f σ = ∑ σ, ∑ s, f (Fin.cons s σ) :=
  ((Fin.consEquiv _).sum_comp f).symm.trans (Fintype.sum_prod_type_right _)

section
variable {ψ : Bool → (κ → ℝ) → ℝ} (ha : a ∈ Ioc 0 1) (H : ∀ n (σ : Fin n → Bool) s, exp (a * (sign s * (h + b ⬝ᵥ memory a ω σ))) *
  (ψ s (memory a ω (Fin.cons s σ)) + a * ψ (!s) (memory a ω (Fin.cons s σ))) ≤ exp (a * e) * ψ s (memory a ω σ))
include ha H

theorem open_le (n : ℕ) : ∑ σ : Fin (n + 1) → Bool, (∏ i : Fin n, hop a (σ i.castSucc) (σ i.succ)) * (exp (openAction a ω b h σ) *
    (ψ (σ 0) (memory a ω σ) + a * ψ (!σ 0) (memory a ω σ))) ≤ exp (a * e) ^ (n + 1) * ∑ s, ψ s 0 := by
  induction n with
  | zero =>
    --> ⊢ … ≤ rexp (a * e) ^ (0 + 1) * ∑ s, ψ s 0
    rw [sum_cons, Fintype.sum_unique, Finset.mul_sum]
    --> ⊢ ∑ s, (∏ i, hop a (Fin.cons s default i.castSucc) (Fin.cons s default i.succ)) * (rexp (openAction a ω b h (Fin.cons s default)) * (ψ (Fin.cons s default 0) (memory a ω (Fin.cons s default)) + a * ψ (!Fin.cons s default 0) (memory a ω (Fin.cons s default)))) ≤ ∑ i, rexp (a * e) ^ (0 + 1) * ψ i 0
    refine Finset.sum_le_sum fun s _ => ?_
    --> s : Bool;  x✝ : s ∈ Finset.univ  ⊢ … ≤ rexp (a * e) ^ (0 + 1) * ψ s 0
    rw [openAction_cons, exp_add, mul_assoc, Fin.cons_zero, Finset.prod_of_isEmpty]
    --> ⊢ 1 * (rexp (openAction a ω b h default) * (rexp (a * (sign s * (h + b ⬝ᵥ memory a ω default))) * (ψ s (memory a ω (Fin.cons s default)) + a * ψ (!s) (memory a ω (Fin.cons s default))))) ≤ rexp (a * e) ^ (0 + 1) * ψ s 0
    grw [H]
    --> ⊢ 1 * (rexp (openAction a ω b h default) * (rexp (a * e) * ψ s (memory a ω default))) ≤ rexp (a * e) ^ (0 + 1) * ψ s 0
    simp [openAction, openQuad, funext (memory.eq_1 a ω _), Pi.zero_def]
  | succ n ih =>
    --> ih : ∑ σ, (∏ i, hop a (σ i.castSucc) (σ i.succ)) * (rexp (openAction a ω b h σ) * (ψ (σ 0) (memory a ω σ) + a * ψ (!σ 0) (memory a ω σ))) ≤ rexp (a * e) ^ (n + 1) * ∑ s, ψ s 0
    --> ⊢ … ≤ rexp (a * e) ^ (n + 1 + 1) * ∑ s, ψ s 0
    grw [pow_succ', mul_assoc, ← ih, sum_cons, Finset.mul_sum]
    --> ⊢ ∑ σ, ∑ s, (∏ i, hop a (Fin.cons s σ i.castSucc) (Fin.cons s σ i.succ)) * (rexp (openAction a ω b h (Fin.cons s σ)) * (ψ (Fin.cons s σ 0) (memory a ω (Fin.cons s σ)) + a * ψ (!Fin.cons s σ 0) (memory a ω (Fin.cons s σ)))) ≤ ∑ i, rexp (a * e) * ((∏ i_1, hop a (i i_1.castSucc) (i i_1.succ)) * (rexp (openAction a ω b h i) * (ψ (i 0) (memory a ω i) + a * ψ (!i 0) (memory a ω i))))
    gcongr with σ
    --> σ : Fin (n + 1) → Bool;  a✝ : σ ∈ Finset.univ
    --> ⊢ … ≤ rexp (a * e) * ((∏ i, hop a (σ i.castSucc) (σ i.succ)) * (rexp (openAction a ω b h σ) * (ψ (σ 0) (memory a ω σ) + a * ψ (!σ 0) (memory a ω σ))))
    have p s t : 0 ≤ hop a s t := ite_nonneg zero_le_one ha.1.le
    simp only [Fin.prod_univ_succ, Fin.castSucc_zero, Fin.castSucc_succ, Fin.cons_zero, Fin.cons_succ, openAction_cons, exp_add, mul_assoc (exp _)]
    --> ⊢ ∑ x, (hop a x (σ 0) * ∏ x, hop a (σ x.castSucc) (σ x.succ)) * (rexp (openAction a ω b h σ) * (rexp (a * (sign x * (h + b ⬝ᵥ memory a ω σ))) * (ψ x (memory a ω (Fin.cons x σ)) + a * ψ (!x) (memory a ω (Fin.cons x σ))))) ≤ rexp (a * e) * ((∏ x, hop a (σ x.castSucc) (σ x.succ)) * …)
    grw [Fintype.sum_bool, H, H]
    --> ⊢ (hop a true (σ 0) * …) * (rexp (openAction a ω b h σ) * (rexp (a * e) * ψ true (memory a ω σ))) + (hop a false (σ 0) * ∏ x, hop a (σ x.castSucc) (σ x.succ)) * (rexp (openAction a ω b h σ) * (rexp (a * e) * ψ false (memory a ω σ))) ≤ …
    · generalize ∏ i : Fin n, hop a _ _ = x
      --> x : ℝ  ⊢ hop a true (σ 0) * x * … + hop a false (σ 0) * x * … ≤ rexp (a * e) * (x * …)
      cases σ 0 <;> simp [hop] <;> linarith
    --> ⊢ 0 ≤ hop a false (σ 0) * ∏ x, hop a (σ x.castSucc) (σ x.succ)
    all_goals exact mul_nonneg (p ..) (Finset.prod_nonneg fun _ _ => p ..)

theorem circle_le (hc : 0 < c) (l : ∀ n (σ : Fin n → Bool) s, c ≤ ψ s (memory a ω σ)) (n : ℕ) :
    ∑ σ : ZMod (n + 1) → Bool, pathWeight a σ * exp (openAction a ω b h σ) ≤ exp ((n + 1 : ℕ) * (a * e) + (∑ s, ψ s 0) / c) := by
  have p s t : 0 ≤ hop a s t := ite_nonneg zero_le_one ha.1.le
  grw [exp_add, exp_nat_mul, ← (le_add_of_nonneg_right zero_le_one).trans (add_one_le_exp (_ / c)), mul_div, le_div_iff₀ hc,
    ← open_le ha H, Finset.sum_mul]
  --> ⊢ ∑ i, pathWeight a i * rexp (openAction a ω b h i) * c ≤ ∑ σ, (∏ i, hop a (σ i.castSucc) (σ i.succ)) * (rexp (openAction a ω b h σ) * (ψ (σ 0) (memory a ω σ) + a * ψ (!σ 0) (memory a ω σ)))
  refine Finset.sum_le_sum fun σ _ => ?_
  --> σ : ZMod (n + 1) → Bool;  x✝ : σ ∈ Finset.univ
  --> ⊢ pathWeight a σ * rexp (openAction a ω b h σ) * c ≤ …
  rw [mul_assoc]
  --> ⊢ pathWeight a σ * (rexp (openAction a ω b h σ) * c) ≤ …
  gcongr ?_ * (_ * ?_)
  --> ⊢ 0 ≤ ∏ i, hop a (σ i.castSucc) (σ i.succ)
  · exact Finset.prod_nonneg fun _ _ => p ..
  --> ⊢ pathWeight a σ ≤ ∏ i, hop a (σ i.castSucc) (σ i.succ)
  · refine (Fin.prod_univ_castSucc _).trans_le ((mul_le_of_le_one_right (Finset.prod_nonneg fun _ _ => p ..) (ite_le_one le_rfl ha.2)).trans_eq ?_)
    --> ⊢ ∏ i, hop a (σ i.castSucc) (σ (i.castSucc + 1)) = ∏ i, hop a (σ i.castSucc) (σ i.succ)
    exact Finset.prod_congr rfl fun i _ => congr(hop a _ (σ $Fin.coeSucc_eq_succ))
  --> ⊢ c ≤ ψ (σ 0) (memory a ω σ) + a * ψ (!σ 0) (memory a ω σ)
  · exact le_add_of_le_of_nonneg (l ..) (mul_nonneg ha.1.le (hc.le.trans (l ..)))

theorem bound_of_step (hω : ∀ k, a * ω k ∈ Ioc 0 1) (hc : 0 < c) (l : ∀ n (σ : Fin n → Bool) s, c ≤ ψ s (memory a ω σ)) (n : ℕ) :
    Bound a (n + 1) ω b h (e + ((a * (n + 1))⁻¹ * ((∑ s, ψ s 0) / c) + ∑ k, |b k| * (2 * a * ω k + 2 * ((a * (n + 1))⁻¹ / ω k)))) := by
  intro D y
  --> D : ZMod (n + 1) → ℝ;  y : ℝ
  --> ⊢ h * mag a D y + ∑ k, b k * (mag a D y ^ 2 + ω k * laplace a (corr a D y) (ω k)) ≤ potential a D y + dot a (corr a D y) D / 2 + …
  have a0 := ha.1
  --> a0 : 0 < a
  have ω0 k := pos_of_mul_pos_right (hω k).1 a0.le
  --> ω0 : ∀ (k : κ), 0 < ω k
  obtain ⟨B, hB⟩ : ∃ B : ZMod (n + 1) → ℝ, ∀ τ, B τ = ∑ k, 2 * b k * ω k * (1 - a * ω k) ^ τ.val := ⟨_, fun _ => rfl⟩
  generalize hT : (a * (n + 1))⁻¹ = T
  --> T : ℝ;  hT : (a * (↑n + 1))⁻¹ = T
  --> ⊢ … ≤ … + (e + (T * ((∑ s, ψ s 0) / c) + ∑ k, |b k| * (2 * a * ω k + 2 * (T / ω k))))
  have h1 σ : action a B h σ ≤ openAction a ω b h σ + a * (n + 1) * ∑ k, |b k| * (2 * a * ω k + T / ω k) := by
    unfold openAction
    --> ⊢ action a B h σ ≤ ∑ k, a ^ 2 * b k * ω k * openQuad (1 - a * ω k) σ + a * h * ∑ i, sign (σ i) + …
    rw [add_right_comm, Finset.mul_sum _ _ (a * (n + 1)), ← Finset.sum_add_distrib]
    --> ⊢ action a B h σ ≤ ∑ x, (a ^ 2 * b x * ω x * openQuad (1 - a * ω x) σ + a * (↑n + 1) * (|b x| * (2 * a * ω x + T / ω x))) + a * h * ∑ i, sign (σ i)
    refine add_le_add (le_of_eq_of_le (b := ∑ k, a ^ 2 * b k * ω k * ∑ i, ∑ j, (1 - a * ω k) ^ (j - i).val * sign (σ j) * sign (σ i)) ?_
      (Finset.sum_le_sum fun k _ => ?_)) le_rfl
    --> ⊢ (quad a B fun x => spin x σ) = ∑ k, a ^ 2 * b k * ω k * ∑ i, ∑ j, (1 - a * ω k) ^ (j - i).val * sign (σ j) * sign (σ i)
    · rw [quad, Finset.sum_comm]
      --> ⊢ a ^ 2 / 2 * ∑ y, ∑ x, B (x - y) * spin x σ * spin y σ = …
      simp only [hB, Finset.sum_mul, Finset.mul_sum, spin]
      --> ⊢ ∑ x, ∑ x_1, ∑ i, a ^ 2 / 2 * (2 * b i * ω i * (1 - a * ω i) ^ (x_1 - x).val * sign (σ x_1) * sign (σ x)) = ∑ x, ∑ x_1, ∑ i, a ^ 2 * b x * ω x * ((1 - a * ω x) ^ (i - x_1).val * sign (σ i) * sign (σ x_1))
      rw [Finset.sum_comm_cycle]
      --> ⊢ ∑ z, ∑ x, ∑ y, a ^ 2 / 2 * (2 * b z * ω z * (1 - a * ω z) ^ (y - x).val * sign (σ y) * sign (σ x)) = …
      congr! 3
      --> x✝² : κ;  a✝² : x✝² ∈ Finset.univ;  x✝¹ : ZMod (n + 1);  a✝¹ : x✝¹ ∈ Finset.univ;  x✝ : ZMod (n + 1)
      --> a✝ : x✝ ∈ Finset.univ
      --> ⊢ a ^ 2 / 2 * (2 * b x✝² * ω x✝² * (1 - a * ω x✝²) ^ (x✝ - x✝¹).val * sign (σ x✝) * sign (σ x✝¹)) = a ^ 2 * b x✝² * ω x✝² * ((1 - a * ω x✝²) ^ (x✝ - x✝¹).val * sign (σ x✝) * sign (σ x✝¹))
      ring
    --> k : κ;  x✝ : k ∈ Finset.univ
    --> ⊢ a ^ 2 * b k * ω k * ∑ i, ∑ j, (1 - a * ω k) ^ (j - i).val * sign (σ j) * sign (σ i) ≤ a ^ 2 * b k * ω k * openQuad (1 - a * ω k) σ + a * (↑n + 1) * (|b k| * (2 * a * ω k + T / ω k))
    · have := ω0 k
      --> this : 0 < ω k
      grw [← sub_le_iff_le_add', ← mul_sub, le_abs_self (_ * (_ - _)), abs_mul, quad_sub (hω k)]
      --> ⊢ |a ^ 2 * b k * ω k| * (2 * (↑n + 1) + (a * ω k)⁻¹ * (a * ω k)⁻¹) ≤ …
      simp only [abs_mul, abs_pow, sq_abs, abs_of_pos this, ← hT]
      --> ⊢ a ^ 2 * |b k| * ω k * … ≤ a * (↑n + 1) * (|b k| * (2 * a * ω k + (a * (↑n + 1))⁻¹ / ω k))
      field_simp
      --> ⊢ |b k| ≤ |b k|
      rfl
  have h2 : pressure a B h ≤ e + T * ((∑ s, ψ s 0) / c) + ∑ k, |b k| * (2 * a * ω k + T / ω k) := by
    rw [pressure, div_le_iff₀ (by positivity), log_le_iff_le_exp (weight_site a0 ..).pos]
    --> ⊢ ∑ x, siteWeight a B h x ≤ rexp ((e + T * ((∑ s, ψ s 0) / c) + …) * (a * ↑(n + 1)))
    simp only [siteWeight_eq]
    --> ⊢ ∑ x, pathWeight a x * rexp (action a B h x) ≤ …
    grw [Finset.sum_le_sum fun σ _ => mul_le_mul_of_nonneg_left (exp_le_exp.2 (h1 σ)) (pathWeight_pos a0 σ).le]
    --> ⊢ ∑ i, pathWeight a i * rexp (openAction a ω b h i + a * (↑n + 1) * …) ≤ rexp ((e + T * ((∑ s, ψ s 0) / c) + ∑ k, |b k| * (2 * a * ω k + T / ω k)) * (a * ↑(n + 1)))
    simp only [exp_add, ← mul_assoc (pathWeight ..), ← Finset.sum_mul]
    --> ⊢ (∑ i, pathWeight a i * rexp (openAction a ω b h i)) * rexp (a * (↑n + 1) * …) ≤ …
    grw [circle_le ha H hc l, ← exp_add, ← hT, exp_le_exp, Nat.cast_succ]
    --> ⊢ (↑n + 1) * (a * e) + (∑ s, ψ s 0) / c + a * (↑n + 1) * ∑ k, |b k| * (2 * a * ω k + (a * (↑n + 1))⁻¹ / ω k) ≤ (e + (a * (↑n + 1))⁻¹ * ((∑ s, ψ s 0) / c) + ∑ k, |b k| * (2 * a * ω k + (a * (↑n + 1))⁻¹ / ω k)) * (a * (↑n + 1))
    field_simp
    --> ⊢ (↑n + 1) * a * e * c + ∑ s, ψ s 0 + (↑n + 1) * a * c * ∑ x, |b x| * ((↑n + 1) * a ^ 2 * 2 * ω x ^ 2 + 1) / ((↑n + 1) * a * ω x) ≤ (↑n + 1) * a * e * c + ∑ s, ψ s 0 + (↑n + 1) * a * c * ∑ x, |b x| * ((↑n + 1) * a ^ 2 * 2 * ω x ^ 2 + 1) / ((↑n + 1) * a * ω x)
    rfl
  have h3 : ∑ k, b k * (mag a D y ^ 2 + ω k * laplace a (corr a D y) (ω k)) ≤
      mass a B * mag a D y ^ 2 / 2 + dot a (corr a D y) B / 2 + ∑ k, |b k| * (T / ω k) := by
    have d G : dot a G B = ∑ k, 2 * b k * ω k * laplace a G (ω k) := by
      simp only [laplace, dot, hB, Finset.mul_sum]
      --> ⊢ ∑ x, ∑ i, a * (G x * (2 * b i * ω i * (1 - a * ω i) ^ x.val)) = ∑ x, ∑ i, 2 * b x * ω x * (a * (G i * (1 - a * ω x) ^ i.val))
      rw [Finset.sum_comm]
      --> ⊢ ∑ y, ∑ x, a * (G x * (2 * b y * ω y * (1 - a * ω y) ^ x.val)) = …
      congr! 2
      --> x✝¹ : κ;  a✝¹ : x✝¹ ∈ Finset.univ;  x✝ : ZMod (n + 1);  a✝ : x✝ ∈ Finset.univ
      --> ⊢ a * (G x✝ * (2 * b x✝¹ * ω x✝¹ * (1 - a * ω x✝¹) ^ x✝.val)) = 2 * b x✝¹ * ω x✝¹ * (a * (G x✝ * (1 - a * ω x✝¹) ^ x✝.val))
      ring
    simp only [← dot_one, d, Finset.sum_mul, Finset.sum_div, ← Finset.sum_add_distrib]
    --> ⊢ … ≤ ∑ x, (2 * b x * ω x * laplace a (fun x => 1) (ω x) * mag a D y ^ 2 / 2 + 2 * b x * ω x * laplace a (corr a D y) (ω x) / 2 + |b x| * (T / ω x))
    gcongr with k
    --> k : κ;  a✝ : k ∈ Finset.univ
    --> ⊢ … ≤ 2 * b k * ω k * laplace a (fun x => 1) (ω k) * mag a D y ^ 2 / 2 + 2 * b k * ω k * laplace a (corr a D y) (ω k) / 2 + |b k| * (T / ω k)
    have z0 := sub_nonneg.2 (hω k).2
    --> z0 : 0 ≤ 1 - a * ω k
    have := ω0 k
    --> this : 0 < ω k
    have : b k * ((1 - a * ω k) ^ (n + 1) * mag a D y ^ 2) ≤ |b k| * (T / ω k) := by
      refine mul_le_mul (le_abs_self _) ?_ (by positivity) (abs_nonneg _)
      --> ⊢ (1 - a * ω k) ^ (n + 1) * mag a D y ^ 2 ≤ T / ω k
      grw [← sq_abs, abs_mag_lt_one a0, ← hT, le_div_iff₀ this, ← one_div, le_div_iff₀ (by positivity), ← Nat.cast_add_one]
      --> ⊢ (1 - a * ω k) ^ (n + 1) * 1 ^ 2 * ω k * (a * ↑(n + 1)) ≤ 1
      linarith [mul_pow_mul_one_sub_le ⟨z0, sub_le_self _ (hω k).1.le⟩ (n + 1)]
    simp only [laplace.eq_1 a fun _ => 1, dot_one, mass, sum_val ((1 - a * ω k) ^ ·)]
    --> ⊢ … ≤ 2 * b k * ω k * (a * ∑ n ∈ Finset.range (n + 1), (1 - a * ω k) ^ n) * mag a D y ^ 2 / 2 + … + |b k| * (T / ω k)
    linear_combination this - b k * mag a D y ^ 2 * mul_geom (a * ω k) (n + 1)
  have h4 := pressure_ge a0 D B y h
  --> h4 : pressure a D y + (h - y) * mag a D y + mass a (B - D) * mag a D y ^ 2 / 2 + dot a (corr a D y) (B - D) / 2 ≤ pressure a B h
  simp only [potential, mass, dot, Pi.sub_apply, mul_sub, Finset.sum_sub_distrib, two_mul (T / _), mul_add |_|, Finset.sum_add_distrib] at h2 h3 h4 ⊢
  --> h3 : … ≤ (a * ∑ τ, B τ) * mag a D y ^ 2 / 2 + (a * ∑ τ, corr a D y τ * B τ) / 2 + ∑ k, |b k| * (T / ω k)
  --> h2 : pressure a B h ≤ e + T * ((∑ s, ψ s 0) / c) + (∑ x, |b x| * (2 * a * ω x) + ∑ x, |b x| * (T / ω x))
  --> h4 : … + (a * ∑ x, B x - a * ∑ x, D x) * mag a D y ^ 2 / 2 + (a * ∑ x, corr a D y x * B x - a * ∑ x, corr a D y x * D x) / 2 ≤ pressure a B h
  --> ⊢ … ≤ y * mag a D y - pressure a D y + (a * ∑ τ, D τ) * mag a D y ^ 2 / 2 + (a * ∑ τ, corr a D y τ * D τ) / 2 + (e + (T * ((∑ s, ψ s 0) / c) + (∑ x, |b x| * (2 * a * ω x) + (∑ x, |b x| * (T / ω x) + ∑ x, |b x| * (T / ω x)))))
  linarith

end

variable {E : Type*} [TopologicalSpace E] {Q : Set E}

theorem uniform {X : Type*} [TopologicalSpace X] (hQ : IsCompact Q) (f : X → E → ℝ) (x : X) (hη : 0 < η)
    (c : Continuous fun z : X × E => f z.1 z.2) : ∀ᶠ y in 𝓝 x, ∀ p ∈ Q, f y p < f x p + η :=
  hQ.eventually_forall_of_forall_eventually fun p _ =>
    c.continuousAt.eventually_lt (Continuous.continuousAt (by fun_prop)) (lt_add_of_pos_right _ hη)

theorem uniform_step (hQ : IsCompact Q) {f g : ℝ → E → ℝ} (d : ∀ t p, HasDerivAt (f · p) (g t p) t) (hη : 0 < η)
    (c : Continuous fun z : ℝ × E => g z.1 z.2) : ∀ᶠ a in 𝓝[>] 0, ∀ p ∈ Q, f a p ≤ f 0 p + a * (g 0 p + η) := by
  obtain ⟨r, r0, H⟩ := (nhdsGT_basis 0).eventually_iff.1 (nhdsWithin_le_nhds (uniform hQ g 0 hη c))
  --> r : ℝ;  r0 : 0 < r;  H : ∀ ⦃x : ℝ⦄, x ∈ Ioo 0 r → ∀ p ∈ Q, g x p < g 0 p + η
  filter_upwards [Ioo_mem_nhdsGT r0] with a ha p hp
  --> a : ℝ;  ha : a ∈ Ioo 0 r;  p : E;  hp : p ∈ Q
  obtain ⟨t, ht, e⟩ := exists_hasDerivAt_eq_slope _ _ ha.1 (HasDerivAt.continuousOn fun t _ => d t p) fun t _ => d t p
  --> t : ℝ;  ht : t ∈ Ioo 0 a;  e : g t p = (f a p - f 0 p) / (a - 0)
  grw [← H ⟨ht.1, ht.2.trans ha.2⟩ p hp, e, sub_zero, mul_div_cancel₀ _ ha.1.ne', add_sub_cancel]
  --> ⊢ 0 ≤ a
  exact ha.1.le

theorem eventually_step (hz : 0 < z) : ∀ᶠ a in 𝓝[>] 0, a * z ∈ Ioc 0 1 := by
  filter_upwards [Ioc_mem_nhdsGT (one_div_pos.2 hz)] with a ha using ⟨mul_pos ha.1 hz, (le_div_iff₀ hz).1 ha.2⟩

/-- **Collatz–Wielandt**, uniformly in a parameter `p ∈ Q`. `ψ' s p x v` is the derivative of `ψ s p` at `x` along `v`. -/
theorem collatz (hQ : IsCompact Q) (hω : ∀ k, 0 < ω k) {ψ : Bool → E → (κ → ℝ) → ℝ} {ψ' : Bool → E → (κ → ℝ) → (κ → ℝ) → ℝ}
    (d : ∀ s p x v, HasDerivAt (fun t : ℝ => ψ s p (x + t • v)) (ψ' s p x v) 0) (b : E → κ → ℝ) (h : E → ℝ) (hc : 0 < c) (hη : 0 < η)
    (c₁ : ∀ s, Continuous fun z : E × _ => ψ s z.1 z.2 := by fun_prop) (c₂ : ∀ s, Continuous fun z : E × _ × _ => ψ' s z.1 z.2.1 z.2.2 := by fun_prop)
    (c₃ : Continuous b := by fun_prop) (c₄ : Continuous h := by fun_prop) :
    ∀ᶠ a in 𝓝[>] 0, ∀ᶠ n in atTop, ∀ p ∈ Q, ∀ e, (∀ t (σ : Fin t → Bool) s, letI x := memory a ω σ
      c ≤ ψ s p x ∧ ψ (!s) p x + sign s * (h p + b p ⬝ᵥ x) * ψ s p x + ψ' s p x (fun k => ω k * (sign s - x k)) ≤ e * ψ s p x) →
      Bound a (n + 1) ω (b p) (h p) (e + η) := by
  have d s p x v t : HasDerivAt (fun t : ℝ => ψ s p (x + t • v)) (ψ' s p (x + t • v) v) t := by
    have e (u : ℝ) : x + t • v + (u - t) • v = x + u • v := by module
    exact (HasDerivAt.comp_sub_const t t (sub_self t ▸ d s p (x + t • v) v)).congr_of_eventuallyEq (.of_forall fun u => congrArg _ (e u).symm)
  have h1 s := by
    have d s' t (z : E × _) := d s' z.1 z.2 (fun k => ω k * (sign s - z.2 k)) t
    --> s : Bool
    --> d : ∀ (s' : Bool) (t : ℝ) (z : E × (κ → ℝ)), HasDerivAt (fun t => ψ s' z.1 (z.2 + t • fun k => ω k * (sign s - z.2 k))) (ψ' s' z.1 (z.2 + t • fun k => ω k * (sign s - z.2 k)) fun k => ω k * (sign s - z.2 k)) t
    refine uniform_step (hQ.prod (isCompact_closedBall 0 1)) (fun t z => ((hasDerivAt_id' t).mul_const (sign s * (h z.1 + b z.1 ⬝ᵥ z.2))).exp.fun_mul
      ((d s t z).fun_add ((hasDerivAt_id' t).fun_mul (d (!s) t z)))) (mul_pos (half_pos hη) hc) (by fun_prop)
  have h2 := uniform hQ (fun (x : ℝ × ℝ) p => x.2 * ((∑ s, ψ s p 0) / c) + ∑ k, |b p k| * (2 * x.1 * ω k + 2 * (x.2 / ω k))) (0, 0)
    (half_pos hη) (by fun_prop)
  --> h2 : ∀ᶠ (y : ℝ × ℝ) in 𝓝 (0, 0), ∀ p ∈ Q, y.2 * ((∑ s, ψ s p 0) / c) + ∑ k, |b p k| * (2 * y.1 * ω k + 2 * (y.2 / ω k)) < (0, 0).2 * ((∑ s, ψ s p 0) / c) + ∑ k, |b p k| * (2 * (0, 0).1 * ω k + 2 * ((0, 0).2 / ω k)) + η / 2
  filter_upwards [eventually_all.2 h1, nhdsWithin_le_nhds h2.curry_nhds, eventually_all.2 fun k => eventually_step (hω k),
    Ioc_mem_nhdsGT one_pos] with a h1 h2 h3 ha
  --> a : ℝ
  --> h2 : ∀ᶠ (y' : ℝ) in 𝓝 0, ∀ p ∈ Q, y' * ((∑ s, ψ s p 0) / c) + ∑ k, |b p k| * (2 * a * ω k + 2 * (y' / ω k)) < 0 * ((∑ s, ψ s p 0) / c) + ∑ k, |b p k| * (2 * 0 * ω k + 2 * (0 / ω k)) + η / 2
  --> h3 : ∀ (i : κ), a * ω i ∈ Ioc 0 1;  ha : a ∈ Ioc 0 1
  filter_upwards [((tendsto_natCast_atTop_atTop.atTop_add (tendsto_const_nhds (x := 1))).const_mul_atTop ha.1).inv_tendsto_atTop.eventually h2]
    with n h2 p hp e H
  --> n : ℕ
  --> h2 : ∀ p ∈ Q, (fun x => a * (↑x + 1))⁻¹ n * ((∑ s, ψ s p 0) / c) + ∑ k, |b p k| * (2 * a * ω k + 2 * ((fun x => a * (↑x + 1))⁻¹ n / ω k)) < …
  --> p : E;  hp : p ∈ Q;  e : ℝ
  --> H : ∀ (t : ℕ) (σ : Fin t → Bool) (s : Bool), c ≤ ψ s p (memory a ω σ) ∧ (ψ (!s) p (memory a ω σ) + sign s * (h p + b p ⬝ᵥ memory a ω σ) * ψ s p (memory a ω σ) + ψ' s p (memory a ω σ) fun k => ω k * (sign s - memory a ω σ k)) ≤ e * ψ s p (memory a ω σ)
  refine (bound_of_step (ψ := (ψ · p)) (e := e + η / 2) ha (fun t σ s => ?_) h3 hc (fun _ _ _ => (H ..).1) n).mono ?_
  --> t : ℕ;  σ : Fin t → Bool;  s : Bool
  --> ⊢ rexp (a * (sign s * (h p + b p ⬝ᵥ memory a ω σ))) * (ψ s p (memory a ω (Fin.cons s σ)) + a * ψ (!s) p (memory a ω (Fin.cons s σ))) ≤ rexp (a * (e + η / 2)) * ψ s p (memory a ω σ)
  · obtain ⟨l, l'⟩ := H t σ s
    --> l : c ≤ ψ s p (memory a ω σ)
    --> l' : (ψ (!s) p (memory a ω σ) + sign s * (h p + b p ⬝ᵥ memory a ω σ) * ψ s p (memory a ω σ) + ψ' s p (memory a ω σ) fun k => ω k * (sign s - memory a ω σ k)) ≤ e * ψ s p (memory a ω σ)
    have := hc.trans_le l
    --> this : 0 < ψ s p (memory a ω σ)
    grw [memory_cons, h1 s (p, memory a ω σ) ⟨hp, by simpa [pi_norm_le_iff_of_nonneg] using fun k => abs_memory_le (h3 k) σ⟩, ← add_one_le_exp (a * _)]
    simp only [zero_mul, zero_smul, add_zero, exp_zero]
    --> ⊢ 1 * ψ s p (memory a ω σ) + a * (1 * (1 * …) * ψ s p (memory a ω σ) + 1 * ((ψ' s p (memory a ω σ) fun k => ω k * (sign s - memory a ω σ k)) + 1 * ψ (!s) p (memory a ω σ)) + η / 2 * c) ≤ (a * (e + η / 2) + 1) * ψ s p (memory a ω σ)
    linarith [mul_le_mul_of_nonneg_left l' ha.1.le, mul_le_mul_of_nonneg_left l (mul_pos ha.1 hη).le]
  --> ⊢ e + η / 2 + ((a * (↑n + 1))⁻¹ * ((∑ s, ψ s p 0) / c) + ∑ k, |b p k| * (2 * a * ω k + 2 * ((a * (↑n + 1))⁻¹ / ω k))) ≤ e + η
  · have := h2 p hp
    --> this : (fun x => a * (↑x + 1))⁻¹ n * ((∑ s, ψ s p 0) / c) + ∑ k, |b p k| * (2 * a * ω k + 2 * ((fun x => a * (↑x + 1))⁻¹ n / ω k)) < 0 * ((∑ s, ψ s p 0) / c) + ∑ k, |b p k| * (2 * 0 * ω k + 2 * (0 / ω k)) + η / 2
    simp only [Pi.inv_apply, zero_mul, mul_zero, zero_div, add_zero, Finset.sum_const_zero] at this
    --> this : (a * (↑n + 1))⁻¹ * ((∑ s, ψ s p 0) / c) + ∑ x, |b p x| * (2 * a * ω x + 2 * ((a * (↑n + 1))⁻¹ / ω x)) < 0 + η / 2
    linarith

end

end QSK.Balls
end

section -- Balls.Grid
/-! A completely monotone kernel is close to a mixture of the exponentials with `(D 0, mass / 2) = (1 - u, u)`, for `u` in a fixed grid. -/

namespace QSK.Balls

noncomputable section

open Set Filter Topology Chain Real

variable {ι : Type*} [Fintype ι] {a c x y z v θ : ℝ} {N : ℕ} [NeZero N] {u ρ ρ' : ι → ℝ} {D D' : ZMod N → ℝ}

/-- The inner product of two of these exponentials on the half-line. -/
def pair (u v : ℝ) : ℝ := u * (1 - u) * (v * (1 - v)) / (u * (1 - v) + v * (1 - u))

theorem le_den (hx : x ∈ Icc 0 1) (v : ℝ) : v * (1 - v) ≤ x * (1 - v) + v * (1 - x) := by
  linarith [sq_nonneg (x - v), mul_le_of_le_one_right hx.1 hx.2]

theorem pair_chord (hx : x ∈ Icc 0 1) (hy : y ∈ Icc 0 1) (hz : z ∈ Icc 0 1) (hv : v ∈ Icc 0 1) (hc : c ∈ Icc 0 1) (e : c * x + (1 - c) * y = z)
    (θ0 : 0 ≤ θ) (l : (z - x) * (y - z) ≤ θ * (z * (1 - z))) : |pair z v - (c * pair x v + (1 - c) * pair y v)| ≤ θ := by
  rcases (mul_nonneg hv.1 (sub_nonneg.2 hv.2)).eq_or_lt with v0 | v0
  --> v0 : 0 = v * (1 - v)
  · simpa [pair, ← v0]
  --> v0 : 0 < v * (1 - v)
  have c0 := hc.1
  --> c0 : 0 ≤ c
  have c1 := sub_nonneg.2 hc.2
  --> c1 : 0 ≤ 1 - c
  have x0 := v0.trans_le (le_den hx v)
  --> x0 : 0 < x * (1 - v) + v * (1 - x)
  have y0 := v0.trans_le (le_den hy v)
  --> y0 : 0 < y * (1 - v) + v * (1 - y)
  have z0 := v0.trans_le (le_den hz v)
  --> z0 : 0 < z * (1 - v) + v * (1 - z)
  have : pair z v - (c * pair x v + (1 - c) * pair y v) = v * (1 - v) / (x * (1 - v) + v * (1 - x)) * (v * (1 - v) / (y * (1 - v) + v * (1 - y))) *
      (c * (1 - c) * (y - x) ^ 2 / (z * (1 - v) + v * (1 - z))) := by
    unfold pair
    --> ⊢ z * (1 - z) * (v * (1 - v)) / (z * (1 - v) + v * (1 - z)) - (c * (x * (1 - x) * (v * (1 - v)) / (x * (1 - v) + v * (1 - x))) + (1 - c) * (y * (1 - y) * (v * (1 - v)) / (y * (1 - v) + v * (1 - y)))) = …
    generalize e₁ : x * (1 - v) + _ = X, e₂ : y * (1 - v) + _ = Y, e₃ : z * (1 - v) + _ = Z at x0 y0 z0
    --> X Y Z : ℝ;  e₁ : x * (1 - v) + v * (1 - x) = X;  e₂ : y * (1 - v) + v * (1 - y) = Y
    --> e₃ : z * (1 - v) + v * (1 - z) = Z;  x0 : 0 < X;  y0 : 0 < Y;  z0 : 0 < Z
    --> ⊢ z * (1 - z) * (v * (1 - v)) / Z - (c * (x * (1 - x) * (v * (1 - v)) / X) + (1 - c) * (y * (1 - y) * (v * (1 - v)) / Y)) = v * (1 - v) / X * (v * (1 - v) / Y) * (c * (1 - c) * (y - x) ^ 2 / Z)
    field_simp
    --> ⊢ v * (1 - v) * (z * (1 - z) * X * Y - Z * (c * x * (1 - x) * Y + X * (1 - c) * y * (1 - y))) = v ^ 2 * (1 - v) ^ 2 * c * (1 - c) * (y - x) ^ 2
    subst e₁ e₂ e₃ e
    --> x0 : 0 < x * (1 - v) + v * (1 - x);  y0 : 0 < y * (1 - v) + v * (1 - y)
    --> hz : c * x + (1 - c) * y ∈ Icc 0 1
    --> l : (c * x + (1 - c) * y - x) * (y - (c * x + (1 - c) * y)) ≤ θ * ((c * x + (1 - c) * y) * (1 - (c * x + (1 - c) * y)))
    --> z0 : 0 < (c * x + (1 - c) * y) * (1 - v) + v * (1 - (c * x + (1 - c) * y))
    --> ⊢ v * (1 - v) * ((c * x + (1 - c) * y) * (1 - (c * x + (1 - c) * y)) * (x * (1 - v) + v * (1 - x)) * (y * (1 - v) + v * (1 - y)) - ((c * x + (1 - c) * y) * (1 - v) + v * (1 - (c * x + (1 - c) * y))) * (c * x * (1 - x) * (y * (1 - v) + v * (1 - y)) + (x * (1 - v) + v * (1 - x)) * (1 - c) * y * (1 - y))) = …
    ring
  grw [this, abs_of_nonneg (by positivity), (div_le_one x0).2 (le_den hx v), (div_le_one y0).2 (le_den hy v), one_mul, one_mul,
    div_le_iff₀ z0, add_comm, ← le_den hv, ← l, ← e]
  --> ⊢ c * (1 - c) * (y - x) ^ 2 ≤ (c * x + (1 - c) * y - x) * (y - (c * x + (1 - c) * y))
  linarith

structure Fine (u : ι → ℝ) : Prop where
  mem : ∀ g, u g ∈ Icc 0 1
  ex : ∀ x ∈ Ico 0 1, ∃ w ≥ 0, w ⬝ᵥ 1 = 1 ∧ w ⬝ᵥ u = x ∧ ∀ v ∈ Icc 0 1, |pair x v - w ⬝ᵥ fun g => pair (u g) v| ≤ 2.49e-6

theorem fine {G : ℕ} (hG : 1000 ≤ G) : Fine fun g : Fin (G + 1) => sin (g * (π / 2 / G)) ^ 2 := by
  have m x : sin x ^ 2 ∈ Icc 0 1 := ⟨sq_nonneg _, sin_sq_le_one _⟩
  have G0 : 0 < G := by omega
  refine ⟨fun _ => m _, fun x hx => ?_⟩
  --> x : ℝ;  hx : x ∈ Ico 0 1
  --> ⊢ ∃ w ≥ 0, w ⬝ᵥ 1 = 1 ∧ (w ⬝ᵥ …) = x ∧ ∀ v ∈ Icc 0 1, |pair x v - w ⬝ᵥ fun g => pair (sin (↑↑g * (π / 2 / ↑G)) ^ 2) v| ≤ 249e-8
  obtain ⟨g, hg⟩ : ∃ g : Fin G, x ∈ Icc (sin (g * (π / 2 / G)) ^ 2) (sin ((g + 1) * (π / 2 / G)) ^ 2) := by
    by_contra! h
    --> h : ∀ (g : Fin G), x ∉ Icc (sin (↑↑g * (π / 2 / ↑G)) ^ 2) (sin ((↑↑g + 1) * (π / 2 / ↑G)) ^ 2)
    --> ⊢ False
    have (g : Fin (G + 1)) : sin (g * (π / 2 / G)) ^ 2 ≤ x := by
      induction g using Fin.induction with
      --> ⊢ sin (↑↑0 * (π / 2 / ↑G)) ^ 2 ≤ x
      | zero => simpa using hx.1
      --> g : Fin G;  ih : sin (↑↑g.castSucc * (π / 2 / ↑G)) ^ 2 ≤ x  ⊢ sin (↑↑g.succ * (π / 2 / ↑G)) ^ 2 ≤ x
      | succ g ih => simpa using le_of_not_ge fun l => h g ⟨ih, l⟩
    simpa [mul_div_cancel₀, G0.ne', hx.2.not_ge] using this (.last G)
  obtain ⟨c, d, c0, d0, e, e'⟩ := Icc_subset_segment hg
  --> c d : ℝ;  c0 : 0 ≤ c;  d0 : 0 ≤ d;  e : c + d = 1
  --> e' : c • sin (↑↑g * (π / 2 / ↑G)) ^ 2 + d • sin ((↑↑g + 1) * (π / 2 / ↑G)) ^ 2 = x
  cases eq_sub_of_add_eq' e
  --> d0 : 0 ≤ 1 - c;  e : c + (1 - c) = 1
  --> e' : c • sin (↑↑g * (π / 2 / ↑G)) ^ 2 + (1 - c) • sin ((↑↑g + 1) * (π / 2 / ↑G)) ^ 2 = x
  refine ⟨Pi.single g.castSucc c + Pi.single g.succ (1 - c), add_nonneg (Pi.single_nonneg.2 c0) (Pi.single_nonneg.2 d0), ?_⟩
  --> ⊢ (Pi.single g.castSucc c + Pi.single g.succ (1 - c)) ⬝ᵥ 1 = 1 ∧ ((Pi.single g.castSucc c + Pi.single g.succ (1 - c)) ⬝ᵥ …) = x ∧ ∀ v ∈ Icc 0 1, |pair x v - (Pi.single g.castSucc c + Pi.single g.succ (1 - c)) ⬝ᵥ …| ≤ 249e-8
  simp only [add_dotProduct, single_dotProduct, Fin.val_succ, Fin.val_castSucc, Nat.cast_succ]
  --> ⊢ c * 1 g.castSucc + (1 - c) * 1 g.succ = 1 ∧ c * sin (↑↑g * (π / 2 / ↑G)) ^ 2 + (1 - c) * sin ((↑↑g + 1) * (π / 2 / ↑G)) ^ 2 = x ∧ ∀ v ∈ Icc 0 1, |pair x v - (c * … + (1 - c) * pair (sin ((↑↑g + 1) * (π / 2 / ↑G)) ^ 2) v)| ≤ 249e-8
  refine ⟨by simp, e', fun v hv => pair_chord (m _) (m _) (Ico_subset_Icc_self hx) hv ⟨c0, sub_nonneg.1 d0⟩ e' (by norm_num) ?_⟩
  --> v : ℝ;  hv : v ∈ Icc 0 1
  --> ⊢ (x - sin (↑↑g * (π / 2 / ↑G)) ^ 2) * (sin ((↑↑g + 1) * (π / 2 / ↑G)) ^ 2 - x) ≤ 249e-8 * (x * (1 - x))
  have l : sin ((g + 1) * (π / 2 / G) - g * (π / 2 / G)) ^ 2 ≤ 2.49e-6 := by
    grw [add_one_mul, add_sub_cancel_left, sin_sq_le_sq, ← hG, pi_lt_d2]
    --> ⊢ (3.15 / 2 / ↑1000) ^ 2 ≤ 249e-8
    norm_num
  generalize (g + 1) * (π / 2 / G) = t, g * (π / 2 / G) = s at l
  --> t s : ℝ;  l : sin (t - s) ^ 2 ≤ 249e-8  ⊢ (x - sin s ^ 2) * (sin t ^ 2 - x) ≤ 249e-8 * (x * (1 - x))
  have := mul_nonneg hx.1 (sub_nonneg.2 hx.2.le)
  --> this : 0 ≤ x * (1 - x)
  grw [← l, sin_sub]
  --> ⊢ (x - sin s ^ 2) * (sin t ^ 2 - x) ≤ (sin t * cos s - cos t * sin s) ^ 2 * (x * (1 - x))
  trans (x * cos s ^ 2 - (1 - x) * sin s ^ 2) * ((1 - x) * sin t ^ 2 - x * cos t ^ 2)
  --> ⊢ (x - sin s ^ 2) * (sin t ^ 2 - x) ≤ (x * cos s ^ 2 - (1 - x) * sin s ^ 2) * ((1 - x) * sin t ^ 2 - x * cos t ^ 2)
  · rw [cos_sq', cos_sq']; /-> ⊢ (x - sin s ^ 2) * (sin t ^ 2 - x) ≤ (x * (1 - sin s ^ 2) - (1 - x) * sin s ^ 2) * ((1 - x) * sin t ^ 2 - x * (1 - sin t ^ 2)) -/ linarith only
  --> ⊢ (x * cos s ^ 2 - (1 - x) * sin s ^ 2) * ((1 - x) * sin t ^ 2 - x * cos t ^ 2) ≤ …
  · linarith only [sq_nonneg (x * cos s * cos t - (1 - x) * sin s * sin t)]

/-- The decay time of `mode z`. -/
def time (a : ℝ) (N : ℕ) (z : ℝ) : ℝ := a * ∑ n ∈ .range N, z ^ n

theorem time_mul (a : ℝ) (N : ℕ) (z : ℝ) : time a N z * (1 - z) = a * (1 - z ^ N) := by rw [time, mul_assoc, geom_sum_mul_neg]

structure Small (a : ℝ) (N : ℕ) : Prop where
  pos : 0 < a
  le : a ≤ 1e-12
  long : 1e12 ≤ a * N

structure Linear (a : ℝ) (u : ι → ℝ) (D : ZMod N → ℝ) (ρ : ι → ℝ) : Prop where
  cm : CM D
  nonneg : 0 ≤ ρ
  zero : |D 0 - ρ ⬝ᵥ (1 - u)| ≤ 1e-12 * ρ ⬝ᵥ 1
  mass : |mass a D - 2 * ρ ⬝ᵥ u| ≤ 1e-12 * ρ ⬝ᵥ 1
  lap : ∀ z ∈ Ico 0 1, ∀ θ, θ - time a N z ∈ Icc 0 1e-9 →
    |dot a D (z ^ ·.val) - (1 + θ) * ρ ⬝ᵥ fun g => pair (u g) (θ / (1 + θ))| ≤ 2.5e-6 * (1 + θ) * ρ ⬝ᵥ 1

def Rep (a : ℝ) (u : ι → ℝ) (D : ZMod N → ℝ) : Prop := ∃ ρ, Linear a u D ρ ∧ ∀ D' ρ', Linear a u D' ρ' →
  dot a D' D ≤ 2 * ρ' ⬝ᵥ (fun g' => ρ ⬝ᵥ fun g => pair (u g) (u g')) + 1e-5 * ρ' ⬝ᵥ 1 * ρ ⬝ᵥ 1

theorem Rep.add : Rep a u D → Rep a u D' → Rep a u fun τ => D τ + D' τ := by
  intro ⟨ρ, L, H⟩ ⟨ρ', L', H'⟩
  --> ρ : ι → ℝ;  L : Linear a u D ρ
  --> H : ∀ (D' : ZMod N → ℝ) (ρ' : ι → ℝ), Linear a u D' ρ' → dot a D' D ≤ (2 * ρ' ⬝ᵥ fun g' => ρ ⬝ᵥ fun g => pair (u g) (u g')) + 1e-5 * ρ' ⬝ᵥ 1 * ρ ⬝ᵥ 1
  --> ρ' : ι → ℝ;  L' : Linear a u D' ρ'
  --> H' : ∀ (D'_1 : ZMod N → ℝ) (ρ'_1 : ι → ℝ), Linear a u D'_1 ρ'_1 → dot a D'_1 D' ≤ (2 * ρ'_1 ⬝ᵥ fun g' => ρ' ⬝ᵥ fun g => pair (u g) (u g')) + 1e-5 * ρ'_1 ⬝ᵥ 1 * ρ' ⬝ᵥ 1
  have l {x y e x' y' e' : ℝ} (h : |x - y| ≤ e) (h' : |x' - y'| ≤ e') : |x + x' - (y + y')| ≤ e + e' := by grw [add_sub_add_comm, abs_add_le, h, h']
  refine ⟨ρ + ρ', ⟨L.cm.add L'.cm, add_nonneg L.2 L'.2, ?_, ?_, fun z hz θ hθ => ?_⟩, fun E w h => ?_⟩
  --> ⊢ |D 0 + D' 0 - (ρ + ρ') ⬝ᵥ (1 - u)| ≤ 1e-12 * (ρ + ρ') ⬝ᵥ 1
  all_goals simp only [add_dotProduct, mul_add _ (_ ⬝ᵥ _), mass, dot, add_mul (D _), mul_add _ (D _), Finset.sum_add_distrib, mul_add a]
  --> ⊢ |D 0 + D' 0 - (ρ ⬝ᵥ (1 - u) + ρ' ⬝ᵥ (1 - u))| ≤ 1e-12 * ρ ⬝ᵥ 1 + 1e-12 * ρ' ⬝ᵥ 1
  exacts [l L.3 L'.3, l L.4 L'.4, l (L.5 z hz θ hθ) (L'.5 z hz θ hθ),
    (add_le_add (H E w h) (H' E w h)).trans (by rw [← Pi.add_def, dotProduct_add]; /-> E : ZMod N → ℝ;  w : ι → ℝ;  h : Linear a u E w  ⊢ (2 * w ⬝ᵥ fun g' => ρ ⬝ᵥ fun g => pair (u g) (u g')) + 1e-5 * w ⬝ᵥ 1 * ρ ⬝ᵥ 1 + ((2 * w ⬝ᵥ fun g' => ρ' ⬝ᵥ fun g => pair (u g) (u g')) + 1e-5 * w ⬝ᵥ 1 * ρ' ⬝ᵥ 1) ≤ 2 * ((w ⬝ᵥ fun g' => ρ ⬝ᵥ fun g => pair (u g) (u g')) + w ⬝ᵥ fun g' => ρ' ⬝ᵥ fun g => pair (u g) (u g')) + (1e-5 * w ⬝ᵥ 1 * ρ ⬝ᵥ 1 + 1e-5 * w ⬝ᵥ 1 * ρ' ⬝ᵥ 1) -/ linarith)]

theorem dot_mode (hD : ∀ τ, D (-τ) = D τ) (z : ℝ) : dot a D (mode z) = 2 * dot a D (z ^ ·.val) - a * (D 0 * (1 - z ^ N)) := by
  have e τ : D τ * mode z τ = D τ * z ^ τ.val + D (-τ) * z ^ (-τ).val - if τ = 0 then D 0 * (1 - z ^ N) else 0 := by
    by_cases h : τ = 0 <;> simp [mode, hD, ZMod.neg_val, h] <;> ring
  simp [dot, e, Finset.sum_add_distrib, sum_reflect fun τ => D τ * z ^ τ.val]
  --> ⊢ a * (∑ x, D x * z ^ x.val + ∑ x, D x * z ^ x.val - D 0 * (1 - z ^ N)) = 2 * (a * ∑ x, D x * z ^ x.val) - a * (D 0 * (1 - z ^ N))
  ring

theorem ratio_mem (h : 0 < θ) : θ / (1 + θ) ∈ Ico 0 1 := ⟨by positivity, (div_lt_one (by positivity)).2 (lt_one_add _)⟩

theorem dot_le_add {f g : ι → ℝ} (h : 0 ≤ ρ) (l : ∀ i, f i ≤ g i + c) : ρ ⬝ᵥ f ≤ ρ ⬝ᵥ g + c * ρ ⬝ᵥ 1 := by
  exact (dotProduct_le_dotProduct_of_nonneg_left (v := g + c • 1) (fun i => by simpa using l i) h).trans (by simp)

namespace Small
variable (S : Small a N) (hz : z ∈ Ico 0 1)
include S hz

theorem le_time : a ≤ time a N z :=
  le_mul_of_one_le_right S.1.le (pow_zero z ▸ Finset.single_le_sum (fun n _ => pow_nonneg hz.1 n) (Finset.mem_range.2 N.pos_of_neZero))

theorem pow_le : z ^ N ≤ 1e-12 * time a N z := by
  grw [time, ← Finset.card_nsmul_le_sum _ _ _ fun _ h => pow_le_pow_of_le_one hz.1 hz.2.le (Finset.mem_range_le h), Finset.card_range, nsmul_eq_mul]
  --> ⊢ z ^ N ≤ 1e-12 * (a * (↑N * z ^ N))
  exacts [by linarith [mul_le_mul_of_nonneg_left S.long (pow_nonneg hz.1 N)], S.1.le]

theorem time_prod (hy : y ∈ Ico 0 1) :
    |time a N (z * y) - time a N z * time a N y / (time a N z + time a N y)| ≤ 1e-12 * (1 + time a N z * time a N y) := by
  have a0 := S.1
  --> a0 : 0 < a
  have m : z * y ∈ Ico 0 1 := ⟨mul_nonneg hz.1 hy.1, mul_lt_one_of_nonneg_of_lt_one_left hz.1 hz.2 hy.2.le⟩
  have le {z y} (hz : z ∈ Ico 0 1) (hy : y ∈ Ico 0 1) : time a N (z * y) ≤ time a N z := by
    unfold time
    --> ⊢ a * ∑ n ∈ Finset.range N, (z * y) ^ n ≤ a * ∑ n ∈ Finset.range N, z ^ n
    gcongr
    --> n : ℕ;  a✝ : n ∈ Finset.range N  ⊢ 0 ≤ z * y
    exacts [mul_nonneg hz.1 hy.1, mul_le_of_le_one_right hz.1 hy.2.le]
  have l {z y} (hz : z ∈ Ico 0 1) (hy : y ∈ Ico 0 1) :
      z ^ N * (time a N y * (1 - y)) * (time a N y - a) ∈ Icc 0 (1e-12 * time a N z * (time a N y * (1 - z * y)) * time a N y) := by
    have := a0.trans_le (S.le_time hy)
    --> this : 0 < time a N y
    have := a0.trans_le (S.le_time hz)
    --> this : 0 < time a N z
    have := sub_nonneg.2 (S.le_time hy)
    --> this : 0 ≤ time a N y - a
    have := hz.1
    --> this : 0 ≤ z
    have y1 := sub_pos.2 hy.2
    --> y1 : 0 < 1 - y
    have l := sub_le_sub_left (mul_le_of_le_one_left hy.1 hz.2.le) 1
    --> l : 1 - y ≤ 1 - z * y
    exact ⟨by positivity, by grw [← l, ← S.pow_le hz, sub_le_self _ a0.le]⟩
  obtain ⟨⟨l₁, l₂⟩, l₃, l₄⟩ := And.intro (l hz hy) (l hy hz)
  --> l₁ : 0 ≤ z ^ N * (time a N y * (1 - y)) * (time a N y - a)
  --> l₂ : z ^ N * (time a N y * (1 - y)) * (time a N y - a) ≤ 1e-12 * time a N z * (time a N y * (1 - z * y)) * time a N y
  --> l₃ : 0 ≤ y ^ N * (time a N z * (1 - z)) * (time a N z - a)
  --> l₄ : y ^ N * (time a N z * (1 - z)) * (time a N z - a) ≤ 1e-12 * time a N y * (time a N z * (1 - y * z)) * time a N z
  have e₁ := time_mul a N z
  --> e₁ : time a N z * (1 - z) = a * (1 - z ^ N)
  have e₂ := time_mul a N y
  --> e₂ : time a N y * (1 - y) = a * (1 - y ^ N)
  have e₃ := time_mul a N (z * y)
  --> e₃ : time a N (z * y) * (1 - z * y) = a * (1 - (z * y) ^ N)
  have s0 := a0.trans_le (S.le_time hz)
  --> s0 : 0 < time a N z
  have t0 := a0.trans_le (S.le_time hy)
  --> t0 : 0 < time a N y
  have r0 := a0.trans_le (S.le_time m)
  --> r0 : 0 < time a N (z * y)
  have le := mul_le_mul S.le (le hz hy) r0.le (by norm_num)
  --> le : a * time a N (z * y) ≤ 1e-12 * time a N z
  generalize time a N z = s, time a N y = t, time a N (z * y) = r at *
  --> s t r : ℝ;  l₁ : 0 ≤ z ^ N * (t * (1 - y)) * (t - a)
  --> l₂ : z ^ N * (t * (1 - y)) * (t - a) ≤ 1e-12 * s * (t * (1 - z * y)) * t
  --> l₃ : 0 ≤ y ^ N * (s * (1 - z)) * (s - a)
  --> l₄ : y ^ N * (s * (1 - z)) * (s - a) ≤ 1e-12 * t * (s * (1 - y * z)) * s
  --> e₁ : s * (1 - z) = a * (1 - z ^ N);  e₂ : t * (1 - y) = a * (1 - y ^ N)
  --> e₃ : r * (1 - z * y) = a * (1 - (z * y) ^ N);  s0 : 0 < s;  t0 : 0 < t;  r0 : 0 < r
  --> le : a * r ≤ 1e-12 * s  ⊢ |r - s * t / (s + t)| ≤ 1e-12 * (1 + s * t)
  have e : (r * (s + t - a) - s * t) * (1 - z * y) = z ^ N * (t * (1 - y)) * (t - a) + y ^ N * (s * (1 - z)) * (s - a) := by
    linear_combination (s + t - a) * e₃ - (t * y + y ^ N * (s - a)) * e₁ - (s - a + z ^ N * t) * e₂
  have h1 := nonneg_of_mul_nonneg_left (e ▸ add_nonneg l₁ l₃) (sub_pos.2 m.2)
  --> h1 : 0 ≤ r * (s + t - a) - s * t
  have h2 : r * (s + t - a) - s * t ≤ 1e-12 * s * t * (s + t) := le_of_mul_le_mul_right (by linarith only [e, l₂, l₄]) (sub_pos.2 m.2)
  rw [sub_div' (by positivity), abs_of_nonneg (div_nonneg (by linarith only [h1, mul_pos r0 a0]) (by positivity)), div_le_iff₀ (by positivity)]
  --> ⊢ r * (s + t) - s * t ≤ 1e-12 * (1 + s * t) * (s + t)
  linarith only [h2, le, t0]

theorem dot_pow (hy : y ∈ Ico 0 1) (hθ : θ - time a N y ∈ Icc 0 1e-9) :
    |dot a (mode (N := N) z) (y ^ ·.val) - time a N z * θ / (time a N z + θ)| ≤ 1e-8 * (1 + time a N z * θ) := by
  have a0 := S.1
  --> a0 : 0 < a
  obtain ⟨w, w0, e, l⟩ : ∃ w ≥ 0, dot a (mode (N := N) z) (y ^ ·.val) = time a N (z * y) + w ∧ a * N * w ≤ time a N z * time a N y := by
    refine ⟨a * ∑ n ∈ .range N, z ^ (N - n) * y ^ n, by positivity [hz.1, hy.1], ?_, ?_⟩
    --> ⊢ (dot a (mode z) fun x => y ^ x.val) = time a N (z * y) + a * ∑ n ∈ Finset.range N, z ^ (N - n) * y ^ n
    · simp only [dot, mode, time, ← sum_val, add_mul, mul_add, Finset.sum_add_distrib, mul_pow]
    --> ⊢ a * ↑N * (a * ∑ n ∈ Finset.range N, z ^ (N - n) * y ^ n) ≤ time a N z * time a N y
    have := ((Monotone.antivary (f := fun n => z ^ (N - 1 - n)) (fun _ _ _ => pow_le_pow_of_le_one hz.1 hz.2.le (by omega))
      (pow_right_anti₀ hy.1 hy.2.le)).antivaryOn (Finset.range N)).card_mul_sum_le_sum_mul_sum
    --> this : ↑(Finset.range N).card * ∑ i ∈ Finset.range N, z ^ (N - 1 - i) * y ^ i ≤ (∑ i ∈ Finset.range N, z ^ (N - 1 - i)) * ∑ i ∈ Finset.range N, y ^ i
    grw [time, time, mul_mul_mul_comm, mul_mul_mul_comm a (∑ _ ∈ _, _), ← Finset.sum_range_reflect (z ^ ·), ← this, Finset.card_range]
    --> ⊢ a * a * (↑N * …) ≤ a * a * (↑N * ∑ i ∈ Finset.range N, z ^ (N - 1 - i) * y ^ i)
    gcongr _ * (_ * ∑ n ∈ _, ?_ * _)
    --> n : ℕ;  a✝ : n ∈ Finset.range N  ⊢ 0 ≤ y ^ n
    exacts [pow_nonneg hy.1 _, pow_le_pow_of_le_one hz.1 hz.2.le (by omega)]
  have h1 := abs_le.1 (S.time_prod hz hy)
  --> h1 : -(1e-12 * (1 + time a N z * time a N y)) ≤ time a N (z * y) - time a N z * time a N y / (time a N z + time a N y) ∧ time a N (z * y) - time a N z * time a N y / (time a N z + time a N y) ≤ 1e-12 * (1 + time a N z * time a N y)
  have s0 := a0.trans_le (S.le_time hz)
  --> s0 : 0 < time a N z
  have t0 := a0.trans_le (S.le_time hy)
  --> t0 : 0 < time a N y
  generalize time a N z = s, time a N y = t at *
  --> s t : ℝ;  hθ : θ - t ∈ Icc 0 1e-9;  l : a * ↑N * w ≤ s * t
  --> h1 : -(1e-12 * (1 + s * t)) ≤ time a N (z * y) - s * t / (s + t) ∧ time a N (z * y) - s * t / (s + t) ≤ 1e-12 * (1 + s * t)
  --> s0 : 0 < s;  t0 : 0 < t
  --> ⊢ |(dot a (mode z) fun x => y ^ x.val) - s * θ / (s + θ)| ≤ 1e-8 * (1 + s * θ)
  obtain ⟨d0, d1⟩ := hθ
  --> d0 : 0 ≤ θ - t;  d1 : θ - t ≤ 1e-9
  have θ0 : 0 < θ := by linarith
  have h2 : |s * θ / (s + θ) - s * t / (s + t)| ≤ 1e-9 := by
    grw [show _ - _ = s / (s + θ) * (s / (s + t)) * (θ - t) by field_simp; ring, abs_of_nonneg (by positivity),
      div_le_one_of_le₀ (lt_add_of_pos_right s θ0).le (by positivity), div_le_one_of_le₀ (lt_add_of_pos_right s t0).le (by positivity)]
    --> ⊢ 1 * 1 * (θ - t) ≤ 1e-9
    linarith
  grw [← S.long] at l
  --> l : 1e12 * w ≤ s * t
  rw [abs_le] at h2 ⊢
  --> h2 : -1e-9 ≤ s * θ / (s + θ) - s * t / (s + t) ∧ s * θ / (s + θ) - s * t / (s + t) ≤ 1e-9
  --> ⊢ -(1e-8 * (1 + s * θ)) ≤ … ∧ (dot a (mode z) fun x => y ^ x.val) - s * θ / (s + θ) ≤ 1e-8 * (1 + s * θ)
  constructor <;> linarith [h1.1, h1.2, h2.1, h2.2, mul_nonneg s0.le d0, mul_pos s0 t0]

theorem rep_mode (F : Fine u) (c0 : 0 ≤ c) : Rep a u fun τ : ZMod N => c * mode z τ := by
  have a0 := S.1
  --> a0 : 0 < a
  have s0 := a0.trans_le (S.le_time hz)
  --> s0 : 0 < time a N z
  have p0 := pow_nonneg hz.1 N
  --> p0 : 0 ≤ z ^ N
  have p1 := sub_nonneg.2 (pow_le_one₀ (n := N) hz.1 hz.2.le)
  --> p1 : 0 ≤ 1 - z ^ N
  obtain ⟨w, w0, w1, wu, H⟩ := F.ex _ (ratio_mem s0)
  --> w : ι → ℝ;  w0 : w ≥ 0;  w1 : w ⬝ᵥ 1 = 1;  wu : w ⬝ᵥ u = time a N z / (1 + time a N z)
  --> H : ∀ v ∈ Icc 0 1, |pair (time a N z / (1 + time a N z)) v - w ⬝ᵥ fun g => pair (u g) v| ≤ 249e-8
  refine ⟨(c * (1 + time a N z)) • w, ⟨(inCone_gen _ (Ico_subset_Icc_self hz)).const_mul c0, smul_nonneg (by positivity) w0, ?_, ?_,
    fun y hy θ hθ => ?_⟩, fun D ρ L => ?_⟩
  --> ⊢ |c * mode z 0 - (c * (1 + time a N z)) • w ⬝ᵥ (1 - u)| ≤ 1e-12 * (c * (1 + time a N z)) • w ⬝ᵥ 1
  all_goals simp only [smul_dotProduct, dotProduct_sub, w1, wu, smul_eq_mul, mul_one]
  --> ⊢ |c * mode z 0 - (c * (1 + time a N z) - c * (1 + time a N z) * (time a N z / (1 + time a N z)))| ≤ 1e-12 * (c * (1 + time a N z))
  · rw [show _ - _ = c * z ^ N by simp [mode, field], abs_of_nonneg (by positivity)]
    --> ⊢ c * z ^ N ≤ 1e-12 * (c * (1 + time a N z))
    grw [S.pow_le hz]
    --> ⊢ c * (1e-12 * time a N z) ≤ 1e-12 * (c * (1 + time a N z))
    linarith
  --> ⊢ |(mass a fun τ => c * mode z τ) - 2 * (c * (1 + time a N z) * (time a N z / (1 + time a N z)))| ≤ 1e-12 * (c * (1 + time a N z))
  · have := dot_mode (a := a) (D := fun _ : ZMod N => c) (fun _ => rfl) z
    --> this : dot a (fun x => c) (mode z) = (2 * dot a (fun x => c) fun x => z ^ x.val) - a * (c * (1 - z ^ N))
    simp only [dot, ← Finset.mul_sum, mass, sum_val (z ^ ·), mul_left_comm a c] at this ⊢
    --> this : c * (a * ∑ i, mode z i) = 2 * (c * (a * ∑ n ∈ Finset.range N, z ^ n)) - c * (a * (1 - z ^ N))
    --> ⊢ |c * (a * ∑ i, mode z i) - …| ≤ 1e-12 * (c * (1 + time a N z))
    grw [this, ← time, abs_sub_comm, show _ - _ = c * (a * (1 - z ^ N)) by field_simp; ring, abs_of_nonneg (by positivity), sub_le_self _ p0]
    --> ⊢ c * (a * 1) ≤ 1e-12 * (c * (1 + time a N z))
    linarith [mul_le_mul_of_nonneg_left S.le c0, mul_nonneg c0 s0.le]
  --> y : ℝ;  hy : y ∈ Ico 0 1;  θ : ℝ;  hθ : θ - time a N y ∈ Icc 0 1e-9
  --> ⊢ |(dot a (fun τ => c * mode z τ) fun x => y ^ x.val) - (1 + θ) * (c * (1 + time a N z) * w ⬝ᵥ fun g => pair (u g) (θ / (1 + θ)))| ≤ 25e-7 * (1 + θ) * (c * (1 + time a N z))
  · have θ0 : 0 < θ := by linarith [hθ.1, S.le_time hy]
    have h1 := S.dot_pow hz hy hθ
    --> h1 : |(dot a (mode z) fun x => y ^ x.val) - time a N z * θ / (time a N z + θ)| ≤ 1e-8 * (1 + time a N z * θ)
    have h2 := H _ (Ico_subset_Icc_self (ratio_mem θ0))
    --> h2 : |pair (time a N z / (1 + time a N z)) (θ / (1 + θ)) - w ⬝ᵥ fun g => pair (u g) (θ / (1 + θ))| ≤ 249e-8
    rw [show dot a _ _ = c * dot a (mode (N := N) z) (y ^ ·.val) by simp only [dot, mul_assoc, ← Finset.mul_sum, mul_left_comm a c]]
    --> ⊢ |(c * dot a (mode z) fun x => y ^ x.val) - …| ≤ …
    generalize time a N z = s at *
    --> s : ℝ;  s0 : 0 < s;  wu : w ⬝ᵥ u = s / (1 + s)
    --> H : ∀ v ∈ Icc 0 1, |pair (s / (1 + s)) v - w ⬝ᵥ fun g => pair (u g) v| ≤ 249e-8
    --> h1 : |(dot a (mode z) fun x => y ^ x.val) - s * θ / (s + θ)| ≤ 1e-8 * (1 + s * θ)
    --> h2 : |pair (s / (1 + s)) (θ / (1 + θ)) - w ⬝ᵥ fun g => pair (u g) (θ / (1 + θ))| ≤ 249e-8
    --> ⊢ |… - (1 + θ) * (c * (1 + s) * …)| ≤ 25e-7 * (1 + θ) * (c * (1 + s))
    rw [show s * θ / _ = (1 + s) * (1 + θ) * pair (s / (1 + s)) (θ / (1 + θ)) by
      rw [pair, one_sub_div (by positivity), one_sub_div (by positivity), add_sub_cancel_right, add_sub_cancel_right]; field_simp] at h1
    --> h1 : |(dot a (mode z) fun x => y ^ x.val) - (1 + s) * (1 + θ) * pair (s / (1 + s)) (θ / (1 + θ))| ≤ 1e-8 * (1 + s * θ)
    generalize dot a (mode (N := N) z) _ = x, pair (s / _) _ = p, (w ⬝ᵥ fun g => pair (u g) _) = p' at h1 h2
    --> x p p' : ℝ;  h1 : |x - (1 + s) * (1 + θ) * p| ≤ 1e-8 * (1 + s * θ);  h2 : |p - p'| ≤ 249e-8
    --> ⊢ |c * x - (1 + θ) * (c * (1 + s) * p')| ≤ 25e-7 * (1 + θ) * (c * (1 + s))
    grw [show _ - _ = c * (x - (1 + s) * (1 + θ) * p) + c * (1 + s) * (1 + θ) * (p - p') by ring, abs_add_le, abs_mul, abs_mul, h1, h2,
      abs_of_nonneg c0, abs_of_nonneg (by positivity)]
    --> ⊢ c * (1e-8 * (1 + s * θ)) + c * (1 + s) * (1 + θ) * 249e-8 ≤ 25e-7 * (1 + θ) * (c * (1 + s))
    linarith [mul_nonneg c0 (add_pos s0 θ0).le]
  --> D : ZMod N → ℝ;  ρ : ι → ℝ;  L : Linear a u D ρ
  --> ⊢ (dot a D fun τ => c * mode z τ) ≤ (2 * ρ ⬝ᵥ fun g' => c * (1 + time a N z) * w ⬝ᵥ fun g => pair (u g) (u g')) + 1e-5 * ρ ⬝ᵥ 1 * (c * (1 + time a N z))
  · have := cm_nonneg L.cm 0
    --> this : 0 ≤ D 0
    rw [show dot a _ _ = c * dot a D (mode z) by simp only [dot, mul_left_comm _ c, ← Finset.mul_sum], dot_mode (cm_even L.cm)]
    --> ⊢ c * ((2 * dot a D fun x => z ^ x.val) - a * (D 0 * (1 - z ^ N))) ≤ …
    grw [sub_le_self _ (by positivity), sub_le_iff_le_add.1 (le_of_abs_le (L.lap z hz (time a N z) (by norm_num))),
      dot_le_add (f := fun _ => pair ..) L.2 fun g => (sub_le_iff_le_add'.1 (le_of_abs_le (H _ (F.mem g)))).trans_eq' (by rw [pair, pair, mul_comm, add_comm (u g * _)])]
    --> ⊢ c * (2 * (25e-7 * (1 + time a N z) * ρ ⬝ᵥ 1 + (1 + time a N z) * ((ρ ⬝ᵥ fun g => w ⬝ᵥ fun g_1 => pair (u g_1) (u g)) + 249e-8 * ρ ⬝ᵥ 1))) ≤ …
    simp only [dotProduct.eq_1 ρ, mul_left_comm (ρ _), ← Finset.mul_sum]
    --> ⊢ c * (2 * (25e-7 * (1 + time a N z) * ∑ i, ρ i * 1 i + (1 + time a N z) * ((∑ i, ρ i * w ⬝ᵥ fun g => pair (u g) (u i)) + 249e-8 * ∑ i, ρ i * 1 i))) ≤ 2 * (c * (1 + time a N z) * ∑ i, ρ i * w ⬝ᵥ fun g => pair (u g) (u i)) + (1e-5 * ∑ i, ρ i * 1 i) * (c * (1 + time a N z))
    linarith [show 0 ≤ c * (1 + time a N z) * ∑ i, ρ i * (1 : ι → ℝ) i from mul_nonneg (by positivity) (dotProduct_nonneg_of_nonneg L.2 zero_le_one)]

end Small

/-- `ρ` reproduces the observables of `D`. -/
structure Fits (a : ℝ) (u : ι → ℝ) (D : ZMod N → ℝ) (ρ : ι → ℝ) : Prop where
  nonneg : 0 ≤ ρ
  total : ρ ⬝ᵥ 1 ≤ 1.51
  zero : |D 0 - ρ ⬝ᵥ (1 - u)| ≤ 1e-8
  mass : |mass a D - 2 * ρ ⬝ᵥ u| ≤ 1e-8
  lap : ∀ ω ∈ Icc 0.05 10, |laplace a D ω - (1 + 1 / ω) * ρ ⬝ᵥ fun g => pair (u g) (1 / ω / (1 + 1 / ω))| ≤ 3.8e-6 * (1 + 1 / ω)
  dot : dot a D D / 4 ≤ ρ ⬝ᵥ (fun g' => ρ ⬝ᵥ fun g => pair (u g) (u g')) / 2 + 5.8e-6

theorem Small.fits (S : Small a N) (F : Fine u) (hD : CM D) (h0 : D 0 ≤ 1.001) (h1 : mass a D ≤ 1) : ∃ ρ, Fits a u D ρ := by
  have m := hD.induction (· ∈ closure {D | Rep a u D}) isClosed_closure
    (fun _ _ h h' => map_mem_closure₂ continuous_add h h' fun _ h _ h' => h.add h') fun c c0 z hz =>
    map_mem_closure (f := fun z τ => c * mode z τ) (by unfold mode; fun_prop) (closure_Ico (zero_ne_one' ℝ) ▸ hz) fun _ hz => S.rep_mode hz F c0
  --> m : D ∈ closure {D | Rep a u D}
  obtain ⟨E, ⟨ρ, L, l⟩, H⟩ := ((mem_closure_iff_frequently.1 m).and_eventually (uniform (η := 1e-9) (isCompact_Icc (a := 0.05) (b := 10))
    (fun E ω => |D 0 - E 0| ⊔ |mass a D - mass a E| ⊔ (dot a D D - dot a E E) ⊔ |laplace a D ω - laplace a E ω|) D (by norm_num)
    (by unfold laplace dot mass; fun_prop))).exists
  --> E : ZMod N → ℝ
  --> H : ∀ p ∈ Icc 5e-2 10, max (max (max |D 0 - E 0| |mass a D - mass a E|) (dot a D D - dot a E E)) |laplace a D p - laplace a E p| < max (max (max |D 0 - D 0| |mass a D - mass a D|) (dot a D D - dot a D D)) |laplace a D p - laplace a D p| + 1e-9
  --> ρ : ι → ℝ;  L : Linear a u E ρ
  --> l : ∀ (D' : ZMod N → ℝ) (ρ' : ι → ℝ), Linear a u D' ρ' → dot a D' E ≤ (2 * ρ' ⬝ᵥ fun g' => ρ ⬝ᵥ fun g => pair (u g) (u g')) + 1e-5 * ρ' ⬝ᵥ 1 * ρ ⬝ᵥ 1
  simp only [sub_self, abs_zero, max_self, zero_add, max_lt_iff] at H
  --> H : ∀ p ∈ Icc 5e-2 10, ((|D 0 - E 0| < 1e-9 ∧ |mass a D - mass a E| < 1e-9) ∧ dot a D D - dot a E E < 1e-9) ∧ |laplace a D p - laplace a E p| < 1e-9
  obtain ⟨⟨h2, h3⟩, h4⟩ := (H 1 (by norm_num)).1
  --> h4 : dot a D D - dot a E E < 1e-9;  h2 : |D 0 - E 0| < 1e-9;  h3 : |mass a D - mass a E| < 1e-9
  have t : ρ ⬝ᵥ 1 ≤ 1.51 := by linarith [neg_le_of_abs_le L.3, neg_le_of_abs_le L.4, neg_lt_of_abs_lt h2, neg_lt_of_abs_lt h3, dotProduct_sub ρ 1 u]
  refine ⟨ρ, L.2, t, (abs_sub_le _ (E 0) _).trans (by linarith [L.3]), (abs_sub_le _ (mass a E) _).trans (by linarith [L.4]), fun ω hω => ?_,
    by linarith [l _ _ L, mul_self_le_mul_self (dotProduct_nonneg_of_nonneg L.2 zero_le_one) t]⟩
  --> ω : ℝ;  hω : ω ∈ Icc 5e-2 10
  --> ⊢ |laplace a D ω - (1 + 1 / ω) * ρ ⬝ᵥ fun g => pair (u g) (1 / ω / (1 + 1 / ω))| ≤ 38e-7 * (1 + 1 / ω)
  have ω0 : 0 < ω := hω.1.trans_lt' (by norm_num)
  have hz : 1 - a * ω ∈ Ico 0 1 := ⟨by grw [S.le, hω.2]; norm_num, sub_lt_self _ (mul_pos S.1 ω0)⟩
  grw [abs_sub_le _ (laplace a E ω), (H ω hω).2, laplace, L.lap _ hz, t]
  --> ⊢ 1e-9 + 25e-7 * (1 + 1 / ω) * 1.51 ≤ 38e-7 * (1 + 1 / ω)
  · linarith [one_div_pos.2 ω0]
  --> ⊢ 1 / ω - time a N (1 - a * ω) ∈ Icc 0 1e-9
  have e : 1 / ω - time a N (1 - a * ω) = (1 - a * ω) ^ N / ω := mul_left_cancel₀ S.1.ne' <| by
    --> ⊢ a * (1 / ω - time a N (1 - a * ω)) = a * ((1 - a * ω) ^ N / ω)
    linear_combination (norm := (field_simp; ring)) -time_mul a N (1 - a * ω) / ω
  have p := e ▸ div_nonneg (pow_nonneg hz.1 N) ω0.le
  --> p : 0 ≤ 1 / ω - time a N (1 - a * ω)
  exact ⟨p, by grw [e, S.pow_le hz, sub_nonneg.1 p, ← hω.1, ← hω.1]; /-> ⊢ 1e-12 * (1 / 5e-2) / 5e-2 ≤ 1e-9 -/ norm_num⟩

end

end QSK.Balls
end

section -- Rows.Defs
/-! The interface between `Cover/` and `Balls/`. -/

namespace QSK.Rows

open Set Numerics Chain Balls

/-- `P = E[φ y²]` and `W = E[φ (χ - X)]`, for one decreasing function `φ` of `m`. -/
structure Cuts {N : ℕ} [NeZero N] (a : ℝ) (D : ZMod N → ℝ) (W P : ℝ) : Prop where
  W_mem : W ∈ Icc 0 2
  P_mem : P ∈ Icc 0 2
  chebyshev : (mass a D - ∑ k ∈ .range cut_K, cut_X k * laplace a D (cut_om k)) * P ≤ W * D 0 + 1e-6
  cut : ∀ c < cut_n, D 0 ∈ Icc (cut_lo c) (cut_hi c) → ∑ k ∈ .range cut_K, cut_r c k * laplace a D (cut_om k) +
    cut_a c 0 * D 0 + cut_a c 1 * W + cut_a c 2 * P ≤ cut_a c 3 + dot a D D / 4

end QSK.Rows
end

section -- Balls.Tree
/-! The cuts confine the observables to box 0 of the tree. -/

namespace QSK.Balls

open Finset Numerics Chain Rows

variable {ι : Type*} [Fintype ι] {a x y e e' W P : ℝ} {N i : ℕ} [NeZero N] {D : ZMod N → ℝ}

section
variable {ρ f f' : ι → ℝ}

def Tracks (ρ : ι → ℝ) (x : ℝ) (f : ι → ℝ) (e : ℝ) : Prop := |x - ρ ⬝ᵥ f| ≤ e

theorem dot_mul (c : ℝ) : (ρ ⬝ᵥ fun g => c * f g) = c * ρ ⬝ᵥ f := dotProduct_smul c ρ f

theorem dot_range {f : ℕ → ι → ℝ} : (ρ ⬝ᵥ fun g => ∑ k ∈ range i, f k g) = ∑ k ∈ range i, ρ ⬝ᵥ f k := by
  rw [← dotProduct_sum, sum_fn]

theorem Tracks.sub (h : Tracks ρ x f e) (h' : Tracks ρ y f' e') : Tracks ρ (x - y) (f - f') (e + e') := by
  unfold Tracks at *
  --> h : |x - ρ ⬝ᵥ f| ≤ e;  h' : |y - ρ ⬝ᵥ f'| ≤ e'  ⊢ |x - y - ρ ⬝ᵥ (f - f')| ≤ e + e'
  grw [dotProduct_sub, sub_sub_sub_comm, abs_sub, h, h']

theorem Tracks.mul (h : Tracks ρ x f e) (c : ℝ) : Tracks ρ (c * x) (c * f ·) (|c| * e) := by
  unfold Tracks at *
  --> h : |x - ρ ⬝ᵥ f| ≤ e  ⊢ |c * x - ρ ⬝ᵥ fun x => c * f x| ≤ |c| * e
  grw [dot_mul, ← mul_sub, abs_mul, h]

theorem Tracks.sum {x e : ℕ → ℝ} {f : ℕ → ι → ℝ} (h : ∀ k < i, Tracks ρ (x k) (f k) (e k)) (c : ℕ → ℝ) :
    Tracks ρ (∑ k ∈ range i, c k * x k) (∑ k ∈ range i, c k * f k ·) (∑ k ∈ range i, |c k| * e k) := by
  grw [Tracks, dot_range, ← sum_sub_distrib, abs_sum_le_sum_abs]
  --> ⊢ ∑ i ∈ range i, |c i * x i - ρ ⬝ᵥ fun x => c i * f i x| ≤ ∑ k ∈ range i, |c k| * e k
  exact sum_le_sum fun k hk => (h k (mem_range.1 hk)).mul _

end

theorem le_times {X Y : ℕ} (hx : kd_miss x X ≤ 1) (hy : kd_miss y Y ≤ 1) : 2 ^ 58 * (x * y) + (2 ^ 58 - 570000000) ≤ kd_times X Y := by
  have k {x y : ℝ} (hx : |x| ≤ 1) (hy : |y| ≤ 1) := abs_le.1 ((abs_mul x y).trans_le (mul_le_one₀ hx (abs_nonneg y) hy))
  --> k : ∀ {x y : ℝ}, |x| ≤ 1 → |y| ≤ 1 → -1 ≤ x * y ∧ x * y ≤ 1
  rw [kd_miss, max_le_iff, ← abs_of_nonneg (a := (1.9 : ℝ)) (by norm_num), ← abs_mul] at hx hy
  --> hx : |x| ≤ 1 ∧ |1.9 * (536870912 * (x + 1) - ↑X)| ≤ 1
  --> hy : |y| ≤ 1 ∧ |1.9 * (536870912 * (y + 1) - ↑Y)| ≤ 1
  have := Nat.cast_le (α := ℝ).2 (Nat.le_add_of_sub_le (kd_times.eq_1 X Y).ge)
  --> this : ↑(X * Y + 576460752303423488) ≤ ↑(kd_times X Y + 536870912 * (X + Y))
  push_cast at this
  --> this : ↑X * ↑Y + 576460752303423488 ≤ ↑(kd_times X Y) + 536870912 * (↑X + ↑Y)
  linear_combination this + 2 ^ 29 / 1.9 * ((k hx.1 hy.2).2 + (k hx.2 hy.1).2) + (k hx.2 hy.2).1 / 3.61

theorem column_le (hB : Balls.Facts) (H : (∀ j < 7 + kd_M, kd_miss (kd_y i j / 6) (kd_Y i j) ≤ 1) ∧
    (∀ k < cut_K, kd_miss (-kd_r i k / 6) (kd_Y i (7 + kd_M + k)) ≤ 1) ∧ ∀ g < kd_G + 1, ∑ j ∈ range 21, kd_times (kd_Y i j) (kd_P g j) ≤ 6052837906185946624)
    (g : Fin (kd_G + 1)) : ∑ j ∈ range (7 + kd_M), kd_y i j * kd_O j g - ∑ k ∈ range cut_K, kd_r i k * kd_F k g ≤ 1e-6 := by
  obtain ⟨e, P⟩ := hB.2.2.2.2.1
  --> e : 7 + kd_M + cut_K = 21
  --> P : ∀ g < kd_G + 1, (∀ j < 7 + kd_M, kd_miss (0.4 * kd_O j g) (kd_P g j) ≤ 1) ∧ ∀ k < cut_K, kd_miss (0.4 * kd_F k g) (kd_P g (7 + kd_M + k)) ≤ 1
  have h := Nat.cast_le (α := ℝ).2 (H.2.2 g g.2)
  --> h : ↑(∑ j ∈ range 21, kd_times (kd_Y i j) (kd_P (↑g) j)) ≤ ↑6052837906185946624
  have k := add_le_add (sum_le_sum fun j hj => le_times (H.1 j (mem_range.1 hj)) ((P g g.2).1 j (mem_range.1 hj)))
    (sum_le_sum fun j hj => le_times (H.2.1 j (mem_range.1 hj)) ((P g g.2).2 j (mem_range.1 hj)))
  --> k : ∑ i_1 ∈ range (7 + kd_M), (2 ^ 58 * (kd_y i i_1 / 6 * (0.4 * kd_O i_1 ↑g)) + (2 ^ 58 - 570000000)) + ∑ i_1 ∈ range cut_K, (2 ^ 58 * (-kd_r i i_1 / 6 * (0.4 * kd_F i_1 ↑g)) + (2 ^ 58 - 570000000)) ≤ ∑ i_1 ∈ range (7 + kd_M), ↑(kd_times (kd_Y i i_1) (kd_P (↑g) i_1)) + ∑ i_1 ∈ range cut_K, ↑(kd_times (kd_Y i (7 + kd_M + i_1)) (kd_P (↑g) (7 + kd_M + i_1)))
  have r (x y : ℝ) : x / 6 * (0.4 * y) = 15⁻¹ * (x * y) := by ring
  rw [← e, Nat.cast_sum, sum_range_add] at h
  --> h : ∑ x ∈ range (7 + kd_M), ↑(kd_times (kd_Y i x) (kd_P (↑g) x)) + ∑ x ∈ range cut_K, ↑(kd_times (kd_Y i (7 + kd_M + x)) (kd_P (↑g) (7 + kd_M + x))) ≤ ↑6052837906185946624
  simp only [r, neg_mul, sum_add_distrib, ← mul_sum, sum_neg_distrib, sum_const, card_range, nsmul_eq_mul] at k
  --> k : 2 ^ 58 * (15⁻¹ * ∑ i_1 ∈ range (7 + kd_M), kd_y i i_1 * kd_O i_1 ↑g) + ↑(7 + kd_M) * (2 ^ 58 - 570000000) + (2 ^ 58 * (15⁻¹ * -∑ x ∈ range cut_K, kd_r i x * kd_F x ↑g) + ↑cut_K * (2 ^ 58 - 570000000)) ≤ …
  linear_combination 15 / 2 ^ 58 * (h + k - (2 ^ 58 - 570000000) * (Nat.cast_add (R := ℝ) ..).symm.trans (congrArg _ e))

noncomputable def coord (a : ℝ) (D : ZMod N → ℝ) (W P : ℝ) (ρ : Fin (kd_G + 1) → ℝ) : ℕ → ℝ
  | 0 => W
  | 1 => P
  | 2 => D 0
  | 3 => mass a D - ∑ k ∈ range cut_K, cut_X k * laplace a D (cut_om k)
  | 4 => mass a D
  | 5 => 2 * laplace a D 2 - 0.5 * D 0
  | 6 => mass a D - 1.04 * D 0
  | k + 7 => ρ ⬝ᵥ (kd_V k ·)

def Inside (o : ℕ → ℝ) (i : ℕ) : Prop := ∀ j < 7 + kd_M, o j ∈ Set.Icc (kd_box i 0 j) (kd_box i 1 j)

variable {ρ : Fin (kd_G + 1) → ℝ} (hR : Rows.Facts) (hB : Balls.Facts) (F : Fits a (kd_u ·.val) D ρ) (C : Cuts a D W P)

include hB in
theorem pair_le {g h : ℕ} (hg : g < kd_G + 1) (hh : h < kd_G + 1) : pair (kd_u h) (kd_u g) ≤ kd_gram g h := by
  wlog l : h ≤ g
  --> this : Facts → ∀ {g h : ℕ}, g < kd_G + 1 → h < kd_G + 1 → h ≤ g → pair (kd_u h) (kd_u g) ≤ kd_gram g h
  --> l : ¬h ≤ g
  · simpa only [pair, kd_gram, mul_comm, add_comm] using this hB hh hg (Nat.le_of_not_le l)
  --> l : h ≤ g
  refine (hB.1.2 g hg h (Nat.lt_succ_of_le l)).trans' ?_
  --> ⊢ pair (kd_u h) (kd_u g) ≤ if g % kd_G = 0 then 0 else kd_pair (kd_u h) (kd_u g)
  split_ifs with e
  --> e : g % kd_G = 0  ⊢ pair (kd_u h) (kd_u g) ≤ 0
  · obtain l | l := (Nat.le_of_lt_succ hg).lt_or_eq
    --> l : g < kd_G
    · simp [pair, kd_u, Nat.mod_eq_of_lt l ▸ e]
    --> l : g = kd_G
    · simp [pair, kd_u, l, mul_div_cancel₀, (Nat.zero_lt_of_lt hB.1.1).ne']
  --> e : ¬g % kd_G = 0  ⊢ pair (kd_u h) (kd_u g) ≤ kd_pair (kd_u h) (kd_u g)
  · rfl

include F

include hB in
theorem Fits.sq_le : Chain.dot a D D / 4 ≤ ∑ k ∈ range kd_M, (ρ ⬝ᵥ (kd_V k ·)) ^ 2 + 5.8e-6 := by
  grw [F.dot, dotProduct_le_dotProduct_of_nonneg_left (v := fun g : Fin _ => ρ ⬝ᵥ fun h => kd_gram g h)
    (fun g => dotProduct_le_dotProduct_of_nonneg_left (fun h => pair_le hB g.2 h.2) F.1) F.1]
  --> ⊢ (ρ ⬝ᵥ fun g => ρ ⬝ᵥ fun h => kd_gram ↑g ↑h) / 2 + 58e-7 ≤ …
  simp only [kd_gram, dot_mul, dot_range, mul_comm (kd_V ..) (_ ⬝ᵥ _), sq]
  --> ⊢ (2 * ∑ x ∈ range kd_M, (ρ ⬝ᵥ fun g => kd_V x ↑g) * ρ ⬝ᵥ fun g => kd_V x ↑g) / 2 + 58e-7 ≤ (∑ x ∈ range kd_M, (ρ ⬝ᵥ fun x_1 => kd_V x ↑x_1) * ρ ⬝ᵥ fun x_1 => kd_V x ↑x_1) + 58e-7
  linarith

theorem Fits.tracks_lap (h : x ∈ Set.Icc 0.05 10) : Tracks ρ (laplace a D x) (kd_lap x ·) (kd_slip x) := by
  simp only [Tracks, kd_lap, dot_mul]
  --> ⊢ |laplace a D x - (1 + 1 / x) * ρ ⬝ᵥ fun g => kd_pair (kd_u ↑g) (1 / x / (1 + 1 / x))| ≤ kd_slip x
  exact F.lap x h

include hR C

theorem Fits.tracks (j : ℕ) : Tracks ρ (coord a D W P ρ j) (kd_O j ·) (kd_err j) :=
  have h0 : Tracks .. := F.zero
  have h1 : Tracks ρ (Chain.mass a D) (2 * kd_u ·) 1e-8 := by simpa only [Tracks, dot_mul] using F.mass
  have h2 {x} (h : x ∈ Set.Icc 0 2) : Tracks ρ x 0 2 := by simpa [Tracks, abs_of_nonneg h.1] using h.2
  match j with
  | 0 => h2 C.1
  | 1 => h2 C.2
  | 2 => h0
  | 3 => h1.sub (.sum (fun k hk => F.tracks_lap (hR.1 k hk)) _)
  | 4 => h1
  | 5 => .sub (.mul (F.tracks_lap (by norm_num)) _) (h0.mul _)
  | 6 => h1.sub (h0.mul _)
  | k + 7 => by simp [Tracks, coord, kd_O, kd_err]

include hB

theorem Fits.root (h0 : D 0 ∈ Set.Icc 0 1.001) (h1 : Chain.mass a D ≤ 1) : Inside (coord a D W P ρ) kd_n := by
  intro j hj
  --> j : ℕ;  hj : j < 7 + kd_M  ⊢ coord a D W P ρ j ∈ Set.Icc (kd_box kd_n 0 j) (kd_box kd_n 1 j)
  obtain ⟨e, lo, hi, H⟩ := hB.2.1 j hj
  --> e : kd_err j ≤ 2;  lo : kd_box kd_n 0 j ≤ if j < 3 then 0 else -12
  --> hi : (if j = 2 then 1.001 else if j = 4 then 1 else if j < 2 then 2 else 12) ≤ kd_box kd_n 1 j
  --> H : ∀ g < kd_G + 1, |kd_O j g| ≤ 6
  have ⟨l₁, l₂⟩ := abs_le.1 ((F.tracks hR C j).trans e)
  --> l₁ : -2 ≤ coord a D W P ρ j - ρ ⬝ᵥ fun x => kd_O j ↑x
  --> l₂ : (coord a D W P ρ j - ρ ⬝ᵥ fun x => kd_O j ↑x) ≤ 2
  have l₃ := dot_le_add (f := fun g : Fin _ => kd_O j g) (g := 0) (c := 6) F.1 fun g => by simpa using le_of_abs_le (H g g.2)
  --> l₃ : (ρ ⬝ᵥ fun g => kd_O j ↑g) ≤ ρ ⬝ᵥ 0 + 6 * ρ ⬝ᵥ 1
  have l₄ := dot_le_add (g := fun g : Fin _ => kd_O j g) (f := 0) F.1 fun g => neg_le_iff_add_nonneg.1 (neg_le_of_abs_le (H g g.2))
  --> l₄ : ρ ⬝ᵥ 0 ≤ (ρ ⬝ᵥ fun g => kd_O j ↑g) + 6 * ρ ⬝ᵥ 1
  rw [dotProduct_zero] at l₃ l₄
  --> l₃ : (ρ ⬝ᵥ fun g => kd_O j ↑g) ≤ 0 + 6 * ρ ⬝ᵥ 1;  l₄ : 0 ≤ (ρ ⬝ᵥ fun g => kd_O j ↑g) + 6 * ρ ⬝ᵥ 1
  grw [Set.mem_Icc, lo, ← hi]
  --> ⊢ (if j < 3 then 0 else -12) ≤ coord a D W P ρ j ∧ coord a D W P ρ j ≤ if j = 2 then 1.001 else if j = 4 then 1 else if j < 2 then 2 else 12
  constructor <;> split_ifs <;> subst_vars
  --> h✝ : j < 3  ⊢ 0 ≤ coord a D W P ρ j
  · interval_cases j
    --> hj : 0 < 7 + kd_M;  e : kd_err 0 ≤ 2;  lo : kd_box kd_n 0 0 ≤ if 0 < 3 then 0 else -12
    --> hi : (if 0 = 2 then 1.001 else if 0 = 4 then 1 else if 0 < 2 then 2 else 12) ≤ kd_box kd_n 1 0
    --> H : ∀ g < kd_G + 1, |kd_O 0 g| ≤ 6;  l₁ : -2 ≤ coord a D W P ρ 0 - ρ ⬝ᵥ fun x => kd_O 0 ↑x
    --> l₂ : (coord a D W P ρ 0 - ρ ⬝ᵥ fun x => kd_O 0 ↑x) ≤ 2
    --> l₃ : (ρ ⬝ᵥ fun g => kd_O 0 ↑g) ≤ 0 + 6 * ρ ⬝ᵥ 1;  l₄ : 0 ≤ (ρ ⬝ᵥ fun g => kd_O 0 ↑g) + 6 * ρ ⬝ᵥ 1
    --> h✝ : 0 < 3  ⊢ 0 ≤ coord a D W P ρ 0
    exacts [C.1.1, C.2.1, h0.1]
  --> h✝ : ¬j < 3  ⊢ -12 ≤ coord a D W P ρ j
  exacts [by linarith [F.2], h0.2, h1, by interval_cases j; exacts [C.1.2, C.2.2], by linarith [F.2]]

theorem Fits.descend (hi : i < kd_n + 1) (I : Inside (coord a D W P ρ) i) : Inside (coord a D W P ρ) 0 := by
  induction i using Nat.strong_induction_on with | _ i ih
  --> ih : ∀ m < i, m < kd_n + 1 → Inside (coord a D W P ρ) m → Inside (coord a D W P ρ) 0
  obtain rfl | ⟨l, r, H⟩ | ⟨v, m0, H, col⟩ := hB.2.2.1 i hi
  --> ih : ∀ m < 0, m < kd_n + 1 → Inside (coord a D W P ρ) m → Inside (coord a D W P ρ) 0
  --> hi : 0 < kd_n + 1;  I : Inside (coord a D W P ρ) 0
  · exact I
  --> l : kd_link i 0 < i;  r : kd_link i 1 < i
  --> H : ∀ j < 7 + kd_M, kd_box (kd_link i 0) 0 j ≤ kd_box i 0 j ∧ kd_box i 1 j ≤ kd_box (kd_link i 1) 1 j ∧ (j = kd_link i 2 ∧ kd_box (kd_link i 1) 0 j ≤ kd_box (kd_link i 0) 1 j ∨ kd_box (kd_link i 1) 0 j ≤ kd_box i 0 j ∧ kd_box i 1 j ≤ kd_box (kd_link i 0) 1 j)
  · rcases le_total (coord a D W P ρ (kd_link i 2)) (kd_box (kd_link i 0) 1 (kd_link i 2)) with h | h
    --> h : coord a D W P ρ (kd_link i 2) ≤ kd_box (kd_link i 0) 1 (kd_link i 2)
    · exact ih _ l (l.trans hi) fun j hj => ⟨(H j hj).1.trans (I j hj).1, (H j hj).2.2.elim (·.1 ▸ h) ((I j hj).2.trans ·.2)⟩
    --> h : kd_box (kd_link i 0) 1 (kd_link i 2) ≤ coord a D W P ρ (kd_link i 2)
    · exact ih _ r (r.trans hi) fun j hj => ⟨(H j hj).2.2.elim (fun e => e.2.trans (e.1 ▸ h)) (·.1.trans (I j hj).1), (I j hj).2.trans (H j hj).2.1⟩
  --> v : kd_value i < -16e-7;  m0 : ∀ b < 2, 0 ≤ kd_m i b
  --> H : ∀ l < kd_link i 3, 0 ≤ kd_w i l ∧ kd_cut i l < cut_n ∧ cut_lo (kd_cut i l) ≤ kd_box i 0 2 ∧ kd_box i 1 2 ≤ cut_hi (kd_cut i l)
  --> col : (∀ j < 7 + kd_M, kd_miss (kd_y i j / 6) (kd_Y i j) ≤ 1) ∧ (∀ k < cut_K, kd_miss (-kd_r i k / 6) (kd_Y i (7 + kd_M + k)) ≤ 1) ∧ ∀ g < kd_G + 1, ∑ j ∈ range 21, kd_times (kd_Y i j) (kd_P g j) ≤ 6052837906185946624
  replace H l hl := H l (mem_range.1 hl)
  --> H : ∀ l ∈ range (kd_link i 3), …
  have t0 : 0 ≤ kd_total i := sum_nonneg fun l hl => (H l hl).1
  have h1 := sum_le_sum fun l hl => have ⟨w0, c, lo, hi⟩ := H l hl
    mul_le_mul_of_nonneg_left ((C.cut _ c (Set.Icc_subset_Icc lo hi (I 2 (by omega)))).trans (add_le_add_right (F.sq_le hB) _)) w0
  --> h1 : ∑ i_1 ∈ range (kd_link i 3), kd_w i i_1 * (∑ k ∈ range cut_K, cut_r (kd_cut i i_1) k * laplace a D (cut_om k) + cut_a (kd_cut i i_1) 0 * D 0 + cut_a (kd_cut i i_1) 1 * W + cut_a (kd_cut i i_1) 2 * P) ≤ ∑ i_1 ∈ range (kd_link i 3), kd_w i i_1 * (cut_a (kd_cut i i_1) 3 + (∑ k ∈ range kd_M, (ρ ⬝ᵥ fun x => kd_V k ↑x) ^ 2 + 58e-7))
  simp only [mul_add, sum_add_distrib, mul_sum (range cut_K), ← mul_assoc, sum_comm (t := range cut_K), ← sum_mul,
    ← kd_a.eq_1, ← kd_r.eq_1, ← kd_total.eq_1] at h1
  --> h1 : ∑ x ∈ range cut_K, kd_r i x * laplace a D (cut_om x) + kd_a i 0 * D 0 + kd_a i 1 * W + kd_a i 2 * P ≤ kd_a i 3 + (kd_total i * … + kd_total i * 58e-7)
  have h2 := le_of_abs_le ((Tracks.sum (i := 7 + kd_M) (fun j _ => F.tracks hR C j) (kd_y i)).sub (.sum (f := fun k (g : Fin _) => kd_F k g) (fun k hk => F.tracks_lap (hR.1 k hk)) (kd_r i)))
  --> h2 : ∑ k ∈ range (7 + kd_M), kd_y i k * coord a D W P ρ k - ∑ k ∈ range cut_K, kd_r i k * laplace a D (cut_om k) - ρ ⬝ᵥ ((fun x => ∑ k ∈ range (7 + kd_M), kd_y i k * kd_O k ↑x) - fun x => ∑ k ∈ range cut_K, kd_r i k * kd_F k ↑x) ≤ ∑ k ∈ range (7 + kd_M), |kd_y i k| * kd_err k + ∑ k ∈ range cut_K, |kd_r i k| * kd_slip (cut_om k)
  grw [dot_le_add (f := _ - _) (g := 0) F.1 fun g => (column_le hB col g).trans (zero_add _).ge, F.2, dotProduct_zero] at h2
  --> h2 : … - (0 + 1e-6 * 1.51) ≤ …
  have h3 := sum_le_sum fun j hj => show kd_end i j _ ≤ max (kd_end i j _) (kd_end i j _) from
    ((even_two.convexOn_pow.smul (ite_nonneg t0 le_rfl)).add ((LinearMap.mul ℝ ℝ _).convexOn convex_univ)).le_max_of_mem_Icc
      trivial trivial (I j (mem_range.1 hj))
  --> h3 : ∑ i_1 ∈ range (7 + kd_M), kd_end i i_1 (coord a D W P ρ i_1) ≤ ∑ i_1 ∈ range (7 + kd_M), max (kd_end i i_1 (kd_box i 0 i_1)) (kd_end i i_1 (kd_box i 1 i_1))
  have h4 b (hb : b < 2) : kd_box i b 3 * P + kd_box i b 1 * coord a D W P ρ 3 ≤ W * kd_box i 1 2 + kd_box i b 1 * kd_box i b 3 + 1e-6 := by
    obtain ⟨⟨p₁, p₂⟩, m₁, m₂⟩ := And.intro (I 1 (by omega)) (I 3 (by omega))
    --> p₁ : kd_box i 0 1 ≤ coord a D W P ρ 1;  p₂ : coord a D W P ρ 1 ≤ kd_box i 1 1
    --> m₁ : kd_box i 0 3 ≤ coord a D W P ρ 3;  m₂ : coord a D W P ρ 3 ≤ kd_box i 1 3
    grw [← (I 2 (by omega)).2]
    --> ⊢ … ≤ W * coord a D W P ρ 2 + kd_box i b 1 * kd_box i b 3 + 1e-6
    · simp only [coord] at p₁ p₂ m₁ m₂ ⊢
      --> p₁ : kd_box i 0 1 ≤ P;  p₂ : P ≤ kd_box i 1 1
      --> m₁ : kd_box i 0 3 ≤ Chain.mass a D - ∑ k ∈ range cut_K, cut_X k * laplace a D (cut_om k)
      --> m₂ : Chain.mass a D - ∑ k ∈ range cut_K, cut_X k * laplace a D (cut_om k) ≤ kd_box i 1 3
      --> ⊢ kd_box i b 3 * P + kd_box i b 1 * (Chain.mass a D - ∑ k ∈ range cut_K, cut_X k * laplace a D (cut_om k)) ≤ W * D 0 + kd_box i b 1 * kd_box i b 3 + 1e-6
      interval_cases b <;> linarith only [C.3, mul_add_mul_le_mul_add_mul p₁ m₁, mul_add_mul_le_mul_add_mul p₂ m₂]
    --> ⊢ 0 ≤ W
    · exact C.1.1
  replace h4 b hb := mul_le_mul_of_nonneg_left (h4 b hb) (m0 b hb)
  --> h4 : ∀ b < 2, kd_m i b * (kd_box i b 3 * P + kd_box i b 1 * coord a D W P ρ 3) ≤ kd_m i b * (… + 1e-6)
  grw [kd_value, ← h3, add_assoc] at v
  --> v : kd_a i 3 + 58e-7 * kd_total i + ∑ b ∈ range 2, kd_m i b * (kd_box i b 1 * kd_box i b 3 + 1e-6) + ∑ i_1 ∈ range (7 + kd_M), kd_end i i_1 (coord a D W P ρ i_1) + (∑ j ∈ range (7 + kd_M), |kd_y i j| * kd_err j + ∑ k ∈ range cut_K, |kd_r i k| * kd_slip (cut_om k)) < -16e-7
  replace v := v.trans_le' (add_le_add_right h2 _)
  --> v : … + (∑ k ∈ range (7 + kd_M), kd_y i k * coord a D W P ρ k - ∑ k ∈ range cut_K, kd_r i k * laplace a D (cut_om k) - (0 + 1e-6 * 1.51)) < -16e-7
  simp only [kd_end, kd_y, sub_mul, sum_add_distrib, sum_sub_distrib, sum_range_add] at v
  simp [add_comm 7, sum_range_succ, kd_c, coord.eq_1, coord.eq_2, coord.eq_3, coord.eq_8, ← mul_sum] at v
  linarith only [v, h1, h4 0 two_pos, h4 1 one_lt_two]

end QSK.Balls
end

section -- Boson.Fock
/-! Polynomials with the Bargmann inner product, and the spin-boson Hamiltonian on pairs of them.
The instances are scoped: use `open QSK.Boson`. -/

namespace QSK.Boson

noncomputable section

open MvPolynomial Problem RealInnerProductSpace

variable {K : ℕ}

/-- Boson states. The creation operator is `X k * ·` and the annihilation operator is `pderiv k`. -/
abbrev Pol (K : ℕ) := MvPolynomial (Fin K) ℝ

/-- The squared norm of a monomial. -/
def fact (n : Fin K →₀ ℕ) : ℝ := ∏ k, ((n k).factorial : ℝ)

theorem fact_pos (n : Fin K →₀ ℕ) : 0 < fact n := by unfold fact; /-> ⊢ 0 < ∏ k, ↑(n k).factorial -/ positivity

theorem fact_zero : fact (0 : Fin K →₀ ℕ) = 1 := by simp [fact]

theorem fact_succ (n : Fin K →₀ ℕ) (k : Fin K) : fact (n + .single k 1) = fact n * (n k + 1) := by
  rw [fact, fact, ← Fintype.prod_ite_eq k fun k => (n k + 1 : ℝ), ← Finset.prod_mul_distrib]
  --> ⊢ ∏ k_1, ↑((n + fun₀ | k => 1) k_1).factorial = ∏ x, ↑(n x).factorial * if k = x then ↑(n x) + 1 else 1
  refine Finset.prod_congr rfl fun l _ => ?_
  --> l : Fin K;  x✝ : l ∈ Finset.univ
  --> ⊢ ↑((n + fun₀ | k => 1) l).factorial = ↑(n l).factorial * if k = l then ↑(n l) + 1 else 1
  by_cases h : k = l <;> simp [h, Nat.factorial_succ, mul_comm]

def bargmann (p q : Pol K) : ℝ := ∑ n ∈ p.support, fact n * (coeff n p * coeff n q)

theorem bargmann_eq {p : Pol K} {s : Finset (Fin K →₀ ℕ)} (h : p.support ⊆ s) (q : Pol K) :
    bargmann p q = ∑ n ∈ s, fact n * (coeff n p * coeff n q) :=
  Finset.sum_subset h fun n _ hn => by rw [notMem_support_iff.1 hn, zero_mul, mul_zero]

theorem bargmann_comm (p q : Pol K) : bargmann p q = bargmann q p := by
  rw [bargmann_eq (Finset.subset_union_left (s₂ := q.support)), bargmann_eq (Finset.subset_union_right (s₁ := p.support))]
  --> ⊢ ∑ n ∈ support p ∪ support q, fact n * (coeff n p * coeff n q) = ∑ n ∈ support p ∪ support q, fact n * (coeff n q * coeff n p)
  simp only [mul_comm (coeff _ p)]

abbrev polCore : InnerProductSpace.Core ℝ (Pol K) where
  inner := bargmann
  conj_inner_symm p q := bargmann_comm q p
  re_inner_nonneg _ := Finset.sum_nonneg fun n _ => mul_nonneg (fact_pos n).le (mul_self_nonneg _)
  add_left p q r := by
    --> ⊢ bargmann (p + q) r = bargmann p r + bargmann q r
    simp only [bargmann_comm _ r]
    --> ⊢ bargmann r (p + q) = bargmann r p + bargmann r q
    simp only [bargmann, coeff_add, mul_add, Finset.sum_add_distrib]
  smul_left p q c := by
    --> ⊢ bargmann (c • p) q = (starRingEnd ℝ) c * bargmann p q
    simp only [bargmann_comm _ q]
    --> ⊢ bargmann q (c • p) = (starRingEnd ℝ) c * bargmann q p
    simp only [bargmann, coeff_smul, smul_eq_mul, Finset.mul_sum, mul_left_comm _ c, conj_trivial]
  definite p h := eq_zero_iff.2 fun n => by_contra fun hn =>
    (Finset.sum_pos (fun n hn => mul_pos (fact_pos n) (mul_self_pos.2 (mem_support_iff.1 hn)))
      ⟨n, mem_support_iff.2 hn⟩).ne' h

scoped instance (priority := high) polNormed : NormedAddCommGroup (Pol K) := polCore.toNormedAddCommGroup

scoped instance (priority := high) polInner : InnerProductSpace ℝ (Pol K) := .ofCore polCore.toCore

theorem inner_eq_sum {p : Pol K} {s : Finset (Fin K →₀ ℕ)} (h : p.support ⊆ s) (q : Pol K) :
    ⟪p, q⟫ = ∑ n ∈ s, fact n * (coeff n p * coeff n q) := bargmann_eq h q

theorem inner_monomial (n : Fin K →₀ ℕ) (c : ℝ) (q : Pol K) : ⟪monomial n c, q⟫ = fact n * (c * coeff n q) := by
  rw [inner_eq_sum support_monomial_subset, Finset.sum_singleton, coeff_monomial, if_pos rfl]

theorem inner_C (c : ℝ) (q : Pol K) : ⟪C c, q⟫ = c * constantCoeff q := by
  rw [← monomial_zero', inner_monomial, fact_zero, one_mul, constantCoeff_eq]

theorem inner_one (q : Pol K) : ⟪1, q⟫ = constantCoeff q := by simpa using inner_C 1 q

theorem inner_X_mul (k : Fin K) (p q : Pol K) : ⟪X k * p, q⟫ = ⟪p, pderiv k q⟫ := by
  induction p using MvPolynomial.induction_on' with
  | monomial n c =>
    --> n : Fin K →₀ ℕ;  c : ℝ  ⊢ ⟪X k * (monomial n) c, q⟫ = ⟪(monomial n) c, (pderiv k) q⟫
    rw [mul_comm, X, monomial_mul, inner_monomial, inner_monomial, fact_succ, coeff_pderiv]
    --> ⊢ fact n * (↑(n k) + 1) * (c * 1 * coeff (n + fun₀ | k => 1) q) = fact n * (c * (coeff (n + fun₀ | k => 1) q * (↑(n k) + 1)))
    ring
  --> p p' : MvPolynomial (Fin K) ℝ;  h : ⟪X k * p, q⟫ = ⟪p, (pderiv k) q⟫
  --> h' : ⟪X k * p', q⟫ = ⟪p', (pderiv k) q⟫  ⊢ ⟪X k * (p + p'), q⟫ = ⟪p + p', (pderiv k) q⟫
  | add p p' h h' => rw [mul_add, inner_add_left, inner_add_left, h, h']

theorem inner_pderiv (k : Fin K) (p q : Pol K) : ⟪pderiv k p, q⟫ = ⟪p, X k * q⟫ := by
  rw [real_inner_comm, ← inner_X_mul, real_inner_comm]

/-- `v · (b† + b)`. -/
def field (v : Fin K → ℝ) : Pol K →ₗ[ℝ] Pol K := ∑ k, v k • (.mulLeft ℝ (X k) + (pderiv k).toLinearMap)

/-- `b† Ω b`. -/
def number (Ω : Fin K → Fin K → ℝ) : Pol K →ₗ[ℝ] Pol K :=
  ∑ k, ∑ l, Ω k l • .mulLeft ℝ (X k) ∘ₗ (pderiv l).toLinearMap

theorem field_apply (v : Fin K → ℝ) (p : Pol K) : field v p = ∑ k, v k • (X k * p + pderiv k p) :=
  LinearMap.sum_apply ..

theorem number_apply (Ω : Fin K → Fin K → ℝ) (p : Pol K) : number Ω p = ∑ k, ∑ l, Ω k l • (X k * pderiv l p) :=
  (LinearMap.sum_apply ..).trans (Finset.sum_congr rfl fun _ _ => LinearMap.sum_apply ..)

theorem field_symm (v : Fin K → ℝ) (p q : Pol K) : ⟪field v p, q⟫ = ⟪p, field v q⟫ := by
  simp only [field_apply, inner_sum, sum_inner, real_inner_smul_left, real_inner_smul_right, inner_add_left,
    inner_add_right, inner_X_mul, inner_pderiv, add_comm]

theorem number_symm {Ω : Fin K → Fin K → ℝ} (h : ∀ k l, Ω k l = Ω l k) (p q : Pol K) :
    ⟪number Ω p, q⟫ = ⟪p, number Ω q⟫ := by
  simp only [number_apply, inner_sum, sum_inner, real_inner_smul_left, real_inner_smul_right, inner_X_mul, inner_pderiv]
  --> ⊢ ∑ x, ∑ x_1, Ω x x_1 * ⟪p, X x_1 * (pderiv x) q⟫ = ∑ x, ∑ x_1, Ω x x_1 * ⟪p, X x * (pderiv x_1) q⟫
  rw [Finset.sum_comm]
  --> ⊢ ∑ y, ∑ x, Ω x y * ⟪p, X y * (pderiv x) q⟫ = ∑ x, ∑ x_1, Ω x x_1 * ⟪p, X x * (pderiv x_1) q⟫
  simp only [h]

/-- Two components, for the two eigenvalues `sign σ` of `Z`. -/
abbrev Spinor (E : Type*) := PiLp 2 fun _ : Bool => E

abbrev Fock (K : ℕ) := Spinor (Pol K)

section Dev

variable {E : Type*} [NormedAddCommGroup E] [InnerProductSpace ℝ E]

/-- `A = Z - m`. -/
def dev (m : ℝ) : Spinor E →ₗ[ℝ] Spinor E where
  toFun x := .toLp 2 fun σ => (sign σ - m) • x σ
  map_add' _ _ := PiLp.ext fun _ => smul_add ..
  map_smul' c _ := PiLp.ext fun _ => smul_comm _ c _

theorem dev_apply (m : ℝ) (x : Spinor E) (σ : Bool) : dev m x σ = (sign σ - m) • x σ := rfl

theorem dev_symm (m : ℝ) (x y : Spinor E) : ⟪dev m x, y⟫ = ⟪x, dev m y⟫ := by
  simp only [PiLp.inner_apply, dev_apply, real_inner_smul_left, real_inner_smul_right]

end Dev

/-- The frequency matrix of a bath in its balanced basis. -/
def cauchy (lam v : Fin K → ℝ) (k l : Fin K) : ℝ := v k * v l / (lam k + lam l)

theorem cauchy_symm (lam v : Fin K → ℝ) (k l : Fin K) : cauchy lam v k l = cauchy lam v l k := by
  rw [cauchy, cauchy, mul_comm, add_comm]

/-- The solution of `Ω d = v`. -/
theorem cauchy_solve {lam v : Fin K → ℝ} (h0 : ∀ k, 0 < lam k) (hi : lam.Injective) (hv : ∀ k, v k ≠ 0) (k : Fin K) :
    ∑ l, cauchy lam v k l * ∏ j, (lam l + lam j) / (if j = l then v l else lam l - lam j) = v k := by
  have := Lagrange.leadingCoeff_eq_sum (s := .univ) hi.injOn (P := Lagrange.nodal (Finset.univ.erase k) (-lam))
    (by rw [Lagrange.degree_nodal, ← Nat.cast_succ, Nat.succ_eq_add_one, Finset.card_erase_add_one (Finset.mem_univ k)])
  --> this : (Lagrange.nodal (Finset.univ.erase k) (-lam)).leadingCoeff = ∑ i, Polynomial.eval (lam i) (Lagrange.nodal (Finset.univ.erase k) (-lam)) / ∏ j ∈ Finset.univ.erase i, (lam i - lam j)
  rw [← mul_one (v k), ← Lagrange.nodal_monic.leadingCoeff, this, Finset.mul_sum]
  --> ⊢ … = ∑ i, v k * (Polynomial.eval (lam i) (Lagrange.nodal (Finset.univ.erase k) (-lam)) / ∏ j ∈ Finset.univ.erase i, (lam i - lam j))
  refine Finset.sum_congr rfl fun l _ => ?_
  --> l : Fin K;  x✝ : l ∈ Finset.univ
  --> ⊢ (cauchy lam v k l * …) = v k * (Polynomial.eval (lam l) … / ∏ j ∈ Finset.univ.erase l, (lam l - lam j))
  rw [Finset.prod_div_distrib, ← Finset.mul_prod_erase _ _ (Finset.mem_univ k),
    ← Finset.mul_prod_erase _ _ (Finset.mem_univ l), Finset.prod_ite_of_false fun _ => Finset.ne_of_mem_erase]
  --> ⊢ cauchy lam v k l * (((lam l + lam k) * ∏ x ∈ Finset.univ.erase k, (lam l + lam x)) / ((if l = l then v l else lam l - lam l) * ∏ x ∈ Finset.univ.erase l, (lam l - lam x))) = …
  simp only [Lagrange.eval_nodal, Pi.neg_apply, sub_neg_eq_add, if_true, cauchy, add_comm (lam l) (lam k)]
  --> ⊢ v k * v l / (lam k + lam l) * (((lam k + lam l) * …) / (v l * …)) = v k * ((∏ x ∈ Finset.univ.erase k, (lam l + lam x)) / …)
  have := add_pos (h0 k) (h0 l)
  --> this : 0 < lam k + lam l
  have := hv l
  --> this : v l ≠ 0
  field_simp

/-- A bath of `K` modes, with `D(τ) = v · exp(-Ω|τ|) v`, whose spin-boson model has a gap of at least `κ`. -/
structure Modes (K : ℕ) where
  Ω : Fin K → Fin K → ℝ
  (v d : Fin K → ℝ)
  κ : ℝ
  κ_pos : 0 < κ
  κ_le : κ ≤ 1e-3
  symm : ∀ k l, Ω k l = Ω l k
  gap : ∀ z : Fin K → ℝ, 0 ≤ ∑ k, ∑ l, z k * (Ω k l - 2.1 * v k * v l - if k = l then 1.01 * κ else 0) * z l
  solve : ∀ k, ∑ l, Ω k l * d l = v k

namespace Modes

variable (B : Modes K)

/-- `∫ D`. -/
def c : ℝ := 2 * ∑ k, B.d k * B.v k

/-- The Hamiltonian in the field `y - c m`, with the modes displaced by `m d`, plus `c m² / 2`. -/
def ham (y m : ℝ) : Fock K →ₗ[ℝ] Fock K :=
  (WithLp.linearEquiv 2 ℝ _).symm.toLinearMap ∘ₗ .pi fun σ =>
    PiLp.projₗ 2 (fun _ => Pol K) (!σ) + ((y * sign σ) • LinearMap.id + (sign σ - m) • field B.v - number B.Ω : Pol K →ₗ[ℝ] Pol K) ∘ₗ PiLp.projₗ 2 (fun _ => Pol K) σ

theorem ham_apply (y m : ℝ) (x : Fock K) (σ : Bool) :
    B.ham y m x σ = x (!σ) + ((y * sign σ) • x σ + (sign σ - m) • field B.v (x σ) - number B.Ω (x σ)) := rfl

theorem ham_symm (y m : ℝ) (x x' : Fock K) : ⟪B.ham y m x, x'⟫ = ⟪x, B.ham y m x'⟫ := by
  simp only [PiLp.inner_apply, ham_apply, real_inner_smul_left, real_inner_smul_right, inner_add_left, inner_add_right,
    inner_sub_left, inner_sub_right, field_symm, number_symm B.symm, Fintype.sum_bool, Bool.not_true,
    Bool.not_false]
  ring

end Modes

end

end QSK.Boson
end

section -- Boson.Open
/-! The chain with free ends: decay of correlations between its ends, and comparison with the circle. -/

namespace QSK.Boson

noncomputable section

open Problem Ising Chain Filter Topology Real

/-- A subsystem has smaller correlations. -/
theorem cov_le_of_sub {ι ι' κ : Type*} [Fintype ι] [Fintype ι'] [Fintype κ] [DecidableEq ι] [DecidableEq ι']
    [DecidableEq κ] (e : ι ⊕ ι' ≃ κ) {w J h w' J'} (hw : IsFerro w J h) (hh : ∀ i, 0 ≤ h i) (hw' : IsFerro w' J' 0)
    (hJ : ∀ i j, J i j ≤ J' (e (.inl i)) (e (.inl j))) (i j : ι) :
    cov w (spin i) (spin j) ≤ cov w' (spin (e (.inl i))) (spin (e (.inl j))) := by
  have h1 : IsFerro (fun σ : ι ⊕ ι' → Bool => w (σ ∘ .inl)) (Sum.elim (fun i => Sum.elim (J i) 0) 0) (Sum.elim h 0) :=
    ⟨hw.eq.imp fun c hc => ⟨hc.1, fun σ => by simp [hc.2, isingWeight]⟩, by simp [hw.nonneg]⟩
  have h2 : IsFerro (fun σ => w' (σ ∘ e.symm)) (fun i j => J' (e i) (e j)) 0 :=
    ⟨hw'.eq.imp fun c hc => ⟨hc.1, fun σ => by simp [hc.2, isingWeight, ← e.sum_comp]⟩, fun _ _ => hw'.nonneg _ _⟩
  have e1 (f) : avg w f = avg (fun σ : ι ⊕ ι' → Bool => w (σ ∘ .inl)) fun σ => f (σ ∘ .inl) := by
    have := avg_prod w f (fun _ : ι' → Bool => 1) fun _ => 1
    --> this : (avg (fun x => w x.1 * 1) fun x => f x.1 * 1) = avg w f * avg (fun x => 1) fun x => 1
    rw [(Weight.of_pos fun _ => one_pos).avg_const, ← avg_comp_equiv _ _ (.sumArrowEquivProdArrow ..)] at this
    --> this : (avg (fun x => w ((Equiv.sumArrowEquivProdArrow ι ι' Bool) x).1 * 1) fun x => f ((Equiv.sumArrowEquivProdArrow ι ι' Bool) x).1 * 1) = avg w f * 1
    simp only [mul_one] at this
    --> this : (avg (fun x => …) fun x => …) = avg w f
    exact this.symm
  have := h1.cov_le h2 (by simp [hJ, hw'.nonneg]) (by simp [hh]) (.inl i) (.inl j)
  --> this : cov (fun σ => w (σ ∘ Sum.inl)) (spin (Sum.inl i)) (spin (Sum.inl j)) ≤ cov (fun σ => w' (σ ∘ ⇑e.symm)) (spin (Sum.inl i)) (spin (Sum.inl j))
  simp only [cov_eq, e1, ← avg_comp_equiv w' _ (e.arrowCongr (.refl _))] at this ⊢
  --> this : (avg (fun σ => w (σ ∘ Sum.inl)) fun x => spin (Sum.inl i) x * spin (Sum.inl j) x) - avg (fun σ => w (σ ∘ Sum.inl)) (spin (Sum.inl i)) * avg (fun σ => w (σ ∘ Sum.inl)) (spin (Sum.inl j)) ≤ (avg (fun σ => w' (σ ∘ ⇑e.symm)) fun x => spin (Sum.inl i) x * spin (Sum.inl j) x) - avg (fun σ => w' (σ ∘ ⇑e.symm)) (spin (Sum.inl i)) * avg (fun σ => w' (σ ∘ ⇑e.symm)) (spin (Sum.inl j))
  --> ⊢ (long)
  simp only [spin, Equiv.arrowCongr_apply, Function.comp_apply, e.symm_apply_apply]
  exact this

theorem abs_spins {ι : Type*} [Fintype ι] [DecidableEq ι] (A : List ι) (σ : ι → Bool) : |spins A σ| = 1 := by
  induction A with
  --> ⊢ |spins [] σ| = 1
  | nil => exact abs_one
  --> i : ι;  h : |spins A σ| = 1  ⊢ |spins (i :: A) σ| = 1
  | cons i A h => exact (abs_mul _ _).trans (by rwa [abs_spin, one_mul])

theorem lip_spins {ι : Type*} [Fintype ι] [DecidableEq ι] (A : List ι) : Lip (if · ∈ A then 1 else 0) (spins A) :=
    fun σ i => by
  --> ⊢ |spins A (Function.update σ i true) - spins A (Function.update σ i false)| ≤ 2 * (fun x => if x ∈ A then 1 else 0) i
  dsimp only
  --> ⊢ |spins A (Function.update σ i true) - spins A (Function.update σ i false)| ≤ 2 * if i ∈ A then 1 else 0
  split_ifs with h
  --> h : i ∈ A  ⊢ |spins A (Function.update σ i true) - spins A (Function.update σ i false)| ≤ 2 * 1
  · grw [abs_sub, abs_spins, abs_spins, two_mul]
  --> h : i ∉ A  ⊢ |spins A (Function.update σ i true) - spins A (Function.update σ i false)| ≤ 2 * 0
  · rw [mul_zero, abs_nonpos_iff, sub_eq_zero]
    --> ⊢ spins A (Function.update σ i true) = spins A (Function.update σ i false)
    exact congrArg List.prod (List.map_congr_left fun j hj => by simp [spin, ne_of_mem_of_not_mem hj h])

theorem log_sum_le_add {Ω : Type*} [Fintype Ω] [Nonempty Ω] {w f g : Ω → ℝ} (hw : ∀ x, 0 < w x) {C : ℝ}
    (h : ∀ x, f x - g x ≤ C) : log (∑ x, w x * exp (f x)) - log (∑ x, w x * exp (g x)) ≤ C := by
  have p (f : Ω → ℝ) := ((Weight.of_pos hw).mul_pos fun x => exp_pos (f x)).pos
  --> p : ∀ (f : Ω → ℝ), 0 < ∑ x, w x * rexp (f x)
  rw [sub_le_iff_le_add', log_le_iff_le_exp (p f), exp_add, exp_log (p g), Finset.sum_mul]
  --> ⊢ ∑ x, w x * rexp (f x) ≤ ∑ i, w i * rexp (g i) * rexp C
  refine Finset.sum_le_sum fun x _ => ?_
  --> x : Ω;  x✝ : x ∈ Finset.univ  ⊢ w x * rexp (f x) ≤ w x * rexp (g x) * rexp C
  have := hw x
  --> this : 0 < w x
  grw [← h x, mul_assoc, ← exp_add, add_sub_cancel]

theorem tendsto_sq_mul_pow {θ : ℝ} (h0 : 0 < θ) (h1 : θ < 1) : Tendsto (fun n : ℕ => (n + 1) ^ 2 * θ ^ n) atTop (𝓝 0) := by
  simpa [pow_succ θ, ← mul_assoc, h0.ne'] using
    ((tendsto_pow_const_mul_const_pow_of_lt_one 2 h0.le h1).comp (tendsto_add_atTop_nat 1)).div_const θ

variable {a h C θ : ℝ} {B : ℕ → ℝ} {n N : ℕ} [NeZero N]

def lineCoupling (a : ℝ) (B : ℕ → ℝ) (i j : ℕ) : ℝ := a ^ 2 * B (i.dist j) + if j = i + 1 then -log a else 0

def openWeight (a : ℝ) (B : ℕ → ℝ) (h : ℝ) (n : ℕ) (σ : Fin (n + 1) → Bool) : ℝ :=
  (∏ i : Fin n, hop a (σ i.castSucc) (σ i.succ)) *
    exp (a ^ 2 / 2 * (∑ i : Fin _, ∑ j : Fin _, B (Nat.dist i j) * Problem.sign (σ i) * Problem.sign (σ j)) +
      a * h * ∑ i, Problem.sign (σ i))

theorem isFerro_open (hB : Bath a B) (h : ℝ) (n : ℕ) :
    IsFerro (openWeight a B h n) (fun i j => lineCoupling a B i j) fun _ => a * h := by
  refine ⟨⟨exp (∑ _ : Fin n, log a / 2), exp_pos _, fun σ => ?_⟩, fun i j => ?_⟩
  --> σ : Fin (n + 1) → Bool
  --> ⊢ openWeight a B h n σ = rexp (∑ x, log a / 2) * isingWeight (fun i j => lineCoupling a B ↑i ↑j) (fun x => a * h) σ
  · have e (s t) : hop a s t = exp (log a / 2 + -log a * (Problem.sign s * Problem.sign t) / 2) := by
      cases s <;> cases t <;> simp [hop, Problem.sign, neg_div, exp_log hB.pos]
    have e' (f : Fin (n + 1) → Fin (n + 1) → ℝ) :
        (∑ i, ∑ j, if j.val = i.val + 1 then f i j else 0) = ∑ i : Fin n, f i.castSucc i.succ := by
      rw [Finset.sum_comm, Fin.sum_univ_succ]
      --> ⊢ ((∑ x, if ↑0 = ↑x + 1 then f x 0 else 0) + ∑ i, ∑ x, if ↑i.succ = ↑x + 1 then f x i.succ else 0) = ∑ i, f i.castSucc i.succ
      simp [Fin.sum_univ_castSucc, Fin.val_inj, fun i : Fin n => i.2.ne]
    simp only [openWeight, isingWeight, e, ← exp_sum, ← exp_add, lineCoupling, add_mul, ite_mul,
      zero_mul, Finset.sum_add_distrib, e', mul_assoc, ← Finset.mul_sum, ← Finset.sum_div]
    congr 1
    ring
  --> i j : Fin (n + 1)  ⊢ 0 ≤ lineCoupling a B ↑i ↑j
  · have := hB.nonneg (Nat.dist i j)
    --> this : 0 ≤ B ((↑i).dist ↑j)
    have := neg_nonneg.2 (log_nonpos hB.pos.le hB.lt_one.le)
    --> this : 0 ≤ -log a
    unfold lineCoupling
    --> ⊢ 0 ≤ a ^ 2 * B ((↑i).dist ↑j) + if ↑j = ↑i + 1 then -log a else 0
    positivity

theorem flipped_open (a : ℝ) (B : ℕ → ℝ) (h : ℝ) (n : ℕ) : Flipped (openWeight a B h n) (openWeight a B (-h) n) := fun σ => by
  --> ⊢ (openWeight a B (-h) n fun i => !σ i) = openWeight a B h n σ
  have e (s) : Problem.sign (!s) = -Problem.sign s := spin_not () fun _ => s
  simp [openWeight, hop, e]

/-- The product of the spins at the listed times. -/
def obs (L : List ℕ) (σ : Fin n → Bool) : ℝ := (L.map fun l => Problem.sign ((List.ofFn σ).getD l true)).prod

theorem apply_dist {N : ℕ} {f : ZMod N → ℝ} (hf : ∀ τ, f (-τ) = f τ) (i j : ℕ) : f (i - j) = f (i.dist j) := by
  rcases le_total i j with h | h
  --> h : i ≤ j
  · rw [Nat.dist_eq_sub_of_le h, Nat.cast_sub h, ← hf, neg_sub]
  --> h : j ≤ i
  · rw [Nat.dist_eq_sub_of_le_right h, Nat.cast_sub h]

theorem sum_even {f : ZMod N → ℝ} (hf : ∀ τ, f (-τ) = f τ) :
    ∑ τ, f τ = ∑ j ∈ Finset.range (N - N / 2), f j + ∑ j ∈ Finset.range (N / 2 + 1), f j - f (0 : ℕ) := by
  have := Finset.sum_range_add (fun j : ℕ => f j) (N - N / 2) (N / 2)
  --> this : ∑ x ∈ Finset.range (N - N / 2 + N / 2), f ↑x = ∑ x ∈ Finset.range (N - N / 2), f ↑x + ∑ x ∈ Finset.range (N / 2), f ↑(N - N / 2 + x)
  rw [Nat.sub_add_cancel (N.div_le_self 2)] at this
  --> this : ∑ x ∈ Finset.range N, f ↑x = …
  rw [sum_zmod, this, Finset.sum_range_succ', ← add_assoc, add_sub_cancel_right, ← Finset.sum_range_reflect _ (N / 2)]
  --> ⊢ ∑ x ∈ Finset.range (N - N / 2), f ↑x + ∑ j ∈ Finset.range (N / 2), f ↑(N - N / 2 + (N / 2 - 1 - j)) = … + ∑ k ∈ Finset.range (N / 2), f ↑(k + 1)
  refine congrArg _ (Finset.sum_congr rfl fun j hj => ?_)
  --> j : ℕ;  hj : j ∈ Finset.range (N / 2)  ⊢ f ↑(N - N / 2 + (N / 2 - 1 - j)) = f ↑(j + 1)
  rw [Finset.mem_range] at hj
  --> hj : j < N / 2
  rw [show N - N / 2 + (N / 2 - 1 - j) = N - (j + 1) by omega, Nat.cast_sub (by omega), ZMod.natCast_self, zero_sub, hf]

structure Decays (a : ℝ) (B : ℕ → ℝ) (C θ : ℝ) : Prop where
  bath : Bath a B
  cm : LineCM B
  C0 : 0 ≤ C
  θ0 : 0 < θ
  θ1 : θ < 1
  le : ∀ n, B n ≤ C * θ ^ n
  corr_le : ∀ (N : ℕ) [NeZero N] (h : ℝ) (τ : ZMod N), corr a (wrap N B) h τ ≤ C * θ ^ cdist τ

namespace Decays

variable (hB : Decays a B C θ)
include hB

theorem pow_le {m n : ℕ} (h : m ≤ n) : θ ^ n ≤ θ ^ m := pow_le_pow_of_le_one hB.θ0.le hB.θ1.le h

theorem cov_le (i j : Fin (n + 1)) : cov (openWeight a B h n) (spin i) (spin j) ≤ C * θ ^ Nat.dist j i := by
  wlog hh : 0 ≤ h generalizing h
  --> this : ∀ {h : ℝ}, 0 ≤ h → cov (openWeight a B h n) (spin i) (spin j) ≤ C * θ ^ (↑j).dist ↑i
  --> hh : ¬0 ≤ h
  · exact ((flipped_open a B h n).cov_spin i j).ge.trans (@this (-h) (by linarith))
  --> hh : 0 ≤ h
  let e : Fin (n + 1) ⊕ Fin (n + 1) ≃ ZMod (n + 1 + (n + 1)) := finSumFinEquiv
  have he (i) : e (.inl i) = i.val := (ZMod.natCast_zmod_val _).symm
  have := hB.corr_le (n + 1 + (n + 1)) 0 (Nat.dist j i)
  --> this : corr a (wrap (n + 1 + (n + 1)) B) 0 ↑((↑j).dist ↑i) ≤ C * θ ^ cdist ↑((↑j).dist ↑i)
  rw [cdist_natCast (by unfold Nat.dist; omega), ← apply_dist (corr_even _ _ _), ← cov_spin, ← he, ← he] at this
  --> this : cov (siteWeight a (wrap (n + 1 + (n + 1)) B) 0) (spin (e (Sum.inl i))) (spin (e (Sum.inl j))) ≤ C * θ ^ (↑j).dist ↑i
  refine (cov_le_of_sub e (isFerro_open hB.bath h n) (fun _ => mul_nonneg hB.bath.pos.le hh)
    (by simpa [Pi.zero_def] using (hB.bath.ferro _).isFerro 0) (fun i j => ?_) i j).trans this
  --> this : cov … (spin (e (Sum.inl i✝))) (spin (e (Sum.inl j✝))) ≤ C * θ ^ (↑j✝).dist ↑i✝
  --> ⊢ lineCoupling a B ↑i ↑j ≤ coupling a (wrap (n + 1 + (n + 1)) B) (e (Sum.inl i)) (e (Sum.inl j))
  have := neg_nonneg.2 (log_nonpos hB.bath.pos.le hB.bath.lt_one.le)
  --> this : 0 ≤ -log a
  grw [he, he, coupling, apply_dist (cm_even (cm_wrap hB.cm hB.bath.summable)), ← le_wrap hB.bath.nonneg hB.bath.summable]
  --> ⊢ lineCoupling a B ↑i ↑j ≤ a ^ 2 * B ((↑i).dist ↑j) + if ↑↑j = ↑↑i + 1 then -log a else 0
  refine add_le_add le_rfl ?_
  --> ⊢ (if ↑j = ↑i + 1 then -log a else 0) ≤ if ↑↑j = ↑↑i + 1 then -log a else 0
  by_cases h : j.val = i + 1
  --> hh : 0 ≤ h✝;  h : ↑j = ↑i + 1
  · simp [h]
  --> hh : 0 ≤ h✝;  h : ¬↑j = ↑i + 1
  · rw [if_neg h]; /-> ⊢ 0 ≤ if ↑↑j = ↑↑i + 1 then -log a else 0 -/ positivity

theorem cov_ends {f g : (Fin (n + 1) → Bool) → ℝ} {A A' : ℝ} (h0 : 0 ≤ A * A')
    (hf : Lip (fun i => A * θ ^ i.val) f) (hg : Lip (fun i => A' * θ ^ i.rev.val) g) :
    |cov (openWeight a B h n) f g| ≤ A * A' * C * ((n + 1) ^ 2 * θ ^ n) := by
  have := hB.C0
  --> this : 0 ≤ C
  refine ((isFerro_open hB.bath h n).newman hf hg).trans ((Finset.sum_le_sum fun i _ =>
    Finset.sum_le_sum (g := fun _ => A * A' * C * θ ^ n) fun j _ => ?_).trans_eq (by simp; /-> ⊢ (↑n + 1) * ((↑n + 1) * (A * A' * C * θ ^ n)) = A * A' * C * ((↑n + 1) ^ 2 * θ ^ n) -/ ring))
  --> i : Fin (n + 1);  x✝¹ : i ∈ Finset.univ;  j : Fin (n + 1);  x✝ : j ∈ Finset.univ
  --> ⊢ A * θ ^ ↑i * (A' * θ ^ ↑j.rev) * cov (openWeight a B h n) (spin i) (spin j) ≤ A * A' * C * θ ^ n
  refine (mul_le_mul_of_nonneg_left (hB.cov_le i j) (mul_nonneg (hf.nonneg i) (hg.nonneg j))).trans ?_
  --> ⊢ A * θ ^ ↑i * (A' * θ ^ ↑j.rev) * (C * θ ^ (↑j).dist ↑i) ≤ A * A' * C * θ ^ n
  grw [← hB.pow_le (show n ≤ i + j.rev + Nat.dist j i by rw [Nat.dist, Fin.val_rev]; /-> ⊢ n ≤ ↑i + (n + 1 - (↑j + 1)) + (↑j - ↑i + (↑i - ↑j)) -/ omega)]
  --> ⊢ A * θ ^ ↑i * (A' * θ ^ ↑j.rev) * (C * θ ^ (↑j).dist ↑i) ≤ A * A' * C * θ ^ (↑i + ↑j.rev + (↑j).dist ↑i)
  exact le_of_eq (by ring)

theorem wrap_sub_le (i j : ZMod N) :
    0 ≤ wrap N B (i - j) - B (i.val.dist j.val) ∧
      wrap N B (i - j) - B (i.val.dist j.val) ≤ 2 * C / θ * (1 - θ)⁻¹ * (θ ^ cdist i * θ ^ cdist j) := by
  have e := apply_dist (cm_even (cm_wrap (N := N) hB.cm hB.bath.summable)) i.val j.val
  --> e : wrap N B (↑i.val - ↑j.val) = wrap N B ↑(i.val.dist j.val)
  have hi := i.val_lt
  --> hi : i.val < N
  have hj := j.val_lt
  --> hj : j.val < N
  have hd : i.val.dist j.val < N ∧ cdist i + cdist j ≤ N - i.val.dist j.val := by unfold Nat.dist cdist; /-> ⊢ i.val - j.val + (j.val - i.val) < N ∧ min i.val (N - i.val) + min j.val (N - j.val) ≤ N - (i.val - j.val + (j.val - i.val)) -/ omega
  rw [ZMod.natCast_zmod_val, ZMod.natCast_zmod_val] at e
  --> e : wrap N B (i - j) = wrap N B ↑(i.val.dist j.val)
  rw [e, ← pow_add]
  --> ⊢ 0 ≤ wrap N B ↑(i.val.dist j.val) - B (i.val.dist j.val) ∧ wrap N B ↑(i.val.dist j.val) - B (i.val.dist j.val) ≤ 2 * C / θ * (1 - θ)⁻¹ * θ ^ (cdist i + cdist j)
  generalize i.val.dist j.val = d at hd
  --> d : ℕ;  hd : d < N ∧ cdist i + cdist j ≤ N - d
  --> ⊢ 0 ≤ wrap N B ↑d - B d ∧ wrap N B ↑d - B d ≤ 2 * C / θ * (1 - θ)⁻¹ * θ ^ (cdist i + cdist j)
  refine ⟨sub_nonneg.2 (le_wrap hB.bath.nonneg hB.bath.summable _), hasSum_le (fun k => ?_)
    ((hasSum_wrap hB.bath.summable _).sub (hasSum_ite_eq 0 _))
    (((hasSum_geometric_of_lt_one hB.θ0.le hB.θ1).mul_left _).mul_right _)⟩
  --> k : ℕ
  --> ⊢ (B (k * N + (↑d).val) + B (k * N + (N - (↑d).val)) - if k = 0 then B d else 0) ≤ 2 * C / θ * θ ^ k * θ ^ (cdist i + cdist j)
  have h {m : ℕ} (h : k + (cdist i + cdist j) ≤ m + 1) : B m ≤ 2 * C / θ * θ ^ (k + (cdist i + cdist j)) / 2 := by
    have := hB.θ0
    --> this : 0 < θ
    have := hB.C0
    --> this : 0 ≤ C
    grw [hB.le, ← hB.pow_le h, pow_succ]
    --> ⊢ C * θ ^ m ≤ 2 * C / θ * (θ ^ m * θ) / 2
    exact le_of_eq (by field_simp)
  have := Nat.le_mul_of_pos_right k (NeZero.pos N)
  --> this : k ≤ k * N
  have h1 := @h (k * N + (N - d)) (by omega)
  --> h1 : B (k * N + (N - d)) ≤ 2 * C / θ * θ ^ (k + (cdist i + cdist j)) / 2
  rw [pow_add θ k] at h h1
  --> h : ∀ {m : ℕ}, k + (cdist i + cdist j) ≤ m + 1 → B m ≤ 2 * C / θ * (θ ^ k * θ ^ (cdist i + cdist j)) / 2
  --> h1 : B (k * N + (N - d)) ≤ 2 * C / θ * (θ ^ k * θ ^ (cdist i + cdist j)) / 2
  rw [ZMod.val_cast_of_lt hd.1]
  --> ⊢ (B (k * N + d) + B (k * N + (N - d)) - if k = 0 then B d else 0) ≤ 2 * C / θ * θ ^ k * θ ^ (cdist i + cdist j)
  rcases k with _ | k
  --> h : ∀ {m : ℕ}, 0 + (cdist i + cdist j) ≤ m + 1 → B m ≤ 2 * C / θ * (θ ^ 0 * θ ^ (cdist i + cdist j)) / 2
  --> this : 0 ≤ 0 * N;  h1 : B (0 * N + (N - d)) ≤ 2 * C / θ * (θ ^ 0 * θ ^ (cdist i + cdist j)) / 2
  --> ⊢ (B (0 * N + d) + B (0 * N + (N - d)) - if 0 = 0 then B d else 0) ≤ 2 * C / θ * θ ^ 0 * θ ^ (cdist i + cdist j)
  · simp only [zero_mul, zero_add, if_true] at h1 ⊢
    --> h1 : B (N - d) ≤ 2 * C / θ * (θ ^ 0 * θ ^ (cdist i + cdist j)) / 2
    --> ⊢ B d + B (N - d) - B d ≤ 2 * C / θ * θ ^ 0 * θ ^ (cdist i + cdist j)
    linarith [hB.bath.nonneg (N - d)]
  --> h : ∀ {m : ℕ}, k + 1 + (cdist i + cdist j) ≤ m + 1 → B m ≤ 2 * C / θ * (θ ^ (k + 1) * θ ^ (cdist i + cdist j)) / 2
  --> this : k + 1 ≤ (k + 1) * N
  --> h1 : B ((k + 1) * N + (N - d)) ≤ 2 * C / θ * (θ ^ (k + 1) * θ ^ (cdist i + cdist j)) / 2
  --> ⊢ (B ((k + 1) * N + d) + B ((k + 1) * N + (N - d)) - if k + 1 = 0 then B d else 0) ≤ 2 * C / θ * θ ^ (k + 1) * θ ^ (cdist i + cdist j)
  · have := Nat.le_mul_of_pos_right k (NeZero.pos N)
    --> this : k ≤ k * N
    have := add_one_mul k N
    --> this : (k + 1) * N = k * N + N
    rw [if_neg k.succ_ne_zero]
    --> ⊢ B ((k + 1) * N + d) + B ((k + 1) * N + (N - d)) - 0 ≤ 2 * C / θ * θ ^ (k + 1) * θ ^ (cdist i + cdist j)
    linarith only [h1, @h ((k + 1) * N + d) (by omega)]

theorem sum_pow_le : ∑ τ : ZMod N, θ ^ cdist τ ≤ lineMass 1 (θ ^ ·) := by
  have := hB.θ0
  --> this : 0 < θ
  have hs := summable_geometric_of_lt_one this.le hB.θ1
  --> hs : Summable fun n => θ ^ n
  rw [← mass_wrap (N := N) hs, mass, one_mul]
  --> ⊢ ∑ τ, θ ^ cdist τ ≤ ∑ τ, wrap N (fun n => θ ^ n) τ
  refine Finset.sum_le_sum fun τ _ => le_trans ?_ (le_hasSum (hasSum_wrap hs _) 0 fun _ _ => by positivity)
  --> τ : ZMod N;  x✝ : τ ∈ Finset.univ  ⊢ θ ^ cdist τ ≤ θ ^ (0 * N + τ.val) + θ ^ (0 * N + (N - τ.val))
  rcases min_choice τ.val (N - τ.val) with h | h <;> simp [cdist, h, this.le]

theorem exists_sum_le : ∃ K ≥ 0, ∀ (N : ℕ) [NeZero N] (i : ZMod N),
    ∑ j, |wrap N B (i - j) - B (i.val.dist j.val)| ≤ K * θ ^ cdist i := by
  have := hB.θ0
  --> this : 0 < θ
  have := hB.C0
  --> this : 0 ≤ C
  have := sub_pos.2 hB.θ1
  --> this : 0 < 1 - θ
  refine ⟨2 * C / θ * (1 - θ)⁻¹ * |lineMass 1 (θ ^ ·)|, by positivity, fun N _ i => ?_⟩
  --> N : ℕ;  x✝ : NeZero N;  i : ZMod N
  --> ⊢ … ≤ 2 * C / θ * (1 - θ)⁻¹ * |lineMass 1 fun x => θ ^ x| * θ ^ cdist i
  grw [← le_abs_self (lineMass _ _), ← hB.sum_pow_le (N := N), Finset.mul_sum, Finset.sum_mul]
  --> ⊢ ∑ j, |wrap N B (i - j) - B (i.val.dist j.val)| ≤ ∑ i_1, 2 * C / θ * (1 - θ)⁻¹ * θ ^ cdist i_1 * θ ^ cdist i
  exact Finset.sum_le_sum fun j _ => by rw [abs_of_nonneg (hB.wrap_sub_le i j).1]; /-> j : ZMod N;  x✝ : j ∈ Finset.univ  ⊢ wrap N B (i - j) - B (i.val.dist j.val) ≤ 2 * C / θ * (1 - θ)⁻¹ * θ ^ cdist j * θ ^ cdist i -/ linarith [(hB.wrap_sub_le i j).2]

theorem log_sub_le (h : ℝ) : ∃ K, ∀ n, |log (∑ σ, siteWeight a (wrap (n + 1) B) h σ) - log (∑ σ, openWeight a B h n σ)| ≤ K := by
  obtain ⟨K, K0, hK⟩ := hB.exists_sum_le
  --> K : ℝ;  K0 : K ≥ 0
  --> hK : ∀ (N : ℕ) [inst : NeZero N] (i : ZMod N), ∑ j, |wrap N B (i - j) - B (i.val.dist j.val)| ≤ K * θ ^ cdist i
  have ha := hB.bath.pos
  --> ha : 0 < a
  have hp (s t) : 0 < hop a s t := by unfold hop; /-> ⊢ 0 < if s = t then 1 else a -/ positivity
  refine ⟨|log a| + |a ^ 2 / 2| * (K * lineMass 1 (θ ^ ·)), fun n => ?_⟩
  --> n : ℕ  ⊢ … ≤ |log a| + |a ^ 2 / 2| * (K * lineMass 1 fun x => θ ^ x)
  have e (σ : ZMod (n + 1) → Bool) : siteWeight a (wrap (n + 1) B) h σ = (∏ i : Fin n, hop a (σ i.castSucc) (σ i.succ)) *
      exp (log (hop a (σ (Fin.last n)) (σ (Fin.last n + 1 : Fin _))) + action a (wrap (n + 1) B) h σ) := by
    simp only [exp_add, exp_log (hp _ _), ← mul_assoc, ← Fin.coeSucc_eq_succ]
    --> ⊢ siteWeight a (wrap (n + 1) B) h σ = (∏ x, hop a (σ x.castSucc) (σ (x.castSucc + 1))) * hop a (σ (Fin.last n)) (σ (Fin.last n + 1)) * rexp (action a (wrap (n + 1) B) h σ)
    exact congrArg (· * _) (Fin.prod_univ_castSucc _)
  --> e : ∀ (σ : ZMod (n + 1) → Bool), siteWeight a (wrap (n + 1) B) h σ = (∏ i, hop a (σ i.castSucc) (σ i.succ)) * rexp (log (hop a (σ (Fin.last n)) (σ (Fin.last n + 1))) + action a (wrap (n + 1) B) h σ)
  have key (σ : ZMod (n + 1) → Bool) (s t) : |log (hop a s t) + action a (wrap (n + 1) B) h σ -
      (a ^ 2 / 2 * ∑ i, ∑ j, B (i.val.dist j.val) * spin i σ * spin j σ + a * h * ∑ i, spin i σ)| ≤
      |log a| + |a ^ 2 / 2| * (K * lineMass 1 (θ ^ ·)) := by
    grw [add_sub_assoc, abs_add_le, action, add_sub_add_right_eq_sub, quad, ← mul_sub, abs_mul, ← hB.sum_pow_le (N := n + 1)]
    --> ⊢ |log (hop a s t)| + |a ^ 2 / 2| * |∑ τ, ∑ τ', wrap (n + 1) B (τ - τ') * spin τ σ * spin τ' σ - …| ≤ |log a| + |a ^ 2 / 2| * (K * ∑ τ, θ ^ cdist τ)
    gcongr ?_ + _ * ?_
    --> ⊢ |log (hop a s t)| ≤ |log a|
    · unfold hop; /-> ⊢ |log (if s = t then 1 else a)| ≤ |log a| -/ split <;> simp
    --> ⊢ … ≤ K * ∑ τ, θ ^ cdist τ
    · simp only [← Finset.sum_sub_distrib, ← sub_mul, Finset.mul_sum]
      --> ⊢ |∑ x, ∑ x_1, (wrap (n + 1) B (x - x_1) - B (x.val.dist x_1.val)) * spin x σ * spin x_1 σ| ≤ ∑ i, K * θ ^ cdist i
      refine norm_sum_le_of_le (E := ℝ) _ fun i _ => (norm_sum_le_of_le _ fun j _ => ?_).trans (hK _ i)
      --> i : ZMod (n + 1);  x✝¹ : i ∈ Finset.univ;  j : ZMod (n + 1);  x✝ : j ∈ Finset.univ
      --> ⊢ ‖(wrap (n + 1) B (i - j) - B (i.val.dist j.val)) * spin i σ * spin j σ‖ ≤ |wrap (n + 1) B (i - j) - B (i.val.dist j.val)|
      simp only [norm_mul, norm_eq_abs, abs_spin, mul_one, le_rfl]
  simp only [e, abs_sub_le_iff] at key ⊢
  --> key : ∀ (σ : ZMod (n + 1) → Bool) (s t : Bool), … ≤ … ∧ a ^ 2 / 2 * ∑ i, ∑ j, B (i.val.dist j.val) * spin i σ * spin j σ + a * h * ∑ i, spin i σ - (log (hop a s t) + action a (wrap (n + 1) B) h σ) ≤ |log a| + |a ^ 2 / 2| * (K * lineMass 1 fun x => θ ^ x)
  --> ⊢ log (∑ x, (∏ i, hop a (x i.castSucc) (x i.succ)) * rexp (log (hop a (x (Fin.last n)) (x (Fin.last n + 1))) + action a (wrap (n + 1) B) h x)) - log (∑ σ, openWeight a B h n σ) ≤ … ∧ log (∑ σ, openWeight a B h n σ) - log (∑ x, (∏ i, hop a (x i.castSucc) (x i.succ)) * rexp (log (hop a (x (Fin.last n)) (x (Fin.last n + 1))) + action a (wrap (n + 1) B) h x)) ≤ |log a| + |a ^ 2 / 2| * (K * lineMass 1 fun x => θ ^ x)
  exact ⟨log_sum_le_add (fun _ => Finset.prod_pos fun _ _ => hp _ _) fun σ => (key σ _ _).1,
    log_sum_le_add (fun _ => Finset.prod_pos fun _ _ => hp _ _) fun σ => (key σ _ _).2⟩

theorem coupling_sub_le : ∃ K ≥ 0, ∀ (N : ℕ) [NeZero N] (i j : ZMod N),
    coupling a (wrap N B) i j - lineCoupling a B i.val j.val ∈ Set.Icc 0 (K * (θ ^ cdist i * θ ^ cdist j)) := by
  have θ0 := hB.θ0
  --> θ0 : 0 < θ
  have := hB.C0
  --> this : 0 ≤ C
  have := sub_pos.2 hB.θ1
  --> this : 0 < 1 - θ
  have l0 := neg_nonneg.2 (log_nonpos hB.bath.pos.le hB.bath.lt_one.le)
  --> l0 : 0 ≤ -log a
  refine ⟨a ^ 2 * (2 * C / θ * (1 - θ)⁻¹) + -log a / θ, by positivity, fun N _ i j => ?_⟩
  --> N : ℕ;  x✝ : NeZero N;  i j : ZMod N
  --> ⊢ … ∈ Set.Icc 0 ((a ^ 2 * (2 * C / θ * (1 - θ)⁻¹) + -log a / θ) * (θ ^ cdist i * θ ^ cdist j))
  have : (if j = i + 1 then -log a else 0) - (if j.val = i.val + 1 then -log a else 0) ∈
      Set.Icc 0 (-log a / θ * (θ ^ cdist i * θ ^ cdist j)) := by
    split_ifs with h h' h'
    rotate_left
    --> h : j = i + 1;  h' : ¬j.val = i.val + 1
    --> ⊢ -log a - 0 ∈ Set.Icc 0 (-log a / θ * (θ ^ cdist i * θ ^ cdist j))
    · have hi := i.val_lt
      --> hi : i.val < N
      have e : j.val = (i.val + 1) % N := by rw [h, ZMod.val_add, ZMod.val_one_eq_one_mod, Nat.add_mod_mod]
      have e' : i.val + 1 = N := by_contra fun _ => h' (e.trans (Nat.mod_eq_of_lt (by omega)))
      rw [e', Nat.mod_self] at e
      --> e : j.val = 0
      refine ⟨sub_nonneg.2 l0, ?_⟩
      --> ⊢ -log a - 0 ≤ -log a / θ * (θ ^ cdist i * θ ^ cdist j)
      grw [← pow_add, ← hB.pow_le (n := 1) (by unfold cdist; omega), pow_one, div_mul_cancel₀ _ θ0.ne', sub_zero]
    --> h : ¬j = i + 1;  h' : j.val = i.val + 1
    --> ⊢ 0 - -log a ∈ Set.Icc 0 (-log a / θ * (θ ^ cdist i * θ ^ cdist j))
    · exact (h (by simpa using congrArg (Nat.cast (R := ZMod N)) h')).elim
    --> h : ¬j = i + 1;  h' : ¬j.val = i.val + 1
    --> ⊢ 0 - 0 ∈ Set.Icc 0 (-log a / θ * (θ ^ cdist i * θ ^ cdist j))
    all_goals rw [sub_self]; exact ⟨le_rfl, by positivity⟩
  rw [coupling, lineCoupling]
  --> ⊢ (a ^ 2 * wrap N B (i - j) + if j = i + 1 then -log a else 0) - (a ^ 2 * B (i.val.dist j.val) + if j.val = i.val + 1 then -log a else 0) ∈ …
  exact ⟨by linarith only [this.1, mul_nonneg (sq_nonneg a) (hB.wrap_sub_le i j).1],
    by linarith only [this.2, mul_le_mul_of_nonneg_left (hB.wrap_sub_le i j).2 (sq_nonneg a)]⟩

theorem avg_sub_le (h : ℝ) : ∃ K ≥ 0, ∀ (n m : ℕ) (A : List (ZMod (n + 1))), (∀ i ∈ A, m ≤ cdist i) →
    |avg (siteWeight a (wrap (n + 1) B) h) (spins A) - avg (Ω := ZMod (n + 1) → Bool) (openWeight a B h n) (spins A)| ≤
      K * ((n + 1) ^ 2 * θ ^ m) := by
  wlog hh : 0 ≤ h generalizing h
  --> this : ∀ (h : ℝ), 0 ≤ h → ∃ K ≥ 0, ∀ (n m : ℕ) (A : List (ZMod (n + 1))), (∀ i ∈ A, m ≤ cdist i) → |avg (siteWeight a (wrap (n + 1) B) h) (spins A) - avg (openWeight a B h n) (spins A)| ≤ K * ((↑n + 1) ^ 2 * θ ^ m)
  --> hh : ¬0 ≤ h
  · obtain ⟨K, K0, hK⟩ := this (-h) (by linarith)
    --> K : ℝ;  K0 : K ≥ 0
    --> hK : ∀ (n m : ℕ) (A : List (ZMod (n + 1))), (∀ i ∈ A, m ≤ cdist i) → |avg (siteWeight a (wrap (n + 1) B) (-h)) (spins A) - avg (openWeight a B (-h) n) (spins A)| ≤ K * ((↑n + 1) ^ 2 * θ ^ m)
    refine ⟨K, K0, fun n m A hA => le_of_eq_of_le ?_ (hK n m A hA)⟩
    --> n m : ℕ;  A : List (ZMod (n + 1));  hA : ∀ i ∈ A, m ≤ cdist i
    --> ⊢ … = |avg (siteWeight a (wrap (n + 1) B) (-h)) (spins A) - avg (openWeight a B (-h) n) (spins A)|
    have e (σ : ZMod (n + 1) → Bool) : spins A (!σ ·) = (-1) ^ A.length * spins A σ := by
      simpa [spins, spin_not, Function.comp_def] using (A.map (spin · σ)).prod_map_neg
    rw [(flipped_site _ _ h).avg_eq, Flipped.avg_eq (ι := ZMod (n + 1)) (flipped_open a B h n)]
    --> ⊢ … = |(avg (siteWeight a (wrap (n + 1) B) h) fun σ => spins A fun i => !σ i) - avg (openWeight a B h n) fun σ => spins A fun i => !σ i|
    simp [e, avg_const_mul, avg_const_mul (Ω := ZMod (n + 1) → Bool) (openWeight a B h n), ← mul_sub]
  --> hh : 0 ≤ h
  obtain ⟨K, K0, hK⟩ := hB.coupling_sub_le
  --> K : ℝ;  K0 : K ≥ 0
  --> hK : ∀ (N : ℕ) [NeZero N] (i j : ZMod N), coupling a (wrap N B) i j - lineCoupling a B i.val j.val ∈ Set.Icc 0 (K * (θ ^ cdist i * θ ^ cdist j))
  have := hB.C0
  --> this : 0 ≤ C
  have := hB.θ0
  --> this : 0 < θ
  refine ⟨K * |lineMass 1 (θ ^ ·)| * C, by positivity, fun n m A hA => ?_⟩
  --> n m : ℕ;  A : List (ZMod (n + 1));  hA : ∀ i ∈ A, m ≤ cdist i
  --> ⊢ … ≤ K * |lineMass 1 fun x => θ ^ x| * C * ((↑n + 1) ^ 2 * θ ^ m)
  have hD := hB.bath.ferro (n + 1)
  --> hD : Ferro a (wrap (n + 1) B)
  have hw : IsFerro (ι := ZMod (n + 1)) (openWeight a B h n) (fun i j => lineCoupling a B i.val j.val) fun _ => a * h :=
    isFerro_open hB.bath h n
  have h0 (_ : ZMod (n + 1)) := mul_nonneg hB.bath.pos.le hh
  --> h0 : ∀ (x : ZMod (n + 1)), 0 ≤ a * h
  refine (IsFerro.compare (by simpa [Pi.zero_def] using hD.isFerro 0) hw (hD.isFerro h)
    (fun i j => sub_nonneg.1 (hK _ i j).1) (fun _ _ => le_rfl) h0 h0 (lip_spins A)).trans ((Finset.sum_le_sum fun i _ =>
    Finset.sum_le_sum (g := fun _ => K * |lineMass 1 (θ ^ ·)| * C * θ ^ m) fun j _ => ?_).trans_eq (by simp; /-> ⊢ (↑n + 1) * ((↑n + 1) * (K * |lineMass 1 fun x => θ ^ x| * C * θ ^ m)) = … -/ ring))
  --> i : ZMod (n + 1);  x✝¹ : i ∈ Finset.univ;  j : ZMod (n + 1);  x✝ : j ∈ Finset.univ
  --> ⊢ (if i ∈ A then 1 else 0) * (|a * h - a * h| + (∑ k, (|coupling a (wrap (n + 1) B) j k - lineCoupling a B j.val k.val| + |coupling a (wrap (n + 1) B) k j - lineCoupling a B k.val j.val|)) / 2) * cov (siteWeight a (wrap (n + 1) B) 0) (spin i) (spin j) ≤ K * |lineMass 1 fun x => θ ^ x| * C * θ ^ m
  split_ifs with hi
  swap
  --> hi : i ∉ A
  --> ⊢ 0 * (|a * h - a * h| + (∑ k, (|coupling a (wrap (n + 1) B) j k - lineCoupling a B j.val k.val| + |coupling a (wrap (n + 1) B) k j - lineCoupling a B k.val j.val|)) / 2) * cov (siteWeight a (wrap (n + 1) B) 0) (spin i) (spin j) ≤ K * |lineMass 1 fun x => θ ^ x| * C * θ ^ m
  · rw [zero_mul, zero_mul]; /-> ⊢ 0 ≤ K * |lineMass 1 fun x => θ ^ x| * C * θ ^ m -/ positivity
  --> hi : i ∈ A
  --> ⊢ 1 * (|a * h - a * h| + (∑ k, (|coupling a (wrap (n + 1) B) j k - lineCoupling a B j.val k.val| + |coupling a (wrap (n + 1) B) k j - lineCoupling a B k.val j.val|)) / 2) * cov (siteWeight a (wrap (n + 1) B) 0) (spin i) (spin j) ≤ K * |lineMass 1 fun x => θ ^ x| * C * θ ^ m
  have h1 (i j : ZMod (n + 1)) := (abs_of_nonneg (hK _ i j).1).trans_le (hK _ i j).2
  --> h1 : ∀ (i j : ZMod (n + 1)), |coupling a (wrap (n + 1) B) i j - lineCoupling a B i.val j.val| ≤ K * (θ ^ cdist i * θ ^ cdist j)
  have := hD.corr_nonneg 0 (i - j)
  --> this : 0 ≤ corr a (wrap (n + 1) B) 0 (i - j)
  grw [cov_comm, cov_spin, Finset.sum_le_sum fun k _ => add_le_add (h1 j k) (h1 k j), hB.corr_le,
    ← hB.pow_le ((hA i hi).trans (by simpa using cdist_add_le (i - j) j)), ← le_abs_self (lineMass _ _),
    ← hB.sum_pow_le (N := n + 1)]
  --> ⊢ 1 * (|a * h - a * h| + (∑ i, (K * (θ ^ cdist j * θ ^ cdist i) + K * (θ ^ cdist i * θ ^ cdist j))) / 2) * (C * θ ^ cdist (i - j)) ≤ (K * ∑ τ, θ ^ cdist τ) * C * θ ^ (cdist (i - j) + cdist j)
  simp only [Finset.sum_add_distrib, ← Finset.mul_sum, ← Finset.sum_mul, sub_self, abs_zero]
  --> ⊢ 1 * (0 + (K * (θ ^ cdist j * ∑ i, θ ^ cdist i) + K * ((∑ i, θ ^ cdist i) * θ ^ cdist j)) / 2) * (C * θ ^ cdist (i - j)) ≤ (K * ∑ i, θ ^ cdist i) * C * θ ^ (cdist (i - j) + cdist j)
  exact le_of_eq (by ring)

theorem tendsto_avg (L : List ℕ) {x : ℝ}
    (hx : Tendsto (fun n => avg (openWeight a B h n) (obs (L.map (· + n / 2)))) atTop (𝓝 x)) :
    Tendsto (fun n => avg (siteWeight a (wrap (n + 1) B) h) (spins (L.map Nat.cast))) atTop (𝓝 x) := by
  obtain ⟨K, K0, hK⟩ := hB.avg_sub_le h
  --> K : ℝ;  K0 : K ≥ 0
  --> hK : ∀ (n m : ℕ) (A : List (ZMod (n + 1))), (∀ i ∈ A, m ≤ cdist i) → |avg (siteWeight a (wrap (n + 1) B) h) (spins A) - avg (openWeight a B h n) (spins A)| ≤ K * ((↑n + 1) ^ 2 * θ ^ m)
  have θ0 := hB.θ0
  --> θ0 : 0 < θ
  refine hx.congr_dist (squeeze_zero' (.of_forall fun _ => dist_nonneg) ?_ (mul_zero (K * 4 ^ 2) ▸
    ((tendsto_sq_mul_pow θ0 hB.θ1).comp (Nat.tendsto_div_const_atTop four_ne_zero)).const_mul (K * 4 ^ 2)))
  --> ⊢ ∀ᶠ (t : ℕ) in atTop, dist (avg (openWeight a B h t) (obs (List.map (fun x => x + t / 2) L))) (avg (siteWeight a (wrap (t + 1) B) h) (spins (List.map Nat.cast L))) ≤ K * 4 ^ 2 * ((fun n => (↑n + 1) ^ 2 * θ ^ n) ∘ fun x => x / 4) t
  filter_upwards [eventually_ge_atTop (4 * L.sum)] with n hn
  --> n : ℕ;  hn : 4 * L.sum ≤ n
  --> ⊢ dist (avg (openWeight a B h n) (obs (List.map (fun x => x + n / 2) L))) (avg (siteWeight a (wrap (n + 1) B) h) (spins (List.map Nat.cast L))) ≤ K * 4 ^ 2 * … n
  have h1 : (n + 1 : ℝ) ≤ 4 * ((n / 4 : ℕ) + 1) := by norm_cast; /-> ⊢ n + 1 ≤ 4 * (n / 4 + 1) -/ omega
  refine le_of_eq_of_le ?_ ((hK n (n / 4) (L.map fun l => (l + n / 2 : ℕ)) (List.forall_mem_map.2 fun l hl => ?_)).trans ?_)
  --> ⊢ … = |avg (siteWeight a (wrap (n + 1) B) h) (spins (List.map (fun l => ↑(l + n / 2)) L)) - avg (openWeight a B h n) (spins (List.map (fun l => ↑(l + n / 2)) L))|
  · rw [dist_comm, ← avg_shift _ _ _ _ (n / 2 : ℕ)]
    --> ⊢ dist (avg (siteWeight a (wrap (n + 1) B) h) fun σ => spins (List.map Nat.cast L) fun τ => σ (τ + ↑(n / 2))) … = …
    refine congrArg₂ dist (avg_congr fun σ => by simp [spins, spin, Function.comp_def]) (avg_congr fun σ => ?_)
    --> σ : Fin (n + 1) → Bool
    --> ⊢ obs (List.map (fun x => x + n / 2) L) σ = spins (List.map (fun l => ↑(l + n / 2)) L) σ
    simp only [obs, spins, List.map_map]
    --> ⊢ (List.map ((fun l => Problem.sign ((List.ofFn σ).getD l true)) ∘ fun x => x + n / 2) L).prod = (List.map ((fun x => spin x σ) ∘ fun l => ↑(l + n / 2)) L).prod
    refine congrArg List.prod (List.map_congr_left fun l hl => congrArg Problem.sign ?_)
    --> l : ℕ;  hl : l ∈ L
    --> ⊢ (List.ofFn σ).getD ((fun x => x + n / 2) l) true = σ ((fun l => ↑(l + n / 2)) l)
    have := List.le_sum_of_mem hl
    --> this : l ≤ L.sum
    rw [List.getD_eq_getElem _ _ (by simp; omega), List.getElem_ofFn]
    --> ⊢ σ ⟨(fun x => x + n / 2) l, ⋯⟩ = σ ((fun l => ↑(l + n / 2)) l)
    exact congrArg σ (Fin.ext (Nat.mod_eq_of_lt (by omega : l + n / 2 < n + 1)).symm)
  --> l : ℕ;  hl : l ∈ L  ⊢ n / 4 ≤ cdist ↑(l + n / 2)
  · have := List.le_sum_of_mem hl
    --> this : l ≤ L.sum
    rw [cdist, ZMod.val_cast_of_lt (by omega)]
    --> ⊢ n / 4 ≤ min (l + n / 2) (n + 1 - (l + n / 2))
    omega
  --> ⊢ K * ((↑n + 1) ^ 2 * θ ^ (n / 4)) ≤ K * 4 ^ 2 * ((fun n => (↑n + 1) ^ 2 * θ ^ n) ∘ fun x => x / 4) n
  · grw [h1]
    --> ⊢ K * ((4 * (↑(n / 4) + 1)) ^ 2 * θ ^ (n / 4)) ≤ …
    exact le_of_eq (by dsimp; /-> ⊢ K * ((4 * (↑(n / 4) + 1)) ^ 2 * θ ^ (n / 4)) = K * 4 ^ 2 * ((↑(n / 4) + 1) ^ 2 * θ ^ (n / 4)) -/ ring)

theorem tendsto_pressure {Λ x : ℝ} (hΛ : 0 < Λ) (x0 : 0 < x)
    (hx : Tendsto (fun n => (∑ σ, openWeight a B h n σ) / Λ ^ n) atTop (𝓝 x)) :
    Tendsto (fun n => pressure a (wrap (n + 1) B) h) atTop (𝓝 (log Λ / a)) := by
  obtain ⟨K, hK⟩ := hB.log_sub_le h
  --> K : ℝ
  --> hK : ∀ (n : ℕ), |log (∑ σ, siteWeight a (wrap (n + 1) B) h σ) - log (∑ σ, openWeight a B h n σ)| ≤ K
  have h0 := tendsto_one_div_add_atTop_nhds_zero_nat (𝕜 := ℝ)
  --> h0 : Tendsto (fun n => 1 / (↑n + 1)) atTop (𝓝 0)
  have := (((bdd_le_mul_tendsto_zero' K (.of_forall hK) h0).add (((hx.log x0.ne').sub_const (log Λ)).mul h0)).add_const
    (log Λ)).div_const a
  --> this : Tendsto (fun a_1 => ((log (∑ σ, siteWeight a (wrap (a_1 + 1) B) h σ) - log (∑ σ, openWeight a B h a_1 σ)) * (1 / (↑a_1 + 1)) + (log ((∑ σ, openWeight a B h a_1 σ) / Λ ^ a_1) - log Λ) * (1 / (↑a_1 + 1)) + log Λ) / a) atTop (𝓝 ((0 + (log x - log Λ) * 0 + log Λ) / a))
  simp only [mul_zero, zero_add] at this
  --> this : Tendsto … atTop (𝓝 (log Λ / a))
  refine this.congr fun n => ?_
  --> n : ℕ
  --> ⊢ ((log (∑ σ, siteWeight a (wrap (n + 1) B) h σ) - log (∑ σ, openWeight a B h n σ)) * (1 / (↑n + 1)) + (log ((∑ σ, openWeight a B h n σ) / Λ ^ n) - log Λ) * (1 / (↑n + 1)) + log Λ) / a = pressure a (wrap (n + 1) B) h
  rw [log_div (isFerro_open hB.bath h n).weight.pos.ne' (by positivity), log_pow, pressure, Nat.cast_succ]
  --> ⊢ (… + (log (∑ x, openWeight a B h n x) - ↑n * log Λ - log Λ) * (1 / (↑n + 1)) + log Λ) / a = log (∑ σ, siteWeight a (wrap (n + 1) B) h σ) / (a * (↑n + 1))
  field_simp
  --> ⊢ (… - log (∑ σ, openWeight a B h n σ) + (log (∑ σ, openWeight a B h n σ) - ↑n * log Λ - log Λ) + (↑n + 1) * log Λ) / a = … / a
  ring

/-- Dominated convergence for sums over the circle. -/
theorem tendsto_dot {G W : ℕ → ℝ} {w : ∀ n, ZMod (n + 1) → ℝ} (he : ∀ n τ, w n (-τ) = w n τ) (h1 : ∀ n τ, |w n τ| ≤ 1)
    (hW : ∀ j : ℕ, Tendsto (w · j) atTop (𝓝 (W j)))
    (hG : ∀ j : ℕ, Tendsto (fun n => corr a (wrap (n + 1) B) h j) atTop (𝓝 (G j))) :
    Tendsto (fun n => dot a (w n) (corr a (wrap (n + 1) B) h)) atTop (𝓝 (lineMass a fun j => W j * G j)) := by
  have key {p : ℕ → ℕ} (hp : ∀ n, n / 2 ≤ p n ∧ p n ≤ (n + 1) / 2 + 1) : Tendsto
      (fun n => ∑ j ∈ Finset.range (p n), w n j * corr a (wrap (n + 1) B) h j) atTop (𝓝 (∑' j, W j * G j)) := by
    simp only [fun f s => sum_eq_tsum_indicator (α := ℝ) (β := ℕ) f s]
    --> ⊢ Tendsto (fun n => ∑' (x : ℕ), (↑(Finset.range (p n))).indicator (fun j => …) x) atTop (𝓝 (∑' (j : ℕ), W j * G j))
    refine tendsto_tsum_of_dominated_convergence ((summable_geometric_of_lt_one hB.θ0.le hB.θ1).mul_left C)
      (fun j => ((hW j).mul (hG j)).congr' ?_) (.of_forall fun n j => ?_)
    --> j : ℕ
    --> ⊢ (fun x => w x ↑j * corr a (wrap (x + 1) B) h ↑j) =ᶠ[atTop] fun x => (↑(Finset.range (p x))).indicator (fun j => w x ↑j * corr a (wrap (x + 1) B) h ↑j) j
    · filter_upwards [eventually_ge_atTop (2 * j + 2)] with n hn
      --> n : ℕ;  hn : 2 * j + 2 ≤ n
      --> ⊢ w n ↑j * corr a (wrap (n + 1) B) h ↑j = (↑(Finset.range (p n))).indicator (fun j => w n ↑j * corr a (wrap (n + 1) B) h ↑j) j
      rw [Set.indicator_of_mem (Finset.mem_coe.2 (Finset.mem_range.2 (by have := hp n; /-> this : n / 2 ≤ p n ∧ p n ≤ (n + 1) / 2 + 1  ⊢ j < p n -/ omega)))]
    --> n j : ℕ
    --> ⊢ ‖(↑(Finset.range (p n))).indicator (fun j => w n ↑j * corr a (wrap (n + 1) B) h ↑j) j‖ ≤ C * θ ^ j
    · rw [Set.indicator_apply]
      --> ⊢ ‖if j ∈ ↑(Finset.range (p n)) then w n ↑j * corr a (wrap (n + 1) B) h ↑j else 0‖ ≤ C * θ ^ j
      split_ifs with hj
      --> hj : j ∈ ↑(Finset.range (p n))  ⊢ ‖w n ↑j * corr a (wrap (n + 1) B) h ↑j‖ ≤ C * θ ^ j
      · grw [norm_mul, norm_eq_abs, h1, one_mul, norm_of_nonneg ((hB.bath.ferro _).corr_nonneg _ _), hB.corr_le,
          cdist_natCast (by have := hp n; have := Finset.mem_range.1 hj; /-> this✝ : n / 2 ≤ p n ∧ p n ≤ (n + 1) / 2 + 1;  this : j < p n  ⊢ 2 * j ≤ n + 1 -/ omega)]
      --> hj : j ∉ ↑(Finset.range (p n))  ⊢ ‖0‖ ≤ C * θ ^ j
      · exact norm_zero.trans_le ((hB.bath.nonneg j).trans (hB.le j))
  refine Tendsto.const_mul a ?_
  --> ⊢ Tendsto (fun n => ∑ τ, w n τ * corr a (wrap (n + 1) B) h τ) atTop (𝓝 (2 * ∑' (n : ℕ), (fun j => W j * G j) n - (fun j => W j * G j) 0))
  rw [two_mul]
  --> ⊢ Tendsto … atTop (𝓝 (∑' (n : ℕ), (fun j => W j * G j) n + ∑' (n : ℕ), (fun j => W j * G j) n - (fun j => W j * G j) 0))
  exact (((key fun n => by omega).add (key fun n => by omega)).sub ((hW 0).mul (hG 0))).congr fun n =>
    (sum_even (f := fun τ => w n τ * corr a _ h τ) fun τ => by rw [he, corr_even]).symm

end Decays

end

end QSK.Boson
end

section -- Boson.Star
/-! The eigenmodes of the bath, its response functions, and its kernel in discrete time. -/

namespace QSK.Boson

noncomputable section

open Matrix Chain

theorem rate_div {a μ ω : ℝ} (ha : 0 < a) (h0 : 0 ≤ μ) (h : μ < ω) (h2 : a * ω < 2) :
    let x := (rate (a * μ / 2))⁻¹ * rate (a * ω / 2)
    0 < x ∧ x < 1 ∧ a * (1 + x) / (1 - x) = (2 - a ^ 2 * ω * μ / 2) / (ω - μ) := by
  intro x
  --> x : ℝ  ⊢ 0 < x ∧ x < 1 ∧ a * (1 + x) / (1 - x) = (2 - a ^ 2 * ω * μ / 2) / (ω - μ)
  have ω0 := h0.trans_lt h
  --> ω0 : 0 < ω
  have h1 : a * μ < 2 := (mul_lt_mul_of_pos_left h ha).trans h2
  have p := rate_pos (a := a * μ / 2) (by positivity) (by linarith)
  --> p : 0 < rate (a * μ / 2)
  have := sub_pos.2 h
  --> this : 0 < ω - μ
  have := sub_pos.2 h1
  --> this : 0 < 2 - a * μ
  have e : 1 - x = 4 * a * (ω - μ) / ((2 - a * μ) * (2 + a * ω)) := by unfold x rate; field_simp; /-> ⊢ (2 - a * μ) * (2 + a * ω) - (2 + a * μ) * (2 - a * ω) = a * 4 * (ω - μ) -/ ring
  refine ⟨mul_pos (inv_pos.2 p) (rate_pos (by positivity) (by linarith)), sub_pos.1 (by rw [e]; positivity), ?_⟩
  --> ⊢ a * (1 + x) / (1 - x) = (2 - a ^ 2 * ω * μ / 2) / (ω - μ)
  rw [show 1 + x = 2 - (1 - x) by ring, e]
  --> ⊢ a * (2 - 4 * a * (ω - μ) / ((2 - a * μ) * (2 + a * ω))) / (4 * a * (ω - μ) / ((2 - a * μ) * (2 + a * ω))) = (2 - a ^ 2 * ω * μ / 2) / (ω - μ)
  field_simp
  --> ⊢ 2 * (2 * (2 - a * μ) * (2 + a * ω) - a * 4 * (ω - μ)) = 4 * (2 ^ 2 - a ^ 2 * ω * μ)
  ring

namespace Modes

variable {K : ℕ} (B : Modes K)

theorem herm : (of B.Ω).IsHermitian := ext fun _ _ => B.symm ..

/-- The frequencies. -/
def ω : Fin K → ℝ := B.herm.eigenvalues

def O : Matrix (Fin K) (Fin K) ℝ := B.herm.eigenvectorUnitary

/-- The couplings. -/
def g : Fin K → ℝ := B.Oᵀ *ᵥ B.v

theorem O_transpose (x : Fin K → ℝ) : B.O *ᵥ B.Oᵀ *ᵥ x = x := by
  rw [mulVec_mulVec, show B.O * B.Oᵀ = 1 from B.herm.eigenvectorUnitary.2.2, one_mulVec]

theorem transpose_O (x : Fin K → ℝ) : B.Oᵀ *ᵥ B.O *ᵥ x = x := by
  rw [mulVec_mulVec, show B.Oᵀ * B.O = 1 from B.herm.eigenvectorUnitary.2.1, one_mulVec]

theorem O_dot (x y : Fin K → ℝ) : B.O *ᵥ x ⬝ᵥ B.O *ᵥ y = x ⬝ᵥ y := by
  rw [dotProduct_mulVec, ← mulVec_transpose, transpose_O]

theorem O_g : B.O *ᵥ B.g = B.v := B.O_transpose _

theorem Ω_O (x : Fin K → ℝ) : of B.Ω *ᵥ B.O *ᵥ x = B.O *ᵥ (B.ω * x) := by
  rw [mulVec_mulVec]
  --> ⊢ (of B.Ω * B.O) *ᵥ x = B.O *ᵥ (B.ω * x)
  refine funext fun k => Fintype.sum_congr _ _ fun j => .trans (congrArg (· * x j) ?_) (mul_assoc _ (B.ω j) _)
  --> k j : Fin K  ⊢ (of B.Ω * B.O) k j = B.O k j * B.ω j
  exact (congrFun (B.herm.mulVec_eigenvectorBasis j) k).trans (mul_comm ..)

attribute [irreducible] ω O

theorem gap' (z : Fin K → ℝ) : 2.1 * (B.g ⬝ᵥ z) ^ 2 ≤ ∑ k, (B.ω k - 1.01 * B.κ) * z k ^ 2 := by
  have h (z) : 0 ≤ z ⬝ᵥ of B.Ω *ᵥ z - B.v ⬝ᵥ z * B.v ⬝ᵥ z * 2.1 - 1.01 * B.κ * z ⬝ᵥ z := (B.gap z).trans_eq <| by
    --> ⊢ ∑ k, ∑ l, z k * (B.Ω k l - 2.1 * B.v k * B.v l - if k = l then 1.01 * B.κ else 0) * z l = z ⬝ᵥ of B.Ω *ᵥ z - B.v ⬝ᵥ z * B.v ⬝ᵥ z * 2.1 - 1.01 * B.κ * z ⬝ᵥ z
    simp only [dotProduct, mulVec, of_apply, mul_sub, sub_mul, Finset.sum_sub_distrib, Finset.mul_sum, Finset.sum_mul,
      mul_ite, ite_mul, mul_zero, zero_mul, Fintype.sum_ite_eq]
    --> ⊢ ∑ x, ∑ x_1, z x * B.Ω x x_1 * z x_1 - ∑ x, ∑ x_1, z x * (2.1 * B.v x * B.v x_1) * z x_1 - ∑ x, z x * (1.01 * B.κ) * z x = ∑ i, ∑ i_1, z i * (B.Ω i i_1 * z i_1) - ∑ x, ∑ i, B.v i * z i * (B.v x * z x) * 2.1 - ∑ i, 1.01 * B.κ * (z i * z i)
    congr! 2
    --> ⊢ ∑ x, ∑ x_1, z x * B.Ω x x_1 * z x_1 = ∑ i, ∑ i_1, z i * (B.Ω i i_1 * z i_1)
    · congr! 2; /-> x✝¹ : Fin K;  a✝¹ : x✝¹ ∈ Finset.univ;  x✝ : Fin K;  a✝ : x✝ ∈ Finset.univ  ⊢ z x✝¹ * B.Ω x✝¹ x✝ * z x✝ = z x✝¹ * (B.Ω x✝¹ x✝ * z x✝) -/ ring
    --> ⊢ ∑ x, ∑ x_1, z x * (2.1 * B.v x * B.v x_1) * z x_1 = ∑ x, ∑ i, B.v i * z i * (B.v x * z x) * 2.1
    · congr! 2; /-> x✝¹ : Fin K;  a✝¹ : x✝¹ ∈ Finset.univ;  x✝ : Fin K;  a✝ : x✝ ∈ Finset.univ  ⊢ z x✝¹ * (2.1 * B.v x✝¹ * B.v x✝) * z x✝ = B.v x✝ * z x✝ * (B.v x✝¹ * z x✝¹) * 2.1 -/ ring
    --> x✝ : Fin K;  a✝ : x✝ ∈ Finset.univ  ⊢ z x✝ * (1.01 * B.κ) * z x✝ = 1.01 * B.κ * (z x✝ * z x✝)
    · ring
  have := h (B.O *ᵥ z)
  --> this : 0 ≤ B.O *ᵥ z ⬝ᵥ of B.Ω *ᵥ B.O *ᵥ z - B.v ⬝ᵥ B.O *ᵥ z * B.v ⬝ᵥ B.O *ᵥ z * 2.1 - 1.01 * B.κ * B.O *ᵥ z ⬝ᵥ B.O *ᵥ z
  simp only [← B.O_g, Ω_O, O_dot] at this
  --> this : 0 ≤ z ⬝ᵥ (B.ω * z) - B.g ⬝ᵥ z * B.g ⬝ᵥ z * 2.1 - 1.01 * B.κ * z ⬝ᵥ z
  simp only [dotProduct, sub_mul, Finset.sum_sub_distrib, ← Finset.mul_sum, sq, Pi.mul_apply, mul_left_comm (z _)] at this ⊢
  --> this : 0 ≤ ∑ x, B.ω x * (z x * z x) - ((∑ i, B.g i * z i) * ∑ i, B.g i * z i) * 2.1 - 1.01 * B.κ * ∑ i, z i * z i
  --> ⊢ 2.1 * ((∑ i, B.g i * z i) * ∑ i, B.g i * z i) ≤ ∑ x, B.ω x * (z x * z x) - 1.01 * B.κ * ∑ i, z i * z i
  linarith

theorem le_ω (k : Fin K) : 1.01 * B.κ ≤ B.ω k := by
  have := le_trans (a := 0) (by positivity) (B.gap' (Pi.single k 1))
  --> this : 0 ≤ ∑ k_1, (B.ω k_1 - 1.01 * B.κ) * Pi.single k 1 k_1 ^ 2
  simpa [Pi.single_apply] using this

theorem ω_pos (k : Fin K) : 0 < B.ω k := by linarith [B.le_ω k, B.κ_pos]

theorem sum_le {μ : ℝ} (h : μ < 1.01 * B.κ) : 2.1 * ∑ k, B.g k ^ 2 / (B.ω k - μ) ≤ 1 := by
  have := B.gap' fun k => B.g k / (B.ω k - μ)
  --> this : 2.1 * (B.g ⬝ᵥ fun k => B.g k / (B.ω k - μ)) ^ 2 ≤ ∑ k, (B.ω k - 1.01 * B.κ) * (B.g k / (B.ω k - μ)) ^ 2
  grw [← h.le] at this
  --> this : 2.1 * (B.g ⬝ᵥ fun k => B.g k / (B.ω k - μ)) ^ 2 ≤ ∑ k, (B.ω k - μ) * (B.g k / (B.ω k - μ)) ^ 2
  have e (x y : ℝ) : x * (y / x) ^ 2 = y ^ 2 / x := by field_simp
  simp only [dotProduct, ← mul_div_assoc, ← sq, e] at this
  --> this : 2.1 * (∑ x, B.g x ^ 2 / (B.ω x - μ)) ^ 2 ≤ ∑ x, B.g x ^ 2 / (B.ω x - μ)
  nlinarith

/-- `d` in the eigenbasis. -/
def δ : Fin K → ℝ := B.g / B.ω

theorem ω_δ : B.ω * B.δ = B.g := funext fun k => mul_div_cancel₀ _ (B.ω_pos k).ne'

theorem O_δ : B.O *ᵥ B.δ = B.d := by
  have : B.Oᵀ *ᵥ of B.Ω *ᵥ B.d = B.g := congrArg _ (funext B.solve)
  rw [← B.O_transpose B.d] at this ⊢
  --> this : B.Oᵀ *ᵥ of B.Ω *ᵥ B.O *ᵥ B.Oᵀ *ᵥ B.d = B.g  ⊢ B.O *ᵥ B.δ = B.O *ᵥ B.Oᵀ *ᵥ B.d
  rw [δ, ← this, Ω_O, transpose_O]
  --> ⊢ B.O *ᵥ (B.ω * B.Oᵀ *ᵥ B.d / B.ω) = B.O *ᵥ B.Oᵀ *ᵥ B.d
  exact congrArg _ (funext fun k => mul_div_cancel_left₀ _ (B.ω_pos k).ne')

theorem c_eq : B.c = 2 * B.δ ⬝ᵥ B.g := by rw [← B.O_dot, O_δ, O_g]; /-> ⊢ B.c = 2 * B.d ⬝ᵥ B.v -/ rfl

theorem c_eq_sum : B.c = 2 * ∑ k, B.g k ^ 2 / B.ω k := by
  simp only [c_eq, δ, dotProduct, Pi.div_apply, div_mul_eq_mul_div, sq]

theorem c_nonneg : 0 ≤ B.c :=
  B.c_eq_sum ▸ mul_nonneg zero_le_two (Finset.sum_nonneg fun k _ => div_nonneg (sq_nonneg _) (B.ω_pos k).le)

theorem c_le : B.c ≤ 0.953 := by
  have := B.sum_le (μ := 0) (by linarith [B.κ_pos])
  --> this : 2.1 * ∑ k, B.g k ^ 2 / (B.ω k - 0) ≤ 1
  simp only [sub_zero] at this
  --> this : 2.1 * ∑ x, B.g x ^ 2 / B.ω x ≤ 1
  linarith [B.c_eq_sum]

/-! ### The response at frequency `ν` -/

/-- `D̂(ν)`. -/
def hat (ν : ℝ) : ℝ := 2 * ∑ k, B.g k ^ 2 * (B.ω k / (B.ω k ^ 2 + ν ^ 2))

theorem exists_response (ν : ℝ) : ∃ φ φ' : Fin K → ℝ,
    of B.Ω *ᵥ φ = B.v + ν • φ' ∧ of B.Ω *ᵥ φ' = -ν • φ ∧ 2 * φ ⬝ᵥ B.v = B.hat ν := by
  use B.O *ᵥ fun k => B.g k * B.ω k / (B.ω k ^ 2 + ν ^ 2), B.O *ᵥ fun k => B.g k * -ν / (B.ω k ^ 2 + ν ^ 2)
  --> ⊢ ((of B.Ω *ᵥ B.O *ᵥ fun k => B.g k * B.ω k / (B.ω k ^ 2 + ν ^ 2)) = B.v + ν • B.O *ᵥ fun k => B.g k * -ν / (B.ω k ^ 2 + ν ^ 2)) ∧ ((of B.Ω *ᵥ B.O *ᵥ fun k => B.g k * -ν / (B.ω k ^ 2 + ν ^ 2)) = -ν • B.O *ᵥ fun k => B.g k * B.ω k / (B.ω k ^ 2 + ν ^ 2)) ∧ 2 * (B.O *ᵥ fun k => B.g k * B.ω k / (B.ω k ^ 2 + ν ^ 2)) ⬝ᵥ B.v = B.hat ν
  simp only [← B.O_g, Ω_O, O_dot, ← mulVec_smul, ← mulVec_add]
  --> ⊢ B.O *ᵥ (B.ω * …) = B.O *ᵥ (B.g + ν • …) ∧ (B.O *ᵥ (B.ω * …) = B.O *ᵥ -ν • …) ∧ 2 * (fun k => B.g k * B.ω k / (B.ω k ^ 2 + ν ^ 2)) ⬝ᵥ B.g = B.hat ν
  refine ⟨congrArg _ (funext fun k => ?_), congrArg _ (funext fun k => ?_), congrArg _ (Fintype.sum_congr _ _ fun k => ?_)⟩ <;>
    have := B.ω_pos k <;> dsimp <;> field

/-! ### Discrete time -/

/-- The decay of mode `k` in one step. -/
def ρ (a : ℝ) (k : Fin K) : ℝ := rate (a * B.ω k / 2)

/-- The kernel `D*` on the line with time step `a`. -/
def ker (a : ℝ) (n : ℕ) : ℝ := ∑ k, B.g k ^ 2 * B.ρ a k ^ n

def θ (a : ℝ) : ℝ := rate (a * (1.005 * B.κ) / 2)

structure Small (a : ℝ) : Prop where
  pos : 0 < a
  lt_one : a < 1
  lt : ∀ k, a * B.ω k < 2

open Filter Topology in
theorem eventually_small : ∀ᶠ a in 𝓝[>] 0, B.Small a := by
  filter_upwards [Ioo_mem_nhdsGT one_pos, eventually_all.2 fun k => Ioo_mem_nhdsGT (div_pos two_pos (B.ω_pos k))] with a h h'
  --> a : ℝ;  h : a ∈ Set.Ioo 0 1;  h' : ∀ (i : Fin K), 0 < a ∧ a < 2 / B.ω i
  exact ⟨h.1, h.2, fun k => (lt_div_iff₀ (B.ω_pos k)).1 (h' k).2⟩

namespace Small

variable {B} {a μ : ℝ} (ha : B.Small a)
include ha

theorem ρ_pos (k : Fin K) : 0 < B.ρ a k := rate_pos (half_pos (mul_pos ha.pos (B.ω_pos k))).le (by linarith [ha.lt k])

theorem ρ_lt_one (k : Fin K) : B.ρ a k < 1 := rate_lt_one (half_pos (mul_pos ha.pos (B.ω_pos k)))

theorem mul_κ : 0 < a * B.κ ∧ a * B.κ ≤ 1e-3 :=
  ⟨mul_pos ha.pos B.κ_pos, (mul_le_of_le_one_left B.κ_pos.le ha.lt_one.le).trans B.κ_le⟩

theorem θ_pos : 0 < B.θ a := rate_pos (by linarith [ha.mul_κ.1]) (by linarith [ha.mul_κ.2])

theorem θ_lt : B.θ a < 1 - a * B.κ := by
  obtain ⟨h0, h1⟩ := ha.mul_κ
  --> h0 : 0 < a * B.κ;  h1 : a * B.κ ≤ 1e-3
  exact (div_lt_iff₀ (by linarith)).2 (by linarith [mul_le_mul_of_nonneg_left h1 h0.le])

theorem ρ_le (k : Fin K) : B.ρ a k ≤ B.θ a := ((inv_mul_lt_one₀ ha.θ_pos).1
  (rate_div ha.pos (by linarith [B.κ_pos]) (by linarith [B.κ_pos, B.le_ω k]) (ha.lt k)).2.1).le

theorem lineCM : LineCM (B.ker a) :=
  .sum fun k _ => (inCone_gen _ ⟨(ha.ρ_pos k).le, (ha.ρ_lt_one k).le⟩).const_mul (sq_nonneg _)

theorem weighted (h0 : 0 ≤ μ) (h : μ < 1.01 * B.κ) : (Summable fun n => (rate (a * μ / 2))⁻¹ ^ n * B.ker a n) ∧
    (lineMass a fun n => (rate (a * μ / 2))⁻¹ ^ n * B.ker a n) =
      ∑ k, (2 - a ^ 2 * B.ω k * μ / 2) * (B.g k ^ 2 / (B.ω k - μ)) := by
  have h1 (k) := rate_div ha.pos h0 (h.trans_le (B.le_ω k)) (ha.lt k)
  --> h1 : ∀ (k : Fin K), have x := (rate (a * μ / 2))⁻¹ * rate (a * B.ω k / 2); 0 < x ∧ x < 1 ∧ a * (1 + x) / (1 - x) = (2 - a ^ 2 * B.ω k * μ / 2) / (B.ω k - μ)
  have h2 := hasSum_sum (s := .univ) fun k _ => (hasSum_geometric_of_lt_one (h1 k).1.le (h1 k).2.1).mul_left (B.g k ^ 2)
  --> h2 : HasSum (fun b => ∑ i, B.g i ^ 2 * ((rate (a * μ / 2))⁻¹ * rate (a * B.ω i / 2)) ^ b) (∑ i, B.g i ^ 2 * (1 - (rate (a * μ / 2))⁻¹ * rate (a * B.ω i / 2))⁻¹)
  simp only [ker, Finset.mul_sum, mul_left_comm _ (_ ^ 2), ← mul_pow, ρ]
  --> ⊢ (Summable fun n => ∑ x, B.g x ^ 2 * ((rate (a * μ / 2))⁻¹ * rate (a * B.ω x / 2)) ^ n) ∧ (lineMass a fun n => ∑ x, B.g x ^ 2 * ((rate (a * μ / 2))⁻¹ * rate (a * B.ω x / 2)) ^ n) = …
  refine ⟨h2.summable, ?_⟩
  --> ⊢ (lineMass a fun n => ∑ x, B.g x ^ 2 * ((rate (a * μ / 2))⁻¹ * rate (a * B.ω x / 2)) ^ n) = ∑ k, (2 - a ^ 2 * B.ω k * μ / 2) * (B.g k ^ 2 / (B.ω k - μ))
  rw [lineMass, h2.tsum_eq, Finset.mul_sum, ← Finset.sum_sub_distrib, Finset.mul_sum]
  --> ⊢ ∑ i, a * (2 * (B.g i ^ 2 * (1 - (rate (a * μ / 2))⁻¹ * rate (a * B.ω i / 2))⁻¹) - B.g i ^ 2 * ((rate (a * μ / 2))⁻¹ * rate (a * B.ω i / 2)) ^ 0) = …
  refine Finset.sum_congr rfl fun k _ => ?_
  --> k : Fin K;  x✝ : k ∈ Finset.univ
  --> ⊢ a * (2 * (B.g k ^ 2 * (1 - (rate (a * μ / 2))⁻¹ * rate (a * B.ω k / 2))⁻¹) - B.g k ^ 2 * ((rate (a * μ / 2))⁻¹ * rate (a * B.ω k / 2)) ^ 0) = …
  linear_combination B.g k ^ 2 * ((h1 k).2.2 + a * mul_inv_cancel₀ (sub_pos.2 (h1 k).2.1).ne')

theorem lineMass_eq : Summable (B.ker a) ∧ lineMass a (B.ker a) = B.c := by
  simpa [rate, B.c_eq_sum, Finset.mul_sum] using ha.weighted le_rfl (by linarith [B.κ_pos])

theorem bath : Bath a (B.ker a) :=
  ⟨ha.pos, ha.lt_one, lineCM_nonneg ha.lineCM, ha.lineMass_eq.1, by linarith [ha.lineMass_eq.2, B.c_le]⟩

theorem cm (N : ℕ) [NeZero N] : CM (wrap N (B.ker a)) := cm_wrap ha.lineCM ha.bath.summable

theorem mass_eq (N : ℕ) [NeZero N] : mass a (wrap N (B.ker a)) = B.c := (mass_wrap ha.bath.summable).trans ha.lineMass_eq.2

theorem one_le : 1 ≤ (B.θ a)⁻¹ := (one_le_inv₀ ha.θ_pos).2 (by linarith [ha.θ_lt, ha.mul_κ.1])

theorem weighted_le : (Summable fun n => (B.θ a)⁻¹ ^ n * B.ker a n) ∧
    (lineMass a fun n => (B.θ a)⁻¹ ^ n * B.ker a n) ≤ 0.953 := by
  have := B.κ_pos
  --> this : 0 < B.κ
  have h : 1.005 * B.κ < 1.01 * B.κ := by linarith
  refine (ha.weighted (by positivity) h).imp_right fun e => e.trans_le ?_
  --> e : (lineMass a fun n => (rate (a * (1.005 * B.κ) / 2))⁻¹ ^ n * B.ker a n) = ∑ k, (2 - a ^ 2 * B.ω k * (1.005 * B.κ) / 2) * (B.g k ^ 2 / (B.ω k - 1.005 * B.κ))
  --> ⊢ ∑ k, (2 - a ^ 2 * B.ω k * (1.005 * B.κ) / 2) * (B.g k ^ 2 / (B.ω k - 1.005 * B.κ)) ≤ 0.953
  trans 2 * ∑ k, B.g k ^ 2 / (B.ω k - 1.005 * B.κ)
  --> ⊢ … ≤ 2 * ∑ k, B.g k ^ 2 / (B.ω k - 1.005 * B.κ)
  · rw [Finset.mul_sum]
    --> ⊢ … ≤ ∑ i, 2 * (B.g i ^ 2 / (B.ω i - 1.005 * B.κ))
    refine Finset.sum_le_sum fun k _ => ?_
    --> k : Fin K;  x✝ : k ∈ Finset.univ  ⊢ … ≤ 2 * (B.g k ^ 2 / (B.ω k - 1.005 * B.κ))
    have := B.ω_pos k
    --> this : 0 < B.ω k
    have := sub_pos.2 (h.trans_le (B.le_ω k))
    --> this : 0 < B.ω k - 1.005 * B.κ
    exact mul_le_mul_of_nonneg_right (sub_le_self _ (by positivity)) (by positivity)
  --> ⊢ 2 * ∑ k, B.g k ^ 2 / (B.ω k - 1.005 * B.κ) ≤ 0.953
  · linarith [B.sum_le h]

theorem dot_le (N : ℕ) [NeZero N] (h : ℝ) : dot a ((B.θ a)⁻¹ ^ cdist ·) (corr a (wrap N (B.ker a)) h) ≤ 22 := by
  have κ0 := B.κ_pos
  --> κ0 : 0 < B.κ
  have κ1 := B.κ_le
  --> κ1 : B.κ ≤ 1e-3
  have := ha.θ_pos
  --> this : 0 < B.θ a
  have a0 := ha.pos
  --> a0 : 0 < a
  obtain ⟨h0, h1, h2⟩ := rate_div (μ := 1.005 * B.κ) (ω := 2) a0 (by positivity) (by linarith) (by linarith [ha.lt_one])
  --> h0 : 0 < (rate (a * (1.005 * B.κ) / 2))⁻¹ * rate (a * 2 / 2)
  --> h1 : (rate (a * (1.005 * B.κ) / 2))⁻¹ * rate (a * 2 / 2) < 1
  --> h2 : a * (1 + (rate (a * (1.005 * B.κ) / 2))⁻¹ * rate (a * 2 / 2)) / (1 - (rate (a * (1.005 * B.κ) / 2))⁻¹ * rate (a * 2 / 2)) = (2 - a ^ 2 * 2 * (1.005 * B.κ) / 2) / (2 - 1.005 * B.κ)
  rw [mul_div_cancel_right₀ _ two_ne_zero, ← θ] at h0 h1 h2
  --> h0 : 0 < (B.θ a)⁻¹ * rate a;  h1 : (B.θ a)⁻¹ * rate a < 1
  --> h2 : a * (1 + (B.θ a)⁻¹ * rate a) / (1 - (B.θ a)⁻¹ * rate a) = …
  have h3 : _ ≤ (1.001 : ℝ) := h2.trans_le ((div_le_iff₀ (by linarith)).2 (by linarith [mul_pos (pow_pos a0 2) κ0]))
  --> h3 : a * (1 + (B.θ a)⁻¹ * rate a) / (1 - (B.θ a)⁻¹ * rate a) ≤ 1.001
  have h4 := ha.bath.decay (N := N) ha.one_le h1 ha.weighted_le.1 h
  --> h4 : have χ := a * (1 + (B.θ a)⁻¹ * rate a) / (1 - (B.θ a)⁻¹ * rate a); dot a (fun x => (B.θ a)⁻¹ ^ cdist x) (corr a (wrap N (B.ker a)) h) * (1 - χ * lineMass a fun n => (B.θ a)⁻¹ ^ n * B.ker a n) ≤ χ
  have := (ha.bath.ferro N).dot_corr_pos (ρ := ((B.θ a)⁻¹ ^ cdist ·)) h fun _ => by positivity
  --> this : 0 < dot a (fun x => (B.θ a)⁻¹ ^ cdist x) (corr a (wrap N (B.ker a)) h)
  have := sub_pos.2 h1
  --> this : 0 < 1 - (B.θ a)⁻¹ * rate a
  dsimp only at h4
  --> h4 : … * (1 - a * (1 + (B.θ a)⁻¹ * rate a) / (1 - (B.θ a)⁻¹ * rate a) * …) ≤ a * (1 + (B.θ a)⁻¹ * rate a) / (1 - (B.θ a)⁻¹ * rate a)
  grw [ha.weighted_le.2, h3] at h4
  --> h4 : dot a (fun x => (B.θ a)⁻¹ ^ cdist x) (corr a (wrap N (B.ker a)) h) * (1 - 1.001 * 0.953) ≤ 1.001
  linarith only [h4]

theorem susc_le (N : ℕ) [NeZero N] (h : ℝ) : susc a (wrap N (B.ker a)) h ≤ 22 :=
  (mass_mono ha.pos.le fun τ => le_mul_of_one_le_left ((ha.bath.ferro N).corr_nonneg h τ) (one_le_pow₀ ha.one_le)).trans
    (ha.dot_le N h)

theorem decays : Decays a (B.ker a) (max (∑ k, B.g k ^ 2) (22 / a)) (B.θ a) := by
  have θ0 := ha.θ_pos
  --> θ0 : 0 < B.θ a
  have a0 := ha.pos
  --> a0 : 0 < a
  refine ⟨ha.bath, ha.lineCM, by positivity, θ0, by linarith [ha.θ_lt, ha.mul_κ.1], fun n => ?_, fun N _ h τ => ?_⟩
  --> n : ℕ  ⊢ B.ker a n ≤ max (∑ k, B.g k ^ 2) (22 / a) * B.θ a ^ n
  · grw [← le_max_left, Finset.sum_mul, ker]
    --> ⊢ ∑ k, B.g k ^ 2 * B.ρ a k ^ n ≤ ∑ i, B.g i ^ 2 * B.θ a ^ n
    gcongr with k
    --> k : Fin K;  a✝ : k ∈ Finset.univ  ⊢ 0 ≤ B.ρ a k
    exacts [(ha.ρ_pos k).le, ha.ρ_le k]
  --> N : ℕ;  x✝ : NeZero N;  h : ℝ;  τ : ZMod N
  --> ⊢ corr a (wrap N (B.ker a)) h τ ≤ max (∑ k, B.g k ^ 2) (22 / a) * B.θ a ^ cdist τ
  · grw [← le_max_right, ← ha.dot_le N h, dot, mul_div_cancel_left₀ _ a0.ne', ← div_le_iff₀ (by positivity),
      div_eq_inv_mul, ← inv_pow]
    --> ⊢ (B.θ a)⁻¹ ^ cdist τ * corr a (wrap N (B.ker a)) h τ ≤ ∑ τ, (B.θ a)⁻¹ ^ cdist τ * corr a (wrap N (B.ker a)) h τ
    exact Finset.single_le_sum (f := fun τ => _ ^ cdist τ * _)
      (fun τ _ => mul_nonneg (by positivity) ((ha.bath.ferro N).corr_nonneg h τ)) (Finset.mem_univ τ)

end Small

end Modes

end

end QSK.Boson
end

section -- Boson.Below
/-! Upper limits as `N → ∞` and then `a → 0`: Fatou's lemma, and local uniformity for monotone functions. -/

namespace QSK.Boson

open Filter Topology MeasureTheory

/-- `N → ∞`, and then `a → 0`. -/
def fine : Filter (ℝ × ℕ) := (𝓝[>] 0).curry atTop

theorem tendsto_fine_fst : Tendsto Prod.fst fine (𝓝[>] 0) := tendsto_fst.mono_left curry_le_prod


variable {P : Type*} {l : Filter P} {f g : P → ℝ} {x y : ℝ}

/-- `limsup f ≤ x`. -/
def Below (l : Filter P) (f : P → ℝ) (x : ℝ) : Prop := ∀ ε > 0, ∀ᶠ p in l, f p ≤ x + ε

namespace Below

theorem of_tendsto (h : Tendsto f l (𝓝 x)) : Below l f x := fun _ hε => h.eventually_le_const (lt_add_of_pos_right _ hε)

theorem of_limit {f : ℝ × ℕ → ℝ} {F : ℝ → ℝ} (hF : Tendsto F (𝓝[>] 0) (𝓝 x))
    (h : ∀ᶠ a in 𝓝[>] 0, ∃ y, Tendsto (fun N => f (a, N)) atTop (𝓝 y) ∧ y ≤ F a) : Below fine f x := fun _ hε =>
  (h.and (hF.eventually_lt_const (lt_add_of_pos_right _ hε))).mono fun _ ⟨⟨_, h, h1⟩, h2⟩ => h.eventually_le_const (h1.trans_lt h2)

theorem le (h : Below l f x) (hy : x < y) : ∀ᶠ p in l, f p ≤ y := add_sub_cancel x y ▸ h _ (sub_pos.2 hy)

theorem mono (h : Below l g x) (hf : ∀ᶠ p in l, f p ≤ g p) (hy : x ≤ y) : Below l f y := fun ε hε =>
  (hf.and (h ε hε)).mono fun _ ⟨_, _⟩ => by linarith

theorem add (hf : Below l f x) (hg : Below l g y) : Below l (fun p => f p + g p) (x + y) := fun ε hε =>
  ((hf _ (half_pos hε)).and (hg _ (half_pos hε))).mono fun _ ⟨_, _⟩ => by linarith

theorem const_mul (h : Below l f x) (c : ℝ) (hc : 0 < c := by positivity) : Below l (c * f ·) (c * x) := fun _ hε =>
  (h _ (div_pos hε hc)).mono fun _ h => (mul_le_mul_of_nonneg_left h hc.le).trans_eq (by field_simp)

theorem comp {Q : Type*} {l' : Filter Q} {u : Q → P} (h : Below l f x) (hu : Tendsto u l' l) : Below l' (fun q => f (u q)) x :=
  fun ε hε => hu.eventually (h ε hε)

theorem trans {u : P → ℝ} (hf : Below l (fun p => |f p - u p|) x) (hg : Below l (fun p => |u p - g p|) y) :
    Below l (fun p => |f p - g p|) (x + y) := (hf.add hg).mono (.of_forall fun _ => abs_sub_le ..) le_rfl

theorem near {F : P → ℝ → ℝ} {U V : ℝ → ℝ} (hF : ∀ᶠ p in l, Antitone (F p)) (hU : Continuous U) (hV : Continuous V)
    (h : ∀ ω, Below l (|F · ω - U ω|) (V ω)) (ω : ℝ) : Below (l ×ˢ 𝓝 ω) (fun q => |F q.1 q.2 - U ω|) (V ω) := by
  intro ε hε
  --> ε : ℝ;  hε : ε > 0  ⊢ ∀ᶠ (p : P × ℝ) in l ×ˢ 𝓝 ω, (fun q => |F q.1 q.2 - U ω|) p ≤ V ω + ε
  have H : ∀ᶠ x in 𝓝 ω, |U x - U ω| + V x < V ω + ε / 2 := ContinuousAt.eventually_lt (by fun_prop) (by fun_prop) (by simpa)
  obtain ⟨x, hx, hx'⟩ := H.exists_lt
  --> x : ℝ;  hx : x < ω;  hx' : |U x - U ω| + V x < V ω + ε / 2
  obtain ⟨y, hy, hy'⟩ := H.exists_gt
  --> y : ℝ;  hy : ω < y;  hy' : |U y - U ω| + V y < V ω + ε / 2
  refine ((hF.and ((h x _ (half_pos hε)).and (h y _ (half_pos hε)))).prod_mk (Icc_mem_nhds hx hy)).mono
    fun q ⟨⟨h, h1, h2⟩, h3, h4⟩ => abs_le.2 ⟨?_, ?_⟩
  --> q : P × ℝ
  --> x✝ : (Antitone (F q.1) ∧ (fun x_1 => |F x_1 x - U x|) q.1 ≤ V x + ε / 2 ∧ (fun x => |F x y - U y|) q.1 ≤ V y + ε / 2) ∧ x ≤ q.2 ∧ q.2 ≤ y
  --> h : Antitone (F q.1);  h1 : (fun x_1 => |F x_1 x - U x|) q.1 ≤ V x + ε / 2
  --> h2 : (fun x => |F x y - U y|) q.1 ≤ V y + ε / 2;  h3 : x ≤ q.2;  h4 : q.2 ≤ y
  --> ⊢ -(V ω + ε) ≤ F q.1 q.2 - U ω
  · linarith [h h4, neg_le_of_abs_le h2, neg_abs_le (U y - U ω)]
  --> q : P × ℝ
  --> x✝ : (Antitone (F q.1) ∧ (fun x_1 => |F x_1 x - U x|) q.1 ≤ V x + ε / 2 ∧ (fun x => |F x y - U y|) q.1 ≤ V y + ε / 2) ∧ x ≤ q.2 ∧ q.2 ≤ y
  --> h : Antitone (F q.1);  h1 : (fun x_1 => |F x_1 x - U x|) q.1 ≤ V x + ε / 2
  --> h2 : (fun x => |F x y - U y|) q.1 ≤ V y + ε / 2;  h3 : x ≤ q.2;  h4 : q.2 ≤ y
  --> ⊢ F q.1 q.2 - U ω ≤ V ω + ε
  · linarith [h h3, le_of_abs_le h1, le_abs_self (U x - U ω)]

theorem integral {μ : Measure ℝ} {Φ : ℝ × ℕ → ℝ → ℝ} {g C : ℝ → ℝ} (H : ∀ h, Below fine (Φ · h) (g h)) (hg : Integrable g μ)
    (hC : Integrable C μ) (hm : ∀ a > 0, ∀ N, AEMeasurable (Φ (a, N)) μ) (hb : ∀ᶠ p in fine, ∀ h, |Φ p h| ≤ C h) :
    Below fine (∫ h, Φ · h ∂μ) (∫ h, g h ∂μ) := by
  intro ε hε
  --> ε : ℝ;  hε : ε > 0
  --> ⊢ ∀ᶠ (p : ℝ × ℕ) in fine, (fun x => ∫ (h : ℝ), Φ x h ∂μ) p ≤ ∫ (h : ℝ), g h ∂μ + ε
  let G (a M h) := ⨆ N ≥ M, ENNReal.ofReal (min (Φ (a, N) h) (C h) - g h)
  have h1 (a M h) : G a M h ≤ .ofReal (C h - g h) := iSup₂_le fun _ _ => by grw [min_le_right]
  have h2 {a} (ha : 0 < a) (M) : AEMeasurable (G a M) μ := .biSup _ (Set.Ici M).to_countable fun N _ =>
    (((hm a ha N).min hC.aemeasurable).sub hg.aemeasurable).ennreal_ofReal
  have h3 := (hC.sub hg).lintegral_lt_top.ne
  --> h3 : ∫⁻ (x : ℝ), ENNReal.ofReal ((C - g) x) ∂μ ≠ ⊤
  have h4 := tendsto_lintegral_filter_of_dominated_convergence' (l := 𝓝[>] 0) (f := fun _ => 0) _
    (eventually_nhdsWithin_of_forall fun a ha => AEMeasurable.iInf (h2 ha))
    (.of_forall fun a => .of_forall fun h => iInf_le_of_le 0 (h1 a 0 h)) h3 <| .of_forall fun h =>
      ENNReal.tendsto_nhds_zero.2 fun δ hδ => by
        --> h : ℝ;  δ : ENNReal;  hδ : δ > 0  ⊢ ∀ᶠ (x : ℝ) in 𝓝[>] 0, ⨅ i, G x i h ≤ δ
        obtain ⟨r, -, r0, hr⟩ := ENNReal.lt_iff_exists_real_btwn.1 hδ
        --> r : ℝ;  r0 : 0 < ENNReal.ofReal r;  hr : ENNReal.ofReal r < δ
        refine (eventually_curry_iff.1 (H h r (ENNReal.ofReal_pos.1 r0))).mono fun a ha => ?_
        --> a : ℝ;  ha : ∀ᶠ (y : ℕ) in atTop, (fun x => Φ x h) (a, y) ≤ g h + r  ⊢ ⨅ i, G a i h ≤ δ
        obtain ⟨M, hM⟩ := ha.exists_forall_of_atTop
        --> M : ℕ;  hM : ∀ (b : ℕ), M ≤ b → (fun x => Φ x h) (a, b) ≤ g h + r
        exact iInf_le_of_le M (iSup₂_le fun N hN => (ENNReal.ofReal_le_ofReal (sub_le_iff_le_add'.2 (min_le_of_left_le (hM N hN)))).trans hr.le)
  --> h4 : Tendsto (fun n => ∫⁻ (a : ℝ), ⨅ i, G n i a ∂μ) (𝓝[>] 0) (𝓝 (∫⁻ (a : ℝ), 0 ∂μ))
  refine eventually_curry_iff.2 ?_
  --> ⊢ ∀ᶠ (x : ℝ) in 𝓝[>] 0, ∀ᶠ (y : ℕ) in atTop, (fun x => ∫ (h : ℝ), Φ x h ∂μ) (x, y) ≤ ∫ (h : ℝ), g h ∂μ + ε
  filter_upwards [h4.eventually_lt_const (lintegral_zero.trans_lt (ENNReal.ofReal_pos.2 hε)), eventually_curry_iff.1 hb,
    self_mem_nhdsWithin] with a h4 hb ha
  --> a : ℝ;  h4 : ∫⁻ (a_1 : ℝ), ⨅ i, G a i a_1 ∂μ < ENNReal.ofReal ε
  --> hb : ∀ᶠ (y : ℕ) in atTop, ∀ (h : ℝ), |Φ (a, y) h| ≤ C h;  ha : a ∈ Set.Ioi 0
  --> ⊢ ∀ᶠ (y : ℕ) in atTop, ∫ (h : ℝ), Φ (a, y) h ∂μ ≤ ∫ (h : ℝ), g h ∂μ + ε
  filter_upwards [hb, (tendsto_lintegral_of_dominated_convergence' _ (h2 ha) (fun M => .of_forall (h1 a M)) h3
    (.of_forall fun h => tendsto_atTop_iInf fun _ _ h => biSup_mono fun _ => h.trans)).eventually_lt_const h4] with N hb h5
  --> N : ℕ;  hb : ∀ (h : ℝ), |Φ (a, N) h| ≤ C h;  h5 : ∫⁻ (a_1 : ℝ), G a N a_1 ∂μ < ENNReal.ofReal ε
  --> ⊢ ∫ (h : ℝ), Φ (a, N) h ∂μ ≤ ∫ (h : ℝ), g h ∂μ + ε
  have hi := hC.mono' (hm a ha N).aestronglyMeasurable (.of_forall hb)
  --> hi : Integrable (Φ (a, N)) μ
  rw [← sub_le_iff_le_add', ← integral_sub' hi hg, integral_eq_lintegral_pos_part_sub_lintegral_neg_part (hi.sub hg)]
  --> ⊢ (∫⁻ (a_1 : ℝ), ENNReal.ofReal ((Φ (a, N) - g) a_1) ∂μ).toReal - (∫⁻ (a_1 : ℝ), ENNReal.ofReal (-(Φ (a, N) - g) a_1) ∂μ).toReal ≤ ε
  exact (sub_le_self _ ENNReal.toReal_nonneg).trans (ENNReal.toReal_lt_of_lt_ofReal
    (h5.trans_le' (lintegral_mono fun h => le_iSup₂_of_le N le_rfl (by rw [min_eq_left (le_of_abs_le (hb h))]; rfl)))).le

end Below

end QSK.Boson
end

section -- Boson.Trial
/-! Trial states for the spin-boson model. -/

namespace QSK.Boson

noncomputable section

open RealInnerProductSpace

variable {K : ℕ} {B : Modes K}

/-- An approximate ground state `ψ` of `B.ham y m`, with eigenvalue `e`. -/
structure Trial (B : Modes K) where
  (m y e γ : ℝ) (ψ : Fock K)

/-- The decay of all bounds with the frequency. -/
def fall (ω : ℝ) : ℝ := 3 / (3 + ω)

namespace Trial

variable (T : Trial B)

/-- The field. -/
def h : ℝ := T.y - B.c * T.m

/-- `e - H`, which is nearly nonnegative. -/
def op : Fock K →ₗ[ℝ] Fock K := T.e • .id - B.ham T.y T.m

theorem op_apply (x : Fock K) : T.op x = T.e • x - B.ham T.y T.m x := rfl

theorem op_symm (x x' : Fock K) : ⟪T.op x, x'⟫ = ⟪x, T.op x'⟫ := by
  rw [op_apply, op_apply, inner_sub_left, inner_sub_right, B.ham_symm, real_inner_smul_left, real_inner_smul_right]

end Trial

end

end QSK.Boson
end

section -- Boson.Freq
/-! From bounds at each frequency to uniform bounds, and to the `L²` and `L¹` norms. -/

namespace QSK.Boson

noncomputable section

open Chain Filter Topology Real

variable {N k K : ℕ} [NeZero N] {a b : ℝ} {f : ZMod N → ℝ}

/-- The Matsubara frequency. -/
def freq (a : ℝ) (N k : ℕ) : ℝ := 2 * π / (a * N) * k

theorem freq_nonneg (ha : 0 < a) (N k : ℕ) : 0 ≤ freq a N k := by unfold freq; /-> ⊢ 0 ≤ 2 * π / (a * ↑N) * ↑k -/ positivity

theorem mul_freq (ha : 0 < a) (N k : ℕ) : a * freq a N k = 2 * π * k / N := by unfold freq; /-> ⊢ a * (2 * π / (a * ↑N) * ↑k) = 2 * π * ↑k / ↑N -/ field_simp

theorem fall_pos {ω : ℝ} (h : 0 ≤ ω) : 0 < fall ω := by unfold fall; /-> ⊢ 0 < 3 / (3 + ω) -/ positivity

theorem fall_zero : fall 0 = 1 := by simp [fall]

theorem fall_mul {ω} (ω0 : 0 ≤ ω) : fall ω * (3 + ω) = 3 := div_mul_cancel₀ _ (by positivity)

theorem fall_le_one {ω : ℝ} (h : 0 ≤ ω) : fall ω ≤ 1 := div_le_one_of_le₀ (by linarith) (by linarith)

theorem wave_natCast (k n : ℕ) : wave k (n : ZMod N) = cos (2 * π * k / N * n) := mod_cast wave_intCast (N := N) k n

theorem wave_even (k : ℕ) (τ : ZMod N) : wave k (-τ) = wave k τ := by
  obtain ⟨n, rfl⟩ := ZMod.intCast_surjective τ
  --> n : ℤ  ⊢ wave k (-↑n) = wave k ↑n
  rw [← Int.cast_neg, wave_intCast, wave_intCast, Int.cast_neg, mul_neg, cos_neg]

theorem sum_ft (a : ℝ) (f : ZMod N → ℝ) : ∑ σ : ZMod N, ft a f (cdist σ) = a * N * f 0 := by
  have e (σ τ : ZMod N) : wave (cdist σ) τ = wave τ.val σ := by
    rw [← apply_cdist (wave_even _) σ, wave_natCast, wave]; /-> ⊢ cos (2 * π * ↑(cdist σ) / ↑N * ↑τ.val) = cos (2 * π * ↑τ.val / ↑N * ↑(cdist σ)) -/ ring_nf
  simp only [ft, dot, e, ← Finset.mul_sum]
  --> ⊢ a * ∑ i, ∑ x, wave x.val i * f x = a * ↑N * f 0
  rw [Finset.sum_comm, Fintype.sum_eq_single 0 fun τ hτ => ?_]
  --> ⊢ a * ∑ x, wave (ZMod.val 0) x * f 0 = a * ↑N * f 0
  · simp [wave, mul_assoc]
  --> τ : ZMod N;  hτ : τ ≠ 0  ⊢ ∑ x, wave τ.val x * f τ = 0
  have h := ft_shift (N := N) (D := fun _ => f τ) (fun _ => rfl) 1 τ.val (1 : ℕ)
  --> h : ft 1 (fun τ_1 => f τ) τ.val = wave τ.val ↑1 * ft 1 (fun x => f τ) τ.val
  rw [ft, dot, one_mul, wave_natCast, Nat.cast_one, mul_one] at h
  --> h : ∑ τ_1, wave τ.val τ_1 * f τ = cos (2 * π * ↑τ.val / ↑N) * ∑ τ_1, wave τ.val τ_1 * f τ
  have := NeZero.pos N
  --> this : 0 < N
  have := ZMod.val_pos.2 hτ
  --> this : 0 < τ.val
  have h0 : 0 < 2 * π * τ.val / N := by positivity
  refine eq_zero_of_mul_eq_self_left (mt (cos_eq_one_iff_of_lt_of_lt (by linarith [pi_pos]) ?_).1 h0.ne') h.symm
  --> ⊢ 2 * π * ↑τ.val / ↑N < 2 * π
  rw [div_lt_iff₀ (by positivity)]
  --> ⊢ 2 * π * ↑τ.val < 2 * π * ↑N
  gcongr
  --> ⊢ τ.val < N
  exact τ.val_lt

theorem parseval (hf : ∀ τ, f (-τ) = f τ) (a : ℝ) (g : ZMod N → ℝ) :
    ∑ σ : ZMod N, ft a f (cdist σ) * ft a g (cdist σ) = a * N * dot a f g := by
  simp only [← ft_cconv hf, sum_ft, cconv, zero_sub, hf, dot]

theorem sum_cdist_le {F : ℕ → ℝ} (h : ∀ k, 0 ≤ F k) : ∑ τ : ZMod N, F (cdist τ) ≤ 2 * ∑ k ∈ Finset.range (N / 2 + 1), F k := by
  grw [sum_even fun τ => by rw [cdist_neg], sub_le_self _ (h _), Finset.sum_le_sum_of_subset_of_nonneg
    (Finset.range_mono (show N - N / 2 ≤ N / 2 + 1 by omega)) fun _ _ _ => h _, ← two_mul]
  --> ⊢ 2 * ∑ i ∈ Finset.range (N / 2 + 1), F (cdist ↑i) ≤ 2 * ∑ k ∈ Finset.range (N / 2 + 1), F k
  gcongr with k hk
  --> k : ℕ;  hk : k ∈ Finset.range (N / 2 + 1)  ⊢ F (cdist ↑k) ≤ F k
  rw [cdist_natCast (by have := Finset.mem_range.1 hk; /-> this : k < N / 2 + 1  ⊢ 2 * k ≤ N -/ omega)]

/-- The tail of the transform is controlled by the slope at `0`. -/
theorem cm_ft_le (hf : CM f) (ha : 0 < a) (hb : f 0 - f 1 ≤ b * a) (k0 : k ≠ 0) (hk : 2 * k ≤ N) :
    freq a N k ^ 2 * ft a f k ≤ π ^ 2 * b := by
  have h1 := hf.apply (fun f => 2 * a * (f 0 - f 1) - (1 - cos (2 * π * k / N)) * ft a f k) (fun x hx => by
    --> x : ℝ;  hx : x ∈ Set.Icc 0 1
    --> ⊢ 0 ≤ 2 * a * (mode x 0 - mode x 1) - (1 - cos (2 * π * ↑k / ↑N)) * ft a (mode x) k
    have h1 := ft_mode (N := N) a x k
    --> h1 : ((1 - x) ^ 2 + 2 * x * (1 - cos (2 * π * ↑k / ↑N))) * ft a (mode x) k = a * ((1 - x ^ 2) * (1 - x ^ N))
    have h2 := mul_le_mul_of_nonneg_right (neg_one_le_cos (2 * π * k / N)) (cm_ft_nonneg (inCone_gen (mode (N := N)) hx) ha.le k)
    --> h2 : -1 * ft a (mode x) k ≤ cos (2 * π * ↑k / ↑N) * ft a (mode x) k
    have h3 := mul_le_mul_of_nonneg_right (pow_le_of_le_one (n := N - 1) hx.1 hx.2 (by omega)) (sub_nonneg.2 hx.2)
    --> h3 : x ^ (N - 1) * (1 - x) ≤ x * (1 - x)
    have := hx.1
    --> this : 0 ≤ x
    refine nonneg_of_mul_nonneg_right (a := (1 + x) ^ 2) ?_ (by positivity)
    --> ⊢ 0 ≤ (1 + x) ^ 2 * (2 * a * (mode x 0 - mode x 1) - (1 - cos (2 * π * ↑k / ↑N)) * ft a (mode x) k)
    rw [← Nat.cast_zero (R := ZMod N), ← Nat.cast_one (R := ZMod N), mode_natCast _ N.zero_le, mode_natCast _ NeZero.one_le, N.sub_zero]
    --> ⊢ 0 ≤ (1 + x) ^ 2 * (2 * a * (x ^ 0 + x ^ N - (x ^ 1 + x ^ (N - 1))) - …)
    rw [← mul_pow_sub_one (NeZero.ne N)] at h1 ⊢
    --> h1 : … = a * ((1 - x ^ 2) * (1 - x * x ^ (N - 1)))
    --> ⊢ 0 ≤ (1 + x) ^ 2 * (2 * a * (x ^ 0 + x * x ^ (N - 1) - (x ^ 1 + x ^ (N - 1))) - …)
    linear_combination 2 * h1 + (1 - x) ^ 2 * h2 + 2 * a * (1 + x) * h3) (fun c f g => by simp only [ft_add, ft_const_mul]; /-> hf : CM f✝;  hb : f✝ 0 - f✝ 1 ≤ b * a;  c : ℝ;  g : ZMod N → ℝ  ⊢ 2 * a * (c * f 0 + g 0 - (c * f 1 + g 1)) - (1 - cos (2 * π * ↑k / ↑N)) * (c * ft a f k + ft a g k) = c * (2 * a * (f 0 - f 1) - (1 - cos (2 * π * ↑k / ↑N)) * ft a f k) + (2 * a * (g 0 - g 1) - (1 - cos (2 * π * ↑k / ↑N)) * ft a g k) -/ ring)
    (by unfold ft dot; /-> ⊢ Continuous fun f => 2 * a * (f 0 - f 1) - (1 - cos (2 * π * ↑k / ↑N)) * (a * ∑ τ, wave k τ * f τ) -/ fun_prop)
  --> h1 : 0 ≤ 2 * a * (f 0 - f 1) - (1 - cos (2 * π * ↑k / ↑N)) * ft a f k
  have := NeZero.pos N
  --> this : 0 < N
  have := cm_ft_nonneg hf ha.le k
  --> this : 0 ≤ ft a f k
  grw [hb, cos_le_one_sub_mul_cos_sq (by rw [abs_of_nonneg (by positivity)]; field_simp; exact mod_cast hk), ← mul_freq ha, sub_nonneg] at h1
  --> h1 : (1 - (1 - 2 / π ^ 2 * (a * freq a N k) ^ 2)) * ft a f k ≤ 2 * a * (b * a)
  refine le_of_mul_le_mul_left (a := 2 / π ^ 2 * a ^ 2) (le_of_eq_of_le ?_ (h1.trans_eq ?_)) (by positivity) <;> field

/-- The transform at the Matsubara frequency below `ω`. -/
def level (a : ℝ) (f : ZMod N → ℝ) (ω : ℝ) : ℝ := ft a f (min ⌊a * ω / (2 * π) * N⌋₊ (N / 2))

theorem level_freq (ha : 0 < a) (hk : 2 * k ≤ N) : level a f (freq a N k) = ft a f k := by
  have := NeZero.pos N
  --> this : 0 < N
  rw [level, show a * freq a N k / (2 * π) * N = k by unfold freq; field, Nat.floor_natCast, min_eq_left (by omega)]

theorem level_zero : level a f 0 = mass a f := by simp [level, ft_zero]

namespace Modes

variable (B : Modes K)

abbrev circ (p : ℝ × ℕ) : ZMod (p.2 + 1) → ℝ := wrap (p.2 + 1) (B.ker p.1)

/-- `D̂(ν)` at time step `a`. -/
def hatAt (a ν : ℝ) : ℝ := 2 * ∑ k, B.g k ^ 2 * (B.ω k / ((B.ω k * cos (a * ν / 2)) ^ 2 + (ν * sinc (a * ν / 2)) ^ 2))

theorem hatAt_zero : B.hatAt 0 = B.hat := by ext; /-> x✝ : ℝ  ⊢ B.hatAt 0 x✝ = B.hat x✝ -/ simp [hatAt, hat]

theorem tendsto_hatAt (ν : ℝ) : Tendsto (fun q : ℝ × ℝ => B.hatAt q.1 q.2) (𝓝 0 ×ˢ 𝓝 ν) (𝓝 (B.hat ν)) := by
  rw [← nhds_prod_eq, ← hatAt_zero]
  --> ⊢ Tendsto (fun q => B.hatAt q.1 q.2) (𝓝 (0, ν)) (𝓝 (B.hatAt 0 ν))
  refine (tendsto_finsetSum _ fun k _ => (tendsto_const_nhds.div (Continuous.tendsto (by fun_prop) _) ?_).const_mul _).const_mul _
  --> k : Fin K;  x✝ : k ∈ Finset.univ
  --> ⊢ (B.ω k * cos ((0, ν).1 * (0, ν).2 / 2)) ^ 2 + ((0, ν).2 * sinc ((0, ν).1 * (0, ν).2 / 2)) ^ 2 ≠ 0
  have := B.ω_pos k
  --> this : 0 < B.ω k
  simp only [zero_mul, zero_div, cos_zero]
  --> ⊢ (B.ω k * 1) ^ 2 + (ν * sinc 0) ^ 2 ≠ 0
  positivity

theorem continuous_hat : Continuous B.hat := continuous_iff_continuousAt.2 fun ν =>
  ((B.tendsto_hatAt ν).comp (tendsto_const_nhds.prodMk tendsto_id)).congr (congrFun B.hatAt_zero)

namespace Small

variable {B} (ha : B.Small a)
include ha

theorem one_sub_pos (k : Fin K) : 0 < 1 - B.ρ a k ^ N := sub_pos.2 (pow_lt_one₀ (ha.ρ_pos k).le (ha.ρ_lt_one k) (NeZero.ne N))

theorem wrap_eq (τ : ZMod N) : wrap N (B.ker a) τ = ∑ k, B.g k ^ 2 / (1 - B.ρ a k ^ N) * mode (B.ρ a k) τ := by
  refine (hasSum_wrap ha.bath.summable τ).unique ?_
  --> ⊢ HasSum (fun j => B.ker a (j * N + τ.val) + B.ker a (j * N + (N - τ.val))) (∑ k, …)
  simp only [ker, ← Finset.sum_add_distrib]
  --> ⊢ HasSum (fun j => ∑ x, (B.g x ^ 2 * B.ρ a x ^ (j * N + τ.val) + B.g x ^ 2 * B.ρ a x ^ (j * N + (N - τ.val)))) …
  exact hasSum_sum fun k _ => (((hasSum_geometric_of_lt_one (pow_pos (ha.ρ_pos k) N).le (sub_pos.1 (ha.one_sub_pos k))).mul_left
    _).mul_right _).congr_fun fun j => by unfold mode; /-> k : Fin K;  x✝ : k ∈ Finset.univ;  j : ℕ  ⊢ B.g k ^ 2 * B.ρ a k ^ (j * N + τ.val) + B.g k ^ 2 * B.ρ a k ^ (j * N + (N - τ.val)) = B.g k ^ 2 * (B.ρ a k ^ N) ^ j * (B.ρ a k ^ τ.val + B.ρ a k ^ (N - τ.val)) -/ ring

theorem ft_eq (k : ℕ) : ft a (wrap N (B.ker a)) k = B.hatAt a (freq a N k) := by
  simp only [ft, dot, ha.wrap_eq, hatAt, Finset.mul_sum, mul_left_comm _ (_ / _)]
  --> ⊢ ∑ x, ∑ x_1, B.g x_1 ^ 2 / (1 - B.ρ a x_1 ^ N) * (a * (wave k x * mode (B.ρ a x_1) x)) = ∑ i, 2 * (B.g i ^ 2 * (B.ω i / ((B.ω i * cos (a * freq a N k / 2)) ^ 2 + (freq a N k * sinc (a * freq a N k / 2)) ^ 2)))
  refine Finset.sum_comm.trans (Fintype.sum_congr _ _ fun j => ?_)
  --> j : Fin K
  --> ⊢ ∑ x, B.g j ^ 2 / (1 - B.ρ a j ^ N) * (a * (wave k x * mode (B.ρ a j) x)) = 2 * (B.g j ^ 2 * (B.ω j / ((B.ω j * cos (a * freq a N k / 2)) ^ 2 + …)))
  have a0 := ha.pos
  --> a0 : 0 < a
  have := B.ω_pos j
  --> this : 0 < B.ω j
  have h0 := ha.one_sub_pos (N := N) j
  --> h0 : 0 < 1 - B.ρ a j ^ N
  have h1 := ft_mode (N := N) a (B.ρ a j) k
  --> h1 : ((1 - B.ρ a j) ^ 2 + 2 * B.ρ a j * (1 - cos (2 * π * ↑k / ↑N))) * ft a (mode (B.ρ a j)) k = a * ((1 - B.ρ a j ^ 2) * (1 - B.ρ a j ^ N))
  have e (ν : ℝ) : ν * sinc (a * ν / 2) = sin (a * ν / 2) * (2 / a) := by
    by_cases h : ν = 0
    --> h : ν = 0
    · simp [h]
    --> h : ¬ν = 0
    · rw [sinc_of_ne_zero (by positivity)]; /-> ⊢ ν * (sin (a * ν / 2) / (a * ν / 2)) = sin (a * ν / 2) * (2 / a) -/ field
  have h2 (ν : ℝ) : (1 - B.ρ a j) ^ 2 + 2 * B.ρ a j * (1 - cos (a * ν)) = a * (1 - B.ρ a j ^ 2) / (2 * B.ω j) *
      ((B.ω j * cos (a * ν / 2)) ^ 2 + (ν * sinc (a * ν / 2)) ^ 2) := by
    rw [e, mul_pow, mul_pow, sin_sq, cos_sq, ρ, rate]; field_simp; /-> ⊢ a * B.ω j * 2 ^ 2 * ((2 + a * B.ω j - (2 - a * B.ω j)) ^ 2 + 2 * (2 - a * B.ω j) * (2 + a * B.ω j) * (1 - cos (a * ν))) = ((2 + a * B.ω j) ^ 2 - (2 - a * B.ω j) ^ 2) * (a ^ 2 * B.ω j ^ 2 * (1 + cos (a * ν)) + 2 ^ 2 * (2 - (1 + cos (a * ν)))) -/ ring_nf
  have := ha.one_sub_pos (N := 2) j
  --> this : 0 < 1 - B.ρ a j ^ 2
  rw [← mul_freq a0, h2, ft, dot] at h1
  --> h1 : a * (1 - B.ρ a j ^ 2) / (2 * B.ω j) * ((B.ω j * cos (a * freq a N k / 2)) ^ 2 + (freq a N k * sinc (a * freq a N k / 2)) ^ 2) * (a * ∑ τ, wave k τ * mode (B.ρ a j) τ) = …
  rw [← Finset.mul_sum, ← Finset.mul_sum]
  --> ⊢ B.g j ^ 2 / (1 - B.ρ a j ^ N) * (a * ∑ i, wave k i * mode (B.ρ a j) i) = …
  generalize (B.ω j * _) ^ 2 + _ = Q at h1 ⊢
  --> Q : ℝ;  h1 : a * (1 - B.ρ a j ^ 2) / (2 * B.ω j) * Q * … = …
  --> ⊢ B.g j ^ 2 / (1 - B.ρ a j ^ N) * (a * ∑ i, wave k i * mode (B.ρ a j) i) = 2 * (B.g j ^ 2 * (B.ω j / Q))
  have : Q ≠ 0 := right_ne_zero_of_mul (left_ne_zero_of_mul (h1.trans_ne (by positivity)))
  field_simp at h1 ⊢
  --> h1 : a * Q * ∑ x, wave k x * mode (B.ρ a j) x = 2 * B.ω j * (1 - B.ρ a j ^ N)
  --> ⊢ (a * Q * ∑ x, wave k x * mode (B.ρ a j) x) * B.g j ^ 2 = 2 * B.ω j * (1 - B.ρ a j ^ N) * B.g j ^ 2
  linear_combination B.g j ^ 2 * h1

theorem slope_le : wrap N (B.ker a) 0 - wrap N (B.ker a) 1 ≤ (∑ k, B.g k ^ 2 * B.ω k) * a := by
  rw [← Nat.cast_zero, ← Nat.cast_one, ha.wrap_eq, ha.wrap_eq, ← Finset.sum_sub_distrib, Finset.sum_mul]
  --> ⊢ ∑ x, (B.g x ^ 2 / (1 - B.ρ a x ^ N) * mode (B.ρ a x) ↑0 - B.g x ^ 2 / (1 - B.ρ a x ^ N) * mode (B.ρ a x) ↑1) ≤ ∑ i, B.g i ^ 2 * B.ω i * a
  gcongr with k
  --> k : Fin K;  a✝ : k ∈ Finset.univ
  --> ⊢ B.g k ^ 2 / (1 - B.ρ a k ^ N) * mode (B.ρ a k) ↑0 - B.g k ^ 2 / (1 - B.ρ a k ^ N) * mode (B.ρ a k) ↑1 ≤ B.g k ^ 2 * B.ω k * a
  rw [← mul_sub, div_mul_eq_mul_div, div_le_iff₀ (ha.one_sub_pos k), mul_assoc, mul_assoc, mode_natCast _ N.zero_le,
    mode_natCast _ NeZero.one_le, N.sub_zero]
  --> ⊢ B.g k ^ 2 * (B.ρ a k ^ 0 + B.ρ a k ^ N - (B.ρ a k ^ 1 + B.ρ a k ^ (N - 1))) ≤ B.g k ^ 2 * (B.ω k * (a * (1 - B.ρ a k ^ N)))
  gcongr
  --> ⊢ B.ρ a k ^ 0 + B.ρ a k ^ N - (B.ρ a k ^ 1 + B.ρ a k ^ (N - 1)) ≤ B.ω k * (a * (1 - B.ρ a k ^ N))
  have h0 := mul_pos ha.pos (B.ω_pos k)
  --> h0 : 0 < a * B.ω k
  have h1 : 1 - a * B.ω k ≤ B.ρ a k := (le_div_iff₀ (by positivity)).2 (by linarith [mul_pos h0 h0])
  have h2 := mul_le_mul_of_nonneg_left h1 (ha.one_sub_pos (N := N) k).le
  --> h2 : (1 - B.ρ a k ^ N) * (1 - a * B.ω k) ≤ (1 - B.ρ a k ^ N) * B.ρ a k
  rw [← mul_pow_sub_one (NeZero.ne N)] at h2 ⊢
  --> h2 : (1 - B.ρ a k * B.ρ a k ^ (N - 1)) * (1 - a * B.ω k) ≤ (1 - B.ρ a k * B.ρ a k ^ (N - 1)) * B.ρ a k
  --> ⊢ B.ρ a k ^ 0 + B.ρ a k * B.ρ a k ^ (N - 1) - (B.ρ a k ^ 1 + B.ρ a k ^ (N - 1)) ≤ B.ω k * (a * (1 - B.ρ a k * B.ρ a k ^ (N - 1)))
  linarith [mul_nonneg (sq_nonneg (1 - B.ρ a k)) (pow_pos (ha.ρ_pos k) (N - 1)).le]

end Small

theorem envelope {G : ∀ p : ℝ × ℕ, ZMod (p.2 + 1) → ℝ} {e : ℝ → ℝ} {ε : ℝ} (hε : 0 < ε) (he : ContinuousOn e (.Ici 0))
    (e0 : ∀ ω ≥ 0, 0 ≤ e ω) (hG : ∀ p, B.Small p.1 → CM (G p) ∧ G p 0 - G p 1 ≤ 2 * p.1)
    (h : ∀ ω ≥ 0, Below fine (fun p => |level p.1 (G p) ω - B.hat ω|) (e ω)) :
    ∀ᶠ p in fine, ∀ k, 2 * k ≤ p.2 + 1 →
      |ft p.1 (G p) k - ft p.1 (wrap (p.2 + 1) (B.ker p.1)) k| ≤ e (freq p.1 (p.2 + 1) k) + ε * fall (freq p.1 (p.2 + 1) k) := by
  have hs := tendsto_fine_fst.eventually B.eventually_small
  --> hs : ∀ᶠ (x : ℝ × ℕ) in fine, B.Small x.1
  have hm : Continuous fun ω : ℝ => max ω 0 := by fun_prop
  replace he := he.comp_continuous hm fun ω => le_max_right ω 0
  --> he : Continuous (e ∘ fun ω => max ω 0)
  have h1 := Below.near (F := fun p : ℝ × ℕ => level p.1 (G p))
    (hs.mono fun p ha _ _ _ => cm_ft_anti (hG p ha).1 ha.pos.le (by have := ha.pos; gcongr) (by omega))
    (B.continuous_hat.comp hm) he fun ω =>
      (h _ (le_max_right ω 0)).mono (hs.mono fun p ha => by
        --> ω : ℝ;  p : ℝ × ℕ;  ha : B.Small p.1
        --> ⊢ |level p.1 (G p) ω - (B.hat ∘ fun ω => max ω 0) ω| ≤ |level p.1 (G p) (max ω 0) - B.hat (max ω 0)|
        rcases le_total 0 ω with h | h <;> simp only [Function.comp_apply, h, max_eq_left, max_eq_right, le_rfl]
        --> h : ω ≤ 0  ⊢ |level p.1 (G p) ω - B.hat 0| ≤ |level p.1 (G p) 0 - B.hat 0|
        have := ha.pos
        --> this : 0 < p.1
        rw [level, Nat.floor_of_nonpos (by grw [h]; simp), Nat.zero_min, level_zero, ft_zero]) le_rfl
  --> h1 : ∀ (ω : ℝ), Below (fine ×ˢ 𝓝 ω) (fun q => |level q.1.1 (G q.1) q.2 - (B.hat ∘ fun ω => max ω 0) ω|) ((e ∘ fun ω => max ω 0) ω)
  have H (C : ℝ) : ∀ᶠ ω in atTop, C ≤ ω ^ 2 * (ε * fall ω) := by
    filter_upwards [eventually_ge_atTop 3, (tendsto_id.atTop_mul_const hε).eventually_ge_atTop C] with ω h1 h2
    --> ω : ℝ;  h1 : 3 ≤ ω;  h2 : C ≤ id ω * ε
    refine h2.trans ?_
    --> ⊢ id ω * ε ≤ ω ^ 2 * (ε * fall ω)
    unfold fall id
    --> ⊢ ω * ε ≤ ω ^ 2 * (ε * (3 / (3 + ω)))
    field_simp
    --> ⊢ 3 + ω ≤ ω * 3
    linarith
  obtain ⟨Ω, hΩ⟩ := ((eventually_gt_atTop 0).and ((H (π ^ 2 * 2)).and (H (π ^ 2 * ∑ k, B.g k ^ 2 * B.ω k)))).exists_forall_of_atTop
  --> Ω : ℝ
  --> hΩ : ∀ (b : ℝ), Ω ≤ b → 0 < b ∧ π ^ 2 * 2 ≤ b ^ 2 * (ε * fall b) ∧ π ^ 2 * ∑ k, B.g k ^ 2 * B.ω k ≤ b ^ 2 * (ε * fall b)
  have h2 : ∀ᶠ q in fine ×ˢ 𝓝ˢ (.Icc 0 Ω), |level q.1.1 (G q.1) q.2 - B.hatAt q.1.1 q.2| + -(e (max q.2 0) + ε * fall q.2) ≤ 0 := by
    refine isCompact_Icc.mem_prod_nhdsSet_of_forall fun ω ⟨hω, _⟩ => ?_
    --> ω : ℝ;  x✝ : ω ∈ Set.Icc 0 Ω;  hω : 0 ≤ ω;  right✝ : ω ≤ Ω  ⊢ {x | (fun q => …) x} ∈ fine ×ˢ 𝓝 ω
    have h2 := (B.tendsto_hatAt ω).comp ((tendsto_fine_fst.mono_right nhdsWithin_le_nhds).prodMap tendsto_id)
    --> h2 : Tendsto ((fun q => B.hatAt q.1 q.2) ∘ Prod.map Prod.fst id) (fine ×ˢ 𝓝 ω) (𝓝 (B.hat ω))
    have h3 := (he.tendsto ω).add
      (show ContinuousAt (ε * fall ·) ω by unfold fall; /-> ⊢ ContinuousAt (fun x => ε * (3 / (3 + x))) ω -/ fun_prop (disch := positivity))
    --> h3 : Tendsto (fun x => (e ∘ fun ω => max ω 0) x + ε * fall x) (𝓝 ω) (𝓝 ((e ∘ fun ω => max ω 0) ω + (fun x => ε * fall x) ω))
    exact (((h1 ω).trans (.of_tendsto (h2.const_sub _).abs)).add (.of_tendsto (h3.comp tendsto_snd).neg)).le
      (by simp [hω, hε, fall_pos])
  filter_upwards [hs, h2.curry] with p ha h2 k hk
  --> p : ℝ × ℕ;  ha : B.Small p.1
  --> h2 : ∀ᶠ (y : ℝ) in 𝓝ˢ (Set.Icc 0 Ω), |level p.1 (G p) y - B.hatAt p.1 y| + -(e (max y 0) + ε * fall y) ≤ 0
  --> k : ℕ;  hk : 2 * k ≤ p.2 + 1
  have h0 := freq_nonneg ha.pos (p.2 + 1) k
  --> h0 : 0 ≤ freq p.1 (p.2 + 1) k
  rcases le_total (freq p.1 (p.2 + 1) k) Ω with h | h
  --> h : freq p.1 (p.2 + 1) k ≤ Ω
  · simpa only [level_freq ha.pos hk, ha.ft_eq, max_eq_left h0, add_neg_nonpos_iff] using h2.self_of_nhdsSet _ ⟨h0, h⟩
  --> h : Ω ≤ freq p.1 (p.2 + 1) k
  obtain ⟨h3, h4, h5⟩ := hΩ _ h
  --> h3 : 0 < freq p.1 (p.2 + 1) k
  --> h4 : π ^ 2 * 2 ≤ freq p.1 (p.2 + 1) k ^ 2 * (ε * fall (freq p.1 (p.2 + 1) k))
  --> h5 : π ^ 2 * ∑ k, B.g k ^ 2 * B.ω k ≤ freq p.1 (p.2 + 1) k ^ 2 * (ε * fall (freq p.1 (p.2 + 1) k))
  have k0 : k ≠ 0 := fun h => by simp [freq, h] at h3
  exact le_add_of_nonneg_of_le (e0 _ h0) (abs_sub_le_of_nonneg_of_le (cm_ft_nonneg (hG p ha).1 ha.pos.le k)
    (le_of_mul_le_mul_left ((cm_ft_le (hG p ha).1 ha.pos (hG p ha).2 k0 hk).trans h4) (pow_pos h3 2))
    (cm_ft_nonneg (ha.cm _) ha.pos.le k) (le_of_mul_le_mul_left ((cm_ft_le (ha.cm _) ha.pos ha.slope_le k0 hk).trans h5) (pow_pos h3 2)))

end Modes

end

end QSK.Boson
end

section -- Bath.Norm
/-! The `L²` norm of the reference bath. -/

namespace QSK.Boson

open Chain Filter Topology Finset

variable {K : ℕ} {x y : ℝ} (B : Modes K)

theorem tendsto_sum_mode (x0 : 0 < x) (x1 : x < 1) (y0 : 0 < y) (y1 : y < 1) :
    Tendsto (fun N => ∑ n ∈ range N, (x ^ n + x ^ (N - n)) * (y ^ n + y ^ (N - n))) atTop (𝓝 ((1 - x * y)⁻¹ * (1 + x * y))) := by
  have k {x y : ℝ} (x0 : 0 < x) (x1 : x < 1) (y0 : 0 < y) (y1 : y < 1) : Tendsto (fun N => ∑ n ∈ range N, x ^ n * y ^ (N - n)) atTop (𝓝 0) := by
    refine squeeze_zero (fun _ => by positivity) (fun N => (sum_le_sum (g := fun _ => max x y ^ N) fun n h => ?_).trans (by simp))
      (tendsto_self_mul_const_pow_of_lt_one (by positivity) (max_lt x1 y1))
    --> N n : ℕ;  h : n ∈ range N  ⊢ x ^ n * y ^ (N - n) ≤ max x y ^ N
    rw [← pow_mul_pow_sub _ (mem_range_le h)]
    --> ⊢ x ^ n * y ^ (N - n) ≤ max x y ^ n * max x y ^ (N - n)
    gcongr <;> simp
  have := (((hasSum_geometric_of_lt_one (mul_pos x0 y0).le (mul_lt_one_of_nonneg_of_lt_one_left x0.le x1 y1.le)).tendsto_sum_nat.mul_const
    (1 + x * y)).add (k x0 x1 y0 y1)).add (k y0 y1 x0 x1)
  --> this : Tendsto (fun x_1 => (∑ i ∈ range x_1, (x * y) ^ i) * (1 + x * y) + ∑ n ∈ range x_1, x ^ n * y ^ (x_1 - n) + ∑ n ∈ range x_1, y ^ n * x ^ (x_1 - n)) atTop (𝓝 ((1 - x * y)⁻¹ * (1 + x * y) + 0 + 0))
  rw [add_zero, add_zero] at this
  --> this : Tendsto … atTop (𝓝 ((1 - x * y)⁻¹ * (1 + x * y)))
  refine this.congr fun N => ?_
  --> N : ℕ
  --> ⊢ (∑ i ∈ range N, (x * y) ^ i) * (1 + x * y) + ∑ n ∈ range N, x ^ n * y ^ (N - n) + ∑ n ∈ range N, y ^ n * x ^ (N - n) = …
  rw [mul_one_add, sum_mul, ← sum_range_reflect fun n => _ ^ n * _]
  --> ⊢ ∑ i ∈ range N, (x * y) ^ i + ∑ j ∈ range N, (x * y) ^ (N - 1 - j) * (x * y) + ∑ n ∈ range N, x ^ n * y ^ (N - n) + ∑ n ∈ range N, y ^ n * x ^ (N - n) = …
  simp only [← sum_add_distrib]
  --> ⊢ ∑ x_1 ∈ range N, ((x * y) ^ x_1 + (x * y) ^ (N - 1 - x_1) * (x * y) + x ^ x_1 * y ^ (N - x_1) + y ^ x_1 * x ^ (N - x_1)) = …
  refine sum_congr rfl fun n h => ?_
  --> n : ℕ;  h : n ∈ range N
  --> ⊢ (x * y) ^ n + (x * y) ^ (N - 1 - n) * (x * y) + x ^ n * y ^ (N - n) + y ^ n * x ^ (N - n) = …
  rw [show N - n = N - 1 - n + 1 by have := mem_range.1 h; /-> this : n < N -/ omega]
  --> ⊢ … + x ^ n * y ^ (N - 1 - n + 1) + y ^ n * x ^ (N - 1 - n + 1) = (x ^ n + x ^ (N - 1 - n + 1)) * (y ^ n + y ^ (N - 1 - n + 1))
  ring

theorem tendsto_dot_wrap : Tendsto (fun p : ℝ × ℕ => dot p.1 (wrap (p.2 + 1) (B.ker p.1)) (wrap _ (B.ker p.1))) fine
    (𝓝 (∑ k, ∑ l, 2 * (B.g k * B.g l) ^ 2 / (B.ω k + B.ω l))) := fun s hs => by
  --> ⊢ s ∈ Filter.map (fun p => dot p.1 (wrap (p.2 + 1) (B.ker p.1)) (wrap (p.2 + 1) (B.ker p.1))) fine
  have : Continuous fun a => ∑ k, ∑ l, (2 + a ^ 2 * B.ω k * B.ω l / 2) * (B.g k * B.g l) ^ 2 / (B.ω k + B.ω l) := by fun_prop
  refine (B.eventually_small.and (nhdsWithin_le_nhds (this.tendsto' 0 _ (by simp) (eventually_mem_nhds_iff.2 hs)))).mono fun a ⟨ha, h⟩ =>
    (?_ : Tendsto (fun N => dot a (wrap (N + 1) (B.ker a)) (wrap _ (B.ker a))) atTop _) h
  --> a : ℝ
  --> x✝ : B.Small a ∧ (fun a => ∑ k, ∑ l, (2 + a ^ 2 * B.ω k * B.ω l / 2) * (B.g k * B.g l) ^ 2 / (B.ω k + B.ω l)) a ∈ {x | (fun x' => s ∈ 𝓝 x') x}
  --> ha : B.Small a
  --> h : (fun a => ∑ k, ∑ l, (2 + a ^ 2 * B.ω k * B.ω l / 2) * (B.g k * B.g l) ^ 2 / (B.ω k + B.ω l)) a ∈ {x | (fun x' => s ∈ 𝓝 x') x}
  --> ⊢ Tendsto (fun N => dot a (wrap (N + 1) (B.ker a)) (wrap (N + 1) (B.ker a))) atTop (𝓝 ((fun a => ∑ k, ∑ l, (2 + a ^ 2 * B.ω k * B.ω l / 2) * (B.g k * B.g l) ^ 2 / (B.ω k + B.ω l)) a))
  have t k := (tendsto_const_nhds (x := B.g k ^ 2)).div ((tendsto_pow_atTop_nhds_zero_of_lt_one (ha.ρ_pos k).le (ha.ρ_lt_one k)).const_sub 1) (by simp)
  --> t : ∀ (k : Fin K), Tendsto ((fun x => B.g k ^ 2) / fun x => 1 - B.ρ a k ^ x) atTop (𝓝 (B.g k ^ 2 / (1 - 0)))
  simp only [dot, ha.wrap_eq, sum_mul_sum, sum_comm (γ := ZMod _), mul_sum _ _ a]
  --> ⊢ Tendsto (fun N => ∑ x, ∑ x_1, ∑ i, a * (B.g x ^ 2 / (1 - B.ρ a x ^ (N + 1)) * mode (B.ρ a x) i * (B.g x_1 ^ 2 / (1 - B.ρ a x_1 ^ (N + 1)) * mode (B.ρ a x_1) i))) atTop (𝓝 (∑ k, …))
  refine tendsto_finsetSum _ fun k _ => tendsto_finsetSum _ fun l _ => .mono_right (((((t k).mul (t l)).const_mul a).mul
    (tendsto_sum_mode (ha.ρ_pos k) (ha.ρ_lt_one k) (ha.ρ_pos l) (ha.ρ_lt_one l))).comp (tendsto_add_atTop_nat 1) |>.congr fun N => ?_) (congrArg _ ?_).le
  --> k : Fin K;  x✝¹ : k ∈ univ;  l : Fin K;  x✝ : l ∈ univ;  N : ℕ
  --> ⊢ ((fun x => a * (((fun x => B.g k ^ 2) / fun x => 1 - B.ρ a k ^ x) x * ((fun x => B.g l ^ 2) / fun x => 1 - B.ρ a l ^ x) x) * ∑ n ∈ range x, (B.ρ a k ^ n + B.ρ a k ^ (x - n)) * (B.ρ a l ^ n + B.ρ a l ^ (x - n))) ∘ fun a => a + 1) N = ∑ i, a * (B.g k ^ 2 / (1 - B.ρ a k ^ (N + 1)) * mode (B.ρ a k) i * (B.g l ^ 2 / (1 - B.ρ a l ^ (N + 1)) * mode (B.ρ a l) i))
  · rw [Function.comp, ← Chain.sum_val, mul_sum]
    --> ⊢ ∑ i, a * (… (N + 1) * … (N + 1)) * ((B.ρ a k ^ i.val + B.ρ a k ^ (N + 1 - i.val)) * (B.ρ a l ^ i.val + B.ρ a l ^ (N + 1 - i.val))) = …
    exact sum_congr rfl fun _ _ => by simp only [mode, Pi.div_apply]; /-> x✝¹ : ZMod (N + 1);  x✝ : x✝¹ ∈ univ  ⊢ a * (B.g k ^ 2 / (1 - B.ρ a k ^ (N + 1)) * (B.g l ^ 2 / (1 - B.ρ a l ^ (N + 1)))) * ((B.ρ a k ^ x✝¹.val + B.ρ a k ^ (N + 1 - x✝¹.val)) * (B.ρ a l ^ x✝¹.val + B.ρ a l ^ (N + 1 - x✝¹.val))) = a * (B.g k ^ 2 / (1 - B.ρ a k ^ (N + 1)) * (B.ρ a k ^ x✝¹.val + B.ρ a k ^ (N + 1 - x✝¹.val)) * (B.g l ^ 2 / (1 - B.ρ a l ^ (N + 1)) * (B.ρ a l ^ x✝¹.val + B.ρ a l ^ (N + 1 - x✝¹.val)))) -/ ring
  --> k : Fin K;  x✝¹ : k ∈ univ;  l : Fin K;  x✝ : l ∈ univ
  --> ⊢ a * (B.g k ^ 2 / (1 - 0) * (B.g l ^ 2 / (1 - 0))) * ((1 - B.ρ a k * B.ρ a l)⁻¹ * (1 + B.ρ a k * B.ρ a l)) = …
  · have := ha.pos
    --> this : 0 < a
    have := B.ω_pos k
    --> this : 0 < B.ω k
    have := B.ω_pos l
    --> this : 0 < B.ω l
    rw [inv_mul_eq_div, ← mul_div_assoc, div_eq_iff (sub_pos.2 (mul_lt_one_of_nonneg_of_lt_one_left (ha.ρ_pos k).le (ha.ρ_lt_one k) (ha.ρ_lt_one l).le)).ne']
    --> ⊢ … * (1 + B.ρ a k * B.ρ a l) = … * (1 - B.ρ a k * B.ρ a l)
    simp only [Modes.ρ, rate, sub_zero]
    --> ⊢ a * (B.g k ^ 2 / 1 * (B.g l ^ 2 / 1)) * (1 + (1 - a * B.ω k / 2) / (1 + a * B.ω k / 2) * ((1 - a * B.ω l / 2) / (1 + a * B.ω l / 2))) = … * (1 - (1 - a * B.ω k / 2) / (1 + a * B.ω k / 2) * ((1 - a * B.ω l / 2) / (1 + a * B.ω l / 2)))
    field

theorem tendsto_dot_bare : Tendsto (fun p : ℝ × ℕ => dot p.1 (corr p.1 0 0) (B.circ p)) fine (𝓝 (2 * ∑ k, B.g k ^ 2 * (1 / (B.ω k + 2)))) := fun s hs => by
  --> ⊢ s ∈ Filter.map (fun p => dot p.1 (corr p.1 0 0) (B.circ p)) fine
  have : Continuous fun a => ∑ k, (2 + a ^ 2 * B.ω k) * (B.g k ^ 2 * (1 / (B.ω k + 2))) := by fun_prop
  refine (B.eventually_small.and (nhdsWithin_le_nhds (this.tendsto' 0 _ (by simp [mul_sum]) (eventually_mem_nhds_iff.2 hs)))).mono fun a ⟨ha, h⟩ =>
    (?_ : Tendsto (fun N => dot a (corr a 0 0) (wrap (N + 1) (B.ker a))) atTop _) h
  --> a : ℝ
  --> x✝ : B.Small a ∧ (fun a => ∑ k, (2 + a ^ 2 * B.ω k) * (B.g k ^ 2 * (1 / (B.ω k + 2)))) a ∈ {x | (fun x' => s ∈ 𝓝 x') x}
  --> ha : B.Small a
  --> h : (fun a => ∑ k, (2 + a ^ 2 * B.ω k) * (B.g k ^ 2 * (1 / (B.ω k + 2)))) a ∈ {x | (fun x' => s ∈ 𝓝 x') x}
  --> ⊢ Tendsto (fun N => dot a (corr a 0 0) (wrap (N + 1) (B.ker a))) atTop (𝓝 ((fun a => ∑ k, (2 + a ^ 2 * B.ω k) * (B.g k ^ 2 * (1 / (B.ω k + 2)))) a))
  obtain ⟨a0, r0, r1⟩ := ha.pos, rate_pos ha.1.le ha.2, rate_lt_one ha.1
  --> a0 : 0 < a;  r0 : 0 < rate a;  r1 : rate a < 1
  have t k := (tendsto_const_nhds (x := B.g k ^ 2)).div ((tendsto_pow_atTop_nhds_zero_of_lt_one (ha.ρ_pos k).le (ha.ρ_lt_one k)).const_sub 1) (by simp)
  --> t : ∀ (k : Fin K), Tendsto ((fun x => B.g k ^ 2) / fun x => 1 - B.ρ a k ^ x) atTop (𝓝 (B.g k ^ 2 / (1 - 0)))
  simp only [dot, ha.wrap_eq, corr_bare a0, sum_comm (γ := ZMod _), mul_sum]
  --> ⊢ Tendsto (fun N => ∑ x, ∑ i, a * (mode (rate a) i / (1 + rate a ^ (N + 1)) * (B.g x ^ 2 / (1 - B.ρ a x ^ (N + 1)) * mode (B.ρ a x) i))) atTop (𝓝 (∑ k, …))
  refine tendsto_finsetSum _ fun k _ => .mono_right (((((t k).div ((tendsto_pow_atTop_nhds_zero_of_lt_one r0.le r1).const_add 1) (by simp)).const_mul a).mul
    (tendsto_sum_mode r0 r1 (ha.ρ_pos k) (ha.ρ_lt_one k))).comp (tendsto_add_atTop_nat 1) |>.congr fun N => ?_) (congrArg _ ?_).le
  --> k : Fin K;  x✝ : k ∈ univ;  N : ℕ
  --> ⊢ ((fun x => a * (((fun x => B.g k ^ 2) / fun x => 1 - B.ρ a k ^ x) / fun x => 1 + rate a ^ x) x * ∑ n ∈ range x, (rate a ^ n + rate a ^ (x - n)) * (B.ρ a k ^ n + B.ρ a k ^ (x - n))) ∘ fun a => a + 1) N = ∑ i, a * (… * (B.g k ^ 2 / (1 - B.ρ a k ^ (N + 1)) * mode (B.ρ a k) i))
  · rw [Function.comp, ← Chain.sum_val, mul_sum]
    --> ⊢ ∑ i, a * … (N + 1) * ((rate a ^ i.val + rate a ^ (N + 1 - i.val)) * (B.ρ a k ^ i.val + B.ρ a k ^ (N + 1 - i.val))) = …
    exact sum_congr rfl fun _ _ => by simp only [mode, Pi.div_apply]; /-> x✝¹ : ZMod (N + 1);  x✝ : x✝¹ ∈ univ  ⊢ a * (B.g k ^ 2 / (1 - B.ρ a k ^ (N + 1)) / (1 + rate a ^ (N + 1))) * ((rate a ^ x✝¹.val + rate a ^ (N + 1 - x✝¹.val)) * (B.ρ a k ^ x✝¹.val + B.ρ a k ^ (N + 1 - x✝¹.val))) = a * ((rate a ^ x✝¹.val + rate a ^ (N + 1 - x✝¹.val)) / (1 + rate a ^ (N + 1)) * (B.g k ^ 2 / (1 - B.ρ a k ^ (N + 1)) * (B.ρ a k ^ x✝¹.val + B.ρ a k ^ (N + 1 - x✝¹.val)))) -/ ring
  --> k : Fin K;  x✝ : k ∈ univ
  --> ⊢ a * (B.g k ^ 2 / (1 - 0) / (1 + 0)) * ((1 - rate a * B.ρ a k)⁻¹ * (1 + rate a * B.ρ a k)) = …
  · have := B.ω_pos k
    --> this : 0 < B.ω k
    rw [inv_mul_eq_div, ← mul_div_assoc, div_eq_iff (sub_pos.2 (mul_lt_one_of_nonneg_of_lt_one_left r0.le r1 (ha.ρ_lt_one k).le)).ne']
    --> ⊢ a * (B.g k ^ 2 / (1 - 0) / (1 + 0)) * (1 + rate a * B.ρ a k) = … * (1 - rate a * B.ρ a k)
    simp only [Modes.ρ, rate, sub_zero, add_zero]
    --> ⊢ a * (B.g k ^ 2 / 1 / 1) * (1 + (1 - a) / (1 + a) * ((1 - a * B.ω k / 2) / (1 + a * B.ω k / 2))) = … * (1 - (1 - a) / (1 + a) * ((1 - a * B.ω k / 2) / (1 + a * B.ω k / 2)))
    field

end QSK.Boson
end

section -- Chain.Apriori
/-! A priori bounds for any ferromagnetic kernel: flip rate, lower envelope, and the dependence of `χ(0)` on `D`. -/

namespace QSK.Ising

open Problem Ginibre

variable {ι : Type*} [Fintype ι] [DecidableEq ι] {w : (ι → Bool) → ℝ} {J : ι → ι → ℝ} {h : ι → ℝ}

/-- FKG, given the spin at `i`. -/
theorem IsFerro.cov_mul_cov_le (hw : IsFerro w J h) (hh : ∀ i, 0 ≤ h i) (i j k : ι) :
    cov w (spin i) (spin j) * cov w (spin i) (spin k) ≤ (1 - avg w (spin i) ^ 2) * cov w (spin j) (spin k) := by
  have h0 : Pos good2 (both 1 i) := ((pos_tvar i).add (((pos_tvar i).pow 2).mul (.const one_half_pos.le))).congr fun x => by
    --> x : ι → Bool × Bool  ⊢ tvar i x + tvar i x ^ 2 * (1 / 2) = both 1 i x
    rw [both, tvar_eq]
    --> ⊢ spin i (rep1 x) + spin i (rep2 x) + (spin i (rep1 x) + spin i (rep2 x)) ^ 2 * (1 / 2) = (1 + spin i (rep1 x)) * (1 + spin i (rep2 x))
    linarith [spin_mul_self i (rep1 x), spin_mul_self i (rep2 x)]
  have e := two_replicas hw hw (fun _ _ => le_rfl) (fun i => (abs_of_nonneg (hh i)).le)
    (h0.mul ((pos_dvar j).mul (pos_dvar k)))
  --> e : 0 ≤ avg (pair w w) fun x => both 1 i x * (dvar j x * dvar k x)
  simp only [avg_both, dvar_sym w] at e
  simp only [mul_sub, sym_mul, one_mul, mul_one, avg_add, avg_sub, avg_sym, ← mul_assoc, avg_dev, avg_dev2, avg_dev3,
    hw.weight.avg_const] at e
  have h1 := abs_lt.1 (abs_avg_spin_lt hw.pos i)
  --> h1 : -1 < avg w (spin i) ∧ avg w (spin i) < 1
  refine le_of_mul_le_mul_left ?_ (sub_pos.2 h1.1)
  --> ⊢ (avg w (spin i) - -1) * (cov w (spin i) (spin j) * cov w (spin i) (spin k)) ≤ (avg w (spin i) - -1) * ((1 - avg w (spin i) ^ 2) * cov w (spin j) (spin k))
  linarith [mul_nonneg (sub_pos.2 h1.2).le e, hw.cov3_le hh i j k]

/-- FKG, after dividing the weight by `hop a (σ i) (σ j)`. -/
theorem IsFerro.cut_bond (hw : IsFerro w J h) {i j : ι} {a : ℝ} (ha : 0 < a) (hJ : 0 ≤ J i j + Real.log a) :
    0 ≤ cov (fun σ => w σ * (1 + a - (1 - a) * (spin i σ * spin j σ))) (spin i) (spin j) := by
  obtain ⟨⟨c, hc, e⟩, h1⟩ := hw.tilt (fun k l => if l = j then if k = i then 1 else 0 else 0) 0 (Real.log a) fun k l => by
    --> k l : ι  ⊢ 0 ≤ J k l + Real.log a * if l = j then if k = i then 1 else 0 else 0
    split_ifs <;> simp [*, hw.nonneg]
  --> h1 : ∀ (i_1 j_1 : ι), 0 ≤ J i_1 j_1 + Real.log a * if j_1 = j then if i_1 = i then 1 else 0 else 0
  --> c : ℝ;  hc : c > 0
  --> e : ∀ (σ : ι → Bool), w σ * Real.exp (Real.log a * ham (fun k l => if l = j then if k = i then 1 else 0 else 0) 0 fun x => spin x σ) = c * isingWeight (fun i_1 j_1 => J i_1 j_1 + Real.log a * if j_1 = j then if i_1 = i then 1 else 0 else 0) (fun i => h i + Real.log a * 0 i) σ
  refine IsFerro.fkg (h := (h · + Real.log a * 0))
    ⟨⟨2 * Real.exp (Real.log a * 2⁻¹) * c, by positivity, fun σ => ?_⟩, h1⟩ (monotone_spin i) (monotone_spin j)
  --> σ : ι → Bool
  --> ⊢ … = 2 * Real.exp (Real.log a * 2⁻¹) * c * isingWeight (fun i_1 j_1 => J i_1 j_1 + Real.log a * if j_1 = j then if i_1 = i then 1 else 0 else 0) (fun x => h x + Real.log a * 0) σ
  simp only [Pi.zero_apply] at e
  --> e : ∀ (σ : ι → Bool), … = c * isingWeight … (fun i => h i + Real.log a * 0) σ
  rw [mul_assoc _ c, ← e, mul_left_comm _ (w σ), mul_assoc 2, ← Real.exp_add, ← mul_add]
  --> ⊢ … = w σ * (2 * Real.exp (Real.log a * (2⁻¹ + ham (fun k l => if l = j then if k = i then 1 else 0 else 0) 0 fun x => spin x σ)))
  congr 1
  --> ⊢ 1 + a - (1 - a) * (spin i σ * spin j σ) = 2 * …
  simp only [ham, ite_mul, zero_mul, Finset.sum_ite_eq', Finset.mem_univ, if_true, spin]
  --> ⊢ 1 + a - (1 - a) * (sign (σ i) * sign (σ j)) = 2 * Real.exp (Real.log a * (2⁻¹ + (1 * sign (σ i) * sign (σ j) / 2 + ∑ i, 0 i * sign (σ i))))
  cases σ i <;> cases σ j <;> norm_num [sign, Real.exp_log ha] <;> ring

end QSK.Ising

namespace QSK.Chain

open Problem Ising

variable {N : ℕ} [NeZero N] {a h h' y : ℝ} {D D' δ : ZMod N → ℝ}

theorem corr_zero_le_one (ha : 0 < a) (D : ZMod N → ℝ) (h : ℝ) : corr a D h 0 ≤ 1 :=
  (corr_zero ha D h).trans_le (sub_le_self _ (sq_nonneg _))

theorem Ferro.corr_mul_le (hD : Ferro a D) (h : ℝ) (τ τ' : ZMod N) :
    corr a D h τ * corr a D h τ' ≤ corr a D h 0 * corr a D h (τ + τ') := by
  have := (hD.isFerro |h|).cov_mul_cov_le (fun _ => mul_nonneg hD.pos.le (abs_nonneg h)) τ 0 (τ + τ')
  --> this : cov (siteWeight a D |h|) (spin τ) (spin 0) * cov (siteWeight a D |h|) (spin τ) (spin (τ + τ')) ≤ (1 - avg (siteWeight a D |h|) (spin τ) ^ 2) * cov (siteWeight a D |h|) (spin 0) (spin (τ + τ'))
  simpa only [cov_spin, avg_spin, ← corr_zero hD.pos, even_abs (corr_neg a D), zero_sub, corr_even, sub_zero,
    add_sub_cancel_left] using this

/-- The flip rate is at most `√(1 - m²)`. -/
theorem Ferro.flip (hD : Ferro a D) (h : ℝ) :
    corr a D h 0 * (corr a D h 0 - corr a D h 1) ^ 2 ≤ (a * (corr a D h 0 + corr a D h 1)) ^ 2 := by
  have ha := hD.pos
  --> ha : 0 < a
  have hw := weight_site ha D h
  --> hw : Weight (siteWeight a D h)
  have e := (hD.isFerro h).cut_bond (i := 0) (j := 1) ha (by simpa [coupling] using mul_nonneg (sq_nonneg a) (hD.nonneg _))
  --> e : 0 ≤ cov (fun σ => siteWeight a D h σ * (1 + a - (1 - a) * (spin 0 σ * spin 1 σ))) (spin 0) (spin 1)
  have h0 := hw.avg_pos (f := fun σ => 1 + a - (1 - a) * (spin 0 σ * spin 1 σ)) fun σ => by
    --> σ : ZMod N → Bool  ⊢ 0 < 1 + a - (1 - a) * (spin 0 σ * spin 1 σ)
    unfold spin
    --> ⊢ 0 < 1 + a - (1 - a) * (sign (σ 0) * sign (σ 1))
    cases σ 0 <;> cases σ 1 <;> norm_num [sign] <;> linarith
  --> h0 : 0 < avg (siteWeight a D h) fun σ => 1 + a - (1 - a) * (spin 0 σ * spin 1 σ)
  simp only [cov_eq, hw.avg_tilt] at e
  rw [sub_nonneg, ← mul_div_assoc, div_le_div_iff_of_pos_right h0, div_mul_eq_mul_div, div_le_iff₀ h0] at e
  --> e : ((avg (siteWeight a D h) fun x => (1 + a - (1 - a) * (spin 0 x * spin 1 x)) * spin 0 x) * avg (siteWeight a D h) fun x => (1 + a - (1 - a) * (spin 0 x * spin 1 x)) * spin 1 x) ≤ (avg (siteWeight a D h) fun x => (1 + a - (1 - a) * (spin 0 x * spin 1 x)) * (spin 0 x * spin 1 x)) * avg (siteWeight a D h) fun σ => 1 + a - (1 - a) * (spin 0 σ * spin 1 σ)
  have r (σ : ZMod N → Bool) : let p := spin 0 σ * spin 1 σ; p * spin 0 σ = spin 1 σ ∧ p * spin 1 σ = spin 0 σ ∧ p * p = 1 := by
    unfold spin
    --> ⊢ let p := sign (σ 0) * sign (σ 1); p * sign (σ 0) = sign (σ 1) ∧ p * sign (σ 1) = sign (σ 0) ∧ p * p = 1
    cases σ 0 <;> cases σ 1 <;> simp [sign]
  simp only [sub_mul (1 + a), mul_assoc (1 - a), r, avg_sub, avg_const_mul (c := 1 + a), avg_const_mul (c := 1 - a),
    hw.avg_const, avg_spin, avg_spin_mul, sub_zero] at e
  --> e : ((1 + a) * mag a D h - (1 - a) * mag a D h) * ((1 + a) * mag a D h - (1 - a) * mag a D h) ≤ ((1 + a) * (corr a D h 1 + mag a D h ^ 2) - (1 - a) * 1) * (1 + a - (1 - a) * (corr a D h 1 + mag a D h ^ 2))
  have := mul_le_mul_of_nonneg_left e (hD.corr_nonneg h 0)
  --> this : corr a D h 0 * (((1 + a) * mag a D h - (1 - a) * mag a D h) * ((1 + a) * mag a D h - (1 - a) * mag a D h)) ≤ corr a D h 0 * (((1 + a) * (corr a D h 1 + mag a D h ^ 2) - (1 - a) * 1) * (1 + a - (1 - a) * (corr a D h 1 + mag a D h ^ 2)))
  have h1 := sq_nonneg (a * mag a D h * (corr a D h 0 - corr a D h 1))
  --> h1 : 0 ≤ (a * mag a D h * (corr a D h 0 - corr a D h 1)) ^ 2
  rw [corr_zero ha] at this h1 ⊢
  --> this : (1 - mag a D h ^ 2) * … ≤ (1 - mag a D h ^ 2) * …
  --> h1 : 0 ≤ (a * mag a D h * (1 - mag a D h ^ 2 - corr a D h 1)) ^ 2
  --> ⊢ (1 - mag a D h ^ 2) * (1 - mag a D h ^ 2 - corr a D h 1) ^ 2 ≤ (a * (1 - mag a D h ^ 2 + corr a D h 1)) ^ 2
  linarith

theorem Ferro.flip_sq_le (hD : Ferro a D) (h : ℝ) : (corr a D h 0 - corr a D h 1) ^ 2 ≤ (2 * a) ^ 2 * corr a D h 0 := by
  have := hD.pos
  --> this : 0 < a
  have h0 := corr_zero_pos this D h
  --> h0 : 0 < corr a D h 0
  have := hD.corr_nonneg h 1
  --> this : 0 ≤ corr a D h 1
  refine le_of_mul_le_mul_left ((hD.flip h).trans ?_) h0
  --> ⊢ (a * (corr a D h 0 + corr a D h 1)) ^ 2 ≤ corr a D h 0 * ((2 * a) ^ 2 * corr a D h 0)
  grw [corr_le_corr_zero hD.pos D h 1]
  --> ⊢ (a * (corr a D h 0 + corr a D h 0)) ^ 2 ≤ corr a D h 0 * ((2 * a) ^ 2 * corr a D h 0)
  linarith

theorem Ferro.corr_one_ge (hD : Ferro a D) (hy : y ^ 2 ≤ corr a D h 0) : (y - a) * corr a D h 0 ≤ (y + a) * corr a D h 1 := by
  have := le_of_sq_le_sq ((mul_pow ..).trans_le ((mul_le_mul_of_nonneg_right hy (sq_nonneg _)).trans (hD.flip h)))
    (mul_nonneg hD.pos.le (add_nonneg (hD.corr_nonneg h 0) (hD.corr_nonneg h 1)))
  --> this : y * (corr a D h 0 - corr a D h 1) ≤ a * (corr a D h 0 + corr a D h 1)
  linarith

/-- `G` decays at a rate of at most `2 / √(1 - m²)`. -/
theorem Ferro.corr_add_ge (hD : Ferro a D) (h0 : 0 < y) (hy : (y + a) ^ 2 ≤ corr a D h 0) (τ : ZMod N) (n : ℕ) :
    corr a D h τ * Real.exp (-(2 * (a * n) / y)) ≤ corr a D h (τ + n) := by
  have h1 : corr a D h 0 * Real.exp (-(2 * a / y)) ≤ corr a D h 1 := by
    have := hD.corr_nonneg h 1
    --> this : 0 ≤ corr a D h 1
    grw [Real.exp_neg, mul_inv_le_iff₀ (Real.exp_pos _), ← Real.add_one_le_exp]
    --> ⊢ corr a D h 0 ≤ corr a D h 1 * (2 * a / y + 1)
    field_simp
    --> ⊢ corr a D h 0 * y ≤ corr a D h 1 * (2 * a + y)
    linarith [hD.corr_one_ge hy]
  induction n with
  --> ⊢ corr a D h τ * Real.exp (-(2 * (a * ↑0) / y)) ≤ corr a D h (τ + ↑0)
  | zero => simp
  | succ n ih =>
    --> ih : corr a D h τ * Real.exp (-(2 * (a * ↑n) / y)) ≤ corr a D h (τ + ↑n)
    --> ⊢ corr a D h τ * Real.exp (-(2 * (a * ↑(n + 1)) / y)) ≤ corr a D h (τ + ↑(n + 1))
    push_cast
    --> ⊢ corr a D h τ * Real.exp (-(2 * (a * (↑n + 1)) / y)) ≤ corr a D h (τ + (↑n + 1))
    refine le_of_mul_le_mul_left (le_trans ?_ (add_assoc τ n 1 ▸ hD.corr_mul_le h (τ + n) 1)) (corr_zero_pos hD.pos D h)
    --> ⊢ corr a D h 0 * (corr a D h τ * Real.exp (-(2 * (a * (↑n + 1)) / y))) ≤ corr a D h (τ + ↑n) * corr a D h 1
    have := hD.corr_nonneg h 0
    --> this : 0 ≤ corr a D h 0
    grw [← h1, ← ih, mul_add_one, mul_add, add_div, neg_add, Real.exp_add]
    --> ⊢ corr a D h 0 * (corr a D h τ * (Real.exp (-(2 * (a * ↑n) / y)) * Real.exp (-(2 * a / y)))) ≤ corr a D h τ * Real.exp (-(2 * (a * ↑n) / y)) * (corr a D h 0 * Real.exp (-(2 * a / y)))
    · linarith
    --> ⊢ 0 ≤ corr a D h (τ + ↑n)
    · exact hD.corr_nonneg ..

/-- `G ≥ G_F`. -/
theorem Ferro.corr_ge (hD : Ferro a D) (h0 : 0 < y) (hy : (y + a) ^ 2 ≤ corr a D h 0) (τ : ZMod N) :
    corr a D h 0 * Real.exp (-(2 * (a * cdist τ) / y)) ≤ corr a D h τ := by
  simpa only [zero_add, apply_cdist (corr_even a D h)] using hD.corr_add_ge h0 hy 0 (cdist τ)

/-- The tangents to `G_F`, as a convex function of `1 - m²`. -/
theorem Ferro.corr_ge_tangent (hD : Ferro a D) (h : ℝ) (h0 : 0 < y) (τ : ZMod N) :
    (y ^ 2 + (1 + a * cdist τ / y) * (corr a D h 0 - (y ^ 2 + 2 * a))) * Real.exp (-(2 * (a * cdist τ) / y)) ≤
      corr a D h τ := by
  have ha := hD.pos
  --> ha : 0 < a
  have h1 {Y} (h1 h2) := hD.corr_ge (y := Y) (h := h) h1 h2 τ
  --> h1 : ∀ {Y : ℝ}, 0 < Y → (Y + a) ^ 2 ≤ corr a D h 0 → corr a D h 0 * Real.exp (-(2 * (a * ↑(cdist τ)) / Y)) ≤ corr a D h τ
  have ht : 0 ≤ a * cdist τ := by positivity
  generalize a * cdist τ = t at *
  --> t : ℝ
  --> h1 : ∀ {Y : ℝ}, 0 < Y → (Y + a) ^ 2 ≤ corr a D h 0 → corr a D h 0 * Real.exp (-(2 * t / Y)) ≤ corr a D h τ
  --> ht : 0 ≤ t
  --> ⊢ (y ^ 2 + (1 + t / y) * (corr a D h 0 - (y ^ 2 + 2 * a))) * Real.exp (-(2 * t / y)) ≤ corr a D h τ
  rcases le_or_gt (corr a D h 0) (2 * a) with h2 | h2
  --> h2 : corr a D h 0 ≤ 2 * a
  · refine (mul_nonpos_of_nonpos_of_nonneg ?_ (Real.exp_nonneg _)).trans (hD.corr_nonneg h τ)
    --> ⊢ y ^ 2 + (1 + t / y) * (corr a D h 0 - (y ^ 2 + 2 * a)) ≤ 0
    grw [h2]
    --> ⊢ y ^ 2 + (1 + t / y) * (2 * a - (y ^ 2 + 2 * a)) ≤ 0
    linarith [show 0 ≤ t / y * y ^ 2 by positivity]
  --> h2 : 2 * a < corr a D h 0
  obtain ⟨Y, hY, e⟩ : ∃ Y > 0, corr a D h 0 = Y ^ 2 + 2 * a :=
    ⟨_, Real.sqrt_pos.2 (sub_pos.2 h2), by rw [Real.sq_sqrt (sub_pos.2 h2).le, sub_add_cancel]⟩
  have h3 := corr_zero_le_one ha D h
  --> h3 : corr a D h 0 ≤ 1
  have h4 : 0 ≤ 2 - 2 * Y - a := by linarith [sq_nonneg (Y - 1)]
  grw [← h1 hY (by linarith [mul_nonneg ha.le h4]), ← sub_add_cancel (-(2 * t / Y)) (-(2 * t / y)), Real.exp_add, ← mul_assoc]
  --> ⊢ … ≤ corr a D h 0 * Real.exp (-(2 * t / Y) - -(2 * t / y)) * Real.exp (-(2 * t / y))
  refine mul_le_mul_of_nonneg_right ?_ (Real.exp_nonneg _)
  --> ⊢ y ^ 2 + (1 + t / y) * (corr a D h 0 - (y ^ 2 + 2 * a)) ≤ corr a D h 0 * Real.exp (-(2 * t / Y) - -(2 * t / y))
  grw [e, add_sub_add_right_eq_sub, ← ha, mul_zero, add_zero, ← Real.add_one_le_exp]
  --> ⊢ y ^ 2 + (1 + t / y) * (Y ^ 2 - y ^ 2) ≤ Y ^ 2 * (-(2 * t / Y) - -(2 * t / y) + 1)
  field_simp
  --> ⊢ y ^ 3 + (y + t) * (Y ^ 2 - y ^ 2) ≤ Y * (t * 2 * (-y - -Y) + y * Y)
  linarith [mul_nonneg ht (sq_nonneg (Y - y))]

theorem Ferro.avg_corr_ge (hD : Ferro a D) {ι : Type*} [Fintype ι] {μ h : ι → ℝ} (hμ : Weight μ) (h0 : 0 < y)
    (hy : y ^ 2 + 2 * a ≤ avg μ fun j => corr a D (h j) 0) (τ : ZMod N) :
    y ^ 2 * Real.exp (-(2 * (a * cdist τ) / y)) ≤ avg μ fun j => corr a D (h j) τ := by
  have ha := hD.pos
  --> ha : 0 < a
  refine le_trans ?_ (hμ.avg_mono fun j => hD.corr_ge_tangent (h j) h0 τ)
  --> ⊢ … ≤ avg μ fun j => (y ^ 2 + (1 + a * ↑(cdist τ) / y) * (corr a D (h j) 0 - (y ^ 2 + 2 * a))) * Real.exp (-(2 * (a * ↑(cdist τ)) / y))
  grw [avg_mul_const, avg_add, avg_const_mul, avg_sub, hμ.avg_const, hμ.avg_const, ← hy]
  --> ⊢ … ≤ (y ^ 2 + (1 + a * ↑(cdist τ) / y) * (y ^ 2 + 2 * a - (y ^ 2 + 2 * a))) * …
  simp

/-- `G / (1 - m²)` is unimodal. -/
theorem Ferro.corr_div_anti (hD : Ferro a D) (hh : |h| ≤ |h'|) (τ : ZMod N) :
    corr a D h' τ / corr a D h' 0 ≤ corr a D h τ / corr a D h 0 := by
  have ha := hD.pos
  --> ha : 0 < a
  have hd h := (hasDerivAt_corr ha D h τ).fun_div (((hasDerivAt_mag ha D h).fun_pow 2).const_sub 1)
    (corr_zero ha D h ▸ corr_zero_pos ha D h).ne'
  --> hd : ∀ (h : ℝ), HasDerivAt (fun y => corr a D y τ / (1 - mag a D y ^ 2)) ((dcorr a D h τ * (1 - mag a D h ^ 2) - corr a D h τ * -(↑2 * mag a D h ^ (2 - 1) * susc a D h)) / (1 - mag a D h ^ 2) ^ 2) h
  have := antitoneOn_of_hasDerivWithinAt_nonpos (convex_Ici 0) (HasDerivAt.continuousOn fun h _ => hd h)
    (fun h _ => (hd h).hasDerivWithinAt) (fun h hh => div_nonpos_of_nonpos_of_nonneg
      (by push_cast; linarith [hD.dcorr_le (interior_subset hh) τ]) (sq_nonneg _)) (abs_nonneg h) (abs_nonneg h') hh
  --> this : (fun y => corr a D y τ / (1 - mag a D y ^ 2)) |h'| ≤ (fun y => corr a D y τ / (1 - mag a D y ^ 2)) |h|
  simpa only [← corr_zero ha, even_abs (corr_neg a D)] using this

theorem Ferro.corr_le_mul (hD : Ferro a D) (h : ℝ) (τ : ZMod N) : corr a D h τ ≤ corr a D h 0 * corr a D 0 τ := by
  simpa [corr_zero hD.pos D 0, mag_zero, div_le_iff₀' (corr_zero_pos hD.pos D h)] using
    hD.corr_div_anti (h := 0) (h' := h) (by simp) τ

theorem Ferro.susc_le_mul (hD : Ferro a D) (h : ℝ) : susc a D h ≤ corr a D h 0 * susc a D 0 :=
  (mass_mono hD.pos.le (hD.corr_le_mul h)).trans_eq (by rw [mass, ← Finset.mul_sum, mul_left_comm, susc])

/-- C3 at the middle point. -/
theorem Ferro.dcorr_le_max (hD : Ferro a D) (hh : 0 ≤ h) (τ : ZMod N) :
    let G := corr a D h
    G 0 * dcorr a D h τ ≤ -(2 * mag a D h * mass a fun s => max (G τ * G s) (max (G τ * G (s - τ)) (G s * G (τ - s)))) := by
  have h1 := (hD.isFerro h).cov3_le fun _ => mul_nonneg hD.pos.le hh
  --> h1 : ∀ (i j k : ZMod N), (1 - avg (siteWeight a D h) (spin i) ^ 2) * cov3 (siteWeight a D h) (spin i) (spin j) (spin k) ≤ -(2 * avg (siteWeight a D h) (spin i) * cov (siteWeight a D h) (spin i) (spin j) * cov (siteWeight a D h) (spin i) (spin k))
  simp only [avg_spin, cov_spin, ← corr_zero hD.pos, mul_assoc (2 * mag a D h)] at h1
  --> h1 : ∀ (i j k : ZMod N), corr a D h 0 * … ≤ -(2 * mag a D h * (corr a D h (j - i) * corr a D h (k - i)))
  intro G
  --> G : ZMod N → ℝ
  --> ⊢ G 0 * dcorr a D h τ ≤ -(2 * mag a D h * mass a fun s => max (G τ * G s) (max (G τ * G (s - τ)) (G s * G (τ - s))))
  rw [mass, mul_left_comm, ← mul_neg, Finset.mul_sum, ← Finset.sum_neg_distrib, dcorr, mul_left_comm, Finset.mul_sum]
  --> ⊢ a * ∑ i, G 0 * cov3 (siteWeight a D h) (spin 0) (spin τ) (spin i) ≤ a * ∑ x, -(2 * mag a D h * max (G τ * G x) (max (G τ * G (x - τ)) (G x * G (τ - x))))
  refine mass_mono hD.pos.le fun s => ?_
  --> s : ZMod N
  --> ⊢ G 0 * cov3 (siteWeight a D h) (spin 0) (spin τ) (spin s) ≤ -(2 * mag a D h * max (G τ * G s) (max (G τ * G (s - τ)) (G s * G (τ - s))))
  have r {x y} := @max_rec' ℝ _ x y fun x => G 0 * cov3 (siteWeight a D h) (spin 0) (spin τ) (spin s) ≤ -(2 * mag a D h * x)
  --> r : ∀ {x y : ℝ}, G 0 * cov3 (siteWeight a D h) (spin 0) (spin τ) (spin s) ≤ -(2 * mag a D h * x) → G 0 * cov3 (siteWeight a D h) (spin 0) (spin τ) (spin s) ≤ -(2 * mag a D h * y) → G 0 * cov3 (siteWeight a D h) (spin 0) (spin τ) (spin s) ≤ -(2 * mag a D h * max x y)
  refine r (by simpa using h1 0 τ s) (r ?_ ?_)
  --> ⊢ G 0 * cov3 (siteWeight a D h) (spin 0) (spin τ) (spin s) ≤ -(2 * mag a D h * (G τ * G (s - τ)))
  · rw [cov3_comm12]
    --> ⊢ G 0 * cov3 (siteWeight a D h) (spin τ) (spin 0) (spin s) ≤ -(2 * mag a D h * (G τ * G (s - τ)))
    simpa [corr_even] using h1 τ 0 s
  --> ⊢ G 0 * cov3 (siteWeight a D h) (spin 0) (spin τ) (spin s) ≤ -(2 * mag a D h * (G s * G (τ - s)))
  · rw [cov3_comm23, cov3_comm12]
    --> ⊢ G 0 * cov3 (siteWeight a D h) (spin s) (spin 0) (spin τ) ≤ -(2 * mag a D h * (G s * G (τ - s)))
    simpa [corr_even] using h1 s 0 τ

/-- Lebowitz: `∂V''(0)/∂D ≥ G`. -/
theorem Ferro.mass_lin_le (hD : Ferro a D) (τ : ZMod N) : mass a (lin a D 0 τ) ≤ susc a D 0 ^ 2 * (1 - corr a D 0 τ) := by
  have := hD.dot_lin_le (fun _ => zero_le_one) τ
  --> this : (dot a (fun x => 1) fun x => lin a D 0 x τ) ≤ a ^ 2 * ∑ x, ∑ y, corr a D 0 x * corr a D 0 y * ((1 + 1) / 2 - 1 * corr a D 0 τ)
  simp only [dot_one, lin_symm a D 0 _ τ, ← Finset.sum_mul, ← Finset.mul_sum] at this
  --> this : (mass a fun x => lin a D 0 τ x) ≤ a ^ 2 * (((∑ i, corr a D 0 i) * ∑ i, corr a D 0 i) * ((1 + 1) / 2 - 1 * corr a D 0 τ))
  rw [susc]
  --> ⊢ mass a (lin a D 0 τ) ≤ (a * ∑ τ, corr a D 0 τ) ^ 2 * (1 - corr a D 0 τ)
  linarith

/-- `1/χ_{D'} ≥ 1/χ_D(0) - ⟨1 - G_D, (D' - D)₊⟩`. -/
theorem Ferro.inv_susc_le_dot (hD : Ferro a D) (hD' : Ferro a D') (h0 : 0 ≤ δ) (hδ : D' ≤ D + δ) (h : ℝ) :
    (susc a D 0)⁻¹ ≤ (susc a D' h)⁻¹ + dot a δ (1 - corr a D 0 ·) := by
  have ha := hD.pos
  --> ha : 0 < a
  have h1 {s : ℝ} (hs : 0 ≤ s) : D ≤ D + s • δ := le_add_of_nonneg_right (smul_nonneg hs h0)
  have := riccati (c := dot a δ (1 - corr a D 0 ·)) (fun s hs => (hD.mono (h1 hs)).susc_pos 0) fun s hs => by
    --> s : ℝ;  hs : s ∈ Set.Icc 0 1
    --> ⊢ ∃ d, HasDerivAt (fun s => susc a (D + s • δ) 0) d s ∧ d ≤ susc a (D + s • δ) 0 * susc a (D + s • δ) 0 * dot a δ fun x => 1 - corr a D 0 x
    refine ⟨_, (HasDerivAt.fun_sum fun τ _ => curve_corr (Ds := (D + · • δ)) ha
      (fun τ => (hasDerivAt_mul_const (δ τ)).const_add _) (hasDerivAt_const s 0) τ).const_mul a, ?_⟩
    --> ⊢ a * ∑ i, ((0 + mass a δ * mag a (D + s • δ) 0) * dcorr a (D + s • δ) 0 i + dot a (lin a (D + s • δ) 0 i) δ) ≤ …
    refine le_trans (le_of_eq ?_) ((dot_mono ha.le h0 fun τ => ((hD.mono (h1 hs.1)).mass_lin_le τ).trans <|
      mul_le_mul_of_nonneg_left (sub_le_sub_left (hD.corr_mono (h1 hs.1) τ) 1) (sq_nonneg _)).trans_eq ?_)
    --> ⊢ … = dot a δ fun τ => mass a (lin a (D + s • δ) 0 τ)
    · simp only [mag_zero, mul_zero, zero_add, zero_mul, dot, mass, Finset.mul_sum]
      --> ⊢ ∑ x, ∑ i, a * (a * (lin a (D + s • δ) 0 x i * δ i)) = ∑ x, ∑ i, a * (δ x * (a * lin a (D + s • δ) 0 x i))
      exact Finset.sum_comm.trans (Finset.sum_congr rfl fun _ _ => Finset.sum_congr rfl fun _ _ => by rw [lin_symm]; /-> x✝³ : ZMod N;  x✝² : x✝³ ∈ Finset.univ;  x✝¹ : ZMod N;  x✝ : x✝¹ ∈ Finset.univ  ⊢ a * (a * (lin a (D + s • δ) 0 x✝³ x✝¹ * δ x✝³)) = a * (δ x✝³ * (a * lin a (D + s • δ) 0 x✝³ x✝¹)) -/ ring)
    --> ⊢ (dot a δ fun τ => susc a (D + s • δ) 0 ^ 2 * (1 - corr a D 0 τ)) = …
    · simp only [dot, mul_left_comm (δ _), ← Finset.mul_sum]
      --> ⊢ a * (susc a (D + s • δ) 0 ^ 2 * ∑ i, δ i * (1 - corr a D 0 i)) = … * (a * ∑ x, δ x * (1 - corr a D 0 x))
      ring
  --> this : susc a (D + 1 • δ) 0 * (1 - susc a (D + 0 • δ) 0 * dot a δ fun x => 1 - corr a D 0 x) ≤ susc a (D + 0 • δ) 0
  simp only [one_smul, zero_smul, add_zero] at this
  --> this : susc a (D + δ) 0 * (1 - susc a D 0 * dot a δ fun x => 1 - corr a D 0 x) ≤ susc a D 0
  have h2 : susc a D' h ≤ susc a (D + δ) 0 := (hD'.susc_le h).trans (mass_mono ha.le (hD'.corr_mono hδ))
  have h3 := hD'.susc_pos h
  --> h3 : 0 < susc a D' h
  have h4 := h3.trans_le h2
  --> h4 : 0 < susc a (D + δ) 0
  have h5 := hD.susc_pos 0
  --> h5 : 0 < susc a D 0
  grw [h2]
  --> ⊢ (susc a D 0)⁻¹ ≤ (susc a (D + δ) 0)⁻¹ + dot a δ fun x => 1 - corr a D 0 x
  field_simp
  --> ⊢ susc a (D + δ) 0 ≤ susc a D 0 * (1 + susc a (D + δ) 0 * dot a δ fun x => 1 - corr a D 0 x)
  linarith

theorem Ferro.inv_susc_le (hD : Ferro a D) (hD' : Ferro a D') (h0 : 0 ≤ δ) (hδ : D' ≤ D + δ) (h : ℝ) :
    (susc a D 0)⁻¹ ≤ (susc a D' h)⁻¹ + mass a δ :=
  (hD.inv_susc_le_dot hD' h0 hδ h).trans <| add_le_add_right
    (mass_mono hD.pos.le fun τ => mul_le_of_le_one_right (h0 τ) (sub_le_self _ (hD.corr_nonneg 0 τ))) _

end QSK.Chain
end

section -- Cheap.Basic
/-! Special cases of Mathlib results whose general proofs need a lot of theory, all of which the checker would replay. -/

namespace QSK

open MeasureTheory Set Filter Topology

theorem measurable_of_hasDerivAt {f f' : ℝ → ℝ} (d : ∀ x, HasDerivAt f (f' x) x) : Measurable f' :=
  have := continuous_iff_continuousAt.2 fun x => (d x).continuousAt
  measurable_of_tendsto_metrizable' (𝓝[≠] 0) (f := fun t x => t⁻¹ * (f (x + t) - f x)) (fun _ => by fun_prop)
    (tendsto_pi_nhds.2 fun x => (d x).tendsto_slope_zero)

instance volume_negInvariant : (volume : Measure ℝ).IsNegInvariant :=
  ⟨by simpa [-Measure.map_neg_eq_self, Measure.neg_def] using Real.map_volume_mul_left (a := -1) (by simp)⟩

theorem integral_image_Icc {f f' g k : ℝ → ℝ} {a b : ℝ} (l : a ≤ b) (d : ∀ x, HasDerivAt f (f' x) x) (c : Continuous f')
    (m : MonotoneOn f (Icc a b)) (hk : Continuous k) (e : ∀ x ∈ Icc a b, g (f x) = k x) :
    ∫ x in f '' Icc a b, g x = ∫ x in a..b, f' x * k x := by
  have cf := continuous_iff_continuousAt.2 fun x => (d x).continuousAt
  --> cf : Continuous f
  rw [cf.continuousOn.image_Icc_of_monotoneOn l m, integral_Icc_eq_integral_Ioc, ← intervalIntegral.integral_of_le (m ⟨le_rfl, l⟩ ⟨l, le_rfl⟩ l),
    ← intervalIntegral.integral_deriv_smul_comp' (fun x _ => d x) c.continuousOn]
  --> ⊢ ∫ (x : ℝ) in a..b, f' x • (g ∘ f) x = ∫ (x : ℝ) in a..b, f' x * k x
  · exact intervalIntegral.integral_congr fun x hx => congrArg (f' x * ·) (e x (uIcc_of_le l ▸ hx))
  --> ⊢ ContinuousOn g (f '' uIcc a b)
  rw [uIcc_of_le l]
  --> ⊢ ContinuousOn g (f '' Icc a b)
  refine continuousOn_iff_isClosed.2 fun t ht => ⟨f '' (k ⁻¹' t ∩ Icc a b), ((isCompact_Icc.inter_left (ht.preimage hk)).image cf).isClosed, ?_⟩
  --> t : Set ℝ;  ht : IsClosed t  ⊢ g ⁻¹' t ∩ f '' Icc a b = f '' (k ⁻¹' t ∩ Icc a b) ∩ f '' Icc a b
  rw [inter_eq_left.2 (image_mono inter_subset_right), ← image_preimage_inter]
  --> ⊢ f '' (f ⁻¹' g ⁻¹' t ∩ Icc a b) = f '' (k ⁻¹' t ∩ Icc a b)
  exact congrArg _ (ext fun x => and_congr_left fun hx => by simp only [mem_preimage, e x hx])

open Matrix ComplexOrder in
theorem exists_square {n 𝕜 : Type*} [Fintype n] [RCLike 𝕜] {M : Matrix n n 𝕜} (h : M.PosSemidef) : ∃ B : Matrix n n 𝕜, M = Bᴴ * B := by
  classical
  refine ⟨diagonal (fun i => (√(h.1.eigenvalues i) : 𝕜)) * h.1.eigenvectorUnitary.1ᴴ, h.1.spectral_theorem.trans ?_⟩
  --> ⊢ ((Unitary.conjStarAlgAut 𝕜 (Matrix n n 𝕜)) ⋯.eigenvectorUnitary) (Matrix.diagonal (RCLike.ofReal ∘ ⋯.eigenvalues)) = ((Matrix.diagonal fun i => ↑√(⋯.eigenvalues i)) * (↑⋯.eigenvectorUnitary)ᴴ)ᴴ * ((Matrix.diagonal fun i => ↑√(⋯.eigenvalues i)) * (↑⋯.eigenvectorUnitary)ᴴ)
  rw [conjTranspose_mul, conjTranspose_conjTranspose, ← mul_assoc, mul_assoc _ _ (Matrix.diagonal _), diagonal_conjTranspose, diagonal_mul_diagonal]
  --> ⊢ … = (↑⋯.eigenvectorUnitary * Matrix.diagonal fun i => star (fun i => ↑√(⋯.eigenvalues i)) i * ↑√(⋯.eigenvalues i)) * (↑⋯.eigenvectorUnitary)ᴴ
  simp only [Pi.star_apply, RCLike.star_def, RCLike.conj_ofReal, ← RCLike.ofReal_mul, Real.mul_self_sqrt (h.eigenvalues_nonneg _)]
  --> ⊢ … = (↑⋯.eigenvectorUnitary * Matrix.diagonal fun i => ↑(⋯.eigenvalues i)) * (↑⋯.eigenvectorUnitary)ᴴ
  rfl

theorem le_integral_of_tangent {α : Type*} [MeasurableSpace α] {ν : Measure α} [IsProbabilityMeasure ν] {f g : α → ℝ} {y : ℝ} (c : ℝ)
    (hf : Integrable f ν) (hg : Integrable g ν) (h : ∀ x, y + c * (f x - ∫ x, f x ∂ν) ≤ g x) : y ≤ ∫ x, g x ∂ν := by
  simpa [integral_sub hg (hf.const_mul c), integral_const_mul] using
    integral_mono (integrable_const (y - c * ∫ x, f x ∂ν)) (hg.sub (hf.const_mul c)) fun x => by dsimp; /-> x : α  ⊢ y - c * ∫ (x : α), f x ∂ν ≤ g x - c * f x -/ linarith [h x]

variable {ι E F G : Type*} [NormedAddCommGroup E] [NormedSpace ℝ E] [NormedAddCommGroup F] [NormedSpace ℝ F]
  [NormedAddCommGroup G] [NormedSpace ℝ G] {f g : E → F} {u v : E → ℝ} {n : ℕ}

def Derivs : ℕ → (E → F) → Prop
  | 0, _ => True
  | n + 1, f => ∃ f' : E → E →L[ℝ] F, (∀ x, HasFDerivAt f (f' x) x) ∧ ∀ v, Derivs n (f' · v)

/-- `ContDiff ℝ ∞`, in finite dimension. -/
@[fun_prop] structure Sleek (f : E → F) : Prop where
  derivs : ∀ n, Derivs n f

namespace Derivs

theorem mono (h : Derivs (n + 1) f) : Derivs n f := by
  induction n generalizing f with
  --> h : Derivs (0 + 1) f  ⊢ Derivs 0 f
  | zero => trivial
  --> ih : ∀ {f : E → F}, Derivs (n + 1) f → Derivs n f;  h : Derivs (n + 1 + 1) f  ⊢ Derivs (n + 1) f
  | succ n ih => exact h.imp fun _ h => ⟨h.1, fun v => ih (h.2 v)⟩

theorem const (c : F) : Derivs n fun _ : E => c := by
  induction n generalizing c with
  --> ⊢ Derivs 0 fun x => c
  | zero => trivial
  --> ih : ∀ (c : F), Derivs n fun x => c  ⊢ Derivs (n + 1) fun x => c
  | succ n ih => exact ⟨_, hasFDerivAt_const c, fun _ => ih _⟩

theorem map (L : F →L[ℝ] G) (h : Derivs n f) : Derivs n fun x => L (f x) := by
  induction n generalizing f with
  --> h : Derivs 0 f  ⊢ Derivs 0 fun x => L (f x)
  | zero => trivial
  --> ih : ∀ {f : E → F}, Derivs n f → Derivs n fun x => L (f x);  h : Derivs (n + 1) f
  --> ⊢ Derivs (n + 1) fun x => L (f x)
  | succ n ih => exact h.elim fun _ h => ⟨_, fun x => L.hasFDerivAt.comp x (h.1 x), fun v => ih (h.2 v)⟩

theorem add (h : Derivs n f) (k : Derivs n g) : Derivs n fun x => f x + g x := by
  induction n generalizing f g with
  --> h : Derivs 0 f;  k : Derivs 0 g  ⊢ Derivs 0 fun x => f x + g x
  | zero => trivial
  --> ih : ∀ {f g : E → F}, Derivs n f → Derivs n g → Derivs n fun x => f x + g x;  h : Derivs (n + 1) f
  --> k : Derivs (n + 1) g  ⊢ Derivs (n + 1) fun x => f x + g x
  | succ n ih => exact h.elim fun _ h => k.elim fun _ k => ⟨_, fun x => (h.1 x).add (k.1 x), fun v => ih (h.2 v) (k.2 v)⟩

theorem smul (H : Derivs n u) (K : Derivs n f) : Derivs n fun x => u x • f x := by
  induction n generalizing u f with
  --> H : Derivs 0 u;  K : Derivs 0 f  ⊢ Derivs 0 fun x => u x • f x
  | zero => trivial
  --> ih : ∀ {f : E → F} {u : E → ℝ}, Derivs n u → Derivs n f → Derivs n fun x => u x • f x
  --> H : Derivs (n + 1) u;  K : Derivs (n + 1) f  ⊢ Derivs (n + 1) fun x => u x • f x
  | succ n ih => exact H.elim fun _ h => K.elim fun _ k => ⟨_, fun x => (h.1 x).smul (k.1 x), fun v => (ih H.mono (k.2 v)).add (ih (h.2 v) K.mono)⟩

theorem exp (H : Derivs n u) : Derivs n fun x => Real.exp (u x) := by
  induction n with
  --> H : Derivs 0 u  ⊢ Derivs 0 fun x => Real.exp (u x)
  | zero => trivial
  --> ih : Derivs n u → Derivs n fun x => Real.exp (u x);  H : Derivs (n + 1) u
  --> ⊢ Derivs (n + 1) fun x => Real.exp (u x)
  | succ n ih => exact H.elim fun _ h => ⟨_, fun x => (h.1 x).exp, fun v => (ih H.mono).smul (h.2 v)⟩

theorem sum {f : ι → E → F} (s : Finset ι) (h : ∀ i, Derivs n (f i)) : Derivs n fun x => ∑ i ∈ s, f i x :=
  Finset.sum_fn s f ▸ Finset.sum_induction f _ (fun _ _ => add) (const 0) fun i _ => h i

theorem comp [Fintype ι] {g : (ι → ℝ) → G} {f : E → ι → ℝ} (K : Derivs n g) (H : Derivs n f) : Derivs n fun x => g (f x) := by
  classical
  induction n generalizing g with
  --> K : Derivs 0 g;  H : Derivs 0 f  ⊢ Derivs 0 fun x => g (f x)
  | zero => trivial
  | succ n ih =>
    --> ih : ∀ {g : (ι → ℝ) → G}, Derivs n g → Derivs n f → Derivs n fun x => g (f x);  K : Derivs (n + 1) g
    --> H : Derivs (n + 1) f  ⊢ Derivs (n + 1) fun x => g (f x)
    refine H.elim fun f' h => K.elim fun g' k => ⟨_, fun x => (k.1 _).comp x (h.1 x), fun v => ?_⟩
    --> f' : E → E →L[ℝ] ι → ℝ
    --> h : (∀ (x : E), HasFDerivAt f (f' x) x) ∧ ∀ (v : E), Derivs n fun x => (f' x) v
    --> g' : (ι → ℝ) → (ι → ℝ) →L[ℝ] G
    --> k : (∀ (x : ι → ℝ), HasFDerivAt g (g' x) x) ∧ ∀ (v : ι → ℝ), Derivs n fun x => (g' x) v;  v : E
    --> ⊢ Derivs n fun x => (g' (f x) ∘SL f' x) v
    exact (congrArg _ (funext fun x => (g' (f x)).pi_apply_eq_sum_univ (f' x v))).mpr
      (sum _ fun i => ((h.2 v).map (.proj i)).smul (ih (k.2 _) H.mono))

end Derivs

namespace Sleek

@[fun_prop] theorem const (c : F) : Sleek fun _ : E => c := ⟨fun _ => .const c⟩
@[fun_prop] protected theorem id : Sleek fun x : E => x := ⟨fun _ => .mono ⟨_, hasFDerivAt_id, .const⟩⟩
theorem map (L : F →L[ℝ] G) (h : Sleek f) : Sleek fun x => L (f x) := ⟨fun n => (h.1 n).map L⟩
@[fun_prop] theorem add (h : Sleek f) (k : Sleek g) : Sleek fun x => f x + g x := ⟨fun n => (h.1 n).add (k.1 n)⟩
@[fun_prop] theorem smul (h : Sleek u) (k : Sleek f) : Sleek fun x => u x • f x := ⟨fun n => (h.1 n).smul (k.1 n)⟩
@[fun_prop] theorem mul (h : Sleek u) (k : Sleek v) : Sleek fun x => u x * v x := h.smul k
@[fun_prop] theorem neg (h : Sleek f) : Sleek fun x => -f x := h.map (-.id ℝ F)
@[fun_prop] theorem sub (h : Sleek f) (k : Sleek g) : Sleek fun x => f x - g x := by simpa only [sub_eq_add_neg] using h.add k.neg
@[fun_prop] theorem div_const (h : Sleek u) (c : ℝ) : Sleek fun x => u x / c := h.mul (const c⁻¹)
@[fun_prop] theorem exp (h : Sleek u) : Sleek fun x => Real.exp (u x) := ⟨fun n => (h.1 n).exp⟩
@[fun_prop] theorem fst {f : E → F × G} (h : Sleek f) : Sleek fun x => (f x).1 := h.map (.fst ..)
@[fun_prop] theorem snd {f : E → F × G} (h : Sleek f) : Sleek fun x => (f x).2 := h.map (.snd ..)

@[fun_prop] theorem pow (h : Sleek u) (n : ℕ) : Sleek fun x => u x ^ n := n.rec (const 1) fun _ k => k.mul h

@[fun_prop] theorem sum {f : ι → E → F} (s : Finset ι) (h : ∀ i, Sleek (f i)) : Sleek fun x => ∑ i ∈ s, f i x :=
  ⟨fun n => .sum s fun i => (h i).1 n⟩

theorem differentiable (h : Sleek f) : Differentiable ℝ f := fun x => (h.1 1).elim fun _ h => ⟨_, h.1 x⟩
theorem continuous (h : Sleek f) : Continuous f := h.differentiable.continuous

theorem deriv (h : Sleek f) (v : E) : Sleek (fderiv ℝ f · v) :=
  ⟨fun n => (h.1 (n + 1)).elim fun _ h => by simpa only [(h.1 _).fderiv] using h.2 v⟩

variable [Fintype ι]

@[fun_prop] theorem comp {g : (ι → ℝ) → G} {f : E → ι → ℝ} (k : Sleek g) (h : Sleek f) : Sleek fun x => g (f x) := ⟨fun n => (k.1 n).comp (h.1 n)⟩
@[fun_prop] theorem apply (i : ι) : Sleek fun x : ι → F => x i := map (F := ι → F) (.proj i) .id

@[fun_prop] protected theorem pi {f : E → ι → F} (h : ∀ i, Sleek fun x => f x i) : Sleek fun x i => f x i := by
  classical
  exact (congrArg _ (funext fun x => Finset.univ_sum_single (f x))).mp (sum _ fun i => (h i).map (.single ℝ (fun _ => F) i))

theorem lipschitz {f : (ι → ℝ) → F} (h : Sleek f) : ∃ K, LipschitzOnWith K f (Icc 0 1) := by
  classical
  have c v := (h.deriv v).continuous
  --> c : ∀ (v : ι → ℝ), Continuous[_, PseudoMetricSpace.toUniformSpace.toTopologicalSpace] fun x => (fderiv ℝ f x) v
  have ⟨K, hK⟩ := (isCompact_Icc (a := 0) (b := 1)).bddAbove_image
    (continuous_finsetSum .univ fun i _ => (c fun j => if i = j then 1 else 0).nnnorm).continuousOn
  --> K : NNReal
  --> hK : K ∈ upperBounds ((fun a => ∑ i, ‖(fderiv ℝ f a) fun j => if i = j then 1 else 0‖₊) '' Icc 0 1)
  refine ⟨K, (convex_Icc 0 1).lipschitzOnWith_of_nnnorm_fderiv_le (fun x _ => h.differentiable x) fun x hx =>
    (hK ⟨x, hx, rfl⟩).trans' (ContinuousLinearMap.opNNNorm_le_bound _ _ fun y => ?_)⟩
  --> x : ι → ℝ;  hx : x ∈ Icc 0 1;  y : ι → ℝ
  --> ⊢ ‖(fderiv ℝ f x) y‖₊ ≤ (fun a => ∑ i, ‖(fderiv ℝ f a) fun j => if i = j then 1 else 0‖₊) x * ‖y‖₊
  rw [← ContinuousLinearMap.coe_coe, LinearMap.pi_apply_eq_sum_univ, mul_comm, Finset.mul_sum]
  --> ⊢ ‖∑ i, y i • ↑(fderiv ℝ f x) fun j => if i = j then 1 else 0‖₊ ≤ ∑ i, ‖y‖₊ * ‖(fderiv ℝ f x) fun j => if i = j then 1 else 0‖₊
  exact nnnorm_sum_le_of_le _ fun i _ => (nnnorm_smul ..).trans_le (mul_le_mul_left (nnnorm_le_pi_nnnorm ..) _)

end Sleek

end QSK
end

section -- Many.Tame
/-! Growth classes that `fun_prop` can check. They make Gaussian integrability automatic:
`Tame.integrable (by fun_prop)`, or the tactic `tame`. -/

namespace QSK.Many

open MeasureTheory ProbabilityTheory Real

variable {α β E F G ι : Type*} [MeasurableSpace α] [MeasurableSpace β]
  [NormedAddCommGroup E] [MeasurableSpace E] [NormedAddCommGroup F] [MeasurableSpace F]
  [NormedAddCommGroup G] [MeasurableSpace G]

/-- Measurable and bounded. -/
@[fun_prop] structure Bdd (f : α → ℝ) : Prop where
  meas : Measurable f
  bound : ∃ C, ∀ x, |f x| ≤ C

/-- Measurable with at most linear growth. -/
@[fun_prop] structure Lin (f : E → F) : Prop where
  meas : Measurable f
  bound : ∃ C, 0 ≤ C ∧ ∀ x, ‖f x‖ ≤ C * (1 + ‖x‖)

/-- Measurable with at most exponential growth. -/
@[fun_prop] structure Tame (f : E → ℝ) : Prop where
  meas : Measurable f
  bound : ∃ C, 0 ≤ C ∧ ∀ x, |f x| ≤ exp (C * (1 + ‖x‖))

/-- The exponential of a function with at most linear growth. -/
@[fun_prop] structure LogLin (f : E → ℝ) : Prop where
  pos : ∀ x, 0 < f x
  log : Lin fun x => log (f x)

attribute [fun_prop] LogLin.log
attribute [scoped fun_prop] Bdd.meas Lin.meas Tame.meas

namespace Bdd
variable {f g : α → ℝ}

@[fun_prop] theorem const (c : ℝ) : Bdd fun _ : α => c := ⟨measurable_const, _, fun _ => le_rfl⟩

@[fun_prop] theorem comp {g : β → ℝ} {f : α → β} (hg : Bdd g) (hf : Measurable f) : Bdd fun x => g (f x) :=
  ⟨hg.1.comp hf, hg.2.imp fun _ h _ => h _⟩

theorem cont₂ {φ : ℝ × ℝ → ℝ} (hφ : Continuous φ) (hf : Bdd f) (hg : Bdd g) : Bdd fun x => φ (f x, g x) := by
  obtain ⟨mf, C, hC⟩ := hf
  --> mf : Measurable f;  C : ℝ;  hC : ∀ (x : α), |f x| ≤ C
  obtain ⟨mg, D, hD⟩ := hg
  --> mg : Measurable g;  D : ℝ;  hD : ∀ (x : α), |g x| ≤ D
  obtain ⟨B, hB⟩ := (isCompact_closedBall (0 : ℝ × ℝ) (max C D)).exists_bound_of_continuousOn hφ.continuousOn
  --> B : ℝ;  hB : ∀ x ∈ Metric.closedBall 0 (max C D), ‖φ x‖ ≤ B
  exact ⟨hφ.measurable.comp (mf.prodMk mg), B, fun x => hB _ (mem_closedBall_zero_iff.2 (max_le_max (hC x) (hD x)))⟩

theorem cont {φ : ℝ → ℝ} (hφ : Continuous φ) (hf : Bdd f) : Bdd fun x => φ (f x) :=
  cont₂ (hφ.comp continuous_fst) hf hf

theorem of_finite [Finite α] (hf : Measurable f) : Bdd f := ⟨hf, Finite.exists_le _⟩

@[fun_prop] theorem add (hf : Bdd f) (hg : Bdd g) : Bdd fun x => f x + g x := cont₂ continuous_add hf hg
@[fun_prop] theorem sub (hf : Bdd f) (hg : Bdd g) : Bdd fun x => f x - g x := cont₂ continuous_sub hf hg
@[fun_prop] theorem mul (hf : Bdd f) (hg : Bdd g) : Bdd fun x => f x * g x := cont₂ continuous_mul hf hg
@[fun_prop] theorem neg (hf : Bdd f) : Bdd fun x => -f x := cont continuous_neg hf
@[fun_prop] protected theorem abs (hf : Bdd f) : Bdd fun x => |f x| := cont continuous_abs hf
@[fun_prop] theorem pow (hf : Bdd f) (n : ℕ) : Bdd fun x => f x ^ n := cont (continuous_pow n) hf
@[fun_prop] theorem div_const (hf : Bdd f) (c : ℝ) : Bdd fun x => f x / c := hf.mul (const _)
@[fun_prop] protected theorem exp (hf : Bdd f) : Bdd fun x => exp (f x) := cont continuous_exp hf
@[fun_prop] protected theorem sqrt (hf : Bdd f) : Bdd fun x => √(f x) := cont continuous_sqrt hf
@[fun_prop] protected theorem sin (hf : Measurable f) : Bdd fun x => sin (f x) :=
  ⟨hf.sin, 1, fun _ => abs_sin_le_one _⟩
@[fun_prop] protected theorem cos (hf : Measurable f) : Bdd fun x => cos (f x) :=
  ⟨hf.cos, 1, fun _ => abs_cos_le_one _⟩

@[fun_prop] theorem sum {f : ι → α → ℝ} (s : Finset ι) (hf : ∀ i, Bdd (f i)) : Bdd fun x => ∑ i ∈ s, f i x := by
  rw [← Finset.sum_fn]
  --> ⊢ Bdd (∑ c ∈ s, f c)
  exact Finset.sum_induction _ _ (fun _ _ => add) (const 0) fun i _ => hf i

end Bdd

@[fun_prop] theorem Bdd.lin {f : E → ℝ} (hf : Bdd f) : Lin f := by
  obtain ⟨m, C, h⟩ := hf
  --> m : Measurable f;  C : ℝ;  h : ∀ (x : E), |f x| ≤ C
  have := (abs_nonneg _).trans (h 0)
  --> this : 0 ≤ C
  exact ⟨m, C, this, fun x => (h x).trans (le_mul_of_one_le_right this (by simp))⟩

namespace Lin

theorem mono {f : E → F} {g : E → ℝ} (hg : Lin g) (hf : Measurable f) (h : ∀ x, ‖f x‖ ≤ g x) : Lin f :=
  ⟨hf, hg.2.imp fun _ hC => ⟨hC.1, fun x => (h x).trans ((le_abs_self _).trans (hC.2 x))⟩⟩

@[fun_prop] theorem const (c : F) : Lin fun _ : E => c := (Bdd.const ‖c‖).lin.mono measurable_const fun _ => le_rfl

@[fun_prop] protected theorem id : Lin fun x : E => x := ⟨measurable_id, 1, zero_le_one, by simp⟩

@[fun_prop] theorem comp {g : F → G} {f : E → F} (hg : Lin g) (hf : Lin f) : Lin fun x => g (f x) := by
  obtain ⟨mf, C, C0, hC⟩ := hf
  --> mf : Measurable f;  C : ℝ;  C0 : 0 ≤ C;  hC : ∀ (x : E), ‖f x‖ ≤ C * (1 + ‖x‖)
  obtain ⟨mg, D, D0, hD⟩ := hg
  --> mg : Measurable g;  D : ℝ;  D0 : 0 ≤ D;  hD : ∀ (x : F), ‖g x‖ ≤ D * (1 + ‖x‖)
  refine ⟨mg.comp mf, D * (1 + C), by positivity, fun x => (hD _).trans ?_⟩
  --> x : E  ⊢ D * (1 + ‖f x‖) ≤ D * (1 + C) * (1 + ‖x‖)
  rw [mul_assoc]
  --> ⊢ D * (1 + ‖f x‖) ≤ D * ((1 + C) * (1 + ‖x‖))
  gcongr
  --> ⊢ 1 + ‖f x‖ ≤ (1 + C) * (1 + ‖x‖)
  linarith [hC x, norm_nonneg x]

@[fun_prop] theorem prodMk {f : E → F} {g : E → G} (hf : Lin f) (hg : Lin g) : Lin fun x => (f x, g x) := by
  obtain ⟨mf, C, C0, hC⟩ := hf
  --> mf : Measurable f;  C : ℝ;  C0 : 0 ≤ C;  hC : ∀ (x : E), ‖f x‖ ≤ C * (1 + ‖x‖)
  obtain ⟨mg, D, D0, hD⟩ := hg
  --> mg : Measurable g;  D : ℝ;  D0 : 0 ≤ D;  hD : ∀ (x : E), ‖g x‖ ≤ D * (1 + ‖x‖)
  refine ⟨mf.prodMk mg, C + D, by positivity, fun x => max_le ((hC x).trans ?_) ((hD x).trans ?_)⟩ <;>
    (gcongr; linarith)

@[fun_prop] theorem fst {f : E → F × G} (hf : Lin f) : Lin fun x => (f x).1 :=
  ⟨hf.1.fst, hf.2.imp fun _ h => ⟨h.1, fun x => (norm_fst_le _).trans (h.2 x)⟩⟩

@[fun_prop] theorem snd {f : E → F × G} (hf : Lin f) : Lin fun x => (f x).2 :=
  ⟨hf.1.snd, hf.2.imp fun _ h => ⟨h.1, fun x => (norm_snd_le _).trans (h.2 x)⟩⟩

@[fun_prop] theorem apply [Fintype ι] (i : ι) : Lin fun x : ι → F => x i :=
  ⟨measurable_pi_apply i, 1, zero_le_one, fun x => by linarith [norm_le_pi_norm x i]⟩

@[fun_prop] protected theorem pi [Fintype ι] {f : E → ι → F} (hf : ∀ i, Lin fun x => f x i) :
    Lin fun x i => f x i := by
  choose C C0 hC using fun i => (hf i).2
  --> C : ι → ℝ;  C0 : ∀ (i : ι), 0 ≤ C i;  hC : ∀ (i : ι) (x : E), ‖f x i‖ ≤ C i * (1 + ‖x‖)
  have : 0 ≤ ∑ i, C i := Finset.sum_nonneg fun i _ => C0 i
  refine ⟨measurable_pi_lambda _ fun i => (hf i).1, _, this, fun x =>
    (pi_norm_le_iff_of_nonneg (by positivity)).2 fun i => (hC i x).trans ?_⟩
  --> x : E;  i : ι  ⊢ C i * (1 + ‖x‖) ≤ (∑ i, C i) * (1 + ‖x‖)
  gcongr
  --> ⊢ C i ≤ ∑ i, C i
  exact Finset.single_le_sum (fun i _ => C0 i) (Finset.mem_univ i)

@[fun_prop] theorem add [MeasurableAdd₂ F] {f g : E → F} (hf : Lin f) (hg : Lin g) : Lin fun x => f x + g x := by
  obtain ⟨mf, C, C0, hC⟩ := hf
  --> mf : Measurable f;  C : ℝ;  C0 : 0 ≤ C;  hC : ∀ (x : E), ‖f x‖ ≤ C * (1 + ‖x‖)
  obtain ⟨mg, D, D0, hD⟩ := hg
  --> mg : Measurable g;  D : ℝ;  D0 : 0 ≤ D;  hD : ∀ (x : E), ‖g x‖ ≤ D * (1 + ‖x‖)
  exact ⟨mf.add mg, C + D, by positivity, fun x => by linarith [norm_add_le (f x) (g x), hC x, hD x]⟩

@[fun_prop] theorem neg [MeasurableNeg F] {f : E → F} (hf : Lin f) : Lin fun x => -f x :=
  ⟨hf.1.neg, by simpa using hf.2⟩

@[fun_prop] theorem sub [MeasurableAdd₂ F] [MeasurableNeg F] {f g : E → F} (hf : Lin f) (hg : Lin g) :
    Lin fun x => f x - g x := by simpa only [sub_eq_add_neg] using hf.add hg.neg

@[fun_prop] protected theorem norm [OpensMeasurableSpace F] {f : E → F} (hf : Lin f) : Lin fun x => ‖f x‖ :=
  ⟨hf.1.norm, by simpa using hf.2⟩

@[fun_prop] theorem bdd_smul [NormedSpace ℝ F] [MeasurableSMul₂ ℝ F] {f : E → ℝ} {g : E → F} (hf : Bdd f)
    (hg : Lin g) : Lin fun x => f x • g x := by
  obtain ⟨mf, C, hC⟩ := hf
  --> mf : Measurable f;  C : ℝ;  hC : ∀ (x : E), |f x| ≤ C
  obtain ⟨mg, D, D0, hD⟩ := hg
  --> mg : Measurable g;  D : ℝ;  D0 : 0 ≤ D;  hD : ∀ (x : E), ‖g x‖ ≤ D * (1 + ‖x‖)
  have := (abs_nonneg _).trans (hC 0)
  --> this : 0 ≤ C
  refine ⟨mf.smul mg, C * D, by positivity, fun x => ?_⟩
  --> x : E  ⊢ ‖f x • g x‖ ≤ C * D * (1 + ‖x‖)
  rw [norm_smul, mul_assoc]
  --> ⊢ ‖f x‖ * ‖g x‖ ≤ C * (D * (1 + ‖x‖))
  exact mul_le_mul (hC x) (hD x) (norm_nonneg _) this

variable {f g : E → ℝ}

@[fun_prop] theorem bdd_mul (hf : Bdd f) (hg : Lin g) : Lin fun x => f x * g x := bdd_smul hf hg

@[fun_prop] theorem mul_bdd (hg : Bdd g) (hf : Lin f) : Lin fun x => f x * g x := by
  simpa only [mul_comm] using bdd_mul hg hf

@[fun_prop] theorem smul_const [NormedSpace ℝ F] [MeasurableSMul ℝ F] (hf : Lin f) (v : F) :
    Lin fun x => f x • v :=
  (hf.norm.mul_bdd (.const ‖v‖)).mono (hf.1.smul_const v) fun _ => norm_smul_le _ _

@[fun_prop] theorem div_const (hf : Lin f) (c : ℝ) : Lin fun x => f x / c := hf.mul_bdd (.const _)

@[fun_prop] protected theorem abs (hf : Lin f) : Lin fun x => |f x| := hf.norm

@[fun_prop] protected theorem max (hf : Lin f) (hg : Lin g) : Lin fun x => max (f x) (g x) :=
  (hf.prodMk hg).norm.mono (hf.1.max hg.1) fun _ => abs_max_le_max_abs_abs

@[fun_prop] protected theorem min (hf : Lin f) (hg : Lin g) : Lin fun x => min (f x) (g x) :=
  (hf.prodMk hg).norm.mono (hf.1.min hg.1) fun _ => abs_min_le_max_abs_abs

@[fun_prop] theorem sum [MeasurableAdd₂ F] {f : ι → E → F} (s : Finset ι) (hf : ∀ i, Lin (f i)) :
    Lin fun x => ∑ i ∈ s, f i x := by
  rw [← Finset.sum_fn]
  --> ⊢ Lin (∑ c ∈ s, f c)
  exact Finset.sum_induction _ _ (fun _ _ => add) (const 0) fun i _ => hf i

@[fun_prop] theorem dot [Fintype ι] {f g : E → ι → ℝ} (hf : ∀ i, Bdd fun x => f x i) (hg : Lin g) :
    Lin fun x => f x ⬝ᵥ g x := sum _ fun i => ((apply i).comp hg).bdd_mul (hf i)

@[fun_prop] protected theorem iSup [Fintype ι] [Nonempty ι] {f : ι → E → ℝ} (hf : ∀ i, Lin (f i)) :
    Lin fun x => ⨆ i, f i x := by
  refine (Lin.pi (f := fun x i => f i x) hf).norm.mono (.iSup fun i => (hf i).1) fun x => ?_
  --> x : E  ⊢ ‖⨆ i, f i x‖ ≤ ‖fun i => f i x‖
  obtain ⟨i, hi⟩ := exists_eq_ciSup_of_finite (f := fun i => f i x)
  --> i : ι;  hi : f i x = ⨆ i, f i x
  exact hi ▸ norm_le_pi_norm (fun i => f i x) i

theorem of_lipschitz [OpensMeasurableSpace E] {K : NNReal} (hf : LipschitzWith K f) : Lin f := by
  refine mono (g := fun x => ‖f 0‖ + K * ‖x‖) (by fun_prop) hf.continuous.measurable fun x => ?_
  --> x : E  ⊢ ‖f x‖ ≤ ‖f 0‖ + ↑K * ‖x‖
  have := hf.norm_sub_le x 0
  --> this : ‖f x - f 0‖ ≤ ↑K * ‖x - 0‖
  rw [sub_zero] at this
  --> this : ‖f x - f 0‖ ≤ ↑K * ‖x‖
  linarith [norm_le_insert' (f x) (f 0)]

theorem squeeze {h : E → ℝ} (hf : Lin f) (hg : Lin g) (hm : Measurable h) (h1 : ∀ x, f x ≤ h x)
    (h2 : ∀ x, h x ≤ g x) : Lin h :=
  (hf.prodMk hg).norm.mono hm fun x => abs_le_max_abs_abs (h1 x) (h2 x)

end Lin

@[fun_prop] theorem Lin.tame {f : E → ℝ} (hf : Lin f) : Tame f :=
  ⟨hf.1, hf.2.imp fun C h => ⟨h.1, fun x => (h.2 x).trans (by linarith [add_one_le_exp (C * (1 + ‖x‖))])⟩⟩

@[fun_prop] theorem Bdd.tame {f : E → ℝ} (hf : Bdd f) : Tame f := hf.lin.tame

@[fun_prop] protected theorem Tame.exp {f : E → ℝ} (hf : Lin f) : Tame fun x => exp (f x) :=
  ⟨hf.1.exp, hf.2.imp fun C h => ⟨h.1, fun x => by simpa using (le_abs_self _).trans (h.2 x)⟩⟩

@[fun_prop] theorem LogLin.tame {f : E → ℝ} (hf : LogLin f) : Tame f := by
  simpa only [exp_log (hf.1 _)] using Tame.exp hf.2

namespace LogLin
variable {f g : E → ℝ}

@[fun_prop] theorem const {c : ℝ} (hc : 0 < c) : LogLin fun _ : E => c := ⟨fun _ => hc, .const _⟩

@[fun_prop] theorem comp {g : F → ℝ} {f : E → F} (hg : LogLin g) (hf : Lin f) : LogLin fun x => g (f x) :=
  ⟨fun _ => hg.1 _, hg.2.comp hf⟩

@[fun_prop] protected theorem exp (hf : Lin f) : LogLin fun x => exp (f x) := ⟨fun _ => exp_pos _, by simpa⟩

@[fun_prop] theorem mul (hf : LogLin f) (hg : LogLin g) : LogLin fun x => f x * g x := by
  simpa only [exp_add, exp_log (hf.1 _), exp_log (hg.1 _)] using LogLin.exp (hf.2.add hg.2)

@[fun_prop] theorem rpow (hf : LogLin f) (c : ℝ) : LogLin fun x => f x ^ c := by
  simpa only [rpow_def_of_pos (hf.1 _)] using LogLin.exp (hf.2.mul_bdd (.const c))

@[fun_prop] theorem inv (hf : LogLin f) : LogLin fun x => (f x)⁻¹ := by
  simpa only [rpow_neg_one] using hf.rpow (-1)

@[fun_prop] theorem div (hf : LogLin f) (hg : LogLin g) : LogLin fun x => f x / g x := hf.mul hg.inv

theorem squeeze (hf : LogLin f) (hg : Tame g) (h : ∀ x, f x ≤ g x) : LogLin g := by
  have p x : 0 < g x := (hf.1 x).trans_le (h x)
  obtain ⟨-, C, C0, hC⟩ := hf.2
  --> C : ℝ;  C0 : 0 ≤ C;  hC : ∀ (x : E), ‖Real.log (f x)‖ ≤ C * (1 + ‖x‖)
  obtain ⟨mg, D, D0, hD⟩ := hg
  --> mg : Measurable g;  D : ℝ;  D0 : 0 ≤ D;  hD : ∀ (x : E), |g x| ≤ rexp (D * (1 + ‖x‖))
  refine ⟨p, mg.log, C + D, by positivity, fun x => abs_le.2 ?_⟩
  --> x : E  ⊢ -((C + D) * (1 + ‖x‖)) ≤ Real.log (g x) ∧ Real.log (g x) ≤ (C + D) * (1 + ‖x‖)
  have h1 := (abs_le.1 (hC x)).1.trans (log_le_log (hf.1 x) (h x))
  --> h1 : -(C * (1 + ‖x‖)) ≤ Real.log (g x)
  have h2 := (log_le_iff_le_exp (p x)).2 (abs_le.1 (hD x)).2
  --> h2 : Real.log (g x) ≤ D * (1 + ‖x‖)
  have : 0 ≤ C * (1 + ‖x‖) := by positivity
  have : 0 ≤ D * (1 + ‖x‖) := by positivity
  constructor <;> linarith

end LogLin

namespace Tame
variable {f g : E → ℝ}

theorem mono (hg : Tame g) (hf : Measurable f) (h : ∀ x, |f x| ≤ g x) : Tame f :=
  ⟨hf, hg.2.imp fun _ hC => ⟨hC.1, fun x => (h x).trans ((le_abs_self _).trans (hC.2 x))⟩⟩

@[fun_prop] theorem const (c : ℝ) : Tame fun _ : E => c := (Lin.const c).tame

@[fun_prop] protected theorem id : Tame fun x : ℝ => x := Lin.id.tame

@[fun_prop] theorem comp {g : F → ℝ} {f : E → F} (hg : Tame g) (hf : Lin f) : Tame fun x => g (f x) := by
  obtain ⟨mf, C, C0, hC⟩ := hf
  --> mf : Measurable f;  C : ℝ;  C0 : 0 ≤ C;  hC : ∀ (x : E), ‖f x‖ ≤ C * (1 + ‖x‖)
  obtain ⟨mg, D, D0, hD⟩ := hg
  --> mg : Measurable g;  D : ℝ;  D0 : 0 ≤ D;  hD : ∀ (x : F), |g x| ≤ rexp (D * (1 + ‖x‖))
  refine ⟨mg.comp mf, D * (1 + C), by positivity, fun x => (hD _).trans ?_⟩
  --> x : E  ⊢ rexp (D * (1 + ‖f x‖)) ≤ rexp (D * (1 + C) * (1 + ‖x‖))
  rw [mul_assoc]
  --> ⊢ rexp (D * (1 + ‖f x‖)) ≤ rexp (D * ((1 + C) * (1 + ‖x‖)))
  gcongr
  --> ⊢ 1 + ‖f x‖ ≤ (1 + C) * (1 + ‖x‖)
  linarith [hC x, norm_nonneg x]

@[fun_prop] theorem fst {f : E → ℝ × G} (hf : Lin f) : Tame fun x => (f x).1 := hf.fst.tame
@[fun_prop] theorem snd {f : E → G × ℝ} (hf : Lin f) : Tame fun x => (f x).2 := hf.snd.tame
@[fun_prop] theorem apply [Fintype ι] (i : ι) : Tame fun x : ι → ℝ => x i := (Lin.apply i).tame

@[fun_prop] theorem mul (hf : Tame f) (hg : Tame g) : Tame fun x => f x * g x := by
  obtain ⟨mf, C, C0, hC⟩ := hf
  --> mf : Measurable f;  C : ℝ;  C0 : 0 ≤ C;  hC : ∀ (x : E), |f x| ≤ rexp (C * (1 + ‖x‖))
  obtain ⟨mg, D, D0, hD⟩ := hg
  --> mg : Measurable g;  D : ℝ;  D0 : 0 ≤ D;  hD : ∀ (x : E), |g x| ≤ rexp (D * (1 + ‖x‖))
  refine ⟨mf.mul mg, C + D, by positivity, fun x => ?_⟩
  --> x : E  ⊢ |f x * g x| ≤ rexp ((C + D) * (1 + ‖x‖))
  rw [abs_mul, add_mul, exp_add]
  --> ⊢ |f x| * |g x| ≤ rexp (C * (1 + ‖x‖)) * rexp (D * (1 + ‖x‖))
  exact mul_le_mul (hC x) (hD x) (abs_nonneg _) (exp_nonneg _)

@[fun_prop] protected theorem abs (hf : Tame f) : Tame fun x => |f x| := ⟨hf.1.abs, by simpa using hf.2⟩

@[fun_prop] theorem neg (hf : Tame f) : Tame fun x => -f x := ⟨hf.1.neg, by simpa using hf.2⟩

@[fun_prop] protected theorem max (hf : Tame f) (hg : Tame g) : Tame fun x => max (f x) (g x) := by
  obtain ⟨mf, C, C0, hC⟩ := hf
  --> mf : Measurable f;  C : ℝ;  C0 : 0 ≤ C;  hC : ∀ (x : E), |f x| ≤ rexp (C * (1 + ‖x‖))
  obtain ⟨mg, D, D0, hD⟩ := hg
  --> mg : Measurable g;  D : ℝ;  D0 : 0 ≤ D;  hD : ∀ (x : E), |g x| ≤ rexp (D * (1 + ‖x‖))
  refine ⟨mf.max mg, C + D, by positivity, fun x => abs_max_le_max_abs_abs.trans
    (max_le ((hC x).trans ?_) ((hD x).trans ?_))⟩ <;> (gcongr; linarith)

@[fun_prop] protected theorem min (hf : Tame f) (hg : Tame g) : Tame fun x => min (f x) (g x) :=
  (hf.abs.max hg.abs).mono (hf.1.min hg.1) fun _ => abs_min_le_max_abs_abs

@[fun_prop] theorem add (hf : Tame f) (hg : Tame g) : Tame fun x => f x + g x :=
  ((const 2).mul (hf.abs.max hg.abs)).mono (hf.1.add hg.1) fun x => by
    --> ⊢ |f x + g x| ≤ 2 * max |f x| |g x|
    linarith [abs_add_le (f x) (g x), le_max_left |f x| |g x|, le_max_right |f x| |g x|]

@[fun_prop] theorem sub (hf : Tame f) (hg : Tame g) : Tame fun x => f x - g x := hf.add hg.neg

@[fun_prop] theorem div_const (hf : Tame f) (c : ℝ) : Tame fun x => f x / c := hf.mul (const _)
@[fun_prop] theorem inv (hf : LogLin f) : Tame fun x => (f x)⁻¹ := hf.inv.tame
@[fun_prop] theorem div (hf : Tame f) (hg : LogLin g) : Tame fun x => f x / g x := hf.mul (inv hg)
@[fun_prop] theorem rpow (hf : LogLin f) (c : ℝ) : Tame fun x => f x ^ c := (hf.rpow c).tame
@[fun_prop] protected theorem log (hf : LogLin f) : Tame fun x => log (f x) := hf.2.tame

@[fun_prop] protected theorem sqrt (hf : Tame f) : Tame fun x => √(f x) :=
  (hf.abs.add (const 1)).mono hf.1.sqrt fun x => by
    --> ⊢ |√(f x)| ≤ |f x| + 1
    rw [abs_of_nonneg (sqrt_nonneg _), sqrt_le_left (by positivity)]
    --> ⊢ f x ≤ (|f x| + 1) ^ 2
    linarith [le_abs_self (f x), abs_nonneg (f x), sq_nonneg |f x|]

@[fun_prop] theorem sum {f : ι → E → ℝ} (s : Finset ι) (hf : ∀ i, Tame (f i)) : Tame fun x => ∑ i ∈ s, f i x := by
  rw [← Finset.sum_fn]
  --> ⊢ Tame (∑ c ∈ s, f c)
  exact Finset.sum_induction _ _ (fun _ _ => add) (const 0) fun i _ => hf i

@[fun_prop] theorem prod {f : ι → E → ℝ} (s : Finset ι) (hf : ∀ i, Tame (f i)) : Tame fun x => ∏ i ∈ s, f i x := by
  rw [← Finset.prod_fn]
  --> ⊢ Tame (∏ c ∈ s, f c)
  exact Finset.prod_induction _ _ (fun _ _ => mul) (const 1) fun i _ => hf i

@[fun_prop] theorem pow (hf : Tame f) (n : ℕ) : Tame fun x => f x ^ n := by
  simpa using prod (.range n) fun _ => hf

@[fun_prop] theorem dot [Fintype ι] {f g : E → ι → ℝ} (hf : ∀ i, Tame fun x => f x i)
    (hg : ∀ i, Tame fun x => g x i) : Tame fun x => f x ⬝ᵥ g x := sum _ fun i => (hf i).mul (hg i)

theorem bound₂ {f : E × F → ℝ} (hf : Tame f) :
    ∃ C, ∀ x y, |f (x, y)| ≤ exp (C * ‖x‖) * exp (C * (1 + ‖y‖)) := by
  refine hf.2.imp fun C ⟨C0, hC⟩ x y => (hC _).trans ?_
  --> C : ℝ;  x✝ : 0 ≤ C ∧ ∀ (x : E × F), |f x| ≤ rexp (C * (1 + ‖x‖));  x : E;  y : F;  C0 : 0 ≤ C
  --> hC : ∀ (x : E × F), |f x| ≤ rexp (C * (1 + ‖x‖))
  --> ⊢ rexp (C * (1 + ‖(x, y)‖)) ≤ rexp (C * ‖x‖) * rexp (C * (1 + ‖y‖))
  rw [← exp_add, ← mul_add, add_left_comm]
  --> ⊢ rexp (C * (1 + ‖(x, y)‖)) ≤ rexp (C * (1 + (‖x‖ + ‖y‖)))
  gcongr
  --> ⊢ ‖(x, y)‖ ≤ ‖x‖ + ‖y‖
  exact max_le_add_of_nonneg (norm_nonneg _) (norm_nonneg _)

end Tame

section Gaussian

theorem integral_gauss_shift (f : ℝ → ℝ) (c : ℝ) :
    ∫ z, f (z + c) ∂gauss = ∫ z, exp (c * z - c ^ 2 / 2) * f z ∂gauss := by
  simp only [integral_gaussianReal_eq_integral_smul one_ne_zero]
  --> ⊢ ∫ (x : ℝ), gaussianPDFReal 0 1 x • f (x + c) = ∫ (x : ℝ), gaussianPDFReal 0 1 x • (rexp (c * x - c ^ 2 / 2) * f x)
  refine .trans ?_ (integral_add_right_eq_self _ c)
  --> ⊢ … = ∫ (x : ℝ), gaussianPDFReal 0 1 (x + c) • (rexp (c * (x + c) - c ^ 2 / 2) * f (x + c)) ∂ℙ
  congr 1 with z
  --> z : ℝ
  --> ⊢ gaussianPDFReal 0 1 z • f (z + c) = gaussianPDFReal 0 1 (z + c) • (rexp (c * (z + c) - c ^ 2 / 2) * f (z + c))
  simp only [gaussianPDFReal, smul_eq_mul, NNReal.coe_one]
  --> ⊢ (√(2 * π * 1))⁻¹ * rexp (-(z - 0) ^ 2 / (2 * 1)) * f (z + c) = (√(2 * π * 1))⁻¹ * rexp (-(z + c - 0) ^ 2 / (2 * 1)) * …
  rw [← mul_assoc, mul_assoc _ _ (exp _), ← exp_add]
  --> ⊢ … = (√(2 * π * 1))⁻¹ * rexp (-(z + c - 0) ^ 2 / (2 * 1) + (c * (z + c) - c ^ 2 / 2)) * f (z + c)
  congr 3
  --> ⊢ -(z - 0) ^ 2 / (2 * 1) = -(z + c - 0) ^ 2 / (2 * 1) + (c * (z + c) - c ^ 2 / 2)
  ring

theorem integral_exp_mul (c : ℝ) : ∫ z, exp (c * z) ∂gauss = exp (c ^ 2 / 2) :=
  eq_of_div_eq_one (by simpa [exp_sub, integral_div] using (integral_gauss_shift 1 c).symm)

/-- A probability measure with all exponential moments. -/
class Light (μ : Measure F) : Prop where
  prob : IsProbabilityMeasure μ
  bound : ∀ C ≥ 0, ∃ g, Integrable g μ ∧ ∀ x, exp (C * ‖x‖) ≤ g x

variable {μ : Measure F} [hμ : Light μ]

instance light_gauss : Light gauss := by
  have i c : Integrable (fun z => exp (c * z)) gauss := .of_integral_ne_zero (integral_exp_mul c ▸ exp_ne_zero _)
  exact ⟨inferInstance, fun C h => ⟨_, (i C).add (i (-C)), fun x => by simpa [abs_of_nonneg h] using exp_abs_le (C * x)⟩⟩

instance light_prod {ν : Measure E} [hν : Light ν] : Light (μ.prod ν) := by
  have := hμ.1
  --> this : IsProbabilityMeasure μ
  have := hν.1
  --> this : IsProbabilityMeasure ν
  refine ⟨inferInstance, fun C h => ?_⟩
  --> C : ℝ;  h : C ≥ 0  ⊢ ∃ g, Integrable g (μ.prod ν) ∧ ∀ (x : F × E), rexp (C * ‖x‖) ≤ g x
  have ⟨f, i, hf⟩ := hμ.2 C h
  --> f : F → ℝ;  i : Integrable f μ;  hf : ∀ (x : F), rexp (C * ‖x‖) ≤ f x
  have ⟨g, j, hg⟩ := hν.2 C h
  --> g : E → ℝ;  j : Integrable g ν;  hg : ∀ (x : E), rexp (C * ‖x‖) ≤ g x
  refine ⟨_, i.mul_prod j, fun x => .trans ?_ (mul_le_mul_of_nonneg (hf x.1) (hg x.2) (exp_nonneg _) ((exp_nonneg _).trans (hg _)))⟩
  --> x : F × E  ⊢ rexp (C * ‖x‖) ≤ rexp (C * ‖x.1‖) * rexp (C * ‖x.2‖)
  grw [Prod.norm_def, max_le_add_of_nonneg (norm_nonneg _) (norm_nonneg _), mul_add, exp_add]

instance light_pi [Fintype ι] : Light (Measure.pi fun _ : ι => μ) := by
  have := hμ.1
  --> this : IsProbabilityMeasure μ
  refine ⟨inferInstance, fun C h => ?_⟩
  --> C : ℝ;  h : C ≥ 0  ⊢ ∃ g, Integrable g (Measure.pi fun x => μ) ∧ ∀ (x : ι → F), rexp (C * ‖x‖) ≤ g x
  have ⟨f, i, hf⟩ := hμ.2 C h
  --> f : F → ℝ;  i : Integrable f μ;  hf : ∀ (x : F), rexp (C * ‖x‖) ≤ f x
  refine ⟨_, .fintype_prod fun _ => i, fun x => .trans ?_ (Finset.prod_le_prod (fun _ _ => exp_nonneg _) fun i _ => hf (x i))⟩
  --> x : ι → F  ⊢ rexp (C * ‖x‖) ≤ ∏ i, rexp (C * ‖x i‖)
  grw [← exp_sum, ← Finset.mul_sum, (pi_norm_le_iff_of_nonneg (by positivity)).2 fun i =>
    Finset.single_le_sum (fun j _ => norm_nonneg (x j)) (Finset.mem_univ i)]

theorem Tame.integrable {f : F → ℝ} (hf : Tame f) : Integrable f μ := by
  have ⟨m, C, C0, hC⟩ := hf
  --> m : Measurable f;  C : ℝ;  C0 : 0 ≤ C;  hC : ∀ (x : F), |f x| ≤ rexp (C * (1 + ‖x‖))
  have ⟨g, i, hg⟩ := hμ.2 C C0
  --> g : F → ℝ;  i : Integrable g μ;  hg : ∀ (x : F), rexp (C * ‖x‖) ≤ g x
  exact (i.const_mul (exp (C * 1))).mono' m.aestronglyMeasurable (.of_forall fun x => (hC x).trans (by grw [mul_add, exp_add, hg]))

/-- Proves that a real function is integrable for a Gaussian measure, or is in one of the classes. -/
scoped macro "tame" : tactic =>
  `(tactic| (intros; (try with_reducible refine QSK.Many.Tame.integrable ?_); fun_prop))

theorem Tame.memLp_two {f : F → ℝ} (hf : Tame f) : MemLp f 2 μ :=
  (memLp_two_iff_integrable_sq hf.1.aestronglyMeasurable).2 (by tame)

@[fun_prop] theorem Bdd.integral {ν : Measure β} [IsFiniteMeasure ν] {f : α → β → ℝ}
    (hf : Bdd fun p : α × β => f p.1 p.2) : Bdd fun x => ∫ y, f x y ∂ν := by
  obtain ⟨m, C, hC⟩ := hf
  --> m : Measurable fun p => f p.1 p.2;  C : ℝ;  hC : ∀ (x : α × β), |f x.1 x.2| ≤ C
  exact ⟨m.stronglyMeasurable.integral_prod_right'.measurable, C * ν.real .univ,
    fun x => norm_integral_le_of_norm_le_const (f := f x) (.of_forall fun y => hC (x, y))⟩

attribute [local instance] Light.prob

variable [OpensMeasurableSpace E] [OpensMeasurableSpace F]

@[fun_prop] theorem Tame.integral {f : E → F → ℝ} (hf : Tame fun p : E × F => f p.1 p.2) :
    Tame fun x => ∫ y, f x y ∂μ := by
  obtain ⟨C, hC⟩ := hf.bound₂
  --> C : ℝ;  hC : ∀ (x : E) (y : F), |f (x, y).1 (x, y).2| ≤ rexp (C * ‖x‖) * rexp (C * (1 + ‖y‖))
  refine .mono (g := fun x => exp (C * ‖x‖) * ∫ y, exp (C * (1 + ‖y‖)) ∂μ) (by fun_prop)
    hf.1.stronglyMeasurable.integral_prod_right'.measurable fun x => ?_
  --> x : E  ⊢ |∫ (y : F), f x y ∂μ| ≤ rexp (C * ‖x‖) * ∫ (y : F), rexp (C * (1 + ‖y‖)) ∂μ
  rw [← integral_const_mul]
  --> ⊢ |∫ (y : F), f x y ∂μ| ≤ ∫ (a : F), rexp (C * ‖x‖) * rexp (C * (1 + ‖a‖)) ∂μ
  exact norm_integral_le_of_norm_le (f := f x) (by tame) (.of_forall (hC x))

@[fun_prop] theorem Lin.integral {f : E → F → ℝ} (hf : Lin fun p : E × F => f p.1 p.2) :
    Lin fun x => ∫ y, f x y ∂μ := by
  obtain ⟨m, C, C0, hC⟩ := hf
  --> m : Measurable fun p => f p.1 p.2;  C : ℝ;  C0 : 0 ≤ C
  --> hC : ∀ (x : E × F), ‖f x.1 x.2‖ ≤ C * (1 + ‖x‖)
  refine .mono (g := fun x => (1 + ‖x‖) * ∫ y, C * (1 + ‖y‖) ∂μ) (by fun_prop)
    m.stronglyMeasurable.integral_prod_right'.measurable fun x => ?_
  --> x : E  ⊢ ‖∫ (y : F), f x y ∂μ‖ ≤ (1 + ‖x‖) * ∫ (y : F), C * (1 + ‖y‖) ∂μ
  rw [← integral_const_mul]
  --> ⊢ ‖∫ (y : F), f x y ∂μ‖ ≤ ∫ (a : F), (1 + ‖x‖) * (C * (1 + ‖a‖)) ∂μ
  refine norm_integral_le_of_norm_le (by tame) (.of_forall fun y => (hC (x, y)).trans ?_)
  --> y : F  ⊢ C * (1 + ‖(x, y)‖) ≤ (1 + ‖x‖) * (C * (1 + ‖y‖))
  have : ‖(x, y)‖ ≤ ‖x‖ + ‖y‖ := max_le_add_of_nonneg (norm_nonneg _) (norm_nonneg _)
  rw [mul_left_comm]
  --> ⊢ C * (1 + ‖(x, y)‖) ≤ C * ((1 + ‖x‖) * (1 + ‖y‖))
  gcongr
  --> ⊢ 1 + ‖(x, y)‖ ≤ (1 + ‖x‖) * (1 + ‖y‖)
  linarith [mul_nonneg (norm_nonneg x) (norm_nonneg y)]

/-- Jensen's inequality. -/
theorem exp_integral_le {ν : Measure α} [IsProbabilityMeasure ν] {f : α → ℝ} (hf : Integrable f ν)
    (he : Integrable (fun x => exp (f x)) ν) : exp (∫ x, f x ∂ν) ≤ ∫ x, exp (f x) ∂ν :=
  le_integral_of_tangent (exp (∫ x, f x ∂ν)) hf he fun x => by grw [← mul_one_add, add_comm, add_one_le_exp, ← exp_add, add_sub_cancel]

@[fun_prop] theorem LogLin.integral {f : E → F → ℝ} (hf : LogLin fun p : E × F => f p.1 p.2) :
    LogLin fun x => ∫ y, f x y ∂μ := by
  refine (LogLin.exp (hf.2.integral (μ := μ) (f := fun x y => Real.log (f x y)))).squeeze hf.tame.integral fun x => ?_
  --> x : E  ⊢ rexp (∫ (y : F), Real.log (f x y) ∂μ) ≤ ∫ (y : F), f x y ∂μ
  have : Lin fun y => Real.log (f x y) := hf.2.comp ((Lin.const x).prodMk .id)
  refine (exp_integral_le this.tame.integrable (Tame.exp this).integrable).trans_eq ?_
  --> ⊢ ∫ (x_1 : F), rexp (Real.log (f x x_1)) ∂μ = ∫ (y : F), f x y ∂μ
  simp only [fun y => exp_log (hf.1 (x, y))]

theorem LogLin.integral_pos {f : F → ℝ} (hf : LogLin f) : 0 < ∫ y, f y ∂μ :=
  (LogLin.integral (f := fun _ : ℝ => f) (by fun_prop)).1 0

/-- Differentiation under a Gaussian integral. The derivative has to be tame locally uniformly in the parameter,
which is said by substituting an arbitrary bounded function for it. -/
theorem hasDerivAt_gaussian {f f' : ℝ → F → ℝ} (hd : ∀ s y, HasDerivAt (f · y) (f' s y) s)
    (hf : ∀ s, Tame (f s)) (hf' : ∀ c : ℝ → ℝ, Bdd c → Measurable c → Tame fun p : ℝ × F => f' (c p.1) p.2) (s : ℝ) :
    HasDerivAt (fun s => ∫ y, f s y ∂μ) (∫ y, f' s y ∂μ) s := by
  have h := hf' (fun t => s + sin t) (by fun_prop) (by fun_prop)
  --> h : Tame fun p => f' (s + sin p.1) p.2
  obtain ⟨-, C, C0, hC⟩ := id h
  --> C : ℝ;  C0 : 0 ≤ C;  hC : ∀ (x : ℝ × F), |f' (s + sin x.1) x.2| ≤ rexp (C * (1 + ‖x‖))
  refine (hasDerivAt_integral_of_dominated_loc_of_deriv_le (bound := fun y => exp (C * (1 + max (π / 2) ‖y‖)))
    (Icc_mem_nhds (sub_one_lt s) (lt_add_one s)) (.of_forall fun t => (hf t).1.aestronglyMeasurable)
    (hf s).integrable ?_ (.of_forall fun y t ht => ?_) (by tame) (.of_forall fun y t _ => hd t y)).2
  --> ⊢ AEStronglyMeasurable (f' s) μ
  · simpa using (h.comp ((Lin.const 0).prodMk .id)).1.aestronglyMeasurable
  --> y : F;  t : ℝ;  ht : t ∈ Set.Icc (s - 1) (s + 1)  ⊢ ‖f' t y‖ ≤ rexp (C * (1 + max (π / 2) ‖y‖))
  · have := hC (arcsin (t - s), y)
    --> this : |f' (s + sin (arcsin (t - s), y).1) (arcsin (t - s), y).2| ≤ rexp (C * (1 + ‖(arcsin (t - s), y)‖))
    rw [sin_arcsin (by linarith [ht.1]) (by linarith [ht.2]), add_sub_cancel] at this
    --> this : |f' t (arcsin (t - s), y).2| ≤ rexp (C * (1 + ‖(arcsin (t - s), y)‖))
    refine this.trans ?_
    --> ⊢ rexp (C * (1 + ‖(arcsin (t - s), y)‖)) ≤ rexp (C * (1 + max (π / 2) ‖y‖))
    gcongr
    --> ⊢ ‖(arcsin (t - s), y)‖ ≤ max (π / 2) ‖y‖
    exact max_le_max_right _ (abs_le.2 (arcsin_mem_Icc _))

end Gaussian

@[fun_prop] theorem LogLin.sum [Fintype ι] [Nonempty ι] {f : ι → E → ℝ} (hf : ∀ i, LogLin (f i)) :
    LogLin fun x => ∑ i, f i x :=
  (hf (Classical.arbitrary ι)).squeeze (.sum _ fun i => (hf i).tame) fun x =>
    Finset.single_le_sum (f := (f · x)) (fun i _ => ((hf i).1 x).le) (Finset.mem_univ _)

@[fun_prop] theorem LogLin.add {f g : E → ℝ} (hf : LogLin f) (hg : LogLin g) : LogLin fun x => f x + g x :=
  hf.squeeze (hf.tame.add hg.tame) fun x => le_add_of_nonneg_right (hg.1 x).le

end QSK.Many
end

section -- Many.Gauss
/-! Standard Gaussian vectors: Laplace transform, shifts, integration by parts, linear images, concentration. -/

namespace QSK.Many

open MeasureTheory ProbabilityTheory Real

variable {α β ι κ S : Type*} [MeasurableSpace α] [MeasurableSpace β] [Fintype ι] [Fintype κ] [Fintype S]

theorem integral_preserving {μ : Measure α} {ν : Measure β} {T : α → β} (h : MeasurePreserving T μ ν)
    {f : β → ℝ} (hf : AEStronglyMeasurable f ν) : ∫ x, f (T x) ∂μ = ∫ y, f y ∂ν :=
  h.hasLaw.integral_comp hf

/-- Resampling one coordinate. -/
theorem measurePreserving_update [DecidableEq ι] (μ : ι → Measure α) [∀ i, IsProbabilityMeasure (μ i)] (i : ι) :
    MeasurePreserving (fun p : (ι → α) × α => Function.update p.1 i p.2) ((Measure.pi μ).prod (μ i))
      (Measure.pi μ) := by
  refine ⟨measurable_update', (Measure.pi_eq fun s hs => ?_).symm⟩
  --> s : ι → Set α;  hs : ∀ (i : ι), MeasurableSet (s i)
  --> ⊢ (Measure.map … ((Measure.pi μ).prod (μ i))) (Set.univ.pi s) = ∏ i, (μ i) (s i)
  have : (fun p : (ι → α) × α => Function.update p.1 i p.2) ⁻¹' Set.univ.pi s
      = Set.univ.pi (Function.update s i .univ) ×ˢ s i := by
    ext p
    --> p : (ι → α) × α
    --> ⊢ p ∈ (fun p => Function.update p.1 i p.2) ⁻¹' Set.univ.pi s ↔ p ∈ Set.univ.pi (Function.update s i Set.univ) ×ˢ s i
    simp only [Set.mem_preimage, Set.mem_univ_pi, Set.mem_prod]
    --> ⊢ (∀ (i_1 : ι), Function.update p.1 i p.2 i_1 ∈ s i_1) ↔ (∀ (i_1 : ι), p.1 i_1 ∈ Function.update s i Set.univ i_1) ∧ p.2 ∈ s i
    rw [Function.forall_update_iff p.1 fun j x => x ∈ s j, Function.forall_update_iff s fun j x => p.1 j ∈ x]
    --> ⊢ (p.2 ∈ s i ∧ ∀ (x : ι), x ≠ i → p.1 x ∈ s x) ↔ (p.1 i ∈ Set.univ ∧ ∀ (x : ι), x ≠ i → p.1 x ∈ s x) ∧ p.2 ∈ s i
    simp [and_comm]
  rw [Measure.map_apply measurable_update' (.univ_pi hs), this, Measure.prod_prod, Measure.pi_pi,
    Fintype.prod_eq_prod_compl_mul i, Fintype.prod_eq_prod_compl_mul i, Function.update_self, measure_univ, mul_one]
  --> ⊢ (∏ i_1 ∈ {i}ᶜ, (μ i_1) (Function.update s i Set.univ i_1)) * (μ i) (s i) = (∏ i ∈ {i}ᶜ, (μ i) (s i)) * (μ i) (s i)
  congr 1
  --> ⊢ ∏ i_1 ∈ {i}ᶜ, (μ i_1) (Function.update s i Set.univ i_1) = ∏ i ∈ {i}ᶜ, (μ i) (s i)
  exact Finset.prod_congr rfl fun j hj => by rw [Function.update_of_ne (by simpa using hj)]

theorem integral_update [DecidableEq ι] {μ : ι → Measure α} [∀ i, IsProbabilityMeasure (μ i)] (i : ι)
    {f : (ι → α) → ℝ} (hf : Integrable f (Measure.pi μ)) :
    ∫ x, f x ∂Measure.pi μ = ∫ x, ∫ z, f (Function.update x i z) ∂μ i ∂Measure.pi μ := by
  rw [← integral_preserving (measurePreserving_update μ i) hf.1]
  --> ⊢ ∫ (x : (ι → α) × α), f (Function.update x.1 i x.2) ∂(Measure.pi μ).prod (μ i) = …
  exact integral_prod _ ((measurePreserving_update μ i).integrable_comp_of_integrable hf)

theorem integrable_integral_update [DecidableEq ι] {μ : ι → Measure α} [∀ i, IsProbabilityMeasure (μ i)] (i : ι)
    {f : (ι → α) → ℝ} (hf : Integrable f (Measure.pi μ)) :
    Integrable (fun x => ∫ z, f (Function.update x i z) ∂μ i) (Measure.pi μ) :=
  ((measurePreserving_update μ i).integrable_comp_of_integrable hf).integral_prod_left

@[fun_prop] theorem Lin.update [DecidableEq ι] {E : Type*} [NormedAddCommGroup E] [MeasurableSpace E]
    {f : E → ι → ℝ} {g : E → ℝ} (i : ι) (hf : Lin f) (hg : Lin g) :
    Lin fun x => Function.update (f x) i (g x) := by
  refine Lin.pi fun j => ?_
  --> j : ι  ⊢ Lin fun x => Function.update (f x) i (g x) j
  by_cases h : j = i <;> simp only [Function.update_apply, h, if_true, if_false] <;> fun_prop

theorem integral_exp_dot (v : ι → ℝ) : ∫ g, exp (v ⬝ᵥ g) ∂gaussPi ι = exp (v ⬝ᵥ v / 2) := by
  simp only [dotProduct, Finset.sum_div, exp_sum, integral_fintype_prod_eq_prod fun i z => exp (v i * z),
    integral_exp_mul, sq]

theorem integral_gauss_neg (f : ℝ → ℝ) : ∫ z, f (-z) ∂gauss = ∫ z, f z ∂gauss :=
  MeasurePreserving.integral_comp ⟨measurable_neg, by simp [gaussianReal_map_neg]⟩ measurableEmbedding_neg f

/-- The Cameron–Martin formula. -/
theorem integral_gaussPi_shift (f : (ι → ℝ) → ℝ) (v : ι → ℝ) :
    ∫ g, f (g + v) ∂gaussPi ι = ∫ g, exp (v ⬝ᵥ g - v ⬝ᵥ v / 2) * f g ∂gaussPi ι := by
  have : (gaussPi ι).map (· + v) = (gaussPi ι).withDensity fun g => .ofReal (exp (v ⬝ᵥ g - v ⬝ᵥ v / 2)) := by
    refine (Measure.pi_map_pi (f := fun i z => z + v i) (by fun_prop)).trans (Measure.pi_eq fun s hs => ?_)
    --> s : ι → Set ℝ;  hs : ∀ (i : ι), MeasurableSet (s i)
    --> ⊢ ((gaussPi ι).withDensity …) (Set.univ.pi s) = ∏ i, (Measure.map (fun z => z + v i) gauss) (s i)
    rw [withDensity_apply _ (.univ_pi hs), ← ofReal_integral_eq_lintegral_ofReal (.restrict (by tame))
      (.of_forall fun _ => exp_nonneg _), Measure.restrict_pi_pi]
    --> ⊢ ENNReal.ofReal (∫ (x : ι → ℝ), rexp (v ⬝ᵥ x - v ⬝ᵥ v / 2) ∂Measure.pi fun i => gauss.restrict (s i)) = …
    simp only [dotProduct, Finset.sum_div, ← Finset.sum_sub_distrib, exp_sum, ← sq]
    --> ⊢ ENNReal.ofReal (∫ (x : ι → ℝ), ∏ x_1, rexp (v x_1 * x x_1 - v x_1 ^ 2 / 2) ∂…) = …
    rw [integral_fintype_prod_eq_prod fun i z => exp (v i * z - v i ^ 2 / 2),
      ENNReal.ofReal_prod_of_nonneg fun _ _ => by positivity]
    --> ⊢ ∏ i, ENNReal.ofReal (∫ (x : ℝ) in s i, rexp (v i * x - v i ^ 2 / 2) ∂gauss) = …
    congr 1 with i
    --> i : ι
    --> ⊢ ENNReal.ofReal (∫ (x : ℝ) in s i, rexp (v i * x - v i ^ 2 / 2) ∂gauss) = (Measure.map (fun z => z + v i) gauss) (s i)
    rw [← ofReal_measureReal, ← integral_indicator_one (hs i), (measurableEmbedding_addRight _).integral_map,
      integral_gauss_shift, ← integral_indicator (hs i)]
    --> ⊢ ENNReal.ofReal (∫ (x : ℝ), (s i).indicator (fun x => rexp (v i * x - v i ^ 2 / 2)) x ∂gauss) = ENNReal.ofReal (∫ (z : ℝ), rexp (v i * z - v i ^ 2 / 2) * (s i).indicator 1 z ∂gauss)
    simp [Set.indicator]
  rw [← (measurableEmbedding_addRight v).integral_map, this,
    integral_withDensity_eq_integral_toReal_smul (by fun_prop) (by simp)]
  --> ⊢ ∫ (x : ι → ℝ), (ENNReal.ofReal (rexp (v ⬝ᵥ x - v ⬝ᵥ v / 2))).toReal • f x ∂gaussPi ι = …
  simp [exp_nonneg]

/-- Gaussian integration by parts in the direction `v`. -/
theorem stein {f f' : (ι → ℝ) → ℝ} {v : ι → ℝ} (hd : ∀ g, HasDerivAt (fun t : ℝ => f (g + t • v)) (f' g) 0)
    (hf : Tame f) (hf' : Tame f') : ∫ g, v ⬝ᵥ g * f g ∂gaussPi ι = ∫ g, f' g ∂gaussPi ι := by
  have h1 := hasDerivAt_gaussian (μ := gaussPi ι) (f := fun t g => f (g + t • v)) (f' := fun t g => f' (g + t • v))
    (fun s g => by
      --> s : ℝ;  g : ι → ℝ  ⊢ HasDerivAt (fun x => f (g + x • v)) (f' (g + s • v)) s
      have := hd (g + s • v)
      --> this : HasDerivAt (fun t => f (g + s • v + t • v)) (f' (g + s • v)) 0
      rw [← sub_self s] at this
      --> this : HasDerivAt (fun t => f (g + s • v + t • v)) (f' (g + s • v)) (s - s)
      simpa [sub_smul] using this.comp_sub_const s s) (by tame) (by tame) 0
  --> h1 : HasDerivAt (fun s => ∫ (y : ι → ℝ), f (y + s • v) ∂gaussPi ι) (∫ (y : ι → ℝ), f' (y + 0 • v) ∂gaussPi ι) 0
  have h2 := hasDerivAt_gaussian (μ := gaussPi ι) (fun s g => ((hasDerivAt_mul_const (v ⬝ᵥ g)).fun_sub
    (((hasDerivAt_id' s).fun_mul (hasDerivAt_mul_const (v ⬝ᵥ v))).div_const 2)).exp.mul_const (f g))
    (by tame) (by tame) 0
  --> h2 : HasDerivAt (fun s => ∫ (y : ι → ℝ), rexp (s * v ⬝ᵥ y - s * (s * v ⬝ᵥ v) / 2) * f y ∂gaussPi ι) (∫ (y : ι → ℝ), rexp (0 * v ⬝ᵥ y - 0 * (0 * v ⬝ᵥ v) / 2) * (v ⬝ᵥ y - (1 * (0 * v ⬝ᵥ v) + 0 * v ⬝ᵥ v) / 2) * f y ∂gaussPi ι) 0
  simp only [integral_gaussPi_shift, smul_dotProduct, dotProduct_smul, smul_eq_mul] at h1
  --> h1 : HasDerivAt (fun s => ∫ (g : ι → ℝ), rexp (s * v ⬝ᵥ g - s * (s * v ⬝ᵥ v) / 2) * f g ∂gaussPi ι) (∫ (g : ι → ℝ), rexp (0 * v ⬝ᵥ g - 0 * (0 * v ⬝ᵥ v) / 2) * f' g ∂gaussPi ι) 0
  simpa using h2.unique h1

theorem stein_coord [DecidableEq ι] {f f' : (ι → ℝ) → ℝ} {i : ι}
    (hd : ∀ g, HasDerivAt (fun t => f (Function.update g i t)) (f' g) (g i)) (hf : Tame f) (hf' : Tame f') :
    ∫ g, g i * f g ∂gaussPi ι = ∫ g, f' g ∂gaussPi ι := by
  refine .trans (by simp) (stein (v := Pi.single i 1) (fun g => ?_) hf hf')
  --> g : ι → ℝ  ⊢ HasDerivAt (fun t => f (g + t • Pi.single i 1)) (f' g) 0
  have := hd g
  --> this : HasDerivAt (fun t => f (Function.update g i t)) (f' g) (g i)
  rw [← add_zero (g i)] at this
  --> this : HasDerivAt (fun t => f (Function.update g i t)) (f' g) (g i + 0)
  refine this.comp_const_add.congr_of_eventuallyEq (.of_forall fun t => congrArg f (funext fun j => ?_))
  --> t : ℝ;  j : ι  ⊢ (g + t • Pi.single i 1) j = Function.update g i (g i + t) j
  by_cases h : j = i <;> simp [h]

theorem stein_real {f f' : ℝ → ℝ} (hd : ∀ z, HasDerivAt f (f' z) z) (hf : Tame f) (hf' : Tame f') :
    ∫ z, z * f z ∂gauss = ∫ z, f' z ∂gauss := by
  simp only [← (measurePreserving_funUnique gauss Unit).integral_comp']
  --> ⊢ (∫ (x : Unit → ℝ), (MeasurableEquiv.funUnique Unit ℝ) x * f ((MeasurableEquiv.funUnique Unit ℝ) x) ∂Measure.pi fun x => gauss) = ∫ (x : Unit → ℝ), f' ((MeasurableEquiv.funUnique Unit ℝ) x) ∂Measure.pi fun x => gauss
  exact stein_coord (f := fun g => f (g ())) (f' := fun g => f' (g ())) (fun g => hd _) (by tame) (by tame)

theorem integral_gauss_pow (k : ℕ) : ∫ z, z ^ (k + 2) ∂gauss = (k + 1) * ∫ z, z ^ k ∂gauss := by
  simpa [← pow_succ', integral_const_mul] using stein_real (hasDerivAt_pow (k + 1)) (by tame) (by tame)

theorem integral_gauss_sq : ∫ z, z ^ 2 ∂gauss = 1 := by simp [integral_gauss_pow]

theorem integral_gauss_pow_four : ∫ z, z ^ 4 ∂gauss = 3 := by norm_num [integral_gauss_pow]

theorem integral_gauss_abs_le : ∫ z, |z| ∂gauss ≤ 1 := by
  refine (integral_mono (g := fun z => (z ^ 2 + 1) / 2) (by tame) (by tame) fun z => ?_).trans_eq ?_
  --> z : ℝ  ⊢ |z| ≤ (fun z => (z ^ 2 + 1) / 2) z
  · linarith [sq_nonneg (|z| - 1), sq_abs z]
  --> ⊢ ∫ (x : ℝ), (x ^ 2 + 1) / 2 ∂gauss = 1
  · rw [integral_div, integral_add (by tame) (by tame), integral_gauss_sq]
    --> ⊢ (1 + ∫ (a : ℝ), 1 ∂gauss) / 2 = 1
    simp

theorem integral_dot (v : ι → ℝ) : ∫ g, v ⬝ᵥ g ∂gaussPi ι = 0 := by
  simpa using stein (v := v) (f := fun _ => 1) (fun _ => hasDerivAt_const _ _) (by tame) (by tame)

theorem hasDerivAt_dot_line (u g v : ι → ℝ) (s : ℝ) : HasDerivAt (fun t : ℝ => u ⬝ᵥ (g + t • v)) (u ⬝ᵥ v) s := by
  simpa using hasDerivAt_mul_const (u ⬝ᵥ v)

theorem integral_dot_mul_dot (u v : ι → ℝ) : ∫ g, u ⬝ᵥ g * v ⬝ᵥ g ∂gaussPi ι = u ⬝ᵥ v := by
  simpa [dotProduct_comm v u] using stein (f := (v ⬝ᵥ ·)) (fun g => hasDerivAt_dot_line v g u 0) (by tame) (by tame)

theorem dot_self_nonneg (v : ι → ℝ) : 0 ≤ v ⬝ᵥ v := Finset.sum_nonneg fun _ _ => mul_self_nonneg _

theorem map_sqrt_mul (c : ℝ) : gauss.map (√c * ·) = gaussianReal 0 c.toNNReal := by
  simp [gaussianReal_map_const_mul, sq_sqrt', Real.toNNReal]

theorem integral_gaussPi (f : (ι → ℝ) → ℝ) : ∫ g, f g ∂gaussPi ι = ∫ g, (∏ i, gaussianPDFReal 0 1 (g i)) * f g := by
  have p := gaussianPDFReal_nonneg 0 1
  --> p : ∀ (x : ℝ), 0 ≤ gaussianPDFReal 0 1 x
  have P (g : ι → ℝ) := Finset.prod_nonneg (s := .univ) fun i _ => p (g i)
  --> P : ∀ (g : ι → ℝ), 0 ≤ ∏ i, gaussianPDFReal 0 1 (g i)
  rw [gaussPi, Measure.pi_eq (μ' := volume.withDensity fun g => .ofReal (∏ i, gaussianPDFReal 0 1 (g i))) fun s hs => ?_]
  --> ⊢ (∫ (g : ι → ℝ), f g ∂ℙ.withDensity fun g => ENNReal.ofReal (∏ i, gaussianPDFReal 0 1 (g i))) = …
  · rw [integral_withDensity_eq_integral_toReal_smul (by fun_prop) (by simp)]
    --> ⊢ ∫ (x : ι → ℝ), (ENNReal.ofReal (∏ i, gaussianPDFReal 0 1 (x i))).toReal • f x ∂ℙ = …
    simp [P]
  --> s : ι → Set ℝ;  hs : ∀ (i : ι), MeasurableSet (s i)
  --> ⊢ (ℙ.withDensity fun g => ENNReal.ofReal (∏ i, gaussianPDFReal 0 1 (g i))) (Set.univ.pi s) = ∏ i, gauss (s i)
  rw [withDensity_apply _ (.univ_pi hs), volume_pi, ← ofReal_integral_eq_lintegral_ofReal
    (.restrict (.fintype_prod fun _ => integrable_gaussianPDFReal 0 1)) (.of_forall P), Measure.restrict_pi_pi,
    integral_fintype_prod_eq_prod, ENNReal.ofReal_prod_of_nonneg fun _ _ => integral_nonneg p]
  --> ⊢ ∏ i, ENNReal.ofReal (∫ (x : ℝ) in s i, gaussianPDFReal 0 1 x ∂ℙ) = ∏ i, gauss (s i)
  simp only [gaussianReal_apply_eq_integral 0 one_ne_zero]

theorem integral_reflect (R : (ι → ℝ) →ₙ+ ι → ℝ) (m : Measurable R) (i : Function.Involutive R) (h : ∀ g, R g ⬝ᵥ R g = g ⬝ᵥ g)
    (f : (ι → ℝ) → ℝ) : ∫ g, f (R g) ∂gaussPi ι = ∫ g, f g ∂gaussPi ι := by
  have e : MeasurableEmbedding R := (MeasurableEquiv.ofInvolutive R i m).measurableEmbedding
  have := e.sigmaFinite_map (μ := volume)
  --> this : SigmaFinite (Measure.map ⇑R ℙ)
  have := isAddLeftInvariant_map (μ := volume) R m i.surjective
  --> this : (Measure.map ⇑R ℙ).IsAddLeftInvariant
  have ⟨c, hc⟩ : ∃ c : ENNReal, volume.map R = c • volume :=
    ⟨_, measure_eq_sub_vadd (s := .Icc 0 1) _ _ (by simp [volume_Icc_pi]) (by simp [volume_Icc_pi])⟩
  have H (f : (ι → ℝ) → ℝ) : ∫ g, f (R g) ∂gaussPi ι = c.toReal • ∫ g, f g ∂gaussPi ι := by
    rw [integral_gaussPi, integral_gaussPi, ← integral_smul_measure, ← hc, e.integral_map]
    --> ⊢ ∫ (g : ι → ℝ), (∏ i, gaussianPDFReal 0 1 (g i)) * f (R g) = ∫ (x : ι → ℝ), (∏ i, gaussianPDFReal 0 1 (R x i)) * f (R x) ∂ℙ
    simp only [gaussianPDFReal, Finset.prod_mul_distrib, ← exp_sum, ← Finset.sum_div, Finset.sum_neg_distrib, sub_zero, sq, ← dotProduct.eq_1, h]
  rw [H, ← show 1 = c.toReal by simpa using H 1, one_smul]

theorem integral_eq_of_gram {A B : S → ι → ℝ} (h : ∀ x y, A x ⬝ᵥ A y = B x ⬝ᵥ B y) (f : (S → ℝ) → ℝ) (s : Finset S) (e : ∀ x ∉ s, A x = B x) :
    ∫ g, f (fun x => A x ⬝ᵥ g) ∂gaussPi ι = ∫ g, f (fun x => B x ⬝ᵥ g) ∂gaussPi ι := by
  induction s using Finset.cons_induction generalizing A with
  --> e : ∀ x ∉ ∅, A x = B x
  | empty => simp [e]
  | cons t s _ ih =>
    --> t : S;  h✝ : t ∉ s
    --> ih : ∀ {A : S → ι → ℝ}, (∀ (x y : S), A x ⬝ᵥ A y = B x ⬝ᵥ B y) → (∀ x ∉ s, A x = B x) → ∫ (g : ι → ℝ), f fun x => A x ⬝ᵥ g ∂gaussPi ι = ∫ (g : ι → ℝ), f fun x => B x ⬝ᵥ g ∂gaussPi ι
    --> e : ∀ x ∉ Finset.cons t s h✝, A x = B x
    generalize hu : A t - B t = u
    --> u : ι → ℝ;  hu : A t - B t = u
    have k : (u ⬝ᵥ u / u ⬝ᵥ u) • u = u := by by_cases u = 0 <;> simp [*, -hu]
    let R g := g - (2 * (u ⬝ᵥ g / u ⬝ᵥ u)) • u
    have a x y : R x ⬝ᵥ y = x ⬝ᵥ R y := by simp [R, dotProduct_comm x u]; /-> ⊢ 2 * (u ⬝ᵥ x / u ⬝ᵥ u) * u ⬝ᵥ y = 2 * (u ⬝ᵥ y / u ⬝ᵥ u) * u ⬝ᵥ x -/ ring
    have i g : R (R g) = g := by
      simp only [R, dotProduct_sub, dotProduct_smul]
      --> ⊢ g - (2 * (u ⬝ᵥ g / u ⬝ᵥ u)) • u - (2 * ((u ⬝ᵥ g - (2 * (u ⬝ᵥ g / u ⬝ᵥ u)) • (u ⬝ᵥ u)) / u ⬝ᵥ u)) • u = g
      linear_combination (norm := module) (4 * (u ⬝ᵥ g / u ⬝ᵥ u)) • k
    refine .trans ?_ (ih (A := fun x => R (A x)) (by simpa only [a, i]) fun x hx => ?_)
    --> ⊢ ∫ (g : ι → ℝ), f fun x => A x ⬝ᵥ g ∂gaussPi ι = ∫ (g : ι → ℝ), f fun x => R (A x) ⬝ᵥ g ∂gaussPi ι
    · simp only [a]
      --> ⊢ ∫ (g : ι → ℝ), f fun x => A x ⬝ᵥ g ∂gaussPi ι = ∫ (g : ι → ℝ), f fun x => A x ⬝ᵥ R g ∂gaussPi ι
      exact (integral_reflect ⟨R, fun x y => by simp only [R, dotProduct_add]; module⟩ (by dsimp; fun_prop) i (by simp [a, i]) _).symm
    --> x : S;  hx : x ∉ s  ⊢ R (A x) = B x
    obtain rfl | n := eq_or_ne x t
    --> e : ∀ x_1 ∉ Finset.cons x s h✝, A x_1 = B x_1;  hu : A x - B x = u
    · have : 2 * u ⬝ᵥ A x = u ⬝ᵥ u := by simp [← hu, h, dotProduct_comm (A x) (B x)]; /-> ⊢ 2 * (B x ⬝ᵥ B x - B x ⬝ᵥ A x) = B x ⬝ᵥ B x - B x ⬝ᵥ A x - (B x ⬝ᵥ A x - B x ⬝ᵥ B x) -/ ring
      simp only [R, mul_div, this, k]
      --> ⊢ A x - u = B x
      rw [← hu, sub_sub_cancel]
    --> n : x ≠ t
    · have := e x (by simp [n, hx])
      --> this : A x = B x
      simp [R, ← hu, this, this ▸ h t x]

/-- The law of a centred Gaussian vector depends only on its covariance. -/
theorem integral_eq_of_cov {A : S → ι → ℝ} {B : S → κ → ℝ} (h : ∀ x y, A x ⬝ᵥ A y = B x ⬝ᵥ B y)
    {f : (S → ℝ) → ℝ} (hf : Measurable f) :
    ∫ g, f (fun x => A x ⬝ᵥ g) ∂gaussPi ι = ∫ g, f (fun x => B x ⬝ᵥ g) ∂gaussPi κ := by
  have := integral_eq_of_gram (A := fun x => Sum.elim (A x) 0) (B := fun x => Sum.elim 0 (B x)) (by simpa) f .univ (by simp)
  --> this : ∫ (g : ι ⊕ κ → ℝ), f fun x => Sum.elim (A x) 0 ⬝ᵥ g ∂gaussPi (ι ⊕ κ) = ∫ (g : ι ⊕ κ → ℝ), f fun x => Sum.elim 0 (B x) ⬝ᵥ g ∂gaussPi (ι ⊕ κ)
  have e (F : (ι ⊕ κ → ℝ) → ℝ) : ∫ g, F (Sum.elim g.1 g.2) ∂(gaussPi ι).prod (gaussPi κ) = _ :=
    (measurePreserving_sumPiEquivProdPi_symm fun _ => gauss).integral_comp' F
  --> e : ∀ (F : (ι ⊕ κ → ℝ) → ℝ), ∫ (g : (ι → ℝ) × (κ → ℝ)), F (Sum.elim g.1 g.2) ∂(gaussPi ι).prod (gaussPi κ) = ∫ (y : ι ⊕ κ → ℝ), F y ∂Measure.pi fun x => gauss
  simpa [← e, integral_fun_fst fun g => f (A · ⬝ᵥ g), integral_fun_snd fun g => f (B · ⬝ᵥ g)] using this

theorem integral_gaussPi_sum {f : (ι ⊕ κ → ℝ) → ℝ} (hf : Tame f) :
    ∫ g, f g ∂gaussPi (ι ⊕ κ) = ∫ g, ∫ g', f (Sum.elim g g') ∂gaussPi κ ∂gaussPi ι := by
  have h := measurePreserving_sumPiEquivProdPi_symm fun _ : ι ⊕ κ => gauss
  --> h : MeasurePreserving (⇑(MeasurableEquiv.sumPiEquivProdPi fun x => ℝ).symm) ((Measure.pi fun i => gauss).prod (Measure.pi fun i => gauss)) (Measure.pi fun x => gauss)
  rw [← h.integral_comp']
  --> ⊢ ∫ (x : (ι → ℝ) × (κ → ℝ)), f ((MeasurableEquiv.sumPiEquivProdPi fun x => ℝ).symm x) ∂(Measure.pi fun i => gauss).prod (Measure.pi fun i => gauss) = …
  exact integral_prod _ (h.integrable_comp_of_integrable hf.integrable)

/-- Covariances of independent Gaussian vectors add. -/
theorem integral_eq_of_cov_add {κ' : Type*} [Fintype κ'] {A : S → ι → ℝ} {B : S → κ → ℝ} {C : S → κ' → ℝ}
    (h : ∀ x y, A x ⬝ᵥ A y = B x ⬝ᵥ B y + C x ⬝ᵥ C y) {f : (S → ℝ) → ℝ} (hf : Tame f) :
    ∫ g, f (fun x => A x ⬝ᵥ g) ∂gaussPi ι = ∫ g, ∫ g', f (fun x => B x ⬝ᵥ g + C x ⬝ᵥ g') ∂gaussPi κ' ∂gaussPi κ := by
  rw [integral_eq_of_cov (B := fun x => Sum.elim (B x) (C x)) (by simpa using h) hf.1, integral_gaussPi_sum (by tame)]
  --> ⊢ ∫ (g : κ → ℝ), ∫ (g' : κ' → ℝ), f fun x => Sum.elim (B x) (C x) ⬝ᵥ Sum.elim g g' ∂gaussPi κ' ∂gaussPi κ = …
  simp

theorem integral_gauss_add {f : ℝ → ℝ} (hf : Tame f) (a b : ℝ) :
    ∫ z, ∫ z', f (a * z + b * z') ∂gauss ∂gauss = ∫ z, f (√(a ^ 2 + b ^ 2) * z) ∂gauss := by
  simp only [← (measurePreserving_funUnique gauss Unit).integral_comp']
  --> ⊢ (∫ (x : Unit → ℝ), ∫ (x_1 : Unit → ℝ), f (a * (MeasurableEquiv.funUnique Unit ℝ) x + b * (MeasurableEquiv.funUnique Unit ℝ) x_1) ∂Measure.pi fun x => gauss ∂Measure.pi fun x => gauss) = ∫ (x : Unit → ℝ), f (√(a ^ 2 + b ^ 2) * (MeasurableEquiv.funUnique Unit ℝ) x) ∂Measure.pi fun x => gauss
  simpa using (integral_eq_of_cov_add (A := fun _ _ : Unit => √(a ^ 2 + b ^ 2)) (B := fun _ _ : Unit => a)
    (C := fun _ _ : Unit => b) (f := fun x => f (x ())) (by simp [← sq, add_nonneg, sq_nonneg]) (by tame)).symm

theorem integral_exp_sub_le {f : ℝ → ℝ} {c : ℝ} (hf : Lin f) (h : ∀ x y, |f x - f y| ≤ c * |x - y|) (t : ℝ) :
    ∫ z, exp (t * f z) ∂gauss ≤ exp (t ^ 2 * c ^ 2) * exp (t * ∫ z, f z ∂gauss) := by
  have e (f : ℝ → ℝ) (hf : Lin f) (t : ℝ) : Integrable (fun p : ℝ × ℝ => cosh (t * (f p.1 - f p.2))) (gauss.prod gauss) ∧
      ∫ p, cosh (t * (f p.1 - f p.2)) ∂gauss.prod gauss = (∫ z, exp (t * f z) ∂gauss) * ∫ z, exp (-t * f z) ∂gauss := by
    have (x y : ℝ) : cosh (t * (x - y)) = (exp (t * x) * exp (-t * y) + exp (-t * x) * exp (t * y)) / 2 := by
      simp only [cosh_eq, ← exp_add]
      --> ⊢ (rexp (t * (x - y)) + rexp (-(t * (x - y)))) / 2 = (rexp (t * x + -t * y) + rexp (-t * x + t * y)) / 2
      ring_nf
    simp only [this]
    --> ⊢ Integrable (fun p => (rexp (t * f p.1) * rexp (-t * f p.2) + rexp (-t * f p.1) * rexp (t * f p.2)) / 2) (gauss.prod gauss) ∧ ∫ (p : ℝ × ℝ), (rexp (t * f p.1) * rexp (-t * f p.2) + rexp (-t * f p.1) * rexp (t * f p.2)) / 2 ∂gauss.prod gauss = …
    refine ⟨by tame, ?_⟩
    --> ⊢ ∫ (p : ℝ × ℝ), (rexp (t * f p.1) * rexp (-t * f p.2) + rexp (-t * f p.1) * rexp (t * f p.2)) / 2 ∂gauss.prod gauss = (∫ (z : ℝ), rexp (t * f z) ∂gauss) * ∫ (z : ℝ), rexp (-t * f z) ∂gauss
    rw [integral_div, integral_add (by tame) (by tame)]
    --> ⊢ (∫ (a : ℝ × ℝ), rexp (t * f a.1) * rexp (-t * f a.2) ∂gauss.prod gauss + ∫ (a : ℝ × ℝ), rexp (-t * f a.1) * rexp (t * f a.2) ∂gauss.prod gauss) / 2 = …
    simp only [fun a b => integral_prod_mul (μ := gauss) (ν := gauss) (fun z => exp (a * f z)) fun z => exp (b * f z)]
    --> ⊢ ((∫ (x : ℝ), rexp (t * f x) ∂gauss) * ∫ (y : ℝ), rexp (-t * f y) ∂gauss + (∫ (y : ℝ), rexp (-t * f y) ∂gauss) * ∫ (x : ℝ), rexp (t * f x) ∂gauss) / 2 = (∫ (x : ℝ), rexp (t * f x) ∂gauss) * ∫ (y : ℝ), rexp (-t * f y) ∂gauss
    ring
  have h1 := integral_mono (e f hf t).1 (e _ .id (t * c)).1 fun p => cosh_le_cosh.2 (by
    --> p : ℝ × ℝ  ⊢ |t * (f p.1 - f p.2)| ≤ |t * c * (p.1 - p.2)|
    simp only [abs_mul, mul_assoc]
    --> ⊢ |t| * |f p.1 - f p.2| ≤ |t| * (|c| * |p.1 - p.2|)
    grw [h, ← le_abs_self c])
  --> h1 : ∫ (x : ℝ × ℝ), cosh (t * (f x.1 - f x.2)) ∂gauss.prod gauss ≤ ∫ (x : ℝ × ℝ), cosh (t * c * (x.1 - x.2)) ∂gauss.prod gauss
  rw [(e f hf t).2, (e _ .id (t * c)).2, integral_exp_mul, integral_exp_mul] at h1
  --> h1 : (∫ (z : ℝ), rexp (t * f z) ∂gauss) * ∫ (z : ℝ), rexp (-t * f z) ∂gauss ≤ rexp ((t * c) ^ 2 / 2) * rexp ((-(t * c)) ^ 2 / 2)
  grw [← exp_integral_le (f := fun z => -t * f z) (by tame) (by tame), ← le_div_iff₀ (exp_pos _)] at h1
  --> h1 : ∫ (z : ℝ), rexp (t * f z) ∂gauss ≤ … / rexp (∫ (x : ℝ), -t * f x ∂gauss)
  refine h1.trans_eq ?_
  --> ⊢ rexp ((t * c) ^ 2 / 2) * rexp ((-(t * c)) ^ 2 / 2) / rexp (∫ (x : ℝ), -t * f x ∂gauss) = …
  simp only [← exp_add, ← exp_sub, integral_const_mul]
  --> ⊢ rexp ((t * c) ^ 2 / 2 + (-(t * c)) ^ 2 / 2 - -t * ∫ (a : ℝ), f a ∂gauss) = rexp (t ^ 2 * c ^ 2 + t * ∫ (a : ℝ), f a ∂gauss)
  ring_nf

theorem integral_exp_le_of_lipschitz [DecidableEq ι] {f : (ι → ℝ) → ℝ} {c : ι → ℝ} (hf : Lin f)
    (h : ∀ g i z, |f (Function.update g i z) - f g| ≤ c i * |z - g i|) (t : ℝ) :
    ∫ g, exp (t * f g) ∂gaussPi ι ≤ exp (t ^ 2 * ∑ i, c i ^ 2) * exp (t * ∫ g, f g ∂gaussPi ι) := by
  have hs : ∀ g g', (∀ i ∈ Finset.univ, g i = g' i) → f g = f g' := fun g g' h => congrArg f (by ext; /-> g g' : ι → ℝ;  h : ∀ i ∈ Finset.univ, g i = g' i;  x✝ : ι  ⊢ g x✝ = g' x✝ -/ simp [h])
  generalize (Finset.univ : Finset ι) = s at hs
  --> s : Finset ι;  hs : ∀ (g g' : ι → ℝ), (∀ i ∈ s, g i = g' i) → f g = f g'
  --> ⊢ … ≤ rexp (t ^ 2 * ∑ i ∈ s, c i ^ 2) * …
  induction s using Finset.induction_on generalizing f with
  --> hs : ∀ (g g' : ι → ℝ), (∀ i ∈ ∅, g i = g' i) → f g = f g'  ⊢ … ≤ rexp (t ^ 2 * ∑ i ∈ ∅, c i ^ 2) * …
  | empty => simp [fun g => hs g 0 (by simp)]
  | insert i s hi ih =>
    --> i : ι;  hi : i ∉ s
    --> ih : ∀ {f : (ι → ℝ) → ℝ}, Lin f → (∀ (g : ι → ℝ) (i : ι) (z : ℝ), |f (Function.update g i z) - f g| ≤ c i * |z - g i|) → (∀ (g g' : ι → ℝ), (∀ i ∈ s, g i = g' i) → f g = f g') → ∫ (g : ι → ℝ), rexp (t * f g) ∂gaussPi ι ≤ rexp (t ^ 2 * ∑ i ∈ s, c i ^ 2) * rexp (t * ∫ (g : ι → ℝ), f g ∂gaussPi ι)
    --> hs : ∀ (g g' : ι → ℝ), (∀ i_1 ∈ insert i s, g i_1 = g' i_1) → f g = f g'
    --> ⊢ … ≤ rexp (t ^ 2 * ∑ i ∈ insert i s, c i ^ 2) * …
    rw [integral_update i (by tame), integral_update i (f := f) (by tame), Finset.sum_insert hi, mul_add, exp_add,
      mul_assoc]
    --> ⊢ (∫ (x : ι → ℝ), ∫ (z : ℝ), rexp (t * f (Function.update x i z)) ∂gauss ∂Measure.pi fun x => gauss) ≤ rexp (t ^ 2 * c i ^ 2) * (rexp (t ^ 2 * ∑ x ∈ s, c x ^ 2) * rexp (t * ∫ (x : ι → ℝ), ∫ (z : ℝ), f (Function.update x i z) ∂gauss ∂Measure.pi fun x => gauss))
    refine le_trans ?_ (mul_le_mul_of_nonneg_left (ih (by tame) (fun g j z => ?_) fun g g' e => ?_) (exp_nonneg _))
    --> ⊢ … ≤ rexp (t ^ 2 * c i ^ 2) * ∫ (g : ι → ℝ), rexp (t * ∫ (z : ℝ), f (Function.update g i z) ∂gauss) ∂gaussPi ι
    · rw [← integral_const_mul]
      --> ⊢ … ≤ ∫ (a : ι → ℝ), rexp (t ^ 2 * c i ^ 2) * rexp (t * ∫ (z : ℝ), f (Function.update a i z) ∂gauss) ∂gaussPi ι
      exact integral_mono (by tame) (by tame) fun g => integral_exp_sub_le (by tame)
        (fun x y => by simpa using h (Function.update g i y) i x) t
    --> g : ι → ℝ;  j : ι;  z : ℝ
    --> ⊢ |∫ (z_1 : ℝ), f (Function.update (Function.update g j z) i z_1) ∂gauss - ∫ (z : ℝ), f (Function.update g i z) ∂gauss| ≤ c j * |z - g j|
    · rcases eq_or_ne j i with rfl | e
      --> hi : j ∉ s;  hs : ∀ (g g' : ι → ℝ), (∀ i ∈ insert j s, g i = g' i) → f g = f g'
      --> ⊢ |∫ (z_1 : ℝ), f (Function.update (Function.update g j z) j z_1) ∂gauss - ∫ (z : ℝ), f (Function.update g j z) ∂gauss| ≤ c j * |z - g j|
      · simpa using (abs_nonneg _).trans (h g j z)
      --> e : j ≠ i
      rw [← integral_sub (by tame) (by tame), ← norm_eq_abs]
      --> ⊢ ‖∫ (a : ℝ), f (Function.update (Function.update g j z) i a) - f (Function.update g i a) ∂gauss‖ ≤ c j * |z - g j|
      refine (norm_integral_le_of_norm_le_const (C := c j * |z - g j|) (.of_forall fun y => ?_)).trans (by simp)
      --> y : ℝ
      --> ⊢ ‖f (Function.update (Function.update g j z) i y) - f (Function.update g i y)‖ ≤ c j * |z - g j|
      simpa [Function.update_comm e, e] using h (Function.update g i y) j z
    --> g g' : ι → ℝ;  e : ∀ i ∈ s, g i = g' i
    --> ⊢ ∫ (z : ℝ), f (Function.update g i z) ∂gauss = ∫ (z : ℝ), f (Function.update g' i z) ∂gauss
    · congr 1 with z
      --> z : ℝ  ⊢ f (Function.update g i z) = f (Function.update g' i z)
      exact hs _ _ fun j hj => by by_cases h : j = i <;> simp_all only [Finset.mem_insert, Function.update_apply, if_true, false_or]

/-- Concentration for functions that are Lipschitz in each coordinate. Use with `HasSubgaussianMGF.measure_ge_le`. -/
theorem subgaussian_of_lipschitz [DecidableEq ι] {f : (ι → ℝ) → ℝ} {c : ι → ℝ} {v : NNReal} (hf : Lin f)
    (h : ∀ g i z, |f (Function.update g i z) - f g| ≤ c i * |z - g i|) (hv : 2 * ∑ i, c i ^ 2 ≤ v) :
    HasSubgaussianMGF (fun g => f g - ∫ g, f g ∂gaussPi ι) v (gaussPi ι) := by
  refine ⟨by tame, fun t => ?_⟩
  --> t : ℝ  ⊢ mgf (fun g => f g - ∫ (g : ι → ℝ), f g ∂gaussPi ι) (gaussPi ι) t ≤ rexp (↑v * t ^ 2 / 2)
  simp only [mgf, mul_sub, exp_sub, integral_div]
  --> ⊢ (∫ (a : ι → ℝ), rexp (t * f a) ∂gaussPi ι) / rexp (t * ∫ (g : ι → ℝ), f g ∂gaussPi ι) ≤ rexp (↑v * t ^ 2 / 2)
  grw [integral_exp_le_of_lipschitz hf h, ← hv, mul_div_cancel_right₀ _ (exp_ne_zero _), exp_le_exp]
  --> ⊢ t ^ 2 * ∑ i, c i ^ 2 ≤ (2 * ∑ i, c i ^ 2) * t ^ 2 / 2
  linarith

theorem variance_le_of_lipschitz [DecidableEq ι] {f : (ι → ℝ) → ℝ} {c : ι → ℝ} {v : ℝ} (hf : Lin f)
    (h : ∀ g i z, |f (Function.update g i z) - f g| ≤ c i * |z - g i|) (v0 : 0 < v) (hv : ∑ i, c i ^ 2 ≤ v) :
    ∫ g, (f g - ∫ g, f g ∂gaussPi ι) ^ 2 ∂gaussPi ι ≤ 12 * v := by
  have h1 := (subgaussian_of_lipschitz (v := .mk (2 * v) (by positivity)) hf h (by simpa)).mgf_le
  --> h1 : ∀ (t : ℝ), mgf (fun g => f g - ∫ (g : ι → ℝ), f g ∂gaussPi ι) (gaussPi ι) t ≤ rexp (↑(NNReal.mk (2 * v) ⋯) * t ^ 2 / 2)
  generalize ∫ g, f g ∂gaussPi ι = m at *
  --> m : ℝ
  --> h1 : ∀ (t : ℝ), mgf (fun g => f g - m) (gaussPi ι) t ≤ rexp (↑(NNReal.mk (2 * v) ⋯) * t ^ 2 / 2)
  --> ⊢ ∫ (g : ι → ℝ), (f g - m) ^ 2 ∂gaussPi ι ≤ 12 * v
  obtain ⟨t, ht⟩ : ∃ t, v * t ^ 2 = 1 := ⟨(√v)⁻¹, by simp [v0.le, v0.ne']⟩
  have h2 (t) (ht : v * t ^ 2 = 1) : ∫ g, exp (t * (f g - m)) ∂gaussPi ι ≤ 3 :=
    (h1 t).trans (by simp [mul_assoc, ht, exp_one_lt_three.le])
  refine (integral_mono (g := fun g => 2 * v * (exp (t * (f g - m)) + exp (-t * (f g - m)))) (by tame) (by tame)
    fun g => ?_).trans ?_
  --> g : ι → ℝ  ⊢ (f g - m) ^ 2 ≤ (fun g => 2 * v * (rexp (t * (f g - m)) + rexp (-t * (f g - m)))) g
  · have := (pow_div_factorial_le_exp _ (abs_nonneg (t * (f g - m))) 2).trans (exp_abs_le _)
    --> this : |t * (f g - m)| ^ 2 / ↑(Nat.factorial 2) ≤ rexp (t * (f g - m)) + rexp (-(t * (f g - m)))
    simp only [neg_mul]
    --> ⊢ (f g - m) ^ 2 ≤ 2 * v * (rexp (t * (f g - m)) + rexp (-(t * (f g - m))))
    grw [← this, sq_abs, Nat.factorial_two]
    --> ⊢ (f g - m) ^ 2 ≤ 2 * v * ((t * (f g - m)) ^ 2 / ↑2)
    linear_combination (f g - m) ^ 2 * ht.symm
  --> ⊢ ∫ (x : ι → ℝ), 2 * v * (rexp (t * (f x - m)) + rexp (-t * (f x - m))) ∂gaussPi ι ≤ 12 * v
  · grw [integral_const_mul, integral_add (by tame) (by tame), h2 t ht, h2 (-t) (by simpa)]
    --> ⊢ 2 * v * (3 + 3) ≤ 12 * v
    linarith

end QSK.Many
end

section -- Many.ColeHopf
/-! The calculus of Cole–Hopf steps, for terminal conditions of linear growth (`Lin.of_lipschitz`). -/

namespace QSK.Many

open MeasureTheory ProbabilityTheory Real

section Growth
variable {E : Type*} [NormedAddCommGroup E] [MeasurableSpace E] [OpensMeasurableSpace E]
  {f g : E → ℝ → ℝ} (hf : Lin fun p : E × ℝ => f p.1 p.2) (hg : Tame fun p : E × ℝ => g p.1 p.2)
include hf

theorem Lin.flow₂ (L : Steps) : Lin fun p : E × ℝ => L.flow (f p.1) p.2 := by
  induction L with
  --> ⊢ Lin fun p => Steps.flow [] (f p.1) p.2
  | nil => exact hf
  | cons s L ih =>
    --> s : ℝ × ℝ;  L : List (ℝ × ℝ);  ih : Lin fun p => Steps.flow L (f p.1) p.2
    --> ⊢ Lin fun p => Steps.flow (s :: L) (f p.1) p.2
    exact (LogLin.integral (.exp (.bdd_mul (.const _) (ih.comp (f := fun p : (E × ℝ) × ℝ => (p.1.1, p.1.2 + √s.2 * p.2))
      (by tame))))).log.div_const _

include hg in
theorem Tame.mean₂ (L : Steps) : Tame fun p : E × ℝ => L.mean (f p.1) (g p.1) p.2 := by
  induction L with
  --> ⊢ Tame fun p => Steps.mean [] (f p.1) (g p.1) p.2
  | nil => exact hg
  | cons s L ih =>
    --> s : ℝ × ℝ;  L : List (ℝ × ℝ);  ih : Tame fun p => Steps.mean L (f p.1) (g p.1) p.2
    --> ⊢ Tame fun p => Steps.mean (s :: L) (f p.1) (g p.1) p.2
    have h : Lin fun p : (E × ℝ) × ℝ => (p.1.1, p.1.2 + √s.2 * p.2) := by tame
    exact .integral ((ih.comp h).mul (.exp (.bdd_mul (.const _)
      (((hf.flow₂ L).comp h).sub ((hf.flow₂ (s :: L)).comp (.fst .id))))))

end Growth

variable {f g k : ℝ → ℝ} {γ Γ v : ℝ} {s : ℝ × ℝ} {L : Steps}

@[fun_prop] theorem Lin.flow (L : Steps) (hf : Lin f) : Lin fun h => L.flow f h :=
  (Lin.flow₂ (f := fun _ : ℝ => f) (by tame) L).comp (.prodMk .id .id)

@[fun_prop] theorem Tame.mean (L : Steps) (hf : Lin f) (hg : Tame g) : Tame fun h => L.mean f g h :=
  (Tame.mean₂ (f := fun _ : ℝ => f) (g := fun _ => g) (by tame) (by tame) L).comp (.prodMk .id .id)

@[fun_prop] theorem Tame.flow (L : Steps) (hf : Lin f) : Tame fun h => L.flow f h := (hf.flow L).tame
@[fun_prop] theorem Lin.coleHopf (γ v : ℝ) (hf : Lin f) : Lin fun h => coleHopf γ v f h := hf.flow [(γ, v)]
@[fun_prop] theorem Tame.coleHopf (γ v : ℝ) (hf : Lin f) : Tame fun h => coleHopf γ v f h := .flow [(γ, v)] hf

@[fun_prop] theorem Tame.tilt (γ v : ℝ) (hf : Lin f) (hg : Tame g) : Tame fun h => tilt γ v f g h :=
  .mean [(γ, v)] hf hg

theorem valid_nil : Steps.Valid [] := by simp [Steps.Valid]

theorem valid_cons : Steps.Valid (s :: L) ↔ 0 < s.1 ∧ 0 ≤ s.2 ∧ (∀ t ∈ L, s.1 ≤ t.1) ∧ L.Valid := by
  simp only [Steps.Valid, List.forall_mem_cons, List.pairwise_cons]
  --> ⊢ ((0 < s.1 ∧ 0 ≤ s.2) ∧ ∀ x ∈ L, 0 < x.1 ∧ 0 ≤ x.2) ∧ (∀ a' ∈ L, s.1 ≤ a'.1) ∧ List.Pairwise (fun s t => s.1 ≤ t.1) L ↔ 0 < s.1 ∧ 0 ≤ s.2 ∧ (∀ t ∈ L, s.1 ≤ t.1) ∧ (∀ s ∈ L, 0 < s.1 ∧ 0 ≤ s.2) ∧ List.Pairwise (fun s t => s.1 ≤ t.1) L
  exact ⟨fun ⟨⟨⟨a, b⟩, c⟩, d, e⟩ => ⟨a, b, d, c, e⟩, fun ⟨a, b, d, c, e⟩ => ⟨⟨⟨a, b⟩, c⟩, d, e⟩⟩

theorem valid_single (h1 : 0 < s.1) (h2 : 0 ≤ s.2) : Steps.Valid [s] := valid_cons.2 ⟨h1, h2, by simp, valid_nil⟩

theorem time_nil : Steps.time [] = 0 := rfl
theorem time_cons : Steps.time (s :: L) = s.2 + L.time := rfl
theorem time_append (L M : Steps) : Steps.time (L ++ M) = L.time + M.time := by simp [Steps.time]
theorem time_nonneg (hL : L.Valid) : 0 ≤ L.time := List.sum_nonneg (List.forall_mem_map.2 fun s h => (hL.1 s h).2)

theorem moment_append (L M : Steps) (t : ℝ) : Steps.moment (L ++ M) t = L.moment t + M.moment (t + L.time) := by
  induction L generalizing t <;> simp [*, Steps.moment, time_nil, time_cons, add_assoc]

theorem flow_append (L M : Steps) : Steps.flow (L ++ M) f = L.flow (M.flow f) := by
  induction L <;> simp [*, Steps.flow]

theorem mean_append (L M : Steps) : Steps.mean (L ++ M) f g = L.mean (M.flow f) (M.mean f g) := by
  induction L <;> simp [*, Steps.mean, flow_append]

theorem flow_shift (L : Steps) (f : ℝ → ℝ) (c : ℝ) : L.flow (fun x => f (c + x)) = fun h => L.flow f (c + h) := by
  induction L <;> ext <;> simp only [*, Steps.flow, coleHopf, add_assoc]

theorem mean_shift (L : Steps) (f g : ℝ → ℝ) (c : ℝ) :
    L.mean (fun x => f (c + x)) (fun x => g (c + x)) = fun h => L.mean f g (c + h) := by
  induction L <;> ext <;> simp only [*, Steps.mean, flow_shift, tilt, coleHopf, add_assoc]

theorem integral_neg_add (f : ℝ → ℝ) (h c : ℝ) : ∫ z, f (-(h + c * z)) ∂gauss = ∫ z, f (-h + c * z) ∂gauss :=
  (integral_gauss_neg _).symm.trans (by simp only [neg_add, mul_neg, neg_neg])

theorem coleHopf_neg (f : ℝ → ℝ) : coleHopf γ v (fun x => f (-x)) = fun h => coleHopf γ v f (-h) := by
  ext
  --> ⊢ coleHopf γ v (fun x => f (-x)) x✝ = coleHopf γ v f (-x✝)
  simp only [coleHopf, integral_neg_add fun x => exp (γ * f x)]

theorem flow_neg (L : Steps) (f : ℝ → ℝ) : L.flow (fun x => f (-x)) = fun h => L.flow f (-h) := by
  induction L <;> simp only [*, Steps.flow, coleHopf_neg]

theorem mean_neg (L : Steps) (f g : ℝ → ℝ) :
    L.mean (fun x => f (-x)) (fun x => g (-x)) = fun h => L.mean f g (-h) := by
  induction L <;> ext h <;> simp only [*, Steps.mean, flow_neg, tilt, coleHopf_neg]
  --> head✝ : ℝ × ℝ;  tail✝ : List (ℝ × ℝ)
  --> tail_ih✝ : (Steps.mean tail✝ (fun x => f (-x)) fun x => g (-x)) = fun h => Steps.mean tail✝ f g (-h)
  --> h : ℝ
  --> ⊢ ∫ (z : ℝ), Steps.mean tail✝ f g (-(h + √head✝.2 * z)) * rexp (head✝.1 * (Steps.flow tail✝ f (-(h + √head✝.2 * z)) - coleHopf head✝.1 head✝.2 (Steps.flow tail✝ f) (-h))) ∂gauss = ∫ (z : ℝ), Steps.mean tail✝ f g (-h + √head✝.2 * z) * rexp (head✝.1 * (Steps.flow tail✝ f (-h + √head✝.2 * z) - coleHopf head✝.1 head✝.2 (Steps.flow tail✝ f) (-h))) ∂gauss
  exact integral_neg_add (fun x => Steps.mean _ f g x * exp (_ * (Steps.flow _ f x - coleHopf _ _ _ (-h)))) _ _

theorem exp_coleHopf (hγ : γ ≠ 0) (hf : Lin f) (h : ℝ) :
    exp (γ * coleHopf γ v f h) = ∫ z, exp (γ * f (h + √v * z)) ∂gauss := by
  rw [coleHopf, mul_div_cancel₀ _ hγ, exp_log (LogLin.integral_pos (by tame))]

theorem exp_mul_tilt (h : ℝ) :
    exp (γ * coleHopf γ v f h) * tilt γ v f g h = ∫ z, exp (γ * f (h + √v * z)) * g (h + √v * z) ∂gauss := by
  simp only [tilt, ← integral_const_mul, mul_sub, exp_sub]
  --> ⊢ ∫ (a : ℝ), rexp (γ * coleHopf γ v f h) * (g (h + √v * a) * (rexp (γ * f (h + √v * a)) / rexp (γ * coleHopf γ v f h))) ∂gauss = …
  congr 1 with z
  --> z : ℝ
  --> ⊢ rexp (γ * coleHopf γ v f h) * (g (h + √v * z) * (rexp (γ * f (h + √v * z)) / rexp (γ * coleHopf γ v f h))) = …
  field_simp

theorem coleHopf_zero (hγ : γ ≠ 0) : coleHopf γ 0 f = f := by ext; /-> ⊢ coleHopf γ 0 f x✝ = f x✝ -/ simp [coleHopf, hγ]

theorem coleHopf_coleHopf {w : ℝ} (hγ : γ ≠ 0) (hv : 0 ≤ v) (hw : 0 ≤ w) (hf : Lin f) :
    coleHopf γ v (coleHopf γ w f) = coleHopf γ (v + w) f := by
  ext h
  --> h : ℝ  ⊢ coleHopf γ v (coleHopf γ w f) h = coleHopf γ (v + w) f h
  rw [coleHopf]
  --> ⊢ log (∫ (z : ℝ), rexp (γ * coleHopf γ w f (h + √v * z)) ∂gauss) / γ = coleHopf γ (v + w) f h
  simp only [exp_coleHopf hγ hf, add_assoc]
  --> ⊢ log (∫ (z : ℝ), ∫ (z_1 : ℝ), rexp (γ * f (h + (√v * z + √w * z_1))) ∂gauss ∂gauss) / γ = coleHopf γ (v + w) f h
  rw [integral_gauss_add (f := fun x => exp (γ * f (h + x))) (by tame), sq_sqrt hv, sq_sqrt hw, coleHopf]

theorem coleHopf_add_const (hγ : γ ≠ 0) (hf : Lin f) (c : ℝ) :
    coleHopf γ v (fun x => f x + c) = fun h => coleHopf γ v f h + c := by
  refine funext fun h => mul_left_cancel₀ hγ (exp_injective ?_)
  --> h : ℝ  ⊢ rexp (γ * coleHopf γ v (fun x => f x + c) h) = rexp (γ * (coleHopf γ v f h + c))
  rw [exp_coleHopf hγ (by tame)]
  --> ⊢ ∫ (z : ℝ), rexp (γ * (f (h + √v * z) + c)) ∂gauss = rexp (γ * (coleHopf γ v f h + c))
  simp only [mul_add, exp_add, exp_coleHopf hγ hf, integral_mul_const]

theorem coleHopf_mono (hγ : 0 < γ) (hf : Lin f) (hg : Lin g) (e : ∀ x, f x ≤ g x) (h : ℝ) :
    coleHopf γ v f h ≤ coleHopf γ v g h := by
  rw [← mul_le_mul_iff_right₀ hγ, ← exp_le_exp, exp_coleHopf hγ.ne' hf, exp_coleHopf hγ.ne' hg]
  --> ⊢ ∫ (z : ℝ), rexp (γ * f (h + √v * z)) ∂gauss ≤ ∫ (z : ℝ), rexp (γ * g (h + √v * z)) ∂gauss
  exact integral_mono (by tame) (by tame) fun z => by grw [e]

theorem tilt_const (hγ : γ ≠ 0) (hf : Lin f) (c : ℝ) : tilt γ v f (fun _ => c) = fun _ => c :=
  funext fun h => mul_left_cancel₀ (exp_ne_zero (γ * coleHopf γ v f h)) (by
    --> ⊢ rexp (γ * coleHopf γ v f h) * tilt γ v f (fun x => c) h = rexp (γ * coleHopf γ v f h) * c
    rw [exp_mul_tilt, exp_coleHopf hγ hf, integral_mul_const])

theorem flow_add_const (hL : L.Valid) (hf : Lin f) (c : ℝ) : L.flow (fun x => f x + c) = fun h => L.flow f h + c := by
  induction L with
  --> hL : Steps.Valid []  ⊢ (Steps.flow [] fun x => f x + c) = fun h => Steps.flow [] f h + c
  | nil => rfl
  | cons s L ih =>
    --> s : ℝ × ℝ;  L : List (ℝ × ℝ)
    --> ih : Steps.Valid L → (Steps.flow L fun x => f x + c) = fun h => Steps.flow L f h + c
    --> hL : Steps.Valid (s :: L)
    --> ⊢ (Steps.flow (s :: L) fun x => f x + c) = fun h => Steps.flow (s :: L) f h + c
    rw [valid_cons] at hL
    --> hL : 0 < s.1 ∧ 0 ≤ s.2 ∧ (∀ t ∈ L, s.1 ≤ t.1) ∧ Steps.Valid L
    simp only [Steps.flow, ih hL.2.2.2, coleHopf_add_const hL.1.ne' (hf.flow L)]

theorem flow_mono (hL : L.Valid) (hf : Lin f) (hg : Lin g) (e : ∀ x, f x ≤ g x) : ∀ h, L.flow f h ≤ L.flow g h := by
  induction L with
  --> hL : Steps.Valid []  ⊢ ∀ (h : ℝ), Steps.flow [] f h ≤ Steps.flow [] g h
  | nil => exact e
  | cons s L ih =>
    --> s : ℝ × ℝ;  L : List (ℝ × ℝ);  ih : Steps.Valid L → ∀ (h : ℝ), Steps.flow L f h ≤ Steps.flow L g h
    --> hL : Steps.Valid (s :: L)  ⊢ ∀ (h : ℝ), Steps.flow (s :: L) f h ≤ Steps.flow (s :: L) g h
    rw [valid_cons] at hL
    --> hL : 0 < s.1 ∧ 0 ≤ s.2 ∧ (∀ t ∈ L, s.1 ≤ t.1) ∧ Steps.Valid L
    exact coleHopf_mono hL.1 (hf.flow L) (hg.flow L) (ih hL.2.2.2)

theorem flow_le_add {c : ℝ} (hL : L.Valid) (hf : Lin f) (hg : Lin g) (e : ∀ x, f x ≤ g x + c) (h : ℝ) :
    L.flow f h ≤ L.flow g h + c := by
  simpa only [flow_add_const hL hg] using flow_mono hL hf (by tame) e h

theorem lipschitz_flow {C : NNReal} (hL : L.Valid) (hf : LipschitzWith C f) : LipschitzWith C (L.flow f) := by
  have := Lin.of_lipschitz hf
  --> this : Lin f
  refine .of_le_add_mul _ fun x y => ?_
  --> x y : ℝ  ⊢ L.flow f x ≤ L.flow f y + ↑C * dist x y
  simpa [flow_shift] using flow_le_add (f := fun h => f (x + h)) (g := fun h => f (y + h)) (c := C * dist x y) hL
    (by tame) (by tame) (fun h => by simpa using hf.le_add_mul (x + h) (y + h)) 0

theorem mean_const (hL : L.Valid) (hf : Lin f) (c : ℝ) : L.mean f (fun _ => c) = fun _ => c := by
  induction L with
  --> hL : Steps.Valid []  ⊢ (Steps.mean [] f fun x => c) = fun x => c
  | nil => rfl
  | cons s L ih =>
    --> s : ℝ × ℝ;  L : List (ℝ × ℝ);  ih : Steps.Valid L → (Steps.mean L f fun x => c) = fun x => c
    --> hL : Steps.Valid (s :: L)  ⊢ (Steps.mean (s :: L) f fun x => c) = fun x => c
    rw [valid_cons] at hL
    --> hL : 0 < s.1 ∧ 0 ≤ s.2 ∧ (∀ t ∈ L, s.1 ≤ t.1) ∧ Steps.Valid L
    simp only [Steps.mean, ih hL.2.2.2, tilt_const hL.1.ne' (hf.flow L)]

/-- Even, and nondecreasing on `[0, ∞)`. -/
def Radial (f : ℝ → ℝ) : Prop := ∀ x y, |x| ≤ |y| → f x ≤ f y

theorem Radial.of_convex (hf : ConvexOn ℝ .univ f) (he : ∀ x, f (-x) = f x) : Radial f := fun x y h =>
  (hf.le_max_of_mem_Icc trivial trivial (abs_le.1 h)).trans (by rcases abs_choice y with h | h <;> simp [h, he])

theorem Radial.smooth (hr : Radial f) (hf : Tame f) (c : ℝ) : Radial fun h => ∫ z, f (h + c * z) ∂gauss := by
  intro x y h
  --> x y : ℝ;  h : |x| ≤ |y|
  --> ⊢ (fun h => ∫ (z : ℝ), f (h + c * z) ∂gauss) x ≤ (fun h => ∫ (z : ℝ), f (h + c * z) ∂gauss) y
  rcases eq_or_ne c 0 with rfl | hc
  --> ⊢ (fun h => ∫ (z : ℝ), f (h + 0 * z) ∂gauss) x ≤ (fun h => ∫ (z : ℝ), f (h + 0 * z) ∂gauss) y
  · simpa using hr x y h
  --> hc : c ≠ 0
  obtain ⟨m, d, rfl, rfl⟩ : ∃ m d, x = m + c * -d ∧ y = m + c * d :=
    ⟨(x + y) / 2, (y - x) / 2 / c, by constructor <;> field_simp <;> ring⟩
  --> ⊢ … (m + c * -d) ≤ … (m + c * d)
  have (d : ℝ) : 2 * ∫ z, f (m + c * d + c * z) ∂gauss =
      ∫ z, exp (d * z - d ^ 2 / 2) * f (m + c * z) + exp (d * -z - d ^ 2 / 2) * f (m + c * -z) ∂gauss := by
    rw [integral_add (by tame) (by tame), integral_gauss_neg fun z => exp (d * z - d ^ 2 / 2) * f (m + c * z),
      ← integral_gauss_shift]
    --> ⊢ … = ∫ (z : ℝ), f (m + c * (z + d)) ∂gauss + ∫ (z : ℝ), f (m + c * (z + d)) ∂gauss
    ring_nf
  rw [← mul_le_mul_iff_right₀ two_pos, this, this]
  --> ⊢ ∫ (z : ℝ), rexp (-d * z - (-d) ^ 2 / 2) * f (m + c * z) + rexp (-d * -z - (-d) ^ 2 / 2) * f (m + c * -z) ∂gauss ≤ ∫ (z : ℝ), rexp (d * z - d ^ 2 / 2) * f (m + c * z) + rexp (d * -z - d ^ 2 / 2) * f (m + c * -z) ∂gauss
  refine integral_mono (by tame) (by tame) fun z => ?_
  --> z : ℝ
  --> ⊢ rexp (-d * z - (-d) ^ 2 / 2) * f (m + c * z) + rexp (-d * -z - (-d) ^ 2 / 2) * f (m + c * -z) ≤ rexp (d * z - d ^ 2 / 2) * f (m + c * z) + rexp (d * -z - d ^ 2 / 2) * f (m + c * -z)
  simp only [neg_sq, neg_mul, mul_neg, neg_neg]
  --> ⊢ rexp (-(d * z) - d ^ 2 / 2) * f (m + c * z) + rexp (d * z - d ^ 2 / 2) * f (m + -(c * z)) ≤ … + rexp (-(d * z) - d ^ 2 / 2) * f (m + -(c * z))
  simp only [Radial, ← sq_le_sq] at hr h
  --> hr : ∀ (x y : ℝ), x ^ 2 ≤ y ^ 2 → f x ≤ f y;  h : (m + c * -d) ^ 2 ≤ (m + c * d) ^ 2
  have h : 0 ≤ d * z * (m * c * z) := by linear_combination z ^ 2 / 4 * h
  rcases lt_trichotomy (d * z) 0 with e | e | e
  --> e : d * z < 0
  · rw [add_comm]
    --> ⊢ … + rexp (-(d * z) - d ^ 2 / 2) * f (m + c * z) ≤ …
    exact mul_add_mul_le_mul_add_mul  (exp_le_exp.2 (by linarith)) (hr _ _ (by linarith [nonpos_of_mul_nonneg_right h e]))
  --> e : d * z = 0
  · simp [e]
  --> e : 0 < d * z
  · rw [add_comm]
    --> ⊢ … + rexp (-(d * z) - d ^ 2 / 2) * f (m + c * z) ≤ …
    exact mul_add_mul_le_mul_add_mul' (exp_le_exp.2 (by linarith)) (hr _ _ (by linarith [nonneg_of_mul_nonneg_right h e]))

theorem Radial.flow (hr : Radial f) (hL : L.Valid) (hf : Lin f) : Radial (L.flow f) := by
  induction L with
  --> hL : Steps.Valid []  ⊢ Radial (Steps.flow [] f)
  | nil => exact hr
  | cons s L ih =>
    --> s : ℝ × ℝ;  L : List (ℝ × ℝ);  ih : Steps.Valid L → Radial (Steps.flow L f)
    --> hL : Steps.Valid (s :: L)  ⊢ Radial (Steps.flow (s :: L) f)
    obtain ⟨h0, -, -, hL⟩ := valid_cons.1 hL
    --> h0 : 0 < s.1;  hL : Steps.Valid L
    exact fun x y h => div_le_div_of_nonneg_right (log_le_log (LogLin.integral_pos (by tame))
      (Radial.smooth (f := fun x => exp (s.1 * Steps.flow L f x)) (fun x y h => by beta_reduce; grw [ih hL x y h]) (by tame) _ x y h)) h0.le

/-- Conditioning a Brownian motion on its later value. -/
theorem integral_bridge {t : ℝ} (ht : 0 ≤ t) (hv : 0 ≤ v) (hf : Tame f) (hg : Tame g) :
    ∫ z, f (√t * z) * ∫ w, g (√t * z + √v * w) ∂gauss ∂gauss =
      ∫ z, (∫ w, f (t / (t + v) * (√(t + v) * z) + √(t * v / (t + v)) * w) ∂gauss) * g (√(t + v) * z) ∂gauss := by
  have e (a b c d : ℝ) : ∫ z, ∫ w, f (a * z + b * w) * g (c * z + d * w) ∂gauss ∂gauss =
      ∫ z, f (![a, b] ⬝ᵥ z) * g (![c, d] ⬝ᵥ z) ∂gaussPi (Fin 2) := by
    rw [integral_integral (by unfold Function.uncurry; tame), ← (measurePreserving_finTwoArrow gauss).integral_comp']
    --> ⊢ (∫ (x : Fin 2 → ℝ), f (a * (MeasurableEquiv.finTwoArrow x).1 + b * (MeasurableEquiv.finTwoArrow x).2) * g (c * (MeasurableEquiv.finTwoArrow x).1 + d * (MeasurableEquiv.finTwoArrow x).2) ∂Measure.pi fun x => gauss) = …
    simp [dotProduct]
  have := integral_eq_of_cov (A := ![![√t, 0], ![√t, √v]])
    (B := ![![t / (t + v) * √(t + v), √(t * v / (t + v))], ![√(t + v), 0]]) (f := fun x => f (x 0) * g (x 1)) ?_ (by tame)
  · simpa [integral_const_mul, integral_mul_const, mul_assoc] using (e ..).trans (this.trans (e ..).symm)
  --> ⊢ ∀ (x y : Fin (Nat.succ 0).succ), ![![√t, 0], ![√t, √v]] x ⬝ᵥ ![![√t, 0], ![√t, √v]] y = ![![t / (t + v) * √(t + v), √(t * v / (t + v))], ![√(t + v), 0]] x ⬝ᵥ ![![t / (t + v) * √(t + v), √(t * v / (t + v))], ![√(t + v), 0]] y
  rcases (add_nonneg ht hv).eq_or_lt with h | h
  --> h : 0 = t + v
  · simp [show t = 0 by linarith, show v = 0 by linarith]
  --> h : 0 < t + v
  simp (disch := positivity) [Fin.forall_fin_two, mul_assoc, mul_left_comm √(t + v), mul_self_sqrt, -sqrt_div', -sqrt_div]
  --> ⊢ t = t / (t + v) * (t / (t + v) * (t + v)) + t * v / (t + v) ∧ t = t / (t + v) * (t + v)
  constructor <;> field_simp

theorem exists_density_from {t : ℝ} {r : ℝ → ℝ} (hL : L.Valid) (hf : Lin f) (ht : 0 ≤ t) (hr : LogLin r) (h0 : γ ≤ Γ)
    (h1 : ∀ s ∈ L, γ ≤ s.1) (h2 : ∀ s ∈ L, s.1 ≤ Γ) :
    ∃ r' : ℝ → ℝ, LogLin r' ∧ (Radial f → Radial (-r ·) → Radial (-r' ·)) ∧ ∀ g, Tame g →
      ∫ z, r (√t * z) * (exp (γ * L.flow f (√t * z)) * L.mean f g (√t * z)) ∂gauss =
        ∫ z, r' (√(t + L.time) * z) * (exp (Γ * f (√(t + L.time) * z)) * g (√(t + L.time) * z)) ∂gauss := by
  have up {r f : ℝ → ℝ} {γ Γ : ℝ} (hr : LogLin r) (hf : Lin f) (h : γ ≤ Γ) : ∃ r' : ℝ → ℝ, LogLin r' ∧
      (Radial f → Radial (-r ·) → Radial (-r' ·)) ∧ ∀ x y, r x * (exp (γ * f x) * y) = r' x * (exp (Γ * f x) * y) := by
    refine ⟨fun x => r x / exp ((Γ - γ) * f x), by tame, fun rf rr x y e => neg_le_neg ?_, fun x y => ?_⟩
    --> rf : Radial f;  rr : Radial fun x => -r x;  x y : ℝ;  e : |x| ≤ |y|
    --> ⊢ (fun x => r x / rexp ((Γ - γ) * f x)) y ≤ (fun x => r x / rexp ((Γ - γ) * f x)) x
    · have := hr.1 x
      --> this : 0 < r x
      have := sub_nonneg.2 h
      --> this : 0 ≤ Γ - γ
      beta_reduce
      --> ⊢ r y / rexp ((Γ - γ) * f y) ≤ r x / rexp ((Γ - γ) * f x)
      grw [neg_le_neg_iff.1 (rr x y e), rf x y e]
    --> x y : ℝ
    --> ⊢ r x * (rexp (γ * f x) * y) = (fun x => r x / rexp ((Γ - γ) * f x)) x * (rexp (Γ * f x) * y)
    · simp only [sub_mul, exp_sub]
      --> ⊢ r x * (rexp (γ * f x) * y) = r x / (rexp (Γ * f x) / rexp (γ * f x)) * (rexp (Γ * f x) * y)
      field_simp
  induction L generalizing t r γ with
  | nil =>
    --> hL : Steps.Valid [];  h1 : ∀ s ∈ [], γ ≤ s.1;  h2 : ∀ s ∈ [], s.1 ≤ Γ
    --> ⊢ ∃ r', LogLin r' ∧ … ∧ ∀ (g : ℝ → ℝ), Tame g → ∫ (z : ℝ), r (√t * z) * (rexp (γ * Steps.flow [] f (√t * z)) * Steps.mean [] f g (√t * z)) ∂gauss = ∫ (z : ℝ), r' (√(t + Steps.time []) * z) * (rexp (Γ * f (√(t + Steps.time []) * z)) * g (√(t + Steps.time []) * z)) ∂gauss
    obtain ⟨r', l, m, e⟩ := up hr hf h0
    --> r' : ℝ → ℝ;  l : LogLin r';  m : Radial f → (Radial fun x => -r x) → Radial fun x => -r' x
    --> e : ∀ (x y : ℝ), r x * (rexp (γ * f x) * y) = r' x * (rexp (Γ * f x) * y)
    exact ⟨r', l, m, fun g _ => by simp only [Steps.flow, Steps.mean, time_nil, add_zero, e]⟩
  | cons s L ih =>
    --> s : ℝ × ℝ;  L : List (ℝ × ℝ);  hL : Steps.Valid (s :: L);  h1 : ∀ s_1 ∈ s :: L, γ ≤ s_1.1
    --> h2 : ∀ s_1 ∈ s :: L, s_1.1 ≤ Γ
    --> ⊢ ∃ r', LogLin r' ∧ … ∧ ∀ (g : ℝ → ℝ), Tame g → ∫ (z : ℝ), r (√t * z) * (rexp (γ * Steps.flow (s :: L) f (√t * z)) * Steps.mean (s :: L) f g (√t * z)) ∂gauss = ∫ (z : ℝ), r' (√(t + Steps.time (s :: L)) * z) * (rexp (Γ * f (√(t + Steps.time (s :: L)) * z)) * g (√(t + Steps.time (s :: L)) * z)) ∂gauss
    obtain ⟨r1, l1, m1, e1⟩ := up hr (hf.flow (s :: L)) (h1 s (by simp))
    --> r1 : ℝ → ℝ;  l1 : LogLin r1
    --> m1 : (Radial fun h => Steps.flow (s :: L) f h) → (Radial fun x => -r x) → Radial fun x => -r1 x
    --> e1 : ∀ (x y : ℝ), r x * (rexp (γ * Steps.flow (s :: L) f x) * y) = r1 x * (rexp (s.1 * Steps.flow (s :: L) f x) * y)
    obtain ⟨-, hv, h1, hL'⟩ := valid_cons.1 hL
    --> hv : 0 ≤ s.2;  h1 : ∀ t ∈ L, s.1 ≤ t.1;  hL' : Steps.Valid L
    rw [List.forall_mem_cons] at h2
    --> h2 : s.1 ≤ Γ ∧ ∀ x ∈ L, x.1 ≤ Γ
    obtain ⟨r', l, m, e⟩ := ih (r := fun x => ∫ w, r1 (t / (t + s.2) * x + √(t * s.2 / (t + s.2)) * w) ∂gauss) hL'
      (add_nonneg ht hv) (by tame) h2.1 h1 h2.2
    --> r' : ℝ → ℝ;  l : LogLin r'
    --> m : Radial f → (Radial fun x => -∫ (w : ℝ), r1 (t / (t + s.2) * x + √(t * s.2 / (t + s.2)) * w) ∂gauss) → Radial fun x => -r' x
    --> e : ∀ (g : ℝ → ℝ), Tame g → ∫ (z : ℝ), (∫ (w : ℝ), r1 (t / (t + s.2) * (√(t + s.2) * z) + √(t * s.2 / (t + s.2)) * w) ∂gauss) * (rexp (s.1 * Steps.flow L f (√(t + s.2) * z)) * Steps.mean L f g (√(t + s.2) * z)) ∂gauss = ∫ (z : ℝ), r' (√(t + s.2 + Steps.time L) * z) * (rexp (Γ * f (√(t + s.2 + Steps.time L) * z)) * g (√(t + s.2 + Steps.time L) * z)) ∂gauss
    refine ⟨r', l, fun rf rr => m rf fun x y h => ?_, fun g hg => ?_⟩
    --> rf : Radial f;  rr : Radial fun x => -r x;  x y : ℝ;  h : |x| ≤ |y|
    --> ⊢ (fun x => -∫ (w : ℝ), r1 (t / (t + s.2) * x + √(t * s.2 / (t + s.2)) * w) ∂gauss) x ≤ (fun x => -∫ (w : ℝ), r1 (t / (t + s.2) * x + √(t * s.2 / (t + s.2)) * w) ∂gauss) y
    · simp only [← integral_neg]
      --> ⊢ ∫ (a : ℝ), -r1 (t / (t + s.2) * x + √(t * s.2 / (t + s.2)) * a) ∂gauss ≤ ∫ (a : ℝ), -r1 (t / (t + s.2) * y + √(t * s.2 / (t + s.2)) * a) ∂gauss
      exact (m1 (rf.flow hL hf) rr).smooth (by tame) _ _ _ (by grw [abs_mul, abs_mul, h])
    --> g : ℝ → ℝ;  hg : Tame g
    · simp only [e1]
      --> ⊢ ∫ (z : ℝ), r1 (√t * z) * (rexp (s.1 * Steps.flow (s :: L) f (√t * z)) * Steps.mean (s :: L) f g (√t * z)) ∂gauss = …
      simp only [Steps.flow, Steps.mean, exp_mul_tilt, time_cons, ← add_assoc, ← e g hg]
      --> ⊢ ∫ (z : ℝ), r1 (√t * z) * ∫ (z_1 : ℝ), rexp (s.1 * Steps.flow L f (√t * z + √s.2 * z_1)) * Steps.mean L f g (√t * z + √s.2 * z_1) ∂gauss ∂gauss = ∫ (z : ℝ), (∫ (w : ℝ), r1 (t / (t + s.2) * (√(t + s.2) * z) + √(t * s.2 / (t + s.2)) * w) ∂gauss) * (rexp (s.1 * Steps.flow L f (√(t + s.2) * z)) * Steps.mean L f g (√(t + s.2) * z)) ∂gauss
      exact integral_bridge (g := fun x => exp (s.1 * Steps.flow L f x) * Steps.mean L f g x) ht hv l1.tame (by tame)

theorem exists_lower (L : Steps) (Γ : ℝ) : ∃ γ ≤ Γ, ∀ s ∈ L, γ ≤ s.1 :=
  ((Filter.eventually_le_atBot Γ).and (L.finite_toSet.eventually_all.2 fun s _ => Filter.eventually_le_atBot s.1)).exists

theorem exists_upper (L : Steps) (γ : ℝ) : ∃ Γ ≥ γ, ∀ s ∈ L, s.1 ≤ Γ :=
  ((Filter.eventually_ge_atTop γ).and (L.finite_toSet.eventually_all.2 fun s _ => Filter.eventually_ge_atTop s.1)).exists

/-- The law of `X_q` has the density `r · e^{Γ f}` with respect to `N(0, q)`, with `r` unimodal. -/
theorem exists_density (hL : L.Valid) (hf : Lin f) (hΓ : ∀ s ∈ L, s.1 ≤ Γ) :
    ∃ r : ℝ → ℝ, LogLin r ∧ (Radial f → Radial (-r ·)) ∧ ∀ g, Tame g →
      L.mean f g 0 = ∫ z, r (√L.time * z) * (exp (Γ * f (√L.time * z)) * g (√L.time * z)) ∂gauss := by
  obtain ⟨γ, h0, h1⟩ := exists_lower L Γ
  --> γ : ℝ;  h0 : γ ≤ Γ;  h1 : ∀ s ∈ L, γ ≤ s.1
  obtain ⟨r, l, m, e⟩ := exists_density_from hL hf le_rfl (.const (exp_pos (-(γ * L.flow f 0)))) h0 h1 hΓ
  --> r : ℝ → ℝ;  l : LogLin r
  --> m : Radial f → (Radial fun x => -rexp (-(γ * L.flow f 0))) → Radial fun x => -r x
  --> e : ∀ (g : ℝ → ℝ), Tame g → ∫ (z : ℝ), rexp (-(γ * L.flow f 0)) * (rexp (γ * L.flow f (√0 * z)) * L.mean f g (√0 * z)) ∂gauss = ∫ (z : ℝ), r (√(0 + L.time) * z) * (rexp (Γ * f (√(0 + L.time) * z)) * g (√(0 + L.time) * z)) ∂gauss
  exact ⟨r, l, fun h => m h fun _ _ _ => le_rfl, by simpa [exp_neg] using e⟩

/-- `L.mean f · h` is an integral against a probability measure. -/
theorem exists_law (hL : L.Valid) (hf : Lin f) (h : ℝ) : ∃ μ : Measure ℝ, IsProbabilityMeasure μ ∧
    (∀ g, Tame g → Integrable g μ) ∧ ∀ g, Tame g → L.mean f g h = ∫ x, g x ∂μ := by
  obtain ⟨Γ, -, hΓ⟩ := exists_upper L 0
  --> Γ : ℝ;  hΓ : ∀ s ∈ L, s.1 ≤ Γ
  obtain ⟨ρ, l, e⟩ : ∃ ρ : ℝ → ℝ, LogLin ρ ∧ ∀ g, Tame g → L.mean f g h = ∫ z, ρ z * g (h + √L.time * z) ∂gauss := by
    obtain ⟨r, l, -, e⟩ := exists_density (f := fun x => f (h + x)) hL (by tame) hΓ
    --> r : ℝ → ℝ;  l : LogLin r
    --> e : ∀ (g : ℝ → ℝ), Tame g → L.mean (fun x => f (h + x)) g 0 = ∫ (z : ℝ), r (√L.time * z) * (rexp (Γ * f (h + √L.time * z)) * g (√L.time * z)) ∂gauss
    exact ⟨fun z => r (√L.time * z) * exp (Γ * f (h + √L.time * z)), by tame, fun g hg => by
      --> g : ℝ → ℝ;  hg : Tame g
      --> ⊢ L.mean f g h = ∫ (z : ℝ), (fun z => r (√L.time * z) * rexp (Γ * f (h + √L.time * z))) z * g (h + √L.time * z) ∂gauss
      simpa only [mean_shift, add_zero, mul_assoc] using e (fun x => g (h + x)) (by tame)⟩
  have m := l.tame.1.ennreal_ofReal
  --> m : Measurable fun x => ENNReal.ofReal (ρ x)
  let μ := (gauss.withDensity fun z => .ofReal (ρ z)).map fun z => h + √L.time * z
  have e g (hg : Tame g) : L.mean f g h = ∫ x, g x ∂μ := by
    rw [integral_map (by fun_prop) hg.1.aestronglyMeasurable, integral_withDensity_eq_integral_toReal_smul m (by simp)]
    --> ⊢ L.mean f g h = ∫ (x : ℝ), (ENNReal.ofReal (ρ x)).toReal • g (h + √L.time * x) ∂gauss
    simp [e g hg, (l.1 _).le]
  refine ⟨μ, ?_, fun g hg => ?_, e⟩
  --> ⊢ IsProbabilityMeasure μ
  · simpa [mean_const hL hf, isProbabilityMeasure_iff_real] using (e _ (.const 1)).symm
  --> g : ℝ → ℝ;  hg : Tame g  ⊢ Integrable g μ
  · rw [integrable_map_measure hg.1.aestronglyMeasurable (by fun_prop), integrable_withDensity_iff m (by simp)]
    --> ⊢ Integrable (fun x => (g ∘ fun z => h + √L.time * z) x * (ENNReal.ofReal (ρ x)).toReal) gauss
    simp only [Function.comp_def, ENNReal.toReal_ofReal (l.1 _).le]
    --> ⊢ Integrable (fun x => g (h + √L.time * x) * ρ x) gauss
    tame

section Mean
variable (hL : L.Valid) (hf : Lin f)
include hL hf

theorem mean_add (hg : Tame g) (hk : Tame k) (h : ℝ) :
    L.mean f (fun x => g x + k x) h = L.mean f g h + L.mean f k h := by
  obtain ⟨μ, _, i, e⟩ := exists_law hL hf h
  --> μ : Measure ℝ;  left✝ : IsProbabilityMeasure μ;  i : ∀ (g : ℝ → ℝ), Tame g → Integrable g μ
  --> e : ∀ (g : ℝ → ℝ), Tame g → L.mean f g h = ∫ (x : ℝ), g x ∂μ
  rw [e _ hg, e _ hk, e _ (hg.add hk), integral_add (i _ hg) (i _ hk)]

theorem mean_sub (hg : Tame g) (hk : Tame k) (h : ℝ) :
    L.mean f (fun x => g x - k x) h = L.mean f g h - L.mean f k h := by
  simp [eq_sub_iff_add_eq, ← mean_add hL hf (hg.sub hk) hk]

theorem mean_const_mul (hg : Tame g) (c h : ℝ) : L.mean f (fun x => c * g x) h = c * L.mean f g h := by
  obtain ⟨μ, _, i, e⟩ := exists_law hL hf h
  --> μ : Measure ℝ;  left✝ : IsProbabilityMeasure μ;  i : ∀ (g : ℝ → ℝ), Tame g → Integrable g μ
  --> e : ∀ (g : ℝ → ℝ), Tame g → L.mean f g h = ∫ (x : ℝ), g x ∂μ
  rw [e _ hg, e _ (by tame), integral_const_mul]

theorem mean_sum {ι : Type*} (S : Finset ι) {g : ι → ℝ → ℝ} (hg : ∀ i, Tame (g i)) (h : ℝ) :
    L.mean f (fun x => ∑ i ∈ S, g i x) h = ∑ i ∈ S, L.mean f (g i) h := by
  obtain ⟨μ, _, i, e⟩ := exists_law hL hf h
  --> μ : Measure ℝ;  left✝ : IsProbabilityMeasure μ;  i : ∀ (g : ℝ → ℝ), Tame g → Integrable g μ
  --> e : ∀ (g : ℝ → ℝ), Tame g → L.mean f g h = ∫ (x : ℝ), g x ∂μ
  simp only [e _ (hg _), e _ (.sum S hg), integral_finsetSum S fun j _ => i _ (hg j)]

theorem mean_mono (hg : Tame g) (hk : Tame k) (l : ∀ x, g x ≤ k x) (h : ℝ) : L.mean f g h ≤ L.mean f k h := by
  obtain ⟨μ, _, i, e⟩ := exists_law hL hf h
  --> μ : Measure ℝ;  left✝ : IsProbabilityMeasure μ;  i : ∀ (g : ℝ → ℝ), Tame g → Integrable g μ
  --> e : ∀ (g : ℝ → ℝ), Tame g → L.mean f g h = ∫ (x : ℝ), g x ∂μ
  rw [e _ hg, e _ hk]
  --> ⊢ ∫ (x : ℝ), g x ∂μ ≤ ∫ (x : ℝ), k x ∂μ
  exact integral_mono (i _ hg) (i _ hk) l

theorem abs_mean_le (hg : Tame g) (hk : Tame k) (l : ∀ x, |g x| ≤ k x) (h : ℝ) : |L.mean f g h| ≤ L.mean f k h := by
  obtain ⟨μ, _, i, e⟩ := exists_law hL hf h
  --> μ : Measure ℝ;  left✝ : IsProbabilityMeasure μ;  i : ∀ (g : ℝ → ℝ), Tame g → Integrable g μ
  --> e : ∀ (g : ℝ → ℝ), Tame g → L.mean f g h = ∫ (x : ℝ), g x ∂μ
  rw [e _ hg, e _ hk]
  --> ⊢ |∫ (x : ℝ), g x ∂μ| ≤ ∫ (x : ℝ), k x ∂μ
  exact norm_integral_le_of_norm_le (f := g) (i _ hk) (.of_forall l)

theorem convex_mean_le {φ : ℝ → ℝ} (hφ : ConvexOn ℝ .univ φ) (hg : Tame g) (hk : Tame fun x => φ (g x)) (h : ℝ) :
    φ (L.mean f g h) ≤ L.mean f (fun x => φ (g x)) h := by
  obtain ⟨μ, _, i, e⟩ := exists_law hL hf h
  --> μ : Measure ℝ;  left✝ : IsProbabilityMeasure μ;  i : ∀ (g : ℝ → ℝ), Tame g → Integrable g μ
  --> e : ∀ (g : ℝ → ℝ), Tame g → L.mean f g h = ∫ (x : ℝ), g x ∂μ
  rw [e _ hg, e _ hk]
  --> ⊢ φ (∫ (x : ℝ), g x ∂μ) ≤ ∫ (x : ℝ), φ (g x) ∂μ
  exact hφ.map_integral_le (hφ.continuousOn isOpen_univ) isClosed_univ (by simp) (i _ hg) (i _ hk)

end Mean

theorem exp_coleHopf_sub (hγ : γ ≠ 0) (hg : Lin g) (h : ℝ) :
    exp (γ * (coleHopf γ v g h - coleHopf γ v f h)) = tilt γ v f (fun x => exp (γ * (g x - f x))) h := by
  refine mul_left_cancel₀ (exp_ne_zero (γ * coleHopf γ v f h)) ?_
  --> ⊢ rexp (γ * coleHopf γ v f h) * … = rexp (γ * coleHopf γ v f h) * …
  simp only [exp_mul_tilt, ← exp_add, ← mul_add, add_sub_cancel, exp_coleHopf hγ hg]

/-- `flow` is convex in the terminal condition, with subgradient `mean`. -/
theorem mean_le_flow_sub (hL : L.Valid) (hf : Lin f) (hg : Lin g) :
    ∀ h, L.mean f (fun x => g x - f x) h ≤ L.flow g h - L.flow f h := by
  induction L with
  --> hL : Steps.Valid []
  --> ⊢ ∀ (h : ℝ), Steps.mean [] f (fun x => g x - f x) h ≤ Steps.flow [] g h - Steps.flow [] f h
  | nil => exact fun _ => le_rfl
  | cons s L ih =>
    --> s : ℝ × ℝ;  L : List (ℝ × ℝ)
    --> ih : Steps.Valid L → ∀ (h : ℝ), Steps.mean L f (fun x => g x - f x) h ≤ Steps.flow L g h - Steps.flow L f h
    --> hL : Steps.Valid (s :: L)
    --> ⊢ ∀ (h : ℝ), Steps.mean (s :: L) f (fun x => g x - f x) h ≤ Steps.flow (s :: L) g h - Steps.flow (s :: L) f h
    obtain ⟨h0, hv, -, hL⟩ := valid_cons.1 hL
    --> h0 : 0 < s.1;  hv : 0 ≤ s.2;  hL : Steps.Valid L
    have V := valid_single h0 hv
    --> V : Steps.Valid [s]
    refine fun h => (mean_mono V (hf.flow L) (by tame) (by tame) (ih hL) h).trans ?_
    --> h : ℝ
    --> ⊢ Steps.mean [s] (fun h => Steps.flow L f h) (fun x => Steps.flow L g x - Steps.flow L f x) h ≤ …
    rw [← mul_le_mul_iff_right₀ h0, ← exp_le_exp, ← mean_const_mul V (hf.flow L) (by tame)]
    --> ⊢ rexp (Steps.mean [s] (fun h => Steps.flow L f h) (fun x => s.1 * (Steps.flow L g x - Steps.flow L f x)) h) ≤ rexp (s.1 * (Steps.flow (s :: L) g h - Steps.flow (s :: L) f h))
    exact (convex_mean_le V (hf.flow L) convexOn_exp (by tame) (by tame) h).trans
      (exp_coleHopf_sub h0.ne' (hg.flow L) h).ge

theorem exp_flow_sub_le (hL : L.Valid) (hf : Lin f) (hg : Lin g) (hΓ : ∀ s ∈ L, s.1 ≤ Γ) :
    ∀ h, exp (Γ * (L.flow g h - L.flow f h)) ≤ L.mean f (fun x => exp (Γ * (g x - f x))) h := by
  induction L with
  --> hL : Steps.Valid [];  hΓ : ∀ s ∈ [], s.1 ≤ Γ
  --> ⊢ ∀ (h : ℝ), rexp (Γ * (Steps.flow [] g h - Steps.flow [] f h)) ≤ Steps.mean [] f (fun x => rexp (Γ * (g x - f x))) h
  | nil => exact fun _ => le_rfl
  | cons s L ih =>
    --> s : ℝ × ℝ;  L : List (ℝ × ℝ)
    --> ih : Steps.Valid L → (∀ s ∈ L, s.1 ≤ Γ) → ∀ (h : ℝ), rexp (Γ * (Steps.flow L g h - Steps.flow L f h)) ≤ Steps.mean L f (fun x => rexp (Γ * (g x - f x))) h
    --> hL : Steps.Valid (s :: L);  hΓ : ∀ s_1 ∈ s :: L, s_1.1 ≤ Γ
    --> ⊢ ∀ (h : ℝ), rexp (Γ * (Steps.flow (s :: L) g h - Steps.flow (s :: L) f h)) ≤ Steps.mean (s :: L) f (fun x => rexp (Γ * (g x - f x))) h
    obtain ⟨h0, hv, -, hL⟩ := valid_cons.1 hL
    --> h0 : 0 < s.1;  hv : 0 ≤ s.2;  hL : Steps.Valid L
    have V := valid_single h0 hv
    --> V : Steps.Valid [s]
    rw [List.forall_mem_cons] at hΓ
    --> hΓ : s.1 ≤ Γ ∧ ∀ x ∈ L, x.1 ≤ Γ
    refine fun h => le_trans ?_ (mean_mono V (hf.flow L) (by tame) (by tame) (ih hL hΓ.2) h)
    --> h : ℝ
    --> ⊢ … ≤ Steps.mean [s] (fun h => Steps.flow L f h) (fun x => rexp (Γ * (Steps.flow L g x - Steps.flow L f x))) h
    obtain ⟨μ, _, i, e⟩ := exists_law V (hf.flow L) h
    --> μ : Measure ℝ;  left✝ : IsProbabilityMeasure μ;  i : ∀ (g : ℝ → ℝ), Tame g → Integrable g μ
    --> e : ∀ (g : ℝ → ℝ), Tame g → Steps.mean [s] (fun h => Steps.flow L f h) g h = ∫ (x : ℝ), g x ∂μ
    have p (x : ℝ) : exp (Γ * x) = exp (s.1 * x) ^ (Γ / s.1) := by rw [← exp_mul]; /-> ⊢ rexp (Γ * x) = rexp (s.1 * x * (Γ / s.1)) -/ field_simp
    simp only [Steps.mean, Steps.flow] at e ⊢
    --> e : ∀ (g : ℝ → ℝ), Tame g → tilt s.1 s.2 (fun h => Steps.flow L f h) g h = ∫ (x : ℝ), g x ∂μ
    --> ⊢ rexp (Γ * (coleHopf s.1 s.2 (Steps.flow L g) h - coleHopf s.1 s.2 (Steps.flow L f) h)) ≤ tilt s.1 s.2 (fun h => Steps.flow L f h) … h
    rw [p, exp_coleHopf_sub h0.ne' (hg.flow L), e _ (by tame), e _ (by tame)]
    --> ⊢ (∫ (x : ℝ), rexp (s.1 * …) ∂μ) ^ (Γ / s.1) ≤ ∫ (x : ℝ), rexp (Γ * (Steps.flow L g x - Steps.flow L f x)) ∂μ
    simp only [p]
    --> ⊢ … ≤ ∫ (x : ℝ), rexp (s.1 * …) ^ (Γ / s.1) ∂μ
    have l := (one_le_div h0).2 hΓ.1
    --> l : 1 ≤ Γ / s.1
    have i' := i (fun x => exp (s.1 * (Steps.flow L g x - Steps.flow L f x))) (by tame)
    --> i' : Integrable (fun x => rexp (s.1 * (Steps.flow L g x - Steps.flow L f x))) μ
    have z := integral_exp_pos i'
    --> z : 0 < ∫ (x : ℝ), rexp (s.1 * (Steps.flow L g x - Steps.flow L f x)) ∂μ
    generalize hy : ∫ x, exp _ ∂μ = y at z ⊢
    --> y : ℝ;  hy : ∫ (x : ℝ), rexp (s.1 * (Steps.flow L g x - Steps.flow L f x)) ∂μ = y;  z : 0 < y
    --> ⊢ y ^ (Γ / s.1) ≤ ∫ (x : ℝ), rexp (s.1 * (Steps.flow L g x - Steps.flow L f x)) ^ (Γ / s.1) ∂μ
    refine le_integral_of_tangent (Γ / s.1 * y ^ (Γ / s.1) / y) i' (i _ (by tame)) fun x => ?_
    --> x : ℝ
    --> ⊢ y ^ (Γ / s.1) + Γ / s.1 * y ^ (Γ / s.1) / y * (… - ∫ (x : ℝ), rexp (s.1 * (Steps.flow L g x - Steps.flow L f x)) ∂μ) ≤ rexp (s.1 * (Steps.flow L g x - Steps.flow L f x)) ^ (Γ / s.1)
    generalize s.1 * (Steps.flow L g x - _) = t
    --> t : ℝ  ⊢ y ^ (Γ / s.1) + Γ / s.1 * y ^ (Γ / s.1) / y * (rexp t - …) ≤ rexp t ^ (Γ / s.1)
    have := one_add_mul_self_le_rpow_one_add (s := exp t / y - 1) (by simp; positivity) l
    --> this : 1 + Γ / s.1 * (rexp t / y - 1) ≤ (1 + (rexp t / y - 1)) ^ (Γ / s.1)
    rw [add_sub_cancel, div_rpow (exp_nonneg _) z.le, le_div_iff₀ (by positivity)] at this
    --> this : (1 + Γ / s.1 * (rexp t / y - 1)) * y ^ (Γ / s.1) ≤ rexp t ^ (Γ / s.1)
    exact this.trans_eq' (by rw [hy]; /-> ⊢ (1 + Γ / s.1 * (rexp t / y - 1)) * y ^ (Γ / s.1) = y ^ (Γ / s.1) + Γ / s.1 * y ^ (Γ / s.1) / y * (rexp t - y) -/ field)

theorem flow_add_mean_le (hL : L.Valid) (hf : Lin f) (hg : Lin g) (h : ℝ) :
    L.flow f h + L.mean f g h ≤ L.flow (fun x => f x + g x) h := by
  simpa [le_sub_iff_add_le'] using mean_le_flow_sub hL hf (hf.add hg) h

theorem flow_add_le (hL : L.Valid) (hf : Lin f) (hg : Lin g) (h0 : 0 < Γ) (hΓ : ∀ s ∈ L, s.1 ≤ Γ) (h : ℝ) :
    L.flow (fun x => f x + g x) h ≤ L.flow f h + log (L.mean f (fun x => exp (Γ * g x)) h) / Γ := by
  rw [← sub_le_iff_le_add', le_div_iff₀' h0]
  --> ⊢ Γ * (L.flow (fun x => f x + g x) h - L.flow f h) ≤ log (L.mean f (fun x => rexp (Γ * g x)) h)
  simpa using log_le_log (exp_pos _) (exp_flow_sub_le hL hf (hf.add hg) hΓ h)

theorem flow_convex {a b : ℝ} (hL : L.Valid) (hf : Lin f) (hg : Lin g) (hk : Lin k) (ha : 0 ≤ a) (hb : 0 ≤ b)
    (hab : a + b = 1) (l : ∀ x, k x ≤ a * f x + b * g x) (h : ℝ) : L.flow k h ≤ a * L.flow f h + b * L.flow g h := by
  have := mean_mono (k := fun x => a * (f x - k x) + b * (g x - k x)) hL hk (.const 0) (by tame)
    (fun x => by linear_combination l x + k x * hab) h
  --> this : L.mean k (fun x => 0) h ≤ L.mean k (fun x => a * (f x - k x) + b * (g x - k x)) h
  grw [mean_const hL hk, mean_add hL hk (by tame) (by tame), mean_const_mul hL hk (by tame),
    mean_const_mul hL hk (by tame), mean_le_flow_sub hL hk hf, mean_le_flow_sub hL hk hg] at this
  --> this : (fun x => 0) h ≤ a * (L.flow f h - L.flow k h) + b * (L.flow g h - L.flow k h)
  linear_combination this + L.flow k h * hab.symm

theorem convexOn_flow (hL : L.Valid) (hf : Lin f) (hc : ConvexOn ℝ .univ f) : ConvexOn ℝ .univ (L.flow f) := by
  refine ⟨convex_univ, fun x _ y _ a b ha hb hab => ?_⟩
  --> x : ℝ;  x✝¹ : x ∈ Set.univ;  y : ℝ;  x✝ : y ∈ Set.univ;  a b : ℝ;  ha : 0 ≤ a;  hb : 0 ≤ b
  --> hab : a + b = 1  ⊢ L.flow f (a • x + b • y) ≤ a • L.flow f x + b • L.flow f y
  have l (c : ℝ) : Lin fun h => f (c + h) := by tame
  simpa [flow_shift] using flow_convex hL (l x) (l y) (l (a * x + b * y)) ha hb hab (fun h =>
    (congrArg f (by simp only [smul_eq_mul]; linear_combination -h * hab)).trans_le (hc.2 trivial trivial ha hb hab)) 0

/-- `mean` is the derivative of `flow` in the terminal condition. -/
theorem hasDerivAt_flow {f f' : ℝ → ℝ → ℝ} (hL : L.Valid) (hd : ∀ t x, HasDerivAt (f · x) (f' t x) t)
    (hf : ∀ c : ℝ → ℝ, Bdd c → Lin fun p : ℝ × ℝ => f (c p.1) p.2)
    (hf' : ∀ c : ℝ → ℝ, Bdd c → Tame fun p : ℝ × ℝ => f' (c p.1) p.2) :
    ∀ t h, HasDerivAt (fun t => L.flow (f t) h) (L.mean (f t) (f' t) h) t := by
  have l t : Lin (f t) := (hf _ (.const t)).comp (.prodMk .id .id)
  induction L with
  --> hL : Steps.Valid []
  --> ⊢ ∀ (t h : ℝ), HasDerivAt (fun t => Steps.flow [] (f t) h) (Steps.mean [] (f t) (f' t) h) t
  | nil => exact hd
  | cons s L ih =>
    --> s : ℝ × ℝ;  L : List (ℝ × ℝ)
    --> ih : Steps.Valid L → ∀ (t h : ℝ), HasDerivAt (fun t => Steps.flow L (f t) h) (Steps.mean L (f t) (f' t) h) t
    --> hL : Steps.Valid (s :: L)
    --> ⊢ ∀ (t h : ℝ), HasDerivAt (fun t => Steps.flow (s :: L) (f t) h) (Steps.mean (s :: L) (f t) (f' t) h) t
    obtain ⟨h0, -, -, hL⟩ := valid_cons.1 hL
    --> h0 : 0 < s.1;  hL : Steps.Valid L
    intro t h
    --> t h : ℝ
    refine (((hasDerivAt_gaussian (fun t z => ((ih hL t (h + √s.2 * z)).const_mul s.1).exp) (by tame)
      (fun c hc _ => ?_) t).log (LogLin.integral_pos (by tame)).ne').div_const _).congr_deriv ?_
    --> c : ℝ → ℝ;  hc : Bdd c;  x✝ : Measurable c
    --> ⊢ Tame fun p => rexp (s.1 * Steps.flow L (f (c p.1)) (h + √s.2 * p.2)) * (s.1 * Steps.mean L (f (c p.1)) (f' (c p.1)) (h + √s.2 * p.2))
    · exact ((Tame.exp (.bdd_mul (.const s.1) (Lin.flow₂ (f := fun t => f (c t)) (hf c hc) L))).mul
        (.mul (.const s.1) (Tame.mean₂ (f := fun t => f (c t)) (g := fun t => f' (c t)) (hf c hc) (hf' c hc) L))).comp
        (f := fun p : ℝ × ℝ => (p.1, h + √s.2 * p.2)) (by tame)
    --> ⊢ ((∫ (y : ℝ), rexp (s.1 * Steps.flow L (f t) (h + √s.2 * y)) * (s.1 * Steps.mean L (f t) (f' t) (h + √s.2 * y)) ∂gauss) / ∫ (y : ℝ), rexp (s.1 * Steps.flow L (f t) (h + √s.2 * y)) ∂gauss) / s.1 = Steps.mean (s :: L) (f t) (f' t) h
    · simp only [mul_left_comm _ s.1, integral_const_mul, ← exp_mul_tilt, ← exp_coleHopf h0.ne' ((l t).flow L),
        Steps.mean]
      --> ⊢ s.1 * (rexp (s.1 * coleHopf s.1 s.2 (Steps.flow L (f t)) h) * tilt s.1 s.2 (Steps.flow L (f t)) (Steps.mean L (f t) (f' t)) h) / rexp (s.1 * coleHopf s.1 s.2 (fun h => Steps.flow L (f t) h) h) / s.1 = tilt s.1 s.2 (Steps.flow L (f t)) (Steps.mean L (f t) (f' t)) h
      field_simp

theorem hasDerivAt_flow_field (hL : L.Valid) (hf : Lin f) (hg : Tame g) (hd : ∀ x, HasDerivAt f (g x) x) (h : ℝ) :
    HasDerivAt (L.flow f) (L.mean f g h) h := by
  simpa only [flow_shift, mean_shift, add_zero] using
    hasDerivAt_flow hL (fun t x => (hd (t + x)).comp_add_const t x) (by tame) (by tame) h 0

end QSK.Many
end

section -- Path.Defs
/-! The functional `F(D, q)` and its derivatives. See `./docs/Path.md`. -/

namespace QSK.Path

noncomputable section

open MeasureTheory Set Filter Topology Many Chain

/-- Bounded and continuous. -/
@[fun_prop] structure BC {X : Type*} [TopologicalSpace X] (f : X → ℝ) : Prop where
  cont : Continuous f
  bound : ∃ C, ∀ x, |f x| ≤ C

/-- Integrable on the half-line. -/
@[fun_prop] structure L1 (f : ℝ → ℝ) : Prop where
  out : Integrable f (volume.restrict (Ioi 0))

/-- `f` is continuous on `[0, 1]`, with right derivative `f'`. -/
structure Rate (f f' : ℝ → ℝ) : Prop where
  cont : ContinuousOn f (Icc 0 1)
  deriv : ∀ s ∈ Ico 0 1, HasDerivWithinAt f (f' s) (Ici s) s

def lerp (x y s : ℝ) : ℝ := x + max 0 (min 1 s) * (y - x)

/-! ### One site, as a function of the cavity field `h` -/

/-- A bath `D` and a reaction coefficient `c`. -/
structure Site (a : ℝ) (N : ℕ) where
  D : ZMod N → ℝ
  c : ℝ
  ferro : Ferro a D
  c_lt : c < 1

variable {a : ℝ} {N : ℕ} [NeZero N]

namespace Site
variable (K : Site a N) (τ τ' : ZMod N) (h : ℝ)

def ϑ : ℝ := K.c - mass a K.D

/-- The actual field `h + ϑm`. -/
def y : ℝ := Function.invFun (fun y => y - K.ϑ * mag a K.D y) h

def m : ℝ := mag a K.D (K.y h)

/-- `E^c_D`. -/
def f : ℝ := pressure a K.D (K.y h) - K.ϑ * K.m h ^ 2 / 2

def G : ℝ := corr a K.D (K.y h) τ

def χ : ℝ := susc a K.D (K.y h)

/-- `∂y = z / χ`. -/
def y' : ℝ := (1 - K.ϑ * K.χ h)⁻¹

def z : ℝ := K.χ h * K.y' h

/-- `-∂G`. -/
def g : ℝ := -dcorr a K.D (K.y h) τ * K.y' h

def χ' : ℝ := -mass a (K.g · h)

def g' : ℝ := -ddcorr a K.D (K.y h) τ * K.y' h ^ 2 + K.ϑ * K.χ' h * K.y' h * K.g τ h

/-- `ℒ^c`. -/
def ℒ : ℝ := lin a K.D (K.y h) τ τ' + K.ϑ * (1 - K.ϑ * K.χ h) * (K.g τ h * K.g τ' h) / 2

end Site

/-! ### The law of the cavity field -/

/-- The density `p` of `|X|`, `u = -p'`, and the joint law `ν` of two replicas. -/
structure Law (Γ : ℝ) where
  p : ℝ → ℝ
  u : ℝ → ℝ
  ν : Measure (ℝ × ℝ)
  p_nonneg : ∀ h, 0 ≤ p h
  deriv : ∀ h, HasDerivAt p (-u h) h
  l1_mul : ∀ φ : ℝ → ℝ, Tame φ → L1 fun h => p h * φ h
  l1_u : L1 u
  total : ∫ h in Ioi 0, p h = 1
  finite : IsFiniteMeasure ν
  marginal : ∀ φ : ℝ → ℝ, Bdd φ → (∀ x, 0 ≤ φ x) → ∫ x, φ |x.1| + φ |x.2| ∂ν ≤ Γ * ∫ h in Ioi 0, p h * φ h

def below (h x : ℝ) : ℝ := if x < h then 1 else 0

namespace Law
variable {Γ : ℝ} (P : Law Γ) (φ ψ : ℝ → ℝ)

def E : ℝ := ∫ h in Ioi 0, P.p h * φ h

def B : ℝ := ∫ x, (φ |x.1| - φ |x.2|) * (ψ |x.1| - ψ |x.2|) ∂P.ν

end Law

/-! ### Families of Parisi functionals -/

structure Terminal (f m : ℝ → ℝ) : Prop where
  radial : Radial f
  deriv : ∀ h, HasDerivAt f (m h) h
  le : ∀ h, |m h| ≤ 1

/-- Even functions `φ s`, with two derivatives in `h` and one in `s ∈ S`. -/
structure Curve (S : Set ℝ) (φ φ₁ φ₂ φ' : ℝ → ℝ → ℝ) : Prop where
  even : ∀ s h, φ s (-h) = φ s h
  d₁ : ∀ s h, HasDerivAt (φ s) (φ₁ s h) h
  d₂ : ∀ s h, HasDerivAt (φ₁ s) (φ₂ s h) h
  d' : ∀ s ∈ S, ∀ h, HasDerivWithinAt (φ · h) (φ' s h) S s
  cont : Continuous fun x : ℝ × ℝ => φ x.1 x.2
  lin : Lin fun x : ℝ × ℝ => φ x.1 x.2
  bc₁ : BC fun x : ℝ × ℝ => φ₁ x.1 x.2
  bc₂ : BC fun x : ℝ × ℝ => φ₂ x.1 x.2
  bc' : BC fun x : ℝ × ℝ => φ' x.1 x.2

/-- For `q ∈ J` the Parisi parameter is the constant `γ`. -/
structure Piece {Γ : ℝ} (c : ℝ → ℝ) (P : ℝ → (ℝ → ℝ) → ℝ) (law : ℝ → (ℝ → ℝ) → Law Γ) (J : Set ℝ) (γ : ℝ) : Prop where
  convex : Convex ℝ J
  affine : ∀ q ∈ J, ∀ q' ∈ J, c q' = c q - γ * (q' - q)
  deriv : ∀ {S q d f m z f'}, Convex ℝ S → BC q → MapsTo q S J → (∀ s ∈ S, HasDerivWithinAt q d S s) →
    Curve S f m z f' → (∀ s, Terminal (f s) (m s)) → ∀ s ∈ S,
    let μ := law (q s) (f s)
    let ψ h := f' s h + d * (z s h + γ * m s h ^ 2) / 2
    HasDerivWithinAt (fun s => P (q s) (f s)) (μ.E ψ - d * γ * q s / 2) S s ∧
    ∀ {φ φ₁ φ₂ φ'}, Curve S φ φ₁ φ₂ φ' → (BC fun x : ℝ × ℝ => φ x.1 x.2) →
      HasDerivWithinAt (fun s => (law (q s) (f s)).E (φ s))
        (μ.E (fun h => φ' s h + d * (φ₂ s h / 2 + γ * m s h * φ₁ s h)) + μ.B (φ s) ψ) S s

structure Family where
  I : Set ℝ
  /-- `lo q ≤ γ(q) ≤ Γ`. -/
  Γ : ℝ
  lo : ℝ → ℝ
  c : ℝ → ℝ
  P : ℝ → (ℝ → ℝ) → ℝ
  law : ℝ → (ℝ → ℝ) → Law Γ
  lo_nonneg : ∀ q ∈ I, 0 ≤ lo q
  concave : ConcaveOn ℝ I c
  c_lt : ∀ q ∈ I, c q < 1
  piece : ∀ q ∈ I, ∀ q' ∈ I, ∃ γ ∈ Icc (lo q) Γ, ∃ J, Piece c P law J γ ∧ ∀ᶠ e in 𝓝[≥] 0, q + e * (q' - q) ∈ J

/-- `γ` next to `q`, on the side of `q'`. -/
def Family.γ (𝔉 : Family) (q q' : ℝ) : ℝ := Classical.epsilon fun γ =>
  γ ∈ Icc (𝔉.lo q) 𝔉.Γ ∧ ∃ J, Piece 𝔉.c 𝔉.P 𝔉.law J γ ∧ ∀ᶠ e in 𝓝[≥] 0, q + e * (q' - q) ∈ J

/-! ### States -/

structure State (𝔉 : Family) (a : ℝ) (N : ℕ) extends Site a N where
  q : ℝ
  mem : q ∈ 𝔉.I
  c_eq : c = 𝔉.c q

def Family.state (𝔉 : Family) (D : ZMod N → ℝ) (q : ℝ) (hD : Ferro a D) (hq : q ∈ 𝔉.I) : State 𝔉 a N :=
  ⟨⟨D, 𝔉.c q, hD, 𝔉.c_lt q hq⟩, q, hq, rfl⟩

theorem lerp_mem {S : Set ℝ} {x y : ℝ} (hS : Convex ℝ S) (hx : x ∈ S) (hy : y ∈ S) (s : ℝ) : lerp x y s ∈ S :=
  hS.add_smul_sub_mem hx hy (projIcc 0 1 zero_le_one s).2

namespace State
variable {𝔉 : Family} (K K' : State 𝔉 a N) (τ τ' : ZMod N) (h s : ℝ)

/-- The segment from `K` to `K'`, constant outside `0 ≤ s ≤ 1`. -/
def seg : State 𝔉 a N := 𝔉.state (fun τ => lerp (K.D τ) (K'.D τ) s) (lerp K.q K'.q s)
  ⟨K.ferro.1, K.ferro.2, fun τ => lerp_mem (convex_Ici 0) (K.ferro.3 τ) (K'.ferro.3 τ) s⟩ (lerp_mem 𝔉.concave.1 K.mem K'.mem s)

/-- `γ` along the segment. -/
def γ : ℝ := 𝔉.γ (K.seg K' s).q K'.q

def law : Law 𝔉.Γ := 𝔉.law K.q K.f

def F : ℝ := 𝔉.P K.q K.f - K.c * K.q / 2 - dot a K.D K.D / 4

def R : ℝ := K.law.E (K.G τ) - K.D τ

def Q : ℝ := K.law.E K.z - K.c

def T : ℝ := K.law.E fun h => K.χ h * K.z h

def X : ℝ := K.law.E fun h => K.χ h * K.z h ^ 2

def Z : ℝ := K.law.E fun h => K.z h ^ 2

/-- `ñ`. -/
def n : ℝ := K.law.u h - K.law.B (below h) K.z

def 𝕃 : ℝ := K.law.E (K.ℒ τ τ') + K.law.B (K.G τ) (K.G τ') / 2

def κ : ℝ := (∫ h in Ioi 0, K.n h * K.g τ h) / 2

/-- `½ ∫ ñ |∂(χz)|`. -/
def c₁ : ℝ := (∫ h in Ioi 0, K.n h * (-K.χ' h * K.z h * (1 + K.y' h))) / 2

def t : ℝ := K.law.E (fun h => K.χ h * (2 - K.ϑ * K.χ h) * K.g' τ h / 2 - K.χ h ^ 2 * K.z h) -
  K.law.B (fun h => K.χ h * K.z h) (K.G τ) / 2

end State

end

end QSK.Path
end

section -- Path.Basic
/-! Closure properties of `BC`, `L1` and `Rate`, and integration by parts for a `Law`. -/

namespace QSK.Path

open MeasureTheory Set Filter Topology Many Chain Real

variable {X Y ι : Type*} {a Γ h s t x y : ℝ} {N : ℕ} [NeZero N]

namespace BC
variable [TopologicalSpace X] [TopologicalSpace Y] {f g : X → ℝ} {F G : X → ZMod N → ℝ}

@[fun_prop] protected theorem const (c : ℝ) : BC fun _ : X => c := ⟨continuous_const, _, fun _ => le_rfl⟩

@[fun_prop] protected theorem comp {g : Y → ℝ} {f : X → Y} (hg : BC g) (hf : Continuous f) : BC fun x => g (f x) :=
  ⟨hg.1.comp hf, hg.2.imp fun _ h _ => h _⟩

theorem map₂ {φ : ℝ × ℝ → ℝ} (hφ : Continuous φ) (hf : BC f) (hg : BC g) : BC fun x => φ (f x, g x) :=
  letI : MeasurableSpace X := ⊤
  ⟨hφ.comp (hf.1.prodMk hg.1), (Bdd.cont₂ hφ ⟨measurable_from_top, hf.2⟩ ⟨measurable_from_top, hg.2⟩).2⟩

theorem map {φ : ℝ → ℝ} (hφ : Continuous φ) (hf : BC f) : BC fun x => φ (f x) := map₂ (hφ.comp continuous_fst) hf hf

@[fun_prop] protected theorem add (hf : BC f) (hg : BC g) : BC fun x => f x + g x := map₂ continuous_add hf hg
@[fun_prop] protected theorem sub (hf : BC f) (hg : BC g) : BC fun x => f x - g x := map₂ continuous_sub hf hg
@[fun_prop] protected theorem mul (hf : BC f) (hg : BC g) : BC fun x => f x * g x := map₂ continuous_mul hf hg
@[fun_prop] protected theorem max (hf : BC f) (hg : BC g) : BC fun x => max (f x) (g x) := map₂ continuous_max hf hg
@[fun_prop] protected theorem min (hf : BC f) (hg : BC g) : BC fun x => min (f x) (g x) := map₂ continuous_min hf hg
@[fun_prop] protected theorem neg (hf : BC f) : BC fun x => -f x := map continuous_neg hf
@[fun_prop] protected theorem abs (hf : BC f) : BC fun x => |f x| := map continuous_abs hf
@[fun_prop] protected theorem pow (hf : BC f) (n : ℕ) : BC fun x => f x ^ n := map (continuous_pow n) hf
@[fun_prop] protected theorem exp (hf : BC f) : BC fun x => exp (f x) := map continuous_exp hf
@[fun_prop] protected theorem sqrt (hf : BC f) : BC fun x => √(f x) := map continuous_sqrt hf
@[fun_prop] theorem div_const (hf : BC f) (c : ℝ) : BC fun x => f x / c := hf.mul (.const _)

@[fun_prop] protected theorem sum {f : ι → X → ℝ} (s : Finset ι) (hf : ∀ i, BC (f i)) : BC fun x => ∑ i ∈ s, f i x := by
  rw [← Finset.sum_fn]
  --> ⊢ BC (∑ c ∈ s, f c)
  exact s.sum_induction f BC (fun _ _ => .add) (.const 0) fun i _ => hf i

@[fun_prop] protected theorem mass (hF : ∀ τ, BC (F · τ)) : BC fun x => mass a (F x) := .mul (.const a) (.sum _ hF)

@[fun_prop] protected theorem dot (hF : ∀ τ, BC (F · τ)) (hG : ∀ τ, BC (G · τ)) : BC fun x => dot a (F x) (G x) :=
  .mass fun τ => (hF τ).mul (hG τ)

protected theorem inv (hf : Continuous f) (ha : 0 < a) (h : ∀ x, a ≤ f x) : BC fun x => (f x)⁻¹ :=
  ⟨hf.inv₀ fun x => (ha.trans_le (h x)).ne', a⁻¹, fun x => by rw [abs_inv]; /-> ⊢ |f x|⁻¹ ≤ a⁻¹ -/ exact inv_anti₀ ha ((h x).trans (le_abs_self _))⟩

theorem bdd [MeasurableSpace X] [OpensMeasurableSpace X] (hf : BC f) : Bdd f := ⟨hf.1.measurable, hf.2⟩

protected theorem measurable [MeasurableSpace X] [OpensMeasurableSpace X] (hf : BC f) : Measurable f := hf.bdd.1

variable {E : Type*} [NormedAddCommGroup E] [MeasurableSpace E] [OpensMeasurableSpace E] {f : E → ℝ}

protected theorem lin (hf : BC f) : Lin f := hf.bdd.lin
protected theorem tame (hf : BC f) : Tame f := hf.bdd.tame

end BC

attribute [scoped fun_prop] BC.cont BC.bdd BC.measurable BC.lin BC.tame

namespace L1
variable {f g : ℝ → ℝ} {F G : ℝ → ZMod N → ℝ}

@[fun_prop] protected theorem zero : L1 fun _ => 0 := ⟨integrable_zero ..⟩
@[fun_prop] protected theorem add (hf : L1 f) (hg : L1 g) : L1 fun x => f x + g x := ⟨hf.1.add hg.1⟩
@[fun_prop] protected theorem sub (hf : L1 f) (hg : L1 g) : L1 fun x => f x - g x := ⟨hf.1.sub hg.1⟩
@[fun_prop] protected theorem max (hf : L1 f) (hg : L1 g) : L1 fun x => max (f x) (g x) := ⟨hf.1.sup hg.1⟩
@[fun_prop] protected theorem min (hf : L1 f) (hg : L1 g) : L1 fun x => min (f x) (g x) := ⟨hf.1.inf hg.1⟩
@[fun_prop] protected theorem neg (hf : L1 f) : L1 fun x => -f x := ⟨hf.1.neg⟩
@[fun_prop] protected theorem abs (hf : L1 f) : L1 fun x => |f x| := ⟨hf.1.abs⟩

@[fun_prop] theorem mul_bdd (hf : L1 f) (hg : Bdd g) : L1 fun x => f x * g x :=
  ⟨hf.1.mul_bdd hg.1.aestronglyMeasurable (.of_forall hg.2.choose_spec)⟩

@[fun_prop] theorem bdd_mul (hg : L1 g) (hf : Bdd f) : L1 fun x => f x * g x := by
  simpa only [mul_comm] using hg.mul_bdd hf

@[fun_prop] theorem div_const (hf : L1 f) (c : ℝ) : L1 fun x => f x / c := ⟨hf.1.div_const c⟩

@[fun_prop] protected theorem sum {f : ι → ℝ → ℝ} (s : Finset ι) (hf : ∀ i, L1 (f i)) : L1 fun x => ∑ i ∈ s, f i x :=
  ⟨integrable_finsetSum s fun i _ => (hf i).1⟩

@[fun_prop] protected theorem mass (hF : ∀ τ, L1 (F · τ)) : L1 fun x => mass a (F x) := .bdd_mul (.sum _ hF) (.const a)

@[fun_prop] protected theorem dot (hF : ∀ τ, L1 (F · τ)) (hG : ∀ τ, Bdd (G · τ)) : L1 fun x => dot a (F x) (G x) :=
  .mass fun τ => (hF τ).mul_bdd (hG τ)

end L1

section Mass
variable (a c : ℝ) (f g k : ZMod N → ℝ)

theorem mass_add' : (mass a fun τ => f τ + g τ) = mass a f + mass a g := by simp only [mass, Finset.sum_add_distrib, mul_add]
theorem mass_sub' : (mass a fun τ => f τ - g τ) = mass a f - mass a g := by simp only [mass, Finset.sum_sub_distrib, mul_sub]
theorem mass_neg' : (mass a fun τ => -f τ) = -mass a f := by simp only [mass, Finset.sum_neg_distrib, mul_neg]
theorem mass_left : (mass a fun τ => c * f τ) = c * mass a f := by rw [mass, ← Finset.mul_sum, mul_left_comm, mass]
theorem mass_right : (mass a fun τ => f τ * c) = mass a f * c := by simp only [mul_comm _ c, mass_left]
theorem mass_div : (mass a fun τ => f τ / c) = mass a f / c := mass_right ..
theorem dot_eq_mass : dot a f g = mass a fun τ => f τ * g τ := rfl
theorem dot_add' : dot a (fun τ => f τ + g τ) k = dot a f k + dot a g k := by simp only [dot_eq_mass, add_mul, mass_add']
theorem dot_sub' : dot a (fun τ => f τ - g τ) k = dot a f k - dot a g k := by simp only [dot_eq_mass, sub_mul, mass_sub']
theorem dot_neg' : dot a (fun τ => -f τ) k = -dot a f k := by simp only [dot_eq_mass, neg_mul, mass_neg']
theorem dot_left : dot a (fun τ => c * f τ) k = c * dot a f k := by simp only [dot_eq_mass, mul_assoc, mass_left]
theorem dot_right : dot a (fun τ => f τ * c) k = dot a f k * c := by simp only [mul_comm _ c, dot_left]
theorem dot_div : dot a (fun τ => f τ / c) k = dot a f k / c := dot_right ..
theorem dot_const : dot a (fun _ => c) k = c * mass a k := mass_left ..

theorem mass_dot (F : ZMod N → ZMod N → ℝ) : (mass a fun τ => dot a (F τ) k) = dot a (fun τ' => mass a (F · τ')) k := by
  simp only [dot_eq_mass, ← mass_right]
  --> ⊢ (mass a fun τ => mass a fun τ_1 => F τ τ_1 * k τ_1) = mass a fun τ => mass a fun τ_1 => F τ_1 τ * k τ
  simp only [mass, ← Finset.mul_sum]
  --> ⊢ a * (a * ∑ i, ∑ x, F i x * k x) = a * (a * ∑ i, ∑ x, F x i * k i)
  rw [Finset.sum_comm]

variable {F G : X → ZMod N → ℝ}

@[scoped fun_prop] theorem cont_mass [TopologicalSpace X] (hF : ∀ τ, Continuous (F · τ)) : Continuous fun x => mass a (F x) :=
  (continuous_finsetSum _ fun τ _ => hF τ).const_mul a

@[scoped fun_prop] theorem cont_dot [TopologicalSpace X] (hF : ∀ τ, Continuous (F · τ)) (hG : ∀ τ, Continuous (G · τ)) :
    Continuous fun x => dot a (F x) (G x) := cont_mass a fun τ => (hF τ).mul (hG τ)

variable [MeasurableSpace X] {μ : Measure X}

@[scoped fun_prop] theorem bdd_mass (hF : ∀ τ, Bdd (F · τ)) : Bdd fun x => mass a (F x) := .mul (.const a) (.sum _ hF)

@[scoped fun_prop] theorem bdd_dot (hF : ∀ τ, Bdd (F · τ)) (hG : ∀ τ, Bdd (G · τ)) : Bdd fun x => dot a (F x) (G x) :=
  bdd_mass a fun τ => (hF τ).mul (hG τ)

@[scoped fun_prop] theorem tame_mass [NormedAddCommGroup X] (hF : ∀ τ, Tame (F · τ)) : Tame fun x => mass a (F x) :=
  .mul (.const a) (.sum _ hF)

@[scoped fun_prop] theorem tame_dot [NormedAddCommGroup X] (hF : ∀ τ, Tame (F · τ)) (hG : ∀ τ, Tame (G · τ)) :
    Tame fun x => dot a (F x) (G x) := tame_mass a fun τ => (hF τ).mul (hG τ)

theorem mass_integral (hF : ∀ τ, Integrable (F · τ) μ) : (mass a fun τ => ∫ x, F x τ ∂μ) = ∫ x, mass a (F x) ∂μ := by
  simp only [mass, integral_const_mul, integral_finsetSum _ fun τ _ => hF τ]

theorem dot_integral (hF : ∀ τ, Integrable (F · τ) μ) : dot a (fun τ => ∫ x, F x τ ∂μ) k = ∫ x, dot a (F x) k ∂μ := by
  simp only [dot_eq_mass, ← integral_mul_const, mass_integral a fun τ => (hF τ).mul_const (k τ)]

end Mass

/-- Linearity of `mass`, and of `dot` in its first argument. -/
scoped macro "msplit" loc:(Lean.Parser.Tactic.location)? : tactic => `(tactic|
  simp only [mass_add', mass_sub', mass_neg', mass_left, mass_right, mass_div, dot_add', dot_sub', dot_neg', dot_left,
    dot_right, dot_div, dot_const] $(loc)?)

variable {f f' g g' φ φ' ψ ψ' : ℝ → ℝ}

theorem lerp_eq (hs : s ∈ Icc 0 1) : lerp x y s = x + s * (y - x) := by rw [lerp, min_eq_right hs.2, max_eq_right hs.1]

@[fun_prop] theorem bc_lerp : BC fun s => lerp x y s :=
  .add (.const x) (.mul ⟨by fun_prop, 1, fun s => by simp [abs_of_nonneg]⟩ (.const _))

theorem deriv_lerp (hs : s ∈ Icc 0 1) : HasDerivWithinAt (lerp x y) (y - x) (Icc 0 1) s :=
  ((hasDerivAt_mul_const _).const_add x).hasDerivWithinAt.congr_of_mem (fun _ => lerp_eq) hs

theorem continuous_of_deriv (d : ∀ x, HasDerivAt f (f' x) x) : Continuous f :=
  continuous_iff_continuousAt.2 fun x => (d x).continuousAt

theorem deriv_reflect (c : ℝ) (d : ∀ x, HasDerivAt f (f' x) x) (e : ∀ x, f (-x) = c * f x) (x : ℝ) : f' (-x) = -c * f' x := by
  have := (d (-x)).comp x (hasDerivAt_neg x)
  simp only [Function.comp_def, e] at this
  linarith [this.unique ((d x).const_mul c)]

/-- A mean value theorem for either order of the endpoints. -/
theorem mvt_symm {S : Set ℝ} (h : ∀ x ∈ S, ∀ y > x, ∃ ξ ∈ Ioo x y, f y - f x = (y - x) * f' ξ) (hx : x ∈ S) (hy : y ∈ S) :
    ∃ ξ ∈ uIcc x y, f y - f x = (y - x) * f' ξ := by
  rcases lt_trichotomy x y with l | rfl | l
  --> l : x < y
  · exact (h x hx y l).imp fun _ e => ⟨mem_uIcc_of_le e.1.1.le e.1.2.le, e.2⟩
  --> hy : x ∈ S  ⊢ ∃ ξ ∈ uIcc x x, f x - f x = (x - x) * f' ξ
  · simp
  --> l : y < x
  · exact (h y hy x l).imp fun _ e => ⟨mem_uIcc_of_ge e.1.1.le e.1.2.le, by linarith [e.2]⟩

theorem mvt (d : ∀ x, HasDerivAt f (f' x) x) (x y : ℝ) : ∃ ξ ∈ uIcc x y, f y - f x = (y - x) * f' ξ :=
  mvt_symm (S := univ) (fun x _ y l => (exists_hasDerivAt_eq_slope f f' l (continuous_of_deriv d).continuousOn
    fun x _ => d x).imp fun _ e => ⟨e.1, by rw [e.2, mul_div_cancel₀ _ (sub_pos.2 l).ne']⟩) trivial trivial

theorem deriv_of_mvt {k : ℝ → ℝ → ℝ} {S : Set ℝ} (hg : HasDerivWithinAt g x S s) (hφ : Continuous φ)
    (hk : Continuous fun x : ℝ × ℝ => k x.1 x.2) (e : ∀ t, ∃ ξ ∈ uIcc (φ s) (φ t), f t - f s = (g t - g s) * k t ξ) :
    HasDerivWithinAt f (x * k s (φ s)) S s := by
  choose ξ l e using e
  --> ξ : ℝ → ℝ;  l : ∀ (t : ℝ), ξ t ∈ uIcc (φ s) (φ t);  e : ∀ (t : ℝ), f t - f s = (g t - g s) * k t (ξ t)
  have : Tendsto ξ (𝓝 s) (𝓝 (φ s)) := tendsto_of_tendsto_of_tendsto_of_le_of_le
    ((continuous_const.min hφ).tendsto' _ _ (min_self _)) ((continuous_const.max hφ).tendsto' _ _ (max_self _))
    (fun t => (l t).1) fun t => (l t).2
  rw [hasDerivWithinAt_iff_tendsto_slope] at hg ⊢
  --> hg : Tendsto (slope g s) (𝓝[S \ {s}] s) (𝓝 x)
  --> ⊢ Tendsto (slope f s) (𝓝[S \ {s}] s) (𝓝 (x * k s (φ s)))
  refine (hg.mul (((hk.tendsto _).comp (tendsto_id.prodMk_nhds this)).mono_left nhdsWithin_le_nhds)).congr fun t => ?_
  --> t : ℝ  ⊢ slope g s t * ((fun x => k x.1 x.2) ∘ fun c => (id c, ξ c)) t = slope f s t
  simp only [slope_def_field, e, div_mul_eq_mul_div]
  --> ⊢ (g t - g s) * ((fun x => k x.1 x.2) ∘ fun c => (id c, ξ c)) t / (t - s) = (g t - g s) * k t (ξ t) / (t - s)
  rfl

namespace Terminal
variable (T : Terminal f f')
include T

theorem lipschitz : LipschitzWith 1 f :=
  lipschitzWith_of_nnnorm_deriv_le (fun h => (T.deriv h).differentiableAt) fun h => (T.deriv h).deriv ▸ T.le h

theorem lin : Lin f := .of_lipschitz T.lipschitz
theorem bdd : Bdd f' := ⟨measurable_of_hasDerivAt T.deriv, 1, T.le⟩
theorem even (x : ℝ) : f (-x) = f x := (T.radial _ _ (abs_neg x).le).antisymm (T.radial _ _ (abs_neg x).ge)

end Terminal

namespace Rate

theorem of_deriv (d : ∀ s ∈ Icc 0 1, HasDerivAt f (f' s) s) : Rate f f' :=
  ⟨HasDerivAt.continuousOn d, fun s hs => (d s ⟨hs.1, hs.2.le⟩).hasDerivWithinAt⟩

protected theorem const (c : ℝ) : Rate (fun _ => c) fun _ => 0 := of_deriv fun s _ => hasDerivAt_const s c

protected theorem id : Rate (fun s => s) fun _ => 1 := of_deriv fun s _ => hasDerivAt_id s

protected theorem sum {f f' : ι → ℝ → ℝ} (S : Finset ι) (hf : ∀ i, Rate (f i) (f' i)) :
    Rate (fun s => ∑ i ∈ S, f i s) fun s => ∑ i ∈ S, f' i s :=
  ⟨continuousOn_finsetSum S fun i _ => (hf i).1, fun s hs => .fun_sum fun i _ => (hf i).2 s hs⟩

variable (hf : Rate f f') (hg : Rate g g')
include hf

protected theorem congr (e : ∀ s ∈ Ico 0 1, f' s = g' s) : Rate f g' := ⟨hf.1, fun s hs => e s hs ▸ hf.2 s hs⟩

protected theorem comp (d : ∀ s ∈ Icc 0 1, HasDerivAt g (g' s) (f s)) : Rate (fun s => g (f s)) fun s => g' s * f' s :=
  ⟨fun s hs => (d s hs).continuousAt.comp_continuousWithinAt (hf.1 s hs),
    fun s hs => (d s ⟨hs.1, hs.2.le⟩).comp_hasDerivWithinAt s (hf.2 s hs)⟩

/-- First-order optimality. -/
theorem nonpos (l : ∀ᶠ s in 𝓝[>] 0, f s ≤ f 0) : f' 0 ≤ 0 := by
  refine le_of_tendsto ((hasDerivWithinAt_iff_tendsto_slope' self_notMem_Ioi).1 (hf.2 0 (by simp)).Ioi_of_Ici) ?_
  --> ⊢ ∀ᶠ (c : ℝ) in 𝓝[>] 0, slope f 0 c ≤ 0
  filter_upwards [l, self_mem_nhdsWithin] with s l hs
  --> s : ℝ;  l : f s ≤ f 0;  hs : s ∈ Ioi 0  ⊢ slope f 0 s ≤ 0
  exact (slope_nonpos_iff_of_le (le_of_lt hs)).2 l

include hg

protected theorem add : Rate (fun s => f s + g s) fun s => f' s + g' s := ⟨hf.1.add hg.1, fun s h => (hf.2 s h).add (hg.2 s h)⟩

protected theorem sub : Rate (fun s => f s - g s) fun s => f' s - g' s := ⟨hf.1.sub hg.1, fun s h => (hf.2 s h).sub (hg.2 s h)⟩

protected theorem mul : Rate (fun s => f s * g s) fun s => f' s * g s + f s * g' s :=
  ⟨hf.1.mul hg.1, fun s h => (hf.2 s h).mul (hg.2 s h)⟩

protected theorem le (hs : 0 ≤ s) (ht : t ∈ Icc s 1) (l : ∀ x ∈ Ico s t, f' x ≤ g' x) : f t - f s ≤ g t - g s :=
  have r := hf.sub hg
  have := image_le_of_deriv_right_le_deriv_boundary (r.1.mono (Icc_subset_Icc hs ht.2))
    (fun x hx => r.2 x (Ico_subset_Ico hs ht.2 hx)) le_rfl continuousOn_const
    (fun x _ => hasDerivWithinAt_const ..) (fun x hx => sub_nonpos.2 (l x hx)) ⟨ht.1, le_rfl⟩
  by linarith

omit hg

theorem sub_le (ht : t ∈ Icc 0 1) (l : ∀ s ∈ Ico 0 t, f' s ≤ x) : f t - f 0 ≤ t * x := by
  simpa using hf.le (of_deriv fun _ _ => hasDerivAt_mul_const x) le_rfl ht l

theorem le_sub (ht : t ∈ Icc 0 1) (l : ∀ s ∈ Ico 0 t, x ≤ f' s) : t * x ≤ f t - f 0 := by
  simpa using (of_deriv fun _ _ => hasDerivAt_mul_const x).le hf le_rfl ht l

theorem const_mul (c : ℝ) : Rate (fun s => c * f s) fun s => c * f' s := hf.comp fun _ _ => hasDerivAt_const_mul c

theorem mul_const (c : ℝ) : Rate (fun s => f s * c) fun s => f' s * c := by simpa only [mul_comm] using hf.const_mul c

omit hf

protected theorem dot {F F' : ℝ → ZMod N → ℝ} (hF : ∀ τ, Rate (F · τ) (F' · τ)) (k : ZMod N → ℝ) :
    Rate (fun s => dot a (F s) k) fun s => dot a (F' s) k := (Rate.sum _ fun τ => (hF τ).mul_const _).const_mul a

end Rate

theorem hcongr (e : ∀ h > 0, f h = g h) : ∫ h in Ioi 0, f h = ∫ h in Ioi 0, g h := setIntegral_congr_fun measurableSet_Ioi e

theorem hmono (l : ∀ h > 0, f h ≤ g h) (hf : L1 f := by fun_prop) (hg : L1 g := by fun_prop) :
    ∫ h in Ioi 0, f h ≤ ∫ h in Ioi 0, g h := setIntegral_mono_on hf.1 hg.1 measurableSet_Ioi l

theorem L1.on (hf : L1 f) (hh : 0 ≤ h) : IntegrableOn f (Ioi h) := IntegrableOn.mono_set hf.1 (Ioi_subset_Ioi hh)

theorem integral_deriv_Ioi (d : ∀ x, HasDerivAt f (f' x) x) (hf : L1 f) (hf' : L1 f') (hh : 0 ≤ h) : ∫ x in Ioi h, f' x = -f h :=
  (integral_Ioi_of_hasDerivAt_of_tendsto' (fun x _ => d x) (hf'.on hh)
    (tendsto_zero_of_hasDerivAt_of_integrableOn_Ioi (fun x _ => d x) hf'.1 hf.1)).trans (zero_sub _)

@[fun_prop] theorem bdd_below [MeasurableSpace X] {f g : X → ℝ} (hf : Measurable f) (hg : Measurable g) :
    Bdd fun x => below (f x) (g x) :=
  ⟨.ite (measurableSet_lt hg hf) measurable_const measurable_const, 1, fun _ => by unfold below; /-> ⊢ |if g x✝ < f x✝ then 1 else 0| ≤ 1 -/ split <;> simp⟩

theorem below_anti : Antitone (below h) := fun _ _ _ => by unfold below; /-> ⊢ (if x✝¹ < h then 1 else 0) ≤ if x✝² < h then 1 else 0 -/ split_ifs <;> linarith

theorem integral_below (d : ∀ x, HasDerivAt f (f' x) x) (hf : Continuous f') (hx : 0 ≤ x) :
    (L1 fun h => (1 - below h x) * f' h) ∧ ∫ h in Ioi 0, (1 - below h x) * f' h = f x - f 0 := by
  have : (fun h => (1 - below h x) * f' h) = (Iic x).indicator f' := by
    ext h
    --> h : ℝ  ⊢ (1 - below h x) * f' h = (Iic x).indicator f' h
    by_cases l : x < h <;> simp [below, indicator, l, ← not_lt]
  rw [this, setIntegral_indicator measurableSet_Iic, Ioi_inter_Iic, ← intervalIntegral.integral_of_le hx]
  --> ⊢ L1 ((Iic x).indicator f') ∧ ∫ (x : ℝ) in 0..x, f' x = f x - f 0
  refine ⟨⟨(integrableOn_indicator_iff measurableSet_Iic).2 ?_⟩,
    intervalIntegral.integral_eq_sub_of_hasDerivAt (fun x _ => d x) (hf.intervalIntegrable ..)⟩
  --> ⊢ IntegrableOn f' (Iic x ∩ Ioi 0) volume
  exact Iic_inter_Ioi (α := ℝ) ▸ hf.integrableOn_Ioc

namespace Law
variable (P : Law Γ)

instance : IsFiniteMeasure P.ν := P.finite

@[fun_prop] theorem l1_p : L1 fun h => P.p h := by simpa using P.l1_mul _ (.const 1)
@[fun_prop] theorem continuous_p : Continuous fun h => P.p h := continuous_of_deriv P.deriv

attribute [fun_prop] l1_u l1_mul

theorem integrable {F : ℝ × ℝ → ℝ} (hF : Bdd F) : Integrable F P.ν :=
  .of_bound hF.1.aestronglyMeasurable _ (.of_forall hF.2.choose_spec)

end Law

/-- Regularity and integrability. -/
scoped macro "l1" : tactic => `(tactic|
  (intros; (try with_reducible first | refine QSK.Path.L1.out ?_ | refine QSK.Path.Law.integrable _ ?_); fun_prop))

/-- Merge linear combinations of integrals. -/
scoped macro "imerge" loc:(Lean.Parser.Tactic.location)? : tactic => `(tactic|
  simp (disch := l1) only [Law.E, Law.B, ← integral_add, ← integral_sub, ← integral_neg, ← integral_const_mul,
    ← integral_mul_const, ← integral_div, mass_integral, dot_integral] $(loc)?)

namespace Law
variable (P : Law Γ)

theorem E_const (c : ℝ) : P.E (fun _ => c) = c := by rw [E, integral_mul_const, P.total, one_mul]

theorem E_congr (e : ∀ h > 0, φ h = ψ h) : P.E φ = P.E ψ := hcongr fun h hh => by rw [e h hh]

theorem E_mono (l : ∀ h > 0, φ h ≤ ψ h) (hφ : Tame φ := by fun_prop) (hψ : Tame ψ := by fun_prop) : P.E φ ≤ P.E ψ :=
  hmono fun h hh => mul_le_mul_of_nonneg_left (l h hh) (P.p_nonneg h)

theorem E_nonneg (l : ∀ h > 0, 0 ≤ φ h) : 0 ≤ P.E φ :=
  setIntegral_nonneg measurableSet_Ioi fun h hh => mul_nonneg (P.p_nonneg h) (l h hh)

theorem stein (d : ∀ h, HasDerivAt φ (φ' h) h) (hφ : Bdd φ) (hφ' : Tame φ') :
    P.E φ' = (∫ h in Ioi 0, P.u h * φ h) - P.p 0 * φ 0 := by
  rw [sub_eq_add_neg, ← integral_deriv_Ioi (fun h => (P.deriv h).fun_mul (d h)) (by l1) (by l1) le_rfl]
  --> ⊢ P.E φ' = (∫ (h : ℝ) in Ioi 0, P.u h * φ h) + ∫ (x : ℝ) in Ioi 0, -P.u x * φ x + P.p x * φ' x
  imerge
  --> ⊢ ∫ (h : ℝ) in Ioi 0, P.p h * φ' h = ∫ (a : ℝ) in Ioi 0, P.u a * φ a + (-P.u a * φ a + P.p a * φ' a)
  exact hcongr fun _ _ => by ring

theorem B_comm : P.B φ ψ = P.B ψ φ := by simp only [B, mul_comm]

theorem B_le_B (l : ∀ x ≥ 0, ∀ y ≥ x, (f x - f y) * (g x - g y) ∈ Icc 0 ((φ x - φ y) * (ψ x - ψ y))) (hφ : Bdd φ) (hψ : Bdd ψ) :
    P.B f g ∈ Icc 0 (P.B φ ψ) := by
  have (x y : ℝ) : (f |x| - f |y|) * (g |x| - g |y|) ∈ Icc 0 ((φ |x| - φ |y|) * (ψ |x| - ψ |y|)) :=
    (le_total |x| |y|).elim (l _ (abs_nonneg _) _) fun h => (l _ (abs_nonneg _) _ h).imp (fun h => by linarith) fun h => by linarith
  exact ⟨integral_nonneg fun _ => (this ..).1,
    integral_mono_of_nonneg (.of_forall fun _ => (this ..).1) (by l1) (.of_forall fun _ => (this ..).2)⟩

theorem B_nonneg (hφ : AntitoneOn φ (Ici 0)) (hψ : AntitoneOn ψ (Ici 0)) : 0 ≤ P.B φ ψ :=
  integral_nonneg fun x => (hφ.monovaryOn hψ).sub_mul_sub_nonneg (abs_nonneg x.2) (abs_nonneg x.1)

theorem integrable_below {F : ℝ × ℝ × ℝ → ℝ} (hF : Bdd F) :
    Integrable (fun x => (below x.1 |x.2.1| - below x.1 |x.2.2|) * F x) ((volume.restrict (Ioi 0)).prod P.ν) := by
  have b : Bdd fun x : ℝ × ℝ × ℝ => below x.1 |x.2.1| - below x.1 |x.2.2| := by fun_prop
  have m := b.1.aestronglyMeasurable (μ := (volume.restrict (Ioi 0)).prod P.ν)
  --> m : AEStronglyMeasurable (fun x => below x.1 |x.2.1| - below x.1 |x.2.2|) ((volume.restrict (Ioi 0)).prod P.ν)
  refine .mul_bdd ((integrable_prod_iff m).2 ⟨.of_forall (by l1), ?_⟩) hF.1.aestronglyMeasurable (.of_forall hF.2.choose_spec)
  --> ⊢ Integrable (fun x => ∫ (y : ℝ × ℝ), ‖below (x, y).1 |(x, y).2.1| - below (x, y).1 |(x, y).2.2|‖ ∂P.ν) (volume.restrict (Ioi 0))
  refine (((integrableOn_exp_neg_Ioi 0).const_mul (P.E exp)).const_mul |Γ|).mono' m.norm.integral_prod_right' (.of_forall fun h => ?_)
  --> h : ℝ
  --> ⊢ ‖∫ (y : ℝ × ℝ), ‖below (h, y).1 |(h, y).2.1| - below (h, y).1 |(h, y).2.2|‖ ∂P.ν‖ ≤ |Γ| * (P.E rexp * rexp (-h))
  have l x : 1 - below h x ∈ Icc 0 (exp x * exp (-h)) := by
    rw [← exp_add, below]
    --> ⊢ (1 - if x < h then 1 else 0) ∈ Icc 0 (rexp (x + -h))
    split <;> constructor <;> linarith [exp_pos (x + -h), add_one_le_exp (x + -h)]
  have e : P.E exp * exp (-h) = P.E fun x => exp x * exp (-h) := by simp only [E, ← integral_mul_const, mul_assoc]
  have := P.E_nonneg fun x _ => (l x).1
  --> this : 0 ≤ P.E fun x => 1 - below h x
  grw [e, ← P.E_mono fun x _ => (l x).2, ← le_abs_self, E, ← P.marginal _ (by l1) fun x => (l x).1]
  --> ⊢ … ≤ ∫ (x : ℝ × ℝ), 1 - below h |x.1| + (1 - below h |x.2|) ∂P.ν
  refine norm_integral_le_of_norm_le (by l1) (.of_forall fun x => (norm_norm _).trans_le (abs_le.2 ?_))
  --> x : ℝ × ℝ
  --> ⊢ -(1 - below h |x.1| + (1 - below h |x.2|)) ≤ below (h, x).1 |(h, x).2.1| - below (h, x).1 |(h, x).2.2| ∧ below (h, x).1 |(h, x).2.1| - below (h, x).1 |(h, x).2.2| ≤ …
  constructor <;> linarith [(l |x.1|).1, (l |x.2|).1]

theorem l1_B (hψ : Bdd ψ) : L1 fun h => P.B (below h) ψ :=
  ⟨(P.integrable_below (F := fun x => ψ |x.2.1| - ψ |x.2.2|) (by l1)).integral_prod_left⟩

/-- The layer-cake representation. -/
theorem B_eq (d : ∀ h, HasDerivAt φ (φ' h) h) (hφ : BC φ') (hψ : Bdd ψ) : P.B φ ψ = -∫ h in Ioi 0, P.B (below h) ψ * φ' h := by
  simp only [B, ← integral_mul_const, mul_assoc]
  --> ⊢ ∫ (x : ℝ × ℝ), (φ |x.1| - φ |x.2|) * (ψ |x.1| - ψ |x.2|) ∂P.ν = -∫ (h : ℝ) in Ioi 0, ∫ (a : ℝ × ℝ), (below h |a.1| - below h |a.2|) * ((ψ |a.1| - ψ |a.2|) * φ' h) ∂P.ν
  rw [integral_integral_swap (P.integrable_below (by l1)), ← integral_neg]
  --> ⊢ … = ∫ (a : ℝ × ℝ), -∫ (x : ℝ) in Ioi 0, (below x |a.1| - below x |a.2|) * ((ψ |a.1| - ψ |a.2|) * φ' x) ∂P.ν
  congr with x
  --> x : ℝ × ℝ
  --> ⊢ … = -∫ (x_1 : ℝ) in Ioi 0, (below x_1 |x.1| - below x_1 |x.2|) * ((ψ |x.1| - ψ |x.2|) * φ' x_1)
  obtain ⟨i1, e1⟩ := integral_below d hφ.1 (abs_nonneg x.1)
  --> i1 : L1 fun h => (1 - below h |x.1|) * φ' h
  --> e1 : ∫ (h : ℝ) in Ioi 0, (1 - below h |x.1|) * φ' h = φ |x.1| - φ 0
  obtain ⟨i2, e2⟩ := integral_below d hφ.1 (abs_nonneg x.2)
  --> i2 : L1 fun h => (1 - below h |x.2|) * φ' h
  --> e2 : ∫ (h : ℝ) in Ioi 0, (1 - below h |x.2|) * φ' h = φ |x.2| - φ 0
  rw [← sub_sub_sub_cancel_right _ _ (φ 0), ← e1, ← e2, ← integral_sub i1.1 i2.1]
  --> ⊢ (∫ (a : ℝ) in Ioi 0, (1 - below a |x.1|) * φ' a - (1 - below a |x.2|) * φ' a) * (ψ |x.1| - ψ |x.2|) = …
  imerge
  --> ⊢ ∫ (a : ℝ) in Ioi 0, ((1 - below a |x.1|) * φ' a - (1 - below a |x.2|) * φ' a) * (ψ |x.1| - ψ |x.2|) = ∫ (a : ℝ) in Ioi 0, -((below a |x.1| - below a |x.2|) * ((ψ |x.1| - ψ |x.2|) * φ' a))
  exact hcongr fun _ _ => by ring

end Law

end QSK.Path
end

section -- Path.Site
/-! One site as a function of the cavity field. -/

namespace QSK.Path

open Set Filter Topology Many Chain Ising

variable {X Y Ω : Type*} [TopologicalSpace X] [TopologicalSpace Y] {a c' h h' s x : ℝ} {N : ℕ} {S : Set ℝ}

/-- A continuous family of sites with relatively compact range. -/
@[fun_prop] structure Sites (K : X → Site a N) : Prop where
  D : ∀ τ, BC fun x => (K x).D τ
  c : BC fun x => (K x).c
  le : ∃ c < 1, ∀ x, (K x).c ≤ c

@[fun_prop] theorem Sites.const (K : Site a N) : Sites fun _ : X => K := ⟨fun _ => .const _, .const _, _, K.c_lt, fun _ => le_rfl⟩

@[fun_prop] theorem Sites.comp {K : Y → Site a N} {f : X → Y} (hK : Sites K) (hf : Continuous f) : Sites fun x => K (f x) :=
  ⟨fun τ => (hK.D τ).comp hf, hK.c.comp hf, hK.le.imp fun _ h => ⟨h.1, fun _ => h.2 _⟩⟩

theorem bc_avg [Fintype Ω] {w F : X → Ω → ℝ} (hw : ∀ x, Weight (w x)) (cw : ∀ σ, Continuous (w · σ)) (hF : ∀ σ, BC (F · σ)) :
    BC fun x => avg (w x) (F x) := by
  choose C hC using fun σ => (hF σ).2
  --> C : Ω → ℝ;  hC : ∀ (σ : Ω) (x : X), |F x σ| ≤ C σ
  exact ⟨.div (by fun_prop) (by fun_prop) fun x => (hw x).2.ne',
    (Finite.exists_le C).imp fun _ h x => (hw x).abs_avg_le fun σ => (hC σ x).trans (h σ)⟩

variable [NeZero N]

/-- The chain rule for one-sided derivatives. -/
theorem deriv_within {Φ : (ZMod N → ℝ) → ℝ → ℝ} {D : ℝ → ZMod N → ℝ} {δ : ZMod N → ℝ} {y : ℝ → ℝ}
    (hΦ : Differentiable ℝ fun p : _ × ℝ => Φ p.1 p.2) (hD : ∀ τ, HasDerivWithinAt (D · τ) (δ τ) S s) (hy : HasDerivWithinAt y h' S s)
    (d : ∀ (E : ℝ → ZMod N → ℝ) (z : ℝ → ℝ), (∀ τ, HasDerivAt (E · τ) (δ τ) 0) → HasDerivAt z h' 0 → E 0 = D s → z 0 = y s →
      HasDerivAt (fun t => Φ (E t) (z t)) x 0) : HasDerivWithinAt (fun t => Φ (D t) (y t)) x S s := by
  have f := (hΦ (D s, y s)).hasFDerivAt
  --> f : HasFDerivAt (fun p => Φ p.1 p.2) (fderiv ℝ (fun p => Φ p.1 p.2) (D s, y s)) (D s, y s)
  have l (u v : ℝ) := (hasDerivAt_mul_const (x := 0) v).const_add u
  --> l : ∀ (u v : ℝ), HasDerivAt (fun x => u + x * v) v 0
  rw [(d _ _ (fun τ => l (D s τ) _) (l (y s) _) (by simp) (by simp)).unique
    (f.comp_hasDerivAt_of_eq 0 ((hasDerivAt_pi.2 fun τ => l (D s τ) (δ τ)).prodMk (l (y s) h')) (by simp) :)]
  --> ⊢ HasDerivWithinAt (fun t => Φ (D t) (y t)) ((fderiv ℝ (fun p => Φ p.1 p.2) (D s, y s)) (δ, h')) S s
  exact (f.comp_hasDerivWithinAt s ((hasDerivWithinAt_pi.2 hD).prodMk hy) :)

namespace Site
variable (K : Site a N) (τ τ' : ZMod N)

theorem gap (y : ℝ) : (1 - K.c) * susc a K.D y ≤ 1 - K.ϑ * susc a K.D y := by
  have := mul_nonneg (K.ferro.susc_pos y).le (dot_nonneg K.ferro.1.le (K.ferro.zero.corr_nonneg 0) K.ferro.3)
  --> this : 0 ≤ susc a K.D y * dot a (corr a 0 0) K.D
  rw [ϑ]
  --> ⊢ (1 - K.c) * susc a K.D y ≤ 1 - (K.c - mass a K.D) * susc a K.D y
  linarith [K.ferro.susc_mul_le y]

theorem gap_pos (y : ℝ) : 0 < 1 - K.ϑ * susc a K.D y := (mul_pos (sub_pos.2 K.c_lt) (K.ferro.susc_pos y)).trans_le (K.gap y)

theorem strictMono_cavity : StrictMono fun y => y - K.ϑ * mag a K.D y :=
  strictMono_of_hasDerivAt_pos (fun y => (hasDerivAt_id y).sub ((hasDerivAt_mag K.ferro.1 _ y).const_mul _)) K.gap_pos

theorem y_eq (h : ℝ) : K.y h - K.ϑ * K.m h = h := by
  have l y := abs_le.1 ((abs_mul K.ϑ _).trans_le (mul_le_of_le_one_right (abs_nonneg _) (abs_mag_lt_one K.ferro.1 K.D y).le))
  --> l : ∀ (y : ℝ), -|K.ϑ| ≤ K.ϑ * mag a K.D y ∧ K.ϑ * mag a K.D y ≤ |K.ϑ|
  have := continuous_of_deriv (hasDerivAt_mag K.ferro.1 K.D)
  --> this : Continuous (mag a K.D)
  exact Function.invFun_eq (f := fun y => y - K.ϑ * mag a K.D y) (mem_range_of_exists_le_of_exists_ge (by fun_prop)
    ⟨h - |K.ϑ|, by linarith [(l (h - |K.ϑ|)).1]⟩ ⟨h + |K.ϑ|, by linarith [(l (h + |K.ϑ|)).2]⟩)

theorem y_lt : K.y h < x ↔ h < x - K.ϑ * mag a K.D x := by rw [← K.strictMono_cavity.lt_iff_lt, ← m, y_eq]
theorem lt_y : x < K.y h ↔ x - K.ϑ * mag a K.D x < h := by rw [← K.strictMono_cavity.lt_iff_lt, ← m, y_eq]
theorem y_cavity (x : ℝ) : K.y (x - K.ϑ * mag a K.D x) = x := K.strictMono_cavity.injective (K.y_eq _)
theorem y_mono : StrictMono K.y := fun _ _ l => by rwa [y_lt, ← m, y_eq]

theorem y_neg (h : ℝ) : K.y (-h) = -K.y h := by
  rw [← K.y_cavity (-K.y h), mag_neg, mul_neg, ← neg_sub', ← m, y_eq]

theorem y_zero : K.y 0 = 0 := by simpa [mag_zero] using K.y_cavity 0
theorem y_nonneg (hh : 0 ≤ h) : 0 ≤ K.y h := K.y_zero ▸ K.y_mono.monotone hh
theorem y_of_zero (e : K.ϑ = 0) (h : ℝ) : K.y h = h := by simpa [e] using K.y_eq h
theorem f_of_zero (e : K.ϑ = 0) : K.f = pressure a K.D := funext fun h => by simp [f, e, y_of_zero]
theorem m_neg (h : ℝ) : K.m (-h) = -K.m h := by rw [m, y_neg, mag_neg, m]
theorem f_neg (h : ℝ) : K.f (-h) = K.f h := by rw [f, y_neg, m_neg, neg_sq, pressure_neg, f]
theorem G_neg (h : ℝ) : K.G τ (-h) = K.G τ h := by rw [G, y_neg, corr_neg, G]
theorem χ_neg (h : ℝ) : K.χ (-h) = K.χ h := by rw [χ, y_neg, susc_neg, χ]
theorem z_neg (h : ℝ) : K.z (-h) = K.z h := by simp only [z, y', χ_neg]
theorem m_zero : K.m 0 = 0 := by rw [m, y_zero, mag_zero]
theorem m_mono : StrictMono K.m := K.ferro.strictMono_mag.comp K.y_mono
theorem m_nonneg (hh : 0 ≤ h) : 0 ≤ K.m h := K.ferro.mag_nonneg (K.y_nonneg hh)
theorem abs_m_lt (h : ℝ) : |K.m h| < 1 := abs_mag_lt_one K.ferro.1 ..
theorem G_nonneg (h : ℝ) : 0 ≤ K.G τ h := K.ferro.corr_nonneg ..
theorem G_zero (h : ℝ) : K.G 0 h = 1 - K.m h ^ 2 := corr_zero K.ferro.1 ..
theorem G_le (h : ℝ) : K.G τ h ≤ 1 - K.m h ^ 2 := K.G_zero h ▸ corr_le_corr_zero K.ferro.1 ..
theorem mass_G (h : ℝ) : mass a (K.G · h) = K.χ h := rfl
theorem mass_g (h : ℝ) : mass a (K.g · h) = -K.χ' h := (neg_neg _).symm
theorem χ_pos (h : ℝ) : 0 < K.χ h := K.ferro.susc_pos _
theorem one_sub_pos (h : ℝ) : 0 < 1 - K.ϑ * K.χ h := K.gap_pos _
theorem y'_pos (h : ℝ) : 0 < K.y' h := inv_pos.2 (K.gap_pos _)
theorem z_pos (h : ℝ) : 0 < K.z h := mul_pos (K.χ_pos h) (K.y'_pos h)
theorem mul_y' (h : ℝ) : (1 - K.ϑ * K.χ h) * K.y' h = 1 := mul_inv_cancel₀ (K.gap_pos _).ne'
theorem y'_eq (h : ℝ) : K.y' h = 1 + K.ϑ * K.z h := by rw [z]; /-> ⊢ K.y' h = 1 + K.ϑ * (K.χ h * K.y' h) -/ linarith [K.mul_y' h]
theorem z_eq (h : ℝ) : K.z h = K.χ h + K.ϑ * (K.χ h * K.z h) := by rw [z]; /-> ⊢ K.χ h * K.y' h = K.χ h + K.ϑ * (K.χ h * (K.χ h * K.y' h)) -/ linear_combination K.χ h * K.mul_y' h
theorem inv_z (h : ℝ) : (K.z h)⁻¹ = (K.χ h)⁻¹ - K.ϑ := by rw [z, y', mul_inv, inv_inv]; /-> ⊢ (K.χ h)⁻¹ * (1 - K.ϑ * K.χ h) = (K.χ h)⁻¹ - K.ϑ -/ field_simp [(K.χ_pos h).ne']
theorem ϑ_eq (h : ℝ) : K.ϑ = (K.χ h)⁻¹ - (K.z h)⁻¹ := by rw [inv_z, sub_sub_cancel]
theorem y'_div (h : ℝ) : K.y' h = K.z h / K.χ h := (mul_div_cancel_left₀ _ (K.χ_pos h).ne').symm

theorem z_le (h : ℝ) : K.z h ≤ 1 / (1 - K.c) := by
  rw [z, y', ← div_eq_mul_inv, div_le_div_iff₀ (K.one_sub_pos h) (sub_pos.2 K.c_lt), one_mul, mul_comm]
  --> ⊢ (1 - K.c) * K.χ h ≤ 1 - K.ϑ * K.χ h
  exact K.gap _

theorem g_nonneg (hh : 0 ≤ h) : 0 ≤ K.g τ h :=
  mul_nonneg (neg_nonneg.2 (K.ferro.dcorr_nonpos (K.y_nonneg hh) τ)) (K.y'_pos h).le

/-- C2. -/
theorem g_le (hh : 0 ≤ h) : K.g τ h ≤ 2 * K.m h * K.z h := by
  have := K.ferro.dcorr_ge (K.y_nonneg hh) τ
  --> this : -(2 * mag a K.D (K.y h) * mass a fun s => min (corr a K.D (K.y h) τ) (min (corr a K.D (K.y h) s) (corr a K.D (K.y h) (s - τ)))) ≤ dcorr a K.D (K.y h) τ
  have m0 := K.m_nonneg hh
  --> m0 : 0 ≤ K.m h
  grw [← m, mass_mono K.ferro.1.le fun _ => (min_le_right ..).trans (min_le_left ..)] at this
  --> this : -(2 * K.m h * mass a (corr a K.D (K.y h))) ≤ dcorr a K.D (K.y h) τ
  rw [z, ← mul_assoc]
  --> ⊢ K.g τ h ≤ 2 * K.m h * K.χ h * K.y' h
  exact mul_le_mul_of_nonneg_right (neg_le.1 this) (K.y'_pos h).le

/-- C3. -/
theorem le_g (hh : 0 ≤ h) : 2 * K.m h * K.z h * K.G τ h ≤ (1 - K.m h ^ 2) * K.g τ h := by
  have := mul_le_mul_of_nonneg_right (K.ferro.dcorr_le (K.y_nonneg hh) τ) (K.y'_pos h).le
  --> this : (1 - mag a K.D (K.y h) ^ 2) * dcorr a K.D (K.y h) τ * K.y' h ≤ -(2 * mag a K.D (K.y h) * corr a K.D (K.y h) τ * susc a K.D (K.y h)) * K.y' h
  rw [m, z, G, g, χ]
  --> ⊢ 2 * mag a K.D (K.y h) * (susc a K.D (K.y h) * K.y' h) * corr a K.D (K.y h) τ ≤ (1 - mag a K.D (K.y h) ^ 2) * (-dcorr a K.D (K.y h) τ * K.y' h)
  linarith

theorem χ'_nonpos (hh : 0 ≤ h) : K.χ' h ≤ 0 := neg_nonpos.2 (mass_nonneg K.ferro.1.le fun τ => K.g_nonneg τ hh)

theorem χ'_le (hh : 0 ≤ h) : 2 * K.m h * K.z h * K.χ h ≤ (1 - K.m h ^ 2) * -K.χ' h := by
  simpa only [mass_left, mass_G, mass_g] using mass_mono K.ferro.1.le fun τ => K.le_g τ hh

theorem G_anti : AntitoneOn (K.G τ) (Ici 0) := fun _ hx _ _ l =>
  K.ferro.corr_anti (abs_le_abs_of_nonneg (K.y_nonneg hx) (K.y_mono.monotone l)) τ

theorem χ_anti : AntitoneOn K.χ (Ici 0) := fun _ hx _ hy l => mass_mono K.ferro.1.le fun τ => K.G_anti τ hx hy l

theorem z_anti : AntitoneOn K.z (Ici 0) := fun x hx y hy l => by
  --> ⊢ K.z y ≤ K.z x
  rw [← inv_le_inv₀ (K.z_pos x) (K.z_pos y), inv_z, inv_z]
  --> ⊢ (K.χ x)⁻¹ - K.ϑ ≤ (K.χ y)⁻¹ - K.ϑ
  exact sub_le_sub_right (inv_anti₀ (K.χ_pos y) (K.χ_anti hx hy l)) _

theorem χ_le_zero (h : ℝ) : K.χ h ≤ K.χ 0 := even_abs K.χ_neg h ▸ K.χ_anti self_mem_Ici (abs_nonneg h) (abs_nonneg h)
theorem z_le_zero (h : ℝ) : K.z h ≤ K.z 0 := even_abs K.z_neg h ▸ K.z_anti self_mem_Ici (abs_nonneg h) (abs_nonneg h)
theorem ℒ_symm : K.ℒ τ τ' = K.ℒ τ' τ := funext fun h => by rw [ℒ, ℒ, lin_symm, mul_comm (K.g τ h)]

theorem lin_le_ℒ (l : 0 ≤ K.ϑ) (hh : 0 ≤ h) : lin a K.D (K.y h) τ τ' ≤ K.ℒ τ τ' h :=
  le_add_of_nonneg_right (by positivity [K.one_sub_pos h, K.g_nonneg τ hh, K.g_nonneg τ' hh])

theorem ℒ_nonneg (l : 0 ≤ K.ϑ) (hh : 0 ≤ h) : 0 ≤ K.ℒ τ τ' h := (K.ferro.lin_nonneg ..).trans (K.lin_le_ℒ τ τ' l hh)

theorem mass_ℒ (h : ℝ) : mass a (K.ℒ τ · h) = K.χ h ^ 2 - (1 - K.ϑ * K.χ h) ^ 2 * K.g' τ h / 2 := by
  unfold ℒ g' y'
  --> ⊢ (mass a fun x => lin a K.D (K.y h) τ x + K.ϑ * (1 - K.ϑ * K.χ h) * (K.g τ h * K.g x h) / 2) = K.χ h ^ 2 - (1 - K.ϑ * K.χ h) ^ 2 * (-ddcorr a K.D (K.y h) τ * (1 - K.ϑ * K.χ h)⁻¹ ^ 2 + K.ϑ * K.χ' h * (1 - K.ϑ * K.χ h)⁻¹ * K.g τ h) / 2
  msplit
  --> ⊢ mass a (lin a K.D (K.y h) τ) + K.ϑ * (1 - K.ϑ * K.χ h) * (K.g τ h * mass a fun τ => K.g τ h) / 2 = …
  rw [mass_lin, mass_g, ← χ]
  --> ⊢ K.χ h ^ 2 + ddcorr a K.D (K.y h) τ / 2 + K.ϑ * (1 - K.ϑ * K.χ h) * (K.g τ h * -K.χ' h) / 2 = …
  have := K.one_sub_pos h
  --> this : 0 < 1 - K.ϑ * K.χ h
  generalize 1 - K.ϑ * K.χ h = w at *
  --> w : ℝ;  this : 0 < w
  --> ⊢ … + K.ϑ * w * (K.g τ h * -K.χ' h) / 2 = K.χ h ^ 2 - w ^ 2 * (-ddcorr a K.D (K.y h) τ * w⁻¹ ^ 2 + K.ϑ * K.χ' h * w⁻¹ * K.g τ h) / 2
  field

section Continuity
variable {K : X → Site a N} {h : X → ℝ} (hK : Sites K) (hh : Continuous h)
include hK

@[fun_prop] theorem bc_ϑ : BC fun x => (K x).ϑ := hK.c.sub (.mass hK.D)

include hh

theorem bc_site {F : X → (ZMod N → Bool) → ℝ} (hF : ∀ σ, BC (F · σ)) : BC fun x => avg (siteWeight a (K x).D (h x)) (F x) :=
  have (τ : ZMod N) := (hK.D τ).1
  bc_avg (fun x => weight_site (K x).ferro.1 ..) (by unfold siteWeight; fun_prop) hF

@[fun_prop] theorem continuous_y : Continuous fun x => (K x).y (h x) := by
  have c y : Continuous fun x => y - (K x).ϑ * mag a (K x).D y :=
    ((BC.const y).sub ((bc_ϑ hK).mul (bc_site hK (BC.const y).1 fun σ => .const (spin 0 σ)))).1
  refine OrderTopology.continuous_iff.2 fun y => ?_
  --> y : ℝ
  --> ⊢ IsOpen[inst✝¹] ((fun x => (K x).y (h x)) ⁻¹' Ioi y) ∧ IsOpen[inst✝¹] ((fun x => (K x).y (h x)) ⁻¹' Iio y)
  simp only [preimage, mem_Ioi, mem_Iio, y_lt, lt_y]
  --> ⊢ IsOpen[inst✝¹] {x | y - (K x).ϑ * mag a (K x).D y < h x} ∧ IsOpen[inst✝¹] {x | h x < y - (K x).ϑ * mag a (K x).D y}
  exact ⟨isOpen_lt (c y) hh, isOpen_lt hh (c y)⟩

@[local fun_prop] theorem bc_gibbs {F : X → (ZMod N → Bool) → ℝ} (hF : ∀ σ, BC (F · σ)) :
    BC fun x => avg (siteWeight a (K x).D ((K x).y (h x))) (F x) := bc_site hK (continuous_y hK hh) hF

@[fun_prop] theorem bc_m : BC fun x => (K x).m (h x) := bc_gibbs hK hh fun _ => .const _
@[fun_prop] theorem bc_G : BC fun x => (K x).G τ (h x) := by unfold G corr mag; /-> ⊢ BC fun x => (avg (siteWeight a (K x).D ((K x).y (h x))) fun σ => Problem.sign (σ 0) * Problem.sign (σ τ)) - (avg (siteWeight a (K x).D ((K x).y (h x))) fun σ => Problem.sign (σ 0)) ^ 2 -/ fun_prop
@[fun_prop] theorem bc_χ : BC fun x => (K x).χ (h x) := .mass fun τ => bc_G τ hK hh

@[fun_prop] theorem bc_z : BC fun x => (K x).z (h x) := by
  obtain ⟨c, c1, l⟩ := hK.le
  --> c : ℝ;  c1 : c < 1;  l : ∀ (x : X), (K x).c ≤ c
  refine ⟨(bc_χ hK hh).1.mul (.inv₀ (BC.cont (by fun_prop)) fun x => (one_sub_pos ..).ne'), 1 / (1 - c), fun x => ?_⟩
  --> x : X  ⊢ |(K x).z (h x)| ≤ 1 / (1 - c)
  have := sub_pos.2 c1
  --> this : 0 < 1 - c
  grw [abs_of_pos (z_pos ..), z_le, l]

@[fun_prop] theorem bc_y' : BC fun x => (K x).y' (h x) := by simp only [y'_eq]; /-> ⊢ BC fun x => 1 + (K x).ϑ * (K x).z (h x) -/ fun_prop
@[fun_prop] theorem bc_g : BC fun x => (K x).g τ (h x) := by unfold g dcorr cov3; /-> ⊢ BC fun x => -(a * ∑ s, avg (siteWeight a (K x).D ((K x).y (h x))) fun x_1 => (spin 0 x_1 - avg (siteWeight a (K x).D ((K x).y (h x))) (spin 0)) * (spin τ x_1 - avg (siteWeight a (K x).D ((K x).y (h x))) (spin τ)) * (spin s x_1 - avg (siteWeight a (K x).D ((K x).y (h x))) (spin s))) * (K x).y' (h x) -/ fun_prop
@[fun_prop] theorem bc_χ' : BC fun x => (K x).χ' (h x) := .neg (.mass fun τ => bc_g τ hK hh)
@[fun_prop] theorem bc_g' : BC fun x => (K x).g' τ (h x) := by unfold g' ddcorr cum4 cov4 cov; fun_prop
@[fun_prop] theorem bc_lin : BC fun x => lin a (K x).D ((K x).y (h x)) τ τ' := by unfold lin cov4 corr mag; fun_prop
@[fun_prop] theorem bc_ℒ : BC fun x => (K x).ℒ τ τ' (h x) := by unfold ℒ; /-> ⊢ BC fun x => lin a (K x).D ((K x).y (h x)) τ τ' + (K x).ϑ * (1 - (K x).ϑ * (K x).χ (h x)) * ((K x).g τ (h x) * (K x).g τ' (h x)) / 2 -/ fun_prop

@[fun_prop] theorem continuous_f : Continuous fun x => (K x).f (h x) := continuous_iff_continuousAt.2 fun x =>
  ((continuous_pressure (K x).ferro.1 (continuous_pi fun τ => (hK.D τ).1) (continuous_y hK hh)).sub (BC.cont (by fun_prop))).continuousAt

end Continuity

end Site

/-- The velocities of `D`, `c` and `h` at `s`, within `S`. -/
structure Moves (K : ℝ → Site a N) (h : ℝ → ℝ) (δ : ZMod N → ℝ) (c' h' : ℝ) (S : Set ℝ) (s : ℝ) : Prop where
  sites : Sites K
  cont : Continuous h
  D : ∀ τ, HasDerivWithinAt (fun s => (K s).D τ) (δ τ) S s
  c : HasDerivWithinAt (fun s => (K s).c) c' S s
  h : HasDerivWithinAt h h' S s

namespace Moves
variable {K : ℝ → Site a N} {h : ℝ → ℝ} {δ : ZMod N → ℝ} (M : Moves K h δ c' h' S s) (τ : ZMod N)
include M

theorem ϑ : HasDerivWithinAt (fun s => (K s).ϑ) (c' - mass a δ) S s :=
  M.c.sub ((HasDerivWithinAt.fun_sum fun τ _ => M.D τ).const_mul a)

theorem mag {y : ℝ → ℝ} (d : HasDerivWithinAt y x S s) : HasDerivWithinAt (fun s => mag a (K s).D (y s))
    ((x + mass a δ * mag a (K s).D (y s)) * susc a (K s).D (y s) + dot a (dcorr a (K s).D (y s)) δ / 2) S s :=
  deriv_within (differentiable_mag (K s).ferro.1) M.D d fun _ _ d d' e e' => e ▸ e' ▸ curve_mag (K s).ferro.1 d d'

theorem y : HasDerivWithinAt (fun s => (K s).y (h s)) (letI K := K s; letI h := h s
    (h' + c' * K.m h) * K.y' h - K.ϑ * dot a (K.g · h) δ / 2 - mass a δ * K.m h) S s := by
  have c := continuous_susc (K s).ferro.1 (continuous_pi fun τ => (M.1.D τ).1.fst') continuous_snd
  --> c : Continuous fun x => susc a (K x.1).D x.2
  refine (deriv_of_mvt (k := fun t y => (1 - (K t).ϑ * susc a (K t).D y)⁻¹)
    (M.h.fun_add (M.ϑ.fun_mul (M.mag (hasDerivWithinAt_const s S ((K s).y (h s)))))) (Site.continuous_y M.1 M.2)
    (.inv₀ (continuous_const.sub ((Site.bc_ϑ M.1).1.fst'.mul c)) fun _ => (Site.gap_pos ..).ne') fun t => ?_).congr_deriv ?_
  --> t : ℝ
  --> ⊢ ∃ ξ ∈ uIcc ((K s).y (h s)) ((K t).y (h t)), (K t).y (h t) - (K s).y (h s) = (h t + (K t).ϑ * QSK.mag a (K t).D ((K s).y (h s)) - (h s + (K s).ϑ * QSK.mag a (K s).D ((K s).y (h s)))) * (1 - (K t).ϑ * susc a (K t).D ξ)⁻¹
  · refine (mvt (fun y => (hasDerivAt_id' y).fun_sub ((hasDerivAt_mag (K t).ferro.1 (K t).D y).const_mul (K t).ϑ)) _ _).imp
      fun ξ e => ⟨e.1, (eq_mul_inv_iff_mul_eq₀ (Site.gap_pos ..).ne').2 ?_⟩
    --> ξ : ℝ
    --> e : ξ ∈ uIcc ((K s).y (h s)) ((K t).y (h t)) ∧ (K t).y (h t) - (K t).ϑ * QSK.mag a (K t).D ((K t).y (h t)) - ((K s).y (h s) - (K t).ϑ * QSK.mag a (K t).D ((K s).y (h s))) = ((K t).y (h t) - (K s).y (h s)) * (1 - (K t).ϑ * susc a (K t).D ξ)
    --> ⊢ ((K t).y (h t) - (K s).y (h s)) * (1 - (K t).ϑ * susc a (K t).D ξ) = … - …
    simp only [← e.2, ← Site.m.eq_1]
    --> ⊢ (K t).y (h t) - (K t).ϑ * (K t).m (h t) - ((K s).y (h s) - …) = h t + (K t).ϑ * QSK.mag a (K t).D ((K s).y (h s)) - (h s + (K s).ϑ * (K s).m (h s))
    linarith [(K s).y_eq (h s), (K t).y_eq (h t)]
  --> ⊢ (h' + ((c' - mass a δ) * QSK.mag a (K s).D ((K s).y (h s)) + (K s).ϑ * ((0 + mass a δ * QSK.mag a (K s).D ((K s).y (h s))) * susc a (K s).D ((K s).y (h s)) + dot a (dcorr a (K s).D ((K s).y (h s))) δ / 2))) * (1 - (K s).ϑ * susc a (K s).D ((K s).y (h s)))⁻¹ = … - mass a δ * (K s).m (h s)
  · unfold Site.g
    --> ⊢ … = … - (K s).ϑ * dot a (fun x => -dcorr a (K s).D ((K s).y (h s)) x * (K s).y' (h s)) δ / 2 - mass a δ * (K s).m (h s)
    msplit
    --> ⊢ … = … - (K s).ϑ * (-dot a (dcorr a (K s).D ((K s).y (h s))) δ * (K s).y' (h s)) / 2 - mass a δ * (K s).m (h s)
    rw [← Site.m, ← Site.χ, ← Site.y']
    --> ⊢ (h' + ((c' - mass a δ) * (K s).m (h s) + (K s).ϑ * ((0 + mass a δ * (K s).m (h s)) * (K s).χ (h s) + …))) * (K s).y' (h s) = …
    linear_combination -(mass a δ * (K s).m (h s)) * (K s).mul_y' (h s)

theorem m : HasDerivWithinAt (fun s => (K s).m (h s)) (letI K := K s; letI h := h s
    (h' + c' * K.m h) * K.z h - dot a (K.g · h) δ / 2) S s := by
  refine (M.mag M.y).congr_deriv ?_
  --> ⊢ ((h' + c' * (K s).m (h s)) * (K s).y' (h s) - (K s).ϑ * dot a (fun x => (K s).g x (h s)) δ / 2 - mass a δ * (K s).m (h s) + mass a δ * QSK.mag a (K s).D ((K s).y (h s))) * susc a (K s).D ((K s).y (h s)) + dot a (dcorr a (K s).D ((K s).y (h s))) δ / 2 = … - …
  unfold Site.g Site.z
  --> ⊢ (… - (K s).ϑ * dot a (fun x => -dcorr a (K s).D ((K s).y (h s)) x * (K s).y' (h s)) δ / 2 - mass a δ * (K s).m (h s) + …) * susc a (K s).D ((K s).y (h s)) + … = (h' + c' * (K s).m (h s)) * ((K s).χ (h s) * (K s).y' (h s)) - dot a (fun x => -dcorr a (K s).D ((K s).y (h s)) x * (K s).y' (h s)) δ / 2
  msplit
  --> ⊢ (… - (K s).ϑ * (-… * (K s).y' (h s)) / 2 - mass a δ * (K s).m (h s) + mass a δ * QSK.mag a (K s).D ((K s).y (h s))) * susc a (K s).D ((K s).y (h s)) + dot a (dcorr a (K s).D ((K s).y (h s))) δ / 2 = … - -dot a (dcorr a (K s).D ((K s).y (h s))) δ * (K s).y' (h s) / 2
  rw [← Site.m, ← Site.χ]
  --> ⊢ (… + mass a δ * (K s).m (h s)) * (K s).χ (h s) + … = …
  linear_combination -dot a (dcorr a (K s).D ((K s).y (h s))) δ / 2 * (K s).mul_y' (h s)

theorem f : HasDerivWithinAt (fun s => (K s).f (h s)) (letI K := K s; letI h := h s
    h' * K.m h + (dot a (K.G · h) δ + c' * K.m h ^ 2) / 2) S s := by
  refine ((deriv_within (differentiable_pressure (K s).ferro.1) M.D M.y fun _ _ d d' e e' => by
    --> x✝¹ : ℝ → ZMod N → ℝ;  d : ∀ (τ : ZMod N), HasDerivAt (fun x => x✝¹ x τ) (δ τ) 0
    --> d' : HasDerivAt x✝ ((h' + c' * (K s).m (h s)) * (K s).y' (h s) - (K s).ϑ * dot a (fun x => (K s).g x (h s)) δ / 2 - mass a δ * (K s).m (h s)) 0
    --> e : x✝¹ 0 = (K s).D;  e' : x✝ 0 = (K s).y (h s)
    --> ⊢ HasDerivAt (fun t => pressure a (x✝¹ t) (x✝ t)) ?m.145 0
    have := curve_pressure (K s).ferro.1 d d'
    --> this : HasDerivAt (fun s => pressure a (x✝¹ s) (x✝ s)) (((h' + c' * (K s).m (h s)) * (K s).y' (h s) - (K s).ϑ * dot a (fun x => (K s).g x (h s)) δ / 2 - mass a δ * (K s).m (h s)) * QSK.mag a (x✝¹ 0) (x✝ 0) + mass a δ * QSK.mag a (x✝¹ 0) (x✝ 0) ^ 2 / 2 + dot a (corr a (x✝¹ 0) (x✝ 0)) δ / 2) 0
    rw [e, e'] at this
    --> this : HasDerivAt … (… * QSK.mag a (K s).D ((K s).y (h s)) + mass a δ * QSK.mag a (K s).D ((K s).y (h s)) ^ 2 / 2 + dot a (corr a (K s).D ((K s).y (h s))) δ / 2) 0
    exact this).sub ((M.ϑ.fun_mul (M.m.fun_pow 2)).div_const 2)).congr_deriv ?_
  simp only [Site.G, Site.y'_eq, Site.m]
  ring

theorem G : HasDerivWithinAt (fun s => (K s).G τ (h s)) (letI K := K s; letI h := h s
    dot a (K.ℒ τ · h) δ - (h' + c' * K.m h) * K.g τ h) S s := by
  refine deriv_within (Φ := (corr a · · τ)) (differentiable_corr (K s).ferro.1 τ) M.D M.y fun _ _ d d' e e' =>
    (curve_corr (K s).ferro.1 d d' τ).congr_deriv ?_
  --> x✝¹ : ℝ → ZMod N → ℝ;  d : ∀ (τ : ZMod N), HasDerivAt (fun x => x✝¹ x τ) (δ τ) 0
  --> d' : HasDerivAt x✝ ((h' + c' * (K s).m (h s)) * (K s).y' (h s) - (K s).ϑ * dot a (fun x => (K s).g x (h s)) δ / 2 - mass a δ * (K s).m (h s)) 0
  --> e : x✝¹ 0 = (K s).D;  e' : x✝ 0 = (K s).y (h s)
  --> ⊢ ((h' + c' * (K s).m (h s)) * (K s).y' (h s) - (K s).ϑ * dot a (fun x => (K s).g x (h s)) δ / 2 - mass a δ * (K s).m (h s) + mass a δ * QSK.mag a (x✝¹ 0) (x✝ 0)) * dcorr a (x✝¹ 0) (x✝ 0) τ + dot a (lin a (x✝¹ 0) (x✝ 0) τ) δ = … - …
  unfold Site.ℒ
  --> ⊢ … = dot a (fun x => lin a (K s).D ((K s).y (h s)) τ x + (K s).ϑ * (1 - (K s).ϑ * (K s).χ (h s)) * ((K s).g τ (h s) * (K s).g x (h s)) / 2) δ - …
  msplit
  --> ⊢ … = dot a (lin a (K s).D ((K s).y (h s)) τ) δ + … * ((K s).g τ (h s) * dot a (fun x => (K s).g x (h s)) δ) / 2 - …
  rw [e, e', Site.g, ← Site.m, Site.y']
  field [((K s).one_sub_pos (h s)).ne']

end Moves

namespace Site
variable (K : Site a N) (τ : ZMod N) (h : ℝ)

omit [NeZero N] in
theorem moves : Moves (fun _ => K) (fun h => h) 0 0 1 univ h :=
  ⟨.const K, continuous_id, fun _ => hasDerivWithinAt_const .., hasDerivWithinAt_const .., hasDerivWithinAt_id ..⟩

theorem deriv_y : HasDerivAt K.y (K.y' h) h := by simpa [dot, mass] using (K.moves h).y
theorem deriv_m : HasDerivAt K.m (K.z h) h := by simpa [dot] using (K.moves h).m
theorem deriv_f : HasDerivAt K.f (K.m h) h := by simpa [dot] using (K.moves h).f
theorem deriv_G : HasDerivAt (K.G τ) (-K.g τ h) h := by simpa [dot] using (K.moves h).G τ

theorem deriv_χ : HasDerivAt K.χ (K.χ' h) h :=
  ((HasDerivAt.fun_sum fun τ _ => K.deriv_G τ h).const_mul a).congr_deriv (mass_neg' ..)

theorem deriv_y' : HasDerivAt K.y' (K.ϑ * K.χ' h * K.y' h ^ 2) h :=
  ((((K.deriv_χ h).const_mul _).const_sub 1).inv (K.one_sub_pos h).ne').congr_deriv (by rw [y', inv_pow, neg_neg]; /-> ⊢ K.ϑ * K.χ' h / (1 - K.ϑ * K.χ h) ^ 2 = K.ϑ * K.χ' h * ((1 - K.ϑ * K.χ h) ^ 2)⁻¹ -/ rfl)

theorem deriv_z : HasDerivAt K.z (K.χ' h * K.y' h ^ 2) h :=
  ((K.deriv_χ h).mul (K.deriv_y' h)).congr_deriv (by linear_combination -K.χ' h * K.y' h * K.mul_y' h)

theorem deriv_g : HasDerivAt (K.g τ) (K.g' τ h) h :=
  (((hasDerivAt_dcorr K.ferro.1 K.D _ τ).comp h (K.deriv_y h)).fun_neg.fun_mul (K.deriv_y' h)).congr_deriv (by
    --> ⊢ -(ddcorr a K.D (K.y h) τ * K.y' h) * K.y' h + -((fun x => dcorr a K.D x τ) ∘ K.y) h * (K.ϑ * K.χ' h * K.y' h ^ 2) = K.g' τ h
    rw [g', g, Function.comp]; /-> ⊢ … + -dcorr a K.D (K.y h) τ * (K.ϑ * K.χ' h * K.y' h ^ 2) = -ddcorr a K.D (K.y h) τ * K.y' h ^ 2 + K.ϑ * K.χ' h * K.y' h * (-dcorr a K.D (K.y h) τ * K.y' h) -/ ring)

theorem deriv_χ' : HasDerivAt K.χ' (-mass a (K.g' · h)) h := ((HasDerivAt.fun_sum fun τ _ => K.deriv_g τ h).const_mul a).neg

theorem g_zero : K.g τ 0 = 0 := by simpa [CharZero.neg_eq_self_iff] using deriv_reflect 1 (K.deriv_G τ) (by simp [G_neg]) 0
theorem χ'_zero : K.χ' 0 = 0 := by simp [χ', g_zero, mass]

theorem convex_f : ConvexOn ℝ univ K.f :=
  Monotone.convexOn_univ_of_deriv (fun h => (K.deriv_f h).differentiableAt) (deriv_eq K.deriv_f ▸ K.m_mono.monotone)

theorem tangent (x : ℝ) : K.f h + (x - h) * K.m h ≤ K.f x := by
  obtain ⟨ξ, l, e⟩ := mvt K.deriv_f h x
  --> ξ : ℝ;  l : ξ ∈ uIcc h x;  e : K.f x - K.f h = (x - h) * K.m ξ
  rcases mem_uIcc.1 l with l | l
  --> l : h ≤ ξ ∧ ξ ≤ x
  · linarith [mul_le_mul_of_nonneg_left (K.m_mono.monotone l.1) (sub_nonneg.2 (l.1.trans l.2))]
  --> l : x ≤ ξ ∧ ξ ≤ h
  · linarith [mul_le_mul_of_nonneg_left (K.m_mono.monotone l.2) (sub_nonneg.2 (l.1.trans l.2))]

theorem terminal : Terminal K.f K.m := ⟨.of_convex K.convex_f K.f_neg, K.deriv_f, fun h => (K.abs_m_lt h).le⟩

theorem lipschitz_f : LipschitzWith 1 K.f := K.terminal.lipschitz
@[fun_prop] theorem lin_f : Lin fun h => K.f h := K.terminal.lin
@[fun_prop] theorem tame_f : Tame fun h => K.f h := K.lin_f.tame

end Site

end QSK.Path
end

section -- Local.Defs
/-! The hypotheses of the lower bound on the Dirichlet form. See `./docs/Local.md`. -/

namespace QSK.Local

noncomputable section

open Set Chain QSK.Path

variable {N : ℕ} [NeZero N]

/-- `½ ∬ L Δv Δr`. -/
def jump (a : ℝ) (L : ZMod N → ZMod N → ℝ) (v r : ZMod N → ℝ) : ℝ :=
  a ^ 2 / 2 * ∑ τ, ∑ τ', L τ τ' * ((v τ - v τ') * (r τ - r τ'))

def dirichlet (a : ℝ) (G v r : ZMod N → ℝ) : ℝ := jump a (fun τ τ' => G (τ - τ')) v r

def EG {a : ℝ} {𝔉 : Family} (K : State 𝔉 a N) (τ : ZMod N) : ℝ := K.law.E (K.G τ)

/-- The step is short and the circle is long. -/
structure Fine (a : ℝ) (N : ℕ) : Prop where
  pos : 0 < a
  small : a ≤ 1e-9
  long : 6.5536e12 ≤ a * N

def brisk (ω : ℝ) : ℝ := min (1.45 - 4.65 / (3 + ω)) (1.01 - 1.35 / (3 + ω))

/-- What is needed about the spectrum of the reference bath. -/
structure Ohmic (a : ℝ) (D : ZMod N → ℝ) : Prop extends Fine a N where
  le : ∀ τ, D τ ≤ 0.7
  mass_ge : 0.857 ≤ mass a D
  far : (mass a fun τ => min (D τ) 5.9604644775390625e-16) ≤ 9.765625e-8
  farther : (mass a fun τ => min (D τ) 1.16415321826934814453125e-23) ≤ 2.44140625e-12
  symbol : ∀ k : ℕ, 2 * k ≤ N → ∀ u > 0, u + 6.103515625e-10 ≤ 2 * Real.pi / (a * N) * k → u ≤ (2.04 + 1.2 * u) * (mass a D - ft a D k)
  high : ∀ k : ℕ, 2 * k ≤ N → ∀ y ∈ Icc 0.16 (brisk (2 * Real.pi / (a * N) * k)), 10 * y ≤ (5.3 * y + 7) * (mass a D - ft a D k - 0.0104)

def Level (a : ℝ) (R : ZMod N → ℝ) (M : ℝ) : Prop := (∀ k, 2 * k ≤ N → |ft a R k| ≤ M) ∧ dot a R R ≤ 1.18 * M ^ 2

/-- The cost of a residual at the frequency `3t / (1 - t)`. -/
def price (e t : ℝ) : ℝ := 5.3 + 7 / min (e + (t - 0.0037 - (|t - 0.0326| - |t - 0.04|) / 2) + 0.55 * max 0 (t - 0.17 + e - 2e-10)) (e + 0.45 * t + 0.559)

def Envelope (a : ℝ) (R : ZMod N → ℝ) (b : ℝ) : Prop := letI β (k : ℕ) := 3 / (3 + 2 * Real.pi / (a * N) * k)
  R.Even ∧ (∀ k, 2 * k ≤ N → ft a R k ^ 2 ≤ β k ^ 2 * (b ^ 2 * max 1 (25 * (1 - β k)))) ∧
    (mass (a * N)⁻¹ fun j : ZMod N => price 2e-10 (1 - β (cdist j)) * ft a R (cdist j) ^ 2) ≤ 134.04 * b ^ 2

def Resid (a : ℝ) (R : ZMod N → ℝ) (b : ℝ) : Prop :=
  |mass a R| ≤ 0.084 * b ∧ ∃ S, Envelope a S b ∧ Level a (fun τ => R τ - S τ) (b / 400)

/-- `G` is nowhere far below `D`. -/
structure Floor (a A : ℝ) (D G : ZMod N → ℝ) : Prop where
  A_le : A ≤ 0.0051
  mem : ∀ τ, G τ ∈ Icc 0 1
  near : (mass a fun τ => max (D τ - G τ) 0) ≤ 1.01 * A + 1.52587890625e-11

/-- What is needed about the state at which the form is evaluated. -/
structure Tight {a : ℝ} {𝔉 : Family} (K : State 𝔉 a N) : Prop extends Fine a N where
  Γ : 𝔉.Γ ≤ 1.036
  ϑ : 0 ≤ K.ϑ
  z : K.z 0 ≤ 1.686
  Ez : 0.85 ≤ K.law.E K.z
  score : ∀ h > 0, (0.94 * K.m h + 0.55 * K.m h ^ 3 + 0.9 * K.m h ^ 5) * K.law.p h ≤ K.law.u h
  cov : ∀ τ, K.law.B K.z (K.G τ) ≤ 𝔉.Γ * (K.law.E (fun h => K.z h * K.G τ h) - K.law.E K.z * K.law.E (K.G τ))

end

end QSK.Local
end

section -- Local.Window
/-! Single-site lower bounds from `G ≥ G_F` on a window. -/

namespace QSK.Local

open Set Real Chain QSK.Path

variable {N : ℕ} [NeZero N] {a h y e : ℝ} {D F δ : ZMod N → ℝ}

theorem bern (y0 : 0 ≤ y) (y1 : y ≤ 1) (i j k : ℕ) (c : ℝ) : 0 ≤ y ^ i * (1 - y) ^ j * ((y - c) ^ 2) ^ k := by
  positivity [sub_nonneg.2 y1]

theorem le_mass_of_steps (ha : 0 ≤ a) (hF : ∀ s, 0 ≤ F s) {n : ℕ} (hn : 2 * n ≤ N) (Φ : ℕ → ℝ)
    (l : ∀ k : ℕ, Φ k - Φ (k + 1) ≤ a * (F (-(k + 1 : ℕ)) + F k)) : Φ 0 - Φ n ≤ mass a F := by
  grw [← Finset.sum_range_sub', Finset.sum_le_sum fun k _ => l k, ← Finset.mul_sum, mass, ← sum_sub_right n F, sum_zmod]
  --> ⊢ a * ∑ i ∈ Finset.range n, (F (-↑(i + 1)) + F ↑i) ≤ a * ∑ n_1 ∈ Finset.range N, F (↑n_1 - ↑n)
  refine mul_le_mul_of_nonneg_left (.trans ?_ (Finset.sum_le_sum_of_subset_of_nonneg (Finset.range_mono hn) fun _ _ _ => hF _)) ha
  --> ⊢ ∑ i ∈ Finset.range n, (F (-↑(i + 1)) + F ↑i) ≤ ∑ i ∈ Finset.range (2 * n), F (↑i - ↑n)
  rw [two_mul, Finset.sum_range_add, ← Finset.sum_range_reflect fun k => F (k - n), ← Finset.sum_add_distrib]
  --> ⊢ … ≤ ∑ x ∈ Finset.range n, (F (↑(n - 1 - x) - ↑n) + F (↑(n + x) - ↑n))
  refine le_of_eq (Finset.sum_congr rfl fun k hk => ?_)
  --> k : ℕ;  hk : k ∈ Finset.range n  ⊢ F (-↑(k + 1)) + F ↑k = F (↑(n - 1 - k) - ↑n) + F (↑(n + k) - ↑n)
  rw [Nat.sub_sub, add_comm 1, Nat.cast_sub (Finset.mem_range.1 hk)]
  --> ⊢ F (-↑(k + 1)) + F ↑k = F (↑n - ↑k.succ - ↑n) + F (↑(n + k) - ↑n)
  simp

theorem cdist_natCast_le (k : ℕ) : cdist (k : ZMod N) ≤ k := (min_le_left ..).trans ((ZMod.val_natCast ..).trans_le (k.mod_le N))

theorem window (ha : 0 < a) {T r u v : ℝ} (T0 : 0 ≤ T) (T1 : 2 * T ≤ a * N) (r0 : 0 < r) (u0 : 0 ≤ u) (v0 : 0 ≤ v)
    (hF : ∀ s, 0 ≤ F s) (l : ∀ s, u * exp (-(a * cdist s / r)) - v ≤ F s) :
    2 * u * (r * (1 - exp (-(T / r))) - a) - 2 * T * v ≤ mass a F := by
  have n0 := (le_div_iff₀' ha).1 (Nat.floor_le (div_nonneg T0 ha.le))
  --> n0 : a * ↑⌊T / a⌋₊ ≤ T
  have n1 := (div_le_iff₀' ha).1 (Nat.lt_floor_add_one (T / a)).le
  --> n1 : T ≤ a * (↑⌊T / a⌋₊ + 1)
  generalize ⌊T / a⌋₊ = n at n0 n1
  --> n : ℕ;  n0 : a * ↑n ≤ T;  n1 : T ≤ a * (↑n + 1)
  have e : r - a ≤ r * exp (-(a / r)) := by grw [← add_one_le_exp]; field_simp; /-> ⊢ r - a ≤ -a + r -/ linarith
  refine le_trans ?_ (le_mass_of_steps ha.le hF (n := n) (by rify; /-> ⊢ 2 * ↑n ≤ ↑N -/ exact le_of_mul_le_mul_left (by linarith) ha)
    (fun k => 2 * u * (r * exp (-(a * (k + 1) / r))) + 2 * (a * k) * v) fun k => ?_)
  --> ⊢ … ≤ 2 * u * (r * rexp (-(a * (↑0 + 1) / r))) + 2 * (a * ↑0) * v - (2 * u * (r * rexp (-(a * (↑n + 1) / r))) + 2 * (a * ↑n) * v)
  · simp only [Nat.cast_zero, zero_add, mul_one]
    --> ⊢ … ≤ 2 * u * (r * rexp (-(a / r))) + 2 * (a * 0) * v - …
    grw [← e, ← n1, n0]
    --> ⊢ … ≤ 2 * u * (r - a) + 2 * (a * 0) * v - (2 * u * (r * rexp (-(T / r))) + 2 * T * v)
    linarith
  --> k : ℕ
  --> ⊢ 2 * u * (r * rexp (-(a * (↑k + 1) / r))) + 2 * (a * ↑k) * v - (2 * u * (r * rexp (-(a * (↑(k + 1) + 1) / r))) + 2 * (a * ↑(k + 1)) * v) ≤ a * (F (-↑(k + 1)) + F ↑k)
  · grw [← l, ← l, cdist_neg, cdist_natCast_le, (cdist_natCast_le k).trans k.le_succ]
    --> ⊢ … ≤ a * (u * rexp (-(a * ↑(k + 1) / r)) - v + (u * rexp (-(a * ↑k.succ / r)) - v))
    push_cast
    --> ⊢ … - (2 * u * (r * rexp (-(a * (↑k + 1 + 1) / r))) + 2 * (a * (↑k + 1)) * v) ≤ a * (u * rexp (-(a * (↑k + 1) / r)) - v + (u * rexp (-(a * (↑k + 1) / r)) - v))
    rw [mul_add_one a (k + 1), add_div, neg_add, exp_add]
    --> ⊢ … - (2 * u * (r * (rexp (-(a * (↑k + 1) / r)) * rexp (-(a / r)))) + 2 * (a * (↑k + 1)) * v) ≤ …
    linear_combination 2 * u * exp (-(a * (k + 1) / r)) * e

/-- `χ ≥ y³`, up to the size of the circle. -/
theorem cube_le_susc (hD : Ferro a D) (y0 : 0 ≤ y) (hy : y ^ 2 ≤ corr a D h 0) :
    y * corr a D h 0 * (a * N) ≤ susc a D h * (a * N + 1) := by
  have ha := hD.pos
  --> ha : 0 < a
  have l (τ) : y * corr a D h 0 - y * corr a D h τ ≤ susc a D h := by
    have := le_mass_of_steps ha.le (hD.corr_nonneg h) (two_mul_cdist_le τ) (y * corr a D h ·) fun k => by
      --> k : ℕ  ⊢ y * corr a D h ↑k - y * corr a D h ↑(k + 1) ≤ a * (corr a D h (-↑(k + 1)) + corr a D h ↑k)
      push_cast [corr_even]
      --> ⊢ y * corr a D h ↑k - y * corr a D h (↑k + 1) ≤ a * (corr a D h (↑k + 1) + corr a D h ↑k)
      refine le_of_mul_le_mul_left ?_ (corr_zero_pos ha D h)
      --> ⊢ corr a D h 0 * (y * corr a D h ↑k - y * corr a D h (↑k + 1)) ≤ corr a D h 0 * (a * …)
      have := hD.corr_nonneg h k
      --> this : 0 ≤ corr a D h ↑k
      linear_combination corr a D h k * hD.corr_one_ge hy + (y + a) * hD.corr_mul_le h k 1
    --> this : y * corr a D h ↑0 - y * corr a D h ↑(cdist τ) ≤ mass a (corr a D h)
    rwa [Nat.cast_zero, apply_cdist (corr_even a D h)] at this
  have := mass_mono ha.le l
  --> this : (mass a fun τ => y * corr a D h 0 - y * corr a D h τ) ≤ mass a fun τ => susc a D h
  rw [mass_sub', mass_left a y (corr a D h), mass, mass, mass, sum_circle_const, sum_circle_const, ← susc] at this
  --> this : a * (↑N * (y * corr a D h 0)) - y * susc a D h ≤ a * (↑N * susc a D h)
  linarith [mul_le_of_le_one_left (hD.susc_pos h).le ((sq_le_one_iff₀ y0).1 (hy.trans (corr_zero_le_one ha D h)))]

noncomputable def overlap (a : ℝ) (G : ZMod N → ℝ) (t : ZMod N) (v : ℝ) : ℝ := mass a fun s => max (G s * G (s - t) - v) 0

theorem overlap_le_lin (hD : Ferro a D) (h : ℝ) (τ τ' : ZMod N) : letI G := corr a D h
    overlap a G (τ - τ') (G τ * G τ') + overlap a G (τ + τ') (G τ * G τ') ≤ 2 * lin a D h τ τ' := by
  have := hD.lin_ge h τ τ'
  --> this : have G := corr a D h; a / 2 * ∑ s, (G s * G (s + τ' - τ) + G (s + τ') * G (s - τ) - 2 * min (G τ * G τ') (min (G s * G (s + τ' - τ)) (G (s + τ') * G (s - τ)))) ≤ lin a D h τ τ'
  dsimp only at this
  --> this : a / 2 * ∑ s, (corr a D h s * corr a D h (s + τ' - τ) + corr a D h (s + τ') * corr a D h (s - τ) - 2 * min (corr a D h τ * corr a D h τ') (min (corr a D h s * corr a D h (s + τ' - τ)) (corr a D h (s + τ') * corr a D h (s - τ)))) ≤ lin a D h τ τ'
  grw [← this, ← mul_assoc, mul_div_cancel₀ a two_ne_zero, add_comm, overlap, mass, ← sum_add_right τ', ← mass, overlap, ← mass_add']
  refine mass_mono hD.pos.le fun s => ?_
  --> s : ZMod N
  --> ⊢ max (corr a D h (s + τ') * corr a D h (s + τ' - (τ + τ')) - corr a D h τ * corr a D h τ') 0 + max (corr a D h s * corr a D h (s - (τ - τ')) - corr a D h τ * corr a D h τ') 0 ≤ corr a D h s * corr a D h (s + τ' - τ) + corr a D h (s + τ') * corr a D h (s - τ) - 2 * min (corr a D h τ * corr a D h τ') (min (corr a D h s * corr a D h (s + τ' - τ)) (corr a D h (s + τ') * corr a D h (s - τ)))
  rw [add_sub_add_right_eq_sub, sub_sub_eq_add_sub]
  --> ⊢ max (… - corr a D h τ * corr a D h τ') 0 + max (corr a D h s * corr a D h (s + τ' - τ) - corr a D h τ * corr a D h τ') 0 ≤ corr a D h s * corr a D h (s + τ' - τ) + corr a D h (s + τ') * corr a D h (s - τ) - …
  generalize corr a D h τ * _ = x, corr a D h s * _ = y, corr a D h (s + τ') * _ = z
  --> x y z : ℝ  ⊢ max (z - x) 0 + max (y - x) 0 ≤ y + z - 2 * min x (min y z)
  simp only [max_add, add_max, max_le_iff]
  --> ⊢ (z - x + (y - x) ≤ y + z - 2 * min x (min y z) ∧ 0 + (y - x) ≤ y + z - 2 * min x (min y z)) ∧ z - x + 0 ≤ y + z - 2 * min x (min y z) ∧ 0 + 0 ≤ y + z - 2 * min x (min y z)
  refine ⟨⟨?_, ?_⟩, ?_, ?_⟩ <;> linarith only [min_le_left x (min y z), min_le_right x (min y z), min_le_left y z, min_le_right y z]

theorem Fine.corr_ge (f : Fine a N) (hD : Ferro a D) (y0 : 0.1 ≤ y) (hy : corr a D h 0 = y ^ 2) (s : ZMod N) :
    y ^ 2 * exp (-(a * cdist s / (0.49995 * y))) ≤ corr a D h s := by
  have := f.pos
  --> this : 0 < a
  have : 0 < y := by linarith
  convert hD.corr_ge (y := 2 * (0.49995 * y)) (by positivity)
    ((pow_le_pow_left₀ (by positivity) (by linarith [f.small]) 2).trans hy.ge) s using 4
  --> ⊢ y ^ 2 = corr a D h 0
  exacts [hy.symm, (mul_div_mul_left _ _ two_ne_zero).symm]

theorem window_poly (y0 : 0 < y) (y1 : y ≤ 1) : 0.162 * y ^ 2 - 0.03099 ≤ 0.49995 * y ^ 5 * (1 - exp (-(0.308 / y ^ 3))) := by
  grw [exp_neg, ← sum_le_exp_of_nonneg (by positivity) 4]
  --> ⊢ 0.162 * y ^ 2 - 3099e-5 ≤ 0.49995 * y ^ 5 * (1 - (∑ i ∈ Finset.range 4, (0.308 / y ^ 3) ^ i / ↑i.factorial)⁻¹)
  norm_num only [Finset.sum_range_succ, Finset.sum_range_zero, Nat.factorial]
  --> ⊢ 81 / 500 * y ^ 2 - 3099 / 100000 ≤ 9999 / 20000 * y ^ 5 * (1 - (0 + (77 / 250 / y ^ 3) ^ 0 / 1 + (77 / 250 / y ^ 3) ^ 1 / 1 + (77 / 250 / y ^ 3) ^ 2 / 2 + (77 / 250 / y ^ 3) ^ 3 / 6)⁻¹)
  field_simp
  --> ⊢ (81 * y ^ 2 * 100000 - 500 * 3099) * 20000 * (y ^ 3 * 250 * (y ^ 3 * 250 * (y ^ 3 * (0 + 1) * 250 + 77) * 2 + 77 ^ 2) * 6 + 77 ^ 3 * 2) ≤ 500 * y ^ 5 * 100000 * 9999 * (y ^ 3 * 250 * (y ^ 3 * 250 * (y ^ 3 * (0 + 1) * 250 + 77) * 2 + 77 ^ 2) * 6 + 77 ^ 3 * 2 - y ^ 9 * 250 ^ 3 * 2 * 6)
  have b := bern y0.le y1
  --> b : ∀ (i j k : ℕ) (c : ℝ), 0 ≤ y ^ i * (1 - y) ^ j * ((y - c) ^ 2) ^ k
  linarith [b 0 7 1 0.62, b 1 2 1 0.62, b 1 7 1 0.6, b 2 6 1 0.62, b 3 2 1 0.62, b 4 3 1 0.6, b 5 3 1 0.6, b 6 1 1 0.6, b 7 1 1 0.6, b 8 1 1 0.6, b 9 0 1 0.6]

theorem Fine.le_overlap (f : Fine a N) (hD : Ferro a D) (h : ℝ) (t : ZMod N) {v : ℝ} (v0 : 0 ≤ v) :
    ((0.162 * corr a D h 0 - 0.031) * corr a D h t - 0.154 * v) / corr a D h 0 ≤ overlap a (corr a D h) t v := by
  have G0 := corr_zero_pos f.pos D h
  --> G0 : 0 < corr a D h 0
  have G := hD.corr_nonneg h
  --> G : ∀ (τ : ZMod N), 0 ≤ corr a D h τ
  have Gt := G t
  --> Gt : 0 ≤ corr a D h t
  obtain ⟨y, y0, e⟩ : ∃ y > 0, corr a D h 0 = y ^ 2 := ⟨_, sqrt_pos.2 G0, (sq_sqrt G0.le).symm⟩
  have y1 := (sq_le_one_iff₀ y0.le).1 (e ▸ corr_zero_le_one f.pos D h)
  --> y1 : y ≤ 1
  rw [e]
  --> ⊢ ((0.162 * y ^ 2 - 31e-3) * corr a D h t - 0.154 * v) / y ^ 2 ≤ overlap a (corr a D h) t v
  rcases le_total y 0.1 with l | l
  --> l : y ≤ 0.1
  · exact (div_nonpos_of_nonpos_of_nonneg (by grw [l]; linarith) (sq_nonneg y)).trans (mass_nonneg f.pos.le fun _ => le_max_right ..)
  --> l : 0.1 ≤ y
  refine le_trans ?_ (window f.pos (T := 0.077 / y ^ 2) (r := 0.49995 * y / 2) (u := y ^ 2 * corr a D h t) (by positivity)
    (by grw [← f.long, ← l]; norm_num) (by positivity) (by positivity) v0 (fun _ => le_max_right ..) fun s =>
      le_max_of_le_left (sub_le_sub_right (le_of_mul_le_mul_left ?_ G0) _))
  --> ⊢ … ≤ 2 * (y ^ 2 * corr a D h t) * (0.49995 * y / 2 * (1 - rexp (-(77e-3 / y ^ 2 / (0.49995 * y / 2)))) - a) - 2 * (77e-3 / y ^ 2) * v
  · grw [← show 0.308 / y ^ 3 ≤ 0.077 / y ^ 2 / (0.49995 * y / 2) by field_simp; norm_num, f.small, sub_div]
    --> ⊢ … / y ^ 2 - 0.154 * v / y ^ 2 ≤ 2 * (y ^ 2 * corr a D h t) * (0.49995 * y / 2 * (1 - rexp (-(0.308 / y ^ 3))) - 1e-9) - 2 * (77e-3 / y ^ 2) * v
    refine sub_le_sub ((div_le_iff₀ (by positivity)).2 ?_) (le_of_eq (by ring))
    --> ⊢ (0.162 * y ^ 2 - 31e-3) * corr a D h t ≤ 2 * (y ^ 2 * corr a D h t) * (0.49995 * y / 2 * (1 - rexp (-(0.308 / y ^ 3))) - 1e-9) * y ^ 2
    linear_combination corr a D h t * (window_poly y0 y1 + 2e-9 * pow_le_one₀ y0.le y1 (n := 4)) + 9.998e-6 * Gt
  --> s : ZMod N
  --> ⊢ corr a D h 0 * (y ^ 2 * corr a D h t * rexp (-(a * ↑(cdist s) / (0.49995 * y / 2)))) ≤ corr a D h 0 * (corr a D h s * corr a D h (s - t))
  · have Gs := G s
    --> Gs : 0 ≤ corr a D h s
    grw [mul_left_comm _ (corr a D h s), sub_eq_add_neg, ← hD.corr_mul_le, corr_even, ← f.corr_ge hD l e s, ← f.corr_ge hD l e s, e,
      div_div_eq_mul_div, mul_two, add_div, neg_add, exp_add]
    --> ⊢ y ^ 2 * (y ^ 2 * corr a D h t * (rexp (-(a * ↑(cdist s) / (0.49995 * y))) * rexp (-(a * ↑(cdist s) / (0.49995 * y))))) ≤ y ^ 2 * rexp (-(a * ↑(cdist s) / (0.49995 * y))) * (y ^ 2 * rexp (-(a * ↑(cdist s) / (0.49995 * y))) * corr a D h t)
    linarith

/-- The kernel is nearly translation invariant, up to a term of rank one. -/
theorem Fine.le_lin (f : Fine a N) (hD : Ferro a D) (h : ℝ) (τ τ' : ZMod N) : letI G := corr a D h
    0.081 * (G (τ - τ') + G (τ + τ')) - 0.0155 * (G (τ - τ') / G 0 + G (τ + τ') / G 0) - 0.154 * (G τ / G 0 * G τ') ≤
      lin a D h τ τ' := by
  have l t := f.le_overlap hD h t (mul_nonneg (hD.corr_nonneg h τ) (hD.corr_nonneg h τ'))
  --> l : ∀ (t : ZMod N), ((0.162 * corr a D h 0 - 31e-3) * corr a D h t - 0.154 * (corr a D h τ * corr a D h τ')) / corr a D h 0 ≤ overlap a (corr a D h) t (corr a D h τ * corr a D h τ')
  linear_combination (l (τ - τ') + l (τ + τ') + overlap_le_lin hD h τ τ') / 2 -
    0.081 * (corr a D h (τ - τ') + corr a D h (τ + τ')) * div_self (corr_zero_pos f.pos D h).ne'

theorem mass_comm (a : ℝ) (F : ZMod N → ZMod N → ℝ) : (mass a fun s => mass a (F s)) = mass a fun t => mass a (F · t) := by
  simp only [mass, ← Finset.mul_sum]
  --> ⊢ a * (a * ∑ i, ∑ τ, F i τ) = a * (a * ∑ i, ∑ x, F x i)
  rw [Finset.sum_comm]

theorem mass_shift (a : ℝ) (F : ZMod N → ℝ) (t : ZMod N) : (mass a fun s => F (t + s)) = mass a F :=
  congrArg (a * ·) (Equiv.sum_comp (.addLeft t) F)

theorem mass_flip (a : ℝ) (F : ZMod N → ℝ) (t : ZMod N) : (mass a fun s => F (t - s)) = mass a F :=
  congrArg (a * ·) (sum_sub_left t F)

/-! ### As functions of the cavity field -/

variable (K : Site a N)

theorem Fine.cube_le_χ (f : Fine a N) (y0 : 0 ≤ y) (hy : y ^ 2 ≤ 1 - K.m h ^ 2) : y * (1 - K.m h ^ 2) ≤ 1.000001 * K.χ h := by
  rw [← K.G_zero] at *
  --> hy : y ^ 2 ≤ K.G 0 h  ⊢ y * K.G 0 h ≤ 1.000001 * K.χ h
  refine le_of_mul_le_mul_right ((cube_le_susc K.ferro y0 hy).trans ?_) (f.long.trans_lt' (by norm_num))
  --> ⊢ susc a K.D (K.y h) * (a * ↑N + 1) ≤ 1.000001 * K.χ h * (a * ↑N)
  rw [← Site.χ]
  --> ⊢ K.χ h * (a * ↑N + 1) ≤ 1.000001 * K.χ h * (a * ↑N)
  linarith [mul_le_mul_of_nonneg_left f.long (K.χ_pos h).le, K.χ_pos h]

theorem χ_le_z (ϑ : 0 ≤ K.ϑ) (h : ℝ) : K.χ h ≤ K.z h :=
  (le_add_of_nonneg_right (mul_nonneg ϑ (mul_pos (K.χ_pos h) (K.z_pos h)).le)).trans (K.z_eq h).ge

theorem z_le_mul (ϑ : 0 ≤ K.ϑ) (hy : K.z 0 ≤ y) (h : ℝ) : K.z h ≤ (1 - K.m h ^ 2) * y := by
  have := K.G_nonneg 0 h
  --> this : 0 ≤ K.G 0 h
  grw [← K.G_zero, ← hy, Site.z, Site.z, ← mul_assoc]
  --> ⊢ K.χ h * K.y' h ≤ K.G 0 h * K.χ 0 * K.y' 0
  refine mul_le_mul ((K.ferro.susc_le_mul _).trans_eq (by rw [Site.χ, K.y_zero, Site.G])) ?_ (K.y'_pos h).le
    (mul_nonneg this (K.χ_pos 0).le)
  --> ⊢ K.y' h ≤ K.y' 0
  grw [K.y'_eq, K.y'_eq, K.z_le_zero h]

theorem m_add_le (ϑ : 0 ≤ K.ϑ) (hy : K.z 0 ≤ y) (hh : 0 ≤ h) : K.m h + K.m h ^ 3 / 3 ≤ h * y := by
  obtain ⟨x, -, e⟩ := mvt (fun h => (K.deriv_m h).fun_add (((K.deriv_m h).fun_pow 3).div_const 3)) 0 h
  --> x : ℝ
  --> e : K.m h + K.m h ^ 3 / 3 - (K.m 0 + K.m 0 ^ 3 / 3) = (h - 0) * (K.z x + ↑3 * K.m x ^ (3 - 1) * K.z x / 3)
  rw [K.m_zero] at e
  --> e : K.m h + K.m h ^ 3 / 3 - (0 + 0 ^ 3 / 3) = (h - 0) * (K.z x + ↑3 * K.m x ^ (3 - 1) * K.z x / 3)
  linear_combination e + h * (1 + K.m x ^ 2) * z_le_mul K ϑ hy x + h * K.m x ^ 4 * (K.z_pos 0).le.trans hy

/-- `V''(0)` is increasing and 1-Lipschitz in `D`. -/
theorem le_inv_z (hD : Ferro a D) :
    (susc a D 0)⁻¹ + mass a D ≤ (K.z 0)⁻¹ + K.c + mass a fun τ => max (D τ - K.D τ) 0 := by
  have := hD.inv_susc_le K.ferro (δ := fun τ => max (D τ - K.D τ) 0 - (D τ - K.D τ)) (fun _ => sub_nonneg.2 (le_max_left ..))
    (fun τ => by dsimp; linarith [le_max_right (D τ - K.D τ) 0]) (K.y 0)
  --> this : (susc a D 0)⁻¹ ≤ (susc a K.D (K.y 0))⁻¹ + mass a fun τ => max (D τ - K.D τ) 0 - (D τ - K.D τ)
  msplit at this
  --> this : (susc a D 0)⁻¹ ≤ (susc a K.D (K.y 0))⁻¹ + ((mass a fun τ => max (D τ - K.D τ) 0) - (mass a D - mass a K.D))
  rw [K.inv_z, Site.ϑ, Site.χ]
  --> ⊢ (susc a D 0)⁻¹ + mass a D ≤ (susc a K.D (K.y 0))⁻¹ - (K.c - mass a K.D) + K.c + mass a fun τ => max (D τ - K.D τ) 0
  linarith

end QSK.Local
end

section -- Local.Parseval
/-! Parseval's identity on the circle, and sums over frequencies. -/

namespace QSK.Local

open Set Real Chain QSK.Path

variable {N : ℕ} [NeZero N] {a c : ℝ} {G δ : ZMod N → ℝ} {L : ZMod N → ZMod N → ℝ}

theorem mass_congr (h : ∀ τ, G τ = δ τ) : mass a G = mass a δ := congrArg _ (funext h)

theorem jump_eq_mass (a : ℝ) (L : ZMod N → ZMod N → ℝ) (v r : ZMod N → ℝ) :
    jump a L v r = (mass a fun τ => mass a fun τ' => L τ τ' * ((v τ - v τ') * (r τ - r τ'))) / 2 := by
  simp only [jump, mass, ← Finset.mul_sum]
  --> ⊢ a ^ 2 / 2 * ∑ τ, ∑ τ', … = a * (a * ∑ τ, ∑ τ', L τ τ' * ((v τ - v τ') * (r τ - r τ'))) / 2
  ring

theorem jump_eq (a : ℝ) (hL : ∀ τ τ', L τ τ' = L τ' τ) (v r : ZMod N → ℝ) :
    jump a L v r = dot a (fun τ => mass a (L τ) * r τ - dot a (L τ) r) v := by
  have := mass_comm a fun τ τ' => (L τ τ' * r τ - L τ τ' * r τ') * v τ
  --> this : (mass a fun s => mass a fun τ' => (L s τ' * r s - L s τ' * r τ') * v s) = mass a fun t => mass a fun x => (L x t * r x - L x t * r t) * v x
  simp only [jump_eq_mass, dot_eq_mass, ← mass_right, ← mass_sub']
  --> ⊢ (mass a fun τ => mass a fun τ' => L τ τ' * ((v τ - v τ') * (r τ - r τ'))) / 2 = mass a fun τ => mass a fun τ_1 => (L τ τ_1 * r τ - L τ τ_1 * r τ_1) * v τ
  rw [div_eq_iff two_ne_zero, mul_two]
  --> ⊢ … = (mass a …) + mass a fun τ => mass a fun τ_1 => (L τ τ_1 * r τ - L τ τ_1 * r τ_1) * v τ
  nth_rw 1 [this]
  --> ⊢ … = (mass a fun t => mass a fun x => (L x t * r x - L x t * r t) * v x) + …
  simp only [← mass_add']
  --> ⊢ … = mass a fun τ => mass a fun τ_1 => (L τ_1 τ * r τ_1 - L τ_1 τ * r τ) * v τ_1 + …
  exact mass_congr fun _ => mass_congr fun _ => by rw [hL]; /-> x✝¹ x✝ : ZMod N  ⊢ L x✝ x✝¹ * ((v x✝¹ - v x✝) * (r x✝¹ - r x✝)) = (L x✝ x✝¹ * r x✝ - L x✝ x✝¹ * r x✝¹) * v x✝ + (L x✝ x✝¹ * r x✝¹ - L x✝ x✝¹ * r x✝) * v x✝¹ -/ ring

theorem wave_cdist (j : ZMod N) (n : ℕ) : wave (cdist j) (n : ZMod N) = wave n j := by
  have e k (n : ℕ) := wave_intCast (N := N) k n
  --> e : ∀ (k n : ℕ), wave k ↑↑n = cos (2 * π * ↑k / ↑N * ↑↑n)
  push_cast at e
  --> e : ∀ (k n : ℕ), wave k ↑n = cos (2 * π * ↑k / ↑N * ↑n)
  rw [← apply_cdist (f := wave n) (fun τ => by simpa [wave, two_mul] using wave_add_sub n τ 0), e, e]
  --> ⊢ cos (2 * π * ↑(cdist j) / ↑N * ↑n) = cos (2 * π * ↑n / ↑N * ↑(cdist j))
  ring_nf

theorem sum_wave (τ : ZMod N) : ∑ j : ZMod N, wave (cdist j) τ = if τ = 0 then (N : ℝ) else 0 := by
  split_ifs with h
  --> h : τ = 0  ⊢ ∑ j, wave (cdist j) τ = ↑N
  · simp [h, wave]
  --> h : ¬τ = 0  ⊢ ∑ j, wave (cdist j) τ = 0
  have e := Fintype.sum_congr _ _ (wave_add_sub (N := N) τ.val (1 : ℤ))
  --> e : ∑ a, (wave τ.val (a + ↑1) + wave τ.val (a - ↑1)) = ∑ a, 2 * wave τ.val a * wave τ.val ↑1
  rw [Finset.sum_add_distrib, sum_add_right, sum_sub_right, ← Finset.sum_mul, ← Finset.mul_sum, wave_intCast, ← two_mul,
    Int.cast_one, mul_one] at e
  --> e : 2 * ∑ τ_1, wave τ.val τ_1 = (2 * ∑ i, wave τ.val i) * cos (2 * π * ↑τ.val / ↑N)
  have N0 := NeZero.pos N
  --> N0 : 0 < N
  have p : 0 < 2 * π * τ.val / N := by positivity [ZMod.val_pos.2 h]
  rw [← τ.natCast_zmod_val]
  --> ⊢ ∑ j, wave (cdist j) ↑τ.val = 0
  simp only [wave_cdist]
  --> ⊢ ∑ x, wave τ.val x = 0
  by_contra n
  --> n : ¬∑ x, wave τ.val x = 0  ⊢ False
  exact p.ne' ((cos_eq_one_iff_of_lt_of_lt (by linarith [pi_pos]) ((div_lt_iff₀ (by positivity)).2
    (by gcongr; exact τ.val_lt))).1 ((left_eq_mul₀ (by positivity)).1 e))

/-- `∫ f(ω) dω / 2π`. -/
noncomputable abbrev spec (a : ℝ) (N : ℕ) [NeZero N] (f : ℕ → ℝ) : ℝ := mass (a * N)⁻¹ fun j : ZMod N => f (cdist j)

theorem spec_ft (ha : 0 < a) (δ : ZMod N → ℝ) : spec a N (ft a δ) = δ 0 := by
  simp only [spec, mass, ft, dot, ← Finset.mul_sum]
  --> ⊢ (a * ↑N)⁻¹ * (a * ∑ i, ∑ τ, wave (cdist i) τ * δ τ) = δ 0
  rw [Finset.sum_comm]
  --> ⊢ (a * ↑N)⁻¹ * (a * ∑ y, ∑ x, wave (cdist x) y * δ y) = δ 0
  simp only [← Finset.sum_mul, sum_wave, ite_mul, zero_mul, Fintype.sum_ite_eq']
  --> ⊢ (a * ↑N)⁻¹ * (a * (↑N * δ 0)) = δ 0
  field [NeZero.ne (N : ℝ)]

theorem parseval (ha : 0 < a) (e : δ.Even) (ρ : ZMod N → ℝ) : dot a ρ δ = spec a N fun k => ft a ρ k * ft a δ k := by
  have h (s) : δ s = spec a N fun k => wave k s * ft a δ k := by
    simp only [← ft_shift e, spec_ft ha, zero_sub, e s]
  generalize ft a δ = f at h
  --> f : ℕ → ℝ;  h : ∀ (s : ZMod N), δ s = spec a N fun k => wave k s * f k
  --> ⊢ dot a ρ δ = spec a N fun k => ft a ρ k * f k
  simp only [dot, h, spec, mass, ft, Finset.mul_sum, Finset.sum_mul]
  --> ⊢ ∑ x, ∑ i, a * (ρ x * ((a * ↑N)⁻¹ * (wave (cdist i) x * f (cdist i)))) = ∑ x, ∑ i, (a * ↑N)⁻¹ * (a * (wave (cdist x) i * ρ i) * f (cdist x))
  exact Finset.sum_comm.trans (Fintype.sum_congr _ _ fun _ => Fintype.sum_congr _ _ fun _ => by ring)

theorem ft_sub (a : ℝ) (f g : ZMod N → ℝ) (k : ℕ) : ft a (fun τ => f τ - g τ) k = ft a f k - ft a g k := by
  simp only [ft, dot, mul_sub, Finset.sum_sub_distrib]

theorem dirichlet_eq (ha : 0 < a) (e : δ.Even) (G : ZMod N → ℝ) :
    dirichlet a G δ δ = spec a N fun k => (mass a G - ft a G k) * ft a δ k ^ 2 := by
  trans dot a (fun τ => mass a G * δ τ - cconv a δ G τ) δ
  --> ⊢ dirichlet a G δ δ = dot a (fun τ => mass a G * δ τ - cconv a δ G τ) δ
  · have h τ : cconv a δ G τ = mass a fun s => G (τ - s) * δ s :=
      (mass_flip a _ τ).symm.trans (mass_congr fun _ => by rw [sub_sub_cancel, mul_comm])
    have r (g x y : ℝ) : g * ((x - y) * (x - y)) = g * (y * y) + g * (x * x) - g * y * x * 2 := by ring
    simp only [dirichlet, jump_eq_mass, r, mass_add', mass_sub', dot_sub', dot_left, h]
    --> ⊢ (((mass a fun τ => mass a fun τ_1 => G (τ - τ_1) * (δ τ_1 * δ τ_1)) + mass a fun τ => mass a fun τ_1 => G (τ - τ_1) * (δ τ * δ τ)) - mass a fun τ => mass a fun τ_1 => G (τ - τ_1) * δ τ_1 * δ τ * 2) / 2 = mass a G * dot a δ δ - dot a (fun τ => mass a fun s => G (τ - s) * δ s) δ
    rw [mass_comm]
    --> ⊢ (((mass a fun t => mass a fun x => G (x - t) * (δ t * δ t)) + …) - …) / 2 = …
    simp only [mass_right, mass_left a (mass a G), mass_flip, dot_eq_mass, show ∀ s, mass a (G <| · - s) = mass a G from
      fun s => congrArg (a * ·) (sum_sub_right s G)]
    --> ⊢ (((mass a G * mass a fun τ => δ τ * δ τ) + mass a G * mass a fun τ => δ τ * δ τ) - (mass a fun τ => (mass a fun τ_1 => G (τ - τ_1) * δ τ_1) * δ τ) * 2) / 2 = (mass a G * mass a fun τ => δ τ * δ τ) - mass a fun τ => (mass a fun τ_1 => G (τ - τ_1) * δ τ_1) * δ τ
    ring
  --> ⊢ dot a (fun τ => mass a G * δ τ - cconv a δ G τ) δ = spec a N fun k => (mass a G - ft a G k) * ft a δ k ^ 2
  · rw [parseval ha e]
    --> ⊢ (spec a N fun k => ft a … k * ft a δ k) = …
    exact mass_congr fun _ => by simp only [ft_sub, ft_const_mul, ft_cconv e]; /-> x✝ : ZMod N  ⊢ (mass a G * ft a δ (cdist x✝) - ft a δ (cdist x✝) * ft a G (cdist x✝)) * ft a δ (cdist x✝) = (mass a G - ft a G (cdist x✝)) * ft a δ (cdist x✝) ^ 2 -/ ring

theorem abs_ft_le (ha : 0 ≤ a) (h : ∀ τ, 0 ≤ G τ) (k : ℕ) : |ft a G k| ≤ mass a G := by
  grw [ft, dot, abs_mul, abs_of_nonneg ha, Finset.abs_sum_le_sum_abs]
  --> ⊢ a * ∑ i, |wave k i * G i| ≤ mass a G
  exact mass_mono ha fun τ => by grw [abs_mul, wave, abs_cos_le_one, one_mul, abs_of_nonneg (h τ)]

theorem symbol_le (ha : 0 ≤ a) (D G : ZMod N → ℝ) (k : ℕ) :
    mass a D - ft a D k ≤ mass a G - ft a G k + 2 * mass a fun τ => max (D τ - G τ) 0 := by
  simp only [ft, dot_eq_mass, ← mass_sub', ← mass_left, ← mass_add']
  --> ⊢ (mass a fun τ => D τ - wave k τ * D τ) ≤ mass a fun τ => G τ - wave k τ * G τ + 2 * max (D τ - G τ) 0
  refine mass_mono ha fun τ => ?_
  --> τ : ZMod N  ⊢ D τ - wave k τ * D τ ≤ G τ - wave k τ * G τ + 2 * max (D τ - G τ) 0
  have c : wave k τ ∈ Icc (-1) 1 := cos_mem_Icc _
  linarith [mul_le_mul (le_max_left (D τ - G τ) 0) (sub_le_sub_left c.1 1) (sub_nonneg.2 c.2) (le_max_right ..)]

theorem mass_cdist_le (ha : 0 ≤ a) {f : ℕ → ℝ} (f0 : ∀ k, 0 ≤ f k) (Φ : ℕ → ℝ) (l : ∀ k, a * f k ≤ Φ k - Φ (k + 1)) :
    (mass a fun τ : ZMod N => f (cdist τ)) ≤ 2 * (Φ 0 - Φ N) := by
  refine (mass_mono ha (D' := fun τ => f τ.val + f (-τ).val) fun τ => ?_).trans ?_
  --> τ : ZMod N  ⊢ f (cdist τ) ≤ f τ.val + f (-τ).val
  · have : cdist τ = τ.val ∨ cdist τ = (-τ).val := by rw [ZMod.neg_val]; split; /-> h✝ : τ = 0  ⊢ cdist τ = τ.val ∨ cdist τ = 0 -/ exacts [by simp [*, cdist], min_choice ..]
    rcases this with h | h <;> simp [h, f0]
  --> ⊢ (mass a fun τ => f τ.val + f (-τ).val) ≤ 2 * (Φ 0 - Φ N)
  · grw [← Finset.sum_range_sub', ← Finset.sum_le_sum fun k _ => l k, ← Finset.mul_sum, mass_add', mass, mass,
      sum_reflect (f ·.val), sum_val, two_mul]

theorem mass_ball (ha : 0 ≤ a) (hc : 0 ≤ c) : (mass a fun τ : ZMod N => if a * cdist τ ≤ c then 1 else 0) ≤ 2 * (c + a) := by
  refine (mass_cdist_le ha (f := fun k => if a * k ≤ c then 1 else 0) (fun _ => by positivity)
    (fun k => max (c + a - a * k) 0) fun k => ?_).trans ?_
  --> k : ℕ  ⊢ (a * if a * ↑k ≤ c then 1 else 0) ≤ max (c + a - a * ↑k) 0 - max (c + a - a * ↑(k + 1)) 0
  · push_cast
    --> ⊢ (a * if a * ↑k ≤ c then 1 else 0) ≤ max (c + a - a * ↑k) 0 - max (c + a - a * (↑k + 1)) 0
    rw [le_sub_comm]
    --> ⊢ max (c + a - a * (↑k + 1)) 0 ≤ max (c + a - a * ↑k) 0 - a * if a * ↑k ≤ c then 1 else 0
    split <;> refine max_le ?_ ?_ <;> linarith [le_max_left (c + a - a * k) 0, le_max_right (c + a - a * k) 0]
  --> ⊢ 2 * (max (c + a - a * ↑0) 0 - max (c + a - a * ↑N) 0) ≤ 2 * (c + a)
  · simp [add_nonneg hc ha]

end QSK.Local
end

section -- Bath.Spectrum
/-! Values of `D̂` show that a bath of finitely many modes is `Ohmic`. -/

namespace QSK.Local

noncomputable section

open Set Real Filter Topology Matrix Chain QSK.Path Boson

variable {N K k : ℕ} [NeZero N] {a e μ T : ℝ} (B : Modes K)

structure Spectrum : Prop where
  v : B.v ⬝ᵥ B.v ≤ 0.66
  far : B.c - B.hat 2.44140625e-8 ≤ 2.685546875e-8
  farther : B.c - B.hat 1.52587890625e-11 ≤ 7.781982421875e-13
  c : 0.857 ≤ B.c
  symbol : ∃ (J : ℕ) (ν s : ℕ → ℝ), ν 0 ≤ 6.103515625e-10 ∧ 1 ≤ 1.2 * s J ∧ ∀ j ≤ J, s j ≤ B.c - B.hat (0.999 * ν j) ∧
    ν j ∈ Ioc 0 100 ∧ ν (j + 1) - 6.103515625e-10 ≤ (2.04 + 1.2 * (ν (j + 1) - 6.103515625e-10)) * s j ∧
    min (brisk (ν (j + 1)) - 0.159) (10 * brisk (ν (j + 1)) - (5.3 * brisk (ν (j + 1)) + 7) * (s j - 0.0104)) ≤ 0

/-- Half the mass beyond `T`. -/
def beyond (T : ℝ) : ℝ := ∑ k, B.δ k ^ 2 * (B.ω k * exp (-(T * B.ω k)))

variable {B}

theorem ft_le_hat (ha : B.Small a) (h : ∀ j, a * B.ω j ≤ 0.01) (μ0 : 0 < μ) (μ1 : a * μ ≤ 0.01) (hk : 2 * k ≤ N) (l : μ ≤ freq a N k) :
    ft a (wrap N (B.ker a)) k ≤ B.hat (0.999 * μ) := by
  have a0 := ha.pos
  --> a0 : 0 < a
  have := NeZero.pos N
  --> this : 0 < N
  have s : 0.4999 * (a * μ) ≤ sin (a * freq a N k / 2) := by
    have p := mul_pos a0 μ0
    --> p : 0 < a * μ
    grw [← sin_le_sin_of_le_of_le_pi_div_two (x := a * μ / 2) (by linarith [pi_pos])
      (by rw [mul_freq a0]; field_simp; exact mod_cast hk) (by gcongr), ← sin_ge_sub_cube (by positivity)]
    --> ⊢ 0.4999 * (a * μ) ≤ a * μ / 2 - (a * μ / 2) ^ 3 / 6
    linarith [mul_le_mul_of_nonneg_left (pow_le_pow_left₀ p.le μ1 2) p.le]
  rw [ha.ft_eq]
  --> ⊢ B.hatAt a (freq a N k) ≤ B.hat (0.999 * μ)
  replace l := μ0.trans_le l
  --> l : 0 < freq a N k
  generalize freq a N k = ν at *
  --> ν : ℝ;  s : 0.4999 * (a * μ) ≤ sin (a * ν / 2);  l : 0 < ν  ⊢ B.hatAt a ν ≤ B.hat (0.999 * μ)
  refine mul_le_mul_of_nonneg_left (Finset.sum_le_sum fun j _ => ?_) zero_le_two
  --> j : Fin K;  x✝ : j ∈ Finset.univ
  --> ⊢ B.g j ^ 2 * (B.ω j / ((B.ω j * cos (a * ν / 2)) ^ 2 + (ν * sinc (a * ν / 2)) ^ 2)) ≤ B.g j ^ 2 * (B.ω j / (B.ω j ^ 2 + (0.999 * μ) ^ 2))
  have := B.ω_pos j
  --> this : 0 < B.ω j
  gcongr _ * (_ / ?_)
  --> ⊢ B.ω j ^ 2 + (0.999 * μ) ^ 2 ≤ (B.ω j * cos (a * ν / 2)) ^ 2 + (ν * sinc (a * ν / 2)) ^ 2
  rw [sinc_of_ne_zero (by positivity), mul_pow _ (cos _), cos_sq']
  --> ⊢ B.ω j ^ 2 + (0.999 * μ) ^ 2 ≤ B.ω j ^ 2 * (1 - sin (a * ν / 2) ^ 2) + (ν * (sin (a * ν / 2) / (a * ν / 2))) ^ 2
  generalize sin _ = x at s
  --> x : ℝ;  s : 0.4999 * (a * μ) ≤ x
  --> ⊢ B.ω j ^ 2 + (0.999 * μ) ^ 2 ≤ B.ω j ^ 2 * (1 - x ^ 2) + (ν * (x / (a * ν / 2))) ^ 2
  field_simp
  --> ⊢ (B.ω j ^ 2 + 0.999 ^ 2 * μ ^ 2) * a ^ 2 ≤ B.ω j ^ 2 * (1 - x ^ 2) * a ^ 2 + x ^ 2 * 2 ^ 2
  linear_combination x ^ 2 * pow_le_pow_left₀ (by positivity) (h j) 2 + 3.9999 * pow_le_pow_left₀ (by positivity) s 2 +
    (3.9999 * 0.4999 ^ 2 - 0.999 ^ 2) * sq_nonneg (a * μ)

theorem mass_min_le (ha : B.Small a) (e0 : 0 ≤ e) (T0 : 0 ≤ T) :
    (mass a fun τ => min (wrap N (B.ker a) τ) e) ≤ e * (2 * (T + a + a)) + 2 * beyond B T := by
  have a0 := ha.pos
  --> a0 : 0 < a
  have n0 := (div_le_iff₀' a0).1 (Nat.le_ceil (T / a))
  --> n0 : T ≤ a * ↑⌈T / a⌉₊
  have n1 := (Nat.ceil_lt_add_one (div_nonneg T0 a0.le)).le
  --> n1 : ↑⌈T / a⌉₊ ≤ T / a + 1
  generalize ⌈T / a⌉₊ = n at n0 n1
  --> n : ℕ;  n0 : T ≤ a * ↑n;  n1 : ↑n ≤ T / a + 1
  have s : HasSum (fun j => (if j ≤ n then 0 else 1) * B.ker a j) _ := (hasSum_nat_add_iff (n + 1)).1 <|
    (hasSum_sum (s := .univ) fun k _ => (hasSum_geometric_of_lt_one (ha.ρ_pos k).le (ha.ρ_lt_one k)).mul_left
      (B.g k ^ 2 * B.ρ a k ^ n * B.ρ a k)).congr_fun fun j => by
        --> j : ℕ
        --> ⊢ (if j + (n + 1) ≤ n then 0 else 1) * B.ker a (j + (n + 1)) = ∑ i, B.g i ^ 2 * B.ρ a i ^ n * B.ρ a i * B.ρ a i ^ j
        rw [if_neg (by omega), one_mul]
        --> ⊢ B.ker a (j + (n + 1)) = ∑ i, B.g i ^ 2 * B.ρ a i ^ n * B.ρ a i * B.ρ a i ^ j
        exact Fintype.sum_congr _ _ fun _ => by ring
  --> s : HasSum (fun j => (if j ≤ n then 0 else 1) * B.ker a j) (∑ i, B.g i ^ 2 * B.ρ a i ^ n * B.ρ a i * (1 - B.ρ a i)⁻¹ + ∑ i ∈ Finset.range (n + 1), (if i ≤ n then 0 else 1) * B.ker a i)
  rw [Finset.sum_eq_zero (s := .range _) fun j hj => by simp [Finset.mem_range_succ_iff.1 hj], add_zero] at s
  --> s : HasSum … (∑ i, …)
  refine le_trans ?_ (add_le_add (mul_le_mul_of_nonneg_left (mass_ball (N := N) a0.le (by positivity)) e0)
    ((dot_wrap_le (N := N) a0.le ha.bath.nonneg ha.bath.summable (fun _ _ _ => by grind) s.summable).trans ?_))
  --> ⊢ … ≤ (e * mass a fun τ => if a * ↑(cdist τ) ≤ T + a then 1 else 0) + dot a (fun τ => if cdist τ ≤ n then 0 else 1) (wrap N (B.ker a))
  · rw [← mass_left, dot_eq_mass, ← mass_add']
    --> ⊢ … ≤ mass a fun τ => (e * …) + (if cdist τ ≤ n then 0 else 1) * wrap N (B.ker a) τ
    refine mass_mono a0.le fun τ => ?_
    --> τ : ZMod N  ⊢ min (wrap N (B.ker a) τ) e ≤ …
    by_cases h : cdist τ ≤ n
    --> h : cdist τ ≤ n
    · simp [h, show a * cdist τ ≤ T + a by grw [h, n1, mul_add_one, mul_div_cancel₀ _ a0.ne']]
    --> h : ¬cdist τ ≤ n
    · exact le_add_of_nonneg_of_le (by positivity) (by simp [h])
  --> ⊢ (lineMass a fun n_1 => (if n_1 ≤ n then 0 else 1) * B.ker a n_1) ≤ 2 * beyond B T
  · simp only [lineMass, s.tsum_eq, n.zero_le, if_true, zero_mul, sub_zero, beyond, Finset.mul_sum]
    --> ⊢ ∑ i, a * (2 * (B.g i ^ 2 * B.ρ a i ^ n * B.ρ a i * (1 - B.ρ a i)⁻¹)) ≤ ∑ i, 2 * (B.δ i ^ 2 * (B.ω i * rexp (-(T * B.ω i))))
    refine Finset.sum_le_sum fun k _ => ?_
    --> k : Fin K;  x✝ : k ∈ Finset.univ
    --> ⊢ a * (2 * (B.g k ^ 2 * B.ρ a k ^ n * B.ρ a k * (1 - B.ρ a k)⁻¹)) ≤ 2 * (B.δ k ^ 2 * (B.ω k * rexp (-(T * B.ω k))))
    have := B.ω_pos k
    --> this : 0 < B.ω k
    have := sub_pos.2 (ha.ρ_lt_one k)
    --> this : 0 < 1 - B.ρ a k
    have := ha.ρ_pos k
    --> this : 0 < B.ρ a k
    have r : B.ρ a k ≤ exp (-(a * B.ω k)) := by
      grw [exp_neg, exp_le_two_add_div_two_sub (by positivity) (ha.lt k), inv_div, Modes.ρ, rate]
      --> ⊢ (1 - a * B.ω k / 2) / (1 + a * B.ω k / 2) ≤ (2 - a * B.ω k) / (2 + a * B.ω k)
      exact le_of_eq (by field)
    grw [pow_le_pow_left₀ this.le r, ← exp_nat_mul, mul_neg, ← mul_assoc (n : ℝ), mul_comm _ a, ← n0, ← B.ω_δ, Pi.mul_apply, Modes.ρ, rate]
    --> ⊢ a * (2 * ((B.ω k * B.δ k) ^ 2 * rexp (-(T * B.ω k)) * ((1 - a * B.ω k / 2) / (1 + a * B.ω k / 2)) * (1 - (1 - a * B.ω k / 2) / (1 + a * B.ω k / 2))⁻¹)) ≤ …
    field_simp
    --> ⊢ a * B.ω k * B.δ k ^ 2 * (2 - a * B.ω k) / (2 + a * B.ω k - (2 - a * B.ω k)) ≤ B.δ k ^ 2
    grw [add_sub_sub_cancel, sub_le_self 2 (by positivity)]
    --> ⊢ a * B.ω k * B.δ k ^ 2 * 2 / (a * B.ω k + a * B.ω k) ≤ B.δ k ^ 2
    exact le_of_eq (by field)

theorem beyond_le (μ0 : 0 < μ) : 2 * beyond B μ⁻¹ ≤ B.c - B.hat μ := by
  rw [B.c_eq_sum, Modes.hat, ← mul_sub, ← Finset.sum_sub_distrib, beyond, ← B.ω_δ]
  --> ⊢ 2 * ∑ k, B.δ k ^ 2 * (B.ω k * rexp (-(μ⁻¹ * B.ω k))) ≤ 2 * ∑ x, ((B.ω * B.δ) x ^ 2 / B.ω x - (B.ω * B.δ) x ^ 2 * (B.ω x / (B.ω x ^ 2 + μ ^ 2)))
  gcongr with k
  --> k : Fin K;  a✝ : k ∈ Finset.univ
  --> ⊢ … ≤ (B.ω * B.δ) k ^ 2 / B.ω k - (B.ω * B.δ) k ^ 2 * (B.ω k / (B.ω k ^ 2 + μ ^ 2))
  have := B.ω_pos k
  --> this : 0 < B.ω k
  have h {x : ℝ} (h : 0 ≤ x) : 1 + x ^ 2 ≤ exp x := (sum_le_exp_of_nonneg h 4).trans' <| by
    --> x : ℝ;  h : 0 ≤ x  ⊢ 1 + x ^ 2 ≤ ∑ i ∈ Finset.range 4, x ^ i / ↑i.factorial
    norm_num [Finset.sum_range_succ]
    --> ⊢ 1 + x ^ 2 ≤ 1 + x + x ^ 2 / 2 + x ^ 3 / 6
    linear_combination x / 6 * sq_nonneg (x - 1.5) + 5 / 8 * h
  grw [exp_neg, ← h (by positivity), Pi.mul_apply]
  --> ⊢ B.δ k ^ 2 * (B.ω k * (1 + (μ⁻¹ * B.ω k) ^ 2)⁻¹) ≤ (B.ω k * B.δ k) ^ 2 / B.ω k - (B.ω k * B.δ k) ^ 2 * (B.ω k / (B.ω k ^ 2 + μ ^ 2))
  exact le_of_eq (by field)

namespace Spectrum
variable (S : Spectrum B)
include S

theorem high (ha : B.Small a) (a1 : a ≤ 1e-9) (h : ∀ j, a * B.ω j ≤ 0.01) (k : ℕ) (hk : 2 * k ≤ N) (y) (hy : y ∈ Icc 0.16 (brisk (2 * Real.pi / (a * N) * k))) :
    10 * y ≤ (5.3 * y + 7) * (mass a (wrap N (B.ker a)) - ft a (wrap N (B.ker a)) k - 0.0104) := not_lt.1 fun n => by
  --> ⊢ False
  obtain ⟨⟨J, ν, s, ν0, sJ, H⟩, y0, y1⟩ := S.symbol, hy
  --> J : ℕ;  ν s : ℕ → ℝ;  ν0 : ν 0 ≤ 6103515625e-19;  sJ : 1 ≤ 1.2 * s J
  --> H : ∀ j ≤ J, s j ≤ B.c - B.hat (0.999 * ν j) ∧ ν j ∈ Ioc 0 100 ∧ ν (j + 1) - 6103515625e-19 ≤ (2.04 + 1.2 * (ν (j + 1) - 6103515625e-19)) * s j ∧ min (brisk (ν (j + 1)) - 0.159) (10 * brisk (ν (j + 1)) - (5.3 * brisk (ν (j + 1)) + 7) * (s j - 104e-4)) ≤ 0
  --> y0 : 0.16 ≤ y;  y1 : y ≤ brisk (2 * π / (a * ↑N) * ↑k)
  have key j (hj : j ≤ J) (ih : ν j ≤ 2 * Real.pi / (a * N) * k) : (5.3 * y + 7) * (s j - 0.0104) < 10 * y := by
    obtain ⟨e, ⟨p, q⟩, -⟩ := H j hj
    --> e : s j ≤ B.c - B.hat (0.999 * ν j);  p : 0 < ν j;  q : ν j ≤ 100
    grw [e, ← ha.mass_eq N, ← ft_le_hat ha h p (by grw [a1, q]; norm_num) hk ih]
    --> ⊢ (5.3 * y + 7) * (mass a (wrap N (B.ker a)) - ft a (wrap N (B.ker a)) k - 104e-4) < 10 * y
    exact n
  have w0 : 0 ≤ 2 * Real.pi / (a * N) * k := by positivity [ha.pos]
  generalize 2 * Real.pi / (a * N) * k = w at *
  --> w : ℝ;  y1 : y ≤ brisk w;  key : ∀ j ≤ J, ν j ≤ w → (5.3 * y + 7) * (s j - 104e-4) < 10 * y
  --> w0 : 0 ≤ w
  have y2 : y ≤ 1.01 := (le_min_iff.1 y1).2.trans (sub_le_self _ (by positivity))
  have one j (hj : j ≤ J) (ih : ν j ≤ w) : 1.2 * s j < 1 := by nlinarith only [key j hj ih, y0, y2]
  suffices ∀ j ≤ J, ν j ≤ w from (one J le_rfl (this J le_rfl)).not_ge sJ
  intro j hj
  --> j : ℕ;  hj : j ≤ J
  induction j with
  --> hj : 0 ≤ J  ⊢ ν 0 ≤ w
  | zero => have := y0.trans (le_min_iff.1 y1).1; field_simp at this; /-> this : 0.16 * (3 + w) ≤ 1.45 * (3 + w) - 4.65 -/ linarith only [this, ν0]
  | succ j ih =>
    --> ih : j ≤ J → ν j ≤ w;  hj : j + 1 ≤ J  ⊢ ν (j + 1) ≤ w
    replace hj := Nat.le_of_succ_le hj
    --> hj : j ≤ J
    by_contra! h
    --> h : w < ν (j + 1)  ⊢ False
    have l : y ≤ brisk (ν (j + 1)) := y1.trans (by unfold brisk; /-> ⊢ min (1.45 - 4.65 / (3 + w)) (1.01 - 1.35 / (3 + w)) ≤ min (1.45 - 4.65 / (3 + ν (j + 1))) (1.01 - 1.35 / (3 + ν (j + 1))) -/ gcongr)
    obtain m | m := min_le_iff.1 (H j hj).2.2.2 <;> nlinarith only [key j hj (ih hj), one j hj (ih hj), l, m, y0]

theorem ohmic_of (ha : B.Small a) (f : Fine a N) (h : ∀ j, a * B.ω j ≤ 0.01) (l : wrap N (B.ker a) 0 ≤ 0.7) :
    Ohmic a (wrap N (B.ker a)) := by
  have a1 := f.small
  --> a1 : a ≤ 1e-9
  have far {e μ x y} (p : 0 ≤ e ∧ 0 < μ) (h : _ ≤ x) (l : _ ≤ y) :=
    (mass_min_le (N := N) ha p.1 (inv_pos.2 p.2).le).trans ((add_le_add_right ((beyond_le (B := B) p.2).trans h) _).trans l)
  --> far : ∀ {e μ x y : ℝ}, 0 ≤ e ∧ 0 < μ → B.c - B.hat μ ≤ x → e * (2 * (μ⁻¹ + a + a)) + x ≤ y → (mass a fun τ => min (wrap N (B.ker a) τ) e) ≤ y
  refine ⟨f, fun τ => (cm_le_zero (ha.cm N) τ).trans l, ha.mass_eq N ▸ S.c,
    far (by norm_num) S.far (by linarith), far (by norm_num) S.farther (by linarith), fun k hk u u0 l => not_lt.1 fun n => ?_, S.high ha a1 h⟩
  --> k : ℕ;  hk : 2 * k ≤ N;  u : ℝ;  u0 : u > 0;  l : u + 6103515625e-19 ≤ 2 * π / (a * ↑N) * ↑k
  --> n : (2.04 + 1.2 * u) * (mass a (wrap N (B.ker a)) - ft a (wrap N (B.ker a)) k) < u  ⊢ False
  obtain ⟨J, ν, s, ν0, sJ, H⟩ := S.symbol
  --> J : ℕ;  ν s : ℕ → ℝ;  ν0 : ν 0 ≤ 6103515625e-19;  sJ : 1 ≤ 1.2 * s J
  --> H : ∀ j ≤ J, s j ≤ B.c - B.hat (0.999 * ν j) ∧ ν j ∈ Ioc 0 100 ∧ ν (j + 1) - 6103515625e-19 ≤ (2.04 + 1.2 * (ν (j + 1) - 6103515625e-19)) * s j ∧ min (brisk (ν (j + 1)) - 0.159) (10 * brisk (ν (j + 1)) - (5.3 * brisk (ν (j + 1)) + 7) * (s j - 104e-4)) ≤ 0
  have key j (hj : j ≤ J) (ih : ν j ≤ u + 6.103515625e-10) : (2.04 + 1.2 * u) * s j < u := by
    obtain ⟨e, ⟨p, q⟩, -⟩ := H j hj
    --> e : s j ≤ B.c - B.hat (0.999 * ν j);  p : 0 < ν j;  q : ν j ≤ 100
    grw [e, ← ha.mass_eq N, ← ft_le_hat ha h p (by grw [a1, q]; norm_num) hk (ih.trans l)]
    --> ⊢ (2.04 + 1.2 * u) * (mass a (wrap N (B.ker a)) - ft a (wrap N (B.ker a)) k) < u
    exact n
  have one j hj ih : 1.2 * s j < 1 := not_le.1 fun h => by linarith [key j hj ih, mul_le_mul_of_nonneg_left h u0.le]
  suffices ∀ j ≤ J, ν j ≤ u + 6.103515625e-10 from (one J le_rfl (this J le_rfl)).not_ge sJ
  intro j hj
  --> j : ℕ;  hj : j ≤ J
  induction j with
  --> hj : 0 ≤ J  ⊢ ν 0 ≤ u + 6103515625e-19
  | zero => linarith
  | succ j ih =>
    --> ih : j ≤ J → ν j ≤ u + 6103515625e-19;  hj : j + 1 ≤ J  ⊢ ν (j + 1) ≤ u + 6103515625e-19
    replace hj := Nat.le_of_succ_le hj
    --> hj : j ≤ J
    by_contra! h
    --> h : u + 6103515625e-19 < ν (j + 1)  ⊢ False
    linarith only [key j hj (ih hj), (H j hj).2.2.1, mul_pos (sub_pos.2 h) (sub_pos.2 (one j hj (ih hj)))]

theorem ohmic : ∀ᶠ p in fine, Ohmic p.1 (wrap (p.2 + 1) (B.ker p.1)) := by
  refine eventually_curry_iff.2 ?_
  --> ⊢ ∀ᶠ (x : ℝ) in 𝓝[>] 0, ∀ᶠ (y : ℕ) in atTop, Ohmic (x, y).1 (wrap ((x, y).2 + 1) (B.ker (x, y).1))
  filter_upwards [B.eventually_small, Ioc_mem_nhdsGT (show (0 : ℝ) < 1e-9 by norm_num),
    eventually_all.2 fun j => Ioc_mem_nhdsGT (div_pos (a := 0.01) (by norm_num) (B.ω_pos j))] with a ha a1 h
  --> a : ℝ;  ha : B.Small a;  a1 : a ∈ Ioc 0 1e-9;  h : ∀ (i : Fin K), 0 < a ∧ a ≤ 1e-2 / B.ω i
  --> ⊢ ∀ᶠ (y : ℕ) in atTop, Ohmic a (wrap (y + 1) (B.ker a))
  have t j := tendsto_pow_atTop_nhds_zero_of_lt_one (ha.ρ_pos j).le (ha.ρ_lt_one j)
  --> t : ∀ (j : Fin K), Tendsto (fun n => B.ρ a j ^ n) atTop (𝓝 0)
  have := (tendsto_finsetSum .univ fun j _ => ((tendsto_const_nhds (x := B.g j ^ 2)).div ((t j).const_sub 1) (by simp)).mul
    ((t j).const_add 1)).eventually_le_const (u := 0.7) <| by
      --> ⊢ ∑ c, B.g c ^ 2 / (1 - 0) * (1 + 0) < 0.7
      have := S.v.trans_lt (c := 0.7) (by norm_num)
      --> this : B.v ⬝ᵥ B.v < 0.7
      rw [← B.O_g, B.O_dot] at this
      --> this : B.g ⬝ᵥ B.g < 0.7
      simpa [sq, dotProduct] using this
  --> this : ∀ᶠ (a_1 : ℕ) in atTop, ∑ c, ((fun x => B.g c ^ 2) / fun x => 1 - B.ρ a c ^ x) a_1 * (1 + B.ρ a c ^ a_1) ≤ 0.7
  refine ((tendsto_add_atTop_nat 1).eventually (this.and
    ((tendsto_natCast_atTop_atTop.const_mul_atTop a1.1).eventually_ge_atTop 6.5536e12))).mono fun N l => ?_
  --> N : ℕ
  --> l : ∑ c, ((fun x => B.g c ^ 2) / fun x => 1 - B.ρ a c ^ x) (N + 1) * (1 + B.ρ a c ^ (N + 1)) ≤ 0.7 ∧ 65536e8 ≤ a * ↑(N + 1)
  --> ⊢ Ohmic a (wrap (N + 1) (B.ker a))
  exact S.ohmic_of ha ⟨a1.1, a1.2, l.2⟩ (fun j => (le_div_iff₀ (B.ω_pos j)).1 (h j).2) (by simpa [ha.wrap_eq, mode] using l.1)

end Spectrum

end

end QSK.Local
end

section -- Bath.Main
/-! The reference bath, and sums over its spectrum. -/

namespace QSK.Bath

open Boson Numerics Finset Matrix Chain

variable (F : Facts) {x y u : ℝ}

theorem of_psd {n m} (h : psd n m) (z : Fin n → ℝ) : 0 ≤ ∑ i, ∑ j : Fin n, z i * m i j * z j := by
  simpa only [sum_range, Fin.is_lt, dif_pos] using h fun k => if h : k < n then z ⟨k, h⟩ else 0

noncomputable def bath : Modes sb_K where
  Ω k l := sb_Om k l
  v k := sb_par 0 k
  d k := sb_par 2 k
  κ := 1.25e-9
  κ_pos := by norm_num
  κ_le := by norm_num
  symm k l := by unfold sb_Om sb_off; rw [min_comm, max_comm]; /-> ⊢ ((if ↑k = ↑l then 0 else sb_par 1 (min ↑l ↑k) * sb_par 0 (max ↑l ↑k)) + if ↑k = ↑l then sb_diag ↑k else 0) = (if ↑l = ↑k then 0 else sb_par 1 (min ↑l ↑k) * sb_par 0 (max ↑l ↑k)) + if ↑l = ↑k then sb_diag ↑l else 0 -/ grind
  gap z := by simpa only [Fin.val_inj] using of_psd F.2.1 z
  solve k := by
    --> ⊢ ∑ l, sb_Om ↑k ↑l * sb_par 2 ↑l = sb_par 0 ↑k
    have e (k l) : sb_off k l * sb_par 2 l = (if k = l then 0 else sb_wide 1 (min k l) * sb_wide 0 (max k l) * sb_wide 2 l ^ 2) * sb_par 2 k := by
      obtain h | h := le_total k l <;> simp [sb_off, sb_par, h] <;> ring_nf
    simp only [sb_Om, add_mul, sum_add_distrib, e, ← sum_mul]
    --> ⊢ (∑ i, if ↑k = ↑i then 0 else sb_wide 1 (min ↑k ↑i) * sb_wide 0 (max ↑k ↑i) * sb_wide 2 ↑i ^ 2) * sb_par 2 ↑k + ∑ x, (if ↑k = ↑x then sb_diag ↑k else 0) * sb_par 2 ↑x = sb_par 0 ↑k
    simp [Fin.val_inj, sb_diag, sum_range, sb_par]
    --> ⊢ (∑ x, if k = x then 0 else sb_wide 1 (min ↑k ↑x) * sb_wide 0 (max ↑k ↑x) * sb_wide 2 ↑x ^ 2) * sb_wide 2 ↑k + (sb_wide 0 ↑k - ∑ x, if k = x then 0 else sb_wide 1 (min ↑k ↑x) * sb_wide 0 (max ↑k ↑x) * sb_wide 2 ↑x ^ 2) * sb_wide 2 ↑k = sb_wide 2 ↑k * sb_wide 0 ↑k
    ring

theorem c_eq : (bath F).c = sb_c := by rw [sb_c, sum_range]; /-> ⊢ (bath F).c = 2 * ∑ i, sb_par 2 ↑i * sb_par 0 ↑i -/ rfl

theorem sizes : 0.857 ≤ sb_c ∧ sb_c ≤ 0.858 ∧ (bath F).v ⬝ᵥ (bath F).v ≤ 0.66 ∧ 1.0625 * (bath F).d ⬝ᵥ (bath F).d ≤ 4 := by
  simpa only [sum_range] using! F.2.2.2.1

theorem sq_le_dot {K} (B : Modes K) (x k) : x k ^ 2 ≤ B.O *ᵥ x ⬝ᵥ B.O *ᵥ x := by
  rw [B.O_dot, sq]
  --> ⊢ x k * x k ≤ x ⬝ᵥ x
  exact single_le_sum (fun k _ => mul_self_nonneg (x k)) (mem_univ k)

theorem near (f : ℝ → ℝ) (L : ℝ) (H : ∀ x ≥ 1.25e-9, ∀ y ≥ 1.25e-9, |f x - f y| ≤ L * |x - y|) (L0 : 0 ≤ L := by positivity) :
    |∑ k, (bath F).g k ^ 2 * f ((bath F).ω k) - ∑ i ∈ range sb_K, sb_weight i * f (sb_par 4 i)| ≤ 9e-45 * L := by
  have s : ∑ i ∈ range sb_K, (fun k : Fin _ => sb_X i k) = (bath F).v := funext fun k => by
    --> k : Fin sb_K  ⊢ (∑ i ∈ range sb_K, fun k => sb_X i ↑k) k = (bath F).v k
    simp only [Finset.sum_apply, sb_X, sum_add_distrib, sum_const, card_range, nsmul_eq_mul]
    --> ⊢ ∑ j ∈ range sb_K, sb_par (j + 5) ↑k + ↑sb_K * ((sb_par 0 ↑k - ∑ j ∈ range sb_K, sb_par (j + 5) ↑k) / ↑sb_K) = (bath F).v k
    rw [mul_div_cancel₀ _ (by simp [sb_K]), add_sub_cancel]; /-> ⊢ sb_par 0 ↑k = (bath F).v k -/ rfl
  --> s : (∑ i ∈ range sb_K, fun k => sb_X i ↑k) = (bath F).v
  have w i : sb_weight i = (bath F).v ⬝ᵥ (sb_X i ·) := sum_range _
  have r i (h : i < sb_K) : letI r := of (bath F).Ω *ᵥ (sb_X i ·) - sb_par 4 i • fun k : Fin _ => sb_X i k; r ⬝ᵥ r ≤ 2e-48 ^ 2 := by
    simpa only [sum_range, sq] using! (F.2.2.2.2.1 i h).2.2
  have v := (sizes F).2.2.1
  --> v : (bath F).v ⬝ᵥ (bath F).v ≤ 0.66
  have ω k : 1.25e-9 ≤ (bath F).ω k := ((bath F).le_ω k).trans' (by norm_num [bath])
  generalize bath F = B at *
  --> B : Modes sb_K;  s : (∑ i ∈ range sb_K, fun k => sb_X i ↑k) = B.v
  --> w : ∀ (i : ℕ), sb_weight i = B.v ⬝ᵥ fun x => sb_X i ↑x
  --> r : ∀ i < sb_K, ((of B.Ω *ᵥ fun x => sb_X i ↑x) - sb_par 4 i • fun k => sb_X i ↑k) ⬝ᵥ ((of B.Ω *ᵥ fun x => sb_X i ↑x) - sb_par 4 i • fun k => sb_X i ↑k) ≤ 2e-48 ^ 2
  --> v : B.v ⬝ᵥ B.v ≤ 0.66;  ω : ∀ (k : Fin sb_K), 125e-11 ≤ B.ω k
  --> ⊢ |∑ k, B.g k ^ 2 * f (B.ω k) - ∑ i ∈ range sb_K, sb_weight i * f (sb_par 4 i)| ≤ 9e-45 * L
  obtain ⟨x, e⟩ : ∃ x : ℕ → _, ∀ i, (fun k : Fin _ => sb_X i k) = B.O *ᵥ x i := ⟨_, fun _ => (B.O_transpose _).symm⟩
  --> x : ℕ → Fin sb_K → ℝ;  e : ∀ (i : ℕ), (fun k => sb_X i ↑k) = B.O *ᵥ x i
  replace s := congr(B.Oᵀ *ᵥ $s)
  --> s : (B.Oᵀ *ᵥ ∑ i ∈ range sb_K, fun k => sb_X i ↑k) = B.Oᵀ *ᵥ B.v
  simp only [e, ← B.O_g, ← mulVec_sum, B.transpose_O, B.Ω_O, ← mulVec_smul, ← mulVec_sub] at s w r v
  --> s : ∑ i ∈ range sb_K, x i = B.g;  w : ∀ (i : ℕ), sb_weight i = B.O *ᵥ B.g ⬝ᵥ B.O *ᵥ x i
  --> r : ∀ i < sb_K, B.O *ᵥ (B.ω * x i - sb_par 4 i • x i) ⬝ᵥ B.O *ᵥ (B.ω * x i - sb_par 4 i • x i) ≤ 2e-48 ^ 2
  --> v : B.O *ᵥ B.g ⬝ᵥ B.O *ᵥ B.g ≤ 0.66
  refine le_of_eq_of_le (congrArg abs ?_) ((norm_sum_le_of_le (range sb_K) fun i h => norm_sum_le_of_le univ (n := fun _ => 2e-48 * L)
    (f := fun k => B.g k * (x i k * (f (B.ω k) - f (sb_par 4 i)))) fun k _ => ?_).trans (by norm_num [sb_K]; /-> ⊢ 66 * (66 * (1 / 500000000000000000000000000000000000000000000000 * L)) ≤ 9 / 1000000000000000000000000000000000000000000000 * L -/ linarith))
  --> ⊢ … = ∑ b ∈ range sb_K, ∑ b_1, B.g b_1 * (x b b_1 * (f (B.ω b_1) - f (sb_par 4 b)))
  · simp only [w, B.O_dot, mul_sub, sum_sub_distrib, ← mul_assoc, ← sum_mul]
    --> ⊢ ∑ k, B.g k ^ 2 * f (B.ω k) - ∑ x_1 ∈ range sb_K, B.g ⬝ᵥ x x_1 * f (sb_par 4 x_1) = ∑ x_1 ∈ range sb_K, ∑ x_2, B.g x_2 * x x_1 x_2 * f (B.ω x_2) - ∑ x_1 ∈ range sb_K, (∑ i, B.g i * x x_1 i) * f (sb_par 4 x_1)
    rw [sum_comm]
    --> ⊢ … = ∑ y, ∑ x_1 ∈ range sb_K, B.g y * x x_1 y * f (B.ω y) - …
    simp only [← sum_mul, ← mul_sum, ← Finset.sum_apply _ _ x, s, sq, dotProduct]
  --> i : ℕ;  h : i ∈ range sb_K;  k : Fin sb_K;  x✝ : k ∈ univ
  --> ⊢ ‖B.g k * (x i k * (f (B.ω k) - f (sb_par 4 i)))‖ ≤ 2e-48 * L
  rw [mem_range] at h
  --> h : i < sb_K
  grw [Real.norm_eq_abs, abs_mul, abs_mul, H _ (ω k) _ (F.2.2.2.2.1 i h).1, ← abs_le_of_sq_le_sq ((sq_le_dot B _ k).trans (r i h)) (by positivity),
    (sq_le_one_iff_abs_le_one _).1 ((sq_le_dot B _ k).trans (v.trans (by norm_num)))]
  --> ⊢ 1 * (|x i k| * (L * |B.ω k - sb_par 4 i|)) ≤ |(B.ω * x i - sb_par 4 i • x i) k| * L
  simp only [Pi.sub_apply, Pi.mul_apply, Pi.smul_apply, smul_eq_mul, ← sub_mul, abs_mul]
  --> ⊢ 1 * (|x i k| * (L * |B.ω k - sb_par 4 i|)) ≤ |B.ω k - sb_par 4 i| * |x i k| * L
  exact le_of_eq (by ring)

theorem hat_near {μ} (μ0 : 0 ≤ μ) : |(bath F).hat μ - sb_hat μ| ≤ 2e-26 * fall μ := by
  have := fall_pos μ0
  --> this : 0 < fall μ
  grw [Modes.hat, sb_hat, ← mul_sub, abs_mul, abs_two, near F (fun x => x / (x ^ 2 + μ ^ 2)) (1e18 * fall μ) fun x hx y hy => ?_]
  --> ⊢ 2 * (9e-45 * (1e18 * fall μ)) ≤ 2e-26 * fall μ
  · linarith
  --> x : ℝ;  hx : x ≥ 125e-11;  y : ℝ;  hy : y ≥ 125e-11
  --> ⊢ |x / (x ^ 2 + μ ^ 2) - y / (y ^ 2 + μ ^ 2)| ≤ 1e18 * fall μ * |x - y|
  have : 1 ≤ 1e18 * fall μ * (μ ^ 2 + x * y) := by grw [hx, hy, fall]; field_simp; /-> ⊢ 3 + μ ≤ 1e18 * 3 * (μ ^ 2 + 125e-11 ^ 2) -/ linarith [sq_nonneg (μ - 1), sq_nonneg μ]
  rw [show x / _ - _ = (μ ^ 2 - x * y) / ((x ^ 2 + μ ^ 2) * (y ^ 2 + μ ^ 2)) * (x - y) by field, abs_mul]
  --> ⊢ |(μ ^ 2 - x * y) / ((x ^ 2 + μ ^ 2) * (y ^ 2 + μ ^ 2))| * |x - y| ≤ 1e18 * fall μ * |x - y|
  gcongr
  --> ⊢ |(μ ^ 2 - x * y) / ((x ^ 2 + μ ^ 2) * (y ^ 2 + μ ^ 2))| ≤ 1e18 * fall μ
  grw [abs_div, abs_sub, abs_sq, abs_of_pos, abs_of_pos, div_le_iff₀] <;> try positivity
  --> ⊢ μ ^ 2 + x * y ≤ 1e18 * fall μ * ((x ^ 2 + μ ^ 2) * (y ^ 2 + μ ^ 2))
  linear_combination (μ ^ 2 + x * y) * this + 1e18 * fall μ * μ ^ 2 * sq_nonneg (x - y)

theorem hat_near' {μ} (μ0 : 0 ≤ μ) : |(bath F).hat μ - sb_hat μ| ≤ 2e-26 := by grw [hat_near F μ0, fall_le_one μ0, mul_one]

theorem inv_near (hx : x ≥ 1.25e-9) (hy : y ≥ 1.25e-9) (hu : 0 < u) : |1 / (x + u) - 1 / (y + u)| ≤ 1 / u ^ 2 * |x - y| := by
  rw [show 1 / _ - _ = 1 / ((x + u) * (y + u)) * (y - x) by field, abs_mul, abs_of_pos (by positivity), abs_sub_comm, sq]
  --> ⊢ 1 / ((x + u) * (y + u)) * |x - y| ≤ 1 / (u * u) * |x - y|
  gcongr <;> linarith

theorem dot_near : ∀ᶠ p in fine, |dot p.1 ((bath F).circ p) ((bath F).circ p) - sb_dot| ≤ 2e-42 := by
  have ω := (bath F).ω_pos
  --> ω : ∀ (k : Fin sb_K), 0 < (bath F).ω k
  have l := near F (fun x => ∑ l, (bath F).g l ^ 2 * (1 / (x + (bath F).ω l))) 4 fun x hx y hy => by
    --> x : ℝ;  hx : x ≥ 125e-11;  y : ℝ;  hy : y ≥ 125e-11
    --> ⊢ |∑ l, (bath F).g l ^ 2 * (1 / (x + (bath F).ω l)) - ∑ l, (bath F).g l ^ 2 * (1 / (y + (bath F).ω l))| ≤ 4 * |x - y|
    grw [← show (bath F).d ⬝ᵥ (bath F).d ≤ 4 by linarith [(sizes F).2.2.2], ← Modes.O_δ, Modes.O_dot, dotProduct, sum_mul, ← sum_sub_distrib, abs_sum_le_sum_abs]
    --> ⊢ ∑ i, |(bath F).g i ^ 2 * (1 / (x + (bath F).ω i)) - (bath F).g i ^ 2 * (1 / (y + (bath F).ω i))| ≤ ∑ i, (bath F).δ i * (bath F).δ i * |x - y|
    gcongr with k
    --> k : Fin sb_K;  a✝ : k ∈ univ
    --> ⊢ |(bath F).g k ^ 2 * (1 / (x + (bath F).ω k)) - (bath F).g k ^ 2 * (1 / (y + (bath F).ω k))| ≤ (bath F).δ k * (bath F).δ k * |x - y|
    grw [← mul_sub, abs_mul, abs_sq, inv_near hx hy (ω k), Modes.δ, Pi.div_apply]
    --> ⊢ (bath F).g k ^ 2 * (1 / (bath F).ω k ^ 2 * |x - y|) ≤ (bath F).g k / (bath F).ω k * ((bath F).g k / (bath F).ω k) * |x - y|
    exact le_of_eq (by ring)
  --> l : |∑ k, (bath F).g k ^ 2 * ∑ l, (bath F).g l ^ 2 * (1 / ((bath F).ω k + (bath F).ω l)) - ∑ i ∈ range sb_K, sb_weight i * ∑ l, (bath F).g l ^ 2 * (1 / (sb_par 4 i + (bath F).ω l))| ≤ 9e-45 * 4
  refine ((tendsto_dot_wrap _).sub_const _).abs.eventually_le_const <| lt_of_eq_of_lt (congrArg abs ?_) <| (norm_mul_le_of_le (le_refl ‖(2 : ℝ)‖)
    (norm_add_le_of_le (E := ℝ) l (norm_sum_le_of_le (range sb_K) (n := fun _ => 9e-45) fun i h => have ⟨p, w, _⟩ := F.2.2.2.2.1 i (mem_range.1 h)
    (norm_mul_le_of_le (α := ℝ) w (near F _ (1 / sb_par 4 i ^ 2) fun x hx y hy => inv_near hx hy (by positivity))).trans_eq (by field)))).trans_lt (by norm_num [sb_K])
  simp only [mul_sub, sum_sub_distrib, add_comm ((bath F).ω _) (sb_par ..), sub_add_sub_cancel, ← sb_dot.eq_1]
  --> ⊢ ∑ k, ∑ l, 2 * ((bath F).g k * (bath F).g l) ^ 2 / ((bath F).ω k + (bath F).ω l) - sb_dot = 2 * ∑ k, (bath F).g k ^ 2 * ∑ l, (bath F).g l ^ 2 * (1 / ((bath F).ω k + (bath F).ω l)) - sb_dot
  simp only [mul_sum]
  --> ⊢ … = ∑ x, ∑ i, 2 * ((bath F).g x ^ 2 * ((bath F).g i ^ 2 * (1 / ((bath F).ω x + (bath F).ω i)))) - sb_dot
  congr! 3
  --> x✝¹ : Fin sb_K;  a✝¹ : x✝¹ ∈ univ;  x✝ : Fin sb_K;  a✝ : x✝ ∈ univ
  --> ⊢ 2 * ((bath F).g x✝¹ * (bath F).g x✝) ^ 2 / ((bath F).ω x✝¹ + (bath F).ω x✝) = 2 * ((bath F).g x✝¹ ^ 2 * ((bath F).g x✝ ^ 2 * (1 / ((bath F).ω x✝¹ + (bath F).ω x✝))))
  ring

theorem drop_le {μ} (μ0 : 0 ≤ μ) : sb_drop μ ≤ (bath F).c - (bath F).hat μ := by rw [c_eq, sb_drop]; /-> ⊢ sb_c - sb_hat μ - 1e-20 ≤ sb_c - (bath F).hat μ -/ linarith [le_of_abs_le (hat_near' F μ0)]

theorem spectrum : Local.Spectrum (bath F) := by
  obtain ⟨⟨a, b, r⟩, s, -⟩ := F.2.2.2.2.2
  --> a : sb_c - sb_hat 244140625e-16 ≤ 2e-8;  b : sb_c - sb_hat 152587890625e-22 ≤ 7e-13
  --> r : 1 ≤ 1.2 * sb_drop (0.999 * sb_nu 12500)
  --> s : ∀ j < 12501, (0 < sb_nu j ∧ sb_nu j ≤ 100) ∧ sb_nu (j + 1) - 6103515625e-19 ≤ (2.04 + 1.2 * (sb_nu (j + 1) - 6103515625e-19)) * sb_drop (0.999 * sb_nu j) ∧ min (sb_brisk (j + 1) - 0.159) (10 * sb_brisk (j + 1) - (5.3 * sb_brisk (j + 1) + 7) * (sb_drop (0.999 * sb_nu j) - 104e-4)) ≤ 0
  have h μ (h : 0 ≤ μ) := neg_le_of_abs_le (hat_near' F h)
  --> h : ∀ (μ : ℝ), 0 ≤ μ → -2e-26 ≤ (bath F).hat μ - sb_hat μ
  exact ⟨(sizes F).2.2.1, by linarith [c_eq F, h 2.44140625e-8 (by norm_num)], by linarith [c_eq F, h 1.52587890625e-11 (by norm_num)], c_eq F ▸ (sizes F).1, 12500, sb_nu, fun j => sb_drop (0.999 * sb_nu j),
    by norm_num [sb_nu], r, fun j _ => ⟨drop_le F (by unfold sb_nu; positivity), s j (by omega)⟩⟩

theorem lap : (bath F).c - 2 * ∑ k, (bath F).g k ^ 2 * (1 / ((bath F).ω k + 2)) ≤ 0.5273 := by
  linarith only [c_eq F, F.2.2.2.2.2.2.2.2.1, neg_le_of_abs_le (near F _ _ fun _ x _ y => inv_near x y two_pos)]

theorem slow_near (hx : x ≥ 1.25e-9) (hy : y ≥ 1.25e-9) (hu : 0 ≤ u) : |(0.32 + 1 / (u + x)) ^ 2 / x - (0.32 + 1 / (u + y)) ^ 2 / y| ≤ 4e36 * |x - y| := by
  rw [show _ / x - _ = ((0.32 + 1 / (u + x)) ^ 2 / x + (0.64 + 1 / (u + x) + 1 / (u + y)) / (u + x) / (u + y)) / y * (y - x) by field, abs_mul, abs_of_pos (by positivity), abs_sub_comm]
  --> ⊢ ((0.32 + 1 / (u + x)) ^ 2 / x + (0.64 + 1 / (u + x) + 1 / (u + y)) / (u + x) / (u + y)) / y * |x - y| ≤ 4e36 * |x - y|
  gcongr
  --> ⊢ ((0.32 + 1 / (u + x)) ^ 2 / x + (0.64 + 1 / (u + x) + 1 / (u + y)) / (u + x) / (u + y)) / y ≤ 4e36
  (repeat grw [← hu]); (repeat grw [hx]); (repeat grw [hy]); /-> ⊢ ((0.32 + 1 / (0 + 125e-11)) ^ 2 / 125e-11 + (0.64 + 1 / (0 + 125e-11) + 1 / (0 + 125e-11)) / (0 + 125e-11) / (0 + 125e-11)) / 125e-11 ≤ 4e36 -/ norm_num

theorem slow_le (s) (s0 : s > 0) : ∑ k, (bath F).g k ^ 2 * ((0.32 + 1 / (s + (bath F).ω k)) ^ 2 / (bath F).ω k) ≤ 0.217 * (0.32 + 1 / s) := by
  suffices ∀ j ≤ 14000, sb_grid j ≤ s → _ from this 0 zero_le (by simp [sb_grid, s0.le])
  --> ⊢ ∀ j ≤ 14000, sb_grid j ≤ s → …
  have H j (hj : j < 14001) (l : sb_grid j ≤ s) (h : j < 14000 → s ≤ sb_grid (j + 1)) : ∑ k, (bath F).g k ^ 2 * ((0.32 + 1 / (s + (bath F).ω k)) ^ 2 / (bath F).ω k) ≤ 0.217 * (0.32 + 1 / s) := by
    have p : 0 ≤ sb_grid j := mul_nonneg (by positivity) (sub_nonneg.2 (one_le_pow₀ (by norm_num)))
    refine (sum_le_sum fun k _ => ?_).trans ((sub_le_iff_le_add'.1 (le_of_abs_le (near F _ _ fun _ x _ y => slow_near x y p))).trans
      ((add_le_add le_rfl (by norm_num)).trans ((F.2.2.2.2.2.2.2.1 j hj).trans ?_)))
    --> k : Fin sb_K;  x✝ : k ∈ univ
    --> ⊢ … ≤ (bath F).g k ^ 2 * ((0.32 + 1 / (sb_grid j + (bath F).ω k)) ^ 2 / (bath F).ω k)
    · have := (bath F).ω_pos k; /-> this : 0 < (bath F).ω k -/ gcongr
    --> ⊢ 0.217 * (0.32 + if j < 14000 then 1 / sb_grid (j + 1) else 0) ≤ 0.217 * (0.32 + 1 / s)
    gcongr; split
    --> h✝ : j < 14000  ⊢ 1 / sb_grid (j + 1) ≤ 1 / s
    exacts [one_div_le_one_div_of_le s0 (h ‹_›), by positivity]
  intro j hj
  --> j : ℕ;  hj : j ≤ 14000
  induction hj using Nat.decreasingInduction with intro l
  --> l : sb_grid 14000 ≤ s
  | self => exact H _ (by omega) l (by omega)
  --> h✝ : j < 14000
  --> ih : sb_grid (j + 1) ≤ s → ∑ k, (bath F).g k ^ 2 * ((0.32 + 1 / (s + (bath F).ω k)) ^ 2 / (bath F).ω k) ≤ 0.217 * (0.32 + 1 / s)
  --> l : sb_grid j ≤ s
  | of_succ j _ ih => exact (le_total ..).elim ih fun h => H j (by omega) l fun _ => h

end QSK.Bath
end

section -- Boson.Coherent
/-! The coherent states `exp (w · X)` depend smoothly on `w`, and their derivatives at `0` are the monomials. -/

namespace QSK.Boson

noncomputable section

open MvPolynomial RealInnerProductSpace Nat Filter Asymptotics

variable {K : ℕ} {E F : Type*} [NormedAddCommGroup E] [InnerProductSpace ℝ E] [NormedAddCommGroup F] [NormedSpace ℝ F]
  (ι : Pol K →ₗᵢ[ℝ] E)

def linPol (w : Fin K → ℝ) : Pol K := ∑ k, w k • X k

def grad (w : Fin K → ℝ) (p : Pol K) (k : Fin K) : ℝ := eval w (pderiv k p)

theorem hasDerivAt_eval {w : ℝ → Fin K → ℝ} {w' : Fin K → ℝ} {t : ℝ} (h : ∀ k, HasDerivAt (w · k) (w' k) t) (p : Pol K) :
    HasDerivAt (fun t => eval (w t) p) (w' ⬝ᵥ grad (w t) p) t := by
  unfold grad dotProduct
  --> ⊢ HasDerivAt (fun t => (eval (w t)) p) (∑ i, w' i * (fun k => (eval (w t)) ((pderiv k) p)) i) t
  induction p using MvPolynomial.induction_on with
  --> c : ℝ
  --> ⊢ HasDerivAt (fun t => (eval (w t)) (C c)) (∑ i, w' i * (fun k => (eval (w t)) ((pderiv k) (C c))) i) t
  | C c => simpa using hasDerivAt_const t c
  --> p q : MvPolynomial (Fin K) ℝ
  --> hp : HasDerivAt (fun t => (eval (w t)) p) (∑ i, w' i * (fun k => (eval (w t)) ((pderiv k) p)) i) t
  --> hq : HasDerivAt (fun t => (eval (w t)) q) (∑ i, w' i * (fun k => (eval (w t)) ((pderiv k) q)) i) t
  --> ⊢ HasDerivAt (fun t => (eval (w t)) (p + q)) (∑ i, w' i * (fun k => (eval (w t)) ((pderiv k) (p + q))) i) t
  | add p q hp hq => simpa only [map_add, mul_add, Finset.sum_add_distrib] using hp.fun_add hq
  | mul_X p k hp =>
    --> p : MvPolynomial (Fin K) ℝ;  k : Fin K
    --> hp : HasDerivAt (fun t => (eval (w t)) p) (∑ i, w' i * (fun k => (eval (w t)) ((pderiv k) p)) i) t
    --> ⊢ HasDerivAt (fun t => (eval (w t)) (p * X k)) (∑ i, w' i * (fun k_1 => (eval (w t)) ((pderiv k_1) (p * X k))) i) t
    simp only [map_mul, eval_X]
    --> ⊢ HasDerivAt (fun t => (eval (w t)) p * w t k) (∑ x, w' x * (eval (w t)) ((pderiv x) (p * X k))) t
    refine (hp.fun_mul (h k)).congr_deriv ?_
    --> ⊢ (∑ i, w' i * (fun k => (eval (w t)) ((pderiv k) p)) i) * w t k + (eval (w t)) p * w' k = ∑ x, …
    simp [Pi.single_apply, apply_ite, mul_add, Finset.sum_add_distrib, mul_left_comm _ (w t k), ← Finset.mul_sum]
    --> ⊢ (∑ x, w' x * (eval (w t)) ((pderiv x) p)) * w t k + (eval (w t)) p * w' k = w' k * (eval (w t)) p + w t k * ∑ i, w' i * (eval (w t)) ((pderiv i) p)
    ring

def expTerms : FormalMultilinearSeries ℝ (Fin K → ℝ) E := fun j => ∑ f : Fin j → Fin K,
  (ContinuousMultilinearMap.mkPiRing ℝ (Fin j) ((j ! : ℝ)⁻¹ • ι (∏ i, X (f i)))).compContinuousLinearMap fun i => .proj (f i)

theorem expTerms_apply' (j : ℕ) (w : Fin j → Fin K → ℝ) :
    expTerms ι j w = ∑ f : Fin j → Fin K, (∏ i, w i (f i)) • (j ! : ℝ)⁻¹ • ι (∏ i, X (f i)) := sum_apply ..

theorem expTerms_apply (j : ℕ) (w : Fin j → Fin K → ℝ) : expTerms ι j w = (j ! : ℝ)⁻¹ • ι (∏ i, linPol (w i)) := by
  simp only [expTerms_apply', linPol, Fintype.prod_sum, map_sum, Finset.smul_sum, Finset.prod_smul, map_smul, smul_comm (j ! : ℝ)⁻¹]

theorem norm_prod_X {j : ℕ} (f : Fin j → Fin K) : ‖(∏ i, X (f i) : Pol K)‖ ≤ √j ! := by
  simp only [X, ← monomial_sum_one]
  --> ⊢ ‖(monomial (∑ i, fun₀ | f i => 1)) 1‖ ≤ √↑j !
  rw [norm_eq_sqrt_real_inner, inner_monomial, coeff_monomial, if_pos rfl, mul_one, mul_one, fact, ← cast_prod]
  --> ⊢ √↑(∏ i, ((∑ i, fun₀ | f i => 1) i)!) ≤ √↑j !
  gcongr
  --> ⊢ ∏ i, ((∑ i, fun₀ | f i => 1) i)! ≤ j !
  refine (le_of_dvd (factorial_pos _) (prod_factorial_dvd_factorial_sum ..)).trans_eq (congrArg _ ?_)
  --> ⊢ ∑ i, (∑ i, fun₀ | f i => 1) i = j
  simp only [Finsupp.finsetSum_apply]
  --> ⊢ ∑ x, ∑ i, (fun₀ | f i => 1) x = j
  rw [Finset.sum_comm]
  --> ⊢ ∑ y, ∑ x, (fun₀ | f y => 1) x = j
  simp

theorem radius_series : (expTerms ι).radius = ⊤ := by
  refine FormalMultilinearSeries.radius_eq_top_of_forall_nnreal_isBigO _ fun r => (IsBigO.of_norm_le fun j => ?_).trans
    ((FloorSemiring.tendsto_pow_div_factorial_atTop ((K * r : ℝ) ^ 2)).sqrt.isBigO_one ℝ)
  --> r : NNReal;  j : ℕ  ⊢ ‖‖expTerms ι j‖ * ↑r ^ j‖ ≤ √(((↑K * ↑r) ^ 2) ^ j / ↑j !)
  have : ‖expTerms ι j‖ ≤ K ^ j * (√j ! / j !) := ContinuousMultilinearMap.opNorm_le_bound (by positivity) fun w => by
    --> w : Fin j → Fin K → ℝ  ⊢ ‖(expTerms ι j) w‖ ≤ ↑K ^ j * (√↑j ! / ↑j !) * ∏ i, ‖w i‖
    rw [expTerms_apply']
    --> ⊢ ‖∑ f, (∏ i, w i (f i)) • (↑j !)⁻¹ • ι (∏ i, X (f i))‖ ≤ ↑K ^ j * (√↑j ! / ↑j !) * ∏ i, ‖w i‖
    refine (norm_sum_le_of_le _ (n := fun _ => (∏ i, ‖w i‖) * (√j ! / j !)) fun f _ => ?_).trans_eq (by simp; /-> ⊢ ↑K ^ j * ((∏ i, ‖w i‖) * (√↑j ! / ↑j !)) = ↑K ^ j * (√↑j ! / ↑j !) * ∏ i, ‖w i‖ -/ ring)
    --> f : Fin j → Fin K;  x✝ : f ∈ Finset.univ
    --> ⊢ ‖(∏ i, w i (f i)) • (↑j !)⁻¹ • ι (∏ i, X (f i))‖ ≤ (∏ i, ‖w i‖) * (√↑j ! / ↑j !)
    rw [norm_smul, norm_smul, ι.norm_map, norm_prod, norm_inv, Real.norm_natCast, inv_mul_eq_div]
    --> ⊢ (∏ b, ‖w b (f b)‖) * (‖∏ i, X (f i)‖ / ↑j !) ≤ (∏ i, ‖w i‖) * (√↑j ! / ↑j !)
    gcongr
    --> b : Fin j;  a✝ : b ∈ Finset.univ  ⊢ ‖w b (f b)‖ ≤ ‖w b‖
    exacts [norm_le_pi_norm .., norm_prod_X f]
  grw [Real.norm_of_nonneg (by positivity), this, Real.sqrt_div_self, pow_right_comm, Real.sqrt_div (sq_nonneg _),
    Real.sqrt_sq (by positivity)]
  --> ⊢ ↑K ^ j * (√↑j !)⁻¹ * ↑r ^ j ≤ (↑K * ↑r) ^ j / √↑j !
  exact le_of_eq (by ring)

/-- `exp (w · X)`. -/
def coh : (Fin K → ℝ) → E := (expTerms ι).sum

variable [CompleteSpace E]

theorem hasSeries_coh : HasFPowerSeriesOnBall (coh ι) (expTerms ι) 0 ⊤ :=
  radius_series ι ▸ (expTerms ι).hasFPowerSeriesOnBall (by simp [radius_series])

@[fun_prop] theorem sleek_coh : Sleek (coh ι) := by
  refine ⟨fun n => ?_⟩
  --> n : ℕ  ⊢ Derivs n (coh ι)
  have h x := (hasSeries_coh ι).analyticAt_of_mem (y := x) (by simp)
  --> h : ∀ (x : Fin K → ℝ), AnalyticAt ℝ (coh ι) x
  generalize coh ι = f at h
  --> f : (Fin K → ℝ) → E;  h : ∀ (x : Fin K → ℝ), AnalyticAt ℝ f x  ⊢ Derivs n f
  induction n generalizing f with
  --> ⊢ Derivs 0 f
  | zero => trivial
  --> ih : ∀ (f : (Fin K → ℝ) → E), (∀ (x : Fin K → ℝ), AnalyticAt ℝ f x) → Derivs n f  ⊢ Derivs (n + 1) f
  | succ n ih => exact ⟨_, fun x => (h x).differentiableAt.hasFDerivAt, fun v => ih _ fun x =>
      (ContinuousLinearMap.apply ℝ E v).comp_analyticOnNhd (s := .univ) (fun x _ => (h x).fderiv) x trivial⟩

theorem hasSum_coh (x : E) (w : Fin K → ℝ) : HasSum (fun j => ⟪x, ι (linPol w ^ j)⟫ / j !) ⟪x, coh ι w⟫ := by
  simpa [expTerms_apply, inv_mul_eq_div] using ((hasSeries_coh ι).hasSum (y := w) (by simp)).mapL (innerSL ℝ x)

theorem inner_coh (w : Fin K → ℝ) (p : Pol K) : ⟪coh ι w, ι p⟫ = eval w p := by
  refine (real_inner_comm ..).trans ((hasSum_coh ι _ w).unique ?_)
  --> ⊢ HasSum (fun j => ⟪ι p, ι (linPol w ^ j)⟫ / ↑j !) ((eval w) p)
  simp only [ι.inner_map_map]
  --> ⊢ HasSum (fun j => ⟪p, linPol w ^ j⟫ / ↑j !) ((eval w) p)
  induction p using MvPolynomial.induction_on with
  --> c : ℝ  ⊢ HasSum (fun j => ⟪C c, linPol w ^ j⟫ / ↑j !) ((eval w) (C c))
  | C c => exact (hasSum_ite_eq 0 _).congr_fun fun j => by cases j <;> simp [inner_C, linPol]
  --> p q : MvPolynomial (Fin K) ℝ;  hp : HasSum (fun j => ⟪p, linPol w ^ j⟫ / ↑j !) ((eval w) p)
  --> hq : HasSum (fun j => ⟪q, linPol w ^ j⟫ / ↑j !) ((eval w) q)
  --> ⊢ HasSum (fun j => ⟪p + q, linPol w ^ j⟫ / ↑j !) ((eval w) (p + q))
  | add p q hp hq => simpa only [inner_add_left, _root_.add_div, map_add] using hp.add hq
  | mul_X p k hp =>
    --> p : MvPolynomial (Fin K) ℝ;  k : Fin K;  hp : HasSum (fun j => ⟪p, linPol w ^ j⟫ / ↑j !) ((eval w) p)
    --> ⊢ HasSum (fun j => ⟪p * X k, linPol w ^ j⟫ / ↑j !) ((eval w) (p * X k))
    rw [mul_comm, ← hasSum_nat_add_iff' 1]
    --> ⊢ HasSum (fun n => ⟪X k * p, linPol w ^ (n + 1)⟫ / ↑(n + 1)!) ((eval w) (X k * p) - ∑ i ∈ Finset.range 1, ⟪X k * p, linPol w ^ i⟫ / ↑i !)
    have : pderiv k (linPol w) = w k • 1 := by simp [linPol, Pi.single_apply]
    simp only [inner_X_mul, Derivation.leibniz_pow, this, ← cast_smul_eq_nsmul ℝ, smul_eq_mul, mul_smul_one, real_inner_smul_right,
      Finset.sum_range_one, cast_zero, zero_mul, _root_.zero_div, _root_.sub_zero, map_mul, eval_X]
    --> ⊢ HasSum (fun n => ↑(n + 1) * (w k * ⟪p, linPol w ^ (n + 1 - 1)⟫) / ↑(n + 1)!) (w k * (eval w) p)
    exact (hp.mul_left (w k)).congr_fun fun j => by rw [factorial_succ, cast_mul, Nat.add_sub_cancel]; /-> j : ℕ  ⊢ ↑(j + 1) * (w k * ⟪p, linPol w ^ j⟫) / (↑(j + 1) * ↑j !) = w k * (⟪p, linPol w ^ j⟫ / ↑j !) -/ field_simp

theorem inner_coh_coh (w w' : Fin K → ℝ) : ⟪coh ι w, coh ι w'⟫ = Real.exp (w ⬝ᵥ w') := by
  rw [Real.exp_eq_exp_ℝ, dotProduct_comm]
  --> ⊢ ⟪coh ι w, coh ι w'⟫ = NormedSpace.exp (w' ⬝ᵥ w)
  exact (hasSum_coh ι _ w').unique ((NormedSpace.expSeries_div_hasSum_exp _).congr_fun (by simp [inner_coh, linPol, dotProduct]))

/-- Operators that depend smoothly on `a` on the coherent states do so on polynomials. -/
theorem exists_differentiable {P : Type*} [NormedAddCommGroup P] [NormedSpace ℝ P] {Φ : P × (Fin K → ℝ) → F}
    (hι : DenseRange ι) (hΦ : Sleek Φ) (p : Pol K) :
    ∃ f : P → F, Differentiable ℝ f ∧ ∀ a (L : E →L[ℝ] F), (∀ w, L (coh ι w) = Φ (a, w)) → L (ι p) = f a := by
  suffices ∃ (Ψ : P × _ → F) (c : _ → E) (d : Pol K → Pol K), Sleek Ψ ∧ Sleek c ∧ (∀ q r, ⟪r, d q⟫ = ⟪p * r, q⟫) ∧
      (∀ w q, ⟪c w, ι q⟫ = eval w (d q)) ∧ ∀ a (L : E →L[ℝ] F), (∀ w, L (coh ι w) = Φ (a, w)) → ∀ w, L (c w) = Ψ (a, w) by
    --> this : ∃ Ψ c d, Sleek Ψ ∧ Sleek c ∧ (∀ (q r : Pol K), ⟪r, d q⟫ = ⟪p * r, q⟫) ∧ (∀ (w : Fin K → ℝ) (q : Pol K), ⟪c w, ι q⟫ = (eval w) (d q)) ∧ ∀ (a : P) (L : E →L[ℝ] F), (∀ (w : Fin K → ℝ), L (coh ι w) = Φ (a, w)) → ∀ (w : Fin K → ℝ), L (c w) = Ψ (a, w)
    have ⟨Ψ, c, d, hΨ, _, h1, h2, H⟩ := this
    --> Ψ : P × (Fin K → ℝ) → F;  c : (Fin K → ℝ) → E;  d : Pol K → Pol K;  hΨ : Sleek Ψ;  left✝ : Sleek c
    --> h1 : ∀ (q r : Pol K), ⟪r, d q⟫ = ⟪p * r, q⟫
    --> h2 : ∀ (w : Fin K → ℝ) (q : Pol K), ⟪c w, ι q⟫ = (eval w) (d q)
    --> H : ∀ (a : P) (L : E →L[ℝ] F), (∀ (w : Fin K → ℝ), L (coh ι w) = Φ (a, w)) → ∀ (w : Fin K → ℝ), L (c w) = Ψ (a, w)
    refine ⟨_, hΨ.differentiable.comp (differentiable_id.prodMk (differentiable_const 0)), fun a L hL =>
      .trans (congrArg L (hι.eq_of_inner_left ℝ fun q => ?_)) (H a L hL 0)⟩
    --> a : P;  L : E →L[ℝ] F;  hL : ∀ (w : Fin K → ℝ), L (coh ι w) = Φ (a, w);  q : Pol K
    --> ⊢ ⟪ι p, ι q⟫ = ⟪c 0, ι q⟫
    rw [h2, eval_zero, ← inner_one, h1, mul_one, ι.inner_map_map]
  --> ⊢ ∃ Ψ c d, Sleek Ψ ∧ Sleek c ∧ (∀ (q r : Pol K), ⟪r, d q⟫ = ⟪p * r, q⟫) ∧ (∀ (w : Fin K → ℝ) (q : Pol K), ⟪c w, ι q⟫ = (eval w) (d q)) ∧ ∀ (a : P) (L : E →L[ℝ] F), … → ∀ (w : Fin K → ℝ), L (c w) = Ψ (a, w)
  induction p using MvPolynomial.induction_on with
  | C t =>
    --> t : ℝ  ⊢ ∃ Ψ c d, Sleek Ψ ∧ Sleek c ∧ (∀ (q r : Pol K), ⟪r, d q⟫ = ⟪C t * r, q⟫) ∧ …
    refine ⟨_, _, (t • ·), .smul (.const t) hΦ, .smul (.const t) (sleek_coh ι), ?_⟩
    --> ⊢ (∀ (q r : Pol K), ⟪r, (fun x => t • x) q⟫ = ⟪C t * r, q⟫) ∧ (∀ (w : Fin K → ℝ) (q : Pol K), ⟪t • coh ι w, ι q⟫ = (eval w) ((fun x => t • x) q)) ∧ ∀ (a : P) (L : E →L[ℝ] F), … → ∀ (w : Fin K → ℝ), L (t • coh ι w) = t • Φ (a, w)
    simp +contextual [C_mul', real_inner_smul_left, real_inner_smul_right, inner_coh]
  | add p q hp hq =>
    --> p q : MvPolynomial (Fin K) ℝ
    --> hp : ∃ Ψ c d, Sleek Ψ ∧ Sleek c ∧ (∀ (q r : Pol K), ⟪r, d q⟫ = ⟪p * r, q⟫) ∧ (∀ (w : Fin K → ℝ) (q : Pol K), ⟪c w, ι q⟫ = (eval w) (d q)) ∧ ∀ (a : P) (L : E →L[ℝ] F), (∀ (w : Fin K → ℝ), L (coh ι w) = Φ (a, w)) → ∀ (w : Fin K → ℝ), L (c w) = Ψ (a, w)
    --> hq : ∃ Ψ c d, Sleek Ψ ∧ Sleek c ∧ (∀ (q_1 r : Pol K), ⟪r, d q_1⟫ = ⟪q * r, q_1⟫) ∧ (∀ (w : Fin K → ℝ) (q : Pol K), ⟪c w, ι q⟫ = (eval w) (d q)) ∧ ∀ (a : P) (L : E →L[ℝ] F), (∀ (w : Fin K → ℝ), L (coh ι w) = Φ (a, w)) → ∀ (w : Fin K → ℝ), L (c w) = Ψ (a, w)
    --> ⊢ ∃ Ψ c d, Sleek Ψ ∧ Sleek c ∧ (∀ (q_1 r : Pol K), ⟪r, d q_1⟫ = ⟪(p + q) * r, q_1⟫) ∧ …
    obtain ⟨_, _, d, hΨ, hc, h1, h2, H⟩ := hp
    --> w✝ : (Fin K → ℝ) → E;  d : Pol K → Pol K;  hΨ : Sleek w✝¹;  hc : Sleek w✝
    --> h1 : ∀ (q r : Pol K), ⟪r, d q⟫ = ⟪p * r, q⟫
    --> h2 : ∀ (w : Fin K → ℝ) (q : Pol K), ⟪w✝ w, ι q⟫ = (eval w) (d q)
    --> H : ∀ (a : P) (L : E →L[ℝ] F), (∀ (w : Fin K → ℝ), L (coh ι w) = Φ (a, w)) → ∀ (w : Fin K → ℝ), L (w✝ w) = w✝¹ (a, w)
    obtain ⟨_, _, e, kΨ, kc, k1, k2, G⟩ := hq
    --> hΨ : Sleek w✝³;  hc : Sleek w✝²;  h2 : ∀ (w : Fin K → ℝ) (q : Pol K), ⟪w✝² w, ι q⟫ = (eval w) (d q)
    --> H : ∀ (a : P) (L : E →L[ℝ] F), … → ∀ (w : Fin K → ℝ), L (w✝² w) = w✝³ (a, w);  e : Pol K → Pol K
    --> kΨ : Sleek w✝¹;  kc : Sleek w✝;  k1 : ∀ (q_1 r : Pol K), ⟪r, e q_1⟫ = ⟪q * r, q_1⟫
    --> k2 : ∀ (w : Fin K → ℝ) (q : Pol K), ⟪w✝ w, ι q⟫ = (eval w) (e q)
    --> G : ∀ (a : P) (L : E →L[ℝ] F), (∀ (w : Fin K → ℝ), L (coh ι w) = Φ (a, w)) → ∀ (w : Fin K → ℝ), L (w✝ w) = w✝¹ (a, w)
    exact ⟨_, _, d + e, hΨ.add kΨ, hc.add kc, by simp [inner_add_left, inner_add_right, add_mul, h1, k1], by simp [inner_add_left, h2, k2],
      fun a L hL w => by rw [map_add, H a L hL, G a L hL]⟩
  | mul_X p k hp =>
    --> p : MvPolynomial (Fin K) ℝ;  k : Fin K
    --> hp : ∃ Ψ c d, Sleek Ψ ∧ Sleek c ∧ (∀ (q r : Pol K), ⟪r, d q⟫ = ⟪p * r, q⟫) ∧ (∀ (w : Fin K → ℝ) (q : Pol K), ⟪c w, ι q⟫ = (eval w) (d q)) ∧ ∀ (a : P) (L : E →L[ℝ] F), (∀ (w : Fin K → ℝ), L (coh ι w) = Φ (a, w)) → ∀ (w : Fin K → ℝ), L (c w) = Ψ (a, w)
    --> ⊢ ∃ Ψ c d, Sleek Ψ ∧ Sleek c ∧ (∀ (q r : Pol K), ⟪r, d q⟫ = ⟪p * X k * r, q⟫) ∧ …
    obtain ⟨Ψ, c, d, hΨ, hc, h1, h2, H⟩ := hp
    --> Ψ : P × (Fin K → ℝ) → F;  c : (Fin K → ℝ) → E;  d : Pol K → Pol K;  hΨ : Sleek Ψ;  hc : Sleek c
    --> h1 : ∀ (q r : Pol K), ⟪r, d q⟫ = ⟪p * r, q⟫
    --> h2 : ∀ (w : Fin K → ℝ) (q : Pol K), ⟪c w, ι q⟫ = (eval w) (d q)
    --> H : ∀ (a : P) (L : E →L[ℝ] F), (∀ (w : Fin K → ℝ), L (coh ι w) = Φ (a, w)) → ∀ (w : Fin K → ℝ), L (c w) = Ψ (a, w)
    have D w := (hc.differentiable _).hasFDerivAt.comp_hasDerivAt _ (hasDerivAt_update w k (w k))
    --> D : ∀ (w : Fin K → ℝ), HasDerivAt (c ∘ Function.update w k) ((fderiv ℝ c (Function.update w k (w k))) (Pi.single k 1)) (w k)
    refine ⟨_, _, pderiv k ∘ d, hΨ.deriv (0, Pi.single k 1), hc.deriv (Pi.single k 1), by simp [← inner_X_mul, h1, mul_assoc],
      fun w q => ?_, fun a L hL w => ?_⟩
    --> w : Fin K → ℝ;  q : Pol K  ⊢ ⟪(fderiv ℝ c w) (Pi.single k 1), ι q⟫ = (eval w) ((⇑(pderiv k) ∘ d) q)
    · simpa [grad, real_inner_comm (ι q)] using ((innerSL ℝ (ι q)).hasFDerivAt.comp_hasDerivAt _ (D w)).unique
        ((hasDerivAt_eval (hasDerivAt_pi.1 (hasDerivAt_update w k _)) (d q)).congr_of_eventuallyEq (.of_forall fun _ => (real_inner_comm ..).trans (h2 ..)))
    --> a : P;  L : E →L[ℝ] F;  hL : ∀ (w : Fin K → ℝ), L (coh ι w) = Φ (a, w);  w : Fin K → ℝ
    --> ⊢ L ((fderiv ℝ c w) (Pi.single k 1)) = (fderiv ℝ Ψ (a, w)) (0, Pi.single k 1)
    · simpa using (L.hasFDerivAt.comp_hasDerivAt _ (D w)).unique (((hΨ.differentiable _).hasFDerivAt.comp_hasDerivAt _
        ((hasDerivAt_const _ a).prodMk (hasDerivAt_update w k _))).congr_of_eventuallyEq (.of_forall fun _ => H a L hL _))

theorem coh_total (hι : DenseRange ι) {x : E} (h : ∀ w, ⟪x, coh ι w⟫ = 0) : x = 0 := by
  refine hι.eq_zero_of_inner_left ℝ fun p => ?_
  --> p : Pol K  ⊢ ⟪x, ι p⟫ = 0
  obtain ⟨f, -, hf⟩ := exists_differentiable (P := ℝ) ι hι (.const (0 : ℝ)) p
  --> f : ℝ → ℝ;  hf : ∀ (a : ℝ) (L : E →L[ℝ] ℝ), (∀ (w : Fin K → ℝ), L (coh ι w) = 0) → L (ι p) = f a
  exact (hf 0 (innerSL ℝ x) h).trans (hf 0 0 fun _ => rfl).symm

end

end QSK.Boson
end

section -- Boson.Gap
/-! A symmetric operator whose powers have rank one up to `θ ^ n` has a ground state and a gap. -/

namespace QSK.Boson

open Filter Topology RealInnerProductSpace Asymptotics

variable {H V : Type*} [NormedAddCommGroup H] [InnerProductSpace ℝ H] [AddCommGroup V] [Module ℝ V]

structure Gapped (S : H →L[ℝ] H) (ψ : H) (θ : ℝ) : Prop where
  nonneg : 0 ≤ θ
  lt_one : θ < 1
  symm : ∀ x y, ⟪S x, y⟫ = ⟪x, S y⟫
  norm : ‖ψ‖ = 1
  fix : S ψ = ψ
  gap : ∀ x, ⟪ψ, x⟫ = 0 → ‖S x‖ ≤ θ * ‖x‖

theorem pow_succ_apply (S : H →L[ℝ] H) (n : ℕ) (x : H) : (S ^ (n + 1)) x = S ((S ^ n) x) := by
  rw [pow_succ']; /-> ⊢ (S * S ^ n) x = S ((S ^ n) x) -/ rfl

namespace Gapped

variable {S : H →L[ℝ] H} {ψ x : H} {θ : ℝ} (hS : Gapped S ψ θ)
include hS

theorem inner_pow (n : ℕ) (x : H) : ⟪ψ, (S ^ n) x⟫ = ⟪ψ, x⟫ := by
  induction n with
  --> ⊢ ⟪ψ, (S ^ 0) x⟫ = ⟪ψ, x⟫
  | zero => rfl
  --> ih : ⟪ψ, (S ^ n) x⟫ = ⟪ψ, x⟫  ⊢ ⟪ψ, (S ^ (n + 1)) x⟫ = ⟪ψ, x⟫
  | succ n ih => rw [pow_succ_apply, ← hS.symm, hS.fix, ih]

theorem pow_fix (n : ℕ) : (S ^ n) ψ = ψ := by
  induction n with
  --> ⊢ (S ^ 0) ψ = ψ
  | zero => rfl
  --> ih : (S ^ n) ψ = ψ  ⊢ (S ^ (n + 1)) ψ = ψ
  | succ n ih => rw [pow_succ_apply, ih, hS.fix]

theorem perp (x : H) : ⟪ψ, x - ⟪ψ, x⟫ • ψ⟫ = 0 := by simp [inner_sub_right, inner_smul_right, hS.norm]

theorem norm_pow_le (hx : ⟪ψ, x⟫ = 0) (n : ℕ) : ‖(S ^ n) x‖ ≤ θ ^ n * ‖x‖ := by
  have := hS.nonneg
  --> this : 0 ≤ θ
  induction n with
  --> ⊢ ‖(S ^ 0) x‖ ≤ θ ^ 0 * ‖x‖
  | zero => simp
  --> ih : ‖(S ^ n) x‖ ≤ θ ^ n * ‖x‖  ⊢ ‖(S ^ (n + 1)) x‖ ≤ θ ^ (n + 1) * ‖x‖
  | succ n ih => grw [pow_succ_apply, hS.gap _ ((hS.inner_pow n x).trans hx), ih, pow_succ', mul_assoc]

theorem tendsto_pow (x : H) : Tendsto (fun n => (S ^ n) x) atTop (𝓝 (⟪ψ, x⟫ • ψ)) := by
  refine tendsto_sub_nhds_zero_iff.1 (squeeze_zero_norm (fun n => le_of_eq_of_le ?_ (hS.norm_pow_le (hS.perp x) n)) ?_)
  --> n : ℕ  ⊢ ‖(S ^ n) x - ⟪ψ, x⟫ • ψ‖ = ‖(S ^ n) (x - ⟪ψ, x⟫ • ψ)‖
  · rw [map_sub, map_smul, hS.pow_fix]
  --> ⊢ Tendsto (fun n => θ ^ n * ‖x - ⟪ψ, x⟫ • ψ‖) atTop (𝓝 0)
  · simpa using (tendsto_pow_atTop_nhds_zero_of_lt_one hS.nonneg hS.lt_one).mul_const _

theorem inner_le (x : H) : (1 - θ) * (⟪x, x⟫ - ⟪ψ, x⟫ ^ 2) ≤ ⟪x, x - S x⟫ := by
  have := (real_inner_le_norm _ _).trans (mul_le_mul_of_nonneg_right (hS.gap _ (hS.perp x)) (norm_nonneg (x - ⟪ψ, x⟫ • ψ)))
  --> this : ⟪S (x - ⟪ψ, x⟫ • ψ), x - ⟪ψ, x⟫ • ψ⟫ ≤ θ * ‖x - ⟪ψ, x⟫ • ψ‖ * ‖x - ⟪ψ, x⟫ • ψ‖
  rw [mul_assoc, ← real_inner_self_eq_norm_mul_norm, map_sub, map_smul] at this
  --> this : ⟪S x - ⟪ψ, x⟫ • S ψ, x - ⟪ψ, x⟫ • ψ⟫ ≤ θ * ⟪x - ⟪ψ, x⟫ • ψ, x - ⟪ψ, x⟫ • ψ⟫
  simp only [inner_sub_left, inner_sub_right, real_inner_smul_left, real_inner_smul_right, hS.fix, hS.symm x ψ, hS.symm x x,
    inner_self_eq_one_of_norm_eq_one hS.norm, real_inner_comm ψ x] at this ⊢
  --> this : ⟪x, S x⟫ - ⟪ψ, x⟫ * ⟪ψ, x⟫ - (⟪ψ, x⟫ * ⟪ψ, x⟫ - ⟪ψ, x⟫ * (⟪ψ, x⟫ * 1)) ≤ θ * (⟪x, x⟫ - ⟪ψ, x⟫ * ⟪ψ, x⟫ - (⟪ψ, x⟫ * ⟪ψ, x⟫ - ⟪ψ, x⟫ * (⟪ψ, x⟫ * 1)))
  --> ⊢ (1 - θ) * (⟪x, x⟫ - ⟪ψ, x⟫ ^ 2) ≤ ⟪x, x⟫ - ⟪x, S x⟫
  linarith

end Gapped

theorem le_of_dyadic {w : ℕ → ℝ} {X M C : ℝ} (hX : 0 ≤ X) (hM : 0 < M) (hw : ∀ k, w k ^ 2 ≤ w (k + 1) * X)
    (hC : ∀ᶠ k in atTop, w k ≤ C * M ^ 2 ^ k) : w 0 ≤ M * X := by
  rcases hX.eq_or_lt with rfl | hX
  --> hX : 0 ≤ 0;  hw : ∀ (k : ℕ), w k ^ 2 ≤ w (k + 1) * 0  ⊢ w 0 ≤ M * 0
  · exact le_of_eq (by simpa using hw 0)
  --> hX : 0 < X
  by_contra! h
  --> h : M * X < w 0  ⊢ False
  have h1 := (one_lt_div (mul_pos hM hX)).2 h
  --> h1 : 1 < w 0 / (M * X)
  have h2 (k : ℕ) : (w 0 / (M * X)) ^ 2 ^ k * X * M ^ 2 ^ k ≤ w k := by
    induction k with
    --> ⊢ (w 0 / (M * X)) ^ 2 ^ 0 * X * M ^ 2 ^ 0 ≤ w 0
    | zero => exact le_of_eq (by simp only [pow_zero, pow_one]; /-> ⊢ w 0 / (M * X) * X * M = w 0 -/ field_simp)
    | succ k ih =>
      --> ih : (w 0 / (M * X)) ^ 2 ^ k * X * M ^ 2 ^ k ≤ w k
      --> ⊢ (w 0 / (M * X)) ^ 2 ^ (k + 1) * X * M ^ 2 ^ (k + 1) ≤ w (k + 1)
      exact le_of_mul_le_mul_right (le_of_eq_of_le (by ring) ((pow_le_pow_left₀ (by positivity) ih 2).trans (hw k))) hX
  obtain ⟨k, hk, hk'⟩ := (hC.and ((((tendsto_pow_atTop_atTop_of_one_lt h1).atTop_mul_const hX).comp
    (tendsto_pow_atTop_atTop_of_one_lt one_lt_two)).eventually_gt_atTop C)).exists
  --> k : ℕ;  hk : w k ≤ C * M ^ 2 ^ k;  hk' : C < ((fun x => (w 0 / (M * X)) ^ x * X) ∘ fun n => 2 ^ n) k
  exact ((h2 k).trans hk).not_gt (mul_lt_mul_of_pos_right hk' (by positivity))

section Reflect

variable {π : V →ₗ[ℝ] H} {t : Module.End ℝ V} (ht : ∀ x y, ⟪π (t x), π y⟫ = ⟪π x, π (t y)⟫)
include ht

theorem inner_pow_pow (m n : ℕ) (x y : V) : ⟪π ((t ^ m) x), π ((t ^ n) y)⟫ = ⟪π ((t ^ (m + n)) x), π y⟫ := by
  induction n generalizing y with
  --> ⊢ ⟪π ((t ^ m) x), π ((t ^ 0) y)⟫ = ⟪π ((t ^ (m + 0)) x), π y⟫
  | zero => rfl
  --> ih : ∀ (y : V), ⟪π ((t ^ m) x), π ((t ^ n) y)⟫ = ⟪π ((t ^ (m + n)) x), π y⟫
  --> ⊢ ⟪π ((t ^ m) x), π ((t ^ (n + 1)) y)⟫ = ⟪π ((t ^ (m + (n + 1))) x), π y⟫
  | succ n ih => rw [pow_succ, Module.End.mul_apply, ih, ← ht, ← add_assoc, pow_succ', Module.End.mul_apply]

theorem norm_pow_sq (n : ℕ) (x : V) : ‖π ((t ^ n) x)‖ ^ 2 = ⟪π ((t ^ (n * 2)) x), π x⟫ := by
  rw [← real_inner_self_eq_norm_sq, inner_pow_pow ht, mul_two]

/-- Multiple reflections. -/
theorem norm_le_of_growth {n : ℕ} {x : V} {M : ℝ} (hM : 0 < M)
    (h : (fun k => ⟪π ((t ^ (n * 2 ^ k * 2)) x), π x⟫) =O[atTop] fun k => (M ^ 2 ^ k) ^ 2) :
    ‖π ((t ^ n) x)‖ ≤ M * ‖π x‖ := by
  simp only [← norm_pow_sq ht] at h
  --> h : (fun k => ‖π ((t ^ (n * 2 ^ k)) x)‖ ^ 2) =O[atTop] fun k => (M ^ 2 ^ k) ^ 2
  obtain ⟨C, hC⟩ := (h.of_pow two_ne_zero).bound
  --> C : ℝ;  hC : ∀ᶠ (x_1 : ℕ) in atTop, ‖‖π ((t ^ (n * 2 ^ x_1)) x)‖‖ ≤ C * ‖M ^ 2 ^ x_1‖
  simpa using le_of_dyadic (C := C) (w := fun k => ‖π ((t ^ (n * 2 ^ k)) x)‖) (norm_nonneg (π x)) hM
    (fun k => by rw [norm_pow_sq ht, mul_assoc]; exact real_inner_le_norm _ _) (by simpa [abs_of_pos hM] using hC)

/-- The covariance of `x` and `y` at distance `n`, with the boundary condition `v`. -/
noncomputable def minor (π : V →ₗ[ℝ] H) (t : Module.End ℝ V) (v x y : V) (n : ℕ) : ℝ :=
  ⟪π ((t ^ n) x), π y⟫ / ⟪π ((t ^ n) v), π v⟫ -
    ⟪π ((t ^ n) x), π v⟫ / ⟪π ((t ^ n) v), π v⟫ * (⟪π ((t ^ n) v), π y⟫ / ⟪π ((t ^ n) v), π v⟫)

theorem minor_self (v x : V) (n : ℕ) : minor π t v x x n =
    ⟪π ((t ^ n) x), π x⟫ / ⟪π ((t ^ n) v), π v⟫ - (⟪π ((t ^ n) v), π x⟫ / ⟪π ((t ^ n) v), π v⟫) ^ 2 := by
  have := inner_pow_pow ht 0 n x v
  --> this : ⟪π ((t ^ 0) x), π ((t ^ n) v)⟫ = ⟪π ((t ^ (0 + n)) x), π v⟫
  rw [zero_add, real_inner_comm] at this
  --> this : ⟪π ((t ^ n) v), π ((t ^ 0) x)⟫ = ⟪π ((t ^ n) x), π v⟫
  rw [minor, ← this, sq]; /-> ⊢ … - ⟪π ((t ^ n) v), π ((t ^ 0) x)⟫ / ⟪π ((t ^ n) v), π v⟫ * … = ⟪π ((t ^ n) x), π x⟫ / ⟪π ((t ^ n) v), π v⟫ - ⟪π ((t ^ n) v), π x⟫ / ⟪π ((t ^ n) v), π v⟫ * (⟪π ((t ^ n) v), π x⟫ / ⟪π ((t ^ n) v), π v⟫) -/ rfl

theorem norm_pow_le_of_minor {v x : V} {C : ℝ} (hZ : ∀ n, 0 < ⟪π ((t ^ n) v), π v⟫) (hC : 0 < C)
    (hv : ∀ n, ‖π ((t ^ n) v)‖ ≤ C * ⟪π ((t ^ n) v), π v⟫) (hx : minor π t v x x =O[atTop] fun _ => (1 : ℝ)) {n : ℕ}
    (hn : 0 < n) : ‖π ((t ^ n) x)‖ ≤ C * ‖π ((t ^ n) v)‖ * ‖π x‖ := by
  have h1 : (fun n => ⟪π ((t ^ n) v), π x⟫ / ⟪π ((t ^ n) v), π v⟫) =O[atTop] fun _ => (1 : ℝ) :=
    .of_bound (C * ‖π x‖) (.of_forall fun n => by
      --> hn : 0 < n✝  ⊢ ‖⟪π ((t ^ n) v), π x⟫ / ⟪π ((t ^ n) v), π v⟫‖ ≤ C * ‖π x‖ * ‖1‖
      grw [norm_div, Real.norm_of_nonneg (hZ n).le, div_le_iff₀ (hZ n), norm_inner_le_norm, hv n, norm_one]
      --> ⊢ C * ⟪π ((t ^ n) v), π v⟫ * ‖π x‖ ≤ C * ‖π x‖ * 1 * ⟪π ((t ^ n) v), π v⟫
      linarith)
  --> h1 : (fun n => ⟪π ((t ^ n) v), π x⟫ / ⟪π ((t ^ n) v), π v⟫) =O[atTop] fun x => 1
  have h2 : (fun n => ⟪π ((t ^ n) x), π x⟫) =O[atTop] fun n => ⟪π ((t ^ n) v), π v⟫ := by
    have := (hx.add ((h1.pow 2).congr_right fun _ => one_pow 2)).mul (isBigO_refl (fun n => ⟪π ((t ^ n) v), π v⟫) _)
    --> this : (fun x_1 => (minor π t v x x x_1 + (⟪π ((t ^ x_1) v), π x⟫ / ⟪π ((t ^ x_1) v), π v⟫) ^ 2) * ⟪π ((t ^ x_1) v), π v⟫) =O[atTop] fun x => 1 * ⟪π ((t ^ x) v), π v⟫
    simpa only [minor_self ht, sub_add_cancel, div_mul_cancel₀ _ (hZ _).ne', one_mul] using this
  have h3 (k : ℕ) : C * ‖π ((t ^ (n * 2 ^ k)) v)‖ ≤ (C * ‖π ((t ^ n) v)‖) ^ 2 ^ k := by
    induction k with
    --> ⊢ C * ‖π ((t ^ (n * 2 ^ 0)) v)‖ ≤ (C * ‖π ((t ^ n) v)‖) ^ 2 ^ 0
    | zero => simp
    --> ih : C * ‖π ((t ^ (n * 2 ^ k)) v)‖ ≤ (C * ‖π ((t ^ n) v)‖) ^ 2 ^ k
    --> ⊢ C * ‖π ((t ^ (n * 2 ^ (k + 1))) v)‖ ≤ (C * ‖π ((t ^ n) v)‖) ^ 2 ^ (k + 1)
    | succ k ih => rw [pow_succ, ← mul_assoc, pow_mul (C * _)]; grw [← ih, mul_pow, norm_pow_sq ht, hv]; /-> ⊢ C * (C * ⟪π ((t ^ (n * 2 ^ k * 2)) v), π v⟫) ≤ C ^ 2 * ⟪π ((t ^ (n * 2 ^ k * 2)) v), π v⟫ -/ linarith
  refine norm_le_of_growth ht (mul_pos hC (norm_pos_iff.2 fun h => by simpa [h] using hZ n)) <|
    (h2.comp_tendsto (((tendsto_pow_atTop_atTop_of_one_lt one_lt_two).const_mul_atTop' hn).atTop_mul_const' two_pos)).trans <|
      (isBigO_self_const_mul (pow_pos hC 2).ne' _ _).trans (.of_norm_le fun k => ?_)
  --> k : ℕ
  --> ⊢ ‖C ^ 2 * ((fun n => ⟪π ((t ^ n) v), π v⟫) ∘ fun x => n * 2 ^ x * 2) k‖ ≤ ((C * ‖π ((t ^ n) v)‖) ^ 2 ^ k) ^ 2
  grw [← h3, Function.comp_apply, ← norm_pow_sq ht, ← mul_pow, Real.norm_of_nonneg (sq_nonneg _)]

end Reflect

theorem inner_pow_pow' {S : H →L[ℝ] H} (hS : ∀ x y, ⟪S x, y⟫ = ⟪x, S y⟫) (m n : ℕ) (x y : H) :
    ⟪(S ^ m) x, (S ^ n) y⟫ = ⟪(S ^ (m + n)) x, y⟫ := by
  induction n generalizing m with
  --> ⊢ ⟪(S ^ m) x, (S ^ 0) y⟫ = ⟪(S ^ (m + 0)) x, y⟫
  | zero => rfl
  --> ih : ∀ (m : ℕ), ⟪(S ^ m) x, (S ^ n) y⟫ = ⟪(S ^ (m + n)) x, y⟫
  --> ⊢ ⟪(S ^ m) x, (S ^ (n + 1)) y⟫ = ⟪(S ^ (m + (n + 1))) x, y⟫
  | succ n ih => rw [pow_succ_apply, ← hS, ← pow_succ_apply, ih, add_right_comm, add_assoc]

variable [CompleteSpace H]

theorem tendsto_even_pow {S : H →L[ℝ] H} (hS : ∀ x y, ⟪S x, y⟫ = ⟪x, S y⟫) (h1 : ∀ x, ‖S x‖ ≤ ‖x‖) (v : H) :
    ∃ ψ, Tendsto (fun n => (S ^ (n * 2)) v) atTop (𝓝 ψ) := by
  have h := tendsto_atTop_ciInf (f := fun n => ‖(S ^ n) v‖ ^ 2)
    (antitone_nat_of_succ_le fun n => by grw [pow_succ_apply, h1]) ⟨0, Set.forall_mem_range.2 fun _ => sq_nonneg _⟩
  --> h : Tendsto (fun n => ‖(S ^ n) v‖ ^ 2) atTop (𝓝 (⨅ i, ‖(S ^ i) v‖ ^ 2))
  have h' {f g : ℕ × ℕ → ℕ} (hf : Tendsto f (atTop ×ˢ atTop) atTop) (hg : Tendsto g _ atTop) := h.comp (hf.atTop_add_atTop hg)
  --> h' : ∀ {f g : ℕ × ℕ → ℕ}, Tendsto f (atTop ×ˢ atTop) atTop → Tendsto g (atTop ×ˢ atTop) atTop → Tendsto ((fun n => ‖(S ^ n) v‖ ^ 2) ∘ fun x => f x + g x) (atTop ×ˢ atTop) (𝓝 (⨅ i, ‖(S ^ i) v‖ ^ 2))
  have := (((h' tendsto_fst tendsto_fst).sub (h' tendsto_fst tendsto_snd)).sub
    ((h' tendsto_fst tendsto_snd).sub (h' tendsto_snd tendsto_snd))).sqrt
  --> this : Tendsto (fun x => √(((fun n => ‖(S ^ n) v‖ ^ 2) ∘ fun x => x.1 + x.1) x - ((fun n => ‖(S ^ n) v‖ ^ 2) ∘ fun x => x.1 + x.2) x - (((fun n => ‖(S ^ n) v‖ ^ 2) ∘ fun x => x.1 + x.2) x - ((fun n => ‖(S ^ n) v‖ ^ 2) ∘ fun x => x.2 + x.2) x))) (atTop ×ˢ atTop) (𝓝 √(((⨅ i, ‖(S ^ i) v‖ ^ 2) - ⨅ i, ‖(S ^ i) v‖ ^ 2) - ((⨅ i, ‖(S ^ i) v‖ ^ 2) - ⨅ i, ‖(S ^ i) v‖ ^ 2)))
  rw [sub_self, Real.sqrt_zero, prod_atTop_atTop_eq] at this
  --> this : Tendsto … atTop (𝓝 0)
  refine cauchySeq_tendsto_of_complete (cauchySeq_iff_tendsto_dist_atTop_0.2 (this.congr fun n => ?_))
  --> n : ℕ × ℕ
  --> ⊢ √(((fun n => ‖(S ^ n) v‖ ^ 2) ∘ fun x => x.1 + x.1) n - ((fun n => ‖(S ^ n) v‖ ^ 2) ∘ fun x => x.1 + x.2) n - (((fun n => ‖(S ^ n) v‖ ^ 2) ∘ fun x => x.1 + x.2) n - ((fun n => ‖(S ^ n) v‖ ^ 2) ∘ fun x => x.2 + x.2) n)) = dist ((S ^ (n.1 * 2)) v) ((S ^ (n.2 * 2)) v)
  rw [dist_eq_norm, norm_eq_sqrt_real_inner, real_inner_sub_sub_self]
  --> ⊢ … = √(⟪(S ^ (n.1 * 2)) v, (S ^ (n.1 * 2)) v⟫ - 2 * ⟪(S ^ (n.1 * 2)) v, (S ^ (n.2 * 2)) v⟫ + ⟪(S ^ (n.2 * 2)) v, (S ^ (n.2 * 2)) v⟫)
  simp only [Function.comp_apply, ← real_inner_self_eq_norm_sq, inner_pow_pow' hS]
  --> ⊢ √(⟪(S ^ (n.1 + n.1 + (n.1 + n.1))) v, v⟫ - ⟪(S ^ (n.1 + n.2 + (n.1 + n.2))) v, v⟫ - (⟪(S ^ (n.1 + n.2 + (n.1 + n.2))) v, v⟫ - ⟪(S ^ (n.2 + n.2 + (n.2 + n.2))) v, v⟫)) = √(⟪(S ^ (n.1 * 2 + n.1 * 2)) v, v⟫ - 2 * ⟪(S ^ (n.1 * 2 + n.2 * 2)) v, v⟫ + ⟪(S ^ (n.2 * 2 + n.2 * 2)) v, v⟫)
  ring_nf

theorem exists_gapped_of_norm {S : H →L[ℝ] H} (hS : ∀ x y, ⟪S x, y⟫ = ⟪x, S y⟫) (h1 : ∀ x, ‖S x‖ ≤ ‖x‖)
    {π : V →ₗ[ℝ] H} (hπ : DenseRange π) {v : V} {C θ : ℝ} (θ0 : 0 < θ) (θ1 : θ < 1)
    (hZ : ∀ n, 0 < ⟪(S ^ n) (π v), π v⟫) (hC : ∀ k, 1 ≤ C * ‖(S ^ 2 ^ k) (π v)‖)
    (hx : ∀ x, (fun n => ⟪(S ^ n) (π x), π x⟫ / ⟪(S ^ n) (π v), π v⟫ -
      (⟪(S ^ n) (π v), π x⟫ / ⟪(S ^ n) (π v), π v⟫) ^ 2) =O[atTop] (θ ^ ·)) :
    ∃ ψ, Gapped S ψ θ ∧ 0 < ⟪ψ, π v⟫ := by
  obtain ⟨ψ, hψ⟩ := tendsto_even_pow hS h1 (π v)
  --> ψ : H;  hψ : Tendsto (fun n => (S ^ (n * 2)) (π v)) atTop (𝓝 ψ)
  have fix (m : ℕ) : (S ^ (m * 2)) ψ = ψ := tendsto_nhds_unique (((S ^ (m * 2)).continuous.tendsto ψ).comp hψ) <|
    (hψ.comp (tendsto_add_atTop_nat m)).congr fun n => by simp only [Function.comp_apply, add_comm n, add_mul, pow_add]; /-> m n : ℕ  ⊢ (S ^ (m * 2) * S ^ (n * 2)) (π v) = (S ^ (m * 2)) ((S ^ (n * 2)) (π v)) -/ rfl
  have fix' (m : ℕ) (x : H) : ⟪(S ^ m) ψ, (S ^ m) x⟫ = ⟪ψ, x⟫ := by rw [inner_pow_pow' hS, ← mul_two, fix]
  have ψ0 : 0 < ‖ψ‖ := norm_pos_iff.2 fun h => by
    --> h : ψ = 0  ⊢ False
    have := ge_of_tendsto' ((hψ.norm.const_mul C).comp (tendsto_pow_atTop_atTop_of_one_lt one_lt_two)) fun k => hC (k + 1)
    --> this : 1 ≤ C * ‖ψ‖
    norm_num [h] at this
  have ψv : ⟪ψ, π v⟫ = ⟪ψ, ψ⟫ := tendsto_const_nhds_iff.1 <| (tendsto_const_nhds.inner hψ).congr fun n =>
    (inner_pow_pow' hS 0 _ _ _).trans (by rw [zero_add, fix])
  have ψψ : 0 < ⟪ψ, ψ⟫ := real_inner_self_pos.2 (norm_pos_iff.1 ψ0)
  have key (x : V) (h : ⟪ψ, π x⟫ = 0) : ‖S (π x)‖ ≤ θ * ‖π x‖ := by
    have h2 := ((hx x).comp_tendsto (tendsto_id.atTop_mul_const' two_pos)).mul
      ((((hψ.inner (𝕜 := ℝ) (tendsto_const_nhds (x := π v))).pow 2).div_const ⟪ψ, ψ⟫).isBigO_one ℝ)
    --> h2 : (fun x_1 => ((fun n => ⟪(S ^ n) (π x), π x⟫ / ⟪(S ^ n) (π v), π v⟫ - (⟪(S ^ n) (π v), π x⟫ / ⟪(S ^ n) (π v), π v⟫) ^ 2) ∘ fun x => id x * 2) x_1 * (⟪(S ^ (x_1 * 2)) (π v), π v⟫ ^ 2 / ⟪ψ, ψ⟫)) =O[atTop] fun x => ((fun x => θ ^ x) ∘ fun x => id x * 2) x * 1
    refine norm_le_of_growth (π := .id) (t := S.toLinearMap) (n := 1) hS θ0 <| (IsBigO.of_norm_le fun k => ?_).trans <|
      (h2.comp_tendsto (tendsto_pow_atTop_atTop_of_one_lt one_lt_two)).congr_right fun k => (mul_one _).trans (pow_mul ..)
    --> k : ℕ
    --> ⊢ ‖⟪LinearMap.id ((↑S ^ (1 * 2 ^ k * 2)) (π x)), LinearMap.id (π x)⟫‖ ≤ ((fun x_1 => ((fun n => ⟪(S ^ n) (π x), π x⟫ / ⟪(S ^ n) (π v), π v⟫ - (⟪(S ^ n) (π v), π x⟫ / ⟪(S ^ n) (π v), π v⟫) ^ 2) ∘ fun x => id x * 2) x_1 * (⟪(S ^ (x_1 * 2)) (π v), π v⟫ ^ 2 / ⟪ψ, ψ⟫)) ∘ fun n => 2 ^ n) k
    have := real_inner_mul_inner_self_le ((S ^ 2 ^ k) (π v) - (S ^ 2 ^ k) ψ) ((S ^ 2 ^ k) (π x))
    --> this : ⟪(S ^ 2 ^ k) (π v) - (S ^ 2 ^ k) ψ, (S ^ 2 ^ k) (π x)⟫ * ⟪(S ^ 2 ^ k) (π v) - (S ^ 2 ^ k) ψ, (S ^ 2 ^ k) (π x)⟫ ≤ ⟪(S ^ 2 ^ k) (π v) - (S ^ 2 ^ k) ψ, (S ^ 2 ^ k) (π v) - (S ^ 2 ^ k) ψ⟫ * ⟪(S ^ 2 ^ k) (π x), (S ^ 2 ^ k) (π x)⟫
    have h0 := real_inner_self_nonneg (x := (S ^ 2 ^ k) (π x))
    --> h0 : 0 ≤ ⟪(S ^ 2 ^ k) (π x), (S ^ 2 ^ k) (π x)⟫
    rw [real_inner_sub_sub_self, real_inner_comm ((S ^ _) ψ) ((S ^ _) (π v)), inner_sub_left, fix', fix', fix', h, ψv] at this
    --> this : (⟪(S ^ 2 ^ k) (π v), (S ^ 2 ^ k) (π x)⟫ - 0) * (⟪(S ^ 2 ^ k) (π v), (S ^ 2 ^ k) (π x)⟫ - 0) ≤ (⟪(S ^ 2 ^ k) (π v), (S ^ 2 ^ k) (π v)⟫ - 2 * ⟪ψ, ψ⟫ + ⟪ψ, ψ⟫) * …
    simp only [inner_pow_pow' hS, ← mul_two, Function.comp_apply, id, LinearMap.id_apply, one_mul,
      ← ContinuousLinearMap.toLinearMap_pow, ContinuousLinearMap.coe_coe] at this h0 ⊢
    --> this : (⟪(S ^ (2 ^ k * 2)) (π v), π x⟫ - 0) * (⟪(S ^ (2 ^ k * 2)) (π v), π x⟫ - 0) ≤ (⟪(S ^ (2 ^ k * 2)) (π v), π v⟫ - 2 * ⟪ψ, ψ⟫ + ⟪ψ, ψ⟫) * ⟪(S ^ (2 ^ k * 2)) (π x), π x⟫
    --> h0 : 0 ≤ ⟪(S ^ (2 ^ k * 2)) (π x), π x⟫
    --> ⊢ ‖⟪(S ^ (2 ^ k * 2)) (π x), π x⟫‖ ≤ (⟪(S ^ (2 ^ k * 2)) (π x), π x⟫ / ⟪(S ^ (2 ^ k * 2)) (π v), π v⟫ - (⟪(S ^ (2 ^ k * 2)) (π v), π x⟫ / ⟪(S ^ (2 ^ k * 2)) (π v), π v⟫) ^ 2) * (⟪(S ^ (2 ^ k * 2)) (π v), π v⟫ ^ 2 / ⟪ψ, ψ⟫)
    have e {Z : ℝ} (hZ : 0 < Z) (p q : ℝ) : (p / Z - (q / Z) ^ 2) * Z ^ 2 = p * Z - q ^ 2 := by field_simp
    rw [Real.norm_of_nonneg h0, ← mul_div_assoc, le_div_iff₀ ψψ, e (hZ _)]
    --> ⊢ ⟪(S ^ (2 ^ k * 2)) (π x), π x⟫ * ⟪ψ, ψ⟫ ≤ ⟪(S ^ (2 ^ k * 2)) (π x), π x⟫ * ⟪(S ^ (2 ^ k * 2)) (π v), π v⟫ - ⟪(S ^ (2 ^ k * 2)) (π v), π x⟫ ^ 2
    linarith
  have gap (x : H) (h : ⟪ψ, x⟫ = 0) : ‖S x‖ ≤ θ * ‖x‖ := by
    have : ‖S (x - (⟪ψ, x⟫ / ⟪ψ, ψ⟫) • π v)‖ ≤ θ * ‖x - (⟪ψ, x⟫ / ⟪ψ, ψ⟫) • π v‖ := by
      refine hπ.induction_on x (isClosed_le (by fun_prop) (by fun_prop)) fun x => ?_
      --> h : ⟪ψ, x✝⟫ = 0;  x : V
      --> ⊢ ‖S (π x - (⟪ψ, π x⟫ / ⟪ψ, ψ⟫) • π v)‖ ≤ θ * ‖π x - (⟪ψ, π x⟫ / ⟪ψ, ψ⟫) • π v‖
      rw [← π.map_smul, ← π.map_sub]
      --> ⊢ ‖S (π (x - (⟪ψ, π x⟫ / ⟪ψ, ψ⟫) • v))‖ ≤ θ * ‖π (x - (⟪ψ, π x⟫ / ⟪ψ, ψ⟫) • v)‖
      exact key _ (by rw [π.map_sub, π.map_smul, inner_sub_right, inner_smul_right, ψv, div_mul_cancel₀ _ ψψ.ne', sub_self])
    rwa [h, zero_div, zero_smul, sub_zero] at this
  have SS : S (S ψ) = ψ := fix 1
  obtain ⟨s, hs⟩ : ∃ s : ℝ, S ψ = s • ψ := by
    have := (h1 _).trans (gap (S ψ - (⟪ψ, S ψ⟫ / ⟪ψ, ψ⟫) • ψ)
      (by rw [inner_sub_right, inner_smul_right, div_mul_cancel₀ _ ψψ.ne', sub_self]))
    --> this : ‖S (S (S ψ - (⟪ψ, S ψ⟫ / ⟪ψ, ψ⟫) • ψ))‖ ≤ θ * ‖S ψ - (⟪ψ, S ψ⟫ / ⟪ψ, ψ⟫) • ψ‖
    simp only [S.map_sub, S.map_smul, SS] at this
    --> this : ‖S ψ - (⟪ψ, S ψ⟫ / ⟪ψ, ψ⟫) • ψ‖ ≤ θ * ‖S ψ - (⟪ψ, S ψ⟫ / ⟪ψ, ψ⟫) • ψ‖
    exact ⟨_, by_contra fun h => this.not_gt (mul_lt_of_lt_one_left (norm_sub_pos_iff.2 h) θ1)⟩
  have s0 : 0 ≤ ⟪S ψ, π v⟫ := ge_of_tendsto' (((S.continuous.tendsto ψ).comp hψ).inner tendsto_const_nhds) fun n =>
    (hZ (n * 2 + 1)).le.trans_eq (by rw [pow_succ_apply]; /-> n : ℕ  ⊢ ⟪S ((S ^ (n * 2)) (π v)), π v⟫ = ⟪(⇑S ∘ fun n => (S ^ (n * 2)) (π v)) n, π v⟫ -/ rfl)
  rw [hs, real_inner_smul_left, ψv] at s0
  --> s0 : 0 ≤ s * ⟪ψ, ψ⟫
  have s1 : ⟪S ψ, S ψ⟫ = ⟪ψ, ψ⟫ := by rw [hS, SS]
  rw [hs, real_inner_smul_left, inner_smul_right, ← mul_assoc, mul_eq_right₀ ψψ.ne', ← sq,
    pow_eq_one_iff_of_nonneg (nonneg_of_mul_nonneg_left s0 ψψ) two_ne_zero] at s1
  --> s1 : s = 1
  refine ⟨‖ψ‖⁻¹ • ψ, ⟨θ0.le, θ1, hS, norm_smul_inv_norm (norm_pos_iff.1 ψ0), by rw [map_smul, hs, s1, one_smul],
    fun x h => gap x (by simpa [real_inner_smul_left, ψ0.ne'] using h)⟩, ?_⟩
  --> ⊢ 0 < ⟪‖ψ‖⁻¹ • ψ, π v⟫
  rw [real_inner_smul_left, ψv]
  --> ⊢ 0 < ‖ψ‖⁻¹ * ⟪ψ, ψ⟫
  positivity

theorem exists_gapped {π : V →ₗ[ℝ] H} (hπ : DenseRange π) {t : Module.End ℝ V}
    (ht : ∀ x y, ⟪π (t x), π y⟫ = ⟪π x, π (t y)⟫) {v : V} {C θ : ℝ} (θ0 : 0 < θ) (θ1 : θ < 1)
    (hZ : ∀ n, 0 < ⟪π ((t ^ n) v), π v⟫) (hC : 0 < C) (hv : ∀ n, ‖π ((t ^ n) v)‖ ≤ C * ⟪π ((t ^ n) v), π v⟫)
    (hx : ∀ x, minor π t v x x =O[atTop] (θ ^ ·)) :
    ∃ S ψ, ∃ Λ > (0 : ℝ), Gapped S ψ θ ∧ 0 < ⟪ψ, π v⟫ ∧ ∀ n x, π ((t ^ n) x) = Λ ^ n • (S ^ n) (π x) := by
  have h1 {n : ℕ} (hn : 0 < n) (x : V) := norm_pow_le_of_minor ht hZ hC hv
    ((hx x).trans ((tendsto_pow_atTop_nhds_zero_of_lt_one θ0.le θ1).isBigO_one ℝ)) hn
  --> h1 : ∀ {n : ℕ}, 0 < n → ∀ (x : V), ‖π ((t ^ n) x)‖ ≤ C * ‖π ((t ^ n) v)‖ * ‖π x‖
  obtain ⟨T, hT⟩ : ∃ T : H →L[ℝ] H, ∀ x, T (π x) = π (t x) := ⟨_, LinearMap.extendOfNorm_eq (f := π ∘ₗ t) hπ ⟨_, h1 one_pos⟩⟩
  have hn (n : ℕ) (x : V) : π ((t ^ n) x) = (T ^ n) (π x) := by
    induction n with
    --> ⊢ π ((t ^ 0) x) = (T ^ 0) (π x)
    | zero => rfl
    --> ih : π ((t ^ n) x) = (T ^ n) (π x)  ⊢ π ((t ^ (n + 1)) x) = (T ^ (n + 1)) (π x)
    | succ n ih => rw [pow_succ_apply, ← ih, hT, pow_succ']; /-> ⊢ π ((t * t ^ n) x) = π (t ((t ^ n) x)) -/ rfl
  have sy : ∀ x y, ⟪T x, y⟫ = ⟪x, T y⟫ := hπ.induction_on₂ (isClosed_eq (by fun_prop) (by fun_prop)) fun x y => by
    --> x y : V  ⊢ ⟪T (π x), π y⟫ = ⟪π x, T (π y)⟫
    rw [hT, hT, ht]
  have T0 : 0 < ‖T‖ := norm_pos_iff.2 fun h => by simpa [← hT, h] using hZ 1
  have hS (n : ℕ) (x : V) : π ((t ^ n) x) = ‖T‖ ^ n • ((‖T‖⁻¹ • T) ^ n) (π x) := by
    rw [hn, ← smul_apply, ← smul_pow, smul_inv_smul₀ T0.ne']
  obtain ⟨ψ, h, hψ⟩ := exists_gapped_of_norm (S := ‖T‖⁻¹ • T) (v := v) (C := C)
    (fun x y => by simp only [smul_apply, real_inner_smul_left, inner_smul_right, sy])
    (fun x => by rw [smul_apply, norm_smul, norm_inv, norm_norm, inv_mul_le_iff₀ T0]; exact T.le_opNorm x) hπ θ0 θ1
    (fun n => pos_of_mul_pos_right (by rw [← real_inner_smul_left, ← hS]; exact hZ n) (pow_pos T0 n).le)
    (fun k => by
      --> k : ℕ  ⊢ 1 ≤ C * ‖((‖T‖⁻¹ • T) ^ 2 ^ k) (π v)‖
      have : ‖T ^ 2 ^ k‖ ≤ C * ‖π ((t ^ 2 ^ k) v)‖ := ContinuousLinearMap.opNorm_le_bound _ (by positivity) fun x =>
        hπ.induction_on x (isClosed_le (by fun_prop) (by fun_prop)) fun x => hn _ x ▸ h1 (by positivity) x
      rwa [(T.isSelfAdjoint_iff_isSymmetric.2 sy).norm_pow_two_pow, hS, norm_smul, norm_pow, norm_norm, mul_left_comm,
        le_mul_iff_one_le_right (pow_pos T0 _)] at this)
    fun x => (hx x).congr_left fun n => by
      --> x : V;  n : ℕ
      --> ⊢ minor π t v x x n = ⟪((‖T‖⁻¹ • T) ^ n) (π x), π x⟫ / ⟪((‖T‖⁻¹ • T) ^ n) (π v), π v⟫ - (⟪((‖T‖⁻¹ • T) ^ n) (π v), π x⟫ / ⟪((‖T‖⁻¹ • T) ^ n) (π v), π v⟫) ^ 2
      simp only [minor_self ht, hS, real_inner_smul_left, mul_div_mul_left _ _ (pow_pos T0 n).ne']
  --> ψ : H;  h : Gapped (‖T‖⁻¹ • T) ψ θ;  hψ : 0 < ⟪ψ, π v⟫
  exact ⟨_, ψ, _, T0, h, hψ, hS⟩

end QSK.Boson
end

section -- Boson.Path
/-! The open chain with coherent boundary conditions, and its recursion in the length. -/

namespace QSK.Boson

noncomputable section

open Problem Ising Chain Filter Topology Asymptotics
open Real hiding sign

theorem sign_mul_self (s : Bool) : sign s * sign s = 1 := spin_mul_self () fun _ => s

theorem abs_sign (s : Bool) : |sign s| = 1 := abs_spin () fun _ => s

theorem lip_exp {ι : Type*} [Fintype ι] [DecidableEq ι] {L : ι → ℝ} {M : ℝ} (h : ∑ i, |L i| ≤ M) :
    (∀ σ, |exp (linear L σ)| ≤ exp M) ∧ Lip (exp M * |L ·|) fun σ => exp (linear L σ) := by
  have h1 (σ) : linear L σ ≤ M := le_trans (Finset.sum_le_sum fun i _ => (le_abs_self _).trans (by simp [abs_spin])) h
  refine ⟨by simpa using h1, fun σ i => ((convex_Iic M).norm_image_sub_le_of_norm_deriv_le (C := exp M)
    (fun _ _ => differentiableAt_exp) (by simp) (h1 _) (h1 _)).trans ?_⟩
  --> σ : ι → Bool;  i : ι
  --> ⊢ rexp M * ‖linear L (Function.update σ i true) - linear L (Function.update σ i false)‖ ≤ 2 * (fun x => rexp M * |L x|) i
  refine (mul_le_mul_of_nonneg_left (Lip.sum .univ (fun j => (lip_spin j).const_mul (L j)) σ i) (exp_pos M).le).trans ?_
  --> ⊢ rexp M * (2 * (fun i => ∑ k, |L k| * if k = i then 1 else 0) i) ≤ 2 * (fun x => rexp M * |L x|) i
  simp [mul_left_comm]

/-- A spinor and a coherent state. -/
abbrev State (K : ℕ) := (Bool → ℝ) × (Fin K → ℝ)

namespace Modes

variable {K n : ℕ} (B : Modes K) (a h : ℝ) (s : Bool) (z z' : Fin K → ℝ) (p q : State K)

def form (n : ℕ) : ℝ := ∑ k, z k * z' k * B.ρ a k ^ n

/-- `exp (a Z (h + g · (b + b†)) / 2)` maps the coherent state `z` to `half` times the coherent state `shift`. -/
def shift : Fin K → ℝ := z + (a / 2 * sign s) • B.g

def half : ℝ := exp (a / 2 * sign s * (h + z ⬝ᵥ B.g) + a ^ 2 / 8 * B.g ⬝ᵥ B.g)

def next : State K := (hop a s, B.ρ a * B.shift a s z)

def coef : ℝ := p.1 s * (B.half a h s p.2 * B.half a h s (B.shift a s p.2))

def edge (e : Equiv.Perm (Fin (n + 1))) (σ : Fin (n + 1) → Bool) : ℝ :=
  p.1 (σ (e.symm 0)) * exp (linear (fun i => a * B.form a p.2 B.g (e i)) σ)

def pathSum (n : ℕ) (L : List ℕ) : ℝ :=
  ∑ σ, openWeight a (B.ker a) h n σ * (B.edge a p (.refl _) σ * B.edge a q Fin.revPerm σ * obs L σ * exp (B.form a p.2 q.2 n))

theorem form_zero : B.form a z z' 0 = z ⬝ᵥ z' := by simp [form, dotProduct]

theorem form_comm : B.form a z z' = B.form a z' z := by unfold form; /-> ⊢ (fun n => ∑ k, z k * z' k * B.ρ a k ^ n) = fun n => ∑ k, z' k * z k * B.ρ a k ^ n -/ simp only [mul_comm]

theorem ker_eq : B.ker a = B.form a B.g B.g := by unfold ker form; /-> ⊢ (fun n => ∑ k, B.g k ^ 2 * B.ρ a k ^ n) = fun n => ∑ k, B.g k * B.g k * B.ρ a k ^ n -/ simp only [sq]

theorem form_next : B.form a (B.ρ a * B.shift a s (B.shift a s z)) z' n =
    B.form a z z' (n + 1) + a * sign s * B.form a z' B.g (n + 1) := by
  simp only [form, shift, Finset.mul_sum, ← Finset.sum_add_distrib]
  --> ⊢ ∑ k, (B.ρ a * (z + (a / 2 * sign s) • B.g + (a / 2 * sign s) • B.g)) k * z' k * B.ρ a k ^ n = ∑ x, (z x * z' x * B.ρ a x ^ (n + 1) + a * sign s * (z' x * B.g x * B.ρ a x ^ (n + 1)))
  exact Fintype.sum_congr _ _ fun k => by dsimp; /-> k : Fin K  ⊢ B.ρ a k * (z k + a / 2 * sign s * B.g k + a / 2 * sign s * B.g k) * z' k * B.ρ a k ^ n = z k * z' k * B.ρ a k ^ (n + 1) + a * sign s * (z' k * B.g k * B.ρ a k ^ (n + 1)) -/ ring

theorem half_symm : B.half a h s z * exp (B.shift a s z ⬝ᵥ z') = B.half a h s z' * exp (z ⬝ᵥ B.shift a s z') := by
  simp only [half, shift, ← exp_add, dotProduct_comm _ z', dotProduct_add, dotProduct_smul, smul_eq_mul]
  --> ⊢ rexp (a / 2 * sign s * (h + z ⬝ᵥ B.g) + a ^ 2 / 8 * B.g ⬝ᵥ B.g + (z' ⬝ᵥ z + a / 2 * sign s * z' ⬝ᵥ B.g)) = rexp (a / 2 * sign s * (h + z' ⬝ᵥ B.g) + a ^ 2 / 8 * B.g ⬝ᵥ B.g + (z' ⬝ᵥ z + a / 2 * sign s * z ⬝ᵥ B.g))
  ring_nf

theorem coef_eq : B.coef a h s p = p.1 s * exp (a * sign s * (h + p.2 ⬝ᵥ B.g) + a ^ 2 / 2 * B.g ⬝ᵥ B.g) := by
  simp only [coef, half, shift, ← exp_add, add_dotProduct, smul_dotProduct, smul_eq_mul]
  --> ⊢ p.1 s * rexp (a / 2 * sign s * (h + p.2 ⬝ᵥ B.g) + a ^ 2 / 8 * B.g ⬝ᵥ B.g + (a / 2 * sign s * (h + (p.2 ⬝ᵥ B.g + a / 2 * sign s * B.g ⬝ᵥ B.g)) + a ^ 2 / 8 * B.g ⬝ᵥ B.g)) = …
  congr 2
  --> ⊢ … + … = a * sign s * (h + p.2 ⬝ᵥ B.g) + a ^ 2 / 2 * B.g ⬝ᵥ B.g
  linear_combination a ^ 2 / 4 * B.g ⬝ᵥ B.g * sign_mul_self s

theorem pathSum_zero : B.pathSum a h p q 0 [] = ∑ s, p.1 s * B.coef a h s q * exp (p.2 ⬝ᵥ B.shift a s (B.shift a s q.2)) := by
  refine Fintype.sum_equiv (.funUnique (Fin 1) _) _ _ fun σ => ?_
  --> σ : Fin 1 → Bool
  --> ⊢ openWeight a (B.ker a) h 0 σ * (B.edge a p (Equiv.refl (Fin (0 + 1))) σ * B.edge a q Fin.revPerm σ * obs [] σ * rexp (B.form a p.2 q.2 0)) = p.1 ((Equiv.funUnique (Fin 1) Bool) σ) * B.coef a h ((Equiv.funUnique (Fin 1) Bool) σ) q * rexp (p.2 ⬝ᵥ B.shift a ((Equiv.funUnique (Fin 1) Bool) σ) (B.shift a ((Equiv.funUnique (Fin 1) Bool) σ) q.2))
  have e {x y a b c d e f : ℝ} (h : a + b + c + d = e + f) :
      exp a * (x * exp b * (y * exp c) * 1 * exp d) = x * (y * exp e) * exp f := by
    linear_combination (norm := (simp only [exp_add]; ring)) x * y * congrArg exp h
  rw [openWeight, Fin.prod_univ_zero, one_mul, coef_eq]
  --> ⊢ rexp (a ^ 2 / 2 * ∑ i, ∑ j, B.ker a ((↑i).dist ↑j) * sign (σ i) * sign (σ j) + a * h * ∑ i, sign (σ i)) * … = … * (q.1 ((Equiv.funUnique (Fin 1) Bool) σ) * rexp (a * sign ((Equiv.funUnique (Fin 1) Bool) σ) * (h + q.2 ⬝ᵥ B.g) + a ^ 2 / 2 * B.g ⬝ᵥ B.g)) * …
  refine e ?_
  --> ⊢ … + a * h * ∑ i, sign (σ i) + linear (fun i => a * B.form a p.2 B.g ↑((Equiv.refl (Fin (0 + 1))) i)) σ + linear (fun i => a * B.form a q.2 B.g ↑(Fin.revPerm i)) σ + B.form a p.2 q.2 0 = … + a ^ 2 / 2 * B.g ⬝ᵥ B.g + p.2 ⬝ᵥ …
  simp [linear, spin, form_zero, ker_eq, shift]
  --> ⊢ a ^ 2 / 2 * (B.g ⬝ᵥ B.g * sign (σ 0) * sign (σ 0)) + a * h * sign (σ 0) + a * p.2 ⬝ᵥ B.g * sign (σ 0) + a * q.2 ⬝ᵥ B.g * sign (σ 0) + p.2 ⬝ᵥ q.2 = a * sign (σ 0) * (h + q.2 ⬝ᵥ B.g) + a ^ 2 / 2 * B.g ⬝ᵥ B.g + (p.2 ⬝ᵥ q.2 + a / 2 * sign (σ 0) * p.2 ⬝ᵥ B.g + a / 2 * sign (σ 0) * p.2 ⬝ᵥ B.g)
  linear_combination a ^ 2 / 2 * B.g ⬝ᵥ B.g * sign_mul_self (σ 0)

theorem pathSum_cons (L : List ℕ) : B.pathSum a h p q n (0 :: L) = B.pathSum a h (sign * p.1, p.2) q n L :=
  Fintype.sum_congr _ _ fun σ => congrArg _ <| by
    --> ⊢ B.edge a p (Equiv.refl (Fin (n + 1))) σ * B.edge a q Fin.revPerm σ * obs (0 :: L) σ * rexp (B.form a p.2 q.2 n) = B.edge a (sign * p.1, p.2) (Equiv.refl (Fin (n + 1))) σ * B.edge a q Fin.revPerm σ * obs L σ * rexp (B.form a (sign * p.1, p.2).2 q.2 n)
    rw [show obs (0 :: L) σ = sign (σ 0) * obs L σ by simp [obs]]
    --> ⊢ … * (sign (σ 0) * obs L σ) * rexp (B.form a p.2 q.2 n) = …
    dsimp [edge]
    ring

theorem pathSum_succ (L : List ℕ) : B.pathSum a h p q (n + 1) (L.map (· + 1)) =
    ∑ s, B.coef a h s p * B.pathSum a h (B.next a s (B.shift a s p.2)) q n L := by
  rw [pathSum, ← (Fin.consEquiv _).sum_comp, Fintype.sum_prod_type]
  --> ⊢ ∑ x, ∑ y, openWeight a (B.ker a) h (n + 1) ((Fin.consEquiv fun i => Bool) (x, y)) * (B.edge a p (Equiv.refl (Fin (n + 1 + 1))) ((Fin.consEquiv fun i => Bool) (x, y)) * B.edge a q Fin.revPerm ((Fin.consEquiv fun i => Bool) (x, y)) * obs (List.map (fun x => x + 1) L) ((Fin.consEquiv fun i => Bool) (x, y)) * rexp (B.form a p.2 q.2 (n + 1))) = …
  refine Fintype.sum_congr _ _ fun s => .trans (Fintype.sum_congr _ _ fun σ => ?_) (Finset.mul_sum ..).symm
  --> s : Bool;  σ : Fin (n + 1) → Bool  ⊢ (long)
  have e {x y t w o a b c d a' b' c' d' e : ℝ} (h : a + b + c + d = e + a' + b' + c' + d') :
      t * w * exp a * (x * exp b * (y * exp c) * o * exp d) =
        x * exp e * (w * exp a' * (t * exp b' * (y * exp c') * o * exp d')) := by
    linear_combination (norm := (simp only [exp_add]; ring)) t * w * o * x * y * congrArg exp h
  dsimp only [Fin.consEquiv, Equiv.coe_fn_mk]
  rw [openWeight, Fin.prod_univ_succ, coef_eq, show obs (L.map (· + 1)) (Fin.cons s σ) = obs L σ by
    simp only [obs, List.ofFn_cons, List.map_map]; /-> ⊢ (List.map ((fun l => sign ((s :: List.ofFn σ).getD l true)) ∘ fun x => x + 1) L).prod = (List.map (fun l => sign ((List.ofFn σ).getD l true)) L).prod -/ rfl]
  refine e ?_
  simp only [linear, spin, Fin.sum_univ_succ (n := n + 1), Fin.cons_zero, Fin.cons_succ, Fin.val_zero, Fin.val_succ,
    Nat.dist_zero_left, Nat.dist_zero_right, Nat.dist_add_add_right, Equiv.refl_apply, Fin.revPerm_apply, Fin.rev_zero,
    Fin.val_last, Fin.rev_succ, Fin.val_castSucc, next, form_next, form_zero, ker_eq, mul_add, add_mul, Finset.sum_add_distrib,
    mul_assoc, mul_left_comm (B.form ..) (sign s), mul_comm (sign (σ _)) (sign s), ← Finset.mul_sum, sign_mul_self]
  ring

namespace Small

variable {B a} (ha : B.Small a)
include ha

theorem form_le : ∃ C ≥ 0, ∀ n, |B.form a z z' n| ≤ C * B.θ a ^ n := by
  refine ⟨∑ k, |z k * z' k|, by positivity, fun n => ?_⟩
  --> n : ℕ  ⊢ |B.form a z z' n| ≤ (∑ k, |z k * z' k|) * B.θ a ^ n
  rw [Finset.sum_mul]
  --> ⊢ |B.form a z z' n| ≤ ∑ i, |z i * z' i| * B.θ a ^ n
  refine norm_sum_le_of_le (E := ℝ) _ fun k _ => ?_
  --> k : Fin K;  x✝ : k ∈ Finset.univ  ⊢ ‖z k * z' k * B.ρ a k ^ n‖ ≤ |z k * z' k| * B.θ a ^ n
  have := ha.ρ_pos k
  --> this : 0 < B.ρ a k
  grw [← ha.ρ_le k, norm_eq_abs, abs_mul, abs_of_pos (pow_pos this n)]

theorem edge_le : ∃ A, ∃ A' ≥ 0, ∀ n (e : Equiv.Perm (Fin (n + 1))),
    (∀ σ, ‖B.edge a p e σ‖ ≤ A) ∧ Lip (fun i => A' * B.θ a ^ (e i).val) (B.edge a p e) := by
  obtain ⟨C, C0, hC⟩ := ha.form_le p.2 B.g
  --> C : ℝ;  C0 : C ≥ 0;  hC : ∀ (n : ℕ), |B.form a p.2 B.g n| ≤ C * B.θ a ^ n
  have θ0 := ha.θ_pos
  --> θ0 : 0 < B.θ a
  have h1 (n) : |a * B.form a p.2 B.g n| ≤ C * B.θ a ^ n := by grw [abs_mul, abs_of_pos ha.pos, ← hC]; /-> ⊢ a * |B.form a p.2 B.g n| ≤ |B.form a p.2 B.g n| -/ exact mul_le_of_le_one_left (abs_nonneg _) ha.lt_one.le
  let M := ∑' n, C * B.θ a ^ n
  refine ⟨‖p.1‖ * exp M, ‖p.1‖ * exp M * (1 + C), by positivity, fun n e => ?_⟩
  --> n : ℕ;  e : Equiv.Perm (Fin (n + 1))
  --> ⊢ (∀ (σ : Fin (n + 1) → Bool), ‖B.edge a p e σ‖ ≤ ‖p.1‖ * rexp M) ∧ Lip (fun i => ‖p.1‖ * rexp M * (1 + C) * B.θ a ^ ↑(e i)) (B.edge a p e)
  obtain ⟨h2, h3⟩ := lip_exp (L := fun i => a * B.form a p.2 B.g (e i)) (M := M) <| by
    --> ⊢ ∑ i, |a * B.form a p.2 B.g ↑(e i)| ≤ M
    refine (Finset.sum_le_sum fun i _ => h1 _).trans ((Equiv.sum_comp e fun i => C * B.θ a ^ i.val).trans_le ?_)
    --> ⊢ ∑ i, C * B.θ a ^ ↑i ≤ M
    rw [← Finset.sum_range (C * B.θ a ^ ·)]
    --> ⊢ ∑ i ∈ Finset.range (n + 1), C * B.θ a ^ i ≤ M
    exact ((summable_geometric_of_lt_one θ0.le ha.decays.θ1).mul_left C).sum_le_tsum _ fun _ _ => by positivity
  --> h2 : ∀ (σ : Fin (n + 1) → Bool), |rexp (linear (fun i => a * B.form a p.2 B.g ↑(e i)) σ)| ≤ rexp M
  --> h3 : Lip (fun x => rexp M * |a * B.form a p.2 B.g ↑(e x)|) fun σ => rexp (linear (fun i => a * B.form a p.2 B.g ↑(e i)) σ)
  have h4 (s) : |p.1 s| ≤ ‖p.1‖ := norm_le_pi_norm p.1 s
  have h5 : Lip (fun i => ‖p.1‖ * B.θ a ^ (e i).val) fun σ => p.1 (σ (e.symm 0)) := fun σ i => by
    --> σ : Fin (n + 1) → Bool;  i : Fin (n + 1)
    --> ⊢ |(fun σ => p.1 (σ ((Equiv.symm e) 0))) (Function.update σ i true) - (fun σ => p.1 (σ ((Equiv.symm e) 0))) (Function.update σ i false)| ≤ 2 * (fun i => ‖p.1‖ * B.θ a ^ ↑(e i)) i
    dsimp only
    --> ⊢ |p.1 (Function.update σ i true ((Equiv.symm e) 0)) - p.1 (Function.update σ i false ((Equiv.symm e) 0))| ≤ 2 * (‖p.1‖ * B.θ a ^ ↑(e i))
    rcases eq_or_ne (e.symm 0) i with rfl | hi
    --> ⊢ |p.1 (Function.update σ ((Equiv.symm e) 0) true ((Equiv.symm e) 0)) - p.1 (Function.update σ ((Equiv.symm e) 0) false ((Equiv.symm e) 0))| ≤ 2 * (‖p.1‖ * B.θ a ^ ↑(e ((Equiv.symm e) 0)))
    · grw [abs_sub, h4, h4]; /-> ⊢ ‖p.1‖ + ‖p.1‖ ≤ 2 * (‖p.1‖ * B.θ a ^ ↑(e ((Equiv.symm e) 0))) -/ simp [two_mul]
    --> hi : (Equiv.symm e) 0 ≠ i
    · rw [Function.update_of_ne hi, Function.update_of_ne hi, sub_self, abs_zero]; /-> ⊢ 0 ≤ 2 * (‖p.1‖ * B.θ a ^ ↑(e i)) -/ positivity
  exact ⟨fun σ => by grw [norm_eq_abs, edge, abs_mul, h4, h2], (h5.mul h3 (fun _ => h4 _) h2).mono fun i => by grw [h1]; /-> i : Fin (n + 1)  ⊢ rexp M * (‖p.1‖ * B.θ a ^ ↑(e i)) + ‖p.1‖ * (rexp M * (C * B.θ a ^ ↑(e i))) ≤ … -/ linarith⟩

theorem minor_le : (fun n => let Z (p q) := B.pathSum a h p q n [] / B.pathSum a h (1, 0) (1, 0) n []
    Z p q - Z p (1, 0) * Z (1, 0) q) =O[atTop] ((1 - a * B.κ) ^ ·) := by
  obtain ⟨A, A', A0, hA⟩ := ha.edge_le p
  --> A A' : ℝ;  A0 : A' ≥ 0
  --> hA : ∀ (n : ℕ) (e : Equiv.Perm (Fin (n + 1))), (∀ (σ : Fin (n + 1) → Bool), ‖B.edge a p e σ‖ ≤ A) ∧ Lip (fun i => A' * B.θ a ^ ↑(e i)) (B.edge a p e)
  obtain ⟨D, D', D0, hD⟩ := ha.edge_le q
  --> D D' : ℝ;  D0 : D' ≥ 0
  --> hD : ∀ (n : ℕ) (e : Equiv.Perm (Fin (n + 1))), (∀ (σ : Fin (n + 1) → Bool), ‖B.edge a q e σ‖ ≤ D) ∧ Lip (fun i => D' * B.θ a ^ ↑(e i)) (B.edge a q e)
  obtain ⟨C, C0, hC⟩ := ha.form_le p.2 q.2
  --> C : ℝ;  C0 : C ≥ 0;  hC : ∀ (n : ℕ), |B.form a p.2 q.2 n| ≤ C * B.θ a ^ n
  have θ0 := ha.θ_pos
  --> θ0 : 0 < B.θ a
  have θ1 := θ0.trans ha.θ_lt
  --> θ1 : 0 < 1 - a * B.κ
  have h1 : B.form a p.2 q.2 =O[atTop] ((1 - a * B.κ) ^ ·) := isBigO_of_le' (c := C) _ fun n => by
    --> n : ℕ  ⊢ ‖B.form a p.2 q.2 n‖ ≤ C * ‖(1 - a * B.κ) ^ n‖
    grw [norm_eq_abs, hC, ← le_norm_self, ha.θ_lt]
  have h2 := ((hasDerivAt_exp 0).isBigO_sub.comp_tendsto (h1.trans_tendsto (tendsto_pow_atTop_nhds_zero_of_lt_one θ1.le
    (sub_lt_self _ ha.mul_κ.1)))).trans (h1.congr_left fun _ => (sub_zero _).symm)
  --> h2 : ((fun x => rexp x - rexp 0) ∘ B.form a p.2 q.2) =O[atTop] fun x => (1 - a * B.κ) ^ x
  have h3 := (isBoundedUnder_of (f := atTop) ⟨_, fun n => (norm_eq_abs _).trans_le <| (isFerro_open ha.bath h n).weight.abs_avg_le fun σ =>
    (norm_eq_abs _).ge.trans (norm_mul_le_of_le ((hA n (.refl _)).1 σ) ((hD n Fin.revPerm).1 σ))⟩).isBigO_one ℝ
  --> h3 : (fun n => avg (openWeight a (B.ker a) h n) fun σ => B.edge a p (Equiv.refl (Fin (n + 1))) σ * B.edge a q Fin.revPerm σ) =O[atTop] fun _x => 1
  have h4 := isBigO_of_le' atTop fun n => (norm_eq_abs _).trans_le <| (ha.decays.cov_ends (h := h) (mul_nonneg A0 D0) (hA n (.refl _)).2
    (hD n Fin.revPerm).2).trans_eq (congrArg _ (norm_of_nonneg (by positivity)).symm)
  --> h4 : (fun n => cov (openWeight a (B.ker a) h n) (B.edge a p (Equiv.refl (Fin (n + 1)))) (B.edge a q Fin.revPerm)) =O[atTop] fun n => (↑n + 1) ^ 2 * B.θ a ^ n
  have h5 := ((tendsto_sq_mul_pow (div_pos θ0 θ1) ((div_lt_one θ1).2 ha.θ_lt)).isBigO_one ℝ).mul
    (isBigO_refl ((1 - a * B.κ) ^ ·) _)
  --> h5 : (fun x => (↑x + 1) ^ 2 * (B.θ a / (1 - a * B.κ)) ^ x * (1 - a * B.κ) ^ x) =O[atTop] fun x => 1 * (1 - a * B.κ) ^ x
  have h6 := h3.mul h2
  --> h6 : (fun x => (avg (openWeight a (B.ker a) h x) fun σ => B.edge a p (Equiv.refl (Fin (x + 1))) σ * B.edge a q Fin.revPerm σ) * ((fun x => rexp x - rexp 0) ∘ B.form a p.2 q.2) x) =O[atTop] fun x => 1 * (1 - a * B.κ) ^ x
  simp only [mul_assoc, ← mul_pow, div_mul_cancel₀ _ θ1.ne', one_mul] at h5 h6
  --> h5 : (fun x => (↑x + 1) ^ 2 * B.θ a ^ x) =O[atTop] fun x => (1 - a * B.κ) ^ x
  --> h6 : … =O[atTop] fun x => (1 - a * B.κ) ^ x
  refine ((h4.trans h5).add h6).congr_left fun n => ?_
  --> n : ℕ
  --> ⊢ cov (openWeight a (B.ker a) h n) (B.edge a p (Equiv.refl (Fin (n + 1)))) (B.edge a q Fin.revPerm) + (avg (openWeight a (B.ker a) h n) fun σ => B.edge a p (Equiv.refl (Fin (n + 1))) σ * B.edge a q Fin.revPerm σ) * ((fun x => rexp x - rexp 0) ∘ B.form a p.2 q.2) n = …
  have e (e) (σ : Fin (n + 1) → Bool) : B.edge a (1, 0) e σ = 1 := by simp [edge, linear, form]
  simp [pathSum, e, obs, form, cov_eq, avg, ← mul_assoc, ← Finset.sum_mul]
  ring

end Small

end Modes

end

end QSK.Boson
end

section -- Boson.Transfer
/-! The transfer operator, its ground state, and the limits of the observables on a long circle. -/

namespace QSK.Boson

noncomputable section

open Problem Ising Chain Filter Topology Asymptotics RealInnerProductSpace
open Real hiding sign

variable {K : ℕ} {E : Type*} [NormedAddCommGroup E] [InnerProductSpace ℝ E]

/-- A function of `Z`. -/
def diag (f : Bool → ℝ) : Spinor E →L[ℝ] Spinor E :=
  (PiLp.continuousLinearEquiv 2 ℝ _).symm.toContinuousLinearMap ∘L .pi fun σ => f σ • PiLp.proj 2 (fun _ => E) σ

def put (s : Bool) : E →L[ℝ] Spinor E :=
  (PiLp.continuousLinearEquiv 2 ℝ _).symm.toContinuousLinearMap ∘L .single ℝ (fun _ => E) s

theorem diag_apply (f : Bool → ℝ) (x : Spinor E) (σ : Bool) : diag f x σ = f σ • x σ := rfl

theorem put_apply (s σ : Bool) (x : E) : put s x σ = if σ = s then x else 0 := Pi.single_apply ..

theorem sum_put (x : Spinor E) : ∑ s, put s (x s) = x := PiLp.ext fun σ => by cases σ <;> simp [put_apply]

theorem inner_put (s : Bool) (x : E) (y : Spinor E) : ⟪put s x, y⟫ = ⟪x, y s⟫ := by
  cases s <;> simp [PiLp.inner_apply, put_apply]

theorem diag_symm (f : Bool → ℝ) (x y : Spinor E) : ⟪diag f x, y⟫ = ⟪x, diag f y⟫ := by
  simp only [PiLp.inner_apply, diag_apply, real_inner_smul_left, real_inner_smul_right]

theorem dev_eq (m : ℝ) (x : Spinor E) : dev m x = diag sign x - m • x := PiLp.ext fun _ => sub_smul ..

/-- A realisation of the coherent states. -/
structure Coherent (c : (Fin K → ℝ) → E) : Prop where
  inner : ∀ z z', ⟪c z, c z'⟫ = exp (z ⬝ᵥ z')
  total : ∀ x, (∀ z, ⟪c z, x⟫ = 0) → x = 0

theorem Coherent.eq_zero {c : (Fin K → ℝ) → E} (hc : Coherent c) {x : Spinor E} (h : ∀ s z, ⟪put s (c z), x⟫ = 0) : x = 0 :=
  PiLp.ext fun s => hc.total _ fun z => inner_put s _ x ▸ h s z

theorem Coherent.dense [CompleteSpace E] {c : (Fin K → ℝ) → E} (hc : Coherent c) (W : Submodule ℝ (Spinor E))
    (h : ∀ s z, put s (c z) ∈ W) : Dense (W : Set (Spinor E)) :=
  W.dense_iff_topologicalClosure_eq_top.2 <| W.topologicalClosure_eq_top_iff.2 <|
    Wᗮ.eq_bot_iff.2 fun _ hx => hc.eq_zero fun s z => hx _ (h s z)

theorem minor_sum {V ι : Type*} [AddCommGroup V] [Module ℝ V] (P : V →ₗ[ℝ] E) (t : Module.End ℝ V) (v : V) (s : Finset ι)
    (f : ι → ℝ) (x : ι → V) : minor P t v (∑ i ∈ s, f i • x i) (∑ i ∈ s, f i • x i) =
      fun n => ∑ j ∈ s, ∑ i ∈ s, f i * f j * minor P t v (x i) (x j) n := by
  ext n
  --> n : ℕ  ⊢ minor P t v (∑ i ∈ s, f i • x i) (∑ i ∈ s, f i • x i) n = …
  simp only [minor, map_sum, map_smul, inner_sum, sum_inner, real_inner_smul_left, real_inner_smul_right, Finset.sum_div,
    Finset.mul_sum, Finset.sum_mul, ← Finset.sum_sub_distrib]
  --> ⊢ ∑ x_1 ∈ s, ∑ x_2 ∈ s, (f x_1 * (f x_2 * ⟪P ((t ^ n) (x x_2)), P (x x_1)⟫) / ⟪P ((t ^ n) v), P v⟫ - f x_2 * ⟪P ((t ^ n) (x x_2)), P v⟫ / ⟪P ((t ^ n) v), P v⟫ * (f x_1 * ⟪P ((t ^ n) v), P (x x_1)⟫ / ⟪P ((t ^ n) v), P v⟫)) = ∑ j ∈ s, ∑ i ∈ s, f i * f j * (⟪P ((t ^ n) (x i)), P (x j)⟫ / ⟪P ((t ^ n) v), P v⟫ - ⟪P ((t ^ n) (x i)), P v⟫ / ⟪P ((t ^ n) v), P v⟫ * (⟪P ((t ^ n) v), P (x j)⟫ / ⟪P ((t ^ n) v), P v⟫))
  congr! 2
  --> x✝¹ : ι;  a✝¹ : x✝¹ ∈ s;  x✝ : ι;  a✝ : x✝ ∈ s
  --> ⊢ f x✝¹ * (f x✝ * ⟪P ((t ^ n) (x x✝)), P (x x✝¹)⟫) / ⟪P ((t ^ n) v), P v⟫ - f x✝ * ⟪P ((t ^ n) (x x✝)), P v⟫ / ⟪P ((t ^ n) v), P v⟫ * (f x✝¹ * ⟪P ((t ^ n) v), P (x x✝¹)⟫ / ⟪P ((t ^ n) v), P v⟫) = f x✝ * f x✝¹ * (⟪P ((t ^ n) (x x✝)), P (x x✝¹)⟫ / ⟪P ((t ^ n) v), P v⟫ - ⟪P ((t ^ n) (x x✝)), P v⟫ / ⟪P ((t ^ n) v), P v⟫ * (⟪P ((t ^ n) v), P (x x✝¹)⟫ / ⟪P ((t ^ n) v), P v⟫))
  ring

theorem Gapped.tendsto_ratio {S : E →L[ℝ] E} {ψ v : E} {θ : ℝ} (hS : Gapped S ψ θ) (hv : 0 < ⟪ψ, v⟫) (O : E →L[ℝ] E) (j : ℕ) :
    Tendsto (fun n => ⟪(S ^ (n / 2)) v, O ((S ^ (n - n / 2 - j)) v)⟫ / ⟪v, (S ^ n) v⟫) atTop (𝓝 ⟪ψ, O ψ⟫) := by
  have h := hS.tendsto_pow v
  --> h : Tendsto (fun n => (S ^ n) v) atTop (𝓝 (⟪ψ, v⟫ • ψ))
  have h1 : Tendsto (fun n => n - n / 2 - j) atTop atTop := tendsto_atTop_atTop.2 fun b => ⟨2 * (b + j), by omega⟩
  have := ((h.comp (Nat.tendsto_div_const_atTop two_ne_zero)).inner ((O.continuous.tendsto _).comp (h.comp h1))).div
    ((tendsto_const_nhds (x := v)).inner (𝕜 := ℝ) h)
  --> this : ⟪v, ⟪ψ, v⟫ • ψ⟫ ≠ 0 → Tendsto ((fun t => ⟪((fun n => (S ^ n) v) ∘ fun x => x / 2) t, (⇑O ∘ (fun n => (S ^ n) v) ∘ fun n => n - n / 2 - j) t⟫) / fun t => ⟪v, (S ^ t) v⟫) atTop (𝓝 (⟪⟪ψ, v⟫ • ψ, O (⟪ψ, v⟫ • ψ)⟫ / ⟪v, ⟪ψ, v⟫ • ψ⟫))
  simp only [map_smul, real_inner_smul_left, real_inner_smul_right, real_inner_comm ψ v, ← mul_assoc,
    mul_div_cancel_left₀ _ (mul_pos hv hv).ne'] at this
  --> this : ⟪ψ, v⟫ * ⟪ψ, v⟫ ≠ 0 → Tendsto … atTop (𝓝 ⟪ψ, O ψ⟫)
  exact this (mul_pos hv hv).ne'

namespace Modes

variable (B : Modes K) (c : (Fin K → ℝ) → E) (a h : ℝ)

/-- A state after half a step of the coupling. -/
def dress (p : State K) : Spinor E := .toLp 2 fun σ => (p.1 σ * B.half a h σ p.2) • c (B.shift a σ p.2)

/-- The transfer operator on coherent states. -/
def transfer (s : Bool) (z : Fin K → ℝ) : Spinor E := B.half a h s z • B.dress c a h (B.next a s z)

def embed : (State K →₀ ℝ) →ₗ[ℝ] Spinor E := Finsupp.linearCombination ℝ (B.dress c a h)

def step : Module.End ℝ (State K →₀ ℝ) :=
  Finsupp.linearCombination ℝ fun p => ∑ s, B.coef a h s p • .single (B.next a s (B.shift a s p.2)) 1

theorem embed_single (p : State K) : B.embed c a h (.single p 1) = B.dress c a h p := by simp [embed]

theorem embed_step (p : State K) (n : ℕ) : B.embed c a h ((B.step a h ^ (n + 1)) (.single p 1)) =
    ∑ s, B.coef a h s p • B.embed c a h ((B.step a h ^ n) (.single (B.next a s (B.shift a s p.2)) 1)) := by
  rw [pow_succ, Module.End.mul_apply, show B.step a h (.single p 1) = _ from Finsupp.linearCombination_single ..]
  --> ⊢ (B.embed c a h) ((B.step a h ^ n) (1 • ∑ s, B.coef a h s p • …)) = ∑ s, B.coef a h s p • (B.embed c a h) ((B.step a h ^ n) fun₀ | B.next a s (B.shift a s p.2) => 1)
  simp only [one_smul, map_sum, map_smul]

theorem exists_put (s : Bool) (z : Fin K → ℝ) : ∃ p, B.dress c a h p = put s (c z) ∧
    ∑ σ, B.coef a h σ p • B.dress c a h (B.next a σ (B.shift a σ p.2)) = B.transfer c a h s z := by
  obtain ⟨z, rfl⟩ : ∃ z', B.shift a s z' = z := ⟨_, sub_add_cancel ..⟩
  --> ⊢ ∃ p, B.dress c a h p = (put s) (c (B.shift a s z)) ∧ … = B.transfer c a h s (B.shift a s z)
  have : B.half a h s z ≠ 0 := exp_ne_zero _
  refine ⟨(Pi.single s (B.half a h s z)⁻¹, z), PiLp.ext fun σ => ?_, ?_⟩
  --> σ : Bool
  --> ⊢ (B.dress c a h (Pi.single s (B.half a h s z)⁻¹, z)).ofLp σ = ((put s) (c (B.shift a s z))).ofLp σ
  · by_cases e : σ = s <;> simp [dress, put_apply, e, this]
  --> ⊢ ∑ σ, B.coef a h σ (Pi.single s (B.half a h s z)⁻¹, z) • B.dress c a h (B.next a σ (B.shift a σ (Pi.single s (B.half a h s z)⁻¹, z).2)) = B.transfer c a h s (B.shift a s z)
  · cases s <;> simp [coef, transfer, this]

/-- A closed convex cone that contains the coherent states in the box `|z| ≤ |δ|`. -/
def Cone (x : Spinor E) : Prop := ∀ σ z, ‖x σ‖ * ‖c z‖ ≤ exp (∑ k, (|B.δ k| + |z k|) ^ 2 / 2) * ⟪x σ, c z⟫

/-- `⟪Z⟫`. -/
def meanZ (ψ : Spinor E) : ℝ := ⟪ψ, diag sign ψ⟫

/-- `S` is the normalised transfer operator and `ψ` is its ground state. -/
structure Ground (S : Spinor E →L[ℝ] Spinor E) (ψ : Spinor E) : Prop extends Gapped S ψ (1 - a * B.κ) where
  step : ∀ s z, exp (a * linePressure a (B.ker a) h) • S (put s (c z)) = B.transfer c a h s z
  cone : B.Cone c ψ
  pressure : Tendsto (fun N => pressure a (wrap (N + 1) (B.ker a)) h) atTop (𝓝 (linePressure a (B.ker a) h))
  mag : Tendsto (fun N => mag a (wrap (N + 1) (B.ker a)) h) atTop (𝓝 (meanZ ψ))
  corr : ∀ j : ℕ, Tendsto (fun N => corr a (wrap (N + 1) (B.ker a)) h j) atTop
    (𝓝 ⟪dev (meanZ ψ) ψ, (S ^ j) (dev (meanZ ψ) ψ)⟫)

variable {B c a h} {x y : Spinor E}

theorem Cone.add (hx : B.Cone c x) (hy : B.Cone c y) : B.Cone c (x + y) := fun σ z => by
  --> ⊢ ‖(x + y).ofLp σ‖ * ‖c z‖ ≤ rexp (∑ k, (|B.δ k| + |z k|) ^ 2 / 2) * ⟪(x + y).ofLp σ, c z⟫
  grw [PiLp.add_apply, norm_add_le, add_mul, hx σ z, hy σ z, inner_add_left, mul_add]

theorem Cone.smul (hx : B.Cone c x) {r : ℝ} (hr : 0 ≤ r) : B.Cone c (r • x) := fun σ z => by
  --> ⊢ ‖(r • x).ofLp σ‖ * ‖c z‖ ≤ rexp (∑ k, (|B.δ k| + |z k|) ^ 2 / 2) * ⟪(r • x).ofLp σ, c z⟫
  grw [PiLp.smul_apply, norm_smul_of_nonneg hr, mul_assoc, hx σ z, real_inner_smul_left, mul_left_comm]

variable (hc : Coherent c)
include hc

theorem inner_dress (p q : State K) : ⟪B.dress c a h p, B.dress c a h q⟫ = B.pathSum a h p q 0 [] := by
  rw [pathSum_zero]
  --> ⊢ ⟪B.dress c a h p, B.dress c a h q⟫ = ∑ s, p.1 s * B.coef a h s q * rexp (p.2 ⬝ᵥ B.shift a s (B.shift a s q.2))
  refine Fintype.sum_congr _ _ fun σ => ?_
  --> σ : Bool
  --> ⊢ ⟪(B.dress c a h p).ofLp σ, (B.dress c a h q).ofLp σ⟫ = p.1 σ * B.coef a h σ q * rexp (p.2 ⬝ᵥ B.shift a σ (B.shift a σ q.2))
  simp only [dress, real_inner_smul_left, real_inner_smul_right, hc.inner, coef]
  --> ⊢ q.1 σ * B.half a h σ q.2 * (p.1 σ * B.half a h σ p.2 * rexp (B.shift a σ p.2 ⬝ᵥ B.shift a σ q.2)) = p.1 σ * (q.1 σ * (B.half a h σ q.2 * B.half a h σ (B.shift a σ q.2))) * …
  linear_combination p.1 σ * q.1 σ * B.half a h σ q.2 * B.half_symm a h σ p.2 (B.shift a σ q.2)

theorem inner_step (n : ℕ) (p q : State K) :
    ⟪B.embed c a h ((B.step a h ^ n) (.single p 1)), B.embed c a h (.single q 1)⟫ = B.pathSum a h p q n [] := by
  induction n generalizing p with
  --> ⊢ ⟪(B.embed c a h) ((B.step a h ^ 0) fun₀ | p => 1), (B.embed c a h) fun₀ | q => 1⟫ = B.pathSum a h p q 0 []
  | zero => simp [embed_single, inner_dress hc]
  --> ih : ∀ (p : State K), ⟪(B.embed c a h) ((B.step a h ^ n) fun₀ | p => 1), (B.embed c a h) fun₀ | q => 1⟫ = B.pathSum a h p q n []
  --> ⊢ ⟪(B.embed c a h) ((B.step a h ^ (n + 1)) fun₀ | p => 1), (B.embed c a h) fun₀ | q => 1⟫ = B.pathSum a h p q (n + 1) []
  | succ n ih => simp only [embed_step, sum_inner, real_inner_smul_left, ih, ← pathSum_succ, List.map_nil]

theorem step_symm (x y : State K →₀ ℝ) :
    ⟪B.embed c a h (B.step a h x), B.embed c a h y⟫ = ⟪B.embed c a h x, B.embed c a h (B.step a h y)⟫ := by
  let F := (innerₗ _).compl₁₂ (B.embed c a h ∘ₗ B.step a h) (B.embed c a h)
  refine (LinearMap.congr_fun₂ (show F = F.flip from ?_) x y).trans (real_inner_comm (B.embed c a h x) _)
  --> ⊢ F = F.flip
  ext p q
  --> p q : State K
  --> ⊢ ((F ∘ₗ Finsupp.lsingle p) 1 ∘ₗ Finsupp.lsingle q) 1 = ((F.flip ∘ₗ Finsupp.lsingle p) 1 ∘ₗ Finsupp.lsingle q) 1
  refine (inner_step hc 1 p q).trans (.trans ?_ (inner_step hc 1 q p).symm)
  --> ⊢ B.pathSum a h p q 1 [] = B.pathSum a h q p 1 []
  refine (B.pathSum_succ a h p q []).trans (.trans ?_ (B.pathSum_succ a h q p []).symm)
  --> ⊢ ∑ s, B.coef a h s p * B.pathSum a h (B.next a s (B.shift a s p.2)) q 0 [] = ∑ s, B.coef a h s q * B.pathSum a h (B.next a s (B.shift a s q.2)) p 0 []
  simp only [pathSum_zero, Finset.mul_sum, next, hop, dotProduct, Pi.mul_apply]
  --> ⊢ ∑ x, ∑ i, B.coef a h x p * ((if x = i then 1 else a) * B.coef a h i q * rexp (∑ x_1, B.ρ a x_1 * B.shift a x (B.shift a x p.2) x_1 * B.shift a i (B.shift a i q.2) x_1)) = ∑ x, ∑ i, B.coef a h x q * ((if x = i then 1 else a) * B.coef a h i p * rexp (∑ x_1, B.ρ a x_1 * B.shift a x (B.shift a x q.2) x_1 * B.shift a i (B.shift a i p.2) x_1))
  refine Finset.sum_comm.trans (Fintype.sum_congr _ _ fun s => Fintype.sum_congr _ _ fun t => ?_)
  --> s t : Bool
  --> ⊢ B.coef a h t p * ((if t = s then 1 else a) * B.coef a h s q * rexp (∑ x, B.ρ a x * B.shift a t (B.shift a t p.2) x * B.shift a s (B.shift a s q.2) x)) = B.coef a h s q * ((if s = t then 1 else a) * B.coef a h t p * rexp (∑ x, B.ρ a x * B.shift a s (B.shift a s q.2) x * B.shift a t (B.shift a t p.2) x))
  simp only [eq_comm (a := s), mul_right_comm (B.ρ a _)]
  --> ⊢ B.coef a h t p * (… * …) = B.coef a h s q * ((if t = s then 1 else a) * B.coef a h t p * rexp (∑ x, B.ρ a x * B.shift a s (B.shift a s q.2) x * B.shift a t (B.shift a t p.2) x))
  ring

theorem cone_step (ha : B.Small a) (n : ℕ) {p : State K} (h0 : ∀ s, 0 ≤ p.1 s)
    (hp : ∀ k, |p.2 k| ≤ |B.δ k| * (1 - a * B.ω k / 2)) : B.Cone c (B.embed c a h ((B.step a h ^ n) (.single p 1))) := by
  have a0 := ha.pos
  --> a0 : 0 < a
  have h1 (s z k) : |B.shift a s z k| ≤ |z k| + |B.δ k| * (a * B.ω k / 2) := (abs_add_le _ _).trans_eq <| by
    --> s : Bool;  z : Fin K → ℝ;  k : Fin K
    --> ⊢ |z k| + |((a / 2 * sign s) • B.g) k| = |z k| + |B.δ k| * (a * B.ω k / 2)
    simp [← B.ω_δ, abs_sign, abs_of_pos (half_pos a0), abs_of_pos (B.ω_pos k)]; /-> ⊢ a / 2 * (B.ω k * |B.δ k|) = |B.δ k| * (a * B.ω k / 2) -/ ring
  induction n generalizing p with
  | zero =>
    --> ⊢ B.Cone c ((B.embed c a h) ((B.step a h ^ 0) fun₀ | p => 1))
    intro σ z
    --> σ : Bool;  z : Fin K → ℝ
    --> ⊢ ‖….ofLp σ‖ * ‖c z‖ ≤ rexp (∑ k, (|B.δ k| + |z k|) ^ 2 / 2) * ⟪((B.embed c a h) ((B.step a h ^ 0) fun₀ | p => 1)).ofLp σ, c z⟫
    have : 0 ≤ p.1 σ * B.half a h σ p.2 := mul_nonneg (h0 σ) (exp_pos _).le
    rw [pow_zero, Module.End.one_apply, embed_single, dress, PiLp.toLp_apply, norm_smul_of_nonneg this, real_inner_smul_left,
      mul_assoc, mul_left_comm (exp _)]
    --> ⊢ p.1 σ * B.half a h σ p.2 * (‖c (B.shift a σ p.2)‖ * ‖c z‖) ≤ p.1 σ * B.half a h σ p.2 * (… * ⟪c (B.shift a σ p.2), c z⟫)
    simp only [norm_eq_sqrt_real_inner, hc.inner, ← exp_half, ← exp_add, dotProduct, Finset.sum_div, ← Finset.sum_add_distrib]
    --> ⊢ p.1 σ * B.half a h σ p.2 * rexp (∑ x, (B.shift a σ p.2 x * B.shift a σ p.2 x / 2 + z x * z x / 2)) ≤ p.1 σ * B.half a h σ p.2 * rexp (∑ x, ((|B.δ x| + |z x|) ^ 2 / 2 + B.shift a σ p.2 x * z x))
    gcongr _ * exp (∑ k, ?_) with k
    --> k : Fin K;  a✝ : k ∈ Finset.univ
    --> ⊢ B.shift a σ p.2 k * B.shift a σ p.2 k / 2 + z k * z k / 2 ≤ (|B.δ k| + |z k|) ^ 2 / 2 + B.shift a σ p.2 k * z k
    grw [← show |B.shift a σ p.2 k| ≤ |B.δ k| by linarith [h1 σ p.2 k, hp k], ← abs_sub, sq_abs]
    --> ⊢ … ≤ (B.shift a σ p.2 k - z k) ^ 2 / 2 + B.shift a σ p.2 k * z k
    linarith
  | succ n ih =>
    --> ih : ∀ {p : State K}, (∀ (s : Bool), 0 ≤ p.1 s) → (∀ (k : Fin K), |p.2 k| ≤ |B.δ k| * (1 - a * B.ω k / 2)) → B.Cone c ((B.embed c a h) ((B.step a h ^ n) fun₀ | p => 1))
    --> ⊢ B.Cone c ((B.embed c a h) ((B.step a h ^ (n + 1)) fun₀ | p => 1))
    have H {x : Bool → Spinor E} (hx : ∀ s, B.Cone c (x s)) : B.Cone c (∑ s, x s) := Fintype.sum_bool x ▸ (hx _).add (hx _)
    rw [embed_step]
    --> ⊢ B.Cone c (∑ s, B.coef a h s p • (B.embed c a h) ((B.step a h ^ n) fun₀ | B.next a s (B.shift a s p.2) => 1))
    refine H fun s => (@ih (B.next a s (B.shift a s p.2)) (fun _ => by dsimp [next, hop]; positivity) fun k => ?_).smul
      (mul_nonneg (h0 s) (by unfold half; /-> s : Bool  ⊢ 0 ≤ rexp (a / 2 * sign s * (h + p.2 ⬝ᵥ B.g) + a ^ 2 / 8 * B.g ⬝ᵥ B.g) * rexp (a / 2 * sign s * (h + B.shift a s p.2 ⬝ᵥ B.g) + a ^ 2 / 8 * B.g ⬝ᵥ B.g) -/ positivity))
    --> s : Bool;  k : Fin K  ⊢ |(B.next a s (B.shift a s p.2)).2 k| ≤ |B.δ k| * (1 - a * B.ω k / 2)
    have := B.ω_pos k
    --> this : 0 < B.ω k
    have := ha.ρ_pos k
    --> this : 0 < B.ρ a k
    dsimp only [next, Pi.mul_apply]
    --> ⊢ |B.ρ a k * B.shift a s (B.shift a s p.2) k| ≤ |B.δ k| * (1 - a * B.ω k / 2)
    grw [abs_mul, abs_of_pos this, h1, h1, hp, ρ, rate]
    --> ⊢ (1 - a * B.ω k / 2) / (1 + a * B.ω k / 2) * (|B.δ k| * (1 - a * B.ω k / 2) + |B.δ k| * (a * B.ω k / 2) + |B.δ k| * (a * B.ω k / 2)) ≤ |B.δ k| * (1 - a * B.ω k / 2)
    exact le_of_eq (by field)

theorem cone_le : ∃ C > (0 : ℝ), ∀ x, B.Cone c x → ‖x‖ ≤ C * ⟪x, B.dress c a h (1, 0)⟫ := by
  have H (σ) : ∀ᶠ C in atTop, ∀ x, B.Cone c x → ‖x σ‖ ≤ C * ⟪x σ, B.dress c a h (1, 0) σ⟫ := by
    have h0 : 0 < ‖c (B.shift a σ 0)‖ := by rw [norm_eq_sqrt_real_inner, hc.inner]; /-> ⊢ 0 < √(rexp (B.shift a σ 0 ⬝ᵥ B.shift a σ 0)) -/ positivity
    refine ((tendsto_id.atTop_mul_const (mul_pos h0 (exp_pos _ : 0 < B.half a h σ 0))).eventually_ge_atTop
      (exp (∑ k, (|B.δ k| + |B.shift a σ 0 k|) ^ 2 / 2))).mono fun C hC x hx => le_of_mul_le_mul_right ?_ h0
    --> C : ℝ
    --> hC : rexp (∑ k, (|B.δ k| + |B.shift a σ 0 k|) ^ 2 / 2) ≤ id C * (‖c (B.shift a σ 0)‖ * rexp (a / 2 * sign σ * (h + 0 ⬝ᵥ B.g) + a ^ 2 / 8 * B.g ⬝ᵥ B.g))
    --> x : Spinor E;  hx : B.Cone c x
    --> ⊢ ‖x.ofLp σ‖ * ‖c (B.shift a σ 0)‖ ≤ C * ⟪x.ofLp σ, (B.dress c a h (1, 0)).ofLp σ⟫ * ‖c (B.shift a σ 0)‖
    refine (hx σ _).trans ((mul_le_mul_of_nonneg_right hC
      (nonneg_of_mul_nonneg_right (le_trans (by positivity) (hx σ _)) (exp_pos _))).trans_eq ?_)
    --> ⊢ id C * (‖c (B.shift a σ 0)‖ * rexp (a / 2 * sign σ * (h + 0 ⬝ᵥ B.g) + a ^ 2 / 8 * B.g ⬝ᵥ B.g)) * ⟪x.ofLp σ, c (B.shift a σ 0)⟫ = …
    simp only [dress, real_inner_smul_right, half, id, Pi.one_apply]
    --> ⊢ C * … * ⟪x.ofLp σ, c (B.shift a σ 0)⟫ = C * (1 * rexp (a / 2 * sign σ * (h + 0 ⬝ᵥ B.g) + a ^ 2 / 8 * B.g ⬝ᵥ B.g) * ⟪x.ofLp σ, c (B.shift a σ 0)⟫) * ‖c (B.shift a σ 0)‖
    ring
  obtain ⟨C, C0, hC⟩ := ((eventually_gt_atTop 0).and (eventually_all.2 H)).exists
  --> C : ℝ;  C0 : 0 < C
  --> hC : ∀ (i : Bool) (x : Spinor E), B.Cone c x → ‖x.ofLp i‖ ≤ C * ⟪x.ofLp i, (B.dress c a h (1, 0)).ofLp i⟫
  refine ⟨C, C0, fun x hx => ?_⟩
  --> x : Spinor E;  hx : B.Cone c x
  rw [PiLp.inner_apply, Finset.mul_sum]
  --> ⊢ ‖x‖ ≤ ∑ i, C * ⟪x.ofLp i, (B.dress c a h (1, 0)).ofLp i⟫
  exact (congrArg _ (sum_put x)).ge.trans (norm_sum_le_of_le _ fun σ _ => (PiLp.norm_single ..).trans_le (hC σ x hx))

theorem exists_ground [CompleteSpace E] (ha : B.Small a) (h : ℝ) : ∃ S ψ, B.Ground c a h S ψ := by
  have e (n L) : B.pathSum a h (1, 0) (1, 0) n L = ∑ σ, openWeight a (B.ker a) h n σ * obs L σ := by
    simp [pathSum, edge, linear, form]
  have e0 (n) := (e n []).trans (Fintype.sum_congr _ _ fun _ => mul_one _)
  --> e0 : ∀ (n : ℕ), B.pathSum a h (1, 0) (1, 0) n [] = ∑ a_1, openWeight a (B.ker a) h n a_1
  have cone (n) := cone_step (h := h) (p := (1, 0)) hc ha n (fun _ => zero_le_one) fun k =>
    abs_zero.trans_le (mul_nonneg (abs_nonneg _) (by linarith [ha.lt k]))
  --> cone : ∀ (n : ℕ), B.Cone c ((B.embed c a h) ((B.step a h ^ n) fun₀ | (1, 0) => 1))
  obtain ⟨C, C0, hC⟩ := cone_le (B := B) (a := a) (h := h) hc
  --> C : ℝ;  C0 : C > 0;  hC : ∀ (x : Spinor E), B.Cone c x → ‖x‖ ≤ C * ⟪x, B.dress c a h (1, 0)⟫
  obtain ⟨S, ψ, Λ, Λ0, hS, hψ, hn⟩ := exists_gapped (v := .single (1, 0) 1)
    (hc.dense (B.embed c a h).range fun s z => let ⟨_, hp⟩ := B.exists_put c a h s z; ⟨_, (embed_single ..).trans hp.1⟩)
    (step_symm hc) (ha.θ_pos.trans ha.θ_lt) (sub_lt_self _ ha.mul_κ.1)
    (fun n => by rw [inner_step hc, e0]; exact (isFerro_open ha.bath h n).weight.pos) C0
    (fun n => by rw [embed_single]; exact hC _ (cone n)) fun x => by
      --> x : State K →₀ ℝ
      --> ⊢ minor (B.embed c a h) (B.step a h) (fun₀ | (1, 0) => 1) x x =O[atTop] fun x => (1 - a * B.κ) ^ x
      rw [← x.sum_single, Finsupp.sum, ← Finset.sum_congr rfl fun p _ => Finsupp.smul_single_one p (x p), minor_sum]
      --> ⊢ (fun n => ∑ j ∈ x.support, ∑ i ∈ x.support, x i * x j * minor (B.embed c a h) (B.step a h) (fun₀ | (1, 0) => 1) (fun₀ | i => 1) (fun₀ | j => 1) n) =O[atTop] fun x => (1 - a * B.κ) ^ x
      exact .fun_sum fun q _ => .fun_sum fun p _ => .const_mul_left (by unfold minor; simpa only [inner_step hc] using ha.minor_le h p q) _
  --> S : Spinor E →L[ℝ] Spinor E;  ψ : Spinor E;  Λ : ℝ;  Λ0 : Λ > 0;  hS : Gapped S ψ (1 - a * B.κ)
  --> hψ : 0 < ⟪ψ, (B.embed c a h) fun₀ | (1, 0) => 1⟫
  --> hn : ∀ (n : ℕ) (x : State K →₀ ℝ), (B.embed c a h) ((B.step a h ^ n) x) = Λ ^ n • (S ^ n) ((B.embed c a h) x)
  have h1 (p) : Λ • S (B.dress c a h p) = ∑ s, B.coef a h s p • B.dress c a h (B.next a s (B.shift a s p.2)) := by
    have := B.embed_step c a h p 0
    --> this : (B.embed c a h) ((B.step a h ^ (0 + 1)) fun₀ | p => 1) = ∑ s, B.coef a h s p • (B.embed c a h) ((B.step a h ^ 0) fun₀ | B.next a s (B.shift a s p.2) => 1)
    simp only [hn] at this
    --> this : Λ ^ (0 + 1) • (S ^ (0 + 1)) ((B.embed c a h) fun₀ | p => 1) = ∑ x, B.coef a h x p • Λ ^ 0 • (S ^ 0) ((B.embed c a h) fun₀ | B.next a x (B.shift a x p.2) => 1)
    simpa only [embed_single, zero_add, pow_one, pow_zero, one_smul, one_apply_eq_self] using this
  simp only [hn, embed_single] at hψ cone
  --> hψ : 0 < ⟪ψ, B.dress c a h (1, 0)⟫
  --> cone : ∀ (n : ℕ), B.Cone c (Λ ^ n • (S ^ n) (B.dress c a h (1, 0)))
  let Rep (n L y) := ∀ p, B.pathSum a h p (1, 0) n L = Λ ^ n * ⟪B.dress c a h p, y⟫
  have repS {n L y} (H : Rep n L y) (m : ℕ) : Rep (n + m) (L.map (· + m)) ((S ^ m) y) := by
    induction m with
    --> ⊢ Rep (n + 0) (List.map (fun x => x + 0) L) ((S ^ 0) y)
    | zero => simpa using H
    | succ m ih =>
      --> ih : Rep (n + m) (List.map (fun x => x + m) L) ((S ^ m) y)
      --> ⊢ Rep (n + (m + 1)) (List.map (fun x => x + (m + 1)) L) ((S ^ (m + 1)) y)
      intro p
      --> p : State K
      --> ⊢ B.pathSum a h p (1, 0) (n + (m + 1)) (List.map (fun x => x + (m + 1)) L) = Λ ^ (n + (m + 1)) * ⟪B.dress c a h p, (S ^ (m + 1)) y⟫
      rw [pow_succ_apply, ← hS.symm, ← add_assoc, pow_succ, mul_assoc, ← real_inner_smul_left, h1, sum_inner, Finset.mul_sum]
      --> ⊢ B.pathSum a h p (1, 0) (n + m + 1) (List.map (fun x => x + (m + 1)) L) = ∑ i, Λ ^ (n + m) * ⟪B.coef a h i p • B.dress c a h (B.next a i (B.shift a i p.2)), (S ^ m) y⟫
      simp only [real_inner_smul_left, mul_left_comm (Λ ^ _), ← ih _, ← pathSum_succ, List.map_map]
      --> ⊢ … = B.pathSum a h p (1, 0) (n + m + 1) (List.map ((fun x => x + 1) ∘ fun x => x + m) L)
      rfl
  have repZ {n L y} (H : Rep n L y) : Rep n (0 :: L) (diag sign y) := fun p => by
    --> n : ℕ;  L : List ℕ;  y : Spinor E;  H : Rep n L y;  p : State K
    --> ⊢ B.pathSum a h p (1, 0) n (0 :: L) = Λ ^ n * ⟪B.dress c a h p, (diag sign) y⟫
    rw [pathSum_cons, H, ← diag_symm]
    --> ⊢ Λ ^ n * ⟪B.dress c a h (sign * p.1, p.2), y⟫ = Λ ^ n * ⟪(diag sign) (B.dress c a h p), y⟫
    congr 2
    --> ⊢ B.dress c a h (sign * p.1, p.2) = (diag sign) (B.dress c a h p)
    exact PiLp.ext fun σ => by simp [dress, diag_apply, mul_smul]
  have rep (n) : Rep n [] ((S ^ n) (B.dress c a h (1, 0))) := by
    simpa using @repS 0 [] (B.dress c a h (1, 0)) (fun p => by simp [inner_dress hc]) n
  have lim (L j) (O : Spinor E →L[ℝ] Spinor E) (H : ∀ n, Rep (n + j) L (O ((S ^ n) (B.dress c a h (1, 0))))) :=
    ha.decays.tendsto_avg (h := h) L <| (hS.tendsto_ratio hψ O j).congr' <| (eventually_ge_atTop (2 * j)).mono fun n hn => by
      --> L : List ℕ;  j : ℕ;  O : Spinor E →L[ℝ] Spinor E
      --> H : ∀ (n : ℕ), Rep (n + j) L (O ((S ^ n) (B.dress c a h (1, 0))));  n : ℕ;  hn : 2 * j ≤ n
      --> ⊢ ⟪(S ^ (n / 2)) (B.dress c a h (1, 0)), O ((S ^ (n - n / 2 - j)) (B.dress c a h (1, 0)))⟫ / ⟪B.dress c a h (1, 0), (S ^ n) (B.dress c a h (1, 0))⟫ = (fun n => avg (openWeight a (B.ker a) h n) (obs (List.map (fun x => x + n / 2) L))) n
      have := repS (H (n - n / 2 - j)) (n / 2) (1, 0)
      --> this : B.pathSum a h (1, 0) (1, 0) (n - n / 2 - j + j + n / 2) (List.map (fun x => x + n / 2) L) = Λ ^ (n - n / 2 - j + j + n / 2) * ⟪B.dress c a h (1, 0), (S ^ (n / 2)) (O ((S ^ (n - n / 2 - j)) (B.dress c a h (1, 0))))⟫
      rw [show n - n / 2 - j + j + n / 2 = n by omega] at this
      --> this : B.pathSum a h (1, 0) (1, 0) n (List.map (fun x => x + n / 2) L) = Λ ^ n * …
      dsimp only
      --> ⊢ ⟪(S ^ (n / 2)) (B.dress c a h (1, 0)), O ((S ^ (n - n / 2 - j)) (B.dress c a h (1, 0)))⟫ / ⟪B.dress c a h (1, 0), (S ^ n) (B.dress c a h (1, 0))⟫ = avg (openWeight a (B.ker a) h n) (obs (List.map (fun x => x + n / 2) L))
      rw [avg, ← e, ← e0, this, rep, mul_div_mul_left _ _ (pow_pos Λ0 n).ne']
      --> ⊢ … = ⟪B.dress c a h (1, 0), (S ^ (n / 2)) (O ((S ^ (n - n / 2 - j)) (B.dress c a h (1, 0))))⟫ / ⟪B.dress c a h (1, 0), (S ^ n) (B.dress c a h (1, 0))⟫
      exact congrArg (· / _) (by simpa using (inner_pow_pow' hS.symm 0 ..).symm)
  --> lim : ∀ (L : List ℕ) (j : ℕ) (O : Spinor E →L[ℝ] Spinor E), (∀ (n : ℕ), Rep (n + j) L (O ((S ^ n) (B.dress c a h (1, 0))))) → Tendsto (fun n => avg (siteWeight a (wrap (n + 1) (B.ker a)) h) (spins (List.map Nat.cast L))) atTop (𝓝 ⟪ψ, O ψ⟫)
  have hv := hS.tendsto_pow (B.dress c a h (1, 0))
  --> hv : Tendsto (fun n => (S ^ n) (B.dress c a h (1, 0))) atTop (𝓝 (⟪ψ, B.dress c a h (1, 0)⟫ • ψ))
  have hp := ha.decays.tendsto_pressure (h := h) Λ0 (by rw [real_inner_smul_right, real_inner_comm ψ]; /-> ⊢ 0 < ⟪ψ, B.dress c a h (1, 0)⟫ * ⟪ψ, B.dress c a h (1, 0)⟫ -/ positivity)
    (((tendsto_const_nhds (x := B.dress c a h (1, 0))).inner hv).congr fun n => by rw [← e0, rep]; /-> n : ℕ  ⊢ ⟪B.dress c a h (1, 0), (S ^ n) (B.dress c a h (1, 0))⟫ = Λ ^ n * ⟪B.dress c a h (1, 0), (S ^ n) (B.dress c a h (1, 0))⟫ / Λ ^ n -/ field_simp)
  --> hp : Tendsto (fun n => pressure a (wrap (n + 1) (B.ker a)) h) atTop (𝓝 (log Λ / a))
  have hE : linePressure a (B.ker a) h = _ := hp.limUnder_eq
  --> hE : linePressure a (B.ker a) h = log Λ / a
  have hm : Tendsto (fun N => mag a (wrap (N + 1) (B.ker a)) h) atTop (𝓝 (meanZ ψ)) := by
    simpa only [List.map, spins_one, avg_spin, meanZ] using lim [0] 0 (diag sign) fun n => repZ (rep n)
  refine ⟨S, ψ, hS, fun s z => ?_, ?_, hE ▸ hp, hm, fun j => ?_⟩
  --> s : Bool;  z : Fin K → ℝ
  --> ⊢ rexp (a * linePressure a (B.ker a) h) • S ((put s) (c z)) = B.transfer c a h s z
  · obtain ⟨p, hp, hp'⟩ := B.exists_put c a h s z
    --> p : State K;  hp : B.dress c a h p = (put s) (c z)
    --> hp' : ∑ σ, B.coef a h σ p • B.dress c a h (B.next a σ (B.shift a σ p.2)) = B.transfer c a h s z
    rw [hE, mul_div_cancel₀ _ ha.pos.ne', exp_log Λ0, ← hp, h1, hp']
  --> ⊢ B.Cone c ψ
  · have H {r : ℝ} {x} (hr : 0 < r) (hx : B.Cone c (r • x)) : B.Cone c x := inv_smul_smul₀ hr.ne' x ▸ hx.smul (inv_pos.2 hr).le
    refine H hψ fun σ z => ?_
    --> σ : Bool;  z : Fin K → ℝ
    --> ⊢ ‖(⟪ψ, B.dress c a h (1, 0)⟫ • ψ).ofLp σ‖ * ‖c z‖ ≤ rexp (∑ k, (|B.δ k| + |z k|) ^ 2 / 2) * ⟪(⟪ψ, B.dress c a h (1, 0)⟫ • ψ).ofLp σ, c z⟫
    have := ((PiLp.continuous_apply 2 _ σ).tendsto _).comp hv
    --> this : Tendsto ((fun f => f.ofLp σ) ∘ fun n => (S ^ n) (B.dress c a h (1, 0))) atTop (𝓝 ((⟪ψ, B.dress c a h (1, 0)⟫ • ψ).ofLp σ))
    exact le_of_tendsto_of_tendsto' (this.norm.mul_const _) ((this.inner tendsto_const_nhds).const_mul _) fun n =>
      H (pow_pos Λ0 n) (cone n) σ z
  --> j : ℕ
  --> ⊢ Tendsto (fun N => corr a (wrap (N + 1) (B.ker a)) h ↑j) atTop (𝓝 ⟪(dev (meanZ ψ)) ψ, (S ^ j) ((dev (meanZ ψ)) ψ)⟫)
  · have := (lim ((0 : ℕ) :: [0].map (· + j)) j (diag sign * S ^ j * diag sign) fun n => by
      --> n : ℕ
      --> ⊢ Rep (n + j) (0 :: List.map (fun x => x + j) [0]) ((diag sign * S ^ j * diag sign) ((S ^ n) (B.dress c a h (1, 0))))
      rw [mul_apply_eq_comp, mul_apply_eq_comp]; exact repZ (repS (repZ (rep n)) j)).sub (hm.pow 2)
    --> this : Tendsto (fun x => avg (siteWeight a (wrap (x + 1) (B.ker a)) h) (spins (List.map Nat.cast (0 :: List.map (fun x => x + j) [0]))) - mag a (wrap (x + 1) (B.ker a)) h ^ 2) atTop (𝓝 (⟪ψ, (diag sign * S ^ j * diag sign) ψ⟫ - meanZ ψ ^ 2))
    simp only [List.map, spins_two, avg_spin_mul, add_sub_cancel_right, zero_add, Nat.cast_zero, sub_zero] at this
    --> this : Tendsto (fun x => corr a (wrap (x + 1) (B.ker a)) h ↑j) atTop …
    refine this.mono_right (le_of_eq (congrArg 𝓝 ?_))
    --> ⊢ ⟪ψ, (diag sign * S ^ j * diag sign) ψ⟫ - meanZ ψ ^ 2 = ⟪(dev (meanZ ψ)) ψ, (S ^ j) ((dev (meanZ ψ)) ψ)⟫
    simp only [dev_eq, map_sub, map_smul, hS.pow_fix, inner_sub_left, inner_sub_right, real_inner_smul_left, real_inner_smul_right,
      hS.inner_pow, diag_symm, inner_self_eq_one_of_norm_eq_one hS.norm, meanZ, mul_apply_eq_comp]
    --> ⊢ ⟪ψ, (diag sign) ((S ^ j) ((diag sign) ψ))⟫ - ⟪ψ, (diag sign) ψ⟫ ^ 2 = ⟪ψ, (diag sign) ((S ^ j) ((diag sign) ψ))⟫ - ⟪ψ, (diag sign) ψ⟫ * ⟪ψ, (diag sign) ψ⟫ - (⟪ψ, (diag sign) ψ⟫ * ⟪ψ, (diag sign) ψ⟫ - ⟪ψ, (diag sign) ψ⟫ * (⟪ψ, (diag sign) ψ⟫ * 1))
    ring

end Modes

end

end QSK.Boson
end

section -- Boson.Generator
/-! On polynomials, the derivative of the transfer operator at `a = 0` is the Hamiltonian. -/

namespace QSK.Boson

noncomputable section

open Problem Chain Filter Topology RealInnerProductSpace MvPolynomial
open scoped Matrix
open Real hiding sign

variable {K : ℕ} {E : Type*} [NormedAddCommGroup E] [InnerProductSpace ℝ E] (B : Modes K) (ι : Pol K →ₗᵢ[ℝ] E) (m h : ℝ)

def spinLift : Fock K →ₗᵢ[ℝ] Spinor E where
  toFun x := .toLp 2 fun σ => ι (x σ)
  map_add' _ _ := PiLp.ext fun _ => ι.map_add ..
  map_smul' _ _ := PiLp.ext fun _ => ι.map_smul ..
  norm_map' x := by simp [PiLp.norm_eq_of_L2]

theorem spinLift_apply (x : Fock K) (σ : Bool) : spinLift ι x σ = ι (x σ) := rfl

theorem spinLift_dev (x : Fock K) : dev m (spinLift ι x) = spinLift ι (dev m x) := PiLp.ext fun _ => (ι.map_smul ..).symm

@[fun_prop] theorem sleek_mul {P : Type*} [NormedAddCommGroup P] [NormedSpace ℝ P] {f g : P → Fin K → ℝ} (h : Sleek f) (k : Sleek g) :
    Sleek fun x => f x * g x := .pi fun i => ((Sleek.apply i).comp h).mul ((Sleek.apply i).comp k)

theorem sleek_spinor {P : Type*} [NormedAddCommGroup P] [NormedSpace ℝ P] {f : P → Spinor E} (h : ∀ σ, Sleek (f · σ)) : Sleek f :=
  (Sleek.pi h).map (PiLp.continuousLinearEquiv 2 ℝ fun _ : Bool => E).symm.toContinuousLinearMap

/-- `Z a = z + a z' + o(a)`. -/
def Jet (Z : ℝ → Fin K → ℝ) (z z' : Fin K → ℝ) : Prop := Z 0 = z ∧ ∀ k, HasDerivAt (Z · k) (z' k) 0

namespace Jet

variable {Z : ℝ → Fin K → ℝ} {z z' : Fin K → ℝ} (hZ : Jet Z z z')

theorem const (z : Fin K → ℝ) : Jet (fun _ => z) z 0 := ⟨rfl, fun k => hasDerivAt_const _ (z k)⟩

include hZ

theorem dot (u : Fin K → ℝ) : HasDerivAt (u ⬝ᵥ Z ·) (u ⬝ᵥ z') 0 := .fun_sum fun k _ => (hZ.2 k).const_mul _

theorem shift (s : Bool) : Jet (fun a => B.shift a s (Z a)) z (z' + (1 / 2 * sign s) • B.g) :=
  ⟨by simp [Modes.shift, hZ.1], fun k => (hZ.2 k).add ((((hasDerivAt_id _).div_const _).mul_const _).mul_const _)⟩

theorem ρ : Jet (fun a => B.ρ a * Z a) z (z' - B.ω * z) := by
  refine ⟨funext (by simp [Modes.ρ, rate, hZ.1]), fun k => ?_⟩
  --> k : Fin K  ⊢ HasDerivAt (fun x => (fun a => B.ρ a * Z a) x k) ((z' - B.ω * z) k) 0
  have := (hasDerivAt_mul_const (x := 0) (B.ω k)).div_const 2
  --> this : HasDerivAt (fun x => x * B.ω k / 2) (B.ω k / 2) 0
  exact (((this.const_sub 1).div (this.const_add 1) (by simp)).mul (hZ.2 k)).congr_deriv (by simp [hZ.1]; /-> ⊢ (-(B.ω k / 2) - B.ω k / 2) * z k + z' k = z' k - B.ω k * z k -/ ring)

theorem half (s : Bool) : HasDerivAt (fun a => B.half a h s (Z a)) (1 / 2 * sign s * (h + B.g ⬝ᵥ z)) 0 := by
  simp only [Modes.half, dotProduct_comm (Z _)]
  --> ⊢ HasDerivAt (fun a => rexp (a / 2 * sign s * (h + B.g ⬝ᵥ Z a) + a ^ 2 / 8 * B.g ⬝ᵥ B.g)) (1 / 2 * sign s * (h + B.g ⬝ᵥ z)) 0
  exact (((((hasDerivAt_id 0).div_const 2).mul_const (sign s)).mul ((hZ.dot B.g).const_add h)).add
    (((hasDerivAt_pow 2 0).div_const 8).mul_const _)).exp.congr_deriv (by simp [hZ.1])

end Jet

namespace Modes

/-- The coherent states of the eigenmodes, in the Fock space of the displaced modes. -/
def disp (z : Fin K → ℝ) : E := exp (m * B.δ ⬝ᵥ z - m ^ 2 / 2 * B.δ ⬝ᵥ B.δ) • coh ι (B.O *ᵥ (z - m • B.δ))

theorem exists_disp : ∃ (f : (Fin K → ℝ) → ℝ) (Z : _), Sleek f ∧ Sleek Z ∧ ∀ w, coh ι w = f w • B.disp ι m (Z w) := by
  refine ⟨fun w => exp (m ^ 2 / 2 * B.δ ⬝ᵥ B.δ - m * B.δ ⬝ᵥ (B.Oᵀ *ᵥ w + m • B.δ)), (B.Oᵀ *ᵥ · + m • B.δ), ?_, ?_, fun w => ?_⟩
  --> ⊢ Sleek fun w => rexp (m ^ 2 / 2 * B.δ ⬝ᵥ B.δ - m * B.δ ⬝ᵥ (B.Oᵀ *ᵥ w + m • B.δ))
  iterate 2 unfold Matrix.mulVec dotProduct; fun_prop
  --> w : Fin K → ℝ
  --> ⊢ coh ι w = (fun w => rexp (m ^ 2 / 2 * B.δ ⬝ᵥ B.δ - m * B.δ ⬝ᵥ (B.Oᵀ *ᵥ w + m • B.δ))) w • B.disp ι m ((fun x => B.Oᵀ *ᵥ x + m • B.δ) w)
  simp only [disp, add_sub_cancel_right, O_transpose, smul_smul, ← exp_add, sub_add_sub_cancel, sub_self, exp_zero, one_smul]

theorem eval_ham (y : ℝ) (x : Fock K) (s : Bool) (w : Fin K → ℝ) : eval w (B.ham y m x s) = eval w (x !s) +
    (y * sign s + (sign s - m) * B.v ⬝ᵥ w) * eval w (x s) + (sign s - m) * B.v ⬝ᵥ grad w (x s) - .of B.Ω *ᵥ w ⬝ᵥ grad w (x s) := by
  have : eval w (number B.Ω (x s)) = .of B.Ω *ᵥ w ⬝ᵥ grad w (x s) := by
    rw [number_apply, Finset.sum_comm]
    --> ⊢ (eval w) (∑ y, ∑ x_1, B.Ω x_1 y • (X x_1 * (pderiv y) (x.ofLp s))) = Matrix.of B.Ω *ᵥ w ⬝ᵥ grad w (x.ofLp s)
    simp [dotProduct, Matrix.mulVec, grad, Finset.sum_mul, B.symm, mul_assoc]
  rw [← this]
  --> ⊢ (eval w) (((B.ham y m) x).ofLp s) = … - (eval w) ((number B.Ω) (x.ofLp s))
  simp [ham_apply, field_apply, dotProduct, grad, Finset.sum_add_distrib, ← mul_assoc, ← Finset.sum_mul]
  --> ⊢ (eval w) (x.ofLp !s) + (y * sign s * (eval w) (x.ofLp s) + (((sign s - m) * ∑ i, B.v i * w i) * (eval w) (x.ofLp s) + (sign s - m) * ∑ x_1, B.v x_1 * (eval w) ((pderiv x_1) (x.ofLp s))) - (eval w) ((number B.Ω) (x.ofLp s))) = (eval w) (x.ofLp !s) + (y * sign s + (sign s - m) * ∑ i, B.v i * w i) * (eval w) (x.ofLp s) + (sign s - m) * ∑ i, B.v i * (eval w) ((pderiv i) (x.ofLp s)) - (eval w) ((number B.Ω) (x.ofLp s))
  ring

variable [CompleteSpace E]

theorem coherent_disp (hι : DenseRange ι) : Coherent (B.disp ι m) := by
  obtain ⟨f, Z, -, -, e⟩ := B.exists_disp ι m
  --> f : (Fin K → ℝ) → ℝ;  Z : (Fin K → ℝ) → Fin K → ℝ
  --> e : ∀ (w : Fin K → ℝ), coh ι w = f w • B.disp ι m (Z w)
  refine ⟨fun z z' => ?_, fun x h => coh_total ι hι fun w => by rw [e, real_inner_smul_right, real_inner_comm, h, mul_zero]⟩
  --> z z' : Fin K → ℝ  ⊢ ⟪B.disp ι m z, B.disp ι m z'⟫ = rexp (z ⬝ᵥ z')
  simp only [disp, real_inner_smul_left, real_inner_smul_right, inner_coh_coh, O_dot, ← exp_add, dotProduct_sub, sub_dotProduct,
    dotProduct_smul, smul_dotProduct, smul_eq_mul, dotProduct_comm z]
  --> ⊢ rexp (m * B.δ ⬝ᵥ z' - m ^ 2 / 2 * B.δ ⬝ᵥ B.δ + (m * B.δ ⬝ᵥ z - m ^ 2 / 2 * B.δ ⬝ᵥ B.δ + (z' ⬝ᵥ z - m * B.δ ⬝ᵥ z' - m * (B.δ ⬝ᵥ z - m * B.δ ⬝ᵥ B.δ)))) = rexp (z' ⬝ᵥ z)
  ring_nf

theorem exists_transfer (hι : DenseRange ι) (s : Bool) (p : Pol K) : ∃ f : ℝ → Spinor E, DifferentiableAt ℝ f 0 ∧
    ∀ a (T : Spinor E →L[ℝ] Spinor E), (∀ z, T (put s (B.disp ι m z)) = B.transfer (B.disp ι m) a h s z) → T (put s (ι p)) = f a := by
  obtain ⟨f, Z, hf, hZ, e⟩ := B.exists_disp ι m
  --> f : (Fin K → ℝ) → ℝ;  Z : (Fin K → ℝ) → Fin K → ℝ;  hf : Sleek f;  hZ : Sleek Z
  --> e : ∀ (w : Fin K → ℝ), coh ι w = f w • B.disp ι m (Z w)
  have hc : Sleek (B.disp ι m) := by unfold disp Matrix.mulVec dotProduct; /-> ⊢ Sleek fun z => rexp (m * ∑ i, B.δ i * z i - m ^ 2 / 2 * ∑ i, B.δ i * B.δ i) • coh ι fun x => have i := x; ∑ i_1, (fun j => B.O i j) i_1 * (z - m • B.δ) i_1 -/ fun_prop
  generalize B.disp ι m = c at *
  --> c : (Fin K → ℝ) → E;  e : ∀ (w : Fin K → ℝ), coh ι w = f w • c (Z w);  hc : Sleek c
  --> ⊢ ∃ f, DifferentiableAt ℝ f 0 ∧ ∀ (a : ℝ) (T : Spinor E →L[ℝ] Spinor E), (∀ (z : Fin K → ℝ), T ((put s) (c z)) = B.transfer c a h s z) → T ((put s) (ι p)) = f a
  obtain ⟨F, hF, H⟩ := exists_differentiable (P := ℝ × (Fin K → ℝ)) ι hι (p := p) (Φ := fun x =>
      f x.2 • B.half x.1.1 h s (Z x.2) • B.dress c x.1.1 h (hop x.1.1 s, x.1.2 * B.shift x.1.1 s (Z x.2))) <|
    sleek_spinor fun σ => by
      --> σ : Bool
      --> ⊢ Sleek fun x => (f x.2 • B.half x.1.1 h s (Z x.2) • B.dress c x.1.1 h (hop x.1.1 s, x.1.2 * B.shift x.1.1 s (Z x.2))).ofLp σ
      dsimp only [dress, half, shift, dotProduct, hop, PiLp.smul_apply]
      --> ⊢ Sleek fun x => f x.2 • rexp (x.1.1 / 2 * sign s * (h + ∑ i, Z x.2 i * B.g i) + x.1.1 ^ 2 / 8 * ∑ i, B.g i * B.g i) • ((if s = σ then 1 else x.1.1) * rexp (x.1.1 / 2 * sign σ * (h + ∑ i, (x.1.2 * (Z x.2 + (x.1.1 / 2 * sign s) • B.g)) i * B.g i) + x.1.1 ^ 2 / 8 * ∑ i, B.g i * B.g i)) • c (x.1.2 * (Z x.2 + (x.1.1 / 2 * sign s) • B.g) + (x.1.1 / 2 * sign σ) • B.g)
      split_ifs <;> fun_prop
  --> F : ℝ × (Fin K → ℝ) → Spinor E;  hF : Differentiable ℝ F
  --> H : ∀ (a : ℝ × (Fin K → ℝ)) (L : E →L[ℝ] Spinor E), (∀ (w : Fin K → ℝ), L (coh ι w) = f (a, w).2 • B.half (a, w).1.1 h s (Z (a, w).2) • B.dress c (a, w).1.1 h (hop (a, w).1.1 s, (a, w).1.2 * B.shift (a, w).1.1 s (Z (a, w).2))) → L (ι p) = F a
  refine ⟨_, (hF _).comp 0 (differentiableAt_id.prodMk (hasDerivAt_pi.2 ((Jet.const 1).ρ B).2).differentiableAt),
    fun a T hT => H _ (T ∘L put s) fun w => ?_⟩
  --> a : ℝ;  T : Spinor E →L[ℝ] Spinor E;  hT : ∀ (z : Fin K → ℝ), T ((put s) (c z)) = B.transfer c a h s z
  --> w : Fin K → ℝ
  --> ⊢ (T ∘SL put s) (coh ι w) = f ((fun x => (id x, B.ρ x * 1)) a, w).2 • B.half ((fun x => (id x, B.ρ x * 1)) a, w).1.1 h s (Z ((fun x => (id x, B.ρ x * 1)) a, w).2) • B.dress c ((fun x => (id x, B.ρ x * 1)) a, w).1.1 h (hop ((fun x => (id x, B.ρ x * 1)) a, w).1.1 s, ((fun x => (id x, B.ρ x * 1)) a, w).1.2 * B.shift ((fun x => (id x, B.ρ x * 1)) a, w).1.1 s (Z ((fun x => (id x, B.ρ x * 1)) a, w).2))
  rw [e, map_smul, ContinuousLinearMap.comp_apply, hT]
  --> ⊢ f w • B.transfer c a h s (Z w) = …
  simp only [mul_one]
  --> ⊢ f w • B.transfer c a h s (Z w) = f w • B.half (id a) h s (Z w) • B.dress c (id a) h (hop (id a) s, B.ρ a * B.shift (id a) s (Z w))
  rfl

theorem hasDerivAt_transfer (s : Bool) (z : Fin K → ℝ) (x : Fock K) :
    HasDerivAt (⟪B.transfer (B.disp ι m) · h s z, spinLift ι x⟫)
      ⟪B.disp ι m z, ι (B.ham (h + B.c * m) m x s - (B.c * m ^ 2 / 2) • x s)⟫ 0 := by
  obtain ⟨y, rfl⟩ : ∃ y, y + m • B.δ = z := ⟨_, sub_add_cancel ..⟩
  --> ⊢ HasDerivAt (fun x_1 => ⟪B.transfer (B.disp ι m) x_1 h s (y + m • B.δ), (spinLift ι) x⟫) ⟪B.disp ι m (y + m • B.δ), …⟫ 0
  have h0 := Jet.const (y + m • B.δ)
  --> h0 : Jet (fun x => y + m • B.δ) (y + m • B.δ) 0
  have h1 := (h0.shift B s).ρ B
  --> h1 : Jet (fun a => B.ρ a * B.shift a s (y + m • B.δ)) (y + m • B.δ) (0 + (1 / 2 * sign s) • B.g - B.ω * (y + m • B.δ))
  have h2 := h1.shift B
  --> h2 : ∀ (s_1 : Bool), Jet (fun a => B.shift a s_1 (B.ρ a * B.shift a s (y + m • B.δ))) (y + m • B.δ) (0 + (1 / 2 * sign s) • B.g - B.ω * (y + m • B.δ) + (1 / 2 * sign s_1) • B.g)
  simp only [transfer, real_inner_smul_left]
  --> ⊢ HasDerivAt (fun x_1 => B.half x_1 h s (y + m • B.δ) * ⟪B.dress (B.disp ι m) x_1 h (B.next x_1 s (y + m • B.δ)), (spinLift ι) x⟫) … 0
  simp only [PiLp.inner_apply, dress, disp, real_inner_smul_left, spinLift_apply, inner_coh, next]
  refine ((h0.half B h s).fun_mul (.fun_sum fun σ _ => ((?_ : HasDerivAt (hop · s σ) (if s = σ then 0 else 1) 0).fun_mul
    (h1.half B h σ)).fun_mul (((((h2 σ).dot B.δ).const_mul m).sub_const _).exp.fun_mul (hasDerivAt_eval
      (w := fun a => B.O *ᵥ _) (w' := B.O *ᵥ _) (fun k => Jet.dot ⟨rfl, fun l => ((h2 σ).2 l).sub_const _⟩ _) _)))).congr_deriv ?_
  --> σ : Bool;  x✝ : σ ∈ Finset.univ  ⊢ HasDerivAt (fun x => hop x s σ) (if s = σ then 0 else 1) 0
  · unfold hop; split_ifs
    --> h✝ : s = σ  ⊢ HasDerivAt (fun x => 1) 0 0
    exacts [hasDerivAt_const .., hasDerivAt_id _]
  have e : 0 + (1 / 2 * sign s) • B.g - B.ω * (y + m • B.δ) + (1 / 2 * sign s) • B.g = (sign s - m) • B.g - B.ω * y := by
    rw [mul_add, mul_smul_comm, ω_δ]; /-> ⊢ 0 + (1 / 2 * sign s) • B.g - (B.ω * y + m • B.g) + (1 / 2 * sign s) • B.g = (sign s - m) • B.g - B.ω * y -/ module
  have e' (f : Bool → ℝ) : ∑ σ, f σ = f s + f !s := by cases s <;> simp [add_comm]
  have e1 (σ z) : B.half 0 h σ z = 1 := by simp [half]
  simp only [e', (h2 _).1, e, e1, add_sub_cancel_right, Pi.add_apply]
  simp only [map_sub, smul_eval, eval_ham, Ω_O, ← B.O_g, O_dot, hop, if_true,
    Bool.self_ne_not, if_false, Matrix.mulVec_sub, Matrix.mulVec_smul, sub_dotProduct, smul_dotProduct, dotProduct_sub,
    dotProduct_add, dotProduct_smul, smul_eq_mul, c_eq]
  rw [show B.δ ⬝ᵥ (B.ω * y) = B.g ⬝ᵥ y from B.ω_δ ▸ Fintype.sum_congr _ _ fun k => by dsimp; ring, dotProduct_comm B.g B.δ]
  ring

theorem tendsto_transfer (hι : DenseRange ι) {T : ℝ → Spinor E →L[ℝ] Spinor E}
    (hT : ∀ᶠ a in 𝓝[>] 0, (∀ x y, ⟪T a x, y⟫ = ⟪x, T a y⟫) ∧ ∀ s z, T a (put s (B.disp ι m z)) = B.transfer (B.disp ι m) a h s z) (x : Fock K) :
    Tendsto (fun a => a⁻¹ • (T a (spinLift ι x) - spinLift ι x)) (𝓝[>] 0)
      (𝓝 (spinLift ι (B.ham (h + B.c * m) m x - (B.c * m ^ 2 / 2) • x))) := by
  obtain ⟨f, hf, H⟩ : ∃ f : ℝ → Spinor E, DifferentiableAt ℝ f 0 ∧ ∀ a (T : Spinor E →L[ℝ] Spinor E),
      (∀ s z, T (put s (B.disp ι m z)) = B.transfer (B.disp ι m) a h s z) → T (spinLift ι x) = f a := by
    choose f hf H using fun s => B.exists_transfer ι m h hι s (x s)
    --> f : Bool → ℝ → Spinor E;  hf : ∀ (s : Bool), DifferentiableAt ℝ (f s) 0
    --> H : ∀ (s : Bool) (a : ℝ) (T : Spinor E →L[ℝ] Spinor E), (∀ (z : Fin K → ℝ), T ((put s) (B.disp ι m z)) = B.transfer (B.disp ι m) a h s z) → T ((put s) (ι (x.ofLp s))) = f s a
    refine ⟨_, .fun_sum (u := .univ) fun s _ => hf s, fun a T hT => ?_⟩
    --> hT✝ : ∀ᶠ (a : ℝ) in 𝓝[>] 0, (∀ (x y : Spinor E), ⟪(T✝ a) x, y⟫ = ⟪x, (T✝ a) y⟫) ∧ ∀ (s : Bool) (z : Fin K → ℝ), (T✝ a) ((put s) (B.disp ι m z)) = B.transfer (B.disp ι m) a h s z
    --> a : ℝ;  T : Spinor E →L[ℝ] Spinor E
    --> hT : ∀ (s : Bool) (z : Fin K → ℝ), T ((put s) (B.disp ι m z)) = B.transfer (B.disp ι m) a h s z
    --> ⊢ T ((spinLift ι) x) = ∑ i, f i a
    rw [← sum_put (spinLift ι x), map_sum]
    --> ⊢ ∑ x_1, T ((put x_1) (((spinLift ι) x).ofLp x_1)) = ∑ i, f i a
    exact Fintype.sum_congr _ _ fun s => H s a T (hT s)
  have h1 := hf.hasDerivAt.tendsto_slope_zero_right
  --> h1 : Tendsto (fun t => t⁻¹ • (f (0 + t) - f 0)) (𝓝[>] 0) (𝓝 (deriv f 0))
  have h0 (s z) : put s (B.disp ι m z) = B.transfer (B.disp ι m) 0 h s z := PiLp.ext fun σ => by
    --> s : Bool;  z : Fin K → ℝ;  σ : Bool
    --> ⊢ ((put s) (B.disp ι m z)).ofLp σ = (B.transfer (B.disp ι m) 0 h s z).ofLp σ
    simp [transfer, dress, half, next, shift, ((Jet.const z).ρ B).1, hop, put_apply, eq_comm (a := s)]
  simp only [← H 0 1 h0, zero_add, one_apply_eq_self] at h1
  --> h1 : Tendsto (fun t => t⁻¹ • (f t - (spinLift ι) x)) (𝓝[>] 0) (𝓝 (deriv f 0))
  replace h1 := h1.congr' (hT.mono fun a ha => congrArg (fun y => a⁻¹ • (y - spinLift ι x)) (H a _ ha.2).symm)
  --> h1 : Tendsto (fun a => a⁻¹ • ((T a) ((spinLift ι) x) - (spinLift ι) x)) (𝓝[>] 0) (𝓝 (deriv f 0))
  refine h1.mono_right (le_of_eq (congrArg 𝓝 (sub_eq_zero.1 ((B.coherent_disp ι m hι).eq_zero fun s z => ?_))))
  --> s : Bool;  z : Fin K → ℝ
  --> ⊢ ⟪(put s) (B.disp ι m z), deriv f 0 - (spinLift ι) ((B.ham (h + B.c * m) m) x - (B.c * m ^ 2 / 2) • x)⟫ = 0
  rw [inner_sub_right, sub_eq_zero, inner_put _ _ (spinLift ι _)]
  --> ⊢ ⟪(put s) (B.disp ι m z), deriv f 0⟫ = ⟪B.disp ι m z, ((spinLift ι) …).ofLp s⟫
  refine tendsto_nhds_unique (tendsto_const_nhds.inner h1) ((B.hasDerivAt_transfer ι m h s z x).tendsto_slope_zero_right.congr' ?_)
  --> ⊢ (fun t => t⁻¹ • (⟪B.transfer (B.disp ι m) (0 + t) h s z, (spinLift ι) x⟫ - ⟪B.transfer (B.disp ι m) 0 h s z, (spinLift ι) x⟫)) =ᶠ[𝓝[>] 0] fun t => ⟪(put s) (B.disp ι m z), t⁻¹ • ((T t) ((spinLift ι) x) - (spinLift ι) x)⟫
  filter_upwards [hT] with a ha
  --> a : ℝ
  --> ha : (∀ (x y : Spinor E), ⟪(T a) x, y⟫ = ⟪x, (T a) y⟫) ∧ ∀ (s : Bool) (z : Fin K → ℝ), (T a) ((put s) (B.disp ι m z)) = B.transfer (B.disp ι m) a h s z
  --> ⊢ a⁻¹ • (⟪B.transfer (B.disp ι m) (0 + a) h s z, (spinLift ι) x⟫ - …) = ⟪(put s) (B.disp ι m z), a⁻¹ • ((T a) ((spinLift ι) x) - (spinLift ι) x)⟫
  rw [zero_add, ← h0, ← ha.2, ha.1, real_inner_smul_right, inner_sub_right, smul_eq_mul]

end Modes

end

end QSK.Boson
end

section -- Path.Rates
/-! The derivatives of `F`, `R`, `Q` and `T` along a segment. -/

namespace QSK.Path

open MeasureTheory Set Filter Topology Many Chain

variable {a c' γ s : ℝ} {N : ℕ} {S J : Set ℝ} {φ φ₁ φ' ψ ψ₁ ψ' : ℝ → ℝ → ℝ} {𝔉 : Family}

theorem BC.of_compact {X : Type*} [TopologicalSpace X] [CompactSpace X] {f : X → ℝ} (c : Continuous f) : BC f :=
  ⟨c, _, ContinuousMap.norm_coe_le_norm ⟨f, c⟩⟩

theorem BC.slice (b : BC fun x : ℝ × ℝ => φ x.1 x.2) (s : ℝ) : BC (φ s) := b.comp (.prodMk_right s)

theorem Sites.of_compact {X : Type*} [TopologicalSpace X] [CompactSpace X] [Nonempty X] (K : X → Site a N)
    (d : ∀ τ, Continuous fun x => (K x).D τ) (c : Continuous fun x => (K x).c) : Sites K :=
  have ⟨t, _, l⟩ := isCompact_univ.exists_isMaxOn univ_nonempty c.continuousOn
  ⟨fun τ => .of_compact (d τ), .of_compact c, _, (K t).c_lt, fun _ => l trivial⟩
namespace State
variable (K K' : State 𝔉 a N)

theorem eq_of {K K' : State 𝔉 a N} (hD : K.D = K'.D) (hq : K.q = K'.q) : K = K' := by
  obtain ⟨⟨⟩, _, _, e⟩ := K
  --> mem✝ : q✝ ∈ 𝔉.I;  D✝ : ZMod N → ℝ;  ferro✝ : Ferro a D✝;  c_lt✝ : c✝ < 1
  --> e : { D := D✝, c := c✝, ferro := ferro✝, c_lt := c_lt✝ }.c = 𝔉.c q✝
  --> hD : { D := D✝, c := c✝, ferro := ferro✝, c_lt := c_lt✝, q := q✝, mem := mem✝, c_eq := e }.D = K'.D
  --> hq : { D := D✝, c := c✝, ferro := ferro✝, c_lt := c_lt✝, q := q✝, mem := mem✝, c_eq := e }.q = K'.q
  --> ⊢ { D := D✝, c := c✝, ferro := ferro✝, c_lt := c_lt✝, q := q✝, mem := mem✝, c_eq := e } = K'
  obtain ⟨⟨⟩, _, _, e'⟩ := K'
  --> mem✝¹ : q✝¹ ∈ 𝔉.I;  ferro✝¹ : Ferro a D✝¹;  c_lt✝¹ : c✝¹ < 1
  --> e : { D := D✝¹, c := c✝¹, ferro := ferro✝¹, c_lt := c_lt✝¹ }.c = 𝔉.c q✝¹
  --> e' : { D := D✝, c := c✝, ferro := ferro✝, c_lt := c_lt✝ }.c = 𝔉.c q✝
  --> hD : { D := D✝¹, c := c✝¹, ferro := ferro✝¹, c_lt := c_lt✝¹, q := q✝¹, mem := mem✝¹, c_eq := e }.D = { D := D✝, c := c✝, ferro := ferro✝, c_lt := c_lt✝, q := q✝, mem := mem✝, c_eq := e' }.D
  --> hq : { D := D✝¹, c := c✝¹, ferro := ferro✝¹, c_lt := c_lt✝¹, q := q✝¹, mem := mem✝¹, c_eq := e }.q = { D := D✝, c := c✝, ferro := ferro✝, c_lt := c_lt✝, q := q✝, mem := mem✝, c_eq := e' }.q
  --> ⊢ { D := D✝¹, c := c✝¹, ferro := ferro✝¹, c_lt := c_lt✝¹, q := q✝¹, mem := mem✝¹, c_eq := e } = { D := D✝, c := c✝, ferro := ferro✝, c_lt := c_lt✝, q := q✝, mem := mem✝, c_eq := e' }
  cases hD
  --> e : { D := D✝, c := c✝¹, ferro := ferro✝¹, c_lt := c_lt✝¹ }.c = 𝔉.c q✝¹
  --> hq : { D := D✝, c := c✝¹, ferro := ferro✝¹, c_lt := c_lt✝¹, q := q✝¹, mem := mem✝¹, c_eq := e }.q = …
  --> ⊢ { D := D✝, c := c✝¹, ferro := ferro✝¹, c_lt := c_lt✝¹, q := q✝¹, mem := mem✝¹, c_eq := e } = …
  cases hq
  --> e : { D := D✝, c := c✝¹, ferro := ferro✝¹, c_lt := c_lt✝¹ }.c = 𝔉.c q✝
  --> ⊢ { D := D✝, c := c✝¹, ferro := ferro✝¹, c_lt := c_lt✝¹, q := q✝, mem := mem✝¹, c_eq := e } = …
  cases e.trans e'.symm
  --> e : { D := D✝, c := c✝, ferro := ferro✝¹, c_lt := c_lt✝¹ }.c = 𝔉.c q✝
  --> ⊢ { D := D✝, c := c✝, ferro := ferro✝¹, c_lt := c_lt✝¹, q := q✝, mem := mem✝¹, c_eq := e } = …
  rfl

theorem seg_D (hs : s ∈ Icc 0 1) : (K.seg K' s).D = K.D + s • (K'.D - K.D) := funext fun _ => lerp_eq hs
theorem seg_q (hs : s ∈ Icc 0 1) : (K.seg K' s).q = K.q + s * (K'.q - K.q) := lerp_eq hs
theorem seg_zero : K.seg K' 0 = K := eq_of (by simp [seg_D]) (by simp [seg_q])
theorem seg_one : K.seg K' 1 = K' := eq_of (by simp [seg_D]) (by simp [seg_q])

theorem γ_mem (s : ℝ) : K.γ K' s ∈ Icc (𝔉.lo (K.seg K' s).q) 𝔉.Γ :=
  (Classical.epsilon_spec (𝔉.piece _ (K.seg K' s).mem _ K'.mem)).1

/-- For `s ∈ S` the segment stays in one piece. -/
structure Within (S : Set ℝ) (γ : ℝ) : Prop where
  convex : Convex ℝ S
  sub : S ⊆ Icc 0 1
  piece : ∃ J, Piece 𝔉.c 𝔉.P 𝔉.law J γ ∧ MapsTo (fun s => (K.seg K' s).q) S J

theorem exists_within {t : ℝ} (hs : s ∈ Icc 0 1) (ht : t ∈ Icc 0 1)
    (h : ∃ J, Piece 𝔉.c 𝔉.P 𝔉.law J γ ∧ ∀ᶠ e in 𝓝[≥] 0, (K.seg K' s).q + e * ((K.seg K' t).q - (K.seg K' s).q) ∈ J) :
    ∃ e > 0, K.Within K' (uIcc s (s + e * (t - s))) γ := by
  obtain ⟨J, p, h⟩ := h
  --> J : Set ℝ;  p : Piece 𝔉.c 𝔉.P 𝔉.law J γ
  --> h : ∀ᶠ (e : ℝ) in 𝓝[≥] 0, (K.seg K' s).q + e * ((K.seg K' t).q - (K.seg K' s).q) ∈ J
  obtain ⟨e, he, e0, e1⟩ := ((h.filter_mono (nhdsWithin_mono _ Ioi_subset_Ici_self)).and (Ioc_mem_nhdsGT one_pos)).exists
  --> e : ℝ;  he : (K.seg K' s).q + e * ((K.seg K' t).q - (K.seg K' s).q) ∈ J;  e0 : 0 < e;  e1 : e ≤ 1
  have c : Convex ℝ (Icc 0 1 ∩ {s | K.q + s * (K'.q - K.q) ∈ J}) :=
    (convex_Icc 0 1).inter ((p.1.translate_preimage_right K.q).linear_preimage (.mulRight ℝ _))
  have h0 := h.self_of_nhdsWithin self_mem_Ici
  --> h0 : (K.seg K' s).q + 0 * ((K.seg K' t).q - (K.seg K' s).q) ∈ J
  rw [seg_q _ _ hs, seg_q _ _ ht] at he h0
  --> he : K.q + s * (K'.q - K.q) + e * (K.q + t * (K'.q - K.q) - (K.q + s * (K'.q - K.q))) ∈ J
  --> h0 : K.q + s * (K'.q - K.q) + 0 * (K.q + t * (K'.q - K.q) - (K.q + s * (K'.q - K.q))) ∈ J
  have := c.ordConnected.uIcc_subset (y := s + e * (t - s)) ⟨hs, by simpa using h0⟩
    ⟨(convex_Icc 0 1).add_smul_sub_mem hs ht ⟨e0.le, e1⟩, mem_ofPred.2 (by convert he using 1; /-> ⊢ K.q + (s + e * (t - s)) * (K'.q - K.q) = K.q + s * (K'.q - K.q) + e * (K.q + t * (K'.q - K.q) - (K.q + s * (K'.q - K.q))) -/ ring)⟩
  --> this : uIcc s (s + e * (t - s)) ⊆ Icc 0 1 ∩ {s | K.q + s * (K'.q - K.q) ∈ J}
  exact ⟨e, e0, convex_uIcc .., fun _ h => (this h).1, J, p, fun _ h => mem_of_eq_of_mem (K.seg_q K' (this h).1) (this h).2⟩

theorem rate_of_within {f : ℝ → ℝ} (f' : ℝ → ℝ → ℝ) (h : ∀ S γ, K.Within K' S γ → ∀ s ∈ S, HasDerivWithinAt f (f' γ s) S s) :
    Rate f fun s => f' (K.γ K' s) s := by
  have r s (hs : s ∈ Ico 0 1) : HasDerivWithinAt f (f' (K.γ K' s) s) (Ici s) s := by
    obtain ⟨e, e0, w⟩ := K.exists_within K' (γ := K.γ K' s) ⟨hs.1, hs.2.le⟩ unitInterval.one_mem
      (by rw [seg_one]; /-> ⊢ ∃ J, Piece 𝔉.c 𝔉.P 𝔉.law J (K.γ K' s) ∧ ∀ᶠ (e : ℝ) in 𝓝[≥] 0, (K.seg K' s).q + e * (K'.q - (K.seg K' s).q) ∈ J -/ exact (Classical.epsilon_spec (𝔉.piece _ (K.seg K' s).mem _ K'.mem)).2)
    --> e : ℝ;  e0 : e > 0;  w : K.Within K' (uIcc s (s + e * (1 - s))) (K.γ K' s)
    exact (h _ _ w s left_mem_uIcc).mono_of_mem_nhdsWithin
      (mem_of_superset (Icc_mem_nhdsGE (lt_add_of_pos_right _ (mul_pos e0 (sub_pos.2 hs.2)))) Icc_subset_uIcc)
  refine ⟨fun s hs => ?_, r⟩
  --> s : ℝ;  hs : s ∈ Icc 0 1  ⊢ ContinuousWithinAt f (Icc 0 1) s
  rw [← Icc_union_Icc_eq_Icc hs.1 hs.2]
  --> ⊢ ContinuousWithinAt f (Icc 0 s ∪ Icc s 1) s
  refine .union ?_ ?_
  --> ⊢ ContinuousWithinAt f (Icc 0 s) s
  · rcases hs.1.eq_or_lt with rfl | l
    --> hs : 0 ∈ Icc 0 1  ⊢ ContinuousWithinAt f (Icc 0 0) 0
    · simp
    --> l : 0 < s
    obtain ⟨γ, -, p⟩ := 𝔉.piece _ (K.seg K' s).mem _ (K.seg K' 0).mem
    --> γ : ℝ
    --> p : ∃ J, Piece 𝔉.c 𝔉.P 𝔉.law J γ ∧ ∀ᶠ (e : ℝ) in 𝓝[≥] 0, (K.seg K' s).q + e * ((K.seg K' 0).q - (K.seg K' s).q) ∈ J
    obtain ⟨e, e0, w⟩ := K.exists_within K' hs unitInterval.zero_mem p
    --> e : ℝ;  e0 : e > 0;  w : K.Within K' (uIcc s (s + e * (0 - s))) γ
    exact ((h _ _ w s left_mem_uIcc).continuousWithinAt.mono_of_mem_nhdsWithin
      (mem_of_superset (Icc_mem_nhdsLE (by linarith [mul_pos e0 l])) Icc_subset_uIcc')).mono Icc_subset_Iic_self
  --> ⊢ ContinuousWithinAt f (Icc s 1) s
  · rcases hs.2.eq_or_lt with rfl | l
    --> hs : 1 ∈ Icc 0 1  ⊢ ContinuousWithinAt f (Icc 1 1) 1
    exacts [by simp, (r s ⟨hs.1, l⟩).continuousWithinAt.mono Icc_subset_Ici_self]

variable {K K'} in
theorem Within.c (W : K.Within K' S γ) (hs : s ∈ S) : HasDerivWithinAt (fun s => (K.seg K' s).c) (-(γ * (K'.q - K.q))) S s :=
  have ⟨_, p, m⟩ := W.piece
  (((((deriv_lerp (W.2 hs)).mono W.2).sub_const _).const_mul γ).const_sub _).congr_of_mem
    (fun _ ht => p.affine _ (m hs) _ (m ht)) hs

theorem rate_c : Rate (fun s => (K.seg K' s).c) fun s => -(K.γ K' s * (K'.q - K.q)) :=
  (K.rate_of_within K' _ fun _ _ W _ => W.c :)

@[fun_prop] theorem sites_seg : Sites fun s => (K.seg K' s).toSite := by
  convert (Sites.of_compact (fun s : unitInterval => (K.seg K' s).toSite) (fun _ => bc_lerp.1.comp continuous_subtype_val)
    (K.rate_c K').1.domRestrict).comp (continuous_projIcc (h := zero_le_one)) using 3 with s
  --> s : ℝ  ⊢ K.seg K' s = K.seg K' ↑(projIcc 0 1 ⋯ s)
  exact eq_of (funext fun _ => (lerp_eq (projIcc 0 1 zero_le_one s).2).symm) (lerp_eq (projIcc 0 1 zero_le_one s).2).symm

end State

/-- A bounded `Curve`. -/
structure Test (S : Set ℝ) (φ φ₁ φ' : ℝ → ℝ → ℝ) : Prop where
  bc : BC fun x : ℝ × ℝ => φ x.1 x.2
  curve : ∃ φ₂, Curve S φ φ₁ φ₂ φ'

theorem Test.congr (h : Test S φ φ₁ φ') (e₁ : ∀ s h, φ₁ s h = ψ₁ s h) (e' : ∀ s h, φ' s h = ψ' s h) : Test S φ ψ₁ ψ' :=
  funext₂ e₁ ▸ funext₂ e' ▸ h

theorem Test.mul : Test S φ φ₁ φ' → Test S ψ ψ₁ ψ' → Test S (fun s h => φ s h * ψ s h)
    (fun s h => φ₁ s h * ψ s h + φ s h * ψ₁ s h) fun s h => φ' s h * ψ s h + φ s h * ψ' s h
  | ⟨b, _, e, d₁, d₂, d, _, _, _, _, _⟩, ⟨b', _, e', d₁', d₂', d', _, _, _, _, _⟩ =>
    ⟨b.mul b', _, fun s h => by rw [e, e'], fun s h => (d₁ s h).mul (d₁' s h),
      fun s h => ((d₂ s h).mul (d₁' s h)).add ((d₁ s h).mul (d₂' s h)), fun s hs h => (d s hs h).mul (d' s hs h),
      (b.mul b').1, (b.mul b').lin, by fun_prop, by fun_prop, by fun_prop⟩

variable [NeZero N] {δ : ZMod N → ℝ}

theorem Test.dot {φ φ₁ φ' : ZMod N → ℝ → ℝ → ℝ} (h : ∀ τ, Test S (φ τ) (φ₁ τ) (φ' τ)) (a : ℝ) (k : ZMod N → ℝ) :
    Test S (fun s h => dot a (φ · s h) k) (fun s h => dot a (φ₁ · s h) k) fun s h => dot a (φ' · s h) k := by
  choose φ₂ c using fun τ => (h τ).2
  --> φ₂ : ZMod N → ℝ → ℝ → ℝ;  c : ∀ (τ : ZMod N), Curve S (φ τ) (φ₁ τ) (φ₂ τ) (φ' τ)
  have b {F : ℝ × ℝ → _} h := BC.dot (a := a) (F := F) h fun τ => .const (k τ)
  --> b : ∀ {F : ℝ × ℝ → ZMod N → ℝ}, (∀ (τ : ZMod N), BC fun x => F x τ) → BC fun x => Chain.dot a (F x) k
  have b0 := b fun τ => (h τ).1
  --> b0 : BC fun x => Chain.dot a (fun τ => φ τ x.1 x.2) k
  exact ⟨b0, _, fun s h => by simp only [(c _).even],
    fun s h => .const_mul a (.fun_sum fun τ _ => ((c τ).d₁ s h).mul_const _),
    fun s h => .const_mul a (.fun_sum fun τ _ => ((c τ).d₂ s h).mul_const _),
    fun s hs h => .const_mul a (.fun_sum fun τ _ => ((c τ).d' s hs h).mul_const _),
    b0.1, b0.lin, b fun τ => (c τ).bc₁, b fun τ => (c τ).bc₂, b fun τ => (c τ).bc'⟩

namespace Sites
variable {K : ℝ → Site a N} (hK : Sites K) (M : ∀ s ∈ S, ∀ h, Moves K (fun _ => h) δ c' 0 S s) (τ : ZMod N)
include hK M

theorem curve_f : Curve S (K · |>.f) (K · |>.m) (K · |>.z) fun s h => (dot a ((K s).G · h) δ + c' * (K s).m h ^ 2) / 2 := by
  have c := Site.continuous_f (hK.comp continuous_fst) continuous_snd
  --> c : Continuous fun x => (K x.1).f x.2
  refine ⟨fun s => (K s).f_neg, fun s => (K s).deriv_f, fun s => (K s).deriv_m, fun s hs h => by simpa using (M s hs h).f,
    c, ?_, by fun_prop, by fun_prop, by fun_prop⟩
  --> ⊢ Lin fun x => (K x.1).f x.2
  obtain ⟨C, hC⟩ : ∃ C, ∀ s, |(K s).f 0| ≤ C := by
    choose C hC using fun τ => (hK.D τ).2
    --> C : ZMod N → ℝ;  hC : ∀ (τ : ZMod N) (x : ℝ), |(K x).D τ| ≤ C τ
    refine ((isCompact_Icc (a := -C) (b := C)).exists_bound_of_continuousOn
      (continuous_pressure (K 0).ferro.1 continuous_id (BC.const 0).1).continuousOn).imp fun _ h s => ?_
    --> h : ∀ x ∈ Icc (-C) C, ‖pressure a (id x) 0‖ ≤ x✝;  s : ℝ  ⊢ |(K s).f 0| ≤ x✝
    simpa [Site.f, Site.y_zero, Site.m_zero] using h (K s).D ⟨fun τ => (abs_le.1 (hC τ s)).1, fun τ => (abs_le.1 (hC τ s)).2⟩
  refine Lin.mono (g := fun x => C + |x.2|) (by fun_prop) c.measurable fun x => ?_
  --> x : ℝ × ℝ  ⊢ ‖(K x.1).f x.2‖ ≤ C + |x.2|
  have := (abs_sub_abs_le_abs_sub _ _).trans ((K x.1).lipschitz_f.dist_le_mul x.2 0)
  --> this : |(K x.1).f x.2| - |(K x.1).f 0| ≤ ↑1 * dist x.2 0
  norm_num at this ⊢
  --> this : |(K x.1).f x.2| ≤ |x.2| + |(K x.1).f 0|  ⊢ |(K x.1).f x.2| ≤ C + |x.2|
  linarith [hC x.1]

theorem test_G : Test S (K · |>.G τ) (fun s h => -(K s).g τ h) fun s h => dot a ((K s).ℒ τ · h) δ - c' * (K s).m h * (K s).g τ h :=
  have b := Site.bc_G τ (hK.comp continuous_fst) continuous_snd
  ⟨b, _, fun s => (K s).G_neg τ, fun s => (K s).deriv_G τ, fun s h => ((K s).deriv_g τ h).neg,
    fun s hs h => by simpa using (M s hs h).G τ, b.1, b.lin, by fun_prop, by fun_prop, by fun_prop⟩

theorem test_χ : Test S (K · |>.χ) (K · |>.χ') fun s h => letI K := K s
    K.χ h ^ 2 * mass a δ - (1 - K.ϑ * K.χ h) ^ 2 * dot a (K.g' · h) δ / 2 + c' * K.m h * K.χ' h := by
  have := Test.dot (hK.test_G M) a fun _ => 1
  --> this : Test S (fun s h => dot a (fun x => (K s).G x h) fun x => 1) (fun s h => dot a (fun x => -(K s).g x h) fun x => 1) fun s h => dot a (fun x => dot a (fun x_1 => (K s).ℒ x x_1 h) δ - c' * (K s).m h * (K s).g x h) fun x => 1
  simp only [dot_eq_mass _ _ fun _ => 1, mul_one] at this
  --> this : Test S (fun s h => mass a fun x => (K s).G x h) (fun s h => mass a fun x => -(K s).g x h) fun s h => mass a fun x => …
  refine this.congr (fun _ _ => mass_neg' ..) fun s h => ?_
  --> s h : ℝ  ⊢ (mass a fun x => dot a (fun x_1 => (K s).ℒ x x_1 h) δ - c' * (K s).m h * (K s).g x h) = …
  simp only [mass_sub', mass_left, Site.mass_g, mass_dot]
  --> ⊢ dot a (fun τ' => mass a fun x => (K s).ℒ x τ' h) δ - c' * (K s).m h * -(K s).χ' h = …
  simp only [fun τ => funext fun τ' => congrFun ((K s).ℒ_symm τ' τ) h, Site.mass_ℒ]
  --> ⊢ dot a (fun τ' => (K s).χ h ^ 2 - (1 - (K s).ϑ * (K s).χ h) ^ 2 * (K s).g' τ' h / 2) δ - c' * (K s).m h * -(K s).χ' h = …
  msplit
  --> ⊢ (K s).χ h ^ 2 * mass a δ - (1 - (K s).ϑ * (K s).χ h) ^ 2 * dot a (fun τ => (K s).g' τ h) δ / 2 - c' * (K s).m h * -(K s).χ' h = (K s).χ h ^ 2 * mass a δ - (1 - (K s).ϑ * (K s).χ h) ^ 2 * dot a (fun τ => (K s).g' τ h) δ / 2 + c' * (K s).m h * (K s).χ' h
  ring

theorem test_z : Test S (K · |>.z) (fun s h => (K s).χ' h * (K s).y' h ^ 2) fun s h => letI K := K s
    c' * (K.z h ^ 2 + K.m h * (K.χ' h * K.y' h ^ 2)) - dot a (K.g' · h) δ / 2 := by
  obtain ⟨-, _, e, -, d₂, d, -, -, -, _, -⟩ := hK.test_χ M
  --> w✝ : ℝ → ℝ → ℝ;  e : ∀ (s h : ℝ), (K s).χ (-h) = (K s).χ h
  --> d₂ : ∀ (s h : ℝ), HasDerivAt (K s).χ' (w✝ s h) h
  --> d : ∀ s ∈ S, ∀ (h : ℝ), HasDerivWithinAt (fun x => (K x).χ h) ((K s).χ h ^ 2 * mass a δ - (1 - (K s).ϑ * (K s).χ h) ^ 2 * dot a (fun x => (K s).g' x h) δ / 2 + c' * (K s).m h * (K s).χ' h) S s
  --> bc₂✝ : BC fun x => w✝ x.1 x.2
  have b := Site.bc_y' (hK.comp continuous_fst) continuous_snd
  --> b : BC fun x => (K x.1).y' x.2
  have i {f : ℝ → ℝ} {x s} (d : HasDerivWithinAt f x S s) (p : 0 < f s) : HasDerivWithinAt (f ·)⁻¹ (-x * (f s)⁻¹ ^ 2) S s :=
    (d.inv p.ne').congr_deriv (by ring)
  refine ((hK.test_χ M).mul (ψ := (K · |>.y')) ⟨b, _, fun s h => by simp only [Site.y', e], fun s => (K s).deriv_y',
    fun s h => ((d₂ s h).const_mul _).fun_mul (((K s).deriv_y' h).fun_pow 2),
    fun s hs h => i (((M s hs h).ϑ.fun_mul (d s hs h)).const_sub 1) ((K s).one_sub_pos h), b.1, b.lin,
    by fun_prop, by fun_prop, by simp only [← Site.y'.eq_1]; fun_prop⟩).congr
    (fun s h => (((K s).deriv_χ h).mul ((K s).deriv_y' h)).unique ((K s).deriv_z h)) fun s h => ?_
  --> s h : ℝ
  --> ⊢ ((K s).χ h ^ 2 * mass a δ - (1 - (K s).ϑ * (K s).χ h) ^ 2 * dot a (fun x => (K s).g' x h) δ / 2 + c' * (K s).m h * (K s).χ' h) * (K s).y' h + (K s).χ h * (- -((c' - mass a δ) * (K s).χ h + (K s).ϑ * ((K s).χ h ^ 2 * mass a δ - (1 - (K s).ϑ * (K s).χ h) ^ 2 * dot a (fun x => (K s).g' x h) δ / 2 + c' * (K s).m h * (K s).χ' h)) * (1 - (K s).ϑ * (K s).χ h)⁻¹ ^ 2) = …
  simp only [Site.z, Site.y', mul_comm (K s).ϑ ((K s).χ h)]
  field [(mul_comm (K s).ϑ _ ▸ (K s).one_sub_pos h).ne']

end Sites

namespace State
variable (K K' : State 𝔉 a N) (τ τ' : ZMod N)

@[fun_prop] theorem l1_n : L1 fun h => K.n h := K.law.l1_u.sub (K.law.l1_B (by l1))

/-- The defining property of `n`. -/
theorem integral_n {φ φ₁ φ₂ : ℝ → ℝ} (d₁ : ∀ h, HasDerivAt φ (φ₁ h) h) (d₂ : ∀ h, HasDerivAt φ₁ (φ₂ h) h) (b₁ : BC φ₁)
    (b₂ : BC φ₂) (e : φ₁ 0 = 0) : ∫ h in Ioi 0, K.n h * φ₁ h = K.law.E φ₂ + K.law.B φ K.z := by
  have := K.law.l1_B (ψ := K.z) (by l1)
  --> this : L1 fun h => K.law.B (below h) K.z
  rw [K.law.stein d₂ b₁.bdd b₂.tame, K.law.B_eq d₁ b₁ (by l1), e, mul_zero, sub_zero, ← sub_eq_add_neg, ← integral_sub (by l1) (by l1)]
  --> ⊢ ∫ (h : ℝ) in Ioi 0, K.n h * φ₁ h = ∫ (a_1 : ℝ) in Ioi 0, K.law.u a_1 * φ₁ a_1 - K.law.B (below a_1) K.z * φ₁ a_1
  simp only [n, sub_mul]

/-- The derivative of `Eφ` in the direction `(δ, d)`, if `φ'` is that of `φ`. -/
noncomputable def dE (δ : ZMod N → ℝ) (d γ : ℝ) (φ φ₁ φ' : ℝ → ℝ) : ℝ := K.law.E (fun h => φ' h + γ * d * K.m h * φ₁ h) +
  d / 2 * (∫ h in Ioi 0, K.n h * φ₁ h) + dot a (fun τ => K.law.B φ (K.G τ)) δ / 2

namespace Within
variable {K K'} (W : K.Within K' S γ)
include W

omit [NeZero N] in
theorem moves (s : ℝ) (hs : s ∈ S) (h : ℝ) :
    Moves (fun s => (K.seg K' s).toSite) (fun _ => h) (K'.D - K.D) (-(γ * (K'.q - K.q))) 0 S s :=
  ⟨K.sites_seg K', continuous_const, fun _ => (deriv_lerp (W.2 hs)).mono W.2, W.c hs, hasDerivWithinAt_const ..⟩

theorem E (T : Test S φ φ₁ φ') (hs : s ∈ S) : HasDerivWithinAt (fun s => (K.seg K' s).law.E (φ s))
    ((K.seg K' s).dE (K'.D - K.D) (K'.q - K.q) γ (φ s) (φ₁ s) (φ' s)) S s := by
  obtain ⟨J, p, m⟩ := W.piece
  --> J : Set ℝ;  p : Piece 𝔉.c 𝔉.P 𝔉.law J γ;  m : MapsTo (fun s => (K.seg K' s).q) S J
  obtain ⟨b, φ₂, c⟩ := T
  --> b : BC fun x => φ x.1 x.2;  φ₂ : ℝ → ℝ → ℝ;  c : Curve S φ φ₁ φ₂ φ'
  refine ((p.deriv W.1 bc_lerp m (fun _ h => (deriv_lerp (W.2 h)).mono W.2) ((K.sites_seg K').curve_f W.moves)
    (fun _ => Site.terminal _) s hs).2 c b).congr_deriv ?_
  --> ⊢ (((𝔉.law (lerp K.q K'.q s) (K.seg K' s).f).E fun h => φ' s h + (K'.q - K.q) * (φ₂ s h / 2 + γ * (K.seg K' s).m h * φ₁ s h)) + (𝔉.law (lerp K.q K'.q s) (K.seg K' s).f).B (φ s) fun h => (dot a (fun x => (K.seg K' s).G x h) (K'.D - K.D) + -(γ * (K'.q - K.q)) * (K.seg K' s).m h ^ 2) / 2 + (K'.q - K.q) * ((K.seg K' s).z h + γ * (K.seg K' s).m h ^ 2) / 2) = (K.seg K' s).dE (K'.D - K.D) (K'.q - K.q) γ (φ s) (φ₁ s) (φ' s)
  have b₁ := c.bc₁.slice s
  --> b₁ : BC (φ₁ s)
  have b₂ := c.bc₂.slice s
  --> b₂ : BC (φ₂ s)
  have b' := c.bc'.slice s
  --> b' : BC (φ' s)
  have b := b.slice s
  --> b : BC (φ s)
  rw [dE, integral_n _ (c.d₁ s) (c.d₂ s) b₁ b₂ (by simpa [CharZero.eq_neg_self_iff] using deriv_reflect 1 (c.d₁ s) (by simp [c.even]) 0),
    show 𝔉.law (lerp K.q K'.q s) (K.seg K' s).f = (K.seg K' s).law from rfl, mul_add (_ / 2), ← add_assoc, add_assoc (_ + _)]
  --> ⊢ (((K.seg K' s).law.E …) + (K.seg K' s).law.B (φ s) …) = ((K.seg K' s).law.E fun h => φ' s h + γ * (K'.q - K.q) * (K.seg K' s).m h * φ₁ s h) + (K'.q - K.q) / 2 * (K.seg K' s).law.E (φ₂ s) + ((K'.q - K.q) / 2 * (K.seg K' s).law.B (φ s) (K.seg K' s).z + dot a (fun τ => (K.seg K' s).law.B (φ s) ((K.seg K' s).G τ)) (K'.D - K.D) / 2)
  generalize K.seg K' s = M, φ s = φ, φ₁ s = φ₁, φ₂ s = φ₂, φ' s = φ' at *
  --> b✝ : BC fun x => φ✝ x.1 x.2;  c : Curve S φ✝ φ₁✝ φ₂✝ φ'✝;  M : State 𝔉 a N;  φ φ₁ φ₂ φ' : ℝ → ℝ
  --> b₁ : BC φ₁;  b₂ : BC φ₂;  b' : BC φ';  b : BC φ
  --> ⊢ ((M.law.E fun h => φ' h + (K'.q - K.q) * (φ₂ h / 2 + γ * M.m h * φ₁ h)) + M.law.B φ fun h => (dot a (fun x => M.G x h) (K'.D - K.D) + -(γ * (K'.q - K.q)) * M.m h ^ 2) / 2 + (K'.q - K.q) * (M.z h + γ * M.m h ^ 2) / 2) = (M.law.E fun h => φ' h + γ * (K'.q - K.q) * M.m h * φ₁ h) + (K'.q - K.q) / 2 * M.law.E φ₂ + ((K'.q - K.q) / 2 * M.law.B φ M.z + dot a (fun τ => M.law.B φ (M.G τ)) (K'.D - K.D) / 2)
  congr 1 <;> imerge <;> congr with x
  --> x : ℝ
  --> ⊢ M.law.p x * (φ' x + (K'.q - K.q) * (φ₂ x / 2 + γ * M.m x * φ₁ x)) = M.law.p x * (φ' x + γ * (K'.q - K.q) * M.m x * φ₁ x) + (K'.q - K.q) / 2 * (M.law.p x * φ₂ x)
  · ring
  --> x : ℝ × ℝ  ⊢ (long)
  · msplit
    ring

end Within

theorem rate_E {φ' : ℝ → ℝ → ℝ → ℝ} (T : ∀ S γ, K.Within K' S γ → Test S φ φ₁ (φ' γ)) : Rate (fun s => (K.seg K' s).law.E (φ s))
    fun s => (K.seg K' s).dE (K'.D - K.D) (K'.q - K.q) (K.γ K' s) (φ s) (φ₁ s) (φ' (K.γ K' s) s) :=
  (K.rate_of_within K' _ fun S γ W _ => W.E (T S γ W) :)

theorem rate_F : Rate (fun s => (K.seg K' s).F) fun s => letI M := K.seg K' s
    (dot a M.R (K'.D - K.D) + M.Q * (K'.q - K.q)) / 2 := by
  refine K.rate_of_within K' (Function.const ℝ _) fun S γ W s hs => ?_
  --> S : Set ℝ;  γ : ℝ;  W : K.Within K' S γ;  s : ℝ;  hs : s ∈ S
  --> ⊢ HasDerivWithinAt (fun s => (K.seg K' s).F) (Function.const ℝ (fun s => …) γ s) S s
  obtain ⟨J, p, m⟩ := W.piece
  --> J : Set ℝ;  p : Piece 𝔉.c 𝔉.P 𝔉.law J γ;  m : MapsTo (fun s => (K.seg K' s).q) S J
  have d {x y} s (h : s ∈ S) := (deriv_lerp (x := x) (y := y) (W.2 h)).mono W.2
  --> d : ∀ {x y : ℝ}, ∀ s ∈ S, HasDerivWithinAt (lerp x y) (y - x) S s
  have dD : HasDerivWithinAt (fun s => dot a (K.seg K' s).D (K.seg K' s).D) (2 * dot a (K.seg K' s).D (K'.D - K.D)) S s := by
    rw [← dot_left]
    --> ⊢ HasDerivWithinAt … (dot a (fun τ => 2 * (K.seg K' s).D τ) (K'.D - K.D)) S s
    exact .const_mul a (.fun_sum fun τ _ => (((W.moves s hs 0).D τ).mul ((W.moves s hs 0).D τ)).congr_deriv (by ring))
  refine (((p.deriv W.1 bc_lerp m d ((K.sites_seg K').curve_f W.moves) (fun _ => Site.terminal _) s hs).1.sub
    (((W.c hs).mul (d s hs)).div_const 2)).sub (dD.div_const 4)).congr_deriv ?_
  --> ⊢ ((𝔉.law (lerp K.q K'.q s) (K.seg K' s).f).E fun h => (dot a (fun x => (K.seg K' s).G x h) (K'.D - K.D) + -(γ * (K'.q - K.q)) * (K.seg K' s).m h ^ 2) / 2 + (K'.q - K.q) * ((K.seg K' s).z h + γ * (K.seg K' s).m h ^ 2) / 2) - (K'.q - K.q) * γ * lerp K.q K'.q s / 2 - (-(γ * (K'.q - K.q)) * lerp K.q K'.q s + (K.seg K' s).c * (K'.q - K.q)) / 2 - 2 * dot a (K.seg K' s).D (K'.D - K.D) / 4 = Function.const ℝ … γ s
  rw [show lerp K.q K'.q s = (K.seg K' s).q from rfl, ← law, Function.const]
  --> ⊢ ((K.seg K' s).law.E …) - (K'.q - K.q) * γ * (K.seg K' s).q / 2 - (-(γ * (K'.q - K.q)) * (K.seg K' s).q + (K.seg K' s).c * (K'.q - K.q)) / 2 - … = …
  generalize K.seg K' s = M
  --> M : State 𝔉 a N
  --> ⊢ (M.law.E fun h => (dot a (fun x => M.G x h) (K'.D - K.D) + -(γ * (K'.q - K.q)) * M.m h ^ 2) / 2 + (K'.q - K.q) * (M.z h + γ * M.m h ^ 2) / 2) - (K'.q - K.q) * γ * M.q / 2 - (-(γ * (K'.q - K.q)) * M.q + M.c * (K'.q - K.q)) / 2 - 2 * dot a M.D (K'.D - K.D) / 4 = (dot a M.R (K'.D - K.D) + M.Q * (K'.q - K.q)) / 2
  have : M.law.E (fun h => (dot a (M.G · h) (K'.D - K.D) + -(γ * (K'.q - K.q)) * M.m h ^ 2) / 2 +
      (K'.q - K.q) * (M.z h + γ * M.m h ^ 2) / 2) = (dot a (fun τ => M.law.E (M.G τ)) (K'.D - K.D) + M.law.E M.z * (K'.q - K.q)) / 2 := by
    imerge
    --> ⊢ ∫ (h : ℝ) in Ioi 0, M.law.p h * (… + …) = ∫ (a_1 : ℝ) in Ioi 0, (dot a (fun τ => M.law.p a_1 * M.G τ a_1) (K'.D - K.D) + M.law.p a_1 * M.z a_1 * (K'.q - K.q)) / 2
    exact hcongr fun _ _ => by msplit; /-> x✝ : x✝¹ > 0  ⊢ M.law.p x✝¹ * ((dot a (fun x => M.G x x✝¹) (K'.D - K.D) + -(γ * (K'.q - K.q)) * M.m x✝¹ ^ 2) / 2 + (K'.q - K.q) * (M.z x✝¹ + γ * M.m x✝¹ ^ 2) / 2) = (M.law.p x✝¹ * dot a (fun x => M.G x x✝¹) (K'.D - K.D) + M.law.p x✝¹ * M.z x✝¹ * (K'.q - K.q)) / 2 -/ ring
  unfold R Q
  --> ⊢ … = (dot a (fun τ => M.law.E (M.G τ) - M.D τ) (K'.D - K.D) + (M.law.E M.z - M.c) * (K'.q - K.q)) / 2
  rw [this, dot_sub']
  --> ⊢ (dot a (fun τ => M.law.E (M.G τ)) (K'.D - K.D) + M.law.E M.z * (K'.q - K.q)) / 2 - (K'.q - K.q) * γ * M.q / 2 - … - 2 * dot a M.D (K'.D - K.D) / 4 = (dot a (fun τ => M.law.E (M.G τ)) (K'.D - K.D) - dot a M.D (K'.D - K.D) + (M.law.E M.z - M.c) * (K'.q - K.q)) / 2
  ring

theorem rate_R : Rate (fun s => (K.seg K' s).R τ) fun s => letI M := K.seg K' s
    dot a (M.𝕃 τ) (K'.D - K.D) - (K'.D - K.D) τ - M.κ τ * (K'.q - K.q) := by
  refine ((K.rate_E K' fun _ _ W => (K.sites_seg K').test_G W.moves τ).sub
    (K.rate_of_within K' _ fun _ _ W s hs => (W.moves s hs 0).D τ :)).congr fun s _ => ?_
  --> s : ℝ;  x✝ : s ∈ Ico 0 1
  --> ⊢ ((K.seg K' s).dE (K'.D - K.D) (K'.q - K.q) (K.γ K' s) ((K.seg K' s).G τ) (fun h => -(K.seg K' s).g τ h) fun h => dot a (fun x => (K.seg K' s).ℒ τ x h) (K'.D - K.D) - -(K.γ K' s * (K'.q - K.q)) * (K.seg K' s).m h * (K.seg K' s).g τ h) - (K'.D - K.D) τ = …
  generalize K.seg K' s = M
  --> M : State 𝔉 a N
  --> ⊢ (M.dE (K'.D - K.D) (K'.q - K.q) (K.γ K' s) (M.G τ) (fun h => -M.g τ h) fun h => dot a (fun x => M.ℒ τ x h) (K'.D - K.D) - -(K.γ K' s * (K'.q - K.q)) * M.m h * M.g τ h) - (K'.D - K.D) τ = dot a (M.𝕃 τ) (K'.D - K.D) - (K'.D - K.D) τ - M.κ τ * (K'.q - K.q)
  unfold dE 𝕃 κ Law.E
  msplit
  rw [dot_integral _ _ (by l1)]
  simp only [dot_left, mul_neg, neg_mul, sub_add_cancel, integral_neg]
  --> ⊢ (∫ (h : ℝ) in Ioi 0, M.law.p h * …) + -((K'.q - K.q) / 2 * ∫ (a_1 : ℝ) in Ioi 0, M.n a_1 * M.g τ a_1) + dot a (fun τ_1 => M.law.B (M.G τ) (M.G τ_1)) (K'.D - K.D) / 2 - (K'.D - K.D) τ = (∫ (h : ℝ) in Ioi 0, M.law.p h * dot a (fun x => M.ℒ τ x h) (K'.D - K.D)) + dot a (fun τ_1 => M.law.B (M.G τ) (M.G τ_1)) (K'.D - K.D) / 2 - (K'.D - K.D) τ - (∫ (h : ℝ) in Ioi 0, M.n h * M.g τ h) / 2 * (K'.q - K.q)
  ring

theorem κ_eq : K.κ τ = (K.law.E (K.g' τ) - K.law.B K.z (K.G τ)) / 2 := by
  have := K.integral_n (K.deriv_G τ) (fun h => (K.deriv_g τ h).neg) (by l1) (by l1) (by simp [Site.g_zero])
  --> this : ∫ (h : ℝ) in Ioi 0, K.n h * -K.g τ h = (K.law.E fun h => -K.g' τ h) + K.law.B (K.G τ) K.z
  simp only [Law.E, mul_neg, integral_neg] at this
  --> this : -∫ (a_1 : ℝ) in Ioi 0, K.n a_1 * K.g τ a_1 = (-∫ (a_1 : ℝ) in Ioi 0, K.law.p a_1 * K.g' τ a_1) + K.law.B (K.G τ) K.z
  rw [κ, Law.E, Law.B_comm]
  --> ⊢ (∫ (h : ℝ) in Ioi 0, K.n h * K.g τ h) / 2 = ((∫ (h : ℝ) in Ioi 0, K.law.p h * K.g' τ h) - K.law.B (K.G τ) K.z) / 2
  linarith

theorem mass_κ : mass a K.κ = (∫ h in Ioi 0, K.n h * -K.χ' h) / 2 := by
  unfold κ
  --> ⊢ (mass a fun τ => (∫ (h : ℝ) in Ioi 0, K.n h * K.g τ h) / 2) = (∫ (h : ℝ) in Ioi 0, K.n h * -K.χ' h) / 2
  rw [mass_div, mass_integral _ (by l1)]
  --> ⊢ (∫ (x : ℝ) in Ioi 0, mass a fun τ => K.n x * K.g τ x) / 2 = (∫ (h : ℝ) in Ioi 0, K.n h * -K.χ' h) / 2
  simp only [mass_left, Site.mass_g]

theorem rate_Q : Rate (fun s => (K.seg K' s).Q) fun s => letI M := K.seg K' s;
    -dot a M.κ (K'.D - K.D) - (mass a M.κ + M.ϑ * M.c₁ + K.γ K' s * (M.Z - 1)) * (K'.q - K.q) := by
  refine ((K.rate_E K' fun _ _ W => (K.sites_seg K').test_z W.moves).sub (K.rate_c K')).congr fun s _ => ?_
  --> s : ℝ;  x✝ : s ∈ Ico 0 1
  --> ⊢ ((K.seg K' s).dE (K'.D - K.D) (K'.q - K.q) (K.γ K' s) (K.seg K' s).z (fun h => (K.seg K' s).χ' h * (K.seg K' s).y' h ^ 2) fun h => -(K.γ K' s * (K'.q - K.q)) * ((K.seg K' s).z h ^ 2 + (K.seg K' s).m h * ((K.seg K' s).χ' h * (K.seg K' s).y' h ^ 2)) - dot a (fun x => (K.seg K' s).g' x h) (K'.D - K.D) / 2) - -(K.γ K' s * (K'.q - K.q)) = …
  generalize K.seg K' s = M
  --> M : State 𝔉 a N
  --> ⊢ (M.dE (K'.D - K.D) (K'.q - K.q) (K.γ K' s) M.z (fun h => M.χ' h * M.y' h ^ 2) fun h => -(K.γ K' s * (K'.q - K.q)) * (M.z h ^ 2 + M.m h * (M.χ' h * M.y' h ^ 2)) - dot a (fun x => M.g' x h) (K'.D - K.D) / 2) - -(K.γ K' s * (K'.q - K.q)) = -dot a M.κ (K'.D - K.D) - (mass a M.κ + M.ϑ * M.c₁ + K.γ K' s * (M.Z - 1)) * (K'.q - K.q)
  rw [dE, show M.law.E _ + _ = -dot a (fun τ => M.law.E (M.g' τ)) (K'.D - K.D) / 2 -
    (mass a M.κ + M.ϑ * M.c₁ + K.γ K' s * M.Z) * (K'.q - K.q) from ?_, funext M.κ_eq]
  · msplit
    ring
  --> ⊢ (M.law.E fun h => … + K.γ K' s * (K'.q - K.q) * M.m h * (M.χ' h * M.y' h ^ 2)) + (K'.q - K.q) / 2 * ∫ (h : ℝ) in Ioi 0, M.n h * (M.χ' h * M.y' h ^ 2) = -dot a (fun τ => M.law.E (M.g' τ)) (K'.D - K.D) / 2 - (mass a M.κ + M.ϑ * M.c₁ + K.γ K' s * M.Z) * (K'.q - K.q)
  rw [mass_κ, c₁, Z]
  --> ⊢ … = … - ((∫ (h : ℝ) in Ioi 0, M.n h * -M.χ' h) / 2 + M.ϑ * ((∫ (h : ℝ) in Ioi 0, M.n h * (-M.χ' h * M.z h * (1 + M.y' h))) / 2) + K.γ K' s * M.law.E fun h => M.z h ^ 2) * (K'.q - K.q)
  imerge
  exact hcongr fun _ _ => by msplit; rw [Site.y'_eq]; /-> x✝ : x✝¹ > 0  ⊢ (long) -/ ring

theorem rate_T : Rate (fun s => (K.seg K' s).T) fun s => letI M := K.seg K' s;
    -dot a M.t (K'.D - K.D) - (M.c₁ + K.γ K' s * M.X) * (K'.q - K.q) := by
  refine (K.rate_E K' fun _ _ W => ((K.sites_seg K').test_χ W.moves).mul ((K.sites_seg K').test_z W.moves)).congr fun s _ => ?_
  --> s : ℝ;  x✝ : s ∈ Ico 0 1  ⊢ (long)
  generalize K.seg K' s = M
  --> M : State 𝔉 a N  ⊢ (long)
  rw [dE, show M.law.E _ + _ = -dot a (fun τ => M.t τ + M.law.B (fun h => M.χ h * M.z h) (M.G τ) / 2) (K'.D - K.D) -
    (M.c₁ + K.γ K' s * M.X) * (K'.q - K.q) from ?_]
  --> ⊢ -dot a (fun τ => M.t τ + M.law.B (fun h => M.χ h * M.z h) (M.G τ) / 2) (K'.D - K.D) - (M.c₁ + K.γ K' s * M.X) * (K'.q - K.q) + dot a (fun τ => M.law.B (fun h => M.χ h * M.z h) (M.G τ)) (K'.D - K.D) / 2 = -dot a M.t (K'.D - K.D) - (M.c₁ + K.γ K' s * M.X) * (K'.q - K.q)
  · msplit
    --> ⊢ -(dot a M.t (K'.D - K.D) + …) - … + dot a (fun τ => M.law.B (fun h => M.χ h * M.z h) (M.G τ)) (K'.D - K.D) / 2 = -dot a M.t (K'.D - K.D) - (M.c₁ + K.γ K' s * M.X) * (K'.q - K.q)
    ring
  simp only [t, sub_add_cancel, c₁, X]
  imerge
  refine hcongr fun h _ => ?_
  --> h : ℝ;  x✝ : h > 0  ⊢ (long)
  msplit
  simp only [Site.z, Site.y', mul_comm M.ϑ]
  field [(mul_comm M.ϑ _ ▸ M.one_sub_pos h).ne']

theorem rate_f (h : ℝ) : Rate (fun s => (K.seg K' s).f h) fun s => letI M := K.seg K' s
    (dot a (M.G · h) (K'.D - K.D) - K.γ K' s * (K'.q - K.q) * M.m h ^ 2) / 2 :=
  (K.rate_of_within K' _ fun _ _ W s hs => (W.moves s hs h).f).congr fun _ _ => by ring

theorem rate_m (h : ℝ) : Rate (fun s => (K.seg K' s).m h) fun s => letI M := K.seg K' s;
    -dot a (M.g · h) (K'.D - K.D) / 2 - K.γ K' s * (K'.q - K.q) * M.m h * M.z h :=
  (K.rate_of_within K' _ fun _ _ W s hs => (W.moves s hs h).m).congr fun _ _ => by ring

theorem rate_G (h : ℝ) : Rate (fun s => (K.seg K' s).G τ h) fun s => letI M := K.seg K' s
    dot a (M.ℒ τ · h) (K'.D - K.D) + K.γ K' s * (K'.q - K.q) * M.m h * M.g τ h :=
  (K.rate_of_within K' _ fun _ _ W s hs => (W.moves s hs h).G τ).congr fun _ _ => by ring

theorem rate_ϑ : Rate (fun s => (K.seg K' s).ϑ) fun s => -(K.γ K' s * (K'.q - K.q)) - mass a (K'.D - K.D) :=
  (K.rate_of_within K' _ fun _ _ W s hs => (W.moves s hs 0).ϑ :)

end State

end QSK.Path
end

section -- Path.Static
/-! Identities and inequalities between the rates, and existence of maximisers. -/

namespace QSK.Path

open MeasureTheory Set Filter Topology Many Chain

variable {a Γ s : ℝ} {N : ℕ} [NeZero N] {𝔉 : Family}

namespace State
variable (K K' : State 𝔉 a N) (τ τ' : ZMod N)

theorem n_le (h : ℝ) : K.n h ≤ K.law.u h := sub_le_self _ (K.law.B_nonneg (below_anti.antitoneOn _) K.z_anti)

theorem mass_R : mass a K.R = K.Q + K.ϑ * (1 - K.T) := by
  have : (mass a fun τ => K.law.E (K.G τ)) = K.law.E K.z - K.ϑ * K.T := by
    rw [T]
    --> ⊢ (mass a fun τ => K.law.E (K.G τ)) = K.law.E K.z - K.ϑ * K.law.E fun h => K.χ h * K.z h
    imerge
    --> ⊢ (∫ (x : ℝ) in Ioi 0, mass a fun τ => K.law.p x * K.G τ x) = ∫ (a_1 : ℝ) in Ioi 0, K.law.p a_1 * K.z a_1 - K.ϑ * (K.law.p a_1 * (K.χ a_1 * K.z a_1))
    exact hcongr fun h _ => by rw [mass_left, Site.mass_G]; /-> h : ℝ;  x✝ : h > 0  ⊢ K.law.p h * K.χ h = K.law.p h * K.z h - K.ϑ * (K.law.p h * (K.χ h * K.z h)) -/ linear_combination -K.law.p h * K.z_eq h
  unfold R
  --> ⊢ (mass a fun τ => K.law.E (K.G τ) - K.D τ) = K.Q + K.ϑ * (1 - K.T)
  rw [mass_sub', this, Q, Site.ϑ]
  --> ⊢ K.law.E K.z - (K.c - mass a K.D) * K.T - mass a K.D = K.law.E K.z - K.c + (K.c - mass a K.D) * (1 - K.T)
  ring

theorem Z_eq : K.Z = K.T + K.ϑ * K.X := by
  rw [Z, T, X]
  --> ⊢ (K.law.E fun h => K.z h ^ 2) = (K.law.E fun h => K.χ h * K.z h) + K.ϑ * K.law.E fun h => K.χ h * K.z h ^ 2
  imerge
  --> ⊢ ∫ (h : ℝ) in Ioi 0, K.law.p h * K.z h ^ 2 = ∫ (a_1 : ℝ) in Ioi 0, K.law.p a_1 * (K.χ a_1 * K.z a_1) + K.ϑ * (K.law.p a_1 * (K.χ a_1 * K.z a_1 ^ 2))
  exact hcongr fun h _ => by linear_combination K.law.p h * K.z h * K.z_eq h

theorem 𝕃_symm : K.𝕃 τ τ' = K.𝕃 τ' τ := by rw [𝕃, Site.ℒ_symm, Law.B_comm, 𝕃]

theorem le_𝕃 : K.law.E (K.ℒ τ τ') ≤ K.𝕃 τ τ' :=
  le_add_of_nonneg_right (div_nonneg (K.law.B_nonneg (K.G_anti τ) (K.G_anti τ')) two_pos.le)

theorem 𝕃_nonneg (h : 0 ≤ K.ϑ) : 0 ≤ K.𝕃 τ τ' := (K.law.E_nonneg fun _ l => K.ℒ_nonneg τ τ' h l.le).trans (K.le_𝕃 τ τ')

theorem mass_𝕃 : mass a (K.𝕃 τ) = K.T - K.κ τ + K.ϑ * K.t τ := by
  have e : (mass a fun τ' => K.law.B (K.G τ) (K.G τ')) = K.law.B K.z (K.G τ) - K.ϑ * K.law.B (fun h => K.χ h * K.z h) (K.G τ) := by
    imerge
    --> ⊢ ∫ (x : ℝ × ℝ), mass a fun τ_1 => (K.G τ |x.1| - K.G τ |x.2|) * (K.G τ_1 |x.1| - K.G τ_1 |x.2|) ∂K.law.ν = ∫ (a_1 : ℝ × ℝ), (K.z |a_1.1| - K.z |a_1.2|) * (K.G τ |a_1.1| - K.G τ |a_1.2|) - K.ϑ * ((K.χ |a_1.1| * K.z |a_1.1| - K.χ |a_1.2| * K.z |a_1.2|) * (K.G τ |a_1.1| - K.G τ |a_1.2|)) ∂K.law.ν
    congr with x
    --> x : ℝ × ℝ
    --> ⊢ (mass a …) = (K.z |x.1| - K.z |x.2|) * (K.G τ |x.1| - K.G τ |x.2|) - K.ϑ * ((K.χ |x.1| * K.z |x.1| - K.χ |x.2| * K.z |x.2|) * (K.G τ |x.1| - K.G τ |x.2|))
    msplit
    --> ⊢ (K.G τ |x.1| - K.G τ |x.2|) * ((mass a fun τ => K.G τ |x.1|) - mass a fun τ => K.G τ |x.2|) = …
    linear_combination (norm := (simp only [Site.mass_G]; ring1)) (K.G τ |x.1| - K.G τ |x.2|) * (K.z_eq |x.2| - K.z_eq |x.1|)
  have e' : (mass a fun τ' => K.law.E (K.ℒ τ τ')) =
      K.T - K.law.E (K.g' τ) / 2 + K.ϑ * (K.t τ + K.law.B (fun h => K.χ h * K.z h) (K.G τ) / 2) := by
    rw [t, sub_add_cancel, T]
    --> ⊢ … = (K.law.E fun h => K.χ h * K.z h) - K.law.E (K.g' τ) / 2 + K.ϑ * K.law.E fun h => K.χ h * (2 - K.ϑ * K.χ h) * K.g' τ h / 2 - K.χ h ^ 2 * K.z h
    imerge
    --> ⊢ (∫ (x : ℝ) in Ioi 0, mass a fun τ_1 => K.law.p x * K.ℒ τ τ_1 x) = ∫ (a_1 : ℝ) in Ioi 0, K.law.p a_1 * (K.χ a_1 * K.z a_1) - K.law.p a_1 * K.g' τ a_1 / 2 + K.ϑ * (K.law.p a_1 * (K.χ a_1 * (2 - K.ϑ * K.χ a_1) * K.g' τ a_1 / 2 - K.χ a_1 ^ 2 * K.z a_1))
    exact hcongr fun h _ => by rw [mass_left, Site.mass_ℒ]; /-> h : ℝ;  x✝ : h > 0  ⊢ K.law.p h * (K.χ h ^ 2 - (1 - K.ϑ * K.χ h) ^ 2 * K.g' τ h / 2) = K.law.p h * (K.χ h * K.z h) - K.law.p h * K.g' τ h / 2 + K.ϑ * (K.law.p h * (K.χ h * (2 - K.ϑ * K.χ h) * K.g' τ h / 2 - K.χ h ^ 2 * K.z h)) -/ linear_combination -K.law.p h * K.χ h * K.z_eq h
  unfold 𝕃
  --> ⊢ (mass a fun τ' => K.law.E (K.ℒ τ τ') + K.law.B (K.G τ) (K.G τ') / 2) = K.T - K.κ τ + K.ϑ * K.t τ
  rw [mass_add', mass_div, e, e', κ_eq]
  --> ⊢ K.T - K.law.E (K.g' τ) / 2 + K.ϑ * (K.t τ + K.law.B (fun h => K.χ h * K.z h) (K.G τ) / 2) + (K.law.B K.z (K.G τ) - K.ϑ * K.law.B (fun h => K.χ h * K.z h) (K.G τ)) / 2 = K.T - (K.law.E (K.g' τ) - K.law.B K.z (K.G τ)) / 2 + K.ϑ * K.t τ
  ring

/-- `t ≤ ½∫ñχg - o`. -/
theorem t_le : K.t τ ≤ ∫ h in Ioi 0, K.n h * (K.χ h * K.g τ h / 2) -
    (K.law.u h * K.χ h - K.law.p h * (2 * K.χ' h)) * ((1 - K.ϑ * K.χ h) * (K.m h * K.z h - K.g τ h / 2)) := by
  have b : BC fun h => -(K.χ h * K.g τ h) := by l1
  obtain ⟨Ψ, d⟩ : ∃ Ψ, ∀ h, HasDerivAt Ψ (-(K.χ h * K.g τ h)) h := ⟨_, fun h => (b.1.integral_hasStrictDerivAt 0 h).hasDerivAt⟩
  have l := K.law.B_le_B (f := Ψ) (g := K.z) (φ := fun h => K.χ h * K.z h) (ψ := K.G τ) (fun x hx y l => by
    --> x : ℝ;  hx : x ≥ 0;  y : ℝ;  l : y ≥ x
    --> ⊢ (Ψ x - Ψ y) * (K.z x - K.z y) ∈ Icc 0 ((K.χ x * K.z x - K.χ y * K.z y) * (K.G τ x - K.G τ y))
    obtain ⟨ξ, m, e⟩ := mvt d x y
    --> ξ : ℝ;  m : ξ ∈ uIcc x y;  e : Ψ y - Ψ x = (y - x) * -(K.χ ξ * K.g τ ξ)
    obtain ⟨η, m', e'⟩ := mvt (fun h => (d h).fun_sub ((K.deriv_G τ h).const_mul (K.χ x))) x y
    --> η : ℝ;  m' : η ∈ uIcc x y
    --> e' : Ψ y - K.χ x * K.G τ y - (Ψ x - K.χ x * K.G τ x) = (y - x) * (-(K.χ η * K.g τ η) - K.χ x * -K.g τ η)
    rw [uIcc_of_le l] at m m'
    --> m : ξ ∈ Icc x y;  m' : η ∈ Icc x y
    have z := sub_nonneg.2 (K.z_anti hx (hx.le.trans l) l)
    --> z : 0 ≤ K.z x - K.z y
    have g := mul_nonneg (sub_nonneg.2 (K.G_anti τ hx (hx.le.trans l) l)) (K.z_pos y).le
    --> g : 0 ≤ (K.G τ x - K.G τ y) * K.z y
    have p {ξ} (m : ξ ∈ Icc x y) := mul_nonneg (sub_nonneg.2 l) (K.g_nonneg τ (hx.le.trans m.1))
    --> p : ∀ {ξ : ℝ}, ξ ∈ Icc x y → 0 ≤ (y - x) * K.g τ ξ
    refine ⟨mul_nonneg (by linarith [mul_nonneg (p m) (K.χ_pos ξ).le]) z, ?_⟩
    --> ⊢ (Ψ x - Ψ y) * (K.z x - K.z y) ≤ (K.χ x * K.z x - K.χ y * K.z y) * (K.G τ x - K.G τ y)
    grw [show Ψ x - Ψ y ≤ K.χ x * (K.G τ x - K.G τ y) by
      linarith [mul_le_mul_of_nonneg_left (K.χ_anti hx (hx.le.trans m'.1) m'.1) (p m')]]
    --> ⊢ K.χ x * (K.G τ x - K.G τ y) * (K.z x - K.z y) ≤ (K.χ x * K.z x - K.χ y * K.z y) * (K.G τ x - K.G τ y)
    linarith [mul_le_mul_of_nonneg_left (K.χ_anti hx (hx.le.trans l) l) g]) (by l1) (by l1)
  --> l : K.law.B Ψ K.z ∈ Icc 0 (K.law.B (fun h => K.χ h * K.z h) (K.G τ))
  have e := K.integral_n d (fun h => ((K.deriv_χ h).mul (K.deriv_g τ h)).neg) b (by l1) (by simp [Site.g_zero])
  --> e : ∫ (h : ℝ) in Ioi 0, K.n h * -(K.χ h * K.g τ h) = (K.law.E fun h => -(K.χ' h * K.g τ h + K.χ h * K.g' τ h)) + K.law.B Ψ K.z
  have e' := K.law.stein (fun h => (K.deriv_χ h).fun_mul ((((K.deriv_χ h).const_mul K.ϑ).const_sub 1).fun_mul
    (((K.deriv_m h).fun_mul (K.deriv_z h)).fun_sub ((K.deriv_g τ h).div_const 2)))) (by l1) (by l1)
  --> e' : (K.law.E fun h => K.χ' h * ((1 - K.ϑ * K.χ h) * (K.m h * K.z h - K.g τ h / 2)) + K.χ h * (-(K.ϑ * K.χ' h) * (K.m h * K.z h - K.g τ h / 2) + (1 - K.ϑ * K.χ h) * (K.z h * K.z h + K.m h * (K.χ' h * K.y' h ^ 2) - K.g' τ h / 2))) = (∫ (h : ℝ) in Ioi 0, K.law.u h * (K.χ h * ((1 - K.ϑ * K.χ h) * (K.m h * K.z h - K.g τ h / 2)))) - K.law.p 0 * (K.χ 0 * ((1 - K.ϑ * K.χ 0) * (K.m 0 * K.z 0 - K.g τ 0 / 2)))
  have key {A B B' C I J E E' r : ℝ} (l : B' ≤ B) (e : I = E + B') (e' : E' = J - r) (r : r = 0)
      (h : A + (E - I) / 2 + E' - J = C) : A - B / 2 ≤ C := by linarith
  refine key l.2 e e' (by simp [Site.m_zero, Site.g_zero]) ?_
  imerge
  refine hcongr fun h _ => ?_
  --> h : ℝ;  x✝ : h > 0  ⊢ (long)
  rw [K.ϑ_eq h, K.y'_div]
  field [(K.χ_pos h).ne', (K.z_pos h).ne']

/-- `2F''`. -/
theorem rate_F' : letI δ := K'.D - K.D; letI d := K'.q - K.q
    Rate (fun s => dot a (K.seg K' s).R δ + (K.seg K' s).Q * d) fun s => letI M := K.seg K' s
      dot a (M.T - 1 + M.ϑ * M.t ·) (δ · ^ 2) - dot a M.κ (fun τ => (δ τ + d) ^ 2) -
        (M.ϑ * M.c₁ + K.γ K' s * (M.Z - 1)) * d ^ 2 - a ^ 2 / 2 * ∑ τ, ∑ τ', M.𝕃 τ τ' * (δ τ - δ τ') ^ 2 := by
  refine ((Rate.dot (K.rate_R K') _).add ((K.rate_Q K').mul_const _)).congr fun s _ => ?_
  --> s : ℝ;  x✝ : s ∈ Ico 0 1
  --> ⊢ dot a (fun τ => dot a ((K.seg K' s).𝕃 τ) (K'.D - K.D) - (K'.D - K.D) τ - (K.seg K' s).κ τ * (K'.q - K.q)) (K'.D - K.D) + (-dot a (K.seg K' s).κ (K'.D - K.D) - (mass a (K.seg K' s).κ + (K.seg K' s).ϑ * (K.seg K' s).c₁ + K.γ K' s * ((K.seg K' s).Z - 1)) * (K'.q - K.q)) * (K'.q - K.q) = …
  generalize K.seg K' s = M, K'.D - K.D = δ, K'.q - K.q = d
  --> M : State 𝔉 a N;  δ : ZMod N → ℝ;  d : ℝ
  --> ⊢ dot a (fun τ => dot a (M.𝕃 τ) δ - δ τ - M.κ τ * d) δ + (-dot a M.κ δ - (mass a M.κ + M.ϑ * M.c₁ + K.γ K' s * (M.Z - 1)) * d) * d = ((dot a (fun x => M.T - 1 + M.ϑ * M.t x) fun x => δ x ^ 2) - dot a M.κ fun τ => (δ τ + d) ^ 2) - (M.ϑ * M.c₁ + K.γ K' s * (M.Z - 1)) * d ^ 2 - a ^ 2 / 2 * ∑ τ, ∑ τ', M.𝕃 τ τ' * (δ τ - δ τ') ^ 2
  have e : ∑ τ, ∑ τ', M.𝕃 τ τ' * (δ τ - δ τ') ^ 2 = 2 * ∑ τ, ∑ τ', (M.𝕃 τ τ' * δ τ - M.𝕃 τ τ' * δ τ') * δ τ := by
    rw [two_mul]
    --> ⊢ … = … + ∑ τ, ∑ τ', (M.𝕃 τ τ' * δ τ - M.𝕃 τ τ' * δ τ') * δ τ
    nth_rw 2 [Finset.sum_comm]
    --> ⊢ … = ∑ y, ∑ x, (M.𝕃 x y * δ x - M.𝕃 x y * δ y) * δ x + …
    simp only [← Finset.sum_add_distrib]
    --> ⊢ … = ∑ x, ∑ x_1, ((M.𝕃 x_1 x * δ x_1 - M.𝕃 x_1 x * δ x) * δ x_1 + (M.𝕃 x x_1 * δ x - M.𝕃 x x_1 * δ x_1) * δ x)
    exact Fintype.sum_congr _ _ fun _ => Fintype.sum_congr _ _ fun _ => by rw [𝕃_symm]; /-> x✝¹ x✝ : ZMod N  ⊢ M.𝕃 x✝ x✝¹ * (δ x✝¹ - δ x✝) ^ 2 = (M.𝕃 x✝ x✝¹ * δ x✝ - M.𝕃 x✝ x✝¹ * δ x✝¹) * δ x✝ + (M.𝕃 x✝ x✝¹ * δ x✝¹ - M.𝕃 x✝ x✝¹ * δ x✝) * δ x✝¹ -/ ring
  have e' (F : ZMod N → ZMod N → ℝ) : a ^ 2 / 2 * (2 * ∑ τ, ∑ τ', F τ τ') = mass a fun τ => mass a (F τ) := by
    simp only [mass, ← Finset.mul_sum]
    --> ⊢ a ^ 2 / 2 * (2 * ∑ τ, ∑ τ', F τ τ') = a * (a * ∑ τ, ∑ τ', F τ τ')
    ring
  have key {A B C D E F : ℝ} (h : A - B * d - C * d ^ 2 = D - E - F) (x y : ℝ) :
    A + (-B - (C + x + y) * d) * d = D - E - (x + y) * d ^ 2 - F := by linarith
  refine key ?_ ..
  --> ⊢ … - dot a M.κ δ * d - mass a M.κ * d ^ 2 = … - …
  simp only [e, e', mass_right, mass_sub', mass_𝕃, dot_eq_mass]
  --> ⊢ (mass a fun τ => ((mass a fun τ_1 => M.𝕃 τ τ_1 * δ τ_1) - δ τ - M.κ τ * d) * δ τ) - (mass a fun τ => M.κ τ * δ τ) * d - mass a M.κ * d ^ 2 = ((mass a fun τ => (M.T - 1 + M.ϑ * M.t τ) * δ τ ^ 2) - mass a fun τ => M.κ τ * (δ τ + d) ^ 2) - mass a fun τ => ((M.T - M.κ τ + M.ϑ * M.t τ) * δ τ - mass a fun τ_1 => M.𝕃 τ τ_1 * δ τ_1) * δ τ
  simp only [← mass_right _ d, ← mass_right _ (d ^ 2), ← mass_sub']
  --> ⊢ (mass a fun τ => … - M.κ τ * δ τ * d - M.κ τ * d ^ 2) = mass a fun τ => (M.T - 1 + M.ϑ * M.t τ) * δ τ ^ 2 - M.κ τ * (δ τ + d) ^ 2 - …
  exact congrArg _ (funext fun _ => by ring)

theorem seg_ϑ (hs : s ∈ Icc 0 1) : K.ϑ + s * (K'.ϑ - K.ϑ) ≤ (K.seg K' s).ϑ := by
  have := 𝔉.concave.2 K.mem K'.mem (sub_nonneg.2 hs.2) hs.1 (sub_add_cancel ..)
  --> this : (1 - s) • 𝔉.c K.q + s • 𝔉.c K'.q ≤ 𝔉.c ((1 - s) • K.q + s • K'.q)
  simp only [Site.ϑ, c_eq, seg_q _ _ hs, seg_D _ _ hs, Pi.add_def, Pi.smul_apply, Pi.sub_apply, smul_eq_mul] at this ⊢
  --> this : (1 - s) * 𝔉.c K.q + s * 𝔉.c K'.q ≤ 𝔉.c ((1 - s) * K.q + s * K'.q)
  --> ⊢ 𝔉.c K.q - mass a K.D + s * (𝔉.c K'.q - mass a K'.D - (𝔉.c K.q - mass a K.D)) ≤ 𝔉.c (K.q + s * (K'.q - K.q)) - mass a fun i => K.D i + s * (K'.D i - K.D i)
  msplit
  --> ⊢ … ≤ 𝔉.c (K.q + s * (K'.q - K.q)) - (mass a K.D + s * (mass a K'.D - mass a K.D))
  linear_combination (norm := (ring_nf; rfl)) this

/-- `Ω` is a set of triples `(D, q, c)`. -/
theorem exists_max {Ω : Set ((ZMod N → ℝ) × ℝ × ℝ)} {q₁ q₂ C : ℝ} (hΩ : IsClosed Ω) (hI : Icc q₁ q₂ ⊆ 𝔉.I)
    (hC : ∀ M : State 𝔉 a N, (M.D, M.q, M.c) ∈ Ω → M.q ∈ Icc q₁ q₂ ∧ mass a M.D ≤ C) (hK : (K.D, K.q, K.c) ∈ Ω) :
    ∃ M : State 𝔉 a N, (M.D, M.q, M.c) ∈ Ω ∧ ∀ K : State 𝔉 a N, (K.D, K.q, K.c) ∈ Ω → K.F ≤ M.F := by
  have a0 := K.ferro.1
  --> a0 : 0 < a
  let A := Icc (0, q₁) (fun _ : ZMod N => C / a, q₂)
  let st (x : A) := 𝔉.state x.1.1 x.1.2 ⟨a0, K.ferro.2, x.2.1.1⟩ (hI ⟨x.2.1.2, x.2.2.2⟩)
  have sur (M : State 𝔉 a N) (h : (M.D, M.q, M.c) ∈ Ω) : ∃ x, st x = M := by
    refine ⟨⟨(M.D, M.q), ⟨M.ferro.3, (hC M h).1.1⟩, fun τ => (le_div_iff₀' a0).2 ?_, (hC M h).1.2⟩, eq_of rfl rfl⟩
    --> τ : ZMod N  ⊢ a * (M.D, M.q).1 τ ≤ C
    grw [← (hC M h).2, mass, ← Finset.single_le_sum (fun τ _ => M.ferro.3 τ) (Finset.mem_univ τ)]
  have lip (f : State 𝔉 a N → ℝ) {f' : State 𝔉 a N → State 𝔉 a N → ℝ → ℝ}
      (r : ∀ K K' : State 𝔉 a N, Rate (fun s => f (K.seg K' s)) (f' K K')) (L : ℝ)
      (l : ∀ x y, ∀ s ∈ Ico 0 1, f' (st x) (st y) s ≤ L * dist y x) : Continuous fun x => f (st x) :=
    (LipschitzWith.of_le_add_mul' L fun y x => by
      --> f : State 𝔉 a N → ℝ;  f' : State 𝔉 a N → State 𝔉 a N → ℝ → ℝ
      --> r : ∀ (K K' : State 𝔉 a N), Rate (fun s => f (K.seg K' s)) (f' K K');  L : ℝ
      --> l : ∀ (x y : ↑A), ∀ s ∈ Ico 0 1, f' (st x) (st y) s ≤ L * dist y x;  y x : ↑A
      --> ⊢ f (st y) ≤ f (st x) + L * dist y x
      simpa [seg_zero, seg_one, add_comm] using (r ..).sub_le unitInterval.one_mem (l x y)).continuous
  have dq x y : |(st y).q - (st x).q| ≤ dist y x := le_max_right ..
  have dD x y τ : |((st y).D - (st x).D) τ| ≤ dist y x := (dist_le_pi_dist y.1.1 x.1.1 τ).trans (le_max_left ..)
  have c := lip (·.c) rate_c 𝔉.Γ fun x y s _ => by
    --> x y : ↑A;  s : ℝ;  x✝ : s ∈ Ico 0 1  ⊢ -((st x).γ (st y) s * ((st y).q - (st x).q)) ≤ 𝔉.Γ * dist y x
    have := (st x).γ_mem (st y) s
    --> this : (st x).γ (st y) s ∈ Icc (𝔉.lo ((st x).seg (st y) s).q) 𝔉.Γ
    have p := (𝔉.lo_nonneg _ (mem _)).trans this.1
    --> p : 0 ≤ (st x).γ (st y) s
    grw [← mul_neg, neg_le_abs, dq, this.2]
  --> c : Continuous fun x => (st x).c
  obtain ⟨x, e⟩ := sur K hK
  --> x : ↑A;  e : st x = K
  have : Nonempty A := ⟨x⟩
  have S := Sites.of_compact (st · |>.toSite) (continuous_pi_iff.1 continuous_subtype_val.fst) c
  --> S : Sites fun x => (st x).toSite
  obtain ⟨L, hL⟩ := ((BC.mass (a := a) fun τ => (BC.const 1).add (S.D τ).abs).add ((Site.bc_z S (BC.const 0).1).add S.c.abs)).2
  --> L : ℝ;  hL : ∀ (x : ↑A), |(mass a fun τ => 1 + |(st x).D τ|) + ((st x).z 0 + |(st x).c|)| ≤ L
  have f := lip F rate_F (L / 2) fun x y s hs => by
    --> e : st x✝ = K;  y : ↑A;  s : ℝ;  hs : s ∈ Ico 0 1
    --> ⊢ (dot a ((st x).seg (st y) s).R ((st y).D - (st x).D) + ((st x).seg (st y) s).Q * ((st y).q - (st x).q)) / 2 ≤ L / 2 * dist y x
    have hs := Ico_subset_Icc_self hs
    --> hs : s ∈ Icc 0 1
    obtain ⟨w, e⟩ : ∃ w, (st x).seg (st y) s = st w :=
      ⟨⟨_, (convex_Icc ..).add_smul_sub_mem x.2 y.2 hs⟩, eq_of (seg_D _ _ hs) (seg_q _ _ hs)⟩
    grw [e, ← hL w, ← le_abs_self]
    --> ⊢ (dot a (st w).R ((st y).D - (st x).D) + (st w).Q * ((st y).q - (st x).q)) / 2 ≤ ((mass a fun τ => 1 + |(st w).D τ|) + ((st w).z 0 + |(st w).c|)) / 2 * dist y x
    generalize st w = M
    --> M : State 𝔉 a N
    --> ⊢ (dot a M.R ((st y).D - (st x).D) + M.Q * ((st y).q - (st x).q)) / 2 ≤ ((mass a fun τ => 1 + |M.D τ|) + (M.z 0 + |M.c|)) / 2 * dist y x
    have b {φ C c d} (p : ∀ h, 0 ≤ φ h) (l : ∀ h, φ h ≤ C) (t : Tame φ) (e : |d| ≤ dist y x) : (M.law.E φ - c) * d ≤ (C + |c|) * dist y x := by
      grw [le_abs_self (_ * _), abs_mul, e, abs_sub, abs_of_nonneg (M.law.E_nonneg fun h _ => p h), M.law.E_mono fun h _ => l h, Law.E_const]
    unfold R
    --> ⊢ (dot a (fun τ => M.law.E (M.G τ) - M.D τ) ((st y).D - (st x).D) + M.Q * ((st y).q - (st x).q)) / 2 ≤ …
    grw [Q, b (M.z_pos · |>.le) M.z_le_zero (by l1) (dq ..), dot_eq_mass, mass_mono a0.le fun τ =>
      b (M.G_nonneg τ) (fun h => (M.G_le τ h).trans (sub_le_self _ (sq_nonneg _))) (by l1) (dD ..), mass_right]
    --> ⊢ ((mass a fun τ => 1 + |M.D τ|) * dist y x + (M.z 0 + |M.c|) * dist y x) / 2 ≤ …
    linarith
  --> f : Continuous fun x => (st x).F
  obtain ⟨y, m, l⟩ := (hΩ.preimage (continuous_subtype_val.fst.prodMk (continuous_subtype_val.snd.prodMk c))).isCompact.exists_isMaxOn
    ⟨x, by rwa [← e] at hK⟩ f.continuousOn
  --> y : { x // x ∈ A };  m : y ∈ (fun x => ((↑x).1, (↑x).2, (st x).c)) ⁻¹' Ω
  --> l : IsMaxOn (fun x => (st x).F) ((fun x => ((↑x).1, (↑x).2, (st x).c)) ⁻¹' Ω) y
  refine ⟨st y, m, fun M h => ?_⟩
  --> M : State 𝔉 a N;  h : (M.D, M.q, M.c) ∈ Ω  ⊢ M.F ≤ (st y).F
  obtain ⟨x, rfl⟩ := sur M h
  --> e : st x✝ = K;  h : ((st x).D, (st x).q, (st x).c) ∈ Ω  ⊢ (st x).F ≤ (st y).F
  exact l h

end State

end QSK.Path
end

section -- Parisi.Smooth
/-! The smooth functions of time and field that make up the certificate, and their Taylor expansions. -/

namespace QSK.Parisi

noncomputable section

open Real Many

/-- The function with the growth of the pressure. -/
def rho (x : ℝ) : ℝ := √(1 + x ^ 2)

/-- The variable `y`, in which the explicit functions are polynomials. -/
def yy (x : ℝ) : ℝ := (rho x)⁻¹

/-- The odd companion of `y`. -/
def ss (x : ℝ) : ℝ := x * yy x

section
variable (x : ℝ)

theorem rho_sq : rho x ^ 2 = 1 + x ^ 2 := sq_sqrt (by positivity)
theorem one_le_rho : 1 ≤ rho x := one_le_sqrt.2 (by linarith [sq_nonneg x])
theorem rho_pos : 0 < rho x := one_pos.trans_le (one_le_rho x)
theorem abs_le_rho : |x| ≤ rho x := abs_le_sqrt (by linarith)
theorem rho_le : rho x ≤ 1 + |x| := (sqrt_le_left (by positivity)).2 (by linarith [sq_abs x, abs_nonneg x])
theorem rho_neg : rho (-x) = rho x := by simp [rho]
theorem yy_neg : yy (-x) = yy x := by simp [yy, rho_neg]
theorem yy_pos : 0 < yy x := inv_pos.2 (rho_pos x)
theorem yy_mem : yy x ∈ Set.Icc 0 1 := ⟨(yy_pos x).le, inv_le_one_of_one_le₀ (one_le_rho x)⟩
theorem rho_mul_yy : rho x * yy x = 1 := mul_inv_cancel₀ (rho_pos x).ne'

theorem ss_sq : ss x ^ 2 = 1 - yy x ^ 2 := by
  unfold ss; /-> ⊢ (x * yy x) ^ 2 = 1 - yy x ^ 2 -/ linear_combination (rho x * yy x + 1) * rho_mul_yy x - yy x ^ 2 * rho_sq x

theorem mul_ss : x * ss x = rho x - yy x := by
  unfold ss; /-> ⊢ x * (x * yy x) = rho x - yy x -/ linear_combination rho x * rho_mul_yy x - yy x * rho_sq x

theorem abs_ss_le : |ss x| ≤ 1 := (sq_le_one_iff_abs_le_one _).1 (by linarith [ss_sq x, sq_nonneg (yy x)])
theorem abs_yy_le : |yy x| ≤ 1 := (abs_of_pos (yy_pos x)).trans_le (yy_mem x).2

theorem hasDerivAt_rho : HasDerivAt rho (ss x) x :=
  (((hasDerivAt_pow 2 x).const_add 1).sqrt (by positivity)).congr_deriv (by unfold ss yy rho; /-> ⊢ ↑2 * x ^ (2 - 1) / (2 * √(1 + x ^ 2)) = x * (√(1 + x ^ 2))⁻¹ -/ ring)

theorem hasDerivAt_yy : HasDerivAt yy (-ss x * yy x ^ 2) x :=
  ((hasDerivAt_rho x).inv (rho_pos x).ne').congr_deriv (by unfold yy; /-> ⊢ -ss x / rho x ^ 2 = -ss x * (rho x)⁻¹ ^ 2 -/ ring)

theorem hasDerivAt_ss : HasDerivAt ss (yy x ^ 3) x :=
  ((hasDerivAt_id' x).mul (hasDerivAt_yy x)).congr_deriv (by
    --> ⊢ 1 * yy x + x * (-ss x * yy x ^ 2) = yy x ^ 3
    have := ss_sq x
    --> this : ss x ^ 2 = 1 - yy x ^ 2
    unfold ss at this ⊢
    --> this : (x * yy x) ^ 2 = 1 - yy x ^ 2  ⊢ 1 * yy x + x * (-(x * yy x) * yy x ^ 2) = yy x ^ 3
    linear_combination -yy x * this)

end

@[fun_prop] theorem continuous_rho : Continuous rho := by unfold rho; /-> ⊢ Continuous fun x => √(1 + x ^ 2) -/ fun_prop
@[fun_prop] theorem continuous_yy : Continuous yy := continuous_rho.inv₀ fun x => (rho_pos x).ne'
@[fun_prop] theorem continuous_ss : Continuous ss := by unfold ss; /-> ⊢ Continuous fun x => x * yy x -/ fun_prop
@[fun_prop] theorem lin_rho : Lin rho := .mono (g := fun x => 1 + |x|) (by fun_prop) (by fun_prop) fun x =>
  (abs_of_pos (rho_pos x)).trans_le (rho_le x)
@[fun_prop] theorem bdd_yy : Bdd yy := ⟨by fun_prop, 1, abs_yy_le⟩
@[fun_prop] theorem bdd_ss : Bdd ss := ⟨by fun_prop, 1, abs_ss_le⟩

/-- `G` is the derivative of `F` in time. -/
def DT (F G : ℝ → ℝ → ℝ) : Prop := ∀ t x, HasDerivAt (F · x) (G t x) t

/-- `G` is the derivative of `F` in the field. -/
def DX (F G : ℝ → ℝ → ℝ) : Prop := ∀ t x, HasDerivAt (F t) (G t x) x

/-- The polynomials in `t`, `yy x` and `ss x`. -/
inductive Alg : (ℝ → ℝ → ℝ) → Prop
  | const (c : ℝ) : Alg fun _ _ => c
  | t : Alg fun t _ => t
  | y : Alg fun _ x => yy x
  | s : Alg fun _ x => ss x
  | add {F G} : Alg F → Alg G → Alg fun t x => F t x + G t x
  | mul {F G} : Alg F → Alg G → Alg fun t x => F t x * G t x

/-- The same, with a linearly growing part. -/
def Gro (F : ℝ → ℝ → ℝ) : Prop :=
  ∃ (a : ℝ → ℝ) (A : ℝ → ℝ → ℝ), (Alg fun t _ => a t) ∧ Alg A ∧ F = fun t x => a t * rho x + A t x

variable {F G Ft Fx Fxx : ℝ → ℝ → ℝ}

theorem DT.unique (h : DT F G) (h' : DT F Ft) : G = Ft := funext₂ fun t x => (h t x).unique (h' t x)
theorem DX.unique (h : DX F G) (h' : DX F Fx) : G = Fx := funext₂ fun t x => (h t x).unique (h' t x)

namespace Alg

theorem exists_dT (h : Alg F) : ∃ G, Alg G ∧ DT F G := by
  induction h with
  --> ⊢ ∃ G, Alg G ∧ DT (fun t x => t) G
  | t => exact ⟨_, const 1, fun _ _ => hasDerivAt_id _⟩
  | add _ _ f g =>
    --> a✝¹ : Alg F✝;  a✝ : Alg G✝;  f : ∃ G, Alg G ∧ DT F✝ G;  g : ∃ G, Alg G ∧ DT G✝ G
    --> ⊢ ∃ G, Alg G ∧ DT (fun t x => F✝ t x + G✝ t x) G
    obtain ⟨⟨_, a, d⟩, _, b, e⟩ := And.intro f g
    --> a : Alg w✝¹;  d : DT F✝ w✝¹;  b : Alg w✝;  e : DT G✝ w✝
    exact ⟨_, a.add b, fun t x => (d t x).add (e t x)⟩
  | mul hf hg f g =>
    --> hf : Alg F✝;  hg : Alg G✝;  f : ∃ G, Alg G ∧ DT F✝ G;  g : ∃ G, Alg G ∧ DT G✝ G
    --> ⊢ ∃ G, Alg G ∧ DT (fun t x => F✝ t x * G✝ t x) G
    obtain ⟨⟨_, a, d⟩, _, b, e⟩ := And.intro f g
    --> a : Alg w✝¹;  d : DT F✝ w✝¹;  b : Alg w✝;  e : DT G✝ w✝
    exact ⟨_, (a.mul hg).add (hf.mul b), fun t x => (d t x).mul (e t x)⟩
  | _ => exact ⟨_, const 0, fun _ _ => by beta_reduce; exact hasDerivAt_const _ _⟩

theorem exists_dX (h : Alg F) : ∃ G, Alg G ∧ DX F G := by
  induction h with
  --> ⊢ ∃ G, Alg G ∧ DX (fun x x_1 => yy x_1) G
  | y => exact ⟨_, (((const (-1)).mul s).mul y).mul y, fun _ x => (hasDerivAt_yy x).congr_deriv (by ring)⟩
  --> ⊢ ∃ G, Alg G ∧ DX (fun x x_1 => ss x_1) G
  | s => exact ⟨_, (y.mul y).mul y, fun _ x => (hasDerivAt_ss x).congr_deriv (by ring)⟩
  | add _ _ f g =>
    --> a✝¹ : Alg F✝;  a✝ : Alg G✝;  f : ∃ G, Alg G ∧ DX F✝ G;  g : ∃ G, Alg G ∧ DX G✝ G
    --> ⊢ ∃ G, Alg G ∧ DX (fun t x => F✝ t x + G✝ t x) G
    obtain ⟨⟨_, a, d⟩, _, b, e⟩ := And.intro f g
    --> a : Alg w✝¹;  d : DX F✝ w✝¹;  b : Alg w✝;  e : DX G✝ w✝
    exact ⟨_, a.add b, fun t x => (d t x).add (e t x)⟩
  | mul hf hg f g =>
    --> hf : Alg F✝;  hg : Alg G✝;  f : ∃ G, Alg G ∧ DX F✝ G;  g : ∃ G, Alg G ∧ DX G✝ G
    --> ⊢ ∃ G, Alg G ∧ DX (fun t x => F✝ t x * G✝ t x) G
    obtain ⟨⟨_, a, d⟩, _, b, e⟩ := And.intro f g
    --> a : Alg w✝¹;  d : DX F✝ w✝¹;  b : Alg w✝;  e : DX G✝ w✝
    exact ⟨_, (a.mul hg).add (hf.mul b), fun t x => (d t x).mul (e t x)⟩
  | _ => exact ⟨_, const 0, fun _ _ => hasDerivAt_const _ _⟩

theorem dT (h : Alg F) (d : DT F G) : Alg G := let ⟨_, a, e⟩ := h.exists_dT; e.unique d ▸ a
theorem dX (h : Alg F) (d : DX F G) : Alg G := let ⟨_, a, e⟩ := h.exists_dX; e.unique d ▸ a

theorem bound (h : Alg F) (T : ℝ) : ∃ C, 0 ≤ C ∧ ∀ t x, |t| ≤ T → |F t x| ≤ C := by
  induction h with
  --> c : ℝ  ⊢ ∃ C, 0 ≤ C ∧ ∀ (t x : ℝ), |t| ≤ T → |(fun x x_1 => c) t x| ≤ C
  | const c => exact ⟨_, abs_nonneg c, fun _ _ _ => le_rfl⟩
  --> ⊢ ∃ C, 0 ≤ C ∧ ∀ (t x : ℝ), |t| ≤ T → |(fun t x => t) t x| ≤ C
  | t => exact ⟨_, abs_nonneg T, fun _ _ h => h.trans (le_abs_self _)⟩
  --> ⊢ ∃ C, 0 ≤ C ∧ ∀ (t x : ℝ), |t| ≤ T → |(fun x x_1 => yy x_1) t x| ≤ C
  | y => exact ⟨1, zero_le_one, fun _ x _ => abs_yy_le x⟩
  --> ⊢ ∃ C, 0 ≤ C ∧ ∀ (t x : ℝ), |t| ≤ T → |(fun x x_1 => ss x_1) t x| ≤ C
  | s => exact ⟨1, zero_le_one, fun _ x _ => abs_ss_le x⟩
  | add _ _ f g =>
    --> a✝¹ : Alg F✝;  a✝ : Alg G✝;  f : ∃ C, 0 ≤ C ∧ ∀ (t x : ℝ), |t| ≤ T → |F✝ t x| ≤ C
    --> g : ∃ C, 0 ≤ C ∧ ∀ (t x : ℝ), |t| ≤ T → |G✝ t x| ≤ C
    --> ⊢ ∃ C, 0 ≤ C ∧ ∀ (t x : ℝ), |t| ≤ T → |(fun t x => F✝ t x + G✝ t x) t x| ≤ C
    obtain ⟨⟨_, a, d⟩, _, b, e⟩ := And.intro f g
    --> a : 0 ≤ w✝¹;  d : ∀ (t x : ℝ), |t| ≤ T → |F✝ t x| ≤ w✝¹;  b : 0 ≤ w✝
    --> e : ∀ (t x : ℝ), |t| ≤ T → |G✝ t x| ≤ w✝
    exact ⟨_, add_nonneg a b, fun t x h => (abs_add_le _ _).trans (add_le_add (d t x h) (e t x h))⟩
  | mul _ _ f g =>
    --> a✝¹ : Alg F✝;  a✝ : Alg G✝;  f : ∃ C, 0 ≤ C ∧ ∀ (t x : ℝ), |t| ≤ T → |F✝ t x| ≤ C
    --> g : ∃ C, 0 ≤ C ∧ ∀ (t x : ℝ), |t| ≤ T → |G✝ t x| ≤ C
    --> ⊢ ∃ C, 0 ≤ C ∧ ∀ (t x : ℝ), |t| ≤ T → |(fun t x => F✝ t x * G✝ t x) t x| ≤ C
    obtain ⟨⟨_, a, d⟩, _, b, e⟩ := And.intro f g
    --> a : 0 ≤ w✝¹;  d : ∀ (t x : ℝ), |t| ≤ T → |F✝ t x| ≤ w✝¹;  b : 0 ≤ w✝
    --> e : ∀ (t x : ℝ), |t| ≤ T → |G✝ t x| ≤ w✝
    exact ⟨_, mul_nonneg a b, fun t x h => (abs_mul _ _).trans_le (mul_le_mul (d t x h) (e t x h) (abs_nonneg _) a)⟩

theorem continuous (h : Alg F) (t : ℝ) : Continuous (F t) :=
  let ⟨_, _, d⟩ := h.exists_dX; continuous_iff_continuousAt.2 fun x => (d t x).continuousAt

theorem bdd (h : Alg F) (t : ℝ) : Bdd (F t) :=
  ⟨(h.continuous t).measurable, (h.bound |t|).imp fun _ h x => h.2 t x le_rfl⟩

theorem gro (h : Alg F) : Gro F := ⟨fun _ => 0, F, const 0, h, by simp⟩

theorem exists_deriv {a : ℝ → ℝ} (h : Alg fun t _ => a t) :
    ∃ b : ℝ → ℝ, (Alg fun t _ => b t) ∧ ∀ t, HasDerivAt a (b t) t :=
  let ⟨G, _, d⟩ := h.exists_dT; ⟨(G · 0), h.dT fun t _ => d t 0, (d · 0)⟩

end Alg

namespace Gro

theorem exists_dT (h : Gro F) : ∃ G, Gro G ∧ DT F G := by
  obtain ⟨a, A, ha, hA, rfl⟩ := h
  --> a : ℝ → ℝ;  A : ℝ → ℝ → ℝ;  ha : Alg fun t x => a t;  hA : Alg A
  --> ⊢ ∃ G, Gro G ∧ DT (fun t x => a t * rho x + A t x) G
  obtain ⟨b, hb, d⟩ := ha.exists_deriv
  --> b : ℝ → ℝ;  hb : Alg fun t x => b t;  d : ∀ (t : ℝ), HasDerivAt a (b t) t
  obtain ⟨B, hB, e⟩ := hA.exists_dT
  --> B : ℝ → ℝ → ℝ;  hB : Alg B;  e : DT A B
  exact ⟨_, ⟨b, B, hb, hB, rfl⟩, fun t x => ((d t).mul_const _).add (e t x)⟩

theorem dT (h : Gro F) (d : DT F G) : Gro G := let ⟨_, a, e⟩ := h.exists_dT; e.unique d ▸ a

theorem dX (h : Gro F) (d : DX F G) : Alg G := by
  obtain ⟨a, A, ha, hA, rfl⟩ := h
  --> a : ℝ → ℝ;  A : ℝ → ℝ → ℝ;  ha : Alg fun t x => a t;  hA : Alg A
  --> d : DX (fun t x => a t * rho x + A t x) G
  obtain ⟨B, hB, e⟩ := hA.exists_dX
  --> B : ℝ → ℝ → ℝ;  hB : Alg B;  e : DX A B
  rw [d.unique fun t x => ((hasDerivAt_rho x).const_mul (a t)).add (e t x)]
  --> ⊢ Alg fun t x => a t * ss x + B t x
  exact (ha.mul .s).add hB

theorem t_mul (h : Gro F) : Gro fun t x => t * F t x := by
  obtain ⟨a, A, ha, hA, rfl⟩ := h
  --> a : ℝ → ℝ;  A : ℝ → ℝ → ℝ;  ha : Alg fun t x => a t;  hA : Alg A
  --> ⊢ Gro fun t x => t * (fun t x => a t * rho x + A t x) t x
  exact ⟨fun t => t * a t, _, Alg.t.mul ha, Alg.t.mul hA, by ext; /-> x✝¹ x✝ : ℝ  ⊢ x✝¹ * (fun t x => a t * rho x + A t x) x✝¹ x✝ = (fun t => t * a t) x✝¹ * rho x✝ + x✝¹ * A x✝¹ x✝ -/ ring⟩

theorem lin (h : Gro F) (t : ℝ) : Lin (F t) := by
  obtain ⟨a, A, -, hA, rfl⟩ := h
  --> a : ℝ → ℝ;  A : ℝ → ℝ → ℝ;  hA : Alg A  ⊢ Lin ((fun t x => a t * rho x + A t x) t)
  exact (lin_rho.bdd_mul (.const _)).add (hA.bdd t).lin

theorem bound (h : Gro F) :
    ∃ C, 0 ≤ C ∧ ∀ t x R, |t| ≤ 2 → 1 ≤ R → Alg F ∨ 1 + |x| ≤ R → |F t x| ≤ C * R := by
  by_cases hF : Alg F
  --> hF : Alg F
  · exact (hF.bound 2).imp fun C h => ⟨h.1, fun t x R ht hR _ => (h.2 t x ht).trans (le_mul_of_one_le_right h.1 hR)⟩
  --> hF : ¬Alg F
  obtain ⟨a, A, ha, hA, rfl⟩ := h
  --> a : ℝ → ℝ;  A : ℝ → ℝ → ℝ;  ha : Alg fun t x => a t;  hA : Alg A
  --> hF : ¬Alg fun t x => a t * rho x + A t x
  --> ⊢ ∃ C, 0 ≤ C ∧ ∀ (t x R : ℝ), |t| ≤ 2 → 1 ≤ R → (Alg fun t x => a t * rho x + A t x) ∨ 1 + |x| ≤ R → |(fun t x => a t * rho x + A t x) t x| ≤ C * R
  obtain ⟨⟨C, C0, hC⟩, D, D0, hD⟩ := And.intro (ha.bound 2) (hA.bound 2)
  --> C : ℝ;  C0 : 0 ≤ C;  hC : ∀ (t x : ℝ), |t| ≤ 2 → |a t| ≤ C;  D : ℝ;  D0 : 0 ≤ D
  --> hD : ∀ (t x : ℝ), |t| ≤ 2 → |A t x| ≤ D
  refine ⟨_, add_nonneg C0 D0, fun t x R ht hR hx => (abs_add_le _ _).trans ?_⟩
  --> t x R : ℝ;  ht : |t| ≤ 2;  hR : 1 ≤ R;  hx : (Alg fun t x => a t * rho x + A t x) ∨ 1 + |x| ≤ R
  --> ⊢ |a t * rho x| + |A t x| ≤ (C + D) * R
  rw [add_mul, abs_mul, abs_of_pos (rho_pos x)]
  --> ⊢ |a t| * rho x + |A t x| ≤ C * R + D * R
  exact add_le_add (mul_le_mul (hC t x ht) ((rho_le x).trans (hx.resolve_left hF)) (rho_pos x).le C0)
    ((hD t x ht).trans (le_mul_of_one_le_right D0 hR))

end Gro

/-- One step of Taylor's theorem. -/
theorem taylor_step {f f' : ℝ → ℝ} {a b C : ℝ} {n : ℕ} (hd : ∀ y, HasDerivAt f (f' y) y) (hC : 0 ≤ C)
    (h : ∀ y ∈ Set.uIcc a b, |f' y| ≤ C * |y - a| ^ n) : |f b - f a| ≤ C * |b - a| ^ (n + 1) := by
  rw [pow_succ, ← mul_assoc]
  --> ⊢ |f b - f a| ≤ C * |b - a| ^ n * |b - a|
  refine (convex_uIcc a b).norm_image_sub_le_of_norm_hasDerivWithin_le (fun y _ => (hd y).hasDerivWithinAt)
    (fun y hy => (h y hy).trans ?_) Set.left_mem_uIcc Set.right_mem_uIcc
  --> y : ℝ;  hy : y ∈ Set.uIcc a b  ⊢ C * |y - a| ^ n ≤ C * |b - a| ^ n
  gcongr _ * ?_ ^ _
  --> ⊢ |y - a| ≤ |b - a|
  exact Set.abs_sub_left_of_mem_uIcc hy

theorem taylor_one {f f' f'' : ℝ → ℝ} {a b C : ℝ} (d1 : ∀ y, HasDerivAt f (f' y) y)
    (d2 : ∀ y, HasDerivAt f' (f'' y) y) (h : ∀ y ∈ Set.uIcc a b, |f'' y| ≤ C) :
    |f b - (b - a) * f' a - f a| ≤ C * |b - a| ^ 2 := by
  have hC := (abs_nonneg _).trans (h a Set.left_mem_uIcc)
  --> hC : 0 ≤ C
  simpa using taylor_step (a := a) (b := b) (n := 1)
    (fun y => (d1 y).fun_sub (((hasDerivAt_id y).sub_const a).mul_const (f' a))) hC fun y hy => by
      --> y : ℝ;  hy : y ∈ Set.uIcc a b  ⊢ |f' y - 1 * f' a| ≤ C * |y - a| ^ 1
      simpa using taylor_step (n := 0) d2 hC fun z hz => by simpa using h z (Set.uIcc_subset_uIcc_left hy hz)

theorem taylor_two {f f' f'' f''' : ℝ → ℝ} {C : ℝ} (d1 : ∀ y, HasDerivAt f (f' y) y)
    (d2 : ∀ y, HasDerivAt f' (f'' y) y) (d3 : ∀ y, HasDerivAt f'' (f''' y) y) (h : ∀ y, |f''' y| ≤ C) (a b : ℝ) :
    |f b - (b - a) ^ 2 * f'' a / 2 - (b - a) * f' a - f a| ≤ C * |b - a| ^ 3 := by
  have d y := (hasDerivAt_id' y).sub_const a
  --> d : ∀ (y : ℝ), HasDerivAt (fun x => x - a) 1 y
  simpa using taylor_step (a := a) (b := b) (n := 2)
    (fun y => ((d1 y).fun_sub ((((d y).fun_pow 2).mul_const (f'' a)).div_const 2)).fun_sub ((d y).mul_const (f' a)))
    ((abs_nonneg _).trans (h a)) fun y _ => le_of_eq_of_le (congrArg _ (by ring)) (taylor_one d2 d3 fun z _ => h z)

/-- The variables of one step: time, square root of the time step, two base points, increment, and size. -/
structure Pt where
  (t s x y d R : ℝ)
  ht : |t| ≤ 1
  s0 : 0 ≤ s
  s1 : s ≤ 1
  hy : 1 + |y| ≤ R
  hd : |d| ≤ s * R

theorem Pt.R1 (p : Pt) : 1 ≤ p.R := by linarith [p.hy, abs_nonneg p.y]
theorem Pt.r0 (p : Pt) : 0 ≤ p.s * p.R := (abs_nonneg _).trans p.hd

/-- `f = O((sR)^n)`, uniformly. -/
def Ord (n : ℕ) (f : Pt → ℝ) : Prop := ∃ C, 0 ≤ C ∧ ∀ p, |f p| ≤ C * (p.s * p.R) ^ n

namespace Ord
variable {n m : ℕ} {f g : Pt → ℝ}

theorem congr (hf : Ord n f) (h : ∀ p, g p = f p := by intro; beta_reduce; ring) : Ord n g := by rwa [funext h]

theorem mono (hf : Ord n f) (h : ∀ p, |g p| ≤ f p) : Ord n g :=
  hf.imp fun _ hC => ⟨hC.1, fun p => (h p).trans ((le_abs_self _).trans (hC.2 p))⟩

theorem const (c : ℝ) : Ord 0 fun _ => c := ⟨_, abs_nonneg c, by simp⟩

protected theorem abs (hf : Ord n f) : Ord n fun p => |f p| := by simpa [Ord] using hf

theorem neg (hf : Ord n f) : Ord n fun p => -f p := by simpa [Ord] using hf

theorem add (hf : Ord n f) (hg : Ord n g) : Ord n fun p => f p + g p :=
  let ⟨_, a, d⟩ := hf; let ⟨_, b, e⟩ := hg
  ⟨_, add_nonneg a b, fun p => by linarith [d p, e p, abs_add_le (f p) (g p)]⟩

theorem sub (hf : Ord n f) (hg : Ord n g) : Ord n fun p => f p - g p := hf.add hg.neg

theorem mul (hf : Ord n f) (hg : Ord m g) : Ord (n + m) fun p => f p * g p :=
  let ⟨_, a, d⟩ := hf; let ⟨_, b, e⟩ := hg
  ⟨_, mul_nonneg a b, fun p => (abs_mul _ _).trans_le <|
    (mul_le_mul (d p) (e p) (abs_nonneg _) ((abs_nonneg _).trans (d p))).trans_eq (by ring)⟩

theorem half (hf : Ord n f) : Ord n fun p => f p / 2 := hf.mul (const _)

theorem s0 : Ord 0 fun p => p.s := (const 1).mono fun p => (abs_of_nonneg p.s0).trans_le p.s1
theorem r : Ord 1 fun p => p.s * p.R := ⟨1, zero_le_one, fun p => by rw [abs_of_nonneg p.r0]; /-> ⊢ p.s * p.R ≤ 1 * (p.s * p.R) ^ 1 -/ simp⟩
theorem s : Ord 1 fun p => p.s := r.mono fun p => (abs_of_nonneg p.s0).trans_le (le_mul_of_one_le_right p.s0 p.R1)
theorem d : Ord 1 fun p => p.d := r.mono Pt.hd
theorem s2 : Ord 2 fun p => p.s ^ 2 := (s.mul s).congr

theorem le_exp (hf : Ord n f) : ∃ C, ∀ p, |f p| ≤ p.s ^ n * exp (C * p.R) := by
  obtain ⟨C, C0, hC⟩ := hf
  --> C : ℝ;  C0 : 0 ≤ C;  hC : ∀ (p : Pt), |f p| ≤ C * (p.s * p.R) ^ n
  refine ⟨n + C, fun p => (hC p).trans ?_⟩
  --> p : Pt  ⊢ C * (p.s * p.R) ^ n ≤ p.s ^ n * rexp ((↑n + C) * p.R)
  have := p.s0
  --> this : 0 ≤ p.s
  have R1 := p.R1
  --> R1 : 1 ≤ p.R
  rw [add_mul, exp_add, exp_nat_mul, mul_comm, mul_pow, mul_assoc]
  --> ⊢ p.s ^ n * (p.R ^ n * C) ≤ p.s ^ n * (rexp p.R ^ n * rexp (C * p.R))
  gcongr <;> linarith [add_one_le_exp p.R, add_one_le_exp (C * p.R), le_mul_of_one_le_right C0 R1]

/-- The expansion of an exponential, uniformly for small `γ`. -/
theorem exp_sub {γ Y A B : Pt → ℝ} (hγ : Ord 0 γ) (hY : Ord 1 Y) (hA : Ord 1 A) (h2 : Ord 2 fun p => Y p - A p)
    (h3 : Ord 3 fun p => Y p + γ p * A p ^ 2 / 2 - B p) :
    ∃ C, ∀ p, |exp (γ p * Y p) - (1 + γ p * B p)| ≤ |γ p| * p.s ^ 3 * exp (C * p.R) := by
  obtain ⟨C, C0, hC⟩ := hγ.mul hY
  --> C : ℝ;  C0 : 0 ≤ C;  hC : ∀ (p : Pt), |(fun p => γ p * Y p) p| ≤ C * (p.s * p.R) ^ (0 + 1)
  obtain ⟨D, hD⟩ := ((((hγ.mul hY).abs.mul (hγ.mul hY).abs).mul hY.abs).add
    (Ord.abs (f := fun p => Y p + γ p * Y p ^ 2 / 2 - B p) (h3.add ((h2.mul (hY.add hA)).mul hγ).half).congr)).le_exp
  --> D : ℝ
  --> hD : ∀ (p : Pt), ||γ p * Y p| * |γ p * Y p| * |Y p| + |Y p + γ p * Y p ^ 2 / 2 - B p|| ≤ p.s ^ (0 + 1 + (0 + 1) + 1) * rexp (D * p.R)
  refine ⟨D + C, fun p => ?_⟩
  --> p : Pt  ⊢ |rexp (γ p * Y p) - (1 + γ p * B p)| ≤ |γ p| * p.s ^ 3 * rexp ((D + C) * p.R)
  have R1 := p.R1
  --> R1 : 1 ≤ p.R
  have h1 : |γ p * Y p| ≤ C * p.R := (hC p).trans (by gcongr; /-> ⊢ (p.s * p.R) ^ (0 + 1) ≤ p.R -/ simpa using mul_le_of_le_one_left (by positivity) p.s1)
  have h (u : ℝ) : |exp u - (1 + u + u ^ 2 / 2)| ≤ |u| ^ 3 * exp |u| := by
    have := Complex.norm_exp_sub_sum_le_norm_mul_exp u 3
    --> this : ‖Complex.exp ↑u - ∑ m ∈ Finset.range 3, ↑u ^ m / ↑m.factorial‖ ≤ ‖↑u‖ ^ 3 * rexp ‖↑u‖
    norm_num [Finset.sum_range_succ] at this
    --> this : ‖Complex.exp ↑u - (1 + ↑u + ↑u ^ 2 / 2)‖ ≤ |u| ^ 3 * rexp |u|
    exact_mod_cast this
  rw [add_mul, exp_add, mul_assoc, ← mul_assoc (_ ^ 3)]
  --> ⊢ |rexp (γ p * Y p) - (1 + γ p * B p)| ≤ |γ p| * (p.s ^ 3 * rexp (D * p.R) * rexp (C * p.R))
  grw [← (le_abs_self _).trans (hD p), ← h1, abs_sub_le _ (1 + γ p * Y p + (γ p * Y p) ^ 2 / 2), h, add_mul, mul_add]
  --> ⊢ |γ p * Y p| ^ 3 * rexp |γ p * Y p| + |1 + γ p * Y p + (γ p * Y p) ^ 2 / 2 - (1 + γ p * B p)| ≤ |γ p| * (|γ p * Y p| * |γ p * Y p| * |Y p| * rexp |γ p * Y p|) + |γ p| * (|Y p + γ p * Y p ^ 2 / 2 - B p| * rexp |γ p * Y p|)
  refine add_le_add (le_of_eq (by rw [abs_mul]; ring)) ?_
  --> ⊢ |1 + γ p * Y p + (γ p * Y p) ^ 2 / 2 - (1 + γ p * B p)| ≤ |γ p| * (|Y p + γ p * Y p ^ 2 / 2 - B p| * rexp |γ p * Y p|)
  grw [← one_le_exp (abs_nonneg _), mul_one, ← abs_mul]
  --> ⊢ |1 + γ p * Y p + (γ p * Y p) ^ 2 / 2 - (1 + γ p * B p)| ≤ |γ p * (Y p + γ p * Y p ^ 2 / 2 - B p)|
  exact le_of_eq (congrArg _ (by ring))

end Ord

/-- A time within one step of `p.t`. -/
def Near (t : Pt → ℝ) : Prop := ∀ p, |t p - p.t| ≤ p.s ^ 2

theorem near_self : Near fun p => p.t := fun p => by simp [sq_nonneg]
theorem near_add : Near fun p => p.t + p.s ^ 2 := fun p => by simp
theorem near_sub : Near fun p => p.t - p.s ^ 2 := fun p => by simp

variable {t x x' : Pt → ℝ}

theorem Near.abs_le (h : Near t) (p : Pt) {u : ℝ} (hu : u ∈ Set.uIcc p.t (t p)) : |u| ≤ 2 := by
  linarith [Set.abs_sub_left_of_mem_uIcc hu, h p, abs_sub_abs_le_abs_sub u p.t, p.ht, pow_le_one₀ (n := 2) p.s0 p.s1]

theorem Alg.ord (h : Alg F) (ht : Near t) (x : Pt → ℝ) : Ord 0 fun p => F (t p) (x p) :=
  let ⟨C, _, hC⟩ := h.bound 2; (Ord.const C).mono fun p => hC _ _ (ht.abs_le p Set.right_mem_uIcc)

theorem Gro.ord_time (h : Gro F) (d : DT F Ft) (ht : Near t) (hx : ∀ p, Alg Ft ∨ 1 + |x p| ≤ p.R) :
    (Ord 1 fun p => F (t p) (x p) - F p.t (x p)) ∧ (Ord 2 fun p => F (t p) (x p) - F p.t (x p)) ∧
      Ord 3 fun p => F (t p) (x p) - (t p - p.t) * Ft p.t (x p) - F p.t (x p) := by
  obtain ⟨G, hG, e⟩ := (h.dT d).exists_dT
  --> G : ℝ → ℝ → ℝ;  hG : Gro G;  e : DT Ft G
  obtain ⟨⟨C, C0, hC⟩, D, D0, hD⟩ := And.intro (h.dT d).bound hG.bound
  --> C : ℝ;  C0 : 0 ≤ C;  hC : ∀ (t x R : ℝ), |t| ≤ 2 → 1 ≤ R → Alg Ft ∨ 1 + |x| ≤ R → |Ft t x| ≤ C * R
  --> D : ℝ;  D0 : 0 ≤ D;  hD : ∀ (t x R : ℝ), |t| ≤ 2 → 1 ≤ R → Alg G ∨ 1 + |x| ≤ R → |G t x| ≤ D * R
  have h1 p : |F (t p) (x p) - F p.t (x p)| ≤ C * (p.s * p.R) * p.s := by
    have := p.R1
    --> this : 1 ≤ p.R
    have := taylor_step (n := 0) (C := C * p.R) (d · (x p)) (by positivity) fun u hu => by
      --> u : ℝ;  hu : u ∈ Set.uIcc ?m.143 ?m.144  ⊢ |Ft u (x p)| ≤ C * p.R * |u - ?m.143| ^ 0
      simpa using hC u _ _ (ht.abs_le p hu) p.R1 (hx p)
    --> this : |F (t p) (x p) - F p.t (x p)| ≤ C * p.R * |t p - p.t| ^ (0 + 1)
    grw [this, ht p, zero_add]; /-> ⊢ C * p.R * (p.s ^ 2) ^ 1 ≤ C * (p.s * p.R) * p.s -/ linarith
  have r C := (Ord.const C).mul .r
  --> r : ∀ (C : ℝ), Ord (0 + 1) fun p => C * (p.s * p.R)
  refine ⟨((r C).mul .s0).mono h1, ((r C).mul .s).mono h1, ((((r D).mul .s2).mul .s0).mono fun p => ?_)⟩
  --> p : Pt
  --> ⊢ |F (t p) (x p) - (t p - p.t) * Ft p.t (x p) - F p.t (x p)| ≤ D * (p.s * p.R) * p.s ^ 2 * p.s
  have := p.R1
  --> this : 1 ≤ p.R
  grw [taylor_one (d · (x p)) (e · (x p)) fun u hu => hD u _ _ (ht.abs_le p hu) p.R1 ((hx p).imp_left (·.dT e)), ht p]
  --> ⊢ D * p.R * (p.s ^ 2) ^ 2 ≤ D * (p.s * p.R) * p.s ^ 2 * p.s
  linarith

/-- Taylor's theorem, to three orders. -/
theorem Gro.taylor (h : Gro F) (d : DT F Ft) (d1 : DX F Fx) (d2 : DX Fx Fxx) (ht : Near t)
    (hx : ∀ p, Alg Ft ∨ 1 + |x p| ≤ p.R) (hd : Ord 1 fun p => x' p - x p) :
    (Ord 1 fun p => F (t p) (x' p) - F p.t (x p)) ∧
    (Ord 2 fun p => F (t p) (x' p) - F p.t (x p) - (x' p - x p) * Fx p.t (x p)) ∧
    Ord 3 fun p => F (t p) (x' p) - F p.t (x p) - (x' p - x p) * Fx p.t (x p) - (t p - p.t) * Ft p.t (x p) -
      (x' p - x p) ^ 2 * Fxx p.t (x p) / 2 := by
  have a1 := h.dX d1
  --> a1 : Alg Fx
  have a2 := a1.dX d2
  --> a2 : Alg Fxx
  obtain ⟨G, a3, d3⟩ := a2.exists_dX
  --> G : ℝ → ℝ → ℝ;  a3 : Alg G;  d3 : DX Fxx G
  obtain ⟨t1, t2, t3⟩ := h.ord_time d ht hx
  --> t1 : Ord 1 fun p => F (t p) (x p) - F p.t (x p);  t2 : Ord 2 fun p => F (t p) (x p) - F p.t (x p)
  --> t3 : Ord 3 fun p => F (t p) (x p) - (t p - p.t) * Ft p.t (x p) - F p.t (x p)
  have tt {G} (a : Alg G) := a.gro.ord_time (x := x) a.exists_dT.choose_spec.2 ht fun _ => .inl a.exists_dT.choose_spec.1
  --> tt : ∀ {G : ℝ → ℝ → ℝ} (a : Alg G), (Ord 1 fun p => G (t p) (x p) - G p.t (x p)) ∧ (Ord 2 fun p => G (t p) (x p) - G p.t (x p)) ∧ Ord 3 fun p => G (t p) (x p) - (t p - p.t) * ⋯.choose p.t (x p) - G p.t (x p)
  have h2 p := ht.abs_le p Set.right_mem_uIcc
  --> h2 : ∀ (p : Pt), |t p| ≤ 2
  obtain ⟨⟨C, C0, hC⟩, ⟨D, -, hD⟩, E, -, hE⟩ := And.intro (a1.bound 2) (And.intro (a2.bound 2) (a3.bound 2))
  --> C : ℝ;  C0 : 0 ≤ C;  hC : ∀ (t x : ℝ), |t| ≤ 2 → |Fx t x| ≤ C;  D : ℝ
  --> hD : ∀ (t x : ℝ), |t| ≤ 2 → |Fxx t x| ≤ D;  E : ℝ;  hE : ∀ (t x : ℝ), |t| ≤ 2 → |G t x| ≤ E
  have x1 := ((Ord.const C).mul hd.abs).mono fun p =>
    (taylor_step (n := 0) (a := x p) (b := x' p) (d1 (t p)) C0 fun y _ => by simpa using hC _ y (h2 p)).trans_eq (by ring)
  --> x1 : Ord (0 + 1) fun p => F (t p) (x' p) - F (t p) (x p)
  have x2 := (((Ord.const D).mul hd.abs).mul hd.abs).mono fun p =>
    (taylor_one (a := x p) (b := x' p) (d1 _) (d2 _) fun y _ => hD _ y (h2 p)).trans_eq (by ring)
  --> x2 : Ord (0 + 1 + 1) fun p => F (t p) (x' p) - (x' p - x p) * Fx (t p) (x p) - F (t p) (x p)
  have x3 := ((((Ord.const E).mul hd.abs).mul hd.abs).mul hd.abs).mono fun p =>
    (taylor_two (d1 _) (d2 _) (d3 _) (fun y => hE _ y (h2 p)) (x p) (x' p)).trans_eq (by ring)
  --> x3 : Ord (0 + 1 + 1 + 1) fun p => F (t p) (x' p) - (x' p - x p) ^ 2 * Fxx (t p) (x p) / 2 - (x' p - x p) * Fx (t p) (x p) - F (t p) (x p)
  exact ⟨(x1.add t1).congr, ((x2.add t2).add (hd.mul (tt a1).1)).congr,
    (((x3.add t3).add (hd.mul (tt a1).2.1)).add ((hd.mul hd).mul (tt a2).1).half).congr⟩

end

end QSK.Parisi
end

section -- Parisi.Ref
/-! An approximate solution of the Parisi equations. `Parisi/Cert.lean` constructs one from the numerical facts. -/

namespace QSK.Parisi

noncomputable section

open MeasureTheory Real Many Set

/-- The functions: `γ t = t * gh t`, `c = 1 - ∫γ`, `mom = ∫tγ`, the solution `Φ` with its derivatives `m`, `u`, `v`
in the field, and the density `exp (t * w)` of the field with respect to `N(0, t)`. -/
structure Funs where
  (q : ℝ) (gh c mom : ℝ → ℝ) (Φ Φt m mt u v w wt wx wxx : ℝ → ℝ → ℝ)

namespace Funs
variable (R : Funs)

/-- The order parameter. -/
def γ (t : ℝ) : ℝ := t * R.gh t

/-- The approximate mean of `g` at time `t`. -/
def av (t : ℝ) (g : ℝ → ℝ) : ℝ := ∫ z, g (√t * z) * exp (t * R.w t (√t * z)) ∂gauss

/-- The residual of the backward equation. -/
def pde (t x : ℝ) : ℝ := R.Φt t x + (R.u t x + R.γ t * R.m t x ^ 2) / 2

/-- The residual of the forward equation. -/
def res (t x : ℝ) : ℝ :=
  R.w t x + t * R.wt t x + x * (R.wx t x - R.gh t * R.m t x) + t * (R.gh t * R.u t x - R.wxx t x / 2) +
    t ^ 2 * R.wx t x * (R.gh t * R.m t x - R.wx t x / 2)

/-- `Ẽ`. -/
abbrev E : ℝ → ℝ := R.Φ R.q

/-- `Ẽ'`. -/
abbrev E' : ℝ → ℝ := R.m R.q

/-- The value of the Parisi functional. -/
def val : ℝ := R.Φ 0 0 - R.mom R.q / 2

/-- The probability density `p̃`. -/
def p (x : ℝ) : ℝ := exp (R.q * R.w R.q x - x ^ 2 / (2 * R.q)) / (√(2 * π * R.q) * R.av R.q fun _ => 1)

/-- The law with density `p̃`. -/
def law : Measure ℝ := volume.withDensity fun x => .ofReal (R.p x)

/-- One step of Euler's method, of duration `s ^ 2`. -/
def step (s t x z : ℝ) : ℝ := x + s ^ 2 * (R.γ (t + s ^ 2) * R.m t x) + s * z

end Funs

/-- The functions, with bounds on their residuals. -/
structure Ref extends F : Funs where
  q0 : 0 < q
  q1 : q ≤ 0.35
  alg_gh : Alg fun t _ => gh t
  alg_c : Alg fun t _ => c t
  alg_mom : Alg fun t _ => mom t
  c0 : c 0 = 1
  mom0 : mom 0 = 0
  dc : ∀ t, HasDerivAt c (-F.γ t) t
  dmom : ∀ t, HasDerivAt mom (t * F.γ t) t
  γ_mono : StrictMonoOn F.γ (Icc 0 q)
  γ_le : F.γ q ≤ 1.1
  gro_Φ : Gro Φ
  alg_Φt : Alg Φt
  gro_w : Gro w
  dΦt : DT Φ Φt
  dm : DX Φ m
  dmt : DT m mt
  du : DX m u
  dv : DX u v
  dwt : DT w wt
  dwx : DX w wx
  dwxx : DX wx wxx
  Φ_even : ∀ t x, Φ t (-x) = Φ t x
  w_even : ∀ t x, w t (-x) = w t x
  w_le : ∀ x, q * w q x ≤ (1 + |x|) / 2
  wx_le : ∀ x, 0 ≤ x → q ^ 2 * wx q x ≤ x
  u_le : ∀ t ∈ Icc 0 q, ∀ x, |u t x| ≤ 50
  back : ∀ t ∈ Icc 0 q, ∀ x, |F.pde t x| ≤ 1.73e-37
  back' : ∀ t ∈ Icc 0 q, ∀ x, |mt t x + F.γ t * m t x * u t x + v t x / 2| ≤ 2.3283064365386962890625e-25
  fwd : ∀ t ∈ Icc 0 q, F.av t (|F.res t ·|) ≤ 2.3283064365386962890625e-24
  mean_u : ∀ t ∈ Icc 0 q, |F.av t (u t · - c t)| ≤ 3e-21
  mean_sq : ∀ t ∈ Icc 0 q, |F.av t (u t · ^ 2 - 1)| ≤ 3e-21

namespace Ref
variable (R : Ref)

theorem alg_m : Alg R.m := R.gro_Φ.dX R.dm
theorem alg_u : Alg R.u := R.alg_m.dX R.du
theorem alg_wx : Alg R.wx := R.gro_w.dX R.dwx
theorem alg_wxx : Alg R.wxx := R.alg_wx.dX R.dwxx
theorem alg_γ : Alg fun t _ => R.γ t := Alg.t.mul R.alg_gh

theorem γ_pos {t : ℝ} (h0 : 0 < t) (h : t ≤ R.q) : 0 < R.γ t := by
  simpa [Funs.γ] using R.γ_mono ⟨le_rfl, R.q0.le⟩ ⟨h0.le, h⟩ h0

theorem γ_le_γ {t t' : ℝ} (h0 : 0 ≤ t) (h : t ≤ t') (h' : t' ≤ R.q) : R.γ t ≤ R.γ t' :=
  R.γ_mono.monotoneOn ⟨h0, h.trans h'⟩ ⟨h0.trans h, h'⟩ h

variable (t : ℝ)

@[fun_prop] theorem lin_Φ : Lin fun x => R.Φ t x := R.gro_Φ.lin t
@[fun_prop] theorem lin_w : Lin fun x => R.w t x := R.gro_w.lin t
@[fun_prop] theorem bdd_m : Bdd fun x => R.m t x := R.alg_m.bdd t
@[fun_prop] theorem bdd_u : Bdd fun x => R.u t x := R.alg_u.bdd t
@[fun_prop] theorem measurable_Φ : Measurable fun x => R.Φ t x := (R.lin_Φ t).1
@[fun_prop] theorem measurable_w : Measurable fun x => R.w t x := (R.lin_w t).1
@[fun_prop] theorem measurable_m : Measurable fun x => R.m t x := (R.bdd_m t).1
@[fun_prop] theorem measurable_u : Measurable fun x => R.u t x := (R.bdd_u t).1

@[fun_prop] theorem tame_res : Tame fun x => R.res t x := by
  have := ((R.gro_w.dT R.dwt).lin t).tame
  --> this : Tame (R.wt t)
  have := (R.alg_wx.bdd t).tame
  --> this : Tame (R.wx t)
  have := (R.alg_wxx.bdd t).tame
  --> this : Tame (R.wxx t)
  unfold Funs.res; /-> ⊢ Tame fun x => R.w t x + t * R.wt t x + x * (R.wx t x - R.gh t * R.m t x) + t * (R.gh t * R.u t x - R.wxx t x / 2) + t ^ 2 * R.wx t x * (R.gh t * R.m t x - R.wx t x / 2) -/ fun_prop

@[fun_prop] theorem lin_step {E : Type*} [NormedAddCommGroup E] [MeasurableSpace E] (s : ℝ) {x z : E → ℝ}
    (hx : Lin x) (hz : Lin z) : Lin fun e => R.step s t (x e) (z e) := by
  have := hx.1
  --> this : Measurable x
  unfold Funs.step; /-> ⊢ Lin fun e => x e + s ^ 2 * (R.γ (t + s ^ 2) * R.m t (x e)) + s * z e -/ fun_prop

@[fun_prop] theorem measurable_step {E : Type*} [MeasurableSpace E] (s : ℝ) {x z : E → ℝ}
    (hx : Measurable x) (hz : Measurable z) : Measurable fun e => R.step s t (x e) (z e) := by
  unfold Funs.step; /-> ⊢ Measurable fun e => x e + s ^ 2 * (R.γ (t + s ^ 2) * R.m t (x e)) + s * z e -/ fun_prop

end Ref

end

end QSK.Parisi
end

section -- Parisi.Step
/-! What happens in one short step of time. -/

namespace QSK.Parisi

noncomputable section

open MeasureTheory ProbabilityTheory Real Many Set Filter Topology

theorem icongr {α : Type*} [MeasurableSpace α] {μ : Measure α} {f g : α → ℝ} (h : ∀ x, f x = g x) :
    ∫ x, f x ∂μ = ∫ x, g x ∂μ := by simp only [h]

theorem abs_integral_le {α : Type*} [MeasurableSpace α] {μ : Measure α} {f g : α → ℝ} (h : ∀ x, |f x| ≤ g x)
    (hg : Integrable g μ) : |∫ x, f x ∂μ| ≤ ∫ x, g x ∂μ := norm_integral_le_of_norm_le (f := f) hg (.of_forall h)

theorem abs_integral_le_const {α : Type*} [MeasurableSpace α] {μ : Measure α} [IsProbabilityMeasure μ] {f : α → ℝ}
    {B : ℝ} (h : ∀ x, |f x| ≤ B) : |∫ x, f x ∂μ| ≤ B := by simpa using abs_integral_le (μ := μ) h (integrable_const B)

theorem integral_mul_id (b : ℝ) : ∫ z, b * z ∂gauss = 0 := by rw [integral_const_mul]; /-> ⊢ b * ∫ (a : ℝ), a ∂gauss = 0 -/ simp

theorem integral_quad (a b c : ℝ) : ∫ z, a + b * z + c * z ^ 2 ∂gauss = a + c := by
  rw [integral_add (by tame) (by tame), integral_add (by tame) (by tame), integral_mul_id]
  --> ⊢ ∫ (a_1 : ℝ), a ∂gauss + 0 + ∫ (a : ℝ), c * a ^ 2 ∂gauss = a + c
  simp [integral_const_mul, integral_gauss_sq]

theorem integral_near {f : ℝ → ℝ} (hf : Tame f) {k C y : ℝ} (a b c : ℝ)
    (h : ∀ z, |f z - (a + b * z + c * z ^ 2)| ≤ k * exp (C * (y + |z|))) :
    |∫ z, f z ∂gauss - (a + c)| ≤ k * ∫ z, exp (C * (y + |z|)) ∂gauss := by
  have := norm_integral_le_of_norm_le (μ := gauss) (f := fun z => f z - (a + b * z + c * z ^ 2)) (by tame) (.of_forall h)
  --> this : ‖∫ (x : ℝ), f x - (a + b * x + c * x ^ 2) ∂gauss‖ ≤ ∫ (x : ℝ), k * rexp (C * (y + |x|)) ∂gauss
  rwa [integral_sub (by tame) (by tame), integral_quad, integral_const_mul] at this

theorem eventually_small (C : ℝ) {ε : ℝ} (hε : 0 < ε) :
    ∀ᶠ s in 𝓝[>] 0, 0 < s ∧ s ≤ 1 ∧ s ^ 3 * C ≤ s ^ 2 * ε := by
  have : ∀ᶠ s in 𝓝 0, s * C < ε := (by fun_prop : ContinuousAt (· * C) 0).eventually_lt_const (by simpa)
  filter_upwards [Ioc_mem_nhdsGT one_pos, nhdsWithin_le_nhds this] with s h h'
  --> s : ℝ;  h : s ∈ Ioc 0 1;  h' : s * C < ε
  exact ⟨h.1, h.2, by linarith [mul_le_mul_of_nonneg_left (le_of_lt h') (sq_nonneg s)]⟩

theorem integral_rotate {f : ℝ → ℝ → ℝ} (hf : Tame fun p : ℝ × ℝ => f p.1 p.2) (θ : ℝ) :
    ∫ x, ∫ y, f x y ∂gauss ∂gauss =
      ∫ x, ∫ y, f (cos θ * x + sin θ * y) (-sin θ * x + cos θ * y) ∂gauss ∂gauss := by
  have e θ := integral_eq_of_cov_add (A := ![![1, 0], ![0, 1]]) (B := fun i (_ : Unit) => ![cos θ, -sin θ] i)
    (C := fun i (_ : Unit) => ![sin θ, cos θ] i) (f := fun x => f (x 0) (x 1)) (by simp [← sq, mul_comm (sin θ)]) (by fun_prop)
  --> e : ∀ (θ : ℝ), ∫ (g : Fin (Nat.succ 0).succ → ℝ), f ((fun x => ![![1, 0], ![0, 1]] x ⬝ᵥ g) 0) ((fun x => ![![1, 0], ![0, 1]] x ⬝ᵥ g) 1) ∂gaussPi (Fin (Nat.succ 0).succ) = ∫ (g : Unit → ℝ), ∫ (g' : Unit → ℝ), f ((fun x => (fun x_1 => ![cos θ, -sin θ] x) ⬝ᵥ g + (fun x_1 => ![sin θ, cos θ] x) ⬝ᵥ g') 0) ((fun x => (fun x_1 => ![cos θ, -sin θ] x) ⬝ᵥ g + (fun x_1 => ![sin θ, cos θ] x) ⬝ᵥ g') 1) ∂gaussPi Unit ∂gaussPi Unit
  simp only [← (measurePreserving_funUnique gauss Unit).integral_comp']
  simpa using (e 0).symm.trans (e θ)

/-- The step with noise `z`. -/
def Pt.of {t s : ℝ} (ht : |t| ≤ 1) (s0 : 0 < s) (s1 : s ≤ 1) (x z : ℝ) : Pt :=
  ⟨t, s, x, 0, s * z, 1 + |z|, ht, s0.le, s1, by simp, by rw [abs_mul, abs_of_pos s0]; /-> ⊢ s * |z| ≤ s * (1 + |z|) -/ linarith⟩

namespace Ref

variable (R : Ref) {F Ft Fx Fxx : ℝ → ℝ → ℝ}

theorem ord_γ : Ord 1 fun p => R.γ (p.t + p.s ^ 2) - R.γ p.t :=
  let ⟨_, a, d⟩ := R.alg_γ.exists_dT; (R.alg_γ.gro.ord_time (x := Pt.x) d near_add fun _ => .inl a).1

theorem ord_ito (h : Gro F) (a : Alg Ft) (d : DT F Ft) (d1 : DX F Fx) (d2 : DX Fx Fxx) :
    (Ord 2 fun p => F (p.t + p.s ^ 2) (p.x + p.s ^ 2 * (R.γ (p.t + p.s ^ 2) * R.m p.t p.x) + p.d) -
      F p.t p.x - Fx p.t p.x * p.d) ∧
    Ord 3 fun p => F (p.t + p.s ^ 2) (p.x + p.s ^ 2 * (R.γ (p.t + p.s ^ 2) * R.m p.t p.x) + p.d) -
      F p.t p.x - Fx p.t p.x * p.d - p.s ^ 2 * (Ft p.t p.x + R.γ p.t * R.m p.t p.x * Fx p.t p.x) -
      p.d ^ 2 * Fxx p.t p.x / 2 := by
  have m := R.alg_m.ord near_self Pt.x
  --> m : Ord 0 fun p => R.m p.t p.x
  have b := (R.alg_γ.ord near_add Pt.x).mul m
  --> b : Ord (0 + 0) fun p => R.γ (p.t + p.s ^ 2) * R.m p.t p.x
  have Δ := ((Ord.s.mul .s0).mul b).add .d
  --> Δ : Ord (1 + 0 + (0 + 0)) fun p => p.s * p.s * (R.γ (p.t + p.s ^ 2) * R.m p.t p.x) + p.d
  have f1 := (h.dX d1).ord near_self Pt.x
  --> f1 : Ord 0 fun p => Fx p.t p.x
  have f2 := ((h.dX d1).dX d2).ord near_self Pt.x
  --> f2 : Ord 0 fun p => Fxx p.t p.x
  obtain ⟨-, h2, h3⟩ := h.taylor (x := Pt.x) (x' := fun p => p.x + p.s ^ 2 * (R.γ (p.t + p.s ^ 2) * R.m p.t p.x) + p.d)
    d d1 d2 near_add (fun _ => .inl a) Δ.congr
  --> h2 : Ord 2 fun p => F (p.t + p.s ^ 2) (p.x + p.s ^ 2 * (R.γ (p.t + p.s ^ 2) * R.m p.t p.x) + p.d) - F p.t p.x - (p.x + p.s ^ 2 * (R.γ (p.t + p.s ^ 2) * R.m p.t p.x) + p.d - p.x) * Fx p.t p.x
  --> h3 : Ord 3 fun p => F (p.t + p.s ^ 2) (p.x + p.s ^ 2 * (R.γ (p.t + p.s ^ 2) * R.m p.t p.x) + p.d) - F p.t p.x - (p.x + p.s ^ 2 * (R.γ (p.t + p.s ^ 2) * R.m p.t p.x) + p.d - p.x) * Fx p.t p.x - (p.t + p.s ^ 2 - p.t) * Ft p.t p.x - (p.x + p.s ^ 2 * (R.γ (p.t + p.s ^ 2) * R.m p.t p.x) + p.d - p.x) ^ 2 * Fxx p.t p.x / 2
  exact ⟨(h2.add (Ord.s2.mul (b.mul f1))).congr,
    ((h3.add ((Ord.s2.mul R.ord_γ).mul (m.mul f1))).add ((Ord.s2.mul (Δ.add .d)).mul (b.mul f2)).half).congr⟩

theorem ord_hopf : ∃ C, ∀ p : Pt, |exp (R.γ (p.t + p.s ^ 2) * (R.Φ (p.t + p.s ^ 2) (p.x + p.d) - R.Φ p.t p.x)) -
    (1 + R.γ (p.t + p.s ^ 2) * (p.d * R.m p.t p.x + p.s ^ 2 * R.Φt p.t p.x +
      p.d ^ 2 * (R.u p.t p.x + R.γ p.t * R.m p.t p.x ^ 2) / 2))| ≤ |R.γ (p.t + p.s ^ 2)| * p.s ^ 3 * exp (C * p.R) := by
  have A := Ord.d.mul (R.alg_m.ord near_self Pt.x)
  --> A : Ord (1 + 0) fun p => p.d * R.m p.t p.x
  obtain ⟨h1, h2, h3⟩ := R.gro_Φ.taylor (x := Pt.x) (x' := fun p => p.x + p.d)
    R.dΦt R.dm R.du near_add (fun _ => .inl R.alg_Φt) Ord.d.congr
  --> h1 : Ord 1 fun p => R.Φ (p.t + p.s ^ 2) (p.x + p.d) - R.Φ p.t p.x
  --> h2 : Ord 2 fun p => R.Φ (p.t + p.s ^ 2) (p.x + p.d) - R.Φ p.t p.x - (p.x + p.d - p.x) * R.m p.t p.x
  --> h3 : Ord 3 fun p => R.Φ (p.t + p.s ^ 2) (p.x + p.d) - R.Φ p.t p.x - (p.x + p.d - p.x) * R.m p.t p.x - (p.t + p.s ^ 2 - p.t) * R.Φt p.t p.x - (p.x + p.d - p.x) ^ 2 * R.u p.t p.x / 2
  exact (R.alg_γ.ord near_add Pt.x).exp_sub h1 A h2.congr (h3.add ((A.mul A).mul R.ord_γ).half).congr

/-- The logarithm of the weight of a step from `x` with increment `d` that ends at time `t`. -/
def logW (s t x d : ℝ) : ℝ :=
  (t - s ^ 2) * R.w (t - s ^ 2) x + R.γ t * R.m (t - s ^ 2) x * d - (s * (R.γ t * R.m (t - s ^ 2) x)) ^ 2 / 2

@[fun_prop] theorem lin_logW {E : Type*} [NormedAddCommGroup E] [MeasurableSpace E] (s t : ℝ) {x d : E → ℝ}
    (hx : Lin x) (hd : Lin d) : Lin fun e => R.logW s t (x e) (d e) :=
  have := hx.1
  .sub (by fun_prop) (Bdd.lin (by fun_prop))

/-- The coefficient of `t * d` in the weight. -/
def φ (t x : ℝ) : ℝ := R.gh t * R.m t x - R.wx t x

/-- The coefficient of `t * d ^ 2` in the weight. -/
def κ (t x : ℝ) : ℝ := R.wxx t x / 2 - R.gh t * R.u t x + t * R.φ t x * R.φ t x / 2

theorem alg_κ : Alg R.κ := by
  have sub {F G} (f : Alg F) (g : Alg G) : Alg fun t x => F t x - G t x := by
    simpa [sub_eq_add_neg] using f.add (g.mul (.const (-1)))
  have := sub (R.alg_gh.mul R.alg_m) R.alg_wx
  --> this : Alg fun t x => R.gh t * R.m t x - R.wx t x
  exact (sub (R.alg_wxx.mul (.const _)) (R.alg_gh.mul R.alg_u)).add (((Alg.t.mul this).mul this).mul (.const _))

theorem ord_fwd : ∃ C, ∀ p : Pt, |exp (R.logW p.s p.t (p.y - p.d) p.d - p.t * R.w p.t p.y) -
    (1 + ((p.t * p.d - p.s ^ 2 * p.y) * R.φ p.t p.y + (p.d ^ 2 - p.s ^ 2) * p.t * R.κ p.t p.y -
      p.s ^ 2 * R.res p.t p.y))| ≤ p.s ^ 3 * exp (C * p.R) := by
  have γ := R.alg_γ.ord near_self Pt.y
  --> γ : Ord 0 fun p => R.γ p.t
  have m := R.alg_m.ord near_self Pt.y
  --> m : Ord 0 fun p => R.m p.t p.y
  have m' := R.alg_m.ord near_sub fun p => p.y - p.d
  --> m' : Ord 0 fun p => R.m (p.t - p.s ^ 2) (p.y - p.d)
  have b := γ.mul m'
  --> b : Ord (0 + 0) fun p => R.γ p.t * R.m (p.t - p.s ^ 2) (p.y - p.d)
  obtain ⟨w1, w2, w3⟩ := R.gro_w.t_mul.taylor (x := Pt.y) (x' := fun p => p.y - p.d)
    (fun t x => (hasDerivAt_id' t).fun_mul (R.dwt t x)) (fun t x => (R.dwx t x).const_mul t)
    (fun t x => (R.dwxx t x).const_mul t) near_sub (fun p => .inr p.hy) Ord.d.neg.congr
  --> w1 : Ord 1 fun p => (p.t - p.s ^ 2) * R.w (p.t - p.s ^ 2) (p.y - p.d) - p.t * R.w p.t p.y
  --> w2 : Ord 2 fun p => (p.t - p.s ^ 2) * R.w (p.t - p.s ^ 2) (p.y - p.d) - p.t * R.w p.t p.y - (p.y - p.d - p.y) * (p.t * R.wx p.t p.y)
  --> w3 : Ord 3 fun p => (p.t - p.s ^ 2) * R.w (p.t - p.s ^ 2) (p.y - p.d) - p.t * R.w p.t p.y - (p.y - p.d - p.y) * (p.t * R.wx p.t p.y) - (p.t - p.s ^ 2 - p.t) * (1 * R.w p.t p.y + p.t * R.wt p.t p.y) - (p.y - p.d - p.y) ^ 2 * (p.t * R.wxx p.t p.y) / 2
  obtain ⟨m1, m2, -⟩ := R.alg_m.gro.taylor (x := Pt.y) (x' := fun p => p.y - p.d)
    R.dmt R.du R.dv near_sub (fun p => .inr p.hy) Ord.d.neg.congr
  --> m1 : Ord 1 fun p => R.m (p.t - p.s ^ 2) (p.y - p.d) - R.m p.t p.y
  --> m2 : Ord 2 fun p => R.m (p.t - p.s ^ 2) (p.y - p.d) - R.m p.t p.y - (p.y - p.d - p.y) * R.u p.t p.y
  have key {Y A B} := Ord.exp_sub (Y := Y) (A := A) (B := B) (.const 1)
  --> key : ∀ {Y A B : Pt → ℝ}, Ord 1 Y → Ord 1 A → (Ord 2 fun p => Y p - A p) → (Ord 3 fun p => Y p + 1 * A p ^ 2 / 2 - B p) → ∃ C, ∀ (p : Pt), |rexp (1 * Y p) - (1 + 1 * B p)| ≤ |1| * p.s ^ 3 * rexp (C * p.R)
  simp only [one_mul, abs_one] at key
  --> key : ∀ {Y A B : Pt → ℝ}, Ord 1 Y → Ord 1 A → (Ord 2 fun p => Y p - A p) → (Ord 3 fun p => Y p + A p ^ 2 / 2 - B p) → ∃ C, ∀ (p : Pt), |rexp (Y p) - (1 + B p)| ≤ p.s ^ 3 * rexp (C * p.R)
  unfold logW κ φ Funs.res
  exact key ((w1.add (b.mul .d)).sub ((Ord.s.mul .s0).mul (b.mul b)).half).congr
    (Ord.d.mul ((γ.mul m).sub ((Alg.t.mul R.alg_wx).ord near_self Pt.y)))
    ((w2.add (γ.mul (m1.mul .d))).sub (Ord.s2.mul (b.mul b)).half).congr
    (((w3.add (γ.mul (m2.mul .d))).sub ((Ord.s2.mul m1).mul ((γ.mul γ).mul (m.add m'))).half).congr
      fun p => by simp only [Funs.γ]; /-> p : Pt  ⊢ (long) -/ ring)

/-- `P s t` holds for all short enough steps from `t` to `t + s ^ 2` inside `[0, q]`. -/
def Short (P : ℝ → ℝ → Prop) : Prop := ∀ᶠ s in 𝓝[>] 0, ∀ t ∈ Icc 0 R.q, t + s ^ 2 ≤ R.q → P s t

variable {R} in
theorem abs_le_one {t : ℝ} (h : t ∈ Icc 0 R.q) : |t| ≤ 1 := by linarith [abs_of_nonneg h.1, h.2, R.q1]

theorem short_ito (h : Gro F) (a : Alg Ft) (d : DT F Ft) (d1 : DX F Fx) (d2 : DX Fx Fxx) :
    R.Short fun s t => ∀ x, |∫ z, F (t + s ^ 2) (R.step s t x z) ∂gauss - F t x -
      s ^ 2 * (Ft t x + R.γ t * R.m t x * Fx t x + Fxx t x / 2)| ≤ s ^ 2 * 5.42101086242752217003726400434970855712890625e-54 := by
  obtain ⟨C, hC⟩ := (R.ord_ito h a d d1 d2).2.le_exp
  --> C : ℝ
  --> hC : ∀ (p : Pt), |F (p.t + p.s ^ 2) (p.x + p.s ^ 2 * (R.γ (p.t + p.s ^ 2) * R.m p.t p.x) + p.d) - F p.t p.x - Fx p.t p.x * p.d - p.s ^ 2 * (Ft p.t p.x + R.γ p.t * R.m p.t p.x * Fx p.t p.x) - p.d ^ 2 * Fxx p.t p.x / 2| ≤ p.s ^ 3 * rexp (C * p.R)
  filter_upwards [eventually_small (∫ z, exp (C * (1 + |z|)) ∂gauss) (ε := 5.42101086242752217003726400434970855712890625e-54) (by norm_num)]
    with s ⟨s0, s1, hs⟩ t ht _ x
  --> s : ℝ;  s0 : 0 < s;  s1 : s ≤ 1
  --> hs : s ^ 3 * ∫ (z : ℝ), rexp (C * (1 + |z|)) ∂gauss ≤ s ^ 2 * 542101086242752217003726400434970855712890625e-98
  --> t : ℝ;  ht : t ∈ Icc 0 R.q;  a✝ : t + s ^ 2 ≤ R.q;  x : ℝ
  refine le_of_eq_of_le (congrArg _ (by ring)) ((integral_near ((h.lin (t + s ^ 2)).tame.comp (R.lin_step t s (.const x) .id))
    (F t x + s ^ 2 * (Ft t x + R.γ t * R.m t x * Fx t x)) (s * Fx t x) (s ^ 2 * Fxx t x / 2) fun z => ?_).trans hs)
  --> z : ℝ
  --> ⊢ |F (t + s ^ 2) (R.step s t x z) - (F t x + s ^ 2 * (Ft t x + R.γ t * R.m t x * Fx t x) + s * Fx t x * z + s ^ 2 * Fxx t x / 2 * z ^ 2)| ≤ s ^ 3 * rexp (C * (1 + |z|))
  exact le_of_eq_of_le (congrArg _ (by simp only [Pt.of, Funs.step]; ring)) (hC (.of (abs_le_one ht) s0 s1 x z))

theorem short_small {f : ℝ → ℝ → ℝ → ℝ} (h : Ord 3 fun p => f p.s p.t p.x) {ε : ℝ} (hε : 0 < ε) :
    R.Short fun s t => ∀ x, |f s t x| ≤ s ^ 2 * ε := by
  obtain ⟨C, -, hC⟩ := h
  --> C : ℝ;  hC : ∀ (p : Pt), |(fun p => f p.s p.t p.x) p| ≤ C * (p.s * p.R) ^ 3
  filter_upwards [eventually_small C hε] with s ⟨s0, s1, hs⟩ t ht _ x
  --> s : ℝ;  s0 : 0 < s;  s1 : s ≤ 1;  hs : s ^ 3 * C ≤ s ^ 2 * ε;  t : ℝ;  ht : t ∈ Icc 0 R.q
  --> a✝ : t + s ^ 2 ≤ R.q;  x : ℝ
  exact (hC (.of (abs_le_one ht) s0 s1 x 0)).trans (by simpa [Pt.of, mul_comm C])

theorem short_weak : R.Short fun s t => ∀ x,
    R.Φ t x + s ^ 2 * R.γ (t + s ^ 2) / 2 * R.m t x ^ 2 + s ^ 2 * (R.pde t x - 1.08420217248550443400745280086994171142578125e-53) ≤
      ∫ z, R.Φ (t + s ^ 2) (R.step s t x z) ∂gauss := by
  have m := R.alg_m.ord near_self Pt.x
  --> m : Ord 0 fun p => R.m p.t p.x
  filter_upwards [R.short_ito R.gro_Φ R.alg_Φt R.dΦt R.dm R.du, R.short_small (ε := 5.42101086242752217003726400434970855712890625e-54)
    (f := fun s t x => s ^ 2 * (R.γ (t + s ^ 2) - R.γ t) * (R.m t x * R.m t x))
    ((Ord.s2.mul R.ord_γ).mul (m.mul m)) (by norm_num)] with s h1 h2 t ht ht' x
  --> s : ℝ
  --> h1 : ∀ t ∈ Icc 0 R.q, t + s ^ 2 ≤ R.q → ∀ (x : ℝ), |∫ (z : ℝ), R.Φ (t + s ^ 2) (R.step s t x z) ∂gauss - R.Φ t x - s ^ 2 * (R.Φt t x + R.γ t * R.m t x * R.m t x + R.u t x / 2)| ≤ s ^ 2 * 542101086242752217003726400434970855712890625e-98
  --> h2 : ∀ t ∈ Icc 0 R.q, t + s ^ 2 ≤ R.q → ∀ (x : ℝ), |s ^ 2 * (R.γ (t + s ^ 2) - R.γ t) * (R.m t x * R.m t x)| ≤ s ^ 2 * 542101086242752217003726400434970855712890625e-98
  --> t : ℝ;  ht : t ∈ Icc 0 R.q;  ht' : t + s ^ 2 ≤ R.q;  x : ℝ
  rw [Funs.pde]
  --> ⊢ … + s ^ 2 * (R.Φt t x + (R.u t x + R.γ t * R.m t x ^ 2) / 2 - …) ≤ …
  linarith [(abs_le.1 (h1 t ht ht' x)).1, (abs_le.1 (h2 t ht ht' x)).2, sq_nonneg s]

theorem short_strong : R.Short fun s t => ∀ x M,
    ∫ z, (R.m (t + s ^ 2) (R.step s t x z) - (M + s * (R.u t x * z))) ^ 2 ∂gauss ≤
      (1 + s ^ 2) * (R.m t x - M) ^ 2 + s ^ 2 * 5.42101086242752217003726400434970855712890625e-49 := by
  have a := R.alg_m.dT R.dmt
  --> a : Alg R.mt
  obtain ⟨C, -, hC⟩ := (R.ord_ito R.alg_m.gro a R.dmt R.du R.dv).1
  --> C : ℝ
  --> hC : ∀ (p : Pt), |(fun p => R.m (p.t + p.s ^ 2) (p.x + p.s ^ 2 * (R.γ (p.t + p.s ^ 2) * R.m p.t p.x) + p.d) - R.m p.t p.x - R.u p.t p.x * p.d) p| ≤ C * (p.s * p.R) ^ 2
  filter_upwards [R.short_ito R.alg_m.gro a R.dmt R.du R.dv,
    eventually_small (∫ z, (C * (1 + |z|) ^ 2) ^ 2 ∂gauss) (ε := 5.42101086242752217003726400434970855712890625e-54) (by norm_num)] with s h ⟨s0, s1, hs⟩ t ht ht' x M
  --> s : ℝ
  --> h : ∀ t ∈ Icc 0 R.q, t + s ^ 2 ≤ R.q → ∀ (x : ℝ), |∫ (z : ℝ), R.m (t + s ^ 2) (R.step s t x z) ∂gauss - R.m t x - s ^ 2 * (R.mt t x + R.γ t * R.m t x * R.u t x + R.v t x / 2)| ≤ s ^ 2 * 542101086242752217003726400434970855712890625e-98
  --> s0 : 0 < s;  s1 : s ≤ 1
  --> hs : s ^ 3 * ∫ (z : ℝ), (C * (1 + |z|) ^ 2) ^ 2 ∂gauss ≤ s ^ 2 * 542101086242752217003726400434970855712890625e-98
  --> t : ℝ;  ht : t ∈ Icc 0 R.q;  ht' : t + s ^ 2 ≤ R.q;  x M : ℝ
  let e z := R.m (t + s ^ 2) (R.step s t x z) - R.m t x - R.u t x * (s * z)
  have te : Tame e := by unfold e; /-> ⊢ Tame fun z => R.m (t + s ^ 2) (R.step s t x z) - R.m t x - R.u t x * (s * z) -/ fun_prop
  have h1 : |(∫ z, e z ∂gauss) / s ^ 2| ≤ 4.656612873077392578125e-25 := by
    have h := (abs_sub_abs_le_abs_sub _ _).trans (h t ht ht' x)
    --> h : |…| - |…| ≤ …
    rw [abs_mul, abs_sq] at h
    --> h : … - s ^ 2 * |… + R.v t x / 2| ≤ …
    rw [abs_div, abs_sq, div_le_iff₀ (by positivity), integral_sub (by tame) (by tame), integral_sub (by tame) (by tame)]
    --> ⊢ |∫ (a : ℝ), R.m (t + s ^ 2) (R.step s t x a) ∂gauss - ∫ (a : ℝ), R.m t x ∂gauss - ∫ (a : ℝ), R.u t x * (s * a) ∂gauss| ≤ 4656612873077392578125e-46 * s ^ 2
    simp only [integral_const_mul, integral_mul_id, mul_zero, sub_zero, integral_const, probReal_univ, one_smul]
    --> ⊢ |∫ (a : ℝ), R.m (t + s ^ 2) (R.step s t x a) ∂gauss - R.m t x| ≤ 4656612873077392578125e-46 * s ^ 2
    linarith [mul_le_mul_of_nonneg_left (R.back' t ht x) (sq_nonneg s), sq_nonneg s]
  have h2 : ∫ z, e z ^ 2 ∂gauss ≤ s ^ 2 * 5.42101086242752217003726400434970855712890625e-54 := by
    grw [← hs, ← integral_const_mul]
    --> ⊢ ∫ (z : ℝ), e z ^ 2 ∂gauss ≤ ∫ (a : ℝ), s ^ 3 * (C * (1 + |a|) ^ 2) ^ 2 ∂gauss
    refine integral_mono (by tame) (by tame) fun z => ?_
    --> z : ℝ  ⊢ e z ^ 2 ≤ s ^ 3 * (C * (1 + |z|) ^ 2) ^ 2
    have : |e z| ≤ C * (s * (1 + |z|)) ^ 2 := hC (.of (abs_le_one ht) s0 s1 x z)
    beta_reduce
    grw [← sq_abs, this, ← pow_le_pow_of_le_one s0.le s1 (show 3 ≤ 4 by decide)]
    --> ⊢ (C * (s * (1 + |z|)) ^ 2) ^ 2 ≤ s ^ 4 * (C * (1 + |z|) ^ 2) ^ 2
    exact le_of_eq (by ring)
  calc _ = ∫ z, (R.m t x - M) ^ 2 + 2 * (R.m t x - M) * e z + e z ^ 2 ∂gauss := by congr! 2; unfold e; /-> ⊢ (R.m (t + s ^ 2) (R.step s t x x✝) - (M + s * (R.u t x * x✝))) ^ 2 = (R.m t x - M) ^ 2 + 2 * (R.m t x - M) * (R.m (t + s ^ 2) (R.step s t x x✝) - R.m t x - R.u t x * (s * x✝)) + (R.m (t + s ^ 2) (R.step s t x x✝) - R.m t x - R.u t x * (s * x✝)) ^ 2 -/ ring
    _ ≤ _ := by
      rw [integral_add (by tame) (by tame), integral_add (by tame) (by tame), integral_const_mul, integral_const,
        probReal_univ, one_smul, ← div_mul_cancel₀ (∫ z, e z ∂gauss) (pow_pos s0 2).ne']
      --> ⊢ (R.m t x - M) ^ 2 + 2 * (R.m t x - M) * ((∫ (z : ℝ), e z ∂gauss) / s ^ 2 * s ^ 2) + ∫ (a : ℝ), e a ^ 2 ∂gauss ≤ …
      generalize (∫ z, e z ∂gauss) / s ^ 2 = y at h1
      --> y : ℝ;  h1 : |y| ≤ 4656612873077392578125e-46
      --> ⊢ (R.m t x - M) ^ 2 + 2 * (R.m t x - M) * (y * s ^ 2) + ∫ (a : ℝ), e a ^ 2 ∂gauss ≤ …
      linarith [sq_nonneg (s * (R.m t x - M - y)), sq_nonneg s,
        mul_le_mul_of_nonneg_left (sq_le_sq' (abs_le.1 h1).1 (abs_le.1 h1).2) (sq_nonneg s)]

theorem short_hopf : R.Short fun s t => ∀ x,
    coleHopf (R.γ (t + s ^ 2)) (s ^ 2) (R.Φ (t + s ^ 2)) x ≤ R.Φ t x + s ^ 2 * (R.pde t x + 5.42101086242752217003726400434970855712890625e-54) := by
  obtain ⟨C, hC⟩ := R.ord_hopf
  --> C : ℝ
  --> hC : ∀ (p : Pt), |rexp (R.γ (p.t + p.s ^ 2) * (R.Φ (p.t + p.s ^ 2) (p.x + p.d) - R.Φ p.t p.x)) - (1 + R.γ (p.t + p.s ^ 2) * (p.d * R.m p.t p.x + p.s ^ 2 * R.Φt p.t p.x + p.d ^ 2 * (R.u p.t p.x + R.γ p.t * R.m p.t p.x ^ 2) / 2))| ≤ |R.γ (p.t + p.s ^ 2)| * p.s ^ 3 * rexp (C * p.R)
  filter_upwards [eventually_small (∫ z, exp (C * (1 + |z|)) ∂gauss) (ε := 5.42101086242752217003726400434970855712890625e-54) (by norm_num)]
    with s ⟨s0, s1, hs⟩ t ht ht' x
  --> s : ℝ;  s0 : 0 < s;  s1 : s ≤ 1
  --> hs : s ^ 3 * ∫ (z : ℝ), rexp (C * (1 + |z|)) ∂gauss ≤ s ^ 2 * 542101086242752217003726400434970855712890625e-98
  --> t : ℝ;  ht : t ∈ Icc 0 R.q;  ht' : t + s ^ 2 ≤ R.q;  x : ℝ
  have γ0 := R.γ_pos (add_pos_of_nonneg_of_pos ht.1 (pow_pos s0 2)) ht'
  --> γ0 : 0 < R.γ (t + s ^ 2)
  have h z := hC (.of (abs_le_one ht) s0 s1 x z)
  simp only [Pt.of, abs_of_pos γ0] at h
  --> h : ∀ (z : ℝ), |rexp (R.γ (t + s ^ 2) * (R.Φ (t + s ^ 2) (x + s * z) - R.Φ t x)) - (1 + R.γ (t + s ^ 2) * (s * z * R.m t x + s ^ 2 * R.Φt t x + (s * z) ^ 2 * (R.u t x + R.γ t * R.m t x ^ 2) / 2))| ≤ R.γ (t + s ^ 2) * s ^ 3 * rexp (C * (1 + |z|))
  generalize R.γ (t + s ^ 2) = γ at *
  --> γ : ℝ;  γ0 : 0 < γ;  h : ∀ (z : ℝ), |rexp (γ * …) - (1 + γ * …)| ≤ γ * s ^ 3 * rexp (C * (1 + |z|))
  --> ⊢ coleHopf γ (s ^ 2) (R.Φ (t + s ^ 2)) x ≤ …
  have h := (abs_le.1 (integral_near (f := fun z => exp (γ * (R.Φ (t + s ^ 2) (x + s * z) - R.Φ t x))) (by fun_prop)
    (1 + γ * s ^ 2 * R.Φt t x) (γ * s * R.m t x) (γ * s ^ 2 * (R.u t x + R.γ t * R.m t x ^ 2) / 2)
    fun z => le_of_eq_of_le (congrArg _ (by ring)) (h z))).2
  --> h : ∫ (z : ℝ), … ∂gauss - (1 + γ * s ^ 2 * R.Φt t x + γ * s ^ 2 * (R.u t x + R.γ t * R.m t x ^ 2) / 2) ≤ γ * s ^ 3 * ∫ (z : ℝ), rexp (C * (1 + |z|)) ∂gauss
  simp only [mul_sub, exp_sub, integral_div] at h
  --> h : (∫ (a : ℝ), rexp (γ * R.Φ (t + s ^ 2) (x + s * a)) ∂gauss) / rexp (γ * R.Φ t x) - … ≤ …
  rw [coleHopf, sqrt_sq s0.le, div_le_iff₀' γ0, log_le_iff_le_exp (LogLin.integral_pos (by fun_prop)), mul_add, exp_add,
    ← div_le_iff₀' (exp_pos _)]
  --> ⊢ (∫ (y : ℝ), rexp (γ * R.Φ (t + s ^ 2) (x + s * y)) ∂gauss) / rexp (γ * R.Φ t x) ≤ rexp (γ * (s ^ 2 * …))
  grw [← add_one_le_exp (γ * (s ^ 2 * _)), Funs.pde]
  --> ⊢ … ≤ γ * (s ^ 2 * (R.Φt t x + (R.u t x + R.γ t * R.m t x ^ 2) / 2 + …)) + 1
  linarith [mul_le_mul_of_nonneg_left hs γ0.le]

theorem short_c {ε : ℝ} (hε : 0 < ε) :
    R.Short fun s t => ℝ → |R.c (t + s ^ 2) - R.c t + R.γ (t + s ^ 2) * s ^ 2| ≤ s ^ 2 * ε :=
  R.short_small (((R.alg_c.gro.ord_time (fun t _ => R.dc t) near_add fun p => .inr p.hy).2.2.add
    (Ord.s2.mul R.ord_γ)).congr) hε

theorem short_mom {ε : ℝ} (hε : 0 < ε) :
    R.Short fun s t => ℝ → |R.mom (t + s ^ 2) - R.mom t - R.γ (t + s ^ 2) * s ^ 2 * (t + s ^ 2 / 2)| ≤ s ^ 2 * ε :=
  R.short_small ((((R.alg_mom.gro.ord_time (fun t _ => R.dmom t) near_add fun p => .inr p.hy).2.2.sub
    ((Ord.s2.mul R.ord_γ).mul (Alg.t.ord near_self Pt.x))).sub
    (((Ord.s2.mul .s).mul .s0).mul (R.alg_γ.ord near_add Pt.x)).half).congr) hε

/-- Time reversal of one step. -/
theorem av_step {g : ℝ → ℝ} (hg : Bdd g) {t : ℝ} (ht : 0 ≤ t) (s : ℝ) :
    ∃ α β, α ^ 2 + β ^ 2 = 1 ∧ s = √(t + s ^ 2) * α ∧ R.av t (fun x => ∫ z, g (R.step s t x z) ∂gauss) =
      ∫ y, g (√(t + s ^ 2) * y) * ∫ z, exp (R.logW s (t + s ^ 2) (√(t + s ^ 2) * y - s * (α * y + β * z))
        (s * (α * y + β * z))) ∂gauss ∂gauss := by
  obtain ⟨θ, h1, h2⟩ : ∃ θ, √(t + s ^ 2) * cos θ = √t ∧ √(t + s ^ 2) * sin θ = -s := by
    rw [show √(t + s ^ 2) = ‖Complex.mk √t (-s)‖ by simp [Complex.norm_def, ← sq, ht]]
    --> ⊢ ∃ θ, ‖{ re := √t, im := -s }‖ * cos θ = √t ∧ ‖{ re := √t, im := -s }‖ * sin θ = -s
    exact ⟨_, Complex.norm_mul_cos_arg _, Complex.norm_mul_sin_arg _⟩
  refine ⟨-sin θ, cos θ, by simp, by linarith, ?_⟩
  --> ⊢ … = ∫ (y : ℝ), g (√(t + s ^ 2) * y) * ∫ (z : ℝ), rexp (R.logW s (t + s ^ 2) (√(t + s ^ 2) * y - s * (-sin θ * y + cos θ * z)) (s * (-sin θ * y + cos θ * z))) ∂gauss ∂gauss
  refine Eq.trans ?_ ((integral_rotate (f := fun y z => g (√t * y + s * z) * exp (R.logW s (t + s ^ 2) (√t * y) (s * z)))
    (by fun_prop) θ).trans ?_)
  --> ⊢ … = ∫ (x : ℝ), ∫ (y : ℝ), g (√t * x + s * y) * rexp (R.logW s (t + s ^ 2) (√t * x) (s * y)) ∂gauss ∂gauss
  · refine icongr fun y => ?_
    --> y : ℝ
    --> ⊢ (fun x => …) (√t * y) * rexp (t * R.w t (√t * y)) = ∫ (y_1 : ℝ), g (√t * y + s * y_1) * rexp (R.logW s (t + s ^ 2) (√t * y) (s * y_1)) ∂gauss
    simp only [← integral_mul_const, logW, add_sub_cancel_right, Funs.step]
    --> ⊢ ∫ (a : ℝ), g (√t * y + s ^ 2 * (R.γ (t + s ^ 2) * R.m t (√t * y)) + s * a) * rexp (t * R.w t (√t * y)) ∂gauss = ∫ (y_1 : ℝ), g (√t * y + s * y_1) * rexp (t * R.w t (√t * y) + R.γ (t + s ^ 2) * R.m t (√t * y) * (s * y_1) - (s * (R.γ (t + s ^ 2) * R.m t (√t * y))) ^ 2 / 2) ∂gauss
    refine (icongr fun z => ?_).trans ((integral_gauss_shift (fun z => g (√t * y + s * z) * exp (t * R.w t (√t * y)))
      (s * (R.γ (t + s ^ 2) * R.m t (√t * y)))).trans (icongr fun z => ?_))
    --> z : ℝ
    --> ⊢ g (… + s * z) * rexp (t * R.w t (√t * y)) = g (√t * y + s * (z + s * (R.γ (t + s ^ 2) * R.m t (√t * y)))) * rexp (t * R.w t (√t * y))
    · congr 2; /-> ⊢ … + s * z = √t * y + … -/ ring
    --> z : ℝ
    --> ⊢ rexp (s * (R.γ (t + s ^ 2) * R.m t (√t * y)) * z - …) * (g (√t * y + s * z) * rexp (t * R.w t (√t * y))) = g (√t * y + s * z) * rexp (t * R.w t (√t * y) + R.γ (t + s ^ 2) * R.m t (√t * y) * (s * z) - (s * (R.γ (t + s ^ 2) * R.m t (√t * y))) ^ 2 / 2)
    · rw [mul_left_comm (exp _), ← exp_add]; congr 2; /-> ⊢ … - … + t * R.w t (√t * y) = … - … -/ ring
  --> ⊢ ∫ (x : ℝ), ∫ (y : ℝ), g (√t * (cos θ * x + sin θ * y) + s * (-sin θ * x + cos θ * y)) * rexp (R.logW s (t + s ^ 2) (√t * (cos θ * x + sin θ * y)) (s * (-sin θ * x + cos θ * y))) ∂gauss ∂gauss = …
  · simp only [← integral_const_mul]
    --> ⊢ … = ∫ (y : ℝ), ∫ (a : ℝ), g (√(t + s ^ 2) * y) * rexp (R.logW s (t + s ^ 2) (√(t + s ^ 2) * y - s * (-sin θ * y + cos θ * a)) (s * (-sin θ * y + cos θ * a))) ∂gauss ∂gauss
    refine icongr fun y => icongr fun z => ?_
    --> y z : ℝ
    --> ⊢ g (√t * (cos θ * y + sin θ * z) + s * (-sin θ * y + cos θ * z)) * rexp (R.logW s (t + s ^ 2) (√t * (cos θ * y + sin θ * z)) (s * (-sin θ * y + cos θ * z))) = g (√(t + s ^ 2) * y) * rexp (R.logW s (t + s ^ 2) (√(t + s ^ 2) * y - s * (-sin θ * y + cos θ * z)) (s * (-sin θ * y + cos θ * z)))
    have : √t * (cos θ * y + sin θ * z) = √(t + s ^ 2) * y - s * (-sin θ * y + cos θ * z) := by
      linear_combination -(cos θ * y + sin θ * z) * h1 + (-sin θ * y + cos θ * z) * h2 +
        √(t + s ^ 2) * y * sin_sq_add_cos_sq θ
    rw [this, sub_add_cancel]

theorem weight_near : ∃ B : ℝ → ℝ, Tame B ∧ ∀ s t α β y, 0 < s → s ≤ 1 → 0 ≤ t → |t| ≤ 1 → α ^ 2 + β ^ 2 = 1 → s = √t * α →
    |∫ z, exp (R.logW s t (√t * y - s * (α * y + β * z)) (s * (α * y + β * z))) ∂gauss - exp (t * R.w t (√t * y))| ≤
      s ^ 2 * (|R.res t (√t * y)| * exp (t * R.w t (√t * y))) + s ^ 3 * B y := by
  obtain ⟨C, hC⟩ := R.ord_fwd
  --> C : ℝ
  --> hC : ∀ (p : Pt), |rexp (R.logW p.s p.t (p.y - p.d) p.d - p.t * R.w p.t p.y) - (1 + ((p.t * p.d - p.s ^ 2 * p.y) * R.φ p.t p.y + (p.d ^ 2 - p.s ^ 2) * p.t * R.κ p.t p.y - p.s ^ 2 * R.res p.t p.y))| ≤ p.s ^ 3 * rexp (C * p.R)
  obtain ⟨D, D0, hD⟩ := R.alg_κ.bound 1
  --> D : ℝ;  D0 : 0 ≤ D;  hD : ∀ (t x : ℝ), |t| ≤ 1 → |R.κ t x| ≤ D
  obtain ⟨E, -, hE⟩ := R.gro_w.t_mul.bound
  --> E : ℝ
  --> hE : ∀ (t x R_1 : ℝ), |t| ≤ 2 → 1 ≤ R_1 → (Alg fun t x => t * R.w t x) ∨ 1 + |x| ≤ R_1 → |t * R.w t x| ≤ E * R_1
  refine ⟨fun y => (∫ z, exp (C * (1 + |y| + |z|)) ∂gauss + |y ^ 2 - 1| * D) * exp (E * (1 + |y|)), by fun_prop,
    fun s t α β y s0 s1 t0 t1 h1 hs => ?_⟩
  --> s t α β y : ℝ;  s0 : 0 < s;  s1 : s ≤ 1;  t0 : 0 ≤ t;  t1 : |t| ≤ 1;  h1 : α ^ 2 + β ^ 2 = 1
  --> hs : s = √t * α
  --> ⊢ … ≤ … + s ^ 3 * (fun y => (∫ (z : ℝ), rexp (C * (1 + |y| + |z|)) ∂gauss + |y ^ 2 - 1| * D) * rexp (E * (1 + |y|))) y
  have le {a : ℝ} (y : ℝ) (h : a ^ 2 ≤ 1) : |a * y| ≤ |y| := by grw [abs_mul, (sq_le_one_iff_abs_le_one _).1 h, one_mul]
  have ht := sq_sqrt t0
  --> ht : √t ^ 2 = t
  generalize √t = r at *
  --> r : ℝ;  hs : s = r * α;  ht : r ^ 2 = t
  --> ⊢ |∫ (z : ℝ), rexp (R.logW s t (r * y - s * (α * y + β * z)) (s * (α * y + β * z))) ∂gauss - rexp (t * R.w t (r * y))| ≤ s ^ 2 * (|R.res t (r * y)| * rexp (t * R.w t (r * y))) + …
  have hy := le y (ht.trans_le (abs_le.1 t1).2)
  --> hy : |r * y| ≤ |y|
  have hd z : |s * (α * y + β * z)| ≤ s * (1 + |y| + |z|) := by
    grw [abs_mul, abs_of_pos s0, abs_add_le, le y (by linarith [sq_nonneg β]), le z (by linarith [sq_nonneg α])]
    --> ⊢ s * (|y| + |z|) ≤ s * (1 + |y| + |z|)
    linarith
  have h := integral_near (by fun_prop) (k := s ^ 3) (C := C) (y := 1 + |y|)
    (f := fun z => exp (R.logW s t (r * y - s * (α * y + β * z)) (s * (α * y + β * z)) - t * R.w t (r * y)))
    (1 + s ^ 2 * (α ^ 2 * y ^ 2 - 1) * t * R.κ t (r * y) - s ^ 2 * R.res t (r * y))
    (t * s * β * (R.φ t (r * y) + 2 * s * α * y * R.κ t (r * y))) (s ^ 2 * β ^ 2 * t * R.κ t (r * y))
    fun z => by
      --> z : ℝ
      --> ⊢ |rexp (R.logW s t (r * y - s * (α * y + β * z)) (s * (α * y + β * z)) - t * R.w t (r * y)) - (1 + s ^ 2 * (α ^ 2 * y ^ 2 - 1) * t * R.κ t (r * y) - s ^ 2 * R.res t (r * y) + t * s * β * (R.φ t (r * y) + 2 * s * α * y * R.κ t (r * y)) * z + s ^ 2 * β ^ 2 * t * R.κ t (r * y) * z ^ 2)| ≤ s ^ 3 * rexp (C * (1 + |y| + |z|))
      refine le_of_eq_of_le ?_ (hC ⟨t, s, 0, r * y, _, _, t1, s0.le, s1, by linarith [abs_nonneg z], hd z⟩)
      dsimp only; subst hs ht; /-> s0 : 0 < r * α;  s1 : r * α ≤ 1;  hd : ∀ (z : ℝ), |r * α * (α * y + β * z)| ≤ r * α * (1 + |y| + |z|);  t0 : 0 ≤ r ^ 2;  t1 : |r ^ 2| ≤ 1  ⊢ (long) -/ exact congrArg _ (by ring)
  --> h : |∫ (z : ℝ), rexp (R.logW s t (r * y - s * (α * y + β * z)) (s * (α * y + β * z)) - t * R.w t (r * y)) ∂gauss - (1 + s ^ 2 * (α ^ 2 * y ^ 2 - 1) * t * R.κ t (r * y) - s ^ 2 * R.res t (r * y) + s ^ 2 * β ^ 2 * t * R.κ t (r * y))| ≤ s ^ 3 * ∫ (z : ℝ), rexp (C * (1 + |y| + |z|)) ∂gauss
  simp only [exp_sub, integral_div] at h
  --> h : |(∫ (a : ℝ), rexp (R.logW s t (r * y - s * (α * y + β * a)) (s * (α * y + β * a))) ∂gauss) / rexp (t * R.w t (r * y)) - …| ≤ …
  have h2 : |s ^ 3 * s * ((y ^ 2 - 1) * R.κ t (r * y)) - s ^ 2 * R.res t (r * y)| ≤
      s ^ 3 * 1 * (|y ^ 2 - 1| * D) + s ^ 2 * |R.res t (r * y)| := by
    refine (abs_sub _ _).trans ?_
    --> ⊢ |…| + |s ^ 2 * R.res t (r * y)| ≤ …
    simp only [abs_mul, abs_pow, abs_of_pos s0]
    --> ⊢ s ^ 3 * s * (|y ^ 2 - 1| * |R.κ t (r * y)|) + s ^ 2 * |R.res t (r * y)| ≤ …
    gcongr; /-> ⊢ |R.κ t (r * y)| ≤ D -/ exact hD _ _ t1
  beta_reduce
  --> ⊢ … ≤ … + s ^ 3 * (… * rexp (E * (1 + |y|)))
  grw [← (abs_le.1 (hE t (r * y) (1 + |y|) (by linarith) (by simp) (.inr (by linarith)))).2]
  --> ⊢ … ≤ … + s ^ 3 * (… * rexp (t * R.w t (r * y)))
  rw [← mul_assoc, ← mul_assoc, ← add_mul, ← div_le_iff₀ (exp_pos _)]
  --> ⊢ … / rexp (t * R.w t (r * y)) ≤ s ^ 2 * |R.res t (r * y)| + s ^ 3 * …
  refine le_of_eq_of_le ?_ (((abs_add_le _ _).trans (add_le_add h h2)).trans_eq (by ring))
  --> ⊢ … = |(∫ (a : ℝ), rexp (R.logW s t (r * y - s * (α * y + β * a)) (s * (α * y + β * a))) ∂gauss) / rexp (t * R.w t (r * y)) - (1 + s ^ 2 * (α ^ 2 * y ^ 2 - 1) * t * R.κ t (r * y) - s ^ 2 * R.res t (r * y) + s ^ 2 * β ^ 2 * t * R.κ t (r * y)) + (s ^ 3 * s * ((y ^ 2 - 1) * R.κ t (r * y)) - s ^ 2 * R.res t (r * y))|
  nth_rw 2 [← abs_exp]
  --> ⊢ … / |rexp (t * R.w t (r * y))| = …
  rw [← abs_div, sub_div, div_self (exp_ne_zero _), eq_sub_of_add_eq' h1]
  --> ⊢ |(∫ (z : ℝ), … ∂gauss) / rexp (t * R.w t (r * y)) - 1| = |… - (… + s ^ 2 * (1 - α ^ 2) * t * R.κ t (r * y)) + …|
  subst hs ht
  --> s0 : 0 < r * α;  s1 : r * α ≤ 1;  hd : ∀ (z : ℝ), |r * α * (α * y + β * z)| ≤ r * α * (1 + |y| + |z|)
  --> t0 : 0 ≤ r ^ 2;  t1 : |r ^ 2| ≤ 1
  --> h : |(∫ (a : ℝ), rexp (R.logW (r * α) (r ^ 2) (r * y - r * α * (α * y + β * a)) (r * α * (α * y + β * a))) ∂gauss) / rexp (r ^ 2 * R.w (r ^ 2) (r * y)) - (1 + (r * α) ^ 2 * (α ^ 2 * y ^ 2 - 1) * r ^ 2 * R.κ (r ^ 2) (r * y) - (r * α) ^ 2 * R.res (r ^ 2) (r * y) + (r * α) ^ 2 * β ^ 2 * r ^ 2 * R.κ (r ^ 2) (r * y))| ≤ (r * α) ^ 3 * …
  --> h2 : |(r * α) ^ 3 * (r * α) * ((y ^ 2 - 1) * R.κ (r ^ 2) (r * y)) - (r * α) ^ 2 * R.res (r ^ 2) (r * y)| ≤ (r * α) ^ 3 * 1 * (|y ^ 2 - 1| * D) + (r * α) ^ 2 * |R.res (r ^ 2) (r * y)|
  --> ⊢ (long)
  exact congrArg _ (by ring)

theorem short_fwd : R.Short fun s t => ∀ g : ℝ → ℝ, Measurable g → (∀ x, |g x| ≤ 1) →
    |R.av t (fun x => ∫ z, g (R.step s t x z) ∂gauss) - R.av (t + s ^ 2) g| ≤ s ^ 2 * 3.2596290111541748046875e-24 := by
  obtain ⟨B, tB, hB⟩ := R.weight_near
  --> B : ℝ → ℝ;  tB : Tame B
  --> hB : ∀ (s t α β y : ℝ), 0 < s → s ≤ 1 → 0 ≤ t → |t| ≤ 1 → α ^ 2 + β ^ 2 = 1 → s = √t * α → |∫ (z : ℝ), rexp (R.logW s t (√t * y - s * (α * y + β * z)) (s * (α * y + β * z))) ∂gauss - rexp (t * R.w t (√t * y))| ≤ s ^ 2 * (|R.res t (√t * y)| * rexp (t * R.w t (√t * y))) + s ^ 3 * B y
  filter_upwards [eventually_small (∫ z, B z ∂gauss) (ε := 9.31322574615478515625e-25) (by norm_num)] with s ⟨s0, s1, hs⟩ t ht ht' g mg g1
  --> s : ℝ;  s0 : 0 < s;  s1 : s ≤ 1
  --> hs : s ^ 3 * ∫ (z : ℝ), B z ∂gauss ≤ s ^ 2 * 931322574615478515625e-45;  t : ℝ;  ht : t ∈ Icc 0 R.q
  --> ht' : t + s ^ 2 ≤ R.q;  g : ℝ → ℝ;  mg : Measurable g;  g1 : ∀ (x : ℝ), |g x| ≤ 1
  have bg : Bdd g := ⟨mg, 1, g1⟩
  have ht' : t + s ^ 2 ∈ Icc 0 R.q := ⟨add_nonneg ht.1 (sq_nonneg s), ht'⟩
  obtain ⟨α, β, h1, h2, e⟩ := R.av_step bg ht.1 s
  --> α β : ℝ;  h1 : α ^ 2 + β ^ 2 = 1;  h2 : s = √(t + s ^ 2) * α
  --> e : (R.av t fun x => ∫ (z : ℝ), g (R.step s t x z) ∂gauss) = ∫ (y : ℝ), g (√(t + s ^ 2) * y) * ∫ (z : ℝ), rexp (R.logW s (t + s ^ 2) (√(t + s ^ 2) * y - s * (α * y + β * z)) (s * (α * y + β * z))) ∂gauss ∂gauss
  rw [e, Funs.av, ← integral_sub (by tame) (by tame)]
  --> ⊢ |∫ (a : ℝ), g (√(t + s ^ 2) * a) * ∫ (z : ℝ), rexp (R.logW s (t + s ^ 2) (√(t + s ^ 2) * a - s * (α * a + β * z)) (s * (α * a + β * z))) ∂gauss - g (√(t + s ^ 2) * a) * rexp ((t + s ^ 2) * R.w (t + s ^ 2) (√(t + s ^ 2) * a)) ∂gauss| ≤ s ^ 2 * 32596290111541748046875e-46
  generalize t + s ^ 2 = t at ht' h2
  --> ht : t✝ ∈ Icc 0 R.q;  ht'✝ : t✝ + s ^ 2 ≤ R.q
  --> e : (R.av t✝ fun x => ∫ (z : ℝ), g (R.step s t✝ x z) ∂gauss) = ∫ (y : ℝ), g (√(t✝ + s ^ 2) * y) * ∫ (z : ℝ), rexp (R.logW s (t✝ + s ^ 2) (√(t✝ + s ^ 2) * y - s * (α * y + β * z)) (s * (α * y + β * z))) ∂gauss ∂gauss
  --> ht' : t ∈ Icc 0 R.q;  h2 : s = √t * α
  --> ⊢ |∫ (a : ℝ), g (√t * a) * ∫ (z : ℝ), rexp (R.logW s t (√t * a - s * (α * a + β * z)) (s * (α * a + β * z))) ∂gauss - g (√t * a) * rexp (t * R.w t (√t * a)) ∂gauss| ≤ s ^ 2 * 32596290111541748046875e-46
  refine (abs_integral_le (μ := gauss) (fun y => ?_) (by tame)
    (g := fun y => s ^ 2 * (|R.res t (√t * y)| * exp (t * R.w t (√t * y))) + s ^ 3 * B y)).trans ?_
  --> y : ℝ
  --> ⊢ |g (√t * y) * ∫ (z : ℝ), rexp (R.logW s t (√t * y - s * (α * y + β * z)) (s * (α * y + β * z))) ∂gauss - g (√t * y) * rexp (t * R.w t (√t * y))| ≤ s ^ 2 * (|R.res t (√t * y)| * rexp (t * R.w t (√t * y))) + s ^ 3 * B y
  · grw [← mul_sub, abs_mul, g1, one_mul]
    --> ⊢ |… - rexp (t * R.w t (√t * y))| ≤ …
    exact hB _ _ _ _ _ s0 s1 ht'.1 (abs_le_one ht') h1 h2
  --> ⊢ ∫ (x : ℝ), s ^ 2 * (|R.res t (√t * x)| * rexp (t * R.w t (√t * x))) + s ^ 3 * B x ∂gauss ≤ s ^ 2 * 32596290111541748046875e-46
  · rw [integral_add (by tame) (by tame), integral_const_mul, integral_const_mul]
    --> ⊢ s ^ 2 * ∫ (a : ℝ), |R.res t (√t * a)| * rexp (t * R.w t (√t * a)) ∂gauss + s ^ 3 * ∫ (a : ℝ), B a ∂gauss ≤ s ^ 2 * 32596290111541748046875e-46
    have := mul_le_mul_of_nonneg_left (R.fwd t ht') (sq_nonneg s)
    --> this : (s ^ 2 * R.av t fun x => |R.res t x|) ≤ s ^ 2 * 23283064365386962890625e-46
    rw [Funs.av] at this
    --> this : s ^ 2 * ∫ (z : ℝ), |R.res t (√t * z)| * rexp (t * R.w t (√t * z)) ∂gauss ≤ s ^ 2 * 23283064365386962890625e-46
    linarith

end Ref

end

end QSK.Parisi
end

section -- Parisi.Euler
/-! The Euler scheme for the tilted process: its law, and the martingale that follows the magnetisation. -/

namespace QSK.Parisi

noncomputable section

open MeasureTheory ProbabilityTheory Real Many Set Filter Topology

theorem imono {E : Type*} [NormedAddCommGroup E] [MeasurableSpace E] (μ : Measure E) [Light μ] (f g : E → ℝ) (h : ∀ x, f x ≤ g x)
    (hf : Tame f := by fun_prop) (hg : Tame g := by fun_prop) : ∫ x, f x ∂μ ≤ ∫ x, g x ∂μ :=
  integral_mono hf.integrable hg.integrable h

/-- Uses the linearity of a Gaussian integral. -/
scoped macro "isplit" loc:(Lean.Parser.Tactic.location)? : tactic => `(tactic|
  simp (disch := tame) only [integral_add, integral_sub, integral_const_mul, integral_div, integral_const,
    probReal_univ, one_smul] $(loc)?)

/-- The time after `k` steps. -/
def tm (s : ℝ) : ℕ → ℝ
  | 0 => 0
  | k + 1 => tm s k + s ^ 2

theorem tm_eq (s : ℝ) (k : ℕ) : tm s k = k * s ^ 2 := by induction k <;> simp [tm, add_mul, *]

variable {K j k : ℕ} {s : ℝ} {g g' : Fin K → ℝ} {A : (Fin K → ℝ) → ℝ}

/-- The noise of step `k`. -/
def noise (k : ℕ) (g : Fin K → ℝ) : ℝ := if h : k < K then g ⟨k, h⟩ else 0

@[fun_prop] theorem lin_noise : Lin fun g : Fin K → ℝ => noise k g := by
  unfold noise; /-> ⊢ Lin fun g => if h : k < K then g ⟨k, h⟩ else 0 -/ split_ifs <;> fun_prop

@[fun_prop] theorem tame_noise : Tame fun g : Fin K → ℝ => noise k g := lin_noise.tame

/-- The noises agree before step `k`. -/
def Agree (k : ℕ) (g g' : Fin K → ℝ) : Prop := ∀ j < k, noise j g = noise j g'

/-- `F` is known before step `k`. -/
def Dep {α : Type*} (k : ℕ) (F : (Fin K → ℝ) → α) : Prop := ∀ ⦃g g'⦄, Agree k g g' → F g = F g'

theorem Dep.mono (h : Dep j A) (l : j ≤ k) : Dep k A := fun _ _ a => h fun i hi => a i (hi.trans_le l)

theorem integral_noise (hk : k < K) (F : (Fin K → ℝ) → ℝ → ℝ) (d : Dep k F)
    (hF : Tame fun g => F g (noise k g) := by fun_prop) :
    ∫ g, F g (noise k g) ∂gaussPi (Fin K) = ∫ g, ∫ z, F g z ∂gauss ∂gaussPi (Fin K) := by
  refine (integral_update ⟨k, hk⟩ hF.integrable).trans (icongr fun g => icongr fun z => ?_)
  --> g : Fin K → ℝ;  z : ℝ
  --> ⊢ F (Function.update g ⟨k, hk⟩ z) (noise k (Function.update g ⟨k, hk⟩ z)) = F g z
  rw [d (g' := g) fun j hj => by simp [noise, hj.ne]]
  --> ⊢ F g (noise k (Function.update g ⟨k, hk⟩ z)) = F g z
  simp [noise, hk]

theorem integral_mul_noise (hk : k < K) (d : Dep k A) (hA : Tame A) :
    ∫ g, A g * noise k g ∂gaussPi (Fin K) = 0 := by
  rw [integral_noise hk (A · * ·) fun _ _ h => by simp only [d h]]
  --> ⊢ ∫ (g : Fin K → ℝ), ∫ (z : ℝ), A g * z ∂gauss ∂gaussPi (Fin K) = 0
  simp only [integral_mul_id, integral_zero]

namespace Ref

variable (R : Ref)

/-- `K` steps of duration `s ^ 2`, short enough for all the estimates of `Parisi/Step.lean`. -/
structure Grid (s : ℝ) (K : ℕ) : Prop where
  s0 : 0 < s
  small : s ^ 2 ≤ 3.552713678800500929355621337890625e-43
  last : tm s K = R.q
  weak' : ∀ k < K, ∀ x, R.Φ (tm s k) x + s ^ 2 * R.γ (tm s (k + 1)) / 2 * R.m (tm s k) x ^ 2 + s ^ 2 * (R.pde (tm s k) x - 1.08420217248550443400745280086994171142578125e-53) ≤
    ∫ z, R.Φ (tm s (k + 1)) (R.step s (tm s k) x z) ∂gauss
  strong : ∀ k < K, ∀ x M,
    ∫ z, (R.m (tm s (k + 1)) (R.step s (tm s k) x z) - (M + s * (R.u (tm s k) x * z))) ^ 2 ∂gauss ≤
      (1 + s ^ 2) * (R.m (tm s k) x - M) ^ 2 + s ^ 2 * 5.42101086242752217003726400434970855712890625e-49
  hopf' : ∀ k < K, ∀ x, coleHopf (R.γ (tm s (k + 1))) (s ^ 2) (R.Φ (tm s (k + 1))) x ≤ R.Φ (tm s k) x + s ^ 2 * (R.pde (tm s k) x + 5.42101086242752217003726400434970855712890625e-54)
  c : ∀ k < K, ℝ → |R.c (tm s (k + 1)) - R.c (tm s k) + R.γ (tm s (k + 1)) * s ^ 2| ≤ s ^ 2 * 5.42101086242752217003726400434970855712890625e-54
  mom : ∀ k < K, ℝ →
    |R.mom (tm s (k + 1)) - R.mom (tm s k) - R.γ (tm s (k + 1)) * s ^ 2 * (tm s k + s ^ 2 / 2)| ≤ s ^ 2 * 5.42101086242752217003726400434970855712890625e-54
  fwd : ∀ k < K, ∀ g : ℝ → ℝ, Measurable g → (∀ x, |g x| ≤ 1) →
    |R.av (tm s k) (fun x => ∫ z, g (R.step s (tm s k) x z) ∂gauss) - R.av (tm s (k + 1)) g| ≤ s ^ 2 * 3.2596290111541748046875e-24

theorem eventually_grid : ∀ᶠ K : ℕ in atTop, R.Grid √(R.q / K) K := by
  have q0 := R.q0
  --> q0 : 0 < R.q
  have t1 := tendsto_const_div_atTop_nhds_zero_nat R.q
  --> t1 : Tendsto (fun n => R.q / ↑n) atTop (𝓝 0)
  have t2 : Tendsto (fun K : ℕ => √(R.q / K)) atTop (𝓝[>] 0) := tendsto_nhdsWithin_iff.2
    ⟨sqrt_zero ▸ t1.sqrt, (eventually_gt_atTop 0).mono fun K h => mem_Ioi.2 (by positivity)⟩
  have last {K : ℕ} (h : 0 < K) : tm √(R.q / K) K = R.q := by rw [tm_eq, sq_sqrt (by positivity)]; /-> ⊢ ↑K * (R.q / ↑K) = R.q -/ field_simp
  have f {P} (h : R.Short P) : ∀ᶠ K : ℕ in atTop, ∀ k < K, P √(R.q / K) (tm √(R.q / K) k) := by
    filter_upwards [t2.eventually h] with K h k hk
    --> K : ℕ;  h : ∀ t ∈ Icc 0 R.q, t + √(R.q / ↑K) ^ 2 ≤ R.q → P (√(R.q / ↑K)) t;  k : ℕ;  hk : k < K
    have le {j} (hj : j ≤ K) : tm √(R.q / K) j ≤ R.q := le_of_le_of_eq (by rw [tm_eq, tm_eq]; gcongr) (last hk.pos)
    exact h _ ⟨by rw [tm_eq]; positivity, le hk.le⟩ (le hk)
  have e : (0 : ℝ) < 5.42101086242752217003726400434970855712890625e-54 := by norm_num
  filter_upwards [eventually_gt_atTop 0, t1.eventually_le_const (u := 3.552713678800500929355621337890625e-43) (by norm_num), f R.short_weak,
    f R.short_strong, f R.short_hopf, f (R.short_c e), f (R.short_mom e), f R.short_fwd] with K h0 h1
  --> K : ℕ;  h0 : 0 < K;  h1 : R.q / ↑K ≤ 3552713678800500929355621337890625e-76  ⊢ (long)
  exact .mk (by positivity) (by rwa [sq_sqrt (by positivity)]) (last h0)

/-- The field after `k` steps. -/
def X (s : ℝ) : ℕ → (Fin K → ℝ) → ℝ
  | 0, _ => 0
  | k + 1, g => R.step s (tm s k) (X s k g) (noise k g)

/-- The susceptibility after `k` steps. -/
def U (s : ℝ) (k : ℕ) (g : Fin K → ℝ) : ℝ := R.u (tm s k) (R.X s k g)

/-- The martingale after `k` steps. -/
def M (s : ℝ) : ℕ → (Fin K → ℝ) → ℝ
  | 0, _ => 0
  | k + 1, g => M s k g + s * (R.U s k g * noise k g)

@[fun_prop] theorem lin_X : ∀ k, Lin fun g : Fin K → ℝ => R.X s k g
  | 0 => .const _
  | k + 1 => R.lin_step _ _ (lin_X k) lin_noise

@[fun_prop] theorem measurable_X : Measurable fun g : Fin K → ℝ => R.X s k g := (R.lin_X k).1
@[fun_prop] theorem tame_X : Tame fun g : Fin K → ℝ => R.X s k g := (R.lin_X k).tame
@[fun_prop] theorem tame_U : Tame fun g : Fin K → ℝ => R.U s k g := (R.bdd_u _).tame.comp (R.lin_X k)

@[fun_prop] theorem tame_M : ∀ k, Tame fun g : Fin K → ℝ => R.M s k g
  | 0 => .const _
  | k + 1 => (tame_M k).add ((Tame.const s).mul (R.tame_U.mul tame_noise))

theorem dep_X : ∀ k, Dep k (R.X (K := K) s k)
  | 0, _, _, _ => rfl
  | k + 1, _, _, h => by simp only [X, (dep_X k).mono k.le_succ h, h k k.lt_succ_self]

theorem dep_U : Dep k (R.U (K := K) s k) := fun _ _ h => congrArg (R.u _) (R.dep_X k h)

theorem dep_M : ∀ k, Dep k (R.M (K := K) s k)
  | 0, _, _, _ => rfl
  | k + 1, _, _, h => by simp only [M, (dep_M k).mono k.le_succ h, R.dep_U.mono k.le_succ h, h k k.lt_succ_self]

theorem martingale (d : Dep k A) (hA : Tame A) (hk : k ≤ j) (hj : j ≤ K) :
    ∫ g, R.M s j g * A g ∂gaussPi (Fin K) = ∫ g, R.M s k g * A g ∂gaussPi (Fin K) := by
  induction j, hk using Nat.le_induction with
  --> hj : k ≤ K
  --> ⊢ ∫ (g : Fin K → ℝ), R.M s k g * A g ∂gaussPi (Fin K) = ∫ (g : Fin K → ℝ), R.M s k g * A g ∂gaussPi (Fin K)
  | base => rfl
  | succ j hk ih =>
    --> ih : j ≤ K → ∫ (g : Fin K → ℝ), R.M s j g * A g ∂gaussPi (Fin K) = ∫ (g : Fin K → ℝ), R.M s k g * A g ∂gaussPi (Fin K)
    --> hj : j + 1 ≤ K  ⊢ ∫ (g : Fin K → ℝ), R.M s (j + 1) g * A g ∂gaussPi (Fin K) = …
    rw [icongr (g := fun g => R.M s j g * A g + s * R.U s j g * A g * noise j g) fun g => by rw [M]; /-> g : Fin K → ℝ  ⊢ (R.M s j g + s * (R.U s j g * noise j g)) * A g = R.M s j g * A g + s * R.U s j g * A g * noise j g -/ ring,
      integral_add (by tame) (by tame), ih (by omega),
      integral_mul_noise hj (fun _ _ h => by simp only [R.dep_U h, d.mono hk h]) (by fun_prop), add_zero]

theorem integral_M_mul (d : Dep k A) (hA : Tame A) (hk : k < K) :
    ∫ g, R.M s K g * (A g * noise k g) ∂gaussPi (Fin K) = s * ∫ g, R.U s k g * A g ∂gaussPi (Fin K) := by
  rw [R.martingale (fun _ _ h => by simp only [d.mono k.le_succ h, h k k.lt_succ_self]) (by fun_prop) hk le_rfl,
    ← integral_const_mul]
  --> ⊢ ∫ (g : Fin K → ℝ), R.M s k.succ g * (A g * noise k g) ∂gaussPi (Fin K) = ∫ (a : Fin K → ℝ), s * (R.U s k a * A a) ∂gaussPi (Fin K)
  refine (icongr fun g => by rw [M]; ring).trans ((integral_noise hk
    (fun g z => 0 + R.M s k g * A g * z + s * (R.U s k g * A g) * z ^ 2)
    fun _ _ h => by simp only [R.dep_U h, d h, R.dep_M k h]).trans (icongr fun g => by rw [integral_quad, zero_add]))

theorem integral_M_sq (hk : k < K) : ∫ g, R.M s (k + 1) g ^ 2 ∂gaussPi (Fin K) =
    ∫ g, R.M s k g ^ 2 ∂gaussPi (Fin K) + s ^ 2 * ∫ g, R.U s k g ^ 2 ∂gaussPi (Fin K) := by
  refine (icongr fun g => by rw [M]; ring).trans ((integral_noise hk
    (fun g z => R.M s k g ^ 2 + 2 * R.M s k g * s * R.U s k g * z + s ^ 2 * R.U s k g ^ 2 * z ^ 2)
    fun _ _ h => by simp only [R.dep_U h, R.dep_M k h]).trans ?_)
  --> ⊢ ∫ (g : Fin K → ℝ), ∫ (z : ℝ), R.M s k g ^ 2 + 2 * R.M s k g * s * R.U s k g * z + s ^ 2 * R.U s k g ^ 2 * z ^ 2 ∂gauss ∂gaussPi (Fin K) = …
  simp only [integral_quad]
  --> ⊢ ∫ (g : Fin K → ℝ), R.M s k g ^ 2 + s ^ 2 * R.U s k g ^ 2 ∂gaussPi (Fin K) = …
  isplit

theorem m_odd (t x : ℝ) : R.m t (-x) = -R.m t x := by
  have := (R.dm t (-x)).comp x (hasDerivAt_neg x)
  --> this : HasDerivAt (R.Φ t ∘ Neg.neg) (R.m t (-x) * -1) x
  simp only [Function.comp_def, R.Φ_even] at this
  --> this : HasDerivAt (fun x => R.Φ t x) (R.m t (-x) * -1) x
  linarith [this.unique (R.dm t x)]

theorem av_const_mul (t c : ℝ) (f : ℝ → ℝ) : R.av t (c * f ·) = c * R.av t f := by
  simp only [Funs.av, mul_assoc, integral_const_mul]

namespace Grid

variable {R} (G : R.Grid s K) {f : ℝ → ℝ}
include G

theorem mem (hk : k ≤ K) : tm s k ∈ Icc 0 R.q := by
  rw [← G.last, tm_eq, tm_eq]; /-> ⊢ ↑k * s ^ 2 ∈ Icc 0 (↑K * s ^ 2) -/ exact ⟨by positivity, by gcongr⟩

theorem γ_pos (hk : k < K) : 0 < R.γ (tm s (k + 1)) :=
  R.γ_pos (add_pos_of_nonneg_of_pos (G.mem hk.le).1 (pow_pos G.s0 2)) (G.mem hk).2

theorem weak (k) (hk : k < K) (x : ℝ) : R.Φ (tm s k) x + s ^ 2 * R.γ (tm s (k + 1)) / 2 * R.m (tm s k) x ^ 2 - s ^ 2 * 1.74e-37 ≤
    ∫ z, R.Φ (tm s (k + 1)) (R.step s (tm s k) x z) ∂gauss := by
  grw [← G.weak' k hk, ← (abs_le.1 (R.back _ (G.mem hk.le) x)).1]
  --> ⊢ … ≤ R.Φ (tm s k) x + s ^ 2 * R.γ (tm s (k + 1)) / 2 * R.m (tm s k) x ^ 2 + s ^ 2 * (-173e-39 - 108420217248550443400745280086994171142578125e-97)
  linarith [sq_nonneg s]

theorem hopf (k) (hk : k < K) (x : ℝ) :
    coleHopf (R.γ (tm s (k + 1))) (s ^ 2) (R.Φ (tm s (k + 1))) x ≤ R.Φ (tm s k) x + s ^ 2 * 1.74e-37 := by
  grw [G.hopf' k hk, le_of_abs_le (R.back _ (G.mem hk.le) x)]
  --> ⊢ R.Φ (tm s k) x + s ^ 2 * (173e-39 + 542101086242752217003726400434970855712890625e-98) ≤ R.Φ (tm s k) x + s ^ 2 * 174e-39
  linarith [sq_nonneg s]

theorem tv_one (hk : k ≤ K) (mf : Measurable f) (hf : ∀ x, |f x| ≤ 1) :
    |∫ g, f (R.X s k g) ∂gaussPi (Fin K) - R.av (tm s k) f| ≤ tm s k * 3.2596290111541748046875e-24 := by
  induction k generalizing f with
  --> hk : 0 ≤ K
  --> ⊢ |∫ (g : Fin K → ℝ), f (R.X s 0 g) ∂gaussPi (Fin K) - R.av (tm s 0) f| ≤ tm s 0 * 32596290111541748046875e-46
  | zero => simp [X, tm, Funs.av]
  | succ k ih =>
    --> ih : ∀ {f : ℝ → ℝ}, k ≤ K → Measurable f → (∀ (x : ℝ), |f x| ≤ 1) → |∫ (g : Fin K → ℝ), f (R.X s k g) ∂gaussPi (Fin K) - R.av (tm s k) f| ≤ tm s k * 32596290111541748046875e-46
    --> hk : k + 1 ≤ K
    --> ⊢ |∫ (g : Fin K → ℝ), f (R.X s (k + 1) g) ∂gaussPi (Fin K) - R.av (tm s (k + 1)) f| ≤ tm s (k + 1) * 32596290111541748046875e-46
    have bf : Bdd f := ⟨mf, 1, hf⟩
    unfold X
    --> ⊢ |∫ (g : Fin K → ℝ), f (R.step s (tm s k) (R.X s k g) (noise k g)) ∂gaussPi (Fin K) - R.av (tm s (k + 1)) f| ≤ …
    rw [integral_noise hk (fun g z => f (R.step s (tm s k) (R.X s k g) z)) fun _ _ h => by simp only [R.dep_X k h]]
    --> ⊢ |∫ (g : Fin K → ℝ), ∫ (z : ℝ), f (R.step s (tm s k) (R.X s k g) z) ∂gauss ∂gaussPi (Fin K) - R.av (tm s (k + 1)) f| ≤ …
    exact (abs_sub_le _ _ _).trans ((add_le_add (ih (by omega) (Bdd.integral (by fun_prop)).1
      fun x => abs_integral_le_const fun z => hf (R.step s (tm s k) x z)) (G.fwd k hk f mf hf)).trans_eq (add_mul ..).symm)

theorem tv (hk : k ≤ K) (mf : Measurable f) {B : ℝ} (hf : ∀ x, |f x| ≤ B) :
    |∫ g, f (R.X s k g) ∂gaussPi (Fin K) - R.av (tm s k) f| ≤ B * 1.140870153903961181640625e-24 := by
  rcases ((abs_nonneg _).trans (hf 0)).eq_or_lt with rfl | B0
  --> hf : ∀ (x : ℝ), |f x| ≤ 0
  --> ⊢ |∫ (g : Fin K → ℝ), f (R.X s k g) ∂gaussPi (Fin K) - R.av (tm s k) f| ≤ 0 * 1140870153903961181640625e-48
  · simp_all [Funs.av]
  --> B0 : 0 < B
  have e (x : ℝ) : |B⁻¹ * x| = |x| / B := by rw [inv_mul_eq_div, abs_div, abs_of_pos B0]
  have := G.tv_one hk (mf.const_mul B⁻¹) fun x => by rw [e, div_le_one B0]; /-> x : ℝ  ⊢ |f x| ≤ B -/ exact hf x
  --> this : |∫ (g : Fin K → ℝ), B⁻¹ * f (R.X s k g) ∂gaussPi (Fin K) - R.av (tm s k) fun x => B⁻¹ * f x| ≤ tm s k * 32596290111541748046875e-46
  rw [integral_const_mul, av_const_mul, ← mul_sub, e] at this
  --> this : |∫ (a : Fin K → ℝ), f (R.X s k a) ∂gaussPi (Fin K) - R.av (tm s k) f| / B ≤ …
  rw [← div_le_iff₀' B0]
  --> ⊢ |∫ (g : Fin K → ℝ), f (R.X s k g) ∂gaussPi (Fin K) - R.av (tm s k) f| / B ≤ 1140870153903961181640625e-48
  linarith [(G.mem hk).2, R.q1]

theorem mean_U (hk : k ≤ K) : |∫ g, R.U s k g ∂gaussPi (Fin K) - R.c (tm s k)| ≤ 1.5e-20 := by
  have := G.tv hk (f := fun x => R.u (tm s k) x - R.c (tm s k)) (by fun_prop) (B := 50 + 2) fun x => by
    --> x : ℝ  ⊢ |R.u (tm s k) x - R.c (tm s k)| ≤ 50 + 2
    have hc := taylor_step (n := 0) (a := 0) (b := tm s k) (C := 2) R.dc (by norm_num) fun t ht => by
      --> t : ℝ;  ht : t ∈ uIcc 0 (tm s k)  ⊢ |(-R.γ t)| ≤ 2 * |t - 0| ^ 0
      rw [uIcc_of_le (G.mem hk).1] at ht
      --> ht : t ∈ Icc 0 (tm s k)
      have h := ht.2.trans (G.mem hk).2
      --> h : t ≤ R.q
      have : R.γ 0 = 0 := zero_mul _
      rw [abs_le]
      --> ⊢ -(2 * |t - 0| ^ 0) ≤ -R.γ t ∧ -R.γ t ≤ 2 * |t - 0| ^ 0
      constructor <;> linarith [R.γ_le_γ le_rfl ht.1 h, R.γ_le_γ ht.1 h le_rfl, R.γ_le]
    --> hc : |R.c (tm s k) - R.c 0| ≤ 2 * |tm s k - 0| ^ (0 + 1)
    grw [R.c0, sub_zero, abs_of_nonneg (G.mem hk).1, zero_add, ← abs_sub_abs_le_abs_sub, abs_one] at hc
    --> hc : |R.c (tm s k)| - 1 ≤ 2 * tm s k ^ 1
    grw [abs_sub, R.u_le _ (G.mem hk)]
    --> ⊢ 50 + |R.c (tm s k)| ≤ 50 + 2
    linarith [(G.mem hk).2, R.q1]
  --> this : |∫ (g : Fin K → ℝ), R.u (tm s k) (R.X s k g) - R.c (tm s k) ∂gaussPi (Fin K) - R.av (tm s k) fun x => R.u (tm s k) x - R.c (tm s k)| ≤ (50 + 2) * 1140870153903961181640625e-48
  grw [← abs_sub_abs_le_abs_sub, R.mean_u _ (G.mem hk)] at this
  --> this : |…| - 3e-21 ≤ …
  isplit at this
  --> this : |∫ (a : Fin K → ℝ), R.u (tm s k) (R.X s k a) ∂gaussPi (Fin K) - R.c (tm s k)| - 3e-21 ≤ …
  unfold U; /-> ⊢ |∫ (g : Fin K → ℝ), R.u (tm s k) (R.X s k g) ∂gaussPi (Fin K) - R.c (tm s k)| ≤ 15e-21 -/ linarith

theorem mean_sq (hk : k ≤ K) : |∫ g, R.U s k g ^ 2 ∂gaussPi (Fin K) - 1| ≤ 1.5e-20 := by
  have := G.tv hk (f := fun x => R.u (tm s k) x ^ 2 - 1) (by fun_prop) (B := 50 ^ 2 + 1) fun x => by
    --> x : ℝ  ⊢ |R.u (tm s k) x ^ 2 - 1| ≤ 50 ^ 2 + 1
    grw [abs_sub, abs_pow, R.u_le _ (G.mem hk), abs_one]
  --> this : |∫ (g : Fin K → ℝ), R.u (tm s k) (R.X s k g) ^ 2 - 1 ∂gaussPi (Fin K) - R.av (tm s k) fun x => R.u (tm s k) x ^ 2 - 1| ≤ (50 ^ 2 + 1) * 1140870153903961181640625e-48
  grw [← abs_sub_abs_le_abs_sub, R.mean_sq _ (G.mem hk)] at this
  --> this : |…| - 3e-21 ≤ …
  isplit at this
  --> this : |∫ (a : Fin K → ℝ), R.u (tm s k) (R.X s k a) ^ 2 ∂gaussPi (Fin K) - 1| - 3e-21 ≤ …
  unfold U; /-> ⊢ |∫ (g : Fin K → ℝ), R.u (tm s k) (R.X s k g) ^ 2 ∂gaussPi (Fin K) - 1| ≤ 15e-21 -/ linarith

theorem m_sub_M (hk : k ≤ K) :
    ∫ g, (R.m (tm s k) (R.X s k g) - R.M s k g) ^ 2 ∂gaussPi (Fin K) ≤ tm s k * 1.08420217248550443400745280086994171142578125e-48 := by
  induction k with
  --> hk : 0 ≤ K
  --> ⊢ ∫ (g : Fin K → ℝ), (R.m (tm s 0) (R.X s 0 g) - R.M s 0 g) ^ 2 ∂gaussPi (Fin K) ≤ tm s 0 * …
  | zero => simpa [X, M, tm, CharZero.eq_neg_self_iff] using R.m_odd 0 0
  | succ k ih =>
    --> ih : k ≤ K → ∫ (g : Fin K → ℝ), (R.m (tm s k) (R.X s k g) - R.M s k g) ^ 2 ∂gaussPi (Fin K) ≤ tm s k * 108420217248550443400745280086994171142578125e-92
    --> hk : k + 1 ≤ K
    --> ⊢ ∫ (g : Fin K → ℝ), (R.m (tm s (k + 1)) (R.X s (k + 1) g) - R.M s (k + 1) g) ^ 2 ∂gaussPi (Fin K) ≤ tm s (k + 1) * …
    unfold X M
    --> ⊢ ∫ (g : Fin K → ℝ), (R.m (tm s (k + 1)) (R.step s (tm s k) (R.X s k g) (noise k g)) - (R.M s k g + s * (R.U s k g * noise k g))) ^ 2 ∂gaussPi (Fin K) ≤ …
    rw [integral_noise hk (fun g z => (R.m (tm s (k + 1)) (R.step s (tm s k) (R.X s k g) z) -
      (R.M s k g + s * (R.U s k g * z))) ^ 2) fun _ _ h => by simp only [R.dep_X k h, R.dep_M k h, R.dep_U h]]
    --> ⊢ ∫ (g : Fin K → ℝ), ∫ (z : ℝ), (R.m (tm s (k + 1)) (R.step s (tm s k) (R.X s k g) z) - (R.M s k g + s * (R.U s k g * z))) ^ 2 ∂gauss ∂gaussPi (Fin K) ≤ …
    refine (integral_mono_of_nonneg (.of_forall fun _ => by positivity) (by tame)
      (.of_forall fun g => G.strong k hk (R.X s k g) (R.M s k g))).trans ?_
    --> ⊢ ∫ (a : Fin K → ℝ), (1 + s ^ 2) * (R.m (tm s k) (R.X s k a) - R.M s k a) ^ 2 + s ^ 2 * 542101086242752217003726400434970855712890625e-93 ∂gaussPi (Fin K) ≤ …
    isplit
    --> ⊢ (1 + s ^ 2) * ∫ (a : Fin K → ℝ), … ∂gaussPi (Fin K) + … ≤ …
    grw [ih (by omega), tm]
    --> ⊢ (1 + s ^ 2) * (tm s k * …) + s ^ 2 * 542101086242752217003726400434970855712890625e-93 ≤ (tm s k + s ^ 2) * 108420217248550443400745280086994171142578125e-92
    linarith [mul_le_mul_of_nonneg_left ((G.mem (Nat.le_of_succ_le hk)).2.trans R.q1) (sq_nonneg s), sq_nonneg s]

theorem mean_Φ (hk : k < K) : ∫ g, R.Φ (tm s k) (R.X s k g) ∂gaussPi (Fin K) +
    s ^ 2 * R.γ (tm s (k + 1)) / 2 * ∫ g, R.m (tm s k) (R.X s k g) ^ 2 ∂gaussPi (Fin K) - s ^ 2 * 1.74e-37 ≤
      ∫ g, R.Φ (tm s (k + 1)) (R.X s (k + 1) g) ∂gaussPi (Fin K) := by
  have := imono (gaussPi (Fin K)) _ _ fun g => G.weak k hk (R.X s k g)
  --> this : ∫ (x : Fin K → ℝ), R.Φ (tm s k) (R.X s k x) + s ^ 2 * R.γ (tm s (k + 1)) / 2 * R.m (tm s k) (R.X s k x) ^ 2 - s ^ 2 * 174e-39 ∂gaussPi (Fin K) ≤ ∫ (x : Fin K → ℝ), ∫ (z : ℝ), R.Φ (tm s (k + 1)) (R.step s (tm s k) (R.X s k x) z) ∂gauss ∂gaussPi (Fin K)
  isplit at this
  --> this : ∫ (a : Fin K → ℝ), R.Φ (tm s k) (R.X s k a) ∂gaussPi (Fin K) + s ^ 2 * R.γ (tm s (k + 1)) / 2 * ∫ (a : Fin K → ℝ), R.m (tm s k) (R.X s k a) ^ 2 ∂gaussPi (Fin K) - s ^ 2 * 174e-39 ≤ …
  rwa [← integral_noise hk (fun g z => R.Φ (tm s (k + 1)) (R.step s (tm s k) (R.X s k g) z))
    fun _ _ h => by simp only [R.dep_X k h]] at this

end Grid

end Ref

end

end QSK.Parisi
end

section -- Quantum.Heat
/-! The heat semigroup, and even unimodal functions. -/

namespace QSK.Quantum

noncomputable section

open MeasureTheory Real Many Parisi Filter Topology Set

def heat (θ : ℝ) (f : ℝ → ℝ) (y : ℝ) : ℝ := ∫ z, f (y + √θ * z) ∂gauss

variable {f f' g p Y : ℝ → ℝ} {θ s t M P ρ δ : ℝ} {C : NNReal}

theorem heat_zero (f : ℝ → ℝ) : heat 0 f = f := funext fun _ => by simp [heat]

theorem heat_const (θ c y : ℝ) : heat θ (fun _ => c) y = c := by simp [heat]

@[fun_prop] theorem tame_heat (θ : ℝ) (hf : Tame f) : Tame fun y => heat θ f y := by unfold heat; /-> ⊢ Tame fun y => ∫ (z : ℝ), f (y + √θ * z) ∂gauss -/ fun_prop
@[fun_prop] theorem lin_heat (θ : ℝ) (hf : Lin f) : Lin fun y => heat θ f y := by unfold heat; /-> ⊢ Lin fun y => ∫ (z : ℝ), f (y + √θ * z) ∂gauss -/ fun_prop
@[fun_prop] theorem bdd_heat (θ : ℝ) (hf : Bdd f) : Bdd fun y => heat θ f y := by unfold heat; /-> ⊢ Bdd fun y => ∫ (z : ℝ), f (y + √θ * z) ∂gauss -/ fun_prop
@[fun_prop] theorem measurable_heat (θ : ℝ) (hf : Tame f) : Measurable fun y => heat θ f y := (tame_heat θ hf).1

theorem heat_heat (hs : 0 ≤ s) (ht : 0 ≤ t) (hf : Tame f) : heat s (heat t f) = heat (s + t) f := funext fun y => by
  --> ⊢ heat s (heat t f) y = heat (s + t) f y
  simpa [heat, add_assoc, hs, ht] using integral_gauss_add (f := fun z => f (y + z)) (by tame) √s √t

theorem heat_mono (hf : Tame f) (hg : Tame g) (h : ∀ x, f x ≤ g x) (y : ℝ) : heat θ f y ≤ heat θ g y :=
  imono _ _ _ fun _ => h _

theorem abs_heat_le (h : ∀ x, |f x| ≤ M) (y : ℝ) : |heat θ f y| ≤ M :=
  (norm_integral_le_of_norm_le_const (f := fun z => f (y + √θ * z)) (.of_forall fun _ => h _)).trans (by simp)

theorem heat_sub (hf : Tame f) (hg : Tame g) (y : ℝ) : heat θ (fun x => f x - g x) y = heat θ f y - heat θ g y :=
  integral_sub (by tame) (by tame)

theorem sq_heat_le (hf : Tame f) (y : ℝ) : heat θ f y ^ 2 ≤ heat θ (f · ^ 2) y := by
  have (c : ℝ) := imono gauss _ _ fun z => two_mul_le_add_sq c (f (y + √θ * z))
  --> this : ∀ (c : ℝ), ∫ (x : ℝ), 2 * c * f (y + √θ * x) ∂gauss ≤ ∫ (x : ℝ), c ^ 2 + f (y + √θ * x) ^ 2 ∂gauss
  isplit at this
  --> this : ∀ (c : ℝ), 2 * c * ∫ (a : ℝ), f (y + √θ * a) ∂gauss ≤ c ^ 2 + ∫ (a : ℝ), f (y + √θ * a) ^ 2 ∂gauss
  unfold heat
  --> ⊢ (∫ (z : ℝ), f (y + √θ * z) ∂gauss) ^ 2 ≤ ∫ (z : ℝ), (fun x => f x ^ 2) (y + √θ * z) ∂gauss
  linarith [this (∫ z, f (y + √θ * z) ∂gauss)]

theorem hasDerivAt_heat (d : ∀ x, HasDerivAt f (f' x) x) (hf : Tame f) (hf' : Tame f') (y : ℝ) :
    HasDerivAt (heat θ f) (heat θ f' y) y :=
  hasDerivAt_gaussian (fun y z => (d _).comp_add_const y (√θ * z)) (by tame) (by tame) y

theorem stein_affine (d : ∀ x, HasDerivAt f (f' x) x) (hf : Tame f) (hf' : Tame f') (y s : ℝ) :
    ∫ z, f (y + s * z) * z ∂gauss = s * ∫ z, f' (y + s * z) ∂gauss := by
  simp only [mul_comm (f _), mul_comm s (∫ _, _ ∂_), ← integral_mul_const]
  --> ⊢ ∫ (z : ℝ), z * f (y + s * z) ∂gauss = ∫ (a : ℝ), f' (y + s * a) * s ∂gauss
  exact stein_real (f := fun z => f (y + s * z)) (fun z => (d _).comp z ((hasDerivAt_const_mul s).const_add y)) (by tame) (by tame)

theorem lipschitz_heat (hf : LipschitzWith C f) : LipschitzWith C (heat θ f) := .of_le_add_mul _ fun x y => by
  --> ⊢ heat θ f x ≤ heat θ f y + ↑C * dist x y
  have := Lin.of_lipschitz hf
  --> this : Lin f
  have := imono gauss _ _ fun z => dist_add_right x y _ ▸ hf.le_add_mul (x + √θ * z) (y + √θ * z)
  --> this : ∫ (x_1 : ℝ), f (x + √θ * x_1) ∂gauss ≤ ∫ (x_1 : ℝ), f (y + √θ * x_1) + ↑C * dist x y ∂gauss
  isplit at this
  --> this : ∫ (x_1 : ℝ), f (x + √θ * x_1) ∂gauss ≤ ∫ (a : ℝ), f (y + √θ * a) ∂gauss + ↑C * dist x y
  exact this

theorem abs_heat_sub_self (hf : LipschitzWith C f) (y : ℝ) : |heat θ f y - f y| ≤ C * √θ := by
  rw [← heat_const θ (f y) y, ← heat_sub (Lin.of_lipschitz hf).tame (.const _), ← norm_eq_abs]
  --> ⊢ ‖heat θ (fun x => f x - f y) y‖ ≤ ↑C * √θ
  refine (norm_integral_le_of_norm_le (g := fun z => C * √θ * |z|) (by tame)
    (.of_forall fun z => (hf.norm_sub_le _ _).trans (by simp [abs_of_nonneg, mul_assoc]))).trans ?_
  --> ⊢ ∫ (x : ℝ), ↑C * √θ * |x| ∂gauss ≤ ↑C * √θ
  grw [integral_const_mul, integral_gauss_abs_le, mul_one]

/-- The heat equation, as a mean value theorem. -/
theorem heat_mvt {ι : Type*} [Fintype ι] {Y : (ι → ℝ) → ℝ} (hY : Lin Y) (d : ∀ x, HasDerivAt f (f' x) x)
    (d' : ∀ x, HasDerivAt f' (g x) x) (hf : Tame f) (hf' : Tame f') (hg : Tame g) (hs : 0 ≤ s) (h : s < t) :
    ∃ θ ∈ Ioo s t, ∫ x, heat t f (Y x) ∂gaussPi ι - ∫ x, heat s f (Y x) ∂gaussPi ι =
      (t - s) / 2 * ∫ x, heat θ g (Y x) ∂gaussPi ι := by
  have d1 s y := (hasDerivAt_gaussian (f := fun s z => f (y + s * z))
    (fun s z => (d _).comp s ((hasDerivAt_mul_const z).const_add y)) (by tame) (by tame) s).congr_deriv (stein_affine d' hf' hg y s)
  --> d1 : ∀ (s y : ℝ), HasDerivAt (fun s => ∫ (y_1 : ℝ), f (y + s * y_1) ∂gauss) (s * ∫ (z : ℝ), g (y + s * z) ∂gauss) s
  have d2 := hasDerivAt_gaussian (μ := gaussPi ι) (fun s x => d1 s (Y x)) (by tame) (by tame)
  --> d2 : ∀ (s : ℝ), HasDerivAt (fun s => ∫ (y : ι → ℝ), ∫ (y_1 : ℝ), f (Y y + s * y_1) ∂gauss ∂gaussPi ι) (∫ (y : ι → ℝ), s * ∫ (z : ℝ), g (Y y + s * z) ∂gauss ∂gaussPi ι) s
  have d3 (s : ℝ) := hasDerivAt_pow 2 s
  --> d3 : ∀ (s : ℝ), HasDerivAt (fun x => x ^ 2) (↑2 * s ^ (2 - 1)) s
  obtain ⟨r, ⟨r0, r1⟩, e⟩ := exists_ratio_hasDerivAt_eq_ratio_slope _ _ (sqrt_lt_sqrt hs h)
    (HasDerivAt.continuousOn fun s _ => d2 s) (fun s _ => d2 s) _ _ (HasDerivAt.continuousOn fun s _ => d3 s) fun s _ => d3 s
  --> r : ℝ
  --> e : (√t ^ 2 - √s ^ 2) * ∫ (y : ι → ℝ), r * ∫ (z : ℝ), g (Y y + r * z) ∂gauss ∂gaussPi ι = (∫ (y : ι → ℝ), ∫ (y_1 : ℝ), f (Y y + √t * y_1) ∂gauss ∂gaussPi ι - ∫ (y : ι → ℝ), ∫ (y_1 : ℝ), f (Y y + √s * y_1) ∂gauss ∂gaussPi ι) * (↑2 * r ^ (2 - 1))
  --> r0 : √s < r;  r1 : r < √t
  have := (sqrt_nonneg s).trans_lt r0
  --> this : 0 < r
  refine ⟨r ^ 2, ⟨(sqrt_lt' this).1 r0, (lt_sqrt this.le).1 r1⟩, mul_left_cancel₀ this.ne' ?_⟩
  --> ⊢ r * (… - …) = r * ((t - s) / 2 * ∫ (x : ι → ℝ), heat (r ^ 2) g (Y x) ∂gaussPi ι)
  rw [sq_sqrt hs, sq_sqrt (hs.trans h.le), integral_const_mul] at e
  --> e : (t - s) * (r * ∫ (a : ι → ℝ), ∫ (z : ℝ), g (Y a + r * z) ∂gauss ∂gaussPi ι) = …
  simp only [heat, sqrt_sq this.le]
  --> ⊢ r * (∫ (x : ι → ℝ), ∫ (z : ℝ), f (Y x + √t * z) ∂gauss ∂gaussPi ι - ∫ (x : ι → ℝ), ∫ (z : ℝ), f (Y x + √s * z) ∂gauss ∂gaussPi ι) = r * ((t - s) / 2 * ∫ (x : ι → ℝ), ∫ (z : ℝ), g (Y x + r * z) ∂gauss ∂gaussPi ι)
  linear_combination -e / 2

structure Hump (M : ℝ) (f : ℝ → ℝ) : Prop where
  anti : ∀ x y, |x| ≤ |y| → f y ≤ f x
  nonneg : ∀ x, 0 ≤ f x
  le : ∀ x, f x ≤ M

theorem integral_sub_shift_le (hg : Antitone g) (h0 : ∀ x, 0 ≤ g x) (h1 : ∀ x, g x ≤ M) (hρ : 0 ≤ ρ) :
    Integrable (fun x => g |x| - g (|x| + ρ)) ∧ ∫ x, g |x| - g (|x| + ρ) ≤ 2 * (ρ * M) := by
  have p x : 0 ≤ g x - g (x + ρ) := sub_nonneg.2 (hg (by simpa))
  have i a b : IntervalIntegrable g volume a b := hg.intervalIntegrable
  have i' a b : IntervalIntegrable (fun x => g (x + ρ)) volume a b := (hg.comp_monotone add_left_mono).intervalIntegrable
  have b R : ∫ x in 0..R, g x - g (x + ρ) ≤ ρ * M := by
    rw [intervalIntegral.integral_sub (i _ _) (i' _ _), intervalIntegral.integral_comp_add_right,
      intervalIntegral.integral_interval_sub_interval_comm (i _ _) (i _ _) (i _ _)]
    --> ⊢ (∫ (x : ℝ) in 0..0 + ρ, g x) - ∫ (x : ℝ) in R..R + ρ, g x ≤ ρ * M
    exact (sub_le_self _ (intervalIntegral.integral_nonneg_of_forall (by simpa) h0)).trans
      ((intervalIntegral.integral_mono (by simpa) (i _ _) intervalIntegrable_const h1).trans (by simp))
  have j := integrableOn_Ioi_of_intervalIntegral_norm_bounded (ρ * M) 0 (fun R => ((i 0 R).sub (i' 0 R)).1) tendsto_id
    (.of_forall (by simpa only [norm_of_nonneg (p _)]))
  --> j : IntegrableOn (fun x => g x - g (x + ρ)) (Ioi 0) volume
  refine ⟨?_, ?_⟩
  --> ⊢ Integrable (fun x => g |x| - g (|x| + ρ)) volume
  · rw [← integrableOn_univ, ← Iio_union_Ici (a := 0), integrableOn_union, integrableOn_Ici_iff_integrableOn_Ioi]
    --> ⊢ IntegrableOn (fun x => g |x| - g (|x| + ρ)) (Iio 0) volume ∧ IntegrableOn (fun x => g |x| - g (|x| + ρ)) (Ioi 0) volume
    exact ⟨(IntegrableOn.comp_neg_Iio (neg_zero (G := ℝ) ▸ j)).congr_fun (fun x h => by simp [abs_of_neg (mem_Iio.1 h)]) (by simp),
      j.congr_fun (fun x h => by simp [abs_of_pos (mem_Ioi.1 h)]) (by simp)⟩
  --> ⊢ ∫ (x : ℝ), g |x| - g (|x| + ρ) ≤ 2 * (ρ * M)
  · grw [integral_comp_abs (f := fun x => g x - g (x + ρ)), le_of_tendsto' (intervalIntegral_tendsto_integral_Ioi 0 j tendsto_id) b]

namespace Hump

variable (hf : Hump M f)
include hf

theorem abs (x : ℝ) : f |x| = f x := (hf.1 _ _ (by simp)).antisymm (hf.1 _ _ (by simp))

theorem antitone : Antitone fun x => f (max x 0) := fun _ _ h => hf.1 _ _ (abs_le_abs_of_nonneg le_sup_right (max_le_max_right _ h))

theorem abs_le (x : ℝ) : |f x| ≤ M := (abs_of_nonneg (hf.2 x)).trans_le (hf.3 x)

theorem bdd : Bdd f := ⟨by simpa [hf.abs] using hf.antitone.measurable.fun_comp measurable_abs, M, hf.abs_le⟩

theorem mul (hg : Hump P g) : Hump (M * P) fun x => f x * g x :=
  ⟨fun x y h => mul_le_mul (hf.1 x y h) (hg.1 x y h) (hg.2 _) (hf.2 _), fun x => mul_nonneg (hf.2 x) (hg.2 x),
    fun x => mul_le_mul (hf.3 x) (hg.3 x) (hg.2 x) ((hf.2 x).trans (hf.3 x))⟩

theorem sq : Hump (M ^ 2) fun x => f x ^ 2 := by simpa only [pow_two] using hf.mul hf

theorem add (hg : Hump P g) : Hump (M + P) fun x => f x + g x :=
  ⟨fun x y h => add_le_add (hf.1 x y h) (hg.1 x y h), fun x => add_nonneg (hf.2 x) (hg.2 x), fun x => add_le_add (hf.3 x) (hg.3 x)⟩

theorem heat (θ : ℝ) : Hump M (heat θ f) :=
  ⟨fun x y h => by
    --> ⊢ Quantum.heat θ f y ≤ Quantum.heat θ f x
    simpa [integral_neg, Quantum.heat] using Radial.smooth (fun x y h => neg_le_neg (hf.1 x y h)) hf.bdd.tame.neg √θ x y h,
    fun _ => integral_nonneg fun _ => hf.2 _, fun x => le_of_abs_le (abs_heat_le hf.abs_le x)⟩

theorem exists_bounds (h : ∀ x, |Y x - x| ≤ ρ) : ∃ u v : ℝ → ℝ, (Integrable u ∧ ∫ x, u x ≤ 2 * (ρ * M)) ∧
    (Integrable v ∧ ∫ x, v x ≤ 2 * (ρ * M)) ∧ ∀ x, 0 ≤ u x ∧ 0 ≤ v x ∧ f (Y x) - f x ≤ u x ∧ f x - f (Y x) ≤ v x := by
  have hρ := (abs_nonneg _).trans (h 0)
  --> hρ : 0 ≤ ρ
  refine ⟨_, _, integral_sub_shift_le (g := fun x => f (max (x - ρ) 0)) (fun _ _ h => hf.antitone (by simpa))
    (fun _ => hf.2 _) (fun _ => hf.3 _) hρ, integral_sub_shift_le hf.antitone (fun _ => hf.2 _) (fun _ => hf.3 _) hρ, fun x => ?_⟩
  --> x : ℝ
  --> ⊢ 0 ≤ f (max (|x| - ρ) 0) - f (max (|x| + ρ - ρ) 0) ∧ 0 ≤ f (max |x| 0) - f (max (|x| + ρ) 0) ∧ f (Y x) - f x ≤ f (max (|x| - ρ) 0) - f (max (|x| + ρ - ρ) 0) ∧ f x - f (Y x) ≤ f (max |x| 0) - f (max (|x| + ρ) 0)
  have e x : f x = f (max |x| 0) := by simp [hf.abs]
  have := _root_.abs_le.1 ((abs_abs_sub_abs_le _ _).trans (h x))
  --> this : -ρ ≤ |Y x| - |x| ∧ |Y x| - |x| ≤ ρ
  rw [e x, e (Y x), add_sub_cancel_right, sub_nonneg, sub_nonneg, sub_le_sub_iff_right, sub_le_sub_iff_left]
  --> ⊢ f (max |x| 0) ≤ f (max (|x| - ρ) 0) ∧ f (max (|x| + ρ) 0) ≤ f (max |x| 0) ∧ f (max |Y x| 0) ≤ f (max (|x| - ρ) 0) ∧ f (max (|x| + ρ) 0) ≤ f (max |Y x| 0)
  and_intros <;> exact hf.antitone (by linarith)

omit hf in
theorem integrable_mul (hp : Integrable p) (hf : Bdd f) : Integrable fun x => f x * p x :=
  hp.bdd_mul hf.1.aestronglyMeasurable (.of_forall hf.2.choose_spec)

/-- Moving each point by at most `ρ`. -/
theorem abs_integral_comp_sub (hp : Hump P p) (ip : Integrable p) (hY : Measurable Y) (h : ∀ x, |Y x - x| ≤ ρ) :
    |(∫ x, f (Y x) * p x) - ∫ x, f x * p x| ≤ 2 * (ρ * M) * P := by
  obtain ⟨u, v, hu, hv, h⟩ := hf.exists_bounds h
  --> u v : ℝ → ℝ;  hu : Integrable u volume ∧ ∫ (x : ℝ), u x ≤ 2 * (ρ * M)
  --> hv : Integrable v volume ∧ ∫ (x : ℝ), v x ≤ 2 * (ρ * M)
  --> h : ∀ (x : ℝ), 0 ≤ u x ∧ 0 ≤ v x ∧ f (Y x) - f x ≤ u x ∧ f x - f (Y x) ≤ v x
  have key {f g u} (hf : Bdd f) (hg : Bdd g) (hu : Integrable u ∧ ∫ x : ℝ, u x ≤ 2 * (ρ * M)) (h0 : ∀ x, 0 ≤ u x)
      (h : ∀ x, f x - g x ≤ u x) : (∫ x, f x * p x) - ∫ x, g x * p x ≤ 2 * (ρ * M) * P := by
    have := (hp.2 0).trans (hp.3 0)
    --> this : 0 ≤ P
    grw [← hu.2, ← integral_mul_const, ← integral_sub (integrable_mul ip hf) (integrable_mul ip hg)]
    --> ⊢ ∫ (a : ℝ), f a * p a - g a * p a ≤ ∫ (a : ℝ), u a * P
    simp only [← sub_mul]
    --> ⊢ ∫ (a : ℝ), (f a - g a) * p a ≤ ∫ (a : ℝ), u a * P
    exact integral_mono (integrable_mul ip (hf.sub hg)) (hu.1.mul_const _) fun x => mul_le_mul (h x) (hp.3 x) (hp.2 x) (h0 x)
  exact abs_sub_le_iff.2 ⟨key (hf.bdd.comp hY) hf.bdd hu (h · |>.1) (h · |>.2.2.1),
    key hf.bdd (hf.bdd.comp hY) hv (h · |>.2.1) (h · |>.2.2.2)⟩

/-- Integration by parts. -/
theorem abs_integral_deriv_mul (i : Integrable f) (d : ∀ x, HasDerivAt g (f' x) x) (hf' : Bdd f') (h : ∀ x, |g x| ≤ δ) :
    |∫ x, f' x * f x| ≤ 2 * δ * M := by
  have hg : Bdd g := ⟨(Differentiable.continuous fun x => (d x).differentiableAt).measurable, δ, h⟩
  have δ0 := (abs_nonneg _).trans (h 0)
  --> δ0 : 0 ≤ δ
  have M0 := (hf.2 0).trans (hf.3 0)
  --> M0 : 0 ≤ M
  obtain ⟨C, hC⟩ := hf'.2
  --> C : ℝ;  hC : ∀ (x : ℝ), |f' x| ≤ C
  have j {g} (hg : Bdd g) (t : ℝ) := integrable_mul i (hg.comp (measurable_const_add t))
  --> j : ∀ {g : ℝ → ℝ}, Bdd g → ∀ (t : ℝ), Integrable (fun x => g (t + x) * f x) volume
  have := (hasDerivAt_integral_of_dominated_loc_of_deriv_le (x₀ := 0) univ_mem (.of_forall fun t => (j hg t).1) (j hg 0) (j hf' 0).1
    (F' := fun t x => f' (t + x) * f x) (.of_forall fun x t _ => norm_mul_le_of_le (hC _) le_rfl) (i.norm.const_mul C)
    (.of_forall fun x t _ => ((d _).comp_add_const t x).mul_const _)).2
  --> this : HasDerivAt (fun n => ∫ (a : ℝ), g (n + a) * f a) (∫ (a : ℝ), f' (0 + a) * f a) 0
  simp only [zero_add] at this
  --> this : HasDerivAt (fun n => ∫ (a : ℝ), g (n + a) * f a) (∫ (a : ℝ), f' a * f a) 0
  refine this.le_of_lip' (by positivity) (.of_forall fun t => ?_)
  --> t : ℝ  ⊢ ‖(∫ (a : ℝ), g (t + a) * f a) - ∫ (a : ℝ), g (0 + a) * f a‖ ≤ 2 * δ * M * ‖t - 0‖
  obtain ⟨u1, u2⟩ := integral_sub_shift_le (g := fun x => f (max (x - |t| / 2) 0)) (fun _ _ h => hf.antitone (by simpa))
    (fun _ => hf.2 _) (fun _ => hf.3 _) (abs_nonneg t)
  --> u1 : Integrable (fun x => f (max (|x| - |t| / 2) 0) - f (max (|x| + |t| - |t| / 2) 0)) volume
  --> u2 : ∫ (x : ℝ), f (max (|x| - |t| / 2) 0) - f (max (|x| + |t| - |t| / 2) 0) ≤ 2 * (|t| * M)
  rw [← integral_sub_right_eq_self _ (t / 2), ← integral_add_right_eq_self (fun x => g (0 + x) * f x) (t / 2)]
  --> ⊢ ‖∫ (x : ℝ), g (t + (x - t / 2)) * f (x - t / 2) ∂volume - ∫ (x : ℝ), g (0 + (x + t / 2)) * f (x + t / 2) ∂volume‖ ≤ 2 * δ * M * ‖t - 0‖
  simp only [show ∀ x, t + (x - t / 2) = x + t / 2 from fun _ => by ring, zero_add, sub_zero]
  --> ⊢ ‖∫ (x : ℝ), g (x + t / 2) * f (x - t / 2) ∂volume - ∫ (x : ℝ), g (x + t / 2) * f (x + t / 2) ∂volume‖ ≤ 2 * δ * M * ‖t‖
  replace hg := hg.comp (measurable_add_const (t / 2))
  --> hg : Bdd fun x => g (x + t / 2)
  rw [← integral_sub (integrable_mul (i.comp_sub_right _) hg) (integrable_mul (i.comp_add_right _) hg)]
  --> ⊢ ‖∫ (a : ℝ), g (a + t / 2) * f (a - t / 2) - g (a + t / 2) * f (a + t / 2)‖ ≤ 2 * δ * M * ‖t‖
  refine (norm_integral_le_of_norm_le (u1.const_mul δ) (.of_forall fun x => ?_)).trans ?_
  --> x : ℝ
  --> ⊢ ‖g (x + t / 2) * f (x - t / 2) - g (x + t / 2) * f (x + t / 2)‖ ≤ δ * (f (max (|x| - |t| / 2) 0) - f (max (|x| + |t| - |t| / 2) 0))
  · have e y (hy : |y - x| = |t| / 2) : f y ∈ Icc (f (max (|x| + |t| - |t| / 2) 0)) (f (max (|x| - |t| / 2) 0)) := by
      have := _root_.abs_le.1 ((abs_abs_sub_abs_le _ _).trans hy.le)
      --> this : -(|t| / 2) ≤ |y| - |x| ∧ |y| - |x| ≤ |t| / 2
      rw [← hf.abs y, ← max_eq_left (abs_nonneg y)]
      --> ⊢ f (max |y| 0) ∈ Icc (f (max (|x| + |t| - |t| / 2) 0)) (f (max (|x| - |t| / 2) 0))
      constructor <;> exact hf.antitone (by linarith)
    rw [← mul_sub]
    --> ⊢ ‖g (x + t / 2) * (f (x - t / 2) - f (x + t / 2))‖ ≤ …
    exact norm_mul_le_of_le (h _) (Real.dist_le_of_mem_Icc (e _ (by simp [abs_div])) (e _ (by simp [abs_div])))
  --> ⊢ ∫ (x : ℝ), δ * (f (max (|x| - |t| / 2) 0) - f (max (|x| + |t| - |t| / 2) 0)) ≤ 2 * δ * M * ‖t‖
  · rw [integral_const_mul, norm_eq_abs]
    --> ⊢ δ * ∫ (a : ℝ), f (max (|a| - |t| / 2) 0) - f (max (|a| + |t| - |t| / 2) 0) ≤ 2 * δ * M * |t|
    linear_combination δ * u2

theorem integral_heat_le (hp : Hump P p) (ip : Integrable p) : ∫ x, Quantum.heat θ f x * p x ≤ ∫ x, f x * p x := by
  have b := hf.bdd
  --> b : Bdd f
  have i : Integrable (fun x : ℝ × ℝ => f (x.1 + √θ * x.2) * p x.1) (volume.prod gauss) :=
    (ip.comp_fst _).bdd_mul (b.1.comp (by fun_prop)).aestronglyMeasurable (.of_forall fun _ => hf.abs_le _)
  simp only [Quantum.heat, ← integral_mul_const]
  --> ⊢ ∫ (x : ℝ), ∫ (a : ℝ), f (x + √θ * a) * p x ∂gauss ≤ ∫ (x : ℝ), f x * p x
  refine (integral_integral_swap i).trans_le ((integral_mono i.integral_prod_right (integrable_const (∫ x, f x * p x))
    fun z => ?_).trans (by simp))
  --> z : ℝ  ⊢ ∫ (x : ℝ), f ((x, z).1 + √θ * (x, z).2) * p (x, z).1 ≤ ∫ (x : ℝ), f x * p x
  dsimp only
  --> ⊢ ∫ (x : ℝ), f (x + √θ * z) * p x ≤ ∫ (x : ℝ), f x * p x
  generalize √θ * z = t
  --> t : ℝ  ⊢ ∫ (x : ℝ), f (x + t) * p x ≤ ∫ (x : ℝ), f x * p x
  have b' := b.comp (measurable_add_const t)
  --> b' : Bdd fun x => f (x + t)
  have j {f} := integrable_mul (f := f) ip
  --> j : ∀ {f : ℝ → ℝ}, Bdd f → Integrable (fun x => f x * p x) volume
  have j' {f} := integrable_mul (f := f) (ip.comp_add_right t)
  --> j' : ∀ {f : ℝ → ℝ}, Bdd f → Integrable (fun x => f x * p (x + t)) volume
  have := integral_mono ((j b').fun_add (j' b)) ((j b).fun_add (j' b')) fun x => by
    --> x : ℝ  ⊢ f (x + t) * p x + f x * p (x + t) ≤ f x * p x + f (x + t) * p (x + t)
    obtain h | h := le_total |x| |x + t| <;> linarith [mul_add_mul_le_mul_add_mul (hf.1 _ _ h) (hp.1 _ _ h)]
  --> this : ∫ (x : ℝ), f (x + t) * p x + f x * p (x + t) ≤ ∫ (x : ℝ), f x * p x + f (x + t) * p (x + t)
  have e : ∫ x, f x * p (x + t) = ∫ x, f (x + t) * p x := by
    rw [← integral_sub_left_eq_self _ _ (-t)]
    --> ⊢ ∫ (x : ℝ), f (-t - x) * p (-t - x + t) ∂volume = ∫ (x : ℝ), f (x + t) * p x
    exact icongr fun x => by rw [← hf.abs, ← hp.abs, ← abs_neg, ← abs_neg (_ + t), hf.abs, hp.abs]; /-> x : ℝ  ⊢ f (-(-t - x)) * p (-(-t - x + t)) = f (x + t) * p x -/ ring_nf
  rw [integral_add (j b') (j' b), integral_add (j b) (j' b'), e, integral_add_right_eq_self fun x => f x * p x] at this
  --> this : (∫ (a : ℝ), f (a + t) * p a) + ∫ (x : ℝ), f (x + t) * p x ≤ (∫ (a : ℝ), f a * p a) + ∫ (x : ℝ), f x * p x ∂volume
  linarith

end Hump

end

end QSK.Quantum
end

section -- Path.Deriv
/-! One-sided derivatives of Gaussian integrals, and of the Parisi flow. Here the *last* step is the head of the list. -/

namespace QSK.Path

noncomputable section

open MeasureTheory Real Set Filter Topology Many Quantum

variable {E F : Type*} [NormedAddCommGroup E] [MeasurableSpace E] [NormedAddCommGroup F] [MeasurableSpace F] {μ : Measure F}
  {S : Set ℝ} {s γ d : ℝ} {v : ℝ → ℝ} {L : Steps}

theorem tame_slice {φ : E → F → ℝ} (t : Tame fun x : E × F => φ x.1 x.2) (s : E) : Tame (φ s) := t.comp ((Lin.const s).prodMk .id)

variable [OpensMeasurableSpace F]

theorem tame_local {φ : E → F → ℝ} (t : Tame fun x : E × F => φ x.1 x.2) (s : E) :
    ∃ g : F → ℝ, Tame g ∧ ∀ x ∈ Metric.ball s 1, ∀ y, ‖φ x y‖ ≤ g y :=
  have ⟨C, h⟩ := t.bound₂
  ⟨fun y => exp (|C| * (‖s‖ + 1)) * exp (C * (1 + ‖y‖)), by tame,
    fun x hx y => (h x y).trans (by grw [le_abs_self (C * ‖x‖), abs_mul, abs_norm, norm_lt_of_mem_ball hx])⟩

theorem continuous_integral_tame (hμ : ∀ g, Tame g → Integrable g μ) {φ : E → F → ℝ} (c : Continuous fun x : E × F => φ x.1 x.2)
    (t : Tame fun x : E × F => φ x.1 x.2) : Continuous fun x => ∫ y, φ x y ∂μ := continuous_iff_continuousAt.2 fun s =>
  have ⟨g, tg, l⟩ := tame_local t s
  continuousAt_of_dominated (.of_forall fun x => (hμ _ (tame_slice t x)).1)
    (eventually_of_mem (Metric.ball_mem_nhds s one_pos) fun x hx => .of_forall (l x hx)) (hμ g tg)
    (.of_forall fun y => (c.comp (.prodMk_left y)).continuousAt)

structure Dots (S : Set ℝ) (φ φ' : ℝ → F → ℝ) : Prop where
  deriv : ∀ s ∈ S, ∀ y, HasDerivWithinAt (φ · y) (φ' s y) S s
  tm : Tame fun x : ℝ × F => φ x.1 x.2 := by fun_prop
  tm' : Tame fun x : ℝ × F => φ' x.1 x.2 := by fun_prop

theorem Dots.integral {φ φ' : ℝ → F → ℝ} (D : Dots S φ φ') (hμ : ∀ g, Tame g → Integrable g μ) (hS : Convex ℝ S) (hs : s ∈ S) :
    HasDerivWithinAt (fun s => ∫ y, φ s y ∂μ) (∫ y, φ' s y ∂μ) S s := by
  obtain ⟨g, tg, l⟩ := tame_local D.tm' s
  --> g : F → ℝ;  tg : Tame g;  l : ∀ x ∈ Metric.ball s 1, ∀ (y : F), ‖φ' x y‖ ≤ g y
  have i x := hμ _ (tame_slice D.tm x)
  --> i : ∀ (x : ℝ), Integrable (φ x) μ
  refine hasDerivWithinAt_iff_tendsto_slope.2 ((tendsto_integral_filter_of_dominated_convergence g
    (.of_forall fun x => (((i x).sub (i s)).const_mul _).1) ?_ (hμ g tg)
    (.of_forall fun y => hasDerivWithinAt_iff_tendsto_slope.1 (D.1 s hs y))).congr fun x =>
    (integral_const_mul ..).trans (congrArg _ (integral_sub (i x) (i s))))
  --> ⊢ ∀ᶠ (n : ℝ) in 𝓝[S \ {s}] s, ∀ᵐ (a : F) ∂μ, ‖(n - s)⁻¹ * (φ n - φ s) a‖ ≤ g a
  filter_upwards [inter_mem_nhdsWithin _ (Metric.ball_mem_nhds s one_pos)] with x hx
  --> x : ℝ;  hx : x ∈ S \ {s} ∩ Metric.ball s 1  ⊢ ∀ᵐ (a : F) ∂μ, ‖(x - s)⁻¹ * (φ x - φ s) a‖ ≤ g a
  refine .of_forall fun y => ?_
  --> y : F  ⊢ ‖(x - s)⁻¹ * (φ x - φ s) y‖ ≤ g y
  rw [norm_mul, norm_inv, inv_mul_le_iff₀' (norm_sub_pos_iff.2 hx.1.2)]
  --> ⊢ ‖(φ x - φ s) y‖ ≤ g y * ‖x - s‖
  exact (hS.inter (convex_ball s 1)).norm_image_sub_le_of_norm_hasDerivWithin_le (fun x hx => (D.1 x hx.1 y).mono inter_subset_left)
    (fun x hx => l x hx.2 y) ⟨hs, by simp⟩ ⟨hx.1.1, hx.2⟩

variable {f f' m z φ φ₁ φ₂ φ' : ℝ → ℝ → ℝ}

/-- `s ↦ heat (v s) (φ s)` has derivative `heat (v s) (φ' s)`. -/
def Heats (S : Set ℝ) (v : ℝ → ℝ) (φ φ' : ℝ → ℝ → ℝ) : Prop :=
  ∀ s ∈ S, ∀ h, HasDerivWithinAt (fun s => heat (v s) (φ s) h) (heat (v s) (φ' s) h) S s

theorem Heats.congr (H : Heats S v φ φ') (e : ∀ s h, φ' s h = f s h) : Heats S v φ f := funext₂ e ▸ H

theorem Dots.heats_const (D : Dots S φ φ') (hS : Convex ℝ S) (v : ℝ) : Heats S (fun _ => v) φ φ' := fun _ hs h =>
  have ⟨d, _, _⟩ := D
  Dots.integral { deriv s hs z := d s hs (h + √v * z) } (fun _ => Tame.integrable) hS hs

theorem Dots.heats (D : Dots S φ φ') (hS : Convex ℝ S) (c : Continuous v) (v0 : ∀ s ∈ S, 0 ≤ v s)
    (dv : ∀ s ∈ S, HasDerivWithinAt v d S s) (d₁ : ∀ s h, HasDerivAt (φ s) (φ₁ s h) h) (d₂ : ∀ s h, HasDerivAt (φ₁ s) (φ₂ s h) h)
    (t₁ : Tame fun x : ℝ × ℝ => φ₁ x.1 x.2) (t₂ : Tame fun x : ℝ × ℝ => φ₂ x.1 x.2) (c₂ : Continuous fun x : ℝ × ℝ => φ₂ x.1 x.2) :
    Heats S v φ fun s h => φ' s h + d * (φ₂ s h / 2) := fun s hs h => by
  --> ⊢ HasDerivWithinAt (fun s => heat (v s) (φ s) h) (heat (v s) ((fun s h => φ' s h + d * (φ₂ s h / 2)) s) h) S s
  have e θ : heat (max θ 0) = heat θ := by unfold heat; /-> ⊢ (fun f y => ∫ (z : ℝ), f (y + √(max θ 0) * z) ∂gauss) = fun f y => ∫ (z : ℝ), f (y + √θ * z) ∂gauss -/ rw [← sq_sqrt', sqrt_sq (sqrt_nonneg θ)]
  have := (D.heats_const hS (v s) s hs h).fun_add (deriv_of_mvt (f := fun t => heat (v t) (φ t) h - heat (v s) (φ t) h)
    (k := fun t θ => heat θ (fun x => φ₂ t x / 2) h) ((dv s hs).congr_of_mem (fun t ht => max_eq_left (v0 t ht)) hs)
    (c.max (BC.const 0).1) ?_ fun t => ?_)
  --> this : HasDerivWithinAt (fun i => heat ((fun x => v s) i) (φ i) h + (heat (v i) (φ i) h - heat (v s) (φ i) h)) (heat ((fun x => v s) s) (φ' s) h + d * heat (max (v s) 0) (fun x => φ₂ s x / 2) h) S s
  · simp only [add_sub_cancel, e] at this
    --> this : HasDerivWithinAt (fun i => heat (v i) (φ i) h) (heat (v s) (φ' s) h + d * heat (v s) (fun x => φ₂ s x / 2) h) S s
    refine this.congr_deriv ?_
    --> ⊢ heat (v s) (φ' s) h + d * heat (v s) (fun x => φ₂ s x / 2) h = heat (v s) … h
    simp only [heat, ← integral_const_mul]
    --> ⊢ ∫ (z : ℝ), φ' s (h + √(v s) * z) ∂gauss + ∫ (a : ℝ), d * (φ₂ s (h + √(v s) * a) / 2) ∂gauss = ∫ (z : ℝ), φ' s (h + √(v s) * z) + d * (φ₂ s (h + √(v s) * z) / 2) ∂gauss
    have := D.tm'
    --> this : Tame fun x => φ' x.1 x.2
    rw [integral_add (by tame) (by tame)]
  --> ⊢ Continuous fun x => heat x.2 (fun x_1 => φ₂ x.1 x_1 / 2) h
  · refine continuous_iff_continuousAt.2 fun x => (continuous_integral_tame (μ := gauss) (fun _ => Tame.integrable)
      (φ := fun (y : ℝ × ℝ) z => φ₂ y.1 (h + √(min y.2 (x.2 + 1)) * z) / 2) (by fun_prop) ?_).continuousAt.congr ?_
    --> x : ℝ × ℝ  ⊢ Tame fun x_1 => φ₂ x_1.1.1 (h + √(min x_1.1.2 (x.2 + 1)) * x_1.2) / 2
    · have b : Bdd fun y : (ℝ × ℝ) × ℝ => √(min y.1.2 (x.2 + 1)) :=
        ⟨by fun_prop, _, fun _ => (abs_of_nonneg (sqrt_nonneg _)).trans_le (sqrt_le_sqrt (min_le_right ..))⟩
      exact (t₂.comp (.prodMk (.fst (.fst .id)) (.add (.const h) (.bdd_mul b (.snd .id))))).div_const 2
    --> x : ℝ × ℝ  ⊢ (fun x_1 => ∫ (y : ℝ), φ₂ x_1.1 (h + √(min x_1.2 (x.2 + 1)) * y) / 2 ∂gauss) =ᶠ[𝓝 x] …
    · filter_upwards [(continuous_snd.tendsto x).eventually_le_const (lt_add_one _)] with y l
      --> y : ℝ × ℝ;  l : y.2 ≤ x.2 + 1
      --> ⊢ ∫ (y_1 : ℝ), φ₂ y.1 (h + √(min y.2 (x.2 + 1)) * y_1) / 2 ∂gauss = heat y.2 (fun x => φ₂ y.1 x / 2) h
      rw [min_eq_left l, heat]
  --> t : ℝ
  --> ⊢ ∃ ξ ∈ uIcc (max (v s) 0) (max (v t) 0), heat (v t) (φ t) h - heat (v s) (φ t) h - (heat (v s) (φ s) h - heat (v s) (φ s) h) = (max (v t) 0 - max (v s) 0) * heat ξ (fun x => φ₂ t x / 2) h
  · simpa [e, show ∀ θ, heat θ (φ₂ t · / 2) h = heat θ (φ₂ t) h / 2 from fun _ => integral_div ..] using mvt_symm (f := (heat · (φ t) h)) (f' := (heat · (φ₂ t) h / 2)) (S := Ici 0)
      (fun x hx y l => by
        --> x : ℝ;  hx : x ∈ Ici 0;  y : ℝ;  l : y > x
        --> ⊢ ∃ ξ ∈ Ioo x y, heat y (φ t) h - heat x (φ t) h = (y - x) * (heat ξ (φ₂ t) h / 2)
        simpa [div_mul_eq_mul_div, mul_div] using heat_mvt (ι := Unit) (.const h) (d₁ t) (d₂ t) (tame_slice D.tm t) (tame_slice t₁ t) (tame_slice t₂ t) hx l)
      (le_max_right (v s) 0) (le_max_right (v t) 0)

def top (L : Steps) (f : ℝ → ℝ) : ℝ := Steps.flow L.reverse f 0

def ex (L : Steps) (f φ : ℝ → ℝ) : ℝ := Steps.mean L.reverse f φ 0

def lev : Steps → ℝ
  | [] => 0
  | s :: _ => s.1

/-- `Σ Δγ_j E[E_j φ E_j ψ]`. -/
def pairs : Steps → (f φ ψ : ℝ → ℝ) → ℝ
  | [], _, _, _ => 0
  | (γ, v) :: L, f, φ, ψ => pairs L (coleHopf γ v f) (tilt γ v f φ) (tilt γ v f ψ) +
    (γ - lev L) * ex L (coleHopf γ v f) fun h => tilt γ v f φ h * tilt γ v f ψ h

def hess (L : Steps) (f φ ψ : ℝ → ℝ) : ℝ := lev L * ex L f (fun h => φ h * ψ h) - pairs L f φ ψ

inductive Descending : Steps → Prop
  | nil : Descending []
  | cons {γ v : ℝ} {L : Steps} (γ0 : 0 < γ) (v0 : 0 ≤ v) (l : lev L ≤ γ) (hL : Descending L) : Descending ((γ, v) :: L)

theorem top_cons (v : ℝ) (f : ℝ → ℝ) : top ((γ, v) :: L) f = top L (coleHopf γ v f) := by
  rw [top, List.reverse_cons, flow_append]; /-> ⊢ Steps.flow (List.reverse L) (Steps.flow [(γ, v)] f) 0 = top L (coleHopf γ v f) -/ rfl

theorem ex_cons (v : ℝ) (f φ : ℝ → ℝ) : ex ((γ, v) :: L) f φ = ex L (coleHopf γ v f) (tilt γ v f φ) := by
  rw [ex, List.reverse_cons, mean_append]; /-> ⊢ Steps.mean (List.reverse L) (Steps.flow [(γ, v)] f) (Steps.mean [(γ, v)] f φ) 0 = … -/ rfl

theorem Descending.le (hL : Descending L) : ∀ s ∈ L, s.1 ≤ lev L := by
  induction hL with
  --> ⊢ ∀ s ∈ [], s.1 ≤ lev []
  | nil => simp
  --> γ✝ v✝ : ℝ;  γ0✝ : 0 < γ✝;  v0✝ : 0 ≤ v✝;  l : lev L✝ ≤ γ✝;  hL✝ : Descending L✝
  --> ih : ∀ s ∈ L✝, s.1 ≤ lev L✝  ⊢ ∀ s ∈ (γ✝, v✝) :: L✝, s.1 ≤ lev ((γ✝, v✝) :: L✝)
  | cons _ _ l _ ih => exact List.forall_mem_cons.2 ⟨le_rfl, fun s h => (ih s h).trans l⟩

theorem Descending.valid (hL : Descending L) : Steps.Valid L.reverse := by
  simp only [Steps.Valid, List.mem_reverse, List.pairwise_reverse]
  --> ⊢ (∀ s ∈ L, 0 < s.1 ∧ 0 ≤ s.2) ∧ List.Pairwise (fun a b => b.1 ≤ a.1) L
  induction hL with
  --> ⊢ (∀ s ∈ [], 0 < s.1 ∧ 0 ≤ s.2) ∧ List.Pairwise (fun a b => b.1 ≤ a.1) []
  | nil => simp
  --> γ✝ v✝ : ℝ;  γ0 : 0 < γ✝;  v0 : 0 ≤ v✝;  l : lev L✝ ≤ γ✝;  hL : Descending L✝
  --> ih : (∀ s ∈ L✝, 0 < s.1 ∧ 0 ≤ s.2) ∧ List.Pairwise (fun a b => b.1 ≤ a.1) L✝
  --> ⊢ (∀ s ∈ (γ✝, v✝) :: L✝, 0 < s.1 ∧ 0 ≤ s.2) ∧ List.Pairwise (fun a b => b.1 ≤ a.1) ((γ✝, v✝) :: L✝)
  | cons γ0 v0 l hL ih => exact ⟨List.forall_mem_cons.2 ⟨⟨γ0, v0⟩, ih.1⟩, ih.2.cons fun s h => (hL.le s h).trans l⟩

theorem Descending.ex_add (hL : Descending L) {f φ ψ : ℝ → ℝ} (hf : Lin f) (hφ : Tame φ) (hψ : Tame ψ) :
    ex L f (fun h => φ h + d * ψ h) = ex L f φ + d * ex L f ψ :=
  (mean_add hL.valid hf hφ (by tame) 0).trans (congrArg _ (mean_const_mul hL.valid hf hψ ..))

theorem tilt_eq (γ0 : γ ≠ 0) {f φ : ℝ → ℝ} (hf : Lin f) (v h : ℝ) :
    tilt γ v f φ h = heat v (fun x => exp (γ * f x) * φ x) h / heat v (fun x => exp (γ * f x)) h := by
  rw [heat, heat, ← exp_mul_tilt, ← exp_coleHopf γ0 hf, mul_div_cancel_left₀ _ (exp_ne_zero _)]

theorem tilt_add {f φ ψ : ℝ → ℝ} {v : ℝ} (hf : Lin f) (hφ : Tame φ) (hψ : Tame ψ) (h : ℝ) :
    tilt γ v f (fun h => φ h + d * ψ h) h = tilt γ v f φ h + d * tilt γ v f ψ h := by
  simp only [tilt, add_mul, mul_assoc]
  --> ⊢ ∫ (z : ℝ), φ (h + √v * z) * rexp (γ * (f (h + √v * z) - coleHopf γ v f h)) + d * (ψ (h + √v * z) * rexp (γ * (f (h + √v * z) - coleHopf γ v f h))) ∂gauss = ∫ (z : ℝ), φ (h + √v * z) * rexp (γ * (f (h + √v * z) - coleHopf γ v f h)) ∂gauss + d * ∫ (z : ℝ), ψ (h + √v * z) * rexp (γ * (f (h + √v * z) - coleHopf γ v f h)) ∂gauss
  rw [integral_add (by tame) (by tame), integral_const_mul]

/-- The first two derivatives of the flow. -/
def Flows (S : Set ℝ) (s : ℝ) (L : ℝ → Steps) (f f' φ φ' : ℝ → ℝ → ℝ) : Prop :=
  HasDerivWithinAt (fun s => top (L s) (f s)) (ex (L s) (f s) (f' s)) S s ∧
  HasDerivWithinAt (fun s => ex (L s) (f s) (φ s)) (ex (L s) (f s) (φ' s) + hess (L s) (f s) (φ s) (f' s)) S s

theorem flows_cons (ih : ∀ {f f' φ φ'}, (Lin fun x : ℝ × ℝ => f x.1 x.2) → Dots S f f' → Dots S φ φ' → Flows S s (fun _ => L) f f' φ φ')
    (hL : Descending L) (γ0 : γ ≠ 0) (b : Bdd v) (lf : Lin fun x : ℝ × ℝ => f x.1 x.2) (tf : Tame fun x : ℝ × ℝ => f' x.1 x.2)
    (t : Tame fun x : ℝ × ℝ => φ x.1 x.2) (t' : Tame fun x : ℝ × ℝ => φ' x.1 x.2)
    (A : Heats S v (fun s h => exp (γ * f s h)) fun s h => exp (γ * f s h) * (γ * f' s h))
    (B : Heats S v (fun s h => exp (γ * f s h) * φ s h) fun s h => exp (γ * f s h) * (φ' s h + γ * (φ s h * f' s h))) :
    Flows S s (fun s => (γ, v s) :: L) f f' φ φ' := by
  have l s : Lin (f s) := lf.comp ((Lin.const s).prodMk .id)
  have p s h : heat (v s) (fun x => exp (γ * f s x)) h ≠ 0 := (LogLin.integral_pos (by tame)).ne'
  have lc : Lin fun x : ℝ × ℝ => coleHopf γ (v x.1) (f x.1) x.2 := by unfold coleHopf; /-> ⊢ Lin fun x => log (∫ (z : ℝ), rexp (γ * f x.1 (x.2 + √(v x.1) * z)) ∂gauss) / γ -/ tame
  have tt {g : ℝ → ℝ → ℝ} (t : Tame fun x : ℝ × ℝ => g x.1 x.2) : Tame fun x : ℝ × ℝ => tilt γ (v x.1) (f x.1) (g x.1) x.2 :=
    .integral (.mul (by tame) (.exp (.bdd_mul (.const γ) (.sub (by tame) (lc.comp (.fst .id))))))
  have e s h : heat (v s) (fun x => exp (γ * f s x) * (γ * f' s x)) h = γ * heat (v s) (fun x => exp (γ * f s x) * f' s x) h := by
    simp only [heat, ← integral_const_mul, mul_left_comm]
  have := ih (f := fun s => coleHopf γ (v s) (f s)) (f' := fun s => tilt γ (v s) (f s) (f' s)) (φ := fun s => tilt γ (v s) (f s) (φ s))
    (φ' := fun s h => letI K g := tilt γ (v s) (f s) g h; K (φ' s) + γ * K (fun h => φ s h * f' s h) + -γ * (K (φ s) * K (f' s))) lc
    ⟨fun s hs h => (((A s hs h).log (p s h)).div_const γ).congr_deriv (by rw [e, tilt_eq γ0 (l s)]; field), lc.tame, tt tf⟩
    ⟨fun s hs h => by
      --> ih : ∀ {f f' φ φ' : ℝ → ℝ → ℝ}, (Lin fun x => f x.1 x.2) → Dots S f f' → Dots S φ φ' → Flows S s✝ (fun x => L) f f' φ φ'
      --> hs : s ∈ S;  h : ℝ
      --> ⊢ HasDerivWithinAt (fun x => tilt γ (v x) (f x) (φ x) h) (((fun g => tilt γ (v s) (f s) g h) (φ' s) + γ * (fun g => tilt γ (v s) (f s) g h) fun h => φ s h * f' s h) + -γ * ((fun g => tilt γ (v s) (f s) g h) (φ s) * (fun g => tilt γ (v s) (f s) g h) (f' s))) S s
      rw [← tilt_add (l s) (tame_slice t' s) (by tame)]
      --> ⊢ HasDerivWithinAt … (tilt γ (v s) (f s) (fun h => φ' s h + γ * (φ s h * f' s h)) h + …) S s
      simp only [tilt_eq γ0 (l _)]
      exact ((B s hs h).div (A s hs h) (p s h)).congr_deriv (by rw [e]; field [p s h]), tt t,
    ((tt t').add (.mul (.const γ) (tt (g := fun s h => φ s h * f' s h) (t.mul tf)))).add (.mul (.const _) ((tt t).mul (tt tf)))⟩
  --> this : Flows S s (fun x => L) (fun s => coleHopf γ (v s) (f s)) (fun s => tilt γ (v s) (f s) (f' s)) (fun s => tilt γ (v s) (f s) (φ s)) fun s h => ((fun g => tilt γ (v s) (f s) g h) (φ' s) + γ * (fun g => tilt γ (v s) (f s) g h) fun h => φ s h * f' s h) + -γ * ((fun g => tilt γ (v s) (f s) g h) (φ s) * (fun g => tilt γ (v s) (f s) g h) (f' s))
  simp only [Flows, hess, pairs, top_cons, ex_cons, lev.eq_2]
  refine ⟨this.1, this.2.congr_deriv ?_⟩
  have t {g} := Tame.tilt (g := g) γ (v s) (l s)
  --> t : ∀ {g : ℝ → ℝ}, Tame g → Tame fun h => tilt γ (v s) (f s) g h  ⊢ (long)
  rw [hL.ex_add ((l s).coleHopf ..) (.add (t ?_) (.mul (.const γ) (t ?_))) (.mul (t ?_) (t ?_)),
    hL.ex_add ((l s).coleHopf ..) (t ?_) (t ?_), hess]
  · ring
  --> ⊢ Tame (φ' s)
  all_goals tame

theorem Dots.exp (D : Dots S f f') (lf : Lin fun x : ℝ × ℝ => f x.1 x.2) (γ : ℝ) :
    Dots S (fun s h => exp (γ * f s h)) fun s h => exp (γ * f s h) * (γ * f' s h) :=
  have := D.tm'
  { deriv s hs h := ((D.1 s hs h).const_mul γ).exp }

theorem Dots.mul (D : Dots S f f') (D' : Dots S φ φ') : Dots S (fun s h => f s h * φ s h) fun s h => f' s h * φ s h + f s h * φ' s h :=
  ⟨fun s hs h => (D.1 s hs h).mul (D'.1 s hs h), D.2.mul D'.2, (D.3.mul D'.2).add (D.2.mul D'.3)⟩

theorem Descending.flows (hL : Descending L) (hS : Convex ℝ S) (hs : s ∈ S) {f f' φ φ'} (lf : Lin fun x : ℝ × ℝ => f x.1 x.2)
    (D : Dots S f f') (D' : Dots S φ φ') : Flows S s (fun _ => L) f f' φ φ' := by
  induction hL generalizing f f' φ φ' with
  --> ⊢ Flows S s (fun x => []) f f' φ φ'
  | nil => exact ⟨D.1 s hs 0, (D'.1 s hs 0).congr_deriv (by simp [hess, pairs, lev, ex, Steps.mean])⟩
  | cons γ0 _ _ hL ih =>
    --> γ0 : 0 < γ✝;  v0✝ : 0 ≤ v✝;  l✝ : lev L✝ ≤ γ✝;  hL : Descending L✝
    --> ih : ∀ {f f' φ φ' : ℝ → ℝ → ℝ}, (Lin fun x => f x.1 x.2) → Dots S f f' → Dots S φ φ' → Flows S s (fun x => L✝) f f' φ φ'
    --> ⊢ Flows S s (fun x => (γ✝, v✝) :: L✝) f f' φ φ'
    exact flows_cons ih hL γ0.ne' (.const _) lf D.3 D'.2 D'.3 ((D.exp lf _).heats_const hS _)
      ((((D.exp lf _).mul D').heats_const hS _).congr fun _ _ => by ring)

theorem Curve.dots (C : Curve S φ φ₁ φ₂ φ') : Dots S φ φ' := ⟨C.d', C.lin.tame, C.bc'.tame⟩

theorem Descending.flows_cons (hL : Descending L) (hS : Convex ℝ S) (hs : s ∈ S) (γ0 : γ ≠ 0) (b : BC v) (v0 : ∀ s ∈ S, 0 ≤ v s)
    (dv : ∀ s ∈ S, HasDerivWithinAt v d S s) (C : Curve S f m z f') (C' : Curve S φ φ₁ φ₂ φ') :
    Flows S s (fun s => (γ, v s) :: L) f (fun s h => f' s h + d * (z s h + γ * m s h ^ 2) / 2)
      φ fun s h => φ' s h + d * (φ₂ s h / 2 + γ * m s h * φ₁ s h) := by
  obtain ⟨-, df, dm, -, _, lf, bm, bz, bf⟩ := id C
  --> df : ∀ (s h : ℝ), HasDerivAt (f s) (m s h) h;  dm : ∀ (s h : ℝ), HasDerivAt (m s) (z s h) h
  --> cont✝ : Continuous fun x => f x.1 x.2;  lf : Lin fun x => f x.1 x.2;  bm : BC fun x => m x.1 x.2
  --> bz : BC fun x => z x.1 x.2;  bf : BC fun x => f' x.1 x.2
  obtain ⟨-, d₁, d₂, -, _, l, b₁, b₂, b'⟩ := id C'
  --> d₁ : ∀ (s h : ℝ), HasDerivAt (φ s) (φ₁ s h) h;  d₂ : ∀ (s h : ℝ), HasDerivAt (φ₁ s) (φ₂ s h) h
  --> cont✝ : Continuous fun x => φ x.1 x.2;  l : Lin fun x => φ x.1 x.2;  b₁ : BC fun x => φ₁ x.1 x.2
  --> b₂ : BC fun x => φ₂ x.1 x.2;  b' : BC fun x => φ' x.1 x.2
  obtain ⟨_, _, _, _, _, _, t, _, _, _, _⟩ := And.intro bm.tame <| And.intro bz.tame <| And.intro bf.tame <| And.intro b₁.tame <|
    And.intro b₂.tame <| And.intro b'.tame <| And.intro l.tame <| And.intro bm.1 <| And.intro bz.1 <| And.intro b₁.1 b₂.1
  --> left✝⁸ : Tame fun x => m x.1 x.2;  left✝⁷ : Tame fun x => z x.1 x.2
  --> left✝⁶ : Tame fun x => f' x.1 x.2;  left✝⁵ : Tame fun x => φ₁ x.1 x.2
  --> left✝⁴ : Tame fun x => φ₂ x.1 x.2;  left✝³ : Tame fun x => φ' x.1 x.2;  t : Tame fun x => φ x.1 x.2
  --> left✝² : Continuous fun x => m x.1 x.2;  left✝¹ : Continuous fun x => z x.1 x.2
  --> left✝ : Continuous fun x => φ₁ x.1 x.2;  right✝ : Continuous fun x => φ₂ x.1 x.2
  have e₁ s h := ((df s h).const_mul γ).exp
  --> e₁ : ∀ (s h : ℝ), HasDerivAt (fun x => rexp (γ * f s x)) (rexp (γ * f s h) * (γ * m s h)) h
  have e₂ s h := (e₁ s h).fun_mul ((dm s h).const_mul γ)
  --> e₂ : ∀ (s h : ℝ), HasDerivAt (fun i => rexp (γ * f s i) * (γ * m s i)) (rexp (γ * f s h) * (γ * m s h) * (γ * m s h) + rexp (γ * f s h) * (γ * z s h)) h
  have D := C.dots.exp lf γ
  --> D : Dots S (fun s h => rexp (γ * f s h)) fun s h => rexp (γ * f s h) * (γ * f' s h)
  refine Path.flows_cons (hL.flows hS hs) hL γ0 b.bdd lf ?_ t ?_ ((D.heats hS b.1 v0 dv e₁ e₂ ?_ ?_ ?_).congr fun _ _ => by ring)
    (((D.mul C'.dots).heats hS b.1 v0 dv (fun s h => (e₁ s h).fun_mul (d₁ s h))
    (fun s h => ((e₂ s h).fun_mul (d₁ s h)).fun_add ((e₁ s h).fun_mul (d₂ s h))) ?_ ?_ ?_).congr fun _ _ => by ring) <;> fun_prop

end

end QSK.Path
end

section -- Path.Flow
/-! The `Law` of the Parisi flow. -/

namespace QSK.Path

noncomputable section

open MeasureTheory ProbabilityTheory Real Set Filter Topology Many Quantum Parisi

variable {γ Γ t v : ℝ} {f m φ ψ ω ω' : ℝ → ℝ} {L : Steps} {E : (ℝ → ℝ) → ℝ}

def Peak (φ : ℝ → ℝ) : Prop := ∀ x y, |x| ≤ |y| → φ y ≤ φ x

theorem Peak.even (p : Peak φ) (x : ℝ) : φ (-x) = φ x := (p _ _ (abs_neg x).ge).antisymm (p _ _ (abs_neg x).le)

theorem Peak.scale (p : Peak φ) (c : ℝ) : Peak fun x => φ (c * x) := fun _ _ l => p _ _ (by grw [abs_mul, abs_mul, l])

/-- Chebyshev's inequality. -/
theorem Peak.integral_le (p : Peak φ) {μ : Measure ℝ} (i : ∀ g, Tame g → Integrable g μ) (t : Tame φ) (tf : Tame f) (tm : Tame m)
    (l : ∀ x y, |x| ≤ |y| → f y * m x ≤ f x * m y) : (∫ x, m x * φ x ∂μ) * ∫ x, f x ∂μ ≤ (∫ x, f x * φ x ∂μ) * ∫ x, m x ∂μ := by
  have l x y h := mul_nonneg (sub_nonneg.2 (l x y h)) (sub_nonneg.2 (p x y h))
  --> l : ∀ (x y : ℝ), |x| ≤ |y| → 0 ≤ (f x * m y - f y * m x) * (φ x - φ y)
  have : 0 ≤ ∫ x, ∫ y, f x * φ x * m y + m x * (f y * φ y) - m x * φ x * f y - f x * (m y * φ y) ∂μ ∂μ :=
    integral_nonneg fun x => integral_nonneg fun y => show 0 ≤ _ by rcases le_total |x| |y| with h | h <;> linarith [l _ _ h]
  simp (disch := exact i _ (by fun_prop)) only [integral_add, integral_sub, integral_const_mul, integral_mul_const] at this
  --> this : 0 ≤ (∫ (a : ℝ), f a * φ a ∂μ) * ∫ (a : ℝ), m a ∂μ + (∫ (a : ℝ), m a ∂μ) * ∫ (a : ℝ), f a * φ a ∂μ - (∫ (a : ℝ), m a * φ a ∂μ) * ∫ (a : ℝ), f a ∂μ - (∫ (a : ℝ), f a ∂μ) * ∫ (a : ℝ), m a * φ a ∂μ
  linarith

theorem cosh_mul_le {a b x y : ℝ} (l : |a| ≤ |b|) (h : |x| ≤ |y|) : cosh (a * y) * cosh (b * x) ≤ cosh (a * x) * cosh (b * y) := by
  have e (a x b y : ℝ) : cosh (a * x) * cosh (b * y) = (cosh (|a| * |x| + |b| * |y|) + cosh (|a| * |x| - |b| * |y|)) / 2 := by
    simp [cosh_add, cosh_sub, ← abs_mul]
  have := mul_nonneg (sub_nonneg.2 (pow_le_pow_left₀ (abs_nonneg _) l 2)) (sub_nonneg.2 (pow_le_pow_left₀ (abs_nonneg _) h 2))
  --> this : 0 ≤ (|b| ^ 2 - |a| ^ 2) * (|y| ^ 2 - |x| ^ 2)
  rw [e, e]
  --> ⊢ (cosh (|a| * |y| + |b| * |x|) + cosh (|a| * |y| - |b| * |x|)) / 2 ≤ (cosh (|a| * |x| + |b| * |y|) + cosh (|a| * |x| - |b| * |y|)) / 2
  gcongr (?_ + ?_) / 2 <;> exact cosh_le_cosh.2 (sq_le_sq.1 (by linarith))

theorem integral_cosh (t : Tame φ) (e : ∀ x, φ (-x) = φ x) (c d : ℝ) :
    ∫ z, φ (c * d + c * z) ∂gauss = (∫ z, cosh (d * z) * φ (c * z) ∂gauss) / exp (d ^ 2 / 2) := by
  have := integral_gauss_neg fun z => exp (d * z) * φ (c * z)
  --> this : ∫ (z : ℝ), rexp (d * -z) * φ (c * -z) ∂gauss = ∫ (z : ℝ), rexp (d * z) * φ (c * z) ∂gauss
  simp only [mul_neg, e] at this
  --> this : ∫ (z : ℝ), rexp (-(d * z)) * φ (c * z) ∂gauss = ∫ (z : ℝ), rexp (d * z) * φ (c * z) ∂gauss
  simp only [← mul_add, add_comm d, integral_gauss_shift fun z => φ (c * z), exp_sub, cosh_eq, div_mul_eq_mul_div, add_mul]
  --> ⊢ ∫ (z : ℝ), rexp (d * z) * φ (c * z) / rexp (d ^ 2 / 2) ∂gauss = (∫ (z : ℝ), (rexp (d * z) * φ (c * z) + rexp (-(d * z)) * φ (c * z)) / 2 ∂gauss) / rexp (d ^ 2 / 2)
  isplit
  --> ⊢ (∫ (a : ℝ), rexp (d * a) * φ (c * a) ∂gauss) / rexp (d ^ 2 / 2) = (∫ (a : ℝ), rexp (d * a) * φ (c * a) ∂gauss + ∫ (a : ℝ), rexp (-(d * a)) * φ (c * a) ∂gauss) / 2 / rexp (d ^ 2 / 2)
  rw [this, add_self_div_two]

/-- Total positivity. -/
theorem Peak.tilt (p : Peak φ) (t : Tame φ) (T : Terminal f m) (γ0 : γ ≠ 0) : Peak (tilt γ v f φ) := fun x y l => by
  --> ⊢ QSK.tilt γ v f φ y ≤ QSK.tilt γ v f φ x
  have lf := T.lin
  --> lf : Lin f
  simp only [tilt_eq γ0 lf, heat]
  --> ⊢ (∫ (z : ℝ), rexp (γ * f (y + √v * z)) * φ (y + √v * z) ∂gauss) / ∫ (z : ℝ), rexp (γ * f (y + √v * z)) ∂gauss ≤ (∫ (z : ℝ), rexp (γ * f (x + √v * z)) * φ (x + √v * z) ∂gauss) / ∫ (z : ℝ), rexp (γ * f (x + √v * z)) ∂gauss
  generalize √v = c
  --> c : ℝ
  --> ⊢ (∫ (z : ℝ), rexp (γ * f (y + c * z)) * φ (y + c * z) ∂gauss) / ∫ (z : ℝ), rexp (γ * f (y + c * z)) ∂gauss ≤ (∫ (z : ℝ), rexp (γ * f (x + c * z)) * φ (x + c * z) ∂gauss) / ∫ (z : ℝ), rexp (γ * f (x + c * z)) ∂gauss
  rcases eq_or_ne c 0 with rfl | c0
  --> ⊢ (∫ (z : ℝ), rexp (γ * f (y + 0 * z)) * φ (y + 0 * z) ∂gauss) / ∫ (z : ℝ), rexp (γ * f (y + 0 * z)) ∂gauss ≤ (∫ (z : ℝ), rexp (γ * f (x + 0 * z)) * φ (x + 0 * z) ∂gauss) / ∫ (z : ℝ), rexp (γ * f (x + 0 * z)) ∂gauss
  · simpa using p x y l
  --> c0 : c ≠ 0
  obtain ⟨x, rfl⟩ := mul_left_surjective₀ c0 x
  --> l : |(fun g => c * g) x| ≤ |y|
  --> ⊢ … ≤ (∫ (z : ℝ), rexp (γ * f ((fun g => c * g) x + c * z)) * φ ((fun g => c * g) x + c * z) ∂gauss) / ∫ (z : ℝ), rexp (γ * f ((fun g => c * g) x + c * z)) ∂gauss
  obtain ⟨y, rfl⟩ := mul_left_surjective₀ c0 y
  --> l : |(fun g => c * g) x| ≤ |(fun g => c * g) y|
  --> ⊢ (∫ (z : ℝ), rexp (γ * f ((fun g => c * g) y + c * z)) * φ ((fun g => c * g) y + c * z) ∂gauss) / ∫ (z : ℝ), rexp (γ * f ((fun g => c * g) y + c * z)) ∂gauss ≤ …
  rw [div_le_div_iff₀ (LogLin.integral_pos (by tame)) (LogLin.integral_pos (by tame))]
  --> ⊢ … * ∫ (y : ℝ), rexp (γ * f ((fun g => c * g) x + c * y)) ∂gauss ≤ … * ∫ (y_1 : ℝ), rexp (γ * f ((fun g => c * g) y + c * y_1)) ∂gauss
  simp only [integral_cosh (φ := fun x => exp (γ * f x) * φ x) (by tame) (by simp [T.even, p.even]),
    integral_cosh (φ := fun x => exp (γ * f x)) (by tame) (by simp [T.even]), div_mul_div_comm, ← mul_assoc, mul_comm (exp (x ^ 2 / 2))]
  --> ⊢ ((∫ (z : ℝ), cosh (y * z) * rexp (γ * f (c * z)) * φ (c * z) ∂gauss) * ∫ (z : ℝ), cosh (x * z) * rexp (γ * f (c * z)) ∂gauss) / (rexp (y ^ 2 / 2) * rexp (x ^ 2 / 2)) ≤ ((∫ (z : ℝ), cosh (x * z) * rexp (γ * f (c * z)) * φ (c * z) ∂gauss) * ∫ (z : ℝ), cosh (y * z) * rexp (γ * f (c * z)) ∂gauss) / (rexp (y ^ 2 / 2) * rexp (x ^ 2 / 2))
  have tc (x : ℝ) : Tame fun z => cosh (x * z) * exp (γ * f (c * z)) := by simp only [cosh_eq]; /-> ⊢ Tame fun z => (rexp (x * z) + rexp (-(x * z))) / 2 * rexp (γ * f (c * z)) -/ tame
  refine div_le_div_of_nonneg_right ((p.scale c).integral_le (fun _ => Tame.integrable) (by tame) (tc x) (tc y) fun z w h => ?_) (by positivity)
  --> z w : ℝ;  h : |z| ≤ |w|
  --> ⊢ cosh (x * w) * rexp (γ * f (c * w)) * (cosh (y * z) * rexp (γ * f (c * z))) ≤ cosh (x * z) * rexp (γ * f (c * z)) * (cosh (y * w) * rexp (γ * f (c * w)))
  linear_combination exp (γ * f (c * z)) * exp (γ * f (c * w)) * cosh_mul_le (a := x) (b := y) (by simpa [c0] using l) h

theorem Terminal.step (T : Terminal f m) (γ0 : 0 < γ) (v0 : 0 ≤ v) : Terminal (coleHopf γ v f) (tilt γ v f m) :=
  have V := valid_single (s := (γ, v)) γ0 v0
  ⟨T.radial.flow V T.lin, hasDerivAt_flow_field V T.lin T.bdd.tame T.deriv,
    fun h => (abs_mean_le V T.lin T.bdd.tame (.const 1) T.le h).trans_eq (congrFun (mean_const V T.lin 1) h)⟩

theorem bdd_tilt (lf : Lin f) (γ0 : 0 < γ) (v0 : 0 ≤ v) (b : Bdd φ) : Bdd (tilt γ v f φ) :=
  have V := valid_single (s := (γ, v)) γ0 v0
  ⟨(b.tame.tilt γ v lf).1, b.2.imp fun C l h => (abs_mean_le V lf b.tame (.const C) l h).trans_eq (congrFun (mean_const V lf C) h)⟩

theorem pairs_comm : pairs L f φ ψ = pairs L f ψ φ := by
  induction L generalizing f φ ψ with
  --> ⊢ pairs [] f φ ψ = pairs [] f ψ φ
  | nil => rfl
  --> s : ℝ × ℝ;  L : List (ℝ × ℝ);  ih : ∀ {f φ ψ : ℝ → ℝ}, pairs L f φ ψ = pairs L f ψ φ
  --> ⊢ pairs (s :: L) f φ ψ = pairs (s :: L) f ψ φ
  | cons s L ih => rw [pairs, ih, pairs]; /-> ⊢ (pairs L (coleHopf s.1 s.2 f) (tilt s.1 s.2 f ψ) (tilt s.1 s.2 f φ) + (s.1 - lev L) * ex L (coleHopf s.1 s.2 f) fun h => tilt s.1 s.2 f φ h * tilt s.1 s.2 f ψ h) = pairs L (coleHopf s.1 s.2 f) (tilt s.1 s.2 f ψ) (tilt s.1 s.2 f φ) + (s.1 - lev L) * ex L (coleHopf s.1 s.2 f) fun h => tilt s.1 s.2 f ψ h * tilt s.1 s.2 f φ h -/ simp only [mul_comm]

/-- Move the first replica one step on, and swap the two. -/
theorem exists_push (lf : Lin f) (γ0 : γ ≠ 0) (v : ℝ) (ν : Measure (ℝ × ℝ)) [IsFiniteMeasure ν] : ∃ ν' : Measure (ℝ × ℝ),
    IsFiniteMeasure ν' ∧ ∀ φ ψ, Bdd φ → Bdd ψ → ∫ x, φ x.1 * ψ x.2 ∂ν' = ∫ x, tilt γ v f ψ x.1 * φ x.2 ∂ν := by
  let w (x : (ℝ × ℝ) × ℝ) := exp (γ * (f (x.1.1 + √v * x.2) - coleHopf γ v f x.1.1))
  have t : Tame w := by unfold w; /-> ⊢ Tame fun x => rexp (γ * (f (x.1.1 + √v * x.2) - coleHopf γ v f x.1.1)) -/ tame
  have e := congrFun (tilt_const (v := v) γ0 lf 1)
  --> e : ∀ (a : ℝ), tilt γ v f (fun x => 1) a = 1
  simp only [tilt, one_mul] at e
  --> e : ∀ (a : ℝ), ∫ (z : ℝ), rexp (γ * (f (a + √v * z) - coleHopf γ v f a)) ∂gauss = 1
  have i : Integrable w (ν.prod gauss) := (integrable_prod_iff t.1.aestronglyMeasurable).2
    ⟨.of_forall (by tame), by simp [w, e]⟩
  have := isFiniteMeasure_withDensity_ofReal i.2
  --> this : IsFiniteMeasure ((ν.prod gauss).withDensity fun x => ENNReal.ofReal (w x))
  refine ⟨((ν.prod gauss).withDensity fun x => .ofReal (w x)).map fun x => (x.1.2, x.1.1 + √v * x.2), inferInstance, fun φ ψ b b' => ?_⟩
  --> φ ψ : ℝ → ℝ;  b : Bdd φ;  b' : Bdd ψ
  --> ⊢ ∫ (x : ℝ × ℝ), φ x.1 * ψ x.2 ∂Measure.map (fun x => (x.1.2, x.1.1 + √v * x.2)) ((ν.prod gauss).withDensity fun x => ENNReal.ofReal (w x)) = …
  have b₂ : Bdd fun x : (ℝ × ℝ) × ℝ => φ x.1.2 * ψ (x.1.1 + √v * x.2) := by fun_prop
  rw [integral_map (by fun_prop) (Bdd.meas (by fun_prop)).aestronglyMeasurable,
    integral_withDensity_eq_integral_toReal_smul t.1.ennreal_ofReal (by simp)]
  --> ⊢ ∫ (x : (ℝ × ℝ) × ℝ), (ENNReal.ofReal (w x)).toReal • (φ (x.1.2, x.1.1 + √v * x.2).1 * ψ (x.1.2, x.1.1 + √v * x.2).2) ∂ν.prod gauss = …
  simp only [show ∀ x, (ENNReal.ofReal (w x)).toReal = w x from fun _ => ENNReal.toReal_ofReal (exp_nonneg _), smul_eq_mul]
  --> ⊢ ∫ (x : (ℝ × ℝ) × ℝ), w x * (φ x.1.2 * ψ (x.1.1 + √v * x.2)) ∂ν.prod gauss = …
  rw [integral_prod _ (i.mul_bdd b₂.1.aestronglyMeasurable (.of_forall b₂.2.choose_spec))]
  --> ⊢ ∫ (x : ℝ × ℝ), ∫ (y : ℝ), w (x, y) * (φ (x, y).1.2 * ψ ((x, y).1.1 + √v * (x, y).2)) ∂gauss ∂ν = …
  simp only [tilt, ← integral_mul_const]
  --> ⊢ ∫ (x : ℝ × ℝ), ∫ (y : ℝ), w (x, y) * (φ x.2 * ψ (x.1 + √v * y)) ∂gauss ∂ν = ∫ (x : ℝ × ℝ), ∫ (a : ℝ), ψ (x.1 + √v * a) * rexp (γ * (f (x.1 + √v * a) - coleHopf γ v f x.1)) * φ x.2 ∂gauss ∂ν
  exact icongr fun _ => icongr fun _ => by ring

namespace Descending
variable (hL : Descending L)
include hL

theorem lev_nonneg : 0 ≤ lev L := by
  cases hL
  --> ⊢ 0 ≤ lev []
  exacts [le_rfl, le_of_lt ‹_›]

theorem chebyshev (lf : Lin f) (p : Peak φ) (p' : Peak ψ) (t : Tame φ) (t' : Tame ψ) : ex L f φ * ex L f ψ ≤ ex L f fun h => φ h * ψ h := by
  obtain ⟨μ, _, i, e⟩ := exists_law hL.valid lf 0
  --> μ : Measure ℝ;  left✝ : IsProbabilityMeasure μ;  i : ∀ (g : ℝ → ℝ), Tame g → Integrable g μ
  --> e : ∀ (g : ℝ → ℝ), Tame g → Steps.mean (List.reverse L) f g 0 = ∫ (x : ℝ), g x ∂μ
  simpa [ex, e, t, t', t.mul t', mul_comm (∫ x, φ x ∂μ)] using p'.integral_le i t' t (.const 1) fun x y h => by simpa using p x y h

theorem le_pairs (T : Terminal f m) (p : Peak φ) (p' : Peak ψ) (t : Tame φ) (t' : Tame ψ) :
    lev L * (ex L f φ * ex L f ψ) ≤ pairs L f φ ψ := by
  induction hL generalizing f m φ ψ with
  --> ⊢ lev [] * (ex [] f φ * ex [] f ψ) ≤ pairs [] f φ ψ
  | nil => exact (zero_mul _).le
  | @cons γ v L γ0 v0 l hL ih =>
    --> γ v : ℝ;  γ0 : 0 < γ;  v0 : 0 ≤ v;  l : lev L ≤ γ
    --> ih : ∀ {f m φ ψ : ℝ → ℝ}, Terminal f m → Peak φ → Peak ψ → Tame φ → Tame ψ → lev L * (ex L f φ * ex L f ψ) ≤ pairs L f φ ψ
    --> ⊢ lev ((γ, v) :: L) * (ex ((γ, v) :: L) f φ * ex ((γ, v) :: L) f ψ) ≤ pairs ((γ, v) :: L) f φ ψ
    have p := p.tilt (v := v) t T γ0.ne'
    --> p : Peak (tilt γ v f φ)
    have p' := p'.tilt (v := v) t' T γ0.ne'
    --> p' : Peak (tilt γ v f ψ)
    have lf := T.lin
    --> lf : Lin f
    rw [pairs, ex_cons, ex_cons, lev]
    --> ⊢ (γ, v).1 * (ex L (coleHopf γ v f) (tilt γ v f φ) * ex L (coleHopf γ v f) (tilt γ v f ψ)) ≤ pairs L (coleHopf γ v f) (tilt γ v f φ) (tilt γ v f ψ) + (γ - lev L) * ex L (coleHopf γ v f) fun h => tilt γ v f φ h * tilt γ v f ψ h
    linear_combination ih (T.step γ0 v0) p p' (by tame) (by tame) +
      mul_le_mul_of_nonneg_left (hL.chebyshev (lf.coleHopf γ v) p p' (by tame) (by tame)) (sub_nonneg.2 l)

theorem pairs_one (lf : Lin f) : pairs L f φ (fun _ => 1) = lev L * ex L f φ := by
  induction hL generalizing f φ with
  --> ⊢ (pairs [] f φ fun x => 1) = lev [] * ex [] f φ
  | nil => exact (zero_mul _).symm
  | @cons γ v L γ0 _ _ _ ih =>
    --> γ v : ℝ;  γ0 : 0 < γ;  v0✝ : 0 ≤ v;  l✝ : lev L ≤ γ
    --> ih : ∀ {f φ : ℝ → ℝ}, Lin f → (pairs L f φ fun x => 1) = lev L * ex L f φ
    --> ⊢ (pairs ((γ, v) :: L) f φ fun x => 1) = lev ((γ, v) :: L) * ex ((γ, v) :: L) f φ
    simp only [pairs, tilt_const γ0.ne' lf, ih (lf.coleHopf γ v), mul_one, ex_cons, lev.eq_2]
    --> ⊢ (lev L * ex L (fun h => coleHopf γ v f h) (tilt γ v f φ) + (γ - lev L) * ex L (coleHopf γ v f) fun h => tilt γ v f φ h) = γ * ex L (coleHopf γ v f) (tilt γ v f φ)
    ring

theorem exists_pairs (lf : Lin f) : ∃ ν : Measure (ℝ × ℝ), IsFiniteMeasure ν ∧
    ∀ φ ψ, Bdd φ → Bdd ψ → ∫ x, φ x.1 * ψ x.2 ∂ν = pairs L f φ ψ / 2 := by
  induction hL generalizing f with
  --> ⊢ ∃ ν, IsFiniteMeasure ν ∧ ∀ (φ ψ : ℝ → ℝ), Bdd φ → Bdd ψ → ∫ (x : ℝ × ℝ), φ x.1 * ψ x.2 ∂ν = pairs [] f φ ψ / 2
  | nil => exact ⟨0, inferInstance, by simp [pairs]⟩
  | @cons γ v L γ0 v0 l hL ih =>
    --> γ v : ℝ;  γ0 : 0 < γ;  v0 : 0 ≤ v;  l : lev L ≤ γ
    --> ih : ∀ {f : ℝ → ℝ}, Lin f → ∃ ν, IsFiniteMeasure ν ∧ ∀ (φ ψ : ℝ → ℝ), Bdd φ → Bdd ψ → ∫ (x : ℝ × ℝ), φ x.1 * ψ x.2 ∂ν = pairs L f φ ψ / 2
    --> ⊢ ∃ ν, IsFiniteMeasure ν ∧ ∀ (φ ψ : ℝ → ℝ), Bdd φ → Bdd ψ → ∫ (x : ℝ × ℝ), φ x.1 * ψ x.2 ∂ν = pairs ((γ, v) :: L) f φ ψ / 2
    obtain ⟨ν, _, e⟩ := ih (lf.coleHopf γ v)
    --> ν : Measure (ℝ × ℝ);  left✝ : IsFiniteMeasure ν
    --> e : ∀ (φ ψ : ℝ → ℝ), Bdd φ → Bdd ψ → ∫ (x : ℝ × ℝ), φ x.1 * ψ x.2 ∂ν = pairs L (fun h => coleHopf γ v f h) φ ψ / 2
    obtain ⟨μ, _, -, e₀⟩ := exists_law hL.valid (lf.coleHopf γ v) 0
    --> μ : Measure ℝ;  left✝ : IsProbabilityMeasure μ
    --> e₀ : ∀ (g : ℝ → ℝ), Tame g → Steps.mean (List.reverse L) (fun h => coleHopf γ v f h) g 0 = ∫ (x : ℝ), g x ∂μ
    obtain ⟨ν₁, _, e₁⟩ := exists_push lf γ0.ne' v (ν + toNNReal ((γ - lev L) / 2) • μ.map fun x => (x, x))
    --> ν₁ : Measure (ℝ × ℝ);  left✝ : IsFiniteMeasure ν₁
    --> e₁ : ∀ (φ ψ : ℝ → ℝ), Bdd φ → Bdd ψ → ∫ (x : ℝ × ℝ), φ x.1 * ψ x.2 ∂ν₁ = ∫ (x : ℝ × ℝ), tilt γ v f ψ x.1 * φ x.2 ∂(ν + ((γ - lev L) / 2).toNNReal • Measure.map (fun x => (x, x)) μ)
    refine (exists_push lf γ0.ne' v ν₁).imp fun _ e₂ => ⟨e₂.1, fun φ ψ b b' => ?_⟩
    --> e₂ : IsFiniteMeasure x✝ ∧ ∀ (φ ψ : ℝ → ℝ), Bdd φ → Bdd ψ → ∫ (x : ℝ × ℝ), φ x.1 * ψ x.2 ∂x✝ = ∫ (x : ℝ × ℝ), tilt γ v f ψ x.1 * φ x.2 ∂ν₁
    --> φ ψ : ℝ → ℝ;  b : Bdd φ;  b' : Bdd ψ
    --> ⊢ ∫ (x : ℝ × ℝ), φ x.1 * ψ x.2 ∂x✝ = pairs ((γ, v) :: L) f φ ψ / 2
    have c := bdd_tilt lf γ0 v0 b
    --> c : Bdd (tilt γ v f φ)
    have c' := bdd_tilt lf γ0 v0 b'
    --> c' : Bdd (tilt γ v f ψ)
    have B := (c.comp measurable_fst).mul (c'.comp measurable_snd)
    --> B : Bdd fun x => tilt γ v f φ x.1 * tilt γ v f ψ x.2
    have i ν [IsFiniteMeasure ν] := Integrable.of_bound (μ := ν) B.1.aestronglyMeasurable _ (.of_forall B.2.choose_spec)
    --> i : ∀ (ν : Measure (ℝ × ℝ)) [IsFiniteMeasure ν], Integrable (fun x => tilt γ v f φ x.1 * tilt γ v f ψ x.2) ν
    rw [e₂.2 _ _ b b', e₁ _ _ c' b, integral_add_measure (i _) (i _), e _ _ c c', integral_smul_nnreal_measure,
      integral_map (by fun_prop) B.1.aestronglyMeasurable, pairs, ex, e₀ _ (c.mul c').tame, NNReal.smul_def, coe_toNNReal _ (by linarith)]
    --> ⊢ pairs L (fun h => coleHopf γ v f h) (tilt γ v f φ) (tilt γ v f ψ) / 2 + ((γ - lev L) / 2) • ∫ (x : ℝ), tilt γ v f φ (x, x).1 * tilt γ v f ψ (x, x).2 ∂μ = (pairs L (coleHopf γ v f) (tilt γ v f φ) (tilt γ v f ψ) + (γ - lev L) * ∫ (x : ℝ), tilt γ v f φ x * tilt γ v f ψ x ∂μ) / 2
    ring

end Descending

/-- `E` has density `ω e^{γf}` against the Gaussian of variance `t`. -/
structure Dens (t γ : ℝ) (f : ℝ → ℝ) (E : (ℝ → ℝ) → ℝ) (ω ω' : ℝ → ℝ) : Prop where
  pos : LogLin ω
  peak : Peak ω
  deriv : ∀ h, HasDerivAt ω (ω' h) h
  le : ∀ h, |ω' h| ≤ γ * ω h
  zero : ω 0 * exp (γ * f 0) ≤ 1
  eq : ∀ φ, Tame φ → E φ = ∫ z, ω (√t * z) * (exp (γ * f (√t * z)) * φ (√t * z)) ∂gauss

theorem Dens.tame' (D : Dens t γ f E ω ω') : Tame ω' := ((Tame.const γ).mul D.pos.tame).mono (measurable_of_hasDerivAt D.deriv) D.le

def raise (d : ℝ) (f ω : ℝ → ℝ) (h : ℝ) : ℝ := ω h * exp (-(d * f h))

def bridge (t v : ℝ) (ω : ℝ → ℝ) (h : ℝ) : ℝ := heat (t * v / (t + v)) ω (t / (t + v) * h)

/-- The weight `ω` at level `Γ`. -/
def wt : Steps → ℝ → (ℝ → ℝ) → ℝ → ℝ
  | [], Γ, f => raise (Γ - 0) f fun _ => 1
  | (γ, v) :: L, Γ, f => raise (Γ - γ) f (bridge (Steps.time L) v (wt L γ (coleHopf γ v f)))

theorem Dens.up (D : Dens t γ f E ω ω') (T : Terminal f m) (l : γ ≤ Γ) : ∃ ω', Dens t Γ f E (raise (Γ - γ) f ω) ω' := by
  obtain ⟨d, d0, rfl⟩ := exists_nonneg_add_of_le l
  --> d : ℝ;  d0 : 0 ≤ d;  l : γ ≤ γ + d  ⊢ ∃ ω', Dens t (γ + d) f E (raise (γ + d - γ) f ω) ω'
  unfold raise
  --> ⊢ ∃ ω', Dens t (γ + d) f E (fun h => ω h * rexp (-((γ + d - γ) * f h))) ω'
  rw [add_sub_cancel_left]
  --> ⊢ ∃ ω', Dens t (γ + d) f E (fun h => ω h * rexp (-(d * f h))) ω'
  have p := D.pos
  --> p : LogLin ω
  have lf := T.lin
  --> lf : Lin f
  have e h : ω h * exp (-(d * f h)) * exp ((γ + d) * f h) = ω h * exp (γ * f h) := by rw [mul_assoc, ← exp_add]; /-> ⊢ ω h * rexp (-(d * f h) + (γ + d) * f h) = ω h * rexp (γ * f h) -/ ring_nf
  refine ⟨fun h => (ω' h - ω h * d * m h) * exp (-(d * f h)), by tame, fun x y l => ?_,
    fun h => ((D.deriv h).mul ((T.deriv h).const_mul d).fun_neg.exp).congr_deriv (by ring), fun h => ?_, (e 0).trans_le D.zero,
    fun φ t => by simp only [D.eq φ t, ← mul_assoc, e]⟩
  --> x y : ℝ;  l : |x| ≤ |y|  ⊢ ω y * rexp (-(d * f y)) ≤ ω x * rexp (-(d * f x))
  · have := p.1 x
    --> this : 0 < ω x
    grw [D.peak x y l, T.radial x y l]
  --> h : ℝ  ⊢ |(ω' h - ω h * d * m h) * rexp (-(d * f h))| ≤ (γ + d) * (ω h * rexp (-(d * f h)))
  · have := p.1 h
    --> this : 0 < ω h
    grw [abs_mul, abs_exp, abs_sub, D.le, abs_mul, T.le, abs_of_nonneg (by positivity)]
    --> ⊢ (γ * ω h + ω h * d * 1) * rexp (-(d * f h)) ≤ (γ + d) * (ω h * rexp (-(d * f h)))
    linarith

theorem Dens.step (D : Dens t γ (coleHopf γ v f) E ω ω') (T : Terminal f m) (γ0 : 0 < γ) (t0 : 0 ≤ t) (v0 : 0 ≤ v) :
    ∃ ω', Dens (t + v) γ f (fun φ => E (tilt γ v f φ)) (bridge t v ω) ω' := by
  unfold bridge
  --> ⊢ ∃ ω', Dens (t + v) γ f (fun φ => E (tilt γ v f φ)) (fun h => heat (t * v / (t + v)) ω (t / (t + v) * h)) ω'
  have p := D.pos
  --> p : LogLin ω
  have t' := D.tame'
  --> t' : Tame ω'
  have lf := T.lin
  --> lf : Lin f
  have e {φ} := integral_bridge (g := φ) t0 v0 p.tame
  --> e : ∀ {φ : ℝ → ℝ}, Tame φ → ∫ (z : ℝ), ω (√t * z) * ∫ (w : ℝ), φ (√t * z + √v * w) ∂gauss ∂gauss = ∫ (z : ℝ), (∫ (w : ℝ), ω (t / (t + v) * (√(t + v) * z) + √(t * v / (t + v)) * w) ∂gauss) * φ (√(t + v) * z) ∂gauss
  have a1 : |t / (t + v)| ≤ 1 := by rw [abs_of_nonneg (by positivity)]; /-> ⊢ t / (t + v) ≤ 1 -/ exact div_le_one_of_le₀ (by linarith) (by linarith)
  generalize t / (t + v) = α, t * v / (t + v) = θ at e a1
  --> α θ : ℝ
  --> e : ∀ {φ : ℝ → ℝ}, Tame φ → … = ∫ (z : ℝ), (∫ (w : ℝ), ω (α * (√(t + v) * z) + √θ * w) ∂gauss) * φ (√(t + v) * z) ∂gauss
  --> a1 : |α| ≤ 1  ⊢ ∃ ω', Dens (t + v) γ f (fun φ => E (tilt γ v f φ)) (fun h => heat θ ω (α * h)) ω'
  refine ⟨_, by unfold heat; tame, fun x y l => ?_,
    fun h => (hasDerivAt_heat D.deriv p.tame t' _).comp h (hasDerivAt_const_mul α), fun h => ?_, ?_, fun φ t => ?_⟩
  --> x y : ℝ;  l : |x| ≤ |y|  ⊢ heat θ ω (α * y) ≤ heat θ ω (α * x)
  · simpa only [integral_neg, neg_le_neg_iff, heat] using
      Radial.smooth (fun x y l => neg_le_neg (D.peak x y l)) p.tame.neg √θ (α * x) (α * y) (by grw [abs_mul, abs_mul, l])
  --> h : ℝ  ⊢ |heat θ ω' (α * h) * α| ≤ γ * heat θ ω (α * h)
  · grw [abs_mul, a1, mul_one, heat, heat, ← integral_const_mul, abs_integral_le_integral_abs]
    --> ⊢ ∫ (a : ℝ), |ω' (α * h + √θ * a)| ∂gauss ≤ ∫ (a : ℝ), γ * ω (α * h + √θ * a) ∂gauss
    exact integral_mono (by tame) (by tame) fun _ => D.le _
  --> ⊢ heat θ ω (α * 0) * rexp (γ * f 0) ≤ 1
  · have := p.1 0
    --> this : 0 < ω 0
    grw [heat_mono p.tame (.const _) fun x => D.peak 0 x (by simp), heat_const, ← D.zero,
      ← coleHopf_mono γ0 (.const _) lf fun x => T.radial 0 x (by simp)]
    --> ⊢ ω 0 * rexp (γ * f 0) ≤ ω 0 * rexp (γ * coleHopf γ v (fun x => f 0) 0)
    simp [coleHopf, γ0.ne']
  --> D : Dens t✝ γ (coleHopf γ v f) E ω ω';  t0 : 0 ≤ t✝
  --> e : ∀ {φ : ℝ → ℝ}, Tame φ → ∫ (z : ℝ), ω (√t✝ * z) * ∫ (w : ℝ), φ (√t✝ * z + √v * w) ∂gauss ∂gauss = ∫ (z : ℝ), (∫ (w : ℝ), ω (α * (√(t✝ + v) * z) + √θ * w) ∂gauss) * φ (√(t✝ + v) * z) ∂gauss
  --> φ : ℝ → ℝ;  t : Tame φ
  --> ⊢ E (tilt γ v f φ) = ∫ (z : ℝ), heat θ ω (α * (√(t✝ + v) * z)) * (rexp (γ * f (√(t✝ + v) * z)) * φ (√(t✝ + v) * z)) ∂gauss
  · simp only [D.eq _ (t.tilt γ v lf), exp_mul_tilt]
    --> ⊢ ∫ (z : ℝ), ω (√t✝ * z) * ∫ (z_1 : ℝ), rexp (γ * f (√t✝ * z + √v * z_1)) * φ (√t✝ * z + √v * z_1) ∂gauss ∂gauss = …
    exact e (φ := fun x => exp (γ * f x) * φ x) (by tame)

theorem time_reverse : Steps.time L.reverse = L.time := by simp [Steps.time]

theorem Descending.dens (hL : Descending L) (T : Terminal f m) (l : lev L ≤ Γ) : ∃ ω', Dens L.time Γ f (ex L f) (wt L Γ f) ω' := by
  induction hL generalizing f m Γ with
  | nil =>
    --> l : lev [] ≤ Γ  ⊢ ∃ ω', Dens (Steps.time []) Γ f (ex [] f) (wt [] Γ f) ω'
    refine Dens.up ⟨.const one_pos, fun _ _ _ => le_rfl, fun h => hasDerivAt_const h _, ?_, ?_, ?_⟩ T l <;>
      simp [time_nil, ex, Steps.mean]
  | cons γ0 v0 l' hL ih =>
    --> γ0 : 0 < γ✝;  v0 : 0 ≤ v✝;  l' : lev L✝ ≤ γ✝;  hL : Descending L✝
    --> ih : ∀ {Γ : ℝ} {f m : ℝ → ℝ}, Terminal f m → lev L✝ ≤ Γ → ∃ ω', Dens L✝.time Γ f (ex L✝ f) (wt L✝ Γ f) ω'
    --> l : lev ((γ✝, v✝) :: L✝) ≤ Γ
    --> ⊢ ∃ ω', Dens (Steps.time ((γ✝, v✝) :: L✝)) Γ f (ex ((γ✝, v✝) :: L✝) f) (wt ((γ✝, v✝) :: L✝) Γ f) ω'
    obtain ⟨_, D⟩ := ih (T.step γ0 v0) l'
    --> D : Dens L✝.time γ✝ (coleHopf γ✝ v✝ f) (ex L✝ (coleHopf γ✝ v✝ f)) (wt L✝ γ✝ (coleHopf γ✝ v✝ f)) w✝
    obtain ⟨_, D⟩ := D.step T γ0 (time_reverse ▸ time_nonneg hL.valid) v0
    --> D✝ : Dens L✝.time γ✝ (coleHopf γ✝ v✝ f) (ex L✝ (coleHopf γ✝ v✝ f)) (wt L✝ γ✝ (coleHopf γ✝ v✝ f)) w✝¹
    --> D : Dens (L✝.time + v✝) γ✝ f (fun φ => ex L✝ (coleHopf γ✝ v✝ f) (tilt γ✝ v✝ f φ)) (bridge L✝.time v✝ (wt L✝ γ✝ (coleHopf γ✝ v✝ f))) w✝
    rw [time_cons, add_comm, funext (ex_cons _ f)]
    --> ⊢ ∃ ω', Dens (L✝.time + (γ✝, v✝).2) Γ f (fun x => ex L✝ (coleHopf γ✝ v✝ f) (tilt γ✝ v✝ f x)) (wt ((γ✝, v✝) :: L✝) Γ f) ω'
    exact D.up T l

def halfGauss (t h : ℝ) : ℝ := 2 / √(2 * π * t) * exp (-h ^ 2 / (2 * t))

theorem deriv_halfGauss (h : ℝ) : HasDerivAt (halfGauss t) (-h / t * halfGauss t h) h :=
  (((hasDerivAt_pow 2 h).fun_neg.div_const _).exp.const_mul _).congr_deriv (by rw [halfGauss]; /-> ⊢ 2 / √(2 * π * t) * (rexp (-h ^ 2 / (2 * t)) * (-(↑2 * h ^ (2 - 1)) / (2 * t))) = -h / t * (2 / √(2 * π * t) * rexp (-h ^ 2 / (2 * t))) -/ ring)

theorem integral_halfGauss (t0 : 0 < t) (hφ : Tame φ) :
    (L1 fun h => halfGauss t h * φ h) ∧ ∫ h in Ioi 0, halfGauss t h * φ h = ∫ z, φ |√t * z| ∂gauss := by
  have n : t.toNNReal ≠ 0 := by simpa
  have e h : halfGauss t h = 2 * gaussianPDFReal 0 t.toNNReal h := by
    rw [gaussianPDFReal, coe_toNNReal _ t0.le, sub_zero, ← mul_assoc]; /-> ⊢ halfGauss t h = 2 * (√(2 * π * t))⁻¹ * rexp (-h ^ 2 / (2 * t)) -/ rfl
  simp only [e, mul_assoc, integral_const_mul]
  --> ⊢ (L1 fun h => 2 * (gaussianPDFReal 0 t.toNNReal h * φ h)) ∧ 2 * ∫ (a : ℝ) in Ioi 0, gaussianPDFReal 0 t.toNNReal a * φ a = ∫ (z : ℝ), φ |√t * z| ∂gauss
  refine ⟨⟨.const_mul (.restrict ?_) 2⟩, ?_⟩
  --> ⊢ Integrable (fun h => gaussianPDFReal 0 t.toNNReal h * φ h) ℙ
  · have : Integrable φ (gauss.map (√t * ·)) := (integrable_map_measure hφ.1.aestronglyMeasurable (by fun_prop)).2 (by tame)
    rw [map_sqrt_mul, gaussianReal_of_var_ne_zero _ n, integrable_withDensity_iff (measurable_gaussianPDF ..) (by simp [gaussianPDF])] at this
    --> this : Integrable (fun x => φ x * (gaussianPDF 0 t.toNNReal x).toReal) ℙ
    simpa [mul_comm] using this
  --> ⊢ 2 * ∫ (a : ℝ) in Ioi 0, gaussianPDFReal 0 t.toNNReal a * φ a = ∫ (z : ℝ), φ |√t * z| ∂gauss
  · rw [← integral_comp_abs, ← integral_map (φ := (√t * ·)) (f := (φ |·|)) (by fun_prop) (hφ.1.comp measurable_abs).aestronglyMeasurable,
      map_sqrt_mul, integral_gaussianReal_eq_integral_smul n]
    --> ⊢ ∫ (x : ℝ), gaussianPDFReal 0 t.toNNReal |x| * φ |x| = ∫ (x : ℝ), gaussianPDFReal 0 t.toNNReal x • φ |x|
    simp [gaussianPDFReal]

/-- What is known about the law of `|X_q|` for the steps `L` and a terminal condition `f` with derivative `m`. -/
structure Law.Of (P : Law Γ) (L : Steps) (f m : ℝ → ℝ) : Prop where
  mean : ∀ φ : ℝ → ℝ, Tame φ → P.E φ = L.mean f (fun x => φ |x|) 0
  score : ∀ h ≥ 0, P.u h ∈ Icc ((h / L.time - Γ * m h) * P.p h) ((h / L.time + Γ * (1 - m h)) * P.p h)
  zero : P.p 0 ≤ 2 / √(2 * π * L.time)
  lev_le : lev L.reverse ≤ Γ
  cov' : ∀ γ ≥ lev L.reverse, ∀ φ ψ : ℝ → ℝ, Bdd φ → Bdd ψ → AntitoneOn φ (Ici 0) → AntitoneOn ψ (Ici 0) →
    P.B φ ψ ≤ γ * (P.E (fun h => φ h * ψ h) - P.E φ * P.E ψ)
  p_eq : P.p = fun h => halfGauss (Steps.time L.reverse) h * exp (Γ * f h) * wt L.reverse Γ f h

theorem Law.Of.cov {P : Law Γ} (O : P.Of L f m) : ∀ φ ψ : ℝ → ℝ, Bdd φ → Bdd ψ → AntitoneOn φ (Ici 0) → AntitoneOn ψ (Ici 0) →
    P.B φ ψ ≤ Γ * (P.E (fun h => φ h * ψ h) - P.E φ * P.E ψ) := O.cov' Γ O.lev_le

theorem Descending.law (hL : Descending L) (T : Terminal f m) (l : lev L ≤ Γ) (t0 : 0 < L.time) :
    ∃ P : Law Γ, P.Of L.reverse f m ∧ ∀ φ ψ, Bdd φ → Bdd ψ → P.B φ ψ = hess L f (φ |·|) (ψ |·|) := by
  have lf := T.lin
  --> lf : Lin f
  have tm := T.bdd.tame
  --> tm : Tame m
  obtain ⟨ω', D⟩ := hL.dens T l
  --> ω' : ℝ → ℝ;  D : Dens L.time Γ f (ex L f) (wt L Γ f) ω'
  generalize eω : wt L Γ f = ω at D
  --> ω : ℝ → ℝ;  eω : wt L Γ f = ω;  D : Dens L.time Γ f (ex L f) ω ω'
  have t := D.pos.tame
  --> t : Tame ω
  have t' := D.tame'
  --> t' : Tame ω'
  obtain ⟨ν, fin, eν⟩ := hL.exists_pairs lf
  --> ν : Measure (ℝ × ℝ);  fin : IsFiniteMeasure ν
  --> eν : ∀ (φ ψ : ℝ → ℝ), Bdd φ → Bdd ψ → ∫ (x : ℝ × ℝ), φ x.1 * ψ x.2 ∂ν = pairs L f φ ψ / 2
  have iν {F} (B : Bdd F) := Integrable.of_bound (μ := ν) B.1.aestronglyMeasurable _ (.of_forall B.2.choose_spec)
  --> iν : ∀ {F : ℝ × ℝ → ℝ}, Bdd F → Integrable F ν
  have two {φ} (b : Bdd φ) : ∫ x, φ x.1 + φ x.2 ∂ν = lev L * ex L f φ := by
    have e := congr($(eν _ _ b (.const 1)) + $(eν _ _ (.const 1) b))
    --> e : ∫ (x : ℝ × ℝ), φ x.1 * 1 ∂ν + ∫ (x : ℝ × ℝ), 1 * φ x.2 ∂ν = (pairs L f φ fun x => 1) / 2 + pairs L f (fun x => 1) φ / 2
    rw [integral_add (iν (by tame)) (iν (by tame))]
    --> ⊢ ∫ (a : ℝ × ℝ), φ a.1 ∂ν + ∫ (a : ℝ × ℝ), φ a.2 ∂ν = lev L * ex L f φ
    simpa [pairs_comm (ψ := φ), hL.pairs_one lf] using e
  let w h := halfGauss L.time h * exp (Γ * f h)
  have w0 h : 0 ≤ w h := by unfold w halfGauss; /-> ⊢ 0 ≤ 2 / √(2 * π * L.time) * rexp (-h ^ 2 / (2 * L.time)) * rexp (Γ * f h) -/ positivity
  have p0 h := mul_nonneg (w0 h) (D.pos.1 h).le
  --> p0 : ∀ (h : ℝ), 0 ≤ w h * ω h
  have i {φ} (t : Tame φ) := integral_halfGauss (φ := fun h => exp (Γ * f h) * φ h) t0 (by tame)
  --> i : ∀ {φ : ℝ → ℝ}, Tame φ → (L1 fun h => halfGauss L.time h * (rexp (Γ * f h) * φ h)) ∧ ∫ (h : ℝ) in Ioi 0, halfGauss L.time h * (rexp (Γ * f h) * φ h) = ∫ (z : ℝ), rexp (Γ * f |√L.time * z|) * φ |√L.time * z| ∂gauss
  have e φ (hφ : Tame φ) : ∫ h in Ioi 0, w h * ω h * φ h = ex L f (φ |·|) := by
    simp only [w, mul_assoc, (i (t.mul hφ)).2, D.eq (φ |·|) (by tame)]
    --> ⊢ ∫ (z : ℝ), rexp (Γ * f |√L.time * z|) * (ω |√L.time * z| * φ |√L.time * z|) ∂gauss = ∫ (z : ℝ), ω (√L.time * z) * (rexp (Γ * f (√L.time * z)) * φ |√L.time * z|) ∂gauss
    exact icongr fun z => by rcases abs_choice (√L.time * z) with e | e <;> simp only [e, T.even, D.peak.even] <;> ring
  have eB {φ ψ} (b : Bdd φ) (b' : Bdd ψ) : ∫ x, (φ |x.1| - φ |x.2|) * (ψ |x.1| - ψ |x.2|) ∂ν = hess L f (φ |·|) (ψ |·|) := by
    rw [icongr (g := fun x => φ |x.1| * ψ |x.1| + φ |x.2| * ψ |x.2| - φ |x.1| * ψ |x.2| - ψ |x.1| * φ |x.2|) fun _ => by ring,
      integral_sub (iν ?_) (iν ?_), integral_sub (iν ?_) (iν ?_), two (φ := fun x => φ |x| * ψ |x|), eν (φ |·|) (ψ |·|),
      eν (ψ |·|) (φ |·|), hess, pairs_comm, sub_sub, add_halves] <;> tame
  refine ⟨⟨fun h => w h * ω h, fun h => w h * ((h / L.time - Γ * m h) * ω h - ω' h), ν, p0,
    fun h => (((deriv_halfGauss h).fun_mul ((T.deriv h).const_mul Γ).exp).fun_mul (D.deriv h)).congr_deriv (by unfold w; /-> h : ℝ  ⊢ (-h / L.time * halfGauss L.time h * rexp (Γ * f h) + halfGauss L.time h * (rexp (Γ * f h) * (Γ * m h))) * ω h + halfGauss L.time h * rexp (Γ * f h) * ω' h = -(halfGauss L.time h * rexp (Γ * f h) * ((h / L.time - Γ * m h) * ω h - ω' h)) -/ ring),
    fun φ hφ => by simpa only [w, mul_assoc] using (i (t.mul hφ)).1, by simp only [w, mul_assoc]; /-> ⊢ L1 fun h => halfGauss L.time h * (rexp (Γ * f h) * ((h / L.time - Γ * m h) * ω h - ω' h)) -/ exact (i (by tame)).1,
    by simpa [ex, mean_const hL.valid lf] using e _ (.const 1), fin, fun φ b p => ?_⟩, ⟨e, fun h hh => ?_, ?_,
      by rwa [List.reverse_reverse], ?_, by rw [List.reverse_reverse, eω]⟩, fun _ _ => eB⟩
  --> φ : ℝ → ℝ;  b : Bdd φ;  p : ∀ (x : ℝ), 0 ≤ φ x
  --> ⊢ ∫ (x : ℝ × ℝ), φ |x.1| + φ |x.2| ∂ν ≤ Γ * ∫ (h : ℝ) in Ioi 0, w h * ω h * φ h
  · rw [two (b.comp measurable_abs), ← e _ b.tame]
    --> ⊢ lev L * ∫ (h : ℝ) in Ioi 0, w h * ω h * φ h ≤ Γ * ∫ (h : ℝ) in Ioi 0, w h * ω h * φ h
    exact mul_le_mul_of_nonneg_right l (integral_nonneg fun h => mul_nonneg (p0 h) (p h))
  --> h : ℝ;  hh : h ≥ 0  ⊢ (long)
  · have := (Rate.of_deriv fun s _ => (D.deriv _).comp_const_add h s).nonpos (eventually_nhdsWithin_of_forall fun s hs =>
      D.peak _ _ (abs_le_abs_of_nonneg (by linarith) (by linarith [mem_Ioi.1 hs])))
    --> this : ω' (h + 0) ≤ 0  ⊢ (long)
    simp only [add_zero, time_reverse] at this ⊢
    --> this : ω' h ≤ 0
    --> ⊢ w h * ((h / L.time - Γ * m h) * ω h - ω' h) ∈ Icc ((h / L.time - Γ * m h) * (w h * ω h)) ((h / L.time + Γ * (1 - m h)) * (w h * ω h))
    constructor <;> linarith [mul_le_mul_of_nonneg_left this (w0 h), mul_le_mul_of_nonneg_left (abs_le.1 (D.le h)).1 (w0 h)]
  --> ⊢ { p := fun h => w h * ω h, u := fun h => w h * ((h / L.time - Γ * m h) * ω h - ω' h), ν := ν, p_nonneg := p0, deriv := ⋯, l1_mul := ⋯, l1_u := ⋯, total := ⋯, finite := fin, marginal := ⋯ }.p 0 ≤ 2 / √(2 * π * Steps.time (List.reverse L))
  · simp only [w, time_reverse]
    --> ⊢ halfGauss L.time 0 * rexp (Γ * f 0) * ω 0 ≤ 2 / √(2 * π * L.time)
    grw [mul_right_comm, mul_assoc, halfGauss, D.zero]
    --> ⊢ 2 / √(2 * π * L.time) * rexp (-0 ^ 2 / (2 * L.time)) * 1 ≤ 2 / √(2 * π * L.time)
    simp
  · rw [List.reverse_reverse]
    intro γ l φ ψ b b' p p'
    --> γ : ℝ;  l : γ ≥ lev L;  φ ψ : ℝ → ℝ;  b : Bdd φ;  b' : Bdd ψ;  p : AntitoneOn φ (Ici 0)
    --> p' : AntitoneOn ψ (Ici 0)  ⊢ (long)
    have k {φ : ℝ → ℝ} (p : AntitoneOn φ (Ici 0)) : Peak (φ |·|) := fun x y => p (abs_nonneg x) (abs_nonneg y)
    refine (eB b b').trans_le ?_
    simp only [Law.E, e _ b.tame, e _ b'.tame, e _ (b.mul b').tame, hess]
    --> ⊢ ((lev L * ex L f fun h => φ |h| * ψ |h|) - pairs L f (fun x => φ |x|) fun x => ψ |x|) ≤ γ * ((ex L f fun h => φ |h| * ψ |h|) - (ex L f fun x => φ |x|) * ex L f fun x => ψ |x|)
    linarith [hL.le_pairs T (k p) (k p') (by tame) (by tame),
      mul_le_mul_of_nonneg_left (hL.chebyshev lf (k p) (k p') (by tame) (by tame)) (sub_nonneg.2 l)]

end

end QSK.Path
end

section -- Parisi.Law
/-! The explicit law `p̃` of the field. -/

namespace QSK.Parisi.Ref

open MeasureTheory ProbabilityTheory Real Many Set

variable (R : Ref) {f : ℝ → ℝ}

theorem av_one : |1 - R.av R.q fun _ => 1| ≤ 1.140870153903961181640625e-24 := by
  obtain ⟨K, G⟩ := R.eventually_grid.exists
  --> K : ℕ;  G : R.Grid (√(R.q / ↑K)) K
  simpa only [G.last, integral_const, probReal_univ, one_smul, one_mul] using
    G.tv le_rfl measurable_const fun _ => abs_one.le

theorem av_one_pos : 0 < R.av R.q fun _ => 1 := by linarith [(abs_le.1 R.av_one).2]

theorem p_pos (x : ℝ) : 0 < R.p x := by
  have := R.av_one_pos
  --> this : 0 < R.av R.q fun x => 1
  have := R.q0
  --> this : 0 < R.q
  unfold Funs.p; /-> ⊢ 0 < rexp (R.q * R.w R.q x - x ^ 2 / (2 * R.q)) / (√(2 * π * R.q) * R.av R.q fun x => 1) -/ positivity

theorem hasDerivAt_p (x : ℝ) : HasDerivAt R.p (R.p x * ((R.q ^ 2 * R.wx R.q x - x) / R.q)) x :=
  ((((R.dwx R.q x).const_mul _).fun_sub ((hasDerivAt_pow 2 x).div_const _)).exp.div_const _).congr_deriv (by
    --> ⊢ rexp (R.q * R.w R.q x - x ^ 2 / (2 * R.q)) * (R.q * R.wx R.q x - ↑2 * x ^ (2 - 1) / (2 * R.q)) / (√(2 * π * R.q) * R.av R.q fun x => 1) = R.p x * ((R.q ^ 2 * R.wx R.q x - x) / R.q)
    have := R.q0.ne'
    --> this : R.q ≠ 0
    rw [mul_div_right_comm]; congr 1; field_simp; /-> ⊢ R.q ^ 2 * R.wx R.q x * 2 - ↑2 * x ^ (2 - 1) = 2 * (R.q ^ 2 * R.wx R.q x - x) -/ ring)

@[fun_prop] theorem continuous_p : Continuous fun x => R.p x :=
  continuous_iff_continuousAt.2 fun x => (R.hasDerivAt_p x).continuousAt

theorem p_even (x : ℝ) : R.p (-x) = R.p x := by simp only [Funs.p, R.w_even, neg_sq]

theorem p_anti : AntitoneOn R.p (Ici 0) :=
  antitoneOn_of_hasDerivWithinAt_nonpos (convex_Ici 0) R.continuous_p.continuousOn
    (fun x _ => (R.hasDerivAt_p x).hasDerivWithinAt) fun x hx => mul_nonpos_of_nonneg_of_nonpos (R.p_pos x).le
      (div_nonpos_of_nonpos_of_nonneg (sub_nonpos.2 (R.wx_le x (interior_subset hx))) R.q0.le)

theorem p_le_p {x y : ℝ} (h : |x| ≤ |y|) : R.p y ≤ R.p x := by
  have e (x : ℝ) : R.p |x| = R.p x := by rcases abs_choice x with h | h <;> simp only [h, p_even]
  simpa only [e] using R.p_anti (abs_nonneg x) (abs_nonneg y) h

theorem p_le (x : ℝ) : R.p x ≤ exp ((1 + |x|) / 2 - x ^ 2 / (2 * R.q)) / (2.5 * √R.q) := by
  have := R.q0
  --> this : 0 < R.q
  rw [Funs.p, sqrt_mul (by positivity), mul_right_comm]
  --> ⊢ rexp (R.q * R.w R.q x - x ^ 2 / (2 * R.q)) / ((√(2 * π) * R.av R.q fun x => 1) * √R.q) ≤ …
  gcongr exp (?_ - _) / (?_ * _)
  --> ⊢ R.q * R.w R.q x ≤ (1 + |x|) / 2
  · exact R.w_le x
  --> ⊢ 2.5 ≤ √(2 * π) * R.av R.q fun x => 1
  · have := R.av_one_pos
    --> this : 0 < R.av R.q fun x => 1
    grw [← le_sqrt_of_sq_le (x := 2.501) (by linarith [pi_gt_d2])]
    --> ⊢ 2.5 ≤ 2.501 * R.av R.q fun x => 1
    linarith [(abs_le.1 R.av_one).2]

theorem integral_law (f : ℝ → ℝ) : ∫ x, f x ∂ R.law = ∫ x, f x * R.p x := by
  rw [Funs.law, integral_withDensity_eq_integral_toReal_smul (by fun_prop) (by simp)]
  --> ⊢ ∫ (x : ℝ), (ENNReal.ofReal (R.p x)).toReal • f x ∂ℙ = ∫ (x : ℝ), f x * R.p x
  simp only [ENNReal.toReal_ofReal (R.p_pos _).le, smul_eq_mul, mul_comm]

theorem integral_law_eq_av (mf : Measurable f) : ∫ x, f x ∂ R.law = R.av R.q f / R.av R.q fun _ => 1 := by
  rw [integral_law, Funs.av, integral_preserving (f := fun x => f x * exp (R.q * R.w R.q x))
    ⟨by fun_prop, map_sqrt_mul R.q⟩ (Measurable.aestronglyMeasurable (by fun_prop)),
    integral_gaussianReal_eq_integral_smul (by simpa using R.q0), ← integral_div]
  --> ⊢ ∫ (x : ℝ), f x * R.p x = ∫ (a : ℝ), gaussianPDFReal 0 R.q.toNNReal a • (f a * rexp (R.q * R.w R.q a)) / R.av R.q fun x => 1
  refine icongr fun x => ?_
  --> x : ℝ
  --> ⊢ f x * R.p x = gaussianPDFReal 0 R.q.toNNReal x • (f x * rexp (R.q * R.w R.q x)) / R.av R.q fun x => 1
  simp only [Funs.p, gaussianPDFReal, coe_toNNReal _ R.q0.le, sub_zero, neg_div, exp_sub, exp_neg, smul_eq_mul]
  --> ⊢ f x * (rexp (R.q * R.w R.q x) / rexp (x ^ 2 / (2 * R.q)) / (√(2 * π * R.q) * R.av R.q fun x => 1)) = (√(2 * π * R.q))⁻¹ * (rexp (x ^ 2 / (2 * R.q)))⁻¹ * (f x * rexp (R.q * R.w R.q x)) / R.av R.q fun x => 1
  ring

instance isProbabilityMeasure_law … (left out)
  isProbabilityMeasure_iff_real.2 (by simpa [R.av_one_pos.ne'] using R.integral_law_eq_av (measurable_const (a := 1)))

theorem integrable_law (hf : Tame f) : Integrable f R.law := by
  obtain ⟨mf, C, -, hC⟩ := hf
  --> mf : Measurable f;  C : ℝ;  hC : ∀ (x : ℝ), |f x| ≤ rexp (C * (1 + ‖x‖))
  refine .mono' (.of_integral_ne_zero ?_) mf.aestronglyMeasurable (.of_forall hC)
  --> ⊢ ∫ (a : ℝ), rexp (C * (1 + ‖a‖)) ∂ R.law ≠ 0
  rw [R.integral_law_eq_av (by fun_prop)]
  --> ⊢ ((R.av R.q fun a => rexp (C * (1 + ‖a‖))) / R.av R.q fun x => 1) ≠ 0
  exact (div_pos (LogLin.integral_pos (by fun_prop)) R.av_one_pos).ne'

theorem integrable_mul_p (hf : Tame f) : Integrable fun x => f x * R.p x := by
  simpa only [ENNReal.toReal_ofReal (R.p_pos _).le] using
    (integrable_withDensity_iff (by fun_prop) (by simp)).1 (R.integrable_law hf)

theorem integral_p : ∫ x, R.p x = 1 := by simpa using (R.integral_law fun _ => 1).symm

variable {R} in
theorem Grid.tv_law {s B : ℝ} {K : ℕ} (G : R.Grid s K) (mf : Measurable f) (hf : ∀ x, |f x| ≤ B) :
    |∫ g, f (R.X s K g) ∂gaussPi (Fin K) - ∫ x, f x ∂ R.law| ≤ B * 2.3283064365386962890625e-24 := by
  have h := G.tv le_rfl mf hf
  --> h : |∫ (g : Fin K → ℝ), f (R.X s K g) ∂gaussPi (Fin K) - R.av (tm s K) f| ≤ B * 1140870153903961181640625e-48
  have B0 := (abs_nonneg _).trans (hf 0)
  --> B0 : 0 ≤ B
  rw [G.last] at h
  --> h : |∫ (g : Fin K → ℝ), f (R.X s K g) ∂gaussPi (Fin K) - R.av R.q f| ≤ B * 1140870153903961181640625e-48
  grw [abs_sub_le _ (R.av R.q f), h, ← (eq_div_iff R.av_one_pos.ne').1 (R.integral_law_eq_av mf), ← mul_sub_one,
    abs_mul, abs_sub_comm, R.av_one, abs_integral_le_const hf]
  --> ⊢ B * 1140870153903961181640625e-48 + B * 1140870153903961181640625e-48 ≤ B * 23283064365386962890625e-46
  linarith

end QSK.Parisi.Ref
end

section -- Parisi.Upper
/-! R2: the Parisi functional of a fine step function, and its derivative, near the terminal condition `Ẽ`. -/

namespace QSK.Parisi

noncomputable section

open MeasureTheory ProbabilityTheory Real Many Filter

variable {K k : ℕ} {s γ Γ B : ℝ} {f f' g : ℝ → ℝ} {L : Steps}

/-- Any control gives a lower bound. -/
theorem le_coleHopf (hγ : 0 < γ) (hs : 0 ≤ s) (hf : Lin f) (x a : ℝ) :
    ∫ z, f (x + s ^ 2 * (γ * a) + s * z) ∂gauss ≤ coleHopf γ (s ^ 2) f x + s ^ 2 * γ / 2 * a ^ 2 := by
  have h := exp_integral_le (ν := gauss) (by tame) (by tame)
    (f := fun z => γ * f (x + s ^ 2 * (γ * a) + s * z) - s * γ * a * z - (s * γ * a) ^ 2 / 2)
  --> h : rexp (∫ (x_1 : ℝ), γ * f (x + s ^ 2 * (γ * a) + s * x_1) - s * γ * a * x_1 - (s * γ * a) ^ 2 / 2 ∂gauss) ≤ ∫ (x_1 : ℝ), rexp (γ * f (x + s ^ 2 * (γ * a) + s * x_1) - s * γ * a * x_1 - (s * γ * a) ^ 2 / 2) ∂gauss
  have e : ∫ z, exp (γ * f (x + s ^ 2 * (γ * a) + s * z) - s * γ * a * z - (s * γ * a) ^ 2 / 2) ∂gauss =
      exp (γ * coleHopf γ (s ^ 2) f x) := by
    rw [exp_coleHopf hγ.ne' hf, sqrt_sq hs]
    --> ⊢ … = ∫ (z : ℝ), rexp (γ * f (x + s * z)) ∂gauss
    refine (icongr fun z => ?_).trans ((integral_gauss_shift (fun z => exp (γ * f (x + s ^ 2 * (γ * a) + s * z)))
      (-(s * γ * a))).symm.trans (icongr fun z => ?_))
    --> z : ℝ
    --> ⊢ … = rexp (-(s * γ * a) * z - (-(s * γ * a)) ^ 2 / 2) * rexp (γ * f (x + s ^ 2 * (γ * a) + s * z))
    · rw [← exp_add]; congr 1; /-> ⊢ … - (s * γ * a) ^ 2 / 2 = -(s * γ * a) * z - (-(s * γ * a)) ^ 2 / 2 + γ * f (x + s ^ 2 * (γ * a) + s * z) -/ ring
    --> z : ℝ  ⊢ rexp (γ * f (x + s ^ 2 * (γ * a) + s * (z + -(s * γ * a)))) = rexp (γ * f (x + s * z))
    · congr 3; /-> ⊢ x + s ^ 2 * (γ * a) + s * (z + -(s * γ * a)) = x + s * z -/ ring
  rw [e, exp_le_exp] at h
  --> h : ∫ (x_1 : ℝ), … ∂gauss ≤ γ * coleHopf γ (s ^ 2) f x
  isplit at h
  --> h : γ * ∫ (a_1 : ℝ), f (x + s ^ 2 * (γ * a) + s * a_1) ∂gauss - ∫ (a_1 : ℝ), s * γ * a * a_1 ∂gauss - (s * γ * a) ^ 2 / 2 ≤ γ * coleHopf γ (s ^ 2) f x
  rw [integral_mul_id] at h
  --> h : … - 0 - (s * γ * a) ^ 2 / 2 ≤ γ * coleHopf γ (s ^ 2) f x
  exact le_of_mul_le_mul_left (by linarith) hγ

theorem parisi_le_add (hL : L.Valid) (hf : Lin f) (hf' : Lin f') (hg : Tame g) (h0 : 0 < Γ) (hΓ : ∀ s ∈ L, s.1 ≤ Γ)
    (l : ∀ x, exp (Γ * (f' x - f x)) ≤ 1 + Γ * g x) : L.parisi f' ≤ L.parisi f + L.mean f g 0 := by
  have := ((add_one_le_exp _).trans (exp_flow_sub_le hL hf hf' hΓ 0)).trans (mean_mono hL hf (by fun_prop) (by fun_prop) l 0)
  --> this : Γ * (L.flow f' 0 - L.flow f 0) + 1 ≤ L.mean f (fun x => 1 + Γ * g x) 0
  rw [mean_add hL hf (.const 1) (by fun_prop), mean_const hL hf, mean_const_mul hL hf hg] at this
  --> this : Γ * (L.flow f' 0 - L.flow f 0) + 1 ≤ (fun x => 1) 0 + Γ * L.mean f g 0
  exact le_of_mul_le_mul_left (by unfold Steps.parisi; linarith) h0

theorem exp_le_one_add (x : ℝ) : exp x ≤ 1 + x * exp x := by
  linear_combination (norm := (simp only [← exp_add, neg_add_cancel, exp_zero]; linarith)) mul_le_mul_of_nonneg_right (add_one_le_exp (-x)) (exp_nonneg x)

theorem exp_le_tilt {w : ℝ → ℝ} {c : ℝ} (hγ : γ ≠ 0) (hf : Lin f) (hf' : Lin f') (hg : Lin g) (hw : Tame w)
    (l : ∀ x, exp (g x) ≤ 1 + w x * exp (γ * (f x - f' x - c))) (v x : ℝ) :
    exp (γ * (coleHopf γ v (fun x => f' x + γ⁻¹ * g x) x - coleHopf γ v f' x)) ≤
      1 + tilt γ v f w x * exp (γ * (coleHopf γ v f x - coleHopf γ v f' x - c)) := by
  have k (a b w : ℝ) : exp (γ * b) * (1 + w * exp (γ * (a - b - c))) = exp (γ * b) + exp (γ * a) * w / exp (γ * c) := by
    simp only [mul_sub, exp_sub]; /-> ⊢ rexp (γ * b) * (1 + w * (rexp (γ * a) / rexp (γ * b) / rexp (γ * c))) = … -/ field_simp
  rw [mul_sub, exp_sub, div_le_iff₀' (exp_pos _), k, exp_mul_tilt, exp_coleHopf hγ (by fun_prop), exp_coleHopf hγ hf', ← integral_div,
    ← integral_add (by tame) (by tame)]
  --> ⊢ ∫ (z : ℝ), rexp (γ * (f' (x + √v * z) + γ⁻¹ * g (x + √v * z))) ∂gauss ≤ ∫ (a : ℝ), rexp (γ * f' (x + √v * a)) + rexp (γ * f (x + √v * a)) * w (x + √v * a) / rexp (γ * c) ∂gauss
  exact imono _ _ _ fun z => by grw [← k, ← l, mul_add, mul_inv_cancel_left₀ hγ, exp_add]

namespace Ref

variable (R : Ref)

theorem lin_E : Lin R.E := R.lin_Φ _

/-- `k` steps of duration `s ^ 2`, with the value of `γ` at their right ends. -/
def steps (s : ℝ) (k : ℕ) : Steps := (List.range k).map fun j => (R.γ (tm s (j + 1)), s ^ 2)

theorem steps_succ : R.steps s (k + 1) = R.steps s k ++ [(R.γ (tm s (k + 1)), s ^ 2)] := by simp [steps, List.range_succ]

theorem time_steps : (R.steps s k).time = tm s k := by simp [steps, Steps.time, Function.comp_def, tm_eq]

/-- `L` is a fine step approximation of `γ`. -/
structure Approx (L : Steps) : Prop where
  valid : L.Valid
  time : L.time = R.q
  le : ∀ s ∈ L, s.1 ≤ R.γ R.q
  sum : |(L.map fun s => s.1 * s.2).sum - (1 - R.c R.q)| ≤ 5.42101086242752217003726400434970855712890625e-54
  moment : |L.moment 0 - R.mom R.q| ≤ 5.42101086242752217003726400434970855712890625e-54
  upper : L.parisi R.E ≤ R.val + 6.1e-38
  lower : ∀ f g, Lin f → (∀ x, |f x - R.E x| ≤ 2.3283064365386962890625e-23) → Measurable g → (∀ x, |g x| ≤ 1) → ∫ x, g x ∂ R.law - L.mean f g 0 ≤ 1.16415321826934814453125e-22

namespace Grid

variable {R} (G : R.Grid s K)
include G

theorem valid (hk : k ≤ K) : (R.steps s k).Valid := by
  simp only [Steps.Valid, steps, List.forall_mem_map, List.mem_range, List.pairwise_map]
  --> ⊢ (∀ j < k, 0 < R.γ (tm s (j + 1)) ∧ 0 ≤ s ^ 2) ∧ List.Pairwise (fun a b => R.γ (tm s (a + 1)) ≤ R.γ (tm s (b + 1))) (List.range k)
  refine ⟨fun j hj => ⟨G.γ_pos (by omega), sq_nonneg s⟩, List.pairwise_lt_range.imp_of_mem fun {i j} _ hj h => ?_⟩
  --> i j : ℕ;  x✝ : i ∈ List.range k;  hj : j ∈ List.range k;  h : i < j
  --> ⊢ R.γ (tm s (i + 1)) ≤ R.γ (tm s (j + 1))
  rw [List.mem_range] at hj
  --> hj : j < k
  exact R.γ_le_γ (G.mem (by omega)).1 (by rw [tm_eq, tm_eq]; gcongr) (G.mem (by omega)).2

theorem sums (hk : k ≤ K) : |((R.steps s k).map fun s => s.1 * s.2).sum - (1 - R.c (tm s k))| ≤ tm s k * 5.42101086242752217003726400434970855712890625e-54 ∧
    |(R.steps s k).moment 0 - R.mom (tm s k)| ≤ tm s k * 5.42101086242752217003726400434970855712890625e-54 := by
  induction k with
  --> hk : 0 ≤ K
  --> ⊢ |(List.map (fun s => s.1 * s.2) (R.steps s 0)).sum - (1 - R.c (tm s 0))| ≤ tm s 0 * … ∧ |(R.steps s 0).moment 0 - R.mom (tm s 0)| ≤ tm s 0 * …
  | zero => simp [steps, tm, R.c0, R.mom0, Steps.moment]
  | succ k ih =>
    --> ih : k ≤ K → |(List.map (fun s => s.1 * s.2) (R.steps s k)).sum - (1 - R.c (tm s k))| ≤ tm s k * 542101086242752217003726400434970855712890625e-98 ∧ |(R.steps s k).moment 0 - R.mom (tm s k)| ≤ tm s k * 542101086242752217003726400434970855712890625e-98
    --> hk : k + 1 ≤ K
    --> ⊢ |(List.map (fun s => s.1 * s.2) (R.steps s (k + 1))).sum - (1 - R.c (tm s (k + 1)))| ≤ tm s (k + 1) * … ∧ |(R.steps s (k + 1)).moment 0 - R.mom (tm s (k + 1))| ≤ tm s (k + 1) * …
    obtain ⟨h1, h2⟩ := ih (by omega)
    --> h1 : |(List.map (fun s => s.1 * s.2) (R.steps s k)).sum - (1 - R.c (tm s k))| ≤ tm s k * 542101086242752217003726400434970855712890625e-98
    --> h2 : |(R.steps s k).moment 0 - R.mom (tm s k)| ≤ tm s k * 542101086242752217003726400434970855712890625e-98
    have h3 := G.c k hk 0
    --> h3 : |R.c (tm s (k + 1)) - R.c (tm s k) + R.γ (tm s (k + 1)) * s ^ 2| ≤ s ^ 2 * 542101086242752217003726400434970855712890625e-98
    have h4 := G.mom k hk 0
    --> h4 : |R.mom (tm s (k + 1)) - R.mom (tm s k) - R.γ (tm s (k + 1)) * s ^ 2 * (tm s k + s ^ 2 / 2)| ≤ s ^ 2 * 542101086242752217003726400434970855712890625e-98
    simp only [abs_le, steps_succ, moment_append, time_steps, Steps.moment, List.map_append, List.sum_append,
      List.map_singleton, List.sum_singleton, tm] at h1 h2 h3 h4 ⊢
    --> h1 : -(tm s k * …) ≤ (List.map (fun s => s.1 * s.2) (R.steps s k)).sum - (1 - R.c (tm s k)) ∧ (List.map (fun s => s.1 * s.2) (R.steps s k)).sum - (1 - R.c (tm s k)) ≤ tm s k * 542101086242752217003726400434970855712890625e-98
    --> h2 : -(tm s k * …) ≤ (R.steps s k).moment 0 - R.mom (tm s k) ∧ (R.steps s k).moment 0 - R.mom (tm s k) ≤ tm s k * 542101086242752217003726400434970855712890625e-98
    --> h3 : -(s ^ 2 * …) ≤ R.c (tm s k + s ^ 2) - R.c (tm s k) + R.γ (tm s k + s ^ 2) * s ^ 2 ∧ R.c (tm s k + s ^ 2) - R.c (tm s k) + R.γ (tm s k + s ^ 2) * s ^ 2 ≤ s ^ 2 * 542101086242752217003726400434970855712890625e-98
    --> h4 : -(s ^ 2 * …) ≤ R.mom (tm s k + s ^ 2) - R.mom (tm s k) - R.γ (tm s k + s ^ 2) * s ^ 2 * (tm s k + s ^ 2 / 2) ∧ R.mom (tm s k + s ^ 2) - R.mom (tm s k) - R.γ (tm s k + s ^ 2) * s ^ 2 * (tm s k + s ^ 2 / 2) ≤ s ^ 2 * 542101086242752217003726400434970855712890625e-98
    --> ⊢ (long)
    exact ⟨by constructor <;> linarith [h1.1, h1.2, h3.1, h3.2], by constructor <;> linarith [h2.1, h2.2, h4.1, h4.2]⟩

theorem flow_le (hk : k ≤ K) : (R.steps s k).flow (R.Φ (tm s k)) 0 ≤ R.Φ 0 0 + tm s k * 1.74e-37 := by
  induction k with
  --> hk : 0 ≤ K  ⊢ (R.steps s 0).flow (R.Φ (tm s 0)) 0 ≤ R.Φ 0 0 + tm s 0 * 174e-39
  | zero => simp [steps, tm, Steps.flow]
  | succ k ih =>
    --> ih : k ≤ K → (R.steps s k).flow (R.Φ (tm s k)) 0 ≤ R.Φ 0 0 + tm s k * 174e-39;  hk : k + 1 ≤ K
    --> ⊢ (R.steps s (k + 1)).flow (R.Φ (tm s (k + 1))) 0 ≤ R.Φ 0 0 + tm s (k + 1) * 174e-39
    rw [steps_succ, flow_append]
    --> ⊢ (R.steps s k).flow (Steps.flow [(R.γ (tm s (k + 1)), s ^ 2)] (R.Φ (tm s (k + 1)))) 0 ≤ R.Φ 0 0 + tm s (k + 1) * 174e-39
    refine (flow_le_add (G.valid (by omega)) (by fun_prop) (R.lin_Φ _) (G.hopf k hk) 0).trans ?_
    --> ⊢ (R.steps s k).flow (fun x => R.Φ (tm s k) x) 0 + s ^ 2 * 174e-39 ≤ R.Φ 0 0 + tm s (k + 1) * 174e-39
    rw [tm]; /-> ⊢ (R.steps s k).flow (fun x => R.Φ (tm s k) x) 0 + s ^ 2 * 174e-39 ≤ R.Φ 0 0 + (tm s k + s ^ 2) * 174e-39 -/ linarith [ih (by omega)]

/-- The Euler chain has almost no entropy relative to the chain tilted by `Φ`, whose density is compared with that of the chain of `f`. -/
theorem le_mean {w : ℝ → ℝ} {c : ℝ} (hk : k ≤ K) (hf : Lin f) (hg : Bdd g) (hw : Tame w) (w0 : ∀ x, 0 ≤ w x)
    (u : ∀ x, f x ≤ R.Φ (tm s k) x + c) (l : ∀ x, exp (g x) ≤ 1 + w x * exp (R.γ (tm s k) * (f x - R.Φ (tm s k) x - c))) :
    ∫ z, g (R.X s k z) ∂gaussPi (Fin K) - tm s k * 2.1684043449710088680149056017398834228515625e-53 ≤ exp (tm s k * 1.7763568394002504646778106689453125e-35) * (R.steps s k).mean f w 0 := by
  induction k generalizing f g w c with
  --> hk : 0 ≤ K;  u : ∀ (x : ℝ), f x ≤ R.Φ (tm s 0) x + c
  --> l : ∀ (x : ℝ), rexp (g x) ≤ 1 + w x * rexp (R.γ (tm s 0) * (f x - R.Φ (tm s 0) x - c))
  --> ⊢ ∫ (z : Fin K → ℝ), g (R.X s 0 z) ∂gaussPi (Fin K) - tm s 0 * … ≤ rexp (tm s 0 * …) * (R.steps s 0).mean f w 0
  | zero => simpa [steps, tm, Steps.mean, X, Funs.γ, add_comm] using (add_one_le_exp _).trans (l 0)
  | succ k ih =>
    --> ih : ∀ {f g w : ℝ → ℝ} {c : ℝ}, k ≤ K → Lin f → Bdd g → Tame w → (∀ (x : ℝ), 0 ≤ w x) → (∀ (x : ℝ), f x ≤ R.Φ (tm s k) x + c) → (∀ (x : ℝ), rexp (g x) ≤ 1 + w x * rexp (R.γ (tm s k) * (f x - R.Φ (tm s k) x - c))) → ∫ (z : Fin K → ℝ), g (R.X s k z) ∂gaussPi (Fin K) - tm s k * 21684043449710088680149056017398834228515625e-96 ≤ rexp (tm s k * 17763568394002504646778106689453125e-69) * (R.steps s k).mean f w 0
    --> hk : k + 1 ≤ K;  u : ∀ (x : ℝ), f x ≤ R.Φ (tm s (k + 1)) x + c
    --> l : ∀ (x : ℝ), rexp (g x) ≤ 1 + w x * rexp (R.γ (tm s (k + 1)) * (f x - R.Φ (tm s (k + 1)) x - c))
    --> ⊢ ∫ (z : Fin K → ℝ), g (R.X s (k + 1) z) ∂gaussPi (Fin K) - tm s (k + 1) * … ≤ rexp (tm s (k + 1) * …) * (R.steps s (k + 1)).mean f w 0
    have γ0 := G.γ_pos hk
    --> γ0 : 0 < R.γ (tm s (k + 1))
    have γ1 := mul_le_mul_of_nonneg_right ((R.γ_le_γ (G.mem hk).1 (G.mem hk).2 le_rfl).trans R.γ_le) (sq_nonneg s)
    --> γ1 : R.γ (tm s (k + 1)) * s ^ 2 ≤ 1.1 * s ^ 2
    have γ2 := R.γ_le_γ (G.mem (k := k) (by omega)).1 (le_add_of_nonneg_right (sq_nonneg s)) (G.mem hk).2
    --> γ2 : R.γ (tm s k) ≤ R.γ (tm s k + s ^ 2)
    have lΦ := R.lin_Φ (tm s (k + 1))
    --> lΦ : Lin fun x => R.Φ (tm s (k + 1)) x
    have lg := hg.lin
    --> lg : Lin g
    have hop := G.hopf' k hk
    --> hop : ∀ (x : ℝ), coleHopf (R.γ (tm s (k + 1))) (s ^ 2) (R.Φ (tm s (k + 1))) x ≤ R.Φ (tm s k) x + s ^ 2 * (R.pde (tm s k) x + 542101086242752217003726400434970855712890625e-98)
    have weak := G.weak' k hk
    --> weak : ∀ (x : ℝ), R.Φ (tm s k) x + s ^ 2 * R.γ (tm s (k + 1)) / 2 * R.m (tm s k) x ^ 2 + s ^ 2 * (R.pde (tm s k) x - 108420217248550443400745280086994171142578125e-97) ≤ ∫ (z : ℝ), R.Φ (tm s (k + 1)) (R.step s (tm s k) x z) ∂gauss
    have low {f} (hf : Lin f) x : ∫ z, f (R.step s (tm s k) x z) ∂gauss ≤ _ := le_coleHopf γ0 G.s0.le hf x (R.m (tm s k) x)
    --> low : ∀ {f : ℝ → ℝ}, Lin f → ∀ (x : ℝ), ∫ (z : ℝ), f (R.step s (tm s k) x z) ∂gauss ≤ coleHopf (R.γ (tm s (k + 1))) (s ^ 2) f x + s ^ 2 * R.γ (tm s (k + 1)) / 2 * R.m (tm s k) x ^ 2
    have u' x : coleHopf (R.γ (tm s (k + 1))) (s ^ 2) f x ≤ _ := (flow_le_add (valid_single (s := (_, _)) γ0 (sq_nonneg s)) hf lΦ u x).trans
      ((add_le_add_left (G.hopf k hk x) c).trans_eq (add_assoc ..))
    --> u' : ∀ (x : ℝ), coleHopf (R.γ (tm s (k + 1))) (s ^ 2) f x ≤ R.Φ (tm s k) x + (s ^ 2 * 174e-39 + c)
    rw [← tm] at γ2
    --> γ2 : R.γ (tm s k) ≤ R.γ (tm s k.succ)
    rw [steps_succ, mean_append]
    --> ⊢ … ≤ … * (R.steps s k).mean (Steps.flow [(R.γ (tm s (k + 1)), s ^ 2)] f) (Steps.mean [(R.γ (tm s (k + 1)), s ^ 2)] f w) 0
    generalize R.γ (tm s (k + 1)) = γ at *
    --> γ : ℝ;  l : ∀ (x : ℝ), rexp (g x) ≤ 1 + w x * rexp (γ * (f x - R.Φ (tm s (k + 1)) x - c));  γ0 : 0 < γ
    --> γ1 : γ * s ^ 2 ≤ 1.1 * s ^ 2;  γ2 : R.γ (tm s k) ≤ γ
    --> hop : ∀ (x : ℝ), coleHopf γ (s ^ 2) (R.Φ (tm s (k + 1))) x ≤ …
    --> weak : ∀ (x : ℝ), R.Φ (tm s k) x + s ^ 2 * γ / 2 * R.m (tm s k) x ^ 2 + … ≤ …
    --> low : ∀ {f : ℝ → ℝ}, Lin f → ∀ (x : ℝ), … ≤ coleHopf γ (s ^ 2) f x + s ^ 2 * γ / 2 * R.m (tm s k) x ^ 2
    --> u' : ∀ (x : ℝ), coleHopf γ (s ^ 2) f x ≤ R.Φ (tm s k) x + (s ^ 2 * 174e-39 + c)
    --> ⊢ … ≤ … * (R.steps s k).mean (Steps.flow [(γ, s ^ 2)] f) (Steps.mean [(γ, s ^ 2)] f w) 0
    have t0 x : 0 ≤ tilt γ (s ^ 2) f w x := integral_nonneg fun z => mul_nonneg (w0 _) (exp_nonneg _)
    have bg : Bdd fun x => ∫ z, g (R.step s (tm s k) x z) ∂gauss := .integral (by fun_prop)
    have h := ih (c := s ^ 2 * 1.74e-37 + c) (w := fun x => exp (s ^ 2 * 1.7763568394002504646778106689453125e-35) * tilt γ (s ^ 2) f w x) (by omega) (hf.coleHopf γ (s ^ 2)) (bg.sub (.const (s ^ 2 * 2.1684043449710088680149056017398834228515625e-53)))
      (by fun_prop) (fun x => mul_nonneg (exp_nonneg _) (t0 x)) u' fun x => by
        --> x : ℝ
        --> ⊢ rexp (∫ (z : ℝ), g (R.step s (tm s k) x z) ∂gauss - s ^ 2 * …) ≤ 1 + rexp (s ^ 2 * …) * tilt γ (s ^ 2) f w x * rexp (R.γ (tm s k) * (coleHopf γ (s ^ 2) f x - R.Φ (tm s k) x - (s ^ 2 * 174e-39 + c)))
        have h := low (f := fun x => R.Φ (tm s (k + 1)) x + γ⁻¹ * g x) (by fun_prop) x
        --> h : ∫ (z : ℝ), R.Φ (tm s (k + 1)) (R.step s (tm s k) x z) + γ⁻¹ * g (R.step s (tm s k) x z) ∂gauss ≤ coleHopf γ (s ^ 2) (fun x => R.Φ (tm s (k + 1)) x + γ⁻¹ * g x) x + s ^ 2 * γ / 2 * R.m (tm s k) x ^ 2
        isplit at h
        --> h : ∫ (a : ℝ), R.Φ (tm s (k + 1)) (R.step s (tm s k) x a) ∂gauss + γ⁻¹ * ∫ (a : ℝ), g (R.step s (tm s k) x a) ∂gauss ≤ …
        refine (exp_le_exp.2 ?_).trans ((exp_le_tilt γ0.ne' hf lΦ lg hw l (s ^ 2) x).trans ?_)
        --> ⊢ … - … ≤ γ * (coleHopf γ (s ^ 2) (fun x => R.Φ (tm s (k + 1)) x + γ⁻¹ * g x) x - coleHopf γ (s ^ 2) (fun x => R.Φ (tm s (k + 1)) x) x)
        · linear_combination γ * (h + hop x + weak x) + 1.626303258728256651011179201304912567138671875e-53 * γ1 + 3.794707603699265519026084803044795989990234375e-54 * sq_nonneg s - (∫ z, g (R.step s (tm s k) x z) ∂gauss) * mul_inv_cancel₀ γ0.ne'
        --> ⊢ 1 + tilt γ (s ^ 2) f w x * rexp (γ * (coleHopf γ (s ^ 2) f x - coleHopf γ (s ^ 2) (fun x => R.Φ (tm s (k + 1)) x) x - c)) ≤ …
        · rw [mul_comm (exp _), mul_assoc, ← exp_add]
          --> ⊢ … ≤ 1 + tilt γ (s ^ 2) f w x * rexp (s ^ 2 * … + R.γ (tm s k) * …)
          refine add_le_add_right (mul_le_mul_of_nonneg_left (exp_le_exp.2 ?_) (t0 x)) _
          --> ⊢ γ * (coleHopf γ (s ^ 2) f x - coleHopf γ (s ^ 2) (fun x => R.Φ (tm s (k + 1)) x) x - c) ≤ s ^ 2 * 17763568394002504646778106689453125e-69 + R.γ (tm s k) * (coleHopf γ (s ^ 2) f x - R.Φ (tm s k) x - (s ^ 2 * 174e-39 + c))
          linear_combination γ * (low lΦ x + weak x + s ^ 2 * (abs_le.1 (R.back _ (G.mem (Nat.le_of_succ_le hk)) x)).1) +
            mul_add_mul_le_mul_add_mul γ2 (u' x) + (3.47e-37 + 1.08420217248550443400745280086994171142578125e-53) * γ1 + (1.7381868394002504646778106689453125e-35 - 1.192622389734054877408198080956935882568359375e-53) * sq_nonneg s
    --> h : ∫ (z : Fin K → ℝ), ∫ (z_1 : ℝ), g (R.step s (tm s k) (R.X s k z) z_1) ∂gauss - s ^ 2 * 21684043449710088680149056017398834228515625e-96 ∂gaussPi (Fin K) - tm s k * 21684043449710088680149056017398834228515625e-96 ≤ rexp (tm s k * 17763568394002504646778106689453125e-69) * (R.steps s k).mean (fun h => coleHopf γ (s ^ 2) f h) (fun x => rexp (s ^ 2 * 17763568394002504646778106689453125e-69) * tilt γ (s ^ 2) f w x) 0
    have := bg.tame.comp (R.lin_X (K := K) (s := s) k)
    --> this : Tame fun x => ∫ (z : ℝ), g (R.step s (tm s k) (R.X s k x) z) ∂gauss
    isplit at h
    --> h : ∫ (a : Fin K → ℝ), ∫ (z : ℝ), g (R.step s (tm s k) (R.X s k a) z) ∂gauss ∂gaussPi (Fin K) - … - … ≤ …
    rw [mean_const_mul (G.valid (by omega)) (by fun_prop) (by fun_prop)] at h
    --> h : … ≤ … * (… * (R.steps s k).mean (fun h => coleHopf γ (s ^ 2) f h) (tilt γ (s ^ 2) f w) 0)
    unfold X
    --> ⊢ ∫ (z : Fin K → ℝ), g (R.step s (tm s k) (R.X s k z) (noise k z)) ∂gaussPi (Fin K) - … ≤ …
    rw [integral_noise hk (fun y z => g (R.step s (tm s k) (R.X s k y) z)) fun _ _ h => by simp only [R.dep_X k h], tm, add_mul, add_mul, exp_add,
      ← sub_sub, sub_right_comm, mul_assoc]
    --> ⊢ ∫ (g_1 : Fin K → ℝ), ∫ (z : ℝ), g (R.step s (tm s k) (R.X s k g_1) z) ∂gauss ∂gaussPi (Fin K) - s ^ 2 * … - tm s k * 21684043449710088680149056017398834228515625e-96 ≤ rexp (tm s k * …) * (rexp (s ^ 2 * 17763568394002504646778106689453125e-69) * …)
    exact h

theorem approx : R.Approx (R.steps s K) := by
  obtain ⟨h1, h2⟩ := G.sums le_rfl
  --> h1 : |(List.map (fun s => s.1 * s.2) (R.steps s K)).sum - (1 - R.c (tm s K))| ≤ tm s K * 542101086242752217003726400434970855712890625e-98
  --> h2 : |(R.steps s K).moment 0 - R.mom (tm s K)| ≤ tm s K * 542101086242752217003726400434970855712890625e-98
  have h3 := G.flow_le le_rfl
  --> h3 : (R.steps s K).flow (R.Φ (tm s K)) 0 ≤ R.Φ 0 0 + tm s K * 174e-39
  have q1 := R.q1
  --> q1 : R.q ≤ 0.35
  rw [G.last] at h1 h2 h3
  --> h1 : |… - (1 - R.c R.q)| ≤ R.q * …
  --> h2 : |(R.steps s K).moment 0 - R.mom R.q| ≤ R.q * 542101086242752217003726400434970855712890625e-98
  --> h3 : (R.steps s K).flow (R.Φ R.q) 0 ≤ R.Φ 0 0 + R.q * 174e-39
  refine ⟨G.valid le_rfl, R.time_steps.trans G.last, List.forall_mem_map.2 fun j hj => ?_, by linarith, by linarith,
    by unfold Steps.parisi Funs.val; linarith [(abs_le.1 h2).1], fun f g hf hB mg hg => ?_⟩
  --> j : ℕ;  hj : j ∈ List.range K  ⊢ (R.γ (tm s (j + 1)), s ^ 2).1 ≤ R.γ R.q
  · have := G.mem (List.mem_range.1 hj)
    --> this : tm s j.succ ∈ Set.Icc 0 R.q
    exact R.γ_le_γ this.1 this.2 le_rfl
  --> f g : ℝ → ℝ;  hf : Lin f;  hB : ∀ (x : ℝ), |f x - R.E x| ≤ 23283064365386962890625e-45
  --> mg : Measurable g;  hg : ∀ (x : ℝ), |g x| ≤ 1
  --> ⊢ ∫ (x : ℝ), g x ∂ R.law - (R.steps s K).mean f g 0 ≤ 116415321826934814453125e-45
  · have bg : Bdd g := ⟨mg, 1, hg⟩
    have tg := bg.tame
    --> tg : Tame g
    have g0 x : 0 ≤ 2.3283064365386962890625e-27 * (g x + 1) := by linarith [(abs_le.1 (hg x)).1]
    have V := G.valid le_rfl
    --> V : (R.steps s K).Valid
    have h := G.le_mean (g := fun x => 2.3283064365386962890625e-27 * (g x + 1)) (w := fun x => exp (-(R.q * 1.7763568394002504646778106689453125e-35)) * (2.3283064365386962890625e-27 * (g x + (1 + 1.07102096080780029296875e-22)))) (c := 2.3283064365386962890625e-23)
      le_rfl hf (by fun_prop) (by fun_prop) (fun x => mul_nonneg (exp_nonneg _) (by linarith [g0 x]))
      (fun x => by rw [G.last]; linarith [le_of_abs_le (hB x)]) fun x => (exp_le_one_add _).trans <| by
        --> x : ℝ
        --> ⊢ 1 + 23283064365386962890625e-49 * (g x + 1) * rexp (23283064365386962890625e-49 * (g x + 1)) ≤ 1 + rexp (-(R.q * 17763568394002504646778106689453125e-69)) * (23283064365386962890625e-49 * (g x + (1 + 107102096080780029296875e-45))) * rexp (R.γ (tm s K) * (f x - R.Φ (tm s K) x - 23283064365386962890625e-45))
        have g1 := le_of_abs_le (hg x)
        --> g1 : g x ≤ 1
        have := R.γ_pos R.q0 le_rfl
        --> this : 0 < R.γ R.q
        have := g0 x
        --> this : 0 ≤ 23283064365386962890625e-49 * (g x + 1)
        have : 0 ≤ 2.3283064365386962890625e-27 * (g x + (1 + 1.07102096080780029296875e-22)) := by linarith
        grw [mul_comm (exp _), mul_assoc _ (exp _), ← exp_add, G.last, ← add_one_le_exp (-_ + _), ← (abs_le.1 (hB x)).1,
          exp_le_exp.2 (show 2.3283064365386962890625e-27 * (g x + 1) ≤ 4.656612873077392578125e-27 by linarith), exp_bound_div_one_sub_of_interval (by norm_num) (by norm_num), q1]
        --> ⊢ 1 + … * (1 / (1 - 4656612873077392578125e-48)) ≤ 1 + 23283064365386962890625e-49 * … * (-(0.35 * 17763568394002504646778106689453125e-69) + R.γ R.q * (-23283064365386962890625e-45 - 23283064365386962890625e-45) + 1)
        nlinarith only [R.γ_le, this, g1]
    --> h : ∫ (z : Fin K → ℝ), 23283064365386962890625e-49 * (g (R.X s K z) + 1) ∂gaussPi (Fin K) - tm s K * 21684043449710088680149056017398834228515625e-96 ≤ rexp (tm s K * 17763568394002504646778106689453125e-69) * (R.steps s K).mean f (fun x => rexp (-(R.q * 17763568394002504646778106689453125e-69)) * (23283064365386962890625e-49 * (g x + (1 + 107102096080780029296875e-45)))) 0
    rw [G.last] at h
    --> h : … - R.q * … ≤ rexp … * (R.steps s K).mean f (fun x => rexp (-(R.q * 17763568394002504646778106689453125e-69)) * …) 0
    isplit at h
    --> h : 23283064365386962890625e-49 * (∫ (a : Fin K → ℝ), g (R.X s K a) ∂gaussPi (Fin K) + 1) - … ≤ …
    simp (disch := fun_prop) only [mean_const_mul V hf, mean_add V hf, mean_const V hf, exp_neg, mul_inv_cancel_left₀ (exp_ne_zero _)] at h
    --> h : … ≤ 23283064365386962890625e-49 * ((R.steps s K).mean f g 0 + (1 + 107102096080780029296875e-45))
    linarith [(abs_le.1 (G.tv_law mg hg)).1]

end Grid

theorem eventually_approx : ∀ᶠ K : ℕ in atTop, R.Approx (R.steps √(R.q / K) K) :=
  R.eventually_grid.mono fun _ => Grid.approx

namespace Approx

variable {R} (A : R.Approx L)
include A

theorem le' : ∀ s ∈ L, s.1 ≤ 1.1 := fun s h => (A.le s h).trans R.γ_le

/-- **R2**, the law. -/
theorem mean_near (hf : Lin f) (h2 : ∀ x, |f x - R.E x| ≤ 2.3283064365386962890625e-23) (mg : Measurable g) (hg : ∀ x, |g x| ≤ B) :
    |L.mean f g 0 - ∫ x, g x ∂ R.law| ≤ B * 1.16415321826934814453125e-22 := by
  rcases ((abs_nonneg _).trans (hg 0)).eq_or_lt with rfl | B0
  --> hg : ∀ (x : ℝ), |g x| ≤ 0
  --> ⊢ |L.mean f g 0 - ∫ (x : ℝ), g x ∂ R.law| ≤ 0 * 116415321826934814453125e-45
  · simp [show g = fun _ => 0 from funext (by simpa using hg), mean_const A.valid hf]
  --> B0 : 0 < B
  have h {c} (e : |c| = B) := A.lower f _ hf h2 (mg.const_mul c⁻¹) fun x => by grw [abs_mul, hg, abs_inv, e, inv_mul_le_one]
  --> h : ∀ {c : ℝ}, |c| = B → ∫ (x : ℝ), c⁻¹ * g x ∂ R.law - L.mean f (fun x => c⁻¹ * g x) 0 ≤ 116415321826934814453125e-45
  simp only [integral_const_mul, mean_const_mul A.valid hf (Bdd.tame ⟨mg, B, hg⟩), ← mul_sub] at h
  --> h : ∀ {c : ℝ}, |c| = B → c⁻¹ * (∫ (a : ℝ), g a ∂ R.law - L.mean f g 0) ≤ 116415321826934814453125e-45
  exact abs_sub_le_iff.2 ⟨(inv_mul_le_iff₀ B0).1 (by linear_combination h ((abs_neg B).trans (abs_of_pos B0))), (inv_mul_le_iff₀ B0).1 (h (abs_of_pos B0))⟩

/-- **R2**, the value. -/
theorem parisi_le (hf : Lin f) (h2 : ∀ x, |f x - R.E x| ≤ 2.3283064365386962890625e-23) : L.parisi f ≤ R.val + ∫ x, f x - R.E x ∂ R.law + 6.2e-38 := by
  have t := hf.sub R.lin_E
  --> t : Lin fun x => f x - R.E x
  have := parisi_le_add A.valid R.lin_E hf (t.tame.add (.const 1.08420217248550443400745280086994171142578125e-45)) (by norm_num) A.le' fun x => by
    --> x : ℝ
    --> ⊢ rexp (1.1 * (f x - R.E x)) ≤ 1 + 1.1 * (f x - R.E x + 108420217248550443400745280086994171142578125e-89)
    linarith [le_of_abs_le (abs_exp_sub_one_sub_id_le (x := 1.1 * (f x - R.E x)) (by grw [abs_mul, h2]; norm_num)), sq_le_sq' (abs_le.1 (h2 x)).1 (abs_le.1 (h2 x)).2]
  --> this : L.parisi f ≤ L.parisi R.E + L.mean R.E (fun x => f x - R.E x + 108420217248550443400745280086994171142578125e-89) 0
  rw [mean_add A.valid R.lin_E t.tame (.const _), mean_const A.valid R.lin_E] at this
  --> this : L.parisi f ≤ L.parisi R.E + (L.mean R.E (fun x => f x - R.E x) 0 + (fun x => …) 0)
  linarith [A.upper, le_of_abs_le (A.mean_near R.lin_E (by norm_num) t.1 h2)]

end Approx

end Ref

end

end QSK.Parisi
end

section -- Path.Stair
/-! The family of truncations of the reference `γ`. -/

namespace QSK.Path

noncomputable section

open MeasureTheory Real Set Filter Topology Many Parisi

/-- An increasing step function with steps of length `v`. -/
structure Stair where
  (g : ℕ → ℝ) (v Γ : ℝ)
  v0 : 0 < v
  pos : ∀ k, 0 < g k
  mono : Monotone g
  le : ∀ k, g k ≤ Γ

def area (L : Steps) : ℝ := (L.map fun s => s.1 * s.2).sum

namespace Stair
variable (G : Stair) {k j : ℕ} {q c : ℝ} {f m : ℝ → ℝ}

def full : ℕ → Steps
  | 0 => []
  | k + 1 => (G.g k, G.v) :: full k

def part (k : ℕ) (q : ℝ) : Steps := (G.g k, q - k * G.v) :: G.full k

def cell (k : ℕ) : Set ℝ := Icc (k * G.v) ((k + 1) * G.v)

def idx (q : ℝ) : ℕ := ⌈q / G.v - 1⌉₊

def upto (q : ℝ) : Steps := G.part (G.idx q) q

theorem idx_le : G.idx q ≤ k ↔ q ≤ (k + 1) * G.v := by rw [idx, Nat.ceil_le, sub_le_iff_le_add, div_le_iff₀ G.v0]

theorem idx_lt (q0 : 0 < q) : G.idx q * G.v < q := by
  cases e : G.idx q with
  --> e : G.idx q = 0  ⊢ ↑0 * G.v < q
  | zero => simpa
  --> k : ℕ;  e : G.idx q = k + 1  ⊢ ↑(k + 1) * G.v < q
  | succ k => rw [← not_le, Nat.cast_succ, ← idx_le]; /-> ⊢ ¬G.idx q ≤ k -/ omega

theorem mem_cell (q0 : 0 < q) : q ∈ G.cell (G.idx q) := ⟨(G.idx_lt q0).le, G.idx_le.1 le_rfl⟩

theorem lev_full : ∀ k, lev (G.full k) ≤ G.g k
  | 0 => (G.pos 0).le
  | k + 1 => G.mono k.le_succ

theorem descending_full : ∀ k, Descending (G.full k)
  | 0 => .nil
  | k + 1 => .cons (G.pos k) G.v0.le (G.lev_full k) (descending_full k)

theorem descending (q0 : 0 < q) : Descending (G.upto q) :=
  .cons (G.pos _) (sub_nonneg.2 (G.mem_cell q0).1) (G.lev_full _) (G.descending_full _)

theorem time_full : ∀ k, (G.full k).time = k * G.v
  | 0 => by simp [full, time_nil]
  | k + 1 => by simp [full, time_cons, time_full k, add_mul, add_comm]

theorem time_part : (G.part k q).time = q := by simp [part, time_cons, time_full]

/-- A step of length zero changes nothing. -/
theorem upto_eq (Φ : Steps → ℝ) (e : ∀ γ ≠ 0, ∀ L, Φ ((γ, 0) :: L) = Φ L) (h : q ∈ G.cell k) : Φ (G.upto q) = Φ (G.part k q) := by
  rcases (G.idx_le.2 h.2).eq_or_lt with rfl | l
  --> h : q ∈ G.cell (G.idx q)  ⊢ Φ (G.upto q) = Φ (G.part (G.idx q) q)
  · rfl
  --> l : G.idx q < k
  have l' := G.idx_le.1 (le_refl (G.idx q))
  --> l' : q ≤ (↑(G.idx q) + 1) * G.v
  unfold upto
  --> ⊢ Φ (G.part (G.idx q) q) = Φ (G.part k q)
  generalize G.idx q = j at *
  --> j : ℕ;  l : j < k;  l' : q ≤ (↑j + 1) * G.v  ⊢ Φ (G.part j q) = Φ (G.part k q)
  obtain rfl : k = j + 1 := le_antisymm (Nat.cast_le.1 ((le_of_mul_le_mul_right (h.1.trans l') G.v0).trans (Nat.cast_succ j).ge)) l
  --> ⊢ Φ (G.part j q) = Φ (G.part (j + 1) q)
  obtain rfl := h.1.antisymm (mod_cast l')
  --> l' : ↑(j + 1) * G.v ≤ (↑j + 1) * G.v;  h : ↑(j + 1) * G.v ∈ G.cell (j + 1)
  --> ⊢ Φ (G.part j (↑(j + 1) * G.v)) = Φ (G.part (j + 1) (↑(j + 1) * G.v))
  simp [part, e _ (G.pos _).ne', full, add_mul]

theorem area_eq (h : q ∈ G.cell k) : area (G.upto q) = area (G.part k q) := G.upto_eq area (by simp [area]) h

theorem area_part (k : ℕ) (q : ℝ) : area (G.part k q) = area (G.part k 0) + G.g k * q := by simp [area, part]; /-> ⊢ G.g k * (q - ↑k * G.v) + (List.map (fun s => s.1 * s.2) (G.full k)).sum = -(G.g k * (↑k * G.v)) + (List.map (fun s => s.1 * s.2) (G.full k)).sum + G.g k * q -/ ring

theorem area_succ : area (G.part (k + 1) q) = area (G.part k q) + (G.g (k + 1) - G.g k) * (q - (k + 1) * G.v) := by
  simp [area, part, full]; /-> ⊢ G.g (k + 1) * (q - (↑k + 1) * G.v) + (G.g k * G.v + (List.map (fun s => s.1 * s.2) (G.full k)).sum) = G.g k * (q - ↑k * G.v) + (List.map (fun s => s.1 * s.2) (G.full k)).sum + … -/ ring

theorem area_le (q0 : 0 < q) (j : ℕ) : area (G.part j q) ≤ area (G.upto q) := by
  have p k := sub_nonneg.2 (G.mono (Nat.le_succ k))
  --> p : ∀ (k : ℕ), 0 ≤ G.g k.succ - G.g k
  rcases le_total j (G.idx q) with l | l
  --> l : j ≤ G.idx q
  · induction l using Nat.decreasingInduction with
    --> ⊢ area (G.part (G.idx q) q) ≤ area (G.upto q)
    | self => rfl
    --> k : ℕ;  l : k < G.idx q;  ih : area (G.part (k + 1) q) ≤ area (G.upto q)
    --> ⊢ area (G.part k q) ≤ area (G.upto q)
    | of_succ k l ih => linarith [G.area_succ (k := k) (q := q), mul_le_mul_of_nonneg_left (not_le.1 (G.idx_le.not.1 l.not_ge)).le (p k)]
  --> l : G.idx q ≤ j
  · induction j, l using Nat.le_induction with
    --> ⊢ area (G.part (G.idx q) q) ≤ area (G.upto q)
    | base => rfl
    --> k : ℕ;  l : G.idx q ≤ k;  ih : area (G.part k q) ≤ area (G.upto q)
    --> ⊢ area (G.part (k + 1) q) ≤ area (G.upto q)
    | succ k l ih => linarith [G.area_succ (k := k) (q := q), mul_le_mul_of_nonneg_left (G.idx_le.1 l) (p k)]

theorem exists_cell (q0 : 0 < q) (d : ℝ) : ∃ k, ∀ᶠ e in 𝓝[≥] 0, q + e * d ∈ G.cell k ∩ Ioi 0 := by
  have t : Tendsto (q + · * d) (𝓝[≥] 0) (𝓝 q) := tendsto_nhdsWithin_of_tendsto_nhds (Continuous.tendsto' (by fun_prop) _ _ (by simp))
  rcases le_total 0 d with l | l
  --> l : 0 ≤ d
  · use ⌊q / G.v⌋₊
    --> ⊢ ∀ᶠ (e : ℝ) in 𝓝[≥] 0, q + e * d ∈ G.cell ⌊q / G.v⌋₊ ∩ Ioi 0
    filter_upwards [t.eventually_le_const ((div_lt_iff₀ G.v0).1 (Nat.lt_floor_add_one _)), self_mem_nhdsWithin] with e h e0
    --> e : ℝ;  h : q + e * d ≤ (↑⌊q / G.v⌋₊ + 1) * G.v;  e0 : e ∈ Ici 0
    have := le_add_of_nonneg_right (a := q) (mul_nonneg e0 l)
    --> this : q ≤ q + e * d
    exact ⟨⟨((le_div_iff₀ G.v0).1 (Nat.floor_le (div_pos q0 G.v0).le)).trans this, h⟩, q0.trans_le this⟩
  --> l : d ≤ 0
  · use G.idx q
    --> ⊢ ∀ᶠ (e : ℝ) in 𝓝[≥] 0, q + e * d ∈ G.cell (G.idx q) ∩ Ioi 0
    filter_upwards [t.eventually_const_le (G.idx_lt q0), t.eventually_const_lt q0, self_mem_nhdsWithin] with e h h' e0
    --> e : ℝ;  h : ↑(G.idx q) * G.v ≤ q + e * d;  h' : 0 < q + e * d;  e0 : e ∈ Ici 0
    exact ⟨⟨h, add_le_of_le_of_nonpos (G.mem_cell q0).2 (mul_nonpos_of_nonneg_of_nonpos e0 l)⟩, h'⟩

theorem exists_law (q : ℝ) (f : ℝ → ℝ) : ∃ P : Law G.Γ, 0 < q → ∀ m, Terminal f m →
    P.Of (G.upto q).reverse f m ∧ ∀ φ ψ, Bdd φ → Bdd ψ → P.B φ ψ = hess (G.upto q) f (φ |·|) (ψ |·|) := by
  have k {q f m} (q0 : 0 < q) (T : Terminal f m) := (G.descending q0).law T (G.le _) (q0.trans_eq G.time_part.symm)
  --> k : ∀ {q : ℝ} {f m : ℝ → ℝ}, 0 < q → Terminal f m → ∃ P, P.Of (List.reverse (G.upto q)) f m ∧ ∀ (φ ψ : ℝ → ℝ), Bdd φ → Bdd ψ → P.B φ ψ = hess (G.upto q) f (fun x => φ |x|) fun x => ψ |x|
  by_cases h : 0 < q ∧ ∃ m, Terminal f m
  --> h : 0 < q ∧ ∃ m, Terminal f m
  · obtain ⟨q0, m, T⟩ := h
    --> q0 : 0 < q;  m : ℝ → ℝ;  T : Terminal f m
    exact (k q0 T).imp fun _ h _ _ T' => (funext fun h => (T.deriv h).unique (T'.deriv h)) ▸ h
  --> h : ¬(0 < q ∧ ∃ m, Terminal f m)
  · exact (k one_pos ⟨fun _ _ _ => le_refl 0, fun h => hasDerivAt_const h _, by simp⟩).imp fun _ _ q0 m T => (h ⟨q0, m, T⟩).elim

theorem piece : Piece (fun q => c - area (G.upto q)) (fun q => Steps.parisi (G.upto q).reverse)
    (fun q f => (G.exists_law q f).choose) (G.cell k ∩ Ioi 0) (G.g k) := by
  refine ⟨(convex_Icc ..).inter (convex_Ioi 0), fun q h q' h' => ?_, @fun S q d f m z f' hS b M dq C T s hs => ?_⟩
  --> q : ℝ;  h : q ∈ G.cell k ∩ Ioi 0;  q' : ℝ;  h' : q' ∈ G.cell k ∩ Ioi 0
  --> ⊢ c - area (G.upto q') = c - area (G.upto q) - G.g k * (q' - q)
  · rw [G.area_eq h.1, G.area_eq h'.1, G.area_part k q, G.area_part k q']
    --> ⊢ c - (area (G.part k 0) + G.g k * q') = c - (area (G.part k 0) + G.g k * q) - G.g k * (q' - q)
    ring
  --> S : Set ℝ;  q : ℝ → ℝ;  d : ℝ;  f m z f' : ℝ → ℝ → ℝ;  hS : Convex ℝ S;  b : BC q
  --> M : MapsTo q S (G.cell k ∩ Ioi 0);  dq : ∀ s ∈ S, HasDerivWithinAt q d S s;  C : Curve S f m z f'
  --> T : ∀ (s : ℝ), Terminal (f s) (m s);  s : ℝ;  hs : s ∈ S
  --> ⊢ let μ := ⋯.choose; let ψ := fun h => f' s h + d * (z s h + G.g k * m s h ^ 2) / 2; HasDerivWithinAt (fun s => Steps.parisi (List.reverse (G.upto (q s))) (f s)) (μ.E ψ - d * G.g k * q s / 2) S s ∧ ∀ {φ φ₁ φ₂ φ' : ℝ → ℝ → ℝ}, Curve S φ φ₁ φ₂ φ' → (BC fun x => φ x.1 x.2) → HasDerivWithinAt (fun s => ⋯.choose.E (φ s)) ((μ.E fun h => φ' s h + d * (φ₂ s h / 2 + G.g k * m s h * φ₁ s h)) + μ.B (φ s) ψ) S s
  have O s (hs : s ∈ S) := (G.exists_law (q s) (f s)).choose_spec (M hs).2 _ (T s)
  --> O : ∀ s ∈ S, ⋯.choose.Of (List.reverse (G.upto (q s))) (f s) (m s) ∧ ∀ (φ ψ : ℝ → ℝ), Bdd φ → Bdd ψ → ⋯.choose.B φ ψ = hess (G.upto (q s)) (f s) (fun x => φ |x|) fun x => ψ |x|
  have t0 {γ f φ} (γ0 : γ ≠ 0) : tilt γ 0 f φ = φ := funext fun h => by simp [tilt, coleHopf_zero γ0]
  have ev {φ : ℝ → ℝ} (e : ∀ x, φ (-x) = φ x) : (φ |·|) = φ := funext fun x => by rcases abs_choice x with h | h <;> simp [h, e]
  have eE s (hs : s ∈ S) {φ} (t : Tame φ) : (G.exists_law (q s) (f s)).choose.E φ = ex (G.part k (q s)) (f s) (φ |·|) := by
    rw [(O s hs).1.mean φ t]
    --> ⊢ Steps.mean (List.reverse (G.upto (q s))) (f s) (fun x => φ |x|) 0 = ex (G.part k (q s)) (f s) fun x => φ |x|
    exact G.upto_eq (ex · _ _) (fun _ γ0 _ => by rw [ex_cons, t0 γ0, coleHopf_zero γ0]) (M hs).1
  have sym {φ φ₁ φ₂ φ'} (C : Curve S φ φ₁ φ₂ φ') : Bdd (φ₁ s) ∧ Bdd (φ₂ s) ∧ Bdd (φ' s) ∧ (Curve S φ φ₁ φ₂ fun s h => φ' s |h|) ∧
      ∀ h, φ₁ s (-h) = -φ₁ s h ∧ φ₂ s (-h) = φ₂ s h := by
    have := deriv_reflect 1 (C.d₁ s) (by simp [C.even])
    --> this : ∀ (x : ℝ), φ₁ s (-x) = -1 * φ₁ s x
    refine ⟨(C.bc₁.slice s).bdd, (C.bc₂.slice s).bdd, (C.bc'.slice s).bdd, ?_, by simp [this, deriv_reflect _ (C.d₂ s) this]⟩
    --> ⊢ Curve S φ φ₁ φ₂ fun s h => φ' s |h|
    exact { C with
      d' s hs h := by simpa only [congrFun (ev (C.even _)) h] using C.d' s hs |h|
      bc' := C.bc'.comp (continuous_id.prodMap continuous_abs) }
  obtain ⟨_, _, _, C, e⟩ := sym C
  --> left✝² : Bdd (m s);  left✝¹ : Bdd (z s);  left✝ : Bdd (f' s);  C : Curve S f m z fun s h => f' s |h|
  --> e : ∀ (h : ℝ), m s (-h) = -m s h ∧ z s (-h) = z s h
  have D {φ φ₁ φ₂ φ'} (C' : Curve S φ φ₁ φ₂ φ') := (G.descending_full k).flows_cons hS hs (G.pos k).ne' (b.sub (.const (k * G.v)))
    (fun s hs => sub_nonneg.2 (M hs).1.1) (fun s hs => (dq s hs).sub_const _) C C'
  --> D : ∀ {φ φ₁ φ₂ φ' : ℝ → ℝ → ℝ}, Curve S φ φ₁ φ₂ φ' → Flows S s (fun s => (G.g k, q s - ↑k * G.v) :: G.full k) f (fun s h => f' s |h| + d * (z s h + G.g k * m s h ^ 2) / 2) φ fun s h => φ' s h + d * (φ₂ s h / 2 + G.g k * m s h * φ₁ s h)
  refine ⟨?_, @fun φ _ _ _ C' b => ?_⟩
  --> ⊢ HasDerivWithinAt … ((⋯.choose.E fun h => f' s h + d * (z s h + G.g k * m s h ^ 2) / 2) - d * G.g k * q s / 2) S s
  · refine (((D C).1.fun_sub (((((dq s hs).fun_pow 2).sub_const ((k * G.v) ^ 2)).const_mul (G.g k / 4)).const_add
      (Steps.moment (G.full k).reverse 0 / 2))).congr_of_mem (fun t ht => ?_) hs).congr_deriv ?_
    --> t : ℝ;  ht : t ∈ S
    --> ⊢ Steps.parisi (List.reverse (G.upto (q t))) (f t) = top ((fun s => (G.g k, q s - ↑k * G.v) :: G.full k) t) (f t) - (Steps.moment (List.reverse (G.full k)) 0 / 2 + G.g k / 4 * (q t ^ 2 - (↑k * G.v) ^ 2))
    · refine (G.upto_eq (fun L => top L (f t) - Steps.moment L.reverse 0 / 2) (fun _ γ0 _ => ?_) (M ht).1).trans ?_
      --> γ0 : x✝¹ ≠ 0;  x✝ : List (ℝ × ℝ)
      --> ⊢ top ((x✝¹, 0) :: x✝) (f t) - Steps.moment ((x✝¹, 0) :: x✝).reverse 0 / 2 = top x✝ (f t) - Steps.moment x✝.reverse 0 / 2
      · simp [top_cons, coleHopf_zero γ0, moment_append, Steps.moment]
      --> ⊢ top (G.part k (q t)) (f t) - Steps.moment (List.reverse (G.part k (q t))) 0 / 2 = …
      · simp only [part, List.reverse_cons, moment_append, Steps.moment, time_reverse, time_full]
        --> ⊢ top ((G.g k, q t - ↑k * G.v) :: G.full k) (f t) - (… + (G.g k * (q t - ↑k * G.v) * (0 + ↑k * G.v + (q t - ↑k * G.v) / 2) + 0)) / 2 = top ((G.g k, q t - ↑k * G.v) :: G.full k) (f t) - (Steps.moment (List.reverse (G.full k)) 0 / 2 + …)
        ring
    --> ⊢ ex ((fun s => (G.g k, q s - ↑k * G.v) :: G.full k) s) (f s) ((fun s h => f' s |h| + d * (z s h + G.g k * m s h ^ 2) / 2) s) - G.g k / 4 * (↑2 * q s ^ (2 - 1) * d) = … - d * G.g k * q s / 2
    · rw [eE s hs (by tame)]
      --> ⊢ … = (ex (G.part k (q s)) (f s) fun x => f' s |x| + d * (z s |x| + G.g k * m s |x| ^ 2) / 2) - d * G.g k * q s / 2
      refine congr(ex _ _ $(funext fun x => ?_) - $(by ring))
      --> x : ℝ
      --> ⊢ f' s |x| + d * (z s x + G.g k * m s x ^ 2) / 2 = f' s |x| + d * (z s |x| + G.g k * m s |x| ^ 2) / 2
      rcases abs_choice x with h | h <;> simp [h, e]
  --> φ : ℝ → ℝ → ℝ;  C' : Curve S φ x✝² x✝¹ x✝;  b : BC fun x => φ x.1 x.2
  --> ⊢ HasDerivWithinAt (fun s => ⋯.choose.E (φ s)) ((⋯.choose.E fun h => x✝ s h + d * (x✝¹ s h / 2 + G.g k * m s h * x✝² s h)) + ⋯.choose.B (φ s) …) S s
  · obtain ⟨_, _, _, C', e'⟩ := sym C'
    --> left✝² : Bdd (x✝² s);  left✝¹ : Bdd (x✝¹ s);  left✝ : Bdd (x✝ s)
    --> C' : Curve S φ x✝² x✝¹ fun s h => x✝ s |h|
    --> e' : ∀ (h : ℝ), x✝² s (-h) = -x✝² s h ∧ x✝¹ s (-h) = x✝¹ s h
    refine ((D C').2.congr_of_mem (fun t ht => ?_) hs).congr_deriv ?_
    --> t : ℝ;  ht : t ∈ S
    --> ⊢ ⋯.choose.E (φ t) = ex ((fun s => (G.g k, q s - ↑k * G.v) :: G.full k) t) (f t) (φ t)
    · rw [eE t ht (b.slice t).tame, ev (C'.even t), part]
    --> ⊢ ex ((fun s => (G.g k, q s - ↑k * G.v) :: G.full k) s) (f s) ((fun s h => x✝ s |h| + …) s) + hess ((fun s => (G.g k, q s - ↑k * G.v) :: G.full k) s) (f s) (φ s) ((fun s h => f' s |h| + d * (z s h + G.g k * m s h ^ 2) / 2) s) = (⋯.choose.E fun h => x✝ s h + d * (x✝¹ s h / 2 + G.g k * m s h * x✝² s h)) + …
    rw [eE s hs (by tame), (O s hs).2 _ _ (b.slice s).bdd (by tame), ev (C'.even s), G.upto_eq (hess · _ _ _) ?_ (M hs).1]
    --> ⊢ … = (ex (G.part k (q s)) (f s) fun x => x✝ s |x| + d * (x✝¹ s |x| / 2 + G.g k * m s |x| * x✝² s |x|)) + hess (G.part k (q s)) (f s) (φ s) fun x => f' s |x| + d * (z s |x| + G.g k * m s |x| ^ 2) / 2
    · refine congr(ex _ _ $(funext fun x => ?_) + hess _ _ _ $(funext fun x => ?_)) <;> rcases abs_choice x with h | h <;> simp [h, e, e']
    --> ⊢ ∀ (γ : ℝ), γ ≠ 0 → ∀ (L : List (ℝ × ℝ)), (hess ((γ, 0) :: L) (f s) (φ s) fun x => f' s |x| + d * (z s |x| + G.g k * m s |x| ^ 2) / 2) = hess L (f s) (φ s) fun x => f' s |x| + d * (z s |x| + G.g k * m s |x| ^ 2) / 2
    · intro γ γ0 L
      --> γ : ℝ;  γ0 : γ ≠ 0;  L : List (ℝ × ℝ)
      simp only [hess, pairs, ex_cons, t0 γ0, coleHopf_zero γ0, lev.eq_2]
      --> ⊢ (γ * ex L (f s) fun h => φ s h * (f' s |h| + d * (z s |h| + G.g k * m s |h| ^ 2) / 2)) - ((pairs L (f s) (φ s) …) + (γ - lev L) * ex L (f s) fun h => φ s h * (f' s |h| + d * (z s |h| + G.g k * m s |h| ^ 2) / 2)) = (lev L * ex L (f s) fun h => φ s h * (f' s |h| + d * (z s |h| + G.g k * m s |h| ^ 2) / 2)) - pairs L (f s) (φ s) …
      ring

theorem concave : ConcaveOn ℝ (Ioi 0) fun q => c - area (G.upto q) := ⟨convex_Ioi 0, fun x hx y hy a b ha hb e => by
  --> ⊢ a • (fun q => c - area (G.upto q)) x + b • (fun q => c - area (G.upto q)) y ≤ (fun q => c - area (G.upto q)) (a • x + b • y)
  simp only [smul_eq_mul]
  --> ⊢ a * (c - area (G.upto x)) + b * (c - area (G.upto y)) ≤ c - area (G.upto (a * x + b * y))
  grw [← G.area_le hx (G.idx (a * x + b * y)), ← G.area_le hy (G.idx (a * x + b * y))]
  --> ⊢ a * (c - area (G.part (G.idx (a * x + b * y)) x)) + b * (c - area (G.part (G.idx (a * x + b * y)) y)) ≤ c - area (G.upto (a * x + b * y))
  rw [upto, G.area_part _ x, G.area_part _ y, G.area_part _ (_ + _), eq_sub_of_add_eq e]
  --> ⊢ (1 - b) * (c - (area (G.part (G.idx ((1 - b) * x + b * y)) 0) + G.g (G.idx ((1 - b) * x + b * y)) * x)) + b * (c - (area (G.part (G.idx ((1 - b) * x + b * y)) 0) + G.g (G.idx ((1 - b) * x + b * y)) * y)) ≤ c - (area (G.part (G.idx ((1 - b) * x + b * y)) 0) + G.g (G.idx ((1 - b) * x + b * y)) * ((1 - b) * x + b * y))
  linarith⟩

end Stair

/-- `𝔉` is the reference `γ`, truncated at `q` or extended by `Γ`. -/
structure Family.Of (𝔉 : Family) (R : Ref) (c : ℝ) (L : ℝ → Steps) : Prop where
  I : 𝔉.I = {q | 0 < q ∧ c - 𝔉.Γ * (q - R.q) < 1}
  Γ : 𝔉.Γ = R.γ R.q
  lo : ∀ q, 𝔉.lo q = R.γ (min q R.q)
  c_le : ∀ q > 0, 𝔉.c q ≤ c - 𝔉.Γ * (q - R.q)
  c_eq : ∀ q ≥ R.q, 𝔉.c q = c - 𝔉.Γ * (q - R.q)
  approx : R.Approx (L R.q)
  valid : ∀ q > 0, (L q).Valid
  time : ∀ q, (L q).time = q
  le : ∀ q, ∀ s ∈ L q, s.1 ≤ 𝔉.Γ
  P : ∀ q, 𝔉.P q = (L q).parisi
  law : ∀ q > 0, ∀ f m, Terminal f m → (𝔉.law q f).Of (L q) f m
  stair : ∃ G : Stair, G.v ≤ 3.552713678800500929355621337890625e-43 ∧ (∀ k, G.g k = R.γ (min ((k + 1) * G.v) R.q)) ∧ L = fun q => (G.upto q).reverse

theorem exists_parisi_of_grid {R : Ref} {s : ℝ} {K : ℕ} (H : R.Grid s K) (c : ℝ) :
    ∃ (𝔉 : Family) (L : ℝ → Steps), 𝔉.Of R c L ∧ L R.q = R.steps s K := by
  have q0 := R.q0
  --> q0 : 0 < R.q
  have s0 := pow_pos H.s0 2
  --> s0 : 0 < s ^ 2
  have mem {x} (h : 0 ≤ x) : min x R.q ∈ Icc 0 R.q := ⟨le_min h q0.le, min_le_right ..⟩
  have mono {x y} (h : 0 ≤ x) (l : x ≤ y) := R.γ_mono.monotoneOn (mem h) (mem (h.trans l)) (min_le_min_right _ l)
  --> mono : ∀ {x y : ℝ}, 0 ≤ x → x ≤ y → R.γ (min x R.q) ≤ R.γ (min y R.q)
  have pos {x} (h : 0 < x) : 0 < R.γ (min x R.q) := (zero_mul _).symm.trans_lt (R.γ_mono ⟨le_rfl, q0.le⟩ (mem h.le) (lt_min h q0))
  let G : Stair := ⟨fun k => R.γ (min ((k + 1) * s ^ 2) R.q), s ^ 2, R.γ R.q, s0, fun _ => pos (by positivity),
    fun _ _ _ => mono (by positivity) (by gcongr), fun _ => R.γ_mono.monotoneOn (mem (by positivity)) ⟨q0.le, le_rfl⟩ (min_le_right ..)⟩
  have eq := H.last
  --> eq : tm s K = R.q
  rw [tm_eq] at eq
  --> eq : ↑K * s ^ 2 = R.q
  have full k (l : k ≤ K) : (G.full k).reverse = R.steps s k := by
    induction k with
    --> l : 0 ≤ K  ⊢ List.reverse (G.full 0) = R.steps s 0
    | zero => rfl
    | succ k ih =>
      --> ih : k ≤ K → List.reverse (G.full k) = R.steps s k;  l : k + 1 ≤ K
      --> ⊢ List.reverse (G.full (k + 1)) = R.steps s (k + 1)
      have : (k + 1) * s ^ 2 ≤ R.q := by grw [← eq, ← l, Nat.cast_succ]
      rw [Stair.full, List.reverse_cons, ih (by omega), R.steps_succ]
      --> ⊢ R.steps s k ++ [(G.g k, G.v)] = R.steps s k ++ [(R.γ (tm s (k + 1)), s ^ 2)]
      simp [G, tm_eq, this]
  obtain _ | K := K
  --> H : R.Grid s 0;  eq : ↑0 * s ^ 2 = R.q;  full : ∀ k ≤ 0, List.reverse (G.full k) = R.steps s k
  --> ⊢ ∃ 𝔉 L, 𝔉.Of R c L ∧ L R.q = R.steps s 0
  · simp [← eq] at q0
  --> H : R.Grid s (K + 1);  eq : ↑(K + 1) * s ^ 2 = R.q
  --> full : ∀ k ≤ K + 1, List.reverse (G.full k) = R.steps s k
  --> ⊢ ∃ 𝔉 L, 𝔉.Of R c L ∧ L R.q = R.steps s (K + 1)
  push_cast at eq
  --> eq : (↑K + 1) * s ^ 2 = R.q
  have top k (l : K ≤ k) : G.g k = G.Γ := congrArg R.γ (min_eq_right (by grw [← eq, l]))
  have idx : G.idx R.q = K := by simp [Stair.idx, ← eq, G, s0.ne']
  have last : (G.upto R.q).reverse = R.steps s (K + 1) := by
    rw [← full _ le_rfl, Stair.upto, idx, Stair.part, ← eq, add_one_mul, add_sub_cancel_left, Stair.full]
  have line q : c - G.Γ * (q - R.q) = c + area (G.upto R.q) - area (G.part K q) := by
    rw [Stair.upto, idx, G.area_part K q, G.area_part K R.q, top K le_rfl]
    --> ⊢ c - G.Γ * (q - R.q) = c + (area (G.part K 0) + G.Γ * R.q) - (area (G.part K 0) + G.Γ * q)
    ring
  have c_le q (h : 0 < q) := (sub_le_sub_left (G.area_le h K) _).trans (line q).ge
  --> c_le : ∀ (q : ℝ), 0 < q → c + area (G.upto R.q) - area (G.upto q) ≤ c - G.Γ * (q - R.q)
  refine ⟨⟨{q | 0 < q ∧ c - G.Γ * (q - R.q) < 1}, G.Γ, fun q => R.γ (min q R.q), _, _, _, fun _ h => (pos h.1).le,
    G.concave.subset (fun _ h => h.1) (IsUpperSet.ordConnected ?_).convex, fun q h => (c_le q h.1).trans_lt h.2, fun q h q' _ =>
      (G.exists_cell h.1 (q' - q)).elim fun k e => ⟨G.g k, ⟨mono h.1.le ?_, G.le k⟩, _, G.piece, e⟩⟩, fun q => (G.upto q).reverse,
    ⟨rfl, rfl, fun _ => rfl, c_le, fun q l => (sub_right_inj.2 ?_).trans (line q).symm, last ▸ H.approx, fun _ h => (G.descending h).valid,
    fun _ => time_reverse.trans G.time_part, fun q x h => ?_, fun _ => rfl, fun q h f m T => ((G.exists_law q f).choose_spec h m T).1,
    G, H.small, fun _ => rfl, rfl⟩, last⟩
  --> ⊢ IsUpperSet {q | 0 < q ∧ c - G.Γ * (q - R.q) < 1}
  · exact fun _ _ l h => ⟨h.1.trans_le l, by linarith [h.2, mul_le_mul_of_nonneg_left l ((G.pos 0).le.trans (G.le 0))]⟩
  --> q : ℝ;  h : q ∈ {q | 0 < q ∧ c - G.Γ * (q - R.q) < 1};  q' : ℝ
  --> x✝ : q' ∈ {q | 0 < q ∧ c - G.Γ * (q - R.q) < 1};  k : ℕ
  --> e : ∀ᶠ (e : ℝ) in 𝓝[≥] 0, q + e * (q' - q) ∈ G.cell k ∩ Ioi 0  ⊢ q ≤ (↑k + 1) * s ^ 2
  · simpa using (e.self_of_nhdsWithin self_mem_Ici).1.2
  --> q : ℝ;  l : q ≥ R.q  ⊢ area (G.upto q) = area (G.part K q)
  · refine Nat.le_induction (P := fun k _ => area (G.part k q) = _) rfl (fun k l e => ?_) _ (idx ▸ G.idx_le.2 (l.le.trans (G.idx_le.1 le_rfl)))
    --> k : ℕ;  l : K ≤ k;  e : area (G.part k q) = area (G.part K q)
    --> ⊢ area (G.part (k + 1) q) = area (G.part K q)
    rw [G.area_succ, e, top k l, top _ (Nat.le_succ_of_le l), sub_self, zero_mul, add_zero]
  --> q : ℝ;  x : ℝ × ℝ;  h : x ∈ List.reverse (G.upto q)
  --> ⊢ x.1 ≤ { I := {q | 0 < q ∧ c - G.Γ * (q - R.q) < 1}, Γ := G.Γ, lo := fun q => R.γ (min q R.q), c := fun q => c + area (G.upto R.q) - area (G.upto q), P := fun q => Steps.parisi (List.reverse (G.upto q)), law := fun q f => ⋯.choose, lo_nonneg := ⋯, concave := ⋯, c_lt := ⋯, piece := ⋯ }.Γ
  · rcases List.mem_cons.1 (List.mem_reverse.1 h) with rfl | h
    --> h : (G.g (G.idx q), q - ↑(G.idx q) * G.v) ∈ List.reverse (G.upto q)
    --> ⊢ (G.g (G.idx q), q - ↑(G.idx q) * G.v).1 ≤ …
    exacts [G.le _, (((G.descending_full _).le x h).trans (G.lev_full _)).trans (G.le _)]

theorem exists_parisi (R : Ref) (c : ℝ) : ∃ (𝔉 : Family) (L : ℝ → Steps), 𝔉.Of R c L :=
  (exists_parisi_of_grid R.eventually_grid.exists.choose_spec c).imp fun _ => .imp fun _ h => h.1

end

end QSK.Path
end

section -- Path.Spec
/-! Everything in `Path/` that does not depend on the numerics. -/
end

section -- Concave.Defs
/-! The hypotheses of the concavity theorem `Concave.F_le`. See `./docs/Concave.md`. -/

namespace QSK.Concave

noncomputable section

open Set Chain QSK.Path

variable {a : ℝ} {N : ℕ} [NeZero N] {𝔉 : Family} (K₀ K : State 𝔉 a N)

/-- The Dirichlet form with killing, `𝓔(δ) + ⟨κ, (δ - x)²⟩`. -/
def form (δ : ZMod N → ℝ) (x : ℝ) : ℝ :=
  a ^ 2 / 2 * (∑ τ, ∑ τ', K.𝕃 τ τ' * (δ τ - δ τ') ^ 2) + dot a K.κ fun τ => (δ τ - x) ^ 2

/-- The reference state. -/
structure Base : Prop where
  Γ : 𝔉.Γ ≤ 1.1
  even : K₀.D.Even
  ϑ : K₀.ϑ = 0
  T : |K₀.T - 1| ≤ 1.52587890625e-12
  R : (mass a fun τ => |K₀.R τ|) + |K₀.Q| ≤ 9.1552734375e-12

/-- The bounds on the coefficients of the rate equations. -/
structure Signs : Prop where
  ϑ_nonneg : 0 ≤ K.ϑ
  κ_nonneg : ∀ τ, 0 ≤ K.κ τ
  neg_t : ∀ τ, -K.t τ ≤ 3 * K.T
  c₁_le : K.c₁ + 𝔉.Γ * K.X ≤ 7 * max K.T 1
  t_le : ∃ t₁ : ZMod N → ℝ, 2 * mass a t₁ ≤ K.c₁ ∧ ∀ τ, t₁ τ ∈ Icc 0 (2 * K.κ τ) ∧ K.t τ ≤ t₁ τ ∧ K.t τ + 0.05 ≤ 2 * t₁ τ

/-- `G` controls the displacement `(δ, x)`, and its pairing with the residual `R`. -/
structure Controls (a : ℝ) (R δ : ZMod N → ℝ) (x err G : ℝ) : Prop where
  nonneg : 0 ≤ G
  short : 1.1 * x ^ 2 ≤ dot a δ δ + 100 * G
  long : x ^ 2 ≤ dot a δ δ / 6.5536e6 + 400 * G
  nash : dot a δ δ ≤ 12 * (mass a δ + 1.52587890625e-10) * √G + 300 * G
  resid : ∀ θ ∈ Ioc 0 2.4, |dot a R fun τ => δ τ - x| ≤ θ * G / 4 + err / θ

/-- `K` is nowhere far below `K₀`. -/
structure Near (A : ℝ) : Prop where
  q : (mass a fun τ => max (K₀.D τ - K.D τ) 0) + 3.1 * max (K.q - K₀.q) 0 ≤ A
  D : (mass a fun τ => max (K₀.D τ - K.D τ) 0) + max (K.c - K₀.c) 0 ≤ 0.002

/-- The lower bound on the Dirichlet form. -/
def Gain (err : ℝ) : Prop := ∀ A ≤ 0.0051, Near K₀ K A → ∀ δ x, δ.Even → 0 ≤ δ → mass a δ ≤ A →
  Controls a K₀.R δ x err (form K δ x + 0.03 * A * dot a δ δ)

end

end QSK.Concave
end

section -- Local.Dual
/-! A translation-invariant form with an Ohmic symbol controls the displacement. -/

namespace QSK.Local

open Set Real Chain QSK.Path Concave

variable {N : ℕ} [NeZero N] {a b c u x w η A C M Y : ℝ} {D G R δ : ZMod N → ℝ} {k : ℕ}

theorem bessel (ha : 0 < a) (R : ZMod N → ℝ) : (spec a N fun k => ft a R k * ft a R k) ≤ dot a R R := by
  have e k : ft a (fun τ => R (-τ)) k = ft a R k := (mass_flip a _ 0).symm.trans <| mass_congr fun τ =>
    congrArg₂ _ (by simpa [wave, two_mul] using wave_add_sub k τ 0) (by simp)
  have p := parseval ha (δ := fun τ => R τ + R (-τ)) (fun _ => by simp [add_comm]) R
  --> p : (dot a R fun τ => R τ + R (-τ)) = spec a N fun k => ft a R k * ft a (fun τ => R τ + R (-τ)) k
  have l := mass_mono ha.le fun τ => two_mul_le_add_sq (R τ) (R (0 - τ))
  --> l : (mass a fun τ => 2 * R τ * R (0 - τ)) ≤ mass a fun τ => R τ ^ 2 + R (0 - τ) ^ 2
  rw [mass_add', mass_flip a (R · ^ 2)] at l
  --> l : (mass a fun τ => 2 * R τ * R (0 - τ)) ≤ (mass a fun τ => R τ ^ 2) + mass a fun x => R x ^ 2
  simp only [ft_add, e, mul_add, spec, dot_eq_mass, mass_add', zero_sub, sq, mul_assoc, mass_left] at p l ⊢
  --> p : ((mass a fun τ => R τ * R τ) + mass a fun τ => R τ * R (-τ)) = (mass (a * ↑N)⁻¹ fun τ => ft a R (cdist τ) * ft a R (cdist τ)) + mass (a * ↑N)⁻¹ fun τ => ft a R (cdist τ) * ft a R (cdist τ)
  --> l : (2 * mass a fun τ => R τ * R (-τ)) ≤ (mass a fun τ => R τ * R τ) + mass a fun τ => R τ * R τ
  --> ⊢ (mass (a * ↑N)⁻¹ fun j => ft a R (cdist j) * ft a R (cdist j)) ≤ mass a fun τ => R τ * R τ
  linarith

theorem le_price (l : ℝ) (x0 : 0 ≤ x) (h : x ≤ 0.17 ∧ (x + 2e-10 ≤ l ∨ 0.04 ≤ x ∧ x - 0.0073 ≤ l) ∨ 0.17 ≤ x ∧ min (1.55 * x - 0.1) (0.45 * x + 0.56) ≤ l) : 5.3 + 7 / l ≤ price 2e-10 x := by
  unfold price
  --> ⊢ 5.3 + 7 / l ≤ 5.3 + 7 / min (2e-10 + (x - 37e-4 - (|x - 326e-4| - |x - 4e-2|) / 2) + 0.55 * max 0 (x - 0.17 + 2e-10 - 2e-10)) (2e-10 + 0.45 * x + 0.559)
  gcongr <;> grind (splits := 30)

theorem price_nonneg (x0 : 0 ≤ x) (c0 : 0 ≤ c := by norm_num) : 0 ≤ price c x := by
  have : 0 ≤ x - 0.0037 - (|x - 0.0326| - |x - 0.04|) / 2 := by grind
  unfold price; /-> ⊢ 0 ≤ 5.3 + 7 / min (c + (x - 37e-4 - (|x - 326e-4| - |x - 4e-2|) / 2) + 0.55 * max 0 (x - 0.17 + c - 2e-10)) (c + 0.45 * x + 0.559) -/ positivity

namespace Fine
variable (f : Fine a N)
include f

theorem step : 2 * π / (a * N) ∈ Ioc 0 1.52587890625e-12 :=
  ⟨div_pos two_pi_pos (f.long.trans_lt' (by norm_num)), by grw [← f.long, pi_le_four]; /-> ⊢ 2 * 4 / 65536e8 ≤ 152587890625e-23 -/ norm_num⟩

theorem inv : 0 ≤ (a * N)⁻¹ := by positivity [f.pos]

theorem spec_le {g : ℕ → ℝ} (hc : 0 ≤ c) (h : (mass (2 * π / (a * N)) fun j : ZMod N => g (cdist j)) ≤ 2 * c) :
    spec a N g ≤ 0.3185 * c := by
  refine le_of_mul_le_mul_left ?_ two_pi_pos
  --> ⊢ 2 * π * spec a N g ≤ 2 * π * (0.3185 * c)
  unfold spec mass at *
  --> h : 2 * π / (a * ↑N) * ∑ τ, g (cdist τ) ≤ 2 * c
  --> ⊢ 2 * π * ((a * ↑N)⁻¹ * ∑ τ, g (cdist τ)) ≤ 2 * π * (0.3185 * c)
  linear_combination h + 0.637 * c * pi_gt_d2.le + 0.00018 * hc

theorem spec_ball (hc : 0 ≤ c) : (spec a N fun k => if 2 * π / (a * N) * k ≤ c then 1 else 0) ≤ 0.3185 * (c + 1.52587890625e-12) :=
  f.spec_le (by positivity) ((mass_ball f.step.1.le hc).trans (by linarith [f.step.2]))

theorem spec_fall : (spec a N fun k => (3 / (3 + 2 * π / (a * N) * k)) ^ 2) ≤ 0.3185 * 3.001 := by
  refine f.spec_le (by norm_num) ?_
  --> ⊢ (mass (2 * π / (a * ↑N)) fun j => (3 / (3 + 2 * π / (a * ↑N) * ↑(cdist j))) ^ 2) ≤ 2 * 3.001
  obtain ⟨d0, d1⟩ := f.step
  --> d0 : 0 < 2 * π / (a * ↑N);  d1 : 2 * π / (a * ↑N) ≤ 152587890625e-23
  generalize 2 * π / (a * N) = d at *
  --> d : ℝ;  d0 : 0 < d;  d1 : d ≤ 152587890625e-23
  --> ⊢ (mass d fun j => (3 / (3 + d * ↑(cdist j))) ^ 2) ≤ 2 * 3.001
  refine (mass_cdist_le (f := fun k => (3 / (3 + d * k)) ^ 2) d0.le (fun _ => sq_nonneg _) (fun k => 9.003 / (3 + d * k)) fun k => ?_).trans ?_
  --> k : ℕ  ⊢ d * (3 / (3 + d * ↑k)) ^ 2 ≤ 9.003 / (3 + d * ↑k) - 9.003 / (3 + d * ↑(k + 1))
  · push_cast
    --> ⊢ d * (3 / (3 + d * ↑k)) ^ 2 ≤ 9.003 / (3 + d * ↑k) - 9.003 / (3 + d * (↑k + 1))
    field_simp
    --> ⊢ d * 3 ^ 2 * (3 + d * (↑k + 1)) ≤ (3 + d * ↑k) * 9.003 * (3 + d * (↑k + 1) - (3 + d * ↑k))
    linear_combination 9 * d * d1 + (by positivity : 0 ≤ d * (0.003 * d * k + 0.00899999998626708984375))
  --> ⊢ 2 * (9.003 / (3 + d * ↑0) - 9.003 / (3 + d * ↑N)) ≤ 2 * 3.001
  · grw [sub_le_self _ (by positivity)]
    --> ⊢ 2 * (9.003 / (3 + d * ↑0)) ≤ 2 * 3.001
    norm_num

theorem exists_bump (η1 : 3.05e-11 ≤ η) : ∃ g : ℕ → ℝ, (∀ k, 0 ≤ g k) ∧ spec a N g ≤ 65 ∧
    ∀ k : ℕ, 21 / (21 * η + max (2 * π / (a * N) * k - 165 * η) 0) ≤ 21 / (21 * η + 2 * π / (a * N) * k) + g k := by
  have η0 : 0 < η := by positivity
  have s {g} := f.spec_le (c := 56) (g := g) (by norm_num)
  --> s : ∀ {g : ℕ → ℝ}, (mass (2 * π / (a * ↑N)) fun j => g (cdist j)) ≤ 2 * 56 → spec a N g ≤ 0.3185 * 56
  have b := f.spec_ball (c := 165 * η) (by positivity)
  --> b : (spec a N fun k => if 2 * π / (a * ↑N) * ↑k ≤ 165 * η then 1 else 0) ≤ 0.3185 * (165 * η + 152587890625e-23)
  obtain ⟨d0, d1⟩ := f.step
  --> d0 : 0 < 2 * π / (a * ↑N);  d1 : 2 * π / (a * ↑N) ≤ 152587890625e-23
  generalize 2 * π / (a * N) = d at *
  --> d : ℝ;  s : ∀ {g : ℕ → ℝ}, (mass d fun j => g (cdist j)) ≤ 2 * 56 → spec a N g ≤ 0.3185 * 56
  --> b : (spec a N fun k => if d * ↑k ≤ 165 * η then 1 else 0) ≤ 0.3185 * (165 * η + 152587890625e-23)
  --> d0 : 0 < d;  d1 : d ≤ 152587890625e-23
  --> ⊢ ∃ g, (∀ (k : ℕ), 0 ≤ g k) ∧ spec a N g ≤ 65 ∧ ∀ (k : ℕ), 21 / (21 * η + max (d * ↑k - 165 * η) 0) ≤ 21 / (21 * η + d * ↑k) + g k
  let Φ (k : ℕ) := 3465 * η / (62 * η + max (d * k - 165 * η) 0)
  have g0 k : 0 ≤ (Φ k - Φ (k + 1)) / d := div_nonneg (sub_nonneg.2 (by unfold Φ; gcongr; omega)) d0.le
  refine ⟨fun k => 0.888 / η * (if d * k ≤ 165 * η then 1 else 0) + (Φ k - Φ (k + 1)) / d, fun k => by positivity [g0 k], ?_, fun k => ?_⟩
  --> ⊢ (spec a N fun k => (0.888 / η * if d * ↑k ≤ 165 * η then 1 else 0) + (Φ k - Φ (k + 1)) / d) ≤ 65
  · unfold spec at *
    --> s : ∀ {g : ℕ → ℝ}, (mass d fun j => g (cdist j)) ≤ 2 * 56 → (mass (a * ↑N)⁻¹ fun j => g (cdist j)) ≤ 0.3185 * 56
    --> b : (mass (a * ↑N)⁻¹ fun j => (fun k => if d * ↑k ≤ 165 * η then 1 else 0) (cdist j)) ≤ …
    --> ⊢ (mass (a * ↑N)⁻¹ fun j => (fun k => …) (cdist j)) ≤ 65
    grw [mass_add', mass_left, b, s (g := fun k => (Φ k - Φ (k + 1)) / d) ((mass_cdist_le d0.le g0 Φ fun _ => (mul_div_cancel₀ _ d0.ne').le).trans ?_)]
    --> ⊢ 0.888 / η * (0.3185 * (165 * η + 152587890625e-23)) + 0.3185 * 56 ≤ 65
    · field_simp; /-> ⊢ 0.3185 * (0.888 * (η * 165 + 152587890625e-23) + η * 56) ≤ η * 65 -/ linarith
    --> ⊢ 2 * (Φ 0 - Φ N) ≤ 2 * 56
    unfold Φ
    --> ⊢ 2 * (3465 * η / (62 * η + max (d * ↑0 - 165 * η) 0) - 3465 * η / (62 * η + max (d * ↑N - 165 * η) 0)) ≤ 2 * 56
    grw [sub_le_self _ (by positivity), ← le_max_right]
    --> ⊢ 2 * (3465 * η / (62 * η + 0)) ≤ 2 * 56
    field_simp; /-> ⊢ 3465 * η ≤ (η * 62 + 0) * 56 -/ linarith
  --> k : ℕ
  --> ⊢ … ≤ 21 / (21 * η + d * ↑k) + (fun k => (0.888 / η * if d * ↑k ≤ 165 * η then 1 else 0) + (Φ k - Φ (k + 1)) / d) k
  dsimp only
  --> ⊢ … ≤ 21 / (21 * η + d * ↑k) + (… + (Φ k - Φ (k + 1)) / d)
  split_ifs with h
  --> h : d * ↑k ≤ 165 * η
  --> ⊢ 21 / (21 * η + max (d * ↑k - 165 * η) 0) ≤ 21 / (21 * η + d * ↑k) + (0.888 / η * 1 + (Φ k - Φ (k + 1)) / d)
  · grw [← g0, ← le_max_right, h]
    --> ⊢ 21 / (21 * η + 0) ≤ 21 / (21 * η + 165 * η) + (0.888 / η * 1 + 0)
    field_simp; /-> ⊢ 21 * η * (21 + 165) ≤ (21 * η + 0) * (21 + (21 + 165) * (0.888 + η * 0)) -/ linarith
  --> h : ¬d * ↑k ≤ 165 * η
  --> ⊢ 21 / (21 * η + max (d * ↑k - 165 * η) 0) ≤ 21 / (21 * η + d * ↑k) + (0.888 / η * 0 + (Φ k - Φ (k + 1)) / d)
  obtain ⟨v, v0, e⟩ := exists_pos_add_of_lt' (not_le.1 h)
  --> v : ℝ;  v0 : 0 < v;  e : 165 * η + v = d * ↑k
  unfold Φ
  --> ⊢ … ≤ 21 / (21 * η + d * ↑k) + (0.888 / η * 0 + (3465 * η / (62 * η + max (d * ↑k - 165 * η) 0) - 3465 * η / (62 * η + max (d * ↑(k + 1) - 165 * η) 0)) / d)
  rw [Nat.cast_succ, mul_add_one, ← e, add_assoc _ v, add_sub_cancel_left, add_sub_cancel_left, max_eq_left v0.le, max_eq_left (by positivity), ← sub_le_iff_le_add']
  --> ⊢ 21 / (21 * η + v) - 21 / (21 * η + (165 * η + v)) ≤ 0.888 / η * 0 + (3465 * η / (62 * η + v) - 3465 * η / (62 * η + (v + d))) / d
  calc _ = 3465 * η / ((21 * η + v) * (186 * η + v)) := by field
    _ ≤ 3465 * η / ((62 * η + v) * (62 * η + v + d)) := by gcongr 1; /-> ⊢ (62 * η + v) * (62 * η + v + d) ≤ (21 * η + v) * (186 * η + v) -/ nlinarith only [d1, η1, v0]
    _ = _ := by field

theorem exists_log (w0 : 0 ≤ w) (u0 : 0 < u) (c0 : 0 < c) : ∃ g : ℕ → ℝ, (∀ k, 0 ≤ g k) ∧ spec a N g ≤ 0.3185 * log (1 + c / u) ∧
    ∀ k : ℕ, w + 1.52587890625e-12 < 2 * π / (a * N) * k → (u + (2 * π / (a * N) * k - w))⁻¹ ≤ c⁻¹ + g k := by
  have s {c g} := f.spec_le (c := c) (g := g)
  --> s : ∀ {c : ℝ} {g : ℕ → ℝ}, 0 ≤ c → (mass (2 * π / (a * ↑N)) fun j => g (cdist j)) ≤ 2 * c → spec a N g ≤ 0.3185 * c
  obtain ⟨d0, d1⟩ := f.step
  --> d0 : 0 < 2 * π / (a * ↑N);  d1 : 2 * π / (a * ↑N) ≤ 152587890625e-23
  generalize 2 * π / (a * N) = d at *
  --> d : ℝ
  --> s : ∀ {c : ℝ} {g : ℕ → ℝ}, 0 ≤ c → (mass d fun j => g (cdist j)) ≤ 2 * c → spec a N g ≤ 0.3185 * c
  --> d0 : 0 < d;  d1 : d ≤ 152587890625e-23
  --> ⊢ ∃ g, (∀ (k : ℕ), 0 ≤ g k) ∧ … ∧ ∀ (k : ℕ), w + 152587890625e-23 < d * ↑k → (u + (d * ↑k - w))⁻¹ ≤ c⁻¹ + g k
  let Φ (k : ℕ) := log (1 + c / (u + max (d * k - (w + d)) 0))
  have g0 k : 0 ≤ (Φ k - Φ (k + 1)) / d := div_nonneg (sub_nonneg.2 (by unfold Φ; gcongr; omega)) d0.le
  have p {v} (h : 0 < v) : 0 ≤ log (1 + c / v) := log_nonneg (le_add_of_nonneg_right (by positivity))
  refine ⟨_, g0, s (p u0) ((mass_cdist_le d0.le g0 Φ fun _ => (mul_div_cancel₀ _ d0.ne').le).trans ?_), fun k l => ?_⟩
  --> ⊢ 2 * (Φ 0 - Φ N) ≤ 2 * log (1 + c / u)
  · unfold Φ
    --> ⊢ 2 * (log (1 + c / (u + max (d * ↑0 - (w + d)) 0)) - log (1 + c / (u + max (d * ↑N - (w + d)) 0))) ≤ 2 * log (1 + c / u)
    grw [sub_le_self _ (p (by positivity)), max_eq_right (by push_cast; linarith), add_zero]
  --> k : ℕ;  l : w + 152587890625e-23 < d * ↑k  ⊢ (u + (d * ↑k - w))⁻¹ ≤ c⁻¹ + (Φ k - Φ (k + 1)) / d
  obtain ⟨v, v0, e⟩ := exists_pos_add_of_lt' (show w + d < d * k by linarith)
  --> v : ℝ;  v0 : 0 < v;  e : w + d + v = d * ↑k
  rw [← sub_le_iff_le_add', le_div_iff₀ d0, ← log_div (by positivity) (by positivity)]
  --> ⊢ ((u + (d * ↑k - w))⁻¹ - c⁻¹) * d ≤ log ((1 + c / (u + max (d * ↑k - (w + d)) 0)) / (1 + c / (u + max (d * ↑(k + 1) - (w + d)) 0)))
  grw [← one_sub_inv_le_log_of_pos (by positivity)]
  --> ⊢ ((u + (d * ↑k - w))⁻¹ - c⁻¹) * d ≤ 1 - …⁻¹
  rw [Nat.cast_succ, mul_add_one, ← e, add_assoc _ v, add_sub_cancel_left, add_sub_cancel_left, add_assoc, add_sub_cancel_left,
    max_eq_left v0.le, max_eq_left (by positivity)]
  --> ⊢ ((u + (d + v))⁻¹ - c⁻¹) * d ≤ 1 - ((1 + c / (u + v)) / (1 + c / (u + (v + d))))⁻¹
  field_simp
  --> ⊢ d * (c - (u + (d + v))) * (u + v + c) * (u + (v + d)) ≤ (u + (d + v)) * c * ((u + v + c) * (u + (v + d)) - (u + v) * (u + (v + d) + c))
  linarith [show 0 ≤ d * (u + v + d) * ((u + v) * (u + v + d) + c * d) by positivity]

end Fine

theorem Resid.dot_le (h : Resid a R b) (f : Fine a N) : dot a R R ≤ 25 * b ^ 2 := by
  obtain ⟨-, S, E, -, L⟩ := h
  --> S : ZMod N → ℝ;  E : Envelope a S b
  --> L : (dot a (fun τ => R τ - S τ) fun τ => R τ - S τ) ≤ 1.18 * (b / 400) ^ 2
  have l : dot a S S ≤ 0.3185 * 3.001 * (b ^ 2 * 25) := by
    have := f.pos
    --> this : 0 < a
    grw [← f.spec_fall, ← mass_right, parseval f.pos E.1]
    --> ⊢ (spec a N fun k => ft a S k * ft a S k) ≤ mass (a * ↑N)⁻¹ fun τ => (fun k => (3 / (3 + 2 * π / (a * ↑N) * ↑k)) ^ 2) (cdist τ) * (b ^ 2 * 25)
    refine mass_mono f.inv fun j => ?_
    --> j : ZMod N  ⊢ (fun k => ft a S k * ft a S k) (cdist j) ≤ … (cdist j) * (b ^ 2 * 25)
    beta_reduce
    --> ⊢ ft a S (cdist j) * ft a S (cdist j) ≤ (3 / (3 + 2 * π / (a * ↑N) * ↑(cdist j))) ^ 2 * (b ^ 2 * 25)
    grw [← sq, E.2.1 _ (two_mul_cdist_le j), sub_le_self 1 (by positivity)]
    --> ⊢ (fun k => 3 / (3 + 2 * π / (a * ↑N) * ↑k)) (cdist j) ^ 2 * (b ^ 2 * max 1 (25 * 1)) ≤ …
    norm_num
  have k : (mass a fun τ => R τ * R τ) ≤ mass a fun τ => 1.01 * (S τ * S τ) + 101 * ((R τ - S τ) * (R τ - S τ)) :=
    mass_mono f.pos.le fun τ => by linear_combination sq_nonneg (10 * R τ - 10.1 * S τ)
  simp only [mass_left, mass_add', ← dot_eq_mass] at k
  --> k : dot a R R ≤ 1.01 * dot a S S + 101 * dot a (fun τ => R τ - S τ) fun τ => R τ - S τ
  linarith only [k, l, L, sq_nonneg b]

theorem Resid.mass_le (h : Resid a R b) (O : Ohmic a D) (b1 : b ≤ 1.731677912175655364990234375e-18) (D0 : 0 ≤ D) (l : ∀ τ, -D τ ≤ R τ) :
    (mass a fun τ => |R τ|) + |mass a R| ≤ 9.1552734375e-12 := by
  have b0 : 0 ≤ b := by linarith [(abs_nonneg _).trans h.1]
  grw [mass_mono (D' := fun τ => R τ + 2 * min (D τ) 1.16415321826934814453125e-23 + 4.294967296e22 * (R τ * R τ)) O.pos.le fun τ => ?_, mass_add', mass_add', mass_left, mass_left,
    O.farther, ← dot_eq_mass, h.dot_le O.1, h.1, le_of_abs_le h.1, b1]
  --> ⊢ 84e-3 * 1731677912175655364990234375e-45 + 2 * 244140625e-20 + 4294967296e13 * (25 * 1731677912175655364990234375e-45 ^ 2) + 84e-3 * 1731677912175655364990234375e-45 ≤ 91552734375e-22
  · norm_num
  --> τ : ZMod N  ⊢ |R τ| ≤ R τ + 2 * min (D τ) 116415321826934814453125e-46 + 4294967296e13 * (R τ * R τ)
  obtain e | e := min_choice (D τ) 1.16415321826934814453125e-23 <;> refine abs_le.2 ⟨?_, ?_⟩ <;>
    linarith only [e, l τ, show 0 ≤ D τ from D0 τ, sq_nonneg (R τ), sq_nonneg (R τ + 2.3283064365386962890625e-23)]

/-- `δ` is a displacement of mass at most `A`, and `G` is within `A` of an Ohmic kernel. -/
structure Probe (a A : ℝ) (D G δ : ZMod N → ℝ) : Prop extends Ohmic a D, Floor a A D G where
  even : δ.Even
  nonneg : 0 ≤ δ
  mass_le : mass a δ ≤ A

theorem Floor.le_mass (F : Floor a A D G) (O : Ohmic a D) : 0.85 ≤ mass a G := by
  linarith [mass_sub' a D G ▸ mass_mono O.pos.le fun τ => le_max_left (D τ - G τ) 0, F.near, F.A_le, O.mass_ge]

theorem resid_of (h : ∀ t, 2 * t * x ≤ 1.01 * Y + 1.4e-37 + C * t ^ 2) (l : 1.01 * C ≤ c) (θ : ℝ) (m : θ ∈ Ioc 0 2.4) :
    |x| ≤ θ * Y / 4 + (c + 2e-37) / θ := by
  have θ0 := m.1
  --> θ0 : 0 < θ
  have h1 := h (2.02 / θ)
  --> h1 : 2 * (2.02 / θ) * x ≤ 1.01 * Y + 14e-38 + C * (2.02 / θ) ^ 2
  have h2 := h (-2.02 / θ)
  --> h2 : 2 * (-2.02 / θ) * x ≤ 1.01 * Y + 14e-38 + C * (-2.02 / θ) ^ 2
  rw [abs_le]
  --> ⊢ -(θ * Y / 4 + (c + 2e-37) / θ) ≤ x ∧ x ≤ θ * Y / 4 + (c + 2e-37) / θ
  field_simp at h1 h2 ⊢
  --> h1 : 2 * 2.02 * θ * x ≤ θ ^ 2 * (1.01 * Y + 14e-38) + 2.02 ^ 2 * C
  --> h2 : -(2 * 2.02 * θ * x) ≤ θ ^ 2 * (1.01 * Y + 14e-38) + 2.02 ^ 2 * C
  --> ⊢ -(θ ^ 2 * Y + 4 * (c + 2e-37)) ≤ θ * x * 4 ∧ θ * x * 4 ≤ θ ^ 2 * Y + 4 * (c + 2e-37)
  constructor <;> linarith [pow_le_pow_left₀ θ0.le m.2 2]

namespace Probe
variable (P : Probe a A D G δ)
include P

theorem A_nonneg : 0 ≤ A := (mass_nonneg P.pos.le P.nonneg).trans P.mass_le

theorem symbol_nonneg (k : ℕ) : 0 ≤ mass a G - ft a G k := sub_nonneg.2 (le_of_abs_le (abs_ft_le P.pos.le (P.mem · |>.1) k))

theorem dot_nonneg : 0 ≤ dot a δ δ := Chain.dot_nonneg P.pos.le P.nonneg P.nonneg

theorem dirichlet_nonneg : 0 ≤ dirichlet a G δ δ :=
  dirichlet_eq P.pos P.even G ▸ mass_nonneg P.inv fun _ => mul_nonneg (P.symbol_nonneg _) (sq_nonneg _)

theorem le_symbol (hk : 2 * k ≤ N) (u0 : 0 < u) (l : u + (4.2 * A + 7.476806640625e-10) ≤ 2 * π / (a * N) * k) :
    u ≤ (21 + 12.2 * u) * (0.1 * (mass a G - ft a G k)) := by
  have A0 := P.A_nonneg
  --> A0 : 0 ≤ A
  have s0 := P.symbol_nonneg k
  --> s0 : 0 ≤ mass a G - ft a G k
  have := P.symbol k hk (u + (4.2 * A + 1.373291015625e-10)) (by positivity) (by linarith)
  --> this : u + (4.2 * A + 1373291015625e-22) ≤ (2.04 + 1.2 * (u + (4.2 * A + 1373291015625e-22))) * (mass a D - ft a D k)
  grw [symbol_le P.pos.le D G, P.near] at this
  --> this : u + (4.2 * A + 1373291015625e-22) ≤ … * (mass a G - ft a G k + 2 * (1.01 * A + 152587890625e-22))
  have b {x} := mul_le_mul_of_nonneg_left P.A_le (a := x)
  --> b : ∀ {x : ℝ}, 0 ≤ x → x * A ≤ x * 51e-4
  linarith [b s0, b A0, b u0.le, mul_nonneg u0.le s0]

theorem count (u0 : 0 < u) : u * dot a δ δ ≤
    (21 + 12.2 * u) * (0.1 * dirichlet a G δ δ) + u * mass a δ ^ 2 * (0.3185 * (u + (4.2 * A + 7.476806640625e-10) + 1.52587890625e-12)) := by
  grw [← P.spec_ball (by positivity [P.A_nonneg]), parseval P.pos P.even, dirichlet_eq P.pos P.even]
  --> ⊢ (u * spec a N fun k => ft a δ k * ft a δ k) ≤ (21 + 12.2 * u) * (0.1 * spec a N fun k => (mass a G - ft a G k) * ft a δ k ^ 2) + u * mass a δ ^ 2 * spec a N fun k => if 2 * π / (a * ↑N) * ↑k ≤ u + (4.2 * A + 7476806640625e-22) then 1 else 0
  simp only [← mass_left (a * N)⁻¹, ← mass_add']
  --> ⊢ (mass (a * ↑N)⁻¹ fun τ => u * (ft a δ (cdist τ) * ft a δ (cdist τ))) ≤ mass (a * ↑N)⁻¹ fun τ => (21 + 12.2 * u) * (0.1 * ((mass a G - ft a G (cdist τ)) * ft a δ (cdist τ) ^ 2)) + u * mass a δ ^ 2 * if 2 * π / (a * ↑N) * ↑(cdist τ) ≤ u + (4.2 * A + 7476806640625e-22) then 1 else 0
  refine mass_mono P.inv fun j => ?_
  --> j : ZMod N
  --> ⊢ u * (ft a δ (cdist j) * ft a δ (cdist j)) ≤ (21 + 12.2 * u) * (0.1 * ((mass a G - ft a G (cdist j)) * ft a δ (cdist j) ^ 2)) + u * mass a δ ^ 2 * if 2 * π / (a * ↑N) * ↑(cdist j) ≤ u + (4.2 * A + 7476806640625e-22) then 1 else 0
  have := P.symbol_nonneg (cdist j)
  --> this : 0 ≤ mass a G - ft a G (cdist j)
  split_ifs with h
  --> h : 2 * π / (a * ↑N) * ↑(cdist j) ≤ u + (4.2 * A + 7476806640625e-22)  ⊢ … ≤ … + u * mass a δ ^ 2 * 1
  · exact le_add_of_nonneg_of_le (by positivity) (by grw [← abs_ft_le P.pos.le P.nonneg (cdist j), sq_abs, sq, mul_one])
  --> h : ¬2 * π / (a * ↑N) * ↑(cdist j) ≤ u + (4.2 * A + 7476806640625e-22)
  --> ⊢ … ≤ … + u * mass a δ ^ 2 * 0
  · linear_combination ft a δ (cdist j) ^ 2 * P.le_symbol (two_mul_cdist_le j) u0 (le_of_not_ge h)

theorem nash (l : 0.1 * dirichlet a G δ δ + 0.03 * A * dot a δ δ ≤ Y) :
    0 ≤ Y ∧ dot a δ δ ≤ 12 * (mass a δ + 1.52587890625e-10) * √Y + 300 * Y := by
  have d0 := P.dirichlet_nonneg
  --> d0 : 0 ≤ dirichlet a G δ δ
  have A0 := P.A_nonneg
  --> A0 : 0 ≤ A
  have n0 := mul_nonneg A0 P.dot_nonneg
  --> n0 : 0 ≤ A * dot a δ δ
  have Y0 : 0 ≤ Y := by linarith
  have m0 := mass_nonneg P.pos.le P.nonneg
  --> m0 : 0 ≤ mass a δ
  have m1 := mul_le_mul_of_nonneg_right P.mass_le P.dot_nonneg
  --> m1 : mass a δ * dot a δ δ ≤ A * dot a δ δ
  have c {u} := P.count (u := u)
  --> c : ∀ {u : ℝ}, 0 < u → u * dot a δ δ ≤ (21 + 12.2 * u) * (0.1 * dirichlet a G δ δ) + u * mass a δ ^ 2 * (0.3185 * (u + (4.2 * A + 7476806640625e-22) + 152587890625e-23))
  generalize mass a δ = m, dot a δ δ = n at *
  --> m n : ℝ;  l : 0.1 * dirichlet a G δ δ + 3e-2 * A * n ≤ Y;  n0 : 0 ≤ A * n;  m0 : 0 ≤ m
  --> m1 : m * n ≤ A * n;  c : ∀ {u : ℝ}, 0 < u → u * n ≤ … + u * m ^ 2 * …
  --> ⊢ 0 ≤ Y ∧ n ≤ 12 * (m + 152587890625e-21) * √Y + 300 * Y
  refine ⟨Y0, not_lt.1 fun h => ?_⟩
  --> h : 12 * (m + 152587890625e-21) * √Y + 300 * Y < n  ⊢ False
  obtain ⟨u, e⟩ : ∃ u, n - 12.2 * Y = u * (m + 1.52587890625e-10) ^ 2 := ⟨_, (div_mul_cancel₀ _ (by positivity)).symm⟩
  replace h : 12 * (m + 1.52587890625e-10) * √Y < u * (m + 1.52587890625e-10) ^ 2 := by linarith
  have u0 : 0 < u := pos_of_mul_pos_left (h.trans_le' (by positivity)) (sq_nonneg _)
  replace h := pow_lt_pow_left₀ h (by positivity) two_ne_zero
  --> h : (12 * (m + 152587890625e-21) * √Y) ^ 2 < (u * (m + 152587890625e-21) ^ 2) ^ 2
  rw [mul_pow, sq_sqrt Y0] at h
  --> h : (12 * (m + 152587890625e-21)) ^ 2 * Y < (u * (m + 152587890625e-21) ^ 2) ^ 2
  have l1 : 0.1 * dirichlet a G δ δ ≤ Y := by linarith
  have l2 : (4.2 * A + 7.4920654296875e-10) * m * (u * (m + 1.52587890625e-10) ^ 2) ≤ (140 * m + 5.645751953125e-8) * Y := by
    grw [← e, sub_le_self _ (by positivity)]
    --> ⊢ (4.2 * A + 74920654296875e-23) * m * n ≤ (140 * m + 5645751953125e-20) * Y
    linarith [mul_le_mul_of_nonneg_left l m0, mul_nonneg m0 d0]
  replace c := mul_le_mul_of_nonneg_left (c u0) (sq_nonneg (m + 1.52587890625e-10))
  --> c : (m + 152587890625e-21) ^ 2 * (u * n) ≤ (m + 152587890625e-21) ^ 2 * (… + …)
  grw [l1, eq_add_of_sub_eq e] at c
  --> c : (m + 152587890625e-21) ^ 2 * (u * (u * (m + 152587890625e-21) ^ 2 + 12.2 * Y)) ≤ (m + 152587890625e-21) ^ 2 * ((21 + 12.2 * u) * Y + …)
  linarith only [c, h, mul_le_mul_of_nonneg_left l2 m0, Y0, mul_nonneg m0 Y0, mul_nonneg (sq_nonneg m) Y0,
    show 0 ≤ (m + 1.52587890625e-10) ^ 2 * u ^ 2 * (2 * m + 1.52587890625e-10) by positivity]

theorem resist (η0 : 0 < η) (n : ℕ) (hn : 1 + 0.1 / η ≤ 2 ^ n) (hc : 4.2 * A + 7.62939453125e-10 ≤ η * c) : ∃ g : ℕ → ℝ, (∀ k, 0 ≤ g k) ∧
    spec a N g ≤ 0.3185 * c + 4.637 * n ∧ ∀ k, 2 * k ≤ N → (0.1 * (mass a G - ft a G k) + η)⁻¹ ≤ 22.2 + g k := by
  have A0 := P.A_nonneg
  --> A0 : 0 ≤ A
  obtain ⟨g, g0, g1, l⟩ := P.exists_log (w := 4.2 * A + 7.476806640625e-10) (u := 21 * η) (c := 21 * 0.1) (by positivity)
    (by positivity) (by norm_num)
  --> g : ℕ → ℝ;  g0 : ∀ (k : ℕ), 0 ≤ g k;  g1 : spec a N g ≤ 0.3185 * log (1 + 21 * 0.1 / (21 * η))
  --> l : ∀ (k : ℕ), 4.2 * A + 7476806640625e-22 + 152587890625e-23 < 2 * π / (a * ↑N) * ↑k → (21 * η + (2 * π / (a * ↑N) * ↑k - (4.2 * A + 7476806640625e-22)))⁻¹ ≤ (21 * 0.1)⁻¹ + g k
  refine ⟨fun k => η⁻¹ * (if 2 * π / (a * N) * k ≤ 4.2 * A + 7.476806640625e-10 + 1.52587890625e-12 then 1 else 0) + 21 * g k,
    fun k => by positivity [g0 k], ?_, fun k hk => ?_⟩
  --> ⊢ (spec a N fun k => (η⁻¹ * if 2 * π / (a * ↑N) * ↑k ≤ 4.2 * A + 7476806640625e-22 + 152587890625e-23 then 1 else 0) + 21 * g k) ≤ 0.3185 * c + 4.637 * ↑n
  · rw [spec, mass_add', mass_left, mass_left]
    --> ⊢ ((η⁻¹ * mass (a * ↑N)⁻¹ fun j => if 2 * π / (a * ↑N) * ↑(cdist j) ≤ … then 1 else 0) + 21 * mass (a * ↑N)⁻¹ fun j => g (cdist j)) ≤ 0.3185 * c + 4.637 * ↑n
    refine add_le_add ((inv_mul_le_iff₀ η0).2 ((P.spec_ball (by positivity)).trans (by linarith))) ?_
    --> ⊢ (21 * mass (a * ↑N)⁻¹ fun j => g (cdist j)) ≤ 4.637 * ↑n
    grw [mul_div_mul_left _ _ (by norm_num), hn, log_pow, log_two_lt_d9.le] at g1
    --> g1 : spec a N g ≤ 0.3185 * (↑n * 0.6931471808)
    linarith [n.cast_nonneg (α := ℝ)]
  --> k : ℕ;  hk : 2 * k ≤ N
  --> ⊢ (0.1 * (mass a G - ft a G k) + η)⁻¹ ≤ 22.2 + (fun k => (η⁻¹ * if 2 * π / (a * ↑N) * ↑k ≤ 4.2 * A + 7476806640625e-22 + 152587890625e-23 then 1 else 0) + 21 * g k) k
  have s0 := P.symbol_nonneg k
  --> s0 : 0 ≤ mass a G - ft a G k
  dsimp only
  --> ⊢ (0.1 * (mass a G - ft a G k) + η)⁻¹ ≤ 22.2 + (… + 21 * g k)
  split_ifs with h
  --> h : 2 * π / (a * ↑N) * ↑k ≤ 4.2 * A + 7476806640625e-22 + 152587890625e-23
  --> ⊢ (0.1 * (mass a G - ft a G k) + η)⁻¹ ≤ 22.2 + (η⁻¹ * 1 + 21 * g k)
  · grw [← s0, mul_zero, zero_add]
    --> ⊢ η⁻¹ ≤ 22.2 + (η⁻¹ * 1 + 21 * g k)
    linarith [g0 k]
  --> h : ¬2 * π / (a * ↑N) * ↑k ≤ 4.2 * A + 7476806640625e-22 + 152587890625e-23
  --> ⊢ (0.1 * (mass a G - ft a G k) + η)⁻¹ ≤ 22.2 + (η⁻¹ * 0 + 21 * g k)
  obtain ⟨u, u0, e⟩ := exists_pos_add_of_lt' (show 4.2 * A + 7.476806640625e-10 < 2 * π / (a * N) * k by linarith)
  --> u : ℝ;  u0 : 0 < u;  e : 4.2 * A + 7476806640625e-22 + u = 2 * π / (a * ↑N) * ↑k
  replace l := l k (not_le.1 h)
  --> l : (21 * η + (2 * π / (a * ↑N) * ↑k - (4.2 * A + 7476806640625e-22)))⁻¹ ≤ (21 * 0.1)⁻¹ + g k
  rw [← e, add_sub_cancel_left] at l
  --> l : (21 * η + u)⁻¹ ≤ (21 * 0.1)⁻¹ + g k
  trans 12.2 + 21 * (21 * η + u)⁻¹
  --> ⊢ (0.1 * (mass a G - ft a G k) + η)⁻¹ ≤ 12.2 + 21 * (21 * η + u)⁻¹
  · field_simp
    --> ⊢ η * 21 + u ≤ (0.1 * (mass a G - ft a G k) + η) * (12.2 * (η * 21 + u) + 21)
    linarith [P.le_symbol hk u0 (by linarith), mul_nonneg η0.le s0, mul_pos η0 u0, sq_nonneg η]
  --> ⊢ 12.2 + 21 * (21 * η + u)⁻¹ ≤ 22.2 + (η⁻¹ * 0 + 21 * g k)
  · norm_num at l ⊢
    --> l : (21 * η + u)⁻¹ ≤ 10 / 21 + g k  ⊢ 61 / 5 + 21 * (21 * η + u)⁻¹ ≤ 111 / 5 + 21 * g k
    linarith

theorem dual (η0 : 0 < η) (n : ℕ) (hn : 1 + 0.1 / η ≤ 2 ^ n) (c : ℝ) (hc : 4.2 * A + 7.62939453125e-10 ≤ η * c)
    (h : Level a R M) (t : ℝ) :
    2 * t * dot a R δ ≤ 0.1 * dirichlet a G δ δ + η * dot a δ δ + (t * M) ^ 2 * (26.196 + 0.3185 * c + 4.637 * n) := by
  obtain ⟨g, g0, g1, l⟩ := P.resist η0 n hn hc
  --> g : ℕ → ℝ;  g0 : ∀ (k : ℕ), 0 ≤ g k;  g1 : spec a N g ≤ 0.3185 * c + 4.637 * ↑n
  --> l : ∀ (k : ℕ), 2 * k ≤ N → (0.1 * (mass a G - ft a G k) + η)⁻¹ ≤ 22.2 + g k
  trans 0.1 * dirichlet a G δ δ + η * dot a δ δ + t ^ 2 * (22.2 * dot a R R + M ^ 2 * spec a N g)
  --> ⊢ 2 * t * dot a R δ ≤ 0.1 * dirichlet a G δ δ + η * dot a δ δ + t ^ 2 * (22.2 * dot a R R + M ^ 2 * spec a N g)
  · have r : (spec a N fun k => ft a R k * ft a R k) ≤ dot a R R := bessel P.pos R
    grw [← r, parseval P.pos P.even, parseval P.pos P.even, dirichlet_eq P.pos P.even]
    --> ⊢ (2 * t * spec a N fun k => ft a R k * ft a δ k) ≤ ((0.1 * spec a N fun k => (mass a G - ft a G k) * ft a δ k ^ 2) + η * spec a N fun k => ft a δ k * ft a δ k) + t ^ 2 * ((22.2 * spec a N fun k => ft a R k * ft a R k) + M ^ 2 * spec a N g)
    simp only [← mass_left (a * N)⁻¹, ← mass_add']
    --> ⊢ (mass (a * ↑N)⁻¹ fun τ => 2 * t * (ft a R (cdist τ) * ft a δ (cdist τ))) ≤ mass (a * ↑N)⁻¹ fun τ => 0.1 * ((mass a G - ft a G (cdist τ)) * ft a δ (cdist τ) ^ 2) + η * (ft a δ (cdist τ) * ft a δ (cdist τ)) + t ^ 2 * (22.2 * (ft a R (cdist τ) * ft a R (cdist τ)) + M ^ 2 * g (cdist τ))
    refine mass_mono P.inv fun j => ?_
    --> j : ZMod N
    --> ⊢ 2 * t * (ft a R (cdist j) * ft a δ (cdist j)) ≤ 0.1 * ((mass a G - ft a G (cdist j)) * ft a δ (cdist j) ^ 2) + η * (ft a δ (cdist j) * ft a δ (cdist j)) + t ^ 2 * (22.2 * (ft a R (cdist j) * ft a R (cdist j)) + M ^ 2 * g (cdist j))
    have hk := two_mul_cdist_le j
    --> hk : 2 * cdist j ≤ N
    generalize cdist j = k at *
    --> k : ℕ;  hk : 2 * k ≤ N
    --> ⊢ 2 * t * (ft a R k * ft a δ k) ≤ 0.1 * ((mass a G - ft a G k) * ft a δ k ^ 2) + η * (ft a δ k * ft a δ k) + t ^ 2 * (22.2 * (ft a R k * ft a R k) + M ^ 2 * g k)
    have s0 := P.symbol_nonneg k
    --> s0 : 0 ≤ mass a G - ft a G k
    have := g0 k
    --> this : 0 ≤ g k
    linear_combination two_mul_le_add_mul_sq (a := ft a δ k) (b := t * ft a R k) (ε := 0.1 * (mass a G - ft a G k) + η)
      (by positivity) + (t * ft a R k) ^ 2 * l k hk + t ^ 2 * g k * sq_le_sq.2 ((h.1 k hk).trans (le_abs_self M))
  --> ⊢ … + t ^ 2 * (22.2 * dot a R R + M ^ 2 * spec a N g) ≤ 0.1 * dirichlet a G δ δ + η * dot a δ δ + …
  · linear_combination 22.2 * t ^ 2 * h.2 + (t * M) ^ 2 * g1

theorem envelope (η1 : 3.05e-11 ≤ η) (hc : 4.2 * A + 7.6e-10 ≤ η * 165) (h : Envelope a R b) (t : ℝ) :
    2 * t * dot a R δ ≤ 0.1 * dirichlet a G δ δ + η * dot a δ δ + t ^ 2 * (b ^ 2 * 65 + 134.04 * b ^ 2) := by
  obtain ⟨g, g0, g1, l⟩ := P.exists_bump η1
  --> g : ℕ → ℝ;  g0 : ∀ (k : ℕ), 0 ≤ g k;  g1 : spec a N g ≤ 65
  --> l : ∀ (k : ℕ), 21 / (21 * η + max (2 * π / (a * ↑N) * ↑k - 165 * η) 0) ≤ 21 / (21 * η + 2 * π / (a * ↑N) * ↑k) + g k
  have η0 : 0 < η := by positivity
  grw [← g1, ← h.2.2,
    parseval P.pos P.even, parseval P.pos P.even, dirichlet_eq P.pos P.even]
  --> ⊢ (2 * t * spec a N fun k => ft a R k * ft a δ k) ≤ ((0.1 * spec a N fun k => (mass a G - ft a G k) * ft a δ k ^ 2) + η * spec a N fun k => ft a δ k * ft a δ k) + t ^ 2 * (b ^ 2 * spec a N g + mass (a * ↑N)⁻¹ fun j => price 2e-10 (1 - (fun k => 3 / (3 + 2 * π / (a * ↑N) * ↑k)) (cdist j)) * ft a R (cdist j) ^ 2)
  simp only [← mass_left (a * N)⁻¹, ← mass_add']
  --> ⊢ (mass (a * ↑N)⁻¹ fun τ => 2 * t * (ft a R (cdist τ) * ft a δ (cdist τ))) ≤ mass (a * ↑N)⁻¹ fun τ => 0.1 * ((mass a G - ft a G (cdist τ)) * ft a δ (cdist τ) ^ 2) + η * (ft a δ (cdist τ) * ft a δ (cdist τ)) + t ^ 2 * (b ^ 2 * g (cdist τ) + price 2e-10 (1 - 3 / (3 + 2 * π / (a * ↑N) * ↑(cdist τ))) * ft a R (cdist τ) ^ 2)
  refine mass_mono P.inv fun j => ?_
  --> j : ZMod N
  --> ⊢ 2 * t * (ft a R (cdist j) * ft a δ (cdist j)) ≤ 0.1 * ((mass a G - ft a G (cdist j)) * ft a δ (cdist j) ^ 2) + η * (ft a δ (cdist j) * ft a δ (cdist j)) + t ^ 2 * (b ^ 2 * g (cdist j) + price 2e-10 (1 - 3 / (3 + 2 * π / (a * ↑N) * ↑(cdist j))) * ft a R (cdist j) ^ 2)
  have hk := two_mul_cdist_le j
  --> hk : 2 * cdist j ≤ N
  generalize cdist j = k at *
  --> k : ℕ;  hk : 2 * k ≤ N
  --> ⊢ 2 * t * (ft a R k * ft a δ k) ≤ 0.1 * ((mass a G - ft a G k) * ft a δ k ^ 2) + η * (ft a δ k * ft a δ k) + t ^ 2 * (b ^ 2 * g k + price 2e-10 (1 - 3 / (3 + 2 * π / (a * ↑N) * ↑k)) * ft a R k ^ 2)
  have s0 := P.symbol_nonneg k
  --> s0 : 0 ≤ mass a G - ft a G k
  have s1 {u} := P.le_symbol (u := u) hk
  --> s1 : ∀ {u : ℝ}, 0 < u → u + (4.2 * A + 7476806640625e-22) ≤ 2 * π / (a * ↑N) * ↑k → u ≤ (21 + 12.2 * u) * (0.1 * (mass a G - ft a G k))
  have w0 := mul_nonneg P.step.1.le k.cast_nonneg
  --> w0 : 0 ≤ 2 * π / (a * ↑N) * ↑k
  replace h := h.2.1 k hk
  --> h : ft a R k ^ 2 ≤ (fun k => 3 / (3 + 2 * π / (a * ↑N) * ↑k)) k ^ 2 * (b ^ 2 * max 1 (25 * (1 - (fun k => 3 / (3 + 2 * π / (a * ↑N) * ↑k)) k)))
  have s2 y (m : y ∈ Icc 0.16 (brisk (2 * π / (a * N) * k))) : (0.1 * (mass a G - ft a G k) + η)⁻¹ ≤ 5.3 + 7 / y := by
    have y0 : 0 < y := by linarith only [m.1]
    have := P.high k hk y m
    --> this : 10 * y ≤ (5.3 * y + 7) * (mass a D - ft a D k - 104e-4)
    grw [symbol_le P.pos.le D G, P.near, P.A_le] at this
    --> this : 10 * y ≤ (5.3 * y + 7) * (mass a G - ft a G k + 2 * (1.01 * 51e-4 + 152587890625e-22) - 104e-4)
    generalize mass a G - ft a G k = s at *
    --> s : ℝ;  s0 : 0 ≤ s
    --> s1 : ∀ {u : ℝ}, 0 < u → u + (4.2 * A + 7476806640625e-22) ≤ 2 * π / (a * ↑N) * ↑k → u ≤ (21 + 12.2 * u) * (0.1 * s)
    --> this : 10 * y ≤ (5.3 * y + 7) * (s + 2 * (1.01 * 51e-4 + 152587890625e-22) - 104e-4)
    --> ⊢ (0.1 * s + η)⁻¹ ≤ 5.3 + 7 / y
    field_simp
    --> ⊢ y ≤ (0.1 * s + η) * (5.3 * y + 7)
    linarith only [this, y0, η0, mul_pos y0 η0]
  specialize l k
  --> l : 21 / (21 * η + max (2 * π / (a * ↑N) * ↑k - 165 * η) 0) ≤ 21 / (21 * η + 2 * π / (a * ↑N) * ↑k) + g k
  beta_reduce at h
  --> h : ft a R k ^ 2 ≤ (3 / (3 + 2 * π / (a * ↑N) * ↑k)) ^ 2 * (b ^ 2 * max 1 (25 * (1 - 3 / (3 + 2 * π / (a * ↑N) * ↑k))))
  specialize g0 k
  --> g0 : 0 ≤ g k
  generalize 2 * π / (a * N) * k = w, mass a G - ft a G k = s at *
  --> w s : ℝ;  l : 21 / (21 * η + max (w - 165 * η) 0) ≤ 21 / (21 * η + w) + g k;  s0 : 0 ≤ s
  --> s1 : ∀ {u : ℝ}, 0 < u → u + (4.2 * A + 7476806640625e-22) ≤ w → u ≤ (21 + 12.2 * u) * (0.1 * s)
  --> w0 : 0 ≤ w;  h : ft a R k ^ 2 ≤ (3 / (3 + w)) ^ 2 * (b ^ 2 * max 1 (25 * (1 - 3 / (3 + w))))
  --> s2 : ∀ y ∈ Icc 0.16 (brisk w), (0.1 * s + η)⁻¹ ≤ 5.3 + 7 / y
  --> ⊢ 2 * t * (ft a R k * ft a δ k) ≤ 0.1 * (s * ft a δ k ^ 2) + η * (ft a δ k * ft a δ k) + t ^ 2 * (b ^ 2 * g k + price 2e-10 (1 - 3 / (3 + w)) * ft a R k ^ 2)
  have β1 : 3 / (3 + w) ≤ 1 := by grw [← w0]; /-> ⊢ 3 / (3 + 0) ≤ 1 -/ norm_num
  suffices ft a R k ^ 2 * ((0.1 * s + η)⁻¹ - price 2e-10 (1 - 3 / (3 + w))) ≤ b ^ 2 * g k by
    --> this : ft a R k ^ 2 * ((0.1 * s + η)⁻¹ - price 2e-10 (1 - 3 / (3 + w))) ≤ b ^ 2 * g k
    linear_combination two_mul_le_add_mul_sq (a := ft a δ k) (b := t * ft a R k) (ε := 0.1 * s + η) (by positivity) + t ^ 2 * this
  obtain m | m := le_total (25 * (1 - 3 / (3 + w))) 1
  --> m : 25 * (1 - 3 / (3 + w)) ≤ 1
  · grw [max_eq_left m, β1] at h
    --> h : ft a R k ^ 2 ≤ 1 ^ 2 * (b ^ 2 * 1)
    refine le_trans ?_ (mul_le_mul_of_nonneg_right (by simpa using h) g0)
    --> ⊢ ft a R k ^ 2 * ((0.1 * s + η)⁻¹ - price 2e-10 (1 - 3 / (3 + w))) ≤ ft a R k ^ 2 * g k
    gcongr
    --> ⊢ (0.1 * s + η)⁻¹ - price 2e-10 (1 - 3 / (3 + w)) ≤ g k
    have h1 : (0.1 * s + η)⁻¹ ≤ 12.2 + 21 / (21 * η + max (w - 165 * η) 0) := by
      have u0 := le_max_right (w - 165 * η) 0
      --> u0 : 0 ≤ max (w - 165 * η) 0
      generalize e : max (w - 165 * η) 0 = u at u0
      --> u : ℝ;  e : max (w - 165 * η) 0 = u;  u0 : 0 ≤ u  ⊢ (0.1 * s + η)⁻¹ ≤ 12.2 + 21 / (21 * η + u)
      have : u ≤ (21 + 12.2 * u) * (0.1 * s) := u0.eq_or_lt.elim (·.ge.trans (by positivity)) fun u0 => s1 u0 (by clear * - e hc u0; /-> u0 : 0 < u  ⊢ u + (4.2 * A + 7476806640625e-22) ≤ w -/ grind)
      field_simp
      --> ⊢ η * 21 + u ≤ (0.1 * s + η) * (12.2 * (η * 21 + u) + 21)
      linarith only [this, mul_nonneg η0.le s0, mul_nonneg η0.le u0, sq_nonneg η]
    grw [h1, l, ← η1, ← le_price _ (sub_nonneg.2 β1) (.inl ⟨by linarith only [m], .inl le_rfl⟩)]
    --> ⊢ 12.2 + (21 / (21 * 305e-13 + w) + g k) - (5.3 + 7 / (1 - 3 / (3 + w) + 2e-10)) ≤ g k
    rw [one_sub_div (by positivity), add_sub_cancel_left] at m ⊢
    --> m : 25 * (w / (3 + w)) ≤ 1
    --> ⊢ 12.2 + (21 / (21 * 305e-13 + w) + g k) - (5.3 + 7 / (w / (3 + w) + 2e-10)) ≤ g k
    suffices 6.9 + 21 / (21 * 3.05e-11 + w) ≤ 7 / (w / (3 + w) + 2e-10) by linarith only [this]
    field_simp
    --> ⊢ (6.9 * (21 * 305e-13 + w) + 21) * (w + (3 + w) * 2e-10) ≤ (21 * 305e-13 + w) * 7 * (3 + w)
    field_simp at m
    --> m : 25 * w ≤ 3 + w
    nlinarith only [w0, m]
  --> m : 1 ≤ 25 * (1 - 3 / (3 + w))
  refine (mul_nonpos_of_nonneg_of_nonpos (sq_nonneg _) ?_).trans (by positivity)
  --> ⊢ (0.1 * s + η)⁻¹ - price 2e-10 (1 - 3 / (3 + w)) ≤ 0
  field_simp at m
  --> m : 3 + w ≤ 25 * (3 + w - 3)
  obtain n | n := le_total 0.17 (1 - 3 / (3 + w))
  --> n : 0.17 ≤ 1 - 3 / (3 + w)
  · have e : brisk w = min (1.55 * (1 - 3 / (3 + w)) - 0.1) (0.45 * (1 - 3 / (3 + w)) + 0.56) := congrArg₂ min (by ring) (by ring)
    exact sub_nonpos.2 ((s2 _ ⟨le_min (by linarith only [n]) (by linarith only [n]), e.ge⟩).trans (le_price _ (sub_nonneg.2 β1) (.inr ⟨n, le_rfl⟩)))
  --> n : 1 - 3 / (3 + w) ≤ 0.17
  obtain ⟨u, u0, rfl⟩ := exists_pos_add_of_lt' (show 0.0215 < w by linarith only [m])
  --> u : ℝ;  u0 : 0 < u
  --> l : 21 / (21 * η + max (215e-4 + u - 165 * η) 0) ≤ 21 / (21 * η + (215e-4 + u)) + g k
  --> s1 : ∀ {u_1 : ℝ}, 0 < u_1 → u_1 + (4.2 * A + 7476806640625e-22) ≤ 215e-4 + u → u_1 ≤ (21 + 12.2 * u_1) * (0.1 * s)
  --> w0 : 0 ≤ 215e-4 + u
  --> h : ft a R k ^ 2 ≤ (3 / (3 + (215e-4 + u))) ^ 2 * (b ^ 2 * max 1 (25 * (1 - 3 / (3 + (215e-4 + u)))))
  --> s2 : ∀ y ∈ Icc 0.16 (brisk (215e-4 + u)), (0.1 * s + η)⁻¹ ≤ 5.3 + 7 / y
  --> β1 : 3 / (3 + (215e-4 + u)) ≤ 1;  m : 3 + (215e-4 + u) ≤ 25 * (3 + (215e-4 + u) - 3)
  --> n : 1 - 3 / (3 + (215e-4 + u)) ≤ 0.17
  --> ⊢ (0.1 * s + η)⁻¹ - price 2e-10 (1 - 3 / (3 + (215e-4 + u))) ≤ 0
  grw [sub_nonpos, ← le_price (u / (3 + u)) (sub_nonneg.2 β1) (.inl ⟨n, (.inr (by constructor <;> field_simp <;> linarith only [m, u0, sq_nonneg u]))⟩)]
  --> ⊢ (0.1 * s + η)⁻¹ ≤ 5.3 + 7 / (u / (3 + u))
  field_simp
  --> ⊢ u ≤ (0.1 * s + η) * (5.3 * u + 7 * (3 + u))
  linarith only [s1 u0 (by linarith only [P.A_le]), η0, mul_pos u0 η0, mul_nonneg u0.le s0]

theorem low : max (0.03 * A) 3.0517578125e-11 * dot a δ δ ≤ 0.03 * A * dot a δ δ + 0.001 * dirichlet a G δ δ + 1.4e-37 := by
  have d0 := P.dirichlet_nonneg
  --> d0 : 0 ≤ dirichlet a G δ δ
  rcases max_cases (0.03 * A) 3.0517578125e-11 with ⟨e, h⟩ | ⟨e, h⟩ <;> rw [e]
  --> e : max (3e-2 * A) 30517578125e-21 = 3e-2 * A;  h : 30517578125e-21 ≤ 3e-2 * A
  --> ⊢ 3e-2 * A * dot a δ δ ≤ 3e-2 * A * dot a δ δ + 1e-3 * dirichlet a G δ δ + 14e-38
  · linarith
  --> e : max (3e-2 * A) 30517578125e-21 = 30517578125e-21;  h : 3e-2 * A < 30517578125e-21
  --> ⊢ 30517578125e-21 * dot a δ δ ≤ 3e-2 * A * dot a δ δ + 1e-3 * dirichlet a G δ δ + 14e-38
  have A0 := P.A_nonneg
  --> A0 : 0 ≤ A
  have m0 := mass_nonneg P.pos.le P.nonneg
  --> m0 : 0 ≤ mass a δ
  have := P.count (u := 7.62939453125e-8) (by norm_num)
  --> this : 762939453125e-19 * dot a δ δ ≤ (21 + 12.2 * 762939453125e-19) * (0.1 * dirichlet a G δ δ) + 762939453125e-19 * mass a δ ^ 2 * (0.3185 * (762939453125e-19 + (4.2 * A + 7476806640625e-22) + 152587890625e-23))
  grw [show A ≤ 1.068115234375e-9 by linarith, P.mass_le] at this
  --> this : 762939453125e-19 * dot a δ δ ≤ … + 762939453125e-19 * A ^ 2 * (0.3185 * (762939453125e-19 + (4.2 * 1068115234375e-21 + 7476806640625e-22) + 152587890625e-23))
  linarith only [mul_le_mul_of_nonneg_left this (sub_nonneg.2 h.le), d0, mul_nonneg A0 d0, mul_nonneg A0 (sq_nonneg (A - 6.7138671875e-10)),
    sq_nonneg (A - 6.7138671875e-10), A0, h]

theorem controls (hR : Resid a R b)
    (l : 0.1 * dirichlet a G δ δ + 0.154 * dot a G (δ · - x) ^ 2 + 0.03 * A * dot a δ δ ≤ Y) :
    Controls a R δ x (240.1 * b ^ 2 + 2e-37) Y := by
  have sub (R) : dot a R (δ · - x) = dot a R δ - mass a R * x := by simp only [dot_eq_mass, mul_sub, mass_sub', mass_right]
  obtain ⟨Y0, nash⟩ := P.nash (Y := Y) (by linarith [sq_nonneg (dot a G (δ · - x))])
  --> Y0 : 0 ≤ Y;  nash : dot a δ δ ≤ 12 * (mass a δ + 152587890625e-21) * √Y + 300 * Y
  have μ := P.le_mass P.toOhmic
  --> μ : 0.85 ≤ mass a G
  have μ0 : 0 < mass a G := by linarith
  have A0 := P.A_nonneg
  --> A0 : 0 ≤ A
  have n0 := P.dot_nonneg
  --> n0 : 0 ≤ dot a δ δ
  have An := mul_nonneg A0 n0
  --> An : 0 ≤ A * dot a δ δ
  obtain ⟨φ, hφ, e⟩ : ∃ φ, Level a φ 1 ∧ dot a G δ = mass a G * dot a φ δ := by
    have p τ := div_nonneg (P.mem τ).1 μ0.le
    --> p : ∀ (τ : ZMod N), 0 ≤ G τ / mass a G
    have e := (mass_div a _ G).trans (div_self μ0.ne')
    --> e : (mass a fun τ => G τ / mass a G) = 1
    refine ⟨_, ⟨fun k _ => (abs_ft_le P.pos.le p k).trans_eq e, ?_⟩, by rw [dot_div, mul_div_cancel₀ _ μ0.ne']⟩
    --> ⊢ (dot a (fun τ => G τ / mass a G) fun τ => G τ / mass a G) ≤ 1.18 * 1 ^ 2
    rw [one_pow, ← e, ← mass_left]
    --> ⊢ (dot a (fun τ => G τ / mass a G) fun τ => G τ / mass a G) ≤ mass a fun τ => 1.18 * (G τ / mass a G)
    exact mass_mono P.pos.le fun τ => mul_le_mul_of_nonneg_right ((div_le_iff₀ μ0).2 (by linarith [(P.mem τ).2])) (p τ)
  grw [sub, e, ← mul_sub, mul_pow, ← μ] at l
  --> l : 0.1 * dirichlet a G δ δ + 0.154 * (0.85 ^ 2 * (dot a φ δ - x) ^ 2) + 3e-2 * A * dot a δ δ ≤ Y
  have r (t) := sq_nonneg (9 * t + (dot a φ δ - x))
  --> r : ∀ (t : ℝ), 0 ≤ (9 * t + (dot a φ δ - x)) ^ 2
  have hn : 1 + 0.1 / max (0.03 * A) 3.0517578125e-11 ≤ 2 ^ 32 := by grw [← le_max_right]; /-> ⊢ 1 + 0.1 / 30517578125e-21 ≤ 2 ^ 32 -/ norm_num
  have hc : 4.2 * A + 7.62939453125e-10 ≤ max (0.03 * A) 3.0517578125e-11 * 165 := by linarith only [le_max_left (0.03 * A) 3.0517578125e-11, le_max_right (0.03 * A) 3.0517578125e-11]
  have dual {R M} := P.dual (R := R) (M := M) (by positivity) 32 hn 165 hc
  --> dual : ∀ {R : ZMod N → ℝ} {M : ℝ}, Level a R M → ∀ (t : ℝ), 2 * t * dot a R δ ≤ 0.1 * dirichlet a G δ δ + max (3e-2 * A) 30517578125e-21 * dot a δ δ + (t * M) ^ 2 * (26.196 + 0.3185 * 165 + 4.637 * ↑32)
  refine ⟨Y0, ?_, ?_, nash, resid_of (C := 237.72 * b ^ 2) (fun t => ?_) (by linarith only [sq_nonneg b])⟩
  --> ⊢ 1.1 * x ^ 2 ≤ dot a δ δ + 100 * Y
  · linarith only [P.dual (η := 0.01) (by norm_num) 4 (by norm_num) 3 (by linarith only [P.A_le]) hφ (x / 60), r (x / 60), r 0, l, An,
      sq_nonneg x]
  --> ⊢ x ^ 2 ≤ dot a δ δ / 65536e2 + 400 * Y
  · have := dual hφ (x / 200)
    --> this : 2 * (x / 200) * dot a φ δ ≤ 0.1 * dirichlet a G δ δ + max (3e-2 * A) 30517578125e-21 * dot a δ δ + (x / 200 * 1) ^ 2 * (26.196 + 0.3185 * 165 + 4.637 * ↑32)
    grw [max_le_add_of_nonneg (by positivity) (by positivity)] at this
    --> this : 2 * (x / 200) * dot a φ δ ≤ 0.1 * dirichlet a G δ δ + (3e-2 * A + 30517578125e-21) * dot a δ δ + …
    linarith only [this, r (x / 200), r 0, l, n0, sq_nonneg x]
  --> t : ℝ  ⊢ (2 * t * dot a R fun τ => δ τ - x) ≤ 1.01 * Y + 14e-38 + 237.72 * b ^ 2 * t ^ 2
  obtain ⟨m, S, E, L⟩ := hR
  --> m : |mass a R| ≤ 84e-3 * b;  S : ZMod N → ℝ;  E : Envelope a S b
  --> L : Level a (fun τ => R τ - S τ) (b / 400)
  have := dual L (410 * t)
  --> this : 2 * (410 * t) * dot a (fun τ => R τ - S τ) δ ≤ 0.1 * dirichlet a G δ δ + max (3e-2 * A) 30517578125e-21 * dot a δ δ + (410 * t * (b / 400)) ^ 2 * (26.196 + 0.3185 * 165 + 4.637 * ↑32)
  rw [dot_sub'] at this
  --> this : 2 * (410 * t) * (dot a R δ - dot a S δ) ≤ …
  rw [sub]
  --> ⊢ 2 * t * (dot a R δ - mass a R * x) ≤ 1.01 * Y + 14e-38 + 237.72 * b ^ 2 * t ^ 2
  linarith only [this, P.envelope (le_max_of_le_right (by norm_num)) (hc.trans' (by norm_num)) E (1.092 * t), dual hφ (-t * mass a R * 12.3), P.low, P.dirichlet_nonneg, r (-t * mass a R), l, An, r 0,
    mul_le_mul_of_nonneg_left ((abs_le.1 m).elim sq_le_sq') (sq_nonneg t), sq_nonneg (t * b)]

end Probe

end QSK.Local
end

section -- Boson.Good
/-! What is proved about the reference bath (R1 and R3). -/

namespace QSK.Boson

open MeasureTheory Set Chain Many Parisi Local

variable {N : ℕ} [NeZero N]

/-- The self-consistency residual `R = E G - D`. -/
noncomputable def resid (μ : Measure ℝ) (a : ℝ) (D : ZMod N → ℝ) (τ : ZMod N) : ℝ := ∫ h, corr a D h τ ∂μ - D τ

/-- `D` is self-consistent up to `b`, and its value is in the interval `η`. -/
structure Good (R : Ref) (c b : ℝ) (η : ℝ × ℝ) (a : ℝ) (D : ZMod N → ℝ) : Prop where
  ferro : Ferro a D
  cm : CM D
  ohmic : Ohmic a D
  mass_eq : mass a D = c
  c_near : |R.c R.q - c| ≤ 3e-20
  b_mem : b ∈ Icc 1.2e-19 1.731677912175655364990234375e-18
  tight : ∀ h, |pressure a D h - R.E h| ≤ 1e-23
  energy : R.val + ∫ h, pressure a D h - R.E h ∂ R.law - c * R.q / 2 - dot a D D / 4 ∈ Icc η.1 η.2
  susc_near : ∫ h, |susc a D h - R.u R.q h| ∂ R.law ≤ 2.9e-16
  susc_zero : susc a D 0 ≤ 1.67802
  envelope : Envelope a (resid R.law a D) b
  zero : |mass a (resid R.law a D)| ≤ 0.0815 * b

variable {R : Ref} {a b c : ℝ} {η : ℝ × ℝ} {D : ZMod N → ℝ}

theorem integral_u_sq (R : Ref) : |∫ x, R.u R.q x ^ 2 ∂ R.law - 1| ≤ 1.1920928955078125e-19 := by
  have := R.integral_law_eq_av (f := (R.u R.q · ^ 2 - 1)) (by fun_prop)
  --> this : ∫ (x : ℝ), R.u R.q x ^ 2 - 1 ∂ R.law = (R.av R.q fun x => R.u R.q x ^ 2 - 1) / R.av R.q fun x => 1
  rw [integral_sub (R.integrable_law (by tame)) (integrable_const _), integral_const, probReal_univ, one_smul] at this
  --> this : ∫ (a : ℝ), R.u R.q a ^ 2 ∂ R.law - 1 = (R.av R.q fun x => R.u R.q x ^ 2 - 1) / R.av R.q fun x => 1
  grw [this, abs_div, abs_of_pos R.av_one_pos, div_le_iff₀ R.av_one_pos, R.mean_sq _ ⟨R.q0.le, le_rfl⟩]
  --> ⊢ 3e-21 ≤ 11920928955078125e-35 * R.av R.q fun x => 1
  linarith [le_of_abs_le R.av_one]

namespace Good
variable (G : Good R c b η a D)
include G

theorem b_nonneg : 0 ≤ b := G.b_mem.1.trans' (by norm_num)

theorem near (h) : |pressure a D h - R.E h| ≤ 2.3283064365386962890625e-23 := (G.tight h).trans (by norm_num)

theorem susc_le (h : ℝ) : susc a D h ≤ 1.68 := by
  grw [G.ferro.susc_le_mul, mul_le_of_le_one_left (G.ferro.susc_pos 0).le (corr_zero_le_one G.ferro.1 ..), G.susc_zero]
  --> ⊢ 1.67802 ≤ 1.68
  norm_num

theorem susc_sq : |∫ h, susc a D h ^ 2 ∂ R.law - 1| ≤ 1.52587890625e-13 := by
  have l h := (abs_of_pos (G.ferro.susc_pos h)).trans_le (G.susc_le h)
  --> l : ∀ (h : ℝ), |susc a D h| ≤ 1.68
  have t : Tame (susc a D ·) := Bdd.tame ⟨(Differentiable.continuous fun h => (hasDerivAt_susc G.ferro.1 D h).differentiableAt).measurable, _, l⟩
  grw [abs_sub_le _ (∫ x, R.u R.q x ^ 2 ∂ R.law), integral_u_sq, ← integral_sub (R.integrable_law (t.pow 2)) (R.integrable_law (by tame)),
    abs_integral_le (g := fun h => (1.68 + 50) * |susc a D h - R.u R.q h|) (fun h => by
      --> h : ℝ  ⊢ |susc a D h ^ 2 - R.u R.q h ^ 2| ≤ (1.68 + 50) * |susc a D h - R.u R.q h|
      grw [sq_sub_sq, abs_mul, abs_add_le, l, R.u_le _ ⟨R.q0.le, le_rfl⟩]) (R.integrable_law (by tame)), integral_const_mul, G.susc_near]
  --> ⊢ (1.68 + 50) * 29e-17 + 11920928955078125e-35 ≤ 152587890625e-24
  norm_num

theorem mag_sup (x : ℝ) : (mag a D x - R.E' x) ^ 2 ≤ 9.31322574615478515625e-21 := by
  obtain ⟨t, e⟩ : ∃ t, mag a D x = R.E' x + 100 * t := ⟨(mag a D x - R.E' x) / 100, by ring⟩
  obtain ⟨y, m, h⟩ := Path.mvt (R.dm R.q) x (x + t)
  --> y : ℝ;  m : y ∈ uIcc x (x + t);  h : R.Φ R.q (x + t) - R.Φ R.q x = (x + t - x) * R.m R.q y
  obtain ⟨z, -, k⟩ := Path.mvt (R.du R.q) x y
  --> z : ℝ;  k : R.m R.q y - R.m R.q x = (y - x) * R.u R.q z
  have l : |t * (R.m R.q y - R.m R.q x)| ≤ 50 * t ^ 2 := by
    grw [k, abs_mul, abs_mul, R.u_le _ ⟨R.q0.le, le_rfl⟩, abs_sub_left_of_mem_uIcc m, add_sub_cancel_left, ← sq_abs]
    --> ⊢ |t| * (|t| * 50) ≤ 50 * |t| ^ 2
    linarith
  have p := pressure_ge G.ferro.1 D D x (x + t)
  --> p : pressure a D x + (x + t - x) * mag a D x + mass a (D - D) * mag a D x ^ 2 / 2 + dot a (corr a D x) (D - D) / 2 ≤ pressure a D (x + t)
  simp only [e, sub_self, mass, dot, Pi.zero_apply, mul_zero, Finset.sum_const_zero] at p ⊢
  --> p : pressure a D x + (x + t - x) * (R.E' x + 100 * t) + 0 * (R.E' x + 100 * t) ^ 2 / 2 + 0 / 2 ≤ pressure a D (x + t)
  --> ⊢ (R.E' x + 100 * t - R.E' x) ^ 2 ≤ 931322574615478515625e-41
  linarith only [p, h, le_of_abs_le l, le_of_abs_le (G.near (x + t)), neg_le_of_abs_le (G.near x)]

theorem mag_near : ∫ x, (mag a D x - R.E' x) ^ 2 ∂ R.law ≤ 9.31322574615478515625e-21 :=
  le_of_abs_le (abs_integral_le_const fun x => (abs_sq _).trans_le (G.mag_sup x))

theorem base {𝔉} {K : Path.State 𝔉 a N} (e : K.D = D) (r : Resid a K.R b) (Γ : 𝔉.Γ ≤ 1.1) (ϑ : K.ϑ = 0) (T : |K.T - 1| ≤ 1.52587890625e-12) : Concave.Base K :=
  ⟨Γ, e ▸ cm_even G.cm, ϑ, T, by
    --> ⊢ (mass a fun τ => |K.R τ|) + |K.Q| ≤ 91552734375e-22
    simpa only [K.mass_R, ϑ, zero_mul, add_zero] using r.mass_le (e ▸ G.ohmic) G.b_mem.2 K.ferro.3 fun τ =>
      neg_le_sub_iff_le_add.2 <| le_add_of_nonneg_left (K.law.E_nonneg fun h _ => K.G_nonneg τ h)⟩

end Good

end QSK.Boson
end

section -- Boson.Ladder
/-! Creation and annihilation operators: their commutators, and their norms on states with few quanta. -/

namespace QSK.Boson

noncomputable section

open MvPolynomial RealInnerProductSpace Matrix

variable {K n : ℕ} {B : Modes K} {s t c a b m : ℝ} {u w : Fin K → ℝ} {p q : Pol K} {x y : Fock K}

/-- `u · (b† + s b)`. -/
def ladder (s : ℝ) : (Fin K → ℝ) →ₗ[ℝ] Pol K →ₗ[ℝ] Pol K :=
  Fintype.linearCombination ℝ fun k => .mulLeft ℝ (X k) + s • (pderiv k).toLinearMap

theorem ladder_apply (s u) (p : Pol K) : ladder s u p = ∑ k, u k • (X k * p + s • pderiv k p) := LinearMap.sum_apply ..

theorem field_eq : field u p = ladder 1 u p := by simp only [field_apply, ladder_apply, one_smul]

theorem pderiv_ladder (k) : pderiv k (ladder s u p) = ladder s u (pderiv k p) + u k • p := by
  have h (l) : pderiv k (pderiv l p) = pderiv l (pderiv k p) := by
    ext n
    --> n : Fin K →₀ ℕ  ⊢ coeff n ((pderiv k) ((pderiv l) p)) = coeff n ((pderiv l) ((pderiv k) p))
    by_cases h : k = l <;> simp [coeff_pderiv, h, add_right_comm n, mul_right_comm]
  simp [ladder_apply, h, Pi.single_apply, Finset.sum_add_distrib, add_right_comm]

theorem ladder_X (k) : ladder s u (X k * p) = X k * ladder s u p + u k • s • p := by
  simp [ladder_apply, Pi.single_apply, Finset.sum_add_distrib, mul_add, Finset.mul_sum, mul_left_comm, add_assoc]

theorem ladder_comm (s t u w) (p : Pol K) : ladder s u (ladder t w p) = ladder t w (ladder s u p) + ((s - t) * u ⬝ᵥ w) • p := by
  simp only [ladder_apply t, map_sum, map_smul, map_add, ladder_X, pderiv_ladder, dotProduct, Finset.mul_sum, Finset.sum_smul, ← Finset.sum_add_distrib]
  --> ⊢ ∑ x, w x • (X x * ((ladder s) u) p + u x • s • p + t • ((ladder s) u) ((pderiv x) p)) = ∑ x, (w x • (X x * ((ladder s) u) p + t • (((ladder s) u) ((pderiv x) p) + u x • p)) + ((s - t) * (u x * w x)) • p)
  exact Fintype.sum_congr _ _ fun _ => by module

theorem number_ladder : number B.Ω (ladder s u p) = ladder s u (number B.Ω p) + ladder (-s) (of B.Ω *ᵥ u) p := by
  refine add_right_cancel (Eq.trans ?_ (congrArg _ (Finset.sum_comm (s := .univ) (t := .univ) (f := fun k l => (B.Ω k l * u l * s) • pderiv k p))))
  --> ⊢ (number B.Ω) (((ladder s) u) p) + ∑ y, ∑ x, (B.Ω x y * u y * s) • (pderiv x) p = … + ∑ x, ∑ y, (B.Ω x y * u y * s) • (pderiv x) p
  simp only [number_apply, ladder_apply (-s), map_sum, map_smul, ladder_X, pderiv_ladder, mulVec, dotProduct, Finset.sum_smul, ← Finset.sum_add_distrib,
    mul_add, mul_smul_comm, of_apply]
  --> ⊢ ∑ x, ∑ x_1, (B.Ω x x_1 • (X x * ((ladder s) u) ((pderiv x_1) p) + u x_1 • (X x * p)) + (B.Ω x_1 x * u x * s) • (pderiv x_1) p) = ∑ x, ∑ x_1, (B.Ω x x_1 • (X x * ((ladder s) u) ((pderiv x_1) p) + u x • s • (pderiv x_1) p) + (B.Ω x x_1 * u x_1) • (X x * p + -s • (pderiv x) p) + (B.Ω x x_1 * u x_1 * s) • (pderiv x) p)
  congr! 2 with k _ l
  --> k : Fin K;  a✝¹ : k ∈ Finset.univ;  l : Fin K;  a✝ : l ∈ Finset.univ
  --> ⊢ B.Ω k l • (X k * ((ladder s) u) ((pderiv l) p) + u l • (X k * p)) + (B.Ω l k * u k * s) • (pderiv l) p = B.Ω k l • (X k * ((ladder s) u) ((pderiv l) p) + u k • s • (pderiv l) p) + (B.Ω k l * u l) • (X k * p + -s • (pderiv k) p) + (B.Ω k l * u l * s) • (pderiv k) p
  rw [B.symm l]
  --> ⊢ … + (B.Ω k l * u k * s) • (pderiv l) p = …
  module

theorem inner_ladder (hs : s ^ 2 = 1) (u) (p q : Pol K) : ⟪ladder s u p, q⟫ = s * ⟪p, ladder s u q⟫ := by
  simp only [ladder_apply, inner_sum, sum_inner, real_inner_smul_left, real_inner_smul_right, inner_add_left, inner_add_right, inner_X_mul, inner_pderiv,
    Finset.mul_sum]
  --> ⊢ ∑ x, u x * (⟪p, (pderiv x) q⟫ + s * ⟪p, X x * q⟫) = ∑ i, s * (u i * (⟪p, X i * q⟫ + s * ⟪p, (pderiv i) q⟫))
  exact Fintype.sum_congr _ _ fun k => by linear_combination -(u k * ⟪p, pderiv k q⟫) * hs

theorem inner_ladders (u w) (p : Pol K) : ⟪ladder (-1) w p, ladder 1 u p⟫ = u ⬝ᵥ w * ‖p‖ ^ 2 := by
  have h := inner_ladder (one_pow 2) u p (ladder (-1) w p)
  --> h : ⟪((ladder 1) u) p, ((ladder (-1)) w) p⟫ = 1 * ⟪p, ((ladder 1) u) (((ladder (-1)) w) p)⟫
  rw [ladder_comm, inner_add_right, inner_smul_right, real_inner_comm, real_inner_self_eq_norm_sq] at h
  --> h : ⟪((ladder (-1)) w) p, ((ladder 1) u) p⟫ = 1 * (⟪p, ((ladder (-1)) w) (((ladder 1) u) p)⟫ + (1 - -1) * u ⬝ᵥ w * ‖p‖ ^ 2)
  linarith [inner_ladder neg_one_sq w p (ladder 1 u p)]

theorem pderiv_mem (h : p ∈ restrictTotalDegree _ ℝ n) (k) : pderiv k p ∈ restrictTotalDegree _ ℝ n := by
  rw [mem_restrictTotalDegree] at h ⊢
  --> h : totalDegree p ≤ n  ⊢ ((pderiv k) p).totalDegree ≤ n
  refine Finset.sup_le fun m hm => ?_
  --> m : Fin K →₀ ℕ;  hm : m ∈ ((pderiv k) p).support  ⊢ (m.sum fun x e => e) ≤ n
  rw [mem_support_iff, coeff_pderiv] at hm
  --> hm : coeff (m + fun₀ | k => 1) p * (↑(m k) + 1) ≠ 0
  exact (Finsupp.degree_mono le_self_add).trans ((le_totalDegree (mem_support_iff.2 (left_ne_zero_of_mul hm))).trans h)

theorem succ_mem (h : p ∈ restrictTotalDegree _ ℝ n) : p ∈ restrictTotalDegree _ ℝ (n + 1) ∧ ∀ k, X k * p ∈ restrictTotalDegree _ ℝ (n + 1) := by
  simp only [mem_restrictTotalDegree] at h ⊢
  --> h : totalDegree p ≤ n  ⊢ totalDegree p ≤ n + 1 ∧ ∀ (k : Fin K), (X k * p).totalDegree ≤ n + 1
  exact ⟨h.step, fun k => by grw [totalDegree_mul, totalDegree_X, h, add_comm]⟩

theorem ladder_mem (h : p ∈ restrictTotalDegree _ ℝ n) : ladder s u p ∈ restrictTotalDegree _ ℝ (n + 1) := ladder_apply .. ▸
  sum_mem fun k _ => Submodule.smul_mem _ _ (add_mem ((succ_mem h).2 k) (Submodule.smul_mem _ _ (pderiv_mem (succ_mem h).1 k)))

theorem sum_pderiv_le (h : p ∈ restrictTotalDegree _ ℝ n) : ∑ k, ‖pderiv k p‖ ^ 2 ≤ n * ‖p‖ ^ 2 := by
  suffices ∑ k, ⟪X k * pderiv k (∑ m ∈ p.support, monomial m (coeff m p)), p⟫ ≤ n * ⟪p, p⟫ by
    --> this : ∑ k, ⟪X k * (pderiv k) (∑ m ∈ support p, (monomial m) (coeff m p)), p⟫ ≤ ↑n * ⟪p, p⟫
    simpa only [← p.as_sum, inner_X_mul, real_inner_self_eq_norm_sq]
  simp only [map_sum, Finset.mul_sum, sum_inner, X_mul_pderiv_monomial, ← Nat.cast_smul_eq_nsmul ℝ, real_inner_smul_left, inner_monomial]
  --> ⊢ ∑ x, ∑ x_1 ∈ support p, ↑(x_1 x) * (fact x_1 * (coeff x_1 p * coeff x_1 p)) ≤ ↑n * ⟪p, p⟫
  rw [Finset.sum_comm, inner_eq_sum subset_rfl, Finset.mul_sum]
  --> ⊢ ∑ y ∈ support p, ∑ x, ↑(y x) * (fact y * (coeff y p * coeff y p)) ≤ ∑ i ∈ support p, ↑n * (fact i * (coeff i p * coeff i p))
  gcongr with m hm
  --> m : Fin K →₀ ℕ;  hm : m ∈ support p
  --> ⊢ ∑ x, ↑(m x) * (fact m * (coeff m p * coeff m p)) ≤ ↑n * (fact m * (coeff m p * coeff m p))
  rw [← Finset.sum_mul, ← Nat.cast_sum, ← m.degree_eq_sum]
  --> ⊢ ↑(Finsupp.degree m) * (fact m * (coeff m p * coeff m p)) ≤ ↑n * (fact m * (coeff m p * coeff m p))
  exact mul_le_mul_of_nonneg_right (Nat.cast_le.2 (h hm)) (mul_nonneg (fact_pos m).le (mul_self_nonneg _))

def lad (s : ℝ) (u : Fin K → ℝ) : Fock K →ₗ[ℝ] Fock K := ((ladder s u).compLeft Bool).withLpMap 2

theorem lad_apply (σ : Bool) : lad s u x σ = ladder s u (x σ) := rfl

theorem inner_lad (hs : s ^ 2 = 1) (u) (y x : Fock K) : ⟪lad s u x, y⟫ = s * ⟪x, lad s u y⟫ := by
  simp only [PiLp.inner_apply, lad_apply, inner_ladder hs, Finset.mul_sum]

theorem inner_lads : ⟪lad (-1) w x, lad 1 u x⟫ = u ⬝ᵥ w * ‖x‖ ^ 2 := by
  simp only [PiLp.inner_apply, lad_apply, inner_ladders, PiLp.norm_sq_eq_of_L2, Finset.mul_sum]

theorem lad_comm (s t) : lad s u (lad t w x) = lad t w (lad s u x) + ((s - t) * u ⬝ᵥ w) • x := PiLp.ext fun _ => ladder_comm ..

theorem lad_dev : lad s u (dev m x) = dev m (lad s u x) := PiLp.ext fun σ => (ladder s u).map_smul _ (x σ)

theorem inner_lad_self : ⟪lad (-1) u x, x⟫ = 0 := by linarith [inner_lad neg_one_sq u x x, real_inner_comm x (lad (-1) u x)]

theorem inner_lad_dev : ⟪lad (-1) u x, dev m x⟫ = 0 := by
  have := inner_lad neg_one_sq u (dev m x) x
  --> this : ⟪(lad (-1) u) x, (dev m) x⟫ = -1 * ⟪x, (lad (-1) u) ((dev m) x)⟫
  rw [lad_dev, ← dev_symm m x, real_inner_comm _ (dev m x)] at this
  --> this : ⟪(lad (-1) u) x, (dev m) x⟫ = -1 * ⟪(lad (-1) u) x, (dev m) x⟫
  linarith

theorem Trial.op_lad (T : Trial B) (h : of B.Ω *ᵥ u = a • B.v + b • w) (s x) :
    T.op (lad s u x) = lad s u (T.op x) + a • lad (-s) B.v x + b • lad (-s) w x - ((1 - s) * B.v ⬝ᵥ u) • dev T.m x := by
  ext σ : 1
  --> σ : Bool  ⊢ (T.op ((lad s u) x)).ofLp σ = (… - ((1 - s) * B.v ⬝ᵥ u) • (dev T.m) x).ofLp σ
  simp only [op_apply, PiLp.sub_apply, PiLp.add_apply, PiLp.smul_apply, B.ham_apply, lad_apply, dev_apply, field_eq, number_ladder, ladder_comm 1 s, h,
    map_add, map_sub, map_smul, LinearMap.add_apply, LinearMap.smul_apply]
  module

/-- The source `A`. The slow part of the response is a displacement of the modes, which is known exactly, and is taken out. -/
def Trial.src (T : Trial B) (γ : ℝ) : Fock K →ₗ[ℝ] Fock K := dev T.m - γ • lad 1 B.v

theorem Trial.src_apply (T : Trial B) {γ} (x) : T.src γ x = dev T.m x - γ • lad 1 B.v x := rfl

/-- The states with at most `n` quanta. -/
def quanta (n : ℕ) : Submodule ℝ (Fock K) where
  carrier := {x | ∀ σ, x σ ∈ restrictTotalDegree _ ℝ n}
  zero_mem' _ := zero_mem _
  add_mem' h h' σ := add_mem (h σ) (h' σ)
  smul_mem' c _ h σ := Submodule.smul_mem _ c (h σ)

theorem quanta_succ (h : x ∈ quanta n) : x ∈ quanta (n + 1) := fun σ => (succ_mem (h σ)).1

theorem quanta_lad (h : x ∈ quanta n) : lad s u x ∈ quanta (n + 1) := fun σ => ladder_mem (h σ)

theorem quanta_dev (h : x ∈ quanta n) : dev m x ∈ quanta n := fun σ => Submodule.smul_mem _ _ (h σ)

theorem Trial.quanta_op (T : Trial B) (h : x ∈ quanta n) : T.op x ∈ quanta (n + 1) := by
  have h1 := quanta_succ h
  --> h1 : x ∈ quanta (n + 1)
  have h2 {c p} := (restrictTotalDegree (Fin K) ℝ (n + 1)).smul_mem c (x := p)
  --> h2 : ∀ {c : ℝ} {p : MvPolynomial (Fin K) ℝ}, p ∈ restrictTotalDegree (Fin K) ℝ (n + 1) → c • p ∈ restrictTotalDegree (Fin K) ℝ (n + 1)
  refine sub_mem (Submodule.smul_mem _ _ h1) fun σ => ?_
  --> σ : Bool  ⊢ ((B.ham T.y T.m) x).ofLp σ ∈ restrictTotalDegree (Fin K) ℝ (n + 1)
  rw [B.ham_apply, field_eq, number_apply]
  --> ⊢ (x.ofLp !σ) + ((T.y * Problem.sign σ) • x.ofLp σ + (Problem.sign σ - T.m) • ((ladder 1) B.v) (x.ofLp σ) - ∑ k, ∑ l, B.Ω k l • (X k * (pderiv l) (x.ofLp σ))) ∈ …
  exact add_mem (h1 _) (sub_mem (add_mem (h2 (h1 σ)) (h2 (ladder_mem (h σ))))
    (sum_mem fun k _ => sum_mem fun l _ => h2 ((succ_mem (pderiv_mem (h σ) l)).2 k)))

end

end QSK.Boson
end

section -- Boson.Model
/-! The response at a small time step. -/

namespace QSK.Boson

noncomputable section

open Problem Chain Filter Topology RealInnerProductSpace
open Real hiding sign

variable {K N : ℕ} [NeZero N] {B : Modes K} {a h s κ ω : ℝ} {E : Type*} [NormedAddCommGroup E] [InnerProductSpace ℝ E]

theorem abs_inner_le {x y : E} {a b : ℝ} (hx : ‖x‖ ≤ a) (hy : ‖y‖ ≤ b) : |⟪x, y⟫| ≤ a * b :=
  (abs_real_inner_le_norm x y).trans (mul_le_mul hx hy (norm_nonneg y) ((norm_nonneg x).trans hx))

theorem abs_mul_le {x y a b : ℝ} (hx : |x| ≤ a) (hy : |y| ≤ b) : |x * y| ≤ a * b := norm_mul_le_of_le (α := ℝ) hx hy

theorem abs_add_le' {x y a b : ℝ} (hx : |x| ≤ a) (hy : |y| ≤ b) : |x + y| ≤ a + b := norm_add_le_of_le (E := ℝ) hx hy

theorem abs_sub_le' {x y a b : ℝ} (hx : |x| ≤ a) (hy : |y| ≤ b) : |x - y| ≤ a + b := norm_sub_le_of_le (E := ℝ) hx hy

theorem norm_smul_le' {x a b : ℝ} {y : E} (hx : |x| ≤ a) (hy : ‖y‖ ≤ b) : ‖x • y‖ ≤ a * b :=
  (norm_smul x y).trans_le (mul_le_mul hx hy (norm_nonneg y) ((norm_nonneg x).trans hx))

theorem sq_le_of_abs {x a : ℝ} (h : |x| ≤ a) : x ^ 2 ≤ a ^ 2 := sq_le_sq.2 (h.trans (le_abs_self a))

/-- `G = 2 Re ⟪u, (L + ε + iω)⁻¹ u⟫`. -/
def Responds (ε : ℝ) (L : E →ₗ[ℝ] E) (ψ u : E) (ω G : ℝ) : Prop :=
  ∃ X X', ⟪ψ, X⟫ = 0 ∧ ⟪ψ, X'⟫ = 0 ∧ L X + ε • X = u + ω • X' ∧ L X' + ε • X' = -ω • X ∧ G = 2 * ⟪u, X⟫

theorem abs_pressure_sub (ha : 0 < a) (D : ZMod N → ℝ) (x y : ℝ) : |pressure a D x - pressure a D y| ≤ |x - y| :=
  (convex_univ.norm_image_sub_le_of_norm_hasDerivWithin_le (fun x _ => (hasDerivAt_pressure ha D x).hasDerivWithinAt)
    (fun x _ => (abs_mag_lt_one ha D x).le) trivial trivial).trans_eq (one_mul _)

theorem eventually_long (ha : 0 < a) : ∀ᶠ N : ℕ in atTop, 50 ≤ a * (N + 1 : ℕ) :=
  (tendsto_add_atTop_nat 1).eventually ((tendsto_natCast_atTop_atTop.const_mul_atTop ha).eventually_ge_atTop 50)

theorem exists_completion (V : Type) [NormedAddCommGroup V] [InnerProductSpace ℝ V] :
    ∃ (E : Type) (_ : NormedAddCommGroup E) (_ : InnerProductSpace ℝ E) (_ : CompleteSpace E) (ι : V →ₗᵢ[ℝ] E), DenseRange ι :=
  ⟨UniformSpace.Completion V, inferInstance, inferInstance, inferInstance, UniformSpace.Completion.toComplₗᵢ, UniformSpace.Completion.denseRange_coe⟩

theorem norm_dev {m : ℝ} (hm : |m| ≤ 1) {x : Spinor E} {c : ℝ} (h : ‖x‖ ≤ c) : ‖dev m x‖ ≤ 2 * c := by
  refine le_trans (b := 2 * ‖x‖) (le_of_sq_le_sq ?_ (by positivity)) (by gcongr)
  --> ⊢ ‖(dev m) x‖ ^ 2 ≤ (2 * ‖x‖) ^ 2
  rw [mul_pow, PiLp.norm_sq_eq_of_L2, PiLp.norm_sq_eq_of_L2, Finset.mul_sum]
  --> ⊢ ∑ i, ‖((dev m) x).ofLp i‖ ^ 2 ≤ ∑ i, 2 ^ 2 * ‖x.ofLp i‖ ^ 2
  gcongr with σ
  --> σ : Bool;  a✝ : σ ∈ Finset.univ  ⊢ ‖((dev m) x).ofLp σ‖ ^ 2 ≤ 2 ^ 2 * ‖x.ofLp σ‖ ^ 2
  grw [dev_apply, norm_smul, norm_eq_abs, abs_sub, abs_sign, hm, one_add_one_eq_two, mul_pow]

theorem cos_sub_re_le {x : ℝ} (x0 : 0 ≤ x) (x1 : x ≤ 1) : ∃ w : ℂ, w * (1 + x * .I) = 1 ∧ ‖w‖ ≤ 1 ∧
    ∀ n : ℕ, |cos (x * n) - (w * w ^ n).re| ≤ x + x ^ 2 * n := by
  have h0 : 1 ≤ ‖1 + x * Complex.I‖ := le_trans (by simp) (Complex.re_le_norm _)
  have h1 := (norm_inv _).trans_le (inv_le_one_of_one_le₀ h0)
  --> h1 : ‖(1 + ↑x * Complex.I)⁻¹‖ ≤ 1
  have e := inv_mul_cancel₀ (norm_pos_iff.1 (one_pos.trans_le h0))
  --> e : (1 + ↑x * Complex.I)⁻¹ * (1 + ↑x * Complex.I) = 1
  generalize (1 + x * Complex.I)⁻¹ = w at h1 e
  --> w : ℂ;  h1 : ‖w‖ ≤ 1;  e : w * (1 + ↑x * Complex.I) = 1
  refine ⟨w, e, h1, fun n => ?_⟩
  --> n : ℕ
  rw [← cos_neg, ← Complex.exp_ofReal_mul_I_re, ← Complex.sub_re]
  --> ⊢ |(Complex.exp (↑(-(x * ↑n)) * Complex.I) - w * w ^ n).re| ≤ x + x ^ 2 * ↑n
  refine (Complex.abs_re_le_norm _).trans ?_
  --> ⊢ ‖Complex.exp (↑(-(x * ↑n)) * Complex.I) - w * w ^ n‖ ≤ x + x ^ 2 * ↑n
  have h2 : ‖x * Complex.I‖ = x := by simpa
  induction n with
  --> ⊢ ‖Complex.exp (↑(-(x * ↑0)) * Complex.I) - w * w ^ 0‖ ≤ x + x ^ 2 * ↑0
  | zero => exact le_of_eq_of_le (congrArg _ (by simp; linear_combination -e)) ((norm_mul_le_of_le h1 h2.le).trans (by simp))
  | succ n ih =>
    --> ih : ‖Complex.exp (↑(-(x * ↑n)) * Complex.I) - w * w ^ n‖ ≤ x + x ^ 2 * ↑n
    --> ⊢ ‖Complex.exp (↑(-(x * ↑(n + 1))) * Complex.I) - w * w ^ (n + 1)‖ ≤ x + x ^ 2 * ↑(n + 1)
    refine le_of_eq_of_le (congrArg _ ?_) ((norm_mul_le_of_le h1 (norm_sub_le_of_le ih (norm_mul_le_of_le
      (Complex.norm_exp_ofReal_mul_I (-(x * (n + 1 : ℕ)))).le (Complex.norm_exp_sub_one_sub_id_le (h2.trans_le x1))))).trans_eq
      (by rw [h2]; push_cast; /-> ⊢ 1 * (x + x ^ 2 * ↑n + 1 * x ^ 2) = x + x ^ 2 * (↑n + 1) -/ ring))
    --> ⊢ … = w * (Complex.exp (↑(-(x * ↑n)) * Complex.I) - w * w ^ n - Complex.exp (↑(-(x * ↑(n + 1))) * Complex.I) * (Complex.exp (↑x * Complex.I) - 1 - ↑x * Complex.I))
    rw [show -(x * n) = -(x * (n + 1 : ℕ)) + x by push_cast; ring, Complex.ofReal_add, add_mul, Complex.exp_add]
    --> ⊢ … = w * (… * Complex.exp (↑x * Complex.I) - w * w ^ n - Complex.exp (↑(-(x * ↑(n + 1))) * Complex.I) * …)
    linear_combination -Complex.exp ((-(x * (n + 1 : ℕ)) : ℝ) * .I) * e

theorem Gapped.responds [CompleteSpace E] {S : E →L[ℝ] E} {L : E →ₗ[ℝ] E} {ψ u : E} {ε : ℝ} (hS : Gapped S ψ (1 - a * κ))
    (hL : ∀ x, L x + ε • x = a⁻¹ • (x - S x)) (a0 : 0 < a) (κ0 : 0 < κ) (ω0 : 0 ≤ ω) (ω1 : a * ω ≤ 1) (hu : ⟪ψ, u⟫ = 0) (u2 : ‖u‖ ≤ 2) :
    ∃ G, Responds ε L ψ u ω G ∧ |(lineMass a fun n => cos (a * ω * n) * ⟪u, (S ^ n) u⟫) - G| ≤ a * (8 * (ω / κ + (ω / κ) ^ 2 * (1 - a * κ)) + 4) := by
  obtain ⟨w, e, w1, hw⟩ := cos_sub_re_le (by positivity) ω1
  --> w : ℂ;  e : w * (1 + ↑(a * ω) * Complex.I) = 1;  w1 : ‖w‖ ≤ 1
  --> hw : ∀ (n : ℕ), |cos (a * ω * ↑n) - (w * w ^ n).re| ≤ a * ω + (a * ω) ^ 2 * ↑n
  have h0 (n) := (hS.norm_pow_le hu n).trans (mul_le_mul_of_nonneg_left u2 (pow_nonneg hS.nonneg n))
  --> h0 : ∀ (n : ℕ), ‖(S ^ n) u‖ ≤ (1 - a * κ) ^ n * 2
  have g0 := hasSum_geometric_of_lt_one hS.nonneg hS.lt_one
  --> g0 : HasSum (fun n => (1 - a * κ) ^ n) (1 - (1 - a * κ))⁻¹
  have g1 := hasSum_coe_mul_geometric_of_norm_lt_one ((norm_of_nonneg hS.nonneg).trans_lt hS.lt_one)
  --> g1 : HasSum (fun n => ↑n * (1 - a * κ) ^ n) ((1 - a * κ) / (1 - (1 - a * κ)) ^ 2)
  have H (c : ℂ) : ∃ Y, HasSum (fun n => (c * (w * w ^ n)).re • (S ^ n) u) Y := Summable.of_norm_bounded
    ((g0.mul_right 2).mul_left (‖c‖ * (1 * 1))).summable fun n => by
      --> c : ℂ;  n : ℕ  ⊢ ‖(c * (w * w ^ n)).re • (S ^ n) u‖ ≤ ‖c‖ * (1 * 1) * ((1 - a * κ) ^ n * 2)
      grw [norm_smul, norm_eq_abs, Complex.abs_re_le_norm, norm_mul, norm_mul, norm_pow, pow_le_one₀ (norm_nonneg w) w1, w1, h0]
  choose Y hY using H
  --> Y : ℂ → E;  hY : ∀ (c : ℂ), HasSum (fun n => (c * (w * w ^ n)).re • (S ^ n) u) (Y c)
  have perp (c) : ⟪ψ, a • Y c⟫ = 0 := (((hY c).const_smul a).mapL (innerSL ℝ ψ)).unique (hasSum_zero.congr_fun fun n => by
    --> c : ℂ;  n : ℕ  ⊢ ((innerSL ℝ) ψ) (a • (c * (w * w ^ n)).re • (S ^ n) u) = 0
    simp only [innerSL_apply_apply, inner_smul_right, hS.inner_pow, hu, mul_zero])
  have key (c : ℂ) : Y c + (a * ω) • Y (c * .I) - c.re • u = S (Y c) := by
    have e (n : ℕ) : (c * (w * w ^ n)).re + a * ω * (c * .I * (w * w ^ n)).re = (c * w ^ n).re := by
      rw [← Complex.re_ofReal_mul, ← Complex.add_re]
      --> ⊢ (c * (w * w ^ n) + ↑(a * ω) * (c * Complex.I * (w * w ^ n))).re = (c * w ^ n).re
      exact congrArg _ (by linear_combination c * w ^ n * e)
    have := (hasSum_nat_add_iff' 1).2 ((hY c).add ((hY (c * .I)).const_smul (a * ω)))
    --> this : HasSum (fun n => (c * (w * w ^ (n + 1))).re • (S ^ (n + 1)) u + (a * ω) • (c * Complex.I * (w * w ^ (n + 1))).re • (S ^ (n + 1)) u) (Y c + (a * ω) • Y (c * Complex.I) - ∑ i ∈ Finset.range 1, ((c * (w * w ^ i)).re • (S ^ i) u + (a * ω) • (c * Complex.I * (w * w ^ i)).re • (S ^ i) u))
    simp only [smul_smul, ← add_smul, e, Finset.sum_range_one] at this
    --> this : HasSum (fun n => (c * w ^ (n + 1)).re • (S ^ (n + 1)) u) (Y c + (a * ω) • Y (c * Complex.I) - (c * w ^ 0).re • (S ^ 0) u)
    simp only [pow_succ_apply, pow_succ' w, pow_zero, mul_one, ← S.map_smul] at this
    --> this : HasSum (fun n => S ((c * (w * w ^ n)).re • (S ^ n) u)) (Y c + (a * ω) • Y (c * Complex.I) - c.re • 1 u)
    exact this.unique ((hY c).mapL S)
  refine ⟨_, ⟨_, -(a • Y .I), perp 1, by rw [inner_neg_right, perp, neg_zero], ?_, ?_, rfl⟩, ?_⟩
  --> ⊢ L (a • Y 1) + ε • a • Y 1 = u + ω • -(a • Y Complex.I)
  · rw [hL, inv_smul_eq_iff₀ a0.ne', S.map_smul, ← key, one_mul, Complex.one_re]; /-> ⊢ a • Y 1 - a • (Y 1 + (a * ω) • Y Complex.I - 1 • u) = a • (u + ω • -(a • Y Complex.I)) -/ module
  --> ⊢ L (-(a • Y Complex.I)) + ε • -(a • Y Complex.I) = -ω • a • Y 1
  · rw [hL, inv_smul_eq_iff₀ a0.ne', S.map_neg, S.map_smul, ← key, Complex.I_mul_I, Complex.I_re,
      (hY (-1)).unique ((hY 1).neg.congr_fun fun n => by rw [neg_mul, Complex.neg_re, neg_smul])]
    --> ⊢ -(a • Y Complex.I) - -(a • (Y Complex.I + (a * ω) • -Y 1 - 0 • u)) = a • -ω • a • Y 1
    module
  --> ⊢ |… - 2 * ⟪u, a • Y 1⟫| ≤ …
  have h1 := (hY 1).mapL (innerSL ℝ u)
  --> h1 : HasSum (fun b => ((innerSL ℝ) u) ((1 * (w * w ^ b)).re • (S ^ b) u)) (((innerSL ℝ) u) (Y 1))
  simp only [innerSL_apply_apply, one_mul, inner_smul_right] at h1
  --> h1 : HasSum (fun b => (w * w ^ b).re * ⟪u, (S ^ b) u⟫) ⟪u, Y 1⟫
  have h2 := (Summable.of_norm_bounded (((g0.mul_right 2).mul_left 2).mul_left 1).summable fun n =>
    norm_mul_le_of_le (α := ℝ) (abs_cos_le_one (a * ω * n)) (abs_inner_le u2 (h0 n))).hasSum
  --> h2 : HasSum (fun n => cos (a * ω * ↑n) * ⟪u, (S ^ n) u⟫) (∑' (b : ℕ), cos (a * ω * ↑b) * ⟪u, (S ^ b) u⟫)
  have h3 := (h2.sub h1).norm_le_of_bounded ((g0.mul_left (4 * a * ω)).add (g1.mul_left (4 * (a * ω) ^ 2))) fun n =>
    (congrArg _ (sub_mul ..)).ge.trans ((abs_mul_le (hw n) (abs_inner_le u2 (h0 n))).trans_eq (by ring))
  --> h3 : ‖∑' (b : ℕ), cos (a * ω * ↑b) * ⟪u, (S ^ b) u⟫ - ⟪u, Y 1⟫‖ ≤ 4 * a * ω * (1 - (1 - a * κ))⁻¹ + 4 * (a * ω) ^ 2 * ((1 - a * κ) / (1 - (1 - a * κ)) ^ 2)
  refine le_of_eq_of_le (congrArg _ ?_) ((abs_mul_le (abs_of_pos a0).le
    (norm_sub_le_of_le (norm_add_le_of_le h3 h3) (abs_inner_le u2 (h0 0)))).trans_eq (by rw [sub_sub_cancel]; /-> ⊢ a * (4 * a * ω * (a * κ)⁻¹ + 4 * (a * ω) ^ 2 * ((1 - a * κ) / (a * κ) ^ 2) + (4 * a * ω * (a * κ)⁻¹ + 4 * (a * ω) ^ 2 * ((1 - a * κ) / (a * κ) ^ 2)) + 2 * ((1 - a * κ) ^ 0 * 2)) = … -/ field))
  --> ⊢ … = a * (∑' (b : ℕ), cos (a * ω * ↑b) * ⟪u, (S ^ b) u⟫ - ⟪u, Y 1⟫ + (∑' (b : ℕ), cos (a * ω * ↑b) * ⟪u, (S ^ b) u⟫ - ⟪u, Y 1⟫) - ⟪u, (S ^ 0) u⟫)
  simp only [lineMass, inner_smul_right, Nat.cast_zero, mul_zero, cos_zero]
  --> ⊢ a * (2 * ∑' (n : ℕ), cos (a * ω * ↑n) * ⟪u, (S ^ n) u⟫ - 1 * ⟪u, (S ^ 0) u⟫) - 2 * (a * ⟪u, Y 1⟫) = …
  ring

namespace Modes

namespace Small

variable (ha : B.Small a)
include ha

theorem pressure_near (hN : 50 ≤ a * N) (h : ℝ) : |(pressure a (wrap N (B.ker a)) h - |h|)| ≤ 3 := by
  have a0 := ha.pos
  --> a0 : 0 < a
  have := sub_pos.2 ha.lt_one
  --> this : 0 < 1 - a
  have h0 : pressure a (0 : ZMod N → ℝ) 0 ≤ 2 := by
    rw [pressure, siteWeight_zero, sum_pathWeight, div_le_iff₀ (by linarith), log_le_iff_le_exp (by positivity)]
    --> ⊢ (1 + a) ^ N + (1 - a) ^ N ≤ rexp (2 * (a * ↑N))
    grw [show 1 - a ≤ 1 + a by linarith, add_comm 1, add_one_le_exp, ← exp_nat_mul, ← two_mul, two_mul (a * N), exp_add, mul_comm _ a]
    --> ⊢ 2 * rexp (a * ↑N) ≤ rexp (a * ↑N) * rexp (a * ↑N)
    gcongr
    --> ⊢ 2 ≤ rexp (a * ↑N)
    linarith [add_one_le_exp (a * N)]
  have hD := ha.bath.ferro N
  --> hD : Ferro a (wrap N (B.ker a))
  have e := ha.mass_eq N
  --> e : mass a (wrap N (B.ker a)) = B.c
  generalize wrap N (B.ker a) = D at *
  --> D : ZMod N → ℝ;  hD : Ferro a D;  e : mass a D = B.c  ⊢ |pressure a D h - |h|| ≤ 3
  have h1 := pressure_ge a0 D 0 0 0
  --> h1 : pressure a D 0 + (0 - 0) * mag a D 0 + mass a (0 - D) * mag a D 0 ^ 2 / 2 + dot a (corr a D 0) (0 - D) / 2 ≤ pressure a 0 0
  have h2 : dot a (corr a D 0) D ≤ mass a D := mass_mono a0.le fun τ => mul_le_of_le_one_left (hD.nonneg τ)
    ((corr_le_corr_zero a0 ..).trans (corr_zero_le_one a0 ..))
  rw [mag_zero, show dot a (corr a D 0) (0 - D) = -dot a (corr a D 0) D by simp [dot]] at h1
  --> h1 : pressure a D 0 + (0 - 0) * 0 + mass a (0 - D) * 0 ^ 2 / 2 + -dot a (corr a D 0) D / 2 ≤ pressure a 0 0
  exact abs_le.2 ⟨by linarith [le_pressure a0 D |h|, even_abs (pressure_neg a D) h, B.c_nonneg],
    by linarith [sub_zero h ▸ le_of_abs_le (abs_pressure_sub a0 D h 0), B.c_le]⟩

end Small

namespace Ground

variable {c : (Fin K → ℝ) → E} {S S' : Spinor E →L[ℝ] Spinor E} {ψ ψ' : Spinor E} (G : B.Ground c a h S ψ)
include G

theorem level (ha : B.Small a) (ω0 : 0 ≤ ω) (ω1 : a * ω ≤ 1) :
    Tendsto (fun N => level a (QSK.corr a (wrap (N + 1) (B.ker a)) h) ω) atTop
      (𝓝 (lineMass a fun n => cos (a * ω * n) * ⟪dev (meanZ ψ) ψ, (S ^ n) (dev (meanZ ψ) ψ)⟫)) := by
  refine ha.decays.tendsto_dot (fun _ => wave_even _) (fun _ _ => abs_cos_le_one _) (fun j => ?_) G.corr
  --> j : ℕ
  --> ⊢ Tendsto (fun x => wave (min ⌊a * ω / (2 * π) * ↑(x + 1)⌋₊ ((x + 1) / 2)) ↑j) atTop (𝓝 (cos (a * ω * ↑j)))
  have := ha.pos
  --> this : 0 < a
  have e (N : ℕ) : ⌊a * ω / (2 * π) * N⌋₊ ≤ N / 2 := (Nat.floor_le_floor (by grw [ω1, ← two_le_pi]; push_cast; linarith)).trans_eq
    (Nat.floor_div_eq_div N 2)
  have := ((tendsto_nat_floor_mul_div_atTop (a := a * ω / (2 * π)) (by positivity)).comp
    (tendsto_natCast_atTop_atTop.comp (tendsto_add_atTop_nat 1))).const_mul (2 * π)
  --> this : Tendsto (fun x => 2 * π * ((fun x => ↑⌊a * ω / (2 * π) * x⌋₊ / x) ∘ Nat.cast ∘ fun a => a + 1) x) atTop (𝓝 (2 * π * (a * ω / (2 * π))))
  rw [mul_div_cancel₀ _ two_pi_pos.ne'] at this
  --> this : Tendsto … atTop (𝓝 (a * ω))
  simp only [wave_natCast, min_eq_left (e _), mul_div_assoc (2 * π)]
  --> ⊢ Tendsto (fun x => cos (2 * π * (↑⌊a * ω / (2 * π) * ↑(x + 1)⌋₊ / ↑(x + 1)) * ↑j)) atTop (𝓝 (cos (a * ω * ↑j)))
  exact (continuous_cos.tendsto _).comp (this.mul_const _)

theorem inner_dev (m : ℝ) : ⟪ψ, dev m ψ⟫ = meanZ ψ - m := by
  rw [dev_eq, inner_sub_right, inner_smul_right, inner_self_eq_one_of_norm_eq_one G.norm, mul_one, meanZ]

theorem dev_mean (m : ℝ) (x : Spinor E) : dev (meanZ ψ) x = dev m x - ⟪ψ, dev m ψ⟫ • x := by
  rw [G.inner_dev, dev_eq, dev_eq]; /-> ⊢ (diag sign) x - meanZ ψ • x = (diag sign) x - m • x - (meanZ ψ - m) • x -/ module

theorem abs_mean (ha : B.Small a) : |meanZ ψ| ≤ 1 := le_of_tendsto' G.mag.abs fun _ => (abs_mag_lt_one ha.pos ..).le

end Ground

end Modes

end

end QSK.Boson
end

section -- Boson.Mean
/-! Averaging the pointwise errors over the field. -/

namespace QSK.Boson

open Chain Filter Topology MeasureTheory Real

variable {K : ℕ} {B : Modes K} {μ : Measure ℝ} {f g : ℝ → ℝ} {x y ω : ℝ}

theorem Modes.fine_small (B : Modes K) : ∀ᶠ p in fine, B.Small p.1 := tendsto_fine_fst.eventually B.eventually_small

theorem fine_long : ∀ᶠ p : ℝ × ℕ in fine, 50 ≤ p.1 * (p.2 + 1 : ℕ) :=
  eventually_curry_iff.2 <| eventually_nhdsWithin_of_forall fun _ => eventually_long

theorem fine_short (ω : ℝ) : ∀ᶠ p in fine, p.1 * ω ≤ 1 := ((tendsto_fine_fst.mono_right nhdsWithin_le_nhds).mul_const ω).eventually_le_const (by simp)

theorem dot_integral {N : ℕ} [NeZero N] {F : ℝ → ZMod N → ℝ} (h : ∀ τ, Integrable (F · τ) μ) (a : ℝ) (w : ZMod N → ℝ) :
    dot a w (∫ h, F h · ∂μ) = ∫ h, dot a w (F h) ∂μ := by
  simp only [dot, integral_const_mul, integral_finsetSum _ fun τ _ => (h τ).const_mul (w τ)]

variable [IsProbabilityMeasure μ]

theorem integrable_of_le (hb : ∀ h, |f h| ≤ x) (hf : Measurable f) : Integrable f μ := .of_bound hf.aestronglyMeasurable _ (.of_forall hb)

namespace Modes.Small

variable {a : ℝ} {N k : ℕ} [NeZero N] (ha : B.Small a)
include ha

theorem abs_corr (h : ℝ) (τ : ZMod N) : |corr a (wrap N (B.ker a)) h τ| ≤ 1 :=
  (abs_of_nonneg ((ha.bath.ferro N).corr_nonneg h τ)).trans_le ((corr_le_corr_zero ha.pos ..).trans (corr_zero_le_one ha.pos ..))

theorem integrable_corr (hf : Measurable f) (τ : ZMod N) : Integrable (fun h => corr a (wrap N (B.ker a)) (f h) τ) μ :=
  integrable_of_le (fun _ => ha.abs_corr ..) ((continuous_corr ha.pos continuous_const continuous_id τ).measurable.comp hf)

theorem corr_slope (h : ℝ) : |corr a (wrap N (B.ker a)) h 0 - corr a (wrap N (B.ker a)) h 1| ≤ 2 * a :=
  abs_le_of_sq_le_sq (((ha.bath.ferro N).flip_sq_le h).trans (mul_le_of_le_one_right (sq_nonneg _) (corr_zero_le_one ha.pos ..)))
    (mul_pos two_pos ha.pos).le

theorem ft_corr_le (hk : 2 * k ≤ N) {h} (hx : susc a (wrap N (B.ker a)) h ≤ 1.7 * x) (x1 : 1 ≤ x) (ω0 : 0 ≤ ω) (hω : ω ≤ freq a N k + 0.2) :
    |ft a (corr a (wrap N (B.ker a)) h) k| ≤ 4 * x * fall ω := by
  have hc := (ha.bath.ferro N).cm_corr (ha.cm N) h
  --> hc : CM (corr a (wrap N (B.ker a)) h)
  have h0 := cm_ft_nonneg hc ha.pos.le k
  --> h0 : 0 ≤ ft a (corr a (wrap N (B.ker a)) h) k
  have h1 := ((cm_ft_anti hc ha.pos.le k.zero_le hk).trans_eq (ft_zero ..)).trans hx
  --> h1 : ft a (corr a (wrap N (B.ker a)) h) k ≤ 1.7 * x
  have h2 := (eq_or_ne k 0).symm.elim (cm_ft_le hc ha.pos (le_of_abs_le (ha.corr_slope h)) · hk) fun h => by simp [h, freq, sq_nonneg]
  --> h2 : freq a N k ^ 2 * ft a (corr a (wrap N (B.ker a)) h) k ≤ π ^ 2 * 2
  grw [pi_lt_d2] at h2
  --> h2 : freq a N k ^ 2 * ft a (corr a (wrap N (B.ker a)) h) k < 3.15 ^ 2 * 2
  rw [abs_of_nonneg h0, fall, ← mul_div_assoc, le_div_iff₀ (by positivity)]
  --> ⊢ ft a (corr a (wrap N (B.ker a)) h) k * (3 + ω) ≤ 4 * x * 3
  grw [hω]
  --> ⊢ ft a (corr a (wrap N (B.ker a)) h) k * (3 + (freq a N k + 0.2)) ≤ 4 * x * 3
  linarith [mul_nonneg h0 (sq_nonneg (freq a N k - 3.4))]

theorem level_le (hN : 50 ≤ a * N) (ω0 : 0 ≤ ω) (ω1 : a * ω ≤ 1) {h} (x1 : 1 ≤ x) (hx : susc a (wrap N (B.ker a)) h ≤ 1.7 * x) :
    |level a (corr a (wrap N (B.ker a)) h) ω| ≤ 4 * x * fall ω := ha.ft_corr_le (by omega) hx x1 ω0 <| by
  --> ⊢ ω ≤ freq a N (min ⌊a * ω / (2 * π) * ↑N⌋₊ (N / 2)) + 0.2
  have := ha.pos
  --> this : 0 < a
  have := NeZero.pos N
  --> this : 0 < N
  grw [min_eq_left ((Nat.floor_le_floor (by grw [ω1, ← two_le_pi]; push_cast; linarith)).trans_eq (Nat.floor_div_eq_div N 2)), freq, ← Nat.sub_one_lt_floor]
  --> ⊢ ω ≤ 2 * π / (a * ↑N) * (a * ω / (2 * π) * ↑N - 1) + 0.2
  field_simp
  --> ⊢ ω * a * ↑N ≤ ω * a * ↑N - 2 * π + a * ↑N * 0.2
  linarith [pi_le_four]

end Modes.Small

end QSK.Boson
end

section -- Parisi.Cheb
/-! Polynomial functions on `[0, 1]`, and bounds for them from their values at Chebyshev nodes. -/

namespace QSK.Cheb

noncomputable section

open Polynomial Finset

/-- `f` is a polynomial function of degree at most `n`. -/
def IsPoly (n : ℕ) (f : ℝ → ℝ) : Prop := ∃ P : ℝ[X], P.natDegree ≤ n ∧ ∀ x, f x = P.eval x

namespace IsPoly

variable {n m : ℕ} {f g : ℝ → ℝ}

theorem mono (hf : IsPoly n f) (h : n ≤ m) : IsPoly m f :=
  let ⟨P, hP, e⟩ := hf; ⟨P, hP.trans h, e⟩

theorem congr (hf : IsPoly n f) (h : ∀ x, g x = f x) : IsPoly n g := by rwa [funext h]

theorem const (c : ℝ) : IsPoly 0 fun _ => c := ⟨C c, by simp, by simp⟩

theorem id : IsPoly 1 fun x => x := ⟨X, by simp, by simp⟩

theorem add (hf : IsPoly n f) (hg : IsPoly m g) : IsPoly (max n m) fun x => f x + g x :=
  let ⟨P, hP, e⟩ := hf; let ⟨Q, hQ, e'⟩ := hg
  ⟨P + Q, natDegree_add_le_of_le hP hQ, by simp [e, e']⟩

theorem mul (hf : IsPoly n f) (hg : IsPoly m g) : IsPoly (n + m) fun x => f x * g x :=
  let ⟨P, hP, e⟩ := hf; let ⟨Q, hQ, e'⟩ := hg
  ⟨P * Q, natDegree_mul_le_of_le hP hQ, by simp [e, e']⟩

theorem const_mul (hf : IsPoly n f) (c : ℝ) : IsPoly n fun x => c * f x := by
  simpa using (const c).mul hf

theorem mul_const (hf : IsPoly n f) (c : ℝ) : IsPoly n fun x => f x * c := hf.mul (const c)

theorem div_const (hf : IsPoly n f) (c : ℝ) : IsPoly n fun x => f x / c := hf.mul_const c⁻¹

theorem neg (hf : IsPoly n f) : IsPoly n fun x => -f x := by simpa using hf.const_mul (-1)

theorem sub (hf : IsPoly n f) (hg : IsPoly m g) : IsPoly (max n m) fun x => f x - g x :=
  (hf.add hg.neg).congr fun _ => sub_eq_add_neg _ _

theorem pow (hf : IsPoly n f) (k : ℕ) : IsPoly (k * n) fun x => f x ^ k :=
  let ⟨P, hP, e⟩ := hf; ⟨P ^ k, natDegree_pow_le_of_le k hP, by simp [e]⟩

theorem comp (hf : IsPoly n f) (hg : IsPoly m g) : IsPoly (n * m) fun x => f (g x) :=
  let ⟨P, hP, e⟩ := hf; let ⟨Q, hQ, e'⟩ := hg
  ⟨P.comp Q, natDegree_comp_le.trans (Nat.mul_le_mul hP hQ), by simp [e, e']⟩

theorem sum' {ι : Type*} {s : Finset ι} {F : ι → ℝ → ℝ} (h : ∀ i ∈ s, IsPoly n (F i)) :
    IsPoly n fun x => ∑ i ∈ s, F i x := by
  choose! P hP e using h
  exact ⟨∑ i ∈ s, P i, natDegree_sum_le_of_forall_le _ _ hP, fun x => by
    rw [eval_finsetSum]; exact Finset.sum_congr rfl fun i hi => e i hi x⟩

theorem sum {ι : Type*} {s : Finset ι} {F : ι → ℝ → ℝ} (h : ∀ i, IsPoly n (F i)) :
    IsPoly n fun x => ∑ i ∈ s, F i x := sum' fun i _ => h i

theorem differentiable (hf : IsPoly n f) : Differentiable ℝ f := by
  obtain ⟨P, -, e⟩ := hf
  --> P : ℝ[X];  e : ∀ (x : ℝ), f x = eval x P
  rw [funext e]; /-> ⊢ Differentiable ℝ fun x => eval x P -/ exact P.differentiable

theorem continuous (hf : IsPoly n f) : Continuous f := hf.differentiable.continuous

end IsPoly

/-- The `d`-th derivative of the Chebyshev polynomial `T_k (2y - 1)`. -/
def T (d k : ℕ) (y : ℝ) : ℝ := 2 ^ d * (derivative^[d] (Chebyshev.T ℝ k)).eval (2 * y - 1)

theorem isPoly_T (d k : ℕ) : IsPoly k (T d k) := by
  have h : IsPoly k fun x => (derivative^[d] (Chebyshev.T ℝ k)).eval x :=
    ⟨_, (natDegree_iterate_derivative _ _).trans (by simp), fun _ => rfl⟩
  exact ((h.comp ((IsPoly.id.const_mul 2).sub (.const 1))).const_mul _).mono (by simp)

theorem hasDerivAt_T (d k : ℕ) (y : ℝ) : HasDerivAt (T d k) (T (d + 1) k y) y := by
  have h := (((derivative^[d] (Chebyshev.T ℝ k)).hasDerivAt (2 * y - 1)).comp y
    (((hasDerivAt_id y).const_mul 2).sub_const 1)).const_mul (2 ^ d)
  --> h : HasDerivAt (fun y => 2 ^ d * ((fun x => eval x ((⇑derivative)^[d] (Chebyshev.T ℝ ↑k))) ∘ fun x => 2 * id x - 1) y) (2 ^ d * (eval (2 * y - 1) (derivative ((⇑derivative)^[d] (Chebyshev.T ℝ ↑k))) * (2 * 1))) y
  refine h.congr_deriv ?_
  --> ⊢ 2 ^ d * (eval (2 * y - 1) (derivative ((⇑derivative)^[d] (Chebyshev.T ℝ ↑k))) * (2 * 1)) = T (d + 1) k y
  rw [T, Function.iterate_succ_apply']; /-> ⊢ … = 2 ^ (d + 1) * eval (2 * y - 1) (derivative ((⇑derivative)^[d] (Chebyshev.T ℝ ↑k))) -/ ring

theorem T_cos (k : ℕ) (θ : ℝ) : T 0 k ((1 + Real.cos θ) / 2) = Real.cos (k * θ) := by
  simp [T, show 2 * ((1 + Real.cos θ) / 2) - 1 = Real.cos θ by ring]

theorem T_eq_cos {y : ℝ} (hy : y ∈ Set.Icc 0 1) (k : ℕ) :
    T 0 k y = Real.cos (k * (Real.pi / 2 - Real.arcsin (2 * y - 1))) := by
  rw [← T_cos, ← Real.arccos_eq_pi_div_two_sub_arcsin,
    Real.cos_arccos (by linarith [hy.1]) (by linarith [hy.2])]
  --> ⊢ T 0 k y = T 0 k ((1 + (2 * y - 1)) / 2)
  congr 1; /-> ⊢ y = (1 + (2 * y - 1)) / 2 -/ ring

theorem T_zero (y : ℝ) : T 0 0 y = 1 := by simp [T]

theorem T_one (y : ℝ) : T 0 1 y = 2 * y - 1 := by simp [T]

theorem T_add_two (k : ℕ) (y : ℝ) : T 0 (k + 2) y = 2 * (2 * y - 1) * T 0 (k + 1) y - T 0 k y := by
  simp [T]

theorem T_deriv_cos (k : ℕ) {θ : ℝ} (h : Real.sin θ ≠ 0) :
    T 1 k ((1 + Real.cos θ) / 2) = 2 * k * Real.sin (k * θ) / Real.sin θ := by
  have := Chebyshev.U_real_cos θ (k - 1)
  --> this : eval (Real.cos θ) (Chebyshev.U ℝ (↑k - 1)) * Real.sin θ = Real.sin ((↑(↑k - 1) + 1) * θ)
  simp only [Int.cast_sub, Int.cast_natCast, Int.cast_one, sub_add_cancel] at this
  --> this : eval (Real.cos θ) (Chebyshev.U ℝ (↑k - 1)) * Real.sin θ = Real.sin (↑k * θ)
  rw [← this, T, show 2 * ((1 + Real.cos θ) / 2) - 1 = Real.cos θ by ring, Function.iterate_one,
    Chebyshev.T_derivative_eq_U]
  --> ⊢ 2 ^ 1 * eval (Real.cos θ) (↑↑k * Chebyshev.U ℝ (↑k - 1)) = 2 * ↑k * (eval (Real.cos θ) (Chebyshev.U ℝ (↑k - 1)) * Real.sin θ) / Real.sin θ
  simp only [eval_mul, Int.cast_natCast, eval_natCast]
  --> ⊢ 2 ^ 1 * (↑k * …) = 2 * ↑k * (eval (Real.cos θ) (Chebyshev.U ℝ (↑k - 1)) * Real.sin θ) / Real.sin θ
  field_simp

/-- The differential equation, which gives the higher derivatives. -/
theorem T_ode (d k : ℕ) (y : ℝ) :
    y * (1 - y) * T (d + 2) k y = (2 * d + 1) * (y - 1 / 2) * T (d + 1) k y - (k ^ 2 - d ^ 2) * T d k y := by
  induction d generalizing y with
  | zero =>
    --> ⊢ y * (1 - y) * T (0 + 2) k y = (2 * ↑0 + 1) * (y - 1 / 2) * T (0 + 1) k y - (↑k ^ 2 - ↑0 ^ 2) * T 0 k y
    have := congrArg (eval (2 * y - 1)) (Chebyshev.one_sub_X_sq_mul_derivative_derivative_T_eq_poly_in_T k)
    --> this : eval (2 * y - 1) ((1 - X ^ 2) * (⇑derivative)^[2] (Chebyshev.T ℝ ↑k)) = eval (2 * y - 1) (X * derivative (Chebyshev.T ℝ ↑k) - ↑↑k ^ 2 * Chebyshev.T ℝ ↑k)
    simp only [eval_mul, eval_sub, eval_pow, eval_one, eval_X, eval_natCast, Int.cast_natCast] at this
    --> this : (1 - (2 * y - 1) ^ 2) * eval (2 * y - 1) ((⇑derivative)^[2] (Chebyshev.T ℝ ↑k)) = (2 * y - 1) * eval (2 * y - 1) (derivative (Chebyshev.T ℝ ↑k)) - ↑k ^ 2 * eval (2 * y - 1) (Chebyshev.T ℝ ↑k)
    simp only [T, zero_add, Function.iterate_one, Function.iterate_zero_apply, Nat.cast_zero]
    --> ⊢ y * (1 - y) * (2 ^ 2 * eval (2 * y - 1) ((⇑derivative)^[2] (Chebyshev.T ℝ ↑k))) = (2 * 0 + 1) * (y - 1 / 2) * (2 ^ 1 * eval (2 * y - 1) (derivative (Chebyshev.T ℝ ↑k))) - (↑k ^ 2 - 0 ^ 2) * (2 ^ 0 * eval (2 * y - 1) (Chebyshev.T ℝ ↑k))
    linear_combination this
  | succ d ih =>
    --> ih : ∀ (y : ℝ), y * (1 - y) * T (d + 2) k y = (2 * ↑d + 1) * (y - 1 / 2) * T (d + 1) k y - (↑k ^ 2 - ↑d ^ 2) * T d k y
    --> ⊢ y * (1 - y) * T (d + 1 + 2) k y = (2 * ↑(d + 1) + 1) * (y - 1 / 2) * T (d + 1 + 1) k y - (↑k ^ 2 - ↑(d + 1) ^ 2) * T (d + 1) k y
    have i := hasDerivAt_id' y
    --> i : HasDerivAt (fun x => x) 1 y
    have D d := hasDerivAt_T d k y
    --> D : ∀ (d : ℕ), HasDerivAt (T d k) (T (d + 1) k y) y
    have e := (funext ih ▸ (i.fun_mul (i.const_sub 1)).fun_mul (D (d + 2))).unique
      ((((i.sub_const _).const_mul _).mul (D _)).sub ((D _).const_mul _))
    --> e : (1 * (1 - y) + y * -1) * T (d + 2) k y + y * (1 - y) * T (d + 2 + 1) k y = (2 * ↑d + 1) * 1 * T (d + 1) k y + (2 * ↑d + 1) * (y - 1 / 2) * T (d + 1 + 1) k y - (↑k ^ 2 - ↑d ^ 2) * T (d + 1) k y
    push_cast
    --> ⊢ y * (1 - y) * T (d + 1 + 2) k y = (2 * (↑d + 1) + 1) * (y - 1 / 2) * T (d + 1 + 1) k y - (↑k ^ 2 - (↑d + 1) ^ 2) * T (d + 1) k y
    linear_combination e

theorem abs_T_le {y : ℝ} (hy : y ∈ Set.Icc 0 1) (k : ℕ) : |T 0 k y| ≤ 1 := by
  rw [T_eq_cos hy]; /-> ⊢ |Real.cos (↑k * (Real.pi / 2 - Real.arcsin (2 * y - 1)))| ≤ 1 -/ exact Real.abs_cos_le_one _

theorem abs_T_deriv_le {y : ℝ} (hy : y ∈ Set.Icc 0 1) (k : ℕ) : |T 1 k y| ≤ 2 * k ^ 2 := by
  have := Chebyshev.abs_iterate_derivative_T_real_le k 1 (x := 2 * y - 1)
    (abs_le.2 ⟨by linarith [hy.1], by linarith [hy.2]⟩)
  --> this : |eval (2 * y - 1) ((⇑derivative)^[1] (Chebyshev.T ℝ ↑k))| ≤ eval 1 ((⇑derivative)^[1] (Chebyshev.T ℝ ↑k))
  simpa [T, abs_mul, Chebyshev.derivative_T_eval_one] using this

/-- The `d`-th derivative of the Chebyshev series with the `n` coefficients `c`. -/
def series (d n : ℕ) (c : ℕ → ℝ) (y : ℝ) : ℝ := ∑ k ∈ range n, c k * T d k y

theorem isPoly_series (d n : ℕ) (c : ℕ → ℝ) : IsPoly (n - 1) (series d n c) :=
  .sum' fun k hk => ((isPoly_T d k).const_mul _).mono (Nat.le_sub_one_of_lt (mem_range.1 hk))

theorem hasDerivAt_series (d n : ℕ) (c : ℕ → ℝ) (y : ℝ) :
    HasDerivAt (series d n c) (series (d + 1) n c y) y :=
  HasDerivAt.fun_sum fun k _ => (hasDerivAt_T d k y).const_mul _

theorem abs_series_le {y : ℝ} (hy : y ∈ Set.Icc 0 1) (n : ℕ) (c : ℕ → ℝ) :
    |series 0 n c y| ≤ ∑ k ∈ range n, |c k| :=
  (abs_sum_le_sum_abs _ _).trans <| sum_le_sum fun k _ => by
    --> ⊢ |c k * T 0 k y| ≤ |c k|
    rw [abs_mul]; /-> ⊢ |c k| * |T 0 k y| ≤ |c k| -/ exact mul_le_of_le_one_right (abs_nonneg _) (abs_T_le hy k)

theorem abs_series_deriv_le {y : ℝ} (hy : y ∈ Set.Icc 0 1) (n : ℕ) (c : ℕ → ℝ) :
    |series 1 n c y| ≤ ∑ k ∈ range n, |c k| * (2 * k ^ 2) :=
  (abs_sum_le_sum_abs _ _).trans <| sum_le_sum fun k _ => by
    --> ⊢ |c k * T 1 k y| ≤ |c k| * (2 * ↑k ^ 2)
    rw [abs_mul]; gcongr; /-> ⊢ |T 1 k y| ≤ 2 * ↑k ^ 2 -/ exact abs_T_deriv_le hy k

theorem IsPoly.series {m : ℕ} {g : ℝ → ℝ} (hg : IsPoly m g) (d n : ℕ) (c : ℕ → ℝ) :
    IsPoly ((n - 1) * m) fun x => series d n c (g x) := (isPoly_series d n c).comp hg

theorem IsPoly.T {m : ℕ} {g : ℝ → ℝ} (hg : IsPoly m g) (d k : ℕ) :
    IsPoly (k * m) fun x => T d k (g x) := (isPoly_T d k).comp hg

/-- Reduces `IsPoly n fun x => …` to an inequality between degrees, and tries `omega` and `decide` on that.
It knows `+ - * ^ ∑`, division by constants, `series`, `T`, and the hypotheses in the context. -/
macro "is_poly" : tactic => `(tactic| (
  apply IsPoly.mono
  focus
    repeat' with_reducible first
      | exact IsPoly.const _ | exact IsPoly.id | apply IsPoly.add | apply IsPoly.sub | apply IsPoly.mul
      | apply IsPoly.neg | apply IsPoly.div_const | apply IsPoly.pow | (apply IsPoly.sum; intro _)
      | apply IsPoly.series | apply IsPoly.T | apply_assumption -exfalso -symm
  try first | omega | decide))

/-- The angle of the `i`-th of `N` nodes. -/
def angle (N i : ℕ) : ℝ := (2 * i + 1) / (2 * N) * Real.pi

/-- The `i`-th of the `N` Chebyshev nodes of `[0, 1]`. -/
def node (N i : ℕ) : ℝ := (1 + Real.cos (angle N i)) / 2

theorem node_mem (N i : ℕ) : node N i ∈ Set.Icc 0 1 := by
  unfold node
  --> ⊢ (1 + Real.cos (angle N i)) / 2 ∈ Set.Icc 0 1
  constructor <;> linarith [Real.cos_le_one (angle N i), Real.neg_one_le_cos (angle N i)]

theorem sin_angle_pos {N i : ℕ} (h : i < N) : 0 < Real.sin (angle N i) := by
  have hN : (i + 1 : ℝ) ≤ N := by exact_mod_cast h
  have : 0 < N := by omega
  refine Real.sin_pos_of_pos_of_lt_pi (by unfold angle; positivity) (mul_lt_of_lt_one_left Real.pi_pos ?_)
  --> ⊢ (2 * ↑i + 1) / (2 * ↑N) < 1
  rw [div_lt_one (by positivity)]; /-> ⊢ 2 * ↑i + 1 < 2 * ↑N -/ linarith

theorem node_mul_pos {N i : ℕ} (h : i < N) : 0 < node N i * (1 - node N i) := by
  have := pow_pos (sin_angle_pos h) 2
  --> this : 0 < Real.sin (angle N i) ^ 2
  rw [Real.sin_sq] at this
  --> this : 0 < 1 - Real.cos (angle N i) ^ 2
  unfold node; /-> ⊢ 0 < (1 + Real.cos (angle N i)) / 2 * (1 - (1 + Real.cos (angle N i)) / 2) -/ linarith

theorem T_node (k N i : ℕ) : T 0 k (node N i) = Real.cos (k * angle N i) := T_cos _ _

theorem T_deriv_node (k : ℕ) {N i : ℕ} (h : i < N) :
    T 1 k (node N i) = 2 * k * Real.sin (k * angle N i) / Real.sin (angle N i) :=
  T_deriv_cos _ (sin_angle_pos h).ne'

theorem sum_T_mul_T {N j k : ℕ} (hj : j < N) (hk : k < N) :
    (if k = 0 then 1 else 2) / N * ∑ i ∈ range N, T 0 j (node N i) * T 0 k (node N i) =
      if j = k then 1 else 0 := by
  have hN : (N : ℝ) ≠ 0 := by exact_mod_cast (by omega : N ≠ 0)
  have key (l : ℤ) (h1 : l < 2 * N) (h2 : -l < 2 * N) :
      ∑ i ∈ range N, Real.cos (l * angle N i) = if l = 0 then (N : ℝ) else 0 := by
    split_ifs with h
    --> h : l = 0  ⊢ ∑ i ∈ range N, Real.cos (↑l * angle N i) = ↑N
    · simp [h]
    --> h : ¬l = 0  ⊢ ∑ i ∈ range N, Real.cos (↑l * angle N i) = 0
    have s : Real.sin (l / (2 * N) * Real.pi) ≠ 0 := Real.sin_ne_zero_iff.2 fun n e => h <| Int.eq_zero_of_abs_lt_dvd
      (Dvd.intro_left n (mod_cast (eq_div_iff (by positivity)).1 (mul_right_cancel₀ Real.pi_ne_zero e))) (abs_lt.2 ⟨by omega, h1⟩)
    refine (mul_eq_zero_iff_left (mul_ne_zero two_ne_zero s)).1 ((mul_sum ..).trans (((sum_congr rfl fun i _ => ?_).trans
      (sum_range_sub (fun i => Real.sin (l * (i / N) * Real.pi)) N)).trans (by simp [hN])))
    --> i : ℕ;  x✝ : i ∈ range N
    --> ⊢ 2 * Real.sin (↑l / (2 * ↑N) * Real.pi) * Real.cos (↑l * angle N i) = Real.sin (↑l * (↑(i + 1) / ↑N) * Real.pi) - Real.sin (↑l * (↑i / ↑N) * Real.pi)
    rw [Real.sin_sub_sin, Nat.cast_succ, angle]
    --> ⊢ … * Real.cos (↑l * ((2 * ↑i + 1) / (2 * ↑N) * Real.pi)) = 2 * Real.sin ((↑l * ((↑i + 1) / ↑N) * Real.pi - ↑l * (↑i / ↑N) * Real.pi) / 2) * Real.cos ((↑l * ((↑i + 1) / ↑N) * Real.pi + ↑l * (↑i / ↑N) * Real.pi) / 2)
    exact congrArg₂ (2 * Real.sin · * Real.cos ·) (by ring) (by ring)
  have e (i : ℕ) : T 0 j (node N i) * T 0 k (node N i) =
      (Real.cos ((j + k : ℤ) * angle N i) + Real.cos ((j - k : ℤ) * angle N i)) / 2 := by
    push_cast
    --> ⊢ T 0 j (node N i) * T 0 k (node N i) = (Real.cos ((↑j + ↑k) * angle N i) + Real.cos ((↑j - ↑k) * angle N i)) / 2
    rw [T_node, T_node, add_mul, sub_mul, Real.cos_add, Real.cos_sub]; /-> ⊢ Real.cos (↑j * angle N i) * Real.cos (↑k * angle N i) = (Real.cos (↑j * angle N i) * Real.cos (↑k * angle N i) - Real.sin (↑j * angle N i) * Real.sin (↑k * angle N i) + (Real.cos (↑j * angle N i) * Real.cos (↑k * angle N i) + Real.sin (↑j * angle N i) * Real.sin (↑k * angle N i))) / 2 -/ ring
  simp only [e]
  --> ⊢ (if k = 0 then 1 else 2) / ↑N * ∑ x ∈ range N, (Real.cos (↑(↑j + ↑k) * angle N x) + Real.cos (↑(↑j - ↑k) * angle N x)) / 2 = if j = k then 1 else 0
  rw [← sum_div, sum_add_distrib, key _ (by omega) (by omega), key _ (by omega) (by omega)]
  --> ⊢ (if k = 0 then 1 else 2) / ↑N * (((if ↑j + ↑k = 0 then ↑N else 0) + if ↑j - ↑k = 0 then ↑N else 0) / 2) = if j = k then 1 else 0
  split_ifs <;> first | omega | (field_simp; ring)

/-- The `k`-th Chebyshev coefficient of the polynomial that interpolates `f` at the `N` nodes. -/
def coef (N : ℕ) (f : ℝ → ℝ) (k : ℕ) : ℝ :=
  (if k = 0 then 1 else 2) / N * ∑ i ∈ range N, f (node N i) * T 0 k (node N i)

theorem coef_series {N k : ℕ} (c : ℕ → ℝ) (hk : k < N) : coef N (series 0 N c) k = c k := by
  have : c k = ∑ j ∈ range N, c j * if j = k then 1 else 0 := by simp [hk]
  rw [this, coef]
  --> ⊢ (if k = 0 then 1 else 2) / ↑N * ∑ i ∈ range N, series 0 N c (node N i) * T 0 k (node N i) = ∑ j ∈ range N, c j * if j = k then 1 else 0
  simp only [series, sum_mul]
  --> ⊢ (if k = 0 then 1 else 2) / ↑N * ∑ i ∈ range N, ∑ i_1 ∈ range N, c i_1 * T 0 i_1 (node N i) * T 0 k (node N i) = …
  rw [sum_comm, mul_sum]
  --> ⊢ ∑ i ∈ range N, (if k = 0 then 1 else 2) / ↑N * ∑ x ∈ range N, c i * T 0 i (node N x) * T 0 k (node N x) = …
  refine sum_congr rfl fun j hj => ?_
  --> j : ℕ;  hj : j ∈ range N
  --> ⊢ (if k = 0 then 1 else 2) / ↑N * ∑ x ∈ range N, c j * T 0 j (node N x) * T 0 k (node N x) = c j * if j = k then 1 else 0
  rw [← sum_T_mul_T (mem_range.1 hj) hk, mul_left_comm, mul_sum _ _ (c j)]
  --> ⊢ … = (if k = 0 then 1 else 2) / ↑N * ∑ i ∈ range N, c j * (T 0 j (node N i) * T 0 k (node N i))
  simp only [mul_assoc]

namespace IsPoly

variable {n N : ℕ} {f : ℝ → ℝ} {y : ℝ}

theorem expand (hf : IsPoly n f) (h : n < N) : f = Cheb.series 0 N (coef N f) := by
  obtain ⟨P, hP, e⟩ := hf.comp ((IsPoly.id.add (.const 1)).div_const 2)
  --> P : ℝ[X];  hP : P.natDegree ≤ n * max 1 0;  e : ∀ (x : ℝ), (fun x => f ((x + 1) / 2)) x = eval x P
  have hmem : P ∈ degreeLT ℝ N :=
    mem_degreeLT.2 (degree_le_natDegree.trans_lt (by exact_mod_cast hP.trans_lt (by simpa)))
  rw [← Sequence.span_degreeLT (Chebyshev.chebyshevTsequence ℝ) (by simp),
    show Set.Iio N = Finset.range N by simp, Submodule.mem_span_image_finset_iff_exists_fun'] at hmem
  --> hmem : ∃ c, ∑ i ∈ range N, c i • ↑(Chebyshev.chebyshevTsequence ℝ) i = P
  obtain ⟨c, rfl⟩ := hmem
  --> c : ℕ → ℝ;  hP : (∑ i ∈ range N, c i • ↑(Chebyshev.chebyshevTsequence ℝ) i).natDegree ≤ n * max 1 0
  --> e : ∀ (x : ℝ), (fun x => f ((x + 1) / 2)) x = eval x (∑ i ∈ range N, c i • ↑(Chebyshev.chebyshevTsequence ℝ) i)
  obtain rfl : f = Cheb.series 0 N c := funext fun y => by
    --> y : ℝ  ⊢ f y = Cheb.series 0 N c y
    simpa [Cheb.series, Cheb.T, eval_finsetSum, Chebyshev.chebyshevTsequence] using e (2 * y - 1)
  --> ⊢ Cheb.series 0 N c = Cheb.series 0 N (coef N (Cheb.series 0 N c))
  exact funext fun y => sum_congr rfl fun k hk => by rw [coef_series c (mem_range.1 hk)]

theorem abs_le (hf : IsPoly n f) (h : n < N) (hy : y ∈ Set.Icc 0 1) :
    |f y| ≤ ∑ k ∈ range N, |coef N f k| := by
  rw [congrFun (hf.expand h) y]; /-> ⊢ |Cheb.series 0 N (coef N f) y| ≤ ∑ k ∈ range N, |coef N f k| -/ exact abs_series_le hy _ _

/-- An enclosure of the range, which is sharp to second order when `f` is nearly linear. -/
theorem abs_sub_le (hf : IsPoly n f) (h : n < N) (hy : y ∈ Set.Icc 0 1) :
    |f y - coef N f 0| ≤ ∑ k ∈ range (N - 1), |coef N f (k + 1)| := by
  obtain ⟨M, rfl⟩ : ∃ M, N = M + 1 := ⟨N - 1, by omega⟩
  --> ⊢ |f y - coef (M + 1) f 0| ≤ ∑ k ∈ range (M + 1 - 1), |coef (M + 1) f (k + 1)|
  rw [congrFun (hf.expand h) y, Cheb.series, sum_range_succ', T_zero, mul_one, add_sub_cancel_right]
  --> ⊢ |∑ k ∈ range M, coef (M + 1) f (k + 1) * Cheb.T 0 (k + 1) y| ≤ …
  exact (abs_sum_le_sum_abs _ _).trans <| sum_le_sum fun k _ => by
    --> k : ℕ;  x✝ : k ∈ range M  ⊢ |coef (M + 1) f (k + 1) * Cheb.T 0 (k + 1) y| ≤ |coef (M + 1) f (k + 1)|
    rw [abs_mul]; /-> ⊢ |coef (M + 1) f (k + 1)| * |Cheb.T 0 (k + 1) y| ≤ |coef (M + 1) f (k + 1)| -/ exact mul_le_of_le_one_right (abs_nonneg _) (abs_T_le hy _)

theorem sum_coef_sq_le (hf : IsPoly n f) (h : n < N) :
    (∑ k ∈ range N, |coef N f k|) ^ 2 ≤ 2 * ∑ i ∈ range N, f (node N i) ^ 2 := by
  have hN : (0 : ℝ) < N := by exact_mod_cast (by omega : 0 < N)
  have e : ∑ i ∈ range N, f (node N i) ^ 2 =
      ∑ k ∈ range N, coef N f k * ∑ i ∈ range N, f (node N i) * Cheb.T 0 k (node N i) := by
    simp only [mul_sum]
    --> ⊢ ∑ i ∈ range N, f (node N i) ^ 2 = ∑ x ∈ range N, ∑ i ∈ range N, coef N f x * (f (node N i) * Cheb.T 0 x (node N i))
    rw [sum_comm]
    --> ⊢ ∑ i ∈ range N, f (node N i) ^ 2 = ∑ y ∈ range N, ∑ x ∈ range N, coef N f x * (f (node N y) * Cheb.T 0 x (node N y))
    refine sum_congr rfl fun i _ => ?_
    --> i : ℕ;  x✝ : i ∈ range N
    --> ⊢ f (node N i) ^ 2 = ∑ x ∈ range N, coef N f x * (f (node N i) * Cheb.T 0 x (node N i))
    rw [sq]
    --> ⊢ f (node N i) * f (node N i) = ∑ x ∈ range N, coef N f x * (f (node N i) * Cheb.T 0 x (node N i))
    nth_rw 2 [congrFun (hf.expand h) _]
    --> ⊢ f (node N i) * Cheb.series 0 N (coef N f) (node N i) = …
    rw [Cheb.series, mul_sum]
    --> ⊢ ∑ i_1 ∈ range N, f (node N i) * (coef N f i_1 * Cheb.T 0 i_1 (node N i)) = …
    exact sum_congr rfl fun k _ => by ring
  refine (sum_sq_le_sum_mul_sum_of_sq_le_mul _ (fun _ _ => zero_le_one) (fun _ _ => sq_nonneg _) fun _ _ => (one_mul _).ge).trans ?_
  --> ⊢ (∑ i ∈ range N, 1) * ∑ i ∈ range N, |coef N f i| ^ 2 ≤ 2 * ∑ i ∈ range N, f (node N i) ^ 2
  rw [e, sum_const, nsmul_one, card_range, mul_sum, mul_sum]
  --> ⊢ ∑ i ∈ range N, ↑N * |coef N f i| ^ 2 ≤ ∑ i ∈ range N, 2 * (coef N f i * ∑ i_1 ∈ range N, f (node N i_1) * Cheb.T 0 i (node N i_1))
  refine sum_le_sum fun k _ => ?_
  --> k : ℕ;  x✝ : k ∈ range N
  --> ⊢ ↑N * |coef N f k| ^ 2 ≤ 2 * (coef N f k * ∑ i ∈ range N, f (node N i) * Cheb.T 0 k (node N i))
  rw [sq_abs, coef]
  --> ⊢ ↑N * ((if k = 0 then 1 else 2) / ↑N * …) ^ 2 ≤ 2 * (((if k = 0 then 1 else 2) / ↑N * ∑ i ∈ range N, f (node N i) * Cheb.T 0 k (node N i)) * ∑ i ∈ range N, f (node N i) * Cheb.T 0 k (node N i))
  generalize ∑ i ∈ range N, f (node N i) * Cheb.T 0 k (node N i) = S
  --> S : ℝ  ⊢ ↑N * ((if k = 0 then 1 else 2) / ↑N * S) ^ 2 ≤ 2 * ((if k = 0 then 1 else 2) / ↑N * S * S)
  split_ifs <;> field_simp <;> linarith [sq_nonneg S]

/-- A polynomial that is small at the nodes is small. -/
theorem sq_le (hf : IsPoly n f) (h : n < N) (hy : y ∈ Set.Icc 0 1) :
    f y ^ 2 ≤ 2 * ∑ i ∈ range N, f (node N i) ^ 2 :=
  le_trans (by rw [← sq_abs]; gcongr; exact hf.abs_le h hy) (hf.sum_coef_sq_le h)

/-- A crude form of Markov's inequality. -/
theorem abs_deriv_le (hf : IsPoly n f) (h : n < N) {B : ℝ} (hB : ∀ y ∈ Set.Icc 0 1, |f y| ≤ B)
    (hy : y ∈ Set.Icc 0 1) : |deriv f y| ≤ 4 * N ^ 3 * B := by
  have hN : (0 : ℝ) < N := by exact_mod_cast (by omega : 0 < N)
  have hB0 : 0 ≤ B := (abs_nonneg _).trans (hB y hy)
  have hc (k : ℕ) : |coef N f k| ≤ 2 / N * ∑ i ∈ range N, B * 1 := by
    rw [coef, abs_mul, abs_div, abs_of_pos hN]
    --> ⊢ |if k = 0 then 1 else 2| / ↑N * |∑ i ∈ range N, f (node N i) * Cheb.T 0 k (node N i)| ≤ 2 / ↑N * ∑ i ∈ range N, B * 1
    gcongr ?_ / _ * ?_
    --> ⊢ |if k = 0 then 1 else 2| ≤ 2
    · split_ifs <;> norm_num
    --> ⊢ |∑ i ∈ range N, f (node N i) * Cheb.T 0 k (node N i)| ≤ ∑ i ∈ range N, B * 1
    · refine (abs_sum_le_sum_abs _ _).trans (sum_le_sum fun i _ => ?_)
      --> i : ℕ;  x✝ : i ∈ range N  ⊢ |f (node N i) * Cheb.T 0 k (node N i)| ≤ B * 1
      rw [abs_mul]
      --> ⊢ |f (node N i)| * |Cheb.T 0 k (node N i)| ≤ B * 1
      exact mul_le_mul (hB _ (node_mem _ _)) (abs_T_le (node_mem _ _) _) (abs_nonneg _) hB0
  rw [hf.expand h, (hasDerivAt_series _ _ _ _).deriv]
  --> ⊢ |Cheb.series (0 + 1) N (coef N f) y| ≤ 4 * ↑N ^ 3 * B
  calc _ ≤ ∑ k ∈ range N, (2 / N * ∑ i ∈ range N, B * 1) * (2 * N ^ 2) :=
        (abs_series_deriv_le hy _ _).trans <| sum_le_sum fun k hk => by
          --> k : ℕ;  hk : k ∈ range N
          --> ⊢ |coef N f k| * (2 * ↑k ^ 2) ≤ (2 / ↑N * ∑ i ∈ range N, B * 1) * (2 * ↑N ^ 2)
          gcongr
          --> ⊢ |coef N f k| ≤ 2 / ↑N * ∑ i ∈ range N, B * 1
          exacts [hc k, (mem_range.1 hk).le]
    _ = _ := by simp only [sum_const, card_range, nsmul_eq_mul]; field_simp; /-> ⊢ 2 ^ 2 * B = B * 4 -/ ring

/-- The integral of a polynomial in `u` from the Chebyshev moments of `u`. -/
theorem integral_comp {α : Type*} [MeasurableSpace α] {μ : MeasureTheory.Measure α}
    [MeasureTheory.IsFiniteMeasure μ] {u : α → ℝ} (hf : IsPoly n f) (h : n < N) (hu : Measurable u)
    (hy : ∀ x, u x ∈ Set.Icc 0 1) :
    ∫ x, f (u x) ∂μ = ∑ k ∈ range N, coef N f k * ∫ x, Cheb.T 0 k (u x) ∂μ := by
  nth_rw 1 [hf.expand h]
  --> ⊢ ∫ (x : α), Cheb.series 0 N (coef N f) (u x) ∂μ = ∑ k ∈ range N, coef N f k * ∫ (x : α), Cheb.T 0 k (u x) ∂μ
  simp only [Cheb.series, ← MeasureTheory.integral_const_mul]
  --> ⊢ ∫ (x : α), ∑ k ∈ range N, coef N f k * Cheb.T 0 k (u x) ∂μ = ∑ x ∈ range N, ∫ (a : α), coef N f x * Cheb.T 0 x (u a) ∂μ
  exact MeasureTheory.integral_finsetSum _ fun k _ => .const_mul (.of_bound
    ((isPoly_T 0 k).continuous.measurable.comp hu).aestronglyMeasurable 1
    (.of_forall fun x => abs_T_le (hy x) k)) _

end IsPoly

/-- `IsPoly.sq_le` for the norm of a vector. -/
theorem sum_sq_le {ι : Type*} {s : Finset ι} {n N : ℕ} {f : ι → ℝ → ℝ} {y : ℝ}
    (hf : ∀ a ∈ s, IsPoly n (f a)) (h : n < N) (hy : y ∈ Set.Icc 0 1) :
    ∑ a ∈ s, f a y ^ 2 ≤ 2 * ∑ i ∈ range N, ∑ a ∈ s, f a (node N i) ^ 2 := by
  rw [sum_comm, mul_sum]
  --> ⊢ ∑ a ∈ s, f a y ^ 2 ≤ ∑ i ∈ s, 2 * ∑ x ∈ range N, f i (node N x) ^ 2
  exact sum_le_sum fun a ha => (hf a ha).sq_le h hy

/-- `IsPoly.sq_le` in two variables. -/
theorem sq_le₂ {n N m M : ℕ} {f : ℝ → ℝ → ℝ} {x y : ℝ} (h1 : ∀ y, IsPoly n (f · y))
    (h2 : ∀ x, IsPoly m (f x)) (hn : n < N) (hm : m < M) (hx : x ∈ Set.Icc 0 1) (hy : y ∈ Set.Icc 0 1) :
    f x y ^ 2 ≤ 4 * ∑ i ∈ range N, ∑ j ∈ range M, f (node N i) (node M j) ^ 2 := by
  rw [sum_comm]
  --> ⊢ f x y ^ 2 ≤ 4 * ∑ y ∈ range M, ∑ x ∈ range N, f (node N x) (node M y) ^ 2
  linarith [(h1 y).sq_le hn hx, sum_sq_le (s := range N) (fun i _ => h2 (node N i)) hm hy]

/-- Every point of `[0, 1]` is in one of `M` equal cells. -/
theorem exists_cell {M : ℕ} (hM : 0 < M) {y : ℝ} (hy : y ∈ Set.Icc 0 1) :
    ∃ j < M, ∃ x ∈ Set.Icc (0 : ℝ) 1, y = (j + x) / M := by
  have hM' : (0 : ℝ) < M := by exact_mod_cast hM
  rcases hy.2.eq_or_lt with rfl | h
  --> hy : 1 ∈ Set.Icc 0 1  ⊢ ∃ j < M, ∃ x ∈ Set.Icc 0 1, 1 = (↑j + x) / ↑M
  · exact ⟨M - 1, by omega, 1, by simp, by rw [Nat.cast_pred hM]; field_simp; /-> ⊢ ↑M = ↑M - 1 + 1 -/ ring⟩
  --> h : y < 1
  · have h0 : 0 ≤ y * M := mul_nonneg hy.1 hM'.le
    exact ⟨⌊y * M⌋₊, (Nat.floor_lt h0).2 (mul_lt_of_lt_one_left hM' h), y * M - ⌊y * M⌋₊,
      ⟨by linarith [Nat.floor_le h0], by linarith [Nat.lt_floor_add_one (y * M)]⟩, by field_simp; /-> ⊢ y * ↑M = ↑⌊y * ↑M⌋₊ + (y * ↑M - ↑⌊y * ↑M⌋₊) -/ ring⟩

end

end QSK.Cheb
end

section -- Parisi.Data
/-! The functions that the data of `Parisi/Num.py` stand for, and their derivatives. Here `t` is the time divided by `q`. -/

namespace QSK.Parisi

noncomputable section

open Cheb Finset

theorem Alg.sum {ι : Type*} (s : Finset ι) {F : ι → ℝ → ℝ → ℝ} (h : ∀ i, Alg (F i)) :
    Alg fun t x => ∑ i ∈ s, F i t x := by
  classical
  induction s using Finset.induction with
  --> ⊢ Alg fun t x => ∑ i ∈ ∅, F i t x
  | empty => exact .const 0
  --> i : ι;  hi : i ∉ s;  ih : Alg fun t x => ∑ i ∈ s, F i t x  ⊢ Alg fun t x => ∑ i ∈ insert i s, F i t x
  | insert i s hi ih => simpa only [sum_insert hi] using (h i).add ih

theorem Alg.poly {n : ℕ} {f : ℝ → ℝ} {F : ℝ → ℝ → ℝ} (h : Alg F) (hf : IsPoly n f) : Alg fun t x => f (F t x) := by
  obtain ⟨P, -, e⟩ := hf
  --> P : Polynomial ℝ;  e : ∀ (x : ℝ), f x = Polynomial.eval x P
  simp only [e]
  --> ⊢ Alg fun t x => Polynomial.eval (F t x) P
  clear e
  induction P using Polynomial.induction_on with
  --> a : ℝ  ⊢ Alg fun t x => Polynomial.eval (F t x) (Polynomial.C a)
  | C a => simpa using .const a
  --> p : Alg fun t x => Polynomial.eval (F t x) p✝;  q : Alg fun t x => Polynomial.eval (F t x) q✝
  --> ⊢ Alg fun t x => Polynomial.eval (F t x) (p✝ + q✝)
  | add _ _ p q => simpa using p.add q
  --> a✝ : ℝ;  p : Alg fun t x => Polynomial.eval (F t x) (Polynomial.C a✝ * Polynomial.X ^ n✝)
  --> ⊢ Alg fun t x => Polynomial.eval (F t x) (Polynomial.C a✝ * Polynomial.X ^ (n✝ + 1))
  | monomial _ _ p => simpa [pow_succ, mul_assoc] using p.mul h

/-- The coefficients, their numbers, and the numbers of nodes. -/
structure Data where
  (q : ℝ) (nq : ℕ) (Q : ℕ → ℝ) (nt ny N : ℕ → ℕ) (c : ℕ → ℕ → ℕ → ℝ)

namespace Data

variable (D : Data) (a : ℝ) (f d e : ℕ) (t y : ℝ)

def G : ℝ := series d D.nq D.Q t

def S : ℝ := series e (D.ny f) (fun k => series d (D.nt f) (D.c f k) t) y

def ah : ℝ := 3 * D.G 0 t + t * D.G 1 t

def gh : ℝ := 6 * D.G 0 t + 6 * t * D.G 1 t + t ^ 2 * D.G 2 t

def F0 (x : ℝ) : ℝ := a * rho x + D.S f 0 0 t (yy x)

def F1 : ℝ := a - y ^ 2 * D.S f 0 1 t y

def F2 : ℝ := y ^ 3 * a + (2 * y ^ 3 - 3 * y ^ 5) * D.S f 0 1 t y + (1 - y ^ 2) * y ^ 4 * D.S f 0 2 t y

def back : ℝ := D.S 0 1 0 t y / D.q + (D.F2 1 0 t y + t * D.gh t * (1 - y ^ 2) * D.F1 1 0 t y ^ 2) / 2

def fwd : ℝ :=
  (D.S 1 0 0 t y + t * D.S 1 1 0 t y + y * (D.gh t - D.ah t) - (1 - y ^ 2) * y * (D.S 1 0 1 t y - D.gh t * D.S 0 0 1 t y)) /
    D.q + t * (D.gh t * D.F2 1 0 t y - D.F2 (D.ah t) 1 t y / 2 +
      t * (1 - y ^ 2) * D.F1 (D.ah t) 1 t y * (D.gh t * D.F1 1 0 t y - D.F1 (D.ah t) 1 t y / 2))

/-- This has mean zero if `b` is the derivative of `a` in `y`. -/
def stein (a b : ℝ) : ℝ :=
  (1 - y ^ 2 - t * D.q * (2 * y ^ 4 - y ^ 2 + (1 - y ^ 2) * y * t * D.F1 (D.ah t) 1 t y)) * a +
    t * D.q * (1 - y ^ 2) * y ^ 3 * b

def res : ℝ :=
  if e = 0 then D.F2 1 0 t y ^ 2 / 2500 else
  if e = 1 then D.back t y / 2.3e-36 else
  if e = 2 then D.fwd t y * (429496729600000000000000000 * y ^ 10) else
  if e = 3 then
    (D.F2 1 0 t y - (1 - D.q * t ^ 2 * D.ah t) - D.stein t y (D.S 2 0 0 t y) (D.S 2 0 1 t y)) * 5033164800000000000000
  else (D.F2 1 0 t y ^ 2 - 1 - D.stein t y (D.S 3 0 0 t y) (D.S 3 0 1 t y)) * 5033164800000000000000

def neg : ℝ :=
  if e = 0 then D.S 1 0 0 1 y + D.ah 1 - 1 / 2 else if e = 1 then D.q * y * D.F1 (D.ah 1) 1 1 y - 1 else
  (2 * y ^ 4 - 3) * (6 * D.G 0 y + 18 * y * D.G 1 y + 9 * y ^ 2 * D.G 2 y + y ^ 3 * D.G 3 y)

/-- What the program asserts. -/
structure OK : Prop where
  q0 : 0 < D.q
  q1 : D.q ≤ 0.35
  slope : 0 ≤ D.ah 1
  sum_Q : 3 * ∑ j ∈ range D.nq, |D.Q j| + ∑ j ∈ range D.nq, |D.Q j| * (2 * (j : ℝ) ^ 2) ≤ 1 / 2
  sum_c : ∑ k ∈ range (D.ny 1), ∑ j ∈ range (D.nt 1), |D.c 1 k j| ≤ 1
  size : ∀ f < 4, D.nt f ≤ 305 ∧ D.ny f ≤ 250
  nq : D.nq ≤ 130
  N0 : 750 < D.N 0
  N1 : 517 < D.N 1
  top : D.gh 1 ≤ 1.1
  neg : ∀ e < 3, coef (D.N 1) (D.neg e) 0 + ∑ k ∈ range (D.N 1 - 1), |coef (D.N 1) (D.neg e) (k + 1)| < 0
  res : ∀ e < 5, 4 * ∑ i ∈ range (D.N 0), ∑ j ∈ range (D.N 1), D.res e (node (D.N 0) i) (node (D.N 1) j) ^ 2 ≤ 1
  sharp : 2 * ∑ i ∈ range (D.N 0), (∑ k ∈ range (D.N 1), |coef (D.N 1) (D.res 1 (node (D.N 0) i)) k|) ^ 2 ≤ 0.0752 ^ 2

/-- The functions of real time and field. -/
def funs : Funs where
  q := D.q
  gh t := D.gh (t / D.q) / D.q
  c t := 1 - D.q * (t / D.q) ^ 2 * D.ah (t / D.q)
  mom t := D.q ^ 2 * (t / D.q) ^ 3 * (D.ah (t / D.q) - D.G 0 (t / D.q))
  Φ t := D.F0 1 0 (t / D.q)
  Φt t x := D.S 0 1 0 (t / D.q) (yy x) / D.q
  m t x := ss x * D.F1 1 0 (t / D.q) (yy x)
  mt t x := ss x * -(yy x ^ 2 * D.S 0 1 1 (t / D.q) (yy x)) / D.q
  u t x := D.F2 1 0 (t / D.q) (yy x)
  v t x := deriv (D.F2 1 0 (t / D.q)) (yy x) * (-ss x * yy x ^ 2)
  w t x := D.F0 (D.ah (t / D.q)) 1 (t / D.q) x / D.q
  wt t x := ((4 * D.G 1 (t / D.q) + t / D.q * D.G 2 (t / D.q)) * rho x + D.S 1 1 0 (t / D.q) (yy x)) / D.q / D.q
  wx t x := ss x * D.F1 (D.ah (t / D.q)) 1 (t / D.q) (yy x) / D.q
  wxx t x := D.F2 (D.ah (t / D.q)) 1 (t / D.q) (yy x) / D.q

theorem dG : HasDerivAt (D.G d) (D.G (d + 1) t) t := hasDerivAt_series ..

theorem dS_y : HasDerivAt (D.S f d e t) (D.S f d (e + 1) t y) y := hasDerivAt_series ..

theorem dS_t : HasDerivAt (D.S f d e · y) (D.S f (d + 1) e t y) t :=
  HasDerivAt.fun_sum (u := range (D.ny f)) fun k _ => (hasDerivAt_series d (D.nt f) (D.c f k) t).mul_const (T e k y)

theorem dah : HasDerivAt D.ah (4 * D.G 1 t + t * D.G 2 t) t :=
  (((D.dG 0 t).const_mul 3).add ((hasDerivAt_id' t).mul (D.dG 1 t))).congr_deriv (by ring)

theorem dγ : HasDerivAt (fun t => t * D.gh t) (6 * D.G 0 t + 18 * t * D.G 1 t + 9 * t ^ 2 * D.G 2 t + t ^ 3 * D.G 3 t) t :=
  ((hasDerivAt_id' t).mul ((((D.dG 0 t).const_mul 6).fun_add (((hasDerivAt_id' t).const_mul 6).fun_mul (D.dG 1 t))).fun_add
    ((hasDerivAt_pow 2 t).fun_mul (D.dG 2 t)))).congr_deriv (by ring)

theorem dF1_y : HasDerivAt (D.F1 a f t) (-(2 * y * D.S f 0 1 t y + y ^ 2 * D.S f 0 2 t y)) y :=
  (((hasDerivAt_pow 2 y).mul (D.dS_y f 0 1 t y)).const_sub a).congr_deriv (by ring)

theorem dF0 (x : ℝ) : HasDerivAt (D.F0 a f t) (ss x * D.F1 a f t (yy x)) x :=
  (((hasDerivAt_rho x).const_mul a).add ((D.dS_y ..).comp x (hasDerivAt_yy x))).congr_deriv (by rw [F1]; /-> ⊢ a * ss x + D.S f 0 (0 + 1) t (yy x) * (-ss x * yy x ^ 2) = ss x * (a - yy x ^ 2 * D.S f 0 1 t (yy x)) -/ ring)

theorem dF1 (x : ℝ) : HasDerivAt (fun x => ss x * D.F1 a f t (yy x)) (D.F2 a f t (yy x)) x :=
  ((hasDerivAt_ss x).mul ((D.dF1_y ..).comp x (hasDerivAt_yy x))).congr_deriv (by
    --> ⊢ yy x ^ 3 * (D.F1 a f t ∘ yy) x + ss x * (-(2 * yy x * D.S f 0 1 t (yy x) + yy x ^ 2 * D.S f 0 2 t (yy x)) * (-ss x * yy x ^ 2)) = D.F2 a f t (yy x)
    rw [Function.comp, F1, F2]
    --> ⊢ yy x ^ 3 * (a - yy x ^ 2 * D.S f 0 1 t (yy x)) + … = yy x ^ 3 * a + (2 * yy x ^ 3 - 3 * yy x ^ 5) * D.S f 0 1 t (yy x) + (1 - yy x ^ 2) * yy x ^ 4 * D.S f 0 2 t (yy x)
    linear_combination yy x ^ 3 * (2 * D.S f 0 1 t (yy x) + yy x * D.S f 0 2 t (yy x)) * ss_sq x)

theorem rescale {g g' : ℝ → ℝ} (h : ∀ t, HasDerivAt g (g' t) t) (t : ℝ) :
    HasDerivAt (fun t => g (t / D.q)) (g' (t / D.q) / D.q) t :=
  ((h _).comp t ((hasDerivAt_id' t).div_const _)).congr_deriv (by ring)

theorem poly_S : IsPoly (D.nt f) (D.S f d e · y) :=
  .sum (s := range (D.ny f)) fun k => ((isPoly_series d (D.nt f) (D.c f k)).mul_const (T e k y)).mono (Nat.sub_le ..)

theorem poly_ah : IsPoly (D.nq + 1) D.ah := by unfold ah G; /-> ⊢ Cheb.IsPoly (D.nq + 1) fun t => 3 * series 0 D.nq D.Q t + t * series 1 D.nq D.Q t -/ is_poly
theorem poly_gh : IsPoly (D.nq + 2) D.gh := by unfold gh G; /-> ⊢ Cheb.IsPoly (D.nq + 2) fun t => 6 * series 0 D.nq D.Q t + 6 * t * series 1 D.nq D.Q t + t ^ 2 * series 2 D.nq D.Q t -/ is_poly
theorem poly_F1 : IsPoly (D.ny f + 2) (D.F1 a f t) := by unfold F1 S; /-> ⊢ Cheb.IsPoly (D.ny f + 2) fun y => a - y ^ 2 * series 1 (D.ny f) (fun k => series 0 (D.nt f) (D.c f k) t) y -/ is_poly
theorem poly_F2 : IsPoly (D.ny f + 6) (D.F2 a f t) := by unfold F2 S; is_poly

theorem alg_time {n : ℕ} {g : ℝ → ℝ} (h : IsPoly n g) : Alg fun t _ => g (t / D.q) := (Alg.t.mul (.const _)).poly h

theorem alg_S : Alg fun t x => D.S f d e (t / D.q) (yy x) :=
  .sum (range (D.ny f)) fun k => (D.alg_time (isPoly_series d (D.nt f) (D.c f k))).mul (Alg.y.poly (isPoly_T e k))

theorem gro_w : Gro D.funs.w :=
  ⟨_, _, D.alg_time (D.poly_ah.div_const D.q), (D.alg_S 1 0 0).mul (.const D.q⁻¹), by ext; simp only [funs, F0]; /-> x✝¹ x✝ : ℝ  ⊢ (D.ah (x✝¹ / D.q) * rho x✝ + D.S 1 0 0 (x✝¹ / D.q) (yy x✝)) / D.q = D.ah (x✝¹ / D.q) / D.q * rho x✝ + D.S 1 0 0 (x✝¹ / D.q) (yy x✝) * D.q⁻¹ -/ ring⟩

theorem dwx : DX D.funs.w D.funs.wx := fun _ _ => (D.dF0 ..).div_const _

theorem γ_eq : D.funs.γ t = t / D.q * D.gh (t / D.q) := by simp only [Funs.γ, funs]; /-> ⊢ t * (D.gh (t / D.q) / D.q) = t / D.q * D.gh (t / D.q) -/ ring

theorem back_eq (x : ℝ) :
    D.funs.Φt t x + (D.funs.u t x + D.funs.γ t * D.funs.m t x ^ 2) / 2 = D.back (t / D.q) (yy x) := by
  rw [γ_eq, back, ← ss_sq]; simp only [funs]; /-> ⊢ D.S 0 1 0 (t / D.q) (yy x) / D.q + (D.F2 1 0 (t / D.q) (yy x) + t / D.q * D.gh (t / D.q) * (ss x * D.F1 1 0 (t / D.q) (yy x)) ^ 2) / 2 = D.S 0 1 0 (t / D.q) (yy x) / D.q + (D.F2 1 0 (t / D.q) (yy x) + t / D.q * D.gh (t / D.q) * ss x ^ 2 * D.F1 1 0 (t / D.q) (yy x) ^ 2) / 2 -/ ring

theorem back'_eq (x : ℝ) : D.funs.mt t x + D.funs.γ t * D.funs.m t x * D.funs.u t x + D.funs.v t x / 2 =
    -deriv (D.back (t / D.q)) (yy x) * ss x * yy x ^ 2 := by
  unfold back
  --> ⊢ … = -deriv (fun y => D.S 0 1 0 (t / D.q) y / D.q + (D.F2 1 0 (t / D.q) y + t / D.q * D.gh (t / D.q) * (1 - y ^ 2) * D.F1 1 0 (t / D.q) y ^ 2) / 2) (yy x) * ss x * yy x ^ 2
  rw [γ_eq, (((D.dS_y ..).div_const _).fun_add ((((D.poly_F2 ..).differentiable _).hasDerivAt.fun_add
    ((((hasDerivAt_pow 2 _).const_sub 1).const_mul _).fun_mul ((D.dF1_y ..).fun_pow 2))).div_const 2)).deriv]
  simp only [funs, F1, F2]
  ring

theorem res_eq (q0 : D.q ≠ 0) (x : ℝ) : D.funs.res t x = D.fwd (t / D.q) (yy x) := by
  obtain ⟨t, rfl⟩ : ∃ τ, τ * D.q = t := ⟨_, div_mul_cancel₀ t q0⟩
  --> ⊢ D.funs.res (t * D.q) x = D.fwd (t * D.q / D.q) (yy x)
  simp only [Funs.res, funs, fwd, mul_div_cancel_right₀ _ q0]
  have : (D.ah t + t * (4 * D.G 1 t + t * D.G 2 t)) * rho x +
      x * ss x * (D.F1 (D.ah t) 1 t (yy x) - D.gh t * D.F1 1 0 t (yy x)) =
      yy x * (D.gh t - D.ah t) - (1 - yy x ^ 2) * yy x * (D.S 1 0 1 t (yy x) - D.gh t * D.S 0 0 1 t (yy x)) := by
    rw [mul_ss, F1, F1]
    --> ⊢ … + (rho x - yy x) * (D.ah t - yy x ^ 2 * D.S 1 0 1 t (yy x) - D.gh t * (1 - yy x ^ 2 * D.S 0 0 1 t (yy x))) = …
    linear_combination (norm := (unfold ah gh; ring)) -yy x * (D.S 1 0 1 t (yy x) - D.gh t * D.S 0 0 1 t (yy x)) * rho_mul_yy x
  rw [add_sub_assoc, ← this, ← ss_sq, F0]
  field_simp
  ring

end Data

end

end QSK.Parisi
end

section -- Parisi.Cert
/-! Data that pass the checks give an approximate solution of the Parisi equations. -/

namespace QSK.Parisi

noncomputable section

open MeasureTheory ProbabilityTheory Real Many Cheb Set

theorem rho_le_exp (x : ℝ) : rho x ≤ exp (0.9 * |x| / 2) := by
  have := sum_le_exp_of_nonneg (x := 0.9 * |x|) (by positivity) 4
  --> this : ∑ i ∈ Finset.range 4, (0.9 * |x|) ^ i / ↑i.factorial ≤ rexp (0.9 * |x|)
  simp only [Finset.sum_range_succ, Finset.sum_range_zero, Nat.factorial] at this
  --> this : 0 + (0.9 * |x|) ^ 0 / ↑1 + (0.9 * |x|) ^ 1 / ↑(Nat.succ 0 * 1) + (0.9 * |x|) ^ 2 / ↑(Nat.succ 1 * (Nat.succ 0 * 1)) + (0.9 * |x|) ^ 3 / ↑(Nat.succ 2 * (Nat.succ 1 * (Nat.succ 0 * 1))) ≤ rexp (0.9 * |x|)
  push_cast at this
  --> this : 0 + (0.9 * |x|) ^ 0 / 1 + (0.9 * |x|) ^ 1 / 1 + (0.9 * |x|) ^ 2 / 2 + (0.9 * |x|) ^ 3 / 6 ≤ rexp (0.9 * |x|)
  have h3 := pow_nonneg (abs_nonneg x) 3
  --> h3 : 0 ≤ |x| ^ 3
  rw [exp_half]
  --> ⊢ rho x ≤ √(rexp (0.9 * |x|))
  exact sqrt_le_sqrt (by linarith [sq_abs x, abs_nonneg x, mul_nonneg (abs_nonneg x) (sq_nonneg (|x| - 5 / 2)),
    h3])

theorem Funs.abs_av_le (R : Funs) {t B : ℝ} {g : ℝ → ℝ} (k n : ℕ) (t0 : 0 ≤ t) (ht : 3 / 2 + t * (0.9 * k + 1) ^ 2 / 8 ≤ n)
    (hw : ∀ x, t * R.w t x ≤ (3 + |x|) / 2) (hg : ∀ x, |g x| ≤ B * rho x ^ k) : |R.av t g| ≤ 2 * B * 2.72 ^ n := by
  have B0 : 0 ≤ B := by simpa [rho] using (abs_nonneg _).trans (hg 0)
  refine (abs_integral_le (μ := gauss) (fun z => ?_) (by tame)
    (g := fun z => B * exp (3 / 2) * (exp ((0.9 * k + 1) / 2 * √t * z) + exp (-((0.9 * k + 1) / 2 * √t) * z)))).trans ?_
  --> z : ℝ
  --> ⊢ |g (√t * z) * rexp (t * R.w t (√t * z))| ≤ B * rexp (3 / 2) * (rexp ((0.9 * ↑k + 1) / 2 * √t * z) + rexp (-((0.9 * ↑k + 1) / 2 * √t) * z))
  · have := rho_pos (√t * z)
    --> this : 0 < rho (√t * z)
    grw [abs_mul, abs_exp, hw, hg, rho_le_exp, neg_mul, ← exp_abs_le, mul_assoc _ √t, abs_mul (_ / 2),
      abs_of_pos (a := _ / 2) (by positivity), mul_assoc, mul_assoc, ← exp_nat_mul, ← exp_add, ← exp_add]
    --> ⊢ B * rexp (↑k * (0.9 * |√t * z| / 2) + (3 + |√t * z|) / 2) ≤ B * rexp (3 / 2 + (0.9 * ↑k + 1) / 2 * |√t * z|)
    gcongr B * exp ?_; /-> ⊢ ↑k * (0.9 * |√t * z| / 2) + (3 + |√t * z|) / 2 ≤ 3 / 2 + (0.9 * ↑k + 1) / 2 * |√t * z| -/ linarith
  --> ⊢ ∫ (x : ℝ), B * rexp (3 / 2) * (rexp ((0.9 * ↑k + 1) / 2 * √t * x) + rexp (-((0.9 * ↑k + 1) / 2 * √t) * x)) ∂gauss ≤ 2 * B * 2.72 ^ n
  · isplit
    --> ⊢ B * rexp (3 / 2) * (∫ (a : ℝ), rexp ((0.9 * ↑k + 1) / 2 * √t * a) ∂gauss + ∫ (a : ℝ), rexp (-((0.9 * ↑k + 1) / 2 * √t) * a) ∂gauss) ≤ 2 * B * 2.72 ^ n
    grw [← show exp 1 ≤ 2.72 by linarith [exp_one_lt_d9], exp_one_pow, ← ht, exp_add, integral_exp_mul, integral_exp_mul,
      neg_sq, mul_pow, sq_sqrt t0]
    --> ⊢ B * rexp (3 / 2) * (rexp (((0.9 * ↑k + 1) / 2) ^ 2 * t / 2) + rexp (((0.9 * ↑k + 1) / 2) ^ 2 * t / 2)) ≤ 2 * B * (rexp (3 / 2) * rexp (t * (0.9 * ↑k + 1) ^ 2 / 8))
    ring_nf; /-> ⊢ B * rexp (3 / 2) * rexp (↑k * t * (9 / 40) + ↑k ^ 2 * t * (81 / 800) + t * (1 / 8)) * 2 ≤ B * rexp (3 / 2) * rexp (↑k * t * (9 / 40) + ↑k ^ 2 * t * (81 / 800) + t * (1 / 8)) * 2 -/ rfl

theorem Funs.av_stein (R : Funs) (hw : Gro R.w) (dw : DX R.w R.wx) {A A' : ℝ → ℝ → ℝ} (bA : Alg A) (d : DX A A') {t : ℝ}
    (t0 : 0 ≤ t) {g : ℝ → ℝ} (hg : Tame g) :
    R.av t (fun x => g x - (x * A t x - t * (A' t x + A t x * t * R.wx t x))) = R.av t g := by
  have lw := hw.lin t
  --> lw : Lin (R.w t)
  have bw := ((hw.dX dw).bdd t).tame
  --> bw : Tame (R.wx t)
  have bA' := ((bA.dX d).bdd t).tame
  --> bA' : Tame (A' t)
  have bA := (bA.bdd t).tame
  --> bA : Tame (A t)
  have h := stein_real (fun z => ((d t _).fun_mul ((dw t _).const_mul t).exp).comp z ((hasDerivAt_id' z).const_mul √t))
    (by fun_prop) (by fun_prop)
  --> h : ∫ (z : ℝ), z * ((fun i => A t i * rexp (t * R.w t i)) ∘ fun y => √t * y) z ∂gauss = ∫ (z : ℝ), (A' t (√t * z) * rexp (t * R.w t (√t * z)) + A t (√t * z) * (rexp (t * R.w t (√t * z)) * (t * R.wx t (√t * z)))) * (√t * 1) ∂gauss
  rw [← sub_eq_zero, ← integral_sub (by tame) (by tame)] at h
  --> h : ∫ (a : ℝ), a * … a - (A' t (√t * a) * rexp (t * R.w t (√t * a)) + A t (√t * a) * (rexp (t * R.w t (√t * a)) * (t * R.wx t (√t * a)))) * (√t * 1) ∂gauss = 0
  simp only [Funs.av]
  --> ⊢ ∫ (z : ℝ), (g (√t * z) - (√t * z * A t (√t * z) - t * (A' t (√t * z) + A t (√t * z) * t * R.wx t (√t * z)))) * rexp (t * R.w t (√t * z)) ∂gauss = ∫ (z : ℝ), g (√t * z) * rexp (t * R.w t (√t * z)) ∂gauss
  rw [← sub_eq_zero, ← integral_sub (by tame) (by tame), ← mul_zero (-√t), ← h, ← integral_const_mul]
  --> ⊢ ∫ (a : ℝ), (g (√t * a) - (√t * a * A t (√t * a) - t * (A' t (√t * a) + A t (√t * a) * t * R.wx t (√t * a)))) * rexp (t * R.w t (√t * a)) - g (√t * a) * rexp (t * R.w t (√t * a)) ∂gauss = ∫ (a : ℝ), -√t * (a * ((fun i => A t i * rexp (t * R.w t i)) ∘ fun y => √t * y) a - (A' t (√t * a) * rexp (t * R.w t (√t * a)) + A t (√t * a) * (rexp (t * R.w t (√t * a)) * (t * R.wx t (√t * a)))) * (√t * 1)) ∂gauss
  exact icongr fun z => by
    --> z : ℝ
    --> ⊢ (g (√t * z) - (√t * z * A t (√t * z) - t * (A' t (√t * z) + A t (√t * z) * t * R.wx t (√t * z)))) * rexp (t * R.w t (√t * z)) - g (√t * z) * rexp (t * R.w t (√t * z)) = -√t * (z * … z - (A' t (√t * z) * rexp (t * R.w t (√t * z)) + A t (√t * z) * (rexp (t * R.w t (√t * z)) * (t * R.wx t (√t * z)))) * (√t * 1))
    rw [Function.comp]
    --> ⊢ … = -√t * (z * (A t (√t * z) * rexp (t * R.w t (√t * z))) - …)
    linear_combination -(A' t (√t * z) + A t (√t * z) * t * R.wx t (√t * z)) * exp (t * R.w t (√t * z)) * sq_sqrt t0

namespace Data

variable (D : Data) {t y : ℝ}

theorem av_stein (q0 : D.q ≠ 0) (t0 : 0 ≤ t) (n : ℕ) (c : ℕ → ℝ) {g : ℝ → ℝ} (hg : Tame g) :
    D.funs.av t (fun x => g x - D.stein (t / D.q) (yy x) (series 0 n c (yy x)) (series 1 n c (yy x))) = D.funs.av t g := by
  have b d := (Alg.y.poly (isPoly_series d n c))
  --> b : ∀ (d : ℕ), Alg fun t x => series d n c (yy x)
  obtain ⟨A, A', bA, d, e⟩ : ∃ A A', Alg A ∧ DX A A' ∧ ∀ x, D.stein (t / D.q) (yy x) (series 0 n c (yy x))
      (series 1 n c (yy x)) = x * A t x - t * (A' t x + A t x * t * D.funs.wx t x) :=
    ⟨_, _, (Alg.s.mul .y).mul (b 0), fun _ x => ((hasDerivAt_ss x).fun_mul (hasDerivAt_yy x)).fun_mul
      ((hasDerivAt_series ..).comp x (hasDerivAt_yy x)), fun x => by
      --> x : ℝ
      --> ⊢ … = x * (ss x * yy x * series 0 n c (yy x)) - t * ((yy x ^ 3 * yy x + ss x * (-ss x * yy x ^ 2)) * series 0 n c (yy x) + ss x * yy x * (series (0 + 1) n c (yy x) * (-ss x * yy x ^ 2)) + ss x * yy x * series 0 n c (yy x) * t * D.funs.wx t x)
      have : x * ss x * yy x = ss x ^ 2 := by unfold ss; /-> ⊢ x * (x * yy x) * yy x = (x * yy x) ^ 2 -/ ring
      simp only [stein, funs, div_mul_cancel₀ _ q0, ← ss_sq]
      --> ⊢ (ss x ^ 2 - t * (2 * yy x ^ 4 - yy x ^ 2 + ss x ^ 2 * yy x * (t / D.q) * D.F1 (D.ah (t / D.q)) 1 (t / D.q) (yy x))) * series 0 n c (yy x) + t * ss x ^ 2 * yy x ^ 3 * series 1 n c (yy x) = … - t * (… + … * (ss x * D.F1 (D.ah (t / D.q)) 1 (t / D.q) (yy x) / D.q))
      linear_combination -series 0 n c (yy x) * (this + t * yy x ^ 2 * ss_sq x)⟩
  simp only [e]
  --> ⊢ (D.funs.av t fun x => g x - (x * A t x - t * (A' t x + A t x * t * D.funs.wx t x))) = D.funs.av t g
  exact D.funs.av_stein D.gro_w D.dwx bA d t0 hg

/-- `is_poly`, with a lemma whose side conditions are decidable. -/
scoped macro "poly_using" p:term : tactic => `(tactic| (
  apply Cheb.IsPoly.mono
  focus
    repeat' first
      | with_reducible first
        | exact Cheb.IsPoly.const _ | exact Cheb.IsPoly.id | apply Cheb.IsPoly.mul | apply Cheb.IsPoly.add
        | apply Cheb.IsPoly.sub | apply Cheb.IsPoly.div_const | apply Cheb.IsPoly.pow | assumption
      | (apply $p) <;> decide
  decide))

namespace OK

variable {D} (h : D.OK)
include h

theorem poly_t (e : ℕ) (y : ℝ) : Cheb.IsPoly 750 (D.res e · y) := by
  have p f d e (hf : f < 4) : Cheb.IsPoly 305 (D.S f d e · y) := (D.poly_S ..).mono (h.size f hf).1
  have := D.poly_ah.mono (Nat.add_le_add_right h.nq 1)
  --> this : Cheb.IsPoly (130 + 1) D.ah
  have := D.poly_gh.mono (Nat.add_le_add_right h.nq 2)
  --> this : Cheb.IsPoly (130 + 2) D.gh
  unfold Data.res back fwd stein F1 F2
  split_ifs <;> poly_using p

theorem poly_y (e : ℕ) (t : ℝ) : Cheb.IsPoly 517 fun y => D.res e t y := by
  have p f d e (hf : f < 4) : Cheb.IsPoly 250 (D.S f d e t) := (isPoly_series ..).mono ((Nat.sub_le ..).trans (h.size f hf).2)
  unfold Data.res back fwd stein F1 F2
  split_ifs <;> poly_using p

theorem mem (ht : t ∈ Icc 0 D.q) : t / D.q ∈ Icc 0 1 := ⟨div_nonneg ht.1 h.q0.le, (div_le_one h.q0).2 ht.2⟩

theorem res_le (e : ℕ) (ht : t ∈ Icc 0 D.q) (hy : y ∈ Icc 0 1) {r c : ℝ} (eq : D.res e (t / D.q) y = r * c)
    (c0 : 0 < c := by positivity) (he : e < 5 := by decide) : |r| ≤ 1 / c := by
  rw [le_div_iff₀ c0, ← abs_of_pos c0, ← abs_mul, ← eq, ← sq_le_one_iff_abs_le_one]
  --> ⊢ D.res e (t / D.q) y ^ 2 ≤ 1
  exact (sq_le₂ (h.poly_t e) (h.poly_y e) h.N0 h.N1 (h.mem ht) hy).trans (h.res e he)

theorem neg_lt (e : ℕ) (hy : y ∈ Icc 0 1) (he : e < 3 := by decide) : D.neg e y < 0 := by
  have p : Cheb.IsPoly 517 (D.neg e) := by
    have p e : Cheb.IsPoly 250 (D.S 1 0 e 1) := (isPoly_series ..).mono ((Nat.sub_le ..).trans (h.size 1 (by decide)).2)
    have g d : Cheb.IsPoly 130 (D.G d) := (isPoly_series ..).mono ((Nat.sub_le ..).trans h.nq)
    have := g 0; have := g 1; have := g 2; have := g 3
    --> this✝² : Cheb.IsPoly 130 (D.G 0);  this✝¹ : Cheb.IsPoly 130 (D.G 1);  this✝ : Cheb.IsPoly 130 (D.G 2)
    --> this : Cheb.IsPoly 130 (D.G 3)
    unfold Data.neg F1
    --> ⊢ Cheb.IsPoly 517 fun y => if e = 0 then D.S 1 0 0 1 y + D.ah 1 - 1 / 2 else if e = 1 then D.q * y * (D.ah 1 - y ^ 2 * D.S 1 0 1 1 y) - 1 else (2 * y ^ 4 - 3) * (6 * D.G 0 y + 18 * y * D.G 1 y + 9 * y ^ 2 * D.G 2 y + y ^ 3 * D.G 3 y)
    split_ifs <;> poly_using p
  linarith [h.neg e he, (abs_le.1 (p.abs_sub_le h.N1 hy)).2]

omit h in
theorem _root_.QSK.Parisi.Data.mul_w (t x : ℝ) : t * D.funs.w t x = t / D.q * D.F0 (D.ah (t / D.q)) 1 (t / D.q) x := by
  simp only [funs]; /-> ⊢ t * (D.F0 (D.ah (t / D.q)) 1 (t / D.q) x / D.q) = t / D.q * D.F0 (D.ah (t / D.q)) 1 (t / D.q) x -/ ring

theorem ah_le (m : t ∈ Icc 0 1) : D.ah t ≤ 1 / 2 := by
  grw [le_abs_self (D.ah t), ah, abs_add_le, abs_mul, abs_mul, abs_of_nonneg m.1, mul_le_of_le_one_left (abs_nonneg _) m.2,
    G, G, abs_series_le m, abs_series_deriv_le m, ← h.sum_Q, Nat.abs_ofNat]

theorem w_le (ht : t ∈ Icc 0 D.q) (x : ℝ) : t * D.funs.w t x ≤ (3 + |x|) / 2 := by
  have m := h.mem ht
  --> m : t / D.q ∈ Icc 0 1
  have := m.1
  --> this : 0 ≤ t / D.q
  have := rho_pos x
  --> this : 0 < rho x
  have h2 : |D.S 1 0 0 (t / D.q) (yy x)| ≤ 1 :=
    ((abs_series_le (yy_mem x) ..).trans (Finset.sum_le_sum fun _ _ => abs_series_le m ..)).trans h.sum_c
  grw [mul_w, F0, h.ah_le m, (abs_le.1 h2).2, m.2, rho_le]
  --> ⊢ 1 * (1 / 2 * (1 + |x|) + 1) ≤ (3 + |x|) / 2
  linarith

theorem mean_le (e f : ℕ) (ht : t ∈ Icc 0 D.q) {g : ℝ → ℝ} (hg : Tame g) (he : e < 5) (eq : ∀ x, D.res e (t / D.q) (yy x) =
    (g x - D.stein (t / D.q) (yy x) (D.S f 0 0 (t / D.q) (yy x)) (D.S f 0 1 (t / D.q) (yy x))) * 5033164800000000000000) :
    |D.funs.av t g| ≤ 3e-21 := by
  rw [← D.av_stein h.q0.ne' ht.1 (D.ny f) (fun k => series 0 (D.nt f) (D.c f k) (t / D.q)) hg]
  --> ⊢ |D.funs.av t fun x => g x - D.stein (t / D.q) (yy x) (series 0 (D.ny f) (fun k => series 0 (D.nt f) (D.c f k) (t / D.q)) (yy x)) (series 1 (D.ny f) (fun k => series 0 (D.nt f) (D.c f k) (t / D.q)) (yy x))| ≤ 3e-21
  exact (D.funs.abs_av_le 0 2 ht.1 (by push_cast; linarith [ht.2, h.q1]) (h.w_le ht)
    fun x => (h.res_le e ht (yy_mem x) (eq x) (he := he)).trans_eq (by rw [pow_zero, mul_one])).trans (by norm_num)

/-- The approximate solution. -/
def ref : Ref where
  F := D.funs
  q0 := h.q0
  q1 := h.q1
  alg_gh := D.alg_time (D.poly_gh.div_const _)
  alg_c := D.alg_time ((Cheb.IsPoly.const 1).sub (((IsPoly.id.pow 2).const_mul _).mul D.poly_ah))
  alg_mom := D.alg_time (((IsPoly.id.pow 3).const_mul _).mul (D.poly_ah.sub (isPoly_series 0 D.nq D.Q)))
  c0 := by simp [funs]
  mom0 := by simp [funs]
  dc t := (D.rescale (fun t => (((hasDerivAt_pow 2 t).const_mul D.q).fun_mul (D.dah t)).const_sub 1) t).congr_deriv (by
    --> ⊢ -(D.q * (↑2 * (t / D.q) ^ (2 - 1)) * D.ah (t / D.q) + D.q * (t / D.q) ^ 2 * (4 * D.G 1 (t / D.q) + t / D.q * D.G 2 (t / D.q))) / D.q = -D.funs.γ t
    rw [div_eq_iff h.q0.ne', γ_eq, ah, gh]; /-> ⊢ -(D.q * (↑2 * (t / D.q) ^ (2 - 1)) * (3 * D.G 0 (t / D.q) + t / D.q * D.G 1 (t / D.q)) + …) = -(t / D.q * (6 * D.G 0 (t / D.q) + 6 * (t / D.q) * D.G 1 (t / D.q) + (t / D.q) ^ 2 * D.G 2 (t / D.q))) * D.q -/ ring)
  dmom t := (D.rescale (fun t => ((hasDerivAt_pow 3 t).const_mul (D.q ^ 2)).fun_mul
    ((D.dah t).fun_sub (D.dG 0 t))) t).congr_deriv (by
      --> ⊢ (D.q ^ 2 * (↑3 * (t / D.q) ^ (3 - 1)) * (D.ah (t / D.q) - D.G 0 (t / D.q)) + D.q ^ 2 * (t / D.q) ^ 3 * (4 * D.G 1 (t / D.q) + t / D.q * D.G 2 (t / D.q) - D.G (0 + 1) (t / D.q))) / D.q = t * D.funs.γ t
      rw [div_eq_iff h.q0.ne', γ_eq]
      --> ⊢ … + … = t * (t / D.q * D.gh (t / D.q)) * D.q
      linear_combination (norm := (unfold ah gh; ring)) t / D.q * D.gh (t / D.q) * D.q * div_mul_cancel₀ t h.q0.ne')
  γ_mono a ha b hb l := by
    --> ⊢ D.funs.γ a < D.funs.γ b
    rw [γ_eq, γ_eq]
    --> ⊢ a / D.q * D.gh (a / D.q) < b / D.q * D.gh (b / D.q)
    refine strictMonoOn_of_hasDerivWithinAt_pos (convex_Icc 0 1) (continuous_id.mul D.poly_gh.continuous).continuousOn
      (fun t _ => (D.dγ t).hasDerivWithinAt) (fun t ht => ?_) (h.mem ha) (h.mem hb) (div_lt_div_of_pos_right l h.q0)
    --> ht : t ∈ interior (Icc 0 1)
    --> ⊢ 0 < 6 * D.G 0 t + 18 * t * D.G 1 t + 9 * t ^ 2 * D.G 2 t + t ^ 3 * D.G 3 t
    replace ht := interior_subset ht
    --> ht : t ∈ Icc 0 1
    exact pos_of_mul_neg_right (a := 2 * t ^ 4 - 3) (h.neg_lt 2 ht) (by linarith [pow_le_one₀ (n := 4) ht.1 ht.2])
  γ_le := (D.γ_eq D.q).trans_le (by rw [div_self h.q0.ne', one_mul]; /-> ⊢ D.gh 1 ≤ 1.1 -/ exact h.top)
  gro_Φ := ⟨_, _, .const 1, D.alg_S 0 0 0, rfl⟩
  alg_Φt := (D.alg_S 0 1 0).mul (.const _)
  gro_w := D.gro_w
  dΦt t x := (D.rescale (D.dS_t 0 0 0 · (yy x)) t).const_add _
  dm _ := D.dF0 _ _ _
  dmt t x := D.rescale (fun t => (((D.dS_t 0 0 1 t (yy x)).const_mul (yy x ^ 2)).const_sub 1).const_mul (ss x)) t
  du _ := D.dF1 _ _ _
  dv t x := ((D.poly_F2 1 0 _).differentiable _).hasDerivAt.comp x (hasDerivAt_yy x)
  dwt t x := D.rescale (fun t => (((D.dah t).mul_const (rho x)).fun_add (D.dS_t 1 0 0 t (yy x))).div_const D.q) t
  dwx := D.dwx
  dwxx _ _ := (D.dF1 ..).div_const _
  Φ_even _ _ := by simp only [funs, F0, rho_neg, yy_neg]
  w_even _ _ := by simp only [funs, F0, rho_neg, yy_neg]
  w_le x := (mul_w D.q x).trans_le <| by
    --> ⊢ D.q / D.q * D.F0 (D.ah (D.q / D.q)) 1 (D.q / D.q) x ≤ (1 + |x|) / 2
    have h1 : D.S 1 0 0 1 (yy x) + D.ah 1 - 1 / 2 < 0 := h.neg_lt 0 (yy_mem x)
    rw [div_self h.q0.ne', F0]
    --> ⊢ 1 * (D.ah 1 * rho x + D.S 1 0 0 1 (yy x)) ≤ (1 + |x|) / 2
    linarith [mul_le_mul_of_nonneg_left (rho_le x) h.slope, mul_le_mul_of_nonneg_left (h.ah_le (t := 1) (by simp)) (abs_nonneg x)]
  wx_le x x0 := by
    --> ⊢ D.funs.q ^ 2 * D.funs.wx D.funs.q x ≤ x
    have h1 : D.q * yy x * D.F1 (D.ah 1) 1 1 (yy x) - 1 < 0 := h.neg_lt 1 (yy_mem x)
    simp only [funs, div_self h.q0.ne', ss, sq, mul_assoc, mul_div_cancel₀ _ h.q0.ne']
    --> ⊢ D.q * (x * (yy x * D.F1 (D.ah 1) 1 1 (yy x))) ≤ x
    linarith [mul_le_mul_of_nonneg_left h1.le x0]
  u_le t ht x := abs_le_of_sq_le_sq ((le_of_abs_le (h.res_le 0 ht (yy_mem x) (c := 2500⁻¹) rfl)).trans (by norm_num)) (by norm_num)
  back t ht x := by
    --> ⊢ |D.funs.pde t x| ≤ 173e-39
    have := (h.poly_t 1 (yy x)).sq_le h.N0 (h.mem ht)
    --> this : D.res 1 (t / D.q) (yy x) ^ 2 ≤ 2 * ∑ i ∈ Finset.range (D.N 0), D.res 1 (node (D.N 0) i) (yy x) ^ 2
    grw [Finset.sum_le_sum fun i _ => sq_le_sq.2 (((h.poly_y 1 _).abs_le h.N1 (yy_mem x)).trans (le_abs_self _)), h.sharp] at this
    --> this : D.res 1 (t / D.q) (yy x) ^ 2 ≤ 752e-4 ^ 2
    change (D.back _ _ / _) ^ 2 ≤ _ at this
    --> this : (D.back (t / D.q) (yy x) / 23e-37) ^ 2 ≤ 752e-4 ^ 2
    rw [Funs.pde, back_eq]
    --> ⊢ |D.back (t / D.q) (yy x)| ≤ 173e-39
    exact abs_le_of_sq_le_sq (by linear_combination 2.3e-36 ^ 2 * this) (by norm_num)
  back' t ht x := by
    --> ⊢ |D.funs.mt t x + D.funs.γ t * D.funs.m t x * D.funs.u t x + D.funs.v t x / 2| ≤ 23283064365386962890625e-47
    have p : IsPoly (2 * D.ny 0 + 6) (D.back (t / D.q)) := by
      have := D.poly_F1 1 0 (t / D.q)
      --> this : Cheb.IsPoly (D.ny 0 + 2) (D.F1 1 0 (t / D.q))
      have := D.poly_F2 1 0 (t / D.q)
      --> this : Cheb.IsPoly (D.ny 0 + 6) (D.F2 1 0 (t / D.q))
      unfold back S; /-> ⊢ Cheb.IsPoly (2 * D.ny 0 + 6) fun y => series 0 (D.ny 0) (fun k => series 1 (D.nt 0) (D.c 0 k) (t / D.q)) y / D.q + (D.F2 1 0 (t / D.q) y + t / D.q * D.gh (t / D.q) * (1 - y ^ 2) * D.F1 1 0 (t / D.q) y ^ 2) / 2 -/ is_poly
    grw [back'_eq, abs_mul, abs_mul, abs_pow, abs_yy_le, abs_ss_le, abs_neg,
      p.abs_deriv_le (N := 1000) (by have := h.size 0; omega) (fun _ hy => h.res_le 1 ht hy rfl) (yy_mem x)]
    --> ⊢ 4 * ↑1000 ^ 3 * (1 / 23e-37⁻¹) * 1 * 1 ^ 2 ≤ 23283064365386962890625e-47
    norm_num
  fwd t ht := le_of_abs_le <| (D.funs.abs_av_le (B := 2.3283064365386962890625e-27) (g := (|D.funs.res t ·|)) 10 6 ht.1
      (by push_cast; linarith [ht.2.trans h.q1]) (h.w_le ht) fun x => by
    --> ⊢ |(|D.funs.res t x|)| ≤ 23283064365386962890625e-49 * rho x ^ 10
    have := yy_pos x
    --> this : 0 < yy x
    rw [abs_abs, D.res_eq _ h.q0.ne']
    --> ⊢ |D.fwd (t / D.q) (yy x)| ≤ 23283064365386962890625e-49 * rho x ^ 10
    exact (h.res_le 2 ht (yy_mem x) rfl).trans_eq (by simp only [yy, one_div, mul_inv, inv_pow, inv_inv]; norm_num)).trans
      (by norm_num)
  mean_u t ht := h.mean_le 3 2 ht (((Alg.y.poly (D.poly_F2 ..)).bdd 0).tame.sub (.const _)) (by decide) fun _ => rfl
  mean_sq t ht := h.mean_le 4 3 ht ((((Alg.y.poly (D.poly_F2 ..)).bdd 0).tame.pow 2).sub (.const _)) (by decide) fun _ => rfl

end OK

end Data

end

end QSK.Parisi
end

section -- Parisi.Glue
/-! The numerical facts give an approximate solution `sol` of the Parisi equations. -/

namespace QSK.Parisi

noncomputable section

open Cheb Finset Numerics

theorem T_at_one (k : ℕ) : T 0 k 1 = 1 := by norm_num [T]

theorem T_at_zero (k : ℕ) : T 0 k 0 = (-1) ^ k := by simpa [Real.cos_nat_mul_pi] using T_cos k Real.pi

theorem T1_at_one (k : ℕ) : T 1 k 1 = 2 * k ^ 2 := by
  linear_combination -2 * T_ode 0 k 1 + 2 * k ^ 2 * T_at_one k

theorem T2_at_one (k : ℕ) : T 2 k 1 = 4 * k ^ 2 * (k ^ 2 - 1) / 3 := by
  linear_combination -2 / 3 * T_ode 1 k 1 + 2 / 3 * (k ^ 2 - 1) * T1_at_one k

/-- The data of the program. -/
def data : Data := ⟨par_q, par_nq, par_Q, par_nt, par_ny, par_N, par_c⟩

variable {b i j : ℕ}

theorem par_node_eq : par_node b i = node (par_N b) i := rfl

theorem par_wave_cos (h : j < par_N b) (d k : ℕ) : par_wave d b i k = Real.cos (k * par_angle b i - d * (Real.pi / 2)) := by
  have N := Nat.zero_lt_of_lt h
  --> N : 0 < par_N b
  have e := congrArg (Nat.cast (R := ℝ)) (Nat.mod_add_div (k * (2 * i + 1) + 3 * d * par_N b) (4 * par_N b))
  --> e : ↑((k * (2 * i + 1) + 3 * d * par_N b) % (4 * par_N b) + 4 * par_N b * ((k * (2 * i + 1) + 3 * d * par_N b) / (4 * par_N b))) = ↑(k * (2 * i + 1) + 3 * d * par_N b)
  rw [Nat.cast_add] at e
  --> e : ↑((k * (2 * i + 1) + 3 * d * par_N b) % (4 * par_N b)) + ↑(4 * par_N b * …) = …
  rw [par_wave, par_cos, eq_sub_of_add_eq e, ← Real.cos_add_nat_mul_two_pi (_ - _) d,
    ← Real.cos_add_nat_mul_two_pi _ ((k * (2 * i + 1) + 3 * d * par_N b) / (4 * par_N b)), par_angle]
  --> ⊢ Real.cos ((↑(k * (2 * i + 1) + 3 * d * par_N b) - ↑(4 * par_N b * ((k * (2 * i + 1) + 3 * d * par_N b) / (4 * par_N b)))) / (2 * ↑(par_N b)) * Real.pi + ↑((k * (2 * i + 1) + 3 * d * par_N b) / (4 * par_N b)) * (2 * Real.pi)) = Real.cos (↑k * ((2 * ↑i + 1) / (2 * ↑(par_N b)) * Real.pi) - ↑d * (Real.pi / 2) + ↑d * (2 * Real.pi))
  push_cast
  --> ⊢ Real.cos ((↑k * (2 * ↑i + 1) + 3 * ↑d * ↑(par_N b) - 4 * ↑(par_N b) * …) / (2 * ↑(par_N b)) * Real.pi + ↑((k * (2 * i + 1) + 3 * d * par_N b) / (4 * par_N b)) * (2 * Real.pi)) = …
  exact congrArg _ (by field)

theorem par_T_eq (hi : i < par_N b) (k : ℕ) : ∀ d, par_cheb d b i k = T d k (par_node b i)
  | 0 => by rw [par_cheb, par_wave_cos hi, Nat.cast_zero, zero_mul, sub_zero]; /-> ⊢ (if 0 = 0 then Real.cos (↑k * par_angle b i) else if 0 = 1 then 2 * ↑k * par_wave 1 b i k / par_wave 1 b i 1 else ((2 * 0 + 1) * (par_node b i - 1 / 2) * par_cheb (0 - 1) b i k - (↑k ^ 2 - 0 ^ 2) * par_cheb (0 - 2) b i k) / (par_node b i * (1 - par_node b i))) = T 0 k (par_node b i) -/ exact (T_node ..).symm
  | 1 => by
    --> ⊢ par_cheb 1 b i k = T 1 k (par_node b i)
    rw [par_cheb, if_neg one_ne_zero, if_pos rfl]
    --> ⊢ 2 * ↑k * par_wave 1 b i k / par_wave 1 b i 1 = T 1 k (par_node b i)
    simp only [par_wave_cos hi, Nat.cast_one, one_mul, Real.cos_sub_pi_div_two]
    --> ⊢ 2 * ↑k * Real.sin (↑k * par_angle b i) / Real.sin (par_angle b i) = T 1 k (par_node b i)
    exact (T_deriv_node k hi).symm
  | d + 2 => by
    --> ⊢ par_cheb (d + 2) b i k = T (d + 2) k (par_node b i)
    rw [par_cheb, if_neg (by omega), if_neg (by omega), Nat.add_sub_cancel, Nat.add_succ_sub_one, par_T_eq hi k d,
      par_T_eq hi k (d + 1), ← T_ode, par_node_eq, mul_div_cancel_left₀ _ (node_mul_pos hi).ne']

theorem par_G_eq (hi : i < par_N b) (d : ℕ) : par_G d b i = data.G d (par_node b i) := by
  simp only [par_G, par_T_eq hi]; /-> ⊢ ∑ x ∈ range par_nq, par_Q x * T d x (par_node b i) = data.G d (par_node b i) -/ rfl

theorem par_wave_eq (hi : i < par_N b) (k : ℕ) {d} (hd : d < 3) :
    par_scale d b i * (k ^ d * Real.cos (k * par_angle b (par_turn b i) - d * (Real.pi / 2))) =
      if d = 2 then -k ^ 2 * T 0 k (par_node b i) else T d k (par_node b i) := by
  have e : par_node b i = (1 + Real.cos (par_angle b (par_turn b i))) / 2 ∧ Real.sin (par_angle b (par_turn b i)) ≠ 0 := by
    have N := (Nat.cast_pos (α := ℝ).2 (i.zero_le.trans_lt hi)).ne'
    --> N : ↑(par_N b) ≠ 0
    have e : par_angle b (2 * par_N b - (i + 1)) = 2 * Real.pi - par_angle b i := by
      rw [par_angle, par_angle, Nat.cast_sub (by omega)]; push_cast; /-> ⊢ (2 * (2 * ↑(par_N b) - (↑i + 1)) + 1) / (2 * ↑(par_N b)) * Real.pi = 2 * Real.pi - (2 * ↑i + 1) / (2 * ↑(par_N b)) * Real.pi -/ field
    rw [par_turn]
    --> ⊢ par_node b i = (1 + Real.cos (par_angle b (if i % (par_N b / 7) < par_N b / 14 then i else 2 * par_N b - (i + 1)))) / 2 ∧ Real.sin (par_angle b (if i % (par_N b / 7) < par_N b / 14 then i else 2 * par_N b - (i + 1))) ≠ 0
    split
    --> h✝ : i % (par_N b / 7) < par_N b / 14
    --> ⊢ par_node b i = (1 + Real.cos (par_angle b i)) / 2 ∧ Real.sin (par_angle b i) ≠ 0
    · exact ⟨rfl, (sin_angle_pos hi).ne'⟩
    --> h✝ : ¬i % (par_N b / 7) < par_N b / 14
    --> ⊢ par_node b i = (1 + Real.cos (par_angle b (2 * par_N b - (i + 1)))) / 2 ∧ Real.sin (par_angle b (2 * par_N b - (i + 1))) ≠ 0
    · rw [e, Real.cos_two_pi_sub, Real.sin_two_pi_sub, neg_ne_zero]; /-> ⊢ par_node b i = (1 + Real.cos (par_angle b i)) / 2 ∧ Real.sin (par_angle b i) ≠ 0 -/ exact ⟨rfl, (sin_angle_pos hi).ne'⟩
  rw [e.1, T_cos, par_scale]
  --> ⊢ (if d = 1 then 2 / Real.sin (par_angle b (par_turn b i)) else 1) * … = if d = 2 then -↑k ^ 2 * Real.cos (↑k * par_angle b (par_turn b i)) else T d k ((1 + Real.cos (par_angle b (par_turn b i))) / 2)
  match d, hd with
  --> x✝ : 0 < 3
  --> ⊢ (if 0 = 1 then … else 1) * (↑k ^ 0 * Real.cos (↑k * par_angle b (par_turn b i) - ↑0 * (Real.pi / 2))) = if 0 = 2 then … else T 0 k …
  | 0, _ => simp [T_cos]
  --> x✝ : 1 < 3
  --> ⊢ (if 1 = 1 then … else 1) * (↑k ^ 1 * Real.cos (↑k * par_angle b (par_turn b i) - ↑1 * (Real.pi / 2))) = if 1 = 2 then … else T 1 k …
  | 1, _ => rw [T_deriv_cos _ e.2, if_pos rfl, if_neg (by decide), Nat.cast_one, one_mul, Real.cos_sub_pi_div_two]; /-> ⊢ … * (↑k ^ 1 * Real.sin (↑k * par_angle b (par_turn b i))) = 2 * ↑k * Real.sin (↑k * par_angle b (par_turn b i)) / Real.sin (par_angle b (par_turn b i)) -/ ring
  --> x✝ : 2 < 3
  --> ⊢ (if 2 = 1 then … else 1) * (↑k ^ 2 * Real.cos (↑k * par_angle b (par_turn b i) - ↑2 * (Real.pi / 2))) = if 2 = 2 then … else T 2 k …
  | 2, _ => simp [mul_div_cancel₀]

theorem sum_blocks (f : ℕ → ℝ) (n : ℕ) : ∑ k ∈ range (14 * n), f k = ∑ a ∈ range n, ∑ l ∈ range 14, f (14 * a + l) := by
  induction n with
  --> ⊢ ∑ k ∈ range (14 * 0), f k = ∑ a ∈ range 0, ∑ l ∈ range 14, f (14 * a + l)
  | zero => rfl
  --> ih : ∑ k ∈ range (14 * n), f k = ∑ a ∈ range n, ∑ l ∈ range 14, f (14 * a + l)
  --> ⊢ ∑ k ∈ range (14 * (n + 1)), f k = ∑ a ∈ range (n + 1), ∑ l ∈ range 14, f (14 * a + l)
  | succ n ih => rw [Nat.mul_succ, sum_range_add, ih, sum_range_succ _ n]

theorem sum_fold {c s w : ℕ → ℝ} {n : ℕ} (hc : ∀ l, c (14 * n + l) = 0) (s0 : s 0 = 0)
    (H : ∀ a, ∀ l < 14, w (14 * a) * s (14 - l) + w (14 * (a + 1)) * s l = w (14 * a + l) * s 14) :
    ∑ l ∈ range 14, (∑ a ∈ range (n + 1), (c (14 * a + l) + if l = 0 ∨ a = 0 then 0 else c (14 * a - l)) * w (14 * a)) * s (14 - l) =
      (∑ k ∈ range (14 * n), c k * w k) * s 14 := by
  simp only [sum_mul, sum_blocks, add_mul, sum_add_distrib, sum_comm (s := range 14)]
  --> ⊢ ∑ y ∈ range (n + 1), ∑ x ∈ range 14, c (14 * y + x) * w (14 * y) * s (14 - x) + ∑ y ∈ range (n + 1), ∑ x ∈ range 14, (if x = 0 ∨ y = 0 then 0 else c (14 * y - x)) * w (14 * y) * s (14 - x) = ∑ x ∈ range n, ∑ i ∈ range 14, c (14 * x + i) * w (14 * x + i) * s 14
  rw [sum_range_succ _ n, sum_range_succ' _ n]
  --> ⊢ ∑ x ∈ range n, ∑ x_1 ∈ range 14, c (14 * x + x_1) * w (14 * x) * s (14 - x_1) + ∑ x ∈ range 14, c (14 * n + x) * w (14 * n) * s (14 - x) + (∑ k ∈ range n, ∑ x ∈ range 14, (if x = 0 ∨ k + 1 = 0 then 0 else c (14 * (k + 1) - x)) * w (14 * (k + 1)) * s (14 - x) + ∑ x ∈ range 14, (if x = 0 ∨ 0 = 0 then 0 else c (14 * 0 - x)) * w (14 * 0) * s (14 - x)) = …
  simp only [hc, or_true, if_true, zero_mul, sum_const_zero, add_zero, Nat.add_one_ne_zero, or_false]
  --> ⊢ … + ∑ x ∈ range n, ∑ x_1 ∈ range 14, (if x_1 = 0 then 0 else c (14 * (x + 1) - x_1)) * w (14 * (x + 1)) * s (14 - x_1) = …
  refine sum_add_distrib.symm.trans (sum_congr rfl fun a _ => ?_)
  --> a : ℕ;  x✝ : a ∈ range n
  --> ⊢ ∑ x ∈ range 14, c (14 * a + x) * w (14 * a) * s (14 - x) + ∑ x ∈ range 14, (if x = 0 then 0 else c (14 * (a + 1) - x)) * w (14 * (a + 1)) * s (14 - x) = ∑ i ∈ range 14, c (14 * a + i) * w (14 * a + i) * s 14
  simp +contextual only [mul_assoc, ← H a _ (mem_range.1 _), mul_add (c _), sum_add_distrib, add_right_inj]
  --> ⊢ ∑ x ∈ range 14, … * (w (14 * (a + 1)) * s (14 - x)) = ∑ x ∈ range 14, c (14 * a + x) * (w (14 * (a + 1)) * s x)
  rw [sum_range_succ', sum_range_succ' _ 13, if_pos rfl, s0, zero_mul, mul_zero, mul_zero, ← sum_range_reflect]
  --> ⊢ ∑ j ∈ range 13, (if 13 - 1 - j + 1 = 0 then 0 else c (14 * (a + 1) - (13 - 1 - j + 1))) * (w (14 * (a + 1)) * s (14 - (13 - 1 - j + 1))) + 0 = ∑ k ∈ range 13, c (14 * a + (k + 1)) * (w (14 * (a + 1)) * s (k + 1)) + 0
  refine congrArg (· + 0) (sum_congr rfl fun l hl => ?_)
  --> l : ℕ;  hl : l ∈ range 13
  --> ⊢ (if 13 - 1 - l + 1 = 0 then 0 else c (14 * (a + 1) - (13 - 1 - l + 1))) * (w (14 * (a + 1)) * s (14 - (13 - 1 - l + 1))) = c (14 * a + (l + 1)) * (w (14 * (a + 1)) * s (l + 1))
  rw [mem_range] at hl
  --> hl : l < 13
  rw [if_neg (Nat.succ_ne_zero _)]
  --> ⊢ c (14 * (a + 1) - (13 - 1 - l + 1)) * … = …
  exact congrArg₂ (fun x y => c x * (w (14 * (a + 1)) * s y)) (by omega) (by omega)

theorem par_fft (hN : par_N b % 7 = 0 ∧ ∀ i < par_N b, par_sin b i 14 ≠ 0) (hi : i < par_N b) (c : ℕ → ℝ) (n : ℕ) {d} (hd : d < 3) :
    ∑ l ∈ range 14, (∑ a ∈ range (n / 14 + 2), par_pair d n l a (c ((14 * a + l) % n)) (c ((14 * a - l) % n)) * par_A d b (par_digit b i) a) * par_B d b i l =
      ∑ k ∈ range n, c k * if d = 2 then -k ^ 2 * T 0 k (par_node b i) else T d k (par_node b i) := by
  let w (k : ℕ) := Real.cos (k * par_angle b (par_turn b i) - d * (Real.pi / 2))
  have A a : par_A d b (par_digit b i) a = w (14 * a) := by
    have N := Nat.zero_lt_of_lt hi
    --> N : 0 < par_N b
    obtain ⟨s, e⟩ : ∃ s, par_digit b i + par_N b / 7 * s = par_turn b i := ⟨_, Nat.mod_add_div ..⟩
    rw [par_A, par_wave_cos hi, ← Real.cos_add_nat_mul_two_pi _ (a * s)]
    --> ⊢ Real.cos (↑(14 * a) * par_angle b (par_digit b i) - ↑d * (Real.pi / 2) + ↑(a * s) * (2 * Real.pi)) = w (14 * a)
    refine congrArg _ ?_
    --> ⊢ … + ↑(a * s) * (2 * Real.pi) = ↑(14 * a) * par_angle b (par_turn b i) - ↑d * (Real.pi / 2)
    push_cast [← e, par_angle, Nat.cast_div_charZero (Nat.dvd_of_mod_eq_zero hN.1)]
    --> ⊢ 14 * ↑a * ((2 * ↑(par_digit b i) + 1) / (2 * ↑(par_N b)) * Real.pi) - ↑d * (Real.pi / 2) + ↑a * ↑s * (2 * Real.pi) = 14 * ↑a * ((2 * (↑(par_digit b i) + ↑(par_N b) / 7 * ↑s) + 1) / (2 * ↑(par_N b)) * Real.pi) - ↑d * (Real.pi / 2)
    field
  have l := (Nat.lt_mul_div_succ n (b := 14) (by decide)).le
  --> l : n ≤ 14 * (n / 14 + 1)
  have := sum_fold (c := fun k => par_cut d n k (c (k % n))) (s := par_sin b i) (w := w) (fun _ => if_neg (Nat.le_add_right_of_le l).not_gt)
    (by rw [par_sin, Nat.cast_zero, zero_mul, Real.sin_zero]) fun a l hl => by
      --> a l : ℕ;  hl : l < 14
      --> ⊢ w (14 * a) * par_sin b i (14 - l) + w (14 * (a + 1)) * par_sin b i l = w (14 * a + l) * par_sin b i 14
      simp only [w, par_sin, Nat.cast_sub hl.le, Nat.mul_add_one, Nat.cast_add, add_mul, sub_mul, add_sub_right_comm, Real.cos_add]
      rw [Real.sin_sub]
      ring
  --> this : ∑ l ∈ range 14, (∑ a ∈ range (n / 14 + 1 + 1), (par_cut d n (14 * a + l) (c ((14 * a + l) % n)) + if l = 0 ∨ a = 0 then 0 else par_cut d n (14 * a - l) (c ((14 * a - l) % n))) * w (14 * a)) * par_sin b i (14 - l) = (∑ k ∈ range (14 * (n / 14 + 1)), par_cut d n k (c (k % n)) * w k) * par_sin b i 14
  simp only [par_B, mul_left_comm _ (_ / _), ← mul_sum, A, par_pair, this, ← par_wave_eq hi _ hd]
  --> ⊢ par_scale d b i / par_sin b i 14 * ((∑ k ∈ range (14 * (n / 14 + 1)), par_cut d n k (c (k % n)) * w k) * par_sin b i 14) = ∑ x ∈ range n, c x * (par_scale d b i * (↑x ^ d * Real.cos (↑x * par_angle b (par_turn b i) - ↑d * (Real.pi / 2))))
  rw [← sum_subset (range_mono l) fun k _ h => mul_eq_zero_of_left (if_neg (mt mem_range.2 h)) _, mul_comm_div, mul_div_cancel_right₀ _ (hN.2 i hi), mul_sum]
  --> ⊢ ∑ i_1 ∈ range n, par_scale d b i * (par_cut d n i_1 (c (i_1 % n)) * w i_1) = …
  refine sum_congr rfl fun k h => ?_
  --> k : ℕ;  h : k ∈ range n
  --> ⊢ par_scale d b i * (par_cut d n k (c (k % n)) * w k) = c k * (par_scale d b i * (↑k ^ d * Real.cos (↑k * par_angle b (par_turn b i) - ↑d * (Real.pi / 2))))
  rw [par_cut, if_pos (mem_range.1 h), Nat.mod_eq_of_lt (mem_range.1 h), Nat.cast_pow]
  --> ⊢ par_scale d b i * (↑k ^ d * c k * w k) = …
  ring

theorem par_res_eq (hN : ∀ b < 2, par_N b % 7 = 0 ∧ ∀ i < par_N b, par_sin b i 14 ≠ 0) (hi : i < par_N 0) (hj : j < par_N 1) (e : ℕ) :
    par_res e i j = data.res e (par_node 0 i) (par_node 1 j) := by
  have k f m (hm : m < 4) (h : f < 2 ∨ m < 2) : par_at f m i j = ∑ k ∈ range (par_ny f),
      series (m / 3) (par_nt f) (par_c f k) (par_node 0 i) * if m % 3 = 2 then -k ^ 2 * T 0 k (par_node 1 j) else T (m % 3) k (par_node 1 j) := by
    simp only [par_at, par_second, par_fold1, if_pos h]
    --> ⊢ ∑ x ∈ range 14, (∑ x_1 ∈ range (par_ny f / 14 + 2), par_pair (m % 3) (par_ny f) x x_1 (par_half f (m / 3) ((14 * x_1 + x) % par_ny f) i) (par_half f (m / 3) ((14 * x_1 - x) % par_ny f) i) * par_A (m % 3) 1 (par_digit 1 j) x_1) * par_B (m % 3) 1 j x = …
    rw [par_fft (hN 1 one_lt_two) hj (par_half f (m / 3) · i) _ (m.mod_lt three_pos)]
    --> ⊢ (∑ k ∈ range (par_ny f), par_half f (m / 3) k i * …) = ∑ k ∈ range (par_ny f), series (m / 3) (par_nt f) (par_c f k) (par_node 0 i) * if m % 3 = 2 then -↑k ^ 2 * T 0 k (par_node 1 j) else T (m % 3) k (par_node 1 j)
    simp only [par_half, par_first, par_fold0, if_pos (show f < 2 ∨ m / 3 = 0 by omega), par_fft (hN 0 two_pos) hi (par_c f _) _ (show m / 3 < 3 by omega),
      if_neg (show m / 3 ≠ 2 by omega), series]
  have h f m (h : m % 3 ≠ 2 ∧ m < 4 ∧ (f < 2 ∨ m < 2)) : par_at f m i j = data.S f (m / 3) (m % 3) (par_node 0 i) (par_node 1 j) := by
    simp only [k f m h.2.1 h.2.2, if_neg h.1]; /-> ⊢ ∑ x ∈ range (par_ny f), series (m / 3) (par_nt f) (par_c f x) (par_node 0 i) * T (m % 3) x (par_node 1 j) = … -/ rfl
  have h' f (l : f < 2) : ((par_node 1 j - 1 / 2) * par_at f 1 i j + par_at f 2 i j) / (par_node 1 j * (1 - par_node 1 j)) =
      data.S f 0 2 (par_node 0 i) (par_node 1 j) := by
    rw [k f 1 (by decide) (.inl l), k f 2 (by decide) (.inl l), mul_sum, ← sum_add_distrib, sum_div]
    --> ⊢ ∑ i_1 ∈ range (par_ny f), ((par_node 1 j - 1 / 2) * (series (1 / 3) (par_nt f) (par_c f i_1) (par_node 0 i) * if 1 % 3 = 2 then -↑i_1 ^ 2 * T 0 i_1 (par_node 1 j) else T (1 % 3) i_1 (par_node 1 j)) + series (2 / 3) (par_nt f) (par_c f i_1) (par_node 0 i) * if 2 % 3 = 2 then -↑i_1 ^ 2 * T 0 i_1 (par_node 1 j) else T (2 % 3) i_1 (par_node 1 j)) / (par_node 1 j * (1 - par_node 1 j)) = …
    refine sum_congr rfl fun k _ => div_eq_of_eq_mul (node_mul_pos hj).ne' ?_
    --> k : ℕ;  x✝ : k ∈ range (par_ny f)  ⊢ (long)
    simp only [Nat.reduceDiv, Nat.reduceMod, Nat.reduceEqDiff, reduceIte, data]
    --> ⊢ (par_node 1 j - 1 / 2) * (series 0 (par_nt f) (par_c f k) (par_node 0 i) * T 1 k (par_node 1 j)) + series 0 (par_nt f) (par_c f k) (par_node 0 i) * (-↑k ^ 2 * T 0 k (par_node 1 j)) = series 0 (par_nt f) (par_c f k) (par_node 0 i) * T 2 k (par_node 1 j) * (par_node 1 j * (1 - par_node 1 j))
    linear_combination -series 0 (par_nt f) (par_c f k) (par_node 0 i) * T_ode 0 k (par_node 1 j)
  simp only [par_res, par_null, par_stein, par_fwd, par_back, par_u, par_F2, par_F1, par_gh, par_ah, par_dy, h' 0 two_pos, h' 1 one_lt_two, par_G_eq hi]
  simp (disch := decide) only [h]
  rfl

theorem par_slope_eq : par_slope = data.ah 1 := by
  simp only [par_slope, Data.ah, Data.G, series, T_at_one, T1_at_one, mul_one, one_mul, data]

theorem S_at_one (f e : ℕ) (y : ℝ) : data.S f 0 e 1 y = series e (par_ny f) (par_last f) y := by
  simp only [Data.S, series, T_at_one, mul_one, data, par_last]

theorem par_coef_eq (e k : ℕ) : par_coef e k = coef (par_N 1) (data.neg e) k :=
  congrArg (_ * ·) <| sum_congr rfl fun j hj => by
    --> ⊢ par_neg e j * par_cheb 0 1 j k = data.neg e (node (par_N 1) j) * T 0 k (node (par_N 1) j)
    rw [mem_range] at hj
    --> hj : j < par_N 1
    simp only [par_neg, par_end, par_T, par_T_eq hj, par_G_eq hj, par_slope_eq, Data.neg, Data.F1, S_at_one]
    rfl

theorem data_ok (h : Facts) : data.OK := by
  obtain ⟨hN, q0, q1, s0, hQ, hc, size, nq, N0, N1, top, neg, res⟩ := h.1
  --> hN : ∀ b < 2, par_N b % 7 = 0 ∧ ∀ i < par_N b, par_sin b i 14 ≠ 0;  q0 : 0 < par_q;  q1 : par_q ≤ 0.35
  --> s0 : 0 ≤ par_slope
  --> hQ : 3 * ∑ j ∈ range par_nq, |par_Q j| + ∑ j ∈ range par_nq, |par_Q j| * (2 * ↑j ^ 2) ≤ 1 / 2
  --> hc : ∑ k ∈ range (par_ny 1), ∑ j ∈ range (par_nt 1), |par_c 1 k j| ≤ 1
  --> size : ∀ f < 4, par_nt f ≤ 305 ∧ par_ny f ≤ 250;  nq : par_nq ≤ 130;  N0 : 750 < par_N 0
  --> N1 : 517 < par_N 1
  --> top : ∑ j ∈ range par_nq, par_Q j * (6 + 12 * ↑j ^ 2 + 4 * ↑j ^ 2 * (↑j ^ 2 - 1) / 3) ≤ 1.1
  --> neg : ∀ e < 3, par_coef e 0 + ∑ k ∈ range (par_N 1 - 1), |par_coef e (k + 1)| < 0
  --> res : ∀ e < 5, 4 * ∑ i ∈ range (par_N 0), ∑ j ∈ range (par_N 1), par_res e i j ^ 2 ≤ 1
  simp only [par_coef_eq] at neg
  --> neg : ∀ e < 3, coef (par_N 1) (data.neg e) 0 + ∑ x ∈ range (par_N 1 - 1), |coef (par_N 1) (data.neg e) (x + 1)| < 0
  refine ⟨q0, q1, par_slope_eq ▸ s0, hQ, hc, size, nq, N0, N1, le_of_eq_of_le ?_ top, neg,
    fun e he => le_of_eq_of_le (congrArg _ ?_) (res e he), le_of_eq_of_le ?_ h.2.1⟩
  --> ⊢ data.gh 1 = ∑ j ∈ range par_nq, par_Q j * (6 + 12 * ↑j ^ 2 + 4 * ↑j ^ 2 * (↑j ^ 2 - 1) / 3)
  · simp only [Data.gh, Data.G, series, mul_sum, ← sum_add_distrib, T_at_one, T1_at_one, T2_at_one, data]
    --> ⊢ ∑ x ∈ range par_nq, (6 * (par_Q x * 1) + 6 * 1 * (par_Q x * (2 * ↑x ^ 2)) + 1 ^ 2 * (par_Q x * (4 * ↑x ^ 2 * (↑x ^ 2 - 1) / 3))) = …
    exact sum_congr rfl fun _ _ => by ring
  --> e : ℕ;  he : e < 5
  --> ⊢ ∑ i ∈ range (data.N 0), ∑ j ∈ range (data.N 1), data.res e (node (data.N 0) i) (node (data.N 1) j) ^ 2 = ∑ i ∈ range (par_N 0), ∑ j ∈ range (par_N 1), par_res e i j ^ 2
  · exact sum_congr rfl fun i hi => sum_congr rfl fun j hj =>
      congrArg (· ^ 2) (par_res_eq hN (mem_range.1 hi) (mem_range.1 hj) e).symm
  --> ⊢ 2 * ∑ i ∈ range (data.N 0), (∑ k ∈ range (data.N 1), |coef (data.N 1) (data.res 1 (node (data.N 0) i)) k|) ^ 2 = 2 * ∑ i ∈ range (par_N 0), (∑ k ∈ range (par_N 1), |(if k = 0 then 1 else 2) / ↑(par_N 1) * ∑ j ∈ range (par_N 1), par_backs i j * par_waves k j|) ^ 2
  · unfold coef
    --> ⊢ 2 * ∑ i ∈ range (data.N 0), (∑ k ∈ range (data.N 1), |(if k = 0 then 1 else 2) / ↑(data.N 1) * ∑ i_1 ∈ range (data.N 1), data.res 1 (node (data.N 0) i) (node (data.N 1) i_1) * T 0 k (node (data.N 1) i_1)|) ^ 2 = …
    congr! 8 with i hi k _ j hj
    --> i : ℕ;  hi : i ∈ range (par_N 0);  k : ℕ;  a✝ : k ∈ range (par_N 1);  j : ℕ;  hj : j ∈ range (par_N 1)
    --> ⊢ data.res 1 (node (data.N 0) i) (node (data.N 1) j) = par_backs i j
    exacts [(par_res_eq hN (mem_range.1 hi) (mem_range.1 hj) 1).symm, (par_T_eq (mem_range.1 hj) ..).symm]

/-- The reference solution. -/
@[irreducible] def sol (h : Facts) : Ref := (data_ok h).ref

variable (h : Facts) (x : ℝ)

theorem sol_F : (sol h).F = data.funs := by rw [sol]; /-> ⊢ ⋯.ref.F = data.funs -/ rfl

theorem sol_q : (sol h).q = par_q := by rw [sol_F]; /-> ⊢ data.funs.q = par_q -/ rfl

theorem sol_c : (sol h).c (sol h).q = par_susc := by
  simp only [sol_F, Data.funs, div_self (data_ok h).q0.ne', one_pow, mul_one, ← par_slope_eq]; /-> ⊢ 1 - data.q * par_slope = par_susc -/ rfl

theorem sol_val : (sol h).val = par_value := by
  simp only [sol_F, Funs.val, Data.funs, div_self (data_ok h).q0.ne', ← par_slope_eq]
  --> ⊢ data.F0 1 0 (0 / data.q) 0 - data.q ^ 2 * 1 ^ 3 * (par_slope - data.G 0 1) / 2 = par_value
  simp [par_value, Data.F0, Data.S, Data.G, series, yy, rho, T_at_one, T_at_zero, data]

theorem sol_E : (sol h).E x = rho x + series 0 (par_ny 0) (par_last 0) (yy x) := by
  simp only [sol_F, Funs.E, Data.funs, div_self (data_ok h).q0.ne', Data.F0, S_at_one, one_mul]

theorem sol_E' : (sol h).E' x = ss x * (1 - yy x ^ 2 * series 1 (par_ny 0) (par_last 0) (yy x)) := by
  simp only [sol_F, Funs.E', Data.funs, div_self (data_ok h).q0.ne', Data.F1, S_at_one]

theorem sol_w : (sol h).q * (sol h).w (sol h).q x = par_slope * rho x + series 0 (par_ny 1) (par_last 1) (yy x) := by
  rw [sol_F, Data.mul_w]
  --> ⊢ data.funs.q / data.q * data.F0 (data.ah (data.funs.q / data.q)) 1 (data.funs.q / data.q) x = …
  simp only [Data.funs, div_self (data_ok h).q0.ne', Data.F0, S_at_one, one_mul, par_slope_eq]

end

end QSK.Parisi
end

section -- Path.Compare
/-! The magnetisations of two sites. -/

namespace QSK.Path.Site

open Set Chain

variable {a h μ A : ℝ} {N : ℕ} [NeZero N] (K K' : Site a N)

theorem le_m_iff : μ ≤ K.m h ↔ μ ≤ mag a K.D (h + K.ϑ * μ) := by
  have := (strictMono_of_hasDerivAt_pos (fun μ => (hasDerivAt_id' μ).fun_sub ((hasDerivAt_mag K.ferro.1 K.D _).comp μ
    ((hasDerivAt_const_mul K.ϑ).const_add h))) fun _ => mul_comm K.ϑ _ ▸ K.gap_pos _).le_iff_le (a := μ) (b := K.m h)
  --> this : μ - (mag a K.D ∘ fun x => h + K.ϑ * x) μ ≤ K.m h - (mag a K.D ∘ fun x => h + K.ϑ * x) (K.m h) ↔ μ ≤ K.m h
  rwa [Function.comp, Function.comp, ← eq_add_of_sub_eq (K.y_eq h), ← m, sub_self, sub_nonpos, Iff.comm] at this

theorem m_le_mul (hh : 0 ≤ h) : K.m h ≤ K.z 0 * h := by
  obtain ⟨ξ, -, e⟩ := mvt K.deriv_m 0 h
  --> ξ : ℝ;  e : K.m h - K.m 0 = (h - 0) * K.z ξ
  linarith [mul_le_mul_of_nonneg_left (K.z_le_zero ξ) hh, K.m_zero]

theorem m_anti (e : K.c = K'.c) (l : K.D ≤ K'.D) (hh : 0 ≤ h) : K'.m h ≤ K.m h := by
  let M s : Site a N := ⟨fun τ => lerp (K.D τ) (K'.D τ) s, K.c,
    ⟨K.ferro.1, K.ferro.2, fun τ => lerp_mem (convex_Ici 0) (K.ferro.3 τ) (K'.ferro.3 τ) s⟩, K.c_lt⟩
  have d s (hs : s ∈ Icc 0 1) := Moves.m (K := M) ⟨⟨fun _ => bc_lerp, .const K.c, K.c, K.c_lt, fun _ => le_rfl⟩, continuous_const,
    fun _ => deriv_lerp hs, hasDerivWithinAt_const _ _ K.c, hasDerivWithinAt_const _ _ h⟩
  --> d : ∀ s ∈ Icc 0 1, HasDerivWithinAt (fun s => (M s).m h) ((0 + 0 * (M s).m h) * (M s).z h - (dot a (fun x => (M s).g x h) fun x => K'.D x - K.D x) / 2) (Icc 0 1) s
  convert show (M 1).m h ≤ (M 0).m h from antitoneOn_of_hasDerivWithinAt_nonpos (convex_Icc 0 1) (fun s hs => (d s hs).continuousWithinAt)
    (fun s hs => (d s (interior_subset hs)).mono interior_subset) (fun s _ => by
      --> s : ℝ;  x✝ : s ∈ interior (Icc 0 1)
      --> ⊢ (0 + 0 * (M s).m h) * (M s).z h - (dot a (fun x => (M s).g x h) fun x => K'.D x - K.D x) / 2 ≤ 0
      linarith [dot_nonneg K.ferro.1.le ((M s).g_nonneg · hh) fun τ => sub_nonneg.2 (l τ)])
    unitInterval.zero_mem unitInterval.one_mem zero_le_one using 2
  --> ⊢ K' = M 1
  · simp [M, lerp, e]
  --> ⊢ K = M 0
  · simp [M, lerp]

variable {K K'} (l : (mass a fun τ => max (K'.D τ - K.D τ) 0) + (K.c - K'.c) ≤ A)
include l

theorem m_le (μ0 : 0 ≤ μ) (hμ : μ ≤ K.m h) : μ ≤ K'.m (h + A * μ) := by
  let M : Site a N := ⟨fun τ => K'.D τ - max (K'.D τ - K.D τ) 0, K.c,
    ⟨K.ferro.1, K.ferro.2, fun τ => sub_nonneg.2 (max_le (sub_le_self _ (K.ferro.3 τ)) (K'.ferro.3 τ))⟩, K.c_lt⟩
  have k := M.le_m_iff.1 (hμ.trans (M.m_anti K rfl (fun _ => sub_le_comm.1 (le_max_left ..))
    (K.m_mono.le_iff_le.1 (K.m_zero.trans_le (μ0.trans hμ)))))
  --> k : μ ≤ mag a M.D (h + M.ϑ * μ)
  refine K'.le_m_iff.2 (k.trans (M.ferro.mag_mono (fun _ => sub_le_self _ (le_max_right ..)) ?_))
  --> ⊢ |h + M.ϑ * μ| ≤ h + A * μ + K'.ϑ * μ
  rw [abs_of_nonneg (M.y_zero.ge.trans (M.ferro.strictMono_mag.le_iff_le.1 (M.m_zero.trans_le (μ0.trans k)))), ϑ, ϑ, mass_sub']
  --> ⊢ h + (M.c - (mass a K'.D - mass a fun τ => max (K'.D τ - K.D τ) 0)) * μ ≤ h + A * μ + (K'.c - mass a K'.D) * μ
  linear_combination μ * l

theorem inv_z_le : (K'.z 0)⁻¹ ≤ (K.z 0)⁻¹ + A := by
  have := (Rate.of_deriv fun h _ => (K.deriv_m h).fun_sub ((K'.deriv_m _).comp h
    ((hasDerivAt_id' h).fun_add ((K.deriv_m h).const_mul A)))).nonpos (eventually_nhdsWithin_of_forall fun h hh => by
      --> h : ℝ;  hh : h ∈ Ioi 0
      --> ⊢ K.m h - (K'.m ∘ fun i => i + A * K.m i) h ≤ K.m 0 - (K'.m ∘ fun i => i + A * K.m i) 0
      simpa [m_zero] using m_le l (K.m_nonneg hh.le) le_rfl)
  --> this : K.z 0 - K'.z (0 + A * K.m 0) * (1 + A * K.z 0) ≤ 0
  simp only [m_zero, mul_zero, add_zero] at this
  --> this : K.z 0 - K'.z 0 * (1 + A * K.z 0) ≤ 0
  have := K.z_pos 0
  --> this : 0 < K.z 0
  have := K'.z_pos 0
  --> this : 0 < K'.z 0
  field_simp
  --> ⊢ K.z 0 ≤ K'.z 0 * (1 + K.z 0 * A)
  linarith

end QSK.Path.Site
end

section -- Calm.Cells
/-! What `Calm/Num.py` says about the reference solution, and about the sites near it. -/

namespace QSK.Calm

noncomputable section

open MeasureTheory Real Set Many Chain Cheb Numerics Parisi QSK.Path

variable {a c h l m u x A : ℝ} {N e j : ℕ} [NeZero N] {f g g' : ℝ → ℝ}

theorem F_eq (a : ℝ) (f : ℕ) (x : ℝ) : calm_F a f x = a * rho x + series 0 (par_ny f) (par_last f) (yy x) := by
  simp only [series, T_eq_cos (yy_mem x)]
  --> ⊢ calm_F a f x = a * rho x + ∑ x_1 ∈ Finset.range (par_ny f), par_last f x_1 * cos (↑x_1 * (π / 2 - arcsin (2 * yy x - 1)))
  rw [yy, ← one_div]
  --> ⊢ calm_F a f x = a * rho x + ∑ x_1 ∈ Finset.range (par_ny f), par_last f x_1 * cos (↑x_1 * (π / 2 - arcsin (2 * (1 / rho x) - 1)))
  rfl

theorem P_eq (f : ℕ) : calm_P f = fun h => ∑ k ∈ .range 9, calm_c f k * h ^ k := by
  ext h
  --> h : ℝ  ⊢ calm_P f h = ∑ k ∈ Finset.range 9, calm_c f k * h ^ k
  simp only [calm_P, calm_horner, Finset.sum_range_succ, Finset.sum_range_zero]
  --> ⊢ calm_c f 0 + h * (calm_c f (0 + 1) + h * (calm_c f 2 + h * (calm_c f (2 + 1) + h * (calm_c f 4 + h * (calm_c f (4 + 1) + h * (calm_c f 6 + h * (calm_c f (6 + 1) + h * calm_c f 8))))))) = 0 + calm_c f 0 * h ^ 0 + calm_c f 1 * h ^ 1 + calm_c f 2 * h ^ 2 + calm_c f 3 * h ^ 3 + calm_c f 4 * h ^ 4 + calm_c f 5 * h ^ 5 + calm_c f 6 * h ^ 6 + calm_c f 7 * h ^ 7 + calm_c f 8 * h ^ 8
  ring

theorem dP (f : ℕ) (h : ℝ) : HasDerivAt (calm_P f) (calm_D f h) h :=
  P_eq f ▸ HasDerivAt.fun_sum (u := .range 9) fun k _ => (hasDerivAt_pow k h).const_mul (calm_c f k)

theorem poly_ite {n k : ℕ} {p : Prop} [Decidable p] (hf : Cheb.IsPoly n f) (hg : Cheb.IsPoly k g) :
    Cheb.IsPoly (max n k) fun x => if p then f x else g x := by
  split
  --> h✝ : p  ⊢ Cheb.IsPoly (max n k) fun x => f x
  exacts [hf.mono (le_max_left ..), hg.mono (le_max_right ..)]

/-- Find the degree, using the given lemmas for the leaves. -/
scoped macro "degree" p:term : tactic => `(tactic| (
  apply Cheb.IsPoly.mono
  focus
    repeat' with_reducible first
      | exact Cheb.IsPoly.const _ | exact Cheb.IsPoly.id | apply Cheb.IsPoly.mul | apply Cheb.IsPoly.add | apply Cheb.IsPoly.sub
      | apply Cheb.IsPoly.neg | apply Cheb.IsPoly.div_const | apply Cheb.IsPoly.pow | apply poly_ite
      | exact ($p _).1 | exact ($p _).2 | exact $p _
  decide))

theorem poly_h (e : ℕ) (m : ℝ) : Cheb.IsPoly 16 (calm_ineq e · m) := by
  have p k (h : k < 9) : Cheb.IsPoly 8 (· ^ k) := (IsPoly.id.pow k).mono (by omega)
  replace p (f : ℕ) : Cheb.IsPoly 8 (calm_P f) ∧ Cheb.IsPoly 8 (calm_D f) :=
    ⟨P_eq f ▸ .sum' (s := .range 9) fun k h => (p k (Finset.mem_range.1 h)).const_mul _, .sum' (s := .range 9) fun k h =>
      ((p _ (Nat.sub_lt_of_lt (Finset.mem_range.1 h))).const_mul _).const_mul _⟩
  unfold calm_ineq calm_W
  degree p

theorem poly_m (e : ℕ) (h : ℝ) : Cheb.IsPoly 2 (calm_ineq e h) := by
  unfold calm_ineq calm_W
  degree id

theorem bernstein (p : Cheb.IsPoly 2 f) (lt : l < u) (hm : m ∈ Icc l u) (hl : 0 < f l) (hu : 0 < f u)
    (h : 0 < 4 * f ((l + u) / 2) - f l - f u) : 0 < f m := by
  rcases hm.1.eq_or_lt with rfl | h1
  --> hm : l ∈ Icc l u  ⊢ 0 < f l
  · exact hl
  --> h1 : l < m
  have := sub_pos.2 h1
  --> this : 0 < m - l
  have := sub_nonneg.2 hm.2
  --> this : 0 ≤ u - m
  refine pos_of_mul_pos_left (lt_of_lt_of_eq (b := (u - m) ^ 2 * f l + (m - l) ^ 2 * f u +
    (u - m) * (m - l) * (4 * f ((l + u) / 2) - f l - f u)) (by positivity) ?_) (sq_nonneg (u - l))
  --> ⊢ (u - m) ^ 2 * f l + (m - l) ^ 2 * f u + (u - m) * (m - l) * (4 * f ((l + u) / 2) - f l - f u) = f m * (u - l) ^ 2
  obtain ⟨P, d, e⟩ := p
  --> P : Polynomial ℝ;  d : P.natDegree ≤ 2;  e : ∀ (x : ℝ), f x = Polynomial.eval x P
  simp only [e, P.eval_eq_sum_range' (Nat.lt_succ_of_le d), Finset.sum_range_succ, Finset.sum_range_zero]
  ring

theorem bern_pos {b : ℕ} (h : 0 < calm_min e j b) (hx : x ∈ Icc 0 1) : 0 < calm_bern e j b (calm_h j x) := by
  have := (abs_le.1 ((IsPoly.comp (n := 16) (m := 1) (f := calm_bern e j b) (g := calm_h j) (by unfold calm_bern; /-> ⊢ Cheb.IsPoly 16 fun h => if b < 2 then calm_ineq e h (calm_m b j) else 4 * calm_ineq e h ((calm_m 0 j + calm_m 1 j) / 2) - calm_ineq e h (calm_m 0 j) - calm_ineq e h (calm_m 1 j) -/ degree poly_h e)
    (by unfold calm_h; degree id)).abs_sub_le (N := 17) (by decide) hx)).1
  --> this : -∑ k ∈ Finset.range (17 - 1), |coef 17 (fun x => calm_bern e j b (calm_h j x)) (k + 1)| ≤ calm_bern e j b (calm_h j x) - coef 17 (fun x => calm_bern e j b (calm_h j x)) 0
  have k {x y z : ℝ} (l : -y ≤ z - x) (h : 0 < x - y) : 0 < z := by linarith
  simp only [calm_min, calm_T, Nat.cast_one, one_mul, coef, T_node] at h this
  --> h : 0 < (if True then 1 else 2) / 17 * ∑ i ∈ Finset.range 17, calm_bern e j b (calm_h j ((1 + cos ((2 * ↑i + 1) / (2 * 17) * π)) / 2)) * cos (↑0 * ((2 * ↑i + 1) / (2 * 17) * π)) - ∑ x ∈ Finset.range 16, |(if x + 1 = 0 then 1 else 2) / 17 * ∑ i ∈ Finset.range 17, calm_bern e j b (calm_h j ((1 + cos ((2 * ↑i + 1) / (2 * 17) * π)) / 2)) * cos (↑(x + 1) * ((2 * ↑i + 1) / (2 * 17) * π))|
  --> this : -∑ x ∈ Finset.range (17 - 1), |(if x + 1 = 0 then 1 else 2) / ↑17 * ∑ x_1 ∈ Finset.range 17, calm_bern e j b (calm_h j (node 17 x_1)) * cos (↑(x + 1) * angle 17 x_1)| ≤ calm_bern e j b (calm_h j x) - (if True then 1 else 2) / ↑17 * ∑ x ∈ Finset.range 17, calm_bern e j b (calm_h j (node 17 x)) * cos (↑0 * angle 17 x)
  exact k this h

theorem exists_h (M : ℕ) (M0 : 0 < M) (h0 : 0.1 ≤ h) (h1 : h ≤ 0.1 + M / 400) : ∃ j < M, ∃ x ∈ Icc 0 1, calm_h j x = h := by
  have M0' := Nat.cast_pos (α := ℝ).2 M0
  --> M0' : 0 < ↑M
  obtain ⟨j, l, x, m, e⟩ := Cheb.exists_cell (y := 400 * (h - 0.1) / M) M0
    ⟨div_nonneg (by linarith) M0'.le, (div_le_one M0').2 (by linarith)⟩
  --> j : ℕ;  l : j < M;  x : ℝ;  m : x ∈ Icc 0 1;  e : 400 * (h - 0.1) / ↑M = (↑j + x) / ↑M
  exact ⟨j, l, x, m, by rw [calm_h, ← (div_left_inj' M0'.ne').1 e]; /-> ⊢ 0.1 + 400 * (h - 0.1) / 400 = h -/ ring⟩

variable (hP : Parisi.Facts) (hC : Calm.Facts)

theorem E_eq (x : ℝ) : (sol hP).E x = calm_F 1 0 x := by rw [sol_E, F_eq, one_mul]

/-- `K₀` is the reference site, and `K` is nowhere far below it. -/
structure Close (R : Ref) (K₀ K : Site a N) (A : ℝ) : Prop where
  ϑ₀ : K₀.ϑ = 0
  susc : susc a K₀.D 0 ≤ 1.68
  mag : ∫ h, (mag a K₀.D h - R.E' h) ^ 2 ∂ R.law ≤ 9.31322574615478515625e-21
  ϑ : 0 ≤ K.ϑ
  D : (mass a fun τ => max (K₀.D τ - K.D τ) 0) + max (K.c - K₀.c) 0 ≤ A

include hC

theorem q_mem : (sol hP).q ∈ Icc 0.3428 0.343 := sol_q hP ▸ hC.1.1

theorem c_mem : (sol hP).c (sol hP).q ∈ Icc 0.857 0.858 := sol_c hP ▸ hC.1.2.1

theorem Γ_mem : (sol hP).γ (sol hP).q ∈ Icc 1.035 1.036 := by
  refine mem_of_eq_of_mem ?_ hC.1.2.2
  --> ⊢ (sol hP).γ (sol hP).q = calm_top
  rw [sol_F, Data.γ_eq, Data.funs, div_self (data_ok hP).q0.ne']
  --> ⊢ 1 * data.gh 1 = calm_top
  simp only [Data.gh, Data.G, series, Finset.mul_sum, ← Finset.sum_add_distrib, T_at_one, T1_at_one, T2_at_one, data]
  --> ⊢ ∑ i ∈ Finset.range par_nq, 1 * (6 * (par_Q i * 1) + 6 * 1 * (par_Q i * (2 * ↑i ^ 2)) + 1 ^ 2 * (par_Q i * (4 * ↑i ^ 2 * (↑i ^ 2 - 1) / 3))) = calm_top
  exact Finset.sum_congr rfl fun _ _ => by ring

theorem γ_near (hx : x ∈ Icc 0 (sol hP).q) : |(sol hP).γ x - (2.24 * x + 470 * x ^ 7)| ≤ 0.011 := by
  have O := data_ok hP
  --> O : data.OK
  have := data.poly_gh.mono (Nat.add_le_add_right O.nq 2)
  --> this : Cheb.IsPoly (130 + 2) data.gh
  rw [sol_F] at hx ⊢
  --> hx : x ∈ Icc 0 data.funs.q  ⊢ |data.funs.γ x - (2.24 * x + 470 * x ^ 7)| ≤ 11e-3
  have := IsPoly.abs_le (f := fun t => t * data.gh t - (2.24 * (t * data.q) + 470 * (t * data.q) ^ 7)) (by is_poly) O.N0 (O.mem hx)
  --> this : |x / data.q * data.gh (x / data.q) - (2.24 * (x / data.q * data.q) + 470 * (x / data.q * data.q) ^ 7)| ≤ ∑ k ∈ Finset.range (data.N 0), |coef (data.N 0) (fun t => t * data.gh t - (2.24 * (t * data.q) + 470 * (t * data.q) ^ 7)) k|
  rw [div_mul_cancel₀ _ O.q0.ne', ← Data.γ_eq] at this
  --> this : |data.funs.γ x - (2.24 * x + 470 * x ^ 7)| ≤ …
  refine this.trans (le_of_eq_of_le (Finset.sum_congr rfl fun k _ => congrArg (|_ * ·|) (Finset.sum_congr rfl fun i h => ?_)) hC.2.1)
  --> k : ℕ;  x✝ : k ∈ Finset.range (data.N 0);  i : ℕ;  h : i ∈ Finset.range (data.N 0)
  --> ⊢ (fun t => t * data.gh t - (2.24 * (t * data.q) + 470 * (t * data.q) ^ 7)) (node (data.N 0) i) * T 0 k (node (data.N 0) i) = calm_miss i * par_cheb 0 0 i k
  simp only [calm_miss, par_gh, par_G_eq (Finset.mem_range.1 h), par_T_eq (Finset.mem_range.1 h)]
  --> ⊢ (node (data.N 0) i * data.gh (node (data.N 0) i) - (2.24 * (node (data.N 0) i * data.q) + 470 * (node (data.N 0) i * data.q) ^ 7)) * T 0 k (node (data.N 0) i) = (par_node 0 i * (6 * data.G 0 (par_node 0 i) + 6 * par_node 0 i * data.G 1 (par_node 0 i) + par_node 0 i ^ 2 * data.G 2 (par_node 0 i)) - (2.24 * (par_node 0 i * par_q) + 470 * (par_node 0 i * par_q) ^ 7)) * T 0 k (par_node 0 i)
  rfl

theorem E_near (x : ℝ) : |(sol hP).E x - rho x - 0.335| ≤ 0.16 := by
  refine le_of_eq_of_le ?_ ((abs_series_le (yy_mem x) ..).trans hC.2.2.1.1)
  --> ⊢ |(sol hP).E x - rho x - 0.335| = |series 0 (par_ny 0) (fun k => par_last 0 k - if k = 0 then 0.335 else 0) (yy x)|
  simp [sol_E, series, sub_mul, hC.2.2.1.2, T_zero]

theorem le_p (hx : x ∈ Icc 0 1.4) : 0.025 ≤ (sol hP).p x := by
  refine le_trans ?_ ((sol hP).p_anti hx.1 (hx.1.trans hx.2) hx.2)
  --> ⊢ 25e-3 ≤ (sol hP).p 1.4
  have := (abs_le.1 (sol hP).av_one).1
  --> this : -1140870153903961181640625e-48 ≤ 1 - (sol hP).av (sol hP).q fun x => 1
  rw [Funs.p, ← div_div _ √_, le_div_iff₀ (sol hP).av_one_pos, sol_w, ← F_eq]
  --> ⊢ (25e-3 * (sol hP).av (sol hP).q fun x => 1) ≤ rexp (calm_F par_slope 1 1.4 - 1.4 ^ 2 / (2 * (sol hP).q)) / √(2 * π * (sol hP).q)
  exact le_trans (by linarith) (sol_q hP ▸ hC.2.2.2.1)

theorem step_le (d : ∀ x, HasDerivAt g (g' x) x) (t : Tame f) (f0 : ∀ x, 0 ≤ f x) (hx : x ∈ Icc 0 1.39)
    (l : ∀ h ∈ Ioo x (x + 0.00001), g' h ≤ c + f h) : g (x + 0.00001) - g x ≤ 1e-5 * c + 40 * ∫ h, f h ∂ (sol hP).law := by
  have i := ((sol hP).integrable_mul_p t).const_mul 40
  --> i : Integrable (fun x => 40 * (f x * (sol hP).p x)) volume
  have d x := (d x).fun_sub (hasDerivAt_const_mul c)
  --> d : ∀ (x : ℝ), HasDerivAt (fun i => g i - c * i) (g' x - c) x
  have le : x ≤ x + 0.00001 := by linarith
  have := intervalIntegral.sub_le_integral_of_hasDeriv_right_of_le le (continuous_of_deriv d).continuousOn
    (fun _ _ => (d _).hasDerivWithinAt) i.integrableOn fun h m => by
      --> h : ℝ;  m : h ∈ Ioo x (x + 1e-5)  ⊢ g' h - c ≤ 40 * (f h * (sol hP).p h)
      linarith [l h m, mul_le_mul_of_nonneg_left (le_p hP hC ⟨hx.1.trans m.1.le, by linarith [m.2, hx.2]⟩) (f0 h)]
  --> this : g (x + 1e-5) - c * (x + 1e-5) - (g x - c * x) ≤ ∫ (y : ℝ) in x..x + 1e-5, 40 * (f y * (sol hP).p y)
  grw [intervalIntegral.integral_of_le le, setIntegral_le_integral i
    (.of_forall fun h => mul_nonneg (by norm_num) (mul_nonneg (f0 h) (Ref.p_pos ..).le)), integral_const_mul, ← Ref.integral_law] at this
  --> this : g (x + 1e-5) - c * (x + 1e-5) - (g x - c * x) ≤ 40 * ∫ (x : ℝ), f x ∂(sol hP).law
  linarith

namespace Close
variable {hP} {K₀ K : Site a N}

section
omit hC
variable {R : Ref} (C : Close R K₀ K A)
include C

theorem mono (l : A ≤ x) : Close R K₀ K x := { C with D := C.D.trans l }

theorem up : (mass a fun τ => max (K₀.D τ - K.D τ) 0) + (K.c - K₀.c) ≤ A := (add_le_add le_rfl (le_max_left ..)).trans C.D

theorem down : (mass a fun τ => max (K.D τ - K₀.D τ) 0) + (K₀.c - K.c) ≤ A ∧ K.ϑ ≤ A := by
  have := congrArg (mass a) (funext fun τ => max_zero_sub_max_neg_zero_eq_self (K₀.D τ - K.D τ))
  --> this : (mass a fun τ => max (K₀.D τ - K.D τ) 0 - max (-(K₀.D τ - K.D τ)) 0) = mass a fun τ => K₀.D τ - K.D τ
  simp only [mass_sub', neg_sub] at this
  --> this : ((mass a fun τ => max (K₀.D τ - K.D τ) 0) - mass a fun τ => max (K.D τ - K₀.D τ) 0) = mass a K₀.D - mass a K.D
  obtain ⟨e : _ - _ = _, -, -, l : _ ≤ _ - _, D⟩ := id C
  --> e : K₀.c - mass a K₀.D = 0;  l : 0 ≤ K.c - mass a K.D
  --> D : (mass a fun τ => max (K₀.D τ - K.D τ) 0) + max (K.c - K₀.c) 0 ≤ A
  exact ⟨by linarith [le_max_right (K.c - K₀.c) 0], by
    --> ⊢ K.ϑ ≤ A
    rw [Site.ϑ]; /-> ⊢ K.c - mass a K.D ≤ A -/ linarith [C.up, mass_nonneg K.ferro.1.le fun τ => le_max_right (K.D τ - K₀.D τ) 0]⟩

theorem z_le (x0 : 0 < x) (l : x⁻¹ + A ≤ 1.68⁻¹) (h : ℝ) : K.z h ≤ x := by
  have := Site.inv_z_le C.up
  --> this : (K₀.z 0)⁻¹ ≤ (K.z 0)⁻¹ + A
  rw [K₀.inv_z, C.ϑ₀, Site.χ, K₀.y_zero] at this
  --> this : (QSK.susc a K₀.D 0)⁻¹ - 0 ≤ (K.z 0)⁻¹ + A
  exact (K.z_le_zero h).trans ((inv_le_inv₀ x0 (K.z_pos 0)).1 (by linarith [inv_anti₀ (K₀.ferro.susc_pos 0) C.susc]))

end

theorem dq (C : Close (sol hP) K₀ K A) (hx : x ∈ Icc 0 1.39) :
    K₀.m x ≤ calm_dq x + 0.00001 ∧ calm_dq x ≤ K₀.m (x + 0.00001) + 0.00001 := by
  have k σ (e : σ ^ 2 = 1) := step_le hP hC (c := 1e-6) (f := fun h => 1e6 * (K₀.m h - (sol hP).E' h) ^ 2)
    (fun h => ((K₀.deriv_f h).fun_sub ((sol hP).dm (sol hP).q h)).const_mul σ) (by l1) (fun _ => by positivity) hx
    fun h _ => by linarith [sq_nonneg (K₀.m h - (sol hP).E' h - 5e-7 * σ)]
  --> k : ∀ (σ : ℝ), σ ^ 2 = 1 → σ * (K₀.f (x + 1e-5) - (sol hP).Φ (sol hP).q (x + 1e-5)) - σ * (K₀.f x - (sol hP).Φ (sol hP).q x) ≤ 1e-5 * 1e-6 + 40 * ∫ (h : ℝ), 1e6 * (K₀.m h - (sol hP).E' h) ^ 2 ∂(sol hP).law
  simp only [integral_const_mul, Site.m, K₀.y_of_zero C.ϑ₀, E_eq] at k
  --> k : ∀ (σ : ℝ), σ ^ 2 = 1 → σ * (K₀.f (x + 1e-5) - calm_F 1 0 (x + 1e-5)) - σ * (K₀.f x - calm_F 1 0 x) ≤ 1e-5 * 1e-6 + 40 * (1e6 * ∫ (a_1 : ℝ), (QSK.mag a K₀.D a_1 - (sol hP).E' a_1) ^ 2 ∂(sol hP).law)
  rw [calm_dq]
  --> ⊢ K₀.m x ≤ (calm_F 1 0 (x + 1e-5) - calm_F 1 0 x) * 100000 + 1e-5 ∧ (calm_F 1 0 (x + 1e-5) - calm_F 1 0 x) * 100000 ≤ K₀.m (x + 1e-5) + 1e-5
  exact ⟨by linarith [k 1 (one_pow 2), C.mag, K₀.tangent x (x + 0.00001)], by linarith [k _ neg_one_sq, C.mag, K₀.tangent (x + 0.00001) x]⟩

theorem pos (C : Close (sol hP) K₀ K 0.074) (hh : h ∈ Icc 0.1 1.2) (e : ℕ) (he : e < 8 := by decide) : 0 < calm_ineq e h (K.m h) := by
  obtain ⟨j, hj, x, hx, rfl⟩ := exists_h 440 (by decide) hh.1 (hh.2.trans (by norm_num))
  --> j : ℕ;  hj : j < 440;  x : ℝ;  hx : x ∈ Icc 0 1;  hh : calm_h j x ∈ Icc 0.1 1.2
  --> ⊢ 0 < calm_ineq e (calm_h j x) (K.m (calm_h j x))
  obtain ⟨l0, lt, u1, lo, hi, p⟩ := hC.2.2.2.2.1 j hj
  --> l0 : 0 ≤ calm_m 0 j;  lt : calm_m 0 j < calm_m 1 j;  u1 : calm_m 1 j ≤ 1
  --> lo : calm_m 0 j + 1e-5 ≤ calm_dq (calm_h j 0 - 74e-3 * calm_m 0 j - 1e-5)
  --> hi : calm_dq (calm_h j 1 + 74e-3 * calm_m 1 j) + 1e-5 < calm_m 1 j
  --> p : ∀ e < 8, ∀ b < 3, 0 < calm_min e j b
  have p b hb := bern_pos (p e he b hb) hx
  --> p : ∀ b < 3, 0 < calm_bern e j b (calm_h j x)
  refine bernstein (poly_m ..) lt ?_ (p 0 (by decide)) (p 1 (by decide)) (p 2 (by decide))
  --> ⊢ K.m (calm_h j x) ∈ Icc (calm_m 0 j) (calm_m 1 j)
  obtain ⟨⟨x0, x1⟩, -, h1⟩ := And.intro hx hh
  --> x0 : 0 ≤ x;  x1 : x ≤ 1;  h1 : calm_h j x ≤ 1.2
  have j0 := j.cast_nonneg (α := ℝ)
  --> j0 : 0 ≤ ↑j
  unfold calm_h at lo hi h1 ⊢
  --> lo : calm_m 0 j + 1e-5 ≤ calm_dq (0.1 + (↑j + 0) / 400 - 74e-3 * calm_m 0 j - 1e-5)
  --> hi : calm_dq (0.1 + (↑j + 1) / 400 + 74e-3 * calm_m 1 j) + 1e-5 < calm_m 1 j
  --> h1 : 0.1 + (↑j + x) / 400 ≤ 1.2  ⊢ K.m (0.1 + (↑j + x) / 400) ∈ Icc (calm_m 0 j) (calm_m 1 j)
  refine ⟨(Site.m_le C.down.1 l0 (le_of_add_le_add_right (lo.trans (C.dq hC ⟨?_, ?_⟩).2))).trans (K.m_mono.monotone ?_),
    le_of_not_ge fun l => hi.not_ge (((Site.m_le C.up (l0.trans lt.le) l).trans (K₀.m_mono.monotone ?_)).trans (C.dq hC ⟨?_, ?_⟩).1)⟩ <;>
    linarith only [x0, x1, h1, j0, l0, lt, u1]

theorem tight (C : Close (sol hP) K₀ K 0.002) (hh : 0 ≤ h) (l : K.m h + K.m h ^ 3 / 3 ≤ h * 1.686) :
    letI s := 0.94 * K.m h + 0.55 * K.m h ^ 3 + 0.9 * K.m h ^ 5
    s ≤ 1.79 * h ∧ (h ≤ 1 → s ≤ 3.34 * h - 0.22 * h ^ 3 - 1.04 * K.m h) := by
  have m0 := K.m_nonneg hh
  --> m0 : 0 ≤ K.m h
  have p {v} (l : K.m h ≤ v) := pow_le_pow_left₀ m0 l
  --> p : ∀ {v : ℝ}, K.m h ≤ v → ∀ (n : ℕ), K.m h ^ n ≤ v ^ n
  rcases le_total h 0.168 with h0 | h0
  --> h0 : h ≤ 0.168
  · have m1 : K.m h ≤ 0.28 := le_of_not_ge fun h => by linarith [pow_le_pow_left₀ (by norm_num) h 3]
    have m3 := mul_le_mul_of_nonneg_left (p m1 2) m0
    --> m3 : K.m h * K.m h ^ 2 ≤ K.m h * 0.28 ^ 2
    have m5 := mul_le_mul_of_nonneg_left m3 (sq_nonneg (K.m h))
    --> m5 : K.m h ^ 2 * (K.m h * K.m h ^ 2) ≤ K.m h ^ 2 * (K.m h * 0.28 ^ 2)
    refine ⟨by linarith only [l, m0, m3, m5], fun _ => ?_⟩
    --> x✝ : h ≤ 1
    --> ⊢ 0.94 * K.m h + 0.55 * K.m h ^ 3 + 0.9 * K.m h ^ 5 ≤ 3.34 * h - 0.22 * h ^ 3 - 1.04 * K.m h
    rcases le_total h (0.61 * K.m h) with k | k
    --> k : h ≤ 0.61 * K.m h
    · linarith only [l, m0, m3, m5, pow_le_pow_left₀ hh k 3]
    --> k : 0.61 * K.m h ≤ h
    · linarith only [k, m0, m3, m5, mul_le_mul_of_nonneg_left (pow_le_pow_left₀ hh h0 2) hh]
  --> h0 : 0.168 ≤ h
  rcases le_total h 1.35 with h1 | h1
  --> h1 : h ≤ 1.35
  · obtain ⟨j, hj, x, ⟨x0, x1⟩, e⟩ := exists_h (h := h) 500 (by decide) (by linarith) (h1.trans (by norm_num))
    --> j : ℕ;  hj : j < 500;  x : ℝ;  e : calm_h j x = h;  x0 : 0 ≤ x;  x1 : x ≤ 1
    rw [calm_h] at e
    --> e : 0.1 + (↑j + x) / 400 = h
    have t := le_min_iff.1 (sub_nonneg.1 ((hC.2.2.2.2.2.1 j hj).resolve_left fun l => by
      --> l : j < 26  ⊢ False
      linarith [show (j : ℝ) ≤ 25 from mod_cast Nat.le_of_lt_succ l]))
    --> t : 0.94 * (calm_dq (calm_h j 2) + 1e-5) + 0.55 * (calm_dq (calm_h j 2) + 1e-5) ^ 3 + 0.9 * (calm_dq (calm_h j 2) + 1e-5) ^ 5 ≤ 1.79 * calm_h j 0 ∧ 0.94 * (calm_dq (calm_h j 2) + 1e-5) + 0.55 * (calm_dq (calm_h j 2) + 1e-5) ^ 3 + 0.9 * (calm_dq (calm_h j 2) + 1e-5) ^ 5 ≤ 3.34 * calm_h j 0 - 0.22 * calm_h j 1 ^ 3 - 1.04 * (calm_dq (calm_h j 2) + 1e-5)
    have m : K.m h ≤ calm_dq (calm_h j 2) + 0.00001 := by
      refine ((Site.m_le C.up m0 le_rfl).trans (K₀.m_mono.monotone ?_)).trans (C.dq hC ⟨?_, ?_⟩).1 <;> rw [calm_h] <;>
        linarith only [e, x0, x1, hh, h1, lt_of_abs_lt (K.abs_m_lt h)]
    have l₀ : calm_h j 0 ≤ h := by grw [← e, ← x0, calm_h]
    have l₁ : h ≤ calm_h j 1 := by grw [← e, x1, calm_h]
    generalize calm_dq _ + _ = v, calm_h j 1 = y at t m l₁
    --> v y : ℝ
    --> t : 0.94 * v + 0.55 * v ^ 3 + 0.9 * v ^ 5 ≤ 1.79 * calm_h j 0 ∧ 0.94 * v + 0.55 * v ^ 3 + 0.9 * v ^ 5 ≤ 3.34 * calm_h j 0 - 0.22 * y ^ 3 - 1.04 * v
    --> m : K.m h ≤ v;  l₁ : h ≤ y
    exact ⟨by linarith only [t.1, m, p m 3, p m 5, l₀], fun _ => by linarith only [t.2, m, p m 3, p m 5, l₀, pow_le_pow_left₀ hh l₁ 3]⟩
  --> h1 : 1.35 ≤ h
  · have m := (lt_of_abs_lt (K.abs_m_lt h)).le
    --> m : K.m h ≤ 1
    exact ⟨by linarith [p m 3, p m 5], fun _ => by linarith⟩

end Close

end

end QSK.Calm
end

section -- Concave.Point
/-! Bounds on the rates at one state, going down by `(δ, x)`. -/

namespace QSK.Concave

noncomputable section

open MeasureTheory Set Chain QSK.Path

variable {a γ c e x z η : ℝ} {N : ℕ} [NeZero N] {𝔉 : Family} {K : State 𝔉 a N} {δ f v : ZMod N → ℝ}

def dT (K : State 𝔉 a N) (γ : ℝ) (δ : ZMod N → ℝ) (x : ℝ) : ℝ := dot a K.t δ - (K.c₁ + γ * K.X) * x

def dR (K : State 𝔉 a N) (δ : ZMod N → ℝ) (x : ℝ) (τ : ZMod N) : ℝ := δ τ - dot a (K.𝕃 τ) δ - K.κ τ * x

/-- `2F'`. -/
def dF (K : State 𝔉 a N) (δ : ZMod N → ℝ) (x : ℝ) : ℝ := K.Q * x - dot a K.R δ

/-- `2F''`. -/
def ddF (K : State 𝔉 a N) (γ : ℝ) (δ : ZMod N → ℝ) (x : ℝ) : ℝ :=
  (1 - K.T) * (γ * x ^ 2 - dot a δ δ) + K.ϑ * dT K γ (δ · ^ 2) (x ^ 2) - form K δ x

/-- The indicator of `{δ > e}`. -/
def above (δ : ZMod N → ℝ) (e : ℝ) (τ : ZMod N) : ℝ := if e < δ τ then 1 else 0

theorem T_nonneg (K : State 𝔉 a N) : 0 ≤ K.T := K.law.E_nonneg fun h _ => (mul_pos (K.χ_pos h) (K.z_pos h)).le

theorem X_nonneg (K : State 𝔉 a N) : 0 ≤ K.X := K.law.E_nonneg fun h _ => mul_nonneg (K.χ_pos h).le (sq_nonneg _)

theorem T_le_X (l : 0 ≤ K.ϑ) : 3 * K.T ≤ 2 * K.X + 1 := by
  rw [← K.law.E_const 1, State.T, State.X]
  --> ⊢ (3 * K.law.E fun h => K.χ h * K.z h) ≤ (2 * K.law.E fun h => K.χ h * K.z h ^ 2) + K.law.E fun x => 1
  imerge
  --> ⊢ ∫ (a_1 : ℝ) in Ioi 0, 3 * (K.law.p a_1 * (K.χ a_1 * K.z a_1)) ≤ ∫ (a_1 : ℝ) in Ioi 0, 2 * (K.law.p a_1 * (K.χ a_1 * K.z a_1 ^ 2)) + K.law.p a_1 * 1
  refine hmono fun h _ => ?_
  --> h : ℝ;  x✝ : h > 0
  --> ⊢ 3 * (K.law.p h * (K.χ h * K.z h)) ≤ 2 * (K.law.p h * (K.χ h * K.z h ^ 2)) + K.law.p h * 1
  have h1 := K.χ_pos h
  --> h1 : 0 < K.χ h
  have h2 := K.z_pos h
  --> h2 : 0 < K.z h
  have : 0 ≤ K.χ h * ((K.z h - 1) ^ 2 * (2 * K.z h + 1) + K.ϑ * K.z h) := by positivity
  have : 0 ≤ 2 * (K.χ h * K.z h ^ 2) + 1 - 3 * (K.χ h * K.z h) := nonneg_of_mul_nonneg_left (by linarith [K.z_eq h]) h2
  linarith [mul_nonneg (K.law.p_nonneg h) this]

theorem dot_above (ha : 0 ≤ a) (hδ : ∀ τ, 0 ≤ δ τ) (e : ℝ) : dot a δ (above δ e) ∈ Icc 0 (mass a δ) :=
  ⟨dot_nonneg ha hδ fun τ => by unfold above; positivity, mass_mono ha fun τ => by unfold above; /-> ⊢ (δ τ * if e < δ τ then 1 else 0) ≤ δ τ -/ split <;> linarith [hδ τ]⟩

theorem dot_above_zero (hδ : ∀ τ, 0 ≤ δ τ) (f : ZMod N → ℝ) : dot a (fun τ => f τ * δ τ) (above δ 0) = dot a f δ :=
  congrArg (mass a) (funext fun τ => by rcases (hδ τ).eq_or_lt' with h | h <;> simp [above, h])

/-- Kato's inequality. -/
theorem flux (l : 0 ≤ K.ϑ) (δ : ZMod N → ℝ) (x e : ℝ) : (1 - K.T) * dot a δ (above δ e) +
    dot a (fun τ => (K.κ τ - K.ϑ * K.t τ) * δ τ - K.κ τ * x) (above δ e) ≤ dot a (dR K δ x) (above δ e) := by
  have ha := K.ferro.1.le
  --> ha : 0 ≤ a
  let F τ τ' := K.𝕃 τ τ' * δ τ * above δ e τ - K.𝕃 τ τ' * δ τ' * above δ e τ
  have h : 0 ≤ mass a fun τ => mass a fun τ' => F τ τ' + F τ' τ := mass_nonneg ha fun τ => mass_nonneg ha fun τ' => by
    --> τ τ' : ZMod N  ⊢ 0 ≤ F τ τ' + F τ' τ
    have : 0 ≤ (δ τ - δ τ') * (above δ e τ - above δ e τ') := by unfold above; /-> ⊢ 0 ≤ (δ τ - δ τ') * ((if e < δ τ then 1 else 0) - if e < δ τ' then 1 else 0) -/ split_ifs <;> linarith
    simp only [F, K.𝕃_symm τ' τ]
    --> ⊢ 0 ≤ K.𝕃 τ τ' * δ τ * above δ e τ - K.𝕃 τ τ' * δ τ' * above δ e τ + (K.𝕃 τ τ' * δ τ' * above δ e τ' - K.𝕃 τ τ' * δ τ * above δ e τ')
    linarith [mul_nonneg (K.𝕃_nonneg τ τ' l) this]
  have s : (mass a fun τ => mass a (F · τ)) = mass a fun τ => mass a (F τ) := by
    simp only [mass, ← Finset.mul_sum]
    --> ⊢ a * (a * ∑ i, ∑ x, F x i) = a * (a * ∑ i, ∑ τ, F i τ)
    rw [Finset.sum_comm]
  simp only [mass_add', s] at h
  --> h : 0 ≤ (mass a fun τ => mass a (F τ)) + mass a fun τ => mass a (F τ)
  simp only [F, mass_sub', mass_right, K.mass_𝕃, ← dot_eq_mass] at h
  --> h : 0 ≤ dot a (fun τ => (K.T - K.κ τ + K.ϑ * K.t τ) * δ τ) (above δ e) - dot a (fun τ => dot a (K.𝕃 τ) δ) (above δ e) + (dot a (fun τ => (K.T - K.κ τ + K.ϑ * K.t τ) * δ τ) (above δ e) - dot a (fun τ => dot a (K.𝕃 τ) δ) (above δ e))
  unfold dR
  --> ⊢ … ≤ dot a (fun τ => δ τ - dot a (K.𝕃 τ) δ - K.κ τ * x) (above δ e)
  simp only [sub_mul, add_mul, mul_assoc] at h ⊢
  --> h : 0 ≤ dot a (fun τ => K.T * δ τ - K.κ τ * δ τ + K.ϑ * (K.t τ * δ τ)) (above δ e) - … + (dot a (fun τ => K.T * δ τ - K.κ τ * δ τ + K.ϑ * (K.t τ * δ τ)) (above δ e) - …)
  --> ⊢ 1 * dot a δ (above δ e) - K.T * dot a δ (above δ e) + dot a (fun τ => K.κ τ * δ τ - K.ϑ * (K.t τ * δ τ) - K.κ τ * x) (above δ e) ≤ …
  msplit at h ⊢
  --> h : 0 ≤ K.T * dot a δ (above δ e) - dot a (fun τ => K.κ τ * δ τ) (above δ e) + K.ϑ * dot a (fun τ => K.t τ * δ τ) (above δ e) - … + (K.T * dot a δ (above δ e) - dot a (fun τ => K.κ τ * δ τ) (above δ e) + K.ϑ * dot a (fun τ => K.t τ * δ τ) (above δ e) - …)
  --> ⊢ … + (dot a (fun τ => K.κ τ * δ τ) (above δ e) - K.ϑ * dot a (fun τ => K.t τ * δ τ) (above δ e) - dot a K.κ (above δ e) * x) ≤ dot a δ (above δ e) - dot a (fun τ => dot a (K.𝕃 τ) δ) (above δ e) - dot a K.κ (above δ e) * x
  linarith

theorem kill_le_form (l : 0 ≤ K.ϑ) (δ : ZMod N → ℝ) (x : ℝ) : (dot a K.κ fun τ => (δ τ - x) ^ 2) ≤ form K δ x :=
  le_add_of_nonneg_left (mul_nonneg (by positivity)
    (Finset.sum_nonneg fun τ _ => Finset.sum_nonneg fun τ' _ => mul_nonneg (K.𝕃_nonneg τ τ' l) (sq_nonneg _)))

namespace Signs
variable (S : Signs K)
include S

theorem form_nonneg (δ : ZMod N → ℝ) (x : ℝ) : 0 ≤ form K δ x :=
  (dot_nonneg K.ferro.1.le S.κ_nonneg fun _ => sq_nonneg _).trans (kill_le_form S.1 δ x)

theorem t_le_κ (τ : ZMod N) : K.t τ ≤ 2 * K.κ τ := S.t_le.elim fun _ h => (h.2 τ).2.1.trans (h.2 τ).1.2

theorem c₁_nonneg : 0 ≤ K.c₁ := S.t_le.elim fun _ h => by linarith [h.1, mass_nonneg K.ferro.1.le fun τ => (h.2 τ).1.1]

theorem dot_t (c e : ℝ) (hc : 0 ≤ c) (he : 0 ≤ e) (h : ∀ τ, 0 ≤ f τ ∧ 0 ≤ v τ ∧ f τ ≤ c * v τ + e) (hz : dot a K.κ v ≤ z) :
    dot a K.t f ≤ 2 * c * z + K.c₁ * e / 2 ∧ dot a K.t f + 0.05 * mass a f ≤ 4 * c * z + K.c₁ * e := by
  obtain ⟨t, m, l⟩ := S.t_le
  --> t : ZMod N → ℝ;  m : 2 * mass a t ≤ K.c₁
  --> l : ∀ (τ : ZMod N), t τ ∈ Icc 0 (2 * K.κ τ) ∧ K.t τ ≤ t τ ∧ K.t τ + 5e-2 ≤ 2 * t τ
  have ha := K.ferro.1.le
  --> ha : 0 ≤ a
  have h1 := mass_mono ha fun τ => mul_le_mul_of_nonneg_right (l τ).2.1 (h τ).1
  --> h1 : (mass a fun τ => K.t τ * f τ) ≤ mass a fun τ => t τ * f τ
  have h2 := mass_mono ha fun τ => mul_le_mul_of_nonneg_right (l τ).2.2 (h τ).1
  --> h2 : (mass a fun τ => (K.t τ + 5e-2) * f τ) ≤ mass a fun τ => 2 * t τ * f τ
  have h3 : dot a t f ≤ mass a fun τ => 2 * c * (K.κ τ * v τ) + t τ * e := mass_mono ha fun τ => by
    --> τ : ZMod N  ⊢ t τ * f τ ≤ 2 * c * (K.κ τ * v τ) + t τ * e
    linarith [mul_le_mul_of_nonneg_left (h τ).2.2 (l τ).1.1, mul_le_mul_of_nonneg_left (l τ).1.2 (mul_nonneg hc (h τ).2.1)]
  simp only [add_mul, mass_add', mass_left, mass_right] at h2 h3
  --> h2 : (mass a fun τ => K.t τ * f τ) + 5e-2 * mass a f ≤ mass a fun τ => 2 * t τ * f τ
  --> h3 : dot a t f ≤ (2 * c * mass a fun τ => K.κ τ * v τ) + mass a t * e
  simp only [← dot_eq_mass, dot_left] at h1 h2 h3
  --> h1 : dot a K.t f ≤ dot a t f;  h3 : dot a t f ≤ 2 * c * dot a K.κ v + mass a t * e
  --> h2 : dot a K.t f + 5e-2 * mass a f ≤ 2 * dot a t f
  constructor <;> linarith [mul_le_mul_of_nonneg_left m he, mul_le_mul_of_nonneg_left hz hc]

theorem dot_t_cut (hδ : ∀ τ, 0 ≤ δ τ) (he : 0 ≤ e) : letI v := dot a K.κ fun τ => max (δ τ - e) 0
    dot a K.t δ ≤ 2 * v + K.c₁ * e / 2 ∧ dot a K.t δ + 0.05 * mass a δ ≤ 4 * v + K.c₁ * e := by
  simpa using S.dot_t 1 e zero_le_one he (fun τ => ⟨hδ τ, le_max_right (δ τ - e) 0, by linarith [le_max_left (δ τ - e) 0]⟩) le_rfl

theorem flux_cut (δ : ZMod N → ℝ) (he : 0 ≤ e) (hx : x ≤ (1 - 2 * K.ϑ) * e) : (1 - K.T) * dot a δ (above δ e) +
    (1 - 2 * K.ϑ) * (dot a K.κ fun τ => max (δ τ - e) 0) ≤ dot a (dR K δ x) (above δ e) := by
  refine (add_le_add le_rfl ?_).trans (flux S.1 δ x e)
  --> ⊢ ((1 - 2 * K.ϑ) * dot a K.κ fun τ => max (δ τ - e) 0) ≤ dot a (fun τ => (K.κ τ - K.ϑ * K.t τ) * δ τ - K.κ τ * x) (above δ e)
  rw [← dot_left]
  --> ⊢ (dot a (fun τ => (1 - 2 * K.ϑ) * K.κ τ) fun τ => max (δ τ - e) 0) ≤ …
  refine mass_mono K.ferro.1.le fun τ => ?_
  --> τ : ZMod N  ⊢ (fun τ => (1 - 2 * K.ϑ) * K.κ τ) τ * (fun τ => max (δ τ - e) 0) τ ≤ … τ * above δ e τ
  simp only [above]
  --> ⊢ (1 - 2 * K.ϑ) * K.κ τ * max (δ τ - e) 0 ≤ ((K.κ τ - K.ϑ * K.t τ) * δ τ - K.κ τ * x) * if e < δ τ then 1 else 0
  split_ifs with h
  --> h : e < δ τ
  --> ⊢ (1 - 2 * K.ϑ) * K.κ τ * max (δ τ - e) 0 ≤ ((K.κ τ - K.ϑ * K.t τ) * δ τ - K.κ τ * x) * 1
  · rw [max_eq_left (by linarith)]
    --> ⊢ (1 - 2 * K.ϑ) * K.κ τ * (δ τ - e) ≤ ((K.κ τ - K.ϑ * K.t τ) * δ τ - K.κ τ * x) * 1
    linarith [mul_le_mul_of_nonneg_left hx (S.κ_nonneg τ), mul_le_mul_of_nonneg_left (S.t_le_κ τ) (mul_nonneg S.1 (he.trans h.le))]
  --> h : ¬e < δ τ
  --> ⊢ (1 - 2 * K.ϑ) * K.κ τ * max (δ τ - e) 0 ≤ ((K.κ τ - K.ϑ * K.t τ) * δ τ - K.κ τ * x) * 0
  · rw [max_eq_right (by linarith)]
    --> ⊢ (1 - 2 * K.ϑ) * K.κ τ * 0 ≤ ((K.κ τ - K.ϑ * K.t τ) * δ τ - K.κ τ * x) * 0
    simp

theorem le_dT (hδ : ∀ τ, 0 ≤ δ τ) (hx : 0 ≤ x) (hγ : γ ≤ 𝔉.Γ) : -(3 * K.T * mass a δ) - 7 * max K.T 1 * x ≤ dT K γ δ x := by
  have h := mass_mono K.ferro.1.le fun τ => mul_le_mul_of_nonneg_right (S.neg_t τ) (hδ τ)
  --> h : (mass a fun τ => -K.t τ * δ τ) ≤ mass a fun τ => 3 * K.T * δ τ
  rw [mass_left, ← dot_eq_mass, dot_neg'] at h
  --> h : -dot a K.t δ ≤ 3 * K.T * mass a δ
  unfold dT
  --> ⊢ -(3 * K.T * mass a δ) - 7 * max K.T 1 * x ≤ dot a K.t δ - (K.c₁ + γ * K.X) * x
  linarith [mul_le_mul_of_nonneg_left S.c₁_le hx, mul_le_mul_of_nonneg_left hγ (mul_nonneg hx (X_nonneg K))]

theorem dT_le (hδ : ∀ τ, 0 ≤ δ τ) (hx : 0 ≤ x) (hγ : 0 ≤ γ) (l : K.ϑ ≤ 0.1) : dT K γ δ x ≤ 3 * K.T * mass a δ := by
  have ha := K.ferro.1.le
  --> ha : 0 ≤ a
  have k τ : K.t τ ≤ 3 * K.T := by
    linarith [K.mass_𝕃 τ, mass_nonneg ha (K.𝕃_nonneg τ · S.1), mul_le_mul_of_nonneg_left (S.t_le_κ τ) S.1, S.t_le_κ τ,
      mul_le_mul_of_nonneg_left l (S.κ_nonneg τ), S.κ_nonneg τ]
  have h := mass_mono ha fun τ => mul_le_mul_of_nonneg_right (k τ) (hδ τ)
  --> h : (mass a fun τ => K.t τ * δ τ) ≤ mass a fun τ => 3 * K.T * δ τ
  rw [mass_left] at h
  --> h : (mass a fun τ => K.t τ * δ τ) ≤ 3 * K.T * mass a δ
  exact (sub_le_self _ (mul_nonneg (add_nonneg S.c₁_nonneg (mul_nonneg hγ (X_nonneg K))) hx)).trans h

theorem dT_sq (δ : ZMod N → ℝ) (x : ℝ) (hγ : 0 ≤ γ) : dT K γ (δ · ^ 2) (x ^ 2) ≤ 4 * form K δ x ∧
    dT K γ (δ · ^ 2) (x ^ 2) ≤ 84 * form K δ x + 0.05 * (K.c₁ * x ^ 2 - dot a δ δ) := by
  have h1 := (S.dot_t 2 (2 * x ^ 2) (by norm_num) (by positivity)
    (fun τ => ⟨sq_nonneg (δ τ), sq_nonneg _, by linarith [sq_nonneg (δ τ - 2 * x)]⟩) (kill_le_form S.1 δ x)).1
  --> h1 : (dot a K.t fun τ => δ τ ^ 2) ≤ 2 * 2 * form K δ x + K.c₁ * (2 * x ^ 2) / 2
  have h2 := (S.dot_t 21 (1.05 * x ^ 2) (by norm_num) (by positivity)
    (fun τ => ⟨sq_nonneg (δ τ), sq_nonneg _, by linarith [sq_nonneg (20 * δ τ - 21 * x)]⟩) (kill_le_form S.1 δ x)).2
  --> h2 : ((dot a K.t fun τ => δ τ ^ 2) + 5e-2 * mass a fun τ => δ τ ^ 2) ≤ 4 * 21 * form K δ x + K.c₁ * (1.05 * x ^ 2)
  have : mass a (δ · ^ 2) = dot a δ δ := by simp only [sq, dot_eq_mass]
  unfold dT
  --> ⊢ (dot a K.t fun x => δ x ^ 2) - (K.c₁ + γ * K.X) * x ^ 2 ≤ 4 * form K δ x ∧ (dot a K.t fun x => δ x ^ 2) - (K.c₁ + γ * K.X) * x ^ 2 ≤ …
  constructor <;> linarith [mul_nonneg (mul_nonneg hγ (X_nonneg K)) (sq_nonneg x)]

theorem mul_dT (hδ : ∀ τ, 0 ≤ δ τ) (hx : 0 ≤ x) (hγ : 0 ≤ γ) (hz : 0 ≤ z) :
    z * dT K γ δ x ≤ form K δ x / 2000 + 2000 * K.c₁ * z ^ 2 - 0.05 * mass a δ * z := by
  have h := (S.dot_t (1 / 8000) (2000 * z ^ 2 + z * x) (by norm_num) (by positivity)
    (fun τ => ⟨mul_nonneg (hδ τ) hz, sq_nonneg _, by linarith [sq_nonneg (δ τ - x - 4000 * z)]⟩) (kill_le_form S.1 δ x)).2
  --> h : ((dot a K.t fun τ => δ τ * z) + 5e-2 * mass a fun τ => δ τ * z) ≤ 4 * (1 / 8000) * form K δ x + K.c₁ * (2000 * z ^ 2 + z * x)
  simp only [dT, dot_eq_mass, ← mul_assoc, mass_right] at h ⊢
  --> h : (mass a fun τ => K.t τ * δ τ) * z + 5e-2 * mass a δ * z ≤ …
  --> ⊢ z * ((mass a fun τ => K.t τ * δ τ) - (K.c₁ + γ * K.X) * x) ≤ …
  linarith [mul_nonneg (mul_nonneg hγ (X_nonneg K)) (mul_nonneg hx hz)]

end Signs

end

end QSK.Concave
end

section -- Concave.Leg
/-! First-order estimates along a leg: monotonicity, and Kato's inequality. -/

namespace QSK.Concave

open Set Chain QSK.Path

variable {a b e s x η M : ℝ} {N : ℕ} [NeZero N] {𝔉 : Family} {K K' : State 𝔉 a N} {δ : ZMod N → ℝ}

/-- `K'` lies below `K` by `(δ, x)`. -/
structure Leg (K K' : State 𝔉 a N) (δ : ZMod N → ℝ) (x : ℝ) : Prop where
  D : K'.D - K.D = -δ
  q : K'.q - K.q = x
  δ_nonneg : ∀ τ, 0 ≤ δ τ
  x_nonneg : 0 ≤ x
  signs : ∀ s ∈ Icc 0 1, Signs (K.seg K' s)

theorem dot_neg (f g : ZMod N → ℝ) : dot a f (-g) = -dot a f g := by simp [dot]

theorem γ_nonneg (K K' : State 𝔉 a N) (s : ℝ) : 0 ≤ K.γ K' s := (𝔉.lo_nonneg _ (K.seg K' s).mem).trans (K.γ_mem K' s).1

theorem Γ_nonneg (K : State 𝔉 a N) : 0 ≤ 𝔉.Γ := (γ_nonneg K K 0).trans (K.γ_mem K 0).2

theorem c_sub_c (h : K.q ≤ K'.q) : K.c - K'.c ∈ Icc 0 (𝔉.Γ * (K'.q - K.q)) := by
  rw [← sub_nonneg] at h
  --> h : 0 ≤ K'.q - K.q
  have h1 := (K.rate_c K').sub_le unitInterval.one_mem fun s _ => neg_nonpos.2 (mul_nonneg (γ_nonneg K K' s) h)
  --> h1 : (K.seg K' 1).c - (K.seg K' 0).c ≤ 1 * 0
  have h2 := (K.rate_c K').le_sub unitInterval.one_mem fun s _ => neg_le_neg (mul_le_mul_of_nonneg_right (K.γ_mem K' s).2 h)
  --> h2 : 1 * -(𝔉.Γ * (K'.q - K.q)) ≤ (K.seg K' 1).c - (K.seg K' 0).c
  rw [K.seg_zero, K.seg_one] at h1 h2
  --> h1 : K'.c - K.c ≤ 1 * 0;  h2 : 1 * -(𝔉.Γ * (K'.q - K.q)) ≤ K'.c - K.c
  constructor <;> linarith

theorem rate_affine (α β : ℝ) : Rate (fun s => α + s * β) fun _ => β := .of_deriv fun _ _ => (hasDerivAt_mul_const β).const_add α

namespace Leg
variable (L : Leg K K' δ x)
include L

theorem sg (hs : s ∈ Ico 0 1) : Signs (K.seg K' s) := L.signs s ⟨hs.1, hs.2.le⟩

theorem top : Signs K := K.seg_zero K' ▸ L.signs 0 unitInterval.zero_mem

theorem bot : Signs K' := K.seg_one K' ▸ L.signs 1 unitInterval.one_mem

theorem mass_nonneg : 0 ≤ mass a δ := Chain.mass_nonneg K.ferro.1.le L.δ_nonneg

theorem dot_nonneg : 0 ≤ dot a δ δ := Chain.dot_nonneg K.ferro.1.le L.δ_nonneg L.δ_nonneg

theorem rate_F : Rate (fun s => 2 * (K.seg K' s).F) fun s => dF (K.seg K' s) δ x :=
  ((K.rate_F K').const_mul 2).congr fun s _ => by rw [L.D, L.q, dot_neg, dF]; /-> ⊢ 2 * ((-dot a (K.seg K' s).R δ + (K.seg K' s).Q * x) / 2) = (K.seg K' s).Q * x - dot a (K.seg K' s).R δ -/ ring

theorem rate_R (τ : ZMod N) : Rate (fun s => (K.seg K' s).R τ) fun s => dR (K.seg K' s) δ x τ :=
  (K.rate_R K' τ).congr fun s _ => by rw [L.D, L.q, dot_neg, dR, Pi.neg_apply]; /-> ⊢ -dot a ((K.seg K' s).𝕃 τ) δ - -δ τ - (K.seg K' s).κ τ * x = δ τ - dot a ((K.seg K' s).𝕃 τ) δ - (K.seg K' s).κ τ * x -/ ring

theorem rate_T : Rate (fun s => (K.seg K' s).T) fun s => dT (K.seg K' s) (K.γ K' s) δ x :=
  (K.rate_T K').congr fun s _ => by rw [L.D, L.q, dot_neg, dT, neg_neg]

theorem rate_dF : Rate (fun s => dF (K.seg K' s) δ x) fun s => ddF (K.seg K' s) (K.γ K' s) δ x := by
  have h := K.rate_F' K'
  simp only [L.D, L.q, dot_neg, neg_add_eq_sub, Pi.neg_apply, neg_sq, ← neg_sub', sub_sq_comm x] at h
  --> h : Rate (fun s => (K.seg K' s).Q * x - dot a (K.seg K' s).R δ) fun s => ((dot a (fun x => (K.seg K' s).T - 1 + (K.seg K' s).ϑ * (K.seg K' s).t x) fun x => δ x ^ 2) - dot a (K.seg K' s).κ fun τ => (δ τ - x) ^ 2) - ((K.seg K' s).ϑ * (K.seg K' s).c₁ + K.γ K' s * ((K.seg K' s).Z - 1)) * x ^ 2 - a ^ 2 / 2 * ∑ x, ∑ x_1, (K.seg K' s).𝕃 x x_1 * (δ x - δ x_1) ^ 2
  refine h.congr fun s _ => ?_
  --> s : ℝ;  x✝ : s ∈ Ico 0 1
  --> ⊢ ((dot a (fun x => (K.seg K' s).T - 1 + (K.seg K' s).ϑ * (K.seg K' s).t x) fun x => δ x ^ 2) - dot a (K.seg K' s).κ fun τ => (δ τ - x) ^ 2) - ((K.seg K' s).ϑ * (K.seg K' s).c₁ + K.γ K' s * ((K.seg K' s).Z - 1)) * x ^ 2 - a ^ 2 / 2 * ∑ x, ∑ x_1, (K.seg K' s).𝕃 x x_1 * (δ x - δ x_1) ^ 2 = ddF (K.seg K' s) (K.γ K' s) δ x
  rw [dot_add', dot_const, dot_left, State.Z_eq, ddF, dT, form]
  simp only [sq (δ _), dot_eq_mass]
  ring

theorem seg_ϑ (hs : s ∈ Icc 0 1) : K.ϑ + s * mass a δ - (K.seg K' s).ϑ ∈ Icc 0 (𝔉.Γ * (s * x)) := by
  have q := K.seg_q K' hs
  --> q : (K.seg K' s).q = K.q + s * (K'.q - K.q)
  rw [L.q] at q
  --> q : (K.seg K' s).q = K.q + s * x
  convert c_sub_c ((le_add_of_nonneg_right (mul_nonneg hs.1 L.x_nonneg)).trans q.ge) using 1
  --> ⊢ Icc 0 (𝔉.Γ * (s * x)) = Icc 0 (𝔉.Γ * ((K.seg K' s).q - K.q))
  · rw [q, add_sub_cancel_left]
  --> ⊢ K.ϑ + s * mass a δ - (K.seg K' s).ϑ = K.c - (K.seg K' s).c
  · simp only [Site.ϑ, K.seg_D K' hs, L.D, Pi.add_def, Pi.smul_apply, Pi.neg_apply, smul_eq_mul]
    --> ⊢ K.c - mass a K.D + s * mass a δ - ((K.seg K' s).c - mass a fun i => K.D i + s * -δ i) = K.c - (K.seg K' s).c
    msplit
    --> ⊢ K.c - mass a K.D + s * mass a δ - ((K.seg K' s).c - (mass a K.D + s * -mass a δ)) = K.c - (K.seg K' s).c
    ring

theorem ϑ : K.ϑ + mass a δ - K'.ϑ ∈ Icc 0 (𝔉.Γ * x) := by simpa only [one_mul, K.seg_one] using L.seg_ϑ unitInterval.one_mem

theorem R_le {τ : ZMod N} (h : δ τ = 0) : K'.R τ ≤ K.R τ := by
  have := (L.rate_R τ).sub_le (x := 0) unitInterval.one_mem fun s hs => by
    --> s : ℝ;  hs : s ∈ Ico 0 1  ⊢ dR (K.seg K' s) δ x τ ≤ 0
    rw [dR, h]
    --> ⊢ 0 - dot a ((K.seg K' s).𝕃 τ) δ - (K.seg K' s).κ τ * x ≤ 0
    linarith [mul_nonneg ((L.sg hs).κ_nonneg τ) L.x_nonneg,
      Chain.dot_nonneg K.ferro.1.le ((K.seg K' s).𝕃_nonneg τ · (L.sg hs).1) L.δ_nonneg]
  --> this : (K.seg K' 1).R τ - (K.seg K' 0).R τ ≤ 1 * 0
  rwa [K.seg_zero, K.seg_one, mul_zero, sub_nonpos] at this

theorem Q_le (h : x = 0) : K.Q ≤ K'.Q := by
  have := (K.rate_Q K').le_sub (x := 0) unitInterval.one_mem fun s hs => by
    --> s : ℝ;  hs : s ∈ Ico 0 1
    --> ⊢ 0 ≤ -dot a (K.seg K' s).κ (K'.D - K.D) - (mass a (K.seg K' s).κ + (K.seg K' s).ϑ * (K.seg K' s).c₁ + K.γ K' s * ((K.seg K' s).Z - 1)) * (K'.q - K.q)
    simpa [L.D, L.q, h, dot_neg] using Chain.dot_nonneg K.ferro.1.le (L.sg hs).κ_nonneg L.δ_nonneg
  --> this : 1 * 0 ≤ (K.seg K' 1).Q - (K.seg K' 0).Q
  rwa [K.seg_zero, K.seg_one, mul_zero, sub_nonneg] at this

/-- Supermodularity. -/
theorem dF_le {δ' : ZMod N → ℝ} {x' : ℝ} (h0 : ∀ τ, 0 ≤ δ' τ) (h : ∀ τ, δ τ = 0 ∨ δ' τ = 0) (hx0 : 0 ≤ x') (hx : x = 0 ∨ x' = 0) :
    dF K δ' x' ≤ dF K' δ' x' :=
  sub_le_sub (hx.elim (fun h => mul_le_mul_of_nonneg_right (L.Q_le h) hx0) fun h => by simp [h])
    (mass_mono K.ferro.1.le fun τ => (h τ).elim (fun h => mul_le_mul_of_nonneg_right (L.R_le h) (h0 τ)) fun h => by simp [h])

theorem T_le (h : K.ϑ + mass a δ ≤ 0.1) (hs : s ∈ Icc 0 1) : (1 - 3 * mass a δ) * (K.seg K' s).T ≤ K.T := by
  have m := L.mass_nonneg
  --> m : 0 ≤ mass a δ
  have := ((rate_affine 1 (-3 * mass a δ)).mul L.rate_T).sub_le (x := 0) hs fun t ht => by
    --> t : ℝ;  ht : t ∈ Ico 0 s
    --> ⊢ -3 * mass a δ * (K.seg K' t).T + (1 + t * (-3 * mass a δ)) * dT (K.seg K' t) (K.γ K' t) δ x ≤ 0
    replace ht : t ∈ Icc 0 1 := ⟨ht.1, ht.2.le.trans hs.2⟩
    have l := mul_le_of_le_one_left m ht.2
    --> l : t * mass a δ ≤ mass a δ
    have d := (L.signs t ht).dT_le L.δ_nonneg L.x_nonneg (γ_nonneg K K' t) (by linarith [(L.seg_ϑ ht).1])
    --> d : dT (K.seg K' t) (K.γ K' t) δ x ≤ 3 * (K.seg K' t).T * mass a δ
    linarith [mul_le_mul_of_nonneg_left d (a := 1 - 3 * t * mass a δ) (by linarith [L.top.1]),
      mul_nonneg (mul_nonneg ht.1 (T_nonneg (K.seg K' t))) (mul_nonneg m m)]
  --> this : (1 + s * (-3 * mass a δ)) * (K.seg K' s).T - (1 + 0 * (-3 * mass a δ)) * (K.seg K' 0).T ≤ s * 0
  rw [K.seg_zero] at this
  --> this : (1 + s * (-3 * mass a δ)) * (K.seg K' s).T - (1 + 0 * (-3 * mass a δ)) * K.T ≤ s * 0
  linarith [mul_le_of_le_one_left (mul_nonneg m (T_nonneg (K.seg K' s))) hs.2]

theorem le_T' (hx : x = 0) (h : mass a δ ≤ 1 / 3) : (1 - 3 * mass a δ) * K.T ≤ K'.T := by
  subst hx
  --> L : Leg K K' δ 0
  have m := L.mass_nonneg
  --> m : 0 ≤ mass a δ
  have := ((rate_affine (1 - 3 * mass a δ) (3 * mass a δ)).mul L.rate_T).le_sub (x := 0) unitInterval.one_mem fun t ht => by
    --> t : ℝ;  ht : t ∈ Ico 0 1
    --> ⊢ 0 ≤ 3 * mass a δ * (K.seg K' t).T + (1 - 3 * mass a δ + t * (3 * mass a δ)) * dT (K.seg K' t) (K.γ K' t) δ 0
    have d := (L.sg ht).le_dT L.δ_nonneg le_rfl (K.γ_mem K' t).2
    --> d : -(3 * (K.seg K' t).T * mass a δ) - 7 * max (K.seg K' t).T 1 * 0 ≤ dT (K.seg K' t) (K.γ K' t) δ 0
    linarith [mul_le_mul_of_nonneg_left d (a := 1 - 3 * (1 - t) * mass a δ) (by linarith [mul_nonneg ht.1 m]),
      mul_le_of_le_one_left (mul_nonneg (T_nonneg (K.seg K' t)) (mul_nonneg m m)) ht.2.le]
  --> this : 1 * 0 ≤ (1 - 3 * mass a δ + 1 * (3 * mass a δ)) * (K.seg K' 1).T - (1 - 3 * mass a δ + 0 * (3 * mass a δ)) * (K.seg K' 0).T
  rw [K.seg_zero, K.seg_one] at this
  --> this : 1 * 0 ≤ (1 - 3 * mass a δ + 1 * (3 * mass a δ)) * K'.T - (1 - 3 * mass a δ + 0 * (3 * mass a δ)) * K.T
  linarith

theorem le_T (hM : 1 ≤ M) (h : ∀ s ∈ Icc 0 1, (K.seg K' s).T ≤ M) (hs : s ∈ Icc 0 1) :
    s * -((3 * mass a δ + 7 * x) * M) ≤ (K.seg K' s).T - K.T := by
  refine (L.rate_T.le_sub hs fun t ht => ?_).trans_eq (by rw [K.seg_zero])
  --> t : ℝ;  ht : t ∈ Ico 0 s  ⊢ -((3 * mass a δ + 7 * x) * M) ≤ dT (K.seg K' t) (K.γ K' t) δ x
  replace ht : t ∈ Icc 0 1 := ⟨ht.1, ht.2.le.trans hs.2⟩
  linarith [(L.signs t ht).le_dT L.δ_nonneg L.x_nonneg (K.γ_mem K' t).2, mul_le_mul_of_nonneg_left (h t ht) L.mass_nonneg,
    mul_le_mul_of_nonneg_left (max_le (h t ht) hM) L.x_nonneg]

theorem star (hx : x = 0) : K'.ϑ * (1 - K'.T) - K.ϑ * (1 - K.T) ≤ dot a K'.R (above δ 0) - dot a K.R (above δ 0) := by
  subst hx
  --> L : Leg K K' δ 0
  have := ((rate_affine K.ϑ (mass a δ)).mul ((Rate.const 1).sub L.rate_T)).le (.dot (a := a) L.rate_R (above δ 0)) le_rfl
    unitInterval.one_mem fun s hs => by
      --> s : ℝ;  hs : s ∈ Ico 0 1
      --> ⊢ mass a δ * (1 - (K.seg K' s).T) + (K.ϑ + s * mass a δ) * (0 - dT (K.seg K' s) (K.γ K' s) δ 0) ≤ dot a (dR (K.seg K' s) δ 0) (above δ 0)
      refine le_trans ?_ (flux (L.sg hs).1 δ 0 0)
      --> ⊢ … ≤ (1 - (K.seg K' s).T) * dot a δ (above δ 0) + dot a (fun τ => ((K.seg K' s).κ τ - (K.seg K' s).ϑ * (K.seg K' s).t τ) * δ τ - (K.seg K' s).κ τ * 0) (above δ 0)
      have := dot_above_zero (a := a) L.δ_nonneg fun _ => 1
      --> this : dot a (fun τ => 1 * δ τ) (above δ 0) = dot a (fun x => 1) δ
      simp only [one_mul, dot_one] at this
      --> this : dot a (fun τ => δ τ) (above δ 0) = mass a δ
      simp only [dT, mul_zero, sub_zero, dot_above_zero L.δ_nonneg, this]
      --> ⊢ mass a δ * (1 - (K.seg K' s).T) + (K.ϑ + s * mass a δ) * (0 - dot a (K.seg K' s).t δ) ≤ (1 - (K.seg K' s).T) * mass a δ + dot a (fun τ => (K.seg K' s).κ τ - (K.seg K' s).ϑ * (K.seg K' s).t τ) δ
      rw [show (K.seg K' s).ϑ = K.ϑ + s * mass a δ by linarith [(L.seg_ϑ ⟨hs.1, hs.2.le⟩).1, (L.seg_ϑ ⟨hs.1, hs.2.le⟩).2]]
      --> ⊢ … ≤ (1 - (K.seg K' s).T) * mass a δ + dot a (fun τ => (K.seg K' s).κ τ - (K.ϑ + s * mass a δ) * (K.seg K' s).t τ) δ
      msplit
      --> ⊢ … ≤ (1 - (K.seg K' s).T) * mass a δ + (dot a (K.seg K' s).κ δ - (K.ϑ + s * mass a δ) * dot a (K.seg K' s).t δ)
      linarith [Chain.dot_nonneg K.ferro.1.le (L.sg hs).κ_nonneg L.δ_nonneg]
  --> this : (K.ϑ + 1 * mass a δ) * (1 - (K.seg K' 1).T) - (K.ϑ + 0 * mass a δ) * (1 - (K.seg K' 0).T) ≤ dot a (K.seg K' 1).R (above δ 0) - dot a (K.seg K' 0).R (above δ 0)
  rw [show K'.ϑ = K.ϑ + mass a δ by linarith [L.ϑ.1, L.ϑ.2]]
  --> ⊢ (K.ϑ + mass a δ) * (1 - K'.T) - K.ϑ * (1 - K.T) ≤ dot a K'.R (above δ 0) - dot a K.R (above δ 0)
  rw [K.seg_zero, K.seg_one] at this
  --> this : (K.ϑ + 1 * mass a δ) * (1 - K'.T) - (K.ϑ + 0 * mass a δ) * (1 - K.T) ≤ dot a K'.R (above δ 0) - dot a K.R (above δ 0)
  linarith

end Leg

/-- What Kato's inequality says about `T` along a leg. -/
structure Kato (K K' : State 𝔉 a N) (δ : ZMod N → ℝ) (x e b : ℝ) : Prop where
  anti : ∀ s ≥ 0, ∀ t ∈ Icc s 1, (K.seg K' t).T ≤ (K.seg K' s).T + 4 * b
  by_q : ∀ g, (∀ s ∈ Icc 0 1, g ≤ K.γ K' s * (K.seg K' s).X) → K'.T + g * x ≤ K.T + 4 * b
  by_mass : ∀ g c, (∀ s ∈ Icc 0 1, g ≤ K.γ K' s * (K.seg K' s).X) → (∀ s ∈ Icc 0 1, (K.seg K' s).c₁ ≤ c) →
    K'.T + 0.05 * mass a δ + g * x ≤ K.T + 8 * b + (e - x) * c

theorem Kato.mem (h : Kato K K' δ x e b) (hs : s ∈ Icc 0 1) : (K.seg K' s).T ∈ Icc (K'.T - 4 * b) (K.T + 4 * b) :=
  ⟨by simpa [K.seg_one] using h.anti s hs.1 1 ⟨hs.2, le_rfl⟩, by simpa [K.seg_zero] using h.anti 0 le_rfl s hs⟩

theorem Leg.kato (L : Leg K K' δ x) (hη : η ∈ Icc (K.ϑ + mass a δ) (1 / 4)) (he : e ∈ Icc x (2 * x)) (hx : x ≤ (1 - 2 * η) * e)
    (hT : K.T ≤ 1 + 1.52587890625e-12) (hb : dot a K'.R (above δ e) - dot a K.R (above δ e) ≤ 3e-8) : Kato K K' δ x e 4e-8 := by
  obtain ⟨m0, m1⟩ := dot_above K.ferro.1.le L.δ_nonneg e
  --> m0 : 0 ≤ dot a δ (above δ e);  m1 : dot a δ (above δ e) ≤ mass a δ
  set m := dot a δ (above δ e)
  have e0 := L.x_nonneg.trans he.1
  --> e0 : 0 ≤ e
  obtain ⟨W, W', r, tot, l⟩ : ∃ W W', Rate W W' ∧ W 1 - W 0 ≤ 4e-8 ∧
      ∀ s ∈ Ico 0 1, (dot a (K.seg K' s).κ fun τ => max (δ τ - e) 0) ∈ Icc 0 (2 * W' s) ∧
        dT (K.seg K' s) (K.γ K' s) δ x ≤ 4 * W' s - K.γ K' s * (K.seg K' s).X * x := by
    refine ⟨_, _, (Rate.dot (a := a) L.rate_R (above δ e)).add ((rate_affine (-m) m).mul (L.rate_T.sub (.const 1))), ?_, fun s hs => ?_⟩
    --> ⊢ dot a (K.seg K' 1).R (above δ e) + (-m + 1 * m) * ((K.seg K' 1).T - 1) - (dot a (K.seg K' 0).R (above δ e) + (-m + 0 * m) * ((K.seg K' 0).T - 1)) ≤ 4e-8
    · simp only [K.seg_zero, K.seg_one]
      --> ⊢ dot a K'.R (above δ e) + (-m + 1 * m) * (K'.T - 1) - (dot a K.R (above δ e) + (-m + 0 * m) * (K.T - 1)) ≤ 4e-8
      linarith [mul_le_mul_of_nonneg_left hT m0, hη.1, hη.2, L.top.1]
    --> s : ℝ;  hs : s ∈ Ico 0 1
    --> ⊢ … ∈ Icc 0 (2 * (dot a (dR (K.seg K' s) δ x) (above δ e) + (m * ((K.seg K' s).T - 1) + (-m + s * m) * (dT (K.seg K' s) (K.γ K' s) δ x - 0)))) ∧ dT (K.seg K' s) (K.γ K' s) δ x ≤ 4 * (dot a (dR (K.seg K' s) δ x) (above δ e) + (m * ((K.seg K' s).T - 1) + (-m + s * m) * (dT (K.seg K' s) (K.γ K' s) δ x - 0))) - K.γ K' s * (K.seg K' s).X * x
    have S := L.sg hs
    --> S : Signs (K.seg K' s)
    have ϑ := (L.seg_ϑ ⟨hs.1, hs.2.le⟩).1
    --> ϑ : 0 ≤ K.ϑ + s * mass a δ - (K.seg K' s).ϑ
    have s1 := sub_nonneg.2 hs.2.le
    --> s1 : 0 ≤ 1 - s
    have l := mul_le_mul_of_nonneg_left m1 s1
    --> l : (1 - s) * m ≤ (1 - s) * mass a δ
    have w := mul_nonneg s1 m0
    --> w : 0 ≤ (1 - s) * m
    have f := S.flux_cut δ e0 (hx.trans (mul_le_mul_of_nonneg_right (by linarith [hη.1]) e0))
    --> f : ((1 - (K.seg K' s).T) * dot a δ (above δ e) + (1 - 2 * (K.seg K' s).ϑ) * dot a (K.seg K' s).κ fun τ => max (δ τ - e) 0) ≤ dot a (dR (K.seg K' s) δ x) (above δ e)
    have v0 := Chain.dot_nonneg K.ferro.1.le S.κ_nonneg fun τ => le_max_right (δ τ - e) 0
    --> v0 : 0 ≤ dot a (K.seg K' s).κ fun τ => max (δ τ - e) 0
    have t := (S.dot_t_cut L.δ_nonneg e0).1
    --> t : dot a (K.seg K' s).t δ ≤ (2 * dot a (K.seg K' s).κ fun τ => max (δ τ - e) 0) + (K.seg K' s).c₁ * e / 2
    generalize (dot a (K.seg K' s).κ fun τ => max (δ τ - e) 0) = v at *
    --> v : ℝ;  f : … + (1 - 2 * (K.seg K' s).ϑ) * v ≤ …;  v0 : 0 ≤ v
    --> t : dot a (K.seg K' s).t δ ≤ 2 * v + (K.seg K' s).c₁ * e / 2
    --> ⊢ v ∈ Icc 0 (2 * (dot a (dR (K.seg K' s) δ x) (above δ e) + (m * ((K.seg K' s).T - 1) + (-m + s * m) * (dT (K.seg K' s) (K.γ K' s) δ x - 0)))) ∧ dT (K.seg K' s) (K.γ K' s) δ x ≤ 4 * (dot a (dR (K.seg K' s) δ x) (above δ e) + (m * ((K.seg K' s).T - 1) + (-m + s * m) * (dT (K.seg K' s) (K.γ K' s) δ x - 0))) - K.γ K' s * (K.seg K' s).X * x
    replace t : dT (K.seg K' s) (K.γ K' s) δ x ≤ 2 * v - K.γ K' s * (K.seg K' s).X * x := by
      unfold dT
      --> ⊢ dot a (K.seg K' s).t δ - ((K.seg K' s).c₁ + K.γ K' s * (K.seg K' s).X) * x ≤ …
      linarith [mul_le_mul_of_nonneg_left he.2 S.c₁_nonneg]
    have := mul_le_mul_of_nonneg_left (t.trans (sub_le_self _ (mul_nonneg (mul_nonneg (γ_nonneg ..) (X_nonneg _)) L.x_nonneg))) w
    --> this : (1 - s) * m * dT (K.seg K' s) (K.γ K' s) δ x ≤ (1 - s) * m * (2 * v)
    have : ((K.seg K' s).ϑ + (1 - s) * m) * v ≤ 1 / 4 * v := mul_le_mul_of_nonneg_right (by linarith [hη.1, hη.2]) v0
    exact ⟨⟨v0, by linarith⟩, by linarith⟩
  have pos s (hs : s ∈ Ico 0 1) : 0 ≤ W' s := by linarith [(l s hs).1.1, (l s hs).1.2]
  refine ⟨fun s hs t ht => ?_, fun g h => ?_, fun g c h h' => ?_⟩
  --> s : ℝ;  hs : s ≥ 0;  t : ℝ;  ht : t ∈ Icc s 1  ⊢ (K.seg K' t).T ≤ (K.seg K' s).T + 4 * 4e-8
  · have h1 := (Rate.const 0).le r le_rfl ⟨hs, ht.1.trans ht.2⟩ fun u hu => pos u (Ico_subset_Ico_right (ht.1.trans ht.2) hu)
    --> h1 : 0 - 0 ≤ W s - W 0
    have h2 := (Rate.const 0).le r (hs.trans ht.1) ⟨ht.2, le_rfl⟩ fun u hu => pos u (Ico_subset_Ico_left (hs.trans ht.1) hu)
    --> h2 : 0 - 0 ≤ W 1 - W t
    have := L.rate_T.le (r.const_mul 4) hs ht fun u hu => (l u (Ico_subset_Ico hs ht.2 hu)).2.trans
      (sub_le_self _ (mul_nonneg (mul_nonneg (γ_nonneg ..) (X_nonneg _)) L.x_nonneg))
    --> this : (K.seg K' t).T - (K.seg K' s).T ≤ 4 * W t - 4 * W s
    linarith
  --> g : ℝ;  h : ∀ s ∈ Icc 0 1, g ≤ K.γ K' s * (K.seg K' s).X  ⊢ K'.T + g * x ≤ K.T + 4 * 4e-8
  · have := (L.rate_T.sub (r.const_mul 4)).sub_le (x := -(g * x)) unitInterval.one_mem fun s hs => by
      --> s : ℝ;  hs : s ∈ Ico 0 1  ⊢ dT (K.seg K' s) (K.γ K' s) δ x - 4 * W' s ≤ -(g * x)
      linarith [(l s hs).2, mul_le_mul_of_nonneg_right (h s ⟨hs.1, hs.2.le⟩) L.x_nonneg]
    --> this : (K.seg K' 1).T - 4 * W 1 - ((K.seg K' 0).T - 4 * W 0) ≤ 1 * -(g * x)
    rw [K.seg_zero, K.seg_one] at this
    --> this : K'.T - 4 * W 1 - (K.T - 4 * W 0) ≤ 1 * -(g * x)
    linarith
  --> g c : ℝ;  h : ∀ s ∈ Icc 0 1, g ≤ K.γ K' s * (K.seg K' s).X;  h' : ∀ s ∈ Icc 0 1, (K.seg K' s).c₁ ≤ c
  --> ⊢ K'.T + 5e-2 * mass a δ + g * x ≤ K.T + 8 * 4e-8 + (e - x) * c
  · have := (L.rate_T.sub (r.const_mul 8)).sub_le (x := (e - x) * c - g * x - 0.05 * mass a δ) unitInterval.one_mem fun s hs => by
      --> s : ℝ;  hs : s ∈ Ico 0 1
      --> ⊢ dT (K.seg K' s) (K.γ K' s) δ x - 8 * W' s ≤ (e - x) * c - g * x - 5e-2 * mass a δ
      unfold dT
      --> ⊢ dot a (K.seg K' s).t δ - ((K.seg K' s).c₁ + K.γ K' s * (K.seg K' s).X) * x - 8 * W' s ≤ …
      linarith [(l s hs).1.2, mul_le_mul_of_nonneg_right (h s ⟨hs.1, hs.2.le⟩) L.x_nonneg,
        mul_le_mul_of_nonneg_right (h' s ⟨hs.1, hs.2.le⟩) (sub_nonneg.2 he.1), ((L.sg hs).dot_t_cut L.δ_nonneg e0).2]
    --> this : (K.seg K' 1).T - 8 * W 1 - ((K.seg K' 0).T - 8 * W 0) ≤ 1 * ((e - x) * c - g * x - 5e-2 * mass a δ)
    rw [K.seg_zero, K.seg_one] at this
    --> this : K'.T - 8 * W 1 - (K.T - 8 * W 0) ≤ 1 * ((e - x) * c - g * x - 5e-2 * mass a δ)
    linarith

end QSK.Concave
end

section -- Concave.Signs
/-! `Signs` follows from crude bounds on the law of the field. -/

namespace QSK.Concave

open MeasureTheory Set Many Chain QSK.Path

variable {a : ℝ} {N : ℕ} [NeZero N] {𝔉 : Family} {K : State 𝔉 a N}

structure Calm (K : State 𝔉 a N) : Prop where
  Γ : 𝔉.Γ ≤ 1.1
  ϑ : 0 ≤ K.ϑ
  z : K.z 0 ≤ 2
  n : ∀ h > 0, 0 ≤ K.n h
  c₀ : 0.05 ≤ ∫ h in Ioi 0, K.n h * (K.m h * K.χ h ^ 2)
  score : ∀ h > 0, K.law.u h ≤ (3 * h + 1.1) * K.law.p h
  zero : K.law.p 0 ≤ 1.4
  cov : ∀ φ ψ : ℝ → ℝ, Bdd φ → Bdd ψ → AntitoneOn φ (Ici 0) → AntitoneOn ψ (Ici 0) →
    K.law.B φ ψ ≤ 𝔉.Γ * (K.law.E (fun h => φ h * ψ h) - K.law.E φ * K.law.E ψ)

theorem bdd_mul_z (K : Site a N) : Bdd fun h => h * K.z h := by
  have l h (hh : 0 ≤ h) : |h * K.z h| ≤ 1 := by
    obtain ⟨ξ, m, e⟩ := mvt K.deriv_m 0 h
    --> ξ : ℝ;  m : ξ ∈ uIcc 0 h;  e : K.m h - K.m 0 = (h - 0) * K.z ξ
    rw [uIcc_of_le hh] at m
    --> m : ξ ∈ Icc 0 h
    rw [abs_of_nonneg (mul_nonneg hh (K.z_pos h).le)]
    --> ⊢ h * K.z h ≤ 1
    linarith [mul_le_mul_of_nonneg_left (K.z_anti m.1 hh m.2) hh, K.m_zero, lt_of_abs_lt (K.abs_m_lt h)]
  exact ⟨by fun_prop, 1, fun h => (le_total 0 h).elim (l h) fun hh => by simpa [K.z_neg] using l (-h) (by linarith)⟩

namespace Calm
variable (C : Calm K)
include C

theorem χ_le (h : ℝ) : K.χ h ≤ 2 := by
  linarith [K.z_eq h, K.z_le_zero h, C.z, mul_nonneg C.ϑ (mul_pos (K.χ_pos h) (K.z_pos h)).le]

theorem stein {φ φ' : ℝ → ℝ} (d : ∀ h, HasDerivAt φ (φ' h) h) (l : ∀ h > 0, 0 ≤ φ h) (hφ : Bdd φ) (hφ' : Tame φ') :
    -(K.law.p 0 * φ 0) ≤ K.law.E φ' := by
  linarith [K.law.stein d hφ hφ', setIntegral_nonneg (μ := volume) measurableSet_Ioi fun h hh =>
    mul_nonneg ((C.n h hh).trans (K.n_le h)) (l h hh)]

theorem neg_t (τ : ZMod N) : -K.t τ ≤ 3 * K.T := by
  have s := C.stein (fun h => ((K.deriv_χ h).fun_mul (((K.deriv_χ h).const_mul K.ϑ).const_sub 2)).fun_mul (K.deriv_g τ h))
    (fun h hh => mul_nonneg (mul_nonneg (K.χ_pos h).le (by linarith [K.one_sub_pos h])) (K.g_nonneg τ hh.le)) (by l1) (by l1)
  --> s : -(K.law.p 0 * (K.χ 0 * (2 - K.ϑ * K.χ 0) * K.g τ 0)) ≤ K.law.E fun h => (K.χ' h * (2 - K.ϑ * K.χ h) + K.χ h * -(K.ϑ * K.χ' h)) * K.g τ h + K.χ h * (2 - K.ϑ * K.χ h) * K.g' τ h
  rw [K.g_zero] at s
  --> s : -(K.law.p 0 * (K.χ 0 * (2 - K.ϑ * K.χ 0) * 0)) ≤ …
  have p h := (mul_pos (K.χ_pos h) (K.z_pos h)).le
  --> p : ∀ (h : ℝ), 0 ≤ K.χ h * K.z h
  have b : _ ≤ 𝔉.Γ * K.T := (C.cov (fun h => K.χ h * K.z h) (K.G τ) (by l1) (by l1)
    (fun x hx y hy l => mul_le_mul (K.χ_anti hx hy l) (K.z_anti hx hy l) (K.z_pos y).le (K.χ_pos x).le) (K.G_anti τ)).trans
    (mul_le_mul_of_nonneg_left ((sub_le_self _ (mul_nonneg (T_nonneg K) (K.law.E_nonneg fun h _ => K.G_nonneg τ h))).trans
      (K.law.E_mono fun h _ => mul_le_of_le_one_right (p h) ((K.G_le τ h).trans (sub_le_self _ (sq_nonneg _))))) (Γ_nonneg K))
  --> b : K.law.B (fun h => K.χ h * K.z h) (K.G τ) ≤ 𝔉.Γ * K.T
  have key {x y z B : ℝ} (s : -(z * 0) ≤ x) (b : B ≤ 𝔉.Γ * K.T) (h : x / 2 - y ≤ 2 * K.T) : -(y - B / 2) ≤ 3 * K.T := by
    linarith [mul_le_mul_of_nonneg_left C.Γ (T_nonneg K), T_nonneg K]
  rw [mul_zero] at s
  --> s : -(K.law.p 0 * 0) ≤ …
  refine key s b ?_
  --> ⊢ ((K.law.E fun h => (K.χ' h * (2 - K.ϑ * K.χ h) + K.χ h * -(K.ϑ * K.χ' h)) * K.g τ h + K.χ h * (2 - K.ϑ * K.χ h) * K.g' τ h) / 2 - K.law.E fun h => K.χ h * (2 - K.ϑ * K.χ h) * K.g' τ h / 2 - K.χ h ^ 2 * K.z h) ≤ 2 * K.T
  unfold State.T
  --> ⊢ … ≤ 2 * K.law.E fun h => K.χ h * K.z h
  imerge
  --> ⊢ ∫ (a_1 : ℝ) in Ioi 0, K.law.p a_1 * ((K.χ' a_1 * (2 - K.ϑ * K.χ a_1) + K.χ a_1 * -(K.ϑ * K.χ' a_1)) * K.g τ a_1 + K.χ a_1 * (2 - K.ϑ * K.χ a_1) * K.g' τ a_1) / 2 - K.law.p a_1 * (K.χ a_1 * (2 - K.ϑ * K.χ a_1) * K.g' τ a_1 / 2 - K.χ a_1 ^ 2 * K.z a_1) ≤ ∫ (a_1 : ℝ) in Ioi 0, 2 * (K.law.p a_1 * (K.χ a_1 * K.z a_1))
  refine hmono fun h hh => ?_
  --> h : ℝ;  hh : h > 0
  --> ⊢ K.law.p h * ((K.χ' h * (2 - K.ϑ * K.χ h) + K.χ h * -(K.ϑ * K.χ' h)) * K.g τ h + K.χ h * (2 - K.ϑ * K.χ h) * K.g' τ h) / 2 - K.law.p h * (K.χ h * (2 - K.ϑ * K.χ h) * K.g' τ h / 2 - K.χ h ^ 2 * K.z h) ≤ 2 * (K.law.p h * (K.χ h * K.z h))
  have p0 := K.law.p_nonneg h
  --> p0 : 0 ≤ K.law.p h
  linear_combination mul_le_mul_of_nonneg_left (C.χ_le h) (mul_nonneg p0 (p h)) +
    mul_le_mul_of_nonneg_left (K.χ'_nonpos hh.le) (mul_nonneg (mul_nonneg p0 (K.one_sub_pos h).le) (K.g_nonneg τ hh.le))

theorem c₁_le : K.c₁ + 𝔉.Γ * K.X ≤ 7 * max K.T 1 := by
  have p h := (mul_pos (K.χ_pos h) (K.z_pos h)).le
  --> p : ∀ (h : ℝ), 0 ≤ K.χ h * K.z h
  have s := C.stein (fun h => (K.deriv_χ h).fun_mul ((((hasDerivAt_id' h).fun_mul (K.deriv_z h)).const_mul 3).fun_add
    ((K.deriv_z h).const_mul 1.1))) (fun h hh => by linarith [p h, mul_nonneg hh.le (p h)])
    (.mul (by l1) (.add (.mul (.const 3) (bdd_mul_z _)) (by l1))) (by l1)
  --> s : -(K.law.p 0 * (K.χ 0 * (3 * (0 * K.z 0) + 1.1 * K.z 0))) ≤ K.law.E fun h => K.χ' h * (3 * (h * K.z h) + 1.1 * K.z h) + K.χ h * (3 * (1 * K.z h + h * (K.χ' h * K.y' h ^ 2)) + 1.1 * (K.χ' h * K.y' h ^ 2))
  have X : K.X ≤ 2 * K.T := by
    unfold State.X State.T
    --> ⊢ (K.law.E fun h => K.χ h * K.z h ^ 2) ≤ 2 * K.law.E fun h => K.χ h * K.z h
    imerge
    --> ⊢ ∫ (h : ℝ) in Ioi 0, K.law.p h * (K.χ h * K.z h ^ 2) ≤ ∫ (a_1 : ℝ) in Ioi 0, 2 * (K.law.p a_1 * (K.χ a_1 * K.z a_1))
    exact hmono fun h _ => by linarith [mul_le_mul_of_nonneg_left ((K.z_le_zero h).trans C.z) (mul_nonneg (K.law.p_nonneg h) (p h))]
  have key {x : ℝ} (s : -6.2 ≤ x) (h : 2 * K.c₁ + x ≤ 3 * K.T) : K.c₁ + 𝔉.Γ * K.X ≤ 7 * max K.T 1 := by
    linarith [mul_le_mul_of_nonneg_left C.Γ (X_nonneg K), le_max_left K.T 1, le_max_right K.T 1]
  refine key (s.trans' (by
    --> ⊢ -6.2 ≤ -(K.law.p 0 * (K.χ 0 * (3 * (0 * K.z 0) + 1.1 * K.z 0)))
    linarith [mul_le_mul C.zero (mul_le_mul (C.χ_le 0) C.z (K.z_pos 0).le zero_le_two) (p 0) (by norm_num)])) ?_
  --> ⊢ (2 * K.c₁ + K.law.E fun h => K.χ' h * (3 * (h * K.z h) + 1.1 * K.z h) + K.χ h * (3 * (1 * K.z h + h * (K.χ' h * K.y' h ^ 2)) + 1.1 * (K.χ' h * K.y' h ^ 2))) ≤ 3 * K.T
  unfold State.c₁ State.T
  --> ⊢ (2 * ((∫ (h : ℝ) in Ioi 0, K.n h * (-K.χ' h * K.z h * (1 + K.y' h))) / 2) + …) ≤ 3 * K.law.E fun h => K.χ h * K.z h
  imerge
  --> ⊢ ∫ (a_1 : ℝ) in Ioi 0, 2 * (K.n a_1 * (-K.χ' a_1 * K.z a_1 * (1 + K.y' a_1)) / 2) + K.law.p a_1 * (K.χ' a_1 * (3 * (a_1 * K.z a_1) + 1.1 * K.z a_1) + K.χ a_1 * (3 * (1 * K.z a_1 + a_1 * (K.χ' a_1 * K.y' a_1 ^ 2)) + 1.1 * (K.χ' a_1 * K.y' a_1 ^ 2))) ≤ ∫ (a_1 : ℝ) in Ioi 0, 3 * (K.law.p a_1 * (K.χ a_1 * K.z a_1))
  refine hmono fun h hh => ?_
  --> h : ℝ;  hh : h > 0
  --> ⊢ 2 * (K.n h * (-K.χ' h * K.z h * (1 + K.y' h)) / 2) + K.law.p h * (K.χ' h * (3 * (h * K.z h) + 1.1 * K.z h) + K.χ h * (3 * (1 * K.z h + h * (K.χ' h * K.y' h ^ 2)) + 1.1 * (K.χ' h * K.y' h ^ 2))) ≤ 3 * (K.law.p h * (K.χ h * K.z h))
  have := mul_le_mul_of_nonneg_left ((K.n_le h).trans (C.score h hh))
    (mul_nonneg (neg_nonneg.2 (K.χ'_nonpos hh.le)) (mul_pos (K.z_pos h) (add_pos one_pos (K.y'_pos h))).le)
  --> this : -K.χ' h * (K.z h * (1 + K.y' h)) * K.n h ≤ -K.χ' h * (K.z h * (1 + K.y' h)) * ((3 * h + 1.1) * K.law.p h)
  unfold Site.z at *
  --> p : ∀ (h : ℝ), 0 ≤ K.χ h * (K.χ h * K.y' h)
  --> s : -(K.law.p 0 * (K.χ 0 * (3 * (0 * (K.χ 0 * K.y' 0)) + 1.1 * (K.χ 0 * K.y' 0)))) ≤ K.law.E fun h => K.χ' h * (3 * (h * (K.χ h * K.y' h)) + 1.1 * (K.χ h * K.y' h)) + K.χ h * (3 * (1 * (K.χ h * K.y' h) + h * (K.χ' h * K.y' h ^ 2)) + 1.1 * (K.χ' h * K.y' h ^ 2))
  --> this : -K.χ' h * (K.χ h * K.y' h * (1 + K.y' h)) * K.n h ≤ -K.χ' h * (K.χ h * K.y' h * (1 + K.y' h)) * ((3 * h + 1.1) * K.law.p h)
  --> ⊢ 2 * (K.n h * (-K.χ' h * (K.χ h * K.y' h) * (1 + K.y' h)) / 2) + K.law.p h * (K.χ' h * (3 * (h * (K.χ h * K.y' h)) + 1.1 * (K.χ h * K.y' h)) + K.χ h * (3 * (1 * (K.χ h * K.y' h) + h * (K.χ' h * K.y' h ^ 2)) + 1.1 * (K.χ' h * K.y' h ^ 2))) ≤ 3 * (K.law.p h * (K.χ h * (K.χ h * K.y' h)))
  linear_combination this

theorem signs : Signs K := by
  have ng τ h (hh : 0 < h) := mul_nonneg (C.n h hh) (K.g_nonneg τ hh.le)
  --> ng : ∀ (τ : ZMod N) (h : ℝ), 0 < h → 0 ≤ K.n h * K.g τ h
  have t τ (c : ℝ) (hc : c ∈ Icc 0 1) : K.t τ + c * (∫ h in Ioi 0, K.n h * (K.m h * K.χ h ^ 2)) ≤
      (1 + c) * ∫ h in Ioi 0, K.n h * K.g τ h * K.χ h / 2 := by
    grw [K.t_le τ]
    --> ⊢ (∫ (h : ℝ) in Ioi 0, K.n h * (K.χ h * K.g τ h / 2) - (K.law.u h * K.χ h - K.law.p h * (2 * K.χ' h)) * ((1 - K.ϑ * K.χ h) * (K.m h * K.z h - K.g τ h / 2))) + … ≤ …
    imerge
    --> ⊢ ∫ (a_1 : ℝ) in Ioi 0, K.n a_1 * (K.χ a_1 * K.g τ a_1 / 2) - (K.law.u a_1 * K.χ a_1 - K.law.p a_1 * (2 * K.χ' a_1)) * ((1 - K.ϑ * K.χ a_1) * (K.m a_1 * K.z a_1 - K.g τ a_1 / 2)) + c * (K.n a_1 * (K.m a_1 * K.χ a_1 ^ 2)) ≤ ∫ (a_1 : ℝ) in Ioi 0, (1 + c) * (K.n a_1 * K.g τ a_1 * K.χ a_1 / 2)
    refine hmono fun h hh => ?_
    --> h : ℝ;  hh : h > 0
    --> ⊢ K.n h * (K.χ h * K.g τ h / 2) - (K.law.u h * K.χ h - K.law.p h * (2 * K.χ' h)) * ((1 - K.ϑ * K.χ h) * (K.m h * K.z h - K.g τ h / 2)) + c * (K.n h * (K.m h * K.χ h ^ 2)) ≤ (1 + c) * (K.n h * K.g τ h * K.χ h / 2)
    have χ := (K.χ_pos h).le
    --> χ : 0 ≤ K.χ h
    have l : c * K.n h * K.χ h ≤ K.law.u h * K.χ h - K.law.p h * (2 * K.χ' h) := by
      linarith [mul_le_mul_of_nonneg_left ((mul_le_of_le_one_left (C.n h hh) hc.2).trans (K.n_le h)) χ,
        mul_le_mul_of_nonneg_left (K.χ'_nonpos hh.le) (K.law.p_nonneg h)]
    linear_combination mul_le_mul_of_nonneg_left l (mul_nonneg (K.one_sub_pos h).le (sub_nonneg.2 (K.g_le τ hh.le))) / 2 +
      mul_nonneg (mul_nonneg hc.1 C.ϑ) (mul_nonneg (ng τ h hh) (sq_nonneg (K.χ h))) / 2 - c * K.n h * K.χ h * K.m h * K.z_eq h
  refine ⟨C.ϑ, fun τ => div_nonneg (setIntegral_nonneg measurableSet_Ioi (ng τ)) zero_le_two, C.neg_t, C.c₁_le,
    fun τ => ∫ h in Ioi 0, K.n h * K.g τ h * K.χ h / 2, ?_, fun τ => ⟨⟨setIntegral_nonneg measurableSet_Ioi fun h hh =>
      div_nonneg (mul_nonneg (ng τ h hh) (K.χ_pos h).le) zero_le_two, ?_⟩, by linarith [t τ 0 unitInterval.zero_mem],
      by linarith [t τ 1 unitInterval.one_mem, C.c₀]⟩⟩
  --> ⊢ (2 * mass a fun τ => ∫ (h : ℝ) in Ioi 0, K.n h * K.g τ h * K.χ h / 2) ≤ K.c₁
  · unfold State.c₁
    --> ⊢ … ≤ (∫ (h : ℝ) in Ioi 0, K.n h * (-K.χ' h * K.z h * (1 + K.y' h))) / 2
    imerge
    --> ⊢ (∫ (a_1 : ℝ) in Ioi 0, 2 * mass a fun τ => K.n a_1 * K.g τ a_1 * K.χ a_1 / 2) ≤ ∫ (a_1 : ℝ) in Ioi 0, K.n a_1 * (-K.χ' a_1 * K.z a_1 * (1 + K.y' a_1)) / 2
    refine hmono fun h hh => ?_
    --> h : ℝ;  hh : h > 0
    --> ⊢ (2 * mass a fun τ => K.n h * K.g τ h * K.χ h / 2) ≤ K.n h * (-K.χ' h * K.z h * (1 + K.y' h)) / 2
    msplit
    --> ⊢ 2 * ((K.n h * mass a fun τ => K.g τ h) * K.χ h / 2) ≤ K.n h * (-K.χ' h * K.z h * (1 + K.y' h)) / 2
    rw [K.mass_g, Site.z]
    --> ⊢ 2 * (K.n h * -K.χ' h * K.χ h / 2) ≤ K.n h * (-K.χ' h * (K.χ h * K.y' h) * (1 + K.y' h)) / 2
    have y : 1 ≤ K.y' h := by linarith [K.y'_eq h, mul_nonneg C.ϑ (K.z_pos h).le]
    linear_combination mul_le_mul_of_nonneg_left (add_le_add y (one_le_pow₀ (n := 2) y))
      (mul_nonneg (mul_nonneg (C.n h hh) (K.χ_pos h).le) (neg_nonneg.2 (K.χ'_nonpos hh.le))) / 2
  --> τ : ZMod N  ⊢ (fun τ => ∫ (h : ℝ) in Ioi 0, K.n h * K.g τ h * K.χ h / 2) τ ≤ 2 * K.κ τ
  · unfold State.κ
    --> ⊢ (fun τ => ∫ (h : ℝ) in Ioi 0, K.n h * K.g τ h * K.χ h / 2) τ ≤ 2 * ((∫ (h : ℝ) in Ioi 0, K.n h * K.g τ h) / 2)
    imerge
    --> ⊢ ∫ (h : ℝ) in Ioi 0, K.n h * K.g τ h * K.χ h / 2 ≤ ∫ (a_1 : ℝ) in Ioi 0, 2 * (K.n a_1 * K.g τ a_1 / 2)
    exact hmono fun h hh => by linarith [mul_le_mul_of_nonneg_left (C.χ_le h) (ng τ h hh)]

end Calm

end QSK.Concave
end

section -- Calm.Barrier
/-! Bounds on the score make a state of the heat flow calm. -/

namespace QSK.Calm

noncomputable section

open MeasureTheory Set Many Chain Numerics Parisi QSK.Path

variable {a c h s t x y Γ : ℝ} {N : ℕ} [NeZero N] {F W W' : ℝ → ℝ}

theorem barrier (P : Law Γ) (F : ℝ → ℝ) (c : ℝ) (d : ∀ h, HasDerivAt W (W' h) h) (x0 : 0 ≤ x) (l : x ≤ y)
    (H : ∀ h ∈ Icc x y, 0 < h → P.p h * (c + W' h) ≤ F h + P.u h * W h) (hF : L1 F := by l1) :
    P.p y * W y + ((∫ h in Ioi y, F h) - (∫ h in Ioi y, P.p h) * c) ≤ P.p x * W x + ((∫ h in Ioi x, F h) - (∫ h in Ioi x, P.p h) * c) := by
  have i := (hF.sub (P.l1_mul _ (.const c))).on x0
  --> i : IntegrableOn (fun x => F x - P.p x * c) (Ioi x) volume
  have d h := (P.deriv h).fun_mul (d h)
  --> d : ∀ (h : ℝ), HasDerivAt (fun i => P.p i * W i) (-P.u h * W h + P.p h * W' h) h
  have := intervalIntegral.sub_le_integral_of_hasDeriv_right_of_le l (continuous_of_deriv d).continuousOn
    (fun _ _ => (d _).hasDerivWithinAt) ((integrableOn_Icc_iff_integrableOn_Ioc).2 (i.mono_set Ioc_subset_Ioi_self))
    fun h m => by linear_combination H h (Ioo_subset_Icc_self m) (x0.trans_lt m.1)
  --> this : P.p y * W y - P.p x * W x ≤ ∫ (y : ℝ) in x..y, F y - P.p y * c
  have e {x} (h : 0 ≤ x) := integral_sub (hF.on h) ((P.l1_p.on h).mul_const c)
  --> e : ∀ {x : ℝ}, 0 ≤ x → ∫ (a : ℝ) in Ioi x, F a - P.p a * c = (∫ (a : ℝ) in Ioi x, F a) - ∫ (a : ℝ) in Ioi x, P.p a * c
  rw [← intervalIntegral.integral_Ioi_sub_Ioi i l, e x0, e (x0.trans l), integral_mul_const, integral_mul_const] at this
  --> this : P.p y * W y - P.p x * W x ≤ (∫ (a : ℝ) in Ioi x, F a) - (∫ (a : ℝ) in Ioi x, P.p a) * c - ((∫ (a : ℝ) in Ioi y, F a) - (∫ (a : ℝ) in Ioi y, P.p a) * c)
  linear_combination this

theorem corners {P : Law Γ} (m : P.u h ∈ Icc (s * P.p h) (t * P.p h)) (hs : 0 < x + s * y) (ht : 0 < x + t * y) :
    0 ≤ P.p h * x + P.u h * y := by
  have := P.p_nonneg h
  --> this : 0 ≤ P.p h
  rcases le_total 0 y with l | l
  --> l : 0 ≤ y
  · linear_combination P.p h * hs.le + y * m.1
  --> l : y ≤ 0
  · linear_combination P.p h * ht.le + mul_le_mul_of_nonpos_left m.2 l

theorem whole {P : Law Γ} (S : ∀ h > 0, P.u h ∈ Icc (1.79 * h * P.p h) (2.93 * h * P.p h)) (c0 : 0 ≤ c) (F0 : ∀ h > 0, 0 ≤ F h) (hF : L1 F)
    (d : ∀ h, HasDerivAt W (W' h) h) (H : ∀ h ∈ Icc 0.1 1.2, 0 < h → P.p h * (c + W' h) ≤ F h + P.u h * W h)
    (l : W 0.1 + 0.105 * c ≤ 0) (r : c ≤ 2.14 * W 1.2) : c ≤ ∫ h in Ioi 0.1, F h := by
  have a := barrier (y := 0.1) P (fun _ => 0) 1 (fun _ => hasDerivAt_const_mul (-1.05)) le_rfl (by norm_num) fun h m h0 => by
    --> h : ℝ;  m : h ∈ Icc 0 0.1;  h0 : 0 < h  ⊢ P.p h * (1 + -1.05) ≤ 0 + P.u h * (-1.05 * h)
    have := pow_le_pow_left₀ m.1 m.2 2
    --> this : h ^ 2 ≤ 0.1 ^ 2
    linear_combination corners (x := 0.05) (y := -1.05 * h) (S h h0) (by linarith only [this]) (by linarith only [this])
  --> a : P.p 0.1 * (-1.05 * 0.1) + ((∫ (h : ℝ) in Ioi 0.1, 0) - (∫ (h : ℝ) in Ioi 0.1, P.p h) * 1) ≤ P.p 0 * (-1.05 * 0) + ((∫ (h : ℝ) in Ioi 0, 0) - (∫ (h : ℝ) in Ioi 0, P.p h) * 1)
  have mills : 2.14 * ∫ h in Ioi 1.2, P.p h ≤ P.p 1.2 := by
    have y0 : (0 : ℝ) ≤ 1.2 := by norm_num
    rw [← neg_neg (P.p _), ← integral_deriv_Ioi P.deriv P.l1_p P.l1_u.neg y0, integral_neg, neg_neg, ← integral_const_mul]
    --> ⊢ ∫ (a : ℝ) in Ioi 1.2, 2.14 * P.p a ≤ ∫ (a : ℝ) in Ioi 1.2, P.u a
    refine setIntegral_mono_on ((P.l1_p.on y0).const_mul _) (P.l1_u.on y0) measurableSet_Ioi fun h (l : _ < h) => ?_
    --> h : ℝ;  l : 1.2 < h  ⊢ 2.14 * P.p h ≤ P.u h
    exact (mul_le_mul_of_nonneg_right (by linarith only [l]) (P.p_nonneg h)).trans (S h (y0.trans_lt l)).1
  have p := P.p_nonneg 0.1
  --> p : 0 ≤ P.p 0.1
  have p := P.p_nonneg 1.2
  --> p : 0 ≤ P.p 1.2
  simp only [integral_zero, P.total] at a
  --> a : P.p 0.1 * (-1.05 * 0.1) + (0 - (∫ (h : ℝ) in Ioi 0.1, P.p h) * 1) ≤ P.p 0 * (-1.05 * 0) + (0 - 1 * 1)
  linear_combination c * a + barrier P F c d (by norm_num) (by norm_num) H hF + P.p 0.1 * l + (P.p 1.2 * r + c * mills) / 2.14 +
    setIntegral_nonneg (μ := volume) (measurableSet_Ioi (a := 1.2)) fun h l => F0 h (lt_trans (by norm_num) l)

variable {𝔉 : Family} {K : State 𝔉 a N} {K₀ : Site a N} {hP : Parisi.Facts} (hC : Calm.Facts) (C : Close (sol hP) K₀ K.toSite 0.074)
include hC C

theorem Close.c₀ (S : ∀ h > 0, K.law.u h ∈ Icc (1.79 * h * K.law.p h) (2.93 * h * K.law.p h)) (u0 : ∀ h > 0, 0 ≤ K.law.u h) :
    0.05 ≤ ∫ h in Ioi 0, K.law.u h * (K.m h * K.χ h ^ 2) := by
  have F0 h (h0 : 0 < h) := mul_nonneg (u0 h h0) (mul_nonneg (K.m_nonneg h0.le) (sq_nonneg (K.χ h)))
  --> F0 : ∀ (h : ℝ), 0 < h → 0 ≤ K.law.u h * (K.m h * K.χ h ^ 2)
  have i : L1 fun h => K.law.u h * (K.m h * K.χ h ^ 2) := by l1
  refine (whole (W := fun h => calm_W h (K.m h)) S (by norm_num) F0 i (fun h => ((dP 0 h).fun_mul (K.deriv_m h)).fun_add (dP 1 h)) (fun h m h0 => ?_)
    (by linarith only [show 0 < 10 * (0.1 - 0.1) - calm_W 0.1 (K.m 0.1) - 0.0053 from C.pos hC (by norm_num) 6])
    (by linarith only [show 0 < 10 * (1.2 - 1.2) + calm_W 1.2 (K.m 1.2) - 0.024 from C.pos hC (by norm_num) 7])).trans ?_
  --> h : ℝ;  m : h ∈ Icc 0.1 1.2;  h0 : 0 < h
  --> ⊢ K.law.p h * (5e-2 + (calm_D 0 h * K.m h + calm_P 0 h * K.z h + calm_D 1 h)) ≤ K.law.u h * (K.m h * K.χ h ^ 2) + K.law.u h * calm_W h (K.m h)
  · have k : 0 ≤ K.law.p h * -(calm_P 2 h + 0.05 + calm_D 0 h * K.m h + calm_D 1 h) + K.law.u h * calm_W h (K.m h) :=
      corners (S h h0) (C.pos hC m 0) (C.pos hC m 1)
    have gain : 0 < 1.79 * h * K.m h - calm_P 3 h - 0.09 * calm_P 0 h := C.pos hC m 2
    have disc : 0 < 4 * calm_P 2 h * calm_P 3 h - calm_P 0 h ^ 2 := C.pos hC m 3
    have W : 0 < calm_P 0 h := C.pos hC m 4
    have ω : 0 < calm_P 3 h := C.pos hC m 5
    have t : calm_P 0 h * K.χ h ≤ calm_P 3 h * K.χ h ^ 2 + calm_P 2 h :=
      le_of_mul_le_mul_left (by linear_combination (disc + sq_nonneg (2 * calm_P 3 h * K.χ h - calm_P 0 h)) / 4) ω
    have χ := K.χ_pos h
    --> χ : 0 < K.χ h
    have z : K.z h ≤ K.χ h + 0.074 * (K.χ h * K.z h) := by linear_combination K.z_eq h + mul_le_mul_of_nonneg_left C.down.2 (mul_pos χ (K.z_pos h)).le
    have z : K.z h ≤ K.χ h + 0.09 * K.χ h ^ 2 := by
      linear_combination (1 + 0.074 * K.χ h) * z + (0.074 * K.χ h) ^ 2 * C.z_le (x := 0.016 / 0.074 ^ 2) (by norm_num) (by norm_num) h
    have := K.m_nonneg h0.le
    --> this : 0 ≤ K.m h
    have := K.law.p_nonneg h
    --> this : 0 ≤ K.law.p h
    linear_combination k + K.law.p h * (t + calm_P 0 h * z + K.χ h ^ 2 * gain.le) + K.m h * K.χ h ^ 2 * (S h h0).1
  --> ⊢ ∫ (h : ℝ) in Ioi 0.1, K.law.u h * (K.m h * K.χ h ^ 2) ≤ ∫ (h : ℝ) in Ioi 0, K.law.u h * (K.m h * K.χ h ^ 2)
  · exact setIntegral_mono_set i.1 (ae_restrict_of_forall_mem measurableSet_Ioi F0) (Ioi_subset_Ioi (by norm_num)).eventuallyLE

theorem Close.calm (hΓ : 𝔉.Γ = 0) (hB : ∀ φ ψ, K.law.B φ ψ = 0) (p0 : K.law.p 0 ≤ 1.4)
    (S : ∀ h > 0, K.law.u h ∈ Icc (1.79 * h * K.law.p h) (2.93 * h * K.law.p h)) : Concave.Calm K := by
  have e h : K.n h = K.law.u h := by rw [State.n, hB, sub_zero]
  have k h (h0 : 0 < h) : 0 ≤ K.law.u h ∧ K.law.u h ≤ (3 * h + 1.1) * K.law.p h := by
    constructor <;> linarith only [(S h h0).1, (S h h0).2, K.law.p_nonneg h, mul_nonneg h0.le (K.law.p_nonneg h)]
  exact ⟨hΓ ▸ by norm_num, C.ϑ, C.z_le two_pos (by norm_num) 0, fun h h0 => e h ▸ (k h h0).1, by simpa only [e] using C.c₀ hC S (k · · |>.1),
    (k · · |>.2), p0, fun _ _ _ _ _ _ => by simp [hB, hΓ]⟩

end

end QSK.Calm
end

section -- Calm.Main
/-! Crude facts about the reference family. -/

namespace QSK.Calm

open Set Many Parisi QSK.Path

variable {a c q : ℝ} {N : ℕ} [NeZero N] {𝔉 : Family} {L : ℝ → Steps} {hP : Parisi.Facts} (hC : Calm.Facts) (O : 𝔉.Of (sol hP) c L)
include O

theorem law_of (K : State 𝔉 a N) : K.law.Of (L K.q) K.f K.m := O.law _ (O.I ▸ K.mem).1 _ _ K.terminal

include hC

theorem Γ_le : 𝔉.Γ ≤ 1.036 := O.Γ ▸ (Γ_mem hP hC).2

theorem mem_I (hc : c ≤ 0.9) (l : 0.28 ≤ q) : q ∈ 𝔉.I ∧ 0.6 ≤ 𝔉.lo q := by
  obtain ⟨q0, q1⟩ := q_mem hP hC
  --> q0 : 0.3428 ≤ (sol hP).q;  q1 : (sol hP).q ≤ 0.343
  have m : 0.28 ≤ min q (sol hP).q := le_min l (by linarith)
  rw [O.I, O.lo, O.Γ]
  --> ⊢ q ∈ {q | 0 < q ∧ c - (sol hP).γ (sol hP).q * (q - (sol hP).q) < 1} ∧ 0.6 ≤ (sol hP).γ (min q (sol hP).q)
  exact ⟨⟨by linarith, by linarith [(Γ_mem hP hC).2, mul_le_mul_of_nonneg_left (add_le_add l q1) ((sol hP).γ_pos (sol hP).q0 le_rfl).le]⟩,
    by linarith [(abs_le.1 (γ_near hP hC ⟨m.trans' (by norm_num), min_le_right ..⟩)).1, pow_le_pow_left₀ (by norm_num) m 7]⟩

end QSK.Calm
end

section -- Calm.Base
/-! What is known about the reference bath for the law `p̃` holds for the law of the flow. -/

namespace QSK.Calm

open MeasureTheory Real Set Many Chain Parisi QSK.Path Concave Boson

variable {a b c q x B : ℝ} {η : ℝ × ℝ} {N : ℕ} [NeZero N] {𝔉 : Family} {L : ℝ → Steps} {K : State 𝔉 a N} {hP : Parisi.Facts} {φ : ℝ → ℝ}

theorem dot_comm (a : ℝ) (f g : ZMod N → ℝ) : dot a f g = dot a g f := by simp only [dot, mul_comm (f _)]

/-- `K` is the reference state. -/
structure Centre (hP : Parisi.Facts) (L : ℝ → Steps) (K : State 𝔉 a N) (c b : ℝ) (η : ℝ × ℝ) : Prop where
  facts : Calm.Facts
  of : 𝔉.Of (sol hP) c L
  good : Good (sol hP) c b η a K.D
  q_eq : K.q = (sol hP).q

namespace Centre
variable (C : Centre hP L K c b η)
include C

theorem c_eq : K.c = c := by rw [K.c_eq, C.q_eq, C.of.c_eq _ le_rfl, sub_self, mul_zero, sub_zero]

theorem ϑ : K.ϑ = 0 := sub_eq_zero.2 (C.c_eq.trans C.good.mass_eq.symm)

theorem close : Close (sol hP) K.toSite K.toSite 0 := ⟨C.ϑ, C.good.susc_le 0, C.good.mag_near, C.ϑ.ge, by simp [mass]⟩

theorem f_near : ∀ x, |K.f x - (sol hP).E x| ≤ 2.3283064365386962890625e-23 := K.f_of_zero C.ϑ ▸ C.good.near

theorem F_le : K.F ≤ η.2 + 6.2e-38 := by
  grw [State.F, C.c_eq, C.q_eq, C.of.P, C.of.approx.parisi_le K.lin_f C.f_near, K.f_of_zero C.ϑ]
  --> ⊢ (sol hP).val + ∫ (x : ℝ), pressure a K.D x - (sol hP).E x ∂(sol hP).law + 62e-39 - c * (sol hP).q / 2 - dot a K.D K.D / 4 ≤ η.2 + 62e-39
  linarith [C.good.energy.2]

theorem mean_near (t : Continuous φ) (e : ∀ h, φ (-h) = φ h) (l : ∀ h, φ h ∈ Icc x B) :
    |K.law.E φ - ∫ h, φ h ∂ (sol hP).law| ≤ (B - x) * 5.82076609134674072265625e-23 := by
  have l h : |φ h - (B + x) / 2| ≤ (B - x) / 2 := abs_le.2 ⟨by linarith [(l h).1], by linarith [(l h).2]⟩
  have m := t.measurable.sub_const ((B + x) / 2)
  --> m : Measurable fun x_1 => φ x_1 - (B + x) / 2
  have t : Tame φ := by simpa using (Bdd.tame ⟨m, _, l⟩).add (.const ((B + x) / 2))
  have A := C.of.approx
  --> A : (sol hP).Approx (L (sol hP).q)
  have k := A.mean_near K.lin_f C.f_near m l
  --> k : |(L (sol hP).q).mean (fun h => K.f h) (fun x_1 => φ x_1 - (B + x) / 2) 0 - ∫ (x_1 : ℝ), φ x_1 - (B + x) / 2 ∂(sol hP).law| ≤ (B - x) / 2 * 116415321826934814453125e-45
  rw [mean_sub A.valid K.lin_f t (.const _), mean_const A.valid K.lin_f, integral_sub (Ref.integrable_law _ t) (integrable_const _),
    integral_const, probReal_univ, one_smul, sub_sub_sub_cancel_right] at k
  --> k : |(L (sol hP).q).mean (fun h => K.f h) φ 0 - ∫ (a : ℝ), φ a ∂(sol hP).law| ≤ …
  have := (abs_nonneg _).trans (l 0)
  --> this : 0 ≤ (B - x) / 2
  grw [(law_of C.of K).mean φ t, funext (even_abs e), C.q_eq, k]
  --> ⊢ (B - x) / 2 * 116415321826934814453125e-45 ≤ (B - x) * 582076609134674072265625e-46
  linarith only [this]

theorem dot_near (w : ZMod N → ℝ) (l : ∀ h, dot a w (K.G · h) ∈ Icc x B) :
    |dot a w fun τ => K.R τ - resid (sol hP).law a K.D τ| ≤ (B - x) * 5.82076609134674072265625e-23 := by
  refine le_of_eq_of_le (congrArg _ ?_) (C.mean_near (by l1) (by simp [K.G_neg]) l)
  --> ⊢ (dot a w …) = (K.law.E fun h => dot a w fun x => K.G x h) - ∫ (h : ℝ), dot a w fun x => K.G x h ∂(sol hP).law
  rw [dot_comm]
  --> ⊢ dot a (fun τ => K.R τ - resid (sol hP).law a K.D τ) w = …
  simp only [State.R, resid, sub_sub_sub_cancel_right, dot_sub', dot_comm a w, Law.E, ← dot_left]
  --> ⊢ dot a (fun τ => ∫ (h : ℝ) in Ioi 0, K.law.p h * K.G τ h) w - dot a (fun τ => ∫ (h : ℝ), corr a K.D h τ ∂(sol hP).law) w = (∫ (h : ℝ) in Ioi 0, dot a (fun τ => K.law.p h * K.G τ h) w) - ∫ (h : ℝ), dot a (fun x => K.G x h) w ∂(sol hP).law
  rw [← dot_integral _ _ (by l1), ← dot_integral _ _ fun _ => Ref.integrable_law _ (by l1)]
  --> ⊢ … = dot a (fun τ => ∫ (x : ℝ) in Ioi 0, K.law.p x * K.G τ x) w - dot a (fun τ => ∫ (x : ℝ), K.G τ x ∂(sol hP).law) w
  simp only [Site.G, K.y_of_zero C.ϑ]

omit C in
theorem dot_G {w : ZMod N → ℝ} (l : ∀ τ, |w τ| ≤ B) (h : ℝ) : |dot a w (K.G · h)| ≤ B * K.χ h := by
  rw [← K.mass_G, abs_le, ← neg_mul, ← mass_left, ← mass_left]
  --> ⊢ ((mass a fun τ => -B * K.G τ h) ≤ dot a w fun x => K.G x h) ∧ (dot a w fun x => K.G x h) ≤ mass a fun τ => B * K.G τ h
  exact ⟨mass_mono K.ferro.1.le fun τ => mul_le_mul_of_nonneg_right (abs_le.1 (l τ)).1 (K.G_nonneg τ h),
    mass_mono K.ferro.1.le fun τ => mul_le_mul_of_nonneg_right (abs_le.1 (l τ)).2 (K.G_nonneg τ h)⟩

theorem dot_mem {w : ZMod N → ℝ} (l : ∀ τ, |w τ| ≤ B) (h : ℝ) : dot a w (K.G · h) ∈ Icc (-(B * 1.68)) (B * 1.68) :=
  abs_le.1 ((dot_G l h).trans (mul_le_mul_of_nonneg_left (C.good.susc_le _) ((abs_nonneg _).trans (l 0))))

theorem resid : Local.Resid a K.R b := by
  have ha := K.ferro.1.le
  --> ha : 0 ≤ a
  have b0 := C.good.b_mem.1
  --> b0 : 12e-20 ≤ b
  have f k : |ft a (fun τ => K.R τ - Boson.resid (sol hP).law a K.D τ) k| ≤ b / 400 := by
    have := C.dot_near (wave k) fun h => ⟨cm_ft_nonneg (K.ferro.cm_corr C.good.cm _) ha k, (C.dot_mem (fun _ => abs_cos_le_one _) h).2⟩
    --> this : |dot a (wave k) fun τ => K.R τ - Boson.resid (sol hP).law a K.D τ| ≤ (1 * 1.68 - 0) * 582076609134674072265625e-46
    grw [ft, this]
    --> ⊢ (1 * 1.68 - 0) * 582076609134674072265625e-46 ≤ b / 400
    linarith
  refine ⟨?_, _, C.good.envelope, fun k _ => f k, ?_⟩
  --> ⊢ |mass a K.R| ≤ 84e-3 * b
  · have := f 0
    --> this : |ft a (fun τ => K.R τ - Boson.resid (sol hP).law a K.D τ) 0| ≤ b / 400
    rw [ft_zero, mass_sub'] at this
    --> this : |mass a K.R - mass a (Boson.resid (sol hP).law a K.D)| ≤ b / 400
    linarith [C.good.zero, (abs_sub_abs_le_abs_sub ..).trans this]
  --> ⊢ (dot a (fun τ => K.R τ - Boson.resid (sol hP).law a K.D τ) fun τ => K.R τ - Boson.resid (sol hP).law a K.D τ) ≤ 1.18 * (b / 400) ^ 2
  have l τ := C.mean_near (by l1) (K.G_neg τ) fun h => ⟨K.G_nonneg τ h, (K.G_le τ h).trans (sub_le_self _ (sq_nonneg _))⟩
  --> l : ∀ (τ : ZMod N), |K.law.E (K.G τ) - ∫ (h : ℝ), K.G τ h ∂(sol hP).law| ≤ (1 - 0) * 582076609134674072265625e-46
  have l := le_of_abs_le (C.dot_near (fun τ => K.R τ - Boson.resid (sol hP).law a K.D τ) (C.dot_mem fun τ => by
    --> τ : ZMod N  ⊢ |K.R τ - Boson.resid (sol hP).law a K.D τ| ≤ ?m.425
    simpa only [State.R, Boson.resid, sub_sub_sub_cancel_right, Site.G, K.y_of_zero C.ϑ] using l τ))
  --> l : (dot a (fun τ => K.R τ - Boson.resid (sol hP).law a K.D τ) fun τ => K.R τ - Boson.resid (sol hP).law a K.D τ) ≤ (… * 1.68 - -((1 - 0) * 582076609134674072265625e-46 * 1.68)) * 582076609134674072265625e-46
  grw [l, ← b0]
  --> ⊢ ((1 - 0) * 582076609134674072265625e-46 * 1.68 - -((1 - 0) * 582076609134674072265625e-46 * 1.68)) * 582076609134674072265625e-46 ≤ 1.18 * (12e-20 / 400) ^ 2
  norm_num

theorem base : Base K := C.good.base rfl C.resid ((Γ_le C.facts C.of).trans (by norm_num)) C.ϑ <| by
    --> ⊢ |K.T - 1| ≤ 152587890625e-23
    have := C.mean_near (by l1) (by simp [K.χ_neg]) fun h => ⟨sq_nonneg _, pow_le_pow_left₀ (K.χ_pos h).le (C.good.susc_le _) 2⟩
    --> this : |(K.law.E fun h => K.χ h ^ 2) - ∫ (h : ℝ), K.χ h ^ 2 ∂(sol hP).law| ≤ (1.68 ^ 2 - 0) * 582076609134674072265625e-46
    simp only [State.T, Site.z, Site.y', C.ϑ, zero_mul, sub_zero, inv_one, mul_one, ← sq, Site.χ, K.y_of_zero] at this ⊢
    --> this : |(K.law.E fun h => susc a K.D h ^ 2) - ∫ (h : ℝ), susc a K.D h ^ 2 ∂(sol hP).law| ≤ 1.68 ^ 2 * 582076609134674072265625e-46
    --> ⊢ |(K.law.E fun h => susc a K.D h ^ 2) - 1| ≤ 152587890625e-23
    grw [abs_sub_le _ _ 1, this, C.good.susc_sq]
    --> ⊢ 1.68 ^ 2 * 582076609134674072265625e-46 + 152587890625e-24 ≤ 152587890625e-23
    norm_num

end Centre

end QSK.Calm
end

section -- Cavity.Close
/-! Uniform self-consistency implies self-consistency in `ℓ¹`, and that implies the Kesten–Stigum condition. -/

namespace QSK.Cavity

open Finset Filter Topology Ising Chain Real

variable {a ε : ℝ} {B : ℕ → ℝ}

theorem exists_ramp (hB : Bath a B) (hε : 0 < ε) : ∀ᶠ R : ℕ in atTop, ∀ (N) [NeZero N],
    dot a (fun τ => min (cdist τ / R : ℝ) 1) (wrap N B) ≤ ε := by
  obtain ⟨hs, hl⟩ := tendsto_lineMass_min a hB.summable
  --> hs : ∀ (R : ℕ), Summable fun n => min (↑n / ↑R) 1 * B n
  --> hl : Tendsto (fun R => lineMass a fun n => min (↑n / ↑R) 1 * B n) atTop (𝓝 0)
  exact (hl.eventually_le_const hε).mono fun R h N _ =>
    (dot_wrap_le hB.pos.le hB.nonneg hB.summable (fun _ _ _ => by gcongr) (hs R)).trans h

theorem card_near_le (N R : ℕ) [NeZero N] : #{τ : ZMod N | ¬R ≤ cdist τ} ≤ R + R := by
  trans #((range R).image (Nat.cast (R := ZMod N)) ∪ (range R).image fun j : ℕ => -j)
  --> ⊢ #{τ | ¬R ≤ cdist τ} ≤ #(image Nat.cast (range R) ∪ image (fun j => -↑j) (range R))
  · refine card_le_card fun τ h => mem_union.2 ((eq_cdist τ).imp ?_ ?_) <;>
      exact fun e => mem_image.2 ⟨cdist τ, by simpa using h, e.symm⟩
  --> ⊢ #(image Nat.cast (range R) ∪ image (fun j => -↑j) (range R)) ≤ R + R
  · grw [card_union_le, card_image_le, card_image_le, card_range]

theorem consistent_of_uniform (hB : Bath a B) (hε : 0 < ε) : ∃ δ > 0, ∀ {N} [NeZero N] {ι : Type} [Fintype ι] {μ h : ι → ℝ},
    Weight μ → (∀ τ, |wrap N B τ - avg μ fun j => corr a (wrap N B) (h j) τ| ≤ δ) →
    ∑ τ, |wrap N B τ - avg μ fun j => corr a (wrap N B) (h j) τ| ≤ ε := by
  have ε3 : 0 < ε / 3 := by positivity
  obtain ⟨R₀, h1⟩ := hB.tail ε3
  --> R₀ : ℕ
  --> h1 : ∀ (N : ℕ) [inst : NeZero N] (h : ℝ), ∑ τ with R₀ ≤ cdist τ, corr a (wrap N B) h τ ≤ ε / 3
  obtain ⟨R, h2, hR⟩ := ((exists_ramp hB (mul_pos hB.pos ε3)).and (eventually_gt_atTop R₀)).exists
  --> R : ℕ
  --> h2 : ∀ (N : ℕ) [inst : NeZero N], dot a (fun τ => min (↑(cdist τ) / ↑R) 1) (wrap N B) ≤ a * (ε / 3)
  --> hR : R₀ < R
  have R0 := hR.pos
  --> R0 : 0 < R
  refine ⟨ε / 3 / (R + R), by positivity, fun {N} _ ι _ μ h w hδ => ?_⟩
  --> N : ℕ;  x✝¹ : NeZero N;  ι : Type;  x✝ : Fintype ι;  μ h : ι → ℝ;  w : Weight μ
  --> hδ : ∀ (τ : ZMod N), |wrap N B τ - avg μ fun j => corr a (wrap N B) (h j) τ| ≤ ε / 3 / (↑R + ↑R)
  have hD := hB.ferro N
  --> hD : Ferro a (wrap N B)
  refine (sum_filter_add_sum_filter_not _ (R ≤ cdist ·) _).ge.trans ((add_le_add ?_ ?_).trans (add_thirds ε).le)
  --> ⊢ ∑ x with R ≤ cdist x, |wrap N B x - avg μ fun j => corr a (wrap N B) (h j) x| ≤ ε / 3 + ε / 3
  · grw [abs_sub, sum_add_distrib]
    --> ⊢ ∑ x with R ≤ cdist x, |wrap N B x| + ∑ x with R ≤ cdist x, |…| ≤ ε / 3 + ε / 3
    simp only [abs_of_nonneg (hD.nonneg _), abs_of_nonneg (w.avg_nonneg fun _ => hD.corr_nonneg _ _), ← avg_sum]
    --> ⊢ (∑ x with R ≤ cdist x, wrap N B x + avg μ fun x => ∑ i with R ≤ cdist i, corr a (wrap N B) (h x) i) ≤ ε / 3 + ε / 3
    refine add_le_add (le_trans ?_ (le_of_mul_le_mul_left (h2 N) hB.pos)) (w.avg_le fun j => le_trans ?_ (h1 N (h j)))
    --> ⊢ ∑ x with R ≤ cdist x, wrap N B x ≤ ∑ τ, (fun τ => min (↑(cdist τ) / ↑R) 1) τ * wrap N B τ
    · refine (sum_le_sum fun τ e => le_mul_of_one_le_left (hD.nonneg τ) ?_).trans
        (sum_le_univ_sum_of_nonneg fun τ => mul_nonneg (by positivity) (hD.nonneg τ))
      --> τ : ZMod N;  e : τ ∈ {x | R ≤ cdist x}  ⊢ 1 ≤ min (↑(cdist τ) / ↑R) 1
      simpa [one_le_div, R0] using e
    --> j : ι
    --> ⊢ ∑ i with R ≤ cdist i, corr a (wrap N B) (h j) i ≤ ∑ τ with R₀ ≤ cdist τ, corr a (wrap N B) (h j) τ
    · exact sum_le_sum_of_subset_of_nonneg (by gcongr) fun _ _ _ => hD.corr_nonneg ..
  --> ⊢ ∑ x with ¬R ≤ cdist x, |wrap N B x - avg μ fun j => corr a (wrap N B) (h j) x| ≤ ε / 3
  · grw [hδ, sum_const, nsmul_eq_mul, card_near_le, Nat.cast_add, mul_div_cancel₀ _ (by positivity)]

theorem exists_wave {N R : ℕ} [NeZero N] (R0 : 0 < R) (hN : 4 * R ≤ N) : ∃ k, 2 * k ≤ N ∧
    (1 / 2 / R : ℝ) ^ 2 / 8 ≤ 1 - wave k (1 : ZMod N) ∧ ∀ τ : ZMod N, 1 - wave k τ ≤ 2 * min (cdist τ / R : ℝ) 1 := by
  obtain ⟨k, h1, h2⟩ : ∃ k, 4 * R * k ≤ N ∧ N ≤ 4 * R * (k + k) :=
    ⟨_, N.mul_div_le _, (N.lt_mul_div_succ (b := 4 * R) (by omega)).le.trans (by gcongr; /-> ⊢ 1 ≤ N / (4 * R) -/ exact Nat.div_pos hN (by omega))⟩
  have N0 := NeZero.pos N
  --> N0 : 0 < N
  have e (τ : ZMod N) : wave k τ = cos (2 * π * k / N * cdist τ) := by
    rcases eq_cdist τ with e | e <;> refine (congrArg _ e).trans ?_
    --> e : τ = ↑(cdist τ)  ⊢ wave k ↑(cdist τ) = cos (2 * π * ↑k / ↑N * ↑(cdist τ))
    · simpa using wave_intCast (N := N) k (cdist τ)
    --> e : τ = -↑(cdist τ)  ⊢ wave k (-↑(cdist τ)) = cos (2 * π * ↑k / ↑N * ↑(cdist τ))
    · simpa using wave_intCast (N := N) k (-cdist τ)
  have h3 : 2 * π * k / N ≤ 2 / R := by
    grw [pi_le_four, div_le_div_iff₀ (by positivity) (by positivity), ← h1]
    --> ⊢ 2 * 4 * ↑k * ↑R ≤ 2 * ↑(4 * R * k)
    push_cast; /-> ⊢ 2 * 4 * ↑k * ↑R ≤ 2 * (4 * ↑R * ↑k) -/ linarith only
  have h4 : 1 / 2 / R ≤ 2 * π * k / N := by
    grw [← two_le_pi, div_le_div_iff₀ (by positivity) (by positivity), h2]
    --> ⊢ 1 / 2 * ↑(4 * R * (k + k)) ≤ 2 * 2 * ↑k * ↑R
    push_cast; /-> ⊢ 1 / 2 * (4 * ↑R * (↑k + ↑k)) ≤ 2 * 2 * ↑k * ↑R -/ linarith only
  refine ⟨k, le_trans (by gcongr; omega) h1, ?_, fun τ => ?_⟩
  --> ⊢ (1 / 2 / ↑R) ^ 2 / 8 ≤ 1 - wave k 1
  · rw [e, ← Nat.cast_one (R := ZMod N), cdist_natCast (by omega), Nat.cast_one, mul_one]
    --> ⊢ (1 / 2 / ↑R) ^ 2 / 8 ≤ 1 - cos (2 * π * ↑k / ↑N)
    have := cos_le_one_sub_mul_cos_sq ((abs_of_nonneg (by positivity)).trans_le
      (h3.trans ((div_le_self zero_le_two (by simpa)).trans two_le_pi)))
    --> this : cos (2 * π * ↑k / ↑N) ≤ 1 - 2 / π ^ 2 * (2 * π * ↑k / ↑N) ^ 2
    grw [pow_le_pow_left₀ pi_nonneg pi_le_four, ← pow_le_pow_left₀ (by positivity) h4] at this
    --> this : cos (2 * π * ↑k / ↑N) ≤ 1 - 2 / 4 ^ 2 * (1 / 2 / ↑R) ^ 2
    linarith only [this]
  --> τ : ZMod N
  rw [e, mul_min_of_nonneg _ _ zero_le_two]
  --> ⊢ 1 - cos (2 * π * ↑k / ↑N * ↑(cdist τ)) ≤ min (2 * (↑(cdist τ) / ↑R)) (2 * 1)
  refine le_min ?_ (by grw [← neg_one_le_cos]; /-> ⊢ 1 - -1 ≤ 2 * 1 -/ norm_num)
  --> ⊢ 1 - cos (2 * π * ↑k / ↑N * ↑(cdist τ)) ≤ 2 * (↑(cdist τ) / ↑R)
  grw [← cos_zero, le_of_abs_le (abs_cos_sub_cos_le ..), zero_sub, abs_neg, abs_of_nonneg (by positivity), h3]
  --> ⊢ 2 / ↑R * ↑(cdist τ) ≤ 2 * (↑(cdist τ) / ↑R)
  exact le_of_eq (by ring)

theorem ks_of_consistent (hB : Bath a B) (hc : LineCM B) (hε : 0 < ε) : ∃ δ > 0, ∀ᶠ N in atTop,
    ∀ [NeZero N] {ι : Type} [Fintype ι] {μ h : ι → ℝ}, Weight μ →
    ∑ τ, |wrap N B τ - avg μ fun j => corr a (wrap N B) (h j) τ| ≤ δ →
    (avg μ fun j => susc a (wrap N B) (h j) ^ 2) ≤ 1 + ε := by
  have a0 := hB.pos
  --> a0 : 0 < a
  rcases (hB.nonneg 1).eq_or_lt with B1 | B1
  --> B1 : 0 = B 1
  · refine ⟨1, one_pos, .of_forall fun N _ ι _ μ h w _ => le_add_of_le_of_nonneg (w.avg_le fun j =>
      pow_le_one₀ ((hB.ferro N).susc_pos _).le ?_) hε.le⟩
    --> N : ℕ;  x✝² : NeZero N;  ι : Type;  x✝¹ : Fintype ι;  μ h : ι → ℝ;  w : Weight μ
    --> x✝ : ∑ τ, |wrap N B τ - avg μ fun j => corr a (wrap N B) (h j) τ| ≤ 1;  j : ι
    --> ⊢ susc a (wrap N B) (h j) ≤ 1
    suffices dot a (corr a 0 0) (wrap N B) = mass a (wrap N B) by simpa [this] using (hB.ferro N).susc_mul_le (h j)
    refine congrArg (a * ·) (sum_congr rfl fun τ _ => ?_)
    --> τ : ZMod N;  x✝ : τ ∈ univ  ⊢ corr a 0 0 τ * wrap N B τ = wrap N B τ
    by_cases e : τ = 0
    --> e : τ = 0
    · simp [e, corr_zero a0, mag_zero]
    --> e : ¬τ = 0
    have h1 j (h : j ≠ 0) : B j = 0 := ((lineCM_anti hc h.pos).trans B1.ge).antisymm (hB.nonneg j)
    have h2 j : (j + 1) * N - τ.val ≠ 0 := by have := τ.val_lt; rw [add_one_mul]; /-> this : τ.val < N  ⊢ j * N + N - τ.val ≠ 0 -/ omega
    simp [wrap, h1, h2, e]
  --> B1 : 0 < B 1
  obtain ⟨C, hC⟩ := hB.susc_bdd
  --> C : ℝ;  hC : ∀ (N : ℕ) [inst : NeZero N] (h : ℝ), susc a (wrap N B) h ≤ C
  have C0 := ((hB.ferro 1).susc_pos 0).trans_le (hC ..)
  --> C0 : 0 < C
  obtain ⟨R, hR, R0⟩ := ((exists_ramp hB (by positivity : 0 < ε / 4 / C)).and (eventually_gt_atTop 0)).exists
  --> R : ℕ
  --> hR : ∀ (N : ℕ) [inst : NeZero N], dot a (fun τ => min (↑(cdist τ) / ↑R) 1) (wrap N B) ≤ ε / 4 / C
  --> R0 : 0 < R
  obtain ⟨δ, δ0, hδ⟩ := exists_pos_mul_lt (half_pos hε) (2 * a / (a * ((1 / 2 / R) ^ 2 / 8 * B 1)) + C * (2 * a))
  --> δ : ℝ;  δ0 : 0 < δ;  hδ : (2 * a / (a * ((1 / 2 / ↑R) ^ 2 / 8 * B 1)) + C * (2 * a)) * δ < ε / 2
  refine ⟨δ, δ0, (eventually_ge_atTop (4 * R)).mono fun N hN _ ι _ μ h w hs => ?_⟩
  --> N : ℕ;  hN : 4 * R ≤ N;  x✝¹ : NeZero N;  ι : Type;  x✝ : Fintype ι;  μ h : ι → ℝ;  w : Weight μ
  --> hs : ∑ τ, |wrap N B τ - avg μ fun j => corr a (wrap N B) (h j) τ| ≤ δ
  obtain ⟨k, hk, h1, h2⟩ := exists_wave R0 hN
  --> k : ℕ;  hk : 2 * k ≤ N;  h1 : (1 / 2 / ↑R) ^ 2 / 8 ≤ 1 - wave k 1
  --> h2 : ∀ (τ : ZMod N), 1 - wave k τ ≤ 2 * min (↑(cdist τ) / ↑R) 1
  have hD := hB.ferro N
  --> hD : Ferro a (wrap N B)
  have w0 (τ : ZMod N) : 0 ≤ 1 - wave k τ := sub_nonneg.2 (cos_le_one _)
  have w2 (τ : ZMod N) : |1 - wave k τ| ≤ 2 := by grw [abs_of_nonneg (w0 τ), h2, min_le_right, mul_one]
  have e (F : ZMod N → ℝ) : mass a F - ft a F k = a * ∑ τ, (1 - wave k τ) * F τ := by
    simp only [ft, dot, mass, one_sub_mul, sum_sub_distrib, mul_sub]
  have h3 : a * ((1 / 2 / R) ^ 2 / 8 * B 1) ≤ mass a (wrap N B) - ft a (wrap N B) k := by
    have := w0 1
    --> this : 0 ≤ 1 - wave k 1
    grw [e, ← single_le_sum (fun τ _ => mul_nonneg (w0 τ) (hD.nonneg τ)) (mem_univ 1), h1,
      le_wrap (N := N) hB.nonneg hB.summable, Nat.cast_one]
  have h4 : C * (mass a (wrap N B) - ft a (wrap N B) k) ≤ 2 * (ε / 4) := by
    grw [e, ← (le_div_iff₀' C0).1 (hR N), sum_le_sum fun τ _ => mul_le_mul_of_nonneg_right (h2 τ) (hD.nonneg τ)]
    --> ⊢ C * (a * ∑ i, 2 * min (↑(cdist i) / ↑R) 1 * wrap N B i) ≤ 2 * (C * dot a (fun τ => min (↑(cdist τ) / ↑R) 1) (wrap N B))
    simp only [dot, mul_assoc, ← mul_sum]
    --> ⊢ C * (a * (2 * ∑ i, min (↑(cdist i) / ↑R) 1 * wrap N B i)) ≤ 2 * (C * (a * ∑ x, min (↑(cdist x) / ↑R) 1 * wrap N B x))
    linarith only
  have ir j := hD.infrared (cm_wrap hc hB.summable) (h j) k.zero_le hk
  --> ir : ∀ (j : ι), ft a (corr a (wrap N B) (h j)) 0 * ft a (corr a (wrap N B) (h j)) k * (ft a (wrap N B) 0 - ft a (wrap N B) k) ≤ ft a (corr a (wrap N B) (h j)) 0 - ft a (corr a (wrap N B) (h j)) k
  specialize hC N
  --> hC : ∀ (h : ℝ), susc a (wrap N B) h ≤ C
  generalize wrap N B = D at *
  --> D : ZMod N → ℝ;  hC : ∀ (h : ℝ), susc a D h ≤ C
  --> hs : ∑ τ, |D τ - avg μ fun j => corr a D (h j) τ| ≤ δ;  hD : Ferro a D
  --> h3 : a * ((1 / 2 / ↑R) ^ 2 / 8 * B 1) ≤ mass a D - ft a D k
  --> h4 : C * (mass a D - ft a D k) ≤ 2 * (ε / 4)
  --> ir : ∀ (j : ι), ft a (corr a D (h j)) 0 * ft a (corr a D (h j)) k * (ft a D 0 - ft a D k) ≤ ft a (corr a D (h j)) 0 - ft a (corr a D (h j)) k
  --> ⊢ (avg μ fun j => susc a D (h j) ^ 2) ≤ 1 + ε
  have h5 : (avg μ fun j => susc a D (h j) - ft a (corr a D (h j)) k) ≤ mass a D - ft a D k + 2 * a * δ := by
    grw [← hs, mul_comm 2, mul_assoc]
    --> ⊢ … ≤ mass a D - ft a D k + a * (2 * ∑ τ, |D τ - avg μ fun j => corr a D (h j) τ|)
    simp only [susc, ← mass.eq_1 a (corr a D _), e, avg_const_mul, avg_sum, ← mul_add, mul_sum _ _ (2 : ℝ), ← sum_add_distrib]
    --> ⊢ (a * ∑ x, (1 - wave k x) * avg μ fun x_1 => corr a D (h x_1) x) ≤ a * ∑ x, ((1 - wave k x) * D x + 2 * |D x - avg μ fun j => corr a D (h j) x|)
    gcongr with τ
    --> τ : ZMod N;  a✝ : τ ∈ univ
    --> ⊢ ((1 - wave k τ) * avg μ fun x => corr a D (h x) τ) ≤ (1 - wave k τ) * D τ + 2 * |D τ - avg μ fun j => corr a D (h j) τ|
    grw [← w2 τ, ← abs_mul, ← neg_le_abs]
    --> ⊢ … ≤ (1 - wave k τ) * D τ + -((1 - wave k τ) * (D τ - avg μ fun j => corr a D (h j) τ))
    linarith only
  simp only [ft_zero, show ∀ h, mass a (corr a D h) = susc a D h from fun _ => rfl] at ir
  --> ir : ∀ (j : ι), susc a D (h j) * ft a (corr a D (h j)) k * (mass a D - ft a D k) ≤ susc a D (h j) - ft a (corr a D (h j)) k
  generalize mass a D - ft a D k = Δ at *
  --> Δ : ℝ;  h3 : a * ((1 / 2 / ↑R) ^ 2 / 8 * B 1) ≤ Δ;  h4 : C * Δ ≤ 2 * (ε / 4)
  --> h5 : (avg μ fun j => susc a D (h j) - ft a (corr a D (h j)) k) ≤ Δ + 2 * a * δ
  --> ir : ∀ (j : ι), susc a D (h j) * ft a (corr a D (h j)) k * Δ ≤ susc a D (h j) - ft a (corr a D (h j)) k
  have Δ0 : 0 < Δ := lt_of_lt_of_le (by positivity) h3
  trans avg μ fun j => (susc a D (h j) - ft a (corr a D (h j)) k) / Δ + C * (susc a D (h j) - ft a (corr a D (h j)) k)
  --> ⊢ (avg μ fun j => susc a D (h j) ^ 2) ≤ avg μ fun j => (susc a D (h j) - ft a (corr a D (h j)) k) / Δ + C * (susc a D (h j) - ft a (corr a D (h j)) k)
  · refine w.avg_mono fun j => ?_
    --> j : ι  ⊢ susc a D (h j) ^ 2 ≤ …
    have : 0 ≤ susc a D (h j) - _ := (dot_nonneg a0.le w0 (hD.corr_nonneg (h j))).trans (e _).ge
    --> this : 0 ≤ susc a D (h j) - ft a (corr a D (h j)) k
    grw [← hC (h j), ← (le_div_iff₀ Δ0).2 (ir j)]
    --> ⊢ susc a D (h j) ^ 2 ≤ susc a D (h j) * ft a (corr a D (h j)) k + susc a D (h j) * …
    linarith only
  --> ⊢ (avg μ fun j => (susc a D (h j) - ft a (corr a D (h j)) k) / Δ + C * (susc a D (h j) - ft a (corr a D (h j)) k)) ≤ 1 + ε
  rw [avg_add, avg_div_const, avg_const_mul]
  --> ⊢ ((avg μ fun j => susc a D (h j) - ft a (corr a D (h j)) k) / Δ + C * avg μ fun j => susc a D (h j) - ft a (corr a D (h j)) k) ≤ 1 + ε
  linear_combination (1 / Δ + C) * h5 + div_self Δ0.ne' + h4 + hδ + 2 * a * δ * inv_anti₀ (by positivity) h3

end QSK.Cavity
end

section -- Cavity.Mirror
/-! Abstract reflection positivity, and the two bounds that follow when it is strict. -/

namespace QSK.Cavity

open Real Finset Ising

/-- A reflection `θ` of a finite configuration space. `rel` says that two configurations agree on one side. -/
structure Mirror (Ω : Type*) [Fintype Ω] where
  θ : Ω → Ω
  invol : ∀ x, θ (θ x) = x
  rel : Ω → Ω → Prop
  pos : ∀ F : Ω → ℝ, (∀ x y, rel x y → F x = F y) → 0 ≤ ∑ x, F x * F (θ x)

namespace Mirror

variable {Ω ι κ : Type*} [Fintype Ω] [Fintype ι] [Fintype κ] (M : Mirror Ω)

def Half {X : Type*} (F : Ω → X) : Prop := ∀ x y, M.rel x y → F x = F y

def Pos (W : Ω → ℝ) : Prop := ∀ F : Ω → ℝ, M.Half F → 0 ≤ ∑ x, W x * (F x * F (M.θ x))

/-- The cone of terms that a reflection positive exponent may contain. -/
def Ref (Φ : Ω → ℝ) : Prop := ∀ c, 0 ≤ c → ∀ W, M.Pos W → M.Pos fun x => W x * exp (c * (Φ x + Φ (M.θ x)))

variable {M} {W F Φ Ψ : Ω → ℝ} {u v : Ω → ι → ℝ} {c : ℝ}

theorem Half.comp {X Y : Type*} {F : Ω → X} (h : M.Half F) (g : X → Y) : M.Half fun x => g (F x) :=
  fun x y r => congrArg g (h x y r)

theorem Half.comp₂ {X Y Z : Type*} {F : Ω → X} {G : Ω → Y} (h : M.Half F) (h' : M.Half G) (g : X → Y → Z) :
    M.Half fun x => g (F x) (G x) := fun x y r => congrArg₂ g (h x y r) (h' x y r)

theorem hasSum_mul_exp (W G : Ω → ℝ) :
    HasSum (fun m : ℕ => (∑ x, W x * G x ^ m) / m.factorial) (∑ x, W x * exp (G x)) := by
  simp only [sum_div, mul_div_assoc, exp_eq_exp_ℝ]
  --> ⊢ HasSum (fun m => ∑ x, W x * (G x ^ m / ↑m.factorial)) (∑ x, W x * NormedSpace.exp (G x))
  exact hasSum_sum fun x _ => (NormedSpace.expSeries_div_hasSum_exp (G x)).mul_left (W x)

theorem sum_mul_dot_pow (W : Ω → ℝ) (u v : Ω → ι → ℝ) (m : ℕ) :
    ∑ x, W x * (u x ⬝ᵥ v x) ^ m = ∑ g : Fin m → ι, ∑ x, W x * ((∏ j, u x (g j)) * ∏ j, v x (g j)) := by
  rw [sum_comm]
  --> ⊢ ∑ x, W x * (u x ⬝ᵥ v x) ^ m = ∑ y, ∑ x, W y * ((∏ j, u y (x j)) * ∏ j, v y (x j))
  simp only [dotProduct, Fintype.sum_pow, mul_sum, prod_mul_distrib]

theorem Pos.mul (hW : M.Pos W) (hF : M.Half F) : M.Pos fun x => W x * (F x * F (M.θ x)) := fun G hG =>
  (hW _ (hF.comp₂ hG (· * ·))).trans_eq (sum_congr rfl fun _ _ => by ring)

theorem Pos.sum_nonneg (hW : M.Pos W) : 0 ≤ ∑ x, W x := by simpa using hW 1 fun _ _ _ => rfl

theorem Pos.sum_le (hW : M.Pos W) (hu : M.Half u) : ∑ x, W x ≤ ∑ x, W x * exp (u x ⬝ᵥ u (M.θ x)) := by
  refine le_of_eq_of_le (by simp) (le_hasSum (hasSum_mul_exp _ _) 0 fun m _ => div_nonneg ?_ (by simp))
  --> m : ℕ;  x✝ : m ≠ 0  ⊢ 0 ≤ ∑ x, W x * (u x ⬝ᵥ u (M.θ x)) ^ m
  rw [sum_mul_dot_pow]
  --> ⊢ 0 ≤ ∑ g, ∑ x, W x * ((∏ j, u x (g j)) * ∏ j, u (M.θ x) (g j))
  exact Finset.sum_nonneg fun g _ => hW _ (hu.comp fun y => ∏ j, y (g j))

/-- Cauchy–Schwarz. -/
theorem Pos.cross_le (hW : M.Pos W) (hu : M.Half u) (hv : M.Half v) :
    ∑ x, W x * exp (u x ⬝ᵥ v (M.θ x)) + ∑ x, W x * exp (v x ⬝ᵥ u (M.θ x)) ≤
      ∑ x, W x * exp (u x ⬝ᵥ u (M.θ x)) + ∑ x, W x * exp (v x ⬝ᵥ v (M.θ x)) := by
  refine hasSum_le (fun m => ?_) ((hasSum_mul_exp _ _).add (hasSum_mul_exp _ _))
    ((hasSum_mul_exp _ _).add (hasSum_mul_exp _ _))
  --> m : ℕ
  --> ⊢ (∑ x, W x * (u x ⬝ᵥ v (M.θ x)) ^ m) / ↑m.factorial + (∑ x, W x * (v x ⬝ᵥ u (M.θ x)) ^ m) / ↑m.factorial ≤ (∑ x, W x * (u x ⬝ᵥ u (M.θ x)) ^ m) / ↑m.factorial + (∑ x, W x * (v x ⬝ᵥ v (M.θ x)) ^ m) / ↑m.factorial
  rw [← add_div, ← add_div]
  --> ⊢ (∑ x, W x * (u x ⬝ᵥ v (M.θ x)) ^ m + ∑ x, W x * (v x ⬝ᵥ u (M.θ x)) ^ m) / ↑m.factorial ≤ (∑ x, W x * (u x ⬝ᵥ u (M.θ x)) ^ m + ∑ x, W x * (v x ⬝ᵥ v (M.θ x)) ^ m) / ↑m.factorial
  gcongr ?_ / _
  --> ⊢ ∑ x, W x * (u x ⬝ᵥ v (M.θ x)) ^ m + ∑ x, W x * (v x ⬝ᵥ u (M.θ x)) ^ m ≤ ∑ x, W x * (u x ⬝ᵥ u (M.θ x)) ^ m + ∑ x, W x * (v x ⬝ᵥ v (M.θ x)) ^ m
  simp only [sum_mul_dot_pow]
  --> ⊢ ∑ g, ∑ x, W x * ((∏ j, u x (g j)) * ∏ j, v (M.θ x) (g j)) + ∑ g, ∑ x, W x * ((∏ j, v x (g j)) * ∏ j, u (M.θ x) (g j)) ≤ ∑ g, ∑ x, W x * ((∏ j, u x (g j)) * ∏ j, u (M.θ x) (g j)) + ∑ g, ∑ x, W x * ((∏ j, v x (g j)) * ∏ j, v (M.θ x) (g j))
  simp only [← sum_add_distrib]
  --> ⊢ ∑ x, ∑ x_1, (W x_1 * ((∏ j, u x_1 (x j)) * ∏ j, v (M.θ x_1) (x j)) + W x_1 * ((∏ j, v x_1 (x j)) * ∏ j, u (M.θ x_1) (x j))) ≤ ∑ x, ∑ x_1, (W x_1 * ((∏ j, u x_1 (x j)) * ∏ j, u (M.θ x_1) (x j)) + W x_1 * ((∏ j, v x_1 (x j)) * ∏ j, v (M.θ x_1) (x j)))
  refine sum_le_sum fun g _ => sub_nonneg.1 ?_
  --> g : Fin m → ι;  x✝ : g ∈ univ
  --> ⊢ 0 ≤ ∑ x, (W x * ((∏ j, u x (g j)) * ∏ j, u (M.θ x) (g j)) + W x * ((∏ j, v x (g j)) * ∏ j, v (M.θ x) (g j))) - ∑ x, (W x * ((∏ j, u x (g j)) * ∏ j, v (M.θ x) (g j)) + W x * ((∏ j, v x (g j)) * ∏ j, u (M.θ x) (g j)))
  rw [← sum_sub_distrib]
  --> ⊢ 0 ≤ ∑ x, (… + … - …)
  exact (hW _ (hu.comp₂ hv fun y z => ∏ j, y (g j) - ∏ j, z (g j))).trans_eq (sum_congr rfl fun _ _ => by ring)

theorem sqrt_smul_dot (hc : 0 ≤ c) (y z : ι → ℝ) : (√c • y) ⬝ᵥ (√c • z) = c * y ⬝ᵥ z := by
  simp [← mul_assoc, mul_self_sqrt hc]

theorem Pos.mul_exp (hW : M.Pos W) (hu : M.Half u) (hc : 0 ≤ c) :
    M.Pos fun x => W x * exp (c * u x ⬝ᵥ u (M.θ x)) := fun F hF =>
  ((hW.mul hF).sum_nonneg.trans ((hW.mul hF).sum_le (hu.comp (√c • ·)))).trans_eq
    (sum_congr rfl fun _ _ => by rw [sqrt_smul_dot hc]; /-> ⊢ W x✝¹ * (F x✝¹ * F (M.θ x✝¹)) * rexp (c * u x✝¹ ⬝ᵥ u (M.θ x✝¹)) = (fun x => W x * rexp (c * u x ⬝ᵥ u (M.θ x))) x✝¹ * (F x✝¹ * F (M.θ x✝¹)) -/ ring)

theorem Ref.congr (h : M.Ref Φ) (e : ∀ x, Φ x = Ψ x) : M.Ref Ψ := funext e ▸ h

theorem Half.ref (hF : M.Half F) : M.Ref F := fun c _ W hW => by
  --> ⊢ M.Pos fun x => W x * rexp (c * (F x + F (M.θ x)))
  simpa only [mul_add, exp_add] using hW.mul (hF.comp fun y => exp (c * y))

theorem Half.ref_dot (hu : M.Half u) : M.Ref fun x => u x ⬝ᵥ u (M.θ x) := fun c hc W hW => by
  --> ⊢ M.Pos fun x => W x * rexp (c * ((fun x => u x ⬝ᵥ u (M.θ x)) x + (fun x => u x ⬝ᵥ u (M.θ x)) (M.θ x)))
  simpa only [M.invol, dotProduct_comm (u (M.θ _)), mul_add, add_mul] using hW.mul_exp hu (add_nonneg hc hc)

theorem Half.ref_mul (hF : M.Half F) : M.Ref fun x => F x * F (M.θ x) :=
  (hF.comp fun y (_ : Unit) => y).ref_dot.congr (by simp)

theorem Ref.flip (h : M.Ref Φ) : M.Ref fun x => Φ (M.θ x) := by
  simpa only [Ref, M.invol, add_comm] using h

theorem Ref.add (h : M.Ref Φ) (h' : M.Ref Ψ) : M.Ref fun x => Φ x + Ψ x := fun c hc W hW => by
  --> ⊢ M.Pos fun x => W x * rexp (c * ((fun x => Φ x + Ψ x) x + (fun x => Φ x + Ψ x) (M.θ x)))
  simpa only [mul_assoc, ← exp_add, ← mul_add, add_add_add_comm] using h' c hc _ (h c hc W hW)

theorem Ref.const_mul (h : M.Ref Φ) (hc : 0 ≤ c) : M.Ref fun x => c * Φ x := fun d hd => by
  --> ⊢ ∀ (W : Ω → ℝ), M.Pos W → M.Pos fun x => W x * rexp (d * ((fun x => c * Φ x) x + (fun x => c * Φ x) (M.θ x)))
  simpa only [mul_assoc, mul_add] using h _ (mul_nonneg hd hc)

theorem Ref.const (c : ℝ) : M.Ref fun _ => c := Half.ref fun _ _ _ => rfl

theorem Ref.sum {Φ : ι → Ω → ℝ} (h : ∀ i, M.Ref (Φ i)) : M.Ref fun x => ∑ i, Φ i x := by
  rw [← sum_fn]
  --> ⊢ M.Ref (∑ c, Φ c)
  exact sum_induction _ _ (fun _ _ => add) (const 0) fun i _ => h i

theorem Ref.pos (h : M.Ref Φ) (e : ∀ x, Φ (M.θ x) = Φ x) : M.Pos fun x => exp (Φ x) := by
  simpa [e, ← two_mul] using h 2⁻¹ (by simp) 1 fun F hF => by simpa using M.pos F hF

variable (M) in
/-- The symmetric exponent `Φ` couples `u` to its mirror image with strength at least `c`. -/
structure Dom (Φ : Ω → ℝ) (c : ℝ) (u : Ω → ι → ℝ) : Prop where
  pos : 0 < c
  symm : ∀ x, Φ (M.θ x) = Φ x
  half : M.Half u
  ref : M.Ref fun x => Φ x - c * u x ⬝ᵥ u (M.θ x)

theorem Dom.map (h : M.Dom Φ c u) (B : (ι → ℝ) → κ → ℝ) (hl : IsLinearMap ℝ B) {d : ℝ} (hd : 0 < d)
    (hB : ∀ y, d * B y ⬝ᵥ B y ≤ c * y ⬝ᵥ y) : M.Dom Φ d fun x => B (u x) := by
  classical
  refine ⟨hd, h.symm, h.half.comp B, ?_⟩
  --> ⊢ M.Ref fun x => Φ x - d * B (u x) ⬝ᵥ B (u (M.θ x))
  obtain ⟨B, rfl⟩ : ∃ A : Matrix κ ι ℝ, B = A.mulVec := ⟨(hl.mk' B).toMatrix', by ext; /-> x✝¹ : ι → ℝ;  x✝ : κ  ⊢ B x✝¹ x✝ = (LinearMap.toMatrix' (IsLinearMap.mk' B hl)).mulVec x✝¹ x✝ -/ simp⟩
  --> ⊢ M.Ref fun x => Φ x - d * B.mulVec (u x) ⬝ᵥ B.mulVec (u (M.θ x))
  have e (y z) : y ⬝ᵥ (c • 1 - d • (B.transpose * B)).mulVec z = c * y ⬝ᵥ z - d * B.mulVec y ⬝ᵥ B.mulVec z := by
    simp [Matrix.sub_mulVec, Matrix.smul_mulVec, ← Matrix.mulVec_mulVec, Matrix.dotProduct_mulVec y B.transpose,
      Matrix.vecMul_transpose]
  have : (c • 1 - d • (B.transpose * B)).PosSemidef :=
    .of_dotProduct_mulVec_nonneg (by simp [Matrix.IsHermitian]) fun y => by simpa [e] using hB y
  obtain ⟨m, w, hw⟩ := Matrix.posSemidef_iff_eq_sum_vecMulVec.1 this
  --> m : ℕ;  w : Fin m → ι → ℝ
  --> hw : c • 1 - d • (B.transpose * B) = ∑ i, Matrix.vecMulVec (w i) (star (w i))
  refine (h.ref.add (.sum fun r => (h.half.comp (w r ⬝ᵥ ·)).ref_mul)).congr fun x => ?_
  --> x : Ω  ⊢ Φ x - c * u x ⬝ᵥ u (M.θ x) + ∑ i, w i ⬝ᵥ u x * w i ⬝ᵥ u (M.θ x) = …
  have := e (u x) (u (M.θ x))
  --> this : u x ⬝ᵥ (c • 1 - d • (B.transpose * B)).mulVec (u (M.θ x)) = c * u x ⬝ᵥ u (M.θ x) - d * B.mulVec (u x) ⬝ᵥ B.mulVec (u (M.θ x))
  simp [hw, Matrix.sum_mulVec, dotProduct_sum, Matrix.vecMulVec_mulVec, dotProduct_comm _ (w _),
    mul_comm (_ ⬝ᵥ u (M.θ x))] at this
  --> this : ∑ x_1, w x_1 ⬝ᵥ u x * w x_1 ⬝ᵥ u (M.θ x) = c * u x ⬝ᵥ u (M.θ x) - d * B.mulVec (u x) ⬝ᵥ B.mulVec (u (M.θ x))
  linarith

theorem Dom.elim {v : Ω → κ → ℝ} (h : M.Dom Φ c u) (h' : M.Dom Φ c v) :
    M.Dom Φ (c / 2) fun x => Sum.elim (u x) (v x) :=
  ⟨half_pos h.pos, h.symm, h.half.comp₂ h'.half _, ((h.ref.add h'.ref).const_mul one_half_pos.le).congr fun x => by
    --> ⊢ 1 / 2 * (Φ x - c * u x ⬝ᵥ u (M.θ x) + (Φ x - c * v x ⬝ᵥ v (M.θ x))) = Φ x - c / 2 * Sum.elim (u x) (v x) ⬝ᵥ Sum.elim (u (M.θ x)) (v (M.θ x))
    rw [sumElim_dotProduct_sumElim]; /-> ⊢ … = Φ x - c / 2 * (u x ⬝ᵥ u (M.θ x) + v x ⬝ᵥ v (M.θ x)) -/ ring⟩

theorem Dom.const (h : M.Dom Φ c u) (y : ι → ℝ) : M.Dom Φ c fun _ => y :=
  ⟨h.pos, h.symm, fun _ _ _ => rfl,
    ((h.ref.add (h.half.ref_dot.const_mul h.pos.le)).add (.const (-(c * y ⬝ᵥ y)))).congr fun _ => by ring⟩

theorem Dom.rest (h : M.Dom Φ c u) : M.Pos fun x => exp (Φ x - c * u x ⬝ᵥ u (M.θ x)) :=
  h.ref.pos fun x => by rw [h.symm, M.invol, dotProduct_comm]

variable [Nonempty Ω]

theorem weight_exp (Φ : Ω → ℝ) : Weight fun x => exp (Φ x) := .of_pos fun _ => exp_pos _

/-- A dominated observable is positively correlated with its mirror image in almost every configuration. -/
theorem Dom.avg_neg_le (h : M.Dom Φ c u) :
    avg (fun x => exp (Φ x)) (fun x => max 0 (-(u x ⬝ᵥ u (M.θ x)))) ≤ 1 / c := by
  have := h.rest.sum_le (h.half.comp (√c • ·))
  --> this : ∑ x, rexp (Φ x - c * u x ⬝ᵥ u (M.θ x)) ≤ ∑ x, rexp (Φ x - c * u x ⬝ᵥ u (M.θ x)) * rexp (√c • u x ⬝ᵥ √c • u (M.θ x))
  simp only [sqrt_smul_dot h.pos.le, ← exp_add, sub_add_cancel] at this
  --> this : ∑ x, rexp (Φ x - c * u x ⬝ᵥ u (M.θ x)) ≤ ∑ x, rexp (Φ x)
  rw [le_div_iff₀ h.pos, ← avg_mul_const, avg, div_le_one (weight_exp Φ).pos]
  --> ⊢ ∑ x, rexp (Φ x) * (max 0 (-(u x ⬝ᵥ u (M.θ x))) * c) ≤ ∑ x, rexp (Φ x)
  refine (sum_le_sum fun x _ => ?_).trans this
  --> x : Ω;  x✝ : x ∈ univ
  --> ⊢ rexp (Φ x) * (max 0 (-(u x ⬝ᵥ u (M.θ x))) * c) ≤ rexp (Φ x - c * u x ⬝ᵥ u (M.θ x))
  rw [sub_eq_add_neg, exp_add, max_mul_of_nonneg _ _ h.pos.le, zero_mul]
  --> ⊢ rexp (Φ x) * max 0 (-(u x ⬝ᵥ u (M.θ x)) * c) ≤ rexp (Φ x) * rexp (-(c * u x ⬝ᵥ u (M.θ x)))
  gcongr
  --> ⊢ max 0 (-(u x ⬝ᵥ u (M.θ x)) * c) ≤ rexp (-(c * u x ⬝ᵥ u (M.θ x)))
  exact max_le (exp_nonneg _) (le_trans (by linarith) (add_one_le_exp _))

/-- The correlation of two dominated observables across the mirror is symmetric in almost every configuration. -/
theorem Dom.avg_skew_le (h : M.Dom Φ c u) (h' : M.Dom Φ c v) {s K : ℝ} (s0 : 0 < s) (s1 : s ≤ 1) (K0 : 0 ≤ K)
    (hK : ∀ x, u x ⬝ᵥ u (M.θ x) + v x ⬝ᵥ v (M.θ x) ≤ K) :
    avg (fun x => exp (Φ x)) (fun x => |u x ⬝ᵥ v (M.θ x) - v x ⬝ᵥ u (M.θ x)|) ≤
      2 * exp (c / 2 * (s ^ 2 * K)) / (c / 2 * s) := by
  have H := h.elim h'
  --> H : M.Dom Φ (c / 2) fun x => Sum.elim (u x) (v x)
  generalize c / 2 = d at H
  --> d : ℝ;  H : M.Dom Φ d fun x => Sum.elim (u x) (v x)  ⊢ … ≤ 2 * rexp (d * (s ^ 2 * K)) / (d * s)
  have d0 := H.pos
  --> d0 : 0 < d
  have s2 : s ^ 2 ≤ 1 := pow_le_one₀ s0.le s1
  obtain ⟨r, r0, r1, hr⟩ : ∃ r, 0 ≤ r ∧ r ≤ 1 ∧ r ^ 2 = 1 - s ^ 2 :=
    ⟨_, sqrt_nonneg _, by simp [sq_nonneg], sq_sqrt (by linarith)⟩
  have key := H.rest.cross_le (H.half.comp (√d • ·))
    (h.half.comp₂ h'.half fun y z => √d • Sum.elim (r • y + s • z) (r • z - s • y))
  simp only [sqrt_smul_dot d0.le, ← exp_add, sumElim_dotProduct_sumElim, ← sum_add_distrib] at key
  simp only [dotProduct_add, add_dotProduct, dotProduct_sub, sub_dotProduct, dotProduct_smul, smul_dotProduct,
    smul_eq_mul] at key
  rw [le_div_iff₀ (by positivity), ← div_le_iff₀ (exp_pos _), ← avg_mul_const, ← avg_div_const, avg,
    div_le_iff₀ (weight_exp Φ).pos, mul_sum]
  --> ⊢ ∑ x, rexp (Φ x) * (… * (d * s) / rexp (d * (s ^ 2 * K))) ≤ ∑ i, 2 * rexp (Φ i)
  refine ((sum_le_sum fun x _ => ?_).trans key).trans_eq (sum_congr rfl fun x _ => ?_)
  --> x : Ω;  x✝ : x ∈ univ
  --> ⊢ … ≤ rexp (Φ x - d * (u x ⬝ᵥ u (M.θ x) + v x ⬝ᵥ v (M.θ x)) + d * (r * u x ⬝ᵥ u (M.θ x) + s * u x ⬝ᵥ v (M.θ x) + (r * v x ⬝ᵥ v (M.θ x) - s * v x ⬝ᵥ u (M.θ x)))) + rexp (Φ x - d * (u x ⬝ᵥ u (M.θ x) + v x ⬝ᵥ v (M.θ x)) + d * (r * u x ⬝ᵥ u (M.θ x) + s * v x ⬝ᵥ u (M.θ x) + (r * v x ⬝ᵥ v (M.θ x) - s * u x ⬝ᵥ v (M.θ x))))
  · have : d * ((1 - r) * (u x ⬝ᵥ u (M.θ x) + v x ⬝ᵥ v (M.θ x))) ≤ d * (s ^ 2 * K) := by
      have := sub_nonneg.2 r1
      --> this : 0 ≤ 1 - r
      grw [hK x]
      --> ⊢ d * ((1 - r) * K) ≤ d * (s ^ 2 * K)
      gcongr
      --> ⊢ 1 - r ≤ s ^ 2
      linarith [mul_nonneg r0 this]
    rw [← abs_of_pos (mul_pos d0 s0), ← abs_mul]
    --> ⊢ rexp (Φ x) * (|(u x ⬝ᵥ v (M.θ x) - v x ⬝ᵥ u (M.θ x)) * (d * s)| / rexp (d * (s ^ 2 * K))) ≤ …
    grw [((le_add_of_nonneg_right zero_le_one).trans (add_one_le_exp _)).trans (exp_abs_le _)]
    --> ⊢ rexp (Φ x) * ((rexp (… * (d * s)) + rexp (-((u x ⬝ᵥ v (M.θ x) - v x ⬝ᵥ u (M.θ x)) * (d * s)))) / rexp (d * (s ^ 2 * K))) ≤ …
    simp only [add_div, mul_add (exp _), ← exp_sub, ← exp_add]
    --> ⊢ rexp (Φ x + (… * (d * s) - d * (s ^ 2 * K))) + rexp (Φ x + (-… - d * (s ^ 2 * K))) ≤ …
    gcongr exp ?_ + exp ?_ <;> linarith
  --> x : Ω;  x✝ : x ∈ univ
  --> ⊢ rexp (Φ x - d * (u x ⬝ᵥ u (M.θ x) + v x ⬝ᵥ v (M.θ x)) + d * (u x ⬝ᵥ u (M.θ x) + v x ⬝ᵥ v (M.θ x))) + rexp (Φ x - d * (u x ⬝ᵥ u (M.θ x) + v x ⬝ᵥ v (M.θ x)) + d * (r * (r * u x ⬝ᵥ u (M.θ x) + s * v x ⬝ᵥ u (M.θ x)) + s * (r * u x ⬝ᵥ v (M.θ x) + s * v x ⬝ᵥ v (M.θ x)) + (r * (r * v x ⬝ᵥ v (M.θ x) - s * u x ⬝ᵥ v (M.θ x)) - s * (r * v x ⬝ᵥ u (M.θ x) - s * u x ⬝ᵥ u (M.θ x))))) = 2 * rexp (Φ x)
  · rw [two_mul]
    --> ⊢ … = rexp (Φ x) + rexp (Φ x)
    congr 2
    --> ⊢ Φ x - d * (u x ⬝ᵥ u (M.θ x) + v x ⬝ᵥ v (M.θ x)) + d * (u x ⬝ᵥ u (M.θ x) + v x ⬝ᵥ v (M.θ x)) = Φ x
    · ring
    --> ⊢ Φ x - d * (u x ⬝ᵥ u (M.θ x) + v x ⬝ᵥ v (M.θ x)) + d * (r * (r * u x ⬝ᵥ u (M.θ x) + s * v x ⬝ᵥ u (M.θ x)) + s * (r * u x ⬝ᵥ v (M.θ x) + s * v x ⬝ᵥ v (M.θ x)) + (r * (r * v x ⬝ᵥ v (M.θ x) - s * u x ⬝ᵥ v (M.θ x)) - s * (r * v x ⬝ᵥ u (M.θ x) - s * u x ⬝ᵥ u (M.θ x)))) = Φ x
    · linear_combination d * (u x ⬝ᵥ u (M.θ x) + v x ⬝ᵥ v (M.θ x)) * hr

end Mirror

end QSK.Cavity
end

section -- Cavity.Cut
/-! The reflections of the circle, and a bounded perturbation of `ν` that makes them strictly positive. -/

namespace QSK.Cavity

noncomputable section

open Finset Ising Chain
open Problem (sign)
open Real hiding sign

abbrev Loop (N : ℕ) := ZMod N → Bool

abbrev Conf (n N : ℕ) := Fin n → Loop N

/-- The reflection in the site `p` if `k = 0`, or in the bond `(p - 1, p)` if `k = 1`. -/
structure Cut (N : ℕ) where
  p : ZMod N
  k : ℕ
  le : k ≤ 1

variable {n N : ℕ} [NeZero N] {a : ℝ}

def test (f : ZMod N → ℝ) (s : Loop N) : ℝ := ∑ τ, f τ * sign (s τ)

def bump (s : Loop N) : ℝ := ∑ l : Fin N, ∑ τ, ∑ τ', mode (l + 1) (τ - τ') * sign (s τ) * sign (s τ')

def scale (N : ℕ) [NeZero N] : ℝ := (1 + ‖(bump : Loop N → ℝ)‖)⁻¹

def logSite (a : ℝ) (s : Loop N) : ℝ := log (pathWeight a s) + scale N * bump s

def exponent (a : ℝ) (J : Fin n × Fin n → ℝ) (σ : Conf n N) : ℝ :=
  ∑ i, logSite a (σ i) + a * ∑ τ, sk J fun i => sign (σ i τ)

theorem scale_pos : 0 < scale N := by unfold scale; /-> ⊢ 0 < (1 + ‖bump‖)⁻¹ -/ positivity

theorem abs_logSite_sub (a : ℝ) (s : Loop N) : |logSite a s - log (pathWeight a s)| ≤ 1 := by
  rw [logSite, add_sub_cancel_left, abs_mul, abs_of_pos scale_pos, scale, inv_mul_le_one₀ (by positivity)]
  --> ⊢ |bump s| ≤ 1 + ‖bump‖
  exact (norm_le_pi_norm bump s).trans (by simp)

theorem log_pathWeight (ha : 0 < a) (s : Loop N) :
    log (pathWeight a s) = ∑ τ, -log a / 2 * (sign (s τ) * sign (s (τ + 1)) + -1) := by
  rw [pathWeight, log_prod fun _ _ => by unfold hop; /-> x✝¹ : ZMod N;  x✝ : x✝¹ ∈ univ  ⊢ (if s x✝¹ = s (x✝¹ + 1) then 1 else a) ≠ 0 -/ positivity]
  --> ⊢ ∑ i, log (hop a (s i) (s (i + 1))) = ∑ τ, -log a / 2 * (sign (s τ) * sign (s (τ + 1)) + -1)
  congr 1 with τ
  --> τ : ZMod N  ⊢ log (hop a (s τ) (s (τ + 1))) = -log a / 2 * (sign (s τ) * sign (s (τ + 1)) + -1)
  cases s τ <;> cases s (τ + 1) <;> norm_num [hop, sign]

namespace Cut

variable (c : Cut N) (τ : ZMod N)

def refl : ZMod N ≃ ZMod N := .subLeft (2 * c.p - c.k)

def pos : ℕ := (τ - c.p).val

abbrev In : Prop := 2 * c.pos τ + c.k ≤ N

/-- `f` vanishes outside the positive half. -/
def Supp (f : ZMod N → ℝ) : Prop := ∀ τ, ¬c.In τ → f τ = 0

def share : ℝ := (1 + (if c.In τ then 1 else 0) - if c.In (c.refl τ) then 1 else 0) / 2

theorem refl_eq : c.refl τ = 2 * c.p - c.k - τ := rfl

@[simp] theorem refl_refl : c.refl (c.refl τ) = τ := sub_sub_cancel _ _

theorem cast_pos : (c.pos τ : ZMod N) = τ - c.p := ZMod.natCast_zmod_val _

theorem pos_lt : c.pos τ < N := ZMod.val_lt _

theorem pos_inj : c.pos.Injective := (ZMod.val_injective N).comp sub_left_injective

theorem pos_refl : c.k ≤ 1 ∧ (c.pos τ + c.pos (c.refl τ) + c.k = 0 ∨ c.pos τ + c.pos (c.refl τ) + c.k = N) := by
  refine ⟨c.le, or_iff_not_imp_left.2 fun h => Nat.eq_of_dvd_of_lt_two_mul h ((ZMod.natCast_eq_zero_iff _ _).1 ?_) ?_⟩
  --> h : ¬c.pos τ + c.pos (c.refl τ) + c.k = 0  ⊢ ↑(c.pos τ + c.pos (c.refl τ) + c.k) = 0
  · push_cast [cast_pos, refl_eq]; /-> ⊢ τ - c.p + (2 * c.p - ↑c.k - τ - c.p) + ↑c.k = 0 -/ ring
  --> h : ¬c.pos τ + c.pos (c.refl τ) + c.k = 0  ⊢ c.pos τ + c.pos (c.refl τ) + c.k < 2 * N
  · linarith [c.le, c.pos_lt τ, c.pos_lt (c.refl τ)]

theorem in_or : c.In τ ∨ c.In (c.refl τ) := by have := c.pos_refl τ; unfold In; /-> this : c.k ≤ 1 ∧ (c.pos τ + c.pos (c.refl τ) + c.k = 0 ∨ c.pos τ + c.pos (c.refl τ) + c.k = N)  ⊢ 2 * c.pos τ + c.k ≤ N ∨ 2 * c.pos (c.refl τ) + c.k ≤ N -/ omega

theorem fixed (h : c.In τ) (h' : c.In (c.refl τ)) : c.refl τ = τ :=
  c.pos_inj (by have := c.pos_refl τ; unfold In at *; /-> h : 2 * c.pos τ + c.k ≤ N;  h' : 2 * c.pos (c.refl τ) + c.k ≤ N;  this : c.k ≤ 1 ∧ (c.pos τ + c.pos (c.refl τ) + c.k = 0 ∨ c.pos τ + c.pos (c.refl τ) + c.k = N)  ⊢ c.pos (c.refl τ) = c.pos τ -/ omega)

theorem bond : c.In τ ∧ c.In (τ + 1) ∨ c.In (c.refl τ) ∧ c.In (c.refl (τ + 1)) ∨ τ + 1 = c.refl τ := by
  have h : c.pos (τ + 1) = (c.pos τ + 1) % N := by
    rw [← ZMod.val_natCast, Nat.cast_succ, cast_pos, pos, add_sub_right_comm]
  have := c.pos_refl τ
  --> this : c.k ≤ 1 ∧ (c.pos τ + c.pos (c.refl τ) + c.k = 0 ∨ c.pos τ + c.pos (c.refl τ) + c.k = N)
  have := c.pos_refl (τ + 1)
  --> this : c.k ≤ 1 ∧ (c.pos (τ + 1) + c.pos (c.refl (τ + 1)) + c.k = 0 ∨ c.pos (τ + 1) + c.pos (c.refl (τ + 1)) + c.k = N)
  have := c.pos_lt (c.refl (τ + 1))
  --> this : c.pos (c.refl (τ + 1)) < N
  rw [← c.pos_inj.eq_iff]
  --> ⊢ c.In τ ∧ c.In (τ + 1) ∨ c.In (c.refl τ) ∧ c.In (c.refl (τ + 1)) ∨ c.pos (τ + 1) = c.pos (c.refl τ)
  unfold In
  --> ⊢ 2 * c.pos τ + c.k ≤ N ∧ 2 * c.pos (τ + 1) + c.k ≤ N ∨ 2 * c.pos (c.refl τ) + c.k ≤ N ∧ 2 * c.pos (c.refl (τ + 1)) + c.k ≤ N ∨ c.pos (τ + 1) = c.pos (c.refl τ)
  rcases (Nat.add_one_le_of_lt (c.pos_lt τ)).eq_or_lt with e | e
  --> e : c.pos τ + 1 = N
  · rw [e, Nat.mod_self] at h; /-> h : c.pos (τ + 1) = 0 -/ omega
  --> e : c.pos τ + 1 < N
  · rw [Nat.mod_eq_of_lt e] at h; /-> h : c.pos (τ + 1) = c.pos τ + 1 -/ omega

theorem supp_share : c.Supp c.share := fun τ h => by simp [share, h, (c.in_or τ).resolve_left h]

theorem sum_share (F : ZMod N → ℝ) : ∑ τ, F τ = ∑ τ, c.share τ * (F τ + F (c.refl τ)) := by
  simp only [mul_add, sum_add_distrib]
  --> ⊢ ∑ τ, F τ = ∑ x, c.share x * F x + ∑ x, c.share x * F (c.refl x)
  rw [← c.refl.sum_comp fun τ => c.share τ * F (c.refl τ), ← sum_add_distrib]
  --> ⊢ ∑ τ, F τ = ∑ x, (c.share x * F x + c.share (c.refl x) * F (c.refl (c.refl x)))
  congr 1 with τ
  --> τ : ZMod N  ⊢ F τ = c.share τ * F τ + c.share (c.refl τ) * F (c.refl (c.refl τ))
  simp only [share, refl_refl]
  --> ⊢ F τ = ((1 + if c.In τ then 1 else 0) - if c.In (c.refl τ) then 1 else 0) / 2 * F τ + ((1 + if c.In (c.refl τ) then 1 else 0) - if c.In τ then 1 else 0) / 2 * F τ
  ring

def mirror (n : ℕ) : Mirror (Conf n N) where
  θ σ i τ := σ i (c.refl τ)
  invol := by simp
  rel σ σ' := ∀ i τ, c.In τ → σ i τ = σ' i τ
  pos F hF := by
    --> ⊢ 0 ≤ ∑ x, F x * F fun i τ => x i (c.refl τ)
    let θ (σ : Conf n N) : Conf n N := fun i τ => σ i (c.refl τ)
    let glue (σ σ' : Conf n N) : Conf n N := fun i τ => if c.In τ then σ i τ else σ' i τ
    have hθ : θ.Involutive := fun _ => by simp [θ]
    have hg : Function.Involutive fun x : Conf n N × Conf n N => (glue x.1 x.2, glue x.2 x.1) := fun _ => by
      --> x✝ : Conf n N × Conf n N
      --> ⊢ (fun x => (glue x.1 x.2, glue x.2 x.1)) ((fun x => (glue x.1 x.2, glue x.2 x.1)) x✝) = x✝
      simp +contextual [glue, -not_le]
    let F' σ := ∑ σ', F (θ (glue σ σ'))
    have key (G : Conf n N → ℝ) (hG : ∀ σ σ', G (glue σ σ') = G σ) :
        Fintype.card (Conf n N) * ∑ σ, G σ * F (θ σ) = ∑ σ, G σ * F' σ := by
      simpa only [Fintype.sum_prod_type, hG, ← mul_sum, sum_const, nsmul_eq_mul, card_univ, mul_left_comm (G _)] using
        (hg.bijective.sum_comp fun x => G x.1 * F (θ x.1)).symm
    have e σ : F' (θ σ) = F' σ := sum_congr rfl fun σ' _ => hF _ _ fun i τ h =>
      ite_congr rfl (fun h' => by simp only [θ, c.fixed τ h h']) fun _ => rfl
    have c0 : (0 : ℝ) < Fintype.card (Conf n N) := by positivity
    rw [← mul_nonneg_iff_of_pos_left c0, key F fun _ _ => hF _ _ fun _ _ h => if_pos h, ← hθ.bijective.sum_comp]
    --> ⊢ 0 ≤ ∑ i, F (θ i) * F' (θ i)
    simp only [e, mul_comm (F _)]
    --> ⊢ 0 ≤ ∑ x, F' x * F (θ x)
    rw [← mul_nonneg_iff_of_pos_left c0, key F' fun _ _ => by simp +contextual [F', glue, -not_le]]
    --> ⊢ 0 ≤ ∑ σ, F' σ * F' σ
    exact sum_nonneg fun _ _ => mul_self_nonneg _

@[simp] theorem mirror_apply (σ : Conf n N) (i : Fin n) : (c.mirror n).θ σ i τ = σ i (c.refl τ) := rfl

theorem test_mirror (f : ZMod N → ℝ) (σ : Conf n N) (i : Fin n) :
    test f ((c.mirror n).θ σ i) = test (f ∘ c.refl) (σ i) :=
  Fintype.sum_equiv c.refl _ _ (by simp)

variable {c} in
theorem Supp.half {f : ZMod N → ℝ} (hf : c.Supp f) : (c.mirror n).Half fun σ i τ => f τ * sign (σ i τ) := by
  intro σ σ' r
  --> σ σ' : Conf n N;  r : (c.mirror n).rel σ σ'
  --> ⊢ (fun σ i τ => f τ * sign (σ i τ)) σ = (fun σ i τ => f τ * sign (σ i τ)) σ'
  ext i τ
  --> i : Fin n;  τ : ZMod N
  --> ⊢ (fun σ i τ => f τ * sign (σ i τ)) σ i τ = (fun σ i τ => f τ * sign (σ i τ)) σ' i τ
  by_cases h : c.In τ
  --> h : c.In τ
  · simp only [r i τ h]
  --> h : ¬c.In τ
  · simp [hf τ h]

theorem ref_slice (U : (Fin n → Bool) → ℝ) : (c.mirror n).Ref fun σ => U (σ · τ) := by
  have H τ (h : c.In τ) : (c.mirror n).Ref fun σ => U (σ · τ) :=
    Mirror.Half.ref fun _ _ r => by simp only [r _ τ h]
  exact (c.in_or τ).elim (H τ) fun h => (H _ h).flip.congr (by simp)

theorem ref_bond (i : Fin n) : (c.mirror n).Ref fun σ => sign (σ i τ) * sign (σ i (τ + 1)) := by
  have H {τ} (h : c.In τ) : (c.mirror n).Half fun σ => sign (σ i τ) := fun _ _ r => by simp only [r _ τ h]
  rcases c.bond τ with ⟨h, h'⟩ | ⟨h, h'⟩ | e
  --> h : c.In τ;  h' : c.In (τ + 1)
  · exact ((H h).comp₂ (H h') (· * ·)).ref
  --> h : c.In (c.refl τ);  h' : c.In (c.refl (τ + 1))
  · exact ((H h).comp₂ (H h') (· * ·)).ref.flip.congr (by simp)
  --> e : τ + 1 = c.refl τ
  · rcases c.in_or τ with h | h <;> exact (H h).ref_mul.congr (by simp [e, mul_comm])

theorem ref_mode {x : ℝ} (hx : 0 < x) (i : Fin n) :
    (c.mirror n).Ref fun σ => ∑ τ, ∑ τ', mode x (τ - τ') * sign (σ i τ) * sign (σ i τ') -
      2 * x ^ c.k * (test (fun τ => x ^ c.pos τ * c.share τ) (σ i) *
        test (fun τ => x ^ c.pos τ * c.share τ) ((c.mirror n).θ σ i)) := by
  have H := c.supp_share.half (n := n)
  --> H : (c.mirror n).Half fun σ i τ => c.share τ * sign (σ i τ)
  refine (((H.comp fun y => ∑ τ, ∑ τ', mode x (τ - τ') * y i τ * y i τ').ref.add
    (H.comp fun y => ∑ τ, ∑ τ', mode x (c.refl τ - c.refl τ') * y i τ * y i τ').ref.flip).add
    ((H.comp fun y => ∑ τ, y i τ / x ^ c.pos τ).ref_mul.const_mul (c := 2 * x ^ N / x ^ c.k) (by positivity))).congr
    fun σ => ?_
  --> σ : Conf n N
  --> ⊢ ∑ τ, ∑ τ', mode x (τ - τ') * (c.share τ * sign (σ i τ)) * (c.share τ' * sign (σ i τ')) + ∑ τ, ∑ τ', mode x (c.refl τ - c.refl τ') * (c.share τ * sign ((c.mirror n).θ σ i τ)) * (c.share τ' * sign ((c.mirror n).θ σ i τ')) + 2 * x ^ N / x ^ c.k * ((∑ τ, c.share τ * sign (σ i τ) / x ^ c.pos τ) * ∑ τ, c.share τ * sign ((c.mirror n).θ σ i τ) / x ^ c.pos τ) = …
  have e τ τ' : c.share τ * c.share τ' *
      (mode x (τ - c.refl τ') - (x ^ (c.pos τ + c.pos τ' + c.k) + x ^ N / x ^ (c.pos τ + c.pos τ' + c.k))) = 0 := by
    by_cases h : c.In τ; swap
    --> h : ¬c.In τ
    · simp [c.supp_share τ h]
    --> h : c.In τ
    by_cases h' : c.In τ'; swap
    --> h' : ¬c.In τ'
    · simp [c.supp_share τ' h']
    --> h' : c.In τ'
    have l : c.pos τ + c.pos τ' + c.k ≤ N := by unfold In at *; /-> h : 2 * c.pos τ + c.k ≤ N;  h' : 2 * c.pos τ' + c.k ≤ N -/ omega
    have : τ - c.refl τ' = (c.pos τ + c.pos τ' + c.k : ℕ) := by push_cast [cast_pos, refl_eq]; /-> ⊢ τ - (2 * c.p - ↑c.k - τ') = τ - c.p + (τ' - c.p) + ↑c.k -/ ring
    rw [this, mode_natCast x l, pow_sub₀ x hx.ne' l]
    --> ⊢ c.share τ * c.share τ' * (x ^ (c.pos τ + c.pos τ' + c.k) + x ^ N * (x ^ (c.pos τ + c.pos τ' + c.k))⁻¹ - …) = 0
    ring
  have ev (τ τ' : ZMod N) : mode x (τ - τ') = mode x (τ' - τ) := by rw [← neg_sub, mode_neg]
  conv_rhs => arg 1; rw [sum_congr rfl fun τ _ => c.sum_share _, c.sum_share]
  --> ⊢ … = ∑ τ, c.share τ * (∑ τ_1, c.share τ_1 * (mode x (τ - τ_1) * sign (σ i τ) * sign (σ i τ_1) + mode x (τ - c.refl τ_1) * sign (σ i τ) * sign (σ i (c.refl τ_1))) + ∑ τ_1, c.share τ_1 * (mode x (c.refl τ - τ_1) * sign (σ i (c.refl τ)) * sign (σ i τ_1) + mode x (c.refl τ - c.refl τ_1) * sign (σ i (c.refl τ)) * sign (σ i (c.refl τ_1)))) - …
  have two (y p q : ℝ) : 2 * y * (p * q) = y * (p * q + q * p) := by ring
  rw [mul_div_assoc, two, two]
  --> ⊢ … + x ^ N / x ^ c.k * (… * … + (∑ τ, c.share τ * sign ((c.mirror n).θ σ i τ) / x ^ c.pos τ) * ∑ τ, c.share τ * sign (σ i τ) / x ^ c.pos τ) = … - x ^ c.k * (… * … + test (fun τ => x ^ c.pos τ * c.share τ) ((c.mirror n).θ σ i) * test (fun τ => x ^ c.pos τ * c.share τ) (σ i))
  simp only [test, sum_mul_sum, mirror_apply]
  simp only [mul_sum, ← sum_add_distrib, ← sum_sub_distrib]
  refine sum_congr rfl fun τ _ => sum_congr rfl fun τ' _ => ?_
  --> τ : ZMod N;  x✝¹ : τ ∈ univ;  τ' : ZMod N;  x✝ : τ' ∈ univ  ⊢ (long)
  rw [ev (c.refl τ) τ']
  linear_combination -sign (σ i τ) * sign (σ i (c.refl τ')) * e τ τ' - sign (σ i τ') * sign (σ i (c.refl τ)) * e τ' τ

theorem exponent_mirror (a : ℝ) (J : Fin n × Fin n → ℝ) (σ : Conf n N) :
    exponent a J ((c.mirror n).θ σ) = exponent a J σ := by
  have h1 i : pathWeight a ((c.mirror n).θ σ i) = pathWeight a (σ i) :=
    Fintype.prod_equiv ((Equiv.addRight 1).trans c.refl) _ _ fun τ => by simp [hop, refl_eq, ← sub_sub, eq_comm]
  have h2 i : bump ((c.mirror n).θ σ i) = bump (σ i) := sum_congr rfl fun l _ => sum_comm.trans <|
    Fintype.sum_equiv c.refl _ _ fun τ => Fintype.sum_equiv c.refl _ _ fun τ' => by
      --> i : Fin n;  l : Fin N;  x✝ : l ∈ univ;  τ τ' : ZMod N
      --> ⊢ mode (↑↑l + 1) (τ' - τ) * sign ((c.mirror n).θ σ i τ') * sign ((c.mirror n).θ σ i τ) = mode (↑↑l + 1) (c.refl τ - c.refl τ') * sign (σ i (c.refl τ)) * sign (σ i (c.refl τ'))
      simp only [mirror_apply, refl_eq, sub_sub_sub_cancel_left]; /-> ⊢ mode (↑↑l + 1) (τ' - τ) * sign (σ i (2 * c.p - ↑c.k - τ')) * sign (σ i (2 * c.p - ↑c.k - τ)) = mode (↑↑l + 1) (τ' - τ) * sign (σ i (2 * c.p - ↑c.k - τ)) * sign (σ i (2 * c.p - ↑c.k - τ')) -/ ring
  simp only [exponent, logSite, h1, h2, mirror_apply, c.refl.sum_comp fun τ => sk J fun i => sign (σ i τ)]

variable {c} in
theorem Supp.span {f : ZMod N → ℝ} (hf : c.Supp f) :
    ∃ b : Fin N → ℝ, ∀ s, test f s = ∑ l, b l * test (fun τ => (l + 1) ^ c.pos τ * c.share τ) s := by
  have H (y : Fin N → ℝ) : ∃ b : Fin N → ℝ, ∀ j : Fin N, ∑ l, b l * (l + 1) ^ j.1 = y j := by
    refine ⟨fun l => ∑ i, y i * (Lagrange.basis univ (fun l : Fin N => (l + 1 : ℝ)) l).coeff i, fun j => ?_⟩
    --> j : Fin N
    --> ⊢ ∑ l, (fun l => ∑ i, y i * (Lagrange.basis univ (fun l => ↑↑l + 1) l).coeff ↑i) l * (↑↑l + 1) ^ ↑j = y j
    have := congr(∑ i, y i * $(Lagrange.eq_interpolate (s := univ) (v := fun l : Fin N => (l + 1 : ℝ)) (f := .X ^ j.1)
      (by simp [Function.Injective, Fin.ext_iff]) (by simp)).coeff i)
    --> this : ∑ i, y i * (Polynomial.X ^ ↑j).coeff ↑i = ∑ i, y i * ((Lagrange.interpolate univ fun l => ↑↑l + 1) fun i => Polynomial.eval (↑↑i + 1) (Polynomial.X ^ ↑j)).coeff ↑i
    simpa [-map_pow, Fin.val_inj, mul_sum, sum_mul, sum_comm (f := fun i _ => y i * _), mul_assoc, mul_comm (_ ^ _)] using this.symm
  obtain ⟨b, hb⟩ := H fun j => f (j.1 + c.p) / c.share (j.1 + c.p)
  --> b : Fin N → ℝ;  hb : ∀ (j : Fin N), ∑ l, b l * (↑↑l + 1) ^ ↑j = f (↑↑j + c.p) / c.share (↑↑j + c.p)
  refine ⟨b, fun s => ?_⟩
  --> s : Loop N
  simp only [test, mul_sum]
  --> ⊢ ∑ τ, f τ * sign (s τ) = ∑ x, ∑ i, b x * ((↑↑x + 1) ^ c.pos i * c.share i * sign (s i))
  rw [sum_comm]
  --> ⊢ ∑ τ, f τ * sign (s τ) = ∑ y, ∑ x, b x * ((↑↑x + 1) ^ c.pos y * c.share y * sign (s y))
  refine sum_congr rfl fun τ _ => ?_
  --> τ : ZMod N;  x✝ : τ ∈ univ
  --> ⊢ f τ * sign (s τ) = ∑ x, b x * ((↑↑x + 1) ^ c.pos τ * c.share τ * sign (s τ))
  have := hb ⟨_, c.pos_lt τ⟩
  --> this : ∑ l, b l * (↑↑l + 1) ^ ↑⟨c.pos τ, ⋯⟩ = f (↑↑⟨c.pos τ, ⋯⟩ + c.p) / c.share (↑↑⟨c.pos τ, ⋯⟩ + c.p)
  simp only [cast_pos, sub_add_cancel] at this
  --> this : ∑ x, b x * (↑↑x + 1) ^ c.pos τ = f τ / c.share τ
  simp only [← mul_assoc, ← sum_mul, this]
  --> ⊢ f τ * sign (s τ) = f τ / c.share τ * c.share τ * sign (s τ)
  rw [div_mul_cancel_of_imp fun h => hf τ fun h' => ?_]
  --> h : c.share τ = 0;  h' : c.In τ  ⊢ False
  rw [share, if_pos h'] at h
  --> h : (1 + 1 - if c.In (c.refl τ) then 1 else 0) / 2 = 0
  split_ifs at h <;> norm_num at h

/-- Strict reflection positivity. -/
theorem dom_modes (ha : a ∈ Set.Ioo 0 1) (J : Fin n × Fin n → ℝ) :
    (c.mirror n).Dom (exponent a J) (scale N)
      fun σ (q : Fin n × Fin N) => test (fun τ => (q.2 + 1) ^ c.pos τ * c.share τ) (σ q.1) := by
  have H : (c.mirror n).Half fun σ (q : Fin n × Fin N) => test (fun τ => (q.2 + 1) ^ c.pos τ * c.share τ) (σ q.1) := by
    simpa only [test, mul_assoc] using c.supp_share.half.comp fun y (q : Fin n × Fin N) =>
      ∑ τ, (q.2 + 1 : ℝ) ^ c.pos τ * y q.1 τ
  have h1 : 0 ≤ -log a / 2 := by linarith [log_neg ha.1 ha.2]
  have h2 (l : Fin N) : 0 ≤ 2 * (l + 1 : ℝ) ^ c.k - 1 := by linarith [one_le_pow₀ (a := (l + 1 : ℝ)) (n := c.k) (by simp)]
  refine ⟨scale_pos, c.exponent_mirror a J, H, .congr (.add (.sum fun i : Fin n => .add
    (.sum fun τ => ((c.ref_bond τ i).add (.const (-1))).const_mul h1)
    (.const_mul (.sum fun l : Fin N => (c.ref_mode l.1.cast_add_one_pos i).add
      ((H.comp (· (i, l))).ref_mul.const_mul (h2 l))) (scale_pos (N := N)).le))
    (.const_mul (.sum fun τ => c.ref_slice τ fun y => sk J fun i => sign (y i)) ha.1.le)) fun σ => ?_⟩
  --> σ : Conf n N  ⊢ (long)
  simp only [exponent, logSite, log_pathWeight ha.1, bump, dotProduct, Fintype.sum_prod_type, sub_one_mul,
    sub_add_sub_cancel]
  simp only [sum_add_distrib, sum_sub_distrib, ← mul_sum]
  ring

variable {c} in
theorem Supp.dom {f : ZMod N → ℝ} (hf : c.Supp f) (ha : a ∈ Set.Ioo 0 1) :
    ∀ᶠ η in nhdsWithin 0 (Set.Ioi 0), ∀ n J, (c.mirror n).Dom (exponent a J) η fun σ i => test f (σ i) := by
  obtain ⟨b, hb⟩ := hf.span
  --> b : Fin N → ℝ
  --> hb : ∀ (s : Loop N), test f s = ∑ l, b l * test (fun τ => (↑↑l + 1) ^ c.pos τ * c.share τ) s
  filter_upwards [self_mem_nhdsWithin, nhdsWithin_le_nhds ((continuous_mul_const (∑ l, b l ^ 2)).tendsto' 0 0
    (zero_mul _) |>.eventually_le_const (scale_pos (N := N)))] with η (h0 : 0 < η) (h1 : _ ≤ _) n J
  --> η : ℝ;  h0 : 0 < η;  h1 : η * ∑ l, b l ^ 2 ≤ scale N;  n : ℕ;  J : Fin n × Fin n → ℝ
  simp only [hb]
  --> ⊢ (c.mirror n).Dom (exponent a J) η fun σ i => ∑ l, b l * test (fun τ => (↑↑l + 1) ^ c.pos τ * c.share τ) (σ i)
  refine (c.dom_modes ha J).map (fun y i => ∑ l, b l * y (i, l)) ⟨fun _ _ => ?_, fun _ _ => ?_⟩ h0 fun y => ?_
  --> x✝¹ x✝ : Fin n × Fin N → ℝ
  --> ⊢ (fun i => ∑ l, b l * (x✝¹ + x✝) (i, l)) = (fun i => ∑ l, b l * x✝¹ (i, l)) + fun i => ∑ l, b l * x✝ (i, l)
  · ext; /-> x✝ : Fin n  ⊢ ∑ l, b l * (x✝² + x✝¹) (x✝, l) = ((fun i => ∑ l, b l * x✝² (i, l)) + fun i => ∑ l, b l * x✝¹ (i, l)) x✝ -/ simp [mul_add, sum_add_distrib]
  --> x✝ : Fin n × Fin N → ℝ
  --> ⊢ (fun i => ∑ l, b l * (x✝¹ • x✝) (i, l)) = x✝¹ • fun i => ∑ l, b l * x✝ (i, l)
  · ext; /-> x✝ : Fin n  ⊢ ∑ l, b l * (x✝² • x✝¹) (x✝, l) = (x✝² • fun i => ∑ l, b l * x✝¹ (i, l)) x✝ -/ simp [mul_sum, mul_left_comm]
  --> y : Fin n × Fin N → ℝ
  --> ⊢ (η * (fun i => ∑ l, b l * y (i, l)) ⬝ᵥ fun i => ∑ l, b l * y (i, l)) ≤ scale N * y ⬝ᵥ y
  simp only [dotProduct, Fintype.sum_prod_type, ← sq]
  --> ⊢ η * ∑ x, (∑ l, b l * y (x, l)) ^ 2 ≤ scale N * ∑ x, ∑ y_1, y (x, y_1) ^ 2
  grw [sum_mul_sq_le_sq_mul_sq, ← mul_sum, ← mul_assoc, h1]

end Cut

end

end QSK.Cavity
end

section -- Many.Gibbs
/-! Finite Gibbs measures with Gaussian energies: integration by parts, interpolation, comparison. -/

namespace QSK.Many

noncomputable section

open MeasureTheory ProbabilityTheory Real

variable {Ω ι κ α E : Type*} [Fintype Ω] [Fintype ι] [Fintype κ] [MeasurableSpace α] [NormedAddCommGroup E]
  [MeasurableSpace E]

/-- `log Z`. -/
def lse (H : Ω → ℝ) : ℝ := log (∑ x, exp (H x))

/-- The Gibbs probability of `x`. -/
def gibbs (H : Ω → ℝ) (x : Ω) : ℝ := exp (H x - lse H)

/-- The Gibbs average of `f`. -/
def gavg (H f : Ω → ℝ) : ℝ := ∑ x, gibbs H x * f x

/-- The energy with mean `H` and covariance `A x ⬝ᵥ A y`. -/
def gfield (H : Ω → ℝ) (A : Ω → ι → ℝ) (g : ι → ℝ) : Ω → ℝ := fun x => H x + A x ⬝ᵥ g

section
variable (H f f' : Ω → ℝ) (c : ℝ)

theorem gibbs_pos (x : Ω) : 0 < gibbs H x := exp_pos _
theorem gavg_add : gavg H (fun x => f x + f' x) = gavg H f + gavg H f' := dotProduct_add _ f f'
theorem gavg_sub : gavg H (fun x => f x - f' x) = gavg H f - gavg H f' := dotProduct_sub _ f f'
theorem gavg_neg : gavg H (fun x => -f x) = -gavg H f := dotProduct_neg _ f
theorem gavg_const_mul : gavg H (fun x => c * f x) = c * gavg H f := dotProduct_smul c _ f
theorem gavg_mul_const : gavg H (fun x => f x * c) = gavg H f * c := by simp only [mul_comm _ c, gavg_const_mul]
theorem gavg_div : gavg H (fun x => f x / c) = gavg H f / c := gavg_mul_const ..

theorem gavg_sum {ι : Type*} (s : Finset ι) (f : ι → Ω → ℝ) :
    gavg H (fun x => ∑ i ∈ s, f i x) = ∑ i ∈ s, gavg H (f i) := by
  simp only [gavg, Finset.mul_sum]
  --> ⊢ ∑ x, ∑ i ∈ s, gibbs H x * f i x = ∑ i ∈ s, ∑ x, gibbs H x * f i x
  exact Finset.sum_comm

theorem gavg_mono {H f f' : Ω → ℝ} (h : ∀ x, f x ≤ f' x) : gavg H f ≤ gavg H f' :=
  Finset.sum_le_sum fun x _ => mul_le_mul_of_nonneg_left (h x) (gibbs_pos H x).le

theorem abs_gavg_le : |gavg H f| ≤ gavg H fun x => |f x| :=
  (Finset.abs_sum_le_sum_abs _ _).trans_eq (by simp [gavg, gibbs])

variable [Nonempty Ω]

theorem sum_exp_pos : 0 < ∑ x, exp (H x) := by positivity
theorem exp_lse : exp (lse H) = ∑ x, exp (H x) := exp_log (sum_exp_pos H)
theorem gibbs_eq (x : Ω) : gibbs H x = exp (H x) / ∑ y, exp (H y) := by rw [gibbs, exp_sub, exp_lse]
theorem sum_gibbs : ∑ x, gibbs H x = 1 := by simp only [gibbs_eq, ← Finset.sum_div, div_self (sum_exp_pos H).ne']
theorem gavg_const : gavg H (fun _ => c) = c := by rw [gavg, ← Finset.sum_mul, sum_gibbs, one_mul]

theorem gibbs_le_one (x : Ω) : gibbs H x ≤ 1 :=
  sum_gibbs H ▸ Finset.single_le_sum (fun x _ => (gibbs_pos H x).le) (Finset.mem_univ x)

theorem gavg_eq_avg : gavg H f = avg (fun x => exp (H x)) f := by
  simp only [gavg, avg, gibbs_eq, Finset.sum_div, div_mul_eq_mul_div]

theorem le_lse (x : Ω) : H x ≤ lse H := by simpa [gibbs] using gibbs_le_one H x

theorem lse_add_const : lse (fun x => H x + c) = lse H + c :=
  exp_injective (by simp only [exp_add, exp_lse, Finset.sum_mul])

theorem lse_add : lse (fun x => H x + f x) = lse H + log (gavg H fun x => exp (f x)) := by
  simp only [gavg, gibbs, ← exp_add, sub_eq_add_neg, add_right_comm _ (-lse H)]
  --> ⊢ (lse fun x => H x + f x) = lse H + log (∑ x, rexp (H x + f x + -lse H))
  rw [← lse, lse_add_const (fun x => H x + f x)]
  --> ⊢ (lse fun x => H x + f x) = lse H + ((lse fun x => H x + f x) + -lse H)
  ring

/-- The Gibbs variational principle. -/
theorem sum_mul_le_lse {p : Ω → ℝ} (h0 : ∀ x, 0 ≤ p x) (h1 : ∑ x, p x = 1) :
    ∑ x, p x * (H x - log (p x)) ≤ lse H := by
  refine (Finset.sum_le_sum (g := fun x => p x * (lse H - 1) + gibbs H x) fun x _ => ?_).trans_eq ?_
  --> x : Ω;  x✝ : x ∈ Finset.univ  ⊢ p x * (H x - log (p x)) ≤ p x * (lse H - 1) + gibbs H x
  · rcases (h0 x).eq_or_lt with h | h
    --> h : 0 = p x
    · simp [← h, (gibbs_pos H x).le]
    --> h : 0 < p x
    have := add_one_le_exp (H x - lse H - log (p x))
    --> this : H x - lse H - log (p x) + 1 ≤ rexp (H x - lse H - log (p x))
    rw [exp_sub, exp_log h, le_div_iff₀ h, ← gibbs] at this
    --> this : (H x - lse H - log (p x) + 1) * p x ≤ gibbs H x
    linarith
  --> ⊢ ∑ i, (p i * (lse H - 1) + gibbs H i) = lse H
  · simp [Finset.sum_add_distrib, ← Finset.sum_mul, h1, sum_gibbs]

theorem lse_add_gavg_le : lse H + gavg H f ≤ lse fun x => H x + f x := by
  refine le_trans (le_of_eq ?_) (sum_mul_le_lse _ (fun x => (gibbs_pos H x).le) (sum_gibbs H))
  --> ⊢ lse H + gavg H f = ∑ x, gibbs H x * (H x + f x - log (gibbs H x))
  rw [← gavg_const H (lse H), ← gavg_add, ← gavg]
  --> ⊢ (gavg H fun x => lse H + f x) = gavg H fun x => H x + f x - log (gibbs H x)
  congr 1 with x
  --> x : Ω  ⊢ lse H + f x = H x + f x - log (gibbs H x)
  rw [gibbs, log_exp]
  --> ⊢ lse H + f x = H x + f x - (H x - lse H)
  ring

variable {H f c}

theorem gavg_le (h : ∀ x, f x ≤ c) : gavg H f ≤ c := (gavg_mono h).trans_eq (gavg_const H c)
theorem le_gavg (h : ∀ x, c ≤ f x) : c ≤ gavg H f := (gavg_const H c).ge.trans (gavg_mono h)

theorem lse_mono (h : ∀ x, H x ≤ f x) : lse H ≤ lse f :=
  log_le_log (sum_exp_pos H) (Finset.sum_le_sum fun x _ => exp_le_exp.2 (h x))

theorem lse_le_add (h : ∀ x, H x ≤ f x + c) : lse H ≤ lse f + c := (lse_mono h).trans_eq (lse_add_const f c)

theorem abs_lse_sub_le (h : ∀ x, |H x - f x| ≤ c) : |lse H - lse f| ≤ c := by
  simp only [abs_sub_le_iff, sub_le_iff_le_add'] at *
  --> h : ∀ (x : Ω), H x ≤ f x + c ∧ f x ≤ H x + c  ⊢ lse H ≤ lse f + c ∧ lse f ≤ lse H + c
  exact ⟨lse_le_add fun x => (h x).1, lse_le_add fun x => (h x).2⟩

theorem lse_le (h : ∀ x, H x ≤ c) : lse H ≤ log (Fintype.card Ω) + c := by
  simpa [lse] using lse_le_add (H := H) (f := 0) (c := c) (by simpa)

end

@[fun_prop] theorem Lin.gfield {H : E → Ω → ℝ} {A : E → Ω → ι → ℝ} {g : E → ι → ℝ}
    (hH : ∀ x, Lin fun e => H e x) (hA : ∀ x i, Bdd fun e => A e x i) (hg : Lin g) :
    Lin fun e => gfield (H e) (A e) (g e) := .pi fun x => (hH x).add (.dot (hA x) hg)

@[fun_prop] theorem measurable_gfield {Ω : Type*} {H : α → Ω → ℝ} {A : α → Ω → ι → ℝ} {g : α → ι → ℝ}
    (hH : Measurable H) (hA : Measurable A) (hg : Measurable g) :
    Measurable fun e => gfield (H e) (A e) (g e) := by unfold gfield; /-> ⊢ Measurable fun e x => H e x + A e x ⬝ᵥ g e -/ fun_prop

@[fun_prop] theorem measurable_lse : Measurable fun H : Ω → ℝ => lse H := by unfold lse; /-> ⊢ Measurable fun H => log (∑ x, rexp (H x)) -/ fun_prop

@[fun_prop] theorem measurable_gibbs (x : Ω) : Measurable fun H : Ω → ℝ => gibbs H x := by unfold gibbs; /-> ⊢ Measurable fun H => rexp (H x - lse H) -/ fun_prop

@[fun_prop] theorem measurable_gavg {H f : α → Ω → ℝ} (hH : Measurable H) (hf : Measurable f) :
    Measurable fun e => gavg (H e) (f e) := by unfold gavg; /-> ⊢ Measurable fun e => ∑ x, gibbs (H e) x * f e x -/ fun_prop

variable [Nonempty Ω]

@[fun_prop] theorem Lin.lse {H : E → Ω → ℝ} (h : Lin H) : Lin fun e => lse (H e) := by unfold Many.lse; /-> ⊢ Lin fun e => log (∑ x, rexp (H e x)) -/ fun_prop
@[fun_prop] theorem Tame.lse {H : E → Ω → ℝ} (h : Lin H) : Tame fun e => lse (H e) := h.lse.tame

@[fun_prop] theorem Bdd.gibbs {H : α → Ω → ℝ} (h : Measurable H) (x : Ω) : Bdd fun e => gibbs (H e) x :=
  ⟨by fun_prop, 1, fun _ => (abs_of_pos (gibbs_pos ..)).trans_le (gibbs_le_one ..)⟩

@[fun_prop] theorem Tame.gibbs {H : E → Ω → ℝ} (h : Measurable H) (x : Ω) : Tame fun e => gibbs (H e) x :=
  (Bdd.gibbs h x).tame

@[fun_prop] theorem Bdd.gavg {H f : α → Ω → ℝ} (h : Measurable H) (hf : ∀ x, Bdd fun e => f e x) :
    Bdd fun e => gavg (H e) (f e) := .sum _ fun x => (Bdd.gibbs h x).mul (hf x)

@[fun_prop] theorem Tame.gavg {H f : E → Ω → ℝ} (h : Measurable H) (hf : ∀ x, Tame fun e => f e x) :
    Tame fun e => gavg (H e) (f e) := .sum _ fun x => (Tame.gibbs h x).mul (hf x)

@[fun_prop] protected theorem Tame.iSup {f : Ω → E → ℝ} (hf : ∀ i, Lin (f i)) : Tame fun x => ⨆ i, f i x :=
  (Lin.iSup hf).tame

section
variable {H f : ℝ → Ω → ℝ} {H' f' : Ω → ℝ} {s : ℝ} (h : ∀ x, HasDerivAt (H · x) (H' x) s)
include h

theorem hasDerivAt_lse : HasDerivAt (fun s => lse (H s)) (gavg (H s) H') s := by
  rw [gavg_eq_avg]
  --> ⊢ HasDerivAt (fun s => lse (H s)) (avg (fun x => rexp (H s x)) H') s
  exact (HasDerivAt.fun_sum fun x _ => (h x).exp).log (sum_exp_pos _).ne'

theorem hasDerivAt_gibbs (x : Ω) : HasDerivAt (fun s => gibbs (H s) x) (gibbs (H s) x * (H' x - gavg (H s) H')) s :=
  ((h x).fun_sub (hasDerivAt_lse h)).exp

theorem hasDerivAt_gavg (hf : ∀ x, HasDerivAt (f · x) (f' x) s) :
    HasDerivAt (fun s => gavg (H s) (f s)) (gavg (H s) fun x => (H' x - gavg (H s) H') * f s x + f' x) s :=
  .fun_sum fun x _ => ((hasDerivAt_gibbs h x).fun_mul (hf x)).congr_deriv (by ring)

end

/-- Integration by parts under a Gibbs average. -/
theorem stein_gavg (H : Ω → ℝ) (A B : Ω → ι → ℝ) {f f' : (ι → ℝ) → Ω → ℝ}
    (hd : ∀ g x, HasDerivAt (fun t : ℝ => f (g + t • B x) x) (f' g x) 0)
    (hf : ∀ x, Tame fun g => f g x) (hf' : ∀ x, Tame fun g => f' g x) :
    ∫ g, gavg (gfield H A g) (fun x => B x ⬝ᵥ g * f g x) ∂gaussPi ι =
      ∫ g, gavg (gfield H A g) (fun x => (A x ⬝ᵥ B x - gavg (gfield H A g) (A · ⬝ᵥ B x)) * f g x + f' g x)
        ∂gaussPi ι := by
  refine (integral_finsetSum _ (by tame)).trans (.trans (Finset.sum_congr rfl fun x _ => ?_)
    (integral_finsetSum _ (by tame)).symm)
  --> x : Ω;  x✝ : x ∈ Finset.univ
  --> ⊢ ∫ (a : ι → ℝ), gibbs (gfield H A a) x * (fun x => B x ⬝ᵥ a * f a x) x ∂gaussPi ι = ∫ (a : ι → ℝ), gibbs (gfield H A a) x * (fun x => (A x ⬝ᵥ B x - gavg (gfield H A a) fun x_1 => A x_1 ⬝ᵥ B x) * f a x + f' a x) x ∂gaussPi ι
  simp only [mul_left_comm (gibbs _ _)]
  --> ⊢ ∫ (a : ι → ℝ), B x ⬝ᵥ a * (gibbs (gfield H A a) x * f a x) ∂gaussPi ι = ∫ (a : ι → ℝ), gibbs (gfield H A a) x * (… + f' a x) ∂gaussPi ι
  refine stein (fun g => ((hasDerivAt_gibbs (H := fun t : ℝ => gfield H A (g + t • B x))
    (fun y => (hasDerivAt_dot_line _ g _ 0).const_add _) x).fun_mul (hd g x)).congr_deriv ?_) (by tame) (by tame)
  --> g : ι → ℝ
  --> ⊢ gibbs (gfield H A (g + 0 • B x)) x * (A x ⬝ᵥ B x - gavg (gfield H A (g + 0 • B x)) fun y => A y ⬝ᵥ B x) * f (g + 0 • B x) x + gibbs (gfield H A (g + 0 • B x)) x * f' g x = gibbs (gfield H A g) x * ((A x ⬝ᵥ B x - gavg (gfield H A g) fun x_1 => A x_1 ⬝ᵥ B x) * f g x + f' g x)
  simp only [zero_smul, add_zero]
  --> ⊢ gibbs (gfield H A g) x * (A x ⬝ᵥ B x - gavg (gfield H A g) fun y => A y ⬝ᵥ B x) * f g x + gibbs (gfield H A g) x * f' g x = gibbs (gfield H A g) x * ((A x ⬝ᵥ B x - gavg (gfield H A g) fun y => A y ⬝ᵥ B x) * f g x + f' g x)
  ring

/-- `E⟨Y(x)⟩ = E⟨Cov(H(x), Y(x)) - Cov(H(y), Y(x))⟩`. -/
theorem integral_gavg_dot (H : Ω → ℝ) (A B : Ω → ι → ℝ) :
    ∫ g, gavg (gfield H A g) (B · ⬝ᵥ g) ∂gaussPi ι =
      ∫ g, gavg (gfield H A g) (fun x => A x ⬝ᵥ B x - gavg (gfield H A g) (A · ⬝ᵥ B x)) ∂gaussPi ι := by
  simpa using stein_gavg H A B (f := fun _ _ => 1) (fun _ _ => hasDerivAt_const _ _) (by tame) (by tame)

section Interpolation
variable {H H' : ℝ → Ω → ℝ} {A A' : ℝ → Ω → ι → ℝ}
  (dH : ∀ s x, HasDerivAt (H · x) (H' s x) s) (dA : ∀ s x i, HasDerivAt (A · x i) (A' s x i) s)
  (cH : ∀ x, Continuous (H' · x)) (cA : ∀ x i, Continuous (A' · x i))
include dH dA

omit [Fintype Ω] [Nonempty Ω] in
theorem hasDerivAt_gfield (s : ℝ) (g : ι → ℝ) (x : Ω) :
    HasDerivAt (fun s => gfield (H s) (A s) g x) (H' s x + A' s x ⬝ᵥ g) s :=
  (dH s x).fun_add (.fun_sum fun i _ => (dA s x i).mul_const _)

include cH cA

/-- Gaussian interpolation of the free energy. -/
theorem hasDerivAt_integral_lse (s : ℝ) :
    HasDerivAt (fun s => ∫ g, lse (gfield (H s) (A s) g) ∂gaussPi ι)
      (∫ g, gavg (gfield (H s) (A s) g)
        (fun x => H' s x + (A s x ⬝ᵥ A' s x - gavg (gfield (H s) (A s) g) (A s · ⬝ᵥ A' s x))) ∂gaussPi ι) s := by
  refine (hasDerivAt_gaussian (fun s g => hasDerivAt_lse (hasDerivAt_gfield dH dA s g)) (by tame)
    (fun c hc _ => ?_) s).congr_deriv ?_
  --> c : ℝ → ℝ;  hc : Bdd c;  x✝ : Measurable c
  --> ⊢ Tame fun p => gavg (gfield (H (c p.1)) (A (c p.1)) p.2) fun x => H' (c p.1) x + A' (c p.1) x ⬝ᵥ p.2
  · have h1 x := hc.cont (cH x)
    --> h1 : ∀ (x : Ω), Bdd fun x_1 => H' (c x_1) x
    have h2 x i := hc.cont (cA x i)
    --> h2 : ∀ (x : Ω) (i : ι), Bdd fun x_1 => A' (c x_1) x i
    have h3 x := (Differentiable.continuous fun s => (dH s x).differentiableAt).measurable
    --> h3 : ∀ (x : Ω), Measurable fun x_1 => H x_1 x
    have h4 x i := (Differentiable.continuous fun s => (dA s x i).differentiableAt).measurable
    --> h4 : ∀ (x : Ω) (i : ι), Measurable fun x_1 => A x_1 x i
    exact .gavg (by fun_prop) fun x => (((h1 x).comp measurable_fst).lin.add
      (.dot (fun i => (h2 x i).comp measurable_fst) (by fun_prop))).tame
  --> ⊢ ∫ (y : ι → ℝ), gavg (gfield (H s) (A s) y) fun x => H' s x + A' s x ⬝ᵥ y ∂gaussPi ι = ∫ (g : ι → ℝ), … ∂gaussPi ι
  · simp only [gavg_add]
    --> ⊢ ∫ (y : ι → ℝ), gavg (gfield (H s) (A s) y) (H' s) + gavg (gfield (H s) (A s) y) fun x => A' s x ⬝ᵥ y ∂gaussPi ι = ∫ (g : ι → ℝ), gavg (gfield (H s) (A s) g) (H' s) + gavg (gfield (H s) (A s) g) fun x => A s x ⬝ᵥ A' s x - … ∂gaussPi ι
    rw [integral_add (by tame) (by tame), integral_add (by tame) (by tame), integral_gavg_dot]

/-- Gaussian interpolation of a Gibbs average. -/
theorem hasDerivAt_integral_gavg (f : Ω → ℝ) (s : ℝ) :
    HasDerivAt (fun s => ∫ g, gavg (gfield (H s) (A s) g) f ∂gaussPi ι)
      (∫ g, gavg (gfield (H s) (A s) g) (fun x => (f x - gavg (gfield (H s) (A s) g) f) *
        (H' s x + A s x ⬝ᵥ A' s x - gavg (gfield (H s) (A s) g) fun y => A s x ⬝ᵥ A' s y + A s y ⬝ᵥ A' s x))
        ∂gaussPi ι) s := by
  have key {H : ℝ → Ω → ℝ} {H' : Ω → ℝ} {s} (h : ∀ x, HasDerivAt (H · x) (H' x) s) :
      HasDerivAt (fun s => gavg (H s) f) (gavg (H s) fun x => H' x * (f x - gavg (H s) f)) s :=
    (hasDerivAt_gavg h fun x => hasDerivAt_const s (f x)).congr_deriv (by
      --> dH : ∀ (s : ℝ) (x : Ω), HasDerivAt (fun x_1 => H✝ x_1 x) (H'✝ s x) s
      --> cH : ∀ (x : Ω), Continuous fun x_1 => H'✝ x_1 x;  H' : Ω → ℝ
      --> h : ∀ (x : Ω), HasDerivAt (fun x_1 => H x_1 x) (H' x) s
      --> ⊢ (gavg (H s) fun x => (H' x - gavg (H s) H') * f x + 0) = gavg (H s) fun x => H' x * (f x - gavg (H s) f)
      simp only [add_zero, sub_mul, mul_sub, gavg_sub, gavg_const_mul, gavg_mul_const])
  refine (hasDerivAt_gaussian (fun s g => key (hasDerivAt_gfield dH dA s g)) (by tame)
    (fun c hc _ => ?_) s).congr_deriv ?_
  --> c : ℝ → ℝ;  hc : Bdd c;  x✝ : Measurable c
  --> ⊢ Tame fun p => gavg (gfield (H (c p.1)) (A (c p.1)) p.2) fun x => (H' (c p.1) x + A' (c p.1) x ⬝ᵥ p.2) * (f x - gavg (gfield (H (c p.1)) (A (c p.1)) p.2) f)
  · have h1 x := hc.cont (cH x)
    --> h1 : ∀ (x : Ω), Bdd fun x_1 => H' (c x_1) x
    have h2 x i := hc.cont (cA x i)
    --> h2 : ∀ (x : Ω) (i : ι), Bdd fun x_1 => A' (c x_1) x i
    have h3 x := (Differentiable.continuous fun s => (dH s x).differentiableAt).measurable
    --> h3 : ∀ (x : Ω), Measurable fun x_1 => H x_1 x
    have h4 x i := (Differentiable.continuous fun s => (dA s x i).differentiableAt).measurable
    --> h4 : ∀ (x : Ω) (i : ι), Measurable fun x_1 => A x_1 x i
    exact .gavg (by fun_prop) fun x => (((h1 x).comp measurable_fst).lin.add
      (.dot (fun i => (h2 x i).comp measurable_fst) (by fun_prop))).tame.mul (by fun_prop)
  --> ⊢ ∫ (y : ι → ℝ), gavg (gfield (H s) (A s) y) fun x => (H' s x + A' s x ⬝ᵥ y) * (f x - gavg (gfield (H s) (A s) y) f) ∂gaussPi ι = ∫ (g : ι → ℝ), … ∂gaussPi ι
  · conv_lhs => simp only [add_mul, gavg_add]
    --> ⊢ ∫ (y : ι → ℝ), (gavg (gfield (H s) (A s) y) fun x => H' s x * …) + gavg (gfield (H s) (A s) y) fun x => A' s x ⬝ᵥ y * (f x - gavg (gfield (H s) (A s) y) f) ∂gaussPi ι = …
    rw [integral_add (by tame) (by tame), stein_gavg (f := fun g x => f x - gavg (gfield (H s) (A s) g) f) _ _ _
      (fun g x => (key (H := fun t : ℝ => gfield (H s) (A s) (g + t • A' s x))
        fun y => (hasDerivAt_dot_line _ g _ 0).const_add _).const_sub _) (by tame) (by tame),
      ← integral_add (by tame) (by tame)]
    --> ⊢ ∫ (a : ι → ℝ), (gavg (gfield (H s) (A s) a) fun x => H' s x * (f x - gavg (gfield (H s) (A s) a) f)) + gavg (gfield (H s) (A s) a) fun x => (A s x ⬝ᵥ A' s x - gavg (gfield (H s) (A s) a) fun x_1 => A s x_1 ⬝ᵥ A' s x) * (f x - gavg (gfield (H s) (A s) a) f) + -gavg (gfield (H s) (A s) (a + 0 • A' s x)) fun x_1 => A s x_1 ⬝ᵥ A' s x * (f x_1 - gavg (gfield (H s) (A s) (a + 0 • A' s x)) f) ∂gaussPi ι = …
    congr 1 with g
    --> g : ι → ℝ
    --> ⊢ ((gavg (gfield (H s) (A s) g) fun x => H' s x * …) + gavg (gfield (H s) (A s) g) fun x => (A s x ⬝ᵥ A' s x - gavg (gfield (H s) (A s) g) fun x_1 => A s x_1 ⬝ᵥ A' s x) * (f x - gavg (gfield (H s) (A s) g) f) + -gavg (gfield (H s) (A s) (g + 0 • A' s x)) fun x_1 => A s x_1 ⬝ᵥ A' s x * (f x_1 - gavg (gfield (H s) (A s) (g + 0 • A' s x)) f)) = gavg (gfield (H s) (A s) g) fun x => (f x - gavg (gfield (H s) (A s) g) f) * …
    simp only [zero_smul, add_zero]
    --> ⊢ (… + gavg (gfield (H s) (A s) g) fun x => … + -gavg (gfield (H s) (A s) g) fun x_1 => A s x_1 ⬝ᵥ A' s x * (f x_1 - gavg (gfield (H s) (A s) g) f)) = …
    generalize gfield (H s) (A s) g = G
    --> G : Ω → ℝ
    --> ⊢ ((gavg G fun x => H' s x * (f x - gavg G f)) + gavg G fun x => (A s x ⬝ᵥ A' s x - gavg G fun x_1 => A s x_1 ⬝ᵥ A' s x) * (f x - gavg G f) + -gavg G fun x_1 => A s x_1 ⬝ᵥ A' s x * (f x_1 - gavg G f)) = gavg G fun x => (f x - gavg G f) * (H' s x + A s x ⬝ᵥ A' s x - gavg G …)
    have : (gavg G fun x => gavg G fun y => A s y ⬝ᵥ A' s x * (f y - gavg G f)) =
        gavg G fun x => (gavg G fun y => A s x ⬝ᵥ A' s y) * (f x - gavg G f) :=
      (gavg_sum ..).trans (by simp only [gavg_const_mul, gavg_mul_const]; /-> ⊢ ∑ x, gibbs G x * ((gavg G fun x_1 => A s x ⬝ᵥ A' s x_1) * (f x - gavg G f)) = gavg G fun x => (gavg G fun y => A s x ⬝ᵥ A' s y) * (f x - gavg G f) -/ rfl)
    rw [gavg_add, gavg_neg, this, ← gavg_neg, ← gavg_add, ← gavg_add]
    --> ⊢ (gavg G fun x => H' s x * (f x - gavg G f) + (… + -((gavg G fun y => A s x ⬝ᵥ A' s y) * (f x - gavg G f)))) = …
    congr 1 with x
    --> x : Ω
    --> ⊢ H' s x * (f x - gavg G f) + ((A s x ⬝ᵥ A' s x - gavg G fun x_1 => A s x_1 ⬝ᵥ A' s x) * (f x - gavg G f) + -((gavg G fun y => A s x ⬝ᵥ A' s y) * (f x - gavg G f))) = (f x - gavg G f) * (H' s x + A s x ⬝ᵥ A' s x - gavg G fun y => A s x ⬝ᵥ A' s y + A s y ⬝ᵥ A' s x)
    rw [gavg_add]
    --> ⊢ … = (f x - gavg G f) * (H' s x + A s x ⬝ᵥ A' s x - ((gavg G fun y => A s x ⬝ᵥ A' s y) + gavg G fun y => A s y ⬝ᵥ A' s x))
    ring

end Interpolation

/-- The smart path from `A` at `s = 0` to `B` at `s = π / 2`. Its derivative is its value at `s + π / 2`. -/
def smart (s : ℝ) (A : ι → ℝ) (B : κ → ℝ) : ι ⊕ κ → ℝ := Sum.elim (cos s • A) (sin s • B)

theorem smart_dot (s t : ℝ) (A A' : ι → ℝ) (B B' : κ → ℝ) :
    smart s A B ⬝ᵥ smart t A' B' = cos s * cos t * A ⬝ᵥ A' + sin s * sin t * B ⬝ᵥ B' := by
  simp only [smart, sumElim_dotProduct_sumElim, smul_dotProduct, dotProduct_smul, smul_eq_mul]
  --> ⊢ cos t * (cos s * A ⬝ᵥ A') + sin t * (sin s * B ⬝ᵥ B') = cos s * cos t * A ⬝ᵥ A' + sin s * sin t * B ⬝ᵥ B'
  ring

theorem smart_dot_deriv (s : ℝ) (A A' : ι → ℝ) (B B' : κ → ℝ) :
    smart s A B ⬝ᵥ smart (s + π / 2) A' B' = sin s * cos s * (B ⬝ᵥ B' - A ⬝ᵥ A') := by
  rw [smart_dot, cos_add_pi_div_two, sin_add_pi_div_two]
  --> ⊢ cos s * -sin s * A ⬝ᵥ A' + sin s * cos s * B ⬝ᵥ B' = sin s * cos s * (B ⬝ᵥ B' - A ⬝ᵥ A')
  ring

theorem hasDerivAt_smart {ι κ : Type*} (s : ℝ) (A : ι → ℝ) (B : κ → ℝ) (i : ι ⊕ κ) :
    HasDerivAt (smart · A B i) (smart (s + π / 2) A B i) s := by
  simp only [smart, cos_add_pi_div_two, sin_add_pi_div_two]
  --> ⊢ HasDerivAt (fun x => Sum.elim (cos x • A) (sin x • B) i) (Sum.elim (-sin s • A) (cos s • B) i) s
  cases i
  --> val✝ : ι
  --> ⊢ HasDerivAt (fun x => Sum.elim (cos x • A) (sin x • B) (Sum.inl val✝)) (Sum.elim (-sin s • A) (cos s • B) (Sum.inl val✝)) s
  exacts [(hasDerivAt_cos s).mul_const _, (hasDerivAt_sin s).mul_const _]

@[fun_prop] theorem continuous_smart {ι κ : Type*} (A : ι → ℝ) (B : κ → ℝ) (i : ι ⊕ κ) :
    Continuous fun s => smart s A B i := Differentiable.continuous fun s => (hasDerivAt_smart s A B i).differentiableAt

theorem integral_smart_zero {Ω : Type*} [Fintype Ω] (A : Ω → ι → ℝ) (B : Ω → κ → ℝ) (H : Ω → ℝ) {f : (Ω → ℝ) → ℝ}
    (hf : Measurable f) :
    ∫ g, f (gfield H (fun x => smart 0 (A x) (B x)) g) ∂gaussPi _ = ∫ g, f (gfield H A g) ∂gaussPi ι :=
  integral_eq_of_cov (f := fun y => f (H + y)) (by simp [smart_dot]) (by fun_prop)

theorem integral_smart_one {Ω : Type*} [Fintype Ω] (A : Ω → ι → ℝ) (B : Ω → κ → ℝ) (H : Ω → ℝ) {f : (Ω → ℝ) → ℝ}
    (hf : Measurable f) :
    ∫ g, f (gfield H (fun x => smart (π / 2) (A x) (B x)) g) ∂gaussPi _ = ∫ g, f (gfield H B g) ∂gaussPi κ :=
  integral_eq_of_cov (f := fun y => f (H + y)) (by simp [smart_dot]) (by fun_prop)

theorem le_of_smart_deriv {φ φ' : ℝ → ℝ} {c : ℝ} (hd : ∀ s, HasDerivAt φ (φ' s) s)
    (h : ∀ s, 0 ≤ sin s * cos s → sin s * cos s * -c ≤ φ' s) : φ 0 ≤ φ (π / 2) + c / 2 := by
  have d s := (hd s).fun_add (((hasDerivAt_sin s).fun_mul (hasDerivAt_sin s)).mul_const (c / 2))
  --> d : ∀ (s : ℝ), HasDerivAt (fun i => φ i + sin i * sin i * (c / 2)) (φ' s + (cos s * sin s + sin s * cos s) * (c / 2)) s
  obtain ⟨s, ⟨s0, s1⟩, e⟩ := exists_hasDerivAt_eq_slope _ _ pi_div_two_pos
    (HasDerivAt.continuousOn fun s _ => d s) fun s _ => d s
  --> s : ℝ
  --> e : φ' s + (cos s * sin s + sin s * cos s) * (c / 2) = (φ (π / 2) + sin (π / 2) * sin (π / 2) * (c / 2) - (φ 0 + sin 0 * sin 0 * (c / 2))) / (π / 2 - 0)
  --> s0 : 0 < s;  s1 : s < π / 2
  have := h s (mul_nonneg (sin_nonneg_of_mem_Icc ⟨s0.le, by linarith⟩) (cos_nonneg_of_mem_Icc ⟨by linarith, s1.le⟩))
  --> this : sin s * cos s * -c ≤ φ' s
  have := e.le.trans' (c := 0) (by linarith)
  --> this : 0 ≤ (φ (π / 2) + sin (π / 2) * sin (π / 2) * (c / 2) - (φ 0 + sin 0 * sin 0 * (c / 2))) / (π / 2 - 0)
  simpa [le_div_iff₀ pi_div_two_pos] using this

/-- The Sudakov–Fernique inequality. -/
theorem integral_lse_le_of_dist (H : Ω → ℝ) {A : Ω → ι → ℝ} {B : Ω → κ → ℝ} {c : ℝ}
    (h : ∀ x y, (A x - A y) ⬝ᵥ (A x - A y) ≤ (B x - B y) ⬝ᵥ (B x - B y) + c) :
    ∫ g, lse (gfield H A g) ∂gaussPi ι ≤ ∫ g, lse (gfield H B g) ∂gaussPi κ + c / 4 := by
  rw [← integral_smart_zero A B H measurable_lse, ← integral_smart_one A B H measurable_lse,
    show c / 4 = c / 2 / 2 by ring]
  --> ⊢ ∫ (g : ι ⊕ κ → ℝ), lse (gfield H (fun x => smart 0 (A x) (B x)) g) ∂gaussPi (ι ⊕ κ) ≤ ∫ (g : ι ⊕ κ → ℝ), lse (gfield H (fun x => smart (π / 2) (A x) (B x)) g) ∂gaussPi (ι ⊕ κ) + c / 2 / 2
  refine le_of_smart_deriv (hasDerivAt_integral_lse (fun s x => hasDerivAt_const s (H x))
    (fun s x => hasDerivAt_smart s (A x) (B x)) (by fun_prop) (by fun_prop)) fun s hs => ?_
  --> s : ℝ;  hs : 0 ≤ sin s * cos s
  --> ⊢ sin s * cos s * -(c / 2) ≤ ∫ (g : ι ⊕ κ → ℝ), gavg (gfield H (fun x => smart s (A x) (B x)) g) fun x => 0 + (smart s (A x) (B x) ⬝ᵥ smart (s + π / 2) (A x) (B x) - gavg (gfield H (fun x => smart s (A x) (B x)) g) fun x_1 => smart s (A x_1) (B x_1) ⬝ᵥ smart (s + π / 2) (A x) (B x)) ∂gaussPi (ι ⊕ κ)
  refine le_trans (by simp) (integral_mono (integrable_const (sin s * cos s * -(c / 2))) (by tame) fun g => ?_)
  --> g : ι ⊕ κ → ℝ  ⊢ sin s * cos s * -(c / 2) ≤ …
  simp only [zero_add, smart_dot_deriv, gavg_const_mul, ← mul_sub]
  --> ⊢ sin s * cos s * -(c / 2) ≤ sin s * cos s * gavg … fun x => B x ⬝ᵥ B x - A x ⬝ᵥ A x - gavg … fun x_1 => B x_1 ⬝ᵥ B x - A x_1 ⬝ᵥ A x
  generalize gfield H _ g = G
  --> G : Ω → ℝ
  --> ⊢ sin s * cos s * -(c / 2) ≤ sin s * cos s * gavg G fun x => B x ⬝ᵥ B x - A x ⬝ᵥ A x - gavg G …
  refine mul_le_mul_of_nonneg_left ?_ hs
  --> ⊢ -(c / 2) ≤ gavg G fun x => B x ⬝ᵥ B x - A x ⬝ᵥ A x - gavg G fun x_1 => B x_1 ⬝ᵥ B x - A x_1 ⬝ᵥ A x
  have := gavg_mono (H := G) fun x => gavg_mono (H := G) fun y => (by
    simpa only [sub_dotProduct, dotProduct_sub, dotProduct_comm (A x) (A y), dotProduct_comm (B x) (B y)] using h x y :
    A x ⬝ᵥ A x - A y ⬝ᵥ A x - (A y ⬝ᵥ A x - A y ⬝ᵥ A y) ≤ B x ⬝ᵥ B x - B y ⬝ᵥ B x - (B y ⬝ᵥ B x - B y ⬝ᵥ B y) + c)
  --> this : (gavg G fun x => gavg G fun y => A x ⬝ᵥ A x - A y ⬝ᵥ A x - (A y ⬝ᵥ A x - A y ⬝ᵥ A y)) ≤ gavg G fun x => gavg G fun y => B x ⬝ᵥ B x - B y ⬝ᵥ B x - (B y ⬝ᵥ B x - B y ⬝ᵥ B y) + c
  simp only [gavg_add, gavg_sub, gavg_const] at this ⊢
  --> this : ((gavg G fun x => A x ⬝ᵥ A x) - gavg G fun x => gavg G fun x_1 => A x_1 ⬝ᵥ A x) - ((gavg G fun x => gavg G fun x_1 => A x_1 ⬝ᵥ A x) - gavg G fun x => A x ⬝ᵥ A x) ≤ ((gavg G fun x => B x ⬝ᵥ B x) - gavg G fun x => gavg G fun x_1 => B x_1 ⬝ᵥ B x) - ((gavg G fun x => gavg G fun x_1 => B x_1 ⬝ᵥ B x) - gavg G fun x => B x ⬝ᵥ B x) + c
  --> ⊢ -(c / 2) ≤ ((gavg G fun x => B x ⬝ᵥ B x) - gavg G fun x => A x ⬝ᵥ A x) - ((gavg G fun x => gavg G fun x_1 => B x_1 ⬝ᵥ B x) - gavg G fun x => gavg G fun x_1 => A x_1 ⬝ᵥ A x)
  linarith

/-- The annealed bound. -/
theorem integral_lse_le (H : Ω → ℝ) (A : Ω → ι → ℝ) :
    ∫ g, lse (gfield H A g) ∂gaussPi ι ≤ lse fun x => H x + A x ⬝ᵥ A x / 2 := by
  refine exp_le_exp.1 ((exp_integral_le (by tame) (by tame)).trans_eq ?_)
  --> ⊢ ∫ (x : ι → ℝ), rexp (lse (gfield H A x)) ∂gaussPi ι = rexp (lse fun x => H x + A x ⬝ᵥ A x / 2)
  simp only [exp_lse, gfield]
  --> ⊢ ∫ (x : ι → ℝ), ∑ x_1, rexp (H x_1 + A x_1 ⬝ᵥ x) ∂gaussPi ι = ∑ x, rexp (H x + A x ⬝ᵥ A x / 2)
  rw [integral_finsetSum _ (by tame)]
  --> ⊢ ∑ i, ∫ (a : ι → ℝ), rexp (H i + A i ⬝ᵥ a) ∂gaussPi ι = ∑ x, rexp (H x + A x ⬝ᵥ A x / 2)
  simp only [exp_add, integral_const_mul, integral_exp_dot]

/-- Sudakov–Fernique for maxima follows from these two, as `β → ∞`. -/
theorem integral_iSup_le_lse (H : Ω → ℝ) (A : Ω → ι → ℝ) (β : ℝ) :
    β * ∫ g, (⨆ x, H x + A x ⬝ᵥ g) ∂gaussPi ι ≤ ∫ g, lse (gfield (β • H) (β • A) g) ∂gaussPi ι := by
  rw [← integral_const_mul]
  --> ⊢ ∫ (a : ι → ℝ), β * ⨆ x, H x + A x ⬝ᵥ a ∂gaussPi ι ≤ ∫ (g : ι → ℝ), lse (gfield (β • H) (β • A) g) ∂gaussPi ι
  refine integral_mono (by tame) (by tame) fun g => ?_
  --> g : ι → ℝ  ⊢ β * ⨆ x, H x + A x ⬝ᵥ g ≤ lse (gfield (β • H) (β • A) g)
  obtain ⟨x, hx⟩ := exists_eq_ciSup_of_finite (f := fun x => H x + A x ⬝ᵥ g)
  --> x : Ω;  hx : H x + A x ⬝ᵥ g = ⨆ i, H i + A i ⬝ᵥ g
  exact le_trans (by simp [← hx, gfield, mul_add]) (le_lse _ x)

theorem integral_lse_le_iSup (H : Ω → ℝ) (A : Ω → ι → ℝ) {β : ℝ} (hβ : 0 ≤ β) :
    ∫ g, lse (gfield (β • H) (β • A) g) ∂gaussPi ι ≤
      log (Fintype.card Ω) + β * ∫ g, (⨆ x, H x + A x ⬝ᵥ g) ∂gaussPi ι := by
  refine (integral_mono (g := fun g => log (Fintype.card Ω) + β * ⨆ x, H x + A x ⬝ᵥ g) (by tame) (by tame)
    fun g => lse_le fun x => ?_).trans_eq ?_
  --> g : ι → ℝ;  x : Ω  ⊢ gfield (β • H) (β • A) g x ≤ β * ⨆ x, H x + A x ⬝ᵥ g
  · grw [← Finite.le_ciSup _ x]
    --> ⊢ gfield (β • H) (β • A) g x ≤ β * (H x + A x ⬝ᵥ g)
    simp [gfield, mul_add]
  --> ⊢ ∫ (x : ι → ℝ), log ↑(Fintype.card Ω) + β * ⨆ x_1, H x_1 + A x_1 ⬝ᵥ x ∂gaussPi ι = …
  · rw [integral_add (by tame) (by tame), integral_const_mul]
    --> ⊢ ∫ (a : ι → ℝ), log ↑(Fintype.card Ω) ∂gaussPi ι + β * ∫ (a : ι → ℝ), ⨆ x, H x + A x ⬝ᵥ a ∂gaussPi ι = …
    simp

theorem le_of_forall_mul_le {x y c : ℝ} (b : ℝ) (h : ∀ β, b ≤ β → β * x ≤ c + β * y) : x ≤ y := by
  by_contra! hxy
  --> hxy : y < x  ⊢ False
  have := (div_le_iff₀ (sub_pos.2 hxy)).1 (le_max_right b ((c + 1) / (x - y)))
  --> this : c + 1 ≤ max b ((c + 1) / (x - y)) * (x - y)
  linarith [h _ (le_max_left b ((c + 1) / (x - y)))]

theorem integral_iSup_le_of_dist (H : Ω → ℝ) {A : Ω → ι → ℝ} {B : Ω → κ → ℝ}
    (h : ∀ x y, (A x - A y) ⬝ᵥ (A x - A y) ≤ (B x - B y) ⬝ᵥ (B x - B y)) :
    ∫ g, (⨆ x, H x + A x ⬝ᵥ g) ∂gaussPi ι ≤ ∫ g, (⨆ x, H x + B x ⬝ᵥ g) ∂gaussPi κ := by
  refine le_of_forall_mul_le 0 fun β hβ => (integral_iSup_le_lse H A β).trans (.trans ?_ (integral_lse_le_iSup H B hβ))
  --> β : ℝ;  hβ : 0 ≤ β
  --> ⊢ ∫ (g : ι → ℝ), lse (gfield (β • H) (β • A) g) ∂gaussPi ι ≤ ∫ (g : κ → ℝ), lse (gfield (β • H) (β • B) g) ∂gaussPi κ
  refine (integral_lse_le_of_dist (c := 0) (B := β • B) _ fun x y => ?_).trans (by simp)
  --> x y : Ω
  --> ⊢ ((β • A) x - (β • A) y) ⬝ᵥ ((β • A) x - (β • A) y) ≤ ((β • B) x - (β • B) y) ⬝ᵥ ((β • B) x - (β • B) y) + 0
  simp only [Pi.smul_apply, ← smul_sub, smul_dotProduct, dotProduct_smul]
  --> ⊢ β • β • ((A x - A y) ⬝ᵥ (A x - A y)) ≤ β • β • ((B x - B y) ⬝ᵥ (B x - B y)) + 0
  grw [h, add_zero]

/-- The hypothesis of `subgaussian_of_lipschitz` and `variance_le_of_lipschitz` for the free energy. -/
theorem lse_update [DecidableEq ι] (H : Ω → ℝ) {A : Ω → ι → ℝ} {c : ι → ℝ} (h : ∀ x i, |A x i| ≤ c i)
    (g : ι → ℝ) (i : ι) (z : ℝ) :
    |lse (gfield H A (Function.update g i z)) - lse (gfield H A g)| ≤ c i * |z - g i| := by
  refine abs_lse_sub_le fun x => ?_
  --> x : Ω  ⊢ |gfield H A (Function.update g i z) x - gfield H A g x| ≤ c i * |z - g i|
  grw [← h x i, ← abs_mul, Pi.update_eq_sub_add_single]
  --> ⊢ |gfield H A (g - Pi.single i (g i) + Pi.single i z) x - gfield H A g x| ≤ |A x i * (z - g i)|
  simp only [gfield, dotProduct_add, dotProduct_sub, dotProduct_single]
  --> ⊢ |H x + (A x ⬝ᵥ g - A x i * g i + A x i * z) - (H x + A x ⬝ᵥ g)| ≤ |A x i * (z - g i)|
  exact (congrArg _ (by ring)).le

end

end QSK.Many
end

section -- Many.SK
/-! The Sherrington–Kirkpatrick form as a linear function of the couplings. -/

namespace QSK.Many

open MeasureTheory ProbabilityTheory Real

variable {n : ℕ}

/-- The coefficients of `sk · x`. -/
noncomputable def skVec (x : Fin n → ℝ) (p : Fin n × Fin n) : ℝ := (if p.1 < p.2 then x p.1 * x p.2 else 0) / √n

theorem sk_eq_dot (J : Fin n × Fin n → ℝ) (x : Fin n → ℝ) : sk J x = skVec x ⬝ᵥ J := by
  simp only [sk, dotProduct, skVec, Fintype.sum_prod_type_right, Finset.sum_div, ← Finset.filter_gt_eq_Iio,
    Finset.sum_filter]
  --> ⊢ ∑ x_1, ∑ i, (if i < x_1 then J (i, x_1) * x i * x x_1 else 0) / √↑n = ∑ x_1, ∑ x_2, (if x_2 < x_1 then x x_2 * x x_1 else 0) / √↑n * J (x_2, x_1)
  refine Finset.sum_congr rfl fun j _ => Finset.sum_congr rfl fun i _ => ?_
  --> j : Fin n;  x✝¹ : j ∈ Finset.univ;  i : Fin n;  x✝ : i ∈ Finset.univ
  --> ⊢ (if i < j then J (i, j) * x i * x j else 0) / √↑n = (if i < j then x i * x j else 0) / √↑n * J (i, j)
  split_ifs <;> ring

theorem sq_sum_eq (z : Fin n → ℝ) :
    (∑ i, z i) ^ 2 = ∑ i, z i ^ 2 + 2 * ∑ i, ∑ j, if i < j then z i * z j else 0 := by
  have (i j : Fin n) : z i * z j = (if i = j then z i ^ 2 else 0) +
      ((if i < j then z i * z j else 0) + if j < i then z j * z i else 0) := by
    rcases lt_trichotomy i j with h | h | h
    --> h : i < j
    exacts [by simp [h, h.ne, h.not_gt], by simp [h, sq], by simp [h, h.ne', h.not_gt, mul_comm]]
  rw [sq, Finset.sum_mul_sum, two_mul]
  --> ⊢ ∑ i, ∑ j, z i * z j = ∑ i, z i ^ 2 + ((∑ i, ∑ j, if i < j then z i * z j else 0) + …)
  conv_lhs => simp +singlePass only [this]
  --> ⊢ ∑ x, ∑ x_1, ((if x = x_1 then z x ^ 2 else 0) + ((if x < x_1 then z x * z x_1 else 0) + if x_1 < x then z x_1 * z x else 0)) = …
  simp only [Finset.sum_add_distrib, Finset.sum_ite_eq, Finset.mem_univ, if_true]
  --> ⊢ ∑ x, z x ^ 2 + ((∑ x, ∑ x_1, if x < x_1 then z x * z x_1 else 0) + ∑ x, ∑ x_1, if x_1 < x then z x_1 * z x else 0) = ∑ x, z x ^ 2 + …
  rw [Finset.sum_comm (f := fun i j => if j < i then _ else _)]

theorem skVec_dot (x y : Fin n → ℝ) : skVec x ⬝ᵥ skVec y = ((x ⬝ᵥ y) ^ 2 - ∑ i, (x i * y i) ^ 2) / (2 * n) := by
  simp only [dotProduct, sq_sum_eq, add_sub_cancel_left, mul_div_mul_left _ _ (two_ne_zero' ℝ), Fintype.sum_prod_type,
    Finset.sum_div, skVec, div_mul_div_comm, mul_self_sqrt n.cast_nonneg]
  --> ⊢ ∑ x_1, ∑ x_2, ((if x_1 < x_2 then x x_1 * x x_2 else 0) * if x_1 < x_2 then y x_1 * y x_2 else 0) / ↑n = ∑ x_1, ∑ i, (if x_1 < i then x x_1 * y x_1 * (x i * y i) else 0) / ↑n
  refine Finset.sum_congr rfl fun j _ => Finset.sum_congr rfl fun i _ => ?_
  --> j : Fin n;  x✝¹ : j ∈ Finset.univ;  i : Fin n;  x✝ : i ∈ Finset.univ
  --> ⊢ ((if j < i then x j * x i else 0) * if j < i then y j * y i else 0) / ↑n = (if j < i then x j * y j * (x i * y i) else 0) / ↑n
  split_ifs <;> ring

theorem skVec_sq_le (x : Fin n → ℝ) : skVec x ⬝ᵥ skVec x ≤ (x ⬝ᵥ x) ^ 2 / (2 * n) := by
  rw [skVec_dot]
  --> ⊢ ((x ⬝ᵥ x) ^ 2 - ∑ i, (x i * x i) ^ 2) / (2 * ↑n) ≤ (x ⬝ᵥ x) ^ 2 / (2 * ↑n)
  gcongr
  --> ⊢ (x ⬝ᵥ x) ^ 2 - ∑ i, (x i * x i) ^ 2 ≤ (x ⬝ᵥ x) ^ 2
  exact sub_le_self _ (by positivity)

theorem abs_skVec_le {x : Fin n → ℝ} (h : ∀ i, |x i| ≤ 1) (p : Fin n × Fin n) : |skVec x p| ≤ 1 / √n := by
  rw [skVec, abs_div, abs_of_nonneg (sqrt_nonneg _)]
  --> ⊢ |if p.1 < p.2 then x p.1 * x p.2 else 0| / √↑n ≤ 1 / √↑n
  gcongr
  --> ⊢ |if p.1 < p.2 then x p.1 * x p.2 else 0| ≤ 1
  split_ifs
  --> h✝ : p.1 < p.2  ⊢ |x p.1 * x p.2| ≤ 1
  · grw [abs_mul, h, h, one_mul]
  --> h✝ : ¬p.1 < p.2  ⊢ |0| ≤ 1
  · simp

theorem sqrt_smul_dot {ι : Type*} [Fintype ι] {c : ℝ} (hc : 0 ≤ c) (x y : ι → ℝ) :
    (√c • x) ⬝ᵥ (√c • y) = c * x ⬝ᵥ y := by simp [← mul_assoc, hc]

/-- The coefficients of the missing diagonal terms. -/
noncomputable def diagVec (x : Fin n → ℝ) : Fin n → ℝ := √(2 * n)⁻¹ • fun i => x i ^ 2

theorem skVec_add_diagVec (x y : Fin n → ℝ) :
    skVec x ⬝ᵥ skVec y + diagVec x ⬝ᵥ diagVec y = (x ⬝ᵥ y) ^ 2 / (2 * n) := by
  rw [skVec_dot, diagVec, diagVec, sqrt_smul_dot (by positivity)]
  --> ⊢ (((x ⬝ᵥ y) ^ 2 - ∑ i, (x i * y i) ^ 2) / (2 * ↑n) + (2 * ↑n)⁻¹ * (fun i => x i ^ 2) ⬝ᵥ fun i => y i ^ 2) = (x ⬝ᵥ y) ^ 2 / (2 * ↑n)
  simp only [dotProduct, mul_pow]
  --> ⊢ ((∑ i, x i * y i) ^ 2 - ∑ x_1, x x_1 ^ 2 * y x_1 ^ 2) / (2 * ↑n) + (2 * ↑n)⁻¹ * ∑ x_1, x x_1 ^ 2 * y x_1 ^ 2 = (∑ i, x i * y i) ^ 2 / (2 * ↑n)
  ring

section
variable {E : Type*} [NormedAddCommGroup E] [MeasurableSpace E] {J : E → Fin n × Fin n → ℝ} {x : E → Fin n → ℝ}

@[fun_prop] theorem Lin.sk (hJ : Lin J) (hx : ∀ i, Bdd fun e => x e i) : Lin fun e => sk (J e) (x e) := by
  unfold QSK.sk; /-> ⊢ Lin fun e => (∑ j, ∑ i < j, J e (i, j) * x e i * x e j) / √↑n -/ fun_prop

@[fun_prop] theorem Tame.sk (hJ : Lin J) (hx : ∀ i, Tame fun e => x e i) : Tame fun e => sk (J e) (x e) := by
  unfold QSK.sk; /-> ⊢ Tame fun e => (∑ j, ∑ i < j, J e (i, j) * x e i * x e j) / √↑n -/ fun_prop

end

theorem markov {α : Type*} [MeasurableSpace α] {μ : Measure α} [IsFiniteMeasure μ] {f : α → ℝ} {s : Set α} {c : ℝ}
    (hc : 0 < c) (hf : Integrable f μ) (h0 : ∀ x, 0 ≤ f x) (h : ∀ x ∈ s, c ≤ f x) : μ.real s ≤ (∫ x, f x ∂μ) / c := by
  grw [le_div_iff₀' hc, ← mul_meas_ge_le_integral_of_nonneg (.of_forall h0) hf c]
  --> ⊢ c * μ.real s ≤ c * μ.real {x | c ≤ f x}
  exact mul_le_mul_of_nonneg_left (measureReal_mono h) hc.le

end QSK.Many
end

section -- Cavity.Infrared
/-! Bounds on the Gibbs measure of `n` interacting paths that hold for all couplings. -/

namespace QSK.Cavity

open Finset Many
open Problem (sign)
open Real hiding sign

variable {n N : ℕ} [NeZero N] {a : ℝ} {c : Cut N} {f g : ZMod N → ℝ}

theorem abs_sign_eq (b : Bool) : |sign b| = 1 := by cases b <;> simp [sign]

theorem sign_mul_self (b : Bool) : sign b * sign b = 1 := by cases b <;> simp [sign]

theorem test_single (τ : ZMod N) (s : Loop N) : test (Pi.single τ 1) s = sign (s τ) :=
  single_one_dotProduct τ _

theorem abs_test_le (f : ZMod N → ℝ) (s : Loop N) : |test f s| ≤ ‖test f‖ := norm_le_pi_norm (test f) s

theorem abs_dot_le {x y : Fin n → ℝ} {A B : ℝ} (hx : ∀ i, |x i| ≤ A) (hy : ∀ i, |y i| ≤ B) :
    |x ⬝ᵥ y| ≤ n * (A * B) := by
  refine (abs_sum_le_sum_abs _ _).trans ((sum_le_card_nsmul _ _ (A * B) fun i _ => ?_).trans (by simp))
  --> i : Fin n;  x✝ : i ∈ univ  ⊢ |x i * y i| ≤ A * B
  have := (abs_nonneg _).trans (hx i)
  --> this : 0 ≤ A
  grw [abs_mul, hx, hy]

theorem Cut.supp_single {τ : ZMod N} (h : c.In τ) : c.Supp (Pi.single τ 1) := fun _ h' =>
  Pi.single_eq_of_ne (by rintro rfl; exact h' h) _

theorem gavg_skew_le {M : Mirror (Conf n N)} {Φ : Conf n N → ℝ} {u v : Conf n N → Fin n → ℝ} {η A B : ℝ}
    (hu : M.Dom Φ η u) (hv : M.Dom Φ η v) (hA : ∀ σ i, |u σ i| ≤ A) (hB : ∀ σ i, |v σ i| ≤ B) :
    gavg Φ (fun σ => |u σ ⬝ᵥ v (M.θ σ) - v σ ⬝ᵥ u (M.θ σ)|) ≤ 4 * exp (η / 2 * (A ^ 2 + B ^ 2)) / η * √n := by
  rcases n.eq_zero_or_pos with rfl | hn
  --> M : Mirror (Conf 0 N);  Φ : Conf 0 N → ℝ;  u v : Conf 0 N → Fin 0 → ℝ
  --> hA : ∀ (σ : Conf 0 N) (i : Fin 0), |u σ i| ≤ A;  hB : ∀ (σ : Conf 0 N) (i : Fin 0), |v σ i| ≤ B
  --> ⊢ (gavg Φ fun σ => |u σ ⬝ᵥ v (M.θ σ) - v σ ⬝ᵥ u (M.θ σ)|) ≤ 4 * rexp (η / 2 * (A ^ 2 + B ^ 2)) / η * √↑0
  · simp [gavg]
  --> hn : n > 0
  rw [gavg_eq_avg]
  --> ⊢ (avg (fun x => rexp (Φ x)) …) ≤ …
  refine (hu.avg_skew_le hv (s := (√n)⁻¹) (K := n * (A ^ 2 + B ^ 2)) (by positivity)
    (inv_le_one_of_one_le₀ (by simpa)) (by positivity) fun σ => ?_).trans_eq ?_
  --> σ : Conf n N  ⊢ u σ ⬝ᵥ u (M.θ σ) + v σ ⬝ᵥ v (M.θ σ) ≤ ↑n * (A ^ 2 + B ^ 2)
  · linarith [le_of_abs_le (abs_dot_le (hA σ) (hA (M.θ σ))), le_of_abs_le (abs_dot_le (hB σ) (hB (M.θ σ)))]
  --> ⊢ 2 * rexp (η / 2 * ((√↑n)⁻¹ ^ 2 * (↑n * (A ^ 2 + B ^ 2)))) / (η / 2 * (√↑n)⁻¹) = …
  rw [inv_pow, sq_sqrt n.cast_nonneg, inv_mul_cancel_left₀ (by positivity), ← div_div, div_inv_eq_mul]
  --> ⊢ 2 * rexp (η / 2 * (A ^ 2 + B ^ 2)) / (η / 2) * √↑n = 4 * rexp (η / 2 * (A ^ 2 + B ^ 2)) / η * √↑n
  ring

/-- The projection of the path on any fixed direction is constant in time. -/
theorem static_overlap (ha : a ∈ Set.Ioo 0 1) (hf : ∑ τ, f τ = 0) : ∃ C, ∀ (n) (J) (ξ : Fin n → Bool),
    gavg (exponent a J) (fun σ => |∑ i, sign (ξ i) * test f (σ i)|) ≤ C * √n := by
  have key (j : ℕ) : ∃ C, ∀ (n) (J) (ξ : Fin n → Bool), gavg (exponent a J)
      (fun σ : Conf n N => |∑ i, sign (σ i j) * sign (ξ i) - ∑ i, sign (σ i 0) * sign (ξ i)|) ≤ C * √n := by
    induction j with
    --> ⊢ ∃ C, ∀ (n : ℕ) (J : Fin n × Fin n → ℝ) (ξ : Fin n → Bool), (gavg (exponent a J) fun σ => |∑ i, sign (σ i ↑0) * sign (ξ i) - ∑ i, sign (σ i 0) * sign (ξ i)|) ≤ C * √↑n
    | zero => exact ⟨0, by simp [gavg]⟩
    | succ j ih =>
      --> ih : ∃ C, ∀ (n : ℕ) (J : Fin n × Fin n → ℝ) (ξ : Fin n → Bool), (gavg (exponent a J) fun σ => |∑ i, sign (σ i ↑j) * sign (ξ i) - ∑ i, sign (σ i 0) * sign (ξ i)|) ≤ C * √↑n
      --> ⊢ ∃ C, ∀ (n : ℕ) (J : Fin n × Fin n → ℝ) (ξ : Fin n → Bool), (gavg (exponent a J) fun σ => |∑ i, sign (σ i ↑(j + 1)) * sign (ξ i) - ∑ i, sign (σ i 0) * sign (ξ i)|) ≤ C * √↑n
      obtain ⟨C, hC⟩ := ih
      --> C : ℝ
      --> hC : ∀ (n : ℕ) (J : Fin n × Fin n → ℝ) (ξ : Fin n → Bool), (gavg (exponent a J) fun σ => |∑ i, sign (σ i ↑j) * sign (ξ i) - ∑ i, sign (σ i 0) * sign (ξ i)|) ≤ C * √↑n
      let c : Cut N := ⟨j + 1, 1, le_rfl⟩
      obtain ⟨η, h⟩ := ((c.supp_single (τ := j + 1) (by simpa [Cut.In, Cut.pos, c] using NeZero.one_le)).dom ha).exists
      --> η : ℝ
      --> h : ∀ (n : ℕ) (J : Fin n × Fin n → ℝ), (c.mirror n).Dom (exponent a J) η fun σ i => test (Pi.single (↑j + 1) 1) (σ i)
      simp only [test_single] at h
      --> h : ∀ (n : ℕ) (J : Fin n × Fin n → ℝ), (c.mirror n).Dom (exponent a J) η fun σ i => sign (σ i (↑j + 1))
      refine ⟨4 * exp (η / 2 * (1 ^ 2 + 1 ^ 2)) / η + C, fun n J ξ => ?_⟩
      --> n : ℕ;  J : Fin n × Fin n → ℝ;  ξ : Fin n → Bool
      --> ⊢ … ≤ (4 * rexp (η / 2 * (1 ^ 2 + 1 ^ 2)) / η + C) * √↑n
      have := gavg_skew_le (h n J) ((h n J).const fun i => sign (ξ i)) (fun _ _ => (abs_sign_eq _).le)
        fun _ _ => (abs_sign_eq _).le
      --> this : (gavg (exponent a J) fun σ => |((fun i => sign (σ i (↑j + 1))) ⬝ᵥ fun i => sign (ξ i)) - (fun i => sign (ξ i)) ⬝ᵥ fun i => sign ((c.mirror n).θ σ i (↑j + 1))|) ≤ 4 * rexp (η / 2 * (1 ^ 2 + 1 ^ 2)) / η * √↑n
      grw [add_mul, ← this, ← hC n J ξ, ← gavg_add]
      --> ⊢ … ≤ gavg (exponent a J) fun x => |((fun i => sign (x i (↑j + 1))) ⬝ᵥ fun i => sign (ξ i)) - (fun i => sign (ξ i)) ⬝ᵥ fun i => sign ((c.mirror n).θ x i (↑j + 1))| + |∑ i, sign (x i ↑j) * sign (ξ i) - ∑ i, sign (x i 0) * sign (ξ i)|
      refine gavg_mono fun σ => ?_
      --> σ : Conf n N
      --> ⊢ … ≤ |((fun i => sign (σ i (↑j + 1))) ⬝ᵥ fun i => sign (ξ i)) - (fun i => sign (ξ i)) ⬝ᵥ fun i => sign ((c.mirror n).θ σ i (↑j + 1))| + |∑ i, sign (σ i ↑j) * sign (ξ i) - ∑ i, sign (σ i 0) * sign (ξ i)|
      simp only [dotProduct, Cut.mirror_apply, show c.refl (j + 1) = j by simp [c, Cut.refl_eq]; /-> ⊢ 2 * (↑j + 1) - 1 - (↑j + 1) = ↑j -/ ring,
        mul_comm (sign (ξ _)), Nat.cast_succ]
      --> ⊢ |∑ x, sign (σ x (↑j + 1)) * sign (ξ x) - ∑ i, sign (σ i 0) * sign (ξ i)| ≤ |∑ x, sign (σ x (↑j + 1)) * sign (ξ x) - ∑ x, sign (σ x ↑j) * sign (ξ x)| + …
      exact abs_sub_le ..
  choose C hC using key
  --> C : ℕ → ℝ
  --> hC : ∀ (j n : ℕ) (J : Fin n × Fin n → ℝ) (ξ : Fin n → Bool), (gavg (exponent a J) fun σ => |∑ i, sign (σ i ↑j) * sign (ξ i) - ∑ i, sign (σ i 0) * sign (ξ i)|) ≤ C j * √↑n
  refine ⟨∑ τ, |f τ| * C τ.val, fun n J ξ => ?_⟩
  --> n : ℕ;  J : Fin n × Fin n → ℝ;  ξ : Fin n → Bool
  --> ⊢ (gavg (exponent a J) fun σ => |∑ i, sign (ξ i) * test f (σ i)|) ≤ (∑ τ, |f τ| * C τ.val) * √↑n
  simp only [sum_mul, mul_assoc]
  --> ⊢ (gavg (exponent a J) fun σ => |∑ i, sign (ξ i) * test f (σ i)|) ≤ ∑ x, |f x| * (C x.val * √↑n)
  grw [← hC _ n J ξ]
  --> ⊢ … ≤ ∑ x, |f x| * gavg (exponent a J) fun σ => |∑ i, sign (σ i ↑x.val) * sign (ξ i) - ∑ i, sign (σ i 0) * sign (ξ i)|
  simp only [← gavg_const_mul, ← gavg_sum, ← abs_mul, ZMod.natCast_zmod_val]
  --> ⊢ … ≤ gavg (exponent a J) fun x => ∑ i, |f i * (∑ x_1, sign (x x_1 i) * sign (ξ x_1) - ∑ i, sign (x i 0) * sign (ξ i))|
  refine gavg_mono fun σ => le_of_eq_of_le (congrArg _ ?_) (abs_sum_le_sum_abs ..)
  --> σ : Conf n N
  --> ⊢ ∑ i, sign (ξ i) * test f (σ i) = ∑ i, f i * (∑ x, sign (σ x i) * sign (ξ x) - ∑ i, sign (σ i 0) * sign (ξ i))
  simp only [mul_sub, sum_sub_distrib, ← sum_mul, hf, zero_mul, sub_zero]
  --> ⊢ ∑ i, sign (ξ i) * test f (σ i) = ∑ x, f x * ∑ x_1, sign (σ x_1 x) * sign (ξ x_1)
  simp only [test, mul_sum]
  --> ⊢ ∑ i, ∑ i_1, sign (ξ i) * (f i_1 * sign (σ i i_1)) = ∑ x, ∑ i, f x * (sign (σ i x) * sign (ξ i))
  exact sum_comm.trans (sum_congr rfl fun _ _ => sum_congr rfl fun _ _ => by ring)

/-- The self-overlap is symmetric under every reflection. -/
theorem Cut.Supp.symm_overlap (hf : c.Supp f) (hg : c.Supp g) (ha : a ∈ Set.Ioo 0 1) : ∃ C, ∀ n J,
    gavg (exponent a J) (fun σ : Conf n N =>
      |∑ i, (test f (σ i) * test (g ∘ c.refl) (σ i) - test g (σ i) * test (f ∘ c.refl) (σ i))|) ≤ C * √n := by
  obtain ⟨η, h, h'⟩ := ((hf.dom ha).and (hg.dom ha)).exists
  --> η : ℝ
  --> h : ∀ (n : ℕ) (J : Fin n × Fin n → ℝ), (c.mirror n).Dom (exponent a J) η fun σ i => test f (σ i)
  --> h' : ∀ (n : ℕ) (J : Fin n × Fin n → ℝ), (c.mirror n).Dom (exponent a J) η fun σ i => test g (σ i)
  simp only [sum_sub_distrib, ← c.test_mirror]
  --> ⊢ ∃ C, ∀ (n : ℕ) (J : Fin n × Fin n → ℝ), (gavg (exponent a J) fun σ => |∑ x, test f (σ x) * test g ((c.mirror n).θ σ x) - ∑ x, test g (σ x) * test f ((c.mirror n).θ σ x)|) ≤ C * √↑n
  refine ⟨4 * exp (η / 2 * (‖test f‖ ^ 2 + ‖test g‖ ^ 2)) / η, fun n J => ?_⟩
  --> n : ℕ;  J : Fin n × Fin n → ℝ  ⊢ … ≤ 4 * rexp (η / 2 * (‖test f‖ ^ 2 + ‖test g‖ ^ 2)) / η * √↑n
  have hA := abs_test_le f
  --> hA : ∀ (s : Loop N), |test f s| ≤ ‖test f‖
  have hB := abs_test_le g
  --> hB : ∀ (s : Loop N), |test g s| ≤ ‖test g‖
  generalize test f = u, test g = v at *
  --> u v : Loop N → ℝ
  --> h : ∀ (n : ℕ) (J : Fin n × Fin n → ℝ), (c.mirror n).Dom (exponent a J) η fun σ i => u (σ i)
  --> h' : ∀ (n : ℕ) (J : Fin n × Fin n → ℝ), (c.mirror n).Dom (exponent a J) η fun σ i => v (σ i)
  --> hA : ∀ (s : Loop N), |u s| ≤ ‖u‖;  hB : ∀ (s : Loop N), |v s| ≤ ‖v‖
  --> ⊢ (gavg (exponent a J) fun σ => |∑ x, u (σ x) * v ((c.mirror n).θ σ x) - ∑ x, v (σ x) * u ((c.mirror n).θ σ x)|) ≤ 4 * rexp (η / 2 * (‖u‖ ^ 2 + ‖v‖ ^ 2)) / η * √↑n
  simpa only [dotProduct] using gavg_skew_le (h n J) (h' n J) (fun _ _ => hA _) fun _ _ => hB _

/-- The self-overlap of any linear image of the spins is reflection positive. -/
theorem Cut.Supp.pos_overlap (hf : c.Supp f) (ha : a ∈ Set.Ioo 0 1) : ∃ C, ∀ (n J) (B : (Fin n → ℝ) → Fin n → ℝ),
    IsLinearMap ℝ B → ∀ M > 0, (∀ y, B y ⬝ᵥ B y ≤ M * y ⬝ᵥ y) → gavg (exponent a J) (fun σ =>
      max 0 (-(B (fun i => test f (σ i)) ⬝ᵥ B fun i => test (f ∘ c.refl) (σ i)))) ≤ M * C := by
  obtain ⟨η, h⟩ := (hf.dom ha).exists
  --> η : ℝ
  --> h : ∀ (n : ℕ) (J : Fin n × Fin n → ℝ), (c.mirror n).Dom (exponent a J) η fun σ i => test f (σ i)
  refine ⟨η⁻¹, fun n J B hl M M0 hB => ?_⟩
  --> n : ℕ;  J : Fin n × Fin n → ℝ;  B : (Fin n → ℝ) → Fin n → ℝ;  hl : IsLinearMap ℝ B;  M : ℝ
  --> M0 : M > 0;  hB : ∀ (y : Fin n → ℝ), B y ⬝ᵥ B y ≤ M * y ⬝ᵥ y  ⊢ … ≤ M * η⁻¹
  have := div_pos (h n J).pos M0
  --> this : 0 < η / M
  simp only [← c.test_mirror, gavg_eq_avg]
  --> ⊢ (avg (fun x => rexp (exponent a J x)) fun σ => max 0 (-((B fun i => test f (σ i)) ⬝ᵥ B fun i => test f ((c.mirror n).θ σ i)))) ≤ M * η⁻¹
  exact ((h n J).map B hl this fun y => by grw [hB, ← mul_assoc, div_mul_cancel₀ _ M0.ne']).avg_neg_le.trans_eq
    (one_div_div ..)

end QSK.Cavity
end

section -- Cavity.Field
/-! The local fields of the Sherrington–Kirkpatrick form. -/

namespace QSK.Cavity

noncomputable section

open Finset Many

variable {n : ℕ} (J : Fin n × Fin n → ℝ) (x y : Fin n → ℝ) (i : Fin n)

def edge (p : Fin n × Fin n) : ℝ := skVec 1 p * ((if p.1 = i then x p.2 else 0) + if p.2 = i then x p.1 else 0)

def field : ℝ := edge x i ⬝ᵥ J

theorem sk_add : sk J (x + y) = sk J x + y ⬝ᵥ field J x + sk J y := by
  simp only [sk_eq_dot, field, dotProduct, mul_sum]
  --> ⊢ ∑ i, skVec (x + y) i * J i = ∑ i, skVec x i * J i + ∑ i, ∑ i_1, y i * (edge x i i_1 * J i_1) + ∑ i, skVec y i * J i
  rw [sum_comm, ← sum_add_distrib, ← sum_add_distrib]
  --> ⊢ ∑ i, skVec (x + y) i * J i = ∑ x_1, (skVec x x_1 * J x_1 + ∑ x_2, y x_2 * (edge x x_2 x_1 * J x_1) + skVec y x_1 * J x_1)
  refine sum_congr rfl fun p _ => ?_
  --> p : Fin n × Fin n;  x✝ : p ∈ univ
  --> ⊢ skVec (x + y) p * J p = skVec x p * J p + ∑ x_1, y x_1 * (edge x x_1 p * J p) + skVec y p * J p
  by_cases h : p.1 < p.2 <;> simp [edge, skVec, h, mul_add, add_mul, sum_add_distrib]
  --> h : p.1 < p.2
  --> ⊢ (x p.1 * x p.2 + y p.1 * x p.2 + (x p.1 * y p.2 + y p.1 * y p.2)) / √↑n * J p = x p.1 * x p.2 / √↑n * J p + (y p.1 * ((√↑n)⁻¹ * x p.2 * J p) + y p.2 * ((√↑n)⁻¹ * x p.1 * J p)) + y p.1 * y p.2 / √↑n * J p
  ring

theorem sk_add_single (c : ℝ) : sk J (x + Pi.single i c) = sk J x + c * field J x i := by
  have : skVec (Pi.single i c) = 0 := by
    ext p
    --> p : Fin n × Fin n  ⊢ skVec (Pi.single i c) p = 0 p
    by_cases h : p.1 = i <;> simp +contextual [skVec, h, ne_of_gt]
  simp [sk_add, sk_eq_dot J (Pi.single i c), this]

theorem sk_smul (c : ℝ) : sk J (c • x) = c ^ 2 * sk J x := by
  simp only [sk, ← mul_div_assoc, mul_sum, Pi.smul_apply, smul_eq_mul]
  --> ⊢ (∑ x_1, ∑ x_2 < x_1, J (x_2, x_1) * (c * x x_2) * (c * x x_1)) / √↑n = (∑ x_1, ∑ i < x_1, c ^ 2 * (J (i, x_1) * x i * x x_1)) / √↑n
  congr! 3
  --> x✝¹ : Fin n;  a✝¹ : x✝¹ ∈ univ;  x✝ : Fin n;  a✝ : x✝ ∈ Iio x✝¹
  --> ⊢ J (x✝, x✝¹) * (c * x x✝) * (c * x x✝¹) = c ^ 2 * (J (x✝, x✝¹) * x x✝ * x x✝¹)
  ring

theorem sk_edge : sk (edge x i) y = y i * (y ⬝ᵥ x - y i * x i) / n := by
  have := sk_add_single (skVec y) x i 1
  --> this : sk (skVec y) (x + Pi.single i 1) = sk (skVec y) x + 1 * field (skVec y) x i
  have e j : ((x + Pi.single i 1 : Fin n → ℝ) j * y j) ^ 2 = (x j * y j) ^ 2 + if j = i then (2 * x i + 1) * y i ^ 2 else 0 := by
    by_cases h : j = i <;> simp [h]
    --> h : j = i  ⊢ ((x i + 1) * y i) ^ 2 = (x i * y i) ^ 2 + (2 * x i + 1) * y i ^ 2
    ring
  simp only [sk_eq_dot, skVec_dot, e, sum_add_distrib, sum_ite_eq', mem_univ, if_true, add_dotProduct,
    single_dotProduct, field] at this
  --> this : ((x ⬝ᵥ y + 1 * y i) ^ 2 - (∑ x_1, (x x_1 * y x_1) ^ 2 + (2 * x i + 1) * y i ^ 2)) / (2 * ↑n) = ((x ⬝ᵥ y) ^ 2 - ∑ x_1, (x x_1 * y x_1) ^ 2) / (2 * ↑n) + 1 * edge x i ⬝ᵥ skVec y
  rw [sk_eq_dot, dotProduct_comm, dotProduct_comm y]
  --> ⊢ edge x i ⬝ᵥ skVec y = y i * (x ⬝ᵥ y - y i * x i) / ↑n
  linear_combination -this

theorem edge_dot : edge x i ⬝ᵥ edge x i = (x ⬝ᵥ x - x i ^ 2) / n := by
  have := sk_add_single (edge x i) x i 1
  --> this : sk (edge x i) (x + Pi.single i 1) = sk (edge x i) x + 1 * field (edge x i) x i
  simp [sk_edge, field] at this
  --> this : (x i + 1) * (x ⬝ᵥ x + x i - (x i + 1) * x i) / ↑n = x i * (x ⬝ᵥ x - x i * x i) / ↑n + edge x i ⬝ᵥ edge x i
  linear_combination -this

theorem field_add : field J (x + y) = field J x + field J y := by
  ext i
  --> i : Fin n  ⊢ field J (x + y) i = (field J x + field J y) i
  simp only [field, Pi.add_apply, ← add_dotProduct]
  --> ⊢ edge (x + y) i ⬝ᵥ J = (edge x i + edge y i) ⬝ᵥ J
  congr 1 with p
  --> p : Fin n × Fin n  ⊢ edge (x + y) i p = (edge x i + edge y i) p
  simp only [edge, Pi.add_apply]
  --> ⊢ skVec 1 p * ((if p.1 = i then x p.2 + y p.2 else 0) + if p.2 = i then x p.1 + y p.1 else 0) = skVec 1 p * ((if p.1 = i then x p.2 else 0) + if p.2 = i then x p.1 else 0) + skVec 1 p * ((if p.1 = i then y p.2 else 0) + if p.2 = i then y p.1 else 0)
  split_ifs <;> ring

theorem field_smul (c : ℝ) : field J (c • x) = c • field J x := by
  ext i
  --> i : Fin n  ⊢ field J (c • x) i = (c • field J x) i
  simp only [field, Pi.smul_apply, ← smul_dotProduct]
  --> ⊢ edge (c • x) i ⬝ᵥ J = c • edge x i ⬝ᵥ J
  congr 1 with p
  --> p : Fin n × Fin n  ⊢ edge (c • x) i p = (c • edge x i) p
  simp only [edge, Pi.smul_apply, smul_eq_mul]
  --> ⊢ skVec 1 p * ((if p.1 = i then c * x p.2 else 0) + if p.2 = i then c * x p.1 else 0) = c * (skVec 1 p * ((if p.1 = i then x p.2 else 0) + if p.2 = i then x p.1 else 0))
  split_ifs <;> ring

theorem field_dot_le {C : ℝ} (C0 : 0 < C) (h : ∀ x, |sk J x| ≤ C * x ⬝ᵥ x) :
    field J x ⬝ᵥ field J x ≤ 4 * C ^ 2 * x ⬝ᵥ x := by
  have h1 := (abs_le.1 (h ((2 * C) • x + field J x))).2
  --> h1 : sk J ((2 * C) • x + field J x) ≤ C * ((2 * C) • x + field J x) ⬝ᵥ ((2 * C) • x + field J x)
  have h2 := (abs_le.1 (h ((-2 * C) • x + field J x))).1
  --> h2 : -(C * ((-2 * C) • x + field J x) ⬝ᵥ ((-2 * C) • x + field J x)) ≤ sk J ((-2 * C) • x + field J x)
  simp only [sk_add, sk_smul, field_smul, dotProduct_add, add_dotProduct, dotProduct_smul, smul_dotProduct,
    smul_eq_mul] at h1 h2
  --> h1 : (2 * C) ^ 2 * sk J x + 2 * C * field J x ⬝ᵥ field J x + sk J (field J x) ≤ C * (2 * C * (2 * C * x ⬝ᵥ x + field J x ⬝ᵥ x) + (2 * C * x ⬝ᵥ field J x + field J x ⬝ᵥ field J x))
  --> h2 : -(C * (-2 * C * (-2 * C * x ⬝ᵥ x + field J x ⬝ᵥ x) + (-2 * C * x ⬝ᵥ field J x + field J x ⬝ᵥ field J x))) ≤ (-2 * C) ^ 2 * sk J x + -2 * C * field J x ⬝ᵥ field J x + sk J (field J x)
  exact le_of_mul_le_mul_left (by linarith) C0

end

end QSK.Cavity
end

section -- Cavity.Shift
/-! Given all the paths, the non-static part of a local field is Gaussian. -/

namespace QSK.Cavity

noncomputable section

open Finset Many MeasureTheory Filter Topology
open Problem (sign)
open Real hiding sign

variable {n N : ℕ} [NeZero N] {a : ℝ} {f : ZMod N → ℝ} {l : Filter ℕ} {X Y : ∀ n, Conf n N → ℝ}

/-- The empirical law of the paths. -/
def emp (σ : Conf n N) (s : Loop N) : ℝ := (∑ i, if σ i = s then 1 else 0) / n

/-- The self-overlap, as a bilinear form. -/
def gram (P : Loop N → ℝ) (f g : ZMod N → ℝ) : ℝ := P ⬝ᵥ fun s => test f s * test g s

/-- The mean local field of a site with path `s`, tested against `f`. -/
def react (a : ℝ) (P : Loop N → ℝ) (f : ZMod N → ℝ) (s : Loop N) : ℝ := a * gram P (fun τ => sign (s τ)) f

/-- `E[F(J); σ]` for the joint law of the couplings and a sample from their Gibbs measure. -/
def joint (a : ℝ) (σ : Conf n N) (F : (Fin n × Fin n → ℝ) → ℝ) : ℝ := ∫ J, gibbs (exponent a J) σ * F J ∂gaussPi _

def law (a : ℝ) (σ : Conf n N) : ℝ := joint a σ fun _ => 1

/-- `X` tends to zero in total variation. -/
def Null (l : Filter ℕ) (X : ∀ n, Conf n N → ℝ) : Prop := Tendsto (fun n => ∑ σ, |X n σ|) l (𝓝 0)

theorem emp_dot (σ : Conf n N) (F : Loop N → ℝ) : emp σ ⬝ᵥ F = (∑ i, F (σ i)) / n := by
  simp only [dotProduct, emp, div_mul_eq_mul_div, ← sum_div, sum_mul]
  --> ⊢ (∑ i, ∑ i_1, (if σ i_1 = i then 1 else 0) * F i) / ↑n = (∑ i, F (σ i)) / ↑n
  rw [sum_comm]
  --> ⊢ (∑ y, ∑ x, (if σ y = x then 1 else 0) * F x) / ↑n = (∑ i, F (σ i)) / ↑n
  simp

theorem emp_mem (σ : Conf n N) : emp σ ∈ Set.Icc 0 1 :=
  ⟨fun s => by simp only [emp, Pi.zero_apply]; positivity, fun s => div_le_one_of_le₀
    (by simpa using card_le_univ (α := Fin n) _) n.cast_nonneg⟩

theorem emp_bound {G : (Loop N → ℝ) → Loop N → ℝ} (hG : ∀ s, Continuous (G · s)) :
    ∃ C, ∀ {n} (σ : Conf n N) s, |G (emp σ) s| ≤ C :=
  (isCompact_Icc.exists_bound_of_continuousOn (continuous_pi hG).continuousOn).imp fun _ h _ σ s =>
    (norm_le_pi_norm _ s).trans (h _ (emp_mem σ))

@[fun_prop] theorem sleek_gram (f g : ZMod N → ℝ) : Sleek fun P => gram P f g := by
  unfold gram dotProduct; /-> ⊢ Sleek fun P => ∑ i, P i * (fun s => test f s * test g s) i -/ fun_prop

@[fun_prop] theorem continuous_gram (f g : ZMod N → ℝ) : Continuous fun P => gram P f g :=
  (sleek_gram f g).continuous

@[fun_prop] theorem continuous_react (a : ℝ) (f : ZMod N → ℝ) (s : Loop N) : Continuous fun P => react a P f s := by
  unfold react; /-> ⊢ Continuous fun P => a * gram P (fun τ => sign (s τ)) f -/ fun_prop

@[fun_prop] theorem lin_exponent (a : ℝ) : Lin fun J => exponent (n := n) (N := N) a J := by
  unfold exponent; /-> ⊢ Lin fun J σ => ∑ i, logSite a (σ i) + a * ∑ τ, sk J fun i => sign (σ i τ) -/ fun_prop

@[fun_prop] theorem measurable_exponent (a : ℝ) : Measurable fun J => exponent (n := n) (N := N) a J :=
  (lin_exponent a).1

@[fun_prop] theorem lin_field (x : Fin n → ℝ) (i : Fin n) : Lin fun J => field J x i := by unfold field; /-> ⊢ Lin fun J => edge x i ⬝ᵥ J -/ fun_prop

@[fun_prop] theorem tame_field (x : Fin n → ℝ) (i : Fin n) : Tame fun J => field J x i := (lin_field x i).tame

section Joint

variable {σ : Conf n N} {F G : (Fin n × Fin n → ℝ) → ℝ}

theorem joint_mul (c : ℝ) : joint a σ (fun J => F J * c) = joint a σ F * c := by
  simp only [joint, ← mul_assoc, integral_mul_const]

theorem joint_div (c : ℝ) : joint a σ (fun J => F J / c) = joint a σ F / c := joint_mul _

theorem joint_const (c : ℝ) : joint a σ (fun _ => c) = law a σ * c := by rw [law, ← joint_mul, one_mul]

theorem joint_add (hF : Tame F) (hG : Tame G) : joint a σ (fun J => F J + G J) = joint a σ F + joint a σ G := by
  simp only [joint, mul_add]
  --> ⊢ ∫ (J : Fin n × Fin n → ℝ), gibbs (exponent a J) σ * F J + gibbs (exponent a J) σ * G J ∂gaussPi (Fin n × Fin n) = ∫ (J : Fin n × Fin n → ℝ), gibbs (exponent a J) σ * F J ∂gaussPi (Fin n × Fin n) + ∫ (J : Fin n × Fin n → ℝ), gibbs (exponent a J) σ * G J ∂gaussPi (Fin n × Fin n)
  exact integral_add (by tame) (by tame)

theorem joint_sum {F : Fin n → (Fin n × Fin n → ℝ) → ℝ} (hF : ∀ i, Tame (F i)) :
    joint a σ (fun J => ∑ i, F i J) = ∑ i, joint a σ (F i) := by
  simp only [joint, mul_sum]
  --> ⊢ ∫ (J : Fin n × Fin n → ℝ), ∑ i, gibbs (exponent a J) σ * F i J ∂gaussPi (Fin n × Fin n) = ∑ i, ∫ (J : Fin n × Fin n → ℝ), gibbs (exponent a J) σ * F i J ∂gaussPi (Fin n × Fin n)
  exact integral_finsetSum _ (by tame)

theorem joint_mono (hF : Tame F) (hG : Tame G) (h : ∀ J, F J ≤ G J) : joint a σ F ≤ joint a σ G :=
  integral_mono (by tame) (by tame) fun J => mul_le_mul_of_nonneg_left (h J) (gibbs_pos ..).le

theorem joint_nonneg (h : ∀ J, 0 ≤ F J) : 0 ≤ joint a σ F :=
  integral_nonneg fun J => mul_nonneg (gibbs_pos ..).le (h J)

theorem abs_joint_le (hG : Tame G) (h : ∀ J, |F J| ≤ G J) : |joint a σ F| ≤ joint a σ G :=
  norm_integral_le_of_norm_le (G := ℝ) (by tame) (.of_forall fun J => by
    --> ⊢ ‖gibbs (exponent a J) σ * F J‖ ≤ gibbs (exponent a J) σ * G J
    have := gibbs_pos (exponent a J) σ
    --> this : 0 < gibbs (exponent a J) σ
    grw [norm_eq_abs, abs_mul, abs_of_pos this, h])

theorem logLin_gibbs (a : ℝ) (σ : Conf n N) : LogLin fun J => gibbs (exponent a J) σ :=
  .exp (.sub ((Lin.apply σ).comp (lin_exponent a)) (by tame))

theorem law_pos (a : ℝ) (σ : Conf n N) : 0 < law a σ := ((logLin_gibbs a σ).mul (.const one_pos)).integral_pos

theorem sum_joint_le {F : Conf n N → (Fin n × Fin n → ℝ) → ℝ} (hF : ∀ σ, Tame (F σ)) (hG : Tame G)
    (h : ∀ J, gavg (exponent a J) (F · J) ≤ G J) : ∑ σ, joint a σ (F σ) ≤ ∫ J, G J ∂gaussPi _ :=
  (integral_finsetSum _ (by tame)).ge.trans (integral_mono (by tame) (by tame) h)

theorem sum_law (a : ℝ) (n : ℕ) : ∑ σ : Conf n N, law a σ = 1 :=
  (integral_finsetSum _ (by tame)).symm.trans (by simp [sum_gibbs])

end Joint

theorem Null.mono (h : Null l X) (C : ℝ) (e : ∀ n σ, |Y n σ| ≤ C * |X n σ|) : Null l Y :=
  squeeze_zero (fun _ => by positivity) (fun n => by grw [e, ← mul_sum]) (mul_zero C ▸ h.const_mul C)

theorem Null.of_le (h : Null l X) (e : ∀ n σ, |Y n σ| ≤ X n σ) : Null l Y :=
  h.mono 1 fun n σ => by grw [one_mul, e, ← le_abs_self]

theorem Null.const_mul (h : Null l X) (C : ℝ) : Null l fun n σ => C * X n σ := h.mono |C| fun _ _ => (abs_mul ..).le

theorem Null.add (h : Null l X) (h' : Null l Y) : Null l fun n σ => X n σ + Y n σ :=
  squeeze_zero (fun _ => by positivity) (fun n => by grw [abs_add_le, sum_add_distrib])
    (add_zero (0 : ℝ) ▸ Tendsto.add h h')

theorem null_joint {F : ∀ n, Conf n N → (Fin n × Fin n → ℝ) → ℝ} (G : ∀ n, (Fin n × Fin n → ℝ) → ℝ)
    (hF : ∀ n σ, Tame (F n σ)) (hG : ∀ n, Tame (G n)) (h0 : ∀ n σ J, 0 ≤ F n σ J)
    (h : ∀ n J, gavg (exponent a J) (F n · J) ≤ G n J) (hl : Tendsto (fun n => ∫ J, G n J ∂gaussPi _) l (𝓝 0)) :
    Null l fun n σ => joint a σ (F n σ) :=
  squeeze_zero (fun _ => by positivity) (fun n => by
    --> ⊢ ∑ σ, |(fun n σ => joint a σ (F n σ)) n σ| ≤ ∫ (J : Fin n × Fin n → ℝ), G n J ∂gaussPi (Fin n × Fin n)
    simpa only [abs_of_nonneg (joint_nonneg (h0 _ _))] using sum_joint_le (hF n) (hG n) (h n)) hl

theorem tendsto_sqrt_div (C D : ℝ) : Tendsto (fun n : ℕ => (C * √n + D) / n) atTop (𝓝 0) := by
  simpa [add_div, mul_div_assoc, sqrt_div_self] using
    ((tendsto_sqrt_atTop.comp tendsto_natCast_atTop_atTop).inv_tendsto_atTop.const_mul C).add
    (tendsto_const_div_atTop_nhds_zero_nat D)

theorem abs_inv_gavg_exp {Ω : Type*} [Fintype Ω] [Nonempty Ω] (H : Ω → ℝ) {y e : Ω → ℝ} {C : ℝ}
    (h : ∀ x, |y x| ≤ e x) (hC : ∀ x, e x ≤ C) :
    |(gavg H fun x => exp (y x))⁻¹ - 1| ≤ gavg H e * exp C / exp (-C) := by
  have h1 : exp (-C) ≤ gavg H fun x => exp (y x) := le_gavg fun x => exp_le_exp.2 (abs_le.1 ((h x).trans (hC x))).1
  have h0 := (exp_pos _).trans_le h1
  --> h0 : 0 < gavg H fun x => rexp (y x)
  have h2 x : |exp (y x) - 1| ≤ e x * exp C := by
    have := (abs_nonneg _).trans (h x)
    --> this : 0 ≤ e x
    grw [← hC x, ← h x, ← h x]
    --> ⊢ |rexp (y x) - 1| ≤ |y x| * rexp |y x|
    have := Complex.norm_exp_sub_sum_le_norm_mul_exp (y x) 1
    --> this : ‖Complex.exp ↑(y x) - ∑ m ∈ range 1, ↑(y x) ^ m / ↑m.factorial‖ ≤ ‖↑(y x)‖ ^ 1 * rexp ‖↑(y x)‖
    norm_cast at this
    --> this : ‖rexp (y x) - ∑ i ∈ range 1, y x ^ i / ↑i.factorial‖ ≤ ‖y x‖ ^ 1 * rexp ‖y x‖
    simpa using this
  have h3 := (abs_gavg_le H _).trans (gavg_mono h2)
  --> h3 : |gavg H fun x => rexp (y x) - 1| ≤ gavg H fun x => e x * rexp C
  rw [gavg_sub, gavg_const, gavg_mul_const] at h3
  --> h3 : |(gavg H fun x => rexp (y x)) - 1| ≤ gavg H e * rexp C
  grw [← h3, h1, inv_eq_one_div, div_sub_one h0.ne', abs_div, abs_of_pos h0, abs_sub_comm]

/-- Cameron–Martin for the joint law. -/
theorem joint_exp (σ : Conf n N) (w : Fin n × Fin n → ℝ) (d : ℝ) : joint a σ (fun J => exp (w ⬝ᵥ J)) =
    joint a σ (fun J => (gavg (exponent a J) fun ρ : Conf n N => exp (a * ∑ τ, sk w (fun i => sign (ρ i τ)) + d))⁻¹) *
      exp (a * ∑ τ, sk w (fun i => sign (σ i τ)) + d + w ⬝ᵥ w / 2) := by
  have e J : exponent a (J + w) = fun ρ : Conf n N => exponent a J ρ + a * ∑ τ, sk w fun i => sign (ρ i τ) := by
    ext
    --> ⊢ exponent a (J + w) x✝ = exponent a J x✝ + a * ∑ τ, sk w fun i => sign (x✝ i τ)
    simp only [exponent, sk_eq_dot, dotProduct_add, sum_add_distrib]
    --> ⊢ ∑ i, logSite a (x✝ i) + a * (∑ x, (skVec fun i => sign (x✝ i x)) ⬝ᵥ J + ∑ x, (skVec fun i => sign (x✝ i x)) ⬝ᵥ w) = ∑ i, logSite a (x✝ i) + a * ∑ x, (skVec fun i => sign (x✝ i x)) ⬝ᵥ J + a * ∑ x, (skVec fun i => sign (x✝ i x)) ⬝ᵥ w
    ring
  have p J (y : Conf n N → ℝ) : 0 < gavg (exponent a J) fun ρ => exp (y ρ) :=
    sum_pos (fun _ _ => mul_pos (exp_pos _) (exp_pos _)) univ_nonempty
  rw [← joint_mul, joint, joint]
  --> ⊢ ∫ (J : Fin n × Fin n → ℝ), gibbs (exponent a J) σ * rexp (w ⬝ᵥ J) ∂gaussPi (Fin n × Fin n) = ∫ (J : Fin n × Fin n → ℝ), gibbs (exponent a J) σ * (… * …) ∂gaussPi (Fin n × Fin n)
  convert (integral_gaussPi_shift (fun J => gibbs (exponent a J) σ * exp (w ⬝ᵥ w / 2)) w).symm using 3
  --> ⊢ gibbs (exponent a x✝) σ * rexp (w ⬝ᵥ x✝) = rexp (w ⬝ᵥ x✝ - w ⬝ᵥ w / 2) * (gibbs (exponent a x✝) σ * rexp (w ⬝ᵥ w / 2))
  · rw [exp_sub]; /-> ⊢ … = rexp (w ⬝ᵥ x✝) / rexp (w ⬝ᵥ w / 2) * … -/ field_simp
  --> ⊢ gibbs (exponent a x✝) σ * ((gavg (exponent a x✝) …)⁻¹ * …) = gibbs (exponent a (x✝ + w)) σ * rexp (w ⬝ᵥ w / 2)
  · simp only [e, gibbs, lse_add, exp_sub, exp_add, exp_log (p _ _), gavg_mul_const]
    --> ⊢ rexp (exponent a x✝ σ) / rexp (lse (exponent a x✝)) * (((gavg (exponent a x✝) fun x => rexp (a * ∑ τ, sk w fun i => sign (x i τ))) * rexp d)⁻¹ * (rexp … * rexp d * rexp (w ⬝ᵥ w / 2))) = rexp (exponent a x✝ σ) * rexp (a * ∑ τ, sk w fun i => sign (σ i τ)) / (rexp (lse (exponent a x✝)) * gavg (exponent a x✝) fun x => rexp (a * ∑ τ, sk w fun i => sign (x i τ))) * rexp (w ⬝ᵥ w / 2)
    field_simp

/-- The error in the Laplace transform of the local field at `i`. -/
def fieldError (a : ℝ) (f : ZMod N → ℝ) (σ : Conf n N) (i : Fin n) : ℝ :=
  joint a σ (fun J => exp (field J (fun j => test f (σ j)) i)) -
    law a σ * exp (react a (emp σ) f (σ i) + gram (emp σ) f f / 2)

theorem null_fieldError (ha : a ∈ Set.Ioo 0 1) (hf : ∑ τ, f τ = 0) :
    Null atTop fun n σ => (∑ i, |fieldError a f σ i|) / n := by
  obtain ⟨C, hC⟩ := static_overlap ha hf
  --> C : ℝ
  --> hC : ∀ (n : ℕ) (J : Fin n × Fin n → ℝ) (ξ : Fin n → Bool), (gavg (exponent a J) fun σ => |∑ i, sign (ξ i) * test f (σ i)|) ≤ C * √↑n
  have a0 := ha.1
  --> a0 : 0 < a
  let e (n) (σ ρ : Conf n N) := (a * ∑ τ, |∑ i, sign (ρ i τ) * test f (σ i)| + ‖test f‖ ^ 2 / 2) / n
  have e0 n σ J : 0 ≤ gavg (exponent a J) (e n σ) := le_gavg fun _ => by positivity
  have h1 : Null atTop fun n σ => joint a σ fun J => gavg (exponent a J) (e n σ) := by
    refine null_joint (fun n _ => (a * N * C * √n + ‖test f‖ ^ 2 / 2) / n) (by tame) (by tame) e0 (fun n J => ?_)
      (by simpa using tendsto_sqrt_div ..)
    --> n : ℕ;  J : Fin n × Fin n → ℝ
    --> ⊢ (gavg (exponent a J) fun x => gavg (exponent a J) (e n x)) ≤ (a * ↑N * C * √↑n + ‖test f‖ ^ 2 / 2) / ↑n
    refine le_of_eq_of_le (b := gavg (exponent a J) fun ρ => gavg (exponent a J) (e n · ρ)) ?_ (gavg_le fun ρ => ?_)
    --> ⊢ … = gavg (exponent a J) fun ρ => gavg (exponent a J) fun x => e n x ρ
    · simp only [gavg, mul_sum]
      --> ⊢ ∑ x, ∑ i, gibbs (exponent a J) x * (gibbs (exponent a J) i * e n x i) = ∑ x, ∑ i, gibbs (exponent a J) x * (gibbs (exponent a J) i * e n i x)
      exact sum_comm.trans (sum_congr rfl fun _ _ => sum_congr rfl fun _ _ => mul_left_comm ..)
    --> ρ : Conf n N  ⊢ (gavg (exponent a J) fun x => e n x ρ) ≤ (a * ↑N * C * √↑n + ‖test f‖ ^ 2 / 2) / ↑n
    grw [gavg_div, gavg_add, gavg_const, gavg_const_mul, gavg_sum, sum_le_sum fun τ _ => hC n J (ρ · τ)]
    --> ⊢ (a * ∑ i, C * √↑n + ‖test f‖ ^ 2 / 2) / ↑n ≤ (a * ↑N * C * √↑n + ‖test f‖ ^ 2 / 2) / ↑n
    simp [mul_assoc]
  obtain ⟨D, hD⟩ := emp_bound (G := fun P s => exp (react a P f s + gram P f f / 2)) (by fun_prop)
  --> D : ℝ
  --> hD : ∀ {n : ℕ} (σ : Conf n N) (s : Loop N), |rexp (react a (emp σ) f s + gram (emp σ) f f / 2)| ≤ D
  let E := a * N * ‖test f‖ + ‖test f‖ ^ 2 / 2
  refine h1.mono (exp E / exp (-E) * D) fun n σ => ?_
  --> n : ℕ;  σ : Conf n N
  --> ⊢ |(∑ i, |fieldError a f σ i|) / ↑n| ≤ rexp E / rexp (-E) * D * |joint a σ fun J => gavg (exponent a J) (e n σ)|
  have D0 := (abs_nonneg _).trans (hD σ default)
  --> D0 : 0 ≤ D
  rw [abs_of_nonneg (by positivity)]
  --> ⊢ (∑ i, |fieldError a f σ i|) / ↑n ≤ rexp E / rexp (-E) * D * |joint a σ fun J => gavg (exponent a J) (e n σ)|
  refine div_le_of_le_mul₀ n.cast_nonneg (by positivity) ((sum_le_card_nsmul _ _ _ fun i _ => ?_).trans_eq
    (by rw [card_fin, nsmul_eq_mul']))
  --> i : Fin n;  x✝ : i ∈ univ
  --> ⊢ |fieldError a f σ i| ≤ rexp E / rexp (-E) * D * |joint a σ fun J => gavg (exponent a J) (e n σ)|
  have n1 : (1 : ℝ) ≤ n := Nat.one_le_cast.2 i.pos
  let d := (a * N * test f (σ i) + test f (σ i) ^ 2 / 2) / n
  have hy (ρ : Conf n N) : a * ∑ τ, sk (edge (fun j => test f (σ j)) i) (fun j => sign (ρ j τ)) + d =
      (a * ∑ τ, sign (ρ i τ) * ∑ j, sign (ρ j τ) * test f (σ j) + test f (σ i) ^ 2 / 2) / n := by
    simp only [sk_edge, mul_sub, ← mul_assoc, sign_mul_self, ← sum_div, sum_sub_distrib, Chain.sum_circle_const,
      dotProduct, d]
    --> ⊢ a * ((∑ x, sign (ρ i x) * ∑ x_1, sign (ρ x_1 x) * test f (σ x_1) - ↑N * 1 * test f (σ i)) / ↑n) + (a * ↑N * test f (σ i) + test f (σ i) ^ 2 / 2) / ↑n = …
    ring
  have ht : (a * ∑ τ, sign (σ i τ) * ∑ j, sign (σ j τ) * test f (σ j) + test f (σ i) ^ 2 / 2) / n +
      edge (fun j => test f (σ j)) i ⬝ᵥ edge (fun j => test f (σ j)) i / 2 =
      react a (emp σ) f (σ i) + gram (emp σ) f f / 2 := by
    simp only [edge_dot, react, gram, emp_dot, test.eq_1 fun τ => sign (σ i τ), sum_mul, mul_sum _ _ (sign _), mul_assoc]
    --> ⊢ (a * ∑ x, ∑ i_1, sign (σ i x) * (sign (σ i_1 x) * test f (σ i_1)) + test f (σ i) ^ 2 / 2) / ↑n + (((fun j => test f (σ j)) ⬝ᵥ fun j => test f (σ j)) - test f (σ i) ^ 2) / ↑n / 2 = a * ((∑ i_1, ∑ x, sign (σ i x) * (sign (σ i_1 x) * test f (σ i_1))) / ↑n) + (∑ i, test f (σ i) * test f (σ i)) / ↑n / 2
    rw [sum_comm, dotProduct]
    --> ⊢ (a * ∑ y, ∑ x, sign (σ i x) * (sign (σ y x) * test f (σ y)) + test f (σ i) ^ 2 / 2) / ↑n + (∑ i, test f (σ i) * test f (σ i) - test f (σ i) ^ 2) / ↑n / 2 = …
    ring
  simp only [fieldError, field]
  --> ⊢ |(joint a σ fun J => rexp (edge (fun j => test f (σ j)) i ⬝ᵥ J)) - law a σ * rexp (react a (emp σ) f (σ i) + gram (emp σ) f f / 2)| ≤ …
  rw [joint_exp σ _ d, hy, ht, ← sub_mul, abs_mul, mul_right_comm]
  --> ⊢ |(joint a σ fun J => (gavg (exponent a J) fun ρ => rexp ((a * ∑ τ, sk (edge (fun j => test f (σ j)) i) fun i => sign (ρ i τ)) + d))⁻¹) - law a σ| * |…| ≤ rexp E / rexp (-E) * … * D
  refine mul_le_mul ?_ (hD ..) (abs_nonneg _) (by positivity)
  --> ⊢ |(joint a σ fun J => (gavg (exponent a J) fun ρ => rexp ((a * ∑ τ, sk (edge (fun j => test f (σ j)) i) fun i => sign (ρ i τ)) + d))⁻¹) - law a σ| ≤ rexp E / rexp (-E) * |joint a σ fun J => gavg (exponent a J) (e n σ)|
  rw [abs_of_nonneg (joint_nonneg (e0 n σ)), mul_comm, ← joint_mul, sub_eq_add_neg, ← mul_neg_one, ← joint_const,
    ← joint_add (by exact .inv (.sum fun ρ => (logLin_gibbs a ρ).mul (.exp (.const _)))) (by tame)]
  --> ⊢ |joint a σ fun J => … + -1| ≤ joint a σ fun J => gavg (exponent a J) (e n σ) * (rexp E / rexp (-E))
  refine abs_joint_le (by tame) fun J => (abs_inv_gavg_exp _ (fun ρ => ?_) fun ρ => ?_).trans_eq (mul_div_assoc ..)
  --> J : Fin n × Fin n → ℝ;  ρ : Conf n N
  --> ⊢ |(a * ∑ τ, sk (edge (fun j => test f (σ j)) i) fun i => sign (ρ i τ)) + d| ≤ e n σ ρ
  · grw [hy, abs_div, Nat.abs_cast, abs_add_le, abs_mul, abs_sum_le_sum_abs, abs_div, abs_pow, abs_test_le]
    --> ⊢ (|a| * ∑ i_1, |sign (ρ i i_1) * ∑ j, sign (ρ j i_1) * test f (σ j)| + ‖test f‖ ^ 2 / |2|) / ↑n ≤ e n σ ρ
    simp [e, abs_sign_eq, abs_of_pos a0]
  --> J : Fin n × Fin n → ℝ;  ρ : Conf n N  ⊢ e n σ ρ ≤ E
  · have this τ : |∑ j, _| ≤ _ := abs_dot_le (fun j => (abs_sign_eq (ρ j τ)).le) fun j => abs_test_le f (σ j)
    --> this : ∀ (τ : ZMod N), |∑ j, sign (ρ j τ) * test f (σ j)| ≤ ↑n * (1 * ‖test f‖)
    grw [div_le_iff₀ (by positivity), this, Chain.sum_circle_const]
    --> ⊢ a * (↑N * (↑n * (1 * ‖test f‖))) + ‖test f‖ ^ 2 / 2 ≤ E * ↑n
    linear_combination ‖test f‖ ^ 2 / 2 * n1

end

end QSK.Cavity
end

section -- Cavity.Follow
/-! A cluster point `P` of the empirical law of typical configurations, and its cavity equation. -/

namespace QSK.Cavity

open Finset Many MeasureTheory Filter Topology
open Problem (sign)
open Function (update)
open Real hiding sign

variable {n N : ℕ} [NeZero N] {a : ℝ} {f g : ZMod N → ℝ} {l : Filter ℕ} {U : Filter (Σ n, Conf n N)} {P : Loop N → ℝ}

structure Follows (a : ℝ) (l : Filter ℕ) (U : Filter (Σ n, Conf n N)) (P : Loop N → ℝ) : Prop where
  mem : a ∈ Set.Ioo 0 1
  neBot : U.NeBot
  le : l ≤ atTop
  size : Tendsto (·.1) U atTop
  lim : Tendsto (emp ·.2) U (𝓝 P)
  null {X} : Null l X → Tendsto (fun x => X x.1 x.2 / law a x.2) U (𝓝 0)

theorem exists_follows (N) [NeZero N] (ha : a ∈ Set.Ioo 0 1) [l.NeBot] (hl : l ≤ atTop) :
    ∃ U P, Follows (N := N) a l U P := by
  let W := comk (fun A : Set (Σ n, Conf n N) => Null l fun n σ => A.indicator (law a ·.2) ⟨n, σ⟩) (by simp [Null])
    (fun A h B e => h.mono 1 fun _ _ => by simpa using norm_indicator_le_of_subset e (law a ·.2) _)
    fun A h B h' => (h.add h').of_le fun n σ => by
      --> A : Set ((n : ℕ) × Conf n N);  h : Null l fun n σ => A.indicator (fun x => law a x.snd) ⟨n, σ⟩
      --> B : Set ((n : ℕ) × Conf n N);  h' : Null l fun n σ => B.indicator (fun x => law a x.snd) ⟨n, σ⟩
      --> n : ℕ;  σ : Conf n N
      --> ⊢ |(A ∪ B).indicator (fun x => law a x.snd) ⟨n, σ⟩| ≤ A.indicator (fun x => law a x.snd) ⟨n, σ⟩ + B.indicator (fun x => law a x.snd) ⟨n, σ⟩
      by_cases h : ⟨n, σ⟩ ∈ A <;> by_cases h' : ⟨n, σ⟩ ∈ B <;> simp [h, h', abs_of_nonneg, (law_pos a σ).le]
  have : W.NeBot := ⟨fun h => by
    --> h : W = ⊥  ⊢ False
    simpa [W, Null, abs_of_pos, law_pos, sum_law] using empty_mem_iff_bot.2 h⟩
  obtain ⟨U, hU⟩ := Ultrafilter.exists_le W
  --> U : Ultrafilter ((n : ℕ) × Conf n N);  hU : ↑U ≤ W
  obtain ⟨P, -, hP⟩ := isCompact_Icc.ultrafilter_le_nhds' (U.map (emp ·.2)) (by
    --> ⊢ Set.Icc ?m.181 ?m.182 ∈ Ultrafilter.map (fun x => emp x.snd) U
    rw [Ultrafilter.mem_map]
    --> ⊢ (fun x => emp x.snd) ⁻¹' Set.Icc ?m.181 ?m.182 ∈ U
    exact univ_mem' fun x => emp_mem x.2)
  --> P : Loop N → ℝ;  hP : ↑(Ultrafilter.map (fun x => emp x.snd) U) ≤ 𝓝 P
  refine ⟨U, P, ha, U.neBot, hl, tendsto_atTop.2 fun b => hU ?_, hP, fun {X} h => Metric.tendsto_nhds.2 fun ε hε =>
    hU (h.mono ε⁻¹ fun n σ => ?_)⟩
  --> b : ℕ  ⊢ {x | (fun a => b ≤ a.fst) x} ∈ W
  · exact (tendsto_const_nhds.congr' ((eventually_ge_atTop b).mono fun n h => by simp [h])).mono_left hl
  --> X : (n : ℕ) → Conf n N → ℝ;  h : Null l X;  ε : ℝ;  hε : ε > 0;  n : ℕ;  σ : Conf n N
  --> ⊢ |{x | (fun x => dist (X x.fst x.snd / law a x.snd) 0 < ε) x}ᶜ.indicator (fun x => law a x.snd) ⟨n, σ⟩| ≤ ε⁻¹ * |X n σ|
  · simp only [Set.indicator]
    --> ⊢ |if ⟨n, σ⟩ ∈ {x | dist (X x.fst x.snd / law a x.snd) 0 < ε}ᶜ then law a σ else 0| ≤ ε⁻¹ * |X n σ|
    split_ifs with h
    --> h : ⟨n, σ⟩ ∈ {x | dist (X x.fst x.snd / law a x.snd) 0 < ε}ᶜ  ⊢ |law a σ| ≤ ε⁻¹ * |X n σ|
    · simpa [le_div_iff₀, le_inv_mul_iff₀, hε, (law_pos a σ).ne'] using h
    --> h : ⟨n, σ⟩ ∉ {x | dist (X x.fst x.snd / law a x.snd) 0 < ε}ᶜ  ⊢ |0| ≤ ε⁻¹ * |X n σ|
    · rw [abs_zero]; /-> ⊢ 0 ≤ ε⁻¹ * |X n σ| -/ positivity

theorem field_test (J : Fin n × Fin n → ℝ) (f : ZMod N → ℝ) (σ : Conf n N) (i : Fin n) :
    field J (fun j => test f (σ j)) i = ∑ τ, f τ * field J (fun j => sign (σ j τ)) i := by
  have := congrFun (map_sum (AddMonoidHom.mk' _ (field_add J)) (fun τ => f τ • fun j => sign (σ j τ)) univ) i
  --> this : (AddMonoidHom.mk' (field J) ⋯) (∑ x, f x • fun j => sign (σ j x)) i = (∑ x, (AddMonoidHom.mk' (field J) ⋯) (f x • fun j => sign (σ j x))) i
  simpa [field_smul, sum_fn, test] using this

theorem law_update (a : ℝ) (σ : Conf n N) (i : Fin n) (s : Loop N) : law a (update σ i s) =
    joint a σ (fun J => exp (field J (fun j => test (fun τ => a * (sign (s τ) - sign (σ i τ))) (σ j)) i)) *
      exp (logSite a s - logSite a (σ i)) := by
  have e (F : Loop N → ℝ) : (fun j => F (update σ i s j)) = (fun j => F (σ j)) + Pi.single i (F s - F (σ i)) := by
    ext j
    --> j : Fin n  ⊢ F (update σ i s j) = ((fun j => F (σ j)) + Pi.single i (F s - F (σ i))) j
    by_cases h : j = i <;> simp [h]
  simp only [law, ← joint_mul]
  --> ⊢ (joint a (update σ i s) fun x => 1) = joint a σ fun J => … * …
  simp only [joint, gibbs, mul_one, ← exp_add]
  --> ⊢ ∫ (J : Fin n × Fin n → ℝ), rexp (exponent a J (update σ i s) - lse (exponent a J)) ∂gaussPi (Fin n × Fin n) = ∫ (J : Fin n × Fin n → ℝ), rexp (exponent a J σ - lse (exponent a J) + (field J … i + (logSite a s - logSite a (σ i)))) ∂gaussPi (Fin n × Fin n)
  congr! 3 with J
  --> J : Fin n × Fin n → ℝ
  --> ⊢ exponent a J (update σ i s) - lse (exponent a J) = exponent a J σ - lse (exponent a J) + …
  simp only [exponent, e (logSite a), fun τ => e fun s => sign (s τ), sk_add_single, field_test, Pi.add_apply,
    sum_add_distrib, mul_assoc, ← mul_sum, Fintype.sum_pi_single']
  --> ⊢ ∑ j, logSite a (σ j) + (logSite a s - logSite a (σ i)) + a * ((∑ x, sk J fun j => sign (σ j x)) + ∑ x, (sign (s x) - sign (σ i x)) * field J (fun j => sign (σ j x)) i) - lse (exponent a J) = (∑ j, logSite a (σ j) + a * ∑ x, sk J fun j => sign (σ j x)) - lse (exponent a J) + (a * ∑ i_1, (sign (s i_1) - sign (σ i i_1)) * field J (fun j => sign (σ j i_1)) i + (logSite a s - logSite a (σ i)))
  ring

theorem dist_emp_update (σ : Conf n N) (i : Fin n) (s : Loop N) : dist (emp σ) (emp (update σ i s)) ≤ 1 / n := by
  refine dist_pi_le_iff'.2 fun t => ?_
  --> t : Loop N  ⊢ dist (emp σ t) (emp (update σ i s) t) ≤ 1 / ↑n
  rw [Real.dist_eq, emp, emp, ← sub_div, ← sum_sub_distrib, Fintype.sum_eq_single i fun j h => by simp [h], abs_div,
    Nat.abs_cast]
  --> ⊢ |(if σ i = t then 1 else 0) - if update σ i s i = t then 1 else 0| / ↑n ≤ 1 / ↑n
  gcongr
  --> ⊢ |(if σ i = t then 1 else 0) - if update σ i s i = t then 1 else 0| ≤ 1
  split_ifs <;> simp

/-- Detailed balance for the empirical law, from the approximate conditional law of each site. -/
theorem null_balance {s t : Loop N} {r : (Loop N → ℝ) → ℝ} (hr : Sleek r) {e : ∀ {n}, Conf n N → Fin n → ℝ} {C : ℝ}
    (he : Null atTop fun n σ => (∑ i, |e σ i|) / n)
    (h : ∀ n (σ : Conf n N) i, σ i = s → law a (update σ i t) = law a σ * r (emp σ) + C * e σ i) :
    Null atTop fun _ σ => law a σ * (emp σ s * r (emp σ) - emp σ t) ^ 2 := by
  let ψ P := P s * r P - P t
  have hψ : Sleek ψ := by fun_prop
  obtain ⟨K, hK⟩ := hψ.lipschitz
  --> K : NNReal;  hK : LipschitzOnWith K ψ (Set.Icc 0 1)
  obtain ⟨A, hA⟩ := emp_bound fun _ => hψ.continuous
  --> A : ℝ;  hA : ∀ {n : ℕ} (σ : Conf n N) (s_1 : Loop N), |emp σ s * r (emp σ) - emp σ t| ≤ A
  obtain ⟨B, hB⟩ := emp_bound fun _ => hr.continuous
  --> B : ℝ;  hB : ∀ {n : ℕ} (σ : Conf n N) (s : Loop N), |r (emp σ)| ≤ B
  refine squeeze_zero (fun _ => by positivity) (fun n => ?_) (add_zero (0 : ℝ) ▸
    (tendsto_const_div_atTop_nhds_zero_nat (B * K)).add (he.const_mul (A * |C|)))
  --> n : ℕ
  --> ⊢ ∑ σ, |(fun x σ => …) n σ| ≤ B * ↑K / ↑n + ∑ σ, |(fun n σ => A * |C| * ((∑ i, |e σ i|) / ↑n)) n σ|
  have swap (F : Conf n N → ℝ) : ∑ σ, emp σ t * F σ = ∑ σ : Conf n N, (∑ i, (if σ i = s then 1 else 0) * F (update σ i t)) / n := by
    simp only [emp, div_mul_eq_mul_div, ← sum_div, sum_mul]
    --> ⊢ (∑ i, ∑ i_1, (if i i_1 = t then 1 else 0) * F i) / ↑n = (∑ i, ∑ i_1, (if i i_1 = s then 1 else 0) * F (update i i_1 t)) / ↑n
    rw [sum_comm, sum_comm (γ := Conf n N)]
    --> ⊢ (∑ y, ∑ x, (if x y = t then 1 else 0) * F x) / ↑n = (∑ y, ∑ x, (if x y = s then 1 else 0) * F (update x y t)) / ↑n
    congr 2 with i
    --> i : Fin n
    --> ⊢ ∑ x, (if x i = t then 1 else 0) * F x = ∑ x, (if x i = s then 1 else 0) * F (update x i t)
    have : Function.Involutive fun σ : Conf n N => update σ i (Equiv.swap s t (σ i)) := fun _ => by simp
    rw [← this.bijective.sum_comp]
    --> ⊢ ∑ i_1, (if update i_1 i ((Equiv.swap s t) (i_1 i)) i = t then 1 else 0) * F (update i_1 i ((Equiv.swap s t) (i_1 i))) = …
    simp +contextual [Equiv.swap_apply_eq_iff]
  trans ∑ σ : Conf n N, (emp σ s * (law a σ * r (emp σ) * ψ (emp σ)) - emp σ t * (law a σ * ψ (emp σ)))
  --> ⊢ … ≤ ∑ σ, (emp σ s * (law a σ * r (emp σ) * ψ (emp σ)) - emp σ t * (law a σ * ψ (emp σ)))
  · exact (sum_congr rfl fun σ _ => by rw [abs_mul, abs_sq, abs_of_pos (law_pos ..)]; ring).le
  --> ⊢ ∑ σ, (emp σ s * (law a σ * r (emp σ) * ψ (emp σ)) - emp σ t * (law a σ * ψ (emp σ))) ≤ …
  rw [sum_sub_distrib, swap, ← sum_sub_distrib, ← one_mul (_ / _), ← sum_law (N := N) a n, sum_mul, sum_law, ← sum_add_distrib]
  --> ⊢ ∑ x, (emp x s * (law a x * r (emp x) * ψ (emp x)) - (∑ i, (if x i = s then 1 else 0) * (law a (update x i t) * ψ (emp (update x i t)))) / ↑n) ≤ ∑ x, (law a x * (B * ↑K / ↑n) + |… n x|)
  refine sum_le_sum fun σ _ => ?_
  --> σ : Conf n N;  x✝ : σ ∈ univ
  --> ⊢ emp σ s * (law a σ * r (emp σ) * ψ (emp σ)) - (∑ i, (if σ i = s then 1 else 0) * (law a (update σ i t) * ψ (emp (update σ i t)))) / ↑n ≤ law a σ * (B * ↑K / ↑n) + |… n σ|
  have A0 := (abs_nonneg _).trans (hA σ s)
  --> A0 : 0 ≤ A
  have B0 := (abs_nonneg _).trans (hB σ s)
  --> B0 : 0 ≤ B
  have L0 := law_pos a σ
  --> L0 : 0 < law a σ
  trans (∑ i, (law a σ * B * (K * (1 / n)) + A * |C| * |e σ i|)) / n
  --> ⊢ … ≤ (∑ i, (law a σ * B * (↑K * (1 / ↑n)) + A * |C| * |e σ i|)) / ↑n
  · rw [emp, div_mul_eq_mul_div, ← sub_div, sum_mul, ← sum_sub_distrib]
    --> ⊢ (∑ x, ((if σ x = s then 1 else 0) * (law a σ * r (emp σ) * ψ (emp σ)) - (if σ x = s then 1 else 0) * (law a (update σ x t) * ψ (emp (update σ x t))))) / ↑n ≤ …
    gcongr with i
    --> i : Fin n;  a✝ : i ∈ univ
    --> ⊢ (if σ i = s then 1 else 0) * (law a σ * r (emp σ) * ψ (emp σ)) - (if σ i = s then 1 else 0) * (law a (update σ i t) * ψ (emp (update σ i t))) ≤ law a σ * B * (↑K * (1 / ↑n)) + A * |C| * |e σ i|
    split_ifs with hi
    --> hi : σ i = s  ⊢ 1 * (law a σ * r (emp σ) * ψ (emp σ)) - 1 * … ≤ …
    · grw [← dist_emp_update σ i t, ← hK.dist_le_mul _ (emp_mem _) _ (emp_mem _), ← hB σ s, ← hA (update σ i t) s,
        h n σ i hi, Real.dist_eq, mul_assoc _ |_|, ← abs_mul, ← abs_mul, ← abs_mul, ← le_abs_self, ← neg_le_abs]
      --> ⊢ … - 1 * ((law a σ * r (emp σ) + C * e σ i) * ψ (emp (update σ i t))) ≤ law a σ * (r (emp σ) * (ψ (emp σ) - ψ (emp (update σ i t)))) + -((emp (update σ i t) s * r (emp (update σ i t)) - emp (update σ i t) t) * C * e σ i)
      linarith
    --> hi : ¬σ i = s  ⊢ 0 * (law a σ * r (emp σ) * ψ (emp σ)) - 0 * … ≤ …
    · rw [zero_mul, zero_mul, sub_self]; /-> ⊢ 0 ≤ law a σ * B * (↑K * (1 / ↑n)) + A * |C| * |e σ i| -/ positivity
  --> ⊢ (∑ i, (law a σ * B * (↑K * (1 / ↑n)) + A * |C| * |e σ i|)) / ↑n ≤ …
  grw [← le_abs_self (_ * _), sum_add_distrib, sum_const, ← mul_sum]
  --> ⊢ (#univ • (law a σ * B * (↑K * (1 / ↑n))) + A * |C| * ∑ i, |e σ i|) / ↑n ≤ law a σ * (B * ↑K / ↑n) + A * |C| * ((∑ i, |e σ i|) / ↑n)
  rcases eq_or_ne n 0 with rfl | hn
  --> swap : ∀ (F : Conf 0 N → ℝ), ∑ σ, emp σ t * F σ = ∑ σ, (∑ i, (if σ i = s then 1 else 0) * F (update σ i t)) / ↑0
  --> σ : Conf 0 N
  --> ⊢ (#univ • (law a σ * B * (↑K * (1 / ↑0))) + A * |C| * ∑ i, |e σ i|) / ↑0 ≤ law a σ * (B * ↑K / ↑0) + A * |C| * ((∑ i, |e σ i|) / ↑0)
  · simp
  --> hn : n ≠ 0
  · rw [card_fin, nsmul_eq_mul]
    --> ⊢ (↑n * (law a σ * B * (↑K * (1 / ↑n))) + A * |C| * ∑ i, |e σ i|) / ↑n ≤ …
    exact le_of_eq (by field_simp)

namespace Follows

variable (h : Follows a l U P)
include h

theorem tendsto {G : (Loop N → ℝ) → ℝ} (hG : Continuous G) : Tendsto (fun x => G (emp x.2)) U (𝓝 (G P)) :=
  (hG.tendsto P).comp h.lim

theorem nonneg (s : Loop N) : 0 ≤ P s :=
  have := h.neBot
  ge_of_tendsto' (h.lim.apply_nhds s) fun x => (emp_mem x.2).1 s

theorem total : ∑ s, P s = 1 :=
  have := h.neBot
  tendsto_nhds_unique_of_eventuallyEq (h.tendsto (G := (∑ s, · s)) (by fun_prop)) tendsto_const_nhds
    ((h.size.eventually_ne_atTop 0).mono fun x h => by simpa [h, dotProduct] using emp_dot x.2 1)

theorem eq_zero (G : (Loop N → ℝ) → ℝ) (hG : Continuous G) (h0 : Null atTop fun _ σ => law a σ * G (emp σ)) : G P = 0 :=
  have := h.neBot
  tendsto_nhds_unique (h.tendsto hG) ((h.null (h0.mono_left h.le)).congr fun _ => mul_div_cancel_left₀ _ (law_pos ..).ne')

theorem symm {c : Cut N} (hf : c.Supp f) (hg : c.Supp g) : gram P f (g ∘ c.refl) = gram P g (f ∘ c.refl) := by
  obtain ⟨C, hC⟩ := hf.symm_overlap hg h.mem
  --> C : ℝ
  --> hC : ∀ (n : ℕ) (J : Fin n × Fin n → ℝ), (gavg (exponent a J) fun σ => |∑ i, (test f (σ i) * test (g ∘ ⇑c.refl) (σ i) - test g (σ i) * test (f ∘ ⇑c.refl) (σ i))|) ≤ C * √↑n
  refine eq_of_abs_sub_eq_zero (h.eq_zero (fun P => |gram P f (g ∘ c.refl) - gram P g (f ∘ c.refl)|) (by fun_prop) ?_)
  --> ⊢ Null atTop fun x σ => law a σ * |gram (emp σ) f (g ∘ ⇑c.refl) - gram (emp σ) g (f ∘ ⇑c.refl)|
  simp only [← joint_const]
  --> ⊢ Null atTop fun x σ => joint a σ fun x_1 => |gram (emp σ) f (g ∘ ⇑c.refl) - gram (emp σ) g (f ∘ ⇑c.refl)|
  refine null_joint (fun n _ => C * √n / n) (by tame) (by tame) (fun _ _ _ => abs_nonneg _) (fun n J => ?_)
    (by simpa using tendsto_sqrt_div C 0)
  --> n : ℕ;  J : Fin n × Fin n → ℝ
  --> ⊢ (gavg (exponent a J) fun x => |gram (emp x) f (g ∘ ⇑c.refl) - gram (emp x) g (f ∘ ⇑c.refl)|) ≤ C * √↑n / ↑n
  simp only [gram, emp_dot, ← sub_div, ← sum_sub_distrib, abs_div, gavg_div, Nat.abs_cast]
  --> ⊢ (gavg (exponent a J) fun x => |∑ x_1, (test f (x x_1) * test (g ∘ ⇑c.refl) (x x_1) - test g (x x_1) * test (f ∘ ⇑c.refl) (x x_1))|) / ↑n ≤ C * √↑n / ↑n
  grw [hC]

theorem cavity (s t : Loop N) : P s * exp (react a P (fun τ => a * (sign (t τ) - sign (s τ))) s +
    gram P (fun τ => a * (sign (t τ) - sign (s τ))) (fun τ => a * (sign (t τ) - sign (s τ))) / 2 +
    (logSite a t - logSite a s)) = P t ∨ ∑ τ, sign (t τ) ≠ ∑ τ, sign (s τ) := by
  refine or_not_of_imp fun e => ?_
  --> e : ∑ τ, sign (t τ) = ∑ τ, sign (s τ)
  --> ⊢ P s * rexp (react a P (fun τ => a * (sign (t τ) - sign (s τ))) s + (gram P (fun τ => a * (sign (t τ) - sign (s τ))) fun τ => a * (sign (t τ) - sign (s τ))) / 2 + (logSite a t - logSite a s)) = P t
  have := null_fieldError (f := fun τ => a * (sign (t τ) - sign (s τ))) h.mem (by simp [← mul_sum, e])
  --> this : Null atTop fun n σ => (∑ i, |fieldError a (fun τ => a * (sign (t τ) - sign (s τ))) σ i|) / ↑n
  generalize hf : (fun τ => a * (sign (t τ) - sign (s τ))) = f at *
  --> f : ZMod N → ℝ;  hf : (fun τ => a * (sign (t τ) - sign (s τ))) = f
  --> this : Null atTop fun n σ => (∑ i, |fieldError a f σ i|) / ↑n
  --> ⊢ P s * rexp (react a P f s + gram P f f / 2 + (logSite a t - logSite a s)) = P t
  let r P := exp (react a P f s + gram P f f / 2 + (logSite a t - logSite a s))
  refine sub_eq_zero.1 (eq_zero_of_pow_eq_zero (h.eq_zero (fun P => (P s * r P - P t) ^ 2) (by fun_prop)
    (null_balance (C := exp (logSite a t - logSite a s)) (by unfold r react; fun_prop) this fun n σ i hi => ?_)))
  --> n : ℕ;  σ : Conf n N;  i : Fin n;  hi : σ i = s
  --> ⊢ law a (update σ i t) = law a σ * r (emp σ) + rexp (logSite a t - logSite a s) * fieldError a f σ i
  simp only [law_update, fieldError, hi, hf, r, exp_add]
  --> ⊢ (joint a σ fun J => rexp (field J (fun j => test f (σ j)) i)) * rexp (logSite a t - logSite a s) = law a σ * (rexp (react a (emp σ) f s) * rexp (gram (emp σ) f f / 2) * rexp (logSite a t - logSite a s)) + rexp (logSite a t - logSite a s) * ((joint a σ fun J => rexp (field J (fun j => test f (σ j)) i)) - law a σ * (rexp (react a (emp σ) f s) * rexp (gram (emp σ) f f / 2)))
  ring

end Follows

end QSK.Cavity
end

section -- Cavity.Norm
/-! The coupling matrix has bounded operator norm. -/

namespace QSK.Cavity

open Finset Many MeasureTheory Filter Topology
open Problem (sign)
open Real hiding sign

theorem exists_corner {n : ℕ} (J : Fin n × Fin n → ℝ) (r : Fin n → ℝ) (s : Finset (Fin n)) (x : Fin n → ℝ)
    (h : ∀ i, |x i| ≤ r i) : ∃ y, |sk J x| ≤ |sk J y| ∧ ∀ i, |y i| ≤ r i ∧ (i ∈ s → ∃ b, y i = sign b * r i) := by
  induction s using Finset.induction_on with
  --> ⊢ ∃ y, |sk J x| ≤ |sk J y| ∧ ∀ (i : Fin n), |y i| ≤ r i ∧ (i ∈ ∅ → ∃ b, y i = sign b * r i)
  | empty => exact ⟨x, le_rfl, by simpa⟩
  | insert i s _ ih =>
    --> i : Fin n;  a✝ : i ∉ s
    --> ih : ∃ y, |sk J x| ≤ |sk J y| ∧ ∀ (i : Fin n), |y i| ≤ r i ∧ (i ∈ s → ∃ b, y i = sign b * r i)
    --> ⊢ ∃ y, |sk J x| ≤ |sk J y| ∧ ∀ (i_1 : Fin n), |y i_1| ≤ r i_1 ∧ (i_1 ∈ insert i s → ∃ b, y i_1 = sign b * r i_1)
    obtain ⟨y, hy, h⟩ := ih
    --> y : Fin n → ℝ;  hy : |sk J x| ≤ |sk J y|
    --> h : ∀ (i : Fin n), |y i| ≤ r i ∧ (i ∈ s → ∃ b, y i = sign b * r i)
    obtain ⟨b, hb⟩ : ∃ b, |sk J y| ≤ |sk J (y + Pi.single i (sign b * r i - y i))| := by
      have := abs_le.1 ((abs_mul ..).trans_le (mul_le_mul_of_nonneg_right (h i).1 (abs_nonneg (field J y i))))
      --> this : -(r i * |field J y i|) ≤ y i * field J y i ∧ y i * field J y i ≤ r i * |field J y i|
      simp only [Bool.exists_bool, sk_add_single, sign, if_true, Bool.false_eq_true, if_false]
      --> ⊢ |sk J y| ≤ |sk J y + (-1 * r i - y i) * field J y i| ∨ |sk J y| ≤ |sk J y + (1 * r i - y i) * field J y i|
      rcases abs_choice (field J y i) with e | e <;> rw [e] at this
      --> this : -(r i * field J y i) ≤ y i * field J y i ∧ y i * field J y i ≤ r i * field J y i
      --> e : |field J y i| = field J y i
      · exact le_max_iff.1 (abs_le_max_abs_abs (by linarith) (by linarith))
      --> this : -(r i * -field J y i) ≤ y i * field J y i ∧ y i * field J y i ≤ r i * -field J y i
      --> e : |field J y i| = -field J y i
      · exact (le_max_iff.1 (abs_le_max_abs_abs (by linarith) (by linarith))).symm
    refine ⟨_, hy.trans hb, fun j => ?_⟩
    --> j : Fin n
    --> ⊢ |(y + Pi.single i (sign b * r i - y i)) j| ≤ r j ∧ (j ∈ insert i s → ∃ b_1, (y + Pi.single i (sign b * r i - y i)) j = sign b_1 * r j)
    rcases eq_or_ne j i with rfl | e
    --> a✝ : j ∉ s;  hb : |sk J y| ≤ |sk J (y + Pi.single j (sign b * r j - y j))|
    --> ⊢ |(y + Pi.single j (sign b * r j - y j)) j| ≤ r j ∧ (j ∈ insert j s → ∃ b_1, (y + Pi.single j (sign b * r j - y j)) j = sign b_1 * r j)
    · exact ⟨by cases b <;> simp [sign, abs_of_nonneg ((abs_nonneg _).trans (h j).1)], fun _ => ⟨b, by simp⟩⟩
    --> e : j ≠ i
    · simpa [e] using h j

theorem exists_norm : ∃ Y : ∀ n, (Fin n × Fin n → ℝ) → ℝ, Tendsto (fun n => ∫ J, Y n J ∂gaussPi _) atTop (𝓝 0) ∧
    (∀ n, Tame (Y n)) ∧ (∀ n J, 0 ≤ Y n J) ∧ ∀ n J x, |sk J x| ≤ (11 + 2 * √(Y n J)) * x ⬝ᵥ x := by
  let v n (z : Fin n → Bool × Fin (n + 1)) := skVec fun i => sign (z i).1 * (z i).2
  let T n z J := (∏ i, ((1 / 2 : ℝ) ^ (z i : Bool × Fin (n + 1)).2.1 * (1 / 2) ^ 3)) / exp (v n z ⬝ᵥ v n z / 2) *
    (exp (v n z ⬝ᵥ J) + exp ((-v n z) ⬝ᵥ J))
  refine ⟨fun n J => ∑ z, T n z J, ?_, by unfold T; tame, fun _ _ => by positivity, fun n J x => ?_⟩
  --> ⊢ Tendsto (fun n => ∫ (J : Fin n × Fin n → ℝ), (fun n J => ∑ z, T n z J) n J ∂gaussPi (Fin n × Fin n)) atTop (𝓝 0)
  · refine squeeze_zero (g := fun n => (1 / 2) ^ n * 2) (fun _ => by positivity) (fun n => ?_)
      (zero_mul (2 : ℝ) ▸ (tendsto_pow_atTop_nhds_zero_of_lt_one (by norm_num) (by norm_num)).mul_const _)
    --> n : ℕ
    --> ⊢ ∫ (J : Fin n × Fin n → ℝ), (fun n J => ∑ z, T n z J) n J ∂gaussPi (Fin n × Fin n) ≤ (1 / 2) ^ n * 2
    have this z : ∫ J, T n z J ∂gaussPi _ = (∏ i, ((1 / 2 : ℝ) ^ (z i).2.1 * (1 / 2) ^ 3)) * 2 := by
      rw [integral_const_mul, integral_add (by tame) (by tame), integral_exp_dot, integral_exp_dot, neg_dotProduct_neg,
        ← mul_two, ← mul_assoc, div_mul_cancel₀ _ (exp_ne_zero _)]
    --> this : ∀ (z : Fin n → Bool × Fin (n + 1)), ∫ (J : Fin n × Fin n → ℝ), T n z J ∂gaussPi (Fin n × Fin n) = (∏ i, (1 / 2) ^ ↑(z i).2 * (1 / 2) ^ 3) * 2
    rw [integral_finsetSum _ (by unfold T; /-> ⊢ ∀ i ∈ univ, Integrable (fun J => (∏ i_1, (1 / 2) ^ ↑(i i_1).2 * (1 / 2) ^ 3) / rexp (v n i ⬝ᵥ v n i / 2) * (rexp (v n i ⬝ᵥ J) + rexp (-v n i ⬝ᵥ J))) (gaussPi (Fin n × Fin n)) -/ tame)]
    --> ⊢ ∑ i, ∫ (a : Fin n × Fin n → ℝ), T n i a ∂gaussPi (Fin n × Fin n) ≤ (1 / 2) ^ n * 2
    simp only [this, ← sum_mul, ← Fintype.sum_pow fun z : Bool × Fin (n + 1) => (1 / 2 : ℝ) ^ z.2.1 * (1 / 2) ^ 3]
    --> ⊢ ((∑ i, (1 / 2) ^ ↑i.2) * (1 / 2) ^ 3) ^ n * 2 ≤ (1 / 2) ^ n * 2
    gcongr
    --> ⊢ (∑ i, (1 / 2) ^ ↑i.2) * (1 / 2) ^ 3 ≤ 1 / 2
    simp only [Fintype.sum_prod_type, Fintype.sum_bool, ← sum_range]
    --> ⊢ (∑ i ∈ range (n + 1), (1 / 2) ^ i + ∑ i ∈ range (n + 1), (1 / 2) ^ i) * (1 / 2) ^ 3 ≤ 1 / 2
    linarith [sum_geometric_two_le (n + 1)]
  --> n : ℕ;  J : Fin n × Fin n → ℝ;  x : Fin n → ℝ
  --> ⊢ |sk J x| ≤ (11 + 2 * √((fun n J => ∑ z, T n z J) n J)) * x ⬝ᵥ x
  rcases eq_or_ne x 0 with rfl | x0
  --> ⊢ |sk J 0| ≤ (11 + 2 * √((fun n J => ∑ z, T n z J) n J)) * 0 ⬝ᵥ 0
  · simp [sk]
  --> x0 : x ≠ 0
  have n1 : (1 : ℝ) ≤ n := Nat.one_le_cast.2 (Function.ne_iff.1 x0).choose.pos
  have x0 := (dot_self_nonneg x).lt_of_ne' (mt dotProduct_self_eq_zero.1 x0)
  --> x0 : 0 < x ⬝ᵥ x
  suffices ∀ x : Fin n → ℝ, x ⬝ᵥ x = n → |sk J x| ≤ (11 + 2 * √(∑ z, T n z J)) * n by
    --> this : ∀ (x : Fin n → ℝ), x ⬝ᵥ x = ↑n → |sk J x| ≤ (11 + 2 * √(∑ z, T n z J)) * ↑n
    have := this (√(n / x ⬝ᵥ x) • x) (by rw [sqrt_smul_dot (by positivity), div_mul_cancel₀ _ x0.ne'])
    --> this : |sk J (√(↑n / x ⬝ᵥ x) • x)| ≤ (11 + 2 * √(∑ z, T n z J)) * ↑n
    rw [sk_smul, abs_mul, abs_sq, sq_sqrt (by positivity), div_mul_eq_mul_div, div_le_iff₀ x0] at this
    --> this : ↑n * |sk J x| ≤ (11 + 2 * √(∑ z, T n z J)) * ↑n * x ⬝ᵥ x
    exact le_of_mul_le_mul_left (by linarith) (one_pos.trans_le n1)
  intro x hx
  --> x0✝ : x✝ ≠ 0;  x0 : 0 < x✝ ⬝ᵥ x✝;  hx : x ⬝ᵥ x = ↑n
  simp only [dotProduct, ← sq] at hx
  --> hx : ∑ x_1, x x_1 ^ 2 = ↑n
  obtain ⟨y, hy, h⟩ := exists_corner J (⌈|x ·|⌉₊) univ x fun _ => Nat.le_ceil _
  --> y : Fin n → ℝ;  hy : |sk J x| ≤ |sk J y|
  --> h : ∀ (i : Fin n), |y i| ≤ ↑⌈|x i|⌉₊ ∧ (i ∈ univ → ∃ b, y i = sign b * ↑⌈|x i|⌉₊)
  choose b hb using fun i => (h i).2 (mem_univ i)
  --> b : Fin n → Bool;  hb : ∀ (i : Fin n), y i = sign (b i) * ↑⌈|x i|⌉₊
  let z i : Bool × Fin (n + 1) := (b i, ⟨⌈|x i|⌉₊, Nat.lt_succ_of_le (Nat.ceil_le.2 (abs_le_of_sq_le_sq
    ((single_le_sum (fun i _ => sq_nonneg (x i)) (mem_univ i)).trans (hx.trans_le (le_self_pow₀ n1 two_ne_zero)))
      n.cast_nonneg))⟩)
  have h1 i : (⌈|x i|⌉₊ : ℝ) ^ 2 ≤ 2 * (x i ^ 2 + 1) := by
    grw [(Nat.ceil_lt_add_one (abs_nonneg _)).le, add_sq_le, sq_abs, one_pow]
  have h2 : ∑ i, (⌈|x i|⌉₊ : ℝ) ^ 2 ≤ 4 * n := by
    grw [h1, ← mul_sum, sum_add_distrib, hx, sum_const, card_fin, nsmul_eq_mul]; /-> ⊢ 2 * (↑n + ↑n * 1) ≤ 4 * ↑n -/ linarith
  have h3 : ∑ i, (⌈|x i|⌉₊ : ℝ) ≤ 4 * n := (sum_le_sum fun _ _ => mod_cast Nat.le_self_pow two_ne_zero _).trans h2
  have h4 : v n z ⬝ᵥ v n z ≤ 8 * n := by
    have this b : sign b ^ 2 = 1 := by cases b <;> simp [sign]
    refine (skVec_sq_le _).trans ?_
    --> ⊢ ((fun i => sign (z i).1 * ↑↑(z i).2) ⬝ᵥ fun i => sign (z i).1 * ↑↑(z i).2) ^ 2 / (2 * ↑n) ≤ 8 * ↑n
    simp only [dotProduct, ← sq, mul_pow, this, one_mul, z]
    --> ⊢ (∑ x_1, ↑⌈|x x_1|⌉₊ ^ 2) ^ 2 / (2 * ↑n) ≤ 8 * ↑n
    grw [h2, div_le_iff₀ (by positivity)]
    --> ⊢ (4 * ↑n) ^ 2 ≤ 8 * ↑n * (2 * ↑n)
    linarith
  rw [funext hb, sk_eq_dot J fun _ => _ * _] at hy
  --> hy : |sk J x| ≤ |(skVec fun x_1 => sign (b x_1) * ↑⌈|x x_1|⌉₊) ⬝ᵥ J|
  have h5 : T n z J ≤ ∑ z, T n z J := single_le_sum (f := (T n · J)) (fun _ _ => by positivity) (mem_univ z)
  generalize ∑ z, T n z J = Y at h5
  --> Y : ℝ;  h5 : T n z J ≤ Y  ⊢ |sk J x| ≤ (11 + 2 * √Y) * ↑n
  have Y0 : 0 ≤ Y := le_trans (by positivity) h5
  simp only [T, neg_dotProduct] at h5
  --> h5 : (∏ i, (1 / 2) ^ ↑(z i).2 * (1 / 2) ^ 3) / rexp (v n z ⬝ᵥ v n z / 2) * (rexp (v n z ⬝ᵥ J) + rexp (-(v n z ⬝ᵥ J))) ≤ Y
  grw [← exp_abs_le, ← exp_neg_one_lt_half.le, ← exp_neg_one_lt_half.le] at h5
  --> h5 : (∏ i, rexp (-1) ^ ↑(z i).2 * rexp (-1) ^ 3) / rexp (v n z ⬝ᵥ v n z / 2) * rexp |v n z ⬝ᵥ J| ≤ Y
  simp only [← exp_nat_mul, ← exp_add, ← exp_sum, ← exp_sub] at h5
  --> h5 : rexp (∑ x, (↑↑(z x).2 * -1 + ↑3 * -1) - v n z ⬝ᵥ v n z / 2 + |v n z ⬝ᵥ J|) ≤ Y
  have h6 := log_le_log (exp_pos _) h5
  --> h6 : log (rexp (∑ x, (↑↑(z x).2 * -1 + ↑3 * -1) - v n z ⬝ᵥ v n z / 2 + |v n z ⬝ᵥ J|)) ≤ log Y
  rw [log_exp, sum_add_distrib, ← sum_mul, sum_const, card_fin, nsmul_eq_mul] at h6
  --> h6 : (∑ i, ↑↑(z i).2) * -1 + ↑n * (↑3 * -1) - v n z ⬝ᵥ v n z / 2 + |v n z ⬝ᵥ J| ≤ log Y
  change _ ≤ |v n z ⬝ᵥ J| at hy
  --> hy : |sk J x| ≤ |v n z ⬝ᵥ J|
  change ∑ i, ((z i).2.1 : ℝ) ≤ _ at h3
  --> h3 : ∑ i, ↑↑(z i).2 ≤ 4 * ↑n
  linarith [log_sqrt Y0, log_le_self (sqrt_nonneg Y), le_mul_of_one_le_right (sqrt_nonneg Y) n1]

end QSK.Cavity
end

section -- Cavity.Dress
/-! The correlation of `α σ + J σ` in the limit, and its reflection positivity. -/

namespace QSK.Cavity

noncomputable section

open Finset Many MeasureTheory Filter Topology
open Problem (sign)
open Real hiding sign

structure PosLin (Λ : (ℝ → ℝ) → ℝ) : Prop where
  add {F G} : Tame F → Tame G → Λ (fun y => F y + G y) = Λ F + Λ G
  mul (F c) : Λ (fun y => F y * c) = Λ F * c
  mono {F G} : Tame F → Tame G → (∀ y, F y ≤ G y) → Λ F ≤ Λ G

theorem abs_exp_sub_quadratic {t : ℝ} (ht : t ∈ Set.Ioo 0 1) (y : ℝ) :
    |exp (t * y) - (1 + t * y + (t * y) ^ 2 / 2)| ≤ t ^ 3 * exp |4 * y| := by
  have := Complex.norm_exp_sub_sum_le_norm_mul_exp (t * y : ℝ) 3
  --> this : ‖Complex.exp ↑(t * y) - ∑ m ∈ range 3, ↑(t * y) ^ m / ↑m.factorial‖ ≤ ‖↑(t * y)‖ ^ 3 * rexp ‖↑(t * y)‖
  norm_cast at this
  --> this : ‖rexp (t * y) - ∑ i ∈ range 3, (t * y) ^ i / ↑i.factorial‖ ≤ ‖t * y‖ ^ 3 * rexp ‖t * y‖
  refine le_of_eq_of_le (by simp [sum_range_succ]) (this.trans ?_)
  --> ⊢ ‖t * y‖ ^ 3 * rexp ‖t * y‖ ≤ t ^ 3 * rexp |4 * y|
  have t0 := ht.1
  --> t0 : 0 < t
  rw [norm_eq_abs, abs_mul, abs_mul, abs_of_pos t0, Nat.abs_ofNat, mul_pow, mul_assoc]
  --> ⊢ t ^ 3 * (|y| ^ 3 * rexp (t * |y|)) ≤ t ^ 3 * rexp (4 * |y|)
  gcongr
  --> ⊢ |y| ^ 3 * rexp (t * |y|) ≤ rexp (4 * |y|)
  grw [ht.2, one_mul, pow_le_pow_left₀ (abs_nonneg y) ((lt_add_one _).le.trans (add_one_le_exp _)), ← pow_succ,
    ← exp_nat_mul]
  --> ⊢ rexp (↑(3 + 1) * |y|) ≤ rexp (4 * |y|)
  rfl

theorem PosLin.abs_le {Λ} (h : PosLin Λ) {t : ℝ} (ht : t ∈ Set.Ioo 0 1) :
    |Λ (· ^ 2) - (Λ (exp <| t * ·) + Λ (exp <| -t * ·) + Λ (exp <| 0 * ·) * -2) / t ^ 2| ≤
      (Λ (exp <| 4 * ·) + Λ (exp <| -4 * ·)) * (2 * t) := by
  have t0 := ht.1
  --> t0 : 0 < t
  rw [sub_div' (by positivity), abs_div, abs_sq, div_le_iff₀ (by positivity), abs_sub_le_iff, sub_le_iff_le_add,
    sub_le_iff_le_add]
  --> ⊢ (Λ fun x => x ^ 2) * t ^ 2 ≤ … * t ^ 2 + (((Λ fun x => rexp (t * x)) + Λ fun x => rexp (-t * x)) + (Λ fun x => rexp (0 * x)) * -2) ∧ ((Λ fun x => rexp (t * x)) + Λ fun x => rexp (-t * x)) + (Λ fun x => rexp (0 * x)) * -2 ≤ ((Λ fun x => rexp (4 * x)) + Λ fun x => rexp (-4 * x)) * (2 * t) * t ^ 2 + (Λ fun x => x ^ 2) * t ^ 2
  simp (disch := tame) only [← h.mul, ← h.add]
  --> ⊢ ((Λ fun y => y ^ 2 * t ^ 2) ≤ Λ fun y => (rexp (4 * y) + rexp (-4 * y)) * (2 * t) * t ^ 2 + (rexp (t * y) + rexp (-t * y) + rexp (0 * y) * -2)) ∧ (Λ fun y => rexp (t * y) + rexp (-t * y) + rexp (0 * y) * -2) ≤ Λ fun y => (rexp (4 * y) + rexp (-4 * y)) * (2 * t) * t ^ 2 + y ^ 2 * t ^ 2
  constructor <;> refine h.mono (by tame) (by tame) fun y => ?_
  --> y : ℝ  ⊢ y ^ 2 * t ^ 2 ≤ …
  all_goals
    have h1 := _root_.abs_le.1 (abs_exp_sub_quadratic ht y)
    have h2 := _root_.abs_le.1 (abs_exp_sub_quadratic ht (-y))
    simp only [mul_neg, abs_neg, neg_mul, zero_mul, exp_zero] at h2 ⊢
    grw [← exp_abs_le (4 * y)]
    linarith

/-- Convergence of Laplace transforms implies convergence of second moments. -/
theorem tendsto_sq_of_exp {X : Type*} {U : Filter X} {Λ : X → (ℝ → ℝ) → ℝ} {M} (h : ∀ x, PosLin (Λ x)) (hM : PosLin M)
    (hl : ∀ t, Tendsto (fun x => Λ x (exp <| t * ·)) U (𝓝 (M (exp <| t * ·)))) :
    Tendsto (fun x => Λ x (· ^ 2)) U (𝓝 (M (· ^ 2))) := by
  refine Metric.tendsto_nhds.2 fun ε hε => ?_
  --> ε : ℝ;  hε : ε > 0  ⊢ ∀ᶠ (x : X) in U, dist (Λ x fun x => x ^ 2) (M fun x => x ^ 2) < ε
  have ε3 : 0 < ε / 3 := by positivity
  have : Tendsto (fun t => (M (exp <| 4 * ·) + M (exp <| -4 * ·)) * (2 * t)) (𝓝[>] 0) (𝓝 0) :=
    (Continuous.tendsto' (by fun_prop) _ _ (by simp)).mono_left inf_le_left
  obtain ⟨t, h1, ht⟩ := ((this.eventually_lt_const ε3).and (Ioo_mem_nhdsGT one_pos)).exists
  --> t : ℝ;  h1 : ((M fun x => rexp (4 * x)) + M fun x => rexp (-4 * x)) * (2 * t) < ε / 3
  --> ht : 0 < t ∧ t < 1
  filter_upwards [(((hl 4).add (hl (-4))).mul_const _).eventually_lt_const h1,
    Metric.tendsto_nhds.1 ((((hl t).add (hl (-t))).add ((hl 0).mul_const (-2))).div_const (t ^ 2)) _ ε3] with x h2 h3
  --> x : X;  h2 : ((Λ x fun x => rexp (4 * x)) + Λ x fun x => rexp (-4 * x)) * (2 * t) < ε / 3
  --> h3 : dist ((((Λ x fun x => rexp (t * x)) + Λ x fun x => rexp (-t * x)) + (Λ x fun x => rexp (0 * x)) * -2) / t ^ 2) ((((M fun x => rexp (t * x)) + M fun x => rexp (-t * x)) + (M fun x => rexp (0 * x)) * -2) / t ^ 2) < ε / 3
  rw [Real.dist_eq, abs_lt] at h3 ⊢
  --> h3 : -(ε / 3) < … / t ^ 2 - … / t ^ 2 ∧ (((Λ x fun x => rexp (t * x)) + Λ x fun x => rexp (-t * x)) + (Λ x fun x => rexp (0 * x)) * -2) / t ^ 2 - (((M fun x => rexp (t * x)) + M fun x => rexp (-t * x)) + (M fun x => rexp (0 * x)) * -2) / t ^ 2 < ε / 3
  --> ⊢ (-ε < (Λ x fun x => x ^ 2) - M fun x => x ^ 2) ∧ ((Λ x fun x => x ^ 2) - M fun x => x ^ 2) < ε
  constructor <;> linarith [abs_le.1 ((h x).abs_le ht), abs_le.1 (hM.abs_le ht)]

variable {n N : ℕ} [NeZero N] {a : ℝ} {f g : ZMod N → ℝ} {l : Filter ℕ} {U : Filter (Σ n, Conf n N)} {P : Loop N → ℝ}

def dress (α : ℝ) (J : Fin n × Fin n → ℝ) (σ : Conf n N) (f : ZMod N → ℝ) (i : Fin n) : ℝ :=
  α * test f (σ i) + field J (fun j => test f (σ j)) i

def dressed (a α : ℝ) (P : Loop N → ℝ) (f g : ZMod N → ℝ) : ℝ :=
  P ⬝ᵥ fun s => (α * test f s + react a P f s) * (α * test g s + react a P g s) + gram P f g

@[fun_prop] theorem lin_dress (α : ℝ) (σ : Conf n N) (f i) : Lin fun J => dress α J σ f i := by unfold dress; /-> ⊢ Lin fun J => α * test f (σ i) + field J (fun j => test f (σ j)) i -/ tame

@[fun_prop] theorem tame_dress (α : ℝ) (σ : Conf n N) (f i) : Tame fun J => dress α J σ f i := (lin_dress ..).tame

theorem test_add (s : Loop N) : test (f + g) s = test f s + test g s := add_dotProduct ..

theorem test_sub (s : Loop N) : test (f - g) s = test f s - test g s := sub_dotProduct ..

theorem test_smul (t : ℝ) (s : Loop N) : test (t • f) s = t * test f s := smul_dotProduct ..

theorem dot_mul_left (t : ℝ) (F : Loop N → ℝ) : (P ⬝ᵥ fun s => t * F s) = t * P ⬝ᵥ F := dotProduct_smul t P F

theorem dot_fun_add (F G : Loop N → ℝ) : (P ⬝ᵥ fun s => F s + G s) = P ⬝ᵥ F + P ⬝ᵥ G := dotProduct_add P F G

theorem dot_fun_sub (F G : Loop N → ℝ) : (P ⬝ᵥ fun s => F s - G s) = P ⬝ᵥ F - P ⬝ᵥ G := dotProduct_sub P F G

theorem gram_comm : gram P f g = gram P g f := by simp only [gram, mul_comm]

theorem gram_add (k) : gram P k (f + g) = gram P k f + gram P k g := by simp only [gram, test_add, mul_add, dot_fun_add]

theorem gram_smul (t : ℝ) : gram P g (t • f) = t * gram P g f := by
  simp only [gram, test_smul, mul_left_comm _ t, dot_mul_left]

namespace Follows

variable (h : Follows a l U P)
include h

theorem laplace (hf : ∑ τ, f τ = 0) (ψ : Loop N → ℝ) :
    Tendsto (fun x => (∑ i, ψ (x.2 i) * joint a x.2 fun J => exp (field J (fun j => test f (x.2 j)) i)) / x.1 / law a x.2)
      U (𝓝 (P ⬝ᵥ fun s => ψ s * exp (react a P f s + gram P f f / 2))) := by
  have : Null atTop fun n σ => (∑ i, ψ (σ i) * fieldError a f σ i) / n :=
    (null_fieldError h.mem hf).mono ‖ψ‖ fun n σ => by
      --> n : ℕ;  σ : Conf n N
      --> ⊢ |(∑ i, ψ (σ i) * fieldError a f σ i) / ↑n| ≤ ‖ψ‖ * |(∑ i, |fieldError a f σ i|) / ↑n|
      grw [abs_div, Nat.abs_cast, abs_sum_le_sum_abs, ← le_abs_self (_ / _), ← mul_div_assoc, mul_sum]
      --> ⊢ (∑ i, |ψ (σ i) * fieldError a f σ i|) / ↑n ≤ (∑ i, ‖ψ‖ * |fieldError a f σ i|) / ↑n
      simp only [abs_mul]
      --> ⊢ (∑ x, |ψ (σ x)| * |fieldError a f σ x|) / ↑n ≤ (∑ i, ‖ψ‖ * |fieldError a f σ i|) / ↑n
      gcongr
      --> x : Fin n;  a✝ : x ∈ univ  ⊢ |ψ (σ x)| ≤ ‖ψ‖
      exact norm_le_pi_norm ψ _
  have := (h.null (this.mono_left h.le)).add
    (h.tendsto (G := fun P => P ⬝ᵥ fun s => ψ s * exp (react a P f s + gram P f f / 2)) (by fun_prop))
  --> this : Tendsto (fun x => (∑ i, ψ (x.snd i) * fieldError a f x.snd i) / ↑x.fst / law a x.snd + emp x.snd ⬝ᵥ fun s => ψ s * rexp (react a (emp x.snd) f s + gram (emp x.snd) f f / 2)) U (𝓝 (0 + P ⬝ᵥ fun s => ψ s * rexp (react a P f s + gram P f f / 2)))
  rw [zero_add] at this
  --> this : Tendsto … U (𝓝 (P ⬝ᵥ …))
  refine this.congr fun x => ?_
  --> x : (n : ℕ) × Conf n N
  --> ⊢ ((∑ i, ψ (x.snd i) * fieldError a f x.snd i) / ↑x.fst / law a x.snd + emp x.snd ⬝ᵥ fun s => ψ s * rexp (react a (emp x.snd) f s + gram (emp x.snd) f f / 2)) = …
  simp only [emp_dot, fieldError, mul_sub, sum_sub_distrib, mul_left_comm _ (law a _), ← mul_sum]
  --> ⊢ ((∑ x_1, ψ (x.snd x_1) * joint a x.snd fun J => rexp (field J (fun j => test f (x.snd j)) x_1)) - law a x.snd * ∑ i, ψ (x.snd i) * rexp (react a (emp x.snd) f (x.snd i) + gram (emp x.snd) f f / 2)) / ↑x.fst / law a x.snd + (∑ i, ψ (x.snd i) * rexp (react a (emp x.snd) f (x.snd i) + gram (emp x.snd) f f / 2)) / ↑x.fst = …
  rw [sub_div, sub_div, mul_div_assoc, mul_div_cancel_left₀ _ (law_pos ..).ne', sub_add_cancel]

theorem square (hf : ∑ τ, f τ = 0) (α : ℝ) :
    Tendsto (fun x => (joint a x.2 fun J => dress α J x.2 f ⬝ᵥ dress α J x.2 f) / x.1 / law a x.2) U
      (𝓝 (dressed a α P f f)) := by
  have v0 : 0 ≤ gram P f f := dotProduct_nonneg_of_nonneg h.nonneg fun _ => mul_self_nonneg _
  convert tendsto_sq_of_exp (U := U) (Λ := fun x F => (∑ i, joint a x.2 fun J => F (dress α J x.2 f i)) / x.1 / law a x.2)
    (M := fun F => P ⬝ᵥ fun s => ∫ z, F (α * test f s + react a P f s + √(gram P f f) * z) ∂gauss)
    (fun x => ⟨fun _ _ => ?_, fun _ _ => ?_, fun _ _ e => ?_⟩) ⟨fun _ _ => ?_, fun _ c => ?_, fun _ _ e => ?_⟩ fun t => ?_ using 2
  --> x✝ : (n : ℕ) × Conf n N
  --> ⊢ (joint a x✝.snd fun J => dress α J x✝.snd f ⬝ᵥ dress α J x✝.snd f) / ↑x✝.fst / law a x✝.snd = (∑ i, joint a x✝.snd fun J => (fun x => x ^ 2) (dress α J x✝.snd f i)) / ↑x✝.fst / law a x✝.snd
  · simp only [dotProduct, sq]
    --> ⊢ (joint a x✝.snd fun J => ∑ i, dress α J x✝.snd f i * dress α J x✝.snd f i) / ↑x✝.fst / law a x✝.snd = (∑ x, joint a x✝.snd fun J => dress α J x✝.snd f x * dress α J x✝.snd f x) / ↑x✝.fst / law a x✝.snd
    rw [joint_sum (by tame)]
  --> ⊢ dressed a α P f f = P ⬝ᵥ fun s => ∫ (z : ℝ), (fun x => x ^ 2) (α * test f s + react a P f s + √(gram P f f) * z) ∂gauss
  · refine congrArg (P ⬝ᵥ ·) (funext fun s => ?_)
    --> s : Loop N  ⊢ (α * test f s + react a P f s) * (α * test f s + react a P f s) + gram P f f = …
    generalize α * test f s + react a P f s = b
    --> b : ℝ  ⊢ b * b + gram P f f = ∫ (z : ℝ), (fun x => x ^ 2) (b + √(gram P f f) * z) ∂gauss
    simp only [add_sq, mul_pow]
    --> ⊢ b * b + gram P f f = ∫ (z : ℝ), b ^ 2 + 2 * b * (√(gram P f f) * z) + √(gram P f f) ^ 2 * z ^ 2 ∂gauss
    rw [integral_add (by tame) (by tame), integral_add (by tame) (by tame)]
    --> ⊢ b * b + gram P f f = ∫ (a : ℝ), b ^ 2 ∂gauss + ∫ (a : ℝ), 2 * b * (√(gram P f f) * a) ∂gauss + ∫ (a : ℝ), √(gram P f f) ^ 2 * a ^ 2 ∂gauss
    simp [integral_const_mul, integral_gauss_sq, v0, ← sq, integral_const_mul _ fun z : ℝ => z]
  --> x : (n : ℕ) × Conf n N;  F✝ G✝ : ℝ → ℝ;  x✝¹ : Tame F✝;  x✝ : Tame G✝
  --> ⊢ (∑ i, joint a x.snd fun J => (fun y => F✝ y + G✝ y) (dress α J x.snd f i)) / ↑x.fst / law a x.snd = (∑ i, joint a x.snd fun J => F✝ (dress α J x.snd f i)) / ↑x.fst / law a x.snd + (∑ i, joint a x.snd fun J => G✝ (dress α J x.snd f i)) / ↑x.fst / law a x.snd
  · simp (disch := tame) only [joint_add, sum_add_distrib, add_div]
  --> x : (n : ℕ) × Conf n N;  x✝¹ : ℝ → ℝ
  --> ⊢ (∑ i, joint a x.snd fun J => (fun y => x✝¹ y * x✝) (dress α J x.snd f i)) / ↑x.fst / law a x.snd = (∑ i, joint a x.snd fun J => x✝¹ (dress α J x.snd f i)) / ↑x.fst / law a x.snd * x✝
  · simp only [joint_mul, ← sum_mul, mul_div_right_comm]
  --> x : (n : ℕ) × Conf n N;  F✝ G✝ : ℝ → ℝ;  x✝¹ : Tame F✝;  x✝ : Tame G✝;  e : ∀ (y : ℝ), F✝ y ≤ G✝ y
  --> ⊢ (∑ i, joint a x.snd fun J => F✝ (dress α J x.snd f i)) / ↑x.fst / law a x.snd ≤ (∑ i, joint a x.snd fun J => G✝ (dress α J x.snd f i)) / ↑x.fst / law a x.snd
  · have := law_pos a x.2
    --> this : 0 < law a x.snd
    gcongr
    --> i : Fin x.fst;  a✝ : i ∈ univ
    --> ⊢ (joint a x.snd fun J => F✝ (dress α J x.snd f i)) ≤ joint a x.snd fun J => G✝ (dress α J x.snd f i)
    exact joint_mono (by tame) (by tame) fun _ => e _
  --> F✝ G✝ : ℝ → ℝ;  x✝¹ : Tame F✝;  x✝ : Tame G✝
  --> ⊢ (P ⬝ᵥ fun s => ∫ (z : ℝ), (fun y => F✝ y + G✝ y) (α * test f s + react a P f s + √(gram P f f) * z) ∂gauss) = (P ⬝ᵥ fun s => ∫ (z : ℝ), F✝ (α * test f s + react a P f s + √(gram P f f) * z) ∂gauss) + P ⬝ᵥ fun s => ∫ (z : ℝ), G✝ (α * test f s + react a P f s + √(gram P f f) * z) ∂gauss
  · simp (disch := tame) only [integral_add, dot_fun_add]
  --> x✝ : ℝ → ℝ;  c : ℝ
  --> ⊢ (P ⬝ᵥ fun s => ∫ (z : ℝ), (fun y => x✝ y * c) (α * test f s + react a P f s + √(gram P f f) * z) ∂gauss) = (P ⬝ᵥ fun s => ∫ (z : ℝ), x✝ (α * test f s + react a P f s + √(gram P f f) * z) ∂gauss) * c
  · simp only [mul_comm _ c, integral_const_mul, dot_mul_left]
  --> F✝ G✝ : ℝ → ℝ;  x✝¹ : Tame F✝;  x✝ : Tame G✝;  e : ∀ (y : ℝ), F✝ y ≤ G✝ y
  --> ⊢ (P ⬝ᵥ fun s => ∫ (z : ℝ), F✝ (α * test f s + react a P f s + √(gram P f f) * z) ∂gauss) ≤ P ⬝ᵥ fun s => ∫ (z : ℝ), G✝ (α * test f s + react a P f s + √(gram P f f) * z) ∂gauss
  · exact dotProduct_le_dotProduct_of_nonneg_left (fun s => integral_mono (by tame) (by tame) fun _ => e _) h.nonneg
  --> t : ℝ
  --> ⊢ Tendsto (fun x => (∑ i, joint a x.snd fun J => (fun x => rexp (t * x)) (dress α J x.snd f i)) / ↑x.fst / law a x.snd) U (𝓝 (P ⬝ᵥ fun s => ∫ (z : ℝ), (fun x => rexp (t * x)) (α * test f s + react a P f s + √(gram P f f) * z) ∂gauss))
  convert h.laplace (f := t • f) (by simp [← mul_sum, hf]) fun s => exp (t * (α * test f s)) using 4
  --> x✝ : (n : ℕ) × Conf n N
  --> ⊢ (∑ i, joint a x✝.snd fun J => (fun x => rexp (t * x)) (dress α J x✝.snd f i)) = ∑ i, rexp (t * (α * test f (x✝.snd i))) * joint a x✝.snd fun J => rexp (field J (fun j => test (t • f) (x✝.snd j)) i)
  · congr 1 with i
    --> i : Fin x✝.fst  ⊢ (joint a x✝.snd …) = …
    rw [mul_comm (exp _), ← joint_mul]
    --> ⊢ … = joint a x✝.snd fun J => … * rexp (t * (α * test f (x✝.snd i)))
    simp only [dress, field_test, ← exp_add, Pi.smul_apply, smul_eq_mul, mul_assoc, ← mul_sum, mul_add, add_comm]
  --> x✝ : Loop N
  --> ⊢ ∫ (z : ℝ), (fun x => rexp (t * x)) (α * test f x✝ + react a P f x✝ + √(gram P f f) * z) ∂gauss = rexp (t * (α * test f x✝)) * rexp (react a P (t • f) x✝ + gram P (t • f) (t • f) / 2)
  · simp only [mul_add, exp_add, integral_const_mul, ← mul_assoc, integral_exp_mul, mul_pow, sq_sqrt v0, react,
      gram_smul, gram_comm (f := t • f)]
    --> ⊢ rexp (t * α * test f x✝) * rexp (t * a * gram P (fun τ => sign (x✝ τ)) f) * rexp (t ^ 2 * gram P f f / 2) = rexp (t * α * test f x✝) * rexp (a * t * gram P (fun τ => sign (x✝ τ)) f) * rexp (t * t * gram P f f / 2)
    ring_nf

theorem dressed_nonneg {c : Cut N} (hc : c.Supp f) (hf : ∑ τ, f τ = 0) (α : ℝ) : 0 ≤ dressed a α P f (f ∘ c.refl) := by
  obtain ⟨C, hC⟩ := hc.pos_overlap h.mem
  --> C : ℝ
  --> hC : ∀ (n : ℕ) (J : Fin n × Fin n → ℝ) (B : (Fin n → ℝ) → Fin n → ℝ), IsLinearMap ℝ B → ∀ M > 0, (∀ (y : Fin n → ℝ), B y ⬝ᵥ B y ≤ M * y ⬝ᵥ y) → (gavg (exponent a J) fun σ => max 0 (-((B fun i => test f (σ i)) ⬝ᵥ B fun i => test (f ∘ ⇑c.refl) (σ i)))) ≤ M * C
  have hg : ∑ τ, (f ∘ c.refl) τ = 0 := (c.refl.sum_comp f).trans hf
  generalize f ∘ c.refl = g at *
  --> g : ZMod N → ℝ
  --> hC : ∀ (n : ℕ) (J : Fin n × Fin n → ℝ) (B : (Fin n → ℝ) → Fin n → ℝ), IsLinearMap ℝ B → ∀ M > 0, … → (gavg (exponent a J) fun σ => max 0 (-((B fun i => test f (σ i)) ⬝ᵥ B fun i => test g (σ i)))) ≤ M * C
  --> hg : ∑ τ, g τ = 0  ⊢ 0 ≤ dressed a α P f g
  obtain ⟨Y, Yl, Yt, Y0, hY⟩ := exists_norm
  --> Y : (n : ℕ) → (Fin n × Fin n → ℝ) → ℝ
  --> Yl : Tendsto (fun n => ∫ (J : Fin n × Fin n → ℝ), Y n J ∂gaussPi (Fin n × Fin n)) atTop (𝓝 0)
  --> Yt : ∀ (n : ℕ), Tame (Y n);  Y0 : ∀ (n : ℕ) (J : Fin n × Fin n → ℝ), 0 ≤ Y n J
  --> hY : ∀ (n : ℕ) (J : Fin n × Fin n → ℝ) (x : Fin n → ℝ), |sk J x| ≤ (11 + 2 * √(Y n J)) * x ⬝ᵥ x
  have h1 : Null atTop fun n σ => joint a σ fun J => max 0 (-(dress α J σ f ⬝ᵥ dress α J σ g)) / n := by
    refine null_joint (fun n J => (2 * α ^ 2 + 1936 + 64 * Y n J) * C / n) (by tame) (by tame)
      (fun _ _ _ => by positivity) (fun n J => ?_) ?_
    --> n : ℕ;  J : Fin n × Fin n → ℝ
    --> ⊢ (gavg (exponent a J) fun x => max 0 (-(dress α J x f ⬝ᵥ dress α J x g)) / ↑n) ≤ (2 * α ^ 2 + 1936 + 64 * Y n J) * C / ↑n
    · rw [gavg_div]
      --> ⊢ (gavg (exponent a J) fun x => …) / ↑n ≤ …
      gcongr
      --> ⊢ (gavg (exponent a J) fun x => max 0 (-(dress α J x f ⬝ᵥ dress α J x g))) ≤ (2 * α ^ 2 + 1936 + 64 * Y n J) * C
      refine hC n J (fun y => α • y + field J y) ⟨fun _ _ => ?_, fun _ _ => ?_⟩ _ (by positivity [Y0 n J]) fun y => ?_
      --> x✝¹ x✝ : Fin n → ℝ
      --> ⊢ α • (x✝¹ + x✝) + field J (x✝¹ + x✝) = α • x✝¹ + field J x✝¹ + (α • x✝ + field J x✝)
      · rw [field_add]; /-> ⊢ α • (x✝¹ + x✝) + (field J x✝¹ + field J x✝) = α • x✝¹ + field J x✝¹ + (α • x✝ + field J x✝) -/ module
      --> x✝ : Fin n → ℝ  ⊢ α • x✝¹ • x✝ + field J (x✝¹ • x✝) = x✝¹ • (α • x✝ + field J x✝)
      · rw [field_smul]; /-> ⊢ α • x✝¹ • x✝ + x✝¹ • field J x✝ = x✝¹ • (α • x✝ + field J x✝) -/ module
      --> y : Fin n → ℝ
      --> ⊢ (α • y + field J y) ⬝ᵥ (α • y + field J y) ≤ (2 * α ^ 2 + 1936 + 64 * Y n J) * y ⬝ᵥ y
      have h1 := field_dot_le J y (by positivity) (hY n J)
      --> h1 : field J y ⬝ᵥ field J y ≤ 4 * (11 + 2 * √(Y n J)) ^ 2 * y ⬝ᵥ y
      have h2 := dot_self_nonneg (α • y - field J y)
      --> h2 : 0 ≤ (α • y - field J y) ⬝ᵥ (α • y - field J y)
      have h3 := dot_self_nonneg y
      --> h3 : 0 ≤ y ⬝ᵥ y
      grw [add_sq_le, mul_pow, sq_sqrt (Y0 n J)] at h1
      --> h1 : field J y ⬝ᵥ field J y ≤ 4 * (2 * (11 ^ 2 + 2 ^ 2 * Y n J)) * y ⬝ᵥ y
      simp only [dotProduct_add, add_dotProduct, dotProduct_sub, sub_dotProduct, dotProduct_smul, smul_dotProduct,
        smul_eq_mul] at h2 ⊢
      --> h2 : 0 ≤ α * (α * y ⬝ᵥ y - field J y ⬝ᵥ y) - (α * y ⬝ᵥ field J y - field J y ⬝ᵥ field J y)
      --> ⊢ α * (α * y ⬝ᵥ y + field J y ⬝ᵥ y) + (α * y ⬝ᵥ field J y + field J y ⬝ᵥ field J y) ≤ …
      linarith
    --> ⊢ Tendsto (fun n => ∫ (J : Fin n × Fin n → ℝ), (2 * α ^ 2 + 1936 + 64 * Y n J) * C / ↑n ∂gaussPi (Fin n × Fin n)) atTop (𝓝 0)
    · simp (disch := tame) only [integral_div, integral_mul_const, integral_add (f := fun _ => _ + (1936 : ℝ)),
        integral_const_mul, integral_const, probReal_univ]
      --> ⊢ Tendsto (fun n => (1 • (2 * α ^ 2 + 1936) + 64 * ∫ (a : Fin n × Fin n → ℝ), Y n a ∂gaussPi (Fin n × Fin n)) * C / ↑n) atTop (𝓝 0)
      exact (((Yl.const_mul _).const_add _).mul_const _).div_atTop tendsto_natCast_atTop_atTop
  have e : dressed a α P (f + g) (f + g) = dressed a α P f f + dressed a α P g g + 2 * dressed a α P f g := by
    simp only [dressed, ← dot_mul_left, ← dot_fun_add, test_add, react, gram_add, gram_comm (f := f + g),
      gram_comm (f := g) (g := f)]
    congr 1 with s
    --> s : Loop N  ⊢ (long)
    ring
  have := h.neBot
  --> this : U.NeBot
  suffices dressed a α P f f + dressed a α P g g ≤ dressed a α P (f + g) (f + g) + 0 * 2 by linarith
  refine le_of_tendsto_of_tendsto' ((h.square hf α).add (h.square hg α))
    ((h.square (by simp [sum_add_distrib, hf, hg]) α).add ((h.null (h1.mono_left h.le)).mul_const 2)) fun x => ?_
  --> x : (n : ℕ) × Conf n N
  --> ⊢ (joint a x.snd fun J => dress α J x.snd f ⬝ᵥ dress α J x.snd f) / ↑x.fst / law a x.snd + (joint a x.snd fun J => dress α J x.snd g ⬝ᵥ dress α J x.snd g) / ↑x.fst / law a x.snd ≤ (joint a x.snd fun J => dress α J x.snd (f + g) ⬝ᵥ dress α J x.snd (f + g)) / ↑x.fst / law a x.snd + (joint a x.snd fun J => max 0 (-(dress α J x.snd f ⬝ᵥ dress α J x.snd g)) / ↑x.fst) / law a x.snd * 2
  have := law_pos a x.2
  --> this : 0 < law a x.snd
  simp only [joint_div, div_mul_eq_mul_div, ← add_div, ← joint_mul]
  --> ⊢ (… + joint a x.snd …) / ↑x.fst / law a x.snd ≤ (… + joint a x.snd fun J => … * 2) / ↑x.fst / law a x.snd
  rw [← joint_add (by tame) (by tame), ← joint_add (by tame) (by tame)]
  --> ⊢ (joint a x.snd fun J => … + …) / ↑x.fst / law a x.snd ≤ (joint a x.snd fun J => … + …) / ↑x.fst / law a x.snd
  gcongr
  --> ⊢ … ≤ joint a x.snd …
  refine joint_mono (by tame) (by tame) fun J => ?_
  --> J : Fin x.fst × Fin x.fst → ℝ
  --> ⊢ dress α J x.snd f ⬝ᵥ dress α J x.snd f + dress α J x.snd g ⬝ᵥ dress α J x.snd g ≤ dress α J x.snd (f + g) ⬝ᵥ dress α J x.snd (f + g) + max 0 (-(dress α J x.snd f ⬝ᵥ dress α J x.snd g)) * 2
  have : dress α J x.2 (f + g) = dress α J x.2 f + dress α J x.2 g := by
    ext
    --> x✝ : Fin x.fst  ⊢ dress α J x.snd (f + g) x✝ = (dress α J x.snd f + dress α J x.snd g) x✝
    simp only [dress, Pi.add_apply, ↓field_test, test_add, add_mul, sum_add_distrib]
    --> ⊢ α * (test f (x.snd x✝) + test g (x.snd x✝)) + (∑ x_1, f x_1 * field J (fun j => sign (x.snd j x_1)) x✝ + ∑ x_1, g x_1 * field J (fun j => sign (x.snd j x_1)) x✝) = α * test f (x.snd x✝) + ∑ x_1, f x_1 * field J (fun j => sign (x.snd j x_1)) x✝ + (α * test g (x.snd x✝) + ∑ x_1, g x_1 * field J (fun j => sign (x.snd j x_1)) x✝)
    ring
  simp only [this, add_dotProduct, dotProduct_add]
  --> ⊢ … ≤ dress α J x.snd f ⬝ᵥ dress α J x.snd f + dress α J x.snd g ⬝ᵥ dress α J x.snd f + (dress α J x.snd f ⬝ᵥ dress α J x.snd g + dress α J x.snd g ⬝ᵥ dress α J x.snd g) + …
  linarith [le_max_right 0 (-(dress α J x.2 f ⬝ᵥ dress α J x.2 g)), dotProduct_comm (dress α J x.2 f) (dress α J x.2 g)]

end Follows

end

end QSK.Cavity
end

section -- Many.Guerra
/-! U2: Guerra's bound at zero temperature, by induction on the steps. -/

namespace QSK.Many

open MeasureTheory ProbabilityTheory Real Filter Topology

variable {S ι κ : Type*} [Fintype S] [Fintype ι] [Fintype κ]

/-- The curves along which we interpolate. -/
noncomputable def arc (u v : S → ℝ) (s : ℝ) : ℝ × (S → ℝ) := (s, fun i => cos s * u i + sin s * v i)

/-- `F` is a positive increasing subsolution of the backward heat equation with the matrix `Δ`. -/
structure Subsol (Δ : S → S → ℝ) (F Fs : ℝ × (S → ℝ) → ℝ) (Fx : S → ℝ × (S → ℝ) → ℝ)
    (Fxx : S → S → ℝ × (S → ℝ) → ℝ) : Prop where
  pos : LogLin F
  ts : Tame Fs
  tx : ∀ i, Tame (Fx i)
  txx : ∀ i j, Tame (Fxx i j)
  curve : ∀ u v s, HasDerivAt (fun s => F (arc u v s))
    (Fs (arc u v s) + ∑ i, (-sin s * u i + cos s * v i) * Fx i (arc u v s)) s
  line : ∀ i s x v, HasDerivAt (fun t : ℝ => Fx i (s, x + t • v)) (∑ j, v j * Fxx i j (s, x)) 0
  line₀ : ∀ s x v, HasDerivAt (fun t : ℝ => F (s, x + t • v)) (∑ j, v j * Fx j (s, x)) 0
  mono : ∀ i p, 0 ≤ Fx i p
  sub : ∀ p, 0 ≤ sin p.1 * cos p.1 → 0 ≤ Fs p + ∑ i, ∑ j, sin p.1 * cos p.1 * Δ i j * Fxx i j p

/-- Some subsolution goes from `P` to `Q`. -/
def Interp (Δ : S → S → ℝ) (P Q : (S → ℝ) → ℝ) : Prop :=
  ∃ F Fs Fx Fxx, Subsol Δ F Fs Fx Fxx ∧ P = (fun x => F (0, x)) ∧ Q = fun x => F (π / 2, x)

variable {Δ Δ' : S → S → ℝ} {P Q : (S → ℝ) → ℝ}

theorem Interp.logLin (h : Interp Δ P Q) : LogLin P ∧ LogLin Q := by
  obtain ⟨F, _, _, _, h, rfl, rfl⟩ := h
  --> F w✝² : ℝ × (S → ℝ) → ℝ;  w✝¹ : S → ℝ × (S → ℝ) → ℝ;  w✝ : S → S → ℝ × (S → ℝ) → ℝ
  --> h : Subsol Δ F w✝² w✝¹ w✝  ⊢ (LogLin fun x => F (0, x)) ∧ LogLin fun x => F (π / 2, x)
  exact ⟨h.pos.comp (by tame), h.pos.comp (by tame)⟩

theorem Interp.le (h : Interp (fun _ _ => 0) P Q) : P 0 ≤ Q 0 := by
  obtain ⟨F, _, _, _, h, rfl, rfl⟩ := h
  --> F w✝² : ℝ × (S → ℝ) → ℝ;  w✝¹ : S → ℝ × (S → ℝ) → ℝ;  w✝ : S → S → ℝ × (S → ℝ) → ℝ
  --> h : Subsol (fun x x_1 => 0) F w✝² w✝¹ w✝  ⊢ (fun x => F (0, x)) 0 ≤ (fun x => F (π / 2, x)) 0
  simpa [arc, Pi.zero_def] using le_of_smart_deriv (c := 0) (h.curve 0 0) fun s hs => by simpa using h.sub (arc 0 0 s) hs

theorem Interp.base [Nonempty S] (H : S → ℝ) {β η : ℝ} (hβ : 0 ≤ β) (h : ∀ i, -η ≤ Δ i i) :
    Interp Δ (fun x => ∑ i, exp (β * (H i + x i))) fun x => ∑ i, exp (β * (H i + x i + β * η / 2)) := by
  classical
  obtain ⟨e, he⟩ : ∃ e : S → ℝ × (S → ℝ) → ℝ, ∀ i, e i = fun p => exp (β * (H i + p.2 i + β * η / 2 * (sin p.1 * sin p.1))) :=
    ⟨_, fun _ => rfl⟩
  have l i : LogLin (e i) := by rw [he]; /-> ⊢ LogLin fun p => rexp (β * (H i + p.2 i + β * η / 2 * (sin p.1 * sin p.1))) -/ tame
  have d i s x (v : S → ℝ) : HasDerivAt (fun t : ℝ => e i (s, x + t • v)) (v i * (β * e i (s, x))) 0 := by
    simp only [he]
    --> ⊢ HasDerivAt (fun t => rexp (β * (H i + (x + t • v) i + β * η / 2 * (sin s * sin s)))) (v i * (β * rexp (β * (H i + x i + β * η / 2 * (sin s * sin s))))) 0
    exact (((((hasDerivAt_mul_const (v i)).const_add _).const_add _).add_const _).const_mul β).exp.congr_deriv (by ring_nf)
  refine ⟨fun p => ∑ i, e i p, fun p => ∑ i, β ^ 2 * η * (sin p.1 * cos p.1) * e i p, fun i p => β * e i p,
    fun i j p => (if i = j then β ^ 2 else 0) * e i p,
    ⟨by tame, by tame, by tame, by tame, fun u v s => ?_, fun i s x v => ((d i s x v).const_mul β).congr_deriv ?_,
      fun s x v => .fun_sum fun i _ => d i s x v, fun i p => mul_nonneg hβ ((l i).1 p).le, fun p hp => ?_⟩,
    by simp [he], by simp [he]⟩
  --> u v : S → ℝ;  s : ℝ
  --> ⊢ HasDerivAt (fun s => ∑ i, e i (arc u v s)) (∑ i, β ^ 2 * η * (sin (arc u v s).1 * cos (arc u v s).1) * e i (arc u v s) + ∑ i, (-sin s * u i + cos s * v i) * (β * e i (arc u v s))) s
  · simp only [← Finset.sum_add_distrib, he, arc]
    --> ⊢ HasDerivAt (fun s => ∑ i, rexp (β * (H i + (cos s * u i + sin s * v i) + β * η / 2 * (sin s * sin s)))) (∑ x, (β ^ 2 * η * (sin s * cos s) * rexp (β * (H x + (cos s * u x + sin s * v x) + β * η / 2 * (sin s * sin s))) + (-sin s * u x + cos s * v x) * (β * rexp (β * (H x + (cos s * u x + sin s * v x) + β * η / 2 * (sin s * sin s)))))) s
    exact .fun_sum fun i _ => ((((((hasDerivAt_cos s).mul_const _).fun_add ((hasDerivAt_sin s).mul_const _)).const_add _).fun_add
      (((hasDerivAt_sin s).fun_mul (hasDerivAt_sin s)).const_mul _)).const_mul β).exp.congr_deriv (by ring)
  --> i : S;  s : ℝ;  x v : S → ℝ
  --> ⊢ β * (v i * (β * e i (s, x))) = ∑ j, v j * ((if i = j then β ^ 2 else 0) * e i (s, x))
  · simp only [ite_mul, mul_ite, zero_mul, mul_zero, Fintype.sum_ite_eq]
    --> ⊢ β * (v i * (β * e i (s, x))) = v i * (β ^ 2 * e i (s, x))
    ring
  --> p : ℝ × (S → ℝ);  hp : 0 ≤ sin p.1 * cos p.1
  --> ⊢ 0 ≤ ∑ i, β ^ 2 * η * (sin p.1 * cos p.1) * e i p + ∑ i, ∑ j, sin p.1 * cos p.1 * Δ i j * ((if i = j then β ^ 2 else 0) * e i p)
  · simp only [ite_mul, mul_ite, zero_mul, mul_zero, Fintype.sum_ite_eq, ← Finset.sum_add_distrib]
    --> ⊢ 0 ≤ ∑ x, (β ^ 2 * η * (sin p.1 * cos p.1) * e x p + sin p.1 * cos p.1 * Δ x x * (β ^ 2 * e x p))
    refine Finset.sum_nonneg fun i _ => ?_
    --> i : S;  x✝ : i ∈ Finset.univ
    --> ⊢ 0 ≤ β ^ 2 * η * (sin p.1 * cos p.1) * e i p + sin p.1 * cos p.1 * Δ i i * (β ^ 2 * e i p)
    have := (l i).1 p
    --> this : 0 < e i p
    grw [← h]
    --> ⊢ 0 ≤ β ^ 2 * η * (sin p.1 * cos p.1) * e i p + sin p.1 * cos p.1 * -η * (β ^ 2 * e i p)
    linarith

theorem Interp.rpow (h : Interp Δ P Q) (hΔ : ∀ i j, Δ i j ≤ 0) {θ : ℝ} (h0 : 0 ≤ θ) (h1 : θ ≤ 1) :
    Interp Δ (fun x => P x ^ θ) fun x => Q x ^ θ := by
  obtain ⟨F, Fs, Fx, Fxx, ⟨pos, ts, tx, txx, curve, line, line₀, mono, sub⟩, rfl, rfl⟩ := h
  --> F Fs : ℝ × (S → ℝ) → ℝ;  Fx : S → ℝ × (S → ℝ) → ℝ;  Fxx : S → S → ℝ × (S → ℝ) → ℝ;  pos : LogLin F
  --> ts : Tame Fs;  tx : ∀ (i : S), Tame (Fx i);  txx : ∀ (i j : S), Tame (Fxx i j)
  --> curve : ∀ (u v : S → ℝ) (s : ℝ), HasDerivAt (fun s => F (arc u v s)) (Fs (arc u v s) + ∑ i, (-sin s * u i + cos s * v i) * Fx i (arc u v s)) s
  --> line : ∀ (i : S) (s : ℝ) (x v : S → ℝ), HasDerivAt (fun t => Fx i (s, x + t • v)) (∑ j, v j * Fxx i j (s, x)) 0
  --> line₀ : ∀ (s : ℝ) (x v : S → ℝ), HasDerivAt (fun t => F (s, x + t • v)) (∑ j, v j * Fx j (s, x)) 0
  --> mono : ∀ (i : S) (p : ℝ × (S → ℝ)), 0 ≤ Fx i p
  --> sub : ∀ (p : ℝ × (S → ℝ)), 0 ≤ sin p.1 * cos p.1 → 0 ≤ Fs p + ∑ i, ∑ j, sin p.1 * cos p.1 * Δ i j * Fxx i j p
  --> ⊢ Interp Δ (fun x => (fun x => F (0, x)) x ^ θ) fun x => (fun x => F (π / 2, x)) x ^ θ
  have ne p : F p ≠ 0 := (pos.1 p).ne'
  have nn p c : 0 ≤ θ * F p ^ (c : ℝ) := mul_nonneg h0 (rpow_nonneg (pos.1 p).le _)
  refine ⟨fun p => F p ^ θ, fun p => θ * F p ^ (θ - 1) * Fs p, fun i p => θ * F p ^ (θ - 1) * Fx i p,
    fun i j p => θ * F p ^ (θ - 1) * Fxx i j p + θ * F p ^ (θ - 1 - 1) * (θ - 1) * Fx i p * Fx j p,
    ⟨by tame, by tame, by tame, by tame, fun u v s => ((curve u v s).rpow_const (.inl (ne _))).congr_deriv ?_,
      fun i s x v => ((((line₀ s x v).rpow_const (.inl (ne _))).const_mul θ).fun_mul (line i s x v)).congr_deriv ?_,
      fun s x v => ((line₀ s x v).rpow_const (.inl (ne _))).congr_deriv ?_, fun i p => mul_nonneg (nn ..) (mono ..),
      fun p hp => (mul_nonneg (nn p (θ - 1)) (sub p hp)).trans ?_⟩, rfl, rfl⟩
  --> u v : S → ℝ;  s : ℝ
  --> ⊢ (Fs (arc u v s) + ∑ i, (-sin s * u i + cos s * v i) * Fx i (arc u v s)) * θ * F (arc u v s) ^ (θ - 1) = θ * F (arc u v s) ^ (θ - 1) * Fs (arc u v s) + ∑ i, (-sin s * u i + cos s * v i) * (θ * F (arc u v s) ^ (θ - 1) * Fx i (arc u v s))
  · simp only [mul_left_comm (_ + _), ← Finset.mul_sum]
    --> ⊢ … = … + θ * F (arc u v s) ^ (θ - 1) * ∑ i, (-sin s * u i + cos s * v i) * Fx i (arc u v s)
    ring
  --> i : S;  s : ℝ;  x v : S → ℝ
  --> ⊢ θ * ((∑ j, v j * Fx j (s, x)) * (θ - 1) * F (s, x + 0 • v) ^ (θ - 1 - 1)) * Fx i (s, x + 0 • v) + θ * F (s, x + 0 • v) ^ (θ - 1) * ∑ j, v j * Fxx i j (s, x) = ∑ j, v j * (θ * F (s, x) ^ (θ - 1) * Fxx i j (s, x) + θ * F (s, x) ^ (θ - 1 - 1) * (θ - 1) * Fx i (s, x) * Fx j (s, x))
  · simp only [mul_add, Finset.sum_add_distrib, mul_left_comm (v _), ← Finset.mul_sum, zero_smul, add_zero]
    --> ⊢ θ * ((∑ j, v j * Fx j (s, x)) * (θ - 1) * F (s, x) ^ (θ - 1 - 1)) * Fx i (s, x) + θ * F (s, x) ^ (θ - 1) * ∑ j, v j * Fxx i j (s, x) = θ * F (s, x) ^ (θ - 1) * ∑ i_1, v i_1 * Fxx i i_1 (s, x) + … * ∑ i, v i * Fx i (s, x)
    ring
  --> s : ℝ;  x v : S → ℝ
  --> ⊢ (∑ j, v j * Fx j (s, x)) * θ * F (s, x + 0 • v) ^ (θ - 1) = ∑ j, v j * (θ * F (s, x) ^ (θ - 1) * Fx j (s, x))
  · simp only [mul_left_comm (v _), ← Finset.mul_sum, zero_smul, add_zero]
    --> ⊢ (∑ j, v j * Fx j (s, x)) * θ * F (s, x) ^ (θ - 1) = θ * F (s, x) ^ (θ - 1) * ∑ i, v i * Fx i (s, x)
    ring
  --> p : ℝ × (S → ℝ);  hp : 0 ≤ sin p.1 * cos p.1
  --> ⊢ θ * F p ^ (θ - 1) * (Fs p + ∑ i, ∑ j, sin p.1 * cos p.1 * Δ i j * Fxx i j p) ≤ θ * F p ^ (θ - 1) * Fs p + ∑ i, ∑ j, sin p.1 * cos p.1 * Δ i j * (θ * F p ^ (θ - 1) * Fxx i j p + θ * F p ^ (θ - 1 - 1) * (θ - 1) * Fx i p * Fx j p)
  · simp only [mul_add, Finset.mul_sum]
    --> ⊢ θ * F p ^ (θ - 1) * Fs p + ∑ x, ∑ i, θ * F p ^ (θ - 1) * (sin p.1 * cos p.1 * Δ x i * Fxx x i p) ≤ θ * F p ^ (θ - 1) * Fs p + ∑ x, ∑ x_1, (sin p.1 * cos p.1 * Δ x x_1 * (θ * F p ^ (θ - 1) * Fxx x x_1 p) + sin p.1 * cos p.1 * Δ x x_1 * (θ * F p ^ (θ - 1 - 1) * (θ - 1) * Fx x p * Fx x_1 p))
    gcongr _ + ∑ i, ∑ j, ?_ with i _ j
    --> i : S;  a✝¹ : i ∈ Finset.univ;  j : S;  a✝ : j ∈ Finset.univ
    --> ⊢ θ * F p ^ (θ - 1) * (sin p.1 * cos p.1 * Δ i j * Fxx i j p) ≤ sin p.1 * cos p.1 * Δ i j * (θ * F p ^ (θ - 1) * Fxx i j p) + sin p.1 * cos p.1 * Δ i j * (θ * F p ^ (θ - 1 - 1) * (θ - 1) * Fx i p * Fx j p)
    linarith [mul_nonneg (mul_nonneg (mul_nonneg hp (neg_nonneg.2 (hΔ i j))) (mul_nonneg (nn p (θ - 1 - 1)) (sub_nonneg.2 h1)))
      (mul_nonneg (mono i p) (mono j p))]

theorem integral_sum_mul {f : S → (ι → ℝ) → ℝ} (c : S → ℝ) (h : ∀ i, Tame (f i)) :
    ∫ g, ∑ i, c i * f i g ∂gaussPi ι = ∑ i, c i * ∫ g, f i g ∂gaussPi ι :=
  (integral_finsetSum _ (by tame)).trans (by simp only [integral_const_mul])

theorem line_conv {f : (S → ℝ) → ℝ} {f' : S → (S → ℝ) → ℝ} (A : S → ι → ℝ)
    (hd : ∀ x v, HasDerivAt (fun t : ℝ => f (x + t • v)) (∑ j, v j * f' j x) 0) (hf : Tame f) (hf' : ∀ j, Tame (f' j))
    (x v : S → ℝ) : HasDerivAt (fun t : ℝ => ∫ g, f (gfield (x + t • v) A g) ∂gaussPi ι)
      (∑ j, v j * ∫ g, f' j (gfield x A g) ∂gaussPi ι) 0 := by
  have e (t : ℝ) g : gfield (x + t • v) A g = gfield x A g + t • v := funext fun _ => add_right_comm ..
  rw [← integral_sum_mul _ (by tame)]
  --> ⊢ HasDerivAt … (∫ (g : ι → ℝ), ∑ i, v i * f' i (gfield x A g) ∂gaussPi ι) 0
  simpa only [e, zero_smul, add_zero] using hasDerivAt_gaussian (μ := gaussPi ι)
    (f := fun t g => f (gfield x A g + t • v)) (f' := fun t g => ∑ j, v j * f' j (gfield x A g + t • v))
    (fun s g => by
      --> s : ℝ;  g : ι → ℝ
      --> ⊢ HasDerivAt (fun x_1 => f (gfield x A g + x_1 • v)) (∑ j, v j * f' j (gfield x A g + s • v)) s
      have := hd (gfield x A g + s • v) v
      --> this : HasDerivAt (fun t => f (gfield x A g + s • v + t • v)) (∑ j, v j * f' j (gfield x A g + s • v)) 0
      rw [← sub_self s] at this
      --> this : HasDerivAt (fun t => f (gfield x A g + s • v + t • v)) (∑ j, v j * f' j (gfield x A g + s • v)) (s - s)
      simpa [sub_smul] using this.comp_sub_const s s) (by tame) (by tame) 0

@[fun_prop] theorem Bdd.smart {α ι κ : Type*} [MeasurableSpace α] {s : α → ℝ} (A : ι → ℝ) (B : κ → ℝ) (i : ι ⊕ κ)
    (h : Measurable s) : Bdd fun x => smart (s x) A B i := by
  cases i
  --> val✝ : ι  ⊢ Bdd fun x => Many.smart (s x) A B (Sum.inl val✝)
  exacts [(Bdd.cos h).mul (.const _), (Bdd.sin h).mul (.const _)]

theorem smart_dot_eq (s : ℝ) (A : ι → ℝ) (B : κ → ℝ) (g : ι ⊕ κ → ℝ) :
    smart s A B ⬝ᵥ g = cos s * A ⬝ᵥ (g ∘ .inl) + sin s * B ⬝ᵥ (g ∘ .inr) := by
  simp [smart, dotProduct, Finset.mul_sum, mul_assoc]

theorem Interp.conv (h : Interp Δ P Q) (A : S → ι → ℝ) (B : S → κ → ℝ)
    (hΔ : ∀ i j, Δ i j = B i ⬝ᵥ B j - A i ⬝ᵥ A j + Δ' i j) :
    Interp Δ' (fun x => ∫ g, P (gfield x A g) ∂gaussPi ι) fun x => ∫ g, Q (gfield x B g) ∂gaussPi κ := by
  obtain ⟨lP, lQ⟩ := h.logLin
  --> lP : LogLin P;  lQ : LogLin Q
  obtain ⟨F, Fs, Fx, Fxx, ⟨pos, ts, tx, txx, curve, line, line₀, mono, sub⟩, rfl, rfl⟩ := h
  --> F Fs : ℝ × (S → ℝ) → ℝ;  Fx : S → ℝ × (S → ℝ) → ℝ;  Fxx : S → S → ℝ × (S → ℝ) → ℝ;  pos : LogLin F
  --> ts : Tame Fs;  tx : ∀ (i : S), Tame (Fx i);  txx : ∀ (i j : S), Tame (Fxx i j)
  --> curve : ∀ (u v : S → ℝ) (s : ℝ), HasDerivAt (fun s => F (arc u v s)) (Fs (arc u v s) + ∑ i, (-sin s * u i + cos s * v i) * Fx i (arc u v s)) s
  --> line : ∀ (i : S) (s : ℝ) (x v : S → ℝ), HasDerivAt (fun t => Fx i (s, x + t • v)) (∑ j, v j * Fxx i j (s, x)) 0
  --> line₀ : ∀ (s : ℝ) (x v : S → ℝ), HasDerivAt (fun t => F (s, x + t • v)) (∑ j, v j * Fx j (s, x)) 0
  --> mono : ∀ (i : S) (p : ℝ × (S → ℝ)), 0 ≤ Fx i p
  --> sub : ∀ (p : ℝ × (S → ℝ)), 0 ≤ sin p.1 * cos p.1 → 0 ≤ Fs p + ∑ i, ∑ j, sin p.1 * cos p.1 * Δ i j * Fxx i j p
  --> lP : LogLin fun x => F (0, x);  lQ : LogLin fun x => F (π / 2, x)
  --> ⊢ Interp Δ' (fun x => ∫ (g : ι → ℝ), (fun x => F (0, x)) (gfield x A g) ∂gaussPi ι) fun x => ∫ (g : κ → ℝ), (fun x => F (π / 2, x)) (gfield x B g) ∂gaussPi κ
  let T (p : ℝ × (S → ℝ)) (g : ι ⊕ κ → ℝ) := (p.1, gfield p.2 (fun i => smart p.1 (A i) (B i)) g)
  have lT : Lin fun p : (ℝ × (S → ℝ)) × (ι ⊕ κ → ℝ) => T p.1 p.2 := by unfold T; /-> ⊢ Lin fun p => (p.1.1, gfield p.1.2 (fun i => smart p.1.1 (A i) (B i)) p.2) -/ tame
  have lT' p : Lin (T p) := lT.comp (.prodMk (.const p) .id)
  have tF := pos.tame
  --> tF : Tame F
  refine ⟨fun p => ∫ g, F (T p g) ∂gaussPi _,
    fun p => ∫ g, Fs (T p g) + ∑ i, ∑ j, sin p.1 * cos p.1 * (B i ⬝ᵥ B j - A i ⬝ᵥ A j) * Fxx i j (T p g) ∂gaussPi _,
    fun i p => ∫ g, Fx i (T p g) ∂gaussPi _, fun i j p => ∫ g, Fxx i j (T p g) ∂gaussPi _,
    ⟨.integral (pos.comp lT), .integral ((ts.comp lT).add (.sum _ fun i => .sum _ fun j => .mul (by tame) ((txx i j).comp lT))),
      fun i => .integral ((tx i).comp lT), fun i j => .integral ((txx i j).comp lT), fun u v s => ?_,
      fun i s => line_conv (f := fun x => Fx i (s, x)) (fun i => smart s (A i) (B i)) (line i s) (by tame) (by tame),
      fun s => line_conv (f := fun x => F (s, x)) (fun i => smart s (A i) (B i)) (line₀ s) (by tame) (by tame),
      fun i p => integral_nonneg fun _ => mono .., fun p hp => ?_⟩,
    funext fun x => (integral_smart_zero A B x lP.tame.1).symm, funext fun x => (integral_smart_one A B x lQ.tame.1).symm⟩
  --> u v : S → ℝ;  s : ℝ
  --> ⊢ HasDerivAt (fun s => ∫ (g : ι ⊕ κ → ℝ), F (T (arc u v s) g) ∂gaussPi (ι ⊕ κ)) (∫ (g : ι ⊕ κ → ℝ), Fs (T (arc u v s) g) + ∑ i, ∑ j, sin (arc u v s).1 * cos (arc u v s).1 * (B i ⬝ᵥ B j - A i ⬝ᵥ A j) * Fxx i j (T (arc u v s) g) ∂gaussPi (ι ⊕ κ) + ∑ i, (-sin s * u i + cos s * v i) * ∫ (g : ι ⊕ κ → ℝ), Fx i (T (arc u v s) g) ∂gaussPi (ι ⊕ κ)) s
  · have e s g : T (arc u v s) g = arc (gfield u A (g ∘ .inl)) (gfield v B (g ∘ .inr)) s :=
      Prod.ext rfl (funext fun i => by simp only [T, arc, gfield, smart_dot_eq]; /-> g : ι ⊕ κ → ℝ;  i : S  ⊢ cos s * u i + sin s * v i + (cos s * A i ⬝ᵥ g ∘ Sum.inl + sin s * B i ⬝ᵥ g ∘ Sum.inr) = cos s * (u i + A i ⬝ᵥ g ∘ Sum.inl) + sin s * (v i + B i ⬝ᵥ g ∘ Sum.inr) -/ ring)
    refine (hasDerivAt_gaussian
      (f' := fun s g => Fs (T (arc u v s) g) + ∑ i, smart (s + π / 2) (A i) (B i) ⬝ᵥ g * Fx i (T (arc u v s) g)
        + ∑ i, (-sin s * u i + cos s * v i) * Fx i (T (arc u v s) g))
      (fun s g => ?_) (fun s => tF.comp (lT' _)) (fun c hc _ => ?_) s).congr_deriv ?_
    --> g : ι ⊕ κ → ℝ
    --> ⊢ HasDerivAt (fun x => F (T (arc u v x) g)) (Fs (T (arc u v s) g) + ∑ i, smart (s + π / 2) (A i) (B i) ⬝ᵥ g * Fx i (T (arc u v s) g) + ∑ i, (-sin s * u i + cos s * v i) * Fx i (T (arc u v s) g)) s
    · simp only [e, add_assoc, ← Finset.sum_add_distrib]
      --> ⊢ HasDerivAt (fun x => F (arc (gfield u A (g ∘ Sum.inl)) (gfield v B (g ∘ Sum.inr)) x)) (Fs (arc (gfield u A (g ∘ Sum.inl)) (gfield v B (g ∘ Sum.inr)) s) + ∑ x, (smart (s + π / 2) (A x) (B x) ⬝ᵥ g * Fx x (arc (gfield u A (g ∘ Sum.inl)) (gfield v B (g ∘ Sum.inr)) s) + (-sin s * u x + cos s * v x) * Fx x (arc (gfield u A (g ∘ Sum.inl)) (gfield v B (g ∘ Sum.inr)) s))) s
      refine (curve ..).congr_deriv (congrArg _ (Finset.sum_congr rfl fun i _ => ?_))
      --> i : S;  x✝ : i ∈ Finset.univ
      --> ⊢ (-sin s * gfield u A (g ∘ Sum.inl) i + cos s * gfield v B (g ∘ Sum.inr) i) * Fx i … = smart (s + π / 2) (A i) (B i) ⬝ᵥ g * Fx i … + (-sin s * u i + cos s * v i) * Fx i …
      simp only [gfield, smart_dot_eq, cos_add_pi_div_two, sin_add_pi_div_two]
      --> ⊢ (-sin s * (u i + A i ⬝ᵥ g ∘ Sum.inl) + cos s * (v i + B i ⬝ᵥ g ∘ Sum.inr)) * … = (-sin s * A i ⬝ᵥ g ∘ Sum.inl + cos s * B i ⬝ᵥ g ∘ Sum.inr) * … + …
      ring
    --> c : ℝ → ℝ;  hc : Bdd c;  x✝ : Measurable c
    --> ⊢ Tame fun p => Fs (T (arc u v (c p.1)) p.2) + ∑ i, smart (c p.1 + π / 2) (A i) (B i) ⬝ᵥ p.2 * Fx i (T (arc u v (c p.1)) p.2) + ∑ i, (-sin (c p.1) * u i + cos (c p.1) * v i) * Fx i (T (arc u v (c p.1)) p.2)
    · have := lT.comp (f := fun p : ℝ × (ι ⊕ κ → ℝ) => (arc u v (c p.1), p.2)) (by unfold arc; /-> ⊢ Lin fun p => ((c p.1, fun i => cos (c p.1) * u i + sin (c p.1) * v i), p.2) -/ tame)
      --> this : Lin fun x => T (arc u v (c x.1), x.2).1 (arc u v (c x.1), x.2).2
      refine ((ts.comp this).add ?_).add ?_ <;> exact .sum _ fun i => .mul (by tame) ((tx i).comp this)
    --> ⊢ ∫ (y : ι ⊕ κ → ℝ), Fs (T (arc u v s) y) + ∑ i, smart (s + π / 2) (A i) (B i) ⬝ᵥ y * Fx i (T (arc u v s) y) + ∑ i, (-sin s * u i + cos s * v i) * Fx i (T (arc u v s) y) ∂gaussPi (ι ⊕ κ) = … + …
    have := lT' (arc u v s)
    --> this : Lin (T (arc u v s))
    rw [integral_add (by tame) (by tame), integral_sum_mul _ (by tame), integral_add (by tame) (by tame),
      integral_add (by tame) (by tame), integral_finsetSum _ (by tame), integral_finsetSum _ (by tame)]
    refine congrArg (_ + · + _) (Finset.sum_congr rfl fun i _ => ?_)
    --> i : S;  x✝ : i ∈ Finset.univ
    --> ⊢ ∫ (a : ι ⊕ κ → ℝ), smart (s + π / 2) (A i) (B i) ⬝ᵥ a * Fx i (T (arc u v s) a) ∂gaussPi (ι ⊕ κ) = ∫ (a : ι ⊕ κ → ℝ), ∑ j, … * Fxx i j (T (arc u v s) a) ∂gaussPi (ι ⊕ κ)
    refine stein (fun g => ?_) (by tame) (by tame)
    --> g : ι ⊕ κ → ℝ
    --> ⊢ HasDerivAt (fun t => Fx i (T (arc u v s) (g + t • smart (s + π / 2) (A i) (B i)))) (∑ j, … * Fxx i j (T (arc u v s) g)) 0
    refine (line i s (T (arc u v s) g).2 _).congr_of_eventuallyEq
      (.of_forall fun t => congrArg (Fx i) (Prod.ext rfl (funext fun j => ?_)))
    --> t : ℝ;  j : S  ⊢ ….2 j = (s, (T (arc u v s) g).2 + t • fun j => …).2 j
    simp [T, gfield, arc, smart_dot_deriv, add_assoc, dotProduct_comm (A j) (A i), dotProduct_comm (B j) (B i)]
  --> p : ℝ × (S → ℝ);  hp : 0 ≤ sin p.1 * cos p.1
  --> ⊢ 0 ≤ ∫ (g : ι ⊕ κ → ℝ), Fs (T p g) + ∑ i, ∑ j, sin p.1 * cos p.1 * (B i ⬝ᵥ B j - A i ⬝ᵥ A j) * Fxx i j (T p g) ∂gaussPi (ι ⊕ κ) + ∑ i, ∑ j, sin p.1 * cos p.1 * Δ' i j * ∫ (g : ι ⊕ κ → ℝ), Fxx i j (T p g) ∂gaussPi (ι ⊕ κ)
  · have := lT' p
    --> this : Lin (T p)
    refine (integral_nonneg (μ := gaussPi _) fun g => sub (T p g) hp).trans_eq ?_
    --> ⊢ ∫ (x : ι ⊕ κ → ℝ), Fs (T p x) + ∑ i, ∑ j, sin (T p x).1 * cos (T p x).1 * Δ i j * Fxx i j (T p x) ∂gaussPi (ι ⊕ κ) = …
    simp only [hΔ, mul_add, add_mul, Finset.sum_add_distrib, ← add_assoc, show ∀ g, (T p g).1 = p.1 from fun _ => rfl]
    --> ⊢ ∫ (x : ι ⊕ κ → ℝ), Fs (T p x) + ∑ x_1, ∑ x_2, sin p.1 * cos p.1 * (B x_1 ⬝ᵥ B x_2 - A x_1 ⬝ᵥ A x_2) * Fxx x_1 x_2 (T p x) + ∑ x_1, ∑ x_2, sin p.1 * cos p.1 * Δ' x_1 x_2 * Fxx x_1 x_2 (T p x) ∂gaussPi (ι ⊕ κ) = …
    rw [integral_add (by tame) (by tame), integral_finsetSum _ (by tame)]
    --> ⊢ ∫ (a : ι ⊕ κ → ℝ), Fs (T p a) + ∑ x, ∑ x_1, sin p.1 * cos p.1 * (B x ⬝ᵥ B x_1 - A x ⬝ᵥ A x_1) * Fxx x x_1 (T p a) ∂gaussPi (ι ⊕ κ) + ∑ i, ∫ (a : ι ⊕ κ → ℝ), ∑ x, sin p.1 * cos p.1 * Δ' i x * Fxx i x (T p a) ∂gaussPi (ι ⊕ κ) = …
    exact congrArg _ (Finset.sum_congr rfl fun i _ => integral_sum_mul _ (by tame))

theorem exp_le_conv {γ c : ℝ} {i : S} (hP : Tame P) (h : ∀ x, exp (γ * (c + x i)) ≤ P x) (A : S → ι → ℝ) (x : S → ℝ) :
    exp (γ * (c + x i)) * exp (γ ^ 2 * A i ⬝ᵥ A i / 2) ≤ ∫ g, P (gfield x A g) ∂gaussPi ι := by
  refine le_trans (le_of_eq ?_) (integral_mono (f := fun g => exp (γ * (c + x i)) * exp ((γ • A i) ⬝ᵥ g)) (by tame)
    (by tame) fun g => le_trans ?_ (h _))
  --> ⊢ … = ∫ (x_1 : ι → ℝ), rexp (γ * (c + x i)) * rexp (γ • A i ⬝ᵥ x_1) ∂gaussPi ι
  · rw [integral_const_mul, integral_exp_dot]
    --> ⊢ rexp (γ * (c + x i)) * rexp (γ ^ 2 * A i ⬝ᵥ A i / 2) = rexp (γ * (c + x i)) * rexp (γ • A i ⬝ᵥ γ • A i / 2)
    simp [sq, mul_assoc]
  --> g : ι → ℝ
  --> ⊢ (fun g => rexp (γ * (c + x i)) * rexp (γ • A i ⬝ᵥ g)) g ≤ rexp (γ * (c + gfield x A g i))
  · simp [← exp_add, gfield, mul_add, add_assoc]

section
variable [Nonempty S] {n : ℕ} {m : S → Fin n → ℝ} {H : S → ℝ} {f : ℝ → ℝ} {β γ η : ℝ} {L : Steps}
  (hn : 0 < n) (hf : Lin f) (hH : ∀ i h, H i + m i ⬝ᵥ h ≤ ∑ k, f (h k))
  (hL : L.Valid) (h0 : 0 < γ) (hβ : γ ≤ β) (h1 : ∀ s ∈ L, γ ≤ s.1) (h2 : ∀ s ∈ L, s.1 ≤ β)
include hn hf hH hL h0 hβ h1 h2

theorem exists_interp {t : ℝ} (ht : 0 ≤ t) (hη : ∀ i, (m i ⬝ᵥ m i - n * (t + L.time)) ^ 2 / (2 * n) ≤ η) :
    ∃ P Q, Interp (fun i j => -((m i ⬝ᵥ m j - n * t) ^ 2 / (2 * n))) P Q ∧
      (∀ i x, exp (γ * (H i + n * L.moment t / 2 + x i)) ≤ P x) ∧
      ∀ h, Q (m · ⬝ᵥ h) ≤ exp (γ * (∑ k, L.flow f (h k) + (β * η / 2 + log (Fintype.card S) / β))) := by
  have down {γ β t : ℝ} {P Q} {a : S → (S → ℝ) → ℝ} {b : (Fin n → ℝ) → ℝ} (h0 : 0 < γ) (hβ : γ ≤ β)
      (I : Interp (fun i j => -((m i ⬝ᵥ m j - n * t) ^ 2 / (2 * n))) P Q) (hP : ∀ i x, exp (β * a i x) ≤ P x)
      (hQ : ∀ h, Q (m · ⬝ᵥ h) ≤ exp (β * b h)) : ∃ P Q, Interp (fun i j => -((m i ⬝ᵥ m j - n * t) ^ 2 / (2 * n))) P Q ∧
        (∀ i x, exp (γ * a i x) ≤ P x) ∧ ∀ h, Q (m · ⬝ᵥ h) ≤ exp (γ * b h) := by
    have b0 := h0.trans_le hβ
    --> b0 : 0 < β
    have p (x : ℝ) : exp (γ * x) = exp (β * x) ^ (γ / β) := by rw [← exp_mul]; /-> ⊢ rexp (γ * x) = rexp (β * x * (γ / β)) -/ field_simp
    have := (div_pos h0 b0).le
    --> this : 0 ≤ γ / β
    simp only [p]
    --> ⊢ ∃ P Q, … ∧ (∀ (i : S) (x : S → ℝ), rexp (β * a i x) ^ (γ / β) ≤ P x) ∧ ∀ (h : Fin n → ℝ), (Q fun x => m x ⬝ᵥ h) ≤ rexp (β * b h) ^ (γ / β)
    exact ⟨_, _, I.rpow (fun _ _ => neg_nonpos.2 (by positivity)) this ((div_le_one b0).2 hβ),
      fun i x => rpow_le_rpow (exp_nonneg _) (hP i x) this, fun h => rpow_le_rpow (I.logLin.2.1 _).le (hQ h) this⟩
  induction L generalizing t γ with
  | nil =>
    --> hL : Steps.Valid [];  h1 : ∀ s ∈ [], γ ≤ s.1;  h2 : ∀ s ∈ [], s.1 ≤ β
    --> hη : ∀ (i : S), (m i ⬝ᵥ m i - ↑n * (t + Steps.time [])) ^ 2 / (2 * ↑n) ≤ η
    --> ⊢ ∃ P Q, … ∧ (∀ (i : S) (x : S → ℝ), rexp (γ * (H i + ↑n * Steps.moment [] t / 2 + x i)) ≤ P x) ∧ ∀ (h : Fin n → ℝ), (Q fun x => m x ⬝ᵥ h) ≤ rexp (γ * (∑ k, Steps.flow [] f (h k) + …))
    have b0 := h0.trans_le hβ
    --> b0 : 0 < β
    refine down h0 hβ (.base H (η := η) b0.le (by simpa [time_nil] using hη)) (fun i x => ?_) fun h => ?_
    --> i : S;  x : S → ℝ
    --> ⊢ rexp (β * (H i + ↑n * Steps.moment [] t / 2 + x i)) ≤ ∑ i, rexp (β * (H i + x i))
    · exact le_trans (by simp [Steps.moment]) (Finset.single_le_sum (fun _ _ => exp_nonneg _) (Finset.mem_univ i))
    --> h : Fin n → ℝ  ⊢ ∑ i, rexp (β * (H i + (fun x => m x ⬝ᵥ h) i + β * η / 2)) ≤ rexp (β * …)
    · refine (Finset.sum_le_card_nsmul _ _ (exp (β * (∑ k, f (h k) + β * η / 2))) fun i _ => by grw [hH]).trans_eq ?_
      --> ⊢ Finset.univ.card • rexp (β * (∑ k, f (h k) + β * η / 2)) = …
      simp [← add_assoc, mul_add, exp_add, mul_div_cancel₀ _ b0.ne', exp_log, Fintype.card_pos, Steps.flow,
        mul_comm (Fintype.card S : ℝ)]
  | cons s L ih =>
    --> s : ℝ × ℝ;  L : List (ℝ × ℝ);  hL : Steps.Valid (s :: L);  h1 : ∀ s_1 ∈ s :: L, γ ≤ s_1.1
    --> h2 : ∀ s_1 ∈ s :: L, s_1.1 ≤ β
    --> hη : ∀ (i : S), (m i ⬝ᵥ m i - ↑n * (t + Steps.time (s :: L))) ^ 2 / (2 * ↑n) ≤ η
    --> ⊢ ∃ P Q, … ∧ (∀ (i : S) (x : S → ℝ), rexp (γ * (H i + ↑n * Steps.moment (s :: L) t / 2 + x i)) ≤ P x) ∧ ∀ (h : Fin n → ℝ), (Q fun x => m x ⬝ᵥ h) ≤ rexp (γ * (∑ k, Steps.flow (s :: L) f (h k) + …))
    obtain ⟨s0, hv, h1', hL⟩ := valid_cons.1 hL
    --> s0 : 0 < s.1;  hv : 0 ≤ s.2;  h1' : ∀ t ∈ L, s.1 ≤ t.1;  hL : Steps.Valid L
    rw [List.forall_mem_cons] at h1 h2
    --> h1 : γ ≤ s.1 ∧ ∀ x ∈ L, γ ≤ x.1;  h2 : s.1 ≤ β ∧ ∀ x ∈ L, x.1 ≤ β
    obtain ⟨P, Q, I, hP, hQ⟩ := ih hL s0 h2.1 h1' h2.2 (add_nonneg ht hv) (by rwa [add_assoc])
    --> P Q : (S → ℝ) → ℝ;  I : Interp (fun i j => -((m i ⬝ᵥ m j - ↑n * (t + s.2)) ^ 2 / (2 * ↑n))) P Q
    --> hP : ∀ (i : S) (x : S → ℝ), rexp (s.1 * (H i + ↑n * Steps.moment L (t + s.2) / 2 + x i)) ≤ P x
    --> hQ : ∀ (h : Fin n → ℝ), (Q fun x => m x ⬝ᵥ h) ≤ rexp (s.1 * (∑ k, Steps.flow L f (h k) + (β * η / 2 + log ↑(Fintype.card S) / β)))
    have tQ := I.logLin.2.tame
    --> tQ : Tame Q
    obtain ⟨A, hA⟩ : ∃ A : Unit → ℝ, A ⬝ᵥ A = n * s.2 * (t + s.2 / 2) :=
      ⟨_, (sqrt_smul_dot (c := n * s.2 * (t + s.2 / 2)) (by positivity) 1 1).trans (by simp)⟩
    refine down h0 h1.1 (I.conv (fun _ => A) (fun i => √s.2 • m i) fun i j => ?_)
      (fun i x => le_trans (le_of_eq ?_) (exp_le_conv I.logLin.1.tame (hP i) _ x)) fun h => ?_
    --> i j : S  ⊢ -((m i ⬝ᵥ m j - ↑n * (t + s.2)) ^ 2 / (2 * ↑n)) = √s.2 • m i ⬝ᵥ √s.2 • m j - A ⬝ᵥ A + …
    · rw [hA, sqrt_smul_dot hv]
      --> ⊢ … = s.2 * m i ⬝ᵥ m j - ↑n * s.2 * (t + s.2 / 2) + …
      field_simp
      --> ⊢ -(m i ⬝ᵥ m j - ↑n * (t + s.2)) ^ 2 = ↑n * s.2 * (m i ⬝ᵥ m j * 2 - ↑n * (t * 2 + s.2)) + -(m i ⬝ᵥ m j - ↑n * t) ^ 2
      ring
    --> i : S;  x : S → ℝ
    --> ⊢ rexp (s.1 * …) = rexp (s.1 * (H i + ↑n * Steps.moment L (t + s.2) / 2 + x i)) * rexp (s.1 ^ 2 * A ⬝ᵥ A / 2)
    · rw [hA, ← exp_add, Steps.moment]
      --> ⊢ rexp (s.1 * (H i + ↑n * (s.1 * s.2 * (t + s.2 / 2) + Steps.moment L (t + s.2)) / 2 + x i)) = rexp (s.1 * … + s.1 ^ 2 * (↑n * s.2 * (t + s.2 / 2)) / 2)
      exact congrArg _ (by ring)
    --> h : Fin n → ℝ
    --> ⊢ ∫ (g : Fin n → ℝ), Q (gfield (fun x => m x ⬝ᵥ h) (fun i => √s.2 • m i) g) ∂gaussPi (Fin n) ≤ rexp (s.1 * …)
    · refine (integral_mono (by tame) (Tame.integrable ?_) fun g => le_trans (le_of_eq (congrArg Q (funext fun i => ?_)))
        (hQ (h + √s.2 • g))).trans_eq ?_
      --> ⊢ Tame fun g => rexp (s.1 * (∑ k, Steps.flow L f ((h + √s.2 • g) k) + (β * η / 2 + log ↑(Fintype.card S) / β)))
      · dsimp only [Pi.add_apply, Pi.smul_apply]; /-> ⊢ Tame fun g => rexp (s.1 * (∑ k, Steps.flow L f (h k + √s.2 • g k) + (β * η / 2 + log ↑(Fintype.card S) / β))) -/ tame
      --> g : Fin n → ℝ;  i : S  ⊢ gfield (fun x => m x ⬝ᵥ h) (fun i => √s.2 • m i) g i = m i ⬝ᵥ (h + √s.2 • g)
      · simp [gfield]
      --> ⊢ ∫ (x : Fin n → ℝ), rexp (s.1 * (∑ k, Steps.flow L f ((h + √s.2 • x) k) + …)) ∂gaussPi (Fin n) = rexp (s.1 * (∑ k, Steps.flow (s :: L) f (h k) + (β * η / 2 + log ↑(Fintype.card S) / β)))
      · simp only [mul_add s.1 (∑ _, _), exp_add, integral_mul_const, Finset.mul_sum, exp_sum, Steps.flow,
          exp_coleHopf s0.ne' (hf.flow L), ← integral_fintype_prod_eq_prod]
        --> ⊢ (∫ (a : Fin n → ℝ), ∏ x, rexp (s.1 * Steps.flow L f ((h + √s.2 • a) x)) ∂gaussPi (Fin n)) * rexp (s.1 * …) = (∫ (x : Fin n → ℝ), ∏ i, rexp (s.1 * Steps.flow L f (h i + √s.2 * x i)) ∂Measure.pi fun i => gauss) * rexp (s.1 * …)
        rfl

/-- Guerra's bound, as an exponential moment. -/
theorem guerra (hη : ∀ i, (m i ⬝ᵥ m i - n * L.time) ^ 2 / (2 * n) ≤ η) :
    ∃ F, LogLin F ∧ (∀ i J, exp (γ * (H i + n * L.moment 0 / 2 + sk J (m i))) ≤ F J) ∧
      ∫ J, F J ∂gaussPi _ ≤ exp (γ * (n * L.flow f 0 + (β * η / 2 + log (Fintype.card S) / β))) := by
  obtain ⟨P, Q, I, hP, hQ⟩ := exists_interp (η := η) hn hf hH hL h0 hβ h1 h2 le_rfl (by rwa [zero_add])
  --> P Q : (S → ℝ) → ℝ;  I : Interp (fun i j => -((m i ⬝ᵥ m j - ↑n * 0) ^ 2 / (2 * ↑n))) P Q
  --> hP : ∀ (i : S) (x : S → ℝ), rexp (γ * (H i + ↑n * L.moment 0 / 2 + x i)) ≤ P x
  --> hQ : ∀ (h : Fin n → ℝ), (Q fun x => m x ⬝ᵥ h) ≤ rexp (γ * (∑ k, L.flow f (h k) + (β * η / 2 + log ↑(Fintype.card S) / β)))
  have := I.logLin.1
  --> this : LogLin P
  refine ⟨fun J => ∫ g, P (gfield (gfield 0 (fun i => skVec (m i)) J) (fun i => diagVec (m i)) g) ∂gaussPi _, by tame,
    fun i J => le_trans ?_ (exp_le_conv this.tame (hP i) _ _), (Interp.le (Interp.conv (I.conv
      (Δ' := fun i j => -(skVec (m i) ⬝ᵥ skVec (m j))) (fun i => diagVec (m i)) (0 : S → Unit → ℝ) ?_)
      (fun i => skVec (m i)) (0 : S → Unit → ℝ) (by simp))).trans ?_⟩
  --> i : S;  J : Fin n × Fin n → ℝ
  --> ⊢ … ≤ rexp (γ * (H i + ↑n * L.moment 0 / 2 + gfield 0 (fun i => skVec (m i)) J i)) * rexp (γ ^ 2 * diagVec (m i) ⬝ᵥ diagVec (m i) / 2)
  · grw [← dot_self_nonneg]
    --> ⊢ … ≤ … * rexp (γ ^ 2 * 0 / 2)
    simp [gfield, sk_eq_dot]
  --> ⊢ ∀ (i j : S), -((m i ⬝ᵥ m j - ↑n * 0) ^ 2 / (2 * ↑n)) = 0 i ⬝ᵥ 0 j - diagVec (m i) ⬝ᵥ diagVec (m j) + -(skVec (m i) ⬝ᵥ skVec (m j))
  · simp [← skVec_add_diagVec]
  --> ⊢ ∫ (g : Unit → ℝ), ∫ (g_1 : Unit → ℝ), Q (gfield (gfield 0 0 g) 0 g_1) ∂gaussPi Unit ∂gaussPi Unit ≤ …
  · unfold gfield
    --> ⊢ ∫ (g : Unit → ℝ), ∫ (g_1 : Unit → ℝ), Q fun x => 0 x + 0 x ⬝ᵥ g + 0 x ⬝ᵥ g_1 ∂gaussPi Unit ∂gaussPi Unit ≤ …
    simpa using hQ 0

end

/-- U2, with high probability. -/
theorem guerra_whp {L : Steps} {f : ℝ → ℝ} {m g : S → ℝ} {C : NNReal} (hL : L.Valid)
    (hf : LipschitzWith C f) (hg : ∀ x s, x * m s ≤ f x + g s) {ε : ℝ} (hε : 0 < ε) :
    ∃ δ > 0, Tendsto (fun n : ℕ => (gaussPi (Fin n × Fin n)).real {J | ∃ σ : Fin n → S,
      |∑ i, m (σ i) ^ 2 - n * L.time| ≤ n * δ ∧ n * (L.parisi f + ε) < (sk J fun i => m (σ i)) - ∑ i, g (σ i)})
      atTop (𝓝 0) := by
  classical
  obtain ⟨γ, h0, h1⟩ := (L.finite_toSet.eventually_all.2 fun s h => eventually_le_nhds (hL.1 s h).1).exists_gt
  --> γ : ℝ;  h0 : 0 < γ;  h1 : ∀ i ∈ {x | x ∈ L}, γ ≤ i.1
  obtain ⟨β, hβ, h2⟩ := exists_upper L (max γ (log (Fintype.card S) / (ε / 4)))
  --> β : ℝ;  hβ : β ≥ max γ (log ↑(Fintype.card S) / (ε / 4));  h2 : ∀ s ∈ L, s.1 ≤ β
  obtain ⟨hβ, hβ'⟩ := max_le_iff.1 hβ
  --> hβ : γ ≤ β;  hβ' : log ↑(Fintype.card S) / (ε / 4) ≤ β
  have b0 := h0.trans_le hβ
  --> b0 : 0 < β
  rw [div_le_comm₀ (by positivity) b0] at hβ'
  --> hβ' : log ↑(Fintype.card S) / β ≤ ε / 4
  refine ⟨√(ε / β), by positivity, squeeze_zero' (by simp) ((eventually_gt_atTop 0).mono fun n hn => ?_)
    (tendsto_exp_neg_atTop_nhds_zero.comp (tendsto_natCast_atTop_atTop.atTop_mul_const (by positivity : 0 < γ * ε / 2)))⟩
  --> n : ℕ;  hn : 0 < n
  --> ⊢ (gaussPi (Fin n × Fin n)).real {J | ∃ σ, |∑ i, m (σ i) ^ 2 - ↑n * L.time| ≤ ↑n * √(ε / β) ∧ …} ≤ ((fun x => rexp (-x)) ∘ fun x => ↑x * (γ * ε / 2)) n
  let T := {σ : Fin n → S // |∑ i, m (σ i) ^ 2 - n * L.time| ≤ n * √(ε / β)}
  rcases isEmpty_or_nonempty T with h | h
  --> h : IsEmpty T
  · exact le_trans (measureReal_mono (s₂ := ∅) fun J ⟨σ, e, _⟩ => h.false ⟨σ, e⟩) (by simp [exp_nonneg])
  --> h : Nonempty T
  obtain ⟨F, l, hF, hI⟩ := guerra (S := T) (m := fun σ i => m (σ.1 i)) (H := fun σ => -∑ i, g (σ.1 i))
    (η := n * (ε / β) / 2) hn (.of_lipschitz hf) (fun σ h => by
      --> σ : T;  h : Fin n → ℝ  ⊢ -∑ i, g (↑σ i) + (fun i => m (↑σ i)) ⬝ᵥ h ≤ ∑ k, f (h k)
      rw [neg_add_le_iff_le_add, ← Finset.sum_add_distrib]
      --> ⊢ (fun i => m (↑σ i)) ⬝ᵥ h ≤ ∑ x, (g (↑σ x) + f (h x))
      exact Finset.sum_le_sum fun i _ => by linarith [hg (h i) (σ.1 i)]) hL h0 hβ h1 h2 fun σ => by
      --> σ : T  ⊢ (((fun i => m (↑σ i)) ⬝ᵥ fun i => m (↑σ i)) - ↑n * L.time) ^ 2 / (2 * ↑n) ≤ ↑n * (ε / β) / 2
      simp only [dotProduct, ← sq]
      --> ⊢ (∑ x, m (↑σ x) ^ 2 - ↑n * L.time) ^ 2 / (2 * ↑n) ≤ ↑n * (ε / β) / 2
      grw [← sq_abs, σ.2, mul_pow, sq_sqrt (by positivity)]
      --> ⊢ ↑n ^ 2 * (ε / β) / (2 * ↑n) ≤ ↑n * (ε / β) / 2
      exact le_of_eq (by field_simp)
  --> F : (Fin n × Fin n → ℝ) → ℝ;  l : LogLin F
  --> hF : ∀ (i : T) (J : Fin n × Fin n → ℝ), rexp (γ * (-∑ i_1, g (↑i i_1) + ↑n * L.moment 0 / 2 + sk J fun i_1 => m (↑i i_1))) ≤ F J
  --> hI : ∫ (J : Fin n × Fin n → ℝ), F J ∂gaussPi (Fin n × Fin n) ≤ rexp (γ * (↑n * L.flow f 0 + (β * (↑n * (ε / β) / 2) / 2 + log ↑(Fintype.card T) / β)))
  have : log (Fintype.card T) ≤ n * log (Fintype.card S) := by
    simpa using log_le_log (Nat.cast_pos.2 (Fintype.card_pos (α := T))) (Nat.cast_le.2 (Fintype.card_subtype_le _))
  refine le_trans (markov (exp_pos (γ * (n * (L.flow f 0 + ε)))) l.tame.integrable (fun J => (l.1 J).le)
    fun J ⟨σ, e, e'⟩ => le_trans ?_ (hF ⟨σ, e⟩ J)) ?_
  --> J : Fin n × Fin n → ℝ
  --> x✝ : J ∈ {J | ∃ σ, |∑ i, m (σ i) ^ 2 - ↑n * L.time| ≤ ↑n * √(ε / β) ∧ ↑n * (L.parisi f + ε) < (sk J fun i => m (σ i)) - ∑ i, g (σ i)}
  --> σ : Fin n → S;  e : |∑ i, m (σ i) ^ 2 - ↑n * L.time| ≤ ↑n * √(ε / β)
  --> e' : ↑n * (L.parisi f + ε) < (sk J fun i => m (σ i)) - ∑ i, g (σ i)
  --> ⊢ rexp (γ * (↑n * (L.flow f 0 + ε))) ≤ rexp (γ * (-∑ i, g (↑⟨σ, e⟩ i) + ↑n * L.moment 0 / 2 + sk J fun i => m (↑⟨σ, e⟩ i)))
  · rw [Steps.parisi] at e'
    --> e' : ↑n * (L.flow f 0 - L.moment 0 / 2 + ε) < (sk J fun i => m (σ i)) - ∑ i, g (σ i)
    gcongr exp (γ * ?_)
    --> ⊢ ↑n * (L.flow f 0 + ε) ≤ -∑ i, g (↑⟨σ, e⟩ i) + ↑n * L.moment 0 / 2 + sk J fun i => m (↑⟨σ, e⟩ i)
    linarith
  --> ⊢ (∫ (x : Fin n × Fin n → ℝ), F x ∂gaussPi (Fin n × Fin n)) / rexp (γ * (↑n * (L.flow f 0 + ε))) ≤ …
  · grw [hI, ← exp_sub, this, mul_div_assoc _ (log _), hβ']
    --> ⊢ rexp (γ * (↑n * L.flow f 0 + (β * (↑n * (ε / β) / 2) / 2 + ↑n * (ε / 4))) - γ * (↑n * (L.flow f 0 + ε))) ≤ …
    exact (congrArg exp (by field_simp; ring)).le

end QSK.Many
end

section -- Cavity.Energy
/-! The annealed bound for the non-static part of the energy, and Guerra's bound for the static part. -/

namespace QSK.Cavity

noncomputable section

open Finset Many MeasureTheory Filter Topology Chain
open Problem (sign)
open Real hiding sign

variable {n N : ℕ} [NeZero N] {a : ℝ} {l : Filter ℕ} {U : Filter (Σ n, Conf n N)} {P V : Loop N → ℝ}
  {p q : ∀ n, Conf n N → (Fin n × Fin n → ℝ) → Prop}

/-- `p` holds with high probability. -/
def Likely (a : ℝ) (l : Filter ℕ) (p : ∀ n, Conf n N → (Fin n × Fin n → ℝ) → Prop) : Prop :=
  ∃ F : ∀ n, Conf n N → (Fin n × Fin n → ℝ) → ℝ, (∀ n σ, Tame (F n σ)) ∧ (∀ n σ J, 0 ≤ F n σ J) ∧
    (Null l fun n σ => joint a σ (F n σ)) ∧ ∀ n σ J, F n σ J < 1 → p n σ J

theorem Likely.and : Likely a l p → Likely a l q → Likely a l fun n σ J => p n σ J ∧ q n σ J := by
  rintro ⟨F, Ft, F0, Fn, hF⟩ ⟨G, Gt, G0, Gn, hG⟩
  --> F : (n : ℕ) → Conf n N → (Fin n × Fin n → ℝ) → ℝ;  Ft : ∀ (n : ℕ) (σ : Conf n N), Tame (F n σ)
  --> F0 : ∀ (n : ℕ) (σ : Conf n N) (J : Fin n × Fin n → ℝ), 0 ≤ F n σ J
  --> Fn : Null l fun n σ => joint a σ (F n σ)
  --> hF : ∀ (n : ℕ) (σ : Conf n N) (J : Fin n × Fin n → ℝ), F n σ J < 1 → p n σ J
  --> G : (n : ℕ) → Conf n N → (Fin n × Fin n → ℝ) → ℝ;  Gt : ∀ (n : ℕ) (σ : Conf n N), Tame (G n σ)
  --> G0 : ∀ (n : ℕ) (σ : Conf n N) (J : Fin n × Fin n → ℝ), 0 ≤ G n σ J
  --> Gn : Null l fun n σ => joint a σ (G n σ)
  --> hG : ∀ (n : ℕ) (σ : Conf n N) (J : Fin n × Fin n → ℝ), G n σ J < 1 → q n σ J
  refine ⟨_, fun n σ => (Ft n σ).add (Gt n σ), fun _ _ _ => add_nonneg (F0 ..) (G0 ..), ?_, fun n σ J h =>
    ⟨hF _ _ _ (by linarith [G0 n σ J]), hG _ _ _ (by linarith [F0 n σ J])⟩⟩
  --> ⊢ Null l fun n σ => joint a σ fun x => F n σ x + G n σ x
  simpa only [joint_add, Ft, Gt] using Fn.add Gn

theorem likely_of_lt {p : ∀ n, (Fin n × Fin n → ℝ) → Prop} {Y : ∀ n, (Fin n × Fin n → ℝ) → ℝ} (Yt : ∀ n, Tame (Y n))
    (Y0 : ∀ n J, 0 ≤ Y n J) (Yl : Tendsto (fun n => ∫ J, Y n J ∂gaussPi _) l (𝓝 0)) (h : ∀ n J, Y n J < 1 → p n J) :
    Likely a l fun n (_ : Conf n N) J => p n J :=
  ⟨_, fun n _ => Yt n, fun n _ => Y0 n, null_joint Y (fun n _ => Yt n) Yt (fun n _ => Y0 n)
    (fun _ _ => (gavg_const ..).le) Yl, fun n _ => h n⟩

theorem likely_of_measure {S : ∀ n, Set (Fin n × Fin n → ℝ)} (h : Tendsto (fun n => (gaussPi _).real (S n)) l (𝓝 0)) :
    Likely a l fun n (_ : Conf n N) J => J ∉ S n := by
  refine likely_of_lt (Y := fun n => (toMeasurable (gaussPi _) (S n)).indicator 1)
    (fun n => Bdd.tame ⟨measurable_one.indicator (by simp), _, norm_indicator_le_norm_self fun _ => (1 : ℝ)⟩)
    (fun n => Set.indicator_nonneg (by simp)) (by simpa [Measure.real] using h) fun n J h e => ?_
  --> n : ℕ;  J : Fin n × Fin n → ℝ;  h : (toMeasurable (gaussPi (Fin n × Fin n)) (S n)).indicator 1 J < 1
  --> e : J ∈ S n  ⊢ False
  simp [subset_toMeasurable _ _ e] at h

def ripple (s : Loop N) (τ : ZMod N) : ℝ := sign (s τ) - pathMean s

def fluct (P : Loop N → ℝ) : ℝ := ∑ τ, ∑ τ', (P ⬝ᵥ fun s => ripple s τ * ripple s τ') ^ 2

theorem sum_sign (s : Loop N) : ∑ τ, sign (s τ) = N * pathMean s := (mul_div_cancel₀ _ (NeZero.ne _)).symm

theorem sum_ripple (s : Loop N) : ∑ τ, ripple s τ = 0 := by simp [ripple, sum_sign]

theorem abs_pathMean_le (s : Loop N) : |pathMean s| ≤ 1 := by
  grw [pathMean, abs_div, abs_sum_le_sum_abs]
  --> ⊢ (∑ i, |sign (s i)|) / |↑N| ≤ 1
  simp [abs_sign_eq, NeZero.ne]

theorem exp_log_pathWeight (ha : 0 < a) (s : Loop N) : exp (log (pathWeight a s)) = pathWeight a s :=
  exp_log (by unfold pathWeight hop; /-> ⊢ 0 < ∏ τ, if s τ = s (τ + 1) then 1 else a -/ positivity)

theorem likely_annealed (ha : 0 < a) (hl : l ≤ atTop) (hV : ∑ s, pathWeight a s * exp (V s) ≤ 1) :
    Likely a l fun n σ J => lse (exponent (N := N) a J) ≤
      a * N * sk J (fun i => pathMean (σ i)) - ∑ i, V (σ i) + n * (2 + a ^ 2 / 4 * fluct (emp σ)) := by
  let v {n} (σ : Conf n N) := a • ∑ τ, skVec fun i => ripple (σ i) τ
  refine ⟨fun n σ J => exp (lse (exponent (N := N) a J) - a * N * sk J (fun i => pathMean (σ i)) +
    ∑ i, (V (σ i) - 2) - v σ ⬝ᵥ v σ / 2), by tame, fun _ _ _ => exp_nonneg _, ?_, fun n σ J h => ?_⟩
  --> ⊢ Null l fun n σ => joint a σ ((fun n σ J => rexp ((lse (exponent a J) - a * ↑N * sk J fun i => pathMean (σ i)) + ∑ i, (V (σ i) - 2) - v σ ⬝ᵥ v σ / 2)) n σ)
  · have h1 : ∑ s, exp (logSite a s + (V s - 2)) < 1 := (sum_lt_sum_of_nonempty univ_nonempty fun s _ => by
      --> s : Loop N;  x✝ : s ∈ univ  ⊢ rexp (logSite a s + (V s - 2)) < pathWeight a s * rexp (V s)
      rw [← exp_log_pathWeight ha, ← exp_add, exp_lt_exp]
      --> ⊢ logSite a s + (V s - 2) < log (pathWeight a s) + V s
      linarith [le_of_abs_le (abs_logSite_sub a s)]).trans_le hV
    refine ((tendsto_pow_atTop_nhds_zero_of_lt_one (by positivity) h1).mono_left hl).congr fun n => ?_
    --> n : ℕ  ⊢ (∑ s, rexp (logSite a s + (V s - 2))) ^ n = ∑ σ, |(fun n σ => …) n σ|
    refine (Fintype.sum_pow ..).trans (sum_congr rfl fun σ _ => ?_)
    --> σ : Fin n → Loop N;  x✝ : σ ∈ univ  ⊢ ∏ i, rexp (logSite a (σ i) + (V (σ i) - 2)) = …
    rw [abs_of_nonneg (joint_nonneg fun _ => exp_nonneg _), ← exp_sum,
      ← div_mul_cancel₀ (exp _) (exp_ne_zero (v σ ⬝ᵥ v σ / 2)), ← exp_sub, ← integral_exp_dot, ← integral_const_mul]
    --> ⊢ ∫ (a_1 : Fin n × Fin n → ℝ), rexp (∑ x, (logSite a (σ x) + (V (σ x) - 2)) - v σ ⬝ᵥ v σ / 2) * rexp (v σ ⬝ᵥ a_1) ∂gaussPi (Fin n × Fin n) = joint a σ fun x => rexp ((lse (exponent a x) - a * ↑N * sk x fun i => pathMean (σ i)) + ∑ i, (V (σ i) - 2) - v σ ⬝ᵥ v σ / 2)
    simp only [joint, gibbs, ← exp_add]
    --> ⊢ ∫ (a_1 : Fin n × Fin n → ℝ), rexp (… - v σ ⬝ᵥ v σ / 2 + v σ ⬝ᵥ a_1) ∂gaussPi (Fin n × Fin n) = ∫ (J : Fin n × Fin n → ℝ), rexp (exponent a J σ - lse (exponent a J) + ((lse (exponent a J) - a * ↑N * sk J fun i => pathMean (σ i)) + ∑ i, (V (σ i) - 2) - v σ ⬝ᵥ v σ / 2)) ∂gaussPi (Fin n × Fin n)
    congr 1 with J
    --> J : Fin n × Fin n → ℝ  ⊢ rexp (… + v σ ⬝ᵥ J) = …
    congr 1
    --> ⊢ … + v σ ⬝ᵥ J = exponent a J σ - lse (exponent a J) + …
    have this τ : (fun i => sign (σ i τ)) = (fun i => pathMean (σ i)) + fun i => ripple (σ i) τ :=
      (add_sub_cancel _ _).symm
    have h0 : ∑ τ, (fun i => ripple (σ i) τ) = 0 := by ext; /-> x✝ : Fin n  ⊢ (∑ τ, fun i => ripple (σ i) τ) x✝ = 0 x✝ -/ simp [sum_ripple]
    have h1 : v σ ⬝ᵥ J = a * ∑ τ, sk J fun i => ripple (σ i) τ := by simp [v, sum_dotProduct, sk_eq_dot]
    simp only [exponent, this, sk_add, sum_add_distrib, ← sum_dotProduct, h0, h1, zero_dotProduct, sum_circle_const]
    --> ⊢ (∑ x, logSite a (σ x) + ∑ x, (V (σ x) - 2) - v σ ⬝ᵥ v σ / 2 + a * ∑ τ, sk J fun i => ripple (σ i) τ) = ∑ x, logSite a (σ x) + a * ((↑N * sk J fun i => pathMean (σ i)) + 0 + ∑ τ, sk J fun i => ripple (σ i) τ) - lse (exponent a J) + (… + ∑ x, (V (σ x) - 2) - v σ ⬝ᵥ v σ / 2)
    ring
  --> n : ℕ;  σ : Conf n N;  J : Fin n × Fin n → ℝ
  --> h : (fun n σ J => rexp ((lse (exponent a J) - a * ↑N * sk J fun i => pathMean (σ i)) + ∑ i, (V (σ i) - 2) - v σ ⬝ᵥ v σ / 2)) n σ J < 1
  --> ⊢ (fun n σ J => …) n σ J
  have : v σ ⬝ᵥ v σ ≤ a * (a * (n / 2 * fluct (emp σ))) := by
    rw [smul_dotProduct, dotProduct_smul, sum_dotProduct]
    --> ⊢ (a • a • ∑ i, (skVec fun i_1 => ripple (σ i_1) i) ⬝ᵥ ∑ τ, skVec fun i => ripple (σ i) τ) ≤ a * (a * (↑n / 2 * fluct (emp σ)))
    simp only [smul_eq_mul, dotProduct_sum, fluct, mul_sum _ _ (_ / _), emp_dot, skVec_dot]
    --> ⊢ a * (a * ∑ x, ∑ x_1, (((fun i => ripple (σ i) x) ⬝ᵥ fun i => ripple (σ i) x_1) ^ 2 - ∑ i, (ripple (σ i) x * ripple (σ i) x_1) ^ 2) / (2 * ↑n)) ≤ a * (a * ∑ x, ∑ i, ↑n / 2 * ((∑ i_1, ripple (σ i_1) x * ripple (σ i_1) i) / ↑n) ^ 2)
    gcongr
    --> x✝ : ZMod N;  a✝¹ : x✝ ∈ univ;  x : ZMod N;  a✝ : x ∈ univ
    --> ⊢ (((fun i => ripple (σ i) x✝) ⬝ᵥ fun i => ripple (σ i) x) ^ 2 - ∑ i, (ripple (σ i) x✝ * ripple (σ i) x) ^ 2) / (2 * ↑n) ≤ ↑n / 2 * ((∑ i, ripple (σ i) x✝ * ripple (σ i) x) / ↑n) ^ 2
    grw [sub_le_self _ (by positivity), dotProduct]
    --> ⊢ … ^ 2 / (2 * ↑n) ≤ ↑n / 2 * ((∑ i, ripple (σ i) x✝ * ripple (σ i) x) / ↑n) ^ 2
    exact le_of_eq (by field_simp)
  rw [exp_lt_one_iff, sum_sub_distrib, sum_const, card_fin, nsmul_eq_mul] at h
  --> h : (lse (exponent a J) - a * ↑N * sk J fun i => pathMean (σ i)) + (∑ x, V (σ x) - ↑n * 2) - v σ ⬝ᵥ v σ / 2 < 0
  linarith

theorem log_sum_manyWeight_le (ha : 0 < a) (J : Fin n × Fin n → ℝ) :
    log (∑ σ : Conf n N, manyWeight a J σ) ≤ lse (exponent (N := N) a J) + n := by
  unfold manyWeight
  --> ⊢ log (∑ σ, (∏ i, pathWeight a (σ i)) * rexp (a * ∑ τ, sk J fun i => sign (σ i τ))) ≤ lse (exponent a J) + ↑n
  simp +singlePass only [← exp_log_pathWeight ha]
  --> ⊢ log (∑ x, (∏ x_1, rexp (log (pathWeight a (x x_1)))) * rexp (a * ∑ τ, sk J fun i => sign (x i τ))) ≤ lse (exponent a J) + ↑n
  simp only [← exp_sum, ← exp_add]
  --> ⊢ log (∑ x, rexp (∑ x_1, log (pathWeight a (x x_1)) + a * ∑ τ, sk J fun i => sign (x i τ))) ≤ lse (exponent a J) + ↑n
  refine lse_le_add fun σ => ?_
  --> σ : Conf n N
  --> ⊢ (∑ x, log (pathWeight a (σ x)) + a * ∑ τ, sk J fun i => sign (σ i τ)) ≤ exponent a J σ + ↑n
  grw [sum_le_sum fun i _ => sub_le_iff_le_add'.1 (abs_sub_le_iff.1 (abs_logSite_sub a (σ i))).2]
  --> ⊢ (∑ i, (logSite a (σ i) + 1) + a * ∑ τ, sk J fun i => sign (σ i τ)) ≤ exponent a J σ + ↑n
  simp [exponent, sum_add_distrib, add_right_comm]

namespace Follows

variable (h : Follows a l U P)
include h

theorem likely (hp : Likely a l p) : ∀ᶠ x in U, ∃ J, p x.1 x.2 J := by
  obtain ⟨F, Ft, -, Fn, hF⟩ := hp
  --> F : (n : ℕ) → Conf n N → (Fin n × Fin n → ℝ) → ℝ;  Ft : ∀ (n : ℕ) (σ : Conf n N), Tame (F n σ)
  --> Fn : Null l fun n σ => joint a σ (F n σ)
  --> hF : ∀ (n : ℕ) (σ : Conf n N) (J : Fin n × Fin n → ℝ), F n σ J < 1 → p n σ J
  filter_upwards [(h.null Fn).eventually_lt_const one_pos] with x h
  --> x : (n : ℕ) × Conf n N;  h : joint a x.snd (F x.fst x.snd) / law a x.snd < 1
  contrapose! h
  --> h : ∀ (J : Fin x.fst × Fin x.fst → ℝ), ¬p x.fst x.snd J
  --> ⊢ 1 ≤ joint a x.snd (F x.fst x.snd) / law a x.snd
  exact (one_le_div (law_pos ..)).2 (joint_mono (.const 1) (Ft ..) fun J => not_lt.1 (mt (hF _ _ J) (h J)))

theorem energy {b θ : ℝ} (hb : Tendsto (fun n : ℕ => (gaussPi _).real
    {J | log (∑ σ : Conf n N, manyWeight a J σ) < n * (a * N) * b}) l (𝓝 0)) (hθ : θ ^ 2 ≤ 1)
    (hV : ∑ s, pathWeight a s * exp (V s) ≤ 1) {L : Steps} {f : ℝ → ℝ} {g : Loop N → ℝ} {C : NNReal} (hL : L.Valid)
    (ht : L.time = P ⬝ᵥ fun s => (θ * pathMean s) ^ 2) (hf : LipschitzWith C f)
    (hg : ∀ x s, x * (θ * pathMean s) ≤ f x + g s) :
    a * N * (b - L.parisi f - P ⬝ᵥ g - 13 * (1 - θ ^ 2)) + P ⬝ᵥ V - a ^ 2 / 4 * fluct P ≤ 3 := by
  have β0 : 0 < a * N := mul_pos h.mem.1 (Nat.cast_pos.2 (NeZero.pos N))
  have := h.neBot
  --> this : U.NeBot
  refine le_of_forall_pos_le_add fun ε hε => le_of_tendsto (h.tendsto (G := fun P =>
    a * N * (b - L.parisi f - P ⬝ᵥ g - 13 * (1 - θ ^ 2)) + P ⬝ᵥ V - a ^ 2 / 4 * fluct P) (by unfold fluct; fun_prop)) ?_
  --> ε : ℝ;  hε : 0 < ε
  --> ⊢ ∀ᶠ (c : (n : ℕ) × Conf n N) in U, a * ↑N * (b - L.parisi f - emp c.snd ⬝ᵥ g - 13 * (1 - θ ^ 2)) + emp c.snd ⬝ᵥ V - a ^ 2 / 4 * fluct (emp c.snd) ≤ 3 + ε
  obtain ⟨δ, δ0, hδ⟩ := guerra_whp hL hf hg (div_pos hε β0)
  --> δ : ℝ;  δ0 : δ > 0
  --> hδ : Tendsto (fun n => (gaussPi (Fin n × Fin n)).real {J | ∃ σ, |∑ i, (θ * pathMean (σ i)) ^ 2 - ↑n * L.time| ≤ ↑n * δ ∧ ↑n * (L.parisi f + ε / (a * ↑N)) < (sk J fun i => θ * pathMean (σ i)) - ∑ i, g (σ i)}) atTop (𝓝 0)
  obtain ⟨Y, Yl, Yt, Y0, hY⟩ := exists_norm
  --> Y : (n : ℕ) → (Fin n × Fin n → ℝ) → ℝ
  --> Yl : Tendsto (fun n => ∫ (J : Fin n × Fin n → ℝ), Y n J ∂gaussPi (Fin n × Fin n)) atTop (𝓝 0)
  --> Yt : ∀ (n : ℕ), Tame (Y n);  Y0 : ∀ (n : ℕ) (J : Fin n × Fin n → ℝ), 0 ≤ Y n J
  --> hY : ∀ (n : ℕ) (J : Fin n × Fin n → ℝ) (x : Fin n → ℝ), |sk J x| ≤ (11 + 2 * √(Y n J)) * x ⬝ᵥ x
  filter_upwards [h.likely ((likely_annealed h.mem.1 h.le hV).and ((likely_of_measure hb).and
    ((likely_of_measure (hδ.mono_left h.le)).and (likely_of_lt Yt Y0 (Yl.mono_left h.le) fun _ _ => id)))),
    h.size.eventually_gt_atTop 0, Metric.tendsto_nhds.1 (h.tendsto (G := (· ⬝ᵥ fun s => (θ * pathMean s) ^ 2))
    (by fun_prop)) δ δ0] with ⟨n, σ⟩ ⟨J, h1, h2, h3, h4⟩ hn h5
  --> n : ℕ;  σ : Conf n N;  J : Fin ⟨n, σ⟩.fst × Fin ⟨n, σ⟩.fst → ℝ
  --> h1 : lse (exponent a J) ≤ (a * ↑N * sk J fun i => pathMean (⟨n, σ⟩.snd i)) - ∑ i, V (⟨n, σ⟩.snd i) + ↑⟨n, σ⟩.fst * (2 + a ^ 2 / 4 * fluct (emp ⟨n, σ⟩.snd))
  --> h2 : ¬log (∑ σ_1, manyWeight a J σ_1) < ↑⟨n, σ⟩.fst * (a * ↑N) * b
  --> h3 : ¬∃ σ_1, |∑ i, (θ * pathMean (σ_1 i)) ^ 2 - ↑⟨n, σ⟩.fst * L.time| ≤ ↑⟨n, σ⟩.fst * δ ∧ ↑⟨n, σ⟩.fst * (L.parisi f + ε / (a * ↑N)) < (sk J fun i => θ * pathMean (σ_1 i)) - ∑ i, g (σ_1 i)
  --> h4 : Y ⟨n, σ⟩.fst J < 1;  hn : 0 < ⟨n, σ⟩.fst
  --> h5 : dist (emp ⟨n, σ⟩.snd ⬝ᵥ fun s => (θ * pathMean s) ^ 2) (P ⬝ᵥ fun s => (θ * pathMean s) ^ 2) < δ
  --> ⊢ a * ↑N * (b - L.parisi f - emp ⟨n, σ⟩.snd ⬝ᵥ g - 13 * (1 - θ ^ 2)) + emp ⟨n, σ⟩.snd ⬝ᵥ V - a ^ 2 / 4 * fluct (emp ⟨n, σ⟩.snd) ≤ 3 + ε
  dsimp only at *
  --> h1 : lse (exponent a J) ≤ (a * ↑N * sk J fun i => pathMean (σ i)) - ∑ i, V (σ i) + ↑n * (2 + a ^ 2 / 4 * fluct (emp σ))
  --> h2 : ¬log (∑ σ, manyWeight a J σ) < ↑n * (a * ↑N) * b
  --> h3 : ¬∃ σ_1, |∑ i, (θ * pathMean (σ_1 i)) ^ 2 - ↑n * L.time| ≤ ↑n * δ ∧ ↑n * (L.parisi f + ε / (a * ↑N)) < …
  --> h4 : Y n J < 1;  hn : 0 < n
  --> h5 : dist (emp σ ⬝ᵥ fun s => (θ * pathMean s) ^ 2) (P ⬝ᵥ fun s => (θ * pathMean s) ^ 2) < δ
  --> ⊢ a * ↑N * (b - L.parisi f - emp σ ⬝ᵥ g - 13 * (1 - θ ^ 2)) + emp σ ⬝ᵥ V - a ^ 2 / 4 * fluct (emp σ) ≤ 3 + ε
  have n0 : (0 : ℝ) < n := Nat.cast_pos.2 hn
  rw [← ht, emp_dot, Real.dist_eq, div_sub' n0.ne', abs_div, Nat.abs_cast, div_lt_iff₀' n0] at h5
  --> h5 : |∑ i, (θ * pathMean (σ i)) ^ 2 - ↑n * L.time| < ↑n * δ
  replace h3 := mul_le_mul_of_nonneg_left (not_lt.1 fun e => h3 ⟨σ, h5.le, e⟩) β0.le
  --> h3 : a * ↑N * ((sk J fun i => θ * pathMean (σ i)) - ∑ i, g (σ i)) ≤ a * ↑N * (↑n * (L.parisi f + ε / (a * ↑N)))
  have h6 : sk J (fun i => pathMean (σ i)) ≤ 13 * n := by
    refine (le_of_abs_le (hY ..)).trans ?_
    --> ⊢ ((11 + 2 * √(Y ⟨n, σ⟩.fst J)) * (fun i => pathMean (σ i)) ⬝ᵥ fun i => pathMean (σ i)) ≤ 13 * ↑n
    grw [le_of_abs_le (abs_dot_le (fun i => abs_pathMean_le (σ i)) fun i => abs_pathMean_le (σ i)), h4]
    --> ⊢ (11 + 2 * √1) * (↑n * (1 * 1)) ≤ 13 * ↑n
    norm_num
  have h7 := mul_le_mul_of_nonneg_left h6 (mul_nonneg β0.le (sub_nonneg.2 hθ))
  --> h7 : (a * ↑N * (1 - θ ^ 2) * sk J fun i => pathMean (σ i)) ≤ a * ↑N * (1 - θ ^ 2) * (13 * ↑n)
  have h8 : n * (a * N * (ε / (a * N))) = n * ε := by rw [mul_div_cancel₀ _ β0.ne']
  have e (F : Loop N → ℝ) : ∑ i, F (σ i) = n * emp σ ⬝ᵥ F := by rw [emp_dot, mul_div_cancel₀ _ n0.ne']
  rw [show sk J (fun i => θ * pathMean (σ i)) = _ from sk_smul J (fun i => pathMean (σ i)) θ, e] at h3
  --> h3 : a * ↑N * ((θ ^ 2 * sk J fun i => pathMean (σ i)) - ↑n * emp σ ⬝ᵥ g) ≤ …
  rw [e] at h1
  --> h1 : lse (exponent a J) ≤ … - ↑n * emp σ ⬝ᵥ V + …
  exact le_of_mul_le_mul_left (by linarith only [(not_lt.1 h2).trans (log_sum_manyWeight_le h.mem.1 J), h1, h3, h7, h8]) n0

end Follows

end

end QSK.Cavity
end

section -- Cavity.Kernel
/-! A kernel whose dressed versions are all reflection positive has mass at most `1` at low frequencies. -/

namespace QSK.Cavity

noncomputable section

open Finset Chain Real

variable {N : ℕ} [NeZero N] {a : ℝ} {K : ZMod N → ℝ} {τ τ' : ZMod N}

def lap (K : ZMod N → ℝ) (τ : ZMod N) : ℝ := K (τ - 1) - K τ - (K τ - K (τ + 1))

/-- `K` is reflection positive up to a constant. -/
structure Hankel (K : ZMod N → ℝ) : Prop where
  even : ∀ τ, K (-τ) = K τ
  pos : ∀ k ≤ 1, ∀ (s : Finset ℕ) (u : ℕ → ℝ), (∀ i ∈ s, 2 * (i + 1) + k ≤ N) →
    0 ≤ ∑ i ∈ s, ∑ j ∈ s, u i * u j * lap K (i + j + k + 1)

def dressKernel (a α : ℝ) (K : ZMod N → ℝ) (τ : ZMod N) : ℝ :=
  (α ^ 2 + 1) * K τ + 2 * α * cconv a K K τ + cconv a K (cconv a K K) τ

structure Fair (a : ℝ) (K : ZMod N → ℝ) : Prop extends Hankel K where
  mem : a ∈ Set.Ioo 0 (1 / 2)
  bound : ∀ τ, |K τ| ≤ 1
  dress : ∀ α, Hankel (dressKernel a α K)

theorem exists_split (j : ℕ) : ∃ i, ∃ k ≤ 1, j = i + i + k := ⟨j / 2, j % 2, by omega⟩

theorem exists_split_zmod (h : τ ≠ 0) : ∃ i k : ℕ, k ≤ 1 ∧ 2 * (i + 1) + k ≤ N ∧ τ = i + i + k + 1 := by
  obtain ⟨j, e⟩ := Nat.exists_eq_add_one_of_ne_zero ((ZMod.val_ne_zero τ).2 h)
  --> j : ℕ;  e : τ.val = j + 1
  obtain ⟨i, k, hk, rfl⟩ := exists_split j
  --> i k : ℕ;  hk : k ≤ 1;  e : τ.val = i + i + k + 1
  exact ⟨i, k, hk, by linarith [τ.val_lt], by simpa using congrArg (Nat.cast (R := ZMod N)) e⟩

theorem Hankel.lap_nonneg (h : Hankel K) (hτ : τ ≠ 0) : 0 ≤ lap K τ := by
  obtain ⟨i, k, hk, hN, rfl⟩ := exists_split_zmod hτ
  --> i k : ℕ;  hk : k ≤ 1;  hN : 2 * (i + 1) + k ≤ N;  hτ : ↑i + ↑i + ↑k + 1 ≠ 0
  --> ⊢ 0 ≤ lap K (↑i + ↑i + ↑k + 1)
  simpa using h.pos k hk {i} 1 (by simpa)

theorem lap_even (h : ∀ τ, K (-τ) = K τ) (τ) : lap K (-τ) = lap K τ := by
  rw [lap, lap, ← h (τ - 1), ← h (τ + 1), h]
  --> ⊢ K (-τ - 1) - K τ - (K τ - K (-τ + 1)) = K (-(τ - 1)) - K τ - (K τ - K (-(τ + 1)))
  ring_nf

theorem Hankel.lap_lap_nonneg (h : Hankel K) (τ) (hτ : 2 ≤ cdist τ) : 0 ≤ lap (lap K) τ := by
  obtain ⟨j, e⟩ := Nat.exists_eq_add_of_le hτ
  --> j : ℕ;  e : cdist τ = 2 + j
  obtain ⟨i, k, hk, rfl⟩ := exists_split j
  --> i k : ℕ;  hk : k ≤ 1;  e : cdist τ = 2 + (i + i + k)
  have := two_mul_cdist_le τ
  --> this : 2 * cdist τ ≤ N
  refine (h.pos k hk {i, i + 1} (fun j => 2 * (j - i) - 1) (by simp; omega)).trans_eq ?_
  --> ⊢ ∑ i_1 ∈ {i, i + 1}, ∑ j ∈ {i, i + 1}, (2 * (↑i_1 - ↑i) - 1) * (2 * (↑j - ↑i) - 1) * lap K (↑i_1 + ↑j + ↑k + 1) = lap (lap K) τ
  rw [← apply_cdist (lap_even (lap_even h.even)), e, lap]
  --> ⊢ … = lap K (↑(2 + (i + i + k)) - 1) - lap K ↑(2 + (i + i + k)) - (lap K ↑(2 + (i + i + k)) - lap K (↑(2 + (i + i + k)) + 1))
  push_cast [sum_pair i.lt_add_one.ne]
  ring_nf

theorem Hankel.anti (h : Hankel K) (e : cdist τ ≤ cdist τ') : K τ' ≤ K τ := by
  have h1 (i j : ℕ) (e : i ≤ j) (hj : j < N) : K j - K (j + 1) ≤ K i - K (i + 1) := by
    induction j, e using Nat.le_induction with
    --> e : cdist τ ≤ cdist τ';  hj : i < N  ⊢ K ↑i - K (↑i + 1) ≤ K ↑i - K (↑i + 1)
    | base => rfl
    | succ j _ ih =>
      --> e : cdist τ ≤ cdist τ';  ih : j < N → K ↑j - K (↑j + 1) ≤ K ↑i - K (↑i + 1);  hj : j + 1 < N
      --> ⊢ K ↑(j + 1) - K (↑(j + 1) + 1) ≤ K ↑i - K (↑i + 1)
      have := h.lap_nonneg ((ZMod.val_ne_zero _).1 ((ZMod.val_cast_of_lt hj).trans_ne j.succ_ne_zero))
      --> this : 0 ≤ lap K ↑(j + 1)
      push_cast [lap, add_sub_cancel_right] at this ⊢
      --> this : 0 ≤ K ↑j - K (↑j + 1) - (K (↑j + 1) - K (↑j + 1 + 1))
      --> ⊢ K (↑j + 1) - K (↑j + 1 + 1) ≤ K ↑i - K (↑i + 1)
      linarith [ih (by omega)]
  rw [← apply_cdist h.even, ← apply_cdist h.even τ]
  --> ⊢ K ↑(cdist τ') ≤ K ↑(cdist τ)
  have := two_mul_cdist_le τ'
  --> this : 2 * cdist τ' ≤ N
  generalize cdist τ' = j at *
  --> j : ℕ;  e : cdist τ ≤ j;  this : 2 * j ≤ N  ⊢ K ↑j ≤ K ↑(cdist τ)
  induction j, e using Nat.le_induction with
  --> this : 2 * cdist τ ≤ N  ⊢ K ↑(cdist τ) ≤ K ↑(cdist τ)
  | base => rfl
  | succ j _ ih =>
    --> ih : 2 * j ≤ N → K ↑j ≤ K ↑(cdist τ);  this : 2 * (j + 1) ≤ N  ⊢ K ↑(j + 1) ≤ K ↑(cdist τ)
    have := h1 j (N - (j + 1)) (by omega) (by omega)
    --> this : K ↑(N - (j + 1)) - K (↑(N - (j + 1)) + 1) ≤ K ↑j - K (↑j + 1)
    rw [Nat.cast_sub (by omega), ZMod.natCast_self, zero_sub, h.even] at this
    --> this : K ↑(j + 1) - K (-↑(j + 1) + 1) ≤ K ↑j - K (↑j + 1)
    push_cast [neg_add, neg_add_cancel_right, h.even] at this ⊢
    --> this : K (↑j + 1) - K ↑j ≤ K ↑j - K (↑j + 1)  ⊢ K (↑j + 1) ≤ K ↑(cdist τ)
    linarith [ih (by omega)]

theorem wave_natCast' (k j : ℕ) : wave k (j : ZMod N) = cos (2 * π * k / N * j) := by
  simpa using wave_intCast (N := N) k j

theorem wave_cdist (τ : ZMod N) : wave 1 τ = cos (2 * π / N * cdist τ) := by
  rcases eq_cdist τ with e | e <;> refine (congrArg _ e).trans ?_
  --> e : τ = ↑(cdist τ)  ⊢ wave 1 ↑(cdist τ) = cos (2 * π / ↑N * ↑(cdist τ))
  · simp [wave_natCast']
  --> e : τ = -↑(cdist τ)  ⊢ wave 1 (-↑(cdist τ)) = cos (2 * π / ↑N * ↑(cdist τ))
  · simpa using wave_intCast (N := N) 1 (-cdist τ)

theorem angle_le (τ : ZMod N) : 2 * π / N * cdist τ ≤ π := by
  have : (2 * cdist τ : ℝ) ≤ N := mod_cast two_mul_cdist_le τ
  rw [div_mul_eq_mul_div]
  --> ⊢ 2 * π * ↑(cdist τ) / ↑N ≤ π
  exact div_le_of_le_mul₀ N.cast_nonneg pi_nonneg (by grw [← this]; /-> ⊢ 2 * π * ↑(cdist τ) ≤ π * (2 * ↑(cdist τ)) -/ linarith)

theorem wave_two (τ : ZMod N) : wave 2 τ = 2 * wave 1 τ ^ 2 - 1 := by
  rw [wave, wave, ← cos_two_mul]
  --> ⊢ cos (2 * π * ↑2 / ↑N * ↑τ.val) = cos (2 * (2 * π * ↑1 / ↑N * ↑τ.val))
  ring_nf

theorem wave_one_one : wave 1 (1 : ZMod N) = cos (2 * π / N) := by simpa using wave_natCast' (N := N) 1 1

theorem ft_lap (h : ∀ τ, K (-τ) = K τ) (k : ℕ) : ft a (lap K) k = 2 * (wave k (1 : ZMod N) - 1) * ft a K k := by
  have : lap K = fun τ => K (τ - 1) + K (τ - -1) + -2 * K τ := by ext; rw [lap, sub_neg_eq_add]; /-> x✝ : ZMod N  ⊢ K (x✝ - 1) - K x✝ - (K x✝ - K (x✝ + 1)) = K (x✝ - 1) + K (x✝ + 1) + -2 * K x✝ -/ ring
  have e := wave_add_sub k (1 : ZMod N) 0
  --> e : wave k (0 + 1) + wave k (0 - 1) = 2 * wave k 0 * wave k 1
  rw [zero_add, zero_sub, show wave k (0 : ZMod N) = 1 by simp [wave]] at e
  --> e : wave k 1 + wave k (-1) = 2 * 1 * wave k 1
  simp only [this, ft_add, ft_const_mul, ft_shift h]
  --> ⊢ wave k 1 * ft a K k + wave k (-1) * ft a K k + -2 * ft a K k = 2 * (wave k 1 - 1) * ft a K k
  linear_combination ft a K k * e

theorem sum_lap_mul (h : ∀ τ, K (-τ) = K τ) (a u v : ℝ) :
    a * ∑ τ, lap K τ * ((1 - wave 1 τ) * (u + v * wave 1 τ)) =
      2 * (1 - cos (2 * π / N)) * ((u - v) * ft a K 1 + v * (1 + cos (2 * π / N)) * ft a K 2) := by
  trans (u - v / 2) * ft a (lap K) 0 + (v - u) * ft a (lap K) 1 + -v / 2 * ft a (lap K) 2
  --> ⊢ … = (u - v / 2) * ft a (lap K) 0 + (v - u) * ft a (lap K) 1 + -v / 2 * ft a (lap K) 2
  · rw [ft_zero]
    --> ⊢ … = (u - v / 2) * mass a (lap K) + (v - u) * ft a (lap K) 1 + -v / 2 * ft a (lap K) 2
    simp only [ft, dot, mass, mul_sum, ← sum_add_distrib, wave_two]
    --> ⊢ ∑ i, a * (lap K i * ((1 - wave 1 i) * (u + v * wave 1 i))) = ∑ x, ((u - v / 2) * (a * lap K x) + (v - u) * (a * (wave 1 x * lap K x)) + -v / 2 * (a * ((2 * wave 1 x ^ 2 - 1) * lap K x)))
    exact sum_congr rfl fun _ _ => by ring
  --> ⊢ (u - v / 2) * ft a (lap K) 0 + (v - u) * ft a (lap K) 1 + -v / 2 * ft a (lap K) 2 = …
  · simp only [ft_lap h, wave_two, wave_one_one, show wave 0 (1 : ZMod N) = 1 by simp [wave]]
    --> ⊢ (u - v / 2) * (2 * (1 - 1) * ft a K 0) + (v - u) * (2 * (cos (2 * π / ↑N) - 1) * ft a K 1) + -v / 2 * (2 * (2 * cos (2 * π / ↑N) ^ 2 - 1 - 1) * ft a K 2) = …
    ring

theorem cos_bounds (hN : 4 ≤ N) : 0 < 1 - cos (2 * π / N) ∧ 0 < 1 + cos (2 * π / N) := by
  have h0 : 0 < 2 * π / N := by positivity
  have h1 : 2 * π / N < π := by grw [← hN]; /-> ⊢ 2 * π / ↑4 < π -/ linarith [pi_pos]
  constructor <;> linarith [cos_lt_cos_of_nonneg_of_le_pi le_rfl h1.le h0,
    cos_lt_cos_of_nonneg_of_le_pi h0.le le_rfl h1, cos_zero, cos_pi]

theorem lap_term_nonneg (h : ∀ τ, 2 ≤ cdist τ → 0 ≤ lap K τ) (τ) :
    0 ≤ lap K τ * ((1 - wave 1 τ) * (cos (2 * π / N) + -1 * wave 1 τ)) := by
  rw [wave_cdist]
  --> ⊢ 0 ≤ lap K τ * ((1 - cos (2 * π / ↑N * ↑(cdist τ))) * (cos (2 * π / ↑N) + -1 * cos (2 * π / ↑N * ↑(cdist τ))))
  obtain e | e | e : cdist τ = 0 ∨ cdist τ = 1 ∨ 2 ≤ cdist τ := by omega
  iterate 2 simp [e]
  refine mul_nonneg (h τ e) (mul_nonneg (sub_nonneg.2 (cos_le_one _)) ?_)
  --> ⊢ 0 ≤ cos (2 * π / ↑N) + -1 * cos (2 * π / ↑N * ↑(cdist τ))
  simpa using cos_le_cos_of_nonneg_of_le_pi (by positivity) (angle_le τ)
    (le_mul_of_one_le_right (by positivity) (Nat.one_le_cast.2 (by omega)))

theorem ft_two_le (ha : 0 < a) (hN : 4 ≤ N) (he : ∀ τ, K (-τ) = K τ) (h : ∀ τ, 2 ≤ cdist τ → 0 ≤ lap K τ) :
    ft a K 2 ≤ ft a K 1 := by
  have := (mul_nonneg ha.le (sum_nonneg fun τ _ => lap_term_nonneg h τ)).trans_eq (sum_lap_mul he ..)
  --> this : 0 ≤ 2 * (1 - cos (2 * π / ↑N)) * ((cos (2 * π / ↑N) - -1) * ft a K 1 + -1 * (1 + cos (2 * π / ↑N)) * ft a K 2)
  exact le_of_mul_le_mul_left (by linarith) (mul_pos (cos_bounds hN).1 (cos_bounds hN).2)

theorem Fair.ft_two_le_one (h : Fair a K) (hN : 4 ≤ N) : ft a K 2 ≤ 1 := by
  obtain ⟨a0, a1⟩ := h.mem
  --> a0 : 0 < a;  a1 : a < 1 / 2
  obtain ⟨c1, c2⟩ := cos_bounds hN
  --> c1 : 0 < 1 - cos (2 * π / ↑N);  c2 : 0 < 1 + cos (2 * π / ↑N)
  have cvx {K : ZMod N → ℝ} (h : Hankel K) τ (e : 2 ≤ cdist τ) : 0 ≤ lap K τ :=
    h.lap_nonneg (by rintro rfl; /-> h✝ : Fair a K✝;  h : Hankel K;  e : 2 ≤ cdist 0  ⊢ False -/ simp [cdist_zero] at e)
  rcases (ft_two_le a0 hN h.even (cvx h.1)).eq_or_lt with e | e
  --> e : ft a K 2 = ft a K 1
  · have := (sum_lap_mul h.even a (cos (2 * π / N)) (-1)).trans (c := 0) (by rw [e]; /-> ⊢ 2 * (1 - cos (2 * π / ↑N)) * ((cos (2 * π / ↑N) - -1) * ft a K 1 + -1 * (1 + cos (2 * π / ↑N)) * ft a K 1) = 0 -/ ring)
    --> this : a * ∑ τ, lap K τ * ((1 - wave 1 τ) * (cos (2 * π / ↑N) + -1 * wave 1 τ)) = 0
    rw [mul_eq_zero_iff_left a0.ne', sum_eq_zero_iff_of_nonneg fun τ _ => lap_term_nonneg (cvx h.1) τ] at this
    --> this : ∀ i ∈ univ, lap K i * ((1 - wave 1 i) * (cos (2 * π / ↑N) + -1 * wave 1 i)) = 0
    have h1 τ : lap K τ * ((1 - wave 1 τ) * (1 + 0 * wave 1 τ)) ≤
        (lap K τ + if τ = 0 then 4 else 0) * (1 - cos (2 * π / N)) := by
      split_ifs with e
      --> e : τ = 0  ⊢ lap K τ * ((1 - wave 1 τ) * (1 + 0 * wave 1 τ)) ≤ (lap K τ + 4) * (1 - cos (2 * π / ↑N))
      · refine le_of_eq_of_le (by simp [e, wave]) (mul_nonneg ?_ c1.le)
        --> ⊢ 0 ≤ lap K τ + 4
        rw [lap]
        --> ⊢ 0 ≤ K (τ - 1) - K τ - (K τ - K (τ + 1)) + 4
        linarith [abs_le.1 (h.bound τ), abs_le.1 (h.bound (τ + 1)), abs_le.1 (h.bound (τ - 1))]
      --> e : ¬τ = 0
      --> ⊢ lap K τ * ((1 - wave 1 τ) * (1 + 0 * wave 1 τ)) ≤ (lap K τ + 0) * (1 - cos (2 * π / ↑N))
      have := this τ (mem_univ _)
      --> this : lap K τ * ((1 - wave 1 τ) * (cos (2 * π / ↑N) + -1 * wave 1 τ)) = 0
      rw [← mul_assoc, mul_eq_zero] at this
      --> this : lap K τ * (1 - wave 1 τ) = 0 ∨ cos (2 * π / ↑N) + -1 * wave 1 τ = 0
      rcases this with e' | e'
      --> this : ∀ i ∈ univ, lap K i * ((1 - wave 1 i) * (cos (2 * π / ↑N) + -1 * wave 1 i)) = 0
      --> e' : lap K τ * (1 - wave 1 τ) = 0
      · linarith only [e', mul_nonneg (h.lap_nonneg e) c1.le]
      --> this : ∀ i ∈ univ, lap K i * ((1 - wave 1 i) * (cos (2 * π / ↑N) + -1 * wave 1 i)) = 0
      --> e' : cos (2 * π / ↑N) + -1 * wave 1 τ = 0
      · linear_combination lap K τ * e'
    have := (sum_lap_mul h.even a 1 0).ge
    --> this : 2 * (1 - cos (2 * π / ↑N)) * ((1 - 0) * ft a K 1 + 0 * (1 + cos (2 * π / ↑N)) * ft a K 2) ≤ a * ∑ τ, lap K τ * ((1 - wave 1 τ) * (1 + 0 * wave 1 τ))
    grw [h1, ← sum_mul, sum_add_distrib, show ∑ τ, lap K τ = 0 by simp [lap, sum_add_right, sum_sub_right],
      Fintype.sum_ite_eq', ← e, a1] at this
    --> this : 2 * (1 - cos (2 * π / ↑N)) * ((1 - 0) * ft a K 2 + …) < 1 / 2 * ((0 + 4) * (1 - cos (2 * π / ↑N)))
    exact le_of_mul_le_mul_left (by linarith only [this]) c1
  --> e : ft a K 2 < ft a K 1
  have d := h.dress (-(ft a K 1 + ft a K 2))
  --> d : Hankel (dressKernel a (-(ft a K 1 + ft a K 2)) K)
  have := ft_two_le a0 hN d.even (cvx d)
  --> this : ft a (dressKernel a (-(ft a K 1 + ft a K 2)) K) 2 ≤ ft a (dressKernel a (-(ft a K 1 + ft a K 2)) K) 1
  unfold dressKernel at this
  --> this : ft a (fun τ => ((-(ft a K 1 + ft a K 2)) ^ 2 + 1) * K τ + 2 * -(ft a K 1 + ft a K 2) * cconv a K K τ + cconv a K (cconv a K K) τ) 2 ≤ ft a (fun τ => ((-(ft a K 1 + ft a K 2)) ^ 2 + 1) * K τ + 2 * -(ft a K 1 + ft a K 2) * cconv a K K τ + cconv a K (cconv a K K) τ) 1
  simp only [ft_add, ft_const_mul, ft_cconv h.even] at this
  --> this : ((-(ft a K 1 + ft a K 2)) ^ 2 + 1) * ft a K 2 + 2 * -(ft a K 1 + ft a K 2) * (ft a K 2 * ft a K 2) + ft a K 2 * (ft a K 2 * ft a K 2) ≤ ((-(ft a K 1 + ft a K 2)) ^ 2 + 1) * ft a K 1 + 2 * -(ft a K 1 + ft a K 2) * (ft a K 1 * ft a K 1) + ft a K 1 * (ft a K 1 * ft a K 1)
  by_contra! e'
  --> e' : 1 < ft a K 2  ⊢ False
  linarith only [this, mul_pos (sub_pos.2 e) (sub_pos.2 (one_lt_mul e'.le (e'.trans e)))]

theorem Hankel.mul_le (h : Hankel K) {x y : ℝ} (e : x ≤ y) (e0 : τ = 0 → x = y) : lap K τ * x ≤ lap K τ * y := by
  by_cases hτ : τ = 0
  --> hτ : τ = 0
  exacts [(e0 hτ ▸ le_rfl), mul_le_mul_of_nonneg_left e (h.lap_nonneg hτ)]

theorem sum_range_le_sum {F : ZMod N → ℝ} (h : ∀ τ, 0 ≤ F τ) {L : ℕ} (hL : L ≤ N) : ∑ j ∈ range L, F j ≤ ∑ τ, F τ :=
  (sum_le_sum_of_subset_of_nonneg (range_mono hL) fun _ _ _ => h _).trans (sum_zmod F).ge

theorem sum_fold {F : ZMod N → ℝ} (he : ∀ τ, F (-τ) = F τ) {L M : ℕ} (h : L + M = N) :
    ∑ τ, F τ = ∑ j ∈ range L, F j + ∑ j ∈ range M, F (j + 1 : ℕ) := by
  rw [sum_zmod, ← congrArg range h, sum_range_add, ← sum_range_reflect _ M]
  --> ⊢ ∑ x ∈ range L, F ↑x + ∑ j ∈ range M, F ↑(L + (M - 1 - j)) = ∑ j ∈ range L, F ↑j + ∑ j ∈ range M, F ↑(j + 1)
  refine congrArg _ (sum_congr rfl fun j hj => .trans (congrArg F (eq_neg_of_add_eq_zero_left ?_)) (he _))
  --> j : ℕ;  hj : j ∈ range M  ⊢ ↑(L + (M - 1 - j)) + ↑(j + 1) = 0
  rw [← Nat.cast_add, ← ZMod.natCast_self]
  --> ⊢ ↑(L + (M - 1 - j) + (j + 1)) = ↑N
  exact congrArg _ (by have := mem_range.1 hj; /-> this : j < M  ⊢ L + (M - 1 - j) + (j + 1) = N -/ omega)

theorem Fair.sum_sinc_le (h : Fair a K) {L : ℕ} (hN : 2 * L + 4 ≤ N) :
    a * ∑ j ∈ range L, ((j + 1) * sinc (2 * π / N * (j + 1))) ^ 2 * lap K (j + 1) ≤ 1 := by
  have N4 : 4 ≤ N := by omega
  obtain ⟨c1, c2⟩ := cos_bounds N4
  --> c1 : 0 < 1 - cos (2 * π / ↑N);  c2 : 0 < 1 + cos (2 * π / ↑N)
  have a0 := h.mem.1
  --> a0 : 0 < a
  have h0 τ : 0 ≤ lap K τ * ((1 - wave 1 τ) * (1 + 1 * wave 1 τ)) := (mul_zero _).ge.trans <|
    h.mul_le (by linarith only [show wave 1 τ ^ 2 ≤ 1 from cos_sq_le_one _]) (by simp +contextual [wave])
  have := (sum_lap_mul h.even a 1 1).le
  --> this : a * ∑ τ, lap K τ * ((1 - wave 1 τ) * (1 + 1 * wave 1 τ)) ≤ 2 * (1 - cos (2 * π / ↑N)) * ((1 - 1) * ft a K 1 + 1 * (1 + cos (2 * π / ↑N)) * ft a K 2)
  grw [h.ft_two_le_one N4, sum_fold (by simp [lap_even h.even, wave_cdist, cdist_neg]) (by omega : N - L + L = N),
    ← sum_le_sum_of_subset_of_nonneg (range_mono (by omega : L + 1 ≤ N - L)) fun (j : ℕ) _ _ => h0 j, sum_range_succ',
    ← h0 (0 : ℕ), add_zero, ← sum_add_distrib] at this
  --> this : a * ∑ x ∈ range L, (lap K ↑(x + 1) * ((1 - wave 1 ↑(x + 1)) * (1 + 1 * wave 1 ↑(x + 1))) + lap K ↑(x + 1) * ((1 - wave 1 ↑(x + 1)) * (1 + 1 * wave 1 ↑(x + 1)))) ≤ 2 * (1 - cos (2 * π / ↑N)) * ((1 - 1) * ft a K 1 + 1 * (1 + cos (2 * π / ↑N)) * 1)
  have θ0 : 0 < 2 * π / N := by positivity
  simp only [wave_natCast', Nat.cast_one, mul_one] at this
  --> this : a * ∑ x ∈ range L, (lap K ↑(x + 1) * ((1 - cos (2 * π / ↑N * ↑(x + 1))) * (1 + 1 * cos (2 * π / ↑N * ↑(x + 1)))) + lap K ↑(x + 1) * ((1 - cos (2 * π / ↑N * ↑(x + 1))) * (1 + 1 * cos (2 * π / ↑N * ↑(x + 1))))) ≤ 2 * (1 - cos (2 * π / ↑N)) * ((1 - 1) * ft a K 1 + 1 * (1 + cos (2 * π / ↑N)))
  generalize 2 * π / N = θ at *
  --> θ : ℝ;  c1 : 0 < 1 - cos θ;  c2 : 0 < 1 + cos θ;  θ0 : 0 < θ
  --> this : a * ∑ x ∈ range L, (lap K ↑(x + 1) * ((1 - cos (θ * ↑(x + 1))) * (1 + 1 * cos (θ * ↑(x + 1)))) + lap K ↑(x + 1) * ((1 - cos (θ * ↑(x + 1))) * (1 + 1 * cos (θ * ↑(x + 1))))) ≤ 2 * (1 - cos θ) * ((1 - 1) * ft a K 1 + 1 * (1 + cos θ))
  --> ⊢ a * ∑ j ∈ range L, ((↑j + 1) * sinc (θ * (↑j + 1))) ^ 2 * lap K (↑j + 1) ≤ 1
  refine le_of_mul_le_mul_left (le_of_eq_of_le ?_ (this.trans ?_)) (by positivity : 0 < 2 * θ ^ 2)
  --> ⊢ 2 * θ ^ 2 * (a * …) = a * ∑ x ∈ range L, (lap K ↑(x + 1) * ((1 - cos (θ * ↑(x + 1))) * (1 + 1 * cos (θ * ↑(x + 1)))) + lap K ↑(x + 1) * ((1 - cos (θ * ↑(x + 1))) * (1 + 1 * cos (θ * ↑(x + 1)))))
  · simp only [mul_sum, Nat.cast_succ]
    --> ⊢ ∑ i ∈ range L, 2 * θ ^ 2 * (a * (((↑i + 1) * sinc (θ * (↑i + 1))) ^ 2 * lap K (↑i + 1))) = ∑ i ∈ range L, a * (lap K (↑i + 1) * ((1 - cos (θ * (↑i + 1))) * (1 + 1 * cos (θ * (↑i + 1)))) + lap K (↑i + 1) * ((1 - cos (θ * (↑i + 1))) * (1 + 1 * cos (θ * (↑i + 1)))))
    refine sum_congr rfl fun j _ => ?_
    --> j : ℕ;  x✝ : j ∈ range L
    --> ⊢ 2 * θ ^ 2 * (a * (((↑j + 1) * sinc (θ * (↑j + 1))) ^ 2 * lap K (↑j + 1))) = a * (lap K (↑j + 1) * ((1 - cos (θ * (↑j + 1))) * (1 + 1 * cos (θ * (↑j + 1)))) + lap K (↑j + 1) * ((1 - cos (θ * (↑j + 1))) * (1 + 1 * cos (θ * (↑j + 1)))))
    rw [sinc_of_ne_zero (by positivity), mul_pow, div_pow, sin_sq]
    --> ⊢ 2 * θ ^ 2 * (a * ((↑j + 1) ^ 2 * ((1 - cos (θ * (↑j + 1)) ^ 2) / (θ * (↑j + 1)) ^ 2) * lap K (↑j + 1))) = …
    field_simp
    --> ⊢ 2 * (1 - cos (θ * (↑j + 1)) ^ 2) * lap K (↑j + 1) = lap K (↑j + 1) * (1 - cos (θ * (↑j + 1))) * (1 + cos (θ * (↑j + 1))) * (1 + 1)
    ring
  --> ⊢ 2 * (1 - cos θ) * ((1 - 1) * ft a K 1 + 1 * (1 + cos θ)) ≤ 2 * θ ^ 2 * 1
  · linarith only [sin_sq θ, sin_sq_le_sq (x := θ)]

theorem Hankel.sub_nonneg (h : Hankel K) (τ) : 0 ≤ K τ - K (N / 2 : ℕ) :=
  _root_.sub_nonneg.2 (h.anti (by rw [cdist_natCast (by omega)]; have := two_mul_cdist_le τ; /-> this : 2 * cdist τ ≤ N  ⊢ cdist τ ≤ N / 2 -/ omega))

theorem Fair.mass_le (h : Fair a K) (hN : 4 ≤ N) : a * ∑ τ, (K τ - K (N / 2 : ℕ)) ≤ 32 := by
  obtain ⟨c1, c2⟩ := cos_bounds hN
  --> c1 : 0 < 1 - cos (2 * π / ↑N);  c2 : 0 < 1 + cos (2 * π / ↑N)
  have a0 := h.mem.1
  --> a0 : 0 < a
  have h1 : ft a K 1 ≤ 4 := by
    have := ft_two_le a0 hN (lap_even h.even) h.lap_lap_nonneg
    --> this : ft a (lap K) 2 ≤ ft a (lap K) 1
    simp only [ft_lap h.even, wave_two, wave_one_one] at this
    --> this : 2 * (2 * cos (2 * π / ↑N) ^ 2 - 1 - 1) * ft a K 2 ≤ 2 * (cos (2 * π / ↑N) - 1) * ft a K 1
    have : ft a K 1 ≤ 2 * (1 + cos (2 * π / N)) * ft a K 2 := le_of_mul_le_mul_left (by linarith only [this]) c1
    grw [this, h.ft_two_le_one hN, cos_le_one]
    --> ⊢ 2 * (1 + 1) * 1 ≤ 4
    norm_num
  have h2 : a * ∑ τ, lap K τ * cdist τ ^ 2 ≤ 32 := by
    refine le_of_mul_le_mul_right (le_trans ?_ ((sum_lap_mul h.even a 1 0).trans_le ?_))
      (by positivity : 0 < (2 * π / N) ^ 2 / 8)
    --> ⊢ (a * ∑ τ, lap K τ * ↑(cdist τ) ^ 2) * ((2 * π / ↑N) ^ 2 / 8) ≤ a * ∑ τ, lap K τ * ((1 - wave 1 τ) * (1 + 0 * wave 1 τ))
    · rw [mul_assoc, sum_mul]
      --> ⊢ a * ∑ i, lap K i * ↑(cdist i) ^ 2 * ((2 * π / ↑N) ^ 2 / 8) ≤ …
      gcongr a * ∑ τ, ?_ with τ
      --> τ : ZMod N;  a✝ : τ ∈ univ
      --> ⊢ lap K τ * ↑(cdist τ) ^ 2 * ((2 * π / ↑N) ^ 2 / 8) ≤ lap K τ * ((1 - wave 1 τ) * (1 + 0 * wave 1 τ))
      refine (mul_assoc ..).trans_le (h.mul_le ?_ (by simp +contextual [wave, cdist_zero]))
      --> ⊢ ↑(cdist τ) ^ 2 * ((2 * π / ↑N) ^ 2 / 8) ≤ (1 - wave 1 τ) * (1 + 0 * wave 1 τ)
      have := cos_le_one_sub_mul_cos_sq ((abs_of_nonneg (by positivity)).trans_le (angle_le τ))
      --> this : cos (2 * π / ↑N * ↑(cdist τ)) ≤ 1 - 2 / π ^ 2 * (2 * π / ↑N * ↑(cdist τ)) ^ 2
      grw [pow_le_pow_left₀ pi_nonneg pi_le_four, ← wave_cdist] at this
      --> this : wave 1 τ ≤ 1 - 2 / 4 ^ 2 * (2 * π / ↑N * ↑(cdist τ)) ^ 2
      linarith only [this]
    --> ⊢ 2 * (1 - cos (2 * π / ↑N)) * ((1 - 0) * ft a K 1 + 0 * (1 + cos (2 * π / ↑N)) * ft a K 2) ≤ 32 * ((2 * π / ↑N) ^ 2 / 8)
    · grw [h1]
      --> ⊢ 2 * (1 - cos (2 * π / ↑N)) * ((1 - 0) * 4 + …) ≤ 32 * ((2 * π / ↑N) ^ 2 / 8)
      linarith only [one_sub_sq_div_two_le_cos (x := 2 * π / N)]
  have e (q : ℝ) (L : ℕ) : ∑ j ∈ range (L + 1), lap K j * j ^ 2 = ∑ j ∈ range (L + 1), (K j - q) +
      ∑ j ∈ range L, (K (j + 1 : ℕ) - q) + (2 * L + 1) * (q - K L) + L ^ 2 * (K (L + 1) - K L) := by
    induction L with
    --> ⊢ ∑ j ∈ range (0 + 1), lap K ↑j * ↑j ^ 2 = ∑ j ∈ range (0 + 1), (K ↑j - q) + ∑ j ∈ range 0, (K ↑(j + 1) - q) + (2 * ↑0 + 1) * (q - K ↑0) + ↑0 ^ 2 * (K (↑0 + 1) - K ↑0)
    | zero => simp
    | succ L ih =>
      --> ih : ∑ j ∈ range (L + 1), lap K ↑j * ↑j ^ 2 = ∑ j ∈ range (L + 1), (K ↑j - q) + ∑ j ∈ range L, (K ↑(j + 1) - q) + (2 * ↑L + 1) * (q - K ↑L) + ↑L ^ 2 * (K (↑L + 1) - K ↑L)
      --> ⊢ ∑ j ∈ range (L + 1 + 1), lap K ↑j * ↑j ^ 2 = ∑ j ∈ range (L + 1 + 1), (K ↑j - q) + ∑ j ∈ range (L + 1), (K ↑(j + 1) - q) + (2 * ↑(L + 1) + 1) * (q - K ↑(L + 1)) + ↑(L + 1) ^ 2 * (K (↑(L + 1) + 1) - K ↑(L + 1))
      rw [sum_range_succ, ih]
      --> ⊢ ∑ j ∈ range (L + 1), (K ↑j - q) + ∑ j ∈ range L, (K ↑(j + 1) - q) + (2 * ↑L + 1) * (q - K ↑L) + ↑L ^ 2 * (K (↑L + 1) - K ↑L) + lap K ↑(L + 1) * ↑(L + 1) ^ 2 = …
      push_cast [sum_range_succ, lap, add_sub_cancel_right]
      --> ⊢ ∑ j ∈ range L, (K ↑j - q) + (K ↑L - q) + ∑ x ∈ range L, (K (↑x + 1) - q) + (2 * ↑L + 1) * (q - K ↑L) + ↑L ^ 2 * (K (↑L + 1) - K ↑L) + (K ↑L - K (↑L + 1) - (K (↑L + 1) - K (↑L + 1 + 1))) * (↑L + 1) ^ 2 = ∑ j ∈ range L, (K ↑j - q) + (K ↑L - q) + (K (↑L + 1) - q) + (∑ x ∈ range L, (K (↑x + 1) - q) + (K (↑L + 1) - q)) + (2 * (↑L + 1) + 1) * (q - K (↑L + 1)) + (↑L + 1) ^ 2 * (K (↑L + 1 + 1) - K (↑L + 1))
      ring
  grw [← h2, ← sum_range_le_sum (F := fun τ => lap K τ * cdist τ ^ 2) (fun τ => (mul_zero _).ge.trans
    (h.mul_le (sq_nonneg _) (by simp +contextual [cdist_zero]))) (by omega : N / 2 + 1 ≤ N),
    sum_congr (s₁ := range _) rfl fun j hj => by rw [cdist_natCast (by have := mem_range.1 hj; /-> j : ℕ;  hj : j ∈ range (N / 2 + 1);  this : j < N / 2 + 1  ⊢ 2 * j ≤ N -/ omega)],
    e (K (N / 2 : ℕ)), ← h.sub_nonneg (_ + 1), sub_self, mul_zero, mul_zero, add_zero, add_zero,
    sum_fold (by simp [h.even]) (by omega : N - N / 2 + N / 2 = N)]
  --> ⊢ a * (∑ j ∈ range (N - N / 2), (K ↑j - K ↑(N / 2)) + ∑ j ∈ range (N / 2), (K ↑(j + 1) - K ↑(N / 2))) ≤ a * (∑ j ∈ range (N / 2 + 1), (K ↑j - K ↑(N / 2)) + ∑ j ∈ range (N / 2), (K ↑(j + 1) - K ↑(N / 2)))
  gcongr
  --> ⊢ ∀ i ∈ range (N / 2 + 1), i ∉ range (N - N / 2) → 0 ≤ K ↑i - K ↑(N / 2)
  exacts [fun _ _ _ => h.sub_nonneg _, by omega]

end

end QSK.Cavity
end

section -- Many.Trotter
/-! Trotter's formula, uniformly in `n`: the ground state is pointwise nearly an eigenvector of the transfer matrix. -/

namespace QSK.Many

open Problem
open Real hiding sign

section Flip
variable {ι : Type*} [DecidableEq ι]

def flipAt (σ : ι → Bool) (i : ι) : ι → Bool := Function.update σ i (!σ i)

theorem flipAt_flipAt (σ : ι → Bool) (i : ι) : flipAt (flipAt σ i) i = σ := by simp [flipAt]

theorem flipAt_bijective (i : ι) : (flipAt · i).Bijective := Function.Involutive.bijective (flipAt_flipAt · i)

variable [Fintype ι]

/-- The operator `V + ∑ X`. -/
def ham (V ψ : (ι → Bool) → ℝ) (σ : ι → Bool) : ℝ := V σ * ψ σ + ∑ i, ψ (flipAt σ i)

theorem dot_ham (V φ ψ : (ι → Bool) → ℝ) : φ ⬝ᵥ ham V ψ = ψ ⬝ᵥ ham V φ := by
  simp only [dotProduct, ham, mul_add, Finset.sum_add_distrib, Finset.mul_sum]
  --> ⊢ ∑ x, φ x * (V x * ψ x) + ∑ x, ∑ i, φ x * ψ (flipAt x i) = ∑ x, ψ x * (V x * φ x) + ∑ x, ∑ i, ψ x * φ (flipAt x i)
  rw [Finset.sum_comm, Finset.sum_comm (f := fun σ i => ψ σ * φ (flipAt σ i))]
  --> ⊢ ∑ x, φ x * (V x * ψ x) + ∑ y, ∑ x, φ x * ψ (flipAt x y) = ∑ x, ψ x * (V x * φ x) + ∑ y, ∑ x, ψ x * φ (flipAt x y)
  refine congrArg₂ _ (Finset.sum_congr rfl fun _ _ => by ring) (Finset.sum_congr rfl fun i _ => ?_)
  --> i : ι;  x✝ : i ∈ Finset.univ  ⊢ ∑ x, φ x * ψ (flipAt x i) = ∑ x, ψ x * φ (flipAt x i)
  exact Fintype.sum_bijective _ (flipAt_bijective i) _ _ fun σ => by rw [flipAt_flipAt, mul_comm]

/-- The entries of `∏ (1 + kX)`, and their derivatives. -/
def hops (k : ℝ) (σ τ : ι → Bool) : ℝ := ∏ i, hop k (σ i) (τ i)

def hops' (k : ℝ) (σ τ : ι → Bool) : ℝ := ∑ i, (∏ j ∈ Finset.univ.erase i, hop k (σ j) (τ j)) * if σ i = τ i then 0 else 1

def flips (σ τ : ι → Bool) : ℝ := ∑ i, if σ i = τ i then 0 else 1

theorem hop_nonneg {k : ℝ} (h : 0 ≤ k) (s t : Bool) : 0 ≤ hop k s t := by unfold hop; /-> ⊢ 0 ≤ if s = t then 1 else k -/ positivity
theorem hop_pos {k : ℝ} (h : 0 < k) (s t : Bool) : 0 < hop k s t := by unfold hop; /-> ⊢ 0 < if s = t then 1 else k -/ positivity

variable (k : ℝ) (σ τ : ι → Bool)

theorem hasDerivAt_hops : HasDerivAt (hops · σ τ) (hops' k σ τ) k :=
  .fun_finsetProd fun i _ => by unfold hop; split_ifs; /-> h✝ : σ i = τ i  ⊢ HasDerivAt (fun x => 1) 0 k -/ exacts [hasDerivAt_const .., hasDerivAt_id _]

theorem mul_hops' : k * hops' k σ τ = flips σ τ * hops k σ τ := by
  rw [hops', flips, Finset.mul_sum, Finset.sum_mul]
  --> ⊢ ∑ i, k * ((∏ j ∈ Finset.univ.erase i, hop k (σ j) (τ j)) * if σ i = τ i then 0 else 1) = ∑ i, (if σ i = τ i then 0 else 1) * hops k σ τ
  refine Finset.sum_congr rfl fun i hi => ?_
  --> i : ι;  hi : i ∈ Finset.univ
  --> ⊢ k * ((∏ j ∈ Finset.univ.erase i, hop k (σ j) (τ j)) * if σ i = τ i then 0 else 1) = (if σ i = τ i then 0 else 1) * hops k σ τ
  rw [hops, ← Finset.mul_prod_erase _ _ hi, hop]
  --> ⊢ … = (if σ i = τ i then 0 else 1) * ((if σ i = τ i then 1 else k) * ∏ x ∈ Finset.univ.erase i, hop k (σ x) (τ x))
  split_ifs <;> ring

theorem sum_hops_flipAt : ∑ i, hops k σ (flipAt τ i) = Fintype.card ι * (k * hops k σ τ) + (1 - k ^ 2) * hops' k σ τ := by
  rw [hops', ← nsmul_eq_mul, ← Finset.card_univ, ← Finset.sum_const, Finset.mul_sum, ← Finset.sum_add_distrib]
  --> ⊢ ∑ i, hops k σ (flipAt τ i) = ∑ x, (k * hops k σ τ + (1 - k ^ 2) * ((∏ j ∈ Finset.univ.erase x, hop k (σ j) (τ j)) * if σ x = τ x then 0 else 1))
  refine Finset.sum_congr rfl fun i hi => ?_
  --> i : ι;  hi : i ∈ Finset.univ
  --> ⊢ hops k σ (flipAt τ i) = k * hops k σ τ + (1 - k ^ 2) * ((∏ j ∈ Finset.univ.erase i, hop k (σ j) (τ j)) * if σ i = τ i then 0 else 1)
  simp only [hops, ← Finset.mul_prod_erase _ _ hi, flipAt, Function.update_self]
  --> ⊢ (hop k (σ i) !τ i) * ∏ i_1 ∈ Finset.univ.erase i, hop k (σ i_1) (Function.update τ i (!τ i) i_1) = k * (hop k (σ i) (τ i) * ∏ i ∈ Finset.univ.erase i, hop k (σ i) (τ i)) + (1 - k ^ 2) * ((∏ i ∈ Finset.univ.erase i, hop k (σ i) (τ i)) * if σ i = τ i then 0 else 1)
  rw [Finset.prod_congr rfl fun j hj => by rw [Function.update_of_ne (Finset.ne_of_mem_erase hj)]]
  --> ⊢ (hop k (σ i) !τ i) * ∏ j ∈ Finset.univ.erase i, hop k (σ j) (τ j) = …
  generalize ∏ j ∈ Finset.univ.erase i, hop k (σ j) (τ j) = p
  --> p : ℝ
  --> ⊢ (hop k (σ i) !τ i) * p = k * (hop k (σ i) (τ i) * p) + (1 - k ^ 2) * (p * if σ i = τ i then 0 else 1)
  cases σ i <;> cases τ i <;> simp [hop] <;> ring

end Flip

theorem le_exp_of_deriv {u u' : ℝ → ℝ} {a c : ℝ} (ha : 0 < a) (hd : ∀ k, HasDerivAt u (u' k) k)
    (h : ∀ k ∈ Set.Ioo 0 a, u' k ≤ c * u k) : u a ≤ exp (a * c) * u 0 := by
  have d k := (hd k).fun_mul (hasDerivAt_mul_const (-c)).exp
  --> d : ∀ (k : ℝ), HasDerivAt (fun i => u i * rexp (i * -c)) (u' k * rexp (k * -c) + u k * (rexp (k * -c) * -c)) k
  obtain ⟨k, hk, e⟩ := exists_hasDerivAt_eq_slope _ _ ha (HasDerivAt.continuousOn fun s _ => d s) fun s _ => d s
  --> k : ℝ;  hk : k ∈ Set.Ioo 0 a
  --> e : u' k * rexp (k * -c) + u k * (rexp (k * -c) * -c) = (u a * rexp (a * -c) - u 0 * rexp (0 * -c)) / (a - 0)
  have := e.ge.trans (c := 0) (by grw [h k hk]; /-> ⊢ c * u k * rexp (k * -c) + u k * (rexp (k * -c) * -c) ≤ 0 -/ linarith)
  --> this : (u a * rexp (a * -c) - u 0 * rexp (0 * -c)) / (a - 0) ≤ 0
  simpa [div_le_iff₀ ha, exp_neg, mul_inv_le_iff₀' (exp_pos _)] using this

variable {n : ℕ}

theorem exists_ground (J : Fin n → Fin n → Bool) :
    ∃ ψ : Spins n → ℝ, (∀ σ, 0 ≤ ψ σ) ∧ (∃ σ, 0 < ψ σ) ∧ ham (interaction J) ψ = best J • ψ := by
  have E ψ : energy J ψ = ψ ⬝ᵥ ham (interaction J) ψ := rfl
  have cpt : IsCompact {ψ : Spins n → ℝ | ∑ σ, ψ σ ^ 2 = 1} :=
    (isCompact_univ_pi fun _ => isCompact_Icc (a := -1) (b := 1)).of_isClosed_subset (isClosed_eq (by fun_prop) (by fun_prop))
      fun ψ h σ _ => abs_le.1 ((sq_le_one_iff_abs_le_one _).1
        ((Finset.single_le_sum (fun σ _ => sq_nonneg (ψ σ)) (Finset.mem_univ σ)).trans_eq h))
  obtain ⟨⟨φ, h1 : _ = _, h2 : _ = best J⟩, ub⟩ := (cpt.image (f := energy J) (by unfold energy; fun_prop)).isGreatest_sSup
    ⟨_, Pi.single default 1, (Fintype.sum_eq_single default fun _ h => by simp [Pi.single_eq_of_ne h, -Pi.default_def]).trans
      (by simp), rfl⟩
  --> ub : sSup (energy J '' {ψ | ∑ σ, ψ σ ^ 2 = 1}) ∈ upperBounds (energy J '' {ψ | ∑ σ, ψ σ ^ 2 = 1})
  --> φ : Spins n → ℝ;  h1 : ∑ σ, φ σ ^ 2 = 1;  h2 : energy J φ = best J
  have lin (φ ψ) (t : ℝ) : ham (interaction J) (φ + t • ψ) = ham (interaction J) φ + t • ham (interaction J) ψ := by
    ext
    --> x✝ : Fin n → Bool
    --> ⊢ ham (interaction J) (φ + t • ψ) x✝ = (ham (interaction J) φ + t • ham (interaction J) ψ) x✝
    simp only [ham, Pi.add_apply, Pi.smul_apply, smul_eq_mul, Finset.sum_add_distrib, ← Finset.mul_sum]
    --> ⊢ interaction J x✝ * (φ x✝ + t * ψ x✝) + (∑ x, φ (flipAt x✝ x) + t * ∑ i, ψ (flipAt x✝ i)) = interaction J x✝ * φ x✝ + ∑ x, φ (flipAt x✝ x) + t * (interaction J x✝ * ψ x✝ + ∑ i, ψ (flipAt x✝ i))
    ring
  have le χ : energy J χ ≤ best J * χ ⬝ᵥ χ := by
    rcases (dot_self_nonneg χ).eq_or_lt with h | h
    --> h : 0 = χ ⬝ᵥ χ
    · simp [dotProduct_self_eq_zero.1 h.symm, E]
    --> h : 0 < χ ⬝ᵥ χ
    rw [← inv_mul_le_iff₀' h]
    --> ⊢ (χ ⬝ᵥ χ)⁻¹ * energy J χ ≤ best J
    refine ub ⟨√(χ ⬝ᵥ χ)⁻¹ • χ, ?_, ?_⟩
    --> ⊢ √(χ ⬝ᵥ χ)⁻¹ • χ ∈ {ψ | ∑ σ, ψ σ ^ 2 = 1}
    · simp only [sq]
      --> ⊢ √(χ ⬝ᵥ χ)⁻¹ • χ ∈ {ψ | ∑ x, ψ x * ψ x = 1}
      exact (sqrt_smul_dot (by positivity) _ _).trans (inv_mul_cancel₀ h.ne')
    --> ⊢ energy J (√(χ ⬝ᵥ χ)⁻¹ • χ) = (χ ⬝ᵥ χ)⁻¹ * energy J χ
    · rw [E, E, ← sqrt_smul_dot (by positivity)]
      --> ⊢ √(χ ⬝ᵥ χ)⁻¹ • χ ⬝ᵥ ham (interaction J) (√(χ ⬝ᵥ χ)⁻¹ • χ) = √(χ ⬝ᵥ χ)⁻¹ • χ ⬝ᵥ √(χ ⬝ᵥ χ)⁻¹ • ham (interaction J) χ
      exact congrArg _ (by simpa [funext_iff, ham] using lin 0 χ √(χ ⬝ᵥ χ)⁻¹)
  refine ⟨(|φ ·|), fun _ => abs_nonneg _, by by_contra! h; simp [fun σ => abs_nonpos_iff.1 (h σ)] at h1, ?_⟩
  --> ⊢ (ham (interaction J) fun x => |φ x|) = best J • fun x => |φ x|
  have h : energy J (|φ ·|) = best J * (|φ ·|) ⬝ᵥ (|φ ·|) := (le _).antisymm <| by
    --> ⊢ (best J * (fun x => |φ x|) ⬝ᵥ fun x => |φ x|) ≤ energy J fun x => |φ x|
    simp only [dotProduct, ← sq, sq_abs, h1, mul_one, ← h2, energy, mul_add, Finset.mul_sum _ _ (φ _),
      Finset.mul_sum _ _ |φ _|, mul_left_comm _ (interaction ..)]
    --> ⊢ ∑ x, (interaction J x * φ x ^ 2 + ∑ i, φ x * φ (Function.update x i !x i)) ≤ ∑ x, (interaction J x * φ x ^ 2 + ∑ i, |φ x| * |φ (Function.update x i !x i)|)
    gcongr ∑ σ, (_ + ∑ i, ?_)
    --> σ : Spins n;  a✝¹ : σ ∈ Finset.univ;  i : Fin n;  a✝ : i ∈ Finset.univ
    --> ⊢ φ σ * φ (Function.update σ i !σ i) ≤ |φ σ| * |φ (Function.update σ i !σ i)|
    exact (le_abs_self _).trans_eq (abs_mul ..)
  generalize (|φ ·|) = ψ at h
  --> ψ : Spins n → ℝ;  h : energy J ψ = best J * ψ ⬝ᵥ ψ  ⊢ ham (interaction J) ψ = best J • ψ
  rw [← sub_eq_zero, ← dotProduct_eq_zero_iff]
  --> ⊢ ∀ (w : (Fin n → Bool) → ℝ), (ham (interaction J) ψ - best J • ψ) ⬝ᵥ w = 0
  intro r
  --> r : (Fin n → Bool) → ℝ  ⊢ (ham (interaction J) ψ - best J • ψ) ⬝ᵥ r = 0
  have := discrim_le_zero_of_nonpos (a := energy J r - best J * r ⬝ᵥ r)
    (b := 2 * r ⬝ᵥ (ham (interaction J) ψ - best J • ψ)) (c := 0) fun t => by
      --> t : ℝ
      --> ⊢ (energy J r - best J * r ⬝ᵥ r) * (t * t) + 2 * r ⬝ᵥ (ham (interaction J) ψ - best J • ψ) * t + 0 ≤ 0
      have := le (ψ + t • r)
      --> this : energy J (ψ + t • r) ≤ best J * (ψ + t • r) ⬝ᵥ (ψ + t • r)
      simp only [E, lin, add_dotProduct, dotProduct_add, dotProduct_sub, smul_dotProduct, dotProduct_smul, smul_eq_mul,
        dot_ham _ ψ r, dotProduct_comm ψ r] at this h ⊢
      --> this : ψ ⬝ᵥ ham (interaction J) ψ + t * r ⬝ᵥ ham (interaction J) ψ + t * (r ⬝ᵥ ham (interaction J) ψ + t * r ⬝ᵥ ham (interaction J) r) ≤ best J * (ψ ⬝ᵥ ψ + t * r ⬝ᵥ ψ + t * (r ⬝ᵥ ψ + t * r ⬝ᵥ r))
      --> h : ψ ⬝ᵥ ham (interaction J) ψ = best J * ψ ⬝ᵥ ψ
      --> ⊢ (r ⬝ᵥ ham (interaction J) r - best J * r ⬝ᵥ r) * (t * t) + 2 * (r ⬝ᵥ ham (interaction J) ψ - best J * r ⬝ᵥ ψ) * t + 0 ≤ 0
      linarith
  --> this : discrim (energy J r - best J * r ⬝ᵥ r) (2 * r ⬝ᵥ (ham (interaction J) ψ - best J • ψ)) 0 ≤ 0
  rw [dotProduct_comm]
  --> ⊢ r ⬝ᵥ (ham (interaction J) ψ - best J • ψ) = 0
  simpa [discrim] using this

/-- The transfer matrix. -/
noncomputable def transfer (a : ℝ) (V : Spins n → ℝ) : Matrix (Spins n) (Spins n) ℝ := .of fun σ τ => exp (a * V σ) * hops a σ τ

theorem transfer_nonneg {a : ℝ} (ha : 0 ≤ a) (V : Spins n → ℝ) (σ τ : Spins n) : 0 ≤ transfer a V σ τ :=
  mul_nonneg (exp_nonneg _) (Finset.prod_nonneg fun _ _ => hop_nonneg ha ..)

section
variable {V ψ : Spins n → ℝ} {e W C a : ℝ} (h0 : ∀ σ, 0 ≤ ψ σ) (h1 : ∃ σ, 0 < ψ σ) (he : ham V ψ = e • ψ)
  (hC : 0 ≤ C) (hV : ∀ σ τ, |V τ - V σ| ≤ W + C * flips σ τ)
include h0 h1 he hC hV

theorem abs_eigen_sub_le (σ : Spins n) : |e - V σ| ≤ n + (W + C * n) := by
  obtain ⟨τ, hτ⟩ := Finite.exists_max ψ
  --> τ : Spins n;  hτ : ∀ (x : Spins n), ψ x ≤ ψ τ
  have p : 0 < ψ τ := h1.elim fun _ h => h.trans_le (hτ _)
  have : V τ * ψ τ + _ = e * ψ τ := congrFun he τ
  --> this : V τ * ψ τ + ∑ i, ψ (flipAt τ i) = e * ψ τ
  grw [abs_sub_le e (V τ), hV]
  --> ⊢ |e - V τ| + (W + C * flips σ τ) ≤ ↑n + (W + C * ↑n)
  gcongr
  --> ⊢ |e - V τ| ≤ ↑n
  · rw [show e - V τ = (∑ i, ψ (flipAt τ i)) / ψ τ by field_simp; /-> ⊢ (e - V τ) * ψ τ = ∑ i, ψ (flipAt τ i) -/ linarith,
      abs_of_nonneg (div_nonneg (Finset.sum_nonneg fun _ _ => h0 _) p.le), div_le_iff₀ p]
    --> ⊢ ∑ i, ψ (flipAt τ i) ≤ ↑n * ψ τ
    exact (Finset.sum_le_sum fun _ _ => hτ _).trans (by simp)
  --> ⊢ flips σ τ ≤ ↑n
  · exact (Finset.sum_le_sum fun _ _ => ite_le_one zero_le_one le_rfl).trans (by simp)

variable (a0 : 0 < a) (a1 : (C + 1) * a ≤ 1 / 2) {E : ℝ} (hE : 3 * W + 2 * (C + 2) ^ 2 * a * n ≤ E)
include a0 a1 hE

theorem transfer_ground (σ : Spins n) : exp (a * (e - E)) * ψ σ ≤ (transfer a V).mulVec ψ σ ∧
    (transfer a V).mulVec ψ σ ≤ exp (a * (e + E)) * ψ σ := by
  let u k := ∑ τ, hops k σ τ * ψ τ
  let u' k := ∑ τ, hops' k σ τ * ψ τ
  have d k : HasDerivAt u (u' k) k := .fun_sum fun τ _ => (hasDerivAt_hops ..).mul_const _
  have W0 : 0 ≤ W := by simpa [flips] using hV σ σ
  have key k (hk : k ∈ Set.Ioo 0 a) : |(e - V σ) * u k - u' k| ≤ E * u k := by
    obtain ⟨k0, k1⟩ := hk
    --> k0 : 0 < k;  k1 : k < a
    have p τ : 0 ≤ hops k σ τ := Finset.prod_nonneg fun _ _ => hop_nonneg k0.le ..
    have p' τ : 0 ≤ hops' k σ τ :=
      Finset.sum_nonneg fun _ _ => mul_nonneg (Finset.prod_nonneg fun _ _ => hop_nonneg k0.le ..) (by positivity)
    have q : 0 ≤ u k := Finset.sum_nonneg fun _ _ => mul_nonneg (p _) (h0 _)
    have q' : 0 ≤ u' k := Finset.sum_nonneg fun _ _ => mul_nonneg (p' _) (h0 _)
    have : e * u k = ∑ τ, ham V (hops k σ) τ * ψ τ := by
      rw [← dotProduct, dotProduct_comm, dot_ham, he, dotProduct_smul]; /-> ⊢ e * u k = e • (hops k σ ⬝ᵥ ψ) -/ rfl
    have b : |(e - V σ) * u k - u' k| ≤ (W + n * a) * u k + (C + 1) * a * u' k := by
      grw [sub_mul, this, ← k1]
      --> ⊢ |∑ τ, ham V (hops k σ) τ * ψ τ - V σ * u k - u' k| ≤ (W + ↑n * k) * u k + (C + 1) * k * u' k
      simp only [u, u', Finset.mul_sum, ← Finset.sum_sub_distrib, ← Finset.sum_add_distrib, ← mul_assoc, ← sub_mul, ← add_mul]
      --> ⊢ |∑ x, (ham V (hops k σ) x - V σ * hops k σ x - hops' k σ x) * ψ x| ≤ ∑ x, ((W + ↑n * k) * hops k σ x + (C + 1) * k * hops' k σ x) * ψ x
      refine (Finset.abs_sum_le_sum_abs ..).trans (Finset.sum_le_sum fun τ _ => ?_)
      --> τ : Fin n → Bool;  x✝ : τ ∈ Finset.univ
      --> ⊢ |(ham V (hops k σ) τ - V σ * hops k σ τ - hops' k σ τ) * ψ τ| ≤ ((W + ↑n * k) * hops k σ τ + (C + 1) * k * hops' k σ τ) * ψ τ
      rw [abs_mul, abs_of_nonneg (h0 τ), ham, sum_hops_flipAt, Fintype.card_fin]
      --> ⊢ |V τ * hops k σ τ + (↑n * (k * hops k σ τ) + (1 - k ^ 2) * hops' k σ τ) - V σ * hops k σ τ - hops' k σ τ| * ψ τ ≤ …
      have := mul_le_mul_of_nonneg_right (abs_le.1 (hV σ τ)).1 (p τ)
      --> this : -(W + C * flips σ τ) * hops k σ τ ≤ (V τ - V σ) * hops k σ τ
      have := mul_le_mul_of_nonneg_right (abs_le.1 (hV σ τ)).2 (p τ)
      --> this : (V τ - V σ) * hops k σ τ ≤ (W + C * flips σ τ) * hops k σ τ
      have := congrArg (HMul.hMul C) (mul_hops' k σ τ)
      --> this : C * (k * hops' k σ τ) = C * (flips σ τ * hops k σ τ)
      have := mul_nonneg n.cast_nonneg (mul_nonneg k0.le (p τ))
      --> this : 0 ≤ ↑n * (k * hops k σ τ)
      have := mul_nonneg (sq_nonneg k) (p' τ)
      --> this : 0 ≤ k ^ 2 * hops' k σ τ
      have := mul_le_of_le_one_left (a := k) (mul_nonneg k0.le (p' τ)) (by linarith only [k1, a1, mul_nonneg hC a0.le])
      --> this : k * (k * hops' k σ τ) ≤ k * hops' k σ τ
      exact mul_le_mul_of_nonneg_right (abs_le.2 ⟨by linarith, by linarith⟩) (h0 τ)
    have c : u' k ≤ (4 * W + 2 * (C + 2) * n) * u k := by
      have := (abs_le.1 b).1
      --> this : -((W + ↑n * a) * u k + (C + 1) * a * u' k) ≤ (e - V σ) * u k - u' k
      grw [a1, (abs_le.1 (abs_eigen_sub_le h0 h1 he hC hV σ)).2, show a ≤ 1 by linarith only [a1, mul_nonneg hC a0.le]] at this
      --> this : -((W + ↑n * 1) * u k + 1 / 2 * u' k) ≤ (↑n + (W + C * ↑n)) * u k - u' k
      linarith only [this]
    grw [b, c, ← hE]
    --> ⊢ (W + ↑n * a) * u k + (C + 1) * a * ((4 * W + 2 * (C + 2) * ↑n) * u k) ≤ (3 * W + 2 * (C + 2) ^ 2 * a * ↑n) * u k
    linarith only [mul_le_mul_of_nonneg_right a1 (mul_nonneg W0 q), show 0 ≤ (2 * C + 3) * n * a * u k by positivity]
  have z : u 0 = ψ σ := by simp [u, hops, hop, Fintype.prod_boole, ← funext_iff]
  have l := le_exp_of_deriv (c := e - V σ - E) a0 (fun k => (d k).fun_neg) fun k hk => by linarith only [(abs_le.1 (key k hk)).2]
  --> l : -u a ≤ rexp (a * (e - V σ - E)) * -u 0
  have r := le_exp_of_deriv (c := e - V σ + E) a0 d fun k hk => by linarith only [(abs_le.1 (key k hk)).1]
  --> r : u a ≤ rexp (a * (e - V σ + E)) * u 0
  have : (transfer a V).mulVec ψ σ = exp (a * V σ) * u a := smul_dotProduct (exp _) (hops a σ) ψ
  rw [mul_neg, neg_le_neg_iff] at l
  --> l : rexp (a * (e - V σ - E)) * u 0 ≤ u a
  rw [this]
  --> ⊢ rexp (a * (e - E)) * ψ σ ≤ rexp (a * V σ) * u a ∧ rexp (a * V σ) * u a ≤ rexp (a * (e + E)) * ψ σ
  constructor <;> [grw [← l]; grw [r]] <;> rw [z, ← mul_assoc, ← exp_add] <;> exact (congrArg (exp · * _) (by ring)).le

theorem abs_log_trace_sub_le (N : ℕ) [NeZero N] :
    |log (transfer a V ^ N).trace - a * N * e| ≤ a * N * E - n * log a := by
  have p := Matrix.pow_apply_nonneg (transfer_nonneg a0.le V)
  --> p : ∀ (k : ℕ) (i j : Spins n), 0 ≤ (transfer a V ^ k) i j
  have b N σ : exp (a * (e - E)) ^ N * ψ σ ≤ (transfer a V ^ N).mulVec ψ σ ∧
      (transfer a V ^ N).mulVec ψ σ ≤ exp (a * (e + E)) ^ N * ψ σ := by
    induction N with
    --> ⊢ rexp (a * (e - E)) ^ 0 * ψ σ ≤ (transfer a V ^ 0).mulVec ψ σ ∧ (transfer a V ^ 0).mulVec ψ σ ≤ rexp (a * (e + E)) ^ 0 * ψ σ
    | zero => simp
    | succ N ih =>
      --> ih : rexp (a * (e - E)) ^ N * ψ σ ≤ (transfer a V ^ N).mulVec ψ σ ∧ (transfer a V ^ N).mulVec ψ σ ≤ rexp (a * (e + E)) ^ N * ψ σ
      --> ⊢ rexp (a * (e - E)) ^ (N + 1) * ψ σ ≤ (transfer a V ^ (N + 1)).mulVec ψ σ ∧ (transfer a V ^ (N + 1)).mulVec ψ σ ≤ rexp (a * (e + E)) ^ (N + 1) * ψ σ
      have t := transfer_ground h0 h1 he hC hV a0 a1 hE
      --> t : ∀ (σ : Spins n), rexp (a * (e - E)) * ψ σ ≤ (transfer a V).mulVec ψ σ ∧ (transfer a V).mulVec ψ σ ≤ rexp (a * (e + E)) * ψ σ
      rw [pow_succ (transfer a V), ← Matrix.mulVec_mulVec, pow_succ', pow_succ', mul_assoc, mul_assoc]
      --> ⊢ rexp (a * (e - E)) * (rexp (a * (e - E)) ^ N * ψ σ) ≤ (transfer a V ^ N).mulVec ((transfer a V).mulVec ψ) σ ∧ (transfer a V ^ N).mulVec ((transfer a V).mulVec ψ) σ ≤ rexp (a * (e + E)) * (rexp (a * (e + E)) ^ N * ψ σ)
      constructor
      --> ⊢ rexp (a * (e - E)) * (rexp (a * (e - E)) ^ N * ψ σ) ≤ (transfer a V ^ N).mulVec ((transfer a V).mulVec ψ) σ
      · grw [ih.1]
        --> ⊢ rexp (a * (e - E)) * (transfer a V ^ N).mulVec ψ σ ≤ (transfer a V ^ N).mulVec ((transfer a V).mulVec ψ) σ
        exact (dotProduct_smul (exp _) _ ψ).ge.trans (dotProduct_le_dotProduct_of_nonneg_left (fun τ => (t τ).1) (p N σ))
      --> ⊢ (transfer a V ^ N).mulVec ((transfer a V).mulVec ψ) σ ≤ rexp (a * (e + E)) * (rexp (a * (e + E)) ^ N * ψ σ)
      · grw [← ih.2]
        --> ⊢ (transfer a V ^ N).mulVec ((transfer a V).mulVec ψ) σ ≤ rexp (a * (e + E)) * (transfer a V ^ N).mulVec ψ σ
        exact (dotProduct_smul (exp _) _ ψ).le.trans' (dotProduct_le_dotProduct_of_nonneg_left (fun τ => (t τ).2) (p N σ))
  have c σ τ τ' : a ^ n * (transfer a V ^ N) σ τ ≤ (transfer a V ^ N) σ τ' := by
    rw [← pow_sub_one_mul (NeZero.ne N), Matrix.mul_apply, Matrix.mul_apply, Finset.mul_sum]
    --> ⊢ ∑ i, a ^ n * ((transfer a V ^ (N - 1)) σ i * transfer a V i τ) ≤ ∑ j, (transfer a V ^ (N - 1)) σ j * transfer a V j τ'
    refine Finset.sum_le_sum fun ρ _ => (mul_left_comm ..).trans_le (mul_le_mul_of_nonneg_left
      ((mul_left_comm ..).trans_le (mul_le_mul_of_nonneg_left ?_ (exp_nonneg _))) (p ..))
    --> ρ : Spins n;  x✝ : ρ ∈ Finset.univ  ⊢ a ^ n * hops a ρ τ ≤ hops a ρ τ'
    rw [← Fin.prod_const, hops, ← Finset.prod_mul_distrib]
    --> ⊢ ∏ x, a * hop a (ρ x) (τ x) ≤ hops a ρ τ'
    have : a ≤ 1 := by linarith only [a1, mul_nonneg hC a0.le]
    refine Finset.prod_le_prod (fun _ _ => mul_nonneg a0.le (hop_nonneg a0.le ..)) fun i _ =>
      (mul_le_of_le_one_right a0.le (ite_le_one le_rfl this)).trans ?_
    --> i : Fin n;  x✝ : i ∈ Finset.univ  ⊢ a ≤ hop a (ρ i) (τ' i)
    unfold hop; split_ifs; /-> h✝ : ρ i = τ' i  ⊢ a ≤ 1 -/ exacts [this, le_rfl]
  specialize b N
  --> b : ∀ (σ : Spins n), …
  generalize transfer a V ^ N = M at b c
  --> M : Matrix (Spins n) (Spins n) ℝ
  --> b : ∀ (σ : Spins n), rexp (a * (e - E)) ^ N * ψ σ ≤ M.mulVec ψ σ ∧ M.mulVec ψ σ ≤ rexp (a * (e + E)) ^ N * ψ σ
  --> c : ∀ (σ τ τ' : Spins n), a ^ n * M σ τ ≤ M σ τ'
  --> ⊢ |log M.trace - a * ↑N * e| ≤ a * ↑N * E - ↑n * log a
  have s : 0 < ∑ σ, ψ σ := Finset.sum_pos' (fun σ _ => h0 σ) (h1.imp fun _ h => ⟨Finset.mem_univ _, h⟩)
  have l : a ^ n * exp (a * (e - E)) ^ N ≤ M.trace := le_of_mul_le_mul_right (by
    --> ⊢ a ^ n * rexp (a * (e - E)) ^ N * ∑ σ, ψ σ ≤ M.trace * ∑ σ, ψ σ
    rw [Matrix.trace, Finset.sum_mul, Finset.mul_sum]
    --> ⊢ ∑ i, a ^ n * rexp (a * (e - E)) ^ N * ψ i ≤ ∑ i, M.diag i * ∑ σ, ψ σ
    refine Finset.sum_le_sum fun σ _ => ?_
    --> σ : Spins n;  x✝ : σ ∈ Finset.univ  ⊢ a ^ n * rexp (a * (e - E)) ^ N * ψ σ ≤ M.diag σ * ∑ σ, ψ σ
    grw [mul_assoc, (b σ).1, Matrix.mulVec, dotProduct, Finset.mul_sum, Finset.mul_sum]
    --> ⊢ ∑ i, a ^ n * (M σ i * ψ i) ≤ ∑ i, M.diag σ * ψ i
    exact Finset.sum_le_sum fun τ _ => (mul_assoc ..).ge.trans (mul_le_mul_of_nonneg_right (c ..) (h0 τ))) s
  have r : a ^ n * M.trace ≤ exp (a * (e + E)) ^ N := le_of_mul_le_mul_right (by
    --> ⊢ a ^ n * M.trace * ∑ σ, ψ σ ≤ rexp (a * (e + E)) ^ N * ∑ σ, ψ σ
    rw [Matrix.trace, Finset.mul_sum _ _ (a ^ n), Finset.sum_mul_sum, Finset.mul_sum]
    --> ⊢ ∑ i, ∑ j, a ^ n * M.diag i * ψ j ≤ ∑ i, rexp (a * (e + E)) ^ N * ψ i
    exact Finset.sum_le_sum fun σ _ => (b σ).2.trans' (Finset.sum_le_sum fun τ _ => mul_le_mul_of_nonneg_right (c ..) (h0 τ))) s
  have : 0 < M.trace := l.trans_lt' (by positivity)
  apply log_le_log (by positivity) at l
  --> l : log (a ^ n * rexp (a * (e - E)) ^ N) ≤ log M.trace
  apply log_le_log (by positivity) at r
  --> r : log (a ^ n * M.trace) ≤ log (rexp (a * (e + E)) ^ N)
  simp (disch := positivity) only [log_mul, log_pow, log_exp] at l r
  --> l : ↑n * log a + ↑N * (a * (e - E)) ≤ log M.trace;  r : ↑n * log a + log M.trace ≤ ↑N * (a * (e + E))
  exact abs_le.2 ⟨by linarith only [l], by linarith only [r]⟩

end

theorem sum_manyWeight (a : ℝ) (N : ℕ) [NeZero N] (J : Fin n × Fin n → ℝ) :
    ∑ σ : Fin n → ZMod N → Bool, manyWeight a J σ = (transfer a (fun σ => sk J fun i => sign (σ i)) ^ N).trace := by
  rw [← Chain.sum_chainWeight]
  --> ⊢ ∑ σ, manyWeight a J σ = ∑ ω, Chain.chainWeight (transfer a fun σ => sk J fun i => sign (σ i)) ω
  refine Fintype.sum_equiv (Equiv.piComm _) _ _ fun σ => ?_
  --> σ : Fin n → ZMod N → Bool
  --> ⊢ manyWeight a J σ = Chain.chainWeight … ((Equiv.piComm fun a b => Bool) σ)
  simp only [manyWeight, Chain.chainWeight, transfer, Matrix.of_apply, Finset.prod_mul_distrib, Finset.mul_sum, exp_sum]
  --> ⊢ (∏ i, pathWeight a (σ i)) * ∏ x, rexp (a * sk J fun i => sign (σ i x)) = (∏ x, rexp (a * sk J fun i => sign ((Equiv.piComm fun a b => Bool) σ x i))) * ∏ x, hops a ((Equiv.piComm fun a b => Bool) σ x) ((Equiv.piComm fun a b => Bool) σ (x + 1))
  exact (mul_comm ..).trans (congrArg _ Finset.prod_comm)

end QSK.Many
end

section -- Many.Lindeberg
/-! Replacing random signs by Gaussians in a free energy. -/

namespace QSK.Many

open MeasureTheory Problem
open Real hiding sign
open scoped BigOperators

variable {Ω ι : Type*} [Fintype Ω] [Nonempty Ω] [Fintype ι] [DecidableEq ι]

omit [Nonempty Ω] in
theorem integral_gavg {α : Type*} [MeasurableSpace α] {μ : Measure α} (H : Ω → ℝ) {f : α → Ω → ℝ}
    (h : ∀ x, Integrable (f · x) μ) : ∫ z, gavg H (f z) ∂μ = gavg H fun x => ∫ z, f z x ∂μ :=
  (integral_finsetSum _ fun x _ => (h x).const_mul _).trans (by simp only [integral_const_mul, gavg])

theorem lindeberg_step (H : Ω → ℝ) {c : Ω → ℝ} {η : ℝ} (hc : ∀ x, |c x| ≤ η) (hη : η ≤ 1 / 2) {φ : ℝ → ℝ}
    (hφ : φ = fun z => lse fun x => H x + c x * z) : |(φ 1 + φ (-1)) / 2 - ∫ z, φ z ∂gauss| ≤ 8 * η ^ 4 := by
  have tφ : Tame φ := by rw [hφ]; /-> ⊢ Tame fun z => lse fun x => H x + c x * z -/ tame
  have η0 := (abs_nonneg _).trans (hc (Classical.arbitrary Ω))
  --> η0 : 0 ≤ η
  have d x y : (c x - c y) ^ 2 / 2 ≤ 2 * η ^ 2 := by grw [← sq_abs, abs_sub, hc, hc]; /-> ⊢ (η + η) ^ 2 / 2 ≤ 2 * η ^ 2 -/ linarith
  obtain ⟨R, hR⟩ : ∃ R : ℝ → ℝ, R = fun z => gavg H fun x => gavg H fun y => exp ((c x - c y) * z) := ⟨_, rfl⟩
  have tR : Tame R := by rw [hR]; /-> ⊢ Tame fun z => gavg H fun x => gavg H fun y => rexp ((c x - c y) * z) -/ tame
  have e z : exp (φ z + φ (-z) - 2 * lse H) = R z := by
    have p z : 0 < gavg H fun x => exp (c x * z) := by unfold gavg gibbs; /-> ⊢ 0 < ∑ x, rexp (H x - lse H) * (fun x => rexp (c x * z)) x -/ positivity
    simp only [hR, hφ, lse_add, two_mul, add_add_add_comm (lse H), add_sub_cancel_left, exp_add, exp_log (p _),
      ← gavg_mul_const]
    --> ⊢ (gavg H fun x => rexp (c x * z) * gavg H fun x => rexp (c x * -z)) = gavg H fun x => gavg H fun y => rexp ((c x - c y) * z)
    simp only [← gavg_const_mul, ← exp_add, sub_mul, mul_neg]
    --> ⊢ (gavg H fun x => gavg H fun x_1 => rexp (c x * z + -(c x_1 * z))) = gavg H fun x => gavg H fun y => rexp (c x * z - c y * z)
    rfl
  have ch z : R z = gavg H fun x => gavg H fun y => cosh ((c x - c y) * z) := by
    refine .trans (b := (R z + R (-z)) / 2) (by rw [← e, ← e, neg_neg, add_comm (φ z), add_self_div_two]) ?_
    --> ⊢ (R z + R (-z)) / 2 = gavg H fun x => gavg H fun y => cosh ((c x - c y) * z)
    simp only [hR, cosh_eq, gavg_div, gavg_add, mul_neg]
  set v := gavg H fun x => gavg H fun y => (c x - c y) ^ 2 / 2
  have v0 : 0 ≤ v := le_gavg fun x => le_gavg fun y => by positivity
  have v1 : v ^ 2 ≤ (2 * η ^ 2) ^ 2 := pow_le_pow_left₀ v0 (gavg_le fun x => gavg_le (d x)) 2
  have lo z : z ^ 2 * v - z ^ 4 * v ^ 2 ≤ φ z + φ (-z) - 2 * lse H := by
    have h : 1 + z ^ 2 * v ≤ R z := by
      rw [ch]
      --> ⊢ 1 + z ^ 2 * v ≤ gavg H fun x => gavg H fun y => cosh ((c x - c y) * z)
      refine le_trans ?_ (gavg_mono fun x => gavg_mono fun y => sum_le_hasSum (.range 2)
        (fun _ _ => by rw [pow_mul]; positivity) (hasSum_cosh _))
      --> ⊢ 1 + z ^ 2 * v ≤ gavg H fun x => gavg H fun y => ∑ i ∈ Finset.range 2, ((c x - c y) * z) ^ (2 * i) / ↑(2 * i).factorial
      simp [Finset.sum_range_succ, gavg_add, gavg_const, mul_comm _ z, mul_pow, mul_div_assoc, gavg_const_mul, v]
    rw [← e, ← log_le_iff_le_exp (by positivity)] at h
    --> h : log (1 + z ^ 2 * v) ≤ φ z + φ (-z) - 2 * lse H
    grw [← h, ← one_sub_inv_le_log_of_pos (by positivity), le_sub_comm, inv_le_iff_one_le_mul₀ (by positivity)]
    --> ⊢ 1 ≤ (1 - (z ^ 2 * v - z ^ 4 * v ^ 2)) * (1 + z ^ 2 * v)
    linarith only [show 0 ≤ (z ^ 2 * v) ^ 3 by positivity]
  have up z : φ z + φ (-z) - 2 * lse H ≤ R z - 1 := e z ▸ le_sub_iff_add_le.2 (add_one_le_exp _)
  have i1 : ∫ z, R z ∂gauss = gavg H fun x => gavg H fun y => exp ((c x - c y) ^ 2 / 2) := by
    simp (disch := tame) only [hR, integral_gavg, integral_exp_mul]
  have i2 : R 1 ≤ ∫ z, R z ∂gauss := by
    rw [i1, ch]
    --> ⊢ (gavg H fun x => gavg H fun y => cosh ((c x - c y) * 1)) ≤ gavg H fun x => gavg H fun y => rexp ((c x - c y) ^ 2 / 2)
    exact gavg_mono fun x => gavg_mono fun y => by grw [cosh_le_exp_half_sq, mul_one]
  have i3 : ∫ z, R z ∂gauss ≤ 1 + 4 * η ^ 4 + v := by
    refine i1.trans_le ((gavg_mono fun x => gavg_mono (f' := fun y => 1 + 4 * η ^ 4 + (c x - c y) ^ 2 / 2) fun y => ?_).trans_eq
      (by simp only [gavg_add, gavg_const, v]))
    --> x y : Ω  ⊢ rexp ((c x - c y) ^ 2 / 2) ≤ 1 + 4 * η ^ 4 + (c x - c y) ^ 2 / 2
    have := abs_exp_sub_one_sub_id_le (x := (c x - c y) ^ 2 / 2) (by grw [abs_of_nonneg (by positivity), d, hη]; /-> ⊢ 2 * (1 / 2) ^ 2 ≤ 1 -/ norm_num)
    --> this : |rexp ((c x - c y) ^ 2 / 2) - 1 - (c x - c y) ^ 2 / 2| ≤ ((c x - c y) ^ 2 / 2) ^ 2
    linarith only [(abs_le.1 this).2, pow_le_pow_left₀ (by positivity) (d x y) 2]
  have l := integral_mono (μ := gauss) (by tame) (by tame) (Pi.le_def.2 lo)
  --> l : ∫ (x : ℝ), x ^ 2 * v - x ^ 4 * v ^ 2 ∂gauss ≤ ∫ (x : ℝ), φ x + φ (-x) - 2 * lse H ∂gauss
  have u := integral_mono (μ := gauss) (by tame) (by tame) (Pi.le_def.2 up)
  --> u : ∫ (x : ℝ), φ x + φ (-x) - 2 * lse H ∂gauss ≤ ∫ (x : ℝ), R x - 1 ∂gauss
  simp (disch := tame) only [integral_sub, integral_add, integral_mul_const, integral_gauss_sq, integral_gauss_pow_four,
    integral_gauss_neg, integral_const, probReal_univ, one_smul] at l u
  --> l : 1 * v - 3 * v ^ 2 ≤ ∫ (a : ℝ), φ a ∂gauss + ∫ (a : ℝ), φ a ∂gauss - 2 * lse H
  --> u : ∫ (a : ℝ), φ a ∂gauss + ∫ (a : ℝ), φ a ∂gauss - 2 * lse H ≤ ∫ (a : ℝ), R a ∂gauss - 1
  exact abs_le.2 ⟨by linarith only [u, i3, lo 1, v1, sq_nonneg v], by linarith only [l, i2, i3, up 1, v1]⟩

theorem expect_flipAt (i : ι) (f : (ι → Bool) → ℝ) : 𝔼 b, f b = 𝔼 b, (f b + f (flipAt b i)) / 2 := by
  rw [← Finset.expect_div, Finset.expect_add_distrib,
    Fintype.expect_bijective _ (flipAt_bijective i) (fun b => f (flipAt b i)) f fun _ => rfl, add_self_div_two]

theorem lindeberg (H : Ω → ℝ) {A : Ω → ι → ℝ} {η : ℝ} (hA : ∀ x i, |A x i| ≤ η) (hη : η ≤ 1 / 2) :
    |𝔼 b : ι → Bool, lse (gfield H A fun i => sign (b i)) - ∫ g, lse (gfield H A g) ∂gaussPi ι|
      ≤ Fintype.card ι * (8 * η ^ 4) := by
  have key g i s : |(lse (gfield H A (Function.update g i (sign s))) + lse (gfield H A (Function.update g i (sign !s)))) / 2
      - ∫ z, lse (gfield H A (Function.update g i z)) ∂gauss| ≤ 8 * η ^ 4 := by
    have := lindeberg_step (gfield H A (g - Pi.single i (g i))) (hA · i) hη
      (φ := fun z => lse (gfield H A (Function.update g i z)))
      (by unfold gfield; /-> ⊢ (fun z => lse fun x => H x + A x ⬝ᵥ Function.update g i z) = fun z => lse fun x => H x + A x ⬝ᵥ (g - Pi.single i (g i)) + A x i * z -/ simp only [Pi.update_eq_sub_add_single, dotProduct_add, dotProduct_single, add_assoc])
    --> this : |(lse (gfield H A (Function.update g i 1)) + lse (gfield H A (Function.update g i (-1)))) / 2 - ∫ (z : ℝ), lse (gfield H A (Function.update g i z)) ∂gauss| ≤ 8 * η ^ 4
    cases s
    --> ⊢ |(lse (gfield H A (Function.update g i (sign false))) + lse (gfield H A (Function.update g i (sign !false)))) / 2 - …| ≤ 8 * η ^ 4
    exacts [by rwa [add_comm], this]
  suffices ∀ s : Finset ι, |𝔼 b : ι → Bool, ∫ g, lse (gfield H A (s.piecewise (fun i => sign (b i)) g)) ∂gaussPi ι
      - ∫ g, lse (gfield H A g) ∂gaussPi ι| ≤ ∑ _ ∈ s, 8 * η ^ 4 by simpa using this .univ
  --> ⊢ ∀ (s : Finset ι), |𝔼 b, ∫ (g : ι → ℝ), lse (gfield H A (s.piecewise (fun i => sign (b i)) g)) ∂gaussPi ι - …| ≤ ∑ x ∈ s, 8 * η ^ 4
  intro s
  --> s : Finset ι
  induction s using Finset.induction_on with
  --> ⊢ |𝔼 b, ∫ (g : ι → ℝ), lse (gfield H A (∅.piecewise (fun i => sign (b i)) g)) ∂gaussPi ι - …| ≤ ∑ x ∈ ∅, 8 * η ^ 4
  | empty => simp
  | insert i s hi ih =>
    --> i : ι;  hi : i ∉ s
    --> ih : |𝔼 b, ∫ (g : ι → ℝ), lse (gfield H A (s.piecewise (fun i => sign (b i)) g)) ∂gaussPi ι - ∫ (g : ι → ℝ), lse (gfield H A g) ∂gaussPi ι| ≤ ∑ x ∈ s, 8 * η ^ 4
    --> ⊢ |𝔼 b, ∫ (g : ι → ℝ), lse (gfield H A ((insert i s).piecewise (fun i => sign (b i)) g)) ∂gaussPi ι - …| ≤ ∑ x ∈ insert i s, 8 * η ^ 4
    rw [Finset.sum_insert hi]
    --> ⊢ … ≤ 8 * η ^ 4 + ∑ x ∈ s, 8 * η ^ 4
    refine (abs_sub_le ..).trans (add_le_add ?_ ih)
    --> ⊢ |… - 𝔼 b, ∫ (g : ι → ℝ), lse (gfield H A (s.piecewise (fun i => sign (b i)) g)) ∂gaussPi ι| ≤ 8 * η ^ 4
    rw [expect_flipAt i, ← Finset.expect_sub_distrib]
    --> ⊢ |𝔼 i_1, ((∫ (g : ι → ℝ), lse (gfield H A ((insert i s).piecewise (fun i => sign (i_1 i)) g)) ∂gaussPi ι + ∫ (g : ι → ℝ), lse (gfield H A ((insert i s).piecewise (fun i_2 => sign (flipAt i_1 i i_2)) g)) ∂gaussPi ι) / 2 - ∫ (g : ι → ℝ), lse (gfield H A (s.piecewise (fun i => sign (i_1 i)) g)) ∂gaussPi ι)| ≤ 8 * η ^ 4
    refine (Finset.abs_expect_le ..).trans (Finset.expect_le Finset.univ_nonempty fun b _ => ?_)
    --> b : ι → Bool;  x✝ : b ∈ Finset.univ
    --> ⊢ |(∫ (g : ι → ℝ), lse (gfield H A ((insert i s).piecewise (fun i => sign (b i)) g)) ∂gaussPi ι + ∫ (g : ι → ℝ), lse (gfield H A ((insert i s).piecewise (fun i_1 => sign (flipAt b i i_1)) g)) ∂gaussPi ι) / 2 - ∫ (g : ι → ℝ), lse (gfield H A (s.piecewise (fun i => sign (b i)) g)) ∂gaussPi ι| ≤ 8 * η ^ 4
    have e g : s.piecewise (fun j => sign (flipAt b i j)) g = s.piecewise (fun j => sign (b j)) g :=
      s.piecewise_congr (fun j hj => by rw [flipAt, Function.update_of_ne (ne_of_mem_of_not_mem hj hi)]) fun _ _ => rfl
    have l : Lin fun g : ι → ℝ => s.piecewise (fun j => sign (b j)) g :=
      .pi fun j => by unfold Finset.piecewise; /-> j : ι  ⊢ Lin fun x => if j ∈ s then (fun j => sign (b j)) j else x j -/ split_ifs <;> tame
    have u g z := (s.update_piecewise_of_notMem (fun j => sign (b j)) g hi z).symm
    --> u : ∀ (g : ι → ℝ) (z : ℝ), s.piecewise (fun j => sign (b j)) (Function.update g i z) = Function.update (s.piecewise (fun j => sign (b j)) g) i z
    simp only [Finset.piecewise_insert, e]
    --> ⊢ |(∫ (g : ι → ℝ), lse (gfield H A (Function.update … i (sign (b i)))) ∂gaussPi ι + ∫ (g : ι → ℝ), lse (gfield H A (Function.update (s.piecewise (fun i => sign (b i)) g) i (sign (flipAt b i i)))) ∂gaussPi ι) / 2 - ∫ (g : ι → ℝ), lse (gfield H A (s.piecewise (fun i => sign (b i)) g)) ∂gaussPi ι| ≤ 8 * η ^ 4
    rw [flipAt, Function.update_self]
    --> ⊢ |(… + ∫ (g : ι → ℝ), lse (gfield H A (Function.update … i (sign !b i))) ∂gaussPi ι) / 2 - …| ≤ 8 * η ^ 4
    obtain ⟨T, hT⟩ : ∃ T : (ι → ℝ) → ι → ℝ, ∀ g, s.piecewise (fun j => sign (b j)) g = T g := ⟨_, fun _ => rfl⟩
    simp only [hT] at l u ⊢
    --> l : Lin fun g => T g
    --> u : ∀ (g : ι → ℝ) (z : ℝ), T (Function.update g i z) = Function.update (T g) i z
    --> ⊢ |(∫ (g : ι → ℝ), lse (gfield H A (Function.update (T g) i (sign (b i)))) ∂gaussPi ι + ∫ (g : ι → ℝ), lse (gfield H A (Function.update (T g) i (sign !b i))) ∂gaussPi ι) / 2 - ∫ (g : ι → ℝ), lse (gfield H A (T g)) ∂gaussPi ι| ≤ 8 * η ^ 4
    rw [integral_update i (f := fun g => lse (gfield H A (T g))) (by tame), ← integral_add (by tame) (by tame),
      ← integral_div, ← integral_sub (by tame) (by tame)]
    --> ⊢ |∫ (a : ι → ℝ), (lse (gfield H A (Function.update (T a) i (sign (b i)))) + lse (gfield H A (Function.update (T a) i (sign !b i)))) / 2 - ∫ (z : ℝ), lse (gfield H A (T (Function.update a i z))) ∂gauss ∂gaussPi ι| ≤ 8 * η ^ 4
    simp only [u]
    --> ⊢ |∫ (a : ι → ℝ), … - ∫ (z : ℝ), lse (gfield H A (Function.update (T a) i z)) ∂gauss ∂gaussPi ι| ≤ 8 * η ^ 4
    exact (norm_integral_le_of_norm_le_const (G := ℝ) (.of_forall fun g => key (T g) i (b i))).trans (by simp)

theorem expect_exp_dot_le (v : ι → ℝ) : 𝔼 b : ι → Bool, exp (v ⬝ᵥ fun i => sign (b i)) ≤ exp (v ⬝ᵥ v / 2) := by
  simp only [dotProduct, Finset.sum_div, exp_sum, ← sq]
  --> ⊢ 𝔼 i, ∏ x, rexp (v x * sign (i x)) ≤ ∏ x, rexp (v x ^ 2 / 2)
  refine le_trans (le_of_eq ?_) (Finset.prod_le_prod (fun i _ => (cosh_pos _).le) fun i _ => cosh_le_exp_half_sq (v i))
  --> ⊢ 𝔼 i, ∏ x, rexp (v x * sign (i x)) = ∏ i, cosh (v i)
  rw [Fintype.expect_eq_sum_div_card, ← Fintype.prod_sum fun i s => exp (v i * sign s)]
  --> ⊢ (∏ i, ∑ j, rexp (v i * sign j)) / ↑(Fintype.card (ι → Bool)) = ∏ i, cosh (v i)
  simp [cosh_eq, sign]

theorem expect_dot (v : ι → ℝ) : 𝔼 b : ι → Bool, (v ⬝ᵥ fun i => sign (b i)) = 0 := by
  refine (Finset.expect_sum_comm ..).trans (Finset.sum_eq_zero fun i _ => ?_)
  --> i : ι;  x✝ : i ∈ Finset.univ  ⊢ 𝔼 i_1, v i * (fun i => sign (i_1 i)) i = 0
  refine (expect_flipAt i _).trans (Finset.expect_eq_zero fun b _ => ?_)
  --> b : ι → Bool;  x✝ : b ∈ Finset.univ
  --> ⊢ (v i * (fun i => sign (b i)) i + v i * (fun i_1 => sign (flipAt b i i_1)) i) / 2 = 0
  cases h : b i <;> simp [flipAt, sign, h]

theorem expect_lse_le (H : Ω → ℝ) (A : Ω → ι → ℝ) :
    𝔼 b : ι → Bool, lse (gfield H A fun i => sign (b i)) ≤ lse fun x => H x + A x ⬝ᵥ A x / 2 := by
  set c := lse fun x => H x + A x ⬝ᵥ A x / 2
  --> ⊢ 𝔼 b, lse (gfield H A fun i => sign (b i)) ≤ c
  have : 𝔼 b : ι → Bool, exp (lse (gfield H A fun i => sign (b i))) ≤ exp c := by
    simp only [c, exp_lse, Finset.expect_sum_comm, gfield, exp_add, ← Finset.mul_expect]
    --> ⊢ ∑ x, rexp (H x) * 𝔼 i, rexp (A x ⬝ᵥ fun i_1 => sign (i i_1)) ≤ ∑ x, rexp (H x) * rexp (A x ⬝ᵥ A x / 2)
    grw [expect_exp_dot_le]
  have h := Finset.expect_le_expect (s := .univ) fun (b : ι → Bool) _ =>
    add_one_le_exp (lse (gfield H A fun i => sign (b i)) - c)
  --> h : 𝔼 i, (lse (gfield H A fun i_1 => sign (i i_1)) - c + 1) ≤ 𝔼 i, rexp (lse (gfield H A fun i_1 => sign (i i_1)) - c)
  simp only [Finset.expect_add_distrib, Finset.expect_sub_distrib, Fintype.expect_const, exp_sub, ← Finset.expect_div] at h
  --> h : 𝔼 i, … - c + 1 ≤ (𝔼 i, rexp (lse …)) / rexp c
  linarith only [h, (div_le_one (exp_pos c)).2 this]

end QSK.Many
end

section -- Many.Value
/-! U1: the value is the limit of the Gaussian, discrete-time free energy. -/

namespace QSK.Many

open MeasureTheory Problem Filter Topology
open Real hiding sign
open scoped BigOperators

variable {n : ℕ}

theorem meanBest_eq (n : ℕ) : meanBest n = 𝔼 b : Fin n × Fin n → Bool, best b.curry :=
  (Fintype.expect_equiv (Equiv.curry _ _ _) _ _ fun _ => rfl).symm

theorem interaction_eq (b : Fin n × Fin n → Bool) (σ : Spins n) :
    interaction b.curry σ = skVec (fun i => sign (σ i)) ⬝ᵥ fun p => sign (b p) := sk_eq_dot (fun p => sign (b p)) _

theorem skVec_sub_sq_le (σ τ : Spins n) : (skVec (fun i => sign (τ i)) - skVec fun i => sign (σ i)) ⬝ᵥ
    (skVec (fun i => sign (τ i)) - skVec fun i => sign (σ i)) ≤ 4 * flips σ τ := by
  rcases n.eq_zero_or_pos with rfl | hn
  --> σ τ : Spins 0
  · simp [flips, dotProduct]
  --> hn : n > 0
  have h (σ τ : Spins n) : (fun i => sign (σ i)) ⬝ᵥ (fun i => sign (τ i)) = n - 2 * flips σ τ := by
    rw [eq_sub_iff_add_eq, flips, Finset.mul_sum, dotProduct, ← Finset.sum_add_distrib]
    --> ⊢ ∑ x, (sign (σ x) * sign (τ x) + 2 * if σ x = τ x then 0 else 1) = ↑n
    exact (Finset.sum_congr (g := 1) rfl fun i _ => by cases σ i <;> cases τ i <;> norm_num [sign]).trans (by simp)
  have s (s t : Bool) : (sign s * sign t) ^ 2 = 1 := by cases s <;> cases t <;> simp [sign]
  have z (σ : Spins n) : flips σ σ = 0 := by simp [flips]
  simp only [sub_dotProduct, dotProduct_sub, dotProduct_comm (skVec fun i => sign (τ i)) (skVec fun i => sign (σ i))]
  --> ⊢ (((skVec fun i => sign (τ i)) ⬝ᵥ skVec fun i => sign (τ i)) - (skVec fun i => sign (σ i)) ⬝ᵥ skVec fun i => sign (τ i)) - (((skVec fun i => sign (σ i)) ⬝ᵥ skVec fun i => sign (τ i)) - (skVec fun i => sign (σ i)) ⬝ᵥ skVec fun i => sign (σ i)) ≤ 4 * flips σ τ
  simp only [skVec_dot, h, s, z]
  --> ⊢ ((↑n - 2 * 0) ^ 2 - ∑ x, 1) / (2 * ↑n) - ((↑n - 2 * flips σ τ) ^ 2 - ∑ x, 1) / (2 * ↑n) - (((↑n - 2 * flips σ τ) ^ 2 - ∑ x, 1) / (2 * ↑n) - ((↑n - 2 * 0) ^ 2 - ∑ x, 1) / (2 * ↑n)) ≤ 4 * flips σ τ
  field_simp
  --> ⊢ (↑n - 2 * 0) ^ 2 - ∑ x, 1 - ((↑n - 2 * flips σ τ) ^ 2 - ∑ x, 1) - ((↑n - 2 * flips σ τ) ^ 2 - ∑ x, 1 - ((↑n - 2 * 0) ^ 2 - ∑ x, 1)) ≤ ↑n * 2 * flips σ τ * 4
  linarith [sq_nonneg (flips σ τ)]

theorem exists_slack (n : ℕ) {θ : ℝ} (hθ : 0 < θ) : ∃ W : (Fin n × Fin n → Bool) → ℝ, 𝔼 b, W b ≤ n * 2 / θ ∧
    ∀ b σ τ, |interaction b.curry τ - interaction b.curry σ| ≤ W b + 2 * θ * flips σ τ := by
  let F (b : Fin n × Fin n → Bool) := lse (gfield (fun p : Spins n × Spins n => -2 * θ ^ 2 * flips p.1 p.2)
    (fun p => θ • (skVec (fun i => sign (p.2 i)) - skVec fun i => sign (p.1 i))) fun p => sign (b p))
  refine ⟨fun b => F b / θ, ?_, fun b => ?_⟩
  --> ⊢ 𝔼 b, (fun b => F b / θ) b ≤ ↑n * 2 / θ
  · rw [← Finset.expect_div]
    --> ⊢ (𝔼 i, F i) / θ ≤ ↑n * 2 / θ
    gcongr
    --> ⊢ 𝔼 i, F i ≤ ↑n * 2
    refine (expect_lse_le ..).trans ((lse_le (c := 0) fun p => ?_).trans ?_)
    --> p : Spins n × Spins n
    --> ⊢ -2 * θ ^ 2 * flips p.1 p.2 + θ • ((skVec fun i => sign (p.2 i)) - skVec fun i => sign (p.1 i)) ⬝ᵥ θ • ((skVec fun i => sign (p.2 i)) - skVec fun i => sign (p.1 i)) / 2 ≤ 0
    · grw [smul_dotProduct, dotProduct_smul, smul_eq_mul, smul_eq_mul, skVec_sub_sq_le]
      --> ⊢ -2 * θ ^ 2 * flips p.1 p.2 + θ * (θ * (4 * flips p.1 p.2)) / 2 ≤ 0
      linarith
    --> ⊢ log ↑(Fintype.card (Spins n × Spins n)) + 0 ≤ ↑n * 2
    · suffices n * log 2 + n * log 2 ≤ n * 2 by simpa [log_mul]
      grw [log_le_sub_one_of_pos two_pos]
      --> ⊢ ↑n * (2 - 1) + ↑n * (2 - 1) ≤ ↑n * 2
      linarith
  --> b : Fin n × Fin n → Bool  ⊢ ∀ (σ τ : Spins n), … ≤ (fun b => F b / θ) b + 2 * θ * flips σ τ
  have h σ τ : interaction b.curry τ - interaction b.curry σ - 2 * θ * flips σ τ ≤ F b / θ := by
    refine (le_div_iff₀ hθ).2 (le_trans ?_ (le_lse _ (σ, τ)))
    --> ⊢ (… - 2 * θ * flips σ τ) * θ ≤ gfield (fun p => -2 * θ ^ 2 * flips p.1 p.2) (fun p => θ • ((skVec fun i => sign (p.2 i)) - skVec fun i => sign (p.1 i))) (fun p => sign (b p)) (σ, τ)
    simp only [gfield, interaction_eq, smul_dotProduct, sub_dotProduct, smul_eq_mul]
    --> ⊢ ((((skVec fun i => sign (τ i)) ⬝ᵥ fun p => sign (b p)) - (skVec fun i => sign (σ i)) ⬝ᵥ fun p => sign (b p)) - 2 * θ * flips σ τ) * θ ≤ -2 * θ ^ 2 * flips σ τ + θ * (((skVec fun i => sign (τ i)) ⬝ᵥ fun p => sign (b p)) - (skVec fun i => sign (σ i)) ⬝ᵥ fun p => sign (b p))
    linarith
  intro σ τ
  --> σ τ : Spins n
  have : flips τ σ = flips σ τ := by simp only [flips, eq_comm]
  exact abs_le.2 ⟨by linarith [this ▸ h τ σ], by linarith [h σ τ]⟩

theorem abs_meanBest_le (n : ℕ) : |meanBest n / n| ≤ 5 := by
  obtain ⟨W, h1, h2⟩ := exists_slack n one_pos
  --> W : (Fin n × Fin n → Bool) → ℝ;  h1 : 𝔼 b, W b ≤ ↑n * 2 / 1
  --> h2 : ∀ (b : Fin n × Fin n → Bool) (σ τ : Spins n), |interaction (Function.curry b) τ - interaction (Function.curry b) σ| ≤ W b + 2 * 1 * flips σ τ
  have := (Finset.abs_expect_le .univ _).trans (Finset.expect_le_expect fun b _ =>
    have ⟨_, p, q, e⟩ := exists_ground (Function.curry b)
    abs_eigen_sub_le p q e (by positivity) (h2 b) default)
  --> this : |𝔼 i, (best (Function.curry i) - interaction (Function.curry i) default)| ≤ 𝔼 i, (↑n + (W i + 2 * 1 * ↑n))
  simp only [Finset.expect_sub_distrib, Finset.expect_add_distrib, Fintype.expect_const, interaction_eq, expect_dot,
    ← meanBest_eq, sub_zero] at this
  --> this : |meanBest n| ≤ ↑n + (𝔼 i, W i + 2 * 1 * ↑n)
  rw [abs_div, Nat.abs_cast]
  --> ⊢ |meanBest n| / ↑n ≤ 5
  exact div_le_of_le_mul₀ n.cast_nonneg (by positivity) (by linarith)

variable {a : ℝ} {N : ℕ} [NeZero N]

theorem exists_gfield (a0 : 0 < a) (N : ℕ) [NeZero N] (n : ℕ) :
    ∃ (H : (Fin n → ZMod N → Bool) → ℝ) (A : _ → Fin n × Fin n → ℝ), (∀ σ p, |A σ p| ≤ a * N / √n) ∧
      ∀ J, log (∑ σ : Fin n → ZMod N → Bool, manyWeight a J σ) = lse (gfield H A J) := by
  refine ⟨fun σ => log (∏ i, pathWeight a (σ i)), fun σ => a • ∑ τ, skVec fun i => sign (σ i τ), fun σ p => ?_,
    fun J => congrArg log (Finset.sum_congr rfl fun σ _ => ?_)⟩
  --> σ : Fin n → ZMod N → Bool;  p : Fin n × Fin n
  --> ⊢ |(fun σ => a • ∑ τ, skVec fun i => sign (σ i τ)) σ p| ≤ a * ↑N / √↑n
  · have this τ := abs_skVec_le (x := fun i => sign (σ i τ)) (fun i => by cases σ i τ <;> simp [sign]) p
    --> this : ∀ (τ : ZMod N), |skVec (fun i => sign (σ i τ)) p| ≤ 1 / √↑n
    simp only [Pi.smul_apply, smul_eq_mul, abs_mul, abs_of_pos a0, Finset.sum_apply]
    --> ⊢ a * |∑ c, skVec (fun i => sign (σ i c)) p| ≤ a * ↑N / √↑n
    grw [Finset.abs_sum_le_sum_abs, this]
    --> ⊢ a * ∑ i, 1 / √↑n ≤ a * ↑N / √↑n
    simp [div_eq_mul_inv, mul_assoc]
  --> J : Fin n × Fin n → ℝ;  σ : Fin n → ZMod N → Bool;  x✝ : σ ∈ Finset.univ
  --> ⊢ manyWeight a J σ = rexp (gfield (fun σ => log (∏ i, pathWeight a (σ i))) (fun σ => a • ∑ τ, skVec fun i => sign (σ i τ)) J σ)
  · rw [gfield, exp_add, exp_log (by exact Finset.prod_pos fun _ _ => Finset.prod_pos fun _ _ => hop_pos a0 ..)]
    --> ⊢ manyWeight a J σ = (∏ i, pathWeight a (σ i)) * rexp ((a • ∑ τ, skVec fun i => sign (σ i τ)) ⬝ᵥ J)
    simp only [manyWeight, sk_eq_dot, smul_dotProduct, sum_dotProduct, smul_eq_mul]

theorem abs_freeEnergy_sub_le {θ : ℝ} (hθ : 0 < θ) (a0 : 0 < a) (a1 : (2 * θ + 1) * a ≤ 1 / 2) (hn : 0 < n)
    (hη : a * N / √n ≤ 1 / 2) :
    |freeEnergy a N n - meanBest n / n| ≤ 6 / θ + 2 * (2 * θ + 2) ^ 2 * a + -log a / a / N + 8 * (a * N) ^ 3 / n := by
  obtain ⟨W, h1, h2⟩ := exists_slack n hθ
  --> W : (Fin n × Fin n → Bool) → ℝ;  h1 : 𝔼 b, W b ≤ ↑n * 2 / θ
  --> h2 : ∀ (b : Fin n × Fin n → Bool) (σ τ : Spins n), |interaction (Function.curry b) τ - interaction (Function.curry b) σ| ≤ W b + 2 * θ * flips σ τ
  obtain ⟨H, A, hA, e⟩ := exists_gfield a0 N n
  --> H : (Fin n → ZMod N → Bool) → ℝ;  A : (Fin n → ZMod N → Bool) → Fin n × Fin n → ℝ
  --> hA : ∀ (σ : Fin n → ZMod N → Bool) (p : Fin n × Fin n), |A σ p| ≤ a * ↑N / √↑n
  --> e : ∀ (J : Fin n × Fin n → ℝ), log (∑ σ, manyWeight a J σ) = lse (gfield H A J)
  have t := (Finset.abs_expect_le .univ _).trans (Finset.expect_le_expect fun b _ =>
    have ⟨_, p, q, e⟩ := exists_ground (Function.curry b)
    abs_log_trace_sub_le p q e (by positivity) (h2 b) a0 a1 le_rfl N)
  --> t : |𝔼 i, (log (transfer a (interaction (Function.curry i)) ^ N).trace - a * ↑N * best (Function.curry i))| ≤ 𝔼 i, (a * ↑N * (3 * W i + 2 * (2 * θ + 2) ^ 2 * a * ↑n) - ↑n * log a)
  have e' (b : Fin n × Fin n → Bool) : (transfer a (interaction b.curry) ^ N).trace = _ :=
    (sum_manyWeight a N fun p => sign (b p)).symm
  --> e' : ∀ (b : Fin n × Fin n → Bool), (transfer a (interaction (Function.curry b)) ^ N).trace = ∑ σ, manyWeight a (fun p => sign (b p)) σ
  simp only [Finset.expect_sub_distrib, Finset.expect_add_distrib, Fintype.expect_const, ← Finset.mul_expect, e', e,
    ← meanBest_eq] at t
  --> t : |𝔼 i, lse (gfield H A fun p => sign (i p)) - a * ↑N * meanBest n| ≤ a * ↑N * (3 * 𝔼 i, W i + 2 * (2 * θ + 2) ^ 2 * a * ↑n) - ↑n * log a
  have l := lindeberg H hA hη
  --> l : |𝔼 b, lse (gfield H A fun i => sign (b i)) - ∫ (g : Fin n × Fin n → ℝ), lse (gfield H A g) ∂gaussPi (Fin n × Fin n)| ≤ ↑(Fintype.card (Fin n × Fin n)) * (8 * (a * ↑N / √↑n) ^ 4)
  have N0 := NeZero.pos N
  --> N0 : 0 < N
  have p : 0 < n * (a * N) := by positivity
  rw [abs_sub_comm, div_pow, pow_mul √n 2 2, sq_sqrt n.cast_nonneg, Fintype.card_prod, Fintype.card_fin, Nat.cast_mul] at l
  --> l : |… - 𝔼 b, lse (gfield H A fun i => sign (b i))| ≤ ↑n * ↑n * (8 * ((a * ↑N) ^ 4 / ↑n ^ 2))
  rw [freeEnergy, ← mul_div_mul_right (meanBest n) n (c := a * N) (by positivity), ← sub_div, abs_div, abs_of_pos p,
    mul_comm (meanBest n), funext e]
  --> ⊢ |∫ (x : Fin n × Fin n → ℝ), lse (gfield H A x) ∂gaussPi (Fin n × Fin n) - a * ↑N * meanBest n| / (↑n * (a * ↑N)) ≤ …
  grw [(abs_sub_le ..).trans (add_le_add l t), h1]
  --> ⊢ (↑n * ↑n * (8 * ((a * ↑N) ^ 4 / ↑n ^ 2)) + (a * ↑N * (3 * (↑n * 2 / θ) + 2 * (2 * θ + 2) ^ 2 * a * ↑n) - ↑n * log a)) / (↑n * (a * ↑N)) ≤ …
  exact le_of_eq (by field_simp; /-> ⊢ 8 * a ^ 4 * ↑N ^ 4 * θ + ↑n * (a * ↑N * 2 * (3 + a * 2 ^ 2 * θ * (θ + 1) ^ 2) - θ * log a) = ↑n * (a * ↑N * (6 + a * 2 ^ 3 * θ * (θ + 1) ^ 2) + -(θ * log a)) + 8 * a ^ 4 * ↑N ^ 4 * θ -/ ring)

/-- U1. -/
theorem freeEnergy_close {ε : ℝ} (hε : 0 < ε) : ∀ᶠ a in 𝓝[>] 0, ∀ᶠ N in atTop, ∀ _ : NeZero N, ∀ᶠ n in atTop,
    |freeEnergy a N n - meanBest n / n| ≤ ε := by
  have e : 0 < ε / 4 := by positivity
  obtain ⟨θ, hθ, h⟩ : ∃ θ, 0 < θ ∧ 6 / θ = ε / 4 := ⟨6 / (ε / 4), by positivity, by field_simp⟩
  filter_upwards [Ioo_mem_nhdsGT (show 0 < 1 / 2 / (2 * θ + 1) by positivity),
    Ioo_mem_nhdsGT (show 0 < ε / 4 / (2 * (2 * θ + 2) ^ 2) by positivity)] with a ⟨a0, a1⟩ ⟨_, a2⟩
  --> a : ℝ;  a0 : 0 < a;  a1 : a < 1 / 2 / (2 * θ + 1);  left✝ : 0 < a
  --> a2 : a < ε / 4 / (2 * (2 * θ + 2) ^ 2)
  rw [lt_div_iff₀' (by positivity)] at a1 a2
  --> a1 : (2 * θ + 1) * a < 1 / 2;  a2 : 2 * (2 * θ + 2) ^ 2 * a < ε / 4
  filter_upwards [(tendsto_const_div_atTop_nhds_zero_nat (-log a / a)).eventually_le_const e] with N hN _
  --> N : ℕ;  hN : -log a / a / ↑N ≤ ε / 4;  x✝ : NeZero N
  filter_upwards [(tendsto_const_div_atTop_nhds_zero_nat (8 * (a * N) ^ 3)).eventually_le_const e, eventually_gt_atTop 0,
    ((tendsto_sqrt_atTop.comp tendsto_natCast_atTop_atTop).const_div_atTop (a * N)).eventually_le_const one_half_pos]
    with n n1 n0 n2
  --> n : ℕ;  n1 : 8 * (a * ↑N) ^ 3 / ↑n ≤ ε / 4;  n0 : 0 < n
  --> n2 : a * ↑N / ((fun x => √x) ∘ Nat.cast) n ≤ 1 / 2
  exact (abs_freeEnergy_sub_le hθ a0 a1.le n0 n2).trans (by linarith)

theorem le_value_of_freeEnergy {ε : ℝ} (hε : 0 < ε) : ∀ᶠ a in 𝓝[>] 0, ∀ᶠ N in atTop, ∀ (_ : NeZero N) (x : ℝ),
    (∀ᶠ n in atTop, x ≤ freeEnergy a N n) → x - ε ≤ value :=
  (freeEnergy_close hε).mono fun a h => h.mono fun N h i x hx => le_limsup_of_frequently_le
    (((h i).and hx).mono fun n h => by linarith [(abs_le.1 h.1).2, h.2]).frequently
    (isBoundedUnder_of ⟨5, fun n => (abs_le.1 (abs_meanBest_le n)).2⟩)

theorem value_le_freeEnergy {ε : ℝ} (hε : 0 < ε) : ∀ᶠ a in 𝓝[>] 0, ∀ᶠ N in atTop, ∀ _ : NeZero N, ∃ᶠ n in atTop,
    value - ε ≤ freeEnergy a N n :=
  (freeEnergy_close (half_pos hε)).mono fun a h => h.mono fun N h i =>
    ((frequently_lt_of_lt_limsup (isCoboundedUnder_le_of_le _ fun n => (abs_le.1 (abs_meanBest_le n)).1)
      (sub_lt_self value (half_pos hε))).and_eventually (h i)).mono fun n h => by linarith [(abs_le.1 h.2).1, h.1]

theorem freeEnergy_tail {ε : ℝ} (hε : 0 < ε) (a0 : 0 < a) (hn : 0 < n) : (gaussPi (Fin n × Fin n)).real
    {J | log (∑ σ : Fin n → ZMod N → Bool, manyWeight a J σ) < n * (a * N) * (freeEnergy a N n - ε)} ≤ 12 / ε ^ 2 / n := by
  obtain ⟨H, A, hA, e⟩ := exists_gfield a0 N n
  --> H : (Fin n → ZMod N → Bool) → ℝ;  A : (Fin n → ZMod N → Bool) → Fin n × Fin n → ℝ
  --> hA : ∀ (σ : Fin n → ZMod N → Bool) (p : Fin n × Fin n), |A σ p| ≤ a * ↑N / √↑n
  --> e : ∀ (J : Fin n × Fin n → ℝ), log (∑ σ, manyWeight a J σ) = lse (gfield H A J)
  have N0 := NeZero.pos N
  --> N0 : 0 < N
  have v := variance_le_of_lipschitz (f := fun J => lse (gfield H A J)) (v := n * (a * N) ^ 2) (by tame) (lse_update H hA)
    (by positivity) (by simp [div_pow]; field_simp; /-> ⊢ 1 ≤ 1 -/ rfl)
  --> v : ∫ (g : Fin n × Fin n → ℝ), (lse (gfield H A g) - ∫ (g : Fin n × Fin n → ℝ), lse (gfield H A g) ∂gaussPi (Fin n × Fin n)) ^ 2 ∂gaussPi (Fin n × Fin n) ≤ 12 * (↑n * (a * ↑N) ^ 2)
  simp (disch := positivity) only [freeEnergy, e, mul_sub, mul_div_cancel₀]
  --> ⊢ (gaussPi (Fin n × Fin n)).real {J | lse (gfield H A J) < ∫ (J : Fin n × Fin n → ℝ), lse (gfield H A J) ∂gaussPi (Fin n × Fin n) - ↑n * (a * ↑N) * ε} ≤ 12 / ε ^ 2 / ↑n
  generalize ∫ J, lse (gfield H A J) ∂gaussPi _ = m at v
  --> m : ℝ
  --> v : ∫ (g : Fin n × Fin n → ℝ), (lse (gfield H A g) - m) ^ 2 ∂gaussPi (Fin n × Fin n) ≤ 12 * (↑n * (a * ↑N) ^ 2)
  --> ⊢ (gaussPi (Fin n × Fin n)).real {J | lse (gfield H A J) < m - ↑n * (a * ↑N) * ε} ≤ 12 / ε ^ 2 / ↑n
  refine le_trans (markov (f := fun J => (lse (gfield H A J) - m) ^ 2) (c := (n * (a * N) * ε) ^ 2) (by positivity)
    (by tame) (fun _ => sq_nonneg _) fun J h => ?_) ?_
  --> J : Fin n × Fin n → ℝ;  h : J ∈ {J | lse (gfield H A J) < m - ↑n * (a * ↑N) * ε}
  --> ⊢ (↑n * (a * ↑N) * ε) ^ 2 ≤ (lse (gfield H A J) - m) ^ 2
  · rw [sub_sq_comm]
    --> ⊢ (↑n * (a * ↑N) * ε) ^ 2 ≤ (m - lse (gfield H A J)) ^ 2
    exact pow_le_pow_left₀ (by positivity) (lt_sub_comm.1 h).le 2
  --> ⊢ (∫ (x : Fin n × Fin n → ℝ), (lse (gfield H A x) - m) ^ 2 ∂gaussPi (Fin n × Fin n)) / (↑n * (a * ↑N) * ε) ^ 2 ≤ 12 / ε ^ 2 / ↑n
  · grw [v]
    --> ⊢ 12 * (↑n * (a * ↑N) ^ 2) / (↑n * (a * ↑N) * ε) ^ 2 ≤ 12 / ε ^ 2 / ↑n
    exact le_of_eq (by field_simp)

/-- U1, with high probability. -/
theorem value_whp {ε : ℝ} (hε : 0 < ε) : ∀ᶠ a in 𝓝[>] 0, ∀ᶠ N : ℕ in atTop, ∀ δ > 0, ∃ᶠ n : ℕ in atTop,
    (gaussPi (Fin n × Fin n)).real
      {J | log (∑ σ : Fin n → ZMod (N + 1) → Bool, manyWeight a J σ) < n * (a * (N + 1)) * (value - ε)} < δ := by
  filter_upwards [value_le_freeEnergy (half_pos hε), self_mem_nhdsWithin] with a h (a0 : 0 < a)
  --> a : ℝ
  --> h : ∀ᶠ (N : ℕ) in atTop, ∀ (x : NeZero N), ∃ᶠ (n : ℕ) in atTop, value - ε / 2 ≤ freeEnergy a N n
  --> a0 : 0 < a
  filter_upwards [(tendsto_add_atTop_nat 1).eventually h] with N h δ hδ
  --> N : ℕ;  h : ∀ (x : NeZero (N + 1)), ∃ᶠ (n : ℕ) in atTop, value - ε / 2 ≤ freeEnergy a (N + 1) n
  --> δ : ℝ;  hδ : δ > 0
  refine (h inferInstance).mp ?_
  --> ⊢ ∀ᶠ (x : ℕ) in atTop, value - ε / 2 ≤ freeEnergy a (N + 1) x → (gaussPi (Fin x × Fin x)).real {J | log (∑ σ, manyWeight a J σ) < ↑x * (a * (↑N + 1)) * (value - ε)} < δ
  filter_upwards [(tendsto_const_div_atTop_nhds_zero_nat (12 / (ε / 2) ^ 2)).eventually_lt_const hδ, eventually_gt_atTop 0]
    with n n1 n0 h
  --> n : ℕ;  n1 : 12 / (ε / 2) ^ 2 / ↑n < δ;  n0 : 0 < n;  h : value - ε / 2 ≤ freeEnergy a (N + 1) n
  --> ⊢ (gaussPi (Fin n × Fin n)).real {J | log (∑ σ, manyWeight a J σ) < ↑n * (a * (↑N + 1)) * (value - ε)} < δ
  refine ((freeEnergy_tail (N := N + 1) (half_pos hε) a0 n0).trans_lt n1).trans_le'
    (measureReal_mono fun J hJ => lt_of_lt_of_le (α := ℝ) hJ ?_)
  --> J : Fin n × Fin n → ℝ;  hJ : J ∈ {J | log (∑ σ, manyWeight a J σ) < ↑n * (a * (↑N + 1)) * (value - ε)}
  --> ⊢ ↑n * (a * (↑N + 1)) * (value - ε) ≤ ↑n * (a * ↑(N + 1)) * (freeEnergy a (N + 1) n - ε / 2)
  grw [← h, sub_sub, add_halves, Nat.cast_succ]

end QSK.Many
end

section -- Cavity.Typical
/-! Everything that the limit `n → ∞` says about one site, on a fixed circle. -/

namespace QSK.Cavity

open Finset Many MeasureTheory Filter Topology Chain
open Problem (sign)
open Real hiding sign

variable {N : ℕ} [NeZero N] {a : ℝ} {l : Filter ℕ} {U : Filter (Σ n, Conf n N)} {P : Loop N → ℝ} {K : ZMod N → ℝ}

def HasKernel (P : Loop N → ℝ) (K : ZMod N → ℝ) : Prop :=
  ∀ τ τ', (P ⬝ᵥ fun s => sign (s τ) * sign (s τ')) = K (τ - τ')

theorem dot_fun_sum (F : ZMod N → Loop N → ℝ) : (P ⬝ᵥ fun s => ∑ τ, F τ s) = ∑ τ, P ⬝ᵥ F τ := by
  rw [← dotProduct_sum, sum_fn]

theorem Cut.in_of_eq (c : Cut N) {j : ℕ} {τ : ZMod N} (h : 2 * j + c.k ≤ N) (e : τ = c.p + j) : c.In τ := by
  grw [In, pos, e, add_sub_cancel_left, ZMod.val_natCast, Nat.mod_le, h]

namespace HasKernel

variable (h : HasKernel P K)
include h

theorem comm (τ τ') : K (τ - τ') = K (τ' - τ) := by simp only [← h _ _, mul_comm]

theorem even (τ) : K (-τ) = K τ := by simpa using h.comm 0 τ

theorem gram_eq (f g) : gram P f g = f ⬝ᵥ (Matrix.circulant K).mulVec g := by
  simp only [gram, test, sum_mul_sum, mul_mul_mul_comm (f _), dot_fun_sum, dot_mul_left (_ * _), h _ _]
  --> ⊢ ∑ x, ∑ x_1, f x * g x_1 * K (x - x_1) = f ⬝ᵥ (Matrix.circulant K).mulVec g
  simp only [dotProduct, Matrix.mulVec, mul_sum, Matrix.circulant_apply, mul_assoc, mul_comm (g _)]

theorem symm : (Matrix.circulant K).transpose = .circulant K := Matrix.circulant_isSymm_iff.2 h.even

theorem react_eq (f s) : react a P f s = test (a • (Matrix.circulant K).mulVec f) s := by
  rw [react, h.gram_eq, test_smul, dotProduct_comm]
  --> ⊢ (a * (Matrix.circulant K).mulVec f ⬝ᵥ fun τ => sign (s τ)) = a * test ((Matrix.circulant K).mulVec f) s
  rfl

theorem hankel (P1 : ∑ s, P s = 1) (α : ℝ)
    (hp : ∀ (c : Cut N) f, c.Supp f → ∑ τ, f τ = 0 → 0 ≤ dressed a α P f (f ∘ c.refl)) : Hankel (dressKernel a α K) := by
  have e : Matrix.circulant (dressKernel a α K) =
      (α • 1 + a • .circulant K : Matrix _ _ ℝ).transpose * (.circulant K * (α • 1 + a • .circulant K)) + .circulant K := by
    change Matrix.circulant ((α ^ 2 + 1) • K + (2 * α) • a • (Matrix.circulant K).mulVec K +
      a • (Matrix.circulant K).mulVec (a • (Matrix.circulant K).mulVec K)) = _
    --> ⊢ Matrix.circulant ((α ^ 2 + 1) • K + (2 * α) • a • (Matrix.circulant K).mulVec K + a • (Matrix.circulant K).mulVec (a • (Matrix.circulant K).mulVec K)) = …
    simp only [Matrix.circulant_add, Matrix.circulant_smul, ← Matrix.circulant_mul]
    --> ⊢ (α ^ 2 + 1) • Matrix.circulant K + (2 * α) • a • (Matrix.circulant K * Matrix.circulant K) + a • (Matrix.circulant K * a • (Matrix.circulant K * Matrix.circulant K)) = …
    simp [h.symm, mul_add, add_mul]
    --> ⊢ … + a • a • (Matrix.circulant K * …) = α • α • Matrix.circulant K + α • a • (Matrix.circulant K * Matrix.circulant K) + (a • α • (Matrix.circulant K * Matrix.circulant K) + a • a • (Matrix.circulant K * (Matrix.circulant K * Matrix.circulant K))) + Matrix.circulant K
    module
  --> e : Matrix.circulant (dressKernel a α K) = (α • 1 + a • Matrix.circulant K).transpose * (Matrix.circulant K * (α • 1 + a • Matrix.circulant K)) + Matrix.circulant K
  have e' f g : dressed a α P f g = f ⬝ᵥ (Matrix.circulant (dressKernel a α K)).mulVec g := by
    rw [e, Matrix.add_mulVec, dotProduct_add, ← Matrix.mulVec_mulVec, ← Matrix.mulVec_mulVec, Matrix.dotProduct_mulVec,
      Matrix.vecMul_transpose, ← h.gram_eq, ← h.gram_eq, dressed, dot_fun_add]
    --> ⊢ ((P ⬝ᵥ fun s => (α * test f s + react a P f s) * (α * test g s + react a P g s)) + P ⬝ᵥ fun s => gram P f g) = gram P ((α • 1 + a • Matrix.circulant K).mulVec f) ((α • 1 + a • Matrix.circulant K).mulVec g) + gram P f g
    refine congrArg₂ _ ?_ (by rw [dotProduct, ← sum_mul, P1, one_mul])
    --> ⊢ (P ⬝ᵥ fun s => (α * test f s + react a P f s) * (α * test g s + react a P g s)) = gram P ((α • 1 + a • Matrix.circulant K).mulVec f) ((α • 1 + a • Matrix.circulant K).mulVec g)
    simp only [gram, h.react_eq, Matrix.add_mulVec, Matrix.smul_mulVec, Matrix.one_mulVec, test_add, test_smul]
  refine ⟨Matrix.circulant_isSymm_iff.1 ?_, fun k hk s u hs => ?_⟩
  --> ⊢ (Matrix.circulant (dressKernel a α K)).IsSymm
  · simp only [e, Matrix.IsSymm, Matrix.transpose_add, Matrix.transpose_mul, Matrix.transpose_transpose, h.symm, mul_assoc]
  --> k : ℕ;  hk : k ≤ 1;  s : Finset ℕ;  u : ℕ → ℝ;  hs : ∀ i ∈ s, 2 * (i + 1) + k ≤ N
  --> ⊢ 0 ≤ ∑ i ∈ s, ∑ j ∈ s, u i * u j * lap (dressKernel a α K) (↑i + ↑j + ↑k + 1)
  let c : Cut N := ⟨0, k, hk⟩
  have r : (∑ i ∈ s, u i • (Pi.single (i : ZMod N) 1 - Pi.single (↑(i + 1) : ZMod N) 1 : ZMod N → ℝ) : ZMod N → ℝ) ∘ c.refl =
      ∑ i ∈ s, u i • (Pi.single (c.refl i) 1 - Pi.single (c.refl ↑(i + 1)) 1 : ZMod N → ℝ) := by
    ext
    --> x✝ : ZMod N  ⊢ (… ∘ ⇑c.refl) x✝ = (∑ i ∈ s, …) x✝
    simp [Pi.single_apply, Function.Involutive.eq_iff c.refl_refl]
  refine (hp c (∑ i ∈ s, u i • (Pi.single (i : ZMod N) 1 - Pi.single (↑(i + 1) : ZMod N) 1 : ZMod N → ℝ)) (fun τ hτ => ?_) ?_).trans_eq ?_
  --> τ : ZMod N;  hτ : ¬c.In τ  ⊢ (∑ i ∈ s, u i • (Pi.single (↑i) 1 - Pi.single (↑(i + 1)) 1)) τ = 0
  · have this j (hj : 2 * j + k ≤ N) : τ ≠ j := by rintro rfl; /-> hτ : ¬c.In ↑j  ⊢ False -/ exact hτ (c.in_of_eq hj (zero_add _).symm)
    refine (Finset.sum_apply ..).trans (sum_eq_zero fun i hi => ?_)
    --> i : ℕ;  hi : i ∈ s  ⊢ (u i • (Pi.single (↑i) 1 - Pi.single (↑(i + 1)) 1)) τ = 0
    simp [this _ (hs i hi), this i (by linarith [hs i hi]), -Nat.cast_add]
  --> ⊢ ∑ τ, (∑ i ∈ s, u i • (Pi.single (↑i) 1 - Pi.single (↑(i + 1)) 1)) τ = 0
  · simp [sum_comm (t := s), ← mul_sum]
  --> ⊢ dressed a α P (∑ i ∈ s, u i • (Pi.single (↑i) 1 - Pi.single (↑(i + 1)) 1)) ((∑ i ∈ s, u i • (Pi.single (↑i) 1 - Pi.single (↑(i + 1)) 1)) ∘ ⇑c.refl) = …
  rw [e', r, sum_dotProduct]
  --> ⊢ ∑ i ∈ s, … ⬝ᵥ (Matrix.circulant (dressKernel a α K)).mulVec (∑ i ∈ s, u i • (Pi.single (c.refl ↑i) 1 - Pi.single (c.refl ↑(i + 1)) 1)) = …
  simp only [Matrix.mulVec_sum, dotProduct_sum]
  --> ⊢ ∑ x ∈ s, ∑ i ∈ s, u x • (Pi.single (↑x) 1 - Pi.single (↑(x + 1)) 1) ⬝ᵥ … (u i • …) = …
  refine sum_congr rfl fun i _ => sum_congr rfl fun j _ => ?_
  --> i : ℕ;  x✝¹ : i ∈ s;  j : ℕ;  x✝ : j ∈ s
  --> ⊢ u i • (Pi.single (↑i) 1 - Pi.single (↑(i + 1)) 1) ⬝ᵥ … (u j • (Pi.single (c.refl ↑j) 1 - Pi.single (c.refl ↑(j + 1)) 1)) = …
  simp [Matrix.mulVec_smul, Matrix.mulVec_sub, lap, Cut.refl_eq, c]
  --> ⊢ u j * (u i * (dressKernel a α K (↑i - (-↑k - ↑j)) - dressKernel a α K (↑i + 1 - (-↑k - ↑j))) - u i * (dressKernel a α K (↑i - (-↑k - (↑j + 1))) - dressKernel a α K (↑i + 1 - (-↑k - (↑j + 1))))) = u i * u j * (dressKernel a α K (↑i + ↑j + ↑k) - dressKernel a α K (↑i + ↑j + ↑k + 1) - (dressKernel a α K (↑i + ↑j + ↑k + 1) - dressKernel a α K (↑i + ↑j + ↑k + 1 + 1)))
  ring_nf

theorem mean (τ) : (P ⬝ᵥ fun s => sign (s τ) * pathMean s) = (∑ τ, K τ) / N := by
  simp only [pathMean, div_eq_inv_mul, mul_left_comm (sign _), dot_mul_left, mul_sum _ _ (sign _), dot_fun_sum, h _ _,
    sum_sub_left]

theorem mean_sq : (P ⬝ᵥ fun s => pathMean s * pathMean s) = (∑ τ, K τ) / N := by
  simpa [← sum_mul, sum_sign, mul_assoc, dot_mul_left, h.mean, NeZero.ne] using
    dot_fun_sum (P := P) fun τ s => sign (s τ) * pathMean s

theorem fluct_le (q : ℝ) : fluct P ≤ N * ∑ τ, (K τ - q) ^ 2 := by
  simp only [fluct, ripple, mul_sub, sub_mul, dot_fun_sub, mul_comm (pathMean _) (sign _), h _ _, h.mean, h.mean_sq,
    sub_self, sub_zero]
  --> ⊢ ∑ x, ∑ x_1, (K (x - x_1) - (∑ τ, K τ) / ↑N) ^ 2 ≤ ↑N * ∑ τ, (K τ - q) ^ 2
  have e := mul_div_cancel₀ (∑ τ, K τ) (NeZero.ne (N : ℝ))
  --> e : ↑N * ((∑ τ, K τ) / ↑N) = ∑ τ, K τ
  generalize (∑ τ, K τ) / N = p at *
  --> p : ℝ;  e : ↑N * p = ∑ τ, K τ  ⊢ ∑ x, ∑ x_1, (K (x - x_1) - p) ^ 2 ≤ ↑N * ∑ τ, (K τ - q) ^ 2
  simp only [sum_sub_left _ fun τ => (K τ - p) ^ 2, sum_circle_const]
  --> ⊢ ↑N * ∑ τ, (K τ - p) ^ 2 ≤ ↑N * ∑ τ, (K τ - q) ^ 2
  gcongr _ * ?_
  --> ⊢ ∑ τ, (K τ - p) ^ 2 ≤ ∑ τ, (K τ - q) ^ 2
  simp only [sub_sq, sum_add_distrib, sum_sub_distrib, ← sum_mul, ← mul_sum, sum_circle_const, ← e]
  --> ⊢ ∑ x, K x ^ 2 - 2 * (↑N * p) * p + ↑N * p ^ 2 ≤ ∑ x, K x ^ 2 - 2 * (↑N * p) * q + ↑N * q ^ 2
  linarith [mul_nonneg N.cast_nonneg (sq_nonneg (p - q))]

theorem dot_action (a : ℝ) (R : ZMod N → ℝ) : P ⬝ᵥ action a R 0 = a * N * dot a K R / 2 := by
  simp only [action_eq, mul_zero, zero_mul, add_zero, mul_comm _ (R _), dot_mul_left, dot_fun_sum, Ising.spin, h _ _,
    sub_add_cancel_left, h.even, sum_circle_const, dot, mul_left_comm (R _), ← mul_sum]
  --> ⊢ a ^ 2 / 2 * (↑N * ∑ i, R i * K i) = a * ↑N * (a * ∑ x, R x * K x) / 2
  ring

end HasKernel

theorem hankel_of_dress (he : ∀ τ, K (-τ) = K τ) (h : ∀ α, Hankel (dressKernel a α K)) : Hankel K := by
  refine ⟨he, fun k hk s u hs => ?_⟩
  --> k : ℕ;  hk : k ≤ 1;  s : Finset ℕ;  u : ℕ → ℝ;  hs : ∀ i ∈ s, 2 * (i + 1) + k ≤ N
  --> ⊢ 0 ≤ ∑ i ∈ s, ∑ j ∈ s, u i * u j * lap K (↑i + ↑j + ↑k + 1)
  let F (t : ℝ) := ∑ i ∈ s, ∑ j ∈ s, u i * u j *
    lap (fun τ => K τ + t * (2 * cconv a K K τ + t * dressKernel a 0 K τ)) (i + j + k + 1)
  refine (le_on_closure (g := F) (fun t (ht : t ≠ 0) => (mul_nonneg (sq_nonneg t) ((h t⁻¹).pos k hk s u hs)).trans_eq ?_)
    continuousOn_const (Continuous.continuousOn (by unfold F lap; fun_prop)) (dense_compl_singleton 0 0)).trans_eq (by simp [F])
  --> t : ℝ;  ht : t ≠ 0
  --> ⊢ t ^ 2 * ∑ i ∈ s, ∑ j ∈ s, u i * u j * lap (dressKernel a t⁻¹ K) (↑i + ↑j + ↑k + 1) = F t
  simp only [mul_sum, F, lap, dressKernel]
  congr! 2
  --> a✝¹ : x✝¹ ∈ s;  a✝ : x✝ ∈ s  ⊢ (long)
  field_simp
  ring

theorem Follows.exists_kernel (h : Follows a l U P) : ∃ K, HasKernel P K := by
  suffices ∀ τ d, (P ⬝ᵥ fun s => sign (s (τ + d)) * sign (s τ)) = P ⬝ᵥ fun s => sign (s (τ + 1 + d)) * sign (s (τ + 1)) by
    --> this : ∀ (τ d : ZMod N), (P ⬝ᵥ fun s => sign (s (τ + d)) * sign (s τ)) = P ⬝ᵥ fun s => sign (s (τ + 1 + d)) * sign (s (τ + 1))
    refine ⟨fun d => P ⬝ᵥ fun s => sign (s d) * sign (s 0), fun τ τ' => ?_⟩
    --> τ τ' : ZMod N
    --> ⊢ (P ⬝ᵥ fun s => sign (s τ) * sign (s τ')) = (fun d => P ⬝ᵥ fun s => sign (s d) * sign (s 0)) (τ - τ')
    obtain ⟨d, rfl⟩ := add_left_surjective τ' τ
    --> d : ZMod N
    --> ⊢ (P ⬝ᵥ fun s => sign (s ((fun x => τ' + x) d)) * sign (s τ')) = … ((fun x => τ' + x) d - τ')
    obtain ⟨j, rfl⟩ := ZMod.natCast_zmod_surjective τ'
    --> j : ℕ  ⊢ (P ⬝ᵥ fun s => sign (s ((fun x => ↑j + x) d)) * sign (s ↑j)) = … ((fun x => ↑j + x) d - ↑j)
    induction j with
    --> ⊢ (P ⬝ᵥ fun s => sign (s ((fun x => ↑0 + x) d)) * sign (s ↑0)) = … ((fun x => ↑0 + x) d - ↑0)
    | zero => simp
    --> ih : (P ⬝ᵥ fun s => sign (s ((fun x => ↑j + x) d)) * sign (s ↑j)) = (fun d => P ⬝ᵥ fun s => sign (s d) * sign (s 0)) ((fun x => ↑j + x) d - ↑j)
    --> ⊢ (P ⬝ᵥ fun s => sign (s ((fun x => ↑(j + 1) + x) d)) * sign (s ↑(j + 1))) = … ((fun x => ↑(j + 1) + x) d - ↑(j + 1))
    | succ j ih => simpa only [Nat.cast_succ, add_sub_cancel_left, ← this] using ih
  intro τ d
  --> τ d : ZMod N
  by_cases hd : d = 0
  --> hd : d = 0
  · simp only [hd, add_zero, sign_mul_self]
  --> hd : ¬d = 0
  obtain ⟨i, k, hk, hN, e⟩ := exists_split_zmod hd
  --> i k : ℕ;  hk : k ≤ 1;  hN : 2 * (i + 1) + k ≤ N;  e : d = ↑i + ↑i + ↑k + 1
  let c : Cut N := ⟨τ + i + k + 1, k, hk⟩
  have := h.symm (c.supp_single (τ := τ + d) (c.in_of_eq (j := i) (by linarith) (by rw [e]; /-> ⊢ τ + (↑i + ↑i + ↑k + 1) = c.p + ↑i -/ ring)))
    (c.supp_single (τ := τ + 1 + d) (c.in_of_eq hN (by push_cast [e]; /-> ⊢ τ + 1 + (↑i + ↑i + ↑k + 1) = c.p + (↑i + 1) -/ ring)))
  --> this : gram P (Pi.single (τ + d) 1) (Pi.single (τ + 1 + d) 1 ∘ ⇑c.refl) = gram P (Pi.single (τ + 1 + d) 1) (Pi.single (τ + d) 1 ∘ ⇑c.refl)
  have r τ (s : Loop N) : test (Pi.single τ 1 ∘ c.refl) s = sign (s (c.refl τ)) :=
    (c.test_mirror _ ![s] 0).symm.trans (test_single ..)
  simp only [gram, r, test_single, Cut.refl_eq, c, e] at this ⊢
  --> this : (P ⬝ᵥ fun s => sign (s (τ + (↑i + ↑i + ↑k + 1))) * sign (s (2 * (τ + ↑i + ↑k + 1) - ↑k - (τ + 1 + (↑i + ↑i + ↑k + 1))))) = P ⬝ᵥ fun s => sign (s (τ + 1 + (↑i + ↑i + ↑k + 1))) * sign (s (2 * (τ + ↑i + ↑k + 1) - ↑k - (τ + (↑i + ↑i + ↑k + 1))))
  --> ⊢ (P ⬝ᵥ fun s => sign (s (τ + (↑i + ↑i + ↑k + 1))) * sign (s τ)) = P ⬝ᵥ fun s => sign (s (τ + 1 + (↑i + ↑i + ↑k + 1))) * sign (s (τ + 1))
  convert this using 6 <;> ring

structure Typical (a b : ℝ) (P : Loop N → ℝ) (K : ZMod N → ℝ) : Prop extends Fair a K where
  nonneg : ∀ s, 0 ≤ P s
  total : ∑ s, P s = 1
  ker : HasKernel P K
  cavity : ∀ s t, pathMean t = pathMean s → P s * siteWeight a K 0 t ≤ P t * exp 2 * siteWeight a K 0 s
  energy : ∀ {V : Loop N → ℝ} {L : Steps} {f : ℝ → ℝ} {g : Loop N → ℝ} {C : NNReal} (q : ℝ),
    ∑ s, pathWeight a s * exp (V s) ≤ 1 → L.Valid → (L.time = P ⬝ᵥ fun s => ((1 - 1 / N) * pathMean s) ^ 2) →
    LipschitzWith C f → (∀ x s, x * ((1 - 1 / N) * pathMean s) ≤ f x + g s) →
    a * N * (b - L.parisi f - P ⬝ᵥ g - a / 4 * ∑ τ, (K τ - q) ^ 2) + P ⬝ᵥ V ≤ 16

theorem shrink_mem (N : ℕ) [NeZero N] : (1 - 1 / N : ℝ) ∈ Set.Ico 0 1 := by simp [N.cast_inv_le_one, NeZero.pos]

theorem shrink_sq (N : ℕ) [NeZero N] : (1 - 1 / N : ℝ) ^ 2 ≤ 1 ∧ N * (1 - (1 - 1 / N : ℝ) ^ 2) ≤ 2 :=
  ⟨pow_le_one₀ (shrink_mem N).1 (shrink_mem N).2.le, by
    --> ⊢ ↑N * (1 - (1 - 1 / ↑N) ^ 2) ≤ 2
    linear_combination (2 - 1 / N : ℝ) * mul_inv_cancel₀ (NeZero.ne (N : ℝ)) + (shrink_mem N).2⟩

theorem exists_typical_of {b : ℝ} (ha : a ∈ Set.Ioo 0 (1 / 2)) (hb : ∀ δ > 0, ∃ᶠ n : ℕ in atTop,
    (gaussPi _).real {J | log (∑ σ : Conf n N, manyWeight a J σ) < n * (a * N) * b} < δ) :
    ∃ P K, Typical (N := N) a b P K := by
  have a0 := ha.1
  --> a0 : 0 < a
  obtain ⟨l, hl, hb⟩ := mapClusterPt_iff_ultrafilter.1 ((NormedAddGroup.nhds_zero_basis_norm_lt (E := ℝ)).mapClusterPt_iff_frequently.2
    fun δ h => (hb δ h).mono fun n h => (norm_of_nonneg measureReal_nonneg).trans_lt h)
  --> l : Ultrafilter ℕ;  hl : ↑l ≤ atTop;  hb : Tendsto (fun n => …) (↑l) (𝓝 0)
  obtain ⟨U, P, h⟩ := exists_follows N ⟨a0, ha.2.trans one_half_lt_one⟩ hl
  --> U : Filter ((n : ℕ) × Conf n N);  P : Loop N → ℝ;  h : Follows a (↑l) U P
  obtain ⟨K, hK⟩ := h.exists_kernel
  --> K : ZMod N → ℝ;  hK : HasKernel P K
  have hd α := hK.hankel h.total α fun _ _ hc hf => h.dressed_nonneg hc hf α
  --> hd : ∀ (α : ℝ), Hankel (dressKernel a α K)
  refine ⟨P, K, ⟨hankel_of_dress hK.even hd, ha, fun τ => ?_, hd⟩, h.nonneg, h.total, hK, fun s t e => ?_,
    fun q hV hL ht hf hg => ?_⟩
  --> τ : ZMod N  ⊢ |K τ| ≤ 1
  · grw [← sub_zero τ, ← hK _ _, dotProduct, abs_sum_le_sum_abs]
    --> ⊢ ∑ i, |P i * (sign (i τ) * sign (i 0))| ≤ 1
    simp [abs_sign_eq, abs_of_nonneg, h.nonneg, h.total]
  --> s t : ZMod N → Bool;  e : pathMean t = pathMean s
  --> ⊢ P s * siteWeight a K 0 t ≤ P t * rexp 2 * siteWeight a K 0 s
  · have w s : siteWeight a K 0 s = exp (log (pathWeight a s) + a ^ 2 / 2 * gram P (sign ∘ s) (sign ∘ s)) := by
      rw [exp_add, exp_log_pathWeight a0]
      --> ⊢ siteWeight a K 0 s = pathWeight a s * rexp (a ^ 2 / 2 * gram P (sign ∘ s) (sign ∘ s))
      simp [siteWeight, hK.gram_eq, dotProduct, Matrix.mulVec, mul_sum, mul_assoc, mul_left_comm (K _)]
    rw [← (h.cavity s t).resolve_right (by simp [sum_sign, e]), w, w]
    --> ⊢ P s * rexp (log (pathWeight a t) + a ^ 2 / 2 * gram P (sign ∘ t) (sign ∘ t)) ≤ P s * rexp (react a P (fun τ => a * (sign (t τ) - sign (s τ))) s + (gram P (fun τ => a * (sign (t τ) - sign (s τ))) fun τ => a * (sign (t τ) - sign (s τ))) / 2 + (logSite a t - logSite a s)) * rexp 2 * rexp (log (pathWeight a s) + a ^ 2 / 2 * gram P (sign ∘ s) (sign ∘ s))
    simp only [mul_assoc, ← exp_add]
    --> ⊢ … ≤ P s * rexp (… + (logSite a t - logSite a s) + 2 + …)
    refine mul_le_mul_of_nonneg_left (exp_le_exp.2 ?_) (h.nonneg s)
    --> ⊢ log (pathWeight a t) + … ≤ … + …
    rw [show (fun τ => a * (sign (t τ) - sign (s τ))) = a • (sign ∘ t - sign ∘ s) from rfl, react, ← Function.comp_def]
    --> ⊢ … ≤ a * gram P (sign ∘ s) (a • (sign ∘ t - sign ∘ s)) + gram P (a • (sign ∘ t - sign ∘ s)) (a • (sign ∘ t - sign ∘ s)) / 2 + (logSite a t - logSite a s) + 2 + …
    obtain ⟨f, hf⟩ := add_left_surjective (sign ∘ s) (sign ∘ t)
    --> f : ZMod N → ℝ;  hf : (fun x => sign ∘ s + x) f = sign ∘ t
    simp only [← hf, add_sub_cancel_left, gram_smul, gram_add, gram_comm (f := a • f), gram_comm (f := _ + f),
      gram_comm (f := f) (g := sign ∘ s)]
    --> ⊢ log (pathWeight a t) + a ^ 2 / 2 * (gram P (sign ∘ s) (sign ∘ s) + gram P (sign ∘ s) f + (gram P (sign ∘ s) f + gram P f f)) ≤ a * (a * gram P (sign ∘ s) f) + a * (a * gram P f f) / 2 + (logSite a t - logSite a s) + 2 + …
    linarith only [(abs_le.1 (abs_logSite_sub a s)).2, (abs_le.1 (abs_logSite_sub a t)).1]
  --> L✝ : Steps;  f✝ : ℝ → ℝ;  C✝ : NNReal;  q : ℝ;  hV : ∑ s, pathWeight a s * rexp (V✝ s) ≤ 1
  --> hL : L✝.Valid;  ht : L✝.time = P ⬝ᵥ fun s => ((1 - 1 / ↑N) * pathMean s) ^ 2
  --> hf : LipschitzWith C✝ f✝
  --> hg : ∀ (x : ℝ) (s : ZMod N → Bool), x * ((1 - 1 / ↑N) * pathMean s) ≤ f✝ x + g✝ s
  --> ⊢ a * ↑N * (b - L✝.parisi f✝ - P ⬝ᵥ g✝ - a / 4 * ∑ τ, (K τ - q) ^ 2) + P ⬝ᵥ V✝ ≤ 16
  have := h.energy hb (shrink_sq N).1 hV hL ht hf hg
  --> this : a * ↑N * (b - L✝.parisi f✝ - P ⬝ᵥ g✝ - 13 * (1 - (1 - 1 / ↑N) ^ 2)) + P ⬝ᵥ V✝ - a ^ 2 / 4 * fluct P ≤ 3
  grw [hK.fluct_le q] at this
  --> this : … - a ^ 2 / 4 * (↑N * ∑ τ, (K τ - q) ^ 2) ≤ 3
  linear_combination this + 13 * a * (shrink_sq N).2 + 26 * ha.2

theorem exists_typical {ε : ℝ} (hε : 0 < ε) :
    ∀ᶠ a in 𝓝[>] 0, ∀ᶠ N in atTop, ∃ P K, Typical (N := N + 1) a (value - ε) P K := by
  filter_upwards [value_whp hε, Ioo_mem_nhdsGT one_half_pos] with a h ha
  --> a : ℝ
  --> h : ∀ᶠ (N : ℕ) in atTop, ∀ δ > 0, ∃ᶠ (n : ℕ) in atTop, (gaussPi (Fin n × Fin n)).real {J | log (∑ σ, manyWeight a J σ) < ↑n * (a * (↑N + 1)) * (value - ε)} < δ
  --> ha : a ∈ Set.Ioo 0 (1 / 2)
  exact h.mono fun N h => exists_typical_of ha (by rwa [Nat.cast_succ])

end QSK.Cavity
end

section -- Cavity.Ensemble
/-! Equivalence of ensembles: fixing the time average of the path is the same as applying a field. -/

namespace QSK.Cavity

open Finset Filter Topology Ising Chain
open Function (update)
open Problem (sign)
open Real hiding sign

variable {N : ℕ} [NeZero N] {a h C κ : ℝ} {D : ZMod N → ℝ} {s : Loop N}

theorem sum_sign_eq_card (s : Loop N) : ∑ τ, sign (s τ) = 2 * #{τ | s τ} - N := by
  have this b : sign b = 2 * (if b then 1 else 0) - 1 := by cases b <;> norm_num [sign]
  simp only [this, sum_sub_distrib, ← mul_sum, sum_boole, sum_circle_const, mul_one]

theorem sum_diag_le (w : ℝ → Loop N → ℝ) (w0 : ∀ m s, 0 ≤ w m s) (h : ∀ m, ∑ s, w m s ≤ C) :
    ∑ s, w (pathMean s) s ≤ (N + 1) * C := by
  trans ∑ s, ∑ k ∈ range (N + 1), w ((2 * k - N) / N) s
  --> ⊢ ∑ s, w (pathMean s) s ≤ ∑ s, ∑ k ∈ range (N + 1), w ((2 * ↑k - ↑N) / ↑N) s
  · refine sum_le_sum fun s _ => ?_
    --> s : ZMod N → Bool;  x✝ : s ∈ univ  ⊢ w (pathMean s) s ≤ ∑ k ∈ range (N + 1), w ((2 * ↑k - ↑N) / ↑N) s
    rw [pathMean, sum_sign_eq_card]
    --> ⊢ w ((2 * ↑(#{τ | s τ = true}) - ↑N) / ↑N) s ≤ ∑ k ∈ range (N + 1), w ((2 * ↑k - ↑N) / ↑N) s
    exact single_le_sum (f := fun k : ℕ => w ((2 * k - N) / N) s) (fun _ _ => w0 ..)
      (mem_range_succ_iff.2 ((card_le_univ _).trans (ZMod.card N).le))
  --> ⊢ ∑ s, ∑ k ∈ range (N + 1), w ((2 * ↑k - ↑N) / ↑N) s ≤ (↑N + 1) * C
  · grw [sum_comm, h]
    --> ⊢ ∑ y ∈ range (N + 1), C ≤ (↑N + 1) * C
    simp

theorem exists_in_slice {f : Loop N → ℝ} (hf : Lip (fun _ => C) f) (s t : Loop N) :
    ∃ u, pathMean u = pathMean s ∧ f t - (C + 1) * |∑ τ, sign (t τ) - ∑ τ, sign (s τ)| ≤ f u := by
  obtain ⟨u, hu⟩ := Finite.exists_max fun u => f u - (C + 1) * |∑ τ, sign (u τ) - ∑ τ, sign (s τ)|
  --> u : Loop N
  --> hu : ∀ (x : Loop N), f x - (C + 1) * |∑ τ, sign (x τ) - ∑ τ, sign (s τ)| ≤ f u - (C + 1) * |∑ τ, sign (u τ) - ∑ τ, sign (s τ)|
  suffices e : ∑ τ, sign (u τ) = ∑ τ, sign (s τ) from ⟨u, congrArg (· / _) e, by simpa [e] using hu t⟩
  --> ⊢ ∑ τ, sign (u τ) = ∑ τ, sign (s τ)
  have key {u s : Loop N} (h : ∑ τ, sign (u τ) < ∑ τ, sign (s τ)) :
      ∑ τ, sign (u τ) + 2 ≤ ∑ τ, sign (s τ) ∧ ∃ τ, false = u τ ∧ true = s τ := by
    refine ⟨?_, (exists_lt_of_sum_lt h).imp fun τ => by cases u τ <;> cases s τ <;> simp [sign]⟩
    --> ⊢ ∑ τ, sign (u τ) + 2 ≤ ∑ τ, sign (s τ)
    simp only [sum_sign_eq_card] at h ⊢
    --> h : 2 * ↑(#{τ | u τ = true}) - ↑N < 2 * ↑(#{τ | s τ = true}) - ↑N
    --> ⊢ 2 * ↑(#{τ | u τ = true}) - ↑N + 2 ≤ 2 * ↑(#{τ | s τ = true}) - ↑N
    linarith [show (#{τ | u τ} + 1 : ℝ) ≤ #{τ | s τ} by norm_cast; /-> ⊢ #{τ | u τ = true} + 1 ≤ #{τ | s τ = true} -/ simpa using h]
  have up τ : ∑ i, sign (update u τ true i) = ∑ i, sign (update u τ false i) + 2 := by
    rw [← sub_eq_iff_eq_add', ← sum_sub_distrib, Fintype.sum_eq_single τ fun i h => by simp [h]]
    --> ⊢ sign (update u τ true τ) - sign (update u τ false τ) = 2
    norm_num [sign]
  by_contra e
  --> e : ¬∑ τ, sign (u τ) = ∑ τ, sign (s τ)  ⊢ False
  rcases lt_or_gt_of_ne e with e | e <;> obtain ⟨h1, τ, h2, h3⟩ := key e <;> obtain ⟨h4, h5⟩ := abs_le.1 (hf u τ) <;>
    specialize up τ
  --> e : ∑ τ, sign (u τ) < ∑ τ, sign (s τ);  h1 : ∑ τ, sign (u τ) + 2 ≤ ∑ τ, sign (s τ);  τ : ZMod N
  --> up : ∑ i, sign (update u τ true i) = ∑ i, sign (update u τ false i) + 2;  h2 : false = u τ
  --> h3 : true = s τ;  h4 : -(2 * (fun x => C) τ) ≤ f (update u τ true) - f (update u τ false)
  --> h5 : f (update u τ true) - f (update u τ false) ≤ 2 * (fun x => C) τ
  · rw [(Function.update_eq_self_iff (f := u)).2 h2] at h4 up
    --> up : ∑ i, sign (update u τ true i) = ∑ i, sign (u i) + 2
    --> h4 : -(2 * (fun x => C) τ) ≤ f (update u τ true) - f u
    have := hu (update u τ true)
    --> this : f (update u τ true) - (C + 1) * |∑ τ_1, sign (update u τ true τ_1) - ∑ τ, sign (s τ)| ≤ f u - (C + 1) * |∑ τ, sign (u τ) - ∑ τ, sign (s τ)|
    rw [up, abs_of_nonpos (sub_nonpos.2 h1), abs_of_neg (sub_neg.2 e)] at this
    --> this : f (update u τ true) - (C + 1) * -(∑ τ, sign (u τ) + 2 - ∑ τ, sign (s τ)) ≤ f u - (C + 1) * -(∑ τ, sign (u τ) - ∑ τ, sign (s τ))
    linarith
  --> e : ∑ τ, sign (s τ) < ∑ τ, sign (u τ);  h1 : ∑ τ, sign (s τ) + 2 ≤ ∑ τ, sign (u τ);  τ : ZMod N
  --> up : ∑ i, sign (update u τ true i) = ∑ i, sign (update u τ false i) + 2;  h2 : false = s τ
  --> h3 : true = u τ;  h4 : -(2 * (fun x => C) τ) ≤ f (update u τ true) - f (update u τ false)
  --> h5 : f (update u τ true) - f (update u τ false) ≤ 2 * (fun x => C) τ
  · rw [(Function.update_eq_self_iff (f := u)).2 h3] at h5 up
    --> up : ∑ i, sign (u i) = ∑ i, sign (update u τ false i) + 2
    --> h5 : f u - f (update u τ false) ≤ 2 * (fun x => C) τ
    have := hu (update u τ false)
    --> this : f (update u τ false) - (C + 1) * |∑ τ_1, sign (update u τ false τ_1) - ∑ τ, sign (s τ)| ≤ f u - (C + 1) * |∑ τ, sign (u τ) - ∑ τ, sign (s τ)|
    rw [abs_of_nonneg (by linarith), abs_of_pos (sub_pos.2 e), up] at this
    --> this : f (update u τ false) - (C + 1) * (∑ τ_1, sign (update u τ false τ_1) - ∑ τ, sign (s τ)) ≤ f u - (C + 1) * (∑ i, sign (update u τ false i) + 2 - ∑ τ, sign (s τ))
    linarith

theorem siteWeight_field (a : ℝ) (D : ZMod N → ℝ) (h : ℝ) (s : Loop N) :
    siteWeight a D h s = siteWeight a D 0 s * exp (a * h * ∑ τ, sign (s τ)) := by simp [siteWeight, exp_add, mul_assoc]

theorem lip_action (ha : 0 ≤ a) (R : ZMod N → ℝ) : Lip (fun _ => a * mass a (|R ·|)) (action a R 0) := by
  convert lip_ham (fun τ τ' => a ^ 2 * R (τ - τ')) 0 using 2
  --> x✝ : ZMod N
  --> ⊢ (a * mass a fun x => |R x|) = |0 x✝| + (∑ k, (|a ^ 2 * R (x✝ - k)| + |a ^ 2 * R (k - x✝)|)) / 2
  · simp [sum_add_distrib, ← mul_sum, sum_sub_left _ (|R ·|), sum_sub_right _ (|R ·|), mass, sq, mul_assoc,
      abs_of_nonneg ha]
  --> x✝ : ZMod N → Bool  ⊢ action a R 0 x✝ = ham (fun τ τ' => a ^ 2 * R (τ - τ')) 0 fun x => spin x x✝
  · simp [action, quad, ham, mul_assoc, ← mul_sum, mul_div_right_comm]

theorem lip_log_siteWeight (hD : Ferro a D) : Lip (fun _ => a * mass a D - log a) fun s => log (siteWeight a D 0 s) := by
  obtain ⟨⟨c, c0, e⟩, h0⟩ := hD.isFerro 0
  --> h0 : ∀ (i j : ZMod N), 0 ≤ coupling a D i j;  c : ℝ;  c0 : c > 0
  --> e : ∀ (σ : ZMod N → Bool), siteWeight a D 0 σ = c * isingWeight (coupling a D) (fun x => a * 0) σ
  convert (Lip.const (log c)).add (lip_ham (coupling a D) fun _ => 0) using 2
  --> x✝ : ZMod N
  --> ⊢ a * mass a D - log a = 0 + (|0| + (∑ k, (|coupling a D x✝ k| + |coupling a D k x✝|)) / 2)
  · simp only [abs_of_nonneg (h0 _ _), sum_add_distrib]
    --> ⊢ a * mass a D - log a = 0 + (|0| + (∑ x, coupling a D x✝ x + ∑ x, coupling a D x x✝) / 2)
    simp [coupling, sum_add_distrib, ← mul_sum, sum_sub_left, sum_sub_right, mass]
    --> ⊢ a * (a * ∑ τ, D τ) - log a = (a ^ 2 * ∑ τ, D τ + -log a + (a ^ 2 * ∑ τ, D τ + ∑ x, if x✝ = x + 1 then -log a else 0)) / 2
    simp [← sub_eq_iff_eq_add (b := (1 : ZMod N))]
    --> ⊢ a * (a * ∑ τ, D τ) - log a = a ^ 2 * ∑ τ, D τ + -log a
    ring
  --> x✝ : ZMod N → Bool
  --> ⊢ log (siteWeight a D 0 x✝) = log c + ham (coupling a D) (fun x => 0) fun x => spin x x✝
  · simp [e, isingWeight_eq, log_mul c0.ne']

theorem field_mul_le (hD : Ferro a D) (e : mag a D h = (1 - 1 / N) * pathMean s) : h * mag a D h ≤ h * pathMean s := by
  have m := hD.strictMono_mag
  --> m : StrictMono (mag a D)
  rcases eq_or_ne h 0 with rfl | h0
  --> e : mag a D 0 = (1 - 1 / ↑N) * pathMean s  ⊢ 0 * mag a D 0 ≤ 0 * pathMean s
  · simp
  --> h0 : h ≠ 0
  have : 0 < h * mag a D h := mul_pos_iff.2 (h0.symm.lt_or_gt.imp (fun h => ⟨h, mag_zero a D ▸ m h⟩)
    fun h => ⟨h, mag_zero a D ▸ m h⟩)
  rw [e, mul_left_comm] at this ⊢
  --> this : 0 < (1 - 1 / ↑N) * (h * pathMean s)  ⊢ (1 - 1 / ↑N) * (h * pathMean s) ≤ h * pathMean s
  exact mul_le_of_le_one_left (pos_of_mul_pos_right this (shrink_mem N).1).le (shrink_mem N).2.le

theorem avg_sum_sign (a : ℝ) (D : ZMod N → ℝ) (h : ℝ) :
    avg (siteWeight a D h) (fun s => ∑ τ, sign (s τ)) = N * mag a D h :=
  (avg_sum _ _ spin).trans (by simp [avg_spin])

theorem avg_dev_sq (ha : 0 < a) (e : mag a D h = (1 - 1 / N) * pathMean s) :
    avg (siteWeight a D h) (fun t => (∑ τ, sign (t τ) - ∑ τ, sign (s τ)) ^ 2) ≤ N * (susc a D h / a) + 1 := by
  have h1 : avg (siteWeight a D h) (fun t => (∑ τ, sign (t τ)) ^ 2) = N * (susc a D h / a) + (N * mag a D h) ^ 2 := by
    simp only [sq, sum_mul_sum, avg_sum, ← spin.eq_1, avg_spin_mul, sum_add_distrib, sum_sub_right, sum_circle_const, susc]
    --> ⊢ ↑N * ∑ τ, corr a D h τ + ↑N * (↑N * (mag a D h * mag a D h)) = ↑N * ((a * ∑ τ, corr a D h τ) / a) + ↑N * mag a D h * (↑N * mag a D h)
    field_simp
  have h2 : N * mag a D h = N * pathMean s - pathMean s := by rw [e]; /-> ⊢ ↑N * ((1 - 1 / ↑N) * pathMean s) = ↑N * pathMean s - pathMean s -/ field_simp [NeZero.ne]
  simp only [sub_sq, avg_add, avg_sub, h1, avg_mul_const, avg_const_mul, avg_sum_sign, (weight_site ha D h).avg_const]
  --> ⊢ ↑N * (susc a D h / a) + (↑N * mag a D h) ^ 2 - 2 * (↑N * mag a D h) * ∑ τ, sign (s τ) + (∑ τ, sign (s τ)) ^ 2 ≤ ↑N * (susc a D h / a) + 1
  rw [h2, sum_sign]
  --> ⊢ ↑N * (susc a D h / a) + (↑N * pathMean s - pathMean s) ^ 2 - 2 * (↑N * pathMean s - pathMean s) * (↑N * pathMean s) + (↑N * pathMean s) ^ 2 ≤ ↑N * (susc a D h / a) + 1
  linarith [(sq_le_one_iff_abs_le_one _).2 (abs_pathMean_le s)]

theorem slice_ge_aux (hD : Ferro a D) (h1 : mass a D ≤ 1) (h b : ℝ) (s : Loop N) :
    avg (siteWeight a D h) (fun t => exp (N * b - a * h * (∑ τ, sign (t τ) - ∑ τ, sign (s τ)) -
      (a - log a + |b| + 1) * |∑ τ, sign (t τ) - ∑ τ, sign (s τ)|)) ≤
    avg (siteWeight a D h) (if pathMean · = pathMean s then 1 else 0) * (exp b + exp (-b)) ^ N := by
  have w0 := siteWeight_pos hD.pos D
  --> w0 : ∀ (h : ℝ) (σ : ZMod N → Bool), 0 < siteWeight a D h σ
  have e (u : Loop N) : (exp b + exp (-b)) ^ N = ∑ t : Loop N, exp (∑ τ, b * sign (t τ) * sign (u τ)) := by
    simp only [exp_sum, ← Fintype.prod_sum fun τ t => exp (b * sign t * sign (u τ))]
    --> ⊢ (rexp b + rexp (-b)) ^ N = ∏ i, ∑ j, rexp (b * sign j * sign (u i))
    rw [prod_eq_pow_card fun τ _ => ?_, card_univ, ZMod.card]
    --> τ : ZMod N;  x✝ : τ ∈ univ  ⊢ ∑ j, rexp (b * sign j * sign (u τ)) = rexp b + rexp (-b)
    cases u τ <;> simp [sign, add_comm]
  rw [← avg_mul_const, avg_congr fun u => congrArg _ (e u)]
  --> ⊢ … ≤ avg (siteWeight a D h) fun u => (if pathMean u = pathMean s then 1 else 0) * ∑ t, rexp (∑ τ, b * sign (t τ) * sign (u τ))
  refine div_le_div_of_nonneg_right ?_ (weight_site hD.pos D h).pos.le
  --> ⊢ ∑ x, siteWeight a D h x * (fun t => …) x ≤ ∑ x, siteWeight a D h x * (fun u => …) x
  simp only [mul_sum]
  --> ⊢ ∑ x, siteWeight a D h x * rexp (↑N * b - a * h * (∑ τ, sign (x τ) - ∑ τ, sign (s τ)) - (a - log a + |b| + 1) * |∑ τ, sign (x τ) - ∑ τ, sign (s τ)|) ≤ ∑ x, ∑ i, siteWeight a D h x * ((if pathMean x = pathMean s then 1 else 0) * rexp (∑ τ, b * sign (i τ) * sign (x τ)))
  rw [sum_comm]
  --> ⊢ … ≤ ∑ y, ∑ x, siteWeight a D h x * (… * rexp (∑ τ, b * sign (y τ) * sign (x τ)))
  refine sum_le_sum fun t _ => ?_
  --> t : ZMod N → Bool;  x✝ : t ∈ univ
  --> ⊢ siteWeight a D h t * rexp (↑N * b - a * h * (∑ τ, sign (t τ) - ∑ τ, sign (s τ)) - (a - log a + |b| + 1) * |∑ τ, sign (t τ) - ∑ τ, sign (s τ)|) ≤ ∑ x, siteWeight a D h x * (… * rexp (∑ τ, b * sign (t τ) * sign (x τ)))
  obtain ⟨u, eu, hu⟩ := exists_in_slice (C := a - log a + |b|) (((lip_log_siteWeight hD).add
    (lip_ham 0 fun τ => b * sign (t τ))).mono fun _ => by simpa [abs_sign_eq, hD.pos]) s t
  --> u : ZMod N → Bool;  eu : pathMean u = pathMean s
  --> hu : (log (siteWeight a D 0 t) + ham 0 (fun τ => b * sign (t τ)) fun x => spin x t) - (a - log a + |b| + 1) * |∑ τ, sign (t τ) - ∑ τ, sign (s τ)| ≤ log (siteWeight a D 0 u) + ham 0 (fun τ => b * sign (t τ)) fun x => spin x u
  refine le_trans ?_ (single_le_sum (fun u _ => by positivity [w0 h u]) (mem_univ u))
  --> ⊢ … ≤ siteWeight a D h u * ((if pathMean u = pathMean s then 1 else 0) * rexp (∑ τ, b * sign (t τ) * sign (u τ)))
  rw [if_pos eu, one_mul, siteWeight_field a D h, siteWeight_field a D h, ← exp_log (w0 0 t), ← exp_log (w0 0 u),
    sum_sign u, eu, ← sum_sign]
  --> ⊢ rexp (log (siteWeight a D 0 t)) * rexp (a * h * ∑ τ, sign (t τ)) * … ≤ rexp (log (siteWeight a D 0 u)) * rexp (a * h * ∑ τ, sign (s τ)) * …
  simp only [ham, spin, Pi.zero_apply, zero_mul, mul_assoc, sign_mul_self, sum_circle_const, ← exp_add, exp_le_exp] at hu ⊢
  --> hu : log (siteWeight a D 0 t) + (↑N * (↑N * 0) / 2 + ↑N * (b * 1)) - … ≤ log (siteWeight a D 0 u) + (↑N * (↑N * 0) / 2 + ∑ i, b * (sign (t i) * sign (u i)))
  --> ⊢ log (siteWeight a D 0 t) + a * (h * ∑ τ, sign (t τ)) + (↑N * b - a * (h * (∑ τ, sign (t τ) - ∑ τ, sign (s τ))) - …) ≤ log (siteWeight a D 0 u) + a * (h * ∑ τ, sign (s τ)) + ∑ x, b * (sign (t x) * sign (u x))
  linarith only [hu]

/-- A ferromagnetic kernel with bounded mass and susceptibility. -/
structure Weak (a C : ℝ) (D : ZMod N → ℝ) : Prop extends Ferro a D where
  mass : mass a D ≤ 1
  susc : ∀ h, susc a D h ≤ C

theorem exists_small (C : ℝ) (hκ : 0 < κ) : ∃ c > 0, C * c ≤ κ := (exists_pos_mul_lt hκ C).imp fun _ => .imp id le_of_lt

theorem eventually_le_mul (C : ℝ) (hκ : 0 < κ) : ∀ᶠ N : ℕ in atTop, C ≤ κ * N :=
  (tendsto_natCast_atTop_atTop.const_mul_atTop hκ).eventually_ge_atTop C

theorem slice_ge (a C : ℝ) (hκ : 0 < κ) : ∀ᶠ N in atTop, ∀ [NeZero N] {D : ZMod N → ℝ} {h} {s : Loop N}, Weak a C D →
    mag a D h = (1 - 1 / N) * pathMean s →
    exp (-3 * κ * N) ≤ avg (siteWeight a D h) (if pathMean · = pathMean s then 1 else 0) := by
  obtain ⟨b, hb⟩ : ∃ b, exp b + exp (-b) ≤ exp (b + κ) := ⟨-log κ / 2, by
    --> ⊢ rexp (-log κ / 2) + rexp (-(-log κ / 2)) ≤ rexp (-log κ / 2 + κ)
    grw [exp_add, ← add_one_le_exp κ, show -(-log κ / 2) = -log κ / 2 + log κ by ring, exp_add, exp_log hκ]
    --> ⊢ rexp (-log κ / 2) + rexp (-log κ / 2) * κ ≤ rexp (-log κ / 2) * (κ + 1)
    linarith⟩
  obtain ⟨c, c0, hc⟩ := exists_small (C / a) hκ
  --> c : ℝ;  c0 : c > 0;  hc : C / a * c ≤ κ
  filter_upwards [eventually_le_mul (c + (a - log a + |b| + 1) ^ 2 / c) hκ] with N hN _ D h s hD e
  --> N : ℕ;  hN : c + (a - log a + |b| + 1) ^ 2 / c ≤ κ * ↑N;  D : ZMod N → ℝ;  h : ℝ;  s : Loop N
  --> hD : Weak a C D;  e : mag a D h = (1 - 1 / ↑N) * pathMean s
  have a0 := hD.pos
  --> a0 : 0 < a
  have w := weight_site a0 D h
  --> w : Weight (siteWeight a D h)
  have := slice_ge_aux hD.1 hD.mass h b s
  --> this : (avg (siteWeight a D h) fun t => rexp (↑N * b - a * h * (∑ τ, sign (t τ) - ∑ τ, sign (s τ)) - (a - log a + |b| + 1) * |∑ τ, sign (t τ) - ∑ τ, sign (s τ)|)) ≤ (avg (siteWeight a D h) fun x => if pathMean x = pathMean s then 1 else 0) * (rexp b + rexp (-b)) ^ N
  rw [← div_le_iff₀ (by positivity)] at this
  --> this : … / (rexp b + rexp (-b)) ^ N ≤ avg (siteWeight a D h) …
  grw [← this, ← w.exp_avg_le, hb, ← exp_nat_mul, ← exp_sub, exp_le_exp, avg_sub]
  --> ⊢ -3 * κ * ↑N ≤ ((avg (siteWeight a D h) fun t => ↑N * b - a * h * (∑ τ, sign (t τ) - ∑ τ, sign (s τ))) - avg (siteWeight a D h) fun t => (a - log a + |b| + 1) * |∑ τ, sign (t τ) - ∑ τ, sign (s τ)|) - ↑N * (b + κ)
  generalize a - log a + |b| + 1 = B at *
  --> B : ℝ;  hN : c + B ^ 2 / c ≤ κ * ↑N
  --> this : (avg (siteWeight a D h) fun t => rexp (… - B * |∑ τ, sign (t τ) - ∑ τ, sign (s τ)|)) / (rexp b + rexp (-b)) ^ N ≤ …
  --> ⊢ -3 * κ * ↑N ≤ (… - avg (siteWeight a D h) fun t => B * |∑ τ, sign (t τ) - ∑ τ, sign (s τ)|) - ↑N * (b + κ)
  have am (x : ℝ) : B * |x| ≤ c * x ^ 2 + B ^ 2 / c := by
    rw [← sub_le_iff_le_add', le_div_iff₀ c0, ← sq_abs x]
    --> ⊢ (B * |x| - c * |x| ^ 2) * c ≤ B ^ 2
    linarith only [sq_nonneg (B - 2 * c * |x|), sq_nonneg B]
  grw [w.avg_mono fun _ => am _, avg_add, avg_const_mul, avg_dev_sq a0 e, hD.susc]
  --> ⊢ -3 * κ * ↑N ≤ … - (c * (↑N * (C / a) + 1) + avg (siteWeight a D h) fun x => B ^ 2 / c) - ↑N * (b + κ)
  simp only [avg_sub, avg_const_mul, w.avg_const, avg_sum_sign, sum_sign s]
  --> ⊢ -3 * κ * ↑N ≤ ↑N * b - a * h * (↑N * mag a D h - ↑N * pathMean s) - (c * (↑N * (C / a) + 1) + B ^ 2 / c) - ↑N * (b + κ)
  linear_combination hN + (N : ℝ) * hc + a * N * field_mul_le hD.1 e

theorem Weak.avg_exp_le (hD : Weak a C D) (h : ℝ) {t : ℝ} {F : Loop N → ℝ} (hF : Lip (fun _ => a * t) F) (c : ℝ) :
    avg (siteWeight a D h) (fun s => exp (c * (F s - avg (siteWeight a D h) F))) ≤
      exp (3 * C * (c * t) ^ 2 * (a * N)) := by
  have a0 := hD.pos
  --> a0 : 0 < a
  refine (hD.1.avg_exp_le h (t := |c| * t) (((hF.add (.const (-_))).const_mul c).mono fun _ => by linarith)).trans ?_
  --> ⊢ rexp ((avg (siteWeight a D h) fun σ => c * (F σ + -avg (siteWeight a D h) F)) + 3 * QSK.susc a D 0 * (|c| * t) ^ 2 * (a * ↑N)) ≤ …
  simp only [← sub_eq_add_neg, avg_const_mul, avg_centred, mul_zero, zero_add, mul_pow, sq_abs]
  --> ⊢ rexp (3 * QSK.susc a D 0 * (c ^ 2 * t ^ 2) * (a * ↑N)) ≤ rexp (3 * C * (c ^ 2 * t ^ 2) * (a * ↑N))
  grw [hD.susc]

theorem slice_exp_ge (a C A : ℝ) (hκ : 0 < κ) : ∀ᶠ N in atTop, ∀ [NeZero N] {D : ZMod N → ℝ} {h U} {s : Loop N},
    Weak a C D → mag a D h = (1 - 1 / N) * pathMean s → Lip (fun _ => a * A) U →
    exp (avg (siteWeight a D h) U - 9 * κ * N) ≤
      avg (siteWeight a D h) fun t => if pathMean t = pathMean s then exp (U t) else 0 := by
  obtain ⟨c, c0, hc⟩ := exists_small (max κ (3 * C * A ^ 2 * a)) hκ
  --> c : ℝ;  c0 : c > 0;  hc : max κ (3 * C * A ^ 2 * a) * c ≤ κ
  rw [max_mul_of_nonneg _ _ c0.le, max_le_iff] at hc
  --> hc : κ * c ≤ κ ∧ 3 * C * A ^ 2 * a * c ≤ κ
  filter_upwards [slice_ge a C (mul_pos hκ c0), eventually_le_mul 1 (mul_pos hκ c0)] with N h1 hN _ D h U s hD e hU
  --> N : ℕ
  --> h1 : ∀ [inst : NeZero N] {D : ZMod N → ℝ} {h : ℝ} {s : Loop N}, Weak a C D → mag a D h = (1 - 1 / ↑N) * pathMean s → rexp (-3 * (κ * c) * ↑N) ≤ avg (siteWeight a D h) fun x => if pathMean x = pathMean s then 1 else 0
  --> hN : 1 ≤ κ * c * ↑N;  D : ZMod N → ℝ;  h : ℝ;  U : (ZMod N → Bool) → ℝ;  s : Loop N;  hD : Weak a C D
  --> e : mag a D h = (1 - 1 / ↑N) * pathMean s;  hU : Lip (fun x => a * A) U
  replace h1 := h1 hD e
  --> h1 : rexp (-3 * (κ * c) * ↑N) ≤ avg (siteWeight a D h) fun x => if pathMean x = pathMean s then 1 else 0
  have h2 := hD.avg_exp_le h hU (-c)
  --> h2 : (avg (siteWeight a D h) fun s => rexp (-c * (U s - avg (siteWeight a D h) U))) ≤ rexp (3 * C * (-c * A) ^ 2 * (a * ↑N))
  generalize avg (siteWeight a D h) U = u at *
  --> u : ℝ
  --> h2 : (avg (siteWeight a D h) fun s => rexp (-c * (U s - u))) ≤ rexp (3 * C * (-c * A) ^ 2 * (a * ↑N))
  --> ⊢ rexp (u - 9 * κ * ↑N) ≤ avg (siteWeight a D h) fun t => if pathMean t = pathMean s then rexp (U t) else 0
  have h3 (t : Loop N) : (if pathMean t = pathMean s then 1 else 0) ≤
      (if pathMean t = pathMean s then exp (U t) else 0) / exp (u - 5 * κ * N) + exp (-c * (U t - u)) / exp (c * (5 * κ * N)) := by
    split_ifs; swap; /-> h✝ : ¬pathMean t = pathMean s  ⊢ 0 ≤ 0 / rexp (u - 5 * κ * ↑N) + rexp (-c * (U t - u)) / rexp (c * (5 * κ * ↑N)) -/ positivity
    --> h✝ : pathMean t = pathMean s
    --> ⊢ 1 ≤ rexp (U t) / rexp (u - 5 * κ * ↑N) + rexp (-c * (U t - u)) / rexp (c * (5 * κ * ↑N))
    rw [← exp_sub, ← exp_sub]
    --> ⊢ 1 ≤ rexp (U t - (u - 5 * κ * ↑N)) + rexp (-c * (U t - u) - c * (5 * κ * ↑N))
    rcases le_total 0 (U t - (u - 5 * κ * N)) with e | e
    --> e : 0 ≤ U t - (u - 5 * κ * ↑N)
    · exact le_add_of_le_of_nonneg (one_le_exp e) (exp_nonneg _)
    --> e : U t - (u - 5 * κ * ↑N) ≤ 0
    · exact le_add_of_nonneg_of_le (exp_nonneg _) (one_le_exp (by linear_combination c * e))
  grw [(weight_site hD.pos D h).avg_mono h3, avg_add, avg_div_const, avg_div_const, h2, ← exp_sub, ← sub_le_iff_le_add,
    le_div_iff₀ (exp_pos _), show 3 * C * (-c * A) ^ 2 * (a * N) - c * (5 * κ * N) ≤ -4 * (κ * c) * N by
      linear_combination c * N * hc.2, show -3 * (κ * c) * N = κ * c * N + -4 * (κ * c) * N by ring, exp_add,
    ← add_one_le_exp (κ * c * N), ← hN, add_one_mul, add_sub_cancel_right, one_mul, ← exp_add] at h1
  --> h1 : rexp (-4 * (κ * c) * ↑N + (u - 5 * κ * ↑N)) ≤ avg (siteWeight a D h) fun x => if pathMean x = pathMean s then rexp (U x) else 0
  exact (exp_le_exp.2 (by linear_combination 4 * (N : ℝ) * hc.1)).trans h1

theorem eventually_log_le (C : ℝ) (hκ : 0 < κ) : ∀ᶠ N : ℕ in atTop, C + log (N + 1) ≤ κ * N := by
  filter_upwards [eventually_le_mul (C + κ - log (κ / 2)) (half_pos hκ)] with N h
  --> N : ℕ;  h : C + κ - log (κ / 2) ≤ κ / 2 * ↑N
  linarith [log_le_self (mul_pos (half_pos hκ) N.cast_add_one_pos).le, log_mul (half_pos hκ).ne' N.cast_add_one_ne_zero]

/-- A law that is, given the time average, the chain tilted by `U`, is close to a mixture of chains. -/
theorem ensemble (a C A : ℝ) (hκ : 0 < κ) : ∀ᶠ N in atTop, ∀ [NeZero N] {D : ZMod N → ℝ} {H : ℝ → ℝ} {P U F : Loop N → ℝ} {t},
    Weak a C D → (∀ s : Loop N, mag a D (H (pathMean s)) = (1 - 1 / N) * pathMean s) → (∀ s, 0 ≤ P s) → ∑ s, P s = 1 →
    Lip (fun _ => a * A) U → Lip (fun _ => a * t) F → (∀ h s t, pathMean t = pathMean s →
      P s * (siteWeight a D h t * exp (U t)) ≤ P t * exp 2 * (siteWeight a D h s * exp (U s))) →
    avg P (fun s => F s - avg (siteWeight a D (H (pathMean s))) F - (U s - avg (siteWeight a D (H (pathMean s))) U)) ≤
      3 * C * t ^ 2 * (a * N) + 10 * κ * N := by
  filter_upwards [slice_exp_ge a C A hκ, eventually_log_le 2 hκ] with N h1 hN _ D H P U F t hD hH P0 P1 hU hF hP
  --> N : ℕ
  --> h1 : ∀ [inst : NeZero N] {D : ZMod N → ℝ} {h : ℝ} {U : (ZMod N → Bool) → ℝ} {s : Loop N}, Weak a C D → mag a D h = (1 - 1 / ↑N) * pathMean s → Lip (fun x => a * A) U → rexp (avg (siteWeight a D h) U - 9 * κ * ↑N) ≤ avg (siteWeight a D h) fun t => if pathMean t = pathMean s then rexp (U t) else 0
  --> hN : 2 + log (↑N + 1) ≤ κ * ↑N;  D : ZMod N → ℝ;  H : ℝ → ℝ;  P U F : Loop N → ℝ;  t : ℝ
  --> hD : Weak a C D;  hH : ∀ (s : Loop N), mag a D (H (pathMean s)) = (1 - 1 / ↑N) * pathMean s
  --> P0 : ∀ (s : Loop N), 0 ≤ P s;  P1 : ∑ s, P s = 1;  hU : Lip (fun x => a * A) U
  --> hF : Lip (fun x => a * t) F
  --> hP : ∀ (h : ℝ) (s t : ZMod N → Bool), pathMean t = pathMean s → P s * (siteWeight a D h t * rexp (U t)) ≤ P t * rexp 2 * (siteWeight a D h s * rexp (U s))
  have w0 := siteWeight_pos hD.pos D
  --> w0 : ∀ (h : ℝ) (σ : ZMod N → Bool), 0 < siteWeight a D h σ
  have Z0 h := (weight_site hD.pos D h).pos
  --> Z0 : ∀ (h : ℝ), 0 < ∑ x, siteWeight a D h x
  have h2 s : P s ≤ siteWeight a D (H (pathMean s)) s / (∑ t, siteWeight a D (H (pathMean s)) t) *
      exp (2 + U s - (avg (siteWeight a D (H (pathMean s))) U - 9 * κ * N)) := by
    have := P0 s
    --> this : 0 ≤ P s
    grw [exp_sub, ← mul_div_assoc, le_div_iff₀ (exp_pos _), h1 hD (hH s) hU, avg, ← mul_div_assoc, div_mul_eq_mul_div,
      div_le_div_iff_of_pos_right (Z0 _), mul_sum, ← one_mul (_ * _), ← P1, sum_mul]
    --> ⊢ ∑ i, P s * (siteWeight a D (H (pathMean s)) i * if pathMean i = pathMean s then rexp (U i) else 0) ≤ ∑ i, P i * (siteWeight a D (H (pathMean s)) s * rexp (2 + U s))
    refine sum_le_sum fun t _ => ?_
    --> hF : Lip (fun x => a * t✝) F;  t : ZMod N → Bool;  x✝ : t ∈ univ
    --> ⊢ P s * (siteWeight a D (H (pathMean s)) t * if pathMean t = pathMean s then rexp (U t) else 0) ≤ P t * …
    split_ifs with e
    --> e : pathMean t = pathMean s  ⊢ P s * (siteWeight a D (H (pathMean s)) t * rexp (U t)) ≤ …
    · exact (hP _ s t e).trans_eq (by rw [exp_add]; /-> ⊢ P t * rexp 2 * (siteWeight a D (H (pathMean s)) s * rexp (U s)) = P t * (siteWeight a D (H (pathMean s)) s * (rexp 2 * rexp (U s))) -/ ring)
    --> e : ¬pathMean t = pathMean s
    --> ⊢ P s * (siteWeight a D (H (pathMean s)) t * 0) ≤ P t * (siteWeight a D (H (pathMean s)) s * rexp (2 + U s))
    · rw [mul_zero, mul_zero]; /-> ⊢ 0 ≤ P t * (siteWeight a D (H (pathMean s)) s * rexp (2 + U s)) -/ positivity [P0 t, w0 (H (pathMean s)) s]
  have h3 := sum_diag_le (fun m s => siteWeight a D (H m) s * exp (1 * (F s - avg (siteWeight a D (H m)) F)) /
    ∑ t, siteWeight a D (H m) t) (fun m s => by positivity [w0 (H m) s, Z0 (H m)])
    fun m => (sum_div ..).ge.trans (hD.avg_exp_le _ hF 1)
  --> h3 : ∑ s, siteWeight a D (H (pathMean s)) s * rexp (1 * (F s - avg (siteWeight a D (H (pathMean s))) F)) / ∑ t, siteWeight a D (H (pathMean s)) t ≤ (↑N + 1) * rexp (3 * C * (1 * t) ^ 2 * (a * ↑N))
  grw [← exp_le_exp, Weight.exp_avg_le ⟨P0, P1 ▸ one_pos⟩, avg_of_sum_eq_one P1]
  --> ⊢ ∑ x, P x * rexp (F x - avg (siteWeight a D (H (pathMean x))) F - (U x - avg (siteWeight a D (H (pathMean x))) U)) ≤ rexp (3 * C * t ^ 2 * (a * ↑N) + 10 * κ * ↑N)
  refine le_trans ?_ ((mul_le_mul_of_nonneg_right h3 (exp_nonneg (2 + 9 * κ * N))).trans ?_)
  --> ⊢ … ≤ (∑ s, siteWeight a D (H (pathMean s)) s * rexp (1 * (F s - avg (siteWeight a D (H (pathMean s))) F)) / ∑ t, siteWeight a D (H (pathMean s)) t) * rexp (2 + 9 * κ * ↑N)
  · rw [sum_mul]
    --> ⊢ … ≤ ∑ i, (siteWeight a D (H (pathMean i)) i * rexp (1 * (F i - avg (siteWeight a D (H (pathMean i))) F)) / ∑ t, siteWeight a D (H (pathMean i)) t) * rexp (2 + 9 * κ * ↑N)
    refine sum_le_sum fun s _ => ?_
    --> s : Loop N;  x✝ : s ∈ univ
    --> ⊢ P s * rexp (F s - avg (siteWeight a D (H (pathMean s))) F - (U s - avg (siteWeight a D (H (pathMean s))) U)) ≤ (siteWeight a D (H (pathMean s)) s * rexp (1 * (F s - avg (siteWeight a D (H (pathMean s))) F)) / ∑ t, siteWeight a D (H (pathMean s)) t) * rexp (2 + 9 * κ * ↑N)
    grw [h2, mul_div_right_comm, mul_assoc, mul_assoc (_ / _), ← exp_add, ← exp_add]
    --> ⊢ (siteWeight a D (H (pathMean s)) s / …) * rexp (2 + U s - (avg (siteWeight a D (H (pathMean s))) U - 9 * κ * ↑N) + (F s - avg (siteWeight a D (H (pathMean s))) F - (U s - avg (siteWeight a D (H (pathMean s))) U))) ≤ (siteWeight a D (H (pathMean s)) s / ∑ t, siteWeight a D (H (pathMean s)) t) * rexp (1 * (F s - avg (siteWeight a D (H (pathMean s))) F) + (2 + 9 * κ * ↑N))
    exact le_of_eq (by congr 2; /-> ⊢ … + … = … + (2 + 9 * κ * ↑N) -/ ring)
  --> ⊢ (↑N + 1) * rexp (3 * C * (1 * t) ^ 2 * (a * ↑N)) * rexp (2 + 9 * κ * ↑N) ≤ …
  · rw [← exp_log N.cast_add_one_pos, ← exp_add, ← exp_add, exp_le_exp]
    --> ⊢ log (↑N + 1) + 3 * C * (1 * t) ^ 2 * (a * ↑N) + (2 + 9 * κ * ↑N) ≤ 3 * C * t ^ 2 * (a * ↑N) + 10 * κ * ↑N
    linarith only [hN]

end QSK.Cavity
end

section -- Cavity.Hausdorff
/-! A decaying sequence with positive Hankel forms is completely monotone. -/

namespace QSK.Cavity

open Filter Topology Polynomial Chain

/-- The Markov–Lukács theorem, as an induction principle. -/
theorem nonneg_poly_induction (S : ℝ[X] → Prop) (const : ∀ c ≥ 0, S (C c)) (add : ∀ p q, S p → S q → S (p + q))
    (left : ∀ p, S p → S (X * p)) (right : ∀ p, S p → S ((1 - X) * p)) (sq : ∀ g p, S p → S (g ^ 2 * p))
    (p : ℝ[X]) (z : ℝ) (hp : ∀ x ∈ Set.Ioo 0 1, x ≠ z → 0 ≤ p.eval x) : S p := by
  induction hd : p.natDegree using Nat.strong_induction_on generalizing p z with | _ d ih
  --> d : ℕ
  --> ih : ∀ m < d, ∀ (p : ℝ[X]) (z : ℝ), (∀ x ∈ Set.Ioo 0 1, x ≠ z → 0 ≤ eval x p) → p.natDegree = m → S p
  --> hd : p.natDegree = d
  obtain ⟨r, hr, hm⟩ := isCompact_Icc.exists_isMinOn (Set.nonempty_Icc.2 zero_le_one) p.continuousOn
  --> r : ℝ;  hr : r ∈ Set.Icc 0 1;  hm : IsMinOn (fun x => eval x p) (Set.Icc 0 1) r
  have h0 : 0 ≤ p.eval r := le_on_closure (s := Set.Ioo 0 1) (fun x hx => le_on_closure (s := Set.Ioo 0 1 ∩ {z}ᶜ)
    (fun x hx => hp x hx.1 hx.2) continuousOn_const p.continuousOn
    ((dense_compl_singleton z).open_subset_closure_inter isOpen_Ioo hx)) continuousOn_const p.continuousOn (by simpa)
  obtain ⟨q, hq⟩ := X_sub_C_dvd_sub_C_eval (a := r) (p := p)
  --> q : ℝ[X];  hq : p - C (eval r p) = (X - C r) * q
  have h1 x (hx : x ∈ Set.Icc 0 1) : 0 ≤ ((X - C r) * q).eval x := by simpa [← hq] using hm hx
  rw [← natDegree_sub_C, hq] at hd
  --> hd : ((X - C r) * q).natDegree = d
  rw [eq_add_of_sub_eq hq]
  --> ⊢ S ((X - C r) * q + C (eval r p))
  refine add _ _ ?_ (const _ h0)
  --> ⊢ S ((X - C r) * q)
  rcases eq_or_ne q 0 with rfl | q0
  --> hq : p - C (eval r p) = (X - C r) * 0;  h1 : ∀ x ∈ Set.Icc 0 1, 0 ≤ eval x ((X - C r) * 0)
  --> hd : ((X - C r) * 0).natDegree = d  ⊢ S ((X - C r) * 0)
  · simpa using const 0 le_rfl
  --> q0 : q ≠ 0
  rw [natDegree_mul (X_sub_C_ne_zero r) q0, natDegree_X_sub_C] at hd
  --> hd : 1 + q.natDegree = d
  have h2 x (hx : x ∈ Set.Ioo 0 1) : 0 ≤ (x - r) * q.eval x := by simpa using h1 x ⟨hx.1.le, hx.2.le⟩
  rcases Set.eq_endpoints_or_mem_Ioo_of_mem_Icc hr with rfl | rfl | hr
  --> hr : 0 ∈ Set.Icc 0 1;  hm : IsMinOn (fun x => eval x p) (Set.Icc 0 1) 0;  h0 : 0 ≤ eval 0 p
  --> hq : p - C (eval 0 p) = (X - C 0) * q;  h1 : ∀ x ∈ Set.Icc 0 1, 0 ≤ eval x ((X - C 0) * q)
  --> h2 : ∀ x ∈ Set.Ioo 0 1, 0 ≤ (x - 0) * eval x q  ⊢ S ((X - C 0) * q)
  · simpa using left q (ih _ (by omega) q 0 (fun x hx _ => by simpa [hx.1] using h2 x hx) rfl)
  --> hr : 1 ∈ Set.Icc 0 1;  hm : IsMinOn (fun x => eval x p) (Set.Icc 0 1) 1;  h0 : 0 ≤ eval 1 p
  --> hq : p - C (eval 1 p) = (X - C 1) * q;  h1 : ∀ x ∈ Set.Icc 0 1, 0 ≤ eval x ((X - C 1) * q)
  --> h2 : ∀ x ∈ Set.Ioo 0 1, 0 ≤ (x - 1) * eval x q  ⊢ S ((X - C 1) * q)
  · convert right _ (ih _ (by omega) (-q) 0 (fun x hx _ => ?_) (natDegree_neg q)) using 1
    --> ⊢ (X - C 1) * q = (1 - X) * -q
    · rw [C_1]; /-> ⊢ (X - 1) * q = (1 - X) * -q -/ ring
    --> x : ℝ;  hx : x ∈ Set.Ioo 0 1;  x✝ : x ≠ 0  ⊢ 0 ≤ eval x (-q)
    · simpa using nonpos_of_mul_nonneg_right (h2 x hx) (sub_neg.2 hx.2)
  --> hr : r ∈ Set.Ioo 0 1
  obtain ⟨q, rfl⟩ : X - C r ∣ q := by
    have := IsLocalMin.hasDerivAt_eq_zero (f := ((X - C r) * q).eval)
      (mem_of_superset (Icc_mem_nhds hr.1 hr.2) fun x hx => by simpa using h1 x hx) (((X - C r) * q).hasDerivAt r)
    --> this : eval r (derivative ((X - C r) * q)) = 0
    simpa [dvd_iff_isRoot] using this
  --> ⊢ S ((X - C r) * ((X - C r) * q))
  rw [natDegree_mul (X_sub_C_ne_zero r) (right_ne_zero_of_mul q0)] at hd
  --> hd : 1 + ((X - C r).natDegree + q.natDegree) = d
  rw [← mul_assoc, ← pow_two]
  --> ⊢ S ((X - C r) ^ 2 * q)
  refine sq _ q (ih _ (by omega) q r (fun x hx e => ?_) rfl)
  --> x : ℝ;  hx : x ∈ Set.Ioo 0 1;  e : x ≠ r  ⊢ 0 ≤ eval x q
  simpa [← mul_assoc, sub_ne_zero.2 e] using h2 x hx

theorem antitone_of_convex {c : ℕ → ℝ} (hl : Tendsto c atTop (𝓝 0)) (h : ∀ n, c (n + 1) - c (n + 2) ≤ c n - c (n + 1))
    (n : ℕ) : 0 ≤ c n - c (n + 1) :=
  sub_self (0 : ℝ) ▸ (antitone_nat_of_succ_le h).le_of_tendsto (hl.sub (hl.comp (tendsto_add_atTop_nat 1))) n

theorem lineCM_of_hankel {c : ℕ → ℝ} (hl : Tendsto c atTop (𝓝 0))
    (h : ∀ k ≤ 1, ∀ (s : Finset ℕ) (u : ℕ → ℝ), 0 ≤ ∑ i ∈ s, ∑ j ∈ s, u i * u j * c (i + j + k)) : LineCM c := by
  obtain ⟨Λ, hΛ⟩ : ∃ Λ : ℝ[X] →ₗ[ℝ] ℝ, ∀ n u, Λ (monomial n u) = u * c n := ⟨lsum (.mulRight ℝ <| c ·), by simp⟩
  have h1 (g : ℝ[X]) (j) : 0 ≤ Λ (g ^ 2 * X ^ j) := by
    rw [← j.div_add_mod 2, pow_add, pow_mul', ← mul_assoc, ← mul_pow, as_sum_support (g * _), sq, Finset.sum_mul_sum]
    --> ⊢ 0 ≤ Λ ((∑ i ∈ (g * X ^ (j / 2)).support, ∑ j_1 ∈ (g * X ^ (j / 2)).support, (monomial i) ((g * X ^ (j / 2)).coeff i) * (monomial j_1) ((g * X ^ (j / 2)).coeff j_1)) * X ^ (j % 2))
    simp only [Finset.sum_mul, monomial_mul_monomial, monomial_mul_X_pow, map_sum, hΛ]
    --> ⊢ 0 ≤ ∑ x ∈ (g * X ^ (j / 2)).support, ∑ x_1 ∈ (g * X ^ (j / 2)).support, (g * X ^ (j / 2)).coeff x * (g * X ^ (j / 2)).coeff x_1 * c (x + x_1 + j % 2)
    exact h _ (by omega) ..
  have h2 (g : ℝ[X]) (j) : 0 ≤ Λ (g ^ 2 * (1 - X) * X ^ j) := by
    refine (antitone_of_convex (c := fun j => Λ (g ^ 2 * X ^ j)) ?_ (fun n => sub_nonneg.1 ?_) j).trans_eq ?_
    --> ⊢ Tendsto (fun j => Λ (g ^ 2 * X ^ j)) atTop (𝓝 0)
    · rw [as_sum_support (g ^ 2)]
      --> ⊢ Tendsto (fun j => Λ ((∑ i ∈ (g ^ 2).support, (monomial i) ((g ^ 2).coeff i)) * X ^ j)) atTop (𝓝 0)
      simpa [Finset.sum_mul, hΛ, add_comm] using tendsto_finsetSum (g ^ 2).support fun i _ =>
        (hl.comp (tendsto_add_atTop_nat i)).const_mul ((g ^ 2).coeff i)
    --> n : ℕ
    --> ⊢ 0 ≤ Λ (g ^ 2 * X ^ n) - Λ (g ^ 2 * X ^ (n + 1)) - (Λ (g ^ 2 * X ^ (n + 1)) - Λ (g ^ 2 * X ^ (n + 2)))
    all_goals simp only [← map_sub]
    --> ⊢ 0 ≤ Λ (g ^ 2 * X ^ n - g ^ 2 * X ^ (n + 1) - (g ^ 2 * X ^ (n + 1) - g ^ 2 * X ^ (n + 2)))
    exacts [(h1 (g * (1 - X)) n).trans_eq (congrArg Λ (by ring)), congrArg Λ (by ring)]
  have h3 (g : ℝ[X]) (j k) : 0 ≤ Λ (g ^ 2 * (1 - X) ^ k * X ^ j) := by
    rw [← k.div_add_mod 2, pow_add, pow_mul', ← mul_assoc, ← mul_pow]
    --> ⊢ 0 ≤ Λ ((g * (1 - X) ^ (k / 2)) ^ 2 * (1 - X) ^ (k % 2) * X ^ j)
    rcases k.mod_two_eq_zero_or_one with e | e <;> simp only [e, pow_zero, mul_one, pow_one, h1, h2]
  intro s u hu
  --> s : Finset ℕ;  u : ℕ → ℝ;  hu : ∀ x ∈ Set.Icc 0 1, 0 ≤ ∑ p ∈ s, u p * (fun x n => x ^ n) x p
  --> ⊢ 0 ≤ ∑ p ∈ s, u p * c p
  have := nonneg_poly_induction (fun p => ∀ (g : ℝ[X]) (j k), 0 ≤ Λ (p * (g ^ 2 * (1 - X) ^ k * X ^ j)))
    (fun c hc g j k => by rw [C_mul', map_smul]; /-> hl : Tendsto c✝ atTop (𝓝 0);  h : ∀ k ≤ 1, ∀ (s : Finset ℕ) (u : ℕ → ℝ), 0 ≤ ∑ i ∈ s, ∑ j ∈ s, u i * u j * c✝ (i + j + k);  hΛ : ∀ (n : ℕ) (u : ℝ), Λ ((monomial n) u) = u * c✝ n;  c : ℝ;  hc : c ≥ 0;  g : ℝ[X];  j k : ℕ  ⊢ 0 ≤ c • Λ (g ^ 2 * (1 - X) ^ k * X ^ j) -/ exact mul_nonneg hc (h3 ..))
    (fun p q hp hq g j k => by rw [add_mul, map_add]; /-> p q : ℝ[X];  hp : ∀ (g : ℝ[X]) (j k : ℕ), 0 ≤ Λ (p * (g ^ 2 * (1 - X) ^ k * X ^ j));  hq : ∀ (g : ℝ[X]) (j k : ℕ), 0 ≤ Λ (q * (g ^ 2 * (1 - X) ^ k * X ^ j));  g : ℝ[X];  j k : ℕ  ⊢ 0 ≤ Λ (p * (g ^ 2 * (1 - X) ^ k * X ^ j)) + Λ (q * (g ^ 2 * (1 - X) ^ k * X ^ j)) -/ exact add_nonneg (hp ..) (hq ..))
    (fun p hp g j k => (hp g (j + 1) k).trans_eq (congrArg Λ (by ring)))
    (fun p hp g j k => (hp g j (k + 1)).trans_eq (congrArg Λ (by ring)))
    (fun f p hp g j k => (hp (f * g) j k).trans_eq (congrArg Λ (by ring)))
    (∑ i ∈ s, monomial i (u i)) 0 (fun x hx _ => by simpa [eval_finsetSum] using hu x ⟨hx.1.le, hx.2.le⟩) 1 0 0
  --> this : 0 ≤ Λ ((∑ i ∈ s, (monomial i) (u i)) * (1 ^ 2 * (1 - X) ^ 0 * X ^ 0))
  simpa [hΛ] using this

theorem lineCM_of_diff {B : ℕ → ℝ} (hl : Tendsto B atTop (𝓝 0)) (h : LineCM fun n => B n - B (n + 1)) : LineCM B := by
  refine .of_tendsto (l := atTop) (.of_forall fun L => .sum (s := .range L) fun k _ => lineCM_shift h k) fun n => ?_
  --> n : ℕ  ⊢ Tendsto (fun x => ∑ i ∈ Finset.range x, (B (n + i) - B (n + i + 1))) atTop (𝓝 (B n))
  refine (sub_zero (B n) ▸ (hl.comp (tendsto_add_atTop_nat n)).const_sub (B n)).congr fun L => ?_
  --> L : ℕ  ⊢ B n - (B ∘ fun a => a + n) L = ∑ i ∈ Finset.range L, (B (n + i) - B (n + i + 1))
  simpa [add_comm, add_assoc] using (Finset.sum_range_sub' (fun k => B (n + k)) L).symm

/-- Summation by parts, when the boundary term at infinity has a sign. -/
theorem abel_le {w t : ℕ → ℝ} {A : ℝ} (hw : Monotone w) (ht : Antitone t) (hl : Tendsto t atTop (𝓝 0))
    (h : ∀ L, ∑ j ∈ .range L, w (j + 1) * (t j - t (j + 1)) ≤ A) (L : ℕ) :
    w 0 * t 0 + ∑ j ∈ .range L, (w (j + 1) - w j) * t j ≤ A := by
  refine ge_of_tendsto (by simpa using (hl.const_mul (w L)).const_add A) ((eventually_ge_atTop L).mono fun M hM => ?_)
  --> M : ℕ;  hM : L ≤ M  ⊢ w 0 * t 0 + ∑ j ∈ Finset.range L, (w (j + 1) - w j) * t j ≤ A + w L * t M
  grw [← h M]
  --> ⊢ … ≤ ∑ j ∈ Finset.range M, w (j + 1) * (t j - t (j + 1)) + w L * t M
  induction M, hM using Nat.le_induction with
  --> ⊢ … ≤ ∑ j ∈ Finset.range L, w (j + 1) * (t j - t (j + 1)) + w L * t L
  | base => induction L with
    --> ⊢ w 0 * t 0 + ∑ j ∈ Finset.range 0, (w (j + 1) - w j) * t j ≤ ∑ j ∈ Finset.range 0, w (j + 1) * (t j - t (j + 1)) + w 0 * t 0
    | zero => simp
    --> ih : w 0 * t 0 + ∑ j ∈ Finset.range L, (w (j + 1) - w j) * t j ≤ ∑ j ∈ Finset.range L, w (j + 1) * (t j - t (j + 1)) + w L * t L
    --> ⊢ w 0 * t 0 + ∑ j ∈ Finset.range (L + 1), (w (j + 1) - w j) * t j ≤ ∑ j ∈ Finset.range (L + 1), w (j + 1) * (t j - t (j + 1)) + w (L + 1) * t (L + 1)
    | succ L ih => simp only [Finset.sum_range_succ]; /-> ⊢ w 0 * t 0 + (∑ j ∈ Finset.range L, (w (j + 1) - w j) * t j + (w (L + 1) - w L) * t L) ≤ ∑ j ∈ Finset.range L, w (j + 1) * (t j - t (j + 1)) + w (L + 1) * (t L - t (L + 1)) + w (L + 1) * t (L + 1) -/ linarith
  | succ M hM ih =>
    --> ih : w 0 * t 0 + ∑ j ∈ Finset.range L, (w (j + 1) - w j) * t j ≤ ∑ j ∈ Finset.range M, w (j + 1) * (t j - t (j + 1)) + w L * t M
    --> ⊢ … ≤ ∑ j ∈ Finset.range (M + 1), w (j + 1) * (t j - t (j + 1)) + w L * t (M + 1)
    have := sub_nonneg.2 (ht (M.le_add_right 1))
    --> this : 0 ≤ t M - t (M + 1)
    grw [Finset.sum_range_succ, ← hw (hM.trans (M.le_add_right 1))]
    --> ⊢ … ≤ ∑ x ∈ Finset.range M, w (x + 1) * (t x - t (x + 1)) + w L * (t M - t (M + 1)) + w L * t (M + 1)
    linarith

end QSK.Cavity
end

section -- Cavity.Limit
/-! The limit of the self-overlap as `N → ∞`. -/

namespace QSK.Cavity

open Finset Chain Real Filter Topology

variable {a : ℝ} {B : ℕ → ℝ} {K : ∀ N : ℕ, ZMod (N + 1) → ℝ}

theorem tendsto_wrap_apply (hB : LineCM B) (hs : Summable B) (j : ℕ) :
    Tendsto (fun N => wrap (N + 1) B j) atTop (𝓝 (B j)) := by
  rw [← tsum_ite_eq 0 fun _ => B j]
  --> ⊢ Tendsto (fun N => wrap (N + 1) B ↑j) atTop (𝓝 (∑' (b' : ℕ), if b' = 0 then B j else 0))
  refine tendsto_tsum_of_dominated_convergence (hs.add hs) (fun i => ?_) (.of_forall fun N i => ?_)
  --> i : ℕ
  --> ⊢ Tendsto (fun x => B (i * (x + 1) + (↑j).val) + B ((i + 1) * (x + 1) - (↑j).val)) atTop (𝓝 (if i = 0 then B j else 0))
  · have h (i : ℕ) : Tendsto (fun N => (i + 1) * (N + 1)) atTop atTop := (tendsto_add_atTop_nat 1).const_mul_atTop' i.succ_pos
    refine Tendsto.congr' (f₁ := fun N => B (i * (N + 1) + j) + B ((i + 1) * (N + 1) - j))
      ((eventually_ge_atTop j).mono fun N h => by simp only [ZMod.val_cast_of_lt (Nat.lt_add_one_of_le h)]) ?_
    --> ⊢ Tendsto (fun N => B (i * (N + 1) + j) + B ((i + 1) * (N + 1) - j)) atTop (𝓝 (if i = 0 then B j else 0))
    rw [← add_zero (ite ..)]
    --> ⊢ Tendsto (fun N => B (i * (N + 1) + j) + B ((i + 1) * (N + 1) - j)) atTop (𝓝 ((if i = 0 then B j else 0) + 0))
    refine .add ?_ (hs.tendsto_atTop_zero.comp ((tendsto_sub_atTop_nat j).comp (h i)))
    --> ⊢ Tendsto (fun N => B (i * (N + 1) + j)) atTop (𝓝 (if i = 0 then B j else 0))
    rcases i with _ | i
    --> ⊢ Tendsto (fun N => B (0 * (N + 1) + j)) atTop (𝓝 (if 0 = 0 then B j else 0))
    exacts [by simp, hs.tendsto_atTop_zero.comp ((tendsto_add_atTop_nat j).comp (h i))]
  --> N i : ℕ  ⊢ ‖B (i * (N + 1) + (↑j).val) + B ((i + 1) * (N + 1) - (↑j).val)‖ ≤ B i + B i
  · rw [norm_of_nonneg (add_nonneg (lineCM_nonneg hB _) (lineCM_nonneg hB _)), add_one_mul, mul_add_one]
    --> ⊢ B (i * N + i + (↑j).val) + B (i * N + i + (N + 1) - (↑j).val) ≤ B i + B i
    have := (j : ZMod (N + 1)).val_lt
    --> this : (↑j).val < N + 1
    exact add_le_add (lineCM_anti hB (by omega)) (lineCM_anti hB (by omega))

theorem exists_limit (h : ∀ᶠ N in atTop, Fair a (K N)) : ∃ B, LineCM B ∧ Bath a B ∧
    ∀ δ > 0, ∃ᶠ N in atTop, ∀ τ, |K N τ - K N ((N + 1) / 2 : ℕ) - wrap (N + 1) B τ| ≤ δ := by
  obtain ⟨a0, a1⟩ := h.exists.choose_spec.mem
  --> a0 : 0 < a;  a1 : a < 1 / 2
  obtain ⟨U, hU⟩ := Ultrafilter.exists_le (atTop : Filter ℕ)
  --> U : Ultrafilter ℕ;  hU : ↑U ≤ atTop
  have big (L : ℕ) : ∀ᶠ N in U, Fair a (K N) ∧ L ≤ N := hU (h.and (eventually_ge_atTop L))
  have this (j : ℕ) : ∃ b ∈ Set.Icc (0 : ℝ) 2, Tendsto (fun N => K N j - K N ((N + 1) / 2 : ℕ)) U (𝓝 b) := by
    refine isCompact_Icc.ultrafilter_le_nhds' (U.map _) ?_
    --> ⊢ Set.Icc 0 2 ∈ Ultrafilter.map (fun N => K N ↑j - K N ↑((N + 1) / 2)) U
    rw [Ultrafilter.mem_map]
    --> ⊢ (fun N => K N ↑j - K N ↑((N + 1) / 2)) ⁻¹' Set.Icc 0 2 ∈ U
    refine (big 0).mono fun N ⟨h, _⟩ => ⟨h.sub_nonneg _, le_of_abs_le ?_⟩
    --> N : ℕ;  x✝ : Fair a (K N) ∧ 0 ≤ N;  h : Fair a (K N);  right✝ : 0 ≤ N
    --> ⊢ |(fun N => K N ↑j - K N ↑((N + 1) / 2)) N| ≤ 2
    grw [abs_sub, h.bound, h.bound, one_add_one_eq_two]
  choose B B0 hB using this
  --> B : ℕ → ℝ;  B0 : ∀ (j : ℕ), B j ∈ Set.Icc 0 2
  --> hB : ∀ (j : ℕ), Tendsto (fun N => K N ↑j - K N ↑((N + 1) / 2)) (↑U) (𝓝 (B j))
  have hs : Summable B := summable_of_sum_range_le (c := 32 / a) (fun j => (B0 j).1) fun L =>
    le_of_tendsto (tendsto_finsetSum _ fun j _ => hB j) <| (big (L + 4)).mono fun N ⟨h, _⟩ =>
      (sum_range_le_sum h.sub_nonneg (by omega)).trans ((le_div_iff₀' a0).2 (h.mass_le (by omega)))
  have diff {B : ℕ → ℝ} (h : Tendsto B atTop (𝓝 0)) : Tendsto (fun j => B j - B (j + 1)) atTop (𝓝 0) :=
    sub_self (0 : ℝ) ▸ h.sub (h.comp (tendsto_add_atTop_nat 1))
  have l0 := hs.tendsto_atTop_zero
  --> l0 : Tendsto B atTop (𝓝 0)
  have hc (j : ℕ) : Tendsto (fun N => lap (K N) (j + 1)) U (𝓝 (B j - B (j + 1) - (B (j + 1) - B (j + 1 + 1)))) :=
    (((hB _).sub (hB _)).sub ((hB _).sub (hB _))).congr (by simp [lap])
  have c1 : LineCM fun j => B j - B (j + 1) := lineCM_of_diff (diff l0) <| lineCM_of_hankel (diff (diff l0))
    fun k hk s u => ge_of_tendsto (tendsto_finsetSum _ fun i _ => tendsto_finsetSum _ fun j _ => (hc _).const_mul _) <|
      (big (s.sup fun i => 2 * (i + 1) + k)).mono fun N ⟨h, e⟩ => by
        --> k : ℕ;  hk : k ≤ 1;  s : Finset ℕ;  u : ℕ → ℝ;  N : ℕ
        --> x✝ : Fair a (K N) ∧ (s.sup fun i => 2 * (i + 1) + k) ≤ N;  h : Fair a (K N)
        --> e : (s.sup fun i => 2 * (i + 1) + k) ≤ N
        --> ⊢ 0 ≤ ∑ c ∈ s, ∑ c_1 ∈ s, u c * u c_1 * lap (K N) (↑(c + c_1 + k) + 1)
        simpa only [Nat.cast_add] using h.pos k hk s u (Finset.sup_le_iff.1 (e.trans N.le_succ))
  have c0 := lineCM_of_diff l0 c1
  --> c0 : LineCM B
  refine ⟨B, c0, ⟨a0, by linarith, fun j => (B0 j).1, hs, (le_div_iff₀' a0).1 ?_⟩, fun δ δ0 => ?_⟩
  --> ⊢ 2 * ∑' (n : ℕ), B n - B 0 ≤ 1 / a
  · refine le_of_tendsto' ((hs.tendsto_sum_tsum_nat.const_mul 2).sub_const _) fun L => le_of_eq_of_le ?_ <|
      abel_le (w := fun j => 2 * j - 1) (fun _ _ _ => by simpa) (lineCM_anti c0) l0 (fun L => le_of_eq_of_le ?_ <|
      abel_le (w := fun j => j ^ 2) (fun _ _ _ => by beta_reduce; gcongr) (lineCM_anti c1) (diff l0)
      (fun L => (le_div_iff₀' a0).2 ?_) L) L
    --> L : ℕ
    --> ⊢ 2 * ∑ i ∈ range L, B i - B 0 = (2 * ↑0 - 1) * B 0 + ∑ j ∈ range L, (2 * ↑(j + 1) - 1 - (2 * ↑j - 1)) * B j
    · simp [mul_add, mul_sum, neg_add_eq_sub]
    --> L✝ L : ℕ
    --> ⊢ ∑ j ∈ range L, (2 * ↑(j + 1) - 1) * (B j - B (j + 1)) = ↑0 ^ 2 * (B 0 - B (0 + 1)) + ∑ j ∈ range L, (↑(j + 1) ^ 2 - ↑j ^ 2) * (B j - B (j + 1))
    · rw [Nat.cast_zero, zero_pow two_ne_zero, zero_mul, zero_add]
      --> ⊢ ∑ j ∈ range L, (2 * ↑(j + 1) - 1) * (B j - B (j + 1)) = ∑ j ∈ range L, (↑(j + 1) ^ 2 - ↑j ^ 2) * (B j - B (j + 1))
      exact sum_congr rfl fun _ _ => by push_cast; /-> x✝ : x✝¹ ∈ range L  ⊢ (2 * (↑x✝¹ + 1) - 1) * (B x✝¹ - B (x✝¹ + 1)) = ((↑x✝¹ + 1) ^ 2 - ↑x✝¹ ^ 2) * (B x✝¹ - B (x✝¹ + 1)) -/ ring
    --> L✝¹ L✝ L : ℕ  ⊢ a * ∑ j ∈ range L, ↑(j + 1) ^ 2 * (B j - B (j + 1) - (B (j + 1) - B (j + 1 + 1))) ≤ 1
    refine le_of_tendsto (.const_mul a (tendsto_finsetSum _ fun j _ => .mul (.pow (.mono_left ?_ hU) 2) (hc j)))
      ((big (2 * L + 4)).mono fun N ⟨h, e⟩ => h.sum_sinc_le (e.trans N.le_succ))
    --> j : ℕ;  x✝ : j ∈ range L
    --> ⊢ Tendsto (fun N => (↑j + 1) * sinc (2 * π / ↑(N + 1) * (↑j + 1))) atTop (𝓝 ↑(j + 1))
    simpa using ((continuous_sinc.tendsto _).comp (((tendsto_const_div_atTop_nhds_zero_nat (2 * π)).comp
      (tendsto_add_atTop_nat 1)).mul_const (j + 1 : ℝ))).const_mul (j + 1 : ℝ)
  --> δ : ℝ;  δ0 : δ > 0
  obtain ⟨L, hL⟩ := (l0.eventually_lt_const δ0).exists
  --> L : ℕ;  hL : B L < δ
  have hW j := (tendsto_wrap_apply c0 hs j).mono_left hU
  --> hW : ∀ (j : ℕ), Tendsto (fun N => wrap (N + 1) B ↑j) (↑U) (𝓝 (B j))
  refine (Eventually.frequently ?_).filter_mono hU
  --> ⊢ ∀ᶠ (x : ℕ) in ↑U, ∀ (τ : ZMod (x + 1)), |K x τ - K x ↑((x + 1) / 2) - wrap (x + 1) B τ| ≤ δ
  filter_upwards [big (2 * L), (hB L).eventually_le_const hL, (hW L).eventually_le_const hL, (range L).eventually_all.2
    fun j _ => ((hB j).sub (hW j)).abs.eventually_le_const (u := δ) (by simpa)] with N ⟨h, hN⟩ h1 h2 h3 τ
  --> N : ℕ;  h : Fair a (K N);  hN : 2 * L ≤ N;  h1 : K N ↑L - K N ↑((N + 1) / 2) ≤ δ
  --> h2 : wrap (N + 1) B ↑L ≤ δ;  h3 : ∀ i ∈ range L, |K N ↑i - K N ↑((N + 1) / 2) - wrap (N + 1) B ↑i| ≤ δ
  --> τ : ZMod (N + 1)  ⊢ |K N τ - K N ↑((N + 1) / 2) - wrap (N + 1) B τ| ≤ δ
  have w := cm_wrap (N := N + 1) c0 hs
  --> w : CM (wrap (N + 1) B)
  rcases lt_or_ge (cdist τ) L with e | e
  --> e : cdist τ < L
  · simpa only [apply_cdist h.even, apply_cdist (cm_even w)] using h3 _ (mem_range.2 e)
  --> e : L ≤ cdist τ
  rw [← cdist_natCast (hN.trans N.le_succ)] at e
  --> e : cdist ↑L ≤ cdist τ
  exact abs_sub_le_of_nonneg_of_le (h.sub_nonneg τ) (by grw [h.anti e, h1]) (cm_nonneg w τ) ((cm_anti w e).trans h2)

end QSK.Cavity
end

section -- Cavity.Mixture
/-! From the cavity equations to the mean-field equations, on one large circle. -/

namespace QSK.Cavity

open Finset Filter Topology Ising Chain
open Problem (sign)
open Real hiding sign

variable {N : ℕ} [NeZero N] {a b C η : ℝ} {P : Loop N → ℝ} {K D R : ZMod N → ℝ} {H : ℝ → ℝ}

/-- The kernel `D` and the fields `H` fit the typical law `P`, with the small remainder `R`. -/
structure Fit (a b C η : ℝ) (P : Loop N → ℝ) (K D R : ZMod N → ℝ) (H : ℝ → ℝ) : Prop extends Typical a b P K where
  weak : Weak a C D
  mag_eq : ∀ s : Loop N, mag a D (H (pathMean s)) = (1 - 1 / N) * pathMean s
  eq : ∀ τ, K τ = D τ + R τ + avg P fun s => mag a D (H (pathMean s)) ^ 2
  small : ∀ τ, |R τ| ≤ η
  mass : mass a (|R ·|) ≤ 66

theorem Typical.weight (h : Typical a b P K) : Weight P := ⟨h.nonneg, h.total ▸ one_pos⟩

theorem Typical.dot_eq (h : Typical a b P K) (F) : P ⬝ᵥ F = avg P F := (avg_of_sum_eq_one h.total F).symm

theorem Typical.exists_fit (h : Typical a b P K) (hD : Weak a C D) (hK : ∀ τ, |K τ - K (N / 2 : ℕ) - D τ| ≤ η / 2)
    (N4 : 4 ≤ N) (hN : 33 / a ≤ η / 2 * N) : ∃ R H, Fit a b C η P K D R H := by
  have a0 := hD.pos
  --> a0 : 0 < a
  have N0 : (0 : ℝ) < N := Nat.cast_pos.2 (NeZero.pos N)
  choose! H hH using fun m => exists_field a0 D (m := m)
  --> H : ℝ → ℝ;  hH : ∀ (m : ℝ), |m| < 1 → mag a D (H m) = m
  replace hH (s : Loop N) := hH ((1 - 1 / N) * pathMean s) (by
    --> s : Loop N  ⊢ |(1 - 1 / ↑N) * pathMean s| < 1
    grw [abs_mul, abs_pathMean_le, mul_one, abs_of_nonneg (shrink_mem N).1]
    --> ⊢ 1 - 1 / ↑N < 1
    exact (shrink_mem N).2)
  --> hH : ∀ (s : Loop N), mag a D (H ((1 - 1 / ↑N) * pathMean s)) = (1 - 1 / ↑N) * pathMean s
  obtain ⟨q, hq⟩ := exists_eq' (a' := avg P fun s => ((1 - 1 / N) * pathMean s) ^ 2)
  --> q : ℝ;  hq : (avg P fun s => ((1 - 1 / ↑N) * pathMean s) ^ 2) = q
  have h1 : a * N * |K (N / 2 : ℕ) - q| ≤ 33 := by
    have h1 := h.weight.abs_avg_le (c := 1) (f := fun s => pathMean s * pathMean s) fun s => by
      --> s : Loop N  ⊢ |pathMean s * pathMean s| ≤ 1
      simpa [← sq] using abs_pathMean_le s
    --> h1 : |avg P fun s => pathMean s * pathMean s| ≤ 1
    have h2 := (eq_div_iff N0.ne').1 ((h.dot_eq _).symm.trans h.ker.mean_sq)
    --> h2 : (avg P fun s => pathMean s * pathMean s) * ↑N = ∑ τ, K τ
    simp only [mul_pow, avg_const_mul, sq (pathMean _)] at hq
    --> hq : ((1 - 1 / ↑N) ^ 2 * avg P fun x => pathMean x * pathMean x) = q
    generalize avg P _ = p at h1 h2 hq
    --> p : ℝ;  h1 : |p| ≤ 1;  h2 : p * ↑N = ∑ τ, K τ;  hq : (1 - 1 / ↑N) ^ 2 * p = q
    have h3 : a * N * (K (N / 2 : ℕ) - q) = a * (N * (1 - (1 - 1 / N) ^ 2)) * p - a * ∑ τ, (K τ - K (N / 2 : ℕ)) := by
      rw [sum_sub_distrib, sum_circle_const, ← h2, ← hq]; /-> ⊢ a * ↑N * (K ↑(N / 2) - (1 - 1 / ↑N) ^ 2 * p) = … - a * (p * ↑N - ↑N * K ↑(N / 2)) -/ ring
    have := sub_nonneg.2 (shrink_sq N).1
    --> this : 0 ≤ 1 - (1 - 1 / ↑N) ^ 2
    grw [← abs_of_pos (mul_pos a0 N0), ← abs_mul, h3, abs_sub, abs_mul, h1, abs_of_nonneg (by positivity),
      abs_of_nonneg (mul_nonneg a0.le (sum_nonneg fun τ _ => h.sub_nonneg τ)), h.mass_le N4, (shrink_sq N).2, h.mem.2]
    --> ⊢ 1 / 2 * 2 * 1 + 32 ≤ 33
    norm_num
  refine ⟨fun τ => K τ - K (N / 2 : ℕ) - D τ + (K (N / 2 : ℕ) - q), fun m => H ((1 - 1 / N) * m), h, hD, hH,
    fun τ => by simp only [hH, hq]; ring, fun τ => ?_, ?_⟩
  --> τ : ZMod N  ⊢ |K τ - K ↑(N / 2) - D τ + (K ↑(N / 2) - q)| ≤ η
  · rw [div_le_iff₀ a0] at hN
    --> hN : 33 ≤ η / 2 * ↑N * a
    grw [abs_add_le, hK]
    --> ⊢ η / 2 + |K ↑(N / 2) - q| ≤ η
    exact le_of_mul_le_mul_left (by linarith only [h1, hN]) (mul_pos a0 N0)
  --> ⊢ (mass a fun x => |K x - K ↑(N / 2) - D x + (K ↑(N / 2) - q)|) ≤ 66
  grw [mass, abs_add_le, abs_sub]
  --> ⊢ a * ∑ τ, (|K τ - K ↑(N / 2)| + |D τ| + |K ↑(N / 2) - q|) ≤ 66
  simp only [abs_of_nonneg (h.sub_nonneg _), abs_of_nonneg (hD.nonneg _), sum_add_distrib, sum_circle_const]
  --> ⊢ a * (∑ x, (K x - K ↑(N / 2)) + ∑ x, D x + ↑N * |K ↑(N / 2) - q|) ≤ 66
  linarith only [h1, h.mass_le N4, show a * _ ≤ 1 from hD.mass]

namespace Fit

variable (h : Fit a b C η P K D R H)
include h

theorem balance (x : ℝ) (s t : Loop N) (e : pathMean t = pathMean s) :
    P s * (siteWeight a D x t * exp (action a R 0 t)) ≤ P t * exp 2 * (siteWeight a D x s * exp (action a R 0 s)) := by
  obtain ⟨q, hq⟩ : ∃ q, ∀ τ, K τ = D τ + R τ + q := ⟨_, h.eq⟩
  have this s : siteWeight a D x s * exp (action a R 0 s) =
      siteWeight a K 0 s * exp (a * x * (N * pathMean s) - a ^ 2 / 2 * q * (N * pathMean s) ^ 2) := by
    simp only [siteWeight, mul_assoc, ← exp_add, action, quad, spin, hq, add_mul, sum_add_distrib, ← mul_sum, ← sum_mul,
      sum_sign]
    congr 2
    ring
  rw [this, this, e, ← mul_assoc, ← mul_assoc (P t * _)]
  --> ⊢ P s * siteWeight a K 0 t * rexp (a * x * (↑N * pathMean s) - a ^ 2 / 2 * q * (↑N * pathMean s) ^ 2) ≤ P t * rexp 2 * siteWeight a K 0 s * rexp (a * x * (↑N * pathMean s) - a ^ 2 / 2 * q * (↑N * pathMean s) ^ 2)
  grw [h.cavity s t e]

theorem avg_action (k) : avg P (fun s => action a k 0 s - avg (siteWeight a D (H (pathMean s))) (action a k 0)) =
    a * N / 2 * dot a (fun τ => D τ - (avg P fun s => corr a D (H (pathMean s)) τ) + R τ) k := by
  rw [avg_sub, ← h.dot_eq, h.ker.dot_action]
  --> ⊢ (a * ↑N * dot a K k / 2 - avg P fun s => …) = …
  simp only [Chain.avg_action, zero_mul, zero_add, avg_add, avg_div_const, avg_const_mul, dot, avg_sum, avg_mul_const,
    h.eq, add_mul, sub_mul, sum_add_distrib, sum_sub_distrib, ← mul_sum, Chain.mass]
  --> ⊢ a * ↑N * (a * (∑ x, D x * k x + ∑ x, R x * k x + (avg P fun s => mag a D (H (pathMean s)) ^ 2) * ∑ i, k i)) / 2 - (((a * ∑ i, k i) * avg P fun s => mag a D (H (pathMean s)) ^ 2) / 2 * (a * ↑N) + (a * ∑ x, (avg P fun x_1 => corr a D (H (pathMean x_1)) x) * k x) / 2 * (a * ↑N)) = a * ↑N / 2 * (a * (∑ x, D x * k x - ∑ x, (avg P fun s => corr a D (H (pathMean s)) x) * k x + ∑ x, R x * k x))
  ring

theorem dot_le (F) : dot a F R ≤ Chain.mass a (|F ·|) * η := by
  rw [Chain.mass, mul_assoc, sum_mul]
  --> ⊢ dot a F R ≤ a * ∑ i, |F i| * η
  exact mass_mono h.mem.1.le fun τ => by grw [← h.small τ, ← abs_mul, ← le_abs_self]

theorem small_nonneg : 0 ≤ η := (abs_nonneg _).trans (h.small 0)

theorem dot_error_le : dot a (fun τ => D τ - (avg P fun s => corr a D (H (pathMean s)) τ) + R τ) R ≤ (67 + C) * η := by
  have a0 := h.mem.1
  --> a0 : 0 < a
  refine (h.dot_le _).trans (mul_le_mul_of_nonneg_right ?_ h.small_nonneg)
  --> ⊢ (Chain.mass a fun x => |(D x - avg P fun s => corr a D (H (pathMean s)) x) + R x|) ≤ 67 + C
  grw [Chain.mass, abs_add_le, abs_sub]
  --> ⊢ a * ∑ τ, (|D τ| + |avg P fun s => corr a D (H (pathMean s)) τ| + |R τ|) ≤ 67 + C
  simp only [abs_of_nonneg (h.weak.nonneg _), abs_of_nonneg (h.weight.avg_nonneg fun _ => h.weak.corr_nonneg _ _),
    sum_add_distrib, mul_add, ← avg_sum, ← avg_const_mul]
  --> ⊢ (a * ∑ x, D x + avg P fun x => a * ∑ i, corr a D (H (pathMean x)) i) + a * ∑ x, |R x| ≤ 67 + C
  exact (add_le_add_three h.weak.mass (h.weight.avg_le fun _ => h.weak.susc _) h.mass).trans_eq (by ring)

theorem value_le (hN : 16 + log (N + 1) ≤ a * η * N) {L : Steps} {f} {g : Loop N → ℝ} {c : NNReal} (hL : L.Valid)
    (ht : L.time = avg P fun s => mag a D |H (pathMean s)| ^ 2) (hf : LipschitzWith c f)
    (hg : ∀ x s, |x| * mag a D |H (pathMean s)| ≤ f x + g s) :
    b ≤ L.parisi f + (avg P fun s => g s - potential a D |H (pathMean s)|) - dot a D D / 4 + 18 * η := by
  have a0 := h.mem.1
  --> a0 : 0 < a
  have β0 : 0 < a * N := mul_pos a0 (Nat.cast_pos.2 (NeZero.pos N))
  have e1 x : mag a D |x| = |mag a D x| := (abs_of_nonneg (h.weak.mag_nonneg (abs_nonneg x))).symm.trans
    (even_abs (f := (|mag a D ·|)) (by simp [mag_neg]) x)
  simp only [e1, sq_abs, h.mag_eq, ← h.dot_eq] at ht hg
  --> ht : L.time = P ⬝ᵥ fun s => ((1 - 1 / ↑N) * pathMean s) ^ 2
  --> hg : ∀ (x : ℝ) (s : ZMod N → Bool), |x| * |(1 - 1 / ↑N) * pathMean s| ≤ f x + g s
  have := h.energy (V := fun s => action a D 0 s + a * N * (H (pathMean s) * pathMean s - pressure a D (H (pathMean s))) -
    log (N + 1)) (g := g) (avg P fun s => mag a D (H (pathMean s)) ^ 2) ?_ hL ht hf
    fun x s => by grw [← hg, ← abs_mul, ← le_abs_self]
  --> this : (a * ↑N * (b - L.parisi f - P ⬝ᵥ g - a / 4 * ∑ τ, (K τ - avg P fun s => mag a D (H (pathMean s)) ^ 2) ^ 2) + P ⬝ᵥ fun s => action a D 0 s + a * ↑N * (H (pathMean s) * pathMean s - pressure a D (H (pathMean s))) - log (↑N + 1)) ≤ 16
  · simp only [h.eq, add_sub_cancel_right, add_sq, sum_add_distrib] at this
    --> this : (a * ↑N * (b - L.parisi f - P ⬝ᵥ g - a / 4 * (∑ x, D x ^ 2 + ∑ x, 2 * D x * R x + ∑ x, R x ^ 2)) + …) ≤ 16
    have h1 := h.ker.dot_action a D
    --> h1 : P ⬝ᵥ action a D 0 = a * ↑N * dot a K D / 2
    have h2 := (h.dot_le R).trans (mul_le_mul_of_nonneg_right h.mass h.small_nonneg)
    --> h2 : dot a R R ≤ 66 * η
    have h3 := h.weight.avg_mono fun s => field_mul_le h.weak.1 (h.mag_eq s)
    --> h3 : (avg P fun s => H (pathMean s) * mag a D (H (pathMean s))) ≤ avg P fun s => H (pathMean s) * pathMean s
    simp only [even_abs (f := potential a D) (by simp [potential, mag_neg, pressure_neg])]
    --> ⊢ b ≤ (L.parisi f + avg P fun s => g s - potential a D (H (pathMean s))) - dot a D D / 4 + 18 * η
    simp only [h.dot_eq, potential, avg_sub, avg_add, avg_const_mul, avg_div_const, h.weight.avg_const, dot, h.eq,
      mul_comm (_ + _), mul_add, sum_add_distrib, sq, mul_assoc, ← mul_sum, ← sum_mul, Chain.mass] at this h1 h2 ⊢
    --> h2 : a * ∑ τ, R τ * R τ ≤ 66 * η
    --> this : a * (↑N * (b - L.parisi f - avg P g - (a / 4 * ∑ x, D x * D x + a / 4 * (2 * ∑ i, D i * R i) + a / 4 * ∑ x, R x * R x))) + (avg P (action a D 0) + a * (↑N * ((avg P fun x => H (pathMean x) * pathMean x) - avg P fun x => pressure a D (H (pathMean x)))) - log (↑N + 1)) ≤ 16
    --> h1 : avg P (action a D 0) = (a * (↑N * (a * ∑ x, D x * D x)) + a * (↑N * (a * ∑ x, D x * R x)) + a * (↑N * (a * ((∑ i, D i) * avg P fun s => mag a D (H (pathMean s)) * mag a D (H (pathMean s)))))) / 2
    --> ⊢ b ≤ L.parisi f + (avg P g - (((avg P fun x => H (pathMean x) * mag a D (H (pathMean x))) - avg P fun x => pressure a D (H (pathMean x))) + a * ((∑ τ, D τ) * avg P fun x => mag a D (H (pathMean x)) * mag a D (H (pathMean x))) / 2)) - (a * ∑ τ, D τ * D τ) / 4 + 18 * η
    refine le_of_mul_le_mul_left ?_ β0
    --> ⊢ a * ↑N * b ≤ a * ↑N * (… + 18 * η)
    linear_combination this - h1 + hN + a * N * (h2 / 4 + h3 + h.small_nonneg / 2)
  --> ⊢ ∑ s, pathWeight a s * rexp (action a D 0 s + a * ↑N * (H (pathMean s) * pathMean s - pressure a D (H (pathMean s))) - log (↑N + 1)) ≤ 1
  refine (sum_diag_le (fun m s => pathWeight a s * exp (action a D 0 s + a * N * (H m * pathMean s - pressure a D (H m)) -
    log (N + 1))) (fun _ s => by positivity [pathWeight_pos a0 s]) fun m => le_of_eq ?_).trans mul_inv_le_one
  --> m : ℝ
  --> ⊢ ∑ s, pathWeight a s * rexp (action a D 0 s + a * ↑N * (H m * pathMean s - pressure a D (H m)) - log (↑N + 1)) = (↑N + 1)⁻¹
  have Z0 := (weight_site a0 D (H m)).pos
  --> Z0 : 0 < ∑ x, siteWeight a D (H m) x
  rw [← one_div, ← div_self Z0.ne', sum_div, sum_div, ← sum_div _ _ (∑ _, _), div_self Z0.ne']
  --> ⊢ … = ∑ i, (siteWeight a D (H m) i / ∑ x, siteWeight a D (H m) x) / (↑N + 1)
  refine sum_congr rfl fun s _ => ?_
  --> s : Loop N;  x✝ : s ∈ univ  ⊢ … = (siteWeight a D (H m) s / ∑ x, siteWeight a D (H m) x) / (↑N + 1)
  rw [siteWeight_field, siteWeight_eq, mul_sub, pressure, mul_div_cancel₀ _ β0.ne', exp_sub, exp_add, exp_sub,
    exp_log Z0, exp_log N.cast_add_one_pos, sum_sign, mul_mul_mul_comm a]
  --> ⊢ pathWeight a s * (rexp (action a D 0 s) * (rexp (a * H m * (↑N * pathMean s)) / ∑ x, siteWeight a D (H m) x) / (↑N + 1)) = (pathWeight a s * rexp (action a D 0 s) * rexp (a * H m * (↑N * pathMean s)) / ∑ x, siteWeight a D (H m) x) / (↑N + 1)
  ring

end Fit

theorem fit_close (a0 : 0 < a) (b C : ℝ) {δ : ℝ} (hδ : 0 < δ) : ∀ᶠ η in 𝓝[>] 0, ∀ᶠ N in atTop,
    ∀ [NeZero N] {P K D R H}, Fit (N := N) a b C η P K D R H →
    ∀ τ, |D τ - avg P fun s => corr a D |H (pathMean s)| τ| ≤ δ := by
  obtain ⟨v, v0, hv⟩ := exists_small (6 * C * a) (half_pos hδ)
  --> v : ℝ;  v0 : v > 0;  hv : 6 * C * a * v ≤ δ / 2
  filter_upwards [self_mem_nhdsWithin, nhdsWithin_le_nhds ((continuous_const_mul (87 + C + a * v)).tendsto' 0 0
    (mul_zero _) |>.eventually_le_const (by positivity : 0 < a * v * δ / 2))] with η (η0 : 0 < η) (hη : _ ≤ _)
  --> η : ℝ;  η0 : 0 < η;  hη : (87 + C + a * v) * η ≤ a * v * δ / 2
  filter_upwards [ensemble a C 66 (mul_pos a0 η0)] with N hN _ P K D R H h τ
  --> N : ℕ;  P : Loop N → ℝ;  K D R : ZMod N → ℝ;  H : ℝ → ℝ;  h : Fit a b C η P K D R H;  τ : ZMod N
  have key u (hu : |u| = v) : a * u * (D τ - (avg P fun s => corr a D (H (pathMean s)) τ) + R τ) ≤ a * v * (δ - η) := by
    have := hN h.weak h.mag_eq h.nonneg h.total ((lip_action a0.le R).mono fun _ => by grw [h.mass])
      (lip_action a0.le (if · = τ then u else 0)) h.balance
    --> this : (avg P fun s => action a (fun x => if x = τ then u else 0) 0 s - avg (siteWeight a D (H (pathMean s))) (action a (fun x => if x = τ then u else 0) 0) - (action a R 0 s - avg (siteWeight a D (H (pathMean s))) (action a R 0))) ≤ 3 * C * (mass a fun x => |if x = τ then u else 0|) ^ 2 * (a * ↑N) + 10 * (a * η) * ↑N
    have N0 := NeZero.pos N
    --> N0 : 0 < N
    grw [avg_sub, h.avg_action, h.avg_action, h.dot_error_le] at this
    --> this : (a * ↑N / 2 * dot a (fun τ => (D τ - avg P fun s => corr a D (H (pathMean s)) τ) + R τ) fun x => if x = τ then u else 0) - a * ↑N / 2 * ((67 + C) * η) ≤ …
    simp only [dot, mass, mul_ite, mul_zero, abs_ite, abs_zero, Fintype.sum_ite_eq', hu] at this
    --> this : a * ↑N / 2 * (a * ((… + R τ) * u)) - a * ↑N / 2 * ((67 + C) * η) ≤ 3 * C * (a * v) ^ 2 * (a * ↑N) + 10 * (a * η) * ↑N
    refine le_of_mul_le_mul_left ?_ (by positivity : 0 < a * N)
    --> ⊢ a * ↑N * (a * u * ((D τ - avg P fun s => corr a D (H (pathMean s)) τ) + R τ)) ≤ a * ↑N * (a * v * (δ - η))
    linear_combination 2 * this + a * N * (hη + a * v * hv)
  simp only [even_abs (corr_neg a D)]
  --> ⊢ |D τ - avg P fun s => corr a D (H (pathMean s)) τ| ≤ δ
  obtain ⟨h1, h2⟩ := abs_le.1 (h.small τ)
  --> h1 : -η ≤ R τ;  h2 : R τ ≤ η
  refine abs_le.2 ⟨?_, ?_⟩ <;> refine le_of_mul_le_mul_left ?_ (mul_pos a0 v0)
  --> ⊢ a * v * -δ ≤ a * v * (D τ - avg P fun s => corr a D (H (pathMean s)) τ)
  · linear_combination key (-v) (by simp [v0.le]) + a * v * h2
  --> ⊢ a * v * (D τ - avg P fun s => corr a D (H (pathMean s)) τ) ≤ a * v * δ
  · linear_combination key v (abs_of_pos v0) + a * v * h1

end QSK.Cavity
end

section -- Cavity.Main
/-! The structure theorem U3. -/

namespace QSK.Cavity

open Chain Filter Topology

theorem exists_solution {ε : ℝ} (hε : 0 < ε) : ∀ᶠ a in 𝓝[>] 0, ∃ B, LineCM B ∧ Bath a B ∧
    ∀ δ > 0, ∃ᶠ N in atTop, ∃ μ h : (ZMod (N + 1) → Bool) → ℝ, Solution a (wrap (N + 1) B) μ h ε δ := by
  filter_upwards [exists_typical (half_pos hε)] with a h
  --> a : ℝ;  h : ∀ᶠ (N : ℕ) in atTop, ∃ P K, Typical a (value - ε / 2) P K
  simp only [Filter.skolem] at h
  --> h : ∃ b b_1, ∀ᶠ (i : ℕ) in atTop, Typical a (value - ε / 2) (b i) (b_1 i)
  obtain ⟨P, K, h⟩ := h
  --> P : (i : ℕ) → Loop (i + 1) → ℝ;  K : (i : ℕ) → ZMod (i + 1) → ℝ
  --> h : ∀ᶠ (i : ℕ) in atTop, Typical a (value - ε / 2) (P i) (K i)
  obtain ⟨B, hc, hB, hK⟩ := exists_limit (h.mono fun _ h => h.1)
  --> B : ℕ → ℝ;  hc : LineCM B;  hB : Bath a B
  --> hK : ∀ δ > 0, ∃ᶠ (N : ℕ) in atTop, ∀ (τ : ZMod (N + 1)), |K N τ - K N ↑((N + 1) / 2) - wrap (N + 1) B τ| ≤ δ
  refine ⟨B, hc, hB, fun δ δ0 => ?_⟩
  --> δ : ℝ;  δ0 : δ > 0
  obtain ⟨C, hC⟩ := hB.susc_bdd
  --> C : ℝ;  hC : ∀ (N : ℕ) [inst : NeZero N] (h : ℝ), susc a (wrap N B) h ≤ C
  obtain ⟨δ₁, δ1, h1⟩ := ks_of_consistent hB hc δ0
  --> δ₁ : ℝ;  δ1 : δ₁ > 0
  --> h1 : ∀ᶠ (N : ℕ) in atTop, ∀ [inst : NeZero N] {ι : Type} [inst_1 : Fintype ι] {μ h : ι → ℝ}, Ising.Weight μ → ∑ τ, |wrap N B τ - avg μ fun j => corr a (wrap N B) (h j) τ| ≤ δ₁ → (avg μ fun j => susc a (wrap N B) (h j) ^ 2) ≤ 1 + δ
  obtain ⟨δ₂, δ2, h2⟩ := consistent_of_uniform hB (lt_min δ0 δ1)
  --> δ₂ : ℝ;  δ2 : δ₂ > 0
  --> h2 : ∀ {N : ℕ} [inst : NeZero N] {ι : Type} [inst_1 : Fintype ι] {μ h : ι → ℝ}, Ising.Weight μ → (∀ (τ : ZMod N), |wrap N B τ - avg μ fun j => corr a (wrap N B) (h j) τ| ≤ δ₂) → ∑ τ, |wrap N B τ - avg μ fun j => corr a (wrap N B) (h j) τ| ≤ min δ δ₁
  obtain ⟨η, h3, η0, hη⟩ := ((fit_close hB.pos (value - ε / 2) C δ2).and
    (Ioo_mem_nhdsGT (by positivity : 0 < ε / 36))).exists
  --> η : ℝ
  --> h3 : ∀ᶠ (N : ℕ) in atTop, ∀ [inst : NeZero N] {P : Loop N → ℝ} {K D R : ZMod N → ℝ} {H : ℝ → ℝ}, Fit a (value - ε / 2) C η P K D R H → ∀ (τ : ZMod N), |D τ - avg P fun s => corr a D |H (pathMean s)| τ| ≤ δ₂
  --> η0 : 0 < η;  hη : η < ε / 36
  refine (hK _ (half_pos η0)).mp ?_
  --> ⊢ ∀ᶠ (x : ℕ) in atTop, (∀ (τ : ZMod (x + 1)), |K x τ - K x ↑((x + 1) / 2) - wrap (x + 1) B τ| ≤ η / 2) → ∃ μ h, Solution a (wrap (x + 1) B) μ h ε δ
  filter_upwards [h, (tendsto_add_atTop_nat 1).eventually (h1.and (h3.and ((eventually_ge_atTop 4).and
    ((eventually_le_mul (33 / a) (half_pos η0)).and (eventually_log_le 16 (mul_pos hB.pos η0))))))]
    with N h ⟨h1, h3, h4, h5, h6⟩ hK
  --> N : ℕ;  h : Typical a (value - ε / 2) (P N) (K N)
  --> h1 : ∀ [inst : NeZero (N + 1)] {ι : Type} [inst_1 : Fintype ι] {μ h : ι → ℝ}, Ising.Weight μ → ∑ τ, |wrap (N + 1) B τ - avg μ fun j => corr a (wrap (N + 1) B) (h j) τ| ≤ δ₁ → (avg μ fun j => susc a (wrap (N + 1) B) (h j) ^ 2) ≤ 1 + δ
  --> h3 : ∀ [inst : NeZero (N + 1)] {P : Loop (N + 1) → ℝ} {K D R : ZMod (N + 1) → ℝ} {H : ℝ → ℝ}, Fit a (value - ε / 2) C η P K D R H → ∀ (τ : ZMod (N + 1)), …
  --> h4 : 4 ≤ N + 1;  h5 : 33 / a ≤ η / 2 * ↑(N + 1);  h6 : 16 + Real.log (↑(N + 1) + 1) ≤ a * η * ↑(N + 1)
  --> hK : ∀ (τ : ZMod (N + 1)), |K N τ - K N ↑((N + 1) / 2) - wrap (N + 1) B τ| ≤ η / 2
  --> ⊢ ∃ μ h, Solution a (wrap (N + 1) B) μ h ε δ
  obtain ⟨R, H, h⟩ := h.exists_fit ⟨hB.ferro _, (mass_wrap hB.summable).trans_le hB.mass_le, hC _⟩ hK h4 h5
  --> R : ZMod (N + 1) → ℝ;  H : ℝ → ℝ;  h : Fit a (value - ε / 2) C η (P N) (K N) (wrap (N + 1) B) R H
  obtain ⟨e1, e2⟩ := le_min_iff.1 (h2 h.weight (h3 h))
  --> e1 : ∑ τ, |wrap (N + 1) B τ - avg (P N) fun j => corr a (wrap (N + 1) B) |H (pathMean j)| τ| ≤ δ
  --> e2 : ∑ τ, |wrap (N + 1) B τ - avg (P N) fun j => corr a (wrap (N + 1) B) |H (pathMean j)| τ| ≤ δ₁
  exact ⟨P N, _, h.nonneg, h.total, fun _ => abs_nonneg _, e1, h1 h.weight e2, fun L f g c hL ht hf hg => by
    --> L : Steps;  f : ℝ → ℝ;  g : (ZMod (N + 1) → Bool) → ℝ;  c : NNReal;  hL : L.Valid
    --> ht : L.time = avg (P N) fun j => mag a (wrap (N + 1) B) |H (pathMean j)| ^ 2;  hf : LipschitzWith c f
    --> hg : ∀ (x : ℝ) (j : ZMod (N + 1) → Bool), |x| * mag a (wrap (N + 1) B) |H (pathMean j)| ≤ f x + g j
    --> ⊢ value ≤ (L.parisi f + avg (P N) fun j => g j - potential a (wrap (N + 1) B) |H (pathMean j)|) - dot a (wrap (N + 1) B) (wrap (N + 1) B) / 4 + ε
    linarith [h.value_le h6 hL ht hf hg]⟩

end QSK.Cavity
end

section -- Cheap.Tool
/-! The checker replays everything that `main` depends on, and most of that is Mathlib. To save time, `cheap` gives a second proof of a
library theorem that needs less theory, and `rewire` copies the declarations above it so that they use the second proof.
The kernel checks the copies like any other declaration. -/

namespace QSK.Cheap

open Lean Elab Command

scoped elab "cheap " f:ident " := " t:term : command => do
  let n ← liftCoreM (realizeGlobalConstNoOverload f)
  let us := (← getConstInfo n).levelParams.toArray.map mkIdent
  let g := mkIdent (`_root_.QSK.Cheaper ++ n)
  elabCommand <| ← if us.isEmpty then `(theorem $g : type_of% @$f := $t) else `(theorem $g.{$us,*} : type_of% @$f:ident.{$[$us:ident],*} := $t)

abbrev M := StateRefT (Std.HashMap Name Name) CoreM

partial def rename (new : Std.HashMap Name Name) : Expr → Expr := .replace fun
  | .const c us => let d := new.getD c c; if d == c then none else some (.const d us)
  | .proj c i e => let d := new.getD c c; if d == c then none else some (.proj d i (rename new e))
  | _ => none

mutual

partial def rewired (n : Name) : M Name := do
  if let some m := (← get)[n]? then
    if m.isAnonymous then throwError "the cheap proofs are circular at {n}"
    return m
  modify (·.insert n .anonymous)
  let m ← if (← getEnv).contains (`QSK.Cheaper ++ n) then rewired (`QSK.Cheaper ++ n) else copy n
  modify (·.insert n m)
  return m

partial def copy (n : Name) : M Name := do
  let c ← getConstInfo n
  let name := `QSK.Rewired ++ n
  let mut ctors : List Constructor := []
  if let .inductInfo t := c then
    if t.all != [n] then return n
    ctors ← t.ctors.mapM fun k => return ⟨`QSK.Rewired ++ k, (← getConstVal k).type⟩
  let mut same := true
  for e in c.type :: (c.value? true).toList ++ ctors.map (·.type) do
    for d in e.getUsedConstants do
      if d != n then same := (← rewired d) == d && same
  if same then return n
  modify (·.insert n name)
  let f := rename (← get)
  let type := f c.type
  match c with
  | .thmInfo t => addDecl (.thmDecl {t with name, type, value := f t.value, all := [name]})
  | .defnInfo t => addDecl (.defnDecl {t with name, type, value := f t.value, all := [name]})
  | .opaqueInfo t => addDecl (.opaqueDecl {t with name, type, value := f t.value, all := [name]})
  | .inductInfo t => addDecl (.inductDecl t.levelParams t.numParams [⟨name, type, ctors.map fun k => ⟨k.name, f k.type⟩⟩] false)
  | _ => pure ()
  return name

end

scoped elab "rewire " f:ident : command => liftCoreM do discard <| (rewired (← realizeGlobalConstNoOverload f)).run {}

end QSK.Cheap
end

section -- Cheap.Library
/-! Second proofs of library theorems. See `Cheap/Tool.lean`. -/

namespace QSK.Cheap

open MeasureTheory ProbabilityTheory Set Filter Topology Real

cheap Complex.hasStrictDerivAt_exp := fun _ =>
  hasStrictDerivAt_of_hasDerivAt_of_continuousAt (.of_forall Complex.hasDerivAt_exp) Complex.continuous_exp.continuousAt

cheap hasStrictDerivAt_sqrt := fun {x} hx => by
  rcases hx.lt_or_gt with hx | hx
  · rw [sqrt_eq_zero_of_nonpos hx.le, mul_zero, div_zero]
    exact (hasStrictDerivAt_const x (0 : ℝ)).congr_of_eventuallyEq ((gt_mem_nhds hx).mono fun x hx => (sqrt_eq_zero_of_nonpos hx.le).symm)
  · have : 2 * √x ^ (2 - 1) ≠ 0 := by positivity
    simpa using! sqPartialHomeomorph.hasStrictDerivAt_symm hx this (hasStrictDerivAt_pow 2 _)

cheap Real.tendsto_one_add_pow_exp_of_tendsto := fun {g t} h => by
  --> ⊢ Tendsto (fun n => (1 + g n) ^ n) atTop (𝓝 (rexp t))
  have g1 : Tendsto (1 + g ·) atTop (𝓝 1) := by
    simpa using ((h.div_atTop tendsto_natCast_atTop_atTop).congr' ((eventually_gt_atTop 0).mono fun n _ =>
      mul_div_cancel_left₀ _ (by positivity))).const_add 1
  have d := hasDerivAt_log one_ne_zero
  --> d : HasDerivAt log 1⁻¹ 1
  have := (h.mul ((continuousAt_dslope_same.2 d.differentiableAt).tendsto.comp g1)).rexp
  --> this : Tendsto (fun x => rexp (↑x * g x * (dslope log 1 ∘ fun x => 1 + g x) x)) atTop (𝓝 (rexp (t * dslope log 1 1)))
  rw [dslope_same, d.deriv, inv_one, mul_one] at this
  --> this : Tendsto (fun x => rexp (↑x * g x * (dslope log 1 ∘ fun x => 1 + g x) x)) atTop (𝓝 (rexp t))
  refine this.congr' ((g1.eventually_const_lt one_pos).mono fun n hn => ?_)
  --> n : ℕ;  hn : 0 < 1 + g n
  --> ⊢ rexp (↑n * g n * (dslope log 1 ∘ fun x => 1 + g x) n) = (fun n => (1 + g n) ^ n) n
  have := sub_smul_dslope log 1 (1 + g n)
  --> this : (1 + g n - 1) • dslope log 1 (1 + g n) = log (1 + g n) - log 1
  rw [add_sub_cancel_left, log_one, sub_zero, smul_eq_mul] at this
  --> this : g n * dslope log 1 (1 + g n) = log (1 + g n)
  simp only [mul_assoc, Function.comp, this, exp_nat_mul, exp_log hn]

cheap HasDerivAt.fun_finsetProd := by
  --> ⊢ ∀ {𝕜 : Type u} [inst : NontriviallyNormedField 𝕜] {x : 𝕜} {ι : Type u_2} [inst_1 : DecidableEq ι] {𝔸' : Type u_3} [inst_2 : NormedCommRing 𝔸'] [inst_3 : NormedAlgebra 𝕜 𝔸'] {u : Finset ι} {f : ι → 𝕜 → 𝔸'} {f' : ι → 𝔸'}, (∀ i ∈ u, HasDerivAt (f i) (f' i) x) → HasDerivAt (fun x => ∏ i ∈ u, f i x) (∑ i ∈ u, (∏ j ∈ u.erase i, f j x) • f' i) x
  intro 𝕜 _ x ι _ A _ _ u f f' h
  --> 𝕜 : Type u;  x : 𝕜;  ι : Type u_2;  A : Type u_3;  u : Finset ι;  f : ι → 𝕜 → A;  f' : ι → A
  --> h : ∀ i ∈ u, HasDerivAt (f i) (f' i) x
  induction u using Finset.induction_on with
  --> h : ∀ i ∈ ∅, HasDerivAt (f i) (f' i) x
  --> ⊢ HasDerivAt (fun x => ∏ i ∈ ∅, f i x) (∑ i ∈ ∅, (∏ j ∈ ∅.erase i, f j x) • f' i) x
  | empty => exact hasDerivAt_const x 1
  | insert i u hi ih =>
    --> i : ι;  hi : i ∉ u
    --> ih : (∀ i ∈ u, HasDerivAt (f i) (f' i) x) → HasDerivAt (fun x => ∏ i ∈ u, f i x) (∑ i ∈ u, (∏ j ∈ u.erase i, f j x) • f' i) x
    --> h : ∀ i_1 ∈ insert i u, HasDerivAt (f i_1) (f' i_1) x
    --> ⊢ HasDerivAt (fun x => ∏ i ∈ insert i u, f i x) (∑ i_1 ∈ insert i u, (∏ j ∈ (insert i u).erase i_1, f j x) • f' i_1) x
    rw [Finset.forall_mem_insert] at h
    --> h : HasDerivAt (f i) (f' i) x ∧ ∀ x_1 ∈ u, HasDerivAt (f x_1) (f' x_1) x
    simp only [Finset.prod_insert hi]
    --> ⊢ HasDerivAt (fun x => f i x * ∏ i ∈ u, f i x) … x
    refine (h.1.fun_mul (ih h.2)).congr_deriv ?_
    --> ⊢ f' i * ∏ i ∈ u, f i x + f i x * ∑ i ∈ u, (∏ j ∈ u.erase i, f j x) • f' i = ∑ i_1 ∈ insert i u, …
    rw [Finset.sum_insert hi, Finset.erase_insert hi, mul_comm, Finset.mul_sum]
    --> ⊢ (∏ i ∈ u, f i x) * f' i + ∑ i_1 ∈ u, f i x * (∏ j ∈ u.erase i_1, f j x) • f' i_1 = (∏ j ∈ u, f j x) • f' i + ∑ x_1 ∈ u, (∏ j ∈ (insert i u).erase x_1, f j x) • f' x_1
    refine congrArg _ (Finset.sum_congr rfl fun j hj => ?_)
    --> j : ι;  hj : j ∈ u
    --> ⊢ f i x * (∏ j ∈ u.erase j, f j x) • f' j = (∏ j ∈ (insert i u).erase j, f j x) • f' j
    rw [Finset.erase_insert_of_ne (ne_of_mem_of_not_mem hj hi).symm, Finset.prod_insert (mt Finset.mem_of_mem_erase hi)]
    --> ⊢ f i x * (∏ j ∈ u.erase j, f j x) • f' j = (f i x * ∏ x_1 ∈ u.erase j, f x_1 x) • f' j
    exact (mul_assoc ..).symm

cheap Polynomial.eq_zero_of_degree_lt_of_eval_finset_eq_zero := fun s h e => by_contra fun z =>
  z (Polynomial.eq_zero_of_natDegree_lt_card_of_eval_eq_zero' _ s e ((Polynomial.natDegree_lt_iff_degree_lt z).2 h))

cheap Module.End.finite_hasEigenvalue := fun f _ _ _ => by
  --> ⊢ {μ | f.HasEigenvalue μ}.Finite
  choose v h using fun μ : {μ | f.HasEigenvalue μ} => μ.2.exists_hasEigenvector
  --> v : ↑{μ | f.HasEigenvalue μ} → M✝;  h : ∀ (μ : ↑{μ | f.HasEigenvalue μ}), f.HasEigenvector (↑μ) (v μ)
  exact (f.eigenvectors_linearIndependent _ v h).finite

section
open Matrix ComplexOrder

cheap PosSemidef.kronecker := by
  intro 𝕜 n _ _ m _ x y hx hy
  have := Fintype.ofFinite n
  have := Fintype.ofFinite m
  obtain ⟨a, rfl⟩ := exists_square hx
  obtain ⟨b, rfl⟩ := exists_square hy
  rw [mul_kronecker_mul, ← conjTranspose_kronecker]
  exact posSemidef_conjTranspose_mul_self _

cheap posSemidef_iff_eq_sum_vecMulVec := by
  refine fun {𝕜 _ n _ M} => ⟨fun h => ?_, fun ⟨m, v, e⟩ => e ▸ posSemidef_sum _ fun _ _ => posSemidef_vecMulVec_self_star _⟩
  have := Fintype.ofFinite n
  obtain ⟨B, rfl⟩ := exists_square h
  refine ⟨_, fun i => star (B ((Fintype.equivFin n).symm i)), ext fun i j => ?_⟩
  simp only [Matrix.sum_apply, star_star]
  exact (Equiv.sum_comp ..).symm

end

theorem integral_scale (f : ℝ → ℝ) {c : ℝ} (h : c ≠ 0) : ∫ x, |c| * f (c * x) = ∫ x, f x := by
  rw [integral_const_mul, ← (measurableEmbedding_mulLeft₀ h).integral_map, map_volume_mul_left h]
  --> ⊢ |c| * ∫ (y : ℝ), f y ∂ENNReal.ofReal |c⁻¹| • ℙ = ∫ (x : ℝ), f x
  simp [h]

theorem integral_abs_bell {b : ℝ} (h : 0 < b) : ∫ x, |x| * exp (-b * x ^ 2) = b⁻¹ := by
  have := integral_comp_abs (f := fun x => x * exp (-b * x ^ 2))
  --> this : ∫ (x : ℝ), |x| * rexp (-b * |x| ^ 2) = 2 * ∫ (x : ℝ) in Ioi 0, x * rexp (-b * x ^ 2)
  simp only [sq_abs] at this
  --> this : ∫ (x : ℝ), |x| * rexp (-b * x ^ 2) = 2 * ∫ (x : ℝ) in Ioi 0, x * rexp (-b * x ^ 2)
  rw [this, integral_Ioi_of_hasDerivAt_of_nonneg' (fun x _ => (((hasDerivAt_pow 2 x).const_mul (-b)).exp.div_const (-2 * b)).congr_deriv (by push_cast; /-> x : ℝ;  x✝ : x ∈ Ici 0  ⊢ rexp (-b * x ^ 2) * (-b * (2 * x ^ 1)) / (-2 * b) = x * rexp (-b * x ^ 2) -/ field))
    (fun x (_ : 0 < x) => by positivity) ((tendsto_exp_atBot.comp ((tendsto_pow_atTop two_ne_zero).const_mul_atTop_of_neg (neg_neg_of_pos h))).div_const _)]
  --> ⊢ 2 * (0 / (-2 * b) - rexp (-b * 0 ^ 2) / (-2 * b)) = b⁻¹
  simp [field]

theorem integrable_abs_bell {b : ℝ} (h : 0 < b) : Integrable fun x => |x| * exp (-b * x ^ 2) :=
  .of_integral_ne_zero (by rw [integral_abs_bell h]; /-> ⊢ b⁻¹ ≠ 0 -/ positivity)

theorem integral_bell {b : ℝ} (h : 0 < b) : ∫ x, exp (-b * x ^ 2) = √(π / b) := …  -- left out, as it's proved elsewhere

theorem pdf_add (μ v x) : gaussianPDFReal μ v (x + μ) = exp (-(2 * v : ℝ)⁻¹ * x ^ 2) / √(π / (2 * v : ℝ)⁻¹) := by
  rw [gaussianPDFReal, inv_mul_eq_div, div_inv_eq_mul]
  --> ⊢ rexp (-(x + μ - μ) ^ 2 / (2 * ↑v)) / √(2 * π * ↑v) = rexp (-(2 * ↑v)⁻¹ * x ^ 2) / √(π * (2 * ↑v))
  congr 2 <;> ring

theorem integral_pdf (μ) {v} (h : v ≠ 0) : ∫ x, gaussianPDFReal μ v x = 1 := by
  rw [← integral_add_right_eq_self _ μ, funext (pdf_add μ v), integral_div, integral_bell, div_self] <;> positivity

cheap integrable_gaussianPDFReal := fun μ v => by
  --> ⊢ Integrable (gaussianPDFReal μ v) ℙ
  by_cases h : v = 0
  --> h : v = 0
  · simp [h]
  --> h : ¬v = 0
  exact .of_integral_ne_zero (integral_pdf μ h ▸ one_ne_zero)

cheap lintegral_gaussianPDFReal_eq_one := fun μ v h => by
  --> ⊢ ∫⁻ (x : ℝ), ENNReal.ofReal (gaussianPDFReal μ v x) = 1
  rw [← ofReal_integral_eq_lintegral_ofReal (integrable_gaussianPDFReal ..) (.of_forall (gaussianPDFReal_nonneg _ _)),
    integral_pdf μ h, ENNReal.ofReal_one]

cheap integral_id_gaussianReal := fun {μ v} => by
  by_cases h : v = 0
  · simp [h]
  rw [integral_gaussianReal_eq_integral_smul h, ← integral_add_right_eq_self _ μ]
  simp only [smul_eq_mul, mul_add]
  rw [integral_add ?_ (((integrable_gaussianPDFReal ..).comp_add_right μ).mul_const μ), integral_mul_const,
    integral_add_right_eq_self, integral_pdf μ h, one_mul, add_eq_right, ← neg_eq_self, ← integral_neg]
  · exact .trans (by simp only [pdf_add, neg_sq, mul_neg]) (integral_neg_eq_self ..)
  refine ((integrable_abs_bell (b := (2 * v)⁻¹) (by positivity)).div_const √(π / (2 * v : ℝ)⁻¹)).mono (by fun_prop) (.of_forall fun x => ?_)
  simp only [mul_comm _ x, pdf_add, mul_div_assoc, norm_mul, norm_eq_abs, abs_abs, le_rfl]

cheap gaussianReal_map_const_mul := fun {μ v} c => by
  by_cases h : v = 0
  · simp [h]
  by_cases hc : c = 0
  · simp [hc]
  ext s hs
  have m := measurable_const_mul c
  rw [Measure.map_apply m hs, gaussianReal_apply_eq_integral _ h, gaussianReal_apply_eq_integral _
    (by simp [h, ← NNReal.coe_ne_zero, hc]), ← integral_indicator hs, ← integral_indicator (m hs), ← integral_scale _ (inv_ne_zero hc)]
  congr 2 with x
  by_cases k : x ∈ s <;> simp [k, gaussianPDFReal_inv_mul, hc]

end QSK.Cheap
end

section -- Concave.Curved
/-! Second-order estimates along a leg. -/

namespace QSK.Concave

open Set Chain QSK.Path

variable {a p q r x z A G X₀ X₁ err : ℝ} {N : ℕ} [NeZero N] {𝔉 : Family} {K K' : State 𝔉 a N} {δ R : ZMod N → ℝ}

/-- `2F'' ≤ -(p + q s)`, integrated with the weights `1 - s` and `s + 1/4`. -/
structure Curved (K K' : State 𝔉 a N) (δ : ZMod N → ℝ) (x p q : ℝ) : Prop where
  down : 2 * (K'.F - K.F) - dF K δ x ≤ -(p / 2 + q / 6)
  up : 2 * (K.F - K'.F) + 5 / 4 * dF K' δ x - dF K δ x / 4 ≤ -(3 / 4 * p + 11 / 24 * q)

theorem Leg.curved (L : Leg K K' δ x) (hT : K.T ≤ 1 + 1.52587890625e-12) (hz : 0 ≤ z) (r : ℝ) (h : ∀ s ∈ Icc 0 1, ∃ Φ ≥ 0,
    z * dT (K.seg K' s) (K.γ K' s) δ x ≤ Φ - r ∧
    ddF (K.seg K' s) (K.γ K' s) δ x + 3 * Φ ≤ ((K.seg K' s).T - (1 + 1.52587890625e-12)) * z - p - (q - r) * s) : Curved K K' δ x p q := by
  have key (α β : ℝ) (w : ∀ s ∈ Icc 0 1, (1 - s) * (α + (1 + s) * β / 2) ∈ Icc 0 (3 * (α + s * β))) :
      2 * β * (K.F - K'.F) + (α + β) * dF K' δ x - α * dF K δ x ≤ -((α + β / 2) * p + (α / 2 + β / 3) * q) := by
    have := (((((rate_affine α β).mul L.rate_dF).sub (L.rate_F.const_mul β)).add
      (((rate_affine 1 (-1)).mul (rate_affine (α + β / 2) (β / 2))).mul
        ((L.rate_T.const_mul z).add (rate_affine (-z * (1 + 1.52587890625e-12)) r)))).add
      (Rate.id.mul ((Rate.const (α * p)).add (Rate.id.mul (rate_affine ((α * q + β * p) / 2) (β * q / 3)))))).sub_le
      (x := 0) unitInterval.one_mem fun s hs => by
        --> s : ℝ;  hs : s ∈ Ico 0 1  ⊢ (long)
        obtain ⟨Φ, h0, h1, h2⟩ := h s ⟨hs.1, hs.2.le⟩
        --> Φ : ℝ;  h0 : Φ ≥ 0;  h1 : z * dT (K.seg K' s) (K.γ K' s) δ x ≤ Φ - r
        --> h2 : ddF (K.seg K' s) (K.γ K' s) δ x + 3 * Φ ≤ ((K.seg K' s).T - (1 + 152587890625e-23)) * z - p - (q - r) * s
        --> ⊢ (long)
        obtain ⟨w0, w1⟩ := w s ⟨hs.1, hs.2.le⟩
        --> w0 : 0 ≤ (1 - s) * (α + (1 + s) * β / 2);  w1 : (1 - s) * (α + (1 + s) * β / 2) ≤ 3 * (α + s * β)
        --> ⊢ (long)
        linear_combination mul_le_mul_of_nonneg_left h1 w0 + mul_le_mul_of_nonneg_left h2 (w0.trans w1) / 3 +
          mul_le_mul_of_nonneg_left w1 h0
    rw [K.seg_zero, K.seg_one] at this
    --> this : (α + 1 * β) * dF K' δ x - β * (2 * K'.F) + (1 + 1 * -1) * (α + β / 2 + 1 * (β / 2)) * (z * K'.T + (-z * (1 + 152587890625e-23) + 1 * r)) + 1 * (α * p + 1 * ((α * q + β * p) / 2 + 1 * (β * q / 3))) - ((α + 0 * β) * dF K δ x - β * (2 * K.F) + (1 + 0 * -1) * (α + β / 2 + 0 * (β / 2)) * (z * K.T + (-z * (1 + 152587890625e-23) + 0 * r)) + 0 * (α * p + 0 * ((α * q + β * p) / 2 + 0 * (β * q / 3)))) ≤ 1 * 0
    linear_combination this + mul_le_mul_of_nonneg_left hT (mul_nonneg (w 0 unitInterval.zero_mem).1 hz)
  constructor
  --> ⊢ 2 * (K'.F - K.F) - dF K δ x ≤ -(p / 2 + q / 6)
  · linear_combination key 1 (-1) fun s hs => ⟨by linarith [sq_nonneg (1 - s)], by linarith [mul_le_of_le_one_left hs.1 hs.2, hs.2]⟩
  --> ⊢ 2 * (K.F - K'.F) + 5 / 4 * dF K' δ x - dF K δ x / 4 ≤ -(3 / 4 * p + 11 / 24 * q)
  · linear_combination key (1 / 4) 1 fun s hs => ⟨by linarith [mul_le_of_le_one_left hs.1 hs.2, hs.2], by linarith [sq_nonneg s, hs.1]⟩

theorem exists_controls {Y : ℝ → ℝ} (h : ∀ s ∈ Icc 0 1, Controls a R δ x err (Y s)) :
    ∃ G, Controls a R δ x err G ∧ ∀ s ∈ Icc 0 1, G ≤ Y s := by
  have b : BddBelow {G | Controls a R δ x err G} := ⟨0, fun _ h => h.1⟩
  have l (f : ℝ → ℝ) {c : ℝ} (l : ∀ G, Controls a R δ x err G → c ≤ f G) (hf : Continuous f) :=
    le_on_closure l continuousOn_const hf.continuousOn (csInf_mem_closure ⟨_, h 0 unitInterval.zero_mem⟩ b)
  --> l : ∀ (f : ℝ → ℝ) {c : ℝ}, (∀ (G : ℝ), Controls a R δ x err G → c ≤ f G) → Continuous f → c ≤ f (sInf (Controls a R δ x err))
  exact ⟨_, ⟨l id (fun _ h => h.1) continuous_id, l _ (fun _ h => h.2) (by fun_prop), l _ (fun _ h => h.3) (by fun_prop),
    l _ (fun _ h => h.4) (by fun_prop), fun θ m => l _ (fun _ h => h.5 θ m) (by fun_prop)⟩, fun s hs => csInf_le b (h s hs)⟩

theorem cubic_le {y w P Q X ξ : ℝ} (hw : w ∈ Icc (-Q) P) (hP : 0 ≤ P) (hQ : 0 ≤ Q) (hX : 0 ≤ X) (hξ : 0 ≤ ξ)
    (h1 : 0 < w → y ≤ X) (h2 : w < 0 → -y ≤ ξ) : y * w ≤ X * P + ξ * Q := by
  rcases lt_trichotomy w 0 with h | rfl | h
  --> h : w < 0
  · linarith [mul_le_mul (h2 h) (neg_le.1 hw.1) (neg_nonneg.2 h.le) hξ, mul_nonneg hX hP]
  --> hw : 0 ∈ Icc (-Q) P;  h1 : 0 < 0 → y ≤ X;  h2 : 0 < 0 → -y ≤ ξ  ⊢ y * 0 ≤ X * P + ξ * Q
  · rw [mul_zero]; /-> ⊢ 0 ≤ X * P + ξ * Q -/ positivity
  --> h : 0 < w
  · linarith [mul_le_mul (h1 h) hw.2 h.le hX, mul_nonneg hξ hQ]

/-- The hypotheses common to both rounds. -/
structure Stiff (K K' : State 𝔉 a N) (R δ : ZMod N → ℝ) (x err A G X₀ X₁ : ℝ) : Prop
    extends Leg K K' δ x, Controls a R δ x err G where
  Γ : 𝔉.Γ ≤ 1.1
  ks : K.T ≤ 1 + 1.52587890625e-12
  le_form : ∀ s ∈ Icc 0 1, G ≤ form (K.seg K' s) δ x + 0.03 * A * dot a δ δ
  pos : 0 ≤ A ∧ 0 ≤ X₀ ∧ 0 ≤ X₁
  T_ge : 0 < 𝔉.Γ → x ≠ 0 → ∀ s ∈ Icc 0 1, 1 - (K.seg K' s).T ≤ X₀ + s * X₁

namespace Stiff
variable (H : Stiff K K' R δ x err A G X₀ X₁)
include H

theorem cubic {s : ℝ} (hs : s ∈ Icc 0 1) (hz : z ≤ max (dot a δ δ - 𝔉.Γ * x ^ 2) 0) (hT : z < dot a δ δ → (K.seg K' s).T ≤ 1 + 2e-7) :
    (1 - (K.seg K' s).T) * (K.γ K' s * x ^ 2 - dot a δ δ + z) ≤ (X₀ + s * X₁) * (100 * G) + 2e-7 * (dot a δ δ - z) := by
  have g0 := mul_nonneg (γ_nonneg K K' s) (sq_nonneg x)
  --> g0 : 0 ≤ K.γ K' s * x ^ 2
  have g1 := mul_le_mul_of_nonneg_right (K.γ_mem K' s).2 (sq_nonneg x)
  --> g1 : K.γ K' s * x ^ 2 ≤ 𝔉.Γ * x ^ 2
  have g2 := mul_le_mul_of_nonneg_right H.Γ (sq_nonneg x)
  --> g2 : 𝔉.Γ * x ^ 2 ≤ 1.1 * x ^ 2
  have zn := hz.trans (max_le (by linarith) H.dot_nonneg)
  --> zn : z ≤ dot a δ δ
  have G0 := H.nonneg
  --> G0 : 0 ≤ G
  refine cubic_le ⟨by linarith, ?_⟩ (by positivity) (sub_nonneg.2 zn) (add_nonneg H.pos.2.1 (mul_nonneg hs.1 H.pos.2.2))
    (by norm_num) (fun h => ?_) fun h => by linarith [hT (by linarith)]
  --> ⊢ K.γ K' s * x ^ 2 - dot a δ δ + z ≤ 100 * G
  · rcases le_max_iff.1 hz with h | h <;> linarith [H.short]
  --> h : 0 < K.γ K' s * x ^ 2 - dot a δ δ + z  ⊢ 1 - (K.seg K' s).T ≤ X₀ + s * X₁
  · have : 0 < 𝔉.Γ * x ^ 2 := by linarith
    exact H.T_ge (pos_of_mul_pos_left this (sq_nonneg x)) (by rintro rfl; simp at this) s hs

theorem round_one (hϑ : K.ϑ + mass a δ ≤ 0.0025) (hT : ∀ s ∈ Icc 0 1, (K.seg K' s).T ≤ 1 + 2e-7) :
    Curved K K' δ x ((0.99 - 100 * X₀) * G - (0.03 * A + 2e-7) * dot a δ δ) (-100 * X₁ * G) := by
  refine H.curved H.ks le_rfl 0 fun s hs => ⟨0, le_rfl, by simp, ?_⟩
  --> s : ℝ;  hs : s ∈ Icc 0 1
  --> ⊢ ddF (K.seg K' s) (K.γ K' s) δ x + 3 * 0 ≤ ((K.seg K' s).T - (1 + 152587890625e-23)) * 0 - … - (-100 * X₁ * G - 0) * s
  have S := H.signs s hs
  --> S : Signs (K.seg K' s)
  have ϑ : (K.seg K' s).ϑ ≤ 0.0025 := by linarith [(H.seg_ϑ hs).1, mul_le_of_le_one_left H.mass_nonneg hs.2]
  unfold ddF
  --> ⊢ (1 - (K.seg K' s).T) * (K.γ K' s * x ^ 2 - dot a δ δ) + (K.seg K' s).ϑ * dT (K.seg K' s) (K.γ K' s) (fun x => δ x ^ 2) (x ^ 2) - form (K.seg K' s) δ x + 3 * 0 ≤ …
  linear_combination H.cubic hs (le_max_right _ 0) (fun _ => hT s hs) + mul_le_mul_of_nonneg_left (S.dT_sq δ x (γ_nonneg K K' s)).1 S.1 +
    4 * mul_le_mul_of_nonneg_left ϑ (S.form_nonneg δ x) + 0.99 * H.le_form s hs + 0.0003 * mul_nonneg H.pos.1 H.dot_nonneg

theorem small (hϑ : K.ϑ + mass a δ ≤ 1.6e-5) (hn : dot a δ δ ≤ 2e-12) : dot a δ δ ≤ 2e-4 * √G := by
  rcases le_total √G 1e-8 with h | h
  --> h : √G ≤ 1e-8
  · linarith [H.nash, Real.sq_sqrt H.nonneg, mul_le_mul_of_nonneg_left h G.sqrt_nonneg, G.sqrt_nonneg,
      mul_le_mul_of_nonneg_left ((le_add_of_nonneg_left H.top.1).trans hϑ) G.sqrt_nonneg]
  --> h : 1e-8 ≤ √G
  · linarith

theorem round_two (hϑ : K.ϑ + mass a δ ≤ 1.6e-5) (hn : dot a δ δ ≤ 2e-12) (hT : 𝔉.Γ ≠ 0 → ∀ s ∈ Icc 0 1, (K.seg K' s).T ≤ 1 + 2e-7) :
    Curved K K' δ x ((0.994 - 100 * X₀) * G + (0.049 * K.ϑ - 0.03 * A - 1.75e-12) * dot a δ δ)
      (0.098 * (K'.ϑ - K.ϑ) * dot a δ δ - (100 * X₁ + 0.001) * G) := by
  refine H.curved H.ks (le_max_right (dot a δ δ - 𝔉.Γ * x ^ 2) 0) (0.049 * (K'.ϑ - K.ϑ) * dot a δ δ - 0.001 * G) fun s hs => ?_
  --> s : ℝ;  hs : s ∈ Icc 0 1
  --> ⊢ ∃ Φ ≥ 0, max (dot a δ δ - 𝔉.Γ * x ^ 2) 0 * dT (K.seg K' s) (K.γ K' s) δ x ≤ Φ - (49e-3 * (K'.ϑ - K.ϑ) * dot a δ δ - 1e-3 * G) ∧ ddF (K.seg K' s) (K.γ K' s) δ x + 3 * Φ ≤ ((K.seg K' s).T - (1 + 152587890625e-23)) * max (dot a δ δ - 𝔉.Γ * x ^ 2) 0 - … - (98e-3 * (K'.ϑ - K.ϑ) * dot a δ δ - (100 * X₁ + 1e-3) * G - (49e-3 * (K'.ϑ - K.ϑ) * dot a δ δ - 1e-3 * G)) * s
  have S := H.signs s hs
  --> S : Signs (K.seg K' s)
  have f0 := S.form_nonneg δ x
  --> f0 : 0 ≤ form (K.seg K' s) δ x
  have n0 := H.dot_nonneg
  --> n0 : 0 ≤ dot a δ δ
  have m0 := H.mass_nonneg
  --> m0 : 0 ≤ mass a δ
  have m1 := (le_add_of_nonneg_left H.top.1).trans hϑ
  --> m1 : mass a δ ≤ 16e-6
  have G0 := H.nonneg
  --> G0 : 0 ≤ G
  have c : (K.seg K' s).c₁ ≤ 7.07 := by
    have : max (K.seg K' s).T 1 ≤ 1.01 := max_le (by
      --> ⊢ (K.seg K' s).T ≤ 1.01
      linarith [H.T_le (hϑ.trans (by norm_num)) hs, H.ks, mul_le_mul_of_nonneg_left m1 (T_nonneg (K.seg K' s))]) (by norm_num)
    linarith [S.c₁_le, mul_nonneg (Γ_nonneg K) (X_nonneg (K.seg K' s))]
  have cub := H.cubic hs le_rfl fun h => hT (fun e => by simp [e] at h) s hs
  --> cub : (1 - (K.seg K' s).T) * (K.γ K' s * x ^ 2 - dot a δ δ + max (dot a δ δ - 𝔉.Γ * x ^ 2) 0) ≤ (X₀ + s * X₁) * (100 * G) + 2e-7 * (dot a δ δ - max (dot a δ δ - 𝔉.Γ * x ^ 2) 0)
  set z := max (dot a δ δ - 𝔉.Γ * x ^ 2) 0
  --> ⊢ ∃ Φ ≥ 0, z * dT (K.seg K' s) (K.γ K' s) δ x ≤ … ∧ … ≤ … * z - … - …
  have z0 : 0 ≤ z := le_max_right ..
  have z1 : z ≤ dot a δ δ := max_le (sub_le_self _ (mul_nonneg (Γ_nonneg K) (sq_nonneg x))) n0
  have z2 : 0.9999989 * dot a δ δ - 440 * G ≤ z := le_max_of_le_left (by linear_combination 1.1 * H.long + x ^ 2 * H.Γ + (1.1e-6 - 1.1e-6 * 0.625 ^ 4) * n0)
  refine ⟨form (K.seg K' s) δ x / 2000, by positivity, ?_, ?_⟩
  --> ⊢ z * dT (K.seg K' s) (K.γ K' s) δ x ≤ form (K.seg K' s) δ x / 2000 - …
  · linarith only [S.mul_dT H.δ_nonneg H.x_nonneg (γ_nonneg K K' s) z0, mul_le_mul_of_nonneg_left c (sq_nonneg z),
      pow_le_pow_left₀ z0 (z1.trans (H.small hϑ hn)) 2, Real.sq_sqrt G0, mul_le_mul_of_nonneg_left z2 m0,
      mul_le_mul_of_nonneg_left m1 G0, mul_nonneg H.ϑ.1 n0, mul_nonneg m0 n0, G0]
  --> ⊢ ddF (K.seg K' s) (K.γ K' s) δ x + 3 * (form (K.seg K' s) δ x / 2000) ≤ …
  · have ϑ : (K.seg K' s).ϑ ≤ 1.6e-5 := by linarith only [hϑ, (H.seg_ϑ hs).1, mul_le_of_le_one_left m0 hs.2]
    have d : dT (K.seg K' s) (K.γ K' s) (δ · ^ 2) (x ^ 2) ≤ 84 * form (K.seg K' s) δ x + 142 * G - 0.049 * dot a δ δ := by
      linarith only [(S.dT_sq δ x (γ_nonneg K K' s)).2, mul_le_mul_of_nonneg_left c (sq_nonneg x), H.long, n0, G0]
    unfold ddF
    --> ⊢ (1 - (K.seg K' s).T) * (K.γ K' s * x ^ 2 - dot a δ δ) + (K.seg K' s).ϑ * dT (K.seg K' s) (K.γ K' s) (fun x => δ x ^ 2) (x ^ 2) - form (K.seg K' s) δ x + 3 * (form (K.seg K' s) δ x / 2000) ≤ …
    linarith only [cub, mul_le_mul_of_nonneg_left d S.1, mul_le_mul_of_nonneg_left ϑ f0, mul_le_mul_of_nonneg_left ϑ G0,
      mul_le_mul_of_nonneg_left (K.seg_ϑ K' hs) n0, H.le_form s hs, mul_nonneg H.pos.1 n0, z1, z2, n0, G0]

end Stiff

end QSK.Concave
end

section -- Cover.Cut
/-! The one-step Parisi bound for a broken line. -/

namespace QSK.Cover

noncomputable section

open Set MeasureTheory ProbabilityTheory Numerics Many Real

variable {f : ℝ → ℝ} {a b m q d : ℝ} {c j : ℕ}

def bell (f : ℝ → ℝ) (z : ℝ) : ℝ := exp (f z - z ^ 2 / 2)

theorem trapezoid (hf : ConvexOn ℝ univ f) (c : Continuous (bell f)) (h : a ≤ b) :
    2 * ∫ z in a..b, bell f z ≤ (b - a) * exp ((b - a) ^ 2 / 8) * (bell f a + bell f b) := by
  have H {s t} (hs : 0 ≤ s) (ht : 0 ≤ t) (e : s + t = 1) :
      bell f (s * a + t * b) ≤ s * (exp ((b - a) ^ 2 / 8) * bell f a) + t * (exp ((b - a) ^ 2 / 8) * bell f b) := by
    simp only [bell, ← exp_add]
    --> ⊢ rexp (f (s * a + t * b) - (s * a + t * b) ^ 2 / 2) ≤ s * rexp ((b - a) ^ 2 / 8 + (f a - a ^ 2 / 2)) + t * rexp ((b - a) ^ 2 / 8 + (f b - b ^ 2 / 2))
    refine (exp_le_exp.2 ?_).trans (convexOn_exp.2 trivial trivial hs ht e)
    --> ⊢ f (s * a + t * b) - (s * a + t * b) ^ 2 / 2 ≤ s • … + t • …
    have := hf.2 (mem_univ a) (mem_univ b) hs ht e
    --> this : f (s • a + t • b) ≤ s • f a + t • f b
    cases eq_sub_of_add_eq e
    --> hs : 0 ≤ 1 - t;  e : 1 - t + t = 1;  this : f ((1 - t) • a + t • b) ≤ (1 - t) • f a + t • f b
    --> ⊢ f ((1 - t) * a + t * b) - ((1 - t) * a + t * b) ^ 2 / 2 ≤ (1 - t) • … + …
    dsimp at this ⊢
    --> this : f ((1 - t) * a + t * b) ≤ (1 - t) * f a + t * f b  ⊢ … ≤ (1 - t) * … + t * …
    linarith [sq_nonneg ((b - a) * (1 - 2 * t))]
  calc _ = ∫ z in a..b, bell f z + bell f (a + b - z) := by
        rw [intervalIntegral.integral_add (c.intervalIntegrable ..) (Continuous.intervalIntegrable (by fun_prop) ..)]
        --> ⊢ 2 * ∫ (z : ℝ) in a..b, bell f z = (∫ (x : ℝ) in a..b, bell f x) + ∫ (x : ℝ) in a..b, bell f (a + b - x)
        simp [two_mul]
    _ ≤ ∫ _ in a..b, exp ((b - a) ^ 2 / 8) * (bell f a + bell f b) := by
        refine intervalIntegral.integral_mono_on h (Continuous.intervalIntegrable (by fun_prop) ..) intervalIntegrable_const fun z hz => ?_
        --> z : ℝ;  hz : z ∈ Icc a b
        --> ⊢ bell f z + bell f (a + b - z) ≤ rexp ((b - a) ^ 2 / 8) * (bell f a + bell f b)
        obtain ⟨s, t, hs, ht, e, rfl⟩ := (Convex.mem_Icc h).1 hz
        --> s t : ℝ;  hs : 0 ≤ s;  ht : 0 ≤ t;  e : s + t = 1;  hz : s * a + t * b ∈ Icc a b
        --> ⊢ bell f (s * a + t * b) + bell f (a + b - (s * a + t * b)) ≤ rexp ((b - a) ^ 2 / 8) * (bell f a + bell f b)
        rw [show a + b - (s * a + t * b) = t * a + s * b by linear_combination -(a + b) * e]
        --> ⊢ bell f (s * a + t * b) + bell f (t * a + s * b) ≤ rexp ((b - a) ^ 2 / 8) * (bell f a + bell f b)
        linear_combination H hs ht e + H ht hs (add_comm s t ▸ e) + exp ((b - a) ^ 2 / 8) * (bell f a + bell f b) * e
    _ = _ := by rw [intervalIntegral.integral_const, smul_eq_mul, mul_assoc]

variable (F : Facts)
include F

theorem quadrature (hf : ConvexOn ℝ univ f) (c : Continuous f) (he : ∀ z, f |z| = f z)
    (l : ∀ z > cov_z cov_Z, f z ≤ f (cov_z cov_Z) + (cov_z cov_Z - 1) * (z - cov_z cov_Z)) : √(2 * π) * ∫ z, exp (f z) ∂gauss ≤
      ∑ i ∈ .range cov_Z, cov_dz i * (bell f (cov_z i) + bell f (cov_z (i + 1))) + 2 * bell f (cov_z cov_Z) := by
  have c : Continuous (bell f) := by unfold bell; /-> ⊢ Continuous fun z => rexp (f z - z ^ 2 / 2) -/ fun_prop
  have ⟨z0, hz⟩ := F.2.2.2.2.2.1
  --> z0 : cov_z 0 = 0;  hz : ∀ i < cov_Z, cov_z i ≤ cov_z (i + 1)
  unfold cov_dz
  --> ⊢ … ≤ ∑ i ∈ Finset.range cov_Z, (cov_z (i + 1) - cov_z i) * rexp ((cov_z (i + 1) - cov_z i) ^ 2 / 8) * … + 2 * bell f (cov_z cov_Z)
  grw [← Finset.sum_le_sum fun i hi => trapezoid hf c (hz i (Finset.mem_range.1 hi)), ← Finset.mul_sum,
    intervalIntegral.sum_integral_adjacent_intervals fun _ _ => c.intervalIntegrable .., z0]
  --> ⊢ … ≤ (2 * ∫ (x : ℝ) in 0..cov_z cov_Z, bell f x) + 2 * bell f (cov_z cov_Z)
  generalize cov_z cov_Z = Z at l
  --> Z : ℝ;  l : ∀ z > Z, f z ≤ f Z + (Z - 1) * (z - Z)
  --> ⊢ √(2 * π) * ∫ (z : ℝ), rexp (f z) ∂gauss ≤ (2 * ∫ (x : ℝ) in 0..Z, bell f x) + 2 * bell f Z
  have t z (hz : z ∈ Ioi Z) : bell f z ≤ bell f Z * exp Z * exp (-z) := by
    simp only [bell, ← exp_add, exp_le_exp]
    --> ⊢ f z - z ^ 2 / 2 ≤ f Z - Z ^ 2 / 2 + Z + -z
    linarith [l z hz, sq_nonneg (z - Z)]
  have i := (integrableOn_exp_neg_Ioi Z).const_mul (bell f Z * exp Z)
  --> i : Integrable (fun x => bell f Z * rexp Z * rexp (-x)) (ℙ.restrict (Ioi Z))
  have i' := i.mono' c.aestronglyMeasurable (ae_restrict_of_forall_mem measurableSet_Ioi fun z hz => (abs_exp _).trans_le (t z hz))
  --> i' : Integrable (bell f) (ℙ.restrict (Ioi Z))
  have t := setIntegral_mono_on i' i measurableSet_Ioi t
  --> t : ∫ (x : ℝ) in Ioi Z, bell f x ≤ ∫ (x : ℝ) in Ioi Z, bell f Z * rexp Z * rexp (-x)
  rw [integral_const_mul, integral_exp_neg_Ioi, exp_neg, mul_inv_cancel_right₀ (exp_ne_zero _)] at t
  --> t : ∫ (x : ℝ) in Ioi Z, bell f x ≤ bell f Z
  grw [← t, ← mul_add, intervalIntegral.integral_interval_add_Ioi' (c.intervalIntegrable ..) i', ← integral_comp_abs,
    integral_gaussianReal_eq_integral_smul one_ne_zero, ← integral_const_mul]
  --> ⊢ ∫ (a : ℝ), √(2 * π) * gaussianPDFReal 0 1 a • rexp (f a) ≤ ∫ (x : ℝ), bell f |x|
  refine le_of_eq (integral_congr_ae (.of_forall fun z => ?_))
  --> z : ℝ  ⊢ (fun a => √(2 * π) * gaussianPDFReal 0 1 a • rexp (f a)) z = (fun x => bell f |x|) z
  simp [gaussianPDFReal, bell, he, neg_div, exp_neg, exp_sub, field]

theorem dm_nonneg (hj : j ∈ Finset.range cov_J) : 0 ≤ cov_dm j := (F.2.2.2.2.1.2.2.2 j (Finset.mem_range.1 hj)).1

theorem sum_dm (j : ℕ) : ∑ i ∈ .range j, cov_dm i = cov_m j := (Finset.sum_range_sub ..).trans (sub_eq_self.2 F.2.2.2.2.1.2.1)

theorem at_eq {t i : ℕ} (hc : c < cut_n) (ht : t < 2) (hi : i ≤ cov_Z) (k : ℕ) : cov_at c t i k = cov_f c (cov_s c t * cov_z i) := by
  refine ite_eq_right_iff.2 fun ⟨hk, e⟩ => ?_
  --> x✝ : k ≤ cov_J ∧ (∑ j ∈ Finset.range cov_J, if j < k then cov_kink c t j - i else i + 1 - cov_kink c t j) = 0
  --> hk : k ≤ cov_J
  --> e : (∑ j ∈ Finset.range cov_J, if j < k then cov_kink c t j - i else i + 1 - cov_kink c t j) = 0
  --> ⊢ |cov_s c t * cov_z i| * cov_m k + cov_w c k = cov_f c (cov_s c t * cov_z i)
  have ⟨z, H, _⟩ := F.2.2.2.2.2.2.2.2.2
  --> z : ∀ k < cov_Z + 1, ∀ i < k + 1, |cov_z i| ≤ |cov_z k|
  --> H : ∀ c < cut_n, ∀ t < 2, ∀ j < cov_J, cov_kink c t j - 1 ≤ cov_Z ∧ (cov_kink c t j = 0 ∨ cov_rise c t j (cov_kink c t j - 1) ≤ 0) ∧ (cov_Z < cov_kink c t j ∨ 0 ≤ cov_rise c t j (cov_kink c t j))
  --> right✝ : cut_K = 4 ∧ True
  have s j (hj : j ∈ Finset.range cov_J) : max (cov_rise c t j i) 0 = if j ∈ Finset.range k then cov_rise c t j i else 0 := by
    have ⟨n, lo, up⟩ := H c hc t ht j (Finset.mem_range.1 hj)
    --> n : cov_kink c t j - 1 ≤ cov_Z;  lo : cov_kink c t j = 0 ∨ cov_rise c t j (cov_kink c t j - 1) ≤ 0
    --> up : cov_Z < cov_kink c t j ∨ 0 ≤ cov_rise c t j (cov_kink c t j)
    have m {i k} (hk : k ≤ cov_Z) (l : i ≤ k) : cov_rise c t j i ≤ cov_rise c t j k := by
      have := dm_nonneg F hj
      --> this : 0 ≤ cov_dm j
      grw [cov_rise, abs_mul, z k (Nat.lt_succ_of_le hk) i (Nat.lt_succ_of_le l), ← abs_mul, cov_rise]
    replace e := Finset.sum_eq_zero_iff.1 e j hj
    --> e : (if j < k then cov_kink c t j - i else i + 1 - cov_kink c t j) = 0
    split_ifs at e with l <;> replace e := Nat.le_of_sub_eq_zero e <;> rw [← Finset.mem_range] at l
    --> l : j ∈ Finset.range k;  e : cov_kink c t j ≤ i
    · rw [if_pos l, max_eq_left ((up.resolve_left (e.trans hi).not_gt).trans (m hi e))]
    --> l : j ∉ Finset.range k;  e : i + 1 ≤ cov_kink c t j
    · rw [if_neg l, max_eq_right ((m n (Nat.le_sub_one_of_lt e)).trans (lo.resolve_left (Nat.ne_zero_of_lt e)))]
  refine .trans ?_ (congrArg (cov_w c 0 + ·) (Finset.sum_congr rfl s).symm)
  --> ⊢ … = cov_w c 0 + ∑ x ∈ Finset.range cov_J, if x ∈ Finset.range k then cov_rise c t x i else 0
  simp only [Finset.sum_ite_mem, Finset.inter_eq_right.2 (Finset.range_mono hk), cov_rise, Finset.sum_add_distrib, ← Finset.mul_sum, sum_dm F, Finset.sum_range_sub]
  --> ⊢ … = cov_w c 0 + (|cov_s c t * cov_z i| * cov_m k + (cov_w c k - cov_w c 0))
  ring

theorem f_le (c : ℕ) (x y : ℝ) : cov_f c x ≤ cov_f c y + |x - y| := by
  rw [← mul_one |_|, ← F.2.2.2.2.1.2.2.1, ← sum_dm F, Finset.mul_sum, cov_f, cov_f, add_assoc, ← Finset.sum_add_distrib]
  --> ⊢ cov_w c 0 + ∑ j ∈ Finset.range cov_J, max (|x| * cov_dm j + (cov_w c (j + 1) - cov_w c j)) 0 ≤ cov_w c 0 + ∑ x_1 ∈ Finset.range cov_J, (max (|y| * cov_dm x_1 + (cov_w c (x_1 + 1) - cov_w c x_1)) 0 + |x - y| * cov_dm x_1)
  gcongr with j hj
  --> j : ℕ;  hj : j ∈ Finset.range cov_J
  --> ⊢ … ≤ max (|y| * cov_dm j + (cov_w c (j + 1) - cov_w c j)) 0 + |x - y| * cov_dm j
  have := dm_nonneg F hj
  --> this : 0 ≤ cov_dm j
  refine max_le ?_ (by positivity)
  --> ⊢ |x| * cov_dm j + (cov_w c (j + 1) - cov_w c j) ≤ …
  grw [← le_max_left]
  --> ⊢ … ≤ |y| * cov_dm j + (cov_w c (j + 1) - cov_w c j) + |x - y| * cov_dm j
  linear_combination cov_dm j * abs_sub_abs_le_abs_sub x y

theorem f_convex (c : ℕ) (x y : ℝ) (ha : 0 ≤ a) (hb : 0 ≤ b) (e : a + b = 1) : cov_f c (a * x + b * y) ≤ a * cov_f c x + b * cov_f c y := by
  unfold cov_f
  --> ⊢ cov_w c 0 + ∑ j ∈ Finset.range cov_J, max (|a * x + b * y| * cov_dm j + (cov_w c (j + 1) - cov_w c j)) 0 ≤ a * (cov_w c 0 + ∑ j ∈ Finset.range cov_J, max (|x| * cov_dm j + (cov_w c (j + 1) - cov_w c j)) 0) + b * (cov_w c 0 + ∑ j ∈ Finset.range cov_J, max (|y| * cov_dm j + (cov_w c (j + 1) - cov_w c j)) 0)
  rw [mul_add, mul_add, add_add_add_comm, ← add_mul, e, one_mul, Finset.mul_sum, Finset.mul_sum, ← Finset.sum_add_distrib]
  --> ⊢ … ≤ cov_w c 0 + ∑ x_1 ∈ Finset.range cov_J, (a * max (|x| * cov_dm x_1 + (cov_w c (x_1 + 1) - cov_w c x_1)) 0 + b * max (|y| * cov_dm x_1 + (cov_w c (x_1 + 1) - cov_w c x_1)) 0)
  gcongr with j hj
  --> j : ℕ;  hj : j ∈ Finset.range cov_J
  --> ⊢ … ≤ a * max (|x| * cov_dm j + (cov_w c (j + 1) - cov_w c j)) 0 + b * max (|y| * cov_dm j + (cov_w c (j + 1) - cov_w c j)) 0
  have := dm_nonneg F hj
  --> this : 0 ≤ cov_dm j
  refine max_le ?_ (by positivity)
  --> ⊢ |a * x + b * y| * cov_dm j + (cov_w c (j + 1) - cov_w c j) ≤ …
  grw [← le_max_left, ← le_max_left, abs_add_le, abs_mul, abs_mul, abs_of_nonneg ha, abs_of_nonneg hb, eq_sub_of_add_eq e]
  --> ⊢ ((1 - b) * |x| + b * |y|) * cov_dm j + (cov_w c (j + 1) - cov_w c j) ≤ (1 - b) * … + b * …
  linarith

theorem w_le (c : ℕ) (x : ℝ) (hj : j ≤ cov_J) : cov_w c j ≤ cov_f c x - |x| * cov_m j := by
  grw [cov_f, ← Finset.sum_le_sum_of_subset_of_nonneg (Finset.range_mono hj) fun _ _ _ => le_max_right ..,
    ← Finset.sum_le_sum fun _ _ => le_max_left .., Finset.sum_add_distrib, ← Finset.mul_sum, sum_dm F, Finset.sum_range_sub]
  --> ⊢ cov_w c j ≤ cov_w c 0 + (|x| * cov_m j + (cov_w c j - cov_w c 0)) - |x| * cov_m j
  linarith

theorem cell_le (c : ℕ) (x : ℝ) (hj : j < cov_J) (hm : m ∈ Icc (cov_m j) (cov_m (j + 1))) :
    |x| * m + (1 + m) / 2 * cov_e (cov_bath c) j 0 + (1 - m) / 2 * cov_e (cov_bath c) j 1 +
    (∑ k : Fin cut_K, cov_b (cov_bath c) j k) * m * (cov_mid j - m) + cut_a c 1 * cov_phi j ^ 2 / 2 +
    cut_a c 2 * cov_phi j * (1 - m ^ 2) + cov_par c 1 * m ^ 2 ≤ cov_f c x := by
  obtain ⟨s, t, hs, ht, e, rfl⟩ := (Convex.mem_Icc (hm.1.trans hm.2)).1 hm
  --> s t : ℝ;  hs : 0 ≤ s;  ht : 0 ≤ t;  e : s + t = 1
  --> hm : s * cov_m j + t * cov_m (j + 1) ∈ Icc (cov_m j) (cov_m (j + 1))  ⊢ (long)
  have l := le_of_max_le_right (w_le F c x hj.le)
  --> l : cov_cell c (min j (cov_J - 1)) (cov_m j) ≤ cov_f c x - |x| * cov_m j  ⊢ (long)
  have r := le_of_max_le_left (w_le F c x (j := j + 1) hj)
  --> r : cov_cell c (j + 1 - 1) (cov_m (j + 1)) ≤ cov_f c x - |x| * cov_m (j + 1)  ⊢ (long)
  simp only [min_eq_left (Nat.le_sub_one_of_lt hj), Nat.add_sub_cancel, cov_cell, cov_dm, Finset.sum_range] at l r
  generalize ∑ k : Fin cut_K, cov_b _ j k = B at l r
  --> B : ℝ
  --> l : (1 + cov_m j) / 2 * cov_e (cov_bath c) j 0 + (1 - cov_m j) / 2 * cov_e (cov_bath c) j 1 + B * cov_mid j * cov_m j + (cut_a c 1 * cov_phi j / 2 + cut_a c 2) * cov_phi j + (cov_par c 1 - B - cut_a c 2 * cov_phi j) * cov_m j ^ 2 + max (-(cov_par c 1 - B - cut_a c 2 * cov_phi j)) 0 * (cov_m (j + 1) - cov_m j) ^ 2 / 4 ≤ cov_f c x - |x| * cov_m j
  --> r : (1 + cov_m (j + 1)) / 2 * cov_e (cov_bath c) j 0 + (1 - cov_m (j + 1)) / 2 * cov_e (cov_bath c) j 1 + B * cov_mid j * cov_m (j + 1) + (cut_a c 1 * cov_phi j / 2 + cut_a c 2) * cov_phi j + (cov_par c 1 - B - cut_a c 2 * cov_phi j) * cov_m (j + 1) ^ 2 + max (-(cov_par c 1 - B - cut_a c 2 * cov_phi j)) 0 * (cov_m (j + 1) - cov_m j) ^ 2 / 4 ≤ cov_f c x - |x| * cov_m (j + 1)
  --> ⊢ (long)
  have H (q : ℝ) : s * t * -q ≤ max (-q) 0 / 4 := by
    linear_combination s * t * le_max_left (-q) 0 + max (-q) 0 / 4 * (sq_nonneg (s - t) + (s + t + 1) * e)
  have := mul_le_mul_of_nonneg_left (H (cov_par c 1 - B - cut_a c 2 * cov_phi j)) (sq_nonneg (cov_m (j + 1) - cov_m j))
  --> this : (cov_m (j + 1) - cov_m j) ^ 2 * (s * t * -(cov_par c 1 - B - cut_a c 2 * cov_phi j)) ≤ (cov_m (j + 1) - cov_m j) ^ 2 * (max (-(cov_par c 1 - B - cut_a c 2 * cov_phi j)) 0 / 4)
  --> ⊢ (long)
  cases eq_sub_of_add_eq e
  --> hs : 0 ≤ 1 - t;  e : 1 - t + t = 1
  --> hm : (1 - t) * cov_m j + t * cov_m (j + 1) ∈ Icc (cov_m j) (cov_m (j + 1))
  --> H : ∀ (q : ℝ), (1 - t) * t * -q ≤ max (-q) 0 / 4
  --> this : (cov_m (j + 1) - cov_m j) ^ 2 * ((1 - t) * t * …) ≤ …  ⊢ (long)
  linear_combination mul_le_mul_of_nonneg_left l hs + t * r + this

theorem coleHopf_le (hc : c < cut_n) (hq : √q ∈ Icc (cov_s c 0) (cov_s c 1)) :
    coleHopf (cov_par c 0) q (cov_f c) 0 ≤ cov_par c 2 + cov_par c 3 * √q := by
  have ⟨g0, _, H, _⟩ := F.2.2.2.2.2.2.2.2.1 c hc
  --> g0 : 0 < cov_par c 0;  left✝ : 0 < cov_C c
  --> H : ∀ i < 2, 1 + cov_par c 0 * cov_s c i ≤ cov_z cov_Z ∧ cov_mean c i ≤ √(2 * π)
  --> right✝ : cov_par c 2 + cov_par c 3 ^ 2 / (4 * cov_C c) + cov_par c 0 * cov_q c ^ 2 / 4 + cut_a c 1 / 2 + cut_a c 0 + 1e-9 * (3 + 3 * cut_a c 1 + |cut_a c 0| + ∑ k ∈ Finset.range cut_K, |cut_r c k|) ≤ cut_a c 3 + 1.17071
  have L := LipschitzWith.of_le_add (f_le F c)
  --> L : LipschitzWith 1 (cov_f c)
  have := L.continuous
  --> this : Continuous (cov_f c)
  have := Lin.of_lipschitz L
  --> this : Lin (cov_f c)
  let g s z := cov_par c 0 * (cov_f c (s * z) - (cov_par c 2 + cov_par c 3 * s))
  have C : ConvexOn ℝ univ fun s => ∫ z, exp (g s z) ∂gauss := by
    refine integral_convexOn_of_integrand_ae convex_univ (.of_forall fun z => ⟨convex_univ, fun x _ y _ a b ha hb e => ?_⟩) fun s _ => by unfold g; /-> s : ℝ;  x✝ : s ∈ univ  ⊢ Integrable (fun x => rexp (cov_par c 0 * (cov_f c (s * x) - (cov_par c 2 + cov_par c 3 * s)))) gauss -/ tame
    --> z x : ℝ;  x✝¹ : x ∈ univ;  y : ℝ;  x✝ : y ∈ univ;  a b : ℝ;  ha : 0 ≤ a;  hb : 0 ≤ b;  e : a + b = 1
    --> ⊢ (fun s => rexp (g s z)) (a • x + b • y) ≤ a • (fun s => rexp (g s z)) x + b • (fun s => rexp (g s z)) y
    refine (exp_le_exp.2 ?_).trans (convexOn_exp.2 trivial trivial ha hb e)
    --> ⊢ g (a • x + b • y) z ≤ a • g x z + b • g y z
    dsimp [g]
    --> ⊢ cov_par c 0 * (cov_f c ((a * x + b * y) * z) - (cov_par c 2 + cov_par c 3 * (a * x + b * y))) ≤ a * (cov_par c 0 * (cov_f c (x * z) - (cov_par c 2 + cov_par c 3 * x))) + b * (cov_par c 0 * (cov_f c (y * z) - (cov_par c 2 + cov_par c 3 * y)))
    grw [add_mul, mul_assoc, mul_assoc, f_convex F c _ _ ha hb e, eq_sub_of_add_eq e]
    --> ⊢ cov_par c 0 * ((1 - b) * cov_f c (x * z) + b * cov_f c (y * z) - (cov_par c 2 + cov_par c 3 * ((1 - b) * x + b * y))) ≤ (1 - b) * … + …
    linarith
  have E i (hi : i < 2) : ∫ z, exp (g (cov_s c i) z) ∂gauss ≤ 1 := by
    have H' := (H i hi).2
    --> H' : cov_mean c i ≤ √(2 * π)
    have e {k} := at_eq F (i := k) hc hi
    --> e : ∀ {k : ℕ}, k ≤ cov_Z → ∀ (k_1 : ℕ), cov_at c i k k_1 = cov_f c (cov_s c i * cov_z k)
    simp only [cov_mean, Finset.sum_range, e le_rfl, e Fin.is_le', e (Nat.add_one_le_of_lt (Fin.prop _))] at H'
    --> H' : ∑ x, cov_dz ↑x * (rexp (cov_par c 0 * (cov_f c (cov_s c i * cov_z ↑x) - (cov_par c 2 + cov_par c 3 * cov_s c i)) - cov_z ↑x ^ 2 / 2) + rexp (cov_par c 0 * (cov_f c (cov_s c i * cov_z (↑x + 1)) - (cov_par c 2 + cov_par c 3 * cov_s c i)) - cov_z (↑x + 1) ^ 2 / 2)) + 2 * rexp (cov_par c 0 * (cov_f c (cov_s c i * cov_z cov_Z) - (cov_par c 2 + cov_par c 3 * cov_s c i)) - cov_z cov_Z ^ 2 / 2) ≤ √(2 * π)
    refine (mul_le_iff_le_one_right (by positivity)).1 ((quadrature F ⟨convex_univ, fun x _ y _ a b ha hb e => ?_⟩ (by fun_prop)
      (fun z => by simp only [g, cov_f, abs_mul, abs_abs]) fun z hz => ?_).trans (by rwa [Finset.sum_range])) <;> dsimp [g]
    --> x : ℝ;  x✝¹ : x ∈ univ;  y : ℝ;  x✝ : y ∈ univ;  a b : ℝ;  ha : 0 ≤ a;  hb : 0 ≤ b;  e : a + b = 1
    --> ⊢ cov_par c 0 * (cov_f c (cov_s c i * (a * x + b * y)) - (cov_par c 2 + cov_par c 3 * cov_s c i)) ≤ a * (cov_par c 0 * (cov_f c (cov_s c i * x) - (cov_par c 2 + cov_par c 3 * cov_s c i))) + b * (cov_par c 0 * (cov_f c (cov_s c i * y) - (cov_par c 2 + cov_par c 3 * cov_s c i)))
    · grw [mul_add (cov_s c i), mul_left_comm _ a, mul_left_comm _ b, f_convex F c _ _ ha hb e, eq_sub_of_add_eq e]
      --> ⊢ cov_par c 0 * ((1 - b) * cov_f c (cov_s c i * x) + b * cov_f c (cov_s c i * y) - …) ≤ (1 - b) * … + …
      linarith
    --> z : ℝ;  hz : z > cov_z cov_Z
    --> ⊢ cov_par c 0 * (cov_f c (cov_s c i * z) - (cov_par c 2 + cov_par c 3 * cov_s c i)) ≤ cov_par c 0 * (cov_f c (cov_s c i * cov_z cov_Z) - (cov_par c 2 + cov_par c 3 * cov_s c i)) + (cov_z cov_Z - 1) * (z - cov_z cov_Z)
    · have := sub_pos.2 hz
      --> this : 0 < z - cov_z cov_Z
      grw [f_le F c _ (cov_s c i * cov_z cov_Z), ← mul_sub, abs_of_nonneg (mul_nonneg (by apply sqrt_nonneg) this.le)]
      --> ⊢ cov_par c 0 * (cov_f c (cov_s c i * cov_z cov_Z) + cov_s c i * (z - cov_z cov_Z) - …) ≤ …
      linear_combination (z - cov_z cov_Z) * (H i hi).1
  have := (C.le_max_of_mem_Icc trivial trivial hq).trans (max_le (E 0 two_pos) (E 1 one_lt_two))
  --> this : ∫ (z : ℝ), rexp (g (√q) z) ∂gauss ≤ 1
  simp only [g, mul_sub, exp_sub, integral_div, div_le_one (exp_pos _)] at this
  --> this : ∫ (a : ℝ), rexp (cov_par c 0 * cov_f c (√q * a)) ∂gauss ≤ rexp (cov_par c 0 * (cov_par c 2 + cov_par c 3 * √q))
  simp only [coleHopf, zero_add]
  --> ⊢ log (∫ (z : ℝ), rexp (cov_par c 0 * cov_f c (√q * z)) ∂gauss) / cov_par c 0 ≤ cov_par c 2 + cov_par c 3 * √q
  rwa [div_le_iff₀' g0, log_le_iff_le_exp (integral_exp_pos (by tame))]

theorem parisi_le (hc : c < cut_n) (q0 : 0 ≤ q) (hd : d ∈ Icc (cut_lo c) (cut_hi c)) (e : |d - (1 - q)| ≤ 1e-9) :
    Steps.parisi [(cov_par c 0, q)] (cov_f c) - cov_par c 1 * q + cut_a c 0 * d + cut_a c 1 / 2 +
      1e-9 * (3 + 3 * cut_a c 1 + ∑ k ∈ .range cut_K, |cut_r c k|) ≤ cut_a c 3 + 1.17071 := by
  have ⟨g0, C0, _, H⟩ := F.2.2.2.2.2.2.2.2.1 c hc
  --> g0 : 0 < cov_par c 0;  C0 : 0 < cov_C c
  --> left✝ : ∀ i < 2, 1 + cov_par c 0 * cov_s c i ≤ cov_z cov_Z ∧ cov_mean c i ≤ √(2 * π)
  --> H : cov_par c 2 + cov_par c 3 ^ 2 / (4 * cov_C c) + cov_par c 0 * cov_q c ^ 2 / 4 + cut_a c 1 / 2 + cut_a c 0 + 1e-9 * (3 + 3 * cut_a c 1 + |cut_a c 0| + ∑ k ∈ Finset.range cut_K, |cut_r c k|) ≤ cut_a c 3 + 1.17071
  have ⟨_, _⟩ := abs_le.1 e
  --> left✝ : -1e-9 ≤ d - (1 - q);  right✝ : d - (1 - q) ≤ 1e-9
  have h1 := coleHopf_le F (q := q) hc ⟨sqrt_le_sqrt (max_le (by dsimp; linarith [hd.2]) q0),
    sqrt_le_sqrt (le_max_of_le_left (by dsimp; /-> ⊢ q ≤ 1 - cut_lo c + 1e-9 -/ linarith [hd.1]))⟩
  --> h1 : coleHopf (cov_par c 0) q (cov_f c) 0 ≤ cov_par c 2 + cov_par c 3 * √q
  have h2 : cov_par c 3 * √q - cov_C c * √q ^ 2 ≤ cov_par c 3 ^ 2 / (4 * cov_C c) :=
    (le_div_iff₀ (by positivity)).2 (by linear_combination sq_nonneg (cov_par c 3 - 2 * cov_C c * √q))
  have h3 : cut_a c 0 * (d - (1 - q)) ≤ |cut_a c 0| * 1e-9 := by grw [← e, ← abs_mul, ← le_abs_self]
  grw [← h2, sq_sqrt q0, cov_C] at H
  --> H : cov_par c 2 + (cov_par c 3 * √q - (cut_a c 0 + cov_par c 1 + cov_par c 0 * cov_q c / 2) * q) + cov_par c 0 * cov_q c ^ 2 / 4 + cut_a c 1 / 2 + cut_a c 0 + … ≤ cut_a c 3 + 1.17071
  dsimp [Steps.parisi, Steps.flow, Steps.moment]
  --> ⊢ coleHopf (cov_par c 0) q (cov_f c) 0 - (cov_par c 0 * q * (0 + q / 2) + 0) / 2 - cov_par c 1 * q + cut_a c 0 * d + cut_a c 1 / 2 + … ≤ cut_a c 3 + 1.17071
  linarith only [H, h1, h3, mul_nonneg g0.le (sq_nonneg (q - cov_q c))]

end

end QSK.Cover
end

section -- Cover.Poly
/-! The polynomial supersolutions. -/

namespace QSK.Cover

noncomputable section

open Finset Filter Topology Numerics Balls Problem
open Real hiding sign

variable {x : Fin cut_K → ℝ} {p : ℕ → ℝ} {i b j s : ℕ}

def mono (i : ℕ) (x : Fin cut_K → ℝ) : ℝ := ∏ k, x k ^ cov_ex i k

def poly (p : ℕ → ℝ) (x : Fin cut_K → ℝ) : ℝ := ∑ i ∈ range cov_N, p i * mono i x

def diff (p : ℕ → ℝ) (k i : ℕ) : ℝ := p (cov_up i k) * cov_ex (cov_up i k) k

theorem gather (u v : ℕ → ℕ) (H : ∀ i < cov_N, ∀ j < cov_N, v j = i ↔ u i = j) (hp : ∀ i, p i ≠ 0 → i < cov_N ∧ u i < cov_N) :
    poly (fun j => p (v j)) x = ∑ i ∈ range cov_N, p i * mono (u i) x :=
  calc _ = ∑ j ∈ range cov_N, ∑ i ∈ range cov_N, if v j = i then p i * mono j x else 0 :=
      sum_congr rfl fun j _ => by by_cases h : p (v j) = 0 <;> simp [h, hp]
    _ = ∑ i ∈ range cov_N, ∑ j ∈ range cov_N, if u i = j then p i * mono j x else 0 := by
      rw [sum_comm]
      --> ⊢ (∑ y ∈ range cov_N, ∑ x_1 ∈ range cov_N, if v x_1 = y then p y * mono x_1 x else 0) = …
      congr! 3 with i hi j hj
      --> i : ℕ;  hi : i ∈ range cov_N;  j : ℕ;  hj : j ∈ range cov_N  ⊢ v j = i ↔ u i = j
      exact H i (mem_range.1 hi) j (mem_range.1 hj)
    _ = _ := sum_congr rfl fun i _ => by by_cases h : p i = 0 <;> simp [h, hp i]

theorem term_nonneg (hx : ∀ k, |x k| ≤ 1) (p : ℕ → ℝ) (i) (_ : i ∈ range cov_N) : 0 ≤ p i * mono i x + |p i| := by
  have : |mono i x| ≤ 1 := (abs_prod ..).trans_le (prod_le_one (by simp) fun k _ => (abs_pow ..).trans_le (pow_le_one₀ (abs_nonneg _) (hx k)))
  grw [← neg_abs_le (_ * _), abs_mul, this, mul_one, neg_add_cancel]

variable (F : Facts)
include F

theorem dn_eq (k : Fin cut_K) (i) (hi : i < cov_N) (j) (hj : j < cov_N) : cov_dn j k = i ↔ cov_up i k = j :=
  (iff_iff_and_or_not_and_not.2 (F.2.1 k k.2 i hi j hj)).symm

theorem mono_up (hi : i < cov_n) (k : Fin cut_K) (S : Finset (Fin cut_K)) :
    ∏ l ∈ S, x l ^ cov_ex (cov_up i k) l = (∏ l ∈ S, x l ^ cov_ex i l) * if k ∈ S then x k else 1 := by
  simp only [(F.2.2.1 k k.2 i hi).2.2 _ (Fin.prop _), pow_add, prod_mul_distrib, Fin.val_inj, prod_pow_boole]

section
variable (hp : ∀ i, p i ≠ 0 → i < cov_n) (k : Fin cut_K)
include hp

theorem poly_dn : poly p x * x k = poly (fun i => p (cov_dn i k)) x := by
  rw [gather _ _ (dn_eq F k) fun i h => ⟨(hp i h).trans F.1.1, (F.2.2.1 k k.2 i (hp i h)).1⟩, poly, sum_mul]
  --> ⊢ ∑ i ∈ range cov_N, p i * mono i x * x k = ∑ i ∈ range cov_N, p i * mono (cov_up i ↑k) x
  congr! 1 with i
  --> i : ℕ;  a✝ : i ∈ range cov_N  ⊢ p i * mono i x * x k = p i * mono (cov_up i ↑k) x
  by_cases h : p i = 0 <;> simp [h, mono, mono_up F, hp, mul_assoc]

theorem poly_diff : poly (diff p k) x =
    ∑ i ∈ range cov_N, p i * ((∏ l ∈ univ.erase k, x l ^ cov_ex i l) * (cov_ex i k * x k ^ (cov_ex i k - 1))) := by
  have H i (h : p i * cov_ex i k ≠ 0) : i < cov_N ∧ cov_dn i k < cov_n :=
    have := hp i (left_ne_zero_of_mul h)
    ⟨this.trans F.1.1, (F.2.2.1 k k.2 i this).2.1.resolve_left (Nat.cast_ne_zero.1 (right_ne_zero_of_mul h))⟩
  refine (gather _ _ (fun i hi j hj => (dn_eq F k j hj i hi).symm) fun i h => (H i h).imp_right (·.trans F.1.1)).trans ?_
  --> ⊢ ∑ i ∈ range cov_N, p i * ↑(cov_ex i ↑k) * mono (cov_dn i ↑k) x = …
  congr! 1 with i
  --> i : ℕ;  a✝ : i ∈ range cov_N
  --> ⊢ p i * ↑(cov_ex i ↑k) * mono (cov_dn i ↑k) x = p i * ((∏ l ∈ univ.erase k, x l ^ cov_ex i ↑l) * (↑(cov_ex i ↑k) * x k ^ (cov_ex i ↑k - 1)))
  rw [mul_left_comm (∏ _ ∈ _, _), ← mul_assoc, mul_eq_mul_left_iff, or_iff_not_imp_right]
  --> ⊢ ¬p i * ↑(cov_ex i ↑k) = 0 → mono (cov_dn i ↑k) x = (∏ x_1 ∈ univ.erase k, x x_1 ^ cov_ex i ↑x_1) * x k ^ (cov_ex i ↑k - 1)
  intro h
  --> h : ¬p i * ↑(cov_ex i ↑k) = 0
  have ⟨hi, l⟩ := H i h
  --> hi : i < cov_N;  l : cov_dn i ↑k < cov_n
  conv_rhs => rw [← (dn_eq F k _ (l.trans F.1.1) i hi).1 rfl, mono_up F l, (F.2.2.1 k k.2 _ l).2.2 k k.2]
  --> ⊢ mono (cov_dn i ↑k) x = ((∏ l ∈ univ.erase k, x l ^ cov_ex (cov_dn i ↑k) ↑l) * if k ∈ univ.erase k then x k else 1) * x k ^ ((cov_ex (cov_dn i ↑k) ↑k + if ↑k = ↑k then 1 else 0) - 1)
  simp [mono, ← prod_erase_mul _ _ (mem_univ k)]

theorem poly_euler : poly (diff p k) x * x k = poly (fun i => p i * cov_ex i k) x := by
  rw [poly_diff F hp, poly, sum_mul]
  --> ⊢ ∑ i ∈ range cov_N, p i * ((∏ l ∈ univ.erase k, x l ^ cov_ex i ↑l) * (↑(cov_ex i ↑k) * x k ^ (cov_ex i ↑k - 1))) * x k = ∑ i ∈ range cov_N, p i * ↑(cov_ex i ↑k) * mono i x
  congr! 1 with i
  --> i : ℕ;  a✝ : i ∈ range cov_N  ⊢ … = p i * ↑(cov_ex i ↑k) * mono i x
  rw [mono, ← prod_erase_mul _ _ (mem_univ k)]
  --> ⊢ … = p i * ↑(cov_ex i ↑k) * ((∏ x_1 ∈ univ.erase k, x x_1 ^ cov_ex i ↑x_1) * x k ^ cov_ex i ↑k)
  cases cov_ex i k <;> push_cast <;> ring

theorem hasDerivAt_poly (x v : Fin cut_K → ℝ) :
    HasDerivAt (fun t : ℝ => poly p (x + t • v)) (∑ k : Fin _, poly (diff p k) x * v k) 0 := by
  refine (HasDerivAt.fun_sum fun i _ => (HasDerivAt.fun_finsetProd fun k _ =>
    ((hasDerivAt_mul_const (v k)).const_add (x k)).fun_pow (cov_ex i k)).const_mul (p i)).congr_deriv ?_
  --> ⊢ ∑ i ∈ range cov_N, p i * ∑ i_1, (∏ j ∈ univ.erase i_1, (x j + 0 * v j) ^ cov_ex i ↑j) • (↑(cov_ex i ↑i_1) * (x i_1 + 0 * v i_1) ^ (cov_ex i ↑i_1 - 1) * v i_1) = ∑ k, poly (diff p ↑k) x * v k
  simp only [poly_diff F hp, sum_mul, mul_sum, zero_mul, add_zero, smul_eq_mul, mul_assoc]
  --> ⊢ ∑ x_1 ∈ range cov_N, ∑ i, p x_1 * ((∏ x_2 ∈ univ.erase i, x x_2 ^ cov_ex x_1 ↑x_2) * (↑(cov_ex x_1 ↑i) * (x i ^ (cov_ex x_1 ↑i - 1) * v i))) = ∑ x_1, ∑ x_2 ∈ range cov_N, p x_2 * ((∏ l ∈ univ.erase x_1, x l ^ cov_ex x_2 ↑l) * (↑(cov_ex x_2 ↑x_1) * (x x_1 ^ (cov_ex x_2 ↑x_1 - 1) * v x_1)))
  exact sum_comm

end

theorem super (hb : b < cov_B) (hj : j < cov_J) (hs : s < 2) (hx : ∀ k, |x k| ≤ 1) : letI P := poly (cov_p b j s) x
    1 ≤ P ∧ poly (cov_p b j (1 - s)) x + ∑ k : Fin _, ((1 - 2 * s - cov_mid j) * cov_b b j k * (P * x k) +
      cut_om k * (poly (diff (cov_p b j s) k) x * (1 - 2 * s - x k))) ≤ cov_e b j s * P := by
  have hp i (h : cov_p b j s i ≠ 0) : i < cov_n := (ite_ne_right_iff.1 h).1.1
  have key (p r : ℕ → ℝ) (e E : ℝ) (l : E < 1000000000) {q : ℕ → ℝ} (h : E = if 1 < 2 * p 0 - ∑ i ∈ range cov_N, |p i| then
      (∑ i ∈ range cov_N, |q i|) / (2 * p 0 - ∑ i ∈ range cov_N, |p i|) - e else 1000000000) (hq : ∀ i, q i = r i + e * p i) :
      1 ≤ poly p x ∧ poly r x ≤ E * poly p x := by
    cases funext hq
    --> h : E = if … then (∑ i ∈ range cov_N, |(fun x => r x + e * p x) i|) / … - e else 1000000000
    --> hq : ∀ (i : ℕ), (fun x => r x + e * p x) i = r i + e * p i
    split_ifs at h with o
    swap; /-> o : ¬1 < 2 * p 0 - ∑ i ∈ range cov_N, |p i|;  h : E = 1000000000 -/ cases l.ne h
    --> o : 1 < 2 * p 0 - ∑ i ∈ range cov_N, |p i|
    --> h : E = (∑ i ∈ range cov_N, |(fun x => r x + e * p x) i|) / (2 * p 0 - ∑ i ∈ range cov_N, |p i|) - e
    have h1 := single_le_sum (term_nonneg hx p) (mem_range.2 F.1.1.pos)
    --> h1 : p 0 * mono 0 x + |p 0| ≤ ∑ x_1 ∈ range cov_N, (p x_1 * mono x_1 x + |p x_1|)
    have h2 := sum_nonneg (term_nonneg hx fun i => -(r i + e * p i))
    --> h2 : 0 ≤ ∑ i ∈ range cov_N, (-(r i + e * p i) * mono i x + |(-(r i + e * p i))|)
    simp only [sum_add_distrib, add_mul, neg_mul, abs_neg, sum_neg_distrib, mul_assoc, ← mul_sum, ← poly.eq_1, show mono 0 x = 1 by simp [mono, F.1.2]] at h1 h2
    --> h1 : p 0 * 1 + |p 0| ≤ poly p x + ∑ x ∈ range cov_N, |p x|
    --> h2 : 0 ≤ -(poly r x + e * poly p x) + ∑ x ∈ range cov_N, |r x + e * p x|
    have h3 : 2 * p 0 - ∑ i ∈ range cov_N, |p i| ≤ poly p x := by linarith [le_abs_self (p 0)]
    have := one_pos.trans o
    --> this : 0 < 2 * p 0 - ∑ i ∈ range cov_N, |p i|
    refine ⟨o.le.trans h3, ?_⟩
    --> ⊢ poly r x ≤ E * poly p x
    grw [h, sub_mul, mul_comm_div, ← (one_le_div this).2 h3]
    --> ⊢ poly r x ≤ (∑ i ∈ range cov_N, |(fun x => r x + e * p x) i|) * 1 - e * poly p x
    linarith
  refine (key _ (fun i => cov_p b j (1 - s) i + (∑ k ∈ range cut_K, ((1 - 2 * s - cov_mid j) * cov_b b j k * cov_p b j s (cov_dn i k) +
    cov_gain s i k * cov_p b j s (cov_up i k)) - cov_p b j s i * cov_rate i)) _ _ (F.2.2.2.1 b hb j hj s hs) rfl fun i => ?_).imp_right (le_of_eq_of_le ?_)
  --> i : ℕ  ⊢ (long)
  · have e (x c : ℝ) i : (if cov_len b s i ≠ 0 then x + c * cov_p b j s i else x) = x + c * cov_p b j s i :=
      ite_eq_left_iff.2 fun h => by rw [cov_p, if_neg (h ·.2), mul_zero, add_zero]
    dsimp only
    generalize -_ / cov_p b j s 0 = y
    --> y : ℝ  ⊢ (long)
    simp only [e, F.2.2.2.2.2.2.2.2.2.2.2.1, sum_range_succ, sum_range_zero]
    ring
  --> ⊢ … = poly (fun i => cov_p b j (1 - s) i + (∑ k ∈ range cut_K, ((1 - 2 * ↑s - cov_mid j) * cov_b b j k * cov_p b j s (cov_dn i k) + cov_gain s i k * cov_p b j s (cov_up i k)) - cov_p b j s i * cov_rate i)) x
  simp only [mul_sub (poly ..) _ (x _), poly_dn F hp, poly_euler F hp, cov_rate, mul_sum, ← sum_sub_distrib, cov_gain]
  simp only [poly, add_mul _ (∑ _ ∈ _, _), sum_add_distrib (s := range cov_N), sum_range (n := cut_K), sum_mul, add_right_inj]
  rw [sum_comm]
  simp only [mul_sum, ← sum_sub_distrib, ← sum_add_distrib, diff]
  congr! 2
  --> x✝¹ : Fin cut_K;  a✝¹ : x✝¹ ∈ univ;  a✝ : x✝ ∈ range cov_N  ⊢ (long)
  ring

omit F in
theorem om_pos (R : Rows.Facts) (hi : i < cut_K) : 0 < cut_om i := by linarith [(R.1 i hi).1]

def Bounds (a : ℝ) (N : ℕ) [NeZero N] : Prop := ∀ b < cov_B, ∀ j < cov_J, Bound a N (fun k : Fin cut_K => cut_om k) (cov_b b j ·)
  ((cov_e b j 1 - cov_e b j 0) / 2 - cov_mid j * ∑ k : Fin cut_K, cov_b b j k) ((cov_e b j 0 + cov_e b j 1) / 2 + 1e-9)

theorem bounds (R : Rows.Facts) : ∀ᶠ a in 𝓝[>] 0, ∀ᶠ n in atTop, Bounds a (n + 1) := by
  have d (s : Bool) (p : ℕ × ℕ) (x v : Fin cut_K → ℝ) := (HasDerivAt.fun_sum (u := univ) fun k _ =>
    ((hasDerivAt_mul_const (v k)).const_add (x k)).const_mul (cov_mid p.2 * cov_b p.1 p.2 k / cut_om k)).exp.fun_mul
    (hasDerivAt_poly F (p := cov_p p.1 p.2 (!s).toNat) (fun i h => (ite_ne_right_iff.1 h).1.1) x v)
  have Q := ((Set.finite_Iio cov_B).prod (Set.finite_Iio cov_J)).isCompact
  --> Q : IsCompact (Set.Iio cov_B ×ˢ Set.Iio cov_J)
  have ⟨c, hc⟩ := (Q.prod (isCompact_closedBall (0 : Fin cut_K → ℝ) 1)).bddBelow_image
    (f := fun p => ∑ k : Fin _, cov_mid p.1.2 * cov_b p.1.1 p.1.2 k / cut_om k * p.2 k)
    (continuous_prod_of_discrete_left.2 fun p => by dsimp only; fun_prop).continuousOn
  --> c : ℝ
  --> hc : c ∈ lowerBounds ((fun p => ∑ k, cov_mid p.1.2 * cov_b p.1.1 p.1.2 ↑k / cut_om ↑k * p.2 k) '' (Set.Iio cov_B ×ˢ Set.Iio cov_J) ×ˢ Metric.closedBall 0 1)
  have H := collatz (η := 1e-9) (ψ := fun s p x => exp (∑ k : Fin cut_K, cov_mid p.2 * cov_b p.1 p.2 k / cut_om k * x k) * poly (cov_p p.1 p.2 (!s).toNat) x)
    Q (fun k => om_pos R k.2) d (fun p k => cov_b p.1 p.2 k)
    (fun p => (cov_e p.1 p.2 1 - cov_e p.1 p.2 0) / 2 - cov_mid p.2 * ∑ k : Fin cut_K, cov_b p.1 p.2 k) (exp_pos c) (by norm_num) ?c₁ ?c₂
  case c₁ | c₂ => exact fun s => continuous_prod_of_discrete_left.2 fun p => by dsimp only [poly, mono]; fun_prop
  filter_upwards [H, eventually_all.2 fun k : Fin _ => eventually_step (om_pos R k.2)] with a h ha
  --> a : ℝ;  ha : ∀ (i : Fin cut_K), a * cut_om ↑i ∈ Set.Ioc 0 1
  refine h.mono fun n h b hb j hj => h (b, j) ⟨hb, hj⟩ _ fun t σ s => ?_
  --> n b : ℕ;  hb : b < cov_B;  j : ℕ;  hj : j < cov_J;  t : ℕ;  σ : Fin t → Bool;  s : Bool  ⊢ (long)
  have hx k : |memory a (fun k : Fin cut_K => cut_om k) σ k| ≤ 1 := abs_memory_le (ha k) σ
  generalize memory a _ σ = x at hx
  --> x : Fin cut_K → ℝ;  hx : ∀ (k : Fin cut_K), |x k| ≤ 1  ⊢ (long)
  have ⟨l, l'⟩ := super F hb hj (!s).toNat_lt hx
  --> l : 1 ≤ poly (cov_p b j (!s).toNat) x
  --> l' : poly (cov_p b j (1 - (!s).toNat)) x + ∑ k, ((1 - 2 * ↑(!s).toNat - cov_mid j) * cov_b b j ↑k * (poly (cov_p b j (!s).toNat) x * x k) + cut_om ↑k * (poly (diff (cov_p b j (!s).toNat) ↑k) x * (1 - 2 * ↑(!s).toNat - x k))) ≤ cov_e b j (!s).toNat * poly (cov_p b j (!s).toNat) x
  --> ⊢ (long)
  simp only [zero_mul, zero_smul, add_zero, Bool.not_not]
  constructor
  --> ⊢ rexp c ≤ rexp (∑ x_1, cov_mid j * cov_b b j ↑x_1 / cut_om ↑x_1 * x x_1) * poly (cov_p b j (!s).toNat) x
  · grw [← l, mul_one, exp_le_exp]
    --> ⊢ c ≤ ∑ x_1, cov_mid j * cov_b b j ↑x_1 / cut_om ↑x_1 * x x_1
    exact hc ⟨((b, j), x), ⟨⟨hb, hj⟩, by simpa [pi_norm_le_iff_of_nonneg]⟩, rfl⟩
  have e P (k : Fin _) Q : (sign s - cov_mid j) * cov_b b j k * (P * x k) + cut_om k * (Q * (sign s - x k)) = sign s * P *
      (cov_b b j k * x k - cov_mid j * cov_b b j k) + P * (cov_mid j * cov_b b j k / cut_om k * (cut_om k * (sign s - x k))) +
      Q * (cut_om k * (sign s - x k)) := by
    have := om_pos R k.2
    --> this : 0 < cut_om ↑k
    field
  simp only [show 1 - 2 * (!s).toNat = sign s by cases s <;> norm_num [sign], e, sum_add_distrib, sum_sub_distrib, ← mul_sum] at l'
  --> l' : poly (cov_p b j (1 - (!s).toNat)) x + (sign s * poly (cov_p b j (!s).toNat) x * (∑ x_1, cov_b b j ↑x_1 * x x_1 - cov_mid j * ∑ i, cov_b b j ↑i) + poly (cov_p b j (!s).toNat) x * ∑ i, cov_mid j * cov_b b j ↑i / cut_om ↑i * (cut_om ↑i * (sign s - x i)) + ∑ x_1, poly (diff (cov_p b j (!s).toNat) ↑x_1) x * (cut_om ↑x_1 * (sign s - x x_1))) ≤ …
  --> ⊢ (long)
  have := mul_le_mul_of_nonneg_left l' (exp_nonneg (∑ k : Fin _, cov_mid j * cov_b b j k / cut_om k * x k))
  cases s <;> dsimp [sign, dotProduct, not] at this ⊢ <;> linear_combination this

end

end QSK.Cover
end

section -- Cover.Main
/-! Every solution satisfies the cuts. -/

namespace QSK.Cover

noncomputable section

open Set Filter Topology Numerics Ising Chain Cavity Balls

variable {N : ℕ} [NeZero N] {ι : Type*} [Fintype ι] {a y : ℝ} {D u : ZMod N → ℝ} {μ h φ : ι → ℝ} {c j : ℕ}

theorem chebyshev (hD : Ferro a D) (w : Weight μ) (hu : ∀ τ, 0 ≤ u τ) (hφ : ∀ i j, |h i| ≤ |h j| → φ j ≤ φ i) :
    (avg μ fun i => dot a (corr a D (h i)) u) * (avg μ fun i => φ i * corr a D (h i) 0) ≤
      (avg μ fun i => φ i * dot a (corr a D (h i)) u) * avg μ fun i => corr a D (h i) 0 := by
  have key (T Y : ι → ℝ) (H : ∀ i j, |h i| ≤ |h j| → T j * Y i ≤ T i * Y j) :
      avg μ T * avg μ (fun i => φ i * Y i) ≤ avg μ (fun i => φ i * T i) * avg μ Y := by
    have l i j : T i * (φ j * Y j) + φ i * Y i * T j ≤ φ i * T i * Y j + Y i * (φ j * T j) := by
      rcases le_total |h i| |h j| with l | l <;> linear_combination mul_nonneg (sub_nonneg.2 (hφ _ _ l)) (sub_nonneg.2 (H _ _ l))
    have := w.avg_mono fun i => w.avg_mono (l i)
    --> this : (avg μ fun i => avg μ fun x => T i * (φ x * Y x) + φ i * Y i * T x) ≤ avg μ fun i => avg μ fun x => φ i * T i * Y x + Y i * (φ x * T x)
    simp only [avg_add, avg_const_mul, avg_mul_const] at this
    --> this : (avg μ T * avg μ fun x => φ x * Y x) + (avg μ fun x => φ x * Y x) * avg μ T ≤ (avg μ fun x => φ x * T x) * avg μ Y + avg μ Y * avg μ fun x => φ x * T x
    linear_combination this / 2
  refine key _ _ fun i j l => ?_
  --> i j : ι;  l : |h i| ≤ |h j|
  --> ⊢ dot a (corr a D (h j)) u * corr a D (h i) 0 ≤ dot a (corr a D (h i)) u * corr a D (h j) 0
  have p y : 0 < corr a D y 0 := by simpa [corr_zero hD.1] using abs_mag_lt_one hD.1 D y
  simp only [← div_le_div_iff₀ (p _) (p _), dot, mul_div_assoc a, Finset.sum_div, mul_div_right_comm _ (u _)]
  --> ⊢ a * ∑ x, corr a D (h j) x / corr a D (h j) 0 * u x ≤ a * ∑ x, corr a D (h i) x / corr a D (h i) 0 * u x
  gcongr a * ∑ τ, ?_ * _ with τ
  --> ⊢ 0 ≤ a
  exacts [hD.1.le, hu τ, hD.corr_div_anti l τ]

theorem avg_dot (ha : a ∈ Ioc 0 1e-9) (S : Solution a D μ h y 1e-9) (hu : ∀ τ, u τ ∈ Icc 0 2) :
    |dot a D u - avg μ fun i => dot a (corr a D (h i)) u| ≤ 1e-9 := by
  simp only [dot, avg_const_mul, avg_sum, avg_mul_const, ← mul_sub, ← Finset.sum_sub_distrib, ← sub_mul]
  --> ⊢ |a * ∑ x, (D x - avg μ fun x_1 => corr a D (h x_1) x) * u x| ≤ 1e-9
  grw [abs_mul, abs_of_pos ha.1, ha.2, Finset.abs_sum_le_sum_abs]
  --> ⊢ 1e-9 * ∑ i, |(D i - avg μ fun x => corr a D (h x) i) * u i| ≤ 1e-9
  simp only [abs_mul, abs_of_nonneg (hu _).1]
  --> ⊢ 1e-9 * ∑ x, |D x - avg μ fun x_1 => corr a D (h x_1) x| * u x ≤ 1e-9
  grw [Finset.sum_le_sum fun τ _ => mul_le_mul_of_nonneg_left (hu τ).2 (abs_nonneg _), ← Finset.sum_mul, S.consistent]
  --> ⊢ 1e-9 * (1e-9 * 2) ≤ 1e-9
  norm_num

def kernel (a : ℝ) (n : ℕ) : ℝ := ∑ k ∈ .range cut_K, cut_X k * (1 - a * cut_om k) ^ n

def slow (a : ℝ) (τ : ZMod N) : ℝ := 1 - (kernel a τ.val + kernel a (-τ).val) / 2 + if τ = 0 then 1 else 0

theorem dot_slow (e : ∀ τ, D (-τ) = D τ) :
    dot a D (slow a) = mass a D - ∑ k ∈ .range cut_K, cut_X k * laplace a D (cut_om k) + a * D 0 := by
  have h1 := sum_reflect fun τ => D τ * kernel a τ.val
  --> h1 : ∑ τ, D (-τ) * kernel a (-τ).val = ∑ τ, D τ * kernel a τ.val
  have h2 : ∑ k ∈ .range cut_K, cut_X k * laplace a D (cut_om k) = a * ∑ τ, D τ * kernel a τ.val := by
    simp only [laplace, dot, kernel, Finset.mul_sum, mul_left_comm (cut_X _)]
    --> ⊢ ∑ x ∈ Finset.range cut_K, ∑ x_1, a * (D x_1 * (cut_X x * (1 - a * cut_om x) ^ x_1.val)) = ∑ x, ∑ i ∈ Finset.range cut_K, a * (D x * (cut_X i * (1 - a * cut_om i) ^ x.val))
    exact Finset.sum_comm
  simp only [e] at h1
  --> h1 : ∑ x, D x * kernel a (-x).val = ∑ τ, D τ * kernel a τ.val
  simp [dot, slow, mass, mul_add, mul_sub, mul_div, Finset.sum_add_distrib, ← Finset.sum_div, h1, h2]

variable (R : Rows.Facts) (F : Facts)

include R in
theorem rate_mem (ha : a ∈ Ioc 0 1e-9) (hj : j ∈ Finset.range cut_K) : 1 - a * cut_om j ∈ Ico 0 1 := by
  rw [Finset.mem_range] at hj
  --> hj : j < cut_K
  have := ha.1
  --> this : 0 < a
  exact ⟨by grw [(R.1 j hj).2, ha.2]; norm_num, sub_lt_self _ (mul_pos this (om_pos R hj))⟩

include F

theorem exists_cell (hD : Ferro a D) : ∃ j : ℝ → ℕ, Monotone j ∧ (∀ y, j y < cov_J) ∧
    ∀ y, 0 ≤ y → mag a D y ∈ Icc (cov_m (j y)) (cov_m (j y + 1)) := by
  have ⟨J0, m0, m1, _⟩ := F.2.2.2.2.1
  --> J0 : 0 < cov_J;  m0 : cov_m 0 = 0;  m1 : cov_m cov_J = 1
  --> right✝ : ∀ j < cov_J, 0 ≤ cov_dm j ∧ 0 ≤ cov_phi j ∧ cov_phi j ≤ 1.7 ∧ ∀ i < j + 1, cov_phi j ≤ cov_phi i
  have l y : mag a D y ≤ cov_m (cov_J - 1 + 1) := by grw [Nat.sub_add_cancel J0, m1, ← abs_mag_lt_one hD.1 D y, ← le_abs_self]
  have E y : ∃ j, mag a D y ≤ cov_m (j + 1) := ⟨_, l y⟩
  refine ⟨fun y => Nat.find (E y), fun _ _ h => Nat.find_mono fun _ => (hD.strictMono_mag.monotone h).trans,
    fun y => Nat.lt_of_le_sub_one J0 (Nat.find_le (l y)), fun y hy => ⟨?_, Nat.find_spec (E y)⟩⟩
  --> y : ℝ;  hy : 0 ≤ y  ⊢ cov_m ((fun y => Nat.find ⋯) y) ≤ mag a D y
  dsimp only
  --> ⊢ cov_m (Nat.find ⋯) ≤ mag a D y
  cases e : Nat.find (E y)
  --> e : Nat.find ⋯ = 0  ⊢ cov_m 0 ≤ mag a D y
  exacts [m0 ▸ hD.mag_nonneg hy, le_of_not_ge (Nat.find_min (E y) (by omega))]

include R

theorem sign_change (w g : ℝ → ℝ) (hw : ∀ x > 0, 0 ≤ w x) (h : 0 ≤ ∑ k ∈ .range cut_K, cut_X k * w (cut_om k))
    (hg : MonotoneOn g (Ici 0)) (g0 : 0 ≤ g 0) (ha : a ∈ Ioc 0 1e-9) : 0 ≤ ∑ k ∈ .range cut_K, cut_X k * w (cut_om k) * g (1 - a * cut_om k) := by
  have a0 := ha.1
  --> a0 : 0 < a
  have z : 0 ≤ 1 - a * 0.3 := by linarith [ha.2]
  refine (mul_nonneg h (g0.trans (hg self_mem_Ici z z))).trans ((Finset.sum_mul ..).trans_le (Finset.sum_le_sum fun k hk => ?_))
  --> k : ℕ;  hk : k ∈ Finset.range cut_K
  --> ⊢ cut_X k * w (cut_om k) * g (1 - a * 0.3) ≤ cut_X k * w (cut_om k) * g (1 - a * cut_om k)
  have z' := (rate_mem R ha hk).1
  --> z' : 0 ≤ 1 - a * cut_om k
  rw [Finset.mem_range] at hk
  --> hk : k < cut_K
  have := hw _ (om_pos R hk)
  --> this : 0 ≤ w (cut_om k)
  obtain ⟨x, l⟩ | ⟨x, l⟩ := F.2.2.2.2.2.2.1.2.2.2 k hk
  --> x : 0 ≤ cut_X k;  l : cut_om k ≤ 0.3
  exacts [mul_le_mul_of_nonneg_left (hg z z' (by gcongr)) (mul_nonneg x this),
    mul_le_mul_of_nonpos_left (hg z' z (by gcongr)) (mul_nonpos_of_nonpos_of_nonneg x this)]

theorem kernel_mem (ha : a ∈ Ioc 0 1e-9) (n : ℕ) : kernel a n ∈ Icc 0 cov_S := by
  have ⟨h1, _, h2, _⟩ := F.2.2.2.2.2.2.1
  --> h1 : 1 ≤ cov_S;  left✝ : cov_S < 2;  h2 : 0 ≤ ∑ k ∈ Finset.range cut_K, cut_X k * cut_om k
  --> right✝ : ∀ k < cut_K, 0 ≤ cut_X k ∧ cut_om k ≤ 0.3 ∨ cut_X k ≤ 0 ∧ 0.3 ≤ cut_om k
  constructor
  --> ⊢ 0 ≤ kernel a n
  · simpa [kernel] using sign_change R F 1 (· ^ n) (by simp) (by simpa [cov_S] using zero_le_one.trans h1) pow_left_monotoneOn (by simp) ha
  --> ⊢ kernel a n ≤ cov_S
  have := mul_nonneg ha.1.le (sign_change R F id (∑ i ∈ .range n, · ^ i) (fun _ h => h.le) h2
    (fun x hx _ _ l => by dsimp only; gcongr) (by positivity) ha)
  --> this : 0 ≤ a * ∑ k ∈ Finset.range cut_K, cut_X k * id (cut_om k) * ∑ i ∈ Finset.range n, (1 - a * cut_om k) ^ i
  refine sub_nonneg.1 (this.trans_eq ?_)
  --> ⊢ a * ∑ k ∈ Finset.range cut_K, cut_X k * id (cut_om k) * ∑ i ∈ Finset.range n, (1 - a * cut_om k) ^ i = cov_S - kernel a n
  rw [cov_S, kernel, ← Finset.sum_sub_distrib, Finset.mul_sum]
  --> ⊢ ∑ i ∈ Finset.range cut_K, a * (cut_X i * id (cut_om i) * ∑ i_1 ∈ Finset.range n, (1 - a * cut_om i) ^ i_1) = ∑ x ∈ Finset.range cut_K, (cut_X x - cut_X x * (1 - a * cut_om x) ^ n)
  exact Finset.sum_congr rfl fun k _ => by dsimp; /-> k : ℕ;  x✝ : k ∈ Finset.range cut_K  ⊢ a * (cut_X k * cut_om k * ∑ i ∈ Finset.range n, (1 - a * cut_om k) ^ i) = cut_X k - cut_X k * (1 - a * cut_om k) ^ n -/ linear_combination cut_X k * mul_geom (a * cut_om k) n

theorem slow_mem (ha : a ∈ Ioc 0 1e-9) : ∀ᶠ n in atTop, ∀ τ : ZMod (n + 1), slow a τ ∈ Icc 0 1 := by
  have ⟨h1, h2, _⟩ := F.2.2.2.2.2.2.1
  --> h1 : 1 ≤ cov_S;  h2 : cov_S < 2
  --> right✝ : 0 ≤ ∑ k ∈ Finset.range cut_K, cut_X k * cut_om k ∧ ∀ k < cut_K, 0 ≤ cut_X k ∧ cut_om k ≤ 0.3 ∨ cut_X k ≤ 0 ∧ 0.3 ≤ cut_om k
  have t : Tendsto (kernel a) atTop _ := tendsto_finsetSum _ fun k hk =>
    (tendsto_pow_atTop_nhds_zero_of_lt_one (rate_mem R ha hk).1 (rate_mem R ha hk).2).const_mul (cut_X k)
  --> t : Tendsto (kernel a) atTop (𝓝 (∑ c ∈ Finset.range cut_K, cut_X c * 0))
  have ⟨m, H⟩ := eventually_atTop.1 (t.eventually_le_const (u := 2 - cov_S) (by simpa))
  --> m : ℕ;  H : ∀ (b : ℕ), m ≤ b → kernel a b ≤ 2 - cov_S
  filter_upwards [eventually_ge_atTop (2 * m)] with n hn τ
  --> n : ℕ;  hn : 2 * m ≤ n;  τ : ZMod (n + 1)
  unfold slow
  --> ⊢ (1 - (kernel a τ.val + kernel a (-τ).val) / 2 + if τ = 0 then 1 else 0) ∈ Icc 0 1
  split_ifs with z
  --> z : τ = 0  ⊢ 1 - (kernel a τ.val + kernel a (-τ).val) / 2 + 1 ∈ Icc 0 1
  · simp [z, kernel, ← cov_S.eq_1]
    --> ⊢ 0 ≤ 1 - cov_S + 1 ∧ 1 ≤ cov_S
    constructor <;> linarith
  --> z : ¬τ = 0  ⊢ 1 - (kernel a τ.val + kernel a (-τ).val) / 2 + 0 ∈ Icc 0 1
  have ⟨_, _⟩ := kernel_mem R F ha τ.val
  --> left✝ : 0 ≤ kernel a τ.val;  right✝ : kernel a τ.val ≤ cov_S
  have ⟨_, _⟩ := kernel_mem R F ha (-τ).val
  --> left✝ : 0 ≤ kernel a (-τ).val;  right✝ : kernel a (-τ).val ≤ cov_S
  have : m ≤ τ.val ∨ m ≤ (-τ).val := by rw [ZMod.neg_val, if_neg z]; /-> ⊢ m ≤ τ.val ∨ m ≤ n + 1 - τ.val -/ omega
  rcases this with l | l <;> constructor <;> linarith [H _ l]

theorem site_le (hD : Ferro a D) (B : Bounds a N) (hc : c < cut_n) (hj : j < cov_J) (hm : mag a D y ∈ Icc (cov_m j) (cov_m (j + 1))) (x : ℝ) :
    letI G := corr a D y
    |x| * mag a D y ≤ cov_f c x + (potential a D y + dot a G D / 2 - ∑ k ∈ .range cut_K, cut_r c k * laplace a G (cut_om k) +
      cut_a c 1 * (susc a D y ^ 2 / 2 + 2 * a - cov_phi j * dot a G (slow a)) - cut_a c 2 * (cov_phi j * G 0) - cov_par c 1 * mag a D y ^ 2 + 1e-9) := by
  have ⟨hb, a1, e1, e2⟩ := F.2.2.2.2.2.2.2.1 c hc
  --> hb : cov_bath c < cov_B;  a1 : 0 ≤ cut_a c 1;  e1 : cut_a (cov_first (cov_bath c)) 1 = cut_a c 1
  --> e2 : ∀ k < cut_K, cut_r (cov_first (cov_bath c)) k = cut_r c k
  have ⟨_, p0, p1, _⟩ := F.2.2.2.2.1.2.2.2 j hj
  --> left✝ : 0 ≤ cov_dm j;  p0 : 0 ≤ cov_phi j;  p1 : cov_phi j ≤ 1.7
  --> right✝ : ∀ i < j + 1, cov_phi j ≤ cov_phi i
  have e (k : Fin cut_K) m l : cov_b (cov_bath c) j k * (m + cut_om k * l) =
      cov_b (cov_bath c) j k * m + cut_r c k * l - cut_a c 1 * cov_phi j * (cut_X k * l) := by
    have := om_pos R k.2
    --> this : 0 < cut_om ↑k
    rw [cov_b, e1, e2 k k.2]
    --> ⊢ (cut_r c ↑k - cut_a c 1 * cov_phi j * cut_X ↑k) / cut_om ↑k * (m + cut_om ↑k * l) = (cut_r c ↑k - cut_a c 1 * cov_phi j * cut_X ↑k) / cut_om ↑k * m + cut_r c ↑k * l - …
    field
  have h1 := B _ hb j hj D y
  --> h1 : ((cov_e (cov_bath c) j 1 - cov_e (cov_bath c) j 0) / 2 - cov_mid j * ∑ k, cov_b (cov_bath c) j ↑k) * mag a D y + ∑ k, (fun x => cov_b (cov_bath c) j ↑x) k * (mag a D y ^ 2 + (fun k => cut_om ↑k) k * laplace a (corr a D y) ((fun k => cut_om ↑k) k)) ≤ potential a D y + dot a (corr a D y) D / 2 + ((cov_e (cov_bath c) j 0 + cov_e (cov_bath c) j 1) / 2 + 1e-9)
  have h2 : cov_phi j * corr a D y 0 ≤ 2 := by grw [corr_zero_le_one hD.1, p1]; /-> ⊢ 1.7 * 1 ≤ 2 -/ norm_num
  have := hD.1
  --> this : 0 < a
  simp only [e, Finset.sum_sub_distrib, Finset.sum_add_distrib, ← Finset.mul_sum, ← Finset.sum_mul] at h1
  --> h1 : … + ((∑ k, cov_b (cov_bath c) j ↑k) * mag a D y ^ 2 + ∑ x, cut_r c ↑x * laplace a (corr a D y) (cut_om ↑x) - cut_a c 1 * cov_phi j * ∑ i, cut_X ↑i * laplace a (corr a D y) (cut_om ↑i)) ≤ …
  simp only [dot_slow (corr_even a D y), Finset.sum_range, corr_zero hD.1, mass, ← susc.eq_1] at h2 ⊢
  --> h2 : cov_phi j * (1 - mag a D y ^ 2) ≤ 2
  --> ⊢ |x| * mag a D y ≤ cov_f c x + (… - ∑ i, cut_r c ↑i * laplace a (corr a D y) (cut_om ↑i) + cut_a c 1 * (susc a D y ^ 2 / 2 + 2 * a - cov_phi j * (susc a D y - ∑ i, cut_X ↑i * laplace a (corr a D y) (cut_om ↑i) + a * (1 - mag a D y ^ 2))) - cut_a c 2 * (cov_phi j * (1 - mag a D y ^ 2)) - cov_par c 1 * mag a D y ^ 2 + 1e-9)
  linear_combination h1 + cell_le F c x hj hm + cut_a c 1 * (a * h2 + sq_nonneg (susc a D y - cov_phi j) / 2)

theorem cuts_of_bounds (hv : 1.17071 ≤ value) (ha : a ∈ Ioc 0 1e-9) (B : Bounds a N) (hu : ∀ τ : ZMod N, slow a τ ∈ Icc 0 1)
    (hD : Ferro a D) (cm : CM D) (S : Solution a D μ h 1e-9 1e-9) : ∃ W P, Rows.Cuts a D W P := by
  have ⟨j, mo, hj, hm⟩ := exists_cell F hD
  --> j : ℝ → ℕ;  mo : Monotone j;  hj : ∀ (y : ℝ), j y < cov_J
  --> hm : ∀ (y : ℝ), 0 ≤ y → mag a D y ∈ Icc (cov_m (j y)) (cov_m (j y + 1))
  have w : Weight μ := ⟨S.1, S.2 ▸ one_pos⟩
  have p i := (F.2.2.2.2.1.2.2.2 _ (hj (h i))).2
  --> p : ∀ (i : ι), 0 ≤ cov_phi (j (h i)) ∧ cov_phi (j (h i)) ≤ 1.7 ∧ ∀ i_1 < j (h i) + 1, cov_phi (j (h i)) ≤ cov_phi i_1
  have T i := dot_nonneg ha.1.le (hD.corr_nonneg (h i)) fun τ => (hu τ).1
  --> T : ∀ (i : ι), 0 ≤ dot a (corr a D (h i)) (slow a)
  have e0 := (Finset.single_le_sum (fun _ _ => abs_nonneg _) (Finset.mem_univ 0)).trans S.consistent
  --> e0 : |D 0 - avg μ fun j => corr a D (h j) 0| ≤ 1e-9
  have ⟨e1, e2⟩ := abs_le.1 e0
  --> e1 : -1e-9 ≤ D 0 - avg μ fun j => corr a D (h j) 0
  --> e2 : (D 0 - avg μ fun j => corr a D (h j) 0) ≤ 1e-9
  have W : (avg μ fun i => cov_phi (j (h i)) * dot a (corr a D (h i)) (slow a)) ∈ Icc 0 2 := by
    refine ⟨w.avg_nonneg fun i => mul_nonneg (p i).1 (T i), (w.avg_mono (g := fun i => susc a D (h i) ^ 2 + 0.8) fun i => ?_).trans ?_⟩
    --> i : ι  ⊢ cov_phi (j (h i)) * dot a (corr a D (h i)) (slow a) ≤ susc a D (h i) ^ 2 + 0.8
    · have := T i
      --> this : 0 ≤ dot a (corr a D (h i)) (slow a)
      grw [(p i).2.1, dot_mono ha.1.le (hD.corr_nonneg (h i)) fun τ => (hu τ).2]
      --> ⊢ (1.7 * dot a (corr a D (h i)) fun τ => 1) ≤ susc a D (h i) ^ 2 + 0.8
      simp only [dot, mul_one, ← susc.eq_1]
      --> ⊢ 1.7 * susc a D (h i) ≤ susc a D (h i) ^ 2 + 0.8
      linear_combination sq_nonneg (susc a D (h i) - 0.85)
    --> ⊢ (avg μ fun i => susc a D (h i) ^ 2 + 0.8) ≤ 2
    · grw [avg_add, w.avg_const, S.ks]
      --> ⊢ 1 + 1e-9 + 0.8 ≤ 2
      norm_num
  have P : (avg μ fun i => cov_phi (j (h i)) * corr a D (h i) 0) ∈ Icc 0 2 :=
    ⟨w.avg_nonneg fun i => mul_nonneg (p i).1 (hD.corr_nonneg ..),
      w.avg_le fun i => by grw [mul_le_of_le_one_right (p i).1 (corr_zero_le_one ha.1 ..), (p i).2.1]; /-> i : ι  ⊢ 1.7 ≤ 2 -/ norm_num⟩
  refine ⟨_, _, W, P, ?_, fun c hc hd => ?_⟩
  --> ⊢ ((mass a D - ∑ k ∈ Finset.range cut_K, cut_X k * laplace a D (cut_om k)) * avg μ fun i => cov_phi (j (h i)) * corr a D (h i) 0) ≤ (avg μ fun i => cov_phi (j (h i)) * dot a (corr a D (h i)) (slow a)) * D 0 + 1e-6
  · have h1 := chebyshev (h := h) hD w (hu · |>.1) fun i k l => (p k).2.2 (j (h i))
      (Nat.lt_succ_of_le (mo (le_of_abs_le (abs_of_nonneg (S.3 k) ▸ l))))
    --> h1 : ((avg μ fun i => dot a (corr a D (h i)) (slow a)) * avg μ fun i => cov_phi (j (h i)) * corr a D (h i) 0) ≤ (avg μ fun i => cov_phi (j (h i)) * dot a (corr a D (h i)) (slow a)) * avg μ fun i => corr a D (h i) 0
    have h2 := le_of_abs_le (avg_dot ha S fun τ => Icc_subset_Icc_right one_le_two (hu τ))
    --> h2 : (dot a D (slow a) - avg μ fun i => dot a (corr a D (h i)) (slow a)) ≤ 1e-9
    grw [dot_slow (cm_even cm), ← mul_nonneg ha.1.le (hD.3 0)] at h2
    --> h2 : (mass a D - ∑ k ∈ Finset.range cut_K, cut_X k * laplace a D (cut_om k) + 0 - …) ≤ 1e-9
    linarith only [h1, mul_le_mul_of_nonneg_left h2 P.1, mul_le_mul_of_nonneg_left e1 W.1, W.2, P.2]
  --> c : ℕ;  hc : c < cut_n;  hd : D 0 ∈ Icc (cut_lo c) (cut_hi c)
  --> ⊢ ((∑ k ∈ Finset.range cut_K, cut_r c k * laplace a D (cut_om k) + cut_a c 0 * D 0 + cut_a c 1 * avg μ fun i => cov_phi (j (h i)) * dot a (corr a D (h i)) (slow a)) + cut_a c 2 * avg μ fun i => cov_phi (j (h i)) * corr a D (h i) 0) ≤ cut_a c 3 + dot a D D / 4
  have q0 := w.avg_nonneg fun i => sq_nonneg (mag a D (h i))
  --> q0 : 0 ≤ avg μ fun i => mag a D (h i) ^ 2
  have h1 := S.energy [(cov_par c 0, avg μ _)] _ _ _ ⟨List.forall_mem_singleton.2 ⟨(F.2.2.2.2.2.2.2.2.1 c hc).1, q0⟩, by simp⟩ (add_zero _)
    (.of_le_add (f_le F c)) fun x i => site_le R F hD B hc (hj _) (hm _ (S.3 i)) x
  have h2 := parisi_le F hc q0 hd (by simpa only [corr_zero ha.1, avg_sub, w.avg_const] using e0)
  --> h2 : (Steps.parisi [(cov_par c 0, avg μ fun i => mag a D (h i) ^ 2)] (cov_f c) - cov_par c 1 * avg μ fun i => mag a D (h i) ^ 2) + cut_a c 0 * D 0 + cut_a c 1 / 2 + 1e-9 * (3 + 3 * cut_a c 1 + ∑ k ∈ Finset.range cut_K, |cut_r c k|) ≤ cut_a c 3 + 1.17071
  have h3 := avg_dot ha S fun τ => ⟨hD.3 τ, by linarith only [e2, cm_le_zero cm τ, w.avg_le fun i => corr_zero_le_one ha.1 D (h i)]⟩
  --> h3 : |dot a D D - avg μ fun i => dot a (corr a D (h i)) D| ≤ 1e-9
  have h4 k (hk : k ∈ Finset.range cut_K) :
      cut_r c k * (laplace a D (cut_om k) - avg μ fun i => laplace a (corr a D (h i)) (cut_om k)) ≤ |cut_r c k| * 1e-9 := by
    have ⟨z0, z1⟩ := rate_mem R ha hk
    --> z0 : 0 ≤ 1 - a * cut_om k;  z1 : 1 - a * cut_om k < 1
    grw [← avg_dot ha S fun τ => ⟨pow_nonneg z0 τ.val, (pow_le_one₀ z0 z1.le).trans one_le_two⟩, ← abs_mul]
    --> ⊢ … ≤ |cut_r c k * ((dot a D fun τ => (1 - a * cut_om k) ^ τ.val) - avg μ fun i => dot a (corr a D (h i)) fun τ => (1 - a * cut_om k) ^ τ.val)|
    exact le_abs_self _
  have h4 := Finset.sum_le_sum h4
  --> h4 : ∑ i ∈ Finset.range cut_K, cut_r c i * (laplace a D (cut_om i) - avg μ fun i_1 => laplace a (corr a D (h i_1)) (cut_om i)) ≤ ∑ i ∈ Finset.range cut_K, |cut_r c i| * 1e-9
  simp only [mul_sub, Finset.sum_sub_distrib, ← Finset.sum_mul] at h4
  --> h4 : (∑ x ∈ Finset.range cut_K, cut_r c x * laplace a D (cut_om x) - ∑ x ∈ Finset.range cut_K, cut_r c x * avg μ fun i => laplace a (corr a D (h i)) (cut_om x)) ≤ (∑ i ∈ Finset.range cut_K, |cut_r c i|) * 1e-9
  simp only [avg_add, avg_sub, avg_div_const, avg_sum, avg_const_mul, w.avg_const] at h1
  have a1 := (F.2.2.2.2.2.2.2.1 c hc).2.1
  --> a1 : 0 ≤ cut_a c 1
  linarith only [hv, h1, h2, neg_le_of_abs_le h3, h4, mul_le_mul_of_nonneg_left S.ks a1, mul_le_mul_of_nonneg_left ha.2 a1, a1]

theorem exists_cuts (hv : 1.17071 ≤ value) : ∀ᶠ a in 𝓝[>] 0, ∀ᶠ n in atTop, ∀ (D : ZMod (n + 1) → ℝ) (μ h : (ZMod (n + 1) → Bool) → ℝ),
    Ferro a D → CM D → Solution a D μ h 1e-9 1e-9 → ∃ W P, Rows.Cuts a D W P := by
  filter_upwards [bounds F R, Ioc_mem_nhdsGT (show (0 : ℝ) < 1e-9 by norm_num)] with a B ha
  --> a : ℝ;  B : ∀ᶠ (n : ℕ) in atTop, Bounds a (n + 1);  ha : a ∈ Ioc 0 1e-9
  filter_upwards [B, slow_mem R F ha] with n B hu D μ h using cuts_of_bounds R F hv ha B hu

end

end QSK.Cover
end

section -- Excess.Static
/-! If `value` is close to `F`, the law `μ` of a `Solution` cannot lie far outside the Parisi law. -/

namespace QSK.Excess

open MeasureTheory Set Many Chain Ising Cavity QSK.Path

variable {a b c k s t x z ε δ B Γ : ℝ} {N : ℕ} [NeZero N] {𝔉 : Family} {R : Parisi.Ref} {L : ℝ → Steps} {ι : Type*} [Fintype ι]
  {μ y g : ι → ℝ} {K : State 𝔉 a N} {φ φ' ψ A A' : ℝ → ℝ}

theorem legendre (K : Site a N) (y x : ℝ) : x * mag a K.D y ≤ K.f x + potential a K.D y - K.c * mag a K.D y ^ 2 / 2 := by
  have := K.tangent (y - K.ϑ * mag a K.D y) x
  --> this : K.f (y - K.ϑ * mag a K.D y) + (x - (y - K.ϑ * mag a K.D y)) * K.m (y - K.ϑ * mag a K.D y) ≤ K.f x
  rw [Site.f, Site.m, K.y_cavity, Site.ϑ] at this
  --> this : pressure a K.D y - (K.c - mass a K.D) * mag a K.D y ^ 2 / 2 + (x - (y - (K.c - mass a K.D) * mag a K.D y)) * mag a K.D y ≤ K.f x
  rw [potential]
  --> ⊢ x * mag a K.D y ≤ K.f x + (y * mag a K.D y - pressure a K.D y + mass a K.D * mag a K.D y ^ 2 / 2) - K.c * mag a K.D y ^ 2 / 2
  linarith

theorem Γ_le (hF : 𝔉.Of R c L) : 𝔉.Γ ≤ 1.1 := hF.Γ ▸ R.γ_le

theorem bc_of_mem (c : Continuous φ) (hφ : ∀ x, φ x ∈ Icc 0 B) : BC φ := ⟨c, B, fun x => (abs_of_nonneg (hφ x).1).trans_le (hφ x).2⟩

theorem le_of_deriv {x' : ℝ} (d : ∀ h, HasDerivAt φ (φ' h) h) (l : x ≤ x') (H : ∀ h ∈ Ioo x x', φ' h ≤ 0) : φ x' ≤ φ x :=
  antitoneOn_of_hasDerivWithinAt_nonpos (convex_Icc x x') (continuous_of_deriv d).continuousOn (fun h _ => (d h).hasDerivWithinAt)
    (by rwa [interior_Icc]) ⟨le_rfl, l⟩ ⟨l, le_rfl⟩ l

theorem l1_of_deriv (d : ∀ h, HasDerivAt φ (φ' h) h) (c : Continuous φ') (l : ∀ h ≥ 0, 0 ≤ φ' h ∧ φ h ≤ B) : L1 φ' :=
  ⟨integrableOn_Ioi_of_intervalIntegral_norm_bounded (B - φ 0) 0 (fun _ => c.integrableOn_Ioc) Filter.tendsto_id <|
    (Filter.eventually_ge_atTop 0).mono fun h hh => by
      --> ⊢ ∫ (x : ℝ) in 0..id h, ‖φ' x‖ ≤ B - φ 0
      grw [id, intervalIntegral.integral_congr fun x m => Real.norm_of_nonneg (l x (uIcc_of_le hh ▸ m).1).1,
        intervalIntegral.integral_eq_sub_of_hasDerivAt (fun x _ => d x) (c.intervalIntegrable ..), (l h hh).2]⟩

theorem integral_le_of_deriv (d : ∀ h, HasDerivAt φ (φ' h) h) (i : L1 ψ) (l : ∀ h ≥ 0, ψ h ≤ φ' h ∧ φ h - φ 0 ≤ B) : ∫ h in Ioi 0, ψ h ≤ B :=
  le_of_tendsto (intervalIntegral_tendsto_integral_Ioi 0 i.1 Filter.tendsto_id) <| (Filter.eventually_ge_atTop 0).mono fun h hh =>
    (intervalIntegral.integral_le_sub_of_hasDeriv_right_of_le hh (continuous_of_deriv d).continuousOn (fun h _ => (d h).hasDerivWithinAt)
      ((integrableOn_Icc_iff_integrableOn_Ioc).2 (.mono_set i.1 Ioc_subset_Ioi_self)) fun h m => (l h m.1.le).1).trans (l h hh).2

theorem E_mul (P : Law Γ) : P.E (fun h => c * φ h) = c * P.E φ := by simp only [Law.E, mul_left_comm _ c, integral_const_mul]

noncomputable def ramp (b z s x : ℝ) : ℝ := below s x * max (b - z * (s - x)) 0

theorem ramp_mem (z0 : 0 ≤ z) : ramp b z s x ∈ Icc 0 |b| := by
  rw [ramp, below]
  --> ⊢ (if x < s then 1 else 0) * max (b - z * (s - x)) 0 ∈ Icc 0 |b|
  split
  --> h✝ : x < s  ⊢ 1 * max (b - z * (s - x)) 0 ∈ Icc 0 |b|
  · simpa using (sub_le_self _ (mul_nonneg z0 (sub_pos.2 ‹_›).le)).trans (le_abs_self b)
  --> h✝ : ¬x < s  ⊢ 0 * max (b - z * (s - x)) 0 ∈ Icc 0 |b|
  · simp

theorem bdd_ramp (z0 : 0 ≤ z) : Bdd (ramp b z s) :=
  ⟨(bdd_below measurable_const measurable_id).1.mul (by fun_prop), _, fun _ => (abs_of_nonneg (ramp_mem z0).1).trans_le (ramp_mem z0).2⟩

/-- Chebyshev's inequality on `[0, s]`. -/
theorem E_ramp_le (P : Law Γ) (hu : ∀ h > 0, 0 ≤ P.u h) (z0 : 0 < z) (s0 : 0 ≤ s) (hk : k ∈ Icc 0 1) (hb : b ∈ Icc 0 (z * (k * s))) :
    P.E (ramp b z s) ≤ b * k / 2 * ∫ x in 0..s, P.p x := by
  obtain ⟨w, rfl⟩ : ∃ w, z * w = b := ⟨_, mul_div_cancel₀ _ z0.ne'⟩
  --> ⊢ P.E (ramp (z * w) z s) ≤ z * w * k / 2 * ∫ (x : ℝ) in 0..s, P.p x
  have w0 := nonneg_of_mul_nonneg_right hb.1 z0
  --> w0 : 0 ≤ w
  have w1 := le_of_mul_le_mul_left hb.2 z0
  --> w1 : w ≤ k * s
  have w2 := sub_nonneg.2 (w1.trans (mul_le_of_le_one_left s0 hk.2))
  --> w2 : 0 ≤ s - w
  have k0 := hk.1
  --> k0 : 0 ≤ k
  have anti {x x'} (x0 : 0 ≤ x) (l : x ≤ x') := le_of_deriv P.deriv l fun h m => neg_nonpos.2 (hu h (x0.trans_lt m.1))
  --> anti : ∀ {x x' : ℝ}, 0 ≤ x → x ≤ x' → P.p x' ≤ P.p x
  have d {φ : ℝ → ℝ} (c : Continuous φ) h := (c.integral_hasStrictDerivAt 0 h).hasDerivAt
  --> d : ∀ {φ : ℝ → ℝ}, Continuous φ → ∀ (h : ℝ), HasDerivAt (fun u => ∫ (x : ℝ) in 0..u, φ x) (φ h) h
  obtain ⟨x, e, l⟩ : ∃ x, x = s - w + w * k / 2 ∧ s - w ≤ x := ⟨_, rfl, le_add_of_nonneg_right (by positivity)⟩
  replace d h := (d (φ := fun x => P.p x * max (z * w - z * (s - x)) 0) (by fun_prop) h).fun_sub
    (((d P.continuous_p h).fun_sub (hasDerivAt_const_mul (P.p x))).const_mul (z * w * k / 2))
  --> d : ∀ (h : ℝ), HasDerivAt (fun i => (∫ (x : ℝ) in 0..i, P.p x * max (z * w - z * (s - x)) 0) - z * w * k / 2 * ((∫ (x : ℝ) in 0..i, P.p x) - P.p x * i)) (P.p h * max (z * w - z * (s - h)) 0 - z * w * k / 2 * (P.p h - P.p x)) h
  have h1 := le_of_deriv d w2 fun h m => by
    --> h : ℝ;  m : h ∈ Ioo 0 (s - w)
    --> ⊢ P.p h * max (z * w - z * (s - h)) 0 - z * w * k / 2 * (P.p h - P.p x) ≤ 0
    rw [max_eq_right (by linear_combination z * m.2)]
    --> ⊢ P.p h * 0 - z * w * k / 2 * (P.p h - P.p x) ≤ 0
    linear_combination z * w * k / 2 * anti m.1.le (m.2.le.trans l)
  --> h1 : (∫ (x : ℝ) in 0..s - w, P.p x * max (z * w - z * (s - x)) 0) - z * w * k / 2 * ((∫ (x : ℝ) in 0..s - w, P.p x) - P.p x * (s - w)) ≤ (∫ (x : ℝ) in 0..0, P.p x * max (z * w - z * (s - x)) 0) - z * w * k / 2 * ((∫ (x : ℝ) in 0..0, P.p x) - P.p x * 0)
  have h2 := le_of_deriv (fun h => (d h).fun_sub ((((hasDerivAt_id' h).sub_const (s - w)).fun_pow 2).const_mul (P.p x * z / 2)))
    (sub_le_self s w0) fun h m => by
      --> h : ℝ;  m : h ∈ Ioo (s - w) s
      --> ⊢ P.p h * max (z * w - z * (s - h)) 0 - z * w * k / 2 * (P.p h - P.p x) - P.p x * z / 2 * (↑2 * (h - (s - w)) ^ (2 - 1) * 1) ≤ 0
      have : (P.p h - P.p x) * (h - x) ≤ 0 := mul_nonpos_iff.2 ((le_total h x).imp
        (fun i => ⟨sub_nonneg.2 (anti (w2.trans m.1.le) i), sub_nonpos.2 i⟩) fun i => ⟨sub_nonpos.2 (anti (w2.trans l) i), sub_nonneg.2 i⟩)
      rw [max_eq_left (by linear_combination z * m.1)]
      --> ⊢ P.p h * (z * w - z * (s - h)) - z * w * k / 2 * (P.p h - P.p x) - … ≤ 0
      linear_combination z * this + z * (P.p h - P.p x) * e
  --> h2 : (∫ (x : ℝ) in 0..s, P.p x * max (z * w - z * (s - x)) 0) - z * w * k / 2 * ((∫ (x : ℝ) in 0..s, P.p x) - P.p x * s) - P.p x * z / 2 * (s - (s - w)) ^ 2 ≤ (∫ (x : ℝ) in 0..s - w, P.p x * max (z * w - z * (s - x)) 0) - z * w * k / 2 * ((∫ (x : ℝ) in 0..s - w, P.p x) - P.p x * (s - w)) - P.p x * z / 2 * (s - w - (s - w)) ^ 2
  have : P.E (ramp (z * w) z s) = ∫ x in 0..s, P.p x * max (z * w - z * (s - x)) 0 := by
    rw [intervalIntegral.integral_of_le s0, integral_Ioc_eq_integral_Ioo, ← Ioi_inter_Iio, ← setIntegral_indicator measurableSet_Iio]
    --> ⊢ P.E (ramp (z * w) z s) = ∫ (x : ℝ) in Ioi 0, (Iio s).indicator (fun t => P.p t * max (z * w - z * (s - t)) 0) x ∂volume
    simp [Law.E, ramp, below, indicator]
  have p0 := P.p_nonneg x
  --> p0 : 0 ≤ P.p x
  simp only [intervalIntegral.integral_same] at h1
  --> h1 : … ≤ 0 - z * w * k / 2 * (0 - P.p x * 0)
  linear_combination this + h1 + h2 + P.p x * z * w / 2 * w1

variable (hF : 𝔉.Of R c L) (hS : Solution a K.D μ y ε δ) (hq : K.q = avg μ fun j => mag a K.D (y j) ^ 2)
include hF hS hq

theorem static_shift {C : NNReal} (lip : LipschitzWith C φ) (hφ : ∀ x, φ x ∈ Icc 0 B)
    (l : ∀ x ≥ 0, ∀ j, φ x + x * mag a K.D (y j) ≤ g j + (K.f x + potential a K.D (y j) - K.c * mag a K.D (y j) ^ 2 / 2)) :
    value + (1 - 1.1 * B) * K.law.E φ ≤ K.F + ε + avg μ g := by
  have q0 : 0 < K.q := (hF.I ▸ K.mem).1
  have v := hF.valid _ q0
  --> v : (L K.q).Valid
  have b := (BC.const (1.1 * B - 1)).mul (bc_of_mem lip.continuous hφ)
  --> b : BC fun x => (1.1 * B - 1) * φ x
  have b' := b.comp continuous_abs
  --> b' : BC fun x => (1.1 * B - 1) * φ |x|
  have h1 := hS.energy _ (fun x => K.f x - φ |x|) (fun j => g j - K.c / 2 * mag a K.D (y j) ^ 2 + potential a K.D (y j)) _ v
    ((hF.time _).trans hq) (K.lipschitz_f.sub (lip.comp lipschitzWith_one_norm)) fun x j => by
      --> x : ℝ;  j : ι
      --> ⊢ |x| * mag a K.D (y j) ≤ K.f x - φ |x| + (g j - K.c / 2 * mag a K.D (y j) ^ 2 + potential a K.D (y j))
      rw [← abs_by_cases (K.f · = K.f x) rfl (K.f_neg x)]
      --> ⊢ |x| * mag a K.D (y j) ≤ K.f |x| - φ |x| + (g j - K.c / 2 * mag a K.D (y j) ^ 2 + potential a K.D (y j))
      linarith [l |x| (abs_nonneg x) j]
  --> h1 : value ≤ (((L K.q).parisi fun x => K.f x - φ |x|) + avg μ fun j => g j - K.c / 2 * mag a K.D (y j) ^ 2 + potential a K.D (y j) - potential a K.D (y j)) - dot a K.D K.D / 4 + ε
  have h2 := Parisi.parisi_le_add (Γ := 1.1) v K.lin_f (K.lin_f.sub ((bc_of_mem lip.continuous hφ).comp continuous_abs).lin)
    b'.tame (by norm_num) (fun s h => (hF.le _ s h).trans (Γ_le hF)) fun x => by
      --> x : ℝ  ⊢ Real.exp (1.1 * (K.f x - φ |x| - K.f x)) ≤ 1 + 1.1 * ((1.1 * B - 1) * φ |x|)
      obtain ⟨h0, h1⟩ := hφ |x|
      --> h0 : 0 ≤ φ |x|;  h1 : φ |x| ≤ B
      grw [sub_sub_cancel_left, mul_neg, Real.exp_neg, ← Real.add_one_le_exp, ← h1, inv_le_iff_one_le_mul₀ (by positivity)]
      --> ⊢ 1 ≤ (1 + 1.1 * ((1.1 * φ |x| - 1) * φ |x|)) * (1.1 * φ |x| + 1)
      linarith [pow_nonneg h0 3]
  --> h2 : ((L K.q).parisi fun x => K.f x - φ |x|) ≤ ((L K.q).parisi fun h => K.f h) + (L K.q).mean (fun h => K.f h) (fun x => (1.1 * B - 1) * φ |x|) 0
  rw [← (hF.law _ q0 _ _ K.terminal).mean _ b.tame, E_mul] at h2
  --> h2 : … ≤ ((L K.q).parisi fun h => K.f h) + (1.1 * B - 1) * (𝔉.law K.q K.f).E φ
  simp only [add_sub_cancel_right, avg_sub, avg_const_mul, ← hq] at h1
  --> h1 : value ≤ ((L K.q).parisi fun x => K.f x - φ |x|) + (avg μ g - K.c / 2 * K.q) - dot a K.D K.D / 4 + ε
  rw [State.F, hF.P, State.law]
  --> ⊢ value + (1 - 1.1 * B) * (𝔉.law K.q K.f).E φ ≤ (L K.q).parisi K.f - K.c * K.q / 2 - dot a K.D K.D / 4 + ε + avg μ g
  linarith

/-- The bound without a multiplier. -/
theorem value_le_F : value ≤ K.F + ε := by
  simpa [Law.E, avg_zero] using static_shift (g := fun _ => 0) (B := 0) hF hS hq (.const 0) (by simp) (by simp [legendre])

theorem static_le (i : L1 fun x => K.law.p x * φ x) (B0 : 0 ≤ B) (B1 : 0 ≤ 1 - 1.1 * B) (g0 : ∀ j, 0 ≤ g j) (hφ : ∀ x, φ x ≤ B)
    (l : ∀ x > 0, ∀ j, φ x + x * mag a K.D (y j) ≤ g j + (K.f x + potential a K.D (y j) - K.c * mag a K.D (y j) ^ 2 / 2)) :
    value + (1 - 1.1 * B) * K.law.E φ ≤ K.F + ε + avg μ g := by
  have (s : List ι) : ∃ (ψ : ℝ → ℝ) (C : NNReal), LipschitzWith C ψ ∧ (∀ x, ψ x ∈ Icc 0 B) ∧ (∀ x > 0, φ x ≤ ψ x) ∧ ∀ j ∈ s, ∀ x,
      ψ x ≤ K.f x + (g j + potential a K.D (y j) - K.c * mag a K.D (y j) ^ 2 / 2) - mag a K.D (y j) * x := by
    induction s with
    --> ⊢ ∃ ψ C, LipschitzWith C ψ ∧ (∀ (x : ℝ), ψ x ∈ Icc 0 B) ∧ (∀ x > 0, φ x ≤ ψ x) ∧ ∀ j ∈ [], …
    | nil => exact ⟨_, _, .const B, fun _ => ⟨B0, le_rfl⟩, fun x _ => hφ x, nofun⟩
    | cons j s ih =>
      --> j : ι
      --> ih : ∃ ψ C, LipschitzWith C ψ ∧ (∀ (x : ℝ), ψ x ∈ Icc 0 B) ∧ (∀ x > 0, φ x ≤ ψ x) ∧ ∀ j ∈ s, ∀ (x : ℝ), ψ x ≤ K.f x + (g j + potential a K.D (y j) - K.c * mag a K.D (y j) ^ 2 / 2) - mag a K.D (y j) * x
      --> ⊢ ∃ ψ C, LipschitzWith C ψ ∧ (∀ (x : ℝ), ψ x ∈ Icc 0 B) ∧ (∀ x > 0, φ x ≤ ψ x) ∧ ∀ j_1 ∈ j :: s, ∀ (x : ℝ), ψ x ≤ K.f x + (g j_1 + potential a K.D (y j_1) - K.c * mag a K.D (y j_1) ^ 2 / 2) - mag a K.D (y j_1) * x
      obtain ⟨ψ, C, lip, m, lo, hi⟩ := ih
      --> ψ : ℝ → ℝ;  C : NNReal;  lip : LipschitzWith C ψ;  m : ∀ (x : ℝ), ψ x ∈ Icc 0 B
      --> lo : ∀ x > 0, φ x ≤ ψ x
      --> hi : ∀ j ∈ s, ∀ (x : ℝ), ψ x ≤ K.f x + (g j + potential a K.D (y j) - K.c * mag a K.D (y j) ^ 2 / 2) - mag a K.D (y j) * x
      refine ⟨fun x => min _ (ψ x), _, .min ((K.lipschitz_f.add (.const _)).sub (lipschitzWith_smul (mag a K.D (y j)))) lip,
        fun x => ⟨le_min ?_ (m x).1, min_le_of_right_le (m x).2⟩, fun x x0 => le_min ?_ (lo x x0),
        List.forall_mem_cons.2 ⟨fun _ => min_le_left .., fun j h x => min_le_of_right_le (hi j h x)⟩⟩ <;> rw [smul_eq_mul]
      --> x : ℝ
      --> ⊢ 0 ≤ K.f x + (g j + potential a K.D (y j) - K.c * mag a K.D (y j) ^ 2 / 2) - mag a K.D (y j) * x
      exacts [by linarith only [legendre K.toSite (y j) x, g0 j], by linarith only [l x x0 j]]
  obtain ⟨ψ, C, lip, m, lo, hi⟩ := this Finset.univ.toList
  --> ψ : ℝ → ℝ;  C : NNReal;  lip : LipschitzWith C ψ;  m : ∀ (x : ℝ), ψ x ∈ Icc 0 B
  --> lo : ∀ x > 0, φ x ≤ ψ x
  --> hi : ∀ j ∈ Finset.univ.toList, ∀ (x : ℝ), ψ x ≤ K.f x + (g j + potential a K.D (y j) - K.c * mag a K.D (y j) ^ 2 / 2) - mag a K.D (y j) * x
  grw [Law.E, hmono (fun h hh => mul_le_mul_of_nonneg_left (lo h hh) (K.law.p_nonneg h)) i (K.law.l1_mul _ (bc_of_mem lip.continuous m).tame)]
  --> ⊢ value + (1 - 1.1 * B) * ∫ (h : ℝ) in Ioi 0, K.law.p h * ψ h ≤ K.F + ε + avg μ g
  exact static_shift hF hS hq lip m fun x _ j => by linarith only [hi j (by simp) x]

/-- The test function is `t A(x)² - ∫_{s > x} (2t A A' - z (s - x))₊`. -/
theorem static (X : Site a N) (hu : ∀ h > 0, 0 ≤ K.law.u h) (d : ∀ h, HasDerivAt A (-A' h) h) (cA' : Continuous A') (hA : ∀ h, A h ∈ Icc 0 B)
    (hX : ∀ h ≥ 0, K.m h ≤ X.m h ∧ A' h ∈ Icc 0 (k * h * X.z h)) (l : ∀ j, ∃ h, X.m h = mag a K.D (y j) ∧ ∀ x ≥ h, A x ^ 2 ≤ g j)
    (t0 : 0 ≤ t) (k0 : 0 ≤ k) (k1 : 2 * t * k * B ≤ 1) (B1 : 0 ≤ 1 - 1.1 * (t * B ^ 2)) :
    value + (1 - 1.1 * (t * B ^ 2)) * ((t - 2 / 3 * t ^ 2 * k * B) * K.law.E (A · ^ 2)) ≤ K.F + ε + t * avg μ g := by
  have bA := bc_of_mem (continuous_of_deriv d) hA
  --> bA : BC A
  have A0 h := (hA h).1
  --> A0 : ∀ (h : ℝ), 0 ≤ A h
  have b0 h (hh : 0 ≤ h) : 0 ≤ 2 * t * A h * A' h := by have := A0 h; have := (hX h hh).2.1; /-> this✝ : 0 ≤ A h;  this : 0 ≤ A' h -/ positivity
  have d₂ h : HasDerivAt (-t * A · ^ 2) (2 * t * A h * A' h) h := (((d h).fun_pow 2).const_mul _).congr_deriv (by ring)
  have ib := (l1_of_deriv (B := 0) d₂ (by fun_prop) fun h hh => ⟨b0 h hh, by linear_combination t * sq_nonneg (A h)⟩).abs.1
  --> ib : Integrable (fun x => |2 * t * A x * A' x|) (volume.restrict (Ioi 0))
  let r s x := ramp (2 * t * A s * A' s) (X.z s) s x
  have r0 s x : r s x ∈ _ := ramp_mem (X.z_pos s).le
  --> r0 : ∀ (s x : ℝ), r s x ∈ Icc 0 |2 * t * A s * A' s|
  have rm : Measurable r.uncurry := (bdd_below measurable_fst measurable_snd).1.mul (Continuous.measurable (by fun_prop))
  have i : Integrable (fun s x => K.law.p x * r s x).uncurry _ := (ib.mul_prod K.law.l1_p.1).mono'
    ((K.law.continuous_p.measurable.comp measurable_snd).mul rm).aestronglyMeasurable <| .of_forall fun (s, x) =>
      (abs_of_nonneg (mul_nonneg (K.law.p_nonneg x) (r0 s x).1)).trans_le ((mul_comm ..).trans_le (mul_le_mul_of_nonneg_right (r0 s x).2 (K.law.p_nonneg x)))
  --> i : Integrable (Function.uncurry fun s x => K.law.p x * r s x) ((volume.restrict (Ioi 0)).prod (volume.restrict (Ioi 0)))
  have i₂ := K.law.l1_mul _ (bA.pow 2).tame
  --> i₂ : L1 fun h => K.law.p h * A h ^ 2
  have loss := integral_le_of_deriv (B := 0) (fun h => (((d h).fun_pow 3).fun_mul (K.law.continuous_p.integral_hasStrictDerivAt 0 h).hasDerivAt).const_mul
    (-2 / 3 * t ^ 2 * k)) (.sub (f := fun s => K.law.E (r s)) ⟨i.integral_prod_left⟩ (i₂.bdd_mul (.const (2 / 3 * t ^ 2 * k * B)))) fun h hh => by
      --> h : ℝ;  hh : h ≥ 0
      --> ⊢ K.law.E (r h) - 2 / 3 * t ^ 2 * k * B * (K.law.p h * A h ^ 2) ≤ -2 / 3 * t ^ 2 * k * ((↑3 * A h ^ (3 - 1) * -A' h * ∫ (x : ℝ) in 0..h, K.law.p x) + A h ^ 3 * K.law.p h) ∧ -2 / 3 * t ^ 2 * k * (A h ^ 3 * ∫ (x : ℝ) in 0..h, K.law.p x) - -2 / 3 * t ^ 2 * k * (A 0 ^ 3 * ∫ (x : ℝ) in 0..0, K.law.p x) ≤ 0
      have := A0 h
      --> this : 0 ≤ A h
      have := K.law.p_nonneg h
      --> this : 0 ≤ K.law.p h
      constructor
      --> ⊢ K.law.E (r h) - 2 / 3 * t ^ 2 * k * B * (K.law.p h * A h ^ 2) ≤ -2 / 3 * t ^ 2 * k * ((↑3 * A h ^ (3 - 1) * -A' h * ∫ (x : ℝ) in 0..h, K.law.p x) + A h ^ 3 * K.law.p h)
      · linear_combination 2 / 3 * t ^ 2 * k * K.law.p h * A h ^ 2 * (hA h).2 + (E_ramp_le (k := 2 * t * k * A h) K.law hu (X.z_pos h) hh
          ⟨by positivity, by grw [(hA h).2, k1]⟩ ⟨b0 h hh, by linear_combination 2 * t * A h * (hX h hh).2.2⟩).trans_eq' (show _ = K.law.E (r h) from rfl)
      --> ⊢ -2 / 3 * t ^ 2 * k * (A h ^ 3 * ∫ (x : ℝ) in 0..h, K.law.p x) - -2 / 3 * t ^ 2 * k * (A 0 ^ 3 * ∫ (x : ℝ) in 0..0, K.law.p x) ≤ 0
      · rw [intervalIntegral.integral_same]
        --> ⊢ -2 / 3 * t ^ 2 * k * (A h ^ 3 * ∫ (x : ℝ) in 0..h, K.law.p x) - -2 / 3 * t ^ 2 * k * (A 0 ^ 3 * 0) ≤ 0
        linear_combination 2 / 3 * t ^ 2 * k * A h ^ 3 * intervalIntegral.integral_nonneg_of_forall (μ := volume) hh K.law.p_nonneg
  --> loss : ∫ (h : ℝ) in Ioi 0, K.law.E (r h) - 2 / 3 * t ^ 2 * k * B * (K.law.p h * A h ^ 2) ≤ 0
  rw [integral_sub (f := fun s => K.law.E (r s)) i.integral_prod_left (i₂.1.const_mul _), integral_const_mul, sub_nonpos] at loss
  --> loss : ∫ (a_1 : ℝ) in Ioi 0, K.law.E (r a_1) ≤ 2 / 3 * t ^ 2 * k * B * ∫ (a_1 : ℝ) in Ioi 0, K.law.p a_1 * A a_1 ^ 2
  have e x : K.law.p x * (t * A x ^ 2 - ∫ s in Ioi 0, r s x) = t * (K.law.p x * A x ^ 2) - ∫ s in Ioi 0, K.law.p x * r s x := by
    rw [integral_const_mul]; /-> ⊢ … = t * (K.law.p x * A x ^ 2) - K.law.p x * ∫ (a : ℝ) in Ioi 0, r a x -/ ring
  have l₀ x : t * A x ^ 2 - ∫ s in Ioi 0, r s x ≤ t * A x ^ 2 := sub_le_self _ (integral_nonneg fun s => (r0 s x).1)
  grw [← avg_const_mul, ← static_le (φ := fun x => t * A x ^ 2 - ∫ s in Ioi 0, r s x) hF hS hq
    (funext e ▸ ⟨(i₂.1.const_mul t).sub i.integral_prod_right⟩) (by positivity) B1]
  --> ⊢ … ≤ value + (1 - 1.1 * (t * B ^ 2)) * K.law.E fun x => t * A x ^ 2 - ∫ (s : ℝ) in Ioi 0, r s x
  · gcongr _ + _ * ?_
    --> ⊢ ((t - 2 / 3 * t ^ 2 * k * B) * K.law.E fun x => A x ^ 2) ≤ K.law.E fun x => t * A x ^ 2 - ∫ (s : ℝ) in Ioi 0, r s x
    simp only [Law.E, e]
    --> ⊢ (t - 2 / 3 * t ^ 2 * k * B) * ∫ (h : ℝ) in Ioi 0, K.law.p h * A h ^ 2 ≤ ∫ (h : ℝ) in Ioi 0, t * (K.law.p h * A h ^ 2) - ∫ (s : ℝ) in Ioi 0, K.law.p h * r s h
    grw [integral_sub (i₂.1.const_mul t), ← integral_integral_swap i, integral_const_mul, sub_mul, ← loss]
    --> ⊢ (t * …) - ∫ (a_1 : ℝ) in Ioi 0, K.law.E (r a_1) ≤ (t * ∫ (a_1 : ℝ) in Ioi 0, K.law.p a_1 * A a_1 ^ 2) - ∫ (x : ℝ) (y : ℝ) in Ioi 0, K.law.p y * r x y
    exacts [le_rfl, i.integral_prod_right]
  --> ⊢ ∀ (j : ι), 0 ≤ t * g j
  · exact fun j => (l j).elim fun h l => mul_nonneg t0 ((sq_nonneg _).trans (l.2 h le_rfl))
  --> ⊢ ∀ (x : ℝ), t * A x ^ 2 - ∫ (s : ℝ) in Ioi 0, r s x ≤ t * B ^ 2
  · exact fun x => (l₀ x).trans (mul_le_mul_of_nonneg_left (pow_le_pow_left₀ (A0 x) (hA x).2 2) t0)
  --> ⊢ ∀ x > 0, ∀ (j : ι), (t * A x ^ 2 - ∫ (s : ℝ) in Ioi 0, r s x) + x * mag a K.D (y j) ≤ t * g j + (K.f x + potential a K.D (y j) - K.c * mag a K.D (y j) ^ 2 / 2)
  intro x x0 j
  --> x : ℝ;  x0 : x > 0;  j : ι
  obtain ⟨h, e, l⟩ := l j
  --> h : ℝ;  e : X.m h = mag a K.D (y j);  l : ∀ x ≥ h, A x ^ 2 ≤ g j
  rcases le_total h x with o | o
  --> o : h ≤ x
  · linear_combination l₀ x + t * l x o + legendre K.toSite (y j) x
  --> o : x ≤ h
  replace i : IntegrableOn (r · x) (Ioi 0) := ib.mono' rm.of_uncurry_right.aestronglyMeasurable
    (.of_forall fun s => (abs_of_nonneg (r0 s x).1).trans_le (r0 s x).2)
  replace d s := ((d₂ s).fun_sub ((X.deriv_m s).fun_mul ((hasDerivAt_id' s).sub_const x))).fun_add (K.deriv_f s)
  --> d : ∀ (s : ℝ), HasDerivAt (fun i => -t * A i ^ 2 - X.m i * (i - x) + K.f i) (2 * t * A s * A' s - (X.z s * (s - x) + X.m s * 1) + K.m s) s
  have := intervalIntegral.sub_le_integral_of_hasDeriv_right_of_le o (continuous_of_deriv d).continuousOn (fun _ _ => (d _).hasDerivWithinAt)
    (i.mono_set fun _ m => x0.trans_le m.1) fun s m => by
      --> s : ℝ;  m : s ∈ Ioo x h  ⊢ 2 * t * A s * A' s - (X.z s * (s - x) + X.m s * 1) + K.m s ≤ r s x
      simp only [r, ramp, below, if_pos m.1]
      --> ⊢ 2 * t * A s * A' s - (X.z s * (s - x) + X.m s * 1) + K.m s ≤ 1 * max (2 * t * A s * A' s - X.z s * (s - x)) 0
      linear_combination le_max_left (2 * t * A s * A' s - X.z s * (s - x)) 0 + (hX s (x0.trans m.1).le).1
  --> this : -t * A h ^ 2 - X.m h * (h - x) + K.f h - (-t * A x ^ 2 - X.m x * (x - x) + K.f x) ≤ ∫ (y : ℝ) in x..h, r y x
  grw [intervalIntegral.integral_of_le o, setIntegral_mono_set i (.of_forall fun s => (r0 s x).1) (.of_forall fun _ m => x0.trans m.1)] at this
  --> this : … ≤ ∫ (x_1 : ℝ) in Ioi 0, r x_1 x
  linear_combination this + t * l h le_rfl + legendre K.toSite (y j) h + (h - x) * e

end QSK.Excess
end

section -- Excess.Compare
/-! The part `A = ⟨G, e⟩` of the susceptibility, and how `E A²` changes when `D` decreases or `q` increases. -/

namespace QSK.Excess

noncomputable section

open MeasureTheory Set Many Chain Ising Cavity QSK.Path

variable {a c h h' x s ε δ Γ : ℝ} {N : ℕ} {𝔉 : Family} {R : Parisi.Ref} {L : ℝ → Steps} {ι : Type*} [Fintype ι]
  {μ y : ι → ℝ} (D : ZMod N → ℝ) {K K' M : State 𝔉 a N}

theorem Γ_nonneg (K : State 𝔉 a N) : 0 ≤ 𝔉.Γ := (𝔉.lo_nonneg _ (K.seg K 0).mem).trans (nonempty_Icc.1 ⟨_, K.γ_mem K 0⟩)

/-- The indicator of `{D > 0}`. -/
def supp (τ : ZMod N) : ℝ := if 0 < D τ then 1 else 0

theorem supp_mem (τ : ZMod N) : supp D τ ∈ Icc 0 1 := by unfold supp; /-> ⊢ (if 0 < D τ then 1 else 0) ∈ Icc 0 1 -/ split_ifs <;> simp

variable [NeZero N]

def part (K : State 𝔉 a N) (h : ℝ) : ℝ := dot a (K.G · h) (supp D)

def part' (K : State 𝔉 a N) (h : ℝ) : ℝ := dot a (K.g · h) (supp D)

section
variable (K)

theorem part_nonneg (h : ℝ) : 0 ≤ part D K h := dot_nonneg K.ferro.1.le (K.G_nonneg · h) fun τ => (supp_mem D τ).1

theorem part_le (h : ℝ) : part D K h ≤ K.χ h :=
  mass_mono K.ferro.1.le fun τ => mul_le_of_le_one_right (K.G_nonneg τ h) (supp_mem D τ).2

theorem part'_nonneg (hh : 0 ≤ h) : 0 ≤ part' D K h := dot_nonneg K.ferro.1.le (K.g_nonneg · hh) fun τ => (supp_mem D τ).1

theorem part'_le (hh : 0 ≤ h) : part' D K h ≤ 2 * K.m h * K.z h * mass a (supp D) :=
  (mass_mono K.ferro.1.le fun τ => mul_le_mul_of_nonneg_right (K.g_le τ hh) (supp_mem D τ).1).trans_eq (mass_left ..)

theorem part_anti : AntitoneOn (part D K · ^ 2) (Ici 0) := fun _ hx _ hy l => pow_le_pow_left₀ (part_nonneg ..)
  (mass_mono K.ferro.1.le fun τ => mul_le_mul_of_nonneg_right (K.G_anti τ hx hy l) (supp_mem D τ).1) 2

theorem deriv_part₁ (h : ℝ) : HasDerivAt (part D K) (-part' D K h) h :=
  .congr_deriv (.const_mul a (.fun_sum fun τ _ => (K.deriv_G τ h).mul_const _)) (dot_neg' ..)

theorem deriv_part (h : ℝ) : HasDerivAt (part D K · ^ 2) (-(2 * part D K h * part' D K h)) h :=
  ((deriv_part₁ D K h).fun_pow 2).congr_deriv (by ring)

@[fun_prop] theorem bc_part : BC fun h => part D K h := by unfold part; /-> ⊢ BC fun h => dot a (fun x => K.G x h) (supp D) -/ fun_prop
@[fun_prop] theorem bc_part' : BC fun h => part' D K h := by unfold part'; /-> ⊢ BC fun h => dot a (fun x => K.g x h) (supp D) -/ fun_prop

end

theorem m_le_of_le (hD : K'.D ≤ K.D) (hq : K'.q = K.q) (hh : 0 ≤ h) : K.m h ≤ K'.m h := by
  have := (K'.rate_m K h).sub_le (x := 0) unitInterval.one_mem fun s _ => by
    --> s : ℝ;  x✝ : s ∈ Ico 0 1
    --> ⊢ -dot a (fun x => (K'.seg K s).g x h) (K.D - K'.D) / 2 - K'.γ K s * (K.q - K'.q) * (K'.seg K s).m h * (K'.seg K s).z h ≤ 0
    rw [hq]
    --> ⊢ … - K'.γ K s * (K.q - K.q) * (K'.seg K s).m h * (K'.seg K s).z h ≤ 0
    linarith [dot_nonneg K.ferro.1.le ((K'.seg K s).g_nonneg · hh) (sub_nonneg.2 hD)]
  --> this : (K'.seg K 1).m h - (K'.seg K 0).m h ≤ 1 * 0
  simpa [State.seg_one, State.seg_zero] using this

theorem E_part_of_le (hD : K'.D ≤ K.D) (hq : K'.q = K.q) : K'.law.E (part D M · ^ 2) ≤ K.law.E (part D M · ^ 2) := by
  have T S := Test.dot ((Sites.const M.toSite).test_G (S := S) fun s _ h => ⟨.const _, continuous_const,
    fun _ => hasDerivWithinAt_const .., hasDerivWithinAt_const .., hasDerivWithinAt_const ..⟩) a (supp D)
  --> T : ∀ (S : Set ℝ), Test S (fun s h => dot a (fun x => M.G x h) (supp D)) (fun s h => dot a (fun x => -M.g x h) (supp D)) fun s h => dot a (fun x => (dot a (fun x_1 => M.ℒ x x_1 h) fun x => 0) - 0 * M.m h * M.g x h) (supp D)
  have := (K'.rate_E K fun S _ _ => (T S).mul (T S)).le_sub (x := 0) unitInterval.one_mem fun s _ => by
    --> s : ℝ;  x✝ : s ∈ Ico 0 1  ⊢ (long)
    refine add_nonneg (by simp [hq, dot, Law.E]) (div_nonneg (dot_nonneg K.ferro.1.le (fun τ => ?_) (sub_nonneg.2 hD)) two_pos.le)
    --> τ : ZMod N
    --> ⊢ 0 ≤ (K'.seg K s).law.B (fun h => dot a (fun x => M.G x h) (supp D) * dot a (fun x => M.G x h) (supp D)) ((K'.seg K s).G τ)
    simpa only [sq, part] using Law.B_nonneg _ (part_anti D M) (Site.G_anti _ τ)
  --> this : 1 * 0 ≤ ((K'.seg K 1).law.E fun h => dot a (fun x => M.G x h) (supp D) * dot a (fun x => M.G x h) (supp D)) - (K'.seg K 0).law.E fun h => dot a (fun x => M.G x h) (supp D) * dot a (fun x => M.G x h) (supp D)
  simpa [State.seg_one, State.seg_zero, sq, part] using this

/-- `V_D(m)` is concave in `D`. -/
theorem part_le_χ (hs : 0 ≤ s) (hD : ∀ τ, K'.D τ = max (K.D τ - s) 0) (hq : K'.q = K.q) (e : K'.m h' = K.m h) :
    part K'.D K' h' ≤ K.χ h := by
  rcases hs.eq_or_lt with rfl | s0
  --> hs : 0 ≤ 0;  hD : ∀ (τ : ZMod N), K'.D τ = max (K.D τ - 0) 0
  · cases State.eq_of (funext fun τ => by simp [hD, K.ferro.3]) hq
    --> hq : K.q = K.q;  e : K.m h' = K.m h;  hD : ∀ (τ : ZMod N), K.D τ = max (K.D τ - 0) 0
    --> ⊢ part K.D K h' ≤ K.χ h
    exact K.m_mono.injective e ▸ part_le ..
  --> s0 : 0 < s
  have h1 := pressure_ge K.ferro.1 K.D K'.D (K.y h) (K'.y h')
  --> h1 : pressure a K.D (K.y h) + (K'.y h' - K.y h) * mag a K.D (K.y h) + mass a (K'.D - K.D) * mag a K.D (K.y h) ^ 2 / 2 + dot a (corr a K.D (K.y h)) (K'.D - K.D) / 2 ≤ pressure a K'.D (K'.y h')
  have h2 := pressure_ge K.ferro.1 K'.D K.D (K'.y h') (K.y h)
  --> h2 : pressure a K'.D (K'.y h') + (K.y h - K'.y h') * mag a K'.D (K'.y h') + mass a (K.D - K'.D) * mag a K'.D (K'.y h') ^ 2 / 2 + dot a (corr a K'.D (K'.y h')) (K.D - K'.D) / 2 ≤ pressure a K.D (K.y h)
  have h3 := mass_mono (D := fun τ => s * (K'.G τ h' * supp K'.D τ - K.G τ h)) K.ferro.1.le
    (D' := fun τ => K.G τ h * (K'.D - K.D) τ + K'.G τ h' * (K.D - K'.D) τ) fun τ => by
      --> τ : ZMod N
      --> ⊢ s * (K'.G τ h' * supp K'.D τ - K.G τ h) ≤ K.G τ h * (K'.D - K.D) τ + K'.G τ h' * (K.D - K'.D) τ
      rcases lt_or_ge s (K.D τ) with l | l
      --> l : s < K.D τ
      · simp [supp, hD, l, l.le]
        --> ⊢ K.G τ h * s + s * (K'.G τ h' - K.G τ h) ≤ K'.G τ h' * s
        linarith
      --> l : K.D τ ≤ s
      · simp [supp, hD, l]
        --> ⊢ K.G τ h * K.D τ ≤ K'.G τ h' * K.D τ + s * K.G τ h
        linarith [mul_le_mul_of_nonneg_left l (K.G_nonneg τ h), mul_nonneg (K'.G_nonneg τ h') (K.ferro.3 τ)]
  --> h3 : (mass a fun τ => s * (K'.G τ h' * supp K'.D τ - K.G τ h)) ≤ mass a fun τ => K.G τ h * (K'.D - K.D) τ + K'.G τ h' * (K.D - K'.D) τ
  rw [mass_left, mass_sub', mass_add', K.mass_G] at h3
  --> h3 : s * ((mass a fun τ => K'.G τ h' * supp K'.D τ) - K.χ h) ≤ (mass a fun τ => K.G τ h * (K'.D - K.D) τ) + mass a fun τ => K'.G τ h' * (K.D - K'.D) τ
  simp only [← dot_eq_mass, ← part.eq_1] at h3
  --> h3 : s * (part K'.D K' h' - K.χ h) ≤ dot a (fun τ => K.G τ h) (K'.D - K.D) + dot a (fun τ => K'.G τ h') (K.D - K'.D)
  rw [← Site.m, show mass a (_ - _) = _ from mass_sub' ..] at h1 h2
  --> h1 : pressure a K.D (K.y h) + (K'.y h' - K.y h) * K.m h + (mass a K'.D - mass a K.D) * K.m h ^ 2 / 2 + … ≤ pressure a K'.D (K'.y h')
  --> h2 : pressure a K'.D (K'.y h') + (K.y h - K'.y h') * K'.m h' + (mass a K.D - mass a K'.D) * K'.m h' ^ 2 / 2 + … ≤ pressure a K.D (K.y h)
  rw [e] at h2
  --> h2 : pressure a K'.D (K'.y h') + (K.y h - K'.y h') * K.m h + (mass a K.D - mass a K'.D) * K.m h ^ 2 / 2 + … ≤ pressure a K.D (K.y h)
  unfold Site.G at h3
  --> h3 : s * (part K'.D K' h' - K.χ h) ≤ dot a (fun τ => corr a K.D (K.y h) τ) (K'.D - K.D) + dot a (fun τ => corr a K'.D (K'.y h') τ) (K.D - K'.D)
  exact le_of_mul_le_mul_left (by linarith) s0

theorem le_ϑ (hΓ : 𝔉.Γ ≤ Γ) (l : K.q ≤ K'.q) : K.ϑ + mass a K.D - mass a K'.D - Γ * (K'.q - K.q) ≤ K'.ϑ := by
  have := (K.rate_c K').le_sub unitInterval.one_mem fun s _ =>
    neg_le_neg (mul_le_mul_of_nonneg_right ((K.γ_mem K' s).2.trans hΓ) (sub_nonneg.2 l))
  --> this : 1 * -(Γ * (K'.q - K.q)) ≤ (K.seg K' 1).c - (K.seg K' 0).c
  rw [K.seg_one, K.seg_zero] at this
  --> this : 1 * -(Γ * (K'.q - K.q)) ≤ K'.c - K.c
  unfold Site.ϑ
  --> ⊢ K.c - mass a K.D + mass a K.D - mass a K'.D - Γ * (K'.q - K.q) ≤ K'.c - mass a K'.D
  linarith

theorem part_sq_le (hs : 0 ≤ s) (hD : ∀ τ, K.D τ = max (M.D τ - s) 0) (hq : K.q = M.q) (hh : 0 ≤ h) :
    ∃ h', K.m h' = mag a M.D h ∧ ∀ x ≥ h', part K.D K x ^ 2 ≤ susc a M.D h ^ 2 := by
  obtain ⟨h', e⟩ : ∃ h', K.m h' = mag a M.D h :=
    have ⟨y, e⟩ := exists_field K.ferro.1 K.D (abs_mag_lt_one K.ferro.1 M.D h)
    ⟨_, by rw [Site.m, K.y_cavity y, e]⟩
  have := pow_le_pow_left₀ (part_nonneg ..) (part_le_χ hs hD hq (e.trans (congrArg _ (M.y_cavity h).symm))) 2
  --> this : part K.D K h' ^ 2 ≤ M.χ (h - M.ϑ * mag a M.D h) ^ 2
  have h0 := K.m_mono.le_iff_le.1 (K.m_zero.trans_le (e ▸ M.ferro.mag_nonneg hh : 0 ≤ K.m h'))
  --> h0 : 0 ≤ h'
  rw [Site.χ, M.y_cavity] at this
  --> this : part K.D K h' ^ 2 ≤ susc a M.D h ^ 2
  exact ⟨h', e, fun x l => (part_anti K.D K h0 (h0.trans l) l).trans this⟩

theorem z_mul_le (K : Site a N) (h : ℝ) : K.z h * (1 - K.c + dot a (corr a 0 0) K.D) ≤ 1 := by
  have := mul_le_mul_of_nonneg_left (K.ferro.susc_mul_le (K.y h)) (K.y'_pos h).le
  --> this : K.y' h * (susc a K.D (K.y h) * (1 - mass a K.D + dot a (corr a 0 0) K.D)) ≤ K.y' h * 1
  have e := K.y'_eq h
  --> e : K.y' h = 1 + K.ϑ * K.z h
  simp only [Site.z, Site.χ, Site.ϑ] at e ⊢
  --> e : K.y' h = 1 + (K.c - mass a K.D) * (susc a K.D (K.y h) * K.y' h)
  --> ⊢ susc a K.D (K.y h) * K.y' h * (1 - K.c + dot a (corr a 0 0) K.D) ≤ 1
  linear_combination this + e

/-- Crude bounds that hold for every state we meet. -/
structure Mild (K : State 𝔉 a N) : Prop where
  Γ : 𝔉.Γ ≤ 1.04
  q : 0 < K.q
  z_le : ∀ h, K.z h ≤ 2.45 ∧ K.z h * (1.04 * K.q) ≤ 1

namespace Mild
variable (hK : Mild K) (hF : 𝔉.Of R c L)
include hK hF

theorem law : K.law.Of (L K.q) K.f K.m := hF.law _ hK.q _ _ K.terminal

theorem u_nonneg (h : ℝ) (hh : 0 < h) : 0 ≤ K.law.u h := by
  refine (mul_nonneg ?_ (K.law.p_nonneg h)).trans ((hK.law hF).score h hh.le).1
  --> ⊢ 0 ≤ h / (L K.q).time - 𝔉.Γ * K.m h
  obtain ⟨ξ, -, e⟩ := mvt K.deriv_m 0 h
  --> ξ : ℝ;  e : K.m h - K.m 0 = (h - 0) * K.z ξ
  have q0 := hK.q
  --> q0 : 0 < K.q
  have m0 := K.m_nonneg hh.le
  --> m0 : 0 ≤ K.m h
  rw [K.m_zero, sub_zero] at e
  --> e : K.m h = (h - 0) * K.z ξ
  grw [hF.time, hK.Γ, sub_nonneg, le_div_iff₀ q0, e]
  --> ⊢ 1.04 * ((h - 0) * K.z ξ) * K.q ≤ h
  linarith [mul_le_mul_of_nonneg_left (hK.z_le ξ).2 hh.le]

theorem integral_n_le : ∫ h in Ioi 0, K.n h * -(2 * part D K h * part' D K h) ≤ 2.56 * K.law.E (part D K · ^ 2) := by
  have b : BC (part D K · ^ 2) := by fun_prop
  have b' : BC fun h => -(2 * part D K h * part' D K h) := by fun_prop
  have bz : BC K.z := by fun_prop
  trans K.law.B (part D K · ^ 2) K.z
  --> ⊢ ∫ (h : ℝ) in Ioi 0, K.n h * -(2 * part D K h * part' D K h) ≤ K.law.B (fun x => part D K x ^ 2) K.z
  · rw [K.law.B_eq (deriv_part D K) b' bz.bdd, ← integral_neg]
    --> ⊢ … ≤ ∫ (a_1 : ℝ) in Ioi 0, -(K.law.B (below a_1) K.z * -(2 * part D K a_1 * part' D K a_1))
    refine hmono (fun h hh => ?_) (K.l1_n.mul_bdd b'.bdd) ((K.law.l1_B bz.bdd).mul_bdd b'.bdd).neg
    --> h : ℝ;  hh : h > 0
    --> ⊢ K.n h * -(2 * part D K h * part' D K h) ≤ -(K.law.B (below h) K.z * -(2 * part D K h * part' D K h))
    rw [State.n]
    --> ⊢ (K.law.u h - K.law.B (below h) K.z) * -(2 * part D K h * part' D K h) ≤ …
    linarith [mul_nonneg (hK.u_nonneg hF h hh) (mul_nonneg (part_nonneg D K h) (part'_nonneg D K hh.le))]
  --> ⊢ K.law.B (fun x => part D K x ^ 2) K.z ≤ 2.56 * K.law.E fun x => part D K x ^ 2
  have x0 := K.law.E_nonneg fun h _ => sq_nonneg (part D K h)
  --> x0 : 0 ≤ K.law.E fun h => part D K h ^ 2
  have := Γ_nonneg K
  --> this : 0 ≤ 𝔉.Γ
  grw [(hK.law hF).cov _ _ b.bdd bz.bdd (part_anti D K) K.z_anti, ← mul_nonneg x0 (K.law.E_nonneg fun h _ => (K.z_pos h).le),
    K.law.E_mono (fun h _ => by grw [(hK.z_le h).1, mul_comm]) (b.mul bz).tame ((BC.const 2.45).mul b).tame, E_mul, sub_zero, hK.Γ]
  --> ⊢ 1.04 * (2.45 * K.law.E fun x => part D K x ^ 2) ≤ 2.56 * K.law.E fun x => part D K x ^ 2
  linarith

end Mild

theorem E_part_of_q (hF : 𝔉.Of R c L) (hD : K'.D = K.D) (hq : K.q ≤ K'.q) (hK : ∀ s ∈ Icc 0 1, Mild (K.seg K' s)) :
    K'.q ≤ K.q + 0.023 → (1 - 1.28 * (K'.q - K.q)) * K'.law.E (part D K' · ^ 2) ≤ K.law.E (part D K · ^ 2) := by
  intro l
  --> l : K'.q ≤ K.q + 23e-3
  have T {S γ} (W : K.Within K' S γ) := Test.dot ((K.sites_seg K').test_G W.moves) a (supp D)
  --> T : ∀ {S : Set ℝ} {γ : ℝ}, K.Within K' S γ → Test S (fun s h => dot a (fun x => (K.seg K' s).G x h) (supp D)) (fun s h => dot a (fun x => -(K.seg K' s).g x h) (supp D)) fun s h => dot a (fun x => dot a (fun x_1 => (K.seg K' s).ℒ x x_1 h) (K'.D - K.D) - -(γ * (K'.q - K.q)) * (K.seg K' s).m h * (K.seg K' s).g x h) (supp D)
  have := (((Rate.const 1).sub (Rate.id.mul_const (1.28 * (K'.q - K.q)))).mul <| K.rate_E K' fun _ _ W => ((T W).mul (T W)).congr
    (ψ₁ := fun s h => -(2 * part D (K.seg K' s) h * part' D (K.seg K' s) h)) (fun s h => by rw [dot_neg', part, part']; /-> x✝¹ : Set ℝ;  W : K.Within K' x✝¹ x✝;  s h : ℝ  ⊢ -dot a (fun x => (K.seg K' s).g x h) (supp D) * dot a (fun x => (K.seg K' s).G x h) (supp D) + dot a (fun x => (K.seg K' s).G x h) (supp D) * -dot a (fun x => (K.seg K' s).g x h) (supp D) = -(2 * dot a (fun x => (K.seg K' s).G x h) (supp D) * dot a (fun x => (K.seg K' s).g x h) (supp D)) -/ ring)
    fun _ _ => rfl).sub_le (x := 0) unitInterval.one_mem fun s hs => by
      --> s : ℝ;  hs : s ∈ Ico 0 1  ⊢ (long)
      have := sub_nonneg.2 hq
      --> this : 0 ≤ K'.q - K.q  ⊢ (long)
      have : 0 ≤ 1 - s * (1.28 * (K'.q - K.q)) := by linarith [mul_le_of_le_one_left this hs.2.le]
      grw [State.dE, (hK s (Ico_subset_Icc_self hs)).integral_n_le D hF]
      have z (f : ZMod N → ℝ) : dot a f (K'.D - K.D) = 0 := by simp [hD, dot]
      simp only [← part.eq_1, ← sq]
      rw [z, Law.E_congr (φ := fun _ => _ + _) (ψ := fun _ => 0), Law.E_const]
      --> ⊢ ((0 - 1 * (1.28 * (K'.q - K.q))) * (K.seg K' s).law.E fun h => part D (K.seg K' s) h ^ 2) + (1 - s * (1.28 * (K'.q - K.q))) * (0 + (K'.q - K.q) / 2 * (2.56 * (K.seg K' s).law.E fun h => part D (K.seg K' s) h ^ 2) + 0 / 2) ≤ 0
      · linarith [mul_nonneg (mul_nonneg hs.1 (sq_nonneg (K'.q - K.q))) ((K.seg K' s).law.E_nonneg fun h _ => sq_nonneg (part D (K.seg K' s) h))]
      · intro h _
        --> h : ℝ;  a✝ : h > 0  ⊢ (long)
        simp only [z, part, part', zero_sub]
        msplit
        ring
  --> this : (((1 - 1 * (1.28 * (K'.q - K.q))) * (K.seg K' 1).law.E fun h => dot a (fun x => (K.seg K' 1).G x h) (supp D) * dot a (fun x => (K.seg K' 1).G x h) (supp D)) - (1 - 0 * (1.28 * (K'.q - K.q))) * (K.seg K' 0).law.E fun h => dot a (fun x => (K.seg K' 0).G x h) (supp D) * dot a (fun x => (K.seg K' 0).G x h) (supp D)) ≤ 1 * 0
  simpa [State.seg_one, State.seg_zero, sq, part] using this

end

end QSK.Excess
end

section -- Excess.Width
/-! A completely monotone kernel cannot have much mass on a narrow superlevel set of a low level. -/

namespace QSK.Excess

open Finset Real Chain

variable {a u z : ℝ} {N n : ℕ} [NeZero N] {D : ZMod N → ℝ}

theorem tangent_pow (hz : 0 ≤ z) (n k : ℕ) : z * (k + 1 - 2.72 ^ k * z ^ n) ≤ n * (1 - z) := by
  rcases hz.eq_or_lt with rfl | z0
  --> hz : 0 ≤ 0  ⊢ 0 * (↑k + 1 - 2.72 ^ k * 0 ^ n) ≤ ↑n * (1 - 0)
  · simp
  --> z0 : 0 < z
  have := add_one_le_exp (k * 1 + n * log z)
  --> this : ↑k * 1 + ↑n * log z + 1 ≤ rexp (↑k * 1 + ↑n * log z)
  grw [exp_add, exp_nat_mul, exp_nat_mul, exp_log z0, ← one_sub_inv_le_log_of_pos z0, exp_one_lt_d9.le.trans (c := 2.72) (by norm_num)] at this
  --> this : ↑k * 1 + ↑n * (1 - z⁻¹) + 1 ≤ 2.72 ^ k * z ^ n
  linear_combination z * this + n * mul_inv_cancel₀ z0.ne'

theorem geom_le (hz : z ∈ Set.Icc 0 1) (hn : (1e5 : ℝ) ≤ n) : (∑ i ∈ range n, z ^ i - n * z ^ n) * (n * (1 - z) + 5) ≤ 2.297 * n := by
  have w0 := pow_nonneg hz.1 n
  --> w0 : 0 ≤ z ^ n
  have n0 := n.cast_nonneg (α := ℝ)
  --> n0 : 0 ≤ ↑n
  obtain ⟨x, ex, x0⟩ : ∃ x, n * (1 - z) = x ∧ 0 ≤ x := ⟨_, rfl, mul_nonneg n0 (sub_nonneg.2 hz.2)⟩
  rw [ex]
  --> ⊢ (∑ i ∈ range n, z ^ i - ↑n * z ^ n) * (x + 5) ≤ 2.297 * ↑n
  rcases le_total x 0.42 with l₀ | l₀
  --> l₀ : x ≤ 0.42
  · grw [sum_le_card_nsmul _ _ 1 fun _ _ => pow_le_one₀ hz.1 hz.2, card_range, nsmul_one]
    --> ⊢ (↑n - ↑n * z ^ n) * (x + 5) ≤ 2.297 * ↑n
    linear_combination n * (x + 5) * (ex + one_add_mul_sub_le_pow (neg_one_lt_zero.le.trans hz.1) n) + n * (x + 5.42) * l₀ + 0.0206 * n0
  --> l₀ : 0.42 ≤ x
  suffices 5 - 1.297 * x ≤ z ^ n * ((x + 1) * (x + 5)) from le_of_mul_le_mul_left (a := x)
    (by linear_combination (n : ℝ) * this + (x + 5) * (n * geom_sum_mul_neg z n - (∑ i ∈ range n, z ^ i) * ex)) (by linarith only [l₀])
  rcases le_total 4 x with l₃ | l₃
  --> l₃ : 4 ≤ x
  · exact le_trans (b := 0) (by linarith only [l₃]) (by positivity)
  --> l₃ : x ≤ 4
  have z1 : 0.9999 ≤ z := by linarith only [mul_le_mul_of_nonneg_left hn (sub_nonneg.2 hz.2), ex, l₃]
  have t (k : ℕ) : k + 1 - 2.72 ^ k * z ^ n ≤ 1.0002 * x := le_of_mul_le_mul_left (a := z)
    (by linarith only [tangent_pow hz.1 n k, ex, x0, mul_le_mul_of_nonneg_left z1 x0]) (by linarith only [z1])
  replace t k {l u} (hl : l ≤ x) (hu : x ≤ u) (c : ℝ) (c0 : 0 ≤ c := by norm_num) := add_le_add
    (mul_le_mul_of_nonneg_left (a := (x + 1) * (x + 5)) (t k) (by positivity))
    (show 0 ≤ (x - l) * (u - x) * (1.0002 * x + c) from mul_nonneg (mul_nonneg (sub_nonneg.2 hl) (sub_nonneg.2 hu)) (by positivity))
  --> t : ∀ (k : ℕ) {l u : ℝ}, l ≤ x → x ≤ u → ∀ (c : ℝ), autoParam (0 ≤ c) geom_le._auto_1_1 → (x + 1) * (x + 5) * (↑k + 1 - 2.72 ^ k * z ^ n) + 0 ≤ (x + 1) * (x + 5) * (1.0002 * x) + (x - l) * (u - x) * (1.0002 * x + c)
  rcases le_total x 1.4 with l₁ | l₁
  --> l₁ : x ≤ 1.4
  · linarith only [t 1 l₀ l₁ 5.821564, l₀, l₁]
  --> l₁ : 1.4 ≤ x
  rcases le_total x 2.4 with l₂ | l₂
  --> l₂ : x ≤ 2.4
  · linarith only [t 2 l₁ l₂ 6.80196, l₁, l₂]
  --> l₂ : 2.4 ≤ x
  · linarith only [t 3 l₂ l₃ 8.40248, l₂, l₃]

theorem cm_sum_le (hD : CM D) (hn : n ≤ N) (ha : a ∈ Set.Ioc 0 1e-5) (hN : 1000 ≤ a * N) (n₁ : 2.5 ≤ n * a) (n₂ : (n - 1) * a < 2.5) :
    0 ≤ 2.3 * ∑ i ∈ range N, D i * (1 - a * 2) ^ i + n * D n - ∑ i ∈ range n, D i := by
  refine hD.apply (fun D => 2.3 * ∑ i ∈ range N, D i * (1 - a * 2) ^ i + n * D n - ∑ i ∈ range n, D i) (fun z hz => ?_) fun _ _ _ => by
    --> ⊢ 2.3 * ∑ i ∈ range N, (fun p => x✝² * x✝¹ p + x✝ p) ↑i * (1 - a * 2) ^ i + ↑n * (fun p => x✝² * x✝¹ p + x✝ p) ↑n - ∑ i ∈ range n, (fun p => x✝² * x✝¹ p + x✝ p) ↑i = x✝² * (2.3 * ∑ i ∈ range N, x✝¹ ↑i * (1 - a * 2) ^ i + ↑n * x✝¹ ↑n - ∑ i ∈ range n, x✝¹ ↑i) + (2.3 * ∑ i ∈ range N, x✝ ↑i * (1 - a * 2) ^ i + ↑n * x✝ ↑n - ∑ i ∈ range n, x✝ ↑i)
    simp only [add_mul, mul_assoc, sum_add_distrib, ← mul_sum]
    --> ⊢ 2.3 * (x✝² * … + ∑ x ∈ range N, x✝ ↑x * (1 - a * 2) ^ x) + ↑n * (x✝² * x✝¹ ↑n + x✝ ↑n) - (x✝² * ∑ i ∈ range n, x✝¹ ↑i + ∑ x ∈ range n, x✝ ↑x) = x✝² * (2.3 * ∑ i ∈ range N, x✝¹ ↑i * (1 - a * 2) ^ i + ↑n * x✝¹ ↑n - ∑ i ∈ range n, x✝¹ ↑i) + (2.3 * ∑ x ∈ range N, x✝ ↑x * (1 - a * 2) ^ x + ↑n * x✝ ↑n - ∑ x ∈ range n, x✝ ↑x)
    ring
  --> z : ℝ;  hz : z ∈ Set.Icc 0 1
  --> ⊢ 0 ≤ 2.3 * ∑ i ∈ range N, mode z ↑i * (1 - a * 2) ^ i + ↑n * mode z ↑n - ∑ i ∈ range n, mode z ↑i
  obtain ⟨⟨z0, z1⟩, a0, a1⟩ := And.intro hz ha
  --> z0 : 0 ≤ z;  z1 : z ≤ 1;  a0 : 0 < a;  a1 : a ≤ 1e-5
  have n0 : (1e5 : ℝ) ≤ n := by linarith only [n₁, mul_le_mul_of_nonneg_left a1 n.cast_nonneg]
  have r0 : 0 ≤ 1 - a * 2 := by linarith only [a1]
  have p : (z * (1 - a * 2)) ^ N * 2000 ≤ 1 := by
    grw [z1, one_mul, show 2000 ≤ 1 + N * (a * 2) by linarith only [hN], one_add_mul_le_pow (by linarith only [a0]), ← mul_pow]
    --> ⊢ ((1 - a * 2) * (1 + a * 2)) ^ N ≤ 1
    exact pow_le_one₀ (by positivity) (by linarith only [sq_nonneg a])
  grw [sum_le_sum (s := range n) fun i hi => (mode_natCast z ((mem_range_le hi).trans hn)).trans_le
    (add_le_add_right (pow_le_pow_of_le_one z0 hz.2 (Nat.sub_le_sub_left (mem_range_le hi) N)) _),
    sum_add_distrib, mode_natCast z hn, sum_const, card_range, nsmul_eq_mul, ← sum_le_sum (s := range N) (f := ((z * (1 - a * 2)) ^ ·)) fun i hi =>
      (mul_pow ..).trans_le (mul_le_mul_of_nonneg_right ((le_add_of_nonneg_right (pow_nonneg z0 _)).trans (mode_natCast z (mem_range_le hi)).ge) (pow_nonneg r0 i))]
  --> ⊢ 0 ≤ 2.3 * ∑ i ∈ range N, (z * (1 - a * 2)) ^ i + ↑n * (z ^ n + z ^ (N - n)) - (∑ x ∈ range n, z ^ x + ↑n * z ^ (N - n))
  have e := geom_sum_mul_neg (z * (1 - a * 2)) N
  --> e : (∑ i ∈ range N, (z * (1 - a * 2)) ^ i) * (1 - z * (1 - a * 2)) = 1 - (z * (1 - a * 2)) ^ N
  have H0 : 0 ≤ ∑ i ∈ range N, (z * (1 - a * 2)) ^ i := by positivity
  generalize ∑ i ∈ range N, (z * (1 - a * 2)) ^ i = H at e H0
  --> H : ℝ;  e : H * (1 - z * (1 - a * 2)) = 1 - (z * (1 - a * 2)) ^ N;  H0 : 0 ≤ H
  --> ⊢ 0 ≤ 2.3 * H + ↑n * (z ^ n + z ^ (N - n)) - (∑ x ∈ range n, z ^ x + ↑n * z ^ (N - n))
  have : n * a * z ≤ 2.501 := (mul_le_of_le_one_right (by positivity) z1).trans (by linarith only [n₂, a1])
  have z2 := sub_nonneg.2 z1
  --> z2 : 0 ≤ 1 - z
  exact nonneg_of_mul_nonneg_right (a := n * (1 - z) + 5) (by
    --> ⊢ 0 ≤ (↑n * (1 - z) + 5) * (2.3 * H + ↑n * (z ^ n + z ^ (N - n)) - (∑ x ∈ range n, z ^ x + ↑n * z ^ (N - n)))
    linear_combination geom_le hz n0 + 2.3 / 1.0004 * ((n : ℝ) * (p / 2000 - e + 0.0004 * H * z1) + 2 * H * this) +
      (2.3 / 1.0004 * 0.9995 - 2.297) * n.cast_nonneg (α := ℝ)) (by positivity)

theorem sum_val_lt (hn : n ≤ N) (f : ZMod N → ℝ) : ∑ τ : ZMod N, (if τ.val < n then f τ else 0) = ∑ i ∈ range n, f i := by
  have := sum_val (N := N) fun i => if i ∈ range n then f i else 0
  --> this : (∑ τ, if τ.val ∈ range n then f ↑τ.val else 0) = ∑ n_1 ∈ range N, if n_1 ∈ range n then f ↑n_1 else 0
  rw [sum_ite_mem] at this
  --> this : (∑ τ, if τ.val ∈ range n then f ↑τ.val else 0) = ∑ i ∈ range N ∩ range n, f ↑i
  simpa [hn] using this

theorem cm_wide (hD : CM D) (ha : a ∈ Set.Ioc 0 1e-5) (hN : 1000 ≤ a * N)
    (l : 4.6 * dot a D ((1 - a * 2) ^ ·.val) < mass a fun τ => max (D τ - u) 0) : 5 ≤ mass a fun τ => if u < D τ then 1 else 0 := by
  have a0 := ha.1
  --> a0 : 0 < a
  have n₁ := (div_le_iff₀ a0).1 (Nat.le_ceil (2.5 / a))
  --> n₁ : 2.5 ≤ ↑⌈2.5 / a⌉₊ * a
  have n₂ := (lt_div_iff₀ a0).1 (sub_lt_iff_lt_add.2 (Nat.ceil_lt_add_one (a := 2.5 / a) (by positivity)))
  --> n₂ : (↑⌈2.5 / a⌉₊ - 1) * a < 2.5
  generalize ⌈2.5 / a⌉₊ = n at n₁ n₂
  --> n : ℕ;  n₁ : 2.5 ≤ ↑n * a;  n₂ : (↑n - 1) * a < 2.5
  have hn : 2 * n ≤ N := Nat.cast_le.1 (le_of_mul_le_mul_left (by push_cast; linarith [ha.2]) a0)
  rcases lt_or_ge u (D n) with h | h
  --> h : u < D ↑n
  · grw [← mass_mono (D := fun τ => if (τ + n).val < 2 * n then 1 else 0) a0.le, mass,
      sum_add_right _ fun τ : ZMod N => if τ.val < 2 * n then 1 else 0, sum_val_lt hn]
    --> ⊢ 5 ≤ a * ∑ i ∈ range (2 * n), 1
    · simp
      --> ⊢ 5 ≤ a * (2 * ↑n)
      linarith
    --> ⊢ ∀ (τ : ZMod N), (if (τ + ↑n).val < 2 * n then 1 else 0) ≤ if u < D τ then 1 else 0
    intro τ
    --> τ : ZMod N
    by_cases l : (τ + n).val < 2 * n
    --> l : (τ + ↑n).val < 2 * n
    · rw [if_pos l, if_pos (h.trans_le _)]
      --> ⊢ D ↑n ≤ D τ
      rcases le_total n (τ + n).val with l' | l'
      --> l' : n ≤ (τ + ↑n).val
      · simpa [l'] using cm_anti hD (τ := ((τ + n).val - n : ℕ)) (τ' := n) (by rw [cdist_natCast, cdist_natCast] <;> omega)
      --> l' : (τ + ↑n).val ≤ n
      · simpa [l', cm_even hD] using cm_anti hD (τ := (n - (τ + n).val : ℕ)) (τ' := n) (by rw [cdist_natCast, cdist_natCast] <;> omega)
    --> l : ¬(τ + ↑n).val < 2 * n
    · exact (if_neg l).trans_le (by positivity)
  --> h : D ↑n ≤ u
  let g (τ : ZMod N) := if τ.val < n then D τ - D n else 0
  have g0 τ : 0 ≤ g τ := iteInduction (fun l => sub_nonneg.2 (cm_anti hD (by rw [cdist_natCast hn, cdist]; omega))) fun _ => le_rfl
  grw [mass_mono (D' := fun τ => g τ + g (-τ)) a0.le, mass, sum_add_distrib, sum_reflect, sum_val_lt (by omega), sum_sub_distrib,
    sub_nonneg.1 (cm_sum_le hD (by omega) ha hN n₁ n₂), ← Chain.sum_val] at l
  --> l : … < a * (2.3 * ∑ τ, D ↑τ.val * (1 - a * 2) ^ τ.val + ↑n * D ↑n - ∑ x ∈ range n, D ↑n + (2.3 * ∑ τ, D ↑τ.val * (1 - a * 2) ^ τ.val + ↑n * D ↑n - ∑ x ∈ range n, D ↑n))
  · simp only [dot, ZMod.natCast_zmod_val, sum_const, card_range, nsmul_eq_mul] at l
    --> l : 4.6 * (a * ∑ x, D x * (1 - a * 2) ^ x.val) < a * (2.3 * ∑ x, D x * (1 - a * 2) ^ x.val + ↑n * D ↑n - ↑n * D ↑n + (2.3 * ∑ x, D x * (1 - a * 2) ^ x.val + ↑n * D ↑n - ↑n * D ↑n))
    linarith only [l]
  --> ⊢ ∀ (τ : ZMod N), max (D τ - u) 0 ≤ g τ + g (-τ)
  refine fun τ => max_le ?_ (add_nonneg (g0 _) (g0 _))
  --> τ : ZMod N  ⊢ D τ - u ≤ g τ + g (-τ)
  have e : g τ + g (-τ) = _ := (apply_cdist (f := fun τ => g τ + g (-τ)) (by simp [add_comm]) τ).symm
  --> e : g τ + g (-τ) = g ↑(cdist τ) + g (-↑(cdist τ))
  have c := cdist_natCast (two_mul_cdist_le τ)
  --> c : cdist ↑(cdist τ) = cdist τ
  grw [e, ← g0 (-_), ← apply_cdist (cm_even hD), ← h, add_zero]
  --> ⊢ D ↑(cdist τ) - D ↑n ≤ g ↑(cdist τ)
  refine iteInduction (fun _ => le_rfl) fun l => sub_nonpos.2 (cm_anti hD ?_)
  --> l : ¬(↑(cdist τ)).val < n  ⊢ cdist ↑n ≤ cdist ↑(cdist τ)
  grw [c, cdist_natCast hn, not_lt.1 l, ZMod.val_natCast, Nat.mod_le]

end QSK.Excess
end

section -- Excess.Main
/-! Step A: a `Solution` whose mass exceeds `c` can be traded for the state `((D - s)₊, q + s)` with `ϑ = 0`. -/

namespace QSK.Excess

open Set Many Chain Ising Cavity QSK.Path

variable {a c s ε δ β : ℝ} {N : ℕ} {𝔉 : Family} {R : Parisi.Ref} {L : ℝ → Steps} {ι : Type*} [Fintype ι]
  {μ y : ι → ℝ} {K K' M : State 𝔉 a N}

/-- `M` is `K` with the level `q` raised, and the full overlap `D + q` kept wherever possible. -/
structure Raise (K M : State 𝔉 a N) : Prop where
  q : K.q ≤ M.q
  D : ∀ τ, M.D τ = max (K.D τ - (M.q - K.q)) 0

theorem exists_cut (K : State 𝔉 a N) (s : ℝ) {q : ℝ} (hq : q ∈ 𝔉.I) : ∃ M : State 𝔉 a N, M.q = q ∧ ∀ τ, M.D τ = max (K.D τ - s) 0 :=
  ⟨𝔉.state _ q ⟨K.ferro.1, K.ferro.2, fun _ => le_max_right ..⟩ hq, rfl, fun _ => rfl⟩

variable [NeZero N]

theorem susc_le_of_le (l : M.D ≤ K.D) : susc a M.D 0 ≤ susc a K.D 0 :=
  (inv_le_inv₀ (K.ferro.susc_pos 0) (M.ferro.susc_pos 0)).1 <| by
    --> ⊢ (susc a K.D 0)⁻¹ ≤ (susc a M.D 0)⁻¹
    simpa [mass] using K.ferro.inv_susc_le M.ferro le_rfl (by simpa) 0

namespace Raise
variable (r : Raise K M)
include r

theorem D_le : M.D ≤ K.D := fun τ => by simp [r.D, r.q, K.ferro.3]

theorem cut (l : M.q ≤ s) (τ : ZMod N) : max (M.D τ - (s - M.q)) 0 = max (K.D τ - (s - K.q)) 0 := by
  rw [r.D, ← max_sub_sub_right, max_assoc, max_eq_right (a := 0 - _) (by linarith), sub_sub, sub_add_sub_cancel']

theorem after (r' : Raise K K') (l : M.q ≤ K'.q) : Raise M K' := ⟨l, fun τ => by rw [r.cut l, r'.D]⟩

theorem width_le : mass a (supp M.D) ≤ mass a (supp K.D) := mass_mono K.ferro.1.le fun τ => by
  --> ⊢ supp M.D τ ≤ supp K.D τ
  by_cases h : 0 < M.D τ
  --> h : 0 < M.D τ
  exacts [by simp [supp, h, h.trans_le (r.D_le τ)], (if_neg h).trans_le (supp_mem ..).1]

theorem ϑ_le (hΓ : 𝔉.Γ ≤ 1.04) (w : 5 ≤ mass a (supp M.D)) : K.ϑ + 3.96 * (M.q - K.q) ≤ M.ϑ := by
  have := mass_mono (D := fun τ => M.D τ + supp M.D τ * (M.q - K.q)) (D' := K.D) K.ferro.1.le fun τ => by
    --> τ : ZMod N  ⊢ M.D τ + supp M.D τ * (M.q - K.q) ≤ K.D τ
    rcases lt_or_ge (M.q - K.q) (K.D τ) with l | l
    --> l : M.q - K.q < K.D τ
    · simp [supp, r.D, l, l.le]
    --> l : K.D τ ≤ M.q - K.q
    · simp [supp, r.D, l, K.ferro.3]
  --> this : (mass a fun τ => M.D τ + supp M.D τ * (M.q - K.q)) ≤ mass a K.D
  rw [mass_add', mass_right] at this
  --> this : mass a M.D + mass a (supp M.D) * (M.q - K.q) ≤ mass a K.D
  linarith [le_ϑ hΓ r.q, mul_le_mul_of_nonneg_right w (sub_nonneg.2 r.q)]

theorem flow {P P' : ℝ → ℝ} (hΓ : 𝔉.Γ ≤ 1.04) (d : ∀ q, HasDerivAt P (P' q) q) (hβ : 0 ≤ β)
    (l : ∀ X, Raise K X → X.q ≤ M.q → P' X.q ≤ (X.Q - dot a X.R (supp X.D)) / 2 + β * (mass a (supp X.D) - 1.04)) :
    P M.q - P K.q ≤ M.F + β * M.ϑ - (K.F + β * K.ϑ) := by
  obtain ⟨T, hT⟩ : ∃ T : Finset (ZMod N), ∀ τ, 0 < K.D τ → K.D τ < M.q - K.q → τ ∈ T := ⟨.univ, by simp⟩
  induction T using Finset.strongInduction generalizing K M with | H T ih
  --> ih : ∀ t ⊂ T, ∀ {K M : State 𝔉 a N}, Raise K M → (∀ (X : State 𝔉 a N), Raise K X → X.q ≤ M.q → P' X.q ≤ (X.Q - dot a X.R (supp X.D)) / 2 + β * (mass a (supp X.D) - 1.04)) → (∀ (τ : ZMod N), 0 < K.D τ → K.D τ < M.q - K.q → τ ∈ t) → P M.q - P K.q ≤ M.F + β * M.ϑ - (K.F + β * K.ϑ)
  by_cases! h : ∃ τ, 0 < K.D τ ∧ K.D τ < M.q - K.q
  --> h : ∃ τ, 0 < K.D τ ∧ K.D τ < M.q - K.q
  · obtain ⟨τ, h0, h1⟩ := h
    --> τ : ZMod N;  h0 : 0 < K.D τ;  h1 : K.D τ < M.q - K.q
    obtain ⟨X, hq, hD⟩ := exists_cut K (K.D τ) (q := K.q + K.D τ) (𝔉.concave.1.ordConnected.out K.mem M.mem ⟨by linarith, by linarith⟩)
    --> X : State 𝔉 a N;  hq : X.q = K.q + K.D τ;  hD : ∀ (τ_1 : ZMod N), X.D τ_1 = max (K.D τ_1 - K.D τ) 0
    have r' : Raise K X := ⟨by linarith, by simpa [hq]⟩
    have ih := @ih _ (Finset.erase_ssubset (hT τ h0 h1))
    --> ih : ∀ {K M : State 𝔉 a N}, Raise K M → … → (∀ (τ_1 : ZMod N), 0 < K.D τ_1 → K.D τ_1 < M.q - K.q → τ_1 ∈ T.erase τ) → …
    have i1 := ih r' (fun Y h _ => l Y h (by linarith)) fun t t0 t1 =>
      Finset.mem_erase.2 ⟨by rintro rfl; linarith, hT t t0 (by linarith)⟩
    --> i1 : P X.q - P K.q ≤ X.F + β * X.ϑ - (K.F + β * K.ϑ)
    have i2 := ih (r'.after r (by linarith)) (fun Y h => l Y ?_) fun t t0 t1 => ?_
    --> i2 : P M.q - P X.q ≤ M.F + β * M.ϑ - (X.F + β * X.ϑ)
    · linarith
    --> Y : State 𝔉 a N;  h : Raise X Y  ⊢ Raise K Y
    · exact ⟨r'.q.trans h.q, fun t => by rw [h.D, r'.cut h.q]⟩
    --> t : ZMod N;  t0 : 0 < X.D t;  t1 : X.D t < M.q - X.q  ⊢ t ∈ T.erase τ
    · simp only [hD, lt_max_iff, lt_irrefl, or_false, max_lt_iff] at t0 t1
      --> t0 : 0 < K.D t - K.D τ;  t1 : K.D t - K.D τ < M.q - X.q ∧ 0 < M.q - X.q
      exact Finset.mem_erase.2 ⟨by rintro rfl; linarith, hT t (by linarith) (by linarith)⟩
  --> h : ∀ (τ : ZMod N), 0 < K.D τ → M.q - K.q ≤ K.D τ
  have := ((K.rate_of_within M (f := fun s => (K.seg M s).q) _ fun _ _ W s hs => (deriv_lerp (W.2 hs)).mono W.2 :).comp
    fun _ _ => d _).le ((K.rate_F M).add ((K.rate_ϑ M).const_mul β)) le_rfl unitInterval.one_mem fun s hs => ?_
  --> this : P (K.seg M 1).q - P (K.seg M 0).q ≤ (K.seg M 1).F + β * (K.seg M 1).ϑ - ((K.seg M 0).F + β * (K.seg M 0).ϑ)
  · simpa only [K.seg_one, K.seg_zero] using this
  --> s : ℝ;  hs : s ∈ Ico 0 1
  --> ⊢ P' (K.seg M s).q * (M.q - K.q) ≤ (dot a (K.seg M s).R (M.D - K.D) + (K.seg M s).Q * (M.q - K.q)) / 2 + β * (-(K.γ M s * (M.q - K.q)) - mass a (M.D - K.D))
  have hq := K.seg_q M (Ico_subset_Icc_self hs)
  --> hq : (K.seg M s).q = K.q + s * (M.q - K.q)
  have hD := K.seg_D M (Ico_subset_Icc_self hs)
  --> hD : (K.seg M s).D = K.D + s • (M.D - K.D)
  generalize K.seg M s = X at hq hD
  --> X : State 𝔉 a N;  hq : X.q = K.q + s * (M.q - K.q);  hD : X.D = K.D + s • (M.D - K.D)
  --> ⊢ P' X.q * (M.q - K.q) ≤ (dot a X.R (M.D - K.D) + X.Q * (M.q - K.q)) / 2 + …
  have x0 := sub_nonneg.2 r.q
  --> x0 : 0 ≤ M.q - K.q
  have rD := r.D
  --> rD : ∀ (τ : ZMod N), M.D τ = max (K.D τ - (M.q - K.q)) 0
  have x1 := mul_nonneg hs.1 x0
  --> x1 : 0 ≤ s * (M.q - K.q)
  have x2 := mul_le_of_le_one_left x0 hs.2.le
  --> x2 : s * (M.q - K.q) ≤ M.q - K.q
  have l := fun h => l X ⟨by linarith, h⟩ (by linarith)
  --> l : (∀ (τ : ZMod N), X.D τ = max (K.D τ - (X.q - K.q)) 0) → …
  generalize M.q - K.q = x at *
  --> x : ℝ;  hT : ∀ (τ : ZMod N), 0 < K.D τ → K.D τ < x → τ ∈ T;  h : ∀ (τ : ZMod N), 0 < K.D τ → x ≤ K.D τ
  --> hq : X.q = K.q + s * x;  x0 : 0 ≤ x;  rD : ∀ (τ : ZMod N), M.D τ = max (K.D τ - x) 0;  x1 : 0 ≤ s * x
  --> x2 : s * x ≤ x
  --> ⊢ P' X.q * x ≤ (dot a X.R (M.D - K.D) + X.Q * x) / 2 + β * (-(K.γ M s * x) - mass a (M.D - K.D))
  have e τ : X.D τ = max (K.D τ - (X.q - K.q)) 0 ∧ (M.D - K.D) τ = -x * supp X.D τ := by
    rcases (K.ferro.3 τ).eq_or_lt with e | e
    --> e : 0 = K.D τ
    · simp [supp, hD, hq, rD, ← e, x0, x1]
    --> e : 0 < K.D τ
    · have : s * x < K.D τ := (mul_le_mul_of_nonneg_left (h τ e) hs.1).trans_lt (mul_lt_of_lt_one_left e hs.2)
      simp [supp, hD, hq, rD, h τ e, this, this.le, ← sub_eq_add_neg]
  simp only [funext fun τ => (e τ).2, dot_eq_mass, mul_left_comm _ (-x), mass_left] at l ⊢
  --> l : … → P' X.q ≤ (X.Q - mass a fun τ => X.R τ * supp X.D τ) / 2 + β * (mass a (supp X.D) - 1.04)
  --> ⊢ P' X.q * x ≤ ((-x * mass a fun τ => X.R τ * supp X.D τ) + X.Q * x) / 2 + β * (-(K.γ M s * x) - -x * mass a (supp X.D))
  linarith [mul_le_mul_of_nonneg_right (l fun τ => (e τ).1) x0, mul_le_mul_of_nonneg_right ((K.γ_mem M s).2.trans hΓ) (mul_nonneg hβ x0)]

end Raise

theorem le_z (h : ℝ) (hs : 0 ≤ s) (e : K.ϑ = -s) :
    part K.D K h - s + s * (2 + s) / (2 * (1 + s) ^ 2) * (s + 1 - part K.D K h ^ 2) ≤ K.z h := by
  have h0 := part_nonneg K.D K h
  --> h0 : 0 ≤ part K.D K h
  have h1 := part_le K.D K h
  --> h1 : part K.D K h ≤ K.χ h
  generalize part K.D K h = A at *
  --> A : ℝ;  h0 : 0 ≤ A;  h1 : A ≤ K.χ h
  --> ⊢ A - s + s * (2 + s) / (2 * (1 + s) ^ 2) * (s + 1 - A ^ 2) ≤ K.z h
  trans A / (1 + s * A)
  --> ⊢ A - s + s * (2 + s) / (2 * (1 + s) ^ 2) * (s + 1 - A ^ 2) ≤ A / (1 + s * A)
  · refine (le_add_of_nonneg_right (b := (s ^ 2 * (A - 1) ^ 2 * ((2 + s) * A + 1) / (1 + s * A) + s ^ 3) / (2 * (1 + s) ^ 2)) (by positivity)).trans_eq ?_
    --> ⊢ … + (s ^ 2 * (A - 1) ^ 2 * ((2 + s) * A + 1) / (1 + s * A) + s ^ 3) / (2 * (1 + s) ^ 2) = A / (1 + s * A)
    field_simp
    --> ⊢ ((A - s) * 2 * (1 + s) ^ 2 + s * (2 + s) * (s + 1 - A ^ 2)) * (1 + A * s) + s ^ 2 * ((A - 1) ^ 2 * (A * (2 + s) + 1) + s * (1 + A * s)) = A * 2 * (1 + s) ^ 2
    ring
  --> ⊢ A / (1 + s * A) ≤ K.z h
  · exact (div_le_div_iff₀ (by positivity) (K.one_sub_pos h)).2 (by rw [e]; /-> ⊢ A * (1 - -s * K.χ h) ≤ K.χ h * (1 + s * A) -/ linarith)

theorem le_slope (hϑ : K.ϑ ∈ Icc (-0.09) 0) :
    ∃ l ∈ Icc (-K.ϑ / 2) (-K.ϑ), l * (1 - K.ϑ - K.law.E (part K.D K · ^ 2)) ≤ K.Q - dot a K.R (supp K.D) := by
  obtain ⟨s, es⟩ : ∃ s, K.ϑ = -s := ⟨_, (neg_neg _).symm⟩
  have s0 : 0 ≤ s := by linarith [hϑ.2]
  have s1 : s ≤ 0.09 := by linarith [hϑ.1]
  refine ⟨s * (2 + s) / (2 * (1 + s) ^ 2), ?_, ?_⟩
  --> ⊢ s * (2 + s) / (2 * (1 + s) ^ 2) ∈ Icc (-K.ϑ / 2) (-K.ϑ)
  · rw [mem_Icc, le_div_iff₀ (by positivity), div_le_iff₀ (by positivity), es]
    --> ⊢ - -s / 2 * (2 * (1 + s) ^ 2) ≤ s * (2 + s) ∧ s * (2 + s) ≤ - -s * (2 * (1 + s) ^ 2)
    constructor <;> linarith [mul_le_mul_of_nonneg_left s1 s0, mul_le_mul_of_nonneg_left s1 (sq_nonneg s), pow_nonneg s0 3]
  --> ⊢ s * (2 + s) / (2 * (1 + s) ^ 2) * (1 - K.ϑ - K.law.E fun x => part K.D K x ^ 2) ≤ K.Q - dot a K.R (supp K.D)
  have le_z h := le_z h s0 es
  --> le_z : ∀ (h : ℝ), part K.D K h - s + s * (2 + s) / (2 * (1 + s) ^ 2) * (s + 1 - part K.D K h ^ 2) ≤ K.z h
  generalize s * (2 + s) / (2 * (1 + s) ^ 2) = l at *
  --> l : ℝ;  le_z : ∀ (h : ℝ), part K.D K h - s + l * (s + 1 - part K.D K h ^ 2) ≤ K.z h
  --> ⊢ l * (1 - K.ϑ - K.law.E fun x => part K.D K x ^ 2) ≤ K.Q - dot a K.R (supp K.D)
  have : dot a (fun τ => K.law.E (K.G τ)) (supp K.D) - l * K.law.E (part K.D K · ^ 2) + K.law.E (fun _ => l * (s + 1) - s) ≤ K.law.E K.z := by
    imerge
    --> ⊢ ∫ (a_1 : ℝ) in Ioi 0, dot a (fun τ => K.law.p a_1 * K.G τ a_1) (supp K.D) - l * (K.law.p a_1 * part K.D K a_1 ^ 2) + K.law.p a_1 * (l * (s + 1) - s) ≤ ∫ (h : ℝ) in Ioi 0, K.law.p h * K.z h
    refine hmono fun h _ => ?_
    --> h : ℝ;  x✝ : h > 0
    --> ⊢ dot a (fun τ => K.law.p h * K.G τ h) (supp K.D) - l * (K.law.p h * part K.D K h ^ 2) + K.law.p h * (l * (s + 1) - s) ≤ K.law.p h * K.z h
    rw [dot_left, ← part]
    --> ⊢ K.law.p h * part K.D K h - l * (K.law.p h * part K.D K h ^ 2) + K.law.p h * (l * (s + 1) - s) ≤ K.law.p h * K.z h
    linarith [mul_le_mul_of_nonneg_left (le_z h) (K.law.p_nonneg h)]
  --> this : ((dot a (fun τ => K.law.E (K.G τ)) (supp K.D) - l * K.law.E fun x => part K.D K x ^ 2) + K.law.E fun x => l * (s + 1) - s) ≤ K.law.E K.z
  have e : dot a K.D (supp K.D) = K.c - K.ϑ := by
    rw [Site.ϑ, sub_sub_cancel, dot_eq_mass]
    --> ⊢ (mass a fun τ => K.D τ * supp K.D τ) = mass a K.D
    congr with τ
    --> τ : ZMod N  ⊢ K.D τ * supp K.D τ = K.D τ
    simpa [supp] using (K.ferro.3 τ).antisymm
  unfold State.R State.Q
  --> ⊢ … ≤ K.law.E K.z - K.c - dot a (fun τ => K.law.E (K.G τ) - K.D τ) (supp K.D)
  rw [dot_sub', e, es]
  --> ⊢ l * (1 - -s - K.law.E fun x => part K.D K x ^ 2) ≤ K.law.E K.z - K.c - (dot a (fun τ => K.law.E (K.G τ)) (supp K.D) - (K.c - -s))
  linarith [K.law.E_const (l * (s + 1) - s)]

theorem le_c (hF : 𝔉.Of R c L) (K : State 𝔉 a N) : c - 𝔉.Γ * max (K.q - R.q) 0 ≤ K.c := by
  rcases le_total R.q K.q with l | l
  --> l : R.q ≤ K.q
  · rw [K.c_eq, hF.c_eq _ l, max_eq_left (sub_nonneg.2 l)]
  --> l : K.q ≤ R.q
  obtain ⟨X, e, -⟩ := exists_cut K 0 (q := R.q) <| hF.I ▸
    ⟨R.q0, (hF.I ▸ K.mem).2.trans_le' (by have := Γ_nonneg K; /-> this : 0 ≤ 𝔉.Γ  ⊢ c - 𝔉.Γ * (R.q - R.q) ≤ c - 𝔉.Γ * (K.q - R.q) -/ gcongr)⟩
  --> X : State 𝔉 a N;  e : X.q = R.q
  have := (K.rate_c X).sub_le unitInterval.one_mem fun s _ =>
    neg_nonpos.2 (mul_nonneg ((𝔉.lo_nonneg _ (K.seg X s).mem).trans (K.γ_mem X s).1) (sub_nonneg.2 (e ▸ l)))
  --> this : (K.seg X 1).c - (K.seg X 0).c ≤ 1 * 0
  simpa [K.seg_one, K.seg_zero, X.c_eq, e, hF.c_eq, l] using this

variable (hF : 𝔉.Of R c L) (hΓ : 𝔉.Γ ≤ 1.04) (hS : Solution a K.D μ y ε δ) (hq : K.q = avg μ fun j => mag a K.D (y j) ^ 2)
  (hχ : mass a K.D - dot a (corr a 0 0) K.D ≤ 0.6336)
  (hz : ∀ X : State 𝔉 a N, X.q ∈ Icc K.q (K.q + 0.023) → max 0.4082 (1.04 * X.q) ≤ 0.977 - X.c + dot a (corr a 0 0) K.D)
include hF hΓ hS hq hχ hz

theorem Raise.E_part_le {t : ℝ} (r : Raise K M) (l : M.q ≤ K.q + 0.023) (w : 5 ≤ mass a (supp M.D)) (ht : t ∈ Icc 0 0.09) :
    t * (M.law.E (part M.D M · ^ 2) - (1 + 2 * δ + 1.41 * (M.q - K.q) + 0.726 * t)) ≤ 200 / 9 * (mass a (supp M.D) - 1.04) * (K.F + ε - value) := by
  have mild (X : State 𝔉 a N) (h1 : M.D ≤ X.D) (i : X.q ∈ Icc K.q M.q) : Mild X := by
    have := mass_mono (D := fun τ => corr a 0 0 τ * K.D τ) (D' := fun τ => corr a 0 0 τ * X.D τ + corr a 0 0 τ * 0.023) K.ferro.1.le fun τ =>
      (mul_le_mul_of_nonneg_left (by linarith only [le_of_max_le_left (r.D τ ▸ h1 τ), l])
        (Ferro.corr_nonneg ⟨K.ferro.1, K.ferro.2, fun _ => le_rfl⟩ 0 τ)).trans_eq (mul_add ..)
    --> this : (mass a fun τ => corr a 0 0 τ * K.D τ) ≤ mass a fun τ => corr a 0 0 τ * X.D τ + corr a 0 0 τ * 23e-3
    rw [mass_add', mass_right, ← dot_eq_mass, ← dot_eq_mass, show mass a _ = susc a (0 : ZMod N → ℝ) 0 from rfl] at this
    --> this : dot a (corr a 0 0) K.D ≤ dot a (corr a 0 0) X.D + susc a 0 0 * 23e-3
    have z h {x} (l : x ≤ max 0.4082 (1.04 * X.q)) : X.z h * x ≤ 1 := (mul_le_mul_of_nonneg_left (by
      --> h x : ℝ;  l : x ≤ max 0.4082 (1.04 * X.q)  ⊢ x ≤ 1 - X.c + dot a (corr a 0 0) X.D
      linarith only [l, hz X (Icc_subset_Icc_right ‹_› i), this, susc_bare_le (N := N) K.ferro.1 K.ferro.2]) (X.z_pos h).le).trans (z_mul_le _ h)
    exact ⟨hΓ, (hF.I ▸ X.mem).1, fun h => ⟨by linarith only [z h (le_max_left ..)], z h (le_max_right ..)⟩⟩
  obtain ⟨X, Xq, XD⟩ := exists_cut K (M.q - K.q) K.mem
  --> X : State 𝔉 a N;  Xq : X.q = K.q;  XD : ∀ (τ : ZMod N), X.D τ = max (K.D τ - (M.q - K.q)) 0
  have e : M.D = X.D := funext fun τ => by rw [r.D, XD]
  have i : X.q ∈ Icc K.q M.q := ⟨Xq.ge, Xq ▸ r.q⟩
  have hK := mild K r.D_le ⟨le_rfl, r.q⟩
  --> hK : Mild K
  have hX := mild X e.le i
  --> hX : Mild X
  have h1 := E_part_of_q X.D hF e i.2 fun s hs =>
    have e : M.D = (X.seg M s).D := by simp [X.seg_D M hs, e]
    mild _ e.le (lerp_mem (convex_Icc ..) i ⟨r.q, le_rfl⟩ s)
  --> h1 : M.q ≤ X.q + 23e-3 → ((1 - 1.28 * (M.q - X.q)) * M.law.E fun x => part X.D M x ^ 2) ≤ X.law.E fun x => part X.D X x ^ 2
  have h2 := E_part_of_le (M := X) X.D (e ▸ r.D_le) Xq
  --> h2 : (X.law.E fun x => part X.D X x ^ 2) ≤ K.law.E fun x => part X.D X x ^ 2
  replace h1 := (h1 (Xq ▸ l)).trans h2
  --> h1 : ((1 - 1.28 * (M.q - X.q)) * M.law.E fun x => part X.D M x ^ 2) ≤ K.law.E fun x => part X.D X x ^ 2
  have h3 {t} := static (t := t) (B := 2.73) (k := 4.9 * mass a (supp X.D)) hF hS hq X.toSite (hK.u_nonneg hF) (deriv_part₁ X.D X) (bc_part' ..).1
    (fun h => ⟨part_nonneg .., (part_le ..).trans <| show susc .. ≤ _ by
      linarith only [K.ferro.susc_mul_le 0, mul_le_mul_of_nonneg_left hχ (K.ferro.susc_pos 0).le, X.ferro.susc_le (X.y h), susc_le_of_le (M := X) (e ▸ r.D_le)]⟩)
    (fun h hh => ⟨m_le_of_le (e ▸ r.D_le) Xq hh, part'_nonneg _ _ hh, by
      --> ht : t✝ ∈ Icc 0 9e-2;  h : ℝ;  hh : h ≥ 0  ⊢ part' X.D X h ≤ 4.9 * mass a (supp X.D) * h * X.z h
      have := mass_nonneg K.ferro.1.le fun τ => (supp_mem X.D τ).1
      --> this : 0 ≤ mass a (supp X.D)
      have := X.z_pos h
      --> this : 0 < X.z h
      linear_combination part'_le X.D X hh + 2 * X.z h * mass a (supp X.D) * (X.m_le_mul hh + h * (hX.z_le 0).1)⟩)
    fun j => part_sq_le (sub_nonneg.2 r.q) XD Xq (hS.field_nonneg j)
  --> h3 : ∀ {t : ℝ}, 0 ≤ t → 0 ≤ 4.9 * mass a (supp X.D) → 2 * t * (4.9 * mass a (supp X.D)) * 2.73 ≤ 1 → 0 ≤ 1 - 1.1 * (t * 2.73 ^ 2) → value + (1 - 1.1 * (t * 2.73 ^ 2)) * ((t - 2 / 3 * t ^ 2 * (4.9 * mass a (supp X.D)) * 2.73) * K.law.E fun x => part X.D X x ^ 2) ≤ K.F + ε + t * avg μ fun j => susc a K.D (y j) ^ 2
  rw [e] at w ⊢
  --> w : 5 ≤ mass a (supp X.D)
  --> ⊢ t * ((M.law.E fun x => part X.D M x ^ 2) - …) ≤ 200 / 9 * (mass a (supp X.D) - 1.04) * (K.F + ε - value)
  rw [Xq] at h1
  --> h1 : ((1 - 1.28 * (M.q - K.q)) * M.law.E fun x => part X.D M x ^ 2) ≤ K.law.E fun x => part X.D X x ^ 2
  have Δ0 := sub_nonneg.2 (value_le_F hF hS hq)
  --> Δ0 : 0 ≤ K.F + ε - value
  have δ0 : 0 ≤ δ := hS.consistent.trans' (by positivity)
  have u0 := sub_nonneg.2 r.q
  --> u0 : 0 ≤ M.q - K.q
  have u1 := sub_le_iff_le_add'.2 l
  --> u1 : M.q - K.q ≤ 23e-3
  generalize mass a (supp X.D) = S, M.law.E (part X.D M · ^ 2) = x, K.law.E (part X.D X · ^ 2) = x', M.q - K.q = u at w h1 h3 u0 u1 ⊢
  --> S x x' u : ℝ;  w : 5 ≤ S;  h1 : (1 - 1.28 * u) * x ≤ x'
  --> h3 : ∀ {t : ℝ}, 0 ≤ t → 0 ≤ 4.9 * S → 2 * t * (4.9 * S) * 2.73 ≤ 1 → 0 ≤ 1 - 1.1 * (t * 2.73 ^ 2) → value + (1 - 1.1 * (t * 2.73 ^ 2)) * ((t - 2 / 3 * t ^ 2 * (4.9 * S) * 2.73) * x') ≤ …
  --> u0 : 0 ≤ u;  u1 : u ≤ 23e-3
  --> ⊢ t * (x - (1 + 2 * δ + 1.41 * u + 0.726 * t)) ≤ 200 / 9 * (S - 1.04) * (K.F + ε - value)
  have S0 : 0 < S := by linarith
  have S1 : 0 < S - 1.04 := by linarith
  refine (le_total _ 0).elim (fun h => (mul_nonpos_of_nonneg_of_nonpos ht.1 h).trans (by positivity)) fun x2 => ?_
  --> x2 : 0 ≤ x - (1 + 2 * δ + 1.41 * u + 0.726 * t)
  have x1 : 1 ≤ x := by linarith only [x2, δ0, u0, ht.1]
  obtain ⟨t, t0, rfl⟩ : ∃ s ≥ 0, s * (20.15 * (S - 1.04)) = t := ⟨_, div_nonneg ht.1 (by positivity), div_mul_cancel₀ _ (by positivity)⟩
  --> ⊢ t * (20.15 * (S - 1.04)) * (x - (1 + 2 * δ + 1.41 * u + 0.726 * (t * (20.15 * (S - 1.04))))) ≤ …
  have t1 := mul_le_mul_of_nonneg_left w t0
  --> t1 : t * 5 ≤ t * S
  have t2 : 0 ≤ 1 - 1.1 * (t * 2.73 ^ 2) := by linarith only [ht.2, t1]
  have t3 : 0 ≤ 1 - 8.918 * S * t := by linarith only [ht.2, t1]
  have t4 : 0.9404 ≤ 1 - (8.2 + 8.918 * S) * t := by linarith only [ht.2, t1, t0]
  have u2 : 0 ≤ 1 - 1.28 * u := by linarith only [u1]
  have x0 := zero_le_one.trans x1
  --> x0 : 0 ≤ x
  replace h3 := h3 t0 (by positivity) (by linarith only [ht.2, t1]) t2
  --> h3 : value + (1 - 1.1 * (t * 2.73 ^ 2)) * ((t - 2 / 3 * t ^ 2 * (4.9 * S) * 2.73) * x') ≤ K.F + ε + t * avg μ fun j => susc a K.D (y j) ^ 2
  grw [hS.ks, show (t - _) * x' = (1 - 8.918 * S * t) * (t * x') by ring, ← h1, ← mul_assoc,
    ← show 1 - (8.2 + 8.918 * S) * t ≤ (1 - 1.1 * (t * 2.73 ^ 2)) * (1 - 8.918 * S * t) by linarith only [t0, mul_nonneg (sq_nonneg t) S0.le]] at h3
  --> h3 : value + (1 - (8.2 + 8.918 * S) * t) * (t * ((1 - 1.28 * u) * x)) ≤ K.F + ε + t * (1 + δ)
  have : t * (0.9127 * (x - 1) - (δ + 1.28 * u + (8.2 + 8.918 * S) * t)) ≤ K.F + ε - value := by
    have := sub_nonneg.2 x1
    --> this : 0 ≤ x - 1
    have y : 0.9127 ≤ (1 - (8.2 + 8.918 * S) * t) * (1 - 1.28 * u) := by grw [← t4, u1]; /-> ⊢ 0.9127 ≤ 0.9404 * (1 - 1.28 * 23e-3) -/ norm_num
    linear_combination h3 + t * (x - 1) * y + 1.28 * (8.2 + 8.918 * S) * t ^ 2 * u0
  grw [← this, ← mul_assoc (_ * _) t, show t * (20.15 * _) = 200 / 9 * (S - 1.04) * t * 0.90675 by ring, mul_assoc _ 0.90675]
  --> ⊢ 200 / 9 * (S - 1.04) * t * (0.90675 * (x - (1 + 2 * δ + 1.41 * u + 0.726 * (200 / 9 * (S - 1.04) * t * 0.90675)))) ≤ 200 / 9 * (S - 1.04) * t * (0.9127 * (x - 1) - (δ + 1.28 * u + (8.2 + 8.918 * S) * t))
  exact mul_le_mul_of_nonneg_left (by linarith only [t1, t0, x2, δ0, u0]) (by positivity)

variable (hϑ : -0.09 ≤ K.ϑ)
include hϑ

theorem Raise.value_le (r : Raise K M) (w : 5 ≤ mass a (supp M.D)) (h0 : M.ϑ ≤ 0) : value ≤ M.F + ε + δ := by
  have Δ0 := sub_nonneg.2 (value_le_F hF hS hq)
  --> Δ0 : 0 ≤ K.F + ε - value
  have δ0 : 0 ≤ δ := hS.consistent.trans' (by positivity)
  have l : M.q ≤ K.q + 0.023 := by linarith [r.ϑ_le hΓ w]
  have d q := (hasDerivAt_id' q).const_sub M.q
  --> d : ∀ (q : ℝ), HasDerivAt (fun x => M.q - x) (-1) q
  have := r.flow (β := 100 / 9 * (K.F + ε - value)) hΓ
    (fun q => ((d q).const_mul (0.92 * (M.q - K.q) ^ 2 + δ)).fun_sub (((d q).fun_pow 3).const_mul 0.92)) (by positivity) fun X r' l' => ?_
  --> this : (0.92 * (M.q - K.q) ^ 2 + δ) * (M.q - M.q) - 0.92 * (M.q - M.q) ^ 3 - ((0.92 * (M.q - K.q) ^ 2 + δ) * (M.q - K.q) - 0.92 * (M.q - K.q) ^ 3) ≤ M.F + 100 / 9 * (K.F + ε - value) * M.ϑ - (K.F + 100 / 9 * (K.F + ε - value) * K.ϑ)
  · linarith [mul_le_mul_of_nonneg_left (add_le_add hϑ h0) Δ0, mul_le_mul_of_nonneg_left l δ0]
  --> X : State 𝔉 a N;  r' : Raise K X;  l' : X.q ≤ M.q
  --> ⊢ (0.92 * (M.q - K.q) ^ 2 + δ) * -1 - 0.92 * (↑3 * (M.q - X.q) ^ (3 - 1) * -1) ≤ (X.Q - dot a X.R (supp X.D)) / 2 + 100 / 9 * (K.F + ε - value) * (mass a (supp X.D) - 1.04)
  have w' := w.trans (r'.after r l').width_le
  --> w' : 5 ≤ mass a (supp X.D)
  have h1 := (r'.after r l').ϑ_le hΓ w
  --> h1 : X.ϑ + 3.96 * (M.q - X.q) ≤ M.ϑ
  have i : X.ϑ ∈ Icc (-0.09) 0 := ⟨by linarith [r'.ϑ_le hΓ w', r'.q], by linarith⟩
  obtain ⟨t, ⟨t0, t1⟩, h2⟩ := le_slope i
  --> t : ℝ;  h2 : t * (1 - X.ϑ - X.law.E fun x => part X.D X x ^ 2) ≤ X.Q - dot a X.R (supp X.D)
  --> t0 : -X.ϑ / 2 ≤ t;  t1 : t ≤ -X.ϑ
  have ht : t ∈ Icc 0 0.09 := ⟨by linarith, by linarith [i.1]⟩
  have t2 : 1.41 * (M.q - X.q) ≤ t := by linarith
  push_cast
  --> ⊢ (0.92 * (M.q - K.q) ^ 2 + δ) * -1 - 0.92 * (3 * (M.q - X.q) ^ 2 * -1) ≤ …
  linarith only [h2, δ0, r'.E_part_le hF hΓ hS hq hχ hz (l'.trans l) w' ht, mul_add_mul_le_mul_add_mul t1 t2, sq_nonneg t,
    mul_le_mul_of_nonneg_left ht.2 δ0, sq_nonneg (t - 2.6 * (M.q - K.q)), sq_nonneg (M.q - K.q), sq_nonneg (M.q - X.q),
    mul_le_mul_of_nonneg_left (h1.trans h0) (sub_nonneg.2 l')]

/-- **Step A.** -/
theorem exists_raise (cm : CM K.D) (ha : a ≤ 1e-5) (hN : 1000 ≤ a * N) (hl : 4.6 * dot a K.D ((1 - a * 2) ^ ·.val) < c - 1.04 * max (K.q + 0.023 - R.q) 0) :
    ∃ M, Raise K M ∧ K.ϑ + 3.96 * (M.q - K.q) ≤ M.ϑ ∧ M.ϑ = max K.ϑ 0 ∧ value ≤ M.F + ε + δ := by
  rcases le_total 0 K.ϑ with h0 | h0
  --> h0 : 0 ≤ K.ϑ
  · exact ⟨K, ⟨le_rfl, by simp [K.ferro.3]⟩, by simp, by simpa,
      le_add_of_le_of_nonneg (value_le_F hF hS hq) (hS.consistent.trans' (by positivity))⟩
  --> h0 : K.ϑ ≤ 0
  have w {M} (r : Raise K M) (l : M.q ≤ K.q + 0.023) (h : M.ϑ ≤ 0) : 5 ≤ mass a (supp M.D) := by
    refine (cm_wide cm ⟨K.ferro.1, ha⟩ hN (u := M.q - K.q) ?_).trans_eq (by simp [supp, mass, r.D])
    --> ⊢ (4.6 * dot a K.D fun x => (1 - a * 2) ^ x.val) < mass a fun τ => max (K.D τ - (M.q - K.q)) 0
    grw [← funext r.D, ← sub_nonpos.1 h, ← le_c hF, hΓ, l]
    --> ⊢ (4.6 * dot a K.D fun x => (1 - a * 2) ^ x.val) < c - 1.04 * max (K.q + 23e-3 - R.q) 0
    exact hl
  obtain ⟨X, Xq, XD⟩ := exists_cut K (0.023) (q := K.q + 0.023) <| by
    --> ⊢ K.q + 23e-3 ∈ 𝔉.I
    obtain ⟨h1, h2⟩ := hF.I ▸ K.mem
    --> h1 : 0 < K.q;  h2 : c - 𝔉.Γ * (K.q - R.q) < 1
    exact hF.I ▸ ⟨by positivity, by linarith [Γ_nonneg K]⟩
  --> X : State 𝔉 a N;  Xq : X.q = K.q + 23e-3;  XD : ∀ (τ : ZMod N), X.D τ = max (K.D τ - 23e-3) 0
  have r : Raise K X := ⟨by linarith, by simpa only [Xq, add_sub_cancel_left]⟩
  have ⟨t, _, e⟩ : (0 : ℝ) ∈ _ '' _ := intermediate_value_Icc zero_le_one ((K.rate_c X).1.fun_sub
    (BC.cont (f := fun t => mass a fun τ => max (K.D τ - (lerp K.q X.q t - K.q)) 0) (by fun_prop)).continuousOn)
    ⟨by simpa [K.seg_zero, lerp, K.ferro.3, Site.ϑ] using h0, by
      --> ⊢ 0 ≤ (K.seg X 1).c - mass a fun τ => max (K.D τ - (lerp K.q X.q 1 - K.q)) 0
      have : 0 ≤ X.ϑ := not_lt.1 fun h => by linarith [r.ϑ_le hΓ (w r Xq.le h.le)]
      simpa [K.seg_one, lerp, Xq, Site.ϑ, funext XD] using this⟩
  --> t : ℝ;  left✝ : t ∈ Icc 0 1
  --> e : (fun i => (K.seg X i).c - mass a fun τ => max (K.D τ - (lerp K.q X.q i - K.q)) 0) t = 0
  obtain ⟨M, Mq, MD⟩ := exists_cut K ((K.seg X t).q - K.q) (K.seg X t).mem
  --> M : State 𝔉 a N;  Mq : M.q = (K.seg X t).q
  --> MD : ∀ (τ : ZMod N), M.D τ = max (K.D τ - ((K.seg X t).q - K.q)) 0
  have i : M.q ∈ Icc K.q (K.q + 0.023) := Mq ▸ lerp_mem (convex_Icc ..) (by norm_num) (by norm_num [Xq]) t
  have r : Raise K M := ⟨i.1, Mq ▸ MD⟩
  have e : M.ϑ = 0 := by rw [Site.ϑ, M.c_eq, Mq, funext MD]; /-> ⊢ (𝔉.c (K.seg X t).q - mass a fun x => max (K.D x - ((K.seg X t).q - K.q)) 0) = 0 -/ exact e
  exact ⟨M, r, r.ϑ_le hΓ (w r i.2 e.le), by simpa [e], r.value_le hF hΓ hS hq hχ hz hϑ (w r i.2 e.le) e.le⟩

end QSK.Excess
end

section -- Fast.Tool
/-! The proof that the program written by tools/fast asserts the same as its source. See docs/Fast.md. -/

namespace QSK.Fast

variable {α : Type} {a b r : α} {f g : ℕ → α} {t lo hi j n v s : ℕ} {c : Prop}

def Within (t lo hi : ℕ) : Prop := lo ≤ t ∧ t < hi

theorem left (h : Within t lo hi) (w : hi.ble j) (e : a = r) : (if t < j then a else b) = r :=
  (if_pos (Nat.lt_of_lt_of_le h.2 (Nat.le_of_ble_eq_true w))).trans e

theorem right (h : Within t lo hi) (w : j.ble lo) (e : b = r) : (if t < j then a else b) = r :=
  (if_neg (Nat.not_lt.2 (Nat.le_trans (Nat.le_of_ble_eq_true w) h.1))).trans e

theorem at_tag (t : ℕ) (h : Within t t (t + 1) → ∀ i, f i = g i) : f = g := funext (h ⟨.refl, Nat.le.refl⟩)

theorem sum_at {_ : AddCommMonoid α} (t : ℕ) (h : Within t t (t + 1) → ∀ i, f i = g i) : (Finset.range n).sum f = (Finset.range n).sum g :=
  congrArg _ (at_tag t h)

theorem prod_at {_ : CommMonoid α} (t : ℕ) (h : Within t t (t + 1) → ∀ i, f i = g i) : (Finset.range n).prod f = (Finset.range n).prod g :=
  congrArg _ (at_tag t h)

theorem test (c : Prop) (_ : Decidable c) : ((if c then 0 else 1) = 0) = c :=
  propext ⟨fun h => Decidable.byContradiction fun w => Nat.one_ne_zero ((if_neg w).symm.trans h), fun h => if_pos h⟩

theorem all_at {f g : ℕ → ℕ} {d : Decidable (∀ i < n, f i = 0)} (t : ℕ) (h : Within t t (t + 1) → ∀ i, f i = g i) :
    ((if ∀ i < n, f i = 0 then 0 else 1) = 0) = ∀ i < n, g i = 0 :=
  (test _ d).trans (congrArg (∀ i < n, · i = 0) (at_tag t h))

/-- If `c` holds, then `r` is entry `v` of the table `f` of size `s`. -/
def Flat (c : Prop) (v s : ℕ) (f : ℕ → α) (r : α) : Prop := c → v < s ∧ f v = r

theorem Flat.one (f : ℕ → α) (i n : ℕ) : Flat (i < n) i n f (f i) := fun h => ⟨h, rfl⟩

theorem Flat.more {F : ℕ → ℕ → α} (h : Flat c v s F f) (i n : ℕ) : Flat (c ∧ i < n) (v * n + i) (s * n) (fun w => F (w / n) (w % n)) (f i) :=
  fun ⟨w, l⟩ => ⟨Nat.lt_of_lt_of_le (Nat.succ_mul v n ▸ Nat.add_lt_add_left l _) (Nat.mul_le_mul_right n (h w).1), by
    --> ⊢ (fun w => F (w / n) (w % n)) (v * n + i) = f i
    beta_reduce
    --> ⊢ F ((v * n + i) / n) ((v * n + i) % n) = f i
    rw [Nat.mul_add_mod_of_lt l, Nat.mul_comm, Nat.mul_add_div (Nat.zero_lt_of_lt l), Nat.div_eq_of_lt l, Nat.add_zero, (h w).2]⟩

theorem Flat.table {_ : Decidable c} (h : Flat c v s f r) (T : ℕ → α) (o : ℕ) (e : ∀ u, Within u o (o + s) → T u = f (u - o)) :
    (if c then T (o + v) else r) = r :=
  ite_eq_right_iff.2 fun w => by rw [e _ ⟨Nat.le_add_right .., Nat.add_lt_add_left (h w).1 o⟩, Nat.add_sub_cancel_left, (h w).2]

open Lean Meta

def short (c : Name) : String := (c.replacePrefix `Numerics .anonymous).toString

def kind (c : Name) (letters : String) : Bool := letters.toList.any fun x => (short c).startsWith s!"zz{x}"

/-- Replaces each use of the fast program's names by a variable named after its rule. -/
partial def holes (env : Environment) : Expr → Expr := Expr.replace fun e => do
  if let .letE _ _ _ b _ := e then
    unless b.hasLooseBVar 0 do return holes env (b.lowerLooseBVars 1 1)
  let x := ((e.eq?.map (·.2.1)).filter (kind ·.getAppFn.constName "pq")).getD e
  let c ← x.getAppFn.constName?
  guard ((privateToUserName c).getRoot == `Numerics)
  if let .thmInfo t ← env.find? c then
    guard (e.isConst && t.type.getUsedConstants.any (kind · "_fpqrs"))
    return holes env t.value
  guard (kind c "_fpqrs")
  let args := x.getAppArgs.map (holes env)
  return if kind c "qs" then mkAppN (.fvar ⟨c.appendIndexAfter args[0]!.nat?.get!⟩) (args.drop 1) else mkAppN (.fvar ⟨c⟩) args

structure Rule where
  (type fast slow proof : Expr)

/-- Adds the theorem that `a = b`. The kernel has to see that these are the sides of the rule. -/
def state (name a b : Name) (r : Rule) : MetaM Rule := do
  addDecl (.thmDecl {name, levelParams := [], type := mkApp3 (.const ``Eq [1]) r.type (mkConst a) (mkConst b), value := r.proof})
  return ⟨r.type, mkConst a, mkConst b, mkConst name⟩

mutual

partial def lower (type e : Expr) : StateT (Std.HashMap Name Rule) MetaM Rule := do
  let body := holes (← getEnv) e
  let xs := (collectFVars {} body).fvarIds
  let rules ← xs.mapM fun x => do
    let r ← (← get)[x.name]?.getDM (rule x.name)
    modifyGet fun s => (r, s.insert x.name r)
  let f := rules.foldr (fun r b => .lam `x r.type b .default) (body.abstract (xs.map .fvar))
  let type := rules.foldr (fun r b => .forallE `x r.type b .default) type
  return rules.foldl (init := ⟨type, f, f, mkApp2 (.const ``Eq.refl [1]) type f⟩) fun f a =>
    ⟨f.type.bindingBody!, f.fast.app a.fast, f.slow.app a.slow, mkApp8 (.const ``congr [1, 1]) a.type f.type.bindingBody! f.fast f.slow a.fast a.slow f.proof a.proof⟩

partial def rule (c : Name) : StateT (Std.HashMap Name Rule) MetaM Rule := do
  let after (h : Expr) := do
    let (type, a, b) := (← inferType h).eq?.get!
    let r ← lower type b
    return ⟨type, a, r.slow, mkApp6 (.const ``Eq.trans [1]) type a b r.slow h r.proof⟩
  if kind c "qrs" then return ← after (mkConst (.str `QSK.Fast (short c ++ if kind c "r" then "_eq" else "")))
  let d ← getConstInfoDefn c
  if kind c "p" then
    let (a, b, h) ← lambdaTelescope d.value fun xs e => do
      let e ← whnfCore e
      let h := mkApp2 (mkConst ``test) (e.getArg! 1) (e.getArg! 2)
      return (← mkLambdaFVars xs (mkNatEq (mkAppN (mkConst c) xs) (mkNatLit 0)), ← mkLambdaFVars xs (e.getArg! 1),
        ← xs.foldrM (fun x h => do mkFunExt (← mkLambdaFVars #[x] h)) h)
    return ← after (← mkExpectedTypeHint h (← mkEq a b))
  let r ← lower d.type d.value
  if kind c "f" then return {r with fast := mkConst c}
  state (`QSK.Fast ++ (short c ++ "_eq").toName) c (`Numerics ++ ((short c).drop 3).toName) r

end

def prove : MetaM Unit := do
  discard <| state `QSK.Fast.same `FastFacts `Facts (← (lower (.sort 0) (← getConstInfoDefn `FastFacts).value).run' {})

end QSK.Fast
end

section -- Floor.Zeta
/-! Lower bounds on `V_D'(m)`: its value at `D = 0`, and its derivative `m ζ` in `D`. -/

namespace QSK.Floor

open Set Real Problem Chain QSK.Path Local

variable {N : ℕ} [NeZero N] {a h k y μ α W : ℝ} {D G : ZMod N → ℝ}

theorem mag_bare_le (ha : 0 < a) (a1 : a ≤ 1) (hh : 0 ≤ h) {R : ℝ} (R0 : 0 ≤ R) (e : R ^ 2 = sinh (a * h) ^ 2 + a ^ 2) :
    R * mag a (0 : ZMod N → ℝ) h ≤ sinh (a * h) := by
  let T : Matrix Bool Bool ℝ := .of fun s t => hop a s t * (cosh (a * h) + Problem.sign s * sinh (a * h))
  have c := cosh_sq (a * h)
  --> c : cosh (a * h) ^ 2 = sinh (a * h) ^ 2 + 1
  have l : R ≤ cosh (a * h) := le_of_sq_le_sq (by linarith [pow_le_one₀ ha.le a1 (n := 2)]) (cosh_pos _).le
  have T2 : T * T = (2 * cosh (a * h)) • T - (1 - a ^ 2) • 1 := by
    ext s t
    --> s t : Bool  ⊢ (T * T) s t = ((2 * cosh (a * h)) • T - (1 - a ^ 2) • 1) s t
    cases s <;> cases t <;> simp [T, Matrix.mul_apply, hop, Problem.sign, -cosh_add_sinh] <;>
      first | ring1 | linear_combination (a ^ 2 - 1) * c
  have P (n : ℕ) : ∃ x z : ℝ, 0 ≤ z ∧ R * z ≤ x ∧ T ^ n = (x - cosh (a * h) * z) • 1 + z • T := by
    induction n with
    --> ⊢ ∃ x z, 0 ≤ z ∧ R * z ≤ x ∧ T ^ 0 = (x - cosh (a * h) * z) • 1 + z • T
    | zero => exact ⟨1, 0, by simp⟩
    | succ n ih =>
      --> ih : ∃ x z, 0 ≤ z ∧ R * z ≤ x ∧ T ^ n = (x - cosh (a * h) * z) • 1 + z • T
      --> ⊢ ∃ x z, 0 ≤ z ∧ R * z ≤ x ∧ T ^ (n + 1) = (x - cosh (a * h) * z) • 1 + z • T
      obtain ⟨x, z, z0, xz, ih⟩ := ih
      --> x z : ℝ;  z0 : 0 ≤ z;  xz : R * z ≤ x;  ih : T ^ n = (x - cosh (a * h) * z) • 1 + z • T
      refine ⟨cosh (a * h) * x + R ^ 2 * z, x + cosh (a * h) * z, by positivity [(mul_nonneg R0 z0).trans xz],
        by linarith [mul_le_mul_of_nonneg_left l (sub_nonneg.2 xz)], ?_⟩
      --> ⊢ T ^ (n + 1) = (cosh (a * h) * x + R ^ 2 * z - cosh (a * h) * (x + cosh (a * h) * z)) • 1 + (x + cosh (a * h) * z) • T
      rw [pow_succ, ih, add_mul, smul_mul_assoc, smul_mul_assoc, T2, one_mul, e]
      --> ⊢ (x - cosh (a * h) * z) • T + z • ((2 * cosh (a * h)) • T - (1 - a ^ 2) • 1) = (cosh (a * h) * x + (sinh (a * h) ^ 2 + a ^ 2) * z - …) • 1 + (x + cosh (a * h) * z) • T
      linear_combination (norm := module) z • c • (1 : Matrix Bool Bool ℝ)
  obtain ⟨x, z, -, xz, eN⟩ := P N
  --> x z : ℝ;  xz : R * z ≤ x;  eN : T ^ N = (x - cosh (a * h) * z) • 1 + z • T
  have w : siteWeight a (0 : ZMod N → ℝ) h = chainWeight T := funext fun σ => by
    --> σ : ZMod N → Bool  ⊢ siteWeight a 0 h σ = chainWeight T σ
    have (s : Bool) : exp (a * h * Problem.sign s) = cosh (a * h) + Problem.sign s * sinh (a * h) := by
      cases s <;> simp [Problem.sign, ← sub_eq_add_neg]
    simp [siteWeight, chainWeight, T, Finset.prod_mul_distrib, pathWeight, Finset.mul_sum, exp_sum, this]
  have s := sum_chainWeight_mul T Problem.sign (fun _ => 1) (0 : ZMod N)
  --> s : ∑ ω, chainWeight T ω * (Problem.sign (ω 0) * 1) = ((Matrix.diagonal Problem.sign * T ^ ZMod.val 0 * Matrix.diagonal fun x => 1) * T ^ (N - ZMod.val 0)).trace
  simp only [mul_one, ZMod.val_zero, pow_zero, Matrix.diagonal_one, Nat.sub_zero] at s
  --> s : ∑ x, chainWeight T x * Problem.sign (x 0) = (Matrix.diagonal Problem.sign * T ^ N).trace
  rw [mag, avg, ← mul_div_assoc, div_le_iff₀ (weight_site ha _ h).pos, w, s, sum_chainWeight, eN]
  --> ⊢ R * (Matrix.diagonal Problem.sign * ((x - cosh (a * h) * z) • 1 + z • T)).trace ≤ sinh (a * h) * ((x - cosh (a * h) * z) • 1 + z • T).trace
  simp [Matrix.trace, T, hop, Problem.sign, -cosh_add_sinh]
  --> ⊢ R * (x - cosh (a * h) * z + z * (cosh (a * h) + sinh (a * h)) + (-(z * (cosh (a * h) + -sinh (a * h))) + (cosh (a * h) * z - x))) ≤ sinh (a * h) * (x - cosh (a * h) * z + z * (cosh (a * h) + sinh (a * h)) + (x - cosh (a * h) * z + z * (cosh (a * h) + -sinh (a * h))))
  linarith [mul_le_mul_of_nonneg_left xz (sinh_nonneg_iff.2 (mul_nonneg ha.le hh))]

theorem bare_le (f : Fine a N) (μ0 : 0 ≤ μ) (y0 : 0.1 ≤ y) (e : y ^ 2 = 1 - μ ^ 2) :
    mag a (0 : ZMod N → ℝ) (0.9999999 * μ / y) ≤ μ := by
  have a0 := f.pos
  --> a0 : 0 < a
  have : 0 < y := by linarith
  have μ1 := (sq_le_one_iff₀ μ0).1 (sub_nonneg.1 (e ▸ sq_nonneg y))
  --> μ1 : μ ≤ 1
  have l : a * (0.9999999 * μ / y) ≤ 1e-8 := by grw [f.small, μ1, ← y0]; /-> ⊢ 1e-9 * (0.9999999 * 1 / 0.1) ≤ 1e-8 -/ norm_num
  have k {x : ℝ} (x0 : 0 ≤ x) (l : x ≤ 1e-8) : sinh x ≤ 1.0000001 * x := by
    have : |x| ≤ 1 := by linarith [abs_of_nonneg x0]
    linarith [sinh_eq x, le_of_abs_le (abs_exp_sub_one_sub_id_le this), add_one_le_exp (-x), mul_le_mul_of_nonneg_left l x0]
  have s : y * sinh (a * (0.9999999 * μ / y)) ≤ a * μ := by
    grw [k (by positivity) l]
    --> ⊢ y * (1.0000001 * (a * (0.9999999 * μ / y))) ≤ a * μ
    field_simp
    --> ⊢ 1.0000001 * 0.9999999 * μ ≤ μ
    linarith
  refine le_of_mul_le_mul_left ((mag_bare_le a0 (by linarith [f.small]) (by positivity) (sqrt_nonneg _) (sq_sqrt (by positivity))).trans
    (le_of_sq_le_sq ?_ (by positivity))) (by positivity)
  --> ⊢ sinh (a * (0.9999999 * μ / y)) ^ 2 ≤ (√(sinh (a * (0.9999999 * μ / y)) ^ 2 + a ^ 2) * μ) ^ 2
  rw [mul_pow, sq_sqrt (by positivity)]
  --> ⊢ sinh (a * (0.9999999 * μ / y)) ^ 2 ≤ (sinh (a * (0.9999999 * μ / y)) ^ 2 + a ^ 2) * μ ^ 2
  replace s := pow_le_pow_left₀ (by positivity) s 2
  --> s : (y * sinh (a * (0.9999999 * μ / y))) ^ 2 ≤ (a * μ) ^ 2
  rw [mul_pow, e] at s
  --> s : (1 - μ ^ 2) * sinh (a * (0.9999999 * μ / y)) ^ 2 ≤ (a * μ) ^ 2
  linarith only [s]

/-- The middle point is `s` between `0` and `τ`. Elsewhere it turns slowly from `τ` into `0`. -/
theorem le_middle (ha : 0 ≤ a) (G0 : ∀ s, 0 ≤ G s) (τ : ZMod N) (l : ∀ s : ZMod N, s.val < τ.val → W ≤ G s * G (τ - s)) :
    (N - τ.val) * (a * τ.val * W) + (N - 2 * τ.val) * (G τ * mass a G) ≤
      (N - τ.val) * mass a fun s => max (G τ * G s) (max (G τ * G (s - τ)) (G s * G (τ - s))) := by
  have e : (mass a fun s : ZMod N => if s.val < τ.val then W else 0) = a * τ.val * W := by
    rw [mass, sum_val fun s => if s < τ.val then W else 0]
    --> ⊢ (a * ∑ n ∈ Finset.range N, if n < τ.val then W else 0) = a * ↑τ.val * W
    simp only [← Finset.mem_range, Finset.sum_ite_mem]
    --> ⊢ a * ∑ i ∈ Finset.range N ∩ Finset.range τ.val, W = a * ↑τ.val * W
    simp [τ.val_le, mul_assoc]
  have e' : (mass a fun s => (s.val - τ.val) * G s + (N - τ.val - (s - τ).val) * G (s - τ)) = (N - 2 * τ.val) * mass a G := by
    rw [mass_add', add_comm, mass, sum_sub_right τ fun s => (N - τ.val - s.val) * G s, ← mass, ← mass_add', ← mass_left]
    --> ⊢ (mass a fun τ_1 => (↑N - ↑τ.val - ↑τ_1.val) * G τ_1 + (↑τ_1.val - ↑τ.val) * G τ_1) = mass a fun τ_1 => (↑N - 2 * ↑τ.val) * G τ_1
    exact mass_congr fun _ => by ring
  rw [mul_left_comm _ (G τ), ← e, ← e', ← mass_left, ← mass_left, ← mass_left, ← mass_add']
  --> ⊢ (mass a fun τ_1 => ((↑N - ↑τ.val) * if τ_1.val < τ.val then W else 0) + G τ * ((↑τ_1.val - ↑τ.val) * G τ_1 + (↑N - ↑τ.val - ↑(τ_1 - τ).val) * G (τ_1 - τ))) ≤ mass a fun τ_1 => (↑N - ↑τ.val) * max (G τ * G τ_1) (max (G τ * G (τ_1 - τ)) (G τ_1 * G (τ - τ_1)))
  refine mass_mono ha fun s => ?_
  --> s : ZMod N
  --> ⊢ ((↑N - ↑τ.val) * if s.val < τ.val then W else 0) + G τ * ((↑s.val - ↑τ.val) * G s + (↑N - ↑τ.val - ↑(s - τ).val) * G (s - τ)) ≤ (↑N - ↑τ.val) * max (G τ * G s) (max (G τ * G (s - τ)) (G s * G (τ - s)))
  generalize hM : max (G τ * G s) _ = M
  --> M : ℝ;  hM : max (G τ * G s) (max (G τ * G (s - τ)) (G s * G (τ - s))) = M  ⊢ … ≤ (↑N - ↑τ.val) * M
  obtain ⟨l₁, l₂, l₃⟩ := (max_le_iff.1 hM.le).imp_right max_le_iff.1
  --> l₁ : G τ * G s ≤ M;  l₂ : G τ * G (s - τ) ≤ M;  l₃ : G s * G (τ - s) ≤ M
  have v (s : ZMod N) : (0 : ℝ) ≤ N - s.val := sub_nonneg.2 (mod_cast s.val_le)
  split_ifs with h
  --> h : s.val < τ.val  ⊢ (↑N - ↑τ.val) * W + … ≤ (↑N - ↑τ.val) * M
  · have n : (N : ℝ) - τ.val - (s - τ).val ≤ 0 := by
      rw [sub_sub, sub_nonpos]
      --> ⊢ ↑N ≤ ↑τ.val + ↑(s - τ).val
      norm_cast
      --> ⊢ N ≤ τ.val + (s - τ).val
      by_contra! n
      --> n : τ.val + (s - τ).val < N  ⊢ False
      have := add_sub_cancel τ s ▸ ZMod.val_add_of_lt n
      --> this : s.val = τ.val + (s - τ).val
      omega
    have := v τ
    --> this : 0 ≤ ↑N - ↑τ.val
    have := G0 s
    --> this : 0 ≤ G s
    have := G0 τ
    --> this : 0 ≤ G τ
    have := G0 (s - τ)
    --> this : 0 ≤ G (s - τ)
    grw [n, h, l s h, l₃]
    --> ⊢ (↑N - ↑τ.val) * M + G τ * ((↑τ.val - ↑τ.val) * G s + 0 * G (s - τ)) ≤ (↑N - ↑τ.val) * M
    simp
  --> h : ¬s.val < τ.val  ⊢ (↑N - ↑τ.val) * 0 + … ≤ (↑N - ↑τ.val) * M
  · rw [ZMod.val_sub (not_lt.1 h), Nat.cast_sub (not_lt.1 h)]
    --> ⊢ (↑N - ↑τ.val) * 0 + G τ * ((↑s.val - ↑τ.val) * G s + (↑N - ↑τ.val - (↑s.val - ↑τ.val)) * G (s - τ)) ≤ (↑N - ↑τ.val) * M
    linarith [mul_le_mul_of_nonneg_left l₁ (sub_nonneg.2 (Nat.cast_le.2 (not_lt.1 h))), mul_le_mul_of_nonneg_left l₂ (v s)]

/-- `ζ ≥ (1 + τ / χ(0)) exp(-2τ / y)`. -/
theorem le_zeta (f : Fine a N) (hD : Ferro a D) (hh : 0 ≤ h) (y0 : 0.1 ≤ y) (hy : corr a D h 0 = y ^ 2)
    (hk : susc a D 0 * (k + 2e-9) ≤ 1) (τ : ZMod N) :
    2 * mag a D h * (susc a D h * ((1 + k * (a * cdist τ)) * exp (-(a * cdist τ / (0.49995 * y))))) ≤ -dcorr a D h τ := by
  have a0 := f.pos
  --> a0 : 0 < a
  have : 0 < y := by linarith
  have χ0 := hD.susc_pos h
  --> χ0 : 0 < susc a D h
  have m0 := hD.mag_nonneg hh
  --> m0 : 0 ≤ mag a D h
  have g (s : ZMod N) : y ^ 2 * exp (-(a * s.val / (0.49995 * y))) ≤ corr a D h s := by
    grw [← f.corr_ge hD y0 hy, cdist, min_le_left]
  have n := two_mul_cdist_le τ
  --> n : 2 * cdist τ ≤ N
  have v : (cdist τ : ZMod N).val = cdist τ := ZMod.val_cast_of_lt ((min_le_left ..).trans_lt τ.val_lt)
  rw [← apply_cdist fun τ => (hasDerivAt_corr a0 D h (-τ)).unique (by simpa only [corr_even] using hasDerivAt_corr a0 D h τ)]
  --> ⊢ … ≤ -dcorr a D h ↑(cdist τ)
  generalize (cdist τ : ZMod N) = t at v
  --> t : ZMod N;  v : t.val = cdist τ  ⊢ … ≤ -dcorr a D h t
  rw [← v] at n ⊢
  --> n : 2 * t.val ≤ N
  --> ⊢ 2 * mag a D h * (susc a D h * ((1 + k * (a * ↑t.val)) * rexp (-(a * ↑t.val / (0.49995 * y))))) ≤ -dcorr a D h t
  have M := le_middle (W := y ^ 4 * exp (-(a * t.val / (0.49995 * y)))) a0.le (hD.corr_nonneg h) t fun s l => by
    --> s : ZMod N;  l : s.val < t.val
    --> ⊢ y ^ 4 * rexp (-(a * ↑t.val / (0.49995 * y))) ≤ corr a D h s * corr a D h (t - s)
    refine le_of_eq_of_le ?_ (mul_le_mul (g _) (g _) (by positivity) (hD.corr_nonneg h s))
    --> ⊢ … = y ^ 2 * rexp (-(a * ↑s.val / (0.49995 * y))) * (y ^ 2 * rexp (-(a * ↑(t - s).val / (0.49995 * y))))
    rw [ZMod.val_sub l.le, Nat.cast_sub l.le, mul_mul_mul_comm, ← exp_add]
    --> ⊢ … = y ^ 2 * y ^ 2 * rexp (-(a * ↑s.val / (0.49995 * y)) + -(a * (↑t.val - ↑s.val) / (0.49995 * y)))
    ring_nf
  --> M : (↑N - ↑t.val) * (a * ↑t.val * (y ^ 4 * rexp (-(a * ↑t.val / (0.49995 * y))))) + (↑N - 2 * ↑t.val) * (corr a D h t * mass a (corr a D h)) ≤ (↑N - ↑t.val) * mass a fun s => max (corr a D h t * corr a D h s) (max (corr a D h t * corr a D h (s - t)) (corr a D h s * corr a D h (t - s)))
  have χ : susc a D h * (k + 2e-9) ≤ y ^ 2 := mul_le_of_le χ0.le (hD.susc_le_mul h) (sq_nonneg y) (by grw [hy, mul_assoc, hk, mul_one])
  rify at n
  --> n : 2 * ↑t.val ≤ ↑N
  have n0 := sub_nonneg.2 n
  --> n0 : 0 ≤ ↑N - 2 * ↑t.val
  have n1 : (0 : ℝ) < N - t.val := sub_pos.2 (mod_cast t.val_lt)
  refine le_of_mul_le_mul_left ?_ (corr_zero_pos a0 D h)
  --> ⊢ corr a D h 0 * (2 * mag a D h * …) ≤ corr a D h 0 * -dcorr a D h t
  grw [mul_neg, (hD.dcorr_le_max hh t).trans le_rfl, neg_neg, mul_left_comm, hy]
  --> ⊢ 2 * mag a D h * (y ^ 2 * …) ≤ 2 * mag a D h * mass a fun s => max (corr a D h t * corr a D h s) (max (corr a D h t * corr a D h (s - t)) (corr a D h s * corr a D h (t - s)))
  refine mul_le_mul_of_nonneg_left (le_of_mul_le_mul_left (M.trans' ?_) n1) (by positivity)
  --> ⊢ (↑N - ↑t.val) * … ≤ (↑N - ↑t.val) * (a * ↑t.val * (y ^ 4 * rexp (-(a * ↑t.val / (0.49995 * y))))) + (↑N - 2 * ↑t.val) * (corr a D h t * mass a (corr a D h))
  grw [mass, ← susc, ← g]
  --> ⊢ … ≤ … + (↑N - 2 * ↑t.val) * (y ^ 2 * rexp (-(a * ↑t.val / (0.49995 * y))) * susc a D h)
  linear_combination y ^ 2 * exp (-(a * t.val / (0.49995 * y))) * t.val * (a * (N - t.val) * χ + susc a D h * (1e-9 * (le_trans (a := 1e9) (by norm_num) f.long + a * n)))

theorem le_field (f : Fine a N) (K : Site a N) (hD : Ferro a D) (l : D ≤ K.D) (hk : susc a D 0 * (k + 2e-9) ≤ 1) (μ0 : 0 < μ)
    (y0 : 0.1 ≤ y) (e : y ^ 2 = 1 - μ ^ 2) (hμ : μ ≤ K.m h)
    (hα : α < dot a D fun τ => (1 + k * (a * cdist τ)) * exp (-(a * cdist τ / (0.49995 * y)))) :
    0.9999999 * μ / y + μ * α ≤ h + K.c * μ := by
  let M : Site a N := ⟨D, K.c, hD, K.c_lt⟩
  have r := Rate.of_deriv fun s _ => curve_mag (Ds := (· • D)) f.pos (fun τ => hasDerivAt_mul_const (x := s) (D τ))
    ((hasDerivAt_mul_const (μ * (α - mass a D))).const_add (0.9999999 * μ / y))
  --> r : Rate (fun s => mag a (s • D) (0.9999999 * μ / y + s * (μ * (α - mass a D)))) fun s => (μ * (α - mass a D) + mass a D * mag a (s • D) (0.9999999 * μ / y + s * (μ * (α - mass a D)))) * susc a (s • D) (0.9999999 * μ / y + s * (μ * (α - mass a D))) + dot a (dcorr a (s • D) (0.9999999 * μ / y + s * (μ * (α - mass a D)))) D / 2
  have := image_le_of_deriv_right_lt_deriv_boundary r.1 r.2 (by simpa using bare_le f μ0.le y0 e) (hasDerivAt_const · μ)
    (fun s hs m => by
      --> s : ℝ;  hs : s ∈ Ico 0 1;  m : mag a (s • D) (0.9999999 * μ / y + s * (μ * (α - mass a D))) = μ
      --> ⊢ (μ * (α - mass a D) + mass a D * mag a (s • D) (0.9999999 * μ / y + s * (μ * (α - mass a D)))) * susc a (s • D) (0.9999999 * μ / y + s * (μ * (α - mass a D))) + dot a (dcorr a (s • D) (0.9999999 * μ / y + s * (μ * (α - mass a D)))) D / 2 < 0
      have F := hD.smul hs.1
      --> F : Ferro a (s • D)
      generalize _ + s * _ = x at m
      --> x : ℝ;  m : mag a (s • D) x = μ
      --> ⊢ (μ * (α - mass a D) + mass a D * mag a (s • D) x) * susc a (s • D) x + dot a (dcorr a (s • D) x) D / 2 < 0
      have z := le_zeta (k := k) f F (F.strictMono_mag.le_iff_le.1 (by rw [m, mag_zero]; exact μ0.le)) y0 (by rw [corr_zero f.pos, m, e])
        (mul_le_of_le (F.susc_pos 0).le (mass_mono f.pos.le (F.corr_mono fun τ => mul_le_of_le_one_left (hD.3 τ) hs.2.le)) zero_le_one hk)
      --> z : ∀ (τ : ZMod N), 2 * mag a (s • D) x * (susc a (s • D) x * ((1 + k * (a * ↑(cdist τ))) * rexp (-(a * ↑(cdist τ) / (0.49995 * y))))) ≤ -dcorr a (s • D) x τ
      replace z := dot_mono f.pos.le hD.3 z
      --> z : (dot a D fun τ => …) ≤ dot a D fun τ => -dcorr a (s • D) x τ
      simp only [dot_eq_mass, m, mul_comm (D _), mul_assoc (2 * μ), mul_assoc (susc ..), neg_mul, mass_left, mass_neg'] at z hα ⊢
      --> z : 2 * μ * (susc a (s • D) x * mass a fun τ => (1 + k * (a * ↑(cdist τ))) * … * D τ) ≤ -mass a fun τ => dcorr a (s • D) x τ * D τ
      --> hα : α < mass a fun τ => (1 + k * (a * ↑(cdist τ))) * rexp (-(a * ↑(cdist τ) / (0.49995 * y))) * D τ
      --> ⊢ (μ * (α - mass a D) + mass a D * μ) * susc a (s • D) x + (mass a fun τ => dcorr a (s • D) x τ * D τ) / 2 < 0
      linarith [mul_lt_mul_of_pos_left hα (mul_pos μ0 (F.susc_pos x))]) unitInterval.one_mem
  --> this : mag a (1 • D) (0.9999999 * μ / y + 1 * (μ * (α - mass a D))) ≤ μ
  rw [one_smul] at this
  --> this : mag a D (0.9999999 * μ / y + 1 * (μ * (α - mass a D))) ≤ μ
  have := hD.strictMono_mag.le_iff_le.1 (this.trans (M.le_m_iff.1 (hμ.trans (M.m_anti K rfl l
    (K.m_mono.le_iff_le.1 (K.m_zero.trans_le (μ0.le.trans hμ)))))))
  --> this : 0.9999999 * μ / y + 1 * (μ * (α - mass a D)) ≤ h + M.ϑ * μ
  rw [Site.ϑ] at this
  --> this : 0.9999999 * μ / y + 1 * (μ * (α - mass a D)) ≤ h + (M.c - mass a M.D) * μ
  linarith

end QSK.Floor
end

section -- Floor.Ceiling
/-! The floor under every solution, and the ceiling on `m` that it implies. -/

namespace QSK.Floor

open Set Real Chain Ising QSK.Path Local Numerics

variable {N J : ℕ} [NeZero N] {a h p t y μ ε δ : ℝ} {D F : ZMod N → ℝ} {s : ℕ → ℝ}

noncomputable def 𝔣 (a : ℝ) (τ : ZMod N) : ℝ := flo_f (a * cdist τ)

theorem f_anti : Antitone flo_f := fun _ _ _ => by unfold flo_f; /-> ⊢ 0.2799 + 0.7186 * rexp (-(2.3572 * x✝¹)) ≤ 0.2799 + 0.7186 * rexp (-(2.3572 * x✝²)) -/ gcongr

theorem solution_le {ι : Type*} [Fintype ι] {μ h : ι → ℝ} (S : Cavity.Solution a D μ h ε δ) (hD : Ferro a D) (a1 : a ≤ 1e-5)
    (δ1 : δ ≤ 1e-4) (q : 0.28 ≤ avg μ fun j => mag a D (h j) ^ 2) (τ : ZMod N) : 𝔣 a τ ≤ D τ + avg μ fun j => mag a D (h j) ^ 2 := by
  have a0 := hD.pos
  --> a0 : 0 < a
  have w : Weight μ := ⟨S.nonneg, S.total ▸ one_pos⟩
  have l := w.avg_mono fun j => hD.corr_ge_tangent (y := 1697 / 2000) (h j) (by norm_num) τ
  --> l : (avg μ fun j => ((1697 / 2000) ^ 2 + (1 + a * ↑(cdist τ) / (1697 / 2000)) * (corr a D (h j) 0 - ((1697 / 2000) ^ 2 + 2 * a))) * rexp (-(2 * (a * ↑(cdist τ)) / (1697 / 2000)))) ≤ avg μ fun j => corr a D (h j) τ
  have c := neg_le_of_abs_le ((Finset.single_le_sum (fun τ _ => abs_nonneg (D τ - _)) (Finset.mem_univ τ)).trans S.consistent)
  --> c : -δ ≤ D τ - avg μ fun j => corr a D (h j) τ
  simp only [corr_zero a0, avg_mul_const, avg_add, avg_const_mul, avg_sub, w.avg_const] at l
  --> l : ((1697 / 2000) ^ 2 + … * ((1 - avg μ fun x => mag a D (h x) ^ 2) - ((1697 / 2000) ^ 2 + 2 * a))) * … ≤ avg μ fun j => corr a D (h j) τ
  have t0 : 0 ≤ a * cdist τ := by positivity
  grw [𝔣, flo_f, ← show 2 * (a * cdist τ) / (1697 / 2000) ≤ 2.3572 * (a * cdist τ) by linarith]
  --> ⊢ 0.2799 + 0.7186 * rexp (-(2 * (a * ↑(cdist τ)) / (1697 / 2000))) ≤ D τ + avg μ fun j => mag a D (h j) ^ 2
  have e : (1 + a * cdist τ / (1697 / 2000)) * exp (-(2 * (a * cdist τ) / (1697 / 2000))) ∈ Icc 0 1 := ⟨by positivity, by
    --> ⊢ (1 + a * ↑(cdist τ) / (1697 / 2000)) * rexp (-(2 * (a * ↑(cdist τ)) / (1697 / 2000))) ≤ 1
    grw [exp_neg, mul_inv_le_iff₀ (exp_pos _), ← add_one_le_exp]
    --> ⊢ 1 + a * ↑(cdist τ) / (1697 / 2000) ≤ 1 * (2 * (a * ↑(cdist τ)) / (1697 / 2000) + 1)
    linarith⟩
  linarith [mul_le_mul_of_nonneg_left e.2 (sub_nonneg.2 q), mul_le_mul_of_nonneg_left a1 e.1, e.1, exp_pos (-(2 * (a * cdist τ) / (1697 / 2000)))]

/-! ### Riemann sums -/

theorem mass_below (f : Fine a N) (t0 : 0 ≤ t) (t1 : t ≤ 2) : (mass a fun τ : ZMod N => below t (a * cdist τ)) ∈ Icc (2 * t - 4 * a) (2 * (t + a)) := by
  have a0 := f.pos
  --> a0 : 0 < a
  have b0 x : 0 ≤ below t x := by unfold below; /-> ⊢ 0 ≤ if x < t then 1 else 0 -/ positivity
  refine ⟨?_, (mass_ball (N := N) a0.le t0).trans' (mass_mono a0.le fun τ => by unfold below; /-> τ : ZMod N  ⊢ (if a * ↑(cdist τ) < t then 1 else 0) ≤ if a * ↑(cdist τ) ≤ t then 1 else 0 -/ split_ifs <;> linarith)⟩
  --> ⊢ 2 * t - 4 * a ≤ mass a fun τ => below t (a * ↑(cdist τ))
  have n0 := (le_div_iff₀' a0).1 (Nat.floor_le (div_nonneg t0 a0.le))
  --> n0 : a * ↑⌊t / a⌋₊ ≤ t
  have n1 := (div_le_iff₀' a0).1 (Nat.lt_floor_add_one (t / a)).le
  --> n1 : t ≤ a * (↑⌊t / a⌋₊ + 1)
  refine le_trans ?_ (le_mass_of_steps a0.le (fun _ => b0 _) (n := ⌊t / a⌋₊) (by rify; /-> ⊢ 2 * ↑⌊t / a⌋₊ ≤ ↑N -/ exact le_of_mul_le_mul_left (by linarith [f.long]) a0)
    (fun k => max (2 * t - 4 * a - 2 * a * k) 0) fun k => sub_le_iff_le_add.2 (max_le (not_lt.1 fun h => ?_) ?_))
  --> ⊢ 2 * t - 4 * a ≤ max (2 * t - 4 * a - 2 * a * ↑0) 0 - max (2 * t - 4 * a - 2 * a * ↑⌊t / a⌋₊) 0
  · rw [max_eq_right (a := _ - _ * (⌊t / a⌋₊ : ℝ)) (by linarith)]
    --> ⊢ 2 * t - 4 * a ≤ max (2 * t - 4 * a - 2 * a * ↑0) 0 - 0
    simp
  --> k : ℕ
  --> h : a * (below t (a * ↑(cdist (-↑(k + 1)))) + below t (a * ↑(cdist ↑k))) + max (2 * t - 4 * a - 2 * a * ↑(k + 1)) 0 < 2 * t - 4 * a - 2 * a * ↑k
  --> ⊢ False
  · grw [cdist_neg, ← below_anti (mul_le_mul_of_nonneg_left (Nat.cast_le.2 (cdist_natCast_le _)) a0.le),
      ← below_anti (mul_le_mul_of_nonneg_left (Nat.cast_le.2 ((cdist_natCast_le k).trans k.le_succ)) a0.le), below] at h
    --> h : a * ((if a * ↑(k + 1) < t then 1 else 0) + if a * ↑(k + 1) < t then 1 else 0) + … < 2 * t - 4 * a - 2 * a * ↑k
    push_cast at h
    --> h : a * ((if a * (↑k + 1) < t then 1 else 0) + if a * (↑k + 1) < t then 1 else 0) + max (2 * t - 4 * a - 2 * a * (↑k + 1)) 0 < 2 * t - 4 * a - 2 * a * ↑k
    split_ifs at h
    --> h✝ : a * (↑k + 1) < t
    --> h : a * (1 + 1) + max (2 * t - 4 * a - 2 * a * (↑k + 1)) 0 < 2 * t - 4 * a - 2 * a * ↑k
    · grw [← le_max_left] at h; /-> h : a * (1 + 1) + (2 * t - 4 * a - 2 * a * (↑k + 1)) < 2 * t - 4 * a - 2 * a * ↑k -/ linarith
    --> h✝ : ¬a * (↑k + 1) < t
    --> h : a * (0 + 0) + max (2 * t - 4 * a - 2 * a * (↑k + 1)) 0 < 2 * t - 4 * a - 2 * a * ↑k
    · grw [← le_max_right] at h; /-> h : a * (0 + 0) + 0 < 2 * t - 4 * a - 2 * a * ↑k -/ linarith
  --> k : ℕ
  --> ⊢ 0 ≤ a * (below t (a * ↑(cdist (-↑(k + 1)))) + below t (a * ↑(cdist ↑k))) + max (2 * t - 4 * a - 2 * a * ↑(k + 1)) 0
  · grw [← b0, ← b0]; /-> ⊢ 0 ≤ a * (0 + 0) + max (2 * t - 4 * a - 2 * a * ↑(k + 1)) 0 -/ positivity

theorem mass_steps (f : Fine a N) (hJ : J ≤ 9999) (s0 : ∀ j < J, 0 ≤ s j) : ∃ F : ZMod N → ℝ,
    mass a F ∈ Icc (0.00039999 * ∑ j ∈ .range J, s j) (0.00040001 * ∑ j ∈ .range J, s j) ∧
    ∀ τ, ∃ j : ℕ, a * cdist τ ∈ Icc (j / 5000 : ℝ) ((j + 1) / 5000) ∧ F τ = if j < J then s j else 0 := by
  refine ⟨fun τ => ∑ j ∈ .range J, (below ((j + 1) / 5000) (a * cdist τ) - below (j / 5000) (a * cdist τ)) * s j, ?_, fun τ => ?_⟩
  --> ⊢ (mass a fun τ => ∑ j ∈ Finset.range J, (below ((↑j + 1) / 5000) (a * ↑(cdist τ)) - below (↑j / 5000) (a * ↑(cdist τ))) * s j) ∈ …
  · rw [mass, Finset.sum_comm, Finset.mul_sum, Finset.mul_sum, Finset.mul_sum]
    --> ⊢ ∑ i ∈ Finset.range J, a * ∑ x, (below ((↑i + 1) / 5000) (a * ↑(cdist x)) - below (↑i / 5000) (a * ↑(cdist x))) * s i ∈ Icc (∑ i ∈ Finset.range J, 39999e-8 * s i) (∑ i ∈ Finset.range J, 40001e-8 * s i)
    constructor <;> refine Finset.sum_le_sum fun j hj => ?_ <;> rw [← mass, mass_right, mass_sub'] <;> rw [Finset.mem_range] at hj <;>
      refine mul_le_mul_of_nonneg_right ?_ (s0 j hj)
    --> j : ℕ;  hj : j < J
    --> ⊢ 39999e-8 ≤ (mass a fun x => below ((↑j + 1) / 5000) (a * ↑(cdist x))) - mass a fun x => below (↑j / 5000) (a * ↑(cdist x))
    all_goals
      rify at hj hJ
      have l := mass_below (t := j / 5000) f (by positivity) (by linarith)
      have r := mass_below (t := (j + 1) / 5000) f (by positivity) (by linarith)
      linarith only [l.1, l.2, r.1, r.2, f.small]
  --> τ : ZMod N
  --> ⊢ ∃ j, … ∧ (fun τ => ∑ j ∈ Finset.range J, (below ((↑j + 1) / 5000) (a * ↑(cdist τ)) - below (↑j / 5000) (a * ↑(cdist τ))) * s j) τ = if j < J then s j else 0
  have t0 : 0 ≤ a * cdist τ * 5000 := by positivity [f.pos]
  refine ⟨⌊a * cdist τ * 5000⌋₊, ⟨by linarith [Nat.floor_le t0], by linarith [Nat.lt_floor_add_one (a * cdist τ * 5000)]⟩, ?_⟩
  --> ⊢ … = if ⌊a * ↑(cdist τ) * 5000⌋₊ < J then s ⌊a * ↑(cdist τ) * 5000⌋₊ else 0
  simp only [below, lt_div_iff₀ (show (0 : ℝ) < 5000 by norm_num), ← Nat.cast_succ, ← Nat.floor_lt t0]
  --> ⊢ ∑ x ∈ Finset.range J, ((if ⌊a * ↑(cdist τ) * 5000⌋₊ < x.succ then 1 else 0) - if ⌊a * ↑(cdist τ) * 5000⌋₊ < x then 1 else 0) * s x = …
  generalize ⌊(_ : ℝ)⌋₊ = n
  --> n : ℕ
  --> ⊢ ∑ x ∈ Finset.range J, ((if n < x.succ then 1 else 0) - if n < x then 1 else 0) * s x = if n < J then s n else 0
  simp only [← Finset.mem_range (n := J), ← Finset.sum_ite_eq]
  --> ⊢ … = ∑ x ∈ Finset.range J, if n = x then s x else 0
  exact Finset.sum_congr rfl fun j _ => by split_ifs <;> first | omega | ring1

theorem mass_le_sum (f : Fine a N) (hJ : J ≤ 9999) (s0 : ∀ j < J, 0 ≤ s j)
    (l : ∀ τ (j : ℕ), j / 5000 ≤ a * cdist τ → a * cdist τ ≤ (j + 1) / 5000 → j < J → F τ ≤ s j)
    (far : ∀ τ, J / 5000 ≤ a * cdist τ → F τ ≤ 0) : mass a F ≤ 0.00040001 * ∑ j ∈ .range J, s j := by
  obtain ⟨G, m, H⟩ := mass_steps f hJ s0
  --> G : ZMod N → ℝ
  --> m : mass a G ∈ Icc (39999e-8 * ∑ j ∈ Finset.range J, s j) (40001e-8 * ∑ j ∈ Finset.range J, s j)
  --> H : ∀ (τ : ZMod N), ∃ j, a * ↑(cdist τ) ∈ Icc (↑j / 5000) ((↑j + 1) / 5000) ∧ G τ = if j < J then s j else 0
  refine m.2.trans' (mass_mono f.pos.le fun τ => ?_)
  --> τ : ZMod N  ⊢ F τ ≤ G τ
  obtain ⟨j, m, e⟩ := H τ
  --> j : ℕ;  m : a * ↑(cdist τ) ∈ Icc (↑j / 5000) ((↑j + 1) / 5000);  e : G τ = if j < J then s j else 0
  split_ifs at e with h
  --> h : j < J;  e : G τ = s j
  exacts [e ▸ l τ j m.1 m.2 h, e ▸ far τ (by grw [← m.1, not_lt.1 h])]

theorem sum_le_mass (f : Fine a N) (hJ : J ≤ 9999) (F0 : ∀ τ, 0 ≤ F τ)
    (l : ∀ τ (j : ℕ), j / 5000 ≤ a * cdist τ → a * cdist τ ≤ (j + 1) / 5000 → j < J → s j ≤ F τ) :
    0.00039999 * ∑ j ∈ .range J, s j ≤ mass a F := by
  obtain ⟨G, m, H⟩ := mass_steps f hJ fun j _ => le_max_right (s j) 0
  --> G : ZMod N → ℝ
  --> m : mass a G ∈ Icc (39999e-8 * ∑ j ∈ Finset.range J, max (s j) 0) (40001e-8 * ∑ j ∈ Finset.range J, max (s j) 0)
  --> H : ∀ (τ : ZMod N), ∃ j, a * ↑(cdist τ) ∈ Icc (↑j / 5000) ((↑j + 1) / 5000) ∧ G τ = if j < J then max (s j) 0 else 0
  grw [Finset.sum_le_sum fun j _ => le_max_left (s j) 0, m.1]
  --> ⊢ mass a G ≤ mass a F
  refine mass_mono f.pos.le fun τ => ?_
  --> τ : ZMod N  ⊢ G τ ≤ F τ
  obtain ⟨j, m, e⟩ := H τ
  --> j : ℕ;  m : a * ↑(cdist τ) ∈ Icc (↑j / 5000) ((↑j + 1) / 5000)
  --> e : G τ = if j < J then max (s j) 0 else 0
  split_ifs at e with h
  --> h : j < J;  e : G τ = max (s j) 0
  exacts [e ▸ max_le (l τ j m.1 m.2 h) (F0 τ), e ▸ F0 τ]

variable (C : Facts) (f : Fine a N)
include C f

theorem wide (hp : p ≤ 0.42) : 1.1 < mass a fun τ : ZMod N => if p < 𝔣 a τ then 1 else 0 :=
  (sum_le_mass (J := 3000) (s := fun _ => 1) f (by norm_num) (fun _ => by positivity) fun τ j _ r h => (if_pos <|
    hp.trans_lt <| (C.1.2.trans_lt' (by norm_num)).trans_le <| f_anti <| by grw [r, Nat.le_of_lt_succ h]; norm_num).ge).trans_lt'
    (by rw [Finset.sum_const, Finset.card_range, nsmul_eq_mul]; /-> ⊢ 1.1 < 39999e-8 * (↑3000 * 1) -/ norm_num)

theorem le_mass (D0 : ∀ τ, 0 ≤ D τ) (l : ∀ τ, 𝔣 a τ ≤ D τ + p) : 0.29 + 1.19997 * (0.42 - p) ≤ mass a D := by
  grw [← sum_le_mass (J := 3000) (s := fun j => flo_lo j - 0.42 + (0.42 - p)) f (by norm_num) D0 fun τ j _ r _ => by
    --> τ : ZMod N;  j : ℕ;  x✝¹ : ↑j / 5000 ≤ a * ↑(cdist τ);  r : a * ↑(cdist τ) ≤ (↑j + 1) / 5000
    --> x✝ : j < 3000  ⊢ flo_lo j - 0.42 + (0.42 - p) ≤ D τ
    linarith [show flo_lo j ≤ _ from (f_anti r).trans (l τ)], Finset.sum_add_distrib, Finset.sum_const, Finset.card_range, nsmul_eq_mul]
  --> ⊢ 0.29 + 1.19997 * (0.42 - p) ≤ 39999e-8 * (∑ x ∈ Finset.range 3000, (flo_lo x - 0.42) + ↑3000 * (0.42 - p))
  linarith [C.2.1]

theorem susc_le (hD : Ferro a D) (l : ∀ τ, D τ ≤ max (𝔣 a τ - 0.342) 0) : susc a D 0 * (0.8438 + 2e-9) ≤ 1 := by
  refine (hD.susc_mul_le 0).trans' (mul_le_mul_of_nonneg_left ?_ (hD.susc_pos 0).le)
  --> ⊢ 0.8438 + 2e-9 ≤ 1 - mass a D + dot a (corr a 0 0) D
  have g1 (τ : ZMod N) := sub_nonneg.2 ((corr_le_corr_zero f.pos 0 0 τ).trans (corr_zero_le_one f.pos ..))
  --> g1 : ∀ (τ : ZMod N), 0 ≤ 1 - corr a 0 0 τ
  have := C.2.2.1.trans' <| mass_le_sum (F := fun τ => D τ * (1 - corr a 0 0 τ)) f (by norm_num)
    (fun j _ => mul_nonneg (le_max_right ..) (by rw [sub_nonneg, exp_le_one_iff, neg_nonpos]; /-> j : ℕ;  x✝ : j < 7500  ⊢ 0 ≤ (↑j + 1) / 5000 / 0.49995 -/ positivity))
    (fun τ j l' r _ => mul_le_mul (by grw [l, 𝔣, f_anti l']) (by
      --> τ : ZMod N;  j : ℕ;  l' : ↑j / 5000 ≤ a * ↑(cdist τ);  r : a * ↑(cdist τ) ≤ (↑j + 1) / 5000
      --> x✝ : j < 7500  ⊢ 1 - corr a 0 0 τ ≤ 1 - rexp (-((↑j + 1) / 5000 / 0.49995))
      grw [← f.corr_ge (y := 1) hD.zero (by norm_num) (by simp [corr_zero f.pos, mag_zero]), r]; simp) (g1 τ) (le_max_right ..))
    fun τ h => mul_nonpos_of_nonpos_of_nonneg (by grw [l, 𝔣, f_anti (h.trans' (c := 1.5) (by norm_num)), C.1.1]; norm_num) (g1 τ)
  --> this : (mass a fun τ => D τ * (1 - corr a 0 0 τ)) ≤ 0.15619
  simp only [mul_one_sub, mass_sub', mul_comm (D _) (corr ..), ← dot_eq_mass] at this
  --> this : mass a D - dot a (corr a 0 0) D ≤ 0.15619
  linarith

theorem ceiling (K : Site a N) (l : ∀ τ, 𝔣 a τ ≤ K.D τ + p) (hp : p ∈ Icc 0.342 0.42) (μ0 : 0 < μ) (y0 : 0.1 ≤ y) (e : y ^ 2 = 1 - μ ^ 2)
    (hμ : μ ≤ K.m h) : μ / y + μ * y * (0.889 - 0.2 * y - 1.1 * p) ≤ h + K.c * μ := by
  have a0 := f.pos
  --> a0 : 0 < a
  have hD : Ferro a fun τ : ZMod N => max (𝔣 a τ - p) 0 := ⟨a0, K.ferro.2, fun _ => le_max_right ..⟩
  have y1 : y ≤ 1 := le_of_sq_le_sq (by linarith [sq_nonneg μ]) zero_le_one
  have := le_field (α := y * (0.889 - 0.2 * y - 1.1 * p) + 1e-6) f K hD (fun τ => max_le (sub_le_iff_le_add.2 (l τ)) (K.ferro.3 τ))
    (susc_le C f hD fun τ => by grw [hp.1]) μ0 y0 e hμ ?_
  --> this : 0.9999999 * μ / y + μ * (y * (0.889 - 0.2 * y - 1.1 * p) + 1e-6) ≤ h + K.c * μ
  · linear_combination this + 1e-7 * div_le_div_of_nonneg_left μ0.le (by norm_num) y0
  --> ⊢ y * (0.889 - 0.2 * y - 1.1 * p) + 1e-6 < dot a (fun τ => max (𝔣 a τ - p) 0) fun τ => (1 + 0.8438 * (a * ↑(cdist τ))) * rexp (-(a * ↑(cdist τ) / (0.49995 * y)))
  obtain ⟨i, i0, i1⟩ : ∃ i : ℕ, 0.1 + i / 200 ≤ y ∧ y ≤ 0.1 + i / 200 + 0.005 :=
    ⟨⌊200 * y - 20⌋₊, by linarith [Nat.floor_le (a := 200 * y - 20) (by linarith)], by linarith [Nat.lt_floor_add_one (200 * y - 20)]⟩
  obtain ⟨s₀, s₁⟩ := C.2.2.2.1 i (by rify; /-> ⊢ ↑i < 181 -/ linarith)
  --> s₀ : 1e-5 ≤ flo_slack (0.1 + ↑i / 200) 0.342;  s₁ : 1e-5 ≤ flo_slack (0.1 + ↑i / 200) 0.42
  have : (0 : ℝ) < 0.1 + i / 200 := by positivity
  generalize (0.1 : ℝ) + i / 200 = x at *
  --> x : ℝ;  i0 : x ≤ y;  i1 : y ≤ x + 5e-3;  s₀ : 1e-5 ≤ flo_slack x 0.342;  s₁ : 1e-5 ≤ flo_slack x 0.42
  --> this : 0 < x
  have s : 0.00001 ≤ flo_slack x p := by
    simp only [flo_slack, sub_mul, Finset.sum_sub_distrib, ← Finset.mul_sum] at s₀ s₁ ⊢
    --> s₀ : 1e-5 ≤ 39999e-8 * (∑ x_1 ∈ Finset.range 4500, flo_lo x_1 * (flo_gain x_1 * rexp (-(flo_time x_1 / (0.49995 * x)))) - 0.342 * ∑ i ∈ Finset.range 4500, flo_gain i * rexp (-(flo_time i / (0.49995 * x)))) - (x + 5e-3) * (0.889 - 0.2 * (x + 5e-3) - 1.1 * 0.342)
    --> s₁ : 1e-5 ≤ 39999e-8 * (∑ x_1 ∈ Finset.range 4500, flo_lo x_1 * (flo_gain x_1 * rexp (-(flo_time x_1 / (0.49995 * x)))) - 0.42 * ∑ i ∈ Finset.range 4500, flo_gain i * rexp (-(flo_time i / (0.49995 * x)))) - (x + 5e-3) * (0.889 - 0.2 * (x + 5e-3) - 1.1 * 0.42)
    --> ⊢ 1e-5 ≤ 39999e-8 * (∑ x_1 ∈ Finset.range 4500, flo_lo x_1 * (flo_gain x_1 * rexp (-(flo_time x_1 / (0.49995 * x)))) - p * ∑ i ∈ Finset.range 4500, flo_gain i * rexp (-(flo_time i / (0.49995 * x)))) - (x + 5e-3) * (0.889 - 0.2 * (x + 5e-3) - 1.1 * p)
    linarith only [mul_le_mul_of_nonneg_left s₀ (sub_nonneg.2 hp.2), mul_le_mul_of_nonneg_left s₁ (sub_nonneg.2 hp.1)]
  refine lt_of_lt_of_le ?_ ((le_sub_iff_add_le.1 s).trans (sum_le_mass f (by norm_num) (fun _ => by positivity) fun τ j l r _ => ?_))
  --> ⊢ y * (0.889 - 0.2 * y - 1.1 * p) + 1e-6 < 1e-5 + (x + 5e-3) * (0.889 - 0.2 * (x + 5e-3) - 1.1 * p)
  · linarith [mul_le_mul_of_nonneg_left i1 (a := 0.888 - 0.2 * (x + y) - 1.1 * p) (by linarith [hp.2])]
  --> τ : ZMod N;  j : ℕ;  l : ↑j / 5000 ≤ a * ↑(cdist τ);  r : a * ↑(cdist τ) ≤ (↑j + 1) / 5000
  --> x✝ : j < 4500
  --> ⊢ (flo_lo j - p) * (flo_gain j * rexp (-(flo_time j / (0.49995 * x)))) ≤ (fun τ => max (𝔣 a τ - p) 0) τ * (fun τ => …) τ
  · dsimp only [flo_gain, flo_time]
    --> ⊢ (flo_lo j - p) * ((1 + 0.8438 * (↑j / 5000)) * rexp (-((↑j + 1) / 5000 / (0.49995 * x)))) ≤ max (𝔣 a τ - p) 0 * ((1 + 0.8438 * (a * ↑(cdist τ))) * …)
    gcongr
    --> ⊢ flo_lo j - p ≤ max (𝔣 a τ - p) 0
    exact le_max_of_le_left (sub_le_sub_right (f_anti r) p)

end QSK.Floor
end

section -- Gap.Defs
/-! The hypotheses of the global bound `Gap.F_le`. See `./docs/Gap.md`. -/

namespace QSK.Gap

open Set Chain QSK.Path Concave

variable {a : ℝ} {N : ℕ} [NeZero N] {𝔉 : Family} (K₀ : State 𝔉 a N) (𝔣 : ZMod N → ℝ) (q₂ : ℝ)

/-- The `ϑ` of the meet of `K₀` and `K`. -/
noncomputable def depth (K : State 𝔉 a N) : ℝ := (mass a fun τ => max (K₀.D τ - K.D τ) 0) + min (K.c - K₀.c) 0

structure Region (K : State 𝔉 a N) : Prop where
  q : K.q ∈ Icc 0.28 q₂
  D : ∀ τ, 𝔣 τ ≤ K.D τ + K.q
  ϑ : 0 ≤ K.ϑ

/-- Here `depth = ϑ`. -/
structure Under (K : State 𝔉 a N) : Prop extends Region 𝔣 q₂ K where
  D_le : K.D ≤ K₀.D
  le_q : K₀.q ≤ K.q

/-- The reference, the family and the floor. -/
structure Frame : Prop extends Base K₀ where
  q₀_mem : K₀.q ∈ Icc 0.3428 0.343
  q₂_mem : q₂ ∈ Icc 0.35 0.42
  susc : susc a K₀.D 0 ≤ 1.68
  I : ∀ q ≥ 0.28, q ∈ 𝔉.I ∧ 0.6 ≤ 𝔉.lo q
  lo : ∀ q ≥ K₀.q, 𝔉.Γ ≤ 𝔉.lo q
  le_Γ : 1.035 ≤ 𝔉.Γ
  Γ_le : 𝔉.Γ ≤ 1.036
  cov : ∀ (K : State 𝔉 a N) (φ ψ : ℝ → ℝ), Many.Bdd φ → Many.Bdd ψ → AntitoneOn φ (Ici 0) → AntitoneOn ψ (Ici 0) →
    K.law.B φ ψ ≤ 𝔉.Γ * (K.law.E (fun h => φ h * ψ h) - K.law.E φ * K.law.E ψ)
  D_le : ∀ τ, K₀.D τ ≤ 0.7
  R_sq : dot a K₀.R K₀.R ≤ 1e-18
  floor_even : 𝔣.Even
  floor_lt : ∀ τ, 𝔣 τ + 0.001 < K₀.D τ + K₀.q
  wide : 1.1 < mass a (above 𝔣 q₂)
  ϑ_le : ∀ K, Under K₀ 𝔣 q₂ K → K.ϑ ≤ 0.5

/-- What rules out a maximiser of depth `d`. -/
structure Deep (d : ℝ) : Prop where
  left : ∃ k ≥ 0, ∃ μ l, k * l ^ 2 / 2 + 4e-8 ≤ μ * d ∧
    (∀ K, Under K₀ 𝔣 q₂ K → K.q = K₀.q → K.ϑ ≤ d → ∀ τ, μ ≤ K.κ τ - d * K.t τ) ∧
    ∀ K, Region 𝔣 q₂ K → K.q ≤ K₀.q → depth K₀ K = d → (mass a fun τ => max (-K.κ τ) 0) ≤ k * max (l + (K.q - K₀.q)) 0
  right : ∀ q ∈ Ioo K₀.q q₂, ∃ η ≥ 0, ∃ c, η * (1 - 1.7 * d) + 2e-5 ≤ 0.45 * (q - K₀.q) + c * d ∧
    (∀ K, Under K₀ 𝔣 q₂ K → K.q = q → K.ϑ ≤ d → ∀ τ, K.t τ + c ≤ 1.7 * K.κ τ) ∧
    ∀ K, Region 𝔣 q₂ K → K.q = q → depth K₀ K = d → ∀ τ, -η ≤ K.κ τ

open MeasureTheory

/-- What gives `T + η < 1` at `q₂ = q₀ + x`. -/
structure Edge (x t η : ℝ) : Prop where
  pos : 0 ≤ η
  u : ∀ K, Under K₀ 𝔣 q₂ K → ∀ h > 0, 0 ≤ K.law.u h
  room : η + 0.001 ≤ (1.035 * x - t * mass a fun τ => max (K₀.D τ - max (𝔣 τ - q₂) 0 - 2 * x) 0) * (1 - 0.78 * x)
  t_le : ∀ K, Under K₀ 𝔣 q₂ K → ∫ h in Ioi 0, K.law.u h * (K.m h * K.z h * K.χ h) ≤ t
  le_κ : ∀ K : State 𝔉 a N, Region 𝔣 q₂ K → K.q = q₂ → depth K₀ K ≤ 0.5 → ∀ τ, -η ≤ K.κ τ

/-- What gives `F < F₀` at depth `≈ 0`, for `0.001 ≤ δq ≤ x`. -/
structure Steep (x j₀ j₁ t₀ t₁ : ℝ) : Prop where
  pos : 0 ≤ j₁ ∧ 0 ≤ t₁
  room : max 0.08 (1.051 * (t₀ + t₁ * x / 3)) ≤ j₀ - j₁ * x / 3
  J : ∀ K, Under K₀ 𝔣 q₂ K → K.ϑ ≤ 1e-4 → j₀ - j₁ * (K.q - K₀.q) ≤ ∫ h in Ioi 0, K.n h * max (-K.χ' h / 2 - 1.05 * K.m h * K.z h) 0
  T : ∀ K, Under K₀ 𝔣 q₂ K → K.ϑ ≤ 1e-4 → 1 - K.T ≤ t₀ + t₁ * (K.q - K₀.q)

structure Shallow : Prop where
  n : ∀ K, Region 𝔣 q₂ K → depth K₀ K ≤ 0.002 → ∀ h > 0, 0 ≤ K.n h
  u : ∀ K, Under K₀ 𝔣 q₂ K → K.ϑ ≤ 1e-4 → ∀ h > 0, K.law.u h ≤ 1.5

structure Global (err : ℝ) : Prop extends Frame K₀ 𝔣 q₂, Shallow K₀ 𝔣 q₂ where
  deep : ∀ d ∈ Ioc 0.002 0.5, Deep K₀ 𝔣 q₂ d
  edge : ∃ t η, Edge K₀ 𝔣 q₂ (q₂ - K₀.q) t η
  steep : ∃ j₀ j₁ t₀ t₁, Steep K₀ 𝔣 q₂ (q₂ - K₀.q) j₀ j₁ t₀ t₁
  err_mem : err ∈ Icc 0 1e-30
  signs : ∀ K, Region 𝔣 q₂ K → depth K₀ K ≤ 0.002 → |K.q - K₀.q| ≤ 0.001 → Signs K
  gain : ∀ K, Region 𝔣 q₂ K → |K.q - K₀.q| ≤ 0.001 → Gain K₀ K err

end QSK.Gap
end

section -- Floor.Region
/-! The interface with `Tube`. -/

namespace QSK.Floor

open Set Chain QSK.Path Local Gap

variable {N : ℕ} [NeZero N] {a h p μ q₂ : ℝ} {𝔉 : Family} {K : State 𝔉 a N}

/-- What `Floor.global` needs from `Tube`. -/
structure Enclosed (K₀ : State 𝔉 a N) (𝔣 : ZMod N → ℝ) : Prop extends Shallow K₀ 𝔣 0.403 where
  deep : ∀ d ∈ Ioc 0.002 0.5, Deep K₀ 𝔣 0.403 d
  steep : ∃ j₀ j₁ t₀ t₁, Steep K₀ 𝔣 0.403 (0.403 - K₀.q) j₀ j₁ t₀ t₁
  calm : ∀ K, Region 𝔣 0.403 K → depth K₀ K ≤ 0.002 → |K.q - K₀.q| ≤ 0.001 → Concave.Calm K ∧
    ∀ h > 0, (0.94 * K.m h + 0.55 * K.m h ^ 3 + 0.9 * K.m h ^ 5) * K.law.p h ≤ K.law.u h
  u_mem : ∀ K, Under K₀ 𝔣 0.403 K → ∀ h > 0, K.law.u h ∈ Icc 0 1.5
  le_κ : ∀ K, Region 𝔣 0.403 K → depth K₀ K ≤ 0.5 → ∀ τ, -0.039 ≤ K.κ τ

variable (C : Facts) (f : Fine a N) (R : Region (𝔣 a) q₂ K) (l : K.q ≤ p) (hp : p ∈ Icc 0.342 0.42)
include C f R l hp

theorem wall (m : μ ∈ Ioc 0 0.99) (hμ : μ ≤ K.m h) : letI y := √(1 - μ ^ 2)
    μ * (1 / y + y * (0.889 - 0.2 * y - 1.1 * p) - K.c) ≤ h := by
  have y : 0.1 ^ 2 ≤ 1 - μ ^ 2 := by linarith [pow_le_pow_left₀ m.1.le m.2 2]
  linear_combination ceiling C f K.toSite (fun τ => by grw [R.D τ, l]) hp m.1 (Real.le_sqrt_of_sq_le y) (Real.sq_sqrt (y.trans' (sq_nonneg _))) hμ

theorem wall_zero : 1.689 - 1.1 * p - K.c ≤ (K.z 0)⁻¹ := by
  rw [← one_div, le_div_iff₀ (K.z_pos 0), ← sub_nonpos]
  --> ⊢ (1.689 - 1.1 * p - K.c) * K.z 0 - 1 ≤ 0
  refine (((Rate.of_deriv fun h _ => K.deriv_m h).const_mul _).sub .id).nonpos ?_
  --> ⊢ ∀ᶠ (s : ℝ) in nhdsWithin 0 (Ioi 0), (1.689 - 1.1 * p - K.c) * K.m s - s ≤ (1.689 - 1.1 * p - K.c) * K.m 0 - 0
  filter_upwards [self_mem_nhdsWithin, (K.deriv_m 0).continuousAt.continuousWithinAt.eventually_le_const (u := 0.99)
    (K.m_zero.trans_lt (by norm_num))] with h h0 m1
  --> h : ℝ;  h0 : h ∈ Ioi 0;  m1 : K.m h ≤ 0.99
  --> ⊢ (1.689 - 1.1 * p - K.c) * K.m h - h ≤ (1.689 - 1.1 * p - K.c) * K.m 0 - 0
  have m0 := K.m_zero ▸ K.m_mono h0
  --> m0 : 0 < K.m h
  have w := wall C f R l hp ⟨m0, m1⟩ le_rfl
  --> w : K.m h * (1 / √(1 - K.m h ^ 2) + √(1 - K.m h ^ 2) * (0.889 - 0.2 * √(1 - K.m h ^ 2) - 1.1 * p) - K.c) ≤ h
  have y0 : 0 < √(1 - K.m h ^ 2) := Real.sqrt_pos.2 (by grw [m1]; /-> ⊢ 0 < 1 - 0.99 ^ 2 -/ norm_num)
  have y1 : 0 ≤ 1 - √(1 - K.m h ^ 2) := by simp [sq_nonneg]
  generalize √_ = y at *
  --> y : ℝ;  w : K.m h * (1 / y + y * (0.889 - 0.2 * y - 1.1 * p) - K.c) ≤ h;  y0 : 0 < y;  y1 : 0 ≤ 1 - y
  grw [← show 2 - y ≤ 1 / y from (le_div_iff₀ y0).2 (by linarith [sq_nonneg (y - 1)])] at w
  --> w : K.m h * (2 - y + y * (0.889 - 0.2 * y - 1.1 * p) - K.c) ≤ h
  rw [K.m_zero]
  --> ⊢ (1.689 - 1.1 * p - K.c) * K.m h - h ≤ (1.689 - 1.1 * p - K.c) * 0 - 0
  linarith [mul_nonneg m0.le (mul_nonneg y1 (b := 0.311 + 0.2 * y + 1.1 * p) (by linarith [hp.1]))]

end QSK.Floor
end

section -- Final.Region
/-! The structure theorem, the cuts and Step A give a state of the region that bounds `value`. -/

namespace QSK.Final

open Set Filter Numerics Ising Chain Cavity Balls QSK.Path

variable {N : ℕ} [NeZero N] {ι : Type*} [Fintype ι] {a c ε : ℝ} {D : ZMod N → ℝ} {μ h : ι → ℝ} {𝔉 : Family} {hP : Parisi.Facts} {L : ℝ → Steps}

structure Boxed (a : ℝ) (D : ZMod N → ℝ) : Prop where
  zero : D 0 ∈ Icc 0.6204 0.699
  mass_le : mass a D ≤ 0.945
  lap : 2 * laplace a D 2 - 0.5 * D 0 ∈ Icc (-0.016) 0.02
  excess : mass a D - 1.04 * D 0 ≤ 0.2633

theorem boxed {W P : ℝ} (hR : Rows.Facts) (hB : Balls.Facts) (s : Small a N) (cm : CM D) (h0 : D 0 ≤ 1.001) (h1 : mass a D ≤ 1)
    (C : Rows.Cuts a D W P) : Boxed a D := by
  obtain ⟨ρ, F⟩ := s.fits (fine hB.1.1) cm h0 h1
  --> ρ : Fin (kd_G + 1) → ℝ;  F : Fits a (fun g => Real.sin (↑↑g * (Real.pi / 2 / ↑kd_G)) ^ 2) D ρ
  have I := F.descend hR hB C (lt_add_one _) (F.root hR hB C ⟨cm_nonneg cm 0, h0⟩ h1)
  --> I : Inside (coord a D W P ρ) 0
  obtain ⟨b₁, b₂, b₃, b₄, b₅, b₆⟩ := hB.2.2.2.1
  --> b₁ : 0.6204 ≤ kd_box 0 0 2;  b₂ : kd_box 0 1 2 ≤ 0.699;  b₃ : kd_box 0 1 4 ≤ 0.945
  --> b₄ : -16e-3 ≤ kd_box 0 0 5;  b₅ : kd_box 0 1 5 ≤ 2e-2;  b₆ : kd_box 0 1 6 ≤ 0.2633
  exact ⟨Icc_subset_Icc b₁ b₂ (I 2 (by omega)), (I 4 (by omega)).2.trans b₃, Icc_subset_Icc b₄ b₅ (I 5 (by omega)), (I 6 (by omega)).2.trans b₆⟩

theorem Boxed.le_dot (B : Boxed a D) (s : Small a N) (hD : Ferro a D) (cm : CM D) : D 0 / 2 - 0.01601 ≤ dot a (corr a 0 0) D := by
  have a0 := s.pos
  --> a0 : 0 < a
  have r : 1 - a * 2 ≤ rate a := (le_div_iff₀ (by positivity)).2 (by linarith [sq_nonneg a])
  have r0 := (rate_mem ⟨a0.le, hD.2⟩).1
  --> r0 : 0 ≤ rate a
  have p0 := pow_nonneg r0 N
  --> p0 : 0 ≤ rate a ^ N
  have p1 := s.pow_le ⟨r0, rate_lt_one a0⟩
  --> p1 : rate a ^ N ≤ 1e-12 * time a N (rate a)
  grw [show time a N (rate a) ≤ 1 by
    grw [time, show rate a ≤ 1 - a from div_le_self (sub_nonneg.2 hD.2) (by linarith), mul_geom_le hD.2]] at p1
  --> p1 : rate a ^ N ≤ 1e-12 * 1
  have l : laplace a D 2 ≤ _ := dot_mono a0.le hD.3 fun τ => pow_le_pow_left₀ (by linarith [s.le]) r τ.val
  --> l : laplace a D 2 ≤ dot a D fun τ => rate a ^ τ.val
  rw [show dot a _ D = dot a D (mode (rate a)) / (1 + rate a ^ N) by
    simp only [dot, corr_bare a0, mul_comm _ (D _), mul_div_assoc, Finset.sum_div], le_div_iff₀ (by positivity), dot_mode (cm_even cm)]
  --> ⊢ (D 0 / 2 - 1601e-5) * (1 + rate a ^ N) ≤ (2 * dot a D fun x => rate a ^ x.val) - a * (D 0 * (1 - rate a ^ N))
  linarith [mul_le_mul_of_nonneg_left B.zero.2 p0, mul_le_mul_of_nonneg_left B.zero.2 a0.le, mul_nonneg a0.le (mul_nonneg (hD.3 0) p0), s.le, B.lap.1]

theorem abs_zero_sub (a0 : 0 < a) (S : Solution a D μ h ε ε) : |D 0 - (1 - avg μ fun j => mag a D (h j) ^ 2)| ≤ ε := by
  simpa only [corr_zero a0, avg_sub, Weight.avg_const ⟨S.1, S.2 ▸ one_pos⟩] using
    (Finset.single_le_sum (fun _ _ => abs_nonneg _) (Finset.mem_univ 0)).trans S.consistent

variable (hC : Calm.Facts) (O : 𝔉.Of (Parisi.sol hP) c L) (hc : c ∈ Icc 0.857 0.858)
include hC O hc

theorem Boxed.exists_region (B : Boxed a D) (s : Small a N) (hD : Ferro a D) (cm : CM D) (hε : ε ≤ 1e-9) (S : Solution a D μ h ε ε) :
    ∃ K : State 𝔉 a N, Gap.Region (Floor.𝔣 a) 0.403 K ∧ value ≤ K.F + ε + ε := by
  obtain ⟨e₁, e₂⟩ := abs_le.1 ((abs_zero_sub s.pos S).trans hε)
  --> e₁ : -1e-9 ≤ D 0 - (1 - avg μ fun j => mag a D (h j) ^ 2)
  --> e₂ : D 0 - (1 - avg μ fun j => mag a D (h j) ^ 2) ≤ 1e-9
  have ha : a ≤ 1e-5 := s.le.trans (by norm_num)
  have f := Floor.solution_le S hD ha (hε.trans (by norm_num))
  --> f : (0.28 ≤ avg μ fun j => mag a D (h j) ^ 2) → ∀ (τ : ZMod N), Floor.𝔣 a τ ≤ D τ + avg μ fun j => mag a D (h j) ^ 2
  generalize hq : (avg μ fun j => mag a D (h j) ^ 2) = q at e₁ e₂ f
  --> q : ℝ;  hq : (avg μ fun j => mag a D (h j) ^ 2) = q;  e₁ : -1e-9 ≤ D 0 - (1 - q)
  --> e₂ : D 0 - (1 - q) ≤ 1e-9;  f : 0.28 ≤ q → ∀ (τ : ZMod N), Floor.𝔣 a τ ≤ D τ + q
  have m : q ∈ Icc 0.3 0.38 := ⟨by linarith [B.zero.2], by linarith [B.zero.1]⟩
  have q0 : 0.28 ≤ q := m.1.trans' (by norm_num)
  obtain ⟨q₀, q₁⟩ := Calm.q_mem hP hC
  --> q₀ : 0.3428 ≤ (Parisi.sol hP).q;  q₁ : (Parisi.sol hP).q ≤ 0.343
  have Γ : 𝔉.Γ ≤ 1.04 := (Calm.Γ_le hC O).trans (by norm_num)
  obtain ⟨K, rfl, rfl⟩ : ∃ K : State 𝔉 a N, K.D = D ∧ K.q = q := ⟨𝔉.state D q hD (Calm.mem_I hC O (hc.2.trans (by norm_num)) q0).1, rfl, rfl⟩
  have ϑ : -0.09 ≤ K.ϑ := by
    grw [Site.ϑ, ← Excess.le_c O, Γ, ← hc.1]
    --> ⊢ -9e-2 ≤ 0.857 - 1.04 * max (K.q - (Parisi.sol hP).q) 0 - mass a K.D
    obtain e | e := max_choice (K.q - (Parisi.sol hP).q) 0 <;> linarith [B.mass_le, B.excess]
  have d := B.le_dot s hD cm
  --> d : K.D 0 / 2 - 1601e-5 ≤ dot a (corr a 0 0) K.D
  obtain ⟨M, r, l, e, v⟩ := Excess.exists_raise O Γ S hq.symm (by linarith only [d, B.mass_le, B.excess]) (fun X ⟨l, u⟩ => by
    --> X : State 𝔉 a N;  x✝ : X.q ∈ Icc K.q (K.q + 23e-3);  l : K.q ≤ X.q;  u : X.q ≤ K.q + 23e-3
    --> ⊢ max 0.4082 (1.04 * X.q) ≤ 0.977 - X.c + dot a (corr a 0 0) K.D
    refine max_le ?_ ?_ <;> linarith only [d, l, u, e₁, m.2, B.zero.2, q₀, q₁, hc.2, O.c_le X.q (O.I ▸ X.mem).1, X.c_eq, O.Γ, (Calm.Γ_mem hP hC).1,
      mul_add_mul_le_mul_add_mul Γ (show X.q - (Parisi.sol hP).q ≤ 0.061 by linarith only [u, m.2, q₀])]) ϑ cm ha (s.long.trans' (by norm_num)) (by
    --> ⊢ (4.6 * dot a K.D fun x => (1 - a * 2) ^ x.val) < c - 1.04 * max (K.q + 23e-3 - (Parisi.sol hP).q) 0
    rw [← laplace]
    --> ⊢ 4.6 * laplace a K.D 2 < c - 1.04 * max (K.q + 23e-3 - (Parisi.sol hP).q) 0
    obtain e | e := max_choice (K.q + 0.023 - (Parisi.sol hP).q) 0 <;> linarith only [e, e₂, q₀, hc.1, B.lap.2, B.zero.2])
  --> M : State 𝔉 a N;  r : Excess.Raise K M;  l : K.ϑ + 3.96 * (M.q - K.q) ≤ M.ϑ;  e : M.ϑ = max K.ϑ 0
  --> v : value ≤ M.F + ε + ε
  refine ⟨M, ⟨⟨q0.trans r.q, ?_⟩, fun τ => ?_, e ▸ le_max_right ..⟩, v⟩
  --> ⊢ M.q ≤ 0.403
  · linarith [m.2, max_le (a := K.ϑ) (b := 0) (c := K.ϑ + 0.09) (by linarith) (by linarith)]
  --> τ : ZMod N  ⊢ Floor.𝔣 a τ ≤ M.D τ + M.q
  · linarith [f q0 τ, r.D τ ▸ le_max_left ..]

theorem frequently_region (hR : Rows.Facts) (hF : Cover.Facts) (hB : Balls.Facts) (hv : 1.17071 ≤ value) (hε : ε ∈ Ioc 0 1e-9) :
    ∃ᶠ p in Boson.fine, ∃ K : State 𝔉 p.1 (p.2 + 1), Gap.Region (Floor.𝔣 p.1) 0.403 K ∧ value ≤ K.F + ε + ε := by
  refine (frequently_curry_iff _).2 (Eventually.frequently ?_)
  --> ⊢ ∀ᶠ (x : ℝ) in nhdsWithin 0 (Ioi 0), ∃ᶠ (y : ℕ) in atTop, ∃ K, Gap.Region (Floor.𝔣 (x, y).1) 0.403 K ∧ value ≤ K.F + ε + ε
  filter_upwards [exists_solution hε.1, Cover.exists_cuts hR hF hv, Ioc_mem_nhdsGT (show (0 : ℝ) < 1e-12 by norm_num)] with a ⟨B, cm, b, H⟩ C ha
  --> a : ℝ;  B : ℕ → ℝ;  cm : LineCM B;  b : Bath a B
  --> H : ∀ δ > 0, ∃ᶠ (N : ℕ) in atTop, ∃ μ h, Solution a (wrap (N + 1) B) μ h ε δ
  --> C : ∀ᶠ (n : ℕ) in atTop, ∀ (D : ZMod (n + 1) → ℝ) (μ h : (ZMod (n + 1) → Bool) → ℝ), Ferro a D → CM D → Solution a D μ h 1e-9 1e-9 → ∃ W P, Rows.Cuts a D W P
  --> ha : a ∈ Ioc 0 1e-12
  --> ⊢ ∃ᶠ (y : ℕ) in atTop, ∃ K, Gap.Region (Floor.𝔣 a) 0.403 K ∧ value ≤ K.F + ε + ε
  refine (H ε hε.1).mp ?_
  --> ⊢ ∀ᶠ (x : ℕ) in atTop, (∃ μ h, Solution a (wrap (x + 1) B) μ h ε ε) → …
  filter_upwards [C, ((tendsto_natCast_atTop_atTop.comp (tendsto_add_atTop_nat 1)).const_mul_atTop ha.1).eventually_ge_atTop 1e12] with n C l ⟨μ, h, S⟩
  --> n : ℕ
  --> C : ∀ (D : ZMod (n + 1) → ℝ) (μ h : (ZMod (n + 1) → Bool) → ℝ), Ferro a D → CM D → Solution a D μ h 1e-9 1e-9 → ∃ W P, Rows.Cuts a D W P
  --> l : 1e12 ≤ a * (Nat.cast ∘ fun a => a + 1) n;  μ h : (ZMod (n + 1) → Bool) → ℝ
  --> S : Solution a (wrap (n + 1) B) μ h ε ε
  have s : Small a (n + 1) := ⟨ha.1, ha.2, l⟩
  replace cm : CM (wrap (n + 1) B) := cm_wrap cm b.summable
  obtain ⟨W, P, C⟩ := C _ μ h (b.ferro _) cm ⟨S.1, S.2, S.3, S.4.trans hε.2, S.5.trans (add_le_add_right hε.2 _),
    fun L f g C v t l e => (S.6 L f g C v t l e).trans (add_le_add_right hε.2 _)⟩
  --> W P : ℝ;  C : Rows.Cuts a (wrap (n + 1) B) W P
  refine (boxed hR hB s cm ?_ ((mass_wrap b.summable).trans_le b.mass_le) C).exists_region hC O hc s (b.ferro _) cm hε.2 S
  --> ⊢ wrap (n + 1) B 0 ≤ 1.001
  linarith [le_of_abs_le (abs_zero_sub ha.1 S), hε.2, Weight.avg_nonneg ⟨S.1, S.2 ▸ one_pos⟩ fun j => sq_nonneg (mag a (wrap (n + 1) B) (h j))]

end QSK.Final
end

section -- Floor.Star
/-! Pointwise bounds on the reference kernel. -/

namespace QSK.Floor

open Set Real Filter Topology Matrix Chain QSK.Path Boson Local Numerics

variable {N K : ℕ} [NeZero N] {a t : ℝ} {B : Modes K} {D : ZMod N → ℝ}

noncomputable def line (B : Modes K) (t : ℝ) : ℝ := ∑ k, B.g k ^ 2 * exp (-(t * B.ω k))

theorem line_anti : Antitone (line B) := fun _ _ _ => Finset.sum_le_sum fun k _ => by have := B.ω_pos k; /-> this : 0 < B.ω k  ⊢ B.g k ^ 2 * rexp (-(x✝² * B.ω k)) ≤ B.g k ^ 2 * rexp (-(x✝³ * B.ω k)) -/ gcongr

theorem line_near (R) (t0 : 0 ≤ t) (t1 : t ≤ 2) : |line (Bath.bath R) t - flo_D t| ≤ 9e-45 * 2 := Bath.near R (fun x => exp (-(t * x))) 2 fun x hx y hy => by
  --> ⊢ |rexp (-(t * x)) - rexp (-(t * y))| ≤ 2 * |x - y|
  obtain ⟨ξ, m, e⟩ := mvt (fun _ => (hasDerivAt_const_mul t).fun_neg.exp) y x
  --> ξ : ℝ;  m : ξ ∈ uIcc y x;  e : rexp (-(t * x)) - rexp (-(t * y)) = (x - y) * (rexp (-(t * ξ)) * -t)
  have := (le_min hy hx).trans m.1
  --> this : 125e-11 ≤ ξ
  grw [e, abs_mul, abs_mul, abs_exp, abs_neg, abs_of_nonneg t0, exp_le_one_iff.2 (neg_nonpos.2 (by positivity)), t1, one_mul, mul_comm]

theorem wrap_mem (ha : B.Small a) (v : B.v ⬝ᵥ B.v ≤ 0.66) (h : ∀ k, a * B.ω k ≤ 0.01) (l : ∀ k, B.ρ a k ^ (N / 2) ≤ 1e-8) (τ : ZMod N) :
    wrap N (B.ker a) τ ∈ Icc (line B (1.02 * (a * cdist τ))) (line B (a * cdist τ) + 0.66 * 1e-7) := by
  have n := two_mul_cdist_le τ
  --> n : 2 * cdist τ ≤ N
  have a0 := ha.pos
  --> a0 : 0 < a
  rw [← apply_cdist (cm_even (ha.cm N))]
  --> ⊢ wrap N (B.ker a) ↑(cdist τ) ∈ Icc (line B (1.02 * (a * ↑(cdist τ)))) (line B (a * ↑(cdist τ)) + 0.66 * 1e-7)
  generalize cdist τ = j at n
  --> j : ℕ;  n : 2 * j ≤ N
  --> ⊢ wrap N (B.ker a) ↑j ∈ Icc (line B (1.02 * (a * ↑j))) (line B (a * ↑j) + 0.66 * 1e-7)
  constructor
  --> ⊢ line B (1.02 * (a * ↑j)) ≤ wrap N (B.ker a) ↑j
  · refine (le_wrap ha.bath.nonneg ha.bath.summable j).trans' (Finset.sum_le_sum fun k _ => ?_)
    --> k : Fin K;  x✝ : k ∈ Finset.univ
    --> ⊢ B.g k ^ 2 * rexp (-(1.02 * (a * ↑j) * B.ω k)) ≤ B.g k ^ 2 * B.ρ a k ^ j
    have := B.ω_pos k
    --> this : 0 < B.ω k
    rw [show -(1.02 * (a * j) * B.ω k) = j * -(1.02 * (a * B.ω k)) by ring, exp_nat_mul]
    --> ⊢ B.g k ^ 2 * rexp (-(1.02 * (a * B.ω k))) ^ j ≤ B.g k ^ 2 * B.ρ a k ^ j
    gcongr
    --> ⊢ rexp (-(1.02 * (a * B.ω k))) ≤ B.ρ a k
    grw [Real.exp_neg, ← add_one_le_exp, Modes.ρ, rate]
    --> ⊢ (1.02 * (a * B.ω k) + 1)⁻¹ ≤ (1 - a * B.ω k / 2) / (1 + a * B.ω k / 2)
    field_simp
    --> ⊢ 2 + a * B.ω k ≤ (1.02 * a * B.ω k + 1) * (2 - a * B.ω k)
    linarith [mul_le_mul_of_nonneg_left (h k) (mul_pos a0 this).le, mul_pos a0 this]
  --> ⊢ wrap N (B.ker a) ↑j ≤ line B (a * ↑j) + 0.66 * 1e-7
  grw [← v, ← B.O_g, B.O_dot, dotProduct, Finset.sum_mul, line, ← Finset.sum_add_distrib, ha.wrap_eq]
  --> ⊢ ∑ k, B.g k ^ 2 / (1 - B.ρ a k ^ N) * mode (B.ρ a k) ↑j ≤ ∑ x, (B.g x ^ 2 * rexp (-(a * ↑j * B.ω x)) + B.g x * B.g x * 1e-7)
  refine Finset.sum_le_sum fun k _ => ?_
  --> k : Fin K;  x✝ : k ∈ Finset.univ  ⊢ … ≤ B.g k ^ 2 * rexp (-(a * ↑j * B.ω k)) + B.g k * B.g k * 1e-7
  have := B.ω_pos k
  --> this : 0 < B.ω k
  have ρ0 := ha.ρ_pos k
  --> ρ0 : 0 < B.ρ a k
  have ρ1 := (ha.ρ_lt_one k).le
  --> ρ1 : B.ρ a k ≤ 1
  have r : B.ρ a k ≤ exp (-(a * B.ω k)) := by
    grw [Real.exp_neg, exp_le_two_add_div_two_sub (by positivity) (ha.lt k), inv_div, Modes.ρ, rate]
    --> ⊢ (1 - a * B.ω k / 2) / (1 + a * B.ω k / 2) ≤ (2 - a * B.ω k) / (2 + a * B.ω k)
    exact le_of_eq (by field)
  have s i h := (pow_le_pow_of_le_one (n := i) ρ0.le ρ1 h).trans (l k)
  --> s : ∀ (i : ℕ), N / 2 ≤ i → B.ρ a k ^ i ≤ 1e-8
  grw [show -(a * j * B.ω k) = j * -(a * B.ω k) by ring, exp_nat_mul, ← r, mode_natCast _ (by omega), s N (by omega), s (N - j) (by omega)]
  --> ⊢ B.g k ^ 2 / (1 - 1e-8) * (B.ρ a k ^ j + 1e-8) ≤ B.g k ^ 2 * B.ρ a k ^ j + B.g k * B.g k * 1e-7
  norm_num only
  --> ⊢ B.g k ^ 2 / (99999999 / 100000000) * (B.ρ a k ^ j + 1 / 100000000) ≤ B.g k ^ 2 * B.ρ a k ^ j + B.g k * B.g k * (1 / 10000000)
  linarith [mul_le_of_le_one_right (sq_nonneg (B.g k)) (pow_le_one₀ (n := j) ρ0.le ρ1), sq_nonneg (B.g k)]

def Tracks (a : ℝ) (D : ZMod N → ℝ) : Prop := mass a D ≤ 0.858 ∧ ∀ τ t, 0 ≤ t → t ≤ 2 →
  (t ≤ a * cdist τ → D τ ≤ flo_D t + 0.000001) ∧ (1.02 * (a * cdist τ) ≤ t → flo_D t ≤ D τ + 1e-6)

theorem tracks (R) : ∀ᶠ p in fine, Tracks p.1 (wrap (p.2 + 1) ((Bath.bath R).ker p.1)) := by
  have v := (Bath.spectrum R).v
  --> v : (Bath.bath R).v ⬝ᵥ (Bath.bath R).v ≤ 0.66
  refine eventually_curry_iff.2 ?_
  --> ⊢ ∀ᶠ (x : ℝ) in 𝓝[>] 0, ∀ᶠ (y : ℕ) in atTop, Tracks (x, y).1 (wrap ((x, y).2 + 1) ((Bath.bath R).ker (x, y).1))
  filter_upwards [(Bath.bath R).eventually_small, eventually_all.2 fun j => Ioc_mem_nhdsGT (div_pos (a := 0.01) (by norm_num)
    ((Bath.bath R).ω_pos j))] with a ha h
  --> a : ℝ;  ha : (Bath.bath R).Small a;  h : ∀ (i : Fin sb_K), 0 < a ∧ a ≤ 1e-2 / (Bath.bath R).ω i
  --> ⊢ ∀ᶠ (y : ℕ) in atTop, Tracks a (wrap (y + 1) ((Bath.bath R).ker a))
  filter_upwards [((Nat.tendsto_div_const_atTop two_ne_zero).comp (tendsto_add_atTop_nat 1)).eventually (eventually_all.2 fun j =>
    (tendsto_pow_atTop_nhds_zero_of_lt_one (ha.ρ_pos j).le (ha.ρ_lt_one j)).eventually_le_const (u := 1e-8) (by norm_num))] with N l
  --> N : ℕ;  l : ∀ (i : Fin sb_K), (Bath.bath R).ρ a i ^ ((fun x => x / 2) ∘ fun a => a + 1) N ≤ 1e-8
  --> ⊢ Tracks a (wrap (N + 1) ((Bath.bath R).ker a))
  refine ⟨((ha.mass_eq _).trans (Bath.c_eq R)).trans_le (Bath.sizes R).2.1, fun τ t t0 t1 => ?_⟩
  --> τ : ZMod (N + 1);  t : ℝ;  t0 : 0 ≤ t;  t1 : t ≤ 2
  --> ⊢ (t ≤ a * ↑(cdist τ) → wrap (N + 1) ((Bath.bath R).ker a) τ ≤ flo_D t + 1e-6) ∧ (1.02 * (a * ↑(cdist τ)) ≤ t → flo_D t ≤ wrap (N + 1) ((Bath.bath R).ker a) τ + 1e-6)
  have m := wrap_mem ha v (fun j => (le_div_iff₀ (Modes.ω_pos _ j)).1 (h j).2) l τ
  --> m : wrap ((fun a => a + 1) N) ((Bath.bath R).ker a) τ ∈ Icc (line (Bath.bath R) (1.02 * (a * ↑(cdist τ)))) (line (Bath.bath R) (a * ↑(cdist τ)) + 0.66 * 1e-7)
  have n := line_near R t0 t1
  --> n : |line (Bath.bath R) t - flo_D t| ≤ 9e-45 * 2
  exact ⟨fun h => by grw [m.2, line_anti h]; linarith only [le_of_abs_le n], fun h => by grw [← m.1, ← line_anti h]; /-> h : 1.02 * (a * ↑(cdist τ)) ≤ t  ⊢ flo_D t ≤ line (Bath.bath R) t + 1e-6 -/ linarith only [neg_le_of_abs_le n]⟩

variable (S : Star.Facts) (C : Facts) (T : Tracks a D)
include S C T

theorem floor_lt (hD : Ferro a D) (τ : ZMod N) : 𝔣 a τ + 0.001 < D τ + 0.3428 := by
  have t0 : 0 ≤ a * cdist τ * 5000 := by positivity [hD.pos]
  rcases le_or_gt 1.5 (a * cdist τ) with h | h
  --> h : 1.5 ≤ a * ↑(cdist τ)
  · linarith [show 𝔣 a τ ≤ _ from (f_anti h).trans C.1.1, hD.3 τ]
  --> h : a * ↑(cdist τ) < 1.5
  have l := Nat.floor_le t0
  --> l : ↑⌊a * ↑(cdist τ) * 5000⌋₊ ≤ a * ↑(cdist τ) * 5000
  have r := Nat.lt_floor_add_one (a * cdist τ * 5000)
  --> r : a * ↑(cdist τ) * 5000 < ↑⌊a * ↑(cdist τ) * 5000⌋₊ + 1
  generalize ⌊(_ : ℝ)⌋₊ = j at l r
  --> j : ℕ;  l : ↑j ≤ a * ↑(cdist τ) * 5000;  r : a * ↑(cdist τ) * 5000 < ↑j + 1
  grw [𝔣, f_anti (a := j / 5000) (by linarith), S.1 j (by rify; linarith), (T.2 τ _ (by positivity) (by linarith)).2 (by linarith)]
  --> ⊢ D τ + 1e-6 + 0.34179 + 1e-3 < D τ + 0.3428
  linarith

omit C in
theorem excess_le (f : Fine a N) : (mass a fun τ => max (D τ - max (𝔣 a τ - 0.403) 0 - 0.12) 0) ≤ 0.031 := by
  refine S.2.2.1.trans' <| mass_le_sum f (by norm_num) (fun _ _ => le_max_right ..) (fun τ j l r h => ?_) fun τ h => max_le ?_ le_rfl
  --> τ : ZMod N;  j : ℕ;  l : ↑j / 5000 ≤ a * ↑(cdist τ);  r : a * ↑(cdist τ) ≤ (↑j + 1) / 5000
  --> h : j < 7500  ⊢ … ≤ max (flo_D (↑j / 5000) + 1e-6 - max (flo_lo j - 0.403) 0 - 0.12) 0
  · grw [(T.2 τ _ (by positivity) (by grw [h]; norm_num)).1 l, 𝔣, ← f_anti r, flo_lo]
  --> τ : ZMod N;  h : ↑7500 / 5000 ≤ a * ↑(cdist τ)  ⊢ D τ - max (𝔣 a τ - 0.403) 0 - 0.12 ≤ 0
  · linarith [(T.2 τ 1.5 (by norm_num) (by norm_num)).1 (h.trans' (by norm_num)), S.2.1, le_max_right (𝔣 a τ - 0.403) 0]

end QSK.Floor
end

section -- Local.Kernel
/-! The form with killing dominates the translation-invariant form of `E G`. -/

namespace QSK.Local

open MeasureTheory Set Many Chain QSK.Path Concave

variable {N : ℕ} [NeZero N] {a h Γ : ℝ} {𝔉 : Family} {K : State 𝔉 a N} {v r : ZMod N → ℝ} {φ ψ : ℝ → ℝ}

theorem le_E_mul (P : Law Γ) (hφ : BC φ) (hψ : BC ψ) (x y c : ℝ) (l : ∀ h > 0, c ≤ (φ h - x) * (ψ h - y)) :
    c - x * y ≤ P.E (fun h => φ h * ψ h) - x * P.E ψ - y * P.E φ := by
  rw [← P.E_const (c - x * y)]
  --> ⊢ (P.E fun x_1 => c - x * y) ≤ (P.E fun h => φ h * ψ h) - x * P.E ψ - y * P.E φ
  imerge
  --> ⊢ ∫ (h : ℝ) in Ioi 0, P.p h * (c - x * y) ≤ ∫ (a : ℝ) in Ioi 0, P.p a * (φ a * ψ a) - x * (P.p a * ψ a) - y * (P.p a * φ a)
  exact hmono fun h hh => by linarith [mul_le_mul_of_nonneg_left (l h hh) (P.p_nonneg h)]

theorem E_mul_E_le (P : Law Γ) (l : AntitoneOn φ (Ici 0)) (l' : AntitoneOn ψ (Ici 0)) (hφ : BC φ) (hψ : BC ψ) :
    P.E φ * P.E ψ ≤ P.E fun h => φ h * ψ h := by
  have e := le_E_mul P hφ hψ
  --> e : ∀ (x y c : ℝ), (∀ h > 0, c ≤ (φ h - x) * (ψ h - y)) → c - x * y ≤ (P.E fun h => φ h * ψ h) - x * P.E ψ - y * P.E φ
  have := e (P.E φ) (P.E ψ) (P.E φ * P.E ψ - P.E fun h => φ h * ψ h) fun x hx => by
    --> x : ℝ;  hx : x > 0  ⊢ (P.E φ * P.E ψ - P.E fun h => φ h * ψ h) ≤ (φ x - P.E φ) * (ψ x - P.E ψ)
    linarith [e (φ x) (ψ x) 0 fun y hy => (l.monovaryOn l').sub_mul_sub_nonneg hx.le hy.le]
  --> this : (P.E φ * P.E ψ - P.E fun h => φ h * ψ h) - P.E φ * P.E ψ ≤ (P.E fun h => φ h * ψ h) - P.E φ * P.E ψ - P.E ψ * P.E φ
  linarith

/-- `G / y²`. -/
noncomputable def ratio (K : State 𝔉 a N) (τ : ZMod N) (h : ℝ) : ℝ := K.G τ h / K.G 0 h

theorem ratio_nonneg (K : State 𝔉 a N) (τ : ZMod N) (h : ℝ) : 0 ≤ ratio K τ h := div_nonneg (K.G_nonneg ..) (K.G_nonneg ..)

theorem G_eq (K : State 𝔉 a N) (τ : ZMod N) (h : ℝ) : K.G τ h = (1 - K.m h ^ 2) * ratio K τ h :=
  K.G_zero h ▸ (mul_div_cancel₀ _ (corr_zero_pos K.ferro.1 ..).ne').symm

@[fun_prop] theorem bc_ratio (K : State 𝔉 a N) (τ : ZMod N) : BC fun h => ratio K τ h :=
  ⟨.div₀ (by l1) (by l1) fun _ => (corr_zero_pos K.ferro.1 ..).ne', 1, fun h =>
    (abs_of_nonneg (ratio_nonneg ..)).trans_le (div_le_one_of_le₀ (corr_le_corr_zero K.ferro.1 ..) (K.G_nonneg 0 h))⟩

theorem EG_mem (K : State 𝔉 a N) (τ : ZMod N) : EG K τ ∈ Icc 0 1 :=
  ⟨K.law.E_nonneg fun h _ => K.G_nonneg τ h,
    (K.law.E_mono fun h _ => (K.G_le τ h).trans (sub_le_self _ (sq_nonneg _))).trans_eq (K.law.E_const 1)⟩

/-- The part of the kernel that the killing term pays for. -/
noncomputable def debt (K : State 𝔉 a N) (τ τ' : ZMod N) : ℝ := K.law.E fun h => ratio K τ h * K.G τ' h

theorem dot_debt (K : State 𝔉 a N) (v : ZMod N → ℝ) : dot a (EG K) v ^ 2 ≤ dot a (fun τ => dot a (debt K τ) v) v := by
  have e : dot a (EG K) v = K.law.E fun h => dot a (K.G · h) v := by
    unfold EG
    --> ⊢ dot a (fun τ => K.law.E (K.G τ)) v = K.law.E fun h => dot a (fun x => K.G x h) v
    imerge
    --> ⊢ ∫ (x : ℝ) in Ioi 0, dot a (fun τ => K.law.p x * K.G τ x) v = ∫ (h : ℝ) in Ioi 0, K.law.p h * dot a (fun x => K.G x h) v
    msplit
  suffices K.law.E (fun h => dot a (K.G · h) v * dot a (K.G · h) v) ≤ _ from this.trans' <| by
    --> this : (K.law.E fun h => dot a (fun x => K.G x h) v * dot a (fun x => K.G x h) v) ≤ dot a (fun τ => dot a (debt K τ) v) v
    --> ⊢ dot a (EG K) v ^ 2 ≤ K.law.E fun h => dot a (fun x => K.G x h) v * dot a (fun x => K.G x h) v
    have b : BC fun h => dot a (K.G · h) v := by l1
    have := le_E_mul K.law b b (dot a (EG K) v) _ 0 fun _ _ => mul_self_nonneg _
    --> this : 0 - dot a (EG K) v * dot a (EG K) v ≤ (… - dot a (EG K) v * K.law.E fun h => dot a (fun x => K.G x h) v) - dot a (EG K) v * K.law.E fun h => dot a (fun x => K.G x h) v
    rw [← e] at this
    --> this : 0 - dot a (EG K) v * dot a (EG K) v ≤ … - dot a (EG K) v * dot a (EG K) v - dot a (EG K) v * dot a (EG K) v
    linarith
  --> ⊢ (K.law.E fun h => dot a (fun x => K.G x h) v * dot a (fun x => K.G x h) v) ≤ …
  unfold debt
  --> ⊢ … ≤ dot a (fun τ => dot a (fun τ' => K.law.E fun h => ratio K τ h * K.G τ' h) v) v
  imerge
  --> ⊢ ∫ (h : ℝ) in Ioi 0, K.law.p h * (dot a (fun x => K.G x h) v * dot a (fun x => K.G x h) v) ≤ ∫ (x : ℝ) in Ioi 0, dot a (fun τ => dot a (fun τ_1 => K.law.p x * (ratio K τ x * K.G τ_1 x)) v) v
  refine hmono fun h _ => ?_
  --> h : ℝ;  x✝ : h > 0
  --> ⊢ … ≤ dot a (fun τ => dot a (fun τ_1 => K.law.p h * (ratio K τ h * K.G τ_1 h)) v) v
  unfold ratio
  --> ⊢ … ≤ dot a (fun τ => dot a (fun τ_1 => K.law.p h * (K.G τ h / K.G 0 h * K.G τ_1 h)) v) v
  msplit
  --> ⊢ … ≤ K.law.p h * (dot a (fun x => K.G x h) v / K.G 0 h * dot a (fun x => K.G x h) v)
  rw [div_mul_eq_mul_div]
  --> ⊢ … ≤ K.law.p h * (dot a (fun x => K.G x h) v * dot a (fun x => K.G x h) v / K.G 0 h)
  exact mul_le_mul_of_nonneg_left (le_div_self (mul_self_nonneg _) (corr_zero_pos K.ferro.1 ..) (corr_zero_le_one K.ferro.1 ..))
    (K.law.p_nonneg h)

theorem riccati_poly {y z : ℝ} (y0 : 0 ≤ y) (y1 : y ≤ 1) (z0 : (1 - y) * (0.79 * (1 - y ^ 3)) ≤ z) (z1 : z ≤ (1 - y) * 1.686) :
    0 ≤ (0.36 - y * (0.94 + 0.55 * y + 0.9 * y ^ 2) * 0.83 * (1 - y ^ 3)) * (1 - y) +
      ((1 - y) * (0.83 * (1 - 7 * y ^ 3) - 1.036) + 2 * y * (0.11 + 0.55 * y + 0.9 * y ^ 2 + 0.83 * y ^ 3)) * z := by
  have key {A B l u : ℝ} (z0 : (1 - y) * l ≤ z) (z1 : z ≤ (1 - y) * u) (h0 : 0 ≤ A + B * l) (h1 : 0 ≤ A + B * u) :
      0 ≤ A * (1 - y) + B * z := by
    rcases le_total 0 B with h | h
    --> h : 0 ≤ B
    · linarith [mul_le_mul_of_nonneg_left y1 h0, mul_le_mul_of_nonneg_left z0 h]
    --> h : B ≤ 0
    · linarith [mul_le_mul_of_nonneg_left y1 h1, mul_le_mul_of_nonpos_left z1 h]
  have b := bern y0 y1
  --> b : ∀ (i j k : ℕ) (c : ℝ), 0 ≤ y ^ i * (1 - y) ^ j * ((y - c) ^ 2) ^ k
  refine key z0 z1 ?_ ?_
  --> ⊢ 0 ≤ 0.36 - … + … * (0.79 * (1 - y ^ 3))
  · linarith only [b 0 5 1 0.46, b 1 4 1 0.46, b 2 2 1 0.46, b 3 1 1 0.46, b 3 2 1 0.46, b 4 1 1 0.44, b 5 0 1 0.44]
  --> ⊢ 0 ≤ 0.36 - … + … * 1.686
  · linarith only [b 0 4 1 0.04, b 0 4 1 0.06, b 2 0 1 0.22, b 2 0 1 0.24, b 3 0 1 0.22, b 4 0 1 0.22]

namespace Tight
variable (T : Tight K)
include T

theorem le_z (h : ℝ) : K.m h ^ 2 ≤ 1 ∧ (1 - K.m h ^ 2) * (0.79 * (1 - (K.m h ^ 2) ^ 3)) ≤ K.z h := by
  have m1 := (sq_le_one_iff_abs_le_one _).2 (K.abs_m_lt h).le
  --> m1 : K.m h ^ 2 ≤ 1
  have b i j k c := mul_le_mul_of_nonneg_left m1 (bern (sq_nonneg _) m1 i j k c)
  --> b : ∀ (i j k : ℕ) (c : ℝ), (K.m h ^ 2) ^ i * (1 - K.m h ^ 2) ^ j * ((K.m h ^ 2 - c) ^ 2) ^ k * K.m h ^ 2 ≤ (K.m h ^ 2) ^ i * (1 - K.m h ^ 2) ^ j * ((K.m h ^ 2 - c) ^ 2) ^ k * 1
  have := T.cube_le_χ (h := h) K.toSite (y := 0.8 * (1 - K.m h ^ 6)) (by linarith [b 1 0 0 0, b 2 0 0 0])
    (by linarith [b 0 3 1 0.56, b 1 1 1 0.56, b 2 1 1 0.56, b 3 0 1 0.54, b 3 0 1 0.56])
  --> this : 0.8 * (1 - K.m h ^ 6) * (1 - K.m h ^ 2) ≤ 1.000001 * K.χ h
  exact ⟨m1, by linarith [χ_le_z _ T.ϑ h, K.χ_pos h]⟩

theorem le_κ (τ : ZMod N) : 0.26 * EG K τ ≤ K.κ τ := by
  have c := E_mul_E_le K.law K.z_anti (K.G_anti τ) (by l1) (by l1)
  --> c : K.law.E K.z * K.law.E (K.G τ) ≤ K.law.E fun h => K.z h * K.G τ h
  have e := K.law.stein (fun h => (K.deriv_g τ h).fun_sub
    ((((K.deriv_m h).fun_sub ((K.deriv_m h).fun_pow 7)).const_mul 0.83).fun_mul (K.deriv_G τ h))) (by l1) (by l1)
  --> e : (K.law.E fun h => K.g' τ h - (0.83 * (K.z h - ↑7 * K.m h ^ (7 - 1) * K.z h) * K.G τ h + 0.83 * (K.m h - K.m h ^ 7) * -K.g τ h)) = (∫ (h : ℝ) in Ioi 0, K.law.u h * (K.g τ h - 0.83 * (K.m h - K.m h ^ 7) * K.G τ h)) - K.law.p 0 * (K.g τ 0 - 0.83 * (K.m 0 - K.m 0 ^ 7) * K.G τ 0)
  have key {x y z : ℝ} (e : x = y - z) (z : z = 0)
      (h : x + 1.036 * K.law.E (fun h => K.z h * K.G τ h) ≤ y + K.law.E (K.g' τ) + 0.36 * K.law.E (K.G τ)) :
      0.26 * EG K τ ≤ K.κ τ := by
    have := mul_le_mul_of_nonneg_left T.Ez (EG_mem K τ).1
    --> this : EG K τ * 0.85 ≤ EG K τ * K.law.E K.z
    unfold EG at *
    --> this : K.law.E (K.G τ) * 0.85 ≤ K.law.E (K.G τ) * K.law.E K.z  ⊢ 0.26 * K.law.E (K.G τ) ≤ K.κ τ
    linarith only [e, z, h, this, K.law.E_nonneg fun h _ => K.G_nonneg τ h,
      K.κ_eq τ, T.cov τ, mul_le_mul_of_nonneg_left T.Γ (sub_nonneg.2 c)]
  refine key e (by simp [Site.g_zero, Site.m_zero]) ?_
  --> ⊢ ((K.law.E fun h => K.g' τ h - (0.83 * (K.z h - ↑7 * K.m h ^ (7 - 1) * K.z h) * K.G τ h + 0.83 * (K.m h - K.m h ^ 7) * -K.g τ h)) + 1.036 * K.law.E fun h => K.z h * K.G τ h) ≤ (∫ (h : ℝ) in Ioi 0, K.law.u h * (K.g τ h - 0.83 * (K.m h - K.m h ^ 7) * K.G τ h)) + K.law.E (K.g' τ) + 0.36 * K.law.E (K.G τ)
  imerge
  --> ⊢ ∫ (a_1 : ℝ) in Ioi 0, K.law.p a_1 * (K.g' τ a_1 - (0.83 * (K.z a_1 - ↑7 * K.m a_1 ^ (7 - 1) * K.z a_1) * K.G τ a_1 + 0.83 * (K.m a_1 - K.m a_1 ^ 7) * -K.g τ a_1)) + 1.036 * (K.law.p a_1 * (K.z a_1 * K.G τ a_1)) ≤ ∫ (a_1 : ℝ) in Ioi 0, K.law.u a_1 * (K.g τ a_1 - 0.83 * (K.m a_1 - K.m a_1 ^ 7) * K.G τ a_1) + K.law.p a_1 * K.g' τ a_1 + 0.36 * (K.law.p a_1 * K.G τ a_1)
  refine hmono fun h hh => ?_
  --> h : ℝ;  hh : h > 0
  --> ⊢ K.law.p h * (K.g' τ h - (0.83 * (K.z h - ↑7 * K.m h ^ (7 - 1) * K.z h) * K.G τ h + 0.83 * (K.m h - K.m h ^ 7) * -K.g τ h)) + 1.036 * (K.law.p h * (K.z h * K.G τ h)) ≤ K.law.u h * (K.g τ h - 0.83 * (K.m h - K.m h ^ 7) * K.G τ h) + K.law.p h * K.g' τ h + 0.36 * (K.law.p h * K.G τ h)
  have p := K.law.p_nonneg h
  --> p : 0 ≤ K.law.p h
  have H := ratio_nonneg K τ h
  --> H : 0 ≤ ratio K τ h
  have m := K.m_nonneg hh.le
  --> m : 0 ≤ K.m h
  have g : 2 * K.m h * K.z h * ratio K τ h ≤ K.g τ h :=
    le_of_mul_le_mul_left (by linarith only [G_eq K τ h ▸ K.le_g τ hh.le]) ((corr_zero_pos K.ferro.1 ..).trans_eq (K.G_zero h))
  obtain ⟨m1, z⟩ := T.le_z h
  --> m1 : K.m h ^ 2 ≤ 1;  z : (1 - K.m h ^ 2) * (0.79 * (1 - (K.m h ^ 2) ^ 3)) ≤ K.z h
  have l : 0.83 * (K.m h - K.m h ^ 7) * ((1 - K.m h ^ 2) * ratio K τ h) ≤ K.g τ h := by
    linarith only [g, mul_le_mul_of_nonneg_left z (mul_nonneg m H), K.g_nonneg τ hh.le]
  rw [G_eq]
  --> ⊢ K.law.p h * (K.g' τ h - (… * ((1 - K.m h ^ 2) * ratio K τ h) + …)) + 1.036 * (K.law.p h * (K.z h * ((1 - K.m h ^ 2) * ratio K τ h))) ≤ K.law.u h * (K.g τ h - 0.83 * (K.m h - K.m h ^ 7) * ((1 - K.m h ^ 2) * ratio K τ h)) + K.law.p h * K.g' τ h + 0.36 * (K.law.p h * ((1 - K.m h ^ 2) * ratio K τ h))
  linear_combination mul_le_mul_of_nonneg_left (T.score h hh) (sub_nonneg.2 l) +
    K.law.p h * ratio K τ h * riccati_poly (sq_nonneg _) m1 z (z_le_mul _ T.ϑ T.z h) +
    K.law.p h * (0.11 * K.m h + 0.55 * K.m h ^ 3 + 0.9 * K.m h ^ 5 + 0.83 * K.m h ^ 7) * g

theorem E_ratio_le (τ : ZMod N) : 0.504 * K.law.E (ratio K τ) ≤ EG K τ := by
  have l : 0.85 ≤ K.law.E (K.G 0) * 1.686 := T.Ez.trans <| (K.law.E_mono fun h _ => z_le_mul _ T.ϑ T.z h).trans_eq <| by
    --> ⊢ (K.law.E fun h => (1 - K.m h ^ 2) * 1.686) = K.law.E (K.G 0) * 1.686
    imerge
    --> ⊢ ∫ (h : ℝ) in Ioi 0, K.law.p h * ((1 - K.m h ^ 2) * 1.686) = ∫ (a_1 : ℝ) in Ioi 0, K.law.p a_1 * K.G 0 a_1 * 1.686
    simp only [K.G_zero, mul_assoc]
  refine le_trans (mul_le_mul_of_nonneg_right (by linarith) (K.law.E_nonneg fun h _ => ratio_nonneg K τ h))
    ((E_mul_E_le K.law (K.G_anti 0) (fun _ hx _ _ l => ?_) (by l1) (bc_ratio K τ)).trans_eq (K.law.E_congr fun h _ => ?_))
  --> hx : x✝² ∈ Ici 0;  x✝ : x✝¹ ∈ Ici 0;  l : x✝² ≤ x✝¹  ⊢ ratio K τ x✝¹ ≤ ratio K τ x✝²
  · exact K.ferro.corr_div_anti (abs_le_abs_of_nonneg (K.y_nonneg hx) (K.y_mono.monotone l)) τ
  --> h : ℝ;  x✝ : h > 0  ⊢ K.G 0 h * ratio K τ h = K.G τ h
  · rw [K.G_zero, G_eq]

theorem le_𝕃 (τ τ' : ZMod N) : 0.05 * (EG K (τ - τ') + EG K (τ + τ')) ≤ K.𝕃 τ τ' + 0.154 * debt K τ τ' := by
  suffices 0.081 * (EG K (τ - τ') + EG K (τ + τ')) - 0.0155 * (K.law.E (ratio K (τ - τ')) + K.law.E (ratio K (τ + τ'))) -
      0.154 * debt K τ τ' ≤ K.law.E (K.ℒ τ τ') by
    --> this : 81e-3 * (EG K (τ - τ') + EG K (τ + τ')) - 155e-4 * (K.law.E (ratio K (τ - τ')) + K.law.E (ratio K (τ + τ'))) - 0.154 * debt K τ τ' ≤ K.law.E (K.ℒ τ τ')
    linarith [K.le_𝕃 τ τ', (EG_mem K (τ - τ')).1, (EG_mem K (τ + τ')).1, T.E_ratio_le (τ - τ'), T.E_ratio_le (τ + τ')]
  unfold EG debt
  --> ⊢ (81e-3 * (K.law.E (K.G (τ - τ')) + K.law.E (K.G (τ + τ'))) - … - 0.154 * K.law.E fun h => ratio K τ h * K.G τ' h) ≤ K.law.E (K.ℒ τ τ')
  imerge
  --> ⊢ ∫ (a_1 : ℝ) in Ioi 0, 81e-3 * (K.law.p a_1 * K.G (τ - τ') a_1 + K.law.p a_1 * K.G (τ + τ') a_1) - 155e-4 * (K.law.p a_1 * ratio K (τ - τ') a_1 + K.law.p a_1 * ratio K (τ + τ') a_1) - 0.154 * (K.law.p a_1 * (ratio K τ a_1 * K.G τ' a_1)) ≤ ∫ (h : ℝ) in Ioi 0, K.law.p h * K.ℒ τ τ' h
  refine hmono fun h hh => ?_
  --> h : ℝ;  hh : h > 0
  --> ⊢ 81e-3 * (K.law.p h * K.G (τ - τ') h + K.law.p h * K.G (τ + τ') h) - 155e-4 * (K.law.p h * ratio K (τ - τ') h + K.law.p h * ratio K (τ + τ') h) - 0.154 * (K.law.p h * (ratio K τ h * K.G τ' h)) ≤ K.law.p h * K.ℒ τ τ' h
  have p := K.law.p_nonneg h
  --> p : 0 ≤ K.law.p h
  unfold ratio Site.G
  --> ⊢ 81e-3 * (K.law.p h * corr a K.D (K.y h) (τ - τ') + K.law.p h * corr a K.D (K.y h) (τ + τ')) - 155e-4 * (K.law.p h * (corr a K.D (K.y h) (τ - τ') / corr a K.D (K.y h) 0) + K.law.p h * (corr a K.D (K.y h) (τ + τ') / corr a K.D (K.y h) 0)) - 0.154 * (K.law.p h * (corr a K.D (K.y h) τ / corr a K.D (K.y h) 0 * corr a K.D (K.y h) τ')) ≤ K.law.p h * K.ℒ τ τ' h
  linear_combination K.law.p h * (T.le_lin K.ferro _ τ τ').trans (K.lin_le_ℒ τ τ' T.ϑ hh.le)

theorem mass_debt (τ : ZMod N) : 0.154 * mass a (debt K τ) ≤ K.κ τ := by
  suffices mass a (debt K τ) ≤ 1.686 * EG K τ by linarith [T.le_κ τ, (EG_mem K τ).1]
  unfold EG debt
  --> ⊢ (mass a fun τ' => K.law.E fun h => ratio K τ h * K.G τ' h) ≤ 1.686 * K.law.E (K.G τ)
  imerge
  --> ⊢ (∫ (x : ℝ) in Ioi 0, mass a fun τ_1 => K.law.p x * (ratio K τ x * K.G τ_1 x)) ≤ ∫ (a_1 : ℝ) in Ioi 0, 1.686 * (K.law.p a_1 * K.G τ a_1)
  refine hmono fun h hh => ?_
  --> h : ℝ;  hh : h > 0
  --> ⊢ (mass a fun τ_1 => K.law.p h * (ratio K τ h * K.G τ_1 h)) ≤ 1.686 * (K.law.p h * K.G τ h)
  have p := K.law.p_nonneg h
  --> p : 0 ≤ K.law.p h
  have H := ratio_nonneg K τ h
  --> H : 0 ≤ ratio K τ h
  msplit
  --> ⊢ K.law.p h * (ratio K τ h * mass a fun τ => K.G τ h) ≤ 1.686 * (K.law.p h * K.G τ h)
  rw [K.mass_G, G_eq]
  --> ⊢ K.law.p h * (ratio K τ h * K.χ h) ≤ 1.686 * (K.law.p h * ((1 - K.m h ^ 2) * ratio K τ h))
  linear_combination K.law.p h * ratio K τ h * (χ_le_z _ T.ϑ h).trans (z_le_mul _ T.ϑ T.z h)

theorem le_jump (hv : v.Even) (hr : r.Even) (h0 : ∀ τ, 0 ≤ v τ * r τ) (co : ∀ τ τ', 0 ≤ (v τ - v τ') * (r τ - r τ')) :
    0.1 * dirichlet a (EG K) v r + 0.154 * dot a (fun τ => dot a (debt K τ) r) v ≤
      jump a K.𝕃 v r + dot a K.κ fun τ => v τ * r τ := by
  have l := mass_mono T.pos.le fun τ => mass_mono T.pos.le fun τ' => mul_le_mul_of_nonneg_right (T.le_𝕃 τ τ') (co τ τ')
  --> l : (mass a fun τ => mass a fun τ' => 5e-2 * (EG K (τ - τ') + EG K (τ + τ')) * ((v τ - v τ') * (r τ - r τ'))) ≤ mass a fun τ => mass a fun τ' => (K.𝕃 τ τ' + 0.154 * debt K τ τ') * ((v τ - v τ') * (r τ - r τ'))
  have e τ := (mass_flip a (fun τ' => EG K (τ + τ') * ((v τ - v τ') * (r τ - r τ'))) 0).symm
  --> e : ∀ (τ : ZMod N), (mass a fun τ' => EG K (τ + τ') * ((v τ - v τ') * (r τ - r τ'))) = mass a fun s => EG K (τ + (0 - s)) * ((v τ - v (0 - s)) * (r τ - r (0 - s)))
  simp only [zero_sub, hv _, hr _, ← sub_eq_add_neg] at e
  --> e : ∀ (τ : ZMod N), … = mass a fun s => EG K (τ - s) * ((v τ - v s) * (r τ - r s))
  simp only [mul_assoc, add_mul, mass_add', mass_left, e] at l
  --> l : 5e-2 * ((mass a fun τ => mass a fun τ_1 => EG K (τ - τ_1) * ((v τ - v τ_1) * (r τ - r τ_1))) + mass a fun τ => mass a fun s => EG K (τ - s) * ((v τ - v s) * (r τ - r s))) ≤ (mass a fun τ => mass a fun τ_1 => K.𝕃 τ τ_1 * ((v τ - v τ_1) * (r τ - r τ_1))) + 0.154 * mass a fun τ => mass a fun τ_1 => debt K τ τ_1 * ((v τ - v τ_1) * (r τ - r τ_1))
  have j := jump_eq a (L := debt K) (fun _ _ => K.law.E_congr fun _ _ => by unfold ratio; ring) v r
  --> j : jump a (debt K) v r = dot a (fun τ => mass a (debt K τ) * r τ - dot a (debt K τ) r) v
  have k := mass_mono T.pos.le fun τ => mul_le_mul_of_nonneg_right (T.mass_debt τ) (h0 τ)
  --> k : (mass a fun τ => 0.154 * mass a (debt K τ) * (v τ * r τ)) ≤ mass a fun τ => K.κ τ * (v τ * r τ)
  rw [dot_sub'] at j
  --> j : jump a (debt K) v r = dot a (fun τ => mass a (debt K τ) * r τ) v - dot a (fun τ => dot a (debt K τ) r) v
  simp only [dirichlet, jump_eq_mass, dot_eq_mass, mul_assoc, mass_left, mul_comm (r _) (v _)] at j k ⊢
  --> j : (mass a fun τ => mass a fun τ' => debt K τ τ' * ((v τ - v τ') * (r τ - r τ'))) / 2 = (mass a fun τ => mass a (debt K τ) * (v τ * r τ)) - mass a fun τ => (mass a fun τ_1 => debt K τ τ_1 * r τ_1) * v τ
  --> k : (0.154 * mass a fun τ => mass a (debt K τ) * (v τ * r τ)) ≤ mass a fun τ => K.κ τ * (v τ * r τ)
  --> ⊢ (0.1 * ((mass a fun τ => mass a fun τ' => EG K (τ - τ') * ((v τ - v τ') * (r τ - r τ'))) / 2) + 0.154 * mass a fun τ => (mass a fun τ_1 => debt K τ τ_1 * r τ_1) * v τ) ≤ (mass a fun τ => mass a fun τ' => K.𝕃 τ τ' * ((v τ - v τ') * (r τ - r τ'))) / 2 + mass a fun τ => K.κ τ * (v τ * r τ)
  linarith only [l, j, k]

theorem le_form (hv : v.Even) (x : ℝ) : 0.1 * dirichlet a (EG K) v v + 0.154 * dot a (EG K) (v · - x) ^ 2 ≤ form K v x := by
  have e : Function.Even (v · - x) := hv.left_comp (· - x)
  grw [dot_debt]
  --> ⊢ (0.1 * dirichlet a (EG K) v v + 0.154 * dot a (fun τ => dot a (debt K τ) fun x_1 => v x_1 - x) fun x_1 => v x_1 - x) ≤ form K v x
  simpa only [dirichlet, jump, form, sub_sub_sub_cancel_right, sq] using
    T.le_jump e e (fun _ => mul_self_nonneg _) fun _ _ => mul_self_nonneg _

end Tight

end QSK.Local
end

section -- Local.Gain
/-! The hypothesis `Gain` of the concavity theorem. -/

namespace QSK.Local

open MeasureTheory Set Many Chain QSK.Path Concave

variable {N : ℕ} [NeZero N] {a b x A : ℝ} {𝔉 : Family} {K₀ K K' M : State 𝔉 a N} {D G G' R δ : ZMod N → ℝ}

theorem Tight.controls (T : Tight K) (O : Ohmic a D) (hR : Resid a R b) (F : Floor a A D (EG K)) (e : δ.Even) (h0 : 0 ≤ δ)
    (m : mass a δ ≤ A) (x : ℝ) : Controls a R δ x (240.1 * b ^ 2 + 2e-37) (form K δ x + 0.03 * A * dot a δ δ) :=
  Probe.controls ⟨O, F, e, h0, m⟩ hR (add_le_add_left (T.le_form e x) _)

theorem Floor.mono (F : Floor a A D G) (l : ∀ τ, G τ ≤ EG K τ) : Floor a A D (EG K) :=
  ⟨F.1, EG_mem K, F.near.trans' (mass_mono K.ferro.1.le fun τ => by grw [l τ])⟩

theorem Floor.Ez (F : Floor a A D (EG K)) (O : Ohmic a D) (ϑ : 0 ≤ K.ϑ) : 0.85 ≤ K.law.E K.z := by
  grw [F.le_mass O, ← K.law.E_mono fun h _ => χ_le_z _ ϑ h]
  --> ⊢ mass a (EG K) ≤ K.law.E K.χ
  unfold EG
  --> ⊢ (mass a fun τ => K.law.E (K.G τ)) ≤ K.law.E K.χ
  imerge
  --> ⊢ (∫ (x : ℝ) in Ioi 0, mass a fun τ => K.law.p x * K.G τ x) ≤ ∫ (h : ℝ) in Ioi 0, K.law.p h * K.χ h
  simp only [mass_left, K.mass_G, le_refl]

theorem EG_sub (L : Leg K M δ x) (τ : ZMod N) : EG K τ - EG M τ = K.R τ - M.R τ + δ τ := by
  linear_combination (norm := (simp [EG, State.R]; ring1)) -congrFun L.D τ

theorem EG_le (L : Leg K M δ x) (τ : ZMod N) : EG M τ ≤ EG K τ := by
  have := (L.rate_R τ).sub_le (x := δ τ) unitInterval.one_mem fun s hs => (sub_le_self _ (mul_nonneg ((L.sg hs).κ_nonneg τ)
    L.x_nonneg)).trans (sub_le_self _ (dot_nonneg K.ferro.1.le ((K.seg M s).𝕃_nonneg τ · (L.sg hs).1) L.δ_nonneg))
  --> this : (K.seg M 1).R τ - (K.seg M 0).R τ ≤ 1 * δ τ
  rw [K.seg_zero, K.seg_one] at this
  --> this : M.R τ - K.R τ ≤ 1 * δ τ
  linarith [EG_sub L τ]

theorem mass_κ_le (C : Calm K) (hT : K.T ≤ 1.01) : mass a K.κ ≤ 3.1 := by
  have b : Bdd fun h => h * K.χ h := ⟨by l1, (bdd_mul_z K.toSite).2.imp fun _ l h => (l h).trans' <| by
    --> l : ∀ (x : ℝ), |x * K.z x| ≤ x✝;  h : ℝ  ⊢ |h * K.χ h| ≤ |h * K.z h|
    grw [abs_mul, abs_mul, abs_le_abs_of_nonneg (K.χ_pos h).le (χ_le_z _ C.ϑ h)]⟩
  have s := C.stein (fun h => (((hasDerivAt_id' h).fun_mul (K.deriv_χ h)).const_mul 3).fun_add ((K.deriv_χ h).const_mul 1.1))
    (fun h hh => by positivity [K.χ_pos h]) (.add (.mul (.const 3) b) (by l1)) (by l1)
  --> s : -(K.law.p 0 * (3 * (0 * K.χ 0) + 1.1 * K.χ 0)) ≤ K.law.E fun h => 3 * (1 * K.χ h + h * K.χ' h) + 1.1 * K.χ' h
  have key {x : ℝ} (s : -3.08 ≤ x) (h : 2 * mass a K.κ + x ≤ 1.5 * K.T + K.law.E fun _ => 1.5) : mass a K.κ ≤ 3.1 := by
    linarith [K.law.E_const 1.5]
  refine key (s.trans' (by linarith [mul_le_mul C.zero (C.χ_le 0) (K.χ_pos 0).le (by norm_num)])) ?_
  --> ⊢ (2 * mass a K.κ + K.law.E fun h => 3 * (1 * K.χ h + h * K.χ' h) + 1.1 * K.χ' h) ≤ 1.5 * K.T + K.law.E fun x => 1.5
  rw [K.mass_κ, State.T]
  --> ⊢ (2 * ((∫ (h : ℝ) in Ioi 0, K.n h * -K.χ' h) / 2) + …) ≤ (1.5 * K.law.E fun h => K.χ h * K.z h) + K.law.E fun x => 1.5
  imerge
  --> ⊢ ∫ (a_1 : ℝ) in Ioi 0, 2 * (K.n a_1 * -K.χ' a_1 / 2) + K.law.p a_1 * (3 * (1 * K.χ a_1 + a_1 * K.χ' a_1) + 1.1 * K.χ' a_1) ≤ ∫ (a_1 : ℝ) in Ioi 0, 1.5 * (K.law.p a_1 * (K.χ a_1 * K.z a_1)) + K.law.p a_1 * 1.5
  refine hmono fun h hh => ?_
  --> h : ℝ;  hh : h > 0
  --> ⊢ 2 * (K.n h * -K.χ' h / 2) + K.law.p h * (3 * (1 * K.χ h + h * K.χ' h) + 1.1 * K.χ' h) ≤ 1.5 * (K.law.p h * (K.χ h * K.z h)) + K.law.p h * 1.5
  have p := K.law.p_nonneg h
  --> p : 0 ≤ K.law.p h
  have χ := (K.χ_pos h).le
  --> χ : 0 ≤ K.χ h
  linear_combination mul_le_mul_of_nonpos_left ((K.n_le h).trans (C.score h hh)) (K.χ'_nonpos hh.le) +
    1.5 * K.law.p h * (K.χ h * χ_le_z _ C.ϑ h + sq_nonneg (K.χ h - 1))

theorem floor_of_leg (B : Base K₀) (L : Leg K₀ M δ x) (C : ∀ s ∈ Icc 0 1, Calm (K₀.seg M s)) (m : mass a δ ≤ 0.002)
    (l : mass a δ + 3.1 * x ≤ A) (hA : A ≤ 0.0051) : Floor a A K₀.D (EG M) := by
  have ha := M.ferro.1.le
  --> ha : 0 ≤ a
  have x0 := L.x_nonneg
  --> x0 : 0 ≤ x
  have r := (Rate.dot (a := a) L.rate_R fun _ => 1).le_sub (x := -0.01 * mass a δ - 3.1 * x) unitInterval.one_mem fun s hs => by
    --> s : ℝ;  hs : s ∈ Ico 0 1  ⊢ -1e-2 * mass a δ - 3.1 * x ≤ dot a (dR (K₀.seg M s) δ x) fun x => 1
    replace hs := Ico_subset_Icc_self hs
    --> hs : s ∈ Icc 0 1
    have T := L.T_le (by linarith [B.ϑ]) hs
    --> T : (1 - 3 * mass a δ) * (K₀.seg M s).T ≤ K₀.T
    have ϑ : (K₀.seg M s).ϑ ≤ 0.5 := by linarith [(L.seg_ϑ hs).1, mul_le_of_le_one_left L.mass_nonneg hs.2, B.ϑ]
    replace C := C s hs
    --> C : Calm (K₀.seg M s)
    generalize K₀.seg M s = K at *
    --> K : State 𝔉 a N;  T : (1 - 3 * mass a δ) * K.T ≤ K₀.T;  ϑ : K.ϑ ≤ 0.5;  C : Calm K
    --> ⊢ -1e-2 * mass a δ - 3.1 * x ≤ dot a (dR K δ x) fun x => 1
    replace T : K.T ≤ 1.01 := by linarith [le_of_abs_le B.T, mul_le_mul_of_nonneg_left m (T_nonneg K)]
    rw [dot_eq_mass]
    --> ⊢ -1e-2 * mass a δ - 3.1 * x ≤ mass a fun τ => dR K δ x τ * 1
    simp only [mul_one, dR, mass_sub', mass_right, mass_dot]
    --> ⊢ -1e-2 * mass a δ - 3.1 * x ≤ mass a δ - dot a (fun τ' => mass a fun x => K.𝕃 x τ') δ - mass a K.κ * x
    grw [mass_κ_le C T, dot_eq_mass, mass_mono ha (D := fun τ => _ * δ τ) (D' := (1.01 * δ ·)) fun τ => ?_, mass_left]
    --> ⊢ -1e-2 * mass a δ - 3.1 * x ≤ mass a δ - 1.01 * mass a δ - 3.1 * x
    · linarith
    --> τ : ZMod N  ⊢ (mass a fun x => K.𝕃 x τ) * δ τ ≤ 1.01 * δ τ
    refine mul_le_mul_of_nonneg_right ?_ (L.δ_nonneg τ)
    --> ⊢ (mass a fun x => K.𝕃 x τ) ≤ 1.01
    simp only [K.𝕃_symm _ τ, K.mass_𝕃]
    --> ⊢ K.T - K.κ τ + K.ϑ * K.t τ ≤ 1.01
    linarith [mul_le_mul_of_nonneg_left (C.signs.t_le_κ τ) C.ϑ, mul_le_mul_of_nonneg_left ϑ (C.signs.κ_nonneg τ)]
  --> r : 1 * (-1e-2 * mass a δ - 3.1 * x) ≤ (dot a (K₀.seg M 1).R fun x => 1) - dot a (K₀.seg M 0).R fun x => 1
  simp only [K₀.seg_zero, K₀.seg_one, dot_eq_mass, mul_one] at r
  --> r : 1 * (-1e-2 * mass a δ - 3.1 * x) ≤ (mass a fun τ => M.R τ) - mass a fun τ => K₀.R τ
  refine ⟨hA, EG_mem M, (mass_mono ha (D' := fun τ => K₀.R τ - M.R τ + δ τ + |K₀.R τ|) fun τ => ?_).trans ?_⟩
  --> τ : ZMod N  ⊢ max (K₀.D τ - EG M τ) 0 ≤ K₀.R τ - M.R τ + δ τ + |K₀.R τ|
  · rw [← EG_sub L]
    --> ⊢ max (K₀.D τ - EG M τ) 0 ≤ EG K₀ τ - EG M τ + |K₀.R τ|
    exact max_le (by grw [← neg_le_abs, State.R, ← EG]; linarith) (add_nonneg (sub_nonneg.2 (EG_le L τ)) (abs_nonneg _))
  --> ⊢ (mass a fun τ => K₀.R τ - M.R τ + δ τ + |K₀.R τ|) ≤ 1.01 * A + 152587890625e-22
  · msplit
    --> ⊢ (mass a K₀.R - mass a M.R + mass a δ + mass a fun τ => |K₀.R τ|) ≤ 1.01 * A + 152587890625e-22
    linarith [B.R, abs_nonneg K₀.Q]

/-- What the two legs from `K₀` and `K` to their meet have in common. -/
structure Amid (K₀ K M : State 𝔉 a N) : Prop where
  ϑ : 0 ≤ M.ϑ
  q : M.q ∈ uIcc K₀.q K.q
  D : K₀.D ⊓ K.D ≤ M.D
  sum : ∀ τ, min (K₀.D τ + K₀.q) (K.D τ + K.q) ≤ M.D τ + M.q

theorem Amid.seg (B : Amid K₀ K K') (B' : Amid K₀ K M) (hs : x ∈ Icc 0 1) : Amid K₀ K (K'.seg M x) :=
  ⟨(K'.seg_ϑ M hs).trans' ((convex_Ici (0 : ℝ)).add_smul_sub_mem B.ϑ B'.ϑ hs), lerp_mem (convex_uIcc ..) B.q B'.q x,
    fun τ => lerp_mem (convex_Ici _) (B.D τ) (B'.D τ) x,
    fun τ => le_of_le_of_eq (lerp_mem (convex_Ici _) (B.sum τ) (B'.sum τ) x) (show _ = lerp .. + lerp .. by unfold lerp; /-> ⊢ K'.D τ + K'.q + max 0 (min 1 x) * (M.D τ + M.q - (K'.D τ + K'.q)) = K'.D τ + max 0 (min 1 x) * (M.D τ - K'.D τ) + (K'.q + max 0 (min 1 x) * (M.q - K'.q)) -/ ring)⟩

theorem floor_of_near (B : Base K₀) (ϑ : 0 ≤ K.ϑ) (C : ∀ M, Amid K₀ K M → Calm M) (n : Near K₀ K A) (hA : A ≤ 0.0051) :
    Floor a A K₀.D (EG K) := by
  let M : State 𝔉 a N := 𝔉.state (K₀.D ⊓ K.D) (max K₀.q K.q) ⟨K.ferro.1, K.ferro.2, fun τ => le_min (K₀.ferro.3 τ) (K.ferro.3 τ)⟩
    (max_rec' _ K₀.mem K.mem)
  have q₀ : K₀.q ≤ M.q := le_max_left ..
  have q₁ : K.q ≤ M.q := le_max_right ..
  have k (K' : State 𝔉 a N) (ϑ : 0 ≤ K'.ϑ) (l : M.D ≤ K'.D) (e : M.q = K'.q) : 0 ≤ M.ϑ :=
    ϑ.trans (sub_le_sub (by rw [K'.c_eq, M.c_eq, e]) (mass_mono K.ferro.1.le l))
  have B₀ : Amid K₀ K K₀ := ⟨B.ϑ.ge, left_mem_uIcc, inf_le_left, fun _ => min_le_left ..⟩
  have B' : Amid K₀ K M := ⟨(max_choice ..).elim (k K₀ B.ϑ.ge inf_le_left) (k K ϑ inf_le_right), ⟨min_le_max, le_rfl⟩, le_rfl,
    fun τ => by grw [q₀, q₁, min_add_add_right]; /-> τ : ZMod N  ⊢ min (K₀.D τ) (K.D τ) + M.q ≤ M.D τ + M.q -/ rfl⟩
  have leg {K'} (B : Amid K₀ K K') (hq : K'.q ≤ M.q) : Leg K' M (K'.D - M.D) (M.q - K'.q) :=
    ⟨(neg_sub ..).symm, rfl, sub_nonneg.2 B.D, sub_nonneg.2 hq, fun s hs => (C _ (B.seg B' hs)).signs⟩
  have e : K₀.D - M.D = fun τ => max (K₀.D τ - K.D τ) 0 := funext fun τ => by
    --> τ : ZMod N  ⊢ (K₀.D - M.D) τ = max (K₀.D τ - K.D τ) 0
    rw [← sub_self (K₀.D τ), max_comm, max_sub_sub_left]
    --> ⊢ (K₀.D - M.D) τ = K₀.D τ - min (K₀.D τ) (K.D τ)
    rfl
  have e' : M.q - K₀.q = max (K.q - K₀.q) 0 := by rw [← sub_self K₀.q, max_comm, max_sub_sub_right]; /-> ⊢ M.q - K₀.q = max K₀.q K.q - K₀.q -/ rfl
  exact (floor_of_leg B (leg B₀ q₀) (fun s hs => C _ (B₀.seg B' hs)) (e ▸ le_of_add_le_of_nonneg_left n.D (le_max_right ..))
    (e ▸ e' ▸ n.q) hA).mono (EG_le (leg ⟨ϑ, right_mem_uIcc, inf_le_right, fun _ => min_le_right ..⟩ q₁))

theorem gain (B : Base K₀) (O : Ohmic a K₀.D) (hR : Resid a K₀.R b) (hΓ : 𝔉.Γ ≤ 1.036) (χ : susc a K₀.D 0 ≤ 1.68) (ϑ : 0 ≤ K.ϑ)
    (C : ∀ M, Amid K₀ K M → (mass a fun τ => max (K₀.D τ - M.D τ) 0) ≤ 0.002 → Calm M)
    (score : (mass a fun τ => max (K₀.D τ - K.D τ) 0) ≤ 0.002 → K.z 0 ≤ 1.686 →
      ∀ h > 0, (0.94 * K.m h + 0.55 * K.m h ^ 3 + 0.9 * K.m h ^ 5) * K.law.p h ≤ K.law.u h) :
    Gain K₀ K (240.1 * b ^ 2 + 2e-37) := fun A hA n δ x e h0 m => by
  --> ⊢ Controls a K₀.R δ x (240.1 * b ^ 2 + 2e-37) (form K δ x + 3e-2 * A * dot a δ δ)
  have d := le_of_add_le_of_nonneg_left n.D (le_max_right ..)
  --> d : (mass a fun τ => max (K₀.D τ - K.D τ) 0) ≤ 2e-3
  replace C M h := C M h (d.trans' (mass_mono O.pos.le fun τ => max_le (by
    --> M : State 𝔉 a N;  h : Amid K₀ K M;  τ : ZMod N  ⊢ K₀.D τ - M.D τ ≤ max (K₀.D τ - K.D τ) 0
    cases min_le_iff.1 (h.D τ)
    --> h✝ : K₀.D τ ≤ M.D τ
    exacts [le_max_of_le_right (by linarith), le_max_of_le_left (by linarith)]) (le_max_right ..)))
  --> C : ∀ (M : State 𝔉 a N), Amid K₀ K M → Calm M
  have F := floor_of_near B ϑ C n hA
  --> F : Floor a A K₀.D (EG K)
  have z : K.z 0 ≤ 1.686 := by
    have := inv_anti₀ (K₀.ferro.susc_pos 0) χ
    --> this : 1.68⁻¹ ≤ (susc a K₀.D 0)⁻¹
    rw [← inv_le_inv₀ (by norm_num) (K.z_pos 0)]
    --> ⊢ 1.686⁻¹ ≤ (K.z 0)⁻¹
    norm_num at this ⊢
    --> this : 25 / 42 ≤ (susc a K₀.D 0)⁻¹  ⊢ 500 / 843 ≤ (K.z 0)⁻¹
    linarith [le_inv_z K.toSite K₀.ferro, n.D, le_max_left (K.c - K₀.c) 0, show K₀.c - _ = 0 from B.ϑ]
  exact Tight.controls ⟨O.1, hΓ, ϑ, z, F.Ez O ϑ, score d z, fun τ =>
    (C K ⟨ϑ, right_mem_uIcc, inf_le_right, fun _ => min_le_right ..⟩).cov _ _ (by l1) (by l1) K.z_anti (K.G_anti τ)⟩ O hR F e h0 m x

end QSK.Local
end

section -- Tube.Defs
/-! The cells, and the enclosures of `m` and `u / p` from which everything else follows. See `./docs/Tube.md`. -/

namespace QSK.Tube

open Set Numerics QSK.Path

variable {a h l p u x y : ℝ} {N i : ℕ} [NeZero N] {𝔉 : Family}

theorem least_le (m : y ∈ Icc l u) (x : ℝ) : tube_least x l u ≤ x * y :=
  min_le_iff.2 ((le_total 0 x).imp (mul_le_mul_of_nonneg_left m.1) (mul_le_mul_of_nonpos_left m.2))

theorem least_mul (p0 : 0 ≤ p) (m : y ∈ Icc (l * p) (u * p)) (x : ℝ) : tube_least x l u * p ≤ x * y := by
  simpa only [tube_least, min_mul_of_nonneg _ _ p0, mul_assoc] using least_le m x

theorem exists_index {f : ℕ → ℝ} : ∀ n, f 0 ≤ x → x ≤ f (n + 1) → ∃ i < n + 1, x ∈ Icc (f i) (f (i + 1))
  | 0, l, r => ⟨0, one_pos, l, r⟩
  | n + 1, l, r => (le_total x (f (n + 1))).elim (fun h => (exists_index n l h).imp fun _ h => ⟨by omega, h.2⟩) (⟨_, by omega, ·, r⟩)

theorem h_zero : tube_h 0 = 0 := by norm_num [tube_h]

theorem h_last : tube_h 1000 = 3 := by norm_num [tube_h]

theorem h_nonneg (i : ℕ) : 0 ≤ tube_h i := by unfold tube_h; /-> ⊢ 0 ≤ ↑i / 1000 + 2 * (↑i / 1000) ^ 6 -/ positivity

theorem h_lt (i : ℕ) : tube_h i < tube_h (i + 1) := by unfold tube_h; /-> ⊢ ↑i / 1000 + 2 * (↑i / 1000) ^ 6 < ↑(i + 1) / 1000 + 2 * (↑(i + 1) / 1000) ^ 6 -/ gcongr <;> omega

structure Cell (i : ℕ) (h : ℝ) : Prop where
  lt : i < 1000
  lo : tube_h i ≤ h
  hi : h ≤ tube_h (i + 1)

theorem Cell.nonneg (c : Cell i h) : 0 ≤ h := (h_nonneg i).trans c.lo

theorem Cell.left (l : i < 1000) : Cell i (tube_h i) := ⟨l, le_rfl, (h_lt i).le⟩

theorem Cell.right (l : i < 1000) : Cell i (tube_h (i + 1)) := ⟨l, (h_lt i).le, le_rfl⟩

theorem cell_or (h0 : 0 ≤ h) : (∃ i, Cell i h) ∨ 3 ≤ h :=
  (le_total h 3).imp_left fun l => (exists_index 999 (h_zero.trans_le h0) (h_last ▸ l)).imp fun _ h => ⟨h.1, h.2.1, h.2.2⟩

/-- `K` belongs to the case `j`, `l`. -/
structure Enc (K : State 𝔉 a N) (j l : ℕ) : Prop where
  facts : Facts
  j_lt : j < 60
  l_lt : l < 7
  fine : Local.Fine a N
  ϑ : 0 ≤ K.ϑ
  z : K.z 0 ≤ 1 / tube_zeta j l
  g : tube_g j ∈ Ioc 0 1.04
  cov : ∀ y, K.law.B (below y) K.z ≤ tube_g j * (K.law.E (fun h => below y h * K.z h) - K.law.E (below y) * K.law.E K.z)
  nonneg : ∀ i, 0 ≤ tube_m0 j l i ∧ 0 ≤ tube_m1 j l i
  m : ∀ {i h}, Cell i h → K.m h ∈ Icc (tube_m0 j l i * h) (tube_m1 j l i * h)
  u : ∀ {i h}, Cell i h → K.law.u h ∈ Icc (tube_lo j l i * h * K.law.p h) (tube_sh j l i * K.law.p h)
  far : ∀ {h}, 3 ≤ h → K.law.u h ∈ Icc (6 * K.law.p h) (5 * h * K.law.p h)

end QSK.Tube
end

section -- Tube.Sweep
/-! Bounds on `p`, `n` and `Z` by integrating along the cells. -/

namespace QSK.Tube

open MeasureTheory Set Many Numerics QSK.Path

variable {a c h w x y : ℝ} {N f i j l : ℕ} [NeZero N] {𝔉 : Family} {K : State 𝔉 a N} {F Φ Φ' : ℝ → ℝ}

theorem tail_le (d : ∀ h, HasDerivAt Φ (Φ' h) h) (cx : Cell i x) (cy : Cell i y) (l : x ≤ y) (hF : L1 F) (H : ∀ h, Cell i h → Φ' h ≤ F h) :
    Φ y - Φ x ≤ (∫ h in Ioi x, F h) - ∫ h in Ioi y, F h := by
  rw [intervalIntegral.integral_Ioi_sub_Ioi (hF.on cx.nonneg) l]
  --> ⊢ Φ y - Φ x ≤ ∫ (x : ℝ) in x..y, F x
  exact intervalIntegral.sub_le_integral_of_hasDeriv_right_of_le l (continuous_of_deriv d).continuousOn (fun _ _ => (d _).hasDerivWithinAt)
    ((integrableOn_Icc_iff_integrableOn_Ioc).2 ((hF.on cx.nonneg).mono_set Ioc_subset_Ioi_self))
    fun h m => H h ⟨cx.1, cx.lo.trans m.1.le, m.2.le.trans cy.hi⟩

theorem integral_mul_below (hF : L1 F) (y0 : 0 ≤ y) : ∫ h in Ioi 0, F h * below y h = (∫ h in Ioi 0, F h) - ∫ h in Ioi y, F h := by
  rw [intervalIntegral.integral_Ioi_sub_Ioi hF.1 y0, intervalIntegral.integral_of_le y0, integral_Ioc_eq_integral_Ioo,
    ← Ioi_inter_Iio, ← setIntegral_indicator measurableSet_Iio]
  --> ⊢ ∫ (h : ℝ) in Ioi 0, F h * below y h = ∫ (x : ℝ) in Ioi 0, (Iio y).indicator F x ∂volume
  simp [below, indicator]

theorem deriv_psi (m : ℝ) : HasDerivAt tube_psi (3.4 * (1 - m ^ 2) ^ 2) m :=
  ((((hasDerivAt_id' m).fun_sub ((hasDerivAt_pow 3 m).const_mul _)).fun_add ((hasDerivAt_pow 5 m).div_const 5)).const_mul _).congr_deriv
    (by push_cast; /-> ⊢ 3.4 * (1 - 2 / 3 * (3 * m ^ 2) + 5 * m ^ 4 / 5) = 3.4 * (1 - m ^ 2) ^ 2 -/ ring)

noncomputable def pot (K : State 𝔉 a N) (Φ F : ℝ → ℝ) (c h : ℝ) : ℝ :=
  K.law.p h * Φ h + (∫ x in Ioi h, K.law.p x * F x) + (∫ x in Ioi h, K.law.p x) * c

def Sweep (j l f : ℕ) (Φ F : ℝ → ℝ) (c : ℝ) : Prop := Tame F ∧ ∃ Φ' : ℝ → ℝ, (∀ h, HasDerivAt Φ (Φ' h) h) ∧
  ∀ i h, Cell i h → tube_phi j l f i ≤ Φ h ∧ Φ' h - F h - c ≤ tube_c j l f i

theorem sweep_const (hf : f < 2) : Sweep j l f (fun _ => 0) (fun _ => 0) (1 - 2 * f) :=
  ⟨.const 0, _, (hasDerivAt_const · 0), fun i h _ => by interval_cases f <;> norm_num [tube_phi, tube_c]⟩

theorem run_eq (hi : i ≤ 1000) : tube_run i j l f (tube_back j l f (1000 - i)) = tube_back j l f 1000 := by
  induction i with rw [tube_run]
  --> hi : 0 ≤ 1000
  --> ⊢ (if 0 = 0 then tube_back j l f (1000 - 0) else tube_run (0 - 1) j l f (tube_back j l f (1000 - 0) - tube_dh (0 - 1) * tube_step j l f (0 - 1) (tube_back j l f (1000 - 0)))) = tube_back j l f 1000
  | zero => exact if_pos rfl
  | succ i ih =>
    --> ih : i ≤ 1000 → tube_run i j l f (tube_back j l f (1000 - i)) = tube_back j l f 1000
    --> hi : i + 1 ≤ 1000
    --> ⊢ (if i + 1 = 0 then tube_back j l f (1000 - (i + 1)) else tube_run (i + 1 - 1) j l f (tube_back j l f (1000 - (i + 1)) - tube_dh (i + 1 - 1) * tube_step j l f (i + 1 - 1) (tube_back j l f (1000 - (i + 1))))) = tube_back j l f 1000
    rw [if_neg i.succ_ne_zero, ← ih (Nat.le_of_lt hi), tube_back.eq_1 j l f (1000 - i), if_neg (Nat.sub_ne_zero_of_lt hi), Nat.sub_sub_self (Nat.le_of_lt hi)]
    --> ⊢ … = tube_run i j l f (tube_back j l f (1000 - i - 1) - tube_dh i * tube_step j l f i (tube_back j l f (1000 - i - 1)))
    rfl

namespace Enc
variable (E : Enc K j l)
include E

theorem ok (c : Cell i h) : (0 ≤ tube_lo j l i ∧ 0 ≤ tube_ep j l i ∧ tube_ep j l i ≤ 0.2 ∧ 0 < tube_inv j l 0 i) ∧ -tube_v j l 4 ≤ tube_n j l i :=
  ((E.1.2.2.1 j E.2 l E.3).2.2.2.2 i c.1).imp_right (·.2.2)

theorem v_mem (k : ℕ) (hk : k < 5 := by decide) : tube_v j l k ∈ Icc 0 1.5 := (E.1.2.2.1 j E.2 l E.3).2.2.1 k hk

theorem zeta : 1 / tube_zeta j l ≤ 4 := by grw [← (E.1.2.2.1 j E.2 l E.3).2.1.1]; /-> ⊢ 1 / 0.3 ≤ 4 -/ norm_num

theorem m_mem (c : Cell i h) : 0 ≤ tube_ml j l i ∧ K.m h ∈ Icc (tube_ml j l i) (tube_mh j l i) :=
  ⟨mul_nonneg (E.nonneg i).1 (h_nonneg i), (mul_le_mul_of_nonneg_left c.lo (E.nonneg i).1).trans (E.m c).1,
    le_min ((E.m c).2.trans (mul_le_mul_of_nonneg_left c.hi (E.nonneg i).2)) (lt_of_abs_lt (K.abs_m_lt h)).le⟩

theorem u_mem (c : Cell i h) : K.law.u h ∈ Icc (tube_sl j l i * K.law.p h) (tube_sh j l i * K.law.p h) :=
  (E.u c).imp_left (mul_le_mul_of_nonneg_right (mul_le_mul_of_nonneg_left c.lo (E.ok c).1.1) (K.law.p_nonneg h)).trans

theorem u_nonneg (h0 : 0 ≤ h) : 0 ≤ K.law.u h := by
  have := K.law.p_nonneg h
  --> this : 0 ≤ K.law.p h
  obtain ⟨i, c⟩ | c := cell_or h0
  --> i : ℕ;  c : Cell i h
  exacts [(E.u c).1.trans' (by positivity [(E.ok c).1.1]), (E.far c).1.trans' (by positivity)]

theorem p_anti (x0 : 0 ≤ x) (l : x ≤ y) : K.law.p y ≤ K.law.p x := by
  obtain ⟨h, m, e⟩ := mvt K.law.deriv x y
  --> h : ℝ;  m : h ∈ uIcc x y;  e : K.law.p y - K.law.p x = (y - x) * -K.law.u h
  linarith [mul_le_mul_of_nonneg_left l (E.u_nonneg (x0.trans (uIcc_of_le l ▸ m).1))]

theorem pad (cx : Cell i x) (cy : Cell i y) (D : ℝ) : D * K.law.p x ≤ tube_pad (tube_ep j l i) D * K.law.p y := by
  obtain ⟨h, m, e⟩ := mvt K.law.deriv (tube_h i) (tube_h (i + 1))
  --> h : ℝ;  m : h ∈ uIcc (tube_h i) (tube_h (i + 1))
  --> e : K.law.p (tube_h (i + 1)) - K.law.p (tube_h i) = (tube_h (i + 1) - tube_h i) * -K.law.u h
  rw [uIcc_of_le (h_lt i).le] at m
  --> m : h ∈ Icc (tube_h i) (tube_h (i + 1))
  have c : Cell i h := ⟨cx.1, m.1, m.2⟩
  have p {x} (c : Cell i x) := abs_sub_le_of_le_of_le (E.p_anti c.nonneg c.hi) (E.p_anti (h_nonneg i) c.lo)
    (E.p_anti cy.nonneg cy.hi) (E.p_anti (h_nonneg i) cy.lo)
  --> p : ∀ {x : ℝ}, Cell i x → |K.law.p x - K.law.p y| ≤ K.law.p (tube_h i) - K.law.p (tube_h (i + 1))
  obtain ⟨-, e0, e1, -⟩ := (E.ok c).1
  --> e0 : 0 ≤ tube_ep j l i;  e1 : tube_ep j l i ≤ 0.2
  have : |K.law.p x - K.law.p y| ≤ tube_ep j l i * K.law.p y := by
    have := mul_le_mul (le_of_abs_le (p c)) e1 e0 ((abs_nonneg _).trans (p c))
    --> this : (K.law.p h - K.law.p y) * tube_ep j l i ≤ (K.law.p (tube_h i) - K.law.p (tube_h (i + 1))) * 0.2
    rw [tube_ep, tube_dh] at this ⊢
    --> this : (K.law.p h - K.law.p y) * (1.2 * ((tube_h (i + 1) - tube_h i) * tube_sh j l i)) ≤ …
    --> ⊢ |K.law.p x - K.law.p y| ≤ 1.2 * ((tube_h (i + 1) - tube_h i) * tube_sh j l i) * K.law.p y
    linear_combination p cx + this - 1.2 * e + 1.2 * mul_le_mul_of_nonneg_left (E.u c).2 (sub_pos.2 (h_lt i)).le
  rw [tube_pad]
  --> ⊢ D * K.law.p x ≤ (D + tube_ep j l i * |D|) * K.law.p y
  linear_combination |D| * this + le_of_abs_le (abs_mul D (K.law.p x - K.law.p y)).le

theorem step (S : Sweep j l f Φ F c) (cy : Cell i y) (cw : Cell i w) (v : ℝ) : pot K Φ F c y - v * K.law.p y ≤
    pot K Φ F c (tube_h i) - v * K.law.p (tube_h i) + (y - tube_h i) * (tube_step j l f i v * K.law.p w) := by
  obtain ⟨t, Φ', d, S⟩ := S
  --> t : Tame F;  Φ' : ℝ → ℝ;  d : ∀ (h : ℝ), HasDerivAt Φ (Φ' h) h
  --> S : ∀ (i : ℕ) (h : ℝ), Cell i h → tube_phi j l f i ≤ Φ h ∧ Φ' h - F h - c ≤ tube_c j l f i
  have := tail_le (fun h => ((K.law.deriv h).fun_mul ((d h).sub_const v)).fun_sub (hasDerivAt_mul_const (tube_step j l f i v * K.law.p w)))
    (.left cy.1) cy cy.lo ((K.law.l1_mul F t).add (K.law.l1_mul _ (.const c))) fun h c => by
      --> S : ∀ (i : ℕ) (h : ℝ), Cell i h → tube_phi j l f i ≤ Φ h ∧ Φ' h - F h - c✝ ≤ tube_c j l f i;  h : ℝ
      --> c : Cell i h
      --> ⊢ -K.law.u h * (Φ h - v) + K.law.p h * Φ' h - tube_step j l f i v * K.law.p w ≤ K.law.p h * F h + K.law.p h * c✝
      have := E.u_nonneg c.nonneg
      --> this : 0 ≤ K.law.u h
      have p := K.law.p_nonneg h
      --> p : 0 ≤ K.law.p h
      grw [tube_step, ← E.pad c cw]
      --> ⊢ … - (tube_c j l f i - tube_least (tube_phi j l f i - v) (tube_sl j l i) (tube_sh j l i)) * K.law.p h ≤ K.law.p h * F h + K.law.p h * c✝
      linear_combination least_mul p (E.u_mem c) (tube_phi j l f i - v) + K.law.u h * (S i h c).1 + K.law.p h * (S i h c).2
  --> this : K.law.p y * (Φ y - v) - y * (tube_step j l f i v * K.law.p w) - (K.law.p (tube_h i) * (Φ (tube_h i) - v) - tube_h i * (tube_step j l f i v * K.law.p w)) ≤ (∫ (h : ℝ) in Ioi (tube_h i), K.law.p h * F h + K.law.p h * c) - ∫ (h : ℝ) in Ioi y, K.law.p h * F h + K.law.p h * c
  have e {x} (h : 0 ≤ x) := integral_add ((K.law.l1_mul F t).on h) ((K.law.l1_p.on h).mul_const c)
  --> e : ∀ {x : ℝ}, 0 ≤ x → ∫ (a_1 : ℝ) in Ioi x, K.law.p a_1 * F a_1 + K.law.p a_1 * c = (∫ (a_1 : ℝ) in Ioi x, K.law.p a_1 * F a_1) + ∫ (a_1 : ℝ) in Ioi x, K.law.p a_1 * c
  rw [e cy.nonneg, e (h_nonneg i), integral_mul_const, integral_mul_const] at this
  --> this : … ≤ (∫ (a_1 : ℝ) in Ioi (tube_h i), K.law.p a_1 * F a_1) + (∫ (a_1 : ℝ) in Ioi (tube_h i), K.law.p a_1) * c - ((∫ (a_1 : ℝ) in Ioi y, K.law.p a_1 * F a_1) + (∫ (a_1 : ℝ) in Ioi y, K.law.p a_1) * c)
  unfold pot
  --> ⊢ (K.law.p y * Φ y + ∫ (x : ℝ) in Ioi y, K.law.p x * F x) + (∫ (x : ℝ) in Ioi y, K.law.p x) * c - v * K.law.p y ≤ (K.law.p (tube_h i) * Φ (tube_h i) + ∫ (x : ℝ) in Ioi (tube_h i), K.law.p x * F x) + (∫ (x : ℝ) in Ioi (tube_h i), K.law.p x) * c - v * K.law.p (tube_h i) + …
  linear_combination this

theorem forth (S : Sweep j l f Φ F c) (hi : i ≤ 1000) : pot K Φ F c (tube_h i) ≤ pot K Φ F c 0 + tube_forth j l f i * K.law.p (tube_h i) := by
  induction i with rw [tube_forth]
  --> hi : 0 ≤ 1000
  --> ⊢ pot K Φ F c (tube_h 0) ≤ pot K Φ F c 0 + (if 0 = 0 then 0 else tube_forth j l f (0 - 1) + tube_dh (0 - 1) * tube_step j l f (0 - 1) (tube_forth j l f (0 - 1))) * K.law.p (tube_h 0)
  | zero => simp [h_zero]
  | succ i ih =>
    --> ih : i ≤ 1000 → pot K Φ F c (tube_h i) ≤ pot K Φ F c 0 + tube_forth j l f i * K.law.p (tube_h i)
    --> hi : i + 1 ≤ 1000
    --> ⊢ pot K Φ F c (tube_h (i + 1)) ≤ pot K Φ F c 0 + (if i + 1 = 0 then 0 else tube_forth j l f (i + 1 - 1) + tube_dh (i + 1 - 1) * tube_step j l f (i + 1 - 1) (tube_forth j l f (i + 1 - 1))) * K.law.p (tube_h (i + 1))
    rw [if_neg i.succ_ne_zero, i.add_sub_cancel, tube_dh]
    --> ⊢ pot K Φ F c (tube_h (i + 1)) ≤ pot K Φ F c 0 + (tube_forth j l f i + (tube_h (i + 1) - tube_h i) * tube_step j l f i (tube_forth j l f i)) * K.law.p (tube_h (i + 1))
    linear_combination ih (by omega) + E.step S (.right hi) (.right hi) (tube_forth j l f i)

theorem mills (hy : 3 ≤ y) : 6 * ∫ h in Ioi y, K.law.p h ≤ K.law.p y := by
  have y0 := zero_le_three.trans hy
  --> y0 : 0 ≤ y
  rw [← neg_neg (K.law.p y), ← integral_deriv_Ioi K.law.deriv K.law.l1_p K.law.l1_u.neg y0, integral_neg, neg_neg, ← integral_const_mul]
  --> ⊢ ∫ (a_1 : ℝ) in Ioi y, 6 * K.law.p a_1 ≤ ∫ (a_1 : ℝ) in Ioi y, K.law.u a_1
  exact setIntegral_mono_on ((K.law.l1_p.on y0).const_mul _) (K.law.l1_u.on y0) measurableSet_Ioi fun h l => (E.far (hy.trans l.le)).1

theorem back (S : Sweep j l f Φ F c) (Φ0 : 0 ≤ Φ 3) (F0 : ∀ h, 0 ≤ F h) (hc : -1.5 ≤ c) (hi : i ≤ 1000) :
    tube_back j l f (1000 - i) * K.law.p (tube_h i) ≤ pot K Φ F c (tube_h i) := by
  induction hi using Nat.decreasingInduction with rw [tube_back]
  | self =>
    --> ⊢ (if 1000 - 1000 = 0 then -2 else tube_back j l f (1000 - 1000 - 1) - tube_dh (1000 - (1000 - 1000)) * tube_step j l f (1000 - (1000 - 1000)) (tube_back j l f (1000 - 1000 - 1))) * K.law.p (tube_h 1000) ≤ pot K Φ F c (tube_h 1000)
    have p := K.law.p_nonneg
    --> p : ∀ (h : ℝ), 0 ≤ K.law.p h
    rw [if_pos rfl, h_last, pot]
    --> ⊢ -2 * K.law.p 3 ≤ (K.law.p 3 * Φ 3 + ∫ (x : ℝ) in Ioi 3, K.law.p x * F x) + (∫ (x : ℝ) in Ioi 3, K.law.p x) * c
    linear_combination E.mills le_rfl / 4 + 1.75 * p 3 + mul_nonneg (p 3) Φ0 + mul_le_mul_of_nonneg_left hc (integral_nonneg (μ := volume.restrict (Ioi 3)) p) +
      setIntegral_nonneg (μ := volume) (measurableSet_Ioi (a := 3)) fun h _ => mul_nonneg (p h) (F0 h)
  | of_succ i hi ih =>
    --> hi : i < 1000
    --> ih : tube_back j l f (1000 - (i + 1)) * K.law.p (tube_h (i + 1)) ≤ pot K Φ F c (tube_h (i + 1))
    --> ⊢ (if 1000 - i = 0 then -2 else tube_back j l f (1000 - i - 1) - tube_dh (1000 - (1000 - i)) * tube_step j l f (1000 - (1000 - i)) (tube_back j l f (1000 - i - 1))) * K.law.p (tube_h i) ≤ pot K Φ F c (tube_h i)
    rw [if_neg (by omega), Nat.sub_sub_self hi.le, Nat.sub_sub, tube_dh]
    --> ⊢ (tube_back j l f (1000 - (i + 1)) - (tube_h (i + 1) - tube_h i) * tube_step j l f i (tube_back j l f (1000 - (i + 1)))) * K.law.p (tube_h i) ≤ pot K Φ F c (tube_h i)
    linear_combination ih + E.step S (.right hi) (.left hi) (tube_back j l f (1000 - (i + 1)))

theorem le_E (S : Sweep j l f Φ F (-c)) (Φ0 : 0 ≤ Φ 3) (F0 : ∀ h, 0 ≤ F h) (hc : c ≤ 1.5) (e : Φ 0 = 0) (h : 0 ≤ tube_run 1000 j l f (-2)) : c ≤ K.law.E F := by
  rw [← (tube_back.eq_1 j l f (1000 - 1000)).trans (if_pos rfl), run_eq le_rfl] at h
  --> h : 0 ≤ tube_back j l f 1000
  have := (mul_nonneg h (K.law.p_nonneg _)).trans (E.back S Φ0 F0 (neg_le_neg hc) (Nat.zero_le _))
  --> this : 0 ≤ pot K Φ F (-c) (tube_h 0)
  rwa [h_zero, pot, e, mul_zero, zero_add, K.law.total, one_mul, le_add_neg_iff_le] at this

theorem le_Ez : tube_v j l 2 ≤ K.law.E K.z :=
  E.le_E (f := 3) ⟨by l1, _, K.deriv_m, fun i h c => ⟨(E.m_mem c).2.1, by simp [tube_c]⟩⟩ (K.m_nonneg zero_le_three) (K.z_pos · |>.le) (E.v_mem 2).2 K.m_zero
    (E.1.2.2.2.2.2.2.2.2.2.1 j E.2 l E.3).1

theorem le_Z (hl : l = 5) : tube_v j l 3 ≤ K.Z := by
  have M := monotone_of_hasDerivAt_nonneg deriv_psi fun _ => by positivity
  --> M : Monotone tube_psi
  have e : tube_psi 0 = 0 := by norm_num [tube_psi]
  refine E.le_E (f := 4) ⟨by l1, _, fun h => (deriv_psi _).comp h (K.deriv_m h), fun i h c => ⟨M (E.m_mem c).2.1, show _ ≤ _ + _ from ?_⟩⟩
    (e ▸ M (K.m_nonneg zero_le_three)) (fun _ => sq_nonneg _) (E.v_mem 3).2 ((congrArg _ K.m_zero).trans e) ((E.1.2.2.2.2.2.2.2.2.2.1 j E.2 l E.3).2.neg_resolve_left hl)
  --> i : ℕ;  h : ℝ;  c : Cell i h
  --> ⊢ 3.4 * (1 - K.m h ^ 2) ^ 2 * K.z h - (fun h => K.z h ^ 2) h - -tube_v j l 3 ≤ tube_v j l 3 + 2.89 * (1 - tube_ml j l i ^ 2) ^ 4
  linear_combination sq_nonneg (K.z h - 1.7 * (1 - K.m h ^ 2) ^ 2) +
    2.89 * pow_le_pow_left₀ (K.G_zero h ▸ K.G_nonneg 0 h) (sub_le_sub_left (pow_le_pow_left₀ (E.m_mem c).1 (E.m_mem c).2.1 2) 1) 4

theorem le_tail (hf : f < 2) (hi : i ≤ 1000) : tube_back j l f (1000 - i) * K.law.p (tube_h i) ≤ (∫ x in Ioi (tube_h i), K.law.p x) * (1 - 2 * f) := by
  simpa [pot] using E.back (sweep_const hf) le_rfl (fun _ => le_rfl) (by interval_cases f <;> norm_num) hi

theorem p_mem (c : Cell i h) : K.law.p h ∈ Icc (tube_pl j l i) (tube_ph j l i) := by
  have k {f i} (hf : f < 2) (hi : i ≤ 1000) := add_le_add (E.le_tail hf hi) (E.forth (sweep_const hf) hi)
  --> k : ∀ {f i : ℕ}, f < 2 → i ≤ 1000 → tube_back j l f (1000 - i) * K.law.p (tube_h i) + pot K (fun x => 0) (fun x => 0) (1 - 2 * ↑f) (tube_h i) ≤ (∫ (x : ℝ) in Ioi (tube_h i), K.law.p x) * (1 - 2 * ↑f) + (pot K (fun x => 0) (fun x => 0) (1 - 2 * ↑f) 0 + tube_forth j l f i * K.law.p (tube_h i))
  simp only [pot, mul_zero, integral_zero, K.law.total] at k
  --> k : ∀ {f i : ℕ}, f < 2 → i ≤ 1000 → … + (0 + 0 + …) ≤ (∫ (x : ℝ) in Ioi (tube_h i), K.law.p x) * (1 - 2 * ↑f) + (0 + 0 + 1 * (1 - 2 * ↑f) + …)
  have k₁ : 1 ≤ K.law.p (tube_h (i + 1)) * -tube_inv j l 1 (i + 1) := by rw [tube_inv]; /-> ⊢ 1 ≤ K.law.p (tube_h (i + 1)) * -(tube_back j l 1 (1000 - (i + 1)) - tube_forth j l 1 (i + 1)) -/ linear_combination k one_lt_two (i := i + 1) c.1
  exact ⟨((div_le_iff₀ (pos_of_mul_pos_right (one_pos.trans_le k₁) (K.law.p_nonneg _))).2 k₁).trans (E.p_anti c.nonneg c.hi),
    (E.p_anti (h_nonneg i) c.lo).trans ((le_div_iff₀ (E.ok c).1.2.2.2).2 (by rw [tube_inv]; /-> ⊢ K.law.p (tube_h i) * (tube_back j l 0 (1000 - i) - tube_forth j l 0 i) ≤ 1 -/ linear_combination k two_pos c.1.le))⟩

theorem le_n (y0 : 0 ≤ y) (l : (∫ h in Ioi y, K.law.p h) * K.law.E K.z - ∫ h in Ioi y, K.law.p h * K.z h ≤ x) : K.law.u y - tube_g j * x ≤ K.n y := by
  have k := E.cov y
  --> k : K.law.B (below y) K.z ≤ tube_g j * ((K.law.E fun h => below y h * K.z h) - K.law.E (below y) * K.law.E K.z)
  simp (disch := first | assumption | l1) only [State.n, Law.E, mul_comm (below _ _), ← mul_assoc, integral_mul_below, K.law.total] at k l ⊢
  --> l : ((∫ (h : ℝ) in Ioi y, K.law.p h) * ∫ (h : ℝ) in Ioi 0, K.law.p h * K.z h) - … ≤ x
  --> k : K.law.B (below y) K.z ≤ tube_g j * (((∫ (h : ℝ) in Ioi 0, K.law.p h * K.z h) - ∫ (h : ℝ) in Ioi y, K.law.p h * K.z h) - (1 - ∫ (h : ℝ) in Ioi y, K.law.p h) * ∫ (h : ℝ) in Ioi 0, K.law.p h * K.z h)
  --> ⊢ K.law.u y - tube_g j * x ≤ K.law.u y - K.law.B (below y) K.z
  linear_combination k + mul_le_mul_of_nonneg_left l E.g.1.le

theorem le_n' (y0 : 0 ≤ y) (h : ∫ h in Ioi y, K.law.p h ≤ x) : K.law.u y - tube_g j * (x * (1 / tube_zeta j l)) ≤ K.n y :=
  E.le_n y0 <| (sub_le_self _ (integral_nonneg fun h => mul_nonneg (K.law.p_nonneg h) (K.z_pos h).le)).trans <|
    mul_le_mul h ((K.law.E_mono fun h _ => (K.z_le_zero h).trans E.z).trans_eq (K.law.E_const _))
      (K.law.E_nonneg fun h _ => (K.z_pos h).le) ((integral_nonneg K.law.p_nonneg).trans h)

theorem n_far (hy : 3 ≤ y) : 0 ≤ K.n y := by
  have p := K.law.p_nonneg y
  --> p : 0 ≤ K.law.p y
  have := E.g.1
  --> this : 0 < tube_g j
  grw [← E.le_n' (x := K.law.p y) (zero_le_three.trans hy) (by linarith [E.mills hy]), E.zeta, E.g.2]
  --> ⊢ 0 ≤ K.law.u y - 1.04 * (K.law.p y * 4)
  linarith [(E.far hy).1]

theorem n_cell (c : Cell i h) : tube_n j l i ≤ K.n h := by
  have p := K.law.p_nonneg h
  --> p : 0 ≤ K.law.p h
  refine (least_le (E.p_mem c) _).trans (max_rec' (· * _ ≤ _) ?_ ?_)
  --> ⊢ tube_near j l i (tube_lo j l i - tube_g j * tube_m1 j l i) (tube_forth j l 2 i) * K.law.p h ≤ K.n h
  · have S : Sweep j l 2 (-K.m ·) (-K.z ·) (tube_v j l 2) := ⟨by l1, _, (K.deriv_m · |>.neg), fun i h c => ⟨neg_le_neg (E.m_mem c).2.2, by simp [tube_c]⟩⟩
    have k := add_le_add (E.step S c c (tube_forth j l 2 i)) (E.forth S c.1.le)
    simp only [pot, K.m_zero, K.law.total, mul_neg, integral_neg] at k
    have t := K.law.E_nonneg (φ := below h) fun _ _ => by unfold below; /-> x✝ : x✝¹ > 0  ⊢ 0 ≤ if x✝¹ < h then 1 else 0 -/ positivity
    --> t : 0 ≤ K.law.E (below h)
    rw [Law.E, integral_mul_below K.law.l1_p c.nonneg, K.law.total] at t
    --> t : 0 ≤ 1 - ∫ (h : ℝ) in Ioi h, K.law.p h
    rw [← Law.E] at k
    grw [tube_near, tube_dh, least_le ⟨sub_nonneg.2 c.lo, sub_le_sub_right c.hi _⟩]
    --> ⊢ (… * tube_h i - tube_g j * tube_forth j l 2 i + (tube_lo j l i - tube_g j * tube_m1 j l i - tube_g j * tube_step j l 2 i (tube_forth j l 2 i)) * (h - tube_h i)) * K.law.p h ≤ K.n h
    generalize tube_forth j l 2 i = v at k
    --> v : ℝ
    --> ⊢ (… - tube_g j * v + (… - tube_g j * tube_step j l 2 i v) * (h - tube_h i)) * K.law.p h ≤ K.n h
    linear_combination (E.u c).1 + E.le_n (x := (tube_m1 j l i * h + v + (h - tube_h i) * tube_step j l 2 i v) * K.law.p h) c.nonneg
      (by linear_combination k + mul_le_mul_of_nonneg_left E.le_Ez t + K.law.p h * (E.m c).2)
  --> ⊢ tube_far j l i * K.law.p h ≤ K.n h
  · rw [tube_far]
    --> ⊢ (tube_sl j l i - tube_g j * (1 / tube_zeta j l) * tube_pad (tube_ep j l i) (-tube_back j l 1 (1000 - i))) * K.law.p h ≤ K.n h
    linear_combination (E.u_mem c).1 + E.le_n' c.nonneg ((E.pad (.left c.1) c (-tube_back j l 1 (1000 - i))).trans' (by
      --> ⊢ ∫ (h : ℝ) in Ioi h, K.law.p h ≤ -tube_back j l 1 (1000 - i) * K.law.p (tube_h i)
      linear_combination E.le_tail one_lt_two c.1.le + tail_le (hasDerivAt_const · 0) (.left c.1) c c.lo K.law.l1_p fun h _ => K.law.p_nonneg h))

theorem u_le (H : ∀ i < 1000, tube_sh j l i * tube_ph j l i ≤ 1.5) (h0 : 0 ≤ h) : K.law.u h ≤ 1.5 := by
  obtain ⟨i, c⟩ | c := cell_or h0
  --> i : ℕ;  c : Cell i h
  · grw [(E.u c).2, (E.p_mem c).2, H i c.1]
    --> ⊢ 0 ≤ tube_sh j l i
    exact nonneg_of_mul_nonneg_right (nonneg_of_mul_nonneg_right (E.ok c).1.2.1 (by norm_num)) (sub_pos.2 (h_lt i))
  --> c : 3 ≤ h
  obtain ⟨x, m, e⟩ := mvt (fun h => (hasDerivAt_id' h).fun_mul (K.law.deriv h)) 3 h
  --> x : ℝ;  m : x ∈ uIcc 3 h
  --> e : h * K.law.p h - 3 * K.law.p 3 = (h - 3) * (1 * K.law.p x + x * -K.law.u x)
  replace m := (uIcc_of_le c ▸ m).1
  --> m : 3 ≤ x
  have k : K.law.p x ≤ x * K.law.u x := by linarith only [(E.far m).1, mul_le_mul_of_nonneg_left m (E.u_nonneg (zero_le_three.trans m)), K.law.p_nonneg x]
  linear_combination (E.far c).2 + 5 * e + 5 * mul_le_mul_of_nonneg_left k (sub_nonneg.2 c) +
    15 * (h_last ▸ (E.p_mem (.right (by decide))).2.trans (E.1.2.2.1 j E.2 l E.3).2.2.2.1 : K.law.p 3 ≤ 0.1)

end Enc

end QSK.Tube
end

section -- Tube.Sums
/-! Bounds on the integrals of `n`, by summation by parts. -/

namespace QSK.Tube

open MeasureTheory Set Many Chain Numerics QSK.Path

variable {a h x y u : ℝ} {N f i j l : ℕ} [NeZero N] {𝔉 : Family} {K : State 𝔉 a N} {F : ℝ → ℝ}

theorem jump_le (m : x ∈ Icc y u) (a b : ℝ) : tube_jump a b y u ≤ x * (a + b * x) := by
  grw [tube_jump, least_le ⟨sub_nonneg.2 m.1, sub_le_sub_right m.2 y⟩]
  --> ⊢ y * (a + b * y) + (a + b * y + tube_least b y u) * (x - y) ≤ x * (a + b * x)
  linear_combination mul_le_mul_of_nonneg_left (least_le m b) (sub_nonneg.2 m.1)

namespace Enc
variable (E : Enc K j l)
include E

theorem sum_le' (hF : L1 F) (far : ∀ h, 0 ≤ h → 0 ≤ K.n h → 0 ≤ F h) (H : ∀ i h, Cell i h → ∀ ν ∈ Icc 0 (max (tube_N j f i) (tube_N j f (i + 1))),
    tube_w j l f i * (K.m h * K.z h) - ν * (K.χ' h * K.y' h ^ 2) ≤ F h) : tube_sum j l f ≤ ∫ h in Ioi 0, F h := by
  have N0 i : 0 ≤ tube_N j f i := ite_nonneg (le_max_left ..) le_rfl
  refine ((Finset.sum_le_sum fun i hi => ?_).trans_eq (Finset.sum_range_sub' (fun i => letI h := tube_h i
    tube_W j l f i * K.m h ^ 2 + tube_dN j f i * K.m h - tube_N j f i * K.z h + ∫ h in Ioi h, F h) 1000)).trans ?_
  --> i : ℕ;  hi : i ∈ Finset.range 1000  ⊢ (long)
  · rw [Finset.mem_range] at hi
    --> hi : i < 1000  ⊢ (long)
    have e : (tube_h (i + 1) - tube_h i) * tube_dN j f i = _ := mul_div_cancel₀ _ (sub_pos.2 (h_lt i)).ne'
    --> e : (tube_h (i + 1) - tube_h i) * tube_dN j f i = tube_N j f (i + 1) - tube_N j f i  ⊢ (long)
    grw [jump_le ⟨(E.m (.right hi)).1, (E.m_mem (.right hi)).2.2⟩]
    linear_combination K.z (tube_h (i + 1)) * e + tail_le (fun h => ((((K.deriv_m h).fun_pow 2).const_mul (tube_W j l f i)).fun_add
      ((K.deriv_m h).const_mul (tube_dN j f i))).fun_sub (((((hasDerivAt_id' h).sub_const (tube_h i)).mul_const (tube_dN j f i)).const_add
      (tube_N j f i)).fun_mul (K.deriv_z h))) (.left hi) (.right hi) (h_lt i).le hF fun h c => by
        --> h : ℝ;  c : Cell i h
        --> ⊢ tube_W j l f i * (↑2 * K.m h ^ (2 - 1) * K.z h) + tube_dN j f i * K.z h - (1 * tube_dN j f i * K.z h + (tube_N j f i + (h - tube_h i) * tube_dN j f i) * (K.χ' h * K.y' h ^ 2)) ≤ F h
        refine le_of_eq_of_le (by rw [tube_W, if_pos hi]; push_cast; ring) (H i h c (tube_N j f i + (h - tube_h i) * tube_dN j f i) ?_)
        --> ⊢ tube_N j f i + (h - tube_h i) * tube_dN j f i ∈ Icc 0 (max (tube_N j f i) (tube_N j f (i + 1)))
        refine uIcc_subset_Icc ⟨N0 _, le_max_left ..⟩ ⟨N0 _, le_max_right ..⟩ (mem_uIcc.2 ((le_total 0 (tube_dN j f i)).imp (fun l => ?_) fun l => ?_))
        --> E : Enc K j l✝
        --> H : ∀ (i : ℕ) (h : ℝ), Cell i h → ∀ ν ∈ …, tube_w j l✝ f i * (K.m h * K.z h) - ν * (K.χ' h * K.y' h ^ 2) ≤ F h
        --> l : 0 ≤ tube_dN j f i
        --> ⊢ tube_N j f i ≤ … ∧ tube_N j f i + (h - tube_h i) * tube_dN j f i ≤ tube_N j f (i + 1)
        exacts [⟨by linear_combination tube_dN j f i * c.lo, by linear_combination tube_dN j f i * c.hi + e⟩,
          ⟨by linear_combination mul_le_mul_of_nonpos_left c.hi l - e, by linear_combination mul_le_mul_of_nonpos_left c.lo l⟩]
  --> ⊢ (tube_W j l f 0 * K.m (tube_h 0) ^ 2 + tube_dN j f 0 * K.m (tube_h 0) - tube_N j f 0 * K.z (tube_h 0) + ∫ (h : ℝ) in Ioi (tube_h 0), F h) - (tube_W j l f 1000 * K.m (tube_h 1000) ^ 2 + tube_dN j f 1000 * K.m (tube_h 1000) - tube_N j f 1000 * K.z (tube_h 1000) + ∫ (h : ℝ) in Ioi (tube_h 1000), F h) ≤ ∫ (h : ℝ) in Ioi 0, F h
  · have e i (l : 1000 ≤ i) : tube_N j f i = 0 := if_neg (l.not_gt ·.2)
    rw [h_zero, h_last, K.m_zero, tube_dN.eq_1 j f 1000, e _ le_rfl, e _ (Nat.le_succ _), show tube_W j l f 1000 = 0 from if_neg (lt_irrefl _)]
    --> ⊢ (tube_W j l f 0 * 0 ^ 2 + tube_dN j f 0 * 0 - tube_N j f 0 * K.z 0 + ∫ (h : ℝ) in Ioi 0, F h) - (0 * K.m 3 ^ 2 + (0 - 0) / tube_dh 1000 * K.m 3 - 0 * K.z 3 + ∫ (h : ℝ) in Ioi 3, F h) ≤ ∫ (h : ℝ) in Ioi 0, F h
    linear_combination mul_nonneg (N0 0) (K.z_pos 0).le +
      setIntegral_nonneg (μ := volume) (measurableSet_Ioi (a := 3)) fun h l => far h (zero_le_three.trans l.le) (E.n_far l.le)

theorem sum_le (hf : f ≠ 3) (hF : L1 F) (far : ∀ h, 0 ≤ h → 0 ≤ K.n h → 0 ≤ F h) (H : ∀ i h, Cell i h → tube_w j l f i * (K.m h * K.z h) ≤ F h) :
    tube_sum j l f ≤ ∫ h in Ioi 0, F h := E.sum_le' hF far (by simpa [tube_N, hf] using H)

theorem le_κ (τ : ZMod N) : tube_sum j l 0 ≤ K.κ τ := by
  rw [State.κ, ← integral_div]
  --> ⊢ tube_sum j l 0 ≤ ∫ (a_1 : ℝ) in Ioi 0, K.n a_1 * K.g τ a_1 / 2
  refine E.sum_le (by decide) (by l1) (fun h h0 _ => by positivity [K.g_nonneg τ h0]) fun i h c => show min _ _ * _ ≤ _ from ?_
  --> i : ℕ;  h : ℝ;  c : Cell i h  ⊢ min (tube_n j l i) 0 * (K.m h * K.z h) ≤ K.n h * K.g τ h / 2
  linear_combination (mul_le_mul_of_nonpos_left (K.g_le τ c.nonneg) (min_le_right (tube_n j l i) 0) +
    mul_le_mul_of_nonneg_left ((min_le_left _ 0).trans (E.n_cell c)) (K.g_nonneg τ c.nonneg)) / 2

theorem chi (c : Cell i h) : tube_chi j l i ∈ Icc 0 (K.χ h) ∧ 0 ≤ tube_y j l i ∧ tube_y j l i * (1 - K.m h ^ 2) ≤ K.χ h := by
  have m0 := K.m_nonneg c.nonneg
  --> m0 : 0 ≤ K.m h
  have m := (E.m_mem c).2.2
  --> m : K.m h ≤ tube_mh j l i
  have y0 := sub_nonneg.2 (pow_le_one₀ (n := 2) (m0.trans m) (min_le_right ..))
  --> y0 : 0 ≤ 1 - tube_mh j l i ^ 2
  have y : 0 ≤ tube_y j l i := by unfold tube_y; /-> ⊢ 0 ≤ 0.999 * √(1 - tube_mh j l i ^ 2) -/ positivity
  have k : tube_y j l i * (1 - K.m h ^ 2) ≤ K.χ h := by
    rw [tube_y]
    --> ⊢ 0.999 * √(1 - tube_mh j l i ^ 2) * (1 - K.m h ^ 2) ≤ K.χ h
    linarith only [E.fine.cube_le_χ K.toSite (h := h) (Real.sqrt_nonneg _) ((Real.sq_sqrt y0).trans_le (by grw [m])), K.χ_pos h]
  exact ⟨⟨mul_nonneg y y0, by grw [← k, tube_chi, m]⟩, y, k⟩

theorem gain (χ : K.χ 0 ≤ 1.7) (τ : ZMod N) : K.t τ + tube_sum j l 1 ≤ 1.7 * K.κ τ := by
  have w {h} (h0 : 0 ≤ h) : K.law.p h * (2 * (-K.χ' h * (1 - K.ϑ * K.χ h))) ≤ (K.law.u h * K.χ h - K.law.p h * (2 * K.χ' h)) * (1 - K.ϑ * K.χ h) := by
    linear_combination mul_nonneg (mul_nonneg (E.u_nonneg h0) (K.χ_pos h).le) (K.one_sub_pos h).le
  have g {h} (h0 : 0 ≤ h) : 0 ≤ K.m h * K.z h - K.g τ h / 2 := by linear_combination K.g_le τ h0 / 2
  grw [K.t_le τ, E.sum_le (f := 1) (F := fun h => K.n h * (1.7 - K.χ h) * (K.g τ h / 2) +
    (K.law.u h * K.χ h - K.law.p h * (2 * K.χ' h)) * (1 - K.ϑ * K.χ h) * (K.m h * K.z h - K.g τ h / 2)) (by decide) (by l1) (fun h h0 _ => ?_) fun i h c => ?_]
  --> ⊢ (∫ (h : ℝ) in Ioi 0, K.n h * (K.χ h * K.g τ h / 2) - (K.law.u h * K.χ h - K.law.p h * (2 * K.χ' h)) * ((1 - K.ϑ * K.χ h) * (K.m h * K.z h - K.g τ h / 2))) + ∫ (h : ℝ) in Ioi 0, K.n h * (1.7 - K.χ h) * (K.g τ h / 2) + (K.law.u h * K.χ h - K.law.p h * (2 * K.χ' h)) * (1 - K.ϑ * K.χ h) * (K.m h * K.z h - K.g τ h / 2) ≤ 1.7 * K.κ τ
  · rw [State.κ]
    --> ⊢ … ≤ 1.7 * ((∫ (h : ℝ) in Ioi 0, K.n h * K.g τ h) / 2)
    imerge
    --> ⊢ ∫ (a_1 : ℝ) in Ioi 0, K.n a_1 * (K.χ a_1 * K.g τ a_1 / 2) - (K.law.u a_1 * K.χ a_1 - K.law.p a_1 * (2 * K.χ' a_1)) * ((1 - K.ϑ * K.χ a_1) * (K.m a_1 * K.z a_1 - K.g τ a_1 / 2)) + (K.n a_1 * (1.7 - K.χ a_1) * (K.g τ a_1 / 2) + (K.law.u a_1 * K.χ a_1 - K.law.p a_1 * (2 * K.χ' a_1)) * (1 - K.ϑ * K.χ a_1) * (K.m a_1 * K.z a_1 - K.g τ a_1 / 2)) ≤ ∫ (a_1 : ℝ) in Ioi 0, 1.7 * (K.n a_1 * K.g τ a_1 / 2)
    exact (hcongr fun _ _ => by ring).le
  --> h : ℝ;  h0 : 0 ≤ h;  x✝ : 0 ≤ K.n h
  --> ⊢ 0 ≤ K.n h * (1.7 - K.χ h) * (K.g τ h / 2) + (K.law.u h * K.χ h - K.law.p h * (2 * K.χ' h)) * (1 - K.ϑ * K.χ h) * (K.m h * K.z h - K.g τ h / 2)
  · grw [← w h0] <;> positivity [sub_nonneg.2 ((K.χ_le_zero h).trans χ), K.g_nonneg τ h0, g h0, K.law.p_nonneg h, neg_nonneg.2 (K.χ'_nonpos h0), K.one_sub_pos h]
  --> i : ℕ;  h : ℝ;  c : Cell i h
  --> ⊢ tube_w j l 1 i * (K.m h * K.z h) ≤ K.n h * (1.7 - K.χ h) * (K.g τ h / 2) + (K.law.u h * K.χ h - K.law.p h * (2 * K.χ' h)) * (1 - K.ϑ * K.χ h) * (K.m h * K.z h - K.g τ h / 2)
  have h0 := c.nonneg
  --> h0 : 0 ≤ h
  obtain ⟨⟨χ0, χ1⟩, y0, y1⟩ := E.chi c
  --> χ0 : 0 ≤ tube_chi j l i;  χ1 : tube_chi j l i ≤ K.χ h;  y0 : 0 ≤ tube_y j l i
  --> y1 : tube_y j l i * (1 - K.m h ^ 2) ≤ K.χ h
  obtain ⟨m0, m1, -⟩ := E.m_mem c
  --> m0 : 0 ≤ tube_ml j l i;  m1 : tube_ml j l i ≤ K.m h
  have m2 := m0.trans m1
  --> m2 : 0 ≤ K.m h
  have G : 0 < 1 - K.m h ^ 2 := sub_pos.2 ((sq_lt_one_iff_abs_lt_one _).2 (K.abs_m_lt h))
  refine le_of_eq_of_le (by rw [← mul_add, add_sub_cancel]) (add_le_add (mul_le_mul_of_nonneg_right (b := tube_w j l 1 i)
    (min_le_of_left_le ?_) (div_nonneg (K.g_nonneg τ h0) zero_le_two)) (mul_le_mul_of_nonneg_right (b := tube_w j l 1 i) (min_le_of_right_le ?_) (g h0)))
  --> ⊢ tube_least (tube_n j l i) (1.7 * tube_ml j l i ^ 2) (1.7 - tube_chi j l i) ≤ K.n h * (1.7 - K.χ h)
  · refine (least_le ⟨?_, sub_le_sub_left χ1 _⟩ _).trans (mul_le_mul_of_nonneg_right (E.n_cell c) (sub_nonneg.2 ((K.χ_le_zero h).trans χ)))
    --> ⊢ 1.7 * tube_ml j l i ^ 2 ≤ 1.7 - K.χ h
    have : K.χ h ≤ (1 - K.m h ^ 2) * K.χ 0 := (K.ferro.susc_le_mul _).trans_eq (by rw [← K.G_zero, Site.χ, K.y_zero, Site.G])
    linear_combination this + (1 - K.m h ^ 2) * χ + 1.7 * pow_le_pow_left₀ m0 m1 2
  --> ⊢ 4 * (tube_pl j l i * (tube_ml j l i * (tube_chi j l i * tube_y j l i))) ≤ …
  · have := K.law.p_nonneg h
    --> this : 0 ≤ K.law.p h
    have := K.χ_pos h
    --> this : 0 < K.χ h
    have := K.one_sub_pos h
    --> this : 0 < 1 - K.ϑ * K.χ h
    grw [← w h0, (E.p_mem c).1, m1, χ1]
    --> ⊢ 4 * (K.law.p h * (K.m h * (K.χ h * tube_y j l i))) ≤ K.law.p h * (2 * (-K.χ' h * (1 - K.ϑ * K.χ h)))
    exact le_of_mul_le_mul_left (by linear_combination K.law.p h * (2 * (1 - K.ϑ * K.χ h) * K.χ'_le h0 + 4 * K.m h * K.χ h * (y1 - K.z_eq h))) G

theorem z_le (h : ℝ) : K.z h ≤ 4 := (K.z_le_zero h).trans (E.z.trans E.zeta)

theorem z_le_χ (ϑ : K.ϑ ≤ x) (h : ℝ) : K.z h ≤ K.χ h + x * (K.χ h * 4) := by
  have := K.χ_pos h
  --> this : 0 < K.χ h
  have := E.ϑ
  --> this : 0 ≤ K.ϑ
  grw [← ϑ, ← E.z_le h, ← K.z_eq]

theorem c₀ (v : tube_v j l 4 ≤ 0) (ϑ : K.ϑ ≤ 0.02) : tube_sum j l 2 ≤ ∫ h in Ioi 0, K.n h * (K.m h * K.χ h ^ 2) := by
  refine E.sum_le (by decide) (by l1) (fun h h0 _ => by positivity [K.m_nonneg h0]) fun i h c => show _ * _ * _ * _ ≤ _ from ?_
  --> i : ℕ;  h : ℝ;  c : Cell i h
  --> ⊢ tube_n j l i * tube_chi j l i * 0.9 * (K.m h * K.z h) ≤ K.n h * (K.m h * K.χ h ^ 2)
  obtain ⟨χ0, χ1⟩ := (E.chi c).1
  --> χ0 : 0 ≤ tube_chi j l i;  χ1 : tube_chi j l i ≤ K.χ h
  have n := ((neg_nonneg.2 v).trans (E.ok c).2).trans (E.n_cell c)
  --> n : 0 ≤ K.n h
  have := K.m_nonneg c.nonneg
  --> this : 0 ≤ K.m h
  have := K.z_pos h
  --> this : 0 < K.z h
  have := K.χ_pos h
  --> this : 0 < K.χ h
  grw [E.n_cell c, χ1, E.z_le_χ ϑ]
  --> ⊢ K.n h * K.χ h * 0.9 * (K.m h * (K.χ h + 2e-2 * (K.χ h * 4))) ≤ K.n h * (K.m h * K.χ h ^ 2)
  linear_combination 0.028 * K.m h * K.χ h ^ 2 * n

theorem J (ϑ : K.ϑ ≤ 1e-4) (H : ∀ i < 1000, 2.002 * max (tube_N j 3 i) (tube_N j 3 (i + 1)) ≤ tube_n j l i) :
    tube_sum j l 3 ≤ ∫ h in Ioi 0, K.n h * max (-K.χ' h / 2 - 1.05 * K.m h * K.z h) 0 := by
  refine E.sum_le' (.mul_bdd (by l1) (BC.bdd (by l1))) (fun _ _ _ => by positivity) fun i h c ν ⟨ν0, ν1⟩ => show _ * _ * _ - _ ≤ _ from ?_
  --> i : ℕ;  h : ℝ;  c : Cell i h;  ν : ℝ;  x✝ : ν ∈ Icc 0 (max (tube_N j 3 i) (tube_N j 3 (i + 1)))
  --> ν0 : 0 ≤ ν;  ν1 : ν ≤ max (tube_N j 3 i) (tube_N j 3 (i + 1))
  --> ⊢ -2.1021 * max (tube_N j 3 i) (tube_N j 3 (i + 1)) * (K.m h * K.z h) - ν * (K.χ' h * K.y' h ^ 2) ≤ …
  have := K.m_nonneg c.nonneg
  --> this : 0 ≤ K.m h
  have := K.z_pos h
  --> this : 0 < K.z h
  have := E.ϑ
  --> this : 0 ≤ K.ϑ
  have y : K.y' h ^ 2 ≤ 1.001 := by grw [K.y'_eq, ϑ, E.z_le]; /-> ⊢ (1 + 1e-4 * 4) ^ 2 ≤ 1.001 -/ norm_num
  grw [← E.n_cell c, ← H i c.1, ← mul_le_mul_of_nonneg_left ν1 (a := 2.002) (by norm_num), ← le_max_left _ (0 : ℝ)]
  --> ⊢ … ≤ 2.002 * ν * …
  linear_combination 2.1021 * K.m h * K.z h * ν1 + ν * mul_le_mul_of_nonpos_left y (K.χ'_nonpos c.nonneg)

theorem le_T (hl : l = 5) (ϑ : K.ϑ ≤ 1e-4) : 0.9996 * tube_v j l 3 ≤ K.T := by
  grw [E.le_Z hl, State.Z, State.T]
  --> ⊢ (0.9996 * K.law.E fun h => K.z h ^ 2) ≤ K.law.E fun h => K.χ h * K.z h
  imerge
  --> ⊢ ∫ (a_1 : ℝ) in Ioi 0, 0.9996 * (K.law.p a_1 * K.z a_1 ^ 2) ≤ ∫ (h : ℝ) in Ioi 0, K.law.p h * (K.χ h * K.z h)
  refine hmono fun h _ => ?_
  --> h : ℝ;  x✝ : h > 0  ⊢ 0.9996 * (K.law.p h * K.z h ^ 2) ≤ K.law.p h * (K.χ h * K.z h)
  have p := mul_nonneg (K.law.p_nonneg h) (K.z_pos h).le
  --> p : 0 ≤ K.law.p h * K.z h
  linarith only [mul_le_mul_of_nonneg_left (E.z_le_χ ϑ h) p, mul_nonneg p (K.χ_pos h).le]

theorem n_ge (h0 : 0 ≤ h) : -tube_v j l 4 ≤ K.n h :=
  (cell_or h0).elim (fun ⟨_, c⟩ => (E.ok c).2.trans (E.n_cell c)) fun c => (neg_nonpos.2 (E.v_mem 4).1).trans (E.n_far c)

theorem tight (H : ∀ i < 1000, (0.94 + 0.55 * tube_mh j l i ^ 2 + 0.9 * tube_mh j l i ^ 4) * tube_m1 j l i ≤ tube_lo j l i) (h0 : 0 ≤ h) :
    (0.94 * K.m h + 0.55 * K.m h ^ 3 + 0.9 * K.m h ^ 5) * K.law.p h ≤ K.law.u h := by
  have := K.m_nonneg h0
  --> this : 0 ≤ K.m h
  have := K.law.p_nonneg h
  --> this : 0 ≤ K.law.p h
  obtain ⟨i, c⟩ | c := cell_or h0
  --> i : ℕ;  c : Cell i h
  · grw [← (E.u c).1, ← H i c.1, mul_assoc _ _ h, ← (E.m c).2, ← (E.m_mem c).2.2]
    --> ⊢ … ≤ (0.94 + 0.55 * K.m h ^ 2 + 0.9 * K.m h ^ 4) * K.m h * K.law.p h
    exact le_of_eq (by ring)
  --> c : 3 ≤ h
  · grw [← (E.far c).1, lt_of_abs_lt (K.abs_m_lt h)]
    --> ⊢ (0.94 * 1 + 0.55 * 1 ^ 3 + 0.9 * 1 ^ 5) * K.law.p h ≤ 6 * K.law.p h
    linarith only [this]

end Enc

end QSK.Tube
end

section -- Tube.Score
/-! Sharper bounds on the score `u / p`, from `γ(t) < Γ`. -/

namespace QSK.Tube

noncomputable section

open MeasureTheory ProbabilityTheory Real Set Many Quantum Parisi QSK.Path

variable {γ Γ t v θ y h a b k b₁ b₃ B ρ ρ₀ : ℝ} {f m ψ ω ω' : ℝ → ℝ} {L : Steps}

theorem heat_odd (t : Tame ψ) (o : ∀ x, ψ (-x) = -ψ x) (d : ℝ) :
    heat θ ψ (√θ * d) = (∫ z, sinh (d * |z|) * ψ (√θ * |z|) ∂gauss) / exp (d ^ 2 / 2) := by
  have := integral_gauss_neg fun z => exp (d * z) * ψ (√θ * z)
  --> this : ∫ (z : ℝ), rexp (d * -z) * ψ (√θ * -z) ∂gauss = ∫ (z : ℝ), rexp (d * z) * ψ (√θ * z) ∂gauss
  rw [icongr (g := fun z => sinh (d * z) * ψ (√θ * z)) fun z => by rcases abs_choice z with e | e <;> simp [e, o]]
  --> ⊢ heat θ ψ (√θ * d) = (∫ (x : ℝ), sinh (d * x) * ψ (√θ * x) ∂gauss) / rexp (d ^ 2 / 2)
  simp only [mul_neg, o, integral_neg] at this
  --> this : -∫ (a : ℝ), rexp (-(d * a)) * ψ (√θ * a) ∂gauss = ∫ (z : ℝ), rexp (d * z) * ψ (√θ * z) ∂gauss
  simp only [heat, ← mul_add, add_comm d, integral_gauss_shift fun z => ψ (√θ * z), exp_sub, sinh_eq, div_mul_eq_mul_div, sub_mul]
  --> ⊢ ∫ (z : ℝ), rexp (d * z) * ψ (√θ * z) / rexp (d ^ 2 / 2) ∂gauss = (∫ (x : ℝ), (rexp (d * x) * ψ (√θ * x) - rexp (-(d * x)) * ψ (√θ * x)) / 2 ∂gauss) / rexp (d ^ 2 / 2)
  isplit
  --> ⊢ (∫ (a : ℝ), rexp (d * a) * ψ (√θ * a) ∂gauss) / rexp (d ^ 2 / 2) = (∫ (a : ℝ), rexp (d * a) * ψ (√θ * a) ∂gauss - ∫ (a : ℝ), rexp (-(d * a)) * ψ (√θ * a) ∂gauss) / 2 / rexp (d ^ 2 / 2)
  rw [sub_eq_add_neg, this, add_self_div_two]

theorem heat_odd_nonneg (t : Tame ψ) (o : ∀ x, ψ (-x) = -ψ x) (l : ∀ x ≥ 0, 0 ≤ ψ x) (hy : 0 ≤ y) : 0 ≤ heat θ ψ y := by
  rcases (sqrt_nonneg θ).eq_or_lt' with e | c0
  --> e : √θ = 0
  · simpa [heat, e] using l y hy
  --> c0 : 0 < √θ
  rw [← mul_div_cancel₀ y c0.ne', heat_odd t o]
  --> ⊢ 0 ≤ (∫ (z : ℝ), sinh (y / √θ * |z|) * ψ (√θ * |z|) ∂gauss) / rexp ((y / √θ) ^ 2 / 2)
  exact div_nonneg (integral_nonneg fun z => mul_nonneg (by positivity) (l _ (by positivity))) (exp_nonneg _)

theorem heat_mul_le (p : Peak ω) (t : Tame ω) (t' : Tame ψ) (o : ∀ x, ψ (-x) = -ψ x) (l : Monotone ψ) (hy : 0 ≤ y) :
    heat θ (fun x => ψ x * ω x) y ≤ heat θ ω y * heat θ ψ y := by
  rcases (sqrt_nonneg θ).eq_or_lt' with e | c0
  --> e : √θ = 0
  · simp [heat, e, mul_comm]
  --> c0 : 0 < √θ
  obtain ⟨d, d0, rfl⟩ : ∃ d ≥ 0, √θ * d = y := ⟨_, by positivity, mul_div_cancel₀ y c0.ne'⟩
  --> ⊢ heat θ (fun x => ψ x * ω x) (√θ * d) ≤ heat θ ω (√θ * d) * heat θ ψ (√θ * d)
  have k := (p.scale √θ).integral_le (μ := gauss) (f := (cosh <| d * ·)) (m := fun z => sinh (d * |z|) * ψ (√θ * |z|))
    (fun _ => Tame.integrable) (by tame) (by simp only [cosh_eq]; tame) (by simp only [sinh_eq]; tame) fun x y h => by
      --> x : ℝ;  h : |x| ≤ |y|
      --> ⊢ cosh (d * y) * (sinh (d * |x|) * ψ (√θ * |x|)) ≤ cosh (d * x) * (sinh (d * |y|) * ψ (√θ * |y|))
      have e x : cosh (d * x) = cosh (d * |x|) := by rw [← cosh_abs, abs_mul, abs_of_nonneg d0]
      have s := sinh_nonneg_iff.2 (sub_nonneg.2 (mul_le_mul_of_nonneg_left h d0))
      --> s : 0 ≤ sinh (d * |y| - d * |x|)
      rw [e x, e y, ← mul_assoc, ← mul_assoc]
      --> ⊢ cosh (d * |y|) * sinh (d * |x|) * ψ (√θ * |x|) ≤ cosh (d * |x|) * sinh (d * |y|) * ψ (√θ * |y|)
      exact mul_le_mul (by linarith [sinh_sub (d * |y|) (d * |x|)]) (l (by gcongr))
        (by linarith [o (√θ * |x|), l (neg_le_self (by positivity : 0 ≤ √θ * |x|))]) (by positivity)
  --> k : (∫ (x : ℝ), sinh (d * |x|) * ψ (√θ * |x|) * ω (√θ * x) ∂gauss) * ∫ (x : ℝ), cosh (d * x) ∂gauss ≤ (∫ (x : ℝ), cosh (d * x) * ω (√θ * x) ∂gauss) * ∫ (x : ℝ), sinh (d * |x|) * ψ (√θ * |x|) ∂gauss
  have e := integral_cosh (.const 1) (fun _ => rfl) 0 d
  --> e : ∫ (z : ℝ), 1 ∂gauss = (∫ (z : ℝ), cosh (d * z) * 1 ∂gauss) / rexp (d ^ 2 / 2)
  simp only [mul_one, integral_const, probReal_univ, one_smul, eq_div_iff (exp_ne_zero _), one_mul] at e
  --> e : rexp (d ^ 2 / 2) = ∫ (z : ℝ), cosh (d * z) ∂gauss
  rw [heat_odd t' o, heat_odd (t'.mul t) (by simp [o, p.even]), heat, integral_cosh t p.even, div_mul_div_comm]
  --> ⊢ (∫ (z : ℝ), sinh (d * |z|) * (ψ (√θ * |z|) * ω (√θ * |z|)) ∂gauss) / rexp (d ^ 2 / 2) ≤ ((∫ (z : ℝ), cosh (d * z) * ω (√θ * z) ∂gauss) * ∫ (z : ℝ), sinh (d * |z|) * ψ (√θ * |z|) ∂gauss) / (rexp (d ^ 2 / 2) * rexp (d ^ 2 / 2))
  grw [← k, ← e, mul_div_mul_right _ _ (exp_ne_zero _)]
  --> ⊢ … ≤ (∫ (x : ℝ), sinh (d * |x|) * ψ (√θ * |x|) * ω (√θ * x) ∂gauss) / rexp (d ^ 2 / 2)
  exact le_of_eq congr($(icongr fun z => by rcases abs_choice z with e | e <;> simp [e, p.even, mul_assoc]) / _)

theorem heat_poly (θ0 : 0 ≤ θ) (y : ℝ) : heat θ (fun x => x) y = y ∧ heat θ (· ^ 3) y = y ^ 3 + 3 * θ * y := by
  unfold heat
  --> ⊢ ∫ (z : ℝ), (fun x => x) (y + √θ * z) ∂gauss = y ∧ ∫ (z : ℝ), (fun x => x ^ 3) (y + √θ * z) ∂gauss = y ^ 3 + 3 * θ * y
  rw [icongr (f := fun _ => _ ^ 3) (g := fun z => y ^ 3 + 3 * y ^ 2 * √θ * z + 3 * √θ ^ 2 * y * z ^ 2 + √θ ^ 3 * z ^ 3) fun _ => by ring]
  --> ⊢ … ∧ ∫ (x : ℝ), y ^ 3 + 3 * y ^ 2 * √θ * x + 3 * √θ ^ 2 * y * x ^ 2 + √θ ^ 3 * x ^ 3 ∂gauss = y ^ 3 + 3 * θ * y
  isplit
  --> ⊢ y + ∫ (a : ℝ), √θ * a ∂gauss = y ∧ y ^ 3 + ∫ (a : ℝ), 3 * y ^ 2 * √θ * a ∂gauss + 3 * √θ ^ 2 * y * ∫ (a : ℝ), a ^ 2 ∂gauss + √θ ^ 3 * ∫ (a : ℝ), a ^ 3 ∂gauss = y ^ 3 + 3 * θ * y
  simp [integral_mul_id, integral_gauss_pow, θ0]

theorem heat_id_mul (θ0 : 0 ≤ θ) (d : ∀ x, HasDerivAt ω (ω' x) x) (t : Tame ω) (t' : Tame ω') (y : ℝ) :
    heat θ (fun x => x * ω x) y = y * heat θ ω y + θ * heat θ ω' y := by
  unfold heat
  --> ⊢ ∫ (z : ℝ), (fun x => x * ω x) (y + √θ * z) ∂gauss = y * ∫ (z : ℝ), ω (y + √θ * z) ∂gauss + θ * ∫ (z : ℝ), ω' (y + √θ * z) ∂gauss
  rw [icongr (g := fun z => y * ω (y + √θ * z) + √θ * (ω (y + √θ * z) * z)) fun _ => by ring]
  --> ⊢ ∫ (x : ℝ), y * ω (y + √θ * x) + √θ * (ω (y + √θ * x) * x) ∂gauss = …
  isplit
  --> ⊢ y * ∫ (a : ℝ), ω (y + √θ * a) ∂gauss + √θ * ∫ (a : ℝ), ω (y + √θ * a) * a ∂gauss = y * ∫ (a : ℝ), ω (y + √θ * a) ∂gauss + …
  rw [stein_affine d t t', ← mul_assoc, mul_self_sqrt θ0]

theorem heat_const_mul (c : ℝ) (ψ : ℝ → ℝ) : heat θ (fun x => c * ψ x) y = c * heat θ ψ y := integral_const_mul ..

/-! ### The slope of the Parisi solution -/

structure Slope (m : ℝ → ℝ) (a b k : ℝ) : Prop where
  cubic : ∀ h ≥ 0, a * h - b * h ^ 3 ≤ m h
  deriv : ∀ h, ∃ z ∈ Icc 0 ((1 - m h ^ 2) * k), HasDerivAt m z h

theorem odd_slope (T : Terminal f m) (x : ℝ) : m (-x) = -m x := by simpa using deriv_reflect 1 T.deriv (by simp [T.even]) x

theorem Slope.step (S : Slope m (a + 3 * b * (v + t)) b k) (T : Terminal f m) (γ0 : 0 < γ) (l : γ ≤ k) (v0 : 0 ≤ v) :
    Slope (tilt γ v f m) (a + 3 * b * t) b k := by
  have lf := T.lin
  --> lf : Lin f
  have tm := T.bdd.tame
  --> tm : Tame m
  have o := odd_slope T
  --> o : ∀ (x : ℝ), m (-x) = -m x
  choose z hz d using S.deriv
  --> z : ℝ → ℝ;  hz : ∀ (h : ℝ), z h ∈ Icc 0 ((1 - m h ^ 2) * k);  d : ∀ (h : ℝ), HasDerivAt m (z h) h
  have Z h : 0 < heat v (fun x => exp (γ * f x)) h := LogLin.integral_pos (by tame)
  refine ⟨fun h hh => ?_, fun h => ?_⟩
  --> h : ℝ;  hh : h ≥ 0  ⊢ (a + 3 * b * t) * h - b * h ^ 3 ≤ tilt γ v f m h
  · have k := heat_mul_le (θ := v) (ω := fun x => -1 * exp (γ * f x)) (fun x y l => by simpa [γ0] using T.radial x y l) (by tame) tm o
      (monotone_of_hasDerivAt_nonneg d (hz · |>.1)) hh
    --> S : Slope m (a + 3 * b * (v + t)) b k✝;  l : γ ≤ k✝;  hz : ∀ (h : ℝ), z h ∈ Icc 0 ((1 - m h ^ 2) * k✝)
    --> k : heat v (fun x => m x * (-1 * rexp (γ * f x))) h ≤ heat v (fun x => -1 * rexp (γ * f x)) h * heat v m h
    have l := heat_odd_nonneg (θ := v) (by tame) (fun x => by rw [o]; ring) (fun x hx => sub_nonneg.2 (S.1 x hx)) hh
    --> l : 0 ≤ heat v (fun x => m x - ((a + 3 * b * (v + t)) * x - b * x ^ 3)) h
    simp (disch := tame) only [mul_comm (m _), mul_assoc (-1 : ℝ), heat_sub, heat_const_mul, heat_const_mul _ fun x => x, heat_poly v0] at k l
    --> k : -1 * heat v (fun x => rexp (γ * f x) * m x) h ≤ -1 * (heat v (fun x => rexp (γ * f x)) h * heat v m h)
    --> l : 0 ≤ heat v m h - ((a + 3 * b * (v + t)) * h - b * (h ^ 3 + 3 * v * h))
    rw [tilt_eq γ0.ne' lf, le_div_iff₀ (Z h)]
    --> ⊢ ((a + 3 * b * t) * h - b * h ^ 3) * heat v (fun x => rexp (γ * f x)) h ≤ heat v (fun x => rexp (γ * f x) * m x) h
    linear_combination k + mul_nonneg l (Z h).le
  --> h : ℝ  ⊢ ∃ z ∈ Icc 0 ((1 - tilt γ v f m h ^ 2) * k), HasDerivAt (tilt γ v f m) z h
  have tz : Tame z := .mono (by tame) (measurable_of_hasDerivAt d) fun x => (abs_of_nonneg (hz x).1).trans_le (hz x).2
  have e x := ((T.deriv x).const_mul γ).exp.congr_deriv (mul_left_comm ..)
  --> e : ∀ (x : ℝ), HasDerivAt (fun x => rexp (γ * f x)) (γ * (rexp (γ * f x) * m x)) x
  rw [funext (tilt_eq γ0.ne' lf v)]
  --> ⊢ ∃ z ∈ Icc 0 ((1 - (fun x => heat v (fun x => rexp (γ * f x) * m x) x / heat v (fun x => rexp (γ * f x)) x) h ^ 2) * k), HasDerivAt (fun x => heat v (fun x => rexp (γ * f x) * m x) x / heat v (fun x => rexp (γ * f x)) x) z h
  replace Z := Z h
  --> Z : 0 < heat v (fun x => rexp (γ * f x)) h
  refine ⟨_, ?_, (hasDerivAt_heat (fun x => (e x).fun_mul (d x)) (by tame) (by tame) h).div (hasDerivAt_heat e (by tame) (by tame) h) Z.ne'⟩
  --> ⊢ (heat v (fun x => γ * (rexp (γ * f x) * m x) * m x + rexp (γ * f x) * z x) h * heat v (fun x => rexp (γ * f x)) h - heat v (fun i => rexp (γ * f i) * m i) h * heat v (fun x => γ * (rexp (γ * f x) * m x)) h) / heat v (fun x => rexp (γ * f x)) h ^ 2 ∈ …
  obtain ⟨M, e⟩ := mul_left_surjective₀ Z.ne' (heat v (fun x => exp (γ * f x) * m x) h)
  --> M : ℝ
  --> e : (fun g => heat v (fun x => rexp (γ * f x)) h * g) M = heat v (fun x => rexp (γ * f x) * m x) h
  have t : Tame fun x => γ * (exp (γ * f x) * m x) * m x + exp (γ * f x) * z x := by tame
  have t' a b : Tame fun x => a * exp (γ * f x) - b * (exp (γ * f x) * m x) := by tame
  have l₀ := heat_mono (θ := v) (t' (-γ * M ^ 2) (-2 * γ * M)) t (fun x => by
    --> x : ℝ  ⊢ -γ * M ^ 2 * rexp (γ * f x) - -2 * γ * M * (rexp (γ * f x) * m x) ≤ …
    linear_combination exp (γ * f x) * ((hz x).1 + γ * sq_nonneg (m x - M))) h
  --> l₀ : heat v (fun x => -γ * M ^ 2 * rexp (γ * f x) - -2 * γ * M * (rexp (γ * f x) * m x)) h ≤ heat v (fun x => γ * (rexp (γ * f x) * m x) * m x + rexp (γ * f x) * z x) h
  have l₁ := heat_mono (θ := v) t (t' (k + (k - γ) * M ^ 2) (2 * (k - γ) * M)) (fun x => by
    --> x : ℝ  ⊢ … ≤ (k + (k - γ) * M ^ 2) * rexp (γ * f x) - 2 * (k - γ) * M * (rexp (γ * f x) * m x)
    linear_combination exp (γ * f x) * ((hz x).2 + (m x - M) ^ 2 * l)) h
  --> l₁ : heat v (fun x => γ * (rexp (γ * f x) * m x) * m x + rexp (γ * f x) * z x) h ≤ heat v (fun x => (k + (k - γ) * M ^ 2) * rexp (γ * f x) - 2 * (k - γ) * M * (rexp (γ * f x) * m x)) h
  simp (disch := tame) only [heat_sub, heat_const_mul, ← e, mul_div_cancel_left₀ _ Z.ne'] at l₀ l₁ ⊢
  --> l₀ : -γ * M ^ 2 * heat v (fun x => rexp (γ * f x)) h - -2 * γ * M * (heat v (fun x => rexp (γ * f x)) h * M) ≤ …
  --> l₁ : … ≤ (k + (k - γ) * M ^ 2) * heat v (fun x => rexp (γ * f x)) h - 2 * (k - γ) * M * (heat v (fun x => rexp (γ * f x)) h * M)
  --> ⊢ (… - heat v (fun x => rexp (γ * f x)) h * M * (γ * (heat v (fun x => rexp (γ * f x)) h * M))) / … ∈ Icc 0 ((1 - M ^ 2) * k)
  exact ⟨div_nonneg (by linear_combination mul_le_mul_of_nonneg_left l₀ Z.le) (sq_nonneg _),
    (div_le_iff₀ (pow_pos Z 2)).2 (by linear_combination mul_le_mul_of_nonneg_left l₁ Z.le)⟩

theorem Slope.le (S : Slope m a b k) (T : Terminal f m) (k0 : 0 ≤ k) (hh : 0 ≤ h) : m h ≤ k * h := by
  choose z hz d using S.deriv
  --> z : ℝ → ℝ;  hz : ∀ (h : ℝ), z h ∈ Icc 0 ((1 - m h ^ 2) * k);  d : ∀ (h : ℝ), HasDerivAt m (z h) h
  obtain ⟨x, -, e⟩ := mvt d 0 h
  --> x : ℝ;  e : m h - m 0 = (h - 0) * z x
  linear_combination e + h * (hz x).2 + h * m x ^ 2 * k0 + (odd_slope T 0 - congrArg m neg_zero) / 2

/-! ### The weight -/

def Pulls (ω : ℝ → ℝ) (b₁ b₃ ρ ρ₀ : ℝ) : Prop := ∀ h, ∃ r ≤ ρ₀, (0 ≤ h → r ∈ Icc (b₁ * h - b₃ * h ^ 3) (ρ * h)) ∧ HasDerivAt ω (-(r * ω h)) h

theorem Pulls.heat {E} (P : Pulls ω b₁ b₃ ρ ρ₀) (D : Dens t γ f E ω ω') (θ0 : 0 ≤ θ) (l : b₁ ≤ B) (B0 : 0 ≤ B) (b0 : 0 ≤ b₃) (ρ0 : 0 ≤ ρ) :
    Pulls (heat θ ω) (b₁ - θ * (3 * b₃ + B ^ 2)) b₃ ρ ρ₀ := fun y => by
  --> ⊢ ∃ r ≤ ρ₀, (0 ≤ y → r ∈ Icc ((b₁ - θ * (3 * b₃ + B ^ 2)) * y - b₃ * y ^ 3) (ρ * y)) ∧ HasDerivAt (Quantum.heat θ ω) (-(r * Quantum.heat θ ω y)) y
  have t := D.pos.tame
  --> D : Dens t✝ γ f E ω ω';  t : Tame ω
  have t' := D.tame'
  --> t' : Tame ω'
  have o := deriv_reflect 1 D.deriv (by simp [D.peak.even])
  --> o : ∀ (x : ℝ), ω' (-x) = -1 * ω' x
  have Z : 0 < Quantum.heat θ ω y := LogLin.integral_pos (by have := D.pos; /-> this : LogLin ω  ⊢ LogLin fun z => ω (y + √θ * z) -/ tame)
  obtain ⟨r, e⟩ : ∃ r, Quantum.heat θ ω' y = -(r * Quantum.heat θ ω y) := ⟨_, neg_eq_iff_eq_neg.1 (div_mul_cancel₀ _ Z.ne').symm⟩
  choose s s0 m d using P
  --> s : ℝ → ℝ;  s0 : ∀ (h : ℝ), s h ≤ ρ₀;  m : ∀ (h : ℝ), 0 ≤ h → s h ∈ Icc (b₁ * h - b₃ * h ^ 3) (ρ * h)
  --> d : ∀ (h : ℝ), HasDerivAt ω (-(s h * ω h)) h
  replace d x := (D.deriv x).unique (d x)
  --> d : ∀ (x : ℝ), ω' x = -(s x * ω x)
  have p x := (D.pos.1 x).le
  --> p : ∀ (x : ℝ), 0 ≤ ω x
  refine ⟨r, le_of_mul_le_mul_right ?_ Z, fun hy => ?_, e ▸ hasDerivAt_heat D.deriv t t' y⟩
  --> ⊢ r * Quantum.heat θ ω y ≤ ρ₀ * Quantum.heat θ ω y
  · linear_combination e - heat_const_mul (θ := θ) (y := y) (-ρ₀) ω + heat_mono (θ := θ) ((Tame.const (-ρ₀)).mul t) t' (fun x => by
      --> x : ℝ  ⊢ -ρ₀ * ω x ≤ ω' x
      linear_combination mul_le_mul_of_nonneg_left (s0 x) (p x) - d x) y
  --> hy : 0 ≤ y  ⊢ r ∈ Icc ((b₁ - θ * (3 * b₃ + B ^ 2)) * y - b₃ * y ^ 3) (ρ * y)
  have k x (hx : 0 ≤ x) : 0 ≤ b₃ * (x ^ 3 * ω x) - b₁ * (x * ω x) - ω' x ∧ 0 ≤ ω' x - -ρ * (x * ω x) :=
    have := p x
    ⟨by linear_combination ω x * (m x hx).1 + d x, by linear_combination ω x * (m x hx).2 - d x⟩
  have l₁ := heat_odd_nonneg (θ := θ) (by tame) (fun x => by rw [o, D.peak.even]; ring) (k · · |>.1) hy
  --> l₁ : 0 ≤ Quantum.heat θ (fun x1 => b₃ * (x1 ^ 3 * ω x1) - b₁ * (x1 * ω x1) - ω' x1) y
  have l₂ := heat_odd_nonneg (θ := θ) (by tame) (fun x => by rw [o, D.peak.even]; ring) (k · · |>.2) hy
  --> l₂ : 0 ≤ Quantum.heat θ (fun x1 => ω' x1 - -ρ * (x1 * ω x1)) y
  have k₁ := heat_mul_le (θ := θ) (ψ := fun x => x) D.peak t (by tame) (fun _ => rfl) monotone_id hy
  --> k₁ : Quantum.heat θ (fun x => x * ω x) y ≤ Quantum.heat θ ω y * Quantum.heat θ (fun x => x) y
  have k₃ := heat_mul_le (θ := θ) (ψ := (· ^ 3)) D.peak t (by tame) (fun _ => by ring) (Odd.strictMono_pow ⟨1, rfl⟩).monotone hy
  --> k₃ : Quantum.heat θ (fun x => x ^ 3 * ω x) y ≤ Quantum.heat θ ω y * Quantum.heat θ (fun x => x ^ 3) y
  simp (disch := tame) only [heat_sub, heat_const_mul, heat_id_mul θ0 D.deriv t t', heat_poly θ0, e] at l₁ l₂ k₁ k₃
  --> l₁ : 0 ≤ b₃ * Quantum.heat θ (fun x => x ^ 3 * ω x) y - b₁ * (y * Quantum.heat θ ω y + θ * -(r * Quantum.heat θ ω y)) - -(r * Quantum.heat θ ω y)
  --> l₂ : 0 ≤ -(r * Quantum.heat θ ω y) - -ρ * (y * Quantum.heat θ ω y + θ * -(r * Quantum.heat θ ω y))
  --> k₁ : y * Quantum.heat θ ω y + θ * -(r * Quantum.heat θ ω y) ≤ Quantum.heat θ ω y * y
  --> k₃ : Quantum.heat θ (fun x => x ^ 3 * ω x) y ≤ Quantum.heat θ ω y * (y ^ 3 + 3 * θ * y)
  have r0 : 0 ≤ θ * r := nonneg_of_mul_nonneg_left (by linarith only [k₁]) Z
  have l₁ : b₁ * (y - θ * r) - b₃ * (y ^ 3 + 3 * θ * y) ≤ r := le_of_mul_le_mul_right (by linear_combination l₁ + b₃ * k₃) Z
  refine ⟨?_, le_of_mul_le_mul_right (by linear_combination l₂ + ρ * k₁) Z⟩
  --> ⊢ (b₁ - θ * (3 * b₃ + B ^ 2)) * y - b₃ * y ^ 3 ≤ r
  have := mul_nonneg θ0 hy
  --> this : 0 ≤ θ * y
  rcases le_total r (B * y) with h | h
  --> h : r ≤ B * y
  · linear_combination l₁ + θ * r * l + B * θ * h
  --> h : B * y ≤ r
  · linear_combination h + y * l + (3 * b₃ + B ^ 2) * this + y ^ 3 * b0

/-- The moments of `dγ`. -/
def pull (k : ℕ) : Steps → ℝ → ℝ
  | [], Γ => Γ
  | (γ, v) :: L, Γ => (Steps.time L / (Steps.time L + v)) ^ (k + 1) * pull k L γ + (Γ - γ)

theorem ratio (t0 : 0 ≤ t) (v0 : 0 ≤ v) : ∃ α ∈ Icc 0 1, ∃ s ≥ 0, t / (t + v) = α ∧ t + v = s ∧ t = α * s ∧ v = s - α * s :=
  have e := (div_mul_cancel_of_imp (a := t) (b := t + v) fun _ => by linarith).symm
  ⟨_, ⟨by positivity, div_le_one_of_le₀ (by linarith) (by linarith)⟩, _, by positivity, rfl, rfl, e, by linarith⟩

theorem pull_nonneg (hL : Descending L) (l : lev L ≤ Γ) (k : ℕ) : 0 ≤ pull k L Γ := by
  induction hL generalizing Γ with
  --> l : lev [] ≤ Γ  ⊢ 0 ≤ pull k [] Γ
  | nil => exact l
  --> γ0✝ : 0 < γ✝;  v0 : 0 ≤ v✝;  l' : lev L✝ ≤ γ✝;  hL : Descending L✝
  --> ih : ∀ {Γ : ℝ}, lev L✝ ≤ Γ → 0 ≤ pull k L✝ Γ;  l : lev ((γ✝, v✝) :: L✝) ≤ Γ
  --> ⊢ 0 ≤ pull k ((γ✝, v✝) :: L✝) Γ
  | cons _ v0 l' hL ih => exact add_nonneg (by positivity [ih l', time_reverse ▸ time_nonneg hL.valid]) (sub_nonneg.2 l)

theorem pulls (hL : Descending L) (T : Terminal f m) (S : Slope m (a + 3 * b * L.time) b k) (l : lev L ≤ Γ) (hk : Γ ≤ k) (b0 : 0 ≤ b) (B0 : 0 ≤ B)
    (F : ∀ s M, s :: M <:+ L → a * pull 1 M s.1 + 3 * b * Steps.time M * pull 3 M s.1 ≤ B) :
    Pulls (wt L Γ f) (a * pull 1 L Γ + 3 * b * L.time * pull 3 L Γ - B ^ 2 / 3 * L.time) (b * pull 3 L Γ) (k * pull 1 L Γ) (pull 0 L Γ) := by
  have up {f m ω h r} d (T : Terminal f m) (D : HasDerivAt ω (-(r * ω h)) h) :
      HasDerivAt (raise d f ω) (-((r + d * m h) * raise d f ω h)) h :=
    (D.mul ((T.deriv h).const_mul d).fun_neg.exp).congr_deriv (by rw [raise]; /-> T✝ : Terminal f✝ m✝;  S : Slope m✝ (a + 3 * b * L.time) b k;  ω : ℝ → ℝ;  h r d : ℝ;  D : HasDerivAt ω (-(r * ω h)) h  ⊢ -(r * ω h) * rexp (-(d * f h)) + ω h * (rexp (-(d * f h)) * -(d * m h)) = -((r + d * m h) * (ω h * rexp (-(d * f h)))) -/ ring)
  have k0 := hL.lev_nonneg.trans (l.trans hk)
  --> k0 : 0 ≤ k
  induction hL generalizing f m Γ with (intro h; have m1 := le_of_abs_le (T.le h))
  | nil =>
    --> S : Slope m (a + 3 * b * Steps.time []) b k;  l : lev [] ≤ Γ
    --> F : ∀ (s : ℝ × ℝ) (M : List (ℝ × ℝ)), s :: M <:+ [] → a * pull 1 M s.1 + 3 * b * Steps.time M * pull 3 M s.1 ≤ B
    --> h : ℝ;  m1 : m h ≤ 1
    --> ⊢ ∃ r ≤ pull 0 [] Γ, (0 ≤ h → r ∈ Icc ((a * pull 1 [] Γ + 3 * b * Steps.time [] * pull 3 [] Γ - B ^ 2 / 3 * Steps.time []) * h - b * pull 3 [] Γ * h ^ 3) (k * pull 1 [] Γ * h)) ∧ HasDerivAt (wt [] Γ f) (-(r * wt [] Γ f h)) h
    have l : 0 ≤ Γ := l
    simp only [pull, time_nil] at S ⊢
    --> S : Slope m (a + 3 * b * 0) b k
    --> ⊢ ∃ r ≤ Γ, (0 ≤ h → r ∈ Icc ((a * Γ + 3 * b * 0 * Γ - B ^ 2 / 3 * 0) * h - b * Γ * h ^ 3) (k * Γ * h)) ∧ …
    refine ⟨_, ?_, fun hh => ⟨?_, ?_⟩, up (r := 0) _ T (by simpa using hasDerivAt_const h _)⟩
    --> ⊢ 0 + (Γ - 0) * m h ≤ Γ
    exacts [by linear_combination Γ * m1, by linear_combination Γ * S.1 h hh, by linear_combination Γ * S.le T k0 hh]
  | @cons γ v L γ0 v0 l' hL ih =>
    --> γ v : ℝ;  γ0 : 0 < γ;  v0 : 0 ≤ v;  l' : lev L ≤ γ
    --> ih : ∀ {Γ : ℝ} {f m : ℝ → ℝ}, Terminal f m → Slope m (a + 3 * b * L.time) b k → lev L ≤ Γ → Γ ≤ k → (∀ (s : ℝ × ℝ) (M : List (ℝ × ℝ)), s :: M <:+ L → a * pull 1 M s.1 + 3 * b * Steps.time M * pull 3 M s.1 ≤ B) → Pulls (wt L Γ f) (a * pull 1 L Γ + 3 * b * L.time * pull 3 L Γ - B ^ 2 / 3 * L.time) (b * pull 3 L Γ) (k * pull 1 L Γ) (pull 0 L Γ)
    --> S : Slope m (a + 3 * b * Steps.time ((γ, v) :: L)) b k;  l : lev ((γ, v) :: L) ≤ Γ
    --> F : ∀ (s : ℝ × ℝ) (M : List (ℝ × ℝ)), s :: M <:+ (γ, v) :: L → …;  h : ℝ;  m1 : m h ≤ 1
    --> ⊢ ∃ r ≤ pull 0 ((γ, v) :: L) Γ, (0 ≤ h → r ∈ Icc ((a * pull 1 ((γ, v) :: L) Γ + 3 * b * Steps.time ((γ, v) :: L) * pull 3 ((γ, v) :: L) Γ - B ^ 2 / 3 * Steps.time ((γ, v) :: L)) * h - b * pull 3 ((γ, v) :: L) Γ * h ^ 3) (k * pull 1 ((γ, v) :: L) Γ * h)) ∧ HasDerivAt (wt ((γ, v) :: L) Γ f) (-(r * wt ((γ, v) :: L) Γ f h)) h
    have t0 : 0 ≤ L.time := time_reverse ▸ time_nonneg hL.valid
    have p := pull_nonneg hL l'
    --> p : ∀ (k : ℕ), 0 ≤ pull k L γ
    rw [time_cons] at S ⊢
    --> S : Slope m (a + 3 * b * ((γ, v).2 + L.time)) b k
    --> ⊢ ∃ r ≤ pull 0 ((γ, v) :: L) Γ, (0 ≤ h → r ∈ Icc ((a * pull 1 ((γ, v) :: L) Γ + 3 * b * ((γ, v).2 + L.time) * pull 3 ((γ, v) :: L) Γ - B ^ 2 / 3 * ((γ, v).2 + L.time)) * h - b * pull 3 ((γ, v) :: L) Γ * h ^ 3) (k * pull 1 ((γ, v) :: L) Γ * h)) ∧ …
    obtain ⟨_, D⟩ := hL.dens (T.step γ0 v0) l'
    --> D : Dens L.time γ (coleHopf γ v f) (ex L (coleHopf γ v f)) (wt L γ (coleHopf γ v f)) w✝
    obtain ⟨r, r1, R, d⟩ := (ih (T.step γ0 v0) (S.step T γ0 (l.trans hk) v0) l' (l.trans hk) fun s M h => F s M (h.trans (L.suffix_cons _))).heat
      (θ := L.time * v / (L.time + v)) D (by positivity) ((sub_le_self _ (by positivity)).trans (F _ _ List.suffix_rfl)) B0
      (mul_nonneg b0 (p _)) (mul_nonneg k0 (p _)) (L.time / (L.time + v) * h)
    --> r : ℝ;  r1 : r ≤ pull 0 L γ
    --> R : 0 ≤ L.time / (L.time + v) * h → r ∈ Icc ((a * pull 1 L γ + 3 * b * L.time * pull 3 L γ - B ^ 2 / 3 * L.time - L.time * v / (L.time + v) * (3 * (b * pull 3 L γ) + B ^ 2)) * (L.time / (L.time + v) * h) - b * pull 3 L γ * (L.time / (L.time + v) * h) ^ 3) (k * pull 1 L γ * (L.time / (L.time + v) * h))
    --> d : HasDerivAt (heat (L.time * v / (L.time + v)) (wt L γ (coleHopf γ v f))) (-(r * heat (L.time * v / (L.time + v)) (wt L γ (coleHopf γ v f)) (L.time / (L.time + v) * h))) (L.time / (L.time + v) * h)
    refine ⟨_, and_assoc.1 ⟨?_, up (r := L.time / (L.time + v) * r) _ T ((d.comp h (hasDerivAt_const_mul _)).congr_deriv (by rw [bridge]; /-> ⊢ -(r * heat (L.time * v / (L.time + v)) (wt L γ (coleHopf γ v f)) (L.time / (L.time + v) * h)) * (L.time / (L.time + v)) = -(L.time / (L.time + v) * r * heat (L.time * v / (L.time + v)) (wt L γ (coleHopf γ v f)) (L.time / (L.time + v) * h)) -/ ring))⟩⟩
    --> ⊢ L.time / (L.time + v) * r + (Γ - γ) * m h ≤ pull 0 ((γ, v) :: L) Γ ∧ (0 ≤ h → L.time / (L.time + v) * r + (Γ - γ) * m h ∈ …)
    have l : 0 ≤ Γ - γ := sub_nonneg.2 l
    obtain ⟨α, ⟨a0, -⟩, s, s0, e, -, et, ev⟩ := ratio t0 v0
    --> α : ℝ;  a0 : 0 ≤ α;  s : ℝ;  s0 : s ≥ 0;  e : L.time / (L.time + v) = α;  et : L.time = α * s
    --> ev : v = s - α * s
    simp only [pull, mul_div_right_comm, e] at R ⊢
    --> R : 0 ≤ α * h → r ∈ Icc ((… - α * v * (3 * (b * pull 3 L γ) + B ^ 2)) * (α * h) - b * pull 3 L γ * (α * h) ^ 3) (k * pull 1 L γ * (α * h))
    --> ⊢ α * r + (Γ - γ) * m h ≤ α ^ (0 + 1) * pull 0 L γ + (Γ - γ) ∧ (0 ≤ h → α * r + (Γ - γ) * m h ∈ Icc ((a * (α ^ (1 + 1) * pull 1 L γ + (Γ - γ)) + 3 * b * (v + L.time) * (α ^ (3 + 1) * pull 3 L γ + (Γ - γ)) - B ^ 2 / 3 * (v + L.time)) * h - b * (α ^ (3 + 1) * pull 3 L γ + (Γ - γ)) * h ^ 3) (k * (α ^ (1 + 1) * pull 1 L γ + (Γ - γ)) * h))
    refine ⟨by linear_combination α * r1 + (Γ - γ) * m1, fun hh => ?_⟩
    --> hh : 0 ≤ h
    --> ⊢ α * r + (Γ - γ) * m h ∈ Icc ((a * (α ^ (1 + 1) * pull 1 L γ + (Γ - γ)) + 3 * b * (v + L.time) * (α ^ (3 + 1) * pull 3 L γ + (Γ - γ)) - B ^ 2 / 3 * (v + L.time)) * h - b * (α ^ (3 + 1) * pull 3 L γ + (Γ - γ)) * h ^ 3) (k * (α ^ (1 + 1) * pull 1 L γ + (Γ - γ)) * h)
    replace R := R (mul_nonneg a0 hh)
    --> R : r ∈ Icc ((a * pull 1 L γ + 3 * b * L.time * pull 3 L γ - B ^ 2 / 3 * L.time - α * v * (3 * (b * pull 3 L γ) + B ^ 2)) * (α * h) - b * pull 3 L γ * (α * h) ^ 3) (k * pull 1 L γ * (α * h))
    rw [et, ev] at R S ⊢
    --> S : Slope m (a + 3 * b * ((γ, s - α * s).2 + α * s)) b k
    --> R : r ∈ Icc ((a * pull 1 L γ + 3 * b * (α * s) * pull 3 L γ - B ^ 2 / 3 * (α * s) - α * (s - α * s) * (3 * (b * pull 3 L γ) + B ^ 2)) * (α * h) - b * pull 3 L γ * (α * h) ^ 3) (k * pull 1 L γ * (α * h))
    --> ⊢ α * r + (Γ - γ) * m h ∈ Icc ((… + 3 * b * (s - α * s + α * s) * … - B ^ 2 / 3 * (s - α * s + α * s)) * h - …) …
    exact ⟨by linear_combination α * R.1 + (Γ - γ) * S.1 h hh + B ^ 2 / 3 * s * (1 - α) ^ 2 * (1 + 2 * α + 3 * α ^ 2) * hh,
      by linear_combination α * R.2 + (Γ - γ) * S.le T k0 hh⟩

end

end QSK.Tube
end

section -- Tube.Profile
/-! The moments of `dγ`, and the resulting bounds on the score. -/

namespace QSK.Tube

open Real Set Many Cheb Numerics Parisi QSK.Path Calm

variable {a b c h k q s t x y A Γ : ℝ} {N j : ℕ} [NeZero N] {𝔉 : Family} {M : Steps}

theorem rate_mono (k n : ℕ) (s0 : 0 ≤ s) : Rate (fun x => x ^ (k + 1) * tube_mono k n (x * s)) fun x => (k + 1) * x ^ k * min (x * s) 1 ^ n := by
  refine ⟨Continuous.continuousOn (by unfold tube_mono; fun_prop (disch := intro; positivity)), fun x hx => ?_⟩
  --> x : ℝ;  hx : x ∈ Ico 0 1  ⊢ HasDerivWithinAt … ((↑k + 1) * x ^ k * min (x * s) 1 ^ n) (Ici x) x
  rcases lt_or_ge (x * s) 1 with l | l
  --> l : x * s < 1
  · refine ((((hasDerivAt_pow (k + n + 1) x).mul_const (s ^ n * (1 - n / (k + n + 1)))).congr_deriv (by push_cast [min_eq_left l.le]; field)).congr_of_eventuallyEq
      ((((continuous_mul_const s).tendsto x).eventually_le_const l).mono fun y l => ?_)).hasDerivWithinAt
    --> y : ℝ;  l : y * s ≤ 1
    --> ⊢ y ^ (k + 1) * tube_mono k n (y * s) = (fun y => y ^ (k + n + 1) * (s ^ n * (1 - ↑n / (↑k + ↑n + 1)))) y
    simp only [tube_mono, min_eq_left l, max_eq_right l]
    --> ⊢ y ^ (k + 1) * ((y * s) ^ n * (1 - ↑n / (↑k + ↑n + 1) / 1 ^ (k + 1))) = …
    ring
  --> l : 1 ≤ x * s
  · have : 0 < s := pos_of_mul_pos_right (one_pos.trans_le l) hx.1
    refine (((hasDerivAt_pow (k + 1) x).sub_const (n / (k + n + 1) / s ^ (k + 1))).congr_deriv (by simp [l])).hasDerivWithinAt.congr_of_mem
      (fun y h => ?_) self_mem_Ici
    --> y : ℝ;  h : y ∈ Ici x
    --> ⊢ y ^ (k + 1) * tube_mono k n (y * s) = y ^ (k + 1) - ↑n / (↑k + ↑n + 1) / s ^ (k + 1)
    replace l := l.trans (mul_le_mul_of_nonneg_right h s0)
    --> l : 1 ≤ y * s
    have := pos_of_mul_pos_left (one_pos.trans_le l) s0
    --> this : 0 < y
    rw [tube_mono, min_eq_right l, max_eq_left l, mul_pow]
    --> ⊢ y ^ (k + 1) * (1 ^ n * (1 - ↑n / (↑k + ↑n + 1) / (y ^ (k + 1) * s ^ (k + 1)))) = …
    field

theorem mono_le (k n : ℕ) (s0 : 0 ≤ s) : min s 1 ^ n - tube_mono k n s ≤ n / (k + n + 1) ∧ ∀ t ≥ s, tube_mono k n s ≤ tube_mono k n t := by
  have l : n / (k + n + 1) / max s 1 ^ (k + 1) ≤ n / (k + n + 1) := div_le_self (by positivity) (one_le_pow₀ (le_max_right ..))
  have := sub_nonneg.2 (l.trans (div_le_one_of_le₀ (by norm_cast; omega) (by positivity)))
  --> this : 0 ≤ 1 - ↑n / (↑k + ↑n + 1) / max s 1 ^ (k + 1)
  unfold tube_mono
  --> ⊢ min s 1 ^ n - min s 1 ^ n * (1 - ↑n / (↑k + ↑n + 1) / max s 1 ^ (k + 1)) ≤ ↑n / (↑k + ↑n + 1) ∧ ∀ t ≥ s, min s 1 ^ n * (1 - ↑n / (↑k + ↑n + 1) / max s 1 ^ (k + 1)) ≤ min t 1 ^ n * (1 - ↑n / (↑k + ↑n + 1) / max t 1 ^ (k + 1))
  exact ⟨by grw [mul_one_sub, sub_sub_cancel, l, min_le_right, one_pow, one_mul], fun t h => by have := s0.trans h; /-> t : ℝ;  h : t ≥ s;  this : 0 ≤ t -/ gcongr⟩

theorem avg_mono (k : ℕ) (s0 : 0 ≤ s) (l : s ≤ t) : tube_avg k s ≤ tube_avg k t := by
  unfold tube_avg
  --> ⊢ 0.75504 * tube_mono k 1 s + 0.2094 * tube_mono k 5 s + 6992e-5 * tube_mono k 17 s ≤ 0.75504 * tube_mono k 1 t + 0.2094 * tube_mono k 5 t + 6992e-5 * tube_mono k 17 t
  gcongr <;> exact (mono_le _ _ s0).2 t l

theorem gam_mono (s0 : 0 ≤ s) (l : s ≤ t) : tube_gam s ≤ tube_gam t := by unfold tube_gam; /-> ⊢ 0.75504 * s ^ 1 + 0.2094 * s ^ 5 + 6992e-5 * s ^ 17 ≤ 0.75504 * t ^ 1 + 0.2094 * t ^ 5 + 6992e-5 * t ^ 17 -/ gcongr

def Follows (L : Steps) : Prop :=
  ∀ s M, s :: M <:+ L → Descending (s :: M) ∧ ∀ t ∈ Icc (Steps.time M) (Steps.time M + s.2), |s.1 - tube_gam (min (t / par_q) 1)| ≤ 0.0008

theorem pull_near (q0 : 0 ≤ par_q) (F : Follows M) (k : ℕ) (Γ : ℝ) : |pull k M Γ - Γ + tube_avg k (M.time / par_q)| ≤ 0.0008 := by
  induction M generalizing Γ with
  --> F : Follows []  ⊢ |pull k [] Γ - Γ + tube_avg k (Steps.time [] / par_q)| ≤ 8e-4
  | nil => norm_num [pull, time_nil, tube_avg, tube_mono]
  | cons s M ih =>
    --> s : ℝ × ℝ;  M : List (ℝ × ℝ)
    --> ih : Follows M → ∀ (Γ : ℝ), |pull k M Γ - Γ + tube_avg k (Steps.time M / par_q)| ≤ 8e-4
    --> F : Follows (s :: M)  ⊢ |pull k (s :: M) Γ - Γ + tube_avg k (Steps.time (s :: M) / par_q)| ≤ 8e-4
    obtain ⟨γ, v⟩ := s
    --> γ v : ℝ;  F : Follows ((γ, v) :: M)
    --> ⊢ |pull k ((γ, v) :: M) Γ - Γ + tube_avg k (Steps.time ((γ, v) :: M) / par_q)| ≤ 8e-4
    replace ih := ih (fun s L h => F s L (h.trans (M.suffix_cons _))) γ
    --> ih : |pull k M γ - γ + tube_avg k (Steps.time M / par_q)| ≤ 8e-4
    obtain ⟨_ | ⟨-, v0, -, hL⟩, F⟩ := F _ _ List.suffix_rfl
    --> F : ∀ t ∈ Icc (Steps.time M) (Steps.time M + (γ, v).2), |(γ, v).1 - tube_gam (min (t / par_q) 1)| ≤ 8e-4
    --> v0 : 0 ≤ v;  hL : Descending M
    obtain ⟨α, ⟨a0, a1⟩, s, s0, e, es, et, -⟩ := ratio (time_reverse ▸ time_nonneg hL.valid) v0
    --> α : ℝ;  a0 : 0 ≤ α;  a1 : α ≤ 1;  s : ℝ;  s0 : s ≥ 0;  e : Steps.time M / (Steps.time M + v) = α
    --> es : Steps.time M + v = s;  et : Steps.time M = α * s
    rw [pull, e, time_cons, add_comm v, es]
    --> ⊢ |α ^ (k + 1) * pull k M γ + (Γ - γ) - Γ + tube_avg k (s / par_q)| ≤ 8e-4
    have r n := (rate_mono k n (div_nonneg s0 q0)).const_mul
    --> r : ∀ (n : ℕ) (c : ℝ), Rate (fun s_1 => c * (s_1 ^ (k + 1) * tube_mono k n (s_1 * (s / par_q)))) fun s_1 => c * ((↑k + 1) * s_1 ^ k * min (s_1 * (s / par_q)) 1 ^ n)
    have p := Rate.of_deriv fun x _ => hasDerivAt_pow (k + 1) x
    --> p : Rate (fun x => x ^ (k + 1)) fun x => ↑(k + 1) * x ^ (k + 1 - 1)
    have key (σ : ℝ) (hσ : |σ| = 1) := (((((r 1 0.75504).add (r 5 0.2094)).add (r 17 0.06992)).sub (p.const_mul γ)).const_mul σ).le
      (p.mul_const 0.0008) a0 ⟨a1, le_rfl⟩ fun x hx => by
        --> σ : ℝ;  hσ : |σ| = 1;  x : ℝ;  hx : x ∈ Ico α 1
        --> ⊢ σ * (0.75504 * ((↑k + 1) * x ^ k * min (x * (s / par_q)) 1 ^ 1) + 0.2094 * ((↑k + 1) * x ^ k * min (x * (s / par_q)) 1 ^ 5) + 6992e-5 * ((↑k + 1) * x ^ k * min (x * (s / par_q)) 1 ^ 17) - γ * (↑(k + 1) * x ^ (k + 1 - 1))) ≤ ↑(k + 1) * x ^ (k + 1 - 1) * 8e-4
        have := a0.trans hx.1
        --> this : 0 ≤ x
        grw [← F (x * s) ⟨by grw [et, hx.1], by grw [es, hx.2, one_mul]⟩, ← one_mul |_|, ← congr($hσ * |_|), ← abs_mul, ← neg_le_abs]
        --> ⊢ … ≤ ↑(k + 1) * x ^ (k + 1 - 1) * -(σ * ((γ, v).1 - tube_gam (min (x * s / par_q) 1)))
        exact le_of_eq (by push_cast [tube_gam, mul_div_assoc]; /-> ⊢ σ * (… - γ * ((↑k + 1) * x ^ k)) = (↑k + 1) * x ^ k * -(σ * (γ - (0.75504 * min (x * (s / par_q)) 1 ^ 1 + 0.2094 * min (x * (s / par_q)) 1 ^ 5 + 6992e-5 * min (x * (s / par_q)) 1 ^ 17))) -/ ring)
    rw [et, mul_div_assoc] at ih
    --> ih : |pull k M γ - γ + tube_avg k (α * (s / par_q))| ≤ 8e-4
    simp only [one_mul, tube_avg, abs_le] at key ih ⊢
    --> ih : -8e-4 ≤ pull k M γ - γ + (0.75504 * tube_mono k 1 (α * (s / par_q)) + 0.2094 * tube_mono k 5 (α * (s / par_q)) + 6992e-5 * tube_mono k 17 (α * (s / par_q))) ∧ pull k M γ - γ + (0.75504 * tube_mono k 1 (α * (s / par_q)) + 0.2094 * tube_mono k 5 (α * (s / par_q)) + 6992e-5 * tube_mono k 17 (α * (s / par_q))) ≤ 8e-4
    --> ⊢ -8e-4 ≤ … + (0.75504 * tube_mono k 1 (s / par_q) + 0.2094 * tube_mono k 5 (s / par_q) + 6992e-5 * tube_mono k 17 (s / par_q)) ∧ α ^ (k + 1) * pull k M γ + (Γ - γ) - Γ + (0.75504 * tube_mono k 1 (s / par_q) + 0.2094 * tube_mono k 5 (s / par_q) + 6992e-5 * tube_mono k 17 (s / par_q)) ≤ 8e-4
    exact ⟨by linear_combination key (-1) (by simp) + α ^ (k + 1) * ih.1, by linear_combination key 1 abs_one + α ^ (k + 1) * ih.2⟩

variable {L : ℝ → Steps} {hP : Parisi.Facts} (hT : Tube.Facts) (O : 𝔉.Of (sol hP) c L)
include hT

theorem gam_near (q0 : 0.3 ≤ par_q) (t0 : 0 ≤ t) (hs : s ∈ Icc t (t + 3.552713678800500929355621337890625e-43)) : |(sol hP).γ (min s par_q) - tube_gam (min (t / par_q) 1)| ≤ 0.0008 := by
  have O := data_ok hP
  --> O : data.OK
  have q : 0 < par_q := O.q0
  have s0 := t0.trans hs.1
  --> s0 : 0 ≤ s
  have ts := sub_nonneg.2 hs.1
  --> ts : 0 ≤ s - t
  have := data.poly_gh.mono (Nat.add_le_add_right O.nq 2)
  --> this : Cheb.IsPoly (130 + 2) data.gh
  have := IsPoly.abs_le (f := fun t => t * data.gh t - tube_gam t) (by unfold tube_gam; is_poly) O.N0 (O.mem ⟨le_min s0 q.le, min_le_right ..⟩)
  --> this : |min s par_q / data.q * data.gh (min s par_q / data.q) - tube_gam (min s par_q / data.q)| ≤ ∑ k ∈ Finset.range (data.N 0), |coef (data.N 0) (fun t => t * data.gh t - tube_gam t) k|
  replace := this.trans (le_of_eq_of_le (Finset.sum_congr rfl fun k _ => congrArg (|_ * ·|) (Finset.sum_congr rfl fun i h => by
    --> k : ℕ;  x✝ : k ∈ Finset.range (data.N 0);  i : ℕ;  h : i ∈ Finset.range (data.N 0)
    --> ⊢ (fun t => t * data.gh t - tube_gam t) (node (data.N 0) i) * T 0 k (node (data.N 0) i) = (par_node 0 i * par_gh i - tube_gam (par_node 0 i)) * par_cheb 0 0 i k
    simp only [par_gh, par_G_eq (Finset.mem_range.1 h), par_T_eq (Finset.mem_range.1 h)]
    --> ⊢ (node (data.N 0) i * data.gh (node (data.N 0) i) - tube_gam (node (data.N 0) i)) * T 0 k (node (data.N 0) i) = (par_node 0 i * (6 * data.G 0 (par_node 0 i) + 6 * par_node 0 i * data.G 1 (par_node 0 i) + par_node 0 i ^ 2 * data.G 2 (par_node 0 i)) - tube_gam (par_node 0 i)) * T 0 k (par_node 0 i)
    rfl)) hT.1)
  --> this : |min s par_q / data.q * data.gh (min s par_q / data.q) - tube_gam (min s par_q / data.q)| ≤ 75e-5
  rw [← Data.γ_eq, ← sol_F hP, show data.q = par_q from rfl, ← min_div_div_right q.le, div_self q.ne'] at this
  --> this : |(sol hP).γ (min s par_q) - tube_gam (min (s / par_q) 1)| ≤ 75e-5
  have l (n : ℕ) : |min (s / par_q) 1 ^ n - min (t / par_q) 1 ^ n| ≤ 3.552713678800500929355621337890625e-43 / 0.3 * n := by
    grw [abs_pow_sub_pow_le, abs_inf_sub_inf_le_abs, ← sub_div]
    --> ⊢ |(s - t) / par_q| * ↑n * max |min (s / par_q) 1| |min (t / par_q) 1| ^ (n - 1) ≤ …
    simp (disch := positivity) only [abs_of_nonneg]
    --> ⊢ (s - t) / par_q * ↑n * max (min (s / par_q) 1) (min (t / par_q) 1) ^ (n - 1) ≤ …
    grw [sub_le_iff_le_add'.2 hs.2, min_le_right, min_le_right, ← q0, max_self, one_pow, mul_one]
  simp only [abs_le, tube_gam] at l this ⊢
  --> l : ∀ (n : ℕ), -(… * ↑n) ≤ min (s / par_q) 1 ^ n - min (t / par_q) 1 ^ n ∧ min (s / par_q) 1 ^ n - min (t / par_q) 1 ^ n ≤ 3552713678800500929355621337890625e-76 / 0.3 * ↑n
  --> this : -75e-5 ≤ (sol hP).γ (min s par_q) - (0.75504 * min (s / par_q) 1 ^ 1 + 0.2094 * min (s / par_q) 1 ^ 5 + 6992e-5 * min (s / par_q) 1 ^ 17) ∧ (sol hP).γ (min s par_q) - (0.75504 * min (s / par_q) 1 ^ 1 + 0.2094 * min (s / par_q) 1 ^ 5 + 6992e-5 * min (s / par_q) 1 ^ 17) ≤ 75e-5
  --> ⊢ -8e-4 ≤ (sol hP).γ (min s par_q) - (0.75504 * min (t / par_q) 1 ^ 1 + 0.2094 * min (t / par_q) 1 ^ 5 + 6992e-5 * min (t / par_q) 1 ^ 17) ∧ (sol hP).γ (min s par_q) - (0.75504 * min (t / par_q) 1 ^ 1 + 0.2094 * min (t / par_q) 1 ^ 5 + 6992e-5 * min (t / par_q) 1 ^ 17) ≤ 8e-4
  exact ⟨by linarith only [this.1, (l 1).1, (l 5).1, (l 17).1], by linarith only [this.2, (l 1).2, (l 5).2, (l 17).2]⟩

include O

theorem follows (q3 : 0.3 ≤ par_q) (q0 : 0 < q) : ∃ s M, (L q).reverse = s :: M ∧ Follows (s :: M) := by
  obtain ⟨G, v, e, rfl⟩ := O.stair
  --> G : Stair;  v : G.v ≤ 3552713678800500929355621337890625e-76
  --> e : ∀ (k : ℕ), G.g k = (sol hP).γ (min ((↑k + 1) * G.v) (sol hP).q)
  --> O : 𝔉.Of (sol hP) c fun q => List.reverse (G.upto q)
  --> ⊢ ∃ s M, ((fun q => List.reverse (G.upto q)) q).reverse = s :: M ∧ Follows (s :: M)
  have v0 := G.v0
  --> v0 : 0 < G.v
  have k (k : ℕ) {w} (l : w ≤ G.v) (D : Descending ((G.g k, w) :: G.full k)) (F : Follows (G.full k)) : Follows ((G.g k, w) :: G.full k) := fun s M h => by
    --> k : ℕ;  w : ℝ;  l : w ≤ G.v;  D : Descending ((G.g k, w) :: G.full k);  F : Follows (G.full k)
    --> s : ℝ × ℝ;  M : List (ℝ × ℝ);  h : s :: M <:+ (G.g k, w) :: G.full k
    --> ⊢ Descending (s :: M) ∧ ∀ t ∈ Icc (Steps.time M) (Steps.time M + s.2), |s.1 - tube_gam (min (t / par_q) 1)| ≤ 8e-4
    obtain ⟨⟨⟩⟩ | h := List.suffix_cons_iff.1 h
    --> h : (G.g k, w) :: G.full k <:+ (G.g k, w) :: G.full k
    --> ⊢ Descending ((G.g k, w) :: G.full k) ∧ ∀ t ∈ Icc (G.full k).time ((G.full k).time + (G.g k, w).2), |(G.g k, w).1 - tube_gam (min (t / par_q) 1)| ≤ 8e-4
    · refine ⟨D, ?_⟩
      --> ⊢ ∀ t ∈ Icc (G.full k).time ((G.full k).time + (G.g k, w).2), |(G.g k, w).1 - tube_gam (min (t / par_q) 1)| ≤ 8e-4
      rw [G.time_full, e, sol_q]
      --> ⊢ ∀ t ∈ Icc (↑k * G.v) (↑k * G.v + ((sol hP).γ (min ((↑k + 1) * G.v) par_q), w).2), |((sol hP).γ (min ((↑k + 1) * G.v) par_q), w).1 - tube_gam (min (t / par_q) 1)| ≤ 8e-4
      exact fun t m => gam_near hT q3 (le_trans (by positivity) m.1) ⟨by linear_combination m.2 + l, by linear_combination m.1 + v⟩
    --> h : s :: M <:+ G.full k
    · exact F s M h
  have full j : Follows (G.full j) := Nat.rec (by simp [Follows, Stair.full]) (fun j => k j le_rfl (G.descending_full (j + 1))) j
  exact ⟨_, _, List.reverse_reverse _, k _ (by linarith [(G.mem_cell q0).2]) (G.descending q0) (full _)⟩

theorem score (q3 : 0.3 ≤ par_q) (K : State 𝔉 a N) (q0 : 0 ≤ tube_q j) (hq : K.q ∈ Icc (tube_q j) (tube_q (j + 1))) :
    (lev (L K.q).reverse ≤ tube_g j ∧ tube_g j ∈ Ioc 0 1.04) ∧ ∀ {A b k h y}, 0 ≤ A → 0 ≤ b → 1.04 ≤ k → Slope K.m (A + 3 * b * K.q) b k → 0 ≤ h → h ≤ y →
      ∃ r ∈ Icc (tube_r j A b y * h) (min (tube_P1 j 0) (k * tube_P1 j 1 * y)), K.law.u h = (1 / K.q * h - tube_g j * K.m h + r) * K.law.p h := by
  have Q : 0 ≤ par_q := by linarith
  have q := (O.I ▸ K.mem).1
  --> q : 0 < K.q
  obtain ⟨s, M, eM, F⟩ := follows hT O q3 q
  --> s : ℝ × ℝ;  M : List (ℝ × ℝ);  eM : List.reverse (L K.q) = s :: M;  F : Follows (s :: M)
  have t := eM ▸ time_reverse.trans (O.time K.q)
  --> t : Steps.time (s :: M) = K.q
  have e := (law_of O K).p_eq
  --> e : K.law.p = fun h => halfGauss (Steps.time (List.reverse (L K.q))) h * rexp (𝔉.Γ * K.f h) * wt (List.reverse (L K.q)) 𝔉.Γ K.f h
  rw [eM] at e ⊢
  --> e : K.law.p = fun h => halfGauss (Steps.time (s :: M)) h * rexp (𝔉.Γ * K.f h) * wt (s :: M) 𝔉.Γ K.f h
  --> ⊢ (lev (s :: M) ≤ tube_g j ∧ tube_g j ∈ Ioc 0 1.04) ∧ …
  obtain ⟨hL, lv⟩ := F _ _ List.suffix_rfl
  --> hL : Descending (s :: M)
  --> lv : ∀ t ∈ Icc (Steps.time M) (Steps.time M + s.2), |s.1 - tube_gam (min (t / par_q) 1)| ≤ 8e-4
  have q1 := hq.2
  --> q1 : K.q ≤ tube_q (j + 1)
  have q2 := q.trans_le q1
  --> q2 : 0 < tube_q (j + 1)
  replace lv : lev (s :: M) ≤ tube_g j := by
    obtain _ | ⟨-, v0⟩ := hL
    --> v0 : 0 ≤ v✝;  eM : List.reverse (L K.q) = (γ✝, v✝) :: M;  F : Follows ((γ✝, v✝) :: M)
    --> t : Steps.time ((γ✝, v✝) :: M) = K.q
    --> e : K.law.p = fun h => halfGauss (Steps.time ((γ✝, v✝) :: M)) h * rexp (𝔉.Γ * K.f h) * wt ((γ✝, v✝) :: M) 𝔉.Γ K.f h
    --> lv : ∀ t ∈ Icc (Steps.time M) (Steps.time M + (γ✝, v✝).2), |(γ✝, v✝).1 - tube_gam (min (t / par_q) 1)| ≤ 8e-4
    --> l✝ : lev M ≤ γ✝;  hL✝ : Descending M  ⊢ lev ((γ✝, v✝) :: M) ≤ tube_g j
    grw [tube_g, ← gam_mono (s := min (K.q / par_q) 1) (by positivity) (by gcongr), ← sub_le_iff_le_add', ← t, time_cons, add_comm]
    --> ⊢ lev ((γ✝, v✝) :: M) - tube_gam (min ((Steps.time M + (γ✝, v✝).2) / par_q) 1) ≤ 8e-4
    exact le_of_abs_le (lv _ ⟨le_add_of_nonneg_right v0, le_rfl⟩)
  have g : tube_g j ∈ Ioc 0 1.04 := by
    rw [tube_g, tube_gam]
    --> ⊢ 0.75504 * min (tube_q (j + 1) / par_q) 1 ^ 1 + 0.2094 * min (tube_q (j + 1) / par_q) 1 ^ 5 + 6992e-5 * min (tube_q (j + 1) / par_q) 1 ^ 17 + 8e-4 ∈ Ioc 0 1.04
    exact ⟨by positivity, by grw [min_le_right]; /-> ⊢ 0.75504 * 1 ^ 1 + 0.2094 * 1 ^ 5 + 6992e-5 * 1 ^ 17 + 8e-4 ≤ 1.04 -/ norm_num⟩
  refine ⟨⟨lv, g⟩, fun {A b k h y} A0 b0 hk S h0 hy => ?_⟩
  --> A b k h y : ℝ;  A0 : 0 ≤ A;  b0 : 0 ≤ b;  hk : 1.04 ≤ k;  S : Slope K.m (A + 3 * b * K.q) b k
  --> h0 : 0 ≤ h;  hy : h ≤ y
  replace e : K.law.p = fun h => halfGauss K.q h * exp (tube_g j * K.f h) * wt (s :: M) (tube_g j) K.f h := by
    rw [e, t]
    --> ⊢ (fun h => halfGauss K.q h * rexp (𝔉.Γ * K.f h) * wt (s :: M) 𝔉.Γ K.f h) = …
    ext h
    --> h0 : 0 ≤ h✝;  hy : h✝ ≤ y
    --> ⊢ halfGauss K.q h * rexp (𝔉.Γ * K.f h) * wt (s :: M) 𝔉.Γ K.f h = halfGauss K.q h * rexp (tube_g j * K.f h) * wt (s :: M) (tube_g j) K.f h
    simp only [wt, raise, sub_mul, neg_sub, exp_sub]
    --> ⊢ … * (bridge (Steps.time M) s.2 (wt M s.1 (coleHopf s.1 s.2 K.f)) h * (rexp (s.1 * K.f h) / rexp (𝔉.Γ * K.f h))) = … * (bridge (Steps.time M) s.2 (wt M s.1 (coleHopf s.1 s.2 K.f)) h * (rexp (s.1 * K.f h) / rexp (tube_g j * K.f h)))
    field_simp
  generalize s :: M = M at hL F t e lv
  --> eM : List.reverse (L K.q) = s :: M✝;  hL : Descending M;  F : Follows M;  t : Steps.time M = K.q
  --> e : K.law.p = fun h => halfGauss K.q h * rexp (tube_g j * K.f h) * wt M (tube_g j) K.f h
  --> lv : lev M ≤ tube_g j
  obtain ⟨r, r1, R, d⟩ := pulls (B := 0.47 * A + b * tube_q (j + 1)) hL K.terminal (t ▸ S) lv (g.2.trans hk) b0 (by positivity) (fun ⟨γ, v⟩ M' h => by
    --> h0 : 0 ≤ h✝;  hy : h✝ ≤ y;  M' : List (ℝ × ℝ);  γ v : ℝ;  h : (γ, v) :: M' <:+ M
    --> ⊢ A * pull 1 M' (γ, v).1 + 3 * b * Steps.time M' * pull 3 M' (γ, v).1 ≤ 0.47 * A + b * tube_q (j + 1)
    obtain ⟨_ | ⟨-, v0, -, hM⟩, n⟩ := F _ _ h
    --> n : ∀ t ∈ Icc (Steps.time M') (Steps.time M' + (γ, v).2), |(γ, v).1 - tube_gam (min (t / par_q) 1)| ≤ 8e-4
    --> v0 : 0 ≤ v;  hM : Descending M'
    replace h := (M'.suffix_cons _).trans h
    --> h : M' <:+ M
    have t0 := time_reverse ▸ time_nonneg hM.valid
    --> t0 : 0 ≤ Steps.time M'
    have t1 : Steps.time M' ≤ K.q := t ▸ (h.sublist.map _).sum_le_sum (List.forall_mem_map.2 fun s h => (hL.valid.1 s (List.mem_reverse.2 h)).2)
    have p k := le_of_abs_le (pull_near Q (fun s L l => F s L (l.trans h)) k γ)
    --> p : ∀ (k : ℕ), pull k M' γ - γ + tube_avg k (Steps.time M' / par_q) ≤ 8e-4
    have m k n := (mono_le k n (div_nonneg t0 Q)).1
    --> m : ∀ (k n : ℕ), min (Steps.time M' / par_q) 1 ^ n - tube_mono k n (Steps.time M' / par_q) ≤ ↑n / (↑k + ↑n + 1)
    replace n := le_of_abs_le (n _ ⟨le_rfl, le_add_of_nonneg_right v0⟩)
    --> n : (γ, v).1 - tube_gam (min (Steps.time M' / par_q) 1) ≤ 8e-4
    simp only [tube_gam, tube_avg] at n p
    --> p : ∀ (k : ℕ), pull k M' γ - γ + (0.75504 * tube_mono k 1 (Steps.time M' / par_q) + 0.2094 * tube_mono k 5 (Steps.time M' / par_q) + 6992e-5 * tube_mono k 17 (Steps.time M' / par_q)) ≤ 8e-4
    --> n : γ - (0.75504 * min (Steps.time M' / par_q) 1 ^ 1 + 0.2094 * min (Steps.time M' / par_q) 1 ^ 5 + 6992e-5 * min (Steps.time M' / par_q) 1 ^ 17) ≤ 8e-4
    have p (k : ℕ) : pull k M' γ ≤ 0.75504 / (k + 2) + 1.047 / (k + 6) + 1.18864 / (k + 18) + 0.002 := by
      linear_combination p k + n + 0.75504 * m k 1 + 0.2094 * m k 5 + 0.06992 * m k 17
    grw [(p 1).trans (c := 0.47) (by norm_num), (p 3).trans (c := 1 / 3) (by norm_num)]
    --> ⊢ A * 0.47 + 3 * b * Steps.time M' * (1 / 3) ≤ 0.47 * A + b * tube_q (j + 1)
    linear_combination b * (t1 + q1)) h
  --> r : ℝ;  r1 : r ≤ pull 0 M (tube_g j)
  --> R : 0 ≤ h → r ∈ Icc ((A * pull 1 M (tube_g j) + 3 * b * Steps.time M * pull 3 M (tube_g j) - (0.47 * A + b * tube_q (j + 1)) ^ 2 / 3 * Steps.time M) * h - b * pull 3 M (tube_g j) * h ^ 3) (k * pull 1 M (tube_g j) * h)
  --> d : HasDerivAt (wt M (tube_g j) K.f) (-(r * wt M (tube_g j) K.f h)) h
  have p k : pull k M (tube_g j) ∈ Icc (tube_P0 j k) (tube_P1 j k) := by
    have := abs_le.1 (t ▸ pull_near Q F k (tube_g j))
    --> this : -8e-4 ≤ pull k M (tube_g j) - tube_g j + tube_avg k (K.q / par_q) ∧ pull k M (tube_g j) - tube_g j + tube_avg k (K.q / par_q) ≤ 8e-4
    rw [tube_P0, tube_P1]
    --> ⊢ pull k M (tube_g j) ∈ Icc (tube_g j - tube_avg k (tube_q (j + 1) / par_q) - 8e-4) (tube_g j - tube_avg k (tube_q j / par_q) + 8e-4)
    exact ⟨by linear_combination this.1 + avg_mono k (div_nonneg q.le Q) (div_le_div_of_nonneg_right q1 Q),
      by linear_combination this.2 + avg_mono k (div_nonneg q0 Q) (div_le_div_of_nonneg_right hq.1 Q)⟩
  have p0 := pull_nonneg hL lv
  --> p0 : ∀ (k : ℕ), 0 ≤ pull k M (tube_g j)
  have := p0 3
  --> this : 0 ≤ pull 3 M (tube_g j)
  have := this.trans (p 3).2
  --> this : 0 ≤ tube_P1 j 3
  have := (p0 1).trans (p 1).2
  --> this : 0 ≤ tube_P1 j 1
  have : 0 ≤ k := le_trans (by norm_num) hk
  refine ⟨r, ⟨?_, le_min (r1.trans (p 0).2) (by grw [(R h0).2, (p 1).2, hy])⟩, ?_⟩
  --> ⊢ tube_r j A b y * h ≤ r
  · grw [← (R h0).1, tube_r, tube_less, tube_r0, t, ← hy, (p 1).1, (p 3).1, ← (p 3).2, hq.1]
    --> ⊢ (A * pull 1 M (tube_g j) + 3 * b * K.q * pull 3 M (tube_g j) - (0.47 * A + b * tube_q (j + 1)) ^ 2 / 3 * tube_q (j + 1) - b * pull 3 M (tube_g j) * h ^ 2) * h ≤ (A * pull 1 M (tube_g j) + 3 * b * K.q * pull 3 M (tube_g j) - (0.47 * A + b * tube_q (j + 1)) ^ 2 / 3 * K.q) * h - b * pull 3 M (tube_g j) * h ^ 3
    linear_combination (0.47 * A + b * tube_q (j + 1)) ^ 2 / 3 * h * q1
  --> ⊢ K.law.u h = (1 / K.q * h - tube_g j * K.m h + r) * K.law.p h
  · rw [e]
    --> ⊢ K.law.u h = … * (fun h => halfGauss K.q h * rexp (tube_g j * K.f h) * wt M (tube_g j) K.f h) h
    linear_combination (((deriv_halfGauss h).fun_mul ((K.deriv_f h).const_mul _).exp).fun_mul d).unique (e ▸ K.law.deriv h)

end QSK.Tube
end

section -- Tube.Envelope
/-! Enclosures of `m` and `u / p` from the depth and the floor. -/

namespace QSK.Tube

open Set Many Chain Numerics Parisi QSK.Path Concave Calm Gap

variable {a h x : ℝ} {N i j k l : ℕ} [NeZero N] {𝔉 : Family} {K₀ K K' : State 𝔉 a N} {L : ℝ → Steps} {hP : Parisi.Facts}

theorem mul_m_le (K : Site a N) (x0 : 0 ≤ x) (l : x ≤ h) : x * K.m h ≤ h * K.m x := by
  obtain ⟨u, mu, eu⟩ := mvt K.deriv_m 0 x
  --> u : ℝ;  mu : u ∈ uIcc 0 x;  eu : K.m x - K.m 0 = (x - 0) * K.z u
  obtain ⟨v, mv, ev⟩ := mvt K.deriv_m x h
  --> v : ℝ;  mv : v ∈ uIcc x h;  ev : K.m h - K.m x = (h - x) * K.z v
  rw [uIcc_of_le ‹_›] at mu mv
  --> mu : u ∈ Icc 0 x;  mv : v ∈ Icc x h
  linear_combination x * ev - (h - x) * (eu + K.m_zero) + x * mul_le_mul_of_nonneg_left (K.z_anti mu.1 (x0.trans mv.1) (mu.2.trans mv.1)) (sub_nonneg.2 l)

structure Setup (hP : Parisi.Facts) (L : ℝ → Steps) (K₀ : State 𝔉 a N) : Prop where
  calm : Calm.Facts
  floor : Floor.Facts
  facts : Tube.Facts
  fine : Local.Fine a N
  frame : Frame K₀ (Floor.𝔣 a) 0.403
  of : 𝔉.Of (sol hP) K₀.c L
  close : Close (sol hP) K₀.toSite K₀.toSite 0
  q_eq : K₀.q = par_q
  c_le : K₀.c ≤ 0.858

structure Column (hP : Parisi.Facts) (L : ℝ → Steps) (K₀ K : State 𝔉 a N) (j : ℕ) : Prop where
  S : Setup hP L K₀
  R : Region (Floor.𝔣 a) 0.403 K
  lt : j < 60
  x : K.q - K₀.q ∈ Icc (tube_x j) (tube_x (j + 1))

theorem Setup.c_sub (S : Setup hP L K₀) (l : K'.q - K.q ≤ x) : max (K.c - K'.c) 0 ≤ 1.036 * max x 0 :=
  max_le ((le_total K.q K'.q).elim (fun h => (c_sub_c h).2.trans (mul_le_mul S.frame.Γ_le (le_max_of_le_left l) (sub_nonneg.2 h) (by norm_num)))
    fun h => by linarith [(c_sub_c h).1, le_max_right x 0]) (by positivity)

namespace Column
variable (C : Column hP L K₀ K j)
include C

theorem q : K.q ∈ Icc (tube_q j) (tube_q (j + 1)) := (C.S.q_eq ▸ C.x).imp le_sub_iff_add_le'.1 sub_le_iff_le_add'.1

theorem wall : tube_ceil j 1 ≤ (K.z 0)⁻¹ ∧ ∀ k < 2048, ∀ h, tube_mu k ≤ K.m h → tube_wall j k ≤ h := by
  have S := C.S
  --> S : Setup hP L K₀
  have c : K.c + tube_least (tube_x j) 1.035 1.036 ≤ 0.858 := by
    have := Γ_nonneg K
    --> this : 0 ≤ 𝔉.Γ
    linear_combination K.c_eq + S.of.c_le _ (S.of.I ▸ K.mem).1 + S.c_le + 𝔉.Γ * (sol_q hP - S.q_eq + C.x.1) + least_le ⟨S.frame.le_Γ, S.frame.Γ_le⟩ (tube_x j)
  have p : max (tube_q (j + 1)) 0.342 ∈ Icc 0.342 0.42 := ⟨le_max_right .., by grw [(S.facts.2.2.1 j C.lt 0 (by decide)).1.2]; /-> ⊢ max 0.41 0.342 ≤ 0.42 -/ norm_num⟩
  refine ⟨?_, fun k hk h l => ?_⟩
  --> ⊢ tube_ceil j 1 ≤ (K.z 0)⁻¹
  · rw [tube_ceil]
    --> ⊢ 1 / 1 + 1 * (0.889 - 0.2 * 1 - 1.1 * max (tube_q (j + 1)) 0.342) - 0.858 + tube_least (tube_x j) 1.035 1.036 ≤ (K.z 0)⁻¹
    linear_combination c + Floor.wall_zero S.floor S.fine C.R (le_max_of_le_left C.q.2) p
  --> k : ℕ;  hk : k < 2048;  h : ℝ;  l : tube_mu k ≤ K.m h
  have m : tube_mu k ∈ Ioc 0 0.99 := (S.facts.2.1 k hk).imp (·.trans_lt' (by norm_num)) (·.trans (by norm_num))
  rw [tube_wall, tube_ceil]
  --> ⊢ tube_mu k * (1 / √(1 - tube_mu k ^ 2) + √(1 - tube_mu k ^ 2) * (0.889 - 0.2 * √(1 - tube_mu k ^ 2) - 1.1 * max (tube_q (j + 1)) 0.342) - 0.858 + tube_least (tube_x j) 1.035 1.036) ≤ h
  linear_combination mul_le_mul_of_nonneg_left c m.1.le + Floor.wall S.floor S.fine C.R (le_max_of_le_left C.q.2) p m l

variable (up : depth K₀ K ≤ tube_d l 0) (dn : depth K₀ K - K.ϑ ≤ tube_d l 1)

include up in
theorem upper : tube_zeta j l ≤ (K.z 0)⁻¹ ∧ ∀ k < 2048, K.m (tube_at j l 0 k) ≤ tube_mu k := by
  replace up : (mass a fun τ => max (K₀.D τ - K.D τ) 0) + (K.c - K₀.c) ≤ tube_up j l := by
    grw [tube_up, ← up, ← C.S.c_sub (neg_sub K.q _ ▸ neg_le_neg C.x.1), depth, add_assoc, min_add_max, add_zero]
  refine ⟨max_le ?_ C.wall.1, fun k hk => le_of_tendsto ((K.deriv_m _).continuousAt.continuousWithinAt (s := Iio (tube_at j l 0 k)))
    (eventually_nhdsWithin_of_forall fun h hh => le_of_not_ge fun l => (mem_Iio.1 hh).not_ge (max_le ?_ (C.wall.2 k hk h l)))⟩
  --> ⊢ 0.595 - tube_up j l ≤ (K.z 0)⁻¹
  · linear_combination Site.inv_z_le up + inv_anti₀ (K₀.z_pos 0) (C.S.close.z_le (x := 1.68) (by norm_num) (add_zero _).le 0)
  --> up : (mass a fun τ => max (K₀.D τ - K.D τ) 0) + (K.c - K₀.c) ≤ tube_up j l✝;  k : ℕ;  hk : k < 2048
  --> h : ℝ;  hh : h ∈ Iio (tube_at j l✝ 0 k);  l : tube_mu k ≤ K.m h
  --> ⊢ tube_pt k - tube_up j l✝ * tube_mu k ≤ h
  · exact sub_le_iff_le_add.2 (K₀.m_mono.le_iff_le.1 ((C.S.close.dq C.S.calm ⟨by positivity, min_le_right (0.00067 * (k + 1 : ℝ)) _⟩).1.trans
      (Site.m_le up ((C.S.facts.2.1 k hk).1.trans' (by norm_num)) l)))

include dn in
theorem lower (m0 : 0 ≤ tube_mu k - 0.00002) : tube_mu k - 0.00002 ≤ K.m (tube_at j l 1 k) := by
  refine Site.m_le (K := K₀.toSite) ?_ m0 ?_
  --> ⊢ (mass a fun τ => max (K.D τ - K₀.D τ) 0) + (K₀.c - K.c) ≤ tube_dn j l
  · have e := congrArg (mass a) (funext fun τ => max_zero_sub_max_neg_zero_eq_self (K₀.D τ - K.D τ))
    --> e : (mass a fun τ => max (K₀.D τ - K.D τ) 0 - max (-(K₀.D τ - K.D τ)) 0) = mass a fun τ => K₀.D τ - K.D τ
    have e' := max_neg_neg (K.c - K₀.c) 0
    --> e' : max (-(K.c - K₀.c)) (-0) = -min (K.c - K₀.c) 0
    simp only [mass_sub', neg_sub, neg_zero, tube_dn, depth, Site.ϑ] at e e' dn ⊢
    --> dn : (mass a fun τ => max (K₀.D τ - K.D τ) 0) + min (K.c - K₀.c) 0 - (K.c - mass a K.D) ≤ tube_d l 1
    --> e : ((mass a fun τ => max (K₀.D τ - K.D τ) 0) - mass a fun τ => max (K.D τ - K₀.D τ) 0) = mass a K₀.D - mass a K.D
    --> e' : max (K₀.c - K.c) 0 = -min (K.c - K₀.c) 0
    --> ⊢ (mass a fun τ => max (K.D τ - K₀.D τ) 0) + (K₀.c - K.c) ≤ tube_d l 1 + 1.036 * max (tube_x (j + 1)) 0
    linear_combination dn + C.S.c_sub C.x.2 - e - e' + C.S.frame.ϑ - Site.ϑ.eq_1 K₀.toSite
  --> ⊢ tube_mu k - 2e-5 ≤ K₀.m (tube_pt k + 1e-5)
  · rw [tube_mu, tube_pt]
    --> ⊢ calm_dq (min (67e-5 * (↑k + 1)) 1.39) + 1e-5 - 2e-5 ≤ K₀.m (min (67e-5 * (↑k + 1)) 1.39 + 1e-5)
    linear_combination (C.S.close.dq C.S.calm ⟨by positivity, min_le_right (0.00067 * (k + 1 : ℝ)) _⟩).2

include up dn in
theorem enc (hl : l < 7) : Enc K j l := by
  have S := C.S
  --> S : Setup hP L K₀
  obtain ⟨⟨q0, q1⟩, ⟨ζ0, ζ1⟩, v, -, H⟩ := S.facts.2.2.1 j C.lt l hl
  --> q0 : 0.27 ≤ tube_q j;  q1 : tube_q (j + 1) ≤ 0.41;  ζ0 : 0.3 ≤ tube_zeta j l
  --> ζ1 : tube_zeta j l ≤ 0.6;  v : ∀ k < 5, 0 ≤ tube_v j l k ∧ tube_v j l k ≤ 1.5
  --> H : ∀ i < 1000, (0 ≤ tube_lo j l i ∧ 0 ≤ tube_ep j l i ∧ tube_ep j l i ≤ 0.2 ∧ 0 < tube_inv j l 0 i) ∧ tube_v j l 0 + 0.2 * (3 * tube_q (j + 1) - tube_h i ^ 2) ≤ tube_m0 j l i ∧ tube_v j l 1 + 0.6 * (3 * tube_q (j + 1) - tube_h i ^ 2) ≤ tube_m0 j l i ∧ -tube_v j l 4 ≤ tube_n j l i
  replace q0 : 0 < tube_q j := q0.trans_lt' (by norm_num)
  replace ζ0 : 0 < tube_zeta j l := ζ0.trans_lt' (by norm_num)
  obtain ⟨⟨lv, g⟩, sc⟩ := score S.facts S.of (S.q_eq ▸ S.frame.q₀_mem.1.trans' (by norm_num)) K q0.le C.q
  --> sc : ∀ {A b k h y : ℝ}, 0 ≤ A → 0 ≤ b → 1.04 ≤ k → Slope K.m (A + 3 * b * K.q) b k → 0 ≤ h → h ≤ y → ∃ r ∈ Icc (tube_r j A b y * h) (min (tube_P1 j 0) (k * tube_P1 j 1 * y)), K.law.u h = (1 / K.q * h - tube_g j * K.m h + r) * K.law.p h
  --> lv : lev (List.reverse (L K.q)) ≤ tube_g j;  g : tube_g j ∈ Ioc 0 1.04
  obtain ⟨z, up⟩ := C.upper up
  --> z : tube_zeta j l ≤ (K.z 0)⁻¹;  up : ∀ k < 2048, K.m (tube_at j l 0 k) ≤ tube_mu k
  rw [le_inv_comm₀ ζ0 (K.z_pos 0), ← one_div] at z
  --> z : K.z 0 ≤ 1 / tube_zeta j l
  have hk b i : tube_k j l b i < 2048 := Nat.mod_lt _ (by decide)
  have μ b i : 0 ≤ tube_mu (tube_k j l b i) - 0.00002 := by linear_combination (S.facts.2.1 _ (hk b i)).1
  have X i := lt_max_of_lt_right (b := tube_at j l 1 (tube_k j l 1 i)) ((h_nonneg i).trans_lt (h_lt i))
  --> X : ∀ (i : ℕ), 0 < max (tube_at j l 1 (tube_k j l 1 i)) (tube_h (i + 1))
  have n i : 0 ≤ tube_m0 j l i ∧ 0 ≤ tube_m1 j l i := ⟨div_nonneg (μ ..) (X i).le, by unfold tube_m1; /-> i : ℕ  ⊢ 0 ≤ 1 / max (tube_zeta j l) (max (tube_h i) (min (tube_at j l 0 (tube_k j l 0 i)) (tube_h i) / tube_mu (tube_k j l 0 i))) -/ positivity⟩
  have m1 h := (lt_of_abs_lt (K.abs_m_lt h)).le
  --> m1 : ∀ (h : ℝ), K.m h ≤ 1
  have m {i h} (c : Cell i h) : K.m h ∈ Icc (tube_m0 j l i * h) (tube_m1 j l i * h) := by
    have h0 := c.nonneg
    --> h0 : 0 ≤ h
    have m0 := K.m_nonneg h0
    --> m0 : 0 ≤ K.m h
    rw [tube_m0, tube_m1, div_mul_eq_mul_div, one_div_mul_eq_div]
    --> ⊢ K.m h ∈ Icc ((tube_mu (tube_k j l 1 i) - 2e-5) * h / max (tube_at j l 1 (tube_k j l 1 i)) (tube_h (i + 1))) (h / max (tube_zeta j l) (max (tube_h i) (min (tube_at j l 0 (tube_k j l 0 i)) (tube_h i) / tube_mu (tube_k j l 0 i))))
    refine ⟨(div_le_iff₀' (X i)).2 ?_, (le_div_iff₀' (by positivity)).2 (max_rec' (· * _ ≤ _) ?_
      (max_rec' (· * _ ≤ _) (by grw [c.lo, m1, mul_one]) ?_))⟩
    --> ⊢ (tube_mu (tube_k j l 1 i) - 2e-5) * h ≤ max (tube_at j l 1 (tube_k j l 1 i)) (tube_h (i + 1)) * K.m h
    · grw [← mul_m_le _ h0 (le_max_of_le_right c.hi), C.lower dn (μ ..), ← K.m_mono.monotone (le_max_left ..), mul_comm]
    --> ⊢ tube_zeta j l * K.m h ≤ h
    · grw [K.m_le_mul h0, z, one_div, mul_inv_cancel_left₀ ζ0.ne']
    --> ⊢ min (tube_at j l 0 (tube_k j l 0 i)) (tube_h i) / tube_mu (tube_k j l 0 i) * K.m h ≤ h
    have μ : 0 < tube_mu (tube_k j l 0 i) := by linear_combination μ 0 i
    rw [div_mul_eq_mul_div, div_le_iff₀ μ]
    --> ⊢ min (tube_at j l 0 (tube_k j l 0 i)) (tube_h i) * K.m h ≤ h * tube_mu (tube_k j l 0 i)
    refine (le_total _ 0).elim (fun l => (mul_nonpos_of_nonpos_of_nonneg l m0).trans (by positivity)) fun l => ?_
    --> up✝ : depth K₀ K ≤ tube_d l✝ 0;  dn : depth K₀ K - K.ϑ ≤ tube_d l✝ 1;  hl : l✝ < 7
    --> ζ1 : tube_zeta j l✝ ≤ 0.6;  v : ∀ k < 5, 0 ≤ tube_v j l✝ k ∧ tube_v j l✝ k ≤ 1.5
    --> H : ∀ i < 1000, (0 ≤ tube_lo j l✝ i ∧ 0 ≤ tube_ep j l✝ i ∧ tube_ep j l✝ i ≤ 0.2 ∧ 0 < tube_inv j l✝ 0 i) ∧ tube_v j l✝ 0 + … ≤ tube_m0 j l✝ i ∧ tube_v j l✝ 1 + … ≤ tube_m0 j l✝ i ∧ -tube_v j l✝ 4 ≤ tube_n j l✝ i
    --> ζ0 : 0 < tube_zeta j l✝;  z : K.z 0 ≤ 1 / tube_zeta j l✝
    --> up : ∀ k < 2048, K.m (tube_at j l✝ 0 k) ≤ tube_mu k;  hk : ∀ (b i : ℕ), tube_k j l✝ b i < 2048
    --> μ✝ : ∀ (b i : ℕ), 0 ≤ tube_mu (tube_k j l✝ b i) - 2e-5
    --> X : ∀ (i : ℕ), 0 < max (tube_at j l✝ 1 (tube_k j l✝ 1 i)) (tube_h (i + 1))
    --> n : ∀ (i : ℕ), 0 ≤ tube_m0 j l✝ i ∧ 0 ≤ tube_m1 j l✝ i;  μ : 0 < tube_mu (tube_k j l✝ 0 i)
    --> l : 0 ≤ min (tube_at j l✝ 0 (tube_k j l✝ 0 i)) (tube_h i)
    --> ⊢ min (tube_at j l✝ 0 (tube_k j l✝ 0 i)) (tube_h i) * K.m h ≤ h * tube_mu (tube_k j l✝ 0 i)
    grw [mul_m_le _ l (min_le_of_right_le c.lo), K.m_mono.monotone (min_le_left ..), up _ (hk ..)]
  have O := law_of S.of K
  --> O : K.law.Of (L K.q) K.f K.m
  refine ⟨S.facts, C.lt, hl, S.fine, C.R.ϑ, z, g, fun _ => O.cov' _ lv _ _ (by l1) (by l1) (below_anti.antitoneOn _) K.z_anti, n, m,
    fun {i h} c => ?_, fun {h} c => ?_⟩ <;> have p := K.law.p_nonneg h
  --> i : ℕ;  h : ℝ;  c : Cell i h;  p : 0 ≤ K.law.p h
  --> ⊢ K.law.u h ∈ Icc (tube_lo j l i * h * K.law.p h) (tube_sh j l i * K.law.p h)
  · have h0 := c.nonneg
    --> h0 : 0 ≤ h
    replace sc {A b} (A0 : 0 ≤ A) (b0 : 0 ≤ b) H := sc (k := 1 / tube_zeta j l) A0 b0 (by grw [ζ1]; /-> A b : ℝ;  A0 : 0 ≤ A;  b0 : 0 ≤ b;  H : ∀ h ≥ 0, (A + 3 * b * K.q) * h - b * h ^ 3 ≤ K.m h  ⊢ 1.04 ≤ 1 / 0.6 -/ norm_num)
      ⟨H, fun h => ⟨_, ⟨(K.z_pos h).le, Local.z_le_mul _ C.R.ϑ z h⟩, K.deriv_m h⟩⟩ h0 c.hi
    --> sc : ∀ {A b : ℝ}, 0 ≤ A → 0 ≤ b → (∀ h ≥ 0, (A + 3 * b * K.q) * h - b * h ^ 3 ≤ K.m h) → ∃ r ∈ Icc (tube_r j A b (tube_h (i + 1)) * h) (min (tube_P1 j 0) (1 / tube_zeta j l * tube_P1 j 1 * tube_h (i + 1))), …
    have g0 := g.1
    --> g0 : 0 < tube_g j
    have q := q0.trans_le C.q.1
    --> q : 0 < K.q
    let P r := (1 / tube_q (j + 1) - tube_g j * tube_m1 j l i + r) * h * K.law.p h ≤ K.law.u h
    have lo {A b} (A0 : 0 ≤ A) (b0 : 0 ≤ b) (H : ∀ h ≥ 0, (A + 3 * b * K.q) * h - b * h ^ 3 ≤ K.m h) : P (tube_r j A b (tube_h (i + 1))) := by
      obtain ⟨r, R, e⟩ := sc A0 b0 H
      --> r : ℝ
      --> R : r ∈ Icc (tube_r j A b (tube_h (i + 1)) * h) (min (tube_P1 j 0) (1 / tube_zeta j l * tube_P1 j 1 * tube_h (i + 1)))
      --> e : K.law.u h = (1 / K.q * h - tube_g j * K.m h + r) * K.law.p h
      refine (mul_le_mul_of_nonneg_right ?_ p).trans e.ge
      --> ⊢ (1 / tube_q (j + 1) - tube_g j * tube_m1 j l i + tube_r j A b (tube_h (i + 1))) * h ≤ 1 / K.q * h - tube_g j * K.m h + r
      linear_combination R.1 + tube_g j * (m c).2 + h * one_div_le_one_div_of_le q C.q.2
    have cubic {A b} (hA : A ∈ Icc 0 1.5) (hb : 0.2 ≤ b) (H : ∀ i < 1000, A + b * (3 * tube_q (j + 1) - tube_h i ^ 2) ≤ tube_m0 j l i) :=
      have b0 : 0 ≤ b := hb.trans' (by norm_num)
      lo hA.1 b0 fun h h0 => by
        --> c : Cell i h✝;  p : 0 ≤ K.law.p h✝;  h0✝ : 0 ≤ h✝
        --> sc : ∀ {A b : ℝ}, 0 ≤ A → 0 ≤ b → … → ∃ r ∈ Icc (tube_r j A b (tube_h (i + 1)) * h✝) …, K.law.u h✝ = (1 / K.q * h✝ - tube_g j * K.m h✝ + r) * K.law.p h✝
        --> A b : ℝ;  hA : A ∈ Icc 0 1.5;  hb : 0.2 ≤ b
        --> H : ∀ i < 1000, A + b * (3 * tube_q (j + 1) - tube_h i ^ 2) ≤ tube_m0 j l i;  b0 : 0 ≤ b;  h0 : h ≥ 0
        --> ⊢ (A + 3 * b * K.q) * h - b * h ^ 3 ≤ K.m h
        obtain ⟨i, c⟩ | c := cell_or h0
        --> c✝ : Cell i✝ h✝
        --> sc : ∀ {A b : ℝ}, 0 ≤ A → 0 ≤ b → … → ∃ r ∈ Icc (tube_r j A b (tube_h (i✝ + 1)) * h✝) (min (tube_P1 j 0) (1 / tube_zeta j l * tube_P1 j 1 * tube_h (i✝ + 1))), …
        --> lo : ∀ {A b : ℝ}, 0 ≤ A → 0 ≤ b → … → P (tube_r j A b (tube_h (i✝ + 1)));  c : Cell i h
        · linear_combination (m c).1 + h * (H i c.1 + b * (3 * C.q.2 + pow_le_pow_left₀ (h_nonneg i) c.lo 2))
        --> c : 3 ≤ h
        · linear_combination K.m_nonneg h0 + h * (hA.2 + 7.5 * hb + 0.291 * b0 + b * (3 * C.R.q.2 + pow_le_pow_left₀ zero_le_three c 2))
    --> cubic : ∀ {A b : ℝ}, A ∈ Icc 0 1.5 → 0.2 ≤ b → (∀ i < 1000, A + b * (3 * tube_q (j + 1) - tube_h i ^ 2) ≤ tube_m0 j l i) → P (tube_r j A b (tube_h (i + 1)))
    have zero h (h0 : 0 ≤ h) : (0 + 3 * 0 * K.q) * h - 0 * h ^ 3 ≤ K.m h := by linear_combination K.m_nonneg h0
    refine ⟨max_rec' P (by simpa [tube_r, tube_less, tube_r0] using lo le_rfl le_rfl zero) (max_rec' P (cubic (v 0 (by decide)) le_rfl (H · · |>.2.1))
      (cubic (v 1 (by decide)) (by norm_num) (H · · |>.2.2.1))), ?_⟩
    --> ⊢ K.law.u h ≤ tube_sh j l i * K.law.p h
    obtain ⟨r, R, e⟩ := sc le_rfl le_rfl zero
    --> r : ℝ
    --> R : r ∈ Icc (tube_r j 0 0 (tube_h (i + 1)) * h) (min (tube_P1 j 0) (1 / tube_zeta j l * tube_P1 j 1 * tube_h (i + 1)))
    --> e : K.law.u h = (1 / K.q * h - tube_g j * K.m h + r) * K.law.p h
    grw [e, R.2, ← (m c).1, ← C.q.1, ← mul_assoc, ← sub_mul, le_max_left (1 / tube_q j - _) 0, mul_le_mul_of_nonneg_left c.hi (le_max_right ..), tube_sh]
  --> h : ℝ;  c : 3 ≤ h;  p : 0 ≤ K.law.p h  ⊢ K.law.u h ∈ Icc (6 * K.law.p h) (5 * h * K.law.p h)
  · have h0 := zero_le_three.trans c
    --> h0 : 0 ≤ h
    have m0 := K.m_nonneg h0
    --> m0 : 0 ≤ K.m h
    have := Γ_nonneg K
    --> this : 0 ≤ 𝔉.Γ
    have := (S.of.I ▸ K.mem).1
    --> this : 0 < K.q
    refine Icc_subset_Icc ?_ ?_ (O.score h h0) <;> refine mul_le_mul_of_nonneg_right ?_ p <;> rw [S.of.time]
    --> ⊢ 6 ≤ h / K.q - 𝔉.Γ * K.m h
    · grw [m1, S.frame.Γ_le, C.R.q.2]
      --> ⊢ 6 ≤ h / 0.403 - 1.036 * 1
      linear_combination c / 0.403
    --> ⊢ h / K.q + 𝔉.Γ * (1 - K.m h) ≤ 5 * h
    · grw [← m0, S.frame.Γ_le, ← C.R.q.1]
      --> ⊢ h / 0.28 + 1.036 * (1 - 0) ≤ 5 * h
      linear_combination 10 / 7 * c

end Column

end QSK.Tube
end

section -- Gap.Down
/-! Legs along which `κ` need not have a sign, or on which only the signs are known. -/

namespace QSK.Gap

open MeasureTheory Set Many Chain QSK.Path Concave

variable {a b e k l s x η μ σ : ℝ} {N : ℕ} [NeZero N] {𝔉 : Family} {K K' : State 𝔉 a N} {δ w : ZMod N → ℝ}

@[fun_prop] theorem bdd_pos {f : ℝ → ℝ} (hf : Bdd f) : Bdd fun x => max (f x) 0 :=
  ⟨hf.1.max measurable_const, hf.2.imp fun _ h x => abs_max_le_max_abs_abs.trans (by simpa using h x)⟩

theorem deriv_pos_sq (x : ℝ) : HasDerivAt (fun x => max x 0 ^ 2 / 2) (max x 0) x := by
  refine hasDerivAt_of_hasDerivAt_of_ne' (x := 0) (g := (max · 0)) (fun y h => ?_) (by fun_prop) (by fun_prop) x
  --> y : ℝ;  h : y ≠ 0  ⊢ HasDerivAt (fun x => max x 0 ^ 2 / 2) (max y 0) y
  rcases h.lt_or_gt with h | h
  --> h : y < 0
  · exact ((hasDerivAt_const y 0).congr_deriv (by simp [h.le])).congr_of_eventuallyEq ((eventually_le_nhds h).mono fun _ h => by simp [h])
  --> h : 0 < y
  · exact (((hasDerivAt_pow 2 y).div_const 2).congr_deriv (by simp [h.le])).congr_of_eventuallyEq
      ((eventually_ge_nhds h).mono fun _ h => by simp [h])

structure Coop (σ : ℝ) (K : State 𝔉 a N) : Prop where
  ϑ_nonneg : 0 ≤ K.ϑ
  κ_nonneg : ∀ τ, 0 ≤ K.κ τ
  t_le : ∃ t₁ : ZMod N → ℝ, 2 * mass a t₁ ≤ K.c₁ ∧ ∀ τ, t₁ τ ∈ Icc 0 (σ * K.κ τ) ∧ K.t τ ≤ t₁ τ

theorem coop (ϑ : 0 ≤ K.ϑ) (n : ∀ h > 0, 0 ≤ K.n h) (χ : K.χ 0 ≤ σ) : Coop σ K := by
  have ng τ h (hh : 0 < h) := mul_nonneg (n h hh) (K.g_nonneg τ hh.le)
  --> ng : ∀ (τ : ZMod N) (h : ℝ), 0 < h → 0 ≤ K.n h * K.g τ h
  refine ⟨ϑ, fun τ => div_nonneg (setIntegral_nonneg measurableSet_Ioi (ng τ)) zero_le_two,
    fun τ => ∫ h in Ioi 0, K.n h * K.g τ h * K.χ h / 2, ?_, fun τ => ⟨⟨setIntegral_nonneg measurableSet_Ioi fun h hh =>
      div_nonneg (mul_nonneg (ng τ h hh) (K.χ_pos h).le) zero_le_two, ?_⟩, (K.t_le τ).trans (hmono fun h hh => ?_)⟩⟩
  --> ⊢ (2 * mass a fun τ => ∫ (h : ℝ) in Ioi 0, K.n h * K.g τ h * K.χ h / 2) ≤ K.c₁
  · unfold State.c₁
    --> ⊢ … ≤ (∫ (h : ℝ) in Ioi 0, K.n h * (-K.χ' h * K.z h * (1 + K.y' h))) / 2
    imerge
    --> ⊢ (∫ (a_1 : ℝ) in Ioi 0, 2 * mass a fun τ => K.n a_1 * K.g τ a_1 * K.χ a_1 / 2) ≤ ∫ (a_1 : ℝ) in Ioi 0, K.n a_1 * (-K.χ' a_1 * K.z a_1 * (1 + K.y' a_1)) / 2
    refine hmono fun h hh => ?_
    --> h : ℝ;  hh : h > 0
    --> ⊢ (2 * mass a fun τ => K.n h * K.g τ h * K.χ h / 2) ≤ K.n h * (-K.χ' h * K.z h * (1 + K.y' h)) / 2
    msplit
    --> ⊢ 2 * ((K.n h * mass a fun τ => K.g τ h) * K.χ h / 2) ≤ K.n h * (-K.χ' h * K.z h * (1 + K.y' h)) / 2
    rw [K.mass_g, Site.z]
    --> ⊢ 2 * (K.n h * -K.χ' h * K.χ h / 2) ≤ K.n h * (-K.χ' h * (K.χ h * K.y' h) * (1 + K.y' h)) / 2
    have y : 1 ≤ K.y' h := by linarith [K.y'_eq h, mul_nonneg ϑ (K.z_pos h).le]
    linear_combination mul_le_mul_of_nonneg_left (add_le_add y (one_le_pow₀ (n := 2) y))
      (mul_nonneg (mul_nonneg (n h hh) (K.χ_pos h).le) (neg_nonneg.2 (K.χ'_nonpos hh.le))) / 2
  --> τ : ZMod N  ⊢ (fun τ => ∫ (h : ℝ) in Ioi 0, K.n h * K.g τ h * K.χ h / 2) τ ≤ σ * K.κ τ
  · unfold State.κ
    --> ⊢ (fun τ => ∫ (h : ℝ) in Ioi 0, K.n h * K.g τ h * K.χ h / 2) τ ≤ σ * ((∫ (h : ℝ) in Ioi 0, K.n h * K.g τ h) / 2)
    imerge
    --> ⊢ ∫ (h : ℝ) in Ioi 0, K.n h * K.g τ h * K.χ h / 2 ≤ ∫ (a_1 : ℝ) in Ioi 0, σ * (K.n a_1 * K.g τ a_1 / 2)
    exact hmono fun h hh => by linarith [mul_le_mul_of_nonneg_left ((K.χ_le_zero h).trans χ) (ng τ h hh)]
  --> τ : ZMod N;  h : ℝ;  hh : h > 0
  --> ⊢ K.n h * (K.χ h * K.g τ h / 2) - (K.law.u h * K.χ h - K.law.p h * (2 * K.χ' h)) * ((1 - K.ϑ * K.χ h) * (K.m h * K.z h - K.g τ h / 2)) ≤ K.n h * K.g τ h * K.χ h / 2
  · have l := (mul_nonpos_of_nonneg_of_nonpos (K.law.p_nonneg h) (mul_nonpos_of_nonneg_of_nonpos zero_le_two (K.χ'_nonpos hh.le))).trans
      (mul_nonneg ((n h hh).trans (K.n_le h)) (K.χ_pos h).le)
    --> l : K.law.p h * (2 * K.χ' h) ≤ K.law.u h * K.χ h
    linear_combination mul_le_mul_of_nonneg_left l (mul_nonneg (K.one_sub_pos h).le (sub_nonneg.2 (K.g_le τ hh.le))) / 2

theorem integral_le_of_deriv {f g g' : ℝ → ℝ} (d : ∀ h, HasDerivAt g (g' h) h) (l : ∀ h > 0, f h ≤ g' h) (hb : ∀ h ≥ 0, g h - g 0 ≤ b)
    (hf : L1 f := by l1) : ∫ h in Ioi 0, f h ≤ b :=
  le_of_tendsto (intervalIntegral_tendsto_integral_Ioi 0 hf.1 Filter.tendsto_id) <| (Filter.eventually_ge_atTop 0).mono fun h hh =>
    (intervalIntegral.integral_le_sub_of_hasDeriv_right_of_le hh (continuous_of_deriv d).continuousOn (fun h _ => (d h).hasDerivWithinAt)
      ((integrableOn_Icc_iff_integrableOn_Ioc).2 (.mono_set hf.1 Ioc_subset_Ioi_self)) fun h m => l h m.1).trans (hb h hh)

theorem drift (ϑ : K.ϑ = 0) (n : ∀ h > 0, 0 ≤ K.n h) (u : ∀ h > 0, K.law.u h ≤ 1.5) :
    1.7 * mass a K.κ - K.c₁ ≤ 0.55 ∧ 1.7 * K.T ≤ K.X + 0.73 := by
  have y h : K.y' h = 1 := by simp [K.y'_eq, ϑ]
  constructor
  --> ⊢ 1.7 * mass a K.κ - K.c₁ ≤ 0.55
  · rw [K.mass_κ, State.c₁]
    --> ⊢ 1.7 * ((∫ (h : ℝ) in Ioi 0, K.n h * -K.χ' h) / 2) - (∫ (h : ℝ) in Ioi 0, K.n h * (-K.χ' h * K.z h * (1 + K.y' h))) / 2 ≤ 0.55
    imerge
    --> ⊢ ∫ (a_1 : ℝ) in Ioi 0, 1.7 * (K.n a_1 * -K.χ' a_1 / 2) - K.n a_1 * (-K.χ' a_1 * K.z a_1 * (1 + K.y' a_1)) / 2 ≤ 0.55
    refine integral_le_of_deriv (fun h => ((deriv_pos_sq _).comp h ((K.deriv_χ h).const_sub 0.85)).const_mul 1.5) (fun h hh => ?_) fun h _ => ?_
    --> h : ℝ;  hh : h > 0
    --> ⊢ 1.7 * (K.n h * -K.χ' h / 2) - K.n h * (-K.χ' h * K.z h * (1 + K.y' h)) / 2 ≤ 1.5 * (max (0.85 - K.χ h) 0 * -K.χ' h)
    · rw [Site.z, y]
      --> ⊢ 1.7 * (K.n h * -K.χ' h / 2) - K.n h * (-K.χ' h * (K.χ h * 1) * (1 + 1)) / 2 ≤ …
      linear_combination mul_le_mul_of_nonpos_left (((mul_le_mul_of_nonneg_left (le_max_left (0.85 - K.χ h) 0) (n h hh))).trans
        (mul_le_mul_of_nonneg_right ((K.n_le h).trans (u h hh)) (le_max_right ..))) (K.χ'_nonpos hh.le)
    --> h : ℝ;  x✝ : h ≥ 0
    --> ⊢ 1.5 * ((fun x => max x 0 ^ 2 / 2) ∘ fun x => 0.85 - K.χ x) h - 1.5 * ((fun x => max x 0 ^ 2 / 2) ∘ fun x => 0.85 - K.χ x) 0 ≤ 0.55
    · dsimp only [Function.comp]
      --> ⊢ 1.5 * (max (0.85 - K.χ h) 0 ^ 2 / 2) - 1.5 * (max (0.85 - K.χ 0) 0 ^ 2 / 2) ≤ 0.55
      grw [sub_le_self _ (by positivity), ← K.χ_pos h]
      --> ⊢ 1.5 * (max (0.85 - 0) 0 ^ 2 / 2) ≤ 0.55
      norm_num
  --> ⊢ 1.7 * K.T ≤ K.X + 0.73
  · rw [← K.law.E_const 0.73, State.T, State.X]
    --> ⊢ (1.7 * K.law.E fun h => K.χ h * K.z h) ≤ (K.law.E fun h => K.χ h * K.z h ^ 2) + K.law.E fun x => 0.73
    imerge
    --> ⊢ ∫ (a_1 : ℝ) in Ioi 0, 1.7 * (K.law.p a_1 * (K.χ a_1 * K.z a_1)) ≤ ∫ (a_1 : ℝ) in Ioi 0, K.law.p a_1 * (K.χ a_1 * K.z a_1 ^ 2) + K.law.p a_1 * 0.73
    refine hmono fun h _ => ?_
    --> h : ℝ;  x✝ : h > 0
    --> ⊢ 1.7 * (K.law.p h * (K.χ h * K.z h)) ≤ K.law.p h * (K.χ h * K.z h ^ 2) + K.law.p h * 0.73
    have p := K.law.p_nonneg h
    --> p : 0 ≤ K.law.p h
    have : 0 ≤ K.law.p h * ((K.χ h - 17 / 15) ^ 2 * (K.χ h + 17 / 30)) := by positivity [K.χ_pos h]
    rw [Site.z, y]
    --> ⊢ 1.7 * (K.law.p h * (K.χ h * (K.χ h * 1))) ≤ K.law.p h * (K.χ h * (K.χ h * 1) ^ 2) + K.law.p h * 0.73
    linarith

namespace Coop

theorem t_le_κ (S : Coop σ K) (τ : ZMod N) : K.t τ ≤ σ * K.κ τ := S.t_le.elim fun _ h => (h.2 τ).2.trans (h.2 τ).1.2

theorem two (S : Coop 1.7 K) : Coop 2 K :=
  ⟨S.1, S.2, S.3.imp fun _ h => ⟨h.1, fun τ => (h.2 τ).imp_left (.imp_right fun _ => by linarith [S.2 τ])⟩⟩

variable (S : Coop 2 K)
include S

theorem c₁_nonneg : 0 ≤ K.c₁ := S.t_le.elim fun _ h => by linarith [h.1, mass_nonneg K.ferro.1.le fun τ => (h.2 τ).1.1]

theorem dot_t (c0 : 0 ≤ k) (he : 0 ≤ e) (h : ∀ τ, 0 ≤ δ τ ∧ 0 ≤ w τ ∧ δ τ ≤ k * w τ + e) :
    dot a K.t δ ≤ 2 * k * dot a K.κ w + K.c₁ * e / 2 := by
  obtain ⟨t, m, l⟩ := S.t_le
  --> t : ZMod N → ℝ;  m : 2 * mass a t ≤ K.c₁;  l : ∀ (τ : ZMod N), t τ ∈ Icc 0 (2 * K.κ τ) ∧ K.t τ ≤ t τ
  have h : dot a K.t δ ≤ mass a fun τ => 2 * k * (K.κ τ * w τ) + t τ * e := mass_mono K.ferro.1.le fun τ => by
    --> τ : ZMod N  ⊢ K.t τ * δ τ ≤ 2 * k * (K.κ τ * w τ) + t τ * e
    have ⟨_, _, h⟩ := h τ
    --> left✝¹ : 0 ≤ δ τ;  left✝ : 0 ≤ w τ;  h : δ τ ≤ k * w τ + e
    have := (l τ).1.1
    --> this : 0 ≤ t τ
    linear_combination δ τ * (l τ).2 + t τ * h + k * w τ * (l τ).1.2
  rw [mass_add', mass_left, mass_right, ← dot_eq_mass] at h
  --> h : dot a K.t δ ≤ 2 * k * dot a K.κ w + mass a t * e
  linear_combination h + e * m / 2

theorem dot_t_cut (hδ : ∀ τ, 0 ≤ δ τ) (he : 0 ≤ e) : dot a K.t δ ≤ 2 * (dot a K.κ fun τ => max (δ τ - e) 0) + K.c₁ * e / 2 := by
  simpa using S.dot_t zero_le_one he fun τ => ⟨hδ τ, le_max_right (δ τ - e) 0, by linarith [le_max_left (δ τ - e) 0]⟩

theorem ddF_le {γ : ℝ} (γ0 : 0 ≤ γ) (h : K.ϑ ≤ 1e-4) (δ : ZMod N → ℝ) (x : ℝ) :
    ddF K γ δ x ≤ (1 - K.T) * (γ * x ^ 2 - dot a δ δ) - 0.9996 * dot a K.κ fun τ => (δ τ - x) ^ 2 := by
  have t := S.dot_t (e := 2 * x ^ 2) zero_le_two (by positivity) fun τ =>
    ⟨sq_nonneg (δ τ), sq_nonneg (δ τ - x), by linarith [sq_nonneg (δ τ - 2 * x)]⟩
  --> t : (dot a K.t fun τ => δ τ ^ 2) ≤ (2 * 2 * dot a K.κ fun τ => (δ τ - x) ^ 2) + K.c₁ * (2 * x ^ 2) / 2
  have := dot_nonneg K.ferro.1.le S.2 fun τ => sq_nonneg (δ τ - x)
  --> this : 0 ≤ dot a K.κ fun τ => (δ τ - x) ^ 2
  have := S.1
  --> this : 0 ≤ K.ϑ
  unfold ddF dT
  --> ⊢ (1 - K.T) * (γ * x ^ 2 - dot a δ δ) + K.ϑ * ((dot a K.t fun x => δ x ^ 2) - (K.c₁ + γ * K.X) * x ^ 2) - form K δ x ≤ …
  linear_combination K.ϑ * (t + γ * x ^ 2 * X_nonneg K) + kill_le_form S.1 δ x + 4 * (dot a K.κ fun τ => (δ τ - x) ^ 2) * h

theorem flux_cut (δ : ZMod N → ℝ) (he : 0 ≤ e) (hx : x ≤ (1 - 2 * K.ϑ) * e) : (1 - K.T) * dot a δ (above δ e) +
    (1 - 2 * K.ϑ) * (dot a K.κ fun τ => max (δ τ - e) 0) ≤ dot a (dR K δ x) (above δ e) := …  -- left out, as it's much like another proof

end Coop

/-- `K'` lies below `K` by `(δ, x)`. -/
structure Down (K K' : State 𝔉 a N) (δ : ZMod N → ℝ) (x : ℝ) : Prop where
  D : K'.D - K.D = -δ
  q : K'.q - K.q = x
  δ_nonneg : ∀ τ, 0 ≤ δ τ
  x_nonneg : 0 ≤ x
  top : 0 ≤ K.ϑ
  bot : 0 ≤ K'.ϑ

theorem down (hD : K'.D ≤ K.D) (hq : K.q ≤ K'.q) : 0 ≤ K.ϑ → 0 ≤ K'.ϑ → Down K K' (K.D - K'.D) (K'.q - K.q) :=
  .mk (neg_sub ..).symm rfl (sub_nonneg.2 hD) (sub_nonneg.2 hq)

namespace Down
variable (L : Down K K' δ x)
include L

theorem leg : (∀ s ∈ Icc 0 1, Signs (K.seg K' s)) → Leg K K' δ x := .mk L.1 L.2 L.3 L.4

theorem δ_eq (τ : ZMod N) : δ τ = K.D τ - K'.D τ := congrFun (neg_injective (L.D.symm.trans (neg_sub ..).symm)) τ

theorem mass_nonneg : 0 ≤ mass a δ := Chain.mass_nonneg K.ferro.1.le L.δ_nonneg

theorem rate_R (τ : ZMod N) : Rate (fun s => (K.seg K' s).R τ) fun s => dR (K.seg K' s) δ x τ :=
  (K.rate_R K' τ).congr fun s _ => by rw [L.D, L.q, dot_neg, dR, Pi.neg_apply]; ring

theorem rate_T : Rate (fun s => (K.seg K' s).T) fun s => dT (K.seg K' s) (K.γ K' s) δ x :=
  (K.rate_T K').congr fun s _ => by rw [L.D, L.q, dot_neg, dT, neg_neg]

theorem seg_ϑ (hs : s ∈ Icc 0 1) : K.ϑ + s * mass a δ - (K.seg K' s).ϑ ∈ Icc 0 (𝔉.Γ * (s * x)) := …  -- left out, as it's much like another proof

theorem ϑ : K.ϑ + mass a δ - K'.ϑ ∈ Icc 0 (𝔉.Γ * x) := by simpa only [one_mul, K.seg_one] using L.seg_ϑ unitInterval.one_mem

theorem ϑ_nonneg (hs : s ∈ Icc 0 1) : 0 ≤ (K.seg K' s).ϑ := (K.seg_ϑ K' hs).trans' ((convex_Ici (0 : ℝ)).add_smul_sub_mem L.top L.bot hs)

theorem seg_q (hs : s ∈ Icc 0 1) : (K.seg K' s).q ∈ Icc K.q K'.q :=
  have h := sub_nonneg.1 (L.q ▸ L.x_nonneg)
  lerp_mem (convex_Icc ..) ⟨le_rfl, h⟩ ⟨h, le_rfl⟩ s

theorem seg_D (s : ℝ) (τ : ZMod N) : (K.seg K' s).D τ ∈ Icc (K'.D τ) (K.D τ) :=
  have h := sub_nonneg.1 (L.δ_eq τ ▸ L.δ_nonneg τ)
  lerp_mem (convex_Icc ..) ⟨h, le_rfl⟩ ⟨le_rfl, h⟩ s

theorem lyapunov (α β g : ℝ) (h : ∀ s ∈ Icc 0 1, ∀ τ, μ ≤ α * (K.seg K' s).κ τ - β * (K.seg K' s).t τ)
    (hx : x = 0 ∨ ∀ s ∈ Icc 0 1, letI M := K.seg K' s
      g + α * (mass a M.κ + M.ϑ * M.c₁ + K.γ K' s * (M.Z - 1)) ≤ β * (M.c₁ + K.γ K' s * M.X)) :
    μ * mass a δ + g * x ≤ α * (K'.Q - K.Q) - β * (K'.T - K.T) := by
  have := (((K.rate_Q K').const_mul α).sub (L.rate_T.const_mul β)).le_sub (x := μ * mass a δ + g * x) unitInterval.one_mem fun s hs => by
    --> s : ℝ;  hs : s ∈ Ico 0 1
    --> ⊢ μ * mass a δ + g * x ≤ α * (-dot a (K.seg K' s).κ (K'.D - K.D) - (mass a (K.seg K' s).κ + (K.seg K' s).ϑ * (K.seg K' s).c₁ + K.γ K' s * ((K.seg K' s).Z - 1)) * (K'.q - K.q)) - β * dT (K.seg K' s) (K.γ K' s) δ x
    replace hs := Ico_subset_Icc_self hs
    --> hs : s ∈ Icc 0 1
    have l := mass_mono K.ferro.1.le fun τ => mul_le_mul_of_nonneg_right (h s hs τ) (L.δ_nonneg τ)
    --> l : (mass a fun τ => μ * δ τ) ≤ mass a fun τ => (α * (K.seg K' s).κ τ - β * (K.seg K' s).t τ) * δ τ
    rw [mass_left, ← dot_eq_mass, dot_sub', dot_left, dot_left] at l
    --> l : μ * mass a δ ≤ α * dot a (K.seg K' s).κ δ - β * dot a (K.seg K' s).t δ
    rw [L.D, L.q, dot_neg, dT]
    --> ⊢ μ * mass a δ + g * x ≤ α * (- -dot a (K.seg K' s).κ δ - … * x) - β * (dot a (K.seg K' s).t δ - ((K.seg K' s).c₁ + K.γ K' s * (K.seg K' s).X) * x)
    rcases hx with rfl | hx
    --> L : Down K K' δ 0
    --> ⊢ μ * mass a δ + g * 0 ≤ α * (- -dot a (K.seg K' s).κ δ - … * 0) - β * (dot a (K.seg K' s).t δ - … * 0)
    · linarith
    --> hx : ∀ s ∈ Icc 0 1, g + α * (mass a (K.seg K' s).κ + (K.seg K' s).ϑ * (K.seg K' s).c₁ + K.γ K' s * ((K.seg K' s).Z - 1)) ≤ β * ((K.seg K' s).c₁ + K.γ K' s * (K.seg K' s).X)
    · linarith [mul_le_mul_of_nonneg_left (hx s hs) L.x_nonneg]
  --> this : 1 * (μ * mass a δ + g * x) ≤ α * (K.seg K' 1).Q - β * (K.seg K' 1).T - (α * (K.seg K' 0).Q - β * (K.seg K' 0).T)
  rw [K.seg_zero, K.seg_one] at this
  --> this : 1 * (μ * mass a δ + g * x) ≤ α * K'.Q - β * K'.T - (α * K.Q - β * K.T)
  linarith

theorem R_le (h : x = 0 ∨ ∀ s ∈ Icc 0 1, ∀ τ, 0 ≤ (K.seg K' s).κ τ) (τ : ZMod N) : K'.R τ - K.R τ ≤ δ τ := by
  simpa only [K.seg_zero, K.seg_one, one_mul] using (L.rate_R τ).sub_le (x := δ τ) unitInterval.one_mem fun s hs =>
    have hs := Ico_subset_Icc_self hs
    (sub_le_self _ (h.elim (fun h => by simp [h]) fun h => mul_nonneg (h s hs τ) L.x_nonneg)).trans
      (sub_le_self _ (dot_nonneg K.ferro.1.le ((K.seg K' s).𝕃_nonneg τ · (L.ϑ_nonneg hs)) L.δ_nonneg))

theorem mass_R_le (h : x = 0) : mass a K'.R - mass a K.R ≤ dot a K'.R (above δ 0) - dot a K.R (above δ 0) := by
  rw [← mass_sub', ← dot_sub']
  --> ⊢ (mass a fun τ => K'.R τ - K.R τ) ≤ dot a (fun τ => K'.R τ - K.R τ) (above δ 0)
  exact mass_mono K.ferro.1.le fun τ => by unfold above; /-> τ : ZMod N  ⊢ K'.R τ - K.R τ ≤ (fun τ => K'.R τ - K.R τ) τ * if 0 < δ τ then 1 else 0 -/ split <;> linarith [L.R_le (.inl h) τ]

theorem leak (k0 : 0 ≤ k) (hw : ∀ τ, w τ = 0 ∨ δ τ = 0)
    (h : ∀ s ∈ Icc 0 1, (mass a fun τ => max (-(K.seg K' s).κ τ) 0) ≤ k * max (l + ((K.seg K' s).q - K'.q)) 0) :
    dot a K'.R (above w 0) - dot a K.R (above w 0) ≤ k * (l ^ 2 / 2) := by
  have := (Rate.dot (a := a) L.rate_R (above w 0)).le (((rate_affine (l - x) x).comp fun _ _ => deriv_pos_sq _).const_mul k) le_rfl
    unitInterval.one_mem fun s hs => by
      --> s : ℝ;  hs : s ∈ Ico 0 1  ⊢ dot a (dR (K.seg K' s) δ x) (above w 0) ≤ k * (max (l - x + s * x) 0 * x)
      replace hs := Ico_subset_Icc_self hs
      --> hs : s ∈ Icc 0 1
      have x0 := L.x_nonneg
      --> x0 : 0 ≤ x
      grw [show l - x + s * x = l + ((K.seg K' s).q - K'.q) by rw [K.seg_q K' hs, ← L.q]; ring, ← mul_assoc, ← h s hs, ← mass_right]
      --> ⊢ dot a (dR (K.seg K' s) δ x) (above w 0) ≤ mass a fun τ => max (-(K.seg K' s).κ τ) 0 * x
      refine mass_mono K.ferro.1.le fun τ => ?_
      --> τ : ZMod N  ⊢ dR (K.seg K' s) δ x τ * above w 0 τ ≤ max (-(K.seg K' s).κ τ) 0 * x
      simp only [above, dR]
      --> ⊢ ((δ τ - dot a ((K.seg K' s).𝕃 τ) δ - (K.seg K' s).κ τ * x) * if 0 < w τ then 1 else 0) ≤ max (-(K.seg K' s).κ τ) 0 * x
      split_ifs with h
      --> h : 0 < w τ
      --> ⊢ (δ τ - dot a ((K.seg K' s).𝕃 τ) δ - (K.seg K' s).κ τ * x) * 1 ≤ max (-(K.seg K' s).κ τ) 0 * x
      · linear_combination (hw τ).resolve_left h.ne' + x * le_max_left (-(K.seg K' s).κ τ) 0 +
          dot_nonneg K.ferro.1.le ((K.seg K' s).𝕃_nonneg τ · (L.ϑ_nonneg hs)) L.δ_nonneg
      --> h : ¬0 < w τ
      --> ⊢ (δ τ - dot a ((K.seg K' s).𝕃 τ) δ - (K.seg K' s).κ τ * x) * 0 ≤ max (-(K.seg K' s).κ τ) 0 * x
      · rw [mul_zero]; /-> ⊢ 0 ≤ max (-(K.seg K' s).κ τ) 0 * x -/ positivity
  --> this : dot a (K.seg K' 1).R (above w 0) - dot a (K.seg K' 0).R (above w 0) ≤ k * (max (l - x + 1 * x) 0 ^ 2 / 2) - k * (max (l - x + 0 * x) 0 ^ 2 / 2)
  rw [K.seg_zero, K.seg_one, one_mul, sub_add_cancel] at this
  --> this : dot a K'.R (above w 0) - dot a K.R (above w 0) ≤ k * (max l 0 ^ 2 / 2) - k * (max (l - x + 0 * x) 0 ^ 2 / 2)
  grw [this, sub_le_self _ (by positivity), max_le (le_abs_self l) (abs_nonneg l), sq_abs]

end Down

/-- What Kato's inequality says about `T` along a leg. -/
structure Kato (K K' : State 𝔉 a N) (δ : ZMod N → ℝ) (x e b : ℝ) : Prop where
  anti : ∀ s ≥ 0, ∀ t ∈ Icc s 1, (K.seg K' t).T ≤ (K.seg K' s).T + 4 * b
  by_q : ∀ g, (∀ s ∈ Icc 0 1, g ≤ K.γ K' s * (K.seg K' s).X) → K'.T + g * x ≤ K.T + 4 * b
  by_mass : ∀ g c, Leg K K' δ x → (∀ s ∈ Icc 0 1, g ≤ K.γ K' s * (K.seg K' s).X) → (∀ s ∈ Icc 0 1, (K.seg K' s).c₁ ≤ c) →
    K'.T + 0.05 * mass a δ + g * x ≤ K.T + 8 * b + (e - x) * c

theorem Kato.mem (h : Kato K K' δ x e b) (hs : s ∈ Icc 0 1) : (K.seg K' s).T ∈ Icc (K'.T - 4 * b) (K.T + 4 * b) := …  -- left out, as it's much like another proof

theorem Down.kato (L : Down K K' δ x) (C : ∀ s ∈ Icc 0 1, Coop 2 (K.seg K' s))
    (hη : η ∈ Icc (K.ϑ + mass a δ) (1 / 4)) (he : e ∈ Icc x (2 * x)) (hx : x ≤ (1 - 2 * η) * e)
    (hT : K.T ≤ 1 + 1.52587890625e-12) (hb : dot a K'.R (above δ e) - dot a K.R (above δ e) ≤ 1e-11) : Kato K K' δ x e 1.1e-11 := …  -- left out, as it's much like another proof

end QSK.Gap
end

section -- Gap.Max
/-! The maximiser of `F` on the region, and its optimality conditions. -/

namespace QSK.Gap

open Set Filter Topology Chain QSK.Path Concave

variable {a s x y q₂ : ℝ} {N : ℕ} [NeZero N] {𝔉 : Family} {K₀ K K' : State 𝔉 a N} {d 𝔣 : ZMod N → ℝ} {τ : ZMod N}

theorem Region.seg (B : Region 𝔣 q₂ K) (B' : Region 𝔣 q₂ K') (hs : s ∈ Icc 0 1) : Region 𝔣 q₂ (K.seg K' s) := by
  have mix {x y x' y' : ℝ} (h : x ≤ y) (h' : x' ≤ y') :=
    add_le_add (mul_le_mul_of_nonneg_left h (sub_nonneg.2 hs.2)) (mul_le_mul_of_nonneg_left h' hs.1)
  --> mix : ∀ {x y x' y' : ℝ}, x ≤ y → x' ≤ y' → (1 - s) * x + s * x' ≤ (1 - s) * y + s * y'
  have q := K.seg_q K' hs
  --> q : (K.seg K' s).q = K.q + s * (K'.q - K.q)
  refine ⟨⟨by linarith [mix B.q.1 B'.q.1], by linarith [mix B.q.2 B'.q.2]⟩, fun τ => ?_, by linarith [mix B.ϑ B'.ϑ, K.seg_ϑ K' hs]⟩
  --> τ : ZMod N  ⊢ 𝔣 τ ≤ (K.seg K' s).D τ + (K.seg K' s).q
  linarith [mix (B.D τ) (B'.D τ), show (K.seg K' s).D τ = _ from lerp_eq hs]

theorem eventually_nonneg (h0 : 0 ≤ y) (h : y ≤ 0 → 0 ≤ x) : ∀ᶠ s in 𝓝[>] 0, 0 ≤ y + s * x := by
  rcases le_or_gt y 0 with l | l
  --> l : y ≤ 0
  · exact eventually_nhdsWithin_of_forall fun s hs => add_nonneg h0 (mul_nonneg (le_of_lt hs) (h l))
  --> l : 0 < y
  · exact ((Continuous.tendsto' (by fun_prop) 0 y (by simp)).eventually_const_le l).filter_mono nhdsWithin_le_nhds

/-- The direction `(d, x)` points into the region. -/
structure Into (K : State 𝔉 a N) (𝔣 : ZMod N → ℝ) (q₂ : ℝ) (d : ZMod N → ℝ) (x : ℝ) : Prop where
  zero : ∀ τ, K.D τ ≤ 0 → 0 ≤ d τ
  contact : ∀ τ, K.D τ + K.q ≤ 𝔣 τ → 0 ≤ d τ + x
  lo : K.q ≤ 0.28 → 0 ≤ x
  hi : q₂ ≤ K.q → 0 ≤ -x
  ϑ : K.ϑ ≤ 0 → 0 ≤ -mass a d - 𝔉.Γ * max x 0

structure Best (K₀ : State 𝔉 a N) (𝔣 : ZMod N → ℝ) (q₂ : ℝ) (K : State 𝔉 a N) : Prop where
  S : Frame K₀ 𝔣 q₂
  box : Region 𝔣 q₂ K
  le : ∀ K' : State 𝔉 a N, Region 𝔣 q₂ K' → K'.F ≤ K.F

namespace Frame
variable (S : Frame K₀ 𝔣 q₂)
include S

theorem box : Region 𝔣 q₂ K₀ := 
  ⟨⟨by linarith [S.q₀_mem.1], by linarith [S.q₀_mem.2, S.q₂_mem.1]⟩, fun τ => by linarith [S.floor_lt τ], S.ϑ.ge⟩

theorem under : Under K₀ 𝔣 q₂ K₀ := ⟨S.box, le_rfl, le_rfl⟩

theorem exists_best : ∃ K, Best K₀ 𝔣 q₂ K := by
  obtain ⟨K, h, l⟩ := K₀.exists_max (C := 1) (Ω := (·.2.1) ⁻¹' Icc 0.28 q₂ ∩ {p | 𝔣 ≤ (p.1 · + p.2.1)} ∩ {p | 0 ≤ p.2.2 - mass a p.1})
    (((isClosed_Icc.preimage (by fun_prop)).inter (isClosed_le (by fun_prop) (by fun_prop))).inter (isClosed_le (by fun_prop) (by fun_prop)))
    (fun q h => (S.I q h.1).1) (fun M h => ⟨h.1.1, (sub_nonneg.1 h.2).trans M.c_lt.le⟩) ⟨⟨S.box.q, S.box.D⟩, S.box.ϑ⟩
  --> K : State 𝔉 a N
  --> h : (K.D, K.q, K.c) ∈ (fun x => x.2.1) ⁻¹' Icc 0.28 q₂ ∩ {p | 𝔣 ≤ fun x => p.1 x + p.2.1} ∩ {p | 0 ≤ p.2.2 - mass a p.1}
  --> l : ∀ (K_1 : State 𝔉 a N), (K_1.D, K_1.q, K_1.c) ∈ (fun x => x.2.1) ⁻¹' Icc 0.28 q₂ ∩ {p | 𝔣 ≤ fun x => p.1 x + p.2.1} ∩ {p | 0 ≤ p.2.2 - mass a p.1} → K_1.F ≤ K.F
  exact ⟨K, S, ⟨h.1.1, h.1.2, h.2⟩, fun K' B => l K' ⟨⟨B.q, B.D⟩, B.ϑ⟩⟩

theorem move (B : Region 𝔣 q₂ K) (I : Into K 𝔣 q₂ d x) : ∃ s > 0, ∃ K' : State 𝔉 a N, Region 𝔣 q₂ K' ∧ K'.D - K.D = (d · * s) ∧
    K'.q - K.q = s * x ∧ K.ϑ + s * (-mass a d - 𝔉.Γ * max x 0) ≤ K'.ϑ := by
  have ev {u v w : ℝ} (h0 : u ≤ v) (h : v ≤ u → 0 ≤ w) := eventually_nonneg (sub_nonneg.2 h0) (h ∘ sub_nonpos.1)
  --> ev : ∀ {u v w : ℝ}, u ≤ v → (v ≤ u → 0 ≤ w) → ∀ᶠ (s : ℝ) in 𝓝[>] 0, 0 ≤ v - u + s * w
  refine Eventually.exists (f := 𝓝[>] 0) ?_
  --> ⊢ ∀ᶠ (x_1 : ℝ) in 𝓝[>] 0, x_1 > 0 ∧ ∃ K', Region 𝔣 q₂ K' ∧ (K'.D - K.D = fun x => d x * x_1) ∧ K'.q - K.q = x_1 * x ∧ K.ϑ + x_1 * (-mass a d - 𝔉.Γ * max x 0) ≤ K'.ϑ
  filter_upwards [self_mem_nhdsWithin, eventually_all.2 fun τ => eventually_nonneg (K.ferro.3 τ) (I.zero τ),
    eventually_all.2 fun τ => ev (B.D τ) (I.contact τ), ev B.q.1 I.lo, ev B.q.2 I.hi, eventually_nonneg B.ϑ I.ϑ] with s hs h1 h2 h3 h4 h5
  --> s : ℝ;  hs : s ∈ Ioi 0;  h1 : ∀ (i : ZMod N), 0 ≤ K.D i + s * d i
  --> h2 : ∀ (i : ZMod N), 0 ≤ K.D i + K.q - 𝔣 i + s * (d i + x);  h3 : 0 ≤ K.q - 0.28 + s * x
  --> h4 : 0 ≤ q₂ - K.q + s * -x;  h5 : 0 ≤ K.ϑ + s * (-mass a d - 𝔉.Γ * max x 0)
  --> ⊢ s > 0 ∧ ∃ K', Region 𝔣 q₂ K' ∧ (K'.D - K.D = fun x => d x * s) ∧ K'.q - K.q = s * x ∧ K.ϑ + s * (-mass a d - 𝔉.Γ * max x 0) ≤ K'.ϑ
  have q : K.q + s * x ∈ Icc 0.28 q₂ := ⟨by linarith, by linarith⟩
  let K' : State 𝔉 a N := 𝔉.state _ _ ⟨K.ferro.1, K.ferro.2, h1⟩ (S.I _ q.1).1
  have e : K'.q - K.q = s * x := add_sub_cancel_left ..
  have ϑ : K.ϑ + s * (-mass a d - 𝔉.Γ * max x 0) ≤ K'.ϑ := by
    have : mass a K'.D = mass a K.D + s * mass a d := by rw [← mass_left, ← mass_add']; /-> ⊢ mass a K'.D = mass a fun τ => K.D τ + s * d τ -/ rfl
    unfold Site.ϑ
    --> ⊢ K.c - mass a K.D + s * (-mass a d - 𝔉.Γ * max x 0) ≤ K'.c - mass a K'.D
    rcases le_total x 0 with l | l
    --> l : x ≤ 0
    · rw [max_eq_right l]
      --> ⊢ K.c - mass a K.D + s * (-mass a d - 𝔉.Γ * 0) ≤ K'.c - mass a K'.D
      linarith [(c_sub_c (K := K') (K' := K) (by linarith [mul_nonpos_of_nonneg_of_nonpos (le_of_lt hs) l])).1]
    --> l : 0 ≤ x
    · rw [max_eq_left l]
      --> ⊢ K.c - mass a K.D + s * (-mass a d - 𝔉.Γ * x) ≤ K'.c - mass a K'.D
      linarith [e ▸ (c_sub_c (K := K) (K' := K') (by linarith [mul_nonneg (le_of_lt hs) l])).2]
  refine ⟨hs, K', ⟨q, fun τ => ?_, h5.trans ϑ⟩, funext fun τ => (add_sub_cancel_left ..).trans (mul_comm ..), e, ϑ⟩
  --> τ : ZMod N  ⊢ 𝔣 τ ≤ K'.D τ + K'.q
  linarith [h2 τ, show K'.D τ = K.D τ + s * d τ from rfl]

end Frame

theorem dot_single (f : ZMod N → ℝ) (τ : ZMod N) (x : ℝ) : dot a f (Pi.single τ x) = a * x * f τ := by
  simp [dot, Pi.single_apply, mul_assoc, mul_comm x]

theorem mass_single (τ : ZMod N) (x : ℝ) : mass a (Pi.single τ x) = a * x := by simp [mass]

theorem single_nonneg (h : 0 ≤ x) (τ τ' : ZMod N) : 0 ≤ (Pi.single τ x : ZMod N → ℝ) τ' := by
  rw [Pi.single_apply]; /-> ⊢ 0 ≤ if τ' = τ then x else 0 -/ positivity

theorem dot_sub (f g k : ZMod N → ℝ) : dot a f (fun τ => g τ - k τ) = dot a f g - dot a f k := by
  simp only [dot_eq_mass, mul_sub, mass_sub']

theorem dot_mul (f g : ZMod N → ℝ) (s : ℝ) : dot a f (g · * s) = dot a f g * s := by
  simp only [dot_eq_mass, ← mul_assoc, mass_right]

theorem R_neg (K : State 𝔉 a N) (τ : ZMod N) : K.R (-τ) + K.D (-τ) = K.R τ + K.D τ := by
  rw [State.R, State.R, sub_add_cancel, sub_add_cancel]
  --> ⊢ K.law.E (K.G (-τ)) = K.law.E (K.G τ)
  exact K.law.E_congr fun _ _ => corr_even ..

/-- The rate of `2F` along the zero mode. -/
theorem zero_mode (K : State 𝔉 a N) (h : ∀ τ, K.D τ ≤ d τ) : K.ϑ * (K.T - 1) ≤ K.Q - dot a K.R (above d 0) := by
  have : dot a K.R (above d 0) ≤ mass a K.R := mass_mono K.ferro.1.le fun τ => by
    --> τ : ZMod N  ⊢ K.R τ * above d 0 τ ≤ K.R τ
    unfold above State.R
    --> ⊢ ((K.law.E (K.G τ) - K.D τ) * if 0 < d τ then 1 else 0) ≤ K.law.E (K.G τ) - K.D τ
    split <;> linarith [K.law.E_nonneg fun h _ => K.G_nonneg τ h, h τ]
  linarith [K.mass_R]

namespace Best
variable (B : Best K₀ 𝔣 q₂ K)
include B

theorem towards (B' : Region 𝔣 q₂ K') : dot a K.R (K'.D - K.D) + K.Q * (K'.q - K.q) ≤ 0 := by
  have := (K.rate_F K').nonpos
  --> this : (∀ᶠ (s : ℝ) in 𝓝[>] 0, (K.seg K' s).F ≤ (K.seg K' 0).F) → (dot a (K.seg K' 0).R (K'.D - K.D) + (K.seg K' 0).Q * (K'.q - K.q)) / 2 ≤ 0
  rw [K.seg_zero] at this
  --> this : (∀ᶠ (s : ℝ) in 𝓝[>] 0, (K.seg K' s).F ≤ K.F) → (dot a K.R (K'.D - K.D) + K.Q * (K'.q - K.q)) / 2 ≤ 0
  linarith [this (mem_of_superset (Icc_mem_nhdsGT one_pos) fun s hs => B.le _ (B.box.seg B' hs))]

theorem dir (d : ZMod N → ℝ) (x : ℝ) (I : Into K 𝔣 q₂ d x) : dot a K.R d + K.Q * x ≤ 0 := by
  obtain ⟨s, hs, K', B', hD, hq, -⟩ := B.S.move B.box I
  --> s : ℝ;  hs : s > 0;  K' : State 𝔉 a N;  B' : Region 𝔣 q₂ K';  hD : K'.D - K.D = fun x => d x * s
  --> hq : K'.q - K.q = s * x
  have := B.towards B'
  --> this : dot a K.R (K'.D - K.D) + K.Q * (K'.q - K.q) ≤ 0
  rw [hD, hq, dot_mul] at this
  --> this : dot a K.R d * s + K.Q * (s * x) ≤ 0
  exact nonpos_of_mul_nonpos_left (by linarith) hs

theorem exchange (h0 : 0 < K.D τ) (h : 𝔣 τ < K.D τ + K.q) (τ' : ZMod N) (hx : x ∈ Icc 0 1) : x * K.R τ' ≤ K.R τ := by
  have l σ (h : σ ≠ τ) : 0 ≤ (Pi.single τ' x : ZMod N → ℝ) σ - (Pi.single τ 1 : ZMod N → ℝ) σ := by
    simpa [h] using single_nonneg hx.1 τ' σ
  have := B.dir _ 0 ⟨fun σ e => l σ (by rintro rfl; linarith), fun σ e => add_nonneg (l σ (by rintro rfl; linarith)) le_rfl,
    by simp, by simp, fun _ => by
      --> x✝ : K.ϑ ≤ 0  ⊢ 0 ≤ (-mass a fun σ => Pi.single τ' x σ - Pi.single τ 1 σ) - 𝔉.Γ * max 0 0
      rw [mass_sub', mass_single, mass_single, max_self]
      --> ⊢ 0 ≤ -(a * x - a * 1) - 𝔉.Γ * 0
      linarith [mul_le_of_le_one_right K.ferro.1.le hx.2]⟩
  --> this : (dot a K.R fun σ => Pi.single τ' x σ - Pi.single τ 1 σ) + K.Q * 0 ≤ 0
  rw [dot_sub, dot_single, dot_single] at this
  --> this : a * x * K.R τ' - a * 1 * K.R τ + K.Q * 0 ≤ 0
  exact le_of_mul_le_mul_left (by linarith) K.ferro.1

theorem R_nonneg (h : 𝔣 τ < K.D τ + K.q) : 0 ≤ K.R τ := by
  rcases lt_or_ge 0 (K.D τ) with l | l
  --> l : 0 < K.D τ
  · simpa using B.exchange l h 0 unitInterval.zero_mem
  --> l : K.D τ ≤ 0
  · exact sub_nonneg.2 (l.trans (K.law.E_nonneg fun h _ => K.G_nonneg τ h))

theorem even : K.D.Even := by
  have l τ : K.D τ ≤ K.D (-τ) := not_lt.1 fun h => by
    --> τ : ZMod N;  h : K.D (-τ) < K.D τ  ⊢ False
    linarith [B.exchange ((K.ferro.3 _).trans_lt h) (by linarith [B.box.D (-τ), B.S.floor_even τ]) (-τ) unitInterval.one_mem, R_neg K τ]
  exact fun τ => le_antisymm (by simpa using l (-τ)) (l τ)

theorem slack (h : K₀.q ≤ K.q) : K.ϑ * (1 - K.T) ≤ 0 := by
  rcases B.box.ϑ.eq_or_lt' with e | l
  --> e : K.ϑ = 0
  · simp [e]
  --> l : 0 < K.ϑ
  have := B.dir (fun _ => 1) (-1) ⟨by simp, by simp, fun _ => by linarith [B.S.q₀_mem.1], by simp, fun h => (h.not_gt l).elim⟩
  --> this : (dot a K.R fun x => 1) + K.Q * -1 ≤ 0
  simp only [dot_eq_mass, mul_one] at this
  --> this : (mass a fun τ => K.R τ) + K.Q * -1 ≤ 0
  linarith [K.mass_R]

theorem wide : 𝔉.Γ < mass a (above K.D 0) := (B.S.Γ.trans_lt B.S.wide).trans_le (mass_mono K.ferro.1.le fun τ => by
  --> ⊢ above 𝔣 q₂ τ ≤ above K.D 0 τ
  unfold above
  --> ⊢ (if q₂ < 𝔣 τ then 1 else 0) ≤ if 0 < K.D τ then 1 else 0
  split_ifs <;> linarith [B.box.D τ, B.box.q.2])

theorem into (h : K.q < q₂) (h0 : ∀ τ, 0 ≤ d τ) (l : mass a d ≤ mass a (above K.D 0) - 𝔉.Γ) :
    Into K 𝔣 q₂ (fun τ => d τ - above K.D 0 τ) 1 :=
  ⟨fun τ h => by simp [above, h.not_gt, h0], fun τ _ => by unfold above; split <;> linarith [h0 τ], by simp,
    fun l => (l.not_gt h).elim, fun _ => by rw [mass_sub', max_eq_left zero_le_one]; /-> ⊢ 0 ≤ -(mass a d - mass a (above K.D 0)) - 𝔉.Γ * 1 -/ linarith⟩

theorem R_nonpos (h : K.q < q₂) (τ : ZMod N) : K.R τ ≤ 0 := by
  have ha := K.ferro.1
  --> ha : 0 < a
  rcases B.box.ϑ.eq_or_lt' with e | l
  --> e : K.ϑ = 0
  · have w := sub_pos.2 B.wide
    --> w : 0 < mass a (above K.D 0) - 𝔉.Γ
    have := B.dir _ _ (B.into h (single_nonneg (div_pos w ha).le τ) (by rw [mass_single, mul_div_cancel₀ _ ha.ne']))
    --> this : (dot a K.R fun τ_1 => Pi.single τ ((mass a (above K.D 0) - 𝔉.Γ) / a) τ_1 - above K.D 0 τ_1) + K.Q * 1 ≤ 0
    rw [dot_sub, dot_single, mul_div_cancel₀ _ ha.ne'] at this
    --> this : (mass a (above K.D 0) - 𝔉.Γ) * K.R τ - dot a K.R (above K.D 0) + K.Q * 1 ≤ 0
    exact nonpos_of_mul_nonpos_right (by linarith [e ▸ zero_mode K fun _ => le_rfl]) w
  --> l : 0 < K.ϑ
  · have p := single_nonneg zero_le_one τ
    --> p : ∀ (τ' : ZMod N), 0 ≤ Pi.single τ 1 τ'
    have := B.dir _ 0 ⟨fun σ _ => p σ, by simp [p], by simp, by simp, fun h => (h.not_gt l).elim⟩
    --> this : dot a K.R (Pi.single τ 1) + K.Q * 0 ≤ 0
    exact nonpos_of_mul_nonpos_right (by linarith [dot_single (a := a) K.R τ 1]) ha

theorem ks (h : K.q < q₂) : K.T ≤ 1 := by
  by_contra! l
  --> l : 1 < K.T  ⊢ False
  obtain ⟨e, he, K', B', hD, hq, ϑ⟩ := B.S.move B.box (B.into h (d := 0) (fun _ => le_rfl) (by simpa [mass] using B.wide.le))
  --> e : ℝ;  he : e > 0;  K' : State 𝔉 a N;  B' : Region 𝔣 q₂ K'
  --> hD : K'.D - K.D = fun x => (0 x - above K.D 0 x) * e;  hq : K'.q - K.q = e * 1
  --> ϑ : K.ϑ + e * ((-mass a fun τ => 0 τ - above K.D 0 τ) - 𝔉.Γ * max 1 0) ≤ K'.ϑ
  have p : 0 < K'.ϑ := (add_pos_of_nonneg_of_pos B.box.ϑ (mul_pos he (by simpa [mass] using B.wide))).trans_le ϑ
  obtain ⟨w, w0, w1⟩ : ∃ w > 0, 1 + w < K.T := ⟨(K.T - 1) / 2, by linarith, by linarith⟩
  have := ((K.rate_T K').1 0 unitInterval.zero_mem).eventually_const_le (u := 1 + w) (by simpa only [K.seg_zero])
  --> this : ∀ᶠ (a_1 : ℝ) in 𝓝[Icc 0 1] 0, 1 + w ≤ (K.seg K' a_1).T
  replace := this.and eventually_mem_nhdsWithin
  --> this : ∀ᶠ (x : ℝ) in 𝓝[Icc 0 1] 0, 1 + w ≤ (K.seg K' x).T ∧ x ∈ Icc 0 1
  rw [nhdsWithin_Icc_eq_nhdsGE one_pos] at this
  --> this : ∀ᶠ (x : ℝ) in 𝓝[≥] 0, 1 + w ≤ (K.seg K' x).T ∧ x ∈ Icc 0 1
  obtain ⟨t, t0, ht⟩ := nhdsGE_basis_Icc.eventually_iff.1 this
  --> t : ℝ;  t0 : 0 < t;  ht : ∀ ⦃x : ℝ⦄, x ∈ Icc 0 t → 1 + w ≤ (K.seg K' x).T ∧ x ∈ Icc 0 1
  have t1 := (ht ⟨t0.le, le_rfl⟩).2
  --> t1 : t ∈ Icc 0 1
  have := ((Rate.id.mul .id).const_mul (e * K'.ϑ * w / 4)).le (K.rate_F K') le_rfl t1 fun s hs => by
    --> s : ℝ;  hs : s ∈ Ico 0 t
    --> ⊢ e * K'.ϑ * w / 4 * (1 * s + s * 1) ≤ (dot a (K.seg K' s).R (K'.D - K.D) + (K.seg K' s).Q * (K'.q - K.q)) / 2
    obtain ⟨T, hs⟩ := ht ⟨hs.1, hs.2.le⟩
    --> T : 1 + w ≤ (K.seg K' s).T;  hs : s ∈ Icc 0 1
    have : s * K'.ϑ * w ≤ _ := (mul_le_mul (by linarith [K.seg_ϑ K' hs, mul_le_of_le_one_left B.box.ϑ hs.2])
      (by linarith) w0.le (B.box.seg B' hs).ϑ).trans (zero_mode (d := K.D) (K.seg K' s) fun τ => (lerp_eq hs).trans_le (by
        --> τ : ZMod N  ⊢ K.D τ + s * (K'.D τ - K.D τ) ≤ K.D τ
        rw [← Pi.sub_apply, hD]
        --> ⊢ K.D τ + s * (fun x => (0 x - above K.D 0 x) * e) τ ≤ K.D τ
        simpa using mul_nonneg hs.1 (show 0 ≤ above K.D 0 τ * e by unfold above; /-> ⊢ 0 ≤ (if 0 < K.D τ then 1 else 0) * e -/ positivity)))
    --> this : s * K'.ϑ * w ≤ (K.seg K' s).Q - dot a (K.seg K' s).R (above K.D 0)
    rw [hD, hq, dot_mul, dot_sub, show dot a (K.seg K' s).R 0 = 0 by simp [dot]]
    --> ⊢ e * K'.ϑ * w / 4 * (1 * s + s * 1) ≤ ((0 - dot a (K.seg K' s).R (above K.D 0)) * e + (K.seg K' s).Q * (e * 1)) / 2
    linarith [mul_le_mul_of_nonneg_left this he.le]
  --> this : e * K'.ϑ * w / 4 * (t * t) - e * K'.ϑ * w / 4 * (0 * 0) ≤ (K.seg K' t).F - (K.seg K' 0).F
  rw [K.seg_zero] at this
  --> this : e * K'.ϑ * w / 4 * (t * t) - e * K'.ϑ * w / 4 * (0 * 0) ≤ (K.seg K' t).F - K.F
  linarith [B.le _ (B.box.seg B' t1), show 0 < e * K'.ϑ * w * t * t by positivity]

end Best

end QSK.Gap
end

section -- Gap.Bend
/-! States below the reference: go first along `ϑ = 0`, then down at fixed `q`. -/

namespace QSK.Gap

open Set Chain QSK.Path Concave

variable {a c s q₂ : ℝ} {N : ℕ} [NeZero N] {𝔉 : Family} {K₀ K B M : State 𝔉 a N} {𝔣 : ZMod N → ℝ} {τ : ZMod N}

theorem Under.seg (U : Under K₀ 𝔣 q₂ K) (U' : Under K₀ 𝔣 q₂ M) (hs : s ∈ Icc 0 1) : Under K₀ 𝔣 q₂ (K.seg M s) :=
  ⟨U.1.seg U'.1 hs, fun τ => lerp_mem (convex_Iic _) (U.2 τ) (U'.2 τ) s, lerp_mem (convex_Ici _) U.3 U'.3 s⟩

theorem seg_q_eq (e : K.q = M.q) (s : ℝ) : (K.seg M s).q = M.q := lerp_mem (convex_singleton _) e rfl s

variable (S : Frame K₀ 𝔣 q₂)
include S

theorem Frame.γ_eq (h : K₀.q ≤ (K.seg M s).q) : K.γ M s = 𝔉.Γ := (K.γ_mem M s).2.antisymm ((S.lo _ h).trans (K.γ_mem M s).1)

theorem Frame.χ_le (c0 : 0 < c) (h : c⁻¹ + depth K₀ K + max (K.c - K₀.c) 0 ≤ 0.595 + K.ϑ) : K.χ 0 ≤ c := by
  have l := Site.inv_z_le (K := K.toSite) (K' := K₀.toSite) le_rfl
  --> l : (K₀.z 0)⁻¹ ≤ (K.z 0)⁻¹ + ((mass a fun τ => max (K₀.D τ - K.D τ) 0) + (K.c - K₀.c))
  grw [Site.inv_z, Site.inv_z, S.ϑ, Site.χ, K₀.y_zero, ← inv_anti₀ (K₀.ferro.susc_pos 0) S.susc] at l
  --> l : 1.68⁻¹ - 0 ≤ (K.χ 0)⁻¹ - K.ϑ + ((mass a fun τ => max (K₀.D τ - K.D τ) 0) + (K.c - K₀.c))
  unfold depth at h
  --> h : c⁻¹ + ((mass a fun τ => max (K₀.D τ - K.D τ) 0) + min (K.c - K₀.c) 0) + max (K.c - K₀.c) 0 ≤ 0.595 + K.ϑ
  exact (inv_le_inv₀ c0 (K.χ_pos 0)).1 (by linarith [min_add_max (K.c - K₀.c) 0])

namespace Under
variable (U : Under K₀ 𝔣 q₂ M)
include U

theorem c_eq : M.c - K₀.c = -(𝔉.Γ * (M.q - K₀.q)) := by
  have := (K₀.rate_c M).sub_le (x := -(𝔉.Γ * (M.q - K₀.q))) unitInterval.one_mem fun s hs => by
    --> s : ℝ;  hs : s ∈ Ico 0 1  ⊢ -(K₀.γ M s * (M.q - K₀.q)) ≤ -(𝔉.Γ * (M.q - K₀.q))
    rw [S.γ_eq (S.under.seg U (Ico_subset_Icc_self hs)).3]
  --> this : (K₀.seg M 1).c - (K₀.seg M 0).c ≤ 1 * -(𝔉.Γ * (M.q - K₀.q))
  rw [K₀.seg_zero, K₀.seg_one] at this
  --> this : M.c - K₀.c ≤ 1 * -(𝔉.Γ * (M.q - K₀.q))
  linarith [(c_sub_c U.3).2]

theorem ϑ_eq : M.ϑ = mass a K₀.D - mass a M.D - 𝔉.Γ * (M.q - K₀.q) := by
  linear_combination (norm := (unfold Site.ϑ; ring1)) U.c_eq S + S.ϑ

theorem depth_eq : depth K₀ M = M.ϑ := by
  simp only [depth, max_eq_left (sub_nonneg.2 (U.2 _)), min_eq_left (sub_nonpos.2 (sub_nonneg.1 (c_sub_c U.3).1))]
  --> ⊢ (mass a fun τ => K₀.D τ - M.D τ) + (M.c - K₀.c) = M.ϑ
  rw [mass_sub', U.c_eq S, U.ϑ_eq S, ← sub_eq_add_neg]

theorem seg_ϑ (U' : Under K₀ 𝔣 q₂ B) (h : B.ϑ = 0) (hs : s ∈ Icc 0 1) : (B.seg M s).ϑ = s * M.ϑ := by
  simp only [(U'.seg U hs).ϑ_eq S, B.seg_q M hs, B.seg_D M hs, Pi.add_def, Pi.smul_apply, Pi.sub_apply, smul_eq_mul]
  --> ⊢ (mass a K₀.D - mass a fun i => B.D i + s * (M.D i - B.D i)) - 𝔉.Γ * (B.q + s * (M.q - B.q) - K₀.q) = s * M.ϑ
  msplit
  --> ⊢ mass a K₀.D - (mass a B.D + s * (mass a M.D - mass a B.D)) - 𝔉.Γ * (B.q + s * (M.q - B.q) - K₀.q) = s * M.ϑ
  linear_combination (1 - s) * (h - U'.ϑ_eq S) - s * U.ϑ_eq S

theorem seg_ϑ_le (U' : Under K₀ 𝔣 q₂ B) (h : B.ϑ = 0) (hs : s ∈ Icc 0 1) : (B.seg M s).ϑ ≤ M.ϑ :=
  (U.seg_ϑ S U' h hs).trans_le (mul_le_of_le_one_left U.ϑ hs.2)

theorem leg : Down K₀ M (K₀.D - M.D) (M.q - K₀.q) := down U.2 U.3 S.ϑ.ge U.ϑ

theorem bend : ∃ B δ, Under K₀ 𝔣 q₂ B ∧ B.ϑ = 0 ∧ B.q = M.q ∧ mass a δ = M.ϑ ∧ Down B M δ 0 := by
  obtain ⟨D, m, e⟩ := (convex_Icc (𝕜 := ℝ) M.D K₀.D).isPreconnected.intermediate_value (f := fun D => mass a D) ⟨le_rfl, U.2⟩ ⟨U.2, le_rfl⟩
    (Continuous.continuousOn (by fun_prop)) ⟨sub_nonneg.1 U.ϑ, (sub_nonneg.1 (c_sub_c U.3).1).trans (sub_nonpos.1 S.ϑ.le)⟩
  --> D : ZMod N → ℝ;  m : D ∈ Icc M.D K₀.D;  e : (fun D => mass a D) D = M.c
  let B : State 𝔉 a N := { M with D := D, ferro := ⟨M.ferro.1, M.ferro.2, fun τ => (M.ferro.3 τ).trans (m.1 τ)⟩ }
  have ϑ : B.ϑ = 0 := sub_eq_zero.2 e.symm
  exact ⟨B, _, ⟨⟨U.q, fun τ => (U.D τ).trans (add_le_add_left (m.1 τ) _), ϑ.ge⟩, m.2, U.3⟩, ϑ, rfl,
    (mass_sub' ..).trans (congrArg (· - _) e), sub_self M.q ▸ down (K := B) m.1 le_rfl ϑ.ge U.ϑ⟩

variable (H : Shallow K₀ 𝔣 q₂)
include H

theorem coop (h : M.ϑ ≤ 0.002) : Coop 1.7 M := Gap.coop U.ϑ (H.n M U.1 (U.depth_eq S ▸ h)) <| S.χ_le (by norm_num) <| by
  --> ⊢ 1.7⁻¹ + depth K₀ M + max (M.c - K₀.c) 0 ≤ 0.595 + M.ϑ
  rw [U.depth_eq S, max_eq_right (by linarith [(c_sub_c U.3).1])]
  --> ⊢ 1.7⁻¹ + M.ϑ + 0 ≤ 0.595 + M.ϑ
  norm_num

theorem seg_coop (h : M.ϑ ≤ 0.002) (hs : s ∈ Icc 0 1) : Coop 1.7 (K₀.seg M s) :=
  (S.under.seg U hs).coop S H ((U.seg_ϑ_le S S.under S.ϑ hs).trans h)

theorem R_le (τ : ZMod N) : M.R τ + M.D τ ≤ K₀.R τ + K₀.D τ := by
  obtain ⟨B, δ, V, ϑ, -, -, L⟩ := U.bend S
  --> B : State 𝔉 a N;  δ : ZMod N → ℝ;  V : Under K₀ 𝔣 q₂ B;  ϑ : B.ϑ = 0;  L : Down B M δ 0
  linarith [L.R_le (.inl rfl) τ, L.δ_eq τ, (V.leg S).δ_eq τ, (V.leg S).R_le (.inr fun s hs => (V.seg_coop S H (by linarith) hs).2) τ]

theorem flat (h : M.ϑ = 0) : 0.45 * (M.q - K₀.q) - 1.2e-7 ≤ 1 - M.T + 1.7 * M.Q := by
  have := (U.leg S).lyapunov (μ := 0) 1.7 1 0.45 (fun s hs τ => by linarith [(U.seg_coop S H (by linarith) hs).t_le_κ τ]) <| .inr fun s hs => by
    --> s : ℝ;  hs : s ∈ Icc 0 1
    --> ⊢ 0.45 + 1.7 * (mass a (K₀.seg M s).κ + (K₀.seg M s).ϑ * (K₀.seg M s).c₁ + K₀.γ M s * ((K₀.seg M s).Z - 1)) ≤ 1 * ((K₀.seg M s).c₁ + K₀.γ M s * (K₀.seg M s).X)
    have V := S.under.seg U hs
    --> V : Under K₀ 𝔣 q₂ (K₀.seg M s)
    have ϑ := (U.seg_ϑ S S.under S.ϑ hs).trans (mul_eq_zero_of_right s h)
    --> ϑ : (K₀.seg M s).ϑ = 0
    have d := drift ϑ (H.n _ V.1 (by linarith [V.depth_eq S])) (H.u _ V (by linarith))
    --> d : 1.7 * mass a (K₀.seg M s).κ - (K₀.seg M s).c₁ ≤ 0.55 ∧ 1.7 * (K₀.seg M s).T ≤ (K₀.seg M s).X + 0.73
    rw [S.γ_eq V.3, State.Z_eq, ϑ]
    --> ⊢ 0.45 + 1.7 * (mass a (K₀.seg M s).κ + 0 * (K₀.seg M s).c₁ + 𝔉.Γ * ((K₀.seg M s).T + 0 * (K₀.seg M s).X - 1)) ≤ 1 * ((K₀.seg M s).c₁ + 𝔉.Γ * (K₀.seg M s).X)
    linarith [d.1, mul_le_mul_of_nonneg_left d.2 (Γ_nonneg M), S.le_Γ]
  --> this : 0 * mass a (K₀.D - M.D) + 0.45 * (M.q - K₀.q) ≤ 1.7 * (M.Q - K₀.Q) - 1 * (M.T - K₀.T)
  linarith [le_of_abs_le S.T, S.R, neg_abs_le K₀.Q, mass_nonneg M.ferro.1.le fun τ => abs_nonneg (K₀.R τ)]

theorem gap (h : ∀ K, Under K₀ 𝔣 q₂ K → K.q = M.q → K.ϑ ≤ M.ϑ → ∀ τ, K.t τ + c ≤ 1.7 * K.κ τ) :
    0.45 * (M.q - K₀.q) + c * M.ϑ - 1.2e-7 ≤ (1 - M.T) * (1 - 1.7 * M.ϑ) + 1.7 * mass a M.R := by
  obtain ⟨B, δ, V, ϑ, q, m, L⟩ := U.bend S
  --> B : State 𝔉 a N;  δ : ZMod N → ℝ;  V : Under K₀ 𝔣 q₂ B;  ϑ : B.ϑ = 0;  q : B.q = M.q
  --> m : mass a δ = M.ϑ;  L : Down B M δ 0
  have := L.lyapunov (μ := c) 1.7 1 0 (fun s hs τ => by linarith [h _ (V.seg U hs) (seg_q_eq q s) (U.seg_ϑ_le S V ϑ hs) τ]) (.inl rfl)
  --> this : c * mass a δ + 0 * 0 ≤ 1.7 * (M.Q - B.Q) - 1 * (M.T - B.T)
  linarith [m ▸ this, V.flat S H ϑ, M.mass_R]

theorem gap₀ (h : M.ϑ ≤ 0.002) : 0.45 * (M.q - K₀.q) - 1.2e-7 ≤ (1 - M.T) * (1 - 1.7 * M.ϑ) + 1.7 * mass a M.R := by
  linarith [U.gap (c := 0) S H fun K V _ l τ => (add_zero _).trans_le ((V.coop S H (l.trans h)).t_le_κ τ)]

end Under

end QSK.Gap
end

section -- Tube.Main
/-! The hypotheses of `Gap.F_le` about single states. -/

namespace QSK.Tube

open MeasureTheory Set Many Chain Numerics QSK.Path Concave Calm Gap

variable {a b c d q : ℝ} {η : ℝ × ℝ} {N j l : ℕ} [NeZero N] {𝔉 : Family} {K₀ K : State 𝔉 a N} {L : ℝ → Steps} {hP : Parisi.Facts}

theorem Enc.mass_le (E : Enc K j l) : (mass a fun τ => max (-K.κ τ) 0) ≤ tube_v j l 4 / 2 * (1 / tube_zeta j l) := by
  have v := (E.v_mem 4).1
  --> v : 0 ≤ tube_v j l 4
  grw [← E.z, ← Local.χ_le_z _ E.ϑ, ← K.mass_G, ← mass_left]
  --> ⊢ (mass a fun τ => max (-K.κ τ) 0) ≤ mass a fun τ => tube_v j l 4 / 2 * K.G τ 0
  refine mass_mono K.ferro.1.le fun τ => max_le ?_ (by positivity [K.G_nonneg τ 0])
  --> τ : ZMod N  ⊢ -K.κ τ ≤ tube_v j l 4 / 2 * K.G τ 0
  rw [State.κ]
  --> ⊢ -((∫ (h : ℝ) in Ioi 0, K.n h * K.g τ h) / 2) ≤ tube_v j l 4 / 2 * K.G τ 0
  imerge
  --> ⊢ ∫ (a_1 : ℝ) in Ioi 0, -(K.n a_1 * K.g τ a_1 / 2) ≤ tube_v j l 4 / 2 * K.G τ 0
  exact integral_le_of_deriv (fun h => (K.deriv_G τ h).const_mul (-tube_v j l 4 / 2))
    (fun h h0 => by linear_combination mul_le_mul_of_nonneg_left (E.n_ge h0.le) (K.g_nonneg τ h0.le) / 2)
    fun h _ => by linear_combination tube_v j l 4 / 2 * K.G_nonneg τ h

namespace Column
variable (C : Column hP L K₀ K j)
include C

theorem level (hl : l < 5) (h : depth K₀ K ≤ tube_d l 0) : Enc K j l :=
  C.enc h ((sub_le_self _ C.R.ϑ).trans (h.trans (C.S.facts.2.2.2.2.1.1 l hl))) (by omega)

theorem shallow (h : depth K₀ K ≤ 0.002) : Enc K j 0 := C.level (by decide) (h.trans C.S.facts.2.2.2.2.1.2.1.1)

theorem n (h : depth K₀ K ≤ 0.002) (x : ℝ) (x0 : 0 < x) : 0 ≤ K.n x :=
  (neg_nonneg.2 (C.S.facts.2.2.2.2.2.1 j C.lt).1).trans ((C.shallow h).n_ge x0.le)

variable (U : Under K₀ (Floor.𝔣 a) 0.403 K)
include U

theorem under (hl : l < 7) (h : K.ϑ ≤ d) (H : d ≤ tube_d l 0 ∧ 0 ≤ tube_d l 1) : Enc K j l :=
  have e := U.depth_eq C.S.frame
  C.enc (e ▸ h.trans H.1) ((sub_eq_zero.2 e).trans_le H.2) hl

theorem deep : Enc K j 6 := C.under U (by decide) (C.S.frame.ϑ_le K U) C.S.facts.2.2.2.2.1.2.2.2

theorem gain (τ : ZMod N) : K.t τ + tube_deep j ≤ 1.7 * K.κ τ := (C.deep U).gain (C.S.frame.χ_le (by norm_num) (by
  --> ⊢ 1.7⁻¹ + depth K₀ K + max (K.c - K₀.c) 0 ≤ 0.595 + K.ϑ
  grw [U.depth_eq C.S.frame, C.S.c_sub (sub_nonpos.2 U.3)]; norm_num)) τ

end Column

namespace Setup
variable (S : Setup hP L K₀)
include S

theorem column (hq : q ∈ Icc 0.28 0.403) : ∃ j < 60, q - K₀.q ∈ Icc (tube_x j) (tube_x (j + 1)) :=
  S.q_eq ▸ exists_index 59 (le_sub_iff_add_le'.2 (S.facts.2.2.2.1.1.trans hq.1)) (sub_le_iff_le_add'.2 (hq.2.trans S.facts.2.2.2.1.2))

theorem deep (hd : d ∈ Ioc 0.002 0.5) : Deep K₀ (Floor.𝔣 a) 0.403 d := by
  obtain ⟨⟨-, ⟨-, top⟩, -⟩, -, left, right, -⟩ := S.facts.2.2.2.2
  --> top : 0.5 ≤ tube_d 4 0
  --> left : ∀ l < 4, 0 ≤ tube_d l 2 ∧ 0 ≤ tube_d l 3 ∧ tube_d l 3 * tube_d l 4 ^ 2 / 2 + 5e-8 ≤ tube_d l 2 * tube_level l ∧ ∀ j < 60, 0 < tube_x j ∨ tube_v j (l + 1) 4 / 2 * (1 / tube_zeta j (l + 1)) ≤ tube_d l 3 * max (tube_d l 4 + tube_x j) 0
  --> right : ∀ j < 60, tube_x (j + 1) < 0 ∨ 0 ≤ tube_deep j ∧ (∀ l < 4, 3e-5 ≤ 0.45 * max (tube_x j) 0 + tube_gain j l ∧ (0 < tube_x j ∨ tube_d l 2 ≤ tube_gain j l)) ∧ (∀ i < 1000, tube_sh j 6 i * tube_ph j 6 i ≤ 1.5 ∧ 2.002 * max (tube_N j 3 i) (tube_N j 3 (i + 1)) ≤ tube_n j 5 i) ∧ 0.145 - 2.03 * max (tube_x j) 0 ≤ tube_sum j 5 3 ∧ 1 - 0.9996 * tube_v j 5 3 ≤ 3e-2 + 3.34 * max (tube_x j) 0
  obtain ⟨l, hl, d0, d1 : d ≤ tube_d (l + 1) 0⟩ := exists_index (f := tube_level) 3 hd.1.le (hd.2.trans top)
  --> l : ℕ;  hl : l < 3 + 1;  d0 : tube_level l ≤ d;  d1 : d ≤ tube_d (l + 1) 0
  obtain ⟨μ0, k0, room, left⟩ := left l hl
  --> μ0 : 0 ≤ tube_d l 2;  k0 : 0 ≤ tube_d l 3
  --> room : tube_d l 3 * tube_d l 4 ^ 2 / 2 + 5e-8 ≤ tube_d l 2 * tube_level l
  --> left : ∀ j < 60, 0 < tube_x j ∨ tube_v j (l + 1) 4 / 2 * (1 / tube_zeta j (l + 1)) ≤ tube_d l 3 * max (tube_d l 4 + tube_x j) 0
  have κ {K j} (C : Column hP L K₀ K j) (h : depth K₀ K ≤ d) τ := (min_le_left _ 0).trans ((C.level (by omega) (h.trans d1)).le_κ τ)
  --> κ : ∀ {K : State 𝔉 a N} {j : ℕ}, Column hP L K₀ K j → depth K₀ K ≤ d → ∀ (τ : ZMod N), min (tube_sum j (l + 1) 0) 0 ≤ K.κ τ
  have mono {j} (c : 0 ≤ tube_deep j) : tube_gain j l ≤ tube_deep j * d + min (tube_sum j (l + 1) 0) 0 * (1 - 1.7 * d) :=
    add_le_add (by gcongr) (mul_le_mul_of_nonpos_left (by gcongr) (min_le_right ..))
  have q0 : K₀.q ∈ Icc 0.28 0.403 := S.frame.box.q
  refine ⟨⟨_, k0, tube_d l 2, tube_d l 4, by linear_combination room + tube_d l 2 * d0, fun K U e h τ => ?_, fun K R h e => ?_⟩, fun q hq => ?_⟩
  --> K : State 𝔉 a N;  U : Under K₀ (Floor.𝔣 a) 0.403 K;  e : K.q = K₀.q;  h : K.ϑ ≤ d;  τ : ZMod N
  --> ⊢ tube_d l 2 ≤ K.κ τ - d * K.t τ
  · obtain ⟨j, hj, x⟩ := S.column U.q
    --> j : ℕ;  hj : j < 60;  x : K.q - K₀.q ∈ Icc (tube_x j) (tube_x (j + 1))
    have C := Column.mk S U.1 hj x
    --> C : Column hP L K₀ K j
    rw [e, sub_self] at x
    --> x : 0 ∈ Icc (tube_x j) (tube_x (j + 1))
    obtain ⟨c, H, -⟩ := (right j hj).resolve_left x.2.not_gt
    --> c : 0 ≤ tube_deep j
    --> H : ∀ l < 4, 3e-5 ≤ 0.45 * max (tube_x j) 0 + tube_gain j l ∧ (0 < tube_x j ∨ tube_d l 2 ≤ tube_gain j l)
    have : 0 ≤ d := by linear_combination hd.1
    have : 0 ≤ 1 - 1.7 * d := by linear_combination 1.7 * hd.2
    linear_combination (H l hl).2.resolve_left x.1.not_gt + mono c + d * C.gain U τ + (1 - 1.7 * d) * κ C (U.depth_eq S.frame ▸ h) τ
  --> K : State 𝔉 a N;  R : Region (Floor.𝔣 a) 0.403 K;  h : K.q ≤ K₀.q;  e : depth K₀ K = d
  --> ⊢ (mass a fun τ => max (-K.κ τ) 0) ≤ tube_d l 3 * max (tube_d l 4 + (K.q - K₀.q)) 0
  · obtain ⟨j, hj, x⟩ := S.column R.q
    --> j : ℕ;  hj : j < 60;  x : K.q - K₀.q ∈ Icc (tube_x j) (tube_x (j + 1))
    grw [(Column.level ⟨S, R, hj, x⟩ (by omega) (e.trans_le d1)).mass_le, (left j hj).resolve_left (x.1.trans (sub_nonpos.2 h)).not_gt, x.1]
  --> q : ℝ;  hq : q ∈ Ioo K₀.q 0.403
  --> ⊢ ∃ η ≥ 0, ∃ c, η * (1 - 1.7 * d) + 2e-5 ≤ 0.45 * (q - K₀.q) + c * d ∧ (∀ (K : State 𝔉 a N), Under K₀ (Floor.𝔣 a) 0.403 K → K.q = q → K.ϑ ≤ d → ∀ (τ : ZMod N), K.t τ + c ≤ 1.7 * K.κ τ) ∧ ∀ (K : State 𝔉 a N), Region (Floor.𝔣 a) 0.403 K → K.q = q → depth K₀ K = d → ∀ (τ : ZMod N), -η ≤ K.κ τ
  · obtain ⟨j, hj, x⟩ := S.column ⟨q0.1.trans hq.1.le, hq.2.le⟩
    --> j : ℕ;  hj : j < 60;  x : q - K₀.q ∈ Icc (tube_x j) (tube_x (j + 1))
    have x0 := sub_nonneg.2 hq.1.le
    --> x0 : 0 ≤ q - K₀.q
    obtain ⟨c, H, -⟩ := (right j hj).resolve_left (x0.trans x.2).not_gt
    --> c : 0 ≤ tube_deep j
    --> H : ∀ l < 4, 3e-5 ≤ 0.45 * max (tube_x j) 0 + tube_gain j l ∧ (0 < tube_x j ∨ tube_d l 2 ≤ tube_gain j l)
    exact ⟨-min (tube_sum j (l + 1) 0) 0, neg_nonneg.2 (min_le_right ..), tube_deep j, by linear_combination (H l hl).1 + mono c + 0.45 * max_le x.1 x0,
      fun K U e _ => Column.gain ⟨S, U.1, hj, e ▸ x⟩ U, fun K R e h τ => (neg_neg _).trans_le (κ ⟨S, R, hj, e ▸ x⟩ h.le τ)⟩

theorem steep : Steep K₀ (Floor.𝔣 a) 0.403 (0.403 - K₀.q) 0.145 2.03 0.03 3.34 := by
  have q := S.frame.q₀_mem.1
  --> q : 0.3428 ≤ K₀.q
  refine ⟨by norm_num, max_le (by linarith) (by linarith), fun K U h => ?_, fun K U h => ?_⟩
  --> K : State 𝔉 a N;  U : Under K₀ (Floor.𝔣 a) 0.403 K;  h : K.ϑ ≤ 1e-4
  --> ⊢ 0.145 - 2.03 * (K.q - K₀.q) ≤ ∫ (h : ℝ) in Ioi 0, K.n h * max (-K.χ' h / 2 - 1.05 * K.m h * K.z h) 0
  all_goals
    obtain ⟨j, hj, x⟩ := S.column U.q
    have x0 := sub_nonneg.2 U.3
    obtain ⟨-, -, H, J, T⟩ := (S.facts.2.2.2.2.2.2.2.1 j hj).resolve_left (x0.trans x.2).not_gt
    have E := Column.under ⟨S, U.1, hj, x⟩ U (by decide) h S.facts.2.2.2.2.1.2.2.1
    grw [← max_le x.1 x0]
  --> j : ℕ;  hj : j < 60;  x : K.q - K₀.q ∈ Icc (tube_x j) (tube_x (j + 1));  x0 : 0 ≤ K.q - K₀.q
  --> H : ∀ i < 1000, tube_sh j 6 i * tube_ph j 6 i ≤ 1.5 ∧ 2.002 * max (tube_N j 3 i) (tube_N j 3 (i + 1)) ≤ tube_n j 5 i
  --> J : 0.145 - 2.03 * max (tube_x j) 0 ≤ tube_sum j 5 3
  --> T : 1 - 0.9996 * tube_v j 5 3 ≤ 3e-2 + 3.34 * max (tube_x j) 0;  E : Enc K j 5
  --> ⊢ 0.145 - 2.03 * max (tube_x j) 0 ≤ ∫ (h : ℝ) in Ioi 0, K.n h * max (-K.χ' h / 2 - 1.05 * K.m h * K.z h) 0
  exacts [J.trans (E.J h (H · · |>.2)), by linear_combination T + E.le_T rfl h]

theorem enclosed : Floor.Enclosed K₀ (Floor.𝔣 a) := by
  have u K (U : Under K₀ (Floor.𝔣 a) 0.403 K) h (h0 : 0 < h) : K.law.u h ∈ Icc 0 1.5 := by
    obtain ⟨j, hj, x⟩ := S.column U.q
    --> j : ℕ;  hj : j < 60;  x : K.q - K₀.q ∈ Icc (tube_x j) (tube_x (j + 1))
    have E := Column.deep ⟨S, U.1, hj, x⟩ U
    --> E : Enc K j 6
    exact ⟨E.u_nonneg h0.le, E.u_le (((S.facts.2.2.2.2.2.2.2.1 j hj).resolve_left ((sub_nonneg.2 U.3).trans x.2).not_gt).2.2.1 · · |>.1) h0.le⟩
  refine ⟨⟨fun K R h => ?_, fun K U _ h h0 => (u K U h h0).2⟩, fun _ => S.deep, ⟨_, _, _, _, S.steep⟩, fun K R h hq => ?_, u, fun K R h τ => ?_⟩ <;>
    obtain ⟨j, hj, x⟩ := S.column R.q <;> have C := Column.mk S R hj x
  --> K : State 𝔉 a N;  R : Region (Floor.𝔣 a) 0.403 K;  h : depth K₀ K ≤ 2e-3;  j : ℕ;  hj : j < 60
  --> x : K.q - K₀.q ∈ Icc (tube_x j) (tube_x (j + 1));  C : Column hP L K₀ K j  ⊢ ∀ h > 0, 0 ≤ K.n h
  · exact C.n h
  --> K : State 𝔉 a N;  R : Region (Floor.𝔣 a) 0.403 K;  h : depth K₀ K ≤ 2e-3;  hq : |K.q - K₀.q| ≤ 1e-3
  --> j : ℕ;  hj : j < 60;  x : K.q - K₀.q ∈ Icc (tube_x j) (tube_x (j + 1));  C : Column hP L K₀ K j
  --> ⊢ Calm K ∧ ∀ h > 0, (0.94 * K.m h + 0.55 * K.m h ^ 3 + 0.9 * K.m h ^ 5) * K.law.p h ≤ K.law.u h
  · obtain ⟨l, r⟩ := abs_le.1 hq
    --> l : -1e-3 ≤ K.q - K₀.q;  r : K.q - K₀.q ≤ 1e-3
    obtain ⟨c, z, H⟩ := ((S.facts.2.2.2.2.2.2.2.2.1 j hj).resolve_left (l.trans x.2).not_gt).resolve_left (x.1.trans r).not_gt
    --> c : 5e-2 ≤ tube_sum j 0 2;  z : 0.5 ≤ tube_zeta j 0
    --> H : ∀ i < 1000, (0.94 + 0.55 * tube_mh j 0 i ^ 2 + 0.9 * tube_mh j 0 i ^ 4) * tube_m1 j 0 i ≤ tube_lo j 0 i
    have E := C.shallow h
    --> E : Enc K j 0
    have O := law_of S.of K
    --> O : K.law.Of (L K.q) K.f K.m
    have q : 0.341 ≤ K.q := by linear_combination l + S.frame.q₀_mem.1
    refine ⟨⟨S.frame.Γ, R.ϑ, by grw [E.z, ← z]; norm_num, C.n h, c.trans (E.c₀ (S.facts.2.2.2.2.2.1 j hj).1
      (Close.down { S.close with ϑ := R.ϑ, D := ?_ }).2), fun h h0 => (O.score h h0.le).2.trans (mul_le_mul_of_nonneg_right ?_ (K.law.p_nonneg h)),
      ?_, O.cov⟩, fun h h0 => E.tight H h0.le⟩
    --> ⊢ (mass a fun τ => max (K₀.D τ - K.D τ) 0) + max (K.c - K₀.c) 0 ≤ 2e-2
    · rw [depth] at h
      --> h : (mass a fun τ => max (K₀.D τ - K.D τ) 0) + min (K.c - K₀.c) 0 ≤ 2e-3
      --> __src✝ : Close (Parisi.sol hP) K₀.toSite K₀.toSite 0
      have := add_le_add (S.c_sub (neg_sub K.q _ ▸ neg_le.1 l)) (S.c_sub r)
      --> this : max (K.c - K₀.c) 0 + max (K₀.c - K.c) 0 ≤ 1.036 * max 1e-3 0 + 1.036 * max 1e-3 0
      have e := max_neg_neg (K.c - K₀.c) 0
      --> e : max (-(K.c - K₀.c)) (-0) = -min (K.c - K₀.c) 0
      norm_num only [neg_sub, max_eq_left] at this e
      --> this : max (K.c - K₀.c) 0 + max (K₀.c - K.c) 0 ≤ 259 / 125000
      --> e : max (K₀.c - K.c) 0 = -min (K.c - K₀.c) 0
      linear_combination h + this - e
    --> h : ℝ;  h0 : h > 0  ⊢ h / (L K.q).time + 𝔉.Γ * (1 - K.m h) ≤ 3 * h + 1.1
    · have := Γ_nonneg K
      --> this : 0 ≤ 𝔉.Γ
      grw [S.of.time, ← q, ← K.m_nonneg h0.le, S.frame.Γ]
      --> ⊢ h / 0.341 + 1.1 * (1 - 0) ≤ 3 * h + 1.1
      linear_combination 23 / 341 * h0.le
    --> ⊢ K.law.p 0 ≤ 1.4
    · grw [O.zero, S.of.time, ← q, ← Real.pi_gt_three, ← Real.le_sqrt_of_sq_le (x := 1.43) (by norm_num)]
      --> ⊢ 2 / 1.43 ≤ 1.4
      norm_num
  --> K : State 𝔉 a N;  R : Region (Floor.𝔣 a) 0.403 K;  h : depth K₀ K ≤ 0.5;  τ : ZMod N;  j : ℕ
  --> hj : j < 60;  x : K.q - K₀.q ∈ Icc (tube_x j) (tube_x (j + 1));  C : Column hP L K₀ K j
  --> ⊢ -39e-3 ≤ K.κ τ
  · linear_combination (S.facts.2.2.2.2.2.1 j hj).2 + (C.level (by decide) (h.trans S.facts.2.2.2.2.1.2.1.2)).le_κ τ

end Setup

theorem enclosed (hT : Facts) (C : Floor.Facts) (Z : Centre hP L K₀ c b η) (F : Frame K₀ (Floor.𝔣 a) 0.403) (f : Local.Fine a N)
    (hc : c ≤ 0.858) : Floor.Enclosed K₀ (Floor.𝔣 a) :=
  Setup.enclosed ⟨Z.facts, C, hT, f, F, Z.c_eq ▸ Z.of, Z.close, Z.q_eq.trans (Parisi.sol_q hP), Z.c_eq ▸ hc⟩

end QSK.Tube
end

section -- Floor.Main
/-! `Gap.Global` for the reference state, from the enclosures of `Tube`. -/

namespace QSK.Floor

open Set Chain QSK.Path Local Gap QSK.Calm

variable {N : ℕ} [NeZero N] {a b c q : ℝ} {η : ℝ × ℝ} {𝔉 : Family} {K₀ K : State 𝔉 a N} {hP : Parisi.Facts} {L : ℝ → Steps}

theorem integral_u_le (χ : susc a K.D 0 ≤ 1.68) (u : ∀ h > 0, K.law.u h ≤ 1.5) : ∫ h in Ioi 0, K.law.u h * (K.m h * K.z h * K.χ h) ≤ 0.63 := by
  refine integral_le_of_deriv (fun h => ((((K.deriv_m h).fun_pow 2).const_sub 1).fun_pow 2).const_mul (-0.63)) (fun h hh => ?_) fun h _ => ?_
  --> h : ℝ;  hh : h > 0
  --> ⊢ K.law.u h * (K.m h * K.z h * K.χ h) ≤ -0.63 * (↑2 * (1 - K.m h ^ 2) ^ (2 - 1) * -(↑2 * K.m h ^ (2 - 1) * K.z h))
  · have := K.m_nonneg hh.le
    --> this : 0 ≤ K.m h
    have := K.z_pos h
    --> this : 0 < K.z h
    have := K.χ_pos h
    --> this : 0 < K.χ h
    grw [u h hh, Site.χ, K.ferro.susc_le_mul, ← Site.G, mul_le_mul_of_nonneg_left χ (K.G_nonneg 0 h), K.G_zero]
    --> ⊢ 1.5 * (K.m h * K.z h * ((1 - K.m h ^ 2) * 1.68)) ≤ …
    exact le_of_eq (by ring)
  --> h : ℝ;  x✝ : h ≥ 0  ⊢ -0.63 * (1 - K.m h ^ 2) ^ 2 - -0.63 * (1 - K.m 0 ^ 2) ^ 2 ≤ 0.63
  · rw [K.m_zero]
    --> ⊢ -0.63 * (1 - K.m h ^ 2) ^ 2 - -0.63 * (1 - 0 ^ 2) ^ 2 ≤ 0.63
    linarith [sq_nonneg (1 - K.m h ^ 2)]

variable (C : Floor.Facts) (S : Star.Facts)
include C S

section
variable (Z : Centre hP L K₀ c b η) (O : Ohmic a K₀.D) (T : Tracks a K₀.D)
include Z O T

theorem frame : Frame K₀ (𝔣 a) 0.403 := by
  have q₀ := q_mem hP Z.facts
  --> q₀ : (Parisi.sol hP).q ∈ Icc 0.3428 0.343
  have Γ := Γ_mem hP Z.facts
  --> Γ : (Parisi.sol hP).γ (Parisi.sol hP).q ∈ Icc 1.035 1.036
  rw [← Z.q_eq] at q₀
  --> q₀ : K₀.q ∈ Icc 0.3428 0.343
  rw [← Z.of.Γ] at Γ
  --> Γ : 𝔉.Γ ∈ Icc 1.035 1.036
  have c1 := Z.good.mass_eq ▸ T.1
  --> c1 : c ≤ 0.858
  refine ⟨Z.base, q₀, by norm_num, Z.good.susc_le 0, fun _ => mem_I Z.facts Z.of (c1.trans (by norm_num)),
    fun q l => by rw [Z.of.lo, Z.of.Γ, ← Z.q_eq, min_eq_right l], Γ.1, Γ.2,
    fun K => (law_of Z.of K).cov, O.le, by have := Z.good.b_nonneg; grw [Z.resid.dot_le O.1, Z.good.b_mem.2]; norm_num, fun τ => by rw [𝔣, cdist_neg, 𝔣],
    fun τ => by grw [← q₀.1]; exact floor_lt S C T K₀.ferro τ, wide C O.1 (by norm_num), fun K U => ?_⟩
  --> K : State 𝔉 a N;  U : Under K₀ (𝔣 a) 0.403 K  ⊢ K.ϑ ≤ 0.5
  rw [Site.ϑ, K.c_eq, Z.of.c_eq _ (Z.q_eq ▸ U.le_q), ← Z.q_eq]
  --> ⊢ c - 𝔉.Γ * (K.q - K₀.q) - mass a K.D ≤ 0.5
  linarith [le_mass C O.1 K.ferro.3 U.D, mul_le_mul_of_nonneg_left Γ.1 (sub_nonneg.2 U.le_q), U.q.2, q₀.2]

theorem global (E : Enclosed K₀ (𝔣 a)) : Global K₀ (𝔣 a) 0.403 (240.1 * b ^ 2 + 2e-37) := by
  have F := frame C S Z O T
  --> F : Frame K₀ (𝔣 a) 0.403
  have := Z.good.b_nonneg
  --> this : 0 ≤ b
  refine ⟨F, E.1, E.deep, ⟨0.63, _, by norm_num, fun K U h hh => (E.u_mem K U h hh).1, ?_, fun K U => integral_u_le
    ((mass_mono O.pos.le (K.ferro.corr_mono U.D_le)).trans F.susc) fun h hh => (E.u_mem K U h hh).2, fun K R _ => E.le_κ K R⟩, E.steep,
    ⟨by positivity, by grw [Z.good.b_mem.2]; norm_num⟩, fun K R d x => (E.calm K R d x).1.signs, fun K R x => ?_⟩
  --> ⊢ 39e-3 + 1e-3 ≤ (1.035 * (0.403 - K₀.q) - 0.63 * mass a fun τ => max (K₀.D τ - max (𝔣 a τ - 0.403) 0 - 2 * (0.403 - K₀.q)) 0) * (1 - 0.78 * (0.403 - K₀.q))
  · have x : 0.403 - K₀.q ∈ Icc 0.06 0.0602 := ⟨by linarith [F.q₀_mem.2], by linarith [F.q₀_mem.1]⟩
    generalize 0.403 - K₀.q = y at x
    --> y : ℝ;  x : y ∈ Icc 6e-2 602e-4
    --> ⊢ 39e-3 + 1e-3 ≤ (1.035 * y - 0.63 * mass a fun τ => max (K₀.D τ - max (𝔣 a τ - 0.403) 0 - 2 * y) 0) * (1 - 0.78 * y)
    have : 0 ≤ 1 - 0.78 * y := by linarith [x.2]
    grw [mass_mono O.pos.le fun τ => max_le_max_right 0 (sub_le_sub_left (show 0.12 ≤ 2 * y by linarith [x.1]) _), excess_le S T O.1]
    --> ⊢ 39e-3 + 1e-3 ≤ (1.035 * y - 0.63 * 31e-3) * (1 - 0.78 * y)
    linarith [x.1, mul_nonneg (sub_nonneg.2 x.1) (sub_nonneg.2 x.2)]
  --> K : State 𝔉 a N;  R : Region (𝔣 a) 0.403 K;  x : |K.q - K₀.q| ≤ 1e-3
  --> ⊢ Concave.Gain K₀ K (240.1 * b ^ 2 + 2e-37)
  have calm M R (d : _ ≤ _) := E.calm M R ((add_le_of_nonpos_right (min_le_right ..)).trans d)
  --> calm : ∀ (M : State 𝔉 a N), Region (𝔣 a) 0.403 M → (mass a fun τ => max (K₀.D τ - M.D τ) 0) ≤ 2e-3 → |M.q - K₀.q| ≤ 1e-3 → Concave.Calm M ∧ ∀ h > 0, (0.94 * M.m h + 0.55 * M.m h ^ 3 + 0.9 * M.m h ^ 5) * M.law.p h ≤ M.law.u h
  exact gain F.1 O Z.resid F.Γ_le F.susc R.ϑ (fun M A d => (calm M ⟨uIcc_subset_Icc ⟨F.q₀_mem.1.trans' (by norm_num),
    F.q₀_mem.2.trans (by norm_num)⟩ R.q A.q, fun τ => (le_min (by linarith [F.floor_lt τ]) (R.D τ)).trans (A.sum τ), A.ϑ⟩ d
    ((abs_sub_left_of_mem_uIcc A.q).trans x)).1) fun d _ => (calm K R d x).2

end

open Parisi in
theorem exists_global {D} (hC : Calm.Facts) (hT : Tube.Facts) (O : 𝔉.Of (sol hP) c L) (G : Boson.Good (N := N) (sol hP) c b η a D) (T : Tracks a D) :
    ∃ K₀ : State 𝔉 a N, Centre hP L K₀ c b η ∧ Global K₀ (𝔣 a) 0.403 (240.1 * b ^ 2 + 2e-37) := by
  have Ω := G.ohmic
  --> Ω : Ohmic a D
  have Z : Centre hP L (𝔉.state _ (sol hP).q G.ferro (O.I ▸ ⟨(sol hP).q0, by linarith [T.1, G.mass_eq]⟩)) c b η := ⟨hC, O, G, rfl⟩
  --> Z : Centre hP L (𝔉.state D (sol hP).q ⋯ ⋯) c b η
  exact ⟨_, Z, global C S Z Ω T (Tube.enclosed hT C Z (frame C S Z Ω T) Ω.1 (G.mass_eq ▸ T.1))⟩

end QSK.Floor
end

section -- Gap.Steep
/-! Straight legs from the reference: `T` falls on the way to `q₂`, and `F` falls along `ϑ ≈ 0`. -/

namespace QSK.Gap

open MeasureTheory Set Many Chain QSK.Path Concave

variable {a p q s t x α η μ j₀ j₁ t₀ t₁ q₂ : ℝ} {N : ℕ} [NeZero N] {𝔉 : Family} {K₀ K K' M : State 𝔉 a N} {𝔣 δ w : ZMod N → ℝ}

theorem t_le (u : ∀ h > 0, 0 ≤ K.law.u h) (τ : ZMod N) : K.t τ ≤ ∫ h in Ioi 0, K.law.u h * K.χ h * K.g τ h / 2 := by
  refine (K.t_le τ).trans (hmono fun h hh => ?_)
  --> h : ℝ;  hh : h > 0
  --> ⊢ K.n h * (K.χ h * K.g τ h / 2) - (K.law.u h * K.χ h - K.law.p h * (2 * K.χ' h)) * ((1 - K.ϑ * K.χ h) * (K.m h * K.z h - K.g τ h / 2)) ≤ K.law.u h * K.χ h * K.g τ h / 2
  have χ := (K.χ_pos h).le
  --> χ : 0 ≤ K.χ h
  have g := K.g_nonneg τ hh.le
  --> g : 0 ≤ K.g τ h
  have l := (mul_nonpos_of_nonneg_of_nonpos (K.law.p_nonneg h) (mul_nonpos_of_nonneg_of_nonpos zero_le_two (K.χ'_nonpos hh.le))).trans
    (mul_nonneg (u h hh) χ)
  --> l : K.law.p h * (2 * K.χ' h) ≤ K.law.u h * K.χ h
  linear_combination (mul_le_mul_of_nonneg_left l (mul_nonneg (K.one_sub_pos h).le (sub_nonneg.2 (K.g_le τ hh.le))) +
    K.χ h * K.g τ h * K.n_le h) / 2

theorem Frame.le_c₁ (S : Frame K₀ 𝔣 q₂) (ϑ : 0 ≤ K.ϑ) (u : ∀ h > 0, 0 ≤ K.law.u h) :
    2 * (mass a fun τ => ∫ h in Ioi 0, K.law.u h * K.χ h * K.g τ h / 2) + 1.035 * (3 * K.T - 1) / 2 ≤ K.c₁ + 𝔉.Γ * K.X := by
  have y h : 1 ≤ K.y' h := by linarith [K.y'_eq h, mul_nonneg ϑ (K.z_pos h).le]
  have c := S.cov K (fun h => K.χ h * K.z h) K.z (by l1) (by l1)
    (fun x hx y hy l => mul_le_mul (K.χ_anti hx hy l) (K.z_anti hx hy l) (K.z_pos y).le (K.χ_pos x).le) K.z_anti
  --> c : K.law.B (fun h => K.χ h * K.z h) K.z ≤ 𝔉.Γ * ((K.law.E fun h => K.χ h * K.z h * K.z h) - (K.law.E fun h => K.χ h * K.z h) * K.law.E K.z)
  simp only [mul_assoc, ← sq] at c
  --> c : … ≤ 𝔉.Γ * ((K.law.E fun h => K.χ h * K.z h ^ 2) - …)
  rw [← State.X, ← State.T] at c
  --> c : K.law.B (fun h => K.χ h * K.z h) K.z ≤ 𝔉.Γ * (K.X - K.T * K.law.E K.z)
  have m : 2 * (mass a fun τ => ∫ h in Ioi 0, K.law.u h * K.χ h * K.g τ h / 2) ≤ K.c₁ + K.law.B (fun h => K.χ h * K.z h) K.z / 2 := by
    have e h : K.law.B (below h) K.z = K.law.u h - K.n h := (sub_sub_cancel ..).symm
    rw [K.law.B_eq (fun h => (K.deriv_χ h).fun_mul (K.deriv_z h)) (by l1) (by l1), State.c₁]
    --> ⊢ … ≤ (∫ (h : ℝ) in Ioi 0, K.n h * (-K.χ' h * K.z h * (1 + K.y' h))) / 2 + (-∫ (h : ℝ) in Ioi 0, K.law.B (below h) K.z * (K.χ' h * K.z h + K.χ h * (K.χ' h * K.y' h ^ 2))) / 2
    simp only [e]
    --> ⊢ … ≤ … + (-∫ (h : ℝ) in Ioi 0, (K.law.u h - K.n h) * …) / 2
    imerge
    --> ⊢ (∫ (a_1 : ℝ) in Ioi 0, 2 * mass a fun τ => K.law.u a_1 * K.χ a_1 * K.g τ a_1 / 2) ≤ ∫ (a_1 : ℝ) in Ioi 0, K.n a_1 * (-K.χ' a_1 * K.z a_1 * (1 + K.y' a_1)) / 2 + -((K.law.u a_1 - K.n a_1) * (K.χ' a_1 * K.z a_1 + K.χ a_1 * (K.χ' a_1 * K.y' a_1 ^ 2))) / 2
    refine hmono fun h hh => ?_
    --> h : ℝ;  hh : h > 0
    --> ⊢ (2 * mass a fun τ => K.law.u h * K.χ h * K.g τ h / 2) ≤ K.n h * (-K.χ' h * K.z h * (1 + K.y' h)) / 2 + -((K.law.u h - K.n h) * (K.χ' h * K.z h + K.χ h * (K.χ' h * K.y' h ^ 2))) / 2
    msplit
    --> ⊢ 2 * ((K.law.u h * K.χ h * mass a fun τ => K.g τ h) / 2) ≤ …
    rw [K.mass_g, Site.z]
    --> ⊢ 2 * (K.law.u h * K.χ h * -K.χ' h / 2) ≤ K.n h * (-K.χ' h * (K.χ h * K.y' h) * (1 + K.y' h)) / 2 + -((K.law.u h - K.n h) * (K.χ' h * (K.χ h * K.y' h) + K.χ h * (K.χ' h * K.y' h ^ 2))) / 2
    linear_combination mul_le_mul_of_nonneg_left (add_le_add (y h) (one_le_pow₀ (n := 2) (y h)))
      (mul_nonneg (mul_nonneg (u h hh) (K.χ_pos h).le) (neg_nonneg.2 (K.χ'_nonpos hh.le))) / 2
  obtain ⟨r, r0, e⟩ : ∃ r ≥ 0, r ^ 2 = K.T := ⟨_, Real.sqrt_nonneg _, Real.sq_sqrt (T_nonneg K)⟩
  have X : 2 * r * K.T ≤ K.X + r ^ 2 * K.law.E K.z := by
    unfold State.T State.X
    --> ⊢ (2 * r * K.law.E fun h => K.χ h * K.z h) ≤ (K.law.E fun h => K.χ h * K.z h ^ 2) + r ^ 2 * K.law.E K.z
    imerge
    --> ⊢ ∫ (a_1 : ℝ) in Ioi 0, 2 * r * (K.law.p a_1 * (K.χ a_1 * K.z a_1)) ≤ ∫ (a_1 : ℝ) in Ioi 0, K.law.p a_1 * (K.χ a_1 * K.z a_1 ^ 2) + r ^ 2 * (K.law.p a_1 * K.z a_1)
    refine hmono fun h _ => ?_
    --> h : ℝ;  x✝ : h > 0
    --> ⊢ 2 * r * (K.law.p h * (K.χ h * K.z h)) ≤ K.law.p h * (K.χ h * K.z h ^ 2) + r ^ 2 * (K.law.p h * K.z h)
    have := K.law.p_nonneg h
    --> this : 0 ≤ K.law.p h
    have := K.χ_pos h
    --> this : 0 < K.χ h
    have := K.y'_pos h
    --> this : 0 < K.y' h
    rw [Site.z]
    --> ⊢ 2 * r * (K.law.p h * (K.χ h * (K.χ h * K.y' h))) ≤ K.law.p h * (K.χ h * (K.χ h * K.y' h) ^ 2) + r ^ 2 * (K.law.p h * (K.χ h * K.y' h))
    linear_combination K.law.p h * K.χ h * K.y' h * (sq_nonneg (K.χ h - r) + K.χ h ^ 2 * y h)
  rw [← e] at c X ⊢
  --> c : K.law.B (fun h => K.χ h * K.z h) K.z ≤ 𝔉.Γ * (K.X - r ^ 2 * K.law.E K.z)
  --> X : 2 * r * r ^ 2 ≤ K.X + r ^ 2 * K.law.E K.z  ⊢ … + 1.035 * (3 * r ^ 2 - 1) / 2 ≤ K.c₁ + 𝔉.Γ * K.X
  have := Γ_nonneg K
  --> this : 0 ≤ 𝔉.Γ
  linear_combination m + c / 2 + 𝔉.Γ / 2 * X + r ^ 3 * S.le_Γ + 1.035 * (r + 1 / 2) * sq_nonneg (r - 1)

namespace Edge
variable (E : Edge K₀ 𝔣 q₂ x t η)
include E

theorem dot_t (U : Under K₀ 𝔣 q₂ K) (l : ∀ τ, δ τ ∈ Icc 0 (w τ)) :
    dot a K.t δ ≤ 2 * x * (mass a fun τ => ∫ h in Ioi 0, K.law.u h * K.χ h * K.g τ h / 2) + t * mass a fun τ => max (w τ - 2 * x) 0 := by
  rw [← mass_left, ← mass_left, ← mass_add']
  --> ⊢ dot a K.t δ ≤ mass a fun τ => (2 * x * …) + t * max (w τ - 2 * x) 0
  refine mass_mono K.ferro.1.le fun τ => ?_
  --> τ : ZMod N
  --> ⊢ K.t τ * δ τ ≤ (2 * x * ∫ (h : ℝ) in Ioi 0, K.law.u h * K.χ h * K.g τ h / 2) + t * max (w τ - 2 * x) 0
  have h := Gap.t_le (E.u K U) τ
  --> h : K.t τ ≤ ∫ (h : ℝ) in Ioi 0, K.law.u h * K.χ h * K.g τ h / 2
  set k := ∫ h in Ioi 0, K.law.u h * K.χ h * K.g τ h / 2
  --> ⊢ K.t τ * δ τ ≤ 2 * x * k + t * max (w τ - 2 * x) 0
  have p h hh := mul_nonneg (E.u K U h hh) (K.χ_pos h).le
  --> p : ∀ h > 0, 0 ≤ K.law.u h * K.χ h
  have k0 : 0 ≤ k := setIntegral_nonneg measurableSet_Ioi fun h hh => by positivity [p h hh, K.g_nonneg τ (le_of_lt hh)]
  have k1 : k ≤ t := (E.t_le K U).trans' <| hmono fun h hh => by linarith [mul_le_mul_of_nonneg_left (K.g_le τ hh.le) (p h hh)]
  have := (l τ).1
  --> this : 0 ≤ δ τ
  grw [← k1, ← le_max_left, h, (l τ).2]
  --> ⊢ k * w τ ≤ 2 * x * k + k * (w τ - 2 * x)
  linarith

theorem T_le (S : Frame K₀ 𝔣 q₂) (U : Under K₀ 𝔣 q₂ M) (L : Down K₀ M δ x) (hs : s ∈ Icc 0 1) :
    (K₀.seg M s).T + s * (η + 0.001) ≤ 1 + 1.52587890625e-12 := by
  have x0 := L.x_nonneg
  --> x0 : 0 ≤ x
  have room := E.room
  --> room : η + 1e-3 ≤ (1.035 * x - t * mass a fun τ => max (K₀.D τ - max (𝔣 τ - q₂) 0 - 2 * x) 0) * (1 - 0.78 * x)
  generalize e : 1.035 * x - _ = α at room
  --> α : ℝ;  e : (1.035 * x - t * mass a fun τ => max (K₀.D τ - max (𝔣 τ - q₂) 0 - 2 * x) 0) = α
  --> room : η + 1e-3 ≤ α * (1 - 0.78 * x)
  have α0 : 0 ≤ α := nonneg_of_mul_nonneg_left (room.trans' (by linarith [E.pos])) (by linarith [L.q, U.q.2, S.q₀_mem.1, S.q₂_mem.2])
  have := (((rate_affine 0 (1.5525 * x)).comp fun _ _ => Real.hasDerivAt_exp _).mul (L.rate_T.add
    ((Rate.id.mul (rate_affine α (-1.5525 * α * x / 2))).sub (.const (1 + 1.52587890625e-12))))).sub_le (x := 0) hs fun t ht => by
      --> E : Edge K₀ 𝔣 q₂ x t✝ η
      --> e : (1.035 * x - t✝ * mass a fun τ => max (K₀.D τ - max (𝔣 τ - q₂) 0 - 2 * x) 0) = α
      --> ht : t ∈ Ico 0 s
      --> ⊢ Real.exp (0 + t * (1.5525 * x)) * (1.5525 * x) * ((K₀.seg M t).T + (t * (α + t * (-1.5525 * α * x / 2)) - (1 + 152587890625e-23))) + Real.exp (0 + t * (1.5525 * x)) * (dT (K₀.seg M t) (K₀.γ M t) δ x + (1 * (α + t * (-1.5525 * α * x / 2)) + t * (-1.5525 * α * x / 2) - 0)) ≤ 0
      replace ht : t ∈ Icc 0 1 := ⟨ht.1, ht.2.le.trans hs.2⟩
      have V := S.under.seg U ht
      --> V : Under K₀ 𝔣 q₂ (K₀.seg M t)
      have d := E.dot_t (w := fun τ => K₀.D τ - max (𝔣 τ - q₂) 0) V fun τ => ⟨L.3 τ, (L.δ_eq τ).trans_le (sub_le_sub_left (max_le (by linarith [U.D τ, U.q.2]) (M.ferro.3 τ)) _)⟩
      --> d : dot a (K₀.seg M t).t δ ≤ (2 * x * mass a fun τ => ∫ (h : ℝ) in Ioi 0, (K₀.seg M t).law.u h * (K₀.seg M t).χ h * (K₀.seg M t).g τ h / 2) + t✝ * mass a fun τ => max (K₀.D τ - max (𝔣 τ - q₂) 0 - 2 * x) 0
      rw [mul_assoc, ← mul_add, dT, S.γ_eq V.3]
      --> ⊢ Real.exp (0 + t * (1.5525 * x)) * (1.5525 * x * … + (dot a (K₀.seg M t).t δ - ((K₀.seg M t).c₁ + 𝔉.Γ * (K₀.seg M t).X) * x + …)) ≤ 0
      refine mul_nonpos_of_nonneg_of_nonpos (Real.exp_nonneg _) ?_
      --> ⊢ 1.5525 * x * ((K₀.seg M t).T + (t * (α + t * (-1.5525 * α * x / 2)) - (1 + 152587890625e-23))) + (dot a (K₀.seg M t).t δ - ((K₀.seg M t).c₁ + 𝔉.Γ * (K₀.seg M t).X) * x + (1 * (α + t * (-1.5525 * α * x / 2)) + t * (-1.5525 * α * x / 2) - 0)) ≤ 0
      linear_combination d - e + x * (S.le_c₁ V.ϑ (E.u _ V) +
        1.5525 * (by positivity : 0 ≤ 1.52587890625e-12 + 1.5525 * α * x / 2 * t ^ 2))
  --> this : Real.exp (0 + s * (1.5525 * x)) * ((K₀.seg M s).T + (s * (α + s * (-1.5525 * α * x / 2)) - (1 + 152587890625e-23))) - Real.exp (0 + 0 * (1.5525 * x)) * ((K₀.seg M 0).T + (0 * (α + 0 * (-1.5525 * α * x / 2)) - (1 + 152587890625e-23))) ≤ s * 0
  simp only [K₀.seg_zero, zero_mul, zero_add, Real.exp_zero, mul_zero, sub_nonpos] at this
  --> this : Real.exp (s * (1.5525 * x)) * … ≤ 1 * (K₀.T + (0 - (1 + 152587890625e-23)))
  have := nonpos_of_mul_nonpos_right (this.trans (by linarith [le_of_abs_le S.T])) (Real.exp_pos _)
  --> this : (K₀.seg M s).T + (s * (α + s * (-1.5525 * α * x / 2)) - (1 + 152587890625e-23)) ≤ 0
  have s0 := hs.1
  --> s0 : 0 ≤ s
  linear_combination this + s * (room + 1.5525 * α * x / 2 * hs.2 + 0.00375 * x * α0)

end Edge

theorem weighted_sq (ha : 0 ≤ a) (μ0 : 0 < μ) (hw : ∀ τ, w τ ∈ Icc 0 (2 * μ)) (δ0 : ∀ τ, 0 ≤ δ τ) (x0 : 0 ≤ x) (m : mass a δ ≤ 1.106 * x) :
    letI j := max (mass a w / 2 - 1.05 * μ) 0; letI G := (dot a w fun τ => (δ τ - x) ^ 2) / 2
    j * (x ^ 2 - 20 / 21 * dot a δ δ) - μ * 0 ≤ G ∧ j * (0.0784 * x ^ 2) - μ * (0.00616 * x ^ 2) ≤ G := by
  have key {c u v : ℝ} (u0 : 0 ≤ u) (l : ∀ τ, c ≤ (δ τ - x) ^ 2 + u * (δ τ * δ τ) + v * δ τ) (p : ∀ τ, 0 ≤ v * δ τ) :
      c * mass a w ≤ (dot a w fun τ => (δ τ - x) ^ 2) + 2 * μ * (u * dot a δ δ + v * mass a δ) := by
    simp only [dot_eq_mass, ← mass_left, ← mass_add']
    --> ⊢ (mass a fun τ => c * w τ) ≤ mass a fun τ => w τ * (δ τ - x) ^ 2 + 2 * μ * (u * (δ τ * δ τ) + v * δ τ)
    refine mass_mono ha fun τ => ?_
    --> τ : ZMod N  ⊢ c * w τ ≤ w τ * (δ τ - x) ^ 2 + 2 * μ * (u * (δ τ * δ τ) + v * δ τ)
    linarith [mul_le_mul_of_nonneg_left (l τ) (hw τ).1, mul_le_mul_of_nonneg_left (hw τ).2 (add_nonneg (mul_nonneg u0 (mul_self_nonneg (δ τ))) (p τ))]
  obtain ⟨θ, e⟩ : ∃ θ, mass a w = θ * (2.1 * μ) := ⟨_, (div_mul_cancel₀ _ (by positivity)).symm⟩
  rw [e] at key ⊢
  --> key : ∀ {c u v : ℝ}, 0 ≤ u → … → (∀ (τ : ZMod N), 0 ≤ v * δ τ) → c * (θ * (2.1 * μ)) ≤ …
  --> ⊢ max (θ * (2.1 * μ) / 2 - 1.05 * μ) 0 * (x ^ 2 - 20 / 21 * dot a δ δ) - μ * 0 ≤ … ∧ max (θ * (2.1 * μ) / 2 - 1.05 * μ) 0 * (784e-4 * x ^ 2) - μ * (616e-5 * x ^ 2) ≤ …
  rcases le_total θ 1 with h | h
  --> h : θ ≤ 1
  · rw [max_eq_right (by linear_combination 1.05 * μ * h)]
    --> ⊢ 0 * (x ^ 2 - 20 / 21 * dot a δ δ) - μ * 0 ≤ … ∧ 0 * (784e-4 * x ^ 2) - μ * (616e-5 * x ^ 2) ≤ …
    constructor <;> linarith [dot_nonneg ha (hw · |>.1) fun τ => sq_nonneg (δ τ - x), mul_nonneg μ0.le (sq_nonneg x)]
  --> h : 1 ≤ θ
  rw [max_eq_left (by linear_combination 1.05 * μ * h)]
  --> ⊢ (θ * (2.1 * μ) / 2 - 1.05 * μ) * (x ^ 2 - 20 / 21 * dot a δ δ) - μ * 0 ≤ … ∧ (θ * (2.1 * μ) / 2 - 1.05 * μ) * (784e-4 * x ^ 2) - μ * (616e-5 * x ^ 2) ≤ …
  have θ0 := one_pos.trans_le h
  --> θ0 : 0 < θ
  constructor
  --> ⊢ (θ * (2.1 * μ) / 2 - 1.05 * μ) * (x ^ 2 - 20 / 21 * dot a δ δ) - μ * 0 ≤ (dot a w fun τ => (δ τ - x) ^ 2) / 2
  · linear_combination key (c := (θ - 1) * x ^ 2 / θ) (v := 0) (sub_nonneg.2 h) (fun τ => (div_le_iff₀ θ0).2 <| by
      --> τ : ZMod N  ⊢ (θ - 1) * x ^ 2 ≤ ((δ τ - x) ^ 2 + (θ - 1) * (δ τ * δ τ) + 0 * δ τ) * θ
      linear_combination sq_nonneg (θ * δ τ - x)) (by simp) / 2 - 1.05 * μ * (θ - 1) * x ^ 2 * mul_inv_cancel₀ θ0.ne'
  --> ⊢ (θ * (2.1 * μ) / 2 - 1.05 * μ) * (784e-4 * x ^ 2) - μ * (616e-5 * x ^ 2) ≤ (dot a w fun τ => (δ τ - x) ^ 2) / 2
  · linear_combination key (c := 0.0784 * x ^ 2) (v := 0.08 * x) le_rfl (fun τ => by linear_combination sq_nonneg (δ τ - 0.96 * x))
      (fun τ => by positivity [δ0 τ]) / 2 + 0.08 * μ * x * m

theorem le_kill (n : ∀ h > 0, 0 ≤ K.n h) (u : ∀ h > 0, K.law.u h ≤ 1.5) (δ0 : ∀ τ, 0 ≤ δ τ) (x0 : 0 ≤ x) (m : mass a δ ≤ 1.106 * x) :
    letI J := ∫ h in Ioi 0, K.n h * max (-K.χ' h / 2 - 1.05 * K.m h * K.z h) 0; letI G := dot a K.κ fun τ => (δ τ - x) ^ 2
    J * (x ^ 2 - 20 / 21 * dot a δ δ) - G ≤ 0.75 * 0 ∧ J * (0.0784 * x ^ 2) - G ≤ 0.75 * (0.00616 * x ^ 2) := by
  have μ0 h (hh : 0 < h) := mul_pos (K.m_zero ▸ K.m_mono hh) (K.z_pos h)
  --> μ0 : ∀ (h : ℝ), 0 < h → 0 < K.m h * K.z h
  have w h (hh : 0 < h) := weighted_sq K.ferro.1.le (μ0 h hh) (fun τ => ⟨K.g_nonneg τ hh.le, (K.g_le τ hh.le).trans_eq (mul_assoc ..)⟩) δ0 x0 m
  --> w : ∀ (h : ℝ), 0 < h → max ((mass a fun τ => K.g τ h) / 2 - 1.05 * (K.m h * K.z h)) 0 * (x ^ 2 - 20 / 21 * dot a δ δ) - K.m h * K.z h * 0 ≤ (dot a (fun τ => K.g τ h) fun τ => (δ τ - x) ^ 2) / 2 ∧ max ((mass a fun τ => K.g τ h) / 2 - 1.05 * (K.m h * K.z h)) 0 * (784e-4 * x ^ 2) - K.m h * K.z h * (616e-5 * x ^ 2) ≤ (dot a (fun τ => K.g τ h) fun τ => (δ τ - x) ^ 2) / 2
  simp only [K.mass_g, forall_and, ← mul_assoc (1.05 : ℝ)] at w
  --> w : (∀ (x_1 : ℝ), 0 < x_1 → max (-K.χ' x_1 / 2 - 1.05 * K.m x_1 * K.z x_1) 0 * (x ^ 2 - 20 / 21 * dot a δ δ) - K.m x_1 * K.z x_1 * 0 ≤ (dot a (fun τ => K.g τ x_1) fun τ => (δ τ - x) ^ 2) / 2) ∧ ∀ (x_1 : ℝ), 0 < x_1 → max (-K.χ' x_1 / 2 - 1.05 * K.m x_1 * K.z x_1) 0 * (784e-4 * x ^ 2) - K.m x_1 * K.z x_1 * (616e-5 * x ^ 2) ≤ (dot a (fun τ => K.g τ x_1) fun τ => (δ τ - x) ^ 2) / 2
  refine w.imp (fun w => ?_) fun w => ?_
  --> w : ∀ (x_1 : ℝ), …
  --> ⊢ ((∫ (h : ℝ) in Ioi 0, K.n h * max (-K.χ' h / 2 - 1.05 * K.m h * K.z h) 0) * (x ^ 2 - 20 / 21 * dot a δ δ) - dot a K.κ fun τ => (δ τ - x) ^ 2) ≤ 0.75 * 0
  all_goals
    unfold State.κ
    rw [dot_div, dot_integral _ _ (by l1)]
    imerge
    refine integral_le_of_deriv (fun h => (((K.deriv_m h).fun_pow 2).const_mul 0.75).mul_const _) (fun h hh => ?_) (fun h _ =>
      (sub_le_self _ ?_).trans (mul_le_mul_of_nonneg_right (mul_le_of_le_one_right ?_ ((sq_le_one_iff_abs_le_one _).2 (K.abs_m_lt h).le)) ?_)) ?_
    · simp only [dot_left, Nat.reduceSub, Nat.cast_ofNat]
      linarith [mul_le_mul_of_nonneg_left (w h hh) (n h hh),
        mul_le_mul_of_nonneg_left ((K.n_le h).trans (u h hh)) (mul_nonneg (μ0 h hh).le (sq_nonneg x))]
    any_goals positivity
    l1

theorem stein (n : ∀ h > 0, 0 ≤ K.n h) {φ φ' : ℝ → ℝ} (d : ∀ h, HasDerivAt φ (φ' h) h) (l : ∀ h > 0, 0 ≤ φ h) (hφ : Bdd φ) (hφ' : Tame φ') :
    -(K.law.p 0 * φ 0) ≤ K.law.E φ' := by
  linarith [K.law.stein d hφ hφ', setIntegral_nonneg (μ := volume) measurableSet_Ioi fun h hh =>
    mul_nonneg ((n h hh).trans (K.n_le h)) (l h hh)]

theorem Frame.neg_t (C : Frame K₀ 𝔣 q₂) (χ : K.χ 0 ≤ 2) (n : ∀ h > 0, 0 ≤ K.n h) (τ : ZMod N) : -K.t τ ≤ 3 * K.T := …  -- left out, as it's much like another proof

theorem Frame.dot_R (S : Frame K₀ 𝔣 q₂) (δ : ZMod N → ℝ) : dot a K₀.R δ ≤ 1e-7 * dot a δ δ + 2.5e6 * 1e-18 := by
  grw [← S.R_sq, ← dot_left, ← dot_left, dot_eq_mass, dot_eq_mass, dot_eq_mass, ← mass_add']
  --> ⊢ (mass a fun τ => K₀.R τ * δ τ) ≤ mass a fun τ => 1e-7 * δ τ * δ τ + 25e5 * K₀.R τ * K₀.R τ
  exact mass_mono K₀.ferro.1.le fun τ => by linarith [sq_nonneg (δ τ - 5e6 * K₀.R τ)]

namespace Down
variable (L : Down K K' δ x)
include L

theorem dot_nonneg : 0 ≤ dot a δ δ := Chain.dot_nonneg K.ferro.1.le L.δ_nonneg L.δ_nonneg

theorem rate_F : Rate (fun s => 2 * (K.seg K' s).F) fun s => dF (K.seg K' s) δ x :=
  ((K.rate_F K').const_mul 2).congr fun s _ => by rw [L.D, L.q, dot_neg, dF]; ring

theorem rate_dF : Rate (fun s => dF (K.seg K' s) δ x) fun s => ddF (K.seg K' s) (K.γ K' s) δ x := …  -- left out, as it's much like another proof

theorem taylor (α β : ℝ) (w : ∀ s ∈ Icc 0 1, 0 ≤ α + s * β) (h : ∀ s ∈ Icc 0 1, ddF (K.seg K' s) (K.γ K' s) δ x ≤ p + q * s) :
    2 * β * (K.F - K'.F) + (α + β) * dF K' δ x - α * dF K δ x ≤ (α + β / 2) * p + (α / 2 + β / 3) * q := by
  have := (((rate_affine α β).mul L.rate_dF).sub (L.rate_F.const_mul β)).le
    (Rate.id.mul ((Rate.const (α * p)).add (Rate.id.mul (rate_affine ((α * q + β * p) / 2) (β * q / 3))))) le_rfl
    unitInterval.one_mem fun s hs => by linear_combination mul_le_mul_of_nonneg_left (h s ⟨hs.1, hs.2.le⟩) (w s ⟨hs.1, hs.2.le⟩)
  --> this : (α + 1 * β) * dF (K.seg K' 1) δ x - β * (2 * (K.seg K' 1).F) - ((α + 0 * β) * dF (K.seg K' 0) δ x - β * (2 * (K.seg K' 0).F)) ≤ 1 * (α * p + 1 * ((α * q + β * p) / 2 + 1 * (β * q / 3))) - 0 * (α * p + 0 * ((α * q + β * p) / 2 + 0 * (β * q / 3)))
  rw [K.seg_zero, K.seg_one] at this
  --> this : (α + 1 * β) * dF K' δ x - β * (2 * K'.F) - ((α + 0 * β) * dF K δ x - β * (2 * K.F)) ≤ …
  linear_combination this

theorem le_T' (hx : x = 0) (h : mass a δ ≤ 1 / 3) (l : ∀ s ∈ Icc 0 1, ∀ τ, -(K.seg K' s).t τ ≤ 3 * (K.seg K' s).T)
    (hs : s ∈ Icc 0 1) : (1 - 3 * mass a δ) * (K.seg K' s).T ≤ K'.T := by
  subst hx
  --> L : Down K K' δ 0
  have m := L.mass_nonneg
  --> m : 0 ≤ mass a δ
  have := (Rate.const 0).le ((rate_affine (1 - 3 * mass a δ) (3 * mass a δ)).mul L.rate_T) hs.1 ⟨hs.2, le_rfl⟩ fun t ht => by
    --> t : ℝ;  ht : t ∈ Ico s 1
    --> ⊢ 0 ≤ 3 * mass a δ * (K.seg K' t).T + (1 - 3 * mass a δ + t * (3 * mass a δ)) * dT (K.seg K' t) (K.γ K' t) δ 0
    replace ht := Ico_subset_Ico_left hs.1 ht
    --> ht : t ∈ Ico 0 1
    have d := mass_mono K.ferro.1.le fun τ => mul_le_mul_of_nonneg_right (l t ⟨ht.1, ht.2.le⟩ τ) (L.3 τ)
    --> d : (mass a fun τ => -(K.seg K' t).t τ * δ τ) ≤ mass a fun τ => 3 * (K.seg K' t).T * δ τ
    rw [mass_left, ← dot_eq_mass, dot_neg'] at d
    --> d : -dot a (K.seg K' t).t δ ≤ 3 * (K.seg K' t).T * mass a δ
    unfold dT
    --> ⊢ 0 ≤ 3 * mass a δ * (K.seg K' t).T + … * (dot a (K.seg K' t).t δ - ((K.seg K' t).c₁ + K.γ K' t * (K.seg K' t).X) * 0)
    linarith [mul_le_mul_of_nonneg_left d (a := 1 - 3 * (1 - t) * mass a δ) (by linarith [mul_nonneg ht.1 m]),
      mul_le_of_le_one_left (mul_nonneg (T_nonneg (K.seg K' t)) (mul_nonneg m m)) ht.2.le]
  --> this : 0 - 0 ≤ (1 - 3 * mass a δ + 1 * (3 * mass a δ)) * (K.seg K' 1).T - (1 - 3 * mass a δ + s * (3 * mass a δ)) * (K.seg K' s).T
  rw [K.seg_one] at this
  --> this : 0 - 0 ≤ … * K'.T - …
  linarith [mul_nonneg (mul_nonneg hs.1 m) (T_nonneg (K.seg K' s))]

end Down

theorem Steep.F_le (P : Steep K₀ 𝔣 q₂ (q₂ - K₀.q) j₀ j₁ t₀ t₁) (S : Frame K₀ 𝔣 q₂) (H : Shallow K₀ 𝔣 q₂) (U : Under K₀ 𝔣 q₂ M)
    (L : Down K₀ M δ x) (hx : 0.001 ≤ x) (ϑ : M.ϑ ≤ 7e-5) (T : ∀ s ∈ Icc 0 1, (K₀.seg M s).T ≤ 1 + 2e-7) : M.F + 1e-11 ≤ K₀.F := by
  have x0 := L.x_nonneg
  --> x0 : 0 ≤ x
  have ha := M.ferro.1.le
  --> ha : 0 ≤ a
  have m : mass a δ ≤ 1.106 * x := by linarith [L.ϑ.2, S.ϑ, mul_le_mul_of_nonneg_left S.Γ_le x0]
  have n0 := L.dot_nonneg
  --> n0 : 0 ≤ dot a δ δ
  have n : dot a δ δ ≤ 0.7 * mass a δ := (mass_left ..).le.trans' <| mass_mono ha fun τ =>
    mul_le_mul_of_nonneg_right (by linarith [L.δ_eq τ, S.D_le τ, M.ferro.3 τ]) (L.3 τ)
  have d : dF K₀ δ x ≤ 1.41e-7 * x := by
    have := S.dot_R (-δ)
    --> this : dot a K₀.R (-δ) ≤ 1e-7 * dot a (-δ) (-δ) + 25e5 * 1e-18
    rw [dot_neg, dot_neg, Pi.neg_def, dot_neg'] at this
    --> this : -dot a K₀.R δ ≤ 1e-7 * - -dot a δ δ + 25e5 * 1e-18
    unfold dF
    --> ⊢ K₀.Q * x - dot a K₀.R δ ≤ 141e-9 * x
    linarith [mul_le_mul_of_nonneg_left (le_of_abs_le (le_of_add_le_of_nonneg_right S.R (mass_nonneg ha fun _ => abs_nonneg _))) x0]
  have x1 : x ≤ q₂ - K₀.q := by linarith [L.q, U.q.2]
  have j := mul_le_mul_of_nonneg_left x1 P.pos.1
  --> j : j₁ * x ≤ j₁ * (q₂ - K₀.q)
  have ⟨r₁, r₂⟩ := max_le_iff.1 P.room
  --> r₁ : 8e-2 ≤ j₀ - j₁ * (q₂ - K₀.q) / 3
  --> r₂ : 1.051 * (t₀ + t₁ * (q₂ - K₀.q) / 3) ≤ j₀ - j₁ * (q₂ - K₀.q) / 3
  replace r₁ : 0.08 ≤ j₀ - j₁ * x / 3 := by linarith
  replace r₂ : 1.051 * (t₀ + t₁ * x / 3) ≤ j₀ - j₁ * x / 3 := by linarith [mul_le_mul_of_nonneg_left x1 P.pos.2]
  have V {s} hs := S.under.seg (s := s) U hs
  --> V : ∀ {s : ℝ}, s ∈ Icc 0 1 → Under K₀ 𝔣 q₂ (K₀.seg M s)
  have ϑ {s} hs : (K₀.seg M s).ϑ ≤ 1e-4 := (U.seg_ϑ_le S S.under S.ϑ hs).trans (by linarith)
  have k {s} (hs : s ∈ _) := le_kill (H.n _ (V hs).1 (by linarith [ϑ hs, (V hs).depth_eq S])) (H.u _ (V hs) (ϑ hs)) L.3 x0 m
  have key {y c v : ℝ} (y0 : 0 ≤ y) (v0 : 0 ≤ v) (hv : v - (𝔉.Γ * x ^ 2 - dot a δ δ) ∈ Icc 0 (dot a δ δ))
      (l : ∀ s ∈ Icc 0 1, ∃ J ≥ j₀ - j₁ * ((K₀.seg M s).q - K₀.q), J * y - (dot a (K₀.seg M s).κ fun τ => (δ τ - x) ^ 2) ≤ c) :=
    L.taylor (p := t₀ * v + 2e-7 * dot a δ δ + 0.9996 * (c - j₀ * y)) (q := x * (t₁ * v + 0.9996 * j₁ * y)) 1 (-1)
      (fun s hs => by linarith only [hs.2]) fun s hs => by
        --> y c v : ℝ;  y0 : 0 ≤ y;  v0 : 0 ≤ v;  hv : v - (𝔉.Γ * x ^ 2 - dot a δ δ) ∈ Icc 0 (dot a δ δ)
        --> l : ∀ s ∈ Icc 0 1, ∃ J ≥ j₀ - j₁ * ((K₀.seg M s).q - K₀.q), (J * y - dot a (K₀.seg M s).κ fun τ => (δ τ - x) ^ 2) ≤ c
        --> s : ℝ;  hs : s ∈ Icc 0 1
        --> ⊢ ddF (K₀.seg M s) (K₀.γ M s) δ x ≤ t₀ * v + 2e-7 * dot a δ δ + 0.9996 * (c - j₀ * y) + x * (t₁ * v + 0.9996 * j₁ * y) * s
        obtain ⟨J, j, l⟩ := l s hs
        --> J : ℝ;  j : J ≥ j₀ - j₁ * ((K₀.seg M s).q - K₀.q)
        --> l : (J * y - dot a (K₀.seg M s).κ fun τ => (δ τ - x) ^ 2) ≤ c
        have t := P.T _ (V hs) (ϑ hs)
        --> t : 1 - (K₀.seg M s).T ≤ t₀ + t₁ * ((K₀.seg M s).q - K₀.q)
        rw [K₀.seg_q M hs, L.q] at j t
        --> j : J ≥ j₀ - j₁ * (K₀.q + s * x - K₀.q);  t : 1 - (K₀.seg M s).T ≤ t₀ + t₁ * (K₀.q + s * x - K₀.q)
        rw [S.γ_eq (V hs).3]
        --> ⊢ ddF (K₀.seg M s) 𝔉.Γ δ x ≤ …
        linear_combination ((V hs).coop S H ((ϑ hs).trans (by norm_num))).two.ddF_le (Γ_nonneg M) (ϑ hs) δ x +
          0.9996 * (l + y * j) + v * t + mul_le_mul_of_nonneg_left (T s hs) hv.1 + 2e-7 * hv.2
  --> key : ∀ {y c v : ℝ}, 0 ≤ y → 0 ≤ v → v - (𝔉.Γ * x ^ 2 - dot a δ δ) ∈ Icc 0 (dot a δ δ) → (∀ s ∈ Icc 0 1, ∃ J ≥ j₀ - j₁ * ((K₀.seg M s).q - K₀.q), (J * y - dot a (K₀.seg M s).κ fun τ => (δ τ - x) ^ 2) ≤ c) → 2 * -1 * (K₀.F - M.F) + (1 + -1) * dF M δ x - 1 * dF K₀ δ x ≤ (1 + -1 / 2) * (t₀ * v + 2e-7 * dot a δ δ + 0.9996 * (c - j₀ * y)) + (1 / 2 + -1 / 3) * (x * (t₁ * v + 0.9996 * j₁ * y))
  have Γ := mul_le_mul_of_nonneg_left S.Γ_le (sq_nonneg x)
  --> Γ : x ^ 2 * 𝔉.Γ ≤ x ^ 2 * 1.036
  have xx := mul_le_mul_of_nonneg_left hx x0
  --> xx : x * 1e-3 ≤ x * x
  rcases le_total 0 (𝔉.Γ * x ^ 2 - dot a δ δ) with h | h
  --> h : 0 ≤ 𝔉.Γ * x ^ 2 - dot a δ δ
  · have v : 0 ≤ 1.036 * x ^ 2 - dot a δ δ := by linarith only [h, Γ]
    linarith only [key (by linarith only [v, n0]) h (by simpa) fun s hs => ⟨_, P.J _ (V hs) (ϑ hs), (k hs).1⟩, d, n, m, xx, hx, v,
      mul_le_mul_of_nonneg_left r₂ h, mul_le_mul_of_nonneg_left Γ (r₁.trans' (by norm_num)), mul_le_mul_of_nonneg_left r₁ v,
      mul_le_mul_of_nonneg_left r₁ (sq_nonneg x)]
  --> h : 𝔉.Γ * x ^ 2 - dot a δ δ ≤ 0
  · linarith only [key (by positivity) le_rfl ⟨sub_nonneg.2 h, by linarith only [mul_nonneg (Γ_nonneg M) (sq_nonneg x)]⟩
      fun s hs => ⟨_, P.J _ (V hs) (ϑ hs), (k hs).2⟩, d, n, m, xx, hx, mul_le_mul_of_nonneg_left r₁ (sq_nonneg x)]

end QSK.Gap
end

section -- Gap.Far
/-! The maximiser is shallow, and `|δq| ≤ 0.001`. -/

namespace QSK.Gap

open Set Chain QSK.Path Concave

variable {a e s x x₁ x₂ η q₂ err : ℝ} {N : ℕ} [NeZero N] {𝔉 : Family} {K₀ K K' M : State 𝔉 a N} {𝔣 δ δ₁ δ₂ : ZMod N → ℝ} {τ : ZMod N}

theorem Frame.dot_above (B : Frame K₀ 𝔣 q₂) (δ : ZMod N → ℝ) (e : ℝ) : |dot a K₀.R (above δ e)| ≤ 1e-11 := by
  have l τ : |2 * (K₀.R τ * above δ e τ) - K₀.R τ| ≤ |K₀.R τ| := by unfold above; /-> ⊢ |2 * (K₀.R τ * if e < δ τ then 1 else 0) - K₀.R τ| ≤ |K₀.R τ| -/ split <;> simp [two_mul]
  have h1 := mass_mono K₀.ferro.1.le fun τ => (abs_le.1 (l τ)).1
  --> h1 : (mass a fun τ => -|K₀.R τ|) ≤ mass a fun τ => 2 * (K₀.R τ * above δ e τ) - K₀.R τ
  have h2 := mass_mono K₀.ferro.1.le fun τ => (abs_le.1 (l τ)).2
  --> h2 : (mass a fun τ => 2 * (K₀.R τ * above δ e τ) - K₀.R τ) ≤ mass a fun τ => |K₀.R τ|
  rw [mass_sub', mass_left, ← dot_eq_mass, K₀.mass_R, B.ϑ] at h1 h2
  --> h1 : (mass a fun τ => -|K₀.R τ|) ≤ 2 * dot a K₀.R (above δ e) - (K₀.Q + 0 * (1 - K₀.T))
  --> h2 : 2 * dot a K₀.R (above δ e) - (K₀.Q + 0 * (1 - K₀.T)) ≤ mass a fun τ => |K₀.R τ|
  rw [mass_neg'] at h1
  --> h1 : (-mass a fun τ => |K₀.R τ|) ≤ 2 * dot a K₀.R (above δ e) - (K₀.Q + 0 * (1 - K₀.T))
  exact abs_le.2 ⟨by linarith [B.R, neg_abs_le K₀.Q], by linarith [B.R, le_abs_self K₀.Q]⟩

theorem dot_above_le {f g : ZMod N → ℝ} (ha : 0 ≤ a) (h : ∀ τ, e < δ τ → f τ ≤ g τ) : dot a f (above δ e) ≤ dot a g (above δ e) :=
  mass_mono ha fun τ => by unfold above; /-> ⊢ (f τ * if e < δ τ then 1 else 0) ≤ g τ * if e < δ τ then 1 else 0 -/ split <;> simp [*]

/-- `M` is the meet of the reference `K₀` and the maximiser `K`. -/
structure Corner (K₀ : State 𝔉 a N) (𝔣 : ZMod N → ℝ) (q₂ err : ℝ) (K M : State 𝔉 a N) (δ₁ δ₂ : ZMod N → ℝ) (x₁ x₂ : ℝ) : Prop
    extends Best K₀ 𝔣 q₂ K where
  G : Global K₀ 𝔣 q₂ err
  boxM : Region 𝔣 q₂ M
  D₁ : Down K₀ M δ₁ x₁
  D₂ : Down K M δ₂ x₂
  δ : ∀ τ, δ₁ τ = 0 ∨ δ₂ τ = 0
  x : x₁ = 0 ∨ x₂ = 0
  evenM : M.D.Even

theorem Best.corner (B : Best K₀ 𝔣 q₂ K) (G : Global K₀ 𝔣 q₂ err) : ∃ M δ₁ δ₂ x₁ x₂, Corner K₀ 𝔣 q₂ err K M δ₁ δ₂ x₁ x₂ := by
  let M : State 𝔉 a N := 𝔉.state (K₀.D ⊓ K.D) (max K₀.q K.q) ⟨K.ferro.1, K.ferro.2, fun τ => le_min (K₀.ferro.3 τ) (K.ferro.3 τ)⟩
    (max_rec' _ K₀.mem K.mem)
  have hD τ : M.D τ = K₀.D τ ∨ M.D τ = K.D τ := min_choice ..
  have hq : M.q = K₀.q ∨ M.q = K.q := max_choice ..
  have q₀ : K₀.q ≤ M.q := le_max_left ..
  have q₁ : K.q ≤ M.q := le_max_right ..
  have box (K' : State 𝔉 a N) (B' : Region 𝔣 q₂ K') (l : M.D ≤ K'.D) (e : M.q = K'.q) : Region 𝔣 q₂ M :=
    ⟨e ▸ B'.q, fun τ => by cases hD τ <;> linarith [B.box.D τ, B.S.box.D τ],
      B'.ϑ.trans (sub_le_sub (by rw [K'.c_eq, M.c_eq, e]) (mass_mono K.ferro.1.le l))⟩
  replace box := hq.elim (box K₀ B.S.box inf_le_left) (box K B.box inf_le_right)
  --> box : Region 𝔣 q₂ M
  exact ⟨M, _, _, _, _, B, G, box, down inf_le_left q₀ B.S.ϑ.ge box.ϑ, down inf_le_right q₁ B.box.ϑ box.ϑ,
    fun τ => (hD τ).imp (sub_eq_zero.2 ·.symm) (sub_eq_zero.2 ·.symm), hq.imp sub_eq_zero.2 sub_eq_zero.2,
    fun τ => congrArg₂ min (B.S.even τ) (B.even τ)⟩

namespace Corner
variable (C : Corner K₀ 𝔣 q₂ err K M δ₁ δ₂ x₁ x₂)
include C

theorem H : Shallow K₀ 𝔣 q₂ := C.G.toShallow

theorem U : Under K₀ 𝔣 q₂ M := ⟨C.boxM, fun τ => sub_nonneg.1 (C.D₁.δ_eq τ ▸ C.D₁.3 τ), sub_nonneg.1 (C.D₁.q ▸ C.D₁.4)⟩

theorem depth_seg (hs : s ∈ Icc 0 1) : depth K₀ (K.seg M s) = M.ϑ := by
  rw [← C.U.depth_eq C.S]
  --> ⊢ depth K₀ (K.seg M s) = depth K₀ M
  refine congrArg₂ (mass a · + ·) (funext fun τ => ?_) ?_
  --> τ : ZMod N  ⊢ max (K₀.D τ - (K.seg M s).D τ) 0 = max (K₀.D τ - M.D τ) 0
  · obtain ⟨l, u⟩ := C.D₂.seg_D s τ
    --> l : M.D τ ≤ (K.seg M s).D τ;  u : (K.seg M s).D τ ≤ K.D τ
    rcases C.δ τ with h | h
    --> h : δ₁ τ = 0
    · rw [max_eq_right, max_eq_right] <;> linarith [C.D₁.δ_eq τ]
    --> h : δ₂ τ = 0
    · rw [l.antisymm (by linarith [C.D₂.δ_eq τ])]
  --> ⊢ min ((K.seg M s).c - K₀.c) 0 = min (M.c - K₀.c) 0
  · obtain ⟨l, u⟩ := C.D₂.seg_q hs
    --> l : K.q ≤ (K.seg M s).q;  u : (K.seg M s).q ≤ M.q
    rcases C.x with h | h
    --> h : x₁ = 0
    · rw [min_eq_right, min_eq_right] <;> linarith [(c_sub_c u).1, (c_sub_c (sub_nonpos.1 (C.D₁.q.trans h).le)).1]
    --> h : x₂ = 0
    · rw [M.c_eq, State.c_eq, u.antisymm (by linarith [C.D₂.q])]

theorem R_le (h : δ₁ τ = 0) : M.R τ ≤ K₀.R τ := by linarith [C.U.R_le C.S C.H τ, C.D₁.δ_eq τ]

theorem P₂ (he : x₂ ≤ e) : dot a M.R (above δ₂ e) - dot a K.R (above δ₂ e) ≤ 1e-11 := by
  rw [← dot_sub']
  --> ⊢ dot a (fun τ => M.R τ - K.R τ) (above δ₂ e) ≤ 1e-11
  refine (dot_above_le K.ferro.1.le fun τ l => ?_).trans (le_of_abs_le (C.S.dot_above δ₂ e))
  --> τ : ZMod N;  l : e < δ₂ τ  ⊢ M.R τ - K.R τ ≤ K₀.R τ
  have z := (C.δ τ).resolve_right (C.D₂.4.trans_lt (he.trans_lt l)).ne'
  --> z : δ₁ τ = 0
  linarith [C.R_le z, C.R_nonneg (τ := τ) (by linarith [C.D₁.δ_eq τ, C.D₂.δ_eq τ, C.S.floor_lt τ, C.U.3, C.D₂.q])]

theorem P₁ (h : K.q < q₂) (he : 0 ≤ e) : dot a K.R (above δ₁ e) - dot a K₀.R (above δ₁ e) ≤ 1e-11 := by
  have := dot_above_le (δ := δ₁) (e := e) K.ferro.1.le fun τ _ => C.R_nonpos h τ
  --> this : dot a K.R (above δ₁ e) ≤ dot a (fun τ => 0) (above δ₁ e)
  rw [dot_const] at this
  --> this : dot a K.R (above δ₁ e) ≤ 0 * mass a (above δ₁ e)
  linarith [(abs_le.1 (C.S.dot_above δ₁ e)).1]

theorem ks₀ : K₀.T ≤ 1 + 1.52587890625e-12 := by linarith [le_of_abs_le C.S.T]

theorem interior (h : x₁ ≤ 0.001) : K.q < q₂ := by linarith [C.D₁.q, C.D₂.q, C.D₂.4, C.S.q₀_mem.2, C.S.q₂_mem.1]

theorem left (h : x₁ = 0) : ¬Deep K₀ 𝔣 q₂ M.ϑ := fun ⟨⟨k, k0, μ, l, r, h1, h2⟩, _⟩ => by
  --> ⊢ False
  have q := sub_eq_zero.1 (C.D₁.q.trans h)
  --> q : M.q = K₀.q
  have y := C.D₁.lyapunov (μ := μ) 1 M.ϑ 0 (fun s hs τ => by
    --> s : ℝ;  hs : s ∈ Icc 0 1;  τ : ZMod N  ⊢ μ ≤ 1 * (K₀.seg M s).κ τ - M.ϑ * (K₀.seg M s).t τ
    linarith [h1 _ (C.S.under.seg C.U hs) ((seg_q_eq q.symm s).trans q) (C.U.seg_ϑ_le C.S C.S.under C.S.ϑ hs) τ]) (.inl h)
  --> y : μ * mass a δ₁ + 0 * x₁ ≤ 1 * (M.Q - K₀.Q) - M.ϑ * (M.T - K₀.T)
  subst h
  --> C : Corner K₀ 𝔣 q₂ err K M δ₁ δ₂ 0 x₂
  --> y : μ * mass a δ₁ + 0 * 0 ≤ 1 * (M.Q - K₀.Q) - M.ϑ * (M.T - K₀.T)
  rw [show mass a δ₁ = M.ϑ by linarith [C.D₁.ϑ.1, C.D₁.ϑ.2, C.S.ϑ]] at y
  --> y : μ * M.ϑ + 0 * 0 ≤ 1 * (M.Q - K₀.Q) - M.ϑ * (M.T - K₀.T)
  linarith [C.D₂.leak (l := l) k0 C.δ fun s hs => q ▸ h2 _ (C.box.seg C.boxM hs) (q ▸ (C.D₂.seg_q hs).2) (C.depth_seg hs),
    C.D₁.mass_R_le rfl, C.P₁ (C.interior (by norm_num)) le_rfl, M.mass_R, C.S.ϑ ▸ K₀.mass_R, C.S.ϑ_le M C.U,
    mul_le_mul_of_nonneg_left C.ks₀ C.boxM.ϑ]

theorem star₂ (h : x₂ = 0) (η0 : 0 ≤ η) (l : ∀ K, Region 𝔣 q₂ K → K.q = M.q → depth K₀ K = M.ϑ → ∀ τ, -η ≤ K.κ τ) :
    M.ϑ * (1 - M.T - η) ≤ 1e-11 := by
  subst h
  --> C : Corner K₀ 𝔣 q₂ err K M δ₁ δ₂ x₁ 0
  have q := (sub_eq_zero.1 C.D₂.q).symm
  --> q : K.q = M.q
  have y := C.D₂.lyapunov (μ := -η) 1 0 0 (fun s hs τ => by linarith [l _ (C.box.seg C.boxM hs) (seg_q_eq q s) (C.depth_seg hs) τ]) (.inl rfl)
  --> y : -η * mass a δ₂ + 0 * 0 ≤ 1 * (M.Q - K.Q) - 0 * (M.T - K.T)
  linear_combination y + C.D₂.mass_R_le rfl + C.P₂ le_rfl - M.mass_R + K.mass_R + C.slack (q ▸ C.U.3) + η * (C.D₂.ϑ.2 + C.box.ϑ)

theorem mass_R (h : x₂ = 0) (l : M.q < q₂) : mass a M.R ≤ 9.1552734375e-12 := by
  refine (mass_mono M.ferro.1.le fun τ => ?_).trans (le_of_add_le_of_nonneg_left C.S.R (abs_nonneg _))
  --> τ : ZMod N  ⊢ M.R τ ≤ |K₀.R τ|
  rcases C.δ τ with e | e
  --> e : δ₁ τ = 0
  · exact (C.R_le e).trans (le_abs_self _)
  --> e : δ₂ τ = 0
  · linarith [C.D₂.R_le (.inl h) τ, C.R_nonpos (by linarith [C.D₂.q]) τ, abs_nonneg (K₀.R τ)]

theorem shallow : M.ϑ ≤ 0.002 := not_lt.1 fun l => by
  --> ⊢ False
  have u := C.S.ϑ_le M C.U
  --> u : M.ϑ ≤ 0.5
  have D := C.G.deep _ ⟨l, u⟩
  --> D : Deep K₀ 𝔣 q₂ M.ϑ
  have x := mt C.left (· D)
  --> x : ¬x₁ = 0
  have z := C.x.resolve_left x
  --> z : x₂ = 0
  have T {η} η0 h : 1 - M.T - η ≤ 1.5e-5 := le_of_mul_le_mul_left (a := M.ϑ) (by linarith [C.star₂ (η := η) z η0 h]) (by linarith)
  rcases C.boxM.q.2.eq_or_lt with rfl | q
  --> C : Corner K₀ 𝔣 M.q err K M δ₁ δ₂ x₁ x₂;  D : Deep K₀ 𝔣 M.q M.ϑ
  --> T : ∀ {η : ℝ}, 0 ≤ η → (∀ (K : State 𝔉 a N), Region 𝔣 M.q K → …) → 1 - M.T - η ≤ 15e-6
  · obtain ⟨t, η, E⟩ := C.G.edge
    --> t η : ℝ;  E : Edge K₀ 𝔣 M.q (M.q - K₀.q) t η
    linarith [T E.pos fun K B q d => E.le_κ K B q (d ▸ u), K₀.seg_one M ▸ E.T_le C.S C.U (C.U.leg C.S) unitInterval.one_mem]
  --> q : M.q < q₂
  · obtain ⟨η, η0, c, r, h1, h2⟩ := D.right M.q ⟨C.U.3.lt_of_ne' (sub_ne_zero.1 (C.D₁.q ▸ x)), q⟩
    --> η : ℝ;  η0 : η ≥ 0;  c : ℝ;  r : η * (1 - 1.7 * M.ϑ) + 2e-5 ≤ 0.45 * (M.q - K₀.q) + c * M.ϑ
    --> h1 : ∀ (K : State 𝔉 a N), Under K₀ 𝔣 q₂ K → K.q = M.q → K.ϑ ≤ M.ϑ → ∀ (τ : ZMod N), K.t τ + c ≤ 1.7 * K.κ τ
    --> h2 : ∀ (K : State 𝔉 a N), Region 𝔣 q₂ K → K.q = M.q → depth K₀ K = M.ϑ → ∀ (τ : ZMod N), -η ≤ K.κ τ
    linarith [mul_le_mul_of_nonneg_left (T η0 h2) (a := 1 - 1.7 * M.ϑ) (by linarith), C.U.gap C.S C.H h1, C.mass_R z q]

theorem n₂ (hs : s ∈ Icc 0 1) : (K.seg M s).χ 0 ≤ 2 ∧ ∀ h > 0, 0 ≤ (K.seg M s).n h := by
  have B := C.box.seg C.boxM hs
  --> B : Region 𝔣 q₂ (K.seg M s)
  have d := (C.depth_seg hs).trans_le C.shallow
  --> d : depth K₀ (K.seg M s) ≤ 2e-3
  generalize K.seg M s = K' at *
  --> K' : State 𝔉 a N;  B : Region 𝔣 q₂ K';  d : depth K₀ K' ≤ 2e-3  ⊢ K'.χ 0 ≤ 2 ∧ ∀ h > 0, 0 ≤ K'.n h
  have : max (K'.c - K₀.c) 0 ≤ 0.07 := max_le ((le_total K₀.q K'.q).elim (fun h => by linarith [(c_sub_c h).1]) fun h => by
    --> h : K'.q ≤ K₀.q  ⊢ K'.c - K₀.c ≤ 7e-2
    linarith [(c_sub_c h).2, mul_le_mul_of_nonneg_left C.S.Γ (sub_nonneg.2 h), B.q.1, C.S.q₀_mem.2]) (by norm_num)
  exact ⟨C.S.χ_le two_pos (by linarith [B.ϑ]), C.H.n _ B d⟩

theorem coop₂ (s : ℝ) (hs : s ∈ Icc 0 1) : Coop 2 (K.seg M s) := coop (C.D₂.ϑ_nonneg hs) (C.n₂ hs).2 (C.n₂ hs).1

theorem P₁' (h : K.q < q₂) (he : 0 ≤ e) : dot a M.R (above δ₁ e) - dot a K₀.R (above δ₁ e) ≤ 1e-11 :=
  (sub_le_sub_right (dot_above_le K.ferro.1.le fun τ l => sub_nonpos.1
    ((C.D₂.R_le (.inr (C.coop₂ · · |>.2)) τ).trans_eq ((C.δ τ).resolve_left (he.trans_lt l).ne'))) _).trans (C.P₁ h he)

theorem mass_le (L : Down K' M δ x) : K'.ϑ + mass a δ ≤ M.ϑ + 1.1 * x := by
  linarith [L.ϑ.2, mul_le_mul_of_nonneg_left C.S.Γ L.x_nonneg]

theorem kato (L : Down K' M δ x) (B : Region 𝔣 q₂ K') (c : ∀ s ∈ Icc 0 1, Coop 2 (K'.seg M s)) (T : K'.T ≤ 1 + 1.52587890625e-12)
    (P : ∀ {e}, x ≤ e → dot a M.R (above δ e) - dot a K'.R (above δ e) ≤ 1e-11) : Kato K' M δ x (2 * x) 1.1e-11 :=
  L.kato c ⟨by linarith [C.mass_le L, C.shallow, L.q, B.q.1, C.boxM.q.2, C.S.q₂_mem.2], le_rfl⟩ ⟨by linarith [L.4], le_rfl⟩
    (by linarith) T (P (by linarith [L.4]))

theorem coop₁ (s : ℝ) (hs : s ∈ Icc 0 1) : Coop 2 (K₀.seg M s) := (C.U.seg_coop C.S C.H C.shallow hs).two

theorem kato₁ (h : K.q < q₂) : Kato K₀ M δ₁ x₁ (2 * x₁) 1.1e-11 := C.kato C.D₁ C.S.box C.coop₁ C.ks₀ (C.P₁' h ∘ C.D₁.4.trans)

theorem kato₂ (h : K.q < q₂) : Kato K M δ₂ x₂ (2 * x₂) 1.1e-11 := C.kato C.D₂ C.box C.coop₂ (by linarith [C.ks h]) C.P₂

theorem leg₁ (h : x₁ ≤ 0.001) : Leg K₀ M δ₁ x₁ := C.D₁.leg fun _ hs =>
  have V := C.S.under.seg C.U hs
  C.G.signs _ V.1 ((V.depth_eq C.S).trans_le ((C.U.seg_ϑ_le C.S C.S.under C.S.ϑ hs).trans C.shallow))
    (abs_le.2 ⟨by linarith [V.3], by linarith [(C.D₁.seg_q hs).2, C.D₁.q]⟩)

theorem star : M.ϑ * (1 - M.T) ≤ 1e-11 := by
  rcases C.x with h | h
  --> h : x₁ = 0
  · linarith [C.S.ϑ ▸ (C.leg₁ (by linarith)).star h, C.P₁' (C.interior (by linarith)) le_rfl]
  --> h : x₂ = 0
  · linarith [C.star₂ h le_rfl fun K B _ d τ => neg_zero.trans_le (div_nonneg (MeasureTheory.setIntegral_nonneg measurableSet_Ioi
      fun h hh => mul_nonneg (C.H.n K B (d.trans_le C.shallow) h hh) (K.g_nonneg τ (le_of_lt hh))) zero_le_two)]

theorem x₁_le : x₁ ≤ 0.001 := not_lt.1 fun l => by
  --> ⊢ False
  obtain rfl := C.x.resolve_left (by linarith)
  --> C : Corner K₀ 𝔣 q₂ err K M δ₁ δ₂ x₁ 0
  have ⟨T, T₁⟩ : (∀ s ∈ Icc 0 1, (K₀.seg M s).T ≤ 1 + 2e-7) ∧ M.T ≤ 1 - 4.4e-4 := by
    rcases C.boxM.q.2.eq_or_lt with rfl | q
    --> C : Corner K₀ 𝔣 M.q err K M δ₁ δ₂ x₁ 0
    · obtain ⟨t, η, E⟩ := C.G.edge
      --> t η : ℝ;  E : Edge K₀ 𝔣 M.q (M.q - K₀.q) t η
      have T {s} := E.T_le (s := s) C.S C.U (C.U.leg C.S)
      --> T : ∀ {s : ℝ}, s ∈ Icc 0 1 → (K₀.seg M s).T + s * (η + 1e-3) ≤ 1 + 152587890625e-23
      exact ⟨fun s hs => by linarith [T hs, hs.1, mul_nonneg hs.1 E.pos], by linarith [K₀.seg_one M ▸ T unitInterval.one_mem, E.pos]⟩
    --> q : M.q < q₂
    · have k := C.kato₁ (by linarith [C.D₂.q])
      --> k : Kato K₀ M δ₁ x₁ (2 * x₁) 11e-12
      have T s (hs : s ∈ Icc 0 1) : (K₀.seg M s).T ≤ 1 + 2e-7 := by linarith [(k.mem hs).2, C.ks₀]
      exact ⟨T, by linarith [C.U.gap₀ C.S C.H C.shallow, C.mass_R rfl q, C.D₁.q, C.shallow,
        mul_le_mul_of_nonneg_left (K₀.seg_one M ▸ T 1 unitInterval.one_mem) C.boxM.ϑ]⟩
  have ϑ : M.ϑ ≤ 7e-5 := by linarith [C.star, mul_le_mul_of_nonneg_left T₁ C.boxM.ϑ]
  have m : mass a δ₂ ≤ 7e-5 := by linarith [C.mass_le C.D₂, C.box.ϑ]
  obtain ⟨_, _, _, _, P⟩ := C.G.steep
  --> P : Steep K₀ 𝔣 q₂ (q₂ - K₀.q) w✝³ w✝² w✝¹ w✝
  have n := C.D₂.dot_nonneg
  --> n : 0 ≤ dot a δ₂ δ₂
  have up := C.D₂.taylor (p := -2e-4 * dot a δ₂ δ₂) (q := 0) 0 1 (fun s hs => by linarith [hs.1]) fun s hs => by
    --> s : ℝ;  hs : s ∈ Icc 0 1  ⊢ ddF (K.seg M s) (K.γ M s) δ₂ 0 ≤ -2e-4 * dot a δ₂ δ₂ + 0 * s
    have T : (K.seg M s).T ≤ 1 - 2e-4 := by
      linarith [C.D₂.le_T' rfl (by linarith) (fun s hs => (C.n₂ hs).elim C.S.neg_t) hs, mul_le_mul_of_nonneg_left m (T_nonneg (K.seg M s))]
    linear_combination (C.coop₂ s hs).ddF_le (γ_nonneg K M s)
      (by linarith [(C.D₂.seg_ϑ hs).1, C.mass_le C.D₂, mul_le_of_le_one_left C.D₂.mass_nonneg hs.2]) δ₂ 0 + dot a δ₂ δ₂ * T +
      0.9996 * dot_nonneg K.ferro.1.le (C.coop₂ s hs).2 fun τ => sq_nonneg (δ₂ τ - 0)
  --> up : 2 * 1 * (K.F - M.F) + (0 + 1) * dF M δ₂ 0 - 0 * dF K δ₂ 0 ≤ (0 + 1 / 2) * (-2e-4 * dot a δ₂ δ₂) + (0 / 2 + 1 / 3) * 0
  have R : dot a M.R δ₂ ≤ dot a K₀.R δ₂ := mass_mono K.ferro.1.le fun τ =>
    (C.δ τ).elim (fun h => mul_le_mul_of_nonneg_right (C.R_le h) (C.D₂.3 τ)) fun h => by simp [h]
  unfold dF at up
  --> up : 2 * 1 * (K.F - M.F) + (0 + 1) * (M.Q * 0 - dot a M.R δ₂) - 0 * (K.Q * 0 - dot a K.R δ₂) ≤ …
  linarith [P.F_le C.S C.H C.U C.D₁ l.le ϑ T, C.le K₀ C.S.box, C.S.dot_R δ₂]

theorem lt : K.q < q₂ := C.interior C.x₁_le

theorem L₁ : Leg K₀ M δ₁ x₁ := C.leg₁ C.x₁_le

theorem x_le : x₁ + x₂ ≤ 0.001 := by
  rcases C.x.symm with rfl | rfl
  --> C : Corner K₀ 𝔣 q₂ err K M δ₁ δ₂ x₁ 0  ⊢ x₁ + 0 ≤ 1e-3
  · linarith [C.x₁_le]
  --> C : Corner K₀ 𝔣 q₂ err K M δ₁ δ₂ 0 x₂  ⊢ 0 + x₂ ≤ 1e-3
  have T : 0.9996 ≤ M.T := not_lt.1 fun h => by
    --> h : M.T < 0.9996  ⊢ False
    have m := C.mass_le C.D₁
    --> m : K₀.ϑ + mass a δ₁ ≤ M.ϑ + 1.1 * 0
    linarith [C.L₁.le_T' rfl (by linarith [C.S.ϑ, C.shallow]), C.star, mul_le_mul_of_nonneg_left h.le C.boxM.ϑ, C.S.ϑ,
      (abs_le.1 C.S.T).1, mul_le_mul_of_nonneg_left C.ks₀ C.D₁.mass_nonneg]
  linarith [C.ks C.lt, (C.kato₂ C.lt).by_q (0.6 * 0.98) fun s hs =>
    have B := C.box.seg C.boxM hs
    mul_le_mul ((C.S.I _ B.q.1).2.trans (K.γ_mem M s).1) (by linarith [T_le_X B.ϑ, ((C.kato₂ C.lt).mem hs).1]) (by norm_num) (γ_nonneg ..)]

end Corner

end QSK.Gap
end

section -- Gap.Main
/-! The concavity theorem: on the region, `F` exceeds its value at the reference by at most the square of the residual. -/

namespace QSK.Gap

open Set Chain QSK.Path Concave

variable {a e s x x₁ x₂ q₂ err : ℝ} {N : ℕ} [NeZero N] {𝔉 : Family} {K₀ K K' M : State 𝔉 a N} {𝔣 R δ δ₁ δ₂ : ZMod N → ℝ}

namespace Corner
variable (C : Corner K₀ 𝔣 q₂ err K M δ₁ δ₂ x₁ x₂)
include C

theorem q_near (D : Down K' M δ x) (h : |K'.q - K₀.q| ≤ 0.001) (s : ℝ) (hs : s ∈ Icc 0 1) : |(K'.seg M s).q - K₀.q| ≤ 0.001 :=
  abs_le.2 ⟨by linarith [(D.seg_q hs).1, (abs_le.1 h).1], by linarith [(D.seg_q hs).2, C.D₁.q, C.x₁_le]⟩

theorem abs_q : |K.q - K₀.q| ≤ 0.001 := by rw [abs_le]; /-> ⊢ -1e-3 ≤ K.q - K₀.q ∧ K.q - K₀.q ≤ 1e-3 -/ constructor <;> linarith [C.x_le, C.D₁.q, C.D₂.q, C.D₁.4, C.D₂.4]

theorem L₂ : Leg K M δ₂ x₂ :=
  C.D₂.leg fun s hs => C.G.signs _ (C.box.seg C.boxM hs) (C.depth_seg hs ▸ C.shallow) (C.q_near C.D₂ C.abs_q s hs)

theorem radius : M.ϑ ≤ 1.5e-5 := by
  have X (h : 0.99 ≤ M.T) (s) (hs : s ∈ Icc 0 1) : 1.035 * 0.98 ≤ K₀.γ M s * (K₀.seg M s).X :=
    have B := C.S.under.seg C.U hs
    mul_le_mul (C.S.γ_eq B.3 ▸ C.S.le_Γ) (by linarith [T_le_X B.ϑ, ((C.kato₁ C.lt).mem hs).1]) (by norm_num) (γ_nonneg ..)
  have x0 := C.L₁.x_nonneg
  --> x0 : 0 ≤ x₁
  have x1 := C.x₁_le
  --> x1 : x₁ ≤ 1e-3
  have ϑ {t} (h : M.T ≤ t) := mul_le_mul_of_nonneg_left h C.boxM.ϑ
  --> ϑ : ∀ {t : ℝ}, M.T ≤ t → M.ϑ * M.T ≤ M.ϑ * t
  refine not_lt.1 fun l => ?_
  --> l : 15e-6 < M.ϑ  ⊢ False
  have T : 1 - 6.7e-7 < M.T := not_le.1 fun h => by linarith [C.star, ϑ h]
  have m0 : 1.5e-5 ≤ mass a δ₁ := by linarith [C.L₁.ϑ.1, C.S.ϑ]
  have m1 : mass a δ₁ ≤ 0.21 := by linarith [C.mass_le C.D₁, C.S.ϑ, C.shallow]
  have p := mul_nonneg C.L₁.mass_nonneg x0
  --> p : 0 ≤ mass a δ₁ * x₁
  have := (C.D₁.kato C.coop₁ (η := mass a δ₁) (e := x₁ + 3.5 * (mass a δ₁ * x₁)) ⟨by linarith [C.S.ϑ], by linarith⟩
    ⟨by linarith, by linarith [mul_le_mul_of_nonneg_left m1 x0]⟩ (by linarith [mul_le_mul_of_nonneg_left m1 p]) C.ks₀
    (C.P₁' C.lt (by linarith))).by_mass _ 7.07 C.L₁ (X (by linarith)) fun s hs => by
      --> s : ℝ;  hs : s ∈ Icc 0 1  ⊢ (K₀.seg M s).c₁ ≤ 7.07
      have : max (K₀.seg M s).T 1 ≤ 1.01 := max_le (by linarith [((C.kato₁ C.lt).mem hs).2, C.ks₀]) (by norm_num)
      linarith [(C.L₁.signs s hs).c₁_le, mul_nonneg (Γ_nonneg K) (X_nonneg (K₀.seg M s))]
  --> this : M.T + 5e-2 * mass a δ₁ + 1.035 * 0.98 * x₁ ≤ K₀.T + 8 * 11e-12 + (x₁ + 3.5 * (mass a δ₁ * x₁) - x₁) * 7.07
  linarith [C.ks₀, mul_nonneg (sub_nonneg.2 m0) (sub_nonneg.2 x1)]

theorem ks₁ : K.T ≤ 1 + 1.52587890625e-12 := (C.ks C.lt).trans (by norm_num)

theorem controls (D : Down K' M δ x) (q : |K'.q - K₀.q| ≤ 0.001) (hx : x ≤ x₁ + x₂) (B : Region 𝔣 q₂ K') (even : K'.D.Even) : ∃ G, Controls a K₀.R δ x err G ∧
    ∀ s ∈ Icc 0 1, G ≤ form (K'.seg M s) δ x + 0.03 * (M.ϑ + 4.2 * (x₁ + x₂) + 1.52587890625e-11) * dot a δ δ := by
  refine exists_controls fun s hs => ?_
  --> s : ℝ;  hs : s ∈ Icc 0 1  ⊢ Controls a K₀.R δ x err (form (K'.seg M s) δ x + …)
  have L := D
  --> L : Down K' M δ x
  have B' := B.seg C.boxM hs
  --> B' : Region 𝔣 q₂ (K'.seg M s)
  have := C.boxM.ϑ
  --> this : 0 ≤ M.ϑ
  have := C.L₁.x_nonneg
  --> this : 0 ≤ x₁
  have := C.L₂.x_nonneg
  --> this : 0 ≤ x₂
  have := C.L₁.q
  --> this : M.q - K₀.q = x₁
  have := C.mass_le D
  --> this : K'.ϑ + mass a δ ≤ M.ϑ + 1.1 * x
  obtain ⟨q0, q1⟩ : M.q - (K'.seg M s).q ∈ Icc 0 x := by
    rw [K'.seg_q M hs, ← sub_sub, L.q]
    --> ⊢ x - s * x ∈ Icc 0 x
    exact ⟨sub_nonneg.2 (mul_le_of_le_one_left L.x_nonneg hs.2), sub_le_self _ (mul_nonneg hs.1 L.x_nonneg)⟩
  suffices h : (mass a fun τ => max (K₀.D τ - (K'.seg M s).D τ) 0) + max ((K'.seg M s).c - K₀.c) 0 ≤ M.ϑ + 1.1 * (x₁ + x₂) from
    C.G.gain _ B' (C.q_near D q s hs) _ (by linarith [C.x_le, C.radius])
      ⟨by linarith [le_max_right ((K'.seg M s).c - K₀.c) 0, max_le (a := (K'.seg M s).q - K₀.q) (by linarith) C.L₁.x_nonneg],
        by linarith [C.x_le, C.radius]⟩ δ x (fun τ => by rw [D.δ_eq, D.δ_eq, even, C.evenM]) L.δ_nonneg (by linarith [B.ϑ])
  --> ⊢ (mass a fun τ => max (K₀.D τ - (K'.seg M s).D τ) 0) + max ((K'.seg M s).c - K₀.c) 0 ≤ M.ϑ + 1.1 * (x₁ + x₂)
  have m : (mass a fun τ => max (K₀.D τ - (K'.seg M s).D τ) 0) ≤ mass a fun τ => K₀.D τ - M.D τ :=
    mass_mono K.ferro.1.le fun τ => max_le
      (by linarith [show (K'.seg M s).D τ = _ from lerp_eq hs, D.δ_eq τ ▸ mul_le_of_le_one_left (L.δ_nonneg τ) hs.2])
      (C.D₁.δ_eq τ ▸ C.L₁.δ_nonneg τ)
  have c (K' : State 𝔉 a N) (h : K'.q ≤ M.q) := (c_sub_c h).2.trans (mul_le_mul_of_nonneg_right C.S.Γ (sub_nonneg.2 h))
  --> c : ∀ (K' : State 𝔉 a N), K'.q ≤ M.q → K'.c - M.c ≤ 1.1 * (M.q - K'.q)
  rw [mass_sub', ← eq_of_sub_eq_zero C.S.ϑ] at m
  --> m : (mass a fun τ => max (K₀.D τ - (K'.seg M s).D τ) 0) ≤ K₀.c - mass a M.D
  rw [← le_sub_iff_add_le', Site.ϑ]
  --> ⊢ max ((K'.seg M s).c - K₀.c) 0 ≤ M.c - mass a M.D + 1.1 * (x₁ + x₂) - mass a …
  exact max_le (by linarith [c _ (sub_nonneg.1 q0)]) (by linarith [c K₀ (by linarith)])

theorem stiff₁ : ∃ G, Stiff K₀ M K₀.R δ₁ x₁ err (M.ϑ + 4.2 * (x₁ + x₂) + 1.52587890625e-11) G 1.52587890625e-12 (5e-5 + 10.4 * x₁) ∧
    1 - M.T ≤ 5.1e-5 + 10.4 * x₁ := by
  obtain ⟨G, c, l⟩ := C.controls C.D₁ (by norm_num) (le_add_of_nonneg_right C.L₂.x_nonneg) C.S.box C.S.even
  --> G : ℝ;  c : Controls a K₀.R δ₁ x₁ err G
  --> l : ∀ s ∈ Icc 0 1, G ≤ form (K₀.seg M s) δ₁ x₁ + 3e-2 * (M.ϑ + 4.2 * (x₁ + x₂) + 152587890625e-22) * dot a δ₁ δ₁
  have x0 := C.L₁.x_nonneg
  --> x0 : 0 ≤ x₁
  have T s (hs : s ∈ Icc 0 1) : 1 - (K₀.seg M s).T ≤ 1.52587890625e-12 + s * (5e-5 + 10.4 * x₁) := by
    have m : mass a δ₁ ≤ 1.5e-5 + 1.1 * x₁ := by linarith [C.mass_le C.D₁, C.radius, C.S.ϑ]
    linarith [C.L₁.le_T (M := 1.001) (by norm_num) (fun s hs => by linarith [((C.kato₁ C.lt).mem hs).2, C.ks₀]) hs,
      (abs_le.1 C.S.T).1, mul_le_mul_of_nonneg_left m hs.1, mul_nonneg hs.1 x0, hs.1]
  exact ⟨G, ⟨C.L₁, c, C.S.Γ, C.ks₀, l, ⟨by linarith [C.boxM.ϑ, C.L₂.x_nonneg], by norm_num, by positivity⟩, fun _ _ => T⟩,
    by linarith [K₀.seg_one M ▸ T 1 unitInterval.one_mem]⟩

theorem stiff₂ : ∃ G, Stiff K M K₀.R δ₂ x₂ err (M.ϑ + 4.2 * (x₁ + x₂) + 1.52587890625e-11) G 5.2e-5 0 := by
  obtain ⟨G, c, l⟩ := C.controls C.D₂ C.abs_q (le_add_of_nonneg_left C.L₁.x_nonneg) C.box C.even
  --> G : ℝ;  c : Controls a K₀.R δ₂ x₂ err G
  --> l : ∀ s ∈ Icc 0 1, G ≤ form (K.seg M s) δ₂ x₂ + 3e-2 * (M.ϑ + 4.2 * (x₁ + x₂) + 152587890625e-22) * dot a δ₂ δ₂
  obtain ⟨-, -, T⟩ := C.stiff₁
  --> T : 1 - M.T ≤ 51e-6 + 10.4 * x₁
  exact ⟨G, C.L₂, c, C.S.Γ, C.ks₁, l, ⟨by linarith [C.boxM.ϑ, C.L₁.x_nonneg, C.L₂.x_nonneg], by norm_num⟩,
    fun _ h s hs => by linarith [C.x.resolve_right h, ((C.kato₂ C.lt).mem hs).1]⟩

end Corner

theorem both {G₁ G₂ ϑ : ℝ} (C₁ : Controls a R δ₁ x₁ err G₁) (C₂ : Controls a R δ₂ x₂ err G₂) (hx : x₁ = 0 ∨ x₂ = 0)
    (x0 : 0 ≤ x₁ + x₂) (ϑ0 : 0 ≤ ϑ) (m₁ : mass a δ₁ + 1.52587890625e-10 ≤ ϑ + 1.1 * (x₁ + x₂)) (m₂ : mass a δ₂ + 1.52587890625e-10 ≤ ϑ + 1.1 * (x₁ + x₂)) :
    ∃ v ≥ 0, v ^ 2 = G₁ + G₂ ∧ x₁ + x₂ ≤ 21 * v + ϑ / 1000 ∧ dot a δ₁ δ₁ + dot a δ₂ δ₂ ≤ 17 * ϑ * v + 700 * v ^ 2 := by
  obtain ⟨v, v0, e⟩ : ∃ v ≥ 0, v ^ 2 = G₁ + G₂ := ⟨_, Real.sqrt_nonneg _, Real.sq_sqrt (add_nonneg C₁.1 C₂.1)⟩
  have : √G₁ + √G₂ ≤ 1.415 * v := le_of_sq_le_sq
    (by linarith [Real.sq_sqrt C₁.1, Real.sq_sqrt C₂.1, sq_nonneg (√G₁ - √G₂), sq_nonneg v]) (by positivity)
  have n : dot a δ₁ δ₁ + dot a δ₂ δ₂ ≤ 16.98 * (ϑ + 1.1 * (x₁ + x₂)) * v + 300 * v ^ 2 := by
    linear_combination C₁.nash + C₂.nash + 12 * √G₁ * m₁ + 12 * √G₂ * m₂ + 12 * (ϑ + 1.1 * (x₁ + x₂)) * this - 300 * e
  have x : x₁ + x₂ ≤ 21 * v + ϑ / 1000 := not_lt.1 fun h => by
    --> h : 21 * v + ϑ / 1000 < x₁ + x₂  ⊢ False
    linarith [C₁.long, C₂.long, mul_eq_zero.2 hx, mul_lt_mul_of_pos_left h (a := x₁ + x₂ + 20 * v) (by linarith),
      mul_nonneg x0 v0, mul_nonneg ϑ0 v0, mul_nonneg x0 ϑ0, sq_nonneg v]
  exact ⟨v, v0, e, x, by linarith [mul_le_mul_of_nonneg_left x v0, mul_nonneg ϑ0 v0, sq_nonneg v]⟩

theorem Corner.F_le (C : Corner K₀ 𝔣 q₂ err K M δ₁ δ₂ x₁ x₂) : K.F ≤ K₀.F + 0.519 * err + 5e-39 := by
  obtain ⟨G₁, S₁, -⟩ := C.stiff₁
  --> G₁ : ℝ
  --> S₁ : Stiff K₀ M K₀.R δ₁ x₁ err (M.ϑ + 4.2 * (x₁ + x₂) + 152587890625e-22) G₁ 152587890625e-23 (5e-5 + 10.4 * x₁)
  obtain ⟨G₂, S₂⟩ := C.stiff₂
  --> G₂ : ℝ;  S₂ : Stiff K M K₀.R δ₂ x₂ err (M.ϑ + 4.2 * (x₁ + x₂) + 152587890625e-22) G₂ 52e-6 0
  have join {p₁ q₁ p₂ q₂} (c₁ : Curved K₀ M δ₁ x₁ p₁ q₁) (c₂ : Curved K M δ₂ x₂ p₂ q₂) (θ ρ) (h : θ ∈ Ioc 0 2.4) (k : ρ ∈ Ioc 0 2.4) :
      2 * (K.F - K₀.F) + (p₁ / 2 + q₁ / 6) + (3 / 4 * p₂ + 11 / 24 * q₂) ≤ θ * G₁ / 4 + err / θ + 1.25 * (ρ * G₂ / 4 + err / ρ) := by
    have o := C.towards C.boxM
    --> o : dot a K.R (M.D - K.D) + K.Q * (M.q - K.q) ≤ 0
    rw [C.L₂.D, C.L₂.q, dot_neg, neg_add_eq_sub, ← dF] at o
    --> o : dF K δ₂ x₂ ≤ 0
    have e δ x : (dot a K₀.R fun τ => δ τ - x) = -dF K₀ δ x := by
      rw [dot_sub, dot_eq_mass a _ fun _ => x, mass_right, K₀.mass_R, C.S.ϑ, dF]; /-> ⊢ dot a K₀.R δ - (K₀.Q + 0 * (1 - K₀.T)) * x = -(K₀.Q * x - dot a K₀.R δ) -/ ring
    linarith [c₁.down, c₂.up, C.L₁.dF_le C.L₂.δ_nonneg C.δ C.L₂.x_nonneg C.x, (abs_le.1 (S₁.resid θ h)).1,
      (abs_le.1 (S₂.resid ρ k)).2, e δ₁ x₁, e δ₂ x₂]
  have T₁ s (hs : s ∈ Icc 0 1) : (K₀.seg M s).T ≤ 1 + 2e-7 := by linarith [((C.kato₁ C.lt).mem hs).2, C.ks₀]
  have T₂ s (hs : s ∈ Icc 0 1) : (K.seg M s).T ≤ 1 + 2e-7 := by linarith [((C.kato₂ C.lt).mem hs).2, C.ks₁]
  have x0 := add_nonneg C.L₁.x_nonneg C.L₂.x_nonneg
  --> x0 : 0 ≤ x₁ + x₂
  have x1 := C.x_le
  --> x1 : x₁ + x₂ ≤ 1e-3
  have x₁' : x₁ ≤ x₁ + x₂ := le_add_of_nonneg_right C.L₂.x_nonneg
  have ϑ0 := C.boxM.ϑ
  --> ϑ0 : 0 ≤ M.ϑ
  have ϑ1 := C.radius
  --> ϑ1 : M.ϑ ≤ 15e-6
  have m₁ : K₀.ϑ + mass a δ₁ ≤ M.ϑ + 1.1 * (x₁ + x₂) := by linarith [C.mass_le C.D₁]
  have m₂ : K.ϑ + mass a δ₂ ≤ M.ϑ + 1.1 * (x₁ + x₂) := by linarith [C.mass_le C.D₂, C.L₁.x_nonneg]
  obtain ⟨v, v0, e, xv, n⟩ := both (ϑ := M.ϑ + 1.52587890625e-10) S₁.toControls S₂.toControls C.x x0 (by positivity) (by linarith [C.S.ϑ]) (by linarith [C.box.ϑ])
  --> v : ℝ;  v0 : v ≥ 0;  e : v ^ 2 = G₁ + G₂;  xv : x₁ + x₂ ≤ 21 * v + (M.ϑ + 152587890625e-21) / 1000
  --> n : dot a δ₁ δ₁ + dot a δ₂ δ₂ ≤ 17 * (M.ϑ + 152587890625e-21) * v + 700 * v ^ 2
  generalize x₁ + x₂ = x at *
  --> x : ℝ
  --> S₁ : Stiff K₀ M K₀.R δ₁ x₁ err (M.ϑ + 4.2 * x + 152587890625e-22) G₁ 152587890625e-23 (5e-5 + 10.4 * x₁)
  --> S₂ : Stiff K M K₀.R δ₂ x₂ err (M.ϑ + 4.2 * x + 152587890625e-22) G₂ 52e-6 0;  x0 : 0 ≤ x
  --> x1 : x ≤ 1e-3;  x₁' : x₁ ≤ x;  m₁ : K₀.ϑ + mass a δ₁ ≤ M.ϑ + 1.1 * x
  --> m₂ : K.ϑ + mass a δ₂ ≤ M.ϑ + 1.1 * x;  xv : x ≤ 21 * v + (M.ϑ + 152587890625e-21) / 1000
  have n₁ := S₁.dot_nonneg
  --> n₁ : 0 ≤ dot a δ₁ δ₁
  have n₂ := S₂.dot_nonneg
  --> n₂ : 0 ≤ dot a δ₂ δ₂
  have g₁ := S₁.nonneg
  --> g₁ : 0 ≤ G₁
  have g₂ := S₂.nonneg
  --> g₂ : 0 ≤ G₂
  have one := join (S₁.round_one (by linarith) T₁) (S₂.round_one (by linarith) T₂) (1 / 20) (1 / 20) (by norm_num) (by norm_num)
  --> one : 2 * (K.F - K₀.F) + (((0.99 - 100 * 152587890625e-23) * G₁ - (3e-2 * (M.ϑ + 4.2 * x + 152587890625e-22) + 2e-7) * dot a δ₁ δ₁) / 2 + -100 * (5e-5 + 10.4 * x₁) * G₁ / 6) + (3 / 4 * ((0.99 - 100 * 52e-6) * G₂ - (3e-2 * (M.ϑ + 4.2 * x + 152587890625e-22) + 2e-7) * dot a δ₂ δ₂) + 11 / 24 * (-100 * 0 * G₂)) ≤ 1 / 20 * G₁ / 4 + err / (1 / 20) + 1.25 * (1 / 20 * G₂ / 4 + err / (1 / 20))
  have nv : dot a δ₁ δ₁ + dot a δ₂ δ₂ ≤ 0.000272 * v + 700 * v ^ 2 := by linear_combination n + 17 * v * ϑ1 + (17e-6 - 17 * 1.52587890625e-10) * v0
  have v1 : v ≤ 1e-8 := not_lt.1 fun h => by
    --> h : 1e-8 < v  ⊢ False
    rcases le_total x 1e-4 with l | l <;>
    linarith only [mul_le_mul_of_nonneg_left l v0, mul_le_mul_of_nonneg_left l (sq_nonneg v),
      one, C.le K₀ C.S.box, C.G.err_mem.2, e, g₁, g₂, mul_le_mul_of_nonneg_left (x₁'.trans x1) g₁, h,
      mul_le_mul_of_nonneg_left h.le v0, mul_le_mul_of_nonneg_left ϑ1 n₁, mul_le_mul_of_nonneg_left ϑ1 n₂, nv, n₁, mul_nonneg x0 n₁,
      mul_le_mul_of_nonneg_left nv x0, mul_le_mul_of_nonneg_left x1 (sq_nonneg v), mul_le_mul_of_nonneg_left xv v0,
      mul_le_mul_of_nonneg_left ϑ1 v0]
  clear one
  replace x1 : x ≤ 3e-7 := by linarith
  have small {K' δ y A G X₀ X₁} (S : Stiff K' M K₀.R δ y err A G X₀ X₁) (m : K'.ϑ + mass a δ ≤ M.ϑ + 1.1 * x) (h : G ≤ v ^ 2) :=
    S.round_two (by linarith only [m, x1, ϑ1]) (by
      --> K' : State 𝔉 a N;  δ : ZMod N → ℝ;  y A G X₀ X₁ : ℝ;  S : Stiff K' M K₀.R δ y err A G X₀ X₁
      --> m : K'.ϑ + mass a δ ≤ M.ϑ + 1.1 * x;  h : G ≤ v ^ 2  ⊢ dot a δ δ ≤ 2e-12
      have l := (Real.sqrt_le_iff.2 ⟨v0, h⟩).trans v1
      --> l : √G ≤ 1e-8
      have m : mass a δ ≤ 1.6e-5 := by linarith only [m, x1, ϑ1, S.top.1]
      linarith only [S.nash, mul_le_mul_of_nonneg_left m G.sqrt_nonneg, l, (Real.sqrt_le_iff.1 l).2])
  --> small : ∀ {K' : State 𝔉 a N} {δ : ZMod N → ℝ} {y A G X₀ X₁ : ℝ}, Stiff K' M K₀.R δ y err A G X₀ X₁ → K'.ϑ + mass a δ ≤ M.ϑ + 1.1 * x → G ≤ v ^ 2 → (𝔉.Γ ≠ 0 → ∀ s ∈ Icc 0 1, (K'.seg M s).T ≤ 1 + 2e-7) → Curved K' M δ y ((0.994 - 100 * X₀) * G + (49e-3 * K'.ϑ - 3e-2 * A - 175e-14) * dot a δ δ) (98e-3 * (M.ϑ - K'.ϑ) * dot a δ δ - (100 * X₁ + 1e-3) * G)
  have two := join (small S₁ m₁ (by linarith) fun _ => T₁) (small S₂ m₂ (by linarith) fun _ => T₂) 1.97 2.36 (by norm_num) (by norm_num)
  rw [C.S.ϑ] at two
  have vv := mul_le_mul_of_nonneg_left v1 v0
  --> vv : v * v ≤ v * 1e-8
  have low : (2.23e-12 - 0.0025 * M.ϑ) * (dot a δ₁ δ₁ / 2 + 3 / 4 * dot a δ₂ δ₂) ≤ 0.002 * v ^ 2 + 1e-38 := by
    rcases le_total (2.23e-12 - 0.0025 * M.ϑ) 0 with h | h
    --> h : 223e-14 - 25e-4 * M.ϑ ≤ 0
    · exact (mul_nonpos_of_nonpos_of_nonneg h (by positivity)).trans (by positivity)
    --> h : 0 ≤ 223e-14 - 25e-4 * M.ϑ
    · linarith only [mul_le_mul_of_nonneg_left n h, mul_nonneg h n₁, mul_nonneg v0 (sq_nonneg (M.ϑ - 3.697e-10)), sq_nonneg (v - 2.2e-18), v0, sq_nonneg v,
        mul_nonneg ϑ0 (sq_nonneg v), mul_nonneg h v0]
  replace nv : dot a δ₁ δ₁ + dot a δ₂ δ₂ ≤ 3e-4 * v := by linarith only [nv, vv, v0]
  linarith only [two, low, show err / 1.97 + 1.25 * (err / 2.36) ≤ 1.038 * err by ring_nf; linarith only [C.G.err_mem.1], e, g₁, g₂, mul_le_mul_of_nonneg_left (x₁'.trans x1) g₁, mul_le_mul_of_nonneg_left m₂ n₂,
    mul_nonneg S₂.mass_nonneg n₂, mul_le_mul_of_nonneg_left xv n₁, mul_le_mul_of_nonneg_left xv n₂, mul_nonneg ϑ0 n₁, mul_nonneg ϑ0 n₂,
    mul_le_mul_of_nonneg_left nv v0, mul_nonneg v0 n₁, n₁, n₂]

theorem F_le (S : Global K₀ 𝔣 q₂ err) (B : Region 𝔣 q₂ K) : K.F ≤ K₀.F + 0.519 * err + 5e-39 := by
  obtain ⟨K', B'⟩ := S.exists_best
  --> K' : State 𝔉 a N;  B' : Best K₀ 𝔣 q₂ K'
  obtain ⟨_, _, _, _, _, C⟩ := B'.corner S
  --> C : Corner K₀ 𝔣 q₂ err K' w✝⁴ w✝³ w✝² w✝¹ w✝
  exact (B'.le K B).trans C.F_le

end QSK.Gap
end

section -- Final.Bound
/-! The upper bound, given a good reference bath. -/

namespace QSK.Final

open Set Filter Numerics Parisi Boson QSK.Path

theorem value_le {b c η} {D : ∀ p : ℝ × ℕ, ZMod (p.2 + 1) → ℝ} (hP : Parisi.Facts) (hC : Calm.Facts) (hF : Floor.Facts)
    (hS : Floor.Star.Facts) (hT : Tube.Facts) (hW : Rows.Facts) (hV : Cover.Facts) (hB : Balls.Facts)
    (hc : c ∈ Icc 0.857 0.858) (hv : 1.17071 ≤ value) (G : ∀ᶠ p in fine, Good (N := p.2 + 1) (sol hP) c b η p.1 (D p) ∧ Floor.Tracks p.1 (D p)) :
    value ≤ η.2 + 124.62 * b ^ 2 + 1.72e-37 := by
  obtain ⟨𝔉, L, O⟩ := exists_parisi (sol hP) c
  --> 𝔉 : Family;  L : ℝ → Steps;  O : 𝔉.Of (sol hP) c L
  have e : (3.552713678800500929355621337890625e-43 : ℝ) ∈ Ioc 0 1e-9 := by norm_num
  obtain ⟨p, ⟨K, R, v⟩, G, T⟩ := ((frequently_region hC O hc hW hV hB hv e).and_eventually G).exists
  --> p : ℝ × ℕ;  K : State 𝔉 p.1 (p.2 + 1);  R : Gap.Region (Floor.𝔣 p.1) 0.403 K
  --> v : value ≤ K.F + 3552713678800500929355621337890625e-76 + 3552713678800500929355621337890625e-76
  --> G : Good (sol hP) c b η p.1 (D p);  T : Floor.Tracks p.1 (D p)
  obtain ⟨K₀, Z, S⟩ := Floor.exists_global hF hS hC hT O G T
  --> K₀ : State 𝔉 p.1 (p.2 + 1);  Z : Calm.Centre hP L K₀ c b η
  --> S : Gap.Global K₀ (Floor.𝔣 p.1) 0.403 (240.1 * b ^ 2 + 2e-37)
  grw [v, Gap.F_le S R, Z.F_le]
  --> ⊢ η.2 + 62e-39 + 0.519 * (240.1 * b ^ 2 + 2e-37) + 5e-39 + 3552713678800500929355621337890625e-76 + 3552713678800500929355621337890625e-76 ≤ η.2 + 124.62 * b ^ 2 + 172e-39
  linear_combination 0.0081 * sq_nonneg b

end QSK.Final
end

section -- Soft.Ops
/-! Diagonal operators, annihilators, and second quantisation in the eigenbasis of the bath. -/

namespace QSK.Boson

noncomputable section

open MvPolynomial RealInnerProductSpace Matrix Problem

variable {K n : ℕ} {s e y m : ℝ} {u w : Fin K → ℝ} {x x' : Fock K} {f : (Fin K →₀ ℕ) → ℝ} {F G : ℕ → ℝ} {p : Bool × (Fin K →₀ ℕ)}

/-- The coefficient of a monomial. -/
def ent (p : Bool × (Fin K →₀ ℕ)) : Fock K →ₗ[ℝ] ℝ := lcoeff ℝ p.2 ∘ₗ PiLp.projₗ 2 (fun _ => Pol K) p.1

theorem ent_apply : ent p x = coeff p.2 (x p.1) := rfl

theorem ent_ext (h : ∀ p, ent p x = ent p x') : x = x' := PiLp.ext fun σ => MvPolynomial.ext _ _ fun n => h (σ, n)

theorem hasSum_ent (x x' : Fock K) : HasSum (fun p => fact p.2 * (ent p x * ent p x')) ⟪x, x'⟫ := by
  have h (σ) := Finset.le_sup (f := fun σ => (x σ).support) (Finset.mem_univ σ)
  --> h : ∀ (σ : Bool), support (x.ofLp σ) ⊆ Finset.univ.sup fun σ => support (x.ofLp σ)
  rw [PiLp.inner_apply, Fintype.sum_congr _ _ fun σ => inner_eq_sum (h σ) (x' σ), ← Finset.sum_product']
  --> ⊢ HasSum … (∑ x_1 ∈ Finset.univ ×ˢ Finset.univ.sup fun σ => support (x.ofLp σ), fact x_1.2 * (coeff x_1.2 (x.ofLp x_1.1) * coeff x_1.2 (x'.ofLp x_1.1)))
  exact hasSum_sum_of_ne_finset_zero fun p hp => by
    --> p : Bool × (Fin K →₀ ℕ);  hp : p ∉ Finset.univ ×ˢ Finset.univ.sup fun σ => support (x.ofLp σ)
    --> ⊢ fact p.2 * ((ent p) x * (ent p) x') = 0
    rw [ent_apply, notMem_support_iff.1 fun e => hp (Finset.mem_product.2 ⟨Finset.mem_univ _, h _ e⟩), zero_mul, mul_zero]

def both (T : Pol K →ₗ[ℝ] Pol K) : Fock K →ₗ[ℝ] Fock K := (T.compLeft Bool).withLpMap 2

theorem both_apply (T) (σ : Bool) : both T x σ = T (x σ) := rfl

def mult (f : (Fin K →₀ ℕ) → ℝ) : Fock K →ₗ[ℝ] Fock K := both ((basisMonomials _ ℝ).constr ℝ fun n => monomial n (f n))

theorem ent_mult : ent p (mult f x) = f p.2 * ent p x := by
  refine LinearMap.congr_fun (f := lcoeff ℝ p.2 ∘ₗ (basisMonomials _ ℝ).constr ℝ _) (g := f p.2 • lcoeff ℝ p.2)
    ((basisMonomials _ ℝ).ext fun n => ?_) (x p.1)
  --> n : Fin K →₀ ℕ
  --> ⊢ (lcoeff ℝ p.2 ∘ₗ ((basisMonomials (Fin K) ℝ).constr ℝ) fun n => (monomial n) (f n)) ((basisMonomials (Fin K) ℝ) n) = (f p.2 • lcoeff ℝ p.2) ((basisMonomials (Fin K) ℝ) n)
  rw [LinearMap.comp_apply, Module.Basis.constr_basis]
  --> ⊢ (lcoeff ℝ p.2) ((monomial n) (f n)) = (f p.2 • lcoeff ℝ p.2) ((basisMonomials (Fin K) ℝ) n)
  by_cases h : n = p.2 <;> simp [h]

attribute [irreducible] mult

theorem mult_symm : ⟪mult f x, x'⟫ = ⟪x, mult f x'⟫ :=
  (hasSum_ent ..).unique ((hasSum_ent ..).congr_fun fun p => by rw [ent_mult, ent_mult]; /-> ⊢ fact p.2 * (f p.2 * (ent p) x * (ent p) x') = fact p.2 * ((ent p) x * (f p.2 * (ent p) x')) -/ ring)

theorem hasSum_mult (f) (x : Fock K) : HasSum (fun p => f p.2 * (fact p.2 * ent p x ^ 2)) ⟪x, mult f x⟫ :=
  (hasSum_ent ..).congr_fun fun p => by rw [ent_mult]; /-> ⊢ f p.2 * (fact p.2 * (ent p) x ^ 2) = fact p.2 * ((ent p) x * (f p.2 * (ent p) x)) -/ ring

theorem mult_mono {g} (h : ∀ n, f n ≤ g n) (x : Fock K) : ⟪x, mult f x⟫ ≤ ⟪x, mult g x⟫ :=
  hasSum_le (fun _ => mul_le_mul_of_nonneg_right (h _) (mul_nonneg (fact_pos _).le (sq_nonneg _))) (hasSum_mult ..) (hasSum_mult ..)

/-- A function of the number of quanta. -/
def grade : (ℕ → ℝ) →ₗ[ℝ] Fock K →ₗ[ℝ] Fock K where
  toFun F := mult (F ·.degree)
  map_add' _ _ := LinearMap.ext fun _ => ent_ext fun _ => by simp only [LinearMap.add_apply, map_add, ent_mult, Pi.add_apply, add_mul]
  map_smul' _ _ := LinearMap.ext fun _ => ent_ext fun _ => by simp [ent_mult, mul_assoc]

theorem grade_eq : grade F x = mult (F ·.degree) x := rfl

theorem ent_grade : ent p (grade F x) = F p.2.degree * ent p x := ent_mult

theorem grade_symm : ⟪grade F x, x'⟫ = ⟪x, grade F x'⟫ := mult_symm

theorem grade_mono (h : ∀ n, F n ≤ G n) (x : Fock K) : ⟪x, grade F x⟫ ≤ ⟪x, grade G x⟫ := mult_mono (fun _ => h _) x

theorem grade_nonneg (h : ∀ n, 0 ≤ F n) (x : Fock K) : 0 ≤ ⟪x, grade F x⟫ := by simpa using grade_mono (F := 0) h x

theorem grade_one : grade 1 x = x := ent_ext fun _ => ent_grade.trans (one_mul _)

theorem grade_grade : grade F (grade G x) = grade (F * G) x := ent_ext fun _ => by simp only [ent_grade, Pi.mul_apply, mul_assoc]

theorem mem_quanta : x ∈ quanta n ↔ grade (if · ≤ n then 0 else 1) x = 0 := by
  refine Iff.trans (b := ∀ p, ent p x ≠ 0 → p.2.degree ≤ n) ⟨fun h p e => h p.1 (mem_support_iff.2 e), fun h σ n e => h (σ, n) (mem_support_iff.1 e)⟩
    ⟨fun h => ent_ext fun p => ?_, fun h p => ?_⟩
  --> h : ∀ (p : Bool × (Fin K →₀ ℕ)), (ent p) x ≠ 0 → Finsupp.degree p.2 ≤ n;  p : Bool × (Fin K →₀ ℕ)
  --> ⊢ (ent p) ((grade fun x => if x ≤ n then 0 else 1) x) = (ent p) 0
  · simpa [ent_grade] using not_imp_comm.1 (h p)
  --> h : (grade fun x => if x ≤ n then 0 else 1) x = 0;  p : Bool × (Fin K →₀ ℕ)
  --> ⊢ (ent p) x ≠ 0 → Finsupp.degree p.2 ≤ n
  · exact not_imp_comm.1 (by simpa [ent_grade] using congr(ent p $h))

theorem quanta_grade (h : x ∈ quanta n) : grade F x ∈ quanta n := by
  rw [mem_quanta, grade_grade, mul_comm, ← grade_grade, mem_quanta.1 h, map_zero]

theorem eventually_quanta (x : Fock K) : ∀ᶠ n in .atTop, x ∈ quanta n :=
  Filter.eventually_all.2 fun _ => (Filter.eventually_ge_atTop _).mono fun _ => (mem_restrictTotalDegree ..).2

instance quanta_finite : FiniteDimensional ℝ (quanta (K := K) n) :=
  .of_injective (V₂ := Bool → restrictTotalDegree (Fin K) ℝ n) ⟨⟨fun x σ => ⟨x.1 σ, x.2 σ⟩, fun _ _ => rfl⟩, fun _ _ => rfl⟩
    fun _ _ h => Subtype.ext (PiLp.ext fun σ => congr(($h σ).1))

def down (k : Fin K) : Fock K →ₗ[ℝ] Fock K := both (pderiv k).toLinearMap

/-- `u · b`. Its adjoint is `lad 0 u`. -/
def ann : (Fin K → ℝ) →ₗ[ℝ] Fock K →ₗ[ℝ] Fock K := Fintype.linearCombination ℝ down

theorem ann_apply : ann u x = ∑ k, u k • down k x := LinearMap.sum_apply ..

theorem ent_ann : ent p (ann u x) = u ⬝ᵥ (ent p <| down · x) := by simp only [ann_apply, map_sum, map_smul]; /-> ⊢ ∑ x_1, u x_1 • (ent p) ((down x_1) x) = u ⬝ᵥ fun x_1 => (ent p) ((down x_1) x) -/ rfl

theorem lad_eq (s) : lad s u x = lad 0 u x + s • ann u x := PiLp.ext fun σ => by
  --> ⊢ ((lad s u) x).ofLp σ = ((lad 0 u) x + s • (ann u) x).ofLp σ
  simp [ann_apply, lad_apply, ladder_apply, down, both_apply, Finset.sum_add_distrib, Finset.smul_sum, smul_comm s]

theorem ann_eq : ann u x = lad 1 u x - lad 0 u x := by rw [lad_eq 1, one_smul, add_sub_cancel_left]

theorem inner_cre : ⟪lad 0 u x, x'⟫ = ⟪x, ann u x'⟫ := by
  simp only [ann_apply, inner_sum, inner_smul_right]
  --> ⊢ ⟪(lad 0 u) x, x'⟫ = ∑ x_1, u x_1 * ⟪x, (down x_1) x'⟫
  simp [PiLp.inner_apply, lad_apply, ladder_apply, sum_inner, real_inner_smul_left, inner_X_mul, down, both_apply, mul_add, Finset.sum_add_distrib]

theorem inner_cre' : ⟪x, lad 0 u x'⟫ = ⟪ann u x, x'⟫ := by rw [real_inner_comm, inner_cre, real_inner_comm]

theorem ann_lad : ann u (lad s w x) = lad s w (ann u x) + (u ⬝ᵥ w) • x := by
  rw [ann_eq, ann_eq, map_sub, lad_comm 1 s, lad_comm 0 s]; /-> ⊢ (lad s w) ((lad 1 u) x) + ((1 - s) * u ⬝ᵥ w) • x - ((lad s w) ((lad 0 u) x) + ((0 - s) * u ⬝ᵥ w) • x) = (lad s w) ((lad 1 u) x) - (lad s w) ((lad 0 u) x) + (u ⬝ᵥ w) • x -/ module

theorem ann_grade : ann u (grade F x) = grade (F <| · + 1) (ann u x) := ent_ext fun p => by
  --> ⊢ (ent p) ((ann u) ((grade F) x)) = (ent p) ((grade fun x => F (x + 1)) ((ann u) x))
  have this (k x) : ent p (down k x) = ent (p.1, p.2 + .single k 1) x * (p.2 k + 1) := coeff_pderiv ..
  simp only [ent_ann, ent_grade, this, dotProduct, Finset.mul_sum, map_add, Finsupp.degree_single]
  --> ⊢ ∑ x_1, u x_1 * (F (Finsupp.degree p.2 + 1) * (ent (p.1, p.2 + fun₀ | x_1 => 1)) x * (↑(p.2 x_1) + 1)) = ∑ i, F (Finsupp.degree p.2 + 1) * (u i * ((ent (p.1, p.2 + fun₀ | i => 1)) x * (↑(p.2 i) + 1)))
  exact Fintype.sum_congr _ _ fun _ => by ring

theorem grade_cre : grade F (lad 0 u x) = lad 0 u (grade (F <| · + 1) x) := ext_inner_right ℝ fun _ => by
  --> ⊢ ⟪(grade F) ((lad 0 u) x), x✝⟫ = ⟪(lad 0 u) ((grade fun x => F (x + 1)) x), x✝⟫
  simp only [grade_symm, inner_cre, ann_grade]

theorem inner_down (w : Fin K → ℝ) (x x' : Fock K) : ∑ k, w k * ⟪down k x, down k x'⟫ = ⟪x, mult (∑ k, w k * · k) x'⟫ := by
  have this (k) : ⟪down k x, down k x'⟫ = ⟪x, mult (· k) x'⟫ := Fintype.sum_congr _ _ fun σ => (inner_pderiv ..).trans <| congrArg _ <|
    MvPolynomial.ext _ _ fun n => .trans (by
      --> k : Fin K;  σ : Bool;  n : Fin K →₀ ℕ
      --> ⊢ coeff n (X k * ((down k) x').ofLp σ) = ↑((σ, n).2 k) * (ent (σ, n)) x'
      rw [ent_apply, show down k x' σ = pderiv k (x' σ) from rfl]
      --> ⊢ coeff n (X k * (pderiv k) (x'.ofLp σ)) = ↑((σ, n).2 k) * coeff (σ, n).2 (x'.ofLp (σ, n).1)
      induction x' σ using MvPolynomial.induction_on' with
      --> m : Fin K →₀ ℕ;  c : ℝ
      --> ⊢ coeff n (X k * (pderiv k) ((monomial m) c)) = ↑((σ, n).2 k) * coeff (σ, n).2 ((monomial m) c)
      | monomial m c => rw [X_mul_pderiv_monomial, coeff_smul]; /-> ⊢ m k • coeff n ((monomial m) c) = ↑((σ, n).2 k) * coeff (σ, n).2 ((monomial m) c) -/ by_cases h : m = n <;> simp [h]
      --> p q : MvPolynomial (Fin K) ℝ;  h : coeff n (X k * (pderiv k) p) = ↑((σ, n).2 k) * coeff (σ, n).2 p
      --> h' : coeff n (X k * (pderiv k) q) = ↑((σ, n).2 k) * coeff (σ, n).2 q
      --> ⊢ coeff n (X k * (pderiv k) (p + q)) = ↑((σ, n).2 k) * coeff (σ, n).2 (p + q)
      | add p q h h' => simp only [map_add, mul_add, coeff_add, h, h']) (ent_mult (p := (σ, n))).symm
  simp only [this, ← inner_smul_right, ← inner_sum]
  --> ⊢ ⟪x, ∑ i, w i • (mult fun x => ↑(x i)) x'⟫ = ⟪x, (mult fun x => ∑ k, w k * ↑(x k)) x'⟫
  exact congrArg _ (ent_ext fun p => by simp only [map_sum, map_smul, ent_mult, Finset.sum_mul, smul_eq_mul, mul_assoc])

theorem sum_down (x x' : Fock K) : ∑ k, ⟪down k x, down k x'⟫ = ⟪x, grade (↑) x'⟫ := by
  simpa [grade, Finsupp.degree_eq_sum] using inner_down 1 x x'

theorem norm_ann (h : x ∈ quanta n) : ‖ann u x‖ ^ 2 ≤ u ⬝ᵥ u * (n * ‖x‖ ^ 2) := by
  grw [ann_apply, norm_sum_le_of_le _ fun k _ => norm_smul_le .., Finset.sum_mul_sq_le_sq_mul_sq,
    show u ⬝ᵥ u = ∑ k, ‖u k‖ ^ 2 by simp [dotProduct, sq]]
  --> ⊢ (∑ i, ‖u i‖ ^ 2) * ∑ i, ‖(down i) x‖ ^ 2 ≤ (∑ k, ‖u k‖ ^ 2) * (↑n * ‖x‖ ^ 2)
  gcongr _ * ?_
  --> ⊢ ∑ i, ‖(down i) x‖ ^ 2 ≤ ↑n * ‖x‖ ^ 2
  simp only [PiLp.norm_sq_eq_of_L2, Finset.mul_sum]
  --> ⊢ ∑ x_1, ∑ i, ‖((down x_1) x).ofLp i‖ ^ 2 ≤ ∑ i, ↑n * ‖x.ofLp i‖ ^ 2
  exact Finset.sum_comm.trans_le (Finset.sum_le_sum fun σ _ => sum_pderiv_le (h σ))

theorem quanta_ann (h : x ∈ quanta n) : ann u x ∈ quanta n :=
  ann_apply (x := x) ▸ sum_mem fun k _ => Submodule.smul_mem _ _ fun σ => pderiv_mem (h σ) k

theorem norm_lad_le (hs : s ^ 2 = 1) : ‖lad s u x‖ ^ 2 ≤ 4 * ‖ann u x‖ ^ 2 + 2 * u ⬝ᵥ u * ‖x‖ ^ 2 := by
  have h := parallelogram_law_with_norm ℝ (lad 0 u x) (s • ann u x)
  --> h : ‖(lad 0 u) x + s • (ann u) x‖ ^ 2 + ‖(lad 0 u) x - s • (ann u) x‖ ^ 2 = 2 * (‖(lad 0 u) x‖ ^ 2 + ‖s • (ann u) x‖ ^ 2)
  rw [← lad_eq, ← real_inner_self_eq_norm_sq (lad 0 u x), inner_cre, ann_lad, inner_add_right, inner_cre', inner_smul_right] at h
  --> h : ‖(lad s u) x‖ ^ 2 + ‖(lad 0 u) x - s • (ann u) x‖ ^ 2 = 2 * (⟪(ann u) x, (ann u) x⟫ + u ⬝ᵥ u * ⟪x, x⟫ + ‖s • (ann u) x‖ ^ 2)
  simp only [real_inner_self_eq_norm_sq, norm_smul, mul_pow, Real.norm_eq_abs, sq_abs, hs] at h
  --> h : … = 2 * (‖(ann u) x‖ ^ 2 + u ⬝ᵥ u * ‖x‖ ^ 2 + 1 * ‖(ann u) x‖ ^ 2)
  linarith [sq_nonneg ‖lad 0 u x - s • ann u x‖]

/-- A state without quanta. -/
def vac (a b : ℝ) : Fock K := .toLp 2 fun σ => C (cond σ a b)

theorem inner_vac {a b} : ⟪vac a b, x⟫ = a * ent (true, 0) x + b * ent (false, 0) x := by
  simp [PiLp.inner_apply, vac, inner_C, ent_apply, constantCoeff_eq]

theorem inner_vac_vac {a b c d} : ⟪(vac a b : Fock K), vac c d⟫ = a * c + b * d := by rw [inner_vac]; /-> ⊢ a * (ent (true, 0)) (vac c d) + b * (ent (false, 0)) (vac c d) = a * c + b * d -/ simp [ent_apply, vac]

theorem ann_vac {a b} : ann u (vac a b) = 0 := PiLp.ext fun σ => by simp [ann_apply, down, both_apply, vac]

theorem dev_vac {a b} : dev m (vac a b : Fock K) = vac ((1 - m) * a) ((-1 - m) * b) := PiLp.ext fun σ => by
  --> ⊢ ((dev m) (vac a b)).ofLp σ = (vac ((1 - m) * a) ((-1 - m) * b)).ofLp σ
  cases σ <;> exact C_mul'.symm.trans C_mul.symm

theorem grade_vac {a b} : grade F (vac a b : Fock K) = F 0 • vac a b := ent_ext fun p => by
  --> ⊢ (ent p) ((grade F) (vac a b)) = (ent p) (F 0 • vac a b)
  rw [ent_grade, map_smul]
  --> ⊢ F (Finsupp.degree p.2) * (ent p) (vac a b) = F 0 • (ent p) (vac a b)
  by_cases h : p.2 = 0 <;> simp [ent_apply, vac, h, eq_comm]

theorem inner_grade_zero : ⟪x, grade (Pi.single 0 1) x⟫ = (⟪vac 1 1, x⟫ ^ 2 + ⟪vac 1 (-1), x⟫ ^ 2) / 2 := by
  rw [show grade _ x = vac (ent (true, 0) x) (ent (false, 0) x) from ent_ext fun ⟨σ, n⟩ => by
    --> x✝ : Bool × (Fin K →₀ ℕ);  σ : Bool;  n : Fin K →₀ ℕ
    --> ⊢ (ent (σ, n)) ((grade (Pi.single 0 1)) x) = (ent (σ, n)) (vac ((ent (true, 0)) x) ((ent (false, 0)) x))
    rw [ent_grade]
    --> ⊢ Pi.single 0 1 (Finsupp.degree (σ, n).2) * (ent (σ, n)) x = …
    by_cases h : n = 0 <;> cases σ <;> simp [ent_apply, vac, h, Finsupp.degree_eq_zero_iff, @eq_comm _ 0 n],
    real_inner_comm, inner_vac, inner_vac, inner_vac]
  --> ⊢ (ent (true, 0)) x * (ent (true, 0)) x + (ent (false, 0)) x * (ent (false, 0)) x = ((1 * (ent (true, 0)) x + 1 * (ent (false, 0)) x) ^ 2 + (1 * (ent (true, 0)) x + -1 * (ent (false, 0)) x) ^ 2) / 2
  ring

namespace Modes

variable (B : Modes K)

/-- The annihilator of an eigenmode. -/
abbrev low (k : Fin K) : Fock K →ₗ[ℝ] Fock K := ann (B.Oᵀ k)

/-- `∑ u k • aₖ† aₖ`. -/
def second (u : Fin K → ℝ) : Fock K →ₗ[ℝ] Fock K := ∑ k, u k • lad 0 (B.Oᵀ k) ∘ₗ B.low k

def op (e y m : ℝ) : Fock K →ₗ[ℝ] Fock K := e • .id - B.ham y m

variable {B}

theorem second_apply : B.second u x = ∑ k, u k • lad 0 (B.Oᵀ k) (B.low k x) := LinearMap.sum_apply ..

theorem inner_second : ⟪x, B.second u x'⟫ = ∑ k, u k * ⟪B.low k x, B.low k x'⟫ := by
  simp only [second_apply, inner_sum, inner_smul_right, inner_cre']

theorem second_symm : ⟪B.second u x, x'⟫ = ⟪x, B.second u x'⟫ := by
  rw [real_inner_comm]; /-> ⊢ ⟪x', (B.second u) x⟫ = ⟪x, (B.second u) x'⟫ -/ simp only [inner_second, real_inner_comm (B.low _ x)]

theorem second_nonneg (h : ∀ k, 0 ≤ u k) (x) : 0 ≤ ⟪x, B.second u x⟫ :=
  inner_second.ge.trans' (Finset.sum_nonneg fun k _ => mul_nonneg (h k) real_inner_self_nonneg)

theorem grade_second : grade F (B.second u x) = B.second u (grade F x) := by
  simp only [second_apply, map_sum, map_smul, grade_cre, ann_grade]

theorem quanta_second (h : x ∈ quanta n) : B.second u x ∈ quanta n := by rw [mem_quanta, grade_second, mem_quanta.1 h, map_zero]

theorem hasSum_second (u x x') : HasSum (fun p => fact p.2 * (B.Oᵀ *ᵥ (ent p <| down · x) ⬝ᵥ (u * B.Oᵀ *ᵥ (ent p <| down · x'))))
    ⟪x, B.second u x'⟫ := by
  rw [inner_second]
  --> ⊢ HasSum … (∑ k, u k * ⟪(B.low k) x, (B.low k) x'⟫)
  refine (hasSum_sum fun k _ => (hasSum_ent ..).mul_left _).congr_fun fun p => (Finset.mul_sum ..).trans (Fintype.sum_congr _ _ fun k => ?_)
  --> p : Bool × (Fin K →₀ ℕ);  k : Fin K
  --> ⊢ fact p.2 * (… k * … k) = u k * (fact p.2 * ((ent p) ((B.low k) x) * (ent p) ((B.low k) x')))
  simp only [ent_ann, Pi.mul_apply, mulVec]
  --> ⊢ fact p.2 * (((fun j => B.Oᵀ k j) ⬝ᵥ fun x_1 => (ent p) ((down x_1) x)) * (u k * (fun j => B.Oᵀ k j) ⬝ᵥ fun x => (ent p) ((down x) x'))) = u k * (fact p.2 * ((B.Oᵀ k ⬝ᵥ fun x_1 => (ent p) ((down x_1) x)) * B.Oᵀ k ⬝ᵥ fun x => (ent p) ((down x) x')))
  ring

theorem second_one : ⟪x, B.second 1 x'⟫ = ⟪x, grade (↑) x'⟫ := by
  rw [← sum_down]
  --> ⊢ ⟪x, (B.second 1) x'⟫ = ∑ k, ⟪(down k) x, (down k) x'⟫
  refine (hasSum_second ..).unique ((hasSum_sum fun k _ => hasSum_ent ..).congr_fun fun p => ?_)
  --> p : Bool × (Fin K →₀ ℕ)
  --> ⊢ fact p.2 * (B.Oᵀ *ᵥ fun x_1 => (ent p) ((down x_1) x)) ⬝ᵥ (1 * B.Oᵀ *ᵥ fun x => (ent p) ((down x) x')) = ∑ i, fact p.2 * ((ent p) ((down i) x) * (ent p) ((down i) x'))
  rw [one_mul, ← B.O_dot, O_transpose, O_transpose, dotProduct, Finset.mul_sum]

theorem second_ω : B.second B.ω x = both (number B.Ω) x := ext_inner_left ℝ fun x' => by
  --> ⊢ ⟪x', (B.second B.ω) x⟫ = ⟪x', (both (number B.Ω)) x⟫
  trans ∑ k, ⟪down k x', ann (B.Ω k) x⟫
  --> ⊢ ⟪x', (B.second B.ω) x⟫ = ∑ k, ⟪(down k) x', (ann (B.Ω k)) x⟫
  · refine (hasSum_second ..).unique ((hasSum_sum fun k _ => hasSum_ent ..).congr_fun fun p => ?_)
    --> p : Bool × (Fin K →₀ ℕ)
    --> ⊢ fact p.2 * (B.Oᵀ *ᵥ fun x => (ent p) ((down x) x')) ⬝ᵥ (B.ω * B.Oᵀ *ᵥ fun x_1 => (ent p) ((down x_1) x)) = ∑ i, fact p.2 * ((ent p) ((down i) x') * (ent p) ((ann (B.Ω i)) x))
    rw [← B.O_dot, ← Ω_O, O_transpose, O_transpose, dotProduct, Finset.mul_sum]
    --> ⊢ ∑ i, fact p.2 * ((ent p) ((down i) x') * (of B.Ω *ᵥ fun x_1 => (ent p) ((down x_1) x)) i) = …
    simp only [ent_ann]; /-> ⊢ … = ∑ x_1, fact p.2 * ((ent p) ((down x_1) x') * B.Ω x_1 ⬝ᵥ fun x_2 => (ent p) ((down x_2) x)) -/ rfl
  --> ⊢ ∑ k, ⟪(down k) x', (ann (B.Ω k)) x⟫ = ⟪x', (both (number B.Ω)) x⟫
  · simp only [ann_apply, inner_sum, inner_smul_right]
    --> ⊢ ∑ x_1, ∑ x_2, B.Ω x_1 x_2 * ⟪(down x_1) x', (down x_2) x⟫ = ⟪x', (both (number B.Ω)) x⟫
    simp [PiLp.inner_apply, down, both_apply, number_apply, inner_sum, inner_smul_right, inner_pderiv, mul_add, Finset.sum_add_distrib]

theorem op_symm : ⟪B.op e y m x, x'⟫ = ⟪x, B.op e y m x'⟫ := Trial.op_symm (B := B) ⟨m, y, e, 0, 0⟩ ..

theorem op_lad {a b} (h : of B.Ω *ᵥ u = a • B.v + b • w) : B.op e y m (lad s u x) =
    lad s u (B.op e y m x) + (a : ℝ) • lad (-s) B.v x + (b : ℝ) • lad (-s) w x - ((1 - s) * B.v ⬝ᵥ u) • dev m x :=
  Trial.op_lad (B := B) ⟨m, y, e, 0, 0⟩ h ..

theorem low_op (k) : B.low k (B.op e y m x) = B.op e y m (B.low k x) + B.ω k • B.low k x - B.g k • dev m x := by
  have h : of B.Ω *ᵥ B.Oᵀ k = (0 : ℝ) • B.v + B.ω k • B.Oᵀ k := by
    simpa [← Pi.single_mul_right, Matrix.col] using B.Ω_O (Pi.single k 1)
  rw [ann_eq (x := x), map_sub, op_lad h, op_lad h, dotProduct_comm, ann_eq, lad_eq (x := x) (u := B.Oᵀ k) (-1), lad_eq (x := x) 1, neg_zero,
    show B.g k = B.Oᵀ k ⬝ᵥ B.v from rfl]
  module

theorem op_eq : B.op e y m x = (.toLp 2 fun σ => (e - y * sign σ) • x σ - x !σ) + B.second B.ω x - lad 1 B.v (dev m x) := by
  ext σ : 1
  --> σ : Bool  ⊢ ((B.op e y m) x).ofLp σ = (… - (lad 1 B.v) ((dev m) x)).ofLp σ
  simp only [op, LinearMap.sub_apply, LinearMap.smul_apply, LinearMap.id_apply, PiLp.sub_apply, PiLp.add_apply, PiLp.smul_apply, ham_apply, second_ω,
    both_apply, lad_apply, dev_apply, field_eq, map_smul]
  --> ⊢ e • x.ofLp σ - ((x.ofLp !σ) + ((y * sign σ) • x.ofLp σ + (sign σ - m) • ((ladder 1) B.v) (x.ofLp σ) - (number B.Ω) (x.ofLp σ))) = ((e - y * sign σ) • x.ofLp σ - x.ofLp !σ) + (number B.Ω) (x.ofLp σ) - (sign σ - m) • ((ladder 1) B.v) (x.ofLp σ)
  module

theorem quanta_op (h : x ∈ quanta n) : B.op e y m x + lad 0 B.v (dev m x) ∈ quanta n := by
  rw [op_eq, lad_eq 1, one_smul, sub_add, add_sub_cancel_left]
  --> ⊢ (WithLp.toLp 2 fun σ => (e - y * sign σ) • x.ofLp σ - x.ofLp !σ) + (B.second B.ω) x - (ann B.v) ((dev m) x) ∈ quanta n
  exact sub_mem (add_mem (fun σ => sub_mem (Submodule.smul_mem _ _ (h σ)) (h _)) (quanta_second h)) (quanta_ann (quanta_dev h))

theorem op_vac {a b} : B.op e y m (vac a b) = vac ((e - y) * a - b) ((e + y) * b - a) - lad 0 B.v (vac ((1 - m) * a) ((-1 - m) * b)) := by
  simp only [op_eq, lad_eq 1, dev_vac, ann_vac, second_apply, map_zero, smul_zero, Finset.sum_const_zero, add_zero]
  --> ⊢ (WithLp.toLp 2 fun σ => (e - y * sign σ) • (vac a b).ofLp σ - (vac a b).ofLp !σ) - … = vac ((e - y) * a - b) ((e + y) * b - a) - (lad 0 B.v) (vac ((1 - m) * a) ((-1 - m) * b))
  congr 2
  --> ⊢ (fun σ => …) = fun σ => C (bif σ then (e - y) * a - b else (e + y) * b - a)
  funext σ
  --> σ : Bool  ⊢ ((e - y * sign σ) • (vac a b).ofLp σ - (vac a b).ofLp !σ) = …
  cases σ <;> simp [vac, sign, smul_eq_C_mul]

theorem inner_op_vac {a b} : ⟪vac a b, B.op e y m (vac a b)⟫ = (e - y) * a ^ 2 + (e + y) * b ^ 2 - 2 * a * b := by
  rw [op_vac, inner_sub_right, inner_cre', ann_vac, inner_zero_left, inner_vac_vac]; /-> ⊢ a * ((e - y) * a - b) + b * ((e + y) * b - a) - 0 = (e - y) * a ^ 2 + (e + y) * b ^ 2 - 2 * a * b -/ ring

theorem op_shift (s t e') : B.op e' (y + s) (m + t) x = B.op e y m x + (e' - e - s * m) • x - s • dev m x + t • lad 1 B.v x := by
  ext σ : 1
  --> σ : Bool  ⊢ ((B.op e' (y + s) (m + t)) x).ofLp σ = (… + t • (lad 1 B.v) x).ofLp σ
  simp only [op_eq, PiLp.sub_apply, PiLp.add_apply, PiLp.smul_apply, lad_dev, dev_apply]
  --> ⊢ ((e' - (y + s) * sign σ) • x.ofLp σ - x.ofLp !σ) + ((B.second B.ω) x).ofLp σ - (sign σ - (m + t)) • ((lad 1 B.v) x).ofLp σ = ((e - y * sign σ) • x.ofLp σ - x.ofLp !σ) + ((B.second B.ω) x).ofLp σ - (sign σ - m) • ((lad 1 B.v) x).ofLp σ + (e' - e - s * m) • x.ofLp σ - s • (sign σ - m) • x.ofLp σ + t • ((lad 1 B.v) x).ofLp σ
  module

theorem ann_le (u x) : ‖ann u x‖ ^ 2 ≤ (∑ k, (B.Oᵀ *ᵥ u) k ^ 2 / B.ω k) * ⟪x, B.second B.ω x⟫ := by
  rw [← real_inner_self_eq_norm_sq]
  --> ⊢ ⟪(ann u) x, (ann u) x⟫ ≤ (∑ k, (B.Oᵀ *ᵥ u) k ^ 2 / B.ω k) * ⟪x, (B.second B.ω) x⟫
  refine hasSum_le (fun p => ?_) (hasSum_ent ..) ((hasSum_second ..).mul_left _)
  --> p : Bool × (Fin K →₀ ℕ)
  --> ⊢ fact p.2 * ((ent p) ((ann u) x) * (ent p) ((ann u) x)) ≤ (∑ k, (B.Oᵀ *ᵥ u) k ^ 2 / B.ω k) * (fact p.2 * (B.Oᵀ *ᵥ fun x_1 => (ent p) ((down x_1) x)) ⬝ᵥ (B.ω * B.Oᵀ *ᵥ fun x_1 => (ent p) ((down x_1) x)))
  rw [← sq, mul_left_comm, mul_le_mul_iff_right₀ (fact_pos _), ent_ann]
  --> ⊢ (u ⬝ᵥ fun x_1 => (ent p) ((down x_1) x)) ^ 2 ≤ (∑ k, (B.Oᵀ *ᵥ u) k ^ 2 / B.ω k) * …
  generalize (ent p <| down · x) = z
  --> z : Fin K → ℝ  ⊢ (u ⬝ᵥ z) ^ 2 ≤ (∑ k, (B.Oᵀ *ᵥ u) k ^ 2 / B.ω k) * B.Oᵀ *ᵥ z ⬝ᵥ (B.ω * B.Oᵀ *ᵥ z)
  rw [← congr($(B.O_transpose u) ⬝ᵥ $(B.O_transpose z)), O_dot]
  --> ⊢ (B.Oᵀ *ᵥ u ⬝ᵥ B.Oᵀ *ᵥ z) ^ 2 ≤ (∑ k, (B.Oᵀ *ᵥ u) k ^ 2 / B.ω k) * B.Oᵀ *ᵥ z ⬝ᵥ (B.ω * B.Oᵀ *ᵥ z)
  refine Finset.sum_sq_le_sum_mul_sum_of_sq_le_mul _ ?_ ?_ ?_ <;> intro k _ <;> have := B.ω_pos k
  --> k : Fin K;  a✝ : k ∈ Finset.univ;  this : 0 < B.ω k  ⊢ 0 ≤ (B.Oᵀ *ᵥ u) k ^ 2 / B.ω k
  exacts [by positivity, by rw [Pi.mul_apply, mul_left_comm, ← sq]; positivity, le_of_eq (by rw [Pi.mul_apply]; /-> ⊢ ((B.Oᵀ *ᵥ u) k * (B.Oᵀ *ᵥ z) k) ^ 2 = (B.Oᵀ *ᵥ u) k ^ 2 / B.ω k * ((B.Oᵀ *ᵥ z) k * (B.ω k * (B.Oᵀ *ᵥ z) k)) -/ field)]

/-- The bath's energy is bounded by the total energy. -/
theorem second_le (hm : |m| ≤ 1) (h : ∀ x, 0 ≤ ⟪x, B.op e y m x⟫) (x) : 2 * ‖ann B.v x‖ ^ 2 ≤ ⟪x, B.second B.ω x⟫ ∧
    ⟪x, B.second B.ω x⟫ ≤ 2 * ⟪x, B.op e y m x⟫ + 10 * ‖x‖ ^ 2 := by
  have h1 : 2 * ‖ann B.v x‖ ^ 2 ≤ ⟪x, B.second B.ω x⟫ := by
    grw [B.ann_le, ← mul_assoc]
    --> ⊢ (2 * ∑ k, (B.Oᵀ *ᵥ B.v) k ^ 2 / B.ω k) * ⟪x, (B.second B.ω) x⟫ ≤ ⟪x, (B.second B.ω) x⟫
    exact mul_le_of_le_one_left (second_nonneg (fun k => (B.ω_pos k).le) x) (B.c_eq_sum.ge.trans (B.c_le.trans (by norm_num)))
  have h2 (σ) : 0 ≤ (e - y * sign σ + 4 - (sign σ - m) ^ 2) * ⟪x σ, x σ⟫ := mul_nonneg (by
    --> σ : Bool  ⊢ 0 ≤ e - y * sign σ + 4 - (sign σ - m) ^ 2
    have h3 := (h (vac 1 0)).trans_eq inner_op_vac
    --> h3 : 0 ≤ (e - y) * 1 ^ 2 + (e + y) * 0 ^ 2 - 2 * 1 * 0
    have h4 := (h (vac 0 1)).trans_eq inner_op_vac
    --> h4 : 0 ≤ (e - y) * 0 ^ 2 + (e + y) * 1 ^ 2 - 2 * 0 * 1
    cases σ <;> simp only [sign, if_true, Bool.false_eq_true, if_false] <;> linarith [abs_le.1 hm, (sq_le_one_iff_abs_le_one m).2 hm]) real_inner_self_nonneg
  have h3 : ⟪dev m x, dev m x⟫ - 5 * ⟪x, x⟫ ≤ ⟪x, .toLp 2 fun σ => (e - y * sign σ) • x σ - x !σ⟫ := by
    simp only [PiLp.inner_apply, dev_apply, inner_sub_right, inner_smul_right, real_inner_smul_left, Fintype.sum_bool, Bool.not_true, Bool.not_false]
    --> ⊢ (sign true - m) * ((sign true - m) * ⟪x.ofLp true, x.ofLp true⟫) + (sign false - m) * ((sign false - m) * ⟪x.ofLp false, x.ofLp false⟫) - 5 * (⟪x.ofLp true, x.ofLp true⟫ + ⟪x.ofLp false, x.ofLp false⟫) ≤ (e - y * sign true) * ⟪x.ofLp true, x.ofLp true⟫ - ⟪x.ofLp true, x.ofLp false⟫ + ((e - y * sign false) * ⟪x.ofLp false, x.ofLp false⟫ - ⟪x.ofLp false, x.ofLp true⟫)
    linarith only [h2 true, h2 false, real_inner_self_nonneg.trans_eq (inner_sub_sub_self (x true) (x false))]
  have h4 := real_inner_self_nonneg.trans_eq (real_inner_sub_sub_self (ann B.v x) (dev m x))
  --> h4 : 0 ≤ ⟪(ann B.v) x, (ann B.v) x⟫ - 2 * ⟪(ann B.v) x, (dev m) x⟫ + ⟪(dev m) x, (dev m) x⟫
  rw [op_eq, inner_sub_right, lad_dev, ← dev_symm, lad_eq 1, one_smul, inner_add_right, inner_add_right, dev_symm, ← lad_dev, inner_cre',
    real_inner_comm _ (dev m x)]
  --> ⊢ … ∧ ⟪x, (B.second B.ω) x⟫ ≤ 2 * (⟪x, WithLp.toLp 2 fun σ => (e - y * sign σ) • x.ofLp σ - x.ofLp !σ⟫ + ⟪x, (B.second B.ω) x⟫ - (⟪(ann B.v) x, (dev m) x⟫ + ⟪(ann B.v) x, (dev m) x⟫)) + 10 * ‖x‖ ^ 2
  simp only [← real_inner_self_eq_norm_sq] at h1 ⊢
  --> h1 : 2 * ⟪(ann B.v) x, (ann B.v) x⟫ ≤ ⟪x, (B.second B.ω) x⟫
  --> ⊢ 2 * ⟪(ann B.v) x, (ann B.v) x⟫ ≤ ⟪x, (B.second B.ω) x⟫ ∧ ⟪x, (B.second B.ω) x⟫ ≤ … + 10 * ⟪x, x⟫
  exact ⟨h1, by linarith only [h1, h3, h4]⟩

end Modes

attribute [irreducible] grade ann Modes.second

end

end QSK.Boson
end

section -- Soft.Lyapunov
/-! Away from one direction, the energy of a state is at least a multiple of the harmonic mean of its frequencies.
This replaces the spectral gap in Temple's inequality. It follows from a bound on the susceptibility by Lyapunov's theorem. -/

namespace QSK.Boson

noncomputable section

open RealInnerProductSpace Matrix Real

section Abstract

variable {E : Type*} [NormedAddCommGroup E]

theorem exists_ratio [NormedSpace ℝ E] [FiniteDimensional ℝ E] (f g : E → ℝ) (hf : Continuous f) (hg : Continuous g) (g0 : ∀ x ≠ 0, 0 < g x)
    (h : ∀ (t : ℝ) x, f (t • x) = t ^ 2 * f x ∧ g (t • x) = t ^ 2 * g x) (x) (hx : f x < 0) :
    ∃ z, ∃ ν > 0, 0 < g z ∧ f z + ν * g z = 0 ∧ ∀ x, 0 ≤ f x + ν * g x := by
  have h0 : f 0 = 0 ∧ g 0 = 0 := by simpa using h 0 0
  have x0 : x ≠ 0 := fun e => hx.ne (e ▸ h0.1)
  have mem {x : E} (h : x ≠ 0) : ‖x‖⁻¹ • x ∈ Metric.sphere (0 : E) 1 := mem_sphere_zero_iff_norm.2 (norm_smul_inv_norm h)
  have pos (x) (h : x ∈ Metric.sphere (0 : E) 1) := g0 x (Metric.ne_of_mem_sphere h one_ne_zero)
  --> pos : ∀ x ∈ Metric.sphere 0 1, 0 < g x
  obtain ⟨z, hz, H⟩ := (isCompact_sphere 0 1).exists_isMinOn ⟨_, mem x0⟩ (hf.continuousOn.div hg.continuousOn fun x h => (pos x h).ne')
  --> z : E;  hz : z ∈ Metric.sphere 0 1;  H : IsMinOn (f / g) (Metric.sphere 0 1) z
  have key (x) : 0 ≤ f x + -(f z / g z) * g x := by
    rcases eq_or_ne x 0 with rfl | x0
    --> hx : f x < 0;  x0 : x ≠ 0  ⊢ 0 ≤ f 0 + -(f z / g z) * g 0
    · simp [h0]
    --> x0 : x ≠ 0
    have : f _ / g _ ≤ f _ / g _ := H (mem x0)
    --> this : f z / g z ≤ f (‖x‖⁻¹ • x) / g (‖x‖⁻¹ • x)
    rw [(h _ x).1, (h _ x).2, mul_div_mul_left _ _ (by positivity), le_div_iff₀ (g0 x x0)] at this
    --> this : f z / g z * g x ≤ f x
    linarith
  exact ⟨z, _, pos_of_mul_pos_left (by linarith [key x]) (g0 x x0).le, pos z hz, by simp [(pos z hz).ne'], key⟩

theorem lyapunov [InnerProductSpace ℝ E] (V : Submodule ℝ E) [FiniteDimensional ℝ V] (L M R W : E →ₗ[ℝ] E) (hL : L.IsSymmetric) (hM : M.IsSymmetric)
    (hR : R.IsSymmetric) (hW : W.IsSymmetric) (mem : ∀ x ∈ V, M x ∈ V ∧ W x ∈ V) (e : ∀ x, R (W x) = M x) (M0 : ∀ x, ⟪x, x⟫ ≤ ⟪x, M x⟫)
    (R0 : ∀ x, 0 ≤ ⟪x, R x⟫) (h : ∀ x ∈ V, ⟪x, R x⟫ ≤ ⟪x, M (L x)⟫) {u r} (hu : u ∈ V) (hr : r ∈ V) : 2 * ⟪u, r⟫ ≤ ⟪u, L u⟫ + ⟪r, W r⟫ := by
  by_contra! H
  --> H : ⟪u, L u⟫ + ⟪r, W r⟫ < 2 * ⟪u, r⟫  ⊢ False
  obtain ⟨⟨u, r⟩, ν, ν0, h0, h1, h2⟩ := exists_ratio (E := V × V) (fun p => ⟪p.1.1, L p.1⟫ + ⟪p.2.1, W p.2⟫ - 2 * ⟪p.1.1, p.2⟫)
    (fun p => ⟪p.1.1, p.1⟫ + ⟪p.2.1, p.2⟫) (by
      --> ⊢ Continuous fun p => ⟪↑p.1, L ↑p.1⟫ + ⟪↑p.2, W ↑p.2⟫ - 2 * ⟪↑p.1, ↑p.2⟫
      have h (T : E →ₗ[ℝ] E) := continuous_subtype_val.inner (𝕜 := ℝ) (T ∘ₗ V.subtype).continuous_of_finiteDimensional
      --> h : ∀ (T : E →ₗ[ℝ] E), Continuous fun t => ⟪↑t, (T ∘ₗ V.subtype) t⟫
      exact ((h L).fst'.add (h W).snd').sub (by fun_prop)) (by fun_prop)
    (fun p h => by
      --> p : ↥V × ↥V;  h : p ≠ 0  ⊢ 0 < ⟪↑p.1, ↑p.1⟫ + ⟪↑p.2, ↑p.2⟫
      have := @real_inner_self_nonneg E _ _
      --> this : ∀ {x : E}, 0 ≤ ⟪x, x⟫
      contrapose! h
      --> h : ⟪↑p.1, ↑p.1⟫ + ⟪↑p.2, ↑p.2⟫ ≤ 0  ⊢ p = 0
      ext <;> exact real_inner_self_nonpos.1 (by linarith [@this p.1, @this p.2]))
    (fun t p => by
      --> t : ℝ;  p : ↥V × ↥V
      --> ⊢ ⟪↑(t • p).1, L ↑(t • p).1⟫ + ⟪↑(t • p).2, W ↑(t • p).2⟫ - 2 * ⟪↑(t • p).1, ↑(t • p).2⟫ = t ^ 2 * (⟪↑p.1, L ↑p.1⟫ + ⟪↑p.2, W ↑p.2⟫ - 2 * ⟪↑p.1, ↑p.2⟫) ∧ ⟪↑(t • p).1, ↑(t • p).1⟫ + ⟪↑(t • p).2, ↑(t • p).2⟫ = t ^ 2 * (⟪↑p.1, ↑p.1⟫ + ⟪↑p.2, ↑p.2⟫)
      simp only [Prod.smul_fst, Prod.smul_snd, V.coe_smul, map_smul, real_inner_smul_left, inner_smul_right]
      --> ⊢ t * (t * ⟪↑p.1, L ↑p.1⟫) + t * (t * ⟪↑p.2, W ↑p.2⟫) - 2 * (t * (t * ⟪↑p.1, ↑p.2⟫)) = … ∧ t * (t * ⟪↑p.1, ↑p.1⟫) + t * (t * ⟪↑p.2, ↑p.2⟫) = …
      constructor <;> ring) (⟨u, hu⟩, ⟨r, hr⟩) (sub_neg.2 H)
  --> hu : u✝ ∈ V;  hr : r✝ ∈ V;  H : ⟪u✝, L u✝⟫ + ⟪r✝, W r✝⟫ < 2 * ⟪u✝, r✝⟫;  u r : ↥V;  ν : ℝ;  ν0 : ν > 0
  --> h0 : 0 < ⟪↑(u, r).1, ↑(u, r).1⟫ + ⟪↑(u, r).2, ↑(u, r).2⟫
  --> h1 : ⟪↑(u, r).1, L ↑(u, r).1⟫ + ⟪↑(u, r).2, W ↑(u, r).2⟫ - 2 * ⟪↑(u, r).1, ↑(u, r).2⟫ + ν * (⟪↑(u, r).1, ↑(u, r).1⟫ + ⟪↑(u, r).2, ↑(u, r).2⟫) = 0
  --> h2 : ∀ (x : ↥V × ↥V), 0 ≤ ⟪↑x.1, L ↑x.1⟫ + ⟪↑x.2, W ↑x.2⟫ - 2 * ⟪↑x.1, ↑x.2⟫ + ν * (⟪↑x.1, ↑x.1⟫ + ⟪↑x.2, ↑x.2⟫)
  have key (a b : V) : ⟪a.1, L u + ν • u - r⟫ + ⟪b.1, W r + ν • r - u⟫ = 0 := by
    suffices ∀ {a b : ℝ}, (∀ t, 0 ≤ a * (t * t) + 2 * b * t + 0) → b = 0 from
      this (a := ⟪a.1, L a⟫ + ⟪b.1, W b⟫ - 2 * ⟪a.1, b⟫ + ν * (⟪a.1, a⟫ + ⟪b.1, b⟫)) fun t => (h2 (u + t • a, r + t • b)).trans_eq <| by
        --> this : ∀ {a b : ℝ}, (∀ (t : ℝ), 0 ≤ a * (t * t) + 2 * b * t + 0) → b = 0;  t : ℝ  ⊢ (long)
        simp only [V.coe_add, V.coe_smul, map_add, map_smul, inner_add_left, inner_add_right, inner_sub_right, real_inner_smul_left, inner_smul_right,
          ← hL u a, ← hW r b, real_inner_comm a.1 (L u), real_inner_comm b.1 (W r), real_inner_comm a.1 u, real_inner_comm b.1 u, real_inner_comm b.1 r]
        linear_combination h1
    exact fun h => by simpa [discrim] using discrim_le_zero h
  have h3 := key 0 (⟨_, (mem _ r.2).2⟩ + ν • r - u)
  --> h3 : ⟪↑0, L ↑u + ν • ↑u - ↑r⟫ + ⟪↑(⟨W ↑r, ⋯⟩ + ν • r - u), W ↑r + ν • ↑r - ↑u⟫ = 0
  rw [V.coe_zero, inner_zero_left, zero_add] at h3
  --> h3 : ⟪↑(⟨W ↑r, ⋯⟩ + ν • r - u), W ↑r + ν • ↑r - ↑u⟫ = 0
  have h4 := congrArg R (sub_eq_zero.1 (inner_self_eq_zero (x := W r + ν • r.1 - u).1 h3))
  --> h4 : R (W ↑r + ν • ↑r) = R ↑u
  rw [map_add, map_smul, e] at h4
  --> h4 : M ↑r + ν • R ↑r = R ↑u
  have h5 := key ⟨_, (mem _ u.2).1⟩ 0
  --> h5 : ⟪↑⟨M ↑u, ⋯⟩, L ↑u + ν • ↑u - ↑r⟫ + ⟪↑0, W ↑r + ν • ↑r - ↑u⟫ = 0
  have h6 := congr(⟪u.1, $h4⟫ + ν * ⟪r.1, $h4⟫)
  --> h6 : ⟪↑u, M ↑r + ν • R ↑r⟫ + ν * ⟪↑r, M ↑r + ν • R ↑r⟫ = ⟪↑u, R ↑u⟫ + ν * ⟪↑r, R ↑u⟫
  simp only [V.coe_zero, inner_zero_left, map_add, map_sub, map_smul, inner_add_right, inner_sub_right, inner_smul_right, hM _, ← hR r u,
    real_inner_comm u.1 (R _)] at h5 h6
  --> h5 : ⟪↑u, M (L ↑u)⟫ + ν * ⟪↑u, M ↑u⟫ - ⟪↑u, M ↑r⟫ + (0 + ν * 0 - 0) = 0
  --> h6 : ⟪↑u, M ↑r⟫ + ν * ⟪↑u, R ↑r⟫ + ν * (⟪↑r, M ↑r⟫ + ν * ⟪↑r, R ↑r⟫) = ⟪↑u, R ↑u⟫ + ν * ⟪↑u, R ↑r⟫
  exact lt_irrefl (0 : ℝ) (by linear_combination h5 + h6 + h u u.2 + ν * (M0 u + M0 r + h0) + ν ^ 2 * R0 r)

theorem sq_le_of_forall {x a b : ℝ} (h : ∀ t, 2 * (t * x) ≤ a + t * (t * b)) : x ^ 2 ≤ b * a := by
  have := discrim_le_zero (a := b) (b := -2 * x) (c := a) fun t => by linarith [h t]
  --> this : discrim b (-2 * x) a ≤ 0
  rw [discrim] at this
  --> this : (-2 * x) ^ 2 - 4 * b * a ≤ 0
  linarith

end Abstract

namespace Modes

variable {K : ℕ} (B : Modes K) {k e y m δ M c c' : ℝ} {F : ℕ → ℝ} {r r' : Fock K}

/-- `e` is above the spectrum, the magnetisation is `m + δ`, and the susceptibility is at most `1.7 k`. -/
structure Stiff (k e y m δ : ℝ) : Prop where
  k0 : 1 ≤ k
  k1 : k ≤ 4.25
  m1 : |m| ≤ 1
  δ1 : |δ| ≤ 5e-4
  field : ∀ s x, s * ⟪x, dev m x⟫ ≤ ⟪x, B.op e y m x⟫ + (0.85 * k * s ^ 2 + s * δ) * ⟪x, x⟫

structure Weak (M : ℝ) : Prop where
  c : B.c ≤ 0.86
  v : B.v ⬝ᵥ B.v ≤ 0.66
  d : 1.0625 * B.d ⬝ᵥ B.d ≤ M
  M0 : 4 ≤ M
  M1 : M ≤ 10
  lap : B.c - 2 * ∑ k, B.g k ^ 2 * (1 / (B.ω k + 2)) ≤ 0.5273
  slow : ∀ s > 0, ∑ k, B.g k ^ 2 * ((0.32 + 1 / (s + B.ω k)) ^ 2 / B.ω k) ≤ 0.217 * (0.32 + 1 / s)

def share (n : ℕ) : ℝ := if n = 0 then 1 / 145 else 0.69 * n - 0.08

def weight (M : ℝ) (r : Fock K) : ℝ := ⟪r, B.second B.ω⁻¹ (grade share⁻¹ r)⟫ + M * ⟪r, grade share⁻¹ r⟫

variable {B}

theorem share_succ (n : ℕ) : share (n + 1) = 0.69 * n + 0.61 := by simp [share]; /-> ⊢ 0.69 * (↑n + 1) - 8e-2 = 0.69 * ↑n + 0.61 -/ ring

theorem share_pos : ∀ n, 0 < share n
  | 0 => by simp [share]
  | n + 1 => by rw [share_succ]; /-> ⊢ 0 < 0.69 * ↑n + 0.61 -/ positivity

theorem second_inv_nonneg (x) : 0 ≤ ⟪x, B.second B.ω⁻¹ x⟫ := second_nonneg (fun k => (inv_pos.2 (B.ω_pos k)).le) x

theorem second_grade (r : Fock K) : ⟪r, B.second B.ω⁻¹ (grade share⁻¹ r)⟫ = ⟪grade (fun n => √(share n)⁻¹) r, B.second B.ω⁻¹ (grade (fun n => √(share n)⁻¹) r)⟫ := by
  rw [grade_symm, grade_second, grade_grade]
  --> ⊢ … = ⟪r, (B.second B.ω⁻¹) ((grade ((fun n => √(share n)⁻¹) * fun n => √(share n)⁻¹)) r)⟫
  congr
  --> ⊢ share⁻¹ = (fun n => √(share n)⁻¹) * fun n => √(share n)⁻¹
  exact funext fun n => (mul_self_sqrt (inv_pos.2 (share_pos n)).le).symm

namespace Stiff

variable (S : B.Stiff k e y m δ) (W : B.Weak M)
include S

theorem nonneg (x) : 0 ≤ ⟪x, B.op e y m x⟫ := by linarith [S.field 0 x]

theorem polar {ω : ℝ} (h : 0 < ω) (d v u) : d * (⟪v, dev m u⟫ - δ * ⟪v, u⟫) ≤
    ⟪v, B.op e y m v⟫ / ω + ⟪v, v⟫ / 5 + 0.2125 * k * d ^ 2 * (5 * ⟪u, B.op e y m u⟫ + ω * ⟪u, u⟫) := by
  have := one_pos.trans_le S.k0
  --> this : 0 < k
  obtain ⟨s, s0, rfl⟩ : ∃ s > 0, s ^ 2 * (4.25 * k) = ω :=
    ⟨√(ω / (4.25 * k)), by positivity, by rw [sq_sqrt, div_mul_cancel₀] <;> positivity⟩
  --> ⊢ d * (⟪v, (dev m) u⟫ - δ * ⟪v, u⟫) ≤ ⟪v, (B.op e y m) v⟫ / (s ^ 2 * (4.25 * k)) + ⟪v, v⟫ / 5 + 0.2125 * k * d ^ 2 * (5 * ⟪u, (B.op e y m) u⟫ + s ^ 2 * (4.25 * k) * ⟪u, u⟫)
  have h1 := add_le_add (S.field s (v + (2.125 * k * s * d) • u)) (S.field (-s) (v + (-2.125 * k * s * d) • u))
  simp only [map_add, map_smul, inner_add_left, inner_add_right, real_inner_smul_left, inner_smul_right, ← dev_symm m u v,
    ← op_symm (x := u) (x' := v), real_inner_comm v] at h1
  refine le_of_mul_le_mul_left ?_ h
  --> ⊢ s ^ 2 * (4.25 * k) * (d * (⟪v, (dev m) u⟫ - δ * ⟪v, u⟫)) ≤ s ^ 2 * (4.25 * k) * (… + …)
  rw [mul_add, mul_add, mul_div_cancel₀ _ h.ne']
  --> ⊢ … ≤ ⟪v, (B.op e y m) v⟫ + s ^ 2 * (4.25 * k) * (⟪v, v⟫ / 5) + s ^ 2 * (4.25 * k) * (0.2125 * k * d ^ 2 * …)
  linear_combination h1 / 2

include W

theorem virial (u) : 0.799 * ⟪u, grade (↑) u⟫ - 0.092 * k * ⟪u, u⟫ ≤ ⟪u, B.second B.ω⁻¹ (B.op e y m u)⟫ + k * M * ⟪u, B.op e y m u⟫ := by
  have u0 := real_inner_self_nonneg (x := u)
  --> u0 : 0 ≤ ⟪u, u⟫
  have L0 := S.nonneg u
  --> L0 : 0 ≤ ⟪u, (B.op e y m) u⟫
  have k0 := one_pos.trans_le S.k0
  --> k0 : 0 < k
  suffices 0.799 * ⟪u, B.second 1 u⟫ ≤ ⟪u, B.second B.ω⁻¹ (B.op e y m u)⟫ + (1.0625 * k * ⟪u, B.op e y m u⟫ + 250 * δ ^ 2 * ⟪u, u⟫) * B.δ ⬝ᵥ B.δ +
      0.2125 * k * ⟪u, u⟫ * B.δ ⬝ᵥ B.g by
    --> this : 0.799 * ⟪u, (B.second 1) u⟫ ≤ ⟪u, (B.second B.ω⁻¹) ((B.op e y m) u)⟫ + (1.0625 * k * ⟪u, (B.op e y m) u⟫ + 250 * δ ^ 2 * ⟪u, u⟫) * B.δ ⬝ᵥ B.δ + 0.2125 * k * ⟪u, u⟫ * B.δ ⬝ᵥ B.g
    grw [second_one, ← B.O_dot, O_δ, (le_div_iff₀' (by positivity)).2 W.d] at this
    --> this : 0.799 * ⟪u, (grade Nat.cast) u⟫ ≤ … + … * (M / 1.0625) + 0.2125 * k * ⟪u, u⟫ * B.δ ⬝ᵥ B.g
    have := four_pos.trans_le W.M0
    --> this : 0 < M
    linear_combination ‹_ * _ ≤ _› + 0.10625 * k * ⟪u, u⟫ * B.c_eq.ge.trans W.c + 0.0006 * ⟪u, u⟫ * S.k0 + (0.000025 * k + 0.0002 / 17) * u0 +
      ⟪u, u⟫ * 4000 / 17 * mul_le_mul (sq_le_sq' (neg_le_of_abs_le S.δ1) (le_of_abs_le S.δ1)) W.M1 this.le (sq_nonneg _)
  simp only [inner_second, dotProduct, Finset.mul_sum, ← Finset.sum_add_distrib, low_op, inner_add_right, inner_sub_right, inner_smul_right, ← B.ω_δ,
    Pi.mul_apply, Pi.inv_apply, Pi.one_apply]
  --> ⊢ ∑ i, 0.799 * (1 * ⟪(B.low i) u, (B.low i) u⟫) ≤ ∑ x, ((B.ω x)⁻¹ * (⟪(B.low x) u, (B.op e y m) ((B.low x) u)⟫ + B.ω x * ⟪(B.low x) u, (B.low x) u⟫ - B.ω x * B.δ x * ⟪(B.low x) u, (dev m) u⟫) + … * (B.δ x * B.δ x) + 0.2125 * k * ⟪u, u⟫ * (B.δ x * (B.ω x * B.δ x)))
  refine Finset.sum_le_sum fun i _ => ?_
  --> i : Fin K;  x✝ : i ∈ Finset.univ
  --> ⊢ … ≤ (B.ω i)⁻¹ * (⟪(B.low i) u, (B.op e y m) ((B.low i) u)⟫ + B.ω i * ⟪(B.low i) u, (B.low i) u⟫ - B.ω i * B.δ i * ⟪(B.low i) u, (dev m) u⟫) + … * (B.δ i * B.δ i) + 0.2125 * k * ⟪u, u⟫ * (B.δ i * (B.ω i * B.δ i))
  generalize B.low i u = v
  --> v : Fock K
  --> ⊢ 0.799 * (1 * ⟪v, v⟫) ≤ (B.ω i)⁻¹ * (⟪v, (B.op e y m) v⟫ + B.ω i * ⟪v, v⟫ - B.ω i * B.δ i * ⟪v, (dev m) u⟫) + … + …
  have h := real_inner_self_nonneg.trans_eq (real_inner_sub_sub_self v ((500 * δ * B.δ i) • u))
  --> h : 0 ≤ ⟪v, v⟫ - 2 * ⟪v, (500 * δ * B.δ i) • u⟫ + ⟪(500 * δ * B.δ i) • u, (500 * δ * B.δ i) • u⟫
  simp only [real_inner_smul_left, inner_smul_right] at h
  --> h : 0 ≤ ⟪v, v⟫ - 2 * (500 * δ * B.δ i * ⟪v, u⟫) + 500 * δ * B.δ i * (500 * δ * B.δ i * ⟪u, u⟫)
  linear_combination S.polar (B.ω_pos i) (B.δ i) v u + h / 1000 - (⟪v, v⟫ - B.δ i * ⟪v, dev m u⟫) * mul_inv_cancel₀ (B.ω_pos i).ne'

theorem young (u r) : ⟪u, r⟫ ^ 2 ≤
    k / (1.307 - 0.151 * k) * B.weight M r * (⟪u, B.op e y m u⟫ + (10 * M)⁻¹ * ⟪u, grade (Pi.single 0 1) u⟫) := by
  have k0 := one_pos.trans_le S.k0
  --> k0 : 0 < k
  have M0 := four_pos.trans_le W.M0
  --> M0 : 0 < M
  generalize hρ : 1.307 - 0.151 * k = ρ
  --> ρ : ℝ;  hρ : 1.307 - 0.151 * k = ρ
  --> ⊢ ⟪u, r⟫ ^ 2 ≤ k / ρ * B.weight M r * (⟪u, (B.op e y m) u⟫ + (10 * M)⁻¹ * ⟪u, (grade (Pi.single 0 1)) u⟫)
  have ρ0 : 0 < ρ := by linarith [S.k1]
  refine sq_le_of_forall fun t => ?_
  --> t : ℝ  ⊢ 2 * (t * ⟪u, r⟫) ≤ ⟪u, (B.op e y m) u⟫ + … + t * (t * (k / ρ * B.weight M r))
  obtain ⟨n, hu, hr⟩ := ((eventually_quanta u).and (eventually_quanta (t • r))).exists
  --> n : ℕ;  hu : u ∈ quanta n;  hr : t • r ∈ quanta n
  obtain ⟨T, hT⟩ : ∃ T : Fock K →ₗ[ℝ] Fock K, ∀ x, T x = B.second B.ω⁻¹ x + (k * M) • x := ⟨B.second B.ω⁻¹ + (k * M) • 1, by intro; /-> ⊢ (B.second B.ω⁻¹ + (k * M) • 1) x✝ = (B.second B.ω⁻¹) x✝ + (k * M) • x✝ -/ rfl⟩
  have sy : T.IsSymmetric := fun x y => by simp only [hT, inner_add_left, inner_add_right, real_inner_smul_left, inner_smul_right, second_symm]
  have com (F x) : grade F (T x) = T (grade F x) := by simp only [hT, map_add, map_smul, grade_second]
  have mem {x} (h : x ∈ quanta n) : T x ∈ quanta n := hT x ▸ add_mem (quanta_second h) (Submodule.smul_mem _ _ h)
  have := lyapunov (quanta n) (B.op e y m + (10 * M)⁻¹ • grade (Pi.single 0 1)) T (grade (ρ • share)) (T ∘ₗ grade (ρ⁻¹ • share⁻¹))
    (.add (fun _ _ => op_symm) (.smul rfl fun _ _ => grade_symm)) sy (fun _ _ => grade_symm)
    (fun x y => by simp only [LinearMap.comp_apply]; /-> S : B.Stiff k e y✝ m δ;  x y : Fock K  ⊢ ⟪T ((grade (ρ⁻¹ • share⁻¹)) x), y⟫ = ⟪x, T ((grade (ρ⁻¹ • share⁻¹)) y)⟫ -/ rw [sy, grade_symm, com])
    (fun _ h => ⟨mem h, mem (quanta_grade h)⟩) (fun x => ?_) (fun x => ?_) (grade_nonneg fun n => (mul_pos ρ0 (share_pos n)).le) (fun x _ => ?_) hu hr
  --> this : 2 * ⟪u, t • r⟫ ≤ ⟪u, (B.op e y m + (10 * M)⁻¹ • grade (Pi.single 0 1)) u⟫ + ⟪t • r, (T ∘ₗ grade (ρ⁻¹ • share⁻¹)) (t • r)⟫
  · simp only [LinearMap.add_apply, LinearMap.smul_apply, LinearMap.comp_apply, hT, map_smul, inner_add_right, inner_smul_right, real_inner_smul_left] at this
    --> this : 2 * (t * ⟪u, r⟫) ≤ ⟪u, (B.op e y m) u⟫ + (10 * M)⁻¹ * ⟪u, (grade (Pi.single 0 1)) u⟫ + t * (ρ⁻¹ * (t * ⟪r, (B.second B.ω⁻¹) ((grade share⁻¹) r)⟫) + k * M * (ρ⁻¹ * (t * ⟪r, (grade share⁻¹) r⟫)))
    have h := (second_inv_nonneg _).trans (B.second_grade r).ge
    --> h : 0 ≤ ⟪r, (B.second B.ω⁻¹) ((grade share⁻¹) r)⟫
    rw [weight]
    --> ⊢ 2 * (t * ⟪u, r⟫) ≤ … + t * (t * (k / ρ * (⟪r, (B.second B.ω⁻¹) ((grade share⁻¹) r)⟫ + M * ⟪r, (grade share⁻¹) r⟫)))
    linear_combination this + t ^ 2 / ρ * le_mul_of_one_le_left h S.k0
  --> x : Fock K  ⊢ (grade (ρ • share)) ((T ∘ₗ grade (ρ⁻¹ • share⁻¹)) x) = T x
  · rw [LinearMap.comp_apply, com]
    --> ⊢ T ((grade (ρ • share)) ((grade (ρ⁻¹ • share⁻¹)) x)) = T x
    exact congrArg T (ent_ext fun p => by have := share_pos p.2.degree; simp only [ent_grade, Pi.smul_apply, Pi.inv_apply, smul_eq_mul]; /-> p : Bool × (Fin K →₀ ℕ);  this : 0 < share (Finsupp.degree p.2)  ⊢ ρ * share (Finsupp.degree p.2) * (ρ⁻¹ * (share (Finsupp.degree p.2))⁻¹ * (ent p) x) = (ent p) x -/ field)
  --> x : Fock K  ⊢ ⟪x, x⟫ ≤ ⟪x, T x⟫
  · grw [hT, inner_add_right, inner_smul_right, ← second_inv_nonneg, zero_add]
    --> ⊢ ⟪x, x⟫ ≤ k * M * ⟪x, x⟫
    exact le_mul_of_one_le_left real_inner_self_nonneg (by grw [← S.k0, ← W.M0]; /-> ⊢ 1 ≤ 1 * 4 -/ norm_num)
  --> x : Fock K;  x✝ : x ∈ quanta n
  --> ⊢ ⟪x, (grade (ρ • share)) x⟫ ≤ ⟪x, T ((B.op e y m + (10 * M)⁻¹ • grade (Pi.single 0 1)) x)⟫
  · have h : B.second B.ω⁻¹ (grade (Pi.single 0 1) x) = 0 := by simp [second_apply, ann_grade, ← Pi.zero_def]
    refine (grade_mono (G := (0.799 : ℝ) • (↑) - (0.092 * k) • 1 + (k / 10) • Pi.single 0 1) (fun n => ?_) x).trans ?_
    --> hu : u ∈ quanta n✝;  hr : t • r ∈ quanta n✝;  mem : ∀ {x : Fock K}, x ∈ quanta n✝ → T x ∈ quanta n✝
    --> x✝ : x ∈ quanta n✝
    --> ⊢ (ρ • share) n ≤ (0.799 • Nat.cast - (92e-3 * k) • 1 + (k / 10) • Pi.single 0 1) n
    · subst hρ
      --> ρ0 : 0 < 1.307 - 0.151 * k
      --> ⊢ ((1.307 - 0.151 * k) • share) n ≤ (0.799 • Nat.cast - (92e-3 * k) • 1 + (k / 10) • Pi.single 0 1) n
      obtain _ | n := n
      --> hu : u ∈ quanta n;  hr : t • r ∈ quanta n;  mem : ∀ {x : Fock K}, x ∈ quanta n → T x ∈ quanta n
      --> ⊢ ((1.307 - 0.151 * k) • share) 0 ≤ (0.799 • Nat.cast - (92e-3 * k) • 1 + (k / 10) • Pi.single 0 1) 0
      · simp [share]; /-> ⊢ 92e-3 * k + (1.307 - 0.151 * k) * 145⁻¹ ≤ k / 10 -/ linarith [S.k0]
      --> ⊢ ((1.307 - 0.151 * k) • share) (n + 1) ≤ … (n + 1)
      · simp [share_succ]; /-> ⊢ (1.307 - 0.151 * k) * (0.69 * ↑n + 0.61) ≤ 0.799 * (↑n + 1) - 92e-3 * k -/ linarith [S.k0, le_mul_of_one_le_left n.cast_nonneg S.k0, n.cast_nonneg (α := ℝ)]
    --> ⊢ ⟪x, (grade (0.799 • Nat.cast - (92e-3 * k) • 1 + (k / 10) • Pi.single 0 1)) x⟫ ≤ …
    simp only [map_add, map_sub, map_smul, LinearMap.add_apply, LinearMap.sub_apply, LinearMap.smul_apply, hT, h, grade_one, inner_add_right,
      inner_sub_right, inner_smul_right, inner_zero_right]
    --> ⊢ 0.799 * ⟪x, (grade Nat.cast) x⟫ - 92e-3 * k * ⟪x, x⟫ + k / 10 * ⟪x, (grade (Pi.single 0 1)) x⟫ ≤ ⟪x, (B.second B.ω⁻¹) ((B.op e y m) x)⟫ + (10 * M)⁻¹ * 0 + k * M * (⟪x, (B.op e y m) x⟫ + (10 * M)⁻¹ * ⟪x, (grade (Pi.single 0 1)) x⟫)
    grw [S.virial W]
    --> ⊢ … + k * M * ⟪x, (B.op e y m) x⟫ + k / 10 * ⟪x, (grade (Pi.single 0 1)) x⟫ ≤ ⟪x, (B.second B.ω⁻¹) ((B.op e y m) x)⟫ + (10 * M)⁻¹ * 0 + …
    exact le_of_eq (by field)

/-- Of the two states without quanta, the odd one costs energy. -/
theorem odd_le (k1 : k ≤ 1.245) (M4 : M = 4) (u) (h : y * ⟪vac 1 1, u⟫ = 0) : ⟪vac 1 (-1), u⟫ ^ 2 ≤ 14 * ⟪u, B.op e y m u⟫ + ⟪vac 1 1, u⟫ ^ 2 / 10 := by
  have k0 := one_pos.trans_le S.k0
  --> k0 : 0 < k
  have M0 := four_pos.trans_le W.M0
  --> M0 : 0 < M
  have ρ0 : 0 < 1.307 - 0.151 * k := by linarith [S.k1]
  have L0 := S.nonneg u
  --> L0 : 0 ≤ ⟪u, (B.op e y m) u⟫
  obtain ⟨q, hq, h1⟩ : ∃ q, B.weight M q ≤ 5.04 * M ∧ ⟪vac 1 (-1), u⟫ ^ 2 ≤ 5 * ⟪u, B.op e y m u⟫ + 5 / 16 * ⟪u, q⟫ ^ 2 := by
    use lad 0 B.v (vac ((1 - m) * 1) ((-1 - m) * -1)), ?_
    --> ⊢ ⟪vac 1 (-1), u⟫ ^ 2 ≤ 5 * ⟪u, (B.op e y m) u⟫ + 5 / 16 * ⟪u, (lad 0 B.v) (vac ((1 - m) * 1) ((-1 - m) * -1))⟫ ^ 2
    · have h1 := S.nonneg (u + (-⟪vac 1 (-1), u⟫ / 10) • vac 1 (-1))
      --> h1 : 0 ≤ ⟪u + (-⟪vac 1 (-1), u⟫ / 10) • vac 1 (-1), (B.op e y m) (u + (-⟪vac 1 (-1), u⟫ / 10) • vac 1 (-1))⟫
      simp only [map_add, map_smul, inner_add_left, inner_add_right, real_inner_smul_left, inner_smul_right, inner_op_vac,
        ← op_symm (x := vac _ _) (x' := u), real_inner_comm u (B.op e y m _)] at h1
      --> h1 : 0 ≤ ⟪u, (B.op e y m) u⟫ + -⟪vac 1 (-1), u⟫ / 10 * ⟪u, (B.op e y m) (vac 1 (-1))⟫ + -⟪vac 1 (-1), u⟫ / 10 * (⟪u, (B.op e y m) (vac 1 (-1))⟫ + -⟪vac 1 (-1), u⟫ / 10 * ((e - y) * 1 ^ 2 + (e + y) * (-1) ^ 2 - 2 * 1 * -1))
      simp only [op_vac, inner_sub_right, real_inner_comm (vac _ _) u, inner_vac] at h1 h ⊢
      --> h : y * (1 * (ent (true, 0)) u + 1 * (ent (false, 0)) u) = 0
      --> ⊢ (1 * (ent (true, 0)) u + -1 * (ent (false, 0)) u) ^ 2 ≤ …
      generalize ⟪u, lad 0 B.v _⟫ = q, ent (true, 0) u = a, ent (false, 0) u = b at *
      --> q a b : ℝ
      --> h1 : 0 ≤ ⟪u, (B.op e y m) u⟫ + -(1 * a + -1 * b) / 10 * (((e - y) * 1 - -1) * a + ((e + y) * -1 - 1) * b - q) + -(1 * a + -1 * b) / 10 * (((e - y) * 1 - -1) * a + ((e + y) * -1 - 1) * b - q + -(1 * a + -1 * b) / 10 * …)
      --> h : y * (1 * a + 1 * b) = 0  ⊢ (1 * a + -1 * b) ^ 2 ≤ 5 * ⟪u, (B.op e y m) u⟫ + 5 / 16 * q ^ 2
      linear_combination 5 * h1 + (a - b) * h + 0.45 * (a - b) ^ 2 * (S.nonneg (vac 1 1)).trans_eq inner_op_vac + 5 * sq_nonneg (0.4 * (a - b) - q / 4)
    --> ⊢ B.weight M ((lad 0 B.v) (vac ((1 - m) * 1) ((-1 - m) * -1))) ≤ 5.04 * M
    have e (i) : B.Oᵀ i ⬝ᵥ B.v = B.g i := rfl
    simp only [weight, grade_cre, grade_vac, map_smul, inner_smul_right, inner_second, inner_cre, ann_lad, ann_vac, map_zero, zero_add,
      real_inner_smul_left, inner_vac_vac, e]
    --> ⊢ share⁻¹ 1 * ∑ x, B.ω⁻¹ x * (B.g x * (B.g x * ((1 - m) * 1 * ((1 - m) * 1) + (-1 - m) * -1 * ((-1 - m) * -1)))) + M * (share⁻¹ 1 * (B.v ⬝ᵥ B.v * ((1 - m) * 1 * ((1 - m) * 1) + (-1 - m) * -1 * ((-1 - m) * -1)))) ≤ 5.04 * M
    simp only [← mul_assoc, ← Finset.sum_mul]
    --> ⊢ (share⁻¹ 1 * ∑ i, B.ω⁻¹ i * B.g i * B.g i) * ((1 - m) * 1 * (1 - m) * 1 + (-1 - m) * -1 * (-1 - m) * -1) + M * share⁻¹ 1 * B.v ⬝ᵥ B.v * ((1 - m) * 1 * (1 - m) * 1 + (-1 - m) * -1 * (-1 - m) * -1) ≤ 5.04 * M
    rw [show ∑ i, B.ω⁻¹ i * B.g i * B.g i = B.c / 2 by simp [c_eq, dotProduct, Modes.δ, inv_mul_eq_div]]
    --> ⊢ share⁻¹ 1 * (B.c / 2) * … + … ≤ 5.04 * M
    norm_num [share]
    --> ⊢ 100 / 61 * (B.c / 2) * ((1 - m) * (1 - m) + -((m + 1) * (-1 - m))) + M * (100 / 61) * B.v ⬝ᵥ B.v * ((1 - m) * (1 - m) + -((m + 1) * (-1 - m))) ≤ 126 / 25 * M
    linear_combination 200 / 61 * ((1 + m ^ 2) * (W.c / 2 + M * W.v) + (0.43 + 0.66 * M) * (sq_le_one_iff_abs_le_one m).2 S.m1 + 0.215 * W.M0) + 0.44 / 61 * M0.le
  have h2 := S.young W u q
  --> h2 : ⟪u, q⟫ ^ 2 ≤ k / (1.307 - 0.151 * k) * B.weight M q * (⟪u, (B.op e y m) u⟫ + (10 * M)⁻¹ * ⟪u, (grade (Pi.single 0 1)) u⟫)
  grw [inner_grade_zero, hq, (div_le_iff₀ ρ0).2 (show k ≤ 1.12 * _ by linarith only [k1]), M4] at h2
  --> h2 : ⟪u, q⟫ ^ 2 ≤ 1.12 * (5.04 * 4) * (⟪u, (B.op e y m) u⟫ + (10 * 4)⁻¹ * ((⟪vac 1 1, u⟫ ^ 2 + ⟪vac 1 (-1), u⟫ ^ 2) / 2))
  linarith only [h1, h2, L0, sq_nonneg ⟪vac 1 1, u⟫]

end Stiff

end Modes

end

end QSK.Boson
end

section -- Soft.Temple
/-! Error bounds for trial states, in terms of the dual of the energy norm. The gap `k ^ 2` enters only in terms of higher order. -/

namespace QSK.Boson

open RealInnerProductSpace Real

variable {V : Type*} [NormedAddCommGroup V] [InnerProductSpace ℝ V] {k ε c c₁ c₂ c₃ a X η j ω G l s p q : ℝ} {L A : LinearMap.BilinForm ℝ V}
  {ψ φ r δ v w x x₀ Y u u' ϱ ϱ' ζ d : V} {t : V → ℝ}

structure Exact (k : ℝ) (L : LinearMap.BilinForm ℝ V) (ψ : V) : Prop where
  k0 : 0 < k
  symm : ∀ x y, L x y = L y x
  norm : ‖ψ‖ = 1
  eigen : ∀ v, L v ψ = 0
  nonneg : ∀ v, 0 ≤ L v v
  gap : ∀ v, ⟪ψ, v⟫ = 0 → k * ‖v‖ ≤ √(L v v)

structure Source (L A : LinearMap.BilinForm ℝ V) (ψ : V) : Prop where
  symm : ∀ x y, A x y = A y x
  field : ∀ s v, s * A v v ≤ L v v + (3.7 * s ^ 2 + s * A ψ ψ) * ⟪v, v⟫
  le : ∀ v w, |A v w| ≤ ‖v‖ * (3 * √(L w w) + 8 * ‖w‖)

/-- `G = 2 Re ⟪A ψ, (L + iω)⁻¹ A ψ⟫`, on the complement of `ψ`. -/
def Response (L A : LinearMap.BilinForm ℝ V) (ψ : V) (ω G : ℝ) : Prop := ∃ X X', ⟪ψ, X⟫ = 0 ∧ ⟪ψ, X'⟫ = 0 ∧ G = 2 * A X ψ ∧
  ∀ v, ⟪ψ, v⟫ = 0 → L v X = A v ψ + ω * ⟪v, X'⟫ ∧ L v X' = -ω * ⟪v, X⟫

structure Dual (L : LinearMap.BilinForm ℝ V) (ψ : V) (t : V → ℝ) (r : V) (c : ℝ) : Prop where
  norm : ‖r‖ ≤ c
  le : ∀ v, |⟪v, r⟫ - t v * ⟪ψ, r⟫| ≤ c * √(L v v)

structure Split (k ε c a : ℝ) (L : LinearMap.BilinForm ℝ V) (ψ φ r δ : V) : Prop extends Exact k L ψ where
  eq : ∀ v, ⟪v, r⟫ = L v φ - ε * ⟪v, φ⟫
  sum : φ = a • ψ + δ
  perp : ⟪ψ, δ⟫ = 0
  r_le : ‖r‖ ≤ c
  c1 : c ≤ 0.01 * k ^ 2
  φ1 : |‖φ‖ ^ 2 - 1| ≤ 1e-3
  low : ε ≤ k ^ 2 / 50

structure Sharp (k ε c a X : ℝ) (L : LinearMap.BilinForm ℝ V) (t : V → ℝ) (ψ φ r δ : V) : Prop extends Split k ε c a L ψ φ r δ where
  res : Dual L ψ t r c
  size : ∀ v, |⟪v, φ⟫ - t v * ⟪ψ, φ⟫| ≤ X * √(L v v)
  X0 : 20 ≤ X
  X1 : X * k ≤ 0.1
  ray : X * |⟪φ, r⟫| ≤ 0.01 * c

/-- `j` bounds all the terms of higher order. -/
structure Junk (k ε c a X j : ℝ) (L A : LinearMap.BilinForm ℝ V) (t : V → ℝ) (ψ φ r δ : V) : Prop extends Sharp k ε c a X L t ψ φ r δ where
  src : Source L A ψ
  k1 : k ≤ 1e-4
  cj : c ≤ j * k
  Aj : 2000 * |A φ φ| ≤ j ∧ X * |A φ φ| ≤ 0.3 * j

namespace Exact

variable (M : Exact k L ψ)
include M

theorem unit : ⟪ψ, ψ⟫ = 1 := by rw [real_inner_self_eq_norm_sq, M.norm, one_pow]

theorem eigen' (v) : L ψ v = 0 := (M.symm ..).trans (M.eigen v)

theorem split (x : V) : ∃ (a : ℝ) (δ : V), x = a • ψ + δ ∧ ⟪ψ, δ⟫ = 0 :=
  ⟨⟪ψ, x⟫, _, (add_sub_cancel ..).symm, by rw [inner_sub_right, inner_smul_right, M.unit, mul_one, sub_self]⟩

theorem field_le (S : Source L A ψ) (hv : ⟪ψ, v⟫ = 0) (hw : ⟪ψ, w⟫ = 0) : k * |A v w - A ψ ψ * ⟪v, w⟫| ≤ 4 * √(L w w) * √(L v v) := by
  have k0 := M.k0
  --> k0 : 0 < k
  refine le_of_sq_le_sq (le_of_eq_of_le (by rw [mul_pow, sq_abs, ← mul_pow]) ((sq_le_of_forall (x := k * (A v w - A ψ ψ * ⟪v, w⟫))
    (a := 4 * L v v) (b := 4 * L w w) fun t => ?_).trans_eq (by simp only [mul_pow, sq_sqrt (M.nonneg _)]; ring))) (by positivity)
  --> t : ℝ  ⊢ 2 * (t * (k * ((A v) w - (A ψ) ψ * ⟪v, w⟫))) ≤ 4 * (L v) v + t * (t * (4 * (L w) w))
  have h := add_le_add (S.field (k / 2) (v + t • w)) (S.field (-k / 2) (v + -t • w))
  --> h : k / 2 * (A (v + t • w)) (v + t • w) + -k / 2 * (A (v + -t • w)) (v + -t • w) ≤ (L (v + t • w)) (v + t • w) + (3.7 * (k / 2) ^ 2 + k / 2 * (A ψ) ψ) * ⟪v + t • w, v + t • w⟫ + ((L (v + -t • w)) (v + -t • w) + (3.7 * (-k / 2) ^ 2 + -k / 2 * (A ψ) ψ) * ⟪v + -t • w, v + -t • w⟫)
  have g (v h) := (le_sqrt (by positivity) (M.nonneg v)).1 (M.gap v h)
  --> g : ∀ (v : V), ⟪ψ, v⟫ = 0 → (k * ‖v‖) ^ 2 ≤ (L v) v
  simp only [map_add, map_smul, LinearMap.add_apply, LinearMap.smul_apply, smul_eq_mul, inner_add_left, inner_add_right, real_inner_smul_left,
    inner_smul_right, S.symm w v, real_inner_comm v w, mul_pow, ← real_inner_self_eq_norm_sq] at h g
  --> h : k / 2 * ((A v) v + t * (A v) w + t * ((A v) w + t * (A w) w)) + -k / 2 * ((A v) v + -t * (A v) w + -t * ((A v) w + -t * (A w) w)) ≤ (L v) v + t * (L w) v + t * ((L v) w + t * (L w) w) + … * (⟪v, v⟫ + t * ⟪v, w⟫ + t * (⟪v, w⟫ + t * ⟪w, w⟫)) + ((L v) v + -t * (L w) v + -t * ((L v) w + -t * (L w) w) + … * (⟪v, v⟫ + -t * ⟪v, w⟫ + -t * (⟪v, w⟫ + -t * ⟪w, w⟫)))
  --> g : ∀ (v : V), ⟪ψ, v⟫ = 0 → k ^ 2 * ⟪v, v⟫ ≤ (L v) v
  linear_combination h + 1.85 * (g v hv + t ^ 2 * g w hw) + 0.15 * (M.nonneg v + t ^ 2 * M.nonneg w)

theorem remainder (p0 : 0 < p) (q0 : 0 < q) (e : p + q = 1) (H : ∀ v, letI N := 0.96 * p * (1 - s) * L v v + (0.84 * p + 3 * q) * s * ⟪v, v⟫
    |(1 - s) * L v u - 3 * s * ⟪v, u'⟫| ≤ (N + c₁) / 2 ∧ |(1 - s) * L v u' + 3 * s * ⟪v, u⟫| ≤ (N + c₂) / 2) :
    |(1 - s) * (L u u - L u' u') - 6 * s * ⟪u, u'⟫| ≤ c₁ + c₂ := by
  obtain ⟨⟨h1, h2⟩, ⟨h3, h4⟩, ⟨h5, -⟩, -, h6⟩ := H u, H u', H ((0.96 : ℝ) • u + (-0.28 : ℝ) • u'), H ((0.96 : ℝ) • u' + (0.28 : ℝ) • u)
  --> h1 : |(1 - s) * (L u) u - 3 * s * ⟪u, u'⟫| ≤ (0.96 * p * (1 - s) * (L u) u + (0.84 * p + 3 * q) * s * ⟪u, u⟫ + c₁) / 2
  --> h2 : |(1 - s) * (L u) u' + 3 * s * ⟪u, u⟫| ≤ (0.96 * p * (1 - s) * (L u) u + (0.84 * p + 3 * q) * s * ⟪u, u⟫ + c₂) / 2
  --> h3 : |(1 - s) * (L u') u - 3 * s * ⟪u', u'⟫| ≤ (0.96 * p * (1 - s) * (L u') u' + (0.84 * p + 3 * q) * s * ⟪u', u'⟫ + c₁) / 2
  --> h4 : |(1 - s) * (L u') u' + 3 * s * ⟪u', u⟫| ≤ (0.96 * p * (1 - s) * (L u') u' + (0.84 * p + 3 * q) * s * ⟪u', u'⟫ + c₂) / 2
  --> h5 : |(1 - s) * (L (0.96 • u + -0.28 • u')) u - 3 * s * ⟪0.96 • u + -0.28 • u', u'⟫| ≤ (0.96 * p * (1 - s) * (L (0.96 • u + -0.28 • u')) (0.96 • u + -0.28 • u') + (0.84 * p + 3 * q) * s * ⟪0.96 • u + -0.28 • u', 0.96 • u + -0.28 • u'⟫ + c₁) / 2
  --> h6 : |(1 - s) * (L (0.96 • u' + 0.28 • u)) u' + 3 * s * ⟪0.96 • u' + 0.28 • u, u⟫| ≤ (0.96 * p * (1 - s) * (L (0.96 • u' + 0.28 • u)) (0.96 • u' + 0.28 • u) + (0.84 * p + 3 * q) * s * ⟪0.96 • u' + 0.28 • u, 0.96 • u' + 0.28 • u⟫ + c₂) / 2
  simp only [map_add, map_smul, LinearMap.add_apply, LinearMap.smul_apply, smul_eq_mul, inner_add_left, inner_add_right, real_inner_smul_left,
    inner_smul_right, M.symm u' u, real_inner_comm u u', abs_le] at h1 h2 h3 h4 h5 h6 ⊢
  --> h1 : -(… / 2) ≤ (1 - s) * (L u) u - 3 * s * ⟪u, u'⟫ ∧ (1 - s) * (L u) u - 3 * s * ⟪u, u'⟫ ≤ (0.96 * p * (1 - s) * (L u) u + (0.84 * p + 3 * q) * s * ⟪u, u⟫ + c₁) / 2
  --> h2 : -(… / 2) ≤ (1 - s) * (L u) u' + 3 * s * ⟪u, u⟫ ∧ (1 - s) * (L u) u' + 3 * s * ⟪u, u⟫ ≤ (0.96 * p * (1 - s) * (L u) u + (0.84 * p + 3 * q) * s * ⟪u, u⟫ + c₂) / 2
  --> h3 : -(… / 2) ≤ (1 - s) * (L u) u' - 3 * s * ⟪u', u'⟫ ∧ (1 - s) * (L u) u' - 3 * s * ⟪u', u'⟫ ≤ (0.96 * p * (1 - s) * (L u') u' + (0.84 * p + 3 * q) * s * ⟪u', u'⟫ + c₁) / 2
  --> h4 : -(… / 2) ≤ (1 - s) * (L u') u' + 3 * s * ⟪u, u'⟫ ∧ (1 - s) * (L u') u' + 3 * s * ⟪u, u'⟫ ≤ (0.96 * p * (1 - s) * (L u') u' + (0.84 * p + 3 * q) * s * ⟪u', u'⟫ + c₂) / 2
  --> ⊢ -(c₁ + c₂) ≤ … ∧ (1 - s) * ((L u) u - (L u') u') - 6 * s * ⟪u, u'⟫ ≤ c₁ + c₂
  obtain rfl := eq_sub_of_add_eq' e
  --> q0 : 0 < 1 - p;  e : p + (1 - p) = 1
  --> H : ∀ (v : V), … ≤ (0.96 * p * (1 - s) * (L v) v + (0.84 * p + 3 * (1 - p)) * s * ⟪v, v⟫ + c₁) / 2 ∧ … ≤ (0.96 * p * (1 - s) * (L v) v + (0.84 * p + 3 * (1 - p)) * s * ⟪v, v⟫ + c₂) / 2
  --> h1 : -((0.96 * p * (1 - s) * (L u) u + (0.84 * p + 3 * (1 - p)) * s * ⟪u, u⟫ + c₁) / 2) ≤ (1 - s) * (L u) u - 3 * s * ⟪u, u'⟫ ∧ (1 - s) * (L u) u - 3 * s * ⟪u, u'⟫ ≤ (0.96 * p * (1 - s) * (L u) u + (0.84 * p + 3 * (1 - p)) * s * ⟪u, u⟫ + c₁) / 2
  --> h2 : -((0.96 * p * (1 - s) * (L u) u + (0.84 * p + 3 * (1 - p)) * s * ⟪u, u⟫ + c₂) / 2) ≤ (1 - s) * (L u) u' + 3 * s * ⟪u, u⟫ ∧ (1 - s) * (L u) u' + 3 * s * ⟪u, u⟫ ≤ (0.96 * p * (1 - s) * (L u) u + (0.84 * p + 3 * (1 - p)) * s * ⟪u, u⟫ + c₂) / 2
  --> h3 : -((0.96 * p * (1 - s) * (L u') u' + (0.84 * p + 3 * (1 - p)) * s * ⟪u', u'⟫ + c₁) / 2) ≤ … ∧ … ≤ (0.96 * p * (1 - s) * (L u') u' + (0.84 * p + 3 * (1 - p)) * s * ⟪u', u'⟫ + c₁) / 2
  --> h4 : -((0.96 * p * (1 - s) * (L u') u' + (0.84 * p + 3 * (1 - p)) * s * ⟪u', u'⟫ + c₂) / 2) ≤ … ∧ … ≤ (0.96 * p * (1 - s) * (L u') u' + (0.84 * p + 3 * (1 - p)) * s * ⟪u', u'⟫ + c₂) / 2
  have := add_le_add (mul_le_mul_of_nonneg_left (add_le_add h5.2 h6.2) p0.le) (mul_le_mul_of_nonneg_left (add_le_add h2.2 h3.1) q0.le)
  exact ⟨by linear_combination h1.1 + h4.2 + this, by linear_combination h1.2 + h4.1 + this⟩

theorem galerkin (R : Response L A ψ ω G) (s0 : 0 ≤ s) (s1 : 0 < 1 - s) (hω : (1 - s) * ω = 3 * s) (p0 : 0 < p) (q0 : 0 < q) (e : p + q = 1) (S : V → ℝ)
    (hS : ∀ v, S v = a * (A v ψ - A ψ ψ * ⟪v, ψ⟫)) (h0 : ∀ v, ⟪ψ, v⟫ = 0 → |a * A v ψ - L v x₀| ≤ c * √(L v v)) (h1 : ∀ v, |S v - ⟪v, Y⟫| ≤ c₁ * ‖v‖)
    (h2 : ∀ v, |⟪v, Y + (3 * s) • u'⟫ - (1 - s) * L v u| ≤ c₂ * ‖v‖) (h3 : ∀ v, |⟪v, (-3 : ℝ) • x⟫ - (1 - s) * L v u'| ≤ c₃ * ‖v‖) (ex : x = x₀ + s • u) :
    |a ^ 2 * (G / (1 - s)) / 2 - (2 * S x - (1 - s) * (L x x - s ^ 2 * L u' u') + 6 * s ^ 2 * ⟪x, u'⟫)| ≤
      (1 - s) * c ^ 2 / (0.96 * p) + s * (c₁ ^ 2 / (0.84 * p) + c₂ ^ 2 / (3 * q)) + s * c₃ ^ 2 / (3 * q) := by
  obtain ⟨X, X', eG, H⟩ : ∃ X X', a ^ 2 * (G / (1 - s)) / 2 = S X ∧ ∀ v, (1 - s) * L v X - 3 * s * ⟪v, X'⟫ = S v ∧ (1 - s) * L v X' + 3 * s * ⟪v, X⟫ = 0 := by
    obtain ⟨X, X', hX, hX', rfl, H⟩ := R
    --> X X' : V;  hX : ⟪ψ, X⟫ = 0;  hX' : ⟪ψ, X'⟫ = 0
    --> H : ∀ (v : V), ⟪ψ, v⟫ = 0 → (L v) X = (A v) ψ + ω * ⟪v, X'⟫ ∧ (L v) X' = -ω * ⟪v, X⟫
    --> ⊢ ∃ X_1 X', a ^ 2 * (2 * (A X) ψ / (1 - s)) / 2 = S X_1 ∧ ∀ (v : V), (1 - s) * (L v) X_1 - 3 * s * ⟪v, X'⟫ = S v ∧ (1 - s) * (L v) X' + 3 * s * ⟪v, X_1⟫ = 0
    refine ⟨(a / (1 - s)) • X, (a / (1 - s)) • X', by simp [hS, inner_smul_right, real_inner_comm ψ, hX]; ring, fun v => ?_⟩
    --> v : V
    --> ⊢ (1 - s) * (L v) ((a / (1 - s)) • X) - 3 * s * ⟪v, (a / (1 - s)) • X'⟫ = S v ∧ (1 - s) * (L v) ((a / (1 - s)) • X') + 3 * s * ⟪v, (a / (1 - s)) • X⟫ = 0
    obtain ⟨b, v, rfl, hv⟩ := M.split v
    --> b : ℝ;  hv : ⟪ψ, v⟫ = 0
    --> ⊢ (1 - s) * (L (b • ψ + v)) ((a / (1 - s)) • X) - 3 * s * ⟪b • ψ + v, (a / (1 - s)) • X'⟫ = S (b • ψ + v) ∧ (1 - s) * (L (b • ψ + v)) ((a / (1 - s)) • X') + 3 * s * ⟪b • ψ + v, (a / (1 - s)) • X⟫ = 0
    simp only [hS, map_add, map_smul, LinearMap.add_apply, LinearMap.smul_apply, smul_eq_mul, inner_add_left, real_inner_smul_left, inner_smul_right,
      H v hv, M.eigen', M.unit, real_inner_comm ψ v, hv, hX, hX', ← hω]
    --> ⊢ (1 - s) * (a / (1 - s) * (b * 0 + ((A v) ψ + ω * ⟪v, X'⟫))) - (1 - s) * ω * (a / (1 - s) * (b * 0 + ⟪v, X'⟫)) = a * (b * (A ψ) ψ + (A v) ψ - (A ψ) ψ * (b * 1 + 0)) ∧ (1 - s) * (a / (1 - s) * (b * 0 + -ω * ⟪v, X⟫)) + (1 - s) * ω * (a / (1 - s) * (b * 0 + ⟪v, X⟫)) = 0
    constructor <;> field
  have y {x c n : ℝ} (h : |x| ≤ c * n) (w) (w0 : 0 < w) : |x| ≤ (w * n ^ 2 + c ^ 2 / w) / 2 := h.trans (by field_simp; /-> h0 : ∀ (v : V), ⟪ψ, v⟫ = 0 → |a * (A v) ψ - (L v) x₀| ≤ c✝ * √((L v) v);  h3 : ∀ (v : V), |⟪v, -3 • x✝⟫ - (1 - s) * (L v) u'| ≤ c₃ * ‖v‖;  ex : x✝ = x₀ + s • u;  x n : ℝ;  h : |x| ≤ c * n;  w : ℝ;  w0 : 0 < w  ⊢ c * n * w * 2 ≤ n ^ 2 * w ^ 2 + c ^ 2 -/ linarith only [sq_nonneg (w * n - c)])
  refine le_of_eq_of_le (congrArg _ ?_) (M.remainder (s := s) (u := X - x) (u' := X' - s • u') p0 q0 e fun v => ⟨le_of_eq_of_le (congrArg _ ?_)
    ((abs_add_le' (abs_mul_le (abs_of_pos s1).le (y (x := S v - L v x₀) (c := c) (n := √(L v v)) ?_ (0.96 * p) (by positivity))) (abs_mul_le (abs_of_nonneg s0).le
    (abs_add_le' (y (h1 v) (0.84 * p) (by positivity)) (y (h2 v) (3 * q) (by positivity))))).trans_eq ?_), le_of_eq_of_le (congrArg _ ?_)
    ((abs_mul_le (abs_of_nonneg s0).le (y (h3 v) (3 * q) (by positivity))).trans ?_)⟩) <;>
    try simp only [map_sub, map_smul, LinearMap.sub_apply, LinearMap.smul_apply, smul_eq_mul, inner_sub_left, inner_sub_right, real_inner_smul_left,
      inner_smul_right, real_inner_self_eq_norm_sq, sq_sqrt (M.nonneg _)]
  --> ⊢ … = (1 - s) * ((L X) X - (L x) X - ((L X) x - (L x) x) - ((L X') X' - s * (L u') X' - s * ((L X') u' - s * (L u') u'))) - 6 * s * (⟪X, X'⟫ - ⟪x, X'⟫ - s * (⟪X, u'⟫ - ⟪x, u'⟫))
  · linear_combination eG - (H X).1 + (H X').2 + 2 * (H x).1 - 2 * s * (H u').2 + (1 - s) * (M.symm X x - s * M.symm X' u') +
      3 * s * (2 * s * real_inner_comm X u' - real_inner_comm X X')
  --> v : V
  --> ⊢ (1 - s) * ((L v) X - (L v) x) - 3 * s * (⟪v, X'⟫ - s * ⟪v, u'⟫) = (1 - s) * (S v - (L v) x₀) + s * (S v - ⟪v, Y⟫ + (⟪v, Y + (3 * s) • u'⟫ - (1 - s) * (L v) u))
  · simp only [ex, map_add, map_smul, smul_eq_mul, inner_add_right, inner_smul_right]
    --> ⊢ (1 - s) * ((L v) X - ((L v) x₀ + s * (L v) u)) - 3 * s * (⟪v, X'⟫ - s * ⟪v, u'⟫) = (1 - s) * (S v - (L v) x₀) + s * (S v - ⟪v, Y⟫ + (⟪v, Y⟫ + 3 * s * ⟪v, u'⟫ - (1 - s) * (L v) u))
    linear_combination (H v).1
  --> v : V  ⊢ |S v - (L v) x₀| ≤ c * √((L v) v)
  · obtain ⟨b, v, rfl, hv⟩ := M.split v
    --> b : ℝ;  hv : ⟪ψ, v⟫ = 0  ⊢ |S (b • ψ + v) - (L (b • ψ + v)) x₀| ≤ c * √((L (b • ψ + v)) (b • ψ + v))
    simpa [hS, M.eigen, M.eigen', inner_add_left, real_inner_smul_left, M.norm, real_inner_comm ψ v, hv, mul_comm b] using h0 v hv
  --> v : V
  --> ⊢ (1 - s) * ((0.96 * p * (L v) v + c ^ 2 / (0.96 * p)) / 2) + s * ((0.84 * p * ‖v‖ ^ 2 + c₁ ^ 2 / (0.84 * p)) / 2 + (3 * q * ‖v‖ ^ 2 + c₂ ^ 2 / (3 * q)) / 2) = (0.96 * p * (1 - s) * (L v) v + (0.84 * p + 3 * q) * s * ‖v‖ ^ 2 + ((1 - s) * c ^ 2 / (0.96 * p) + …)) / 2
  · ring
  --> v : V
  --> ⊢ (1 - s) * ((L v) X' - s * (L v) u') + 3 * s * (⟪v, X⟫ - ⟪v, x⟫) = s * (-3 * ⟪v, x⟫ - (1 - s) * (L v) u')
  · linear_combination (H v).2
  --> v : V
  --> ⊢ s * ((3 * q * ‖v‖ ^ 2 + c₃ ^ 2 / (3 * q)) / 2) ≤ (0.96 * p * (1 - s) * (L v) v + (0.84 * p + 3 * q) * s * ‖v‖ ^ 2 + s * c₃ ^ 2 / (3 * q)) / 2
  · have := M.nonneg v
    --> this : 0 ≤ (L v) v
    linear_combination (norm := (rw [← neg_nonneg]; ring_nf; positivity)) 0.48 * p * (1 - s) * this

end Exact

namespace Split

variable (M : Split k ε c a L ψ φ r δ)
include M

theorem form (v) : L v φ = L v δ := by simp [M.sum, M.eigen]

theorem inner_perp (h : ⟪ψ, v⟫ = 0) : ⟪v, φ⟫ = ⟪v, δ⟫ := by rw [M.sum, inner_add_right, inner_smul_right, real_inner_comm, h, mul_zero, zero_add]

theorem inner_ψ : ⟪ψ, φ⟫ = a := by rw [M.sum, inner_add_right, inner_smul_right, M.unit, M.perp, mul_one, add_zero]

theorem inner_φ (v) : ⟪φ, v⟫ = a * ⟪ψ, v⟫ + ⟪δ, v⟫ := by rw [M.sum, inner_add_left, real_inner_smul_left]

theorem norm_sq : ‖φ‖ ^ 2 = a ^ 2 + ‖δ‖ ^ 2 := by simp only [← real_inner_self_eq_norm_sq, M.inner_φ, M.inner_ψ, M.inner_perp M.perp, sq a]

theorem energy_eq : √(L δ δ) ^ 2 = ⟪δ, r⟫ + ε * ‖δ‖ ^ 2 := by
  rw [M.eq, M.form, M.inner_perp M.perp, real_inner_self_eq_norm_sq, sub_add_cancel, sq_sqrt (M.nonneg δ)]

theorem energy_eq' : √(L δ δ) ^ 2 = ⟪φ, r⟫ + ε * ‖φ‖ ^ 2 := by
  rw [M.eq, M.form, M.symm φ, M.form, real_inner_self_eq_norm_sq, sub_add_cancel, sq_sqrt (M.nonneg δ)]

theorem crude : √(L δ δ) ≤ 0.0103 * k := by
  have k0 := M.k0
  --> k0 : 0 < k
  have h := M.energy_eq.le
  --> h : √((L δ) δ) ^ 2 ≤ ⟪δ, r⟫ + ε * ‖δ‖ ^ 2
  have g := M.gap δ M.perp
  --> g : k * ‖δ‖ ≤ √((L δ) δ)
  grw [real_inner_le_norm, M.r_le, M.c1, M.low] at h
  --> h : √((L δ) δ) ^ 2 ≤ ‖δ‖ * (1e-2 * k ^ 2) + k ^ 2 / 50 * ‖δ‖ ^ 2
  refine le_of_sq_le_sq ?_ (by positivity)
  --> ⊢ √((L δ) δ) ^ 2 ≤ (103e-4 * k) ^ 2
  linarith only [h, mul_le_mul_of_nonneg_left g k0.le, pow_le_pow_left₀ (by positivity) g 2,
    sq_nonneg (k - 98 * √(L δ δ)), sq_nonneg k]

theorem δ_small : ‖δ‖ ≤ 0.0103 := le_of_mul_le_mul_left ((M.gap δ M.perp).trans (M.crude.trans_eq (mul_comm ..))) M.k0

theorem abs_a : 0.999 ≤ |a| ∧ |a| ≤ 1.001 := by
  have := pow_le_pow_left₀ (norm_nonneg δ) M.δ_small 2
  --> this : ‖δ‖ ^ 2 ≤ 103e-4 ^ 2
  constructor <;> exact le_of_sq_le_sq (by linarith only [this, sq_abs a, M.norm_sq, abs_le.1 M.φ1, sq_nonneg ‖δ‖]) (by positivity)

theorem overlap (h : ‖v‖ ≤ X) : |⟪ψ, v⟫| ≤ 1.002 * (|⟪φ, v⟫| + ‖δ‖ * X) := by
  have := abs_sub_le' (le_refl |⟪φ, v⟫|) (abs_inner_le (le_refl ‖δ‖) h)
  --> this : |⟪φ, v⟫ - ⟪δ, v⟫| ≤ |⟪φ, v⟫| + ‖δ‖ * X
  grw [sub_eq_of_eq_add (M.inner_φ v), abs_mul, ← M.abs_a.1] at this
  --> this : 0.999 * |⟪ψ, v⟫| ≤ |⟪φ, v⟫| + ‖δ‖ * X
  linarith only [this, abs_nonneg ⟪ψ, v⟫]

theorem ε_le : ε ≤ 1.002 * c := by
  have := abs_inner_le M.norm.le M.r_le
  --> this : |⟪ψ, r⟫| ≤ 1 * c
  grw [M.eq, M.eigen', zero_sub, abs_neg, M.inner_ψ, abs_mul, ← M.abs_a.1, ← le_abs_self] at this
  --> this : ε * 0.999 ≤ 1 * c
  linarith only [this, M.r_le, norm_nonneg r]

theorem unscale {x y : ℝ} (h : |x * ‖φ‖ ^ 2| ≤ y) : |x| ≤ 1.002 * y := by
  grw [abs_mul, abs_sq, ← show 0.999 ≤ ‖φ‖ ^ 2 by linarith only [neg_le_of_abs_le M.φ1]] at h
  --> h : |x| * 0.999 ≤ y
  linarith only [h, abs_nonneg x]

theorem bias (S : Source L A ψ) : |A ψ ψ| ≤ 1.002 * (|A φ φ| + 3.9 * √(L δ δ)) := by
  refine M.unscale ((congrArg _ (sub_sub_cancel ..)).ge.trans (abs_sub_le' le_rfl (abs_le_of_sq_le_sq ?_ (by positivity))))
  --> ⊢ ((A φ) φ - (A ψ) ψ * ‖φ‖ ^ 2) ^ 2 ≤ (3.9 * √((L δ) δ)) ^ 2
  rw [mul_pow, sq_sqrt (M.nonneg δ)]
  --> ⊢ ((A φ) φ - (A ψ) ψ * ‖φ‖ ^ 2) ^ 2 ≤ 3.9 ^ 2 * (L δ) δ
  refine sq_le_of_forall fun t => ?_
  --> t : ℝ  ⊢ 2 * (t * ((A φ) φ - (A ψ) ψ * ‖φ‖ ^ 2)) ≤ (L δ) δ + t * (t * 3.9 ^ 2)
  have := S.field (2 * t) φ
  --> this : 2 * t * (A φ) φ ≤ (L φ) φ + (3.7 * (2 * t) ^ 2 + 2 * t * (A ψ) ψ) * ⟪φ, φ⟫
  rw [M.form, M.symm, M.form, real_inner_self_eq_norm_sq] at this
  --> this : 2 * t * (A φ) φ ≤ (L δ) δ + (3.7 * (2 * t) ^ 2 + 2 * t * (A ψ) ψ) * ‖φ‖ ^ 2
  linear_combination this + 14.8 * t ^ 2 * le_of_abs_le M.φ1 + 0.3952 * sq_nonneg t

end Split

namespace Sharp

variable (M : Sharp k ε c a X L t ψ φ r δ)
include M

theorem pos : 0 < k ∧ 0 ≤ c ∧ 0 < X := ⟨M.k0, (norm_nonneg r).trans M.r_le, M.X0.trans_lt' (by positivity)⟩

theorem tenth {x y : ℝ} (h : X * x ≤ y) (x0 : 0 ≤ x := by positivity) : x ≤ y / 10 := by linear_combination (h + x * M.X0) / 10 + x0

theorem dual' (h : Dual L ψ t ϱ c₁) (hv : ⟪ψ, v⟫ = 0) : |⟪v, ϱ⟫| ≤ (c₁ + 1.002 ^ 2 * (X + ‖δ‖ / k) * (|⟪φ, ϱ⟫| + ‖δ‖ * c₁)) * √(L v v) := by
  have h1 := abs_sub_le' (abs_inner_le ((le_div_iff₀' M.k0).2 (M.gap v hv)) (le_refl ‖δ‖)) (M.size v)
  --> h1 : |⟪v, δ⟫ - (⟪v, φ⟫ - t v * ⟪ψ, φ⟫)| ≤ √((L v) v) / k * ‖δ‖ + X * √((L v) v)
  grw [M.inner_perp hv, sub_sub_cancel, M.inner_ψ, abs_mul, ← M.abs_a.1] at h1
  --> h1 : |t v| * 0.999 ≤ √((L v) v) / k * ‖δ‖ + X * √((L v) v)
  have h2 : |t v| ≤ 1.002 * (X + ‖δ‖ / k) * √(L v v) := by linear_combination 1.002 * h1 + 0.000998 * abs_nonneg (t v)
  exact (congrArg _ (sub_add_cancel ..)).ge.trans ((abs_add_le' (h.2 v) (abs_mul_le h2 (M.overlap h.1))).trans_eq (by ring))

theorem temple (η0 : 0 ≤ η) (η1 : η ≤ 0.01) (hc : c ≤ η * k ^ 2) (hr : X * |⟪φ, r⟫| ≤ η * c) : √(L δ δ) ≤ (1 + 2.2 * η) * c := by
  obtain ⟨k0, c0, X0⟩ := M.pos
  --> k0 : 0 < k;  c0 : 0 ≤ c;  X0 : 0 < X
  have h := M.energy_eq.le
  --> h : √((L δ) δ) ^ 2 ≤ ⟪δ, r⟫ + ε * ‖δ‖ ^ 2
  have g := (le_div_iff₀' k0).2 (M.gap δ M.perp)
  --> g : ‖δ‖ ≤ √((L δ) δ) / k
  grw [le_of_abs_le (M.dual' M.res M.perp), M.ε_le] at h
  --> h : √((L δ) δ) ^ 2 ≤ (c + 1.002 ^ 2 * (X + ‖δ‖ / k) * (|⟪φ, r⟫| + ‖δ‖ * c)) * √((L δ) δ) + 1.002 * c * ‖δ‖ ^ 2
  generalize √(L δ δ) = N at *
  --> N : ℝ;  h : N ^ 2 ≤ (c + 1.002 ^ 2 * (X + ‖δ‖ / k) * (|⟪φ, r⟫| + ‖δ‖ * c)) * N + 1.002 * c * ‖δ‖ ^ 2
  --> g : ‖δ‖ ≤ N / k  ⊢ N ≤ (1 + 2.2 * η) * c
  rcases le_or_gt N 0 with N0 | N0
  --> N0 : N ≤ 0
  · exact N0.trans (by positivity)
  --> N0 : 0 < N
  have h1 : ‖δ‖ / k * c ≤ η * N := by grw [g, hc]; /-> ⊢ N / k / k * (η * k ^ 2) ≤ η * N -/ exact le_of_eq (by field)
  have h2 : (X + ‖δ‖ / k) * (|⟪φ, r⟫| + ‖δ‖ * c) ≤ η * c + (0.1 + 0.0103 + 0.001) * (η * N) := by
    grw [← hr, ← h1, ← M.X1, ← M.δ_small]
    --> ⊢ (X + ‖δ‖ / k) * (|⟪φ, r⟫| + ‖δ‖ * c) ≤ X * |⟪φ, r⟫| + (X * k + ‖δ‖ + 1e-3) * (‖δ‖ / k * c)
    linear_combination ‖δ‖ / k * M.tenth M.ray - X * ‖δ‖ * c * mul_inv_cancel₀ k0.ne'
  have h3 : c * ‖δ‖ ^ 2 ≤ η * N ^ 2 := by grw [g, hc]; /-> ⊢ η * k ^ 2 * (N / k) ^ 2 ≤ η * N ^ 2 -/ exact le_of_eq (by field)
  have h4 : N ≤ c + 1.002 ^ 2 * η * (c + 0.1113 * N) + 1.002 * η * N :=
    le_of_mul_le_mul_left (by linear_combination h + 1.002 ^ 2 * N * h2 + 1.002 * h3) N0
  have h5 : N ≤ 1.03 * c := by grw [η1] at h4; /-> h4 : N ≤ c + 1.002 ^ 2 * 1e-2 * (c + 0.1113 * N) + 1.002 * 1e-2 * N -/ linarith only [h4, c0]
  linarith only [h4, mul_le_mul_of_nonneg_left h5 η0, mul_nonneg η0 c0]

theorem energy_le : √(L δ δ) ≤ 1.022 * c := (M.temple (by positivity) le_rfl M.c1 M.ray).trans_eq (by norm_num)

theorem δ_le : ‖δ‖ ≤ 1.022 * c / k := (le_div_iff₀' M.k0).2 ((M.gap δ M.perp).trans M.energy_le)

theorem δ_k : ‖δ‖ ≤ 0.02 * k := by have := M.k0; grw [M.δ_le, M.c1]; field_simp; /-> this : 0 < k  ⊢ 1.022 * 1e-2 ≤ 2e-2 -/ norm_num

theorem dual (h : Dual L ψ t ϱ c₁) (hv : ⟪ψ, v⟫ = 0) : |⟪v, ϱ⟫| ≤ 1.01 * (c₁ + X * |⟪φ, ϱ⟫|) * min √(L v v) ‖v‖ := by
  obtain ⟨k0, c0, X0⟩ := M.pos
  --> k0 : 0 < k;  c0 : 0 ≤ c;  X0 : 0 < X
  have := (norm_nonneg _).trans h.1
  --> this : 0 ≤ c₁
  have h1 := M.δ_k
  --> h1 : ‖δ‖ ≤ 2e-2 * k
  have h2 : 0 ≤ X * |⟪φ, ϱ⟫| := by positivity
  rw [mul_min_of_nonneg _ _ (by positivity)]
  --> ⊢ |⟪v, ϱ⟫| ≤ min (1.01 * (c₁ + X * |⟪φ, ϱ⟫|) * √((L v) v)) (1.01 * (c₁ + X * |⟪φ, ϱ⟫|) * ‖v‖)
  refine le_min ((M.dual' h hv).trans ?_) ((abs_inner_le le_rfl h.1).trans ((mul_comm ..).trans_le ?_)) <;> gcongr ?_ * _
  --> ⊢ c₁ + 1.002 ^ 2 * (X + ‖δ‖ / k) * (|⟪φ, ϱ⟫| + ‖δ‖ * c₁) ≤ 1.01 * (c₁ + X * |⟪φ, ϱ⟫|)
  · grw [(div_le_iff₀ k0).2 h1, h1, show X + 0.02 ≤ 1.002 * X by linarith only [M.X0]]
    --> ⊢ c₁ + 1.002 ^ 2 * (1.002 * X) * (|⟪φ, ϱ⟫| + 2e-2 * k * c₁) ≤ 1.01 * (c₁ + X * |⟪φ, ϱ⟫|)
    linarith only [h2, this, mul_le_mul_of_nonneg_left M.X1 this]
  --> ⊢ c₁ ≤ 1.01 * (c₁ + X * |⟪φ, ϱ⟫|)
  · linarith only [this, h2]

theorem abs_ε : |ε| ≤ 1.002 * ((1.022 * c) ^ 2 + |⟪φ, r⟫|) :=
  M.unscale (by grw [eq_sub_of_add_eq' M.energy_eq'.symm, abs_sub, abs_sq, M.energy_le])

end Sharp

namespace Junk

variable (M : Junk k ε c a X j L A t ψ φ r δ)
include M

theorem j0 : 0 ≤ j := M.Aj.1.trans' (by positivity)

theorem δj : ‖δ‖ ≤ 1.022 * j := M.δ_le.trans ((div_le_iff₀ M.k0).2 (by linarith only [M.cj]))

theorem cj' : c ≤ j * 1e-4 := M.cj.trans (mul_le_mul_of_nonneg_left M.k1 M.j0)

theorem εj : |ε| ≤ 0.002 * c ∧ c ≤ 1e-10 := by
  obtain ⟨k0, c0, -⟩ := M.pos
  --> k0 : 0 < k;  c0 : 0 ≤ c
  have h : c ≤ 1e-10 := by grw [M.c1, M.k1]; /-> ⊢ 1e-2 * 1e-4 ^ 2 ≤ 1e-10 -/ norm_num
  exact ⟨by linarith only [M.abs_ε, M.tenth M.ray, mul_le_mul_of_nonneg_left h c0, c0], h⟩

theorem bias_j₀ : |A ψ ψ| ≤ 0.00105 * j := by linarith only [M.bias M.src, M.energy_le, M.Aj.1, M.cj', M.j0]

theorem bias_j : |A ψ ψ| ≤ 0.0105 * j := by linarith only [M.bias_j₀, M.j0]

theorem static (hx : ‖x‖ ≤ 1) (e : ∀ v, ⟪v, ϱ⟫ = A v φ - (L v x - ε * ⟪v, x⟫)) (h : Dual L ψ t ϱ c₁) (v) (hv : ⟪ψ, v⟫ = 0) :
    |a * A v ψ - L v x| ≤ (1.01 * c₁ + 4.5 * j) * √(L v v) := by
  obtain ⟨j0, k0, c0, X0⟩ := M.j0, M.pos
  --> j0 : 0 ≤ j;  k0 : 0 < k;  c0 : 0 ≤ c;  X0 : 0 < X
  have := (norm_nonneg _).trans h.1
  --> this : 0 ≤ c₁
  have h1 := M.dual h hv
  --> h1 : |⟪v, ϱ⟫| ≤ 1.01 * (c₁ + X * |⟪φ, ϱ⟫|) * min √((L v) v) ‖v‖
  grw [min_le_left, e φ, M.symm φ, real_inner_comm x, ← M.eq, abs_sub, abs_inner_le hx M.r_le, mul_add X, M.Aj.2, one_mul, M.cj, mul_left_comm X, M.X1] at h1
  --> h1 : |⟪v, ϱ⟫| ≤ 1.01 * (c₁ + (0.3 * j + j * 0.1)) * √((L v) v)
  have h2 : |A v δ - A ψ ψ * ⟪v, δ⟫| ≤ 4.088 * j * √(L v v) :=
    le_of_mul_le_mul_left (by linear_combination M.field_le M.src hv M.perp + 4 * √(L v v) * (M.energy_le + 1.022 * M.cj)) k0
  refine le_of_eq_of_le (congrArg _ ?_) ((abs_sub_le' (abs_sub_le' h1 h2) (abs_add_le' (abs_mul_le M.bias_j (abs_inner_le (le_refl ‖v‖) M.δ_k))
    (abs_mul_le M.εj.1 (abs_inner_le (le_refl ‖v‖) hx)))).trans ?_)
  --> ⊢ a * (A v) ψ - (L v) x = ⟪v, ϱ⟫ - ((A v) δ - (A ψ) ψ * ⟪v, δ⟫) - ((A ψ) ψ * ⟪v, δ⟫ + ε * ⟪v, x⟫)
  · rw [e, M.sum, map_add, map_smul, smul_eq_mul]; /-> ⊢ a * (A v) ψ - (L v) x = a * (A v) ψ + (A v) δ - ((L v) x - ε * ⟪v, x⟫) - ((A v) δ - (A ψ) ψ * ⟪v, δ⟫) - ((A ψ) ψ * ⟪v, δ⟫ + ε * ⟪v, x⟫) -/ ring
  --> ⊢ 1.01 * (c₁ + (0.3 * j + j * 0.1)) * √((L v) v) + 4.088 * j * √((L v) v) + (105e-4 * j * (‖v‖ * (2e-2 * k)) + 2e-3 * c * (‖v‖ * 1)) ≤ (1.01 * c₁ + 4.5 * j) * √((L v) v)
  · linear_combination 0.002 * ‖v‖ * M.cj + 0.00221 * j * M.gap v hv + 0.00579 * √(L v v) * j0

theorem adjoint (x) : L φ x - ε * ⟪φ, x⟫ = ⟪x, r⟫ ∧ L δ x - ε * ⟪δ, x⟫ = ⟪x, r⟫ + ε * (a * ⟪ψ, x⟫) := by
  rw [M.eq, M.symm φ, M.form, M.symm δ, real_inner_comm φ, M.inner_φ]
  --> ⊢ (L x) δ - ε * (a * ⟪ψ, x⟫ + ⟪δ, x⟫) = (L x) δ - ε * (a * ⟪ψ, x⟫ + ⟪δ, x⟫) ∧ (L x) δ - ε * ⟪δ, x⟫ = (L x) δ - ε * (a * ⟪ψ, x⟫ + ⟪δ, x⟫) + ε * (a * ⟪ψ, x⟫)
  exact ⟨rfl, by ring⟩

theorem response (R : Response L A ψ ω G) (s0 : 0 ≤ s) (s1 : 0 < 1 - s) (hω : (1 - s) * ω = 3 * s) (p0 : 0 < p) (q0 : 1e-3 ≤ q) (pq : p + q = 1)
    (hx : ‖x₀‖ ≤ 1) (hl : |l| ≤ 10) (h : Dual L ψ t w c₁) (ex : x = x₀ + s • u) (e0 : ∀ v, ⟪v, w⟫ = A v φ - (L v x₀ - ε * ⟪v, x₀⟫))
    (e1 : ∀ w, ⟪w, v⟫ = A w φ - ⟪w, Y⟫) (e : ∀ v, ⟪v, ϱ⟫ = ⟪v, Y + (3 * s) • u'⟫ - (1 - s) * (L v u - ε * ⟪v, u⟫))
    (e' : ∀ v, ⟪v, ϱ'⟫ = ⟪v, (-3 : ℝ) • x⟫ - (1 - s) * (L v u' - ε * ⟪v, u'⟫)) (ed : ⟪δ, d⟫ = A δ x - (L δ ζ - ε * ⟪δ, ζ⟫) - l * ⟪δ, φ⟫) :
    |a ^ 2 * (G / (1 - s)) - (4 * A x φ - 2 * (1 - s) * (L x x - ε * ⟪x, x⟫ - s ^ 2 * (L u' u' - ε * ⟪u', u'⟫)) + 12 * s ^ 2 * ⟪x, u'⟫ - 4 * ⟪ζ, r⟫)| ≤
      (2.4 * c₁ ^ 2 + 4.2 * s * ‖v‖ ^ 2 + 375 * j ^ 2) / p + (0.68 * s / q + 1.02e-8) * (‖ϱ‖ ^ 2 + ‖ϱ'‖ ^ 2) + 4.088 * j * ‖d‖ + 91 * j ^ 2 +
      |ε| * (2 * ‖x‖ ^ 2 + (2 * s + 2e-8) * (‖u‖ ^ 2 + ‖u'‖ ^ 2) + 4.004 * ‖ζ‖) := by
  have j0 := M.j0
  --> j0 : 0 ≤ j
  have β1 := (abs_of_pos s1).trans_le (sub_le_self 1 s0)
  --> β1 : |1 - s| ≤ 1
  have H {ϱ Y u : V} (e : ∀ v, ⟪v, ϱ⟫ = ⟪v, Y⟫ - (1 - s) * (L v u - ε * ⟪v, u⟫)) (v) : |⟪v, Y⟫ - (1 - s) * L v u| ≤ √(1.02 * ‖ϱ‖ ^ 2 + 2e-11 * |ε| * ‖u‖ ^ 2) * ‖v‖ := by
    refine le_of_eq_of_le (congrArg _ (by rw [e]; ring)) ((abs_sub_le' (abs_real_inner_le_norm v ϱ)
      (abs_mul_le (abs_mul_le β1 (le_refl |ε|)) (abs_real_inner_le_norm v u))).trans ?_)
    --> ⊢ ‖v‖ * ‖ϱ‖ + 1 * |ε| * (‖v‖ * ‖u‖) ≤ √(1.02 * ‖ϱ‖ ^ 2 + 2e-11 * |ε| * ‖u‖ ^ 2) * ‖v‖
    have : 51 * |ε| ≤ 2e-11 := by linarith only [M.εj]
    grw [← le_sqrt_of_sq_le (x := ‖ϱ‖ + |ε| * ‖u‖) (by linear_combination sq_nonneg (‖ϱ‖ - 50 * |ε| * ‖u‖) / 50 + |ε| * ‖u‖ ^ 2 * this)]
    --> ⊢ ‖v‖ * ‖ϱ‖ + 1 * |ε| * (‖v‖ * ‖u‖) ≤ (‖ϱ‖ + |ε| * ‖u‖) * ‖v‖
    linear_combination
  have h1 := M.galerkin (c₁ := ‖v‖ + 8.2 * j) R s0 s1 hω p0 (by positivity) pq _ (fun _ => rfl) (M.static hx e0 h) (fun w => ?_) (H e) (H e') ex
  swap
  --> h : Dual L ψ t w✝ c₁;  e0 : ∀ (v : V), ⟪v, w✝⟫ = (A v) φ - ((L v) x₀ - ε * ⟪v, x₀⟫)
  --> ⊢ |a * ((A w) ψ - (A ψ) ψ * ⟪w, ψ⟫) - ⟪w, Y⟫| ≤ (‖v‖ + 8.2 * j) * ‖w‖
  · refine le_of_eq_of_le (congrArg _ ?_) ((abs_sub_le' (abs_sub_le' (abs_real_inner_le_norm w v) (M.src.le w δ))
      (abs_mul_le (abs_mul_le M.abs_a.2 M.bias_j) (abs_inner_le (le_refl ‖w‖) M.norm.le))).trans ?_)
    --> ⊢ a * ((A w) ψ - (A ψ) ψ * ⟪w, ψ⟫) - ⟪w, Y⟫ = ⟪w, v⟫ - (A w) δ - a * (A ψ) ψ * ⟪w, ψ⟫
    · rw [e1, M.sum, map_add, map_smul, smul_eq_mul]; /-> ⊢ a * ((A w) ψ - (A ψ) ψ * ⟪w, ψ⟫) - ⟪w, Y⟫ = a * (A w) ψ + (A w) δ - ⟪w, Y⟫ - (A w) δ - a * (A ψ) ψ * ⟪w, ψ⟫ -/ ring
    --> ⊢ ‖w‖ * ‖v‖ + ‖w‖ * (3 * √((L δ) δ) + 8 * ‖δ‖) + 1.001 * (105e-4 * j) * (‖w‖ * 1) ≤ (‖v‖ + 8.2 * j) * ‖w‖
    · linear_combination ‖w‖ * (3 * (M.energy_le + 1.022 * M.cj') + 8 * M.δj + 0.0131829 * j0)
  --> h1 : |a ^ 2 * (G / (1 - s)) / 2 - (2 * (a * ((A x) ψ - (A ψ) ψ * ⟪x, ψ⟫)) - (1 - s) * ((L x) x - s ^ 2 * (L u') u') + 6 * s ^ 2 * ⟪x, u'⟫)| ≤ (1 - s) * (1.01 * c₁ + 4.5 * j) ^ 2 / (0.96 * p) + s * ((‖v‖ + 8.2 * j) ^ 2 / (0.84 * p) + √(1.02 * ‖ϱ‖ ^ 2 + 2e-11 * |ε| * ‖u‖ ^ 2) ^ 2 / (3 * q)) + s * √(1.02 * ‖ϱ'‖ ^ 2 + 2e-11 * |ε| * ‖u'‖ ^ 2) ^ 2 / (3 * q)
  have h2 := H e' ψ
  --> h2 : |⟪ψ, -3 • x⟫ - (1 - s) * (L ψ) u'| ≤ √(1.02 * ‖ϱ'‖ ^ 2 + 2e-11 * |ε| * ‖u'‖ ^ 2) * ‖ψ‖
  rw [M.eigen', M.norm, inner_smul_right] at h2
  --> h2 : |-3 * ⟪ψ, x⟫ - (1 - s) * 0| ≤ √(1.02 * ‖ϱ'‖ ^ 2 + 2e-11 * |ε| * ‖u'‖ ^ 2) * 1
  have h3 := sq_nonneg (7.007 * j - √(1.02 * ‖ϱ'‖ ^ 2 + 2e-11 * |ε| * ‖u'‖ ^ 2) / 10000)
  --> h3 : 0 ≤ (7.007 * j - √(1.02 * ‖ϱ'‖ ^ 2 + 2e-11 * |ε| * ‖u'‖ ^ 2) / 10000) ^ 2
  simp (disch := positivity) only [sub_sq, div_pow, sq_sqrt] at h1 h3
  --> h1 : … ≤ … + s * ((‖v‖ + 8.2 * j) ^ 2 / (0.84 * p) + … / (3 * q)) + s * … / (3 * q)
  --> h3 : 0 ≤ (7.007 * j) ^ 2 - 2 * (7.007 * j) * (… / 10000) + (1.02 * ‖ϱ'‖ ^ 2 + 2e-11 * |ε| * ‖u'‖ ^ 2) / 10000 ^ 2
  refine le_of_eq_of_le (congrArg _ ?_) ((abs_mul_le abs_two.le (abs_sub_le' (abs_sub_le' h1 (abs_mul_le (abs_mul_le β1 (le_refl |ε|))
    (abs_sub_le' (abs_real_inner_le_norm x x) (abs_mul_le ((abs_sq s).trans_le (pow_le_of_le_one s0 (sub_pos.1 s1).le two_ne_zero)) (abs_real_inner_le_norm u' u')))))
    (abs_mul_le abs_two.le (abs_add_le' (abs_add_le' (abs_inner_le M.δj (le_refl ‖d‖)) (abs_mul_le hl (abs_inner_le M.δj M.δj))) (abs_mul_le M.abs_a.2
    (abs_sub_le' (abs_mul_le (le_refl |ε|) (abs_inner_le M.norm.le (le_refl ‖ζ‖))) (abs_mul_le (abs_of_pos (inv_pos.2 three_pos)).le (abs_mul_le M.bias_j₀ h2)))))))).trans ?_)
  --> ⊢ … = 2 * (a ^ 2 * (G / (1 - s)) / 2 - (2 * (a * ((A x) ψ - (A ψ) ψ * ⟪x, ψ⟫)) - (1 - s) * ((L x) x - s ^ 2 * (L u') u') + 6 * s ^ 2 * ⟪x, u'⟫) - (1 - s) * ε * (⟪x, x⟫ - s ^ 2 * ⟪u', u'⟫) - 2 * (⟪δ, d⟫ + l * ⟪δ, δ⟫ + a * (ε * ⟪ψ, ζ⟫ - 3⁻¹ * ((A ψ) ψ * (-3 * ⟪ψ, x⟫ - (1 - s) * 0)))))
  · rw [ed, (M.adjoint ζ).2, M.inner_perp M.perp, M.src.symm δ, M.sum, map_add, map_smul, smul_eq_mul, real_inner_comm x ψ]
    --> ⊢ a ^ 2 * (G / (1 - s)) - (4 * (a * (A x) ψ + (A x) δ) - … + 12 * s ^ 2 * ⟪x, u'⟫ - 4 * ⟪ζ, r⟫) = 2 * (… - 2 * ((A x) δ - (⟪ζ, r⟫ + ε * (a * ⟪ψ, ζ⟫)) - l * ⟪δ, δ⟫ + l * ⟪δ, δ⟫ + a * (ε * ⟪ψ, ζ⟫ - 3⁻¹ * ((A ψ) ψ * (-3 * ⟪x, ψ⟫ - (1 - s) * 0)))))
    ring
  --> ⊢ 2 * ((1 - s) * (1.01 * c₁ + 4.5 * j) ^ 2 / (0.96 * p) + s * ((‖v‖ + 8.2 * j) ^ 2 / (0.84 * p) + (1.02 * ‖ϱ‖ ^ 2 + 2e-11 * |ε| * ‖u‖ ^ 2) / (3 * q)) + s * (1.02 * ‖ϱ'‖ ^ 2 + 2e-11 * |ε| * ‖u'‖ ^ 2) / (3 * q) + 1 * |ε| * (‖x‖ * ‖x‖ + s * (‖u'‖ * ‖u'‖)) + 2 * (1.022 * j * ‖d‖ + 10 * (1.022 * j * (1.022 * j)) + 1.001 * (|ε| * (1 * ‖ζ‖) + 3⁻¹ * (105e-5 * j * (√(1.02 * ‖ϱ'‖ ^ 2 + 2e-11 * |ε| * ‖u'‖ ^ 2) * 1))))) ≤ …
  have h4 : s / q ≤ 1000 := (div_le_iff₀ (by positivity)).2 (by linarith only [s1, q0])
  have h5 (c : ℝ) : (1.01 * c + 4.5 * j) ^ 2 ≤ 1.152 * c ^ 2 + 180 * j ^ 2 ∧ (c + 8.2 * j) ^ 2 ≤ 1.764 * c ^ 2 + 157.5 * j ^ 2 := by
    constructor <;> linarith only [sq_nonneg (c - 35 * j), sq_nonneg (c - 11 * j), sq_nonneg j, sq_nonneg c]
  linear_combination (norm := (rw [← neg_nonneg]; ring_nf; positivity)) h3 + |ε| * (‖u‖ ^ 2 + ‖u'‖ ^ 2) * 1.5e-11 * h4 +
    ((1 - s) * (h5 c₁).1 / 0.48 + s * (h5 ‖v‖).2 / 0.42) / p

end Junk

end QSK.Boson
end

section -- Soft.Closure
/-! The Hamiltonian is essentially self-adjoint on polynomials. So weak solutions are limits of polynomials, and inherit their inequalities. -/

namespace QSK.Boson

noncomputable section

open RealInnerProductSpace Filter Topology

variable {P E V : Type} [NormedAddCommGroup P] [InnerProductSpace ℝ P] [NormedAddCommGroup E] [InnerProductSpace ℝ E]
  [NormedAddCommGroup V] [InnerProductSpace ℝ V]

def Rel (T S : P →ₗ[ℝ] P) : Prop := ∃ C, ∀ x, ‖S x‖ ≤ C * ‖T x + x‖

def Solves (J : P →ₗᵢ[ℝ] E) (T : P →ₗ[ℝ] P) (x y : E) : Prop := ∀ z, ⟪x, J (T z)⟫ = ⟪y, J z⟫

/-- `V` is the domain of the closure of `T`, and `ext S` is the closure of `S` on it. -/
structure Closure (J : P →ₗᵢ[ℝ] E) (T : P →ₗ[ℝ] P) (I : P →ₗᵢ[ℝ] V) (ι : V →ₗᵢ[ℝ] E) (ext : (P →ₗ[ℝ] P) → V →ₗ[ℝ] E) (z : V → ℕ → P) : Prop where
  lift : ∀ x, ι (I x) = J x
  agree : ∀ {S}, Rel T S → ∀ x, ext S (I x) = J (S x)
  approx : ∀ v, Tendsto (J <| z v ·) atTop (𝓝 (ι v))
  tendsto : ∀ {S}, Rel T S → ∀ v, Tendsto (J <| S <| z v ·) atTop (𝓝 (ext S v))
  solve : ∀ {x y}, Solves J T x y → ∃ v, ι v = x ∧ ext T v = y

section

variable {J : P →ₗᵢ[ℝ] E} {T S : P →ₗ[ℝ] P} (T0 : ∀ x, 0 ≤ ⟪x, T x⟫)

theorem norm_add_self (T : P →ₗ[ℝ] P) (x) : ‖T x + x‖ ^ 2 = ‖x‖ ^ 2 + 2 * ⟪x, T x⟫ + ‖T x‖ ^ 2 := by rw [add_comm, norm_add_sq_real]

include T0

theorem rel_self : Rel T .id ∧ Rel T T := by
  constructor <;> exact ⟨1, fun x => le_of_sq_le_sq (by simp only [one_mul, LinearMap.id_apply, norm_add_self]; linarith [T0 x, sq_nonneg ‖x‖, sq_nonneg ‖T x‖])
    (by positivity)⟩

theorem exists_closure [CompleteSpace E] (hJ : DenseRange J) (hT : T.IsSymmetric) (ess : ∀ f, (∀ x, ⟪f, J (T x + x)⟫ = 0) → f = 0) :
    ∃ (V : Type) (_ : NormedAddCommGroup V) (_ : InnerProductSpace ℝ V) (I : P →ₗᵢ[ℝ] V) (ι ext z : _), Closure J T I ι ext z := by
  obtain ⟨j, hj⟩ : ∃ j : P →ₗ[ℝ] E, ∀ x, j x = J (T x + x) := ⟨J.1 ∘ₗ (T + 1), by intro; /-> x✝ : P  ⊢ (J.toLinearMap ∘ₗ (T + 1)) x✝ = J (T x✝ + x✝) -/ rfl⟩
  have dj : DenseRange j := (Submodule.dense_iff_topologicalClosure_eq_top (s := j.range)).2 <| Submodule.topologicalClosure_eq_top_iff.2 <|
    eq_bot_iff.2 fun f h => ess f fun x => (real_inner_comm ..).trans (h _ ⟨x, hj x⟩)
  have H (S) (h : Rel T S) : ∃ U : E →L[ℝ] E, ∀ x, U (j x) = J (S x) :=
    ⟨_, LinearMap.extendOfNorm_eq (f := J.1 ∘ₗ S) dj (h.imp fun C h x => (J.norm_map _).trans_le (by rw [hj, J.norm_map]; /-> S : P →ₗ[ℝ] P;  h✝ : Rel T S;  C : ℝ;  h : ∀ (x : P), ‖S x‖ ≤ C * ‖T x + x‖;  x : P  ⊢ ‖S x‖ ≤ C * ‖T x + x‖ -/ exact h x))⟩
  choose! U hU using H
  --> U : (P →ₗ[ℝ] P) → E →L[ℝ] E;  hU : ∀ (S : P →ₗ[ℝ] P), Rel T S → ∀ (x : P), (U S) (j x) = J (S x)
  obtain ⟨R, hR⟩ : ∃ R : E →L[ℝ] E, ∀ x, R (j x) = J x := ⟨_, hU _ (rel_self T0).1⟩
  have sy (f x) : ⟪R f, j x⟫ = ⟪f, J x⟫ := dj.induction_on f (isClosed_eq (by fun_prop) (by fun_prop)) fun y => by
    --> f : E;  x y : P  ⊢ ⟪R (j y), j x⟫ = ⟪j y, J x⟫
    rw [hR, hj, hj, J.inner_map_map, J.inner_map_map, inner_add_left, inner_add_right, hT]
  obtain ⟨V, _, _, ι, e, he⟩ : ∃ (V : Type) (_ : NormedAddCommGroup V) (_ : InnerProductSpace ℝ V) (ι : V →ₗᵢ[ℝ] E) (e : E ≃ₗ[ℝ] V), ∀ f, ι (e f) = R f :=
    ⟨R.1.range, inferInstance, inferInstance, Submodule.subtypeₗᵢ _,
      .ofInjective R.1 fun f g (h : R f = R g) => hJ.eq_of_inner_left ℝ fun x => by rw [← sy, ← sy, h], by intro; /-> f✝ : E  ⊢ (↑R).range.subtypeₗᵢ ((LinearEquiv.ofInjective ↑R ⋯) f✝) = R f✝ -/ rfl⟩
  --> V : Type;  w✝¹ : NormedAddCommGroup V;  w✝ : InnerProductSpace ℝ V;  ι : V →ₗᵢ[ℝ] E;  e : E ≃ₗ[ℝ] V
  --> he : ∀ (f : E), ι (e f) = R f
  have H (v) : ∃ z : ℕ → P, Tendsto (j <| z ·) atTop (𝓝 (e.symm v)) := by
    obtain ⟨u, h, hu⟩ := mem_closure_iff_seq_limit.1 (dj (e.symm v))
    --> u : ℕ → E;  h : ∀ (n : ℕ), u n ∈ Set.range ⇑j;  hu : Tendsto u atTop (𝓝 (e.symm v))
    choose z h using h
    --> z : ℕ → P;  h : ∀ (n : ℕ), j (z n) = u n
    exact ⟨z, by simpa only [h]⟩
  choose z hz using H
  --> z : V → ℕ → P;  hz : ∀ (v : V), Tendsto (fun x => j (z v x)) atTop (𝓝 (e.symm v))
  have lim (U : E →L[ℝ] E) (v) := (U.continuous.tendsto _).comp (hz v)
  --> lim : ∀ (U : E →L[ℝ] E) (v : V), Tendsto (⇑U ∘ fun x => j (z v x)) atTop (𝓝 (U (e.symm v)))
  refine ⟨V, _, _, ⟨e.1 ∘ₗ j, fun x => (ι.norm_map (e (j x))).symm.trans (by rw [he, hR, J.norm_map])⟩, ι, fun S => (U S).1 ∘ₗ e.symm.1, z,
    fun x => (he _).trans (hR x), fun h x => (congrArg (U _) (e.symm_apply_apply _)).trans (hU _ h x), fun v => ?_,
    fun h v => (lim _ v).congr fun _ => hU _ h _, fun {x y} h => ?_⟩
  --> v : V  ⊢ Tendsto (fun x => J (z v x)) atTop (𝓝 (ι v))
  · simpa only [← he, e.apply_symm_apply] using (lim R v).congr fun _ => hR _
  --> x y : E;  h : Solves J T x y  ⊢ ∃ v, ι v = x ∧ (↑(U T) ∘ₗ ↑e.symm) v = y
  have h1 : R (y + x) = x := dj.eq_of_inner_left ℝ fun z => by rw [sy, hj, map_add, inner_add_left, inner_add_right, h]
  have h2 (f) : U T f + R f = f := dj.induction_on f (isClosed_eq (by fun_prop) (by fun_prop)) fun x => by rw [hU _ (rel_self T0).2, hR, hj, map_add]
  exact ⟨_, (he _).trans h1, (congrArg (U _) (e.symm_apply_apply _)).trans (add_right_cancel ((h2 _).trans (by rw [h1])))⟩

end

theorem norm_dev' (m : ℝ) (x : Spinor E) : ‖dev m x‖ ≤ (2 + |m|) * ‖x‖ := by
  grw [dev_eq, ← sub_zero (diag _ x), ← zero_smul ℝ x, ← dev_eq, norm_sub_le, norm_dev (by simp) le_rfl, norm_smul, add_mul]; /-> ⊢ 2 * ‖x‖ + ‖m‖ * ‖x‖ ≤ 2 * ‖x‖ + |m| * ‖x‖ -/ rfl

namespace Modes

variable {K : ℕ} {B : Modes K} {e y m s : ℝ} (hm : |m| ≤ 1) (T0 : ∀ x, 0 ≤ ⟪x, B.op e y m x⟫)
include hm T0

theorem rel_lad (hs : s ^ 2 = 1) (u) : Rel (B.op e y m) (lad s u) := by
  obtain ⟨C, C0, h⟩ : ∃ C ≥ 0, ∀ x, ‖ann u x‖ ^ 2 ≤ C * ⟪x, B.second B.ω x⟫ :=
    ⟨_, Finset.sum_nonneg fun k _ => div_nonneg (sq_nonneg _) (B.ω_pos k).le, B.ann_le u⟩
  have u0 : 0 ≤ u ⬝ᵥ u := Finset.sum_nonneg fun _ _ => mul_self_nonneg _
  refine ⟨√(40 * C + 2 * u ⬝ᵥ u), fun x => le_of_sq_le_sq ?_ (by positivity)⟩
  --> x : Fock K  ⊢ ‖(lad s u) x‖ ^ 2 ≤ (√(40 * C + 2 * u ⬝ᵥ u) * ‖(B.op e y m) x + x‖) ^ 2
  grw [norm_lad_le hs, h, (second_le hm T0 x).2, mul_pow, Real.sq_sqrt (by positivity), norm_add_self, ← sq_nonneg ‖B.op e y m x‖]
  --> ⊢ 4 * (C * (2 * ⟪x, (B.op e y m) x⟫ + 10 * ‖x‖ ^ 2)) + 2 * u ⬝ᵥ u * ‖x‖ ^ 2 ≤ (40 * C + 2 * u ⬝ᵥ u) * (‖x‖ ^ 2 + 2 * ⟪x, (B.op e y m) x⟫ + 0)
  linear_combination (72 * C + 4 * u ⬝ᵥ u) * T0 x

omit hm in
theorem essential {J : Fock K →ₗᵢ[ℝ] E} (hJ : DenseRange J) (f) (hf : ∀ x, ⟪f, J (B.op e y m x + x)⟫ = 0) : f = 0 := by
  have H (n) : ∃ x ∈ quanta n, ∀ z ∈ quanta n, ⟪x, z⟫ = ⟪f, J z⟫ := by
    obtain ⟨_, ⟨x, hx, rfl⟩, g, hg, rfl⟩ := ((quanta n).map J.1).exists_add_mem_mem_orthogonal f
    --> x : Fock K;  hx : x ∈ ↑(quanta n);  g : E;  hg : g ∈ (Submodule.map J.toLinearMap (quanta n))ᗮ
    --> hf : ∀ (x_1 : Fock K), ⟪J.toLinearMap x + g, J ((B.op e y m) x_1 + x_1)⟫ = 0
    --> ⊢ ∃ x_1 ∈ quanta n, ∀ z ∈ quanta n, ⟪x_1, z⟫ = ⟪J.toLinearMap x + g, J z⟫
    exact ⟨x, hx, fun z hz => by rw [inner_add_left, real_inner_comm _ g, hg (J z) ⟨z, hz, rfl⟩, add_zero, ← J.inner_map_map]; /-> z : Fock K;  hz : z ∈ quanta n  ⊢ ⟪J x, J z⟫ = ⟪J.toLinearMap x, J z⟫ -/ rfl⟩
  choose x hx H using H
  --> x : ℕ → Fock K;  hx : ∀ (n : ℕ), x n ∈ quanta n;  H : ∀ (n : ℕ), ∀ z ∈ quanta n, ⟪x n, z⟫ = ⟪f, J z⟫
  have v0 : 0 ≤ B.v ⬝ᵥ B.v := Finset.sum_nonneg fun _ _ => mul_self_nonneg _
  have perp {n z} (h : z ∈ quanta n) : ⟪x (n + 1) - x n, z⟫ = 0 := by rw [inner_sub_left, H _ _ h, H _ _ (quanta_succ h), sub_self]
  have pyth (n) : ‖x (n + 1) - x n‖ ^ 2 = ‖x (n + 1)‖ ^ 2 - ‖x n‖ ^ 2 := by
    have := norm_add_sq_real (x (n + 1) - x n) (x n)
    --> this : ‖x (n + 1) - x n + x n‖ ^ 2 = ‖x (n + 1) - x n‖ ^ 2 + 2 * ⟪x (n + 1) - x n, x n⟫ + ‖x n‖ ^ 2
    rw [sub_add_cancel, perp (hx n)] at this
    --> this : ‖x (n + 1)‖ ^ 2 = ‖x (n + 1) - x n‖ ^ 2 + 2 * 0 + ‖x n‖ ^ 2
    linarith only [this]
  have mono : Monotone (‖x ·‖ ^ 2) := monotone_nat_of_le_succ fun n => sub_nonneg.1 (pyth n ▸ sq_nonneg _)
  have step (n) : ‖x n‖ ^ 2 / (n + 1 : ℕ) ≤ (2 + |m|) ^ 2 * B.v ⬝ᵥ B.v * (‖x (n + 1)‖ ^ 2 - ‖x n‖ ^ 2) := by
    have h0 := B.quanta_op (e := e) (y := y) (m := m) (hx n)
    --> h0 : (B.op e y m) (x n) + (lad 0 B.v) ((dev m) (x n)) ∈ quanta n
    have h1 := (H _ _ (add_mem ((Submodule.add_mem_iff_left _ (quanta_lad (quanta_dev (hx n)))).1 (quanta_succ h0)) (quanta_succ (hx n)))).trans (hf _)
    --> h1 : ⟪x (n + 1), (B.op e y m) (x n) + x n⟫ = 0
    have h2 := perp (add_mem h0 (hx n))
    --> h2 : ⟪x (n + 1) - x n, (B.op e y m) (x n) + (lad 0 B.v) ((dev m) (x n)) + x n⟫ = 0
    have h3 := le_of_abs_le (abs_inner_le (le_refl ‖ann B.v (x (n + 1) - x n)‖) (norm_dev' m (x n)))
    --> h3 : ⟪(ann B.v) (x (n + 1) - x n), (dev m) (x n)⟫ ≤ ‖(ann B.v) (x (n + 1) - x n)‖ * ((2 + |m|) * ‖x n‖)
    simp only [inner_add_right, inner_cre'] at h1 h2
    --> h1 : ⟪x (n + 1), (B.op e y m) (x n)⟫ + ⟪x (n + 1), x n⟫ = 0
    --> h2 : ⟪x (n + 1) - x n, (B.op e y m) (x n)⟫ + ⟪(ann B.v) (x (n + 1) - x n), (dev m) (x n)⟫ + ⟪x (n + 1) - x n, x n⟫ = 0
    simp only [inner_sub_left, real_inner_self_eq_norm_sq] at h2
    --> h2 : ⟪x (n + 1), (B.op e y m) (x n)⟫ - ⟪x n, (B.op e y m) (x n)⟫ + … + (⟪x (n + 1), x n⟫ - ‖x n‖ ^ 2) = 0
    rw [← pyth, div_le_iff₀ (by positivity)]
    --> ⊢ ‖x n‖ ^ 2 ≤ (2 + |m|) ^ 2 * B.v ⬝ᵥ B.v * ‖x (n + 1) - x n‖ ^ 2 * ↑(n + 1)
    linear_combination 2 * (h1 - h2 + h3 + T0 (x n)) + sq_nonneg (‖x n‖ - (2 + |m|) * ‖ann B.v (x (n + 1) - x n)‖) +
      (2 + |m|) ^ 2 * norm_ann (u := B.v) (sub_mem (hx _) (quanta_succ (hx n)))
  have bdd (n) : ‖x n‖ ^ 2 ≤ ‖f‖ ^ 2 := by
    have := (sq_nonneg _).trans_eq (norm_sub_sq_real f (J (x n)))
    --> this : 0 ≤ ‖f‖ ^ 2 - 2 * ⟪f, J (x n)⟫ + ‖J (x n)‖ ^ 2
    rw [← H _ _ (hx n), J.norm_map, real_inner_self_eq_norm_sq] at this
    --> this : 0 ≤ ‖f‖ ^ 2 - 2 * ‖x n‖ ^ 2 + ‖x n‖ ^ 2
    linarith only [this]
  have sum : Summable fun n => ‖x n‖ ^ 2 / (n + 1 : ℕ) := summable_of_sum_range_le (c := (2 + |m|) ^ 2 * B.v ⬝ᵥ B.v * (‖f‖ ^ 2 - ‖x 0‖ ^ 2)) (fun _ => by positivity)
    fun n => by grw [Finset.sum_le_sum fun n _ => step n, ← Finset.mul_sum, Finset.sum_range_sub (‖x ·‖ ^ 2), bdd n]
  refine hJ.eq_zero_of_inner_left ℝ fun z => ?_
  --> z : Fock K  ⊢ ⟪f, J z⟫ = 0
  obtain ⟨n, hz⟩ := (eventually_quanta z).exists
  --> n : ℕ;  hz : z ∈ quanta n
  suffices x n = 0 by rw [← H _ _ hz, this, inner_zero_left]
  by_contra h
  --> h : ¬x n = 0  ⊢ False
  refine Real.not_summable_natCast_inv ((summable_nat_add_iff (n + 1)).1 ((summable_mul_left_iff (a := ‖x n‖ ^ 2) (by positivity)).1 ?_))
  --> ⊢ Summable fun i => ‖x n‖ ^ 2 * (↑(i + (n + 1)))⁻¹
  exact ((summable_nat_add_iff n).2 sum).of_nonneg_of_le (fun _ => by positivity) fun i =>
    div_le_div_of_nonneg_right (mono (n.le_add_left i)) (Nat.cast_nonneg _)

end Modes

end

end QSK.Boson
end

section -- Soft.Weak
/-! Along an ultrafilter of time steps, the ground states and their responses converge to weak solutions. -/

namespace QSK.Boson

noncomputable section

open Chain Filter Topology RealInnerProductSpace Real

variable {K : ℕ} {B : Modes K} {E : Type} [NormedAddCommGroup E] [InnerProductSpace ℝ E] {U : Ultrafilter ℝ}

theorem exists_ultralimit {f : ℝ → ℝ} {C : ℝ} (h : ∀ᶠ a in U, |f a| ≤ C) : ∃ x, Tendsto f U (𝓝 x) :=
  (isCompact_Icc.ultrafilter_le_nhds' (U.map f) (h.mono fun _ => abs_le.1)).imp fun _ => And.right

theorem tendsto_iterated {f : ℝ × ℕ → ℝ} {g : ℝ → ℝ} {x} (hg : Tendsto g U (𝓝 x)) (hf : ∀ᶠ a in U, Tendsto (fun N => f (a, N)) atTop (𝓝 (g a))) :
    Tendsto f (.curry U atTop) (𝓝 x) := tendsto_iff_forall_eventually_mem.2 fun _ h =>
  (hf.and (hg.eventually (eventually_mem_nhds_iff.2 h))).mono fun _ h => h.1 h.2

def Feeble (U : Ultrafilter ℝ) (x : ℝ → E) (x₀ : E) : Prop := ∀ ⦃y y₀⦄, Tendsto y U (𝓝 y₀) → Tendsto (fun a => ⟪x a, y a⟫) U (𝓝 ⟪x₀, y₀⟫)

theorem Feeble.const {x : ℝ → E} {x₀} (h : Feeble U x x₀) (y) : Tendsto (⟪x ·, y⟫) U (𝓝 ⟪x₀, y⟫) := h tendsto_const_nhds

theorem exists_feeble [CompleteSpace E] {x : ℝ → E} {C : ℝ} (h : ∀ᶠ a in U, ‖x a‖ ≤ C) : ∃ x₀, Feeble U x x₀ := by
  have b (y : ℝ → E) := h.mono fun a h => abs_inner_le h (le_refl ‖y a‖)
  --> b : ∀ (y : ℝ → E), ∀ᶠ (x_1 : ℝ) in ↑U, |⟪x x_1, y x_1⟫| ≤ C * ‖y x_1‖
  choose f hf using fun y => exists_ultralimit (b fun _ => y)
  --> f : E → ℝ;  hf : ∀ (y : E), Tendsto (fun a => ⟪x a, y⟫) (↑U) (𝓝 (f y))
  refine ⟨(InnerProductSpace.toDual ℝ E).symm ((linearMapOfTendsto f (innerₗ E <| x ·) (tendsto_pi_nhds.2 hf)).mkContinuous C
    fun y => le_of_tendsto (hf y).abs (b _)), fun y y₀ hy => ?_⟩
  --> y : ℝ → E;  y₀ : E;  hy : Tendsto y (↑U) (𝓝 y₀)
  --> ⊢ Tendsto (fun a => ⟪x a, y a⟫) (↑U) (𝓝 ⟪(InnerProductSpace.toDual ℝ E).symm ((linearMapOfTendsto f (fun x_1 => (innerₗ E) (x x_1)) ⋯).mkContinuous C ⋯), y₀⟫)
  have := (hf y₀).add (squeeze_zero_norm' (b (y · - y₀)) (mul_zero C ▸ (tendsto_iff_norm_sub_tendsto_zero.1 hy).const_mul C))
  --> this : Tendsto (fun x_1 => ⟪x x_1, y₀⟫ + ⟪x x_1, y x_1 - y₀⟫) (↑U) (𝓝 (f y₀ + 0))
  simp only [inner_sub_right, add_sub_cancel, add_zero] at this
  --> this : Tendsto (fun x_1 => ⟪x x_1, y x_1⟫) (↑U) (𝓝 (f y₀))
  rwa [InnerProductSpace.toDual_symm_apply]

namespace Modes

theorem Cone.vacuum' [CompleteSpace E] {ι : Pol K →ₗᵢ[ℝ] E} {m : ℝ} {x : Spinor E} (hx : B.Cone (B.disp ι m) x) (σ : Bool) :
    ‖x σ‖ ≤ exp ((1 + |m|) ^ 2 / 2 * B.d ⬝ᵥ B.d) * ⟪x σ, ι 1⟫ := by
  have h := hx σ (m • B.δ)
  --> h : ‖x.ofLp σ‖ * ‖B.disp ι m (m • B.δ)‖ ≤ rexp (∑ k, (|B.δ k| + |(m • B.δ) k|) ^ 2 / 2) * ⟪x.ofLp σ, B.disp ι m (m • B.δ)⟫
  rw [disp, sub_self, Matrix.mulVec_zero, ← (hasSeries_coh ι).coeff_zero 0, expTerms_apply, Nat.factorial_zero, Nat.cast_one, inv_one,
    one_smul, Fin.prod_univ_zero, norm_smul_of_nonneg (exp_nonneg _), ι.norm_map, norm_eq_sqrt_real_inner (1 : Pol K), inner_one,
    map_one, sqrt_one, mul_one, inner_smul_right, mul_left_comm, mul_comm, mul_le_mul_iff_right₀ (exp_pos _)] at h
  --> h : ‖x.ofLp σ‖ ≤ rexp (∑ k, (|B.δ k| + |(m • B.δ) k|) ^ 2 / 2) * ⟪x.ofLp σ, ι 1⟫
  refine h.trans (mul_le_mul_of_nonneg_right (exp_le_exp.2 ?_) (nonneg_of_mul_nonneg_right ((norm_nonneg _).trans h) (exp_pos _)))
  --> ⊢ ∑ k, (|B.δ k| + |(m • B.δ) k|) ^ 2 / 2 ≤ (1 + |m|) ^ 2 / 2 * B.d ⬝ᵥ B.d
  rw [← B.O_δ, O_dot, dotProduct, Finset.mul_sum]
  --> ⊢ ∑ k, (|B.δ k| + |(m • B.δ) k|) ^ 2 / 2 ≤ ∑ i, (1 + |m|) ^ 2 / 2 * (B.δ i * B.δ i)
  gcongr with k
  --> k : Fin K;  a✝ : k ∈ Finset.univ
  --> ⊢ (|B.δ k| + |(m • B.δ) k|) ^ 2 / 2 ≤ (1 + |m|) ^ 2 / 2 * (B.δ k * B.δ k)
  grw [Pi.smul_apply, abs_smul, smul_eq_mul]
  --> ⊢ (|B.δ k| + |m| * |B.δ k|) ^ 2 / 2 ≤ (1 + |m|) ^ 2 / 2 * (B.δ k * B.δ k)
  linear_combination (1 + |m|) ^ 2 / 2 * sq_abs (B.δ k)

structure Weakly (B : Modes K) (U : Ultrafilter ℝ) (h m P : ℝ) (T : Fock K →ₗ[ℝ] Fock K) (J : Fock K →ₗᵢ[ℝ] E) (A : E →L[ℝ] E) (ψ : E) : Prop where
  closure : ∃ (V : Type) (_ : NormedAddCommGroup V) (_ : InnerProductSpace ℝ V) (I : Fock K →ₗᵢ[ℝ] V) (ι ext z : _), Closure J T I ι ext z
  dev : ∀ x, A (J x) = J (dev m x)
  nonneg : ∀ x, 0 ≤ ⟪x, T x⟫
  gap : ∀ x, B.κ * (⟪J x, J x⟫ - ⟪ψ, J x⟫ ^ 2) ≤ ⟪J x, J (T x)⟫
  norm : ‖ψ‖ = 1
  eigen : Solves J T ψ 0
  pos : 1 ≤ exp ((1 + |m|) ^ 2 / 2 * B.d ⬝ᵥ B.d) * ⟪ψ, J (vac 1 1)⟫
  pressure : Tendsto (fun p => pressure p.1 (B.circ p) h) (.curry U atTop) (𝓝 P)
  mag : Tendsto (fun p => mag p.1 (B.circ p) h - m) (.curry U atTop) (𝓝 ⟪ψ, A ψ⟫)
  resp : ∀ ω ≥ (0 : ℝ), ∃ X X', ⟪X, ψ⟫ = 0 ∧ ⟪X', ψ⟫ = 0 ∧ Solves J T X (A ψ - ⟪ψ, A ψ⟫ • ψ + ω • X') ∧ Solves J T X' (-ω • X) ∧
    Tendsto (fun p => level p.1 (corr p.1 (B.circ p) h) ω) (.curry U atTop) (𝓝 (2 * ⟪X, A ψ - ⟪ψ, A ψ⟫ • ψ⟫))

theorem exists_weakly (B : Modes K) (hU : ↑U ≤ 𝓝[>] (0 : ℝ)) (h m : ℝ) :
    ∃ (E : Type) (_ : NormedAddCommGroup E) (_ : InnerProductSpace ℝ E) (P J A : _) (ψ : E), B.Weakly U h m P (B.op (P + B.c * m ^ 2 / 2) (h + B.c * m) m) J A ψ := by
  obtain ⟨E, _, _, _, ι, hι⟩ := exists_completion (Pol K)
  --> E : Type;  w✝² : NormedAddCommGroup E;  w✝¹ : InnerProductSpace ℝ E;  w✝ : CompleteSpace E
  --> ι : Pol K →ₗᵢ[ℝ] E;  hι : DenseRange ⇑ι
  choose! S ψ G using fun a (ha : B.Small a) => exists_ground (B.coherent_disp ι m hι) ha h
  --> S : ℝ → Spinor E →L[ℝ] Spinor E;  ψ : ℝ → Spinor E
  --> G : ∀ (a : ℝ), B.Small a → B.Ground (B.disp ι m) a h (S a) (ψ a)
  have hs := B.eventually_small.filter_mono hU
  --> hs : ∀ᶠ (x : ℝ) in ↑U, B.Small x
  have h0 : Tendsto (fun a : ℝ => a) U (𝓝 0) := hU.trans nhdsWithin_le_nhds
  have κ0 := B.κ_pos
  --> κ0 : 0 < B.κ
  obtain ⟨P, hP⟩ := exists_ultralimit (C := |(|h|)| + 3) <| hs.mono fun a ha =>
    le_of_tendsto (G a ha).pressure.norm ((eventually_long ha.pos).mono fun N hN => norm_le_of_mem_closedBall (ha.pressure_near hN _))
  --> P : ℝ;  hP : Tendsto (fun a => linePressure a (B.ker a) h) (↑U) (𝓝 P)
  obtain ⟨L, hL⟩ : ∃ L : ℝ → Spinor E →ₗ[ℝ] Spinor E, ∀ a x, L a x = a⁻¹ • (x - S a x) := ⟨fun a => a⁻¹ • (1 - (S a).1), by intros; /-> x✝ : Spinor E  ⊢ ((fun a => a⁻¹ • (1 - ↑(S a))) a✝) x✝ = a✝⁻¹ • (x✝ - (S a✝) x✝) -/ rfl⟩
  obtain ⟨A, hA⟩ : ∃ A : Spinor E →L[ℝ] Spinor E, ∀ x, dev m x = A x := ⟨diag Problem.sign - m • 1, by exact dev_eq m⟩
  use Spinor E, inferInstance, inferInstance, P, spinLift ι, A
  --> ⊢ ∃ ψ, B.Weakly U h m P (B.op (P + B.c * m ^ 2 / 2) (h + B.c * m) m) (spinLift ι) A ψ
  have lim (x) : Tendsto (L · (spinLift ι x)) U (𝓝 (spinLift ι (B.op (P + B.c * m ^ 2 / 2) (h + B.c * m) m x))) := by
    have h1 := ((Asymptotics.isBigO_refl (fun a => a) _).mul (hP.isBigO_one ℝ)).neg_left.congr_right mul_one
    --> h1 : (fun x => -(x * linePressure x (B.ker x) h)) =O[↑U] fun x => x
    have h2 := h1.trans_tendsto h0
    --> h2 : Tendsto (fun x => -(x * linePressure x (B.ker x) h)) (↑U) (𝓝 0)
    have h3 := B.tendsto_transfer ι m h hι (T := fun a => exp (a * linePressure a (B.ker a) h) • S a) (B.eventually_small.mono fun a ha =>
      ⟨fun x y => by simp only [smul_apply, real_inner_smul_left, real_inner_smul_right, (G a ha).symm], (G a ha).step⟩) x
    --> h3 : Tendsto (fun a => a⁻¹ • ((rexp (a * linePressure a (B.ker a) h) • S a) ((spinLift ι) x) - (spinLift ι) x)) (𝓝[>] 0) (𝓝 ((spinLift ι) ((B.ham (h + B.c * m) m) x - (B.c * m ^ 2 / 2) • x)))
    have h4 := (((hasDerivAt_exp 0).isLittleO.comp_tendsto h2).trans_isBigO (h1.congr_left fun _ => (sub_zero _).symm)).tendsto_div_nhds_zero
    --> h4 : Tendsto (fun x => ((fun x' => rexp x' - rexp 0 - (x' - 0) • rexp 0) ∘ fun x => -(x * linePressure x (B.ker x) h)) x / x) (↑U) (𝓝 0)
    refine ((((hP.sub h4).smul_const (spinLift ι x)).sub (h2.rexp.smul (h3.mono_left hU))).congr'
      (hs.mono fun a ha => ?_)).mono_right (le_of_eq (congrArg _ ?_))
    --> a : ℝ;  ha : B.Small a
    --> ⊢ (linePressure a (B.ker a) h - ((fun x' => rexp x' - rexp 0 - (x' - 0) • rexp 0) ∘ fun x => -(x * linePressure x (B.ker x) h)) a / a) • (spinLift ι) x - rexp (-(a * linePressure a (B.ker a) h)) • a⁻¹ • ((rexp (a * linePressure a (B.ker a) h) • S a) ((spinLift ι) x) - (spinLift ι) x) = (L a) ((spinLift ι) x)
    · have := ha.pos
      --> this : 0 < a
      simp only [hL, Function.comp_apply, smul_apply, smul_eq_mul, exp_zero, exp_neg]
      --> ⊢ (linePressure a (B.ker a) h - ((rexp (a * linePressure a (B.ker a) h))⁻¹ - 1 - (-(a * linePressure a (B.ker a) h) - 0) * 1) / a) • (spinLift ι) x - (rexp (a * linePressure a (B.ker a) h))⁻¹ • a⁻¹ • (… • (S a) ((spinLift ι) x) - (spinLift ι) x) = a⁻¹ • ((spinLift ι) x - (S a) ((spinLift ι) x))
      match_scalars <;> field
    --> ⊢ (P - 0) • (spinLift ι) x - rexp 0 • (spinLift ι) ((B.ham (h + B.c * m) m) x - (B.c * m ^ 2 / 2) • x) = (spinLift ι) …
    · simp only [op, LinearMap.sub_apply, LinearMap.smul_apply, LinearMap.id_apply, map_sub, map_smul, exp_zero]
      --> ⊢ (P - 0) • (spinLift ι) x - 1 • ((spinLift ι) ((B.ham (h + B.c * m) m) x) - (B.c * m ^ 2 / 2) • (spinLift ι) x) = (P + B.c * m ^ 2 / 2) • (spinLift ι) x - (spinLift ι) ((B.ham (h + B.c * m) m) x)
      module
  have dJ : DenseRange (spinLift ι) := (B.coherent_disp ι m hι).dense (spinLift ι).1.range.topologicalClosure (fun s z =>
    map_mem_closure (put s).continuous (hι _) (Set.forall_mem_range.2 fun p => ⟨put s p, PiLp.ext fun σ => by
      --> s : Bool;  z : Fin K → ℝ;  p : Pol K;  σ : Bool
      --> ⊢ ((spinLift ι).toLinearMap ((put s) p)).ofLp σ = ((put s) (ι p)).ofLp σ
      by_cases h : σ = s <;> simp [spinLift_apply, put_apply, h]⟩)) |>.of_closure
  have cl (T0) := exists_closure T0 dJ (fun _ _ => op_symm) (B.essential (e := P + B.c * m ^ 2 / 2) (y := h + B.c * m) (m := m) T0 dJ)
  --> cl : (∀ (x : Fock K), 0 ≤ ⟪x, (B.op (P + B.c * m ^ 2 / 2) (h + B.c * m) m) x⟫) → ∃ V x x_1 I ι_1 ext z, Closure (spinLift ι) (B.op (P + B.c * m ^ 2 / 2) (h + B.c * m) m) I ι_1 ext z
  obtain ⟨φ, hφ⟩ := exists_feeble (hs.mono fun a ha => (G a ha).norm.le)
  --> φ : Spinor E;  hφ : Feeble U ψ φ
  have pos := ge_of_tendsto (b := 1) ((hφ.const (spinLift ι (vac 1 1))).const_mul (exp ((1 + |m|) ^ 2 / 2 * B.d ⬝ᵥ B.d))) <| hs.mono fun a ha => by
    --> a : ℝ;  ha : B.Small a  ⊢ 1 ≤ rexp ((1 + |m|) ^ 2 / 2 * B.d ⬝ᵥ B.d) * ⟪ψ a, (spinLift ι) (vac 1 1)⟫
    rw [PiLp.inner_apply, Finset.mul_sum]
    --> ⊢ 1 ≤ ∑ i, rexp ((1 + |m|) ^ 2 / 2 * B.d ⬝ᵥ B.d) * ⟪(ψ a).ofLp i, ((spinLift ι) (vac 1 1)).ofLp i⟫
    refine (one_pow 2).ge.trans ((congrArg (· ^ 2) (G a ha).norm).ge.trans ((PiLp.norm_sq_eq_of_L2 ..).trans_le (Finset.sum_le_sum fun σ _ =>
      (pow_le_of_le_one (norm_nonneg _) ((PiLp.norm_apply_le ..).trans (G a ha).norm.le) two_ne_zero).trans ?_)))
    --> σ : Bool;  x✝ : σ ∈ Finset.univ
    --> ⊢ ‖(ψ a).ofLp σ‖ ≤ rexp ((1 + |m|) ^ 2 / 2 * B.d ⬝ᵥ B.d) * ⟪(ψ a).ofLp σ, ((spinLift ι) (vac 1 1)).ofLp σ⟫
    cases σ <;> exact (G a ha).cone.vacuum' _
  --> pos : 1 ≤ rexp ((1 + |m|) ^ 2 / 2 * B.d ⬝ᵥ B.d) * ⟪φ, (spinLift ι) (vac 1 1)⟫
  have eA (x) := (hA _).symm.trans (spinLift_dev ι m x)
  --> eA : ∀ (x : Fock K), A ((spinLift ι) x) = (spinLift ι) ((dev m) x)
  generalize B.op _ _ m = T, spinLift ι = J at *
  --> T : Fock K →ₗ[ℝ] Fock K;  J : Fock K →ₗᵢ[ℝ] Spinor E
  --> lim : ∀ (x : Fock K), Tendsto (fun x_1 => (L x_1) (J x)) (↑U) (𝓝 (J (T x)));  dJ : DenseRange ⇑J
  --> cl : (∀ (x : Fock K), 0 ≤ ⟪x, T x⟫) → ∃ V x x_1 I ι ext z, Closure J T I ι ext z
  --> pos : 1 ≤ rexp ((1 + |m|) ^ 2 / 2 * B.d ⬝ᵥ B.d) * ⟪φ, J (vac 1 1)⟫
  --> eA : ∀ (x : Fock K), A (J x) = J ((dev m) x)  ⊢ ∃ ψ, B.Weakly U h m P T J A ψ
  have gap : ∀ᶠ a in U, ∀ x, B.κ * (⟪x, x⟫ - ⟪ψ a, x⟫ ^ 2) ≤ ⟪x, L a x⟫ := hs.mono fun a ha x => by
    --> a : ℝ;  ha : B.Small a;  x : Spinor E  ⊢ B.κ * (⟪x, x⟫ - ⟪ψ a, x⟫ ^ 2) ≤ ⟪x, (L a) x⟫
    rw [hL, inner_smul_right, le_inv_mul_iff₀ ha.pos]
    --> ⊢ a * (B.κ * (⟪x, x⟫ - ⟪ψ a, x⟫ ^ 2)) ≤ ⟪x, x - (S a) x⟫
    linear_combination (G a ha).inner_le x
  have gap' (x) := le_of_tendsto_of_tendsto ((((hφ.const _).pow 2).const_sub _).const_mul _) (tendsto_const_nhds.inner (lim x)) (gap.mono fun _ h => h (J x))
  --> gap' : ∀ (x : Fock K), B.κ * (⟪J x, J x⟫ - ⟪φ, J x⟫ ^ 2) ≤ ⟪J x, J (T x)⟫
  have le1 (x) := le_of_tendsto ((hφ.const x).pow 2) (hs.mono fun a ha => sq_le_of_abs (abs_inner_le (G a ha).norm.le le_rfl))
  --> le1 : ∀ (x : Spinor E), ⟪φ, x⟫ ^ 2 ≤ (1 * ‖x‖) ^ 2
  simp only [one_mul, ← real_inner_self_eq_norm_sq] at le1
  --> le1 : ∀ (x : Spinor E), ⟪φ, x⟫ ^ 2 ≤ ⟪x, x⟫
  have T0 (x) := (mul_nonneg κ0.le (sub_nonneg.2 (le1 _))).trans ((gap' x).trans_eq (J.inner_map_map ..))
  --> T0 : ∀ (x : Fock K), 0 ≤ ⟪x, T x⟫
  have solves {x x₀ y₀} (hx : Feeble U x x₀) (hy : ∀ z, Tendsto (fun a => ⟪L a (x a), z⟫) U (𝓝 ⟪y₀, z⟫)) : Solves J T x₀ y₀ := fun z =>
    tendsto_nhds_unique_of_eventuallyEq (hx (lim z)) (hy _) <| hs.mono fun a ha => by
      --> x : ℝ → Spinor E;  x₀ y₀ : Spinor E;  hx : Feeble U x x₀
      --> hy : ∀ (z : Spinor E), Tendsto (fun a => ⟪(L a) (x a), z⟫) (↑U) (𝓝 ⟪y₀, z⟫);  z : Fock K;  a : ℝ
      --> ha : B.Small a  ⊢ (fun a => ⟪x a, (L a) (J z)⟫) a = (fun a => ⟪(L a) (x a), J z⟫) a
      simp only [hL, inner_sub_left, inner_sub_right, real_inner_smul_left, inner_smul_right, (G a ha).symm]
  have eigen : Solves J T φ 0 := solves hφ fun z => tendsto_const_nhds.congr' <| hs.mono fun a ha => by simp only [hL, (G a ha).fix, sub_self, smul_zero]
  have unit : ⟪φ, φ⟫ = 1 := by
    obtain ⟨V, _, _, I, ι, ext, z, C⟩ := cl T0
    --> hι : DenseRange ⇑ι✝;  G : ∀ (a : ℝ), B.Small a → B.Ground (B.disp ι✝ m) a h (S a) (ψ a);  V : Type
    --> w✝¹ : NormedAddCommGroup V;  w✝ : InnerProductSpace ℝ V;  I : Fock K →ₗᵢ[ℝ] V;  ι : V →ₗᵢ[ℝ] Spinor E
    --> ext : (Fock K →ₗ[ℝ] Fock K) → V →ₗ[ℝ] Spinor E;  z : V → ℕ → Fock K;  C : Closure J T I ι ext z
    obtain ⟨v, rfl, e⟩ := C.solve eigen
    --> v : V;  e : (ext T) v = 0;  hφ : Feeble U ψ (ι v)
    --> pos : 1 ≤ rexp ((1 + |m|) ^ 2 / 2 * B.d ⬝ᵥ B.d) * ⟪ι v, J (vac 1 1)⟫
    --> gap' : ∀ (x : Fock K), B.κ * (⟪J x, J x⟫ - ⟪ι v, J x⟫ ^ 2) ≤ ⟪J x, J (T x)⟫
    --> le1 : ∀ (x : Spinor E), ⟪ι v, x⟫ ^ 2 ≤ ⟪x, x⟫;  eigen : Solves J T (ι v) 0  ⊢ ⟪ι v, ι v⟫ = 1
    have h := C.approx v
    --> G : ∀ (a : ℝ), B.Small a → B.Ground (B.disp ι✝ m) a h✝ (S a) (ψ a)
    --> hP : Tendsto (fun a => linePressure a (B.ker a) h✝) (↑U) (𝓝 P)
    --> h : Tendsto (fun x => J (z v x)) atTop (𝓝 (ι v))
    have := le_of_tendsto_of_tendsto' (((h.inner h).sub ((tendsto_const_nhds.inner h).pow 2)).const_mul _) (h.inner (C.tendsto (rel_self T0).2 v)) fun _ => gap' _
    --> this : B.κ * (⟪ι v, ι v⟫ - ⟪ι v, ι v⟫ ^ 2) ≤ ⟪ι v, (ext T) v⟫
    rw [e, inner_zero_right] at this
    --> this : B.κ * (⟪ι v, ι v⟫ - ⟪ι v, ι v⟫ ^ 2) ≤ 0
    exact (eq_zero_or_one_of_sq_eq_self ((le1 _).antisymm (sub_nonpos.1 (nonpos_of_mul_nonpos_right this κ0)))).resolve_left fun h => by
      --> G : ∀ (a : ℝ), B.Small a → B.Ground (B.disp ι✝ m) a h✝¹ (S a) (ψ a)
      --> hP : Tendsto (fun a => linePressure a (B.ker a) h✝¹) (↑U) (𝓝 P);  h : ⟪ι v, ι v⟫ = 0  ⊢ False
      norm_num [inner_self_eq_zero.1 h] at pos
  have norm : ‖φ‖ = 1 := by rw [norm_eq_sqrt_real_inner, unit, sqrt_one]
  have strong : Tendsto ψ U (𝓝 φ) := tendsto_iff_norm_sub_tendsto_zero.2 <|
    (((((hφ.const φ).const_mul 2).const_sub (1 ^ 2)).add_const (1 ^ 2)).sqrt.congr' <| hs.mono fun a ha => by
      --> a : ℝ;  ha : B.Small a  ⊢ √(1 ^ 2 - 2 * ⟪ψ a, φ⟫ + 1 ^ 2) = ‖ψ a - φ‖
      rw [← sqrt_sq (norm_nonneg (_ - φ)), norm_sub_sq_real, norm, (G a ha).norm]).mono_right (by rw [unit]; /-> ⊢ 𝓝 √(1 ^ 2 - 2 * 1 + 1 ^ 2) ≤ 𝓝 0 -/ norm_num)
  have hAφ := (A.continuous.tendsto _).comp strong
  --> hAφ : Tendsto (⇑A ∘ ψ) (↑U) (𝓝 (A φ))
  refine ⟨φ, cl T0, eA, T0, gap', norm, eigen, pos, tendsto_iterated hP (hs.mono fun a ha => (G a ha).pressure),
    tendsto_iterated (strong.inner hAφ) (hs.mono fun a ha => by simpa only [Function.comp, ← hA, (G a ha).inner_dev] using (G a ha).mag.sub_const m),
    fun ω ω0 => ?_⟩
  --> ω : ℝ;  ω0 : ω ≥ 0
  --> ⊢ ∃ X X', ⟪X, φ⟫ = 0 ∧ ⟪X', φ⟫ = 0 ∧ Solves J T X (A φ - ⟪φ, A φ⟫ • φ + ω • X') ∧ Solves J T X' (-ω • X) ∧ Tendsto (fun p => level p.1 (corr p.1 (B.circ p) h) ω) ((↑U).curry atTop) (𝓝 (2 * ⟪X, A φ - ⟪φ, A φ⟫ • φ⟫))
  have hu := (hAφ.sub ((strong.inner (𝕜 := ℝ) hAφ).smul strong)).congr' (f₂ := fun a => dev (meanZ (ψ a)) (ψ a)) <| hs.mono fun a ha => by
    --> a : ℝ;  ha : B.Small a
    --> ⊢ (⇑A ∘ ψ) a - ⟪ψ a, (⇑A ∘ ψ) a⟫ • ψ a = (fun a => (dev (meanZ (ψ a))) (ψ a)) a
    simp only [(G a ha).dev_mean m, hA, Function.comp]
  --> hu : Tendsto (fun a => (dev (meanZ (ψ a))) (ψ a)) (↑U) (𝓝 (A φ - ⟪φ, A φ⟫ • φ))
  generalize A φ - _ = u at hu
  --> u : Spinor E;  hu : Tendsto (fun a => (dev (meanZ (ψ a))) (ψ a)) (↑U) (𝓝 u)
  --> ⊢ ∃ X X', ⟪X, φ⟫ = 0 ∧ ⟪X', φ⟫ = 0 ∧ Solves J T X (u + ω • X') ∧ Solves J T X' (-ω • X) ∧ Tendsto … ((↑U).curry atTop) (𝓝 (2 * ⟪X, u⟫))
  have hs' := hs.and ((h0.mul_const ω).eventually_le_const (u := 1) (by simp))
  --> hs' : ∀ᶠ (x : ℝ) in ↑U, B.Small x ∧ x * ω ≤ 1
  obtain ⟨g, hg⟩ := (hs'.mono fun a ⟨ha, ω1⟩ => (G a ha).responds (L := L a) (ε := 0) (fun x => by rw [zero_smul, add_zero, hL]) ha.pos κ0 ω0 ω1
    (((G a ha).inner_dev _).trans (sub_self _)) ((norm_dev ((G a ha).abs_mean ha) (G a ha).norm.le).trans_eq (mul_one _))).choice
  --> g : ℝ → ℝ
  --> hg : ∀ᶠ (x : ℝ) in ↑U, Responds 0 (L x) (ψ x) ((dev (meanZ (ψ x))) (ψ x)) ω (g x) ∧ |(lineMass x fun n => cos (x * ω * ↑n) * ⟪(dev (meanZ (ψ x))) (ψ x), (S x ^ n) ((dev (meanZ (ψ x))) (ψ x))⟫) - g x| ≤ x * (8 * (ω / B.κ + (ω / B.κ) ^ 2 * (1 - x * B.κ)) + 4)
  obtain ⟨X, H⟩ := (hg.mono fun _ => And.left).choice
  --> X : ℝ → Spinor E
  --> H : ∀ᶠ (x : ℝ) in ↑U, ∃ X', ⟪ψ x, X x⟫ = 0 ∧ ⟪ψ x, X'⟫ = 0 ∧ (L x) (X x) + 0 • X x = (dev (meanZ (ψ x))) (ψ x) + ω • X' ∧ (L x) X' + 0 • X' = -ω • X x ∧ g x = 2 * ⟪(dev (meanZ (ψ x))) (ψ x), X x⟫
  obtain ⟨X', H⟩ := H.choice
  --> X' : ℝ → Spinor E
  --> H : ∀ᶠ (x : ℝ) in ↑U, ⟪ψ x, X x⟫ = 0 ∧ ⟪ψ x, X' x⟫ = 0 ∧ (L x) (X x) + 0 • X x = (dev (meanZ (ψ x))) (ψ x) + ω • X' x ∧ (L x) (X' x) + 0 • X' x = -ω • X x ∧ …
  simp only [zero_smul, add_zero] at H
  --> H : ∀ᶠ (x : ℝ) in ↑U, ⟪ψ x, X x⟫ = 0 ∧ ⟪ψ x, X' x⟫ = 0 ∧ (L x) (X x) = … ∧ (L x) (X' x) = -ω • X x ∧ …
  have bdd : ∀ᶠ a in U, ‖X a‖ ≤ 2 / B.κ ∧ ‖X' a‖ ≤ 2 / B.κ := by
    filter_upwards [H, gap, hs] with a ⟨h1, h2, h3, h4, _⟩ gap ha
    --> a : ℝ;  h1 : ⟪ψ a, X a⟫ = 0;  h2 : ⟪ψ a, X' a⟫ = 0
    --> h3 : (L a) (X a) = (dev (meanZ (ψ a))) (ψ a) + ω • X' a;  h4 : (L a) (X' a) = -ω • X a
    --> right✝ : g a = 2 * ⟪(dev (meanZ (ψ a))) (ψ a), X a⟫
    --> gap : ∀ (x : Spinor E), B.κ * (⟪x, x⟫ - ⟪ψ a, x⟫ ^ 2) ≤ ⟪x, (L a) x⟫;  ha : B.Small a
    have := add_le_add (gap (X a)) (gap (X' a))
    --> this : B.κ * (⟪X a, X a⟫ - ⟪ψ a, X a⟫ ^ 2) + B.κ * (⟪X' a, X' a⟫ - ⟪ψ a, X' a⟫ ^ 2) ≤ ⟪X a, (L a) (X a)⟫ + ⟪X' a, (L a) (X' a)⟫
    simp only [h1, h2, h3, h4, inner_add_right, inner_smul_right, real_inner_self_eq_norm_sq, real_inner_comm (X a) (X' a)] at this
    --> this : B.κ * (‖X a‖ ^ 2 - 0 ^ 2) + B.κ * (‖X' a‖ ^ 2 - 0 ^ 2) ≤ ⟪X a, (dev (meanZ (ψ a))) (ψ a)⟫ + ω * ⟪X a, X' a⟫ + -ω * ⟪X a, X' a⟫
    grw [real_inner_le_norm _ (dev _ _), norm_dev ((G a ha).abs_mean ha) (G a ha).norm.le] at this
    --> this : B.κ * (‖X a‖ ^ 2 - 0 ^ 2) + B.κ * (‖X' a‖ ^ 2 - 0 ^ 2) ≤ ‖X a‖ * (2 * 1) + ω * ⟪X a, X' a⟫ + -ω * ⟪X a, X' a⟫
    constructor <;> refine (le_div_iff₀ κ0).2 (le_of_sq_le_sq ?_ zero_le_two) <;>
      linarith only [mul_le_mul_of_nonneg_left this κ0.le, sq_nonneg (‖X a‖ * B.κ - 2), sq_nonneg (‖X a‖ * B.κ), sq_nonneg (‖X' a‖ * B.κ)]
  obtain ⟨⟨Y, hY⟩, Y', hY'⟩ := (eventually_and.1 bdd).imp exists_feeble exists_feeble
  --> Y : Spinor E;  hY : Feeble U X Y;  Y' : Spinor E;  hY' : Feeble U X' Y'
  have perp {X Y} (h : Feeble U X Y) (e : ∀ᶠ a in U, ⟪ψ a, X a⟫ = 0) : ⟪Y, φ⟫ = 0 :=
    tendsto_nhds_unique_of_eventuallyEq (h strong) tendsto_const_nhds (e.mono fun _ => (real_inner_comm ..).trans)
  refine ⟨Y, Y', perp hY (H.mono fun _ h => h.1), perp hY' (H.mono fun _ h => h.2.1), solves hY fun z => ?_, solves hY' fun z => ?_,
    tendsto_iterated ?_ (hs'.mono fun a ha => (G a ha.1).level ha.1 ω0 ha.2)⟩
  --> z : Spinor E  ⊢ Tendsto (fun a => ⟪(L a) (X a), z⟫) (↑U) (𝓝 ⟪u + ω • Y', z⟫)
  · rw [inner_add_left, real_inner_smul_left]
    --> ⊢ Tendsto (fun a => ⟪(L a) (X a), z⟫) (↑U) (𝓝 (⟪u, z⟫ + ω * ⟪Y', z⟫))
    exact ((hu.inner tendsto_const_nhds).add ((hY'.const z).const_mul _)).congr' (H.mono fun _ h => by simp only [h.2.2.1, inner_add_left, real_inner_smul_left])
  --> z : Spinor E  ⊢ Tendsto (fun a => ⟪(L a) (X' a), z⟫) (↑U) (𝓝 ⟪-ω • Y, z⟫)
  · rw [real_inner_smul_left]
    --> ⊢ Tendsto (fun a => ⟪(L a) (X' a), z⟫) (↑U) (𝓝 (-ω * ⟪Y, z⟫))
    exact ((hY.const z).const_mul _).congr' (H.mono fun _ h => by simp only [h.2.2.2.1, real_inner_smul_left])
  --> ⊢ Tendsto (fun a => lineMass a fun n => cos (a * ω * ↑n) * ⟪(dev (meanZ (ψ a))) (ψ a), (S a ^ n) ((dev (meanZ (ψ a))) (ψ a))⟫) (↑U) (𝓝 (2 * ⟪Y, u⟫))
  exact (((hY hu).const_mul 2).congr' (f₂ := g) (H.mono fun _ h => by rw [h.2.2.2.2, real_inner_comm])).congr_dist <|
    squeeze_zero' (.of_forall fun _ => dist_nonneg) (hg.mono fun _ h => (dist_comm ..).trans_le h.2)
      ((Continuous.tendsto' (by fun_prop) _ _ (by exact zero_mul _)).mono_left h0)

end Modes

end

end QSK.Boson
end

section -- Soft.Sandwich
/-! Sums over the subsets of the quanta. `expo n (drop ω u) φ s` is the sum over subsets `S` of `1.625 ^ #S • b†_S φ (s + ω S) b_S`. -/

namespace QSK.Boson

noncomputable section

open RealInnerProductSpace Matrix Finset

variable {R : Type} [Ring R] [Algebra ℝ R] {K n i : ℕ} {ω ω' a c : Fin K → ℝ} {u u' : Fin K → Fin K → ℝ} {A A' : Fin K → Module.End ℝ (Fock K)} {φ : ℝ → Module.End ℝ (Fock K)} {x : Fock K} {s m : ℝ}

def expo (n) (D : R) := ∑ i ∈ range (n + 1), (1.625 ^ i / i.factorial : ℝ) • D ^ i

theorem mul_expo {X D E : R} (h : X * D = D * X + E) (c : Commute E D) (n) :
    X * expo n D = expo n D * (X + (1.625 : ℝ) • E) - (1.625 ^ (n + 1) / n.factorial : ℝ) • (D ^ n * E) := by
  have H (i : ℕ) : X * D ^ (i + 1) = D ^ (i + 1) * X + (i + 1 : ℝ) • (D ^ i * E) := by
    induction i with
    --> ⊢ X * D ^ (0 + 1) = D ^ (0 + 1) * X + (↑0 + 1) • (D ^ 0 * E)
    | zero => simpa
    | succ i ih =>
      --> ih : X * D ^ (i + 1) = D ^ (i + 1) * X + (↑i + 1) • (D ^ i * E)
      --> ⊢ X * D ^ (i + 1 + 1) = D ^ (i + 1 + 1) * X + (↑(i + 1) + 1) • (D ^ (i + 1) * E)
      rw [pow_succ, ← mul_assoc, ih, add_mul, smul_mul_assoc]
      --> ⊢ D ^ (i + 1) * X * D + (↑i + 1) • (D ^ i * E * D) = D ^ (i + 1) * D * X + (↑(i + 1) + 1) • (D ^ (i + 1) * E)
      simp only [mul_assoc, h, c.eq, mul_add, pow_succ]; /-> ⊢ D ^ i * (D * (D * X)) + D ^ i * (D * E) + (↑i + 1) • (D ^ i * (D * E)) = D ^ i * (D * (D * X)) + (↑(i + 1) + 1) • (D ^ i * (D * E)) -/ module
  induction n with
  --> ⊢ X * expo 0 D = expo 0 D * (X + 1.625 • E) - (1.625 ^ (0 + 1) / ↑(Nat.factorial 0)) • (D ^ 0 * E)
  | zero => simp [expo]
  | succ n ih =>
    --> ih : X * expo n D = expo n D * (X + 1.625 • E) - (1.625 ^ (n + 1) / ↑n.factorial) • (D ^ n * E)
    --> ⊢ X * expo (n + 1) D = expo (n + 1) D * (X + 1.625 • E) - (1.625 ^ (n + 1 + 1) / ↑(n + 1).factorial) • (D ^ (n + 1) * E)
    rw [expo, sum_range_succ, ← expo, mul_add, ih, Nat.factorial_succ]
    --> ⊢ expo n D * (X + 1.625 • E) - (1.625 ^ (n + 1) / ↑n.factorial) • (D ^ n * E) + X * (1.625 ^ (n + 1) / ↑((n + 1) * n.factorial)) • D ^ (n + 1) = (expo n D + (1.625 ^ (n + 1) / ↑((n + 1) * n.factorial)) • D ^ (n + 1)) * (X + 1.625 • E) - (1.625 ^ (n + 1 + 1) / ↑((n + 1) * n.factorial)) • (D ^ (n + 1) * E)
    simp only [mul_add, add_mul, smul_mul_assoc, mul_smul_comm, H]
    match_scalars <;> field

def sand (ω : Fin K → ℝ) (u : Fin K → Fin K → ℝ) (A : Fin K → Module.End ℝ (Fock K)) : Module.End ℝ (ℝ → Module.End ℝ (Fock K)) :=
  .pi fun s => ∑ k, LinearMap.mulLeftRight ℝ (lad 0 (u k), A k) ∘ₗ .proj (s + ω k)

theorem sand_apply : sand ω u A φ s x = ∑ k, lad 0 (u k) (φ (s + ω k) (A k x)) := by simp [sand]

theorem inner_sand {y} : ⟪y, sand ω u A φ s x⟫ = ∑ k, ⟪ann (u k) y, φ (s + ω k) (A k x)⟫ := by simp only [sand_apply, inner_sum, inner_cre']

attribute [irreducible] sand

theorem cre_comm : lad 0 a (lad 0 c x) = lad 0 c (lad 0 a x) := (lad_comm 0 0).trans (by simp)

theorem ann_comm : ann a (ann c x) = ann c (ann a x) := ext_inner_left ℝ fun _ => by simp only [← inner_cre, @cre_comm _ a c]

theorem ann_dev : ann a (dev m x) = dev m (ann a x) := by simp only [ann_eq, lad_dev, map_sub]

theorem sand_comm (h : ∀ k l x, A' l (A k x) = A k (A' l x)) : Commute (sand ω u A) (sand ω' u' A') := LinearMap.ext fun φ => funext fun s => LinearMap.ext fun x => by
  --> ⊢ ((sand ω u A * sand ω' u' A') φ s) x = ((sand ω' u' A' * sand ω u A) φ s) x
  simp only [Module.End.mul_apply, sand_apply, map_sum, h, add_right_comm s (ω _), @cre_comm _ (u _)]
  --> ⊢ ∑ x_1, ∑ x_2, (lad 0 (u' x_2)) ((lad 0 (u x_1)) ((φ (s + ω' x_2 + ω x_1)) ((A x_1) ((A' x_2) x)))) = ∑ x_1, ∑ x_2, (lad 0 (u' x_1)) ((lad 0 (u x_2)) ((φ (s + ω' x_1 + ω x_2)) ((A x_2) ((A' x_1) x))))
  exact sum_comm

abbrev drop (ω : Fin K → ℝ) (u) := sand ω u fun k => ann (u k)

theorem drop_pow (P : ℕ → (ℝ → Module.End ℝ (Fock K)) → Prop) (h : P 0 φ) (H : ∀ i φ, P i φ → P (i + 1) (drop ω u φ)) : ∀ i, P i ((drop ω u ^ i) φ)
  | 0 => h
  | i + 1 => by rw [pow_succ']; /-> ⊢ P (i + 1) ((drop ω u * drop ω u ^ i) φ) -/ exact H _ _ (drop_pow P h H i)

theorem expo_apply : expo n (drop ω u) φ s x = ∑ i ∈ range (n + 1), (1.625 ^ i / i.factorial : ℝ) • (drop ω u ^ i) φ s x := by simp [expo]

theorem grade_congr {F G} (h : x ∈ quanta n) (e : ∀ i ≤ n, F i = G i) : grade F x = grade G x := ent_ext fun p => by
  --> ⊢ (ent p) ((grade F) x) = (ent p) ((grade G) x)
  rw [ent_grade, ent_grade]
  --> ⊢ F (Finsupp.degree p.2) * (ent p) x = G (Finsupp.degree p.2) * (ent p) x
  exact mul_eq_mul_right_iff.2 (or_iff_not_imp_right.2 fun z => e _ (h p.1 (MvPolynomial.mem_support_iff.2 z)))

theorem drop_grade : ∀ i s F, (∀ n ≥ i, F n = 0) → ∀ x, (drop ω u ^ i) φ s (grade F x) = 0 :=
  drop_pow (fun i φ => ∀ s F, (∀ n ≥ i, F n = 0) → ∀ x, φ s (grade F x) = 0) (fun s F h x => by simp [show F = 0 from funext (h · zero_le)])
    fun i φ H s F h x => by simp only [sand_apply, ann_grade, H _ (F <| · + 1) fun _ _ => h _ (by omega), map_zero, sum_const_zero]

theorem drop_quanta (h : x ∈ quanta n) : (drop ω u ^ (n + 1)) φ s x = 0 := by
  rw [← grade_one (x := x), grade_congr (G := (if · ≤ n then 1 else 0)) h (by simp +contextual)]
  --> ⊢ ((drop ω u ^ (n + 1)) φ s) ((grade fun x => if x ≤ n then 1 else 0) x) = 0
  exact drop_grade _ _ _ (by simp) _

theorem expo_comm {T : ℝ → Module.End ℝ _} {E : _ → Module.End ℝ _} (h : ∀ k s x, ann (u k) (T s x) = T (s + ω k) (ann (u k) x) - E k x) (c : ∀ k a x, ann a (E k x) = E k (ann a x))
    (hx : x ∈ quanta n) (φ) : expo (n + 1) (drop ω u) φ 0 (T 0 x) = expo (n + 1) (drop ω u) (φ * T - (1.625 : ℝ) • sand ω u E φ) 0 x := by
  replace h : .mulRight ℝ T * drop ω u = drop ω u * .mulRight ℝ T - sand ω u E := LinearMap.ext fun _ => funext fun _ => LinearMap.ext (by simp [sand_apply, h])
  simpa [drop_quanta hx, sub_eq_add_neg] using congr($(mul_expo (h.trans (sub_eq_add_neg ..)) (sand_comm fun _ _ => c _ _).neg_left (n + 1)) φ 0 x)

def Pos (φ : ℝ → Module.End ℝ (Fock K)) := ∀ s > 0, ∀ x, 0 ≤ ⟪x, φ s x⟫

theorem Pos.step (h : Pos φ) (ω0 : ∀ k, 0 < ω k) (s0 : 0 ≤ s) (x) : 0 ≤ ⟪x, drop ω u φ s x⟫ := by
  rw [inner_sand]
  --> ⊢ 0 ≤ ∑ k, ⟪(ann (u k)) x, (φ (s + ω k)) ((ann (u k)) x)⟫
  exact sum_nonneg fun k _ => h _ (add_pos_of_nonneg_of_pos s0 (ω0 k)) _

theorem Pos.pow (h : Pos φ) (ω0 : ∀ k, 0 < ω k) (s0 : 0 ≤ s) (x) : 0 ≤ ⟪x, (drop ω u ^ (i + 1)) φ s x⟫ := by
  rw [pow_succ']
  --> ⊢ 0 ≤ ⟪x, ((drop ω u * drop ω u ^ i) φ s) x⟫
  exact (drop_pow (fun _ => Pos) h (fun _ _ h _ s0 => h.step ω0 s0.le) i).step ω0 s0 x

theorem Pos.le_expo (h : Pos φ) (ω0 : ∀ k, 0 < ω k) (x) : ⟪x, φ 0 x⟫ ≤ ⟪x, expo n (drop ω u) φ 0 x⟫ := by
  simp only [expo_apply, inner_sum, inner_smul_right]
  --> ⊢ ⟪x, (φ 0) x⟫ ≤ ∑ x_1 ∈ range (n + 1), 1.625 ^ x_1 / ↑x_1.factorial * ⟪x, ((drop ω u ^ x_1) φ 0) x⟫
  grw [sum_range_succ', ← sum_nonneg fun i _ => mul_nonneg (by positivity) (h.pow ω0 le_rfl x)]
  --> ⊢ ⟪x, (φ 0) x⟫ ≤ 0 + 1.625 ^ 0 / ↑(Nat.factorial 0) * ⟪x, ((drop ω u ^ 0) φ 0) x⟫
  simp

def scalar (f : ℝ → ℝ) (s : ℝ) : Module.End ℝ (Fock K) := f s • 1

theorem scalar_apply {f} : scalar f s x = f s • x := rfl

theorem expo_scalar (f F s x y) : letI M := expo n (drop ω u) (scalar f) s; ⟪y, M x⟫ = ⟪x, M y⟫ ∧ grade F (M x) = M (grade F x) := by
  have := drop_pow (ω := ω) (u := u) (φ := scalar f) (fun _ φ => (∀ s x y, ⟪y, φ s x⟫ = ⟪x, φ s y⟫) ∧ ∀ s F x, grade F (φ s x) = φ s (grade F x))
    (by simp [scalar, inner_smul_right, real_inner_comm]) fun _ φ h => ⟨fun s x y => by simp only [inner_sand, h.1 _ (ann _ x)], by simp [sand_apply, grade_cre, ann_grade, h.2]⟩
  --> this : ∀ (i : ℕ), (∀ (s : ℝ) (x y : Fock K), ⟪y, ((drop ω u ^ i) (scalar f) s) x⟫ = ⟪x, ((drop ω u ^ i) (scalar f) s) y⟫) ∧ ∀ (s : ℝ) (F : ℕ → ℝ) (x : Fock K), (grade F) (((drop ω u ^ i) (scalar f) s) x) = ((drop ω u ^ i) (scalar f) s) ((grade F) x)
  simp only [expo_apply, inner_sum, inner_smul_right, map_sum, map_smul, (this _).1 s x y, (this _).2, and_self]

theorem expo_vac : expo n (drop ω u) φ s (grade (Pi.single 0 1) x) = φ s (grade (Pi.single 0 1) x) := by
  rw [expo_apply, sum_range_succ', sum_eq_zero fun i _ => by rw [drop_grade _ _ _ fun _ _ => Pi.single_eq_of_ne (by omega) _, smul_zero]]
  --> ⊢ 0 + (1.625 ^ 0 / ↑(Nat.factorial 0)) • ((drop ω u ^ 0) φ s) ((grade (Pi.single 0 1)) x) = (φ s) ((grade (Pi.single 0 1)) x)
  simp

def pick (ω : Fin K → ℝ) : Module.End ℝ (ℝ × (Fin K →₀ ℕ) → ℝ) := .pi fun p => ∑ k, (p.2 k : ℝ) • .proj (p.1 + ω k, p.2 - .single k 1)

theorem pick_apply {F p} : pick ω F p = ∑ k, p.2 k * F (p.1 + ω k, p.2 - .single k 1) := by simp [pick]

theorem ann_single (k : Fin K) : ann (Pi.single k 1) x = down k x := by simp [ann_apply, Pi.single_apply]

theorem expo_mult (f s x) : ⟪x, expo n (drop ω (Pi.single · 1)) (scalar f) s x⟫ = ⟪x, mult (fun m => expo n (pick ω) (f ·.1) (s, m)) x⟫ := by
  have := drop_pow (ω := ω) (u := (Pi.single · 1)) (φ := scalar f) (fun i φ => ∀ s x, ⟪x, φ s x⟫ = ⟪x, mult (fun m => (pick ω ^ i) (f ·.1) (s, m)) x⟫)
    (fun s x => congrArg _ (ent_ext (by simp [scalar, ent_mult]))) fun i φ h s x => by
    --> i : ℕ;  φ : ℝ → Module.End ℝ (Fock K)
    --> h : ∀ (s : ℝ) (x : Fock K), ⟪x, (φ s) x⟫ = ⟪x, (mult fun m => (pick ω ^ i) (fun x => f x.1) (s, m)) x⟫
    --> ⊢ ⟪x, ((drop ω fun x => Pi.single x 1) φ s) x⟫ = ⟪x, (mult fun m => (pick ω ^ (i + 1)) (fun x => f x.1) (s, m)) x⟫
    have e (k : Fin K) F : mult F (down k x) = down k (mult (F <| · - .single k 1) x) := ent_ext fun p => by
      --> k : Fin K;  F : (Fin K →₀ ℕ) → ℝ;  p : Bool × (Fin K →₀ ℕ)
      --> ⊢ (ent p) ((mult F) ((down k) x)) = (ent p) ((down k) ((mult fun x => F (x - fun₀ | k => 1)) x))
      have this (x) : ent p (down k x) = ent (p.1, p.2 + .single k 1) x * (p.2 k + 1) := MvPolynomial.coeff_pderiv ..
      simp only [ent_mult, this, add_tsub_cancel_right, mul_assoc]
    have d k y := inner_down (Pi.single k 1) x y
    --> d : ∀ (k : Fin K) (y : Fock K), ∑ k_1, Pi.single k 1 k_1 * ⟪(down k_1) x, (down k_1) y⟫ = ⟪x, (mult fun x => ∑ k_1, Pi.single k 1 k_1 * ↑(x k_1)) y⟫
    simp only [Pi.single_apply, ite_mul, one_mul, zero_mul, Fintype.sum_ite_eq'] at d
    --> d : ∀ (k : Fin K) (y : Fock K), ⟪(down k) x, (down k) y⟫ = ⟪x, (mult fun x => ↑(x k)) y⟫
    simp only [inner_sand, h, ann_single, e, d, ← inner_sum]
    --> ⊢ ⟪x, ∑ i_1, (mult fun x => ↑(x i_1)) ((mult fun x => (pick ω ^ i) (fun x => f x.1) (s + ω i_1, x - fun₀ | i_1 => 1)) x)⟫ = …
    exact congrArg _ (ent_ext fun p => by simp only [map_sum, ent_mult, pow_succ', Module.End.mul_apply, pick_apply, sum_mul, mul_assoc])
  --> this : ∀ (i : ℕ) (s : ℝ) (x : Fock K), ⟪x, (((drop ω fun x => Pi.single x 1) ^ i) (scalar f) s) x⟫ = ⟪x, (mult fun m => (pick ω ^ i) (fun x => f x.1) (s, m)) x⟫
  simp only [expo_apply, inner_sum, inner_smul_right, this]
  --> ⊢ ∑ x_1 ∈ range (n + 1), 1.625 ^ x_1 / ↑x_1.factorial * ⟪x, (mult fun m => (pick ω ^ x_1) (fun x => f x.1) (s, m)) x⟫ = …
  simp only [← inner_sum, ← inner_smul_right]
  --> ⊢ ⟪x, ∑ i ∈ range (n + 1), (1.625 ^ i / ↑i.factorial) • (mult fun m => (pick ω ^ i) (fun x => f x.1) (s, m)) x⟫ = …
  exact congrArg _ (ent_ext (by simp [ent_mult, expo, sum_mul, mul_assoc]))

def slow (s : ℝ) := 0.32 + 1 / s

theorem slow_pos (h : 0 ≤ s) : 0 < slow s := by unfold slow; /-> ⊢ 0 < 0.32 + 1 / s -/ positivity

theorem pascal (ω0 : ∀ k, 0 < ω k) (s0 : 0 ≤ s) (k m) : letI V := expo n (pick ω) (slow ·.1)
    V (s, .single k 1 + m) ≤ V (s, m) + 1.625 * V (s + ω k, m) := by
  have p : 0 ≤ (pick ω ^ n) (fun p => slow (p.1 + ω k)) (s, m) := by
    induction n generalizing s m with have l k := add_nonneg s0 (ω0 k).le
    --> l : ∀ (k : Fin K), 0 ≤ s + ω k  ⊢ 0 ≤ (pick ω ^ 0) (fun p => slow (p.1 + ω k)) (s, m)
    | zero => exact (slow_pos (l _)).le
    --> ih : ∀ {s : ℝ}, 0 ≤ s → ∀ (m : Fin K →₀ ℕ), 0 ≤ (pick ω ^ n) (fun p => slow (p.1 + ω k)) (s, m)
    --> l : ∀ (k : Fin K), 0 ≤ s + ω k  ⊢ 0 ≤ (pick ω ^ (n + 1)) (fun p => slow (p.1 + ω k)) (s, m)
    | succ n ih => rw [pow_succ', Module.End.mul_apply, pick_apply]; /-> ⊢ 0 ≤ ∑ k_1, ↑((s, m).2 k_1) * (pick ω ^ n) (fun p => slow (p.1 + ω k)) ((s, m).1 + ω k_1, (s, m).2 - fun₀ | k_1 => 1) -/ exact sum_nonneg fun _ _ => mul_nonneg (Nat.cast_nonneg _) (ih (l _) _)
  have c : Commute (.funLeft ℝ ℝ fun p => (p.1 + ω k, p.2)) (pick ω) := LinearMap.ext fun _ => funext (by simp [pick_apply, add_right_comm])
  have := mul_expo (X := .funLeft ℝ ℝ fun p => (p.1, .single k 1 + p.2)) (LinearMap.ext fun G => funext fun p => ?_) c n
  --> this : (LinearMap.funLeft ℝ ℝ fun p => (p.1, (fun₀ | k => 1) + p.2)) * expo n (pick ω) = expo n (pick ω) * ((LinearMap.funLeft ℝ ℝ fun p => (p.1, (fun₀ | k => 1) + p.2)) + 1.625 • LinearMap.funLeft ℝ ℝ fun p => (p.1 + ω k, p.2)) - (1.625 ^ (n + 1) / ↑n.factorial) • (pick ω ^ n * LinearMap.funLeft ℝ ℝ fun p => (p.1 + ω k, p.2))
  · rw [mul_add, mul_smul_comm, expo, ← (Commute.sum_right _ _ _ fun _ _ => (c.pow_right _).smul_right _).eq] at this
    --> this : … * ∑ i ∈ range (n + 1), (1.625 ^ i / ↑i.factorial) • pick ω ^ i = ((∑ i ∈ range (n + 1), (1.625 ^ i / ↑i.factorial) • pick ω ^ i) * LinearMap.funLeft ℝ ℝ …) + 1.625 • ((LinearMap.funLeft ℝ ℝ fun p => (p.1 + ω k, p.2)) * ∑ i ∈ range (n + 1), (1.625 ^ i / ↑i.factorial) • pick ω ^ i) - …
    refine .trans ?_ (sub_le_self _ (mul_nonneg (a := (1.625 ^ (n + 1) / n.factorial : ℝ)) (by positivity) p))
    --> ⊢ … ≤ … - 1.625 ^ (n + 1) / ↑n.factorial * (pick ω ^ n) (fun p => slow (p.1 + ω k)) (s, m)
    exact congr($this (slow ·.1) (s, m)).le
  --> G : ℝ × (Fin K →₀ ℕ) → ℝ;  p : ℝ × (Fin K →₀ ℕ)
  --> ⊢ ((LinearMap.funLeft ℝ ℝ fun p => (p.1, (fun₀ | k => 1) + p.2)) * pick ω) G p = ((pick ω * LinearMap.funLeft ℝ ℝ fun p => (p.1, (fun₀ | k => 1) + p.2)) + LinearMap.funLeft ℝ ℝ fun p => (p.1 + ω k, p.2)) G p
  simp [pick_apply, add_mul, sum_add_distrib, Finsupp.single_apply, add_comm (G _)]
  --> ⊢ ∑ x, ↑(p.2 x) * G (p.1 + ω x, (fun₀ | k => 1) + p.2 - fun₀ | x => 1) = ∑ k_1, ↑(p.2 k_1) * G (p.1 + ω k_1, (fun₀ | k => 1) + (p.2 - fun₀ | k_1 => 1))
  refine sum_congr rfl fun l _ => mul_eq_mul_left_iff.2 (or_iff_not_imp_right.2 fun h => ?_)
  --> l : Fin K;  x✝ : l ∈ univ;  h : ¬↑(p.2 l) = 0
  --> ⊢ G (p.1 + ω l, (fun₀ | k => 1) + p.2 - fun₀ | l => 1) = G (p.1 + ω l, (fun₀ | k => 1) + (p.2 - fun₀ | l => 1))
  rw [add_tsub_assoc_of_le (by simpa [Nat.one_le_iff_ne_zero] using h)]

def Harmonic (H : ℕ → ℕ → ℝ) := ∀ i l, H 0 l = 1 / l ∧ H (i + 1) l = H i (l - 1) + 1.625 * H i l

def gain (w : Fin K → ℝ) (H : ℕ → ℕ → ℝ) (m : Fin K →₀ ℕ) (k) := 2.625 ^ (∑ l ∈ Ioi k, m l) * (w k * H (m k) (m k) + 0.32 * (2.625 ^ m k - 1))

theorem Harmonic.le {H} (hH : Harmonic H) (ω0 : ∀ k, 0 < ω k) (m) : expo n (pick fun k => (ω k)⁻¹) (slow ·.1) (0, m) ≤ ∑ k, gain ω H m k + 0.32 := by
  have V0 s : expo n (pick fun k => (ω k)⁻¹) (slow ·.1) (s, 0) = slow s := by simp [expo, sum_range_succ', pow_succ' (pick _), pick_apply]
  have V1 s := pascal (n := n) (s := s) fun k => inv_pos.2 (ω0 k)
  --> V1 : ∀ (s : ℝ), 0 ≤ s → ∀ (k : Fin K) (m : Fin K →₀ ℕ), (expo n (pick fun k => (ω k)⁻¹)) (fun x => slow x.1) (s, (fun₀ | k => 1) + m) ≤ (expo n (pick fun k => (ω k)⁻¹)) (fun x => slow x.1) (s, m) + 1.625 * (expo n (pick fun k => (ω k)⁻¹)) (fun x => slow x.1) (s + (ω k)⁻¹, m)
  generalize expo n (pick _) _ = V at *
  --> V : ℝ × (Fin K →₀ ℕ) → ℝ;  V0 : ∀ (s : ℝ), V (s, 0) = slow s
  --> V1 : ∀ (s : ℝ), 0 ≤ s → ∀ (k : Fin K) (m : Fin K →₀ ℕ), V (s, (fun₀ | k => 1) + m) ≤ V (s, m) + 1.625 * V (s + (ω k)⁻¹, m)
  --> ⊢ V (0, m) ≤ ∑ k, gain ω H m k + 0.32
  have a m : ∀ s > 0, V (s, m) ≤ 2.625 ^ m.degree * slow s := by
    obtain ⟨m, rfl⟩ := Multiset.toFinsupp.surjective m
    --> m : Multiset (Fin K)
    --> ⊢ ∀ s > 0, V (s, Multiset.toFinsupp m) ≤ 2.625 ^ Finsupp.degree (Multiset.toFinsupp m) * slow s
    induction m using Multiset.induction with intro s s0
    --> m : Fin K →₀ ℕ;  s : ℝ;  s0 : s > 0
    --> ⊢ V (s, Multiset.toFinsupp 0) ≤ 2.625 ^ Finsupp.degree (Multiset.toFinsupp 0) * slow s
    | empty => simp [V0]
    | cons k m ih =>
      --> k : Fin K
      --> ih : ∀ s > 0, V (s, Multiset.toFinsupp m) ≤ 2.625 ^ Finsupp.degree (Multiset.toFinsupp m) * slow s
      --> s : ℝ;  s0 : s > 0
      --> ⊢ V (s, Multiset.toFinsupp (k ::ₘ m)) ≤ 2.625 ^ Finsupp.degree (Multiset.toFinsupp (k ::ₘ m)) * slow s
      have := ω0 k
      --> this : 0 < ω k
      grw [← m.singleton_add, map_add, Multiset.toFinsupp_singleton, V1 s s0.le, ih s s0, ih _ (by positivity), map_add, Finsupp.degree_single,
        show slow (s + (ω k)⁻¹) ≤ slow s by unfold slow; gcongr; /-> ⊢ s ≤ s + (ω k)⁻¹ -/ simp [this.le]]
      --> ⊢ 2.625 ^ Finsupp.degree (Multiset.toFinsupp m) * slow s + 1.625 * (2.625 ^ Finsupp.degree (Multiset.toFinsupp m) * slow s) ≤ 2.625 ^ (1 + Finsupp.degree (Multiset.toFinsupp m)) * slow s
      exact le_of_eq (by ring)
  induction m using Finsupp.induction_on_min with
  --> ⊢ V (0, 0) ≤ ∑ k, gain ω H 0 k + 0.32
  | zero => simp [V0, slow, gain, (hH 0 0).1]
  | single_add k i m h _ ih =>
    --> k : Fin K;  i : ℕ;  h : ∀ c ∈ m.support, k < c;  a✝ : i ≠ 0;  ih : V (0, m) ≤ ∑ k, gain ω H m k + 0.32
    --> ⊢ V (0, (fun₀ | k => i) + m) ≤ ∑ k_1, gain ω H ((fun₀ | k => i) + m) k_1 + 0.32
    have := ω0 k
    --> this : 0 < ω k
    have b i (l : ℕ) : V (l / ω k, .single k i + m) ≤ (if l = 0 then V (0, m) - 0.32 * 2.625 ^ m.degree else 0) + 2.625 ^ m.degree * (ω k * H i (i + l) + 0.32 * 2.625 ^ i) := by
      induction i generalizing l with
      | zero =>
        --> ⊢ V (↑l / ω k, (fun₀ | k => 0) + m) ≤ … + 2.625 ^ Finsupp.degree m * (ω k * H 0 (0 + l) + 0.32 * 2.625 ^ 0)
        split_ifs with h <;> simp [h, (hH 0 _).1, mul_comm]
        --> h : ¬l = 0  ⊢ V (↑l / ω k, m) ≤ (ω k * (↑l)⁻¹ + 0.32) * 2.625 ^ Finsupp.degree m
        exact (a _ _ (by positivity)).trans_eq (by rw [slow]; /-> ⊢ 2.625 ^ Finsupp.degree m * (0.32 + 1 / (↑l / ω k)) = (ω k * (↑l)⁻¹ + 0.32) * 2.625 ^ Finsupp.degree m -/ field)
      | succ i ih =>
        --> ih : ∀ (l : ℕ), V (↑l / ω k, (fun₀ | k => i) + m) ≤ (if l = 0 then V (0, m) - 0.32 * 2.625 ^ Finsupp.degree m else 0) + 2.625 ^ Finsupp.degree m * (ω k * H i (i + l) + 0.32 * 2.625 ^ i)
        --> ⊢ V (↑l / ω k, (fun₀ | k => i + 1) + m) ≤ … + 2.625 ^ Finsupp.degree m * (ω k * H (i + 1) (i + 1 + l) + 0.32 * 2.625 ^ (i + 1))
        grw [(hH ..).2, add_comm i, Finsupp.single_add, add_assoc, V1 _ (by positivity), ← one_div, ← add_div, ← Nat.cast_add_one, ih, ih, if_neg l.succ_ne_zero, show 1 + i + l - 1 = i + l by omega]
        --> ⊢ … + 2.625 ^ Finsupp.degree m * (ω k * H i (i + l) + 0.32 * 2.625 ^ i) + 1.625 * (0 + 2.625 ^ Finsupp.degree m * (ω k * H i (i + (l + 1)) + 0.32 * 2.625 ^ i)) ≤ (if l = 0 then V (0, m) - 0.32 * 2.625 ^ Finsupp.degree m else 0) + 2.625 ^ Finsupp.degree m * (ω k * (H i (i + l) + 1.625 * H i (1 + i + l)) + 0.32 * 2.625 ^ (1 + i))
        exact le_of_eq (by ring_nf)
    have z l (e : l ≤ k) : m l = 0 := Finsupp.notMem_support_iff.1 (mt (h l) e.not_gt)
    have e l : gain ω H (.single k i + m) l = gain ω H m l + if l = k then 2.625 ^ m.degree * (ω k * H i i + 0.32 * (2.625 ^ i - 1)) else 0 := by
      obtain e | rfl | e := lt_trichotomy l k
      --> e : l < k
      · simp [gain, z l e.le, e.ne, (hH 0 0).1]
      --> h : ∀ c ∈ m.support, l < c;  this : 0 < ω l
      --> b : ∀ (i l_1 : ℕ), V (↑l_1 / ω l, (fun₀ | l => i) + m) ≤ (if l_1 = 0 then … else 0) + 2.625 ^ Finsupp.degree m * (ω l * H i (i + l_1) + 0.32 * 2.625 ^ i)
      --> z : ∀ l_1 ≤ l, m l_1 = 0
      --> ⊢ gain ω H ((fun₀ | l => i) + m) l = gain ω H m l + if l = l then 2.625 ^ Finsupp.degree m * (ω l * H i i + 0.32 * (2.625 ^ i - 1)) else 0
      · simp [gain, z, (hH 0 0).1, sum_add_distrib, Finsupp.single_apply, Finsupp.degree_apply, sum_subset (f := m) (fun _ e => mem_Ioi.2 (h _ e))]
      --> e : k < l
      · simp [gain, e.ne, e.ne', e.not_gt, sum_add_distrib, Finsupp.single_apply]
    specialize b i 0
    --> b : V (↑0 / ω k, (fun₀ | k => i) + m) ≤ (if 0 = 0 then … else 0) + 2.625 ^ Finsupp.degree m * (ω k * H i (i + 0) + 0.32 * 2.625 ^ i)
    simp [e, sum_add_distrib] at b ⊢
    --> b : V (0, (fun₀ | k => i) + m) ≤ … + 2.625 ^ Finsupp.degree m * (ω k * H i i + 0.32 * 2.625 ^ i)
    --> ⊢ V (0, (fun₀ | k => i) + m) ≤ ∑ x, gain ω H m x + 2.625 ^ Finsupp.degree m * (ω k * H i i + 0.32 * (2.625 ^ i - 1)) + 0.32
    linarith only [b, ih]

end

end QSK.Boson
end

section -- Soft.Subsets
/-! Lyapunov's theorem with a sum over all subsets `S` of the quanta: the inverse of the energy is at most a multiple of the mean of `1 / ω S`. -/

namespace QSK.Boson.Modes

noncomputable section

open RealInnerProductSpace Matrix Real Finset

variable {K n : ℕ} (B : Modes K) {k e y m δ c c' s α b ρ : ℝ} {x r : Fock K} {w : Fin K → ℝ}

def total (n : ℕ) : Module.End ℝ (Fock K) := expo (n + 1) (drop B.ω (B.Oᵀ ·)) (scalar slow) 0 + (999 : ℝ) • 1

def subsets (n : ℕ) : ℝ := max 0.125 (0.678 * 2.625 ^ n - 1)

def stiff (k : ℝ) : ℝ := if k < 1.6 then 1 else 1.245

/-- `r` has size at most `c`, in the plain norm and in the dual of the energy norm. -/
structure Le (r : Fock K) (c : ℝ) : Prop where
  norm : ‖r‖ ≤ c
  dual : ∀ {k e y m δ}, 1 ≤ k → B.Stiff (stiff k) e y m δ → ∀ u, y * ⟪vac 1 1, u⟫ = 0 → |⟪u, r⟫| ≤ c * (k * √(⟪u, B.op e y m u⟫ + ⟪vac 1 1, u⟫ ^ 2 / 3000))

variable {B}

theorem Le.mono (h : B.Le r c) (hc : c ≤ c') : B.Le r c' := ⟨h.1.trans hc, fun k S u e => by grw [h.2 k S u e, hc]⟩

theorem stiff_mem (h : 1 ≤ k) : 1 ≤ stiff k ∧ stiff k ≤ k := by unfold stiff; /-> ⊢ (1 ≤ if k < 1.6 then 1 else 1.245) ∧ (if k < 1.6 then 1 else 1.245) ≤ k -/ grind

theorem total_apply : B.total n x = expo (n + 1) (drop B.ω (B.Oᵀ ·)) (scalar slow) 0 x + (999 : ℝ) • x := rfl

theorem expo_one (h : x ∈ quanta n) : expo (n + 1) (drop B.ω (B.Oᵀ ·)) 1 0 x = grade (2.625 ^ ·) x := by
  have := drop_pow (ω := B.ω) (u := (B.Oᵀ ·)) (φ := 1) (fun i φ => ∀ s x, φ s x = grade (·.descFactorial i) x) (fun _ _ => grade_one.symm.trans (by simp; rfl)) fun i φ h s x => by
    --> h✝ : x✝ ∈ quanta n;  i : ℕ;  φ : ℝ → Module.End ℝ (Fock K)
    --> h : ∀ (s : ℝ) (x : Fock K), (φ s) x = (grade fun x => ↑(x.descFactorial i)) x;  s : ℝ
    --> ⊢ ((drop B.ω fun x => B.Oᵀ x) φ s) x = (grade fun x => ↑(x.descFactorial (i + 1))) x
    have e k F : grade F (B.low k x) = B.low k (grade (F <| · - 1) x) := by rw [ann_grade]; /-> ⊢ (grade F) ((B.low k) x) = (grade fun x => F (x + 1 - 1)) ((ann (B.Oᵀ k)) x) -/ rfl
    refine ext_inner_left ℝ fun y => ?_
    --> y : Fock K
    --> ⊢ ⟪y, ((drop B.ω fun x => B.Oᵀ x) φ s) x⟫ = ⟪y, (grade fun x => ↑(x.descFactorial (i + 1))) x⟫
    have d x := inner_second.symm.trans (B.second_one (x := y) (x' := x))
    --> d : ∀ (x : Fock K), ∑ k, 1 k * ⟪(B.low k) y, (B.low k) x⟫ = ⟪y, (grade Nat.cast) x⟫
    simp only [Pi.one_apply, one_mul] at d
    --> d : ∀ (x : Fock K), ∑ x_1, ⟪(B.low x_1) y, (B.low x_1) x⟫ = ⟪y, (grade Nat.cast) x⟫
    simp only [inner_sand, h, e, d, grade_grade]
    --> ⊢ ⟪y, (grade (Nat.cast * fun x => ↑((x - 1).descFactorial i))) x⟫ = …
    congr; /-> ⊢ (Nat.cast * fun x => ↑((x - 1).descFactorial i)) = fun x => ↑(x.descFactorial (i + 1)) -/ ext (_ | n) <;> simp [-Nat.descFactorial_succ, Nat.succ_descFactorial_succ, Nat.zero_descFactorial_succ]
  --> this : ∀ (i : ℕ) (s : ℝ) (x : Fock K), (((drop B.ω fun x => B.Oᵀ x) ^ i) 1 s) x = (grade fun x => ↑(x.descFactorial i)) x
  refine .trans (b := grade (fun N => ∑ i ∈ range (n + 2), 1.625 ^ i * N.choose i) x) (ent_ext fun p => ?_) (grade_congr h fun N h => ?_)
  --> p : Bool × (Fin K →₀ ℕ)
  --> ⊢ (ent p) (… x) = (ent p) ((grade fun N => ∑ i ∈ range (n + 2), 1.625 ^ i * ↑(N.choose i)) x)
  · simp [expo_apply, this, ent_grade, sum_mul, Nat.descFactorial_eq_factorial_mul_choose, ← mul_assoc, Nat.factorial_ne_zero]
  --> N : ℕ;  h : N ≤ n  ⊢ ∑ i ∈ range (n + 2), 1.625 ^ i * ↑(N.choose i) = 2.625 ^ N
  rw [show (2.625 : ℝ) = 1.625 + 1 by norm_num, add_pow, ← sum_subset (range_mono (show N + 1 ≤ _ by omega)) (by simp +contextual [Nat.choose_eq_zero_iff])]
  --> ⊢ ∑ x ∈ range (N + 1), 1.625 ^ x * ↑(N.choose x) = ∑ m ∈ range (N + 1), 1.625 ^ m * 1 ^ (N - m) * ↑(N.choose m)
  simp

theorem expo_le (w0 : ∀ k, 0 < w k) (hw : ∀ z : Fin K → ℝ, ∑ k, z k ^ 2 * w k ≤ z ⬝ᵥ of B.Ω *ᵥ z) :
    ⟪x, expo n (drop B.ω (B.Oᵀ ·)) (scalar slow) 0 x⟫ ≤ ⟪x, expo n (drop w (Pi.single · 1)) (scalar slow) 0 x⟫ := by
  have one s (s0 : 0 ≤ s) x : 0 ≤ ⟪x, (drop w (Pi.single · 1) (scalar slow) - drop B.ω (B.Oᵀ ·) (scalar slow)) s x⟫ := by
    simp only [Pi.sub_apply, LinearMap.sub_apply, inner_sub_right, sub_nonneg, inner_sand, scalar_apply, inner_smul_right, ann_single, ← inner_second]
    --> ⊢ ⟪x, (B.second fun k => slow (s + B.ω k)) x⟫ ≤ ∑ x_1, slow (s + w x_1) * ⟪(down x_1) x, (down x_1) x⟫
    refine hasSum_le (fun p => ?_) (hasSum_second ..) (hasSum_sum fun k _ => (hasSum_ent ..).mul_left _)
    --> p : Bool × (Fin K →₀ ℕ)
    --> ⊢ fact p.2 * (B.Oᵀ *ᵥ fun x_1 => (ent p) ((down x_1) x)) ⬝ᵥ ((fun k => slow (s + B.ω k)) * B.Oᵀ *ᵥ fun x_1 => (ent p) ((down x_1) x)) ≤ ∑ i, slow (s + w i) * (fact p.2 * ((ent p) ((down i) x) * (ent p) ((down i) x)))
    simp only [mul_left_comm (slow _), ← mul_sum, mul_le_mul_iff_right₀ (fact_pos _)]
    --> ⊢ … ≤ ∑ i, (ent p) ((down i) x) * (slow (s + w i) * (ent p) ((down i) x))
    obtain ⟨z, e⟩ : ∃ z : _ → ℝ, ∀ k, ent p (down k x) = z k := ⟨_, fun _ => rfl⟩
    --> z : Fin K → ℝ;  e : ∀ (k : Fin K), (ent p) ((down k) x) = z k
    obtain ⟨q, hq⟩ : ∃ q : _ → ℝ, B.Oᵀ *ᵥ z = fun k => q k * (s + B.ω k) := ⟨_, funext fun k => (div_mul_cancel₀ _ (by linarith [B.ω_pos k])).symm⟩
    --> q : Fin K → ℝ;  hq : B.Oᵀ *ᵥ z = fun k => q k * (s + B.ω k)
    have h y := B.O_dot (B.Oᵀ *ᵥ z) y
    --> h : ∀ (y : Fin K → ℝ), B.O *ᵥ B.Oᵀ *ᵥ z ⬝ᵥ B.O *ᵥ y = B.Oᵀ *ᵥ z ⬝ᵥ y
    have l := sum_nonneg (s := univ) (f := fun k => (slow (s + w k) - 0.32) * (z k * z k) - 2 * (z k * (B.O *ᵥ q) k) + s * ((B.O *ᵥ q) k * (B.O *ᵥ q) k) + (B.O *ᵥ q) k ^ 2 * w k)
      fun k _ => by have := w0 k; /-> k : Fin K;  x✝ : k ∈ univ;  this : 0 < w k  ⊢ 0 ≤ (slow (s + w k) - 0.32) * (z k * z k) - 2 * (z k * (B.O *ᵥ q) k) + s * ((B.O *ᵥ q) k * (B.O *ᵥ q) k) + (B.O *ᵥ q) k ^ 2 * w k -/ exact le_of_le_of_eq (b := (z k - (s + w k) * (B.O *ᵥ q) k) ^ 2 / (s + w k)) (by positivity) (by rw [slow]; /-> ⊢ (z k - (s + w k) * (B.O *ᵥ q) k) ^ 2 / (s + w k) = (0.32 + 1 / (s + w k) - 0.32) * (z k * z k) - 2 * (z k * (B.O *ᵥ q) k) + s * ((B.O *ᵥ q) k * (B.O *ᵥ q) k) + (B.O *ᵥ q) k ^ 2 * w k -/ field)
    --> l : 0 ≤ ∑ i, ((slow (s + w i) - 0.32) * (z i * z i) - 2 * (z i * (B.O *ᵥ q) i) + s * ((B.O *ᵥ q) i * (B.O *ᵥ q) i) + (B.O *ᵥ q) i ^ 2 * w i)
    simp only [O_transpose] at h
    --> h : ∀ (y : Fin K → ℝ), z ⬝ᵥ B.O *ᵥ y = B.Oᵀ *ᵥ z ⬝ᵥ y
    simp only [sub_mul, sum_add_distrib, sum_sub_distrib, ← mul_sum, ← dotProduct.eq_1 z, ← dotProduct.eq_1 (B.O *ᵥ q), h z, h q] at l
    --> l : 0 ≤ ∑ x, slow (s + w x) * (z x * z x) - 0.32 * z ⬝ᵥ z - 2 * B.Oᵀ *ᵥ z ⬝ᵥ q + s * B.O *ᵥ q ⬝ᵥ B.O *ᵥ q + ∑ x, (B.O *ᵥ q) x ^ 2 * w x
    have h' := h (B.Oᵀ *ᵥ z)
    --> h' : z ⬝ᵥ B.O *ᵥ B.Oᵀ *ᵥ z = B.Oᵀ *ᵥ z ⬝ᵥ B.Oᵀ *ᵥ z
    rw [O_transpose] at h'
    --> h' : z ⬝ᵥ z = B.Oᵀ *ᵥ z ⬝ᵥ B.Oᵀ *ᵥ z
    grw [hw, Ω_O, O_dot, O_dot, h'] at l
    --> l : 0 ≤ ∑ x, slow (s + w x) * (z x * z x) - 0.32 * B.Oᵀ *ᵥ z ⬝ᵥ B.Oᵀ *ᵥ z - 2 * B.Oᵀ *ᵥ z ⬝ᵥ q + s * q ⬝ᵥ q + q ⬝ᵥ (B.ω * q)
    simp only [e]
    --> ⊢ (B.Oᵀ *ᵥ fun x => z x) ⬝ᵥ ((fun k => slow (s + B.ω k)) * B.Oᵀ *ᵥ fun x => z x) ≤ ∑ x, z x * (slow (s + w x) * z x)
    refine sub_nonneg.1 (l.trans_eq ?_)
    --> ⊢ ∑ x, slow (s + w x) * (z x * z x) - 0.32 * B.Oᵀ *ᵥ z ⬝ᵥ B.Oᵀ *ᵥ z - 2 * B.Oᵀ *ᵥ z ⬝ᵥ q + s * q ⬝ᵥ q + q ⬝ᵥ (B.ω * q) = ∑ x, z x * (slow (s + w x) * z x) - …
    simp only [hq, dotProduct, mul_sum, ← sum_add_distrib, ← sum_sub_distrib, Pi.mul_apply]
    --> ⊢ ∑ x, (slow (s + w x) * (z x * z x) - 0.32 * (q x * (s + B.ω x) * (q x * (s + B.ω x))) - 2 * (q x * (s + B.ω x) * q x) + s * (q x * q x) + q x * (B.ω x * q x)) = ∑ x, (z x * (slow (s + w x) * z x) - q x * (s + B.ω x) * (slow (s + B.ω x) * (q x * (s + B.ω x))))
    exact sum_congr rfl fun k _ => by have := B.ω_pos k; rw [slow.eq_1 (s + B.ω k)]; /-> k : Fin K;  x✝ : k ∈ univ;  this : 0 < B.ω k  ⊢ slow (s + w k) * (z k * z k) - 0.32 * (q k * (s + B.ω k) * (q k * (s + B.ω k))) - 2 * (q k * (s + B.ω k) * q k) + s * (q k * q k) + q k * (B.ω k * q k) = z k * (slow (s + w k) * z k) - q k * (s + B.ω k) * ((0.32 + 1 / (s + B.ω k)) * (q k * (s + B.ω k))) -/ field
  have c : Commute (drop w (Pi.single · 1)) (drop B.ω (B.Oᵀ ·)) := sand_comm fun _ _ _ => ann_comm
  suffices ∀ i : ℕ, ∀ s ≥ 0, ∀ x, 0 ≤ ⟪x, (drop w (Pi.single · 1) ^ i - drop B.ω (B.Oᵀ ·) ^ i) (scalar slow) s x⟫ by
    --> this : ∀ (i : ℕ), ∀ s ≥ 0, ∀ (x : Fock K), 0 ≤ ⟪x, (((drop w fun x => Pi.single x 1) ^ i - (drop B.ω fun x => B.Oᵀ x) ^ i) (scalar slow) s) x⟫
    simp only [expo_apply, inner_sum, inner_smul_right]
    --> ⊢ ∑ x_1 ∈ range (n + 1), 1.625 ^ x_1 / ↑x_1.factorial * ⟪x, (((drop B.ω fun x => B.Oᵀ x) ^ x_1) (scalar slow) 0) x⟫ ≤ ∑ x_1 ∈ range (n + 1), 1.625 ^ x_1 / ↑x_1.factorial * ⟪x, (((drop w fun x => Pi.single x 1) ^ x_1) (scalar slow) 0) x⟫
    gcongr with i
    --> i : ℕ;  a✝ : i ∈ range (n + 1)
    --> ⊢ ⟪x, (((drop B.ω fun x => B.Oᵀ x) ^ i) (scalar slow) 0) x⟫ ≤ ⟪x, (((drop w fun x => Pi.single x 1) ^ i) (scalar slow) 0) x⟫
    exact sub_nonneg.1 ((this _ 0 le_rfl x).trans_eq (inner_sub_right ..))
  intro i
  --> i : ℕ
  induction i with intro s s0 x
  --> s : ℝ;  s0 : s ≥ 0
  --> ⊢ 0 ≤ ⟪x, (((drop w fun x => Pi.single x 1) ^ 0 - (drop B.ω fun x => B.Oᵀ x) ^ 0) (scalar slow) s) x⟫
  | zero => simp
  | succ i ih =>
    --> ih : ∀ s ≥ 0, ∀ (x : Fock K), 0 ≤ ⟪x, (((drop w fun x => Pi.single x 1) ^ i - (drop B.ω fun x => B.Oᵀ x) ^ i) (scalar slow) s) x⟫
    --> s : ℝ;  s0 : s ≥ 0
    --> ⊢ 0 ≤ ⟪x, (((drop w fun x => Pi.single x 1) ^ (i + 1) - (drop B.ω fun x => B.Oᵀ x) ^ (i + 1)) (scalar slow) s) x⟫
    rw [← sub_add_sub_cancel _ (drop w (Pi.single · 1) * drop B.ω (B.Oᵀ ·) ^ i), pow_succ', ← mul_sub, (c.pow_right i).eq, pow_succ, ← mul_sub]
    --> ⊢ 0 ≤ ⟪x, (((drop w fun x => Pi.single x 1) * ((drop w fun x => Pi.single x 1) ^ i - (drop B.ω fun x => B.Oᵀ x) ^ i) + (drop B.ω fun x => B.Oᵀ x) ^ i * ((drop w fun x => Pi.single x 1) - drop B.ω fun x => B.Oᵀ x)) (scalar slow) s) x⟫
    refine (add_nonneg (Pos.step (fun s h => ih s h.le) w0 s0 x) ?_).trans_eq (inner_add_right ..).symm
    --> ⊢ 0 ≤ ⟪x, (((drop B.ω fun x => B.Oᵀ x) ^ i * …) (scalar slow) s) x⟫
    cases i
    --> ih : ∀ s ≥ 0, ∀ (x : Fock K), 0 ≤ ⟪x, (((drop w fun x => Pi.single x 1) ^ 0 - (drop B.ω fun x => B.Oᵀ x) ^ 0) (scalar slow) s) x⟫
    --> ⊢ 0 ≤ ⟪x, (((drop B.ω fun x => B.Oᵀ x) ^ 0 * …) (scalar slow) s) x⟫
    exacts [one s s0 x, Pos.pow (fun s h => one s h.le) B.ω_pos s0 x]

theorem Weak.moments (W : B.Weak 4) (s0 : 0 ≤ s) : ∑ i, B.g i ^ 2 * (Boson.slow (s + B.ω i) / B.ω i) * (s + B.ω i) ≤ 0.6412 + 0.1376 * s ∧
    ∑ i, B.g i ^ 2 * (Boson.slow (s + B.ω i) ^ 2 / B.ω i) * (s + B.ω i) ≤ 4.11 + 0.045 * s := by
  obtain ⟨c, v, d, -⟩ := W
  --> c : B.c ≤ 0.86;  v : B.v ⬝ᵥ B.v ≤ 0.66;  d : 1.0625 * B.d ⬝ᵥ B.d ≤ 4;  M1✝ : 4 ≤ 10
  --> lap✝ : B.c - 2 * ∑ k, B.g k ^ 2 * (1 / (B.ω k + 2)) ≤ 0.5273
  --> slow✝ : ∀ s > 0, ∑ k, B.g k ^ 2 * ((0.32 + 1 / (s + B.ω k)) ^ 2 / B.ω k) ≤ 0.217 * (0.32 + 1 / s)
  simp only [c_eq, ← O_g, ← O_δ, O_dot] at c v d
  --> c : 2 * B.δ ⬝ᵥ B.g ≤ 0.86;  v : B.g ⬝ᵥ B.g ≤ 0.66;  d : 1.0625 * B.δ ⬝ᵥ B.δ ≤ 4
  refine ⟨le_of_eq_of_le (b := (1 + 0.32 * s) * B.δ ⬝ᵥ B.g + 0.32 * B.g ⬝ᵥ B.g) ?_ (by nlinarith),
    le_trans (b := B.δ ⬝ᵥ B.δ + (0.64 + 0.1024 * s) * B.δ ⬝ᵥ B.g + 0.1024 * B.g ⬝ᵥ B.g) ?_ (by nlinarith)⟩ <;> simp only [dotProduct, mul_sum, ← sum_add_distrib, Boson.slow, Modes.δ, Pi.div_apply]
  --> ⊢ ∑ i, B.g i ^ 2 * ((0.32 + 1 / (s + B.ω i)) / B.ω i) * (s + B.ω i) = ∑ x, ((1 + 0.32 * s) * (B.g x / B.ω x * B.g x) + 0.32 * (B.g x * B.g x))
  · exact sum_congr rfl fun i _ => by have := B.ω_pos i; /-> i : Fin K;  x✝ : i ∈ univ;  this : 0 < B.ω i  ⊢ … = (1 + 0.32 * s) * (B.g i / B.ω i * B.g i) + 0.32 * (B.g i * B.g i) -/ field
  --> ⊢ ∑ i, B.g i ^ 2 * ((0.32 + 1 / (s + B.ω i)) ^ 2 / B.ω i) * (s + B.ω i) ≤ ∑ x, (B.g x / B.ω x * (B.g x / B.ω x) + (0.64 + 0.1024 * s) * (B.g x / B.ω x * B.g x) + 0.1024 * (B.g x * B.g x))
  · exact sum_le_sum fun i _ => by have := B.ω_pos i; /-> i : Fin K;  x✝ : i ∈ univ;  this : 0 < B.ω i  ⊢ … ≤ B.g i / B.ω i * (B.g i / B.ω i) + (0.64 + 0.1024 * s) * (B.g i / B.ω i * B.g i) + 0.1024 * (B.g i * B.g i) -/ exact (le_add_of_nonneg_right (b := (B.g i / B.ω i) ^ 2 * s / (s + B.ω i)) (by positivity)).trans_eq (by field)

/-- A subset of frequency `s` spends the fraction `α` of its energy, and `0.0025 + b s` of its norm, on the subsets below it. It is left with `ρ`. -/
def Budget (k α b ρ : ℝ) := k ≤ 1.245 ∧ 0 < α ∧ 0 < b ∧ 0.3453125 * k * 0.217 / b ≤ 1 - α ∧ 0.3453125 * k / α * 0.6412 ≤ 0.9966 - ρ ∧ 0.3453125 * k / α * 0.1376 ≤ 0.31999 - b

namespace Stiff

variable (S : B.Stiff k e y m δ) (W : B.Weak 4)
include S

local notation "𝔏" => B.op e y m

theorem cross {ω f} (α0 : 0 < α) (b0 : 0 < b) (ω0 : 0 < ω) (s0 : 0 < s) (f0 : 0 < f) (g v x) : f * (g * ⟪v, dev m x⟫) ≤ ω * (α * f / s * ⟪v, 𝔏 v⟫ + (b + 0.0025 / s) * ⟪v, v⟫) +
    0.2125 * k * ⟪x, 𝔏 x⟫ * (g ^ 2 * (f ^ 2 / ω) / (b + 0.002 / s)) + ⟪x, x⟫ * (0.2125 * k / α * (g ^ 2 * (f / ω) * s) + 500 * δ ^ 2 * (g ^ 2 * (f ^ 2 / ω) * s)) := by
  have h := real_inner_self_nonneg.trans_eq (real_inner_sub_sub_self v ((1000 * δ * g * f * s / ω) • x))
  --> h : 0 ≤ ⟪v, v⟫ - 2 * ⟪v, (1000 * δ * g * f * s / ω) • x⟫ + ⟪(1000 * δ * g * f * s / ω) • x, (1000 * δ * g * f * s / ω) • x⟫
  simp only [real_inner_smul_left, inner_smul_right] at h
  --> h : 0 ≤ ⟪v, v⟫ - 2 * (1000 * δ * g * f * s / ω * ⟪v, x⟫) + 1000 * δ * g * f * s / ω * (1000 * δ * g * f * s / ω * ⟪x, x⟫)
  obtain ⟨β, β0, rfl⟩ : ∃ β > 0, β - 0.002 / s = b := ⟨_, by positivity, add_sub_cancel_right ..⟩
  --> ⊢ f * (g * ⟪v, (dev m) x⟫) ≤ ω * (α * f / s * ⟪v, (B.op e y m) v⟫ + (β - 2e-3 / s + 25e-4 / s) * ⟪v, v⟫) + 0.2125 * k * ⟪x, (B.op e y m) x⟫ * (g ^ 2 * (f ^ 2 / ω) / (β - 2e-3 / s + 2e-3 / s)) + …
  linear_combination (norm := (apply le_of_eq; field)) 5 * ω * β * S.polar (ω := 5 * β * s / (α * f)) (by positivity) (f * g / (5 * ω * β)) v x + ω / s / 2000 * h

include W

theorem virial' (H : Budget k α b ρ) (hx : x ∈ quanta n) : ρ * ⟪x, grade (2.625 ^ ·) x⟫ ≤ ⟪x, B.total n (𝔏 x)⟫ + ⟪x, x⟫ := by
  obtain ⟨⟨k1, α0, b0, h1, h2, h3⟩, k0⟩ := H, S.k0
  --> k0 : 1 ≤ k;  k1 : k ≤ 1.245;  α0 : 0 < α;  b0 : 0 < b;  h1 : 0.3453125 * k * 0.217 / b ≤ 1 - α
  --> h2 : 0.3453125 * k / α * 0.6412 ≤ 0.9966 - ρ;  h3 : 0.3453125 * k / α * 0.1376 ≤ 0.31999 - b
  let G (s) := (α * slow s / s) • 𝔏 + scalar (b + 0.0025 / ·) s
  obtain ⟨X, e1⟩ : ∃ X, sand B.ω (B.Oᵀ ·) (fun i => B.g i • dev m) (scalar slow) = X := ⟨_, rfl⟩
  obtain ⟨Y, e2⟩ : ∃ Y, sand B.ω (B.Oᵀ ·) (fun i => B.ω i • B.low i) G = Y := ⟨_, rfl⟩
  have key s (s0 : 0 ≤ s) x P (hP : ∑ i, B.g i ^ 2 * (slow (s + B.ω i) ^ 2 / B.ω i) / (b + 0.002 / (s + B.ω i)) ≤ P) :
      1.625 * (⟪x, X s x⟫ - ⟪x, Y s x⟫) ≤ 0.3453125 * k * P * ⟪x, 𝔏 x⟫ + (0.9975 - ρ + (0.32 - b) * s) * ⟪x, x⟫ := by
    have := sum_le_sum (s := univ) fun i _ => have p := add_pos_of_nonneg_of_pos s0 (B.ω_pos i); S.cross α0 b0 (B.ω_pos i) p (slow_pos p.le) (B.g i) (B.low i x) x
    obtain ⟨_, x0⟩ := S.nonneg x, real_inner_self_nonneg (x := x)
    --> hx : x✝¹ ∈ quanta n;  x✝ : 0 ≤ ⟪x, (B.op e y m) x⟫;  x0 : 0 ≤ ⟪x, x⟫
    simp only [sum_add_distrib, ← mul_sum] at this
    grw [hP, (W.moments s0).1, (W.moments s0).2, ← sq_abs δ, S.δ1] at this
    --> this : ∑ i, slow (s + B.ω i) * (B.g i * ⟪(B.low i) x, (dev m) x⟫) ≤ ∑ x_1, B.ω x_1 * (α * slow (s + B.ω x_1) / (s + B.ω x_1) * ⟪(B.low x_1) x, (B.op e y m) ((B.low x_1) x)⟫ + (b + 25e-4 / (s + B.ω x_1)) * ⟪(B.low x_1) x, (B.low x_1) x⟫) + 0.2125 * k * ⟪x, (B.op e y m) x⟫ * P + ⟪x, x⟫ * (0.2125 * k / α * (0.6412 + 0.1376 * s) + 500 * 5e-4 ^ 2 * (4.11 + 45e-3 * s))
    simp only [← e1, ← e2, inner_sand, LinearMap.smul_apply, map_smul (G _), scalar_apply]
    --> ⊢ 1.625 * (∑ k, ⟪(ann (B.Oᵀ k)) x, slow (s + B.ω k) • B.g k • (dev m) x⟫ - ∑ x_1, ⟪(ann (B.Oᵀ x_1)) x, B.ω x_1 • (G (s + B.ω x_1)) ((B.low x_1) x)⟫) ≤ …
    simp only [G, LinearMap.add_apply, LinearMap.smul_apply, scalar_apply, inner_smul_right, inner_add_right]
    --> ⊢ 1.625 * (∑ x_1, slow (s + B.ω x_1) * (B.g x_1 * ⟪(ann (B.Oᵀ x_1)) x, (dev m) x⟫) - ∑ x_1, B.ω x_1 * (α * slow (s + B.ω x_1) / (s + B.ω x_1) * ⟪(ann (B.Oᵀ x_1)) x, (B.op e y m) ((B.low x_1) x)⟫ + (b + 25e-4 / (s + B.ω x_1)) * ⟪(ann (B.Oᵀ x_1)) x, (B.low x_1) x⟫)) ≤ …
    linear_combination 1.625 * this + ⟪x, x⟫ * (h2 + s * h3) + (9e-4 - 8.3484375e-4 + 8.59375e-7 * s) * x0
  have c1 := expo_comm (ω := B.ω) (u := (B.Oᵀ ·)) (T := fun s => 𝔏 + s • 1) (E := fun i => B.g i • dev m) (fun i s x => by simp [low_op]; module) (by simp [ann_dev]) hx (scalar slow)
  --> c1 : ((expo (n + 1) (drop B.ω fun x => B.Oᵀ x)) (scalar slow) 0) ((B.op e y m + 0 • 1) x) = ((expo (n + 1) (drop B.ω fun x => B.Oᵀ x)) ((scalar slow * fun s => B.op e y m + s • 1) - 1.625 • (sand B.ω (fun x => B.Oᵀ x) fun i => B.g i • dev m) (scalar slow)) 0) x
  have c2 := expo_comm (ω := B.ω) (u := (B.Oᵀ ·)) (T := (· • 1)) (E := fun i => B.ω i • B.low i) (by simp [add_smul]) (by simp [ann_comm]) hx G
  --> c2 : ((expo (n + 1) (drop B.ω fun x => B.Oᵀ x)) G 0) ((0 • 1) x) = ((expo (n + 1) (drop B.ω fun x => B.Oᵀ x)) ((G * fun x => x • 1) - 1.625 • (sand B.ω (fun x => B.Oᵀ x) fun i => B.ω i • B.low i) G) 0) x
  have := Pos.le_expo (n := n + 1) (u := (B.Oᵀ ·)) (φ := scalar slow * (fun s => 𝔏 + s • 1) - (1.625 : ℝ) • X - (G * (· • 1) - (1.625 : ℝ) • Y) - ρ • 1) (fun s s0 x => ?_) B.ω_pos x
  --> this : ⟪x, (((scalar slow * fun s => B.op e y m + s • 1) - 1.625 • X - ((G * fun x => x • 1) - 1.625 • Y) - ρ • 1) 0) x⟫ ≤ ⟪x, ((expo (n + 1) (drop B.ω fun x => B.Oᵀ x)) ((scalar slow * fun s => B.op e y m + s • 1) - 1.625 • X - ((G * fun x => x • 1) - 1.625 • Y) - ρ • 1) 0) x⟫
  on_goal 1 =>
    rw [e1] at c1; rw [e2] at c2
    --> c1 : … = (… (… - 1.625 • X) 0) x;  c2 : … = (… ((G * fun x => x • 1) - 1.625 • Y) 0) x
    rw [map_sub, map_sub, map_smul] at this
    --> this : … ≤ ⟪x, ((… (… - 1.625 • X) - (expo (n + 1) (drop B.ω fun x => B.Oᵀ x)) ((G * fun x => x • 1) - 1.625 • Y) - ρ • (expo (n + 1) (drop B.ω fun x => B.Oᵀ x)) 1) 0) x⟫
    simp only [Pi.sub_apply, LinearMap.sub_apply, ← c1, ← c2] at this
    --> this : ⟪x, (… 0) x - ((1.625 • X) 0) x - (((G * fun x => x • 1) 0) x - ((1.625 • Y) 0) x) - ((ρ • 1) 0) x⟫ ≤ ⟪x, (… (scalar slow) 0) ((B.op e y m + 0 • 1) x) - (… G 0) ((0 • 1) x) - ((ρ • …) 0) x⟫
    revert this
  --> ⊢ ⟪x, ((scalar slow * fun s => B.op e y m + s • 1) 0) x - ((1.625 • X) 0) x - (((G * fun x => x • 1) 0) x - ((1.625 • Y) 0) x) - ((ρ • 1) 0) x⟫ ≤ ⟪x, ((expo (n + 1) (drop B.ω fun x => B.Oᵀ x)) (scalar slow) 0) ((B.op e y m + 0 • 1) x) - ((expo (n + 1) (drop B.ω fun x => B.Oᵀ x)) G 0) ((0 • 1) x) - ((ρ • (expo (n + 1) (drop B.ω fun x => B.Oᵀ x)) 1) 0) x⟫ → …
  all_goals simp only [G, Pi.sub_apply, Pi.smul_apply, Pi.mul_apply, Pi.one_apply, LinearMap.sub_apply, LinearMap.add_apply, LinearMap.smul_apply, Module.End.mul_apply, Module.End.one_apply,
    scalar_apply, map_smul, zero_smul, LinearMap.zero_apply, add_zero, map_zero, inner_zero_right, inner_add_right, inner_sub_right, inner_smul_right, expo_one hx, total_apply]
  --> ⊢ slow 0 * ⟪x, (B.op e y m) x⟫ - 1.625 * ⟪x, (X 0) x⟫ - (0 - 1.625 * ⟪x, (Y 0) x⟫) - ρ * ⟪x, x⟫ ≤ ⟪x, … ((B.op e y m) x)⟫ - 0 - … → ρ * ⟪x, (grade fun x => 2.625 ^ x) x⟫ ≤ ⟪x, ((expo (n + 1) (drop B.ω fun x => B.Oᵀ x)) (scalar slow) 0) ((B.op e y m) x)⟫ + 999 * ⟪x, (B.op e y m) x⟫ + ⟪x, x⟫
  · have h := key 0 le_rfl x _ (.trans (by
      --> ⊢ ∑ i, B.g i ^ 2 * (slow (0 + B.ω i) ^ 2 / B.ω i) / (b + 2e-3 / (0 + B.ω i)) ≤ (∑ i, B.g i ^ 2 * (slow (0 + B.ω i) ^ 2 / B.ω i) * (0 + B.ω i)) / 2e-3
      rw [sum_div]
      --> ⊢ … ≤ ∑ i, … / 2e-3
      exact sum_le_sum fun i _ => by have := B.ω_pos i; grw [← b0]; exact le_of_eq (by field)) (div_le_div_of_nonneg_right (c := 0.002) (W.moments le_rfl).2 (by positivity)))
    --> h : 1.625 * (⟪x, (X 0) x⟫ - ⟪x, (Y 0) x⟫) ≤ 0.3453125 * k * ((4.11 + 45e-3 * 0) / 2e-3) * ⟪x, (B.op e y m) x⟫ + (0.9975 - ρ + (0.32 - b) * 0) * ⟪x, x⟫
    have L0 := S.nonneg x
    --> L0 : 0 ≤ ⟪x, (B.op e y m) x⟫
    grw [k1] at h
    --> h : … ≤ 0.3453125 * 1.245 * ((4.11 + 45e-3 * 0) / 2e-3) * ⟪x, (B.op e y m) x⟫ + …
    exact fun l => by linarith only [l, h, L0, mul_nonneg (slow_pos le_rfl).le L0, real_inner_self_nonneg (x := x)]
  --> hx : x✝ ∈ quanta n
  --> c1 : … ((B.op e y m + 0 • 1) x✝) = (… (… - 1.625 • (sand B.ω (fun x => B.Oᵀ x) fun i => B.g i • dev m) (scalar slow)) 0) x✝
  --> c2 : … ((0 • 1) x✝) = (… ((G * fun x => x • 1) - 1.625 • (sand B.ω (fun x => B.Oᵀ x) fun i => B.ω i • B.low i) G) 0) x✝
  --> s : ℝ;  s0 : s > 0
  --> ⊢ 0 ≤ slow s * (⟪x, (B.op e y m) x⟫ + s * ⟪x, x⟫) - 1.625 * ⟪x, (X s) x⟫ - (s * (α * slow s / s * ⟪x, (B.op e y m) x⟫ + (b + 25e-4 / s) * ⟪x, x⟫) - 1.625 * ⟪x, (Y s) x⟫) - ρ * ⟪x, x⟫
  have h := key s s0.le x _ (.trans (by
    --> ⊢ ∑ i, B.g i ^ 2 * (slow (s + B.ω i) ^ 2 / B.ω i) / (b + 2e-3 / (s + B.ω i)) ≤ (∑ k, B.g k ^ 2 * ((0.32 + 1 / (s + B.ω k)) ^ 2 / B.ω k)) / b
    rw [sum_div]
    --> ⊢ … ≤ ∑ i, B.g i ^ 2 * ((0.32 + 1 / (s + B.ω i)) ^ 2 / B.ω i) / b
    exact sum_le_sum fun i _ => by have := B.ω_pos i; rw [slow]; gcongr; exact le_add_of_nonneg_right (by positivity)) (div_le_div_of_nonneg_right (W.slow s s0) b0.le))
  --> h : 1.625 * (⟪x, (X s) x⟫ - ⟪x, (Y s) x⟫) ≤ 0.3453125 * k * (0.217 * (0.32 + 1 / s) / b) * ⟪x, (B.op e y m) x⟫ + (0.9975 - ρ + (0.32 - b) * s) * ⟪x, x⟫
  have := S.nonneg x
  --> this : 0 ≤ ⟪x, (B.op e y m) x⟫
  rw [slow]
  --> ⊢ 0 ≤ (0.32 + 1 / s) * (⟪x, (B.op e y m) x⟫ + s * ⟪x, x⟫) - 1.625 * ⟪x, (X s) x⟫ - (s * (α * (0.32 + 1 / s) / s * ⟪x, (B.op e y m) x⟫ + (b + 25e-4 / s) * ⟪x, x⟫) - 1.625 * ⟪x, (Y s) x⟫) - ρ * ⟪x, x⟫
  linear_combination (norm := (apply le_of_eq; field)) h + (0.32 + 1 / s) * ⟪x, 𝔏 x⟫ * h1

theorem young' (H : Budget k α b ρ) {z} (z0 : 0 < z) (hz : 0.125 * z ≤ ρ - 0.451 ∧ 0.678 * z ≤ ρ ∧ 0.78 * z ≤ 2.625 * ρ - 1) (hx : x ∈ quanta n) (hr : r ∈ quanta n) (h : y * ⟪vac 1 1, x⟫ = 0)
    (hc : ⟪r, B.total n (grade subsets⁻¹ r)⟫ ≤ c ^ 2) : ⟪x, r⟫ ^ 2 ≤ c ^ 2 / z * (1.004 * (⟪x, 𝔏 x⟫ + ⟪vac 1 1, x⟫ ^ 2 / 3000)) := by
  have M := @expo_scalar K (n + 1) B.ω (B.Oᵀ ·) slow
  --> M : ∀ (F : ℕ → ℝ) (s : ℝ) (x y : Fock K), ⟪y, ((expo (n + 1) (drop B.ω fun x => B.Oᵀ x)) (scalar slow) s) x⟫ = ⟪x, ((expo (n + 1) (drop B.ω fun x => B.Oᵀ x)) (scalar slow) s) y⟫ ∧ (grade F) (((expo (n + 1) (drop B.ω fun x => B.Oᵀ x)) (scalar slow) s) x) = ((expo (n + 1) (drop B.ω fun x => B.Oᵀ x)) (scalar slow) s) ((grade F) x)
  have sy : (B.total n).IsSymmetric := fun x y => by rw [real_inner_comm]; /-> S : B.Stiff k e y✝ m δ;  hx : x✝ ∈ quanta n;  h : y✝ * ⟪vac 1 1, x✝⟫ = 0;  y : Fock K  ⊢ ⟪y, (B.total n) x⟫ = ⟪x, (B.total n) y⟫ -/ simp only [total_apply, inner_add_right, inner_smul_right, (M 0 0 x y).1, real_inner_comm x y]
  have com (F x) : grade F (B.total n x) = B.total n (grade F x) := by simp only [total_apply, map_add, map_smul, (M F 0 x x).2]
  have mem {x} (h : x ∈ quanta n) : B.total n x ∈ quanta n := by rw [mem_quanta, com, mem_quanta.1 h, map_zero]
  have p n : 0 < subsets n := lt_max_of_lt_left (by positivity)
  refine sq_le_of_forall fun t => ?_
  --> t : ℝ
  --> ⊢ 2 * (t * ⟪x, r⟫) ≤ 1.004 * (⟪x, (B.op e y m) x⟫ + ⟪vac 1 1, x⟫ ^ 2 / 3000) + t * (t * (c ^ 2 / z))
  have := lyapunov (quanta n) (𝔏 + (55e-5 : ℝ) • grade (Pi.single 0 1)) _ (grade (z • subsets)) (B.total n ∘ₗ grade (z⁻¹ • subsets⁻¹))
    (.add (fun _ _ => op_symm) (.smul rfl fun _ _ => grade_symm)) sy (fun _ _ => grade_symm) (fun x y => by simp only [LinearMap.comp_apply]; /-> S : B.Stiff k e y✝ m δ;  hx : x✝ ∈ quanta n;  h : y✝ * ⟪vac 1 1, x✝⟫ = 0;  y : Fock K  ⊢ ⟪(B.total n) ((grade (z⁻¹ • subsets⁻¹)) x), y⟫ = ⟪x, (B.total n) ((grade (z⁻¹ • subsets⁻¹)) y)⟫ -/ rw [sy, grade_symm, com])
    (fun _ h => ⟨mem h, mem (quanta_grade h)⟩) (fun x => ?_) (fun x => ?_) (grade_nonneg fun n => (mul_pos z0 (p n)).le) (fun x hx => ?_) hx (Submodule.smul_mem _ t hr)
  --> this : 2 * ⟪x, t • r⟫ ≤ ⟪x, (B.op e y m + 55e-5 • grade (Pi.single 0 1)) x⟫ + ⟪t • r, (B.total n ∘ₗ grade (z⁻¹ • subsets⁻¹)) (t • r)⟫
  · simp only [LinearMap.add_apply, LinearMap.smul_apply, LinearMap.comp_apply, map_smul, inner_add_right, inner_smul_right, real_inner_smul_left] at this
    --> this : 2 * (t * ⟪x, r⟫) ≤ ⟪x, (B.op e y m) x⟫ + 55e-5 * ⟪x, (grade (Pi.single 0 1)) x⟫ + t * (z⁻¹ * (t * ⟪r, (B.total n) ((grade subsets⁻¹) r)⟫))
    grw [mul_left_comm t, ← mul_assoc t, ← sq, hc, inner_grade_zero, S.odd_le W H.1 rfl x h] at this
    --> this : 2 * (t * ⟪x, r⟫) ≤ ⟪x, (B.op e y m) x⟫ + 55e-5 * ((⟪vac 1 1, x⟫ ^ 2 + (14 * ⟪x, (B.op e y m) x⟫ + ⟪vac 1 1, x⟫ ^ 2 / 10)) / 2) + z⁻¹ * (t ^ 2 * c ^ 2)
    linear_combination this + 15e-5 * S.nonneg x + (1.004 / 3000 - 3025e-7) * sq_nonneg ⟪vac 1 1, x⟫
  --> hx : x✝ ∈ quanta n;  h : y * ⟪vac 1 1, x✝⟫ = 0
  --> ⊢ (grade (z • subsets)) ((B.total n ∘ₗ grade (z⁻¹ • subsets⁻¹)) x) = (B.total n) x
  · rw [LinearMap.comp_apply, com]
    --> ⊢ (B.total n) ((grade (z • subsets)) ((grade (z⁻¹ • subsets⁻¹)) x)) = (B.total n) x
    exact congrArg _ (ent_ext fun q => by have := p q.2.degree; simp only [ent_grade, Pi.smul_apply, Pi.inv_apply, smul_eq_mul]; /-> q : Bool × (Fin K →₀ ℕ);  this : 0 < subsets (Finsupp.degree q.2)  ⊢ z * subsets (Finsupp.degree q.2) * (z⁻¹ * (subsets (Finsupp.degree q.2))⁻¹ * (ent q) x) = (ent q) x -/ field)
  --> hx : x✝ ∈ quanta n;  h : y * ⟪vac 1 1, x✝⟫ = 0  ⊢ ⟪x, x⟫ ≤ ⟪x, (B.total n) x⟫
  · have l s (h : 0 ≤ s) (x : Fock K) : 0 ≤ ⟪x, scalar slow s x⟫ := (mul_nonneg (slow_pos h).le real_inner_self_nonneg).trans_eq (inner_smul_right ..).symm
    grw [total_apply, inner_add_right, inner_smul_right, ← Pos.le_expo (l · ·.le) B.ω_pos, ← l 0 le_rfl]
    --> ⊢ ⟪x, x⟫ ≤ 0 + 999 * ⟪x, x⟫
    linarith only [real_inner_self_nonneg (x := x)]
  --> hx✝ : x✝ ∈ quanta n;  h : y * ⟪vac 1 1, x✝⟫ = 0
  --> ⊢ ⟪x, (grade (z • subsets)) x⟫ ≤ ⟪x, (B.total n) ((B.op e y m + 55e-5 • grade (Pi.single 0 1)) x)⟫
  refine (grade_mono (G := ρ • (2.625 ^ ·) - 1 + (0.549626 : ℝ) • Pi.single 0 1) (fun n => ?_) x).trans ?_
  --> hx✝ : x✝ ∈ quanta n✝;  hr : r ∈ quanta n✝;  hc : ⟪r, (B.total n✝) ((grade subsets⁻¹) r)⟫ ≤ c ^ 2
  --> M : ∀ (F : ℕ → ℝ) (s : ℝ) (x y : Fock K), ⟪y, ((expo (n✝ + 1) (drop B.ω fun x => B.Oᵀ x)) (scalar slow) s) x⟫ = ⟪x, ((expo (n✝ + 1) (drop B.ω fun x => B.Oᵀ x)) (scalar slow) s) y⟫ ∧ (grade F) (((expo (n✝ + 1) (drop B.ω fun x => B.Oᵀ x)) (scalar slow) s) x) = ((expo (n✝ + 1) (drop B.ω fun x => B.Oᵀ x)) (scalar slow) s) ((grade F) x)
  --> sy : LinearMap.IsSymmetric (B.total n✝)
  --> com : ∀ (F : ℕ → ℝ) (x : Fock K), (grade F) ((B.total n✝) x) = (B.total n✝) ((grade F) x)
  --> mem : ∀ {x : Fock K}, x ∈ quanta n✝ → (B.total n✝) x ∈ quanta n✝;  hx : x ∈ quanta n✝
  --> ⊢ (z • subsets) n ≤ ((ρ • fun x => 2.625 ^ x) - 1 + 0.549626 • Pi.single 0 1) n
  · obtain _ | n := n
    --> hr : r ∈ quanta n;  hc : ⟪r, (B.total n) ((grade subsets⁻¹) r)⟫ ≤ c ^ 2
    --> M : ∀ (F : ℕ → ℝ) (s : ℝ) (x y : Fock K), ⟪y, ((expo (n + 1) (drop B.ω fun x => B.Oᵀ x)) (scalar slow) s) x⟫ = ⟪x, ((expo (n + 1) (drop B.ω fun x => B.Oᵀ x)) (scalar slow) s) y⟫ ∧ (grade F) (((expo (n + 1) (drop B.ω fun x => B.Oᵀ x)) (scalar slow) s) x) = ((expo (n + 1) (drop B.ω fun x => B.Oᵀ x)) (scalar slow) s) ((grade F) x)
    --> sy : LinearMap.IsSymmetric (B.total n)
    --> com : ∀ (F : ℕ → ℝ) (x : Fock K), (grade F) ((B.total n) x) = (B.total n) ((grade F) x)
    --> mem : ∀ {x : Fock K}, x ∈ quanta n → (B.total n) x ∈ quanta n;  hx : x ∈ quanta n
    --> ⊢ (z • subsets) 0 ≤ ((ρ • fun x => 2.625 ^ x) - 1 + 0.549626 • Pi.single 0 1) 0
    · norm_num [subsets]; /-> ⊢ z * (1 / 8) ≤ ρ - 1 + 274813 / 500000 -/ linarith only [hz]
    --> ⊢ (z • subsets) (n + 1) ≤ ((ρ • fun x => 2.625 ^ x) - 1 + 0.549626 • Pi.single 0 1) (n + 1)
    have : (1 : ℝ) ≤ 2.625 ^ n := one_le_pow₀ (by norm_num)
    rw [Pi.smul_apply, subsets, pow_succ, max_eq_right (by linarith)]
    --> ⊢ z • (0.678 * (2.625 ^ n * 2.625) - 1) ≤ ((ρ • fun x => 2.625 ^ x) - 1 + 0.549626 • Pi.single 0 1) (n + 1)
    simp [pow_succ]; /-> ⊢ z * (0.678 * (2.625 ^ n * 2.625) - 1) ≤ ρ * (2.625 ^ n * 2.625) - 1 -/ nlinarith only [hz, this]
  --> ⊢ ⟪x, (grade ((ρ • fun x => 2.625 ^ x) - 1 + 0.549626 • Pi.single 0 1)) x⟫ ≤ …
  simp only [map_add, map_sub, map_smul, LinearMap.add_apply, LinearMap.sub_apply, LinearMap.smul_apply, total_apply (x := grade _ _), expo_vac, scalar_apply, slow, grade_one, inner_add_right, inner_sub_right, inner_smul_right]
  --> ⊢ ρ * ⟪x, (grade fun x => 2.625 ^ x) x⟫ - ⟪x, x⟫ + 0.549626 * ⟪x, (grade (Pi.single 0 1)) x⟫ ≤ ⟪x, (B.total n) ((B.op e y m) x)⟫ + 55e-5 * ((0.32 + 1 / 0) * ⟪x, (grade (Pi.single 0 1)) x⟫ + 999 * ⟪x, (grade (Pi.single 0 1)) x⟫)
  linear_combination S.virial' W H hx

end Stiff

/-- Diagonal weights, in any basis in which `Ω⁻¹ ≤ diag w`. -/
theorem Weak.le_of_mult (W : B.Weak 4) (c0 : 0 ≤ c) (w0 : ∀ k, 0 < w k) (hw : ∀ z : Fin K → ℝ, ∑ k, z k ^ 2 / w k ≤ z ⬝ᵥ of B.Ω *ᵥ z) {f H} (hH : Harmonic H) (f1 : ∀ n, 1 ≤ f n)
    (hf : ∀ n : Fin K →₀ ℕ, ∑ k, gain w H n k + 1000 ≤ subsets n.degree * f n) (hc : ⟪r, mult f r⟫ ≤ c ^ 2) : B.Le r c := by
  refine ⟨le_of_sq_le_sq (by grw [← hc, ← mult_mono f1, ← real_inner_self_eq_norm_sq]; exact congr(⟪r, $(grade_one.symm.trans grade_eq)⟫).le) c0, fun {k e y m δ} k1 S x h => ?_⟩
  --> k e y m δ : ℝ;  k1 : 1 ≤ k;  S : B.Stiff (stiff k) e y m δ;  x : Fock K;  h : y * ⟪vac 1 1, x⟫ = 0
  --> ⊢ |⟪x, r⟫| ≤ c * (k * √(⟪x, (B.op e y m) x⟫ + ⟪vac 1 1, x⟫ ^ 2 / 3000))
  obtain ⟨⟨n, hx, hr⟩, _⟩ := ((eventually_quanta x).and (eventually_quanta r)).exists, S.nonneg x
  --> x✝ : 0 ≤ ⟪x, (B.op e y m) x⟫;  n : ℕ;  hx : x ∈ quanta n;  hr : r ∈ quanta n
  have p n : 0 < subsets n := lt_max_of_lt_left (by positivity)
  have d k := inv_pos.2 (w0 k)
  --> d : ∀ (k : Fin K), 0 < (w k)⁻¹
  replace hc : ⟪r, B.total n (grade subsets⁻¹ r)⟫ ≤ c ^ 2 := by
    grw [← hc, total_apply, ← show (fun n => √(subsets⁻¹ n)) * (fun n => √(subsets⁻¹ n)) = subsets⁻¹ from funext fun n => mul_self_sqrt (inv_pos.2 (p n)).le, ← grade_grade,
      ← (expo_scalar _ _ _ _ 0).2, inner_add_right, inner_smul_right, ← grade_symm, ← grade_symm (x := r), expo_le d hw, expo_mult]
    --> ⊢ ⟪(grade fun n => √(subsets⁻¹ n)) r, (mult fun m => (expo (n + 1) (pick fun k => (w k)⁻¹)) (fun x => Boson.slow x.1) (0, m)) ((grade fun n => √(subsets⁻¹ n)) r)⟫ + 999 * ⟪(grade fun n => √(subsets⁻¹ n)) r, (grade fun n => √(subsets⁻¹ n)) r⟫ ≤ ⟪r, (mult f) r⟫
    refine hasSum_le (fun q => ?_) ((hasSum_mult ..).add ((hasSum_ent ..).mul_left _)) (hasSum_mult ..)
    --> q : Bool × (Fin K →₀ ℕ)
    --> ⊢ … (fun x => Boson.slow x.1) (0, q.2) * (fact q.2 * (ent q) ((grade fun n => √(subsets⁻¹ n)) r) ^ 2) + 999 * (fact q.2 * ((ent q) ((grade fun n => √(subsets⁻¹ n)) r) * (ent q) ((grade fun n => √(subsets⁻¹ n)) r))) ≤ f q.2 * (fact q.2 * (ent q) r ^ 2)
    obtain ⟨_, p⟩ := fact_pos q.2, p q.2.degree
    --> x✝ : 0 < fact q.2;  p : 0 < subsets (Finsupp.degree q.2)
    grw [hH.le w0, ← (inv_mul_le_iff₀ p).2 (hf q.2), ← sq, ent_grade, mul_pow, Pi.inv_apply, sq_sqrt (by positivity), ← sub_nonneg]
    --> ⊢ 0 ≤ (subsets (Finsupp.degree q.2))⁻¹ * (∑ k, gain w H q.2 k + 1000) * (fact q.2 * (ent q) r ^ 2) - ((∑ k, gain w H q.2 k + 0.32) * (fact q.2 * ((subsets (Finsupp.degree q.2))⁻¹ * (ent q) r ^ 2)) + 999 * (fact q.2 * ((subsets (Finsupp.degree q.2))⁻¹ * (ent q) r ^ 2)))
    ring_nf; /-> ⊢ 0 ≤ (subsets (Finsupp.degree q.2))⁻¹ * fact q.2 * (ent q) r ^ 2 * (17 / 25) -/ positivity
  refine abs_le_of_sq_le_sq ?_ (by positivity)
  --> ⊢ ⟪x, r⟫ ^ 2 ≤ (c * (k * √(⟪x, (B.op e y m) x⟫ + ⟪vac 1 1, x⟫ ^ 2 / 3000))) ^ 2
  rw [mul_pow, mul_pow, sq_sqrt (by positivity)]
  --> ⊢ ⟪x, r⟫ ^ 2 ≤ c ^ 2 * (k ^ 2 * (⟪x, (B.op e y m) x⟫ + ⟪vac 1 1, x⟫ ^ 2 / 3000))
  unfold stiff at S
  --> S : B.Stiff (if k < 1.6 then 1 else 1.245) e y m δ
  split_ifs at S with l
  --> l : k < 1.6;  S : B.Stiff 1 e y m δ
  on_goal 1 => grw [← k1, S.young' (α := 0.703) (b := 0.2524) (ρ := 0.6816) (z := 1.004) W (by norm_num [Budget]) (by norm_num) (by norm_num) hx hr h hc]
  on_goal 2 => grw [← not_lt.1 l, S.young' (α := 0.565) (b := 0.215) (ρ := 0.508) (z := 1.004 / 2.56) W (by norm_num [Budget]) (by norm_num) (by norm_num) hx hr h hc]
  --> ⊢ c ^ 2 / 1.004 * (1.004 * …) ≤ c ^ 2 * (1 ^ 2 * (⟪x, (B.op e y m) x⟫ + ⟪vac 1 1, x⟫ ^ 2 / 3000))
  all_goals exact le_of_eq (by ring)

end

end QSK.Boson.Modes
end

section -- Soft.Continuum
/-! The model in continuous time: its ground state, its field inequalities, and Dyson's identity for its responses. -/

namespace QSK.Boson

noncomputable section

open Chain Filter Topology RealInnerProductSpace Real Matrix

variable {K : ℕ} {B : Modes K} {E V : Type} [NormedAddCommGroup E] [InnerProductSpace ℝ E] [NormedAddCommGroup V] [InnerProductSpace ℝ V]
  {U : Ultrafilter ℝ} {k h m P e y s M : ℝ}

theorem pressure_taylor {N} [NeZero N] {a χ} {D : ZMod N → ℝ} (a0 : 0 < a) (H : ∀ h, susc a D h ≤ χ) (h s) :
    pressure a D (h + s) ≤ pressure a D h + s * mag a D h + χ / 2 * s ^ 2 := by
  have d (s t : ℝ) := (hasDerivAt_mul_const (x := t) s).const_add h
  --> d : ∀ (s t : ℝ), HasDerivAt (fun x => h + x * s) s t
  have h1 (s) := le_add_of_deriv_le (c := s ^ 2 * χ) fun t _ => ⟨_, ((hasDerivAt_mag a0 D _).comp t (d s t)).const_mul s, by linear_combination s ^ 2 * H (h + t * s)⟩
  --> h1 : ∀ (s : ℝ), s * (mag a D ∘ fun x => h + x * s) 1 ≤ s * (mag a D ∘ fun x => h + x * s) 0 + s ^ 2 * χ
  simp only [Function.comp_apply, one_mul, zero_mul, add_zero] at h1
  --> h1 : ∀ (s : ℝ), s * mag a D (h + s) ≤ s * mag a D h + s ^ 2 * χ
  have := le_add_of_deriv_le (c := s * mag a D h) fun t ht => ⟨_, ((hasDerivAt_pressure a0 D _).comp t (d s t)).fun_sub ((hasDerivAt_pow 2 t).const_mul (χ / 2 * s ^ 2)),
    ht.1.eq_or_lt.elim (by simp [← ·, mul_comm]) fun t0 => le_of_mul_le_mul_left (by linear_combination h1 (t * s)) t0⟩
  --> this : (pressure a D ∘ fun x => h + x * s) 1 - χ / 2 * s ^ 2 * 1 ^ 2 ≤ (pressure a D ∘ fun x => h + x * s) 0 - χ / 2 * s ^ 2 * 0 ^ 2 + s * mag a D h
  simpa using this

instance curry_neBot : (Filter.curry U atTop : Filter (ℝ × ℕ)).NeBot :=
  ⟨fun h => let ⟨_, h⟩ := (eventually_curry_iff.1 (eventually_false_iff_eq_bot.2 h)).exists; h.exists.elim fun _ => id⟩

namespace Modes

def Soft (B : Modes K) (k : ℝ) : Prop := 1 ≤ k ∧ k ≤ 4.25 ∧ ∀ᶠ p in fine, ∀ h, susc p.1 (B.circ p) h ≤ 1.7 * stiff k

theorem Soft.le (S : B.Soft k) : ∀ᶠ p in fine, ∀ h, susc p.1 (B.circ p) h ≤ 1.7 * k := S.2.2.mono fun _ h _ => by grw [h, (stiff_mem S.1).2]

theorem Weak.soft' (W : B.Weak M) (k0 : 1.6 ≤ k) (k1 : k ≤ 4.25) : B.Soft k := ⟨by linarith, k1, by
  --> ⊢ ∀ᶠ (p : ℝ × ℕ) in fine, ∀ (h : ℝ), susc p.1 (B.circ p) h ≤ 1.7 * stiff k
  filter_upwards [tendsto_fine_fst.eventually B.eventually_small, ((tendsto_dot_bare B).const_sub B.c).eventually_le_const (W.lap.trans_lt (c := 0.5274) (by norm_num))] with p ha l h
  --> p : ℝ × ℕ;  ha : B.Small p.1;  l : B.c - dot p.1 (corr p.1 0 0) (B.circ p) ≤ 0.5274;  h : ℝ
  have hD := ha.bath.ferro (p.2 + 1)
  --> hD : Ferro p.1 (wrap (p.2 + 1) (B.ker p.1))
  have := hD.susc_mul_le h
  --> this : susc p.1 (wrap (p.2 + 1) (B.ker p.1)) h * (1 - mass p.1 (wrap (p.2 + 1) (B.ker p.1)) + dot p.1 (corr p.1 0 0) (wrap (p.2 + 1) (B.ker p.1))) ≤ 1
  have h0 := hD.susc_pos h
  --> h0 : 0 < susc p.1 (wrap (p.2 + 1) (B.ker p.1)) h
  rw [ha.mass_eq] at this
  --> this : susc p.1 (wrap (p.2 + 1) (B.ker p.1)) h * (1 - B.c + dot p.1 (corr p.1 0 0) (wrap (p.2 + 1) (B.ker p.1))) ≤ 1
  rw [stiff, if_neg k0.not_gt]
  --> ⊢ susc p.1 (B.circ p) h ≤ 1.7 * 1.245
  nlinarith only [this, h0, l]⟩

theorem Weak.soft (W : B.Weak M) : B.Soft 4.25 := W.soft' (by norm_num) le_rfl

theorem curry_le_fine (hU : ↑U ≤ 𝓝[>] (0 : ℝ)) : .curry U atTop ≤ fine := fun _ h => hU h

variable {J : Fock K →ₗᵢ[ℝ] E} {I : Fock K →ₗᵢ[ℝ] V} {ι : V →ₗᵢ[ℝ] E} {A : E →L[ℝ] E} {ext : (Fock K →ₗ[ℝ] Fock K) → V →ₗ[ℝ] E} {z : V → ℕ → Fock K} {ψ : V}

theorem Weakly.field {T ψ} (W : B.Weakly U h m P T J A ψ) (hU : ↑U ≤ 𝓝[>] (0 : ℝ)) (S : B.Soft k) (γ s x) :
    s * ⟪x, Boson.dev m x - γ • lad 1 B.v x⟫ ≤ ⟪x, B.op (P + B.c * m ^ 2 / 2) (h + B.c * m) m x⟫ +
      ((0.85 * stiff k * (1 - γ * B.c) ^ 2 + B.c / 2 * γ ^ 2) * s ^ 2 + s * ((1 - γ * B.c) * ⟪ψ, A ψ⟫)) * ⟪x, x⟫ := by
  obtain ⟨_, _, _, P', _, _, _, W'⟩ := B.exists_weakly hU (h + (1 - γ * B.c) * s) (m + γ * s)
  --> w✝⁴ : NormedAddCommGroup w✝⁵;  w✝³ : InnerProductSpace ℝ w✝⁵;  P' : ℝ;  w✝² : Fock K →ₗᵢ[ℝ] w✝⁵
  --> w✝¹ : w✝⁵ →L[ℝ] w✝⁵;  w✝ : w✝⁵
  --> W' : B.Weakly U (h + (1 - γ * B.c) * s) (m + γ * s) P' (B.op (P' + B.c * (m + γ * s) ^ 2 / 2) (h + (1 - γ * B.c) * s + B.c * (m + γ * s)) (m + γ * s)) w✝² w✝¹ w✝
  have h1 := le_of_tendsto_of_tendsto W'.pressure ((W.pressure.add (((W.mag.add_const m).congr fun _ => sub_add_cancel ..).const_mul _)).add_const _) <|
    ((S.2.2.and (tendsto_fine_fst.eventually self_mem_nhdsWithin)).filter_mono (curry_le_fine hU)).mono fun _ h => pressure_taylor h.2 h.1 ..
  --> h1 : P' ≤ P + (1 - γ * B.c) * s * (⟪ψ, A ψ⟫ + m) + 1.7 * stiff k / 2 * ((1 - γ * B.c) * s) ^ 2
  have h2 := W'.nonneg x
  --> h2 : 0 ≤ ⟪x, (B.op (P' + B.c * (m + γ * s) ^ 2 / 2) (h + (1 - γ * B.c) * s + B.c * (m + γ * s)) (m + γ * s)) x⟫
  rw [show h + (1 - γ * B.c) * s + B.c * (m + γ * s) = h + B.c * m + s by ring, op_shift (e := P + B.c * m ^ 2 / 2)] at h2
  --> h2 : 0 ≤ ⟪x, (B.op (P + B.c * m ^ 2 / 2) (h + B.c * m) m) x + (P' + B.c * (m + γ * s) ^ 2 / 2 - (P + B.c * m ^ 2 / 2) - s * m) • x - s • (Boson.dev m) x + (γ * s) • (lad 1 B.v) x⟫
  simp only [inner_add_right, inner_sub_right, inner_smul_right] at h2 ⊢
  --> h2 : 0 ≤ ⟪x, …⟫ + … * ⟪x, x⟫ - s * ⟪x, (Boson.dev m) x⟫ + γ * s * ⟪x, (lad 1 B.v) x⟫
  --> ⊢ s * (⟪x, (Boson.dev m) x⟫ - γ * ⟪x, (lad 1 B.v) x⟫) ≤ …
  linear_combination h2 + mul_le_mul_of_nonneg_right h1 (real_inner_self_nonneg (x := x))

structure Domain (B : Modes K) (U h P e y m) (J : Fock K →ₗᵢ[ℝ] E) (I A) (ι : V →ₗᵢ[ℝ] E) (ext z) (ψ : V) : Prop
    extends B.Weakly U h m P (B.op e y m) J A (ι ψ), Closure J (B.op e y m) I ι ext z where
  m1 : |m| ≤ 1
  zero : ext (B.op e y m) ψ = 0

namespace Domain

variable (D : B.Domain U h P e y m J I A ι ext z ψ)

theorem inner {x y : ℕ → Fock K} {x₀ y₀} (hx : Tendsto (J <| x ·) atTop (𝓝 x₀)) (hy : Tendsto (J <| y ·) atTop (𝓝 y₀)) :
    Tendsto (fun n => ⟪x n, y n⟫) atTop (𝓝 ⟪x₀, y₀⟫) := (hx.inner hy).congr fun _ => J.inner_map_map ..

include D

theorem to_op (v) : Tendsto (J <| B.op e y m <| z v ·) atTop (𝓝 (ext (B.op e y m) v)) := D.tendsto (rel_self D.nonneg).2 v

theorem to_lad (hs : s ^ 2 = 1) (u v) : Tendsto (J <| lad s u <| z v ·) atTop (𝓝 (ext (lad s u) v)) := D.tendsto (rel_lad D.m1 D.nonneg hs u) v

theorem to_dev (v) : Tendsto (J <| Boson.dev m <| z v ·) atTop (𝓝 (A (ι v))) := ((A.continuous.tendsto _).comp (D.approx v)).congr fun _ => D.dev _

theorem adjoint {S : Fock K → Fock K} {f : V → E} (h : ∀ v, Tendsto (J <| S <| z v ·) atTop (𝓝 (f v))) (e : ∀ y x, ⟪S x, y⟫ = s * ⟪x, S y⟫) (v w) :
    ⟪ι v, f w⟫ = s * ⟪ι w, f v⟫ := tendsto_nhds_unique (inner (D.approx v) (h w)) (((inner (D.approx w) (h v)).const_mul s).congr fun _ => by rw [← e, real_inner_comm])

theorem symm_op (v w) : ⟪ι v, ext (B.op e y m) w⟫ = ⟪ι w, ext (B.op e y m) v⟫ := (D.adjoint D.to_op (fun _ _ => by rw [one_mul, op_symm]) v w).trans (one_mul _)

theorem symm_dev (v w) : ⟪ι v, A (ι w)⟫ = ⟪ι w, A (ι v)⟫ := (D.adjoint D.to_dev (fun _ _ => by rw [one_mul, dev_symm]) v w).trans (one_mul _)

theorem ladder {u w} {a b : ℝ} (hs : s ^ 2 = 1) (h : of B.Ω *ᵥ u = a • B.v + b • w) : ∃ p, ι p = ext (lad s u) ψ ∧
    ext (B.op e y m) p = a • ext (lad (-s) B.v) ψ + b • ext (lad (-s) w) ψ - ((1 - s) * B.v ⬝ᵥ u) • A (ι ψ) := D.solve fun x => by
  --> ⊢ ⟪(ext (lad s u)) ψ, J ((B.op e y m) x)⟫ = ⟪a • (ext (lad (-s) B.v)) ψ + b • (ext (lad (-s) w)) ψ - ((1 - s) * B.v ⬝ᵥ u) • A (ι ψ), J x⟫
  have h1 {s} (hs : s ^ 2 = 1) (u x) : ⟪ext (lad s u) ψ, J x⟫ = s * ⟪ι ψ, J (lad s u x)⟫ := by
    rw [real_inner_comm, ← D.lift, D.adjoint (D.to_lad hs u) (inner_lad hs u), D.agree (rel_lad D.m1 D.nonneg hs u)]
  have h2 := D.eigen (lad s u x)
  --> h2 : ⟪ι ψ, J ((B.op e y m) ((lad s u) x))⟫ = ⟪0, J ((lad s u) x)⟫
  have h3 := D.symm_dev (I x) ψ
  --> h3 : ⟪ι (I x), A (ι ψ)⟫ = ⟪ι ψ, A (ι (I x))⟫
  rw [real_inner_comm, D.lift, D.dev] at h3
  --> h3 : ⟪A (ι ψ), J x⟫ = ⟪ι ψ, J ((dev m) x)⟫
  simp only [op_lad h, map_add, map_sub, map_smul, inner_add_right, inner_sub_right, inner_smul_right, inner_zero_left] at h2
  --> h2 : ⟪ι ψ, J ((lad s u) ((B.op e y m) x))⟫ + a * ⟪ι ψ, J ((lad (-s) B.v) x)⟫ + b * ⟪ι ψ, J ((lad (-s) w) x)⟫ - (1 - s) * B.v ⬝ᵥ u * ⟪ι ψ, J ((dev m) x)⟫ = 0
  simp only [inner_add_left, inner_sub_left, real_inner_smul_left, h1 hs, h1 ((neg_sq s).trans hs), h3]
  --> ⊢ s * ⟪ι ψ, J ((lad s u) ((B.op e y m) x))⟫ = a * (-s * ⟪ι ψ, J ((lad (-s) B.v) x)⟫) + b * (-s * ⟪ι ψ, J ((lad (-s) w) x)⟫) - (1 - s) * B.v ⬝ᵥ u * ⟪ι ψ, J ((dev m) x)⟫
  linear_combination s * h2 - B.v ⬝ᵥ u * ⟪ι ψ, J (Boson.dev m x)⟫ * hs

theorem dyson {L S : LinearMap.BilinForm ℝ V} {γ ω : ℝ} (hL : ∀ v w, L v w = ⟪ι v, ext (B.op e y m) w⟫)
    (hS : ∀ v w, S v w = ⟪ι v, A (ι w) - γ • ext (lad 1 B.v) w⟫) (ω0 : 0 ≤ ω) :
    ∃ G, Tendsto (fun p => level p.1 (corr p.1 (B.circ p) h) ω) (.curry U atTop) (𝓝 G) ∧ Response L S ψ ω ((1 - γ * B.hat ω) ^ 2 * G + γ ^ 2 * B.hat ω) := by
  obtain ⟨_, _, hX, hX', f1, f2, H⟩ := D.resp ω ω0
  --> w✝¹ w✝ : E;  hX : ⟪w✝¹, ι ψ⟫ = 0;  hX' : ⟪w✝, ι ψ⟫ = 0
  --> f1 : Solves J (B.op e y m) w✝¹ (A (ι ψ) - ⟪ι ψ, A (ι ψ)⟫ • ι ψ + ω • w✝)
  --> f2 : Solves J (B.op e y m) w✝ (-ω • w✝¹)
  --> H : Tendsto (fun p => level p.1 (corr p.1 (B.circ p) h) ω) ((↑U).curry atTop) (𝓝 (2 * ⟪w✝¹, A (ι ψ) - ⟪ι ψ, A (ι ψ)⟫ • ι ψ⟫))
  obtain ⟨⟨X, rfl, e1⟩, X', rfl, e2⟩ := D.solve f1, D.solve f2
  --> X : V;  hX : ⟪ι X, ι ψ⟫ = 0
  --> H : Tendsto … ((↑U).curry atTop) (𝓝 (2 * ⟪ι X, A (ι ψ) - ⟪ι ψ, A (ι ψ)⟫ • ι ψ⟫));  X' : V
  --> e2 : (ext (B.op e y m)) X' = -ω • ι X;  hX' : ⟪ι X', ι ψ⟫ = 0
  --> e1 : (ext (B.op e y m)) X = A (ι ψ) - ⟪ι ψ, A (ι ψ)⟫ • ι ψ + ω • ι X'
  --> f1 : Solves J (B.op e y m) (ι X) (A (ι ψ) - ⟪ι ψ, A (ι ψ)⟫ • ι ψ + ω • ι X')
  --> f2 : Solves J (B.op e y m) (ι X') (-ω • ι X)
  obtain ⟨u, u', f3, f4, hu⟩ := B.exists_response ω
  --> u u' : Fin K → ℝ;  f3 : of B.Ω *ᵥ u = B.v + ω • u';  f4 : of B.Ω *ᵥ u' = -ω • u
  --> hu : 2 * u ⬝ᵥ B.v = B.hat ω
  obtain ⟨p, hp, e3⟩ := D.ladder neg_one_sq (f3.trans congr($(one_smul ℝ B.v) + ω • u').symm)
  --> p : V;  hp : ι p = (ext (lad (-1) u)) ψ
  --> e3 : (ext (B.op e y m)) p = 1 • (ext (lad (- -1) B.v)) ψ + ω • (ext (lad (- -1) u')) ψ - ((1 - -1) * B.v ⬝ᵥ u) • A (ι ψ)
  obtain ⟨q, hq, e4⟩ := D.ladder (a := 0) (b := -ω) (w := u) (one_pow 2) (f4.trans (by rw [zero_smul, zero_add]))
  --> q : V;  hq : ι q = (ext (lad 1 u')) ψ
  --> e4 : (ext (B.op e y m)) q = 0 • (ext (lad (-1) B.v)) ψ + -ω • (ext (lad (-1) u)) ψ - ((1 - 1) * B.v ⬝ᵥ u') • A (ι ψ)
  have t := hp ▸ D.to_lad neg_one_sq u ψ
  --> t : Tendsto (fun x => J ((lad (-1) u) (z ψ x))) atTop (𝓝 (ι p))
  have h1 : ⟪ι p, ι ψ⟫ = 0 := tendsto_nhds_unique (inner t (D.approx ψ)) (by simp only [inner_lad_self, tendsto_const_nhds])
  have h2 : ⟪ι p, A (ι ψ)⟫ = 0 := tendsto_nhds_unique (inner t (D.to_dev ψ)) (by simp only [inner_lad_dev, tendsto_const_nhds])
  have h3 := tendsto_nhds_unique (inner t (D.to_lad (one_pow 2) B.v ψ)) ((((D.approx ψ).norm.pow 2).const_mul (u ⬝ᵥ B.v)).congr fun _ => by
    --> ⊢ u ⬝ᵥ B.v * ‖J (z ψ x✝)‖ ^ 2 = ⟪(lad (-1) u) (z ψ x✝), (lad 1 B.v) (z ψ x✝)⟫
    rw [inner_lads, J.norm_map, dotProduct_comm])
  --> h3 : ⟪ι p, (ext (lad 1 B.v)) ψ⟫ = u ⬝ᵥ B.v * ‖ι ψ‖ ^ 2
  have h4 := congr($(D.symm_op X p) - $(D.symm_op X' q))
  --> h4 : ⟪ι X, (ext (B.op e y m)) p⟫ - ⟪ι X', (ext (B.op e y m)) q⟫ = ⟪ι p, (ext (B.op e y m)) X⟫ - ⟪ι q, (ext (B.op e y m)) X'⟫
  refine ⟨_, H, (1 - γ * B.hat ω) • X - γ • p, (1 - γ * B.hat ω) • X' - γ • (q - ⟪ψ, q⟫ • ψ), ?_⟩
  simp only [hL, hS, ← ι.inner_map_map, map_sub, map_smul, e1, e2, e3, e4, D.zero, neg_neg, ← hp, ← hq, inner_add_right, inner_sub_right, inner_smul_right,
    LinearMap.sub_apply, LinearMap.smul_apply, smul_eq_mul, ← real_inner_comm (ι ψ) (ι X), ← real_inner_comm (ι ψ) (ι X'), ← real_inner_comm (ι ψ) (ι p),
    real_inner_comm (ι X) (ι q), real_inner_comm (ι X') (ι p), inner_zero_right, h1, h2, h3, hX, hX', real_inner_self_eq_norm_sq, D.norm, ← hu, dotProduct_comm B.v] at h4 ⊢
  --> h4 : 1 * ⟪ι X, (ext (lad 1 B.v)) ψ⟫ + ω * ⟪ι X, ι q⟫ - (1 - -1) * u ⬝ᵥ B.v * ⟪ι X, A (ι ψ)⟫ - (0 * ⟪ι X', (ext (lad (-1) B.v)) ψ⟫ + -ω * ⟪ι X', ι p⟫ - (1 - 1) * u' ⬝ᵥ B.v * ⟪ι X', A (ι ψ)⟫) = 0 - ⟪ι ψ, A (ι ψ)⟫ * 0 + ω * ⟪ι X', ι p⟫ - -ω * ⟪ι X, ι q⟫
  --> ⊢ (long)
  refine ⟨by ring, by ring, by linear_combination 2 * γ * (1 - γ * (2 * u ⬝ᵥ B.v)) * h4, fun v hv => ?_⟩
  --> v : V;  hv : ⟪ι ψ, ι v⟫ = 0  ⊢ (long)
  rw [real_inner_comm (ι ψ), hv]
  constructor <;> ring

end Domain

end Modes

namespace Trial

/-- The exact model behind `T`. Its eigenvalue is `T.e + ε` and its magnetisation is `T.m + A 0 ψ ψ`. -/
structure Continuum (T : Trial B) (l : Filter (ℝ × ℕ)) (ε : ℝ) (I : Fock K →ₗᵢ[ℝ] V) (L : LinearMap.BilinForm ℝ V) (A : ℝ → LinearMap.BilinForm ℝ V) (ψ : V) : Prop
    extends Exact √B.κ L ψ where
  ne : l.NeBot
  le : l ≤ fine
  pressure : Tendsto (fun p => pressure p.1 (B.circ p) T.h + (B.c * T.m ^ 2 / 2 - T.e)) l (𝓝 ε)
  mag : Tendsto (fun p => mag p.1 (B.circ p) T.h - T.m) l (𝓝 (A 0 ψ ψ))
  resp : ∀ γ, ∀ ω ≥ 0, ∃ G, Tendsto (fun p => level p.1 (corr p.1 (B.circ p) T.h) ω) l (𝓝 G) ∧ Response L (A γ) ψ ω ((1 - γ * B.hat ω) ^ 2 * G + γ ^ 2 * B.hat ω)
  op : ∀ v x, L v (I x) - ε * ⟪v, I x⟫ = ⟪v, I (T.op x)⟫
  src : ∀ γ v x, A γ v (I x) = ⟪v, I (T.src γ x)⟫
  bias : ∀ γ, A γ ψ ψ = (1 - γ * B.c) * A 0 ψ ψ
  source : ∀ {γ}, 0 ≤ γ → γ ≤ 1 → Source L (A γ) ψ
  pos : 1 ≤ exp ((1 + |T.m|) ^ 2 / 2 * B.d ⬝ᵥ B.d) * ⟪ψ, I (vac 1 1)⟫
  dual : ∀ {k r c}, B.Soft k → |A 0 ψ ψ| ≤ 5e-4 → B.Le r c → ∀ v, T.y * ⟪v, I (vac 1 1)⟫ = 0 → |⟪v, I r⟫| ≤ c * (k * √(L v v + ⟪v, I (vac 1 1)⟫ ^ 2 / 3000))

open Modes in
theorem exists_continuum (T : Trial B) (hB : B.Weak M) (hm : |T.m| ≤ 1) (hU : ↑U ≤ 𝓝[>] (0 : ℝ)) :
    ∃ (V : Type) (_ : NormedAddCommGroup V) (_ : InnerProductSpace ℝ V) (ε I L A : _) (ψ : V), T.Continuum (.curry U atTop) ε I L A ψ := by
  obtain ⟨E, _, _, P, J, Z, _, W⟩ := B.exists_weakly hU T.h T.m
  --> E : Type;  w✝² : NormedAddCommGroup E;  w✝¹ : InnerProductSpace ℝ E;  P : ℝ;  J : Fock K →ₗᵢ[ℝ] E
  --> Z : E →L[ℝ] E;  w✝ : E
  --> W : B.Weakly U T.h T.m P (B.op (P + B.c * T.m ^ 2 / 2) (T.h + B.c * T.m) T.m) J Z w✝
  have F {k} := W.field (k := k) hU
  --> F : ∀ {k : ℝ}, B.Soft k → ∀ (γ s : ℝ) (x : Spinor (Pol K)), s * ⟪x, (dev T.m) x - γ • (lad 1 B.v) x⟫ ≤ ⟪x, (B.op (P + B.c * T.m ^ 2 / 2) (T.h + B.c * T.m) T.m) x⟫ + ((0.85 * stiff k * (1 - γ * B.c) ^ 2 + B.c / 2 * γ ^ 2) * s ^ 2 + s * ((1 - γ * B.c) * ⟪w✝, Z w✝⟫)) * ⟪x, x⟫
  rw [show T.h + B.c * T.m = T.y from sub_add_cancel ..] at W F
  --> W : B.Weakly U T.h T.m P (B.op (P + B.c * T.m ^ 2 / 2) T.y T.m) J Z w✝
  --> F : ∀ {k : ℝ}, B.Soft k → ∀ (γ s : ℝ) (x : Spinor (Pol K)), … ≤ ⟪x, (B.op (P + B.c * T.m ^ 2 / 2) T.y T.m) x⟫ + …
  generalize he : P + B.c * T.m ^ 2 / 2 = e at W F
  --> e : ℝ;  he : P + B.c * T.m ^ 2 / 2 = e;  W : B.Weakly U T.h T.m P (B.op e T.y T.m) J Z w✝
  --> F : ∀ {k : ℝ}, B.Soft k → ∀ (γ s : ℝ) (x : Spinor (Pol K)), … ≤ ⟪x, (B.op e T.y T.m) x⟫ + …
  obtain ⟨V, _, _, I, ι, ext, z, C⟩ := W.closure
  --> W : B.Weakly U T.h T.m P (B.op e T.y T.m) J Z w✝²
  --> F : ∀ {k : ℝ}, B.Soft k → ∀ (γ s : ℝ) (x : Spinor (Pol K)), … ≤ ⟪x, (B.op e T.y T.m) x⟫ + (… + s * ((1 - γ * B.c) * ⟪w✝², Z w✝²⟫)) * ⟪x, x⟫
  --> V : Type;  w✝¹ : NormedAddCommGroup V;  w✝ : InnerProductSpace ℝ V;  I : Fock K →ₗᵢ[ℝ] V
  --> ι : V →ₗᵢ[ℝ] E;  ext : (Fock K →ₗ[ℝ] Fock K) → V →ₗ[ℝ] E;  z : V → ℕ → Fock K
  --> C : Closure J (B.op e T.y T.m) I ι ext z
  obtain ⟨ψ, rfl, hψ⟩ := C.solve W.eigen
  --> ψ : V;  hψ : (ext (B.op e T.y T.m)) ψ = 0;  W : B.Weakly U T.h T.m P (B.op e T.y T.m) J Z (ι ψ)
  --> F : ∀ {k : ℝ}, B.Soft k → ∀ (γ s : ℝ) (x : Spinor (Pol K)), … ≤ ⟪x, (B.op e T.y T.m) x⟫ + (… + s * ((1 - γ * B.c) * ⟪ι ψ, Z (ι ψ)⟫)) * ⟪x, x⟫
  have D : B.Domain .. := ⟨W, C, hm, hψ⟩
  have H (S : V →ₗ[ℝ] E) : ∃ L : LinearMap.BilinForm ℝ V, ∀ v w, L v w = ⟪ι v, S w⟫ := ⟨(innerₗ E).compl₁₂ ι.1 S, by intros; /-> S : V →ₗ[ℝ] E  ⊢ (((innerₗ E).compl₁₂ ι.toLinearMap S) v✝) w✝ = ⟪ι v✝, S w✝⟫ -/ rfl⟩
  obtain ⟨L, hL⟩ := H (ext (B.op e T.y T.m))
  --> L : LinearMap.BilinForm ℝ V;  hL : ∀ (v w : V), (L v) w = ⟪ι v, (ext (B.op e T.y T.m)) w⟫
  choose A hA using fun γ : ℝ => H (Z.1 ∘ₗ ι.1 - γ • ext (lad 1 B.v))
  --> A : ℝ → LinearMap.BilinForm ℝ V
  --> hA : ∀ (γ : ℝ) (v w : V), ((A γ) v) w = ⟪ι v, (↑Z ∘ₗ ι.toLinearMap - γ • ext (lad 1 B.v)) w⟫
  replace hA (γ v w) : A γ v w = ⟪ι v, Z (ι w) - γ • ext (lad 1 B.v) w⟫ := hA γ v w
  have t0 (v) := ι.inner_map_map v v ▸ Domain.inner (C.approx v) (C.approx v)
  --> t0 : ∀ (v : V), Tendsto (fun n => ⟪z v n, z v n⟫) atTop (𝓝 ⟪v, v⟫)
  have t1 (v) := hL v v ▸ Domain.inner (C.approx v) (D.to_op v)
  --> t1 : ∀ (v : V), Tendsto (fun n => ⟪z v n, (B.op e T.y T.m) (z v n)⟫) atTop (𝓝 ((L v) v))
  have t2 (γ : ℝ) (v) := ((D.to_dev v).sub ((D.to_lad (one_pow 2) B.v v).const_smul γ)).congr fun n => by rw [← J.map_smul, ← J.map_sub]
  --> t2 : ∀ (γ : ℝ) (v : V), Tendsto (fun n => J ((dev T.m) (z v n) - γ • (lad 1 B.v) (z v n))) atTop (𝓝 (Z (ι v) - γ • (ext (lad 1 B.v)) v))
  have t3 (v x) : Tendsto (⟪z v ·, x⟫) atTop (𝓝 ⟪v, I x⟫) := by rw [← ι.inner_map_map, C.lift]; /-> ⊢ Tendsto (fun x_1 => ⟪z v x_1, x⟫) atTop (𝓝 ⟪ι v, J x⟫) -/ exact Domain.inner (C.approx v) tendsto_const_nhds
  have norm := (ι.norm_map ψ).symm.trans W.norm
  --> norm : ‖ψ‖ = 1
  have eigen (v) : L v ψ = 0 := by rw [hL, hψ, inner_zero_right]
  have L0 (v) := ge_of_tendsto' (t1 v) fun _ => W.nonneg _
  --> L0 : ∀ (v : V), 0 ≤ (L v) v
  have F' (γ s v) := le_of_tendsto_of_tendsto' ((hA .. ▸ Domain.inner (C.approx v) (t2 γ v)).const_mul s) ((t1 v).add ((t0 v).const_mul _)) fun _ => F hB.soft ..
  --> F' : ∀ (γ s : ℝ) (v : V), s * ((A γ) v) v ≤ (L v) v + ((0.85 * stiff 4.25 * (1 - γ * B.c) ^ 2 + B.c / 2 * γ ^ 2) * s ^ 2 + s * ((1 - γ * B.c) * ⟪ι ψ, Z (ι ψ)⟫)) * ⟪v, v⟫
  have bias (γ) : A γ ψ ψ = (1 - γ * B.c) * ⟪ι ψ, Z (ι ψ)⟫ := by
    specialize F' γ
    --> F' : ∀ (s : ℝ) (v : V), …
    generalize _ + B.c / 2 * γ ^ 2 = a, (1 - γ * B.c) * _ = b at F' ⊢
    --> a b : ℝ;  F' : ∀ (s : ℝ) (v : V), s * ((A γ) v) v ≤ (L v) v + (a * s ^ 2 + s * b) * ⟪v, v⟫
    --> ⊢ ((A γ) ψ) ψ = b
    refine sub_eq_zero.1 ((sq_nonpos_iff _).1 ((sq_le_of_forall fun t => ?_).trans_eq (mul_zero (4 * a))))
    --> t : ℝ  ⊢ 2 * (t * (((A γ) ψ) ψ - b)) ≤ 0 + t * (t * (4 * a))
    have := F' (2 * t) ψ
    --> this : 2 * t * ((A γ) ψ) ψ ≤ (L ψ) ψ + (a * (2 * t) ^ 2 + 2 * t * b) * ⟪ψ, ψ⟫
    rw [eigen, real_inner_self_eq_norm_sq, norm] at this
    --> this : 2 * t * ((A γ) ψ) ψ ≤ 0 + (a * (2 * t) ^ 2 + 2 * t * b) * 1 ^ 2
    linear_combination this
  have bias0 : A 0 ψ ψ = ⟪ι ψ, Z (ι ψ)⟫ := by rw [bias]; /-> ⊢ (1 - 0 * B.c) * ⟪ι ψ, Z (ι ψ)⟫ = ⟪ι ψ, Z (ι ψ)⟫ -/ ring
  refine ⟨V, _, _, _, I, L, A, ψ, ⟨sqrt_pos.2 B.κ_pos, fun v w => by rw [hL, hL, D.symm_op], norm, eigen, L0, fun v hv => le_sqrt_of_sq_le ?_⟩,
    curry_neBot, curry_le_fine hU, W.pressure.add_const _, bias0 ▸ W.mag, fun γ _ => D.dyson hL (hA γ), fun v x => ?_, fun γ v x => ?_, bias0 ▸ bias,
    fun {γ} γ0 γ1 => ⟨fun v w => ?_, fun s v => (F' γ s v).trans ?_, fun v w => ?_⟩, by rw [← ι.inner_map_map, C.lift]; exact W.pos, fun {k r c} S δ1 H v hv => ?_⟩
  --> v : V;  hv : ⟪ψ, v⟫ = 0  ⊢ (√B.κ * ‖v‖) ^ 2 ≤ (L v) v
  · have := le_of_tendsto_of_tendsto' (((t0 v).sub (((tendsto_const_nhds (x := ι ψ)).inner (C.approx v)).pow 2)).const_mul B.κ) (t1 v) fun n => by
      --> n : ℕ  ⊢ B.κ * (⟪z v n, z v n⟫ - ⟪ι ψ, J (z v n)⟫ ^ 2) ≤ ⟪z v n, (B.op e T.y T.m) (z v n)⟫
      simpa only [J.inner_map_map] using W.gap (z v n)
    --> this : B.κ * (⟪v, v⟫ - ⟪ι ψ, ι v⟫ ^ 2) ≤ (L v) v
    rw [ι.inner_map_map, hv, real_inner_self_eq_norm_sq] at this
    --> this : B.κ * (‖v‖ ^ 2 - 0 ^ 2) ≤ (L v) v
    linear_combination this + ‖v‖ ^ 2 * sq_sqrt B.κ_pos.le
  --> v : V;  x : Fock K  ⊢ (L v) (I x) - (P + (B.c * T.m ^ 2 / 2 - T.e)) * ⟪v, I x⟫ = ⟪v, I (T.op x)⟫
  · simp only [hL, ← ι.inner_map_map, C.lift, C.agree (rel_self W.nonneg).2]
    --> ⊢ ⟪ι v, J ((B.op e T.y T.m) x)⟫ - (P + (B.c * T.m ^ 2 / 2 - T.e)) * ⟪ι v, J x⟫ = ⟪ι v, J (T.op x)⟫
    simp only [op_apply, Modes.op, LinearMap.sub_apply, LinearMap.smul_apply, LinearMap.id_apply, map_sub, map_smul, inner_sub_right, inner_smul_right, ← he]
    --> ⊢ (P + B.c * T.m ^ 2 / 2) * ⟪ι v, J x⟫ - ⟪ι v, J ((B.ham T.y T.m) x)⟫ - … = T.e * ⟪ι v, J x⟫ - ⟪ι v, J ((B.ham T.y T.m) x)⟫
    ring
  --> γ : ℝ;  v : V;  x : Fock K  ⊢ ((A γ) v) (I x) = ⟪v, I ((T.src γ) x)⟫
  · rw [hA, ← ι.inner_map_map, C.lift, C.lift, W.dev, C.agree (rel_lad hm W.nonneg (one_pow 2) _), src_apply, J.map_sub, J.map_smul]
  --> γ : ℝ;  γ0 : 0 ≤ γ;  γ1 : γ ≤ 1;  v w : V  ⊢ ((A γ) v) w = ((A γ) w) v
  · simp only [hA, inner_sub_right, inner_smul_right]
    --> ⊢ ⟪ι v, Z (ι w)⟫ - γ * ⟪ι v, (ext (lad 1 B.v)) w⟫ = ⟪ι w, Z (ι v)⟫ - γ * ⟪ι w, (ext (lad 1 B.v)) v⟫
    rw [D.symm_dev, D.adjoint (D.to_lad (one_pow 2) _) (inner_lad (one_pow 2) _), one_mul]
  --> γ : ℝ;  γ0 : 0 ≤ γ;  γ1 : γ ≤ 1;  s : ℝ;  v : V
  --> ⊢ (L v) v + ((0.85 * stiff 4.25 * (1 - γ * B.c) ^ 2 + B.c / 2 * γ ^ 2) * s ^ 2 + s * ((1 - γ * B.c) * ⟪ι ψ, Z (ι ψ)⟫)) * ⟪v, v⟫ ≤ (L v) v + (3.7 * s ^ 2 + s * ((A γ) ψ) ψ) * ⟪v, v⟫
  · have := B.c_nonneg
    --> this : 0 ≤ B.c
    have := real_inner_self_nonneg (x := v)
    --> this : 0 ≤ ⟪v, v⟫
    rw [bias, stiff, if_neg (by norm_num)]
    --> ⊢ (L v) v + ((0.85 * 1.245 * (1 - γ * B.c) ^ 2 + B.c / 2 * γ ^ 2) * s ^ 2 + …) * ⟪v, v⟫ ≤ (L v) v + (3.7 * s ^ 2 + s * ((1 - γ * B.c) * ⟪ι ψ, Z (ι ψ)⟫)) * ⟪v, v⟫
    gcongr _ + (?_ * _ + _) * _
    --> ⊢ 0.85 * 1.245 * (1 - γ * B.c) ^ 2 + B.c / 2 * γ ^ 2 ≤ 3.7
    grw [pow_le_of_le_one (by grw [γ1, hB.c]; norm_num) (sub_le_self _ (by positivity)) two_ne_zero, pow_le_of_le_one γ0 γ1 two_ne_zero]
    --> ⊢ 0.85 * 1.245 * (1 - γ * B.c) + B.c / 2 * γ ≤ 3.7
    linarith only [mul_nonneg γ0 B.c_nonneg]
  --> γ : ℝ;  γ0 : 0 ≤ γ;  γ1 : γ ≤ 1;  v w : V  ⊢ |((A γ) v) w| ≤ ‖v‖ * (3 * √((L w) w) + 8 * ‖w‖)
  · refine hA .. ▸ abs_inner_le (ι.norm_map v).le (le_of_sq_le_sq ((le_of_tendsto_of_tendsto' ((t2 γ w).norm.pow 2)
      (((t1 w).const_mul 8).add ((t0 w).const_mul 51)) fun n => ?_).trans ?_) (by positivity))
    --> n : ℕ
    --> ⊢ ‖J ((dev T.m) (z w n) - γ • (lad 1 B.v) (z w n))‖ ^ 2 ≤ 8 * ⟪z w n, (B.op e T.y T.m) (z w n)⟫ + 51 * ⟪z w n, z w n⟫
    · generalize z w n = x
      --> x : Fock K  ⊢ ‖J ((dev T.m) x - γ • (lad 1 B.v) x)‖ ^ 2 ≤ 8 * ⟪x, (B.op e T.y T.m) x⟫ + 51 * ⟪x, x⟫
      grw [J.norm_map, norm_sub_le, norm_dev hm le_rfl, norm_smul_of_nonneg γ0, γ1, one_mul, add_sq_le, norm_lad_le (one_pow 2), hB.v, real_inner_self_eq_norm_sq]
      --> ⊢ 2 * ((2 * ‖x‖) ^ 2 + (4 * ‖(ann B.v) x‖ ^ 2 + 2 * 0.66 * ‖x‖ ^ 2)) ≤ 8 * ⟪x, (B.op e T.y T.m) x⟫ + 51 * ‖x‖ ^ 2
      linarith only [second_le hm W.nonneg x, sq_nonneg ‖x‖]
    --> ⊢ 8 * (L w) w + 51 * ⟪w, w⟫ ≤ (3 * √((L w) w) + 8 * ‖w‖) ^ 2
    · linarith only [sq_sqrt (L0 w), L0 w, real_inner_self_eq_norm_sq w, sq_nonneg ‖w‖, mul_nonneg (sqrt_nonneg (L w w)) (norm_nonneg w)]
  --> k : ℝ;  r : Fock K;  c : ℝ;  S : B.Soft k;  δ1 : |((A 0) ψ) ψ| ≤ 5e-4;  H : B.Le r c;  v : V
  --> hv : T.y * ⟪v, I (vac 1 1)⟫ = 0  ⊢ |⟪v, I r⟫| ≤ c * (k * √((L v) v + ⟪v, I (vac 1 1)⟫ ^ 2 / 3000))
  have St : B.Stiff (stiff k) e T.y T.m _ := ⟨(stiff_mem S.1).1, (stiff_mem S.1).2.trans S.2.1, hm, δ1, fun s x => by simpa [bias0] using F S 0 s x⟩
  --> St : B.Stiff (stiff k) e T.y T.m (((A 0) ψ) ψ)
  obtain ⟨a, ha, e1⟩ : ∃ a : ℕ → ℝ, Tendsto a atTop (𝓝 0) ∧ ∀ n, ⟪vac 1 1, z v n - a n • vac 1 1⟫ = ⟪v, I (vac 1 1)⟫ :=
    ⟨_, zero_div (2 : ℝ) ▸ (tendsto_sub_nhds_zero_iff.2 (t3 v (vac 1 1))).div_const 2, fun n => by
      --> n : ℕ  ⊢ ⟪vac 1 1, z v n - ((⟪z v n, vac 1 1⟫ - ⟪v, I (vac 1 1)⟫) / 2) • vac 1 1⟫ = ⟪v, I (vac 1 1)⟫
      rw [inner_sub_right, inner_smul_right, inner_vac_vac, real_inner_comm]; /-> ⊢ ⟪z v n, vac 1 1⟫ - (⟪z v n, vac 1 1⟫ - ⟪v, I (vac 1 1)⟫) / 2 * (1 * 1 + 1 * 1) = ⟪v, I (vac 1 1)⟫ -/ ring⟩
  have t4 {x : ℕ → Fock K} {x₀} (h : Tendsto (J <| x ·) atTop (𝓝 x₀)) (y) : Tendsto (fun n => J (x n - a n • y)) atTop (𝓝 x₀) := by
    simpa using h.sub (ha.smul_const (J y))
  rw [← ι.inner_map_map, C.lift]
  --> ⊢ |⟪ι v, J r⟫| ≤ c * (k * √((L v) v + ⟪v, I (vac 1 1)⟫ ^ 2 / 3000))
  refine le_of_tendsto_of_tendsto' (Domain.inner (t4 (C.approx v) (vac 1 1)) tendsto_const_nhds).abs
    ((((hL v v ▸ Domain.inner (t4 (C.approx v) (vac 1 1)) (t4 (D.to_op v) (B.op e T.y T.m (vac 1 1)))).add_const _).sqrt.const_mul k).const_mul c) fun n => ?_
  --> n : ℕ
  --> ⊢ |⟪z v n - a n • vac 1 1, r⟫| ≤ c * (k * √(⟪z v n - a n • vac 1 1, (B.op e T.y T.m) (z v n) - a n • (B.op e T.y T.m) (vac 1 1)⟫ + ⟪v, I (vac 1 1)⟫ ^ 2 / 3000))
  rw [← map_smul, ← map_sub, ← e1 n]
  --> ⊢ |⟪z v n - a n • vac 1 1, r⟫| ≤ c * (k * √(⟪z v n - a n • vac 1 1, (B.op e T.y T.m) (z v n - a n • vac 1 1)⟫ + ⟪vac 1 1, z v n - a n • vac 1 1⟫ ^ 2 / 3000))
  exact H.2 S.1 St _ (e1 n ▸ hv)

end Trial

end

end QSK.Boson
end

section -- Soft.Firm
/-! What a certificate has to show (`Fits`, `Answers`), and what follows (`Fits.firm`, `firm_family`, `Firm.energy`, `Firm.level`). -/

namespace QSK.Boson

noncomputable section

open Chain Filter Topology RealInnerProductSpace Real Matrix

variable {K : ℕ} {B : Modes K} {V : Type} [NormedAddCommGroup V] [InnerProductSpace ℝ V] {k c ω ε G x y t p q D N Θ v : ℝ} {f : ℝ × ℕ → ℝ} {W : Fock K →ₗ[ℝ] Fock K}

/-- `Y ≈ A ψ` and `x₀ ≈ L⁻¹ Y`. With `ω = 3t / (1 - t)`, `(1 - t) (x₀ + t u + i t u') ≈ (L + iω)⁻¹ Y`, and `ζ ≈ L⁻¹ (A (x₀ + t u) - l ψ)`. -/
structure Resp (K : ℕ) where
  (Y x₀ u u' ζ : Fock K) (l : ℝ)

def Resp.re (R : Resp K) (t : ℝ) := R.x₀ + t • R.u

namespace Trial

variable (T : Trial B)

abbrev A := T.src T.γ

structure Fits (W : Fock K →ₗ[ℝ] Fock K) : Prop where
  κ : B.κ = 1.25e-9
  weak : B.Weak 4
  le : ∀ r, B.Le r ‖W r‖
  m : |T.m| ≤ 1
  γ : 0 ≤ T.γ ∧ T.γ ≤ 0.689
  res : ‖W (T.op T.ψ)‖ ^ 2 ≤ 1.5e-27
  size : ‖W T.ψ‖ ^ 2 ≤ 100 ^ 2
  norm : |‖T.ψ‖ ^ 2 - 1| ≤ 1e-16
  bias : |⟪T.ψ, T.A T.ψ⟫| ≤ 1e-12
  ray : |⟪T.ψ, T.op T.ψ⟫| ≤ 1e-26

/-- The square of the size of the residual. -/
def c2 (W : Fock K →ₗ[ℝ] Fock K) := ‖W (T.op T.ψ)‖ ^ 2 + 1e-38

def val (R : Resp K) (t : ℝ) :=
  4 * ⟪R.re t, T.A T.ψ⟫ - 2 * (1 - t) * (⟪R.re t, T.op (R.re t)⟫ - t ^ 2 * ⟪R.u', T.op R.u'⟫) + 12 * t ^ 2 * ⟪R.re t, R.u'⟫ - 4 * ⟪R.ζ, T.op T.ψ⟫

def err (W : Fock K →ₗ[ℝ] Fock K) (R : Resp K) (t p q : ℝ) :=
  (2.4 * ‖W (T.A T.ψ - T.op R.x₀)‖ ^ 2 + 4.2 * t * ‖T.A T.ψ - R.Y‖ ^ 2) / p + (375 / p + 110 + q) * (T.c2 W / 1.25e-9 + 4e6 * ⟪T.ψ, T.A T.ψ⟫ ^ 2) +
  (0.68 * t / (1 - p) + 1.02e-8) * (‖R.Y + (3 * t) • R.u' - (1 - t) • T.op R.u‖ ^ 2 + ‖(-3 : ℝ) • R.re t - (1 - t) • T.op R.u'‖ ^ 2) +
  4.2 / q * ‖T.A (R.re t) - T.op R.ζ - R.l • T.ψ‖ ^ 2 + 1.6e-23 * (3 + ‖R.re t‖ ^ 2 + (t + 1e-8) * (‖R.u‖ ^ 2 + ‖R.u'‖ ^ 2) + ‖R.ζ‖ ^ 2)

/-- `N ≈ (1 - γ D̂)⁻² ≤ Θ`, and `p` and `q` balance the errors. -/
structure Answers (R : Resp K) (ω t p q D N Θ : ℝ) : Prop where
  ω0 : 0 ≤ ω
  β : fall ω = 1 - t
  pq : 0 < p ∧ 1e-3 ≤ 1 - p ∧ 0 < q
  x : ‖R.x₀‖ ≤ 1
  l : |R.l| ≤ 10
  D1 : |D| ≤ 0.86
  hat : |B.hat ω / (1 - t) - D| ≤ 3e-24
  N1 : |N * (1 - T.γ * ((1 - t) * D)) ^ 2 - 1| ≤ 1e-3
  Θ0 : 0.39 ≤ Θ ∧ |N| ≤ min Θ 6.1

def offset : ℝ := B.c * T.m ^ 2 / 2 - T.e

def Under : Prop := Below fine (fun p => pressure p.1 (B.circ p) T.h + T.offset) (B.κ / 50)

/-- The response at `ω` is within `x` of `G`, once `T` is `Firm`. -/
def Close (ω G x : ℝ) : Prop := ∀ k, B.Soft k → T.Under → Below fine (fun p => |level p.1 (corr p.1 (B.circ p) T.h) ω - G|) (k ^ 4 * x)

/-- `T` approximates the ground state, and not another one. -/
def Firm : Prop := B.Soft 1 ∧ T.Under

variable {T}

theorem below (F : T.Fits W) (H : ∀ {V : Type} [NormedAddCommGroup V] [InnerProductSpace ℝ V] {l ε I L A} {ψ : V},
    T.Continuum l ε I L A ψ → ∃ y, Tendsto f l (𝓝 y) ∧ y ≤ x) : Below fine f x := fun e e0 => eventually_curry_iff.2 <| mem_iff_ultrafilter.2 fun U hU => by
  --> ⊢ {x_1 | (fun x_2 => ∀ᶠ (y : ℕ) in atTop, f (x_2, y) ≤ x + e) x_1} ∈ U
  obtain ⟨V, _, _, ε, I, L, A, ψ, C⟩ := T.exists_continuum F.weak F.m hU
  --> V : Type;  w✝¹ : NormedAddCommGroup V;  w✝ : InnerProductSpace ℝ V;  ε : ℝ;  I : Fock K →ₗᵢ[ℝ] V
  --> L : LinearMap.BilinForm ℝ V;  A : ℝ → LinearMap.BilinForm ℝ V;  ψ : V
  --> C : T.Continuum ((↑U).curry atTop) ε I L A ψ
  obtain ⟨y, h, hy⟩ := H C
  --> y : ℝ;  h : Tendsto f ((↑U).curry atTop) (𝓝 y);  hy : y ≤ x
  exact h.eventually_le_const (lt_add_of_le_of_pos hy e0)

theorem c2_pos : 0 < T.c2 W := by unfold c2; /-> ⊢ 0 < ‖W (T.op T.ψ)‖ ^ 2 + 1e-38 -/ positivity

theorem le_c2 : ‖W (T.op T.ψ)‖ ≤ √(T.c2 W) ∧ 1e-19 ≤ √(T.c2 W) := by
  constructor <;> exact le_sqrt_of_sq_le (by unfold c2; linarith [sq_nonneg ‖W (T.op T.ψ)‖])

theorem Fits.c1 (F : T.Fits W) : √(T.c2 W) ≤ 3.9e-14 := (sqrt_le_left (by positivity)).2 (by unfold c2; /-> ⊢ ‖W (T.op T.ψ)‖ ^ 2 + 1e-38 ≤ 39e-15 ^ 2 -/ linarith [F.res])

namespace Continuum

variable {l : Filter (ℝ × ℕ)} {I : Fock K →ₗᵢ[ℝ] V} {L : LinearMap.BilinForm ℝ V} {A : ℝ → LinearMap.BilinForm ℝ V} {ψ : V} (C : T.Continuum l ε I L A ψ)
include C

theorem sharp (F : T.Fits W) (S : B.Soft k) (hT : T.Under) : ∃ a t δ, Junk √B.κ ε (k * √(T.c2 W)) a (k * 100) (k * √(T.c2 W / 1.25e-9 + 4e6 * ⟪T.ψ, T.A T.ψ⟫ ^ 2)) L (A T.γ) t ψ (I T.ψ) (I (T.op T.ψ)) δ ∧
    ∀ {r c}, B.Le r c → Dual L ψ t (I r) (k * c) := by
  obtain ⟨⟨a, δ, e, hδ⟩, ⟨k0, k1, -⟩, _, κ0⟩ := C.split (I T.ψ), id S, C.ne, B.κ_pos
  --> x✝ : l.NeBot;  κ0 : 0 < B.κ;  a : ℝ;  δ : V;  e : I T.ψ = a • ψ + δ;  hδ : ⟪ψ, δ⟫ = 0;  k0 : 1 ≤ k
  --> k1 : k ≤ 4.25
  have eκ := (sq_sqrt κ0.le).trans F.κ
  --> eκ : √B.κ ^ 2 = 125e-11
  have κ1 : √B.κ ≤ 1e-4 := le_of_sq_le_sq (by linarith only [eκ]) (by positivity)
  have src := C.source F.γ.1 (F.γ.2.trans (by norm_num))
  --> src : Source L (A T.γ) ψ
  have b := F.bias
  --> b : |⟪T.ψ, T.A T.ψ⟫| ≤ 1e-12
  rw [← I.inner_map_map, ← C.src] at b
  --> b : |((A T.γ) (I T.ψ)) (I T.ψ)| ≤ 1e-12
  have up {r c} (h : B.Le r c) : ‖I r‖ ≤ k * c := (I.norm_map r).trans_le (h.1.trans (le_mul_of_one_le_left ((norm_nonneg _).trans h.1) k0))
  have M : Split √B.κ ε (k * √(T.c2 W)) a L ψ (I T.ψ) (I (T.op T.ψ)) δ :=
    ⟨C.toExact, fun v => (C.op ..).symm, e, hδ, up ((F.le _).mono le_c2.1), by grw [eκ, F.c1, k1]; norm_num, I.norm_map _ ▸ F.norm.trans (by norm_num),
      (sq_sqrt κ0.le).symm ▸ le_of_forall_pos_le_add fun e e0 => le_of_tendsto C.pressure (C.le (hT e e0))⟩
  have h2 : |A 0 ψ ψ| ≤ 5e-4 := by
    have := M.bias src
    --> this : |((A T.γ) ψ) ψ| ≤ 1.002 * (|((A T.γ) (I T.ψ)) (I T.ψ)| + 3.9 * √((L δ) δ))
    have _ := B.c_nonneg
    --> x✝ : 0 ≤ B.c
    grw [C.bias, abs_mul, ← le_abs_self (1 - _), F.γ.2, F.weak.c] at this
    --> this : (1 - 0.689 * 0.86) * |((A 0) ψ) ψ| ≤ 1.002 * (|((A T.γ) (I T.ψ)) (I T.ψ)| + 3.9 * √((L δ) δ))
    linarith only [this, κ1, M.crude, b]
  have H {r c} (h : B.Le r c) : Dual L ψ (⟪·, I (vac 1 1)⟫ / ⟪ψ, I (vac 1 1)⟫) (I r) (k * c) := ⟨up h, fun v => by
    --> r : Fock K;  c : ℝ;  h : B.Le r c;  v : V
    --> ⊢ |⟪v, I r⟫ - ⟪v, I (vac 1 1)⟫ / ⟪ψ, I (vac 1 1)⟫ * ⟪ψ, I r⟫| ≤ k * c * √((L v) v)
    have := C.dual S h2 h (v - (⟪v, I (vac 1 1)⟫ / ⟪ψ, I (vac 1 1)⟫) • ψ)
    --> this : T.y * ⟪v - (⟪v, I (vac 1 1)⟫ / ⟪ψ, I (vac 1 1)⟫) • ψ, I (vac 1 1)⟫ = 0 → |⟪v - (⟪v, I (vac 1 1)⟫ / ⟪ψ, I (vac 1 1)⟫) • ψ, I r⟫| ≤ c * (k * √((L (v - (⟪v, I (vac 1 1)⟫ / ⟪ψ, I (vac 1 1)⟫) • ψ)) (v - (⟪v, I (vac 1 1)⟫ / ⟪ψ, I (vac 1 1)⟫) • ψ) + ⟪v - (⟪v, I (vac 1 1)⟫ / ⟪ψ, I (vac 1 1)⟫) • ψ, I (vac 1 1)⟫ ^ 2 / 3000))
    simp only [inner_sub_left, real_inner_smul_left, div_mul_cancel₀ _ (right_ne_zero_of_mul (one_pos.trans_le C.pos).ne')] at this
    --> this : T.y * (⟪v, I (vac 1 1)⟫ - ⟪v, I (vac 1 1)⟫) = 0 → |⟪v, I r⟫ - ⟪v, I (vac 1 1)⟫ / ⟪ψ, I (vac 1 1)⟫ * ⟪ψ, I r⟫| ≤ c * (k * √(… + (⟪v, I (vac 1 1)⟫ - ⟪v, I (vac 1 1)⟫) ^ 2 / 3000))
    simpa [C.eigen, C.eigen', mul_assoc, mul_left_comm c] using this⟩
  have j1 : 2000 * |A T.γ (I T.ψ) (I T.ψ)| ≤ √(T.c2 W / 1.25e-9 + 4e6 * ⟪T.ψ, T.A T.ψ⟫ ^ 2) :=
    le_sqrt_of_sq_le (by grw [← c2_pos, C.src, I.inner_map_map, mul_pow, sq_abs]; /-> ⊢ 2000 ^ 2 * ⟪T.ψ, (T.src T.γ) T.ψ⟫ ^ 2 ≤ 0 / 125e-11 + 4e6 * ⟪T.ψ, T.A T.ψ⟫ ^ 2 -/ norm_num)
  refine ⟨a, _, δ, ⟨⟨M, H ((F.le _).mono le_c2.1), (H ((F.le _).mono (le_of_sq_le_sq F.size (by positivity)))).2, by linarith only [k0],
    by grw [κ1, k1]; norm_num, by grw [I.inner_map_map, F.ray, ← le_c2.2]; linarith only [k0]⟩, src, κ1, ?_, ?_⟩, H⟩
  --> ⊢ k * √(T.c2 W) ≤ k * √(T.c2 W / 125e-11 + 4e6 * ⟪T.ψ, T.A T.ψ⟫ ^ 2) * √B.κ
  · rw [mul_assoc, ← sqrt_mul' _ κ0.le, F.κ]
    --> ⊢ k * √(T.c2 W) ≤ k * √((T.c2 W / 125e-11 + 4e6 * ⟪T.ψ, T.A T.ψ⟫ ^ 2) * 125e-11)
    gcongr
    --> ⊢ T.c2 W ≤ (T.c2 W / 125e-11 + 4e6 * ⟪T.ψ, T.A T.ψ⟫ ^ 2) * 125e-11
    linear_combination sq_nonneg ⟪T.ψ, T.A T.ψ⟫ / 200
  --> ⊢ 2000 * |((A T.γ) (I T.ψ)) (I T.ψ)| ≤ k * … ∧ k * 100 * |((A T.γ) (I T.ψ)) (I T.ψ)| ≤ 0.3 * (k * √(T.c2 W / 125e-11 + 4e6 * ⟪T.ψ, T.A T.ψ⟫ ^ 2))
  · have := abs_nonneg (A T.γ (I T.ψ) (I T.ψ))
    --> this : 0 ≤ |((A T.γ) (I T.ψ)) (I T.ψ)|
    grw [← j1]; /-> ⊢ 2000 * |((A T.γ) (I T.ψ)) (I T.ψ)| ≤ k * (2000 * |((A T.γ) (I T.ψ)) (I T.ψ)|) ∧ … ≤ 0.3 * (k * (2000 * |((A T.γ) (I T.ψ)) (I T.ψ)|)) -/ constructor <;> linarith only [mul_le_mul_of_nonneg_left k0 this, this]

end Continuum

theorem undress {a2 g γ β d e ν J : ℝ} (J0 : 0 ≤ J) (Θ0 : 0.39 ≤ Θ) (k1 : 1 ≤ k) (hg : |g| ≤ 4 * k) (hγ : |γ| ≤ 0.689) (hβ : |β| ≤ 1) (D1 : |D| ≤ 0.86) (hd : |d - D| ≤ 3e-24)
    (N1 : |N * (1 - γ * (β * D)) ^ 2 - 1| ≤ 1e-3) (hN : |N| ≤ min Θ 6.1) (a1 : |a2| ≤ 1.003) (hν : |a2 - 1| ≤ |ν| + 1.022 ^ 2 * (k ^ 2 * J))
    (h : |a2 * ((1 - γ * (β * d)) ^ 2 * g + γ ^ 2 * d) - x| ≤ k ^ 2 * (e - (19 * J + 3e-23))) :
    |g - N * (v - γ ^ 2 * D)| ≤ k ^ 4 * (Θ * (e + |x - v|) + 6.5 * |ν| + 4 * |N * (1 - γ * (β * D)) ^ 2 - 1|) := by
  obtain ⟨e, _, rfl⟩ := exists_nonneg_add_of_le (sub_nonneg.1 (nonneg_of_mul_nonneg_right ((abs_nonneg _).trans h) (by positivity)))
  --> left✝ : 0 ≤ e
  --> h : |a2 * ((1 - γ * (β * d)) ^ 2 * g + γ ^ 2 * d) - x| ≤ k ^ 2 * (19 * J + 3e-23 + e - (19 * J + 3e-23))
  --> ⊢ |g - N * (v - γ ^ 2 * D)| ≤ k ^ 4 * (Θ * (19 * J + 3e-23 + e + |x - v|) + 6.5 * |ν| + 4 * |N * (1 - γ * (β * D)) ^ 2 - 1|)
  replace h := abs_add_le' h (le_refl |x - v|)
  --> h : |… + (x - v)| ≤ … + |x - v|
  have b := abs_mul_le hγ hβ
  --> b : |γ * β| ≤ 0.689 * 1
  have c := abs_mul_le hγ hγ
  --> c : |γ * γ| ≤ 0.689 * 0.689
  rw [le_min_iff] at hN
  --> hN : |N| ≤ Θ ∧ |N| ≤ 6.1
  refine le_of_eq_of_le (congrArg _ (by ring)) ((abs_sub_le' (abs_mul_le hN.1 (abs_sub_le' h (le_trans (c := 3e-23 * k) (abs_mul_le (abs_mul_le a1 hd)
    (abs_sub_le' c (abs_mul_le (abs_mul_le b hg) (abs_sub_le' abs_two.le (abs_mul_le b (abs_add_le' hd (abs_add_le' D1 D1))))))) (by linarith only [k1]))))
    (abs_add_le' (abs_mul_le hν (le_trans (c := 6.5 * k) (abs_add_le' (abs_mul_le (abs_add_le' N1 abs_one.le) hg) (abs_mul_le hN.2 (abs_mul_le c D1)))
    (by linarith only [k1]))) (abs_mul_le (le_refl |N * (1 - γ * (β * D)) ^ 2 - 1|) hg))).trans ?_)
  --> ⊢ Θ * (k ^ 2 * (19 * J + 3e-23 + e - (19 * J + 3e-23)) + |x - v| + 3e-23 * k) + ((|ν| + 1.022 ^ 2 * (k ^ 2 * J)) * (6.5 * k) + |N * (1 - γ * (β * D)) ^ 2 - 1| * (4 * k)) ≤ …
  obtain ⟨⟨k, _, rfl⟩, Θ, _, rfl⟩ := exists_nonneg_add_of_le k1, exists_nonneg_add_of_le Θ0
  --> left✝¹ : 0 ≤ k;  k1 : 1 ≤ 1 + k;  hg : |g| ≤ 4 * (1 + k)
  --> hν : |a2 - 1| ≤ |ν| + 1.022 ^ 2 * ((1 + k) ^ 2 * J);  h : … ≤ (1 + k) ^ 2 * … + |x - v|
  --> left✝ : 0 ≤ Θ;  Θ0 : 0.39 ≤ 0.39 + Θ;  hN : |N| ≤ 0.39 + Θ ∧ |N| ≤ 6.1
  --> ⊢ (0.39 + Θ) * ((1 + k) ^ 2 * … + |x - v| + 3e-23 * (1 + k)) + ((|ν| + 1.022 ^ 2 * ((1 + k) ^ 2 * J)) * (6.5 * (1 + k)) + |N * (1 - γ * (β * D)) ^ 2 - 1| * (4 * (1 + k))) ≤ (1 + k) ^ 4 * ((0.39 + Θ) * (19 * J + 3e-23 + e + |x - v|) + 6.5 * |ν| + 4 * |N * (1 - γ * (β * D)) ^ 2 - 1|)
  rw [← sub_nonneg]; ring_nf; positivity

theorem Fits.close {R} (F : T.Fits W) (H : T.Answers R ω t p q D N Θ) (v) : T.Close ω ((1 - t) * (N * (v - T.γ ^ 2 * D)))
    ((1 - t) * (Θ * (T.err W R t p q + |T.val R t - v|) + 6.5 * |‖T.ψ‖ ^ 2 - 1| + 4 * |N * (1 - T.γ * ((1 - t) * D)) ^ 2 - 1|)) :=
  fun k S hT => below F fun {V _ _ l ε I L A ψ} C => by
  --> ⊢ ∃ y, Tendsto (fun p => |level p.1 (corr p.1 (B.circ p) T.h) ω - (1 - t) * (N * (v - T.γ ^ 2 * D))|) l (𝓝 y) ∧ y ≤ k ^ 4 * ((1 - t) * (Θ * (T.err W R t p q + |T.val R t - v|) + 6.5 * |‖T.ψ‖ ^ 2 - 1| + 4 * |N * (1 - T.γ * ((1 - t) * D)) ^ 2 - 1|))
  obtain ⟨⟨a, τ, δ, M, D⟩, ⟨g, hg, hR⟩, k0, β0, t0, _, p0, p1, q0⟩ := C.sharp F S hT, C.resp T.γ ω H.ω0, S.1, H.β ▸ fall_pos H.ω0,
    (sub_le_self_iff _).1 (H.β ▸ fall_le_one H.ω0), C.ne, H.pq
  --> H : T.Answers R ω t p q D✝ N Θ;  k0 : 1 ≤ k;  β0 : 0 < 1 - t;  t0 : 0 ≤ t;  x✝ : l.NeBot;  a : ℝ
  --> τ : V → ℝ;  δ : V
  --> M : Junk (√B.κ) ε (k * √(T.c2 W)) a (k * 100) (k * √(T.c2 W / 125e-11 + 4e6 * ⟪T.ψ, T.A T.ψ⟫ ^ 2)) L (A T.γ) τ ψ (I T.ψ) (I (T.op T.ψ)) δ
  --> D : ∀ {r : Fock K} {c : ℝ}, B.Le r c → Dual L ψ τ (I r) (k * c);  g : ℝ
  --> hg : Tendsto (fun p => level p.1 (corr p.1 (B.circ p) T.h) ω) l (𝓝 g)
  --> hR : Response L (A T.γ) ψ ω ((1 - T.γ * B.hat ω) ^ 2 * g + T.γ ^ 2 * B.hat ω);  p0 : 0 < p
  --> p1 : 1e-3 ≤ 1 - p;  q0 : 0 < q
  --> ⊢ ∃ y, Tendsto (fun p => |… - (1 - t) * (N * (v - T.γ ^ 2 * D✝))|) l (𝓝 y) ∧ y ≤ k ^ 4 * ((1 - t) * (… + 4 * |N * (1 - T.γ * ((1 - t) * D✝)) ^ 2 - 1|))
  have h1 := M.response (ζ := I R.ζ) (Y := I R.Y) (u := I R.u) (u' := I R.u') (x := I (R.re t)) (v := I (T.A T.ψ - R.Y))
    (ϱ := I (R.Y + (3 * t) • R.u' - (1 - t) • T.op R.u)) (ϱ' := I ((-3 : ℝ) • R.re t - (1 - t) • T.op R.u')) (d := I (T.A (R.re t) - T.op R.ζ - R.l • T.ψ))
    hR t0 β0 (by linear_combination fall_mul H.ω0 - (3 + ω) * H.β) p0 p1 (add_sub_cancel ..) ((I.norm_map _).trans_le H.x) H.l (D (F.le (T.A T.ψ - T.op R.x₀))) ?_ ?_ ?_ ?_ ?_ ?_
  rotate_left
  --> ⊢ I (R.re t) = I R.x₀ + t • I R.u
  iterate 6 simp only [C.op, C.src, Resp.re, I.map_add, I.map_sub, I.map_smul, map_add, map_smul, inner_add_right, inner_sub_right, inner_smul_right, smul_eq_mul, implies_true]
  have c0 := c2_pos (T := T) (W := W)
  --> c0 : 0 < T.c2 W
  have hε := M.abs_ε
  --> hε : |ε| ≤ 1.002 * ((1.022 * (k * √(T.c2 W))) ^ 2 + |⟪I T.ψ, I (T.op T.ψ)⟫|)
  have hδ := pow_le_pow_left₀ (norm_nonneg _) M.δj 2
  --> hδ : ‖δ‖ ^ 2 ≤ (1.022 * (k * √(T.c2 W / 125e-11 + 4e6 * ⟪T.ψ, T.A T.ψ⟫ ^ 2))) ^ 2
  have y (j d : ℝ) : 4.088 * j * d ≤ q * j ^ 2 + 4.2 / q * d ^ 2 := by field_simp; /-> ⊢ 4.088 * j * d * q ≤ j ^ 2 * q ^ 2 + d ^ 2 * 4.2 -/ linarith only [sq_nonneg (q * j - 2.044 * d), sq_nonneg d]
  grw [y] at h1
  simp only [C.op] at h1
  simp (disch := positivity) only [C.src, I.inner_map_map, I.norm_map, mul_pow, sq_sqrt] at h1 hε hδ
  --> hε : |ε| ≤ 1.002 * (1.022 ^ 2 * (k ^ 2 * T.c2 W) + |⟪T.ψ, T.op T.ψ⟫|)
  --> hδ : ‖δ‖ ^ 2 ≤ 1.022 ^ 2 * (k ^ 2 * (T.c2 W / 125e-11 + 4e6 * ⟪T.ψ, T.A T.ψ⟫ ^ 2))
  obtain ⟨g, rfl⟩ : ∃ x, (1 - t) * x = g := ⟨_, mul_div_cancel₀ _ β0.ne'⟩
  have h2 := le_of_tendsto hg.abs <| C.le <| by
    --> ⊢ {x | (fun c => |level c.1 (corr c.1 (B.circ c) T.h) ω| ≤ ?m.951) x} ∈ fine
    filter_upwards [B.fine_small, fine_long, fine_short ω, S.le] with p ha hN ω1 h using ha.level_le hN H.ω0 ω1 k0 (h _)
  --> h2 : |(1 - t) * g| ≤ 4 * k * fall ω
  rw [abs_mul, abs_of_pos β0, H.β, mul_comm] at h2
  --> h2 : |g| * (1 - t) ≤ 4 * k * (1 - t)
  have k2 := one_le_pow₀ (n := 2) k0
  --> k2 : 1 ≤ k ^ 2
  have h3 := undress (a2 := a ^ 2) (v := v) (x := T.val R t) (e := T.err W R t p q) (J := T.c2 W / 1.25e-9 + 4e6 * ⟪T.ψ, T.A T.ψ⟫ ^ 2) (by positivity) H.Θ0.1 k0
    (le_of_mul_le_mul_right h2 β0) ((abs_of_nonneg F.γ.1).trans_le F.γ.2) ((abs_of_pos β0).trans_le (sub_le_self 1 t0)) H.D1 H.hat H.N1 H.Θ0.2
    (by grw [abs_pow, M.abs_a.2]; norm_num) (le_of_eq_of_le (congrArg _ (by rw [← I.norm_map T.ψ, M.norm_sq]; /-> ⊢ a ^ 2 - 1 = a ^ 2 + ‖δ‖ ^ 2 - 1 - ‖δ‖ ^ 2 -/ ring))
    (abs_sub_le' (le_refl |‖T.ψ‖ ^ 2 - 1|) ((abs_sq _).trans_le hδ))) (le_of_eq_of_le (congrArg _ (by unfold val; field)) (h1.trans ?_))
  --> h3 : |g - N * (v - T.γ ^ 2 * D✝)| ≤ k ^ 4 * (Θ * (T.err W R t p q + |T.val R t - v|) + 6.5 * |‖T.ψ‖ ^ 2 - 1| + 4 * |N * (1 - T.γ * ((1 - t) * D✝)) ^ 2 - 1|)
  · refine ⟨_, (hg.sub_const _).abs, ?_⟩
    --> ⊢ |(1 - t) * g - (1 - t) * (N * (v - T.γ ^ 2 * D✝))| ≤ …
    grw [← mul_sub, abs_mul, abs_of_pos β0, h3, mul_left_comm]
  grw [show |ε| ≤ 7.7e-24 * k ^ 2 by unfold c2 at hε; linarith only [hε, F.ray, k2, mul_le_mul_of_nonneg_left F.res (sq_nonneg k)], err]
  obtain ⟨s, _, e⟩ := exists_nonneg_add_of_le k2
  --> s : ℝ;  left✝ : 0 ≤ s;  e : 1 + s = k ^ 2  ⊢ (long)
  rw [← e]
  generalize 1 - p = P at *
  --> P : ℝ;  p1 : 1e-3 ≤ P;  h1 : … ≤ … + (0.68 * t / P + 102e-10) * … + … + … + …  ⊢ (long)
  linear_combination (norm := (rw [← neg_nonneg]; ring_nf; positivity)) 1.6e-23 * (1 + s) * sq_nonneg (‖R.ζ‖ - 1)

theorem Fits.firm (F : T.Fits W) (hm : T.m = 0) (hy : T.y = 0) {α : ℝ} (hc : 7500 * ‖T.op T.ψ‖ < (|α| - 0.0293 * ‖W (T.ψ - α • vac 1 1)‖) * B.κ)
    (H : T.Close 0 G x) (hG : G + 4.25 ^ 4 * x < 1.7) : T.Firm := by
  obtain ⟨hα, W⟩ := F.le (T.ψ - α • vac 1 1), F.weak
  --> F : T.Fits W✝;  hc : 7500 * ‖T.op T.ψ‖ < (|α| - 293e-4 * ‖W✝ (T.ψ - α • vac 1 1)‖) * B.κ
  --> hα : B.Le (T.ψ - α • vac 1 1) ‖W✝ (T.ψ - α • vac 1 1)‖;  W : B.Weak 4
  have h0 : T.h = 0 := by simp [h, hm, hy]
  have κ0 := B.κ_pos
  --> κ0 : 0 < B.κ
  have hs := tendsto_fine_fst.eventually B.eventually_small
  --> hs : ∀ᶠ (x : ℝ × ℕ) in fine, B.Small x.1
  suffices hT : T.Under by
    --> hT : T.Under
    refine ⟨⟨le_rfl, by norm_num, ?_⟩, hT⟩
    --> ⊢ ∀ᶠ (p : ℝ × ℕ) in fine, ∀ (h : ℝ), susc p.1 (B.circ p) h ≤ 1.7 * Modes.stiff 1
    filter_upwards [hs, (H _ W.soft hT).le (lt_sub_iff_add_lt'.2 hG)] with p ha H h
    --> p : ℝ × ℕ;  ha : B.Small p.1;  H : |level p.1 (corr p.1 (B.circ p) T.h) 0 - G| ≤ 1.7 - G;  h : ℝ
    rw [h0, level_zero] at H
    --> H : |mass p.1 (corr p.1 (B.circ p) 0) - G| ≤ 1.7 - G
    exact ((ha.bath.ferro (p.2 + 1)).susc_le h).trans (show mass .. ≤ _ by rw [Modes.stiff, if_pos (by norm_num)]; /-> ⊢ mass p.1 (corr p.1 (wrap (p.2 + 1) (B.ker p.1)) 0) ≤ 1.7 * 1 -/ linarith only [le_of_abs_le H, hG])
  refine below F fun {V _ _ l ε I L A ψ} C => ⟨_, C.pressure, ?_⟩
  --> V : Type;  x✝¹ : NormedAddCommGroup V;  x✝ : InnerProductSpace ℝ V;  l : Filter (ℝ × ℕ);  ε : ℝ
  --> I : Fock K →ₗᵢ[ℝ] V;  L : LinearMap.BilinForm ℝ V;  A : ℝ → LinearMap.BilinForm ℝ V;  ψ : V
  --> C : T.Continuum l ε I L A ψ  ⊢ ε ≤ B.κ / 50
  have := C.ne
  --> this : l.NeBot
  have h1 : A 0 ψ ψ = 0 := tendsto_nhds_unique_of_eventuallyEq C.mag tendsto_const_nhds (.of_forall fun p => by simp [h0, hm, mag_zero])
  have h2 := C.dual (W.soft' le_rfl (by norm_num)) (by norm_num [h1]) hα ψ (by rw [hy, zero_mul])
  --> h2 : |⟪ψ, I (T.ψ - α • vac 1 1)⟫| ≤ ‖W✝ (T.ψ - α • vac 1 1)‖ * (1.6 * √((L ψ) ψ + ⟪ψ, I (vac 1 1)⟫ ^ 2 / 3000))
  have h3 := abs_inner_le C.norm.le (I.norm_map (T.op T.ψ)).le
  --> h3 : |⟪ψ, I (T.op T.ψ)⟫| ≤ 1 * ‖T.op T.ψ‖
  have h4 := C.pos
  --> h4 : 1 ≤ rexp ((1 + |T.m|) ^ 2 / 2 * B.d ⬝ᵥ B.d) * ⟪ψ, I (vac 1 1)⟫
  grw [← C.op, C.eigen', zero_sub, abs_neg, abs_mul, ← le_abs_self ε] at h3
  --> h3 : ε * |⟪ψ, I T.ψ⟫| ≤ 1 * ‖T.op T.ψ‖
  rw [map_sub, map_smul, inner_sub_right, inner_smul_right, C.eigen] at h2
  --> h2 : |⟪ψ, I T.ψ⟫ - α * ⟪ψ, I (vac 1 1)⟫| ≤ ‖W✝ (T.ψ - α • vac 1 1)‖ * (1.6 * √(0 + ⟪ψ, I (vac 1 1)⟫ ^ 2 / 3000))
  generalize ⟪ψ, I (vac 1 1)⟫ = o, ⟪ψ, I T.ψ⟫ = a at *
  --> o a : ℝ;  h2 : |a - α * o| ≤ ‖W✝ (T.ψ - α • vac 1 1)‖ * (1.6 * √(0 + o ^ 2 / 3000))
  --> h3 : ε * |a| ≤ 1 * ‖T.op T.ψ‖;  h4 : 1 ≤ rexp ((1 + |T.m|) ^ 2 / 2 * B.d ⬝ᵥ B.d) * o
  have o0 := pos_of_mul_pos_right (one_pos.trans_le h4) (exp_nonneg _)
  --> o0 : 0 < o
  grw [show _ / 2 * B.d ⬝ᵥ B.d ≤ (5 : ℕ) by rw [hm, abs_zero]; push_cast; linarith only [W.d, W.M1], ← exp_one_pow, exp_one_lt_d9] at h4
  --> h4 : 1 < 2.7182818286 ^ 5 * o
  grw [(sqrt_le_left (y := 0.0293 / 1.6 * o) (by positivity)).2 (by linarith only [sq_nonneg o])] at h2
  --> h2 : |a - α * o| ≤ ‖W✝ (T.ψ - α • vac 1 1)‖ * (1.6 * (293e-4 / 1.6 * o))
  grw [abs_sub_comm, ← abs_sub_abs_le_abs_sub, abs_mul, abs_of_pos o0] at h2
  --> h2 : |α| * o - |a| ≤ ‖W✝ (T.ψ - α • vac 1 1)‖ * (1.6 * (293e-4 / 1.6 * o))
  have h5 : ‖T.op T.ψ‖ < B.κ / 50 * |a| := by
    linear_combination B.κ / 50 * h2 + o / 50 * hc + ‖T.op T.ψ‖ * h4.le.trans (show _ ≤ 150 * o by linarith only [o0])
  exact le_of_mul_le_mul_right (by linarith only [h3, h5]) (pos_of_mul_pos_right ((norm_nonneg _).trans_lt h5) (by positivity))

namespace Firm

variable (hT : T.Firm)
include hT

theorem level (H : T.Close ω G x) : Below fine (fun p => |level p.1 (corr p.1 (B.circ p) T.h) ω - G|) x := by
  simpa only [one_pow, one_mul] using H 1 hT.1 hT.2

/-- The pressure is at least the Rayleigh quotient, and exceeds it by at most `1.01 c²`. -/
theorem energy (F : T.Fits W) :
    Below fine (fun p => |pressure p.1 (B.circ p) T.h + T.offset + ⟪T.ψ, T.op T.ψ⟫ - 0.5001 * T.c2 W|) (0.5001 * T.c2 W + 2e-39) :=
  below F fun {V _ _ l ε I L A ψ} C => ⟨_, ((C.pressure.add_const _).sub_const _).abs, by
  --> ⊢ |ε + ⟪T.ψ, T.op T.ψ⟫ - 0.5001 * T.c2 W| ≤ 0.5001 * T.c2 W + 2e-39
  obtain ⟨a, t, δ, M, -⟩ := C.sharp F hT.1 hT.2
  --> a : ℝ;  t : V → ℝ;  δ : V
  --> M : Junk (√B.κ) ε (1 * √(T.c2 W)) a (1 * 100) (1 * √(T.c2 W / 125e-11 + 4e6 * ⟪T.ψ, T.A T.ψ⟫ ^ 2)) L (A T.γ) t ψ (I T.ψ) (I (T.op T.ψ)) δ
  simp only [one_mul] at M
  --> M : Junk (√B.κ) ε (√(T.c2 W)) a 100 (√…) L (A T.γ) t ψ (I T.ψ) (I (T.op T.ψ)) δ
  have h1 := pow_le_pow_left₀ (sqrt_nonneg _) (M.temple (η := 3.2e-5) (by positivity) (by norm_num) (by linarith only [F.c1, sq_sqrt B.κ_pos.le, F.κ])
    (by grw [I.inner_map_map, F.ray, ← le_c2.2]; norm_num)) 2
  --> h1 : √((L δ) δ) ^ 2 ≤ ((1 + 2.2 * 32e-6) * √(T.c2 W)) ^ 2
  obtain ⟨h2, h3⟩ := abs_mul_le M.abs_ε F.norm, M.energy_eq'
  --> h2 : |ε * (‖T.ψ‖ ^ 2 - 1)| ≤ 1.002 * ((1.022 * √(T.c2 W)) ^ 2 + |⟪I T.ψ, I (T.op T.ψ)⟫|) * 1e-16
  --> h3 : √((L δ) δ) ^ 2 = ⟪I T.ψ, I (T.op T.ψ)⟫ + ε * ‖I T.ψ‖ ^ 2
  grw [F.c1, I.inner_map_map, F.ray] at h2
  --> h2 : |ε * (‖T.ψ‖ ^ 2 - 1)| ≤ 1.002 * ((1.022 * 39e-15) ^ 2 + 1e-26) * 1e-16
  rw [I.inner_map_map, I.norm_map] at h3
  --> h3 : √((L δ) δ) ^ 2 = ⟪T.ψ, T.op T.ψ⟫ + ε * ‖T.ψ‖ ^ 2
  rw [mul_pow, sq_sqrt c2_pos.le] at h1
  --> h1 : √((L δ) δ) ^ 2 ≤ (1 + 2.2 * 32e-6) ^ 2 * T.c2 W
  rw [abs_le] at h2 ⊢
  --> h2 : -(… * 1e-16) ≤ ε * (‖T.ψ‖ ^ 2 - 1) ∧ ε * (‖T.ψ‖ ^ 2 - 1) ≤ 1.002 * ((1.022 * 39e-15) ^ 2 + 1e-26) * 1e-16
  --> ⊢ -(0.5001 * T.c2 W + 2e-39) ≤ … ∧ ε + ⟪T.ψ, T.op T.ψ⟫ - 0.5001 * T.c2 W ≤ 0.5001 * T.c2 W + 2e-39
  constructor <;> linarith only [h1, h2, h3, sq_nonneg √(L δ δ)]⟩

theorem step (F : T.Fits W) {T' : Trial B} (h : |T'.h - T.h| + |T'.offset - T.offset| < B.κ / 60) : T'.Firm := by
  have : Below fine (fun p => pressure p.1 (B.circ p) T.h + T.offset + B.κ / 60) (B.κ / 50) := below F fun C =>
    let ⟨a, t, δ, M, _⟩ := C.sharp F hT.1 hT.2
    ⟨_, C.pressure.add_const _, by linarith only [M.ε_le, F.c1, F.κ]⟩
  refine ⟨hT.1, this.mono ((tendsto_fine_fst.eventually B.eventually_small).mono fun p ha => ?_) le_rfl⟩
  --> p : ℝ × ℕ;  ha : B.Small p.1
  --> ⊢ pressure p.1 (B.circ p) T'.h + T'.offset ≤ pressure p.1 (B.circ p) T.h + T.offset + B.κ / 60
  linarith only [h, le_abs_self (T'.offset - T.offset), le_of_abs_le (abs_pressure_sub ha.pos (B.circ p) T'.h T.h)]

end Firm

end Trial

theorem firm_family {Y : Type*} [TopologicalSpace Y] [PreconnectedSpace Y] {T : Y → Trial B} (hm : Continuous fun x => (T x).m)
    (hy : Continuous fun x => (T x).y) (he : Continuous fun x => (T x).e) (F : ∀ x, (T x).Fits W) {x : Y} (hx : (T x).Firm) (y : Y) :
    (T y).Firm := by
  have c : IsLocallyConstant fun h => (T h).Firm := (IsLocallyConstant.iff_eventually_eq _).2 fun x =>
    (ContinuousAt.eventually_lt (f := fun y => |(T y).h - (T x).h| + |(T y).offset - (T x).offset|) (by unfold Trial.h Trial.offset; /-> hx : (T x✝).Firm  ⊢ ContinuousAt (fun y => |(T y).y - B.c * (T y).m - ((T x).y - B.c * (T x).m)| + |B.c * (T y).m ^ 2 / 2 - (T y).e - (B.c * (T x).m ^ 2 / 2 - (T x).e)|) x -/ fun_prop)
      (continuousAt_const (y := B.κ / 60)) (by simpa using B.κ_pos)).mono fun y h =>
      propext ⟨(·.step (F y) (by rwa [abs_sub_comm, abs_sub_comm (T x).offset])), (·.step (F x) h)⟩
  exact (c.apply_eq_of_preconnectedSpace x y).mp hx

end

end QSK.Boson
end

section -- Train.Site
/-! Splitting off one mode: what it does to the operators, and to the weighted inner product. Site `k + 2` has mode `k`, and sites `0` and `1` have none. -/

namespace QSK.Train

noncomputable section

open Boson Numerics Finset MvPolynomial RealInnerProductSpace

abbrev P := Pol sb_K

abbrev Mono := Fin sb_K →₀ ℕ

def modes (j : ℕ) : Finset (Fin sb_K) := {k | j ≤ k.1 + 2}

def count (j) (m : Mono) := (if j < 2 then 0 else ∑ k ∈ modes j, m k) + 2

/-- The states at bond `j` with `N - 2` quanta. -/
def V (j N : ℕ) : Submodule ℝ P := restrictSupport ℝ {m | count j m = N ∧ ∀ k ∉ modes j, m k = 0}

def scal (f : Mono → ℝ) : P →ₗ[ℝ] P := (basisMonomials _ ℝ).constr ℝ fun m => monomial m (f m)

def spin (σ : ℝ) := scal (σ ^ count 2 ·)

def tail (j : ℕ) : ℕ → P →ₗ[ℝ] P
  | 0 => .id
  | 1 => ∑ k ∈ modes j, sb_par 0 k • (pderiv k).toLinearMap
  | 2 => ∑ k ∈ modes j, sb_par 0 k • .mulLeft ℝ (X k)
  | _ => ∑ k ∈ modes j, ∑ l ∈ modes j, sb_Om k l • .mulLeft ℝ (X k) ∘ₗ (pderiv l).toLinearMap

def chan (j a : ℕ) := if j < 2 then if a = 1 then spin (-1) else if a = 2 then tail 2 1 + tail 2 2 else tail 2 a else tail j a

def power (j n : ℕ) : Mono := Finsupp.equivFunOnFinite.symm fun k => if j = k.1 + 2 then n else 0

def lift (j n : ℕ) : P →ₗ[ℝ] P := .mulLeft ℝ (monomial (power j n) 1)

def factor (s j n M : ℕ) : ℝ := if s = 0 then 1 else max (tt_F j n M * (2 ^ 12)⁻¹) (max 1 (tt_need j n M))

def weight (s j m) := ∏ i ∈ Ico j 68, factor s i (tt_quanta i (count i m) (count (i + 1) m)) (count (i + 1) m)

def form (s j : ℕ) : LinearMap.BilinForm ℝ P := letI w := scal fun m => √(weight s j m); (innerₗ P).compl₁₂ w w

def par (e k : ℕ) := if e < 2 then sb_par e k else sb_diag k

def hop (j A B a b : ℕ) : ℝ := if j = 1 ∧ a = 1 then (-1) ^ B else if j < 2 ∨ a ≤ b then 1 else
  par (if a < 3 then 0 else if b = 0 then 2 else 1) (j - 2) * if tt_d j a ≤ tt_d j b then (tt_quanta j A B : ℝ) else 1

variable {i j n n' N N' A a b s : ℕ} {k : Fin sb_K} {m : Mono} {p q : P} {σ : ℝ}

attribute [-simp] Finsupp.single_add Finsupp.single_tsub

theorem mem_modes : k ∈ modes j ↔ j ≤ k.1 + 2 := mem_filter_univ k

theorem K_eq : sb_K = 66 := ite_self _

theorem modes_last : modes 68 = ∅ := filter_false_of_mem fun k _ => by have := K_eq; /-> this : sb_K = 66  ⊢ ¬68 ≤ ↑k + 2 -/ omega

theorem modes_root (h : j ≤ 2) : modes j = univ := filter_true_of_mem fun _ _ => by omega

theorem sum_modes {M} [AddCommMonoid M] (f : _ → M) : ∑ l ∈ modes (k + 2), f l = f k + ∑ l ∈ modes (k + 2 + 1), f l := by
  rw [← sum_insert (by simp [mem_modes])]
  --> ⊢ ∑ l ∈ modes (↑k + 2), f l = ∑ x ∈ insert k (modes (↑k + 2 + 1)), f x
  exact sum_congr (by ext; simp only [mem_insert, mem_modes]; omega) fun _ _ => rfl

theorem site_cases (h : j < 68) : j < 2 ∨ ∃ k : Fin sb_K, j = k + 2 :=
  (j.lt_or_ge 2).imp_right fun l => ⟨⟨j - 2, by rw [K_eq]; omega⟩, (Nat.sub_add_cancel l).symm⟩

theorem power_root (h : j < 2) : power j n = 0 := Finsupp.ext fun _ => if_neg (by omega)

theorem power_succ : power (k + 2) n = .single k n := by ext; /-> ⊢ (power (↑k + 2) n) a✝ = (fun₀ | k => n) a✝ -/ simp [power, Finsupp.single_apply, Fin.val_inj]

theorem count_single (h : 2 ≤ j) (hk : k ∈ modes j) : count j (.single k n + m) = count j m + n := by
  simp [count, sum_add_distrib, Finsupp.single_apply, h.not_gt, hk]; /-> ⊢ n + ∑ x ∈ modes j, m x + 2 = ∑ k ∈ modes j, m k + 2 + n -/ omega

theorem count_power (h : j < i) : count i (power j n + m) = count i m :=
  congrArg (ite _ _ · + 2) (sum_congr rfl fun _ hk => add_eq_right.2 (if_neg (h.trans_le (mem_modes.1 hk)).ne))

theorem support_mul {u c} (h : m ∈ (monomial u c * p).support) : ∃ m' ∈ p.support, u + m' = m := by
  simp only [mem_support_iff, coeff_monomial_mul', ite_ne_right_iff] at h ⊢
  --> h : u ≤ m ∧ c * coeff (m - u) p ≠ 0  ⊢ ∃ m', coeff m' p ≠ 0 ∧ u + m' = m
  exact ⟨_, right_ne_zero_of_mul h.2, add_tsub_cancel_of_le h.1⟩

theorem mul_mem {c} (hj : 2 ≤ j) (h : p ∈ V j N) (hk : k ∈ modes j) (e : 2 ≤ N → N + n = N') : monomial (.single k n) c * p ∈ V j N' := fun _ g => by
  --> ⊢ x✝ ∈ {m | count j m = N' ∧ ∀ k ∉ modes j, m k = 0}
  obtain ⟨m, hm, rfl⟩ := support_mul g
  --> m : Fin sb_K →₀ ℕ;  hm : m ∈ support p
  --> g : (fun₀ | k => n) + m ∈ ↑(↑(AddMonoidAlgebra.coeffLinearEquiv ℝ) ((monomial fun₀ | k => n) c * p)).support
  --> ⊢ (fun₀ | k => n) + m ∈ {m | count j m = N' ∧ ∀ k ∉ modes j, m k = 0}
  obtain ⟨rfl, z⟩ := h hm
  --> z : ∀ k ∉ modes j, m k = 0;  h : p ∈ V j (count j m);  e : 2 ≤ count j m → count j m + n = N'
  exact ⟨(count_single hj hk).trans (e le_add_self), fun l hl => by simp [z l hl, ne_of_mem_of_not_mem hk hl]⟩

theorem support_pderiv (h : m ∈ (pderiv k p).support) : .single k 1 + m ∈ p.support := by
  simp_all [coeff_pderiv, add_comm]

theorem pderiv_mem (hj : 2 ≤ j) (h : p ∈ V j N) (hk : k ∈ modes j) : pderiv k p ∈ V j (N - 1) := fun m hm => by
  --> ⊢ m ∈ {m | count j m = N - 1 ∧ ∀ k ∉ modes j, m k = 0}
  obtain ⟨e, h⟩ := h (support_pderiv hm)
  --> e : count j ((fun₀ | k => 1) + m) = N;  h : ∀ k_1 ∉ modes j, ((fun₀ | k => 1) + m) k_1 = 0
  rw [count_single hj hk] at e
  --> e : count j m + 1 = N
  exact ⟨by omega, fun l hl => Nat.eq_zero_of_add_eq_zero_left (h l hl)⟩

theorem mem_root (h : j < 2) : p ∈ V j N ↔ p = 0 ∨ 2 = N := by
  simp [V, mem_restrictSupport_iff, count, h, modes_root h.le, Set.subset_def, eq_zero_iff, or_iff_not_imp_left]

theorem chan_mem (h : p ∈ V j (tt_cls j a N)) : chan j a p ∈ V j N := by
  obtain hj | hj := j.lt_or_ge 2
  --> hj : j < 2
  · exact (mem_root hj).2 (((mem_root hj).1 h).imp (by simp +contextual) (by simp [tt_cls, tt_d, hj]))
  --> hj : j ≥ 2
  simp only [chan, tt_cls, tt_d, if_neg hj.not_gt] at h ⊢
  --> h : p ∈ V j (N + 1 - if a = 1 then 0 else if a = 2 then 2 else 1)  ⊢ (tail j a) p ∈ V j N
  obtain _ | _ | _ | a := a <;> simp only [tail, LinearMap.sum_apply]
  --> h : p ∈ V j (N + 1 - if 0 = 1 then 0 else if 0 = 2 then 2 else 1)  ⊢ LinearMap.id p ∈ V j N
  · exact h
  --> h : p ∈ V j (N + 1 - if 0 + 1 = 1 then 0 else if 0 + 1 = 2 then 2 else 1)
  --> ⊢ ∑ d ∈ modes j, (sb_par 0 ↑d • ↑(pderiv d)) p ∈ V j N
  · exact sum_mem fun _ hk => Submodule.smul_mem _ _ (pderiv_mem hj h hk)
  --> h : p ∈ V j (N + 1 - if 0 + 1 + 1 = 1 then 0 else if 0 + 1 + 1 = 2 then 2 else 1)
  --> ⊢ ∑ d ∈ modes j, (sb_par 0 ↑d • LinearMap.mulLeft ℝ (X d)) p ∈ V j N
  · exact sum_mem fun _ hk => Submodule.smul_mem _ _ (mul_mem hj h hk (by grind))
  --> h : p ∈ V j (N + 1 - if a + 1 + 1 + 1 = 1 then 0 else if a + 1 + 1 + 1 = 2 then 2 else 1)
  --> ⊢ ∑ x ∈ modes j, ∑ d ∈ modes j, (sb_Om ↑x ↑d • LinearMap.mulLeft ℝ (X x) ∘ₗ ↑(pderiv d)) p ∈ V j N
  · exact sum_mem fun _ hk => sum_mem fun _ hl => Submodule.smul_mem _ _ (mul_mem hj (pderiv_mem hj h hl) hk (by grind))

theorem count_succ : count (k + 2) m = m k + count (k + 2 + 1) m := by simp [count, sum_modes, add_assoc]

theorem not_mem_next : k ∉ modes (k + 2 + 1) := by simp [mem_modes]

theorem lift_mem (h : p ∈ V (k + 2 + 1) N) (l : N ≤ A) : lift (k + 2) (A - N) p ∈ V (k + 2) A := by
  rw [lift, power_succ]
  --> ⊢ (LinearMap.mulLeft ℝ ((monomial fun₀ | k => A - N) 1)) p ∈ V (↑k + 2) A
  exact mul_mem (N := N) le_add_self (fun m hm => ⟨by rw [count_succ, (h hm).1, (h hm).2 _ not_mem_next, zero_add],
    fun l hl => (h hm).2 l (by rw [mem_modes] at *; omega)⟩) (mem_modes.2 le_rfl) (by omega)

theorem coeff_scal {f} : coeff m (scal f p) = f m * coeff m p := by
  simpa only [ent_apply, mult, both_apply] using! ent_mult (p := (true, m)) (x := .toLp 2 fun _ => p) (f := f)

theorem chan_lift (hj : j < 68) (ha : a < 4) (h : p ∈ V (j + 1) N) :
    chan j a (lift j (A - N) p) = ∑ b ∈ range 4, (tt_link j a b * hop j A N a b) • lift j (A - N + tt_d j a - tt_d j b) (chan (j + 1) b p) := by
  obtain l | ⟨k, rfl⟩ := site_cases hj
  --> l : j < 2
  · have e (h : p ∈ V 2 N) : spin (-1) p = (-1 : ℝ) ^ N • p := MvPolynomial.ext _ _ fun m => by
      --> h : p ∈ V 2 N;  m : Fin sb_K →₀ ℕ  ⊢ coeff m ((spin (-1)) p) = coeff m ((-1) ^ N • p)
      simpa [spin, coeff_scal, or_iff_not_imp_right] using! fun n => congrArg ((-1 : ℝ) ^ ·) (@h m n).1
    interval_cases j <;> interval_cases a <;> simp [sum_range_succ, tt_link, hop, lift, power_root, chan]
    --> hj : 1 < 68;  h : p ∈ V (1 + 1) N;  l : 1 < 2;  ha : 1 < 4  ⊢ (spin (-1)) p = (-1) ^ N • (tail 2 0) p
    exact e h
  --> k : Fin sb_K;  hj : ↑k + 2 < 68;  h : p ∈ V (↑k + 2 + 1) N
  --> ⊢ (chan (↑k + 2) a) ((lift (↑k + 2) (A - N)) p) = ∑ b ∈ range 4, (↑(tt_link (↑k + 2) a b) * hop (↑k + 2) A N a b) • (lift (↑k + 2) (A - N + tt_d (↑k + 2) a - tt_d (↑k + 2) b)) ((chan (↑k + 2 + 1) b) p)
  have hX n q : X k * lift (k + 2) n q = lift (k + 2) (n + 1) q := by simp [lift, power_succ, ← X_pow_eq_monomial, pow_succ', mul_assoc]
  have hD n : pderiv k (lift (k + 2) n p) = (n : ℝ) • lift (k + 2) (n - 1) p := by
    have : pderiv k p = 0 := support_eq_empty.1 (eq_empty_of_forall_notMem fun m hm => by simpa using (h (support_pderiv hm)).2 k not_mem_next)
    simp [lift, power_succ, this, ← X_pow_eq_monomial, Nat.cast_smul_eq_nsmul]; /-> ⊢ p * (↑n * X k ^ (n - 1)) = ↑n * (X k ^ (n - 1) * p) -/ ring
  have hl (l : Fin _) (hl : l ∈ modes (k + 2 + 1)) : sb_Om k l = sb_par 1 k * sb_par 0 l ∧ sb_Om l k = sb_par 1 k * sb_par 0 l ∧
      ∀ n q, pderiv l (lift (k + 2) n q) = lift (k + 2) n (pderiv l q) ∧ X l * lift (k + 2) n q = lift (k + 2) n (X l * q) := by
    have h : k < l := Nat.lt_of_add_lt_add_right (mem_modes.1 hl)
    simp [sb_Om, sb_off, Fin.val_inj, h.ne, h.ne', h.le, lift, power_succ, mul_left_comm]
  have h1 b n q : tail (k + 2 + 1) b (lift (k + 2) n q) = lift (k + 2) n (tail (k + 2 + 1) b q) := by
    unfold tail; split <;> simp +contextual [hl]
  have h2 q : tail (k + 2) 1 q = sb_par 0 k • pderiv k q + tail (k + 2 + 1) 1 q ∧ tail (k + 2) 2 q = sb_par 0 k • (X k * q) + tail (k + 2 + 1) 2 q ∧
      tail (k + 2) 3 q = sb_diag k • (X k * pderiv k q) + sb_par 1 k • tail (k + 2 + 1) 2 (pderiv k q) + (sb_par 1 k • (X k * tail (k + 2 + 1) 1 q) + tail (k + 2 + 1) 3 q) := by
    simp +contextual [tail, sum_modes, hl, sum_add_distrib, mul_sum, smul_sum, mul_smul, show sb_Om k k = sb_diag k by simp [sb_Om, sb_off]]
  interval_cases a <;> simp [sum_range_succ, hop, tt_link, tt_d, tt_quanta, par, chan, h1, h2, hX, hD, tail.eq_1, mul_smul]
  --> ha : 3 < 4  ⊢ (long)
  cases A - N <;> simp [add_comm, add_left_comm, add_assoc]

theorem one_le_factor : 1 ≤ factor s j n N := by unfold factor; /-> ⊢ 1 ≤ if s = 0 then 1 else max (↑(tt_F j n N) * (2 ^ 12)⁻¹) (max 1 (tt_need j n N)) -/ split <;> simp

theorem one_le_weight : 1 ≤ weight s j m := one_le_prod fun _ _ => one_le_factor

theorem form_eq (u) : form s j (monomial u 1 * p) q = ∑ m ∈ p.support, weight s j (u + m) * (fact (u + m) * (coeff m p * coeff (u + m) q)) := by
  conv_lhs => rw [p.as_sum, mul_sum, map_sum, LinearMap.sum_apply]
  --> ⊢ ∑ d ∈ support p, ((form s j) ((monomial u) 1 * (monomial d) (coeff d p))) q = …
  refine sum_congr rfl fun m _ => ?_
  --> m : Fin sb_K →₀ ℕ;  x✝ : m ∈ support p
  --> ⊢ ((form s j) ((monomial u) 1 * (monomial m) (coeff m p))) q = …
  rw [monomial_mul, ← Real.mul_self_sqrt (zero_le_one.trans one_le_weight)]
  --> ⊢ ((form s j) ((monomial (u + m)) (1 * coeff m p))) q = √(weight s j (u + m)) * √(weight s j (u + m)) * …
  refine (inner_eq_sum (s := {u + m}) (fun _ => by simp +contextual [coeff_scal]) _).trans ?_
  --> ⊢ ∑ n ∈ {u + m}, fact n * (coeff n ((scal fun m => √(weight s j m)) …) * coeff n ((scal fun m => √(weight s j m)) q)) = …
  simp [coeff_scal]; /-> ⊢ fact (u + m) * (√(weight s j (u + m)) * coeff m p * (√(weight s j (u + m)) * coeff (u + m) q)) = … -/ ring

theorem weight_eq (h : j < 68) : weight s j m = factor s j (tt_quanta j (count j m) (count (j + 1) m)) (count (j + 1) m) * weight s (j + 1) m := prod_eq_prod_Ico_succ_bot h _

theorem form_lift (hj : j < 68) (hp : p ∈ V (j + 1) N) (hq : q ∈ V (j + 1) N') :
    form s j (lift j (A - N) p) (lift j (A - N') q) = if N' = N then factor s j (tt_quanta j A N) N * (tt_quanta j A N).factorial * form s (j + 1) p q else 0 := by
  refine (form_eq ..).trans ?_
  --> ⊢ ∑ m ∈ support p, weight s j (power j (A - N) + m) * (fact (power j (A - N) + m) * (coeff m p * coeff (power j (A - N) + m) ((lift j (A - N')) q))) = …
  split_ifs with h
  swap
  --> h : ¬N' = N
  --> ⊢ ∑ m ∈ support p, weight s j (power j (A - N) + m) * (fact (power j (A - N) + m) * (coeff m p * coeff (power j (A - N) + m) ((lift j (A - N')) q))) = 0
  · refine sum_eq_zero fun m hm => ?_
    --> m : Fin sb_K →₀ ℕ;  hm : m ∈ support p
    rw [notMem_support_iff.1 fun (g : _ ∈ (lift j _ q).support) => h ?_, mul_zero, mul_zero, mul_zero]
    --> g : power j (A - N) + m ∈ support ((lift j (A - N')) q)  ⊢ N' = N
    obtain ⟨u, hu, e⟩ := support_mul g
    --> u : Fin sb_K →₀ ℕ;  hu : u ∈ support q;  e : power j (A - N') + u = power j (A - N) + m
    simpa only [count_power j.lt_add_one, (hp hm).1, (hq hu).1] using congrArg (count (j + 1)) e
  --> h : N' = N
  --> ⊢ ∑ m ∈ support p, weight s j (power j (A - N) + m) * (fact (power j (A - N) + m) * (coeff m p * coeff (power j (A - N) + m) ((lift j (A - N')) q))) = factor s j (tt_quanta j A N) N * ↑(tt_quanta j A N).factorial * ((form s (j + 1)) p) q
  conv_rhs => rw [← one_mul p, one_def, form_eq, mul_sum]
  --> ⊢ … = ∑ i ∈ support p, … * (weight s (j + 1) (0 + i) * (fact (0 + i) * (coeff i p * coeff (0 + i) q)))
  refine sum_congr rfl fun m hm => ?_
  --> m : Fin sb_K →₀ ℕ;  hm : m ∈ support p
  --> ⊢ … = … * (weight s (j + 1) (0 + m) * (fact (0 + m) * (coeff m p * coeff (0 + m) q)))
  obtain ⟨rfl, h0⟩ := hp hm
  --> h0 : ∀ k ∉ modes (j + 1), m k = 0;  hp : p ∈ V (j + 1) (count (j + 1) m);  h : N' = count (j + 1) m
  --> ⊢ weight s j (power j (A - count (j + 1) m) + m) * (fact (power j (A - count (j + 1) m) + m) * (coeff m p * coeff (power j (A - count (j + 1) m) + m) ((lift j (A - N')) q))) = factor s j (tt_quanta j A (count (j + 1) m)) (count (j + 1) m) * ↑(tt_quanta j A (count (j + 1) m)).factorial * …
  rw [lift, h, LinearMap.mulLeft_apply, coeff_monomial_mul, weight_eq hj, count_power j.lt_add_one, zero_add,
    show weight .. = weight s (j + 1) m from prod_congr rfl fun i hi => by rw [count_power (mem_Ico.1 hi).1, count_power (mem_Ico.1 hi).1.step]]
  --> ⊢ factor s j (tt_quanta j (count j (power j (A - count (j + 1) m) + m)) (count (j + 1) m)) (count (j + 1) m) * weight s (j + 1) m * (… * (coeff m p * (1 * coeff m q))) = … * (weight s (j + 1) m * (fact m * (coeff m p * coeff m q)))
  obtain h | ⟨k, rfl⟩ := site_cases hj
  --> h : j < 2
  · simp [power_root, tt_quanta, h, mul_assoc]
  --> k : Fin sb_K;  hj : ↑k + 2 < 68;  hq : q ∈ V (↑k + 2 + 1) N'
  --> h0 : ∀ k_1 ∉ modes (↑k + 2 + 1), m k_1 = 0;  hp : p ∈ V (↑k + 2 + 1) (count (↑k + 2 + 1) m)
  --> h : N' = count (↑k + 2 + 1) m  ⊢ (long)
  replace h0 := h0 k not_mem_next
  --> h0 : m k = 0  ⊢ (long)
  have e n : fact (.single k n + m) = n.factorial * fact m := by
    simp +contextual [fact, ← mul_prod_erase _ _ (mem_univ k), h0, Nat.factorial_ne_zero]
    --> ⊢ ∏ k_1 ∈ univ.erase k, ↑((fun₀ | k => n) k_1 + m k_1).factorial = ∏ k ∈ univ.erase k, ↑(m k).factorial
    exact prod_congr rfl (by simp +contextual)
  simp [power_succ, count_single, mem_modes, count_succ (m := m), h0, e, tt_quanta]
  --> ⊢ factor s (↑k + 2) (A - count (↑k + 2 + 1) m) (count (↑k + 2 + 1) m) * weight s (↑k + 2 + 1) m * (↑(A - count (↑k + 2 + 1) m).factorial * fact m * (coeff m p * coeff m q)) = factor s (↑k + 2) (A - count (↑k + 2 + 1) m) (count (↑k + 2 + 1) m) * ↑(A - count (↑k + 2 + 1) m).factorial * (weight s (↑k + 2 + 1) m * (fact m * (coeff m p * coeff m q)))
  ring

def weigh (s : ℕ) : Fock sb_K →ₗ[ℝ] Fock sb_K := mult fun m => √(weight s 0 m)

theorem weigh_plain (x) : weigh 0 x = x := ent_ext fun _ => by simp [weigh, ent_mult, weight, factor]

theorem le_factor : tt_need j n N ≤ factor 1 j n N := by simp [factor]

theorem harmonic : Harmonic tt_harm := fun i l => by constructor <;> rw [tt_harm] <;> simp +contextual

theorem harm_nonneg : 0 ≤ tt_harm n N := by
  induction n generalizing N with
  --> ⊢ 0 ≤ tt_harm 0 N
  | zero => rw [(harmonic 0 _).1]; /-> ⊢ 0 ≤ 1 / ↑N -/ positivity
  --> ih : ∀ {N : ℕ}, 0 ≤ tt_harm n N  ⊢ 0 ≤ tt_harm (n + 1) N
  | succ n ih => grw [(harmonic ..).2, ← ih, ← ih]; /-> ⊢ 0 ≤ 0 + 1.625 * 0 -/ simp

theorem le_subsets (m : Mono) : ∑ k, gain (sb_par 3 ·) tt_harm m k + 1000 ≤ Modes.subsets m.degree * weight 1 0 m := by
  have p j N : 0 < tt_rho j N := by unfold tt_rho; /-> ⊢ 0 < if j = 68 then 1000 else ↑(tt_levels j N + 1) / 16 -/ positivity
  have H {j} (h : j ≤ 66) : ∑ k ∈ modes (j + 2), gain (sb_par 3 ·) tt_harm m k + 1000 ≤ tt_rho (j + 2) (count (j + 2) m) * 2.625 ^ (∑ k ∈ modes (j + 2), m k) * weight 1 (j + 2) m := by
    induction h using Nat.decreasingInduction with
    --> ⊢ ∑ k ∈ modes (66 + 2), … + 1000 ≤ (tt_rho (66 + 2) (count (66 + 2) m) * 2.625 ^ ∑ k ∈ modes (66 + 2), m k) * weight 1 (66 + 2) m
    | self => simp [modes_last, weight, tt_rho]
    | of_succ k h ih =>
      --> k : ℕ;  h : k < 66
      --> ih : ∑ k ∈ modes (k + 1 + 2), gain (fun x => sb_par 3 ↑x) tt_harm m k + 1000 ≤ (tt_rho (k + 1 + 2) (count (k + 1 + 2) m) * 2.625 ^ ∑ k ∈ modes (k + 1 + 2), m k) * weight 1 (k + 1 + 2) m
      --> ⊢ ∑ k ∈ modes (k + 2), … + 1000 ≤ (tt_rho (k + 2) (count (k + 2) m) * 2.625 ^ ∑ k ∈ modes (k + 2), m k) * weight 1 (k + 2) m
      lift k to Fin sb_K using K_eq ▸ h
      --> k : Fin sb_K;  h : ↑k < 66
      --> ih : ∑ k ∈ modes (↑k + 1 + 2), … + 1000 ≤ (tt_rho (↑k + 1 + 2) (count (↑k + 1 + 2) m) * 2.625 ^ ∑ k ∈ modes (↑k + 1 + 2), m k) * weight 1 (↑k + 1 + 2) m
      --> ⊢ ∑ k ∈ modes (↑k + 2), … + 1000 ≤ (tt_rho (↑k + 2) (count (↑k + 2) m) * 2.625 ^ ∑ k ∈ modes (↑k + 2), m k) * weight 1 (↑k + 2) m
      obtain ⟨w, _, _, _⟩ := @one_le_weight (k + 2 + 1) 1 m, p (k + 2) (m k + count (k + 2 + 1) m), @harm_nonneg (m k) (m k), sub_nonneg.2 (one_le_pow₀ (n := m k) (show 1 ≤ (2.625 : ℝ) by norm_num))
      --> w : 1 ≤ weight 1 (↑k + 2 + 1) m;  x✝² : 0 < tt_rho (↑k + 2) (m k + count (↑k + 2 + 1) m)
      --> x✝¹ : 0 ≤ tt_harm (m k) (m k);  x✝ : 0 ≤ 2.625 ^ m k - 1
      rw [weight_eq (by omega), sum_modes, sum_modes, count_succ, tt_quanta, if_neg (by omega), Nat.add_sub_cancel, gain, show Ioi k = modes (k + 2 + 1) by ext; /-> ⊢ a✝ ∈ Ioi k ↔ a✝ ∈ modes (↑k + 2 + 1) -/ simp [mem_modes]]
      --> ⊢ (2.625 ^ ∑ l ∈ modes (↑k + 2 + 1), m l) * (sb_par 3 ↑k * tt_harm (m k) (m k) + 0.32 * (2.625 ^ m k - 1)) + ∑ l ∈ modes (↑k + 2 + 1), gain (fun x => sb_par 3 ↑x) tt_harm m l + 1000 ≤ tt_rho (↑k + 2) (m k + count (↑k + 2 + 1) m) * 2.625 ^ (m k + ∑ l ∈ modes (↑k + 2 + 1), m l) * (factor 1 (↑k + 2) (m k) (count (↑k + 2 + 1) m) * weight 1 (↑k + 2 + 1) m)
      grw [← le_factor, add_assoc, ih, tt_need, if_neg nofun, if_neg nofun, add_comm (count ..), Nat.add_sub_cancel]
      --> ⊢ … + (tt_rho (↑k + 1 + 2) (count (↑k + 1 + 2) m) * 2.625 ^ ∑ k ∈ modes (↑k + 1 + 2), m k) * weight 1 (↑k + 1 + 2) m ≤ … * ((tt_rho (↑k + 2 + 1) (count (↑k + 2 + 1) m) + (sb_par 3 ↑k * tt_harm (m k) (m k) + 0.32 * (2.625 ^ m k - 1))) / 2.625 ^ m k / tt_rho (↑k + 2) (m k + count (↑k + 2 + 1) m) * weight 1 (↑k + 2 + 1) m)
      exact (add_le_add (le_mul_of_one_le_right (by simp only [sb_par, Nat.reduceLT, Nat.reduceEqDiff, reduceIte]; positivity) w) le_rfl).trans_eq (by field)
  obtain ⟨_, _, _⟩ := @one_le_weight 2 1 m, @one_le_factor 1 0 (count 2 m) 1, show 0 < Modes.subsets m.degree from lt_max_of_lt_left (by positivity)
  --> x✝² : 1 ≤ weight 1 2 m;  x✝¹ : 1 ≤ factor 1 1 0 (count 2 m)
  --> x✝ : 0 < Modes.subsets (Finsupp.degree m)
  replace H := H (Nat.zero_le _)
  --> H : ∑ k ∈ modes (0 + 2), … + 1000 ≤ (tt_rho (0 + 2) (count (0 + 2) m) * 2.625 ^ ∑ k ∈ modes (0 + 2), m k) * weight 1 (0 + 2) m
  rw [zero_add, modes_root le_rfl] at H
  --> H : ∑ k, gain (fun x => sb_par 3 ↑x) tt_harm m k + 1000 ≤ (tt_rho 2 (count 2 m) * 2.625 ^ ∑ k, m k) * weight 1 2 m
  grw [H, weight_eq (j := 0) (by decide), weight_eq (j := 1) (by decide), tt_quanta.eq_1 1, if_pos one_lt_two, one_add_one_eq_two, ← one_le_factor (j := 0), ← le_factor]
  --> ⊢ (tt_rho 2 (count 2 m) * 2.625 ^ ∑ k, m k) * weight 1 2 m ≤ Modes.subsets (Finsupp.degree m) * (1 * (tt_need 1 0 (count 2 m) * weight 1 2 m))
  simp only [tt_need, count, modes_root, le_refl, ← m.degree_eq_sum, lt_irrefl, one_ne_zero, reduceIte, Nat.add_sub_cancel, ← Modes.subsets.eq_1]
  --> ⊢ tt_rho 2 (Finsupp.degree m + 2) * 2.625 ^ Finsupp.degree m * weight 1 2 m ≤ Modes.subsets (Finsupp.degree m) * (1 * (tt_rho 2 (Finsupp.degree m + 2) * 2.625 ^ Finsupp.degree m / Modes.subsets (Finsupp.degree m) * weight 1 2 m))
  exact le_of_eq (by field)

variable (F : Bath.Facts)

theorem weak : (Bath.bath F).Weak 4 := have h := Bath.sizes F; ⟨by linarith [Bath.c_eq F], h.2.2.1, h.2.2.2, le_rfl, by norm_num, Bath.lap F, Bath.slow_le F⟩

theorem le_weigh (r) : (Bath.bath F).Le r ‖weigh 1 r‖ := by
  refine (weak F).le_of_mult (f := weight 1 0) (norm_nonneg _) (fun k => F.1 k k.2) (fun z => ?_) harmonic (fun _ => one_le_weight) le_subsets ?_
  --> z : Fin sb_K → ℝ  ⊢ ∑ k, z k ^ 2 / sb_par 3 ↑k ≤ z ⬝ᵥ (Matrix.of (Bath.bath F).Ω).mulVec z
  · simpa [Fin.val_inj, mul_sub, sub_mul, dotProduct, Matrix.mulVec, mul_sum, ← mul_assoc, sq, div_eq_mul_inv, mul_right_comm, Bath.bath] using Bath.of_psd F.2.2.1 z
  --> ⊢ ⟪r, (mult (weight 1 0)) r⟫ ≤ ‖(weigh 1) r‖ ^ 2
  · rw [← real_inner_self_eq_norm_sq, weigh, mult_symm]
    --> ⊢ ⟪r, (mult (weight 1 0)) r⟫ ≤ ⟪r, (mult fun m => √(weight 1 0 m)) ((mult fun m => √(weight 1 0 m)) r)⟫
    exact (congrArg _ (ent_ext fun _ => by simp only [ent_mult, ← mul_assoc, Real.mul_self_sqrt (zero_le_one.trans one_le_weight)])).le

end

end QSK.Train
end

section -- Train.Lets
/-! Names, in the namespace `Job`, for the local definitions of `tt_job` and of its table `w`. -/

namespace QSK.Train

open Lean Meta

partial def liftLets (name : Name) (xs : Array Expr) (proof : Expr) : Expr → MetaM Unit
  | .app eq (.letE n _ v b _) => do
    let ys := xs.filter (v.containsFVar ·.fvarId!)
    let value ← mkLambdaFVars ys v
    let n := `QSK.Train.Job ++ n
    addDecl <| .defnDecl { name := n, levelParams := [], type := ← inferType value, value, hints := .regular (getMaxHeight (← getEnv) value + 1), safety := .safe }
    enableRealizationsForConst n
    liftLets name xs proof (.app eq (b.instantiate1 (mkAppN (.const n []) ys)))
  | e => do addDecl <| .thmDecl { name, levelParams := [], type := ← mkForallFVars xs e, value := ← mkLambdaFVars xs proof }

run_meta for (f, name) in [(``Numerics.tt_job, `QSK.Train.job_eq), (``Numerics.tt_job.w, `QSK.Train.word_eq)] do
  let some eq ← getUnfoldEqnFor? f true | failure
  forallTelescope (← getConstInfo eq).type fun xs => liftLets name xs (mkAppN (.const eq []) xs)

end QSK.Train
end

section -- Train.Machine
/-! The table `w`. A row of a tile has six words of two entries, and a running sum for Winograd's trick. -/

namespace QSK.Train

noncomputable section

open Numerics Finset

/-- A modulus, and the point at which the rules are combined. -/
structure Test where
  (p z : ℕ)
  odd : p % 2 = 1
  le : p ≤ 215000000

variable (v : Test) (home : ℕ) (given : ℕ → ℕ → ℕ → ℕ) {i m r c e o : ℕ}

theorem Test.pos : 0 < v.p := by have := v.odd; /-> this : v.p % 2 = 1 -/ omega

@[simp, push_cast] theorem Test.cast_pred : ((v.p - 1 : ℕ) : ZMod v.p) = -1 := by simp [Nat.cast_pred v.pos]

theorem Test.half : (2 * ((v.p / 2 : ℕ) + 1) : ZMod v.p) = 1 := by
  have : 2 * (v.p / 2 + 1) = v.p + 1 := by have := v.odd; omega
  simpa using congrArg (Nat.cast (R := ZMod v.p)) this

theorem cast_red {p} : (tt_red p m i : ZMod p) = i := by simp [tt_red]

theorem fast {u} : u < i ∨ u < i % 4 ∨ u < i % 8 ∨ u < i % 16 ∨ u < i % 32 ∨ u < i % 64 ∨ u < i % 128 ∨ u < i % 256 ↔ u < i :=
  or_iff_left_of_imp fun h => by casesm* _ ∨ _ <;> exact lt_of_lt_of_le ‹_› (Nat.mod_le ..)

def cell (m r c : ℕ) := tt_half (tt_job.w v.p home given (84 * m + 7 * r + c / 2 + 84)) c

def swap (c : ℕ) := c + 1 - c % 2 * 2

theorem sum_mul_range {M} [AddCommMonoid M] (f : ℕ → M) (m n) : ∑ i ∈ range (m * n), f i = ∑ i ∈ range n, ∑ j ∈ range m, f (m * i + j) := by
  induction n <;> simp [mul_add, sum_range_add, *]

variable {v home given}

local notation "𝔴" => tt_job.w v.p home given
local notation "𝔠" => cell v home given
local notation "𝔥" => Job.h home i

theorem word_pair (h : 84 ≤ i ∧ i % 7 ≠ 6) : ∃ a < 215000000, ∃ b < 215000000, 𝔴 i = a + 34359738368 * b ∧ Job.val v.p home given i (i % 7 * 2) = a ∧ Job.val v.p home given i (i % 7 * 2 + 1) = b :=
  have l c : Job.val v.p home given i c < 215000000 := (show ∀ x, tt_red v.p v.p x < v.p from fun x => by have := x.mod_lt v.pos; unfold tt_red; split <;> omega) _ |>.trans_le v.le
  ⟨_, l _, _, l _, by rw [word_eq, if_neg h.1.not_gt, if_neg h.2], rfl, rfl⟩

theorem cell_eq (h : c < 12) : 𝔠 m r c = Job.val v.p home given (84 * m + 7 * r + c / 2 + 84) c := by
  obtain ⟨a, _, b, _, e, ha, hb⟩ := @word_pair v home given (84 * m + 7 * r + c / 2 + 84) (by omega)
  --> a : ℕ;  left✝¹ : a < 215000000;  b : ℕ;  left✝ : b < 215000000
  --> e : tt_job.w v.p home given (84 * m + 7 * r + c / 2 + 84) = a + 34359738368 * b
  --> ha : Job.val v.p home given (84 * m + 7 * r + c / 2 + 84) ((84 * m + 7 * r + c / 2 + 84) % 7 * 2) = a
  --> hb : Job.val v.p home given (84 * m + 7 * r + c / 2 + 84) ((84 * m + 7 * r + c / 2 + 84) % 7 * 2 + 1) = b
  rw [cell, e, tt_half]
  --> ⊢ (if c % 2 = 0 then (a + 34359738368 * b) % 4294967296 else (a + 34359738368 * b) / 34359738368) = …
  split
  --> h✝ : c % 2 = 0
  --> ⊢ (a + 34359738368 * b) % 4294967296 = Job.val v.p home given (84 * m + 7 * r + c / 2 + 84) c
  · rw [show _ % 7 * 2 = c by omega] at ha; /-> ha : Job.val v.p home given (84 * m + 7 * r + c / 2 + 84) c = a -/ omega
  --> h✝ : ¬c % 2 = 0
  --> ⊢ (a + 34359738368 * b) / 34359738368 = Job.val v.p home given (84 * m + 7 * r + c / 2 + 84) c
  · rw [show _ % 7 * 2 + 1 = c by omega] at hb; /-> hb : Job.val v.p home given (84 * m + 7 * r + c / 2 + 84) c = b -/ omega

def halves (s : ℕ) := s % 4294967296 * (s / 34359738368)

theorem cell_pair : 𝔠 m r (2 * e) = 𝔴 (84 * m + 7 * r + e + 84) % 4294967296 ∧ 𝔠 m r (2 * e + 1) = 𝔴 (84 * m + 7 * r + e + 84) / 34359738368 := by
  simp [cell, tt_half, Nat.mul_add_div]

theorem halves_add {n} (h : e < 6) : halves (𝔴 (84 * m + 7 * r + e + 84) + 𝔴 (84 * n + 7 * c + e + 84)) = (𝔠 m r (2 * e) + 𝔠 n c (2 * e)) * (𝔠 m r (2 * e + 1) + 𝔠 n c (2 * e + 1)) := by
  have H m r := @word_pair v home given (84 * m + 7 * r + e + 84) (by omega)
  --> H : ∀ (m r : ℕ), ∃ a < 215000000, ∃ b < 215000000, tt_job.w v.p home given (84 * m + 7 * r + e + 84) = a + 34359738368 * b ∧ Job.val v.p home given (84 * m + 7 * r + e + 84) ((84 * m + 7 * r + e + 84) % 7 * 2) = a ∧ Job.val v.p home given (84 * m + 7 * r + e + 84) ((84 * m + 7 * r + e + 84) % 7 * 2 + 1) = b
  obtain ⟨⟨a, _, b, _, e, -⟩, a', _, b', _, e', -⟩ := H m r, H n c
  --> h : e✝ < 6
  --> H : ∀ (m r : ℕ), ∃ a < 215000000, ∃ b < 215000000, tt_job.w v.p home given (84 * m + 7 * r + e✝ + 84) = a + 34359738368 * b ∧ Job.val v.p home given (84 * m + 7 * r + e✝ + 84) ((84 * m + 7 * r + e✝ + 84) % 7 * 2) = a ∧ Job.val v.p home given (84 * m + 7 * r + e✝ + 84) ((84 * m + 7 * r + e✝ + 84) % 7 * 2 + 1) = b
  --> a : ℕ;  left✝³ : a < 215000000;  b : ℕ;  left✝² : b < 215000000
  --> e : tt_job.w v.p home given (84 * m + 7 * r + e✝ + 84) = a + 34359738368 * b;  a' : ℕ
  --> left✝¹ : a' < 215000000;  b' : ℕ;  left✝ : b' < 215000000
  --> e' : tt_job.w v.p home given (84 * n + 7 * c + e✝ + 84) = a' + 34359738368 * b'
  --> ⊢ halves (tt_job.w v.p home given (84 * m + 7 * r + e✝ + 84) + tt_job.w v.p home given (84 * n + 7 * c + e✝ + 84)) = (𝔠 m r (2 * e✝) + 𝔠 n c (2 * e✝)) * (𝔠 m r (2 * e✝ + 1) + 𝔠 n c (2 * e✝ + 1))
  simp only [cell_pair, e, e', halves]
  --> ⊢ (a + 34359738368 * b + (a' + 34359738368 * b')) % 4294967296 * ((a + 34359738368 * b + (a' + 34359738368 * b')) / 34359738368) = ((a + 34359738368 * b) % 4294967296 + (a' + 34359738368 * b') % 4294967296) * ((a + 34359738368 * b) / 34359738368 + (a' + 34359738368 * b') / 34359738368)
  exact congrArg₂ _ (by omega) (by omega)

theorem running : (𝔴 (84 * (m + 1) + 7 * r + 6) : ZMod v.p) = ∑ e ∈ range 6, (𝔠 m r (2 * e) * 𝔠 m r (2 * e + 1) : ℕ) + 𝔴 (84 * m + 7 * r + 6) := by
  rw [word_eq, if_neg (by omega), if_pos (by omega), mul_add, add_right_comm (84 * m), ZMod.natCast_mod]
  --> ⊢ ↑(Job.S6 v.p home given (84 * m + 7 * r + 84 * 1 + 6) + Job.S5 v.p home given (84 * m + 7 * r + 84 * 1 + 6) + Job.S4 v.p home given (84 * m + 7 * r + 84 * 1 + 6) + Job.S3 v.p home given (84 * m + 7 * r + 84 * 1 + 6) + Job.S2 v.p home given (84 * m + 7 * r + 84 * 1 + 6) + Job.S1 v.p home given (84 * m + 7 * r + 84 * 1 + 6) + Job.old v.p home given (84 * m + 7 * r + 84 * 1 + 6) (84 * m + 7 * r + 84 * 1 + 6 - 84)) = …
  simp only [cell_pair, sum_range_succ, Job.S1, Job.S2, Job.S3, Job.S4, Job.S5, Job.S6, Job.old, fast]
  generalize 84 * m + 7 * r = i
  --> i : ℕ  ⊢ (long)
  simp [Nat.add_assoc i]

theorem dot_eq (hc : c < 12) (hl : tt_left o + o % 128 < i / 84) (hr : tt_right 𝔥 o + o % 128 < i / 84) :
    Job.dot v.p home given i o c = ∑ g ∈ range (o % 128), ∑ e ∈ range 12, (𝔠 (tt_left o + g) (i / 7 % 12) (swap e) * 𝔠 (tt_right 𝔥 o + g) c e : ZMod v.p) := by
  have := (i / 7).mod_lt (y := 12) (by decide)
  --> this : i / 7 % 12 < 12
  have := o.mod_lt (y := 128) (by decide)
  --> this : o % 128 < 128
  have : tt_left o < 33554432 ∧ tt_right 𝔥 o < 34000000 := by unfold tt_left tt_right; /-> ⊢ o / 8192 % 33554432 < 33554432 ∧ o / 274877906944 % 33554432 + 𝔥 / 256 % 65536 < 34000000 -/ omega
  simp only [Job.dot, Job.row, fast, ← halves.eq_1, if_true]
  generalize tt_left o = L, tt_right 𝔥 o = R, i / 7 % 12 = r, o % 128 = n at *
  --> L R r n : ℕ;  hl : L + n < i / 84;  hr : R + n < i / 84;  this✝¹ : r < 12;  this✝ : n < 128
  --> this : L < 33554432 ∧ R < 34000000  ⊢ (long)
  have e m r : 84 * m + 7 * r + 89 - 83 = 84 * (m + 0) + 7 * r + 6 ∧ 84 * m + 7 * r + 89 + 84 * n - 83 = 84 * (m + n) + 7 * r + 6 := by omega
  rw [sum_congr rfl (g := fun g => ∑ e ∈ range 6, halves (𝔴 (84 * (R + g) + 7 * c + e + 84) + 𝔴 (84 * (L + g) + 7 * r + e + 84))) fun g h => ?_]
  · simp (disch := omega) only [e, if_pos]
    simp +contextual only [fun m r n c e h => @halves_add v home given m r c e n (mem_range.1 h), ZMod.natCast_mod]
    clear * -
    induction n with
    | zero => simp
    | succ n ih =>
      rw [sum_range_succ, sum_range_succ _ n, ← ih, ← add_assoc R, ← add_assoc L]
      push_cast [running]
      generalize (∑ _ ∈ range n, _ : ZMod v.p) = x
      --> x : ZMod v.p  ⊢ (long)
      simp [sum_range_succ, swap]
      ring
  --> g : ℕ;  h : g ∈ range n  ⊢ (long)
  · rw [mem_range] at h
    --> h : g < n  ⊢ (long)
    have e m r (_ : m < 34000000 ∧ r < 12) : max ((84 * m + 7 * r + 89) % 4294967296 + 84 * (g % 4294967296)) 5 = 84 * (m + g) + 7 * r + 89 := by rw [Nat.mod_eq_of_lt, Nat.mod_eq_of_lt] <;> omega
    simp (disch := omega) only [e, if_pos, if_neg]
    generalize 84 * (R + g) + _ = x, 84 * (L + g) + _ = y
    --> x y : ℕ  ⊢ (long)
    simp [sum_range_succ, add_assoc]

theorem seg_eq (h : e < i) : Job.seg v.p home given i e c = Job.dot v.p home given i (tt_nth 𝔥 e) c := by
  simp only [Job.seg, h, true_or, if_true, tt_nth]

theorem scaled_eq {l} (hi : 84 * m + 7 * r + c / 2 + 84 = i ∧ r < 12 ∧ c < 12 ∧ e < 64) (hl : tt_left (tt_nth 𝔥 e) < m) (hr : tt_right 𝔥 (tt_nth 𝔥 e) < m) (h : tt_nth 𝔥 e % 128 = l + l / 6) (_ : l < 16) :
    Job.scaled v.p home given i e c = 𝔠 (tt_left (tt_nth 𝔥 e)) (l / 6) (2 * (l % 6)) * 𝔠 (tt_right 𝔥 (tt_nth 𝔥 e)) r c := by
  simp (disch := omega) only [Job.scaled, Job.col, fast, ← tt_nth.eq_1, if_pos, cell_pair]
  --> ⊢ tt_half (tt_job.w v.p home given (84 * tt_left (tt_nth 𝔥 e) + tt_nth 𝔥 e % 128 + 84)) 0 * tt_half (tt_job.w v.p home given (84 * tt_right 𝔥 (tt_nth 𝔥 e) + i % 84 + 84)) c = tt_job.w v.p home given (84 * tt_left (tt_nth 𝔥 e) + 7 * (l / 6) + l % 6 + 84) % 4294967296 * 𝔠 (tt_right 𝔥 (tt_nth 𝔥 e)) r c
  rw [cell, h, show l + l / 6 = 7 * (l / 6) + l % 6 by omega, show i % 84 = 7 * r + c / 2 by omega, ← add_assoc, ← add_assoc, tt_half.eq_1 _ 0, if_pos rfl]

end

end QSK.Train
end

section -- Train.Program
/-! The program of a job computes the recursion `G`. -/

namespace QSK.Train

noncomputable section

open Numerics Finset

/-- A pair of channels, a number of quanta, and a state of each side. -/
abbrev Idx := ℕ × ℕ × ℕ × ℕ

irreducible_def box : Finset Idx := range 16 ×ˢ range 48 ×ˢ range 3072 ×ˢ range 3072

variable (J : ℕ) (v : Test) {s j t k l m n N M A B a b u x r c e i o : ℕ}

def step (j : ℕ) : Idx → Idx → ZMod v.p
| (k, N, a, b), (l, M, c, d) =>
  Job.mix J v.p j k N l M * Job.T J v.p (tt_field 0 J) j (tt_before J j (k / 4) N) a (tt_before J (j - 1) (l / 4) M) c * Job.T J v.p (tt_field 1 J) j (tt_before J j (k % 4) N) b (tt_before J (j - 1) (l % 4) M) d

def G : ℕ → Idx → ZMod v.p
  | 0, (k, N, a, b) => Job.init J v.p v.z k N a b
  | j + 1, i => ∑ i' ∈ box, step J v (j + 1) i i' * G j i'

def Y (j l A M a d) := ∑ c ∈ range 3072, Job.T J v.p (tt_field 0 J) j A a (tt_before J (j - 1) (l / 4) M) c * G J v (j - 1) (l, M, c, d)

def Z (j k N B a d l) := letI M := tt_after J (j - 1) (l % 4) B; Job.mix J v.p j k N l M * Y J v j l (tt_before J j (k / 4) N) M a d

def content (j t k N M a b : ℕ) : ZMod v.p := match t with
  | 0 => Job.T J v.p k j N a M (swap b)
  | 1 => letI l := 6 * a + b / 2; (if l < 16 then Job.mix J v.p j k N l (tt_after J (j - 1) (l % 4) M) else 0 : ℕ)
  | 2 => Y J v j k N M a b
  | 3 => ∑ l ∈ range 16, Z J v j k N M a b l
  | _ => G J v j (k, N, b, a)

def Holds (m j t k N M u x) := ∀ r < 12, ∀ c < 12, cell v (tt_base J) (Job.given J v.p v.z) m r c = content J v j t k N M (12 * u + r) (12 * x + c)

def Done (n) := ∀ {m j t k N M u x}, tt_has J m n j t k N M u x = 1 → m < n ∧ Holds J v m j t k N M u x

variable {J v}

theorem mem_box {i : Idx} : i ∈ box ↔ i.1 < 16 ∧ i.2.1 < 48 ∧ i.2.2.1 < 3072 ∧ i.2.2.2 < 3072 := by simp [box]

theorem mirror_eq : ∀ k < 16, tt_mirror k < 16 ∧ tt_mirror (tt_mirror k) = k ∧ tt_mirror k / 4 = k % 4 ∧ tt_mirror k % 4 = k / 4 := by decide

open Polynomial.Chebyshev in
theorem cheb_mul {f} : letI C n : ZMod v.p := tt_job.cheb v.p f i n; C (a + b) + C (a - b + (b - a)) = 2 * C a * C b := by
  have H (a b : ℕ) : 2 * T (ZMod v.p) a * T _ b = T _ (a + b : ℕ) + T _ (a - b + (b - a) : ℕ) := by rw [T_mul_T, ← T_natAbs _ (_ - _)]; congr 2; /-> ⊢ ↑(↑a - ↑b).natAbs = ↑(a - b + (b - a)) -/ omega
  --> H : ∀ (a b : ℕ), 2 * T (ZMod v.p) ↑a * T (ZMod v.p) ↑b = T (ZMod v.p) ↑(a + b) + T (ZMod v.p) ↑(a - b + (b - a))
  have e n : (tt_job.cheb v.p f i n : ZMod v.p) = (T _ n).eval (2 * f i - 1 : ZMod v.p) := by
    induction n using Nat.strong_induction_on with | _ n ih
    --> ih : ∀ m < n, ↑(tt_job.cheb v.p f i m) = Polynomial.eval (2 * ↑(f i) - 1) (T (ZMod v.p) ↑m)
    obtain rfl | rfl | h := (by omega : n = 0 ∨ n = 1 ∨ n ≠ 0 ∧ n ≠ 1 ∧ n / 2 < n ∧ n - n / 2 < n ∧ n % 2 < n)
    --> ih : ∀ m < 0, ↑(tt_job.cheb v.p f i m) = Polynomial.eval (2 * ↑(f i) - 1) (T (ZMod v.p) ↑m)
    --> ⊢ ↑(tt_job.cheb v.p f i 0) = Polynomial.eval (2 * ↑(f i) - 1) (T (ZMod v.p) ↑0)
    iterate 2 rw [tt_job.cheb]; simp [sub_eq_add_neg]
    --> h : n ≠ 0 ∧ n ≠ 1 ∧ n / 2 < n ∧ n - n / 2 < n ∧ n % 2 < n
    have := congr(Polynomial.eval (2 * f i - 1 : ZMod v.p) $(H (n / 2) (n - n / 2)))
    --> this : Polynomial.eval (2 * ↑(f i) - 1) (2 * T (ZMod v.p) ↑(n / 2) * T (ZMod v.p) ↑(n - n / 2)) = Polynomial.eval (2 * ↑(f i) - 1) (T (ZMod v.p) ↑(n / 2 + (n - n / 2)) + T (ZMod v.p) ↑(n / 2 - (n - n / 2) + (n - n / 2 - n / 2)))
    rw [show _ + (n - n / 2) = n by omega, show n / 2 - _ + _ = n % 2 by omega] at this
    --> this : … = Polynomial.eval (2 * ↑(f i) - 1) (T (ZMod v.p) ↑n + T (ZMod v.p) ↑(n % 2))
    rw [tt_job.cheb]; /-> ⊢ ↑(if n = 0 then 1 else if n = 1 then (2 * f i % v.p + (v.p - 1) * 1 % v.p) % v.p else (2 * tt_job.cheb v.p f i (n / 2) % v.p * tt_job.cheb v.p f i (n - n / 2) % v.p + (v.p - 1) * tt_job.cheb v.p f i (n % 2) % v.p) % v.p) = … -/ simpa [h, ih _ h.2.2.1, ih _ h.2.2.2.1, ih _ h.2.2.2.2, add_neg_eq_iff_eq_add] using this
  --> e : ∀ (n : ℕ), ↑(tt_job.cheb v.p f i n) = Polynomial.eval (2 * ↑(f i) - 1) (T (ZMod v.p) ↑n)
  simp only [e, ← Polynomial.eval_add, ← H]; /-> ⊢ Polynomial.eval (2 * ↑(f i) - 1) (2 * T (ZMod v.p) ↑a * T (ZMod v.p) ↑b) = 2 * Polynomial.eval (2 * ↑(f i) - 1) (T (ZMod v.p) ↑a) * Polynomial.eval (2 * ↑(f i) - 1) (T (ZMod v.p) ↑b) -/ simp

theorem init_eq (h : tt_field 6 J ≠ 0) : letI C i n : ZMod v.p := tt_job.cheb v.p (Job.node v.p v.z) i n
    Job.init J v.p v.z k N a b = ∑ i ∈ range 400, if N = 2 ∧ a < 176 ∧ b < 176 then C i (a / 2) * C i (b / 2) * Job.root J v.p v.z k (a % 2) (b % 2) i else 0 := by
  simp only [Job.init, Job.moment, if_neg h, ite_not, ← ite_and]
  generalize Job.root J = R, range 400 = S
  --> R : ℕ → ℕ → ℕ → ℕ → ℕ → ℕ → ℕ;  S : Finset ℕ  ⊢ (long)
  split <;> simp [← sum_add_distrib, ← add_mul, cheb_mul, sum_mul]
  --> h✝ : N = 2 ∧ a < 176 ∧ b < 176
  --> ⊢ ∑ i ∈ S, 2 * ↑(tt_job.cheb v.p (Job.node v.p v.z) i (a / 2)) * ↑(tt_job.cheb v.p (Job.node v.p v.z) i (b / 2)) * ↑(R v.p v.z k (a % 2) (b % 2) i) * (↑(v.p / 2) + 1) = ∑ x ∈ S, ↑(tt_job.cheb v.p (Job.node v.p v.z) x (a / 2)) * ↑(tt_job.cheb v.p (Job.node v.p v.z) x (b / 2)) * ↑(R v.p v.z k (a % 2) (b % 2) x)
  exact sum_congr rfl fun _ _ => .trans (by ring) ((congrArg (_ * ·) v.half).trans (mul_one _))

theorem G_mirror (h : tt_field 0 J = tt_field 1 J) (h' : tt_field 2 J = tt_field 3 J) (hk : k < 16) : G J v j (tt_mirror k, N, b, a) = G J v j (k, N, a, b) := by
  have act k (hk : k < 16) : tt_active J (tt_mirror k) = tt_active J k := by simp only [tt_active, mirror_eq k hk, h', and_comm]
  induction j generalizing k N a b with have m := mirror_eq k hk
  | zero =>
    --> m : tt_mirror k < 16 ∧ tt_mirror (tt_mirror k) = k ∧ tt_mirror k / 4 = k % 4 ∧ tt_mirror k % 4 = k / 4
    --> ⊢ G J v 0 (tt_mirror k, N, b, a) = G J v 0 (k, N, a, b)
    have o n : tt_oper J 0 n = tt_oper J 1 n := congrArg (min · _) h'
    have d n : tt_odd J n = 0 := by rw [tt_odd, o]; /-> ⊢ ((tt_field 0 J + tt_field 1 J + if tt_oper J 1 n = 3 then 1 else 0) + if tt_oper J 1 n = 3 then 1 else 0) % 2 = 0 -/ omega
    have r e f i : (Job.root J v.p v.z (tt_mirror k) e f i : ZMod v.p) = Job.root J v.p v.z k f e i := by
      simp [Job.root, act k hk, m, h, o, d, sum_range_succ, mul_right_comm]
    by_cases e : tt_field 6 J = 0
    --> e : tt_field 6 J = 0
    · simp [G, Job.init, e, show 1 - (tt_mirror k + b + a) = 1 - (k + a + b) by omega]
    --> e : ¬tt_field 6 J = 0
    · simp only [G, init_eq e, r, mul_comm, and_comm]
  | succ j ih =>
    --> ih : ∀ {k N a b : ℕ}, k < 16 → G J v j (tt_mirror k, N, b, a) = G J v j (k, N, a, b)
    --> m : tt_mirror k < 16 ∧ tt_mirror (tt_mirror k) = k ∧ tt_mirror k / 4 = k % 4 ∧ tt_mirror k % 4 = k / 4
    --> ⊢ G J v (j + 1) (tt_mirror k, N, b, a) = G J v (j + 1) (k, N, a, b)
    let f (i : Idx) := (tt_mirror i.1, i.2.1, i.2.2.swap)
    have H i (h : i ∈ box) : f i ∈ box ∧ f (f i) = i := by rw [mem_box] at *; /-> h : i.1 < 16 ∧ i.2.1 < 48 ∧ i.2.2.1 < 3072 ∧ i.2.2.2 < 3072  ⊢ ((f i).1 < 16 ∧ (f i).2.1 < 48 ∧ (f i).2.2.1 < 3072 ∧ (f i).2.2.2 < 3072) ∧ f (f i) = i -/ simp [f, mirror_eq _ h.1, h]
    refine (sum_nbij' f f (H · · |>.1) (H · · |>.1) (H · · |>.2) (H · · |>.2) fun (l, M, c, d) hl => ?_).symm
    --> x✝ : Idx;  l M c d : ℕ;  hl : (l, M, c, d) ∈ box
    --> ⊢ step J v (j + 1) (k, N, a, b) (l, M, c, d) * G J v j (l, M, c, d) = step J v (j + 1) (tt_mirror k, N, b, a) (f (l, M, c, d)) * G J v j (f (l, M, c, d))
    replace hl := (mem_box.1 hl).1
    --> hl : (l, M, c, d).1 < 16
    simp only [f, Prod.swap, ih hl, step, m, mirror_eq l hl, h, Job.mix, Job.K, tt_links, act k hk, act l hl]
    simp only [mul_right_comm _ (tt_link ..) (tt_link _ (_ / 4) _), Nat.mod_mul_mod, mul_right_comm _ (Job.hop _ _ _ _ (_ % 4) _) (Job.hop _ _ _ _ (_ / 4) _)]
    rw [mul_right_comm (Nat.cast _)]

theorem live_ne (h : tt_live s j A u B x ≠ 0) : (2 ≤ B ∧ B < 47 ∧ A < 47 ∧ if j < 2 then A = 2 else B ≤ A) ∧ tt_within s j A u (j + 1) B x ≠ 0 ∧ tt_within s (j + 1) B x j A u ≠ 0 :=
  (ite_ne_right_iff.1 h).imp_right mul_ne_zero_iff.1

theorem within_ne (h : tt_within s i A u j B x ≠ 0) : tt_lo s i A u j B ≤ x ∧ x < tt_lo s i A u j B + tt_len s i A u j B := (ite_ne_right_iff.1 h).1

theorem T_ne (j0 : j ≠ 0) (j1 : j < 69) (h : (Job.T J v.p s j A a B b : ZMod v.p) ≠ 0) : 2 ≤ B ∧ B < 47 ∧ tt_within s (tt_bond J j) A (a / 12) (tt_bond J (j - 1)) B (b / 12) ≠ 0 := by
  replace h : Job.T J v.p s j A a B b ≠ 0 := fun e => h (by simp [e])
  unfold Job.T tt_bond at *
  --> h : (if tt_field 6 J = 0 then Job.site v.p s (if tt_field 6 J = 0 then 68 - j else j) A a B b else Job.site v.p s (if tt_field 6 J = 0 then 68 - (j - 1) else j - 1) B b A a) ≠ 0
  --> ⊢ 2 ≤ B ∧ B < 47 ∧ tt_within s (if tt_field 6 J = 0 then 68 - j else j) A (a / 12) (if tt_field 6 J = 0 then 68 - (j - 1) else j - 1) B (b / 12) ≠ 0
  split_ifs at h ⊢ <;> have ⟨_, a, b⟩ := live_ne (ite_ne_left_iff.1 h).1
  --> h✝ : tt_field 6 J = 0;  h : Job.site v.p s (68 - j) A a✝ B b✝ ≠ 0
  --> left✝ : 2 ≤ B ∧ B < 47 ∧ A < 47 ∧ if 68 - j < 2 then A = 2 else B ≤ A
  --> a : tt_within s (68 - j) A (a✝ / 12) (68 - j + 1) B (b✝ / 12) ≠ 0
  --> b : tt_within s (68 - j + 1) B (b✝ / 12) (68 - j) A (a✝ / 12) ≠ 0
  --> ⊢ 2 ≤ B ∧ B < 47 ∧ tt_within s (68 - j) A (a✝ / 12) (68 - (j - 1)) B (b✝ / 12) ≠ 0
  · exact ⟨by omega, by omega, by convert a using 2; /-> ⊢ 68 - (j - 1) = 68 - j + 1 -/ omega⟩
  --> h✝ : ¬tt_field 6 J = 0;  h : Job.site v.p s (j - 1) B b✝ A a✝ ≠ 0
  --> left✝ : 2 ≤ A ∧ A < 47 ∧ B < 47 ∧ if j - 1 < 2 then B = 2 else A ≤ B
  --> a : tt_within s (j - 1) B (b✝ / 12) (j - 1 + 1) A (a✝ / 12) ≠ 0
  --> b : tt_within s (j - 1 + 1) A (a✝ / 12) (j - 1) B (b✝ / 12) ≠ 0
  --> ⊢ 2 ≤ B ∧ B < 47 ∧ tt_within s j A (a✝ / 12) (j - 1) B (b✝ / 12) ≠ 0
  · exact ⟨by grind, by omega, by rwa [Nat.sub_one_add_one j0] at b⟩

theorem tile_zero (j0 : j ≠ 0) (j1 : j < 69) (h : tt_tiles J j e A (a / 12) B = 0) : (Job.T J v.p (tt_field e J) j A a B b : ZMod v.p) = 0 := by_contra fun n => by
  --> ⊢ False
  have := within_ne (T_ne j0 j1 n).2.2
  --> this : tt_lo (tt_field e J) (tt_bond J j) A (a / 12) (tt_bond J (j - 1)) B ≤ b / 12 ∧ b / 12 < tt_lo (tt_field e J) (tt_bond J j) A (a / 12) (tt_bond J (j - 1)) B + tt_len (tt_field e J) (tt_bond J j) A (a / 12) (tt_bond J (j - 1)) B
  rw [tt_tiles] at h; /-> h : tt_len (tt_field e J) (tt_bond J j) A (a / 12) (tt_bond J (j - 1)) B = 0 -/ omega

theorem Z_zero (j0 : j ≠ 0) (j1 : j < 69) (h : tt_alive J j k N B l u = 0) (hr : r < 12) : Z J v j k N B (12 * u + r) b l = 0 := by
  obtain ⟨h, -⟩ | ⟨-, h⟩ := ite_eq_iff.1 h
  --> h : tt_feeds J j k l = 0
  · obtain h | h := ite_eq_iff.1 h <;> simp [Z, Job.mix, Job.K, h]
  --> h : tt_tiles J j 0 (tt_before J j (k / 4) N) u (tt_before J (j - 1) (l / 4) (tt_after J (j - 1) (l % 4) B)) = 0
  · rw [Z, Y, sum_eq_zero fun _ _ => by rw [tile_zero j0 j1 (by rwa [show _ / 12 = u by omega]), zero_mul], mul_zero]

theorem G_eq (j0 : j ≠ 0) (j1 : j < 69) : G J v j (k, N, a, b) = ∑ B ∈ range 48, ∑ d ∈ range 3072, Job.T J v.p (tt_field 1 J) j (tt_before J j (k % 4) N) b B d * ∑ l ∈ range 16, Z J v j k N B a d l := by
  conv_lhs => rw [← Nat.sub_one_add_one j0, G, Nat.sub_one_add_one j0, box, sum_product]
  --> ⊢ ∑ x ∈ range 16, ∑ y ∈ range 48 ×ˢ range 3072 ×ˢ range 3072, step J v j (k, N, a, b) (x, y) * G J v (j - 1) (x, y) = …
  simp only [mul_sum, sum_comm (t := range 16)]
  --> ⊢ … = ∑ y ∈ range 16, ∑ x ∈ range 48, ∑ x_1 ∈ range 3072, ↑(Job.T J v.p (tt_field 1 J) j (tt_before J j (k % 4) N) b x x_1) * Z J v j k N x a x_1 y
  refine sum_congr rfl fun l _ => ?_
  --> l : ℕ;  x✝ : l ∈ range 16
  --> ⊢ ∑ y ∈ …, step J v j (k, N, a, b) (l, y) * G J v (j - 1) (l, y) = ∑ x ∈ range 48, ∑ x_1 ∈ range 3072, … * Z J v j k N x a x_1 l
  simp only [sum_product (range 48), sum_product_right (range 3072), sum_comm (s := range 48)]
  --> ⊢ ∑ x ∈ range 3072, ∑ y ∈ range 3072, ∑ x_1 ∈ range 48, step J v j (k, N, a, b) (l, x_1, y, x) * G J v (j - 1) (l, x_1, y, x) = ∑ y ∈ range 3072, ∑ x ∈ range 48, ↑(Job.T J v.p (tt_field 1 J) j (tt_before J j (k % 4) N) b x y) * Z J v j k N x a y l
  refine sum_congr rfl fun d _ => sum_comm.trans ?_
  --> d : ℕ;  x✝ : d ∈ range 3072
  --> ⊢ ∑ y ∈ range 48, ∑ x ∈ range 3072, step J v j (k, N, a, b) (l, y, x, d) * G J v (j - 1) (l, y, x, d) = ∑ x ∈ range 48, ↑(Job.T J v.p (tt_field 1 J) j (tt_before J j (k % 4) N) b x d) * Z J v j k N x a d l
  have D : tt_d (tt_bond J (j - 1)) (l % 4) ≤ 2 := by grind [tt_d]
  have e {M B} (h : 2 ≤ B ∧ B < 47) : tt_before J (j - 1) (l % 4) M = B ↔ tt_after J (j - 1) (l % 4) B = M ∧ M < 48 := by
    unfold tt_before tt_after tt_cls; /-> ⊢ M + 1 - tt_d (tt_bond J (j - 1)) (l % 4) = B ↔ B + tt_d (tt_bond J (j - 1)) (l % 4) - 1 = M ∧ M < 48 -/ omega
  refine .trans (sum_congr rfl fun M hM => ?_) (sum_comm (f := fun M B => if tt_before J (j - 1) (l % 4) M = B then
    Job.T J v.p (tt_field 1 J) j (tt_before J j (k % 4) N) b B d * Z J v j k N B a d l else 0) |>.trans (sum_congr rfl fun B _ => ?_))
  --> M : ℕ;  hM : M ∈ range 48
  --> ⊢ ∑ x ∈ range 3072, step J v j (k, N, a, b) (l, M, x, d) * G J v (j - 1) (l, M, x, d) = ∑ y ∈ range 48, if tt_before J (j - 1) (l % 4) M = y then ↑(Job.T J v.p (tt_field 1 J) j (tt_before J j (k % 4) N) b y d) * Z J v j k N y a d l else 0
  · rw [sum_ite_eq]
    --> ⊢ … = if tt_before J (j - 1) (l % 4) M ∈ range 48 then ↑(Job.T J v.p (tt_field 1 J) j (tt_before J j (k % 4) N) b (tt_before J (j - 1) (l % 4) M) d) * Z J v j k N (tt_before J (j - 1) (l % 4) M) a d l else 0
    generalize g : tt_before J (j - 1) _ M = B
    --> B : ℕ;  g : tt_before J (j - 1) (l % 4) M = B
    --> ⊢ … = if B ∈ range 48 then ↑(Job.T J v.p (tt_field 1 J) j (tt_before J j (k % 4) N) b B d) * Z J v j k N B a d l else 0
    obtain h | h := or_iff_not_imp_left.2 (@T_ne J v (tt_field 1 J) j (tt_before J j (k % 4) N) B b d j0 j1)
    --> h : ↑(Job.T J v.p (tt_field 1 J) j (tt_before J j (k % 4) N) b B d) = 0
    · simp [step, g, h]
    --> h : 2 ≤ B ∧ B < 47 ∧ tt_within (tt_field 1 J) (tt_bond J j) (tt_before J j (k % 4) N) (b / 12) (tt_bond J (j - 1)) B (d / 12) ≠ 0
    rw [if_pos (mem_range.2 (by omega)), Z, ((e ⟨h.1, h.2.1⟩).1 g).1, Y, mul_sum, mul_sum]
    --> ⊢ … = ∑ i ∈ range 3072, … * (↑(Job.mix J v.p j k N l M) * (↑(Job.T J v.p (tt_field 0 J) j (tt_before J j (k / 4) N) a (tt_before J (j - 1) (l / 4) M) i) * G J v (j - 1) (l, M, i, d)))
    exact sum_congr rfl fun c _ => by rw [step, g]; /-> c : ℕ;  x✝ : c ∈ range 3072  ⊢ ↑(Job.mix J v.p j k N l M) * ↑(Job.T J v.p (tt_field 0 J) j (tt_before J j (k / 4) N) a (tt_before J (j - 1) (l / 4) M) c) * … * G J v (j - 1) (l, M, c, d) = ↑(Job.T J v.p (tt_field 1 J) j (tt_before J j (k % 4) N) b B d) * (↑(Job.mix J v.p j k N l M) * (↑(Job.T J v.p (tt_field 0 J) j (tt_before J j (k / 4) N) a (tt_before J (j - 1) (l / 4) M) c) * G J v (j - 1) (l, M, c, d))) -/ ring
  --> B : ℕ;  x✝ : B ∈ range 48
  --> ⊢ (∑ x ∈ range 48, if tt_before J (j - 1) (l % 4) x = B then ↑(Job.T J v.p (tt_field 1 J) j (tt_before J j (k % 4) N) b B d) * Z J v j k N B a d l else 0) = ↑(Job.T J v.p (tt_field 1 J) j (tt_before J j (k % 4) N) b B d) * Z J v j k N B a d l
  · obtain h | h := or_iff_not_imp_left.2 (@T_ne J v (tt_field 1 J) j (tt_before J j (k % 4) N) B b d j0 j1)
    --> h : ↑(Job.T J v.p (tt_field 1 J) j (tt_before J j (k % 4) N) b B d) = 0
    · simp [h]
    --> h : 2 ≤ B ∧ B < 47 ∧ tt_within (tt_field 1 J) (tt_bond J j) (tt_before J j (k % 4) N) (b / 12) (tt_bond J (j - 1)) B (d / 12) ≠ 0
    simp [e ⟨h.1, h.2.1⟩, ite_and, show tt_after J (j - 1) (l % 4) B < 48 by unfold tt_after; /-> ⊢ B + tt_d (tt_bond J (j - 1)) (l % 4) - 1 < 48 -/ omega]

theorem sum_label {h} {f : ℕ → ZMod v.p} (a : ∀ e < tt_ops h, tt_label h e < n) (b : ∀ l < n, tt_count h l ≠ 1 → f l = 0) : ∑ e ∈ range (tt_ops h), f (tt_label h e) = ∑ l ∈ range n, f l := by
  refine (sum_fiberwise_of_maps_to' (by simpa) f).symm.trans (sum_congr rfl fun l hl => ?_)
  --> l : ℕ;  hl : l ∈ range n  ⊢ ∑ i ∈ range (tt_ops h) with tt_label h i = l, f l = f l
  rw [sum_const, card_filter, ← tt_count]
  --> ⊢ tt_count h l • f l = f l
  obtain h | h := or_iff_not_imp_left.2 (b l (mem_range.1 hl)) <;> simp [h]

theorem Done.dot {j'} (D : Done J v m) (j0 : j ≠ 0) (j1 : j < 69) (hi : i / 84 = m + 1) (hc : c < 12) (h : tt_torn J m (Job.h (tt_base J) i) o j e A B u j' t k N M x = 0) :
    Job.dot v.p (tt_base J) (Job.given J v.p v.z) i o c = ∑ d ∈ range 3072, Job.T J v.p (tt_field e J) j A (12 * u + i / 7 % 12) B d * content J v j' t k N M (12 * x + c) d := by
  simp only [tt_torn, ite_eq_iff, one_ne_zero, and_false, or_false, sum_eq_zero_iff, and_true] at h
  --> h : (o % 128 = tt_tiles J j e A u B ∧ tt_left o + o % 128 ≤ m ∧ tt_right (Job.h (tt_base J) i) o + o % 128 ≤ m) ∧ ∀ i_1 ∈ range (o % 128), tt_has J (tt_left o + i_1) m j 0 (tt_field e J) A B u (tt_lo (tt_field e J) (tt_bond J j) A u (tt_bond J (j - 1)) B + i_1) = 1 ∧ tt_has J (tt_right (Job.h (tt_base J) i) o + i_1) m j' t k N M x (tt_lo (tt_field e J) (tt_bond J j) A u (tt_bond J (j - 1)) B + i_1) = 1
  rw [tt_tiles] at h
  --> h : (o % 128 = tt_len (tt_field e J) (tt_bond J j) A u (tt_bond J (j - 1)) B ∧ …) ∧ …
  generalize e : tt_lo .. = lo at h
  --> lo : ℕ;  e : tt_lo (tt_field e✝ J) (tt_bond J j) A u (tt_bond J (j - 1)) B = lo
  --> h : (o % 128 = tt_len (tt_field e✝ J) (tt_bond J j) A u (tt_bond J (j - 1)) B ∧ …) ∧ ∀ i_1 ∈ range (o % 128), tt_has J (tt_left o + i_1) m j 0 (tt_field e✝ J) A B u (lo + i_1) = 1 ∧ tt_has J … m j' t k N M x (lo + i_1) = 1
  --> ⊢ … = ∑ d ∈ range 3072, ↑(Job.T J v.p (tt_field e✝ J) j A (12 * u + i / 7 % 12) B d) * …
  have : lo < 128 := e ▸ Nat.mod_lt _ (by decide)
  rw [dot_eq hc (by omega) (by omega), eq_comm, ← sum_subset (s₁ := Ico (12 * lo) (12 * lo + 12 * (o % 128))) (fun _ => by simp; omega) fun d _ n => ?_,
    sum_Ico_eq_sum_range, Nat.add_sub_cancel_left, sum_mul_range]
  --> ⊢ ∑ i_1 ∈ range (o % 128), ∑ j_1 ∈ range 12, ↑(Job.T J v.p (tt_field e✝ J) j A (12 * u + i / 7 % 12) B (12 * lo + (12 * i_1 + j_1))) * content J v j' t k N M (12 * x + c) (12 * lo + (12 * i_1 + j_1)) = ∑ g ∈ range (o % 128), ∑ e ∈ range 12, ↑(cell v (tt_base J) (Job.given J v.p v.z) (tt_left o + g) (i / 7 % 12) (swap e)) * ↑(cell v (tt_base J) (Job.given J v.p v.z) (tt_right (Job.h (tt_base J) i) o + g) c e)
  · refine sum_congr rfl fun g hg => sum_congr rfl fun d hd => ?_
    --> g : ℕ;  hg : g ∈ range (o % 128);  d : ℕ;  hd : d ∈ range 12
    --> ⊢ ↑(Job.T J v.p (tt_field e✝ J) j A (12 * u + i / 7 % 12) B (12 * lo + (12 * g + d))) * content J v j' t k N M (12 * x + c) (12 * lo + (12 * g + d)) = ↑(cell v (tt_base J) (Job.given J v.p v.z) (tt_left o + g) (i / 7 % 12) (swap d)) * ↑(cell v (tt_base J) (Job.given J v.p v.z) … c d)
    rw [mem_range] at hd
    --> hd : d < 12
    rw [(D (h.2 g hg).1).2 _ (by omega) (swap d) (by unfold swap; omega), (D (h.2 g hg).2).2 _ hc _ hd, ← add_assoc, ← mul_add, content.eq_1]
    --> ⊢ ↑(Job.T J v.p (tt_field e✝ J) j A (12 * u + i / 7 % 12) B (12 * (lo + g) + d)) * content J v j' t k N M (12 * x + c) (12 * (lo + g) + d) = ↑(Job.T J v.p (tt_field e✝ J) j A (12 * u + i / 7 % 12) B (swap (12 * (lo + g) + swap d))) * content J v j' t k N M (12 * x + c) (12 * (lo + g) + d)
    congr 3; unfold swap; /-> ⊢ 12 * (lo + g) + d = 12 * (lo + g) + (d + 1 - d % 2 * 2) + 1 - (12 * (lo + g) + (d + 1 - d % 2 * 2)) % 2 * 2 -/ omega
  --> d : ℕ;  x✝ : d ∈ range 3072;  n : d ∉ Ico (12 * lo) (12 * lo + 12 * (o % 128))
  --> ⊢ ↑(Job.T J v.p (tt_field e✝ J) j A (12 * u + i / 7 % 12) B d) * content J v j' t k N M (12 * x + c) d = 0
  · refine mul_eq_zero_of_left (by_contra fun z => n (mem_Ico.2 ?_)) _
    --> z : ¬↑(Job.T J v.p (tt_field e✝ J) j A (12 * u + i / 7 % 12) B d) = 0
    --> ⊢ 12 * lo ≤ d ∧ d < 12 * lo + 12 * (o % 128)
    have := within_ne (T_ne j0 j1 z).2.2
    --> this : tt_lo (tt_field e✝ J) (tt_bond J j) A ((12 * u + i / 7 % 12) / 12) (tt_bond J (j - 1)) B ≤ d / 12 ∧ d / 12 < tt_lo (tt_field e✝ J) (tt_bond J j) A ((12 * u + i / 7 % 12) / 12) (tt_bond J (j - 1)) B + tt_len (tt_field e✝ J) (tt_bond J j) A ((12 * u + i / 7 % 12) / 12) (tt_bond J (j - 1)) B
    rw [show (_ + _) / 12 = u by omega] at this
    --> this : tt_lo (tt_field e✝ J) (tt_bond J j) A u (tt_bond J (j - 1)) B ≤ d / 12 ∧ d / 12 < tt_lo (tt_field e✝ J) (tt_bond J j) A u (tt_bond J (j - 1)) B + tt_len (tt_field e✝ J) (tt_bond J j) A u (tt_bond J (j - 1)) B
    omega

theorem Done.next (D : Done J v m) (h : tt_wrong J m = 0) : letI w := tt_key (tt_base J + m); Holds J v m (tt_kj w) (tt_kt w) (tt_kk w) (tt_kN w) (tt_kM w) (tt_ku w) (tt_kx w) := by
  intro r hr c hc
  --> r : ℕ;  hr : r < 12;  c : ℕ;  hc : c < 12
  --> ⊢ ↑(cell v (tt_base J) (Job.given J v.p v.z) m r c) = content J v (tt_kj (tt_key (tt_base J + m))) (tt_kt (tt_key (tt_base J + m))) (tt_kk (tt_key (tt_base J + m))) (tt_kN (tt_key (tt_base J + m))) (tt_kM (tt_key (tt_base J + m))) (12 * tt_ku (tt_key (tt_base J + m)) + r) (12 * tt_kx (tt_key (tt_base J + m)) + c)
  rw [cell_eq hc]
  --> ⊢ ↑(Job.val v.p (tt_base J) (Job.given J v.p v.z) (84 * m + 7 * r + c / 2 + 84) c) = …
  generalize hi : _ + 84 = i
  --> i : ℕ;  hi : 84 * m + 7 * r + c / 2 + 84 = i
  --> ⊢ ↑(Job.val v.p (tt_base J) (Job.given J v.p v.z) i c) = …
  obtain ⟨e, e'⟩ : i / 84 = m + 1 ∧ i / 7 % 12 = r := by omega
  simp only [tt_wrong, ← e, ← Job.h.eq_1, tt_bad, ite_eq_iff, one_ne_zero, and_false, or_false, and_true, Nat.add_eq_zero_iff, sum_eq_zero_iff, mem_range] at h
  rw [Job.val, cast_red, Job.row, e, e', m.add_sub_cancel, Job.given, h.1, tt_place]
  replace h := h.2
  generalize tt_key _ = w at h ⊢
  --> w : ℕ  ⊢ (long)
  have j1 : tt_kj w < 69 := Nat.mod_lt _ (by decide)
  have : tt_ops (Job.h (tt_base J) i) < 64 := Nat.mod_lt _ (by decide)
  obtain ⟨a, b⟩ | ⟨-, ⟨a, t, b⟩ | ⟨-, ⟨⟨a, t, j0⟩, b, z⟩ | ⟨-, ⟨⟨a, t, j0, z⟩, b⟩ | ⟨-, ⟨a, t, j0⟩, b, z⟩⟩⟩⟩ := h
  --> a : Job.h (tt_base J) i % 4 = 0;  b : tt_kt w < 2 ∨ tt_kt w = 4 ∧ tt_kj w = 0  ⊢ (long)
  · obtain t | t | t : tt_kt w = 0 ∨ tt_kt w = 1 ∨ tt_kt w = 4 ∧ tt_kj w = 0 := by omega
    · have H u {r} (_ : r < 12) : (12 * u + r) / 12 = u ∧ (12 * u + r) % 12 = r := by omega
      have H' u := @H u (swap c) (by unfold swap; /-> u : ℕ  ⊢ c + 1 - c % 2 * 2 < 12 -/ omega)
      --> H' : ∀ (u : ℕ), (12 * u + swap c) / 12 = u ∧ (12 * u + swap c) % 12 = swap c  ⊢ (long)
      have K x : 2 * (x + 2) ≠ 0 ∧ ¬2 * (x + 2) < 4 ∧ ¬2 * (x + 2) + 1 < 4 := by omega
      simp only [t, content, Job.T, Job.site, tt_find, H _ hr, show ∀ x, swap (12 * x + c) = 12 * x + swap c by unfold swap; omega, H', ne_self_iff_false, if_false, a, Nat.reduceEqDiff]
      by_cases e : tt_field 6 J = 0 <;> simp only [e, if_true, if_false] <;> generalize tt_live .. = l <;> by_cases e : l = 0 <;> simp [e, K, swap, Nat.mul_add_div]
    all_goals simp [a, Job.other, t, content, swap, G]
  --> a : Job.h (tt_base J) i % 4 = 3;  t : tt_kt w = 4
  --> b : tt_field 0 J = tt_field 1 J ∧ tt_field 2 J = tt_field 3 J ∧ tt_has J (tt_right (Job.h (tt_base J) i) (tt_nth (Job.h (tt_base J) i) 0)) m (tt_kj w) 4 (tt_mirror (tt_kk w)) (tt_kN w) 0 (tt_kx w) (tt_ku w) = 1
  --> ⊢ (long)
  all_goals simp only [a, t, content, Nat.reduceEqDiff, if_true, if_false, Nat.cast_sum]
  --> ⊢ ↑(tt_half (Job.old v.p (tt_base J) (Job.given J v.p v.z) i (84 * tt_right (Job.h (tt_base J) i) (tt_nth (Job.h (tt_base J) i) 0) + 7 * c + r / 2 + 84)) r) = G J v (tt_kj w) (tt_kk w, tt_kN w, 12 * tt_kx w + c, 12 * tt_ku w + r)
  · have ⟨_, H⟩ := D b.2.2
    --> left✝ : tt_right (Job.h (tt_base J) i) (tt_nth (Job.h (tt_base J) i) 0) < m
    --> H : Holds J v (tt_right (Job.h (tt_base J) i) (tt_nth (Job.h (tt_base J) i) 0)) (tt_kj w) 4 (tt_mirror (tt_kk w)) (tt_kN w) 0 (tt_kx w) (tt_ku w)
    simp only [Holds, content, cell] at H
    --> H : ∀ r < 12, ∀ c < 12, ↑(tt_half (tt_job.w v.p (tt_base J) (Job.given J v.p v.z) (84 * tt_right (Job.h (tt_base J) i) (tt_nth (Job.h (tt_base J) i) 0) + 7 * r + c / 2 + 84)) c) = G J v (tt_kj w) (tt_mirror (tt_kk w), tt_kN w, 12 * tt_ku w + c, 12 * tt_kx w + r)
    rw [Job.old, if_pos (by omega), H c hc r hr, G_mirror (k := tt_kk w) b.1 b.2.1 (Nat.mod_lt _ (by decide))]
  --> a : Job.h (tt_base J) i % 4 = 2;  t : tt_kt w = 3;  j0 : tt_kj w ≠ 0
  --> z : ∀ i_1 < 16, tt_alive J (tt_kj w) (tt_kk w) (tt_kN w) (tt_kM w) i_1 (tt_ku w) = 0 ∨ tt_count (Job.h (tt_base J) i) i_1 = 1
  --> ⊢ ∑ x ∈ range (tt_ops (Job.h (tt_base J) i)), ↑(Job.scaled v.p (tt_base J) (Job.given J v.p v.z) i x c) = ∑ l ∈ range 16, Z J v (tt_kj w) (tt_kk w) (tt_kN w) (tt_kM w) (12 * tt_ku w + r) (12 * tt_kx w + c) l
  · rw [← sum_label (b · · |>.1) fun l h n => Z_zero j0 j1 ((z l h).resolve_right n) hr]
    --> ⊢ … = ∑ e ∈ range (tt_ops (Job.h (tt_base J) i)), Z J v (tt_kj w) (tt_kk w) (tt_kN w) (tt_kM w) (12 * tt_ku w + r) (12 * tt_kx w + c) (tt_label (Job.h (tt_base J) i) e)
    refine sum_congr rfl fun e h => ?_
    --> e : ℕ;  h : e ∈ range (tt_ops (Job.h (tt_base J) i))
    --> ⊢ ↑(Job.scaled v.p (tt_base J) (Job.given J v.p v.z) i e c) = …
    rw [mem_range] at h
    --> h : e < tt_ops (Job.h (tt_base J) i)
    obtain ⟨l, o, x, y⟩ := b e h
    --> l : tt_label (Job.h (tt_base J) i) e < 16
    --> o : tt_nth (Job.h (tt_base J) i) e % 128 = tt_label (Job.h (tt_base J) i) e + tt_label (Job.h (tt_base J) i) e / 6
    --> x : tt_has J (tt_left (tt_nth (Job.h (tt_base J) i) e)) m (tt_kj w) 1 (tt_kk w) (tt_kN w) (tt_kM w) 0 0 = 1
    --> y : tt_has J (tt_right (Job.h (tt_base J) i) (tt_nth (Job.h (tt_base J) i) e)) m (tt_kj w) 2 (tt_label (Job.h (tt_base J) i) e) (tt_before J (tt_kj w) (tt_kk w / 4) (tt_kN w)) (tt_after J (tt_kj w - 1) (tt_label (Job.h (tt_base J) i) e % 4) (tt_kM w)) (tt_ku w) (tt_kx w) = 1
    rw [scaled_eq (r := r) (by omega) (D x).1 (D y).1 o l, Nat.cast_mul, (D x).2 _ (by omega) _ (by omega), (D y).2 r hr c hc]
    --> ⊢ content J v (tt_kj w) 1 (tt_kk w) (tt_kN w) (tt_kM w) (12 * 0 + tt_label (Job.h (tt_base J) i) e / 6) (12 * 0 + 2 * (tt_label (Job.h (tt_base J) i) e % 6)) * content J v (tt_kj w) 2 (tt_label (Job.h (tt_base J) i) e) (tt_before J (tt_kj w) (tt_kk w / 4) (tt_kN w)) (tt_after J (tt_kj w - 1) (tt_label (Job.h (tt_base J) i) e % 4) (tt_kM w)) (12 * tt_ku w + r) (12 * tt_kx w + c) = …
    simp [content, Nat.div_add_mod, l, Z]
  --> b : tt_torn J m (Job.h (tt_base J) i) (tt_nth (Job.h (tt_base J) i) 0) (tt_kj w) 0 (tt_kN w) (tt_before J (tt_kj w - 1) (tt_kk w / 4) (tt_kM w)) (tt_ku w) (tt_kj w - 1) 4 (tt_kk w) (tt_kM w) 0 (tt_kx w) = 0
  --> a : Job.h (tt_base J) i % 4 = 1;  t : tt_kt w = 2;  j0 : tt_kj w ≠ 0
  --> z : tt_ops (Job.h (tt_base J) i) = 1
  --> ⊢ ∑ x ∈ range (tt_ops (Job.h (tt_base J) i)), ↑(Job.seg v.p (tt_base J) (Job.given J v.p v.z) i x c) = Y J v (tt_kj w) (tt_kk w) (tt_kN w) (tt_kM w) (12 * tt_ku w + r) (12 * tt_kx w + c)
  · rw [z, sum_range_one, seg_eq (by omega), D.dot j0 j1 e hc b, e', Y]; simp only [content]
  --> a : Job.h (tt_base J) i % 4 = 1;  j0 : tt_kj w ≠ 0
  --> b : ∀ i_1 < tt_ops (Job.h (tt_base J) i), tt_label (Job.h (tt_base J) i) i_1 / 48 = 0 ∧ tt_torn J m (Job.h (tt_base J) i) (tt_nth (Job.h (tt_base J) i) i_1) (tt_kj w) 1 (tt_before J (tt_kj w) (tt_kk w % 4) (tt_kN w)) (tt_label (Job.h (tt_base J) i) i_1) (tt_ku w) (tt_kj w) 3 (tt_kk w) (tt_kN w) (tt_label (Job.h (tt_base J) i) i_1) (tt_kx w) = 0
  --> z : ∀ i_1 < 48, (tt_tiles J (tt_kj w) 1 (tt_before J (tt_kj w) (tt_kk w % 4) (tt_kN w)) (tt_ku w) i_1 = 0 ∨ tt_count (Job.h (tt_base J) i) i_1 = 1) ∨ ¬(tt_tiles J (tt_kj w) 1 (tt_before J (tt_kj w) (tt_kk w % 4) (tt_kN w)) (tt_ku w) i_1 = 0 ∨ tt_count (Job.h (tt_base J) i) i_1 = 1) ∧ ∀ i < 16, tt_alive J (tt_kj w) (tt_kk w) (tt_kN w) i_1 i (tt_kx w) = 0
  --> ⊢ ∑ x ∈ range (tt_ops (Job.h (tt_base J) i)), ↑(Job.seg v.p (tt_base J) (Job.given J v.p v.z) i x c) = G J v (tt_kj w) (tt_kk w, tt_kN w, 12 * tt_kx w + c, 12 * tt_ku w + r)
  · rw [G_eq j0 j1, ← sum_label (n := 48) (h := Job.h (tt_base J) i) (fun e h => by have := b e h; omega) fun B h n => ?_]
    --> ⊢ … = ∑ e ∈ range (tt_ops (Job.h (tt_base J) i)), ∑ d ∈ range 3072, ↑(Job.T J v.p (tt_field 1 J) (tt_kj w) (tt_before J (tt_kj w) (tt_kk w % 4) (tt_kN w)) (12 * tt_ku w + r) (tt_label (Job.h (tt_base J) i) e) d) * ∑ l ∈ range 16, Z J v (tt_kj w) (tt_kk w) (tt_kN w) (tt_label (Job.h (tt_base J) i) e) (12 * tt_kx w + c) d l
    · exact sum_congr rfl fun _ h => by rw [mem_range] at h; rw [seg_eq (by omega), D.dot j0 j1 e hc (b _ h).2, e']; /-> h : x✝ < tt_ops (Job.h (tt_base J) i)  ⊢ (long) -/ simp only [content]
    --> B : ℕ;  h : B < 48;  n : tt_count (Job.h (tt_base J) i) B ≠ 1
    --> ⊢ ∑ d ∈ range 3072, ↑(Job.T J v.p (tt_field 1 J) (tt_kj w) (tt_before J (tt_kj w) (tt_kk w % 4) (tt_kN w)) (12 * tt_ku w + r) B d) * ∑ l ∈ range 16, Z J v (tt_kj w) (tt_kk w) (tt_kN w) B (12 * tt_kx w + c) d l = 0
    refine sum_eq_zero fun d _ => ?_
    --> d : ℕ;  x✝ : d ∈ range 3072
    obtain h | ⟨-, h⟩ := z B h
    --> h : tt_tiles J (tt_kj w) 1 (tt_before J (tt_kj w) (tt_kk w % 4) (tt_kN w)) (tt_ku w) B = 0 ∨ tt_count (Job.h (tt_base J) i) B = 1
    · rw [tile_zero j0 j1 (by rw [show _ / 12 = tt_ku w by omega, h.resolve_right n]), zero_mul]
    --> h : ∀ i < 16, tt_alive J (tt_kj w) (tt_kk w) (tt_kN w) B i (tt_kx w) = 0
    · rw [sum_eq_zero fun l hl => Z_zero j0 j1 (h l (mem_range.1 hl)) hc, mul_zero]

theorem done (F : Facts) (hJ : J < 14) (n) (h : n ≤ tt_slots J) : Done J v n := fun {m _ _ _ _ _ _ _} H => by
  --> ⊢ m < n ∧ Holds J v m x✝⁶ x✝⁵ x✝⁴ x✝³ x✝² x✝¹ x✝
  obtain ⟨l, rfl, rfl, rfl, rfl, rfl, rfl, rfl⟩ := (ite_ne_right_iff.1 (H.trans_ne one_ne_zero)).1
  --> l : m < n
  --> H : tt_has J m n (tt_kj (tt_key (tt_base J + m))) (tt_kt (tt_key (tt_base J + m))) (tt_kk (tt_key (tt_base J + m))) (tt_kN (tt_key (tt_base J + m))) (tt_kM (tt_key (tt_base J + m))) (tt_ku (tt_key (tt_base J + m))) (tt_kx (tt_key (tt_base J + m))) = 1
  --> ⊢ m < n ∧ Holds J v m (tt_kj (tt_key (tt_base J + m))) (tt_kt (tt_key (tt_base J + m))) (tt_kk (tt_key (tt_base J + m))) (tt_kN (tt_key (tt_base J + m))) (tt_kM (tt_key (tt_base J + m))) (tt_ku (tt_key (tt_base J + m))) (tt_kx (tt_key (tt_base J + m)))
  exact ⟨l, Done.next (done F hJ m (by omega)) ((F.2.2.1 J hJ).1 m (by omega))⟩

theorem out_eq (F : Facts) (hJ : J < 14) (hk : k < tt_outs J) (h : tt_active J k ≠ 0) (ha : a < 12 * tt_ends J 0) (hb : b < 12 * tt_ends J 1) : Job.out J v.p v.z k a b = G J v 68 (k, 2, a, b) := by
  rw [Job.out, if_neg h, Job.home]
  --> ⊢ ↑(tt_half (tt_job.w v.p (tt_base J) (Job.given J v.p v.z) (84 * tt_addr J 68 4 k 2 0 (b / 12) (a / 12) + 7 * (b % 12) + a % 12 / 2 + 84)) (a % 12)) = G J v 68 (k, 2, a, b)
  simpa only [Nat.div_add_mod, cell, content] using (done (v := v) F hJ _ le_rfl (((F.2.2.1 J hJ).2 k hk).resolve_left h (b / 12) (by omega) (a / 12) (by omega))).2 (b % 12) (by omega) (a % 12) (by omega)

end

end QSK.Train
end

section -- Train.Exact
/-! The states of sector `s` that end at the leaf `z`, and the recursion for their Gram matrices. -/

namespace QSK.Train

noncomputable section

open Boson Numerics Finset MvPolynomial

def state (s z j A a : ℕ) : P :=
  if j < 68 then ∑ B ∈ range 48, ∑ b ∈ range 3072, tt_core s j A a B b • lift j (A - B) (state s z (j + 1) B b) else if A = 2 ∧ a = z then 1 else 0

def ray (s z j k N a) := chan j k (state s z j (tt_cls j k N) a)

def gram (J z z' j : ℕ) : Idx → ℝ | (k, N, a, b) => tt_active J k * form (tt_field 7 J) j (ray (tt_field 0 J) z j (k / 4) N a) (ray (tt_field 1 J) z' j (k % 4) N b)

def mixer (J j k N l M : ℕ) : ℝ := if tt_links J j k l = 0 then 0 else factor (tt_field 7 J) j (tt_quanta j N M) M * (tt_quanta j N M).factorial *
  hop j (tt_cls j (k / 4) N) (tt_cls (j + 1) (l / 4) M) (k / 4) (l / 4) * hop j (tt_cls j (k % 4) N) (tt_cls (j + 1) (l % 4) M) (k % 4) (l % 4)

def transfer (J j : ℕ) : Idx → Idx → ℝ
| (k, N, a, b), (l, M, c, d) => mixer J j k N l M *
  tt_core (tt_field 0 J) j (tt_cls j (k / 4) N) a (tt_cls (j + 1) (l / 4) M) c * tt_core (tt_field 1 J) j (tt_cls j (k % 4) N) b (tt_cls (j + 1) (l % 4) M) d

variable {s z z' j A B a b k N J : ℕ}

theorem core_zero (s j A a B b) : tt_core s j A a B b = 0 ∨ 2 ≤ B ∧ B < 47 ∧ (j < 2 ∨ B ≤ A) :=
  or_iff_not_imp_left.2 fun h => by have := (live_ne (ite_ne_left_iff.1 h).1).1; /-> this : 2 ≤ B ∧ B < 47 ∧ A < 47 ∧ if j < 2 then A = 2 else B ≤ A  ⊢ 2 ≤ B ∧ B < 47 ∧ (j < 2 ∨ B ≤ A) -/ grind

theorem state_mem : state s z j A a ∈ V j A := by
  fun_induction state s z j A a with
  | case1 j A a h ih =>
    --> h : j < 68;  ih : ∀ (i : Fin 48) (i_1 : Fin 3072), state s z (j + 1) ↑i ↑i_1 ∈ V (j + 1) ↑i
    --> ⊢ ∑ B ∈ range 48, ∑ b ∈ range 3072, tt_core s j A a B b • (lift j (A - B)) (state s z (j + 1) B b) ∈ V j A
    refine sum_mem fun B hB => sum_mem fun b hb => ?_
    --> B : ℕ;  hB : B ∈ range 48;  b : ℕ;  hb : b ∈ range 3072
    by_cases e : tt_core s j A a B b = 0
    --> e : tt_core s j A a B b = 0
    · simp [e]
    --> e : ¬tt_core s j A a B b = 0
    have := (live_ne (ite_ne_left_iff.1 e).1).1.2.2.2
    --> this : if j < 2 then A = 2 else B ≤ A
    obtain l | ⟨k, rfl⟩ := site_cases h
    --> l : j < 2
    exacts [(mem_root l).2 (.inr (by grind)), Submodule.smul_mem _ _ (lift_mem (ih ⟨B, mem_range.1 hB⟩ ⟨b, mem_range.1 hb⟩) this)]
  --> h : ¬j < 68;  e : A = 2 ∧ a = z  ⊢ 1 ∈ V j A
  | case2 j A a h e => simp [V, count, e.1, one_def, -monomial_zero']
  --> h✝¹ : ¬j✝ < 68;  h✝ : ¬(A✝ = 2 ∧ a✝ = z)  ⊢ 0 ∈ V j✝ A✝
  | case3 => exact zero_mem _

def branch (s z j k N a M) := ∑ l ∈ range 4, ∑ c ∈ range 3072, letI B := tt_cls (j + 1) l M
  (tt_core s j (tt_cls j k N) a B c * (tt_link j k l * hop j (tt_cls j k N) B k l)) • ray s z (j + 1) l M c

theorem ray_eq (hj : j < 68) (hk : k < 4) : ray s z j k N a = ∑ M ∈ range 48, lift j (N - M) (branch s z j k N a M) := by
  rw [ray, state, if_pos hj]
  --> ⊢ (chan j k) (∑ B ∈ range 48, ∑ b ∈ range 3072, tt_core s j (tt_cls j k N) a B b • (lift j (tt_cls j k N - B)) (state s z (j + 1) B b)) = …
  simp only [map_sum, map_smul, chan_lift hj hk state_mem, smul_sum, smul_smul, branch, sum_comm (s := range 48), sum_comm (t := range 4)]
  refine sum_congr rfl fun l _ => sum_congr rfl fun c _ => .symm ?_
  --> l : ℕ;  x✝¹ : l ∈ range 4;  c : ℕ;  x✝ : c ∈ range 3072
  --> ⊢ ∑ x ∈ range 48, (tt_core s j (tt_cls j k N) a (tt_cls (j + 1) l x) c * (↑(tt_link j k l) * hop j (tt_cls j k N) (tt_cls (j + 1) l x) k l)) • (lift j (N - x)) (ray s z (j + 1) l x c) = ∑ x ∈ range 48, (tt_core s j (tt_cls j k N) a x c * (↑(tt_link j k l) * hop j (tt_cls j k N) x k l)) • (lift j (tt_cls j k N - x + tt_d j k - tt_d j l)) ((chan (j + 1) l) (state s z (j + 1) x c))
  have H {B x} {p : P} (h : (_ * x) • p ≠ 0) := (core_zero s j (tt_cls j k N) a B c).resolve_left (left_ne_zero_of_mul (left_ne_zero_of_smul h))
  --> H : ∀ {B : ℕ} {x : ℝ} {p : P}, (tt_core s j (tt_cls j k N) a B c * x) • p ≠ 0 → 2 ≤ B ∧ B < 47 ∧ (j < 2 ∨ B ≤ tt_cls j k N)
  have d : tt_d (j + 1) l ≤ 2 := by grind [tt_d]
  have E {M} (h : 2 ≤ tt_cls (j + 1) l M ∧ tt_cls (j + 1) l M < 47 ∧ (j < 2 ∨ tt_cls (j + 1) l M ≤ tt_cls j k N)) : lift j (N - M) = lift j (tt_cls j k N - tt_cls (j + 1) l M + tt_d j k - tt_d j l) := by
    obtain l | ⟨i, rfl⟩ := site_cases hj
    --> x✝¹ : l✝ ∈ range 4;  d : tt_d (j + 1) l✝ ≤ 2
    --> h : 2 ≤ tt_cls (j + 1) l✝ M ∧ tt_cls (j + 1) l✝ M < 47 ∧ (j < 2 ∨ tt_cls (j + 1) l✝ M ≤ tt_cls j k N)
    --> l : j < 2  ⊢ lift j (N - M) = lift j (tt_cls j k N - tt_cls (j + 1) l✝ M + tt_d j k - tt_d j l✝)
    · simp only [lift, power_root l]
    --> i : Fin sb_K;  hj : ↑i + 2 < 68
    --> H : ∀ {B : ℕ} {x : ℝ} {p : P}, (tt_core s (↑i + 2) (tt_cls (↑i + 2) k N) a B c * x) • p ≠ 0 → 2 ≤ B ∧ B < 47 ∧ (↑i + 2 < 2 ∨ B ≤ tt_cls (↑i + 2) k N)
    --> d : tt_d (↑i + 2 + 1) l ≤ 2
    --> h : 2 ≤ tt_cls (↑i + 2 + 1) l M ∧ tt_cls (↑i + 2 + 1) l M < 47 ∧ (↑i + 2 < 2 ∨ tt_cls (↑i + 2 + 1) l M ≤ tt_cls (↑i + 2) k N)
    --> ⊢ lift (↑i + 2) (N - M) = lift (↑i + 2) (tt_cls (↑i + 2) k N - tt_cls (↑i + 2 + 1) l M + tt_d (↑i + 2) k - tt_d (↑i + 2) l)
    have : tt_cls (i + 2) l M < 47 ∧ tt_d (i + 2) l = tt_d (i + 2 + 1) l := ⟨h.2.1, rfl⟩
    congr 1; unfold tt_cls at *; omega
  refine sum_bij_ne_zero (fun M _ _ => tt_cls (j + 1) l M) (fun M _ h => mem_range.2 (H h).2.1.step) (fun M _ h M' _ _ e => ?_) (fun B _ h => ?_) fun M _ h => by rw [E (H h), ray]
  --> M : ℕ;  x✝² : M ∈ range 48
  --> h : (tt_core s j (tt_cls j k N) a (tt_cls (j + 1) l M) c * (↑(tt_link j k l) * hop j (tt_cls j k N) (tt_cls (j + 1) l M) k l)) • (lift j (N - M)) (ray s z (j + 1) l M c) ≠ 0
  --> M' : ℕ;  x✝¹ : M' ∈ range 48
  --> x✝ : (tt_core s j (tt_cls j k N) a (tt_cls (j + 1) l M') c * (↑(tt_link j k l) * hop j (tt_cls j k N) (tt_cls (j + 1) l M') k l)) • (lift j (N - M')) (ray s z (j + 1) l M' c) ≠ 0
  --> e : tt_cls (j + 1) l M = tt_cls (j + 1) l M'  ⊢ M = M'
  · have := (H h).1; unfold tt_cls at *; omega
  --> B : ℕ;  x✝ : B ∈ range 48
  --> h : (tt_core s j (tt_cls j k N) a B c * (↑(tt_link j k l) * hop j (tt_cls j k N) B k l)) • (lift j (tt_cls j k N - B + tt_d j k - tt_d j l)) ((chan (j + 1) l) (state s z (j + 1) B c)) ≠ 0
  --> ⊢ ∃ a_1, ∃ (_ : a_1 ∈ range 48) (_ : (tt_core s j (tt_cls j k N) a (tt_cls (j + 1) l a_1) c * (↑(tt_link j k l) * hop j (tt_cls j k N) (tt_cls (j + 1) l a_1) k l)) • (lift j (N - a_1)) (ray s z (j + 1) l a_1 c) ≠ 0), tt_cls (j + 1) l a_1 = B
  obtain ⟨M, m, rfl⟩ : ∃ M < 48, tt_cls (j + 1) l M = B := ⟨B + tt_d (j + 1) l - 1, by have := H h; unfold tt_cls; /-> this : 2 ≤ B ∧ B < 47 ∧ (j < 2 ∨ B ≤ tt_cls j k N)  ⊢ B + tt_d (j + 1) l - 1 < 48 ∧ B + tt_d (j + 1) l - 1 + 1 - tt_d (j + 1) l = B -/ omega⟩
  --> ⊢ ∃ a_1, ∃ (_ : a_1 ∈ range 48) (_ : …), tt_cls (j + 1) l a_1 = tt_cls (j + 1) l M
  exact ⟨M, mem_range.2 m, by rwa [E (H h)], rfl⟩

theorem gram_eq (hj : j < 68) : ∀ i ∈ box, gram J z z' j i = ∑ i' ∈ box, transfer J j i i' * gram J z z' (j + 1) i' := fun (k, N, a, b) h => by
  --> ⊢ gram J z z' j (k, N, a, b) = ∑ i' ∈ box, transfer J j (k, N, a, b) i' * gram J z z' (j + 1) i'
  replace h : k < 16 := (mem_box.1 h).1
  have m {s z k a M} : branch s z j k N a M ∈ V (j + 1) M := sum_mem fun _ _ => sum_mem fun _ _ => Submodule.smul_mem _ _ (chan_mem state_mem)
  rw [gram, ray_eq hj (by omega), ray_eq hj (by omega), box, map_sum (form ..), LinearMap.sum_apply, mul_sum]
  --> ⊢ ∑ i ∈ range 48, ↑(tt_active J k) * ((form (tt_field 7 J) j) ((lift j (N - i)) (branch (tt_field 0 J) z j (k / 4) N a i))) (∑ M ∈ range 48, (lift j (N - M)) (branch (tt_field 1 J) z' j (k % 4) N b M)) = ∑ i' ∈ range 16 ×ˢ range 48 ×ˢ range 3072 ×ˢ range 3072, …
  simp only [sum_product, sum_comm (t := range 48), map_sum, form_lift hj m m]
  refine sum_congr rfl fun M hM => ?_
  --> M : ℕ;  hM : M ∈ range 48
  --> ⊢ (↑(tt_active J k) * ∑ x ∈ range 48, if x = M then factor (tt_field 7 J) j (tt_quanta j N M) M * ↑(tt_quanta j N M).factorial * ((form (tt_field 7 J) (j + 1)) (branch (tt_field 0 J) z j (k / 4) N a M)) (branch (tt_field 1 J) z' j (k % 4) N b x) else 0) = ∑ x ∈ range 16, ∑ x_1 ∈ range 3072, ∑ y ∈ range 3072, transfer J j (k, N, a, b) (x, M, x_1, y) * gram J z z' (j + 1) (x, M, x_1, y)
  rw [sum_ite_eq', if_pos hM, sum_mul_range _ 4 4]
  --> ⊢ ↑(tt_active J k) * (… * … (branch (tt_field 1 J) z' j (k % 4) N b M)) = ∑ i ∈ range 4, ∑ j_1 ∈ range 4, ∑ x ∈ range 3072, ∑ y ∈ range 3072, transfer J j (k, N, a, b) (4 * i + j_1, M, x, y) * gram J z z' (j + 1) (4 * i + j_1, M, x, y)
  simp only [branch, LinearMap.BilinForm.sum_left]
  simp only [map_sum, mul_sum, sum_comm (s := range 3072) (t := range 4)]
  refine sum_congr rfl fun l hl => sum_congr rfl fun l' hl' => sum_congr rfl fun c _ => sum_congr rfl fun d _ => ?_
  --> l : ℕ;  hl : l ∈ range 4;  l' : ℕ;  hl' : l' ∈ range 4;  c : ℕ;  x✝¹ : c ∈ range 3072;  d : ℕ
  --> x✝ : d ∈ range 3072  ⊢ (long)
  rw [mem_range] at hl hl'
  --> hl : l < 4;  hl' : l' < 4  ⊢ (long)
  have e : (4 * l + l') / 4 = l ∧ (4 * l + l') % 4 = l' := by omega
  have H a {b} (h : b < 4) : tt_link j a b = 0 ∨ tt_link j a b = 1 ∧ b ≤ a := by grind [tt_link]
  simp only [transfer, gram, mixer, tt_links, tt_active, e, map_smul, LinearMap.smul_apply, smul_eq_mul]
  obtain ⟨x | ⟨x, _⟩, y | ⟨y, _⟩⟩ := H (k / 4) hl, H (k % 4) hl' <;> simp only [x, y, Nat.cast_zero, zero_mul, mul_zero, if_true]
  --> x : tt_link j (k / 4) l = 1;  right✝¹ : l ≤ k / 4;  y : tt_link j (k % 4) l' = 1;  right✝ : l' ≤ k % 4
  --> ⊢ (long)
  split
  --> h✝ : k / 4 < tt_field 2 J ∧ k % 4 < tt_field 3 J  ⊢ (long)
  · rw [if_pos (c := _ ∧ _) (by omega), if_neg (by decide)]; ring
  --> h✝ : ¬(k / 4 < tt_field 2 J ∧ k % 4 < tt_field 3 J)  ⊢ (long)
  · simp

theorem gram_last (h : tt_active J 0 = 1) (i) : gram J z z' 68 i = if i = (0, 2, z, z') then 1 else 0 := by
  have c k p : chan 68 k p = if k = 0 then p else 0 := by rw [chan, if_neg (by decide)]; unfold tail; /-> ⊢ (match k with | 0 => LinearMap.id | 1 => ∑ k ∈ modes 68, sb_par 0 ↑k • ↑(pderiv k) | 2 => ∑ k ∈ modes 68, sb_par 0 ↑k • LinearMap.mulLeft ℝ (X k) | x => ∑ k ∈ modes 68, ∑ l ∈ modes 68, sb_Om ↑k ↑l • LinearMap.mulLeft ℝ (X k) ∘ₗ ↑(pderiv l)) p = if k = 0 then p else 0 -/ split <;> simp_all [modes_last]
  have f s : form s 68 1 1 = 1 := by simpa [weight, fact_zero] using @form_eq 68 s 1 1 0
  obtain ⟨k, N, a, b⟩ := i
  --> k N a b : ℕ  ⊢ gram J z z' 68 (k, N, a, b) = if (k, N, a, b) = (0, 2, z, z') then 1 else 0
  obtain rfl | e | e : k = 0 ∨ k ≠ 0 ∧ k / 4 ≠ 0 ∨ k ≠ 0 ∧ k % 4 ≠ 0 := by omega
  --> ⊢ gram J z z' 68 (0, N, a, b) = if (0, N, a, b) = (0, 2, z, z') then 1 else 0
  · simp only [gram, ray, c, h, state.eq_def _ _ 68]
    by_cases N = 2 <;> by_cases a = z <;> by_cases b = z' <;> simp [tt_cls, tt_d, *]
  all_goals simp [gram, ray, c, e, -Nat.div_eq_zero_iff]

/-- Sector 3 has all that leaf 0 of sector 1 needs. -/
theorem state_own {j A a} (F : Facts) (hA : A < 48) (ha : a < 3072) : state 3 0 j A a = state 1 0 j A a ∧ (state 3 0 j A a ≠ 0 → j ≤ 68 → a / 12 < dec_size 3 j A) := by
  rw [state, state.eq_def 1]
  split
  swap
  --> h✝ : ¬j < 68
  --> ⊢ ((if A = 2 ∧ a = 0 then 1 else 0) = if A = 2 ∧ a = 0 then 1 else 0) ∧ ((if A = 2 ∧ a = 0 then 1 else 0) ≠ 0 → j ≤ 68 → a / 12 < dec_size 3 j A)
  · exact ⟨rfl, fun h _ => by simpa [(ite_ne_right_iff.1 h).1, show j = 68 by omega] using F.1.1⟩
  --> h✝ : j < 68
  --> ⊢ ∑ B ∈ range 48, ∑ b ∈ range 3072, tt_core 3 j A a B b • (lift j (A - B)) (state 3 0 (j + 1) B b) = ∑ B ∈ range 48, ∑ b ∈ range 3072, tt_core 1 j A a B b • (lift j (A - B)) (state 1 0 (j + 1) B b) ∧ (∑ B ∈ range 48, ∑ b ∈ range 3072, tt_core 3 j A a B b • (lift j (A - B)) (state 3 0 (j + 1) B b) ≠ 0 → j ≤ 68 → a / 12 < dec_size 3 j A)
  refine ⟨sum_congr rfl fun B hB => sum_congr rfl fun b hb => ?_, fun h _ => by_contra fun n => h <| sum_eq_zero fun B _ => sum_eq_zero fun b _ => ?_⟩
  --> B : ℕ;  hB : B ∈ range 48;  b : ℕ;  hb : b ∈ range 3072
  --> ⊢ tt_core 3 j A a B b • (lift j (A - B)) (state 3 0 (j + 1) B b) = tt_core 1 j A a B b • (lift j (A - B)) (state 1 0 (j + 1) B b)
  · rw [mem_range] at hB hb
    --> hB : B < 48;  hb : b < 3072
    obtain ⟨e, H⟩ := state_own (j := j + 1) F hB hb
    --> e : state 3 0 (j + 1) B b = state 1 0 (j + 1) B b
    --> H : state 3 0 (j + 1) B b ≠ 0 → j + 1 ≤ 68 → b / 12 < dec_size 3 (j + 1) B
    obtain h | h := or_iff_not_imp_left.2 H
    --> h : state 3 0 (j + 1) B b = 0
    · simp [← e, h]
    --> h : j + 1 ≤ 68 → b / 12 < dec_size 3 (j + 1) B
    · rw [e, tt_core, F.1.2 j ‹_› B hB.step _ (h ‹_›) A hA.step _ (by omega)]; /-> ⊢ (if tt_live 1 j A (a / 12) B (b / 12) = 0 then 0 else tt_entry (tt_word 3 j A a B b 0) (tt_word 3 j A a B b 1)) • … = tt_core 1 j A a B b • (lift j (A - B)) (state 1 0 (j + 1) B b) -/ rfl
  --> h : ∑ B ∈ range 48, ∑ b ∈ range 3072, tt_core 3 j A a B b • (lift j (A - B)) (state 3 0 (j + 1) B b) ≠ 0
  --> x✝² : j ≤ 68;  n : ¬a / 12 < dec_size 3 j A;  B : ℕ;  x✝¹ : B ∈ range 48;  b : ℕ;  x✝ : b ∈ range 3072
  --> ⊢ tt_core 3 j A a B b • (lift j (A - B)) (state 3 0 (j + 1) B b) = 0
  · simp [tt_core, tt_live, tt_within, tt_len, tt_lo, tt_span, n]

end

end QSK.Train
end

section -- Train.Prime
/-! Random primes: a test that passes with probability above `10⁻⁹` can't be testing a polynomial that isn't zero. -/

namespace QSK.Train

open Numerics Finset Chance MeasureTheory Polynomial

variable {x n : ℕ}

def Rough (n x : ℕ) : Prop := ∀ k ≤ n, 2 ≤ k → ¬k ∣ x
deriving Decidable

theorem divisors_eq : tt_divisors x n = 0 ↔ Rough n x := by
  simp only [tt_divisors, sum_eq_zero_iff, mem_range, Rough, Nat.dvd_iff_mod_eq_zero]
  --> ⊢ (∀ i < n - 1, 1 - x % (i + 2) = 0) ↔ ∀ k ≤ n, 2 ≤ k → ¬x % k = 0
  exact ⟨fun | h, k + 2, _, _ => by have := h k; omega, fun h k _ => by have := h (k + 2); /-> h : ∀ k ≤ n, 2 ≤ k → ¬x % k = 0;  k : ℕ;  x✝ : k < n - 1;  this : k + 2 ≤ n → 2 ≤ k + 2 → ¬x % (k + 2) = 0  ⊢ 1 - x % (k + 2) = 0 -/ omega⟩

theorem rough_eq (x) : tt_rough x n = #{m ∈ Ioc 0 x | Rough n m} := by
  fun_induction tt_rough x n with
  --> h : n < 2  ⊢ x = #({m ∈ Ioc 0 x | Rough n m})
  | case1 x n h => rw [filter_true_of_mem fun _ _ _ _ _ => by omega, Nat.card_Ioc]; /-> ⊢ x = x - 0 -/ rfl
  | case2 x n h l =>
    --> h : ¬n < 2;  l : x ≤ n  ⊢ min x 1 = #({m ∈ Ioc 0 x | Rough n m})
    refine (Nat.card_Ioc 0 (min x 1)).symm.trans (congrArg _ (ext fun m => ?_))
    --> m : ℕ  ⊢ m ∈ Ioc 0 (min x 1) ↔ m ∈ {m ∈ Ioc 0 x | Rough n m}
    simp only [mem_filter, mem_Ioc]
    --> ⊢ 0 < m ∧ m ≤ min x 1 ↔ (0 < m ∧ m ≤ x) ∧ Rough n m
    exact ⟨fun h => ⟨by omega, fun k _ _ => Nat.not_dvd_of_pos_of_lt h.1 (by omega)⟩, fun h => by have := (h.2 m · · dvd_rfl); /-> h : (0 < m ∧ m ≤ x) ∧ Rough n m;  this : m ≤ n → 2 ≤ m → False  ⊢ 0 < m ∧ m ≤ min x 1 -/ grind⟩
  | case3 x n h l a b =>
    --> h : ¬n < 2;  l : ¬x ≤ n;  a : tt_rough x (n - 1) = #({m ∈ Ioc 0 x | Rough (n - 1) m})
    --> b : tt_rough (x / n) (n - 1) = #({m ∈ Ioc 0 (x / n) | Rough (n - 1) m})
    --> ⊢ (tt_rough x (n - 1) - if tt_composite n = 0 then tt_rough (x / n) (n - 1) else 0) = #({m ∈ Ioc 0 x | Rough n m})
    have e m : Rough n m ↔ Rough (n - 1) m ∧ ¬n ∣ m := by unfold Rough; /-> ⊢ (∀ k ≤ n, 2 ≤ k → ¬k ∣ m) ↔ (∀ k ≤ n - 1, 2 ≤ k → ¬k ∣ m) ∧ ¬n ∣ m -/ grind
    rw [a, b, ← card_filter_add_card_filter_not (n ∣ ·)]
    --> ⊢ (#({x ∈ {m ∈ Ioc 0 x | Rough (n - 1) m} | n ∣ x}) + #({a ∈ {m ∈ Ioc 0 x | Rough (n - 1) m} | ¬n ∣ a}) - if tt_composite n = 0 then #({m ∈ Ioc 0 (x / n) | Rough (n - 1) m}) else 0) = #({m ∈ Ioc 0 x | Rough n m})
    simp only [filter_filter, ← e, tt_composite, divisors_eq]
    --> ⊢ (#({a ∈ Ioc 0 x | Rough (n - 1) a ∧ n ∣ a}) + #({x ∈ Ioc 0 x | Rough n x}) - if Rough (n - 1) n then … else 0) = #({x ∈ Ioc 0 x | Rough n x})
    refine Nat.sub_eq_of_eq_add' (congrArg (· + _) ?_)
    --> ⊢ #({a ∈ Ioc 0 x | Rough (n - 1) a ∧ n ∣ a}) = if Rough (n - 1) n then #({m ∈ Ioc 0 (x / n) | Rough (n - 1) m}) else 0
    split_ifs with p
    swap
    --> p : ¬Rough (n - 1) n  ⊢ #({a ∈ Ioc 0 x | Rough (n - 1) a ∧ n ∣ a}) = 0
    · exact card_filter_eq_zero_iff.2 fun m _ h => p fun k a b c => h.1 k a b (c.trans h.2)
    --> p : Rough (n - 1) n
    --> ⊢ #({a ∈ Ioc 0 x | Rough (n - 1) a ∧ n ∣ a}) = #({m ∈ Ioc 0 (x / n) | Rough (n - 1) m})
    have n0 : 0 < n := by omega
    have P : n.Prime := Nat.prime_def_lt'.2 ⟨by omega, fun k a b => p k (by omega) a⟩
    have r m : n * m ∈ {m ∈ Ioc 0 x | Rough (n - 1) m ∧ n ∣ m} ↔ m ∈ {m ∈ Ioc 0 (x / n) | Rough (n - 1) m} := by
      have : Rough (n - 1) (n * m) ↔ Rough (n - 1) m := forall₃_congr fun k _ _ => (Nat.coprime_of_lt_prime (by omega) (by omega) P).symm.dvd_mul_left.not
      simp [this, n0, Nat.le_div_iff_mul_le, mul_comm m]
    exact (card_nbij (n * ·) (fun m => (r m).2) (mul_right_injective₀ n0.ne').injOn fun _ h => by
      --> h : x✝ ∈ ↑({m ∈ Ioc 0 x | Rough (n - 1) m ∧ n ∣ m})
      --> ⊢ x✝ ∈ (fun x => n * x) '' ↑({m ∈ Ioc 0 (x / n) | Rough (n - 1) m})
      obtain ⟨m, rfl⟩ := (mem_filter.1 h).2.2; exact ⟨m, (r m).1 h, rfl⟩).symm

irreducible_def primes : Finset ℕ := {p ∈ Ioc 8388608 215000000 | Rough 14662 p}

theorem mem_primes : x ∈ primes ↔ (8388608 < x ∧ x ≤ 215000000) ∧ Rough 14662 x := by rw [primes, mem_filter, mem_Ioc]

theorem card_primes (F : Facts) : 11290000 ≤ #primes := by
  have (a b : ℕ) : tt_rough b 14662 ≤ #{p ∈ Ioc a b | Rough 14662 p} + tt_rough a 14662 := by
    grw [rough_eq, rough_eq, ← card_union_le]
    --> ⊢ #({m ∈ Ioc 0 b | Rough 14662 m}) ≤ #({p ∈ Ioc a b | Rough 14662 p} ∪ {m ∈ Ioc 0 a | Rough 14662 m})
    exact card_le_card (by grind)
  rw [primes]
  --> ⊢ 11290000 ≤ #({p ∈ Ioc 8388608 215000000 | Rough 14662 p})
  exact Nat.le_of_add_le_add_right (F.2.2.2.2.1.trans (this ..))

theorem prime_of_mem (h : x ∈ primes) : x.Prime :=
  have ⟨_, h⟩ := mem_primes.1 h
  Nat.prime_def_le_sqrt.2 ⟨by omega, fun k a b => h k (Nat.le_of_lt_succ (b.trans_lt (Nat.sqrt_lt.2 (by omega)))) a⟩

theorem unfit_eq : tt_unfit x = 0 ↔ tt_prime x ∈ primes := by
  rw [mem_primes, ← divisors_eq, tt_unfit]
  --> ⊢ (if tt_prime x ≤ 8388608 then 1 else tt_divisors (tt_prime x) 14662) = 0 ↔ (8388608 < tt_prime x ∧ tt_prime x ≤ 215000000) ∧ tt_divisors (tt_prime x) 14662 = 0
  generalize tt_divisors .. = d
  --> d : ℕ
  --> ⊢ (if tt_prime x ≤ 8388608 then 1 else d) = 0 ↔ (8388608 < tt_prime x ∧ tt_prime x ≤ 215000000) ∧ d = 0
  unfold tt_prime; /-> ⊢ (if x % 215000000 + 1 ≤ 8388608 then 1 else d) = 0 ↔ (8388608 < x % 215000000 + 1 ∧ x % 215000000 + 1 ≤ 215000000) ∧ d = 0 -/ split <;> omega

attribute [local irreducible] tt_unfit tt_job

theorem measurable_pick (n) : Measurable (tt_pick · n) := by
  induction n with unfold tt_pick
  --> ⊢ Measurable fun x => have x_1 := randint (part x 0) 0 7214202880000000; if 0 = 0 then 0 else if tt_unfit x_1 = 0 then x_1 else tt_pick (part x 1) (0 - 1)
  | zero => exact measurable_const
  | succ n ih =>
    --> ih : Measurable fun x => tt_pick x n
    --> ⊢ Measurable fun x => have x_1 := randint (part x 0) 0 7214202880000000; if n + 1 = 0 then 0 else if tt_unfit x_1 = 0 then x_1 else tt_pick (part x 1) (n + 1 - 1)
    have m := (measurable_randint 0 7214202880000000).comp (measurable_part 0)
    --> m : Measurable ((fun x => randint x 0 7214202880000000) ∘ fun x => part x 0)
    simp only [n.succ_ne_zero, if_false]
    --> ⊢ Measurable fun x => if tt_unfit (randint (part x 0) 0 7214202880000000) = 0 then … else tt_pick (part x 1) (n + 1 - 1)
    exact .ite (m (.of_discrete (s := {x | tt_unfit x = 0}))) m (ih.comp (measurable_part 1))

theorem law_count (S : ℕ → Prop) [DecidablePred S] (h : 0 < n) : law.real {v | S (randint (part v 0) 0 n)} = #{x ∈ range n | S x} / n := by
  have m := measurable_randint 0 n
  --> m : Measurable fun x => randint x 0 n
  refine ((law_part 0).measureReal_preimage (m (.of_discrete (s := {x | S x}))).nullMeasurableSet).trans ?_
  --> ⊢ law.real ((fun x => randint x 0 n) ⁻¹' {x | S x}) = ↑(#({x ∈ range n | S x})) / ↑n
  rw [div_eq_mul_one_div, ← nsmul_eq_mul, ← sum_eq_card_nsmul fun k hk => law_randint 0 (mem_range.1 (mem_filter.1 hk).1)]
  --> ⊢ law.real ((fun x => randint x 0 n) ⁻¹' {x | S x}) = ∑ a ∈ range n with S a, law.real {d | randint d 0 n = a}
  exact .trans (by simp [Set.preimage, randint_lt, h]) (sum_measureReal_preimage_singleton _ fun _ _ => m .of_discrete).symm

theorem law_pick {S : ℕ → Prop} [DecidablePred S] {ε : ℝ} (ε0 : 0 ≤ ε) (fit : ∀ x, S x → tt_unfit x = 0) {N} (e : N = 7214202880000000)
    (h : #{x ∈ range N | S x} ≤ ε * #{x ∈ range N | tt_unfit x = 0}) (n) : law.real {v | S (tt_pick v n)} ≤ ε := by
  induction n with unfold tt_pick
  --> ⊢ law.real {v | S (have x := randint (part v 0) 0 7214202880000000; if 0 = 0 then 0 else if tt_unfit x = 0 then x else tt_pick (part v 1) (0 - 1))} ≤ ε
  | zero => simpa [mt (fit 0) (by simp [unfit_eq, mem_primes, tt_prime])]
  | succ n ih =>
    --> ih : law.real {v | S (tt_pick v n)} ≤ ε
    --> ⊢ law.real {v | S (have x := randint (part v 0) 0 7214202880000000; if n + 1 = 0 then 0 else if tt_unfit x = 0 then x else tt_pick (part v 1) (n + 1 - 1))} ≤ ε
    have N0 : 0 < N := by omega
    have a := measurable_randint 0 N (.of_discrete (s := {x | tt_unfit x = 0}))
    --> a : MeasurableSet ((fun x => randint x 0 N) ⁻¹' {x | tt_unfit x = 0})
    have b := measurable_pick n (.of_discrete (s := {x | S x}))
    --> b : MeasurableSet ((fun x => tt_pick x n) ⁻¹' {x | S x})
    have c := congrArg ENNReal.toReal ((indep_part.indepFun zero_ne_one).measure_inter_preimage_eq_mul _ _ a.compl b)
    --> c : (law ((fun d => part d 0) ⁻¹' ((fun x => randint x 0 N) ⁻¹' {x | tt_unfit x = 0})ᶜ ∩ (fun d => part d 1) ⁻¹' (fun x => tt_pick x n) ⁻¹' {x | S x})).toReal = (law ((fun d => part d 0) ⁻¹' ((fun x => randint x 0 N) ⁻¹' {x | tt_unfit x = 0})ᶜ) * law ((fun d => part d 1) ⁻¹' (fun x => tt_pick x n) ⁻¹' {x | S x})).toReal
    rw [ENNReal.toReal_mul, (law_part 1).measure_preimage b.nullMeasurableSet] at c
    --> c : … = (law …).toReal * (law ((fun x => tt_pick x n) ⁻¹' {x | S x})).toReal
    rw [← e]
    --> ⊢ law.real {v | S (have x := randint (part v 0) 0 N; …)} ≤ ε
    refine (measureReal_mono fun v => ?_).trans ((measureReal_union_le ..).trans ((add_le_add (law_count S N0).le (c.trans_le (mul_le_mul_of_nonneg
      ((probReal_compl_eq_one_sub (measurable_part 0 a)).trans (congrArg _ (law_count (tt_unfit · = 0) N0))).le ih measureReal_nonneg ε0))).trans ?_))
    --> v : Draw
    --> ⊢ v ∈ … → v ∈ {v | S (randint (part v 0) 0 N)} ∪ (fun d => part d 0) ⁻¹' ((fun x => randint x 0 N) ⁻¹' {x | tt_unfit x = 0})ᶜ ∩ (fun d => part d 1) ⁻¹' (fun x => tt_pick x n) ⁻¹' {x | S x}
    · by_cases h : tt_unfit (randint (part v 0) 0 N) = 0 <;> simp +contextual [h]
    --> ⊢ ↑(#({x ∈ range N | S x})) / ↑N + (1 - ↑(#({x ∈ range N | tt_unfit x = 0})) / ↑N) * ε ≤ ε
    · grw [h]; /-> ⊢ ε * ↑(#({x ∈ range N | tt_unfit x = 0})) / ↑N + (1 - ↑(#({x ∈ range N | tt_unfit x = 0})) / ↑N) * ε ≤ ε -/ exact le_of_eq (by ring)

theorem card_pairs (S : ℕ → ℕ → Prop) [DecidableRel S] {N M} (e : N = M * 215000000) :
    #{x ∈ range N | tt_unfit x = 0 ∧ S (tt_prime x) (x / 215000000)} = ∑ p ∈ primes, #{z ∈ range M | S p z} := by
  rw [← card_sigma]
  --> ⊢ … = #(primes.sigma fun p => {z ∈ range M | S p z})
  refine card_bij (fun x _ => ⟨tt_prime x, x / 215000000⟩) (by simp +contextual [unfit_eq]; omega) (by simp [tt_prime]; omega) fun ⟨p, z⟩ h => ?_
  --> x✝ : (_ : ℕ) × ℕ;  p z : ℕ;  h : ⟨p, z⟩ ∈ primes.sigma fun p => {z ∈ range M | S p z}
  --> ⊢ ∃ a, ∃ (_ : a ∈ {x ∈ range N | …}), ⟨tt_prime a, a / 215000000⟩ = ⟨p, z⟩
  simp only [mem_sigma, mem_filter, mem_range, unfit_eq] at h ⊢
  --> h : p ∈ primes ∧ z < M ∧ S p z
  --> ⊢ ∃ a, ∃ (_ : a < N ∧ tt_prime a ∈ primes ∧ S (tt_prime a) (a / 215000000)), …
  have := (mem_primes.1 h.1).1
  --> this : 8388608 < p ∧ p ≤ 215000000
  obtain ⟨x, rfl, rfl⟩ : ∃ x, tt_prime x = p ∧ x / 215000000 = z := ⟨215000000 * z + p - 1, by unfold tt_prime; /-> ⊢ (215000000 * z + p - 1) % 215000000 + 1 = p ∧ (215000000 * z + p - 1) / 215000000 = z -/ omega⟩
  --> ⊢ ∃ a, ∃ (_ : …), ⟨tt_prime a, a / 215000000⟩ = ⟨tt_prime x, x / 215000000⟩
  exact ⟨x, ⟨by omega, h.1, h.2.2⟩, rfl⟩

theorem card_zeros {p M} {P : ℤ[X]} (hp : p ∈ primes) (d : P.natDegree ≤ 62) (e : M = 33554432) {z : ℤ} (h : ¬↑p ∣ P.eval z) : #{z ∈ range M | aeval ((z : ℕ) : ZMod p) P = 0} ≤ 62 * 4 := by
  have := Fact.mk (prime_of_mem hp)
  --> this : Fact (Nat.Prime p)
  have n : P.map (algebraMap ℤ (ZMod p)) ≠ 0 := fun e => h (by simpa [ZMod.intCast_zmod_eq_zero_iff_dvd] using congr(eval (z : ZMod p) $e))
  refine (card_le_card_of_injOn (t := (P.aroots (ZMod p)).toFinset ×ˢ range 4) (fun z => ((z : ℕ), z / p)) (fun z hz => ?_) fun a _ b _ h => ?_).trans ?_
  --> h : ¬↑p ∣ eval z✝ P;  z : ℕ;  hz : z ∈ ↑({z ∈ range M | (aeval ↑z) P = 0})
  --> ⊢ (fun z => (↑z, z / p)) z ∈ ↑((P.aroots (ZMod p)).toFinset ×ˢ range 4)
  · rw [mem_coe, mem_filter, mem_range] at hz
    --> hz : z < M ∧ (aeval ↑z) P = 0
    exact mem_product.2 ⟨Multiset.mem_toFinset.2 (mem_aroots'.2 ⟨n, hz.2⟩), mem_range.2 (Nat.div_lt_of_lt_mul (by have := mem_primes.1 hp; /-> this : (8388608 < p ∧ p ≤ 215000000) ∧ Rough 14662 p  ⊢ z < p * 4 -/ omega))⟩
  --> a : ℕ;  x✝¹ : a ∈ ↑({z ∈ range M | (aeval ↑z) P = 0});  b : ℕ
  --> x✝ : b ∈ ↑({z ∈ range M | (aeval ↑z) P = 0});  h : (fun z => (↑z, z / p)) a = (fun z => (↑z, z / p)) b
  --> ⊢ a = b
  · exact Nat.ext_div_modEq congr(Prod.snd $h) ((ZMod.natCast_eq_natCast_iff ..).1 congr(Prod.fst $h))
  --> ⊢ #((P.aroots (ZMod p)).toFinset ×ˢ range 4) ≤ 62 * 4
  · grw [card_product, card_range, Multiset.toFinset_card_le, card_roots', natDegree_map_le, d]

theorem eval_eq_zero (F : Facts) {P : ℤ[X]} (d : P.natDegree ≤ 62) {z h} (b : (P.eval z).natAbs ≤ 8388608 ^ h) (l : h ≤ 11200)
    (H : ∀ p ∈ primes, ∀ z : ℕ, (∑ J ∈ range 14, tt_job J p z) % p = 0 → aeval (z : ZMod p) P = 0) : P.eval z = 0 := by
  by_contra ne
  --> ne : ¬eval z P = 0  ⊢ False
  obtain ⟨M, e⟩ : ∃ M : ℕ, M = 33554432 := ⟨_, rfl⟩
  have few : #{p ∈ primes | ((p : ℕ) : ℤ) ∣ P.eval z} ≤ 11200 := l.trans' <| (Nat.pow_le_pow_iff_right (by norm_num)).1 <|
    (pow_card_le_prod _ id _ fun p h => (mem_primes.1 (mem_filter.1 h).1).1.1.le).trans <| b.trans' <| Nat.le_of_dvd (by positivity) <|
    prod_primes_dvd _ (fun p h => (prime_of_mem (mem_filter.1 h).1).prime) fun p h => Int.natCast_dvd.1 (mem_filter.1 h).2
  let S (x) := tt_unfit x = 0 ∧ aeval ((x / 215000000 : ℕ) : ZMod (tt_prime x)) P = 0
  have one := law_pick (S := S) (ε := 0.001) (by norm_num) (fun _ h => h.1) (N := 215000000 * M) (by omega) (by
    --> ⊢ ↑(#({x ∈ range (215000000 * M) | S x})) ≤ 1e-3 * ↑(#({x ∈ range (215000000 * M) | tt_unfit x = 0}))
    have a := card_pairs (fun _ _ => True) (mul_comm _ M)
    --> a : #({x ∈ range (215000000 * M) | tt_unfit x = 0 ∧ True}) = ∑ p ∈ primes, #({z ∈ range M | True})
    have b := (card_pairs (fun p z => aeval (z : ZMod p) P = 0) (mul_comm _ M)).trans_le <| sum_le_sum (g := fun p : ℕ => (if ↑p ∣ P.eval z then M else 0) + 62 * 4) fun p hp => by
      --> p : ℕ;  hp : p ∈ primes
      --> ⊢ #({z ∈ range M | (aeval ↑z) P = 0}) ≤ (if ↑p ∣ eval z P then M else 0) + 62 * 4
      split_ifs with h
      --> b : (eval z P).natAbs ≤ 8388608 ^ h✝;  l : h✝ ≤ 11200;  h : ↑p ∣ eval z P
      --> ⊢ #({z ∈ range M | (aeval ↑z) P = 0}) ≤ M + 62 * 4
      exacts [le_add_right ((card_filter_le ..).trans (card_range M).le), card_zeros hp d e h]
    --> b : #({x ∈ range (215000000 * M) | tt_unfit x = 0 ∧ (aeval ↑(x / 215000000)) P = 0}) ≤ ∑ i ∈ primes, ((if ↑i ∣ eval z P then M else 0) + 62 * 4)
    simp only [and_true, filter_true, card_range, sum_const, sum_add_distrib, ← sum_filter, smul_eq_mul] at a b
    --> a : #({x ∈ range (215000000 * M) | tt_unfit x = 0}) = #primes * M
    --> b : … ≤ #({a ∈ primes | ↑a ∣ eval z P}) * M + #primes * (62 * 4)
    have := card_primes F
    --> this : 11290000 ≤ #primes
    grw [a, b, few, e]
    --> ⊢ ↑(11200 * 33554432 + #primes * (62 * 4)) ≤ 1e-3 * ↑(#primes * 33554432)
    rify at this ⊢
    --> this : 11290000 ≤ ↑(#primes)
    --> ⊢ 11200 * 33554432 + ↑(#primes) * (62 * 4) ≤ 1e-3 * (↑(#primes) * 33554432)
    linarith only [this]) 1000
  --> one : law.real {v | S (tt_pick v 1000)} ≤ 1e-3
  have m := measurable_pick 1000 (.of_discrete (s := {x | S x}))
  --> m : MeasurableSet ((fun x => tt_pick x 1000) ⁻¹' {x | S x})
  have c := congrArg ENNReal.toReal (indep_part.measure_inter_preimage_eq_mul (range 3) fun _ _ => m)
  --> c : (law (⋂ i ∈ range 3, (fun d => part d i) ⁻¹' (fun x => tt_pick x 1000) ⁻¹' {x | S x})).toReal = (∏ i ∈ range 3, law ((fun d => part d i) ⁻¹' (fun x => tt_pick x 1000) ⁻¹' {x | S x})).toReal
  simp only [(law_part _).measure_preimage m.nullMeasurableSet, prod_const, card_range, ENNReal.toReal_pow] at c
  --> c : … = (law ((fun x => tt_pick x 1000) ⁻¹' {x | S x})).toReal ^ 3
  refine F.2.2.2.2.2.1.not_ge ((measureReal_mono fun v h => Set.mem_iInter₂.2 fun k hk => ?_).trans (c.trans_le ((pow_le_pow_left₀ measureReal_nonneg one 3).trans (by norm_num))))
  --> b : (eval z P).natAbs ≤ 8388608 ^ h✝;  l : h✝ ≤ 11200;  v : Draw
  --> h : v ∈ {draw | tt_trial draw = 0 ∧ True};  k : ℕ;  hk : k ∈ range 3
  --> ⊢ v ∈ (fun d => part d k) ⁻¹' (fun x => tt_pick x 1000) ⁻¹' {x | S x}
  simp only [Set.mem_ofPred, tt_trial, sum_eq_zero_iff, Nat.add_eq_zero_iff] at h
  --> h : (∀ i ∈ range 3, tt_unfit (tt_pick (part v i) 1000) = 0 ∧ (∑ x ∈ range 14, tt_job x (tt_prime (tt_pick (part v i) 1000)) (tt_pick (part v i) 1000 / 215000000)) % tt_prime (tt_pick (part v i) 1000) = 0) ∧ True
  obtain ⟨a, b⟩ := h.1 k hk
  --> a : tt_unfit (tt_pick (part v k) 1000) = 0
  --> b : (∑ x ∈ range 14, tt_job x (tt_prime (tt_pick (part v k) 1000)) (tt_pick (part v k) 1000 / 215000000)) % tt_prime (tt_pick (part v k) 1000) = 0
  exact ⟨a, H _ (unfit_eq.1 a) _ b⟩

end QSK.Train
end

section -- Train.Lifts
/-! A real function of `t = z / 2¹⁶` and its residues come from one polynomial with dyadic coefficients. -/

namespace QSK.Train

open Numerics Finset Polynomial

/-- `h` bounds the bits after the point, the bits before it, and the degree. -/
structure Lifts (h : ℕ × ℕ × ℕ) (x : ℝ → ℝ) (n : ∀ v : Test, ZMod v.p) : Prop where
  le : ∀ t ∈ Set.Icc 0 1, |x t| ≤ 2 ^ h.2.1
  poly : ∃ P : ℤ[X], P.natDegree ≤ h.2.2 ∧ (∀ t, aeval (2 ^ 16 * t) P = 2 ^ h.1 * x t) ∧ ∀ v : Test, aeval (v.z : ZMod v.p) P = 2 ^ h.1 * n v

namespace Lifts

variable {h h' : ℕ × ℕ × ℕ} {x y : ℝ → ℝ} {n m : ∀ v : Test, ZMod v.p} {k b : ℕ}

theorem mono (H : Lifts h x n) (l : h ≤ h') : Lifts h' x n :=
  have ⟨P, d, e⟩ := H.2
  ⟨fun t ht => (H.1 t ht).trans (pow_le_pow_right₀ one_le_two l.2.1), C (2 ^ (h'.1 - h.1)) * P, (natDegree_C_mul_le ..).trans (d.trans l.2.2), by
    --> ⊢ (∀ (t : ℝ), (aeval (2 ^ 16 * t)) (C (2 ^ (h'.1 - h.1)) * P) = 2 ^ h'.1 * x t) ∧ ∀ (v : Test), (aeval ↑v.z) (C (2 ^ (h'.1 - h.1)) * P) = 2 ^ h'.1 * n v
    simp [e, map_ofNat, ← mul_assoc, pow_sub_mul_pow _ l.1]⟩

theorem congr (H : Lifts h x n) (a : ∀ t, y t = x t) (b : ∀ v, m v = n v) : Lifts h y m := by rwa [funext a, funext b]

theorem cast (b) (l : k ≤ 2 ^ b) : Lifts (0, b, 0) (fun _ => k) fun _ => k := ⟨fun _ _ => mod_cast l, k, by simp⟩

theorem zero : Lifts 0 (fun _ => 0) fun _ => 0 := ⟨by simp, 0, by simp⟩

theorem one : Lifts 0 (fun _ => 1) fun _ => 1 := ⟨by simp, 1, by simp⟩

theorem two : Lifts (0, 1, 0) (fun _ => 2) fun _ => 2 := cast (k := 2) 1 le_rfl

theorem half : Lifts (1, 0, 0) (fun _ => 2⁻¹) fun v => (v.p / 2 : ℕ) + 1 := ⟨by norm_num, 1, by simp [Test.half]⟩

theorem neg (H : Lifts h x n) : Lifts h (-x ·) (-n ·) := have ⟨P, e⟩ := H.2; ⟨by simpa using H.1, -P, by simp [e]⟩

theorem mul (H : Lifts h x n) (K : Lifts h' y m) : Lifts (h + h') (fun t => x t * y t) fun v => n v * m v :=
  have ⟨⟨P, d, e⟩, Q, d', e'⟩ := And.intro H.2 K.2
  ⟨fun t ht => (norm_mul_le_of_le (α := ℝ) (H.1 t ht) (K.1 t ht)).trans (pow_add ..).ge, P * Q, natDegree_mul_le_of_le d d', by
    --> ⊢ (∀ (t : ℝ), (aeval (2 ^ 16 * t)) (P * Q) = 2 ^ (h + h').1 * (x t * y t)) ∧ ∀ (v : Test), (aeval ↑v.z) (P * Q) = 2 ^ (h + h').1 * (n v * m v)
    simp only [map_mul, e, e', Prod.fst_add, pow_add, mul_mul_mul_comm, implies_true, and_self]⟩

theorem sum {ι : Type} {s : Finset ι} {x : ι → ℝ → ℝ} {n : ι → ∀ v : Test, ZMod v.p} (b) (l : #s ≤ 2 ^ b) (H : ∀ i ∈ s, Lifts h (x i) (n i)) :
    Lifts (h.1, b + h.2.1, h.2.2) (∑ i ∈ s, x i ·) (∑ i ∈ s, n i ·) := by
  choose! P d e using fun i hi => (H i hi).2
  --> P : ι → ℤ[X];  d : ∀ i ∈ s, (P i).natDegree ≤ h.2.2
  --> e : ∀ i ∈ s, (∀ (t : ℝ), (aeval (2 ^ 16 * t)) (P i) = 2 ^ h.1 * x i t) ∧ ∀ (v : Test), (aeval ↑v.z) (P i) = 2 ^ h.1 * n i v
  refine ⟨fun t ht => ?_, _, natDegree_sum_le_of_forall_le s P d, by simp +contextual [e, mul_sum]⟩
  --> t : ℝ;  ht : t ∈ Set.Icc 0 1  ⊢ |∑ i ∈ s, x i t| ≤ 2 ^ (h.1, b + h.2.1, h.2.2).2.1
  grw [abs_sum_le_sum_abs, sum_le_card_nsmul _ _ _ fun i hi => (H i hi).1 t ht, nsmul_eq_mul, l]
  --> ⊢ ↑(2 ^ b) * 2 ^ h.2.1 ≤ 2 ^ (h.1, b + h.2.1, h.2.2).2.1
  simp [pow_add]

theorem range {x : ℕ → ℝ → ℝ} {n : ℕ → ∀ v : Test, ZMod v.p} (H : ∀ i < k, Lifts h (x i) (n i)) (l : k ≤ 400) :
    Lifts (h.1, 9 + h.2.1, h.2.2) (∑ i ∈ range k, x i ·) (∑ i ∈ range k, n i ·) := sum 9 (by simp; omega) (by simpa)

theorem add (H : Lifts h x n) (K : Lifts h' y m) : Lifts (max h h' + (0, 1, 0)) (fun t => x t + y t) fun v => n v + m v :=
  ((sum (s := univ) (x := (cond · x y)) (n := (cond · n m)) 1 le_rfl fun | true, _ => H.mono le_sup_left | false, _ => K.mono le_sup_right).congr
    (by simp) (by simp)).mono ⟨le_rfl, (add_comm ..).le, le_rfl⟩

theorem sub (H : Lifts h x n) (K : Lifts h' y m) : Lifts (max h h' + (0, 1, 0)) (fun t => x t - y t) fun v => n v + -m v := H.add K.neg

theorem pow (H : Lifts h x n) : Lifts (k • h) (x · ^ k) (n · ^ k) := by
  induction k with
  --> ⊢ Lifts (0 • h) (fun x_1 => x x_1 ^ 0) fun x => n x ^ 0
  | zero => simpa using one
  --> ih : Lifts (k • h) (fun x_1 => x x_1 ^ k) fun x => n x ^ k
  --> ⊢ Lifts ((k + 1) • h) (fun x_1 => x x_1 ^ (k + 1)) fun x => n x ^ (k + 1)
  | succ k ih => simpa only [pow_succ, succ_nsmul] using ih.mul H

theorem ite {c} [Decidable c] (H : c → Lifts h x n) (K : ¬c → Lifts h' y m) : Lifts (max h h') (fun t => if c then x t else y t) fun v => if c then n v else m v := by
  split
  --> h✝ : c  ⊢ Lifts (h ⊔ h') (fun t => x t) fun v => n v
  exacts [(H ‹_›).mono le_sup_left, (K ‹_›).mono le_sup_right]

theorem eq_zero (F : Facts) (H : Lifts (125000, 132600, 62) x fun v => ∑ J ∈ .range 14, (tt_job J v.p v.z : ZMod v.p)) (t) : x t = 0 := by
  generalize e : 125000 = h, e' : 132600 = s at H
  --> h s : ℕ;  e : 125000 = h;  e' : 132600 = s
  --> H : Lifts (h, s, 62) x fun v => ∑ J ∈ Finset.range 14, ↑(tt_job J v.p v.z)
  obtain ⟨P, d, a, b⟩ := H.2
  --> P : ℤ[X];  d : P.natDegree ≤ (h, s, 62).2.2
  --> a : ∀ (t : ℝ), (aeval (2 ^ 16 * t)) P = 2 ^ (h, s, 62).1 * x t
  --> b : ∀ (v : Test), (aeval ↑v.z) P = 2 ^ (h, s, 62).1 * ∑ J ∈ Finset.range 14, ↑(tt_job J v.p v.z)
  suffices P = 0 by simpa [this] using a t
  refine eq_zero_of_natDegree_lt_card_of_eval_eq_zero' P (Icc 0 62) (fun z hz => ?_) (Nat.lt_succ_of_le d)
  --> z : ℤ;  hz : z ∈ Icc 0 62  ⊢ eval z P = 0
  obtain ⟨z0, z1⟩ := mem_Icc.1 hz
  --> z0 : 0 ≤ z;  z1 : z ≤ 62
  refine eval_eq_zero F d (h := (h + s) / 23) ?_ (by omega) fun p hp z e => ?_
  --> ⊢ (eval z P).natAbs ≤ 8388608 ^ ((h + s) / 23)
  · have l := H.1 (z / 2 ^ 16) ⟨by positivity, by grw [z1]; /-> ⊢ ↑62 / 2 ^ 16 ≤ 1 -/ norm_num⟩
    --> l : |x (↑z / 2 ^ 16)| ≤ 2 ^ (h, s, 62).2.1
    have := a (z / 2 ^ 16)
    --> this : (aeval (2 ^ 16 * (↑z / 2 ^ 16))) P = 2 ^ (h, s, 62).1 * x (↑z / 2 ^ 16)
    rw [mul_div_cancel₀ _ (by positivity), ← eq_intCast (algebraMap ℤ ℝ), aeval_algebraMap_apply_eq_algebraMap_eval, eq_intCast, eq_intCast] at this
    --> this : ↑(eval z P) = 2 ^ (h, s, 62).1 * x (↑z / 2 ^ 16)
    grw [show 8388608 = 2 ^ 23 from rfl, ← pow_mul, ← Nat.pow_le_pow_right two_pos (show h + s ≤ _ by omega)]
    --> ⊢ (eval z P).natAbs ≤ 2 ^ (h + s)
    rify
    --> ⊢ |↑(eval z P)| ≤ 2 ^ (h + s)
    grw [this, abs_mul, l, abs_pow, abs_two, pow_add]
  --> hz : z✝ ∈ Icc 0 62;  z0 : 0 ≤ z✝;  z1 : z✝ ≤ 62;  p : ℕ;  hp : p ∈ primes;  z : ℕ
  --> e : (∑ J ∈ Finset.range 14, tt_job J p z) % p = 0  ⊢ (aeval ↑z) P = 0
  · have := (mem_primes.1 hp).1
    --> this : 8388608 < p ∧ p ≤ 215000000
    have b := b ⟨p, z, (prime_of_mem hp).eq_two_or_odd.resolve_left (by omega), this.2⟩
    --> b : (aeval ↑{ p := p, z := z, odd := ⋯, le := ⋯ }.z) P = 2 ^ (h, s, 62).1 * ∑ J ∈ Finset.range 14, ↑(tt_job J { p := p, z := z, odd := ⋯, le := ⋯ }.p { p := p, z := z, odd := ⋯, le := ⋯ }.z)
    dsimp only at b
    --> b : (aeval ↑z) P = 2 ^ h * ∑ J ∈ Finset.range 14, ↑(tt_job J p z)
    rw [b, ← Nat.cast_sum, ← ZMod.natCast_mod, e, Nat.cast_zero, mul_zero]

end Lifts

/-- Follows the structure of both sides, ending with the given lemmas. -/
macro "lifts" "[" ts:term,* "]" : tactic => `(tactic| (
  try simp +instances only [ZMod.natCast_mod, cast_red, Nat.cast_add, Nat.cast_mul, Nat.cast_pow, Nat.cast_sum, Nat.cast_ite, Nat.cast_one, Nat.cast_zero, Nat.cast_ofNat, Test.cast_pred, neg_one_mul]
  apply Lifts.mono
  focus
    repeat' first
      | with_reducible first | intro _ _ | intro _ | (first $[| apply $ts]*) | exact .zero | exact .one | exact .two | apply Lifts.mul | apply Lifts.sub | apply Lifts.add | apply Lifts.neg | apply Lifts.pow | apply Lifts.ite | apply Lifts.range
      | omega
  first | decide +kernel | (simp [Prod.le_def] <;> omega) | done))

end QSK.Train
end

section -- Train.Root
/-! The real numbers that a job computes, as polynomials in `y = 1 / √(1 + h²)` and in the position `x` within a cell. -/

namespace QSK.Train

noncomputable section

open Numerics Finset Cheb

variable (J s o g n k a e f c i z z' : ℕ) (x y t : ℝ)

/-- The coefficient of `u ^ c` in `(1 + u + y) u ^ e`, where `u² = 1 - y²`. -/
def wave := (if (e + c) % 2 = 0 then 1 + y else 1) * if e ≤ c then 1 else 1 - y ^ 2

def ys := if e = 0 then tt_ser 1 0 100 y else if e = 1 then 1 - y ^ 2 * tt_ser 1 1 100 y else y ^ 2 * y * tt_ser 1 2 100 y

/-- The factor of channel `a` in the identity (`o = 1`), `A` (3) or `L` (4). -/
def symbol : ℝ :=
  letI V := wave e c y
  letI B := V - ys 1 y * wave (e + 1) c y
  if o = 4 then if a = 0 then ((-1) ^ (e + c) + ys 0 y - sb_c) * V + sb_c * B else if a = 1 then -(-1) ^ (s + c) * V else if a = 2 then -B else V
  else if o = 3 then if a = 0 then B else if a = 2 then -ys 2 y * V else 0 else if a = 0 then V else 0

def kern := ∑ c ∈ range 2, 2 * (if c ≤ tt_odd J n then 1 else 1 - y ^ 2) * symbol (tt_field 0 J) (tt_oper J 0 n) (k / 4) e c y *
  symbol (tt_field 1 J) (tt_oper J 1 n) (k % 4) f ((c + tt_odd J n) % 2) y

def pair := ∑ k ∈ range 16, ∑ a ∈ range 176, ∑ b ∈ range 176, T 0 (a / 2) y * T 0 (b / 2) y * kern J n k (a % 2) (b % 2) y * gram J z z' 0 (k, 2, a, b)

def rule := if tt_field 6 J = 0 then 1 else sb_get 1 3 i * if tt_field 8 J = 0 then tt_ser 1 (5 + n) 100 (tt_spot i) else 1

def time := sb_get 1 4 c + (sb_get 1 4 (c + 1) - sb_get 1 4 c) * x

def blend : ℝ := if g = 0 then if o = 2 then 0 else 1 else if g = 1 then if o = 1 then t - 1 else if o < 3 then 0 else t
  else if o = 2 then 1 else if o = 4 then t else if o = 5 then -t else 0

def co := blend o (a / 16) (time c x) * if a = 0 then 1 else if a < 16 then 0 else T 0 (a % 16) x

def truth := if tt_field 6 J = 0 then pair J n 0 0 x else
  ∑ a ∈ range 48, co (tt_field 4 J + g / 23) a (g % 23) x * ∑ b ∈ range 48, co (tt_field 5 J + g / 23) b (g % 23) x *
    ∑ i ∈ range 400, rule J n i * pair J n (tt_leaf (tt_field 0 J) (g % 23) a) (tt_leaf (tt_field 1 J) (g % 23) b) (tt_spot i)

def miss := truth J g n x - tt_ser 2 (32 * (69 * J + g) + n) (tt_order J) x

variable {J s o g n k a e f c i z z' x y t}

theorem T_half : T 0 k y = if k = 0 then 1 else if k = 1 then 2 * y - 1 else 2 * T 0 (k / 2) y * T 0 (k - k / 2) y - T 0 (k % 2) y := by
  split_ifs with a b
  --> a : k = 0  ⊢ T 0 k y = 1
  · rw [a, T_zero]
  --> a : ¬k = 0;  b : k = 1  ⊢ T 0 k y = 2 * y - 1
  · rw [b, T_one]
  --> a : ¬k = 0;  b : ¬k = 1  ⊢ T 0 k y = 2 * T 0 (k / 2) y * T 0 (k - k / 2) y - T 0 (k % 2) y
  have := congrArg (Polynomial.eval (2 * y - 1)) (Polynomial.Chebyshev.T_mul_T ℝ ↑(k - k / 2) ↑(k / 2))
  --> this : Polynomial.eval (2 * y - 1) (2 * Polynomial.Chebyshev.T ℝ ↑(k - k / 2) * Polynomial.Chebyshev.T ℝ ↑(k / 2)) = Polynomial.eval (2 * y - 1) (Polynomial.Chebyshev.T ℝ (↑(k - k / 2) + ↑(k / 2)) + Polynomial.Chebyshev.T ℝ (↑(k - k / 2) - ↑(k / 2)))
  rw [show (_ + _ : ℤ) = k by omega, show (_ - _ : ℤ) = ↑(k % 2) by omega, mul_right_comm] at this
  --> this : Polynomial.eval (2 * y - 1) (2 * Polynomial.Chebyshev.T ℝ ↑(k / 2) * …) = Polynomial.eval (2 * y - 1) (Polynomial.Chebyshev.T ℝ ↑k + Polynomial.Chebyshev.T ℝ ↑(k % 2))
  simpa [T, eq_sub_iff_add_eq] using this.symm

theorem eq_T {f : ℕ → ℝ} (h : ∀ k, f k = if k = 0 then 1 else if k = 1 then 2 * y - 1 else 2 * f (k / 2) * f (k - k / 2) - f (k % 2)) (k) : f k = T 0 k y := by
  rw [h, T_half]
  --> ⊢ (if k = 0 then 1 else if k = 1 then 2 * y - 1 else 2 * f (k / 2) * f (k - k / 2) - f (k % 2)) = if k = 0 then 1 else if k = 1 then 2 * y - 1 else 2 * T 0 (k / 2) y * T 0 (k - k / 2) y - T 0 (k % 2) y
  exact ite_congr rfl (fun _ => rfl) fun _ => ite_congr rfl (fun _ => rfl) fun _ => by rw [eq_T h, eq_T h, eq_T h]

theorem ser_eq : tt_ser e a n = series 0 (tt_terms e a n) (sb_get e a) := funext fun y => by simp only [tt_ser, series, eq_T (tt_ser.T.eq_def y)]

theorem poly_ser : IsPoly (n - 1) (tt_ser e a n) := ser_eq ▸ (isPoly_series ..).mono (Nat.pred_le_pred (min_le_left ..))

theorem poly_T (n) (h : k ≤ n) : IsPoly n (T 0 k) := (isPoly_T ..).mono h

theorem poly_ite {c} [Decidable c] {f g} (hf : c → IsPoly n f) (hg : ¬c → IsPoly k g) : IsPoly (max n k) fun x => if c then f x else g x := by
  split
  --> h✝ : c  ⊢ Cheb.IsPoly (max n k) fun x => f x
  exacts [(hf ‹_›).mono le_sup_left, (hg ‹_›).mono le_sup_right]

theorem poly_range {f : ℕ → ℝ → ℝ} (h : ∀ i < k, IsPoly n (f i)) : IsPoly n (∑ i ∈ range k, f i ·) := .sum' (by simpa)

macro "poly" "[" ts:term,* "]" : tactic => `(tactic| (
  apply Cheb.IsPoly.mono
  focus
    repeat' first
      | with_reducible first | intro _ | exact .const _ | (first $[| apply $ts]*) | exact .id | apply Cheb.IsPoly.mul | apply Cheb.IsPoly.add | apply Cheb.IsPoly.sub | apply Cheb.IsPoly.neg | apply Cheb.IsPoly.div_const | apply Cheb.IsPoly.pow | apply poly_ite | apply poly_range
      | omega
  decide +kernel))

theorem poly_wave : IsPoly 3 (wave e c) := by unfold wave; /-> ⊢ Cheb.IsPoly 3 fun y => (if (e + c) % 2 = 0 then 1 + y else 1) * if e ≤ c then 1 else 1 - y ^ 2 -/ poly [poly_ser]

theorem poly_ys : IsPoly 102 (ys e) := by unfold ys; /-> ⊢ Cheb.IsPoly 102 fun y => if e = 0 then tt_ser 1 0 100 y else if e = 1 then 1 - y ^ 2 * tt_ser 1 1 100 y else y ^ 2 * y * tt_ser 1 2 100 y -/ poly [poly_ser]

theorem poly_symbol : IsPoly 105 (symbol s o a e c) := by unfold symbol; poly [poly_wave, poly_ys]

theorem poly_pair : IsPoly 386 (pair J n z z') := by unfold pair kern; /-> ⊢ Cheb.IsPoly 386 fun y => ∑ k ∈ range 16, ∑ a ∈ range 176, ∑ b ∈ range 176, (T 0 (a / 2) y * T 0 (b / 2) y * ∑ c ∈ range 2, (2 * if c ≤ tt_odd J n then 1 else 1 - y ^ 2) * symbol (tt_field 0 J) (tt_oper J 0 n) (k / 4) (a % 2) c y * symbol (tt_field 1 J) (tt_oper J 1 n) (k % 4) (b % 2) ((c + tt_odd J n) % 2) y) * gram J z z' 0 (k, 2, a, b) -/ poly [poly_T 87, poly_symbol]

theorem poly_pair' (h : tt_oper J 0 n = 1) : IsPoly 284 (pair J n z z') := by
  have {s a e c} : IsPoly 3 (symbol s 1 a e c) := poly_ite (fun _ => poly_wave) fun _ => .const 0
  unfold pair kern; rw [h]; /-> ⊢ Cheb.IsPoly 284 fun y => ∑ k ∈ range 16, ∑ a ∈ range 176, ∑ b ∈ range 176, (T 0 (a / 2) y * T 0 (b / 2) y * ∑ c ∈ range 2, (2 * if c ≤ tt_odd J n then 1 else 1 - y ^ 2) * symbol (tt_field 0 J) 1 (k / 4) (a % 2) c y * symbol (tt_field 1 J) (tt_oper J 1 n) (k % 4) (b % 2) ((c + tt_odd J n) % 2) y) * gram J z z' 0 (k, 2, a, b) -/ poly [poly_T 87, this, poly_symbol]

theorem poly_miss : IsPoly (tt_order J - 1) (miss J g n) := by
  unfold miss truth tt_order co blend time
  by_cases h : tt_field 6 J = 0 <;> simp only [h, if_true, if_false] <;> poly [poly_pair, poly_ser, poly_T 15]

theorem spot_mem : tt_spot i ∈ Set.Icc 0 1 := ⟨by unfold tt_spot; positivity, div_le_one_of_le₀ (by norm_cast; omega) (by positivity)⟩

end

end QSK.Train
end

section -- Train.Job
/-! Each definition in `tt_job` is the residue of a real number. So the claims are nearly true: `miss_le`. -/

namespace QSK.Train

open Numerics Finset Cheb

variable {J s o g n k l a b e f c i j z z' A B N M p : ℕ}

local macro:50 x:term:51 " ∼[" h:term "] " n:term:51 : term =>
  `(Lifts $h (fun $(Lean.mkIdent `t) => $x) fun $(Lean.mkIdent `v) => (($n : ℕ) : ZMod (Test.p $(Lean.mkIdent `v))))

theorem cast_pow : (tt_pow p a n : ZMod p) = a ^ n := by induction n <;> unfold tt_pow <;> simp [*, pow_succ]

theorem cast_fact : (tt_fact p n : ZMod p) = n.factorial := by induction n <;> unfold tt_fact <;> simp [*, Nat.factorial]

theorem abs_long : |sb_long z n| ≤ 2 ^ 2 := by
  fun_induction sb_long z n
  --> ⊢ |0| ≤ 2 ^ 2
  · simp
  --> h✝ : ¬n✝ = 0;  ih1✝ : |sb_long (z✝ + 1) (n✝ - 1)| ≤ 2 ^ 2
  --> ⊢ |sb_digit (sb_word z✝) (sb_long (z✝ + 1) (n✝ - 1))| ≤ 2 ^ 2
  · rename_i z _ _ ih
    --> ih : |sb_long (z + 1) (n✝ - 1)| ≤ 2 ^ 2  ⊢ |sb_digit (sb_word z) (sb_long (z + 1) (n✝ - 1))| ≤ 2 ^ 2
    have := (sb_word z).mod_lt (y := 2 ^ 62) (by norm_num)
    --> this : sb_word z % 2 ^ 62 < 2 ^ 62
    rw [sb_digit]
    --> ⊢ |(↑(sb_word z % 2 ^ 62) - 2 ^ 61 + sb_long (z + 1) (n✝ - 1)) / 2 ^ 60| ≤ 2 ^ 2
    generalize sb_word z % _ = w at *
    --> w : ℕ;  this : w < 2 ^ 62  ⊢ |(↑w - 2 ^ 61 + sb_long (z + 1) (n✝ - 1)) / 2 ^ 60| ≤ 2 ^ 2
    rify at this
    --> this : ↑w < 2 ^ 62
    rw [abs_le] at ih ⊢
    --> ih : -2 ^ 2 ≤ sb_long (z + 1) (n✝ - 1) ∧ sb_long (z + 1) (n✝ - 1) ≤ 2 ^ 2
    --> ⊢ -2 ^ 2 ≤ … ∧ (↑w - 2 ^ 61 + sb_long (z + 1) (n✝ - 1)) / 2 ^ 60 ≤ 2 ^ 2
    constructor <;> linarith [w.cast_nonneg (α := ℝ), ih.1, ih.2]

namespace Lifts

theorem inv (b) (h : n ≤ b) : (2 ^ n)⁻¹ ∼[(b, 0, 0)] tt_inv v.p n := by simpa [tt_inv, cast_pow] using half.pow.mono (h' := (b, 0, 0)) (by simpa)

theorem power (b) (h : n ≤ b) : 2 ^ n ∼[(0, b, 0)] tt_pow v.p 2 n := by simpa [cast_pow] using two.pow.mono (h' := (0, b, 0)) (by simpa)

theorem sign : (-1) ^ n ∼[0] tt_sign v.p n := ((one.neg.pow (k := n)).mono (by simp)).congr (fun _ => rfl) (by simp [tt_sign, neg_one_pow_eq_ite, Nat.even_iff])

theorem long : sb_long z n ∼[(60 * n, 2, 0)] tt_long v.p (Job.r v.p) z n := by
  induction n generalizing z with
  --> ⊢ Lifts (60 * 0, 2, 0) (fun t => sb_long z 0) fun v => ↑(tt_long v.p (Job.r v.p) z 0)
  | zero => simpa [sb_long, tt_long] using zero.mono zero_le
  | succ n ih =>
    --> ih : ∀ {z : ℕ}, Lifts (60 * n, 2, 0) (fun t => sb_long z n) fun v => ↑(tt_long v.p (Job.r v.p) z n)
    --> ⊢ Lifts (60 * (n + 1), 2, 0) (fun t => sb_long z (n + 1)) fun v => ↑(tt_long v.p (Job.r v.p) z (n + 1))
    have := (((cast (k := sb_word z % 2 ^ 62) 62 (by omega)).sub (cast 61 le_rfl)).add (@ih (z + 1))).mul (inv 60 le_rfl)
    --> this : Lifts (((0, 62, 0) ⊔ (0, 61, 0) + (0, 1, 0)) ⊔ (60 * n, 2, 0) + (0, 1, 0) + (60, 0, 0)) (fun t => (↑(sb_word z % 2 ^ 62) - ↑(2 ^ 61) + sb_long (z + 1) n) * (2 ^ 60)⁻¹) fun v => (↑(sb_word z % 2 ^ 62) + -↑(2 ^ 61) + ↑(tt_long v.p (Job.r v.p) (z + 1) n)) * ↑(tt_inv v.p 60)
    refine ⟨fun _ _ => abs_long, ((this.mono (h' := (_, 64, 0)) (by simp [mul_add])).congr (fun _ => ?_) fun _ => ?_).2⟩
    --> x✝ : ℝ  ⊢ sb_long z (n + 1) = (↑(sb_word z % 2 ^ 62) - ↑(2 ^ 61) + sb_long (z + 1) n) * (2 ^ 60)⁻¹
    · rw [sb_long]; /-> ⊢ (if n + 1 = 0 then 0 else sb_digit (sb_word z) (sb_long (z + 1) (n + 1 - 1))) = … -/ norm_num [sb_digit, div_eq_mul_inv]
    --> x✝ : Test
    --> ⊢ ↑(tt_long x✝.p (Job.r x✝.p) z (n + 1)) = (↑(sb_word z % 2 ^ 62) + -↑(2 ^ 61) + ↑(tt_long x✝.p (Job.r x✝.p) (z + 1) n)) * ↑(tt_inv x✝.p 60)
    · rw [tt_long]; /-> ⊢ ↑(if n + 1 = 0 then 0 else tt_digit x✝.p (Job.r x✝.p) (sb_word z) (tt_long x✝.p (Job.r x✝.p) (z + 1) (n + 1 - 1))) = … -/ simp [tt_digit, Job.r]

theorem get : sb_get e a b ∼[(240, 32, 0)] Job.get v.p e a b := by unfold sb_get sb_num Job.get Job.num; /-> ⊢ Lifts (240, 32, 0) (fun t => 2 ^ 30 * sb_long (4 * sb_at e a b) 4) fun v => ↑(2 ^ 30 % v.p * tt_long v.p (Job.r v.p) (4 * sb_at e a b) 4 % v.p) -/ lifts [long]

theorem cheb {x d} (H : Lifts (16, 16, d) x fun v => Job.node v.p v.z i) (k) : T 0 k (x t) ∼[(16 * k, 21 * k - 2, d * k)] tt_job.cheb v.p (Job.node v.p v.z) i k := by
  induction k using Nat.strong_induction_on with | _ k ih
  --> ih : ∀ m < k, Lifts (16 * m, 21 * m - 2, d * m) (fun t => T 0 m (x t)) fun v => ↑(tt_job.cheb v.p (Job.node v.p v.z) i m)
  simp only [@T_half k, tt_job.cheb.eq_def _ _ _ k]
  have := Nat.mul_le_mul_left d (k.mod_le 2)
  --> this : d * (k % 2) ≤ d * k  ⊢ (long)
  have : d * (k / 2) + d * (k - k / 2) = d * k := by rw [← mul_add]; congr; /-> ⊢ k / 2 + (k - k / 2) = k -/ omega
  split_ifs <;> subst_vars <;> lifts [H, ih]

theorem spot (hi : i < 436) : tt_spot i ∼[(16, 16, 0)] Job.node v.p v.z i :=
  ((cast (k := tt_nodes i % 65537) 16 (by omega)).mul (inv 16 le_rfl)).congr (fun _ => rfl) (by simp [Job.node, tt_point, hi.ne])

theorem wave' (b) (hi : i < 436) (hk : k < b) : T 0 k (tt_spot i) ∼[(16 * b, 21 * b, 0)] tt_job.cheb v.p (Job.node v.p v.z) i k := (cheb (spot hi) k).mono (by simp; /-> ⊢ k ≤ b ∧ 21 * k ≤ 21 * b + 2 -/ omega)

theorem free (b) (h : k ≤ b) : T 0 k t ∼[(16 * b, 21 * b, b)] tt_job.cheb v.p (Job.node v.p v.z) 436 k := by
  refine (cheb (d := 1) ⟨fun t h => by grw [abs_of_nonneg h.1, h.2]; norm_num, .X, by simp, by simp, fun v => ?_⟩ k).mono (by simp; /-> ⊢ k ≤ b ∧ 21 * k ≤ 21 * b + 2 ∧ k ≤ b -/ omega)
  --> v : Test  ⊢ (Polynomial.aeval ↑v.z) Polynomial.X = 2 ^ (16, 16, 1).1 * ↑(Job.node v.p v.z 436)
  simp [Job.node, tt_point, tt_inv, cast_pow, mul_left_comm (2 ^ _ : ZMod _), ← mul_pow, v.half]

theorem series (b) (hi : i < 436) (hn : n ≤ b ∧ b ≤ 400) : tt_ser e a n (tt_spot i) ∼[(240 + 16 * b, 41 + 21 * b, 0)] Job.series v.p v.z e a n i := by
  simp only [ser_eq, Cheb.series, Job.series, tt_terms]; /-> ⊢ Lifts (240 + 16 * b, 41 + 21 * b, 0) (fun t => ∑ k ∈ Finset.range (min n (sb_rows 0 (sb_family e + a))), sb_get e a k * T 0 k (tt_spot i)) fun v => ↑((∑ k ∈ Finset.range (min n (sb_rows 0 (sb_family e + a))), Job.get v.p e a k * tt_job.cheb v.p (Job.node v.p v.z) i k) % v.p) -/ lifts [get, wave' b]

theorem bath : sb_wide e k ∼[(752, 544, 0)] Job.bath v.p e k := by simp only [sb_wide, Job.bath, div_eq_mul_inv]; /-> ⊢ Lifts (752, 544, 0) (fun t => sb_get 0 e k * 2 ^ (sb_shift e k / 512 % 512) * (2 ^ (sb_shift e k % 512))⁻¹) fun v => ↑(Job.get v.p 0 e k * tt_pow v.p 2 (sb_shift e k / 512 % 512) % v.p * tt_inv v.p (sb_shift e k % 512) % v.p) -/ lifts [get, power 512, inv 512]

theorem par : par e k ∼[(3008, 2200, 0)] Job.par v.p e k := by
  have := K_eq
  --> this : sb_K = 66
  simp +contextual only [Train.par, sb_par, if_true, sb_diag, Job.par]; lifts [bath]

theorem par' (h : e < 2) : Train.par e k ∼[(1504, 1088, 0)] Job.par v.p e k := by simp only [Train.par, sb_par, if_pos h, Job.par]; /-> ⊢ Lifts (1504, 1088, 0) (fun t => sb_wide 2 k * sb_wide e k) fun v => ↑(Job.bath v.p 2 k * Job.bath v.p e k % v.p % v.p) -/ lifts [bath]

theorem mass : sb_c ∼[(2256, 1650, 0)] Job.C v.p := by
  have := K_eq
  --> this : sb_K = 66
  rw [show sb_c = 2 * ∑ k ∈ .range sb_K, sb_wide 2 k * Train.par 0 k from rfl]
  --> ⊢ Lifts (2256, 1650, 0) (fun t => 2 * ∑ k ∈ Finset.range sb_K, sb_wide 2 k * Train.par 0 k) fun v => ↑(Job.C v.p)
  unfold Job.C; /-> ⊢ Lifts (2256, 1650, 0) … fun v => ↑(2 * ((∑ k ∈ Finset.range sb_K, Job.bath v.p 2 k * Job.par v.p 0 k) % v.p) % v.p) -/ lifts [bath, par']

theorem hop (hA : A ≤ 48) : hop j A B a b ∼[(a - b) • (1504, 1110, 0)] Job.hop v.p j A B a b := by
  have : tt_quanta j A B ≤ 48 := by grind [tt_quanta]
  unfold Train.hop Job.hop
  split_ifs <;> lifts [sign, par (e := 2), par', cast 6]

theorem weight (F : Facts) (hj : j < 68) (hn : n < 48) (hM : M < 48) : factor (tt_field 7 J) j n M * n.factorial ∼[(12, 255, 0)] Job.weight J v.p j n M := by
  obtain ⟨l, e⟩ := F.2.1 j hj n hn M hM
  --> l : tt_F j n M ≤ 2 ^ 52;  e : max 1 (tt_need j n M) ≤ ↑(tt_F j n M) / 2 ^ 12
  simp only [factor, max_eq_left (e.trans_eq (div_eq_mul_inv ..)), Job.weight, Job.q, ZMod.natCast_mod, Nat.cast_mul, cast_fact]
  --> ⊢ Lifts (12, 255, 0) (fun t => (if tt_field 7 J = 0 then 1 else ↑(tt_F j n M) * (2 ^ 12)⁻¹) * ↑n.factorial) fun v => ↑(if tt_field 7 J = 0 then 1 else tt_F j n M % v.p * tt_inv v.p 12 % v.p) * ↑n.factorial
  have := cast 52 l
  --> this : Lifts (0, 52, 0) (fun x => ↑(tt_F j n M)) fun x => ↑(tt_F j n M)
  lifts [inv 12, this, cast 203 ((Nat.factorial_le hn.le).trans (by decide))]

theorem core : tt_core s j A a B b ∼[(255, 140, 0)] Job.site v.p s j A a B b := by
  have : Lifts (0, 8, 0) (fun _ => 256) fun _ => 256 := cast (k := 256) 8 le_rfl
  --> this : Lifts (0, 8, 0) (fun x => 256) fun x => 256
  simp only [tt_core, tt_entry, div_eq_mul_inv, Nat.reducePow, tt_word, Job.site, Job.fetch, Job.number, Job.unit, Job.big]
  have l : Lifts (0, 30, 0) (fun _ => 2 ^ 30) fun _ => 1073741824 := (cast 30 le_rfl).congr (by norm_num) (by norm_num)
  --> l : Lifts (0, 30, 0) (fun x => 2 ^ 30) fun x => 1073741824  ⊢ (long)
  have m (w) := @cast (w % 4611686018427387904 / 512) 53 (by omega)
  --> m : ∀ (w : ℕ), Lifts (0, 53, 0) (fun x => ↑(w % 4611686018427387904 / 512)) fun x => ↑(w % 4611686018427387904 / 512)
  --> ⊢ (long)
  lifts [this, inv 255, l, power 50, sign, m, cast 62]

theorem ys (hi : i < 436) : ys e (tt_spot i) ∼[(1888, 2200, 0)] Job.ys v.p v.z e i := by unfold Train.ys Job.ys; lifts [series 100, spot]

theorem wave (hi : i < 436) : wave e c (tt_spot i) ∼[(48, 50, 0)] tt_wave v.p e c (Job.node v.p v.z i) := by unfold Train.wave tt_wave; /-> ⊢ Lifts (48, 50, 0) (fun t => (if (e + c) % 2 = 0 then 1 + tt_spot i else 1) * if e ≤ c then 1 else 1 - tt_spot i ^ 2) fun v => ↑(((if (e + c) % 2 = 0 then 1 + Job.node v.p v.z i else 1) * if e ≤ c then 1 else 1 + (v.p - 1) * (Job.node v.p v.z i ^ 2 % v.p) % v.p) % v.p) -/ lifts [spot]

theorem symbol (hi : i < 436) : symbol s o a e c (tt_spot i) ∼[(4192, 3920, 0)] Job.mult v.p v.z s o a e c i := by
  unfold Train.symbol Job.mult; lifts [ys, wave, sign, mass]

theorem rules_le : tt_rules J ≤ 32 := by have : tt_field 8 J < 10 := Nat.mod_lt _ (by decide); grind [tt_rules]

theorem root (hi : i < 436) : (if tt_active J k = 0 then 0 else ∑ n ∈ .range (tt_rules J), T 0 n t * rule J n i * kern J n k e f (tt_spot i))
    ∼[(10992, 10750, 31)] Job.root J v.p v.z k e f i := by
  have := @rules_le J
  --> this : tt_rules J ≤ 32
  unfold Job.root Job.rule rule kern; lifts [free 31, get, series 100, symbol, spot]

theorem co (hi : i < 36) : co (tt_field (4 + e) J + g / 23) a (g % 23) (tt_spot (400 + i)) ∼[(1856, 2200, 0)] Job.co J v.p v.z e g i a := by
  unfold Job.co Train.co blend tt_blend time; lifts [get, spot, wave' 100]

end Lifts

noncomputable def transfer' (J : ℕ) (v : Test) (j : ℕ) : Idx → Idx → ZMod v.p
| (k, N, a, b), (l, M, c, d) => Job.K J v.p j k N l M *
  Job.site v.p (tt_field 0 J) j (tt_cls j (k / 4) N) a (tt_cls (j + 1) (l / 4) M) c * Job.site v.p (tt_field 1 J) j (tt_cls j (k % 4) N) b (tt_cls (j + 1) (l % 4) M) d

theorem fields : ∀ J < 14, tt_active J 0 = 1 ∧ tt_field 6 J < 2 := by decide

variable (F : Facts) (hJ : J < 14)
include F hJ

theorem Lifts.gram (hz : z < 3072 ∧ z' < 3072) (hj : j ≤ 68) : ∃ n : ∀ v : Test, Idx → ZMod v.p,
    (∀ i ∈ box, Lifts ((68 - j) • (522, 580, 0) + (i.1 / 4 + i.1 % 4) • (1504, 1110, 0)) (fun _ => gram J z z' j i) (n · i)) ∧
    ∀ v, (tt_field 6 J = 0 ∧ z = 0 ∧ z' = 0 → n v = G J v (68 - j)) ∧ (tt_field 6 J ≠ 0 → G J v 68 (0, 2, z, z') = ∑ i ∈ box, G J v j i * n v i) := by
  induction hj using Nat.decreasingInduction with
  | self =>
    --> ⊢ ∃ n, (∀ i ∈ box, Lifts ((68 - 68) • (522, 580, 0) + …) (fun x => Train.gram J z z' 68 i) fun x => n x i) ∧ ∀ (v : Test), (tt_field 6 J = 0 ∧ z = 0 ∧ z' = 0 → n v = G J v (68 - 68)) ∧ (tt_field 6 J ≠ 0 → G J v 68 (0, 2, z, z') = ∑ i ∈ box, G J v 68 i * n v i)
    refine ⟨fun _ i => if i = (0, 2, z, z') then 1 else 0, fun i _ => ?_, fun v => ⟨fun h => funext fun (k, N, a, b) => ?_, by simp [mem_box, hz]⟩⟩
    --> i : Idx;  x✝ : i ∈ box
    --> ⊢ Lifts … (fun x => Train.gram J z z' 68 i) fun x => (fun x i => if i = (0, 2, z, z') then 1 else 0) x i
    · rw [gram_last (fields J hJ).1]; /-> ⊢ Lifts … (fun x => if i = (0, 2, z, z') then 1 else 0) … -/ lifts [zero]
    --> v : Test;  h : tt_field 6 J = 0 ∧ z = 0 ∧ z' = 0;  x✝ : Idx;  k N a b : ℕ
    --> ⊢ (fun x i => if i = (0, 2, z, z') then 1 else 0) v (k, N, a, b) = G J v (68 - 68) (k, N, a, b)
    · simp [G, Job.init, h, show 1 - (k + a + b) = if k = 0 ∧ a = 0 ∧ b = 0 then 1 else 0 by grind, ← ite_and, and_left_comm]
  | of_succ j hj ih =>
    --> hj : j < 68
    --> ih : ∃ n, (∀ i ∈ box, Lifts ((68 - (j + 1)) • (522, 580, 0) + (i.1 / 4 + i.1 % 4) • (1504, 1110, 0)) (fun x => Train.gram J z z' (j + 1) i) fun x => n x i) ∧ ∀ (v : Test), (tt_field 6 J = 0 ∧ z = 0 ∧ z' = 0 → n v = G J v (68 - (j + 1))) ∧ (tt_field 6 J ≠ 0 → G J v 68 (0, 2, z, z') = ∑ i ∈ box, G J v (j + 1) i * n v i)
    obtain ⟨n, L, E⟩ := ih
    --> n : (v : Test) → Idx → ZMod v.p
    --> L : ∀ i ∈ box, Lifts ((68 - (j + 1)) • (522, 580, 0) + (i.1 / 4 + i.1 % 4) • (1504, 1110, 0)) (fun x => Train.gram J z z' (j + 1) i) fun x => n x i
    --> E : ∀ (v : Test), (tt_field 6 J = 0 ∧ z = 0 ∧ z' = 0 → n v = G J v (68 - (j + 1))) ∧ (tt_field 6 J ≠ 0 → G J v 68 (0, 2, z, z') = ∑ i ∈ box, G J v (j + 1) i * n v i)
    refine ⟨fun v i => ∑ i' ∈ box, transfer' J v j i i' * n v i', fun (k, N, a, b) h => ?_, fun v => ⟨fun h => funext fun i => ?_, fun h => ?_⟩⟩
    --> x✝ : Idx;  k N a b : ℕ;  h : (k, N, a, b) ∈ box
    --> ⊢ Lifts ((68 - j) • (522, 580, 0) + ((k, N, a, b).1 / 4 + (k, N, a, b).1 % 4) • (1504, 1110, 0)) (fun x => Train.gram J z z' j (k, N, a, b)) fun x => (fun v i => ∑ i' ∈ box, transfer' J v j i i' * n v i') x (k, N, a, b)
    · rw [gram_eq hj _ h]
      --> ⊢ Lifts … (fun x => ∑ i' ∈ box, transfer J j (k, N, a, b) i' * Train.gram J z z' (j + 1) i') …
      refine (sum (h := (68 - j) • (522, 580, 0) + (k / 4 + k % 4) • (1504, 1110, 0) - (0, 40, 0)) 40 (by simp [box]) fun (l, M, c, d) m => ?_).mono (by simp; /-> ⊢ 40 + ((68 - j) * 580 + (k / 4 + k % 4) * 1110 - 40) ≤ (68 - j) * 580 + (k / 4 + k % 4) * 1110 -/ omega)
      --> l M c d : ℕ;  m : (l, M, c, d) ∈ box
      --> ⊢ Lifts ((68 - j) • (522, 580, 0) + (k / 4 + k % 4) • (1504, 1110, 0) - (0, 40, 0)) (fun x => transfer J j (k, N, a, b) (l, M, c, d) * Train.gram J z z' (j + 1) (l, M, c, d)) fun x => transfer' J x j (k, N, a, b) (l, M, c, d) * n x (l, M, c, d)
      by_cases e : tt_links J j k l = 0 <;> simp only [transfer, transfer', mixer, Job.K, e, if_true, if_false]
      --> e : tt_links J j k l = 0
      --> ⊢ Lifts … (fun x => 0 * tt_core (tt_field 0 J) j (tt_cls j (k / 4) N) a (tt_cls (j + 1) (l / 4) M) c * tt_core (tt_field 1 J) j (tt_cls j (k % 4) N) b (tt_cls (j + 1) (l % 4) M) d * …) fun x => ↑0 * ↑(Job.site x.p (tt_field 0 J) j (tt_cls j (k / 4) N) a (tt_cls (j + 1) (l / 4) M) c) * ↑(Job.site x.p (tt_field 1 J) j (tt_cls j (k % 4) N) b (tt_cls (j + 1) (l % 4) M) d) * n x (l, M, c, d)
      · simpa using zero.mono zero_le
      --> e : ¬tt_links J j k l = 0  ⊢ (long)
      have H {a b} (h : tt_link j a b ≠ 0) : b < 4 → b ≤ a := by grind [tt_link]
      obtain ⟨_, _, ⟨_ : _, _ : N < 48, -⟩, _ : l < 16, _ : M < 48, -⟩ := H (right_ne_zero_of_mul e), H (right_ne_zero_of_mul (left_ne_zero_of_mul e)), mem_box.1 h, mem_box.1 m
      --> x✝¹ : l % 4 < 4 → l % 4 ≤ k % 4;  x✝ : l / 4 < 4 → l / 4 ≤ k / 4;  left✝³ : (k, N, a, b).1 < 16
      --> left✝² : N < 48;  left✝¹ : l < 16;  left✝ : M < 48  ⊢ (long)
      have {a} : tt_cls j a N ≤ 48 := by unfold tt_cls; /-> ⊢ N + 1 - tt_d j a ≤ 48 -/ omega
      have _ : tt_quanta j N M < 48 := by unfold tt_quanta; /-> ⊢ (if j < 2 then 0 else N - M) < 48 -/ split <;> omega
      lifts [L _ m, core, weight F, hop this]
    --> v : Test;  h : tt_field 6 J = 0 ∧ z = 0 ∧ z' = 0;  i : Idx
    --> ⊢ (fun v i => ∑ i' ∈ box, transfer' J v j i i' * n v i') v i = G J v (68 - j) i
    · simp only [(E v).1 h, show 68 - j = 68 - (j + 1) + 1 by omega, G]
      --> ⊢ ∑ x ∈ box, transfer' J v j i x * G J v (68 - (j + 1)) x = ∑ i' ∈ box, step J v (68 - (j + 1) + 1) i i' * G J v (68 - (j + 1)) i'
      simp only [step, transfer', Job.mix, Job.T, tt_before, tt_bond, h, if_true, Nat.add_sub_cancel, Nat.sub_sub_self hj, show 68 - (68 - (j + 1) + 1) = j by omega]
    --> v : Test;  h : tt_field 6 J ≠ 0
    --> ⊢ G J v 68 (0, 2, z, z') = ∑ i ∈ box, G J v j i * (fun v i => ∑ i' ∈ box, transfer' J v j i i' * n v i') v i
    · rw [(E v).2 h]
      --> ⊢ ∑ i ∈ box, G J v (j + 1) i * n v i = …
      simp only [G, mul_sum, sum_mul]
      --> ⊢ ∑ i ∈ box, ∑ i_1 ∈ box, step J v (j + 1) i i_1 * G J v j i_1 * n v i = ∑ x ∈ box, ∑ i ∈ box, G J v j x * (transfer' J v j x i * n v i)
      refine sum_comm.trans (sum_congr rfl fun i _ => sum_congr rfl fun i _ => ?_)
      --> i✝ : Idx;  x✝¹ : i✝ ∈ box;  i : Idx;  x✝ : i ∈ box
      --> ⊢ step J v (j + 1) i i✝ * G J v j i✝ * n v i = G J v j i✝ * (transfer' J v j i✝ i * n v i)
      simp only [step, transfer', Job.mix, Job.T, tt_before, tt_bond, h, if_false, Nat.add_sub_cancel]
      ring

omit F hJ in
theorem Lifts.pair {m : ∀ v : Test, Idx → ZMod v.p} (hi : i < 436) (L : ∀ i ∈ box, Lifts (68 • (522, 580, 0) + (i.1 / 4 + i.1 % 4) • (1504, 1110, 0)) (fun _ => Train.gram J z z' 0 i) (m · i)) :
    Lifts (58720, 61300, 31) (fun t => ∑ n ∈ .range (tt_rules J), T 0 n t * (rule J n i * pair J n z z' (tt_spot i))) fun v =>
    letI T := tt_job.cheb v.p (Job.node v.p v.z) i
    ∑ k ∈ .range 16, ∑ a ∈ .range 176, ∑ b ∈ .range 176, T (a / 2) * T (b / 2) * Job.root J v.p v.z k (a % 2) (b % 2) i * m v (k, 2, a, b) := by
  refine (mono (range (fun k _ => range (fun a _ => range (fun b _ => (((wave' 100 hi ?_).mul (wave' 100 hi ?_)).mul (root hi)).mul
    ((L (k, 2, a, b) (by simp [mem_box]; omega)).mono (h' := (44520, 46100, 0)) (by simp; omega))) ?_) ?_) ?_) (by decide)).congr (fun t => ?_) fun _ => rfl
  --> k : ℕ;  x✝² : k < 16;  a : ℕ;  x✝¹ : a < 176;  b : ℕ;  x✝ : b < 176  ⊢ a / 2 < 100
  any_goals omega
  --> t : ℝ
  --> ⊢ … = ∑ i_1 ∈ Finset.range 16, ∑ i_2 ∈ Finset.range 176, ∑ i_3 ∈ Finset.range 176, (T 0 (i_2 / 2) (tt_spot i) * T 0 (i_3 / 2) (tt_spot i) * if tt_active J i_1 = 0 then 0 else ∑ n ∈ Finset.range (tt_rules J), T 0 n t * rule J n i * kern J n i_1 (i_2 % 2) (i_3 % 2) (tt_spot i)) * Train.gram J z z' 0 (i_1, 2, i_2, i_3)
  simp only [Train.pair, mul_sum, sum_comm (s := .range (tt_rules J))]
  --> ⊢ ∑ x ∈ Finset.range 16, ∑ x_1 ∈ Finset.range 176, ∑ y ∈ Finset.range 176, ∑ x_2 ∈ Finset.range (tt_rules J), T 0 x_2 t * (rule J x_2 i * (T 0 (x_1 / 2) (tt_spot i) * T 0 (y / 2) (tt_spot i) * kern J x_2 x (x_1 % 2) (y % 2) (tt_spot i) * Train.gram J z z' 0 (x, 2, x_1, y))) = …
  refine sum_congr rfl fun k _ => sum_congr rfl fun a _ => sum_congr rfl fun b _ => ?_
  --> k : ℕ;  x✝² : k ∈ Finset.range 16;  a : ℕ;  x✝¹ : a ∈ Finset.range 176;  b : ℕ
  --> x✝ : b ∈ Finset.range 176
  --> ⊢ ∑ x ∈ Finset.range (tt_rules J), T 0 x t * (rule J x i * (T 0 (a / 2) (tt_spot i) * T 0 (b / 2) (tt_spot i) * kern J x k (a % 2) (b % 2) (tt_spot i) * Train.gram J z z' 0 (k, 2, a, b))) = (T 0 (a / 2) (tt_spot i) * T 0 (b / 2) (tt_spot i) * if tt_active J k = 0 then 0 else ∑ n ∈ Finset.range (tt_rules J), T 0 n t * rule J n i * kern J n k (a % 2) (b % 2) (tt_spot i)) * Train.gram J z z' 0 (k, 2, a, b)
  split_ifs with h
  --> h : tt_active J k = 0  ⊢ … = … * 0 * Train.gram J z z' 0 (k, 2, a, b)
  · simp [Train.gram, h]
  --> h : ¬tt_active J k = 0  ⊢ … = (… * …) * Train.gram J z z' 0 (k, 2, a, b)
  · rw [mul_sum, sum_mul]; /-> ⊢ … = ∑ i_1 ∈ Finset.range (tt_rules J), … * (T 0 i_1 t * rule J i_1 i * kern J i_1 k (a % 2) (b % 2) (tt_spot i)) * Train.gram J z z' 0 (k, 2, a, b) -/ exact sum_congr rfl fun _ _ => by ring

theorem Lifts.out (h : tt_field 6 J ≠ 0) (hc : c < 23) (ha : a < 48) (hb : b < 48) : letI z := tt_leaf (tt_field 0 J) c a; letI z' := tt_leaf (tt_field 1 J) c b
    (∑ i ∈ .range 400, ∑ n ∈ .range (tt_rules J), T 0 n t * (rule J n i * Train.pair J n z z' (tt_spot i))) ∼[(58720, 61309, 31)] Job.out J v.p v.z 0 z z' := by
  have H e a (_ : a < 48) : tt_leaf (tt_field e J) c a < 12 * tt_ends J e ∧ tt_leaf (tt_field e J) c a < 3072 := by rw [tt_ends, if_neg h, tt_leaf]; /-> ⊢ ((if a < 16 ∨ tt_field e J % 3 = 0 then 0 else if tt_field e J = 2 then 16 * c + a % 16 else 32 * c + a - 4) < 12 * if tt_field e J % 3 = 0 then 1 else 63) ∧ (if a < 16 ∨ tt_field e J % 3 = 0 then 0 else if tt_field e J = 2 then 16 * c + a % 16 else 32 * c + a - 4) < 3072 -/ split_ifs <;> omega
  obtain ⟨n, L, E⟩ := gram F hJ ⟨(H 0 a ha).2, (H 1 b hb).2⟩ zero_le
  --> n : (v : Test) → Idx → ZMod v.p
  --> L : ∀ i ∈ box, Lifts ((68 - 0) • (522, 580, 0) + (i.1 / 4 + i.1 % 4) • (1504, 1110, 0)) (fun x => Train.gram J (tt_leaf (tt_field 0 J) c a) (tt_leaf (tt_field 1 J) c b) 0 i) fun x => n x i
  --> E : ∀ (v : Test), (tt_field 6 J = 0 ∧ tt_leaf (tt_field 0 J) c a = 0 ∧ tt_leaf (tt_field 1 J) c b = 0 → n v = G J v (68 - 0)) ∧ (tt_field 6 J ≠ 0 → G J v 68 (0, 2, tt_leaf (tt_field 0 J) c a, tt_leaf (tt_field 1 J) c b) = ∑ i ∈ box, G J v 0 i * n v i)
  refine (range (fun i _ => pair (by omega) L) le_rfl).congr (fun _ => rfl) fun v => ?_
  --> v : Test
  --> ⊢ … = ∑ i ∈ Finset.range 400, ∑ k ∈ Finset.range 16, ∑ a ∈ Finset.range 176, ∑ b ∈ Finset.range 176, ↑(tt_job.cheb v.p (Job.node v.p v.z) i (a / 2)) * ↑(tt_job.cheb v.p (Job.node v.p v.z) i (b / 2)) * ↑(Job.root J v.p v.z k (a % 2) (b % 2) i) * n v (k, 2, a, b)
  rw [out_eq F hJ (by simp [tt_outs, h]) (by simp [fields J hJ]) (H 0 a ha).1 (H 1 b hb).1, (E v).2 h, box]
  --> ⊢ ∑ i ∈ Finset.range 16 ×ˢ Finset.range 48 ×ˢ Finset.range 3072 ×ˢ Finset.range 3072, G J v 0 i * n v i = …
  simp only [sum_comm (s := .range 400), sum_product, G, init_eq h]
  simp [ite_and, ← sum_filter, sum_mul, show {a ∈ Finset.range 3072 | a < 176} = .range 176 by ext; simp; /-> ⊢ a✝ < 176 → a✝ < 3072 -/ omega]

theorem Lifts.value (hi : i < tt_order J) : (∑ n ∈ .range (tt_rules J), truth J g n (tt_spot (400 * tt_field 6 J + i)) * T 0 n t) ∼[(62450, 66000, 31)] Job.value J v.p v.z g i := by
  by_cases h : tt_field 6 J = 0 <;> simp only [truth, Job.value, tt_order, h, if_true, if_false] at hi ⊢
  --> h : tt_field 6 J = 0;  hi : i < 400  ⊢ (long)
  · obtain ⟨n, L, E⟩ := gram (z := 0) (z' := 0) F hJ (by decide) zero_le
    --> n : (v : Test) → Idx → ZMod v.p
    --> L : ∀ i ∈ box, Lifts ((68 - 0) • (522, 580, 0) + (i.1 / 4 + i.1 % 4) • (1504, 1110, 0)) (fun x => Train.gram J 0 0 0 i) fun x => n x i
    --> E : ∀ (v : Test), (tt_field 6 J = 0 ∧ 0 = 0 ∧ 0 = 0 → n v = G J v (68 - 0)) ∧ (tt_field 6 J ≠ 0 → G J v 68 (0, 2, 0, 0) = ∑ i ∈ box, G J v 0 i * n v i)
    --> ⊢ (long)
    refine ((pair (i := i) (by omega) L).mono (by decide)).congr (by simp [rule, h, mul_comm]) fun v => ?_
    --> v : Test  ⊢ (long)
    simp only [ZMod.natCast_mod, Nat.cast_sum, (E v).1 ⟨h, rfl, rfl⟩]
    refine sum_congr rfl fun k hk => ?_
    --> k : ℕ;  hk : k ∈ Finset.range 16  ⊢ (long)
    split_ifs with e
    --> e : tt_active J k = 0
    --> ⊢ ↑0 = ∑ x ∈ Finset.range 176, ∑ x_1 ∈ Finset.range 176, ↑(tt_job.cheb v.p (Job.node v.p v.z) i (x / 2)) * ↑(tt_job.cheb v.p (Job.node v.p v.z) i (x_1 / 2)) * ↑(Job.root J v.p v.z k (x % 2) (x_1 % 2) i) * G J v (68 - 0) (k, 2, x, x_1)
    · simp [Job.root, e]
    --> e : ¬tt_active J k = 0  ⊢ (long)
    simp only [ZMod.natCast_mod, Nat.cast_sum, Nat.cast_mul]
    refine sum_congr rfl fun a ha => ?_
    --> a : ℕ;  ha : a ∈ Finset.range 176
    --> ⊢ ↑(tt_job.cheb v.p (Job.node v.p v.z) i (a / 2)) * ∑ x ∈ Finset.range 2, ↑(Job.root J v.p v.z k (a % 2) x i) * ∑ x_1 ∈ Finset.range 88, ↑(tt_job.cheb v.p (Job.node v.p v.z) i x_1) * ↑(Job.out J v.p v.z k a (2 * x_1 + x)) = ∑ x ∈ Finset.range 176, ↑(tt_job.cheb v.p (Job.node v.p v.z) i (a / 2)) * ↑(tt_job.cheb v.p (Job.node v.p v.z) i (x / 2)) * ↑(Job.root J v.p v.z k (a % 2) (x % 2) i) * G J v (68 - 0) (k, 2, a, x)
    simp only [sum_mul_range _ 2 88, mul_sum]
    --> ⊢ ∑ x ∈ Finset.range 2, ∑ i_1 ∈ Finset.range 88, … * (↑(Job.root J v.p v.z k (a % 2) x i) * (↑(tt_job.cheb v.p (Job.node v.p v.z) i i_1) * ↑(Job.out J v.p v.z k a (2 * i_1 + x)))) = ∑ i_1 ∈ Finset.range 88, ∑ j ∈ Finset.range 2, … * ↑(tt_job.cheb v.p (Job.node v.p v.z) i ((2 * i_1 + j) / 2)) * ↑(Job.root J v.p v.z k (a % 2) ((2 * i_1 + j) % 2) i) * G J v (68 - 0) (k, 2, a, 2 * i_1 + j)
    refine sum_comm.trans (sum_congr rfl fun b hb => sum_congr rfl fun f hf => ?_)
    --> b : ℕ;  hb : b ∈ Finset.range 88;  f : ℕ;  hf : f ∈ Finset.range 2
    --> ⊢ … * (↑(Job.root J v.p v.z k (a % 2) f i) * (↑(tt_job.cheb v.p (Job.node v.p v.z) i b) * ↑(Job.out J v.p v.z k a (2 * b + f)))) = … * ↑(tt_job.cheb v.p (Job.node v.p v.z) i ((2 * b + f) / 2)) * ↑(Job.root J v.p v.z k (a % 2) ((2 * b + f) % 2) i) * G J v (68 - 0) (k, 2, a, 2 * b + f)
    rw [mem_range] at hk ha hb hf
    --> hk : k < 16;  ha : a < 176;  hb : b < 88;  hf : f < 2
    rw [out_eq F hJ ?_ e ?_ ?_, show (2 * b + f) / 2 = b by omega, show (2 * b + f) % 2 = f by omega]
    --> ⊢ … * (↑(Job.root J v.p v.z k (a % 2) f i) * (… * G J v 68 (k, 2, a, 2 * b + f))) = … * ↑(tt_job.cheb v.p (Job.node v.p v.z) i b) * ↑(Job.root J v.p v.z k (a % 2) f i) * G J v (68 - 0) (k, 2, a, 2 * b + f)
    · ring
    --> ⊢ k < tt_outs J
    all_goals simp only [tt_outs, tt_ends, h, if_true]; omega
  --> h : ¬tt_field 6 J = 0;  hi : i < 36  ⊢ (long)
  · rw [show tt_field 6 J = 1 by have := fields J hJ; /-> this : tt_active J 0 = 1 ∧ tt_field 6 J < 2 -/ omega]
    refine ((range (fun a ha => (@co J g a 0 i hi).mul (range (fun b hb => (@co J g b 1 i hi).mul (out F hJ h (g.mod_lt (by decide)) ha hb)) (by decide))) (by decide)).mono
      (by decide)).congr (fun t => ?_) fun _ => ?_
    swap
    --> x✝ : Test  ⊢ (long)
    · simp only [ZMod.natCast_mod, Nat.cast_sum, Nat.cast_mul]
    --> t : ℝ  ⊢ (long)
    simp only [mul_sum, sum_mul, sum_comm (s := .range (tt_rules J))]
    iterate 4 refine sum_congr rfl fun _ _ => ?_
    --> x✝⁶ : x✝⁷ ∈ Finset.range 48;  x✝⁴ : x✝⁵ ∈ Finset.range 48;  x✝² : x✝³ ∈ Finset.range 400
    --> x✝ : x✝¹ ∈ Finset.range (tt_rules J)  ⊢ (long)
    ring

theorem miss_comb {t} (ht : t ∈ Set.Icc 0 1) (hg : g < tt_groups J) (hi : i < tt_order J) :
    |2 ^ (if tt_field 6 J = 0 then 140 else 96) * series 0 (tt_rules J) (miss J g · (tt_spot (400 * tt_field 6 J + i))) t| ≤ 16 := by
  let f J g i t := (2 ^ (if tt_field 6 J = 0 then 140 else 96) * series 0 (tt_rules J) (miss J g · (tt_spot (400 * tt_field 6 J + i))) t) ^ 2
  have e := Lifts.eq_zero F (.range (h := (125000, 132591, 62)) (x := fun J t => ∑ g ∈ range (tt_groups J), ∑ i ∈ range (tt_order J), f J g i t -
      if J = 0 then ∑ k ∈ range 63, sb_long (4 * sb_at 3 k 0) 800 * T 0 k t else 0) (fun J hJ => by
    --> hJ✝ : J✝ < 14;  hg : g < tt_groups J✝;  hi : i < tt_order J✝
    --> ⊢ Lifts (125000, 132591, 62) (fun t => ∑ g ∈ range (tt_groups J), ∑ i ∈ range (tt_order J), f J g i t - if J = 0 then ∑ k ∈ range 63, sb_long (4 * sb_at 3 k 0) 800 * T 0 k t else 0) fun v => ↑(tt_job J v.p v.z)
    have : tt_groups J ≤ 69 ∧ tt_order J ≤ 400 ∧ 400 * tt_field 6 J + tt_order J ≤ 436 ∧ tt_rules J ≤ 32 ∧ ite (tt_field 6 J = 0) 140 96 ≤ 140 := by revert J; /-> hg : g < tt_groups J;  hi : i < tt_order J  ⊢ ∀ J < 14, … -/ decide
    simp only [job_eq, f, Job.miss, series, miss, sub_mul, sum_sub_distrib]
    open Lifts in lifts [Lifts.value F hJ, Lifts.power 140, Lifts.series 400, long, mul long (free 62 _), free 31]) (by decide)) t
  --> e : ∑ i ∈ range 14, (∑ g ∈ range (tt_groups i), ∑ i_1 ∈ range (tt_order i), f i g i_1 t - if i = 0 then ∑ k ∈ range 63, sb_long (4 * sb_at 3 k 0) 800 * T 0 k t else 0) = 0
  rw [sum_sub_distrib, sum_ite_eq', if_pos (by decide), sub_eq_zero] at e
  --> e : ∑ x ∈ range 14, ∑ g ∈ range (tt_groups x), ∑ i ∈ range (tt_order x), f x g i t = …
  have H {n i} {f : ℕ → ℝ} (l : i < n) (h : ∑ i ∈ range n, f i ≤ 16 ^ 2) (p : ∀ i, 0 ≤ f i) := (single_le_sum (fun i _ => p i) (mem_range.2 l)).trans h
  --> H : ∀ {n i : ℕ} {f : ℕ → ℝ}, i < n → ∑ i ∈ range n, f i ≤ 16 ^ 2 → (∀ (i : ℕ), 0 ≤ f i) → f i ≤ 16 ^ 2
  replace e := H hJ (e.trans_le (le_of_abs_le ((abs_series_le ht ..).trans ((sum_le_card_nsmul _ _ _ fun _ _ => abs_long).trans (by norm_num))))) fun _ => by positivity
  --> e : ∑ g ∈ range (tt_groups J), ∑ i ∈ range (tt_order J), f J g i t ≤ 16 ^ 2
  exact abs_le_of_sq_le_sq (H hi (H hg e fun _ => by positivity) (fun _ => by positivity) :) (by positivity)

theorem miss_le {x} (hx : x ∈ Set.Icc 0 1) (hg : g < tt_groups J) (hn : n < tt_rules J) : |miss J g n x| ≤ if tt_field 6 J = 0 then 1e-39 else 5e-27 := by
  obtain ⟨o, e⟩ : 0 < tt_order J ∧ tt_order (tt_field 6 J) = tt_order J := by clear * - hJ; revert J; /-> ⊢ ∀ {J : ℕ}, J < 14 → 0 < tt_order J ∧ tt_order (tt_field 6 J) = tt_order J -/ decide
  have r : 0 < tt_rules J := by omega
  have H i (hi : i ∈ range (tt_order J)) : |miss J g n (tt_spot (400 * tt_field 6 J + i))| ≤ 32 / 2 ^ if tt_field 6 J = 0 then 140 else 96 := by
    have l j := miss_comb F hJ (node_mem (tt_rules J) j) hg (mem_range.1 hi)
    --> l : ∀ (j : ℕ), |(2 ^ if tt_field 6 J = 0 then 140 else 96) * series 0 (tt_rules J) (fun x => miss J g x (tt_spot (400 * tt_field 6 J + i))) (node (tt_rules J) j)| ≤ 16
    simp (disch := positivity) only [abs_mul, abs_pow, abs_two, ← le_div_iff₀'] at l
    --> l : ∀ (j : ℕ), |…| ≤ 16 / 2 ^ if tt_field 6 J = 0 then 140 else 96
    grw [← coef_series (miss J g · _) hn, coef, abs_mul, abs_sum_le_sum_abs, sum_le_card_nsmul _ _ _ fun j _ => Boson.abs_mul_le (l j) (abs_T_le (node_mem ..) _),
      abs_div, show |ite ..| ≤ (2 : ℝ) by split <;> simp, card_range, nsmul_eq_mul, Nat.abs_cast]
    --> ⊢ 2 / ↑(tt_rules J) * (↑(tt_rules J) * ((16 / …) * 1)) ≤ 32 / 2 ^ if tt_field 6 J = 0 then 140 else 96
    exact le_of_eq (by field)
  rw [poly_miss.expand (Nat.sub_one_lt o.ne')] at H ⊢
  --> H : ∀ i ∈ range (tt_order J), |series 0 (tt_order J) (coef (tt_order J) (miss J g n)) (tt_spot (400 * tt_field 6 J + i))| ≤ …
  --> ⊢ |series 0 (tt_order J) (coef (tt_order J) (miss J g n)) x| ≤ if tt_field 6 J = 0 then 1e-39 else 5e-27
  generalize coef _ _ = c at H ⊢
  --> c : ℕ → ℝ
  --> H : ∀ i ∈ range (tt_order J), |series 0 (tt_order J) c (tt_spot (400 * tt_field 6 J + i))| ≤ …
  --> ⊢ |series 0 (tt_order J) c x| ≤ if tt_field 6 J = 0 then 1e-39 else 5e-27
  have h := F.2.2.2.1 _ (fields J hJ).2 c
  have l := sum_le_card_nsmul _ _ _ fun i hi => Boson.sq_le_of_abs (H i hi)
  --> l : ∑ i ∈ range (tt_order J), series 0 (tt_order J) c (tt_spot (400 * tt_field 6 J + i)) ^ 2 ≤ #(range (tt_order J)) • (32 / 2 ^ if tt_field 6 J = 0 then 140 else 96) ^ 2
  simp +contextual only [e, tt_vander, ← T_eq_cos spot_mem, mul_sub _ (Finset.sum ..), sub_mul, sum_sub_distrib, sub_nonneg, mul_ite, ite_mul, mul_zero, zero_mul, sum_ite_eq, if_true] at h
  --> h : ∑ x ∈ range (tt_order J), c x * (↑(tt_order J) / 4) * c x ≤ ∑ x ∈ range (tt_order J), ∑ x_1 ∈ range (tt_order J), (c x * ∑ x_2 ∈ range (tt_order J), T 0 x (tt_spot (400 * tt_field 6 J + x_2)) * T 0 x_1 (tt_spot (400 * tt_field 6 J + x_2))) * c x_1
  replace h := (h.trans_eq (by simp only [sq, series, mul_sum, sum_mul]; rw [sum_comm_cycle]; congr! 3; ring)).trans l
  --> h : … ≤ #(range (tt_order J)) • (32 / 2 ^ if tt_field 6 J = 0 then 140 else 96) ^ 2
  refine (abs_series_le hx ..).trans (le_of_sq_le_sq ?_ (by split <;> norm_num))
  --> ⊢ (∑ k ∈ range (tt_order J), |c k|) ^ 2 ≤ (if tt_field 6 J = 0 then 1e-39 else 5e-27) ^ 2
  simp only [mul_right_comm _ (_ / _), ← sum_mul, ← sq, card_range, nsmul_eq_mul] at h
  --> h : (∑ i ∈ range (tt_order J), c i ^ 2) * (↑(tt_order J) / 4) ≤ ↑(tt_order J) * …
  grw [sq_sum_le_card_mul_sum_sq]
  --> ⊢ ↑(#(range (tt_order J))) * ∑ i ∈ range (tt_order J), |c i| ^ 2 ≤ …
  simp only [sq_abs, card_range]
  --> ⊢ ↑(tt_order J) * ∑ x ∈ range (tt_order J), c x ^ 2 ≤ (if tt_field 6 J = 0 then 1e-39 else 5e-27) ^ 2
  generalize ∑ _ ∈ _, (_ : ℝ) = S at h
  --> S : ℝ
  --> h : S * (↑(tt_order J) / 4) ≤ ↑(tt_order J) * (32 / 2 ^ if tt_field 6 J = 0 then 140 else 96) ^ 2
  --> ⊢ ↑(tt_order J) * S ≤ (if tt_field 6 J = 0 then 1e-39 else 5e-27) ^ 2
  unfold tt_order at h ⊢
  --> h : S * (↑(if tt_field 6 J = 0 then 400 else 36) / 4) ≤ ↑(if tt_field 6 J = 0 then 400 else 36) * …
  --> ⊢ ↑(if tt_field 6 J = 0 then 400 else 36) * S ≤ (if tt_field 6 J = 0 then 1e-39 else 5e-27) ^ 2
  split_ifs at h ⊢ <;> push_cast at h ⊢ <;> linarith only [h]

end QSK.Train
end

section -- Fit.Test
/-! The polynomials `fit_ytest` and `fit_check` are at most `1` in absolute value. -/

namespace QSK.Fit

open Numerics Finset Cheb Parisi Train

/-- All that makes the bath good. -/
structure Cert : Prop where
  (P : Parisi.Facts) (B : Bath.Facts) (T : Train.Facts) (F : Fit.Facts)

variable {d f e c n N J g k : ℕ} {x y : ℝ}

theorem Y_eq : fit_Y = 1320 := by rw [fit_Y, K_eq]

theorem node_eq : fit_node = node := rfl

theorem coef_eq {f : ℝ → ℝ} : (if k = 0 then 1 else 2) / N * ∑ i ∈ range N, f (fit_node N i) * Real.cos (k * fit_angle N i) = coef N f k := by
  simp only [coef, T_node]; /-> ⊢ … = (if k = 0 then 1 else 2) / ↑N * ∑ x ∈ range N, f (node N x) * Real.cos (↑k * angle N x) -/ rfl

theorem exists_spot (hy : y ∈ Set.Icc 0 1) : ∃ j < 9425, y ∈ Set.Icc (fit_spot (j + 1)) (fit_spot j) ∧ ∀ {n N f}, Cheb.IsPoly n f → n < N ∧ 48 ≤ N →
    |f y - ∑ k ∈ range 48, coef N f k * fit_wave j k| ≤ ∑ k ∈ range N, |coef N f k| * (if k < 48 then k / 3000 else 1 : ℝ) := by
  obtain ⟨φ, ⟨φ0, φ1⟩, e⟩ := Real.surjOn_cos (show 2 * y - 1 ∈ _ from ⟨by linarith [hy.1], by linarith [hy.2]⟩)
  --> φ : ℝ;  e : Real.cos φ = 2 * y - 1;  φ0 : 0 ≤ φ;  φ1 : φ ≤ Real.pi
  have hφ (k : ℕ) : T 0 k y = Real.cos (k * φ) := by rw [T_eq_cos hy, ← Real.arccos_eq_pi_div_two_sub_arcsin, ← e, Real.arccos_cos φ0 φ1]
  obtain ⟨j, j0, j1⟩ : ∃ j : ℕ, j ≤ 3000 * φ ∧ 3000 * φ < j + 1 := ⟨_, Nat.floor_le (by positivity), Nat.lt_floor_add_one _⟩
  have hj : j < 9425 := by rify; /-> ⊢ ↑j < 9425 -/ linarith [Real.pi_lt_d4]
  refine ⟨j, hj, ⟨?_, ?_⟩, fun {n N f} p h => ?_⟩
  --> ⊢ fit_spot (j + 1) ≤ y
  · unfold fit_spot
    --> ⊢ (if j + 1 < 9425 then (1 + Real.cos (↑(j + 1) / 3000)) / 2 else 0) ≤ y
    split_ifs with h
    --> h : j + 1 < 9425  ⊢ (1 + Real.cos (↑(j + 1) / 3000)) / 2 ≤ y
    · replace h : (j : ℝ) ≤ 9423 := by norm_cast; /-> ⊢ j ≤ 9423 -/ omega
      push_cast
      --> ⊢ (1 + Real.cos ((↑j + 1) / 3000)) / 2 ≤ y
      linarith [Real.cos_le_cos_of_nonneg_of_le_pi (y := (j + 1) / 3000) φ0 (by linarith [Real.pi_gt_d4]) (by linarith)]
    --> h : ¬j + 1 < 9425  ⊢ 0 ≤ y
    · exact hy.1
  --> ⊢ y ≤ fit_spot j
  · rw [fit_spot, if_pos hj]
    --> ⊢ y ≤ (1 + Real.cos (↑j / 3000)) / 2
    linarith [Real.cos_le_cos_of_nonneg_of_le_pi (x := j / 3000) (by positivity) φ1 (by linarith)]
  --> n N : ℕ;  f : ℝ → ℝ;  p : Cheb.IsPoly n f;  h : n < N ∧ 48 ≤ N
  grw [congrFun (p.expand h.1),
    show range 48 = {k ∈ range N | k < 48} by grind, sum_filter, series, ← sum_sub_distrib, abs_sum_le_sum_abs]
  --> ⊢ ∑ i ∈ range N, |coef N f i * T 0 i y - if i < 48 then coef N f i * fit_wave j i else 0| ≤ …
  refine sum_le_sum fun k _ => ?_
  --> k : ℕ;  x✝ : k ∈ range N
  --> ⊢ |coef N f k * T 0 k y - if k < 48 then coef N f k * fit_wave j k else 0| ≤ …
  rw [hφ, fit_wave]
  --> ⊢ |coef N f k * Real.cos (↑k * φ) - if k < 48 then coef N f k * Real.cos (↑k * (↑j / 3000)) else 0| ≤ …
  split
  --> h✝ : k < 48
  --> ⊢ |coef N f k * Real.cos (↑k * φ) - coef N f k * Real.cos (↑k * (↑j / 3000))| ≤ |coef N f k| * (↑k / 3000)
  · grw [← mul_sub, abs_mul, Real.abs_cos_sub_cos_le, ← mul_sub, abs_mul, Nat.abs_cast,
      show |φ - _| ≤ 3000⁻¹ from abs_le.2 ⟨by linarith, by linarith⟩, div_eq_mul_inv]
  --> h✝ : ¬k < 48  ⊢ |coef N f k * Real.cos (↑k * φ) - 0| ≤ |coef N f k| * 1
  · grw [sub_zero, abs_mul, Real.abs_cos_le_one]

theorem test {f} (p : Cheb.IsPoly n f) (h : n < N ∧ 48 ≤ N) (hy : y ∈ Set.Icc 0 1)
    (H : ∀ j < 9600, |∑ k ∈ range 48, coef N f k * fit_wave j k| + ∑ k ∈ range N, |coef N f k| * (if k < 48 then k / 3000 else 1 : ℝ) ≤ 1) : |f y| ≤ 1 := by
  obtain ⟨j, hj, -, l⟩ := exists_spot hy
  --> j : ℕ;  hj : j < 9425
  --> l : ∀ {n N : ℕ} {f : ℝ → ℝ}, Cheb.IsPoly n f → n < N ∧ 48 ≤ N → |f y - ∑ k ∈ range 48, coef N f k * fit_wave j k| ≤ ∑ k ∈ range N, |coef N f k| * if k < 48 then ↑k / 3000 else 1
  grw [← H j (by omega), ← sub_le_iff_le_add', abs_sub_abs_le_abs_sub, l p h]

theorem D_eq : fit_D c n = series 0 100 (fit_poles c n) := funext fun y => by simp only [fit_D, series, eq_T (fit_D.T.eq_def y)]

theorem poly_D : Cheb.IsPoly 99 (fit_D c n) := D_eq ▸ isPoly_series 0 100 _

theorem poly_Q : Cheb.IsPoly (tt_order J - 1) (fit_Q J g n) := poly_ser

theorem poly_hat : Cheb.IsPoly 100 (fit_hat c) := by unfold fit_hat fit_time; /-> ⊢ Cheb.IsPoly 100 fun x => (1 - (sb_get 1 4 c + (sb_get 1 4 (c + 1) - sb_get 1 4 c) * x)) * fit_D c sb_K x -/ poly [poly_D]

theorem sup_eq : ∑ k ∈ range (tt_terms e n N), sb_get e n k * fit_sup.T y k = tt_ser e n N y := by simp only [ser_eq, series, eq_T (fit_sup.T.eq_def y)]

theorem poly_C : Cheb.IsPoly 55 (fit_C e c n) := poly_ser.mono (by grind [fit_terms])

theorem poly_sup : Cheb.IsPoly 606 (fit_sup e c) := by unfold fit_sup fit_flaw fit_gam fit_S; simp only [sup_eq]; /-> ⊢ Cheb.IsPoly 606 fun y => 2 * ∑ x ∈ range (fit_spots e), (if e = 0 then 1000 * ((∑ x_1 ∈ range (fit_used e), fit_Cs e c x x_1 * tt_ser 1 (5 + x_1) 100 y) * (1 - y ^ 2 * y * tt_ser 1 2 100 y * fit_hats e c x) ^ 2 - 1) else (∑ x_1 ∈ range (fit_used e), fit_Cs e c x x_1 * tt_ser 1 (5 + x_1) 100 y) ^ 2 / 5) ^ 2 -/ poly [poly_ser]

/-- The multipliers `N` (`e = 0`) and `l` (`e = 1`). -/
noncomputable def factor (e c x y) := ∑ n ∈ range 32, fit_C e c n x * fit_S (5 + n) y

theorem flaw_le (hx : x ∈ Set.Icc 0 1) : fit_flaw e (factor e c x y) (fit_gam y * fit_hat c x) ^ 2 ≤ fit_sup e c y := by
  have H x : ∑ n ∈ range (fit_used e), fit_C e c n x * tt_ser 1 (5 + n) 100 y = factor e c x y :=
    sum_subset (by grind [fit_used]) (by simp +contextual [fit_C, fit_terms, tt_ser, tt_terms])
  simp only [fit_sup, sup_eq, fit_Cs, H]
  --> ⊢ … ≤ 2 * ∑ x ∈ range (fit_spots e), fit_flaw e (factor e c (fit_node (fit_spots e) x) y) (fit_gam y * fit_hats e c x) ^ 2
  refine Cheb.IsPoly.sq_le (n := if e = 0 then 255 else 30) (f := fun x => fit_flaw e (factor e c x y) (fit_gam y * fit_hat c x)) ?_ (by grind [fit_spots, K_eq]) hx
  --> ⊢ Cheb.IsPoly (if e = 0 then 255 else 30) fun x => fit_flaw e (factor e c x y) (fit_gam y * fit_hat c x)
  unfold fit_flaw factor
  --> ⊢ Cheb.IsPoly (if e = 0 then 255 else 30) fun x => if e = 0 then 1000 * ((∑ n ∈ range 32, fit_C e c n x * fit_S (5 + n) y) * (1 - fit_gam y * fit_hat c x) ^ 2 - 1) else (∑ n ∈ range 32, fit_C e c n x * fit_S (5 + n) y) ^ 2 / 5
  split_ifs
  --> h✝ : e = 0  ⊢ Cheb.IsPoly 255 fun x => …
  · poly [poly_C, poly_hat]
  --> h✝ : ¬e = 0  ⊢ Cheb.IsPoly 30 fun x => (∑ n ∈ range 32, fit_C e c n x * fit_S (5 + n) y) ^ 2 / 5
  · have {n} : Cheb.IsPoly 15 (fit_C e c n) := poly_ser.mono (by grind [fit_terms])
    poly [this]

namespace Cert

variable (C : Cert)
include C

theorem der_eq : fit_der d f = series d (if f < 2 then par_ny f else 400) (fun k => if f < 2 then par_last f k else fit_moment k) ∧ Cheb.IsPoly 399 (fit_der d f) := by
  generalize e : series _ _ _ = F
  --> F : ℝ → ℝ
  --> e : (series d (if f < 2 then par_ny f else 400) fun k => if f < 2 then par_last f k else fit_moment k) = F
  --> ⊢ fit_der d f = F ∧ Cheb.IsPoly 399 (fit_der d f)
  have p : Cheb.IsPoly 399 F := e ▸ (isPoly_series ..).mono (by have : _ → _ ∧ par_ny f ≤ _ := (data_ok C.P).size f; /-> this : f < 4 → data.nt f ≤ 305 ∧ par_ny f ≤ 250  ⊢ (if f < 2 then par_ny f else 400) - 1 ≤ 399 -/ split <;> omega)
  suffices fit_der d f = F from ⟨this, this ▸ p⟩
  rw [p.expand (N := par_N 1) ((data_ok C.P).N1.trans' (by decide)), ← e]
  --> ⊢ fit_der d f = series 0 (par_N 1) (coef (par_N 1) (series d (if f < 2 then par_ny f else 400) fun k => if f < 2 then par_last f k else fit_moment k))
  refine funext fun y => sum_congr rfl fun k _ => congrArg₂ _ (congrArg (_ * ·) (sum_congr rfl fun j hj => ?_)) (eq_T (fit_der.T.eq_def y) k)
  --> y : ℝ;  k : ℕ;  x✝ : k ∈ range (par_N 1);  j : ℕ;  hj : j ∈ range (par_N 1)
  --> ⊢ fit_at d f j * par_cheb 0 1 j k = series d (if f < 2 then par_ny f else 400) (fun k => …) (node (par_N 1) j) * Cheb.T 0 k (node (par_N 1) j)
  simp only [fit_at, par_T_eq (mem_range.1 hj)]; /-> ⊢ (∑ x ∈ range (if f < 2 then par_ny f else 400), (if f < 2 then par_last f x else fit_moment x) * Cheb.T d x (par_node 1 j)) * Cheb.T 0 k (par_node 1 j) = … -/ rfl

theorem poly_der : Cheb.IsPoly 399 (fit_der d f) := C.der_eq.2

theorem poly_offset : Cheb.IsPoly 399 fit_offset := by unfold fit_offset fit_S; /-> ⊢ Cheb.IsPoly 399 fun y => tt_ser 1 0 100 y - sb_c * (1 - y ^ 2) * (1 - y ^ 2 * tt_ser 1 1 100 y) ^ 2 / 2 - fit_der 0 0 y -/ poly [poly_ser, C.poly_der]

theorem ytest (e) (hy : y ∈ Set.Icc 0 1) (he : e < 11 := by omega) : |fit_ytest e y| ≤ 1 := by
  refine test (n := 900) ?_ (N := fit_Y) (by simp [Y_eq]) hy (by simpa only [fit_ytests, fit_ytestc, fit_ytestcv, fit_ytestcw, coef_eq] using C.F.2.2.2.1 e he)
  --> ⊢ Cheb.IsPoly 900 (fit_ytest e)
  unfold fit_ytest fit_barrier fit_gam fit_S
  poly [poly_ser, poly_Q, poly_sup, C.poly_der, C.poly_offset]

theorem sup_le (he : e < 2) (hc : c < 23) (h) : fit_sup e c (yy h) ≤ 1 := le_of_abs_le <| test poly_sup (N := fit_Z) (by simp [fit_Z, K_eq]) (yy_mem h) <| by
  --> ⊢ ∀ j < 9600, (|∑ k ∈ range 48, coef fit_Z (fit_sup e c) k * fit_wave j k| + ∑ k ∈ range fit_Z, |coef fit_Z (fit_sup e c) k| * if k < 48 then ↑k / 3000 else 1) ≤ 1
  simpa only [fit_supss, fit_supsc, fit_supscv, fit_supscw, fit_sups, coef_eq, show (23 * e + c) / 23 = e ∧ (23 * e + c) % 23 = c by omega] using C.F.2.2.1 (23 * e + c) (by omega)

theorem poly_check (e c) : Cheb.IsPoly 450 fun x => fit_check e c x (fit_error c x) (fit_drift c x) := by
  unfold fit_check fit_error fit_drift fit_err fit_val fit_resid fit_dual fit_Theta fit_time
  dsimp only
  poly [poly_C, poly_ser, poly_Q, poly_D, poly_hat]

theorem ttestc_eq (e k) (hc : c < 23) : fit_ttestc (23 * e + c) k = coef fit_X (fun x => fit_check e c x (fit_error c x) (fit_drift c x)) k := by
  simp only [fit_ttestc, fit_ttestcv, fit_ttestcw, fit_errors, fit_drifts, ← coef_eq, show (23 * e + c) / 23 = e ∧ (23 * e + c) % 23 = c by omega]

theorem check (e) (hc : c < 23) (hx : x ∈ Set.Icc 0 1) (he : e < 4 := by omega) : |fit_check e c x (fit_error c x) (fit_drift c x)| ≤ 1 :=
  test (f := fun x => fit_check e c x (fit_error c x) (fit_drift c x)) (C.poly_check e c) (N := fit_X) (by simp [fit_X, K_eq]) hx (by simpa only [fit_ttests, C.ttestc_eq _ _ hc] using C.F.2.2.2.2.2.1 (23 * e + c) (by omega))

theorem le_peak (e) (hc : c < 23) (hx : x ∈ Set.Icc 0 1) (he : e < 2) : ∃ j < 9425, fit_time c x ∈ Set.Icc (fit_time c (fit_spot (j + 1))) (fit_time c (fit_spot j)) ∧
    ((fit_error c x + (-1) ^ e * fit_drift c x) / fit_b) ^ 2 ≤ fit_peak c j := by
  obtain ⟨j, hj, ⟨x0, x1⟩, l⟩ := exists_spot hx
  --> j : ℕ;  hj : j < 9425
  --> l : ∀ {n N : ℕ} {f : ℝ → ℝ}, Cheb.IsPoly n f → n < N ∧ 48 ≤ N → |f x - ∑ k ∈ range 48, coef N f k * fit_wave j k| ≤ ∑ k ∈ range N, |coef N f k| * if k < 48 then ↑k / 3000 else 1
  --> x0 : fit_spot (j + 1) ≤ x;  x1 : x ≤ fit_spot j
  have m : Monotone (fit_time c) := (monotone_id.const_mul (sub_nonneg.2 (C.F.1.2.2.2 c hc).2.1)).const_add _
  have h : fit_check e c x (fit_error c x) (fit_drift c x) ≤ fit_top (23 * e + c) j := by
    simp only [fit_top, fit_ttests, C.ttestc_eq _ _ hc]
    --> ⊢ … ≤ ∑ x ∈ range 48, coef fit_X (fun x => fit_check e c x (fit_error c x) (fit_drift c x)) x * fit_wave j x + ∑ x ∈ range fit_X, |coef fit_X (fun x => fit_check e c x (fit_error c x) (fit_drift c x)) x| * if x < 48 then ↑x / 3000 else 1
    exact sub_le_iff_le_add'.1 (le_of_abs_le (l (C.poly_check e c) (by simp [fit_X, K_eq])))
  have k : fit_top (23 * e + c) j ≤ (fit_top c j + fit_top (23 + c) j + |fit_top c j - fit_top (23 + c) j|) / 2 := by clear * - he; interval_cases e <;> norm_num <;> grind
  have r : fit_room c x ≤ fit_room c (fit_spot j) := by unfold fit_room; /-> ⊢ (if c = 0 then 8149e-5 ^ 2 / 25 else if c < 15 then 39999e-6 else 0.9999 * fit_time c x) ≤ if c = 0 then 8149e-5 ^ 2 / 25 else if c < 15 then 39999e-6 else 0.9999 * fit_time c (fit_spot j) -/ split_ifs <;> linarith only [m x1]
  refine ⟨j, hj, ⟨m x0, m x1⟩, le_trans ?_ (mul_le_mul_of_nonneg_left (le_abs_self _) (by norm_num))⟩
  --> ⊢ … ≤ 25 * ((fit_top c j + fit_top (23 + c) j + |fit_top c j - fit_top (23 + c) j|) / 2 - 1 + fit_room c (fit_spot j))
  rw [fit_check, if_pos he, ← fit_room] at h
  --> h : ((fit_error c x + (-1) ^ e * fit_drift c x) / fit_b) ^ 2 / 25 + 1 - fit_room c x ≤ fit_top (23 * e + c) j
  linarith only [h, k, r]

theorem time_mem (hc : c < 23) (hx : x ∈ Set.Icc 0 1) : fit_time c x ∈ Set.Icc (sb_get 1 4 c) (sb_get 1 4 (c + 1)) ∧ fit_time c x ∈ Set.Icc 0 1 := by
  obtain ⟨a, l, b⟩ := C.F.1.2.2.2 c hc
  --> a : 0 ≤ sb_get 1 4 c;  l : sb_get 1 4 c ≤ sb_get 1 4 (c + 1);  b : sb_get 1 4 (c + 1) ≤ 1
  have := mul_nonneg (sub_nonneg.2 l) hx.1
  --> this : 0 ≤ (sb_get 1 4 (c + 1) - sb_get 1 4 c) * x
  have := mul_le_of_le_one_right (sub_nonneg.2 l) hx.2
  --> this : (sb_get 1 4 (c + 1) - sb_get 1 4 c) * x ≤ sb_get 1 4 (c + 1) - sb_get 1 4 c
  unfold fit_time
  --> ⊢ sb_get 1 4 c + (sb_get 1 4 (c + 1) - sb_get 1 4 c) * x ∈ … ∧ sb_get 1 4 c + (sb_get 1 4 (c + 1) - sb_get 1 4 c) * x ∈ Set.Icc 0 1
  and_intros <;> linarith

theorem exists_cell (hy : y ∈ Set.Icc 0 1) : ∃ c < 23, ∃ x ∈ Set.Icc 0 1, fit_time c x = y := by
  suffices ∀ c < 23, y ≤ sb_get 1 4 (c + 1) → _ from this 22 (by decide) (hy.2.trans C.F.1.2.2.1.ge)
  --> ⊢ ∀ c < 23, y ≤ sb_get 1 4 (c + 1) → ∃ c < 23, ∃ x ∈ Set.Icc 0 1, fit_time c x = y
  have H {c} (hc : c < 23) (b : y ≤ sb_get 1 4 (c + 1)) (a : sb_get 1 4 c ≤ y) : ∃ c < 23, ∃ x ∈ Set.Icc 0 1, fit_time c x = y :=
    ⟨c, hc, intermediate_value_Icc zero_le_one (by unfold fit_time; fun_prop) (by simp [fit_time, a, b])⟩
  intro c hc h
  --> c : ℕ;  hc : c < 23;  h : y ≤ sb_get 1 4 (c + 1)
  induction c with
  --> hc : 0 < 23;  h : y ≤ sb_get 1 4 (0 + 1)
  | zero => exact H hc h (C.F.1.1.trans_le hy.1)
  --> ih : c < 23 → y ≤ sb_get 1 4 (c + 1) → ∃ c < 23, ∃ x ∈ Set.Icc 0 1, fit_time c x = y;  hc : c + 1 < 23
  --> h : y ≤ sb_get 1 4 (c + 1 + 1)
  | succ c ih => exact (le_total ..).elim (H hc h) (ih (by omega))

theorem hat_near {ω} (hc : c < 23) (hx : x ∈ Set.Icc 0 1) (ω0 : 0 ≤ ω) (e : Boson.fall ω = 1 - fit_time c x) : |(Bath.bath C.B).hat ω / (1 - fit_time c x) - fit_D c sb_K x| ≤ 3e-24 := by
  obtain ⟨⟨⟨l, r⟩, -⟩, ⟨l0, -, r1⟩, β0, β, near⟩ := C.time_mem hc hx, C.F.1.2.2.2 c hc, e ▸ Boson.fall_pos ω0, e ▸ Boson.fall_mul ω0, e ▸ Bath.hat_near C.B ω0
  --> β0 : 0 < 1 - fit_time c x;  β : (1 - fit_time c x) * (3 + ω) = 3
  --> near : |(Bath.bath ⋯).hat ω - sb_hat ω| ≤ 2e-26 * (1 - fit_time c x);  l : sb_get 1 4 c ≤ fit_time c x
  --> r : fit_time c x ≤ sb_get 1 4 (c + 1);  l0 : 0 ≤ sb_get 1 4 c;  r1 : sb_get 1 4 (c + 1) ≤ 1
  have H n (hn : n ∈ range sb_K) : |2 * (sb_weight n * (sb_par 4 n / (sb_par 4 n ^ 2 + ω ^ 2))) - (1 - fit_time c x) * fit_D c n x| ≤ 4e-26 * (1 - fit_time c x) := by
    rw [mem_range] at hn
    --> hn : n < sb_K
    have p : Cheb.IsPoly 101 (fit_miss c n) := by unfold fit_miss fit_num fit_den fit_time; /-> ⊢ Cheb.IsPoly 101 fun x => 2 * sb_weight n * sb_par 4 n * (1 - (sb_get 1 4 c + (sb_get 1 4 (c + 1) - sb_get 1 4 c) * x)) - ((sb_par 4 n * (1 - (sb_get 1 4 c + (sb_get 1 4 (c + 1) - sb_get 1 4 c) * x))) ^ 2 + 9 * (sb_get 1 4 c + (sb_get 1 4 (c + 1) - sb_get 1 4 c) * x) ^ 2) * fit_D c n x -/ poly [poly_D]
    obtain ⟨p0, _, h⟩ := (C.B.2.2.2.2.1 n hn).1, sub_nonneg.2 r1, abs_le_of_sq_le_sq ((p.sq_le (by simp [K_eq]) hx).trans (C.F.2.1 c hc n hn)) (by unfold fit_den; /-> ⊢ 0 ≤ 4e-26 * ((sb_par 4 n * (1 - sb_get 1 4 (c + 1))) ^ 2 + 9 * sb_get 1 4 c ^ 2) -/ positivity)
    --> p0 : 125e-11 ≤ sb_par 4 n;  x✝ : 0 ≤ 1 - sb_get 1 4 (c + 1)
    --> h : |fit_miss c n x| ≤ 4e-26 * fit_den n (sb_get 1 4 (c + 1)) (sb_get 1 4 c)
    have d : fit_den n (fit_time c x) (fit_time c x) = (1 - fit_time c x) ^ 2 * (sb_par 4 n ^ 2 + ω ^ 2) := by
      rw [fit_den]; /-> ⊢ (sb_par 4 n * (1 - fit_time c x)) ^ 2 + 9 * fit_time c x ^ 2 = … -/ linear_combination -(3 * fit_time c x + (1 - fit_time c x) * ω) * β
    grw [show fit_den .. ≤ fit_den n (fit_time c x) (fit_time c x) by unfold fit_den; gcongr, fit_miss, d, fit_num] at h
    --> h : |2 * sb_weight n * sb_par 4 n * (1 - fit_time c x) - (1 - fit_time c x) ^ 2 * (sb_par 4 n ^ 2 + ω ^ 2) * fit_D c n x| ≤ 4e-26 * ((1 - fit_time c x) ^ 2 * (sb_par 4 n ^ 2 + ω ^ 2))
    generalize 1 - fit_time c x = β at h β0 ⊢
    --> β : ℝ
    --> h : |2 * sb_weight n * sb_par 4 n * β - β ^ 2 * (sb_par 4 n ^ 2 + ω ^ 2) * fit_D c n x| ≤ 4e-26 * (β ^ 2 * (sb_par 4 n ^ 2 + ω ^ 2))
    --> β0 : 0 < β
    --> ⊢ |2 * (sb_weight n * (sb_par 4 n / (sb_par 4 n ^ 2 + ω ^ 2))) - β * fit_D c n x| ≤ 4e-26 * β
    exact le_of_eq_of_le (congrArg _ (by field)) ((Boson.abs_mul_le h (abs_of_pos (a := (β * (sb_par 4 n ^ 2 + ω ^ 2))⁻¹) (by positivity)).le).trans_eq (by field))
  have s : fit_D c sb_K x = ∑ n ∈ range sb_K, fit_D c n x := by
    simp +contextual only [D_eq, series, fit_poles, lt_irrefl, if_false, mem_range.1, if_true, sum_mul]
    --> ⊢ ∑ x_1 ∈ range 100, ∑ i ∈ range sb_K, fit_pole c i x_1 * Cheb.T 0 x_1 x = ∑ x_1 ∈ range sb_K, ∑ x_2 ∈ range 100, fit_pole c x_1 x_2 * Cheb.T 0 x_2 x
    exact sum_comm
  replace H := Boson.abs_add_le' near ((abs_sum_le_sum_abs ..).trans (sum_le_card_nsmul _ _ _ H))
  --> H : |(Bath.bath ⋯).hat ω - sb_hat ω + ∑ i ∈ range sb_K, (2 * (sb_weight i * (sb_par 4 i / (sb_par 4 i ^ 2 + ω ^ 2))) - (1 - fit_time c x) * fit_D c i x)| ≤ 2e-26 * (1 - fit_time c x) + #(range sb_K) • (4e-26 * (1 - fit_time c x))
  rw [sum_sub_distrib, ← mul_sum, ← mul_sum, ← s, ← sb_hat, sub_add_sub_cancel] at H
  --> H : |(Bath.bath ⋯).hat ω - (1 - fit_time c x) * fit_D c sb_K x| ≤ …
  grw [div_sub' β0.ne', abs_div, abs_of_pos β0, div_le_iff₀ β0, H, K_eq, card_range]
  --> ⊢ 2e-26 * (1 - fit_time c x) + 66 • (4e-26 * (1 - fit_time c x)) ≤ 3e-24 * (1 - fit_time c x)
  linear_combination 3.4e-25 * β0

end Cert

end QSK.Fit
end

section -- Fit.Law
/-! The rule `mean` overestimates the integral of every nonnegative polynomial in `yy h`. -/

namespace QSK.Fit

noncomputable section

open Numerics Finset Cheb Parisi Train Real MeasureTheory Filter

def mean (f : ℝ → ℝ) := ∑ i ∈ range fit_Y, fit_weight i * f (fit_node fit_Y i)

/-- The angle with `2 * yy h - 1 = cos (turn h)`. -/
def turn (h) := 2 * arctan (h / √(1 + rho h))

variable {f g : ℝ → ℝ} {y h : ℝ} {n N : ℕ}

theorem turn_tan : 1 + (h / √(1 + rho h)) ^ 2 = rho h := by
  have := rho_pos h
  --> this : 0 < rho h
  rw [div_pow, sq_sqrt (by positivity), eq_sub_of_add_eq' (rho_sq h).symm]; /-> ⊢ 1 + (rho h ^ 2 - 1) / (1 + rho h) = rho h -/ field

theorem cos_turn : (1 + cos (turn h)) / 2 = yy h := by rw [turn, cos_two_mul, cos_sq_arctan, turn_tan, yy]; /-> ⊢ (1 + (2 * (1 / rho h) - 1)) / 2 = (rho h)⁻¹ -/ ring

theorem deriv_turn (h) : HasDerivAt turn (yy h ^ 2 * √(1 + rho h)) h := by
  have := rho_pos h
  --> this : 0 < rho h
  refine (((hasDerivAt_id' h).fun_div (((hasDerivAt_rho h).const_add 1).sqrt (by positivity)) (by positivity)).arctan.const_mul 2).congr_deriv ?_
  --> ⊢ 2 * (1 / (1 + (h / √(1 + rho h)) ^ 2) * ((1 * √(1 + rho h) - h * (ss h / (2 * √(1 + rho h)))) / √(1 + rho h) ^ 2)) = yy h ^ 2 * √(1 + rho h)
  rw [turn_tan, ← mul_div_assoc h, mul_ss, yy]
  --> ⊢ 2 * (1 / rho h * ((1 * √(1 + rho h) - (rho h - (rho h)⁻¹) / (2 * √(1 + rho h))) / √(1 + rho h) ^ 2)) = (rho h)⁻¹ ^ 2 * √(1 + rho h)
  field_simp
  --> ⊢ 2 * rho h * √(1 + rho h) ^ 2 - (rho h ^ 2 - 1) = √(1 + rho h) ^ 4
  rw [pow_mul _ 2 2, sq_sqrt (by positivity)]; /-> ⊢ 2 * rho h * (1 + rho h) - (rho h ^ 2 - 1) = (1 + rho h) ^ 2 -/ ring

theorem nonneg_of_yy (c : Continuous f) (H : ∀ h, 0 ≤ f (yy h)) (hy : y ∈ Set.Icc 0 1) : 0 ≤ f y := by
  rw [← closure_Ioc zero_ne_one] at hy
  --> hy : y ∈ closure (Set.Ioc 0 1)
  refine le_on_closure (f := 0) ?_ continuousOn_const c.continuousOn hy
  --> ⊢ ∀ x ∈ Set.Ioc 0 1, 0 x ≤ f x
  refine fun y ⟨a, b⟩ => (H √(y⁻¹ ^ 2 - 1)).trans_eq ?_
  --> hy : y✝ ∈ closure (Set.Ioc 0 1);  x✝ : y ∈ Set.Ioc 0 1;  a : 0 < y;  b : y ≤ 1
  --> ⊢ f (yy √(y⁻¹ ^ 2 - 1)) = f y
  rw [yy, rho, sq_sqrt (sub_nonneg.2 (one_le_pow₀ ((one_le_inv₀ a).2 b))), add_sub_cancel, sqrt_sq (by positivity), inv_inv]

theorem integral_turn_le (p : Cheb.IsPoly n g) (l : n < N) (g0 : ∀ h, 0 ≤ g (yy h)) (i : Integrable f) (H : ∀ h, f h ≤ g (yy h) * (yy h ^ 2 * √(1 + rho h))) :
    ∫ h, f h ≤ 2 * π * coef N g 0 := by
  have c := p.continuous
  --> c : Continuous g
  refine le_of_tendsto (intervalIntegral_tendsto_integral i tendsto_neg_atTop_atBot tendsto_id) ((eventually_ge_atTop 0).mono fun x x0 => ?_)
  --> x : ℝ;  x0 : 0 ≤ x  ⊢ ∫ (x : ℝ) in -x..id x, f x ≤ 2 * π * coef N g 0
  have e := intervalIntegral.integral_comp_mul_deriv (a := -x) (b := x) (g := fun θ => g ((1 + cos θ) / 2)) (fun h _ => deriv_turn h) (Continuous.continuousOn (by fun_prop)) (by fun_prop)
  --> e : ∫ (x : ℝ) in -x..x, ((fun θ => g ((1 + cos θ) / 2)) ∘ turn) x * (yy x ^ 2 * √(1 + rho x)) = ∫ (x : ℝ) in turn (-x)..turn x, g ((1 + cos x) / 2)
  simp only [Function.comp, cos_turn, show turn (-x) = -turn x by simp [turn, rho_neg, neg_div]] at e
  --> e : ∫ (x : ℝ) in -x..x, g (yy x) * (yy x ^ 2 * √(1 + rho x)) = ∫ (x : ℝ) in -turn x..turn x, g ((1 + cos x) / 2)
  have : turn x ≤ π := (le_div_iff₀' two_pos).1 (arctan_lt_pi_div_two _).le
  refine (intervalIntegral.integral_mono (neg_le_self x0) i.intervalIntegrable (Continuous.intervalIntegrable (by fun_prop) ..) H).trans <| e.trans_le <|
    (intervalIntegral.integral_mono_interval (neg_le_neg this) (neg_le_self (by unfold turn; positivity)) this
    (.of_forall fun θ => nonneg_of_yy c g0 ⟨by linarith [neg_one_le_cos θ], by linarith [cos_le_one θ]⟩) (Continuous.intervalIntegrable (by fun_prop) ..)).trans_eq ?_
  --> ⊢ ∫ (x : ℝ) in -π..π, g ((1 + cos x) / 2) = 2 * π * coef N g 0
  nth_rw 1 [p.expand l]
  --> ⊢ ∫ (x : ℝ) in -π..π, series 0 N (coef N g) ((1 + cos x) / 2) = 2 * π * coef N g 0
  simp only [series, T_cos]
  --> ⊢ ∫ (x : ℝ) in -π..π, ∑ x_1 ∈ range N, coef N g x_1 * cos (↑x_1 * x) = 2 * π * coef N g 0
  rw [intervalIntegral.integral_finsetSum fun _ _ => Continuous.intervalIntegrable (by fun_prop) .., sum_eq_single_of_mem 0 (by grind) fun k _ h => by simp [h]]
  --> ⊢ ∫ (x : ℝ) in -π..π, coef N g 0 * cos (↑0 * x) = 2 * π * coef N g 0
  simp [two_mul]

namespace Cert

variable (C : Cert)
include C

abbrev law := (sol C.P).law

theorem p_le (h) : 2 * π * (sol C.P).p h ≤ fit_der 0 2 (yy h) * (yy h ^ 2 * √(1 + rho h)) := by
  have q0 : 0 < par_q := (data_ok C.P).q0
  let e (y : ℝ) := exp (par_slope * y⁻¹ + fit_der 0 1 y - (y⁻¹ ^ 2 - 1) / (2 * par_q))
  have d {y} (y0 : 0 < y) : HasDerivAt (fun y => fit_der 0 2 y * (y ^ 2 * √(1 + y⁻¹)) / e y) (-(fit_barrier y / (y ^ 2 * √(1 + y⁻¹) * e y))) y := by
    have D f : HasDerivAt (fit_der 0 f) (fit_der 1 f y) y := by simp only [C.der_eq]; /-> ⊢ HasDerivAt (series 0 (if f < 2 then par_ny f else 400) fun k => if f < 2 then par_last f k else fit_moment k) (series 1 (if f < 2 then par_ny f else 400) (fun k => if f < 2 then par_last f k else fit_moment k) y) y -/ exact hasDerivAt_series ..
    have i := hasDerivAt_inv y0.ne'
    --> i : HasDerivAt (fun y => y⁻¹) (-(y ^ 2)⁻¹) y
    refine (((D 2).fun_mul ((hasDerivAt_pow 2 y).fun_mul ((i.const_add 1).sqrt (by positivity)))).fun_div
      (((i.const_mul _).fun_add (D 1)).fun_sub (((i.fun_pow 2).sub_const 1).div_const _)).exp (exp_ne_zero _)).congr_deriv ?_
    have w : 0 < √(1 + y⁻¹) ∧ √(1 + y⁻¹) ^ 2 = 1 + y⁻¹ := ⟨by positivity, sq_sqrt (by positivity)⟩
    have e0 : 0 < e y := exp_pos _
    unfold e fit_barrier at *
    --> e0 : 0 < rexp (par_slope * y⁻¹ + fit_der 0 1 y - (y⁻¹ ^ 2 - 1) / (2 * par_q))  ⊢ (long)
    generalize exp _ = e, √(1 + y⁻¹) = w at e0 w
    --> e : ℝ;  e0 : 0 < e;  w : 0 < w✝ ∧ w✝ ^ 2 = 1 + y⁻¹
    --> ⊢ ((fit_der 1 2 y * (y ^ 2 * w✝) + fit_der 0 2 y * (↑2 * y ^ (2 - 1) * w✝ + y ^ 2 * (-(y ^ 2)⁻¹ / (2 * w✝)))) * e - fit_der 0 2 y * (y ^ 2 * w✝) * (e * (par_slope * -(y ^ 2)⁻¹ + fit_der 1 1 y - ↑2 * y⁻¹ ^ (2 - 1) * -(y ^ 2)⁻¹ / (2 * par_q)))) / e ^ 2 = -((((1 + y) * (1 / par_q - y * (par_slope - y ^ 2 * fit_der 1 1 y) - 1.5 * y ^ 2) - y ^ 3 / 2) * fit_der 0 2 y - (1 + y) * y ^ 3 * fit_der 1 2 y) / (y ^ 2 * w✝ * e))
    have := w.1
    --> this : 0 < w✝
    field_simp
    --> ⊢ y ^ 2 * ((fit_der 1 2 y * y ^ 2 * w✝ ^ 2 * 2 + fit_der 0 2 y * (w✝ ^ 2 * ↑2 * y ^ (2 - 1) * 2 + -1)) * par_q - w✝ ^ 2 * fit_der 0 2 y * (2 * (-par_slope + y ^ 2 * fit_der 1 1 y) * par_q - -(↑2 * (1 / y) ^ (2 - 1)))) = -(fit_der 0 2 y * (2 * (1 + y) * (1 - y * par_q * (par_slope - y ^ 2 * fit_der 1 1 y) - y ^ 2 * par_q * 1.5) - y ^ 3 * par_q) - fit_der 1 2 y * y ^ 3 * 2 * par_q * (1 + y))
    rw [w.2]; norm_num1; /-> ⊢ y ^ 2 * ((fit_der 1 2 y * y ^ 2 * (1 + y⁻¹) * 2 + fit_der 0 2 y * ((1 + y⁻¹) * 2 * y ^ 1 * 2 + -1)) * par_q - (1 + y⁻¹) * fit_der 0 2 y * (… - -(2 * (1 / y) ^ 1))) = -(fit_der 0 2 y * (2 * (1 + y) * (… - y ^ 2 * par_q * (3 / 2)) - y ^ 3 * par_q) - …) -/ field
  have y0 := yy_pos h
  --> y0 : 0 < yy h
  have l := antitoneOn_of_hasDerivWithinAt_nonpos (convex_Ioc 0 1) (fun _ h => (d h.1).continuousAt.continuousWithinAt) (fun _ h => (d (interior_subset h).1).hasDerivWithinAt) (fun y h => by
    --> y0 : 0 < yy h✝;  y : ℝ;  h : y ∈ interior (Set.Ioc 0 1)
    --> ⊢ -(fit_barrier y / (y ^ 2 * √(1 + y⁻¹) * e y)) ≤ 0
    obtain ⟨a, b⟩ := interior_subset h
    --> a : 0 < y;  b : y ≤ 1
    have : 0 ≤ fit_barrier y := by simpa [fit_ytest] using neg_le_of_abs_le (C.ytest 10 ⟨a.le, b⟩)
    exact neg_nonpos.2 (by positivity)) ⟨y0, (yy_mem h).2⟩ ⟨one_pos, le_rfl⟩ (yy_mem h).2
  --> l : (fun y => fit_der 0 2 y * (y ^ 2 * √(1 + y⁻¹)) / e y) 1 ≤ (fun y => fit_der 0 2 y * (y ^ 2 * √(1 + y⁻¹)) / e y) (yy h)
  obtain ⟨⟨⟨-, -, _⟩, k, -⟩, _⟩ := C.F.2.2.2.2.2.2.2, (sol C.P).av_one_pos
  --> x✝ : 0 < (sol ⋯).av (sol ⋯).q fun x => 1;  right✝ : 1 ≤ fit_der 0 2 1
  --> k : 2 * π * rexp (par_slope + fit_der 0 1 1) ≤ fit_der 0 2 1 * √2 * (√(2 * π * par_q) * (1 - 12e-25))
  grw [show 1 - _ ≤ (sol C.P).av (sol C.P).q fun _ => 1 by linarith [le_of_abs_le (sol C.P).av_one]] at k
  --> k : … ≤ fit_der 0 2 1 * √2 * (√(2 * π * par_q) * (sol ⋯).av (sol ⋯).q fun x => 1)
  have E : exp ((sol C.P).q * (sol C.P).w (sol C.P).q h - h ^ 2 / (2 * (sol C.P).q)) = e (yy h) := by rw [sol_w]; /-> ⊢ rexp (par_slope * rho h + series 0 (par_ny 1) (par_last 1) (yy h) - h ^ 2 / (2 * (sol ⋯).q)) = e (yy h) -/ simp [e, C.der_eq, yy, rho_sq, sol_q]
  grw [← inv_inv (rho h), ← yy, ← (le_div_iff₀ (show 0 < e (yy h) from exp_pos _)).1 l, Funs.p, E, ← mul_div_assoc, mul_div_right_comm]
  --> ⊢ 2 * π / (√(2 * π * (sol ⋯).q) * (sol ⋯).av (sol ⋯).q fun x => 1) * e (yy h) ≤ (fun y => fit_der 0 2 y * (y ^ 2 * √(1 + y⁻¹)) / e y) 1 * e (yy h)
  gcongr ?_ * _
  --> ⊢ 2 * π / (√(2 * π * (sol ⋯).q) * (sol ⋯).av (sol ⋯).q fun x => 1) ≤ (fun y => fit_der 0 2 y * (y ^ 2 * √(1 + y⁻¹)) / e y) 1
  rw [div_le_div_iff₀ (by have := (sol C.P).q0; positivity) (by positivity)]
  --> ⊢ 2 * π * e 1 ≤ fit_der 0 2 1 * (1 ^ 2 * √(1 + 1⁻¹)) * (√(2 * π * (sol ⋯).q) * (sol ⋯).av (sol ⋯).q fun x => 1)
  simpa [e, sol_q, one_add_one_eq_two] using k

theorem mean_eq : mean f = coef fit_Y (fun y => f y * fit_der 0 2 y) 0 := by
  rw [coef, mul_sum]
  --> ⊢ mean f = ∑ i ∈ range fit_Y, (if 0 = 0 then 1 else 2) / ↑fit_Y * (f (node fit_Y i) * fit_der 0 2 (node fit_Y i) * Cheb.T 0 0 (node fit_Y i))
  exact sum_congr rfl fun _ _ => by rw [T_zero, if_pos rfl, fit_weight, node_eq]; /-> x✝¹ : ℕ;  x✝ : x✝¹ ∈ range fit_Y  ⊢ fit_der 0 2 (node fit_Y x✝¹) / ↑fit_Y * f (node fit_Y x✝¹) = 1 / ↑fit_Y * (f (node fit_Y x✝¹) * fit_der 0 2 (node fit_Y x✝¹) * 1) -/ ring

theorem integral_le (p : Cheb.IsPoly 920 f) (f0 : ∀ h, 0 ≤ f (yy h)) : ∫ h, f (yy h) ∂ C.law ≤ mean f := by
  rw [Ref.integral_law, ← mul_le_mul_iff_right₀ two_pi_pos, ← integral_const_mul, C.mean_eq]
  --> ⊢ ∫ (a : ℝ), 2 * π * (f (yy a) * (sol ⋯).p a) ≤ 2 * π * coef fit_Y (fun y => f y * fit_der 0 2 y) 0
  refine integral_turn_le (p.mul C.poly_der) (by simp [Y_eq]) (fun h => mul_nonneg (f0 h) ?_) (((sol C.P).integrable_mul_p ((Alg.y.poly p).bdd 0).tame).const_mul _) fun h => ?_
  --> h : ℝ  ⊢ 0 ≤ fit_der 0 2 (yy h)
  · exact (pos_of_mul_pos_left ((mul_pos two_pi_pos (Ref.p_pos ..)).trans_le (C.p_le h)) (by positivity)).le
  --> h : ℝ  ⊢ 2 * π * (f (yy h) * (sol ⋯).p h) ≤ f (yy h) * fit_der 0 2 (yy h) * (yy h ^ 2 * √(1 + rho h))
  · linarith [mul_le_mul_of_nonneg_left (C.p_le h) (f0 h)]

theorem le_mean (p : Cheb.IsPoly 920 f) (f0 : ∀ h, 0 ≤ f (yy h)) : f 1 ≤ 2000 * mean f := by
  obtain ⟨w, -, r⟩ := C.F.2.2.2.2.2.2.2.1
  --> w : ∀ i < fit_Y, 0 ≤ fit_weight i;  r : 1 ≤ fit_der 0 2 1
  have H i (hi : i ∈ range fit_Y) := mul_nonneg (w i (mem_range.1 hi)) (nonneg_of_yy p.continuous f0 (node_mem fit_Y i))
  --> H : ∀ i ∈ range fit_Y, 0 ≤ fit_weight i * f (node fit_Y i)
  have l := (p.mul (C.poly_der (d := 0) (f := 2) |>.div_const fit_Y)).sq_le (N := fit_Y) (by simp [Y_eq]) unitInterval.one_mem
  --> l : (f 1 * (fit_der 0 2 1 / ↑fit_Y)) ^ 2 ≤ 2 * ∑ i ∈ range fit_Y, (f (node fit_Y i) * (fit_der 0 2 (node fit_Y i) / ↑fit_Y)) ^ 2
  have := nonneg_of_yy p.continuous f0 unitInterval.one_mem
  --> this : 0 ≤ f 1
  simp only [mul_comm (f _)] at l
  --> l : (fit_der 0 2 1 / ↑fit_Y * f 1) ^ 2 ≤ 2 * ∑ x ∈ range fit_Y, (fit_der 0 2 (node fit_Y x) / ↑fit_Y * f (node fit_Y x)) ^ 2
  replace l : _ ≤ 2 * mean f ^ 2 := l.trans (mul_le_mul_of_nonneg_left (sum_sq_le_sq_sum_of_nonneg H) two_pos.le)
  --> l : (fit_der 0 2 1 / ↑fit_Y * f 1) ^ 2 ≤ 2 * mean f ^ 2
  grw [← r, Y_eq] at l
  --> l : (1 / ↑1320 * f 1) ^ 2 ≤ 2 * mean f ^ 2
  exact le_of_sq_le_sq (by push_cast at l; linarith [sq_nonneg (f 1)]) (mul_nonneg (by positivity) (sum_nonneg H))

theorem mean_rule (p : Cheb.IsPoly 399 f) : mean f = ∑ i ∈ range 400, sb_get 1 3 i * f (tt_spot i) := by
  rw [p.expand (Nat.lt_add_one _)]
  --> ⊢ mean (series 0 (399 + 1) (coef (399 + 1) f)) = ∑ i ∈ range 400, sb_get 1 3 i * series 0 (399 + 1) (coef (399 + 1) f) (tt_spot i)
  simp only [mean, series, mul_sum, mul_left_comm _ (coef ..)]
  --> ⊢ ∑ i ∈ range fit_Y, ∑ x ∈ range (399 + 1), coef (399 + 1) f x * (fit_weight i * Cheb.T 0 x (fit_node fit_Y i)) = ∑ i ∈ range 400, ∑ x ∈ range (399 + 1), coef (399 + 1) f x * (sb_get 1 3 i * Cheb.T 0 x (tt_spot i))
  refine sum_comm.trans (.trans (sum_congr rfl fun k hk => ?_) sum_comm)
  --> k : ℕ;  hk : k ∈ range (399 + 1)
  --> ⊢ ∑ x ∈ range fit_Y, coef (399 + 1) f k * (fit_weight x * Cheb.T 0 k (fit_node fit_Y x)) = ∑ y ∈ range 400, coef (399 + 1) f k * (sb_get 1 3 y * Cheb.T 0 k (tt_spot y))
  rw [mem_range] at hk
  --> hk : k < 399 + 1
  have := coef_series (N := fit_Y) (k := k) (fun k => if k < 400 then fit_moment k else 0) (by rw [Y_eq]; /-> ⊢ k < 1320 -/ omega)
  --> this : coef fit_Y (series 0 fit_Y fun k => if k < 400 then fit_moment k else 0) k = if k < 400 then fit_moment k else 0
  rw [show series _ _ _ = fit_der 0 2 from funext fun y => by simp [C.der_eq, series, ← sum_filter, Y_eq, show {k ∈ range 1320 | k < 400} = range 400 by grind],
    if_pos hk, coef, fit_moment, div_mul_eq_mul_div, mul_div_assoc, mul_right_inj' (by split <;> simp), sum_div] at this
  --> this : ∑ i ∈ range fit_Y, fit_der 0 2 (node fit_Y i) * Cheb.T 0 k (node fit_Y i) / ↑fit_Y = ∑ i ∈ range 400, sb_get 1 3 i * tt_vander i k
  simp only [tt_vander, ← T_eq_cos spot_mem] at this
  --> this : … = ∑ x ∈ range 400, sb_get 1 3 x * Cheb.T 0 k (tt_spot x)
  simp only [← mul_sum, ← this, fit_weight, node_eq, div_mul_eq_mul_div]

end Cert

end

end QSK.Fit
end

section -- Train.Vec
/-! The trial vectors in the field `h`. Their inner products are the numbers `pair`. -/

namespace QSK.Train

noncomputable section

open Boson Numerics Finset MvPolynomial RealInnerProductSpace Parisi

variable (h : ℝ) (s o z g c : ℕ) (x : ℝ)

def gen (f : ℕ → ℝ) (q : P) : Fock sb_K := .toLp 2 fun σ => letI σ := Problem.sign σ; (σ ^ s * (f 0 + σ * ss h * f 1)) • Train.spin σ q

irreducible_def vec : Fock sb_K := ∑ a ∈ range 176, Cheb.T 0 (a / 2) (yy h) • gen h s (wave (a % 2) · (yy h)) (state s z 0 2 a)

irreducible_def part : Fock sb_K := ∑ i ∈ range 16, Cheb.T 0 i x • vec h s (tt_leaf s c (16 * g + i))

def mix := blend o 0 (time c x) • vec h s 0 + blend o 1 (time c x) • part h s 1 c x + blend o 2 (time c x) • part h s 2 c x

variable (B : Bath.Facts)

def trial : Trial (Bath.bath B) := letI m := ss h * ys 1 (yy h); ⟨m, h + sb_c * m, rho h + ys 0 (yy h), ys 2 (yy h), vec h 0 0⟩

def oper : Fock sb_K →ₗ[ℝ] Fock sb_K := if o = 4 then (trial h B).op else if o = 3 then (trial h B).A else .id

variable {h s o z g c x} {e e' J n z' : ℕ} {q q' : P} {σ : ℝ}

theorem trial_h : (trial h B).h = h := by simp [Trial.h, trial, Bath.c_eq]

theorem mix_eq : mix h s o c x = ∑ a ∈ range 48, co o a c x • vec h s (tt_leaf s c a) := by
  rw [sum_mul_range _ 16 3, sum_range_succ, sum_range_succ, sum_range_one, mix, part, part, smul_sum, smul_sum]
  refine congrArg₂ _ (congrArg₂ _ ?_ ?_) ?_
  --> ⊢ blend o 0 (time c x) • vec h s 0 = ∑ j ∈ range 16, co o (16 * 0 + j) c x • vec h s (tt_leaf s c (16 * 0 + j))
  · simp [sum_range_succ, co, tt_leaf]
  --> ⊢ ∑ x_1 ∈ range 16, blend o 1 (time c x) • Cheb.T 0 x_1 x • vec h s (tt_leaf s c (16 * 1 + x_1)) = ∑ j ∈ range 16, co o (16 * 1 + j) c x • vec h s (tt_leaf s c (16 * 1 + j))
  all_goals exact sum_congr rfl fun i hi => by rw [mem_range] at hi; interval_cases i <;> simp [co, mul_smul]

theorem vec_own (F : Train.Facts) : vec h 3 0 = vec h 1 0 := by
  rw [vec, vec]
  --> ⊢ ∑ a ∈ range 176, Cheb.T 0 (a / 2) (yy h) • gen h 3 (fun x => wave (a % 2) x (yy h)) (state 3 0 0 2 a) = ∑ a ∈ range 176, Cheb.T 0 (a / 2) (yy h) • gen h 1 (fun x => wave (a % 2) x (yy h)) (state 1 0 0 2 a)
  refine sum_congr rfl fun a ha => congrArg _ (PiLp.ext fun σ => ?_)
  --> a : ℕ;  ha : a ∈ range 176;  σ : Bool
  --> ⊢ (gen h 3 (fun x => wave (a % 2) x (yy h)) (state 3 0 0 2 a)).ofLp σ = (gen h 1 (fun x => wave (a % 2) x (yy h)) (state 1 0 0 2 a)).ofLp σ
  rw [(state_own F (by decide) (by grind)).1]
  --> ⊢ (gen h 3 (fun x => wave (a % 2) x (yy h)) (state 1 0 0 2 a)).ofLp σ = …
  cases σ <;> norm_num [gen, Problem.sign]

theorem coeff_spin {m} : coeff m (Train.spin σ q) = σ ^ count 2 m * coeff m q := coeff_scal

theorem spin_one : Train.spin 1 q = q := MvPolynomial.ext _ _ (by simp [coeff_spin])

local notation "𝔭" => Train.spin (-1)

theorem spin_spin : 𝔭 (𝔭 q) = q := MvPolynomial.ext _ _ (by simp [coeff_spin, ← mul_assoc, ← mul_pow])

theorem spin_ladder (k) : pderiv k (𝔭 q) = -𝔭 (pderiv k q) ∧ X k * 𝔭 q = -𝔭 (X k * q) := by
  have e m := @count_single 2 1 k m le_rfl (mem_modes.2 le_add_self)
  --> e : ∀ (m : Mono), count 2 ((fun₀ | k => 1) + m) = count 2 m + 1
  refine ⟨MvPolynomial.ext _ _ fun m => ?_, MvPolynomial.ext _ _ fun m => ?_⟩
  --> m : Fin sb_K →₀ ℕ  ⊢ coeff m ((pderiv k) (𝔭 q)) = coeff m (-𝔭 ((pderiv k) q))
  · simp [coeff_spin, coeff_pderiv, add_comm m, e, pow_succ, mul_assoc]
  --> m : Fin sb_K →₀ ℕ  ⊢ coeff m (X k * 𝔭 q) = coeff m (-𝔭 (X k * q))
  simp only [coeff_neg, coeff_spin, X, coeff_monomial_mul']
  --> ⊢ (if (fun₀ | k => 1) ≤ m then 1 * ((-1) ^ count 2 (m - fun₀ | k => 1) * coeff (m - fun₀ | k => 1) q) else 0) = -((-1) ^ count 2 m * if (fun₀ | k => 1) ≤ m then 1 * coeff (m - fun₀ | k => 1) q else 0)
  split_ifs with h
  --> h : (fun₀ | k => 1) ≤ m  ⊢ … = -((-1) ^ count 2 m * (1 * coeff (m - fun₀ | k => 1) q))
  · obtain ⟨m, rfl⟩ := exists_add_of_le h
    --> h : (fun₀ | k => 1) ≤ (fun₀ | k => 1) + m
    --> ⊢ 1 * ((-1) ^ count 2 ((fun₀ | k => 1) + m - fun₀ | k => 1) * coeff ((fun₀ | k => 1) + m - fun₀ | k => 1) q) = -((-1) ^ count 2 ((fun₀ | k => 1) + m) * (1 * coeff ((fun₀ | k => 1) + m - fun₀ | k => 1) q))
    simp [e, pow_succ]
  --> h : ¬(fun₀ | k => 1) ≤ m  ⊢ 0 = -((-1) ^ count 2 m * 0)
  · simp

theorem chan_root : chan 0 0 q = q ∧ chan 0 1 q = 𝔭 q ∧ chan 0 2 q = field (Bath.bath B).v q ∧ chan 0 3 q = number (Bath.bath B).Ω q :=
  ⟨rfl, rfl, by simp [chan, tail, modes_root, field_apply, Bath.bath, sum_add_distrib, add_comm], by simp [chan, tail, modes_root, number_apply, Bath.bath]⟩

theorem oper_gen (he : e < 2) : oper h o B (gen h s (wave e · (yy h)) q) = ∑ a ∈ range 4, gen h (s + if o = 3 then 1 else 0) (symbol s o a e · (yy h)) (chan 0 a q) := by
  have a v : field v (𝔭 q) = -𝔭 (field v q) := by simp [field_apply, spin_ladder, sum_add_distrib, add_comm]
  have b v : number v (𝔭 q) = 𝔭 (number v q) := by simp [number_apply, spin_ladder]
  have c v (q : P) : ladder 1 v q = field v q := by simp only [ladder_apply, field_apply, one_smul]
  have y := (yy_pos h).ne'
  --> y : yy h ≠ 0
  have r : rho h = (yy h)⁻¹ ∧ h + sb_c * (ss h * ys 1 (yy h)) = ss h / yy h + sb_c * (ss h * ys 1 (yy h)) := ⟨(inv_inv _).symm, by rw [ss]; /-> ⊢ h + sb_c * (h * yy h * ys 1 (yy h)) = h * yy h / yy h + sb_c * (h * yy h * ys 1 (yy h)) -/ field⟩
  have u := ss_sq h
  --> u : ss h ^ 2 = 1 - yy h ^ 2
  refine PiLp.ext fun σ => ?_
  --> σ : Bool  ⊢ ((oper h o B) …).ofLp σ = (∑ a ∈ range 4, …).ofLp σ
  simp only [sum_range_succ, sum_range_zero, zero_add, chan_root B, PiLp.add_apply, oper, symbol]
  obtain rfl | rfl | ⟨h3, h4⟩ : o = 4 ∨ o = 3 ∨ o ≠ 3 ∧ o ≠ 4 := by omega
  on_goal 3 => simp [h3, h4, gen]
  all_goals
    simp only [Nat.reduceEqDiff, if_true, if_false, Trial.op_apply, Trial.src_apply, PiLp.sub_apply, PiLp.smul_apply, Modes.ham_apply, dev_apply, lad_apply, c, trial, r, gen]
    generalize yy h = y, ss h = u at y u
    cases σ <;> simp only [Problem.sign, Bool.not_true, Bool.not_false, Bool.false_eq_true, if_true, if_false, map_smul, spin_one, spin_spin, a, b] <;>
      match_scalars <;> interval_cases e <;> simp only [wave, Nat.reduceAdd, Nat.reduceMod, Nat.reduceEqDiff, Nat.reduceLeDiff, le_refl, zero_le, if_true, if_false, pow_add, one_pow] <;>
      (have := (Even.add_self s).neg_one_pow (α := ℝ); rw [pow_add] at this; clear * - y u this; generalize (-1 : ℝ) ^ s = w at *; grobner)

theorem inner_gen {f f'} : ⟪weigh s (gen h e f q), weigh s (gen h e' f' q')⟫ = letI o := (e + e') % 2
    ss h ^ o * (∑ c ∈ range 2, 2 * (if c ≤ o then 1 else 1 - yy h ^ 2) * f c * f' ((c + o) % 2)) * form s 0 q q' := by
  have a (x y) : ⟪weigh s x, weigh s y⟫ = ∑ σ, form s 0 (x σ) (y σ) := by unfold weigh mult; /-> ⊢ ⟪(both (((basisMonomials (Fin sb_K) ℝ).constr ℝ) fun n => (monomial n) ((fun m => √(weight s 0 m)) n))) x, (both (((basisMonomials (Fin sb_K) ℝ).constr ℝ) fun n => (monomial n) ((fun m => √(weight s 0 m)) n))) y⟫ = … -/ rfl
  have b : form s 0 (𝔭 q) (𝔭 q') = form s 0 q q' := by
    refine (inner_eq_sum (s := q.support) ?_ _).trans (.trans (sum_congr rfl fun m _ => ?_) (inner_eq_sum ?_ _).symm)
    on_goal 2 => obtain h | h := neg_one_pow_eq_or ℝ (count 2 m) <;> simp [coeff_scal, coeff_spin, h]
    --> ⊢ support ((scal fun m => √(weight s 0 m)) (𝔭 q)) ⊆ support q
    all_goals intro; simp +contextual [coeff_scal, coeff_spin]
  have := neg_one_pow_eq_pow_mod_two (R := ℝ) (e + e')
  --> this : (-1) ^ (e + e') = (-1) ^ ((e + e') % 2)
  have u := ss_sq h
  --> u : ss h ^ 2 = 1 - yy h ^ 2
  rw [a, pow_add] at *
  --> this : (-1) ^ e * (-1) ^ e' = (-1) ^ ((e + e') % 2)
  --> ⊢ ∑ σ, ((form s 0) ((gen h e f q).ofLp σ)) ((gen h e' f' q').ofLp σ) = …
  obtain o | o := (e + e').mod_two_eq_zero_or_one <;> simp [gen, Problem.sign, spin_one, b, o, sum_range_succ, ← u] at this ⊢ <;>
    linear_combination (f 0 - ss h * f 1) * (f' 0 - ss h * f' 1) * form s 0 q q' * this

/-- What side `e` of job `J` does to its vector, for rule `n`. -/
def act (h J e n) := weigh (tt_field 7 J) ∘ₗ oper h (tt_oper J e n) B

theorem inner_vec (H : ∀ e < 2, 0 < tt_oper J e n) :
    ⟪act B h J 0 n (vec h (tt_field 0 J) z), act B h J 1 n (vec h (tt_field 1 J) z')⟫ = ss h ^ tt_odd J n * pair J n z z' (yy h) := by
  simp only [act, LinearMap.comp_apply, vec, map_sum, map_smul, oper_gen B (Nat.mod_lt _ two_pos), smul_sum, sum_inner]
  simp only [inner_sum, real_inner_smul_left, real_inner_smul_right, inner_gen, pair, sum_mul_range _ 4 4, mul_sum (range 4), mul_sum (range 176), sum_comm (s := range 176) (t := range 4)]
  refine sum_congr rfl fun k hk => sum_congr rfl fun l hl => sum_congr rfl fun a _ => sum_congr rfl fun b _ => ?_
  --> k : ℕ;  hk : k ∈ range 4;  l : ℕ;  hl : l ∈ range 4;  a : ℕ;  x✝¹ : a ∈ range 176;  b : ℕ
  --> x✝ : b ∈ range 176  ⊢ (long)
  rw [mem_range] at hk hl
  --> hk : k < 4;  hl : l < 4  ⊢ (long)
  have e : (4 * k + l) / 4 = k ∧ (4 * k + l) % 4 = l := by omega
  have Z e (he : e < 2) {k} (_ : k < 4) (_ : ¬k < tt_field (2 + e) J) s f c y : symbol s (tt_oper J e n) k f c y = 0 := by
    have := H e he
    --> this : 0 < tt_oper J e n
    have : tt_oper J e n ≤ _ := min_le_left ..
    --> this : tt_oper J e n ≤ tt_field (2 + e) J
    unfold symbol; split_ifs <;> first | omega | rfl
  rw [add_add_add_comm, ← add_assoc, ← tt_odd]
  simp only [kern, gram, ray, tt_active, e, show ∀ k, tt_cls 0 k 2 = 2 from fun _ => rfl]
  by_cases x : k < tt_field 2 J
  --> x : k < tt_field 2 J  ⊢ (long)
  by_cases y : l < tt_field 3 J
  --> y : l < tt_field 3 J  ⊢ (long)
  · rw [if_pos (And.intro x y)]; ring
  --> y : ¬l < tt_field 3 J  ⊢ (long)
  · simp [y, Z 1 one_lt_two hl y]
  --> x : ¬k < tt_field 2 J  ⊢ (long)
  · simp [x, Z 0 two_pos hk x]

theorem coeff_state {j a} (hj : j < 68) : coeff 0 (state s z j 2 a) = ∑ b ∈ range 3072, tt_core s j 2 a 2 b * coeff 0 (state s z (j + 1) 2 b) := by
  rw [state, if_pos hj, coeff_sum, sum_eq_single_of_mem 2 (by decide) fun B _ n => ?_] <;> rw [coeff_sum]
  --> ⊢ ∑ x ∈ range 3072, coeff 0 (tt_core s j 2 a 2 x • (lift j (2 - 2)) (state s z (j + 1) 2 x)) = …
  · simp [lift, show power j 0 = 0 from Finsupp.ext fun _ => ite_self _]
  --> B : ℕ;  x✝ : B ∈ range 48;  n : B ≠ 2
  --> ⊢ ∑ x ∈ range 3072, coeff 0 (tt_core s j 2 a B x • (lift j (2 - B)) (state s z (j + 1) B x)) = 0
  refine sum_eq_zero fun b _ => smul_eq_zero_of_right _ (notMem_support_iff.1 fun h => n ?_)
  --> b : ℕ;  x✝ : b ∈ range 3072
  --> h : 0 ∈ support (AddMonoidAlgebra.ofCoeff (AddMonoidAlgebra.coeffEquiv.1 ((lift j (2 - B)) (state s z (j + 1) B b))))
  --> ⊢ B = 2
  obtain ⟨m, h, e⟩ := support_mul h
  --> m : Fin sb_K →₀ ℕ;  h : m ∈ support (state s z (j + 1) B b);  e : power j (2 - B) + m = 0
  simpa [(add_eq_zero.1 e).2, count] using (state_mem h).1.symm

theorem norm_sub_vac {α} (e : α = ∑ a ∈ range 88, 2 * coeff 0 (state 0 0 0 2 (2 * a))) : ‖weigh 1 (vec 0 0 0 - α • vac 1 1)‖ ^ 2 = ‖weigh 1 (vec 0 0 0)‖ ^ 2 - 2 * weight 1 0 0 * α ^ 2 := by
  have a x : ⟪weigh 1 x, weigh 1 (vac 1 1)⟫ = weight 1 0 0 * (coeff 0 (x true) + coeff 0 (x false)) := by
    rw [real_inner_comm, weigh, mult_symm, inner_vac]
    --> ⊢ 1 * (ent (true, 0)) ((mult fun m => √(weight 1 0 m)) ((mult fun m => √(weight 1 0 m)) x)) + 1 * (ent (false, 0)) ((mult fun m => √(weight 1 0 m)) ((mult fun m => √(weight 1 0 m)) x)) = …
    simp only [ent_mult, one_mul, ← mul_assoc, Real.mul_self_sqrt (zero_le_one.trans one_le_weight), mul_add]; /-> ⊢ weight 1 0 0 * (ent (true, 0)) x + weight 1 0 0 * (ent (false, 0)) x = weight 1 0 0 * coeff 0 (x.ofLp true) + weight 1 0 0 * coeff 0 (x.ofLp false) -/ rfl
  have b σ : coeff 0 (vec 0 0 0 σ) = α := by
    rw [vec, e, WithLp.ofLp_sum, Finset.sum_apply, coeff_sum, sum_mul_range _ 2 88]
    --> ⊢ ∑ i ∈ range 88, ∑ j ∈ range 2, coeff 0 ((Cheb.T 0 ((2 * i + j) / 2) (yy 0) • gen 0 0 (fun x => wave ((2 * i + j) % 2) x (yy 0)) (state 0 0 0 2 (2 * i + j))).ofLp σ) = ∑ a ∈ range 88, 2 * coeff 0 (state 0 0 0 2 (2 * a))
    exact sum_congr rfl fun _ _ => by norm_num [sum_range_succ, gen, ss, yy, rho, wave, coeff_spin, count, Cheb.T, Problem.sign]
  rw [map_sub, map_smul, norm_sub_sq_real, ← real_inner_self_eq_norm_sq (_ • _)]
  --> ⊢ ‖(weigh 1) (vec 0 0 0)‖ ^ 2 - 2 * ⟪(weigh 1) (vec 0 0 0), α • (weigh 1) (vac 1 1)⟫ + ⟪α • (weigh 1) (vac 1 1), α • (weigh 1) (vac 1 1)⟫ = …
  simp only [real_inner_smul_left, real_inner_smul_right, a, b]
  --> ⊢ ‖(weigh 1) (vec 0 0 0)‖ ^ 2 - 2 * (α * (weight 1 0 0 * (α + α))) + α * (α * (weight 1 0 0 * (coeff 0 ((vac 1 1).ofLp true) + coeff 0 ((vac 1 1).ofLp false)))) = …
  simp [vac]; /-> ⊢ … + α * (α * (weight 1 0 0 * (1 + 1))) = … -/ ring

theorem le_weight : 8000 ≤ weight 1 0 0 := by
  have := le_subsets 0
  --> this : ∑ k, gain (fun x => sb_par 3 ↑x) tt_harm 0 k + 1000 ≤ Modes.subsets (Finsupp.degree 0) * weight 1 0 0
  norm_num [gain, (harmonic 0 0).1, Modes.subsets] at this
  --> this : 1000 ≤ 1 / 8 * weight 1 0 0
  linarith

end

end QSK.Train
end

section -- Fit.Point
/-! In every field, the trial state `Fits` and the trial responses are `Answers`. -/

namespace QSK.Fit.Cert

noncomputable section

open Numerics Finset Parisi Train Boson RealInnerProductSpace

variable (C : Cert) {J n c e : ℕ} {x ω : ℝ} (h : ℝ)

abbrev trial := Train.trial h C.B

def resp (c : ℕ) (x : ℝ) : Resp sb_K := ⟨(C.trial h).op (vec h 1 0), vec h 1 0, part h 1 1 c x, part h 1 2 c x, part h 2 2 c x, factor 1 c x (yy h)⟩

def leaf (J n) := ⟪act C.B h J 0 n (vec h (tt_field 0 J) 0), act C.B h J 1 n (vec h (tt_field 1 J) 0)⟫

def root (J i n c x) := ⟪act C.B h J 0 n (mix h (tt_field 0 J) (tt_field 4 J + i) c x), act C.B h J 1 n (mix h (tt_field 1 J) (tt_field 5 J + i) c x)⟫

theorem trial_eq : (C.trial h).ψ = vec h 0 0 ∧ (C.trial h).γ = fit_gam (yy h) := ⟨rfl, rfl⟩

/-- Says what the jobs compute. -/
macro "jobs" C:term:max l:(Lean.Parser.Tactic.location)? : tactic => `(tactic|
  simp only [leaf, root, act, oper, tt_odd, tt_oper, tt_field, mix, blend, resp, Resp.re, trial_eq, weigh_plain, vec_own (Cert.T $C), show time = fit_time from rfl, LinearMap.comp_apply, LinearMap.id_apply,
    real_inner_self_eq_norm_sq, Nat.reducePow, Nat.reduceDiv, Nat.reduceMod, Nat.reduceAdd, Nat.reduceSub, Nat.reduceMul, Nat.reduceEqDiff, Nat.reduceLT, Nat.reduceLeDiff, Nat.min_def, le_refl, reduceIte,
    true_or, false_or, one_smul, zero_smul, add_zero, zero_add, pow_zero, one_mul] $(l)?)

theorem leaf_eq (J n) (H : J < 14 ∧ tt_field 6 J = 0 ∧ n < tt_rules J := by decide) : C.leaf h J n = ss h ^ tt_odd J n * pair J n 0 0 (yy h) ∧
    pair J n 0 0 (yy h) - fit_Q J 0 n (yy h) ≤ 1e-39 ∧ fit_Q J 0 n (yy h) - pair J n 0 0 (yy h) ≤ 1e-39 :=
  ⟨inner_vec _ ((by decide +kernel : ∀ J < 14, ∀ n < tt_rules J, ∀ e < 2, 0 < tt_oper J e n) J H.1 n H.2.2), by
    --> ⊢ pair J n 0 0 (yy h) - fit_Q J 0 n (yy h) ≤ 1e-39 ∧ fit_Q J 0 n (yy h) - pair J n 0 0 (yy h) ≤ 1e-39
    simpa only [miss, truth, H, if_true, abs_sub_le_iff, fit_Q] using miss_le (g := 0) C.T H.1 (yy_mem h) (by simp [tt_groups, H]) H.2.2⟩

theorem small : (C.trial h).Fits (weigh 1) ∧ ‖vec h 1 0‖ ≤ 1 ∧ |fit_offset (yy h)| ≤ 2e-24 ∧ C.leaf h 4 1 ^ 2 ≤ fit_Q 4 0 1 (yy h) ^ 2 + 1e-50 := by
  have y e (he : e < 10) := abs_le.1 (C.ytest e (yy_mem h))
  --> y : ∀ e < 10, -1 ≤ fit_ytest e (yy h) ∧ fit_ytest e (yy h) ≤ 1
  have l := And.intro (C.leaf_eq h 0 0) <| And.intro (C.leaf_eq h 0 2) <| And.intro (C.leaf_eq h 4 0) <| And.intro (C.leaf_eq h 4 2) (C.leaf_eq h 12 2)
  obtain ⟨e, b⟩ := C.leaf_eq h 4 1
  --> e : C.leaf h 4 1 = ss h ^ tt_odd 4 1 * pair 4 1 0 0 (yy h)
  --> b : pair 4 1 0 0 (yy h) - fit_Q 4 0 1 (yy h) ≤ 1e-39 ∧ fit_Q 4 0 1 (yy h) - pair 4 1 0 0 (yy h) ≤ 1e-39
  replace b : |C.leaf h 4 1| ≤ |fit_Q 4 0 1 (yy h)| + 1e-39 := by grw [e, abs_mul, abs_pow, abs_ss_le, ← abs_sub_le_iff.2 b, ← abs_add_le]; /-> ⊢ 1 ^ tt_odd 4 1 * |pair 4 1 0 0 (yy h)| ≤ |fit_Q 4 0 1 (yy h) + (pair 4 1 0 0 (yy h) - fit_Q 4 0 1 (yy h))| -/ simp
  simp only [Nat.forall_lt_succ_right, fit_ytest, Nat.reduceAdd, Nat.reduceLT, Nat.reduceEqDiff, reduceIte] at y
  jobs C at l b ⊢
  --> b : |⟪vec h 0 0, (Train.trial h ⋯).A (vec h 0 0)⟫| ≤ |fit_Q 4 0 1 (yy h)| + 1e-39
  --> ⊢ (C.trial h).Fits (weigh 1) ∧ ‖vec h 1 0‖ ≤ 1 ∧ |fit_offset (yy h)| ≤ 2e-24 ∧ ⟪vec h 0 0, (Train.trial h ⋯).A (vec h 0 0)⟫ ^ 2 ≤ fit_Q 4 0 1 (yy h) ^ 2 + 1e-50
  casesm* _ ∧ _
  --> left✝²⁰ : -1 ≤ fit_gam (yy h) / 0.689;  right✝¹⁴ : fit_gam (yy h) / 0.689 ≤ 1
  --> left✝¹⁹ : ‖(weigh 1) ((Train.trial h ⋯).op (vec h 0 0))‖ ^ 2 = pair 0 0 0 0 (yy h)
  --> left✝¹⁸ : -1 ≤ fit_S 2 (yy h) - 1;  right✝¹³ : fit_S 2 (yy h) - 1 ≤ 1
  --> left✝¹⁷ : pair 0 0 0 0 (yy h) - fit_Q 0 0 0 (yy h) ≤ 1e-39
  --> right✝¹² : fit_Q 0 0 0 (yy h) - pair 0 0 0 0 (yy h) ≤ 1e-39
  --> left✝¹⁶ : ‖(weigh 1) (vec h 0 0)‖ ^ 2 = pair 0 2 0 0 (yy h)
  --> left✝¹⁵ : -1 ≤ (1 - yy h ^ 2) * fit_S 1 (yy h) * (2 - yy h ^ 2 * fit_S 1 (yy h))
  --> right✝¹¹ : (1 - yy h ^ 2) * fit_S 1 (yy h) * (2 - yy h ^ 2 * fit_S 1 (yy h)) ≤ 1
  --> left✝¹⁴ : pair 0 2 0 0 (yy h) - fit_Q 0 0 2 (yy h) ≤ 1e-39
  --> right✝¹⁰ : fit_Q 0 0 2 (yy h) - pair 0 2 0 0 (yy h) ≤ 1e-39
  --> left✝¹³ : ⟪vec h 0 0, (Train.trial h ⋯).op (vec h 0 0)⟫ = pair 4 0 0 0 (yy h)
  --> left✝¹² : -1 ≤ fit_offset (yy h) * 500000000000000000000000
  --> right✝⁹ : fit_offset (yy h) * 500000000000000000000000 ≤ 1
  --> left✝¹¹ : pair 4 0 0 0 (yy h) - fit_Q 4 0 0 (yy h) ≤ 1e-39
  --> right✝⁸ : fit_Q 4 0 0 (yy h) - pair 4 0 0 0 (yy h) ≤ 1e-39
  --> left✝¹⁰ : ‖vec h 0 0‖ ^ 2 = pair 4 2 0 0 (yy h);  left✝⁹ : ‖vec h 1 0‖ ^ 2 = pair 12 2 0 0 (yy h)
  --> left✝⁸ : -1 ≤ fit_Q 12 0 2 (yy h) * 2;  right✝⁷ : fit_Q 12 0 2 (yy h) * 2 ≤ 1
  --> left✝⁷ : pair 4 2 0 0 (yy h) - fit_Q 4 0 2 (yy h) ≤ 1e-39
  --> right✝⁶ : fit_Q 4 0 2 (yy h) - pair 4 2 0 0 (yy h) ≤ 1e-39
  --> left✝⁶ : pair 12 2 0 0 (yy h) - fit_Q 12 0 2 (yy h) ≤ 1e-39
  --> right✝⁵ : fit_Q 12 0 2 (yy h) - pair 12 2 0 0 (yy h) ≤ 1e-39
  --> left✝⁵ : -1 ≤ (fit_Q 4 0 2 (yy h) - 1) * 10100000000000000
  --> right✝⁴ : (fit_Q 4 0 2 (yy h) - 1) * 10100000000000000 ≤ 1
  --> left✝⁴ : -1 ≤ fit_Q 4 0 1 (yy h) * 2000000000000.0
  --> right✝³ : fit_Q 4 0 1 (yy h) * 2000000000000.0 ≤ 1
  --> left✝³ : -1 ≤ fit_Q 4 0 0 (yy h) * 101000000000000000000000000
  --> right✝² : fit_Q 4 0 0 (yy h) * 101000000000000000000000000 ≤ 1
  --> left✝¹ : -1 ≤ fit_Q 0 0 2 (yy h) / 9999;  right✝¹ : fit_Q 0 0 2 (yy h) / 9999 ≤ 1
  --> left✝ : -1 ≤ fit_Q 0 0 0 (yy h) * 670000000000000000000000000
  --> right✝ : fit_Q 0 0 0 (yy h) * 670000000000000000000000000 ≤ 1
  have q : |fit_Q 4 0 1 (yy h)| ≤ 5e-13 := abs_le.2 ⟨by linarith, by linarith⟩
  have y0 := yy_pos h
  --> y0 : 0 < yy h
  refine ⟨⟨rfl, weak _, le_weigh _, (sq_le_one_iff_abs_le_one _).1 ?_, ⟨mul_nonneg (by positivity) (show 0 ≤ fit_S .. by linarith), (div_le_one (by positivity)).1 ‹fit_gam _ / _ ≤ _›⟩, ?_, ?_, ?_, b.trans ?_, ?_⟩,
    le_of_sq_le_sq ?_ zero_le_one, ?_, (sq_le_of_abs b).trans (by linarith only [q, sq_abs (fit_Q 4 0 1 (yy h))])⟩
  --> ⊢ (C.trial h).m ^ 2 ≤ 1
  · change (ss h * (1 - _ * fit_S 1 _)) ^ 2 ≤ 1
    --> ⊢ (ss h * (1 - yy h ^ 2 * fit_S 1 (yy h))) ^ 2 ≤ 1
    rw [mul_pow, ss_sq]
    --> ⊢ (1 - yy h ^ 2) * (1 - yy h ^ 2 * fit_S 1 (yy h)) ^ 2 ≤ 1
    linear_combination yy h ^ 2 * ‹-1 ≤ (1 - yy h ^ 2) * _ * _›
  --> ⊢ ‖(weigh 1) ((C.trial h).op (C.trial h).ψ)‖ ^ 2 ≤ 15e-28
  all_goals (try simp only [trial_eq, abs_le]); and_intros <;> linarith

theorem fits : (C.trial h).Fits (weigh 1) := (C.small h).1

include C in
theorem flaws (hc : c < 23) (hx : x ∈ Set.Icc 0 1) : (factor 0 c x (yy h) * (1 - fit_gam (yy h) * fit_hat c x) ^ 2 - 1) ^ 2 ≤ fit_sup 0 c (yy h) / 1000000 ∧ factor 1 c x (yy h) ^ 2 ≤ 5 := by
  have a := @flaw_le 0 c x (yy h) hx
  --> a : fit_flaw 0 (factor 0 c x (yy h)) (fit_gam (yy h) * fit_hat c x) ^ 2 ≤ fit_sup 0 c (yy h)
  have b := le_of_abs_le ((sq_le_one_iff_abs_le_one _).1 ((flaw_le hx).trans (C.sup_le one_lt_two hc h)))
  --> b : fit_flaw 1 (factor 1 c x (yy h)) (fit_gam (yy h) * fit_hat c x) ≤ 1
  simp only [fit_flaw, one_ne_zero, reduceIte] at a b
  --> a : (1000 * (factor 0 c x (yy h) * (1 - fit_gam (yy h) * fit_hat c x) ^ 2 - 1)) ^ 2 ≤ fit_sup 0 c (yy h)
  --> b : factor 1 c x (yy h) ^ 2 / 5 ≤ 1
  constructor <;> linarith only [a, b]

theorem abs_le_of_flaw {N g} (g0 : -1e-3 ≤ g) (g1 : g ≤ 0.86) (H : |N * (1 - (C.trial h).γ * g) ^ 2 - 1| ≤ 1e-3) : |N| * (0.999 - 0.689 * g) ^ 2 ≤ 1.001 ∧ |N| ≤ 6.1 := by
  obtain ⟨a, b⟩ := (C.fits h).γ
  --> a : 0 ≤ (C.trial h).γ;  b : (C.trial h).γ ≤ 0.689
  have l : 0.406 ≤ 0.999 - 0.689 * g := by linarith only [g1]
  grw [← abs_sub_abs_le_abs_sub, abs_mul, abs_sq, abs_one, ← show 0.999 - 0.689 * g ≤ 1 - _ by linarith only [a, mul_le_mul_of_nonneg_left g0 (sub_nonneg.2 b)]] at H
  --> H : |N| * (0.999 - 0.689 * g) ^ 2 - 1 ≤ 1e-3
  refine ⟨by linarith only [H], ?_⟩
  --> ⊢ |N| ≤ 6.1
  grw [← l] at H
  --> H : |N| * 0.406 ^ 2 - 1 ≤ 1e-3
  linarith only [H]

theorem answers (hc : c < 23) (hx : x ∈ Set.Icc 0 1) (ω0 : 0 ≤ ω) (e : fall ω = 1 - fit_time c x) :
    (C.trial h).Answers (C.resp h c x) ω (fit_time c x) (fit_p c) (fit_q c) (fit_D c sb_K x) (factor 0 c x (yy h)) (fit_Theta c x) := by
  obtain ⟨⟨N, l⟩, d, Θ, near, β0, β1⟩ := C.flaws h hc hx, C.check 3 hc hx, le_of_abs_le (C.check 2 hc hx), C.hat_near hc hx ω0 e, e ▸ fall_pos ω0, e ▸ fall_le_one ω0
  --> d : |fit_check 3 c x (fit_error c x) (fit_drift c x)| ≤ 1
  --> Θ : fit_check 2 c x (fit_error c x) (fit_drift c x) ≤ 1
  --> near : |(Bath.bath ⋯).hat ω / (1 - fit_time c x) - fit_D c sb_K x| ≤ 3e-24;  β0 : 0 < 1 - fit_time c x
  --> β1 : 1 - fit_time c x ≤ 1
  --> N : (factor 0 c x (yy h) * (1 - fit_gam (yy h) * fit_hat c x) ^ 2 - 1) ^ 2 ≤ fit_sup 0 c (yy h) / 1000000
  --> l : factor 1 c x (yy h) ^ 2 ≤ 5
  simp (disch := positivity) only [fit_check, Nat.reduceLT, Nat.reduceEqDiff, reduceIte, abs_div, abs_of_pos, div_le_one] at d Θ
  --> d : |fit_D c sb_K x| ≤ 0.86;  Θ : 2.001 - fit_Theta c x * (0.999 - 0.689 * fit_hat c x) ^ 2 ≤ 1
  grw [C.sup_le two_pos hc] at N
  --> N : (factor 0 c x (yy h) * (1 - fit_gam (yy h) * fit_hat c x) ^ 2 - 1) ^ 2 ≤ 1 / 1000000
  replace N := abs_le_of_sq_le_sq (b := 1e-3) (N.trans (by norm_num)) (by positivity)
  --> N : |factor 0 c x (yy h) * (1 - fit_gam (yy h) * fit_hat c x) ^ 2 - 1| ≤ 1e-3
  have g1 : fit_hat c x ≤ 0.86 := le_of_abs_le ((abs_mul_le ((abs_of_pos β0).trans_le β1) d).trans_eq (one_mul _))
  have g0 : 0 ≤ (Bath.bath C.B).hat ω := mul_nonneg two_pos.le (sum_nonneg fun k _ => by have := (Bath.bath C.B).ω_pos k; /-> k : Fin sb_K;  x✝ : k ∈ univ;  this : 0 < (Bath.bath ⋯).ω k  ⊢ 0 ≤ (Bath.bath ⋯).g k ^ 2 * ((Bath.bath ⋯).ω k / ((Bath.bath ⋯).ω k ^ 2 + ω ^ 2)) -/ positivity)
  obtain ⟨a, b⟩ := C.abs_le_of_flaw h (by rw [fit_hat]; nlinarith only [le_of_abs_le near, div_nonneg g0 β0.le, β0, β1]) g1 N
  --> a : |factor 0 c x (yy h)| * (0.999 - 0.689 * fit_hat c x) ^ 2 ≤ 1.001
  --> b : |factor 0 c x (yy h)| ≤ 6.1
  have p : 0 < (0.999 - 0.689 * fit_hat c x) ^ 2 := pow_pos (by linarith only [g1]) 2
  refine ⟨ω0, e, (C.F.2.2.2.2.1 c hc).1, (C.small h).2.1, abs_le_of_sq_le_sq (l.trans (by norm_num)) (by positivity), d, near, N,
    le_of_mul_le_mul_right ?_ p, le_min (le_of_mul_le_mul_right (by linarith only [a, Θ]) p) b⟩
  --> ⊢ 0.39 * (0.999 - 0.689 * fit_hat c x) ^ 2 ≤ fit_Theta c x * (0.999 - 0.689 * fit_hat c x) ^ 2
  nlinarith only [Θ, g1, show _ ≤ fit_hat c x from neg_le_of_abs_le (abs_mul_le ((abs_of_pos β0).trans_le β1) d)]

theorem close (hc : c < 23) (hx : x ∈ Set.Icc 0 1) (ω0 : 0 ≤ ω) (e : fall ω = 1 - fit_time c x) : type_of% ((C.fits h).close (C.answers h hc hx ω0 e) ((C.trial h).val (C.resp h c x) (fit_time c x))) :=
  (C.fits h).close (C.answers h hc hx ω0 e) _

/-- The error of the static response. -/
def still := 6.1 * ((C.trial h).err (weigh 1) (C.resp h 0 0) 0 (fit_p 0) (fit_q 0) + |(C.trial h).val (C.resp h 0 0) 0 - (fit_chi (yy h) * (1 - fit_gam (yy h) * sb_c) ^ 2 + fit_gam (yy h) ^ 2 * sb_c)|) +
  6.5 * |‖vec h 0 0‖ ^ 2 - 1|

theorem hat_zero : (Bath.bath C.B).hat 0 = (Bath.bath C.B).c := by
  rw [Modes.c, ← dotProduct, ← Modes.O_δ, ← Modes.O_g, Modes.O_dot]
  --> ⊢ (Bath.bath ⋯).hat 0 = 2 * (Bath.bath ⋯).δ ⬝ᵥ (Bath.bath ⋯).g
  exact congrArg _ (sum_congr rfl fun k _ => by have := (Bath.bath C.B).ω_pos k; rw [Modes.δ, Pi.div_apply]; /-> k : Fin sb_K;  x✝ : k ∈ univ;  this : 0 < (Bath.bath ⋯).ω k  ⊢ (Bath.bath ⋯).g k ^ 2 * ((Bath.bath ⋯).ω k / ((Bath.bath ⋯).ω k ^ 2 + 0 ^ 2)) = (Bath.bath ⋯).g k / (Bath.bath ⋯).ω k * (Bath.bath ⋯).g k -/ field)

theorem close_zero : (C.trial h).Close 0 (fit_chi (yy h)) (C.still h) := by
  obtain ⟨A, ⟨c0, c1, -⟩, -, γ⟩ := C.answers h (c := 0) (by decide) unitInterval.zero_mem le_rfl (by simp [fall_zero, fit_time, C.F.1.1]), Bath.sizes C.B, (C.fits h).γ
  --> A : (C.trial h).Answers (C.resp h 0 0) 0 (fit_time 0 0) (fit_p 0) (fit_q 0) (fit_D 0 sb_K 0) (factor 0 0 0 (yy h)) (fit_Theta 0 0)
  --> c0 : 0.857 ≤ sb_c;  c1 : sb_c ≤ 0.858;  γ : (C.trial h).γ ≤ 0.689
  have p : 0 < 1 - (C.trial h).γ * sb_c := by nlinarith only [c0, c1, γ]
  have N : |((1 - (C.trial h).γ * sb_c) ^ 2)⁻¹ * (1 - (C.trial h).γ * ((1 - 0) * sb_c)) ^ 2 - 1| ≤ 1e-3 := by norm_num [p.ne']
  have := (C.fits h).close (Θ := 6.1) ⟨le_rfl, by simp [fall_zero], A.pq, A.x, A.l, abs_le.2 ⟨by linarith, by linarith⟩, by norm_num [C.hat_zero, Bath.c_eq], N, by norm_num,
    by simpa using (C.abs_le_of_flaw h (by linarith) (by linarith) N).2⟩ (fit_chi (yy h) * (1 - fit_gam (yy h) * sb_c) ^ 2 + fit_gam (yy h) ^ 2 * sb_c)
  simp only [trial_eq] at p this
  --> p : 0 < 1 - fit_gam (yy h) * sb_c
  simpa [still, p.ne', inv_mul_eq_div] using this

theorem offset_eq : (C.trial h).offset = -((sol C.P).E h + fit_offset (yy h)) := by
  simp [Trial.offset, Train.trial, Bath.c_eq, sol_E, fit_offset, C.der_eq, ys, fit_S, ← ss_sq]; /-> ⊢ sb_c * (ss h * (1 - yy h ^ 2 * tt_ser 1 1 100 (yy h))) ^ 2 / 2 - (rho h + tt_ser 1 0 100 (yy h)) = sb_c * ss h ^ 2 * (1 - yy h ^ 2 * tt_ser 1 1 100 (yy h)) ^ 2 / 2 - tt_ser 1 0 100 (yy h) + -rho h -/ ring

theorem amp_eq {a} (hn : n ≤ 68) : fit_amp n a = (state 0 0 (68 - n) 2 a).coeff 0 := by
  induction n generalizing a with rw [fit_amp]
  --> hn : 0 ≤ 68
  --> ⊢ (if 0 = 0 then if a = 0 then 1 else 0 else if tt_len 0 (68 - 0) 2 (a / 12) (68 - 0 + 1) 2 = 0 then 0 else ∑ k ∈ range 3072, tt_core 0 (68 - 0) 2 a 2 k * fit_amp (0 - 1) k) = MvPolynomial.coeff 0 (state 0 0 (68 - 0) 2 a)
  | zero => rw [state]; /-> ⊢ … = MvPolynomial.coeff 0 (if 68 - 0 < 68 then ∑ B ∈ range 48, ∑ b ∈ range 3072, tt_core 0 (68 - 0) 2 a B b • (lift (68 - 0) (2 - B)) (state 0 0 (68 - 0 + 1) B b) else if 2 = 2 ∧ a = 0 then 1 else 0) -/ simp [apply_ite (MvPolynomial.coeff 0)]
  | succ n ih =>
    --> ih : ∀ {a : ℕ}, n ≤ 68 → fit_amp n a = MvPolynomial.coeff 0 (state 0 0 (68 - n) 2 a);  hn : n + 1 ≤ 68
    --> ⊢ (if n + 1 = 0 then if a = 0 then 1 else 0 else if tt_len 0 (68 - (n + 1)) 2 (a / 12) (68 - (n + 1) + 1) 2 = 0 then 0 else ∑ k ∈ range 3072, tt_core 0 (68 - (n + 1)) 2 a 2 k * fit_amp (n + 1 - 1) k) = MvPolynomial.coeff 0 (state 0 0 (68 - (n + 1)) 2 a)
    rw [coeff_state (by omega), if_neg n.succ_ne_zero]
    --> ⊢ (if … then 0 else …) = ∑ b ∈ range 3072, tt_core 0 (68 - (n + 1)) 2 a 2 b * MvPolynomial.coeff 0 (state 0 0 (68 - (n + 1) + 1) 2 b)
    split_ifs with h
    --> h : tt_len 0 (68 - (n + 1)) 2 (a / 12) (68 - (n + 1) + 1) 2 = 0
    --> ⊢ 0 = ∑ b ∈ range 3072, tt_core 0 (68 - (n + 1)) 2 a 2 b * MvPolynomial.coeff 0 (state 0 0 (68 - (n + 1) + 1) 2 b)
    · have e x : tt_within 0 (68 - (n + 1)) 2 (a / 12) (68 - (n + 1) + 1) 2 x = 0 := by_contra fun e => by have := within_ne e; /-> x : ℕ;  e : ¬tt_within 0 (68 - (n + 1)) 2 (a / 12) (68 - (n + 1) + 1) 2 x = 0;  this : tt_lo 0 (68 - (n + 1)) 2 (a / 12) (68 - (n + 1) + 1) 2 ≤ x ∧ x < tt_lo 0 (68 - (n + 1)) 2 (a / 12) (68 - (n + 1) + 1) 2 + tt_len 0 (68 - (n + 1)) 2 (a / 12) (68 - (n + 1) + 1) 2  ⊢ False -/ omega
      simp only [tt_core, tt_live, e, zero_mul, ite_self, if_true, sum_const_zero]
    --> h : ¬tt_len 0 (68 - (n + 1)) 2 (a / 12) (68 - (n + 1) + 1) 2 = 0
    --> ⊢ ∑ k ∈ range 3072, tt_core 0 (68 - (n + 1)) 2 a 2 k * fit_amp (n + 1 - 1) k = ∑ b ∈ range 3072, tt_core 0 (68 - (n + 1)) 2 a 2 b * MvPolynomial.coeff 0 (state 0 0 (68 - (n + 1) + 1) 2 b)
    · simp only [n.add_sub_cancel, ih (by omega), show 68 - (n + 1) + 1 = 68 - n by omega]

theorem yy_zero : yy 0 = 1 := by simp [yy, rho]

theorem firm_of (H : C.still 0 ≤ 1e-9) : (C.trial h).Firm := by
  have := fun e => (@poly_ys e).continuous
  --> this : ∀ (e : ℕ), Continuous (ys e)
  obtain ⟨α, s, r, χ⟩ := C.F.2.2.2.2.2.2.2.2.2.1
  --> α : 0.68 ≤ fit_alpha;  s : fit_Q 0 0 2 1 - 16000 * fit_alpha ^ 2 ≤ 440;  r : fit_Q 0 0 0 1 ≤ 9e-29
  --> χ : fit_chi 1 ≤ 1.6780199
  refine firm_family ?_ ?_ ?_ C.fits ((C.fits 0).firm (α := fit_alpha) (by simp [Train.trial, ss]) (by simp [Train.trial, ss]) ?_ (C.close_zero 0) (by rw [yy_zero]; linarith only [H, χ])) h
  --> ⊢ Continuous fun x => (C.trial x).m
  iterate 3 simp only [Train.trial]; fun_prop
  --> ⊢ 7500 * ‖(C.trial 0).op (C.trial 0).ψ‖ < (|fit_alpha| - 293e-4 * ‖(weigh 1) ((C.trial 0).ψ - fit_alpha • vac 1 1)‖) * (Bath.bath ⋯).κ
  have l := And.intro (C.leaf_eq 0 0 0) (C.leaf_eq 0 0 2)
  --> l : (C.leaf 0 0 0 = ss 0 ^ tt_odd 0 0 * pair 0 0 0 0 (yy 0) ∧ pair 0 0 0 0 (yy 0) - fit_Q 0 0 0 (yy 0) ≤ 1e-39 ∧ fit_Q 0 0 0 (yy 0) - pair 0 0 0 0 (yy 0) ≤ 1e-39) ∧ C.leaf 0 0 2 = ss 0 ^ tt_odd 0 2 * pair 0 2 0 0 (yy 0) ∧ pair 0 2 0 0 (yy 0) - fit_Q 0 0 2 (yy 0) ≤ 1e-39 ∧ fit_Q 0 0 2 (yy 0) - pair 0 2 0 0 (yy 0) ≤ 1e-39
  have e := @norm_sub_vac fit_alpha (by simp only [fit_alpha, amp_eq le_rfl])
  --> e : ‖(weigh 1) (vec 0 0 0 - fit_alpha • vac 1 1)‖ ^ 2 = ‖(weigh 1) (vec 0 0 0)‖ ^ 2 - 2 * weight 1 0 0 * fit_alpha ^ 2
  jobs C at l ⊢
  --> l : (‖(weigh 1) ((Train.trial 0 ⋯).op (vec 0 0 0))‖ ^ 2 = pair 0 0 0 0 (yy 0) ∧ …) ∧ ‖(weigh 1) (vec 0 0 0)‖ ^ 2 = pair 0 2 0 0 (yy 0) ∧ …
  --> ⊢ 7500 * ‖(C.trial 0).op (vec 0 0 0)‖ < (|fit_alpha| - 293e-4 * ‖(weigh 1) (vec 0 0 0 - fit_alpha • vac 1 1)‖) * (Bath.bath ⋯).κ
  rw [yy_zero] at l
  --> l : (… = pair 0 0 0 0 1 ∧ pair 0 0 0 0 1 - fit_Q 0 0 0 1 ≤ 1e-39 ∧ fit_Q 0 0 0 1 - pair 0 0 0 0 1 ≤ 1e-39) ∧ ‖(weigh 1) (vec 0 0 0)‖ ^ 2 = pair 0 2 0 0 1 ∧ pair 0 2 0 0 1 - fit_Q 0 0 2 1 ≤ 1e-39 ∧ fit_Q 0 0 2 1 - pair 0 2 0 0 1 ≤ 1e-39
  obtain ⟨⟨_, _, -⟩, _, _, -⟩ := l
  --> left✝³ : ‖(weigh 1) ((Train.trial 0 ⋯).op (vec 0 0 0))‖ ^ 2 = pair 0 0 0 0 1
  --> left✝² : pair 0 0 0 0 1 - fit_Q 0 0 0 1 ≤ 1e-39
  --> left✝¹ : ‖(weigh 1) (vec 0 0 0)‖ ^ 2 = pair 0 2 0 0 1;  left✝ : pair 0 2 0 0 1 - fit_Q 0 0 2 1 ≤ 1e-39
  grw [(C.fits 0).κ, (le_weigh C.B (Trial.op _ _)).1, ← le_abs_self, ← α, le_of_sq_le_sq (a := ‖weigh 1 (_ - _)‖) (b := 21) ?_ ?_, le_of_sq_le_sq (a := ‖weigh 1 _‖) (b := 1e-14) (by linarith) ?_]
  --> ⊢ 7500 * 1e-14 < (0.68 - 293e-4 * 21) * 125e-11
  any_goals norm_num1
  --> ⊢ ‖(weigh 1) (vec 0 0 0 - fit_alpha • vac 1 1)‖ ^ 2 ≤ 441
  linarith [mul_le_mul_of_nonneg_right le_weight (sq_nonneg fit_alpha)]

end

end QSK.Fit.Cert
end

section -- Fit.Mean
/-! Means of the inner products, and of the errors. -/

namespace QSK.Fit

open Numerics Finset Parisi Train Boson RealInnerProductSpace

/-- `F` is below a polynomial whose mean is at most `x`. -/
def Le (F : ℝ → ℝ) (x : ℝ) := ∃ f, Cheb.IsPoly 920 f ∧ (∀ h, F h ≤ f (yy h)) ∧ mean f ≤ x

variable {F G f : ℝ → ℝ} {x y a k : ℝ} {n c : ℕ}

namespace Le

theorem mono (H : Le F x) (a : ∀ h, G h ≤ F h) (b : x ≤ y) : Le G y := H.imp fun _ ⟨p, l, m⟩ => ⟨p, fun h => (a h).trans (l h), m.trans b⟩

theorem of (f) (p : Cheb.IsPoly 920 f := by poly [poly_Q]) : Le (f <| yy ·) (mean f) := ⟨f, p, fun _ => le_rfl, le_rfl⟩

theorem add : Le F x → Le G y → Le (fun h => F h + G h) (x + y)
  | ⟨_, p, l, m⟩, ⟨_, q, r, n⟩ => (of _ (p.add q)).mono (fun h => add_le_add (l h) (r h)) (by simpa only [mean, mul_add, sum_add_distrib] using add_le_add m n)

theorem mul (H : Le F x) (a) (a0 : 0 ≤ a := by positivity) : Le (a * F ·) (a * x) :=
  have ⟨_, p, l, m⟩ := H
  (of _ (p.const_mul a)).mono (fun h => by grw [l]) (by grw [← m]; /-> ⊢ (mean fun x => a * w✝ x) ≤ a * mean w✝ -/ simp only [mean, mul_sum, mul_left_comm a, le_refl])

theorem sum {F : ℕ → ℝ → ℝ} {x : ℕ → ℝ} (H : ∀ i < n, Le (F i) (x i)) : Le (∑ i ∈ range n, F i ·) (∑ i ∈ range n, x i) := by
  induction n with
  --> H : ∀ i < 0, Le (F i) (x i)  ⊢ Le (fun x => ∑ i ∈ range 0, F i x) (∑ i ∈ range 0, x i)
  | zero => simpa [mean] using of fun _ => 0
  --> ih : (∀ i < n, Le (F i) (x i)) → Le (fun x => ∑ i ∈ range n, F i x) (∑ i ∈ range n, x i)
  --> H : ∀ i < n + 1, Le (F i) (x i)
  --> ⊢ Le (fun x => ∑ i ∈ range (n + 1), F i x) (∑ i ∈ range (n + 1), x i)
  | succ n ih => simpa only [sum_range_succ] using (ih (H · ·.step)).add (H n n.lt_add_one)

end Le

namespace Cert

variable (C : Cert)
include C

theorem const (a) (a0 : 0 ≤ a := by positivity) : Le (fun _ => a) (1.01 * a) :=
  (Le.of fun _ => a).mono (fun _ => le_rfl) (by grw [mean, ← sum_mul, C.F.2.2.2.2.2.2.2.1.2.1]; /-> ⊢ (1 + 1e-23) * a ≤ 1.01 * a -/ linarith)

theorem rms (H : Le (F · ^ 2) x) : Le (|F ·|) (fit_rms x) := by
  obtain ⟨r, e, r0, l⟩ : ∃ r, fit_rms x = 1.01 * r ∧ 0 < r ∧ x ≤ r ^ 2 := ⟨_, rfl, by positivity, by rw [Real.sq_sqrt (by positivity)]; /-> ⊢ x ≤ |x| + 1e-50 -/ linarith [le_abs_self x]⟩
  refine ((H.add (C.const (r ^ 2))).mul (2 * r)⁻¹).mono (fun h => ?_) ?_ <;> field_simp
  --> h : ℝ  ⊢ |F h| * 2 * r ≤ F h ^ 2 + r ^ 2
  · linarith [sq_abs (F h), sq_nonneg (|F h| - r)]
  --> ⊢ x + r ^ 2 * 1.01 ≤ 2 * r * fit_rms x
  · rw [e]; /-> ⊢ x + r ^ 2 * 1.01 ≤ 2 * r * (1.01 * r) -/ linarith [sq_nonneg r]

theorem leaf_le (J n a) (H : (J < 14 ∧ tt_field 6 J = 0 ∧ n < tt_rules J) ∧ tt_odd J n = 0 := by decide) : Le (a * C.leaf · J n) (a * fit_mean J n + 1.01 * (|a| * 1e-39)) := by
  refine ((Le.of (a * fit_Q J 0 n ·) ((poly_Q.const_mul _).mono (by simp [tt_order, H]))).add (C.const (|a| * 1e-39))).mono (fun h => ?_) (by simp [mean, fit_mean, mul_sum, mul_left_comm a])
  --> h : ℝ  ⊢ a * C.leaf h J n ≤ a * fit_Q J 0 n (yy h) + |a| * 1e-39
  obtain ⟨e, l⟩ := C.leaf_eq h J n H.1
  --> e : C.leaf h J n = ss h ^ tt_odd J n * pair J n 0 0 (yy h)
  --> l : pair J n 0 0 (yy h) - fit_Q J 0 n (yy h) ≤ 1e-39 ∧ fit_Q J 0 n (yy h) - pair J n 0 0 (yy h) ≤ 1e-39
  rw [e, H.2]
  --> ⊢ a * (ss h ^ 0 * pair J n 0 0 (yy h)) ≤ a * fit_Q J 0 n (yy h) + |a| * 1e-39
  linarith [le_of_abs_le (abs_mul_le (le_refl |a|) (abs_sub_le_iff.2 l))]

theorem nu : Le (|‖vec · 0 0‖ ^ 2 - 1|) fit_nu := by
  refine ((C.rms (.of fun y => (fit_Q 4 0 2 y - 1) ^ 2)).add (C.const 1e-39)).mono (fun h => ?_) (add_le_add le_rfl (by norm_num))
  --> h : ℝ  ⊢ |‖vec h 0 0‖ ^ 2 - 1| ≤ |fit_Q 4 0 2 (yy h) - 1| + 1e-39
  have l := C.leaf_eq h 4 2
  --> l : C.leaf h 4 2 = ss h ^ tt_odd 4 2 * pair 4 2 0 0 (yy h) ∧ pair 4 2 0 0 (yy h) - fit_Q 4 0 2 (yy h) ≤ 1e-39 ∧ fit_Q 4 0 2 (yy h) - pair 4 2 0 0 (yy h) ≤ 1e-39
  jobs C at l
  --> l : ‖vec h 0 0‖ ^ 2 = pair 4 2 0 0 (yy h) ∧ …
  grw [l.1, ← abs_sub_le_iff.2 l.2, add_comm, ← abs_sub_le]

theorem c2 (a) (a0 : 0 ≤ a := by positivity) : Le (fun h => a * (C.trial h).c2 (weigh 1)) (a * (fit_mean 0 0 + 1.2e-38)) :=
  .mul (((C.leaf_le 0 0 1).add (C.const 1e-38)).mono (fun h => by jobs C; rfl) (by rw [abs_one]; linarith)) a a0

theorem junk : Le (fun h => (C.trial h).c2 (weigh 1) / 1.25e-9 + 4e6 * C.leaf h 4 1 ^ 2) fit_junk :=
  ((C.c2 8e8).add (((Le.of (fit_Q 4 0 1 · ^ 2)).add (C.const 1e-50)).mul 4e6)).mono (fun h => by linear_combination 4e6 * (C.small h).2.2.2) (by norm_num [fit_junk, mean]; linear_combination)

theorem static : Le (fun h => ‖weigh 1 ((C.trial h).A (vec h 0 0) - (C.trial h).op (vec h 1 0))‖ ^ 2) (fit_mean 0 1 - 2 * fit_mean 2 0 + fit_mean 6 0 + 1e-30) :=
  (((C.leaf_le 0 1 1).add (C.leaf_le 2 0 (-2))).add (C.leaf_le 6 0 1)).mono (fun h => by jobs C; rw [map_sub, norm_sub_sq_real]; linarith) (by norm_num; /-> ⊢ fit_mean 0 1 + 101 / 100000000000000000000000000000000000000000 + (-(2 * fit_mean 2 0) + 101 / 50000000000000000000000000000000000000000) + (fit_mean 6 0 + 101 / 100000000000000000000000000000000000000000) ≤ fit_mean 0 1 - 2 * fit_mean 2 0 + fit_mean 6 0 + 1 / 1000000000000000000000000000000 -/ linarith)

variable (hc : c < 23) (hx : x ∈ Set.Icc 0 1)
include hc hx

theorem root_le (J i n a k) (ha : |a| ≤ k := by norm_num) (H : J < 14 ∧ n < tt_rules J ∧ 23 * i + 22 < tt_groups J := by decide) :
    Le (fun h => a * ((if tt_field 8 J = 0 then fit_S (5 + n) (yy h) else 1) * C.root h J i n c x)) (a * fit_Q J (c + 23 * i) n x + k * 5e-27) := by
  have f : ¬tt_field 6 J = 0 := fun h => by simp [tt_groups, h] at H
  obtain ⟨p, o, r⟩ := (by decide +kernel : ∀ J < 14, ∀ n < tt_rules J, tt_field 6 J ≠ 0 → (∀ e < 2, 0 < tt_oper J e n) ∧ tt_odd J n = 0 ∧ (tt_field 8 J = 0 → tt_oper J 0 n = 1)) J H.1 n H.2.1 f
  --> p : ∀ e < 2, 0 < tt_oper J e n;  o : tt_odd J n = 0;  r : tt_field 8 J = 0 → tt_oper J 0 n = 1
  let P y := (if tt_field 8 J = 0 then tt_ser 1 (5 + n) 100 y else 1) *
    ∑ a ∈ range 48, co (tt_field 4 J + i) a c x * ∑ b ∈ range 48, co (tt_field 5 J + i) b c x * pair J n (tt_leaf (tt_field 0 J) c a) (tt_leaf (tt_field 1 J) c b) y
  have q : Cheb.IsPoly 399 (a * P ·) := by
    by_cases h : tt_field 8 J = 0 <;> simp only [P, h, reduceIte]
    --> h : tt_field 8 J = 0
    --> ⊢ Cheb.IsPoly 399 fun x_1 => a * (tt_ser 1 (5 + n) 100 x_1 * ∑ a ∈ range 48, co (tt_field 4 J + i) a c x * ∑ b ∈ range 48, co (tt_field 5 J + i) b c x * pair J n (tt_leaf (tt_field 0 J) c a) (tt_leaf (tt_field 1 J) c b) x_1)
    exacts [by poly [poly_ser, poly_pair'], by poly [poly_pair]]
  have m := le_of_abs_le (abs_mul_le ha (miss_le (g := c + 23 * i) C.T H.1 hx (by omega) H.2.1))
  --> m : a * miss J (c + 23 * i) n x ≤ k * if tt_field 6 J = 0 then 1e-39 else 5e-27
  simp only [miss, truth, f, if_false, show (c + 23 * i) / 23 = i ∧ (c + 23 * i) % 23 = c by omega, mul_sub a, sub_le_iff_le_add'] at m
  --> m : a * ∑ x_1 ∈ range 48, co (tt_field 4 J + i) x_1 c x * ∑ x_2 ∈ range 48, co (tt_field 5 J + i) x_2 c x * ∑ x ∈ range 400, rule J n x * pair J n (tt_leaf (tt_field 0 J) c x_1) (tt_leaf (tt_field 1 J) c x_2) (tt_spot x) ≤ a * tt_ser 2 (32 * (69 * J + (c + 23 * i)) + n) (tt_order J) x + k * 5e-27
  refine ⟨_, q.mono (by decide), fun h => le_of_eq ?_, ((C.mean_rule q).trans ?_).trans_le m⟩
  --> h : ℝ
  --> ⊢ (fun h => a * ((if tt_field 8 J = 0 then fit_S (5 + n) (yy h) else 1) * C.root h J i n c x)) h = a * P (yy h)
  · simp only [root, mix_eq, map_sum, map_smul, sum_inner, real_inner_smul_left]
    --> ⊢ a * (… * ∑ x_1 ∈ range 48, co (tt_field 4 J + i) x_1 c x * ⟪(act ⋯ h J 0 n) (vec h (tt_field 0 J) (tt_leaf (tt_field 0 J) c x_1)), ∑ x_2 ∈ range 48, co (tt_field 5 J + i) x_2 c x • (act ⋯ h J 1 n) (vec h (tt_field 1 J) (tt_leaf (tt_field 1 J) c x_2))⟫) = a * P (yy h)
    simp only [inner_sum, real_inner_smul_right, inner_vec _ p, o, pow_zero, one_mul, P, fit_S]
  --> ⊢ ∑ i ∈ range 400, sb_get 1 3 i * (a * P (tt_spot i)) = a * ∑ x_1 ∈ range 48, co (tt_field 4 J + i) x_1 c x * ∑ x_2 ∈ range 48, co (tt_field 5 J + i) x_2 c x * ∑ x ∈ range 400, rule J n x * pair J n (tt_leaf (tt_field 0 J) c x_1) (tt_leaf (tt_field 1 J) c x_2) (tt_spot x)
  · simp only [P, rule, f, if_false, mul_sum (range 48), mul_sum (range 400), sum_comm (s := range 400) (t := range 48)]
    iterate 3 refine sum_congr rfl fun _ _ => ?_
    --> x✝⁴ : x✝⁵ ∈ range 48;  x✝² : x✝³ ∈ range 48;  x✝ : x✝¹ ∈ range 400  ⊢ (long)
    ring

theorem ruled (J e a k) (ha : |a| ≤ k := by norm_num) (H : e < 2 ∧ J < 14 ∧ tt_field 8 J = 0 ∧ 22 < tt_groups J := by decide) :
    Le (fun h => a * (factor e c x (yy h) * C.root h J 0 0 c x)) (a * ∑ n ∈ range 32, fit_C e c n x * fit_Q J c n x + k * 1000 ^ (e + 1) * 5e-27) := by
  have := (abs_nonneg a).trans ha
  --> this : 0 ≤ k
  refine (Le.sum (n := 32) fun n hn => C.root_le hc hx J 0 n _ _ (abs_mul_le ha (le_refl |fit_C e c n x|)) (by simp [H, tt_rules, hn])).mono (fun h => ?_) ?_
  --> h : ℝ
  --> ⊢ … ≤ ∑ i ∈ range 32, a * fit_C e c i x * ((if tt_field 8 J = 0 then fit_S (5 + i) (yy h) else 1) * C.root h J 0 i c x)
  · simp only [root, act, tt_oper, H, true_or, if_true, mul_sum, sum_mul, mul_assoc, factor, le_refl]
  --> ⊢ ∑ i ∈ range 32, (a * fit_C e c i x * fit_Q J (c + 23 * 0) i x + k * |fit_C e c i x| * 5e-27) ≤ … + k * 1000 ^ (e + 1) * 5e-27
  · simp only [sum_add_distrib, mul_assoc a, ← mul_sum, ← sum_mul, mul_zero, add_zero]
    --> ⊢ a * ∑ i ∈ range 32, fit_C e c i x * fit_Q J c i x + (k * ∑ i ∈ range 32, |fit_C e c i x|) * 5e-27 ≤ …
    grw [← (C.F.2.2.2.2.1 c hc).2 e H.1]
    --> ⊢ … ≤ … + (k * ∑ n ∈ range 32, ∑ k ∈ range (tt_terms 9 (70 * c + 32 * e + n) (fit_terms e n)), |sb_get 9 (70 * c + 32 * e + n) k|) * 5e-27
    gcongr
    --> i : ℕ;  a✝ : i ∈ range 32
    --> ⊢ |fit_C e c i x| ≤ ∑ k ∈ range (tt_terms 9 (70 * c + 32 * e + i) (fit_terms e i)), |sb_get 9 (70 * c + 32 * e + i) k|
    rw [fit_C, ser_eq]; /-> ⊢ |Cheb.series 0 … (sb_get 9 (70 * c + 32 * e + i)) x| ≤ ∑ k ∈ range (tt_terms 9 (70 * c + 32 * e + i) (fit_terms e i)), |sb_get 9 (70 * c + 32 * e + i) k| -/ exact Cheb.abs_series_le hx ..

local notation "𝔱" => fit_time c x

macro "expand" : tactic => `(tactic| simp only [← real_inner_self_eq_norm_sq, map_add, map_smul, inner_add_left, inner_add_right, inner_sub_left, inner_sub_right, real_inner_smul_left, real_inner_smul_right, real_inner_comm])

theorem abs_time : |𝔱| ≤ 1 ∧ |1 - 𝔱| ≤ 1 := by obtain ⟨-, _, _⟩ := C.time_mem hc hx; /-> left✝ : 0 ≤ 𝔱;  right✝ : 𝔱 ≤ 1 -/ grind

theorem resid : Le (fun h => letI R := C.resp h c x; ‖R.Y + (3 * 𝔱) • R.u' - (1 - 𝔱) • (C.trial h).op R.u‖ ^ 2 + ‖(-3 : ℝ) • R.re 𝔱 - (1 - 𝔱) • (C.trial h).op R.u'‖ ^ 2) (fit_resid c x 𝔱) := by
  obtain ⟨t, β⟩ := C.abs_time hc hx
  --> t : |𝔱| ≤ 1;  β : |1 - 𝔱| ≤ 1
  refine ((C.root_le hc hx 1 0 0 1 1).add <| (C.root_le hc hx 1 1 0 ((1 - 𝔱) ^ 2) 1 (by simpa)).add <| (C.root_le hc hx 10 0 0 6 6).add <|
    (C.root_le hc hx 1 1 2 (9 * 𝔱 ^ 2) 9 (by simpa)).add (C.root_le hc hx 1 2 2 9 9)).mono (fun h => ?_) (by norm_num [fit_resid]; linarith)
  --> h : ℝ  ⊢ (long)
  have e := (C.trial h).op_symm ((C.resp h c x).re 𝔱) (C.resp h c x).u'
  --> e : ⟪(C.trial h).op ((C.resp h c x).re 𝔱), (C.resp h c x).u'⟫ = ⟪(C.resp h c x).re 𝔱, (C.trial h).op (C.resp h c x).u'⟫
  --> ⊢ (long)
  revert e; jobs C; expand; intro e
  --> e : ⟪part h 1 2 c x, (C.trial h).op (vec h 1 0)⟫ + 𝔱 * ⟪part h 1 2 c x, (C.trial h).op (part h 1 1 c x)⟫ = ⟪vec h 1 0, (C.trial h).op (part h 1 2 c x)⟫ + 𝔱 * ⟪part h 1 1 c x, (C.trial h).op (part h 1 2 c x)⟫
  --> ⊢ (long)
  linear_combination -6 * (1 - 𝔱) * e

theorem dual : Le (fun h => letI R := C.resp h c x; ‖(C.trial h).A (R.re 𝔱) - (C.trial h).op R.ζ - R.l • vec h 0 0‖ ^ 2) (fit_dual c x) := by
  refine ((C.root_le hc hx 1 2 1 1 1).add <| (C.root_le hc hx 3 0 0 (-2) 2).add <| (C.root_le hc hx 8 0 0 1 1).add <| (C.ruled hc hx 9 1 2 2).add <| (C.ruled hc hx 7 1 (-2) 2).add <|
    (C.nu.mul 5).add (.of (factor 1 c x · ^ 2) (by unfold factor fit_S; poly [poly_ser]))).mono (fun h => ?_) ?_
  --> h : ℝ
  --> ⊢ … ≤ 1 * ((if tt_field 8 1 = 0 then fit_S (5 + 1) (yy h) else 1) * C.root h 1 2 1 c x) + (-2 * ((if tt_field 8 3 = 0 then fit_S (5 + 0) (yy h) else 1) * C.root h 3 0 0 c x) + (1 * ((if tt_field 8 8 = 0 then fit_S (5 + 0) (yy h) else 1) * C.root h 8 0 0 c x) + (2 * (factor 1 c x (yy h) * C.root h 9 0 0 c x) + (-2 * (factor 1 c x (yy h) * C.root h 7 0 0 c x) + (5 * |‖vec h 0 0‖ ^ 2 - 1| + factor 1 c x (yy h) ^ 2)))))
  · have e := le_of_abs_le (abs_mul_le ((abs_sq _).trans_le (C.flaws h hc hx).2) (le_refl |‖vec h 0 0‖ ^ 2 - 1|))
    --> e : factor 1 c x (yy h) ^ 2 * (‖vec h 0 0‖ ^ 2 - 1) ≤ 5 * |‖vec h 0 0‖ ^ 2 - 1|
    have a x y : ⟪(C.trial h).A x, y⟫ = ⟪x, (C.trial h).A y⟫ := by
      simp only [Trial.src_apply, lad_eq 1, one_smul, inner_sub_left, inner_sub_right, inner_add_left, inner_add_right, real_inner_smul_left, real_inner_smul_right, dev_symm, inner_cre, inner_cre', add_comm]
    replace a := a ((C.resp h c x).re 𝔱) (vec h 0 0)
    --> a : ⟪(C.trial h).A ((C.resp h c x).re 𝔱), vec h 0 0⟫ = ⟪(C.resp h c x).re 𝔱, (C.trial h).A (vec h 0 0)⟫
    have b := (C.trial h).op_symm (C.resp h c x).ζ (vec h 0 0)
    --> b : ⟪(C.trial h).op (C.resp h c x).ζ, vec h 0 0⟫ = ⟪(C.resp h c x).ζ, (C.trial h).op (vec h 0 0)⟫
    revert e a b; jobs C; expand; intro e a b
    --> e : factor 1 c x (yy h) ^ 2 * (⟪vec h 0 0, vec h 0 0⟫ - 1) ≤ 5 * |⟪vec h 0 0, vec h 0 0⟫ - 1|
    --> a : ⟪vec h 0 0, (C.trial h).A (vec h 1 0)⟫ + 𝔱 * ⟪vec h 0 0, (C.trial h).A (part h 1 1 c x)⟫ = ⟪vec h 1 0, (C.trial h).A (vec h 0 0)⟫ + 𝔱 * ⟪part h 1 1 c x, (C.trial h).A (vec h 0 0)⟫
    --> b : ⟪vec h 0 0, (C.trial h).op (part h 2 2 c x)⟫ = ⟪part h 2 2 c x, (C.trial h).op (vec h 0 0)⟫
    --> ⊢ (long)
    linear_combination e + 2 * factor 1 c x (yy h) * (b - a)
  --> ⊢ 1 * fit_Q 1 (c + 23 * 2) 1 x + 1 * 5e-27 + (-2 * fit_Q 3 (c + 23 * 0) 0 x + 2 * 5e-27 + (1 * fit_Q 8 (c + 23 * 0) 0 x + 1 * 5e-27 + (2 * ∑ n ∈ range 32, fit_C 1 c n x * fit_Q 9 c n x + 2 * 1000 ^ (1 + 1) * 5e-27 + (-2 * ∑ n ∈ range 32, fit_C 1 c n x * fit_Q 7 c n x + 2 * 1000 ^ (1 + 1) * 5e-27 + (5 * fit_nu + mean fun x_1 => factor 1 c x x_1 ^ 2))))) ≤ fit_dual c x
  · have : mean (factor 1 c x · ^ 2) = ∑ n ∈ range 32, ∑ m ∈ range 32, fit_C 1 c n x * fit_C 1 c m x * fit_gram n m := by
      simp only [mean, factor, sq, fit_gram, fit_Ns, mul_sum, sum_mul, sum_comm (s := range fit_Y)]
      --> ⊢ ∑ x_1 ∈ range 32, ∑ y ∈ range 32, ∑ x_2 ∈ range fit_Y, fit_weight x_2 * (fit_C 1 c y x * fit_S (5 + y) (fit_node fit_Y x_2) * (fit_C 1 c x_1 x * fit_S (5 + x_1) (fit_node fit_Y x_2))) = ∑ x_1 ∈ range 32, ∑ m ∈ range 32, ∑ i ∈ range fit_Y, fit_C 1 c x_1 x * fit_C 1 c m x * (fit_weight i * (fit_S (5 + x_1) (fit_node fit_Y i) * fit_S (5 + m) (fit_node fit_Y i)))
      iterate 3 refine sum_congr rfl fun _ _ => ?_
      --> x✝⁴ : x✝⁵ ∈ range 32;  x✝² : x✝³ ∈ range 32;  x✝ : x✝¹ ∈ range fit_Y
      --> ⊢ fit_weight x✝¹ * (fit_C 1 c x✝³ x * fit_S (5 + x✝³) (fit_node fit_Y x✝¹) * (fit_C 1 c x✝⁵ x * fit_S (5 + x✝⁵) (fit_node fit_Y x✝¹))) = fit_C 1 c x✝⁵ x * fit_C 1 c x✝³ x * (fit_weight x✝¹ * (fit_S (5 + x✝⁵) (fit_node fit_Y x✝¹) * fit_S (5 + x✝³) (fit_node fit_Y x✝¹)))
      ring
    norm_num [fit_dual, mul_sub, sum_sub_distrib]
    linarith

theorem err : Le (fun h => (C.trial h).err (weigh 1) (C.resp h c x) 𝔱 (fit_p c) (fit_q c)) (fit_err c x 𝔱) := by
  obtain ⟨⟨-, t0, t1⟩, ⟨p0, p1, q0⟩, -⟩ := C.time_mem hc hx, C.F.2.2.2.2.1 c hc
  --> t0 : 0 ≤ 𝔱;  t1 : 𝔱 ≤ 1;  p0 : 0 < fit_p c;  p1 : 1e-3 ≤ 1 - fit_p c;  q0 : 0 < fit_q c
  refine ((C.static.mul ((2.4 + 4.2 * 𝔱) / fit_p c)).add <| (C.junk.mul (375 / fit_p c + 110 + fit_q c)).add <| ((C.resid hc hx).mul (0.68 * 𝔱 / (1 - fit_p c) + 1.02e-8)).add <|
    ((C.dual hc hx).mul (4.2 / fit_q c)).add <| ((C.const 3).add <| (C.root_le hc hx 1 2 2 4 4).add <| (C.root_le hc hx 1 0 2 3 3).add <| (C.root_le hc hx 1 1 2 2 2).add
    (C.root_le hc hx 8 0 2 1 1)).mul 1.6e-23).mono (fun h => ?_) (by rw [fit_err]; norm_num; linarith)
  --> h : ℝ  ⊢ (long)
  have w := pow_le_pow_left₀ (norm_nonneg _) (le_weigh C.B ((C.trial h).A (vec h 0 0) - (C.trial h).op (vec h 1 0))).1 2
  --> w : ‖(C.trial h).A (vec h 0 0) - (C.trial h).op (vec h 1 0)‖ ^ 2 ≤ ‖(weigh 1) ((C.trial h).A (vec h 0 0) - (C.trial h).op (vec h 1 0))‖ ^ 2
  --> ⊢ (long)
  unfold Trial.err
  jobs C
  generalize vec h 1 0 = z, part h 1 1 c x = u, part h 1 2 c x = v at *
  --> z u v : Fock sb_K
  --> w : ‖(C.trial h).A (vec h 0 0) - (C.trial h).op z‖ ^ 2 ≤ ‖(weigh 1) ((C.trial h).A (vec h 0 0) - (C.trial h).op z)‖ ^ 2
  --> ⊢ (long)
  have e : ‖u‖ ^ 2 + ‖z + z + (2 * 𝔱 - 1) • u‖ ^ 2 = 2 * ‖z + 𝔱 • u‖ ^ 2 + 2 * ‖z + (𝔱 - 1) • u‖ ^ 2 := by expand; /-> ⊢ ⟪u, u⟫ + (⟪z, z⟫ + ⟪z, z⟫ + (2 * 𝔱 - 1) * ⟪z, u⟫ + (⟪z, z⟫ + ⟪z, z⟫ + (2 * 𝔱 - 1) * ⟪z, u⟫) + ((2 * 𝔱 - 1) * ⟪z, u⟫ + (2 * 𝔱 - 1) * ⟪z, u⟫ + (2 * 𝔱 - 1) * ((2 * 𝔱 - 1) * ⟪u, u⟫))) = 2 * (⟪z, z⟫ + 𝔱 * ⟪z, u⟫ + (𝔱 * ⟪z, u⟫ + 𝔱 * (𝔱 * ⟪u, u⟫))) + 2 * (⟪z, z⟫ + (𝔱 - 1) * ⟪z, u⟫ + ((𝔱 - 1) * ⟪z, u⟫ + (𝔱 - 1) * ((𝔱 - 1) * ⟪u, u⟫))) -/ ring
  linear_combination 4.2 * 𝔱 / fit_p c * w + 1.6e-23 * ((‖u‖ ^ 2 + ‖v‖ ^ 2) * t1 + 1.5 * e + 1.5 * sq_nonneg ‖z + z + (2 * 𝔱 - 1) • u‖ + 0.49999999 * sq_nonneg ‖u‖ + 0.99999999 * sq_nonneg ‖v‖)

theorem val (ha : |a| ≤ 1) : Le (fun h => a * (factor 0 c x (yy h) * ((C.trial h).val (C.resp h c x) 𝔱 - fit_gam (yy h) ^ 2 * fit_D c sb_K x))) (a * (fit_drift c x + fit_D c sb_K x) + 1.1e-22) := by
  obtain ⟨t, β⟩ := C.abs_time hc hx
  --> t : |𝔱| ≤ 1;  β : |1 - 𝔱| ≤ 1
  refine ((C.ruled hc hx 7 0 (4 * a) 4 (by simpa)).add <| (C.ruled hc hx 9 0 (-4 * a) 4 (by simpa)).add <| (C.ruled hc hx 5 0 (-2 * (a * (1 - 𝔱))) 2 (by simp [mul_le_one₀, *])).add <|
    (C.ruled hc hx 11 0 (12 * (a * 𝔱 ^ 2)) 12 (by grw [abs_mul, abs_mul, abs_pow, ha, t]; norm_num)).add (.of (fun y => factor 0 c x y * (-a * fit_gam y ^ 2 * fit_D c sb_K x)) (by unfold factor fit_gam fit_S; poly [poly_ser]))).mono (fun h => ?_) ?_
  --> h : ℝ
  --> ⊢ … ≤ 4 * a * (factor 0 c x (yy h) * C.root h 7 0 0 c x) + (-4 * a * (factor 0 c x (yy h) * C.root h 9 0 0 c x) + (-2 * (a * (1 - 𝔱)) * (factor 0 c x (yy h) * C.root h 5 0 0 c x) + (12 * (a * 𝔱 ^ 2) * (factor 0 c x (yy h) * C.root h 11 0 0 c x) + factor 0 c x (yy h) * (-a * fit_gam (yy h) ^ 2 * fit_D c sb_K x))))
  · have e := (C.trial h).op_symm ((C.resp h c x).re 𝔱) (C.resp h c x).u'
    --> e : ⟪(C.trial h).op ((C.resp h c x).re 𝔱), (C.resp h c x).u'⟫ = ⟪(C.resp h c x).re 𝔱, (C.trial h).op (C.resp h c x).u'⟫
    unfold Trial.val
    --> ⊢ a * (factor 0 c x (yy h) * (4 * ⟪(C.resp h c x).re 𝔱, (C.trial h).A (C.trial h).ψ⟫ - 2 * (1 - 𝔱) * (⟪(C.resp h c x).re 𝔱, (C.trial h).op ((C.resp h c x).re 𝔱)⟫ - 𝔱 ^ 2 * ⟪(C.resp h c x).u', (C.trial h).op (C.resp h c x).u'⟫) + 12 * 𝔱 ^ 2 * ⟪(C.resp h c x).re 𝔱, (C.resp h c x).u'⟫ - 4 * ⟪(C.resp h c x).ζ, (C.trial h).op (C.trial h).ψ⟫ - fit_gam (yy h) ^ 2 * fit_D c sb_K x)) ≤ …
    revert e; jobs C; expand; intro e
    --> e : ⟪part h 1 2 c x, (C.trial h).op (vec h 1 0)⟫ + 𝔱 * ⟪part h 1 2 c x, (C.trial h).op (part h 1 1 c x)⟫ = ⟪vec h 1 0, (C.trial h).op (part h 1 2 c x)⟫ + 𝔱 * ⟪part h 1 1 c x, (C.trial h).op (part h 1 2 c x)⟫
    --> ⊢ (long)
    linear_combination 2 * a * factor 0 c x (yy h) * 𝔱 * (1 - 𝔱) * e
  · simp only [fit_drift, sub_add_cancel, add_add_add_comm (Finset.sum ..) _ (Finset.sum ..), add_right_comm (Finset.sum ..) _ (Finset.sum ..), mean, factor, sum_mul, mul_sum, sum_comm (s := range fit_Y), ← sum_add_distrib]
    refine add_le_add (sum_le_sum fun n _ => ?_) (by norm_num)
    --> n : ℕ;  x✝ : n ∈ range 32  ⊢ (long)
    rw [show Finset.sum .. = -a * fit_C 0 c n x * fit_D c sb_K x * fit_shift n by rw [fit_shift, mul_sum]; exact sum_congr rfl fun _ _ => by rw [fit_Ns]; ring, fit_val]
    --> ⊢ 4 * a * (fit_C 0 c n x * fit_Q 7 c n x) + (-4 * a * (fit_C 0 c n x * fit_Q 9 c n x) + (-2 * (a * (1 - 𝔱)) * (fit_C 0 c n x * fit_Q 5 c n x) + (12 * (a * 𝔱 ^ 2) * (fit_C 0 c n x * fit_Q 11 c n x) + -a * fit_C 0 c n x * fit_D c sb_K x * fit_shift n))) ≤ a * (fit_C 0 c n x * (4 * fit_Q 7 c n x - 2 * (1 - 𝔱) * fit_Q 5 c n x + 12 * 𝔱 ^ 2 * fit_Q 11 c n x - 4 * fit_Q 9 c n x - fit_D c sb_K x * fit_shift n))
    linarith

theorem defect : Le (fun h => |factor 0 c x (yy h) * (1 - fit_gam (yy h) * ((1 - 𝔱) * fit_D c sb_K x)) ^ 2 - 1|) (fit_defect c) :=
  C.rms ⟨_, (poly_sup.div_const _).mono (by decide), (C.flaws · hc hx |>.1), by
    --> ⊢ (mean fun x => fit_sup 0 c x / 1000000) ≤ (∑ k ∈ range fit_Z, fit_supsc c k * fit_waves k) / 1000000
    rw [poly_sup.expand (N := fit_Z) (by simp [fit_Z, K_eq])]
    --> ⊢ (mean fun x => Cheb.series 0 fit_Z (Cheb.coef fit_Z (fit_sup 0 c)) x / 1000000) ≤ …
    simp only [fit_supsc, fit_supscv, fit_supscw, fit_sups, coef_eq, show c / 23 = 0 ∧ c % 23 = c by omega]
    --> ⊢ … ≤ (∑ x ∈ range fit_Z, Cheb.coef fit_Z (fit_sup 0 c) x * fit_waves x) / 1000000
    simp only [mean, Cheb.series, fit_waves, node_eq, Cheb.T_node, ← mul_div_assoc, ← sum_div, mul_sum, mul_left_comm (fit_weight _), sum_comm (s := range fit_Y)]; /-> ⊢ (∑ y ∈ range fit_Z, ∑ x ∈ range fit_Y, Cheb.coef fit_Z (fit_sup 0 c) y * (fit_weight x * Real.cos (↑y * Cheb.angle fit_Y x))) / 1000000 ≤ (∑ x ∈ range fit_Z, ∑ i ∈ range fit_Y, Cheb.coef fit_Z (fit_sup 0 c) x * (fit_weight i * fit_ytestcw i x)) / 1000000 -/ rfl⟩

omit hc hx in
theorem still_le : Le C.still 2.89e-16 := by
  have e := C.err (c := 0) (by decide) unitInterval.zero_mem
  --> e : Le (fun h => (C.trial h).err (weigh 1) (C.resp h 0 0) (fit_time 0 0) (fit_p 0) (fit_q 0)) (fit_err 0 0 (fit_time 0 0))
  rw [show fit_time 0 0 = 0 by simp [fit_time, C.F.1.1]] at e
  --> e : Le (fun h => (C.trial h).err (weigh 1) (C.resp h 0 0) 0 (fit_p 0) (fit_q 0)) (fit_err 0 0 0)
  have p {d} : Cheb.IsPoly 249 (fit_der d 0) := C.der_eq.1 ▸ (Cheb.isPoly_series ..).mono (Nat.sub_le_sub_right ((data_ok C.P).size 0 four_pos).2 1)
  refine ((C.nu.mul 6.5).add <| (e.add <| (C.const 6e-39).add <| (C.leaf_le 0 0 2e16).add <| (C.root_le (c := 0) (by decide) unitInterval.zero_mem 8 0 2 2e-16 1).add <|
    C.rms (.of (fit_still · ^ 2) (by unfold fit_still fit_chi fit_gam fit_S; poly [poly_ser, poly_Q, p]))).mul 6.1).mono (fun h => ?_) ?_
  --> h : ℝ
  --> ⊢ C.still h ≤ 6.5 * |‖vec h 0 0‖ ^ 2 - 1| + 6.1 * ((C.trial h).err (weigh 1) (C.resp h 0 0) 0 (fit_p 0) (fit_q 0) + (6e-39 + (2e16 * C.leaf h 0 0 + (2e-16 * ((if tt_field 8 8 = 0 then fit_S (5 + 2) (yy h) else 1) * C.root h 8 0 2 0 0) + |fit_still (yy h)|))))
  · have l := And.intro (C.leaf_eq h 13 0) (C.leaf_eq h 12 0)
    --> l : (C.leaf h 13 0 = ss h ^ tt_odd 13 0 * pair 13 0 0 0 (yy h) ∧ pair 13 0 0 0 (yy h) - fit_Q 13 0 0 (yy h) ≤ 1e-39 ∧ fit_Q 13 0 0 (yy h) - pair 13 0 0 0 (yy h) ≤ 1e-39) ∧ C.leaf h 12 0 = ss h ^ tt_odd 12 0 * pair 12 0 0 0 (yy h) ∧ pair 12 0 0 0 (yy h) - fit_Q 12 0 0 (yy h) ≤ 1e-39 ∧ fit_Q 12 0 0 (yy h) - pair 12 0 0 0 (yy h) ≤ 1e-39
    unfold still Trial.val fit_still
    jobs C at l ⊢
    --> l : (⟪vec h 1 0, (Train.trial h ⋯).A (vec h 0 0)⟫ = pair 13 0 0 0 (yy h) ∧ …) ∧ ⟪vec h 1 0, (Train.trial h ⋯).op (vec h 1 0)⟫ = pair 12 0 0 0 (yy h) ∧ …
    --> ⊢ (long)
    generalize part h 2 2 0 0 = z, (C.trial h).op (vec h 0 0) = r, fit_chi _ * _ + _ = v
    --> z r : Fock sb_K;  v : ℝ  ⊢ (long)
    obtain ⟨⟨⟨_, _, _⟩, _, _, _⟩, ⟨_, _⟩, _, _, _⟩ := l, abs_le.1 (abs_inner_le (le_refl ‖z‖) (le_weigh C.B r).1), sq_nonneg (‖z‖ - 1e16 * ‖weigh 1 r‖), abs_le.1 (le_refl |4 * fit_Q 13 0 0 (yy h) - 2 * fit_Q 12 0 0 (yy h) - v|)
    --> x✝ : 0 ≤ (‖z‖ - 1e16 * ‖(weigh 1) r‖) ^ 2
    --> left✝⁵ : ⟪vec h 1 0, (Train.trial h ⋯).A (vec h 0 0)⟫ = pair 13 0 0 0 (yy h)
    --> left✝⁴ : pair 13 0 0 0 (yy h) - fit_Q 13 0 0 (yy h) ≤ 1e-39
    --> right✝³ : fit_Q 13 0 0 (yy h) - pair 13 0 0 0 (yy h) ≤ 1e-39
    --> left✝³ : ⟪vec h 1 0, (Train.trial h ⋯).op (vec h 1 0)⟫ = pair 12 0 0 0 (yy h)
    --> left✝² : pair 12 0 0 0 (yy h) - fit_Q 12 0 0 (yy h) ≤ 1e-39
    --> right✝² : fit_Q 12 0 0 (yy h) - pair 12 0 0 0 (yy h) ≤ 1e-39
    --> left✝¹ : -(‖z‖ * ‖(weigh 1) r‖) ≤ ⟪z, r⟫;  right✝¹ : ⟪z, r⟫ ≤ ‖z‖ * ‖(weigh 1) r‖
    --> left✝ : -|4 * fit_Q 13 0 0 (yy h) - 2 * fit_Q 12 0 0 (yy h) - v| ≤ 4 * fit_Q 13 0 0 (yy h) - 2 * fit_Q 12 0 0 (yy h) - v
    --> right✝ : 4 * fit_Q 13 0 0 (yy h) - 2 * fit_Q 12 0 0 (yy h) - v ≤ |4 * fit_Q 13 0 0 (yy h) - 2 * fit_Q 12 0 0 (yy h) - v|
    --> ⊢ (long)
    rw [add_comm]
    gcongr
    --> ⊢ |4 * ⟪vec h 1 0, (C.trial h).A (vec h 0 0)⟫ - 2 * (1 - 0) * (⟪vec h 1 0, (C.trial h).op (vec h 1 0)⟫ - 0 ^ 2 * ⟪part h 1 2 0 0, (C.trial h).op (part h 1 2 0 0)⟫) + 12 * 0 ^ 2 * ⟪vec h 1 0, part h 1 2 0 0⟫ - 4 * ⟪z, r⟫ - v| ≤ 6e-39 + (2e16 * ‖(weigh 1) r‖ ^ 2 + (2e-16 * ‖z‖ ^ 2 + |4 * fit_Q 13 0 0 (yy h) - 2 * fit_Q 12 0 0 (yy h) - v|))
    exact abs_le.2 ⟨by linarith, by linarith⟩
  --> ⊢ 6.5 * fit_nu + 6.1 * (fit_err 0 0 0 + (1.01 * 6e-39 + (2e16 * fit_mean 0 0 + 1.01 * (|2e16| * 1e-39) + (2e-16 * fit_Q 8 (0 + 23 * 0) 2 0 + 1 * 5e-27 + fit_rms (mean fun x => fit_still x ^ 2))))) ≤ 289e-18
  · rw [abs_of_pos (by positivity), mean]
    --> ⊢ 6.5 * fit_nu + 6.1 * (fit_err 0 0 0 + (1.01 * 6e-39 + (2e16 * fit_mean 0 0 + 1.01 * (2e16 * 1e-39) + (… + fit_rms (∑ i ∈ range fit_Y, fit_weight i * fit_still (fit_node fit_Y i) ^ 2))))) ≤ 289e-18
    linear_combination C.F.2.2.2.2.2.2.1

end Cert

end QSK.Fit
end

section -- Fit.Band
/-! The cost of a band of frequencies. -/

namespace QSK.Local

open Set Real Chain Numerics

/-- A continuous function just above the indicator of `[l, u]`. -/
noncomputable def plateau (l u t : ℝ) : ℝ := max 0 (min 1 (1 + 1e30 * min (t - l) (u - t)))

theorem Fine.spec_band {a l : ℝ} {N} [NeZero N] (f : Fine a N) (d1 : 2 * π / (a * N) ≤ 1e-30) (l0 : 0 ≤ l) (u : ℝ) :
    (spec a N fun k => letI β := 3 / (3 + 2 * π / (a * N) * k); price 2e-10 (1 - β) * β ^ 2 * plateau l u (1 - β)) ≤ 0.956 * fit_band l u := by
  have p : 0 ≤ price 1.9e-10 l := price_nonneg l0
  have b : 0 ≤ fit_band l u := mul_nonneg p (by positivity)
  refine (f.spec_le (c := 3.001 * fit_band l u) (by positivity) ?_).trans (by linarith)
  --> ⊢ (mass (2 * π / (a * ↑N)) fun j => price 2e-10 (1 - 3 / (3 + 2 * π / (a * ↑N) * ↑(cdist j))) * (3 / (3 + 2 * π / (a * ↑N) * ↑(cdist j))) ^ 2 * plateau l u (1 - 3 / (3 + 2 * π / (a * ↑N) * ↑(cdist j)))) ≤ 2 * (3.001 * fit_band l u)
  have d0 := f.step.1
  --> d0 : 0 < 2 * π / (a * ↑N)
  generalize 2 * π / (a * N) = d at *
  --> d : ℝ;  d1 : d ≤ 1e-30;  d0 : 0 < d
  --> ⊢ (mass d fun j => price 2e-10 (1 - 3 / (3 + d * ↑(cdist j))) * (3 / (3 + d * ↑(cdist j))) ^ 2 * plateau l u (1 - 3 / (3 + d * ↑(cdist j)))) ≤ 2 * (3.001 * fit_band l u)
  have β1 (k : ℕ) : 3 / (3 + d * k) ≤ 1 := by grw [← mul_nonneg d0.le k.cast_nonneg]; norm_num
  have m k : 0 ≤ price 2e-10 _ := price_nonneg (sub_nonneg.2 (β1 k))
  --> m : ∀ (k : ℕ), 0 ≤ price 2e-10 (1 - 3 / (3 + d * ↑k))
  refine (mass_cdist_le (f := fun k => letI β := 3 / (3 + d * k); price 2e-10 (1 - β) * β ^ 2 * plateau l u (1 - β)) d0.le (fun k => by unfold plateau; /-> k : ℕ  ⊢ 0 ≤ price 2e-10 (1 - 3 / (3 + d * ↑k)) * (3 / (3 + d * ↑k)) ^ 2 * max 0 (min 1 (1 + 1e30 * min (1 - 3 / (3 + d * ↑k) - l) (u - (1 - 3 / (3 + d * ↑k))))) -/ positivity [m k])
    (fun k => price 1.9e-10 l * (3.001 * max 0 (u + 2e-30 - max (l - 1e-30) (1 - 3 / (3 + d * k))))) fun k => ?_).trans ?_
  --> k : ℕ
  --> ⊢ d * (price 2e-10 (1 - 3 / (3 + d * ↑k)) * (3 / (3 + d * ↑k)) ^ 2 * plateau l u (1 - 3 / (3 + d * ↑k))) ≤ price 19e-11 l * (3.001 * max 0 (u + 2e-30 - max (l - 1e-30) (1 - 3 / (3 + d * ↑k)))) - price 19e-11 l * (3.001 * max 0 (u + 2e-30 - max (l - 1e-30) (1 - 3 / (3 + d * ↑(k + 1)))))
  · have w0 := mul_nonneg d0.le k.cast_nonneg
    --> w0 : 0 ≤ d * ↑k
    rw [Nat.cast_succ, mul_add_one, ← mul_sub, mul_assoc, mul_left_comm, ← mul_assoc d]
    --> ⊢ price 2e-10 (1 - 3 / (3 + d * ↑k)) * (d * (3 / (3 + d * ↑k)) ^ 2 * plateau l u (1 - 3 / (3 + d * ↑k))) ≤ price 19e-11 l * (3.001 * … - 3.001 * max 0 (u + 2e-30 - max (l - 1e-30) (1 - 3 / (3 + (d * ↑k + d)))))
    generalize d * k = w at *
    --> w : ℝ;  w0 : 0 ≤ w
    --> ⊢ price 2e-10 (1 - 3 / (3 + w)) * (d * (3 / (3 + w)) ^ 2 * plateau l u (1 - 3 / (3 + w))) ≤ price 19e-11 l * (3.001 * max 0 (u + 2e-30 - max (l - 1e-30) (1 - 3 / (3 + w))) - 3.001 * max 0 (u + 2e-30 - max (l - 1e-30) (1 - 3 / (3 + (w + d)))))
    have h : 0 ≤ d * (3 / (3 + w)) ^ 2 ∧ d * (3 / (3 + w)) ^ 2 ≤ 3.001 * (3 / (3 + w) - 3 / (3 + (w + d))) ∧ 3 / (3 + w) - 3 / (3 + (w + d)) ≤ 1e-30 := by
      refine ⟨by positivity, ?_, ?_⟩ <;> field_simp <;> nlinarith only [d0, d1, w0, sq_nonneg w]
    generalize d * (3 / (3 + w)) ^ 2 = x at h ⊢
    --> x : ℝ
    --> h : 0 ≤ x ∧ x ≤ 3.001 * (3 / (3 + w) - 3 / (3 + (w + d))) ∧ 3 / (3 + w) - 3 / (3 + (w + d)) ≤ 1e-30
    --> ⊢ price 2e-10 (1 - 3 / (3 + w)) * (x * plateau l u (1 - 3 / (3 + w))) ≤ …
    generalize 3 / (3 + w) = β, 3 / (3 + (w + d)) = γ at h ⊢
    --> β γ : ℝ;  h : 0 ≤ x ∧ x ≤ 3.001 * (β - γ) ∧ β - γ ≤ 1e-30
    --> ⊢ price 2e-10 (1 - β) * (x * plateau l u (1 - β)) ≤ price 19e-11 l * (3.001 * max 0 (u + 2e-30 - max (l - 1e-30) (1 - β)) - 3.001 * max 0 (u + 2e-30 - max (l - 1e-30) (1 - γ)))
    clear * - h p l0
    obtain e | e := le_total (1 - β) (l - 1e-30)
    --> e : 1 - β ≤ l - 1e-30
    · rw [show plateau l u (1 - β) = 0 by grind [plateau], mul_zero, mul_zero]
      --> ⊢ 0 ≤ price 19e-11 l * (3.001 * max 0 (u + 2e-30 - max (l - 1e-30) (1 - β)) - 3.001 * max 0 (u + 2e-30 - max (l - 1e-30) (1 - γ)))
      exact mul_nonneg p (by grind)
    --> e : l - 1e-30 ≤ 1 - β
    refine mul_le_mul (by 
      --> ⊢ price 2e-10 (1 - β) ≤ price 19e-11 l
      clear * - e l0
      unfold price
      --> ⊢ 5.3 + 7 / min (2e-10 + (1 - β - 37e-4 - (|1 - β - 326e-4| - |1 - β - 4e-2|) / 2) + 0.55 * max 0 (1 - β - 0.17 + 2e-10 - 2e-10)) (2e-10 + 0.45 * (1 - β) + 0.559) ≤ 5.3 + 7 / min (19e-11 + (l - 37e-4 - (|l - 326e-4| - |l - 4e-2|) / 2) + 0.55 * max 0 (l - 0.17 + 19e-11 - 2e-10)) (19e-11 + 0.45 * l + 0.559)
      have : 0 ≤ l - 0.0037 - (|l - 0.0326| - |l - 0.04|) / 2 := by grind
      gcongr 5.3 + 7 / min (?_ + _ * max 0 ?_) ?_ <;> grind) ?_ (mul_nonneg h.1 (le_max_left ..)) p
    --> ⊢ x * plateau l u (1 - β) ≤ … - …
    obtain e | e := le_total (u + 1e-30) (1 - β)
    --> e : u + 1e-30 ≤ 1 - β
    · rw [show plateau l u (1 - β) = 0 by grind [plateau]]; /-> ⊢ x * 0 ≤ 3.001 * max 0 (u + 2e-30 - max (l - 1e-30) (1 - β)) - 3.001 * max 0 (u + 2e-30 - max (l - 1e-30) (1 - γ)) -/ grind
    --> e : 1 - β ≤ u + 1e-30
    · exact (mul_le_of_le_one_right h.1 (by simp [plateau])).trans (by grind)
  --> ⊢ 2 * (price 19e-11 l * (3.001 * max 0 (u + 2e-30 - max (l - 1e-30) (1 - 3 / (3 + d * ↑0)))) - price 19e-11 l * (3.001 * max 0 (u + 2e-30 - max (l - 1e-30) (1 - 3 / (3 + d * ↑N))))) ≤ 2 * (3.001 * fit_band l u)
  · grw [sub_le_self (_ * _) (by positivity), ← le_max_left (l - _), show max 0 (u + 2e-30 - (l - 1e-30)) ≤ |u - l| + 3e-30 by clear * -; grind, mul_left_comm (price ..)]
    --> ⊢ 2 * (3.001 * (price 19e-11 l * (|u - l| + 3e-30))) ≤ 2 * (3.001 * fit_band l u)
    rfl

end QSK.Local
end

section -- Fit.Main
/-! The numerical facts make the reference bath `Good`. -/

namespace QSK.Fit.Cert

open Numerics Parisi Train Boson RealInnerProductSpace Filter Topology MeasureTheory Chain

variable (C : Cert) {F G : ℝ → ℝ} {Φ : ℝ × ℕ → ℝ → ℝ} {x y M ω : ℝ} {c : ℕ}

local notation "𝔅" => Bath.bath (Cert.B C)
local notation "ℜ" => sol (Cert.P C)

theorem nonneg {f : _ → ℝ} (H : Below fine (|f ·|) x) : 0 ≤ x := le_of_forall_pos_le_add fun e h => (abs_nonneg _).trans (eventually_curry_iff.1 (H e h)).exists.choose_spec.exists.choose_spec

theorem still_zero : C.still 0 ≤ 1e-9 := by
  obtain ⟨⟨f, p, l, m⟩, ⟨_, _, _⟩, -⟩ := C.still_le, C.F.2.2.2.2.1 0 (by decide)
  --> f : ℝ → ℝ;  p : Cheb.IsPoly 920 f;  l : ∀ (h : ℝ), C.still h ≤ f (yy h);  m : mean f ≤ 289e-18
  --> left✝¹ : 0 < fit_p 0;  left✝ : 1e-3 ≤ 1 - fit_p 0;  right✝ : 0 < fit_q 0
  grw [l, yy_zero, C.le_mean p fun h => (l h).trans' (by unfold still Trial.err Trial.c2; generalize 1 - fit_p 0 = p at *; positivity), m]
  --> ⊢ 2000 * 289e-18 ≤ 1e-9
  norm_num

theorem firm (h) : (C.trial h).Firm := C.firm_of h C.still_zero

theorem below (L : Le F x) (H : ∀ h, Below fine (Φ · h) (F h)) (hm : ∀ p, 0 < p.1 → Measurable (Φ p)) (hb : ∀ᶠ p in fine, ∀ h, |Φ p h| ≤ M) :
    Below fine (∫ h, Φ · h ∂ C.law) (x + 1e-23 * M) := by
  obtain ⟨f, p, l, m⟩ := L
  --> f : ℝ → ℝ;  p : Cheb.IsPoly 920 f;  l : ∀ (h : ℝ), F h ≤ f (yy h);  m : mean f ≤ x
  have i := (ℜ).integrable_law ((Alg.y.poly p).bdd 0).tame
  --> i : Integrable (fun x => f (yy x)) (sol ⋯).law
  refine (Below.integral (fun h => (H h).mono (.of_forall fun _ => le_rfl) (l h)) i (integrable_const M) (fun _ h _ => (hm _ h).aemeasurable) hb).mono (.of_forall fun _ => le_rfl) ?_
  --> ⊢ ∫ (h : ℝ), f (yy h) ∂(sol ⋯).law ≤ x + 1e-23 * M
  have k := C.integral_le (p.add (.const M)) fun h => le_of_forall_pos_le_add fun e e0 => by
    --> h e : ℝ;  e0 : 0 < e  ⊢ 0 ≤ f (yy h) + M + e
    obtain ⟨_, a, b⟩ := (eventually_curry_iff.1 ((H h e e0).and hb)).exists.choose_spec.exists
    --> w✝ : ℕ;  a : (fun x => Φ x h) (⋯.choose, w✝) ≤ F h + e;  b : ∀ (h_1 : ℝ), |Φ (⋯.choose, w✝) h_1| ≤ M
    linarith only [a, neg_le_of_abs_le (b h), l h]
  --> k : ∫ (h : ℝ), f (yy h) + M ∂C.law ≤ mean fun x => f x + M
  simp only [integral_add i (integrable_const M), integral_const, probReal_univ, one_smul, mean, mul_add, Finset.sum_add_distrib, ← Finset.sum_mul] at k m
  --> m : ∑ i ∈ Finset.range fit_Y, fit_weight i * f (fit_node fit_Y i) ≤ x
  --> k : ∫ (a : ℝ), f (yy a) ∂(sol ⋯).law + M ≤ ∑ x ∈ Finset.range fit_Y, fit_weight x * f (fit_node fit_Y x) + (∑ i ∈ Finset.range fit_Y, fit_weight i) * M
  have := nonneg ((Below.of_tendsto tendsto_const_nhds).mono (hb.mono fun _ h => h 0) le_rfl)
  --> this : 0 ≤ M
  linear_combination k + m + M * C.F.2.2.2.2.2.2.2.1.2.1

theorem below_abs (H : ∀ h, Below fine (|Φ · h - G h|) (F h)) (hm : ∀ p, 0 < p.1 → Measurable (Φ p)) (hb : ∀ᶠ p in fine, ∀ h, |Φ p h| ≤ M)
    (L : ∀ e < 2, Le (fun h => (-1) ^ e * G h + F h) ((-1) ^ e * x + y - 1e-23 * M)) : Below fine (|∫ h, Φ · h ∂ C.law - x|) y := fun ε ε0 => by
  --> ⊢ ∀ᶠ (p : ℝ × ℕ) in fine, (fun x_1 => |∫ (h : ℝ), Φ x_1 h ∂C.law - x|) p ≤ y + ε
  have k e he := C.below (Φ := ((-1) ^ e * Φ · ·)) (M := M) (L e he) (fun h => ((Below.of_tendsto tendsto_const_nhds).add (H h)).mono
    (.of_forall fun p => by grw [← sub_le_iff_le_add', ← mul_sub, le_abs_self (_ * _)]; simp) le_rfl) (hm · · |>.const_mul _) (by simpa) ε ε0
  --> k : ∀ e < 2, ∀ᶠ (p : ℝ × ℕ) in fine, (fun x => ∫ (h : ℝ), (-1) ^ e * Φ x h ∂C.law) p ≤ (-1) ^ e * x + y - 1e-23 * M + 1e-23 * M + ε
  filter_upwards [k 0 two_pos, k 1 one_lt_two] with p a b
  --> p : ℝ × ℕ;  a : ∫ (h : ℝ), (-1) ^ 0 * Φ p h ∂C.law ≤ (-1) ^ 0 * x + y - 1e-23 * M + 1e-23 * M + ε
  --> b : ∫ (h : ℝ), (-1) ^ 1 * Φ p h ∂C.law ≤ (-1) ^ 1 * x + y - 1e-23 * M + 1e-23 * M + ε
  --> ⊢ |∫ (h : ℝ), Φ p h ∂C.law - x| ≤ y + ε
  rw [integral_const_mul] at a b
  --> a : (-1) ^ 0 * ∫ (a : ℝ), Φ p a ∂C.law ≤ (-1) ^ 0 * x + y - 1e-23 * M + 1e-23 * M + ε
  --> b : (-1) ^ 1 * ∫ (a : ℝ), Φ p a ∂C.law ≤ (-1) ^ 1 * x + y - 1e-23 * M + 1e-23 * M + ε
  exact abs_le.2 ⟨by linarith, by linarith⟩

theorem energy (h) : Below fine (fun p => |pressure p.1 ((𝔅).circ p) h - (ℜ).E h - (fit_offset (yy h) - C.leaf h 4 0 + 0.5001 * (C.trial h).c2 (weigh 1))|) (0.5001 * (C.trial h).c2 (weigh 1) + 2e-39) := by
  convert (C.firm h).energy (C.fits h) using 3
  --> x✝ : ℝ × ℕ
  --> ⊢ pressure x✝.1 ((Bath.bath ⋯).circ x✝) h - (sol ⋯).E h - … = pressure x✝.1 ((Bath.bath ⋯).circ x✝) (C.trial h).h + (C.trial h).offset + ⟪(C.trial h).ψ, (C.trial h).op (C.trial h).ψ⟫ - 0.5001 * (C.trial h).c2 (weigh 1)
  rw [trial_h, C.offset_eq]; jobs C; /-> ⊢ … - (fit_offset (yy h) - ⟪vec h 0 0, (Train.trial h ⋯).op (vec h 0 0)⟫ + 0.5001 * (C.trial h).c2 (weigh 1)) = pressure x✝.1 ((Bath.bath ⋯).circ x✝) h + -((sol ⋯).E h + fit_offset (yy h)) + ⟪vec h 0 0, (C.trial h).op (vec h 0 0)⟫ - 0.5001 * (C.trial h).c2 (weigh 1) -/ ring

theorem tight : ∀ᶠ p in fine, ∀ h, |pressure p.1 ((𝔅).circ p) h - (ℜ).E h| ≤ 1e-23 := by
  have E h : (ℜ).E h = rho h + fit_der 0 0 (yy h) := by simp [sol_E, C.der_eq]
  have c := (@poly_der 0 0 C).continuous
  --> c : Continuous (fit_der 0 0)
  have anti : ∀ᶠ p in fine, Antitone fun h => pressure p.1 ((𝔅).circ p) h - h := (𝔅).fine_small.mono fun p a x y l => by
    --> p : ℝ × ℕ;  a : (Bath.bath ⋯).Small p.1;  x y : ℝ;  l : x ≤ y
    --> ⊢ (fun h => … - h) y ≤ (fun h => pressure p.1 ((Bath.bath ⋯).circ p) h - h) x
    linarith [le_of_abs_le (abs_pressure_sub a.pos ((𝔅).circ p) y x), abs_of_nonneg (sub_nonneg.2 l)]
  have U : Continuous fun h => (ℜ).E h - h := by simp only [E]; /-> ⊢ Continuous fun h => rho h + fit_der 0 0 (yy h) - h -/ fun_prop
  have H := Below.near anti U (continuous_const (y := 9.1e-24)) fun h => ((C.energy h).trans (g := fun _ => 0) (.of_tendsto (tendsto_const_nhds (x := |_ - 0|)))).mono (by simp) <| by
    --> h : ℝ
    --> ⊢ 0.5001 * (C.trial h).c2 (weigh 1) + 2e-39 + |fit_offset (yy h) - C.leaf h 4 0 + 0.5001 * (C.trial h).c2 (weigh 1) - 0| ≤ 91e-25
    obtain ⟨F, -, o, -⟩ := C.small h
    --> F : (C.trial h).Fits (weigh 1);  o : |fit_offset (yy h)| ≤ 2e-24
    have r := F.ray
    --> r : |⟪(C.trial h).ψ, (C.trial h).op (C.trial h).ψ⟫| ≤ 1e-26
    jobs C at r ⊢
    --> r : |⟪vec h 0 0, (C.trial h).op (vec h 0 0)⟫| ≤ 1e-26
    --> ⊢ … + |fit_offset (yy h) - ⟪vec h 0 0, (Train.trial h ⋯).op (vec h 0 0)⟫ + 0.5001 * (C.trial h).c2 (weigh 1) - 0| ≤ 91e-25
    grw [sub_zero, abs_add_le, abs_sub, o, r, Trial.c2, abs_of_pos (by positivity), F.res]
    --> ⊢ 0.5001 * (15e-28 + 1e-38) + 2e-39 + (2e-24 + 1e-26 + 0.5001 * (15e-28 + 1e-38)) ≤ 91e-25
    norm_num
  --> H : ∀ (ω : ℝ), Below (fine ×ˢ 𝓝 ω) (fun q => |pressure q.1.1 ((Bath.bath ⋯).circ q.1) q.2 - q.2 - ((sol ⋯).E ω - ω)|) 91e-25
  obtain ⟨x, x0, hx⟩ := (atTop_basis' (1e30 : ℝ)).eventually_iff.1 (((c.tendsto 0).comp (tendsto_atTop_mono abs_le_rho tendsto_abs_atTop_atTop).inv_tendsto_atTop).eventually
    (eventually_abs_sub_lt _ (show (0 : ℝ) < 1e-25 by positivity)))
  --> x : ℝ;  x0 : 1e30 ≤ x
  --> hx : ∀ ⦃x_1 : ℝ⦄, x_1 ∈ Set.Ici x → |(fit_der 0 0 ∘ rho⁻¹) x_1 - fit_der 0 0 0| < 1e-25
  replace hx h (l : x ≤ h) : |(ℜ).E h - h - fit_der 0 0 0| ≤ 2e-25 := by
    have : |fit_der 0 0 (yy h) - _| < _ := hx l
    --> this : |fit_der 0 0 (yy h) - fit_der 0 0 0| < 1e-25
    have : rho h ≤ h + 1e-25 := Real.sqrt_le_iff.2 (by constructor <;> linarith)
    grind [abs_le_rho h]
  filter_upwards [anti, (𝔅).fine_small, Eventually.curry ((isCompact_Icc (a := 0) (b := x)).mem_prod_nhdsSet_of_forall (l := fine) (s := {q | |pressure q.1.1 ((𝔅).circ q.1) q.2 - (ℜ).E q.2| ≤ 9.3e-24})
    fun h _ => ((H h 1e-25 (by positivity)).and (((U.tendsto h).eventually (eventually_abs_sub_lt _ (show (0 : ℝ) < 1e-25 by positivity))).prod_inr _)).mono fun _ h => by clear * - h; grind)] with p anti a H h
  --> p : ℝ × ℕ;  anti : Antitone fun h => pressure p.1 ((Bath.bath ⋯).circ p) h - h
  --> a : (Bath.bath ⋯).Small p.1
  --> H : ∀ᶠ (y : ℝ) in 𝓝ˢ (Set.Icc 0 x), |pressure p.1 ((Bath.bath ⋯).circ p) y - (sol ⋯).E y| ≤ 93e-25
  --> h : ℝ
  wlog h0 : 0 ≤ h generalizing h
  --> this : ∀ (h : ℝ), 0 ≤ h → |pressure p.1 ((Bath.bath ⋯).circ p) h - (sol ⋯).E h| ≤ 1e-23;  h0 : ¬0 ≤ h
  · simpa only [pressure_neg, Funs.E, Ref.Φ_even] using this (-h) (by linarith)
  --> h0 : 0 ≤ h
  obtain l | l := le_total h x
  --> l : h ≤ x
  · exact (H.self_of_nhdsSet h ⟨h0, l⟩).trans (by norm_num)
  --> l : x ≤ h
  obtain ⟨⟨_, _⟩, ⟨_, _⟩, ⟨_, _⟩, _, _⟩ := abs_le.1 (hx h l), abs_le.1 (hx x le_rfl), abs_le.1 C.F.2.2.2.2.2.2.2.2.2.2.1.1, abs_le.1 (H.self_of_nhdsSet x ⟨by positivity, le_rfl⟩)
  --> left✝³ : -2e-25 ≤ (sol ⋯).E h - h - fit_der 0 0 0;  right✝³ : (sol ⋯).E h - h - fit_der 0 0 0 ≤ 2e-25
  --> left✝² : -2e-25 ≤ (sol ⋯).E x - x - fit_der 0 0 0;  right✝² : (sol ⋯).E x - x - fit_der 0 0 0 ≤ 2e-25
  --> left✝¹ : -1e-24 ≤ fit_der 0 0 0 - sb_c / 2;  right✝¹ : fit_der 0 0 0 - sb_c / 2 ≤ 1e-24
  --> left✝ : -93e-25 ≤ pressure p.1 ((Bath.bath ⋯).circ p) x - (sol ⋯).E x
  --> right✝ : pressure p.1 ((Bath.bath ⋯).circ p) x - (sol ⋯).E x ≤ 93e-25
  exact abs_le.2 ⟨by linarith [le_pressure a.pos ((𝔅).circ p) h, a.mass_eq (p.2 + 1), Bath.c_eq C.B], by linarith [anti l]⟩

theorem mean_energy : Below fine (fun p => |∫ h, pressure p.1 ((𝔅).circ p) h - (ℜ).E h ∂ C.law - (mean fit_offset - fit_mean 4 0 + 0.5001 * fit_mean 0 0)|) (0.5001 * fit_mean 0 0 + 1.6e-38) := by
  refine C.below_abs C.energy (fun p a => (continuous_pressure a continuous_const continuous_id).measurable.sub (by fun_prop)) C.tight fun e he => ?_
  --> e : ℕ;  he : e < 2
  --> ⊢ Le (fun h => (-1) ^ e * (fit_offset (yy h) - C.leaf h 4 0 + 0.5001 * (C.trial h).c2 (weigh 1)) + (0.5001 * (C.trial h).c2 (weigh 1) + 2e-39)) ((-1) ^ e * … + (0.5001 * fit_mean 0 0 + 16e-39) - 1e-23 * 1e-23)
  refine ((Le.of ((-1) ^ e * fit_offset ·) (by poly [C.poly_offset])).add <| (C.leaf_le 4 0 (-(-1) ^ e)).add <| (C.c2 (0.5001 * (1 + (-1) ^ e)) ?_).add (C.const 2e-39)).mono (fun h => by linarith) ?_
  --> ⊢ 0 ≤ 0.5001 * (1 + (-1) ^ e)
  all_goals interval_cases e <;> norm_num [mean] <;> linarith

theorem susc_at (h) : Below fine (fun p => |susc p.1 ((𝔅).circ p) h - fit_chi (yy h)|) (C.still h) := by
  simpa only [level_zero, trial_h, mass, susc] using (C.firm h).level (C.close_zero h)

theorem susc_near : Below fine (fun p => ∫ h, |susc p.1 ((𝔅).circ p) h - (ℜ).u (ℜ).q h| ∂ C.law) (2.89e-16 + 1e-23 * (1.7 * 1 + 50)) := by
  have e h : (ℜ).u (ℜ).q h = fit_chi (yy h) := by simp [sol_F, Data.funs, (data_ok C.P).q0.ne', Data.F2, S_at_one, fit_chi, C.der_eq]
  refine C.below C.still_le (fun h => e h ▸ C.susc_at h) (fun p a => ((Continuous.measurable (by fun_prop (disch := assumption))).sub (by fun_prop)).abs) ?_
  --> ⊢ ∀ᶠ (p : ℝ × ℕ) in fine, ∀ (h : ℝ), |(…)| ≤ 1.7 * 1 + 50
  filter_upwards [(𝔅).fine_small, (C.firm 0).1.le] with p a H h
  --> p : ℝ × ℕ;  a : (Bath.bath ⋯).Small p.1;  H : ∀ (h : ℝ), susc p.1 ((Bath.bath ⋯).circ p) h ≤ 1.7 * 1
  --> h : ℝ
  grw [abs_abs, abs_sub, abs_of_pos ((a.bath.ferro _).susc_pos h), H, (ℜ).u_le _ ⟨(ℜ).q0.le, le_rfl⟩]

theorem le_room (C : Cert) (hc : c < 23) (hx : x ∈ Set.Icc 0 1) (h : 25 * fit_room c x ≤ y) (s) (hs : s < 2) : ((fit_error c x + (-1) ^ s * fit_drift c x) / fit_b) ^ 2 ≤ y := by
  have k := le_of_abs_le (C.check s hc hx)
  --> k : fit_check s c x (fit_error c x) (fit_drift c x) ≤ 1
  rw [fit_check, if_pos hs, ← fit_room] at k
  --> k : ((fit_error c x + (-1) ^ s * fit_drift c x) / fit_b) ^ 2 / 25 + 1 - fit_room c x ≤ 1
  linarith only [k, h]

theorem level_near (hc : c < 23) (hx : x ∈ Set.Icc 0 1) (ω0 : 0 ≤ ω) (e : fall ω = 1 - fit_time c x) (y0 : 0 ≤ y)
    (hy : ∀ s < 2, ((fit_error c x + (-1) ^ s * fit_drift c x) / fit_b) ^ 2 ≤ y ^ 2) :
    Below fine (fun p => |level p.1 (∫ h, corr p.1 ((𝔅).circ p) h · ∂ C.law) ω - (𝔅).hat ω|) (fall ω * (y * fit_b)) := by
  obtain ⟨β0, A, -, -, b0, -⟩ := e ▸ fall_pos ω0, C.answers 0 hc hx ω0 e, C.F.2.2.2.2.2.2.2.2.2.2.1
  --> β0 : 0 < 1 - fit_time c x
  --> A : (C.trial 0).Answers (C.resp 0 c x) ω (fit_time c x) (fit_p c) (fit_q c) (fit_D c sb_K x) (factor 0 c x (yy 0)) (fit_Theta c x)
  --> b0 : 12e-20 ≤ fit_b
  refine (C.below_abs (x := (𝔅).hat ω) (M := 4 * 1 * fall ω) (fun h => (C.firm h).level (C.close h hc hx ω0 e)) (fun p a => Continuous.measurable ?_) ?_ fun s hs => ?_).mono
    ((𝔅).fine_small.mono fun p a => ?_) le_rfl
  --> p : ℝ × ℕ;  a : 0 < p.1
  --> ⊢ Continuous fun h => level p.1 (corr p.1 ((Bath.bath ⋯).circ p) (C.trial h).h) ω
  · simp only [trial_h, level, ft, dot]; /-> ⊢ Continuous fun h => p.1 * ∑ x, Chain.wave (min ⌊p.1 * ω / (2 * Real.pi) * ↑(p.2 + 1)⌋₊ ((p.2 + 1) / 2)) x * corr p.1 ((Bath.bath ⋯).circ p) h x -/ fun_prop (disch := assumption)
  --> ⊢ ∀ᶠ (p : ℝ × ℕ) in fine, ∀ (h : ℝ), |level p.1 (corr p.1 ((Bath.bath ⋯).circ p) (C.trial h).h) ω| ≤ 4 * 1 * fall ω
  · filter_upwards [(𝔅).fine_small, fine_long, fine_short ω, (C.firm 0).1.le] with p a l s h _ using a.level_le l ω0 s le_rfl (h _)
  swap
  --> p : ℝ × ℕ;  a : (Bath.bath ⋯).Small p.1
  --> ⊢ … ≤ |∫ (h : ℝ), level p.1 (corr p.1 ((Bath.bath ⋯).circ p) (C.trial h).h) ω ∂C.law - (Bath.bath ⋯).hat ω|
  · simp only [trial_h, level, ft, dot_integral (a.integrable_corr measurable_id'), le_refl]
  --> s : ℕ;  hs : s < 2  ⊢ (long)
  have := A.Θ0.1
  --> this : 0.39 ≤ fit_Theta c x  ⊢ (long)
  refine (((C.val hc hx (abs_neg_one_pow s).le).add <| ((C.err hc hx).mul (fit_Theta c x)).add <| (C.nu.mul 6.5).add ((C.defect hc hx).mul 4)).mul _ β0.le).mono
    (fun h => by simp only [sub_self, abs_zero, trial_eq]; linarith only) ?_
  --> ⊢ (1 - fit_time c x) * ((-1) ^ s * (fit_drift c x + fit_D c sb_K x) + 11e-23 + (fit_Theta c x * fit_err c x (fit_time c x) + (6.5 * fit_nu + 4 * fit_defect c))) ≤ (-1) ^ s * (Bath.bath ⋯).hat ω + fall ω * (y * fit_b) - 1e-23 * (4 * 1 * fall ω)
  have k := le_of_sq_le_sq (hy s hs) y0
  --> k : (fit_error c x + (-1) ^ s * fit_drift c x) / fit_b ≤ y
  have d := neg_le_of_abs_le (abs_mul_le (abs_neg_one_pow s).le A.hat)
  --> d : -(1 * 3e-24) ≤ (-1) ^ s * ((Bath.bath ⋯).hat ω / (1 - fit_time c x) - fit_D c sb_K x)
  rw [div_le_iff₀ (by positivity), fit_error] at k
  --> k : fit_Theta c x * fit_err c x (fit_time c x) + 6.5 * fit_nu + 4 * fit_defect c + 2e-22 + (-1) ^ s * fit_drift c x ≤ y * fit_b
  rw [e, ← div_mul_cancel₀ ((𝔅).hat ω) β0.ne']
  --> ⊢ … ≤ (-1) ^ s * ((Bath.bath ⋯).hat ω / (1 - fit_time c x) * (1 - fit_time c x)) + (1 - fit_time c x) * (y * fit_b) - 1e-23 * (4 * 1 * (1 - fit_time c x))
  generalize (𝔅).hat ω / _ = z at d ⊢
  --> z : ℝ;  d : -(1 * 3e-24) ≤ (-1) ^ s * (z - fit_D c sb_K x)
  --> ⊢ … ≤ (-1) ^ s * (z * (1 - fit_time c x)) + (1 - fit_time c x) * (y * fit_b) - …
  linear_combination (1 - fit_time c x) * (k + d) + 4.7e-23 * β0

theorem resid_le {X : ℝ → ℝ} (hX : Continuous X) (X0 : ∀ t, 0 ≤ X t) (l : ∀ c < 23, ∀ x ∈ Set.Icc 0 1, ∀ s < 2, ((fit_error c x + (-1) ^ s * fit_drift c x) / fit_b) ^ 2 ≤ X (fit_time c x)) :
    ∀ᶠ p in fine, ∀ k, 2 * k ≤ p.2 + 1 → letI β := fall (freq p.1 (p.2 + 1) k); ft p.1 (Boson.resid C.law p.1 ((𝔅).circ p)) k ^ 2 ≤ β ^ 2 * (fit_b ^ 2 * (1.00001 * X (1 - β) + 1e-16)) := by
  obtain ⟨-, -, b0, -⟩ := C.F.2.2.2.2.2.2.2.2.2.2.1
  --> b0 : 12e-20 ≤ fit_b
  have H := (𝔅).envelope (G := fun p τ => ∫ h, corr p.1 ((𝔅).circ p) h τ ∂ C.law) (ε := 1e-11 * fit_b) (e := fun ω => fall ω * (√(X (1 - fall ω)) * fit_b)) (by positivity)
    (fun ω (_ : 0 ≤ ω) => ContinuousAt.continuousWithinAt (by unfold fall; fun_prop (disch := positivity))) (fun ω _ => by unfold fall; positivity) (fun p a => ?_) fun ω ω0 => ?_
  --> H : ∀ᶠ (p : ℝ × ℕ) in fine, ∀ (k : ℕ), 2 * k ≤ p.2 + 1 → |ft p.1 (fun τ => ∫ (h : ℝ), corr p.1 ((Bath.bath ⋯).circ p) h τ ∂C.law) k - ft p.1 (wrap (p.2 + 1) ((Bath.bath ⋯).ker p.1)) k| ≤ fall (freq p.1 (p.2 + 1) k) * (√(X (1 - fall (freq p.1 (p.2 + 1) k))) * fit_b) + 1e-11 * fit_b * fall (freq p.1 (p.2 + 1) k)
  · filter_upwards [H, (𝔅).fine_small] with p H a k hk
    --> p : ℝ × ℕ
    --> H : ∀ (k : ℕ), 2 * k ≤ p.2 + 1 → |ft p.1 (fun τ => ∫ (h : ℝ), corr p.1 ((Bath.bath ⋯).circ p) h τ ∂C.law) k - ft p.1 (wrap (p.2 + 1) ((Bath.bath ⋯).ker p.1)) k| ≤ fall (freq p.1 (p.2 + 1) k) * (√(X (1 - fall (freq p.1 (p.2 + 1) k))) * fit_b) + 1e-11 * fit_b * fall (freq p.1 (p.2 + 1) k)
    --> a : (Bath.bath ⋯).Small p.1;  k : ℕ;  hk : 2 * k ≤ p.2 + 1
    simp only [ft, Boson.resid, dot, mul_sub, Finset.sum_sub_distrib]
    --> ⊢ (p.1 * ∑ x, Chain.wave k x * ∫ (h : ℝ), corr p.1 ((Bath.bath ⋯).circ p) h x ∂C.law - p.1 * ∑ x, Chain.wave k x * (Bath.bath ⋯).circ p x) ^ 2 ≤ …
    refine (sq_le_of_abs (H k hk)).trans ?_
    --> ⊢ (fall (freq p.1 (p.2 + 1) k) * (√(X (1 - fall (freq p.1 (p.2 + 1) k))) * fit_b) + 1e-11 * fit_b * fall (freq p.1 (p.2 + 1) k)) ^ 2 ≤ …
    generalize fall _ = β
    --> β : ℝ
    --> ⊢ (β * (√(X (1 - β)) * fit_b) + 1e-11 * fit_b * β) ^ 2 ≤ β ^ 2 * (fit_b ^ 2 * (1.00001 * X (1 - β) + 1e-16))
    linear_combination (β * fit_b) ^ 2 * (by linarith only [Real.sq_sqrt (X0 (1 - β)), sq_nonneg (√(X (1 - β)) - 1e-6)] : (√(X (1 - β)) + 1e-11) ^ 2 ≤ 1.00001 * X (1 - β) + 1e-16)
  --> p : ℝ × ℕ;  a : (Bath.bath ⋯).Small p.1
  --> ⊢ (CM fun τ => ∫ (h : ℝ), corr p.1 ((Bath.bath ⋯).circ p) h τ ∂C.law) ∧ ∫ (h : ℝ), corr p.1 ((Bath.bath ⋯).circ p) h 0 ∂C.law - ∫ (h : ℝ), corr p.1 ((Bath.bath ⋯).circ p) h 1 ∂C.law ≤ 2 * p.1
  · have i := a.integrable_corr (μ := C.law) (N := p.2 + 1) measurable_id'
    --> i : ∀ (τ : ZMod (p.2 + 1)), Integrable (fun h => corr p.1 (wrap (p.2 + 1) ((Bath.bath ⋯).ker p.1)) h τ) C.law
    refine ⟨.integral (.of_forall fun _ => (a.bath.ferro _).cm_corr (a.cm _) _) i, le_of_abs_le ?_⟩
    --> ⊢ |…| ≤ 2 * p.1
    rw [← integral_sub (i _) (i _)]
    --> ⊢ |∫ (a : ℝ), corr p.1 (wrap (p.2 + 1) ((Bath.bath ⋯).ker p.1)) a 0 - corr p.1 (wrap (p.2 + 1) ((Bath.bath ⋯).ker p.1)) a 1 ∂C.law| ≤ 2 * p.1
    exact (norm_integral_le_of_norm_le_const (G := ℝ) (.of_forall fun _ => a.corr_slope _)).trans (by simp)
  --> ω : ℝ;  ω0 : ω ≥ 0
  --> ⊢ Below fine (fun p => |level p.1 (fun τ => ∫ (h : ℝ), corr p.1 ((Bath.bath ⋯).circ p) h τ ∂C.law) ω - (Bath.bath ⋯).hat ω|) (fall ω * (√(X (1 - fall ω)) * fit_b))
  · obtain ⟨c, hc, x, hx, e⟩ := C.exists_cell ⟨sub_nonneg.2 (fall_le_one ω0), sub_le_self _ (fall_pos ω0).le⟩
    --> c : ℕ;  hc : c < 23;  x : ℝ;  hx : x ∈ Set.Icc 0 1;  e : fit_time c x = 1 - fall ω
    refine C.level_near hc hx ω0 (by linarith) (by positivity) ?_
    --> ⊢ ∀ s < 2, ((fit_error c x + (-1) ^ s * fit_drift c x) / fit_b) ^ 2 ≤ √(X (1 - fall ω)) ^ 2
    rw [Real.sq_sqrt (X0 _), ← e]
    --> ⊢ ∀ s < 2, ((fit_error c x + (-1) ^ s * fit_drift c x) / fit_b) ^ 2 ≤ X (fit_time c x)
    exact l c hc x hx

open Local Finset QSK.Path in
theorem envelope : ∀ᶠ p in fine, Envelope p.1 (Boson.resid C.law p.1 ((𝔅).circ p)) fit_b := by
  have p0 c j : 0 ≤ fit_peak c j := mul_nonneg (by norm_num) (abs_nonneg _)
  have p1 {c j l u t} : 0 ≤ fit_peak c j * plateau l u t := mul_nonneg (p0 ..) (le_max_left ..)
  have H := C.resid_le (X := fun t => 0.99998 * max 1 (25 * t)) (by fun_prop) (fun _ => by positivity) fun c hc x hx => C.le_room hc hx (by clear * -; /-> c : ℕ;  x : ℝ  ⊢ 25 * fit_room c x ≤ 0.99998 * max 1 (25 * fit_time c x) -/ grind [fit_room])
  --> H : ∀ᶠ (p : ℝ × ℕ) in fine, ∀ (k : ℕ), 2 * k ≤ p.2 + 1 → ft p.1 (Boson.resid C.law p.1 ((Bath.bath ⋯).circ p)) k ^ 2 ≤ fall (freq p.1 (p.2 + 1) k) ^ 2 * (fit_b ^ 2 * (1.00001 * (0.99998 * max 1 (25 * (1 - fall (freq p.1 (p.2 + 1) k)))) + 1e-16))
  have K := C.resid_le (X := fun t => ∑ i ∈ range 23 ×ˢ range 9425, fit_peak i.1 i.2 * plateau (fit_time i.1 (fit_spot (i.2 + 1))) (fit_time i.1 (fit_spot i.2)) t)
    (continuous_finsetSum _ fun _ _ => by unfold plateau; fun_prop) (fun _ => sum_nonneg fun _ _ => p1) fun c hc x hx s hs => by
      --> c : ℕ;  hc : c < 23;  x : ℝ;  hx : x ∈ Set.Icc 0 1;  s : ℕ;  hs : s < 2
      --> ⊢ ((fit_error c x + (-1) ^ s * fit_drift c x) / fit_b) ^ 2 ≤ ∑ i ∈ range 23 ×ˢ range 9425, fit_peak i.1 i.2 * plateau (fit_time i.1 (fit_spot (i.2 + 1))) (fit_time i.1 (fit_spot i.2)) (fit_time c x)
      obtain ⟨j, hj, m, l⟩ := C.le_peak s hc hx hs
      --> j : ℕ;  hj : j < 9425
      --> m : fit_time c x ∈ Set.Icc (fit_time c (fit_spot (j + 1))) (fit_time c (fit_spot j))
      --> l : ((fit_error c x + (-1) ^ s * fit_drift c x) / fit_b) ^ 2 ≤ fit_peak c j
      refine le_trans (l.trans (le_mul_of_one_le_right (b := plateau (fit_time c (fit_spot (j + 1))) (fit_time c (fit_spot j)) (fit_time c x)) (p0 ..) ?_)) (by rw [← add_sum_erase _ _ (mk_mem_product (mem_range.2 hc) (mem_range.2 hj))]; /-> ⊢ fit_peak c j * plateau (fit_time c (fit_spot (j + 1))) (fit_time c (fit_spot j)) (fit_time c x) ≤ fit_peak (c, j).1 (c, j).2 * plateau (fit_time (c, j).1 (fit_spot ((c, j).2 + 1))) (fit_time (c, j).1 (fit_spot (c, j).2)) (fit_time c x) + ∑ x_1 ∈ (range 23 ×ˢ range 9425).erase (c, j), fit_peak x_1.1 x_1.2 * plateau (fit_time x_1.1 (fit_spot (x_1.2 + 1))) (fit_time x_1.1 (fit_spot x_1.2)) (fit_time c x) -/ exact le_add_of_nonneg_right (sum_nonneg fun _ _ => p1))
      --> ⊢ 1 ≤ plateau (fit_time c (fit_spot (j + 1))) (fit_time c (fit_spot j)) (fit_time c x)
      clear * - m; grind [plateau]
  --> K : ∀ᶠ (p : ℝ × ℕ) in fine, ∀ (k : ℕ), 2 * k ≤ p.2 + 1 → ft p.1 (Boson.resid C.law p.1 ((Bath.bath ⋯).circ p)) k ^ 2 ≤ fall (freq p.1 (p.2 + 1) k) ^ 2 * (fit_b ^ 2 * (1.00001 * ∑ i ∈ range 23 ×ˢ range 9425, fit_peak i.1 i.2 * plateau (fit_time i.1 (fit_spot (i.2 + 1))) (fit_time i.1 (fit_spot i.2)) (1 - fall (freq p.1 (p.2 + 1) k)) + 1e-16))
  have d : ∀ᶠ p : ℝ × ℕ in fine, 2 * Real.pi / (p.1 * (p.2 + 1 : ℕ)) ≤ 1e-30 := eventually_curry_iff.2 <| eventually_nhdsWithin_of_forall fun _ h =>
    (tendsto_const_nhds.div_atTop ((tendsto_natCast_atTop_atTop.comp (tendsto_add_atTop_nat 1)).const_mul_atTop h)).eventually_le_const (by norm_num)
  filter_upwards [H, K, d, (𝔅).fine_small, (Bath.spectrum C.B).ohmic] with p H K d a o
  --> p : ℝ × ℕ
  --> H : ∀ (k : ℕ), 2 * k ≤ p.2 + 1 → ft p.1 (Boson.resid C.law p.1 ((Bath.bath ⋯).circ p)) k ^ 2 ≤ fall (freq p.1 (p.2 + 1) k) ^ 2 * (fit_b ^ 2 * (1.00001 * (0.99998 * max 1 (25 * (1 - fall (freq p.1 (p.2 + 1) k)))) + 1e-16))
  --> K : ∀ (k : ℕ), 2 * k ≤ p.2 + 1 → ft p.1 (Boson.resid C.law p.1 ((Bath.bath ⋯).circ p)) k ^ 2 ≤ fall (freq p.1 (p.2 + 1) k) ^ 2 * (fit_b ^ 2 * (1.00001 * ∑ i ∈ range 23 ×ˢ range 9425, fit_peak i.1 i.2 * plateau (fit_time i.1 (fit_spot (i.2 + 1))) (fit_time i.1 (fit_spot i.2)) (1 - fall (freq p.1 (p.2 + 1) k)) + 1e-16))
  --> d : 2 * Real.pi / (p.1 * ↑(p.2 + 1)) ≤ 1e-30;  a : (Bath.bath ⋯).Small p.1
  --> o : Ohmic p.1 (wrap (p.2 + 1) ((Bath.bath ⋯).ker p.1))
  refine ⟨fun τ => by simp only [Boson.resid, corr_even, cm_even (D := (𝔅).circ p) (a.cm _)], fun k hk => (H k hk).trans (by unfold fall Boson.freq; gcongr; clear * -; grind), ?_⟩
  --> ⊢ (mass (p.1 * ↑(p.2 + 1))⁻¹ fun j => price 2e-10 (1 - (fun k => 3 / (3 + 2 * Real.pi / (p.1 * ↑(p.2 + 1)) * ↑k)) (cdist j)) * ft p.1 … (cdist j) ^ 2) ≤ 134.04 * fit_b ^ 2
  have S : ∑ i ∈ range 23 ×ˢ range 9425, fit_peak i.1 i.2 * fit_band (fit_time i.1 (fit_spot (i.2 + 1))) (fit_time i.1 (fit_spot i.2)) ≤ 140.2 := (sum_product ..).trans_le C.F.2.2.2.2.2.2.2.2.2.2.2.1
  have T i (h : i ∈ range 23 ×ˢ range 9425) := mul_le_mul_of_nonneg_left (o.1.spec_band d (C.time_mem (x := fit_spot (i.2 + 1)) (mem_range.1 (mem_product.1 h).1)
    (by clear * -; have := Real.cos_mem_Icc ((i.2 + 1 : ℕ) / 3000); grind [fit_spot])).2.1 (fit_time i.1 (fit_spot i.2))) (p0 i.1 i.2)
  generalize range 23 ×ˢ range 9425 = s at K S T
  --> s : Finset (ℕ × ℕ)
  --> K : ∀ (k : ℕ), 2 * k ≤ p.2 + 1 → … ≤ fall (freq p.1 (p.2 + 1) k) ^ 2 * (fit_b ^ 2 * (1.00001 * ∑ i ∈ s, … + 1e-16))
  --> S : ∑ i ∈ s, fit_peak i.1 i.2 * fit_band (fit_time i.1 (fit_spot (i.2 + 1))) (fit_time i.1 (fit_spot i.2)) ≤ 140.2
  --> T : ∀ i ∈ s, (fit_peak i.1 i.2 * spec p.1 (p.2 + 1) fun k => price 2e-10 (1 - 3 / (3 + 2 * Real.pi / (p.1 * ↑(p.2 + 1)) * ↑k)) * (3 / (3 + 2 * Real.pi / (p.1 * ↑(p.2 + 1)) * ↑k)) ^ 2 * plateau (fit_time i.1 (fit_spot (i.2 + 1))) (fit_time i.1 (fit_spot i.2)) (1 - 3 / (3 + 2 * Real.pi / (p.1 * ↑(p.2 + 1)) * ↑k))) ≤ fit_peak i.1 i.2 * (0.956 * fit_band (fit_time i.1 (fit_spot (i.2 + 1))) (fit_time i.1 (fit_spot i.2)))
  replace T := sum_le_sum T
  --> T : (∑ i ∈ s, fit_peak i.1 i.2 * …) ≤ ∑ i ∈ s, …
  have U := (o.1.spec_band d le_rfl 1).trans (c := 1e11) (by norm_num [fit_band, abs_of_pos])
  --> U : (spec p.1 (p.2 + 1) fun k => price 2e-10 (1 - 3 / (3 + 2 * Real.pi / (p.1 * ↑(p.2 + 1)) * ↑k)) * (3 / (3 + 2 * Real.pi / (p.1 * ↑(p.2 + 1)) * ↑k)) ^ 2 * plateau 0 1 (1 - 3 / (3 + 2 * Real.pi / (p.1 * ↑(p.2 + 1)) * ↑k))) ≤ 1e11
  simp only [mul_left_comm _ (0.956 : ℝ), ← mass_left] at T
  simp only [mass, ← mul_sum s] at T
  --> T : (p.1 * ↑(p.2 + 1))⁻¹ * ∑ i ∈ s, ∑ x, fit_peak i.1 i.2 * (price 2e-10 (1 - 3 / (3 + 2 * Real.pi / (p.1 * ↑(p.2 + 1)) * ↑(cdist x))) * (3 / (3 + 2 * Real.pi / (p.1 * ↑(p.2 + 1)) * ↑(cdist x))) ^ 2 * plateau (fit_time i.1 (fit_spot (i.2 + 1))) (fit_time i.1 (fit_spot i.2)) (1 - 3 / (3 + 2 * Real.pi / (p.1 * ↑(p.2 + 1)) * ↑(cdist x)))) ≤ 0.956 * ∑ i ∈ s, fit_peak i.1 i.2 * …
  grw [sum_comm, ← mass, S] at T
  --> T : (mass (p.1 * ↑(p.2 + 1))⁻¹ fun y => ∑ x ∈ s, fit_peak x.1 x.2 * (price 2e-10 (1 - 3 / (3 + 2 * Real.pi / (p.1 * ↑(p.2 + 1)) * ↑(cdist y))) * (3 / (3 + 2 * Real.pi / (p.1 * ↑(p.2 + 1)) * ↑(cdist y))) ^ 2 * plateau (fit_time x.1 (fit_spot (x.2 + 1))) (fit_time x.1 (fit_spot x.2)) (1 - 3 / (3 + 2 * Real.pi / (p.1 * ↑(p.2 + 1)) * ↑(cdist y))))) ≤ 0.956 * 140.2
  refine le_trans ?_ ((mul_le_mul_of_nonneg_right (add_le_add (mul_le_mul_of_nonneg_left T (a := 1.00001) (by norm_num)) (mul_le_mul_of_nonneg_left U (a := 1e-16) (by norm_num))) (sq_nonneg fit_b)).trans
    (by gcongr; /-> ⊢ 1.00001 * (0.956 * 140.2) + 1e-16 * 1e11 ≤ 134.04 -/ norm_num))
  simp only [spec, ← mass_left, ← mass_add', ← mass_right]
  refine mass_mono o.1.inv fun j => ?_
  --> j : ZMod (p.2 + 1)  ⊢ (long)
  have ω0 := freq_nonneg a.pos (p.2 + 1) (cdist j)
  --> ω0 : 0 ≤ freq p.1 (p.2 + 1) (cdist j)  ⊢ (long)
  have t0 := sub_nonneg.2 (fall_le_one ω0)
  --> t0 : 0 ≤ 1 - fall (freq p.1 (p.2 + 1) (cdist j))  ⊢ (long)
  refine (mul_le_mul_of_nonneg_left (K _ (two_mul_cdist_le j)) (price_nonneg t0)).trans_eq ?_
  simp only [mul_left_comm (fit_peak _ _), ← mul_sum]
  rw [← Boson.freq, ← fall, show plateau 0 1 (1 - fall (freq p.1 (p.2 + 1) (cdist j))) = 1 by have := fall_pos ω0; clear * - this t0; /-> this : 0 < fall (freq p.1 (p.2 + 1) (cdist j)) -/ grind [plateau]]
  ring

theorem good : ∀ᶠ p in fine, Good (ℜ) sb_c fit_b (fit_value - 1.7e-38, fit_value + 1.0002 * fit_mean 0 0 + 1.7e-38) p.1 ((𝔅).circ p) := by
  obtain ⟨⟨-, -, -, χ⟩, ⟨-, c, b0, b1⟩, -⟩ := C.F.2.2.2.2.2.2.2.2.2
  --> χ : fit_chi 1 ≤ 1.6780199;  c : |par_susc - sb_c| ≤ 3e-20;  b0 : 12e-20 ≤ fit_b;  b1 : fit_b ≤ 173e-20
  filter_upwards [(𝔅).fine_small, (Bath.spectrum C.B).ohmic, C.tight, C.mean_energy 1e-40 (by positivity), Bath.dot_near C.B, C.susc_near.le (y := 2.9e-16) (by norm_num), C.susc_at 0 1e-9 (by positivity), C.envelope,
    C.level_near (c := 0) (y := 0.08149) (by decide) unitInterval.zero_mem le_rfl (by simp [fall_zero, fit_time, C.F.1.1]) (by positivity) (C.le_room (by decide) unitInterval.zero_mem (by norm_num [fit_room])) 1e-30 (by positivity)] with p a o t e d s z v m
  --> p : ℝ × ℕ;  a : (Bath.bath ⋯).Small p.1;  o : Local.Ohmic p.1 (wrap (p.2 + 1) ((Bath.bath ⋯).ker p.1))
  --> t : ∀ (h : ℝ), |pressure p.1 ((Bath.bath ⋯).circ p) h - (sol ⋯).E h| ≤ 1e-23
  --> e : |∫ (h : ℝ), pressure p.1 ((Bath.bath ⋯).circ p) h - (sol ⋯).E h ∂C.law - (mean fit_offset - fit_mean 4 0 + 0.5001 * fit_mean 0 0)| ≤ 0.5001 * fit_mean 0 0 + 16e-39 + 1e-40
  --> d : |dot p.1 ((Bath.bath ⋯).circ p) ((Bath.bath ⋯).circ p) - sb_dot| ≤ 2e-42
  --> s : ∫ (h : ℝ), |susc p.1 ((Bath.bath ⋯).circ p) h - (sol ⋯).u (sol ⋯).q h| ∂C.law ≤ 29e-17
  --> z : |susc p.1 ((Bath.bath ⋯).circ p) 0 - fit_chi (yy 0)| ≤ C.still 0 + 1e-9
  --> v : Local.Envelope p.1 (Boson.resid C.law p.1 ((Bath.bath ⋯).circ p)) fit_b
  --> m : |level p.1 (fun x => ∫ (h : ℝ), corr p.1 ((Bath.bath ⋯).circ p) h x ∂C.law) 0 - (Bath.bath ⋯).hat 0| ≤ fall 0 * (8149e-5 * fit_b) + 1e-30
  refine ⟨a.bath.ferro _, a.cm _, o, (a.mass_eq _).trans (Bath.c_eq _), ?_, ⟨b0.trans' (by norm_num), b1.trans (by norm_num)⟩, t, ?_, s, ?_, v, ?_⟩
  --> ⊢ |(sol ⋯).c (sol ⋯).q - sb_c| ≤ 3e-20
  · grw [sol_c, c]
  --> ⊢ (sol ⋯).val + ∫ (h : ℝ), pressure p.1 ((Bath.bath ⋯).circ p) h - (sol ⋯).E h ∂(sol ⋯).law - sb_c * (sol ⋯).q / 2 - dot p.1 ((Bath.bath ⋯).circ p) ((Bath.bath ⋯).circ p) / 4 ∈ Set.Icc ….1 (fit_value - 17e-39, fit_value + 1.0002 * fit_mean 0 0 + 17e-39).2
  · rw [abs_le] at e d
    --> e : -(0.5001 * fit_mean 0 0 + 16e-39 + 1e-40) ≤ … ∧ ∫ (h : ℝ), pressure p.1 ((Bath.bath ⋯).circ p) h - (sol ⋯).E h ∂C.law - (mean fit_offset - fit_mean 4 0 + 0.5001 * fit_mean 0 0) ≤ …
    --> d : -2e-42 ≤ … ∧ dot p.1 ((Bath.bath ⋯).circ p) ((Bath.bath ⋯).circ p) - sb_dot ≤ 2e-42
    rw [mean] at e
    --> e : … ≤ … - (∑ i ∈ Finset.range fit_Y, fit_weight i * fit_offset (fit_node fit_Y i) - fit_mean 4 0 + 0.5001 * fit_mean 0 0) ∧ … - (∑ i ∈ Finset.range fit_Y, fit_weight i * fit_offset (fit_node fit_Y i) - fit_mean 4 0 + 0.5001 * fit_mean 0 0) ≤ …
    simp only [fit_value, sol_val, congrArg (sb_c * ·) (sol_q C.P)]
    --> ⊢ par_value + … - sb_c * par_q / 2 - … ∈ Set.Icc (par_value + ∑ i ∈ Finset.range fit_Y, fit_weight i * fit_offset (fit_node fit_Y i) - fit_mean 4 0 - sb_c * par_q / 2 - sb_dot / 4 - 17e-39) (par_value + ∑ i ∈ Finset.range fit_Y, fit_weight i * fit_offset (fit_node fit_Y i) - fit_mean 4 0 - sb_c * par_q / 2 - sb_dot / 4 + 1.0002 * fit_mean 0 0 + 17e-39)
    constructor <;> linarith only [e, d]
  --> ⊢ susc p.1 ((Bath.bath ⋯).circ p) 0 ≤ 1.67802
  · grw [C.still_zero, yy_zero] at z
    --> z : |susc p.1 ((Bath.bath ⋯).circ p) 0 - fit_chi 1| ≤ 1e-9 + 1e-9
    linarith only [le_of_abs_le z, χ]
  --> ⊢ |mass p.1 (Boson.resid (sol ⋯).law p.1 ((Bath.bath ⋯).circ p))| ≤ 815e-4 * fit_b
  · rw [level_zero, fall_zero, C.hat_zero, ← a.mass_eq (p.2 + 1), mass, mass, ← mul_sub, ← Finset.sum_sub_distrib] at m
    --> m : |p.1 * ∑ x, (… - wrap (p.2 + 1) ((Bath.bath ⋯).ker p.1) x)| ≤ 1 * (8149e-5 * fit_b) + 1e-30
    exact m.trans (by linarith only [b0])

end QSK.Fit.Cert
end

section -- Quantum.Protocol
/-! Static protocols: the interface between L1, L2 and L3. -/

namespace QSK.Quantum

open MeasureTheory Many

variable {K : ℕ}

/-- The query `u k` is a function of the earlier responses, and gets the response `g k`. -/
structure Queries (u : Fin K → (Fin K → ℝ) → ℝ) : Prop where
  growth : ∀ k, Tame (u k)
  adapted : ∀ k g g', (∀ j < k, g j = g' j) → u k g = u k g'
  orth : ∀ j k, j < k → ∫ g, u j g * u k g ∂gaussPi (Fin K) = 0
  norm_le : ∀ k, ∫ g, u k g ^ 2 ∂gaussPi (Fin K) ≤ 1

/-- The energy of the output `m`. -/
noncomputable def ampEnergy (u : Fin K → (Fin K → ℝ) → ℝ) (m : (Fin K → ℝ) → ℝ) : ℝ :=
  ∑ k, (∫ g, m g * u k g ∂gaussPi (Fin K)) * ∫ g, m g * g k ∂gaussPi (Fin K)

/-- Soft spins that take the values `m x` with frequencies near `p x` reach the energy `S`. -/
def Reach {Λ : Type*} [DecidableEq Λ] (p m : Λ → ℝ) (S : ℝ) : Prop :=
  ∀ ε > 0, ∀ᶠ n : ℕ in Filter.atTop, ∃ T : Finset (Fin n → Λ), T.Nonempty ∧
    (∀ k ∈ T, ∀ x, |(∑ i, if k i = x then 1 else 0) / (n : ℝ) - p x| ≤ ε) ∧
    n * (S - ε) ≤ ∫ J, (⨆ k : T, sk J fun i => m (k.1 i)) ∂gaussPi (Fin n × Fin n)

end QSK.Quantum
end

section -- Quantum.Extend
/-! Running a static protocol for a little longer, without drift. -/

namespace QSK.Quantum

open MeasureTheory ProbabilityTheory Real Many Parisi Filter Topology

variable {K : ℕ} {m χ : ℝ → ℝ} {μ : (ℝ → ℝ) → ℝ} {b c S δ θ ξ : ℝ} {C : NNReal}

@[fun_prop] theorem lin_init : Lin fun g : Fin (K + 1) → ℝ => Fin.init g := .pi fun _ => .apply _

theorem integral_last (F : (Fin K → ℝ) → ℝ → ℝ)
    (hF : Tame fun g : Fin (K + 1) → ℝ => F (Fin.init g) (g (.last K)) := by fun_prop) :
    ∫ g : Fin (K + 1) → ℝ, F (Fin.init g) (g (.last K)) ∂gaussPi _ = ∫ g, ∫ z, F g z ∂gauss ∂gaussPi _ := by
  have h := (measurePreserving_piFinSuccAbove (fun _ => gauss) (Fin.last K)).symm
  --> h : MeasurePreserving (⇑(MeasurableEquiv.piFinSuccAbove (fun x => ℝ) (Fin.last K)).symm) (gauss.prod (Measure.pi fun j => gauss)) (Measure.pi fun x => gauss)
  rw [← h.integral_comp']
  --> ⊢ ∫ (x : ℝ × (Fin K → ℝ)), F (Fin.init ((MeasurableEquiv.piFinSuccAbove (fun x => ℝ) (Fin.last K)).symm x)) ((MeasurableEquiv.piFinSuccAbove (fun x => ℝ) (Fin.last K)).symm x (Fin.last K)) ∂gauss.prod (Measure.pi fun j => gauss) = …
  refine (integral_prod_symm _ (h.integrable_comp_of_integrable hF.integrable)).trans ?_
  --> ⊢ (∫ (y : Fin K → ℝ), ∫ (x : ℝ), ((fun g => F (Fin.init g) (g (Fin.last K))) ∘ ⇑…) (x, y) ∂gauss ∂Measure.pi fun j => gauss) = …
  simp [Fin.snocEquiv]

/-- A protocol whose output has the law `μ`, with a query `w` that has not been asked yet. -/
def Run (μ : (ℝ → ℝ) → ℝ) (m : ℝ → ℝ) (b S : ℝ) : Prop :=
  ∃ (K : ℕ) (u : Fin K → (Fin K → ℝ) → ℝ) (X w : (Fin K → ℝ) → ℝ), Queries u ∧ Lin X ∧ Tame w ∧
    (∀ k, ∫ g, u k g * w g ∂gaussPi _ = 0) ∧ ∫ g, w g ^ 2 ∂gaussPi _ ≤ 1 ∧ (∀ f, Tame f → ∫ g, f (X g) ∂gaussPi _ = μ f) ∧
    S ≤ ampEnergy u (fun g => m (X g)) + (∫ g, m (X g) * w g ∂gaussPi _) * b

structure Soft (C : NNReal) (m χ : ℝ → ℝ) : Prop where
  deriv : ∀ x, HasDerivAt m (χ x) x
  le_one : ∀ x, |m x| ≤ 1
  le : ∀ x, |χ x| ≤ C
  lip : LipschitzWith C χ

namespace Soft

variable (h : Soft C m χ)
include h

theorem bdd : Bdd m := ⟨(Differentiable.continuous fun x => (h.1 x).differentiableAt).measurable, 1, h.2⟩

theorem bdd' : Bdd χ := ⟨h.4.continuous.measurable, C, h.3⟩

theorem smooth (δ : ℝ) : Soft C (heat δ m) (heat δ χ) :=
  ⟨hasDerivAt_heat h.1 h.bdd.tame h.bdd'.tame, abs_heat_le h.2, abs_heat_le h.3, lipschitz_heat h.4⟩

theorem poincare (hδ : 0 ≤ δ) (y : ℝ) : heat δ (m · ^ 2) y ≤ heat δ m y ^ 2 + δ * (heat δ χ y ^ 2 + 10 * C ^ 2 * √δ) := by
  have tm := h.bdd.tame
  --> tm : Tame m
  have h1 := abs_heat_sub_self (θ := δ) h.4 y
  --> h1 : |heat δ χ y - χ y| ≤ ↑C * √δ
  have h2 := (h.smooth δ).3 y
  --> h2 : |heat δ χ y| ≤ ↑C
  generalize heat δ χ y = α at *
  --> α : ℝ;  h1 : |α - χ y| ≤ ↑C * √δ;  h2 : |α| ≤ ↑C
  --> ⊢ heat δ (fun x => m x ^ 2) y ≤ heat δ m y ^ 2 + δ * (α ^ 2 + 10 * ↑C ^ 2 * √δ)
  have := imono gauss (fun z => (m y - m (y + √δ * z)) ^ 2)
    (fun z => δ * ((α ^ 2 + 4 * C ^ 2 * √δ) * z ^ 2 + 2 * C ^ 2 * √δ * z ^ 4)) fun z => by
      --> z : ℝ
      --> ⊢ (m y - m (y + √δ * z)) ^ 2 ≤ δ * ((α ^ 2 + 4 * ↑C ^ 2 * √δ) * z ^ 2 + 2 * ↑C ^ 2 * √δ * z ^ 4)
      have d t := (h.1 _).comp t ((hasDerivAt_mul_const (√δ * z)).const_add y)
      --> d : ∀ (t : ℝ), HasDerivAt (m ∘ fun x => y + x * (√δ * z)) (χ (y + t * (√δ * z)) * (√δ * z)) t
      obtain ⟨t, ⟨t0, t1⟩, e⟩ := exists_hasDerivAt_eq_slope _ _ one_pos (HasDerivAt.continuousOn fun t _ => d t) fun t _ => d t
      --> t : ℝ
      --> e : χ (y + t * (√δ * z)) * (√δ * z) = ((m ∘ fun x => y + x * (√δ * z)) 1 - (m ∘ fun x => y + x * (√δ * z)) 0) / (1 - 0)
      --> t0 : 0 < t;  t1 : t < 1
      simp only [Function.comp, one_mul, zero_mul, add_zero, sub_zero, div_one] at e
      --> e : χ (y + t * (√δ * z)) * (√δ * z) = m (y + √δ * z) - m y
      have h3 := h.4.norm_sub_le (y + t * (√δ * z)) y
      --> h3 : ‖χ (y + t * (√δ * z)) - χ y‖ ≤ ↑C * ‖y + t * (√δ * z) - y‖
      simp only [add_sub_cancel_left, norm_eq_abs, abs_mul, abs_of_pos t0, abs_of_nonneg (sqrt_nonneg δ)] at h3
      --> h3 : |χ (y + t * (√δ * z)) - χ y| ≤ ↑C * (t * (√δ * |z|))
      have : χ (y + t * (√δ * z)) ^ 2 - α ^ 2 ≤ (C + C) * (C * (1 * (√δ * (z ^ 2 + 1))) + C * √δ) := by
        grw [le_abs_self (_ - _), sq_sub_sq, abs_mul, abs_add_le, h.3, h2, abs_sub_le _ (χ y), h3, abs_sub_comm, h1, t1,
          show |z| ≤ z ^ 2 + 1 by linarith [sq_nonneg (|z| - 1), sq_abs z, abs_nonneg z]]
      rw [sub_sq_comm, ← e, mul_pow, mul_pow, sq_sqrt hδ]
      --> ⊢ χ (y + t * (√δ * z)) ^ 2 * (δ * z ^ 2) ≤ δ * ((α ^ 2 + 4 * ↑C ^ 2 * √δ) * z ^ 2 + 2 * ↑C ^ 2 * √δ * z ^ 4)
      linear_combination δ * z ^ 2 * this
  --> this : ∫ (x : ℝ), (m y - m (y + √δ * x)) ^ 2 ∂gauss ≤ ∫ (x : ℝ), δ * ((α ^ 2 + 4 * ↑C ^ 2 * √δ) * x ^ 2 + 2 * ↑C ^ 2 * √δ * x ^ 4) ∂gauss
  simp only [sub_sq] at this
  --> this : ∫ (x : ℝ), m y ^ 2 - 2 * m y * m (y + √δ * x) + m (y + √δ * x) ^ 2 ∂gauss ≤ …
  isplit at this
  --> this : m y ^ 2 - 2 * m y * ∫ (a : ℝ), m (y + √δ * a) ∂gauss + ∫ (a : ℝ), m (y + √δ * a) ^ 2 ∂gauss ≤ δ * ((α ^ 2 + 4 * ↑C ^ 2 * √δ) * ∫ (a : ℝ), a ^ 2 ∂gauss + 2 * ↑C ^ 2 * √δ * ∫ (a : ℝ), a ^ 4 ∂gauss)
  rw [integral_gauss_sq, integral_gauss_pow_four, ← heat] at this
  --> this : m y ^ 2 - 2 * m y * heat δ m y + … ≤ δ * ((α ^ 2 + 4 * ↑C ^ 2 * √δ) * 1 + 2 * ↑C ^ 2 * √δ * 3)
  rw [heat]
  --> ⊢ ∫ (z : ℝ), m (y + √δ * z) ^ 2 ∂gauss ≤ heat δ m y ^ 2 + δ * (α ^ 2 + 10 * ↑C ^ 2 * √δ)
  linarith [sq_nonneg (m y - heat δ m y)]

end Soft

theorem Run.step (hm : Soft C m χ) (hb : √δ * μ (heat δ χ) = b) (h : Run μ (heat δ m) b S) :
    Run (fun f => μ (heat δ f)) m b (S + √δ * √(μ (heat δ χ · ^ 2)) * b) := by
  obtain ⟨K, u, X, w, ⟨tu, u1, u2, u3⟩, hX, tw, w0, w1, hμ, hS⟩ := h
  --> K : ℕ;  u : Fin K → (Fin K → ℝ) → ℝ;  X w : (Fin K → ℝ) → ℝ;  tu : ∀ (k : Fin K), Tame (u k)
  --> u1 : ∀ (k : Fin K) (g g' : Fin K → ℝ), (∀ j < k, g j = g' j) → u k g = u k g'
  --> u2 : ∀ (j k : Fin K), j < k → ∫ (g : Fin K → ℝ), u j g * u k g ∂gaussPi (Fin K) = 0
  --> u3 : ∀ (k : Fin K), ∫ (g : Fin K → ℝ), u k g ^ 2 ∂gaussPi (Fin K) ≤ 1;  hX : Lin X;  tw : Tame w
  --> w0 : ∀ (k : Fin K), ∫ (g : Fin K → ℝ), u k g * w g ∂gaussPi (Fin K) = 0
  --> w1 : ∫ (g : Fin K → ℝ), w g ^ 2 ∂gaussPi (Fin K) ≤ 1
  --> hμ : ∀ (f : ℝ → ℝ), Tame f → ∫ (g : Fin K → ℝ), f (X g) ∂gaussPi (Fin K) = μ f
  --> hS : S ≤ (ampEnergy u fun g => heat δ m (X g)) + (∫ (g : Fin K → ℝ), heat δ m (X g) * w g ∂gaussPi (Fin K)) * b
  have tm := hm.bdd.tame
  --> tm : Tame m
  have tχ := hm.bdd'.tame
  --> tχ : Tame χ
  have st := stein_affine hm.1 tm tχ
  --> st : ∀ (y s : ℝ), ∫ (z : ℝ), m (y + s * z) * z ∂gauss = s * ∫ (z : ℝ), χ (y + s * z) ∂gauss
  rw [← hμ _ (by tame)] at hb ⊢
  --> hb : √δ * ∫ (g : Fin K → ℝ), heat δ χ (X g) ∂gaussPi (Fin K) = b
  --> ⊢ Run (fun f => μ (heat δ f)) m b (S + √δ * √(∫ (g : Fin K → ℝ), heat δ χ (X g) ^ 2 ∂gaussPi (Fin K)) * b)
  obtain ⟨φ, tφ, φ1, φ2⟩ : ∃ φ, Tame φ ∧ ∫ g, φ g ^ 2 ∂gaussPi _ ≤ 1 ∧
      ∫ g, heat δ χ (X g) * φ g ∂gaussPi _ = √(∫ g, heat δ χ (X g) ^ 2 ∂gaussPi _) := by
    refine ⟨fun g => heat δ χ (X g) / √(∫ g, heat δ χ (X g) ^ 2 ∂gaussPi _), by tame, ?_, ?_⟩ <;>
      simp only [div_pow, ← mul_div_assoc, ← sq, integral_div, div_sqrt]
    --> ⊢ (∫ (a : Fin K → ℝ), heat δ χ (X a) ^ 2 ∂gaussPi (Fin K)) / … ^ 2 ≤ 1
    rw [sq_sqrt (by positivity)]
    --> ⊢ … / ∫ (g : Fin K → ℝ), heat δ χ (X g) ^ 2 ∂gaussPi (Fin K) ≤ 1
    exact div_self_le_one _
  --> φ : (Fin K → ℝ) → ℝ;  tφ : Tame φ;  φ1 : ∫ (g : Fin K → ℝ), φ g ^ 2 ∂gaussPi (Fin K) ≤ 1
  --> φ2 : ∫ (g : Fin K → ℝ), heat δ χ (X g) * φ g ∂gaussPi (Fin K) = √(∫ (g : Fin K → ℝ), heat δ χ (X g) ^ 2 ∂gaussPi (Fin K))
  have e (F : (Fin K → ℝ) → ℝ) (hF : Tame F) : ∫ g : Fin (K + 1) → ℝ, F (Fin.init g) ∂gaussPi _ = ∫ g, F g ∂gaussPi _ :=
    (integral_last fun g _ => F g).trans (by simp)
  --> e : ∀ (F : (Fin K → ℝ) → ℝ), Tame F → ∫ (g : Fin (K + 1) → ℝ), F (Fin.init g) ∂gaussPi (Fin (K + 1)) = ∫ (g : Fin K → ℝ), F g ∂gaussPi (Fin K)
  obtain ⟨v, v1, v2⟩ : ∃ v : Fin (K + 1) → (Fin K → ℝ) → ℝ, v (.last K) = w ∧ ∀ k, v k.castSucc = u k := ⟨Fin.snoc u w, by simp⟩
  have tv : ∀ k, Tame (v k) := Fin.lastCases (v1 ▸ tw) fun k => v2 k ▸ tu k
  refine ⟨K + 1, fun k g => v k (Fin.init g), fun g => X (Fin.init g) + √δ * g (.last K), fun g => g (.last K) * φ (Fin.init g),
    ⟨by tame, fun k g g' h => ?_, fun j k h => (e _ ((tv j).mul (tv k))).trans ?_, fun k => (e _ ((tv k).pow 2)).trans_le ?_⟩,
    by tame, by tame, fun k => (integral_last fun g z => v k g * (z * φ g)).trans ?_,
    (integral_last fun g z => (z * φ g) ^ 2).trans_le ?_,
    fun f hf => (integral_last fun g z => f (X g + √δ * z)).trans (hμ _ (tame_heat δ hf)), ?_⟩
  --> k : Fin (K + 1);  g g' : Fin (K + 1) → ℝ;  h : ∀ j < k, g j = g' j
  --> ⊢ v k (Fin.init g) = v k (Fin.init g')
  · induction k using Fin.lastCases with
    --> h : ∀ j < Fin.last K, g j = g' j  ⊢ v (Fin.last K) (Fin.init g) = v (Fin.last K) (Fin.init g')
    | last => exact congrArg _ (funext fun j => h _ j.castSucc_lt_last)
    --> k : Fin K;  h : ∀ j < k.castSucc, g j = g' j
    --> ⊢ v k.castSucc (Fin.init g) = v k.castSucc (Fin.init g')
    | cast k => exact v2 k ▸ u1 k _ _ fun j hj => h _ hj
  --> j k : Fin (K + 1);  h : j < k  ⊢ ∫ (g : Fin K → ℝ), v j g * v k g ∂gaussPi (Fin K) = 0
  · revert j k
    --> ⊢ ∀ (j k : Fin (K + 1)), j < k → ∫ (g : Fin K → ℝ), v j g * v k g ∂gaussPi (Fin K) = 0
    simpa [Fin.forall_fin_succ', v1, v2, w0, (Fin.le_last _).not_gt] using u2
  --> k : Fin (K + 1)  ⊢ ∫ (g : Fin K → ℝ), v k g ^ 2 ∂gaussPi (Fin K) ≤ 1
  · induction k using Fin.lastCases <;> simp only [v1, v2, w1, u3]
  --> k : Fin (K + 1)  ⊢ ∫ (g : Fin K → ℝ), ∫ (z : ℝ), v k g * (z * φ g) ∂gauss ∂gaussPi (Fin K) = 0
  · simp [integral_const_mul, integral_mul_const]
  --> ⊢ ∫ (g : Fin K → ℝ), ∫ (z : ℝ), (z * φ g) ^ 2 ∂gauss ∂gaussPi (Fin K) ≤ 1
  · simpa only [mul_pow, integral_mul_const, integral_gauss_sq, one_mul]
  --> ⊢ S + … ≤ (ampEnergy (fun k g => v k (Fin.init g)) fun g => m ((fun g => X (Fin.init g) + √δ * g (Fin.last K)) g)) + (∫ (g : Fin (K + 1) → ℝ), m ((fun g => X (Fin.init g) + √δ * g (Fin.last K)) g) * (fun g => g (Fin.last K) * φ (Fin.init g)) g ∂gaussPi (Fin (K + 1))) * b
  · have e k := integral_last fun g z => m (X g + √δ * z) * v k g
    --> e : ∀ (k : Fin (K + 1)), ∫ (g : Fin (K + 1) → ℝ), m (X (Fin.init g) + √δ * g (Fin.last K)) * v k (Fin.init g) ∂gaussPi (Fin (K + 1)) = ∫ (g : Fin K → ℝ), ∫ (z : ℝ), m (X g + √δ * z) * v k g ∂gauss ∂gaussPi (Fin K)
    have e' (k : Fin K) : ∫ g : Fin (K + 1) → ℝ, m (X (Fin.init g) + √δ * g (.last K)) * g k.castSucc ∂gaussPi _ = _ :=
      integral_last fun g z => m (X g + √δ * z) * g k
    --> e' : ∀ (k : Fin K), ∫ (g : Fin (K + 1) → ℝ), m (X (Fin.init g) + √δ * g (Fin.last K)) * g k.castSucc ∂gaussPi (Fin (K + 1)) = ∫ (g : Fin K → ℝ), ∫ (z : ℝ), m (X g + √δ * z) * g k ∂gauss ∂gaussPi (Fin K)
    rw [ampEnergy, Fin.sum_univ_castSucc, integral_last fun g z => m (X g + √δ * z) * z,
      integral_last fun g z => m (X g + √δ * z) * (z * φ g)]
    simp only [e, e']
    simp only [v1, v2, ← mul_assoc (m _), integral_mul_const, st, mul_assoc √δ (heat _ _ _), ← heat.eq_1, integral_const_mul, hb, φ2]
    --> ⊢ … ≤ ∑ x, (∫ (g : Fin K → ℝ), heat δ m (X g) * u x g ∂gaussPi (Fin K)) * ∫ (g : Fin K → ℝ), heat δ m (X g) * g x ∂gaussPi (Fin K) + (∫ (g : Fin K → ℝ), heat δ m (X g) * w g ∂gaussPi (Fin K)) * b + √δ * √(∫ (g : Fin K → ℝ), heat δ χ (X g) ^ 2 ∂gaussPi (Fin K)) * b
    exact add_le_add_left hS _

variable {u : Fin K → (Fin K → ℝ) → ℝ} {Y : (Fin K → ℝ) → ℝ} (hu : Queries u) (hY : Lin Y) (c0 : 0 ≤ c) (hm : Soft C m χ)
  (hc : ∫ g, heat θ χ (Y g) ∂gaussPi _ = c) (h1 : 1 - ξ ≤ ∫ g, heat θ χ (Y g) ^ 2 ∂gaussPi _)
  (h2 : ∫ g, heat θ (χ · ^ 2) (Y g) ∂gaussPi _ ≤ 1 + 2 * ξ)
include hu hY c0 hm hc h1 h2

theorem run_steps (hδ : 0 ≤ δ) (j : ℕ) (hθ : θ = j * δ) : Run (fun f => ∫ g, heat θ f (Y g) ∂gaussPi _) m (√δ * c)
    (ampEnergy u (fun g => heat θ m (Y g)) + c / 2 * (θ * (1 - ξ ^ 2 - 10 * C ^ 2 * √δ) +
      ∫ g, heat θ (m · ^ 2) (Y g) ∂gaussPi _ - ∫ g, heat θ m (Y g) ^ 2 ∂gaussPi _)) := by
  induction j generalizing θ m χ with
  --> hθ : θ = ↑0 * δ
  | zero => exact ⟨K, u, Y, _, hu, hY, .const 0, by simp [hθ, heat_zero]⟩
  | succ j ih =>
    --> hθ : θ = ↑(j + 1) * δ
    obtain ⟨t, t0, ht, rfl⟩ : ∃ t, 0 ≤ t ∧ t = j * δ ∧ θ = t + δ := ⟨_, by positivity, rfl, by simp [hθ, add_mul]⟩
    --> ⊢ Run (fun f => ∫ (g : Fin K → ℝ), heat (t + δ) f (Y g) ∂gaussPi (Fin K)) m (√δ * c) ((ampEnergy u fun g => heat (t + δ) m (Y g)) + c / 2 * ((t + δ) * (1 - ξ ^ 2 - 10 * ↑C ^ 2 * √δ) + ∫ (g : Fin K → ℝ), heat (t + δ) (fun x => m x ^ 2) (Y g) ∂gaussPi (Fin K) - ∫ (g : Fin K → ℝ), heat (t + δ) m (Y g) ^ 2 ∂gaussPi (Fin K)))
    have tm := hm.bdd.tame
    --> tm : Tame m
    have tχ := hm.bdd'.tame
    --> tχ : Tame χ
    have e {f} := heat_heat (f := f) t0 hδ
    --> e : ∀ {f : ℝ → ℝ}, Tame f → heat t (heat δ f) = heat (t + δ) f
    rw [← e (by tame)] at hc h1 h2
    --> hc : ∫ (g : Fin K → ℝ), heat t (heat δ χ) (Y g) ∂gaussPi (Fin K) = c
    --> h1 : 1 - ξ ≤ ∫ (g : Fin K → ℝ), heat t (heat δ χ) (Y g) ^ 2 ∂gaussPi (Fin K)
    --> h2 : ∫ (g : Fin K → ℝ), heat t (heat δ fun x => χ x ^ 2) (Y g) ∂gaussPi (Fin K) ≤ 1 + 2 * ξ
    replace h2 := (imono _ _ _ fun g => heat_mono (θ := t) (by tame) (by tame) (sq_heat_le (θ := δ) tχ) (Y g)).trans h2
    --> h2 : ∫ (x : Fin K → ℝ), heat t (fun x => heat δ χ x ^ 2) (Y x) ∂gaussPi (Fin K) ≤ 1 + 2 * ξ
    obtain ⟨K', u', X, w, h3, h4, h5, h6, h7, h8, h9⟩ := (ih (hm.smooth δ) hc h1 h2 ht).step hm (by rw [hc])
    --> K' : ℕ;  u' : Fin K' → (Fin K' → ℝ) → ℝ;  X w : (Fin K' → ℝ) → ℝ;  h3 : Queries u';  h4 : Lin X
    --> h5 : Tame w;  h6 : ∀ (k : Fin K'), ∫ (g : Fin K' → ℝ), u' k g * w g ∂gaussPi (Fin K') = 0
    --> h7 : ∫ (g : Fin K' → ℝ), w g ^ 2 ∂gaussPi (Fin K') ≤ 1
    --> h8 : ∀ (f : ℝ → ℝ), Tame f → ∫ (g : Fin K' → ℝ), f (X g) ∂gaussPi (Fin K') = (fun f => ∫ (g : Fin K → ℝ), heat t (heat δ f) (Y g) ∂gaussPi (Fin K)) f
    refine ⟨K', u', X, w, h3, h4, h5, h6, h7, fun f hf => by simpa only [e hf] using h8 f hf, le_trans ?_ h9⟩
    --> ⊢ … + … ≤ (ampEnergy u fun g => heat t (heat δ m) (Y g)) + c / 2 * (t * (1 - ξ ^ 2 - 10 * ↑C ^ 2 * √δ) + ∫ (g : Fin K → ℝ), heat t (fun x => heat δ m x ^ 2) (Y g) ∂gaussPi (Fin K) - ∫ (g : Fin K → ℝ), heat t (heat δ m) (Y g) ^ 2 ∂gaussPi (Fin K)) + √δ * √(∫ (g : Fin K → ℝ), heat t (fun x => heat δ χ x ^ 2) (Y g) ∂gaussPi (Fin K)) * (√δ * c)
    replace h1 := h1.trans (imono _ _ _ fun g => sq_heat_le (θ := t) (tame_heat δ tχ) (Y g))
    --> h1 : 1 - ξ ≤ ∫ (x : Fin K → ℝ), heat t (fun x => heat δ χ x ^ 2) (Y x) ∂gaussPi (Fin K)
    have h3 := imono (gaussPi _) _ _ fun g => heat_mono (θ := t) (by tame) (by tame) (hm.poincare hδ) (Y g)
    --> h3 : ∫ (x : Fin K → ℝ), heat t (heat δ fun x => m x ^ 2) (Y x) ∂gaussPi (Fin K) ≤ ∫ (x : Fin K → ℝ), heat t (fun x => heat δ m x ^ 2 + δ * (heat δ χ x ^ 2 + 10 * ↑C ^ 2 * √δ)) (Y x) ∂gaussPi (Fin K)
    rw [← e tm, ← e (tm.pow 2)]
    --> ⊢ … + c / 2 * ((t + δ) * (1 - ξ ^ 2 - 10 * ↑C ^ 2 * √δ) + ∫ (g : Fin K → ℝ), heat t (heat δ fun x => m x ^ 2) (Y g) ∂gaussPi (Fin K) - …) ≤ (ampEnergy u fun g => heat t (heat δ m) (Y g)) + c / 2 * (t * (1 - ξ ^ 2 - 10 * ↑C ^ 2 * √δ) + ∫ (g : Fin K → ℝ), heat t (fun x => heat δ m x ^ 2) (Y g) ∂gaussPi (Fin K) - ∫ (g : Fin K → ℝ), heat t (heat δ m) (Y g) ^ 2 ∂gaussPi (Fin K)) + …
    simp only [heat.eq_1 t] at h1 h2 h3 ⊢
    --> h1 : 1 - ξ ≤ ∫ (x : Fin K → ℝ), ∫ (z : ℝ), heat δ χ (Y x + √t * z) ^ 2 ∂gauss ∂gaussPi (Fin K)
    --> h2 : ∫ (x : Fin K → ℝ), ∫ (z : ℝ), heat δ χ (Y x + √t * z) ^ 2 ∂gauss ∂gaussPi (Fin K) ≤ 1 + 2 * ξ
    --> h3 : ∫ (x : Fin K → ℝ), ∫ (z : ℝ), heat δ (fun x => m x ^ 2) (Y x + √t * z) ∂gauss ∂gaussPi (Fin K) ≤ ∫ (x : Fin K → ℝ), ∫ (z : ℝ), heat δ m (Y x + √t * z) ^ 2 + δ * (heat δ χ (Y x + √t * z) ^ 2 + 10 * ↑C ^ 2 * √δ) ∂gauss ∂gaussPi (Fin K)
    --> ⊢ (long)
    isplit at h3
    --> h3 : … ≤ ∫ (a : Fin K → ℝ), ∫ (a_1 : ℝ), heat δ m (Y a + √t * a_1) ^ 2 ∂gauss ∂gaussPi (Fin K) + δ * (∫ (a : Fin K → ℝ), ∫ (a_1 : ℝ), heat δ χ (Y a + √t * a_1) ^ 2 ∂gauss ∂gaussPi (Fin K) + 10 * ↑C ^ 2 * √δ)
    --> ⊢ (long)
    have r0 : 0 ≤ ∫ g, ∫ z, heat δ χ (Y g + √t * z) ^ 2 ∂gauss ∂gaussPi _ := by positivity
    --> r0 : 0 ≤ ∫ (g : Fin K → ℝ), ∫ (z : ℝ), heat δ χ (Y g + √t * z) ^ 2 ∂gauss ∂gaussPi (Fin K)  ⊢ (long)
    generalize ∫ g, ∫ z, heat δ χ (Y g + √t * z) ^ 2 ∂gauss ∂gaussPi _ = r at *
    --> r : ℝ;  h1 : 1 - ξ ≤ r;  h2 : r ≤ 1 + 2 * ξ;  h3 : … ≤ … + δ * (r + 10 * ↑C ^ 2 * √δ);  r0 : 0 ≤ r
    --> ⊢ (long)
    have h4 : (√r - 1) ^ 2 ≤ ξ ^ 2 := sq_le_sq'
      (by obtain l | l := le_total 1 √r; /-> l : 1 ≤ √r  ⊢ -ξ ≤ √r - 1 -/ exacts [by linarith only [h1, h2, l], by linear_combination h1 + √r * l - sq_sqrt r0])
      (by linarith only [h2, sq_nonneg (√r - 1), sq_sqrt r0])
    linear_combination c / 2 * (h3 + δ * (h4 - sq_sqrt r0)) - √r * c * sq_sqrt hδ

theorem exists_extension (hθ : 0 ≤ θ) {ε : ℝ} (hε : 0 < ε) : ∃ (K' : ℕ) (u' : Fin K' → (Fin K' → ℝ) → ℝ) (X : (Fin K' → ℝ) → ℝ),
    Queries u' ∧ Lin X ∧ (∀ f, Tame f → ∫ g, f (X g) ∂gaussPi _ = ∫ g, heat θ f (Y g) ∂gaussPi _) ∧
    ampEnergy u (fun g => heat θ m (Y g)) + c / 2 * (θ * (1 - ξ ^ 2) +
      ∫ g, heat θ (m · ^ 2) (Y g) ∂gaussPi _ - ∫ g, heat θ m (Y g) ^ 2 ∂gaussPi _) - ε ≤ ampEnergy u' fun g => m (X g) := by
  obtain ⟨j, j0, hj⟩ := ((eventually_ne_atTop 0).and (((tendsto_const_div_atTop_nhds_zero_nat θ).sqrt.mul_const
    (c * (1 + 5 * θ * C ^ 2))).eventually_le_const (u := ε) (by simpa))).exists
  --> j : ℕ;  j0 : j ≠ 0;  hj : √(θ / ↑j) * (c * (1 + 5 * θ * ↑C ^ 2)) ≤ ε
  obtain ⟨K', u', X, w, h3, h4, h5, -, h7, h8, h9⟩ := run_steps (δ := θ / j) hu hY c0 hm hc h1 h2 (by positivity) j (by field_simp)
  --> K' : ℕ;  u' : Fin K' → (Fin K' → ℝ) → ℝ;  X w : (Fin K' → ℝ) → ℝ;  h3 : Queries u';  h4 : Lin X
  --> h5 : Tame w;  h7 : ∫ (g : Fin K' → ℝ), w g ^ 2 ∂gaussPi (Fin K') ≤ 1
  --> h8 : ∀ (f : ℝ → ℝ), Tame f → ∫ (g : Fin K' → ℝ), f (X g) ∂gaussPi (Fin K') = (fun f => ∫ (g : Fin K → ℝ), heat θ f (Y g) ∂gaussPi (Fin K)) f
  --> h9 : (ampEnergy u fun g => heat θ m (Y g)) + c / 2 * (θ * (1 - ξ ^ 2 - 10 * ↑C ^ 2 * √(θ / ↑j)) + ∫ (g : Fin K → ℝ), heat θ (fun x => m x ^ 2) (Y g) ∂gaussPi (Fin K) - ∫ (g : Fin K → ℝ), heat θ m (Y g) ^ 2 ∂gaussPi (Fin K)) ≤ (ampEnergy u' fun g => m (X g)) + (∫ (g : Fin K' → ℝ), m (X g) * w g ∂gaussPi (Fin K')) * (√(θ / ↑j) * c)
  refine ⟨K', u', X, h3, h4, h8, ?_⟩
  --> ⊢ (ampEnergy u fun g => heat θ m (Y g)) + c / 2 * (θ * (1 - ξ ^ 2) + ∫ (g : Fin K → ℝ), heat θ (fun x => m x ^ 2) (Y g) ∂gaussPi (Fin K) - ∫ (g : Fin K → ℝ), heat θ m (Y g) ^ 2 ∂gaussPi (Fin K)) - ε ≤ ampEnergy u' fun g => m (X g)
  have tm := hm.bdd.tame
  --> tm : Tame m
  have := imono (gaussPi _) (fun g => m (X g) * w g) (fun g => (1 + w g ^ 2) / 2) fun g => by
    --> g : Fin K' → ℝ  ⊢ m (X g) * w g ≤ (1 + w g ^ 2) / 2
    linarith [sq_nonneg (m (X g) - w g), abs_le_one_iff_mul_self_le_one.1 (hm.2 (X g))]
  --> this : ∫ (x : Fin K' → ℝ), m (X x) * w x ∂gaussPi (Fin K') ≤ ∫ (x : Fin K' → ℝ), (1 + w x ^ 2) / 2 ∂gaussPi (Fin K')
  isplit at this
  --> this : ∫ (x : Fin K' → ℝ), m (X x) * w x ∂gaussPi (Fin K') ≤ (1 + ∫ (a : Fin K' → ℝ), w a ^ 2 ∂gaussPi (Fin K')) / 2
  linear_combination h9 + hj + √(θ / j) * c * (this + h7 / 2)

end QSK.Quantum
end

section -- Quantum.Psd
/-! Real positive semidefinite matrices. -/

namespace QSK.Quantum

noncomputable section

open Matrix Finset
open scoped MatrixOrder

variable {d ι κ : Type*} [Fintype d] [Fintype ι] [Fintype κ] {A B C : Matrix d d ℝ}

def gramOf (U : d → ι → ℝ) : Matrix d d ℝ := .of fun x y => U x ⬝ᵥ U y

/-- The Frobenius inner product. -/
def frob (A B : Matrix d d ℝ) : ℝ := ∑ x, ∑ y, A x y * B x y

/-- The bilinear form of a matrix. -/
def form (A : Matrix d d ℝ) (u v : d → ℝ) : ℝ := ∑ x, ∑ y, A x y * (u x * v y)

theorem frob_comm (A B : Matrix d d ℝ) : frob A B = frob B A := by simp only [frob, mul_comm]

theorem frob_sub (A B C : Matrix d d ℝ) : frob A (B - C) = frob A B - frob A C := by
  simp only [frob, Matrix.sub_apply, mul_sub, sum_sub_distrib]

theorem sub_frob (A B C : Matrix d d ℝ) : frob (B - C) A = frob B A - frob C A := by
  simp only [frob_comm _ A, frob_sub]

theorem zero_frob (A : Matrix d d ℝ) : frob 0 A = 0 := by simp [frob]

theorem frob_self_nonneg (A : Matrix d d ℝ) : 0 ≤ frob A A :=
  sum_nonneg fun _ _ => sum_nonneg fun _ _ => mul_self_nonneg _

theorem frob_sub_self (A B : Matrix d d ℝ) : frob (A - B) (A - B) = frob A A - 2 * frob A B + frob B B := by
  simp only [frob_sub, sub_frob, frob_comm B A]
  --> ⊢ frob A A - frob A B - (frob A B - frob B B) = frob A A - 2 * frob A B + frob B B
  ring

theorem two_mul_frob_le (A B : Matrix d d ℝ) : 2 * frob A B ≤ frob A A + frob B B := by
  linarith [frob_sub_self A B, frob_self_nonneg (A - B)]

theorem form_eq (A : Matrix d d ℝ) (u v : d → ℝ) : form A u v = u ⬝ᵥ A *ᵥ v := by
  simp only [form, dotProduct, mulVec, mul_sum, mul_left_comm]

theorem sub_form (A B : Matrix d d ℝ) (u v : d → ℝ) : form (A - B) u v = form A u v - form B u v :=
  sub_frob _ A B

theorem nonneg_iff_form : 0 ≤ A ↔ (∀ x y, A y x = A x y) ∧ ∀ v, 0 ≤ form A v v := by
  simp [nonneg_iff_posSemidef, posSemidef_iff_dotProduct_mulVec, form_eq, IsSymm.ext_iff]

theorem form_nonneg (h : 0 ≤ A) (v : d → ℝ) : 0 ≤ form A v v := (nonneg_iff_form.1 h).2 v

theorem symm_of_nonneg (h : 0 ≤ A) (x y : d) : A y x = A x y := (nonneg_iff_form.1 h).1 x y

theorem form_mono (h : A ≤ B) (v : d → ℝ) : form A v v ≤ form B v v := by
  simpa only [sub_form, sub_nonneg] using form_nonneg (sub_nonneg.2 h) v

theorem le_of_form (hA : 0 ≤ A) (hB : 0 ≤ B) (h : ∀ v, form A v v ≤ form B v v) : A ≤ B :=
  sub_nonneg.1 (nonneg_iff_form.2 ⟨fun x y => by simp [symm_of_nonneg hA x y, symm_of_nonneg hB x y],
    by simpa only [sub_form, sub_nonneg]⟩)

theorem form_gramOf (U : d → ι → ℝ) (u v : d → ℝ) :
    form (gramOf U) u v = ∑ i, u ⬝ᵥ (U · i) * v ⬝ᵥ (U · i) := by
  simp only [dotProduct, sum_mul_sum]
  --> ⊢ form (gramOf U) u v = ∑ x, ∑ i, ∑ j, u i * U i x * (v j * U j x)
  rw [sum_comm]
  --> ⊢ form (gramOf U) u v = ∑ y, ∑ x, ∑ j, u y * U y x * (v j * U j x)
  refine sum_congr rfl fun x _ => .trans (sum_congr rfl fun y _ => ?_) sum_comm
  --> x : d;  x✝¹ : x ∈ univ;  y : d;  x✝ : y ∈ univ
  --> ⊢ gramOf U x y * (u x * v y) = ∑ y_1, u x * U x y_1 * (v y * U y y_1)
  exact (sum_mul ..).trans (sum_congr rfl fun i _ => by ring)

theorem gramOf_nonneg (U : d → ι → ℝ) : 0 ≤ gramOf U :=
  nonneg_iff_form.2 ⟨fun _ _ => dotProduct_comm _ _, fun v => form_gramOf U v v ▸ sum_nonneg fun _ _ => mul_self_nonneg _⟩

theorem exists_root (C : Matrix d d ℝ) : ∃ U : d → d → ℝ, 0 ≤ C → gramOf U = C := by
  by_cases h : 0 ≤ C
  --> h : 0 ≤ C
  exacts [(exists_square h.posSemidef).elim fun B e => ⟨B.transpose, fun _ => e.symm⟩, ⟨0, h.elim⟩]

def root (C : Matrix d d ℝ) : d → d → ℝ := (exists_root C).choose

theorem gramOf_root (h : 0 ≤ C) : gramOf (root C) = C := (exists_root C).choose_spec h

theorem frob_gramOf (A : Matrix d d ℝ) (U : d → ι → ℝ) : frob A (gramOf U) = ∑ i, form A (U · i) (U · i) := by
  simp only [frob, form, gramOf, of_apply, dotProduct, mul_sum]
  --> ⊢ ∑ x, ∑ y, ∑ i, A x y * (U x i * U y i) = ∑ i, ∑ x, ∑ x_1, A x x_1 * (U x i * U x_1 i)
  exact (sum_congr rfl fun _ _ => sum_comm).trans sum_comm

theorem frob_mono (h : 0 ≤ A) (h' : B ≤ C) : frob A B ≤ frob A C := by
  rw [frob_comm, frob_comm A, ← gramOf_root h, frob_gramOf, frob_gramOf]
  --> ⊢ (∑ i, form B (fun x => root A x i) fun x => root A x i) ≤ ∑ i, form C (fun x => root A x i) fun x => root A x i
  exact sum_le_sum fun _ _ => form_mono h' _

theorem frob_le_trace (hA : 0 ≤ A) (hB : 0 ≤ B) : frob A B ≤ A.trace * B.trace := by
  have (U : d → d → ℝ) : (gramOf U).trace = ∑ i, ∑ x, U x i ^ 2 := by simp only [sq]; /-> ⊢ (gramOf U).trace = ∑ x, ∑ x_1, U x_1 x * U x_1 x -/ exact sum_comm
  rw [← gramOf_root hA, ← gramOf_root hB, frob_gramOf, this, this, mul_comm, sum_mul_sum]
  --> ⊢ (∑ i, form (gramOf (root A)) (fun x => root B x i) fun x => root B x i) ≤ ∑ i, ∑ j, (∑ x, root B x i ^ 2) * ∑ x, root A x j ^ 2
  simp only [form_gramOf, ← sq]
  --> ⊢ ∑ x, ∑ x_1, ((fun x_2 => root B x_2 x) ⬝ᵥ fun x => root A x x_1) ^ 2 ≤ …
  exact sum_le_sum fun _ _ => sum_le_sum fun _ _ => sum_mul_sq_le_sq_mul_sq ..

omit [Fintype d] in
theorem diag_mono (h : A ≤ B) (x : d) : A x x ≤ B x x := sub_nonneg.1 (PosSemidef.diag_nonneg h)

end

end QSK.Quantum
end

section -- Quantum.Channel
/-! Gaussian channels with a finite input alphabet, as random multiplicative perturbations of the prior weights. -/

namespace QSK.Quantum

noncomputable section

open MeasureTheory Real Finset Many
open scoped MatrixOrder

variable {Ω ι κ : Type*} [Fintype Ω] [Fintype ι] {w W : Ω → ℝ} {F G : (Ω → ℝ) → ℝ} {C C' : Matrix Ω Ω ℝ}

/-- The prior times the likelihood ratio of the observation `g = U x + noise`. -/
def tilted (w : Ω → ℝ) (U : Ω → ι → ℝ) (g : ι → ℝ) : Ω → ℝ := fun x => w x * exp (U x ⬝ᵥ g - U x ⬝ᵥ U x / 2)

def chan (w : Ω → ℝ) (C : Matrix Ω Ω ℝ) (F : (Ω → ℝ) → ℝ) : ℝ := ∫ g, F (tilted w (root C) g) ∂gaussPi Ω

@[fun_prop] structure Mild (F : (Ω → ℝ) → ℝ) : Prop where
  out : ∀ w : Ω → ℝ, 0 ≤ w → Tame fun X : Ω → ℝ => F fun x => w x * exp (X x)

theorem tilted_nonneg (hw : 0 ≤ w) (U : Ω → ι → ℝ) (g : ι → ℝ) : 0 ≤ tilted w U g :=
  fun x => mul_nonneg (hw x) (exp_nonneg _)

theorem eq_zero_or_logLin (hw : 0 ≤ w) : w = 0 ∨ LogLin fun X : Ω → ℝ => ∑ x, w x * exp (X x) := by
  refine hw.eq_or_lt'.imp_right fun h => ?_
  --> h : 0 < w  ⊢ LogLin fun X => ∑ x, w x * rexp (X x)
  obtain ⟨x, hx⟩ := (Pi.lt_def.1 h).2
  --> x : Ω;  hx : 0 x < w x
  exact ((LogLin.const hx).mul (.exp (.apply x))).squeeze (by fun_prop) fun X =>
    single_le_sum (f := fun x => w x * exp (X x)) (fun x _ => mul_nonneg (hw x) (exp_nonneg _)) (mem_univ x)

def cell [DecidableEq κ] (p : Ω → κ) (c : κ) (W : Ω → ℝ) : Ω → ℝ := fun x => if p x = c then W x else 0

theorem cell_nonneg [DecidableEq κ] (p : Ω → κ) (c : κ) (hw : 0 ≤ w) : 0 ≤ cell p c w :=
  fun x => ite_nonneg (hw x) le_rfl

theorem cell_mul [DecidableEq κ] (p : Ω → κ) (c : κ) (w f : Ω → ℝ) :
    cell p c (fun x => w x * f x) = fun x => cell p c w x * f x := funext fun x => by simp [cell]

def byCell [DecidableEq κ] [Fintype κ] (p : Ω → κ) (F : (Ω → ℝ) → ℝ) (W : Ω → ℝ) : ℝ := ∑ c, F (cell p c W)

namespace Mild

@[fun_prop] theorem const (c : ℝ) : Mild fun _ : Ω → ℝ => c := ⟨fun _ _ => .const c⟩
@[fun_prop] theorem apply (x : Ω) : Mild fun W : Ω → ℝ => W x := ⟨by tame⟩
@[fun_prop] theorem add (hF : Mild F) (hG : Mild G) : Mild fun W => F W + G W := ⟨fun w h => (hF.1 w h).add (hG.1 w h)⟩
@[fun_prop] theorem sub (hF : Mild F) (hG : Mild G) : Mild fun W => F W - G W := ⟨fun w h => (hF.1 w h).sub (hG.1 w h)⟩
@[fun_prop] theorem mul (hF : Mild F) (hG : Mild G) : Mild fun W => F W * G W := ⟨fun w h => (hF.1 w h).mul (hG.1 w h)⟩

@[fun_prop] theorem sum {F : κ → (Ω → ℝ) → ℝ} (s : Finset κ) (hF : ∀ i, Mild (F i)) : Mild fun W => ∑ i ∈ s, F i W :=
  ⟨fun w h => .sum s fun i => (hF i).1 w h⟩

theorem log : Mild fun W : Ω → ℝ => log (∑ x, W x) :=
  ⟨fun _ h => (eq_zero_or_logLin h).elim (fun h => by simpa [h] using Tame.const 0) .log⟩

theorem div (hF : Mild F) : Mild fun W => F W / ∑ x, W x :=
  hF.mul ⟨fun _ h => (eq_zero_or_logLin h).elim (fun h => by simpa [h] using Tame.const 0) .inv⟩

@[fun_prop] theorem avg (f : Ω → ℝ) : Mild fun W => avg W f := div (by fun_prop)

theorem cell [DecidableEq κ] (hF : Mild F) (p : Ω → κ) (c : κ) : Mild fun W => F (cell p c W) :=
  ⟨fun w h => by simpa only [cell_mul] using hF.1 _ (cell_nonneg p c h)⟩

theorem byCell [DecidableEq κ] [Fintype κ] (hF : Mild F) (p : Ω → κ) : Mild (byCell p F) := sum _ (hF.cell p)

theorem comp {E : Type*} [NormedAddCommGroup E] [MeasurableSpace E] (hF : Mild F) (hw : 0 ≤ w) {U : E → Ω → ι → ℝ}
    {g : E → ι → ℝ} (hU : ∀ x i, Bdd (U · x i)) (hg : Lin g) : Tame fun e => F (tilted w (U e) (g e)) :=
  (hF.1 w hw).comp (.pi fun x => (Lin.dot (hU x) hg).sub ((Bdd.sum _ fun i => (hU x i).mul (hU x i)).div_const 2).lin)

theorem tilted (hF : Mild F) (hw : 0 ≤ w) (U : Ω → ι → ℝ) : Tame fun g => F (tilted w U g) :=
  hF.comp hw (fun _ _ => .const _) .id

theorem chan_eq (hF : Mild F) (hw : 0 ≤ w) (U : Ω → ι → ℝ) :
    chan w (gramOf U) F = ∫ g, F (Quantum.tilted w U g) ∂gaussPi ι := by
  have h x y : root (gramOf U) x ⬝ᵥ root (gramOf U) y = U x ⬝ᵥ U y := congrFun₂ (gramOf_root (gramOf_nonneg U)) x y
  unfold chan Quantum.tilted
  --> ⊢ ∫ (g : Ω → ℝ), F fun x => w x * rexp (root (gramOf U) x ⬝ᵥ g - root (gramOf U) x ⬝ᵥ root (gramOf U) x / 2) ∂gaussPi Ω = ∫ (g : ι → ℝ), F fun x => w x * rexp (U x ⬝ᵥ g - U x ⬝ᵥ U x / 2) ∂gaussPi ι
  simp only [h]
  --> ⊢ ∫ (g : Ω → ℝ), F fun x => w x * rexp (root (gramOf U) x ⬝ᵥ g - U x ⬝ᵥ U x / 2) ∂gaussPi Ω = …
  exact integral_eq_of_cov h ((hF.1 w hw).1.comp (measurable_sub_const fun x => U x ⬝ᵥ U x / 2))

theorem chan_zero (hF : Mild F) (hw : 0 ≤ w) : chan w 0 F = F w := by
  have := hF.chan_eq hw fun _ (_ : Empty) => 0
  --> this : chan w (gramOf fun x x_1 => 0) F = ∫ (g : Empty → ℝ), F (Quantum.tilted w (fun x x_1 => 0) g) ∂gaussPi Empty
  unfold Quantum.tilted at this
  --> this : chan w (gramOf fun x x_1 => 0) F = ∫ (g : Empty → ℝ), F fun x => w x * rexp ((fun x x_1 => 0) x ⬝ᵥ g - (fun x x_1 => 0) x ⬝ᵥ (fun x x_1 => 0) x / 2) ∂gaussPi Empty
  exact this.trans (by simp)

theorem chan_mono (hF : Mild F) (hG : Mild G) (hw : 0 ≤ w) (h : ∀ W, 0 ≤ W → F W ≤ G W) : chan w C F ≤ chan w C G :=
  integral_mono (hF.tilted hw _).integrable (hG.tilted hw _).integrable fun _ => h _ (tilted_nonneg hw _ _)

theorem chan_sub (hF : Mild F) (hG : Mild G) (hw : 0 ≤ w) : chan w C (fun W => F W - G W) = chan w C F - chan w C G :=
  integral_sub (hF.tilted hw _).integrable (hG.tilted hw _).integrable

end Mild

theorem chan_sum {F : κ → (Ω → ℝ) → ℝ} (s : Finset κ) (hF : ∀ i, Mild (F i)) (hw : 0 ≤ w) :
    chan w C (fun W => ∑ i ∈ s, F i W) = ∑ i ∈ s, chan w C (F i) :=
  integral_finsetSum _ fun i _ => ((hF i).tilted hw _).integrable

theorem chan_nonneg (hw : 0 ≤ w) (h : ∀ W, 0 ≤ W → 0 ≤ F W) : 0 ≤ chan w C F :=
  integral_nonneg fun _ => h _ (tilted_nonneg hw _ _)

theorem chan_cell [DecidableEq κ] (p : Ω → κ) (c : κ) : chan w C (fun W => F (cell p c W)) = chan (cell p c w) C F := by
  unfold chan tilted
  --> ⊢ ∫ (g : Ω → ℝ), (fun W => F (cell p c W)) fun x => w x * rexp (root C x ⬝ᵥ g - root C x ⬝ᵥ root C x / 2) ∂gaussPi Ω = ∫ (g : Ω → ℝ), F fun x => cell p c w x * rexp (root C x ⬝ᵥ g - root C x ⬝ᵥ root C x / 2) ∂gaussPi Ω
  simp only [cell_mul]

/-- The derivative of `chan w · F` in the direction `Δ` is `chan w · (F' Δ) / 2`. -/
structure Gen (F : (Ω → ℝ) → ℝ) (F' : Matrix Ω Ω ℝ → (Ω → ℝ) → ℝ) : Prop where
  mild : Mild F
  mild' : ∀ Δ, Mild (F' Δ)
  deriv : ∀ {w C C'}, 0 ≤ w → 0 ≤ C → 0 ≤ C' → ∀ s, HasDerivAt (fun s => chan w (C + sin s ^ 2 • (C' - C)) F)
    (sin s * cos s * chan w (C + sin s ^ 2 • (C' - C)) (F' (C' - C))) s

namespace Gen

variable {F' G' : Matrix Ω Ω ℝ → (Ω → ℝ) → ℝ}

theorem of_hasDerivAt (φ : Ω → (Ω → ℝ) → ℝ) (ψ : Ω → Ω → (Ω → ℝ) → ℝ) (hF : Mild F) (hφ : ∀ x, Mild (φ x))
    (hψ : ∀ x y, Mild (ψ x y)) (hF' : ∀ Δ W, F' Δ W = ∑ x, W x * ∑ y, Δ x y * ψ x y W)
    (hd : ∀ (W : ℝ → Ω → ℝ) (u : Ω → ℝ) s, (∀ x, HasDerivAt (W · x) (W s x * u x) s) → ∑ x, W s x ≠ 0 →
      HasDerivAt (fun s => F (W s)) (∑ x, u x * (W s x * φ x (W s))) s ∧
      ∀ x, HasDerivAt (fun s => φ x (W s)) (∑ y, u y * ψ x y (W s)) s) : Gen F F' := by
  have m1 x := (Mild.apply x).mul (hφ x)
  --> m1 : ∀ (x : Ω), Mild fun W => W x * φ x W
  have m2 (Δ : Matrix Ω Ω ℝ) x := (Mild.apply x).mul (.sum univ fun y => (Mild.const (Δ x y)).mul (hψ x y))
  --> m2 : ∀ (Δ : Matrix Ω Ω ℝ) (x : Ω), Mild fun W => W x * ∑ i, Δ x i * ψ x i W
  have m3 Δ : Mild (F' Δ) := funext (hF' Δ) ▸ .sum _ (m2 Δ)
  refine ⟨hF, m3, fun {w C C'} hw hC hC' s => ?_⟩
  --> w : Ω → ℝ;  C C' : Matrix Ω Ω ℝ;  hw : 0 ≤ w;  hC : 0 ≤ C;  hC' : 0 ≤ C';  s : ℝ
  --> ⊢ HasDerivAt (fun s => chan w (C + sin s ^ 2 • (C' - C)) F) (sin s * cos s * chan w (C + sin s ^ 2 • (C' - C)) (F' (C' - C))) s
  obtain rfl | hp := eq_zero_or_logLin hw
  --> hw : 0 ≤ 0
  --> ⊢ HasDerivAt (fun s => chan 0 (C + sin s ^ 2 • (C' - C)) F) (sin s * cos s * chan 0 (C + sin s ^ 2 • (C' - C)) (F' (C' - C))) s
  · unfold chan tilted
    --> ⊢ HasDerivAt (fun s => ∫ (g : Ω → ℝ), F fun x => 0 x * rexp (root (C + sin s ^ 2 • (C' - C)) x ⬝ᵥ g - root (C + sin s ^ 2 • (C' - C)) x ⬝ᵥ root (C + sin s ^ 2 • (C' - C)) x / 2) ∂gaussPi Ω) (sin s * cos s * ∫ (g : Ω → ℝ), F' (C' - C) fun x => 0 x * rexp (root (C + sin s ^ 2 • (C' - C)) x ⬝ᵥ g - root (C + sin s ^ 2 • (C' - C)) x ⬝ᵥ root (C + sin s ^ 2 • (C' - C)) x / 2) ∂gaussPi Ω) s
    simpa [hF'] using hasDerivAt_const _ _
  --> hp : LogLin fun X => ∑ x, w x * rexp (X x)
  let U s x := smart s (root C x) (root C' x)
  have e1 x y : root C x ⬝ᵥ root C y = C x y := congrFun₂ (gramOf_root hC) x y
  have e2 x y : root C' x ⬝ᵥ root C' y = C' x y := congrFun₂ (gramOf_root hC') x y
  have e s : C + sin s ^ 2 • (C' - C) = gramOf (U s) := by
    ext x y
    --> x y : Ω  ⊢ (C + sin s ^ 2 • (C' - C)) x y = gramOf (U s) x y
    refine .trans ?_ (smart_dot ..).symm
    --> ⊢ (C + sin s ^ 2 • (C' - C)) x y = cos s * cos s * root C x ⬝ᵥ root C y + sin s * sin s * root C' x ⬝ᵥ root C' y
    rw [e1, e2, ← sq, cos_sq']
    --> ⊢ (C + sin s ^ 2 • (C' - C)) x y = (1 - sin s ^ 2) * C x y + sin s * sin s * C' x y
    simp only [Matrix.add_apply, Matrix.smul_apply, Matrix.sub_apply, smul_eq_mul]
    --> ⊢ C x y + sin s ^ 2 * (C' x y - C x y) = (1 - sin s ^ 2) * C x y + sin s * sin s * C' x y
    ring
  have e' x y : U s y ⬝ᵥ U (s + π / 2) x = sin s * cos s * (C' - C) x y := by
    rw [smart_dot_deriv, e1, e2, symm_of_nonneg hC, symm_of_nonneg hC', Matrix.sub_apply]
  have dU s x i : HasDerivAt (U · x i) (U (s + π / 2) x i) s := hasDerivAt_smart ..
  have cU x i : Continuous (U · x i) := continuous_smart ..
  clear_value U
  simp only [e, hF.chan_eq hw, (m3 _).chan_eq hw, hF']
  --> ⊢ HasDerivAt (fun s => ∫ (g : Ω ⊕ Ω → ℝ), F (tilted w (U s) g) ∂gaussPi (Ω ⊕ Ω)) (sin s * cos s * ∫ (g : Ω ⊕ Ω → ℝ), ∑ x, tilted w (U s) g x * ∑ y, (C' - C) x y * ψ x y (tilted w (U s) g) ∂gaussPi (Ω ⊕ Ω)) s
  refine (hasDerivAt_gaussian (fun s g => (hd (fun s => tilted w (U s) g)
    (fun x => U (s + π / 2) x ⬝ᵥ g - U s x ⬝ᵥ U (s + π / 2) x) s (fun x => ?_) (hp.1 _).ne').1)
    (fun _ => hF.tilted hw _) (fun c hc _ => .sum _ fun x => ?_) s).congr_deriv ?_
  --> e' : ∀ (x y : Ω), U s✝ y ⬝ᵥ U (s✝ + π / 2) x = sin s✝ * cos s✝ * (C' - C) x y;  g : Ω ⊕ Ω → ℝ;  x : Ω
  --> ⊢ HasDerivAt (fun x_1 => tilted w (U x_1) g x) (tilted w (U s) g x * (U (s + π / 2) x ⬝ᵥ g - U s x ⬝ᵥ U (s + π / 2) x)) s
  · refine (((HasDerivAt.fun_sum fun i _ => (dU s x i).mul_const (g i)).fun_sub
      ((HasDerivAt.fun_sum fun i _ => (dU s x i).fun_mul (dU s x i)).div_const 2)).exp.const_mul (w x)).congr_deriv ?_
    --> ⊢ w x * (rexp (∑ i, U s x i * g i - (∑ i, U s x i * U s x i) / 2) * (∑ i, U (s + π / 2) x i * g i - (∑ i, (U (s + π / 2) x i * U s x i + U s x i * U (s + π / 2) x i)) / 2)) = tilted w (U s) g x * …
    simp only [mul_comm _ (U s x _), sum_add_distrib, add_self_div_two]
    --> ⊢ w x * (rexp (∑ i, U s x i * g i - (∑ x_1, U s x x_1 * U s x x_1) / 2) * (∑ i, U (s + π / 2) x i * g i - ∑ x_1, U s x x_1 * U (s + π / 2) x x_1)) = …
    exact (mul_assoc ..).symm
  --> c : ℝ → ℝ;  hc : Bdd c;  x✝ : Measurable c;  x : Ω
  --> ⊢ Tame fun p => (U (c p.1 + π / 2) x ⬝ᵥ p.2 - U (c p.1) x ⬝ᵥ U (c p.1 + π / 2) x) * (tilted w (U (c p.1)) p.2 x * φ x (tilted w (U (c p.1)) p.2))
  · have hc := hc.comp (measurable_fst (β := Ω ⊕ Ω → ℝ))
    --> hc : Bdd fun x => c x.1
    have b x i := hc.cont (cU x i)
    --> b : ∀ (x : Ω) (i : Ω ⊕ Ω), Bdd fun x_1 => U (c x_1.1) x i
    have b' i := (hc.add (.const (π / 2))).cont (cU x i)
    --> b' : ∀ (i : Ω ⊕ Ω), Bdd fun x_1 => U (c x_1.1 + π / 2) x i
    exact ((Lin.dot b' Lin.id.snd).sub (Bdd.sum _ fun i => (b x i).mul (b' i)).lin).tame.mul ((m1 x).comp hw b Lin.id.snd)
  --> ⊢ ∫ (y : Ω ⊕ Ω → ℝ), ∑ x, (U (s + π / 2) x ⬝ᵥ y - U s x ⬝ᵥ U (s + π / 2) x) * (tilted w (U s) y x * φ x (tilted w (U s) y)) ∂gaussPi (Ω ⊕ Ω) = sin s * cos s * …
  have t1 x := (m1 x).tilted hw (U s)
  --> t1 : ∀ (x : Ω), Tame fun g => tilted w (U s) g x * φ x (tilted w (U s) g)
  have t2 x := (m2 (C' - C) x).tilted hw (U s)
  --> t2 : ∀ (x : Ω), Tame fun g => tilted w (U s) g x * ∑ i, (C' - C) x i * ψ x i (tilted w (U s) g)
  have t3 x : Tame fun g => U (s + π / 2) x ⬝ᵥ g := by fun_prop
  rw [integral_finsetSum _ fun x _ => (((t3 x).sub (.const _)).mul (t1 x)).integrable,
    integral_finsetSum _ fun x _ => (t2 x).integrable, mul_sum]
  --> ⊢ ∑ i, ∫ (a : Ω ⊕ Ω → ℝ), (U (s + π / 2) i ⬝ᵥ a - U s i ⬝ᵥ U (s + π / 2) i) * (tilted w (U s) a i * φ i (tilted w (U s) a)) ∂gaussPi (Ω ⊕ Ω) = ∑ i, sin s * cos s * ∫ (a : Ω ⊕ Ω → ℝ), tilted w (U s) a i * ∑ i_1, (C' - C) i i_1 * ψ i i_1 (tilted w (U s) a) ∂gaussPi (Ω ⊕ Ω)
  refine sum_congr rfl fun x _ => ?_
  --> x : Ω;  x✝ : x ∈ univ
  --> ⊢ ∫ (a : Ω ⊕ Ω → ℝ), (U (s + π / 2) x ⬝ᵥ a - U s x ⬝ᵥ U (s + π / 2) x) * (tilted w (U s) a x * φ x (tilted w (U s) a)) ∂gaussPi (Ω ⊕ Ω) = sin s * cos s * ∫ (a : Ω ⊕ Ω → ℝ), tilted w (U s) a x * ∑ i, (C' - C) x i * ψ x i (tilted w (U s) a) ∂gaussPi (Ω ⊕ Ω)
  have t4 := (Tame.const (U s x ⬝ᵥ U (s + π / 2) x)).mul (t1 x)
  --> t4 : Tame fun x_1 => U s x ⬝ᵥ U (s + π / 2) x * (tilted w (U s) x_1 x * φ x (tilted w (U s) x_1))
  have t5 := (Tame.const (sin s * cos s)).mul (t2 x)
  --> t5 : Tame fun x_1 => sin s * cos s * (tilted w (U s) x_1 x * ∑ i, (C' - C) x i * ψ x i (tilted w (U s) x_1))
  simp only [sub_mul]
  --> ⊢ ∫ (a : Ω ⊕ Ω → ℝ), U (s + π / 2) x ⬝ᵥ a * … - U s x ⬝ᵥ U (s + π / 2) x * (tilted w (U s) a x * φ x (tilted w (U s) a)) ∂gaussPi (Ω ⊕ Ω) = …
  rw [integral_sub ((t3 x).mul (t1 x)).integrable t4.integrable, sub_eq_iff_eq_add', ← integral_const_mul,
    ← integral_add t4.integrable t5.integrable]
  --> ⊢ ∫ (a : Ω ⊕ Ω → ℝ), … ∂gaussPi (Ω ⊕ Ω) = ∫ (a : Ω ⊕ Ω → ℝ), … + sin s * cos s * (tilted w (U s) a x * …) ∂gaussPi (Ω ⊕ Ω)
  refine stein (fun g => ?_) (t1 x) (t4.add t5)
  --> g : Ω ⊕ Ω → ℝ
  --> ⊢ HasDerivAt (fun t => tilted w (U s) (g + t • U (s + π / 2) x) x * φ x (tilted w (U s) (g + t • U (s + π / 2) x))) (U s x ⬝ᵥ U (s + π / 2) x * (tilted w (U s) g x * φ x (tilted w (U s) g)) + sin s * cos s * (tilted w (U s) g x * ∑ i, (C' - C) x i * ψ x i (tilted w (U s) g))) 0
  have d y : HasDerivAt (fun t : ℝ => tilted w (U s) (g + t • U (s + π / 2) x) y)
      (tilted w (U s) (g + (0 : ℝ) • U (s + π / 2) x) y * U s y ⬝ᵥ U (s + π / 2) x) 0 :=
    (((hasDerivAt_dot_line ..).sub_const _).exp.const_mul _).congr_deriv (mul_assoc ..).symm
  refine ((d x).fun_mul ((hd _ _ 0 d (hp.1 _).ne').2 x)).congr_deriv ?_
  --> ⊢ tilted w (U s) (g + 0 • U (s + π / 2) x) x * U s x ⬝ᵥ U (s + π / 2) x * φ x (tilted w (U s) (g + 0 • U (s + π / 2) x)) + tilted w (U s) (g + 0 • U (s + π / 2) x) x * ∑ y, U s y ⬝ᵥ U (s + π / 2) x * ψ x y (tilted w (U s) (g + 0 • U (s + π / 2) x)) = … + …
  simp only [zero_smul, add_zero, e', mul_assoc, ← mul_sum]
  --> ⊢ tilted w (U s) g x * (sin s * (cos s * ((C' - C) x x * φ x (tilted w (U s) g)))) + tilted w (U s) g x * (sin s * (cos s * …)) = sin s * (cos s * ((C' - C) x x * (tilted w (U s) g x * φ x (tilted w (U s) g)))) + sin s * (cos s * (tilted w (U s) g x * ∑ i, (C' - C) x i * ψ x i (tilted w (U s) g)))
  ring

theorem sub (hF : Gen F F') (hG : Gen G G') : Gen (fun W => F W - G W) fun Δ W => F' Δ W - G' Δ W :=
  ⟨hF.1.sub hG.1, fun _ => (hF.2 _).sub (hG.2 _), fun hw h h' s => by
    --> ⊢ HasDerivAt (fun s => chan w✝ (C✝ + sin s ^ 2 • (C'✝ - C✝)) fun W => F W - G W) (sin s * cos s * chan w✝ (C✝ + sin s ^ 2 • (C'✝ - C✝)) fun W => F' (C'✝ - C✝) W - G' (C'✝ - C✝) W) s
    simpa only [hF.1.chan_sub hG.1 hw, (hF.2 _).chan_sub (hG.2 _) hw, mul_sub] using
      (hF.3 hw h h' s).fun_sub (hG.3 hw h h' s)⟩

theorem sum {F : ι → (Ω → ℝ) → ℝ} {F' : ι → Matrix Ω Ω ℝ → (Ω → ℝ) → ℝ} (hF : ∀ i, Gen (F i) (F' i)) :
    Gen (fun W => ∑ i, F i W) fun Δ W => ∑ i, F' i Δ W :=
  ⟨.sum _ fun i => (hF i).1, fun _ => .sum _ fun i => (hF i).2 _, fun hw h h' s => by
    --> ⊢ HasDerivAt (fun s => chan w✝ (C✝ + sin s ^ 2 • (C'✝ - C✝)) fun W => ∑ i, F i W) (sin s * cos s * chan w✝ (C✝ + sin s ^ 2 • (C'✝ - C✝)) fun W => ∑ i, F' i (C'✝ - C✝) W) s
    rw [chan_sum _ (fun i => (hF i).2 _) hw]
    --> ⊢ HasDerivAt … (sin s * cos s * ∑ i, chan w✝ (C✝ + sin s ^ 2 • (C'✝ - C✝)) (F' i (C'✝ - C✝))) s
    simpa only [chan_sum _ (fun i => (hF i).1) hw, mul_sum] using HasDerivAt.fun_sum fun i _ => (hF i).3 hw h h' s⟩

theorem byCell [DecidableEq ι] (hF : Gen F F') (p : Ω → ι) : Gen (byCell p F) fun Δ => byCell p (F' Δ) :=
  sum fun c => ⟨hF.1.cell p c, fun _ => (hF.2 _).cell p c, fun hw h h' s => by
    --> ⊢ HasDerivAt (fun s => chan w✝ (C✝ + sin s ^ 2 • (C'✝ - C✝)) fun W => F (cell p c W)) (sin s * cos s * chan w✝ (C✝ + sin s ^ 2 • (C'✝ - C✝)) fun W => F' (C'✝ - C✝) (cell p c W)) s
    simpa only [chan_cell] using hF.3 (cell_nonneg p c hw) h h' s⟩

theorem mvt (hF : Gen F F') (hw : 0 ≤ w) (h : 0 ≤ C) (h' : 0 ≤ C') : ∃ t ∈ Set.Icc (0 : ℝ) 1,
    chan w C' F = chan w C F + chan w (C + t • (C' - C)) (F' (C' - C)) / 2 := by
  have d := hF.3 hw h h'
  --> d : ∀ (s : ℝ), HasDerivAt (fun s => chan w (C + sin s ^ 2 • (C' - C)) F) (sin s * cos s * chan w (C + sin s ^ 2 • (C' - C)) (F' (C' - C))) s
  have d' s := (hasDerivAt_sin s).fun_mul (hasDerivAt_sin s)
  --> d' : ∀ (s : ℝ), HasDerivAt (fun i => sin i * sin i) (cos s * sin s + sin s * cos s) s
  obtain ⟨s, ⟨s0, s1⟩, e⟩ := exists_ratio_hasDerivAt_eq_ratio_slope _ _ pi_div_two_pos
    (HasDerivAt.continuousOn fun s _ => d s) (fun s _ => d s) _ _ (HasDerivAt.continuousOn fun s _ => d' s) fun s _ => d' s
  --> s : ℝ
  --> e : (sin (π / 2) * sin (π / 2) - sin 0 * sin 0) * (sin s * cos s * chan w (C + sin s ^ 2 • (C' - C)) (F' (C' - C))) = (chan w (C + sin (π / 2) ^ 2 • (C' - C)) F - chan w (C + sin 0 ^ 2 • (C' - C)) F) * (cos s * sin s + sin s * cos s)
  --> s0 : 0 < s;  s1 : s < π / 2
  refine ⟨_, ⟨sq_nonneg _, sin_sq_le_one s⟩, mul_left_cancel₀
    (mul_pos (sin_pos_of_mem_Ioo ⟨s0, by linarith⟩) (cos_pos_of_mem_Ioo ⟨by linarith, s1⟩)).ne' ?_⟩
  --> ⊢ sin s * cos s * chan w C' F = sin s * cos s * (chan w C F + chan w (C + sin s ^ 2 • (C' - C)) (F' (C' - C)) / 2)
  simp only [sin_pi_div_two, sin_zero, one_pow, zero_pow two_ne_zero, one_smul, zero_smul, add_zero, add_sub_cancel] at e
  --> e : (1 * 1 - 0 * 0) * … = (chan w C' F - chan w C F) * (cos s * sin s + sin s * cos s)
  linarith

theorem mono (hF : Gen F F') (hw : 0 ≤ w) (h : 0 ≤ C) (h' : 0 ≤ C') (hp : ∀ W, 0 ≤ W → 0 ≤ F' (C' - C) W) :
    chan w C F ≤ chan w C' F := by
  obtain ⟨t, -, e⟩ := hF.mvt hw h h'
  --> t : ℝ;  e : chan w C' F = chan w C F + chan w (C + t • (C' - C)) (F' (C' - C)) / 2
  exact e ▸ le_add_of_nonneg_right (div_nonneg (chan_nonneg hw hp) zero_le_two)

end Gen

def slog (W : Ω → ℝ) : ℝ := (∑ x, W x) * log (∑ x, W x)

def pair (Δ : Matrix Ω Ω ℝ) (W : Ω → ℝ) : ℝ := form Δ W W / ∑ x, W x

def cross (f f' W : Ω → ℝ) : ℝ := W ⬝ᵥ f * W ⬝ᵥ f' / ∑ x, W x

def dev (f W : Ω → ℝ) (x : Ω) : ℝ := W x * (f x - avg W f)

theorem mild_cross (f f' : Ω → ℝ) : Mild (cross f f') := .div (by unfold dotProduct; /-> ⊢ Mild fun W => (∑ i, W i * f i) * ∑ i, W i * f' i -/ fun_prop)

theorem gen_slog : Gen (Ω := Ω) slog pair := by
  refine .of_hasDerivAt (fun _ W => log (∑ x, W x) + 1) (fun _ y W => W y / ∑ x, W x) (.mul (by fun_prop) .log)
    (fun _ => Mild.log.add (.const 1)) (fun _ y => .div (.apply y)) (fun Δ W => ?_) fun W u s d h => ?_
  --> Δ : Matrix Ω Ω ℝ;  W : Ω → ℝ  ⊢ pair Δ W = ∑ x, W x * ∑ y, Δ x y * (W y / ∑ x, W x)
  · simp only [pair, form, sum_div, mul_sum]
    --> ⊢ ∑ x, ∑ i, Δ x i * (W x * W i) / ∑ x, W x = ∑ x, ∑ i, W x * (Δ x i * (W i / ∑ x, W x))
    exact sum_congr rfl fun _ _ => sum_congr rfl fun _ _ => by ring
  --> W : ℝ → Ω → ℝ;  u : Ω → ℝ;  s : ℝ;  d : ∀ (x : Ω), HasDerivAt (fun x_1 => W x_1 x) (W s x * u x) s
  --> h : ∑ x, W s x ≠ 0
  --> ⊢ HasDerivAt (fun s => slog (W s)) (∑ x, u x * (W s x * (log (∑ x, W s x) + 1))) s ∧ ∀ (x : Ω), HasDerivAt (fun s => log (∑ x, W s x) + 1) (∑ y, u y * (W s y / ∑ x, W s x)) s
  have d := HasDerivAt.fun_sum (u := univ) fun x _ => d x
  --> d : HasDerivAt (fun y => ∑ i, W y i) (∑ i, W s i * u i) s
  refine ⟨(d.fun_mul (d.log h)).congr_deriv ?_, fun _ => ((d.log h).add_const 1).congr_deriv ?_⟩
  --> ⊢ (∑ i, W s i * u i) * log (∑ i, W s i) + (∑ i, W s i) * ((∑ i, W s i * u i) / ∑ i, W s i) = ∑ x, …
  · rw [mul_div_cancel₀ _ h, ← mul_add_one, sum_mul]
    --> ⊢ ∑ i, W s i * u i * (log (∑ i, W s i) + 1) = ∑ x, u x * (W s x * (log (∑ x, W s x) + 1))
    exact sum_congr rfl fun _ _ => by ring
  --> x✝ : Ω  ⊢ (∑ i, W s i * u i) / ∑ i, W s i = ∑ y, u y * (W s y / ∑ x, W s x)
  · exact (sum_div ..).trans (sum_congr rfl fun _ _ => by ring)

theorem gen_cross (f : Ω → ℝ) : Gen (cross f f) fun Δ W => form Δ (dev f W) (dev f W) * (2 / ∑ x, W x) := by
  refine .of_hasDerivAt (fun x W => avg W f * (2 * f x - avg W f)) (fun x y W => 2 * (f x - avg W f) * dev f W y / ∑ x, W x)
    (mild_cross f f) (by tame) (fun _ y => .div (by unfold dev; fun_prop)) (fun Δ W => ?_) fun W u s d h => ?_
  --> Δ : Matrix Ω Ω ℝ;  W : Ω → ℝ
  --> ⊢ … = ∑ x, W x * ∑ y, Δ x y * (2 * (f x - avg W f) * dev f W y / ∑ x, W x)
  · simp only [form, sum_mul, mul_sum, dev]
    --> ⊢ ∑ x, ∑ i, Δ x i * (W x * (f x - avg W f) * (W i * (f i - avg W f))) * (2 / ∑ x, W x) = ∑ x, ∑ i, W x * (Δ x i * (2 * (f x - avg W f) * (W i * (f i - avg W f)) / ∑ x, W x))
    exact sum_congr rfl fun _ _ => sum_congr rfl fun _ _ => by ring
  --> W : ℝ → Ω → ℝ;  u : Ω → ℝ;  s : ℝ;  d : ∀ (x : Ω), HasDerivAt (fun x_1 => W x_1 x) (W s x * u x) s
  --> h : ∑ x, W s x ≠ 0
  --> ⊢ HasDerivAt (fun s => cross f f (W s)) (∑ x, u x * (W s x * (avg (W s) f * (2 * f x - avg (W s) f)))) s ∧ ∀ (x : Ω), HasDerivAt (fun s => avg (W s) f * (2 * f x - avg (W s) f)) (∑ y, u y * (2 * (f x - avg (W s) f) * dev f (W s) y / ∑ x, W s x)) s
  have d1 := HasDerivAt.fun_sum (u := univ) fun x _ => (d x).mul_const (f x)
  --> d1 : HasDerivAt (fun y => ∑ i, W y i * f i) (∑ i, W s i * u i * f i) s
  have d2 := Ising.hasDerivAt_avg d h f
  --> d2 : HasDerivAt (fun s => avg (W s) f) (Ising.cov (W s) f u) s
  rw [Ising.cov_comm, Ising.cov_eq_right, avg, sum_div] at d2
  --> d2 : HasDerivAt (fun s => avg (W s) f) (∑ i, W s i * (u i * (f i - avg (W s) f)) / ∑ x, W s x) s
  simp only [cross, mul_div_assoc]
  --> ⊢ HasDerivAt (fun s => W s ⬝ᵥ f * (W s ⬝ᵥ f / ∑ x, W s x)) … s ∧ ∀ (x : Ω), HasDerivAt … (∑ x_1, u x_1 * (2 * (f x - avg (W s) f) * (dev f (W s) x_1 / ∑ x, W s x))) s
  refine ⟨(d1.fun_mul d2).congr_deriv ?_, fun _ => (d2.fun_mul (d2.const_sub _)).congr_deriv ?_⟩
  --> ⊢ (∑ i, W s i * u i * f i) * avg (W s) f + (∑ i, W s i * f i) * ∑ i, W s i * (u i * (f i - avg (W s) f)) / ∑ x, W s x = ∑ x, …
  · rw [sum_mul, mul_sum, ← sum_add_distrib]
    --> ⊢ ∑ x, (W s x * u x * f x * avg (W s) f + (∑ i, W s i * f i) * (W s x * (u x * (f x - avg (W s) f)) / ∑ x, W s x)) = …
    exact sum_congr rfl fun _ _ => by unfold avg; /-> x✝¹ : Ω;  x✝ : x✝¹ ∈ univ  ⊢ W s x✝¹ * u x✝¹ * f x✝¹ * ((∑ x, W s x * f x) / ∑ x, W s x) + (∑ i, W s i * f i) * (W s x✝¹ * (u x✝¹ * (f x✝¹ - (∑ x, W s x * f x) / ∑ x, W s x)) / ∑ x, W s x) = u x✝¹ * (W s x✝¹ * (((∑ x, W s x * f x) / ∑ x, W s x) * (2 * f x✝¹ - (∑ x, W s x * f x) / ∑ x, W s x))) -/ ring
  --> x✝ : Ω
  --> ⊢ (∑ i, W s i * (u i * (f i - avg (W s) f)) / ∑ x, W s x) * (2 * f x✝ - avg (W s) f) + avg (W s) f * -∑ i, W s i * (u i * (f i - avg (W s) f)) / ∑ x, W s x = ∑ x, u x * (2 * (f x✝ - avg (W s) f) * (dev f (W s) x / ∑ x, W s x))
  · rw [sum_mul, ← sum_neg_distrib, mul_sum, ← sum_add_distrib]
    --> ⊢ ∑ x, ((W s x * (u x * (f x - avg (W s) f)) / ∑ x, W s x) * (2 * f x✝ - avg (W s) f) + avg (W s) f * -(W s x * (u x * (f x - avg (W s) f)) / ∑ x, W s x)) = …
    exact sum_congr rfl fun _ _ => by unfold dev; /-> x✝ : x✝¹ ∈ univ  ⊢ (W s x✝¹ * (u x✝¹ * (f x✝¹ - avg (W s) f)) / ∑ x, W s x) * (2 * f x✝² - avg (W s) f) + avg (W s) f * -(W s x✝¹ * (u x✝¹ * (f x✝¹ - avg (W s) f)) / ∑ x, W s x) = u x✝¹ * (2 * (f x✝² - avg (W s) f) * (W s x✝¹ * (f x✝¹ - avg (W s) f) / ∑ x, W s x)) -/ ring

theorem pair_gramOf (U : Ω → ι → ℝ) (W : Ω → ℝ) : pair (gramOf U) W = ∑ i, cross (U · i) (U · i) W := by
  rw [pair, form_gramOf, sum_div]
  --> ⊢ ∑ i, ((W ⬝ᵥ fun x => U x i) * W ⬝ᵥ fun x => U x i) / ∑ x, W x = ∑ i, cross (fun x => U x i) (fun x => U x i) W
  rfl

theorem sum_dev (hW : 0 ≤ W) (f : Ω → ℝ) : ∑ x, dev f W x = 0 := by
  by_cases h : ∑ x, W x = 0
  --> h : ∑ x, W x = 0
  · simp [dev, (Fintype.sum_eq_zero_iff_of_nonneg hW).1 h]
  --> h : ¬∑ x, W x = 0
  · simp only [dev, mul_sub, sum_sub_distrib, ← sum_mul, avg, mul_div_cancel₀ _ h, sub_self]

theorem dev_dot (hW : 0 ≤ W) (f f' : Ω → ℝ) (c : ℝ) : dev f W ⬝ᵥ f' = ∑ x, dev f W x * (f' x - c) := by
  simp only [mul_sub, sum_sub_distrib, ← sum_mul, sum_dev hW, zero_mul, sub_zero, dotProduct]

theorem exists_gen_pair (h : 0 ≤ C) (h' : 0 ≤ C') :
    ∃ F', Gen (pair (C' - C)) F' ∧ ∀ t : ℝ, 0 ≤ t → ∀ W, 0 ≤ W → 0 ≤ F' (t • (C' - C)) W := by
  rw [← gramOf_root h, ← gramOf_root h']
  --> ⊢ ∃ F', Gen (pair (gramOf (root C') - gramOf (root C))) F' ∧ ∀ (t : ℝ), 0 ≤ t → ∀ (W : Ω → ℝ), 0 ≤ W → 0 ≤ F' (t • (gramOf (root C') - gramOf (root C))) W
  generalize root C = U, root C' = V
  --> U V : Ω → Ω → ℝ
  --> ⊢ ∃ F', Gen (pair (gramOf V - gramOf U)) F' ∧ ∀ (t : ℝ), 0 ≤ t → ∀ (W : Ω → ℝ), 0 ≤ W → 0 ≤ F' (t • (gramOf V - gramOf U)) W
  have := (Gen.sum fun i => gen_cross (V · i)).sub (.sum fun i => gen_cross (U · i))
  --> this : Gen (fun W => ∑ i, cross (fun x => V x i) (fun x => V x i) W - ∑ i, cross (fun x => U x i) (fun x => U x i) W) fun Δ W => ∑ i, form Δ (dev (fun x => V x i) W) (dev (fun x => V x i) W) * (2 / ∑ x, W x) - ∑ i, form Δ (dev (fun x => U x i) W) (dev (fun x => U x i) W) * (2 / ∑ x, W x)
  simp only [← pair_gramOf, pair, ← sub_div, ← sub_form, ← sum_mul, ← sub_mul] at this
  --> this : Gen (fun W => form (gramOf V - gramOf U) W W / ∑ x, W x) fun Δ W => (∑ i, … - ∑ i, …) * (2 / ∑ x, W x)
  refine ⟨_, this, fun t ht W hW => mul_nonneg ?_ (div_nonneg zero_le_two (Fintype.sum_nonneg hW))⟩
  --> t : ℝ;  ht : 0 ≤ t;  W : Ω → ℝ;  hW : 0 ≤ W
  --> ⊢ 0 ≤ ∑ i, form (t • (gramOf V - gramOf U)) (dev (fun x => V x i) W) (dev (fun x => V x i) W) - ∑ i, form (t • (gramOf V - gramOf U)) (dev (fun x => U x i) W) (dev (fun x => U x i) W)
  let c (U : Ω → Ω → ℝ) := gramOf fun x i => √(W x) * (U x i - avg W (U · i))
  have e (U V : Ω → Ω → ℝ) : ∑ i, form (gramOf U) (dev (V · i) W) (dev (V · i) W) = frob (c U) (c V) := by
    have (f f' : Ω → ℝ) : dev f W ⬝ᵥ f' = (fun x => √(W x) * (f x - avg W f)) ⬝ᵥ fun x => √(W x) * (f' x - avg W f') :=
      (dev_dot hW f f' _).trans (sum_congr rfl fun x _ => by rw [mul_mul_mul_comm, mul_self_sqrt (hW x), dev, mul_assoc])
    simp only [c, frob_gramOf, form_gramOf, this]
  have e' (Δ : Matrix Ω Ω ℝ) u : form (t • Δ) u u = t * form Δ u u := by simp [form_eq, Matrix.smul_mulVec]
  simp only [e', ← mul_sum, ← mul_sub, sub_form, sum_sub_distrib, e]
  --> ⊢ 0 ≤ t * (frob (c V) (c V) - frob (c U) (c V) - (frob (c V) (c U) - frob (c U) (c U)))
  exact mul_nonneg ht (by simpa only [frob_sub, sub_frob] using frob_self_nonneg (c V - c U))

/-- The information potential is convex in the covariance. -/
theorem chan_slog_tangent [DecidableEq ι] (p : Ω → ι) (hw : 0 ≤ w) (h : 0 ≤ C) (h' : 0 ≤ C') :
    chan w C (byCell p slog) + chan w C (byCell p (pair (C' - C))) / 2 ≤ chan w C' (byCell p slog) := by
  obtain ⟨t, ⟨t0, t1⟩, e⟩ := (gen_slog.byCell p).mvt hw h h'
  --> t : ℝ
  --> e : chan w C' (byCell p slog) = chan w C (byCell p slog) + chan w (C + t • (C' - C)) (byCell p (pair (C' - C))) / 2
  --> t0 : 0 ≤ t;  t1 : t ≤ 1
  obtain ⟨F', hF, hp⟩ := exists_gen_pair h h'
  --> F' : Matrix Ω Ω ℝ → (Ω → ℝ) → ℝ;  hF : Gen (pair (C' - C)) F'
  --> hp : ∀ (t : ℝ), 0 ≤ t → ∀ (W : Ω → ℝ), 0 ≤ W → 0 ≤ F' (t • (C' - C)) W
  rw [e]
  --> ⊢ … ≤ chan w C (byCell p slog) + chan w (C + t • (C' - C)) (byCell p (pair (C' - C))) / 2
  gcongr
  --> ⊢ chan w C (byCell p (pair (C' - C))) ≤ chan w (C + t • (C' - C)) (byCell p (pair (C' - C)))
  refine (hF.byCell p).mono hw h ?_ fun W hW => sum_nonneg fun c _ => ?_
  --> ⊢ 0 ≤ C + t • (C' - C)
  · rw [Matrix.nonneg_iff_posSemidef] at h h'
    --> h : C.PosSemidef;  h' : C'.PosSemidef
    exact ((h.smul (sub_nonneg.2 t1)).add (h'.smul t0)).nonneg.trans_eq (by module)
  --> W : Ω → ℝ;  hW : 0 ≤ W;  c : ι;  x✝ : c ∈ univ  ⊢ 0 ≤ F' (C + t • (C' - C) - C) (cell p c W)
  · simpa using hp t t0 _ (cell_nonneg p c hW)

end

end QSK.Quantum
end

section -- Quantum.Slide
/-! Threshold saturation: a barrier for the state evolution makes `Q = 0` a near-global maximum of the potential. -/

namespace QSK.Quantum

noncomputable section

open Matrix Finset
open scoped MatrixOrder

variable {N L : ℕ} [NeZero N]

theorem sub_le_sum_of_shift {f f' : ZMod N → ℝ} (h : ∀ x, f x ≤ f' x) (hs : ∀ x, f (x - 1) ≤ f' x) {n : ℕ}
    (hn : n < N) : f' 0 - f n ≤ ∑ x, f' x - ∑ x, f x := by
  rw [← sum_sub_distrib, Chain.sum_zmod]
  --> ⊢ f' 0 - f ↑n ≤ ∑ n ∈ range N, (f' ↑n - f ↑n)
  refine le_trans ?_ (sum_le_sum_of_subset_of_nonneg (range_subset_range.2 hn) fun _ _ _ => sub_nonneg.2 (h _))
  --> ⊢ f' 0 - f ↑n ≤ ∑ i ∈ range n.succ, (f' ↑i - f ↑i)
  clear hn
  induction n with
  --> ⊢ f' 0 - f ↑0 ≤ ∑ i ∈ range (Nat.succ 0), (f' ↑i - f ↑i)
  | zero => simp
  | succ n ih =>
    --> ih : f' 0 - f ↑n ≤ ∑ i ∈ range n.succ, (f' ↑i - f ↑i)
    --> ⊢ f' 0 - f ↑(n + 1) ≤ ∑ i ∈ range (n + 1).succ, (f' ↑i - f ↑i)
    have := hs (n + 1)
    --> this : f (↑n + 1 - 1) ≤ f' (↑n + 1)
    rw [add_sub_cancel_right] at this
    --> this : f ↑n ≤ f' (↑n + 1)
    rw [sum_range_succ, Nat.cast_succ]
    --> ⊢ f' 0 - f (↑n + 1) ≤ ∑ x ∈ range (n + 1), (f' ↑x - f ↑x) + (f' (↑n + 1) - f (↑n + 1))
    linarith

/-- There are no large avalanches. -/
theorem sum_sq_increments (hN : N = L + L) {q : ℕ → ZMod N → ℝ} {g E : ℝ} (h0 : q 0 = 0) (hm : Monotone q)
    (hs : ∀ k x, q k (x - 1) ≤ q (k + 1) x) (hg : ∀ k x, x.val < k → q k x = g)
    (hE : ∑ x, q (L + 1) x ≤ L * g + E) :
    ∑ k ∈ range (L + 1), (∑ x, q (k + 1) x - ∑ x, q k x) ^ 2 ≤ 2 * (L + 1) * g ^ 2 + 18 * E ^ 2 := by
  have L1 : (1 : ℝ) ≤ L := by have := NeZero.ne N; norm_cast; /-> this : N ≠ 0  ⊢ 1 ≤ L -/ omega
  have q0 k x : 0 ≤ q k x := by simpa [h0] using hm k.zero_le x
  have g0 : 0 ≤ g := hg 1 0 (by simp) ▸ q0 _ _
  have hE' : ∑ j ∈ range L, q (L + 1) (L + j : ℕ) ≤ E := by
    rw [Chain.sum_zmod, congrArg range hN, sum_range_add, sum_congr rfl fun (j : ℕ) hj => hg _ j (by
      --> hE : ∑ x ∈ range L, q (L + 1) ↑x + ∑ x ∈ range L, q (L + 1) ↑(L + x) ≤ ↑L * g + E;  j : ℕ
      --> hj : j ∈ range L  ⊢ (↑j).val < L + 1
      have := mem_range.1 hj
      --> this : j < L
      rw [ZMod.val_cast_of_lt] <;> omega)] at hE
    --> hE : ∑ j ∈ range L, g + ∑ x ∈ range L, q (L + 1) ↑(L + x) ≤ ↑L * g + E
    simpa using hE
  have E0 : 0 ≤ E := (sum_nonneg fun _ _ => q0 _ _).trans hE'
  set s := fun k => ∑ x, q (k + 1) x - ∑ x, q k x + (E / L - g) with hs'
  have s0 k (hk : k ∈ range (L + 1)) : 0 ≤ s k := by
    have := (card_nsmul_le_sum _ _ (E / L - s k) fun j hj => by
      --> j : ℕ;  hj : j ∈ range L  ⊢ E / ↑L - s k ≤ q (L + 1) ↑(L + j)
      have := sub_le_sum_of_shift (hm k.le_succ) (hs k) (n := L + j) (by simpa [hN] using hj)
      --> this : q k.succ 0 - q k ↑(L + j) ≤ ∑ x, q k.succ x - ∑ x, q k x
      linarith [hg (k + 1) 0 (by simp), hm (mem_range.1 hk).le (L + j : ℕ), congrFun hs' k]).trans hE'
    --> this : #(range L) • (E / ↑L - s k) ≤ E
    rw [card_range, nsmul_eq_mul, ← le_div_iff₀' (by positivity)] at this
    --> this : E / ↑L - s k ≤ E / ↑L
    linarith
  have s1 : ∑ k ∈ range (L + 1), s k ≤ 3 * E := by
    rw [sum_add_distrib, sum_range_sub fun k => ∑ x, q k x]
    --> ⊢ ∑ x, q (L + 1) x - ∑ x, q 0 x + ∑ x ∈ range (L + 1), (E / ↑L - g) ≤ 3 * E
    simp only [h0, Pi.zero_apply, sum_const, card_range, nsmul_eq_mul, Nat.cast_succ]
    --> ⊢ ∑ x, q (L + 1) x - ↑(#univ) * 0 + (↑L + 1) * (E / ↑L - g) ≤ 3 * E
    linarith [div_le_self E0 L1, mul_div_cancel₀ E (b := (L : ℝ)) (by positivity)]
  have s2 := (sum_sq_le_sq_sum_of_nonneg s0).trans (pow_le_pow_left₀ (sum_nonneg s0) s1 2)
  --> s2 : ∑ i ∈ range (L + 1), s i ^ 2 ≤ (3 * E) ^ 2
  refine (sum_le_sum (g := fun k => 2 * (g ^ 2 + s k ^ 2)) fun k _ => le_trans ?_ add_sq_le).trans ?_
  --> k : ℕ;  x✝ : k ∈ range (L + 1)  ⊢ (∑ x, q (k + 1) x - ∑ x, q k x) ^ 2 ≤ (g + s k) ^ 2
  · exact pow_le_pow_left₀ (sub_nonneg.2 (sum_le_sum fun x _ => hm k.le_succ x))
      (by linarith [congrFun hs' k, div_nonneg E0 L.cast_nonneg]) 2
  --> ⊢ ∑ i ∈ range (L + 1), 2 * (g ^ 2 + s i ^ 2) ≤ 2 * (↑L + 1) * g ^ 2 + 18 * E ^ 2
  · rw [← mul_sum, sum_add_distrib, sum_const, card_range, nsmul_eq_mul, Nat.cast_succ]
    --> ⊢ 2 * ((↑L + 1) * g ^ 2 + ∑ x ∈ range (L + 1), s x ^ 2) ≤ 2 * (↑L + 1) * g ^ 2 + 18 * E ^ 2
    linarith

abbrev Mat (N : ℕ) := Matrix (ZMod N) (ZMod N) ℝ

def arc (k : ℕ) : Set (ZMod N) := {x | x.val < k}

def turn (Q : Mat N) : Mat N := Q.submatrix (· - 1) (· - 1)

/-- `Φ I Q` is the information potential when the spins in `I` are revealed and all are seen through the Gaussian
channel `Q`, and `T I Q` is the covariance of the posterior mean. -/
structure Potential (Φ : Set (ZMod N) → Mat N → ℝ) (T : Set (ZMod N) → Mat N → Mat N) (G : ZMod N → ℝ) : Prop where
  nonneg : ∀ I Q, 0 ≤ T I Q
  mono : ∀ {I I' Q Q'}, I ⊆ I' → 0 ≤ Q → Q ≤ Q' → T I Q ≤ T I' Q'
  tangent : ∀ I {Q Q'}, 0 ≤ Q → 0 ≤ Q' → Φ I Q + frob (Q' - Q) (T I Q) / 2 ≤ Φ I Q'
  super : ∀ x {I I' Q Q'}, I ⊆ I' → 0 ≤ Q → Q ≤ Q' → Φ (insert x I) Q - Φ I Q ≤ Φ (insert x I') Q' - Φ I' Q'
  turn_Φ : ∀ I {Q}, 0 ≤ Q → Φ ((· - 1) ⁻¹' I) (turn Q) = Φ I Q
  turn_T : ∀ I {Q}, 0 ≤ Q → T ((· - 1) ⁻¹' I) (turn Q) = turn (T I Q)
  row : ∀ {I x} Q y, x ∈ I → T I Q x y = G (y - x)

def evolve (T : Set (ZMod N) → Mat N → Mat N) : ℕ → Mat N
  | 0 => 0
  | k + 1 => T (arc (k + 1)) (evolve T k)

omit [NeZero N] in
theorem arc_mono {j k : ℕ} (h : j ≤ k) : arc (N := N) j ⊆ arc k := fun _ hx => lt_of_lt_of_le hx h

theorem arc_succ (k : ℕ) : arc (k + 1) = insert (k : ZMod N) (arc k) := by
  refine subset_antisymm (fun x hx => (Nat.lt_succ_iff_lt_or_eq.1 hx).symm.imp_left fun h => by simp [← h])
    (Set.insert_subset ?_ (arc_mono k.le_succ))
  --> ⊢ ↑k ∈ arc (k + 1)
  simpa [arc] using k.mod_le N

theorem arc_turn (k : ℕ) : (· - 1) ⁻¹' arc (N := N) k ⊆ arc (k + 1) := fun x (hx : (x - 1).val < k) => by
  --> ⊢ x ∈ arc (k + 1)
  have := ZMod.val_add_le (x - 1) 1
  --> this : (x - 1 + 1).val ≤ (x - 1).val + ZMod.val 1
  rw [sub_add_cancel, ZMod.val_one_eq_one_mod] at this
  --> this : x.val ≤ (x - 1).val + 1 % N
  exact this.trans_lt (add_lt_add_of_lt_of_le hx (Nat.mod_le _ _))

theorem mul_le_sum_of_arc (hL : L ≤ N) {f : ZMod N → ℝ} {c : ℝ} (h0 : ∀ x, 0 ≤ f x) (h : ∀ x ∈ arc L, f x = c) :
    L * c ≤ ∑ x, f x := by
  rw [Chain.sum_zmod]
  --> ⊢ ↑L * c ≤ ∑ n ∈ range N, f ↑n
  refine le_trans ?_ (sum_le_sum_of_subset_of_nonneg (range_subset_range.2 hL) fun _ _ _ => h0 _)
  --> ⊢ ↑L * c ≤ ∑ i ∈ range L, f ↑i
  rw [sum_congr rfl fun (j : ℕ) hj => h j (by simpa [arc] using (j.mod_le N).trans_lt (mem_range.1 hj))]
  --> ⊢ ↑L * c ≤ ∑ j ∈ range L, c
  simp

namespace Potential

variable {Φ : Set (ZMod N) → Mat N → ℝ} {T : Set (ZMod N) → Mat N → Mat N} {G : ZMod N → ℝ} {Q : Mat N}

/-- Minus the entropy of the `k`-th spin. -/
def step (Φ : Set (ZMod N) → Mat N → ℝ) (T : Set (ZMod N) → Mat N → Mat N) (k : ℕ) : ℝ :=
  Φ (arc (k + 1)) (evolve T k) - Φ (arc k) (evolve T k)

def jump (T : Set (ZMod N) → Mat N → Mat N) (k : ℕ) : ℝ := (evolve T (k + 1)).trace - (evolve T k).trace

variable (P : Potential Φ T G)
include P

theorem evolve_nonneg : ∀ k, 0 ≤ evolve T k
  | 0 => le_rfl
  | _ + 1 => P.nonneg _ _

theorem evolve_le : ∀ k, evolve T k ≤ evolve T (k + 1)
  | 0 => P.nonneg _ _
  | k + 1 => P.mono (arc_mono (Nat.le_succ _)) (P.evolve_nonneg k) (evolve_le k)

theorem turn_evolve_le : ∀ k, turn (evolve T k) ≤ evolve T (k + 1)
  | 0 => P.nonneg _ _
  | k + 1 => (P.turn_T _ (P.evolve_nonneg k)).ge.trans
    (P.mono (arc_turn _) ((P.evolve_nonneg k).posSemidef.submatrix _).nonneg (turn_evolve_le k))

theorem step_mono : Monotone (step Φ T) := monotone_nat_of_le_succ fun k => by
  --> ⊢ step Φ T k ≤ step Φ T (k + 1)
  have h := P.evolve_nonneg k
  --> h : 0 ≤ evolve T k
  rw [step, step, arc_succ (k + 1), ← P.turn_Φ _ h, ← P.turn_Φ _ h]
  --> ⊢ Φ ((fun x => x - 1) ⁻¹' arc (k + 1)) (turn (evolve T k)) - Φ ((fun x => x - 1) ⁻¹' arc k) (turn (evolve T k)) ≤ Φ (insert (↑(k + 1)) (arc (k + 1))) (evolve T (k + 1)) - Φ (arc (k + 1)) (evolve T (k + 1))
  refine le_trans (le_of_eq ?_) (P.super _ (arc_turn k) (h.posSemidef.submatrix _).nonneg (P.turn_evolve_le k))
  --> ⊢ … = Φ (insert (↑(k + 1)) ((fun x => x - 1) ⁻¹' arc k)) (submatrix (evolve T k) (fun x => x - 1) fun x => x - 1) - Φ ((fun x => x - 1) ⁻¹' arc k) (submatrix (evolve T k) (fun x => x - 1) fun x => x - 1)
  congr 2 with x
  --> x : ZMod N
  --> ⊢ x ∈ (fun x => x - 1) ⁻¹' arc (k + 1) ↔ x ∈ insert (↑(k + 1)) ((fun x => x - 1) ⁻¹' arc k)
  simp [arc_succ, sub_eq_iff_eq_add]

theorem exists_above (hQ : 0 ≤ Q) (k : ℕ) : ∃ Q', evolve T k ≤ Q' ∧
    Φ (arc 0) Q - frob Q Q / 4 + ∑ j ∈ range k, step Φ T j ≤ Φ (arc k) Q' - frob Q' Q' / 4 := by
  induction k with
  --> ⊢ ∃ Q', evolve T 0 ≤ Q' ∧ Φ (arc 0) Q - frob Q Q / 4 + ∑ j ∈ range 0, step Φ T j ≤ Φ (arc 0) Q' - frob Q' Q' / 4
  | zero => exact ⟨Q, hQ, by simp⟩
  | succ k ih =>
    --> ih : ∃ Q', evolve T k ≤ Q' ∧ Φ (arc 0) Q - frob Q Q / 4 + ∑ j ∈ range k, step Φ T j ≤ Φ (arc k) Q' - frob Q' Q' / 4
    --> ⊢ ∃ Q', evolve T (k + 1) ≤ Q' ∧ Φ (arc 0) Q - frob Q Q / 4 + ∑ j ∈ range (k + 1), step Φ T j ≤ Φ (arc (k + 1)) Q' - frob Q' Q' / 4
    obtain ⟨Q', h, ih⟩ := ih
    --> Q' : Mat N;  h : evolve T k ≤ Q'
    --> ih : Φ (arc 0) Q - frob Q Q / 4 + ∑ j ∈ range k, step Φ T j ≤ Φ (arc k) Q' - frob Q' Q' / 4
    have h0 := P.evolve_nonneg k
    --> h0 : 0 ≤ evolve T k
    refine ⟨_, P.mono le_rfl h0 h, ?_⟩
    --> ⊢ … ≤ Φ (arc (k + 1)) (T (arc (k + 1)) Q') - frob (T (arc (k + 1)) Q') (T (arc (k + 1)) Q') / 4
    have h1 := P.super k (I := arc k) le_rfl h0 h
    --> h1 : Φ (insert (↑k) (arc k)) (evolve T k) - Φ (arc k) (evolve T k) ≤ Φ (insert (↑k) (arc k)) Q' - Φ (arc k) Q'
    have h2 := P.tangent (arc (k + 1)) (h0.trans h) (P.nonneg (arc (k + 1)) Q')
    --> h2 : Φ (arc (k + 1)) Q' + frob (T (arc (k + 1)) Q' - Q') (T (arc (k + 1)) Q') / 2 ≤ Φ (arc (k + 1)) (T (arc (k + 1)) Q')
    rw [← arc_succ] at h1
    --> h1 : Φ (arc (k + 1)) (evolve T k) - Φ (arc k) (evolve T k) ≤ Φ (arc (k + 1)) Q' - Φ (arc k) Q'
    rw [sub_frob] at h2
    --> h2 : Φ (arc (k + 1)) Q' + (frob (T (arc (k + 1)) Q') (T (arc (k + 1)) Q') - frob Q' (T (arc (k + 1)) Q')) / 2 ≤ …
    rw [sum_range_succ, step]
    --> ⊢ Φ (arc 0) Q - frob Q Q / 4 + (∑ x ∈ range k, step Φ T x + (Φ (arc (k + 1)) (evolve T k) - Φ (arc k) (evolve T k))) ≤ …
    linarith [two_mul_frob_le Q' (T (arc (k + 1)) Q')]

theorem le_sum_step (k : ℕ) : Φ (arc k) (evolve T k) - frob (evolve T k) (evolve T k) / 4 ≤
    Φ (arc 0) 0 + ∑ j ∈ range k, step Φ T j + 3 / 4 * ∑ j ∈ range k, jump T j ^ 2 + jump T k ^ 2 / 4 := by
  induction k with
  --> ⊢ Φ (arc 0) (evolve T 0) - frob (evolve T 0) (evolve T 0) / 4 ≤ Φ (arc 0) 0 + ∑ j ∈ range 0, step Φ T j + 3 / 4 * ∑ j ∈ range 0, jump T j ^ 2 + jump T 0 ^ 2 / 4
  | zero => simp [evolve, zero_frob]; /-> ⊢ 0 ≤ jump T 0 ^ 2 / 4 -/ positivity
  | succ k ih =>
    --> ih : Φ (arc k) (evolve T k) - frob (evolve T k) (evolve T k) / 4 ≤ Φ (arc 0) 0 + ∑ j ∈ range k, step Φ T j + 3 / 4 * ∑ j ∈ range k, jump T j ^ 2 + jump T k ^ 2 / 4
    --> ⊢ Φ (arc (k + 1)) (evolve T (k + 1)) - frob (evolve T (k + 1)) (evolve T (k + 1)) / 4 ≤ Φ (arc 0) 0 + ∑ j ∈ range (k + 1), step Φ T j + 3 / 4 * ∑ j ∈ range (k + 1), jump T j ^ 2 + jump T (k + 1) ^ 2 / 4
    have h k := sub_nonneg.2 (P.evolve_le k)
    --> h : ∀ (k : ℕ), 0 ≤ evolve T (k + 1) - evolve T k
    have h1 := P.tangent (arc (k + 1)) (P.evolve_nonneg (k + 1)) (P.evolve_nonneg k)
    --> h1 : Φ (arc (k + 1)) (evolve T (k + 1)) + frob (evolve T k - evolve T (k + 1)) (T (arc (k + 1)) (evolve T (k + 1))) / 2 ≤ Φ (arc (k + 1)) (evolve T k)
    have h2 := frob_mono (C := evolve T (k + 1 + 1)) (h k) (P.mono (arc_mono (k + 1).le_succ) (P.evolve_nonneg _) le_rfl)
    --> h2 : frob (evolve T (k + 1) - evolve T k) (T (arc (k + 1)) (evolve T (k + 1))) ≤ frob (evolve T (k + 1) - evolve T k) (evolve T (k + 1 + 1))
    have h3 := frob_le_trace (h k) (h (k + 1))
    --> h3 : frob (evolve T (k + 1) - evolve T k) (evolve T (k + 1 + 1) - evolve T (k + 1)) ≤ trace (evolve T (k + 1) - evolve T k) * trace (evolve T (k + 1 + 1) - evolve T (k + 1))
    have h4 := frob_le_trace (h k) (h k)
    --> h4 : frob (evolve T (k + 1) - evolve T k) (evolve T (k + 1) - evolve T k) ≤ trace (evolve T (k + 1) - evolve T k) * trace (evolve T (k + 1) - evolve T k)
    simp only [trace_sub, ← jump.eq_1, sub_frob, frob_sub] at h1 h2 h3 h4
    --> h1 : Φ (arc (k + 1)) (evolve T (k + 1)) + (frob (evolve T k) … - frob (evolve T (k + 1)) (T (arc (k + 1)) (evolve T (k + 1)))) / 2 ≤ Φ (arc (k + 1)) (evolve T k)
    --> h2 : frob (evolve T (k + 1)) … - frob (evolve T k) (T (arc (k + 1)) (evolve T (k + 1))) ≤ frob (evolve T (k + 1)) (evolve T (k + 1 + 1)) - frob (evolve T k) (evolve T (k + 1 + 1))
    --> h3 : frob (evolve T (k + 1)) (evolve T (k + 1 + 1)) - frob (evolve T k) (evolve T (k + 1 + 1)) - (frob (evolve T (k + 1)) (evolve T (k + 1)) - frob (evolve T k) (evolve T (k + 1))) ≤ jump T k * jump T (k + 1)
    --> h4 : frob (evolve T (k + 1)) (evolve T (k + 1)) - frob (evolve T k) (evolve T (k + 1)) - (frob (evolve T (k + 1)) (evolve T k) - frob (evolve T k) (evolve T k)) ≤ jump T k * jump T k
    rw [sum_range_succ, sum_range_succ, step]
    --> ⊢ … ≤ Φ (arc 0) 0 + (∑ x ∈ range k, step Φ T x + (Φ (arc (k + 1)) (evolve T k) - Φ (arc k) (evolve T k))) + 3 / 4 * (∑ x ∈ range k, jump T x ^ 2 + jump T k ^ 2) + jump T (k + 1) ^ 2 / 4
    linarith [sq_nonneg (jump T k - jump T (k + 1)), frob_comm (evolve T k) (evolve T (k + 1))]

theorem saturation (hN : N = L + L) {E : ℝ} (hE : (evolve T (L + 1)).trace ≤ L * G 0 + E) (hQ : 0 ≤ Q) :
    Φ ∅ Q - Φ ∅ 0 ≤ frob Q Q / 4 + (Φ .univ 0 + Φ ∅ 0 - 2 * Φ (arc L) 0) + 3 * (L + 1) * G 0 ^ 2 + 28 * E ^ 2 := by
  obtain ⟨Q', h, h1⟩ := P.exists_above hQ N
  --> Q' : Mat N;  h : evolve T N ≤ Q'
  --> h1 : Φ (arc 0) Q - frob Q Q / 4 + ∑ j ∈ range N, step Φ T j ≤ Φ (arc N) Q' - frob Q' Q' / 4
  have h2 := P.tangent .univ ((P.evolve_nonneg N).trans h) le_rfl
  --> h2 : Φ Set.univ Q' + frob (0 - Q') (T Set.univ Q') / 2 ≤ Φ Set.univ 0
  have h3 := P.le_sum_step L
  --> h3 : Φ (arc L) (evolve T L) - frob (evolve T L) (evolve T L) / 4 ≤ Φ (arc 0) 0 + ∑ j ∈ range L, step Φ T j + 3 / 4 * ∑ j ∈ range L, jump T j ^ 2 + jump T L ^ 2 / 4
  have h4 : ∑ j ∈ range L, step Φ T j ≤ ∑ j ∈ range L, step Φ T (L + j) :=
    sum_le_sum fun j _ => P.step_mono le_add_self
  have diag {I x} Q (hx : x ∈ I) : T I Q x x = G 0 := by rw [P.row Q x hx, sub_self]
  have h5 : ∑ k ∈ range (L + 1), jump T k ^ 2 ≤ _ := sum_sq_increments (q := fun k x => evolve T k x x) hN rfl
    (monotone_nat_of_le_succ fun k => diag_mono (P.evolve_le k)) (fun k => diag_mono (P.turn_evolve_le k))
    (fun | _ + 1, _, hx => diag _ hx) hE
  --> h5 : ∑ k ∈ range (L + 1), jump T k ^ 2 ≤ 2 * (↑L + 1) * G 0 ^ 2 + 18 * E ^ 2
  have row {I x} Q (hx : x ∈ I) : ∑ y, T I Q x y * T I Q x y = ∑ y, G y * G y := by
    simpa only [P.row Q _ hx] using Chain.sum_sub_right x fun y => G y * G y
  have h6 : frob (T .univ Q') (T .univ Q') = (L + L) * ∑ y, G y * G y := by simp [frob, row, hN]
  have h7 : _ ≤ frob _ _ := mul_le_sum_of_arc (L := L) (by omega) (fun _ => sum_nonneg fun _ _ => mul_self_nonneg _)
    fun _ => row 0
  --> h7 : ↑L * ∑ y, G y * G y ≤ frob (T (arc L) 0) (T (arc L) 0)
  have h8 := P.tangent (arc L) le_rfl (P.evolve_nonneg L)
  --> h8 : Φ (arc L) 0 + frob (evolve T L - 0) (T (arc L) 0) / 2 ≤ Φ (arc L) (evolve T L)
  have h9 : 0 ≤ evolve T L - T (arc L) 0 := by
    cases L
    --> hN : N = 0 + 0;  hE : trace (evolve T (0 + 1)) ≤ ↑0 * G 0 + E
    --> h3 : Φ (arc 0) (evolve T 0) - frob (evolve T 0) (evolve T 0) / 4 ≤ Φ (arc 0) 0 + ∑ j ∈ range 0, step Φ T j + 3 / 4 * ∑ j ∈ range 0, jump T j ^ 2 + jump T 0 ^ 2 / 4
    --> h4 : ∑ j ∈ range 0, step Φ T j ≤ ∑ j ∈ range 0, step Φ T (0 + j)
    --> h5 : ∑ k ∈ range (0 + 1), jump T k ^ 2 ≤ 2 * (↑0 + 1) * G 0 ^ 2 + 18 * E ^ 2
    --> h6 : frob (T Set.univ Q') (T Set.univ Q') = (↑0 + ↑0) * ∑ y, G y * G y
    --> h7 : ↑0 * ∑ y, G y * G y ≤ frob (T (arc 0) 0) (T (arc 0) 0)
    --> h8 : Φ (arc 0) 0 + frob (evolve T 0 - 0) (T (arc 0) 0) / 2 ≤ Φ (arc 0) (evolve T 0)
    --> ⊢ 0 ≤ evolve T 0 - T (arc 0) 0
    exacts [(NeZero.ne N hN).elim, sub_nonneg.2 (P.mono le_rfl le_rfl (P.evolve_nonneg _))]
  have h10 : _ ≤ trace (T (arc L) 0) := mul_le_sum_of_arc (L := L) (by omega) (diag_mono (P.nonneg _ _)) fun _ => diag 0
  --> h10 : ↑L * G 0 ≤ trace (T (arc L) 0)
  have h11 := (frob_le_trace h9 h9).trans (mul_self_le_mul_self (b := E) h9.posSemidef.trace_nonneg (by
    --> ⊢ trace (evolve T L - T (arc L) 0) ≤ E
    have := PosSemidef.trace_nonneg (P.evolve_le L)
    --> this : 0 ≤ (evolve T (L + 1) - evolve T L).trace
    rw [trace_sub] at this ⊢
    --> this : 0 ≤ trace (evolve T (L + 1)) - trace (evolve T L)
    --> ⊢ trace (evolve T L) - trace (T (arc L) 0) ≤ E
    linarith))
  --> h11 : frob (evolve T L - T (arc L) 0) (evolve T L - T (arc L) 0) ≤ E * E
  have e0 : arc (N := N) 0 = ∅ := by simp [arc]
  rw [e0] at h1 h3
  --> h1 : Φ ∅ Q - frob Q Q / 4 + ∑ j ∈ range N, step Φ T j ≤ Φ (arc N) Q' - frob Q' Q' / 4
  --> h3 : … ≤ Φ ∅ 0 + ∑ j ∈ range L, step Φ T j + 3 / 4 * ∑ j ∈ range L, jump T j ^ 2 + jump T L ^ 2 / 4
  rw [congrArg range hN, sum_range_add, show arc N = .univ from Set.eq_univ_of_forall ZMod.val_lt] at h1
  --> h1 : Φ ∅ Q - frob Q Q / 4 + (∑ x ∈ range L, step Φ T x + ∑ x ∈ range L, step Φ T (L + x)) ≤ Φ Set.univ Q' - frob Q' Q' / 4
  rw [sum_range_succ] at h5
  --> h5 : ∑ x ∈ range L, jump T x ^ 2 + jump T L ^ 2 ≤ 2 * (↑L + 1) * G 0 ^ 2 + 18 * E ^ 2
  rw [sub_frob, zero_frob] at h2 h8
  --> h2 : Φ Set.univ Q' + (0 - frob Q' (T Set.univ Q')) / 2 ≤ Φ Set.univ 0
  --> h8 : Φ (arc L) 0 + (frob (evolve T L) (T (arc L) 0) - 0) / 2 ≤ Φ (arc L) (evolve T L)
  rw [frob_sub_self] at h11
  --> h11 : frob (evolve T L) (evolve T L) - 2 * frob (evolve T L) (T (arc L) 0) + frob (T (arc L) 0) (T (arc L) 0) ≤ E * E
  linarith [two_mul_frob_le Q' (T .univ Q'), sq_nonneg (jump T L), sq_nonneg E]

end Potential

end

end QSK.Quantum
end

section -- Quantum.Cells
/-! Side information, and the potential of a stationary path measure. -/

namespace QSK.Quantum

noncomputable section

open MeasureTheory Real Finset Many Matrix
open scoped MatrixOrder

variable {Ω ι κ κ' d : Type*} [Fintype Ω] [Fintype ι] [Fintype κ] [Fintype κ'] [Fintype d] [DecidableEq κ] [DecidableEq κ']
  {w W : Ω → ℝ} {p : Ω → κ} {p' : Ω → κ'} {C : Matrix Ω Ω ℝ} {Q Q' : Matrix d d ℝ} {A : Ω → d → ℝ}

theorem sum_cell (p : Ω → κ) (W : Ω → ℝ) (f : κ → Ω → ℝ) : ∑ c, ∑ x, cell p c W x * f c x = ∑ x, W x * f (p x) x := by
  rw [sum_comm]
  --> ⊢ ∑ y, ∑ x, cell p x W y * f x y = ∑ x, W x * f (p x) x
  simp [cell]

def cmass (p : Ω → κ) (W : Ω → ℝ) (c : κ) : ℝ := ∑ x, cell p c W x

theorem cmass_nonneg (p : Ω → κ) (hW : 0 ≤ W) (c : κ) : 0 ≤ cmass p W c := Fintype.sum_nonneg (cell_nonneg p c hW)

theorem le_cmass (p : Ω → κ) (hW : 0 ≤ W) (x : Ω) : W x ≤ cmass p W (p x) :=
  (if_pos rfl).ge.trans (single_le_sum (fun y _ => cell_nonneg p (p x) hW y) (mem_univ x))

theorem sum_cmass_mul (p : Ω → κ) (W : Ω → ℝ) (f : κ → ℝ) : ∑ c, cmass p W c * f c = ∑ x, W x * f (p x) := by
  simp only [cmass, sum_mul, sum_cell]

theorem byCell_slog (p : Ω → κ) (W : Ω → ℝ) : byCell p slog W = ∑ x, W x * log (cmass p W (p x)) :=
  sum_cmass_mul p W _

/-- Submodularity of the entropy. -/
theorem byCell_slog_add_le {p₁ p₂ p₃ p₄ : Ω → κ} (hW : 0 ≤ W) (h2 : p₁.FactorsThrough p₂) (h3 : p₁.FactorsThrough p₃)
    (h4 : ∀ x y, p₂ x = p₂ y → p₃ x = p₃ y → p₄ x = p₄ y) :
    byCell p₂ slog W + byCell p₃ slog W ≤ byCell p₁ slog W + byCell p₄ slog W := by
  have key y z : (∑ x, if p₂ y = p₂ x ∧ p₃ z = p₃ x then W x / cmass p₄ W (p₄ x) else 0) ≤ if p₁ z = p₁ y then 1 else 0 := by
    split_ifs with h
    --> h : p₁ z = p₁ y  ⊢ (∑ x, if p₂ y = p₂ x ∧ p₃ z = p₃ x then W x / cmass p₄ W (p₄ x) else 0) ≤ 1
    · rw [← sum_filter]
      --> ⊢ ∑ a with p₂ y = p₂ a ∧ p₃ z = p₃ a, W a / cmass p₄ W (p₄ a) ≤ 1
      refine (sum_le_sum fun x hx => ?_).trans ((sum_div _ W _).ge.trans (div_self_le_one _))
      --> x : Ω;  hx : x ∈ {a | p₂ y = p₂ a ∧ p₃ z = p₃ a}
      --> ⊢ W x / cmass p₄ W (p₄ x) ≤ W x / ∑ i with p₂ y = p₂ i ∧ p₃ z = p₃ i, W i
      obtain e | e := (hW x).eq_or_lt'
      --> e : W x = 0 x
      · simp [e]
      --> e : 0 x < W x
      refine div_le_div_of_nonneg_left e.le (e.trans_le (single_le_sum (fun x _ => hW x) hx))
        ((sum_le_sum_of_subset_of_nonneg (fun x' hx' => ?_) fun x _ _ => hW x).trans_eq (sum_filter _ _))
      --> x' : Ω;  hx' : x' ∈ {a | p₂ y = p₂ a ∧ p₃ z = p₃ a}  ⊢ x' ∈ {a | p₄ a = p₄ x}
      simp only [mem_filter_univ] at *
      --> hx : p₂ y = p₂ x ∧ p₃ z = p₃ x;  hx' : p₂ y = p₂ x' ∧ p₃ z = p₃ x'  ⊢ p₄ x' = p₄ x
      exact h4 _ _ (hx'.1 ▸ hx.1) (hx'.2 ▸ hx.2)
    --> h : ¬p₁ z = p₁ y  ⊢ (∑ x, if p₂ y = p₂ x ∧ p₃ z = p₃ x then W x / cmass p₄ W (p₄ x) else 0) ≤ 0
    · exact (sum_eq_zero fun x _ => if_neg fun e => h ((h3 e.2).trans (h2 e.1).symm)).le
  have : ∑ x, W x * (cmass p₂ W (p₂ x) * cmass p₃ W (p₃ x) / (cmass p₁ W (p₁ x) * cmass p₄ W (p₄ x))) ≤ ∑ x, W x := by
    refine le_trans (le_of_eq ?_) (sum_le_sum fun y _ => mul_le_of_le_one_right (hW y) (div_le_one_of_le₀
      (sum_le_sum fun z _ => (mul_le_mul_of_nonneg_left (key y z) (hW z)).trans_eq (mul_boole _ _)) (cmass_nonneg p₁ hW (p₁ y))))
    --> ⊢ … = ∑ i, W i * ((∑ i_1, W i_1 * ∑ x, if p₂ i = p₂ x ∧ p₃ i_1 = p₃ x then W x / cmass p₄ W (p₄ x) else 0) / ∑ i_1, if p₁ i_1 = p₁ i then W i_1 else 0)
    simp only [cmass.eq_1 p₂, cmass.eq_1 p₃, sum_mul_sum]
    --> ⊢ ∑ x, W x * ((∑ i, ∑ j, cell p₂ (p₂ x) W i * cell p₃ (p₃ x) W j) / …) = …
    simp only [sum_div, mul_sum]
    --> ⊢ ∑ x, ∑ x_1, ∑ i, W x * (cell p₂ (p₂ x) W x_1 * cell p₃ (p₃ x) W i / …) = ∑ x, ∑ x_1, ∑ i, W x * ((W x_1 * if p₂ x = p₂ i ∧ p₃ x_1 = p₃ i then W i / cmass p₄ W (p₄ i) else 0) / ∑ i, if p₁ i = p₁ x then W i else 0)
    refine sum_comm.trans (sum_congr rfl fun y _ => sum_comm.trans (sum_congr rfl fun z _ => sum_congr rfl fun x _ => ?_))
    --> y : Ω;  x✝² : y ∈ univ;  z : Ω;  x✝¹ : z ∈ univ;  x : Ω;  x✝ : x ∈ univ
    --> ⊢ W x * (cell p₂ (p₂ x) W y * cell p₃ (p₃ x) W z / …) = W y * ((W z * if p₂ y = p₂ x ∧ p₃ z = p₃ x then W x / cmass p₄ W (p₄ x) else 0) / ∑ i, if p₁ i = p₁ y then W i else 0)
    by_cases e : p₂ y = p₂ x <;> by_cases e' : p₃ z = p₃ x <;> simp [cell, e, e']
    --> e : p₂ y = p₂ x;  e' : p₃ z = p₃ x
    --> ⊢ W x * (W y * W z / …) = W y * (W z * (W x / cmass p₄ W (p₄ x)) / ∑ i, if p₁ i = p₁ y then W i else 0)
    simp only [h2 e, cmass, cell]
    --> ⊢ W x * (W y * W z / ((∑ x_1, if p₁ x_1 = p₁ x then W x_1 else 0) * ∑ x_1, if p₄ x_1 = p₄ x then W x_1 else 0)) = W y * (W z * (W x / ∑ x_1, if p₄ x_1 = p₄ x then W x_1 else 0) / ∑ x_1, if p₁ x_1 = p₁ x then W x_1 else 0)
    ring
  rw [← sub_nonpos, ← sum_sub_distrib] at this
  --> this : ∑ x, (W x * (cmass p₂ W (p₂ x) * cmass p₃ W (p₃ x) / (cmass p₁ W (p₁ x) * cmass p₄ W (p₄ x))) - W x) ≤ 0
  rw [← sub_nonpos]
  --> ⊢ byCell p₂ slog W + byCell p₃ slog W - (byCell p₁ slog W + byCell p₄ slog W) ≤ 0
  simp only [byCell_slog, ← sum_add_distrib, ← sum_sub_distrib, ← mul_add, ← mul_sub]
  --> ⊢ ∑ x, W x * (log (cmass p₂ W (p₂ x)) + log (cmass p₃ W (p₃ x)) - (log (cmass p₁ W (p₁ x)) + log (cmass p₄ W (p₄ x)))) ≤ 0
  refine (sum_le_sum fun x _ => ?_).trans this
  --> x : Ω;  x✝ : x ∈ univ
  --> ⊢ … ≤ W x * (cmass p₂ W (p₂ x) * cmass p₃ W (p₃ x) / (cmass p₁ W (p₁ x) * cmass p₄ W (p₄ x))) - W x
  obtain e | e := (hW x).eq_or_lt'
  --> e : W x = 0 x
  · simp [e]
  --> e : 0 x < W x
  have h (p : Ω → κ) : 0 < cmass p W (p x) := e.trans_le (le_cmass p hW x)
  have h' p p' := mul_pos (h p) (h p')
  --> h' : ∀ (p p' : Ω → κ), 0 < cmass p W (p x) * cmass p' W (p' x)
  rw [← mul_sub_one, ← log_mul (h _).ne' (h _).ne', ← log_mul (h _).ne' (h _).ne', ← log_div (h' _ _).ne' (h' _ _).ne']
  --> ⊢ W x * log … ≤ W x * (cmass p₂ W (p₂ x) * cmass p₃ W (p₃ x) / (cmass p₁ W (p₁ x) * cmass p₄ W (p₄ x)) - 1)
  exact mul_le_mul_of_nonneg_left (log_le_sub_one_of_pos (div_pos (h' _ _) (h' _ _))) e.le

theorem cross_self_eq (hW : 0 ≤ W) (f : Ω → ℝ) (m : ℝ) :
    cross f f W = ∑ x, W x * (f x * (2 * m) - m ^ 2) + (∑ x, W x) * (m - avg W f) ^ 2 := by
  by_cases h : ∑ x, W x = 0
  --> h : ∑ x, W x = 0
  · simp [cross, (Fintype.sum_eq_zero_iff_of_nonneg hW).1 h]
  --> h : ¬∑ x, W x = 0
  simp only [mul_sub, sum_sub_distrib, ← mul_assoc, ← sum_mul, cross, avg, dotProduct]
  --> ⊢ ((∑ i, W i * f i) * ∑ i, W i * f i) / ∑ x, W x = (∑ i, W i * f i) * 2 * m - (∑ x, W x) * m ^ 2 + (∑ x, W x) * (m - (∑ i, W i * f i) / ∑ x, W x) ^ 2
  generalize ∑ x, W x * f x = s
  --> s : ℝ  ⊢ s * s / ∑ x, W x = s * 2 * m - (∑ x, W x) * m ^ 2 + (∑ x, W x) * (m - s / ∑ x, W x) ^ 2
  field_simp
  --> ⊢ s ^ 2 = (∑ x, W x) * m * (s * 2 - (∑ x, W x) * m) + ((∑ x, W x) * m - s) ^ 2
  ring

theorem byCell_cross_mono (hW : 0 ≤ W) (h : p.FactorsThrough p') (f : Ω → ℝ) :
    byCell p (cross f f) W ≤ byCell p' (cross f f) W := by
  obtain ⟨m, hm⟩ := (Function.factorsThrough_iff _).1 (h.comp_left fun c => avg (cell p c W) f)
  --> m : κ' → ℝ;  hm : (fun c => avg (cell p c W) f) ∘ p = m ∘ p'
  refine le_trans ?_ (sum_le_sum fun c _ => (le_add_of_nonneg_right
    (mul_nonneg (cmass_nonneg p' hW c) (sq_nonneg _))).trans (cross_self_eq (cell_nonneg p' c hW) f (m c)).ge)
  --> ⊢ byCell p (cross f f) W ≤ ∑ i, ∑ x, cell p' i W x * (f x * (2 * m i) - m i ^ 2)
  simp only [funext_iff, Function.comp] at hm
  --> hm : ∀ (x : Ω), avg (cell p (p x) W) f = m (p' x)
  simp [byCell, fun c => cross_self_eq (cell_nonneg p c hW) f (avg (cell p c W) f), sum_cell, hm]

theorem byCell_pair_mono (hW : 0 ≤ W) (h : p.FactorsThrough p') (hC : 0 ≤ C) :
    byCell p (pair C) W ≤ byCell p' (pair C) W := by
  rw [← gramOf_root hC]
  --> ⊢ byCell p (pair (gramOf (root C))) W ≤ byCell p' (pair (gramOf (root C))) W
  simp only [byCell, pair_gramOf]
  --> ⊢ ∑ x, ∑ i, cross (fun x => root C x i) (fun x => root C x i) (cell p x W) ≤ ∑ x, ∑ i, cross (fun x => root C x i) (fun x => root C x i) (cell p' x W)
  exact sum_comm.trans_le ((sum_le_sum fun i _ => byCell_cross_mono hW h _).trans_eq sum_comm)

theorem byCell_cross_of_factors (hW : 0 ≤ W) {f : Ω → ℝ} (h : f.FactorsThrough p) (f' : Ω → ℝ) :
    byCell p (cross f f') W = ∑ x, W x * (f x * f' x) := by
  obtain ⟨m, rfl⟩ := (Function.factorsThrough_iff _).1 h
  --> m : κ → ℝ;  h : Function.FactorsThrough (m ∘ p) p
  --> ⊢ byCell p (cross (m ∘ p) f') W = ∑ x, W x * ((m ∘ p) x * f' x)
  refine (sum_congr rfl fun c _ => ?_).trans (sum_cell p W fun c x => m c * f' x)
  --> c : κ;  x✝ : c ∈ univ  ⊢ cross (m ∘ p) f' (cell p c W) = ∑ x, cell p c W x * (m c * f' x)
  by_cases h : ∑ x, cell p c W x = 0
  --> h : ∑ x, cell p c W x = 0
  · simp [cross, (Fintype.sum_eq_zero_iff_of_nonneg (cell_nonneg p c hW)).1 h]
  --> h : ¬∑ x, cell p c W x = 0
  have : cell p c W ⬝ᵥ m ∘ p = (∑ x, cell p c W x) * m c := by simp +contextual [dotProduct, sum_mul, cell]
  rw [cross, this, mul_assoc, mul_div_cancel_left₀ _ h]
  --> ⊢ m c * cell p c W ⬝ᵥ f' = ∑ x, cell p c W x * (m c * f' x)
  simp only [dotProduct, mul_sum, mul_left_comm]

@[fun_prop] theorem tame_tilted (w : Ω → ℝ) (U : Ω → ι → ℝ) (x : Ω) : Tame fun g => tilted w U g x := by
  unfold tilted
  --> ⊢ Tame fun g => w x * rexp (U x ⬝ᵥ g - U x ⬝ᵥ U x / 2)
  fun_prop

theorem integral_tilted_mul (w : Ω → ℝ) (U : Ω → ι → ℝ) (x : Ω) (f : (ι → ℝ) → ℝ) :
    ∫ g, tilted w U g x * f g ∂gaussPi ι = w x * ∫ g, f (g + U x) ∂gaussPi ι := by
  simp only [integral_gaussPi_shift, tilted, mul_assoc, integral_const_mul]

theorem integral_tilted (w : Ω → ℝ) (U : Ω → ι → ℝ) (x : Ω) : ∫ g, tilted w U g x ∂gaussPi ι = w x := by
  simpa using integral_tilted_mul w U x 1

theorem integral_sum_tilted (w : Ω → ℝ) (U : Ω → ι → ℝ) {f : Ω → (ι → ℝ) → ℝ} (hf : ∀ x, Tame (f x)) :
    ∫ g, ∑ x, tilted w U g x * f x g ∂gaussPi ι = ∑ x, w x * ∫ g, f x (g + U x) ∂gaussPi ι :=
  (integral_finsetSum _ fun x _ => ((tame_tilted w U x).mul (hf x)).integrable).trans
    (sum_congr rfl fun _ _ => integral_tilted_mul ..)

def pull (A : Ω → d → ℝ) (Q : Matrix d d ℝ) : Matrix Ω Ω ℝ := .of fun x y => form Q (A x) (A y)

theorem pull_gramOf (A : Ω → d → ℝ) (U : d → ι → ℝ) : pull A (gramOf U) = gramOf fun x i => A x ⬝ᵥ (U · i) :=
  funext₂ fun _ _ => form_gramOf ..

theorem pull_nonneg (A : Ω → d → ℝ) (h : 0 ≤ Q) : 0 ≤ pull A Q := by
  rw [← gramOf_root h, pull_gramOf]
  --> ⊢ 0 ≤ gramOf fun x i => A x ⬝ᵥ fun x => root Q x i
  exact gramOf_nonneg _

theorem pull_sub (A : Ω → d → ℝ) : pull A Q' - pull A Q = pull A (Q' - Q) := funext₂ fun _ _ => (sub_form ..).symm

theorem pull_zero (A : Ω → d → ℝ) : pull A 0 = 0 := funext₂ fun _ _ => zero_frob _

theorem form_pull (A : Ω → d → ℝ) (Q : Matrix d d ℝ) (u : Ω → ℝ) :
    form (pull A Q) u u = form Q (fun i => u ⬝ᵥ (A · i)) fun i => u ⬝ᵥ (A · i) := by
  simp only [form, pull, of_apply, dotProduct, sum_mul_sum, ← Fintype.sum_prod_type']
  --> ⊢ ∑ x, (∑ x_1, Q x_1.1 x_1.2 * (A x.1 x_1.1 * A x.2 x_1.2)) * (u x.1 * u x.2) = ∑ x, Q x.1 x.2 * ∑ x_1, u x_1.1 * A x_1.1 x.1 * (u x_1.2 * A x_1.2 x.2)
  simp only [sum_mul, mul_sum]
  --> ⊢ ∑ x, ∑ i, Q i.1 i.2 * (A x.1 i.1 * A x.2 i.2) * (u x.1 * u x.2) = ∑ x, ∑ i, Q x.1 x.2 * (u i.1 * A i.1 x.1 * (u i.2 * A i.2 x.2))
  exact sum_comm.trans (sum_congr rfl fun _ _ => sum_congr rfl fun _ _ => by ring)

/-- The second moments of the posterior mean of `A`. -/
def post (w : Ω → ℝ) (A : Ω → d → ℝ) (p : Ω → κ) (Q : Matrix d d ℝ) : Matrix d d ℝ :=
  .of fun i j => chan w (pull A Q) (byCell p (cross (A · i) (A · j)))

theorem frob_post (hw : 0 ≤ w) (Δ : Matrix d d ℝ) :
    frob Δ (post w A p Q) = chan w (pull A Q) (byCell p (pair (pull A Δ))) := by
  rw [frob, ← Fintype.sum_prod_type']
  --> ⊢ ∑ x, Δ x.1 x.2 * post w A p Q x.1 x.2 = chan w (pull A Q) (byCell p (pair (pull A Δ)))
  refine (sum_congr rfl fun _ _ => (integral_const_mul ..).symm).trans ((chan_sum _
    (fun i : d × d => (Mild.const (Δ i.1 i.2)).mul ((mild_cross _ _).byCell p)) hw).symm.trans (congrArg _ (funext fun W => ?_)))
  --> W : Ω → ℝ
  --> ⊢ ∑ i, Δ i.1 i.2 * byCell p (cross (fun x => A x i.1) fun x => A x i.2) W = byCell p (pair (pull A Δ)) W
  simp only [byCell, pair, form_pull, mul_sum]
  --> ⊢ ∑ i, ∑ i_1, Δ i.1 i.2 * cross (fun x => A x i.1) (fun x => A x i.2) (cell p i_1 W) = ∑ c, (form Δ (fun i => cell p c W ⬝ᵥ fun x => A x i) fun i => cell p c W ⬝ᵥ fun x => A x i) / ∑ x, cell p c W x
  rw [sum_comm]
  --> ⊢ ∑ y, ∑ x, Δ x.1 x.2 * cross (fun x_1 => A x_1 x.1) (fun x_1 => A x_1 x.2) (cell p y W) = …
  simp only [form, sum_div, cross, mul_div_assoc, Fintype.sum_prod_type]

theorem form_post (hw : 0 ≤ w) (v : d → ℝ) :
    form (post w A p Q) v v = chan w (pull A Q) (byCell p (cross (A · ⬝ᵥ v) (A · ⬝ᵥ v))) := by
  have := frob_post (A := A) (p := p) (Q := Q) hw (gramOf fun i (_ : Unit) => v i)
  --> this : frob (gramOf fun i x => v i) (post w A p Q) = chan w (pull A Q) (byCell p (pair (pull A (gramOf fun i x => v i))))
  rw [frob_comm, frob_gramOf, pull_gramOf, funext (pair_gramOf _)] at this
  --> this : (∑ i, form (post w A p Q) (fun x => v x) fun x => v x) = chan w (pull A Q) (byCell p fun x => ∑ i, cross (fun x => A x ⬝ᵥ fun x => v x) (fun x => A x ⬝ᵥ fun x => v x) x)
  simpa using this

theorem post_nonneg (hw : 0 ≤ w) : 0 ≤ post w A p Q := by
  refine nonneg_iff_form.2 ⟨fun i j => ?_, fun v => (form_post hw v).ge.trans' (chan_nonneg hw fun W hW =>
    sum_nonneg fun c _ => div_nonneg (mul_self_nonneg _) (cmass_nonneg p hW c))⟩
  --> i j : d  ⊢ post w A p Q j i = post w A p Q i j
  unfold post cross
  --> ⊢ of (fun i j => chan w (pull A Q) (byCell p fun W => ((W ⬝ᵥ fun x => A x i) * W ⬝ᵥ fun x => A x j) / ∑ x, W x)) j i = of (fun i j => chan w (pull A Q) (byCell p fun W => ((W ⬝ᵥ fun x => A x i) * W ⬝ᵥ fun x => A x j) / ∑ x, W x)) i j
  simp only [of_apply, mul_comm]

/-- Data processing. The channel matters only in the directions that are not revealed. -/
theorem post_mono (hw : 0 ≤ w) (hp : p.FactorsThrough p') (h : 0 ≤ Q) (h' : 0 ≤ Q')
    (hQ : ∀ v : d → ℝ, (∀ i, (A · i).FactorsThrough p' → v i = 0) → form Q v v ≤ form Q' v v) :
    post w A p Q ≤ post w A p' Q' := by
  refine le_of_form (post_nonneg hw) (post_nonneg hw) fun v => ?_
  --> v : d → ℝ  ⊢ form (post w A p Q) v v ≤ form (post w A p' Q') v v
  rw [form_post hw, form_post hw]
  --> ⊢ chan w (pull A Q) (byCell p (cross (fun x => A x ⬝ᵥ v) fun x => A x ⬝ᵥ v)) ≤ chan w (pull A Q') (byCell p' (cross (fun x => A x ⬝ᵥ v) fun x => A x ⬝ᵥ v))
  refine (((mild_cross _ _).byCell p).chan_mono ((mild_cross _ _).byCell p') hw fun W hW => byCell_cross_mono hW hp _).trans
    (((gen_cross _).byCell p').mono hw (pull_nonneg A h) (pull_nonneg A h') fun W hW =>
      sum_nonneg fun c _ => mul_nonneg ?_ (div_nonneg zero_le_two (cmass_nonneg p' hW c)))
  --> W : Ω → ℝ;  hW : 0 ≤ W;  c : κ';  x✝ : c ∈ univ
  --> ⊢ 0 ≤ form (pull A Q' - pull A Q) (dev (fun x => A x ⬝ᵥ v) (cell p' c W)) (dev (fun x => A x ⬝ᵥ v) (cell p' c W))
  rw [pull_sub, form_pull, sub_form, sub_nonneg]
  --> ⊢ (form Q (fun i => dev (fun x => A x ⬝ᵥ v) (cell p' c W) ⬝ᵥ fun x => A x i) fun i => dev (fun x => A x ⬝ᵥ v) (cell p' c W) ⬝ᵥ fun x => A x i) ≤ form Q' (fun i => dev (fun x => A x ⬝ᵥ v) (cell p' c W) ⬝ᵥ fun x => A x i) fun i => dev (fun x => A x ⬝ᵥ v) (cell p' c W) ⬝ᵥ fun x => A x i
  refine hQ _ fun i hi => ?_
  --> i : d;  hi : Function.FactorsThrough (fun x => A x i) p'
  --> ⊢ (dev (fun x => A x ⬝ᵥ v) (cell p' c W) ⬝ᵥ fun x => A x i) = 0
  obtain ⟨m, hm⟩ := (Function.factorsThrough_iff _).1 hi
  --> m : κ' → ℝ;  hm : (fun x => A x i) = m ∘ p'
  rw [hm, dev_dot (cell_nonneg p' c hW) _ _ (m c)]
  --> ⊢ ∑ x, dev (fun x => A x ⬝ᵥ v) (cell p' c W) x * ((m ∘ p') x - m c) = 0
  simp +contextual [dev, cell]

theorem chan_byCell_equiv [DecidableEq Ω] {p p' : Ω → Ω} {F F' : (Ω → ℝ) → ℝ} {C' : Matrix Ω Ω ℝ} (e : Ω ≃ Ω) (hw : 0 ≤ w)
    (h : 0 ≤ C) (hF : Mild F') (ew : ∀ x, w (e x) = w x) (ep : ∀ x, p (e x) = e (p' x)) (eC : ∀ x y, C' x y = C (e x) (e y))
    (eF : ∀ W : Ω → ℝ, F' (fun x => W (e x)) = F W) : chan w C' (byCell p' F') = chan w C (byCell p F) := by
  have : C' = gramOf fun x => root C (e x) := funext₂ fun x y => (eC x y).trans (congrFun₂ (gramOf_root h) _ _).symm
  rw [this, (hF.byCell p').chan_eq hw]
  --> ⊢ ∫ (g : Ω → ℝ), byCell p' F' (tilted w (fun x => root C (e x)) g) ∂gaussPi Ω = chan w C (byCell p F)
  refine congrArg _ (funext fun g => Fintype.sum_equiv e _ _ fun c => ?_)
  --> g : Ω → ℝ;  c : Ω
  --> ⊢ F' (cell p' c (tilted w (fun x => root C (e x)) g)) = F (cell p (e c) (tilted w (root C) g))
  rw [← eF]
  --> ⊢ F' (cell p' c (tilted w (fun x => root C (e x)) g)) = F' fun x => cell p (e c) (tilted w (root C) g) (e x)
  congr 1 with x
  --> x : Ω  ⊢ cell p' c (tilted w (fun x => root C (e x)) g) x = cell p (e c) (tilted w (root C) g) (e x)
  simp [cell, tilted, ew, ep]

section Paths

variable {N : ℕ} [NeZero N] {I I' : Set (ZMod N)}

open Classical in
def seen (I : Set (ZMod N)) (x : κ × (ZMod N → Bool)) : κ × (ZMod N → Bool) := (x.1, fun τ => if τ ∈ I then x.2 τ else false)

theorem seen_eq_seen {x y : κ × (ZMod N → Bool)} : seen I x = seen I y ↔ x.1 = y.1 ∧ ∀ τ ∈ I, x.2 τ = y.2 τ := by
  simp only [seen, Prod.mk.injEq, funext_iff]
  --> ⊢ (x.1 = y.1 ∧ ∀ (x_1 : ZMod N), (if x_1 ∈ I then x.2 x_1 else false) = if x_1 ∈ I then y.2 x_1 else false) ↔ x.1 = y.1 ∧ ∀ τ ∈ I, x.2 τ = y.2 τ
  exact and_congr_right' (forall_congr' fun τ => by by_cases h : τ ∈ I <;> simp [h])

theorem seen_factors (h : I ⊆ I') : (seen (κ := κ) I).FactorsThrough (seen I') := fun _ _ e =>
  seen_eq_seen.2 ((seen_eq_seen.1 e).imp_right fun e τ hτ => e τ (h hτ))

def feature (f : κ → Bool → ℝ) (x : κ × (ZMod N → Bool)) (τ : ZMod N) : ℝ := f x.1 (x.2 τ)

theorem feature_factors (f : κ → Bool → ℝ) {τ : ZMod N} (h : τ ∈ I) : (feature f · τ).FactorsThrough (seen I) :=
  fun _ _ e => congrArg₂ f (seen_eq_seen.1 e).1 ((seen_eq_seen.1 e).2 τ h)

theorem potential_paths {w : κ × (ZMod N → Bool) → ℝ} (hw : 0 ≤ w) (hs : ∀ j, Chain.Stationary fun σ => w (j, σ))
    {f : κ → Bool → ℝ} {G : ZMod N → ℝ} (hG : ∀ s t, ∑ x, w x * (feature f x s * feature f x t) = G (t - s)) :
    Potential (fun I Q => chan w (pull (feature f) Q) (byCell (seen I) slog)) (fun I => post w (feature f) (seen I)) G := by
  let e : κ × (ZMod N → Bool) ≃ κ × (ZMod N → Bool) :=
    ⟨fun x => (x.1, fun τ => x.2 (τ + 1)), fun x => (x.1, fun τ => x.2 (τ - 1)), fun _ => by simp, fun _ => by simp⟩
  have ep I x : seen I (e x) = e (seen ((· - 1) ⁻¹' I) x) := by classical simp [seen, e, -Bool.if_false_right]
  have ef x τ : feature f (e x) (τ - 1) = feature f x τ := by simp [feature, e]
  have eC Q x y : pull (feature f) (turn Q) x y = pull (feature f) Q (e x) (e y) :=
    Fintype.sum_equiv (.subRight 1) _ _ fun _ => Fintype.sum_equiv (.subRight 1) _ _ fun _ => by simp [ef, turn]
  refine ⟨fun _ _ => post_nonneg hw, fun hI h h' => post_mono hw (seen_factors hI) h (h.trans h') fun v _ => form_mono h' v,
    fun I Q Q' h h' => ?_, fun τ I I' Q Q' hI h h' => ?_, fun I Q h => ?_, fun I Q h => ?_, @fun I s Q t h => ?_⟩
  --> I : Set (ZMod N);  Q Q' : Mat N;  h : 0 ≤ Q;  h' : 0 ≤ Q'
  --> ⊢ … + frob (Q' - Q) (post w (feature f) (seen I) Q) / 2 ≤ chan w (pull (feature f) Q') (byCell (seen I) slog)
  · rw [frob_post hw, ← pull_sub]
    --> ⊢ … + chan w (pull (feature f) Q) (byCell (seen I) (pair (pull (feature f) Q' - pull (feature f) Q))) / 2 ≤ …
    exact chan_slog_tangent _ hw (pull_nonneg _ h) (pull_nonneg _ h')
  --> τ : ZMod N;  I I' : Set (ZMod N);  Q Q' : Mat N;  hI : I ⊆ I';  h : 0 ≤ Q;  h' : Q ≤ Q'
  --> ⊢ chan w (pull (feature f) Q) (byCell (seen (insert τ I)) slog) - … ≤ chan w (pull (feature f) Q') (byCell (seen (insert τ I')) slog) - chan w (pull (feature f) Q') (byCell (seen I') slog)
  · have g (I : Set (ZMod N)) := gen_slog.byCell (seen (κ := κ) I)
    --> g : ∀ (I : Set (ZMod N)), Gen (byCell (seen I) slog) fun Δ => byCell (seen I) (pair Δ)
    have g' I := (g (insert τ I)).sub (g I)
    --> g' : ∀ (I : Set (ZMod N)), Gen (fun W => byCell (seen (insert τ I)) slog W - byCell (seen I) slog W) fun Δ W => byCell (seen (insert τ I)) (pair Δ) W - byCell (seen I) (pair Δ) W
    simp only [← (g _).1.chan_sub (g _).1 hw]
    --> ⊢ (chan w (pull (feature f) Q) fun W => byCell (seen (insert τ I)) slog W - byCell (seen I) slog W) ≤ chan w (pull (feature f) Q') fun W => byCell (seen (insert τ I')) slog W - byCell (seen I') slog W
    refine ((g' I).1.chan_mono (g' I').1 hw fun W hW => ?_).trans
      ((g' I').mono hw (pull_nonneg _ h) (pull_nonneg _ (h.trans h')) fun W hW => ?_)
    --> W : κ × (ZMod N → Bool) → ℝ;  hW : 0 ≤ W
    --> ⊢ byCell (seen (insert τ I)) slog W - byCell (seen I) slog W ≤ byCell (seen (insert τ I')) slog W - byCell (seen I') slog W
    · have := byCell_slog_add_le (p₄ := seen (insert τ I')) hW (seen_factors (I.subset_insert τ)) (seen_factors hI)
        (by simp +contextual [seen_eq_seen])
      --> this : byCell (seen (insert τ I)) slog W + byCell (seen I') slog W ≤ byCell (seen I) slog W + byCell (seen (insert τ I')) slog W
      linarith
    --> W : κ × (ZMod N → Bool) → ℝ;  hW : 0 ≤ W
    --> ⊢ 0 ≤ byCell (seen (insert τ I')) (pair (pull (feature f) Q' - pull (feature f) Q)) W - byCell (seen I') (pair (pull (feature f) Q' - pull (feature f) Q)) W
    · rw [pull_sub, sub_nonneg]
      --> ⊢ byCell (seen I') (pair (pull (feature f) (Q' - Q))) W ≤ byCell (seen (insert τ I')) (pair (pull (feature f) (Q' - Q))) W
      exact byCell_pair_mono hW (seen_factors (I'.subset_insert τ)) (pull_nonneg _ (sub_nonneg.2 h'))
  --> I : Set (ZMod N);  Q : Mat N;  h : 0 ≤ Q
  --> ⊢ chan w (pull (feature f) (turn Q)) (byCell (seen ((fun x => x - 1) ⁻¹' I)) slog) = …
  · exact chan_byCell_equiv e hw (pull_nonneg _ h) gen_slog.1 (fun x => hs x.1 1 x.2) (ep I) (eC Q) fun W => by
      --> W : κ × (ZMod N → Bool) → ℝ  ⊢ (slog fun x => W (e x)) = slog W
      simp only [slog, e.sum_comp]
  --> I : Set (ZMod N);  Q : Mat N;  h : 0 ≤ Q
  --> ⊢ post w (feature f) (seen ((fun x => x - 1) ⁻¹' I)) (turn Q) = turn (post w (feature f) (seen I) Q)
  · refine funext₂ fun s t => chan_byCell_equiv e hw (pull_nonneg _ h) (mild_cross _ _) (fun x => hs x.1 1 x.2) (ep I) (eC Q) fun W => ?_
    --> s t : ZMod N;  W : κ × (ZMod N → Bool) → ℝ
    --> ⊢ (cross (fun x => feature f x s) (fun x => feature f x t) fun x => W (e x)) = cross (fun x => feature f x ((fun x => x - 1) s)) (fun x => feature f x ((fun x => x - 1) t)) W
    simp only [cross, dotProduct, e.sum_comp, ← ef _ s, ← ef _ t, fun τ => e.sum_comp fun x => W x * feature f x τ]
  --> I : Set (ZMod N);  s : ZMod N;  Q : Mat N;  t : ZMod N;  h : s ∈ I
  --> ⊢ post w (feature f) (seen I) Q s t = G (t - s)
  · simp only [post, of_apply, chan, byCell_cross_of_factors (tilted_nonneg hw _ _) (feature_factors f h)]
    --> ⊢ ∫ (g : κ × (ZMod N → Bool) → ℝ), ∑ x, tilted w (root (pull (feature f) Q)) g x * (feature f x s * feature f x t) ∂gaussPi (κ × (ZMod N → Bool)) = G (t - s)
    simpa [hG] using integral_sum_tilted w _ fun x => .const (feature f x s * feature f x t)

end Paths

end

end QSK.Quantum
end

section -- Quantum.Barrier
/-! Reflection positivity gives a barrier, so a self-consistent path measure is undetectable. -/

namespace QSK.Quantum

noncomputable section

open MeasureTheory Real Finset Many Matrix Chain
open scoped MatrixOrder

section Glued

variable {Ω ι Γ S : Type*} [Fintype Ω] [Fintype ι] [Fintype Γ] [Fintype S] [DecidableEq Γ]

def glued (r : S → ℝ) (U : S → ι → ℝ) (x y : S) : ℝ := exp (r x + r y + U x ⬝ᵥ U y)

theorem glued_comm (r : S → ℝ) (U : S → ι → ℝ) (x y : S) : glued r U x y = glued r U y x := by
  rw [glued, glued, add_comm (r x), dotProduct_comm]

theorem sum_integral_cross (r : S → ℝ) (U : S → ι → ℝ) (f f' : S → ℝ) :
    ∑ x, ∫ g, cross f f' (tilted (glued r U x) U g) ∂gaussPi ι = ∑ x, ∑ y, glued r U x y * (f x * f' y) := by
  set ρ := fun x => exp (r x)
  have e x g : tilted (glued r U x) U g = ρ x • tilted ρ U (g + U x) := funext fun y => by
    --> x : S;  g : ι → ℝ;  y : S  ⊢ tilted (glued r U x) U g y = (ρ x • tilted ρ U (g + U x)) y
    simp only [tilted, glued, Pi.smul_apply, smul_eq_mul, ρ, ← exp_add, dotProduct_add, dotProduct_comm (U x)]
    --> ⊢ rexp (r x + r y + U y ⬝ᵥ U x + (U y ⬝ᵥ g - U y ⬝ᵥ U y / 2)) = rexp (r x + (r y + (U y ⬝ᵥ g + U y ⬝ᵥ U x - U y ⬝ᵥ U y / 2)))
    ring_nf
  have h1 := integral_sum_tilted ρ U fun _ => (mild_cross f f').tilted (w := ρ) (fun _ => exp_nonneg _) U
  --> h1 : ∫ (g : ι → ℝ), ∑ x, tilted ρ U g x * cross f f' (tilted ρ U g) ∂gaussPi ι = ∑ x, ρ x * ∫ (g : ι → ℝ), cross f f' (tilted ρ U (g + U x)) ∂gaussPi ι
  have h2 := integral_sum_tilted ρ U (f := fun x g => f x * tilted ρ U g ⬝ᵥ f') (by tame)
  --> h2 : ∫ (g : ι → ℝ), ∑ x, tilted ρ U g x * (f x * tilted ρ U g ⬝ᵥ f') ∂gaussPi ι = ∑ x, ρ x * ∫ (g : ι → ℝ), f x * tilted ρ U (g + U x) ⬝ᵥ f' ∂gaussPi ι
  refine .trans (sum_congr rfl fun x _ => ?_) (h1.symm.trans (.trans ?_ (h2.trans (sum_congr rfl fun x _ => ?_))))
  --> x : S;  x✝ : x ∈ univ  ⊢ … = ρ x * ∫ (g : ι → ℝ), cross f f' (tilted ρ U (g + U x)) ∂gaussPi ι
  · rw [← integral_const_mul]
    --> ⊢ … = ∫ (a : ι → ℝ), ρ x * cross f f' (tilted ρ U (a + U x)) ∂gaussPi ι
    congr 1 with g
    --> g : ι → ℝ  ⊢ cross f f' (tilted (glued r U x) U g) = ρ x * cross f f' (tilted ρ U (g + U x))
    simp only [e, cross, smul_dotProduct, Pi.smul_apply, smul_eq_mul, ← mul_sum]
    --> ⊢ ρ x * tilted ρ U (g + U x) ⬝ᵥ f * (ρ x * tilted ρ U (g + U x) ⬝ᵥ f') / (ρ x * ∑ i, tilted ρ U (g + U x) i) = ρ x * (tilted ρ U (g + U x) ⬝ᵥ f * tilted ρ U (g + U x) ⬝ᵥ f' / ∑ i, tilted ρ U (g + U x) i)
    rw [mul_assoc, mul_div_mul_left _ _ (exp_ne_zero _)]
    --> ⊢ tilted ρ U (g + U x) ⬝ᵥ f * (ρ x * tilted ρ U (g + U x) ⬝ᵥ f') / ∑ i, tilted ρ U (g + U x) i = …
    ring
  --> ⊢ ∫ (g : ι → ℝ), ∑ x, tilted ρ U g x * cross f f' (tilted ρ U g) ∂gaussPi ι = ∫ (g : ι → ℝ), ∑ x, tilted ρ U g x * (f x * tilted ρ U g ⬝ᵥ f') ∂gaussPi ι
  · congr 1 with g
    --> g : ι → ℝ
    --> ⊢ ∑ x, tilted ρ U g x * cross f f' (tilted ρ U g) = ∑ x, tilted ρ U g x * (f x * tilted ρ U g ⬝ᵥ f')
    cases isEmpty_or_nonempty S
    --> h✝ : IsEmpty S
    · simp
    --> h✝ : Nonempty S
    simp only [← mul_assoc, ← sum_mul]
    --> ⊢ (∑ i, tilted ρ U g i) * cross f f' (tilted ρ U g) = (∑ i, tilted ρ U g i * f i) * tilted ρ U g ⬝ᵥ f'
    exact mul_div_cancel₀ _ (sum_pos (fun _ _ => mul_pos (exp_pos _) (exp_pos _)) univ_nonempty).ne'
  --> x : S;  x✝ : x ∈ univ
  --> ⊢ ρ x * ∫ (g : ι → ℝ), f x * tilted ρ U (g + U x) ⬝ᵥ f' ∂gaussPi ι = ∑ y, glued r U x y * (f x * f' y)
  · have := integral_sum_tilted (glued r U x) U fun y => .const (f x * f' y)
    --> this : ∫ (g : ι → ℝ), ∑ x_1, tilted (glued r U x) U g x_1 * (f x * f' x_1) ∂gaussPi ι = ∑ x_1, glued r U x x_1 * ∫ (g : ι → ℝ), f x * f' x_1 ∂gaussPi ι
    simp only [integral_const, probReal_univ, one_smul] at this
    --> this : … = ∑ x_1, glued r U x x_1 * (f x * f' x_1)
    rw [← this, ← integral_const_mul]
    --> ⊢ ∫ (a : ι → ℝ), ρ x * (f x * tilted ρ U (a + U x) ⬝ᵥ f') ∂gaussPi ι = ∫ (g : ι → ℝ), ∑ x_1, tilted (glued r U x) U g x_1 * (f x * f' x_1) ∂gaussPi ι
    simp only [e, dotProduct, mul_sum, Pi.smul_apply, smul_eq_mul, mul_assoc, mul_left_comm (f x)]

/-- The mutual information of the two halves. -/
theorem glued_info (r : S → ℝ) (U : S → ι → ℝ) :
    ∑ x, ∑ y, glued r U x y * log (glued r U x y) + slog (fun x => ∑ y, glued r U x y) ≤
      2 * ∑ x, slog (glued r U x) + ∑ x, ∑ y, glued r U x y * U x ⬝ᵥ U y := by
  cases isEmpty_or_nonempty S
  --> h✝ : IsEmpty S
  · simp [slog]
  --> h✝ : Nonempty S
  obtain ⟨m, hm⟩ : ∃ m : S → ℝ, ∀ x, ∑ y, glued r U x y = m x := ⟨_, fun _ => rfl⟩
  have m0 x : 0 < m x := hm x ▸ sum_exp_pos _
  have s0 : 0 < ∑ x, m x := sum_pos (fun x _ => m0 x) univ_nonempty
  have e x y : log (glued r U x y) = _ := log_exp _
  --> e : ∀ (x y : S), log (glued r U x y) = r x + r y + U x ⬝ᵥ U y
  have e' : ∑ x, ∑ y, glued r U x y * r y = ∑ y, m y * r y :=
    sum_comm.trans (sum_congr rfl fun y _ => by simp only [glued_comm _ _ _ y, ← sum_mul, hm])
  simp only [e, slog, mul_add, sum_add_distrib, ← sum_mul, hm, e']
  --> ⊢ ∑ x, m x * r x + ∑ y, m y * r y + ∑ x, ∑ x_1, glued r U x x_1 * U x ⬝ᵥ U x_1 + (∑ x, m x) * log (∑ x, m x) ≤ 2 * ∑ x, m x * log (m x) + ∑ x, ∑ x_1, glued r U x x_1 * U x ⬝ᵥ U x_1
  generalize hs : ∑ x, m x = s at *
  --> s : ℝ;  hs : ∑ x, m x = s;  s0 : 0 < s  ⊢ … + s * log s ≤ …
  have h1 := form_nonneg (gramOf_nonneg U) m
  --> h1 : 0 ≤ form (gramOf U) m m
  have h2 x y : (m x * r x - m x * log (m x) + m x * (log s + 1)) * m y + m x * (m y * r y - m y * log (m y)) +
      gramOf U x y * (m x * m y) ≤ glued r U x y * s := by
    have := add_one_le_exp (r x + r y + U x ⬝ᵥ U y + log s - log (m x) - log (m y))
    --> this : r x + r y + U x ⬝ᵥ U y + log s - log (m x) - log (m y) + 1 ≤ rexp (r x + r y + U x ⬝ᵥ U y + log s - log (m x) - log (m y))
    rw [exp_sub, exp_sub, exp_add, exp_log s0, exp_log (m0 x), exp_log (m0 y), le_div_iff₀ (m0 y), le_div_iff₀ (m0 x)] at this
    --> this : (r x + r y + U x ⬝ᵥ U y + log s - log (m x) - log (m y) + 1) * m y * m x ≤ rexp (r x + r y + U x ⬝ᵥ U y) * s
    exact le_trans (le_of_eq (by simp only [gramOf, of_apply]; ring)) this
  have := sum_le_sum (s := univ) fun x _ => sum_le_sum (s := univ) fun y _ => h2 x y
  --> this : ∑ i, ∑ i_1, ((m i * r i - m i * log (m i) + m i * (log s + 1)) * m i_1 + m i * (m i_1 * r i_1 - m i_1 * log (m i_1)) + gramOf U i i_1 * (m i * m i_1)) ≤ ∑ i, ∑ i_1, glued r U i i_1 * s
  simp only [sum_add_distrib, sum_sub_distrib, ← sum_mul, ← mul_sum, hm, hs, ← form.eq_1] at this
  --> this : (∑ x, m x * r x - ∑ x, m x * log (m x) + s * (log s + 1)) * s + s * (∑ x, m x * r x - ∑ x, m x * log (m x)) + form (gramOf U) m m ≤ s * s
  exact le_of_mul_le_mul_right (by linarith) s0

theorem sum_cell_equiv (e : Γ × S ≃ Ω) (c : Γ) (W f : Ω → ℝ) :
    cell (fun x => (e.symm x).1) c W ⬝ᵥ f = ∑ y, W (e (c, y)) * f (e (c, y)) := by
  simp [dotProduct, ← e.sum_comp, Fintype.sum_prod_type_right, cell]

theorem cmass_equiv (e : Γ × S ≃ Ω) (c : Γ) (W : Ω → ℝ) : ∑ x, cell (fun x => (e.symm x).1) c W x = ∑ y, W (e (c, y)) := by
  simpa [dotProduct] using sum_cell_equiv e c W 1

theorem byCell_slog_anti [DecidableEq S] {W : Ω → ℝ} {p : Ω → Γ} {p' : Ω → S} (hW : ∀ x, 0 < W x) (h : p.FactorsThrough p') :
    byCell p' slog W ≤ byCell p slog W := by
  have h0 : 0 ≤ W := fun x => (hW x).le
  simp only [byCell_slog]
  --> ⊢ ∑ x, W x * log (cmass p' W (p' x)) ≤ ∑ x, W x * log (cmass p W (p x))
  refine sum_le_sum fun x _ => mul_le_mul_of_nonneg_left (log_le_log ((hW x).trans_le (le_cmass _ h0 x))
    (sum_le_sum fun y _ => ?_)) (h0 x)
  --> x : Ω;  x✝¹ : x ∈ univ;  y : Ω;  x✝ : y ∈ univ  ⊢ cell p' (p' x) W y ≤ cell p (p x) W y
  by_cases e : p' y = p' x
  --> e : p' y = p' x
  exacts [by simp [cell, e, h e], (if_neg e).trans_le (cell_nonneg _ _ h0 y)]

theorem slog_le_sum {W : S → ℝ} (hW : ∀ x, 0 < W x) : slog W ≤ ∑ x, (W x * log (W x) + ∑ y, W y) := by
  rw [slog, sum_mul]
  --> ⊢ ∑ i, W i * log (∑ x, W x) ≤ ∑ x, (W x * log (W x) + ∑ y, W y)
  refine sum_le_sum fun x hx => ?_
  --> x : S;  hx : x ∈ univ  ⊢ W x * log (∑ x, W x) ≤ W x * log (W x) + ∑ y, W y
  have h := sum_pos (fun x _ => hW x) ⟨x, hx⟩
  --> h : 0 < ∑ i, W i
  have := log_le_self (div_pos h (hW x)).le
  --> this : log ((∑ i, W i) / W x) ≤ (∑ i, W i) / W x
  rw [log_div h.ne' (hW x).ne', le_div_iff₀ (hW x)] at this
  --> this : (log (∑ i, W i) - log (W x)) * W x ≤ ∑ i, W i
  linarith

end Glued

variable {N L : ℕ} [NeZero N] {a : ℝ} {D : ZMod N → ℝ}

abbrev Half (N L : ℕ) := {τ : ZMod N // L < τ.val} → Bool

def glue (b : Bool × Bool) (x y : Half N L) (τ : ZMod N) : Bool :=
  if h : L < τ.val then y ⟨τ, h⟩ else if h : L < (-τ).val then x ⟨-τ, h⟩ else if τ = 0 then b.1 else b.2

def hankel (L : ℕ) (D : ZMod N → ℝ) : Mat N := .of fun s t => if L < s.val ∧ L < t.val then D (s + t) else 0

theorem form_hankel_congr {u v u' v' : ZMod N → ℝ} (hu : ∀ τ, L < τ.val → u τ = u' τ) (hv : ∀ τ, L < τ.val → v τ = v' τ) :
    form (hankel L D) u v = form (hankel L D) u' v' := by
  simp +contextual [form, hankel, hu, hv]

theorem val_neg_add (τ : ZMod N) : τ.val = 0 ∧ (-τ).val = 0 ∨ τ.val + (-τ).val = N := by
  by_cases h : τ = 0 <;> simp [ZMod.neg_val, h, τ.val_le]

variable (hN : N = L + L)
include hN

theorem glue_neg (b : Bool × Bool) (x y : Half N L) (τ : ZMod N) : glue b x y (-τ) = glue b y x τ := by
  have := val_neg_add τ
  --> this : τ.val = 0 ∧ (-τ).val = 0 ∨ τ.val + (-τ).val = N
  simp only [glue, neg_neg, neg_eq_zero]
  --> ⊢ (if h : L < (-τ).val then y ⟨-τ, ⋯⟩ else if h : L < τ.val then x ⟨τ, ⋯⟩ else if τ = 0 then b.1 else b.2) = if h : L < τ.val then x ⟨τ, h⟩ else if h : L < (-τ).val then y ⟨-τ, h⟩ else if τ = 0 then b.1 else b.2
  split_ifs <;> first | rfl | omega

theorem glue_bijective : Function.Bijective fun p : ((Bool × Bool) × Half N L) × Half N L => glue p.1.1 p.1.2 p.2 := by
  have N0 := NeZero.ne N
  --> N0 : N ≠ 0
  have hL : (L : ZMod N).val = L := ZMod.val_cast_of_lt (by omega)
  refine Function.bijective_iff_has_inverse.2 ⟨fun σ => (((σ 0, σ L), fun τ => σ (-τ)), fun τ => σ τ), fun p => ?_,
    fun σ => funext fun τ => ?_⟩
  --> p : ((Bool × Bool) × Half N L) × Half N L
  --> ⊢ (fun σ => (((σ 0, σ ↑L), fun τ => σ (-↑τ)), fun τ => σ ↑τ)) ((fun p => glue p.1.1 p.1.2 p.2) p) = p
  · have h1 : ¬L < (-L : ZMod N).val := by have := val_neg_add (L : ZMod N); /-> this : (↑L).val = 0 ∧ (-↑L).val = 0 ∨ (↑L).val + (-↑L).val = N -/ omega
    have h2 : (L : ZMod N) ≠ 0 := (ZMod.val_ne_zero _).1 (by omega)
    simp only [glue_neg hN]
    --> ⊢ (((glue p.1.1 p.1.2 p.2 0, glue p.1.1 p.1.2 p.2 ↑L), fun τ => glue p.1.1 p.2 p.1.2 ↑τ), fun τ => glue p.1.1 p.1.2 p.2 ↑τ) = p
    simp [glue, hL, h1, h2, fun τ : {τ : ZMod N // L < τ.val} => τ.2]
  --> σ : ZMod N → Bool;  τ : ZMod N
  --> ⊢ (fun p => glue p.1.1 p.1.2 p.2) ((fun σ => (((σ 0, σ ↑L), fun τ => σ (-↑τ)), fun τ => σ ↑τ)) σ) τ = σ τ
  · have := val_neg_add τ
    --> this : τ.val = 0 ∧ (-τ).val = 0 ∨ τ.val + (-τ).val = N
    simp only [glue, neg_neg]
    --> ⊢ (if h : L < τ.val then σ τ else if h : L < (-τ).val then σ τ else if τ = 0 then σ 0 else σ ↑L) = σ τ
    split_ifs with h1 h2 h3
    --> h1 : L < τ.val  ⊢ σ τ = σ τ
    exacts [rfl, rfl, h3 ▸ rfl, congrArg σ (ZMod.val_injective N (by have := (ZMod.val_ne_zero _).2 h3; /-> h1 : ¬L < τ.val;  h2 : ¬L < (-τ).val;  h3 : ¬τ = 0;  this : τ.val ≠ 0  ⊢ (↑L).val = τ.val -/ omega))]

theorem hankel_nonneg (hD : CM D) : 0 ≤ hankel L D := by
  refine nonneg_iff_form.2 ⟨fun s t => by simp only [hankel, of_apply, and_comm, add_comm], fun v => ?_⟩
  --> v : ZMod N → ℝ  ⊢ 0 ≤ form (hankel L D) v v
  have e D : form (hankel L D) v v = ∑ s, ∑ t, D (s + t) * if L < s.val ∧ L < t.val then v s * v t else 0 := by
    simp [form, hankel]
  refine hD.apply (fun D => form (hankel L D) v v) (fun x _ => form_nonneg ((gramOf_nonneg
    fun (τ : ZMod N) (b : Bool) => if L < τ.val then x ^ (if b then N - τ.val else τ.val - L) else 0).trans_eq ?_) v)
    (fun c f g => by simp only [e, add_mul, sum_add_distrib, mul_assoc, mul_sum]) (by simp only [e]; /-> ⊢ Continuous fun D => ∑ s, ∑ t, D (s + t) * if L < s.val ∧ L < t.val then v s * v t else 0 -/ fun_prop)
  --> x : ℝ;  x✝ : x ∈ Set.Icc 0 1
  --> ⊢ (gramOf fun τ b => if L < τ.val then x ^ if b = true then N - τ.val else τ.val - L else 0) = hankel L (mode x)
  ext s t
  --> s t : ZMod N  ⊢ gramOf (fun τ b => …) s t = hankel L (mode x) s t
  by_cases hs : L < s.val <;> by_cases ht : L < t.val <;> simp [gramOf, hankel, hs, ht, dotProduct, mode, ← pow_add]
  --> hs : L < s.val;  ht : L < t.val
  --> ⊢ x ^ (N - s.val + (N - t.val)) + x ^ (s.val - L + (t.val - L)) = x ^ (s + t).val + x ^ (N - (s + t).val)
  have := ZMod.val_add_val_of_le (a := s) (b := t) (by omega)
  --> this : s.val + t.val = (s + t).val + N
  have := s.val_lt
  --> this : s.val < N
  have := t.val_lt
  --> this : t.val < N
  rw [add_comm]
  --> ⊢ x ^ (s.val - L + (t.val - L)) + x ^ (N - s.val + (N - t.val)) = x ^ (s + t).val + x ^ (N - (s + t).val)
  congr 2 <;> omega

theorem trace_hankel_le (hD : CM D) : (hankel L D).trace ≤ ∑ τ, D τ := by
  simp only [trace, Matrix.diag, hankel, of_apply, and_self, ← sum_filter]
  --> ⊢ ∑ a with L < a.val, D (a + a) ≤ ∑ τ, D τ
  rw [← sum_image (f := D) fun s hs t ht e => ZMod.val_injective N ?_]
  --> ⊢ ∑ x ∈ image (fun a => a + a) {a | L < a.val}, D x ≤ ∑ τ, D τ
  · exact sum_le_univ_sum_of_nonneg (cm_nonneg hD)
  --> s : ZMod N;  hs : s ∈ ↑{a | L < a.val};  t : ZMod N;  ht : t ∈ ↑{a | L < a.val};  e : s + s = t + t
  --> ⊢ s.val = t.val
  simp only [coe_filter, mem_univ, true_and, Set.mem_ofPred_eq] at hs ht
  --> hs : L < s.val;  ht : L < t.val
  have := ZMod.val_add_val_of_le (a := s) (b := s) (by omega)
  --> this : s.val + s.val = (s + s).val + N
  have := ZMod.val_add_val_of_le (a := t) (b := t) (by omega)
  --> this : t.val + t.val = (t + t).val + N
  have := congrArg ZMod.val (show s + s = t + t from e)
  --> this : (s + s).val = (t + t).val
  omega

omit hN in
theorem siteWeight_mirror (h : ℝ) (σ : ZMod N → Bool) : siteWeight a D h (fun τ => σ (-τ)) = siteWeight a D h σ := by
  unfold siteWeight pathWeight
  --> ⊢ (∏ τ, hop a ((fun τ => σ (-τ)) τ) ((fun τ => σ (-τ)) (τ + 1))) * rexp (a ^ 2 / 2 * ∑ τ, ∑ τ', D (τ - τ') * Problem.sign ((fun τ => σ (-τ)) τ) * Problem.sign ((fun τ => σ (-τ)) τ') + a * h * ∑ τ, Problem.sign ((fun τ => σ (-τ)) τ)) = (∏ τ, hop a (σ τ) (σ (τ + 1))) * rexp (a ^ 2 / 2 * ∑ τ, ∑ τ', D (τ - τ') * Problem.sign (σ τ) * Problem.sign (σ τ') + a * h * ∑ τ, Problem.sign (σ τ))
  rw [sum_comm, sum_reflect fun τ => Problem.sign (σ τ)]
  --> ⊢ … * rexp (a ^ 2 / 2 * ∑ y, ∑ x, D (x - y) * Problem.sign ((fun τ => σ (-τ)) x) * Problem.sign ((fun τ => σ (-τ)) y) + a * h * ∑ τ, Problem.sign (σ τ)) = …
  congr 1
  --> ⊢ ∏ τ, hop a ((fun τ => σ (-τ)) τ) ((fun τ => σ (-τ)) (τ + 1)) = ∏ τ, hop a (σ τ) (σ (τ + 1))
  · exact Fintype.prod_equiv (.subLeft (-1)) _ _ fun τ => by simp [hop, eq_comm, sub_eq_add_neg]
  --> ⊢ rexp (a ^ 2 / 2 * ∑ y, ∑ x, D (x - y) * Problem.sign ((fun τ => σ (-τ)) x) * Problem.sign ((fun τ => σ (-τ)) y) + a * h * ∑ τ, Problem.sign (σ τ)) = rexp (a ^ 2 / 2 * ∑ τ, ∑ τ', D (τ - τ') * Problem.sign (σ τ) * Problem.sign (σ τ') + a * h * ∑ τ, Problem.sign (σ τ))
  · congr 3
    --> ⊢ ∑ y, ∑ x, D (x - y) * Problem.sign ((fun τ => σ (-τ)) x) * Problem.sign ((fun τ => σ (-τ)) y) = ∑ τ, ∑ τ', D (τ - τ') * Problem.sign (σ τ) * Problem.sign (σ τ')
    exact Fintype.sum_equiv (.neg _) _ _ fun s => Fintype.sum_equiv (.neg _) _ _ fun t => by
      --> s t : ZMod N
      --> ⊢ D (t - s) * Problem.sign ((fun τ => σ (-τ)) t) * Problem.sign ((fun τ => σ (-τ)) s) = D ((Equiv.neg (ZMod N)) s - (Equiv.neg (ZMod N)) t) * Problem.sign (σ ((Equiv.neg (ZMod N)) s)) * Problem.sign (σ ((Equiv.neg (ZMod N)) t))
      simp only [Equiv.neg_apply, neg_sub_neg, mul_right_comm]

theorem exists_glue_split (hF : Ferro a D) (hD : CM D) (h m : ℝ) (b : Bool × Bool) : ∃ r : Half N L → ℝ, ∀ x y,
    log (siteWeight a D h (glue b x y)) = r x + r y + form (hankel L fun τ => a * D τ)
      (fun τ => √a * (Problem.sign (glue b x x τ) - m)) fun τ => √a * (Problem.sign (glue b y y τ) - m) := by
  obtain ⟨c, c0, hc⟩ := (hF.isFerro h).eq
  --> c : ℝ;  c0 : c > 0
  --> hc : ∀ (σ : ZMod N → Bool), siteWeight a D h σ = c * isingWeight (coupling a D) (fun x => a * h) σ
  let v (x : Half N L) τ := if L < τ.val then Problem.sign (glue b x x τ) - m else 0
  let s (τ : ZMod N) := if L < τ.val ∨ L < (-τ).val then m else Problem.sign (if τ = 0 then b.1 else b.2)
  let E (s : ZMod N → ℝ) := (∑ i, ∑ j, coupling a D i j * s i * s j) / 2 + ∑ i, a * h * s i
  let C x y := ∑ i, ∑ j, a ^ 2 * D (i + j) * v x i * v y j
  have e x y τ : Problem.sign (glue b x y τ) = s τ + v x (-τ) + v y τ := by
    have := val_neg_add τ
    --> this : τ.val = 0 ∧ (-τ).val = 0 ∨ τ.val + (-τ).val = N
    by_cases h1 : L < τ.val <;> by_cases h2 : L < (-τ).val <;> first | omega | simp [glue, s, v, h1, h2]
  have k x y i j : coupling a D (-i) j * v x i * v y j + coupling a D j (-i) * v y j * v x i =
      2 * (a ^ 2 * D (i + j) * v x i * v y j) := by
    by_cases h1 : L < i.val; swap; /-> h1 : ¬L < i.val -/ simp [v, h1]
    --> h1 : L < i.val
    by_cases h2 : L < j.val; swap; /-> h2 : ¬L < j.val -/ simp [v, h2]
    --> h2 : L < j.val
    have n1 : j ≠ -i + 1 := fun e => by
      --> e : j = -i + 1  ⊢ False
      have : j.val < L + 1 := arc_turn L (show (j - 1).val < L by rw [e, add_sub_cancel_right]; have := val_neg_add i; /-> this : i.val = 0 ∧ (-i).val = 0 ∨ i.val + (-i).val = N  ⊢ (-i).val < L -/ omega)
      omega
    have n2 : -i ≠ j + 1 := fun e => by
      --> e : -i = j + 1  ⊢ False
      have := (ZMod.natCast_eq_zero_iff (i.val + j.val + 1) N).1 (by simp [add_assoc, ← e])
      --> this : N ∣ i.val + j.val + 1
      have := Nat.eq_of_dvd_of_lt_two_mul (by omega) this (by have := i.val_lt; have := j.val_lt; /-> this✝ : i.val < N;  this : j.val < N  ⊢ i.val + j.val + 1 < 2 * N -/ omega)
      --> this : i.val + j.val + 1 = N
      omega
    rw [coupling, coupling, if_neg n1, if_neg n2, ← cm_even hD]
    --> ⊢ (a ^ 2 * D (-(-i - j)) + 0) * v x i * v y j + (a ^ 2 * D (j - -i) + 0) * v y j * v x i = …
    ring_nf
  have key x y : log (siteWeight a D h (glue b x y)) =
      log c - E s + E (fun τ => s τ + v x (-τ)) + E (fun τ => s τ + v y τ) + C x y := by
    have := Fintype.sum_congr _ _ fun i => Fintype.sum_congr _ _ (k x y i)
    --> this : ∑ a_1, ∑ a_2, (coupling a D (-a_1) a_2 * v x a_1 * v y a_2 + coupling a D a_2 (-a_1) * v y a_2 * v x a_1) = ∑ a_1, ∑ a_2, 2 * (a ^ 2 * D (a_1 + a_2) * v x a_1 * v y a_2)
    rw [← sum_reflect] at this
    --> this : ∑ τ, ∑ a_1, (coupling a D (- -τ) a_1 * v x (-τ) * v y a_1 + coupling a D a_1 (- -τ) * v y a_1 * v x (-τ)) = …
    simp only [neg_neg, sum_add_distrib, ← mul_sum _ _ (2 : ℝ)] at this
    --> this : ∑ x_1, ∑ x_2, coupling a D x_1 x_2 * v x (-x_1) * v y x_2 + ∑ x_1, ∑ x_2, coupling a D x_2 x_1 * v y x_2 * v x (-x_1) = 2 * ∑ i, ∑ i_1, a ^ 2 * D (i + i_1) * v x i * v y i_1
    rw [add_comm, sum_comm] at this
    --> this : ∑ y_1, ∑ x_1, coupling a D y_1 x_1 * v y y_1 * v x (-x_1) + … = …
    rw [hc, isingWeight, log_mul c0.ne' (exp_ne_zero _), log_exp]
    --> ⊢ log c + ((∑ i, ∑ j, coupling a D i j * Problem.sign (glue b x y i) * Problem.sign (glue b x y j)) / 2 + ∑ i, a * h * Problem.sign (glue b x y i)) = …
    simp only [e, E, C, mul_add, add_mul, sum_add_distrib]
    linarith
  refine ⟨fun x => (log c - E s + E (fun τ => s τ + v x (-τ)) + E fun τ => s τ + v x τ) / 2, fun x y => ?_⟩
  --> x y : Half N L
  --> ⊢ log (siteWeight a D h (glue b x y)) = (fun x => ((log c - E s + E fun τ => s τ + v x (-τ)) + E fun τ => s τ + v x τ) / 2) x + (fun x => ((log c - E s + E fun τ => s τ + v x (-τ)) + E fun τ => s τ + v x τ) / 2) y + …
  have h1 := key y x
  --> h1 : log (siteWeight a D h (glue b y x)) = ((log c - E s + E fun τ => s τ + v y (-τ)) + E fun τ => s τ + v x τ) + C y x
  have h2 : C y x = C x y := sum_comm.trans (by simp only [C, add_comm, mul_right_comm])
  rw [← siteWeight_mirror] at h1
  --> h1 : log (siteWeight a D h fun τ => glue b y x (-τ)) = …
  simp only [glue_neg hN] at h1
  --> h1 : log (siteWeight a D h fun τ => glue b x y τ) = …
  rw [show form _ _ _ = C x y from sum_congr rfl fun i _ => sum_congr rfl fun j _ => ?_]
  --> ⊢ log (siteWeight a D h (glue b x y)) = … + C x y
  · linarith [key x y]
  --> i : ZMod N;  x✝¹ : i ∈ univ;  j : ZMod N;  x✝ : j ∈ univ
  --> ⊢ hankel L (fun τ => a * D τ) i j * (√a * (Problem.sign (glue b x x i) - m) * (√a * (Problem.sign (glue b y y j) - m))) = a ^ 2 * D (i + j) * v x i * v y j
  by_cases h1 : L < i.val <;> by_cases h2 : L < j.val <;> simp [hankel, v, h1, h2]
  --> h1 : L < i.val;  h2 : L < j.val
  --> ⊢ a * D (i + j) * … = a ^ 2 * D (i + j) * (Problem.sign (glue b x x i) - m) * (Problem.sign (glue b y y j) - m)
  rw [mul_mul_mul_comm √a, mul_self_sqrt hF.pos.le]
  --> ⊢ a * D (i + j) * (a * ((Problem.sign (glue b x x i) - m) * (Problem.sign (glue b y y j) - m))) = …
  ring

variable {κ : Type*} [Fintype κ] [DecidableEq κ] {w : κ × (ZMod N → Bool) → ℝ} {f : κ → Bool → ℝ} {G : ZMod N → ℝ}

theorem exists_barrier (hD : CM D) (hw : ∀ x, 0 < w x) (w1 : ∑ x, w x = 1)
    (hG : ∀ s t, ∑ x, w x * (feature f x s * feature f x t) = G (t - s))
    (hr : ∀ j b, ∃ r : Half N L → ℝ, ∀ x y,
      log (w (j, glue b x y)) = r x + r y + pull (feature f) (hankel L D) (j, glue b x x) (j, glue b y y)) :
    ∃ p : _ → κ × (Bool × Bool) × Half N L, (seen (arc (L + 1))).FactorsThrough p ∧
      (∀ s t, L < s.val → L < t.val → post w (feature f) p (hankel L D) s t = G (s + t)) ∧
      byCell (seen .univ) slog w + byCell (seen ∅) slog w ≤ 2 * byCell p slog w + frob (hankel L D) (hankel L G) + 4 := by
  choose r hr using hr
  --> r : κ → Bool × Bool → Half N L → ℝ
  --> hr : ∀ (j : κ) (b : Bool × Bool) (x y : Half N L), log (w (j, glue b x y)) = r j b x + r j b y + …
  have w0 : 0 ≤ w := fun x => (hw x).le
  obtain ⟨e, he⟩ : ∃ e : (κ × (Bool × Bool) × Half N L) × Half N L ≃ _, ∀ j b x y, e ((j, b, x), y) = (j, glue b x y) :=
    ⟨(Equiv.prodAssoc ..).trans (.prodCongr (.refl _) (.ofBijective _ (glue_bijective hN))), fun _ _ _ _ => rfl⟩
  --> e : (κ × (Bool × Bool) × Half N L) × Half N L ≃ κ × (ZMod N → Bool)
  --> he : ∀ (j : κ) (b : Bool × Bool) (x y : Half N L), e ((j, b, x), y) = (j, glue b x y)
  have hs (F : κ × (ZMod N → Bool) → ℝ) : ∑ x, F x = ∑ j, ∑ b, ∑ x : Half N L, ∑ y, F (j, glue b x y) := by
    simp only [← e.sum_comp, Fintype.sum_prod_type, he]
  have hs' (F : κ × (Bool × Bool) × Half N L → ℝ) : ∑ x, F x = ∑ j, ∑ b, ∑ x, F (j, b, x) := by
    simp only [Fintype.sum_prod_type]
  have hf (j : κ) b (x y : Half N L) τ (h : L < τ.val) : feature f (j, glue b x y) τ = feature f (j, glue b y y) τ := by
    simp [feature, glue, h]
  have hG' s t (h : L < s.val) (h' : L < t.val) : G (s + t) = ∑ j, ∑ b, ∑ x : Half N L, ∑ y,
      w (j, glue b x y) * (feature f (j, glue b x x) s * feature f (j, glue b y y) t) := by
    rw [add_comm, ← sub_neg_eq_add, ← hG, hs]
    --> ⊢ ∑ j, ∑ b, ∑ x, ∑ y, w (j, glue b x y) * (feature f (j, glue b x y) (-s) * feature f (j, glue b x y) t) = …
    simp only [feature, glue_neg hN]
    --> ⊢ ∑ x, ∑ x_1, ∑ x_2, ∑ x_3, w (x, glue x_1 x_2 x_3) * (f x (glue x_1 x_3 x_2 s) * f x (glue x_1 x_2 x_3 t)) = ∑ j, ∑ b, ∑ x, ∑ y, w (j, glue b x y) * (f j (glue b x x s) * f j (glue b y y t))
    simp only [glue, h, h', dite_true]
  have hU x y := (congrFun₂ (gramOf_root (pull_nonneg (feature f) (hankel_nonneg hN hD))) x y).symm
  --> hU : ∀ (x y : κ × (ZMod N → Bool)), pull (feature f) (hankel L D) x y = gramOf (root (pull (feature f) (hankel L D))) x y
  generalize root (pull (feature f) (hankel L D)) = U at hU
  --> U : κ × (ZMod N → Bool) → κ × (ZMod N → Bool) → ℝ
  --> hU : ∀ (x y : κ × (ZMod N → Bool)), pull (feature f) (hankel L D) x y = gramOf U x y
  have hr' j b x y : w (j, glue b x y) = glued (r j b) (fun y => U (j, glue b y y)) x y := by
    rw [← exp_log (hw _), hr, hU]
    --> ⊢ rexp (r j b x + r j b y + gramOf U (j, glue b x x) (j, glue b y y)) = …
    rfl
  refine ⟨fun x => (e.symm x).1, fun x y h => ?_, fun s t h h' => ?_, ?_⟩
  --> x y : κ × (ZMod N → Bool);  h : (fun x => (e.symm x).1) x = (fun x => (e.symm x).1) y
  --> ⊢ seen (arc (L + 1)) x = seen (arc (L + 1)) y
  · obtain ⟨⟨⟨j, b, z⟩, x⟩, rfl⟩ := e.surjective x
    --> x : Half N L;  j : κ;  b : Bool × Bool;  z : Half N L
    --> h : (fun x => (e.symm x).1) (e ((j, b, z), x)) = (fun x => (e.symm x).1) y
    --> ⊢ seen (arc (L + 1)) (e ((j, b, z), x)) = seen (arc (L + 1)) y
    obtain ⟨⟨c, y⟩, rfl⟩ := e.surjective y
    --> c : κ × (Bool × Bool) × Half N L;  y : Half N L
    --> h : (fun x => (e.symm x).1) (e ((j, b, z), x)) = (fun x => (e.symm x).1) (e (c, y))
    --> ⊢ seen (arc (L + 1)) (e ((j, b, z), x)) = seen (arc (L + 1)) (e (c, y))
    obtain rfl : (j, b, z) = c := by simpa using h
    --> ⊢ seen (arc (L + 1)) (e ((j, b, z), x)) = seen (arc (L + 1)) (e ((j, b, z), y))
    rw [he, he]
    --> ⊢ seen (arc (L + 1)) (j, glue b z x) = seen (arc (L + 1)) (j, glue b z y)
    exact seen_eq_seen.2 ⟨rfl, fun τ h => by simp only [glue, (Nat.le_of_lt_succ h).not_gt, dite_false]⟩
  --> s t : ZMod N;  h : L < s.val;  h' : L < t.val
  --> ⊢ post w (feature f) (fun x => (e.symm x).1) (hankel L D) s t = G (s + t)
  · have : pull (feature f) (hankel L D) = gramOf fun x => U ((e.symm x).1.1, glue (e.symm x).1.2.1 (e.symm x).2 (e.symm x).2) := by
      ext x y
      --> x y : κ × (ZMod N → Bool)  ⊢ pull (feature f) (hankel L D) x y = gramOf (fun x => …) x y
      obtain ⟨⟨⟨j, b, z⟩, x⟩, rfl⟩ := e.surjective x
      --> x : Half N L;  j : κ;  b : Bool × Bool;  z : Half N L
      --> ⊢ pull (feature f) (hankel L D) (e ((j, b, z), x)) y = gramOf … (e ((j, b, z), x)) y
      obtain ⟨⟨⟨j', b', z'⟩, y⟩, rfl⟩ := e.surjective y
      --> y : Half N L;  j' : κ;  b' : Bool × Bool;  z' : Half N L
      --> ⊢ pull (feature f) (hankel L D) (e ((j, b, z), x)) (e ((j', b', z'), y)) = gramOf … (e ((j, b, z), x)) (e ((j', b', z'), y))
      refine .trans ?_ (hU _ _)
      --> ⊢ … = pull (feature f) (hankel L D) ((e.symm (e ((j, b, z), x))).1.1, glue (e.symm (e ((j, b, z), x))).1.2.1 (e.symm (e ((j, b, z), x))).2 (e.symm (e ((j, b, z), x))).2) ((e.symm (e ((j', b', z'), y))).1.1, glue (e.symm (e ((j', b', z'), y))).1.2.1 (e.symm (e ((j', b', z'), y))).2 (e.symm (e ((j', b', z'), y))).2)
      rw [e.symm_apply_apply, e.symm_apply_apply, he, he]
      --> ⊢ pull (feature f) (hankel L D) (j, glue b z x) (j', glue b' z' y) = pull (feature f) (hankel L D) (((j, b, z), x).1.1, glue ((j, b, z), x).1.2.1 ((j, b, z), x).2 ((j, b, z), x).2) (((j', b', z'), y).1.1, glue ((j', b', z'), y).1.2.1 ((j', b', z'), y).2 ((j', b', z'), y).2)
      exact form_hankel_congr (hf _ _ _ _) (hf _ _ _ _)
    refine (chan_sum _ ((mild_cross _ _).cell _) w0).trans ?_
    --> ⊢ (∑ i, chan w (pull (feature f) (hankel L D)) fun W => cross (fun x => feature f x s) (fun x => feature f x t) (cell (fun x => (e.symm x).1) i W)) = G (s + t)
    rw [this, hG' s t h h', hs']
    --> ⊢ (∑ j, ∑ b, ∑ x, chan w (gramOf fun x => U ((e.symm x).1.1, glue (e.symm x).1.2.1 (e.symm x).2 (e.symm x).2)) fun W => cross (fun x => feature f x s) (fun x => feature f x t) (cell (fun x => (e.symm x).1) (j, b, x) W)) = ∑ j, ∑ b, ∑ x, ∑ y, w (j, glue b x y) * (feature f (j, glue b x x) s * feature f (j, glue b y y) t)
    simp only [hr', ← sum_integral_cross, fun c => ((mild_cross (feature f · s) (feature f · t)).cell (fun x => (e.symm x).1) c).chan_eq
      (ι := κ × (ZMod N → Bool)) w0]
    simp only [cross, sum_cell_equiv, cmass_equiv]
    simp only [tilted, e.symm_apply_apply, dotProduct]
    simp only [he, hr']
    simp only [feature, glue.eq_1 _ _ _ s, glue.eq_1 _ _ _ t, h, h', dite_true]
  --> ⊢ … ≤ 2 * byCell (fun x => (e.symm x).1) slog w + frob (hankel L D) (hankel L G) + 4
  · have h1 : byCell (seen .univ) slog w = ∑ x, w x * log (w x) := by simp [byCell_slog, seen, cmass, cell]
    have h2 : byCell (seen ∅) slog w = ∑ j, slog fun b => ∑ x : Half N L, ∑ y, w (j, glue b x y) := by
      have (j : κ) (σ : ZMod N → Bool) : cmass (seen ∅) w (seen ∅ (j, σ)) = ∑ b, ∑ x : Half N L, ∑ y, w (j, glue b x y) := by
        rw [cmass, hs, Fintype.sum_eq_single j] <;> simp +contextual [cell, seen]
      rw [byCell_slog, hs]
      --> ⊢ ∑ j, ∑ b, ∑ x, ∑ y, w (j, glue b x y) * log (cmass (seen ∅) w (seen ∅ (j, glue b x y))) = …
      simp only [this, slog, sum_mul]
    have h3 : frob (hankel L D) (hankel L G) =
        ∑ j, ∑ b, ∑ x : Half N L, ∑ y, w (j, glue b x y) * gramOf U (j, glue b x x) (j, glue b y y) := by
      simp only [← Fintype.sum_prod_type'] at hG'
      --> hG' : ∀ (s t : ZMod N), L < s.val → L < t.val → G (s + t) = ∑ x, w (x.1, glue x.2.1 x.2.2.1 x.2.2.2) * (feature f (x.1, glue x.2.1 x.2.2.1 x.2.2.1) s * feature f (x.1, glue x.2.1 x.2.2.2 x.2.2.2) t)
      simp only [← hU, pull, of_apply, form, frob, ← Fintype.sum_prod_type']
      --> ⊢ ∑ x, hankel L D x.1 x.2 * hankel L G x.1 x.2 = ∑ x, w (x.1, glue x.2.1 x.2.2.1 x.2.2.2) * ∑ x_1, hankel L D x_1.1 x_1.2 * (feature f (x.1, glue x.2.1 x.2.2.1 x.2.2.1) x_1.1 * feature f (x.1, glue x.2.1 x.2.2.2 x.2.2.2) x_1.2)
      simp only [mul_sum]
      --> ⊢ … = ∑ x, ∑ i, w (x.1, glue x.2.1 x.2.2.1 x.2.2.2) * (hankel L D i.1 i.2 * (feature f (x.1, glue x.2.1 x.2.2.1 x.2.2.1) i.1 * feature f (x.1, glue x.2.1 x.2.2.2 x.2.2.2) i.2))
      refine .trans (sum_congr rfl fun s _ => ?_) sum_comm
      --> s : ZMod N × ZMod N;  x✝ : s ∈ univ
      --> ⊢ hankel L D s.1 s.2 * hankel L G s.1 s.2 = ∑ y, w (y.1, glue y.2.1 y.2.2.1 y.2.2.2) * (hankel L D s.1 s.2 * (feature f (y.1, glue y.2.1 y.2.2.1 y.2.2.1) s.1 * feature f (y.1, glue y.2.1 y.2.2.2 y.2.2.2) s.2))
      by_cases h : L < s.1.val ∧ L < s.2.val
      --> h : L < s.1.val ∧ L < s.2.val
      · simp only [hankel, of_apply, if_pos h, hG' _ _ h.1 h.2, mul_sum, mul_left_comm (D _)]
      --> h : ¬(L < s.1.val ∧ L < s.2.val)
      · simp [hankel, if_neg h]
    have h4 := sum_le_sum (s := univ) fun j _ => sum_le_sum (s := univ) fun b _ => glued_info (r j b) fun y => U (j, glue b y y)
    --> h4 : ∑ i, ∑ i_1, (∑ x, ∑ y, glued (r i i_1) (fun y => U (i, glue i_1 y y)) x y * log (glued (r i i_1) (fun y => U (i, glue i_1 y y)) x y) + slog fun x => ∑ y, glued (r i i_1) (fun y => U (i, glue i_1 y y)) x y) ≤ ∑ i, ∑ i_1, (2 * ∑ x, slog (glued (r i i_1) (fun y => U (i, glue i_1 y y)) x) + ∑ x, ∑ y, glued (r i i_1) (fun y => U (i, glue i_1 y y)) x y * U (i, glue i_1 x x) ⬝ᵥ U (i, glue i_1 y y))
    have h5 := sum_le_sum (s := univ) fun j _ => slog_le_sum (W := fun b => ∑ x : Half N L, ∑ y, w (j, glue b x y))
      fun b => sum_pos (fun _ _ => sum_pos (fun _ _ => hw _) univ_nonempty) univ_nonempty
    --> h5 : (∑ i, slog fun b => ∑ x, ∑ y, w (i, glue b x y)) ≤ ∑ i, ∑ x, ((∑ x_1, ∑ y, w (i, glue x x_1 y)) * log (∑ x_1, ∑ y, w (i, glue x x_1 y)) + ∑ y, ∑ x, ∑ y_1, w (i, glue y x y_1))
    rw [hs] at w1
    --> w1 : ∑ j, ∑ b, ∑ x, ∑ y, w (j, glue b x y) = 1
    rw [h1, h2, h3, hs, byCell, hs']
    --> ⊢ (∑ j, ∑ b, ∑ x, ∑ y, w (j, glue b x y) * log (w (j, glue b x y)) + ∑ j, slog fun b => ∑ x, ∑ y, w (j, glue b x y)) ≤ 2 * ∑ j, ∑ b, ∑ x, slog (cell (fun x => (e.symm x).1) (j, b, x) w) + ∑ j, ∑ b, ∑ x, ∑ y, w (j, glue b x y) * gramOf U (j, glue b x x) (j, glue b y y) + 4
    simp only [← hr', sum_add_distrib, ← mul_sum, slog, cmass_equiv, he, gramOf, of_apply, sum_const, nsmul_eq_mul, w1,
      show #(univ : Finset (Bool × Bool)) = 4 from rfl, Nat.cast_ofNat] at h4 h5 ⊢
    --> h4 : ∑ x, ∑ x_1, ∑ x_2, ∑ x_3, w (x, glue x_1 x_2 x_3) * log (w (x, glue x_1 x_2 x_3)) + ∑ x, ∑ x_1, (∑ x_2, ∑ x_3, w (x, glue x_1 x_2 x_3)) * log (∑ x_2, ∑ x_3, w (x, glue x_1 x_2 x_3)) ≤ 2 * ∑ i, ∑ i_1, ∑ x, (∑ x_1, w (i, glue i_1 x x_1)) * log (∑ x_1, w (i, glue i_1 x x_1)) + ∑ x, ∑ x_1, ∑ x_2, ∑ x_3, w (x, glue x_1 x_2 x_3) * U (x, glue x_1 x_2 x_2) ⬝ᵥ U (x, glue x_1 x_3 x_3)
    --> h5 : ∑ i, (∑ x, ∑ x_1, ∑ y, w (i, glue x x_1 y)) * log (∑ x, ∑ x_1, ∑ y, w (i, glue x x_1 y)) ≤ ∑ x, ∑ x_1, (∑ x_2, ∑ y, w (x, glue x_1 x_2 y)) * log (∑ x_2, ∑ y, w (x, glue x_1 x_2 y)) + 4 * 1
    --> ⊢ … + ∑ j, (∑ x, ∑ x_1, ∑ y, w (j, glue x x_1 y)) * log (∑ x, ∑ x_1, ∑ y, w (j, glue x x_1 y)) ≤ 2 * ∑ x, ∑ x_1, ∑ x_2, (∑ x_3, w (x, glue x_1 x_2 x_3)) * log (∑ x_3, w (x, glue x_1 x_2 x_3)) + ∑ j, ∑ b, ∑ x, ∑ y, w (j, glue b x y) * U (j, glue b x x) ⬝ᵥ U (j, glue b y y) + 4
    linarith

/-- The potential has a near-global maximum at `Q = 0`. -/
theorem undetectable (hD : CM D) (hDG : CM fun τ => D τ - G τ) (D1 : ∑ τ, D τ ≤ 1) (G1 : G 0 ≤ 1) (hw : ∀ x, 0 < w x)
    (w1 : ∑ x, w x = 1) (hs : ∀ j, Stationary fun σ => w (j, σ))
    (hG : ∀ s t, ∑ x, w x * (feature f x s * feature f x t) = G (t - s))
    (hr : ∀ j b, ∃ r : Half N L → ℝ, ∀ x y,
      log (w (j, glue b x y)) = r x + r y + pull (feature f) (hankel L D) (j, glue b x x) (j, glue b y y))
    {Λ : Type*} [Fintype Λ] [DecidableEq Λ] (ℓ : κ → Λ) {Q : Mat N} (hQ : 0 ≤ Q) :
    chan w (pull (feature f) Q) (byCell (ℓ ·.1) slog) - byCell (ℓ ·.1) slog w ≤ frob Q Q / 4 + (117 + 3 * N * G 0 ^ 2) := by
  obtain ⟨p, hp, h1, h2⟩ := exists_barrier hN hD hw w1 hG hr
  --> p : κ × (ZMod N → Bool) → κ × (Bool × Bool) × Half N L
  --> hp : Function.FactorsThrough (seen (arc (L + 1))) p
  --> h1 : ∀ (s t : ZMod N), L < s.val → L < t.val → post w (feature f) p (hankel L D) s t = G (s + t)
  --> h2 : byCell (seen Set.univ) slog w + byCell (seen ∅) slog w ≤ 2 * byCell p slog w + frob (hankel L D) (hankel L G) + 4
  have w0 : 0 ≤ w := fun x => (hw x).le
  have P := potential_paths w0 hs hG
  --> P : Potential (fun I Q => chan w (pull (feature f) Q) (byCell (seen I) slog)) (fun I => post w (feature f) (seen I)) G
  have H0 := hankel_nonneg hN hD
  --> H0 : 0 ≤ hankel L D
  have H1 := (trace_hankel_le hN hD).trans D1
  --> H1 : trace (hankel L D) ≤ 1
  have H2 : hankel L G ≤ hankel L D := sub_nonneg.1 ((hankel_nonneg hN hDG).trans_eq (by ext; /-> i✝ j✝ : ZMod N  ⊢ hankel L (fun τ => D τ - G τ) i✝ j✝ = (hankel L D - hankel L G) i✝ j✝ -/ simp [hankel, ite_sub_ite]))
  have bar k (hk : k ≤ L + 1) (v : ZMod N → ℝ) (hv : ∀ τ, ¬L < τ.val → v τ = 0) :
      form (evolve (fun I => post w (feature f) (seen I)) k) v v ≤ form (hankel L D) v v := by
    induction k generalizing v with
    --> hk : 0 ≤ L + 1  ⊢ form (evolve (fun I => post w (feature f) (seen I)) 0) v v ≤ form (hankel L D) v v
    | zero => exact form_mono H0 v
    | succ k ih =>
      --> ih : k ≤ L + 1 → ∀ (v : ZMod N → ℝ), (∀ (τ : ZMod N), ¬L < τ.val → v τ = 0) → form (evolve (fun I => post w (feature f) (seen I)) k) v v ≤ form (hankel L D) v v
      --> hk : k + 1 ≤ L + 1
      --> ⊢ form (evolve (fun I => post w (feature f) (seen I)) (k + 1)) v v ≤ form (hankel L D) v v
      have := post_mono (A := feature f) (p := seen (arc (k + 1))) (p' := p) w0 (fun x y h => seen_factors (arc_mono hk) (hp h))
        (P.evolve_nonneg k) H0 fun v hv => ih (by omega) v fun τ hτ => hv τ fun x y h =>
          feature_factors (I := arc (L + 1)) f (Nat.lt_succ_of_le (not_lt.1 hτ)) (hp h)
      --> this : post w (feature f) (seen (arc (k + 1))) (evolve (fun I => post w (feature f) (seen I)) k) ≤ post w (feature f) p (hankel L D)
      refine (form_mono this v).trans
        (le_trans (le_of_eq (sum_congr rfl fun s _ => sum_congr rfl fun t _ => ?_)) (form_mono H2 v))
      --> s : ZMod N;  x✝¹ : s ∈ univ;  t : ZMod N;  x✝ : t ∈ univ
      --> ⊢ post w (feature f) p (hankel L D) s t * (v s * v t) = hankel L G s t * (v s * v t)
      by_cases h : L < s.val; swap; /-> h : ¬L < s.val -/ simp [hv s h]
      --> h : L < s.val
      by_cases h' : L < t.val; swap; /-> h' : ¬L < t.val -/ simp [hv t h']
      --> h' : L < t.val
      rw [h1 s t h h', hankel, of_apply, if_pos ⟨h, h'⟩]
  have h3 := P.saturation hN (E := 2) (le_trans (sum_le_sum (g := fun τ : ZMod N => (if τ.val ∈ range (L + 1) then G 0 else 0) + hankel L D τ τ)
    fun τ _ => by
      --> τ : ZMod N;  x✝ : τ ∈ univ
      --> ⊢ Matrix.diag (evolve (fun I => post w (feature f) (seen I)) (L + 1)) τ ≤ (if τ.val ∈ range (L + 1) then G 0 else 0) + hankel L D τ τ
      split_ifs with h <;> rw [mem_range] at h
      --> h : τ.val < L + 1
      --> ⊢ Matrix.diag (evolve (fun I => post w (feature f) (seen I)) (L + 1)) τ ≤ G 0 + hankel L D τ τ
      · rw [Matrix.diag, evolve, P.row _ _ h, sub_self]
        --> ⊢ G 0 ≤ G 0 + hankel L D τ τ
        exact le_add_of_nonneg_right (diag_mono H0 τ)
      --> h : ¬τ.val < L + 1
      --> ⊢ Matrix.diag (evolve (fun I => post w (feature f) (seen I)) (L + 1)) τ ≤ 0 + hankel L D τ τ
      · simpa [form_eq] using bar _ le_rfl (Pi.single τ 1) fun s hs => Pi.single_eq_of_ne (by rintro rfl; omega) _) (by
      --> ⊢ ∑ i, ((if i.val ∈ range (L + 1) then G 0 else 0) + hankel L D i i) ≤ ↑L * G 0 + 2
      rw [sum_add_distrib, sum_val fun n => if n ∈ range (L + 1) then G 0 else 0, sum_ite_mem,
        inter_eq_right.2 (range_subset_range.2 (by have := NeZero.ne N; omega)), sum_const, card_range, succ_nsmul, nsmul_eq_mul]
      --> ⊢ ↑L * G 0 + G 0 + ∑ x, hankel L D x x ≤ ↑L * G 0 + 2
      change _ + (hankel L D).trace ≤ _
      --> ⊢ ↑L * G 0 + G 0 + trace (hankel L D) ≤ ↑L * G 0 + 2
      linarith)) hQ
  --> h3 : chan w (pull (feature f) Q) (byCell (seen ∅) slog) - chan w (pull (feature f) 0) (byCell (seen ∅) slog) ≤ frob Q Q / 4 + (chan w (pull (feature f) 0) (byCell (seen Set.univ) slog) + chan w (pull (feature f) 0) (byCell (seen ∅) slog) - 2 * chan w (pull (feature f) 0) (byCell (seen (arc L)) slog)) + 3 * (↑L + 1) * G 0 ^ 2 + 28 * 2 ^ 2
  have g (I : Set (ZMod N)) := gen_slog.byCell (seen (κ := κ) I)
  --> g : ∀ (I : Set (ZMod N)), Gen (byCell (seen I) slog) fun Δ => byCell (seen I) (pair Δ)
  have g' := gen_slog.byCell fun x : κ × (ZMod N → Bool) => ℓ x.1
  --> g' : Gen (byCell (fun x => ℓ x.1) slog) fun Δ => byCell (fun x => ℓ x.1) (pair Δ)
  have h4 := ((g ∅).sub g').mono w0 le_rfl (pull_nonneg (feature f) hQ) fun W hW => sub_nonneg.2
    (byCell_pair_mono hW (fun x y h => congrArg ℓ (seen_eq_seen.1 h).1) (sub_nonneg.2 (pull_nonneg _ hQ)))
  --> h4 : (chan w 0 fun W => byCell (seen ∅) slog W - byCell (fun x => ℓ x.1) slog W) ≤ chan w (pull (feature f) Q) fun W => byCell (seen ∅) slog W - byCell (fun x => ℓ x.1) slog W
  simp only [pull_zero, (g _).1.chan_sub g'.1 w0, (g _).1.chan_zero w0, g'.1.chan_zero w0] at h3 h4
  --> h3 : … - byCell (seen ∅) slog w ≤ frob Q Q / 4 + (byCell (seen Set.univ) slog w + byCell (seen ∅) slog w - 2 * byCell (seen (arc L)) slog w) + 3 * (↑L + 1) * G 0 ^ 2 + 28 * 2 ^ 2
  --> h4 : byCell (seen ∅) slog w - byCell (fun x => ℓ x.1) slog w ≤ chan w (pull (feature f) Q) (byCell (seen ∅) slog) - chan w (pull (feature f) Q) (byCell (fun x => ℓ x.1) slog)
  have h5 := byCell_slog_anti (p := seen (arc L)) (p' := p) hw fun x y h => seen_factors (arc_mono L.le_succ) (hp h)
  --> h5 : byCell p slog w ≤ byCell (seen (arc L)) slog w
  have h6 := (frob_mono H0 H2).trans ((frob_le_trace H0 H0).trans (mul_le_one₀ H1 H0.posSemidef.trace_nonneg H1))
  --> h6 : frob (hankel L D) (hankel L G) ≤ 1
  have h7 : (L + 1 : ℝ) ≤ N := by have := NeZero.ne N; norm_cast; /-> this : N ≠ 0  ⊢ L + 1 ≤ N -/ omega
  linarith [mul_le_mul_of_nonneg_right h7 (sq_nonneg (G 0))]

end

end QSK.Quantum
end

section -- Quantum.Planted
/-! Concentration, Kahane's inequality, and the transfer from a planted model to the null model. -/

namespace QSK.Quantum

noncomputable section

open MeasureTheory Real Finset Many

variable {Ω ι κ : Type*} [Fintype Ω] [Fintype ι] [Fintype κ] [Nonempty Ω] {V t : ℝ}

theorem integral_comp_injective {e : κ → ι} (he : e.Injective) {f : (κ → ℝ) → ℝ} (hf : Measurable f) :
    ∫ g, f (fun k => g (e k)) ∂gaussPi ι = ∫ g, f g ∂gaussPi κ := by
  classical
  simpa using integral_eq_of_cov (A := fun k => Pi.single (e k) 1) (B := fun k => Pi.single k 1)
    (by simp [Pi.single_apply, he.eq_iff]) hf

structure Concentrated (F : (ι → ℝ) → ℝ) (V : ℝ) : Prop where
  lin : Lin F
  le : ∀ t, ∫ g, exp (t * (F g - ∫ g, F g ∂gaussPi ι)) ∂gaussPi ι ≤ exp (2 * t ^ 2 * V)

theorem abs_dot_le {u v : ι → ℝ} (hu : u ⬝ᵥ u ≤ V) (hv : v ⬝ᵥ v ≤ V) : |u ⬝ᵥ v| ≤ V := by
  have h1 := dot_self_nonneg (u + v)
  --> h1 : 0 ≤ (u + v) ⬝ᵥ (u + v)
  have h2 := dot_self_nonneg (u - v)
  --> h2 : 0 ≤ (u - v) ⬝ᵥ (u - v)
  simp only [dotProduct_add, add_dotProduct, dotProduct_sub, sub_dotProduct, dotProduct_comm v u] at h1 h2
  --> h1 : 0 ≤ u ⬝ᵥ u + u ⬝ᵥ v + (u ⬝ᵥ v + v ⬝ᵥ v);  h2 : 0 ≤ u ⬝ᵥ u - u ⬝ᵥ v - (u ⬝ᵥ v - v ⬝ᵥ v)
  exact abs_le.2 ⟨by linarith, by linarith⟩

theorem abs_cov_lse_le (H : Ω → ℝ) {A : Ω → ι → ℝ} (h : ∀ x, A x ⬝ᵥ A x ≤ V) {m : ℝ}
    (hm : ∫ g, lse (gfield H A g) ∂gaussPi ι = m) (t : ℝ) :
    |∫ g, exp (t * (lse (gfield H A g) - m)) * (lse (gfield H A g) - m) ∂gaussPi ι| ≤
      (∫ g, exp (t * (lse (gfield H A g) - m)) ∂gaussPi ι) * (|t| * V) * 2 := by
  have V0 := (dot_self_nonneg _).trans (h (Classical.arbitrary Ω))
  --> V0 : 0 ≤ V
  have d s := hasDerivAt_gaussian (μ := gaussPi (ι ⊕ ι)) (fun s g => ((hasDerivAt_lse (hasDerivAt_gfield
    (fun s x => hasDerivAt_const s (H x)) (fun s x => hasDerivAt_smart s (A x) (A x)) s g)).sub_const m).mul_const
      (exp (t * (lse (gfield H (fun x => smart 0 (A x) (A x)) g) - m)))) (by tame) (fun c hc _ =>
    .mul (.gavg (by fun_prop) fun x => ((Lin.const 0).add (.dot (fun i =>
      ((hc.add (.const _)).cont (continuous_smart _ _ i)).comp measurable_fst) Lin.id.snd)).tame) (by fun_prop)) s
  --> d : ∀ (s : ℝ), HasDerivAt (fun s => ∫ (y : ι ⊕ ι → ℝ), (lse (gfield H (fun x => smart s (A x) (A x)) y) - m) * rexp (t * (lse (gfield H (fun x => smart 0 (A x) (A x)) y) - m)) ∂gaussPi (ι ⊕ ι)) (∫ (y : ι ⊕ ι → ℝ), (gavg (gfield H (fun x => smart s (A x) (A x)) y) fun x => 0 + smart (s + π / 2) (A x) (A x) ⬝ᵥ y) * rexp (t * (lse (gfield H (fun x => smart 0 (A x) (A x)) y) - m)) ∂gaussPi (ι ⊕ ι)) s
  have := convex_univ.norm_image_sub_le_of_norm_hasDerivWithin_le (x := π / 2) (y := 0)
    (C := (∫ g, exp (t * (lse (gfield H A g) - m)) ∂gaussPi ι) * (|t| * V)) (fun s _ => (d s).hasDerivWithinAt) (fun s _ => by
      --> s : ℝ;  x✝ : s ∈ Set.univ
      --> ⊢ ‖∫ (y : ι ⊕ ι → ℝ), (gavg (gfield H (fun x => smart s (A x) (A x)) y) fun x => 0 + smart (s + π / 2) (A x) (A x) ⬝ᵥ y) * rexp (t * (lse (gfield H (fun x => smart 0 (A x) (A x)) y) - m)) ∂gaussPi (ι ⊕ ι)‖ ≤ …
      simp only [zero_add, ← gavg_mul_const]
      --> ⊢ ‖∫ (y : ι ⊕ ι → ℝ), gavg … fun x => smart (s + π / 2) (A x) (A x) ⬝ᵥ y * … ∂gaussPi (ι ⊕ ι)‖ ≤ …
      have d g v := (((hasDerivAt_lse (H := fun r : ℝ => gfield H (fun x => smart 0 (A x) (A x)) (g + r • v)) fun y =>
        (hasDerivAt_dot_line (smart 0 (A y) (A y)) g v 0).const_add (H y)).sub_const m).const_mul t).exp
      --> d : ∀ (g v : ι ⊕ ι → ℝ), HasDerivAt (fun x => rexp (t * (lse (gfield H (fun x => smart 0 (A x) (A x)) (g + x • v)) - m))) (rexp (t * (lse (gfield H (fun x => smart 0 (A x) (A x)) (g + 0 • v)) - m)) * (t * gavg (gfield H (fun x => smart 0 (A x) (A x)) (g + 0 • v)) fun y => smart 0 (A y) (A y) ⬝ᵥ v)) 0
      rw [stein_gavg (f := fun g _ => exp (t * (lse (gfield H (fun x => smart 0 (A x) (A x)) g) - m))) _ _ _
        (fun g x => d g (smart (s + π / 2) (A x) (A x))) (by tame) (by tame),
        ← integral_smart_zero A A H (f := fun H => exp (t * (lse H - m))) (by fun_prop), ← integral_mul_const]
      refine norm_integral_le_of_norm_le (by tame) (.of_forall fun g => (abs_gavg_le ..).trans (gavg_le fun x => ?_))
      --> g : ι ⊕ ι → ℝ;  x : Ω  ⊢ (long)
      simp only [smart_dot_deriv, sub_self, mul_zero, gavg_const, zero_mul, zero_add, zero_smul, add_zero, abs_mul, abs_exp]
      --> ⊢ rexp (t * (lse (gfield H (fun x => smart 0 (A x) (A x)) g) - m)) * (|t| * |gavg (gfield H (fun x => smart 0 (A x) (A x)) g) fun y => smart 0 (A y) (A y) ⬝ᵥ smart (s + π / 2) (A x) (A x)|) ≤ rexp (t * (lse (gfield H (fun x => smart 0 (A x) (A x)) g) - m)) * (|t| * V)
      gcongr
      --> ⊢ |gavg (gfield H (fun x => smart 0 (A x) (A x)) g) fun y => smart 0 (A y) (A y) ⬝ᵥ smart (s + π / 2) (A x) (A x)| ≤ V
      refine (abs_gavg_le ..).trans (gavg_le fun y => le_trans ?_ (abs_dot_le (h y) (h x)))
      --> y : Ω  ⊢ |smart 0 (A y) (A y) ⬝ᵥ smart (s + π / 2) (A x) (A x)| ≤ |A y ⬝ᵥ A x|
      simpa [smart_dot] using mul_le_of_le_one_left (abs_nonneg _) (abs_cos_le_one _)) trivial trivial
  --> this : ‖∫ (y : ι ⊕ ι → ℝ), (lse (gfield H (fun x => smart 0 (A x) (A x)) y) - m) * rexp (t * (lse (gfield H (fun x => smart 0 (A x) (A x)) y) - m)) ∂gaussPi (ι ⊕ ι) - ∫ (y : ι ⊕ ι → ℝ), (lse (gfield H (fun x => smart (π / 2) (A x) (A x)) y) - m) * rexp (t * (lse (gfield H (fun x => smart 0 (A x) (A x)) y) - m)) ∂gaussPi (ι ⊕ ι)‖ ≤ (∫ (g : ι → ℝ), rexp (t * (lse (gfield H A g) - m)) ∂gaussPi ι) * (|t| * V) * ‖0 - π / 2‖
  refine le_trans (le_of_eq (congrArg abs ?_)) (this.trans (mul_le_mul_of_nonneg_left
    (by simpa [abs_of_pos pi_pos] using pi_div_two_le_two) (by positivity)))
  --> ⊢ … = ∫ (y : ι ⊕ ι → ℝ), (lse (gfield H (fun x => smart 0 (A x) (A x)) y) - m) * rexp (t * (lse (gfield H (fun x => smart 0 (A x) (A x)) y) - m)) ∂gaussPi (ι ⊕ ι) - ∫ (y : ι ⊕ ι → ℝ), (lse (gfield H (fun x => smart (π / 2) (A x) (A x)) y) - m) * rexp (t * (lse (gfield H (fun x => smart 0 (A x) (A x)) y) - m)) ∂gaussPi (ι ⊕ ι)
  rw [integral_smart_zero A A H (f := fun H => (lse H - m) * exp (t * (lse H - m))) (by fun_prop), integral_gaussPi_sum (by tame)]
  --> ⊢ … = ∫ (g : ι → ℝ), (lse (gfield H A g) - m) * rexp (t * (lse (gfield H A g) - m)) ∂gaussPi ι - ∫ (g : ι → ℝ), ∫ (g' : ι → ℝ), (lse (gfield H … (Sum.elim g g')) - m) * rexp (t * (lse (gfield H (fun x => smart 0 (A x) (A x)) (Sum.elim g g')) - m)) ∂gaussPi ι ∂gaussPi ι
  have : ∫ g, lse (gfield H A g) - m ∂gaussPi ι = 0 := by rw [integral_sub (by tame) (by tame)]; /-> ⊢ ∫ (a : ι → ℝ), lse (gfield H A a) ∂gaussPi ι - ∫ (a : ι → ℝ), m ∂gaussPi ι = 0 -/ simp [hm]
  unfold gfield at this ⊢
  --> this : ∫ (g : ι → ℝ), (lse fun x => H x + A x ⬝ᵥ g) - m ∂gaussPi ι = 0
  --> ⊢ ∫ (g : ι → ℝ), rexp (t * ((lse fun x => H x + A x ⬝ᵥ g) - m)) * ((lse fun x => H x + A x ⬝ᵥ g) - m) ∂gaussPi ι = ∫ (g : ι → ℝ), ((lse fun x => H x + A x ⬝ᵥ g) - m) * rexp (t * ((lse fun x => H x + A x ⬝ᵥ g) - m)) ∂gaussPi ι - ∫ (g : ι → ℝ), ∫ (g' : ι → ℝ), ((lse fun x => H x + … x ⬝ᵥ Sum.elim g g') - m) * rexp (t * ((lse fun x => H x + (fun x => smart 0 (A x) (A x)) x ⬝ᵥ Sum.elim g g') - m)) ∂gaussPi ι ∂gaussPi ι
  simp [smart, integral_mul_const, this, mul_comm (exp _)]

theorem concentrated_lse (H : Ω → ℝ) {A : Ω → ι → ℝ} (h : ∀ x, A x ⬝ᵥ A x ≤ V) :
    Concentrated (fun g => lse (gfield H A g)) V := by
  have V0 := (dot_self_nonneg _).trans (h (Classical.arbitrary Ω))
  --> V0 : 0 ≤ V
  refine ⟨by tame, fun t => ?_⟩
  --> t : ℝ
  --> ⊢ ∫ (g : ι → ℝ), rexp (t * (lse (gfield H A g) - ∫ (g : ι → ℝ), lse (gfield H A g) ∂gaussPi ι)) ∂gaussPi ι ≤ rexp (2 * t ^ 2 * V)
  generalize hm : ∫ g, lse (gfield H A g) ∂gaussPi ι = m
  --> m : ℝ;  hm : ∫ (g : ι → ℝ), lse (gfield H A g) ∂gaussPi ι = m
  --> ⊢ ∫ (g : ι → ℝ), rexp (t * (lse (gfield H A g) - m)) ∂gaussPi ι ≤ rexp (2 * t ^ 2 * V)
  have p t : 0 < ∫ g, exp (t * (lse (gfield H A g) - m)) ∂gaussPi ι := LogLin.integral_pos (by tame)
  have d s := (hasDerivAt_gaussian (fun _ g => (hasDerivAt_mul_const (lse (gfield H A g) - m)).exp)
    (by tame) (by tame) s).log (p s).ne'
  --> d : ∀ (s : ℝ), HasDerivAt (fun y => log (∫ (y_1 : ι → ℝ), rexp (y * (lse (gfield H A y_1) - m)) ∂gaussPi ι)) ((∫ (y : ι → ℝ), rexp (s * (lse (gfield H A y) - m)) * (lse (gfield H A y) - m) ∂gaussPi ι) / ∫ (y : ι → ℝ), rexp (s * (lse (gfield H A y) - m)) ∂gaussPi ι) s
  have := (convex_closedBall 0 |t|).norm_image_sub_le_of_norm_hasDerivWithin_le (x := 0) (y := t) (C := |t| * V * 2)
    (fun s _ => (d s).hasDerivWithinAt) (fun s hs => by
      --> s : ℝ;  hs : s ∈ Metric.closedBall 0 |t|
      --> ⊢ ‖(∫ (y : ι → ℝ), rexp (s * (lse (gfield H A y) - m)) * (lse (gfield H A y) - m) ∂gaussPi ι) / ∫ (y : ι → ℝ), rexp (s * (lse (gfield H A y) - m)) ∂gaussPi ι‖ ≤ |t| * V * 2
      rw [norm_div, norm_of_nonneg (p s).le, div_le_iff₀' (p s), ← mul_assoc]
      --> ⊢ ‖∫ (y : ι → ℝ), … ∂gaussPi ι‖ ≤ (∫ (g : ι → ℝ), rexp (s * (lse (gfield H A g) - m)) ∂gaussPi ι) * (|t| * V) * 2
      refine (abs_cov_lse_le H h hm s).trans ?_
      --> ⊢ … * (|s| * V) * 2 ≤ (∫ (g : ι → ℝ), rexp (s * (lse (gfield H A g) - m)) ∂gaussPi ι) * (|t| * V) * 2
      gcongr _ * (?_ * _) * _
      --> ⊢ |s| ≤ |t|
      simpa using hs) (by simp) (by simp)
  --> this : ‖log (∫ (y : ι → ℝ), rexp (t * (lse (gfield H A y) - m)) ∂gaussPi ι) - log (∫ (y : ι → ℝ), rexp (0 * (lse (gfield H A y) - m)) ∂gaussPi ι)‖ ≤ |t| * V * 2 * ‖t - 0‖
  simp only [zero_mul, exp_zero, integral_const, probReal_univ, one_smul, log_one, sub_zero, norm_eq_abs] at this
  --> this : |log (∫ (y : ι → ℝ), rexp (t * (lse (gfield H A y) - m)) ∂gaussPi ι)| ≤ |t| * V * 2 * |t|
  rw [← log_le_iff_le_exp (p t), ← sq_abs]
  --> ⊢ log (∫ (g : ι → ℝ), rexp (t * (lse (gfield H A g) - m)) ∂gaussPi ι) ≤ 2 * |t| ^ 2 * V
  linarith [(abs_le.1 this).2]

theorem exists_envelope {F : Ω → (ι → ℝ) → ℝ} (h : ∀ x, Concentrated (F x) V) (ht : 0 < t) : ∃ Z, Tame Z ∧
    ∫ g, Z g ∂gaussPi ι ≤ log (Fintype.card Ω * 2) / t + 2 * t * V ∧ ∀ x g, |F x g - ∫ g, F x g ∂gaussPi ι| ≤ Z g := by
  have h1 x := (h x).1
  --> h1 : ∀ (x : Ω), Lin (F x)
  have h2 x := (h x).2
  --> h2 : ∀ (x : Ω) (t : ℝ), ∫ (g : ι → ℝ), rexp (t * (F x g - ∫ (g : ι → ℝ), F x g ∂gaussPi ι)) ∂gaussPi ι ≤ rexp (2 * t ^ 2 * V)
  obtain ⟨m, hm⟩ : ∃ m : Ω → ℝ, ∀ x, ∫ g, F x g ∂gaussPi ι = m x := ⟨_, fun _ => rfl⟩
  simp only [hm] at h2 ⊢
  --> h2 : ∀ (x : Ω) (t : ℝ), ∫ (g : ι → ℝ), rexp (t * (F x g - m x)) ∂gaussPi ι ≤ rexp (2 * t ^ 2 * V)
  --> ⊢ ∃ Z, Tame Z ∧ … ∧ ∀ (x : Ω) (g : ι → ℝ), |F x g - m x| ≤ Z g
  refine ⟨fun g => lse (fun p : Ω × Bool => Problem.sign p.2 * t * (F p.1 g - m p.1)) / t, by tame, ?_, fun x g => ?_⟩
  --> ⊢ ∫ (g : ι → ℝ), (fun g => (lse fun p => Problem.sign p.2 * t * (F p.1 g - m p.1)) / t) g ∂gaussPi ι ≤ …
  · rw [integral_div, div_le_iff₀ ht, add_mul, div_mul_cancel₀ _ ht.ne', ← exp_le_exp, exp_add, exp_log (by positivity)]
    --> ⊢ rexp (∫ (a : ι → ℝ), lse fun p => Problem.sign p.2 * t * (F p.1 a - m p.1) ∂gaussPi ι) ≤ ↑(Fintype.card Ω) * 2 * rexp (2 * t * V * t)
    refine (exp_integral_le (by tame) (by tame)).trans ?_
    --> ⊢ ∫ (x : ι → ℝ), rexp (lse fun p => Problem.sign p.2 * t * (F p.1 x - m p.1)) ∂gaussPi ι ≤ …
    simp only [exp_lse]
    --> ⊢ ∫ (x : ι → ℝ), ∑ x_1, rexp (Problem.sign x_1.2 * t * (F x_1.1 x - m x_1.1)) ∂gaussPi ι ≤ …
    rw [integral_finsetSum _ (by tame)]
    --> ⊢ ∑ i, ∫ (a : ι → ℝ), rexp (Problem.sign i.2 * t * (F i.1 a - m i.1)) ∂gaussPi ι ≤ …
    refine (sum_le_card_nsmul _ _ (exp (2 * t * V * t)) fun p _ => (h2 _ _).trans_eq (congrArg _ ?_)).trans (by simp)
    --> p : Ω × Bool;  x✝ : p ∈ univ  ⊢ 2 * (Problem.sign p.2 * t) ^ 2 * V = 2 * t * V * t
    cases p.2 <;> simp [Problem.sign] <;> ring
  --> x : Ω;  g : ι → ℝ
  --> ⊢ |F x g - m x| ≤ (fun g => (lse fun p => Problem.sign p.2 * t * (F p.1 g - m p.1)) / t) g
  · rw [abs_le', le_div_iff₀' ht, le_div_iff₀' ht]
    --> ⊢ (t * (F x g - m x) ≤ lse …) ∧ t * -(F x g - m x) ≤ lse fun p => Problem.sign p.2 * t * (F p.1 g - m p.1)
    exact ⟨le_trans (by simp [Problem.sign]) (le_lse _ (x, true)),
      le_trans (by simp [Problem.sign, -neg_sub]) (le_lse _ (x, false))⟩

theorem kahane (H : Ω → ℝ) {A : Ω → ι → ℝ} {B : Ω → κ → ℝ} {c : ℝ} (h : ∀ x y, B x ⬝ᵥ B y ≤ A x ⬝ᵥ A y + c) :
    ∫ g, lse (gfield (fun x => H x - A x ⬝ᵥ A x / 2) A g) ∂gaussPi ι ≤
      ∫ g, lse (gfield (fun x => H x - B x ⬝ᵥ B x / 2) B g) ∂gaussPi κ + c / 2 := by
  have := le_of_smart_deriv (c := c) (hasDerivAt_integral_lse (fun s x =>
    ((((hasDerivAt_sin s).fun_mul (hasDerivAt_sin s)).mul_const ((A x ⬝ᵥ A x - B x ⬝ᵥ B x) / 2)).const_add (H x - A x ⬝ᵥ A x / 2)))
    (fun s x => hasDerivAt_smart s (A x) (B x)) (by fun_prop) (by fun_prop)) fun s hs => by
      --> s : ℝ;  hs : 0 ≤ sin s * cos s  ⊢ (long)
      refine le_trans (by simp) (integral_mono (integrable_const (sin s * cos s * -c)) (by tame) fun g => le_gavg fun x => ?_)
      --> g : ι ⊕ κ → ℝ;  x : Ω
      --> ⊢ sin s * cos s * -c ≤ (cos s * sin s + sin s * cos s) * ((A x ⬝ᵥ A x - B x ⬝ᵥ B x) / 2) + (smart s (A x) (B x) ⬝ᵥ smart (s + π / 2) (A x) (B x) - gavg (gfield (fun x => H x - A x ⬝ᵥ A x / 2 + sin s * sin s * ((A x ⬝ᵥ A x - B x ⬝ᵥ B x) / 2)) (fun x => smart s (A x) (B x)) g) fun x_1 => smart s (A x_1) (B x_1) ⬝ᵥ smart (s + π / 2) (A x) (B x))
      simp only [smart_dot_deriv, gavg_const_mul]
      --> ⊢ sin s * cos s * -c ≤ … + (sin s * cos s * (B x ⬝ᵥ B x - A x ⬝ᵥ A x) - sin s * cos s * gavg … fun x_1 => B x_1 ⬝ᵥ B x - A x_1 ⬝ᵥ A x)
      grw [gavg_le fun y => sub_le_iff_le_add'.2 (h y x)]
      --> ⊢ sin s * cos s * -c ≤ … + (… - sin s * cos s * c)
      linarith
  --> this : ∫ (g : ι ⊕ κ → ℝ), lse (gfield (fun x => H x - A x ⬝ᵥ A x / 2 + sin 0 * sin 0 * ((A x ⬝ᵥ A x - B x ⬝ᵥ B x) / 2)) (fun x => smart 0 (A x) (B x)) g) ∂gaussPi (ι ⊕ κ) ≤ ∫ (g : ι ⊕ κ → ℝ), lse (gfield (fun x => H x - A x ⬝ᵥ A x / 2 + sin (π / 2) * sin (π / 2) * ((A x ⬝ᵥ A x - B x ⬝ᵥ B x) / 2)) (fun x => smart (π / 2) (A x) (B x)) g) ∂gaussPi (ι ⊕ κ) + c / 2
  rw [integral_smart_zero _ _ _ measurable_lse, integral_smart_one _ _ _ measurable_lse, sin_zero, sin_pi_div_two] at this
  --> this : ∫ (g : ι → ℝ), lse (gfield (fun x => H x - A x ⬝ᵥ A x / 2 + 0 * 0 * ((A x ⬝ᵥ A x - B x ⬝ᵥ B x) / 2)) A g) ∂gaussPi ι ≤ ∫ (g : κ → ℝ), lse (gfield (fun x => H x - A x ⬝ᵥ A x / 2 + 1 * 1 * ((A x ⬝ᵥ A x - B x ⬝ᵥ B x) / 2)) B g) ∂gaussPi κ + c / 2
  convert this using 7 <;> ring

/-- If the model with a planted `v z` is close to the null model, the energy of the planted state is attained. -/
theorem planting {H₀ H : Ω → ℝ} {v x : Ω → ι → ℝ} {Δ b : ℝ} (ht : 0 < t) (hV : ∀ z, x z ⬝ᵥ x z ≤ V)
    (hΔ : ∀ z, ∫ g, lse (gfield (fun y => H₀ y - v y ⬝ᵥ v y / 2) v (g + v z)) ∂gaussPi ι ≤ lse H₀ + Δ)
    (hb : ∀ z, b ≤ H z - H₀ z + lse H₀ + x z ⬝ᵥ v z - v z ⬝ᵥ v z / 2) :
    b - Δ / t - 2 * t * V ≤ ∫ g, lse (gfield H x g) ∂gaussPi ι := by
  have hc := (concentrated_lse H hV).2 t
  --> hc : ∫ (g : ι → ℝ), rexp (t * (lse (gfield H x g) - ∫ (g : ι → ℝ), lse (gfield H x g) ∂gaussPi ι)) ∂gaussPi ι ≤ rexp (2 * t ^ 2 * V)
  generalize ∫ g, lse (gfield H x g) ∂gaussPi ι = m at *
  --> m : ℝ;  hc : ∫ (g : ι → ℝ), rexp (t * (lse (gfield H x g) - m)) ∂gaussPi ι ≤ rexp (2 * t ^ 2 * V)
  --> ⊢ b - Δ / t - 2 * t * V ≤ m
  set K := fun y => H₀ y - v y ⬝ᵥ v y / 2
  have key g : ∑ z, tilted (gibbs H₀) v g z * (t * (gfield H x g z - gfield K v g z + (lse H₀ - m - 2 * t * V + 1)) +
      (lse H₀ + 1) - lse (gfield K v g)) ≤ t + exp (t * (lse (gfield H x g) - m)) / exp (2 * t ^ 2 * V) := by
    have e z : tilted (gibbs H₀) v g z = exp (lse (gfield K v g) - lse H₀) * gibbs (gfield K v g) z := by
      simp only [tilted, gibbs, ← exp_add, gfield, K]
      --> ⊢ rexp (H₀ z - lse H₀ + (v z ⬝ᵥ g - v z ⬝ᵥ v z / 2)) = rexp (lse (gfield (fun y => H₀ y - v y ⬝ᵥ v y / 2) v g) - lse H₀ + (H₀ z - v z ⬝ᵥ v z / 2 + v z ⬝ᵥ g - lse (gfield (fun y => H₀ y - v y ⬝ᵥ v y / 2) v g)))
      exact congrArg _ (by ring)
    have h1 := lse_add_gavg_le (gfield K v g) fun z => gfield H x g z - gfield K v g z
    --> h1 : (lse (gfield K v g) + gavg (gfield K v g) fun z => gfield H x g z - gfield K v g z) ≤ lse fun x_1 => gfield K v g x_1 + (gfield H x g x_1 - gfield K v g x_1)
    simp only [e, mul_assoc (exp _), ← mul_sum, ← gavg.eq_1, add_sub_cancel, gavg_sub, gavg_add, gavg_const, gavg_const_mul,
      ← exp_sub] at h1 ⊢
    --> h1 : lse (gfield K v g) + (gavg (gfield K v g) (gfield H x g) - gavg (gfield K v g) (gfield K v g)) ≤ lse fun x_1 => gfield H x g x_1
    --> ⊢ rexp (lse (gfield K v g) - lse H₀) * (t * (gavg (gfield K v g) (gfield H x g) - gavg (gfield K v g) (gfield K v g) + (lse H₀ - m - 2 * t * V + 1)) + (lse H₀ + 1) - lse (gfield K v g)) ≤ t + rexp (t * (lse (gfield H x g) - m) - 2 * t ^ 2 * V)
    generalize lse (gfield K v g) = l at *
    --> l : ℝ;  e : ∀ (z : Ω), tilted (gibbs H₀) v g z = rexp (l - lse H₀) * gibbs (gfield K v g) z
    --> h1 : l + … ≤ lse fun x_1 => gfield H x g x_1  ⊢ rexp (l - lse H₀) * (… - l) ≤ …
    have h2 y : exp (l - lse H₀) * (y - (l - lse H₀) + 1) ≤ exp y := by
      grw [add_one_le_exp, ← exp_add, add_sub_cancel]
    linarith [h2 (t * (lse (gfield H x g) - m) - 2 * t ^ 2 * V), mul_le_mul_of_nonneg_left ((h2 0).trans_eq exp_zero) ht.le,
      mul_le_mul_of_nonneg_left h1 (mul_pos ht (exp_pos (l - lse H₀))).le]
  have h1 := integral_mono (μ := gaussPi ι) (by tame) (by tame) key
  --> h1 : ∫ (x_1 : ι → ℝ), ∑ z, tilted (gibbs H₀) v x_1 z * (t * (gfield H x x_1 z - gfield K v x_1 z + (lse H₀ - m - 2 * t * V + 1)) + (lse H₀ + 1) - lse (gfield K v x_1)) ∂gaussPi ι ≤ ∫ (x_1 : ι → ℝ), t + rexp (t * (lse (gfield H x x_1) - m)) / rexp (2 * t ^ 2 * V) ∂gaussPi ι
  rw [integral_sum_tilted _ _ (by tame), integral_add (by tame) (by tame), integral_div, ← gavg] at h1
  --> h1 : (gavg H₀ fun x_1 => ∫ (g : ι → ℝ), t * (gfield H x (g + v x_1) x_1 - gfield K v (g + v x_1) x_1 + (lse H₀ - m - 2 * t * V + 1)) + (lse H₀ + 1) - lse (gfield K v (g + v x_1)) ∂gaussPi ι) ≤ ∫ (a : ι → ℝ), t ∂gaussPi ι + (∫ (a : ι → ℝ), rexp (t * (lse (gfield H x a) - m)) ∂gaussPi ι) / rexp (2 * t ^ 2 * V)
  have h2 := (le_gavg (c := t * (b - m - 2 * t * V + 1) + 1 - Δ) fun z => by
    --> z : Ω
    --> ⊢ t * (b - m - 2 * t * V + 1) + 1 - Δ ≤ ∫ (g : ι → ℝ), t * (gfield H x (g + v z) z - gfield K v (g + v z) z + (lse H₀ - m - 2 * t * V + 1)) + (lse H₀ + 1) - lse (gfield K v (g + v z)) ∂gaussPi ι
    rw [integral_sub (by tame) (by tame), integral_add (by tame) (by tame), integral_const_mul,
      integral_add (by tame) (by tame), integral_sub (by tame) (by tame)]
    --> ⊢ t * (b - m - 2 * t * V + 1) + 1 - Δ ≤ t * (∫ (a : ι → ℝ), gfield H x (a + v z) z ∂gaussPi ι - ∫ (a : ι → ℝ), gfield K v (a + v z) z ∂gaussPi ι + ∫ (a : ι → ℝ), lse H₀ - m - 2 * t * V + 1 ∂gaussPi ι) + ∫ (a : ι → ℝ), lse H₀ + 1 ∂gaussPi ι - ∫ (a : ι → ℝ), lse (gfield K v (a + v z)) ∂gaussPi ι
    have e H (x : Ω → ι → ℝ) : ∫ g, gfield H x (g + v z) z ∂gaussPi ι = H z + x z ⬝ᵥ v z := by
      simp only [gfield, dotProduct_add, add_left_comm (H z)]
      --> ⊢ ∫ (g : ι → ℝ), x z ⬝ᵥ g + (H z + x z ⬝ᵥ v z) ∂gaussPi ι = H z + x z ⬝ᵥ v z
      rw [integral_add (by tame) (by tame), integral_dot]
      --> ⊢ 0 + ∫ (a : ι → ℝ), H z + x z ⬝ᵥ v z ∂gaussPi ι = H z + x z ⬝ᵥ v z
      simp
    grw [hΔ z, hb z]
    --> ⊢ t * (H z - H₀ z + lse H₀ + x z ⬝ᵥ v z - v z ⬝ᵥ v z / 2 - m - 2 * t * V + 1) + 1 - Δ ≤ … - (lse H₀ + Δ)
    simp only [e, integral_const, probReal_univ, one_smul, K]
    --> ⊢ … ≤ t * (H z + x z ⬝ᵥ v z - (H₀ z - v z ⬝ᵥ v z / 2 + v z ⬝ᵥ v z) + (lse H₀ - m - 2 * t * V + 1)) + (lse H₀ + 1) - (lse H₀ + Δ)
    linarith).trans h1
  --> h2 : t * (b - m - 2 * t * V + 1) + 1 - Δ ≤ ∫ (a : ι → ℝ), t ∂gaussPi ι + (∫ (a : ι → ℝ), rexp (t * (lse (gfield H x a) - m)) ∂gaussPi ι) / rexp (2 * t ^ 2 * V)
  rw [integral_const, probReal_univ, one_smul] at h2
  --> h2 : t * (b - m - 2 * t * V + 1) + 1 - Δ ≤ t + …
  exact le_of_mul_le_mul_left (by linarith [(div_le_one (exp_pos _)).2 hc, mul_div_cancel₀ Δ ht.ne']) ht

end

end QSK.Quantum
end

section -- Quantum.Overlap
/-! The replica-symmetric upper bound for a planted model, through the Franz–Parisi potential. -/

namespace QSK.Quantum

noncomputable section

open MeasureTheory Real Finset Many Matrix Filter Topology
open scoped MatrixOrder

variable {Ω ι Λ d : Type*} [Fintype Ω] [Fintype ι] [Fintype Λ] [Fintype d] [DecidableEq Λ] {n : ℕ} [NeZero n]
  {w : Ω → ℝ} {ℓ : Ω → Λ}

theorem exists_balanced (R : Matrix d d ℝ) : ∃ U V : d → d → ℝ, (∀ s t, R s t = U s ⬝ᵥ V t) ∧
    frob (gramOf U) (gramOf U) = frob R R ∧ frob (gramOf V) (gramOf V) = frob R R := by
  classical
  have h := isHermitian_conjTranspose_mul_self R
  --> h : (Rᴴ * R).IsHermitian
  obtain ⟨O, e, h1, h2⟩ : ∃ (O : Matrix d d ℝ) (e : d → ℝ), Oᵀ * O = 1 ∧ (R * O)ᵀ * (R * O) = diagonal e :=
    ⟨h.eigenvectorUnitary, h.eigenvalues, h.eigenvectorUnitary.2.1, by
      --> ⊢ (R * ↑h.eigenvectorUnitary)ᵀ * (R * ↑h.eigenvectorUnitary) = diagonal h.eigenvalues
      simpa [mul_assoc, star_eq_conjTranspose] using h.conjStarAlgAut_star_eigenvectorUnitary⟩
  have h3 : R = R * O * Oᵀ := by rw [mul_assoc, mul_eq_one_comm.1 h1, mul_one]
  have h4 : frob R R = ∑ k, e k := by
    rw [← trace_diagonal, ← h2, trace_mul_comm, transpose_mul, ← mul_assoc, ← h3]
    --> ⊢ frob R R = (R * Rᵀ).trace
    rfl
  generalize R * O = M at *
  --> M : Matrix d d ℝ;  h2 : Mᵀ * M = diagonal e;  h3 : R = M * Oᵀ
  have h5 k : (M · k) ⬝ᵥ (M · k) = e k := (congrFun₂ h2 k k).trans (by simp)
  obtain ⟨c, hc⟩ : ∃ c : d → ℝ, ∀ k, e k = (c k ^ 2) ^ 2 :=
    ⟨fun k => √√(e k), fun k => by simp [h5 k ▸ dot_self_nonneg _]⟩
  have key (M : Matrix d d ℝ) (e c : d → ℝ) (h : Mᵀ * M = diagonal e) :
      frob (gramOf fun s k => c k * M s k) (gramOf fun s k => c k * M s k) = ∑ k, (c k * c k * e k) ^ 2 := by
    have (k l : d) : (c k * M · k) ⬝ᵥ (c l * M · l) = c k * c l * diagonal e k l := by
      simp only [← h, Matrix.mul_apply, dotProduct, mul_sum, transpose_apply, mul_mul_mul_comm]
    simp [frob_gramOf, form_gramOf, this, diagonal_apply, sq]
  refine ⟨fun s k => (c k)⁻¹ * M s k, fun s k => c k * O s k, fun s t => (congrFun₂ h3 s t).trans (sum_congr rfl fun k _ => ?_), ?_, ?_⟩
  --> s t k : d;  x✝ : k ∈ univ
  --> ⊢ (fun j => M s j) k * (fun j => Oᵀ j t) k = (fun s k => (c k)⁻¹ * M s k) s k * (fun s k => c k * O s k) t k
  · by_cases h : c k = 0
    --> h : c k = 0
    · simp [congrFun (dotProduct_self_eq_zero.1 ((h5 k).trans (by simp [hc, h]))) s]
    --> h : ¬c k = 0
    · simp [mul_mul_mul_comm _ _ (c k), h]
  --> ⊢ frob (gramOf fun s k => (c k)⁻¹ * M s k) (gramOf fun s k => (c k)⁻¹ * M s k) = frob R R
  · rw [key M e _ h2, h4]
    --> ⊢ ∑ k, ((c k)⁻¹ * (c k)⁻¹ * e k) ^ 2 = ∑ k, e k
    exact sum_congr rfl fun k _ => by rw [hc]; /-> k : d;  x✝ : k ∈ univ  ⊢ ((c k)⁻¹ * (c k)⁻¹ * (c k ^ 2) ^ 2) ^ 2 = (c k ^ 2) ^ 2 -/ field_simp
  --> ⊢ frob (gramOf fun s k => c k * O s k) (gramOf fun s k => c k * O s k) = frob R R
  · rw [key O 1 c h1, h4]
    --> ⊢ ∑ k, (c k * c k * 1 k) ^ 2 = ∑ k, e k
    simp [hc, sq]

def pairVec (Y : Fin n → d → ℝ) : Fin n × Fin n → ℝ := ∑ s, skVec (Y · s)

def ovl (Y Y' : Fin n → d → ℝ) : Matrix d d ℝ := .of fun s t => (∑ i, Y i s * Y' i t) / n

theorem pairVec_dot (Y Y' : Fin n → d → ℝ) :
    pairVec Y ⬝ᵥ pairVec Y' = (n * frob (ovl Y Y') (ovl Y Y') - (∑ i, Y i ⬝ᵥ Y i * Y' i ⬝ᵥ Y' i) / n) / 2 := by
  have : ∑ i, Y i ⬝ᵥ Y i * Y' i ⬝ᵥ Y' i = ∑ s, ∑ t, ∑ i, (Y i s * Y' i t) ^ 2 := by
    simp only [dotProduct, sum_mul_sum, ← sq, mul_pow]
    --> ⊢ ∑ x, ∑ i, ∑ j, Y x i ^ 2 * Y' x j ^ 2 = ∑ x, ∑ x_1, ∑ x_2, Y x_2 x ^ 2 * Y' x_2 x_1 ^ 2
    exact sum_comm.trans (sum_congr rfl fun _ _ => sum_comm)
  rw [pairVec, sum_dotProduct]
  --> ⊢ ∑ i, (skVec fun x => Y x i) ⬝ᵥ pairVec Y' = …
  simp only [this, pairVec, dotProduct_sum, skVec_dot, frob, mul_sum, sum_div (univ : Finset d), ← sum_sub_distrib]
  --> ⊢ ∑ i, ∑ x, (((fun x => Y x i) ⬝ᵥ fun x_1 => Y' x_1 x) ^ 2 - ∑ i_1, (Y i_1 i * Y' i_1 x) ^ 2) / (2 * ↑n) = ∑ x, ∑ i, (↑n * (ovl Y Y' x i * ovl Y Y' x i) - (∑ i_1, (Y i_1 x * Y' i_1 i) ^ 2) / ↑n) / 2
  refine sum_congr rfl fun s _ => sum_congr rfl fun t _ => ?_
  --> s : d;  x✝¹ : s ∈ univ;  t : d;  x✝ : t ∈ univ
  --> ⊢ (((fun x => Y x s) ⬝ᵥ fun x => Y' x t) ^ 2 - ∑ i, (Y i s * Y' i t) ^ 2) / (2 * ↑n) = (↑n * (ovl Y Y' s t * ovl Y Y' s t) - (∑ i, (Y i s * Y' i t) ^ 2) / ↑n) / 2
  have := NeZero.ne n
  --> this : n ≠ 0
  simp only [ovl, of_apply, dotProduct]
  --> ⊢ ((∑ x, Y x s * Y' x t) ^ 2 - ∑ i, (Y i s * Y' i t) ^ 2) / (2 * ↑n) = (↑n * ((∑ x, Y x s * Y' x t) / ↑n * ((∑ x, Y x s * Y' x t) / ↑n)) - (∑ i, (Y i s * Y' i t) ^ 2) / ↑n) / 2
  field_simp

theorem sum_dot_eq_frob {R : Matrix d d ℝ} {U V : d → d → ℝ} (h : ∀ s t, R s t = U s ⬝ᵥ V t) (Y Y' : Fin n → d → ℝ) :
    ∑ i, ∑ k, Y i ⬝ᵥ (U · k) * Y' i ⬝ᵥ (V · k) = n * frob R (ovl Y Y') := by
  simp only [frob, ovl, of_apply, ← mul_div_assoc, ← sum_div]
  --> ⊢ … = (↑n * ∑ i, ∑ i_1, R i i_1 * ∑ i_2, Y i_2 i * Y' i_2 i_1) / ↑n
  rw [mul_div_cancel_left₀ _ (NeZero.ne _), sum_comm]
  --> ⊢ (∑ y, ∑ x, (Y x ⬝ᵥ fun x => U x y) * Y' x ⬝ᵥ fun x => V x y) = …
  simp only [h, dotProduct, sum_mul_sum]
  --> ⊢ ∑ x, ∑ x_1, ∑ i, ∑ j, Y x_1 i * U i x * (Y' x_1 j * V j x) = ∑ x, ∑ x_1, ∑ i, ∑ j, U x i * V x_1 i * (Y j x * Y' j x_1)
  rw [← Fintype.sum_prod_type', sum_comm]
  --> ⊢ ∑ y, ∑ x, ∑ j, Y x.2 y * U y x.1 * (Y' x.2 j * V j x.1) = …
  exact sum_congr rfl fun _ _ => sum_comm.trans (sum_congr rfl fun _ _ =>
    (Fintype.sum_prod_type _).trans (sum_congr rfl fun _ _ => sum_congr rfl fun _ _ => by ring))

theorem abs_sum_div_le {f : Fin n → ℝ} {C : ℝ} (h : ∀ i, |f i| ≤ C) : |(∑ i, f i) / n| ≤ C := by
  grw [abs_div, abs_sum_le_sum_abs, sum_le_sum fun i _ => h i]
  --> ⊢ (∑ i, C) / |↑n| ≤ C
  simp [NeZero.ne]

theorem exists_net (A : Ω → d → ℝ) {ε : ℝ} (hε : 0 < ε) : ∃ C > 0, ∃ Θ : Finset (Matrix d d ℝ),
    ∀ (n : ℕ) [NeZero n] (x y : Fin n → Ω), letI R := ovl (A ∘ x) (A ∘ y)
      frob R R ≤ C ∧ ∃ R₀ ∈ Θ, frob (R₀ - R) (R₀ - R) < ε := by
  obtain ⟨B, hB⟩ := Finite.exists_le fun p : (Ω × d) × Ω × d => |A p.1.1 p.1.2 * A p.2.1 p.2.2|
  --> B : ℝ;  hB : ∀ (i : (Ω × d) × Ω × d), |A i.1.1 i.1.2 * A i.2.1 i.2.2| ≤ B
  have hK : IsCompact ((Set.Icc (-B) B).matrix : Set (Matrix d d ℝ)) := isCompact_Icc.matrix
  have hc : Continuous fun R : Matrix d d ℝ => frob R R := by unfold frob; /-> ⊢ Continuous fun R => ∑ x, ∑ y, R x y * R x y -/ fun_prop
  obtain ⟨C, hC⟩ := hK.bddAbove_image hc.continuousOn
  --> C : ℝ;  hC : C ∈ upperBounds ((fun R => frob R R) '' (Set.Icc (-B) B).matrix)
  obtain ⟨Θ, hΘ⟩ := hK.elim_finite_subcover (fun R₀ => {R | frob (R₀ - R) (R₀ - R) < ε})
    (fun _ => isOpen_lt (hc.comp (continuous_sub_left _)) continuous_const) fun R _ => Set.mem_iUnion.2 ⟨R, by simpa [zero_frob]⟩
  --> Θ : Finset (Matrix d d ℝ);  hΘ : (Set.Icc (-B) B).matrix ⊆ ⋃ i ∈ Θ, {R | frob (i - R) (i - R) < ε}
  refine ⟨max C 1, by positivity, Θ, fun n _ x y => ?_⟩
  --> n : ℕ;  x✝ : NeZero n;  x y : Fin n → Ω  ⊢ … ≤ max C 1 ∧ …
  have : ovl (A ∘ x) (A ∘ y) ∈ (Set.Icc (-B) B).matrix := fun s t => abs_le.1 (abs_sum_div_le fun i => hB ((x i, s), y i, t))
  exact ⟨le_max_of_le_left (hC ⟨_, this, rfl⟩), by simpa using hΘ this⟩

theorem lse_le_of_cover [Nonempty Ω] {H : Ω → ℝ} {K : ι → Ω → ℝ} (h : ∀ x, ∃ j, H x ≤ K j x - lse (K j)) :
    lse H ≤ log (Fintype.card ι) := by
  refine log_le_log (sum_exp_pos H) ((sum_le_sum (g := fun x => ∑ j, gibbs (K j) x) fun x _ => ?_).trans_eq
    (sum_comm.trans (by simp [sum_gibbs])))
  --> x : Ω;  x✝ : x ∈ univ  ⊢ rexp (H x) ≤ ∑ j, gibbs (K j) x
  obtain ⟨j, hj⟩ := h x
  --> j : ι;  hj : H x ≤ K j x - lse (K j)
  exact (exp_le_exp.2 hj).trans (single_le_sum (fun j _ => (gibbs_pos (K j) x).le) (mem_univ j))

def emp (x : Fin n → Λ) (c : Λ) : ℝ := (∑ i, if x i = c then 1 else 0) / n

theorem sum_eq_emp (x : Fin n → Λ) (f : Λ → ℝ) : ∑ i, f (x i) = n * ∑ c, emp x c * f c := by
  simp only [mul_sum, emp, ← mul_assoc, mul_div_cancel₀ _ (NeZero.ne (n : ℝ)), sum_mul]
  --> ⊢ ∑ i, f (x i) = ∑ x_1, ∑ i, (if x i = x_1 then 1 else 0) * f x_1
  rw [sum_comm]
  --> ⊢ ∑ i, f (x i) = ∑ y, ∑ x_1, (if x y = x_1 then 1 else 0) * f x_1
  simp

/-- The log-likelihood of the channel `U` when the observation is `v` plus noise. -/
def mismatch (w : Ω → ℝ) (ℓ : Ω → Λ) (U : Ω → ι → ℝ) (v : ι → ℝ) (c : Λ) : ℝ :=
  ∫ g, log (cmass ℓ (tilted w U (g + v)) c) ∂gaussPi ι

theorem tame_log_cmass (hw : ∀ x, 0 < w x) (U : Ω → ι → ℝ) (c : Λ) : Tame fun g => log (cmass ℓ (tilted w U g) c) :=
  (Mild.log.cell ℓ c).tilted (fun x => (hw x).le) U

theorem sum_mismatch_le (hw : ∀ x, 0 < w x) (U V : Ω → ι → ℝ) :
    ∑ x, w x * mismatch w ℓ U (V x) (ℓ x) ≤ chan w (gramOf V) (byCell ℓ slog) := by
  have w0 : 0 ≤ w := fun x => (hw x).le
  have m := gen_slog.1.byCell ℓ
  --> m : Mild (byCell ℓ slog)
  have t := (m.tilted w0 V).integrable (μ := gaussPi ι)
  --> t : Integrable (fun g => byCell ℓ slog (tilted w V g)) (gaussPi ι)
  rw [m.chan_eq w0]
  --> ⊢ ∑ x, w x * mismatch w ℓ U (V x) (ℓ x) ≤ ∫ (g : ι → ℝ), byCell ℓ slog (tilted w V g) ∂gaussPi ι
  refine (integral_sum_tilted w V fun x => tame_log_cmass hw U (ℓ x)).ge.trans ((integral_mono
    (Tame.sum _ fun x => (tame_tilted ..).mul (tame_log_cmass hw ..)).integrable
    (t.fun_add (g := fun g => ∑ x, (tilted w U g x - tilted w V g x)) (by tame)) fun g => ?_).trans_eq ?_)
  --> g : ι → ℝ
  --> ⊢ ∑ i, tilted w V g i * log (cmass ℓ (tilted w U g) (ℓ i)) ≤ byCell ℓ slog (tilted w V g) + ∑ x, (tilted w U g x - tilted w V g x)
  · have e W : ∑ x, W x = ∑ c, cmass ℓ W c := by simpa using (sum_cmass_mul ℓ W 1).symm
    simp only [sum_sub_distrib, e (tilted _ _ _)]
    --> ⊢ … ≤ byCell ℓ slog (tilted w V g) + (∑ c, cmass ℓ (tilted w U g) c - ∑ c, cmass ℓ (tilted w V g) c)
    rw [← sum_sub_distrib, byCell, ← sum_cmass_mul ℓ _ fun c => log (cmass ℓ _ c)]
    --> ⊢ ∑ c, cmass ℓ (tilted w V g) c * log (cmass ℓ (tilted w U g) c) ≤ ∑ c, slog (cell ℓ c (tilted w V g)) + ∑ x, (cmass ℓ (tilted w U g) x - cmass ℓ (tilted w V g) x)
    refine le_trans ?_ sum_add_distrib.le
    --> ⊢ … ≤ ∑ x, (slog (cell ℓ x (tilted w V g)) + …)
    refine sum_le_sum (N := ℝ) fun c _ => ?_
    --> c : Λ;  x✝ : c ∈ univ
    --> ⊢ … ≤ slog (cell ℓ c (tilted w V g)) + (cmass ℓ (tilted w U g) c - cmass ℓ (tilted w V g) c)
    by_cases! h : ∀ x, ℓ x ≠ c
    --> h : ∀ (x : Ω), ℓ x ≠ c
    · simp [slog, cmass, cell, h]
    --> h : ∃ x, ℓ x = c
    obtain ⟨x, rfl⟩ := h
    --> x : Ω;  x✝ : ℓ x ∈ univ
    --> ⊢ cmass ℓ (tilted w V g) (ℓ x) * log (cmass ℓ (tilted w U g) (ℓ x)) ≤ slog (cell ℓ (ℓ x) (tilted w V g)) + (cmass ℓ (tilted w U g) (ℓ x) - cmass ℓ (tilted w V g) (ℓ x))
    have p (U : Ω → ι → ℝ) := (mul_pos (hw x) (exp_pos _)).trans_le (le_cmass ℓ (tilted_nonneg w0 U g) x)
    --> p : ∀ (U : Ω → ι → ℝ), 0 < cmass ℓ (tilted w U g) (ℓ x)
    have := log_le_sub_one_of_pos (div_pos (p U) (p V))
    --> this : log (cmass ℓ (tilted w U g) (ℓ x) / cmass ℓ (tilted w V g) (ℓ x)) ≤ cmass ℓ (tilted w U g) (ℓ x) / cmass ℓ (tilted w V g) (ℓ x) - 1
    rw [log_div (p U).ne' (p V).ne', le_sub_iff_add_le, le_div_iff₀ (p V)] at this
    --> this : (log (cmass ℓ (tilted w U g) (ℓ x)) - log (cmass ℓ (tilted w V g) (ℓ x)) + 1) * cmass ℓ (tilted w V g) (ℓ x) ≤ cmass ℓ (tilted w U g) (ℓ x)
    rw [slog, ← cmass]
    --> ⊢ … ≤ cmass ℓ (tilted w V g) (ℓ x) * log (cmass ℓ (tilted w V g) (ℓ x)) + …
    linarith
  --> ⊢ ∫ (x : ι → ℝ), byCell ℓ slog (tilted w V x) + ∑ x_1, (tilted w U x x_1 - tilted w V x x_1) ∂gaussPi ι = …
  · rw [integral_add t (by tame), integral_finsetSum _ (by tame), sum_eq_zero fun x _ => ?_, add_zero]
    --> x : Ω;  x✝ : x ∈ univ  ⊢ ∫ (a : ι → ℝ), tilted w U a x - tilted w V a x ∂gaussPi ι = 0
    rw [integral_sub (by tame) (by tame), integral_tilted, integral_tilted, sub_self]

theorem integral_lse_product_le (hw : ∀ x, 0 < w x) (U : Ω → ι → ℝ) (v : Fin n → ι → ℝ) {S : Finset (Fin n → Ω)} [Nonempty S]
    {k : Fin n → Λ} (hS : ∀ x ∈ S, ∀ i, ℓ (x i) = k i) : letI B (x : S) (p : Fin n × ι) := U (x.1 p.1) p.2
    ∫ g, lse (gfield (fun x : S => ∑ i, log (w (x.1 i)) + ∑ i, U (x.1 i) ⬝ᵥ v i - B x ⬝ᵥ B x / 2) B g) ∂gaussPi _ ≤
      ∑ i, mismatch w ℓ U (v i) (k i) := by
  have t i := (tame_log_cmass (ℓ := ℓ) hw U (k i)).comp (Lin.id.add (.const (v i)))
  --> t : ∀ (i : Fin n), Tame fun x => log (cmass ℓ (tilted w U (x + v i)) (k i))
  have t' i := (t i).comp (f := fun (g : Fin n × ι → ℝ) j => g (i, j)) (by fun_prop)
  --> t' : ∀ (i : Fin n), Tame fun x => log (cmass ℓ (tilted w U ((fun j => x (i, j)) + v i)) (k i))
  refine (integral_mono (by tame) (Tame.sum univ t').integrable fun g => ?_).trans_eq
    ((integral_finsetSum _ fun i _ => (t' i).integrable).trans
      (sum_congr rfl fun i _ => integral_comp_injective (Prod.mk_right_injective i) (t i).1))
  --> g : Fin n × ι → ℝ  ⊢ … ≤ ∑ i, log (cmass ℓ (tilted w U ((fun j => g (i, j)) + v i)) (k i))
  have w0 i := tilted_nonneg (fun x => (hw x).le) U ((fun j => g (i, j)) + v i)
  --> w0 : ∀ (i : Fin n), 0 ≤ tilted w U ((fun j => g (i, j)) + v i)
  obtain ⟨x, hx⟩ := id ‹Nonempty S›
  --> x : Fin n → Ω;  hx : x ∈ S
  have p i := hS x hx i ▸ (mul_pos (hw _) (exp_pos _)).trans_le (le_cmass ℓ (w0 i) (x i))
  --> p : ∀ (i : Fin n), 0 < cmass ℓ (tilted w U ((fun j => g (i, j)) + v i)) (k i)
  rw [← exp_le_exp, exp_lse, exp_sum]
  --> ⊢ ∑ x, rexp (gfield … (fun x p => U (↑x p.1) p.2) g x) ≤ ∏ x, rexp (log (cmass ℓ (tilted w U ((fun j => g (x, j)) + v x)) (k x)))
  simp only [exp_log (p _)]
  --> ⊢ ∑ x, rexp (gfield (fun x => … - ((fun p => U (↑x p.1) p.2) ⬝ᵥ fun p => U (↑x p.1) p.2) / 2) (fun x p => U (↑x p.1) p.2) g x) ≤ ∏ x, cmass ℓ … (k x)
  simp only [cmass, Fintype.prod_sum]
  --> ⊢ … ≤ ∑ x, ∏ i, cell ℓ (k i) (tilted w U ((fun j => g (i, j)) + v i)) (x i)
  refine le_trans ?_ (sum_le_univ_sum_of_nonneg (s := S) fun x => prod_nonneg fun i _ => cell_nonneg _ _ (w0 i) _)
  --> ⊢ … ≤ ∑ x ∈ S, …
  rw [← sum_coe_sort S]
  --> ⊢ … ≤ ∑ i, ∏ i_1, cell ℓ (k i_1) (tilted w U ((fun j => g (i_1, j)) + v i_1)) (↑i i_1)
  refine sum_le_sum fun x _ => le_of_eq ?_
  --> hx : x✝¹ ∈ S;  x : ↥S;  x✝ : x ∈ univ
  --> ⊢ … = ∏ i, cell ℓ (k i) (tilted w U ((fun j => g (i, j)) + v i)) (↑x i)
  simp only [gfield, dotProduct, Fintype.sum_prod_type, sum_div (univ : Finset (Fin n))]
  --> ⊢ rexp (∑ i, log (w (↑x i)) + ∑ i, ∑ i_1, U (↑x i) i_1 * v i i_1 - ∑ i, (∑ x_1, U (↑x i) x_1 * U (↑x i) x_1) / 2 + ∑ x_1, ∑ x_2, U (↑x x_1) x_2 * g (x_1, x_2)) = …
  rw [← sum_add_distrib, ← sum_sub_distrib, ← sum_add_distrib, exp_sum]
  --> ⊢ ∏ x_1, rexp (log (w (↑x x_1)) + ∑ i, U (↑x x_1) i * v x_1 i - (∑ x_2, U (↑x x_1) x_2 * U (↑x x_1) x_2) / 2 + …) = …
  refine prod_congr rfl fun i _ => ?_
  --> hx : x✝² ∈ S;  i : Fin n;  x✝ : i ∈ univ
  --> ⊢ rexp (log (w (↑x i)) + ∑ i_1, U (↑x i) i_1 * v i i_1 - (∑ x_1, U (↑x i) x_1 * U (↑x i) x_1) / 2 + ∑ x_1, U (↑x i) x_1 * g (i, x_1)) = …
  simp only [cell, if_pos (hS x x.2 i), tilted, dotProduct_add, exp_add, exp_sub, exp_log (hw _)]
  --> ⊢ w (↑x i) * rexp (∑ i_1, U (↑x i) i_1 * v i i_1) / rexp (… / 2) * rexp (∑ x_1, U (↑x i) x_1 * g (i, x_1)) = w (↑x i) * (rexp (U (↑x i) ⬝ᵥ fun j => g (i, j)) * rexp (U (↑x i) ⬝ᵥ v i) / rexp (U (↑x i) ⬝ᵥ U (↑x i) / 2))
  unfold dotProduct
  --> ⊢ … = w (↑x i) * (rexp (∑ i_1, U (↑x i) i_1 * (fun j => g (i, j)) i_1) * rexp (∑ i_1, U (↑x i) i_1 * v i i_1) / rexp ((∑ i_1, U (↑x i) i_1 * U (↑x i) i_1) / 2))
  ring

theorem franz_parisi [DecidableEq Ω] (hw : ∀ x, 0 < w x) {A : Ω → d → ℝ} {δ ε : ℝ}
    (hδ : ∀ Q, 0 ≤ Q → chan w (pull A Q) (byCell ℓ slog) ≤ frob Q Q / 4 + δ) (hε : 0 < ε) :
    ∃ C, ∀ᶠ e in 𝓝 w, ∀ (n : ℕ) [NeZero n] (S : Finset (Fin n → Ω)) (z : S), emp z.1 = e → (∀ x ∈ S, ∀ i, ℓ (x i) = ℓ (z.1 i)) →
      letI v (x : S) := pairVec (A ∘ x.1)
      ∫ J, lse (gfield (fun x : S => ∑ i, log (w (x.1 i)) - v x ⬝ᵥ v x / 2) v (J + v z)) ∂gaussPi _ ≤ n * (δ + 3 * ε) + C := by
  obtain ⟨C, C0, Θ, hΘ⟩ := exists_net A hε
  --> C : ℝ;  C0 : C > 0;  Θ : Finset (Matrix d d ℝ)
  --> hΘ : ∀ (n : ℕ) [NeZero n] (x y : Fin n → Ω), frob (ovl (A ∘ x) (A ∘ y)) (ovl (A ∘ x) (A ∘ y)) ≤ C ∧ ∃ R₀ ∈ Θ, frob (R₀ - ovl (A ∘ x) (A ∘ y)) (R₀ - ovl (A ∘ x) (A ∘ y)) < ε
  obtain ⟨B, hB⟩ := Finite.exists_le fun p : Ω × Ω => |A p.1 ⬝ᵥ A p.1 * A p.2 ⬝ᵥ A p.2|
  --> B : ℝ;  hB : ∀ (i : Ω × Ω), |A i.1 ⬝ᵥ A i.1 * A i.2 ⬝ᵥ A i.2| ≤ B
  choose U V hR hU hV using exists_balanced (d := d)
  --> U V : Matrix d d ℝ → d → d → ℝ;  hR : ∀ (R : Matrix d d ℝ) (s t : d), R s t = U R s ⬝ᵥ V R t
  --> hU : ∀ (R : Matrix d d ℝ), frob (gramOf (U R)) (gramOf (U R)) = frob R R
  --> hV : ∀ (R : Matrix d d ℝ), frob (gramOf (V R)) (gramOf (V R)) = frob R R
  let ψ R x := mismatch w ℓ (fun x k => A x ⬝ᵥ (U R · k)) (fun k => A x ⬝ᵥ (V R · k)) (ℓ x)
  have (R) (_ : R ∈ Θ) : ∀ᶠ e in 𝓝 w, ∑ x, e x * ψ R x < frob R R / 4 + δ + ε := by
    refine (Continuous.continuousAt (by fun_prop)).eventually_lt continuousAt_const (lt_add_of_le_of_pos ((sum_mismatch_le hw _ _).trans ?_) hε)
    --> ⊢ chan w (gramOf fun x k => A x ⬝ᵥ fun x => V R x k) (byCell ℓ slog) ≤ frob R R / 4 + δ
    rw [← pull_gramOf, ← hV]
    --> ⊢ chan w (pull A (gramOf (V R))) (byCell ℓ slog) ≤ frob (gramOf (V R)) (gramOf (V R)) / 4 + δ
    exact hδ _ (gramOf_nonneg _)
  refine ⟨log (Fintype.card Θ) + log (Fintype.card Θ * 2) / (ε / C) + B / 4, ((eventually_all_finset Θ).2 this).mono ?_⟩
  --> ⊢ ∀ (x : Ω → ℝ), (∀ i ∈ Θ, ∑ x_1, x x_1 * ψ i x_1 < frob i i / 4 + δ + ε) → ∀ (n : ℕ) [NeZero n] (S : Finset (Fin n → Ω)) (z : ↥S), emp ↑z = x → … → … ≤ ↑n * (δ + 3 * ε) + (log ↑(Fintype.card ↥Θ) + log (↑(Fintype.card ↥Θ) * 2) / (ε / C) + B / 4)
  rintro _ he n _ S z rfl hS
  --> n : ℕ;  S : Finset (Fin n → Ω);  z : ↥S;  he : ∀ i ∈ Θ, ∑ x, emp (↑z) x * ψ i x < frob i i / 4 + δ + ε
  --> hS : ∀ x ∈ S, ∀ (i : Fin n), ℓ (x i) = ℓ (↑z i)
  have : Nonempty S := ⟨z⟩
  have : Nonempty Θ := nonempty_subtype.2 ((hΘ n z z).2.imp fun _ h => h.1)
  have n0 := n.cast_nonneg (α := ℝ)
  --> n0 : 0 ≤ ↑n
  let v (x : S) := pairVec (A ∘ x.1)
  let H (R : Θ) (x : S) := ∑ i, log (w (x.1 i)) + n * frob R.1 (ovl (A ∘ x.1) (A ∘ z.1))
  have hv (x y : S) : v x ⬝ᵥ v y ≤ n * frob (ovl (A ∘ x.1) (A ∘ y.1)) (ovl (A ∘ x.1) (A ∘ y.1)) / 2 := by
    grw [pairVec_dot, ← sum_nonneg fun _ _ => mul_nonneg (dot_self_nonneg _) (dot_self_nonneg _), zero_div, sub_zero]
  have h1 (R : Θ) : ∫ J, lse (gfield (fun x => H R x - v x ⬝ᵥ v x / 2) v J) ∂gaussPi _ ≤ n * (frob R.1 R.1 / 2 + δ + ε) + B / 4 := by
    have h := integral_lse_product_le hw (fun x k => A x ⬝ᵥ (U R · k)) (fun i k => A (z.1 i) ⬝ᵥ (V R · k)) hS
    grw [sum_eq_emp z.1 (ψ R), (he R R.2).le] at h
    --> h : ∫ (g : Fin n × d → ℝ), lse (gfield (fun x => (∑ i, log (w (↑x i)) + ∑ i, (fun k => A (↑x i) ⬝ᵥ fun x => U (↑R) x k) ⬝ᵥ fun k => A (↑z i) ⬝ᵥ fun x => V (↑R) x k) - (fun x p => A (↑x p.1) ⬝ᵥ fun x => U (↑R) x p.2) x ⬝ᵥ (fun x p => A (↑x p.1) ⬝ᵥ fun x => U (↑R) x p.2) x / 2) (fun x p => A (↑x p.1) ⬝ᵥ fun x => U (↑R) x p.2) g) ∂gaussPi (Fin n × d) ≤ ↑n * (frob ↑R ↑R / 4 + δ + ε)
    simp only [H, ← sum_dot_eq_frob (hR R)]
    --> ⊢ ∫ (J : Fin n × Fin n → ℝ), lse (gfield (fun x => (∑ i, log (w (↑x i)) + ∑ i, ∑ k, ((A ∘ ↑x) i ⬝ᵥ fun x => U (↑R) x k) * (A ∘ ↑z) i ⬝ᵥ fun x => V (↑R) x k) - v x ⬝ᵥ v x / 2) v J) ∂gaussPi (Fin n × Fin n) ≤ …
    refine ((kahane (c := n * frob R.1 R.1 / 2 + B / 2) _ fun x y => ?_).trans (add_le_add_left h _)).trans_eq (by ring)
    --> x y : ↥S
    --> ⊢ ((fun p => A (↑x p.1) ⬝ᵥ fun x => U (↑R) x p.2) ⬝ᵥ fun p => A (↑y p.1) ⬝ᵥ fun x => U (↑R) x p.2) ≤ v x ⬝ᵥ v y + (↑n * frob ↑R ↑R / 2 + B / 2)
    refine ((Fintype.sum_prod_type _).trans (sum_dot_eq_frob (R := gramOf (U R)) (fun _ _ => rfl) (A ∘ x.1) (A ∘ y.1))).trans_le ?_
    --> ⊢ ↑n * frob (gramOf (U ↑R)) (ovl (A ∘ ↑x) (A ∘ ↑y)) ≤ v x ⬝ᵥ v y + (↑n * frob ↑R ↑R / 2 + B / 2)
    grw [pairVec_dot, ← hU R, (abs_le.1 (abs_sum_div_le (C := B) fun i => by exact hB (x.1 i, y.1 i))).2]
    --> ⊢ … ≤ (↑n * frob (ovl (A ∘ ↑x) (A ∘ ↑y)) (ovl (A ∘ ↑x) (A ∘ ↑y)) - B) / 2 + (↑n * frob (gramOf (U ↑R)) (gramOf (U ↑R)) / 2 + B / 2)
    linarith [mul_le_mul_of_nonneg_left (two_mul_frob_le (gramOf (U R)) (ovl (A ∘ x.1) (A ∘ y.1))) n0]
  --> h1 : ∀ (R : ↥Θ), ∫ (J : Fin n × Fin n → ℝ), lse (gfield (fun x => H R x - v x ⬝ᵥ v x / 2) v J) ∂gaussPi (Fin n × Fin n) ≤ ↑n * (frob ↑R ↑R / 2 + δ + ε) + B / 4
  obtain ⟨Z, tZ, h2, h3⟩ := exists_envelope (fun R : Θ => concentrated_lse (V := n * C / 2) (fun x => H R x - v x ⬝ᵥ v x / 2)
    fun x => (hv x x).trans (by grw [(hΘ n x x).1])) (div_pos hε C0)
  --> Z : (Fin n × Fin n → ℝ) → ℝ;  tZ : Tame Z
  --> h2 : ∫ (g : Fin n × Fin n → ℝ), Z g ∂gaussPi (Fin n × Fin n) ≤ log (↑(Fintype.card ↥Θ) * 2) / (ε / C) + 2 * (ε / C) * (↑n * C / 2)
  --> h3 : ∀ (x : ↥Θ) (g : Fin n × Fin n → ℝ), |lse (gfield (fun x_1 => H x x_1 - v x_1 ⬝ᵥ v x_1 / 2) v g) - ∫ (g : Fin n × Fin n → ℝ), lse (gfield (fun x_1 => H x x_1 - v x_1 ⬝ᵥ v x_1 / 2) v g) ∂gaussPi (Fin n × Fin n)| ≤ Z g
  refine (integral_mono (g := fun J => Z J + (n * (δ + 2 * ε) + B / 4) + log (Fintype.card Θ)) (by tame) (by tame) fun J => ?_).trans ?_
  --> J : Fin n × Fin n → ℝ  ⊢ … ≤ (fun J => Z J + (↑n * (δ + 2 * ε) + B / 4) + log ↑(Fintype.card ↥Θ)) J
  · rw [← sub_le_iff_le_add', sub_eq_add_neg, ← lse_add_const]
    --> ⊢ (lse fun x => gfield … (fun x => pairVec (A ∘ ↑x)) (J + (fun x => pairVec (A ∘ ↑x)) z) x + -(Z J + (↑n * (δ + 2 * ε) + B / 4))) ≤ log ↑(Fintype.card ↥Θ)
    refine lse_le_of_cover (K := fun R => gfield (fun x => H R x - v x ⬝ᵥ v x / 2) v J) fun x => ?_
    --> x : ↥S
    --> ⊢ ∃ j, … ≤ gfield (fun x => H j x - v x ⬝ᵥ v x / 2) v J x - lse (gfield (fun x => H j x - v x ⬝ᵥ v x / 2) v J)
    obtain ⟨R, hR, h⟩ := (hΘ n x z).2
    --> R : Matrix d d ℝ;  hR : R ∈ Θ;  h : frob (R - ovl (A ∘ ↑x) (A ∘ ↑z)) (R - ovl (A ∘ ↑x) (A ∘ ↑z)) < ε
    refine ⟨⟨R, hR⟩, ?_⟩
    --> ⊢ … ≤ gfield (fun x => H ⟨R, hR⟩ x - v x ⬝ᵥ v x / 2) v J x - lse (gfield (fun x => H ⟨R, hR⟩ x - v x ⬝ᵥ v x / 2) v J)
    rw [frob_sub_self] at h
    --> h : frob R R - 2 * frob R (ovl (A ∘ ↑x) (A ∘ ↑z)) + frob (ovl (A ∘ ↑x) (A ∘ ↑z)) (ovl (A ∘ ↑x) (A ∘ ↑z)) < ε
    grw [sub_le_iff_le_add.1 (abs_le.1 (h3 ⟨R, hR⟩ J)).2, h1]
    --> ⊢ … ≤ … - (Z J + (↑n * (frob ↑⟨R, hR⟩ ↑⟨R, hR⟩ / 2 + δ + ε) + B / 4))
    simp only [gfield, dotProduct_add, H]
    --> ⊢ ∑ i, log (w (↑x i)) - pairVec (A ∘ ↑x) ⬝ᵥ pairVec (A ∘ ↑x) / 2 + (pairVec (A ∘ ↑x) ⬝ᵥ J + pairVec (A ∘ ↑x) ⬝ᵥ pairVec (A ∘ ↑z)) + -(Z J + (↑n * (δ + 2 * ε) + B / 4)) ≤ ∑ i, log (w (↑x i)) + ↑n * frob R (ovl (A ∘ ↑x) (A ∘ ↑z)) - v x ⬝ᵥ v x / 2 + v x ⬝ᵥ J - (Z J + (↑n * (frob R R / 2 + δ + ε) + B / 4))
    linarith [hv x z, mul_le_mul_of_nonneg_left h.le n0, mul_nonneg n0 hε.le]
  --> ⊢ ∫ (x : Fin n × Fin n → ℝ), Z x + (↑n * (δ + 2 * ε) + B / 4) + log ↑(Fintype.card ↥Θ) ∂gaussPi (Fin n × Fin n) ≤ …
  · rw [integral_add (by tame) (by tame), integral_add (by tame) (by tame)]
    --> ⊢ ∫ (a : Fin n × Fin n → ℝ), Z a ∂gaussPi (Fin n × Fin n) + ∫ (a : Fin n × Fin n → ℝ), ↑n * (δ + 2 * ε) + B / 4 ∂gaussPi (Fin n × Fin n) + ∫ (a : Fin n × Fin n → ℝ), log ↑(Fintype.card ↥Θ) ∂gaussPi (Fin n × Fin n) ≤ …
    rw [show 2 * (ε / C) * (n * C / 2) = n * ε by field_simp] at h2
    --> h2 : ∫ (g : Fin n × Fin n → ℝ), Z g ∂gaussPi (Fin n × Fin n) ≤ log (↑(Fintype.card ↥Θ) * 2) / (ε / C) + ↑n * ε
    simp only [integral_const, probReal_univ, one_smul]
    --> ⊢ … + (↑n * (δ + 2 * ε) + B / 4) + log ↑(Fintype.card ↥Θ) ≤ …
    linarith

end

end QSK.Quantum
end

section -- Quantum.Tap
/-! The TAP lower bound: an undetectable planted state can be added to any static configuration. -/

namespace QSK.Quantum

noncomputable section

open MeasureTheory Real Finset Many Filter Topology
open scoped MatrixOrder

variable {Ω Λ d : Type*} [Fintype Ω] [Fintype Λ] [Fintype d] [DecidableEq Λ] [DecidableEq Ω] {n : ℕ}
  {w : Ω → ℝ} {ℓ : Ω → Λ}

theorem sum_prod_mul_sq_le {c f : Fin n → Ω → ℝ} (c0 : ∀ i x, 0 ≤ c i x) (c1 : ∀ i, ∑ x, c i x = 1)
    (f0 : ∀ i, ∑ x, c i x * f i x = 0) (f1 : ∀ i x, |f i x| ≤ 1) :
    ∑ x : Fin n → Ω, (∏ i, c i (x i)) * (∑ i, f i (x i)) ^ 2 ≤ n := by
  simp only [sq, sum_mul_sum]
  --> ⊢ ∑ x, (∏ i, c i (x i)) * ∑ i, ∑ j, f i (x i) * f j (x j) ≤ ↑n
  simp only [mul_sum]
  --> ⊢ ∑ x, ∑ x_1, ∑ i, (∏ i, c i (x i)) * (f x_1 (x x_1) * f i (x i)) ≤ ↑n
  refine sum_comm.trans_le ((sum_le_sum fun i _ => sum_comm.trans_le
    (sum_le_sum (g := fun j => if i = j then 1 else 0) fun j _ => ?_)).trans (by simp))
  --> i : Fin n;  x✝¹ : i ∈ univ;  j : Fin n;  x✝ : j ∈ univ
  --> ⊢ ∑ x, (∏ i, c i (x i)) * (f i (x i) * f j (x j)) ≤ if i = j then 1 else 0
  split_ifs with h
  --> h : i = j  ⊢ ∑ x, (∏ i, c i (x i)) * (f i (x i) * f j (x j)) ≤ 1
  · refine (sum_le_sum fun x _ => mul_le_of_le_one_right (prod_nonneg fun _ _ => c0 _ _)
      (h ▸ abs_le_one_iff_mul_self_le_one.1 (f1 _ _))).trans ?_
    --> ⊢ ∑ i, ∏ i_1, c i_1 (i i_1) ≤ 1
    simp [← Fintype.prod_sum, c1]
  --> h : ¬i = j  ⊢ ∑ x, (∏ i, c i (x i)) * (f i (x i) * f j (x j)) ≤ 0
  · have := Fintype.prod_sum fun l x => c l x * ((if l = i then f l x else 1) * if l = j then f l x else 1)
    --> this : ∏ i_1, ∑ j_1, c i_1 j_1 * ((if i_1 = i then f i_1 j_1 else 1) * if i_1 = j then f i_1 j_1 else 1) = ∑ x, ∏ i_1, c i_1 (x i_1) * ((if i_1 = i then f i_1 (x i_1) else 1) * if i_1 = j then f i_1 (x i_1) else 1)
    rw [prod_eq_zero (mem_univ i) (by simp [h, f0])] at this
    --> this : 0 = ∑ x, ∏ i_1, c i_1 (x i_1) * ((if i_1 = i then f i_1 (x i_1) else 1) * if i_1 = j then f i_1 (x i_1) else 1)
    simpa only [prod_mul_distrib, Fintype.prod_ite_eq'] using this.ge

theorem exists_typical (hw : ∀ x, 0 < w x) (hℓ : ℓ.Surjective) {P : (Ω → ℝ) → Prop} (hP : ∀ᶠ e in 𝓝 w, P e) :
    ∃ η > 0, ∀ᶠ n in atTop, ∀ k : Fin n → Λ, (∀ c, |emp k c - cmass ℓ w c| ≤ η) → ∃ S : Finset (Fin n → Ω), Nonempty S ∧
      (∀ x : S, P (emp x.1)) ∧ (∀ x ∈ S, ∀ i, ℓ (x i) = k i) ∧
      ∑ i, log (cmass ℓ w (k i)) - log 2 ≤ lse fun x : S => ∑ i, log (w (x.1 i)) := by
  classical
  obtain ⟨η, η0, hη⟩ := Metric.eventually_nhds_iff.1 hP
  --> η : ℝ;  η0 : η > 0;  hη : ∀ ⦃y : Ω → ℝ⦄, dist y w < η → P y
  refine ⟨η / 2, by positivity, ?_⟩
  --> ⊢ ∀ᶠ (n : ℕ) in atTop, ∀ (k : Fin n → Λ), (∀ (c : Λ), |emp k c - cmass ℓ w c| ≤ η / 2) → …
  filter_upwards [eventually_gt_atTop 0, tendsto_natCast_atTop_atTop.eventually_ge_atTop (2 * Fintype.card Ω / (η / 2) ^ 2)]
    with n n0 hn k hk
  --> n : ℕ;  n0 : 0 < n;  hn : 2 * ↑(Fintype.card Ω) / (η / 2) ^ 2 ≤ ↑n;  k : Fin n → Λ
  --> hk : ∀ (c : Λ), |emp k c - cmass ℓ w c| ≤ η / 2
  have := NeZero.of_pos n0
  --> this : NeZero n
  have w0 : 0 ≤ w := fun x => (hw x).le
  have p0 : ∀ c, 0 < cmass ℓ w c := hℓ.forall.2 fun x => (hw x).trans_le (le_cmass ℓ w0 x)
  let c l x := cell ℓ l w x / cmass ℓ w l
  have c0 l x : 0 ≤ c l x := div_nonneg (cell_nonneg ℓ l w0 x) (p0 l).le
  have c1 l : ∑ x, c l x = 1 := (sum_div ..).symm.trans (div_self (p0 l).ne')
  have h1 := sum_le_card_nsmul univ _ _ fun y _ => sum_prod_mul_sq_le (c := (c <| k ·))
    (f := fun i x => (if x = y then 1 else 0) - c (k i) y) (fun _ => c0 _) (fun _ => c1 _)
    (by simp [mul_sub, ← sum_mul, c1]) fun i x => abs_sub_le_of_nonneg_of_le (by positivity) (ite_le_one le_rfl zero_le_one) (c0 _ _)
      ((single_le_sum (fun x _ => c0 _ x) (mem_univ y)).trans_eq (c1 _))
  --> h1 : ∑ y, ∑ x, (∏ i, c (k i) (x i)) * (∑ i, ((if x i = y then 1 else 0) - c (k i) y)) ^ 2 ≤ #univ • ↑n
  let S : Finset (Fin n → Ω) := {x | (∀ i, ℓ (x i) = k i) ∧ P (emp x)}
  have h2 : (1 - (∑ x ∈ S, ∏ i, w (x i)) / ∏ i, cmass ℓ w (k i)) * (n * (η / 2)) ^ 2 ≤ _ := h1.trans' (by
    --> ⊢ (1 - (∑ x ∈ S, ∏ i, w (x i)) / ∏ i, cmass ℓ w (k i)) * (↑n * (η / 2)) ^ 2 ≤ ∑ y, ∑ x, (∏ i, c (k i) (x i)) * (∑ i, ((if x i = y then 1 else 0) - c (k i) y)) ^ 2
    rw [sum_comm, ← prod_eq_one (s := univ) fun i _ => c1 (k i), Fintype.prod_sum, sum_div, sum_filter, ← sum_sub_distrib, sum_mul]
    --> ⊢ ∑ i, (∏ i_1, c (k i_1) (i i_1) - if (∀ (i_1 : Fin n), ℓ (i i_1) = k i_1) ∧ P (emp i) then (∏ i_1, w (i i_1)) / ∏ i, cmass ℓ w (k i) else 0) * (↑n * (η / 2)) ^ 2 ≤ ∑ y, ∑ x, (∏ i, c (k i) (y i)) * (∑ i, ((if y i = x then ∑ x, ∏ i, c (k i) (x i) else 0) - c (k i) x)) ^ 2
    simp only [← Fintype.prod_sum, c1, prod_const_one, ← mul_sum]
    --> ⊢ … ≤ ∑ x, (∏ i, c (k i) (x i)) * ∑ i, (∑ x_1, ((if x x_1 = i then 1 else 0) - c (k x_1) i)) ^ 2
    refine sum_le_sum fun x _ => ?_
    --> x : Fin n → Ω;  x✝ : x ∈ univ
    --> ⊢ (∏ i, c (k i) (x i) - if (∀ (i : Fin n), ℓ (x i) = k i) ∧ P (emp x) then (∏ i, w (x i)) / ∏ i, cmass ℓ w (k i) else 0) * (↑n * (η / 2)) ^ 2 ≤ …
    by_cases! h : ∃ i, ℓ (x i) ≠ k i
    --> h : ∃ i, ℓ (x i) ≠ k i
    · obtain ⟨i, h⟩ := h
      --> i : Fin n;  h : ℓ (x i) ≠ k i
      rw [if_neg fun e => h (e.1 i), prod_eq_zero (mem_univ i) (by simp [c, cell, h])]
      --> ⊢ (0 - 0) * (↑n * (η / 2)) ^ 2 ≤ 0 * ∑ i, (∑ x_1, ((if x x_1 = i then 1 else 0) - c (k x_1) i)) ^ 2
      simp
    --> h : ∀ (i : Fin n), ℓ (x i) = k i
    have := prod_nonneg (s := univ) fun i _ => c0 (k i) (x i)
    --> this : 0 ≤ ∏ i, c (k i) (x i)
    split_ifs with h'
    --> h' : (∀ (i : Fin n), ℓ (x i) = k i) ∧ P (emp x)  ⊢ (∏ i, c (k i) (x i) - …) * (↑n * (η / 2)) ^ 2 ≤ …
    · exact le_trans (by simp [c, cell, h]) (mul_nonneg this (by positivity))
    --> h' : ¬((∀ (i : Fin n), ℓ (x i) = k i) ∧ P (emp x))
    --> ⊢ (∏ i, c (k i) (x i) - 0) * (↑n * (η / 2)) ^ 2 ≤ …
    obtain ⟨y, hy⟩ := not_forall.1 (mt (dist_pi_lt_iff η0).2 fun e => h' ⟨h, hη e⟩)
    --> y : Ω;  hy : ¬dist (emp x y) (w y) < η
    rw [sub_zero]
    --> ⊢ (∏ i, c (k i) (x i)) * (↑n * (η / 2)) ^ 2 ≤ …
    refine mul_le_mul_of_nonneg_left (le_trans ?_ (single_le_sum (fun _ _ => sq_nonneg _) (mem_univ y))) this
    --> ⊢ (↑n * (η / 2)) ^ 2 ≤ (∑ x_1, ((if x x_1 = y then 1 else 0) - c (k x_1) y)) ^ 2
    rw [sum_sub_distrib, sum_eq_emp k (c · y), sum_eq_emp x (if · = y then 1 else 0), ← mul_sub, mul_pow, mul_pow, ← sq_abs (_ - _)]
    --> ⊢ ↑n ^ 2 * (η / 2) ^ 2 ≤ ↑n ^ 2 * |(∑ c, emp x c * if c = y then 1 else 0) - ∑ c_1, emp k c_1 * c c_1 y| ^ 2
    gcongr
    --> ⊢ η / 2 ≤ |(∑ c, emp x c * if c = y then 1 else 0) - ∑ c_1, emp k c_1 * c c_1 y|
    have e : |∑ l, emp k l * c l y - w y| ≤ η / 2 := by
      grw [← hk (ℓ y), ← mul_le_of_le_one_right (abs_nonneg (emp k _ - _)) (div_le_one_of_le₀
        (abs_le_abs_of_nonneg (w0 y) (le_cmass ℓ w0 y)) (abs_nonneg _)), ← abs_div, ← abs_mul, sub_mul, mul_div_cancel₀ _ (p0 _).ne']
      --> ⊢ |∑ l, emp k l * c l y - w y| ≤ |emp k (ℓ y) * (w y / cmass ℓ w (ℓ y)) - w y|
      simp [c, cell, ite_div]
    simp only [mul_boole, Fintype.sum_ite_eq']
    --> ⊢ η / 2 ≤ |emp x y - ∑ c_1, emp k c_1 * c c_1 y|
    rw [dist_eq] at hy
    --> hy : ¬|emp x y - w y| < η
    linarith [abs_sub_le (emp x y) (∑ l, emp k l * c l y) (w y)])
  --> h2 : (1 - (∑ x ∈ S, ∏ i, w (x i)) / ∏ i, cmass ℓ w (k i)) * (↑n * (η / 2)) ^ 2 ≤ #univ • ↑n
  have p1 := prod_pos (s := univ) fun i _ => p0 (k i)
  --> p1 : 0 < ∏ i, cmass ℓ w (k i)
  have h3 : (∏ i, cmass ℓ w (k i)) / 2 ≤ ∑ x ∈ S, ∏ i, w (x i) := by
    rw [div_eq_mul_inv, ← le_div_iff₀' p1]
    --> ⊢ 2⁻¹ ≤ (∑ x ∈ S, ∏ i, w (x i)) / ∏ i, cmass ℓ w (k i)
    rw [div_le_iff₀ (by positivity)] at hn
    --> hn : 2 * ↑(Fintype.card Ω) ≤ ↑n * (η / 2) ^ 2
    rw [nsmul_eq_mul, card_univ] at h2
    --> h2 : (1 - (∑ x ∈ S, ∏ i, w (x i)) / ∏ i, cmass ℓ w (k i)) * (↑n * (η / 2)) ^ 2 ≤ ↑(Fintype.card Ω) * ↑n
    exact le_of_mul_le_mul_right (a := (n * (η / 2)) ^ 2) (by linarith [mul_le_mul_of_nonneg_left hn n.cast_nonneg]) (by positivity)
  have := (nonempty_of_sum_ne_zero ((half_pos p1).trans_le h3).ne').to_subtype
  --> this : Nonempty ↥S
  refine ⟨S, this, fun x => (mem_filter.1 x.2).2.2, fun x hx => (mem_filter.1 hx).2.1, exp_le_exp.1 ?_⟩
  --> ⊢ rexp (∑ i, log (cmass ℓ w (k i)) - log 2) ≤ rexp (lse fun x => ∑ i, log (w (↑x i)))
  simpa only [exp_lse, exp_sub, exp_sum, exp_log, p0, hw, two_pos, ← sum_coe_sort S] using h3

def moment (e : Ω → ℝ) (Y Y' : Ω → d → ℝ) : ℝ := (∑ s, ∑ t, (∑ x, e x * (Y x s * Y' x t)) ^ 2) / 2

theorem pairVec_dot_near (w : Ω → ℝ) (Y Y' : Ω → d → ℝ) : ∀ᶠ p : (Ω → ℝ) × ℕ in 𝓝 w ×ˢ atTop, ∀ x : Fin p.2 → Ω, emp x = p.1 →
    |pairVec (Y ∘ x) ⬝ᵥ pairVec (Y' ∘ x) - p.2 * moment w Y Y'| ≤ p.2 := by
  have : Continuous fun p : (Ω → ℝ) × ℝ =>
    |moment p.1 Y Y' - p.2 / 2 * ∑ x, p.1 x * (Y x ⬝ᵥ Y x * Y' x ⬝ᵥ Y' x) - moment w Y Y'| := by unfold moment; /-> ⊢ Continuous fun p => |(∑ s, ∑ t, (∑ x, p.1 x * (Y x s * Y' x t)) ^ 2) / 2 - … - (∑ s, ∑ t, (∑ x, w x * (Y x s * Y' x t)) ^ 2) / 2| -/ fun_prop
  filter_upwards [((this.tendsto (w, 0)).comp (tendsto_fst.prodMk_nhds (tendsto_inv_atTop_nhds_zero_nat.comp tendsto_snd))).eventually_le_const
    (u := 1) (by simp), (eventually_ne_atTop 0).prod_inr _] with ⟨e, n⟩ h (n0 : n ≠ 0) x (hx : _ = e)
  --> e : Ω → ℝ;  n : ℕ
  --> h : ((fun p => |moment p.1 Y Y' - p.2 / 2 * ∑ x, p.1 x * (Y x ⬝ᵥ Y x * Y' x ⬝ᵥ Y' x) - moment w Y Y'|) ∘ fun c => (c.1, ((fun n => (↑n)⁻¹) ∘ Prod.snd) c)) (e, n) ≤ 1
  --> n0 : n ≠ 0;  x : Fin (e, n).2 → Ω;  hx : emp x = e
  --> ⊢ |pairVec (Y ∘ x) ⬝ᵥ pairVec (Y' ∘ x) - ↑(e, n).2 * moment w Y Y'| ≤ ↑(e, n).2
  have := NeZero.mk n0
  --> this : NeZero n
  refine le_trans ((congrArg abs ?_).trans (abs_mul _ _)).le ((mul_le_of_le_one_right (abs_nonneg (n : ℝ)) h).trans_eq n.abs_cast)
  --> ⊢ … = ↑n * (moment ((fun c => (c.1, ((fun n => (↑n)⁻¹) ∘ Prod.snd) c)) (e, n)).1 Y Y' - ((fun c => (c.1, ((fun n => (↑n)⁻¹) ∘ Prod.snd) c)) (e, n)).2 / 2 * ∑ x, ((fun c => (c.1, ((fun n => (↑n)⁻¹) ∘ Prod.snd) c)) (e, n)).1 x * (Y x ⬝ᵥ Y x * Y' x ⬝ᵥ Y' x) - moment w Y Y')
  have e f := sum_eq_emp x f
  --> h : … (e✝, n) ≤ 1;  x : Fin (e✝, n).2 → Ω;  hx : emp x = e✝
  --> e : ∀ (f : Ω → ℝ), ∑ i, f (x i) = ↑(e✝, n).2 * ∑ c, emp x c * f c
  --> ⊢ pairVec (Y ∘ x) ⬝ᵥ pairVec (Y' ∘ x) - ↑(e✝, n).2 * moment w Y Y' = ↑n * (moment (… (e✝, n)).1 Y Y' - (… (e✝, n)).2 / 2 * ∑ x, (… (e✝, n)).1 x * (Y x ⬝ᵥ Y x * Y' x ⬝ᵥ Y' x) - moment w Y Y')
  simp only [pairVec_dot, frob, ovl, Function.comp, Matrix.of_apply, e fun x => Y x ⬝ᵥ Y x * Y' x ⬝ᵥ Y' x,
    fun s t => e fun x => Y x s * Y' x t, mul_div_cancel_left₀ _ (NeZero.ne (n : ℝ)), moment, sq, hx]
  field_simp

/-- The value of the planted state `A` when the paths are `Y` and their static part is `M`. -/
def tapValue (w H : Ω → ℝ) (A Y M : Ω → d → ℝ) : ℝ :=
  ∑ x, w x * (H x - log (w x)) + moment w Y A - moment w M A - moment w A A / 2

variable {A Y : Ω → d → ℝ} {δ t V : ℝ} (hw : ∀ x, 0 < w x) (hℓ : ℓ.Surjective)
  (hδ : ∀ Q, 0 ≤ Q → chan w (pull A Q) (byCell ℓ slog) - byCell ℓ slog w ≤ frob Q Q / 4 + δ) (ht : 0 < t) (H : Ω → ℝ)
include hw hℓ hδ ht

theorem tap_band {M : Λ → d → ℝ} (hV : moment w Y Y - 2 * moment w (M ∘ ℓ) Y + moment w (M ∘ ℓ) (M ∘ ℓ) + 4 ≤ V) :
    ∃ η > 0, ∀ᶠ n in atTop, ∀ k : Fin n → Λ, (∀ c, |emp k c - cmass ℓ w c| ≤ η) → ∃ F, Concentrated F (n * V) ∧
      n * (tapValue w H A Y (M ∘ ℓ) + byCell ℓ slog w - 6 - (δ + 6) / t - 2 * t * V) ≤ ∫ J, F J ∂gaussPi _ ∧
      ∀ J, F J + pairVec (M ∘ k) ⬝ᵥ J ≤ lse fun x : Fin n → Ω => ∑ i, H (x i) + pairVec (Y ∘ x) ⬝ᵥ J := by
  obtain ⟨C, hC⟩ := franz_parisi (ℓ := ℓ) (A := A) (δ := δ + byCell ℓ slog w) hw (fun Q h => by linarith [hδ Q h]) one_pos
  --> C : ℝ
  --> hC : ∀ᶠ (e : Ω → ℝ) in 𝓝 w, ∀ (n : ℕ) [NeZero n] (S : Finset (Fin n → Ω)) (z : ↥S), emp ↑z = e → (∀ x ∈ S, ∀ (i : Fin n), ℓ (x i) = ℓ (↑z i)) → ∫ (J : Fin n × Fin n → ℝ), lse (gfield (fun x => ∑ i, log (w (↑x i)) - (fun x => pairVec (A ∘ ↑x)) x ⬝ᵥ (fun x => pairVec (A ∘ ↑x)) x / 2) (fun x => pairVec (A ∘ ↑x)) (J + (fun x => pairVec (A ∘ ↑x)) z)) ∂gaussPi (Fin n × Fin n) ≤ ↑n * (δ + byCell ℓ slog w + 3 * 1) + C
  have m := pairVec_dot_near (d := d) w
  --> m : ∀ (Y Y' : Ω → d → ℝ), ∀ᶠ (p : (Ω → ℝ) × ℕ) in 𝓝 w ×ˢ atTop, ∀ (x : Fin p.2 → Ω), emp x = p.1 → |pairVec (Y ∘ x) ⬝ᵥ pairVec (Y' ∘ x) - ↑p.2 * moment w Y Y'| ≤ ↑p.2
  obtain ⟨P, hP, P', hP', h⟩ := eventually_prod_iff.1
    ((m Y Y).and <| (m (M ∘ ℓ) Y).and <| (m (M ∘ ℓ) (M ∘ ℓ)).and <| (m Y A).and <| (m (M ∘ ℓ) A).and (m A A))
  --> P : (Ω → ℝ) → Prop;  hP : ∀ᶠ (x : Ω → ℝ) in 𝓝 w, P x;  P' : ℕ → Prop;  hP' : ∀ᶠ (y : ℕ) in atTop, P' y
  have l (f : Ω → ℝ) : ∀ᶠ e in 𝓝 w, ∑ x, w x * f x - 1 ≤ ∑ x, e x * f x :=
    (Continuous.tendsto (f := fun e : Ω → ℝ => ∑ x, e x * f x) (by fun_prop) w).eventually_const_le (sub_one_lt _)
  obtain ⟨η, η0, hη⟩ := exists_typical hw hℓ (hP.and <| hC.and <| (l fun x => H x - log (w x)).and (l fun x => log (cmass ℓ w (ℓ x))))
  --> η : ℝ;  η0 : η > 0
  refine ⟨η, η0, ?_⟩
  --> ⊢ ∀ᶠ (n : ℕ) in atTop, ∀ (k : Fin n → Λ), (∀ (c : Λ), |emp k c - cmass ℓ w c| ≤ η) → ∃ F, Concentrated F (↑n * V) ∧ ↑n * (tapValue w H A Y (M ∘ ℓ) + byCell ℓ slog w - 6 - (δ + 6) / t - 2 * t * V) ≤ ∫ (J : Fin n × Fin n → ℝ), F J ∂gaussPi (Fin n × Fin n) ∧ ∀ (J : Fin n × Fin n → ℝ), F J + pairVec (M ∘ k) ⬝ᵥ J ≤ lse fun x => ∑ i, H (x i) + pairVec (Y ∘ x) ⬝ᵥ J
  filter_upwards [hη, hP', eventually_gt_atTop 0, tendsto_natCast_atTop_atTop.eventually_ge_atTop C,
    tendsto_natCast_atTop_atTop.eventually_ge_atTop (log 2)] with n hη hn n0 n1 n2 k hk
  --> n : ℕ;  hn : P' n;  n0 : 0 < n;  n1 : C ≤ ↑n;  n2 : log 2 ≤ ↑n;  k : Fin n → Λ
  --> hk : ∀ (c : Λ), |emp k c - cmass ℓ w c| ≤ η
  have := NeZero.of_pos n0
  --> this : NeZero n
  obtain ⟨S, hS, h1, h2, h3⟩ := hη k hk
  --> S : Finset (Fin n → Ω);  hS : Nonempty ↥S;  h2 : ∀ x ∈ S, ∀ (i : Fin n), ℓ (x i) = k i
  --> h3 : ∑ i, log (cmass ℓ w (k i)) - log 2 ≤ lse fun x => ∑ i, log (w (↑x i))
  have h4 : n * (byCell ℓ slog w - 1) ≤ ∑ i, log (cmass ℓ w (k i)) := by
    obtain ⟨z⟩ := hS
    --> z : ↥S
    grw [byCell_slog, (h1 z).2.2.2, ← sum_eq_emp]
    --> ⊢ ∑ i, log (cmass ℓ w (ℓ (↑z i))) ≤ ∑ i, log (cmass ℓ w (k i))
    simp only [h2 z z.2, le_rfl]
  replace h z := h (h1 z).1 hn
  simp only [← forall_and, abs_le] at h
  let x (z : S) := pairVec (Y ∘ z.1) - pairVec ((M ∘ ℓ) ∘ z.1)
  have hx z : x z ⬝ᵥ x z ≤ n * V := by
    grw [← hV]
    --> ⊢ x z ⬝ᵥ x z ≤ ↑n * (moment w Y Y - 2 * moment w (M ∘ ℓ) Y + moment w (M ∘ ℓ) (M ∘ ℓ) + 4)
    simp only [x, sub_dotProduct, dotProduct_sub]
    --> ⊢ pairVec (Y ∘ ↑z) ⬝ᵥ pairVec (Y ∘ ↑z) - pairVec ((M ∘ ℓ) ∘ ↑z) ⬝ᵥ pairVec (Y ∘ ↑z) - (pairVec (Y ∘ ↑z) ⬝ᵥ pairVec ((M ∘ ℓ) ∘ ↑z) - pairVec ((M ∘ ℓ) ∘ ↑z) ⬝ᵥ pairVec ((M ∘ ℓ) ∘ ↑z)) ≤ …
    linarith [h z z rfl, dotProduct_comm (pairVec (Y ∘ z.1)) (pairVec ((M ∘ ℓ) ∘ z.1))]
  refine ⟨_, concentrated_lse (fun z : S => ∑ i, H (z.1 i)) hx, (planting (H₀ := fun z : S => ∑ i, log (w (z.1 i)))
    (Δ := n * (δ + 6)) (b := n * (tapValue w H A Y (M ∘ ℓ) + byCell ℓ slog w - 6)) ht hx
    (fun z => ((h1 z).2.1 n S z rfl fun y hy i => (h2 y hy i).trans (h2 z z.2 i).symm).trans (by linarith))
    fun z => ?_).trans_eq' (by ring), fun J => ?_⟩
  --> z : ↥S
  --> ⊢ ↑n * (… - 6) ≤ (∑ i, H (↑z i) - ∑ i, log (w (↑z i)) + lse fun z => ∑ i, log (w (↑z i))) + x z ⬝ᵥ pairVec (A ∘ ↑z) - pairVec (A ∘ ↑z) ⬝ᵥ pairVec (A ∘ ↑z) / 2
  · have := mul_le_mul_of_nonneg_left (h1 z).2.2.1 n.cast_nonneg
    --> this : ↑n * (∑ x, w x * (H x - log (w x)) - 1) ≤ ↑n * ∑ x, emp (↑z) x * (H x - log (w x))
    rw [← sum_eq_emp, sum_sub_distrib] at this
    --> this : ↑n * (∑ x, w x * (H x - log (w x)) - 1) ≤ ∑ x, H (↑z x) - ∑ x, log (w (↑z x))
    rw [tapValue, sub_dotProduct]
    --> ⊢ ↑n * (∑ x, w x * (H x - log (w x)) + moment w Y A - moment w (M ∘ ℓ) A - moment w A A / 2 + byCell ℓ slog w - 6) ≤ … + (pairVec (Y ∘ ↑z) ⬝ᵥ pairVec (A ∘ ↑z) - pairVec ((M ∘ ℓ) ∘ ↑z) ⬝ᵥ pairVec (A ∘ ↑z)) - …
    linarith [h z z rfl]
  --> J : Fin n × Fin n → ℝ  ⊢ lse (gfield (fun z => ∑ i, H (↑z i)) x J) + pairVec (M ∘ k) ⬝ᵥ J ≤ …
  · rw [← lse_add_const]
    --> ⊢ (lse fun x_1 => gfield (fun z => ∑ i, H (↑z i)) x J x_1 + pairVec (M ∘ k) ⬝ᵥ J) ≤ …
    refine log_le_log (sum_exp_pos _) (le_trans ?_ (sum_le_univ_sum_of_nonneg (s := S) fun _ => exp_nonneg _))
    --> ⊢ ∑ x_1, rexp ((fun x_2 => gfield (fun z => ∑ i, H (↑z i)) x J x_2 + pairVec (M ∘ k) ⬝ᵥ J) x_1) ≤ ∑ x ∈ S, rexp ((fun x => ∑ i, H (x i) + pairVec (Y ∘ x) ⬝ᵥ J) x)
    simp [← sum_coe_sort S, gfield, x, Function.comp_def, h2, add_assoc]

theorem tap [Nonempty Ω] {m : Λ → ℝ} {c S : ℝ} (hS : Reach (cmass ℓ w) m S) {M : Ω → d → ℝ} (hM : M = fun x _ => c * m (ℓ x))
    (hV : moment w Y Y - 2 * moment w M Y + moment w M M + 4 ≤ V) : ∀ᶠ n : ℕ in atTop,
      n * (Fintype.card d * c ^ 2 * S + tapValue w H A Y M + byCell ℓ slog w - 7 - (δ + 7 + log (Fintype.card Λ)) / t - 4 * t * V) ≤
        ∫ J, (lse fun x : Fin n → Ω => ∑ i, H (x i) + pairVec (Y ∘ x) ⬝ᵥ J) ∂gaussPi _ := by
  subst hM
  --> hV : (moment w Y Y - 2 * moment w (fun x x_1 => c * m (ℓ x)) Y + moment w (fun x x_1 => c * m (ℓ x)) fun x x_1 => c * m (ℓ x)) + 4 ≤ V
  --> ⊢ ∀ᶠ (n : ℕ) in atTop, ↑n * ((↑(Fintype.card d) * c ^ 2 * S + tapValue w H A Y fun x x_1 => c * m (ℓ x)) + byCell ℓ slog w - 7 - (δ + 7 + log ↑(Fintype.card Λ)) / t - 4 * t * V) ≤ …
  obtain ⟨η, η0, h⟩ := tap_band hw hℓ hδ ht H (M := fun l _ => c * m l) hV
  --> η : ℝ;  η0 : η > 0
  --> h : ∀ᶠ (n : ℕ) in atTop, ∀ (k : Fin n → Λ), (∀ (c : Λ), |emp k c - cmass ℓ w c| ≤ η) → ∃ F, Concentrated F (↑n * V) ∧ ↑n * (tapValue w H A Y ((fun l x => c * m l) ∘ ℓ) + byCell ℓ slog w - 6 - (δ + 6) / t - 2 * t * V) ≤ ∫ (J : Fin n × Fin n → ℝ), F J ∂gaussPi (Fin n × Fin n) ∧ ∀ (J : Fin n × Fin n → ℝ), F J + pairVec ((fun l x => c * m l) ∘ k) ⬝ᵥ J ≤ lse fun x => ∑ i, H (x i) + pairVec (Y ∘ x) ⬝ᵥ J
  set β := Fintype.card d * c ^ 2 with hβ
  --> ⊢ ∀ᶠ (n : ℕ) in atTop, ↑n * ((β * S + …) + byCell ℓ slog w - 7 - (δ + 7 + log ↑(Fintype.card Λ)) / t - 4 * t * V) ≤ …
  have β0 : 0 ≤ β := by positivity
  obtain ⟨ε, ε0, hε⟩ := exists_pos_mul_lt one_pos β
  --> ε : ℝ;  ε0 : 0 < ε;  hε : β * ε < 1
  filter_upwards [h, hS _ (lt_min η0 ε0), tendsto_natCast_atTop_atTop.eventually_ge_atTop (log 2)] with n h ⟨T, T0, h1, h2⟩ hn
  --> n : ℕ
  --> h : ∀ (k : Fin n → Λ), (∀ (c : Λ), |emp k c - cmass ℓ w c| ≤ η) → ∃ F, Concentrated F (↑n * V) ∧ ↑n * (tapValue w H A Y ((fun l x => c * m l) ∘ ℓ) + byCell ℓ slog w - 6 - (δ + 6) / t - 2 * t * V) ≤ ∫ (J : Fin n × Fin n → ℝ), F J ∂gaussPi (Fin n × Fin n) ∧ ∀ (J : Fin n × Fin n → ℝ), F J + pairVec ((fun l x => c * m l) ∘ k) ⬝ᵥ J ≤ lse fun x => ∑ i, H (x i) + pairVec (Y ∘ x) ⬝ᵥ J
  --> T : Finset (Fin n → Λ);  T0 : T.Nonempty
  --> h1 : ∀ k ∈ T, ∀ (x : Λ), |(∑ i, if k i = x then 1 else 0) / ↑n - cmass ℓ w x| ≤ min η ε
  --> h2 : ↑n * (S - min η ε) ≤ ∫ (J : Fin n × Fin n → ℝ), ⨆ k, sk J fun i => m (↑k i) ∂gaussPi (Fin n × Fin n)
  --> hn : log 2 ≤ ↑n
  have := T0.to_subtype
  --> this : Nonempty ↥T
  have : Nonempty Λ := .map ℓ ‹_›
  choose F hF h3 h4 using fun k : T => h k fun c => (h1 k k.2 c).trans inf_le_left
  --> F : ↥T → (Fin n × Fin n → ℝ) → ℝ;  hF : ∀ (k : ↥T), Concentrated (F k) (↑n * V)
  --> h3 : ∀ (k : ↥T), ↑n * (tapValue w H A Y ((fun l x => c * m l) ∘ ℓ) + byCell ℓ slog w - 6 - (δ + 6) / t - 2 * t * V) ≤ ∫ (J : Fin n × Fin n → ℝ), F k J ∂gaussPi (Fin n × Fin n)
  --> h4 : ∀ (k : ↥T) (J : Fin n × Fin n → ℝ), F k J + pairVec ((fun l x => c * m l) ∘ ↑k) ⬝ᵥ J ≤ lse fun x => ∑ i, H (x i) + pairVec (Y ∘ x) ⬝ᵥ J
  obtain ⟨Z, tZ, h5, h6⟩ := exists_envelope hF ht
  --> Z : (Fin n × Fin n → ℝ) → ℝ;  tZ : Tame Z
  --> h5 : ∫ (g : Fin n × Fin n → ℝ), Z g ∂gaussPi (Fin n × Fin n) ≤ log (↑(Fintype.card ↥T) * 2) / t + 2 * t * (↑n * V)
  --> h6 : ∀ (x : ↥T) (g : Fin n × Fin n → ℝ), |F x g - ∫ (g : Fin n × Fin n → ℝ), F x g ∂gaussPi (Fin n × Fin n)| ≤ Z g
  generalize hb : n * (_ - 2 * t * V) = b at h3
  --> b : ℝ
  --> hb : ↑n * (tapValue w H A Y ((fun l x => c * m l) ∘ ℓ) + byCell ℓ slog w - 6 - (δ + 6) / t - 2 * t * V) = b
  --> h3 : ∀ (k : ↥T), b ≤ ∫ (J : Fin n × Fin n → ℝ), F k J ∂gaussPi (Fin n × Fin n)
  refine le_trans ?_ (integral_mono (f := fun J => β * (⨆ k : T, sk J fun i => m (k.1 i)) + b - Z J) (by tame) (by tame) fun J => ?_)
  --> ⊢ … ≤ ∫ (x : Fin n × Fin n → ℝ), (β * ⨆ k, sk x fun i => m (↑k i)) + b - Z x ∂gaussPi (Fin n × Fin n)
  · rw [integral_sub (by tame) (by tame), integral_add (by tame) (by tame), integral_const_mul, integral_const, probReal_univ, one_smul]
    --> ⊢ … ≤ β * ∫ (a : Fin n × Fin n → ℝ), ⨆ k, sk a fun i => m (↑k i) ∂gaussPi (Fin n × Fin n) + b - ∫ (a : Fin n × Fin n → ℝ), Z a ∂gaussPi (Fin n × Fin n)
    grw [← h2, h5, ← hb, min_le_right, Fintype.card_subtype_le, Fintype.card_pi_const, Nat.cast_pow,
      log_mul (by positivity) two_ne_zero, log_pow, hn, Function.comp_def]
    --> ⊢ … ≤ β * (↑n * (S - ε)) + ↑n * ((tapValue w H A Y fun x x_1 => c * m (ℓ x)) + byCell ℓ slog w - 6 - (δ + 6) / t - 2 * t * V) - ((↑n * log ↑(Fintype.card Λ) + ↑n) / t + 2 * t * (↑n * V))
    linear_combination (n : ℝ) * hε.le
  --> J : Fin n × Fin n → ℝ
  --> ⊢ (fun J => (β * ⨆ k, sk J fun i => m (↑k i)) + b - Z J) J ≤ lse fun x => ∑ i, H (x i) + pairVec (Y ∘ x) ⬝ᵥ J
  obtain ⟨k, hk⟩ := exists_eq_ciSup_of_finite (f := fun k : T => sk J fun i => m (k.1 i))
  --> k : ↥T;  hk : (sk J fun i => m (↑k i)) = ⨆ i, sk J fun i_1 => m (↑i i_1)
  have : pairVec ((fun l (_ : d) => c * m l) ∘ k.1) ⬝ᵥ J = β * sk J fun i => m (k.1 i) := by
    rw [show pairVec _ = ∑ _ : d, c ^ 2 • skVec fun i => m (k.1 i) from sum_congr rfl fun _ _ => funext fun p => by
      --> x✝¹ : d;  x✝ : x✝¹ ∈ univ;  p : Fin n × Fin n
      --> ⊢ skVec (fun x => ((fun l x => c * m l) ∘ ↑k) x x✝¹) p = (c ^ 2 • skVec fun i => m (↑k i)) p
      simp [skVec, ← mul_div_assoc, mul_mul_mul_comm c _ c, sq], sum_dotProduct]
    --> ⊢ ∑ i, (c ^ 2 • skVec fun i => m (↑k i)) ⬝ᵥ J = β * sk J fun i => m (↑k i)
    simp [sk_eq_dot, hβ, mul_assoc]
  --> this : pairVec ((fun l x => c * m l) ∘ ↑k) ⬝ᵥ J = β * sk J fun i => m (↑k i)
  simp only [← hk]
  --> ⊢ (β * sk J fun i => m (↑k i)) + b - Z J ≤ lse fun x => ∑ i, H (x i) + pairVec (Y ∘ x) ⬝ᵥ J
  linarith [h3 k, h4 k J, (abs_le.1 (h6 k J)).1]

end

end QSK.Quantum
end

section -- Quantum.Quadrature
/-! Exact quadrature (Richter's theorem), and Bessel's inequality. -/

namespace QSK.Quantum

open MeasureTheory Finset Many Parisi
open scoped RealInnerProductSpace

section

variable {α E ι : Type*} [MeasurableSpace α] {μ : Measure α} [IsProbabilityMeasure μ] [NormedAddCommGroup E]
  [InnerProductSpace ℝ E] [FiniteDimensional ℝ E]

theorem zero_mem_of_integral {s : Set E} (hs : Convex ℝ s) {f : α → E} (hf : Integrable f μ) (h : ∀ x, f x ∈ s)
    (h0 : ∫ x, f x ∂μ = 0) : 0 ∈ s := by
  classical
  by_contra hn
  --> hn : 0 ∉ s  ⊢ False
  obtain ⟨V, hV, hm⟩ := exists_minimal_of_wellFoundedLT (fun V : Submodule ℝ E => ∀ᵐ x ∂μ, f x ∈ V) ⟨⊤, by simp⟩
  --> V : Submodule ℝ E;  hV : ∀ᵐ (x : α) ∂μ, f x ∈ V
  --> hm : ∀ ⦃y : Submodule ℝ E⦄, (fun V => ∀ᵐ (x : α) ∂μ, f x ∈ V) y → y ≤ V → V ≤ y
  obtain ⟨x₀, hx₀⟩ := hV.exists
  --> x₀ : α;  hx₀ : f x₀ ∈ V
  obtain ⟨u, ⟨u1, uV⟩, hu⟩ := ((isCompact_sphere (0 : E) 1).inter_right V.closed_of_finiteDimensional).inter_iInter_nonempty
    (fun x : {x // f x ∈ V} => {u | 0 ≤ ⟪u, f x⟫}) (fun _ => isClosed_le (by fun_prop) (by fun_prop)) fun t => by
      --> t : Finset { x // f x ∈ V }  ⊢ (Metric.sphere 0 1 ∩ ↑V ∩ ⋂ i ∈ t, {u | 0 ≤ ⟪u, f ↑i⟫}).Nonempty
      let T := (fun x : {x // f x ∈ V} => f x.1) '' (insert ⟨x₀, hx₀⟩ t : Finset _)
      have hT : T.Finite := (finite_toSet _).image _
      obtain ⟨v, hv, e⟩ := exists_norm_eq_iInf_of_complete_convex (Set.Nonempty.convexHull (by simp [T]))
        (hT.isCompact_convexHull ℝ).isComplete (convex_convexHull ℝ T) 0
      --> v : E;  hv : v ∈ (convexHull ℝ) T;  e : ‖0 - v‖ = ⨅ w, ‖0 - ↑w‖
      rw [norm_eq_iInf_iff_real_inner_le_zero (convex_convexHull ℝ T) hv] at e
      --> e : ∀ w ∈ (convexHull ℝ) T, ⟪0 - v, w - v⟫ ≤ 0
      have : v ∈ s ∩ V := convexHull_min (Set.image_subset_iff.2 fun x _ => by exact ⟨h _, x.2⟩) (hs.inter V.convex) hv
      refine ⟨‖v‖⁻¹ • v, ⟨by simp [norm_smul, ne_of_mem_of_not_mem this.1 hn], V.smul_mem _ this.2⟩, Set.mem_iInter₂.2 fun x hx => ?_⟩
      --> x : { x // f x ∈ V };  hx : x ∈ t  ⊢ ‖v‖⁻¹ • v ∈ {u | 0 ≤ ⟪u, f ↑x⟫}
      refine (mul_nonneg (by positivity) ?_).trans_eq (real_inner_smul_left ..).symm
      --> ⊢ 0 ≤ ⟪v, f ↑x⟫
      have := e _ (subset_convexHull ℝ T ⟨x, mem_insert_of_mem hx, rfl⟩)
      --> this : ⟪0 - v, (fun x => f ↑x) x - v⟫ ≤ 0
      rw [zero_sub, inner_neg_left, inner_sub_right] at this
      --> this : -(⟪v, (fun x => f ↑x) x⟫ - ⟪v, v⟫) ≤ 0
      linarith [real_inner_self_nonneg (x := v)]
  --> u : E;  hu : u ∈ ⋂ i, {u | 0 ≤ ⟪u, f ↑i⟫};  u1 : u ∈ Metric.sphere 0 1;  uV : u ∈ ↑V
  have := (integral_eq_zero_iff_of_nonneg_ae (hV.mono fun x hx => Set.mem_iInter.1 hu ⟨x, hx⟩) (hf.const_inner u)).1
    (by rw [integral_inner hf, h0, inner_zero_right])
  --> this : (fun x => ⟪u, f x⟫) =ᵐ[μ] 0
  have := (@hm (V ⊓ (innerₗ E u).ker) (hV.and this) inf_le_left u uV).2
  --> this : u ∈ ↑((innerₗ E) u).ker
  simp [inner_self_eq_zero.1 (show ⟪u, u⟫ = 0 from this)] at u1

theorem exists_quadrature {ι : Type} [Fintype ι] {f : ι → α → ℝ} (hf : ∀ i, Integrable (f i) μ) :
    ∃ (κ : Type) (_ : Fintype κ) (x : κ → α) (ρ : κ → ℝ), (∀ j, 0 < ρ j) ∧ ∑ j, ρ j = 1 ∧
      ∀ i, ∫ x, f i x ∂μ = ∑ j, ρ j * f i (x j) := by
  let F x : EuclideanSpace ℝ ι := .toLp 2 (f · x)
  have hF : Integrable F μ := .of_eval_piLp hf
  obtain ⟨κ, _, z, ρ, h1, -, h2, h3, h4⟩ := eq_pos_convex_span_of_mem_convexHull <| Set.mem_preimage.1
    (zero_mem_of_integral ((convex_convexHull ℝ (.range F)).translate_preimage_left (∫ x, F x ∂μ))
      (hF.sub (integrable_const (∫ x, F x ∂μ))) (fun x => subset_convexHull ℝ _ (by simp)) (by simp [integral_sub hF]))
  --> κ : Type;  w✝ : Fintype κ;  z : κ → EuclideanSpace ℝ ι;  ρ : κ → ℝ;  h1 : Set.range z ⊆ Set.range F
  --> h2 : ∀ (i : κ), 0 < ρ i;  h3 : ∑ i, ρ i = 1;  h4 : ∑ i, ρ i • z i = 0 + ∫ (x : α), F x ∂μ
  choose x hx using Set.range_subset_iff.1 h1
  --> x : κ → α;  hx : ∀ (y : κ), F (x y) = z y
  exact ⟨κ, ‹_›, x, ρ, h2, h3, fun i => by simpa [← hx, eval_integral_piLp (f := F) hf] using congrArg (· i) h4.symm⟩

end

variable {K : ℕ} {u : Fin K → (Fin K → ℝ) → ℝ} {m m' : (Fin K → ℝ) → ℝ}

theorem bessel_le (tu : ∀ k, Tame (u k)) (h0 : ∀ j k, j < k → ∫ g, u j g * u k g ∂gaussPi _ = 0)
    (h1 : ∀ k, ∫ g, u k g ^ 2 ∂gaussPi _ ≤ 1) (hm : Tame m) (m1 : ∀ g, |m g| ≤ 1) :
    ∑ k, (∫ g, m g * u k g ∂gaussPi _) ^ 2 ≤ 1 := by
  obtain ⟨c, hc⟩ : ∃ c : Fin K → ℝ, ∀ k, ∫ g, m g * u k g ∂gaussPi _ = c k := ⟨_, fun _ => rfl⟩
  --> c : Fin K → ℝ;  hc : ∀ (k : Fin K), ∫ (g : Fin K → ℝ), m g * u k g ∂gaussPi (Fin K) = c k
  have := imono (gaussPi (Fin K)) (fun g => 2 * ∑ k, c k * (m g * u k g)) (fun g => 1 + ∑ j, ∑ k, c j * c k * (u j g * u k g))
    fun g => by
      --> g : Fin K → ℝ  ⊢ 2 * ∑ k, c k * (m g * u k g) ≤ 1 + ∑ j, ∑ k, c j * c k * (u j g * u k g)
      simp only [mul_mul_mul_comm (c _) (c _), mul_left_comm _ (m g), ← mul_sum, ← sum_mul]
      --> ⊢ m g * (2 * ∑ i, c i * u i g) ≤ 1 + (∑ i, c i * u i g) * ∑ i, c i * u i g
      linarith [sq_nonneg (m g - ∑ k, c k * u k g), abs_le_one_iff_mul_self_le_one.1 (m1 g)]
  --> this : ∫ (x : Fin K → ℝ), 2 * ∑ k, c k * (m x * u k x) ∂gaussPi (Fin K) ≤ ∫ (x : Fin K → ℝ), 1 + ∑ j, ∑ k, c j * c k * (u j x * u k x) ∂gaussPi (Fin K)
  simp (disch := tame) only [integral_add, integral_const_mul, integral_finsetSum, hc, integral_const, probReal_univ, one_smul] at this
  --> this : 2 * ∑ x, c x * c x ≤ 1 + ∑ x, ∑ x_1, c x * c x_1 * ∫ (a : Fin K → ℝ), u x a * u x_1 a ∂gaussPi (Fin K)
  have h := sum_le_sum (s := univ) fun j _ => (Fintype.sum_eq_single (f := fun k => c j * c k * ∫ g, u j g * u k g ∂gaussPi _) j
    fun k h => mul_eq_zero_of_right _ (h.gt_or_lt.elim (h0 _ _) (by simpa only [mul_comm] using h0 k j))).trans_le
      (mul_le_of_le_one_right (mul_self_nonneg _) (by simpa only [sq] using h1 j))
  --> h : ∑ i, ∑ x, c i * c x * ∫ (g : Fin K → ℝ), u i g * u x g ∂gaussPi (Fin K) ≤ ∑ i, c i * c i
  simp only [hc, sq]
  --> ⊢ ∑ x, c x * c x ≤ 1
  linarith

theorem Queries.ampEnergy_le (hu : Queries u) (hm : Measurable m) (hm' : Measurable m') (m1 : ∀ g, |m g| ≤ 1)
    (m1' : ∀ g, |m' g| ≤ 1) {η : ℝ} (hη : 0 < η) (h : ∀ g, |m g - m' g| ≤ η) : ampEnergy u m ≤ ampEnergy u m' + 2 * η := by
  have t := Bdd.tame ⟨hm, 1, m1⟩
  --> t : Tame m
  have t' := Bdd.tame ⟨hm', 1, m1'⟩
  --> t' : Tame m'
  obtain ⟨d, td, d1, e⟩ : ∃ d, Tame d ∧ (∀ g, |d g| ≤ 1) ∧ ∀ g, m g = m' g + η * d g :=
    ⟨fun g => (m g - m' g) / η, by tame, fun g => by simpa [abs_div, abs_of_pos hη, div_le_one hη] using h g,
      by simp [mul_div_cancel₀ _ hη.ne']⟩
  have e' (v) (hv : Tame v) : ∫ g, m g * v g ∂gaussPi _ = ∫ g, m' g * v g ∂gaussPi _ + η * ∫ g, d g * v g ∂gaussPi _ := by
    simp only [e, add_mul, mul_assoc]
    --> ⊢ ∫ (g : Fin K → ℝ), m' g * v g + η * (d g * v g) ∂gaussPi (Fin K) = …
    isplit
  --> e' : ∀ (v : (Fin K → ℝ) → ℝ), Tame v → ∫ (g : Fin K → ℝ), m g * v g ∂gaussPi (Fin K) = ∫ (g : Fin K → ℝ), m' g * v g ∂gaussPi (Fin K) + η * ∫ (g : Fin K → ℝ), d g * v g ∂gaussPi (Fin K)
  have o (j k : Fin K) : ∫ g, g j * g k ∂gaussPi _ = if k = j then 1 else 0 := by
    have := integral_dot_mul_dot (Pi.single j 1) (Pi.single k 1)
    --> this : ∫ (g : Fin K → ℝ), Pi.single j 1 ⬝ᵥ g * Pi.single k 1 ⬝ᵥ g ∂gaussPi (Fin K) = Pi.single j 1 ⬝ᵥ Pi.single k 1
    rw [dotProduct_single, Pi.single_apply, mul_one] at this
    --> this : ∫ (g : Fin K → ℝ), Pi.single j 1 ⬝ᵥ g * Pi.single k 1 ⬝ᵥ g ∂gaussPi (Fin K) = if k = j then 1 else 0
    simpa only [single_one_dotProduct] using this
  --> o : ∀ (j k : Fin K), ∫ (g : Fin K → ℝ), g j * g k ∂gaussPi (Fin K) = if k = j then 1 else 0
  have b1 {m} := bessel_le (m := m) hu.growth hu.orth hu.norm_le
  --> b1 : ∀ {m : (Fin K → ℝ) → ℝ}, Tame m → (∀ (g : Fin K → ℝ), |m g| ≤ 1) → ∑ k, (∫ (g : Fin K → ℝ), m g * u k g ∂gaussPi (Fin K)) ^ 2 ≤ 1
  have b2 {m} := bessel_le (m := m) (u := fun k g => g k) (fun k => .apply k) (fun j k h => (o j k).trans (if_neg h.ne'))
    fun k => by simp only [sq, o, if_true, le_rfl]
  --> b2 : ∀ {m : (Fin K → ℝ) → ℝ}, Tame m → (∀ (g : Fin K → ℝ), |m g| ≤ 1) → ∑ k, (∫ (g : Fin K → ℝ), m g * g k ∂gaussPi (Fin K)) ^ 2 ≤ 1
  have := add_le_add (add_le_add (b1 td d1) (b2 t m1)) (add_le_add (b1 t' m1') (b2 td d1))
  --> this : ∑ k, (∫ (g : Fin K → ℝ), d g * u k g ∂gaussPi (Fin K)) ^ 2 + ∑ k, (∫ (g : Fin K → ℝ), m g * g k ∂gaussPi (Fin K)) ^ 2 + (∑ k, (∫ (g : Fin K → ℝ), m' g * u k g ∂gaussPi (Fin K)) ^ 2 + ∑ k, (∫ (g : Fin K → ℝ), d g * g k ∂gaussPi (Fin K)) ^ 2) ≤ 1 + 1 + (1 + 1)
  simp only [← sum_add_distrib] at this
  --> this : ∑ x, ((∫ (g : Fin K → ℝ), d g * u x g ∂gaussPi (Fin K)) ^ 2 + (∫ (g : Fin K → ℝ), m g * g x ∂gaussPi (Fin K)) ^ 2 + ((∫ (g : Fin K → ℝ), m' g * u x g ∂gaussPi (Fin K)) ^ 2 + (∫ (g : Fin K → ℝ), d g * g x ∂gaussPi (Fin K)) ^ 2)) ≤ 1 + 1 + (1 + 1)
  rw [← sub_le_iff_le_add', ampEnergy, ampEnergy, ← sum_sub_distrib]
  --> ⊢ ∑ x, ((∫ (g : Fin K → ℝ), m g * u x g ∂gaussPi (Fin K)) * ∫ (g : Fin K → ℝ), m g * g x ∂gaussPi (Fin K) - (∫ (g : Fin K → ℝ), m' g * u x g ∂gaussPi (Fin K)) * ∫ (g : Fin K → ℝ), m' g * g x ∂gaussPi (Fin K)) ≤ 2 * η
  refine le_trans ?_ ((mul_le_mul_of_nonneg_left this (half_pos hη).le).trans_eq (by ring))
  --> ⊢ … ≤ η / 2 * ∑ x, ((∫ (g : Fin K → ℝ), d g * u x g ∂gaussPi (Fin K)) ^ 2 + (∫ (g : Fin K → ℝ), m g * g x ∂gaussPi (Fin K)) ^ 2 + ((∫ (g : Fin K → ℝ), m' g * u x g ∂gaussPi (Fin K)) ^ 2 + (∫ (g : Fin K → ℝ), d g * g x ∂gaussPi (Fin K)) ^ 2))
  refine (sum_le_sum fun k _ => ?_).trans (mul_sum ..).ge
  --> k : Fin K;  x✝ : k ∈ univ  ⊢ (long)
  grw [← two_mul_le_add_sq, ← two_mul_le_add_sq, e' _ (hu.growth k), e' (· k) (by tame)]
  exact le_of_eq (by ring)

end QSK.Quantum
end

section -- Many.Amp
/-! Adaptive matrix-vector queries return fresh Gaussians, as far as the expected maximum can tell. -/

namespace QSK.Many

open MeasureTheory ProbabilityTheory Real

variable {S ι κ κ' : Type*} [Fintype ι] [Fintype κ] [Fintype κ'] {n K : ℕ}

theorem exists_factor (s : Finset S) (v : S → ι → ℝ) (h : ∀ x, ∑ l ∈ s, v l ⬝ᵥ x * v l ⬝ᵥ x ≤ x ⬝ᵥ x) :
    ∃ B : (ι → ℝ) → ι → ℝ, ∀ x y, B x ⬝ᵥ B y = x ⬝ᵥ y - ∑ l ∈ s, v l ⬝ᵥ x * v l ⬝ᵥ y := by
  classical
  let M : Matrix ι ι ℝ := 1 - ∑ l ∈ s, .vecMulVec (v l) (v l)
  have e x y : x ⬝ᵥ M.mulVec y = x ⬝ᵥ y - ∑ l ∈ s, v l ⬝ᵥ x * v l ⬝ᵥ y := by
    simp [M, Matrix.sub_mulVec, Matrix.sum_mulVec, Matrix.vecMulVec_mulVec, dotProduct_sum, dotProduct_comm x (v _), mul_comm]
  have : M.PosSemidef := .of_dotProduct_mulVec_nonneg (by simp [M, Matrix.IsHermitian, Matrix.transpose_sum])
    fun x => (sub_nonneg.2 (h x)).trans_eq (e x x).symm
  obtain ⟨B, hB⟩ := exists_square this
  --> B : Matrix ι ι ℝ;  hB : M = B.conjTranspose * B
  refine ⟨B.mulVec, fun x y => ?_⟩
  --> x y : ι → ℝ  ⊢ B.mulVec x ⬝ᵥ B.mulVec y = x ⬝ᵥ y - ∑ l ∈ s, v l ⬝ᵥ x * v l ⬝ᵥ y
  rw [← e, hB, ← Matrix.mulVec_mulVec, Matrix.dotProduct_mulVec x, ← Matrix.vecMul_transpose]
  --> ⊢ Matrix.vecMul x B.transpose ⬝ᵥ B.mulVec y = Matrix.vecMul x B.conjTranspose ⬝ᵥ B.mulVec y
  rfl

theorem bessel (v : κ → ι → ℝ) (h : ∀ j, ∑ k, |v j ⬝ᵥ v k| ≤ 1) (x : ι → ℝ) : ∑ l, v l ⬝ᵥ x * v l ⬝ᵥ x ≤ x ⬝ᵥ x := by
  have g (c : κ → ℝ) : (∑ j, c j • v j) ⬝ᵥ (∑ j, c j • v j) ≤ ∑ j, c j * c j := by
    refine le_trans ?_ (Finset.sum_le_sum fun j _ => mul_le_of_le_one_right (mul_self_nonneg _) (h j))
    --> ⊢ (∑ j, c j • v j) ⬝ᵥ ∑ j, c j • v j ≤ ∑ i, c i * c i * ∑ k, |v i ⬝ᵥ v k|
    simp only [sum_dotProduct, dotProduct_sum, smul_dotProduct, dotProduct_smul, smul_eq_mul, Finset.mul_sum]
    --> ⊢ ∑ x, ∑ i, c x * (c i * v i ⬝ᵥ v x) ≤ ∑ x, ∑ i, c x * c x * |v x ⬝ᵥ v i|
    refine le_trans ?_ ((congrArg (fun x => (_ + x) / 2) Finset.sum_comm).trans (add_self_div_two _)).le
    --> ⊢ ∑ x, ∑ i, c x * (c i * v i ⬝ᵥ v x) ≤ (∑ y, ∑ x, c y * c y * |v y ⬝ᵥ v x| + ∑ x, ∑ y, c y * c y * |v y ⬝ᵥ v x|) / 2
    simp only [← Finset.sum_add_distrib, Finset.sum_div]
    --> ⊢ ∑ x, ∑ i, c x * (c i * v i ⬝ᵥ v x) ≤ ∑ x, ∑ i, (c x * c x * |v x ⬝ᵥ v i| + c i * c i * |v i ⬝ᵥ v x|) / 2
    refine Finset.sum_le_sum fun j _ => Finset.sum_le_sum fun k _ => ?_
    --> j : κ;  x✝¹ : j ∈ Finset.univ;  k : κ;  x✝ : k ∈ Finset.univ
    --> ⊢ c j * (c k * v k ⬝ᵥ v j) ≤ (c j * c j * |v j ⬝ᵥ v k| + c k * c k * |v k ⬝ᵥ v j|) / 2
    rw [dotProduct_comm (v k)]
    --> ⊢ c j * (c k * v j ⬝ᵥ v k) ≤ (c j * c j * |v j ⬝ᵥ v k| + c k * c k * |v j ⬝ᵥ v k|) / 2
    linear_combination (c j + c k) ^ 2 / 4 * le_abs_self (v j ⬝ᵥ v k) + (c j - c k) ^ 2 / 4 * neg_le_abs (v j ⬝ᵥ v k)
  have := dot_self_nonneg (x - ∑ j, (v j ⬝ᵥ x) • v j)
  --> this : 0 ≤ (x - ∑ j, (v j ⬝ᵥ x) • v j) ⬝ᵥ (x - ∑ j, (v j ⬝ᵥ x) • v j)
  grw [sub_dotProduct, dotProduct_sub, dotProduct_sub, g, dotProduct_comm x (∑ _, _)] at this
  --> this : 0 ≤ x ⬝ᵥ x - (∑ x_1, (v x_1 ⬝ᵥ x) • v x_1) ⬝ᵥ x - ((∑ j, (v j ⬝ᵥ x) • v j) ⬝ᵥ x - ∑ j, v j ⬝ᵥ x * v j ⬝ᵥ x)
  simpa [sum_dotProduct] using this

/-- The expected maximum of a Gaussian vector. -/
noncomputable def emax (H : S → ℝ) (A : S → ι → ℝ) : ℝ := ∫ g, (⨆ s, H s + A s ⬝ᵥ g) ∂gaussPi ι

/-- The SK form with its diagonal. -/
noncomputable def fullVec (x : Fin n → ℝ) := Sum.elim (skVec x) (diagVec x)

theorem fullVec_dot (x y : Fin n → ℝ) : fullVec x ⬝ᵥ fullVec y = (x ⬝ᵥ y) ^ 2 / (2 * n) :=
  (sumElim_dotProduct_sumElim ..).trans (skVec_add_diagVec x y)

/-- Replaces the `k`-th response of every site. -/
def setCol (G : Fin n → Fin K → ℝ) (k : Fin K) (z : Fin n → ℝ) : Fin n → Fin K → ℝ := fun i => Function.update (G i) k (z i)

theorem integral_setCol {Y : (Fin n → Fin K → ℝ) → ℝ} (hY : Tame Y) (k : Fin K) :
    ∫ G, Y G ∂.pi (fun _ => gaussPi _) = ∫ G, ∫ z, Y (setCol G k z) ∂gaussPi _ ∂.pi fun _ => gaussPi _ := by
  have := (measurePreserving_pi _ _ fun _ : Fin n => measurePreserving_update (fun _ => gauss) k).comp
    (measurePreserving_arrowProdEquivProdArrow _ _ _ _ _).symm
  --> this : MeasurePreserving ((fun a i => Function.update (a i).1 k (a i).2) ∘ ⇑(MeasurableEquiv.arrowProdEquivProdArrow (Fin K → ℝ) ℝ (Fin n)).symm) ((Measure.pi fun i => Measure.pi fun x => gauss).prod (Measure.pi fun i => gauss)) (Measure.pi fun x => Measure.pi fun x => gauss)
  rw [← integral_preserving this hY.1.aestronglyMeasurable]
  --> ⊢ ∫ (x : (Fin n → Fin K → ℝ) × (Fin n → ℝ)), Y (((fun a i => Function.update (a i).1 k (a i).2) ∘ ⇑(MeasurableEquiv.arrowProdEquivProdArrow (Fin K → ℝ) ℝ (Fin n)).symm) x) ∂(Measure.pi fun i => Measure.pi fun x => gauss).prod (Measure.pi fun i => gauss) = …
  exact integral_prod _ (this.integrable_comp_of_integrable hY.integrable)

variable [Fintype S] [Nonempty S]

theorem emax_elim (H : S → ℝ) (A : S → ι → ℝ) (B : S → κ → ℝ) :
    emax H (fun s => Sum.elim (A s) (B s)) = ∫ g, emax (fun s => H s + A s ⬝ᵥ g) B ∂gaussPi ι := by
  rw [emax, integral_gaussPi_sum (by tame)]
  --> ⊢ ∫ (g : ι → ℝ), ∫ (g' : κ → ℝ), ⨆ s, H s + Sum.elim (A s) (B s) ⬝ᵥ Sum.elim g g' ∂gaussPi κ ∂gaussPi ι = …
  simp only [emax, sumElim_dotProduct_sumElim, add_assoc]

theorem emax_le (H : S → ℝ) {A : S → ι → ℝ} {B : S → κ → ℝ} (X : S → κ' → ℝ) (r : S → ℝ) {c d : ℝ} (hd : 0 ≤ d)
    (hX : ∀ s l, |X s l| ≤ c) (h : ∀ s t, A s ⬝ᵥ A t = X s ⬝ᵥ X t + B s ⬝ᵥ B t - r s * r t / d) :
    emax H A ≤ Fintype.card κ' * c + emax H B := by
  refine (integral_iSup_le_of_dist H (B := fun s => Sum.elim (X s) (B s)) fun s t => ?_).trans
    ((emax_elim ..).trans_le ((integral_mono (g := fun z => ∑ l, c * |z l| + emax H B) (by unfold emax; tame) (by tame)
      fun z => ?_).trans ?_))
  --> s t : S
  --> ⊢ (A s - A t) ⬝ᵥ (A s - A t) ≤ (Sum.elim (X s) (B s) - Sum.elim (X t) (B t)) ⬝ᵥ (Sum.elim (X s) (B s) - Sum.elim (X t) (B t))
  · simp only [sub_dotProduct, dotProduct_sub, h, sumElim_dotProduct_sumElim]
    --> ⊢ X s ⬝ᵥ X s + B s ⬝ᵥ B s - r s * r s / d - (X t ⬝ᵥ X s + B t ⬝ᵥ B s - r t * r s / d) - (X s ⬝ᵥ X t + B s ⬝ᵥ B t - r s * r t / d - (X t ⬝ᵥ X t + B t ⬝ᵥ B t - r t * r t / d)) ≤ X s ⬝ᵥ X s + B s ⬝ᵥ B s - (X t ⬝ᵥ X s + B t ⬝ᵥ B s) - (X s ⬝ᵥ X t + B s ⬝ᵥ B t - (X t ⬝ᵥ X t + B t ⬝ᵥ B t))
    linear_combination div_nonneg (sq_nonneg (r s - r t)) hd
  --> z : κ' → ℝ  ⊢ emax (fun s => H s + X s ⬝ᵥ z) B ≤ (fun z => ∑ l, c * |z l| + emax H B) z
  · refine (integral_mono (g := fun g => ∑ l, c * |z l| + ⨆ s, H s + B s ⬝ᵥ g) (by beta_reduce; tame) (by tame)
      fun g => ciSup_le fun s => ?_).trans_eq ((integral_add (by tame) (by tame)).trans (by simp [emax]))
    --> g : κ → ℝ;  s : S
    --> ⊢ (fun s => H s + X s ⬝ᵥ z) s + B s ⬝ᵥ g ≤ (fun g => ∑ l, c * |z l| + ⨆ s, H s + B s ⬝ᵥ g) g
    have : X s ⬝ᵥ z ≤ ∑ l, c * |z l| := Finset.sum_le_sum fun l _ => by grw [← hX s l, ← abs_mul, ← le_abs_self]
    linarith only [this, Finite.le_ciSup (fun s => H s + B s ⬝ᵥ g) s]
  --> ⊢ ∫ (x : κ' → ℝ), ∑ l, c * |x l| + emax H B ∂gaussPi κ' ≤ ↑(Fintype.card κ') * c + emax H B
  · rw [integral_add (by tame) (by tame), integral_finsetSum _ (by tame), ← nsmul_eq_mul]
    --> ⊢ ∑ i, ∫ (a : κ' → ℝ), c * |a i| ∂gaussPi κ' + ∫ (a : κ' → ℝ), emax H B ∂gaussPi κ' ≤ Fintype.card κ' • c + emax H B
    refine add_le_add (Finset.sum_le_card_nsmul _ _ _ fun l _ => ?_) (by simp)
    --> l : κ';  x✝ : l ∈ Finset.univ  ⊢ ∫ (a : κ' → ℝ), c * |a l| ∂gaussPi κ' ≤ c
    rw [integral_const_mul, integral_comp_eval (μ := fun _ => gauss) (f := abs) (by fun_prop)]
    --> ⊢ c * ∫ (x : ℝ), |x| ∂gauss ≤ c
    exact mul_le_of_le_one_right ((abs_nonneg _).trans (hX (Classical.arbitrary S) l)) integral_gauss_abs_le

variable {x : S → Fin n → ℝ} {v : (Fin n → Fin K → ℝ) → Fin K → Fin n → ℝ} {Y : (Fin n → Fin K → ℝ) → ℝ}
  (hx : ∀ s i, |x s i| ≤ 1) (hv : ∀ G y, ∑ l, v G l ⬝ᵥ y * v G l ⬝ᵥ y ≤ y ⬝ᵥ y)
include hx hv

omit [Fintype S] [Nonempty S] in
theorem abs_query_le (G l s) : |v G l ⬝ᵥ x s| ≤ √n := by
  refine abs_le_sqrt ((sq _).trans_le (((Finset.single_le_sum (fun l _ => mul_self_nonneg (v G l ⬝ᵥ x s))
    (Finset.mem_univ l)).trans (hv ..)).trans ?_))
  --> ⊢ x s ⬝ᵥ x s ≤ ↑n
  exact (Finset.sum_le_sum fun i _ => abs_le_one_iff_mul_self_le_one.1 (hx s i)).trans (by simp)

theorem amp_le (ad : ∀ G z k, ∀ l ≤ k, v (setCol G k z) l = v G l) (hY : Tame Y)
    (h : ∀ G, ∃ s, Y G ≤ ∑ l, ((v G l ⬝ᵥ x s / √n) • x s) ⬝ᵥ (G · l)) :
    ∫ G, Y G ∂.pi (fun _ => gaussPi _) ≤ (K * K + 1) * √n + ∫ J, (⨆ s, sk J (x s)) ∂gaussPi _ := by
  choose B hB using fun G T => exists_factor T (v G) fun y =>
    (Finset.sum_le_univ_sum_of_nonneg fun _ => mul_self_nonneg _).trans (hv G y)
  --> B : (Fin n → Fin K → ℝ) → Finset (Fin K) → (Fin n → ℝ) → Fin n → ℝ
  --> hB : ∀ (G : Fin n → Fin K → ℝ) (T : Finset (Fin K)) (x y : Fin n → ℝ), B G T x ⬝ᵥ B G T y = x ⬝ᵥ y - ∑ l ∈ T, v G l ⬝ᵥ x * v G l ⬝ᵥ y
  let b G (T : Finset (Fin K)) s := ∑ l ∈ T, ((v G l ⬝ᵥ x s / √n) • x s) ⬝ᵥ (G · l)
  suffices ∀ T Y, Tame Y → (∀ G (y : S → Fin n → ℝ), (∀ s t, y s ⬝ᵥ y t = B G T (x s) ⬝ᵥ B G T (x t)) →
      Y G ≤ emax (b G T) fun s => fullVec (y s)) →
      ∫ G, Y G ∂.pi (fun _ => gaussPi _) ≤ T.card * (K * √n) + emax 0 fun s => fullVec (x s) by
    --> this : ∀ (T : Finset (Fin K)) (Y : (Fin n → Fin K → ℝ) → ℝ), Tame Y → (∀ (G : Fin n → Fin K → ℝ) (y : S → Fin n → ℝ), (∀ (s t : S), y s ⬝ᵥ y t = B G T (x s) ⬝ᵥ B G T (x t)) → Y G ≤ emax (b G T) fun s => fullVec (y s)) → (∫ (G : Fin n → Fin K → ℝ), Y G ∂Measure.pi fun x => gaussPi (Fin K)) ≤ ↑T.card * (↑K * √↑n) + emax 0 fun s => fullVec (x s)
    grw [this .univ Y hY fun G y _ => ?_, emax_le 0 (B := fun s => skVec (x s)) (fun s => diagVec (x s)) 0 (c := (√n)⁻¹)
      le_rfl (fun s i => ?_) fun s t => by simp [fullVec, add_comm]]
    --> ⊢ ↑Finset.univ.card * (↑K * √↑n) + (↑(Fintype.card (Fin n)) * (√↑n)⁻¹ + emax 0 fun s => skVec (x s)) ≤ …
    · simp [emax, sk_eq_dot, ← div_eq_mul_inv, add_mul, mul_assoc, add_assoc]
    --> s : S;  i : Fin n  ⊢ |diagVec (x s) i| ≤ (√↑n)⁻¹
    · grw [diagVec, Pi.smul_apply, smul_eq_mul, abs_mul, abs_pow, hx, abs_of_nonneg (sqrt_nonneg _), mul_inv,
        inv_le_one_of_one_le₀ one_le_two]
      --> ⊢ √(1 * (↑n)⁻¹) * 1 ^ 2 ≤ (√↑n)⁻¹
      simp
    --> G : Fin n → Fin K → ℝ;  y : S → Fin n → ℝ
    --> x✝ : ∀ (s t : S), y s ⬝ᵥ y t = B G Finset.univ (x s) ⬝ᵥ B G Finset.univ (x t)
    --> ⊢ Y G ≤ emax (b G Finset.univ) fun s => fullVec (y s)
    · obtain ⟨s, hs⟩ := h G
      --> s : S;  hs : Y G ≤ ∑ l, (v G l ⬝ᵥ x s / √↑n) • x s ⬝ᵥ fun x => G x l
      refine le_trans ?_ (integral_mono (f := fun g => b G .univ s + fullVec (y s) ⬝ᵥ g) (by tame) (by tame)
        fun g => Finite.le_ciSup_of_le s le_rfl)
      --> ⊢ Y G ≤ ∫ (x : Fin n × Fin n ⊕ Fin n → ℝ), b G Finset.univ s + fullVec (y s) ⬝ᵥ x ∂gaussPi (Fin n × Fin n ⊕ Fin n)
      rwa [integral_add (by tame) (by tame), integral_dot, integral_const, probReal_univ, one_smul, add_zero]
  --> ⊢ ∀ (T : Finset (Fin K)) (Y : (Fin n → Fin K → ℝ) → ℝ), Tame Y → (∀ (G : Fin n → Fin K → ℝ) (y : S → Fin n → ℝ), (∀ (s t : S), y s ⬝ᵥ y t = B G T (x s) ⬝ᵥ B G T (x t)) → Y G ≤ emax (b G T) fun s => fullVec (y s)) → … ≤ ↑T.card * (↑K * √↑n) + emax 0 fun s => fullVec (x s)
  intro T
  --> T : Finset (Fin K)  ⊢ ∀ (Y : (Fin n → Fin K → ℝ) → ℝ), …
  induction T using Finset.induction_on_max with
  --> ⊢ ∀ (Y : (Fin n → Fin K → ℝ) → ℝ), Tame Y → (∀ (G : Fin n → Fin K → ℝ) (y : S → Fin n → ℝ), (∀ (s t : S), y s ⬝ᵥ y t = B G ∅ (x s) ⬝ᵥ B G ∅ (x t)) → Y G ≤ emax (b G ∅) fun s => fullVec (y s)) → … ≤ ↑∅.card * (↑K * √↑n) + emax 0 fun s => fullVec (x s)
  | empty => exact fun Y hY h => (integral_mono hY.integrable (integrable_const (emax 0 _))
      fun G => h G x (by simp [hB])).trans (by simp)
  | insert k T hk ih =>
    --> k : Fin K;  hk : ∀ x ∈ T, x < k
    --> ih : ∀ (Y : (Fin n → Fin K → ℝ) → ℝ), Tame Y → (∀ (G : Fin n → Fin K → ℝ) (y : S → Fin n → ℝ), (∀ (s t : S), y s ⬝ᵥ y t = B G T (x s) ⬝ᵥ B G T (x t)) → Y G ≤ emax (b G T) fun s => fullVec (y s)) → (∫ (G : Fin n → Fin K → ℝ), Y G ∂Measure.pi fun x => gaussPi (Fin K)) ≤ ↑T.card * (↑K * √↑n) + emax 0 fun s => fullVec (x s)
    --> ⊢ ∀ (Y : (Fin n → Fin K → ℝ) → ℝ), Tame Y → (∀ (G : Fin n → Fin K → ℝ) (y : S → Fin n → ℝ), (∀ (s t : S), y s ⬝ᵥ y t = B G (insert k T) (x s) ⬝ᵥ B G (insert k T) (x t)) → Y G ≤ emax (b G (insert k T)) fun s => fullVec (y s)) → … ≤ ↑(insert k T).card * (↑K * √↑n) + emax 0 fun s => fullVec (x s)
    intro Y hY h
    --> hY✝ : Tame Y✝
    --> h✝ : ∀ (G : Fin n → Fin K → ℝ), ∃ s, Y✝ G ≤ ∑ l, (v G l ⬝ᵥ x s / √↑n) • x s ⬝ᵥ fun x => G x l
    --> h : ∀ (G : Fin n → Fin K → ℝ) (y : S → Fin n → ℝ), (∀ (s t : S), y s ⬝ᵥ y t = B G (insert k T) (x s) ⬝ᵥ B G (insert k T) (x t)) → Y G ≤ emax (b G (insert k T)) fun s => fullVec (y s)
    have nk : k ∉ T := fun h => (hk k h).false
    have l : Lin fun p : _ × _ => setCol (n := n) p.1 k p.2 := by unfold setCol; /-> ⊢ Lin fun p i => Function.update (p.1 i) k (p.2 i) -/ tame
    --> l : Lin fun p => setCol p.1 k p.2
    have := ih (fun G => ∫ z, Y (setCol G k z) ∂gaussPi _ - K * √n) (by tame) fun G y hy => ?_
    --> this : (∫ (G : Fin n → Fin K → ℝ), ∫ (z : Fin n → ℝ), Y (setCol G k z) ∂gaussPi (Fin n) - ↑K * √↑n ∂Measure.pi fun x => gaussPi (Fin K)) ≤ ↑T.card * (↑K * √↑n) + emax 0 fun s => fullVec (x s)
    · rw [integral_sub (by tame) (by tame), ← integral_setCol hY, integral_const, probReal_univ, one_smul] at this
      --> this : (∫ (G : Fin n → Fin K → ℝ), Y G ∂Measure.pi fun x => gaussPi (Fin K)) - ↑K * √↑n ≤ …
      rw [Finset.card_insert_of_notMem nk, Nat.cast_succ]
      --> ⊢ … ≤ (↑T.card + 1) * (↑K * √↑n) + emax 0 fun s => fullVec (x s)
      linarith only [this]
    --> G : Fin n → Fin K → ℝ;  y : S → Fin n → ℝ;  hy : ∀ (s t : S), y s ⬝ᵥ y t = B G T (x s) ⬝ᵥ B G T (x t)
    --> ⊢ ∫ (z : Fin n → ℝ), Y (setCol G k z) ∂gaussPi (Fin n) - ↑K * √↑n ≤ emax (b G T) fun s => fullVec (y s)
    have e z l (h : l ∈ insert k T) := ad G z k l ((Finset.mem_insert.1 h).elim le_of_eq fun h => (hk l h).le)
    --> e : ∀ (z : Fin n → ℝ), ∀ l ∈ insert k T, v (setCol G k z) l = v G l
    have s := emax_le (b G T) (A := fun s => Sum.elim ((v G k ⬝ᵥ x s / √n) • x s) (fullVec (B G (insert k T) (x s))))
      (B := fun s => fullVec (y s)) (fun s => (v G k ⬝ᵥ x s / √n) • fun l : ↥(insert k T) => v G l ⬝ᵥ x s)
      (fun s => (v G k ⬝ᵥ x s) ^ 2) (c := √n) (d := 2 * n) (by positivity) (fun s l => ?_) fun s t => ?_
    --> s : (emax (b G T) fun s => Sum.elim ((v G k ⬝ᵥ x s / √↑n) • x s) (fullVec (B G (insert k T) (x s)))) ≤ ↑(Fintype.card ↥(insert k T)) * √↑n + emax (b G T) fun s => fullVec (y s)
    · grw [emax_elim, Fintype.card_coe, Finset.card_le_univ, Fintype.card_fin] at s
      --> s : ∫ (g : Fin n → ℝ), emax (fun s => b G T s + (v G k ⬝ᵥ x s / √↑n) • x s ⬝ᵥ g) fun s => fullVec (B G (insert k T) (x s)) ∂gaussPi (Fin n) ≤ ↑K * √↑n + emax (b G T) fun s => fullVec (y s)
      refine sub_le_iff_le_add'.2 (s.trans' (integral_mono (by tame) (by unfold emax; tame) fun z =>
        (h _ (fun s => B G (insert k T) (x s)) fun s t => ?_).trans_eq (congrArg (emax · _) (funext fun s => ?_))))
      --> z : Fin n → ℝ;  s t : S
      --> ⊢ B G (insert k T) (x s) ⬝ᵥ B G (insert k T) (x t) = B (setCol G k z) (insert k T) (x s) ⬝ᵥ B (setCol G k z) (insert k T) (x t)
      · simp +contextual only [hB, e]
      --> z : Fin n → ℝ;  s : S  ⊢ b (setCol G k z) (insert k T) s = b G T s + (v G k ⬝ᵥ x s / √↑n) • x s ⬝ᵥ z
      · simp +contextual only [b, e]
        --> ⊢ (∑ x_1 ∈ insert k T, (v G x_1 ⬝ᵥ x s / √↑n) • x s ⬝ᵥ fun x => setCol G k z x x_1) = (∑ l ∈ T, (v G l ⬝ᵥ x s / √↑n) • x s ⬝ᵥ fun x => G x l) + (v G k ⬝ᵥ x s / √↑n) • x s ⬝ᵥ z
        rw [Finset.sum_insert nk, add_comm]
        --> ⊢ ((∑ x_1 ∈ T, …) + (v G k ⬝ᵥ x s / √↑n) • x s ⬝ᵥ fun x => setCol G k z x k) = …
        simp +contextual only [setCol, Function.update_apply, if_true, fun l h => (hk l h).ne, if_false]
    --> s : S;  l : ↥(insert k T)  ⊢ |((v G k ⬝ᵥ x s / √↑n) • fun l => v G ↑l ⬝ᵥ x s) l| ≤ √↑n
    · grw [Pi.smul_apply, smul_eq_mul, abs_mul, abs_div, abs_query_le hx hv, abs_query_le hx hv,
        abs_of_nonneg (sqrt_nonneg _), div_self_mul_self]
    --> s t : S
    --> ⊢ Sum.elim ((v G k ⬝ᵥ x s / √↑n) • x s) (fullVec (B G (insert k T) (x s))) ⬝ᵥ Sum.elim ((v G k ⬝ᵥ x t / √↑n) • x t) (fullVec (B G (insert k T) (x t))) = (((v G k ⬝ᵥ x s / √↑n) • fun l => v G ↑l ⬝ᵥ x s) ⬝ᵥ (v G k ⬝ᵥ x t / √↑n) • fun l => v G ↑l ⬝ᵥ x t) + fullVec (y s) ⬝ᵥ fullVec (y t) - (v G k ⬝ᵥ x s) ^ 2 * (v G k ⬝ᵥ x t) ^ 2 / (2 * ↑n)
    · have : ((fun l : ↥(insert k T) => v G l ⬝ᵥ x s) ⬝ᵥ fun l => v G l ⬝ᵥ x t) = _ :=
        Finset.sum_coe_sort _ fun l => v G l ⬝ᵥ x s * v G l ⬝ᵥ x t
      --> this : ((fun l => v G ↑l ⬝ᵥ x s) ⬝ᵥ fun l => v G ↑l ⬝ᵥ x t) = ∑ i ∈ insert k T, v G i ⬝ᵥ x s * v G i ⬝ᵥ x t
      simp only [sumElim_dotProduct_sumElim, fullVec_dot, hy, hB, smul_dotProduct, dotProduct_smul, this,
        Finset.sum_insert nk, smul_eq_mul, ← mul_assoc, div_mul_div_comm, mul_self_sqrt n.cast_nonneg]
      --> ⊢ v G k ⬝ᵥ x t * v G k ⬝ᵥ x s / ↑n * x s ⬝ᵥ x t + (x s ⬝ᵥ x t - (v G k ⬝ᵥ x s * v G k ⬝ᵥ x t + ∑ l ∈ T, v G l ⬝ᵥ x s * v G l ⬝ᵥ x t)) ^ 2 / (2 * ↑n) = v G k ⬝ᵥ x t * v G k ⬝ᵥ x s / ↑n * (v G k ⬝ᵥ x s * v G k ⬝ᵥ x t + ∑ l ∈ T, v G l ⬝ᵥ x s * v G l ⬝ᵥ x t) + (x s ⬝ᵥ x t - ∑ l ∈ T, v G l ⬝ᵥ x s * v G l ⬝ᵥ x t) ^ 2 / (2 * ↑n) - …
      ring

end QSK.Many
end

section -- Many.Reach
/-! L1: independent copies of a static protocol reach its energy. -/

namespace QSK.Many

open MeasureTheory ProbabilityTheory Real Filter Topology Quantum

variable {K n : ℕ}

/-- The empirical mean of `f`. -/
noncomputable def empMean (f : (Fin K → ℝ) → ℝ) (G : Fin n → Fin K → ℝ) : ℝ := (∑ i, f (G i)) / n

@[fun_prop] theorem Tame.empMean {f : (Fin K → ℝ) → ℝ} (hf : Tame f) : Tame fun G : Fin n → _ => empMean f G := by
  unfold Many.empMean; /-> ⊢ Tame fun G => (∑ i, f (G i)) / ↑n -/ tame

theorem variance_empMean {f : (Fin K → ℝ) → ℝ} (hf : Tame f) (hn : 0 < n) :
    ∫ G : Fin n → _, (empMean f G - ∫ g, f g ∂gaussPi _) ^ 2 ∂.pi (fun _ => gaussPi _) = Var[f; gaussPi _] / n := by
  have : ∫ g, f g ∂gaussPi _ = ∫ G : Fin n → _, empMean f G ∂.pi fun _ => gaussPi _ := by
    unfold empMean
    --> ⊢ … = ∫ (G : Fin n → Fin K → ℝ), (∑ i, f (G i)) / ↑n ∂Measure.pi fun x => gaussPi (Fin K)
    rw [integral_div, integral_finsetSum _ (by tame)]
    --> ⊢ … = (∑ i, ∫ (a : Fin n → Fin K → ℝ), f (a i) ∂Measure.pi fun x => gaussPi (Fin K)) / ↑n
    simp [integral_comp_eval (μ := fun _ : Fin n => gaussPi _) hf.1.aestronglyMeasurable, hn.ne']
  --> this : ∫ (g : Fin K → ℝ), f g ∂gaussPi (Fin K) = ∫ (G : Fin n → Fin K → ℝ), empMean f G ∂Measure.pi fun x => gaussPi (Fin K)
  rw [this, ← variance_eq_integral hf.empMean.1.aemeasurable]
  --> ⊢ Var[fun G => empMean f G; Measure.pi fun x => gaussPi (Fin K)] = Var[f; gaussPi (Fin K)] / ↑n
  simp only [empMean, div_eq_mul_inv, variance_mul_const]
  --> ⊢ Var[fun ω => ∑ i, f (ω i); Measure.pi fun x => gaussPi (Fin K)] * (↑n)⁻¹ ^ 2 = Var[f; gaussPi (Fin K)] * (↑n)⁻¹
  rw [← Finset.sum_fn, variance_sum_pi fun _ => hf.memLp_two, Fin.sum_const, nsmul_eq_mul]
  --> ⊢ ↑n * Var[f; gaussPi (Fin K)] * (↑n)⁻¹ ^ 2 = Var[f; gaussPi (Fin K)] * (↑n)⁻¹
  field_simp

theorem exists_queries {u : Fin K → (Fin K → ℝ) → ℝ} (hu : Queries u) (hn : 0 < n) {δ : ℝ} (hδ : 0 < δ) :
    ∃ v : (Fin n → Fin K → ℝ) → Fin K → Fin n → ℝ, (∀ G j, ∑ k, |v G j ⬝ᵥ v G k| ≤ 1) ∧
      (∀ G z k, ∀ l ≤ k, v (setCol G k z) l = v G l) ∧
      ∀ G, (∀ j k, |empMean (fun g => u j g * u k g) G - ∫ g, u j g * u k g ∂gaussPi _| ≤ δ) →
        ∀ k, v G k = √(n * (1 + K * δ))⁻¹ • fun i => u k (G i) := by
  let ok (G : Fin n → _) j k := |empMean (fun g => u j g * u k g) G| ≤ (if j = k then 1 else 0) + δ
  refine ⟨fun G k => if ∀ j ≤ k, ok G j k then √(n * (1 + K * δ))⁻¹ • fun i => u k (G i) else 0, fun G j => ?_,
    fun G z k l hl => ?_, fun G h k => if_pos fun j hj => ?_⟩
  --> G : Fin n → Fin K → ℝ;  j : Fin K
  --> ⊢ ∑ k, |(fun G k => if ∀ j ≤ k, ok G j k then … else 0) G j ⬝ᵥ (fun G k => if ∀ j ≤ k, ok G j k then √(↑n * (1 + ↑K * δ))⁻¹ • fun i => u k (G i) else 0) G k| ≤ 1
  · refine (Finset.sum_le_sum (g := fun k => ((if j = k then 1 else 0) + δ) / (1 + K * δ)) fun k _ => ?_).trans
      (by simp [← Finset.sum_div, Finset.sum_add_distrib, div_self_le_one])
    --> k : Fin K;  x✝ : k ∈ Finset.univ  ⊢ … ≤ ((if j = k then 1 else 0) + δ) / (1 + ↑K * δ)
    have p : 0 ≤ ((if j = k then 1 else 0) + δ) / (1 + K * δ) := by positivity
    beta_reduce
    --> ⊢ |(if ∀ j_1 ≤ j, ok G j_1 j then √(↑n * (1 + ↑K * δ))⁻¹ • fun i => u j (G i) else 0) ⬝ᵥ …| ≤ …
    by_cases hj : ∀ l ≤ j, ok G l j
    swap; /-> hj : ¬∀ l ≤ j, ok G l j -/ rwa [if_neg hj, zero_dotProduct, abs_zero]
    --> hj : ∀ l ≤ j, ok G l j
    by_cases hk : ∀ l ≤ k, ok G l k
    swap; /-> hk : ¬∀ l ≤ k, ok G l k -/ rwa [if_neg hk, dotProduct_zero, abs_zero]
    --> hk : ∀ l ≤ k, ok G l k
    have : ok G j k := (le_total j k).elim (hk j) fun h => by simpa only [ok, mul_comm, eq_comm] using hj k h
    refine le_trans (le_of_eq ?_) (div_le_div_of_nonneg_right this (by positivity))
    --> ⊢ … = |empMean (fun g => u j g * u k g) G| / (1 + ↑K * δ)
    rw [if_pos hj, if_pos hk, sqrt_smul_dot (by positivity), abs_mul, abs_of_pos (by positivity), empMean, abs_div,
      Nat.abs_cast, div_div, inv_mul_eq_div, dotProduct]
  --> G : Fin n → Fin K → ℝ;  z : Fin n → ℝ;  k l : Fin K;  hl : l ≤ k
  --> ⊢ (fun G k => if ∀ j ≤ k, ok G j k then … else 0) (setCol G k z) l = (fun G k => if ∀ j ≤ k, ok G j k then √(↑n * (1 + ↑K * δ))⁻¹ • fun i => u k (G i) else 0) G l
  · have e j (h : j ≤ l) i : u j (setCol G k z i) = u j (G i) :=
      hu.adapted _ _ _ fun _ h' => Function.update_of_ne (h'.trans_le (h.trans hl)).ne ..
    exact if_congr (forall₂_congr fun j h => by simp only [ok, empMean, e j h, e l le_rfl]) (by simp only [e l le_rfl]) rfl
  --> G : Fin n → Fin K → ℝ
  --> h : ∀ (j k : Fin K), |empMean (fun g => u j g * u k g) G - ∫ (g : Fin K → ℝ), u j g * u k g ∂gaussPi (Fin K)| ≤ δ
  --> k j : Fin K;  hj : j ≤ k  ⊢ ok G j k
  · refine (sub_le_iff_le_add'.1 ((abs_sub_abs_le_abs_sub ..).trans (h j k))).trans (add_le_add ?_ le_rfl)
    --> ⊢ |∫ (g : Fin K → ℝ), u j g * u k g ∂gaussPi (Fin K)| ≤ if j = k then 1 else 0
    rcases hj.eq_or_lt with rfl | hj
    --> hj : j ≤ j  ⊢ |∫ (g : Fin K → ℝ), u j g * u j g ∂gaussPi (Fin K)| ≤ if j = j then 1 else 0
    · rw [abs_of_nonneg (integral_nonneg fun _ => mul_self_nonneg _), if_pos rfl]
      --> ⊢ ∫ (x : Fin K → ℝ), u j x * u j x ∂gaussPi (Fin K) ≤ 1
      simpa only [sq] using hu.norm_le j
    --> hj : j < k
    · rw [hu.orth j k hj, if_neg hj.ne, abs_zero]

theorem reach_of_queries {u : Fin K → (Fin K → ℝ) → ℝ} (hu : Queries u) {Λ : Type*} [Fintype Λ]
    [DecidableEq Λ] [MeasurableSpace Λ] [DiscreteMeasurableSpace Λ] {ℓ : (Fin K → ℝ) → Λ} (hℓ : Measurable ℓ)
    {m : Λ → ℝ} (hm : ∀ x, |m x| ≤ 1) :
    Reach (fun x => ∫ g, (if ℓ g = x then 1 else 0) ∂gaussPi (Fin K)) m (ampEnergy u fun g => m (ℓ g)) := by
  intro ε hε
  --> ε : ℝ;  hε : ε > 0
  --> ⊢ ∀ᶠ (n : ℕ) in atTop, ∃ T, T.Nonempty ∧ (∀ k ∈ T, ∀ (x : Λ), |(∑ i, if k i = x then 1 else 0) / ↑n - … x| ≤ ε) ∧ ↑n * ((ampEnergy u fun g => m (ℓ g)) - ε) ≤ ∫ (J : Fin n × Fin n → ℝ), ⨆ k, sk J fun i => m (↑k i) ∂gaussPi (Fin n × Fin n)
  let f : Λ ⊕ Fin K × Fin K ⊕ Fin K × Fin 3 → (Fin K → ℝ) → ℝ := Sum.elim (fun x g => if ℓ g = x then 1 else 0)
    (Sum.elim (fun p g => u p.1 g * u p.2 g) fun p g => ![m (ℓ g) * u p.1 g, m (ℓ g) * g p.1, |g p.1|] p.2)
  have tf : ∀ i, Tame (f i) := by
    have b (φ : Λ → ℝ) : Tame fun g => φ (ℓ g) := ((Bdd.of_finite .of_discrete).comp hℓ).tame
    rintro (x | p | ⟨k, i⟩)
    --> x : Λ  ⊢ Tame (f (Sum.inl x))
    · exact b fun y => if y = x then 1 else 0
    --> p : Fin K × Fin K  ⊢ Tame (f (Sum.inr (Sum.inl p)))
    · exact (hu.growth _).mul (hu.growth _)
    --> k : Fin K;  i : Fin 3  ⊢ Tame (f (Sum.inr (Sum.inr (k, i))))
    · fin_cases i
      --> ⊢ Tame (f (Sum.inr (Sum.inr (k, (fun i => i) ⟨0, ⋯⟩))))
      exacts [(b m).mul (hu.growth k), (b m).mul (.apply k), .abs (.apply k)]
  let μ i := ∫ g, f i g ∂gaussPi _
  let Φ (p : ℝ × (Λ ⊕ Fin K × Fin K ⊕ Fin K × Fin 3 → ℝ)) :=
    (∑ k, p.2 (.inr (.inr (k, 0))) * p.2 (.inr (.inr (k, 1)))) / √(1 + K * p.1)
  obtain ⟨E, hE⟩ : ∃ E, (ampEnergy u fun g => m (ℓ g)) = E + ε / 3 := ⟨_, (sub_add_cancel ..).symm⟩
  have : Φ (0, μ) = E + ε / 3 := by simpa only [Φ, mul_zero, add_zero, sqrt_one, div_one] using! hE
  obtain ⟨δ, δ0, δ1, hδ⟩ := ((eventually_le_nhds hε).and (eventually_closedBall_subset ((show ContinuousAt Φ (0, μ) from
    .div (by fun_prop) (by fun_prop) (by simp)).eventually_const_le (u := E) (by linarith)))).exists_gt
  --> δ : ℝ;  δ0 : 0 < δ;  δ1 : δ ≤ ε;  hδ : Metric.closedBall (0, μ) δ ⊆ {x | (fun a => E ≤ Φ a) x}
  obtain ⟨C, C0, hC⟩ := exists_pos_lt_mul (sq_pos_of_pos δ0) (E + K * 2)
  --> C : ℝ;  C0 : 0 < C;  hC : E + ↑K * 2 < C * δ ^ 2
  have lim := tendsto_const_div_atTop_nhds_zero_nat (∑ i, Var[f i; gaussPi _])
  --> lim : Tendsto (fun n => (∑ i, Var[f i; gaussPi (Fin K)]) / ↑n) atTop (𝓝 0)
  have e3 : 0 < ε / 3 := by positivity
  filter_upwards [eventually_gt_atTop 0, lim.eventually_le_const (sq_pos_of_pos δ0),
    (lim.const_mul (C + K)).eventually_le_const ((mul_zero _).trans_lt e3),
    ((tendsto_sqrt_atTop.comp tendsto_natCast_atTop_atTop).const_mul_atTop e3).eventually_ge_atTop (K * K + 1 : ℝ)]
    with n n0 n1 n2 (n3 : _ ≤ _ * √n)
  --> n : ℕ;  n0 : 0 < n;  n1 : (∑ i, Var[f i; gaussPi (Fin K)]) / ↑n ≤ δ ^ 2
  --> n2 : (C + ↑K) * ((∑ i, Var[f i; gaussPi (Fin K)]) / ↑n) ≤ ε / 3;  n3 : ↑K * ↑K + 1 ≤ ε / 3 * √↑n
  --> ⊢ ∃ T, T.Nonempty ∧ (∀ k ∈ T, ∀ (x : Λ), |… - …| ≤ ε) ∧ …
  let D (G : Fin n → _) := ∑ i, (empMean (f i) G - μ i) ^ 2
  have tD : Tame D := .sum _ fun i => ((tf i).empMean.sub (.const _)).pow 2
  have iD : ∫ G, D G ∂.pi (fun _ => gaussPi _) = (∑ i, Var[f i; gaussPi _]) / n := by
    rw [integral_finsetSum _ fun i _ => (((tf i).empMean.sub (.const _)).pow 2).integrable, Finset.sum_div]
    --> ⊢ (∑ i, ∫ (a : Fin n → Fin K → ℝ), (empMean (f i) a - μ i) ^ 2 ∂Measure.pi fun x => gaussPi (Fin K)) = ∑ i, Var[f i; gaussPi (Fin K)] / ↑n
    exact Finset.sum_congr rfl fun i _ => variance_empMean (tf i) n0
  --> iD : (∫ (G : Fin n → Fin K → ℝ), D G ∂Measure.pi fun x => gaussPi (Fin K)) = (∑ i, Var[f i; gaussPi (Fin K)]) / ↑n
  have lD G i : (empMean (f i) G - μ i) ^ 2 ≤ D G :=
    Finset.single_le_sum (fun i _ => sq_nonneg (empMean (f i) G - μ i)) (Finset.mem_univ i)
  have D0 G : 0 ≤ D G := by positivity
  clear_value D
  have near G (h : D G ≤ δ ^ 2) i := abs_le_of_sq_le_sq ((lD G i).trans h) δ0.le
  --> near : ∀ (G : Fin n → Fin K → ℝ), D G ≤ δ ^ 2 → ∀ (i : Λ ⊕ Fin K × Fin K ⊕ Fin K × Fin 3), |empMean (f i) G - μ i| ≤ δ
  let T : Finset (Fin n → Λ) := {k | ∀ x, |(∑ i, if k i = x then 1 else 0) / (n : ℝ) - μ (.inl x)| ≤ ε}
  have mem G (h : D G ≤ δ ^ 2) : (fun i => ℓ (G i)) ∈ T := (Finset.mem_filter_univ _).2 fun x => (near G h (.inl x)).trans δ1
  have ne : T.Nonempty := (exists_le_integral tD.integrable).elim fun G h => ⟨_, mem G (h.trans (iD.trans_le n1))⟩
  have := ne.to_subtype
  --> this : Nonempty ↥T
  obtain ⟨v, hv, ad, good⟩ := exists_queries hu n0 δ0
  --> v : (Fin n → Fin K → ℝ) → Fin K → Fin n → ℝ
  --> hv : ∀ (G : Fin n → Fin K → ℝ) (j : Fin K), ∑ k, |v G j ⬝ᵥ v G k| ≤ 1
  --> ad : ∀ (G : Fin n → Fin K → ℝ) (z : Fin n → ℝ) (k l : Fin K), l ≤ k → v (setCol G k z) l = v G l
  --> good : ∀ (G : Fin n → Fin K → ℝ), (∀ (j k : Fin K), |empMean (fun g => u j g * u k g) G - ∫ (g : Fin K → ℝ), u j g * u k g ∂gaussPi (Fin K)| ≤ δ) → ∀ (k : Fin K), v G k = √(↑n * (1 + ↑K * δ))⁻¹ • fun i => u k (G i)
  have hv G := bessel _ (hv G)
  --> hv : ∀ (G : Fin n → Fin K → ℝ) (x : Fin n → ℝ), ∑ l, v G l ⬝ᵥ x * v G l ⬝ᵥ x ≤ x ⬝ᵥ x
  have hx (k : T) i := hm (k.1 i)
  --> hx : ∀ (k : ↥T) (i : Fin n), |m (↑k i)| ≤ 1
  refine ⟨T, ne, fun k => (Finset.mem_filter_univ _).1, ?_⟩
  --> ⊢ ↑n * ((ampEnergy u fun g => m (ℓ g)) - ε) ≤ ∫ (J : Fin n × Fin n → ℝ), ⨆ k, sk J fun i => m (↑k i) ∂gaussPi (Fin n × Fin n)
  have := amp_le (Y := fun G => n * (E - (C + K) * D G)) hx hv ad (by tame) fun G => ?_
  --> this : (∫ (G : Fin n → Fin K → ℝ), ↑n * (E - (C + ↑K) * D G) ∂Measure.pi fun x => gaussPi (Fin K)) ≤ (↑K * ↑K + 1) * √↑n + ∫ (J : Fin n × Fin n → ℝ), ⨆ s, sk J fun i => m (↑s i) ∂gaussPi (Fin n × Fin n)
  · grw [integral_const_mul, integral_sub (by tame) (by tame), integral_const_mul, iD, n2, n3, mul_assoc,
      mul_self_sqrt n.cast_nonneg, integral_const, probReal_univ, one_smul] at this
    --> this : ↑n * (E - ε / 3) ≤ ε / 3 * ↑n + …
    rw [hE]
    --> ⊢ ↑n * (E + ε / 3 - ε) ≤ ∫ (J : Fin n × Fin n → ℝ), ⨆ k, sk J fun i => m (↑k i) ∂gaussPi (Fin n × Fin n)
    linarith only [this]
  --> G : Fin n → Fin K → ℝ
  --> ⊢ ∃ s, ↑n * (E - (C + ↑K) * D G) ≤ ∑ l, (((v G l ⬝ᵥ fun i => m (↑s i)) / √↑n) • fun i => m (↑s i)) ⬝ᵥ fun x => G x l
  rcases le_total (D G) (δ ^ 2) with h | h
  --> h : D G ≤ δ ^ 2
  · refine ⟨⟨_, mem G h⟩, ?_⟩
    --> ⊢ ↑n * (E - (C + ↑K) * D G) ≤ ∑ l, (((v G l ⬝ᵥ fun i => m (↑⟨fun i => ℓ (G i), ⋯⟩ i)) / √↑n) • fun i => m (↑⟨fun i => ℓ (G i), ⋯⟩ i)) ⬝ᵥ fun x => G x l
    have : E ≤ Φ (δ, fun i => empMean (f i) G) := hδ (Metric.mem_closedBall.2
      (max_le (by simp [abs_of_pos δ0]) ((dist_pi_le_iff δ0.le).2 (near G h))))
    grw [← D0, mul_zero, sub_zero, this]
    --> ⊢ ↑n * Φ (δ, fun i => empMean (f i) G) ≤ …
    simp only [Φ, Finset.sum_div, Finset.mul_sum, good G fun j k => near G h (.inr (.inl (j, k))), smul_dotProduct]
    --> ⊢ ∑ i, ↑n * (empMean (f (Sum.inr (Sum.inr (i, 0)))) G * empMean (f (Sum.inr (Sum.inr (i, 1)))) G / √(1 + ↑K * δ)) ≤ ∑ x, (√(↑n * (1 + ↑K * δ))⁻¹ • ((fun i => u x (G i)) ⬝ᵥ fun i => m (ℓ (G i))) / √↑n) • ((fun i => m (ℓ (G i))) ⬝ᵥ fun x_1 => G x_1 x)
    refine Finset.sum_le_sum fun k _ => le_of_eq ?_
    --> k : Fin K;  x✝ : k ∈ Finset.univ
    --> ⊢ ↑n * (empMean (f (Sum.inr (Sum.inr (k, 0)))) G * empMean (f (Sum.inr (Sum.inr (k, 1)))) G / √(1 + ↑K * δ)) = (√(↑n * (1 + ↑K * δ))⁻¹ • ((fun i => u k (G i)) ⬝ᵥ fun i => m (ℓ (G i))) / √↑n) • ((fun i => m (ℓ (G i))) ⬝ᵥ fun x => G x k)
    change n * ((fun i => m (ℓ (G i))) ⬝ᵥ (fun i => u k (G i)) / n * ((fun i => m (ℓ (G i))) ⬝ᵥ (G · k) / n) / _) = _
    --> ⊢ ↑n * (((fun i => m (ℓ (G i))) ⬝ᵥ fun i => u k (G i)) / ↑n * (… / ↑n) / √(1 + ↑K * δ)) = (√(↑n * (1 + ↑K * δ))⁻¹ • ((fun i => u k (G i)) ⬝ᵥ fun i => m (ℓ (G i))) / √↑n) • ((fun i => m (ℓ (G i))) ⬝ᵥ fun x => G x k)
    rw [dotProduct_comm, smul_eq_mul, smul_eq_mul, sqrt_inv, sqrt_mul n.cast_nonneg]
    --> ⊢ ↑n * (… / ↑n * (… / ↑n) / √(1 + ↑K * δ)) = ((√↑n * √(1 + ↑K * δ))⁻¹ * (fun i => u k (G i)) ⬝ᵥ fun i => m (ℓ (G i))) / √↑n * (fun i => m (ℓ (G i))) ⬝ᵥ fun x => G x k
    field_simp
    --> ⊢ (… * …) * √↑n ^ 2 = (↑n * (fun i => u k (G i)) ⬝ᵥ fun i => m (ℓ (G i))) * (fun i => m (ℓ (G i))) ⬝ᵥ fun x => G x k
    rw [sq_sqrt n.cast_nonneg]
    --> ⊢ (((fun i => u k (G i)) ⬝ᵥ fun i => m (ℓ (G i))) * (fun i => m (ℓ (G i))) ⬝ᵥ fun x => G x k) * ↑n = (↑n * (fun i => u k (G i)) ⬝ᵥ fun i => m (ℓ (G i))) * (fun i => m (ℓ (G i))) ⬝ᵥ fun x => G x k
    ring
  --> h : δ ^ 2 ≤ D G
  · have s : T := Classical.arbitrary T
    refine ⟨s, le_trans ?_ (Finset.sum_le_sum (f := fun _ => -((2 + D G) * n)) fun k _ => neg_le_of_abs_le ?_)⟩
    --> ⊢ ↑n * (E - (C + ↑K) * D G) ≤ ∑ i, -((2 + D G) * ↑n)
    · rw [Fin.sum_const, nsmul_eq_mul]
      --> ⊢ ↑n * (E - (C + ↑K) * D G) ≤ ↑K * -((2 + D G) * ↑n)
      linear_combination (n : ℝ) * (hC.le + C * h)
    --> k : Fin K;  x✝ : k ∈ Finset.univ
    --> ⊢ |(((v G k ⬝ᵥ fun i => m (↑s i)) / √↑n) • fun i => m (↑s i)) ⬝ᵥ fun x => G x k| ≤ (2 + D G) * ↑n
    have h1 : μ (.inr (.inr (k, 2))) ≤ 1 :=
      (integral_comp_eval (μ := fun _ => gauss) (f := abs) (by fun_prop)).trans_le integral_gauss_abs_le
    have h2 {x y : ℝ} (h1 : y ≤ 1) (h2 : (x - y) ^ 2 ≤ D G) : x ≤ 2 + D G := by linarith only [h1, h2, sq_nonneg (x - y - 1 / 2)]
    have h3 : (∑ i, |G i k|) / n ≤ _ := h2 h1 (lD G (.inr (.inr (k, 2))))
    --> h3 : (∑ i, |G i k|) / ↑n ≤ 2 + D G
    grw [smul_dotProduct, smul_eq_mul, abs_mul, abs_div, abs_query_le hx hv G k s, abs_of_nonneg (sqrt_nonneg _),
      div_self_le_one, one_mul, ← h3, div_mul_cancel₀ _ (by positivity), dotProduct, Finset.abs_sum_le_sum_abs]
    --> ⊢ ∑ i, |m (↑s i) * G i k| ≤ ∑ i, |G i k|
    exact Finset.sum_le_sum fun i _ => by grw [abs_mul, hm, one_mul]

end QSK.Many
end

section -- Quantum.Dynamic
/-! L3: a self-consistent bath on top of a static protocol gives a lower bound on the free energy. -/

namespace QSK.Quantum

noncomputable section

open MeasureTheory Real Finset Filter Many Chain Ising

variable {N : ℕ} [NeZero N] {a : ℝ} {D : ZMod N → ℝ}

/-- `-V_D(m(h))`. -/
def siteEnergy (a : ℝ) (D : ZMod N → ℝ) (h : ℝ) : ℝ := pressure a D h - h * mag a D h - mass a D * mag a D h ^ 2 / 2

section Finite

variable {κ Λ : Type*} [Fintype κ] [Fintype Λ] [DecidableEq Λ] {ρ h : κ → ℝ}

def prior (a : ℝ) (D : ZMod N → ℝ) (ρ h : κ → ℝ) (x : κ × (ZMod N → Bool)) : ℝ :=
  ρ x.1 * (siteWeight a D (h x.1) x.2 / ∑ σ, siteWeight a D (h x.1) σ)

theorem sum_prior_mul (F : κ × (ZMod N → Bool) → ℝ) :
    ∑ x, prior a D ρ h x * F x = ∑ j, ρ j * avg (siteWeight a D (h j)) fun σ => F (j, σ) := by
  simp only [Fintype.sum_prod_type, prior, avg, sum_div, mul_sum, mul_assoc, div_mul_eq_mul_div]

theorem log_prior (ha : 0 < a) (ρ0 : ∀ j, 0 < ρ j) (j : κ) (σ : ZMod N → Bool) :
    log (prior a D ρ h (j, σ)) = log (ρ j) + log (siteWeight a D (h j) σ) - pressure a D (h j) * (a * N) := by
  have h1 := (siteWeight_pos ha D (h j) σ).ne'
  --> h1 : siteWeight a D (h j) σ ≠ 0
  have h2 := (weight_site ha D (h j)).pos.ne'
  --> h2 : ∑ x, siteWeight a D (h j) x ≠ 0
  rw [prior, log_mul (ρ0 j).ne' (div_ne_zero h1 h2), log_div h1 h2, pressure,
    div_mul_cancel₀ _ (mul_ne_zero ha.ne' (NeZero.ne _)), add_sub]

theorem moment_eq {Ω : Type*} [Fintype Ω] {w : Ω → ℝ} {Y Y' : Ω → ZMod N → ℝ} (G : ZMod N → ℝ)
    (h : ∀ s t, ∑ x, w x * (Y x s * Y' x t) = G (t - s)) : moment w Y Y' = N * (∑ τ, G τ ^ 2) / 2 := by
  simp only [moment, h, fun s => sum_sub_right s (G · ^ 2), sum_circle_const]

theorem lse_eq_manyWeight (ha : 0 < a) (ρ0 : ∀ j, 0 < ρ j) (ρ1 : ∑ j, ρ j = 1) {n : ℕ} (J : Fin n × Fin n → ℝ) :
    (lse fun x : Fin n → κ × (ZMod N → Bool) => ∑ i, (log (ρ (x i).1) + log (pathWeight a (x i).2)) +
      pairVec ((fun x τ => √a * spin τ x.2) ∘ x) ⬝ᵥ J) = log (∑ σ : Fin n → ZMod N → Bool, manyWeight a J σ) := by
  have e (σ : Fin n → ZMod N → Bool) : pairVec (fun i τ => √a * spin τ (σ i)) ⬝ᵥ J = a * ∑ τ, sk J fun i => Problem.sign (σ i τ) := by
    rw [pairVec, sum_dotProduct, mul_sum]
    --> ⊢ ∑ i, (skVec fun x => √a * spin i (σ x)) ⬝ᵥ J = ∑ i, a * sk J fun i_1 => Problem.sign (σ i_1 i)
    refine sum_congr rfl fun τ _ => ?_
    --> τ : ZMod N;  x✝ : τ ∈ univ
    --> ⊢ (skVec fun x => √a * spin τ (σ x)) ⬝ᵥ J = a * sk J fun i => Problem.sign (σ i τ)
    rw [sk_eq_dot, ← smul_eq_mul a, ← smul_dotProduct]
    --> ⊢ (skVec fun x => √a * spin τ (σ x)) ⬝ᵥ J = (a • skVec fun i => Problem.sign (σ i τ)) ⬝ᵥ J
    congr 1 with p
    --> p : Fin n × Fin n
    --> ⊢ skVec (fun x => √a * spin τ (σ x)) p = (a • skVec fun i => Problem.sign (σ i τ)) p
    simp [skVec, ← mul_div_assoc, mul_mul_mul_comm √a _ √a, ha.le, spin]
  rw [lse, ← (Equiv.arrowProdEquivProdArrow ..).symm.sum_comp, Fintype.sum_prod_type_right]
  --> ⊢ log (∑ y, ∑ x, rexp (∑ i, (log (ρ ((Equiv.arrowProdEquivProdArrow (Fin n) (fun i => κ) fun i => ZMod N → Bool).symm (x, y) i).1) + log (pathWeight a ((Equiv.arrowProdEquivProdArrow (Fin n) (fun i => κ) fun i => ZMod N → Bool).symm (x, y) i).2)) + pairVec ((fun x τ => √a * spin τ x.2) ∘ (Equiv.arrowProdEquivProdArrow (Fin n) (fun i => κ) fun i => ZMod N → Bool).symm (x, y)) ⬝ᵥ J)) = log (∑ σ, manyWeight a J σ)
  simp only [Function.comp_def, e, Equiv.arrowProdEquivProdArrow_symm_apply, exp_add, exp_sum, exp_log (ρ0 _),
    exp_log (pathWeight_pos ha _), prod_mul_distrib, ← sum_mul, ← Fintype.sum_pow, ρ1, one_pow, one_mul, manyWeight]

theorem le_freeEnergy_of_reach (hN : Even N) (hF : Ferro a D) (hD : CM D) (D1 : mass a D ≤ 1) (ρ0 : ∀ j, 0 < ρ j)
    (ρ1 : ∑ j, ρ j = 1) {G : ZMod N → ℝ} (hG : ∀ τ, ∑ j, ρ j * corr a D (h j) τ = G τ) (G0 : ∀ τ, 0 ≤ G τ)
    (G1 : ∀ τ, G τ ≤ 1) (hDG : CM fun τ => D τ - G τ) {ℓ : κ → Λ} (hℓ : ℓ.Surjective) {m : Λ → ℝ} (m1 : ∀ l, |m l| ≤ 1)
    (hm : ∀ j, |mag a D (h j) - m (ℓ j)| ≤ 1 / N) {S : ℝ} (hS : Reach (cmass ℓ ρ) m S)
    (big : 131 + 2 * log (Fintype.card Λ) ≤ a * (a * N)) :
    ∀ᶠ n in atTop, S + ∑ j, ρ j * siteEnergy a D (h j) - dot a D D / 4 - 36 * √a ≤ freeEnergy a N n := by
  classical
  obtain ⟨L, hN⟩ := hN
  --> L : ℕ;  hN : N = L + L
  have ha := hF.pos
  --> ha : 0 < a
  have N0 : (0 : ℝ) < N := Nat.cast_pos.2 (NeZero.pos N)
  have : Nonempty κ := (nonempty_of_sum_ne_zero (ρ1.trans_ne one_ne_zero)).to_type
  have : Nonempty Λ := .map ℓ ‹_›
  have W j := weight_site ha D (h j)
  --> W : ∀ (j : κ), Weight (siteWeight a D (h j))
  have hw x : 0 < prior a D ρ h x := mul_pos (ρ0 _) (div_pos (siteWeight_pos ha ..) (W _).pos)
  have w1 : ∑ x, prior a D ρ h x = 1 := by
    simpa [(W _).avg_const, ρ1] using sum_prior_mul (a := a) (D := D) (ρ := ρ) (h := h) fun _ => 1
  have e (F F' : κ × (ZMod N → Bool) → ℝ) : ∑ x, prior a D ρ h x * (√a * F x * (√a * F' x)) =
      a * ∑ j, ρ j * avg (siteWeight a D (h j)) fun σ => F (j, σ) * F' (j, σ) := by
    simp only [mul_mul_mul_comm √a _ √a, mul_self_sqrt ha.le, mul_left_comm _ a, ← mul_sum, sum_prior_mul]
  let f j b := √a * (Problem.sign b - avg (siteWeight a D (h j)) (spin 0))
  have eA x τ : feature f x τ = √a * (spin τ x.2 - avg (siteWeight a D (h x.1)) (spin τ)) := by
    simp only [feature, f, avg_spin, spin]
  have AA s t : ∑ x, prior a D ρ h x * (feature f x s * feature f x t) = a * G (t - s) := by
    simp only [eA, e, ← cov.eq_1, cov_spin, hG]
  have hδ Q := undetectable (G := fun τ => a * G τ) (Q := Q) hN (hD.const_mul ha.le)
    ((hDG.const_mul ha.le).congr fun _ => mul_sub ..) ((mul_sum ..).ge.trans D1) (mul_le_one₀ hF.le_one (G0 0) (G1 0)) hw w1
    (fun j s σ => by simp only [prior, stationary_siteWeight a D _ s σ]) AA (fun j b => by
      --> Q : Mat N;  j : κ;  b : Bool × Bool
      --> ⊢ ∃ r, ∀ (x y : Half N L), log (prior a D ρ h (j, glue b x y)) = r x + r y + pull (feature f) (hankel L fun p => a * D p) (j, glue b x x) (j, glue b y y)
      obtain ⟨r, hr⟩ := exists_glue_split hN hF hD (h j) (mag a D (h j)) b
      --> r : Half N L → ℝ
      --> hr : ∀ (x y : Half N L), log (siteWeight a D (h j) (glue b x y)) = r x + r y + form (hankel L fun τ => a * D τ) (fun τ => √a * (Problem.sign (glue b x x τ) - mag a D (h j))) fun τ => √a * (Problem.sign (glue b y y τ) - mag a D (h j))
      refine ⟨fun x => r x + (log (ρ j) - pressure a D (h j) * (a * N)) / 2, fun x y => ?_⟩
      --> x y : Half N L
      --> ⊢ log (prior a D ρ h (j, glue b x y)) = (fun x => r x + (log (ρ j) - pressure a D (h j) * (a * ↑N)) / 2) x + (fun x => r x + (log (ρ j) - pressure a D (h j) * (a * ↑N)) / 2) y + …
      rw [log_prior ha ρ0, hr, ← add_assoc, add_sub_right_comm]
      --> ⊢ (log (ρ j) + (r x + r y) - pressure a D (h j) * (a * ↑N) + form (hankel L fun τ => a * D τ) (fun τ => √a * (Problem.sign (glue b x x τ) - mag a D (h j))) fun τ => √a * (Problem.sign (glue b y y τ) - mag a D (h j))) = …
      exact congrArg₂ _ (by ring) rfl) ℓ
  --> hδ : ∀ (Q : Mat N), 0 ≤ Q → chan (prior a D ρ h) (pull (feature f) Q) (byCell (fun x => ℓ x.1) slog) - byCell (fun x => ℓ x.1) slog (prior a D ρ h) ≤ frob Q Q / 4 + (117 + 3 * ↑N * (a * G 0) ^ 2)
  have hp : cmass (ℓ ·.1) (prior a D ρ h) = cmass ℓ ρ := funext fun c => by
    --> c : Λ  ⊢ cmass (fun x => ℓ x.1) (prior a D ρ h) c = cmass ℓ ρ c
    have (f : κ → ℝ) := sum_prior_mul (a := a) (D := D) (ρ := ρ) (h := h) fun x => f x.1
    --> this : ∀ (f : κ → ℝ), ∑ x, prior a D ρ h x * f x.1 = ∑ j, ρ j * avg (siteWeight a D (h j)) fun σ => f (j, σ).1
    simp only [(W _).avg_const] at this
    --> this : ∀ (f : κ → ℝ), ∑ x, prior a D ρ h x * f x.1 = ∑ x, ρ x * f x
    simpa [cmass, cell] using this fun j => if ℓ j = c then 1 else 0
  have a1 := mul_le_of_le_one_left (mul_pos ha N0).le hF.le_one
  --> a1 : a * (a * ↑N) ≤ a * ↑N
  have l0 := log_natCast_nonneg (Fintype.card Λ)
  --> l0 : 0 ≤ log ↑(Fintype.card Λ)
  have t0 := sqrt_pos.2 ha
  --> t0 : 0 < √a
  have := tap (Ω := κ × (ZMod N → Bool)) (Y := fun x τ => √a * spin τ x.2) (c := √a) (V := 8 * (a * N)) (ℓ := fun x : κ × (ZMod N → Bool) => ℓ x.1) (A := feature f) hw (hℓ.comp Prod.fst_surjective) hδ t0
    (fun x => log (ρ x.1) + log (pathWeight a x.2)) (hp ▸ hS) rfl (by
      --> ⊢ (((moment (prior a D ρ h) (fun x τ => √a * spin τ x.2) fun x τ => √a * spin τ x.2) - 2 * moment (prior a D ρ h) (fun x x_1 => √a * m (ℓ x.1)) fun x τ => √a * spin τ x.2) + moment (prior a D ρ h) (fun x x_1 => √a * m (ℓ x.1)) fun x x_1 => √a * m (ℓ x.1)) + 4 ≤ 8 * (a * ↑N)
      rw [moment_eq (fun τ => a * (G τ + ∑ j, ρ j * (mag a D (h j) * mag a D (h j))))
          (by simp only [e, avg_spin_mul, mul_add, sum_add_distrib, hG, sq, implies_true]),
        moment_eq (fun _ => a * ∑ j, ρ j * (m (ℓ j) * mag a D (h j))) (by simp only [e, avg_const_mul, avg_spin, implies_true]),
        moment_eq (fun _ => a * ∑ j, ρ j * (m (ℓ j) * m (ℓ j))) (by simp only [e, (W _).avg_const, implies_true])]
      --> ⊢ (↑N * ∑ τ, (a * (G τ + ∑ j, ρ j * (mag a D (h j) * mag a D (h j)))) ^ 2) / 2 - 2 * ((↑N * ∑ τ, (a * ∑ j, ρ j * (m (ℓ j) * mag a D (h j))) ^ 2) / 2) + (↑N * ∑ τ, (a * ∑ j, ρ j * (m (ℓ j) * m (ℓ j))) ^ 2) / 2 + 4 ≤ 8 * (a * ↑N)
      have b {u v : κ → ℝ} {c} (hu : ∀ j, |u j| ≤ 1) (hv : ∀ j, |v j| ≤ c) : |∑ j, ρ j * (u j * v j)| ≤ c :=
        avg_of_sum_eq_one ρ1 _ ▸ (Weight.of_pos ρ0).abs_avg_le fun j => by grw [abs_mul, hu, hv, one_mul]
      have b' {x y : ℝ} (hx : |x| ≤ 1) (hy : |y| ≤ 1) (h : |x - y| ≤ 1 / N) : |N * (x ^ 2 - y ^ 2)| ≤ 2 := by
        grw [sq_sub_sq, abs_mul, abs_mul, abs_add_le, hx, hy, h, N.abs_cast]
        --> ⊢ ↑N * ((1 + 1) * (1 / ↑N)) ≤ 2
        exact le_of_eq (by field_simp; /-> ⊢ 1 + 1 = 2 -/ ring)
      have m2 j := (abs_mag_lt_one ha D (h j)).le
      --> m2 : ∀ (j : κ), |mag a D (h j)| ≤ 1
      have m3 j := m1 (ℓ j)
      --> m3 : ∀ (j : κ), |m (ℓ j)| ≤ 1
      have h1 := (abs_le.1 (b' (b m2 m2) (b m3 m2) (by simpa only [mul_sub, sum_sub_distrib, mul_comm (m _)] using b m2 hm))).2
      --> h1 : ↑N * ((∑ j, ρ j * (mag a D (h j) * mag a D (h j))) ^ 2 - (∑ j, ρ j * (m (ℓ j) * mag a D (h j))) ^ 2) ≤ 2
      have h2 := (abs_le.1 (b' (b m3 m2) (b m3 m3) (by simpa only [mul_sub, sum_sub_distrib] using b m3 hm))).1
      --> h2 : -2 ≤ ↑N * ((∑ j, ρ j * (m (ℓ j) * mag a D (h j))) ^ 2 - (∑ j, ρ j * (m (ℓ j) * m (ℓ j))) ^ 2)
      have h3 : a * ∑ τ, G τ ≤ 1 := by grw [← D1, mass, sum_le_sum fun τ _ => sub_nonneg.1 (cm_nonneg hDG τ)]
      have h4 := (abs_le.1 (b m2 m2)).2
      --> h4 : ∑ j, ρ j * (mag a D (h j) * mag a D (h j)) ≤ 1
      generalize ∑ j, ρ j * (mag a D (h j) * mag a D (h j)) = q at *
      --> q : ℝ;  h1 : ↑N * (q ^ 2 - (∑ j, ρ j * (m (ℓ j) * mag a D (h j))) ^ 2) ≤ 2;  h4 : q ≤ 1
      --> ⊢ (↑N * ∑ τ, (a * (G τ + q)) ^ 2) / 2 - … + … + 4 ≤ 8 * (a * ↑N)
      have h5 : ∑ τ, (G τ + q) ^ 2 ≤ ∑ τ, (3 * G τ + q ^ 2) := sum_le_sum fun τ _ => by
        --> τ : ZMod N;  x✝ : τ ∈ univ  ⊢ (G τ + q) ^ 2 ≤ 3 * G τ + q ^ 2
        have := G0 τ
        --> this : 0 ≤ G τ
        linear_combination G τ * (G1 τ + 2 * h4)
      simp only [mul_pow, ← mul_sum, sum_add_distrib, sum_circle_const] at h5 ⊢
      --> h5 : ∑ τ, (G τ + q) ^ 2 ≤ 3 * ∑ i, G i + ↑N * q ^ 2
      --> ⊢ ↑N * (a ^ 2 * ∑ i, (G i + q) ^ 2) / 2 - 2 * (↑N * (a ^ 2 * (↑N * (∑ j, ρ j * (m (ℓ j) * mag a D (h j))) ^ 2)) / 2) + ↑N * (a ^ 2 * (↑N * (∑ j, ρ j * (m (ℓ j) * m (ℓ j))) ^ 2)) / 2 + 4 ≤ 8 * (a * ↑N)
      linear_combination a * (a * N) / 2 * (h1 + h2 + h5) + 3 / 2 * (a * N) * h3 + 6.5 * a1 + 4.5 * big + 9 * l0)
  have h1 : -log (Fintype.card Λ) ≤ byCell (ℓ ·.1) slog (prior a D ρ h) := by
    simpa [lse, neg_le, byCell, slog, cmass] using sum_mul_le_lse 0 (cmass_nonneg (fun x => ℓ x.1) fun x => (hw x).le)
      (by simpa [w1] using sum_cmass_mul (ℓ ·.1) (prior a D ρ h) 1)
  have h2 : ∑ x, prior a D ρ h x * (log (ρ x.1) + log (pathWeight a x.2) - log (prior a D ρ h x)) =
      a * N * (∑ j, ρ j * siteEnergy a D (h j) - a / 2 * ∑ τ, G τ * D τ) := by
    simp only [sum_prior_mul, ← hG, sum_mul]
    --> ⊢ (∑ x, ρ x * avg (siteWeight a D (h x)) fun σ => log (ρ x) + log (pathWeight a σ) - log (prior a D ρ h (x, σ))) = a * ↑N * (∑ j, ρ j * siteEnergy a D (h j) - a / 2 * ∑ x, ∑ i, ρ i * corr a D (h i) x * D x)
    rw [sum_comm, mul_sum, ← sum_sub_distrib, mul_sum]
    --> ⊢ … = ∑ i, a * ↑N * (ρ i * siteEnergy a D (h i) - a / 2 * ∑ x, ρ i * corr a D (h i) x * D x)
    refine sum_congr rfl fun j _ => ?_
    --> j : κ;  x✝ : j ∈ univ
    --> ⊢ (ρ j * avg (siteWeight a D (h j)) fun σ => log (ρ j) + log (pathWeight a σ) - log (prior a D ρ h (j, σ))) = a * ↑N * (ρ j * siteEnergy a D (h j) - a / 2 * ∑ x, ρ j * corr a D (h j) x * D x)
    simp only [log_prior ha ρ0, siteWeight_eq, log_mul (pathWeight_pos ha _).ne' (exp_ne_zero _), log_exp, avg_add, avg_sub,
      (W _).avg_const, avg_action, siteEnergy, dot, mul_assoc (ρ j), ← mul_sum]
    ring
  have h3 := sum_le_sum (s := univ) fun τ _ => two_mul_le_add_sq (G τ) (D τ)
  --> h3 : ∑ i, 2 * G i * D i ≤ ∑ i, (G i ^ 2 + D i ^ 2)
  rw [tapValue, h2, moment_eq (fun τ => a * G τ) AA,
    moment_eq (fun τ => a * G τ) (by simp only [eA, e, ← cov_eq_right, cov_spin, hG, implies_true]),
    moment_eq (fun _ => 0) (by simp only [eA, e, avg_const_mul, avg_centred, mul_zero, sum_const_zero, implies_true])] at this
  filter_upwards [this, eventually_gt_atTop 0] with n hn n0
  --> n : ℕ;  n0 : 0 < n
  simp only [lse_eq_manyWeight ha ρ0 ρ1, ZMod.card, sq_sqrt ha.le, mul_pow, ← mul_sum, sum_circle_const] at hn
  --> hn : ↑n * (↑N * a * S + (a * ↑N * (∑ j, ρ j * siteEnergy a D (h j) - a / 2 * ∑ τ, G τ * D τ) + ↑N * (a ^ 2 * ∑ i, G i ^ 2) / 2 - ↑N * (↑N * 0 ^ 2) / 2 - ↑N * (a ^ 2 * ∑ i, G i ^ 2) / 2 / 2) + byCell (fun x => ℓ x.1) slog (prior a D ρ h) - 7 - (117 + 3 * ↑N * (a ^ 2 * G 0 ^ 2) + 7 + log ↑(Fintype.card Λ)) / √a - 4 * √a * (8 * (a * ↑N))) ≤ ∫ (J : Fin n × Fin n → ℝ), log (∑ σ, manyWeight a J σ) ∂gaussPi (Fin n × Fin n)
  simp only [mul_assoc, ← mul_sum, sum_add_distrib, sq (D _)] at h3
  --> h3 : 2 * ∑ i, G i * D i ≤ ∑ x, G x ^ 2 + ∑ x, D x * D x
  rw [freeEnergy, le_div_iff₀' (by positivity), mul_assoc, dot]
  --> ⊢ ↑n * (a * ↑N * (S + ∑ j, ρ j * siteEnergy a D (h j) - (a * ∑ τ, D τ * D τ) / 4 - 36 * √a)) ≤ ∫ (J : Fin n × Fin n → ℝ), log (∑ σ, manyWeight a J σ) ∂gaussPi (Fin n × Fin n)
  refine (mul_le_mul_of_nonneg_left ?_ n.cast_nonneg).trans hn
  --> ⊢ a * ↑N * … ≤ ↑N * a * S + (a * ↑N * (∑ j, ρ j * siteEnergy a D (h j) - a / 2 * ∑ τ, G τ * D τ) + ↑N * (a ^ 2 * ∑ i, G i ^ 2) / 2 - ↑N * (↑N * 0 ^ 2) / 2 - ↑N * (a ^ 2 * ∑ i, G i ^ 2) / 2 / 2) + byCell (fun x => ℓ x.1) slog (prior a D ρ h) - 7 - (117 + 3 * ↑N * (a ^ 2 * G 0 ^ 2) + 7 + log ↑(Fintype.card Λ)) / √a - 4 * √a * (8 * (a * ↑N))
  have h4 : (117 + 3 * N * (a ^ 2 * G 0 ^ 2) + 7 + log (Fintype.card Λ)) / √a ≤ 4 * √a * (a * N) - (7 + log (Fintype.card Λ)) := by
    grw [pow_le_one₀ (G0 0) (G1 0), div_le_iff₀ t0]
    --> ⊢ 117 + 3 * ↑N * (a ^ 2 * 1) + 7 + log ↑(Fintype.card Λ) ≤ (4 * √a * (a * ↑N) - (7 + log ↑(Fintype.card Λ))) * √a
    linear_combination big + (7 + log (Fintype.card Λ)) * sqrt_le_one.2 hF.le_one - 4 * (a * N) * sq_sqrt ha.le
  linear_combination h1 + h4 + a * (a * N) / 4 * h3

end Finite

theorem bdd_mag (ha : 0 < a) (D : ZMod N → ℝ) : Bdd fun h => mag a D h :=
  ⟨(continuous_mag ha continuous_const continuous_id).measurable, 1, fun h => (abs_mag_lt_one ha D h).le⟩

theorem corr_mem (hF : Ferro a D) (h : ℝ) (τ : ZMod N) : corr a D h τ ∈ Set.Icc 0 1 :=
  ⟨hF.corr_nonneg h τ, by linarith [corr_le_corr_zero hF.pos D h τ, corr_zero hF.pos D h, sq_nonneg (mag a D h)]⟩

theorem bdd_corr (hF : Ferro a D) (τ : ZMod N) : Bdd fun h => corr a D h τ :=
  ⟨(continuous_corr hF.pos continuous_const continuous_id τ).measurable, 1,
    fun h => (abs_of_nonneg (corr_mem hF h τ).1).trans_le (corr_mem hF h τ).2⟩

theorem lipschitz_pressure (ha : 0 < a) (D : ZMod N → ℝ) : LipschitzWith 1 (pressure a D) :=
  lipschitzWith_of_nnnorm_deriv_le (fun h => (hasDerivAt_pressure ha D h).differentiableAt)
    fun h => (hasDerivAt_pressure ha D h).deriv ▸ (abs_mag_lt_one ha D h).le

theorem le_freeEnergy (hN : Even N) (hF : Ferro a D) (hD : CM D) (D1 : mass a D ≤ 1) {K : ℕ} {u : Fin K → (Fin K → ℝ) → ℝ}
    (hu : Queries u) {X : (Fin K → ℝ) → ℝ} (hX : Lin X) (hDG : CM fun τ => D τ - ∫ g, corr a D (X g) τ ∂gaussPi _)
    (big : 131 + 2 * log (2 * N + 1) ≤ a * (a * N)) : ∀ᶠ n in atTop, ampEnergy u (fun g => mag a D (X g)) +
      ∫ g, siteEnergy a D (X g) ∂gaussPi _ - dot a D D / 4 - (36 * √a + 2 / N) ≤ freeEnergy a N n := by
  have N0 : (0 : ℝ) < N := Nat.cast_pos.2 (NeZero.pos N)
  have b1 := (bdd_mag hF.pos D).comp hX.1
  --> b1 : Bdd fun x => mag a D (X x)
  have b2 τ := (bdd_corr hF τ).comp hX.1
  --> b2 : ∀ (τ : ZMod N), Bdd fun x => corr a D (X x) τ
  have b3 := (Lin.of_lipschitz (lipschitz_pressure hF.pos D)).comp hX
  --> b3 : Lin fun x => pressure a D (X x)
  have m1 g := (abs_mag_lt_one hF.pos D (X g)).le
  --> m1 : ∀ (g : Fin K → ℝ), |mag a D (X g)| ≤ 1
  obtain ⟨z, mz, z1, hz⟩ : ∃ z : (Fin K → ℝ) → ℤ, Measurable z ∧ (∀ g, z g ∈ Icc (-N : ℤ) N) ∧ ∀ g, |mag a D (X g) - z g / N| ≤ 1 / N := by
    refine ⟨_, (b1.1.const_mul N).floor, fun g => mem_Icc.2 ⟨Int.le_floor.2 ?_, Int.floor_le_iff.2 ?_⟩, fun g => ?_⟩
    --> g : Fin K → ℝ  ⊢ ↑(-↑N) ≤ ↑N * mag a D (X g)
    · simpa using mul_le_mul_of_nonneg_left (abs_le.1 (m1 g)).1 N0.le
    --> g : Fin K → ℝ  ⊢ ↑N * mag a D (X g) < ↑↑N + 1
    · exact (mul_le_of_le_one_right N0.le (abs_le.1 (m1 g)).2).trans_lt (by simp)
    --> g : Fin K → ℝ  ⊢ |mag a D (X g) - ↑⌊↑N * mag a D (X g)⌋ / ↑N| ≤ 1 / ↑N
    · grw [sub_div' N0.ne', mul_comm, Int.self_sub_floor, abs_div, Int.abs_fract, N.abs_cast, Int.fract_lt_one]
  obtain ⟨κ, _, x, ρ, ρ0, ρ1, h⟩ := exists_quadrature (μ := gaussPi (Fin K)) (ι := Unit ⊕ ZMod N ⊕ Icc (-N : ℤ) N)
    (f := Sum.elim (fun _ g => siteEnergy a D (X g)) (Sum.elim (fun τ g => corr a D (X g) τ) fun c g => if z g = c then 1 else 0))
    fun | .inl _ => ((b3.tame.sub (hX.tame.mul b1.tame)).sub (by fun_prop)).integrable
        | .inr (.inl τ) => (b2 τ).tame.integrable
        | .inr (.inr c) => ((integrable_const (1 : ℝ)).indicator (mz (.singleton c.1))).congr (.of_forall fun _ => by simp [Set.indicator])
  --> κ : Type;  w✝ : Fintype κ;  x : κ → Fin K → ℝ;  ρ : κ → ℝ;  ρ0 : ∀ (j : κ), 0 < ρ j
  --> ρ1 : ∑ j, ρ j = 1
  --> h : ∀ (i : Unit ⊕ ZMod N ⊕ ↥(Icc (-↑N) ↑N)), ∫ (x : Fin K → ℝ), Sum.elim (fun x g => siteEnergy a D (X g)) (Sum.elim (fun τ g => corr a D (X g) τ) fun c g => if z g = ↑c then 1 else 0) i x ∂gaussPi (Fin K) = ∑ j, ρ j * Sum.elim (fun x g => siteEnergy a D (X g)) (Sum.elim (fun τ g => corr a D (X g) τ) fun c g => if z g = ↑c then 1 else 0) i (x j)
  simp only [Sum.forall, Sum.elim_inl, Sum.elim_inr, forall_const, mul_boole] at h
  --> h : ∫ (x : Fin K → ℝ), siteEnergy a D (X x) ∂gaussPi (Fin K) = ∑ j, ρ j * siteEnergy a D (X (x j)) ∧ (∀ (a_1 : ZMod N), ∫ (x : Fin K → ℝ), corr a D (X x) a_1 ∂gaussPi (Fin K) = ∑ j, ρ j * corr a D (X (x j)) a_1) ∧ ∀ (b : ↥(Icc (-↑N) ↑N)), ∫ (x : Fin K → ℝ), if z x = ↑b then 1 else 0 ∂gaussPi (Fin K) = ∑ j, if z (x j) = ↑b then ρ j else 0
  obtain ⟨j₀, -⟩ := nonempty_of_sum_ne_zero (ρ1.trans_ne one_ne_zero)
  --> j₀ : κ
  obtain ⟨Λ, hΛ⟩ : ∃ Λ : Finset ℤ, ∀ c, c ∈ Λ ↔ ∃ j, z (x j) = c := ⟨univ.image (z ∘ x), by simp⟩
  have sub : Λ ⊆ Icc (-N : ℤ) N := fun c hc => let ⟨_, e⟩ := (hΛ c).1 hc; e ▸ z1 _
  have ae : ∀ᵐ g ∂gaussPi _, z g ∈ Λ := by
    refine ((eventually_all_finset (Icc (-N : ℤ) N \ Λ) (p := fun c g => z g ≠ c)).2 fun c hc => ?_).mono
      fun g h => by_contra fun e => h _ (mem_sdiff.2 ⟨z1 g, e⟩) rfl
    --> c : ℤ;  hc : c ∈ Icc (-↑N) ↑N \ Λ  ⊢ ∀ᵐ (x : Fin K → ℝ) ∂gaussPi (Fin K), z x ≠ c
    rw [Finset.mem_sdiff, hΛ, not_exists] at hc
    --> hc : c ∈ Icc (-↑N) ↑N ∧ ∀ (x_1 : κ), ¬z (x x_1) = c
    refine measure_eq_zero_iff_ae_notMem.1 ((measureReal_eq_zero_iff).1 ((integral_indicator_one (mz (.singleton c))).symm.trans ?_))
    --> ⊢ ∫ (x : Fin K → ℝ), (z ⁻¹' {c}).indicator 1 x ∂gaussPi (Fin K) = 0
    simpa [hc.2, Set.indicator] using h.2.2 ⟨c, hc.1⟩
  --> ae : ∀ᵐ (g : Fin K → ℝ) ∂gaussPi (Fin K), z g ∈ Λ
  let ℓ j : Λ := ⟨z (x j), (hΛ _).2 ⟨j, rfl⟩⟩
  let pr c : Λ := if h : c ∈ Λ then ⟨c, h⟩ else ℓ j₀
  have m2 (c : ℤ) (h : c ∈ Icc (-N : ℤ) N) : |(c / N : ℝ)| ≤ 1 := by
    rw [abs_div, N.abs_cast, div_le_one N0]
    --> ⊢ |↑c| ≤ ↑N
    exact_mod_cast abs_le.2 (mem_Icc.1 h)
  have hS := reach_of_queries hu ((Measurable.of_discrete (f := pr)).comp mz) fun c => m2 c (sub c.2)
  --> hS : Reach (fun x => ∫ (g : Fin K → ℝ), if (pr ∘ z) g = x then 1 else 0 ∂gaussPi (Fin K)) (fun c => ↑↑c / ↑N) (ampEnergy u fun g => ↑↑((pr ∘ z) g) / ↑N)
  have e (F : ℤ → (Fin K → ℝ) → ℝ) : ∫ g, F (pr (z g)) g ∂gaussPi _ = ∫ g, F (z g) g ∂gaussPi _ :=
    integral_congr_ae (ae.mono fun g h => by simp only [pr, h, dite_true])
  --> e : ∀ (F : ℤ → (Fin K → ℝ) → ℝ), ∫ (g : Fin K → ℝ), F (↑(pr (z g))) g ∂gaussPi (Fin K) = ∫ (g : Fin K → ℝ), F (z g) g ∂gaussPi (Fin K)
  replace hS : Reach (cmass ℓ ρ) (fun c : Λ => (c.1 / N : ℝ)) (ampEnergy u fun g => z g / N) := by
    convert hS using 1
    --> ⊢ cmass ℓ ρ = fun x => ∫ (g : Fin K → ℝ), if (pr ∘ z) g = x then 1 else 0 ∂gaussPi (Fin K)
    · ext c
      --> c : ↥Λ  ⊢ cmass ℓ ρ c = ∫ (g : Fin K → ℝ), if (pr ∘ z) g = c then 1 else 0 ∂gaussPi (Fin K)
      simp only [Subtype.ext_iff, Function.comp, e fun y _ => if y = c.1 then 1 else 0, h.2.2 ⟨c, sub c.2⟩, cmass, cell, ℓ]
    --> ⊢ (ampEnergy u fun g => ↑(z g) / ↑N) = ampEnergy u fun g => ↑↑((pr ∘ z) g) / ↑N
    · exact sum_congr rfl fun k _ => (congrArg₂ _ (e fun y g => y / N * u k g) (e fun y g => y / N * g k)).symm
  have G τ := (convex_Icc (0 : ℝ) 1).integral_mem (μ := gaussPi _) isClosed_Icc (.of_forall fun g => corr_mem hF (X g) τ) (b2 τ).tame.integrable
  --> G : ∀ (τ : ZMod N), ∫ (x : Fin K → ℝ), corr a D (X x) τ ∂gaussPi (Fin K) ∈ Set.Icc 0 1
  refine (le_freeEnergy_of_reach (ℓ := ℓ) (m := fun c : Λ => (c.1 / N : ℝ)) hN hF hD D1 ρ0 ρ1 (fun τ => (h.2.1 τ).symm) (G · |>.1) (G · |>.2) hDG
    (fun c => ((hΛ c).1 c.2).imp fun _ e => Subtype.ext e) (fun c => m2 c (sub c.2)) (fun _ => hz _) hS (le_trans ?_ big)).mono
    fun n => le_trans ?_
  --> ⊢ 131 + 2 * log ↑(Fintype.card ↥Λ) ≤ 131 + 2 * log (2 * ↑N + 1)
  · have : Nonempty Λ := ⟨ℓ j₀⟩
    gcongr
    --> ⊢ ↑(Fintype.card ↥Λ) ≤ 2 * ↑N + 1
    have := (Fintype.card_coe Λ).trans_le (card_le_card sub)
    --> this : Fintype.card ↥Λ ≤ #(Icc (-↑N) ↑N)
    rw [Int.card_Icc] at this
    --> this : Fintype.card ↥Λ ≤ (↑N + 1 - -↑N).toNat
    norm_cast
    --> ⊢ Fintype.card ↥Λ ≤ 2 * N + 1
    omega
  --> n : ℕ
  --> ⊢ … ≤ (ampEnergy u fun g => ↑(z g) / ↑N) + ∑ j, ρ j * siteEnergy a D (X (x j)) - dot a D D / 4 - 36 * √a
  · linear_combination h.1 + hu.ampEnergy_le b1.1 (by fun_prop) m1 (fun g => m2 _ (z1 g)) (by positivity) hz

end

end QSK.Quantum
end

section -- Quantum.Maximum
/-! A local maximum of the free energy functional is an exact fixed point. -/

namespace QSK.Quantum

noncomputable section

open MeasureTheory Real Many Parisi Chain Filter Topology Set

/-- The solution `y` of `y + κ m(y) = z`. -/
def prox (κ : ℝ) (m : ℝ → ℝ) : ℝ → ℝ := Function.invFun fun y => y + κ * m y

structure Sigmoid (m : ℝ → ℝ) : Prop where
  cont : Continuous m
  mono : Monotone m
  le_one : ∀ x, |m x| ≤ 1

variable {κ : ℝ} (κ0 : 0 < κ)

namespace Sigmoid

variable {f m : ℝ → ℝ} (h : Sigmoid m)
include h κ0

theorem prox_eq (z : ℝ) : prox κ m z + κ * m (prox κ m z) = z :=
  Function.invFun_eq <| intermediate_value_univ (f := fun y => y + κ * m y) (z - κ) (z + κ) (by have := h.1; /-> this : Continuous m  ⊢ Continuous fun y => y + κ * m y -/ fun_prop)
    ⟨by linear_combination κ * (abs_le.1 (h.3 (z - κ))).2, by linear_combination κ * (abs_le.1 (h.3 (z + κ))).1⟩

theorem abs_prox_sub (z y : ℝ) : |prox κ m z - y| ≤ |y + κ * m y - z| := by
  have e := h.prox_eq κ0 z
  --> e : prox κ m z + κ * m (prox κ m z) = z
  obtain l | l := le_total (prox κ m z) y
  --> l : prox κ m z ≤ y
  · grw [abs_of_nonpos (sub_nonpos.2 l), ← le_abs_self]
    --> ⊢ -(prox κ m z - y) ≤ y + κ * m y - z
    linear_combination κ * h.2 l - e
  --> l : y ≤ prox κ m z
  · grw [abs_of_nonneg (sub_nonneg.2 l), ← neg_le_abs]
    --> ⊢ prox κ m z - y ≤ -(y + κ * m y - z)
    linear_combination κ * h.2 l + e

theorem prox_min (hf : ∀ x y, f x + (y - x) * m x ≤ f y) (z y : ℝ) :
    f (prox κ m z) + κ / 2 * m (prox κ m z) ^ 2 ≤ f (z - κ * y) + κ / 2 * y ^ 2 := by
  linear_combination hf (prox κ m z) (z - κ * y) + κ / 2 * sq_nonneg (y - m (prox κ m z)) + m (prox κ m z) * h.prox_eq κ0 z

theorem prox_mem (hf : ∀ x y, f x + (y - x) * m x ≤ f y) (x μ : ℝ) : letI y := prox κ m (x + κ * μ)
    f y + κ / 2 * m y ^ 2 ∈ Icc (f x + κ / 2 * μ ^ 2 - κ / 2 * (m x - μ) ^ 2) (f x + κ / 2 * μ ^ 2 - (y - x) ^ 2 / (2 * κ)) := by
  have e := h.prox_eq κ0 (x + κ * μ)
  --> e : prox κ m (x + κ * μ) + κ * m (prox κ m (x + κ * μ)) = x + κ * μ
  generalize prox κ m _ = y at *
  --> y : ℝ;  e : y + κ * m y = x + κ * μ
  --> ⊢ f y + κ / 2 * m y ^ 2 ∈ Icc … (f x + κ / 2 * μ ^ 2 - (y - x) ^ 2 / (2 * κ))
  constructor
  --> ⊢ f x + κ / 2 * μ ^ 2 - κ / 2 * (m x - μ) ^ 2 ≤ f y + κ / 2 * m y ^ 2
  · linear_combination hf x y + κ / 2 * sq_nonneg (m y - m x) - m x * e
  --> ⊢ f y + κ / 2 * m y ^ 2 ≤ f x + κ / 2 * μ ^ 2 - (y - x) ^ 2 / (2 * κ)
  · rw [show (y - x) ^ 2 / (2 * κ) = κ / 2 * (μ - m y) ^ 2 by rw [eq_sub_of_add_eq e.symm]; /-> ⊢ (y - (y + κ * m y - κ * μ)) ^ 2 / (2 * κ) = κ / 2 * (μ - m y) ^ 2 -/ field]
    --> ⊢ f y + κ / 2 * m y ^ 2 ≤ f x + κ / 2 * μ ^ 2 - κ / 2 * (μ - m y) ^ 2
    linear_combination hf y x + m y * e

end Sigmoid

section Joint

variable {P : Type*} [TopologicalSpace P] {F G : P → ℝ → ℝ}

/-- A continuous family of functions of linear growth. -/
structure Joint (F : P → ℝ → ℝ) : Prop where
  cont : Continuous fun x : P × ℝ => F x.1 x.2
  bound : ∃ B : P → ℝ, Continuous B ∧ ∀ p y, |F p y| ≤ B p + |y|

theorem Joint.of_le (c : Continuous fun x : P × ℝ => F x.1 x.2) {B : ℝ} (h : ∀ p y, |F p y| ≤ B) : Joint F :=
  ⟨c, _, continuous_const, fun p y => le_add_of_le_of_nonneg (h p y) (abs_nonneg y)⟩

theorem Joint.comp (hF : Joint F) (hG : Joint G) : Joint fun p y => F p (G p y) :=
  let ⟨B, cB, hB⟩ := hF.2
  let ⟨C, cC, hC⟩ := hG.2
  ⟨hF.1.comp₂ continuous_fst hG.1, _, cB.fun_add cC, fun p y => by grw [hB, hC, add_assoc]⟩

theorem Joint.comap {Q : Type*} [TopologicalSpace Q] (hF : Joint F) {f : Q → P} (hf : Continuous f) : Joint fun q => F (f q) :=
  let ⟨_, cB, hB⟩ := hF.2
  ⟨hF.1.comp₂ hf.fst' continuous_snd, _, cB.comp hf, fun _ => hB _⟩

theorem Joint.cont_right (hF : Joint F) (p : P) : Continuous (F p) := hF.1.comp (.prodMk_right p)

theorem Joint.lin (hF : Joint F) (p : P) : Lin (F p) :=
  let ⟨B, _, hB⟩ := hF.2
  Lin.mono (by fun_prop) (hF.cont_right p).measurable (hB p)

include κ0 in
theorem Joint.prox (hF : Joint F) (h : ∀ p, Sigmoid (F p)) : Joint fun p => prox κ (F p) := by
  refine ⟨continuous_iff_continuousAt.2 fun x => tendsto_iff_norm_sub_tendsto_zero.2 <|
    squeeze_zero (fun _ => norm_nonneg _) (fun x => (h x.1).abs_prox_sub κ0 _ _) (Continuous.tendsto' ?_ _ _ ?_),
    fun _ => κ, continuous_const, fun p y => ?_⟩
  --> x : P × ℝ
  --> ⊢ Continuous[instTopologicalSpaceProd, _] fun x_1 => |(fun x => Quantum.prox κ (F x.1) x.2) x + κ * F x_1.1 ((fun x => Quantum.prox κ (F x.1) x.2) x) - x_1.2|
  · exact ((((hF.1.comp₂ continuous_fst continuous_const).const_mul κ).const_add _).sub continuous_snd).abs
  --> x : P × ℝ
  --> ⊢ |(fun x => Quantum.prox κ (F x.1) x.2) x + κ * F x.1 ((fun x => Quantum.prox κ (F x.1) x.2) x) - x.2| = 0
  · rw [(h _).prox_eq κ0, sub_self, abs_zero]
  --> p : P;  y : ℝ  ⊢ |Quantum.prox κ (F p) y| ≤ (fun x => κ) p + |y|
  · grw [eq_sub_of_add_eq ((h p).prox_eq κ0 y), abs_sub, abs_mul, (h p).3, abs_of_pos κ0, mul_one, add_comm]

variable [FirstCountableTopology P]

theorem Joint.integral {α : Type*} [MeasurableSpace α] {μ : Measure α} [IsFiniteMeasure μ] (hF : Joint F)
    {y s : P → ℝ} (hy : Continuous y) (hs : Continuous s) {Z : α → ℝ} (hZ : Integrable Z μ) :
    Continuous fun p => ∫ x, F p (y p + s p * Z x) ∂μ := by
  obtain ⟨B, cB, hB⟩ := hF.2
  --> B : P → ℝ;  cB : Continuous[inst✝³, _] B;  hB : ∀ (p : P) (y : ℝ), |F p y| ≤ B p + |y|
  refine continuous_iff_continuousAt.2 fun p => continuousAt_of_dominated
    (.of_forall fun p => ((hF.lin p).1.comp_aemeasurable (by fun_prop)).aestronglyMeasurable) ?_
    ((integrable_const (B p + |y p| + 1)).fun_add (hZ.abs.const_mul (|s p| + 1)))
    (.of_forall fun x => (hF.1.comp₂ continuous_id (by fun_prop)).continuousAt)
  --> p : P
  --> ⊢ ∀ᶠ (x : P) in 𝓝 p, ∀ᵐ (a : α) ∂μ, ‖F x (y x + s x * Z a)‖ ≤ B p + |y p| + 1 + (|s p| + 1) * |Z a|
  filter_upwards [((cB.fun_add hy.abs).tendsto p).eventually_le_const (lt_add_one _),
    (hs.abs.tendsto p).eventually_le_const (lt_add_one _)] with q h1 h2
  --> q : P;  h1 : B q + |y q| ≤ B p + |y p| + 1;  h2 : |s q| ≤ |s p| + 1
  --> ⊢ ∀ᵐ (a : α) ∂μ, ‖F q (y q + s q * Z a)‖ ≤ B p + |y p| + 1 + (|s p| + 1) * |Z a|
  exact .of_forall fun x => (hB _ _).trans (by linear_combination abs_add_le (y q) (s q * Z x) + abs_mul (s q) (Z x) + h1 + |Z x| * h2)

theorem Joint.heat (hF : Joint F) {θ : P → ℝ} (hθ : Continuous θ) : Joint fun p => heat (θ p) (F p) := by
  obtain ⟨B, cB, hB⟩ := hF.2
  --> B : P → ℝ;  cB : Continuous[inst✝¹, _] B;  hB : ∀ (p : P) (y : ℝ), |F p y| ≤ B p + |y|
  refine ⟨(hF.comap continuous_fst).integral continuous_snd hθ.sqrt.fst' Tame.id.integrable, _, cB.fun_add hθ.sqrt, fun p y => ?_⟩
  --> p : P;  y : ℝ  ⊢ |Quantum.heat (θ p) (F p) y| ≤ B p + √(θ p) + |y|
  refine (abs_integral_le (g := fun z => B p + (|y| + √(θ p) * |z|)) (fun z => ?_) (by tame)).trans ?_
  --> z : ℝ  ⊢ |F p (y + √(θ p) * z)| ≤ B p + (|y| + √(θ p) * |z|)
  · grw [hB, abs_add_le, abs_mul, abs_of_nonneg (sqrt_nonneg _)]
  --> ⊢ ∫ (x : ℝ), B p + (|y| + √(θ p) * |x|) ∂gauss ≤ B p + √(θ p) + |y|
  · isplit
    --> ⊢ B p + (|y| + √(θ p) * ∫ (a : ℝ), |a| ∂gauss) ≤ B p + √(θ p) + |y|
    linear_combination √(θ p) * integral_gauss_abs_le

end Joint

variable {N K : ℕ} [NeZero N] {a c θ : ℝ} {D : ZMod N → ℝ} {Z : (Fin K → ℝ) → ℝ}

theorem joint_mag (ha : 0 < a) : Joint fun p : (ZMod N → ℝ) × ℝ => heat p.2 (mag a p.1) :=
  (Joint.of_le (by fun_prop (disch := exact ha)) fun _ _ => (abs_mag_lt_one ha _ _).le).heat continuous_snd

theorem joint_pressure (ha : 0 < a) : Joint fun p : (ZMod N → ℝ) × ℝ => heat p.2 (pressure a p.1) := by
  refine .heat ⟨by fun_prop (disch := exact ha), fun p => |pressure a p.1 0|, by fun_prop (disch := exact ha), fun p y => ?_⟩ continuous_snd
  --> p : (ZMod N → ℝ) × ℝ;  y : ℝ  ⊢ |pressure a p.1 y| ≤ (fun p => |pressure a p.1 0|) p + |y|
  simpa [add_comm] using (norm_sub_norm_le _ _).trans ((lipschitz_pressure ha p.1).norm_sub_le y 0)

theorem sigmoid_mag (hF : Ferro a D) (θ : ℝ) : Sigmoid (heat θ (mag a D)) :=
  have := (bdd_mag hF.pos D).tame
  ⟨(joint_mag hF.pos).cont_right (D, θ), fun _ _ h => imono gauss _ _ fun _ => hF.strictMono_mag.monotone (by simpa),
    abs_heat_le fun _ => (abs_mag_lt_one hF.pos _ _).le⟩

theorem lin_pressure (ha : 0 < a) (D : ZMod N → ℝ) : Lin fun h => pressure a D h := .of_lipschitz (lipschitz_pressure ha D)

theorem heat_tangent (ha : 0 < a) (D : ZMod N → ℝ) (θ x y : ℝ) :
    heat θ (pressure a D) x + (y - x) * heat θ (mag a D) x ≤ heat θ (pressure a D) y := by
  have := (bdd_mag ha D).tame
  --> this : Tame fun h => mag a D h
  have := (lin_pressure ha D).tame
  --> this : Tame fun h => pressure a D h
  have := imono gauss _ _ fun z => add_sub_add_right_eq_sub y x _ ▸ pressure_tangent ha D (x + √θ * z) (y + √θ * z)
  --> this : ∫ (x_1 : ℝ), pressure a D (x + √θ * x_1) + (y - x) * mag a D (x + √θ * x_1) ∂gauss ≤ ∫ (x : ℝ), pressure a D (y + √θ * x) ∂gauss
  isplit at this
  --> this : ∫ (a_1 : ℝ), pressure a D (x + √θ * a_1) ∂gauss + (y - x) * ∫ (a_1 : ℝ), mag a D (x + √θ * a_1) ∂gauss ≤ …
  exact this

theorem hump_susc (hF : Ferro a D) {M : ℝ} (h : susc a D 0 ≤ M) : Hump M (susc a D) :=
  ⟨fun _ _ => hF.susc_anti, fun _ => (hF.susc_pos _).le, fun _ => (hF.susc_le _).trans h⟩

/-- The field at the start of the extra time `θ`. -/
def start (a κ : ℝ) (D : ZMod N → ℝ) (θ : ℝ) : ℝ → ℝ := prox κ (heat θ (mag a D))

def moreau (a κ c : ℝ) (Z : (Fin K → ℝ) → ℝ) (D : ZMod N → ℝ) (θ : ℝ) : ℝ :=
  ∫ g, heat θ (pressure a D) (start a κ D θ (Z g)) ∂gaussPi _ + κ / 2 * ∫ g, heat θ (mag a D) (start a κ D θ (Z g)) ^ 2 ∂gaussPi _ -
    c * θ / 2 - dot a D D / 4

def Feasible (N : ℕ) [NeZero N] (a c : ℝ) : Set ((ZMod N → ℝ) × ℝ) := {p | CM p.1 ∧ mass a p.1 = c ∧ 0 ≤ p.2}

variable (ha : 0 < a) (a1 : a ≤ 1)
include ha a1 κ0

theorem joint_start : Joint fun p : Feasible N a c => start a κ p.1.1 p.1.2 :=
  ((joint_mag ha).comap continuous_subtype_val).prox κ0 fun p => sigmoid_mag ⟨ha, a1, cm_nonneg p.2.1⟩ _

variable (hZ : Lin Z)
include hZ

theorem continuous_start {P : Type*} [TopologicalSpace P] [FirstCountableTopology P] {F : P → ℝ → ℝ} (hF : Joint F)
    {p : P → Feasible N a c} (hp : Continuous p) : Continuous fun t => ∫ g, F t (start a κ (p t).1.1 (p t).1.2 (Z g)) ∂gaussPi _ := by
  simpa only [zero_add, one_mul] using (hF.comp ((joint_start κ0 ha a1).comap hp)).integral (continuous_const (y := 0))
    (continuous_const (y := 1)) (hZ.tame.integrable (μ := gaussPi _))

theorem continuous_moreau : Continuous fun p : Feasible N a c => moreau a κ c Z p.1.1 p.1.2 := by
  have h {F} (hF : Joint F) := continuous_start (N := N) (c := c) κ0 ha a1 hZ (hF.comap continuous_subtype_val) continuous_id
  --> h : ∀ {F : (ZMod N → ℝ) × ℝ → ℝ → ℝ}, Joint F → Continuous fun t => ∫ (g : Fin K → ℝ), F (↑t) (start a κ (↑(id t)).1 (↑(id t)).2 (Z g)) ∂gaussPi (Fin K)
  refine (((h (joint_pressure ha)).add ((h (F := fun p y => heat p.2 (mag a p.1) y ^ 2)
    (.of_le (B := 1) ((joint_mag ha).1.pow 2) fun p y => ?_)).const_mul _)).sub (by fun_prop)).sub (by unfold dot; /-> ⊢ Continuous fun p => (a * ∑ τ, (↑p).1 τ * (↑p).1 τ) / 4 -/ fun_prop)
  --> p : (ZMod N → ℝ) × ℝ;  y : ℝ  ⊢ |heat p.2 (mag a p.1) y ^ 2| ≤ 1
  grw [abs_pow, abs_heat_le fun _ => (abs_mag_lt_one ha _ _).le, one_pow]

variable (hp : (D, θ) ∈ Feasible N a c)
include hp

theorem lin_start : Lin fun g => start a κ D θ (Z g) := ((joint_start κ0 ha a1).lin ⟨_, hp⟩).comp hZ

theorem moreau_le {Y m : (Fin K → ℝ) → ℝ} (hY : Lin Y) (hm : Tame m) (h : ∀ g, Y g + κ * m g = Z g) : moreau a κ c Z D θ ≤
    ∫ g, heat θ (pressure a D) (Y g) ∂gaussPi _ + κ / 2 * ∫ g, m g ^ 2 ∂gaussPi _ - c * θ / 2 - dot a D D / 4 := by
  have l := lin_start κ0 ha a1 hZ hp
  --> l : Lin fun g => start a κ D θ (Z g)
  have := (tame_heat θ (bdd_mag ha D).tame).comp l
  --> this : Tame fun x => heat θ (fun h => mag a D h) (start a κ D θ (Z x))
  have t := tame_heat θ (lin_pressure ha D).tame
  --> t : Tame fun y => heat θ (fun h => pressure a D h) y
  have := t.comp l
  --> this : Tame fun x => heat θ (fun h => pressure a D h) (start a κ D θ (Z x))
  have := t.comp hY
  --> this : Tame fun x => heat θ (fun h => pressure a D h) (Y x)
  have e g := (sigmoid_mag ⟨ha, a1, cm_nonneg hp.1⟩ θ).prox_min κ0 (heat_tangent ha D θ) (Z g) (m g)
  --> e : ∀ (g : Fin K → ℝ), heat θ (pressure a D) (prox κ (heat θ (mag a (D, θ).1)) (Z g)) + κ / 2 * heat θ (mag a (D, θ).1) (prox κ (heat θ (mag a (D, θ).1)) (Z g)) ^ 2 ≤ heat θ (pressure a D) (Z g - κ * m g) + κ / 2 * m g ^ 2
  simp only [← eq_sub_of_add_eq (h _), ← start.eq_1] at e
  --> e : ∀ (g : Fin K → ℝ), heat θ (pressure a D) (start a κ D θ (Z g)) + κ / 2 * heat θ (mag a D) (start a κ D θ (Z g)) ^ 2 ≤ heat θ (pressure a D) (Y g) + κ / 2 * m g ^ 2
  have := imono (gaussPi _) _ _ e
  --> this : ∫ (x : Fin K → ℝ), heat θ (pressure a D) (start a κ D θ (Z x)) + κ / 2 * heat θ (mag a D) (start a κ D θ (Z x)) ^ 2 ∂gaussPi (Fin K) ≤ ∫ (x : Fin K → ℝ), heat θ (pressure a D) (Y x) + κ / 2 * m x ^ 2 ∂gaussPi (Fin K)
  isplit at this
  --> this : ∫ (a_1 : Fin K → ℝ), heat θ (pressure a D) (start a κ D θ (Z a_1)) ∂gaussPi (Fin K) + κ / 2 * ∫ (a_1 : Fin K → ℝ), heat θ (mag a D) (start a κ D θ (Z a_1)) ^ 2 ∂gaussPi (Fin K) ≤ ∫ (a_1 : Fin K → ℝ), heat θ (pressure a D) (Y a_1) ∂gaussPi (Fin K) + κ / 2 * ∫ (a : Fin K → ℝ), m a ^ 2 ∂gaussPi (Fin K)
  grw [moreau, this]

variable (hm : IsLocalMax (fun p : Feasible N a c => moreau a κ c Z p.1.1 p.1.2) ⟨_, hp⟩)
include hm

/-- The envelope theorem. -/
theorem envelope : ∀ᶠ p : Feasible N a c in 𝓝 ⟨_, hp⟩,
    ∫ g, heat p.1.2 (pressure a p.1.1) (start a κ p.1.1 p.1.2 (Z g)) ∂gaussPi _ - c * p.1.2 / 2 - dot a p.1.1 p.1.1 / 4 ≤
      ∫ g, heat θ (pressure a D) (start a κ p.1.1 p.1.2 (Z g)) ∂gaussPi _ - c * θ / 2 - dot a D D / 4 := by
  filter_upwards [hm] with p h
  --> p : ↑(Feasible N a c);  h : moreau a κ c Z (↑p).1 (↑p).2 ≤ moreau a κ c Z D θ
  have l := lin_start κ0 ha a1 hZ p.2
  --> l : Lin fun g => start a κ p.1.1 p.1.2 (Z g)
  have := h.trans (moreau_le κ0 ha a1 hZ hp l ((tame_heat _ (bdd_mag ha _).tame).comp l)
    fun g => (sigmoid_mag ⟨ha, a1, cm_nonneg p.2.1⟩ p.1.2).prox_eq κ0 (Z g))
  --> this : moreau a κ c Z (↑p).1 (↑p).2 ≤ ∫ (g : Fin K → ℝ), heat θ (pressure a D) (start a κ p.1.1 p.1.2 (Z g)) ∂gaussPi (Fin K) + κ / 2 * ∫ (g : Fin K → ℝ), heat (↑p).2 (fun h => mag a (↑p).1 h) (start a κ p.1.1 p.1.2 (Z g)) ^ 2 ∂gaussPi (Fin K) - c * θ / 2 - dot a D D / 4
  rw [moreau] at this
  --> this : ∫ (g : Fin K → ℝ), heat (↑p).2 (pressure a (↑p).1) (start a κ (↑p).1 (↑p).2 (Z g)) ∂gaussPi (Fin K) + κ / 2 * ∫ (g : Fin K → ℝ), heat (↑p).2 (mag a (↑p).1) (start a κ (↑p).1 (↑p).2 (Z g)) ^ 2 ∂gaussPi (Fin K) - c * (↑p).2 / 2 - dot a (↑p).1 (↑p).1 / 4 ≤ …
  linarith

theorem stationary_time {s : ℝ} (hs : 0 ≤ θ + s) : s * (∫ g, heat θ (susc a D) (start a κ D θ (Z g)) ∂gaussPi _ - c) ≤ 0 := by
  by_contra! h
  --> h : 0 < s * (∫ (g : Fin K → ℝ), heat θ (susc a D) (start a κ D θ (Z g)) ∂gaussPi (Fin K) - c)
  --> ⊢ False
  have b := hump_susc (D := D) ⟨ha, a1, cm_nonneg hp.1⟩ le_rfl
  --> b : Hump (susc a D 0) (susc a D)
  let p (t : ℝ) : Feasible N a c := ⟨(D, |t|), hp.1, hp.2.1, abs_nonneg t⟩
  have e : |θ| = θ := abs_of_nonneg hp.2.2
  have cp : Continuous p := by fun_prop
  have h1 := continuous_start κ0 ha a1 hZ ((Joint.of_le (by fun_prop (disch := exact ha)) fun _ => b.abs_le).heat continuous_snd) cp.fst'
  --> h1 : Continuous fun t => ∫ (g : Fin K → ℝ), heat t.2 (susc a D) (start a κ (↑(p t.1)).1 (↑(p t.1)).2 (Z g)) ∂gaussPi (Fin K)
  obtain ⟨ε, ε0, hε⟩ := Metric.eventually_nhds_iff.1 <| ((((h1.fun_sub (continuous_const (y := c))).const_mul s).tendsto (θ, θ)).eventually_const_lt
    (by simpa only [p, e] using h)).and ((cp.fst'.tendsto' _ _ (by simp only [p, e])).eventually (envelope κ0 ha a1 hZ hp hm))
  --> ε : ℝ;  ε0 : ε > 0
  simp only [Prod.forall, Prod.dist_eq, max_lt_iff, dist_eq, abs_lt, p] at hε
  --> hε : ∀ (a_1 b : ℝ), (-ε < a_1 - θ ∧ a_1 - θ < ε) ∧ -ε < b - θ ∧ b - θ < ε → 0 < s * (∫ (g : Fin K → ℝ), heat b (susc a D) (start a κ D |a_1| (Z g)) ∂gaussPi (Fin K) - c) ∧ ∫ (g : Fin K → ℝ), heat |a_1| (pressure a D) (start a κ D |a_1| (Z g)) ∂gaussPi (Fin K) - c * |a_1| / 2 - dot a D D / 4 ≤ ∫ (g : Fin K → ℝ), heat θ (pressure a D) (start a κ D |a_1| (Z g)) ∂gaussPi (Fin K) - c * θ / 2 - dot a D D / 4
  have mvt t {s s'} := heat_mvt (s := s) (t := s') (lin_start κ0 ha a1 hZ (p t).2) (hasDerivAt_pressure ha D) (hasDerivAt_mag ha D)
    (lin_pressure ha D).tame (bdd_mag ha D).tame b.bdd.tame
  --> mvt : ∀ (t : ℝ) {s s' : ℝ}, 0 ≤ s → s < s' → ∃ θ ∈ Ioo s s', ∫ (x : Fin K → ℝ), heat s' (pressure a D) (start a κ D |t| (Z x)) ∂gaussPi (Fin K) - ∫ (x : Fin K → ℝ), heat s (pressure a D) (start a κ D |t| (Z x)) ∂gaussPi (Fin K) = (s' - s) / 2 * ∫ (x : Fin K → ℝ), heat θ (susc a D) (start a κ D |t| (Z x)) ∂gaussPi (Fin K)
  obtain s0 | s0 := (left_ne_zero_of_mul h.ne').lt_or_gt
  --> s0 : s < 0
  · obtain ⟨t, t0, t1⟩ := exists_between (max_lt (sub_lt_self θ ε0) (by linarith : 0 < θ))
    --> t : ℝ;  t0 : max (θ - ε) 0 < t;  t1 : t < θ
    rw [max_lt_iff] at t0
    --> t0 : θ - ε < t ∧ 0 < t
    obtain ⟨r, ⟨r0, r1⟩, hr⟩ := mvt t t0.2.le t1
    --> r : ℝ
    --> hr : ∫ (x : Fin K → ℝ), heat θ (pressure a D) (start a κ D |t| (Z x)) ∂gaussPi (Fin K) - ∫ (x : Fin K → ℝ), heat t (pressure a D) (start a κ D |t| (Z x)) ∂gaussPi (Fin K) = (θ - t) / 2 * ∫ (x : Fin K → ℝ), heat r (susc a D) (start a κ D |t| (Z x)) ∂gaussPi (Fin K)
    --> r0 : t < r;  r1 : r < θ
    obtain ⟨h1, h2⟩ := hε t r (by and_intros <;> linarith)
    --> h1 : 0 < s * (∫ (g : Fin K → ℝ), heat r (susc a D) (start a κ D |t| (Z g)) ∂gaussPi (Fin K) - c)
    --> h2 : ∫ (g : Fin K → ℝ), heat |t| (pressure a D) (start a κ D |t| (Z g)) ∂gaussPi (Fin K) - c * |t| / 2 - dot a D D / 4 ≤ ∫ (g : Fin K → ℝ), heat θ (pressure a D) (start a κ D |t| (Z g)) ∂gaussPi (Fin K) - c * θ / 2 - dot a D D / 4
    simp only [abs_of_pos t0.2] at hr h1 h2
    --> hr : ∫ (x : Fin K → ℝ), heat θ (pressure a D) (start a κ D t (Z x)) ∂gaussPi (Fin K) - ∫ (x : Fin K → ℝ), heat t (pressure a D) (start a κ D t (Z x)) ∂gaussPi (Fin K) = (θ - t) / 2 * ∫ (x : Fin K → ℝ), heat r (susc a D) (start a κ D t (Z x)) ∂gaussPi (Fin K)
    --> h1 : 0 < s * (∫ (g : Fin K → ℝ), heat r (susc a D) (start a κ D t (Z g)) ∂gaussPi (Fin K) - c)
    --> h2 : ∫ (g : Fin K → ℝ), heat t (pressure a D) (start a κ D t (Z g)) ∂gaussPi (Fin K) - c * t / 2 - dot a D D / 4 ≤ ∫ (g : Fin K → ℝ), heat θ (pressure a D) (start a κ D t (Z g)) ∂gaussPi (Fin K) - c * θ / 2 - dot a D D / 4
    linarith [mul_neg_of_pos_of_neg (sub_pos.2 t1) (neg_of_mul_pos_right h1 s0.le)]
  --> s0 : 0 < s
  · obtain ⟨t, t0, t1⟩ := exists_between (lt_add_of_pos_right θ ε0)
    --> t : ℝ;  t0 : θ < t;  t1 : t < θ + ε
    obtain ⟨r, ⟨r0, r1⟩, hr⟩ := mvt t hp.2.2 t0
    --> r : ℝ
    --> hr : ∫ (x : Fin K → ℝ), heat t (pressure a D) (start a κ D |t| (Z x)) ∂gaussPi (Fin K) - ∫ (x : Fin K → ℝ), heat (D, θ).2 (pressure a D) (start a κ D |t| (Z x)) ∂gaussPi (Fin K) = (t - (D, θ).2) / 2 * ∫ (x : Fin K → ℝ), heat r (susc a D) (start a κ D |t| (Z x)) ∂gaussPi (Fin K)
    --> r0 : (D, θ).2 < r;  r1 : r < t
    obtain ⟨h1, h2⟩ := hε t r (by and_intros <;> linarith)
    --> h1 : 0 < s * (∫ (g : Fin K → ℝ), heat r (susc a D) (start a κ D |t| (Z g)) ∂gaussPi (Fin K) - c)
    --> h2 : ∫ (g : Fin K → ℝ), heat |t| (pressure a D) (start a κ D |t| (Z g)) ∂gaussPi (Fin K) - c * |t| / 2 - dot a D D / 4 ≤ ∫ (g : Fin K → ℝ), heat θ (pressure a D) (start a κ D |t| (Z g)) ∂gaussPi (Fin K) - c * θ / 2 - dot a D D / 4
    simp only [abs_of_pos (hp.2.2.trans_lt t0)] at hr h1 h2
    --> hr : ∫ (x : Fin K → ℝ), heat t (pressure a D) (start a κ D t (Z x)) ∂gaussPi (Fin K) - ∫ (x : Fin K → ℝ), heat θ (pressure a D) (start a κ D t (Z x)) ∂gaussPi (Fin K) = (t - θ) / 2 * ∫ (x : Fin K → ℝ), heat r (susc a D) (start a κ D t (Z x)) ∂gaussPi (Fin K)
    --> h1 : 0 < s * (∫ (g : Fin K → ℝ), heat r (susc a D) (start a κ D t (Z g)) ∂gaussPi (Fin K) - c)
    --> h2 : ∫ (g : Fin K → ℝ), heat t (pressure a D) (start a κ D t (Z g)) ∂gaussPi (Fin K) - c * t / 2 - dot a D D / 4 ≤ ∫ (g : Fin K → ℝ), heat θ (pressure a D) (start a κ D t (Z g)) ∂gaussPi (Fin K) - c * θ / 2 - dot a D D / 4
    linarith [mul_pos (sub_pos.2 t0) (pos_of_mul_pos_right h1 s0.le)]

theorem stationary_kernel : CM fun τ => D τ - ∫ g, heat θ (corr a D · τ) (start a κ D θ (Z g)) ∂gaussPi _ := by
  have hF : Ferro a D := ⟨ha, a1, cm_nonneg hp.1⟩
  have N0 : (0 : ℝ) < N := Nat.cast_pos.2 (NeZero.pos N)
  have b := bdd_corr hF
  --> b : ∀ (τ : ZMod N), Bdd fun h => corr a D h τ
  let G (p : Feasible N a c) τ := ∫ g, heat θ (corr a D · τ) (start a κ p.1.1 p.1.2 (Z g)) ∂gaussPi _
  have i τ (y : ℝ) : Integrable (fun z => corr a D (y + √θ * z) τ) gauss := ((b τ).comp (by fun_prop)).tame.integrable
  have i' (p : Feasible N a c) τ := ((tame_heat θ (b τ).tame).comp (lin_start κ0 ha a1 hZ p.2)).integrable (μ := gaussPi _)
  --> i' : ∀ (p : ↑(Feasible N a c)) (τ : ZMod N), Integrable (fun x => heat θ (fun h => corr a D h τ) (start a κ p.1.1 p.1.2 (Z x))) (gaussPi (Fin K))
  have hG p e : ∫ g, heat θ (fun h => dot a (corr a D h) e) (start a κ p.1.1 p.1.2 (Z g)) ∂gaussPi _ = dot a (G p) e := by
    simp only [heat, dot, integral_const_mul, integral_finsetSum _ fun τ _ => (i τ _).mul_const (e τ), integral_mul_const]
    --> ⊢ a * ∫ (a_1 : Fin K → ℝ), ∑ x, (∫ (a_2 : ℝ), corr a D (start a κ (↑p).1 (↑p).2 (Z a_1) + √θ * a_2) x ∂gauss) * e x ∂gaussPi (Fin K) = a * ∑ τ, G p τ * e τ
    exact congrArg _ ((integral_finsetSum _ fun τ _ => (i' p τ).mul_const (e τ)).trans (by simp only [integral_mul_const, G]))
  --> hG : ∀ (p : ↑(Feasible N a c)) (e : ZMod N → ℝ), ∫ (g : Fin K → ℝ), heat θ (fun h => dot a (corr a D h) e) (start a κ (↑p).1 (↑p).2 (Z g)) ∂gaussPi (Fin K) = dot a (G p) e
  obtain ⟨l, l0, hl⟩ : ∃ l, 0 ≤ l ∧ mass a (G ⟨_, hp⟩ · + l) = c := by
    have h := stationary_time κ0 ha a1 hZ hp hm (add_nonneg hp.2.2 zero_le_one)
    --> h : 1 * (∫ (g : Fin K → ℝ), heat θ (susc a D) (start a κ D θ (Z g)) ∂gaussPi (Fin K) - c) ≤ 0
    have := hG ⟨_, hp⟩ fun _ => 1
    --> this : ∫ (g : Fin K → ℝ), heat θ (fun h => dot a (corr a D h) fun x => 1) (start a κ (↑⟨(D, θ), hp⟩).1 (↑⟨(D, θ), hp⟩).2 (Z g)) ∂gaussPi (Fin K) = dot a (G ⟨(D, θ), hp⟩) fun x => 1
    simp only [dot, mul_one, one_mul, sub_nonpos] at this h
    --> this : ∫ (g : Fin K → ℝ), heat θ (fun h => a * ∑ x, corr a D h x) (start a κ D θ (Z g)) ∂gaussPi (Fin K) = a * ∑ x, G ⟨(D, θ), hp⟩ x
    --> h : ∫ (g : Fin K → ℝ), heat θ (susc a D) (start a κ D θ (Z g)) ∂gaussPi (Fin K) ≤ c
    refine ⟨_, div_nonneg (sub_nonneg.2 (this.ge.trans h)) (mul_pos ha N0).le, ?_⟩
    --> ⊢ (mass a fun x => G ⟨(D, θ), hp⟩ x + (c - a * ∑ x, G ⟨(D, θ), hp⟩ x) / (a * ↑N)) = c
    rw [mass, Finset.sum_add_distrib, sum_circle_const]
    --> ⊢ a * (∑ x, G ⟨(D, θ), hp⟩ x + ↑N * ((c - a * ∑ x, G ⟨(D, θ), hp⟩ x) / (a * ↑N))) = c
    field
  --> l : ℝ;  l0 : 0 ≤ l;  hl : (mass a fun x => G ⟨(D, θ), hp⟩ x + l) = c
  obtain ⟨e, he⟩ : ∃ e : ZMod N → ℝ, ∀ τ, G ⟨_, hp⟩ τ + l = D τ + e τ := ⟨_, fun τ => (add_sub_cancel _ _).symm⟩
  --> e : ZMod N → ℝ;  he : ∀ (τ : ZMod N), G ⟨(D, θ), hp⟩ τ + l = D τ + e τ
  have ce y : CM fun τ => heat θ (corr a D · τ) y :=
    InCone.integral (F := fun z => corr a D (y + √θ * z)) (.of_forall fun z => hF.cm_corr hp.1 _) (i · y)
  replace ce : CM (G ⟨_, hp⟩) :=
    InCone.integral (F := fun g τ => heat θ (corr a D · τ) (start a κ D θ (Z g))) (.of_forall fun g => ce _) (i' ⟨_, hp⟩)
  --> ce : CM (G ⟨(D, θ), hp⟩)
  replace ce := (ce.add (cm_const l0)).congr he
  --> ce : InCone mode fun p => D p + e p
  have e0 : mass a e = 0 := by simpa only [he, ← hp.2.1, mass, Finset.sum_add_distrib, mul_add, add_eq_left] using hl
  have e1 (t : ℝ) : mass a (t • e) = 0 := by simp only [mass, Pi.smul_apply, smul_eq_mul, ← Finset.mul_sum] at e0 ⊢; /-> e0 : a * ∑ τ, e τ = 0  ⊢ a * (t * ∑ i, e i) = 0 -/ linear_combination t * e0
  let p (t : unitInterval) : Feasible N a c := ⟨(D + t.1 • e, θ),
    ((hp.1.const_mul (sub_nonneg.2 t.2.2)).add (ce.const_mul t.2.1)).congr fun τ => by dsimp; /-> t : ↑unitInterval;  τ : ZMod N  ⊢ (1 - ↑t) * D τ + ↑t * (D τ + e τ) = D τ + ↑t * e τ -/ ring,
    by simpa only [← hp.2.1, mass, Pi.add_apply, Finset.sum_add_distrib, mul_add, add_eq_left] using e1 t, hp.2.2⟩
  have cp : Continuous p := by fun_prop
  have p0 : p 0 = ⟨_, hp⟩ := by simp [p]
  --> p0 : p 0 = ⟨(D, θ), hp⟩
  have cG τ : Continuous fun t => G (p t) τ := continuous_start κ0 ha a1 hZ
    ((Joint.of_le (by fun_prop (disch := exact ha)) fun _ => (b τ).2.choose_spec).heat continuous_const) cp
  suffices dot a e e ≤ 0 by
    --> this : dot a e e ≤ 0
    obtain rfl := dotProduct_self_eq_zero.1 ((nonpos_of_mul_nonpos_right this ha).antisymm (dot_self_nonneg e))
    --> he : ∀ (τ : ZMod N), G ⟨(D, θ), hp⟩ τ + l = D τ + 0 τ;  ce : InCone mode fun p => D p + 0 p
    --> e0 : mass a 0 = 0;  e1 : ∀ (t : ℝ), mass a (t • 0) = 0;  this : dot a 0 0 ≤ 0
    exact (cm_const l0).congr fun τ => eq_sub_of_add_eq' ((he τ).trans (add_zero _))
  clear_value G
  have : Continuous fun t => dot a (G (p t)) e - dot a D e - t * dot a e e / 2 :=
    (((continuous_finsetSum _ fun τ _ => (cG τ).mul_const _).const_mul _).sub continuous_const).sub (by fun_prop)
  have _ := nhdsGT_neBot_of_exists_gt ⟨1, zero_lt_one' unitInterval⟩
  --> x✝ : (𝓝[>] 0).NeBot
  replace this := le_of_tendsto (b := 0) (this.continuousWithinAt (s := Ioi 0) (x := 0)) <| eventually_nhdsWithin_iff.2 <|
    ((cp.tendsto' 0 _ p0).eventually (envelope κ0 ha a1 hZ hp hm)).mono fun t h (t0 : 0 < t.1) => by
      --> t : ↑unitInterval
      --> h : ∫ (g : Fin K → ℝ), heat (↑(p t)).2 (pressure a (↑(p t)).1) (start a κ (↑(p t)).1 (↑(p t)).2 (Z g)) ∂gaussPi (Fin K) - c * (↑(p t)).2 / 2 - dot a (↑(p t)).1 (↑(p t)).1 / 4 ≤ ∫ (g : Fin K → ℝ), heat θ (pressure a D) (start a κ (↑(p t)).1 (↑(p t)).2 (Z g)) ∂gaussPi (Fin K) - c * θ / 2 - dot a D D / 4
      --> t0 : 0 < ↑t  ⊢ dot a (G (p t)) e - dot a D e - ↑t * dot a e e / 2 ≤ 0
      have k y := pressure_ge ha D (D + t.1 • e) y y
      --> k : ∀ (y : ℝ), pressure a D y + (y - y) * mag a D y + mass a (D + ↑t • e - D) * mag a D y ^ 2 / 2 + dot a (corr a D y) (D + ↑t • e - D) / 2 ≤ pressure a (D + ↑t • e) y
      have e2 f : dot a f (t.1 • e) = t * dot a f e := by simp only [dot, Pi.smul_apply, smul_eq_mul, mul_left_comm _ t.1, Finset.mul_sum]
      have e3 : dot a (D + t.1 • e) (D + t.1 • e) = dot a D D + 2 * t * dot a D e + t ^ 2 * dot a e e := by
        simp only [dot, Finset.mul_sum, ← Finset.sum_add_distrib]
        --> ⊢ ∑ i, a * ((D + ↑t • e) i * (D + ↑t • e) i) = ∑ x, (a * (D x * D x) + 2 * ↑t * (a * (D x * e x)) + ↑t ^ 2 * (a * (e x * e x)))
        exact Finset.sum_congr rfl fun _ _ => by dsimp; /-> x✝¹ : ZMod N;  x✝ : x✝¹ ∈ Finset.univ  ⊢ a * ((D x✝¹ + ↑t * e x✝¹) * (D x✝¹ + ↑t * e x✝¹)) = a * (D x✝¹ * D x✝¹) + 2 * ↑t * (a * (D x✝¹ * e x✝¹)) + ↑t ^ 2 * (a * (e x✝¹ * e x✝¹)) -/ ring
      simp only [sub_self, add_sub_cancel_left, e1, e2, zero_mul, zero_div, add_zero] at k
      --> k : ∀ (y : ℝ), pressure a D y + ↑t * dot a (corr a D y) e / 2 ≤ pressure a (D + ↑t • e) y
      have hY := lin_start κ0 ha a1 hZ (p t).2
      --> hY : Lin fun g => start a κ (D + ↑t • e) θ (Z g)
      have t1 := (lin_pressure ha D).tame
      --> t1 : Tame fun h => pressure a D h
      have t2 := (lin_pressure ha (D + t.1 • e)).tame
      --> t2 : Tame fun h => pressure a (D + ↑t • e) h
      obtain ⟨f, t3, hf⟩ : ∃ f, Tame f ∧ ∀ h, dot a (corr a D h) e = f h :=
        ⟨_, (Tame.const a).mul (.sum _ fun τ => (b τ).tame.mul (.const (e τ))), fun _ => rfl⟩
      simp only [← hG, p, hf] at h k ⊢
      --> h : ∫ (g : Fin K → ℝ), heat θ (pressure a (D + ↑t • e)) (start a κ (D + ↑t • e) θ (Z g)) ∂gaussPi (Fin K) - c * θ / 2 - dot a (D + ↑t • e) (D + ↑t • e) / 4 ≤ ∫ (g : Fin K → ℝ), heat θ (pressure a D) (start a κ (D + ↑t • e) θ (Z g)) ∂gaussPi (Fin K) - c * θ / 2 - dot a D D / 4
      --> k : ∀ (y : ℝ), pressure a D y + ↑t * f y / 2 ≤ pressure a (D + ↑t • e) y
      --> ⊢ ∫ (g : Fin K → ℝ), heat θ (fun h => f h) (start a κ (D + ↑t • e) θ (Z g)) ∂gaussPi (Fin K) - dot a D e - ↑t * dot a e e / 2 ≤ 0
      obtain ⟨Y, hY, eY⟩ : ∃ Y, Lin Y ∧ ∀ g, start a κ (D + t.1 • e) θ (Z g) = Y g := ⟨_, hY, fun _ => rfl⟩
      have := imono (gaussPi _) _ _ fun g => heat_mono (θ := θ) (by tame) t2 k (Y g)
      --> this : ∫ (x : Fin K → ℝ), heat θ (fun x => pressure a D x + ↑t * f x / 2) (Y x) ∂gaussPi (Fin K) ≤ ∫ (x : Fin K → ℝ), heat θ (fun h => pressure a (D + ↑t • e) h) (Y x) ∂gaussPi (Fin K)
      simp only [heat, eY] at this h ⊢
      --> this : ∫ (x : Fin K → ℝ), ∫ (z : ℝ), pressure a D (Y x + √θ * z) + ↑t * f (Y x + √θ * z) / 2 ∂gauss ∂gaussPi (Fin K) ≤ ∫ (x : Fin K → ℝ), ∫ (z : ℝ), pressure a (D + ↑t • e) (Y x + √θ * z) ∂gauss ∂gaussPi (Fin K)
      --> h : ∫ (g : Fin K → ℝ), ∫ (z : ℝ), pressure a (D + ↑t • e) (Y g + √θ * z) ∂gauss ∂gaussPi (Fin K) - c * θ / 2 - dot a (D + ↑t • e) (D + ↑t • e) / 4 ≤ ∫ (g : Fin K → ℝ), ∫ (z : ℝ), pressure a D (Y g + √θ * z) ∂gauss ∂gaussPi (Fin K) - c * θ / 2 - dot a D D / 4
      --> ⊢ ∫ (g : Fin K → ℝ), ∫ (z : ℝ), f (Y g + √θ * z) ∂gauss ∂gaussPi (Fin K) - dot a D e - ↑t * dot a e e / 2 ≤ 0
      isplit at this
      --> this : ∫ (a_1 : Fin K → ℝ), ∫ (a_2 : ℝ), pressure a D (Y a_1 + √θ * a_2) ∂gauss ∂gaussPi (Fin K) + (↑t * ∫ (a : Fin K → ℝ), ∫ (a_1 : ℝ), f (Y a + √θ * a_1) ∂gauss ∂gaussPi (Fin K)) / 2 ≤ …
      exact nonpos_of_mul_nonpos_right (by linarith) t0
  --> this : (fun t => dot a (G (p t)) e - dot a D e - ↑t * dot a e e / 2) 0 ≤ 0
  simp only [p0, eq_sub_of_add_eq (he _), dot, mass, sub_mul, add_mul, Finset.sum_sub_distrib, Finset.sum_add_distrib,
    ← Finset.mul_sum, Icc.coe_zero] at this e0 ⊢
  --> e0 : a * ∑ τ, e τ = 0
  --> this : a * (∑ x, D x * e x + ∑ x, e x * e x - l * ∑ i, e i) - a * ∑ τ, D τ * e τ - 0 * (a * ∑ τ, e τ * e τ) / 2 ≤ 0
  --> ⊢ a * ∑ τ, e τ * e τ ≤ 0
  linear_combination this + l * e0

end

end QSK.Quantum
end

section -- Quantum.Legs
/-! Local concavity of `F` when `γ = 0`, without any optimality condition. -/

namespace QSK.Quantum

open Real Set Chain QSK.Path Concave

variable {a s x G H err : ℝ} {N : ℕ} [NeZero N] {𝔉 : Family} {K₀ K K' : State 𝔉 a N} {R δ : ZMod N → ℝ}

theorem le_of_rate_le {f f' : ℝ → ℝ} (r : Rate f f') (A B C : ℝ) (h : ∀ s ∈ Icc 0 1, f' s ≤ A * (1 - s) ^ 2 + B * s * (1 - s) + C * s ^ 2) :
    f 1 - f 0 ≤ A / 3 + B / 6 + C / 3 :=
  (r.le (Rate.id.mul ((Rate.const A).add (Rate.id.mul (rate_affine (B / 2 - A) ((A - B + C) / 3))))) le_rfl unitInterval.one_mem
    fun s hs => (h s ⟨hs.1, hs.2.le⟩).trans_eq (by ring)).trans_eq (by ring)

/-- A short leg, on which the form is at least `H`. -/
structure Flat (K K' : State 𝔉 a N) (δ : ZMod N → ℝ) (x H : ℝ) : Prop extends Leg K K' δ x where
  ϑ_eq : ∀ s ∈ Icc 0 1, (K.seg K' s).ϑ = s * mass a δ
  Γ : 𝔉.Γ = 0
  T : K.T ≤ 1.001
  α : mass a δ ≤ 1.220703125e-7
  n : dot a δ δ ≤ 5.82076609134674072265625e-23
  le : ∀ s ∈ Icc 0 1, H ≤ Concave.form (K.seg K' s) δ x

namespace Flat

variable (L : Flat K K' δ x H) (hs : s ∈ Icc 0 1)
include L hs

theorem bounds : (K.seg K' s).T ≤ 1.003 ∧ (K.seg K' s).c₁ ≤ 7.03 ∧ ∀ τ, (K.seg K' s).κ τ ≤ 1.01 := by
  have T : (K.seg K' s).T ≤ 1.003 := by
    linarith [L.T_le (by linarith [K.seg_zero K' ▸ L.ϑ_eq 0 unitInterval.zero_mem, L.α]) hs, L.T,
      mul_le_mul_of_nonneg_left L.α (T_nonneg (K.seg K' s))]
  have S := L.signs s hs
  --> S : Signs (K.seg K' s)
  have ϑ := (L.ϑ_eq s hs).trans_le ((mul_le_of_le_one_left L.mass_nonneg hs.2).trans L.α)
  --> ϑ : (K.seg K' s).ϑ ≤ 1220703125e-16
  generalize K.seg K' s = M at *
  --> M : State 𝔉 a N;  T : M.T ≤ 1.003;  S : Signs M;  ϑ : M.ϑ ≤ 1220703125e-16
  --> ⊢ M.T ≤ 1.003 ∧ M.c₁ ≤ 7.03 ∧ ∀ (τ : ZMod N), M.κ τ ≤ 1.01
  refine ⟨T, by linarith [L.Γ ▸ S.c₁_le, max_le T (b := 1) (by norm_num)], fun τ => ?_⟩
  --> τ : ZMod N
  linarith [M.mass_𝕃 τ, mass_nonneg K.ferro.1.le (M.𝕃_nonneg τ · S.1), mul_le_mul_of_nonneg_left (S.t_le_κ τ) S.1,
    mul_le_mul_of_nonneg_left ϑ (S.κ_nonneg τ)]

theorem ddF_le : ddF (K.seg K' s) (K.γ K' s) δ x ≤ ((K.seg K' s).T - 1) * dot a δ δ +
    s * mass a δ * (0.352 * x ^ 2 - 0.05 * dot a δ δ) - (1 - 0.042 * s) * Concave.form (K.seg K' s) δ x := by
  have S := L.signs s hs
  --> S : Signs (K.seg K' s)
  have := hs.1
  --> this : 0 ≤ s
  have := L.mass_nonneg
  --> this : 0 ≤ mass a δ
  have := S.form_nonneg δ x
  --> this : 0 ≤ form (K.seg K' s) δ x
  rw [ddF, L.ϑ_eq s hs, ((K.γ_mem K' s).2.trans L.Γ.le).antisymm (γ_nonneg ..)]
  --> ⊢ (1 - (K.seg K' s).T) * (0 * x ^ 2 - dot a δ δ) + s * mass a δ * dT (K.seg K' s) 0 (fun x => δ x ^ 2) (x ^ 2) - form (K.seg K' s) δ x ≤ …
  linear_combination s * mass a δ * ((S.dT_sq δ x le_rfl).2 + 0.05 * x ^ 2 * (L.bounds hs).2.1.trans (c := 7.04) (by norm_num)) +
    84 * s * Concave.form (K.seg K' s) δ x * L.α.trans (c := 5e-4) (by norm_num)

theorem dT_le {l : ℝ} (l0 : 0 < l) : dT (K.seg K' s) (K.γ K' s) δ x * dot a δ δ ≤
    l * (dot a (K.seg K' s).κ fun τ => (δ τ - x) ^ 2) + (4.09199856221675872802734375e-22 / l - 0.05 * mass a δ) * dot a δ δ := by
  have n0 := L.dot_nonneg
  --> n0 : 0 ≤ dot a δ δ
  have x0 := L.x_nonneg
  --> x0 : 0 ≤ x
  have h := ((L.signs s hs).dot_t (l / 4) (dot a δ δ ^ 2 / l + dot a δ δ * x) (by positivity) (by positivity)
    (fun τ => ⟨mul_nonneg (L.δ_nonneg τ) n0, sq_nonneg (δ τ - x), by
      --> τ : ZMod N  ⊢ δ τ * dot a δ δ ≤ l / 4 * (δ τ - x) ^ 2 + (dot a δ δ ^ 2 / l + dot a δ δ * x)
      field_simp
      --> ⊢ δ τ * dot a δ δ * l * 4 ≤ l ^ 2 * (δ τ - x) ^ 2 + dot a δ δ * 4 * (dot a δ δ + l * x)
      linarith [sq_nonneg (l * (δ τ - x) - 2 * dot a δ δ)]⟩) le_rfl).2
  --> h : ((dot a (K.seg K' s).t fun τ => δ τ * dot a δ δ) + 5e-2 * mass a fun τ => δ τ * dot a δ δ) ≤ (4 * (l / 4) * dot a (K.seg K' s).κ fun τ => (δ τ - x) ^ 2) + (K.seg K' s).c₁ * (dot a δ δ ^ 2 / l + dot a δ δ * x)
  simp only [dot_eq_mass a (State.t _), ← mul_assoc, mass_right, dT] at h ⊢
  --> h : (mass a fun τ => (K.seg K' s).t τ * δ τ) * dot a δ δ + 5e-2 * mass a δ * dot a δ δ ≤ …
  --> ⊢ ((mass a fun τ => (K.seg K' s).t τ * δ τ) - ((K.seg K' s).c₁ + K.γ K' s * (K.seg K' s).X) * x) * dot a δ δ ≤ …
  linear_combination h + dot a δ δ / l * (dot a δ δ * (L.bounds hs).2.1 + 7.03 * L.n) +
    x * dot a δ δ * mul_nonneg (γ_nonneg K K' s) (X_nonneg (K.seg K' s))

omit hs

theorem down : 2 * (K'.F - K.F) ≤ dF K δ x + ((K.T - 1) / 2 + 1.52587890625e-13 - mass a δ / 60) * dot a δ δ + 0.06 * mass a δ * x ^ 2 - 0.492 * H := by
  have w := rate_affine 1 (-1)
  --> w : Rate (fun s => 1 + s * -1) fun x => -1
  have := le_of_rate_le (L.rate_F.add (w.mul (L.rate_dF.add (w.mul ((L.rate_T.sub (.const 1)).mul_const (dot a δ δ / 2))))))
    ((4.09199856221675872802734375e-22 / 0.006 - 0.05 * mass a δ) * dot a δ δ / 2 - 0.997 * H) (mass a δ * (0.352 * x ^ 2 - 0.05 * dot a δ δ) - 0.958 * H) 0 fun s hs => by
      --> s : ℝ;  hs : s ∈ Icc 0 1  ⊢ (long)
      have := sub_nonneg.2 hs.2
      --> this : 0 ≤ 1 - s  ⊢ (long)
      linear_combination (1 - s) * (L.ddF_le hs + (0.958 + 0.039 * (1 - s)) * L.le s hs +
        (1 - s) / 2 * (L.dT_le hs (l := 0.006) (by norm_num) + 0.006 * kill_le_form (L.signs s hs).1 δ x))
  --> this : 2 * (K.seg K' 1).F + (1 + 1 * -1) * (dF (K.seg K' 1) δ x + (1 + 1 * -1) * (((K.seg K' 1).T - 1) * (dot a δ δ / 2))) - (2 * (K.seg K' 0).F + (1 + 0 * -1) * (dF (K.seg K' 0) δ x + (1 + 0 * -1) * (((K.seg K' 0).T - 1) * (dot a δ δ / 2)))) ≤ ((409199856221675872802734375e-48 / 6e-3 - 5e-2 * mass a δ) * dot a δ δ / 2 - 0.997 * H) / 3 + (mass a δ * (0.352 * x ^ 2 - 5e-2 * dot a δ δ) - 0.958 * H) / 6 + 0 / 3
  rw [K.seg_zero, K.seg_one] at this
  --> this : 2 * K'.F + (1 + 1 * -1) * (dF K' δ x + (1 + 1 * -1) * ((K'.T - 1) * (dot a δ δ / 2))) - (2 * K.F + (1 + 0 * -1) * (dF K δ x + (1 + 0 * -1) * ((K.T - 1) * (dot a δ δ / 2)))) ≤ …
  linarith [L.dot_nonneg, mul_nonneg L.mass_nonneg (sq_nonneg x)]

theorem up (hx : x = 0) : 2 * (K.F - K'.F) ≤ -dF K' δ 0 + ((K.T - 1) / 2 + 5.340576171875e-11 - mass a δ / 30) * dot a δ δ - 0.481 * H := by
  subst hx
  --> L : Flat K K' δ 0 H
  have n0 := L.dot_nonneg
  --> n0 : 0 ≤ dot a δ δ
  have := le_of_rate_le ((((Rate.id.mul L.rate_dF).sub L.rate_F).add
    (((Rate.const 1).sub (Rate.id.mul .id)).mul ((L.rate_T.sub (.const 1)).mul_const (dot a δ δ / 2)))).add
    (((Rate.id.const_mul (-200)).comp fun _ _ => hasDerivAt_exp _).mul_const (3.85284423828125e-11 * dot a δ δ)))
    ((2.681732177734375e-14 - 0.05 * mass a δ) * dot a δ δ / 2) ((2.681732177734375e-14 - 0.05 * mass a δ) * dot a δ δ - 0.99 * H)
    (-0.05 * mass a δ * dot a δ δ - 0.948 * H) fun s hs => by
      --> s : ℝ;  hs : s ∈ Icc 0 1  ⊢ (long)
      have := sub_nonneg.2 hs.2
      --> this : 0 ≤ 1 - s  ⊢ (long)
      have := hs.1
      --> this : 0 ≤ s  ⊢ (long)
      have k0 := dot_nonneg K.ferro.1.le (L.signs s hs).κ_nonneg fun τ => sq_nonneg (δ τ - 0)
      --> k0 : 0 ≤ dot a (K.seg K' s).κ fun τ => (δ τ - 0) ^ 2  ⊢ (long)
      have k1 : (dot a (K.seg K' s).κ fun τ => (δ τ - 0) ^ 2) ≤ 1.01 * dot a δ δ := (mass_mono K.ferro.1.le fun τ => by
        --> τ : ZMod N  ⊢ (K.seg K' s).κ τ * (fun τ => (δ τ - 0) ^ 2) τ ≤ 1.01 * (δ τ * δ τ)
        linear_combination δ τ ^ 2 * (L.bounds hs).2.2 τ).trans (mass_left a _ fun τ => δ τ * δ τ).le
      have : 0 ≤ 1 - s ^ 2 := sub_nonneg.2 (pow_le_one₀ hs.1 hs.2)
      linear_combination s * (L.ddF_le hs + (0.948 + 0.042 * (1 - s)) * L.le s hs + (0.01 - 1.52587890625e-6) * (L.signs s hs).form_nonneg δ 0 + 1.52587890625e-6 * kill_le_form (L.signs s hs).1 δ 0) +
        (1 - s ^ 2) / 2 * L.dT_le hs (l := 1.52587890625e-8) (by norm_num) +
        7.62939453125e-9 * (s ^ 2 * k0 + exp (-200 * s) * k1 + mul_le_mul_of_nonneg_left (add_one_le_exp (-200 * s)) k0)
  rw [K.seg_zero, K.seg_one, mul_zero, mul_zero, exp_zero] at this
  --> this : 1 * dF K' δ 0 - 2 * K'.F + (1 - 1 * 1) * ((K'.T - 1) * (dot a δ δ / 2)) + rexp (-200 * 1) * (385284423828125e-25 * dot a δ δ) - (0 * dF K δ 0 - 2 * K.F + (1 - 0) * ((K.T - 1) * (dot a δ δ / 2)) + 1 * (385284423828125e-25 * dot a δ δ)) ≤ (2681732177734375e-29 - 5e-2 * mass a δ) * dot a δ δ / 2 / 3 + ((2681732177734375e-29 - 5e-2 * mass a δ) * dot a δ δ - 0.99 * H) / 6 + (-5e-2 * mass a δ * dot a δ δ - 0.948 * H) / 3
  linear_combination this + (2.525e-10 * 0.625 ^ 4 * exp (-200 * 1) + (2.925e-10 * 0.625 ^ 4 - 2.812e-13 * 0.625 ^ 5) / 3) * n0

theorem nash (C : Controls a R δ x err G) (y v : ℝ) (y0 : 0 ≤ y := by positivity) (v0 : 0 < v := by positivity) :
    (y - (mass a δ + 1.52587890625e-10)) * dot a δ δ ≤ 3 * y ^ 2 * ((G + v ^ 2) / (2 * v)) + 300 * y * G := by
  have G0 := C.nonneg
  --> G0 : 0 ≤ G
  have m0 : 0 ≤ mass a δ + 1.52587890625e-10 := add_nonneg L.mass_nonneg (by norm_num)
  obtain h | h := le_total (y - (mass a δ + 1.52587890625e-10)) 0
  --> h : y - (mass a δ + 152587890625e-21) ≤ 0
  · exact (mul_nonpos_of_nonpos_of_nonneg h L.dot_nonneg).trans (by positivity)
  --> h : 0 ≤ y - (mass a δ + 152587890625e-21)
  have : √G ≤ (G + v ^ 2) / (2 * v) := (le_div_iff₀ (by positivity)).2 (by linarith [sq_nonneg (√G - v), sq_sqrt G0])
  linear_combination mul_le_mul_of_nonneg_left C.nash h + 3 * y ^ 2 * this + 300 * G * m0 + 3 * √G * sq_nonneg (y - 2 * (mass a δ + 1.52587890625e-10))

end Flat

def surplus (D D' : ZMod N → ℝ) (τ : ZMod N) : ℝ := max (D τ - D' τ) 0

def surplusSq (a : ℝ) (D D' : ZMod N → ℝ) : ℝ := dot a (surplus D D') (surplus D D')

theorem mass_surplus {D D' : ZMod N → ℝ} (h : mass a D = mass a D') : mass a (surplus D D') = mass a (surplus D' D) := by
  rw [← sub_eq_zero, ← mass_sub'] at h ⊢
  --> h : (mass a fun τ => D τ - D' τ) = 0  ⊢ (mass a fun τ => surplus D D' τ - surplus D' D τ) = 0
  simpa only [surplus, ← neg_sub (D _), max_zero_sub_max_neg_zero_eq_self]

/-- The hypotheses of the concavity theorem hold just below `K₀`. -/
def Docile (K₀ : State 𝔉 a N) : Prop :=
  ∀ K : State 𝔉 a N, K.q ≤ 3.5762786865234375e-15 → 0 ≤ K.ϑ → mass a (surplus K₀.D K.D) ≤ 1.220703125e-7 → Signs K ∧ Gain K₀ K 1.81188397618825547397136688232421875e-33

variable (hΓ : 𝔉.Γ = 0) (hc : ∀ M : State 𝔉 a N, M.c = mass a K₀.D) (h : Docile K₀) (q0 : K₀.q = 0)
include hΓ hc h q0

theorem exists_flat (hD : K'.D - K.D = -δ) (hq : K'.q - K.q = x) (δ0 : 0 ≤ δ) (x0 : 0 ≤ x) (e : δ.Even) (q : K'.q ∈ Icc 0 3.5762786865234375e-15)
    (hm : mass a K.D = mass a K₀.D) (l : K'.D ≤ K₀.D) (T : K.T ≤ 1.001) (α : mass a δ ≤ 1.220703125e-7) (n : dot a δ δ ≤ 5.82076609134674072265625e-23) :
    ∃ G, Controls a K₀.R δ x 1.81188397618825547397136688232421875e-33 G ∧ Flat K K' δ x (G - 0.03 * (mass a δ + 3.0517578125e-11) * dot a δ δ) := by
  have D s (hs : s ∈ Icc 0 1) : (K.seg K' s).D = fun τ => K.D τ - s * δ τ := by rw [K.seg_D K' hs, hD, smul_neg, ← sub_eq_add_neg]; /-> ⊢ K.D - s • δ = fun τ => K.D τ - s * δ τ -/ rfl
  have ϑ s (hs : s ∈ Icc 0 1) : (K.seg K' s).ϑ = s * mass a δ := by rw [Site.ϑ, hc, D s hs, mass_sub', mass_left, hm, sub_sub_cancel]
  have m s (hs : s ∈ Icc 0 1) : (mass a fun τ => max (K₀.D τ - (K.seg K' s).D τ) 0) ≤ mass a δ := by
    refine (mass_mono (D' := fun τ => K₀.D τ - (K.D τ - δ τ)) K.ferro.1.le fun τ => max_le ?_ ?_).trans ?_
    --> τ : ZMod N  ⊢ K₀.D τ - (K.seg K' s).D τ ≤ K₀.D τ - (K.D τ - δ τ)
    · grw [D s hs, sub_le_sub_iff_left, sub_le_sub_iff_left, mul_le_of_le_one_left (δ0 τ) hs.2]
    --> τ : ZMod N  ⊢ 0 ≤ K₀.D τ - (K.D τ - δ τ)
    · linarith [l τ, show K'.D τ - K.D τ = -δ τ from congrFun hD τ]
    --> ⊢ (mass a fun τ => K₀.D τ - (K.D τ - δ τ)) ≤ mass a δ
    · rw [mass_sub', mass_sub', hm, sub_sub_cancel]
  have q1 s (hs : s ∈ Icc 0 1) : (K.seg K' s).q ≤ 3.5762786865234375e-15 := by linear_combination K.seg_q K' hs + x * hs.2 + (s - 1) * hq + q.2
  have k s hs := h _ (q1 s hs) (ϑ s hs ▸ mul_nonneg hs.1 (mass_nonneg K.ferro.1.le δ0)) ((m s hs).trans α)
  --> k : ∀ s ∈ Icc 0 1, Signs (K.seg K' s) ∧ Gain K₀ (K.seg K' s) 181188397618825547397136688232421875e-68
  obtain ⟨G, C, l⟩ := exists_controls fun s hs => (k s hs).2 (mass a δ + 3.0517578125e-11) (by linarith)
    ⟨by grw [m s hs, q1 s hs, q0]; norm_num, by grw [m s hs, α, hc, hc]; norm_num⟩ δ x e δ0 (by norm_num)
  --> G : ℝ;  C : Controls a K₀.R δ x 181188397618825547397136688232421875e-68 G
  --> l : ∀ s ∈ Icc 0 1, G ≤ form (K.seg K' s) δ x + 3e-2 * (mass a δ + 30517578125e-21) * dot a δ δ
  exact ⟨G, C, ⟨hD, hq, δ0, x0, fun s hs => (k s hs).1⟩, ϑ, hΓ, T, α, n, fun s hs => sub_le_iff_le_add.2 (l s hs)⟩

theorem confine (e₀ : K₀.D.Even) (e : K.D.Even) (q : K.q ∈ Icc 0 3.5762786865234375e-15) (hm : mass a K.D = mass a K₀.D)
    (T₀ : K₀.T ≤ 1 + 1.52587890625e-12) (T : K.T ≤ 1 + 2.13623046875e-10) (α : mass a (surplus K₀.D K.D) ≤ 1.220703125e-7)
    (n₁ : surplusSq a K₀.D K.D ≤ 5.82076609134674072265625e-23) (n₂ : surplusSq a K.D K₀.D ≤ 5.82076609134674072265625e-23) (hF : K₀.F - 7.10542735760100185871124267578125e-35 ≤ K.F) :
    K.F ≤ K₀.F + 1.88293824976426549255847930908203125e-33 ∧ K.q < 3.5762786865234375e-15 ∧ surplusSq a K₀.D K.D < 5.82076609134674072265625e-23 ∧ surplusSq a K.D K₀.D < 5.82076609134674072265625e-23 := by
  let M : State 𝔉 a N := 𝔉.state (K₀.D ⊓ K.D) K.q ⟨K.ferro.1, K.ferro.2, fun τ => le_min (K₀.ferro.3 τ) (K.ferro.3 τ)⟩ K.mem
  have hD (D D' : ZMod N → ℝ) : D ⊓ D' - D = -surplus D D' := funext fun τ => by simp [surplus, ← min_sub_sub_right, neg_sup, min_comm]
  obtain ⟨G₁, C₁, L₁⟩ := exists_flat (K' := M) hΓ hc h q0 (hD ..) (sub_eq_self.2 q0) (fun _ => le_max_right ..) q.1
    (fun τ => by simp only [surplus, e₀ τ, e τ]) q rfl inf_le_left (by linarith) α n₁
  --> G₁ : ℝ;  C₁ : Controls a K₀.R (surplus K₀.D K.D) M.q 181188397618825547397136688232421875e-68 G₁
  --> L₁ : Flat K₀ M (surplus K₀.D K.D) M.q (G₁ - 3e-2 * (mass a (surplus K₀.D K.D) + 30517578125e-21) * dot a (surplus K₀.D K.D) (surplus K₀.D K.D))
  obtain ⟨G₂, C₂, L₂⟩ := exists_flat (K := K) (K' := M) hΓ hc h q0 (inf_comm K.D _ ▸ hD K.D K₀.D :) (sub_self _) (fun _ => le_max_right ..) le_rfl
    (fun τ => by simp only [surplus, e₀ τ, e τ]) q hm inf_le_left (by linarith) (mass_surplus hm ▸ α) n₂
  --> G₂ : ℝ;  C₂ : Controls a K₀.R (surplus K.D K₀.D) 0 181188397618825547397136688232421875e-68 G₂
  --> L₂ : Flat K M (surplus K.D K₀.D) 0 (G₂ - 3e-2 * (mass a (surplus K.D K₀.D) + 30517578125e-21) * dot a (surplus K.D K₀.D) (surplus K.D K₀.D))
  have r {δ x G} (C : Controls a K₀.R δ x 1.81188397618825547397136688232421875e-33 G) : |dF K₀ δ x| ≤ 1 * G / 4 + 1.81188397618825547397136688232421875e-33 / 1 := by
    refine le_of_eq_of_le ?_ (C.resid 1 (by norm_num))
    --> ⊢ |dF K₀ δ x| = |dot a K₀.R fun τ => δ τ - x|
    rw [show dot a K₀.R (δ · - x) = dot a K₀.R δ - mass a K₀.R * x by simp only [dot_eq_mass, mul_sub, mass_sub', mass_right], K₀.mass_R, Site.ϑ, hc, sub_self, zero_mul, add_zero, dF, abs_sub_comm]
  have s := L₁.dF_le L₂.δ_nonneg (fun τ => by simpa [surplus] using le_total ..) le_rfl (.inr rfl)
  --> s : dF K₀ (surplus K.D K₀.D) 0 ≤ dF M (surplus K.D K₀.D) 0
  unfold surplusSq
  --> ⊢ … ∧ K.q < 35762786865234375e-31 ∧ dot a (surplus K₀.D K.D) (surplus K₀.D K.D) < 582076609134674072265625e-46 ∧ dot a (surplus K.D K₀.D) (surplus K.D K₀.D) < 582076609134674072265625e-46
  change Controls _ _ _ K.q _ _ at C₁
  --> C₁ : Controls a K₀.R (surplus K₀.D K.D) K.q 181188397618825547397136688232421875e-68 G₁
  change Flat _ _ _ K.q _ at L₁
  --> L₁ : Flat K₀ M (surplus K₀.D K.D) K.q …
  generalize surplus K₀.D K.D = δ₁, surplus K.D K₀.D = δ₂ at *
  --> δ₁ δ₂ : ZMod N → ℝ;  α : mass a δ₁ ≤ 1220703125e-16
  --> C₂ : Controls a K₀.R δ₂ 0 181188397618825547397136688232421875e-68 G₂
  --> L₂ : Flat K M δ₂ 0 (G₂ - 3e-2 * (mass a δ₂ + 30517578125e-21) * dot a δ₂ δ₂)
  --> s : dF K₀ δ₂ 0 ≤ dF M δ₂ 0;  C₁ : Controls a K₀.R δ₁ K.q 181188397618825547397136688232421875e-68 G₁
  --> L₁ : Flat K₀ M δ₁ K.q (G₁ - 3e-2 * (mass a δ₁ + 30517578125e-21) * dot a δ₁ δ₁)
  --> ⊢ … ∧ K.q < 35762786865234375e-31 ∧ dot a δ₁ δ₁ < 582076609134674072265625e-46 ∧ dot a δ₂ δ₂ < 582076609134674072265625e-46
  have p₁ := L₁.dot_nonneg
  --> p₁ : 0 ≤ dot a δ₁ δ₁
  have p₂ := L₂.dot_nonneg
  --> p₂ : 0 ≤ dot a δ₂ δ₂
  have key : 2 * (K.F - K₀.F) ≤ 3.6237679523765109479427337646484375e-33 - 0.23 * (G₁ + G₂) + (1.373291015625e-12 - 0.00184 * mass a δ₁) * dot a δ₁ δ₁ +
      (1.617431640625e-10 - 0.0189 * mass a δ₂) * dot a δ₂ δ₂ := by
    linarith only [L₁.down, L₂.up rfl, s, le_of_abs_le (r C₁), neg_le_of_abs_le (r C₂), mul_le_mul_of_nonneg_left T₀ p₁,
      mul_le_mul_of_nonneg_left T p₂, mul_le_mul_of_nonneg_left C₁.long L₁.mass_nonneg, mul_le_mul_of_nonneg_left α C₁.1, C₁.1, C₂.1,
      p₁, p₂, mul_nonneg L₁.mass_nonneg p₁, mul_nonneg L₂.mass_nonneg p₂]
  have a₁ := L₁.nash C₁ 9.1552734375e-10 5.9604644775390625e-20
  --> a₁ : (91552734375e-20 - (mass a δ₁ + 152587890625e-21)) * dot a δ₁ δ₁ ≤ 3 * 91552734375e-20 ^ 2 * ((G₁ + 59604644775390625e-36 ^ 2) / (2 * 59604644775390625e-36)) + 300 * 91552734375e-20 * G₁
  have a₂ := L₂.nash C₂ 8.7127685546875e-9 2.4139881134033203125e-17
  --> a₂ : (87127685546875e-22 - (mass a δ₂ + 152587890625e-21)) * dot a δ₂ δ₂ ≤ 3 * 87127685546875e-22 ^ 2 * ((G₂ + 24139881134033203125e-36 ^ 2) / (2 * 24139881134033203125e-36)) + 300 * 87127685546875e-22 * G₂
  have b₁ := L₁.nash C₁ 5.46875e-8 1.1920928955078125e-16
  --> b₁ : (546875e-13 - (mass a δ₁ + 152587890625e-21)) * dot a δ₁ δ₁ ≤ 3 * 546875e-13 ^ 2 * ((G₁ + 11920928955078125e-32 ^ 2) / (2 * 11920928955078125e-32)) + 300 * 546875e-13 * G₁
  have b₂ := L₂.nash C₂ 2.44140625e-8 7.74860382080078125e-17
  --> b₂ : (244140625e-16 - (mass a δ₂ + 152587890625e-21)) * dot a δ₂ δ₂ ≤ 3 * 244140625e-16 ^ 2 * ((G₂ + 774860382080078125e-34 ^ 2) / (2 * 774860382080078125e-34)) + 300 * 244140625e-16 * G₂
  norm_num only at a₁ a₂ b₁ b₂
  --> a₁ : (3 / 3276800000 - (mass a δ₁ + 1 / 6553600000)) * dot a δ₁ δ₁ ≤ 27 / 10737418240000000000 * ((G₁ + 1 / 281474976710656000000000000000000000000) / (1 / 8388608000000000000)) + 9 / 32768000 * G₁
  --> a₂ : (571 / 65536000000 - (mass a δ₂ + 1 / 6553600000)) * dot a δ₂ δ₂ ≤ 978123 / 4294967296000000000000 * ((G₂ + 6561 / 11258999068426240000000000000000000000) / (81 / 1677721600000000000)) + 1713 / 655360000 * G₂
  --> b₁ : (7 / 128000000 - (mass a δ₁ + 1 / 6553600000)) * dot a δ₁ δ₁ ≤ 147 / 16384000000000000 * ((G₁ + 1 / 70368744177664000000000000000000) / (1 / 4194304000000000)) + 21 / 1280000 * G₁
  --> b₂ : (1 / 40960000 - (mass a δ₂ + 1 / 6553600000)) * dot a δ₂ δ₂ ≤ 3 / 1677721600000000 * ((G₂ + 169 / 28147497671065600000000000000000000) / (13 / 83886080000000000)) + 3 / 409600 * G₂
  have : dot a δ₁ δ₁ / 6.5536e6 + 400 * G₁ ≤ 1.27054942088145050860248375101946294307708740234375e-29 := by linarith only [key, hF, b₁, a₂, p₁, p₂, C₁.1, C₂.1]
  exact ⟨by linarith only [key, a₁, a₂, p₁, p₂, C₁.1, C₂.1], by linarith only [C₁.long, this, sq_nonneg (K.q - 3.5762786865234375e-15)],
    by linarith only [key, hF, b₁, a₂, p₁, p₂, C₁.1, C₂.1], by linarith only [key, hF, a₁, b₂, p₁, C₁.1, C₂.1]⟩

end QSK.Quantum
end

section -- Quantum.Diffuse
/-! The reference law diffused for a time `θ`, as a family of Parisi functionals with `γ = 0`. -/

namespace QSK.Quantum

noncomputable section

open MeasureTheory Real Many Parisi Chain Filter Topology Set QSK.Path

variable {θ c h σ : ℝ} {φ ψ : ℝ → ℝ} (R : Ref)

theorem heat_neg (c : ℝ) (e : ∀ x, φ (-x) = c * φ x) (y : ℝ) : heat θ φ (-y) = c * heat θ φ y := by
  simp only [heat, ← integral_neg_add, e, integral_const_mul]

theorem heat_even (e : ∀ x, φ (-x) = φ x) (y : ℝ) : heat θ φ (-y) = heat θ φ y := (heat_neg 1 (by simpa) y).trans (one_mul _)

theorem heat_odd (e : ∀ x, φ (-x) = -φ x) (y : ℝ) : heat θ φ (-y) = -heat θ φ y := (heat_neg (-1) (by simpa) y).trans (neg_one_mul _)

theorem heat_nonneg_of_odd (t : Tame φ) (e : ∀ x, φ (-x) = -φ x) (l : ∀ x ≥ 0, 0 ≤ φ x) (hh : 0 ≤ h) : 0 ≤ heat θ φ h := …  -- left out, as it's proved elsewhere

theorem heat_dual (θ : ℝ) (t : Tame φ) (t' : Tame ψ) : Integrable (fun x => heat θ (fun x => R.p x * ψ x) x * φ x) ∧
    ∫ x, heat θ (fun x => R.p x * ψ x) x * φ x = ∫ x, ψ x * heat θ φ x ∂ R.law := by
  have b : Tame fun x : ℝ × ℝ => ψ x.2 * φ (x.2 + √θ * -x.1) := by tame
  obtain ⟨C, hC⟩ := b.bound₂
  --> C : ℝ
  --> hC : ∀ (x y : ℝ), |ψ (x, y).2 * φ ((x, y).2 + √θ * -(x, y).1)| ≤ rexp (C * ‖x‖) * rexp (C * (1 + ‖y‖))
  have i : Integrable (fun x : ℝ × ℝ => ψ x.2 * φ (x.2 + √θ * -x.1) * R.p x.2) (gauss.prod volume) :=
    .mono' ((Tame.integrable (f := fun z => exp (C * ‖z‖)) (by tame)).mul_prod
      (R.integrable_mul_p (f := fun x => exp (C * (1 + ‖x‖))) (by tame))) (b.1.mul R.continuous_p.snd'.measurable).aestronglyMeasurable
      (.of_forall fun x => (norm_mul_le_of_le (hC ..) (abs_of_pos (R.p_pos _)).le).trans (mul_assoc ..).le)
  have j := ((MeasurePreserving.id gauss).skew_product (g := fun z x => x + √θ * z) (by fun_prop)
    (.of_forall fun _ => map_add_right_eq_self volume _)).integrable_comp_of_integrable i
  --> j : Integrable ((fun x => ψ x.2 * φ (x.2 + √θ * -x.1) * R.p x.2) ∘ fun p => (id p.1, p.2 + √θ * p.1)) (gauss.prod volume)
  have e := (integral_integral_swap (f := fun z x => ψ (x + √θ * z) * φ (x + √θ * z + √θ * -z) * R.p (x + √θ * z)) j).symm.trans ((icongr fun z =>
    integral_add_right_eq_self (fun x => ψ x * φ (x + √θ * -z) * R.p x) (√θ * z)).trans (integral_integral_swap i))
  --> e : ∫ (y : ℝ), ∫ (x : ℝ), ψ (y + √θ * x) * φ (y + √θ * x + √θ * -x) * R.p (y + √θ * x) ∂gauss = ∫ (y : ℝ), ∫ (x : ℝ), ψ y * φ (y + √θ * -x) * R.p y ∂gauss ∂volume
  simpa [R.integral_law, heat, mul_comm _ (R.p _), ← mul_assoc, integral_mul_const, integral_const_mul,
    fun y => (integral_gauss_neg fun z => φ (y + √θ * z)).symm] using And.intro j.integral_prod_right e

theorem bdd_p : Bdd R.p := ⟨R.continuous_p.measurable, R.p 0, fun _ => (abs_of_pos (R.p_pos _)).trans_le (R.p_le_p (by simp))⟩

theorem exists_score : ∃ ψ, Tame ψ ∧ deriv R.p = fun x => R.p x * ψ x :=
  ⟨_, (((Tame.const _).mul (R.alg_wx.bdd _).tame).sub .id).div_const _, funext fun x => (R.hasDerivAt_p x).deriv⟩

theorem tame_deriv_p : Tame (deriv R.p) := (exists_score R).elim fun _ h => h.2 ▸ (bdd_p R).tame.mul h.1

theorem deriv_p (x : ℝ) : HasDerivAt R.p (deriv R.p x) x := (R.hasDerivAt_p x).differentiableAt.hasDerivAt

theorem integral_half (θ : ℝ) (t : Tame φ) : ∫ h in Ioi 0, 2 * heat θ R.p h * φ h = ∫ x, heat θ (φ |·|) x ∂ R.law := by
  have := (heat_dual R θ (t.comp Lin.id.abs) (.const 1)).2
  --> this : ∫ (x : ℝ), heat θ (fun x => R.p x * 1) x * φ |x| = ∫ (x : ℝ), 1 * heat θ (fun x => φ |x|) x ∂ R.law
  simp only [mul_one, one_mul] at this
  --> this : ∫ (x : ℝ), heat θ (fun x => R.p x) x * φ |x| = ∫ (x : ℝ), heat θ (fun x => φ |x|) x ∂ R.law
  simp only [← this, mul_assoc, integral_const_mul, ← integral_comp_abs, even_abs (heat_even R.p_even)]

def heatLaw (θ : ℝ) : Law 0 where
  p h := 2 * heat θ R.p h
  u h := -(2 * heat θ (deriv R.p) h)
  ν := 0
  p_nonneg _ := mul_nonneg zero_le_two (integral_nonneg fun _ => (R.p_pos _).le)
  deriv h := ((hasDerivAt_heat (deriv_p R) (bdd_p R).tame (tame_deriv_p R) h).const_mul 2).congr_deriv (neg_neg _).symm
  l1_mul _ t := ⟨by simpa only [mul_one, mul_assoc] using ((heat_dual R θ t (.const 1)).1.const_mul 2).restrict⟩
  l1_u := (exists_score R).elim fun _ h => .neg ⟨by simpa only [mul_one, h.2] using ((heat_dual R θ (.const 1) h.1).1.const_mul 2).restrict⟩
  total := by simpa [heat_const] using integral_half R θ (.const 1)
  finite := inferInstance
  marginal := by simp

theorem heatLaw_E (θ : ℝ) (t : Tame φ) (e : ∀ x, φ (-x) = φ x) : (heatLaw R θ).E φ = ∫ x, heat θ φ x ∂ R.law :=
  (integral_half R θ t).trans (by simp only [even_abs e])

theorem heatLaw_B : (heatLaw R θ).B φ ψ = 0 := integral_zero_measure _

theorem heatLaw_score (l : ∀ x ≥ 0, 0 ≤ c * deriv R.p x + σ * (x * R.p x)) (θ0 : 0 ≤ θ) (hh : 0 ≤ h) :
    (c + σ * θ) * (heatLaw R θ).u h ≤ σ * h * (heatLaw R θ).p h := by
  have t := (bdd_p R).tame
  --> t : Tame R.p
  have t' := tame_deriv_p R
  --> t' : Tame (deriv R.p)
  have := heat_nonneg_of_odd (θ := θ) (by tame) (fun x => by
    --> x : ℝ  ⊢ c * deriv R.p (-x) + σ * (-x * R.p (-x)) = -(c * deriv R.p x + σ * (x * R.p x))
    rw [deriv_reflect 1 (deriv_p R) (by simp [R.p_even]), R.p_even]; ring) l hh
  --> this : 0 ≤ heat θ (fun x => c * deriv R.p x + σ * (x * R.p x)) h
  simp only [heat, heatLaw, add_mul, mul_assoc] at this ⊢
  --> this : 0 ≤ ∫ (z : ℝ), c * deriv R.p (h + √θ * z) + σ * (h * R.p (h + √θ * z) + √θ * (z * R.p (h + √θ * z))) ∂gauss
  --> ⊢ c * -(2 * ∫ (z : ℝ), deriv R.p (h + √θ * z) ∂gauss) + σ * (θ * -(2 * ∫ (z : ℝ), deriv R.p (h + √θ * z) ∂gauss)) ≤ σ * (h * (2 * ∫ (z : ℝ), R.p (h + √θ * z) ∂gauss))
  isplit at this
  --> this : 0 ≤ c * ∫ (a : ℝ), deriv R.p (h + √θ * a) ∂gauss + σ * (h * ∫ (a : ℝ), R.p (h + √θ * a) ∂gauss + √θ * ∫ (a : ℝ), a * R.p (h + √θ * a) ∂gauss)
  rw [icongr fun z => mul_comm z _, stein_affine (deriv_p R) t t', ← mul_assoc, mul_self_sqrt θ0] at this
  --> this : 0 ≤ … + σ * (… + θ * ∫ (z : ℝ), deriv R.p (h + √θ * z) ∂gauss)
  linear_combination 2 * this

theorem deriv_heatLaw {S : Set ℝ} {q : ℝ → ℝ} {d s : ℝ} {φ φ₁ φ₂ φ'} (hS : Convex ℝ S) (b : BC q) (M : MapsTo q S (Ici 0))
    (dq : ∀ s ∈ S, HasDerivWithinAt q d S s) (hs : s ∈ S) (C : Curve S φ φ₁ φ₂ φ') :
    HasDerivWithinAt (fun s => (heatLaw R (q s)).E (φ s)) ((heatLaw R (q s)).E fun h => φ' s h + d * (φ₂ s h / 2)) S s := by
  have t₂ := C.bc₂.tame
  --> t₂ : Tame fun x => φ₂ x.1 x.2
  have D : Dots S φ fun s h => φ' s |h| :=
    ⟨fun s hs h => by simpa only [even_abs (C.even _)] using C.d' s hs |h|, C.lin.tame, (C.bc'.comp (continuous_id.prodMap continuous_abs)).tame⟩
  have k (φ : ℝ → ℝ → ℝ) (t : Tame fun x : ℝ × ℝ => φ x.1 x.2) : Tame fun x : ℝ × ℝ => heat (q x.1) (φ x.1) x.2 :=
    .integral (t.comp (.prodMk (.fst (.fst .id)) (.add (.snd (.fst .id)) (.bdd_mul (b.sqrt.bdd.comp measurable_fst.fst) (.snd .id)))))
  have t := (Tame.const d).mul (t₂.div_const 2)
  --> t : Tame fun x => d * (φ₂ x.1 x.2 / 2)
  refine ((Dots.integral ⟨D.heats hS b.1 M dq C.d₁ C.d₂ C.bc₁.tame t₂ C.bc₂.1, k _ D.2, k (fun s h => φ' s |h| + d * (φ₂ s h / 2)) (D.3.add t)⟩
    (fun _ => R.integrable_law) hS hs).congr_of_mem (fun s _ => heatLaw_E R _ (tame_slice D.2 s) (C.even s)) hs).congr_deriv
    (.symm ((integral_half R _ ?_).trans ?_))
  --> ⊢ Tame fun h => φ' s h + d * (φ₂ s h / 2)
  · exact (C.bc'.tame.add t).comp ((Lin.const s).prodMk .id)
  --> ⊢ ∫ (x : ℝ), heat (q s) (fun x => φ' s |x| + d * (φ₂ s |x| / 2)) x ∂ R.law = ∫ (y : ℝ), heat (q s) ((fun s h => φ' s |h| + d * (φ₂ s h / 2)) s) y ∂ R.law
  · simp only [even_abs (f := φ₂ s) (by simpa using deriv_reflect _ (C.d₂ s) (deriv_reflect 1 (C.d₁ s) (by simp [C.even])))]

def diffuse (c1 : c < 1) : Family where
  I := Ici 0
  Γ := 0
  lo _ := 0
  c _ := c
  P θ := (heatLaw R θ).E
  law θ _ := heatLaw R θ
  lo_nonneg _ _ := le_rfl
  concave := concaveOn_const c (convex_Ici 0)
  c_lt _ _ := c1
  piece _ h _ h' := ⟨0, ⟨le_rfl, le_rfl⟩, _, ⟨convex_Ici 0, by simp, fun hS b M dq C _ s hs =>
    ⟨by simpa [mul_div] using deriv_heatLaw R hS b M dq hs C, fun C _ => by simpa [heatLaw_B] using deriv_heatLaw R hS b M dq hs C⟩⟩,
    eventually_of_mem (Icc_mem_nhdsGE one_pos) fun _ => (convex_Ici (𝕜 := ℝ) 0).add_smul_sub_mem h h'⟩

end

end QSK.Quantum
end

section -- Quantum.Interp
/-! If the magnetisation is close to the reference, then `E χ²` is close to 1. -/

namespace QSK.Quantum

open MeasureTheory Real Many Parisi Chain Set QSK.Path Boson

variable {N : ℕ} [NeZero N] {a θ s x B M : ℝ} {f f' g d F : ℝ → ℝ} {R : Ref}

/-- Crude bounds on the reference solution at time `q`. -/
structure Shape (R : Ref) : Prop where
  zero : R.p 0 ≤ 0.6
  score : ∀ x ≥ 0, -deriv R.p x ∈ Icc (1.792 * x * R.p x) (2.92 * x * R.p x)
  m : ∀ x, |R.E' x| ≤ 2
  u : ∀ x, |x * R.u R.q x| ≤ 0.353
  top : 1.67799 ≤ R.u R.q 0
  v : ∀ x, |R.v R.q x| ≤ 2.61

/-- Uses the linearity of an integral over the reference law. -/
scoped macro "lsplit" loc:(Lean.Parser.Tactic.location)? : tactic => `(tactic|
  simp (disch := (refine Ref.integrable_law _ ?_; fun_prop)) only [integral_add, integral_sub, integral_const_mul, integral_div,
    integral_const, probReal_univ, one_smul] $(loc)?)

theorem heat_sub_self (d : ∀ x, HasDerivAt f (f' x) x) (d' : ∀ x, HasDerivAt f' (g x) x) (θ0 : 0 ≤ θ) (y : ℝ)
    (hf : Tame f := by fun_prop) (hf' : Tame f' := by fun_prop) (hg : Tame g := by fun_prop) : ∃ r, heat θ f y - f y = θ / 2 * heat r g y := by
  obtain rfl | h := θ0.eq_or_lt
  --> θ0 : 0 ≤ 0  ⊢ ∃ r, heat 0 f y - f y = 0 / 2 * heat r g y
  · simp [heat_zero]
  --> h : 0 < θ
  · exact (heat_mvt (ι := Unit) (.const y) d d' hf hf' hg le_rfl h).imp fun _ h => by simpa [heat_zero] using h.2

theorem sqrt_mul_heat_sub (hf : Hump M f) (d : ∀ x, HasDerivAt f (f' x) x) (t : Tame f') (x y : ℝ) :
    √θ * |heat θ f x - heat θ f y| ≤ M / 2 * |x - y| := by
  have tf := hf.bdd.tame
  --> tf : Tame f
  have := (hf.2 0).trans (hf.3 0)
  --> this : 0 ≤ M
  obtain ⟨ξ, -, e⟩ := mvt (hasDerivAt_heat (θ := θ) d tf t) y x
  --> ξ : ℝ;  e : heat θ f x - heat θ f y = (x - y) * heat θ f' ξ
  have := abs_integral_le (μ := gauss) (f := fun z => (f (ξ + √θ * z) - M / 2) * z) (g := (M / 2 * |·|))
    (fun z => norm_mul_le_of_le (α := ℝ) (abs_le.2 ⟨by linarith [hf.2 (ξ + √θ * z)], by linarith [hf.3 (ξ + √θ * z)]⟩) le_rfl) (by tame)
  --> this : |∫ (x : ℝ), (f (ξ + √θ * x) - M / 2) * x ∂gauss| ≤ ∫ (x : ℝ), M / 2 * |x| ∂gauss
  simp only [sub_mul] at this
  --> this : |∫ (x : ℝ), f (ξ + √θ * x) * x - M / 2 * x ∂gauss| ≤ ∫ (x : ℝ), M / 2 * |x| ∂gauss
  grw [integral_sub (by tame) (by tame), integral_mul_id, sub_zero, stein_affine d tf t, integral_const_mul, integral_gauss_abs_le,
    abs_mul, abs_of_nonneg (sqrt_nonneg θ)] at this
  --> this : √θ * |∫ (z : ℝ), f' (ξ + √θ * z) ∂gauss| ≤ M / 2 * 1
  rw [e, abs_mul, Quantum.heat]
  --> ⊢ √θ * (|x - y| * |∫ (z : ℝ), f' (ξ + √θ * z) ∂gauss|) ≤ M / 2 * |x - y|
  linear_combination |x - y| * this

theorem ref_m_neg (R : Ref) (x : ℝ) : R.m R.q (-x) = -1 * R.m R.q x := deriv_reflect 1 (R.dm _) (by simp [R.Φ_even]) x

theorem ref_u_neg (R : Ref) (x : ℝ) : R.u R.q (-x) = R.u R.q x := by simpa using deriv_reflect _ (R.du _) (ref_m_neg R) x

theorem exists_smooth_abs (d : ∀ x, HasDerivAt f (f' x) x) (b : Bdd f) : ∃ r r' : ℝ → ℝ, Bdd r ∧ Bdd r' ∧
    (∀ x, HasDerivAt r (r' x * f' x) x) ∧ ∀ x, |r' x| ≤ 1 ∧ |f x| ≤ r x ∧ r x ≤ r' x * f x + 1.52587890625e-17 :=
  have b := (Bdd.const 6.5536e16).mul b
  ⟨_, _, (Bdd.const 1.52587890625e-17).mul (b.cont continuous_rho), b.cont continuous_ss,
    fun x => (((hasDerivAt_rho _).comp x ((d x).const_mul _)).const_mul _).congr_deriv (by ring),
    fun x => ⟨abs_ss_le _, by grw [← abs_le_rho]; norm_num [← mul_assoc], by linarith [mul_ss (6.5536e16 * f x), (yy_mem (6.5536e16 * f x)).2]⟩⟩

namespace Shape

variable (S : Shape R)
include S

theorem hump : Hump 0.6 R.p := ⟨fun _ _ => R.p_le_p, fun _ => (R.p_pos _).le, fun _ => (R.p_le_p (by simp)).trans S.zero⟩

theorem stein (d : ∀ x, HasDerivAt f (f' x) x) (b : Bdd f) (t : Tame f') (tF : Tame F) (e : ∀ x, F (-x) = F x)
    (h : ∀ x > 0, ∀ s ≥ 0, |s * R.u R.q x| ≤ 1.031 → F x ≤ f' x - s * f x) (h0 : -f 0 ≤ B) (B0 : 0 ≤ B) : ∫ x, F x ∂ R.law ≤ 1.2 * B := by
  obtain ⟨P, hP⟩ : ∃ P, P = heatLaw R 0 := ⟨_, rfl⟩
  have l : P.E F ≤ P.E f' - ∫ x in Ioi 0, P.u x * f x := by
    imerge
    --> ⊢ ∫ (h : ℝ) in Ioi 0, P.p h * F h ≤ ∫ (a : ℝ) in Ioi 0, P.p a * f' a - P.u a * f a
    refine hmono fun x x0 => ?_
    --> x : ℝ;  x0 : x > 0  ⊢ P.p x * F x ≤ P.p x * f' x - P.u x * f x
    have p0 := R.p_pos x
    --> p0 : 0 < R.p x
    obtain ⟨s, hs⟩ : ∃ s, s * R.p x = -deriv R.p x := ⟨_, div_mul_cancel₀ _ p0.ne'⟩
    obtain ⟨s0, s1⟩ := S.score x x0.le
    --> s0 : 1.792 * x * R.p x ≤ -deriv R.p x;  s1 : -deriv R.p x ≤ 2.92 * x * R.p x
    rw [← hs, mul_le_mul_iff_left₀ p0] at s0 s1
    --> s0 : 1.792 * x ≤ s;  s1 : s ≤ 2.92 * x
    replace s0 : 0 ≤ s := by linarith
    simp only [hP, heatLaw, heat_zero]
    --> ⊢ 2 * R.p x * F x ≤ 2 * R.p x * f' x - -(2 * deriv R.p x) * f x
    linear_combination 2 * R.p x * h x x0 s s0 (by
      --> ⊢ |s * R.u R.q x| ≤ 1.031
      grw [abs_mul, abs_of_nonneg s0, s1, mul_assoc, ← congrArg (· * _) (abs_of_pos x0), ← abs_mul, S.u]; norm_num) - 2 * f x * hs
  have p0 := P.p_nonneg 0
  --> p0 : 0 ≤ P.p 0
  have p1 : P.p 0 ≤ 2 * 0.6 := by grw [← S.zero, ← heat_zero R.p, hP]; /-> ⊢ (heatLaw R 0).p 0 ≤ 2 * heat 0 R.p 0 -/ rfl
  have : P.E F = ∫ x, F x ∂ R.law := by rw [hP, heatLaw_E R 0 tF e, heat_zero]
  linear_combination l + P.stein d b t + P.p 0 * h0 + B * p1 - this

theorem mag_near {b c η} {D : ZMod N → ℝ} (G : Good R c b η a D) : ∫ x, (mag a D x - R.m R.q x) ^ 2 ∂ R.law ≤ 9.8e-39 := by
  have ha := G.ferro.1
  --> ha : 0 < a
  have bm := bdd_mag ha D
  --> bm : Bdd fun h => mag a D h
  have bχ := (hump_susc G.ferro le_rfl).bdd
  --> bχ : Bdd (susc a D)
  have bE : Bdd fun x => pressure a D x - R.Φ R.q x := ⟨((lin_pressure ha D).sub R.lin_E).1, _, G.near⟩
  have d x := (hasDerivAt_mag ha D x).fun_sub (R.du R.q x)
  --> d : ∀ (x : ℝ), HasDerivAt (fun i => mag a D i - R.m R.q i) (susc a D x - R.u R.q x) x
  obtain ⟨r, r', br, br', dr, hr⟩ := exists_smooth_abs d (by tame)
  --> r r' : ℝ → ℝ;  br : Bdd r;  br' : Bdd r'
  --> dr : ∀ (x : ℝ), HasDerivAt r (r' x * (susc a D x - R.u R.q x)) x
  --> hr : ∀ (x : ℝ), |r' x| ≤ 1 ∧ |mag a D x - R.m R.q x| ≤ r x ∧ r x ≤ r' x * (mag a D x - R.m R.q x) + 152587890625e-28
  have := bm.tame
  --> this : Tame fun h => mag a D h
  have := bχ.tame
  --> this : Tame (susc a D)
  have := br'.tame
  --> this : Tame r'
  have := (lin_pressure ha D).tame
  --> this : Tame fun h => pressure a D h
  have := S.stein (B := 3.552713678800500929355621337890625e-40) (F := fun x => (mag a D x - R.m R.q x) ^ 2 - 2e-23 * |susc a D x - R.u R.q x|)
    (fun x => (((hasDerivAt_pressure ha D x).fun_sub (R.dm R.q x)).fun_mul (d x)).fun_sub ((dr x).const_mul 1e-23))
    (.sub (bE.mul (by tame)) (by tame)) (by tame) (by tame) (fun x => by simp only [ref_u_neg, ref_m_neg, mag_neg, susc_neg]; /-> x : ℝ  ⊢ (-mag a D x - -1 * R.m R.q x) ^ 2 - 2e-23 * |susc a D x - R.u R.q x| = (mag a D x - R.m R.q x) ^ 2 - 2e-23 * |susc a D x - R.u R.q x| -/ ring)
    (fun x _ s s0 _ => ?_) ?_ (by norm_num)
  --> this : ∫ (x : ℝ), (mag a D x - R.m R.q x) ^ 2 - 2e-23 * |susc a D x - R.u R.q x| ∂ R.law ≤ 1.2 * 3552713678800500929355621337890625e-73
  · lsplit at this
    --> this : ∫ (a_1 : ℝ), (mag a D a_1 - R.m R.q a_1) ^ 2 ∂ R.law - 2e-23 * ∫ (a_1 : ℝ), |susc a D a_1 - R.u R.q a_1| ∂ R.law ≤ …
    linarith [G.susc_near]
  --> x : ℝ;  x✝¹ : x > 0;  s : ℝ;  s0 : s ≥ 0;  x✝ : |s * R.u R.q x| ≤ 1.031
  --> ⊢ (mag a D x - R.m R.q x) ^ 2 - 2e-23 * |susc a D x - R.u R.q x| ≤ (mag a D x - R.m R.q x) * (mag a D x - R.m R.q x) + (pressure a D x - R.Φ R.q x) * (susc a D x - R.u R.q x) - 1e-23 * (r' x * (susc a D x - R.u R.q x)) - s * ((pressure a D x - R.Φ R.q x) * (mag a D x - R.m R.q x) - 1e-23 * r x)
  · have l := le_refl |susc a D x - R.u R.q x|
    --> l : |susc a D x - R.u R.q x| ≤ |susc a D x - R.u R.q x|
    linear_combination neg_le_of_abs_le (norm_mul_le_of_le (α := ℝ) (G.tight x) l) + 1e-23 * le_of_abs_le (norm_mul_le_of_le (α := ℝ) (hr x).1 l) +
      s * le_of_abs_le (norm_mul_le_of_le (α := ℝ) (G.tight x) (hr x).2.1)
  --> ⊢ -((pressure a D 0 - R.Φ R.q 0) * (mag a D 0 - R.m R.q 0) - 1e-23 * r 0) ≤ 3552713678800500929355621337890625e-73
  · have m0 : mag a D 0 - R.m R.q 0 = 0 := by linarith [neg_zero (G := ℝ) ▸ ref_m_neg R 0, neg_zero (G := ℝ) ▸ mag_neg a D 0]
    grw [(hr 0).2.2, m0]
    --> ⊢ -((pressure a D 0 - R.Φ R.q 0) * 0 - 1e-23 * (r' 0 * 0 + 152587890625e-28)) ≤ …
    norm_num

theorem displace (hf : Hump (1.67803 ^ 2) f) (l : ∀ x y, √θ * |f x - f y| ≤ 2.83 * |x - y|) (θ1 : √θ ≤ 5.9814453125e-8) (bd : Bdd d)
    (hd : ∫ x, d x ^ 2 ∂ R.law ≤ 1.42108547152020037174224853515625e-32) : √θ * |∫ x, f (x + d x) ∂ R.law - ∫ x, f x ∂ R.law| ≤ 1.847743988037109375e-19 := by
  have md := bd.1
  --> md : Measurable d
  obtain ⟨Y, mY, hY⟩ : ∃ Y, Measurable Y ∧ ∀ x, |Y x - x| ≤ 3.0517578125e-13 ∧ |x + d x - Y x| ≤ 8.192e11 * d x ^ 2 :=
    ⟨fun x => x + max (-3.0517578125e-13) (min 3.0517578125e-13 (d x)), by fun_prop, fun x => by
      --> x : ℝ
      --> ⊢ |(fun x => x + max (-30517578125e-23) (min 30517578125e-23 (d x))) x - x| ≤ 30517578125e-23 ∧ |x + d x - (fun x => x + max (-30517578125e-23) (min 30517578125e-23 (d x))) x| ≤ 8192e8 * d x ^ 2
      simp only [abs_le, max_def, min_def]
      split_ifs <;> and_intros <;> linarith [sq_nonneg (d x), sq_nonneg (d x - 6.103515625e-13), sq_nonneg (d x + 6.103515625e-13)]⟩
  have h1 := hf.abs_integral_comp_sub S.hump (integrable_of_integral_eq_one R.integral_p) mY (hY · |>.1)
  --> h1 : |(∫ (x : ℝ), f (Y x) * R.p x) - ∫ (x : ℝ), f x * R.p x| ≤ 2 * (30517578125e-23 * 1.67803 ^ 2) * 0.6
  have h2 := abs_integral_le (f := fun x => √θ * (f (x + d x) - f (Y x))) (g := fun x => 2.83 * (8.192e11 * d x ^ 2))
    (fun x => by grw [abs_mul, abs_of_nonneg (sqrt_nonneg θ), l, (hY x).2]) (R.integrable_law (by tame))
  --> h2 : |∫ (x : ℝ), √θ * (f (x + d x) - f (Y x)) ∂ R.law| ≤ ∫ (x : ℝ), 2.83 * (8192e8 * d x ^ 2) ∂ R.law
  simp only [integral_const_mul] at h2
  --> h2 : |√θ * ∫ (a : ℝ), f (a + d a) - f (Y a) ∂ R.law| ≤ 2.83 * (8192e8 * ∫ (a : ℝ), d a ^ 2 ∂ R.law)
  rw [abs_mul, abs_of_nonneg (sqrt_nonneg θ), integral_sub (R.integrable_law (hf.bdd.comp (measurable_id'.fun_add md)).tame)
    (R.integrable_law (hf.bdd.comp mY).tame)] at h2
  --> h2 : √θ * |∫ (a : ℝ), f (a + d a) ∂ R.law - ∫ (a : ℝ), f (Y a) ∂ R.law| ≤ …
  rw [← R.integral_law, ← R.integral_law] at h1
  --> h1 : |∫ (x : ℝ), f (Y x) ∂ R.law - ∫ (x : ℝ), f x ∂ R.law| ≤ 2 * (30517578125e-23 * 1.67803 ^ 2) * 0.6
  grw [abs_sub_le _ (∫ x, f (Y x) ∂ R.law), mul_add, h1, h2, hd, θ1]
  --> ⊢ 2.83 * (8192e8 * 142108547152020037174224853515625e-64) + 59814453125e-18 * (2 * (30517578125e-23 * 1.67803 ^ 2) * 0.6) ≤ 1847743988037109375e-37
  norm_num

variable (K : Site a N) (θ0 : 0 ≤ θ) (θ1 : θ ≤ 3.5762786865234375e-15) (hz : K.z 0 ≤ 1.67803) (he : ∫ x, |R.m R.q x - heat θ K.m x| ∂ R.law ≤ 2.384185791015625e-16)
include he

theorem le_integral_sq : 1 - 2.384185791015625e-15 ≤ ∫ x, heat θ K.z x ^ 2 ∂ R.law := by
  have bv := (R.alg_u.dX R.dv).bdd R.q
  --> bv : Bdd (R.v R.q)
  have := S.stein (F := fun x => (R.u R.q x ^ 2 - heat θ K.z x ^ 2) / 2 - 3.641 * |R.m R.q x - heat θ K.m x|)
    (fun x => (R.dv R.q x).fun_mul ((R.du R.q x).fun_sub (hasDerivAt_heat (θ := θ) K.deriv_m (by tame) (by tame) x)))
    (by tame) (by tame) (by tame) (fun x => by simp [ref_u_neg, ref_m_neg, heat_odd K.m_neg, heat_even K.z_neg, neg_add_eq_sub, abs_sub_comm])
    (fun x _ s _ hs => ?_) (by simp [CharZero.eq_neg_self_iff.1 (neg_zero (G := ℝ) ▸ heat_odd (θ := θ) K.m_neg 0 :),
      show R.m R.q 0 = 0 by linarith [neg_zero (G := ℝ) ▸ ref_m_neg R 0]]) le_rfl
  --> this : ∫ (x : ℝ), (R.u R.q x ^ 2 - heat θ K.z x ^ 2) / 2 - 3.641 * |R.m R.q x - heat θ K.m x| ∂ R.law ≤ 1.2 * 0
  · lsplit at this
    --> this : (∫ (a : ℝ), R.u R.q a ^ 2 ∂ R.law - ∫ (a_1 : ℝ), heat θ K.z a_1 ^ 2 ∂ R.law) / 2 - 3.641 * ∫ (a_1 : ℝ), |R.m R.q a_1 - heat θ K.m a_1| ∂ R.law ≤ 1.2 * 0
    linarith [neg_le_of_abs_le (integral_u_sq R)]
  --> x : ℝ;  x✝¹ : x > 0;  s : ℝ;  x✝ : s ≥ 0;  hs : |s * R.u R.q x| ≤ 1.031
  --> ⊢ (R.u R.q x ^ 2 - heat θ K.z x ^ 2) / 2 - 3.641 * |R.m R.q x - heat θ K.m x| ≤ R.v R.q x * (R.m R.q x - heat θ K.m x) + R.u R.q x * (R.u R.q x - heat θ K.z x) - s * (R.u R.q x * (R.m R.q x - heat θ K.m x))
  · linear_combination sq_nonneg (R.u R.q x - heat θ K.z x) / 2 +
      neg_le_of_abs_le (norm_mul_le_of_le (α := ℝ) (norm_sub_le_of_le (S.v x) hs) (le_refl |R.m R.q x - heat θ K.m x|))

include θ0 θ1 hz

theorem integral_sq_le : ∫ x, K.z x ^ 2 ∂ R.law ≤ 1 + 5.078125e-13 := by
  have bv := (R.alg_u.dX R.dv).bdd R.q
  --> bv : Bdd (R.v R.q)
  have hf x : heat θ K.f x - K.f x ∈ Icc 0 (3.5762786865234375e-15 / 2 * 1.67803) := by
    obtain ⟨r, e⟩ := heat_sub_self K.deriv_f K.deriv_m θ0 x
    --> r : ℝ;  e : heat θ K.f x - K.f x = θ / 2 * heat r K.z x
    have : 0 ≤ heat r K.z x := integral_nonneg fun _ => (K.z_pos _).le
    exact e ▸ ⟨by positivity, by grw [θ1, le_of_abs_le (abs_heat_le (fun x => (abs_of_pos (K.z_pos x)).trans_le (K.z_le_zero x)) x), hz]⟩
  have bf : Bdd fun x => heat θ K.f x - K.f x := ⟨Tame.meas (by tame), _, fun x => (abs_of_nonneg (hf x).1).trans_le (hf x).2⟩
  have : Bdd (K.m ·) := by tame
  have : Bdd (K.z ·) := by tame
  have : Bdd (K.χ' ·) := by tame
  have : Bdd (K.y' ·) := by tame
  have d1 x := (K.deriv_m x).fun_sub (R.du R.q x)
  --> d1 : ∀ (x : ℝ), HasDerivAt (fun i => K.m i - R.m R.q i) (K.z x - R.u R.q x) x
  have d2 x := (K.deriv_z x).fun_sub (R.dv R.q x)
  --> d2 : ∀ (x : ℝ), HasDerivAt (fun i => K.z i - R.u R.q i) (K.χ' x * K.y' x ^ 2 - R.v R.q x) x
  have dB x := ((d2 x).fun_pow 2).fun_sub ((d1 x).const_mul 10.44)
  --> dB : ∀ (x : ℝ), HasDerivAt (fun i => (K.z i - R.u R.q i) ^ 2 - 10.44 * (K.m i - R.m R.q i)) (↑2 * (K.z x - R.u R.q x) ^ (2 - 1) * (K.χ' x * K.y' x ^ 2 - R.v R.q x) - 10.44 * (K.z x - R.u R.q x)) x
  obtain ⟨r, r', br, br', dr, hr⟩ := exists_smooth_abs dB (by tame)
  --> r r' : ℝ → ℝ;  br : Bdd r;  br' : Bdd r'
  --> dr : ∀ (x : ℝ), HasDerivAt r (r' x * (↑2 * (K.z x - R.u R.q x) ^ (2 - 1) * (K.χ' x * K.y' x ^ 2 - R.v R.q x) - 10.44 * (K.z x - R.u R.q x))) x
  --> hr : ∀ (x : ℝ), |r' x| ≤ 1 ∧ |(K.z x - R.u R.q x) ^ 2 - 10.44 * (K.m x - R.m R.q x)| ≤ r x ∧ r x ≤ r' x * ((K.z x - R.u R.q x) ^ 2 - 10.44 * (K.m x - R.m R.q x)) + 152587890625e-28
  have := S.stein (B := 3.8046875e-13) (F := fun x => K.z x ^ 2 - R.u R.q x ^ 2 - 31.4 * |R.m R.q x - heat θ K.m x| - 3.0517578125e-17)
    (fun x => ((((R.dv R.q x).fun_mul (d1 x)).const_mul 2).fun_sub (((d2 x).fun_mul ((dB x).fun_add (dr x))).div_const 3.158)).fun_sub
      (((hasDerivAt_heat (θ := θ) K.deriv_f (by tame) (by tame) x).fun_sub (K.deriv_f x)).const_mul 17.722))
    (.sub (by tame) (.mul (.const _) bf)) (by tame) (by tame)
    (fun x => by simp [ref_u_neg, ref_m_neg, heat_odd K.m_neg, K.z_neg, neg_add_eq_sub, abs_sub_comm]) (fun x x0 s s0 hs => ?_) ?_ (by norm_num)
  --> this : ∫ (x : ℝ), K.z x ^ 2 - R.u R.q x ^ 2 - 31.4 * |R.m R.q x - heat θ K.m x| - 30517578125e-27 ∂ R.law ≤ 1.2 * 38046875e-20
  · lsplit at this
    --> this : ∫ (a_1 : ℝ), K.z a_1 ^ 2 ∂ R.law - ∫ (a : ℝ), R.u R.q a ^ 2 ∂ R.law - 31.4 * ∫ (a_1 : ℝ), |R.m R.q a_1 - heat θ K.m a_1| ∂ R.law - 30517578125e-27 ≤ 1.2 * 38046875e-20
    linear_combination this + le_of_abs_le (integral_u_sq R) + 31.4 * he
  --> x : ℝ;  x0 : x > 0;  s : ℝ;  s0 : s ≥ 0;  hs : |s * R.u R.q x| ≤ 1.031  ⊢ (long)
  · have z' x (x0 : 0 ≤ x) := mul_nonpos_of_nonpos_of_nonneg (K.χ'_nonpos x0) (sq_nonneg (K.y' x))
    --> z' : ∀ (x : ℝ), 0 ≤ x → K.χ' x * K.y' x ^ 2 ≤ 0  ⊢ (long)
    have v : 0 ≤ K.m x - heat θ K.m x := by
      obtain ⟨t, e⟩ := heat_sub_self K.deriv_m K.deriv_z θ0 x
      --> t : ℝ;  e : heat θ K.m x - K.m x = θ / 2 * heat t (fun x => K.χ' x * K.y' x ^ 2) x
      have := heat_nonneg_of_odd (θ := t) (by tame) (by simp [deriv_reflect 1 K.deriv_z (by simp [K.z_neg])]) (neg_nonneg.2 <| z' · ·) x0.le
      --> this : 0 ≤ heat t (fun x1 => -(K.χ' x1 * K.y' x1 ^ 2)) x
      rw [heat, integral_neg] at this
      --> this : 0 ≤ -∫ (a_1 : ℝ), K.χ' (x + √t * a_1) * K.y' (x + √t * a_1) ^ 2 ∂gauss
      rw [heat.eq_1 t] at e
      --> e : heat θ K.m x - K.m x = θ / 2 * ∫ (z : ℝ), K.χ' (x + √t * z) * K.y' (x + √t * z) ^ 2 ∂gauss
      linear_combination θ / 2 * this + e
    obtain ⟨r1, r2, r3⟩ := hr x
    --> r1 : |r' x| ≤ 1;  r2 : |(K.z x - R.u R.q x) ^ 2 - 10.44 * (K.m x - R.m R.q x)| ≤ r x
    --> r3 : r x ≤ r' x * ((K.z x - R.u R.q x) ^ 2 - 10.44 * (K.m x - R.m R.q x)) + 152587890625e-28
    --> ⊢ (long)
    have h1 := neg_le_of_abs_le (norm_mul_le_of_le (α := ℝ) (norm_sub_le_of_le (S.v x) hs)
      (norm_sub_le_of_le (abs_of_nonneg v).le (le_refl |R.m R.q x - heat θ K.m x|)))
    --> h1 : -((2.61 + 1.031) * (K.m x - heat θ K.m x + |R.m R.q x - heat θ K.m x|)) ≤ (R.v R.q x - s * R.u R.q x) * (K.m x - heat θ K.m x - (R.m R.q x - heat θ K.m x))
    --> ⊢ (long)
    have h2 := le_of_abs_le (norm_mul_le_of_le (α := ℝ) r1 (le_refl |R.m R.q x - heat θ K.m x|))
    --> h2 : r' x * (R.m R.q x - heat θ K.m x) ≤ 1 * |R.m R.q x - heat θ K.m x|  ⊢ (long)
    have σ0 := neg_le_iff_add_nonneg.1 (neg_le_of_abs_le r2)
    --> σ0 : 0 ≤ (K.z x - R.u R.q x) ^ 2 - 10.44 * (K.m x - R.m R.q x) + r x  ⊢ (long)
    have σ1 := neg_le_iff_add_nonneg.1 (neg_le_of_abs_le r1)
    --> σ1 : 0 ≤ r' x + 1  ⊢ (long)
    linear_combination 2 * h1 + 17.722 * s * (hf x).1 + (2 * (r' x + 1) * (K.z x - R.u R.q x) ^ 2 * (z' x x0.le + neg_le_of_abs_le (S.v x)) +
      ((K.z x - R.u R.q x) ^ 2 - 10.44 * (K.m x - R.m R.q x) + r x) * (z' x x0.le + neg_le_of_abs_le (S.v x) + le_of_abs_le hs + s * (K.z_pos x).le) +
      5.22 * (r3 + 10.44 * ((r' x + 1) * v + h2)) + 1.579 * le_of_abs_le r2 +
      21.52728 * le_abs_self (R.m R.q x - heat θ K.m x) + 0.140564 * abs_nonneg (R.m R.q x - heat θ K.m x)) / 3.158
  --> ⊢ -(2 * (R.u R.q 0 * (K.m 0 - R.m R.q 0)) - (K.z 0 - R.u R.q 0) * ((K.z 0 - R.u R.q 0) ^ 2 - 10.44 * (K.m 0 - R.m R.q 0) + r 0) / 3.158 - 17.722 * (heat θ K.f 0 - K.f 0)) ≤ 38046875e-20
  · have m0 : K.m 0 - R.m R.q 0 = 0 := by linarith [neg_zero (G := ℝ) ▸ ref_m_neg R 0, K.m_zero]
    obtain ⟨r1, r2, r3⟩ := hr 0
    --> r1 : |r' 0| ≤ 1;  r2 : |(K.z 0 - R.u R.q 0) ^ 2 - 10.44 * (K.m 0 - R.m R.q 0)| ≤ r 0
    --> r3 : r 0 ≤ r' 0 * ((K.z 0 - R.u R.q 0) ^ 2 - 10.44 * (K.m 0 - R.m R.q 0)) + 152587890625e-28
    simp only [m0, mul_zero, sub_zero] at r2 r3 ⊢
    --> r2 : |(K.z 0 - R.u R.q 0) ^ 2| ≤ r 0;  r3 : r 0 ≤ r' 0 * (K.z 0 - R.u R.q 0) ^ 2 + 152587890625e-28
    --> ⊢ -(0 - (K.z 0 - R.u R.q 0) * ((K.z 0 - R.u R.q 0) ^ 2 + r 0) / 3.158 - 17.722 * (heat θ K.f 0 - K.f 0)) ≤ 38046875e-20
    have : (K.z 0 - R.u R.q 0) * ((K.z 0 - R.u R.q 0) ^ 2 + r 0) ≤ 2.501e-13 := by
      obtain l | l := le_total (K.z 0 - R.u R.q 0) 0
      --> l : K.z 0 - R.u R.q 0 ≤ 0
      · exact (mul_nonpos_of_nonpos_of_nonneg l (by linarith only [neg_le_of_abs_le r2])).trans (by norm_num)
      --> l : 0 ≤ K.z 0 - R.u R.q 0
      · grw [r3, le_of_abs_le r1, pow_le_pow_left₀ l (sub_le_sub hz S.top), sub_le_sub hz S.top]
        --> ⊢ (1.67803 - 1.67799) * ((1.67803 - 1.67799) ^ 2 + (1 * (1.67803 - 1.67799) ^ 2 + 152587890625e-28)) ≤ 2501e-16
        norm_num
    linear_combination this / 3.158 + 17.722 * (hf 0).2

end Shape

end QSK.Quantum
end

section -- Quantum.Trap
/-! A region that a maximiser cannot leave. -/

namespace QSK.Quantum

noncomputable section

open MeasureTheory Real Many Parisi Chain Set QSK.Path

variable {N : ℕ} [NeZero N] {a c θ : ℝ} {D D₀ : ZMod N → ℝ} {d : ℝ → ℝ} (R : Ref)

def localF (a : ℝ) (D : ZMod N → ℝ) (θ : ℝ) : ℝ := ∫ x, heat θ (pressure a D) x ∂ R.law - mass a D * θ / 2 - dot a D D / 4

def wall (a : ℝ) (D₀ : ZMod N → ℝ) (p : (ZMod N → ℝ) × ℝ) : ℝ := (p.2 - 3.5762786865234375e-15) ⊔
  (∫ x, heat p.2 (susc a p.1 · ^ 2) x ∂ R.law - (1 + 2.13623046875e-10)) ⊔ (surplusSq a D₀ p.1 ⊔ surplusSq a p.1 D₀ - 5.82076609134674072265625e-23)

/-- What the local theorem needs about the reference bath. -/
structure Rigid (a : ℝ) (D₀ : ZMod N → ℝ) : Prop where
  ferro : Ferro a D₀
  cm : CM D₀
  c1 : mass a D₀ < 1
  near : ∀ x, |pressure a D₀ x - R.E x| ≤ 2.3283064365386962890625e-23
  susc_le : susc a D₀ 0 ≤ 1.67802
  susc_sq : ∫ x, susc a D₀ x ^ 2 ∂ R.law ≤ 1 + 1.52587890625e-12
  far : (mass a fun τ => min (D₀ τ) 5.9604644775390625e-16) ≤ 9.765625e-8
  docile : Docile ((diffuse R c1).state D₀ 0 ferro self_mem_Ici)

theorem continuous_wall (ha : 0 < a) (a1 : a ≤ 1) : Continuous fun p : Feasible N a c => wall R a D₀ p := by
  have := ((Joint.of_le (F := fun (p : Feasible N a c) x => susc a p.1.1 x ^ 2) (by fun_prop (disch := exact ha)) fun p =>
    (hump_susc ⟨ha, a1, cm_nonneg p.2.1⟩ (mass_mono ha.le fun τ => (corr_mem ⟨ha, a1, cm_nonneg p.2.1⟩ 0 τ).2)).sq.abs_le).heat
    continuous_subtype_val.snd).integral (continuous_const (y := 0)) (continuous_const (y := 1)) (R.integrable_law .id)
  --> this : Continuous fun p => ∫ (x : ℝ), heat (↑p).2 (fun x => susc a (↑p).1 x ^ 2) (0 + 1 * x) ∂ R.law
  simp only [zero_add, one_mul] at this
  --> this : Continuous fun p => ∫ (x : ℝ), heat (↑p).2 (fun x => susc a (↑p).1 x ^ 2) x ∂ R.law
  exact .max (.max (by fun_prop) (this.sub continuous_const)) (by unfold surplusSq surplus dot; /-> ⊢ Continuous fun p => max (a * ∑ τ, (fun τ => max (D₀ τ - (↑p).1 τ) 0) τ * (fun τ => max (D₀ τ - (↑p).1 τ) 0) τ) (a * ∑ τ, (fun τ => max ((↑p).1 τ - D₀ τ) 0) τ * (fun τ => max ((↑p).1 τ - D₀ τ) 0) τ) - 582076609134674072265625e-46 -/ fun_prop)

variable {R}

theorem state_eq {c1 : c < 1} (K : State (diffuse R c1) a N) (h : mass a K.D = c) :
    K.m = mag a K.D ∧ K.z = susc a K.D ∧ K.T = ∫ x, heat K.q (susc a K.D · ^ 2) x ∂ R.law ∧ K.F = localF R a K.D K.q := by
  replace h : K.c = _ := K.c_eq.trans h.symm
  --> h : K.c = mass a K.D
  have e : K.ϑ = 0 := sub_eq_zero.2 h
  rw [State.T, State.F, show K.law.E _ = _ from heatLaw_E R K.q (by tame) (by simp [K.χ_neg, K.z_neg]),
    show (diffuse R c1).P K.q K.f = _ from heatLaw_E R K.q K.tame_f K.f_neg]
  --> ⊢ K.m = mag a K.D ∧ K.z = susc a K.D ∧ ∫ (x : ℝ), heat K.q (fun h => K.χ h * K.z h) x ∂ R.law = … ∧ ∫ (x : ℝ), heat K.q K.f x ∂ R.law - K.c * K.q / 2 - dot a K.D K.D / 4 = localF R a K.D K.q
  simp [funext_iff, Site.m, Site.z, Site.χ, Site.y', K.y_of_zero e, K.f_of_zero e, e, h, localF, sq]

theorem Rigid.bounds (L : Rigid R a D₀) (hp : (D, θ) ∈ Feasible N a (mass a D₀)) (n₁ : surplusSq a D₀ D ≤ 5.82076609134674072265625e-23) :
    mass a (surplus D₀ D) ≤ 1.220703125e-7 ∧ susc a D 0 ≤ 1.67803 := by
  have ha := L.ferro.1
  --> ha : 0 < a
  have hF : Ferro a D := ⟨ha, L.ferro.2, cm_nonneg hp.1⟩
  have α : mass a (surplus D₀ D) ≤ 1.220703125e-7 := by
    refine (mass_mono (D' := fun τ => min (D₀ τ) 5.9604644775390625e-16 + 4.194304e14 * (surplus D₀ D τ * surplus D₀ D τ)) ha.le fun τ => ?_).trans ?_
    --> τ : ZMod N
    --> ⊢ surplus D₀ D τ ≤ min (D₀ τ) 59604644775390625e-32 + 4194304e8 * (surplus D₀ D τ * surplus D₀ D τ)
    · exact sub_le_iff_le_add.1 (le_min ((sub_le_self _ (mul_nonneg (by norm_num) (mul_self_nonneg _))).trans
        (max_le (sub_le_self _ (hF.3 τ)) (L.ferro.3 τ))) (by linear_combination 4.194304e14 * sq_nonneg (surplus D₀ D τ - 1.1920928955078125e-15)))
    --> ⊢ (mass a fun τ => min (D₀ τ) 59604644775390625e-32 + 4194304e8 * (surplus D₀ D τ * surplus D₀ D τ)) ≤ 1220703125e-16
    · grw [mass_add', mass_left, L.far, ← dot_eq_mass, ← surplusSq, n₁]
      --> ⊢ 9765625e-14 + 4194304e8 * 582076609134674072265625e-46 ≤ 1220703125e-16
      norm_num
  have hz : susc a D 0 ≤ 1.67803 := (inv_le_inv₀ (by norm_num) (hF.susc_pos 0)).1 <| by
    --> ⊢ 1.67803⁻¹ ≤ (susc a D 0)⁻¹
    linear_combination L.ferro.inv_susc_le hF (δ := surplus D D₀) (fun _ => le_max_right ..) (fun _ => sub_le_iff_le_add'.1 (le_max_left ..)) 0 +
      mass_surplus hp.2.1 + α + inv_anti₀ (L.ferro.susc_pos 0) L.susc_le
  exact ⟨α, hz⟩

theorem pressure_sub_le (hF : Ferro a D) (e : mass a D = mass a D₀) (hz : susc a D 0 ≤ 1.67803) (n : surplusSq a D D₀ ≤ 5.82076609134674072265625e-23) (x : ℝ) :
    pressure a D x ≤ pressure a D₀ x + 7.62939453125e-12 := by
  have h := pressure_ge hF.pos D D₀ x x
  --> h : pressure a D x + (x - x) * mag a D x + mass a (D₀ - D) * mag a D x ^ 2 / 2 + dot a (corr a D x) (D₀ - D) / 2 ≤ pressure a D₀ x
  have : 0 ≤ mass a fun τ => 3.814697265625e-12 * corr a D x τ + 8.51968e10 * (surplus D D₀ τ * surplus D D₀ τ) + 1.1 * (corr a D x τ * (D₀ - D) τ) := mass_nonneg hF.pos.le fun τ => by
    --> τ : ZMod N
    --> ⊢ 0 ≤ 3814697265625e-24 * corr a D x τ + 851968e5 * (surplus D D₀ τ * surplus D D₀ τ) + 1.1 * (corr a D x τ * (D₀ - D) τ)
    obtain ⟨G0, G1⟩ := corr_mem hF x τ
    --> G0 : 0 ≤ corr a D x τ;  G1 : corr a D x τ ≤ 1
    dsimp
    --> ⊢ 0 ≤ … + 1.1 * (corr a D x τ * (D₀ τ - D τ))
    linarith [mul_le_mul_of_nonneg_left G1 G0, mul_le_mul_of_nonneg_left (show _ ≤ surplus D D₀ τ from le_max_left ..) G0,
      sq_nonneg (surplus D D₀ τ - 6.7138671875e-12 * corr a D x τ), sq_nonneg (surplus D D₀ τ)]
  simp only [mass_add', mass_sub', mass_left, ← dot_eq_mass] at this
  --> this : 0 ≤ 3814697265625e-24 * mass a (corr a D x) + 851968e5 * dot a (surplus D D₀) (surplus D D₀) + 1.1 * dot a (corr a D x) (D₀ - D)
  rw [show mass a (D₀ - D) = 0 from (mass_sub' ..).trans (sub_eq_zero.2 e.symm)] at h
  --> h : … + 0 * mag a D x ^ 2 / 2 + dot a (corr a D x) (D₀ - D) / 2 ≤ pressure a D₀ x
  replace hz : mass a (corr a D x) ≤ _ := (hF.susc_le x).trans hz
  --> hz : mass a (corr a D x) ≤ 1.67803
  unfold surplusSq at n
  --> n : dot a (surplus D D₀) (surplus D D₀) ≤ 582076609134674072265625e-46
  linarith

theorem Rigid.close (L : Rigid R a D₀) (hp : (D, θ) ∈ Feasible N a (mass a D₀)) (hw : wall R a D₀ (D, θ) ≤ 0) (x : ℝ) :
    |heat θ (pressure a D) x - pressure a D₀ x| ≤ 1.52587890625e-11 := by
  have ha := L.ferro.1
  --> ha : 0 < a
  have hF : Ferro a D := ⟨ha, L.ferro.2, cm_nonneg hp.1⟩
  simp only [wall, sup_le_iff, sub_nonpos] at hw
  --> hw : (θ ≤ 35762786865234375e-31 ∧ ∫ (x : ℝ), heat θ (fun x => susc a D x ^ 2) x ∂ R.law ≤ 1 + 213623046875e-21) ∧ surplusSq a D₀ D ≤ 582076609134674072265625e-46 ∧ surplusSq a D D₀ ≤ 582076609134674072265625e-46
  have hz := (L.bounds hp hw.2.1).2
  --> hz : susc a D 0 ≤ 1.67803
  have χ := hump_susc hF hz
  --> χ : Hump 1.67803 (susc a D)
  have θ0 : 0 ≤ θ := hp.2.2
  obtain ⟨r, e⟩ := heat_sub_self (hasDerivAt_pressure ha D) (hasDerivAt_mag ha D) θ0 x (lin_pressure ha D).tame (bdd_mag ha D).tame χ.bdd.tame
  --> r : ℝ;  e : heat θ (pressure a D) x - pressure a D x = θ / 2 * heat r (susc a D) x
  grw [abs_sub_le _ (pressure a D x), e, abs_mul, (χ.heat r).abs_le, abs_of_nonneg (by positivity), hw.1.1,
    abs_sub_le_iff.2 ⟨sub_le_iff_le_add'.2 (pressure_sub_le hF hp.2.1 hz hw.2.2 x),
      sub_le_iff_le_add'.2 (pressure_sub_le L.ferro hp.2.1.symm (L.susc_le.trans (by norm_num)) hw.2.1 x)⟩]
  --> ⊢ 35762786865234375e-31 / 2 * 1.67803 + 762939453125e-23 ≤ 152587890625e-22
  norm_num

theorem Rigid.trap (L : Rigid R a D₀) (S : Shape R) (hp : (D, θ) ∈ Feasible N a (mass a D₀)) (hw : wall R a D₀ (D, θ) ≤ 0) (bd : Bdd d)
    (hd : ∀ x, R.E' x - heat θ (mag a D) (x + d x) = d x / 3.6)
    (gap : (∫ x, d x ^ 2 ∂ R.law) / 7.2 + localF R a D₀ 0 - 7.10542735760100185871124267578125e-35 ≤ localF R a D θ) : (wall R a D₀ (D, θ) < 0 ∧ susc a D 0 ≤ 1.67803) ∧
    √θ * (1 - ∫ x, heat θ (susc a D) (x + d x) ^ 2 ∂ R.law + 1.67803 ^ 2 * 2.3283064365386962890625e-24) ≤ 1.9073486328125e-19 ∧
    √θ * (∫ x, heat θ (susc a D · ^ 2) (x + d x) ∂ R.law - 1 + 1.67803 ^ 2 * 2.3283064365386962890625e-24) ≤ 3.814697265625e-19 := by
  have ha := L.ferro.1
  --> ha : 0 < a
  have hF : Ferro a D := ⟨ha, L.ferro.2, cm_nonneg hp.1⟩
  simp only [wall, sup_le_iff, sup_lt_iff, sub_nonpos, sub_neg] at hw ⊢
  --> hw : (θ ≤ 35762786865234375e-31 ∧ ∫ (x : ℝ), heat θ (fun x => susc a D x ^ 2) x ∂ R.law ≤ 1 + 213623046875e-21) ∧ surplusSq a D₀ D ≤ 582076609134674072265625e-46 ∧ surplusSq a D D₀ ≤ 582076609134674072265625e-46
  --> ⊢ (((θ < 35762786865234375e-31 ∧ ∫ (x : ℝ), heat θ (fun x => susc a D x ^ 2) x ∂ R.law < 1 + 213623046875e-21) ∧ surplusSq a D₀ D < 582076609134674072265625e-46 ∧ surplusSq a D D₀ < 582076609134674072265625e-46) ∧ susc a D 0 ≤ 1.67803) ∧ …
  obtain ⟨⟨θ1, T⟩, n₁, n₂⟩ := hw
  --> θ1 : θ ≤ 35762786865234375e-31
  --> T : ∫ (x : ℝ), heat θ (fun x => susc a D x ^ 2) x ∂ R.law ≤ 1 + 213623046875e-21
  --> n₁ : surplusSq a D₀ D ≤ 582076609134674072265625e-46
  --> n₂ : surplusSq a D D₀ ≤ 582076609134674072265625e-46
  obtain ⟨α, hz⟩ := L.bounds hp n₁
  --> α : mass a (surplus D₀ D) ≤ 1220703125e-16;  hz : susc a D 0 ≤ 1.67803
  obtain ⟨K₀, docile, e₀, q₀⟩ : ∃ K₀, Docile K₀ ∧ K₀.D = D₀ ∧ K₀.q = 0 := ⟨_, L.docile, rfl, rfl⟩
  obtain ⟨K, rfl, rfl⟩ : ∃ K : State _ a N, K.D = D ∧ K.q = θ := ⟨(diffuse R L.c1).state D θ hF hp.2.2, rfl, rfl⟩
  --> K : State (diffuse R ⋯) a N;  hF : Ferro a K.D
  --> n₁ : surplusSq a D₀ K.D ≤ 582076609134674072265625e-46
  --> n₂ : surplusSq a K.D D₀ ≤ 582076609134674072265625e-46;  α : mass a (surplus D₀ K.D) ≤ 1220703125e-16
  --> hz : susc a K.D 0 ≤ 1.67803;  θ1 : K.q ≤ 35762786865234375e-31
  --> hp : (K.D, K.q) ∈ Feasible N a (mass a D₀)
  --> hd : ∀ (x : ℝ), R.E' x - heat K.q (mag a K.D) (x + d x) = d x / 3.6;  gap : … ≤ localF R a K.D K.q
  --> T : ∫ (x : ℝ), heat K.q (fun x => susc a K.D x ^ 2) x ∂ R.law ≤ 1 + 213623046875e-21  ⊢ (long)
  obtain ⟨-, -, T₀, F₀⟩ := state_eq K₀ (congrArg _ e₀)
  --> T₀ : K₀.T = ∫ (x : ℝ), heat K₀.q (fun x => susc a K₀.D x ^ 2) x ∂ R.law
  --> F₀ : K₀.F = localF R a K₀.D K₀.q  ⊢ (long)
  obtain ⟨em, ez, T₁, F₁⟩ := state_eq K hp.2.1
  --> em : K.m = mag a K.D;  ez : K.z = susc a K.D
  --> T₁ : K.T = ∫ (x : ℝ), heat K.q (fun x => susc a K.D x ^ 2) x ∂ R.law;  F₁ : K.F = localF R a K.D K.q
  --> ⊢ (long)
  have k := confine (K := K) rfl (fun M => M.c_eq.trans (congrArg (mass a) e₀.symm)) docile q₀
  simp only [T₀, F₀, T₁, F₁, e₀, q₀, heat_zero] at k
  obtain ⟨F, θ2, n⟩ := k (cm_even L.cm) (cm_even hp.1) ⟨hp.2.2, θ1⟩ hp.2.1 L.susc_sq T α n₁ n₂
    (gap.trans' (sub_le_sub_right (le_add_of_nonneg_left (by positivity)) _))
  --> F : localF R a K.D K.q ≤ localF R a D₀ 0 + 188293824976426549255847930908203125e-68
  --> θ2 : K.q < 35762786865234375e-31
  --> n : surplusSq a D₀ K.D < 582076609134674072265625e-46 ∧ surplusSq a K.D D₀ < 582076609134674072265625e-46
  --> ⊢ (long)
  replace gap : ∫ x, d x ^ 2 ∂ R.law ≤ 1.42108547152020037174224853515625e-32 := by linear_combination 7.2 * (gap + F)
  have χ := hump_susc hF hz
  --> χ : Hump 1.67803 (susc a K.D)  ⊢ (long)
  have tm := (bdd_mag ha K.D).tame
  --> tm : Tame fun h => mag a K.D h  ⊢ (long)
  have he : ∫ x, |R.E' x - heat K.q K.m x| ∂ R.law ≤ 2.384185791015625e-16 := by
    refine (le_of_abs_le (abs_integral_le (g := fun x => 8.22083584e15 * d x ^ 2 + 1.1920928955078125e-16) (fun x => ?_) (R.integrable_law (by tame)))).trans ?_
    --> x : ℝ  ⊢ |(|R.E' x - heat K.q K.m x|)| ≤ 822083584e7 * d x ^ 2 + 11920928955078125e-32
    · obtain ⟨ξ, -, e⟩ := mvt (hasDerivAt_heat (θ := K.q) (hasDerivAt_mag ha K.D) tm χ.bdd.tame) x (x + d x)
      --> ξ : ℝ
      --> e : heat K.q (mag a K.D) (x + d x) - heat K.q (mag a K.D) x = (x + d x - x) * heat K.q (susc a K.D) ξ
      grw [abs_abs, abs_sub_le _ (heat K.q K.m (x + d x)), em, hd, e, abs_mul, (χ.heat _).abs_le, add_sub_cancel_left, abs_div,
        abs_of_pos (a := 3.6) (by norm_num), ← sq_abs]
      --> ⊢ |d x| / 3.6 + |d x| * 1.67803 ≤ 822083584e7 * |d x| ^ 2 + 11920928955078125e-32
      linear_combination 8.22083584e15 * sq_nonneg (|d x| - 1.1920928955078125e-16) + (0.28197 - 1 / 3.6) * abs_nonneg (d x)
    --> ⊢ ∫ (x : ℝ), 822083584e7 * d x ^ 2 + 11920928955078125e-32 ∂ R.law ≤ 2384185791015625e-31
    · lsplit
      --> ⊢ 822083584e7 * ∫ (a : ℝ), d a ^ 2 ∂ R.law + 11920928955078125e-32 ≤ 2384185791015625e-31
      linear_combination 8.22083584e15 * gap
  have lo := S.le_integral_sq K.toSite he
  --> lo : 1 - 2384185791015625e-30 ≤ ∫ (x : ℝ), heat K.q K.z x ^ 2 ∂ R.law  ⊢ (long)
  have k := S.integral_sq_le (θ := K.q) K.toSite hp.2.2 θ1
  --> k : K.z 0 ≤ 1.67803 → ∫ (x : ℝ), |R.m R.q x - heat K.q K.m x| ∂ R.law ≤ 2384185791015625e-31 → ∫ (x : ℝ), K.z x ^ 2 ∂ R.law ≤ 1 + 5078125e-19
  --> ⊢ (long)
  have dz := K.deriv_z
  --> dz : ∀ (h : ℝ), HasDerivAt K.z (K.χ' h * K.y' h ^ 2) h  ⊢ (long)
  rw [ez] at lo k dz
  --> lo : 1 - 2384185791015625e-30 ≤ ∫ (x : ℝ), heat K.q (susc a K.D) x ^ 2 ∂ R.law
  --> k : susc a K.D 0 ≤ 1.67803 → … → ∫ (x : ℝ), susc a K.D x ^ 2 ∂ R.law ≤ 1 + 5078125e-19
  --> dz : ∀ (h : ℝ), HasDerivAt (susc a K.D) (K.χ' h * K.y' h ^ 2) h  ⊢ (long)
  have up := χ.sq.integral_heat_le (θ := K.q) S.hump (integrable_of_integral_eq_one R.integral_p)
  --> up : ∫ (x : ℝ), heat K.q (fun x => susc a K.D x ^ 2) x * R.p x ≤ ∫ (x : ℝ), susc a K.D x ^ 2 * R.p x
  --> ⊢ (long)
  rw [← R.integral_law, ← R.integral_law] at up
  --> up : ∫ (x : ℝ), heat K.q (fun x => susc a K.D x ^ 2) x ∂ R.law ≤ ∫ (x : ℝ), susc a K.D x ^ 2 ∂ R.law
  --> ⊢ (long)
  replace up := up.trans (k hz he)
  --> up : ∫ (x : ℝ), heat K.q (fun x => susc a K.D x ^ 2) x ∂ R.law ≤ 1 + 5078125e-19  ⊢ (long)
  have s1 : √K.q ≤ 5.9814453125e-8 := sqrt_le_iff.2 ⟨by norm_num, θ1.trans (by norm_num)⟩
  have := χ.bdd.tame
  --> this : Tame (susc a K.D)  ⊢ (long)
  have k1 := S.displace (χ.heat K.q).sq (fun x y => by
    --> x y : ℝ  ⊢ √K.q * |heat K.q (susc a K.D) x ^ 2 - heat K.q (susc a K.D) y ^ 2| ≤ 2.83 * |x - y|
    grw [sq_sub_sq, abs_mul, mul_left_comm, sqrt_mul_heat_sub χ dz (by tame), abs_add_le, (χ.heat _).abs_le, (χ.heat _).abs_le]
    --> ⊢ (1.67803 + 1.67803) * (1.67803 / 2 * |x - y|) ≤ 2.83 * |x - y|
    linarith only [abs_nonneg (x - y)]) s1 bd gap
  --> k1 : √K.q * |∫ (x : ℝ), heat K.q (susc a K.D) (x + d x) ^ 2 ∂ R.law - ∫ (x : ℝ), heat K.q (susc a K.D) x ^ 2 ∂ R.law| ≤ 1847743988037109375e-37
  --> ⊢ (long)
  have k2 := S.displace (χ.sq.heat K.q) (fun x y => (sqrt_mul_heat_sub χ.sq (fun x => (dz x).fun_pow 2) (by tame) x y).trans
    (mul_le_mul_of_nonneg_right (by norm_num) (abs_nonneg _))) s1 bd gap
  --> k2 : √K.q * |∫ (x : ℝ), heat K.q (fun x => susc a K.D x ^ 2) (x + d x) ∂ R.law - ∫ (x : ℝ), heat K.q (fun x => susc a K.D x ^ 2) x ∂ R.law| ≤ 1847743988037109375e-37
  --> ⊢ (long)
  grw [← neg_le_abs] at k1
  --> k1 : √K.q * -(… - …) ≤ 1847743988037109375e-37  ⊢ (long)
  grw [← le_abs_self] at k2
  --> k2 : √K.q * (… - …) ≤ 1847743988037109375e-37  ⊢ (long)
  exact ⟨⟨⟨⟨θ2, up.trans_lt (by norm_num)⟩, n⟩, hz⟩, by linear_combination k1 + √K.q * lo + (2.384185791015625e-15 + 1.67803 ^ 2 * 2.3283064365386962890625e-24) * s1,
    by linear_combination k2 + √K.q * up + (5.078125e-13 + 1.67803 ^ 2 * 2.3283064365386962890625e-24) * s1⟩

end

end QSK.Quantum
end

section -- Parisi.Amp
/-! L2: the energy of incremental approximate message passing. -/

namespace QSK.Parisi

noncomputable section

open MeasureTheory ProbabilityTheory Real Many Finset

variable {K j k : ℕ} {s : ℝ} {m A : (Fin K → ℝ) → ℝ}

/-- Bessel's inequality for martingale differences. -/
theorem bessel {v : ℕ → (Fin K → ℝ) → ℝ} (tv : ∀ k, Tame (v k))
    (h0 : ∀ i < k, ∀ j < i, ∫ g, v i g * v j g ∂gaussPi (Fin K) = 0)
    (h1 : ∀ i < k, ∫ g, v i g ^ 2 ∂gaussPi (Fin K) = 1) (hm : Tame m) :
    ∑ j ∈ range k, (∫ g, m g * v j g ∂gaussPi (Fin K)) ^ 2 ≤ ∫ g, m g ^ 2 ∂gaussPi (Fin K) := by
  induction k generalizing m with
  --> h0 : ∀ i < 0, ∀ j < i, ∫ (g : Fin K → ℝ), v i g * v j g ∂gaussPi (Fin K) = 0
  --> h1 : ∀ i < 0, ∫ (g : Fin K → ℝ), v i g ^ 2 ∂gaussPi (Fin K) = 1  ⊢ ∑ j ∈ range 0, … ≤ …
  | zero => rw [sum_range_zero]; /-> ⊢ 0 ≤ ∫ (g : Fin K → ℝ), m g ^ 2 ∂gaussPi (Fin K) -/ positivity
  | succ k ih =>
    --> ih : ∀ {m : (Fin K → ℝ) → ℝ}, (∀ i < k, ∀ j < i, ∫ (g : Fin K → ℝ), v i g * v j g ∂gaussPi (Fin K) = 0) → (∀ i < k, ∫ (g : Fin K → ℝ), v i g ^ 2 ∂gaussPi (Fin K) = 1) → Tame m → ∑ j ∈ range k, (∫ (g : Fin K → ℝ), m g * v j g ∂gaussPi (Fin K)) ^ 2 ≤ ∫ (g : Fin K → ℝ), m g ^ 2 ∂gaussPi (Fin K)
    --> h0 : ∀ i < k + 1, ∀ j < i, ∫ (g : Fin K → ℝ), v i g * v j g ∂gaussPi (Fin K) = 0
    --> h1 : ∀ i < k + 1, ∫ (g : Fin K → ℝ), v i g ^ 2 ∂gaussPi (Fin K) = 1  ⊢ ∑ j ∈ range (k + 1), … ≤ …
    obtain ⟨a, ha⟩ : ∃ a, ∫ g, m g * v k g ∂gaussPi (Fin K) = a := ⟨_, rfl⟩
    have := ih (m := fun g => m g - a * v k g) (fun i _ => h0 i (by omega)) (fun i _ => h1 i (by omega)) (by fun_prop)
    --> this : ∑ j ∈ range k, (∫ (g : Fin K → ℝ), (m g - a * v k g) * v j g ∂gaussPi (Fin K)) ^ 2 ≤ ∫ (g : Fin K → ℝ), (m g - a * v k g) ^ 2 ∂gaussPi (Fin K)
    simp only [sub_mul, sub_sq, mul_assoc, mul_pow, mul_left_comm (m _) a] at this
    --> this : ∑ x ∈ range k, (∫ (g : Fin K → ℝ), m g * v x g - a * (v k g * v x g) ∂gaussPi (Fin K)) ^ 2 ≤ ∫ (g : Fin K → ℝ), m g ^ 2 - 2 * (a * (m g * v k g)) + a ^ 2 * v k g ^ 2 ∂gaussPi (Fin K)
    isplit at this
    --> this : ∑ x ∈ range k, (∫ (a : Fin K → ℝ), m a * v x a ∂gaussPi (Fin K) - a * ∫ (a : Fin K → ℝ), v k a * v x a ∂gaussPi (Fin K)) ^ 2 ≤ ∫ (a : Fin K → ℝ), m a ^ 2 ∂gaussPi (Fin K) - 2 * (a * ∫ (a : Fin K → ℝ), m a * v k a ∂gaussPi (Fin K)) + a ^ 2 * ∫ (a : Fin K → ℝ), v k a ^ 2 ∂gaussPi (Fin K)
    rw [sum_congr rfl fun j hj => by rw [h0 k k.lt_succ_self j (mem_range.1 hj), mul_zero, sub_zero],
      h1 k k.lt_succ_self, ha] at this
    --> this : ∑ j ∈ range k, (∫ (a : Fin K → ℝ), m a * v j a ∂gaussPi (Fin K)) ^ 2 ≤ … - 2 * (a * a) + a ^ 2 * 1
    rw [sum_range_succ, ha]
    --> ⊢ ∑ x ∈ range k, (∫ (g : Fin K → ℝ), m g * v x g ∂gaussPi (Fin K)) ^ 2 + a ^ 2 ≤ …
    linarith

theorem integral_orth {A : ℕ → (Fin K → ℝ) → ℝ} (tA : ∀ k, Tame (A k)) (d : ∀ k, Dep k (A k)) :
    ∀ i < K, ∀ j < i, ∫ g, A i g * noise i g * (A j g * noise j g) ∂gaussPi (Fin K) = 0 := fun i hi j hj =>
  (icongr fun _ => mul_right_comm ..).trans
    (integral_mul_noise hi (fun _ _ h => by simp only [d i h, (d j).mono hj.le h, h j hj]) (by fun_prop))

theorem integral_noise_sq (hk : k < K) (d : Dep k A) (hA : Tame A) :
    ∫ g, (A g * noise k g) ^ 2 ∂gaussPi (Fin K) = ∫ g, A g ^ 2 ∂gaussPi (Fin K) := by
  rw [integral_noise hk (fun g z => (A g * z) ^ 2) fun _ _ h => by simp only [d h]]
  --> ⊢ ∫ (g : Fin K → ℝ), ∫ (z : ℝ), (A g * z) ^ 2 ∂gauss ∂gaussPi (Fin K) = …
  simp only [mul_pow, integral_const_mul, integral_gauss_sq, mul_one]

namespace Ref

variable (R : Ref)

/-- `1 - ∫γ` for the step function. -/
def cc (s : ℝ) : ℕ → ℝ
  | 0 => 1
  | k + 1 => cc s k - R.γ (tm s (k + 1)) * s ^ 2

/-- The norm of the susceptibility. -/
def nrm (s : ℝ) (K k : ℕ) : ℝ := √(∫ g, R.U s k g ^ 2 ∂gaussPi (Fin K))

/-- The normalised susceptibility. -/
def V (s : ℝ) (k : ℕ) (g : Fin K → ℝ) : ℝ := R.U s k g / R.nrm s K k

@[fun_prop] theorem tame_V (k : ℕ) : Tame fun g : Fin K → ℝ => R.V s k g := R.tame_U.div_const _

theorem dep_V (k : ℕ) : Dep k (R.V (K := K) s k) := fun _ _ h => by simp only [V, R.dep_U h]

/-- The queries: the normalised increments of the martingale, one step late. -/
def query (s : ℝ) : ℕ → (Fin K → ℝ) → ℝ
  | 0, _ => 0
  | k + 1, g => R.V s k g * noise k g

theorem ampEnergy_query : Quantum.ampEnergy (fun k => R.query s k) m = ∑ k ∈ range K,
    (∫ g, m g * (R.V s k g * noise k g) ∂gaussPi (Fin K)) * ∫ g, m g * noise (k + 1) g ∂gaussPi (Fin K) := by
  have := sum_range_succ' (fun k => (∫ g, m g * R.query s k g ∂gaussPi (Fin K)) * ∫ g, m g * noise k g ∂gaussPi (Fin K)) K
  --> this : ∑ k ∈ range (K + 1), (∫ (g : Fin K → ℝ), m g * R.query s k g ∂gaussPi (Fin K)) * ∫ (g : Fin K → ℝ), m g * noise k g ∂gaussPi (Fin K) = ∑ k ∈ range K, (∫ (g : Fin K → ℝ), m g * R.query s (k + 1) g ∂gaussPi (Fin K)) * ∫ (g : Fin K → ℝ), m g * noise (k + 1) g ∂gaussPi (Fin K) + (∫ (g : Fin K → ℝ), m g * R.query s 0 g ∂gaussPi (Fin K)) * ∫ (g : Fin K → ℝ), m g * noise 0 g ∂gaussPi (Fin K)
  rw [sum_range_succ, sum_range] at this
  --> this : ∑ i, (∫ (g : Fin K → ℝ), m g * R.query s (↑i) g ∂gaussPi (Fin K)) * ∫ (g : Fin K → ℝ), m g * noise (↑i) g ∂gaussPi (Fin K) + (∫ (g : Fin K → ℝ), m g * R.query s K g ∂gaussPi (Fin K)) * ∫ (g : Fin K → ℝ), m g * noise K g ∂gaussPi (Fin K) = …
  simpa [query, noise, Quantum.ampEnergy] using this

namespace Grid

variable {R} (G : R.Grid s K)
include G

theorem cc_near (hk : k ≤ K) :
    |R.cc s k - R.c (tm s k)| ≤ tm s k * 5.42101086242752217003726400434970855712890625e-54 ∧ 1 - tm s k * 1.1 ≤ R.cc s k ∧ R.cc s k ≤ 1 := by
  induction k with
  --> hk : 0 ≤ K  ⊢ |R.cc s 0 - R.c (tm s 0)| ≤ tm s 0 * … ∧ 1 - tm s 0 * 1.1 ≤ R.cc s 0 ∧ R.cc s 0 ≤ 1
  | zero => simp [cc, tm, R.c0]
  | succ k ih =>
    --> ih : k ≤ K → |R.cc s k - R.c (tm s k)| ≤ tm s k * 542101086242752217003726400434970855712890625e-98 ∧ 1 - tm s k * 1.1 ≤ R.cc s k ∧ R.cc s k ≤ 1
    --> hk : k + 1 ≤ K
    --> ⊢ |R.cc s (k + 1) - R.c (tm s (k + 1))| ≤ tm s (k + 1) * … ∧ 1 - tm s (k + 1) * 1.1 ≤ R.cc s (k + 1) ∧ R.cc s (k + 1) ≤ 1
    obtain ⟨h, h1, h2⟩ := ih (by omega)
    --> h : |R.cc s k - R.c (tm s k)| ≤ tm s k * 542101086242752217003726400434970855712890625e-98
    --> h1 : 1 - tm s k * 1.1 ≤ R.cc s k;  h2 : R.cc s k ≤ 1
    have h' := G.c k hk 0
    --> h' : |R.c (tm s (k + 1)) - R.c (tm s k) + R.γ (tm s (k + 1)) * s ^ 2| ≤ s ^ 2 * 542101086242752217003726400434970855712890625e-98
    have h3 := mul_nonneg (G.γ_pos hk).le (sq_nonneg s)
    --> h3 : 0 ≤ R.γ (tm s (k + 1)) * s ^ 2
    have h4 := mul_le_mul_of_nonneg_right ((R.γ_le_γ (G.mem hk).1 (G.mem hk).2 le_rfl).trans R.γ_le) (sq_nonneg s)
    --> h4 : R.γ (tm s (k + 1)) * s ^ 2 ≤ 1.1 * s ^ 2
    simp only [abs_le, cc, tm] at h h' h3 h4 ⊢
    --> h3 : 0 ≤ R.γ (tm s k + s ^ 2) * s ^ 2;  h4 : R.γ (tm s k + s ^ 2) * s ^ 2 ≤ 1.1 * s ^ 2
    --> h : -(tm s k * …) ≤ R.cc s k - R.c (tm s k) ∧ R.cc s k - R.c (tm s k) ≤ tm s k * 542101086242752217003726400434970855712890625e-98
    --> h' : -(s ^ 2 * …) ≤ R.c (tm s k + s ^ 2) - R.c (tm s k) + R.γ (tm s k + s ^ 2) * s ^ 2 ∧ R.c (tm s k + s ^ 2) - R.c (tm s k) + R.γ (tm s k + s ^ 2) * s ^ 2 ≤ s ^ 2 * 542101086242752217003726400434970855712890625e-98
    --> ⊢ (-((tm s k + s ^ 2) * …) ≤ R.cc s k - R.γ (tm s k + s ^ 2) * s ^ 2 - R.c (tm s k + s ^ 2) ∧ R.cc s k - R.γ (tm s k + s ^ 2) * s ^ 2 - R.c (tm s k + s ^ 2) ≤ (tm s k + s ^ 2) * 542101086242752217003726400434970855712890625e-98) ∧ 1 - (tm s k + s ^ 2) * 1.1 ≤ R.cc s k - R.γ (tm s k + s ^ 2) * s ^ 2 ∧ R.cc s k - R.γ (tm s k + s ^ 2) * s ^ 2 ≤ 1
    refine ⟨⟨?_, ?_⟩, ?_, ?_⟩ <;> linarith [h.1, h.2, h'.1, h'.2]

theorem nrm_near (hk : k ≤ K) : |R.nrm s K k - 1| ≤ 1.5e-20 ∧ R.nrm s K k ≠ 0 ∧
    ∫ g, R.U s k g ^ 2 ∂gaussPi (Fin K) = R.nrm s K k ^ 2 := by
  have e : _ = R.nrm s K k ^ 2 := (sq_sqrt (by positivity)).symm
  --> e : ∫ (g : Fin K → ℝ), R.U s k g ^ 2 ∂gaussPi (Fin K) = R.nrm s K k ^ 2
  have h := G.mean_sq hk
  --> h : |∫ (g : Fin K → ℝ), R.U s k g ^ 2 ∂gaussPi (Fin K) - 1| ≤ 15e-21
  rw [e] at h
  --> h : |R.nrm s K k ^ 2 - 1| ≤ 15e-21
  refine ⟨le_trans ?_ h, fun h0 => by norm_num [h0] at h, e⟩
  --> ⊢ |R.nrm s K k - 1| ≤ |R.nrm s K k ^ 2 - 1|
  rw [sq, mul_self_sub_one, abs_mul]
  --> ⊢ |R.nrm s K k - 1| ≤ |R.nrm s K k + 1| * |R.nrm s K k - 1|
  exact le_mul_of_one_le_left (abs_nonneg _) (le_abs.2 (.inl (le_add_of_nonneg_left (sqrt_nonneg _))))

theorem query_sq (hk : k < K) : ∫ g, (R.V s k g * noise k g) ^ 2 ∂gaussPi (Fin K) = 1 := by
  obtain ⟨-, h0, e⟩ := G.nrm_near hk.le
  --> h0 : R.nrm s K k ≠ 0;  e : ∫ (g : Fin K → ℝ), R.U s k g ^ 2 ∂gaussPi (Fin K) = R.nrm s K k ^ 2
  rw [integral_noise_sq hk (R.dep_V k) (R.tame_V k)]
  --> ⊢ ∫ (g : Fin K → ℝ), R.V s k g ^ 2 ∂gaussPi (Fin K) = 1
  simp [V, div_pow, integral_div, e, h0]

theorem queries : Quantum.Queries fun k : Fin K => R.query s k where
  growth
    | ⟨0, _⟩ => .const _
    | ⟨k + 1, _⟩ => (R.tame_V k).mul tame_noise
  adapted
    | ⟨0, _⟩, _, _, _ => rfl
    | ⟨k + 1, hk⟩, g, g', h => by
      --> ⊢ R.query s (↑⟨k + 1, hk⟩) g = R.query s (↑⟨k + 1, hk⟩) g'
      have h : Agree (k + 1) g g' := fun j hj => by simpa [noise, hj.trans hk] using h ⟨j, hj.trans hk⟩ hj
      simp only [query, (R.dep_V k).mono k.le_succ h, h k k.lt_succ_self]
  orth
    | ⟨0, _⟩, _, _ | _, ⟨0, _⟩, _ => by simp [query]
    | ⟨j + 1, _⟩, ⟨k + 1, _⟩, h =>
      (icongr fun _ => mul_comm ..).trans (integral_orth R.tame_V R.dep_V k (by omega) j (Nat.lt_of_succ_lt_succ h))
  norm_le
    | ⟨0, _⟩ => by simp [query]
    | ⟨k + 1, _⟩ => (G.query_sq (by omega)).le

/-- The energy gained in the first `k` steps. -/
theorem energy_upto (hm : Tame m) {a b : ℕ → ℝ} (ha : ∀ k, ∫ g, m g * (R.V s k g * noise k g) ∂gaussPi (Fin K) = a k)
    (hb : ∀ k, ∫ g, m g * noise k g ∂gaussPi (Fin K) = b k) (hk : k ≤ K) :
    ∫ g, R.X s k g * m g ∂gaussPi (Fin K) - ∫ g, R.Φ (tm s k) (R.X s k g) ∂gaussPi (Fin K) + R.Φ 0 0 +
      R.cc s k * (∫ g, m g * R.M s k g ∂gaussPi (Fin K) - (∫ g, R.M s k g ^ 2 ∂gaussPi (Fin K) + tm s k) / 2) -
      R.mom (tm s k) / 2 - tm s k * 2.25e-37 - (1 - R.cc s k) / 2 * ∫ g, (m g - R.M s K g) ^ 2 ∂gaussPi (Fin K) +
      s * (b k - b 0) ≤ ∑ j ∈ range k, (a j * b (j + 1) + 0.51 * (a j - s * R.nrm s K j) ^ 2 +
        0.51 * (b (j + 1) - s * ∫ g, R.U s (j + 1) g ∂gaussPi (Fin K)) ^ 2) := by
  induction k with
  --> hk : 0 ≤ K
  --> ⊢ ∫ (g : Fin K → ℝ), R.X s 0 g * m g ∂gaussPi (Fin K) - ∫ (g : Fin K → ℝ), R.Φ (tm s 0) (R.X s 0 g) ∂gaussPi (Fin K) + R.Φ 0 0 + R.cc s 0 * (∫ (g : Fin K → ℝ), m g * R.M s 0 g ∂gaussPi (Fin K) - (∫ (g : Fin K → ℝ), R.M s 0 g ^ 2 ∂gaussPi (Fin K) + tm s 0) / 2) - R.mom (tm s 0) / 2 - tm s 0 * 225e-39 - (1 - R.cc s 0) / 2 * … + s * (b 0 - b 0) ≤ ∑ j ∈ range 0, …
  | zero => simp [X, M, tm, cc, R.mom0]
  | succ k ih =>
    --> hk : k + 1 ≤ K  ⊢ (long)
    have hk' : k ≤ K := by omega
    obtain ⟨n1, n0, n2⟩ := G.nrm_near hk'
    --> n1 : |R.nrm s K k - 1| ≤ 15e-21;  n0 : R.nrm s K k ≠ 0
    --> n2 : ∫ (g : Fin K → ℝ), R.U s k g ^ 2 ∂gaussPi (Fin K) = R.nrm s K k ^ 2  ⊢ (long)
    obtain ⟨c1, c2, c3⟩ := G.cc_near hk
    --> c1 : |R.cc s (k + 1) - R.c (tm s (k + 1))| ≤ tm s (k + 1) * 542101086242752217003726400434970855712890625e-98
    --> c2 : 1 - tm s (k + 1) * 1.1 ≤ R.cc s (k + 1);  c3 : R.cc s (k + 1) ≤ 1  ⊢ (long)
    have t1 := (G.mem hk).2.trans R.q1
    --> t1 : tm s (k + 1) ≤ 0.35  ⊢ (long)
    have c0 : 0 ≤ R.cc s (k + 1) := by linarith
    have e1 : ∫ g, R.X s (k + 1) g * m g ∂gaussPi (Fin K) = ∫ g, R.X s k g * m g +
        s ^ 2 * R.γ (tm s (k + 1)) * (m g * R.m (tm s k) (R.X s k g)) + s * (m g * noise k g) ∂gaussPi (Fin K) :=
      icongr fun g => by rw [X, Funs.step, tm]; /-> g : Fin K → ℝ  ⊢ (R.X s k g + s ^ 2 * (R.γ (tm s k + s ^ 2) * R.m (tm s k) (R.X s k g)) + s * noise k g) * m g = R.X s k g * m g + s ^ 2 * R.γ (tm s k + s ^ 2) * (m g * R.m (tm s k) (R.X s k g)) + s * (m g * noise k g) -/ ring
    have e2 : ∫ g, m g * R.M s (k + 1) g ∂gaussPi (Fin K) =
        ∫ g, m g * R.M s k g + s * R.nrm s K k * (m g * (R.V s k g * noise k g)) ∂gaussPi (Fin K) :=
      icongr fun g => by rw [M, V]; /-> g : Fin K → ℝ  ⊢ m g * (R.M s k g + s * (R.U s k g * noise k g)) = m g * R.M s k g + s * R.nrm s K k * (m g * (R.U s k g / R.nrm s K k * noise k g)) -/ field_simp
    have h1 := imono (gaussPi (Fin K))
      (fun g => m g * R.m (tm s k) (R.X s k g) - m g * R.M s k g + (R.M s k g ^ 2 - R.m (tm s k) (R.X s k g) ^ 2) / 2)
      (fun g => (m g - R.M s K g) ^ 2 / 2 + R.M s K g * (R.m (tm s k) (R.X s k g) - R.M s k g) -
        R.M s k g * (R.m (tm s k) (R.X s k g) - R.M s k g))
      fun g => by linarith [sq_nonneg (m g - R.M s K g - (R.m (tm s k) (R.X s k g) - R.M s k g))]
    --> h1 : ∫ (x : Fin K → ℝ), m x * R.m (tm s k) (R.X s k x) - m x * R.M s k x + (R.M s k x ^ 2 - R.m (tm s k) (R.X s k x) ^ 2) / 2 ∂gaussPi (Fin K) ≤ ∫ (x : Fin K → ℝ), (m x - R.M s K x) ^ 2 / 2 + R.M s K x * (R.m (tm s k) (R.X s k x) - R.M s k x) - R.M s k x * (R.m (tm s k) (R.X s k x) - R.M s k x) ∂gaussPi (Fin K)
    --> ⊢ (long)
    isplit at e1 e2 h1
    --> e1 : … = ∫ (a : Fin K → ℝ), R.X s k a * m a ∂gaussPi (Fin K) + s ^ 2 * R.γ (tm s (k + 1)) * ∫ (a : Fin K → ℝ), m a * R.m (tm s k) (R.X s k a) ∂gaussPi (Fin K) + s * ∫ (a : Fin K → ℝ), m a * noise k a ∂gaussPi (Fin K)
    --> e2 : … = ∫ (a : Fin K → ℝ), m a * R.M s k a ∂gaussPi (Fin K) + s * R.nrm s K k * ∫ (a : Fin K → ℝ), m a * (R.V s k a * noise k a) ∂gaussPi (Fin K)
    --> ⊢ (long)
    rw [R.martingale (k := k) (fun _ _ h => by simp only [R.dep_X k h, R.dep_M k h]) (by fun_prop) hk' le_rfl] at h1
    have h2 : |∫ g, R.U s (k + 1) g ∂gaussPi (Fin K) - R.cc s (k + 1) - R.cc s (k + 1) * (R.nrm s K k - 1)| ≤ 3.1e-20 := by
      grw [abs_sub, abs_sub_le _ (R.c (tm s (k + 1))), G.mean_U hk, abs_sub_comm, c1, abs_mul, n1, abs_of_nonneg c0]
      --> ⊢ 15e-21 + tm s (k + 1) * 542101086242752217003726400434970855712890625e-98 + R.cc s (k + 1) * 15e-21 ≤ 31e-21
      linarith
    have sq {x y : ℝ} (h : |x| ≤ y) := mul_le_mul_of_nonneg_left (sq_le_sq' (abs_le.1 h).1 (abs_le.1 h).2) (sq_nonneg s)
    --> sq : ∀ {x y : ℝ}, |x| ≤ y → s ^ 2 * x ^ 2 ≤ s ^ 2 * y ^ 2  ⊢ (long)
    have γ0 := mul_nonneg (G.γ_pos hk).le (sq_nonneg s)
    --> γ0 : 0 ≤ R.γ (tm s (k + 1)) * s ^ 2  ⊢ (long)
    have ih := ih hk'
    rw [show R.cc s k = R.cc s (k + 1) + R.γ (tm s (k + 1)) * s ^ 2 from (sub_add_cancel ..).symm] at ih
    rw [sum_range_succ, e1, e2, R.integral_M_sq hk, n2, ha, hb]
    generalize ∫ g, R.U s (k + 1) g ∂gaussPi (Fin K) = e, R.cc s (k + 1) = c, R.nrm s K k = n at ih c0 h2 n1 ⊢
    --> e c n : ℝ;  c0 : 0 ≤ c;  h2 : |e - c - c * (n - 1)| ≤ 31e-21;  n1 : |n - 1| ≤ 15e-21  ⊢ (long)
    have h3 := G.mean_Φ hk
    --> h3 : ∫ (g : Fin K → ℝ), R.Φ (tm s k) (R.X s k g) ∂gaussPi (Fin K) + s ^ 2 * R.γ (tm s (k + 1)) / 2 * ∫ (g : Fin K → ℝ), R.m (tm s k) (R.X s k g) ^ 2 ∂gaussPi (Fin K) - s ^ 2 * 174e-39 ≤ ∫ (g : Fin K → ℝ), R.Φ (tm s (k + 1)) (R.X s (k + 1) g) ∂gaussPi (Fin K)
    --> ⊢ (long)
    have h4 := (abs_le.1 (G.mom k hk 0)).1
    --> h4 : -(s ^ 2 * 542101086242752217003726400434970855712890625e-98) ≤ R.mom (tm s (k + 1)) - R.mom (tm s k) - R.γ (tm s (k + 1)) * s ^ 2 * (tm s k + s ^ 2 / 2)
    --> ⊢ (long)
    simp only [tm] at ih γ0 h3 h4 ⊢
    --> γ0 : 0 ≤ R.γ (tm s k + s ^ 2) * s ^ 2
    --> h3 : … + s ^ 2 * R.γ (tm s k + s ^ 2) / 2 * … - s ^ 2 * 174e-39 ≤ ∫ (g : Fin K → ℝ), R.Φ (tm s k + s ^ 2) (R.X s (k + 1) g) ∂gaussPi (Fin K)
    --> h4 : … ≤ R.mom (tm s k + s ^ 2) - R.mom (tm s k) - R.γ (tm s k + s ^ 2) * s ^ 2 * (tm s k + s ^ 2 / 2)
    --> ⊢ (long)
    linarith only [ih, h3, h4, mul_le_mul_of_nonneg_left h1 γ0, sq h2, sq n1, mul_nonneg γ0 (sq_nonneg s), sq_nonneg s,
      mul_nonneg c0 (sq_nonneg (s * (n - 1))), sq_nonneg (a k - s + (b (k + 1) - s * c * n)),
      sq_nonneg (a k - s * n - 50 * s * (n - 1)), sq_nonneg (b (k + 1) - s * e - 50 * s * (e - c * n))]

theorem mean_M (hk : k ≤ K) : |∫ g, R.M s k g ^ 2 ∂gaussPi (Fin K) - tm s k| ≤ tm s k * 1.5e-20 := by
  induction k with
  --> hk : 0 ≤ K  ⊢ |∫ (g : Fin K → ℝ), R.M s 0 g ^ 2 ∂gaussPi (Fin K) - tm s 0| ≤ tm s 0 * 15e-21
  | zero => simp [M, tm]
  --> ih : k ≤ K → |∫ (g : Fin K → ℝ), R.M s k g ^ 2 ∂gaussPi (Fin K) - tm s k| ≤ tm s k * 15e-21
  --> hk : k + 1 ≤ K
  --> ⊢ |∫ (g : Fin K → ℝ), R.M s (k + 1) g ^ 2 ∂gaussPi (Fin K) - tm s (k + 1)| ≤ tm s (k + 1) * 15e-21
  | succ k ih => grw [R.integral_M_sq hk, tm, add_sub_add_comm, ← mul_sub_one, abs_add_le, ih (by omega), abs_mul, abs_sq, G.mean_sq (by omega), add_mul]

theorem energy {c : ℝ} (l : |R.c R.q - c| ≤ 3e-20) (mm : Measurable m) (m1 : ∀ g, |m g| ≤ 1) :
    R.val - c * R.q / 2 - 8.1e-38 + ∫ g, R.X s K g * m g + c * m g ^ 2 / 2 - R.E (R.X s K g) -
      1.8 * (m g - R.E' (R.X s K g)) ^ 2 ∂gaussPi (Fin K) ≤ Quantum.ampEnergy (fun k => R.query s k) m := by
  have hm : Tame m := Bdd.tame ⟨mm, 1, m1⟩
  obtain ⟨a, ha⟩ : ∃ a : ℕ → ℝ, ∀ k, ∫ g, m g * (R.V s k g * noise k g) ∂gaussPi (Fin K) = a k := ⟨_, fun _ => rfl⟩
  obtain ⟨b, hb⟩ : ∃ b : ℕ → ℝ, ∀ k, ∫ g, m g * noise k g ∂gaussPi (Fin K) = b k := ⟨_, fun _ => rfl⟩
  have h := G.energy_upto hm ha hb le_rfl
  have h1 : ∑ j ∈ range K, (a j - s * R.nrm s K j) ^ 2 ≤ ∫ g, (m g - R.M s K g) ^ 2 ∂gaussPi (Fin K) := by
    refine le_of_eq_of_le (sum_congr rfl fun j hj => ?_) (bessel (v := fun k g => R.V s k g * noise k g) (by fun_prop)
      (integral_orth R.tame_V R.dep_V) (fun _ => G.query_sq) (by fun_prop))
    --> j : ℕ;  hj : j ∈ range K
    --> ⊢ (a j - s * R.nrm s K j) ^ 2 = (∫ (g : Fin K → ℝ), (m g - R.M s K g) * (R.V s j g * noise j g) ∂gaussPi (Fin K)) ^ 2
    obtain ⟨-, n0, n2⟩ := G.nrm_near (mem_range.1 hj).le
    --> n0 : R.nrm s K j ≠ 0;  n2 : ∫ (g : Fin K → ℝ), R.U s j g ^ 2 ∂gaussPi (Fin K) = R.nrm s K j ^ 2
    simp only [sub_mul]
    --> ⊢ (a j - s * R.nrm s K j) ^ 2 = (∫ (g : Fin K → ℝ), m g * (R.V s j g * noise j g) - R.M s K g * (R.V s j g * noise j g) ∂gaussPi (Fin K)) ^ 2
    isplit
    --> ⊢ (a j - s * R.nrm s K j) ^ 2 = (∫ (a : Fin K → ℝ), m a * (R.V s j a * noise j a) ∂gaussPi (Fin K) - ∫ (a : Fin K → ℝ), R.M s K a * (R.V s j a * noise j a) ∂gaussPi (Fin K)) ^ 2
    rw [ha, R.integral_M_mul (R.dep_V j) (R.tame_V j) (mem_range.1 hj)]
    --> ⊢ (a j - s * R.nrm s K j) ^ 2 = (a j - s * ∫ (g : Fin K → ℝ), R.U s j g * R.V s j g ∂gaussPi (Fin K)) ^ 2
    simp only [V, ← mul_div_assoc, ← sq, integral_div, n2]
    --> ⊢ (a j - s * R.nrm s K j) ^ 2 = (a j - s * R.nrm s K j ^ 2 / R.nrm s K j) ^ 2
    field_simp
  have h2 : ∑ j ∈ range K, (b j - s * ∫ g, R.U s j g ∂gaussPi (Fin K)) ^ 2 ≤
      ∫ g, (m g - R.M s K g) ^ 2 ∂gaussPi (Fin K) := by
    refine le_of_eq_of_le (sum_congr rfl fun j hj => ?_) (bessel (v := fun k g => 1 * noise k g) (by fun_prop)
      (integral_orth (fun _ => .const 1) fun _ _ _ _ => rfl)
      (fun _ h => (integral_noise_sq h (fun _ _ _ => rfl) (.const 1)).trans (by simp)) (by fun_prop))
    --> j : ℕ;  hj : j ∈ range K
    --> ⊢ … = (∫ (g : Fin K → ℝ), (m g - R.M s K g) * (1 * noise j g) ∂gaussPi (Fin K)) ^ 2
    simp only [sub_mul]
    --> ⊢ … = (∫ (g : Fin K → ℝ), m g * (1 * noise j g) - R.M s K g * (1 * noise j g) ∂gaussPi (Fin K)) ^ 2
    isplit
    --> ⊢ … = (∫ (a : Fin K → ℝ), m a * (1 * noise j a) ∂gaussPi (Fin K) - ∫ (a : Fin K → ℝ), R.M s K a * (1 * noise j a) ∂gaussPi (Fin K)) ^ 2
    rw [R.integral_M_mul (fun _ _ _ => rfl) (.const 1) (mem_range.1 hj)]
    --> ⊢ … = (… - s * ∫ (g : Fin K → ℝ), R.U s j g * 1 ∂gaussPi (Fin K)) ^ 2
    simp only [one_mul, mul_one, hb]
  have h3 := sum_range_succ' (fun j => (b j - s * ∫ g, R.U s j g ∂gaussPi (Fin K)) ^ 2) K
  --> h3 : ∑ k ∈ range (K + 1), (b k - s * ∫ (g : Fin K → ℝ), R.U s k g ∂gaussPi (Fin K)) ^ 2 = ∑ k ∈ range K, (b (k + 1) - s * ∫ (g : Fin K → ℝ), R.U s (k + 1) g ∂gaussPi (Fin K)) ^ 2 + (b 0 - s * ∫ (g : Fin K → ℝ), R.U s 0 g ∂gaussPi (Fin K)) ^ 2
  have bK : b K = 0 := by simp [← hb, noise]
  obtain ⟨c1, c2, c3⟩ := G.cc_near le_rfl
  --> c1 : |R.cc s K - R.c (tm s K)| ≤ tm s K * 542101086242752217003726400434970855712890625e-98
  --> c2 : 1 - tm s K * 1.1 ≤ R.cc s K;  c3 : R.cc s K ≤ 1
  have h4 := G.m_sub_M le_rfl
  --> h4 : ∫ (g : Fin K → ℝ), (R.m (tm s K) (R.X s K g) - R.M s K g) ^ 2 ∂gaussPi (Fin K) ≤ tm s K * 108420217248550443400745280086994171142578125e-92
  have e0 := abs_le.1 (G.mean_U K.zero_le)
  --> e0 : -15e-21 ≤ ∫ (g : Fin K → ℝ), R.U s 0 g ∂gaussPi (Fin K) - R.c (tm s 0) ∧ ∫ (g : Fin K → ℝ), R.U s 0 g ∂gaussPi (Fin K) - R.c (tm s 0) ≤ 15e-21
  have eK := abs_le.1 (G.mean_U le_rfl)
  --> eK : -15e-21 ≤ ∫ (g : Fin K → ℝ), R.U s K g ∂gaussPi (Fin K) - R.c (tm s K) ∧ ∫ (g : Fin K → ℝ), R.U s K g ∂gaussPi (Fin K) - R.c (tm s K) ≤ 15e-21
  have q1 := R.q1
  --> q1 : R.q ≤ 0.35
  simp only [G.last, tm, R.c0, sum_add_distrib, ← mul_sum, sum_range_succ, bK] at h c1 c2 h3 h4 e0 eK
  --> c1 : |R.cc s K - R.c R.q| ≤ R.q * 542101086242752217003726400434970855712890625e-98
  --> c2 : 1 - R.q * 1.1 ≤ R.cc s K
  --> h3 : ∑ k ∈ range K, … + (0 - s * ∫ (g : Fin K → ℝ), R.U s K g ∂gaussPi (Fin K)) ^ 2 = …
  --> h4 : ∫ (g : Fin K → ℝ), (R.m R.q (R.X s K g) - R.M s K g) ^ 2 ∂gaussPi (Fin K) ≤ R.q * …
  --> e0 : -15e-21 ≤ … - 1 ∧ … - 1 ≤ 15e-21;  eK : -15e-21 ≤ … - R.c R.q ∧ … - R.c R.q ≤ 15e-21
  have hc : |R.cc s K - c| ≤ 3.1e-20 := by grw [abs_sub_le _ (R.c R.q), l, c1]; /-> ⊢ R.q * 542101086242752217003726400434970855712890625e-98 + 3e-20 ≤ 31e-21 -/ linarith
  have h6 := neg_le_of_abs_le (norm_mul_le_of_le (α := ℝ) hc (G.last ▸ G.mean_M le_rfl))
  --> h6 : -(31e-21 * (R.q * 15e-21)) ≤ (R.cc s K - c) * (∫ (g : Fin K → ℝ), R.M s K g ^ 2 ∂gaussPi (Fin K) - R.q)
  have h5 := imono (gaussPi (Fin K))
    (fun g => R.X s K g * m g + c * m g ^ 2 / 2 - R.E (R.X s K g) - 1.8 * (m g - R.E' (R.X s K g)) ^ 2)
    (fun g => R.X s K g * m g + R.cc s K * (m g * R.M s K g - R.M s K g ^ 2 / 2) - R.Φ R.q (R.X s K g) +
      (R.cc s K / 2 - 1.52) * (m g - R.M s K g) ^ 2 + 322.2 * (R.m R.q (R.X s K g) - R.M s K g) ^ 2 + (c - R.cc s K) / 2 * R.M s K g ^ 2 + 1.1e-39) fun g => by
    --> g : Fin K → ℝ
    --> ⊢ … ≤ R.X s K g * m g + R.cc s K * (m g * R.M s K g - R.M s K g ^ 2 / 2) - R.Φ R.q (R.X s K g) + (R.cc s K / 2 - 1.52) * (m g - R.M s K g) ^ 2 + 322.2 * (R.m R.q (R.X s K g) - R.M s K g) ^ 2 + (c - R.cc s K) / 2 * R.M s K g ^ 2 + 11e-40
    have := abs_le.1 (norm_mul_le_of_le (α := ℝ) hc (m1 g))
    --> this : -(31e-21 * 1) ≤ (R.cc s K - c) * m g ∧ (R.cc s K - c) * m g ≤ 31e-21 * 1
    linarith only [this.elim sq_le_sq', mul_le_mul_of_nonneg_left (le_of_abs_le hc) (sq_nonneg (m g - R.M s K g)), sq_nonneg (m g - R.M s K g),
      sq_nonneg (m g - R.M s K g + 2 * (R.cc s K - c) * m g),
      sq_nonneg (m g + 179 * R.M s K g - 180 * R.E' (R.X s K g))]
  --> h5 : ∫ (x : Fin K → ℝ), R.X s K x * m x + c * m x ^ 2 / 2 - R.E (R.X s K x) - 1.8 * (m x - R.E' (R.X s K x)) ^ 2 ∂gaussPi (Fin K) ≤ ∫ (x : Fin K → ℝ), R.X s K x * m x + R.cc s K * (m x * R.M s K x - R.M s K x ^ 2 / 2) - R.Φ R.q (R.X s K x) + (R.cc s K / 2 - 1.52) * (m x - R.M s K x) ^ 2 + 322.2 * (R.m R.q (R.X s K x) - R.M s K x) ^ 2 + (c - R.cc s K) / 2 * R.M s K x ^ 2 + 11e-40 ∂gaussPi (Fin K)
  grw [h5, ampEnergy_query]
  isplit
  simp only [ha, hb]
  generalize ∫ g, R.U s 0 g ∂gaussPi (Fin K) = x, ∫ g, R.U s K g ∂gaussPi (Fin K) = y at h3 e0 eK
  --> x y : ℝ;  h3 : … + (0 - s * y) ^ 2 = … + (b 0 - s * x) ^ 2;  e0 : -15e-21 ≤ x - 1 ∧ x - 1 ≤ 15e-21
  --> eK : -15e-21 ≤ y - R.c R.q ∧ y - R.c R.q ≤ 15e-21  ⊢ (long)
  have : x + y ^ 2 ≤ 2 + 2 ^ 2 := add_le_add (by linarith only [e0.2])
    (sq_le_sq' (by linarith only [eK.1, (abs_le.1 c1).2, c2, q1]) (by linarith only [eK.2, (abs_le.1 c1).1, c3, q1]))
  rw [Funs.val]
  linarith only [h, h1, h2, h3, h4, q1, G.small, mul_le_mul_of_nonneg_left this (sq_nonneg s),
    sq_nonneg (b 0 - s * x - s), sq_nonneg (b 0 - s * x), sq_nonneg (s * y), h6]

end Grid

/-- **L2.** A protocol whose field `X` has nearly the law `p̃`, and the energy of any of its outputs. -/
theorem amp {c : ℝ} (l : |R.c R.q - c| ≤ 3e-20) : ∃ (K : ℕ) (u : Fin K → (Fin K → ℝ) → ℝ) (X : (Fin K → ℝ) → ℝ), Quantum.Queries u ∧ Lin X ∧
    (∀ (f : ℝ → ℝ) (B : ℝ), Measurable f → (∀ x, |f x| ≤ B) →
      |∫ g, f (X g) ∂gaussPi (Fin K) - ∫ x, f x ∂ R.law| ≤ B * 2.3283064365386962890625e-24) ∧
    ∀ m : (Fin K → ℝ) → ℝ, Measurable m → (∀ g, |m g| ≤ 1) → R.val - c * R.q / 2 - 8.1e-38 +
      ∫ g, X g * m g + c * m g ^ 2 / 2 - R.E (X g) - 1.8 * (m g - R.E' (X g)) ^ 2 ∂gaussPi (Fin K) ≤
        Quantum.ampEnergy u m :=
  let ⟨K, G⟩ := R.eventually_grid.exists
  ⟨K, _, _, G.queries, R.lin_X K, fun _ _ => G.tv_law, fun _ => G.energy l⟩

end Ref

end

end QSK.Parisi
end

section -- Quantum.Fixed
/-! The lower bound on a finite circle, from a local maximum near the reference solution. -/

namespace QSK.Quantum

noncomputable section

open MeasureTheory Real Many Parisi Chain Filter Topology Set

variable {N K : ℕ} [NeZero N] {a κ c θ ξ S r : ℝ} {R : Ref} {D D₀ : ZMod N → ℝ} {Z : (Fin K → ℝ) → ℝ}

theorem soft_mag (hF : Ferro a D) : ∃ C, Soft C (mag a D) (susc a D) := by
  have ha := hF.pos
  --> ha : 0 < a
  have b h τ : |dcorr a D h τ| ≤ 2 * 1 * mass a fun _ : ZMod N => 1 := by
    rw [← even_abs (f := (|dcorr a D · τ|)) (by simp [dcorr_neg]), abs_of_nonpos (hF.dcorr_nonpos (abs_nonneg h) τ)]
    --> ⊢ -dcorr a D |h| τ ≤ 2 * 1 * mass a fun x => 1
    refine (neg_le.1 (hF.dcorr_ge (abs_nonneg h) τ)).trans (mul_le_mul_of_nonneg (by linarith [lt_of_abs_lt (abs_mag_lt_one ha D |h|)])
      (mass_mono ha.le fun _ => min_le_of_left_le (corr_mem hF _ _).2) (by simpa using hF.mag_nonneg (abs_nonneg h)) (mass_nonneg ha.le (by simp)))
  --> b : ∀ (h : ℝ) (τ : ZMod N), |dcorr a D h τ| ≤ 2 * 1 * mass a fun x => 1
  obtain ⟨C, hC⟩ := exists_nat_ge (max (susc a D 0) (mass a fun _ : ZMod N => 2 * 1 * mass a fun _ : ZMod N => 1))
  --> C : ℕ;  hC : max (susc a D 0) (mass a fun x => 2 * 1 * mass a fun x => 1) ≤ ↑C
  refine ⟨C, hasDerivAt_mag ha D, fun _ => (abs_mag_lt_one ha D _).le, (hump_susc hF (le_of_max_le_left hC)).abs_le,
    lipschitzWith_of_nnnorm_deriv_le (fun h => (hasDerivAt_susc ha D h).differentiableAt) fun h => (hasDerivAt_susc ha D h).deriv ▸ ?_⟩
  --> h : ℝ  ⊢ ‖mass a (dcorr a D h)‖₊ ≤ ↑C
  refine le_trans (α := ℝ) ?_ ((mass_mono ha.le (b h)).trans (le_of_max_le_right hC))
  --> ⊢ ↑‖mass a (dcorr a D h)‖₊ ≤ mass a fun τ => |dcorr a D h τ|
  exact norm_mul_le_of_le (abs_of_pos ha).le (norm_sum_le _ _)

theorem isCompact_feasible (ha : 0 < a) : IsCompact (Subtype.val ⁻¹' {p | p.2 ≤ r} : Set (Feasible N a c)) := by
  rw [Subtype.isCompact_iff, Subtype.image_preimage_coe]
  --> ⊢ IsCompact (Feasible N a c ∩ {p | p.2 ≤ r})
  refine (isCompact_Icc (a := 0) (b := (fun _ => c / a, r))).of_isClosed_subset ((((isClosed_inCone _).preimage continuous_fst).inter
    ((isClosed_eq (by unfold mass; fun_prop) continuous_const).inter (isClosed_le continuous_const continuous_snd))).inter
    (isClosed_le continuous_snd continuous_const)) fun p ⟨⟨h1, h2, h3⟩, h4⟩ => ⟨⟨cm_nonneg h1, h3⟩, fun τ => ?_, h4⟩
  --> p : (ZMod N → ℝ) × ℝ;  x✝ : p ∈ Feasible N a c ∩ {p | p.2 ≤ r};  h1 : CM p.1;  h2 : mass a p.1 = c
  --> h3 : 0 ≤ p.2;  h4 : p ∈ {p | p.2 ≤ r};  τ : ZMod N  ⊢ p.1 τ ≤ (fun x => c / a, r).1 τ
  simpa [← h2, mass, ha.ne'] using Finset.single_le_sum (fun τ _ => cm_nonneg h1 τ) (Finset.mem_univ τ)

variable (hN : Even N) (big : 131 + 2 * log (2 * N + 1) ≤ a * (a * N))

include hN big in
theorem le_freeEnergy_of_max (κ0 : 0 < κ) (ha : 0 < a) (a1 : a ≤ 1) (hZ : Lin Z) (hp : (D, θ) ∈ Feasible N a c)
    (hm : IsLocalMax (fun p : Feasible N a c => moreau a κ c Z p.1.1 p.1.2) ⟨_, hp⟩) (c1 : c ≤ 1) {u} (hu : Queries u)
    (hS : ∀ m, Measurable m → (∀ g, |m g| ≤ 1) → S + ∫ g, Z g * m g + (c - κ) / 2 * m g ^ 2 ∂gaussPi _ ≤ ampEnergy u m)
    (ξ0 : 0 ≤ ξ) (h1 : √θ * (1 - ∫ g, heat θ (susc a D) (start a κ D θ (Z g)) ^ 2 ∂gaussPi _) ≤ ξ)
    (h2 : √θ * ((∫ g, heat θ (susc a D · ^ 2) (start a κ D θ (Z g)) ∂gaussPi _ - 1) / 2) ≤ ξ) :
    ∀ᶠ n in atTop, S + moreau a κ c Z D θ - c / 2 * ξ ^ 2 - (37 * √a + 2 / N) ≤ freeEnergy a N n := by
  have hF : Ferro a D := ⟨ha, a1, cm_nonneg hp.1⟩
  obtain ⟨C, hC⟩ := soft_mag hF
  --> C : NNReal;  hC : Soft C (mag a D) (susc a D)
  obtain ⟨Y, hY, eY⟩ : ∃ Y, Lin Y ∧ ∀ g, start a κ D θ (Z g) = Y g := ⟨_, lin_start κ0 ha a1 hZ hp, fun _ => rfl⟩
  have θ0 : 0 ≤ θ := hp.2.2
  have s1 := stationary_time κ0 ha a1 hZ hp hm (add_nonneg θ0 θ0)
  --> s1 : θ * (∫ (g : Fin K → ℝ), heat θ (susc a D) (start a κ D θ (Z g)) ∂gaussPi (Fin K) - c) ≤ 0
  have s2 := stationary_time κ0 ha a1 hZ hp hm (add_neg_cancel θ).ge
  --> s2 : -θ * (∫ (g : Fin K → ℝ), heat θ (susc a D) (start a κ D θ (Z g)) ∂gaussPi (Fin K) - c) ≤ 0
  have s3 := stationary_kernel κ0 ha a1 hZ hp hm
  --> s3 : CM fun τ => D τ - ∫ (g : Fin K → ℝ), heat θ (fun x => corr a D x τ) (start a κ D θ (Z g)) ∂gaussPi (Fin K)
  have eZ g : Z g = Y g + κ * heat θ (mag a D) (Y g) := eY g ▸ ((sigmoid_mag hF θ).prox_eq κ0 (Z g)).symm
  simp only [moreau, eY] at h1 h2 s1 s2 s3 ⊢
  --> h1 : √θ * (1 - ∫ (g : Fin K → ℝ), heat θ (susc a D) (Y g) ^ 2 ∂gaussPi (Fin K)) ≤ ξ
  --> h2 : √θ * ((∫ (g : Fin K → ℝ), heat θ (fun x => susc a D x ^ 2) (Y g) ∂gaussPi (Fin K) - 1) / 2) ≤ ξ
  --> s1 : θ * (∫ (g : Fin K → ℝ), heat θ (susc a D) (Y g) ∂gaussPi (Fin K) - c) ≤ 0
  --> s2 : -θ * (∫ (g : Fin K → ℝ), heat θ (susc a D) (Y g) ∂gaussPi (Fin K) - c) ≤ 0
  --> s3 : CM fun τ => D τ - ∫ (g : Fin K → ℝ), heat θ (fun x => corr a D x τ) (Y g) ∂gaussPi (Fin K)
  --> ⊢ ∀ᶠ (n : ℕ) in atTop, S + (∫ (g : Fin K → ℝ), heat θ (pressure a D) (Y g) ∂gaussPi (Fin K) + κ / 2 * ∫ (g : Fin K → ℝ), heat θ (mag a D) (Y g) ^ 2 ∂gaussPi (Fin K) - c * θ / 2 - dot a D D / 4) - c / 2 * ξ ^ 2 - (37 * √a + 2 / ↑N) ≤ freeEnergy a N n
  have k {x y} (h1 : √θ * (1 - x) ≤ ξ) (h2 : √θ * ((y - 1) / 2) ≤ ξ) : ∃ ζ, 1 - ζ ≤ x ∧ y ≤ 1 + 2 * ζ ∧ (√θ * ζ) ^ 2 ≤ ξ ^ 2 :=
    ⟨(1 - x) ⊔ (y - 1) / 2 ⊔ 0, by grw [← le_sup_left, ← le_sup_left, sub_sub_cancel], by grw [← le_sup_left, ← le_sup_right]; /-> x y : ℝ;  h1 : √θ * (1 - x) ≤ ξ;  h2 : √θ * ((y - 1) / 2) ≤ ξ  ⊢ y ≤ 1 + 2 * ((y - 1) / 2) -/ linarith only,
      pow_le_pow_left₀ (by positivity) (by simp only [mul_max_of_nonneg _ _ (sqrt_nonneg θ), max_le_iff, h1, h2, mul_zero, ξ0, and_self]) 2⟩
  obtain ⟨ζ, h1, h2, hζ⟩ := k h1 h2
  --> ζ : ℝ;  h1 : 1 - ζ ≤ ∫ (g : Fin K → ℝ), heat θ (susc a D) (Y g) ^ 2 ∂gaussPi (Fin K)
  --> h2 : ∫ (g : Fin K → ℝ), heat θ (fun x => susc a D x ^ 2) (Y g) ∂gaussPi (Fin K) ≤ 1 + 2 * ζ
  --> hζ : (√θ * ζ) ^ 2 ≤ ξ ^ 2
  rw [mul_pow, sq_sqrt θ0] at hζ
  --> hζ : θ * ζ ^ 2 ≤ ξ ^ 2
  have c0 : 0 ≤ c := hp.2.1 ▸ mass_nonneg ha.le hF.3
  obtain ⟨K', u', X, hu', hX, law, h⟩ := exists_extension hu hY (integral_nonneg fun g => ((hump_susc hF le_rfl).heat θ).2 (Y g))
    hC rfl h1 h2 θ0 (sqrt_pos.2 ha)
  --> K' : ℕ;  u' : Fin K' → (Fin K' → ℝ) → ℝ;  X : (Fin K' → ℝ) → ℝ;  hu' : Queries u';  hX : Lin X
  --> law : ∀ (f : ℝ → ℝ), Tame f → ∫ (g : Fin K' → ℝ), f (X g) ∂gaussPi (Fin K') = ∫ (g : Fin K → ℝ), heat θ f (Y g) ∂gaussPi (Fin K)
  --> h : (ampEnergy u fun g => heat θ (mag a D) (Y g)) + (∫ (x : Fin K → ℝ), heat θ (susc a D) (Y x) ∂gaussPi (Fin K)) / 2 * (θ * (1 - ζ ^ 2) + ∫ (g : Fin K → ℝ), heat θ (fun x => mag a D x ^ 2) (Y g) ∂gaussPi (Fin K) - ∫ (g : Fin K → ℝ), heat θ (mag a D) (Y g) ^ 2 ∂gaussPi (Fin K)) - √a ≤ ampEnergy u' fun g => mag a D (X g)
  refine (le_freeEnergy hN hF hp.1 (hp.2.1.trans_le c1) hu' hX (by simpa only [law _ (bdd_corr hF _).tame]) big).mono fun n => le_trans ?_
  --> n : ℕ
  --> ⊢ … ≤ (ampEnergy u' fun g => mag a D (X g)) + ∫ (g : Fin K' → ℝ), siteEnergy a D (X g) ∂gaussPi (Fin K') - dot a D D / 4 - (36 * √a + 2 / ↑N)
  have tm := hC.bdd.tame
  --> tm : Tame (mag a D)
  have tχ := hC.bdd'.tame
  --> tχ : Tame (susc a D)
  have tE := (lin_pressure ha D).tame
  --> tE : Tame fun h => pressure a D h
  replace hS := hS (fun g => heat θ (mag a D) (Y g)) ((measurable_heat θ tm).comp hY.1) fun _ => (hC.smooth θ).2 _
  --> hS : S + ∫ (g : Fin K → ℝ), Z g * heat θ (mag a D) (Y g) + (c - κ) / 2 * heat θ (mag a D) (Y g) ^ 2 ∂gaussPi (Fin K) ≤ ampEnergy u fun g => heat θ (mag a D) (Y g)
  have e y : heat θ (siteEnergy a D) y = heat θ (pressure a D) y - (y * heat θ (mag a D) y + θ * heat θ (susc a D) y) -
      c * heat θ (mag a D · ^ 2) y / 2 := by
    simp only [heat, siteEnergy, add_mul, mul_assoc, ← hp.2.1]
    --> ⊢ ∫ (z : ℝ), pressure a D (y + √θ * z) - (y * mag a D (y + √θ * z) + √θ * (z * mag a D (y + √θ * z))) - mass a D * mag a D (y + √θ * z) ^ 2 / 2 ∂gauss = ∫ (z : ℝ), pressure a D (y + √θ * z) ∂gauss - (y * ∫ (z : ℝ), mag a D (y + √θ * z) ∂gauss + θ * ∫ (z : ℝ), susc a D (y + √θ * z) ∂gauss) - (mass a D * ∫ (z : ℝ), mag a D (y + √θ * z) ^ 2 ∂gauss) / 2
    isplit
    --> ⊢ ∫ (a_1 : ℝ), pressure a D (y + √θ * a_1) ∂gauss - (y * ∫ (a_1 : ℝ), mag a D (y + √θ * a_1) ∂gauss + √θ * ∫ (a_1 : ℝ), a_1 * mag a D (y + √θ * a_1) ∂gauss) - (mass a D * ∫ (a_1 : ℝ), mag a D (y + √θ * a_1) ^ 2 ∂gauss) / 2 = ∫ (a_1 : ℝ), pressure a D (y + √θ * a_1) ∂gauss - (y * ∫ (a_1 : ℝ), mag a D (y + √θ * a_1) ∂gauss + …) - (mass a D * ∫ (a_1 : ℝ), mag a D (y + √θ * a_1) ^ 2 ∂gauss) / 2
    rw [icongr fun z => mul_comm z _, stein_affine hC.1 tm tχ, ← mul_assoc, mul_self_sqrt θ0]
  rw [law _ (by unfold siteEnergy; /-> ⊢ Tame fun h => pressure a D h - h * mag a D h - mass a D * mag a D h ^ 2 / 2 -/ fun_prop)]
  --> ⊢ … ≤ … + ∫ (g : Fin K → ℝ), heat θ (siteEnergy a D) (Y g) ∂gaussPi (Fin K) - dot a D D / 4 - (36 * √a + 2 / ↑N)
  simp only [e, eZ, add_mul, mul_assoc κ, ← sq] at hS ⊢
  --> hS : S + ∫ (g : Fin K → ℝ), Y g * heat θ (mag a D) (Y g) + κ * heat θ (mag a D) (Y g) ^ 2 + … ∂gaussPi (Fin K) ≤ …
  --> ⊢ … ≤ … + ∫ (g : Fin K → ℝ), heat θ (pressure a D) (Y g) - (Y g * heat θ (mag a D) (Y g) + θ * heat θ (susc a D) (Y g)) - c * heat θ (fun x => mag a D x ^ 2) (Y g) / 2 ∂gaussPi (Fin K) - dot a D D / 4 - (36 * √a + 2 / ↑N)
  isplit at hS ⊢
  --> hS : S + (∫ (a_1 : Fin K → ℝ), Y a_1 * heat θ (mag a D) (Y a_1) ∂gaussPi (Fin K) + κ * ∫ (a_1 : Fin K → ℝ), heat θ (mag a D) (Y a_1) ^ 2 ∂gaussPi (Fin K) + (c - κ) / 2 * ∫ (a_1 : Fin K → ℝ), heat θ (mag a D) (Y a_1) ^ 2 ∂gaussPi (Fin K)) ≤ …
  --> ⊢ … ≤ … + (∫ (g : Fin K → ℝ), heat θ (pressure a D) (Y g) ∂gaussPi (Fin K) - (∫ (a_1 : Fin K → ℝ), Y a_1 * heat θ (mag a D) (Y a_1) ∂gaussPi (Fin K) + θ * ∫ (a_1 : Fin K → ℝ), heat θ (susc a D) (Y a_1) ∂gaussPi (Fin K)) - (c * ∫ (a_1 : Fin K → ℝ), heat θ (fun x => mag a D x ^ 2) (Y a_1) ∂gaussPi (Fin K)) / 2) - dot a D D / 4 - (36 * √a + 2 / ↑N)
  obtain rfl | e := mul_eq_zero.1 (s1.antisymm (by linarith))
  --> hp : (D, 0) ∈ Feasible N a c;  hm : IsLocalMax (fun p => moreau a κ c Z (↑p).1 (↑p).2) ⟨(D, 0), hp⟩
  --> eY : ∀ (g : Fin K → ℝ), start a κ D 0 (Z g) = Y g;  θ0 : 0 ≤ 0
  --> eZ : ∀ (g : Fin K → ℝ), Z g = Y g + κ * heat 0 (mag a D) (Y g)
  --> h1✝ : √0 * (1 - ∫ (g : Fin K → ℝ), heat 0 (susc a D) (Y g) ^ 2 ∂gaussPi (Fin K)) ≤ ξ
  --> h2✝ : √0 * ((∫ (g : Fin K → ℝ), heat 0 (fun x => susc a D x ^ 2) (Y g) ∂gaussPi (Fin K) - 1) / 2) ≤ ξ
  --> s1 : 0 * (∫ (g : Fin K → ℝ), heat 0 (susc a D) (Y g) ∂gaussPi (Fin K) - c) ≤ 0
  --> s2 : -0 * (∫ (g : Fin K → ℝ), heat 0 (susc a D) (Y g) ∂gaussPi (Fin K) - c) ≤ 0
  --> s3 : CM fun τ => D τ - ∫ (g : Fin K → ℝ), heat 0 (fun x => corr a D x τ) (Y g) ∂gaussPi (Fin K)
  --> k : ∀ {x y : ℝ}, √0 * (1 - x) ≤ ξ → √0 * ((y - 1) / 2) ≤ ξ → ∃ ζ, 1 - ζ ≤ x ∧ y ≤ 1 + 2 * ζ ∧ (√0 * ζ) ^ 2 ≤ ξ ^ 2
  --> h1 : 1 - ζ ≤ ∫ (g : Fin K → ℝ), heat 0 (susc a D) (Y g) ^ 2 ∂gaussPi (Fin K)
  --> h2 : ∫ (g : Fin K → ℝ), heat 0 (fun x => susc a D x ^ 2) (Y g) ∂gaussPi (Fin K) ≤ 1 + 2 * ζ
  --> hζ : 0 * ζ ^ 2 ≤ ξ ^ 2
  --> law : ∀ (f : ℝ → ℝ), Tame f → … = ∫ (g : Fin K → ℝ), heat 0 f (Y g) ∂gaussPi (Fin K)
  --> h : (ampEnergy u fun g => heat 0 (mag a D) (Y g)) + (∫ (x : Fin K → ℝ), heat 0 (susc a D) (Y x) ∂gaussPi (Fin K)) / 2 * (0 * (1 - ζ ^ 2) + ∫ (g : Fin K → ℝ), heat 0 (fun x => mag a D x ^ 2) (Y g) ∂gaussPi (Fin K) - ∫ (g : Fin K → ℝ), heat 0 (mag a D) (Y g) ^ 2 ∂gaussPi (Fin K)) - √a ≤ ampEnergy u' fun g => mag a D (X g)
  --> e : ∀ (y : ℝ), heat 0 (siteEnergy a D) y = heat 0 (pressure a D) y - (y * heat 0 (mag a D) y + 0 * heat 0 (susc a D) y) - c * heat 0 (fun x => mag a D x ^ 2) y / 2
  --> hS : S + (∫ (a_1 : Fin K → ℝ), Y a_1 * heat 0 (mag a D) (Y a_1) ∂gaussPi (Fin K) + κ * ∫ (a_1 : Fin K → ℝ), heat 0 (mag a D) (Y a_1) ^ 2 ∂gaussPi (Fin K) + (c - κ) / 2 * ∫ (a_1 : Fin K → ℝ), heat 0 (mag a D) (Y a_1) ^ 2 ∂gaussPi (Fin K)) ≤ ampEnergy u fun g => heat 0 (mag a D) (Y g)
  --> ⊢ (long)
  · simp only [heat_zero] at h hS ⊢
    --> h : (ampEnergy u fun g => mag a D (Y g)) + (∫ (x : Fin K → ℝ), susc a D (Y x) ∂gaussPi (Fin K)) / 2 * (0 * (1 - ζ ^ 2) + ∫ (g : Fin K → ℝ), mag a D (Y g) ^ 2 ∂gaussPi (Fin K) - ∫ (g : Fin K → ℝ), mag a D (Y g) ^ 2 ∂gaussPi (Fin K)) - √a ≤ ampEnergy u' fun g => mag a D (X g)
    --> hS : S + (∫ (a_1 : Fin K → ℝ), Y a_1 * mag a D (Y a_1) ∂gaussPi (Fin K) + κ * ∫ (a_1 : Fin K → ℝ), mag a D (Y a_1) ^ 2 ∂gaussPi (Fin K) + (c - κ) / 2 * ∫ (a_1 : Fin K → ℝ), mag a D (Y a_1) ^ 2 ∂gaussPi (Fin K)) ≤ ampEnergy u fun g => mag a D (Y g)
    --> ⊢ (long)
    linear_combination h + hS + c / 2 * hζ
  --> e : ∫ (g : Fin K → ℝ), heat θ (susc a D) (Y g) ∂gaussPi (Fin K) - c = 0
  · rw [sub_eq_zero.1 e] at h ⊢
    --> h : … + c / 2 * … - √a ≤ ampEnergy u' fun g => mag a D (X g)
    --> ⊢ … ≤ … + (… - (… + θ * c) - …) - dot a D D / 4 - (36 * √a + 2 / ↑N)
    linear_combination h + hS + c / 2 * hζ

include hN big in
theorem le_freeEnergy_of_rigid (hR : Shape R) (L : Rigid R a D₀) (near : ∫ x, (mag a D₀ x - R.m R.q x) ^ 2 ∂ R.law ≤ 9.8e-39)
    (sup : ∀ x, (mag a D₀ x - R.m R.q x) ^ 2 ≤ 9.31322574615478515625e-21) {u} (hu : Queries u) {X : (Fin K → ℝ) → ℝ} (hX : Lin X)
    (tv : ∀ (f : ℝ → ℝ) (B : ℝ), Measurable f → (∀ x, |f x| ≤ B) → |∫ g, f (X g) ∂gaussPi _ - ∫ x, f x ∂ R.law| ≤ B * 2.3283064365386962890625e-24)
    (hS : ∀ m, Measurable m → (∀ g, |m g| ≤ 1) → S + ∫ g, (X g + 3.6 * R.m R.q (X g)) * m g + (mass a D₀ - 3.6) / 2 * m g ^ 2 -
      (pressure a D₀ (X g) + 3.6 / 2 * R.m R.q (X g) ^ 2 - 3.6 / 2 * (mag a D₀ (X g) - R.m R.q (X g)) ^ 2) ∂gaussPi _ ≤ ampEnergy u m) :
    ∀ᶠ n in atTop, S - dot a D₀ D₀ / 4 - 1.818989403545856475830078125e-38 - (37 * √a + 2 / N) ≤ freeEnergy a N n := by
  have κ0 : (0 : ℝ) < 3.6 := by norm_num
  have hF := L.ferro
  --> hF : Ferro a D₀
  have ha := hF.pos
  --> ha : 0 < a
  have tm (D : ZMod N → ℝ) := (bdd_mag ha D).tame
  --> tm : ∀ (D : ZMod N → ℝ), Tame fun h => mag a D h
  have tE (D : ZMod N → ℝ) := (lin_pressure ha D).tame
  --> tE : ∀ (D : ZMod N → ℝ), Tame fun h => pressure a D h
  have lz : Lin fun x => x + 3.6 * R.m R.q x := by tame
  obtain ⟨Z, hZ, eZ⟩ : ∃ Z, Lin Z ∧ ∀ g, X g + 3.6 * R.m R.q (X g) = Z g := ⟨_, lz.comp hX, fun _ => rfl⟩
  have hp₀ : (D₀, 0) ∈ Feasible N a (mass a D₀) := ⟨L.cm, rfl, le_rfl⟩
  have cw := continuous_wall (c := mass a D₀) (D₀ := D₀) R ha hF.2
  --> cw : Continuous fun p => wall R a D₀ ↑p
  have w₀ : wall R a D₀ (D₀, 0) ≤ 0 := by
    grw [wall, heat_zero, L.susc_sq]
    --> ⊢ max (max ((D₀, 0).2 - 35762786865234375e-31) (1 + 152587890625e-23 - (1 + 213623046875e-21))) (max (surplusSq a D₀ (D₀, 0).1) (surplusSq a (D₀, 0).1 D₀) - 582076609134674072265625e-46) ≤ 0
    norm_num [surplusSq, surplus, dot]
  have θ1 {p} (h : wall R a D₀ p ≤ 0) : p.2 ≤ 1 := (sub_nonpos.1 (le_of_max_le_left (le_of_max_le_left h))).trans (by norm_num)
  obtain ⟨⟨⟨D, θ⟩, hp⟩, w, hm⟩ := ((isCompact_feasible (r := 1) ha).of_isClosed_subset (isClosed_le cw continuous_const)
    fun _ h => θ1 h).exists_isMaxOn ⟨⟨_, hp₀⟩, w₀⟩ (continuous_moreau κ0 ha hF.2 hZ).continuousOn
  --> D : ZMod N → ℝ;  θ : ℝ;  hp : (D, θ) ∈ Feasible N a (mass a D₀)
  --> w : ⟨(D, θ), hp⟩ ∈ {b | wall R a D₀ ↑b ≤ 0}
  --> hm : IsMaxOn (fun p => moreau a 3.6 (mass a D₀) Z (↑p).1 (↑p).2) {b | wall R a D₀ ↑b ≤ 0} ⟨(D, θ), hp⟩
  have hF' : Ferro a D := ⟨ha, hF.2, cm_nonneg hp.1⟩
  have h0 : moreau a 3.6 _ Z D₀ 0 ≤ moreau a 3.6 _ Z D θ := isMaxOn_iff.1 hm ⟨_, hp₀⟩ w₀
  --> h0 : moreau a 3.6 (mass a D₀) Z D₀ 0 ≤ moreau a 3.6 (mass a D₀) Z D θ
  obtain ⟨d, md, ed⟩ : ∃ d, Measurable d ∧ ∀ x, start a 3.6 D θ (x + 3.6 * R.m R.q x) = x + d x :=
    ⟨_, ((((joint_start κ0 ha hF.2).lin ⟨_, hp⟩).comp lz).sub .id).1, fun _ => (add_sub_cancel _ _).symm⟩
  have hd x : R.E' x - heat θ (mag a D) (x + d x) = d x / 3.6 := by
    have := (sigmoid_mag hF' θ).prox_eq κ0 (x + 3.6 * R.m R.q x)
    --> this : prox 3.6 (heat θ (mag a D)) (x + 3.6 * R.m R.q x) + 3.6 * heat θ (mag a D) (prox 3.6 (heat θ (mag a D)) (x + 3.6 * R.m R.q x)) = x + 3.6 * R.m R.q x
    rw [← start, ed] at this
    --> this : x + d x + 3.6 * heat θ (mag a D) (x + d x) = x + 3.6 * R.m R.q x
    linear_combination -this / 3.6
  have m3 {x y : ℝ} (h : |y| ≤ 1) := (abs_sub _ _).trans (add_le_add (hR.m x) h)
  --> m3 : ∀ {x y : ℝ}, |y| ≤ 1 → |R.E' x - y| ≤ 2 + 1
  have d3 x : |d x| ≤ 10.8 := by
    grw [← (eq_div_iff κ0.ne').1 (hd x), abs_mul, m3 ((sigmoid_mag hF' θ).3 _)]
    --> ⊢ (2 + 1) * |3.6| ≤ 10.8
    norm_num
  have bd : Bdd d := ⟨md, _, d3⟩
  have t {D θ f} (hp : (D, θ) ∈ Feasible N a (mass a D₀)) (t : Tame f) := (tame_heat θ t).comp (lin_start κ0 ha hF.2 hZ hp)
  --> t : ∀ {D : ZMod N → ℝ} {θ : ℝ} {f : ℝ → ℝ}, (D, θ) ∈ Feasible N a (mass a D₀) → Tame f → Tame fun x => heat θ f (start a 3.6 D θ (Z x))
  have t' {D θ} (hp : (D, θ) ∈ _) := (Tame.const (3.6 / 2)).mul ((t hp (tm D)).pow 2)
  --> t' : ∀ {D : ZMod N → ℝ} {θ : ℝ}, (D, θ) ∈ Feasible N a (mass a D₀) → Tame fun x => 3.6 / 2 * heat θ (fun h => mag a D h) (start a 3.6 D θ (Z x)) ^ 2
  have := tm D₀
  --> this : Tame fun h => mag a D₀ h
  have := tE D₀
  --> this : Tame fun h => pressure a D₀ h
  have := tE D
  --> this : Tame fun h => pressure a D h
  have lo := imono (gaussPi _) _ _ (hg := (t hp₀ (tE D₀)).add (t' hp₀)) fun g => by
    --> g : Fin K → ℝ
    --> ⊢ ?m.1277 g ≤ heat 0 (fun h => pressure a D₀ h) (start a 3.6 D₀ 0 (Z g)) + 3.6 / 2 * heat 0 (fun h => mag a D₀ h) (start a 3.6 D₀ 0 (Z g)) ^ 2
    simpa only [← eZ] using! ((sigmoid_mag hF 0).prox_mem κ0 (heat_tangent ha D₀ 0) (X g) (R.m R.q (X g))).1
  --> lo : ∫ (x : Fin K → ℝ), heat 0 (pressure a D₀) (X x) + 3.6 / 2 * R.m R.q (X x) ^ 2 - 3.6 / 2 * (heat 0 (mag a D₀) (X x) - R.m R.q (X x)) ^ 2 ∂gaussPi (Fin K) ≤ ∫ (x : Fin K → ℝ), heat 0 (fun h => pressure a D₀ h) (start a 3.6 D₀ 0 (Z x)) + 3.6 / 2 * heat 0 (fun h => mag a D₀ h) (start a 3.6 D₀ 0 (Z x)) ^ 2 ∂gaussPi (Fin K)
  have up := imono (gaussPi _) _ (fun g => heat θ (pressure a D) (X g) + 3.6 / 2 * R.m R.q (X g) ^ 2 - d (X g) ^ 2 / (2 * 3.6))
    (hf := (t hp (tE D)).add (t' hp)) fun g => by
      --> g : Fin K → ℝ
      --> ⊢ heat θ (fun h => pressure a D h) (start a 3.6 D θ (Z g)) + 3.6 / 2 * heat θ (fun h => mag a D h) (start a 3.6 D θ (Z g)) ^ 2 ≤ heat θ (pressure a D) (X g) + 3.6 / 2 * R.m R.q (X g) ^ 2 - d (X g) ^ 2 / (2 * 3.6)
      rw [← sub_eq_of_eq_add' (ed _), ← eZ]
      --> ⊢ heat θ (fun h => pressure a D h) (start a 3.6 D θ (X g + 3.6 * R.m R.q (X g))) + 3.6 / 2 * heat θ (fun h => mag a D h) (start a 3.6 D θ (X g + 3.6 * R.m R.q (X g))) ^ 2 ≤ … - (start a 3.6 D θ (X g + 3.6 * R.m R.q (X g)) - X g) ^ 2 / (2 * 3.6)
      exact ((sigmoid_mag hF' θ).prox_mem κ0 (heat_tangent ha D θ) ..).2
  --> up : ∫ (x : Fin K → ℝ), heat θ (fun h => pressure a D h) (start a 3.6 D θ (Z x)) + 3.6 / 2 * heat θ (fun h => mag a D h) (start a 3.6 D θ (Z x)) ^ 2 ∂gaussPi (Fin K) ≤ ∫ (x : Fin K → ℝ), heat θ (pressure a D) (X x) + 3.6 / 2 * R.m R.q (X x) ^ 2 - d (X x) ^ 2 / (2 * 3.6) ∂gaussPi (Fin K)
  rw [integral_add (t hp₀ (tE D₀)).integrable (t' hp₀).integrable, integral_const_mul] at lo
  --> lo : … ≤ ∫ (a_1 : Fin K → ℝ), heat 0 (fun h => pressure a D₀ h) (start a 3.6 D₀ 0 (Z a_1)) ∂gaussPi (Fin K) + 3.6 / 2 * ∫ (a_1 : Fin K → ℝ), heat 0 (fun h => mag a D₀ h) (start a 3.6 D₀ 0 (Z a_1)) ^ 2 ∂gaussPi (Fin K)
  rw [integral_add (t hp (tE D)).integrable (t' hp).integrable] at up
  --> up : ∫ (a_1 : Fin K → ℝ), heat θ (fun h => pressure a D h) (start a 3.6 D θ (Z a_1)) ∂gaussPi (Fin K) + ∫ (a_1 : Fin K → ℝ), 3.6 / 2 * heat θ (fun h => mag a D h) (start a 3.6 D θ (Z a_1)) ^ 2 ∂gaussPi (Fin K) ≤ …
  simp only [moreau, heat_zero] at lo h0
  --> lo : ∫ (x : Fin K → ℝ), pressure a D₀ (X x) + 3.6 / 2 * R.m R.q (X x) ^ 2 - 3.6 / 2 * (mag a D₀ (X x) - R.m R.q (X x)) ^ 2 ∂gaussPi (Fin K) ≤ ∫ (a_1 : Fin K → ℝ), pressure a D₀ (start a 3.6 D₀ 0 (Z a_1)) ∂gaussPi (Fin K) + 3.6 / 2 * ∫ (a_1 : Fin K → ℝ), mag a D₀ (start a 3.6 D₀ 0 (Z a_1)) ^ 2 ∂gaussPi (Fin K)
  --> h0 : ∫ (g : Fin K → ℝ), pressure a D₀ (start a 3.6 D₀ 0 (Z g)) ∂gaussPi (Fin K) + 3.6 / 2 * ∫ (g : Fin K → ℝ), mag a D₀ (start a 3.6 D₀ 0 (Z g)) ^ 2 ∂gaussPi (Fin K) - mass a D₀ * 0 / 2 - dot a D₀ D₀ / 4 ≤ ∫ (g : Fin K → ℝ), heat θ (pressure a D) (start a 3.6 D θ (Z g)) ∂gaussPi (Fin K) + 3.6 / 2 * ∫ (g : Fin K → ℝ), heat θ (mag a D) (start a 3.6 D θ (Z g)) ^ 2 ∂gaussPi (Fin K) - mass a D₀ * θ / 2 - dot a D D / 4
  obtain ⟨w, k1, k2⟩ := L.trap hR hp w bd hd <| by
    --> ⊢ (∫ (x : ℝ), d x ^ 2 ∂ R.law) / 7.2 + localF R a D₀ 0 - 710542735760100185871124267578125e-67 ≤ localF R a D θ
    have := le_of_abs_le <| tv (fun x => heat θ (pressure a D) x - pressure a D₀ x - d x ^ 2 / 7.2 + 1.8 * (mag a D₀ x - R.m R.q x) ^ 2) 1.678466796875e-11
      (Tame.meas (by tame)) fun x => by
        --> x : ℝ
        --> ⊢ |heat θ (pressure a D) x - pressure a D₀ x - d x ^ 2 / 7.2 + 1.8 * (mag a D₀ x - R.m R.q x) ^ 2| ≤ 1678466796875e-23
        have l := ((sigmoid_mag hF 0).prox_mem κ0 (heat_tangent ha D₀ 0) x (R.m R.q x)).1.trans
          ((sigmoid_mag hF 0).prox_min κ0 (heat_tangent ha D₀ 0) _ (heat θ (mag a D) (x + d x)))
        --> l : heat 0 (pressure a D₀) x + 3.6 / 2 * R.m R.q x ^ 2 - 3.6 / 2 * (heat 0 (mag a D₀) x - R.m R.q x) ^ 2 ≤ heat 0 (pressure a D₀) (x + 3.6 * R.m R.q x - 3.6 * heat θ (mag a D) (x + d x)) + 3.6 / 2 * heat θ (mag a D) (x + d x) ^ 2
        have u := ((sigmoid_mag hF' θ).prox_mem κ0 (heat_tangent ha D θ) x (R.m R.q x)).2
        --> hu : Queries u✝
        --> hS : ∀ (m : (Fin K → ℝ) → ℝ), Measurable m → (∀ (g : Fin K → ℝ), |m g| ≤ 1) → … ≤ ampEnergy u✝ m
        --> u : heat θ (pressure a D) (prox 3.6 (heat θ (mag a D)) (x + 3.6 * R.m R.q x)) + 3.6 / 2 * heat θ (mag a D) (prox 3.6 (heat θ (mag a D)) (x + 3.6 * R.m R.q x)) ^ 2 ≤ heat θ (pressure a D) x + 3.6 / 2 * R.m R.q x ^ 2 - (prox 3.6 (heat θ (mag a D)) (x + 3.6 * R.m R.q x) - x) ^ 2 / (2 * 3.6)
        rw [← start, ed] at u
        --> u : heat θ (pressure a D) (x + d x) + 3.6 / 2 * heat θ (mag a D) (x + d x) ^ 2 ≤ … - (x + d x - x) ^ 2 / (2 * 3.6)
        rw [show x + 3.6 * R.m R.q x - 3.6 * _ = x + d x by linear_combination 3.6 * hd x, heat_zero, heat_zero] at l
        --> l : pressure a D₀ x + 3.6 / 2 * R.m R.q x ^ 2 - 3.6 / 2 * (mag a D₀ x - R.m R.q x) ^ 2 ≤ pressure a D₀ (x + d x) + …
        exact abs_le.2 ⟨by linear_combination l + u + neg_le_of_abs_le (L.close hp w (x + d x)),
          by linear_combination le_of_abs_le (L.close hp w x) + 1.8 * sup x + sq_nonneg (d x) / 7.2⟩
    --> this : ∫ (g : Fin K → ℝ), heat θ (pressure a D) (X g) - pressure a D₀ (X g) - d (X g) ^ 2 / 7.2 + 1.8 * (mag a D₀ (X g) - R.m R.q (X g)) ^ 2 ∂gaussPi (Fin K) - ∫ (x : ℝ), heat θ (pressure a D) x - pressure a D₀ x - d x ^ 2 / 7.2 + 1.8 * (mag a D₀ x - R.m R.q x) ^ 2 ∂ R.law ≤ 1678466796875e-23 * 23283064365386962890625e-46
    lsplit at this
    --> this : … - (∫ (a_1 : ℝ), heat θ (pressure a D) a_1 ∂ R.law - ∫ (a_1 : ℝ), pressure a D₀ a_1 ∂ R.law - (∫ (a : ℝ), d a ^ 2 ∂ R.law) / 7.2 + 1.8 * ∫ (a_1 : ℝ), (mag a D₀ a_1 - R.m R.q a_1) ^ 2 ∂ R.law) ≤ …
    isplit at this up lo
    --> this : ∫ (a_1 : Fin K → ℝ), heat θ (pressure a D) (X a_1) ∂gaussPi (Fin K) - ∫ (a_1 : Fin K → ℝ), pressure a D₀ (X a_1) ∂gaussPi (Fin K) - (∫ (a : Fin K → ℝ), d (X a) ^ 2 ∂gaussPi (Fin K)) / 7.2 + 1.8 * ∫ (a_1 : Fin K → ℝ), (mag a D₀ (X a_1) - R.m R.q (X a_1)) ^ 2 ∂gaussPi (Fin K) - … ≤ …
    --> up : … + 3.6 / 2 * ∫ (a_1 : Fin K → ℝ), … ∂gaussPi (Fin K) ≤ ∫ (a_1 : Fin K → ℝ), heat θ (pressure a D) (X a_1) ∂gaussPi (Fin K) + 3.6 / 2 * ∫ (a : Fin K → ℝ), R.m R.q (X a) ^ 2 ∂gaussPi (Fin K) - (∫ (a : Fin K → ℝ), d (X a) ^ 2 ∂gaussPi (Fin K)) / (2 * 3.6)
    --> lo : ∫ (a_1 : Fin K → ℝ), pressure a D₀ (X a_1) ∂gaussPi (Fin K) + 3.6 / 2 * ∫ (a : Fin K → ℝ), R.m R.q (X a) ^ 2 ∂gaussPi (Fin K) - 3.6 / 2 * ∫ (a_1 : Fin K → ℝ), (mag a D₀ (X a_1) - R.m R.q (X a_1)) ^ 2 ∂gaussPi (Fin K) ≤ …
    simp only [localF, heat_zero]
    --> ⊢ (∫ (x : ℝ), d x ^ 2 ∂ R.law) / 7.2 + (∫ (x : ℝ), pressure a D₀ x ∂ R.law - mass a D₀ * 0 / 2 - dot a D₀ D₀ / 4) - … ≤ ∫ (x : ℝ), heat θ (pressure a D) x ∂ R.law - mass a D * θ / 2 - dot a D D / 4
    linear_combination this + h0 + lo + up + θ / 2 * hp.2.1 + 1.8 * near
  --> w : wall R a D₀ (D, θ) < 0 ∧ susc a D 0 ≤ 1.67803
  --> k1 : √θ * (1 - ∫ (x : ℝ), heat θ (susc a D) (x + d x) ^ 2 ∂ R.law + 1.67803 ^ 2 * 23283064365386962890625e-46) ≤ 19073486328125e-32
  --> k2 : √θ * (∫ (x : ℝ), heat θ (fun x => susc a D x ^ 2) (x + d x) ∂ R.law - 1 + 1.67803 ^ 2 * 23283064365386962890625e-46) ≤ 3814697265625e-31
  have χ := hump_susc hF' w.2
  --> χ : Hump 1.67803 (susc a D)
  have k {f} (hf : Hump (1.67803 ^ 2) f) := abs_le.1 (tv _ _ (hf.bdd.comp (measurable_id'.fun_add md)).1 fun _ => hf.abs_le _)
  --> k : ∀ {f : ℝ → ℝ}, Hump (1.67803 ^ 2) f → -(1.67803 ^ 2 * 23283064365386962890625e-46) ≤ ∫ (g : Fin K → ℝ), f (X g + d (X g)) ∂gaussPi (Fin K) - ∫ (x : ℝ), f (x + d x) ∂ R.law ∧ ∫ (g : Fin K → ℝ), f (X g + d (X g)) ∂gaussPi (Fin K) - ∫ (x : ℝ), f (x + d x) ∂ R.law ≤ 1.67803 ^ 2 * 23283064365386962890625e-46
  simp only [← ed (X _), eZ] at k
  --> k : ∀ {f : ℝ → ℝ}, Hump (1.67803 ^ 2) f → … ≤ ∫ (g : Fin K → ℝ), f (start a 3.6 D θ (Z g)) ∂gaussPi (Fin K) - ∫ (x : ℝ), f (x + d x) ∂ R.law ∧ ∫ (g : Fin K → ℝ), f (start a 3.6 D θ (Z g)) ∂gaussPi (Fin K) - ∫ (x : ℝ), f (x + d x) ∂ R.law ≤ …
  refine (le_freeEnergy_of_max (ξ := 1.9073486328125e-19)
    (S := S - ∫ g, pressure a D₀ (X g) + 3.6 / 2 * R.m R.q (X g) ^ 2 - 3.6 / 2 * (mag a D₀ (X g) - R.m R.q (X g)) ^ 2 ∂gaussPi _)
    hN big κ0 ha hF.2 hZ hp (hm.isLocalMax ((cw.tendsto _).eventually_le_const w.1)) L.c1.le hu (fun m mm m1 => ?_) (by norm_num)
    (by linear_combination k1 + √θ * (k (χ.heat θ).sq).1) (by linear_combination (k2 + √θ * (k (χ.sq.heat θ)).2) / 2)).mono fun n => le_trans ?_
  --> m : (Fin K → ℝ) → ℝ;  mm : Measurable m;  m1 : ∀ (g : Fin K → ℝ), |m g| ≤ 1
  --> ⊢ S - ∫ (g : Fin K → ℝ), pressure a D₀ (X g) + 3.6 / 2 * R.m R.q (X g) ^ 2 - 3.6 / 2 * (mag a D₀ (X g) - R.m R.q (X g)) ^ 2 ∂gaussPi (Fin K) + ∫ (g : Fin K → ℝ), Z g * m g + (mass a D₀ - 3.6) / 2 * m g ^ 2 ∂gaussPi (Fin K) ≤ ampEnergy u m
  · have := Bdd.tame ⟨mm, 1, m1⟩
    --> this : Tame m
    rw [sub_add_eq_add_sub, add_sub_assoc, ← integral_sub (by tame) (by tame)]
    --> ⊢ S + ∫ (a_1 : Fin K → ℝ), Z a_1 * m a_1 + (mass a D₀ - 3.6) / 2 * m a_1 ^ 2 - (pressure a D₀ (X a_1) + 3.6 / 2 * R.m R.q (X a_1) ^ 2 - 3.6 / 2 * (mag a D₀ (X a_1) - R.m R.q (X a_1)) ^ 2) ∂gaussPi (Fin K) ≤ ampEnergy u m
    simpa only [eZ] using hS m mm m1
  --> n : ℕ
  --> ⊢ … ≤ S - ∫ (g : Fin K → ℝ), pressure a D₀ (X g) + 3.6 / 2 * R.m R.q (X g) ^ 2 - 3.6 / 2 * (mag a D₀ (X g) - R.m R.q (X g)) ^ 2 ∂gaussPi (Fin K) + moreau a 3.6 (mass a D₀) Z D θ - mass a D₀ / 2 * 19073486328125e-32 ^ 2 - (37 * √a + 2 / ↑N)
  · rw [moreau]
    --> ⊢ … ≤ … + (∫ (g : Fin K → ℝ), heat θ (pressure a D) (start a 3.6 D θ (Z g)) ∂gaussPi (Fin K) + 3.6 / 2 * ∫ (g : Fin K → ℝ), heat θ (mag a D) (start a 3.6 D θ (Z g)) ^ 2 ∂gaussPi (Fin K) - mass a D₀ * θ / 2 - dot a D D / 4) - … - (37 * √a + 2 / ↑N)
    linear_combination h0 + lo + 1.818989403545856475830078125e-38 * L.c1

end

end QSK.Quantum
end

section -- Quantum.Lower
/-! The lower bound, from the reference solution and the local theorem. -/

namespace QSK.Quantum

open MeasureTheory Real Many Parisi Chain Boson Filter Topology Set

variable {N : ℕ} [NeZero N] {a b c : ℝ} {η : ℝ × ℝ} {D : ZMod N → ℝ} {R : Ref}

theorem eventually_big (ha : 0 < a) : ∀ᶠ N : ℕ in atTop, 131 + 2 * log (2 * N + 1) ≤ a * (a * N) := by
  filter_upwards [(tendsto_natCast_atTop_atTop.const_mul_atTop (pow_pos ha 2)).eventually_ge_atTop (a ^ 2 / 2 + 262 - 4 * log (a ^ 2 / 8))] with N h
  --> N : ℕ;  h : a ^ 2 / 2 + 262 - 4 * log (a ^ 2 / 8) ≤ a ^ 2 * ↑N
  have := log_le_self (x := a ^ 2 / 8 * (2 * N + 1)) (by positivity)
  --> this : log (a ^ 2 / 8 * (2 * ↑N + 1)) ≤ a ^ 2 / 8 * (2 * ↑N + 1)
  rw [log_mul (by positivity) (by positivity)] at this
  --> this : log (a ^ 2 / 8) + log (2 * ↑N + 1) ≤ a ^ 2 / 8 * (2 * ↑N + 1)
  linarith

variable (hR : Shape R)
include hR

theorem le_freeEnergy_of_good (hN : Even N) (big : 131 + 2 * log (2 * N + 1) ≤ a * (a * N))
    (G : Good R c b η a D) (L : Rigid R a D) :
    ∀ᶠ n in atTop, R.val + ∫ x, pressure a D x - R.Φ R.q x ∂ R.law - c * R.q / 2 - 9.9e-38 - dot a D D / 4 - 1.818989403545856475830078125e-38 - (37 * √a + 2 / N) ≤ freeEnergy a N n := by
  obtain ⟨K, u, X, hu, hX, tv, hS⟩ := R.amp G.c_near
  --> K : ℕ;  u : Fin K → (Fin K → ℝ) → ℝ;  X : (Fin K → ℝ) → ℝ;  hu : Queries u;  hX : Lin X
  --> tv : ∀ (f : ℝ → ℝ) (B : ℝ), Measurable f → (∀ (x : ℝ), |f x| ≤ B) → |∫ (g : Fin K → ℝ), f (X g) ∂gaussPi (Fin K) - ∫ (x : ℝ), f x ∂ R.law| ≤ B * 23283064365386962890625e-46
  --> hS : ∀ (m : (Fin K → ℝ) → ℝ), Measurable m → (∀ (g : Fin K → ℝ), |m g| ≤ 1) → R.val - c * R.q / 2 - 81e-39 + ∫ (g : Fin K → ℝ), X g * m g + c * m g ^ 2 / 2 - R.E (X g) - 1.8 * (m g - R.E' (X g)) ^ 2 ∂gaussPi (Fin K) ≤ ampEnergy u m
  obtain rfl := G.mass_eq
  --> G : Good R (mass a D) b η a D
  --> hS : ∀ (m : (Fin K → ℝ) → ℝ), Measurable m → (∀ (g : Fin K → ℝ), |m g| ≤ 1) → R.val - mass a D * R.q / 2 - 81e-39 + ∫ (g : Fin K → ℝ), X g * m g + mass a D * m g ^ 2 / 2 - R.E (X g) - 1.8 * (m g - R.E' (X g)) ^ 2 ∂gaussPi (Fin K) ≤ ampEnergy u m
  --> ⊢ ∀ᶠ (n : ℕ) in atTop, … - mass a D * R.q / 2 - 99e-39 - dot a D D / 4 - 1818989403545856475830078125e-65 - (37 * √a + 2 / ↑N) ≤ freeEnergy a N n
  have ha := G.ferro.pos
  --> ha : 0 < a
  refine le_freeEnergy_of_rigid hN big hR L (hR.mag_near G) G.mag_sup hu hX tv fun m mm m1 => le_trans ?_ (hS m mm m1)
  --> m : (Fin K → ℝ) → ℝ;  mm : Measurable m;  m1 : ∀ (g : Fin K → ℝ), |m g| ≤ 1
  --> ⊢ … + ∫ (g : Fin K → ℝ), (X g + 3.6 * R.m R.q (X g)) * m g + (mass a D - 3.6) / 2 * m g ^ 2 - (pressure a D (X g) + 3.6 / 2 * R.m R.q (X g) ^ 2 - 3.6 / 2 * (mag a D (X g) - R.m R.q (X g)) ^ 2) ∂gaussPi (Fin K) ≤ R.val - mass a D * R.q / 2 - 81e-39 + ∫ (g : Fin K → ℝ), X g * m g + mass a D * m g ^ 2 / 2 - R.E (X g) - 1.8 * (m g - R.E' (X g)) ^ 2 ∂gaussPi (Fin K)
  have := Bdd.tame ⟨mm, 1, m1⟩
  --> this : Tame m
  have := (bdd_mag ha D).tame
  --> this : Tame fun h => mag a D h
  have := (lin_pressure ha D).tame
  --> this : Tame fun h => pressure a D h
  have h := le_of_abs_le <| tv (fun x => 1.8 * (mag a D x - R.m R.q x) ^ 2 - (pressure a D x - R.Φ R.q x)) (1.8 * 9.31322574615478515625e-21 + 2.3283064365386962890625e-23)
    (Tame.meas (by tame)) fun x => by grw [abs_sub, abs_of_nonneg (by positivity), G.near, G.mag_sup]
  --> h : ∫ (g : Fin K → ℝ), 1.8 * (mag a D (X g) - R.m R.q (X g)) ^ 2 - (pressure a D (X g) - R.Φ R.q (X g)) ∂gaussPi (Fin K) - ∫ (x : ℝ), 1.8 * (mag a D x - R.m R.q x) ^ 2 - (pressure a D x - R.Φ R.q x) ∂ R.law ≤ (1.8 * 931322574615478515625e-41 + 23283064365386962890625e-45) * 23283064365386962890625e-46
  unfold Funs.E Funs.E'
  --> ⊢ … ≤ R.val - mass a D * R.q / 2 - 81e-39 + ∫ (g : Fin K → ℝ), X g * m g + mass a D * m g ^ 2 / 2 - R.Φ R.q (X g) - 1.8 * (m g - R.m R.q (X g)) ^ 2 ∂gaussPi (Fin K)
  simp only [sub_sq (m _), add_mul (X _), mul_assoc, mul_comm (m _)]
  --> ⊢ … + ∫ (g : Fin K → ℝ), X g * m g + 3.6 * (R.m R.q (X g) * m g) + (mass a D - 3.6) / 2 * m g ^ 2 - … ∂gaussPi (Fin K) ≤ R.val - mass a D * R.q / 2 - 81e-39 + ∫ (g : Fin K → ℝ), … - 1.8 * (m g ^ 2 - 2 * (R.m R.q (X g) * m g) + R.m R.q (X g) ^ 2) ∂gaussPi (Fin K)
  lsplit at h ⊢
  --> h : … - (1.8 * ∫ (a_1 : ℝ), (mag a D a_1 - R.m R.q a_1) ^ 2 ∂ R.law - (∫ (a_1 : ℝ), pressure a D a_1 ∂ R.law - ∫ (a : ℝ), R.Φ R.q a ∂ R.law)) ≤ …
  --> ⊢ R.val + (∫ (a_1 : ℝ), pressure a D a_1 ∂ R.law - ∫ (a : ℝ), R.Φ R.q a ∂ R.law) - mass a D * R.q / 2 - 99e-39 + … ≤ …
  isplit at h ⊢
  --> h : 1.8 * ∫ (a_1 : Fin K → ℝ), (mag a D (X a_1) - R.m R.q (X a_1)) ^ 2 ∂gaussPi (Fin K) - (∫ (a_1 : Fin K → ℝ), pressure a D (X a_1) ∂gaussPi (Fin K) - ∫ (a : Fin K → ℝ), R.Φ R.q (X a) ∂gaussPi (Fin K)) - … ≤ …
  --> ⊢ (long)
  linear_combination h + 1.8 * hR.mag_near G

theorem le_value_of_good (h : ∀ᶠ a in 𝓝[>] 0, ∀ᶠ N in atTop, ∃ D : ZMod (N + 1) → ℝ,
    Good R c b η a D ∧ Rigid R a D) : η.1 - 1.18e-37 ≤ value := by
  obtain ⟨a, h, hv, a0, a1⟩ := (h.and ((le_value_of_freeEnergy (ε := 3.552713678800500929355621337890625e-43) (by norm_num)).and
    (Ioo_mem_nhdsGT (a := 3.552713678800500929355621337890625e-43 ^ 2) (by norm_num)))).exists
  --> a : ℝ;  h : ∀ᶠ (N : ℕ) in atTop, ∃ D, Good R c b η a D ∧ Rigid R a D
  --> hv : ∀ᶠ (N : ℕ) in atTop, ∀ (x : NeZero N) (x_1 : ℝ), (∀ᶠ (n : ℕ) in atTop, x_1 ≤ freeEnergy a N n) → x_1 - 3552713678800500929355621337890625e-76 ≤ value
  --> a0 : 0 < a;  a1 : a < 3552713678800500929355621337890625e-76 ^ 2
  obtain ⟨N, hN⟩ := (h.and ((tendsto_add_atTop_nat 1).eventually (hv.and ((eventually_big a0).and
    ((tendsto_const_div_atTop_nhds_zero_nat (2 : ℝ)).eventually_le_const (u := 3.552713678800500929355621337890625e-43) (by norm_num)))))).exists_forall_of_atTop
  --> N : ℕ
  --> hN : ∀ (b_1 : ℕ), N ≤ b_1 → (∃ D, Good R c b η a D ∧ Rigid R a D) ∧ (∀ (x : NeZero (b_1 + 1)) (x_1 : ℝ), (∀ᶠ (n : ℕ) in atTop, x_1 ≤ freeEnergy a (b_1 + 1) n) → x_1 - 3552713678800500929355621337890625e-76 ≤ value) ∧ 131 + 2 * log (2 * ↑(b_1 + 1) + 1) ≤ a * (a * ↑(b_1 + 1)) ∧ 2 / ↑(b_1 + 1) ≤ 3552713678800500929355621337890625e-76
  obtain ⟨⟨D, G, hC⟩, hv, big, h3⟩ := hN (2 * N + 1) (by omega)
  --> D : ZMod (2 * N + 1 + 1) → ℝ;  G : Good R c b η a D;  hC : Rigid R a D
  --> hv : ∀ (x : NeZero (2 * N + 1 + 1)) (x_1 : ℝ), (∀ᶠ (n : ℕ) in atTop, x_1 ≤ freeEnergy a (2 * N + 1 + 1) n) → …
  --> big : 131 + 2 * log (2 * ↑(2 * N + 1 + 1) + 1) ≤ a * (a * ↑(2 * N + 1 + 1))
  --> h3 : 2 / ↑(2 * N + 1 + 1) ≤ 3552713678800500929355621337890625e-76
  linarith [hv _ _ (le_freeEnergy_of_good hR ⟨N + 1, by omega⟩ big G hC), (sqrt_lt' (by norm_num)).2 a1, G.energy.1]

end QSK.Quantum
end

section -- Quantum.Shape
/-! The reference solution has the required `Shape`. -/

namespace QSK.Quantum

open Real Parisi Cheb Numerics Set

variable (hP : Parisi.Facts) (hQ : Facts)
include hP hQ

theorem shape_nonpos (x : ℝ) (e : ℕ) (he : e < 4 := by decide) : letI S f d := data.S f 0 d 1 (yy x)
    shape_poly e (yy x) (S 0 1) (S 0 2) (S 0 3) (S 1 1) ≤ 0 := by
  have p : Cheb.IsPoly 517 fun y => shape_poly e y (data.S 0 0 1 1 y) (data.S 0 0 2 1 y) (data.S 0 0 3 1 y) (data.S 1 0 1 1 y) := by
    have p f d (hf : f < 4) : Cheb.IsPoly 249 (data.S f 0 d 1) := (isPoly_series ..).mono (Nat.sub_le_sub_right ((data_ok hP).size f hf).2 1)
    unfold shape_poly
    open Data in split_ifs <;> poly_using p
  obtain ⟨φ, φ0, φ1, hφ⟩ : ∃ φ : ℝ, 0 ≤ 3000 * φ ∧ φ < 3.2 ∧ ∀ k : ℕ, T 0 k (yy x) = cos (k * φ) :=
    ⟨_, by linarith [arcsin_le_pi_div_two (2 * yy x - 1)], by linarith [neg_pi_div_two_le_arcsin (2 * yy x - 1), pi_lt_d2], T_eq_cos (yy_mem x)⟩
  refine (congrFun (p.expand (data_ok hP).N1) _).trans_le ((Finset.sum_le_sum fun k _ => ?_).trans
    (hQ.1 ⌊3000 * φ⌋₊ ((Nat.floor_lt φ0).2 (by push_cast; linarith)) e he))
  --> k : ℕ;  x✝ : k ∈ Finset.range (data.N 1)
  --> ⊢ coef (data.N 1) (fun y => shape_poly e y (data.S 0 0 1 1 y) (data.S 0 0 2 1 y) (data.S 0 0 3 1 y) (data.S 1 0 1 1 y)) k * T 0 k (yy x) ≤ shape_term (shape_coef e k) k ⌊3000 * φ⌋₊
  rw [hφ, show coef (data.N 1) _ k = shape_coef e k from congrArg (_ * ·) <| Finset.sum_congr rfl fun j hj => by
    --> j : ℕ;  hj : j ∈ Finset.range (data.N 1)
    --> ⊢ shape_poly e (node (data.N 1) j) (data.S 0 0 1 1 (node (data.N 1) j)) (data.S 0 0 2 1 (node (data.N 1) j)) (data.S 0 0 3 1 (node (data.N 1) j)) (data.S 1 0 1 1 (node (data.N 1) j)) * T 0 k (node (data.N 1) j) = shape_at e j * par_cheb 0 1 j k
    simp only [shape_at, par_end, par_T, par_T_eq (Finset.mem_range.1 hj), S_at_one]
    rfl, shape_term]
  --> ⊢ shape_coef e k * cos (↑k * φ) ≤ if k < 48 then shape_coef e k * cos (↑k * (↑⌊3000 * φ⌋₊ / 3000)) + |shape_coef e k| * (↑k / 3000) else |shape_coef e k|
  split
  --> h✝ : k < 48  ⊢ shape_coef e k * cos (↑k * φ) ≤ …
  · grw [← sub_le_iff_le_add', ← mul_sub, le_abs_self (_ * (_ - _)), abs_mul, abs_cos_sub_cos_le, ← mul_sub, abs_mul, Nat.abs_cast,
      show |φ - _| ≤ 3000⁻¹ from abs_le.2 ⟨by linarith [Nat.floor_le φ0], by linarith [Nat.lt_floor_add_one (3000 * φ)]⟩, div_eq_mul_inv]
  --> h✝ : ¬k < 48  ⊢ shape_coef e k * cos (↑k * φ) ≤ |shape_coef e k|
  · grw [le_abs_self (_ * _), abs_mul, abs_cos_le_one, mul_one]

theorem shape : Shape (sol hP) := by
  have q0 := (data_ok hP).q0.ne'
  --> q0 : data.q ≠ 0
  have y0 : rho 0 = 1 ∧ yy 0 = 1 := by simp [yy, rho]
  have k {x v c w : ℝ} (h : (1 - yy x ^ 2) * v ^ 2 - c ^ 2 ≤ 0) (e : w ^ 2 = (ss x * v) ^ 2) (c0 : 0 ≤ c) : |w| ≤ c :=
    abs_le_of_sq_le_sq (by rwa [e, mul_pow, ss_sq, ← sub_nonpos]) c0
  refine ⟨?_, fun x x0 => ?_, fun x => k (x := x) (le_of_eq_of_le (congrArg _ (by norm_num)) (shape_nonpos hP hQ x 1)) ?_ two_pos.le,
    fun x => k (shape_nonpos hP hQ x 2) ?_ (by norm_num), hQ.2.2.1.trans_eq ?_, fun x => k (shape_nonpos hP hQ x 3) ?_ (by norm_num)⟩
  --> ⊢ (sol hP).p 0 ≤ 0.6
  · rw [Funs.p, ← div_div, div_le_iff₀ (sol hP).av_one_pos, sol_w]
    --> ⊢ rexp (par_slope * rho 0 + series 0 (par_ny 1) (par_last 1) (yy 0) - 0 ^ 2 / (2 * (sol hP).q)) / √(2 * π * (sol hP).q) ≤ 0.6 * (sol hP).av (sol hP).q fun x => 1
    refine le_of_eq_of_le ?_ (hQ.2.1.trans (by linarith [le_of_abs_le (sol hP).av_one]))
    --> ⊢ … = rexp (par_slope + ∑ k ∈ Finset.range (par_ny 1), par_last 1 k) / √(2 * π * par_q)
    simp [y0, sol_q, series, T_at_one]
  --> x : ℝ;  x0 : x ≥ 0  ⊢ -deriv (sol hP).p x ∈ Icc (1.792 * x * (sol hP).p x) (2.92 * x * (sol hP).p x)
  · obtain ⟨l, r⟩ := abs_le_of_sq_le_sq' (sub_nonpos.1 (shape_nonpos hP hQ x 0)) (by norm_num)
    --> l : -0.564 ≤ 1 / par_q - yy x * (par_slope - yy x ^ 2 * (fun f d => data.S f 0 d 1 (yy x)) 1 1) - 2.356
    --> r : 1 / par_q - yy x * (par_slope - yy x ^ 2 * (fun f d => data.S f 0 d 1 (yy x)) 1 1) - 2.356 ≤ 0.564
    have := (sol hP).p_pos x
    --> this : 0 < (sol hP).p x
    rw [((sol hP).hasDerivAt_p x).deriv, show _ / (sol hP).q = x * (yy x * data.F1 par_slope 1 1 (yy x) - 1 / data.q) by
      simp only [sol_F, Data.funs, div_self q0, par_slope_eq, ss]; field, Data.F1, show data.q = par_q from rfl]
    --> ⊢ -((sol hP).p x * (x * (yy x * (par_slope - yy x ^ 2 * data.S 1 0 1 1 (yy x)) - 1 / par_q))) ∈ …
    exact ⟨by linear_combination x * (sol hP).p x * l, by linear_combination x * (sol hP).p x * r⟩
  --> x : ℝ  ⊢ (sol hP).E' x ^ 2 = (ss x * (1 - yy x ^ 2 * (fun f d => data.S f 0 d 1 (yy x)) 0 1)) ^ 2
  all_goals simp only [sol_F, Funs.E', Data.funs, div_self q0]
  --> ⊢ (ss x * data.F1 1 0 1 (yy x)) ^ 2 = (ss x * (1 - yy x ^ 2 * data.S 0 0 1 1 (yy x))) ^ 2
  · rfl
  --> ⊢ (x * data.F2 1 0 1 (yy x)) ^ 2 = (ss x * (yy x ^ 2 + (2 * yy x ^ 2 - 3 * yy x ^ 4) * data.S 0 0 1 1 (yy x) + (1 - yy x ^ 2) * yy x ^ 3 * data.S 0 0 2 1 (yy x))) ^ 2
  · rw [Data.F2, ss]
    --> ⊢ (x * (yy x ^ 3 * 1 + (2 * yy x ^ 3 - 3 * yy x ^ 5) * data.S 0 0 1 1 (yy x) + (1 - yy x ^ 2) * yy x ^ 4 * data.S 0 0 2 1 (yy x))) ^ 2 = (x * yy x * …) ^ 2
    ring
  --> ⊢ 1 - ∑ k ∈ Finset.range (par_ny 0), par_last 0 k * (2 * ↑k ^ 2) = data.F2 1 0 1 (yy 0)
  · simp only [Data.F2, y0, S_at_one, series, T1_at_one]
    --> ⊢ … = 1 ^ 3 * 1 + (2 * 1 ^ 3 - 3 * 1 ^ 5) * ∑ x ∈ Finset.range (par_ny 0), par_last 0 x * (2 * ↑x ^ 2) + (1 - 1 ^ 2) * 1 ^ 4 * ∑ k ∈ Finset.range (par_ny 0), par_last 0 k * T 2 k 1
    ring
  --> ⊢ (deriv (data.F2 1 0 1) (yy x) * (-ss x * yy x ^ 2)) ^ 2 = (ss x * (yy x ^ 4 * (3 + (6 - 15 * yy x ^ 2) * data.S 0 0 1 1 (yy x) + (6 * yy x - 9 * yy x ^ 3) * data.S 0 0 2 1 (yy x) + (yy x ^ 2 - yy x ^ 4) * data.S 0 0 3 1 (yy x)))) ^ 2
  · have d n := hasDerivAt_pow n (yy x)
    --> d : ∀ (n : ℕ), HasDerivAt (fun x => x ^ n) (↑n * yy x ^ (n - 1)) (yy x)
    unfold Data.F2
    --> ⊢ (deriv (fun y => y ^ 3 * 1 + (2 * y ^ 3 - 3 * y ^ 5) * data.S 0 0 1 1 y + (1 - y ^ 2) * y ^ 4 * data.S 0 0 2 1 y) (yy x) * (-ss x * yy x ^ 2)) ^ 2 = …
    rw [((((d 3).mul_const _).fun_add ((((d 3).const_mul _).fun_sub ((d 5).const_mul _)).fun_mul (data.dS_y ..))).fun_add
      ((((d 2).const_sub _).fun_mul (d 4)).fun_mul (data.dS_y ..))).deriv]
    --> ⊢ ((↑3 * yy x ^ (3 - 1) * 1 + ((2 * (↑3 * yy x ^ (3 - 1)) - 3 * (↑5 * yy x ^ (5 - 1))) * data.S 0 0 1 1 (yy x) + (2 * yy x ^ 3 - 3 * yy x ^ 5) * data.S 0 0 (1 + 1) 1 (yy x)) + ((-(↑2 * yy x ^ (2 - 1)) * yy x ^ 4 + (1 - yy x ^ 2) * (↑4 * yy x ^ (4 - 1))) * data.S 0 0 2 1 (yy x) + (1 - yy x ^ 2) * yy x ^ 4 * data.S 0 0 (2 + 1) 1 (yy x))) * (-ss x * yy x ^ 2)) ^ 2 = …
    ring

end QSK.Quantum
end

section -- Quantum.Main
/-! The lower bound, from the numerical facts and a good reference bath. -/

namespace QSK.Quantum

open MeasureTheory Real Many Parisi Chain Boson Set QSK.Path Concave QSK.Calm Local Numerics

variable {N : ℕ} [NeZero N] {a b c θ h : ℝ} {η : ℝ × ℝ} {c1 : c < 1} {R : Ref} {hP : Parisi.Facts}

theorem Shape.heatLaw_mem (S : Shape R) (θ0 : 0 ≤ θ) (θ1 : θ ≤ 3.5762786865234375e-15) (h0 : 0 < h) :
    (heatLaw R θ).u h ∈ Icc (1.79 * h * (heatLaw R θ).p h) (2.93 * h * (heatLaw R θ).p h) := by
  have l := heatLaw_score (c := -1) (σ := -1.792) R (fun x x0 => by linarith only [(S.score x x0).1]) θ0 h0.le
  --> l : (-1 + -1.792 * θ) * (heatLaw R θ).u h ≤ -1.792 * h * (heatLaw R θ).p h
  have r := heatLaw_score (c := 1) (σ := 2.92) R (fun x x0 => by linarith only [(S.score x x0).2]) θ0 h0.le
  --> r : (1 + 2.92 * θ) * (heatLaw R θ).u h ≤ 2.92 * h * (heatLaw R θ).p h
  have p := mul_nonneg h0.le ((heatLaw R θ).p_nonneg h)
  --> p : 0 ≤ h * (heatLaw R θ).p h
  have u : 0 ≤ (heatLaw R θ).u h := nonneg_of_mul_nonneg_right (a := 1 + 1.792 * θ) (by linarith) (by positivity)
  exact ⟨by linarith [mul_le_mul_of_nonneg_left θ1 u], by linarith [mul_nonneg θ0 u]⟩

theorem base_of_good {K₀ : State (diffuse R c1) a N} (q0 : K₀.q = 0) (G : Good R c b η a K₀.D) : Base K₀ ∧ Resid a K₀.R b := by
  have ϑ : K₀.ϑ = 0 := sub_eq_zero.2 (K₀.c_eq.trans G.mass_eq.symm)
  have e : K₀.R = resid R.law a K₀.D := funext fun τ => congrArg (· - _) <| (heatLaw_E R K₀.q (by tame) (K₀.G_neg τ)).trans <| by
    --> τ : ZMod N  ⊢ ∫ (x : ℝ), heat K₀.q (K₀.G τ) x ∂ R.law = ∫ (h : ℝ), corr a K₀.D h τ ∂ R.law
    simp only [q0, heat_zero, Site.G, K₀.y_of_zero ϑ]
  have b0 := G.b_nonneg
  --> b0 : 0 ≤ b
  have r : Resid a K₀.R b := e ▸ ⟨by linarith [G.zero], _, G.envelope, fun _ _ => by simp [ft, dot]; positivity, by simp [dot]; /-> ⊢ 0 ≤ 1.18 * (b / 400) ^ 2 -/ positivity⟩
  refine ⟨G.base rfl r (by norm_num [diffuse]) ϑ ?_, r⟩
  --> ⊢ |K₀.T - 1| ≤ 152587890625e-23
  grw [(state_eq K₀ G.mass_eq).2.2.1, q0, heat_zero, G.susc_sq]
  --> ⊢ 152587890625e-24 ≤ 152587890625e-23
  norm_num

variable (hC : Calm.Facts) (hQ : Facts)
include hC hQ

theorem docile {K₀ : State (diffuse (sol hP) c1) a N} (q0 : K₀.q = 0) (G : Good (sol hP) c b η a K₀.D) : Docile K₀ := fun K q ϑ m => by
  --> ⊢ Signs K ∧ Gain K₀ K 181188397618825547397136688232421875e-68
  have S := shape hP hQ
  --> S : Shape (sol hP)
  obtain ⟨B, r⟩ := base_of_good q0 G
  --> B : Base K₀;  r : Resid a K₀.R b
  have O := G.ohmic
  --> O : Ohmic a K₀.D
  let M : State _ a N := (diffuse (sol hP) c1).state (K₀.D ⊓ K.D) K.q ⟨O.pos, K.ferro.2, fun τ => le_min (K₀.ferro.3 τ) (K.ferro.3 τ)⟩ K.mem
  have e : K₀.D - M.D = surplus K₀.D K.D := funext fun τ => by rw [surplus, ← sub_self (K₀.D τ), max_comm, max_sub_sub_left]; /-> τ : ZMod N  ⊢ (K₀.D - M.D) τ = K₀.D τ - min (K₀.D τ) (K.D τ) -/ rfl
  rw [← e] at m
  --> m : mass a (K₀.D - M.D) ≤ 1220703125e-16
  have close {K : State (diffuse (sol hP) c1) a N} (l : M.D ≤ K.D) (ϑ : 0 ≤ K.ϑ) : Close (sol hP) K₀.toSite K.toSite 0.002 :=
    ⟨B.ϑ, G.susc_le 0, G.mag_near, ϑ, by
      --> q : K✝.q ≤ 35762786865234375e-31;  ϑ✝ : 0 ≤ K✝.ϑ;  e : K₀.D - M.D = surplus K₀.D K✝.D;  l : M.D ≤ K.D
      --> ⊢ (mass a fun τ => max (K₀.D τ - K.D τ) 0) + max (K.c - K₀.c) 0 ≤ 2e-3
      grw [mass_mono (D' := K₀.D - M.D) O.pos.le fun τ => max_le (sub_le_sub_left (l τ) _) (sub_nonneg.2 (min_le_left ..)), m, K.c_eq, K₀.c_eq]
      --> ⊢ 1220703125e-16 + max ((diffuse (sol hP) c1).c K.q - (diffuse (sol hP) c1).c K₀.q) 0 ≤ 2e-3
      norm_num [diffuse]⟩
  have calm {K} l ϑ (q : State.q K ≤ 3.5762786865234375e-15) : Calm K := ((@close K l ϑ).mono (by norm_num)).calm hC rfl (fun _ _ => heatLaw_B _)
    ((mul_le_mul_of_nonneg_left ((S.hump.heat _).3 0) two_pos.le).trans (by norm_num)) fun _ => S.heatLaw_mem K.mem q
  have seg {K' : State _ a N} (l : M.D ≤ K'.D) (ϑ : 0 ≤ K'.ϑ) (h : K'.q ≤ K.q) s : Calm (K'.seg M s) :=
    have k τ := lerp_mem (convex_Icc ..) ⟨l τ, le_rfl⟩ ⟨le_rfl, l τ⟩ s
    calm (k · |>.1) (ϑ.trans (sub_le_sub K'.c_eq.le (mass_mono O.pos.le (k · |>.2)))) (lerp_mem (convex_Iic _) (h.trans q) q s)
  have leg {K'} l ϑ h : Leg K' M (K'.D - M.D) (K.q - K'.q) :=
    ⟨(neg_sub ..).symm, rfl, sub_nonneg.2 (l : M.D ≤ K'.D), sub_nonneg.2 h, fun s _ => (seg l ϑ h s).signs⟩
  refine ⟨(calm inf_le_right ϑ q).signs, fun A hA n δ x even δ0 α => ?_⟩
  --> A : ℝ;  hA : A ≤ 51e-4;  n : Concave.Near K₀ K A;  δ : ZMod N → ℝ;  x : ℝ;  even : Function.Even δ
  --> δ0 : 0 ≤ δ;  α : mass a δ ≤ A
  --> ⊢ Controls a K₀.R δ x 181188397618825547397136688232421875e-68 (Concave.form K δ x + 3e-2 * A * dot a δ δ)
  have q₀ := q0.trans_le K.mem
  --> q₀ : K₀.q ≤ K.q
  have F := (floor_of_leg B (leg inf_le_left B.ϑ.ge q₀) (fun s _ => seg inf_le_left B.ϑ.ge q₀ s) (m.trans (by norm_num))
    (by grw [← n.q, ← le_max_left (K.q - _), e]; rfl) hA).mono (EG_le (leg inf_le_right ϑ le_rfl))
  --> F : Floor a A K₀.D (EG K)
  have C := close inf_le_right ϑ
  --> C : Close (sol hP) K₀.toSite K.toSite 2e-3
  have z := C.z_le (x := 1.686) (by norm_num) (by norm_num) 0
  --> z : K.z 0 ≤ 1.686
  have k := Tight.controls ⟨O.1, by norm_num [diffuse], ϑ, z, F.Ez O ϑ, fun h h0 => (S.heatLaw_mem K.mem q h0).1.trans'
    (mul_le_mul_of_nonneg_right (C.tight hC h0.le (m_add_le _ ϑ z h0.le)).1 (K.law.p_nonneg h)),
    fun _ => (heatLaw_B _).trans_le (zero_mul _).ge⟩ O r F even δ0 α x
  --> k : Controls a K₀.R δ x (240.1 * b ^ 2 + 2e-37) (Concave.form K δ x + 3e-2 * A * dot a δ δ)
  have b0 := G.b_nonneg
  --> b0 : 0 ≤ b
  exact { k with resid θ h := by have := h.1; grw [k.resid θ h, G.b_mem.2]; gcongr; norm_num }

theorem le_value {D : ∀ p : ℝ × ℕ, ZMod (p.2 + 1) → ℝ} (G : ∀ᶠ p in fine, Good (sol hP) c b η p.1 (D p)) : η.1 - 1.18e-37 ≤ value := by
  refine le_value_of_good (shape hP hQ) ((Filter.eventually_curry_iff.1 G).mono fun a h => h.mono fun N G => ⟨_, G, ?_⟩)
  --> a : ℝ;  h : ∀ᶠ (y : ℕ) in Filter.atTop, Good (sol hP) c b η (a, y).1 (D (a, y));  N : ℕ
  --> G : Good (sol hP) c b η (a, N).1 (D (a, N))  ⊢ Rigid (sol hP) a (D (a, N))
  obtain rfl := G.mass_eq
  --> G✝ : ∀ᶠ (p : ℝ × ℕ) in fine, Good (sol hP) (mass (a, N).1 (D (a, N))) b η p.1 (D p)
  --> h : ∀ᶠ (y : ℕ) in Filter.atTop, Good (sol hP) (mass (a, N).1 (D (a, N))) b η (a, y).1 (D (a, y))
  --> G : Good (sol hP) (mass (a, N).1 (D (a, N))) b η (a, N).1 (D (a, N))
  exact ⟨G.ferro, G.cm, by linarith [(c_mem hP hC).2, neg_le_of_abs_le G.c_near], G.near, G.susc_zero,
    by linarith [le_of_abs_le G.susc_sq], G.ohmic.far, docile hC hQ rfl G⟩

end QSK.Quantum
end

section -- Final.Lower
/-! The lower bound. -/

open QSK in
theorem main : Facts → Lower (1.1707142744302372760050259325499444458962) := fun h =>
  (Quantum.le_value h.Calm h.Quantum (Fit.Cert.good ⟨h.Parisi, h.Bath, h.Train, h.Fit⟩)).trans' (by linear_combination (Facts.Final.Low h).1)
end

section -- Final.Upper
/-! The upper bound. -/

open QSK in
theorem main : Facts → Upper (1.1707142744302372760050259325499444518051) := fun h =>
  have ⟨a, b, _⟩ := Bath.sizes h.Bath
  (le_total value 1.17071).elim (·.trans (by norm_num)) fun hv =>
    (Final.value_le h.Parisi h.Calm h.Floor (Facts.Floor.Star h) h.Tube h.Rows h.Cover h.Balls ⟨a, b⟩ hv
      ((Fit.Cert.good ⟨h.Parisi, h.Bath, h.Train, h.Fit⟩).and (Floor.tracks h.Bath))).trans (by linear_combination (Facts.Final.Up h).1)
end

section -- Many.Norm
/-! The operator norm of the couplings is bounded, by rounding to the integer lattice. -/

namespace QSK.Many

open MeasureTheory Real Filter Topology

variable {n : ℕ}

theorem exists_round (J : Fin n × Fin n → ℝ) (v : Fin n → ℝ) (s : Finset (Fin n)) :
    ∃ z : Fin n → ℤ, (∀ i ∈ s, |z i - v i| ≤ 1) ∧ skVec v ⬝ᵥ J ≤ skVec (s.piecewise (z ·) v) ⬝ᵥ J := by
  have step (x : Fin n → ℝ) i : ∃ k : ℤ, |k - x i| ≤ 1 ∧ skVec x ⬝ᵥ J ≤ skVec (Function.update x i k) ⬝ᵥ J := by
    obtain ⟨A, B, h⟩ : ∃ A B, ∀ t : ℝ, skVec (Function.update x i t) = A + t • (B - A) := by
      refine ⟨skVec (Function.update x i 0), skVec (Function.update x i 1), fun t => funext fun p => ?_⟩
      --> t : ℝ;  p : Fin n × Fin n
      --> ⊢ skVec (Function.update x i t) p = (skVec (Function.update x i 0) + t • (skVec (Function.update x i 1) - skVec (Function.update x i 0))) p
      simp only [skVec, Function.update_apply, Pi.add_apply, Pi.sub_apply, Pi.smul_apply, smul_eq_mul]
      --> ⊢ (if p.1 < p.2 then (if p.1 = i then t else x p.1) * if p.2 = i then t else x p.2 else 0) / √↑n = (if p.1 < p.2 then (if p.1 = i then 0 else x p.1) * if p.2 = i then 0 else x p.2 else 0) / √↑n + t * ((if p.1 < p.2 then (if p.1 = i then 1 else x p.1) * if p.2 = i then 1 else x p.2 else 0) / √↑n - (if p.1 < p.2 then (if p.1 = i then 0 else x p.1) * if p.2 = i then 0 else x p.2 else 0) / √↑n)
      split_ifs <;> first | ring1 | omega
    simp only [Function.update_eq_self i x ▸ h (x i), h, add_dotProduct, smul_dotProduct, add_le_add_iff_left, abs_le]
    --> ⊢ ∃ k, (-1 ≤ ↑k - x i ∧ ↑k - x i ≤ 1) ∧ x i • ((B - A) ⬝ᵥ J) ≤ ↑k • ((B - A) ⬝ᵥ J)
    rcases le_total 0 ((B - A) ⬝ᵥ J) with e | e
    --> e : 0 ≤ (B - A) ⬝ᵥ J
    · exact ⟨⌈x i⌉, by constructor <;> linarith [Int.le_ceil (x i), Int.ceil_lt_add_one (x i)],
        mul_le_mul_of_nonneg_right (Int.le_ceil _) e⟩
    --> e : (B - A) ⬝ᵥ J ≤ 0
    · exact ⟨⌊x i⌋, by constructor <;> linarith [Int.floor_le (x i), Int.lt_floor_add_one (x i)],
        mul_le_mul_of_nonpos_right (Int.floor_le _) e⟩
  induction s using Finset.induction_on with
  --> ⊢ ∃ z, (∀ i ∈ ∅, |↑(z i) - v i| ≤ 1) ∧ skVec v ⬝ᵥ J ≤ skVec (∅.piecewise (fun x => ↑(z x)) v) ⬝ᵥ J
  | empty => exact ⟨0, by simp⟩
  | insert i s hi ih =>
    --> i : Fin n;  hi : i ∉ s
    --> ih : ∃ z, (∀ i ∈ s, |↑(z i) - v i| ≤ 1) ∧ skVec v ⬝ᵥ J ≤ skVec (s.piecewise (fun x => ↑(z x)) v) ⬝ᵥ J
    --> ⊢ ∃ z, (∀ i_1 ∈ insert i s, |↑(z i_1) - v i_1| ≤ 1) ∧ skVec v ⬝ᵥ J ≤ skVec ((insert i s).piecewise (fun x => ↑(z x)) v) ⬝ᵥ J
    obtain ⟨z, h1, h2⟩ := ih
    --> z : Fin n → ℤ;  h1 : ∀ i ∈ s, |↑(z i) - v i| ≤ 1
    --> h2 : skVec v ⬝ᵥ J ≤ skVec (s.piecewise (fun x => ↑(z x)) v) ⬝ᵥ J
    obtain ⟨k, k1, k2⟩ := step (s.piecewise (z ·) v) i
    --> k : ℤ;  k1 : |↑k - s.piecewise (fun x => ↑(z x)) v i| ≤ 1
    --> k2 : skVec (s.piecewise (fun x => ↑(z x)) v) ⬝ᵥ J ≤ skVec (Function.update (s.piecewise (fun x => ↑(z x)) v) i ↑k) ⬝ᵥ J
    refine ⟨Function.update z i k, fun j hj => ?_, h2.trans (k2.trans_eq (congrArg (skVec · ⬝ᵥ J) (funext fun j => ?_)))⟩
    --> j : Fin n;  hj : j ∈ insert i s  ⊢ |↑(Function.update z i k j) - v j| ≤ 1
    · rcases eq_or_ne j i with rfl | e
      --> hi : j ∉ s;  k1 : |↑k - s.piecewise (fun x => ↑(z x)) v j| ≤ 1
      --> k2 : … ≤ skVec (Function.update (s.piecewise (fun x => ↑(z x)) v) j ↑k) ⬝ᵥ J;  hj : j ∈ insert j s
      --> ⊢ |↑(Function.update z j k j) - v j| ≤ 1
      · simpa [hi] using k1
      --> e : j ≠ i
      · simpa [e] using h1 j (Finset.mem_of_mem_insert_of_ne hj e)
    --> j : Fin n
    --> ⊢ Function.update (s.piecewise (fun x => ↑(z x)) v) i (↑k) j = (insert i s).piecewise (fun x => ↑(Function.update z i k x)) v j
    · by_cases e : j = i <;> simp [e, Finset.piecewise]

theorem exists_lattice : ∃ C, 0 ≤ C ∧ ∀ n : ℕ, ∃ T : Finset (Fin n → ℤ), T.card ≤ exp (n * C) ∧
    ∀ z, z ∈ T ↔ ∑ i, (z i : ℝ) * z i ≤ 4 * n := by
  have s : Summable fun k : ℤ => exp (-|(k : ℝ)|) := by apply Summable.of_nat_of_neg <;> simpa using summable_exp_neg_nat
  have l {n : ℕ} {z : Fin n → ℤ} (h : ∑ i, (z i : ℝ) * z i ≤ 4 * n) : ∑ i, |z i| ≤ 4 * n :=
    le_trans (Finset.sum_le_sum fun i _ => (Int.le_self_sq _).trans_eq ((sq_abs _).trans (sq _))) (by exact_mod_cast h)
  refine ⟨4 + ∑' k : ℤ, exp (-|(k : ℝ)|), by positivity, fun n =>
    ⟨{z ∈ Fintype.piFinset fun _ : Fin n => Finset.Icc (-(4 * n : ℤ)) (4 * n) | ∑ i : Fin n, ((z i : ℤ) : ℝ) * (z i : ℤ) ≤ 4 * n}, ?_, fun z => ?_⟩⟩
  --> n : ℕ
  --> ⊢ ↑{z ∈ Fintype.piFinset fun x => Finset.Icc (-(4 * ↑n)) (4 * ↑n) | ∑ i, ↑(z i) * ↑(z i) ≤ 4 * ↑n}.card ≤ rexp (↑n * (4 + ∑' (k : ℤ), rexp (-|↑k|)))
  · rw [Finset.card_filter, Nat.cast_sum]
    --> ⊢ ∑ x ∈ …, ↑(if ∑ i, ↑(x i) * ↑(x i) ≤ 4 * ↑n then 1 else 0) ≤ …
    refine (Finset.sum_le_sum (g := fun z => exp (n * 4 + ∑ i, -|(z i : ℝ)|)) fun z _ => ?_).trans ?_
    --> z : Fin n → ℤ;  x✝ : z ∈ Fintype.piFinset fun x => Finset.Icc (-(4 * ↑n)) (4 * ↑n)
    --> ⊢ ↑(if ∑ i, ↑(z i) * ↑(z i) ≤ 4 * ↑n then 1 else 0) ≤ rexp (↑n * 4 + ∑ i, -|↑(z i)|)
    · split_ifs with h
      --> h : ∑ i, ↑(z i) * ↑(z i) ≤ 4 * ↑n  ⊢ ↑1 ≤ rexp (↑n * 4 + ∑ i, -|↑(z i)|)
      · simpa [mul_comm] using (Int.cast_le (R := ℝ)).2 (l h)
      --> h : ¬∑ i, ↑(z i) * ↑(z i) ≤ 4 * ↑n  ⊢ ↑0 ≤ rexp (↑n * 4 + ∑ i, -|↑(z i)|)
      · exact Nat.cast_zero.trans_le (exp_nonneg _)
    --> ⊢ ∑ i ∈ …, rexp (↑n * 4 + ∑ i_1, -|↑(i i_1)|) ≤ …
    · simp only [mul_add, exp_add, ← Finset.mul_sum, exp_sum]
      --> ⊢ rexp (↑n * 4) * ∑ i ∈ …, ∏ x, rexp (-|↑(i x)|) ≤ rexp (↑n * 4) * rexp (↑n * ∑' (k : ℤ), rexp (-|↑k|))
      grw [← Finset.sum_pow' _ fun k : ℤ => exp (-|(k : ℝ)|), s.sum_le_tsum _ fun _ _ => exp_nonneg _, exp_nat_mul (∑' _, _)]
      --> ⊢ rexp (↑n * 4) * (∑' (i : ℤ), rexp (-|↑i|)) ^ n ≤ rexp (↑n * 4) * rexp (∑' (x : ℤ), rexp (-|↑x|)) ^ n
      gcongr
      --> ⊢ ∑' (i : ℤ), rexp (-|↑i|) ≤ rexp (∑' (x : ℤ), rexp (-|↑x|))
      exact (lt_add_one _).le.trans (add_one_le_exp _)
  --> n : ℕ;  z : Fin n → ℤ
  --> ⊢ z ∈ {z ∈ Fintype.piFinset fun x => Finset.Icc (-(4 * ↑n)) (4 * ↑n) | ∑ i, ↑(z i) * ↑(z i) ≤ 4 * ↑n} ↔ ∑ i, ↑(z i) * ↑(z i) ≤ 4 * ↑n
  · simp only [Finset.mem_filter, and_iff_right_iff_imp, Fintype.mem_piFinset, Finset.mem_Icc, ← abs_le]
    --> ⊢ ∑ i, ↑(z i) * ↑(z i) ≤ 4 * ↑n → ∀ (a : Fin n), |z a| ≤ 4 * ↑n
    exact fun h i => (Finset.single_le_sum (fun i _ => abs_nonneg (z i)) (Finset.mem_univ i)).trans (l h)

theorem skVec_smul (c : ℝ) (x : Fin n → ℝ) : skVec (c • x) = c ^ 2 • skVec x := by
  ext
  --> x✝ : Fin n × Fin n  ⊢ skVec (c • x) x✝ = (c ^ 2 • skVec x) x✝
  simp only [skVec, Pi.smul_apply, smul_eq_mul]
  --> ⊢ (if x✝.1 < x✝.2 then c * x x✝.1 * (c * x x✝.2) else 0) / √↑n = c ^ 2 * ((if x✝.1 < x✝.2 then x x✝.1 * x x✝.2 else 0) / √↑n)
  split_ifs <;> ring

theorem norm_whp : ∃ (C : ℝ) (R : ∀ n, (Fin n × Fin n → ℝ) → ℝ), Tendsto (fun n => ∫ J, R n J ∂gaussPi _) atTop (𝓝 0) ∧
    ∀ n, Tame (R n) ∧ ∀ J, 0 ≤ R n J ∧ ∀ x, |sk J x| ≤ (C + R n J) * x ⬝ᵥ x := by
  obtain ⟨C, C0, h⟩ := exists_lattice
  --> C : ℝ;  C0 : 0 ≤ C
  --> h : ∀ (n : ℕ), ∃ T, ↑T.card ≤ rexp (↑n * C) ∧ ∀ (z : Fin n → ℤ), z ∈ T ↔ ∑ i, ↑(z i) * ↑(z i) ≤ 4 * ↑n
  choose T hT mem using h
  --> T : (n : ℕ) → Finset (Fin n → ℤ);  hT : ∀ (n : ℕ), ↑(T n).card ≤ rexp (↑n * C)
  --> mem : ∀ (n : ℕ) (z : Fin n → ℤ), z ∈ T n ↔ ∑ i, ↑(z i) * ↑(z i) ≤ 4 * ↑n
  let R (n : ℕ) (c : ℝ) J := ∑ z ∈ T n, exp ((c • skVec (z ·)) ⬝ᵥ J - n * (C + 5))
  have R0 n c J : 0 ≤ R n c J := by positivity
  have tR n c : Tame (R n c) := by unfold R; /-> ⊢ Tame fun J => ∑ z ∈ T n, rexp ((c • skVec fun x => ↑(z x)) ⬝ᵥ J - ↑n * (C + 5)) -/ tame
  have lim c (hc : c * c = 1) : Tendsto (fun n => ∫ J, R n c J ∂gaussPi _) atTop (𝓝 0) := by
    refine squeeze_zero (g := fun n : ℕ => exp (-n)) (fun n => integral_nonneg (R0 n c)) (fun n => ?_)
      (tendsto_exp_neg_atTop_nhds_zero.comp tendsto_natCast_atTop_atTop)
    --> n : ℕ  ⊢ ∫ (J : Fin n × Fin n → ℝ), R n c J ∂gaussPi (Fin n × Fin n) ≤ rexp (-↑n)
    refine (integral_finsetSum _ (by tame)).trans_le ((Finset.sum_le_card_nsmul _ _ (exp (-n - n * C)) fun z hz => ?_).trans ?_)
    --> z : Fin n → ℤ;  hz : z ∈ T n
    --> ⊢ ∫ (a : Fin n × Fin n → ℝ), rexp ((c • skVec fun x => ↑(z x)) ⬝ᵥ a - ↑n * (C + 5)) ∂gaussPi (Fin n × Fin n) ≤ rexp (-↑n - ↑n * C)
    · simp only [exp_sub (_ ⬝ᵥ _), integral_div, integral_exp_dot]
      --> ⊢ rexp (((c • skVec fun x => ↑(z x)) ⬝ᵥ c • skVec fun x => ↑(z x)) / 2) / rexp (↑n * (C + 5)) ≤ rexp (-↑n - ↑n * C)
      have := pow_le_pow_left₀ (dot_self_nonneg _) ((mem n z).1 hz) 2
      --> this : ((fun i => ↑(z i)) ⬝ᵥ fun i => ↑(z i)) ^ 2 ≤ (4 * ↑n) ^ 2
      grw [smul_dotProduct, dotProduct_smul, smul_smul, hc, one_smul, skVec_sq_le, this, ← exp_sub,
        div_le_of_le_mul₀ (b := (2 * n : ℝ)) (c := 8 * n) (by positivity) (by positivity) (by linarith), exp_le_exp]
      --> ⊢ 8 * ↑n / 2 - ↑n * (C + 5) ≤ -↑n - ↑n * C
      linarith
    --> ⊢ (T n).card • rexp (-↑n - ↑n * C) ≤ rexp (-↑n)
    · grw [nsmul_eq_mul, hT, ← exp_add, add_sub_cancel]
  --> lim : ∀ (c : ℝ), c * c = 1 → Tendsto (fun n => ∫ (J : Fin n × Fin n → ℝ), R n c J ∂gaussPi (Fin n × Fin n)) atTop (𝓝 0)
  have le n c J x : c * sk J x ≤ (C + 5 + R n c J) * x ⬝ᵥ x := by
    rcases (dot_self_nonneg x).eq_or_lt with h | h
    --> h : 0 = x ⬝ᵥ x
    · simp [dotProduct_self_eq_zero.1 h.symm, sk]
    --> h : 0 < x ⬝ᵥ x
    have hn : 0 < n := Nat.pos_of_ne_zero (by rintro rfl; /-> J : Fin 0 × Fin 0 → ℝ;  x : Fin 0 → ℝ  ⊢ False -/ simp at h)
    have p : 0 < n / x ⬝ᵥ x := by positivity
    have e := (sqrt_smul_dot p.le x x).trans (div_mul_cancel₀ _ h.ne')
    --> e : √(↑n / x ⬝ᵥ x) • x ⬝ᵥ √(↑n / x ⬝ᵥ x) • x = ↑n
    obtain ⟨z, h1, h2⟩ := exists_round (c • J) (√(n / x ⬝ᵥ x) • x) .univ
    --> z : Fin n → ℤ;  h1 : ∀ i ∈ Finset.univ, |↑(z i) - (√(↑n / x ⬝ᵥ x) • x) i| ≤ 1
    --> h2 : skVec (√(↑n / x ⬝ᵥ x) • x) ⬝ᵥ c • J ≤ skVec (Finset.univ.piecewise (fun x => ↑(z x)) (√(↑n / x ⬝ᵥ x) • x)) ⬝ᵥ c • J
    simp only [Finset.piecewise_univ, skVec_smul, sq_sqrt p.le, smul_dotProduct, dotProduct_smul, smul_eq_mul] at h2
    --> h2 : c * (↑n / x ⬝ᵥ x * skVec x ⬝ᵥ J) ≤ c * (skVec fun x => ↑(z x)) ⬝ᵥ J
    generalize √(n / x ⬝ᵥ x) • x = v at e h1
    --> v : Fin n → ℝ;  e : v ⬝ᵥ v = ↑n;  h1 : ∀ i ∈ Finset.univ, |↑(z i) - v i| ≤ 1
    have hz : z ∈ T n := (mem n z).2 ((Finset.sum_le_sum (g := fun i => 2 * (v i * v i + 1)) fun i hi => by
      --> i : Fin n;  hi : i ∈ Finset.univ  ⊢ ↑(z i) * ↑(z i) ≤ 2 * (v i * v i + 1)
      linarith only [(sq_le_one_iff_abs_le_one _).2 (h1 i hi), sq_nonneg (z i - 2 * v i)]).trans_eq (by
      --> ⊢ ∑ i, 2 * (v i * v i + 1) = 4 * ↑n
      rw [← Finset.mul_sum, Finset.sum_add_distrib, ← dotProduct, e, Fin.sum_const, nsmul_one]; /-> ⊢ 2 * (↑n + ↑n) = 4 * ↑n -/ ring))
    have : _ ≤ R n c J := (add_one_le_exp _).trans (Finset.single_le_sum (f := fun z : Fin n → ℤ =>
      exp ((c • skVec (z ·)) ⬝ᵥ J - n * (C + 5))) (fun _ _ => exp_nonneg _) hz)
    --> this : (c • skVec fun x => ↑(z x)) ⬝ᵥ J - ↑n * (C + 5) + 1 ≤ R n c J
    rw [smul_dotProduct, smul_eq_mul] at this
    --> this : c * (skVec fun x => ↑(z x)) ⬝ᵥ J - ↑n * (C + 5) + 1 ≤ R n c J
    rw [← mul_le_mul_iff_right₀ p, mul_left_comm _ (_ + _), div_mul_cancel₀ _ h.ne', sk_eq_dot]
    --> ⊢ ↑n / x ⬝ᵥ x * (c * skVec x ⬝ᵥ J) ≤ (C + 5 + R n c J) * ↑n
    linarith only [this, h2, le_mul_of_one_le_right (R0 n c J) (Nat.one_le_cast.2 hn)]
  clear_value R
  refine ⟨C + 5, fun n J => R n 1 J + R n (-1) J, ?_, fun n => ⟨by tame, fun J => ⟨add_nonneg (R0 ..) (R0 ..), fun x => ?_⟩⟩⟩
  --> ⊢ Tendsto (fun n => ∫ (J : Fin n × Fin n → ℝ), (fun n J => R n 1 J + R n (-1) J) n J ∂gaussPi (Fin n × Fin n)) atTop (𝓝 0)
  · simpa only [integral_add (tR ..).integrable (tR ..).integrable, add_zero] using
      (lim 1 (by simp)).add (lim (-1) (by simp))
  --> n : ℕ;  J : Fin n × Fin n → ℝ;  x : Fin n → ℝ
  --> ⊢ |sk J x| ≤ (C + 5 + (fun n J => R n 1 J + R n (-1) J) n J) * x ⬝ᵥ x
  · have p c := mul_nonneg (R0 n c J) (dot_self_nonneg x)
    --> p : ∀ (c : ℝ), 0 ≤ R n c J * x ⬝ᵥ x
    exact abs_le.2 ⟨by linarith only [le n (-1) J x, p 1], by linarith only [le n 1 J x, p (-1)]⟩

end QSK.Many
end

section -- Opt.Kron
/-! Short certificates that tools/opt puts in place of the output of `ring`, `linarith` and `omega`. A polynomial is evaluated at one
point, at which each monomial of small enough degree is a different power of `X`. Degrees are written as products of primes. -/

namespace QSK.Kron

/-- The prime and the power of `X` of each atom. -/
inductive Sig | nil | cons (q w : ℕ) (t : Sig)

variable {R : Type} [CommRing R]

noncomputable def Mon (σ : Sig) : List R → ℕ → ℕ → R → Prop := σ.rec (fun _ g i x => g = 1 ∧ i = 0 ∧ x = 1) fun q w _ M l g i x =>
  ∃ k g' i' x', M l.tail g' i' x' ∧ g = q ^ k * g' ∧ i = i' + k * w ∧ x = l.headD 0 ^ k * x'

theorem Mon.one (σ) (l : List R) : Mon σ l 1 0 1 := by
  induction σ generalizing l with
  --> ⊢ Mon Sig.nil l 1 0 1
  | nil => exact ⟨rfl, rfl, rfl⟩
  --> q w : ℕ;  t : Sig;  ih : ∀ (l : List R), Mon t l 1 0 1  ⊢ Mon (Sig.cons q w t) l 1 0 1
  | cons q w t ih => exact ⟨0, _, _, _, ih _, rfl, by rw [Nat.zero_mul], by rw [pow_zero, one_mul]⟩

theorem Mon.mul {σ g h i j} {l : List R} {x y} (a : Mon σ l g i x) (b : Mon σ l h j y) : Mon σ l (g * h) (i + j) (x * y) := by
  induction σ generalizing l g h i j x y with
  --> a : Mon Sig.nil l g i x;  b : Mon Sig.nil l h j y  ⊢ Mon Sig.nil l (g * h) (i + j) (x * y)
  | nil => obtain ⟨⟨rfl, rfl, rfl⟩, rfl, rfl, rfl⟩ := a, b; /-> ⊢ Mon Sig.nil l (1 * 1) (0 + 0) (1 * 1) -/ exact ⟨rfl, rfl, mul_one _⟩
  | cons q w t ih =>
    --> q w : ℕ;  t : Sig
    --> ih : ∀ {g h i j : ℕ} {l : List R} {x y : R}, Mon t l g i x → Mon t l h j y → Mon t l (g * h) (i + j) (x * y)
    --> a : Mon (Sig.cons q w t) l g i x;  b : Mon (Sig.cons q w t) l h j y
    --> ⊢ Mon (Sig.cons q w t) l (g * h) (i + j) (x * y)
    obtain ⟨⟨k, _, _, _, a, rfl, rfl, rfl⟩, m, _, _, _, b, rfl, rfl, rfl⟩ := a, b
    --> k : ℕ
    --> a : Sig.rec (motive := fun x => List R → ℕ → ℕ → R → Prop) (fun x g i x_1 => g = 1 ∧ i = 0 ∧ x_1 = 1) (fun q w x M l g i x_1 => ∃ k g' i' x', M l.tail g' i' x' ∧ g = q ^ k * g' ∧ i = i' + k * w ∧ x_1 = l.headD 0 ^ k * x') t l.tail w✝⁵ w✝⁴ w✝³
    --> m : ℕ
    --> b : Sig.rec (motive := fun x => List R → ℕ → ℕ → R → Prop) (fun x g i x_1 => g = 1 ∧ i = 0 ∧ x_1 = 1) (fun q w x M l g i x_1 => ∃ k g' i' x', M l.tail g' i' x' ∧ g = q ^ k * g' ∧ i = i' + k * w ∧ x_1 = l.headD 0 ^ k * x') t l.tail w✝² w✝¹ w✝
    --> ⊢ Mon (Sig.cons q w t) l (q ^ k * w✝⁵ * (q ^ m * w✝²)) (w✝⁴ + k * w + (w✝¹ + m * w)) (l.headD 0 ^ k * w✝³ * (l.headD 0 ^ m * w✝))
    exact ⟨k + m, _, _, _, ih a b, by rw [pow_add, mul_mul_mul_comm], by rw [Nat.add_mul, Nat.add_add_add_comm], by rw [pow_add, mul_mul_mul_comm]⟩

def Good (σ : Sig) (top size q base : ℕ) : Prop := ∀ (R : Type) [CommRing R] (l : List R), ∃ φ : ℕ → R, ∀ g i x, Mon σ l g i x →
  (∀ m, top.Coprime m → g.Coprime m) ∧ (g ∣ top → x = φ i ∧ i < size ∧ (q * g ∣ top → i < base))

theorem Good.nil : Good .nil 1 1 1 1 := fun _ _ _ => ⟨fun _ => 1, by
  --> ⊢ ∀ (g i : ℕ) (x : x✝²), Mon Sig.nil x✝ g i x → (∀ (m : ℕ), Nat.Coprime 1 m → g.Coprime m) ∧ (g ∣ 1 → x = (fun x => 1) i ∧ i < 1 ∧ (1 * g ∣ 1 → i < 1))
  rintro _ _ _ ⟨rfl, rfl, rfl⟩; /-> ⊢ (∀ (m : ℕ), Nat.Coprime 1 m → Nat.Coprime 1 m) ∧ (1 ∣ 1 → 1 = (fun x => 1) 0 ∧ 0 < 1 ∧ (1 * 1 ∣ 1 → 0 < 1)) -/ exact ⟨fun _ h => h, fun _ => ⟨rfl, Nat.one_pos, fun _ => Nat.one_pos⟩⟩⟩

theorem Good.step {σ t s q b t' s' p b'} (h : Good σ t s q b) (ht : t ∣ t') (hp : p ∣ t')
    (H : ∀ k g, (∀ m, t.Coprime m → g.Coprime m) → p ^ k * g ∣ t' →
      g ∣ t ∧ ∀ i < s, (q * g ∣ t → i < b) → i + k * s < s' ∧ (p ^ (k + 1) * g ∣ t' → i + k * s < b')) : Good (.cons p s σ) t' s' p b' := by
  intro R _ l
  --> R : Type;  l : List R
  --> ⊢ ∃ φ, ∀ (g i : ℕ) (x : R), Mon (Sig.cons p s σ) l g i x → (∀ (m : ℕ), t'.Coprime m → g.Coprime m) ∧ (g ∣ t' → x = φ i ∧ i < s' ∧ (p * g ∣ t' → i < b'))
  obtain ⟨φ, h⟩ := h R l.tail
  --> φ : ℕ → R
  --> h : ∀ (g i : ℕ) (x : R), Mon σ l.tail g i x → (∀ (m : ℕ), t.Coprime m → g.Coprime m) ∧ (g ∣ t → x = φ i ∧ i < s ∧ (q * g ∣ t → i < b))
  refine ⟨fun i => l.headD 0 ^ (i / s) * φ (i % s), ?_⟩
  --> ⊢ ∀ (g i : ℕ) (x : R), Mon (Sig.cons p s σ) l g i x → … ∧ (g ∣ t' → x = (fun i => l.headD 0 ^ (i / s) * φ (i % s)) i ∧ i < s' ∧ (p * g ∣ t' → i < b'))
  rintro _ _ _ ⟨k, g, i, x, a, rfl, rfl, rfl⟩
  --> k g i : ℕ;  x : R
  --> a : Sig.rec (motive := fun x => List R → ℕ → ℕ → R → Prop) (fun x g i x_1 => g = 1 ∧ i = 0 ∧ x_1 = 1) (fun q w x M l g i x_1 => ∃ k g' i' x', M l.tail g' i' x' ∧ g = q ^ k * g' ∧ i = i' + k * w ∧ x_1 = l.headD 0 ^ k * x') σ l.tail g i x
  --> ⊢ (∀ (m : ℕ), t'.Coprime m → (p ^ k * g).Coprime m) ∧ (p ^ k * g ∣ t' → l.headD 0 ^ k * x = … (i + k * s) ∧ i + k * s < s' ∧ (p * (p ^ k * g) ∣ t' → i + k * s < b'))
  obtain ⟨c, h⟩ := h g i x a
  --> c : ∀ (m : ℕ), t.Coprime m → g.Coprime m;  h : g ∣ t → x = φ i ∧ i < s ∧ (q * g ∣ t → i < b)
  refine ⟨fun m e => ((e.coprime_dvd_left hp).pow_left k).mul_left (c m (e.coprime_dvd_left ht)), fun e => ?_⟩
  --> e : p ^ k * g ∣ t'
  --> ⊢ l.headD 0 ^ k * x = (fun i => l.headD 0 ^ (i / s) * φ (i % s)) (i + k * s) ∧ i + k * s < s' ∧ (p * (p ^ k * g) ∣ t' → i + k * s < b')
  obtain ⟨e, H⟩ := H k g c e
  --> e : g ∣ t
  --> H : ∀ i < s, (q * g ∣ t → i < b) → i + k * s < s' ∧ (p ^ (k + 1) * g ∣ t' → i + k * s < b')
  obtain ⟨rfl, u, v⟩ := h e
  --> a : Sig.rec (motive := fun x => List R → ℕ → ℕ → R → Prop) … … σ l.tail g i (φ i)
  --> h : g ∣ t → φ i = φ i ∧ i < s ∧ (q * g ∣ t → i < b);  u : i < s;  v : q * g ∣ t → i < b
  --> ⊢ l.headD 0 ^ k * φ i = … ∧ …
  rw [← Nat.mul_assoc, ← Nat.pow_succ']
  --> ⊢ … ∧ i + k * s < s' ∧ (p ^ k.succ * g ∣ t' → i + k * s < b')
  refine ⟨?_, H i u v⟩
  --> ⊢ l.headD 0 ^ k * φ i = (fun i => l.headD 0 ^ (i / s) * φ (i % s)) (i + k * s)
  simp only [Nat.add_mul_mod_self_right, Nat.add_mul_div_right _ _ (Nat.zero_lt_of_lt u), Nat.div_eq_of_lt u, Nat.mod_eq_of_lt u, Nat.zero_add]

theorem zero_of {a b : ℕ} (h : (a + b).beq 0) : a.beq 0 ∧ b = 0 :=
  (Nat.eq_zero_of_add_eq_zero (Nat.eq_of_beq_eq_true h)).imp_left fun e => by rw [e]; /-> ⊢ Nat.beq 0 0 = true -/ rfl

theorem eq_of_beq {a b : ℕ} (h : a.beq b) : b = a := (Nat.eq_of_beq_eq_true h).symm

/-- An atom with a new prime, and degree at most `c + 1`. -/
theorem Good.pow (σ t s q b) (h : Good σ t s q b) (p c t' s' b' : ℕ) (hp : Nat.ble 2 p) (hc : (t.gcd p).beq 1)
    (ht : (p ^ (c + 1) * t).beq t') (hb : ((c + 1) * s).beq b') (hs : (s + b').beq s') : Good (.cons p s σ) t' s' p b' := by
  obtain ⟨rfl, rfl, rfl⟩ := eq_of_beq ht, eq_of_beq hs, eq_of_beq hb
  --> ht : (p ^ (c + 1) * t).beq (p ^ (c + 1) * t) = true;  hb : ((c + 1) * s).beq ((c + 1) * s) = true
  --> hs : (s + (c + 1) * s).beq (s + (c + 1) * s) = true
  --> ⊢ Good (Sig.cons p s σ) (p ^ (c + 1) * t) (s + (c + 1) * s) p ((c + 1) * s)
  have hc : t.Coprime p := Nat.eq_of_beq_eq_true hc
  have le {k g} (e : p ^ k * g ∣ p ^ (c + 1) * t) : k * s ≤ (c + 1) * s := Nat.mul_le_mul_right _ <|
    (Nat.pow_dvd_pow_iff_le_right (Nat.le_of_ble_eq_true hp)).1 ((hc.symm.pow_left k).dvd_of_dvd_mul_right (dvd_of_mul_right_dvd e))
  refine h.step (Nat.dvd_mul_left ..) ((Nat.dvd_mul_left ..).mul_right _) fun k g m e =>
    ⟨(m _ (hc.pow_right _)).dvd_of_dvd_mul_left (dvd_of_mul_left_dvd e), fun i u _ => ⟨Nat.add_lt_add_of_lt_of_le u (le e), fun e => ?_⟩⟩
  --> k g : ℕ;  m : ∀ (m : ℕ), t.Coprime m → g.Coprime m;  e✝ : p ^ k * g ∣ p ^ (c + 1) * t;  i : ℕ
  --> u : i < s;  x✝ : q * g ∣ t → i < b;  e : p ^ (k + 1) * g ∣ p ^ (c + 1) * t  ⊢ i + k * s < (c + 1) * s
  exact (le e).trans_lt' (by rw [Nat.succ_mul, Nat.add_comm]; /-> ⊢ k * s + i < k * s + s -/ exact Nat.add_lt_add_left u _)

/-- An atom that shares the last one's prime. -/
theorem Good.lin (σ t s q b) (h : Good σ t s q b) (s' : ℕ) (hq : (t % q).beq 0) (ht : Nat.ble 1 (t % q ^ 2)) (hs : (b + s).beq s') :
    Good (.cons q s σ) t s' q b := by
  cases eq_of_beq hs
  --> hs : (b + s).beq (b + s) = true  ⊢ Good (Sig.cons q s σ) t (b + s) q b
  have no {k g} (e : q ^ (k + 2) * g ∣ t) : False := by
    rw [Nat.mod_eq_zero_of_dvd ((Nat.pow_dvd_pow q (Nat.le_add_left ..)).trans (dvd_of_mul_right_dvd e))] at ht
    --> ht : Nat.ble 1 0 = true
    cases ht
  refine h.step dvd_rfl (Nat.dvd_of_mod_eq_zero (Nat.eq_of_beq_eq_true hq)) fun k g _ e => ⟨dvd_of_mul_left_dvd e, fun i u v => ?_⟩
  --> k g : ℕ;  x✝ : ∀ (m : ℕ), t.Coprime m → g.Coprime m;  e : q ^ k * g ∣ t;  i : ℕ;  u : i < s
  --> v : q * g ∣ t → i < b  ⊢ i + k * s < b + s ∧ (q ^ (k + 1) * g ∣ t → i + k * s < b)
  obtain _ | _ | k := k
  --> e : q ^ 0 * g ∣ t  ⊢ i + 0 * s < b + s ∧ (q ^ (0 + 1) * g ∣ t → i + 0 * s < b)
  · rw [Nat.zero_mul, Nat.pow_one]; /-> ⊢ i + 0 < b + s ∧ (q * g ∣ t → i + 0 < b) -/ exact ⟨Nat.lt_add_left _ u, v⟩
  --> e : q ^ (0 + 1) * g ∣ t  ⊢ i + (0 + 1) * s < b + s ∧ (q ^ (0 + 1 + 1) * g ∣ t → i + (0 + 1) * s < b)
  · rw [Nat.one_mul]; rw [Nat.pow_one] at e; /-> e : q * g ∣ t  ⊢ i + s < b + s ∧ (q ^ (0 + 1 + 1) * g ∣ t → i + s < b) -/ exact ⟨Nat.add_lt_add_right (v e) _, fun e => (no (k := 0) e).elim⟩
  --> e : q ^ (k + 1 + 1) * g ∣ t
  --> ⊢ i + (k + 1 + 1) * s < b + s ∧ (q ^ (k + 1 + 1 + 1) * g ∣ t → i + (k + 1 + 1) * s < b)
  · exact (no e).elim

structure Ctx (R : Type) where
  (σ : Sig) (top size q base : ℕ) (good : Good σ top size q base) (X : ℕ) (l : List R)

/-- A polynomial for `x`, with its degree, its value at the point and the sum of the sizes of its coefficients. -/
inductive Is (Γ : Ctx R) : ℕ → ℤ → ℕ → R → Prop
  | mon (c : ℤ) {g i x} : Mon Γ.σ Γ.l g i x → Is Γ g (c * Γ.X ^ i) c.natAbs (c * x)
  | add {g h G u v a b x y} : Is Γ g u a x → Is Γ h v b y → g ∣ G → h ∣ G → Is Γ G (u + v) (a + b) (x + y)

namespace Is

variable {Γ : Ctx R} {g h a b : ℕ} {u v : ℤ} {x y : R} (p : Is Γ g u a x)
include p

theorem cast (e : u = v) (k : x = y) : Is Γ g v a y := e ▸ k ▸ p

theorem plus (q : Is Γ h v b y) : Is Γ (g.lcm h) (u + v) (a + b) (x + y) := p.add q (g.dvd_lcm_left h) (g.dvd_lcm_right h)

theorem mul (q : Is Γ h v b y) : Is Γ (g * h) (u * v) (a * b) (x * y) := by
  induction p with
  --> a✝¹ : Is Γ g✝ u✝ a✝² x✝;  a✝ : Is Γ h✝ v✝ b✝ y✝;  e : g✝ ∣ G✝;  f : h✝ ∣ G✝
  --> p : Is Γ (g✝ * h) (u✝ * v) (a✝² * b) (x✝ * y);  q : Is Γ (h✝ * h) (v✝ * v) (b✝ * b) (y✝ * y)
  --> ⊢ Is Γ (G✝ * h) ((u✝ + v✝) * v) ((a✝² + b✝) * b) ((x✝ + y✝) * y)
  | add _ _ e f p q => simpa only [add_mul] using p.add q (Nat.mul_dvd_mul_right e _) (Nat.mul_dvd_mul_right f _)
  --> c : ℤ;  p : Mon Γ.σ Γ.l g✝ i✝ x✝  ⊢ Is Γ (g✝ * h) (c * ↑Γ.X ^ i✝ * v) (c.natAbs * b) (↑c * x✝ * y)
  | mon c p => induction q with
    --> p✝ : Mon Γ.σ Γ.l g✝¹ i✝ x✝¹;  a✝¹ : Is Γ g✝ u✝ a✝² x✝;  a✝ : Is Γ h✝ v✝ b✝ y✝;  e : g✝ ∣ G✝
    --> f : h✝ ∣ G✝;  p : Is Γ (g✝¹ * g✝) (c * ↑Γ.X ^ i✝ * u✝) (c.natAbs * a✝²) (↑c * x✝¹ * x✝)
    --> q : Is Γ (g✝¹ * h✝) (c * ↑Γ.X ^ i✝ * v✝) (c.natAbs * b✝) (↑c * x✝¹ * y✝)
    --> ⊢ Is Γ (g✝¹ * G✝) (c * ↑Γ.X ^ i✝ * (u✝ + v✝)) (c.natAbs * (a✝² + b✝)) (↑c * x✝¹ * (x✝ + y✝))
    | add _ _ e f p q => simpa only [mul_add] using p.add q (Nat.mul_dvd_mul_left _ e) (Nat.mul_dvd_mul_left _ f)
    --> p : Mon Γ.σ Γ.l g✝¹ i✝¹ x✝¹;  d : ℤ;  q : Mon Γ.σ Γ.l g✝ i✝ x✝
    --> ⊢ Is Γ (g✝¹ * g✝) (c * ↑Γ.X ^ i✝¹ * (d * ↑Γ.X ^ i✝)) (c.natAbs * d.natAbs) (↑c * x✝¹ * (↑d * x✝))
    | mon d q => exact c.natAbs_mul d ▸ (mon _ (p.mul q)).cast (by rw [pow_add, mul_mul_mul_comm]) (by rw [Int.cast_mul, mul_mul_mul_comm])

theorem neg : Is Γ g (-u) a (-x) := by
  induction p with
  --> a✝¹ : Is Γ g✝ u✝ a✝² x✝;  a✝ : Is Γ h✝ v✝ b✝ y✝;  e : g✝ ∣ G✝;  f : h✝ ∣ G✝
  --> p : Is Γ g✝ (-u✝) a✝² (-x✝);  q : Is Γ h✝ (-v✝) b✝ (-y✝)
  --> ⊢ Is Γ G✝ (-(u✝ + v✝)) (a✝² + b✝) (-(x✝ + y✝))
  | add _ _ e f p q => exact (p.add q e f).cast (neg_add ..).symm (neg_add ..).symm
  --> c : ℤ;  p : Mon Γ.σ Γ.l g✝ i✝ x✝  ⊢ Is Γ g✝ (-(c * ↑Γ.X ^ i✝)) c.natAbs (-(↑c * x✝))
  | mon c p => simpa only [neg_mul, Int.cast_neg, Int.natAbs_neg] using mon (-c) p

theorem null (e : u = 0) (ha : a < Γ.X) (hg : g ∣ Γ.top) : x = 0 := by
  obtain ⟨φ, h⟩ := Γ.good R Γ.l
  --> φ : ℕ → R
  --> h : ∀ (g i : ℕ) (x : R), Mon Γ.σ Γ.l g i x → (∀ (m : ℕ), Γ.top.Coprime m → g.Coprime m) ∧ (g ∣ Γ.top → x = φ i ∧ i < Γ.size ∧ (Γ.q * g ∣ Γ.top → i < Γ.base))
  obtain ⟨c, l, rfl, rfl⟩ : ∃ c : ℕ → ℤ, (∀ i, (c i).natAbs ≤ a) ∧ ∑ i ∈ .range Γ.size, c i * Γ.X ^ i = u ∧ ∑ i ∈ .range Γ.size, c i * φ i = x := by
    clear e ha
    induction p with
    | @mon c g i x p =>
      --> c : ℤ;  i : ℕ;  p : Mon Γ.σ Γ.l g i x
      --> ⊢ ∃ c_1, (∀ (i : ℕ), (c_1 i).natAbs ≤ c.natAbs) ∧ ∑ i ∈ Finset.range Γ.size, c_1 i * ↑Γ.X ^ i = c * ↑Γ.X ^ i ∧ ∑ i ∈ Finset.range Γ.size, ↑(c_1 i) * φ i = ↑c * x
      obtain ⟨rfl, l, -⟩ := (h _ _ _ p).2 hg
      --> p : Mon Γ.σ Γ.l g i (φ i);  l : i < Γ.size  ⊢ ∃ c_1, … ∧ … ∧ … = ↑c * φ i
      refine ⟨fun j => if i = j then c else 0, fun j => by dsimp only; split; exacts [le_rfl, Nat.zero_le _], ?_⟩
      --> ⊢ ∑ i_1 ∈ Finset.range Γ.size, (fun j => if i = j then c else 0) i_1 * ↑Γ.X ^ i_1 = c * ↑Γ.X ^ i ∧ ∑ i_1 ∈ Finset.range Γ.size, ↑((fun j => if i = j then c else 0) i_1) * φ i_1 = ↑c * φ i
      simp only [Int.cast_ite, Int.cast_zero, ite_mul, zero_mul, Finset.sum_ite_eq, Finset.mem_range, l, if_true, and_self]
    | add _ _ e f p q =>
      --> a✝¹ : Is Γ g✝ u✝ a✝² x✝;  a✝ : Is Γ h✝ v✝ b✝ y✝;  e : g✝ ∣ G✝;  f : h✝ ∣ G✝
      --> p : g✝ ∣ Γ.top → ∃ c, (∀ (i : ℕ), (c i).natAbs ≤ a✝²) ∧ ∑ i ∈ Finset.range Γ.size, c i * ↑Γ.X ^ i = u✝ ∧ ∑ i ∈ Finset.range Γ.size, ↑(c i) * φ i = x✝
      --> q : h✝ ∣ Γ.top → ∃ c, (∀ (i : ℕ), (c i).natAbs ≤ b✝) ∧ ∑ i ∈ Finset.range Γ.size, c i * ↑Γ.X ^ i = v✝ ∧ ∑ i ∈ Finset.range Γ.size, ↑(c i) * φ i = y✝
      --> hg : G✝ ∣ Γ.top  ⊢ ∃ c, (∀ (i : ℕ), (c i).natAbs ≤ a✝² + b✝) ∧ … = u✝ + v✝ ∧ … = x✝ + y✝
      obtain ⟨⟨c, k, rfl, rfl⟩, d, l, rfl, rfl⟩ := p (e.trans hg), q (f.trans hg)
      --> c : ℕ → ℤ;  k : ∀ (i : ℕ), (c i).natAbs ≤ a✝²
      --> a✝¹ : Is Γ g✝ (∑ i ∈ Finset.range Γ.size, c i * ↑Γ.X ^ i) a✝² (∑ i ∈ Finset.range Γ.size, ↑(c i) * φ i)
      --> p : g✝ ∣ Γ.top → ∃ c_1, (∀ (i : ℕ), (c_1 i).natAbs ≤ a✝²) ∧ ∑ i ∈ Finset.range Γ.size, c_1 i * ↑Γ.X ^ i = … ∧ ∑ i ∈ Finset.range Γ.size, ↑(c_1 i) * φ i = …
      --> d : ℕ → ℤ;  l : ∀ (i : ℕ), (d i).natAbs ≤ b✝
      --> a✝ : Is Γ h✝ (∑ i ∈ Finset.range Γ.size, d i * ↑Γ.X ^ i) b✝ (∑ i ∈ Finset.range Γ.size, ↑(d i) * φ i)
      --> q : h✝ ∣ Γ.top → ∃ c, (∀ (i : ℕ), (c i).natAbs ≤ b✝) ∧ … = ∑ i ∈ Finset.range Γ.size, d i * ↑Γ.X ^ i ∧ … = ∑ i ∈ Finset.range Γ.size, ↑(d i) * φ i
      --> ⊢ ∃ c_1, (∀ (i : ℕ), (c_1 i).natAbs ≤ a✝² + b✝) ∧ ∑ i ∈ Finset.range Γ.size, c_1 i * ↑Γ.X ^ i = … + ∑ i ∈ Finset.range Γ.size, d i * ↑Γ.X ^ i ∧ ∑ i ∈ Finset.range Γ.size, ↑(c_1 i) * φ i = … + ∑ i ∈ Finset.range Γ.size, ↑(d i) * φ i
      exact ⟨fun i => c i + d i, fun i => (Int.natAbs_add_le ..).trans (Nat.add_le_add (k i) (l i)), by
        --> ⊢ ∑ i ∈ Finset.range Γ.size, (fun i => c i + d i) i * ↑Γ.X ^ i = … ∧ ∑ i ∈ Finset.range Γ.size, ↑((fun i => c i + d i) i) * φ i = …
        simp only [Int.cast_add, add_mul, Finset.sum_add_distrib, and_self]⟩
  --> ⊢ ∑ i ∈ Finset.range Γ.size, ↑(c i) * φ i = 0
  clear p h
  generalize Γ.size = n at *
  --> n : ℕ;  e : ∑ i ∈ Finset.range n, c i * ↑Γ.X ^ i = 0  ⊢ ∑ i ∈ Finset.range n, ↑(c i) * φ i = 0
  induction n generalizing c φ with
  --> e : ∑ i ∈ Finset.range 0, c i * ↑Γ.X ^ i = 0  ⊢ ∑ i ∈ Finset.range 0, ↑(c i) * φ i = 0
  | zero => rfl
  | succ n ih =>
    --> ih : ∀ (φ : ℕ → R) (c : ℕ → ℤ), (∀ (i : ℕ), (c i).natAbs ≤ a) → ∑ i ∈ Finset.range n, c i * ↑Γ.X ^ i = 0 → ∑ i ∈ Finset.range n, ↑(c i) * φ i = 0
    --> e : ∑ i ∈ Finset.range (n + 1), c i * ↑Γ.X ^ i = 0  ⊢ ∑ i ∈ Finset.range (n + 1), ↑(c i) * φ i = 0
    simp only [Finset.sum_range_succ', pow_succ, pow_zero, mul_one, ← mul_assoc, ← Finset.sum_mul] at e ⊢
    --> e : (∑ i ∈ Finset.range n, c (i + 1) * ↑Γ.X ^ i) * ↑Γ.X + c 0 = 0
    --> ⊢ ∑ k ∈ Finset.range n, ↑(c (k + 1)) * φ (k + 1) + ↑(c 0) * φ 0 = 0
    have z : c 0 = 0 := Int.eq_zero_of_dvd_of_natAbs_lt_natAbs (d := Γ.X)
      (Int.neg_eq_of_add_eq_zero e ▸ Int.dvd_neg.2 (Int.dvd_mul_left ..)) ((l 0).trans_lt ha)
    rw [z, add_zero] at e
    --> e : (∑ i ∈ Finset.range n, c (i + 1) * ↑Γ.X ^ i) * ↑Γ.X = 0
    rw [z, Int.cast_zero, zero_mul, add_zero]
    --> ⊢ ∑ k ∈ Finset.range n, ↑(c (k + 1)) * φ (k + 1) = 0
    exact ih _ _ (fun _ => l _) ((Int.mul_eq_zero.1 e).resolve_right (Int.natCast_ne_zero.2 (Nat.ne_zero_of_lt ha)))

end Is

def Maps (X : ℕ) (σ : Sig) (Γ : Ctx R) (l : List R) : Prop := Γ.X = X ∧ ∀ g i x, Mon σ l g i x → Mon Γ.σ Γ.l g i x

theorem Maps.all (σ t s q b h X) (l : List R) : Maps X σ ⟨σ, t, s, q, b, h, X, l⟩ l := ⟨rfl, fun _ _ _ h => h⟩

theorem Maps.tail (q w σ X Γ) (x : R) (l) (h : Maps X (.cons q w σ) Γ (x :: l)) : Maps X σ Γ l := ⟨h.1, fun _ _ _ a =>
  h.2 _ _ _ ⟨0, _, _, _, a, (Nat.one_mul _).symm, by rw [Nat.zero_mul]; rfl, by rw [pow_zero, one_mul]⟩⟩

def Q (d p : ℕ) (x : R) : Prop := p = d * x

theorem Q.nat (n : ℕ) : Q 1 n (n : R) := by rw [Q, Nat.cast_one, one_mul]
theorem Q.zero : Q 1 0 (0 : R) := Nat.cast_zero (R := R) ▸ nat 0
theorem Q.one : Q 1 1 (1 : R) := (mul_one _).symm
theorem Q.big (m e p : ℕ) (h : (m * 10 ^ e).beq p) : Q 1 p (OfScientific.ofScientific m false e : ℝ) := by
  rw [NNRatCast.ofScientific_eq_ite, eq_of_beq h, if_neg Bool.false_ne_true, NNRat.cast_natCast]; /-> ⊢ Q 1 (m * 10 ^ e) ↑(m * 10 ^ e) -/ exact nat _
theorem Q.small (m e d p : ℕ) (h : (d * m).beq (p * 10 ^ e)) : Q d p (OfScientific.ofScientific m true e : ℝ) := by
  rw [Q, NNRatCast.ofScientific_eq_ite, if_pos rfl, NNRat.cast_divNat, ← mul_div_assoc, ← Nat.cast_mul, ← eq_of_beq h, Nat.cast_mul,
    mul_div_cancel_right₀ _ (Nat.cast_ne_zero.2 (Nat.pow_pos (by decide)).ne')]
theorem Q.inv (d p) (x : ℝ) (h : Q d p x) (hp : Nat.ble 1 p) : Q p d x⁻¹ := by
  have : (p : ℝ) ≠ 0 := Nat.cast_ne_zero.2 (Nat.ne_of_gt (Nat.le_of_ble_eq_true hp))
  rw [h] at this
  --> this : ↑d * x ≠ 0
  rw [Q, h, mul_inv_cancel_right₀ (right_ne_zero_of_mul this)]

/-- The numbers of `Is`, with the value split by sign. They are kept apart from the atoms, since nanoda only computes with closed terms. -/
structure V where
  (p n b g : ℕ)

def V.atom (q w X d : ℕ) : V := ⟨d * X ^ w, 0, d, q⟩
def V.const (p k : ℕ) : V := ⟨k * p, 0, k * p, 1⟩
def V.add (u v : V) : V := ⟨u.p + v.p, u.n + v.n, u.b + v.b, u.g.lcm v.g⟩
def V.neg (u : V) : V := ⟨u.n, u.p, u.b, u.g⟩
def V.sub (u v : V) : V := u.add v.neg
def V.mul (u v : V) : V := ⟨u.p * v.p + u.n * v.n, u.p * v.n + u.n * v.p, u.b * v.b, u.g * v.g⟩

def E (d : ℕ) (v : V) (Γ : Ctx R) (x : R) : Prop := Is Γ v.g (v.p - v.n) v.b (d * x)

theorem add_pair (p n q m : ℕ) : (p - n + (q - m) : ℤ) = ↑(p + q) - ↑(n + m) := sub_add_sub_comm ..

theorem mul_pair (p n q m : ℕ) : ((p - n) * (q - m) : ℤ) = ↑(p * q + n * m) - ↑(p * m + n * q) := by
  rw [← add_pair, sub_mul, mul_sub, mul_sub, sub_eq_add_neg, neg_sub]; /-> ⊢ ↑p * ↑q - ↑p * ↑m + (↑n * ↑m - ↑n * ↑q) = ↑(p * q) - ↑(p * m) + (↑(n * m) - ↑(n * q)) -/ rfl

namespace E

theorem atom (q w σ X d Γ) (x : R) (l) (h : Maps X (.cons q w σ) Γ (x :: l)) : E d (.atom q w X d) Γ x :=
  (Is.mon d (h.2 q w x ⟨1, _, _, _, Mon.one .., by rw [pow_one, mul_one], by rw [zero_add, one_mul], by rw [pow_one, mul_one]; rfl⟩)).cast
    (h.1 ▸ rfl) (by rw [Int.cast_natCast])

theorem const (d p) (x : R) (h : Q d p x) (k e) (he : (k * d).beq e) (Γ) : E e (.const p k) Γ x :=
  (Is.mon ↑(k * p) (.one ..)).cast (mul_one _) (by rw [mul_one, Int.cast_natCast, eq_of_beq he, Nat.cast_mul, Nat.cast_mul, h, mul_assoc])

theorem eq (d u Γ) (x y : R) (h : x = y) (a : E d u Γ y) : E d u Γ x := h ▸ a

theorem add (d u v Γ) (x y : R) (a : E d u Γ x) (b : E d v Γ y) : E d (u.add v) Γ (x + y) := (Is.plus a b).cast (add_pair ..) (mul_add ..).symm

theorem neg (d u Γ) (x : R) (a : E d u Γ x) : E d u.neg Γ (-x) := (Is.neg a).cast (neg_sub ..) (mul_neg ..).symm

theorem sub (d u v Γ) (x y : R) (a : E d u Γ x) (b : E d v Γ y) : E d (u.sub v) Γ (x - y) := sub_eq_add_neg x y ▸ add _ _ _ _ _ _ a b.neg

theorem mul (d e f) (h : (d * e).beq f) (u v Γ) (x y : R) (a : E d u Γ x) (b : E e v Γ y) : E f (u.mul v) Γ (x * y) :=
  (Is.mul a b).cast (mul_pair ..) (by rw [eq_of_beq h, Nat.cast_mul, mul_mul_mul_comm])

theorem sq (d e f) (h : (d * e).beq f) (u v Γ) (x : R) (a : E d u Γ x) (b : E e v Γ x) : E f (u.mul v) Γ (x ^ 2) :=
  pow_two x ▸ mul d e f h _ _ _ _ _ a b

theorem div (d e f) (h : (d * e).beq f) (u v Γ) (x y : ℝ) (a : E d u Γ x) (b : E e v Γ y⁻¹) : E f (u.mul v) Γ (x / y) := mul d e f h _ _ _ _ _ a b

end E

def Null (v : V) (Γ : Ctx R) : Prop := ∀ ⦃x⦄, Is Γ v.g (v.p - v.n) v.b x → x = 0

theorem Null.intro (σ t s q b good X) (v : V) (h : (v.p - v.n + (v.n - v.p) + (v.b + 1 - X) + t % v.g).beq 0) (l : List R) :
    Null v ⟨σ, t, s, q, b, good, X, l⟩ := fun _ k =>
  have ⟨h, a⟩ := zero_of h
  have ⟨h, b⟩ := zero_of h
  have ⟨h, c⟩ := zero_of h
  k.null (by rw [(Nat.le_of_sub_eq_zero c).antisymm (Nat.le_of_sub_eq_zero (Nat.eq_of_beq_eq_true h)), Int.sub_self])
    (Nat.le_of_sub_eq_zero b) (Nat.dvd_of_mod_eq_zero a)

theorem pow_zero' (x : R) : x ^ 0 = 1 := pow_zero x
theorem pow_one' (x : R) : x ^ 1 = x := pow_one x
theorem pow_add' (m n : ℕ) (x : R) : x ^ (m + n) = x ^ m * x ^ n := pow_add ..
theorem pow_split (m n k : ℕ) (h : (m + n).beq k) (x : R) : x ^ k = x ^ m * x ^ n := eq_of_beq h ▸ pow_add ..
theorem inv_mul' (x y : ℝ) : (x * y)⁻¹ = x⁻¹ * y⁻¹ := mul_inv ..
theorem inv_div' (x y : ℝ) : (x / y)⁻¹ = y / x := inv_div ..
theorem inv_pow' (x : ℝ) (n : ℕ) : (x ^ n)⁻¹ = x⁻¹ ^ n := (inv_pow ..).symm
theorem inv_neg' (x : ℝ) : (-x)⁻¹ = -x⁻¹ := inv_neg
theorem inv_inv' (x : ℝ) : x⁻¹⁻¹ = x := inv_inv x
theorem cut (x y z : ℤ) (e : y + 1 = z) (h : x < z) : x ≤ y := Int.le_of_lt_add_one (e ▸ h)
theorem cast_add (x y : ℕ) : ((x + y : ℕ) : ℤ) = x + y := rfl
theorem cast_mul (x y : ℕ) : ((x * y : ℕ) : ℤ) = x * y := rfl

variable [LinearOrder R] [IsStrictOrderedRing R]

/-- A sum of multiples of hypotheses. -/
def H (s : Bool) (v : V) (Γ : Ctx R) : Prop := ∃ x, Is Γ v.g (v.p - v.n) v.b x ∧ x ≤ 0 ∧ (s → x < 0)

theorem pos {d : ℕ} (h : Nat.ble 1 d) : 0 < (d : R) := Nat.cast_pos.2 (Nat.le_of_ble_eq_true h)
theorem one_pos' : (0 : R) < 1 := one_pos
omit [CommRing R] [IsStrictOrderedRing R] in
theorem le_of_eq' (x y : R) (h : x = y) : x ≤ y := h.le
omit [CommRing R] [IsStrictOrderedRing R] in
theorem ge_of_eq' (x y : R) (h : x = y) : y ≤ x := h.ge

theorem E.eq_of (d) (hd : Nat.ble 1 d) (u Γ) (x y : R) (a : E d u Γ (x - y)) (h : Null u Γ) : x = y :=
  sub_eq_zero.1 (eq_zero_of_ne_zero_of_mul_left_eq_zero (pos hd).ne' (h a))

namespace H

theorem nil (Γ : Ctx R) : H false (.const 0 0) Γ := ⟨0, (Is.mon 0 (.one ..)).cast rfl (by rw [Int.cast_zero, zero_mul]), le_rfl, nofun⟩

theorem le (s d u v w Γ) (x y : R) (a : E d u Γ x) (b : E d v Γ y) (h : x ≤ y) (r : H s w Γ) : H s ((u.sub v).add w) Γ := r.elim fun _ k =>
  have h := mul_nonpos_of_nonneg_of_nonpos d.cast_nonneg (sub_nonpos.2 h)
  ⟨_, (Is.plus (E.sub _ _ _ _ _ _ a b) k.1).cast (add_pair ..) rfl, add_nonpos h k.2.1, fun s => add_neg_of_nonpos_of_neg h (k.2.2 s)⟩

theorem lt (s d) (hd : Nat.ble 1 d) (u v w Γ) (x y : R) (a : E d u Γ x) (b : E d v Γ y) (h : x < y) (r : H s w Γ) : H true ((u.sub v).add w) Γ :=
  r.elim fun _ k => have h := add_neg_of_neg_of_nonpos (mul_neg_of_pos_of_neg (pos hd) (sub_neg.2 h)) k.2.1
  ⟨_, (Is.plus (E.sub _ _ _ _ _ _ a b) k.1).cast (add_pair ..) rfl, h.le, fun _ => h⟩

theorem absurd (w) (Γ : Ctx R) (r : H true w Γ) (h : Null w Γ) : False := r.elim fun _ k => (k.2.2 rfl).ne (h k.1)

theorem sign {s d u w Γ} {x : R} (a : E d u Γ x) (r : H s w Γ) (h : Null (u.neg.add w) Γ) : d * x ≤ 0 ∧ (s → d * x < 0) :=
  r.elim fun _ k => neg_add_eq_zero.1 (h (((Is.neg a).plus k.1).cast (by rw [neg_sub, add_pair]; rfl) rfl)) ▸ k.2

theorem le_of (s d) (hd : Nat.ble 1 d) (u w Γ) (x y : R) (a : E d u Γ (x - y)) (r : H s w Γ) (h : Null (u.neg.add w) Γ) : x ≤ y :=
  sub_nonpos.1 (nonpos_of_mul_nonpos_right (sign a r h).1 (pos hd))

theorem lt_of (d u w Γ) (x y : R) (a : E d u Γ (x - y)) (r : H true w Γ) (h : Null (u.neg.add w) Γ) : x < y :=
  sub_neg.1 (neg_of_mul_neg_right ((sign a r h).2 rfl) d.cast_nonneg)

end H

end QSK.Kron
end

section -- Safety.Upper
/-! A safety net: `value ≤ 5/4`, by the logarithmic Sobolev inequality and the annealed bound. -/

namespace QSK.Safety

open Many Problem Filter
open Real hiding sign
open scoped BigOperators

theorem two_point (h : ℝ) : √(h * h + 1) ≤ 1 + log (cosh h) := by
  rw [← abs_mul_abs_self, ← cosh_abs]
  --> ⊢ √(|h| * |h| + 1) ≤ 1 + log (cosh |h|)
  rcases (abs_nonneg h).eq_or_lt with e | e
  --> e : 0 = |h|
  · simp [← e]
  --> e : 0 < |h|
  have d (x : ℝ) := ((hasDerivAt_cosh x).log (cosh_pos x).ne').fun_sub
    ((((hasDerivAt_id' x).fun_mul (hasDerivAt_id' x)).add_const 1).sqrt (by linarith [mul_self_nonneg x]))
  --> d : ∀ (x : ℝ), HasDerivAt (fun i => log (cosh i) - √(i * i + 1)) (sinh x / cosh x - (1 * x + x * 1) / (2 * √(x * x + 1))) x
  obtain ⟨x, ⟨x0, -⟩, hx⟩ := exists_hasDerivAt_eq_slope _ _ e (HasDerivAt.continuousOn fun s _ => d s) fun s _ => d s
  --> x : ℝ
  --> hx : sinh x / cosh x - (1 * x + x * 1) / (2 * √(x * x + 1)) = (log (cosh |h|) - √(|h| * |h| + 1) - (log (cosh 0) - √(0 * 0 + 1))) / (|h| - 0)
  --> x0 : 0 < x
  have := hx.le.trans' (c := 0) <| by
    --> ⊢ 0 ≤ sinh x / cosh x - (1 * x + x * 1) / (2 * √(x * x + 1))
    rw [sub_nonneg, div_le_div_iff₀ (by positivity) (cosh_pos x)]
    --> ⊢ (1 * x + x * 1) * cosh x ≤ sinh x * (2 * √(x * x + 1))
    refine le_of_sq_le_sq ?_ (by positivity)
    --> ⊢ ((1 * x + x * 1) * cosh x) ^ 2 ≤ (sinh x * (2 * √(x * x + 1))) ^ 2
    simp (disch := positivity) only [mul_pow, sq_sqrt, cosh_sq]
    --> ⊢ (1 * x + x * 1) ^ 2 * (sinh x ^ 2 + 1) ≤ sinh x ^ 2 * (2 ^ 2 * (x * x + 1))
    linarith only [pow_le_pow_left₀ x0.le (self_le_sinh_iff.2 x0.le) 2]
  --> this : 0 ≤ (log (cosh |h|) - √(|h| * |h| + 1) - (log (cosh 0) - √(0 * 0 + 1))) / (|h| - 0)
  rw [le_div_iff₀ (sub_pos.2 e)] at this
  --> this : 0 * (|h| - 0) ≤ log (cosh |h|) - √(|h| * |h| + 1) - (log (cosh 0) - √(0 * 0 + 1))
  simp at this ⊢
  --> this : 0 ≤ log (cosh h) - √(h * h + 1) + 1  ⊢ √(h * h + 1) ≤ 1 + log (cosh h)
  linarith

theorem lsi {n : ℕ} (V ψ : Spins n → ℝ) : ψ ⬝ᵥ ham V ψ ≤ (n * (1 - log 2) + lse V) * ψ ⬝ᵥ ψ := by
  induction n with
  --> V ψ : Spins 0 → ℝ  ⊢ ψ ⬝ᵥ ham V ψ ≤ (↑0 * (1 - log 2) + lse V) * ψ ⬝ᵥ ψ
  | zero => simp [dotProduct, ham, lse, mul_left_comm]
  | succ n ih =>
    --> ih : ∀ (V ψ : Spins n → ℝ), ψ ⬝ᵥ ham V ψ ≤ (↑n * (1 - log 2) + lse V) * ψ ⬝ᵥ ψ
    --> V ψ : Spins (n + 1) → ℝ  ⊢ ψ ⬝ᵥ ham V ψ ≤ (↑(n + 1) * (1 - log 2) + lse V) * ψ ⬝ᵥ ψ
    have s (f : Spins (n + 1) → ℝ) : ∑ σ, f σ = ∑ σ, (f (Fin.cons true σ) + f (Fin.cons false σ)) :=
      ((Fin.consEquiv _).sum_comp f).symm.trans (by simp [Fintype.sum_prod_type_right, Fin.consEquiv])
    have h1 := ih (V <| Fin.cons true ·) (ψ <| Fin.cons true ·)
    --> h1 : ((fun x => ψ (Fin.cons true x)) ⬝ᵥ ham (fun x => V (Fin.cons true x)) fun x => ψ (Fin.cons true x)) ≤ (↑n * (1 - log 2) + lse fun x => V (Fin.cons true x)) * (fun x => ψ (Fin.cons true x)) ⬝ᵥ fun x => ψ (Fin.cons true x)
    have h2 := ih (V <| Fin.cons false ·) (ψ <| Fin.cons false ·)
    --> h2 : ((fun x => ψ (Fin.cons false x)) ⬝ᵥ ham (fun x => V (Fin.cons false x)) fun x => ψ (Fin.cons false x)) ≤ (↑n * (1 - log 2) + lse fun x => V (Fin.cons false x)) * (fun x => ψ (Fin.cons false x)) ⬝ᵥ fun x => ψ (Fin.cons false x)
    obtain ⟨c, h, e1, e2⟩ := (fun x y : ℝ => (⟨(x + y) / 2, (x - y) / 2, by ring, by ring⟩ : ∃ c h, x = c + h ∧ y = c + -h))
      (lse (V <| Fin.cons true ·)) (lse (V <| Fin.cons false ·))
    --> c h : ℝ;  e1 : (lse fun x => V (Fin.cons true x)) = c + h
    --> e2 : (lse fun x => V (Fin.cons false x)) = c + -h
    have e : lse V = c + log 2 + log (cosh h) := exp_injective <| by
      --> ⊢ rexp (lse V) = rexp (c + log 2 + log (cosh h))
      rw [exp_lse, s, Finset.sum_add_distrib, ← exp_lse, ← exp_lse, e1, e2]
      --> ⊢ rexp (c + h) + rexp (c + -h) = rexp (c + log 2 + log (cosh h))
      simp (disch := positivity) only [exp_add, exp_log, cosh_eq]
      --> ⊢ rexp c * rexp h + rexp c * rexp (-h) = rexp c * 2 * ((rexp h + rexp (-h)) / 2)
      ring
    have q (x y : ℝ) : 2 * x * y + h * (x * x - y * y) ≤ (1 + log (cosh h)) * (x ^ 2 + y ^ 2) := by
      grw [← two_point, ← sq h]
      --> ⊢ 2 * x * y + h * (x * x - y * y) ≤ √(h ^ 2 + 1) * (x ^ 2 + y ^ 2)
      refine le_of_sq_le_sq ?_ (by positivity)
      --> ⊢ (2 * x * y + h * (x * x - y * y)) ^ 2 ≤ (√(h ^ 2 + 1) * (x ^ 2 + y ^ 2)) ^ 2
      rw [mul_pow, sq_sqrt (by positivity)]
      --> ⊢ (2 * x * y + h * (x * x - y * y)) ^ 2 ≤ (h ^ 2 + 1) * (x ^ 2 + y ^ 2) ^ 2
      linarith only [sq_nonneg (2 * x * y * h - (x * x - y * y))]
    refine sub_nonneg.1 ((sub_nonneg.2 (add_le_add h1 h2)).trans ?_)
    simp only [e, e1, e2, dotProduct, s, Finset.mul_sum, ← Finset.sum_add_distrib, ← Finset.sum_sub_distrib]
    refine Finset.sum_le_sum fun σ _ => ?_
    --> σ : Spins n;  x✝ : σ ∈ Finset.univ  ⊢ (long)
    simp only [ham, flipAt, Fin.sum_univ_succ, Fin.update_cons_zero, Fin.cons_zero, Fin.cons_succ, Fin.cons_update,
      Bool.not_true, Bool.not_false, Nat.cast_succ]
    linarith only [q (ψ (Fin.cons true σ)) (ψ (Fin.cons false σ))]

theorem meanBest_le (n : ℕ) : meanBest n ≤ 1.25 * n := by
  have h (b : Fin n × Fin n → Bool) : best b.curry ≤
      n * (1 - log 2) + lse (gfield 0 (fun σ : Spins n => skVec fun i => sign (σ i)) fun p => sign (b p)) := by
    obtain ⟨ψ, -, ⟨σ, p⟩, e⟩ := exists_ground b.curry
    --> ψ : Spins n → ℝ;  e : ham (interaction (Function.curry b)) ψ = best (Function.curry b) • ψ
    --> σ : Spins n;  p : 0 < ψ σ
    have := lsi (interaction b.curry) ψ
    --> this : ψ ⬝ᵥ ham (interaction (Function.curry b)) ψ ≤ (↑n * (1 - log 2) + lse (interaction (Function.curry b))) * ψ ⬝ᵥ ψ
    rw [e, dotProduct_smul] at this
    --> this : best (Function.curry b) • (ψ ⬝ᵥ ψ) ≤ (↑n * (1 - log 2) + lse (interaction (Function.curry b))) * ψ ⬝ᵥ ψ
    grw [le_of_mul_le_mul_right this (Finset.sum_pos' (fun _ _ => mul_self_nonneg _) ⟨σ, by simp, mul_pos p p⟩)]
    --> ⊢ ↑n * (1 - log 2) + lse (interaction (Function.curry b)) ≤ …
    exact add_le_add le_rfl (lse_mono (by simp [gfield, interaction_eq]))
  grw [meanBest_eq, h, Finset.expect_add_distrib, expect_lse_le, lse_le (c := n / 4) fun σ => ?_]
  --> ⊢ 𝔼 i, ↑n * (1 - log 2) + (log ↑(Fintype.card (Spins n)) + ↑n / 4) ≤ 1.25 * ↑n
  · simp
    --> ⊢ ↑n * (1 - log 2) + (↑n * log 2 + ↑n / 4) ≤ 1.25 * ↑n
    linarith
  --> σ : Spins n  ⊢ 0 σ + ((skVec fun i => sign (σ i)) ⬝ᵥ skVec fun i => sign (σ i)) / 2 ≤ ↑n / 4
  · have s (b : Bool) : sign b * sign b = 1 := by cases b <;> simp [sign]
    grw [skVec_sq_le, div_le_of_le_mul₀ (b := (2 * n : ℝ)) (c := n / 2) (by positivity) (by positivity)]
    --> ⊢ 0 σ + ↑n / 2 / 2 ≤ ↑n / 4
    all_goals simp [dotProduct, s]; linarith

end QSK.Safety
end
```
